# Mean lifetime of a random walk among random traps: bounds proved in Lean

## Problem

Each site of the square lattice, the origin included, is independently a trap with probability 1/4. A simple random walk starts at the origin. The number is the expected number of steps that it takes before it first stands on a trap, which is 0 if the origin is a trap. It equals the sum over n ≥ 0 of E[(3/4)^R(n)], where R(n) is the number of distinct sites that the walk visits at times 0 to n.

## Result

The exact value is between 4.292525691565479422270271064 and 4.292525691565479633445671064. The gap is 4.9e-17 of its size. This result is probabilistic: some of the numerical facts use random numbers, and the proof shows that the chance of a false bound passing is at most 10⁻⁹.

## The claim in Lean 4

```lean
import Mathlib

namespace Problem

noncomputable section

abbrev Site := ℤ × ℤ

def step : Fin 4 → Site := ![(1, 0), (-1, 0), (0, 1), (0, -1)]

/-- The sites visited by the walk with steps `w`, the origin included. -/
def visited {n : ℕ} (w : Fin n → Fin 4) : Finset Site :=
  (Finset.range (n + 1)).image fun t => ∑ k : Fin n with k.val < t, step (w k)

/-- The probability of meeting no trap at times `0` to `n`. -/
def survival (n : ℕ) : ℝ := (∑ w : Fin n → Fin 4, (3 / 4 : ℝ) ^ (visited w).card) / 4 ^ n

end

end Problem

noncomputable def value : ℝ :=
  ∑' n : ℕ, Problem.survival n

def Lower (b : ℝ) : Prop := b ≤ value

def Upper (b : ℝ) : Prop := value ≤ b
```

## Numerical facts

The proof assumes some finite numerical facts, as the proposition `Facts`, with their definitions in the namespace `Numerics`. They were checked in ball arithmetic by a generated program, which isn't shown.

Some assertions are random. `Passes d` says that those hold for a draw `d` of independent uniform numbers, whose law is `Chance.law`. Of them, `Facts` says only that they hold with probability above 10⁻⁹.

## Proof

These are the proof's source modules, each compiled separately. Generated modules, and some other modules and declarations, are left out, often including the final theorem. Some of these lemmas weren't needed in the end, and some belong to baselines or tests with numerical facts of their own. Only the facts behind the result above were checked. Comments that start with `-->` or `/->` are Lean's own output: what is new in the first goal and its hypotheses before the next tactic, apart from very long entries. In them, … is a subterm that hasn't changed since that goal or hypothesis was last shown.

```lean
section -- Dev
/-! Development only (left out of bundles). `auto` or `auto [lemmas]` tries many closing tactics; `lb` writes the winner into the file. -/
open Lean Elab Tactic

syntax (name := autoTac) "auto" (" [" term,* "]")? : tactic

@[tactic autoTac] def evalAuto : Tactic := fun stx => withMainContext do
  let a := (stx[1][1].reprint.getD "").replace "\n" " "
  let l := if stx[1].isNone then "" else s!" [{a}]"
  let plain := ["with_reducible rfl", "assumption", "omega", "positivity", "ring1", "(field_simp; done)", "(field_simp; ring1)",
    "(push_cast; ring1)", "fun_prop", "(gcongr; done)", "abel1", "module", "assumption_mod_cast"]
  let g ← getMainGoal
  for s in (if stx[1].isNone then plain else [s!"exact {a}", s!"simpa using {a}", s!"exact_mod_cast {a}"]) ++
      [s!"linarith{l}", s!"simp{l}", s!"norm_num{l}", s!"(simp{l}; ring1)", s!"(simp{l}; omega)", s!"grind{l}", s!"simp_all{l}",
      s!"nlinarith{l}", s!"(ext <;> simp{l})", s!"(ext <;> simp{l} <;> ring1)", s!"(simp{l}; grind)", s!"(gcongr <;> grind{l})",
      s!"bound{l}", "rfl", "tauto", "aesop", "exact?"] do
    let .ok t := Parser.runParserCategory (← getEnv) `tactic s | continue
    let st ← saveState
    let log ← Core.getMessageLog
    Core.resetMessageLog
    let attempt : TacticM Bool := withCurrHeartbeats <| withTheReader Core.Context
        ({ · with maxHeartbeats := if s == "exact?" then 400000000 else 10000000 }) do
      Term.withoutErrToSorry <| withoutRecover <| focusAndDone (evalTactic t)
      let e ← instantiateMVars (.mvar g)
      return !(e.hasSorry || e.hasExprMVar || (← Core.getMessageLog).hasErrors)
    if ← tryCatchRuntimeEx attempt fun _ => pure false then
      Core.setMessageLog log
      let e ← withOptions (·.setBool `pp.proofs true) <| Meta.ppExpr (← instantiateMVars (.mvar g)).headBeta
      logWarningAt stx s!"AUTO {if s == "exact?" then s!"exact {e.pretty 100000}" else s}"
      return
    st.restore
  throwError "auto failed\n{g}"
end

section -- Base.Jet
/-- `c0 + c1 h + c2 h̄ + c3 h h̄` with `h² = h̄² = 0`, ordered componentwise. -/
@[ext] structure Jet where
  (c0 c1 c2 c3 : ℝ)

namespace Jet
noncomputable section

@[simps] instance : Zero Jet := ⟨⟨0, 0, 0, 0⟩⟩
@[simps] instance : One Jet := ⟨⟨1, 0, 0, 0⟩⟩
instance : Add Jet := ⟨fun a b => ⟨a.c0 + b.c0, a.c1 + b.c1, a.c2 + b.c2, a.c3 + b.c3⟩⟩
@[simps] instance : Neg Jet := ⟨fun a => ⟨-a.c0, -a.c1, -a.c2, -a.c3⟩⟩
instance : Mul Jet := ⟨fun a b => ⟨a.c0 * b.c0, a.c0 * b.c1 + a.c1 * b.c0, a.c0 * b.c2 + a.c2 * b.c0,
  a.c0 * b.c3 + a.c1 * b.c2 + a.c2 * b.c1 + a.c3 * b.c0⟩⟩
instance : SMul ℝ Jet := ⟨fun x a => ⟨x * a.c0, x * a.c1, x * a.c2, x * a.c3⟩⟩

variable (a b : Jet) (x : ℝ)

@[simp] theorem add_c : (a + b).c0 = a.c0 + b.c0 ∧ (a + b).c1 = a.c1 + b.c1 ∧ (a + b).c2 = a.c2 + b.c2 ∧
    (a + b).c3 = a.c3 + b.c3 := ⟨rfl, rfl, rfl, rfl⟩
@[simp] theorem mul_c : (a * b).c0 = a.c0 * b.c0 ∧ (a * b).c1 = a.c0 * b.c1 + a.c1 * b.c0 ∧
    (a * b).c2 = a.c0 * b.c2 + a.c2 * b.c0 ∧
    (a * b).c3 = a.c0 * b.c3 + a.c1 * b.c2 + a.c2 * b.c1 + a.c3 * b.c0 := ⟨rfl, rfl, rfl, rfl⟩
@[simp] theorem smul_c : (x • a).c0 = x * a.c0 ∧ (x • a).c1 = x * a.c1 ∧ (x • a).c2 = x * a.c2 ∧
    (x • a).c3 = x * a.c3 := ⟨rfl, rfl, rfl, rfl⟩

instance : CommRing Jet := by
  refine CommRing.ofMinimalAxioms ?_ ?_ ?_ ?_ ?_ ?_ ?_ <;> intros <;> ext <;> simp <;> ring

instance : Module ℝ Jet := by
  refine Module.ofMinimalAxioms ?_ ?_ ?_ ?_ <;> intros <;> ext <;> simp <;> ring

@[simps] def ofReal : ℝ →+* Jet where
  toFun x := ⟨x, 0, 0, 0⟩
  map_one' := rfl
  map_zero' := rfl
  map_mul' _ _ := by (ext <;> simp)
  map_add' _ _ := by (ext <;> simp)

instance : Algebra ℝ Jet where
  algebraMap := ofReal
  commutes' _ _ := mul_comm _ _
  smul_def' _ _ := by (ext <;> simp)

@[simp] theorem algebraMap_eq : algebraMap ℝ Jet = ofReal := rfl
@[simp] theorem sub_c : (a - b).c0 = a.c0 - b.c0 ∧ (a - b).c1 = a.c1 - b.c1 ∧ (a - b).c2 = a.c2 - b.c2 ∧
    (a - b).c3 = a.c3 - b.c3 := by simp [sub_eq_add_neg]
@[simp] theorem natCast_c (n : ℕ) : (n : Jet).c0 = n ∧ (n : Jet).c1 = 0 ∧ (n : Jet).c2 = 0 ∧ (n : Jet).c3 = 0 := by
  rw [← map_natCast ofReal]; /-> ⊢ (ofReal ↑n).c0 = ↑n ∧ (ofReal ↑n).c1 = 0 ∧ (ofReal ↑n).c2 = 0 ∧ (ofReal ↑n).c3 = 0 -/ exact ⟨rfl, rfl, rfl, rfl⟩
@[simp] theorem ofNat_c (n : ℕ) [n.AtLeastTwo] : (ofNat(n) : Jet).c0 = ofNat(n) ∧ (ofNat(n) : Jet).c1 = 0 ∧
    (ofNat(n) : Jet).c2 = 0 ∧ (ofNat(n) : Jet).c3 = 0 := natCast_c n

variable {ι κ : Type*}

@[simp] theorem sum_c (s : Finset ι) (f : ι → Jet) : (∑ i ∈ s, f i).c0 = ∑ i ∈ s, (f i).c0 ∧
    (∑ i ∈ s, f i).c1 = ∑ i ∈ s, (f i).c1 ∧ (∑ i ∈ s, f i).c2 = ∑ i ∈ s, (f i).c2 ∧
    (∑ i ∈ s, f i).c3 = ∑ i ∈ s, (f i).c3 := by
  induction s using Finset.cons_induction <;> simp [*]

instance : PartialOrder Jet where
  le a b := a.c0 ≤ b.c0 ∧ a.c1 ≤ b.c1 ∧ a.c2 ≤ b.c2 ∧ a.c3 ≤ b.c3
  le_refl := by simp
  le_trans := by grind
  le_antisymm a b h k := by ext <;> grind

theorem le_def {a b : Jet} : a ≤ b ↔ a.c0 ≤ b.c0 ∧ a.c1 ≤ b.c1 ∧ a.c2 ≤ b.c2 ∧ a.c3 ≤ b.c3 := Iff.rfl

instance : Lattice Jet where
  sup a b := ⟨max a.c0 b.c0, max a.c1 b.c1, max a.c2 b.c2, max a.c3 b.c3⟩
  inf a b := ⟨min a.c0 b.c0, min a.c1 b.c1, min a.c2 b.c2, min a.c3 b.c3⟩
  le_sup_left := by simp [le_def]
  le_sup_right := by simp [le_def]
  inf_le_left := by simp [le_def]
  inf_le_right := by simp [le_def]
  sup_le := by simp +contextual [le_def]
  le_inf := by simp +contextual [le_def]

instance : IsOrderedAddMonoid Jet where
  add_le_add_left := by simp +contextual [le_def]
instance : ZeroLEOneClass Jet := ⟨by simp [le_def]⟩
instance : IsOrderedRing Jet := .of_mul_nonneg fun a b => by
  --> ⊢ 0 ≤ a → 0 ≤ b → 0 ≤ a * b
  simp only [le_def, mul_c, zero_c0, zero_c1, zero_c2, zero_c3]
  --> ⊢ 0 ≤ a.c0 ∧ 0 ≤ a.c1 ∧ 0 ≤ a.c2 ∧ 0 ≤ a.c3 → 0 ≤ b.c0 ∧ 0 ≤ b.c1 ∧ 0 ≤ b.c2 ∧ 0 ≤ b.c3 → 0 ≤ a.c0 * b.c0 ∧ 0 ≤ a.c0 * b.c1 + a.c1 * b.c0 ∧ 0 ≤ a.c0 * b.c2 + a.c2 * b.c0 ∧ 0 ≤ a.c0 * b.c3 + a.c1 * b.c2 + a.c2 * b.c1 + a.c3 * b.c0
  rintro ⟨_, _, _, _⟩ ⟨_, _, _, _⟩
  --> left✝⁵ : 0 ≤ a.c0;  left✝⁴ : 0 ≤ a.c1;  left✝³ : 0 ≤ a.c2;  right✝¹ : 0 ≤ a.c3;  left✝² : 0 ≤ b.c0
  --> left✝¹ : 0 ≤ b.c1;  left✝ : 0 ≤ b.c2;  right✝ : 0 ≤ b.c3
  refine ⟨?_, ?_, ?_, ?_⟩ <;> positivity
instance : IsOrderedModule ℝ Jet := .of_algebraMap_mono fun x y h => by simpa [le_def]

@[simp] theorem abs_c : |a|.c0 = |a.c0| ∧ |a|.c1 = |a.c1| ∧ |a|.c2 = |a.c2| ∧ |a|.c3 = |a.c3| := ⟨rfl, rfl, rfl, rfl⟩

/-- The components by number. -/
def c (k : Fin 4) : Jet →ₗ[ℝ] ℝ where
  toFun a := ![a.c0, a.c1, a.c2, a.c3] k
  map_add' _ _ := by fin_cases k <;> rfl
  map_smul' _ _ := by fin_cases k <;> rfl

@[simp] theorem c_eq : c 0 a = a.c0 ∧ c 1 a = a.c1 ∧ c 2 a = a.c2 ∧ c 3 a = a.c3 := ⟨rfl, rfl, rfl, rfl⟩
theorem le_iff {a b : Jet} : a ≤ b ↔ ∀ k, c k a ≤ c k b := by simp [le_def, Fin.forall_fin_succ]
theorem ext_c {a b : Jet} (h : ∀ k, c k a = c k b) : a = b := Jet.ext (h 0) (h 1) (h 2) (h 3)
theorem c_abs (k : Fin 4) : c k |a| = |c k a| := by fin_cases k <;> rfl

protected theorem abs_nonneg : 0 ≤ |a| := by simp [le_def]
protected theorem abs_smul : |x • a| = |x| • |a| := by ext <;> simp
theorem abs_mul_le : |a * b| ≤ |a| * |b| := by
  simp only [le_def, abs_c, mul_c, ← abs_mul]
  --> ⊢ |a.c0 * b.c0| ≤ |a.c0 * b.c0| ∧ |a.c0 * b.c1 + a.c1 * b.c0| ≤ |a.c0 * b.c1| + |a.c1 * b.c0| ∧ |a.c0 * b.c2 + a.c2 * b.c0| ≤ |a.c0 * b.c2| + |a.c2 * b.c0| ∧ |a.c0 * b.c3 + a.c1 * b.c2 + a.c2 * b.c1 + a.c3 * b.c0| ≤ |a.c0 * b.c3| + |a.c1 * b.c2| + |a.c2 * b.c1| + |a.c3 * b.c0|
  refine ⟨le_rfl, abs_add_le _ _, abs_add_le _ _, ?_⟩
  --> ⊢ |a.c0 * b.c3 + a.c1 * b.c2 + a.c2 * b.c1 + a.c3 * b.c0| ≤ |a.c0 * b.c3| + |a.c1 * b.c2| + |a.c2 * b.c1| + |a.c3 * b.c0|
  grw [abs_add_le, abs_add_le, abs_add_le]
theorem abs_sum_le (s : Finset ι) (f : ι → Jet) : |∑ i ∈ s, f i| ≤ ∑ i ∈ s, |f i| := by
  simp [le_def, Finset.abs_sum_le_sum_abs]

variable [Fintype ι] [Fintype κ]

/-- The Euclidean norm. -/
def _root_.l2 (v : ι → ℝ) : ℝ := √(∑ i, v i ^ 2)

theorem _root_.l2_eq (v : ι → ℝ) : l2 v = ‖WithLp.toLp 2 v‖ := by simp [l2, EuclideanSpace.norm_eq]
@[simp] theorem _root_.l2_nonneg (v : ι → ℝ) : 0 ≤ l2 v := Real.sqrt_nonneg _
theorem _root_.l2_sq (v : ι → ℝ) : l2 v ^ 2 = ∑ i, v i ^ 2 := Real.sq_sqrt (by positivity)
theorem _root_.l2_add_le (v w : ι → ℝ) : l2 (fun i => v i + w i) ≤ l2 v + l2 w := by
  simp only [l2_eq]; exact norm_add_le (WithLp.toLp 2 v) (WithLp.toLp 2 w)
theorem _root_.l2_mul (v : ι → ℝ) : l2 (fun i => x * v i) = |x| * l2 v := by
  simp only [l2_eq]; /-> ⊢ ‖WithLp.toLp 2 fun i => x * v i‖ = |x| * ‖WithLp.toLp 2 v‖ -/ exact norm_smul x (WithLp.toLp 2 v)
theorem _root_.abs_dot_le_l2 (v w : ι → ℝ) : |∑ i, v i * w i| ≤ l2 v * l2 w := by
  rw [l2, l2, ← Real.sqrt_mul (by positivity)]
  --> ⊢ |∑ i, v i * w i| ≤ √((∑ i, v i ^ 2) * ∑ i, w i ^ 2)
  exact Real.abs_le_sqrt (Finset.sum_mul_sq_le_sq_mul_sq ..)

/-- The Euclidean norms of the four components. -/
def nrm (v : ι → Jet) : Jet := ⟨l2 fun i => (v i).c0, l2 fun i => (v i).c1, l2 fun i => (v i).c2, l2 fun i => (v i).c3⟩

variable (v w : ι → Jet)

theorem c_nrm (k : Fin 4) : c k (nrm v) = l2 fun i => c k (v i) := by fin_cases k <;> rfl
@[simp] theorem nrm_nonneg : 0 ≤ nrm v := by simp [le_def, nrm]
@[simp] theorem nrm_zero : nrm (0 : ι → Jet) = 0 := by ext <;> simp [nrm, l2]
@[simp] theorem nrm_neg : nrm (-v) = nrm v := by simp [nrm, l2]
theorem nrm_add_le : nrm (v + w) ≤ nrm v + nrm w := by simp [le_def, nrm, l2_add_le]
theorem nrm_sub_le : nrm (v - w) ≤ nrm v + nrm w := by simpa [sub_eq_add_neg] using nrm_add_le v (-w)
theorem nrm_sum_le {α : Type*} (s : Finset α) (f : α → ι → Jet) : nrm (∑ k ∈ s, f k) ≤ ∑ k ∈ s, nrm (f k) :=
  Finset.le_sum_of_subadditive nrm nrm_zero.le nrm_add_le _ _
theorem nrm_real_smul : nrm (x • v) = |x| • nrm v := ext_c (by simp [c_nrm, l2_mul])
theorem nrm_smul_le : nrm (a • v) ≤ |a| * nrm v := by
  simp only [le_def, nrm, Pi.smul_apply, smul_eq_mul, mul_c, abs_c, ← l2_mul]
  refine ⟨le_rfl, l2_add_le _ _, l2_add_le _ _, ?_⟩
  --> ⊢ (l2 fun i => a.c0 * (v i).c3 + a.c1 * (v i).c2 + a.c2 * (v i).c1 + a.c3 * (v i).c0) ≤ (((l2 fun i => a.c0 * (v i).c3) + l2 fun i => a.c1 * (v i).c2) + l2 fun i => a.c2 * (v i).c1) + l2 fun i => a.c3 * (v i).c0
  grw [l2_add_le, l2_add_le, l2_add_le]
theorem nrm_equiv (e : κ ≃ ι) : nrm (fun k => v (e k)) = nrm v :=
  ext_c fun k => by simp only [c_nrm, l2, ← e.sum_comp]
theorem nrm_mono {v w : ι → Jet} (h : ∀ i, |v i| ≤ |w i|) : nrm v ≤ nrm w := le_iff.2 fun k => by
  --> ⊢ (c k) (nrm v) ≤ (c k) (nrm w)
  simp only [c_nrm, l2]
  --> ⊢ √(∑ x, (c k) (v x) ^ 2) ≤ √(∑ x, (c k) (w x) ^ 2)
  gcongr 2 with i
  --> i : ι;  a✝ : i ∈ Finset.univ  ⊢ (c k) (v i) ^ 2 ≤ (c k) (w i) ^ 2
  simpa [sq_le_sq, c_abs] using le_iff.1 (h i) k
theorem abs_dot_le : |v ⬝ᵥ w| ≤ nrm v * nrm w := by
  simp only [le_def, nrm, dotProduct, abs_c, sum_c, mul_c, Finset.sum_add_distrib]
  refine ⟨?_, ?_, ?_, ?_⟩ <;> (repeat grw [abs_add_le]) <;> repeat grw [abs_dot_le_l2]

end
end Jet
end

section -- Base.Model
/-! The tensor network, and the interface `Trial` between its a-priori analysis and the numerical state.
proto/model.py mirrors these definitions and tests them against the walk. -/
namespace Trap
noncomputable section
open Matrix

def r0 : ℝ := 0.22
def ξ0 : ℝ := 4.3

/-- `true` is an open site, `false` a trap. -/
def prob (η : Bool) : ℝ := if η then 3 / 4 else 1 / 4
/-- A site scatters by `-r0 • 1 + sig η • ones`, and emits and absorbs `src η` on each of its darts. -/
def sig (η : Bool) : ℝ := if η then (1 + r0) / 4 else 0
def src (η : Bool) : ℝ := if η then 1 / (4 * (1 - r0)) else -ξ0 / 4
def cst (V : ℝ) (η : Bool) : ℝ := ((if η then 1 / (1 - r0) + 2 * ξ0 else -(1 - r0) * ξ0 ^ 2) - V) / (4 * (1 - r0 ^ 2))

open scoped Nat in open MvPolynomial in
/-- `√(a! b!)` times the coefficient of `x^a y^b` in `exp (z x + z̄ y - r0 x y)`, where `z = X 0`, `z̄ = X 1`. -/
def herm (a b : ℕ) : MvPolynomial (Fin 2) ℝ :=
  ∑ k ∈ Finset.range (min a b + 1),
    ((-r0) ^ k * k ! * a.choose k * b.choose k / √(a ! * b !)) • (X 0 ^ (a - k) * X 1 ^ (b - k))

open scoped Nat in
/-- The mean of `z^m z̄^n` when that of `exp (z x + z̄ y)` is `exp (sig x y + src (h x + h̄ y))`. -/
def mom (η : Bool) (m n : ℕ) : Jet :=
  ⟨if m = n then m ! * sig η ^ m else 0, if m = n + 1 then m ! * sig η ^ n * src η else 0,
    if n = m + 1 then n ! * sig η ^ m * src η else 0, if m = n then m * m ! * sig η ^ (m - 1) * src η ^ 2 else 0⟩

def lamB (η : Bool) : MvPolynomial (Fin 2) ℝ →ₗ[ℝ] Jet :=
  (MvPolynomial.basisMonomials (Fin 2) ℝ).constr ℝ fun m => mom η (m 0) (m 1)

/-- The Grassmann product in the basis `1, θ, θ̄, θθ̄`. -/
def gmul (x y : Fin 4 → ℝ) : Fin 4 → ℝ :=
  ![x 0 * y 0, x 0 * y 1 + x 1 * y 0, x 0 * y 2 + x 2 * y 0, x 0 * y 3 + x 1 * y 2 - x 2 * y 1 + x 3 * y 0]
def gfwd : Fin 4 → Fin 4 → ℝ := ![![1, 0, 0, 0], ![0, 1, 0, 0], ![0, 0, 1, 0], ![-r0, 0, 0, 1]]
def gdual : Fin 4 → Fin 4 → ℝ := ![![1, 0, 0, 0], ![0, 0, 1, 0], ![0, -1, 0, 0], ![r0, 0, 0, -1]]
def fer (η : Bool) (u l r d : Fin 4) : ℝ :=
  let x := gmul (gmul (gmul (gfwd u) (gfwd r)) (gdual d)) (gdual l)
  x 0 + sig η * x 3

/-- The state of an edge: bosons going forward (up or right), bosons going back, and fermions (none, forward, back, both). -/
abbrev Lab := ℕ × ℕ × Fin 4
def deg (s : Lab) : ℕ := s.1 + s.2.1 + ![0, 1, 1, 2] s.2.2
def par (s : Lab) : ℝ := ![1, -1, -1, 1] s.2.2

def site (V : ℝ) (u l r d : Lab) : Jet :=
  ∑ η, (prob η * fer η u.2.2 l.2.2 r.2.2 d.2.2) •
    (⟨1, 0, 0, cst V η⟩ * lamB η (herm u.1 u.2.1 * herm r.1 r.2.1 * herm d.2.1 d.1 * herm l.2.1 l.1))

abbrev Leg (N : ℕ) := Fin (N + 1) × Fin (N + 1) × Fin 4
def lab {N : ℕ} (s : Leg N) : Lab := (s.1, s.2.1, s.2.2)
abbrev Row (L N : ℕ) := Fin L → Leg N

/-- A ring of matrices, closed with the signs `p`. -/
def ringTr {X : Type} [Fintype X] [DecidableEq X] {L : ℕ} (p : X → ℝ) (A : Fin L → Matrix X X Jet) : Jet :=
  ∑ a, p a • (List.ofFn A).prod a a

/-- One row of the cylinder, from the edges `t` below it to the edges `s` above it.
Its fermions are periodic on even rows `t`, as they should be, and antiperiodic on odd ones. -/
def transfer (V : ℝ) (L N : ℕ) : Matrix (Row L N) (Row L N) Jet := of fun s t =>
  ringTr (fun l : Leg N => par (lab l)) fun i => of fun l r => site V (lab (s i)) (lab l) (lab r) (lab (t i))

variable {L N : ℕ}

def IsEven (ψ : Row L N → Jet) : Prop := ∀ s, (∏ i, par (lab (s i))) • ψ s = ψ s

def wnrm (θ : ℝ) (ψ : Row L N → Jet) : Jet := Jet.nrm fun s => (∏ i, θ ^ deg (lab (s i))) • ψ s

structure TrialAt (V θ : ℝ) (R : Jet) (e : ℝ) (φ ψ : Row L N → Jet) : Prop where
  even : IsEven φ ∧ IsEven ψ
  size : wnrm θ φ ≤ ⟨1e9, 1e12, 1e12, 1e15⟩ ∧ wnrm θ ψ ≤ ⟨1e9, 1e12, 1e12, 1e15⟩
  overlap : 0.99 ≤ (φ ⬝ᵥ ψ).c0
  small : |(φ ⬝ᵥ ((transfer V L N - 1) *ᵥ ψ)).c3| +
    (wnrm θ (φ ᵥ* (transfer V L N - 1)) * R * wnrm θ ((transfer V L N - 1) *ᵥ ψ)).c3 ≤ e

/-- For suitable `L θ R`, the a-priori part turns this into `|value - V| ≤ wrap + 3.9 * e / L`. -/
def Trial (V : ℝ) (L : ℕ) (θ : ℝ) (R : Jet) (e : ℝ) : Prop :=
  ∀ᶠ N in Filter.atTop, ∃ φ ψ : Row L N → Jet, TrialAt V θ R e φ ψ

end
end Trap
end

section -- Ap.Prob
/-! Means over independent sites. -/
namespace Ap
noncomputable section
open Trap Finset Function

variable {ι κ μ α : Type*} [Fintype ι] [DecidableEq ι] [Fintype κ] [DecidableEq κ] [Fintype μ] [DecidableEq μ]

def wt (ω : ι → Bool) : ℝ := ∏ i, prob (ω i)
def Ex (f : (ι → Bool) → ℝ) : ℝ := ∑ ω, wt ω * f ω

theorem prob_pos (b : Bool) : 0 < prob b := by cases b <;> norm_num [prob]
theorem wt_pos (ω : ι → Bool) : 0 < wt ω := prod_pos fun _ _ => prob_pos _
@[simp] theorem sum_wt : ∑ ω : ι → Bool, wt ω = 1 := by norm_num [wt, ← Fintype.prod_sum fun _ => prob]; /-> ⊢ (prob true + prob false) ^ Fintype.card ι = 1 -/ norm_num [prob]

variable (f g : (ι → Bool) → ℝ) (c : ℝ)

@[simp] theorem Ex_const : Ex (fun _ : ι → Bool => c) = c := by simp [Ex, ← sum_mul]
theorem Ex_add : Ex (fun ω => f ω + g ω) = Ex f + Ex g := by simp [Ex, mul_add, sum_add_distrib]
theorem Ex_sub : Ex (fun ω => f ω - g ω) = Ex f - Ex g := by simp [Ex, mul_sub]
theorem Ex_mul_const : Ex (fun ω => f ω * c) = Ex f * c := by simp [Ex, sum_mul, mul_assoc]
theorem Ex_const_mul : Ex (fun ω => c * f ω) = c * Ex f := by simp only [mul_comm c, Ex_mul_const]
theorem Ex_sum (s : Finset α) (f : α → (ι → Bool) → ℝ) : Ex (fun ω => ∑ a ∈ s, f a ω) = ∑ a ∈ s, Ex (f a) := by
  simp only [Ex, mul_sum]; /-> ⊢ ∑ x, ∑ i ∈ s, wt x * f i x = ∑ a ∈ s, ∑ ω, wt ω * f a ω -/ exact sum_comm
theorem Ex_comm (f : (ι → Bool) → (κ → Bool) → ℝ) : (Ex fun a => Ex fun b => f a b) = Ex fun b => Ex fun a => f a b :=
  (Ex_sum ..).trans (sum_congr rfl fun _ _ => Ex_const_mul ..)
@[gcongr] theorem Ex_mono {f g : (ι → Bool) → ℝ} (h : ∀ ω, f ω ≤ g ω) : Ex f ≤ Ex g :=
  sum_le_sum fun ω _ => mul_le_mul_of_nonneg_left (h ω) (wt_pos ω).le
theorem Ex_le {f : (ι → Bool) → ℝ} {c : ℝ} (h : ∀ ω, f ω ≤ c) : Ex f ≤ c := by simpa using Ex_mono h
theorem le_Ex {f : (ι → Bool) → ℝ} {c : ℝ} (h : ∀ ω, c ≤ f ω) : c ≤ Ex f := by simpa using Ex_mono h
theorem abs_Ex_le : |Ex f| ≤ Ex fun ω => |f ω| :=
  (abs_sum_le_sum_abs ..).trans (by simp [Ex, abs_of_pos (wt_pos _)])
theorem Ex_mul_le : Ex (fun ω => f ω * g ω) ≤ √(Ex fun ω => f ω ^ 2) * √(Ex fun ω => g ω ^ 2) := by
  have h (ω : ι → Bool) := Real.sq_sqrt (wt_pos ω).le
  --> h : ∀ (ω : ι → Bool), √(wt ω) ^ 2 = wt ω
  unfold Ex
  --> ⊢ ∑ ω, wt ω * (fun ω => f ω * g ω) ω ≤ √(∑ ω, wt ω * (fun ω => f ω ^ 2) ω) * √(∑ ω, wt ω * (fun ω => g ω ^ 2) ω)
  convert Real.sum_mul_le_sqrt_mul_sqrt univ (fun ω => √(wt ω) * f ω) (fun ω => √(wt ω) * g ω) using 1 <;>
    simp [mul_pow, h]
  --> ⊢ ∑ x, wt x * (f x * g x) = ∑ i, √(wt i) * f i * (√(wt i) * g i)
  grind

theorem Ex_equiv (e : κ ≃ ι) (f : (κ → Bool) → ℝ) : Ex (fun ω => f fun k => ω (e k)) = Ex f :=
  Fintype.sum_equiv (e.symm.arrowCongr (.refl _)) _ _ fun ω => by rw [wt, ← e.prod_comp]; /-> ⊢ (∏ i, prob (ω (e i))) * (fun ω => f fun k => ω (e k)) ω = wt ((e.symm.arrowCongr (Equiv.refl Bool)) ω) * f ((e.symm.arrowCongr (Equiv.refl Bool)) ω) -/ rfl
theorem Ex_elim (f : (ι ⊕ κ → Bool) → ℝ) : Ex f = Ex fun a => Ex fun b => f (Sum.elim a b) := by
  rw [Ex, ← (Equiv.sumArrowEquivProdArrow ..).symm.sum_comp, Fintype.sum_prod_type]
  --> ⊢ ∑ x, ∑ y, wt ((Equiv.sumArrowEquivProdArrow ι κ Bool).symm (x, y)) * f ((Equiv.sumArrowEquivProdArrow ι κ Bool).symm (x, y)) = …
  simp [Ex, wt, mul_sum, mul_assoc, Equiv.sumArrowEquivProdArrow]
/-- Looking at some of the sites. -/
theorem Ex_comp {e : κ → ι} (he : Injective e) (f : (κ → Bool) → ℝ) : Ex (fun ω => f fun k => ω (e k)) = Ex f := by
  rw [← Ex_equiv (((Equiv.ofInjective e he).sumCongr (.refl _)).trans (Equiv.Set.sumCompl _)).symm, Ex_elim]
  --> ⊢ (Ex fun a => Ex fun b => f fun k => (fun k => Sum.elim a b ((((Equiv.ofInjective e he).sumCongr (Equiv.refl ↑(Set.range e)ᶜ)).trans (Equiv.Set.sumCompl (Set.range e))).symm k)) (e k)) = Ex f
  simp [Equiv.Set.sumCompl_symm_apply_of_mem]
/-- Looking at two disjoint groups of sites. -/
theorem Ex_comp₂ {e : κ → ι} {e' : μ → ι} (he : Injective e) (he' : Injective e') (h : ∀ a b, e a ≠ e' b)
    (f : (κ → Bool) → (μ → Bool) → ℝ) :
    Ex (fun ω => f (fun k => ω (e k)) fun k => ω (e' k)) = Ex fun a => Ex fun b => f a b :=
  (Ex_comp (he.sumElim he' h) fun ω => f (ω ∘ .inl) (ω ∘ .inr)).trans (Ex_elim _)
/-- Conditioning on the sites outside `p`. -/
theorem Ex_resample (p : ι → Prop) [DecidablePred p] :
    Ex f = Ex fun a => Ex fun b => f fun i => if p i then b i else a i := by
  rw [← Ex_comp (e := fun i => if p i then Sum.inr i else .inl i) (fun a b => by grind), Ex_elim]
  --> ⊢ (Ex fun a => Ex fun b => f fun k => Sum.elim a b (if p k then Sum.inr k else Sum.inl k)) = …
  simp [apply_ite (Sum.elim _ _)]
theorem Ex_indep {f g : (ι → Bool) → ℝ} (p : ι → Prop) (hf : ∀ a b, (∀ i, p i → a i = b i) → f a = f b)
    (hg : ∀ a b, (∀ i, ¬p i → a i = b i) → g a = g b) : Ex (fun ω => f ω * g ω) = Ex f * Ex g := by
  classical
  rw [Ex_resample _ p, ← Ex_const_mul]
  --> ⊢ (Ex fun a => Ex fun b => (f fun i => if p i then b i else a i) * g fun i => if p i then b i else a i) = Ex fun ω => Ex f * g ω
  simp only [← Ex_mul_const]
  --> ⊢ … = Ex fun ω => Ex fun ω_1 => f ω_1 * g ω
  congr! 5
  --> x✝¹ x✝ : ι → Bool  ⊢ (f fun i => if p i then x✝ i else x✝¹ i) = f x✝
  exacts [hf _ _ (by grind), hg _ _ (by grind)]

end
end Ap
end

section -- Ap.Slab
/-! The slab `0 ≤ y < j` of the cylinder, and its Gaussian data. -/
namespace Ap
noncomputable section
open Trap Finset Function Matrix

abbrev Cfg (L j : ℕ) := Fin j × Fin L → Bool
abbrev Pt (L : ℕ) := ℤ × Fin L
/-- The legs on top (`true`) and at the bottom (`false`). -/
abbrev Port (L : ℕ) := Bool × Fin L

/-- The kernel `exp (x S y + h u·x + h̄ u·y + h h̄ W)`. -/
@[ext] structure Gauss (ι : Type) where
  S : Matrix ι ι ℝ
  u : ι → ℝ
  W : ℝ

variable {L j : ℕ}

def opn (ω : Cfg L j) (z : Pt L) : Bool := if h : 0 ≤ z.1 ∧ z.1 < j then ω (⟨z.1.toNat, by omega⟩, z.2) else false
def port (j : ℕ) (i : Port L) : Pt L := (if i.1 then j - 1 else 0, i.2)
def inj (j : ℕ) (a : Port L → ℝ) (z : Pt L) : ℝ :=
  (if z.1 = j - 1 then a (true, z.2) else 0) + if z.1 = 0 then a (false, z.2) else 0
def tot (j : ℕ) (f : Pt L → ℝ) : ℝ := ∑ y ∈ range j, ∑ x, f (y, x)

theorem opn_mem {ω : Cfg L j} {z : Pt L} (h : opn ω z) : 0 ≤ z.1 ∧ z.1 < j := by grind [opn]
@[simp] theorem opn_fin (ω : Cfg L j) (y : Fin j) (x : Fin L) : opn ω (y, x) = ω (y, x) := by simp [opn]
theorem ξ0_mem : 4 ≤ ξ0 ∧ ξ0 ≤ 4.6 := by norm_num [ξ0]

theorem tot_add (f g : Pt L → ℝ) : tot j (fun z => f z + g z) = tot j f + tot j g := by simp [tot, sum_add_distrib]
theorem tot_sub (f g : Pt L → ℝ) : tot j (fun z => f z - g z) = tot j f - tot j g := by simp [tot]
theorem tot_mul (c : ℝ) (f : Pt L → ℝ) : tot j (fun z => c * f z) = c * tot j f := by simp [tot, mul_sum]
@[simp] theorem tot_const (c : ℝ) : tot j (fun _ : Pt L => c) = j * L * c := by simp [tot, mul_assoc]
@[gcongr] theorem tot_mono {f g : Pt L → ℝ} (h : ∀ z : Pt L, 0 ≤ z.1 ∧ z.1 < j → f z ≤ g z) : tot j f ≤ tot j g :=
  sum_le_sum fun y hy => sum_le_sum fun x _ => h _ (by simpa using hy)
theorem tot_inj (hj : 0 < j) (f : Pt L → ℝ) (a : Port L → ℝ) :
    tot j (fun z => f z * inj j a z) = ∑ i, f (port j i) * a i := by
  obtain ⟨j, rfl⟩ := Nat.exists_eq_add_one.2 hj
  --> hj : 0 < j + 1  ⊢ (tot (j + 1) fun z => f z * inj (j + 1) a z) = ∑ i, f (port (j + 1) i) * a i
  simp [tot, inj, port, mul_add, sum_add_distrib, Fintype.sum_prod_type]

variable [NeZero L]

def nb (f : Pt L → ℝ) (z : Pt L) : ℝ := f (z.1 + 1, z.2) + f (z.1 - 1, z.2) + f (z.1, z.2 + 1) + f (z.1, z.2 - 1)
def lap (j : ℕ) (f : Pt L → ℝ) (z : Pt L) : ℝ := (4 - r0 * inj j 1 z) * f z - nb f z
def Solves (ω : Cfg L j) (s f : Pt L → ℝ) : Prop := ∀ z, if opn ω z then lap j f z = s z else f z = 0
def sol (ω : Cfg L j) (s : Pt L → ℝ) : Pt L → ℝ := Classical.epsilon (Solves ω s)
def feed (j : ℕ) (z : Pt L) : ℝ := 1 + ξ0 / 4 * ((1 - r0) * inj j 1 z)
def green (ω : Cfg L j) (i : Port L) : Pt L → ℝ := sol ω (inj j (Pi.single i 1))
def smat (ω : Cfg L j) : Matrix (Port L) (Port L) ℝ :=
  of fun i k => (1 - r0 ^ 2) * green ω i (port j k) - if i = k then r0 else 0

/-- With inputs `a` and field `α`, the site variable is `v = sol ω ((1 - r0²) inj a + α feed) - α ξ0 / 4`. -/
def gauss (V : ℝ) (ω : Cfg L j) : Gauss (Port L) where
  S := smat ω
  u i := sol ω (feed j) (port j i) - ξ0 / 4
  W := (tot j (fun z => sol ω (feed j) z * feed j z) - j * L * V / 4) / (1 - r0 ^ 2) - L * ξ0 ^ 2 / (8 * (1 + r0))

variable {ω : Cfg L j} {s s' f g : Pt L → ℝ}

theorem lap_add (f g : Pt L → ℝ) (z) : lap j (fun z => f z + g z) z = lap j f z + lap j g z := by simp only [lap, nb]; /-> ⊢ (4 - r0 * inj j 1 z) * (f z + g z) - (f (z.1 + 1, z.2) + g (z.1 + 1, z.2) + (f (z.1 - 1, z.2) + g (z.1 - 1, z.2)) + (f (z.1, z.2 + 1) + g (z.1, z.2 + 1)) + (f (z.1, z.2 - 1) + g (z.1, z.2 - 1))) = (4 - r0 * inj j 1 z) * f z - (f (z.1 + 1, z.2) + f (z.1 - 1, z.2) + f (z.1, z.2 + 1) + f (z.1, z.2 - 1)) + ((4 - r0 * inj j 1 z) * g z - (g (z.1 + 1, z.2) + g (z.1 - 1, z.2) + g (z.1, z.2 + 1) + g (z.1, z.2 - 1))) -/ ring
theorem lap_sub (f g : Pt L → ℝ) (z) : lap j (fun z => f z - g z) z = lap j f z - lap j g z := by simp only [lap, nb]; /-> ⊢ (4 - r0 * inj j 1 z) * (f z - g z) - (f (z.1 + 1, z.2) - g (z.1 + 1, z.2) + (f (z.1 - 1, z.2) - g (z.1 - 1, z.2)) + (f (z.1, z.2 + 1) - g (z.1, z.2 + 1)) + (f (z.1, z.2 - 1) - g (z.1, z.2 - 1))) = (4 - r0 * inj j 1 z) * f z - (f (z.1 + 1, z.2) + f (z.1 - 1, z.2) + f (z.1, z.2 + 1) + f (z.1, z.2 - 1)) - ((4 - r0 * inj j 1 z) * g z - (g (z.1 + 1, z.2) + g (z.1 - 1, z.2) + g (z.1, z.2 + 1) + g (z.1, z.2 - 1))) -/ ring
theorem lap_mul (c : ℝ) (f : Pt L → ℝ) (z) : lap j (fun z => c * f z) z = c * lap j f z := by simp only [lap, nb]; /-> ⊢ (4 - r0 * inj j 1 z) * (c * f z) - (c * f (z.1 + 1, z.2) + c * f (z.1 - 1, z.2) + c * f (z.1, z.2 + 1) + c * f (z.1, z.2 - 1)) = c * ((4 - r0 * inj j 1 z) * f z - (f (z.1 + 1, z.2) + f (z.1 - 1, z.2) + f (z.1, z.2 + 1) + f (z.1, z.2 - 1))) -/ ring

theorem max_principle (h : ∀ z, 0 < f z → (0 ≤ z.1 ∧ z.1 < j) ∧ lap j f z ≤ 0) (z : Pt L) : f z ≤ 0 := by
  by_contra! hz
  --> hz : 0 < f z  ⊢ False
  obtain ⟨⟨y, x⟩, hm, hM⟩ := exists_max_image (Ico (0 : ℤ) j ×ˢ univ) f ⟨z, by simp [h z hz]⟩
  --> y : ℤ;  x : Fin L;  hm : (y, x) ∈ Ico 0 ↑j ×ˢ univ;  hM : ∀ x' ∈ Ico 0 ↑j ×ˢ univ, f x' ≤ f (y, x)
  simp only [mem_product, mem_Ico, mem_univ, and_true] at hm hM
  --> hm : 0 ≤ y ∧ y < ↑j;  hM : ∀ (x' : ℤ × Fin L), 0 ≤ x'.1 ∧ x'.1 < ↑j → f x' ≤ f (y, x)
  have h0 := hz.trans_le (hM z (h z hz).1)
  --> h0 : 0 < f (y, x)
  have le (w) : f w ≤ f (y, x) := by grind
  generalize e : f (y, x) = M at h0 le
  --> M : ℝ;  e : f (y, x) = M;  h0 : 0 < M;  le : ∀ (w : Pt L), f w ≤ M
  refine Int.le_induction (m := -1) (motive := fun y _ => f (y, x) ≠ M) (by grind) (fun y _ ih e => ?_) y (by omega) e
  --> hm : 0 ≤ y✝ ∧ y✝ < ↑j;  hM : ∀ (x' : ℤ × Fin L), 0 ≤ x'.1 ∧ x'.1 < ↑j → f x' ≤ f (y✝, x)
  --> e✝ : f (y✝, x) = M;  x✝ : -1 ≤ y;  ih : f (y, x) ≠ M;  e : f (y + 1, x) = M
  have h1 := (h (y + 1, x) (by linarith)).2
  --> h1 : lap j f (y + 1, x) ≤ 0
  have := h (y, x); have := h (y + 1 + 1, x)
  --> this✝ : 0 < f (y, x) → (0 ≤ (y, x).1 ∧ (y, x).1 < ↑j) ∧ lap j f (y, x) ≤ 0
  --> this : 0 < f (y + 1 + 1, x) → (0 ≤ (y + 1 + 1, x).1 ∧ (y + 1 + 1, x).1 < ↑j) ∧ lap j f (y + 1 + 1, x) ≤ 0
  have := le (y, x); have := le (y + 1 + 1, x); have := le (y + 1, x + 1); have := le (y + 1, x - 1)
  --> this✝² : f (y, x) ≤ M;  this✝¹ : f (y + 1 + 1, x) ≤ M;  this✝ : f (y + 1, x + 1) ≤ M
  --> this : f (y + 1, x - 1) ≤ M
  norm_num [lap, nb, inj, r0, e] at h1
  --> h1 : (4 - 11 / 50 * ((if y + 1 = ↑j - 1 then 1 else 0) + if y + 1 = 0 then 1 else 0)) * M ≤ f (y + 1 + 1, x) + f (y, x) + f (y + 1, x + 1) + f (y + 1, x - 1)
  clear h le hM
  split_ifs at h1 <;> grind

theorem Solves.lap (h : Solves ω s f) {z} (hz : opn ω z) : lap j f z = s z := by simpa [hz] using h z
theorem Solves.zero (h : Solves ω s f) {z} (hz : ¬opn ω z) : f z = 0 := by simpa [hz] using h z
theorem Solves.add (h : Solves ω s f) (k : Solves ω s' g) : Solves ω (fun z => s z + s' z) fun z => f z + g z :=
  fun z => by grind [h z, k z, lap_add]
theorem Solves.sub (h : Solves ω s f) (k : Solves ω s' g) : Solves ω (fun z => s z - s' z) fun z => f z - g z :=
  fun z => by grind [h z, k z, lap_sub]
theorem Solves.mul (h : Solves ω s f) (c : ℝ) : Solves ω (fun z => c * s z) fun z => c * f z :=
  fun z => by grind [h z, lap_mul]

/-- A supersolution is an upper bound. -/
theorem Solves.le (h : Solves ω s f) (hg : ∀ z, if opn ω z then s z ≤ Ap.lap j g z else 0 ≤ g z) (z) : f z ≤ g z :=
  sub_nonpos.1 <| max_principle (j := j) (f := fun z => f z - g z) (fun z => by
    --> ⊢ 0 < f z - g z → (0 ≤ z.1 ∧ z.1 < ↑j) ∧ Ap.lap j (fun z => f z - g z) z ≤ 0
    rw [lap_sub]; have := @opn_mem _ _ ω z; grind [h z, hg z]) z
theorem Solves.ge (h : Solves ω s f) (hg : ∀ z, if opn ω z then Ap.lap j g z ≤ s z else g z ≤ 0) (z) : g z ≤ f z :=
  sub_nonpos.1 <| max_principle (j := j) (f := fun z => g z - f z) (fun z => by
    --> ⊢ 0 < g z - f z → (0 ≤ z.1 ∧ z.1 < ↑j) ∧ Ap.lap j (fun z => g z - f z) z ≤ 0
    rw [lap_sub]; have := @opn_mem _ _ ω z; grind [h z, hg z]) z
theorem Solves.mono (h : Solves ω s f) (k : Solves ω s' g) (hs : ∀ z, opn ω z → s z ≤ s' z) (z) : f z ≤ g z :=
  h.le (fun z => by grind [k z]) z
theorem Solves.eq (h : Solves ω s f) (k : Solves ω s g) : f = g :=
  le_antisymm (h.mono k (by simp)) (k.mono h (by simp))
theorem solves_zero : Solves ω 0 0 := by simp [Solves, lap, nb]
theorem Solves.nonneg (h : Solves ω s f) (hs : ∀ z, opn ω z → 0 ≤ s z) (z) : 0 ≤ f z := solves_zero.mono h hs z

theorem solves_sol (ω : Cfg L j) (s : Pt L → ℝ) : Solves ω s (sol ω s) := by
  have : Finite {z // opn ω z} := ((Set.finite_Ico (0 : ℤ) j).prod Set.finite_univ).subset fun z h => ⟨opn_mem h, trivial⟩
  let E := ExtendByZero.linearMap ℝ (Subtype.val (p := fun z => opn ω z))
  have h1 (v) (z : {z // opn ω z}) : E v z = v z := Subtype.val_injective.extend_apply ..
  have h2 (v z) (h : ¬opn ω z) : E v z = 0 := extend_apply' _ _ _ (by simpa using h)
  clear_value E
  let A : Module.End ℝ ({z // opn ω z} → ℝ) :=
    ⟨⟨fun v z => lap j (E v) z, fun _ _ => funext fun _ => by rw [map_add]; /-> x✝² x✝¹ : { z // opn ω z = true } → ℝ;  x✝ : { z // opn ω z = true }  ⊢ lap j (E x✝² + E x✝¹) ↑x✝ = ((fun z => lap j (E x✝²) ↑z) + fun z => lap j (E x✝¹) ↑z) x✝ -/ exact lap_add ..⟩,
      fun _ _ => funext fun _ => by simp only [map_smul]; /-> x✝² : ℝ;  x✝¹ : { z // opn ω z = true } → ℝ;  x✝ : { z // opn ω z = true }  ⊢ lap j (x✝² • E x✝¹) ↑x✝ = ((RingHom.id ℝ) x✝² • fun z => lap j (E x✝¹) ↑z) x✝ -/ exact lap_mul ..⟩
  have key (v) (s : Pt L → ℝ) (h : A v = fun z => s z.1) : Solves ω s (E v) := fun z => by
    --> v : { z // opn ω z = true } → ℝ;  h : A v = fun z => s ↑z;  z : Pt L
    --> ⊢ if opn ω z = true then lap j (E v) z = s z else E v z = 0
    split; /-> h✝ : opn ω z = true  ⊢ lap j (E v) z = s z -/ exacts [congr_fun h ⟨z, ‹_›⟩, h2 _ _ ‹_›]
  obtain ⟨v, hv⟩ := LinearMap.surjective_of_injective (f := A) ((injective_iff_map_eq_zero _).2 fun v h =>
    funext fun z => by rw [← h1 v z, (key v 0 h).eq solves_zero]; rfl) fun z => s z
  --> v : { z // opn ω z = true } → ℝ;  hv : A v = fun z => s ↑z
  exact Classical.epsilon_spec ⟨_, key v s hv⟩

theorem Solves.sol_eq (h : Solves ω s f) : sol ω s = f := (solves_sol ω s).eq h
theorem solves_green (ω : Cfg L j) (i) : Solves ω (inj j (Pi.single i 1)) (green ω i) := solves_sol _ _
theorem green_nonneg (ω : Cfg L j) (i z) : 0 ≤ green ω i z :=
  (solves_green ω i).nonneg (fun _ _ => by simp only [inj, Pi.single_apply]; positivity) z
theorem Solves.out (h : Solves ω s f) (x) : f (-1, x) = 0 ∧ f (j, x) = 0 := by
  constructor <;> exact h.zero (by simp [opn])

/-- Summation by parts. -/
theorem tot_lap (hj : 0 < j) (hf : ∀ x, f (-1, x) = 0 ∧ f (j, x) = 0) (g : Pt L → ℝ) :
    tot j (fun z => g z * lap j f z) = tot j (fun z => (f (z.1, z.2 + 1) - f z) * (g (z.1, z.2 + 1) - g z)) +
      tot (j - 1) (fun z => (f (z.1 + 1, z.2) - f z) * (g (z.1 + 1, z.2) - g z)) +
      (1 - r0) * ∑ i, f (port j i) * g (port j i) := by
  have h0 := tot_inj hj (fun z => f z * g z) 1
  --> h0 : (tot j fun z => f z * g z * inj j 1 z) = ∑ i, f (port j i) * g (port j i) * 1 i
  obtain ⟨j, rfl⟩ := Nat.exists_eq_add_one.2 hj
  --> hj : 0 < j + 1;  hf : ∀ (x : Fin L), f (-1, x) = 0 ∧ f (↑(j + 1), x) = 0
  --> h0 : (tot (j + 1) fun z => f z * g z * inj (j + 1) 1 z) = ∑ i, f (port (j + 1) i) * g (port (j + 1) i) * 1 i
  --> ⊢ (tot (j + 1) fun z => g z * lap (j + 1) f z) = ((tot (j + 1) …) + tot (j + 1 - 1) …) + (1 - r0) * ∑ i, f (port (j + 1) i) * g (port (j + 1) i)
  have h1 : tot (j + 1) (fun z => (f (z.1, z.2 + 1) - f z) * g (z.1, z.2 + 1)) =
      tot (j + 1) fun z => (f z - f (z.1, z.2 - 1)) * g z :=
    sum_congr rfl fun y _ => Fintype.sum_equiv (.addRight 1) _ _ (by simp)
  have h2 (j) : tot j (fun z => (f (z.1 + 1, z.2) - f z) * (g (z.1 + 1, z.2) - g z)) =
      tot (j + 1) (fun z => g z * (2 * f z - f (z.1 + 1, z.2) - f (z.1 - 1, z.2))) +
      ∑ x, ((f (j + 1, x) - f (j, x)) * g (j, x) + (f (-1, x) - f (0, x)) * g (0, x)) := by
    simp only [tot, sum_comm (s := range _), ← sum_add_distrib]
    --> ⊢ ∑ y, ∑ x ∈ range j, (f (↑x + 1, y) - f (↑x, y)) * (g (↑x + 1, y) - g (↑x, y)) = ∑ x, (∑ x_1 ∈ range (j + 1), g (↑x_1, x) * (2 * f (↑x_1, x) - f (↑x_1 + 1, x) - f (↑x_1 - 1, x)) + …)
    congr! 1 with x
    --> x : Fin L;  a✝ : x ∈ univ
    --> ⊢ ∑ x_1 ∈ range j, (f (↑x_1 + 1, x) - f (↑x_1, x)) * (g (↑x_1 + 1, x) - g (↑x_1, x)) = … + …
    induction j with
    --> hj : 0 < j + 1;  hf : ∀ (x : Fin L), f (-1, x) = 0 ∧ f (↑(j + 1), x) = 0
    --> h0 : (tot (j + 1) fun z => f z * g z * inj (j + 1) 1 z) = ∑ i, f (port (j + 1) i) * g (port (j + 1) i) * 1 i
    --> h1 : (tot (j + 1) …) = tot (j + 1) …
    --> ⊢ ∑ x_1 ∈ range 0, … = ∑ x_1 ∈ range (0 + 1), … + ((f (↑0 + 1, x) - f (↑0, x)) * g (↑0, x) + (f (-1, x) - f (0, x)) * g (0, x))
    | zero => simp; /-> ⊢ 0 = g (0, x) * (2 * f (0, x) - f (1, x) - f (-1, x)) + ((f (1, x) - f (0, x)) * g (0, x) + (f (-1, x) - f (0, x)) * g (0, x)) -/ ring
    --> ih : ∑ x_1 ∈ range j, (f (↑x_1 + 1, x) - f (↑x_1, x)) * (g (↑x_1 + 1, x) - g (↑x_1, x)) = ∑ x_1 ∈ range (j + 1), g (↑x_1, x) * (2 * f (↑x_1, x) - f (↑x_1 + 1, x) - f (↑x_1 - 1, x)) + ((f (↑j + 1, x) - f (↑j, x)) * g (↑j, x) + (f (-1, x) - f (0, x)) * g (0, x))
    --> ⊢ ∑ x_1 ∈ range (j + 1), … = ∑ x_1 ∈ range (j + 1 + 1), … + ((f (↑(j + 1) + 1, x) - f (↑(j + 1), x)) * g (↑(j + 1), x) + (f (-1, x) - f (0, x)) * g (0, x))
    | succ j ih => rw [sum_range_succ, ih, sum_range_succ _ (j + 1)]; simp; ring
  have h3 : tot (j + 1) (fun z => g z * lap (j + 1) f z + r0 * (f z * g z * inj (j + 1) 1 z) +
      (f (z.1, z.2 + 1) - f z) * g (z.1, z.2 + 1)) = tot (j + 1) fun z => (f (z.1, z.2 + 1) - f z) * (g (z.1, z.2 + 1) - g z) +
      (f z - f (z.1, z.2 - 1)) * g z + g z * (2 * f z - f (z.1 + 1, z.2) - f (z.1 - 1, z.2)) := by
    congr! 2; simp only [lap, nb]; /-> x✝ : Pt L  ⊢ g x✝ * ((4 - r0 * inj (j + 1) 1 x✝) * f x✝ - (f (x✝.1 + 1, x✝.2) + f (x✝.1 - 1, x✝.2) + f (x✝.1, x✝.2 + 1) + f (x✝.1, x✝.2 - 1))) + r0 * (f x✝ * g x✝ * inj (j + 1) 1 x✝) + (f (x✝.1, x✝.2 + 1) - f x✝) * g (x✝.1, x✝.2 + 1) = (f (x✝.1, x✝.2 + 1) - f x✝) * (g (x✝.1, x✝.2 + 1) - g x✝) + (f x✝ - f (x✝.1, x✝.2 - 1)) * g x✝ + g x✝ * (2 * f x✝ - f (x✝.1 + 1, x✝.2) - f (x✝.1 - 1, x✝.2)) -/ ring
  simp only [tot_add, tot_mul, h0, h1] at h3
  --> h3 : ((tot (j + 1) fun z => g z * lap (j + 1) f z) + r0 * ∑ i, f (port (j + 1) i) * g (port (j + 1) i) * 1 i + tot (j + 1) fun z => (f z - f (z.1, z.2 - 1)) * g z) = ((tot (j + 1) fun z => …) + tot (j + 1) fun z => (f z - f (z.1, z.2 - 1)) * g z) + tot (j + 1) fun z => …
  push_cast at hf
  --> hf : ∀ (x : Fin L), f (-1, x) = 0 ∧ f (↑j + 1, x) = 0
  simp [h2, hf, Fintype.sum_prod_type, port, sum_add_distrib] at h3 ⊢
  --> h3 : (… + r0 * (∑ x, f (↑j, x) * g (↑j, x) + ∑ x, f (0, x) * g (0, x)) + …) = …
  --> ⊢ … = … + ((tot (j + 1) fun z => g z * (2 * f z - f (z.1 + 1, z.2) - f (z.1 - 1, z.2))) + (-∑ x, f (↑j, x) * g (↑j, x) + -∑ x, f (0, x) * g (0, x))) + (1 - r0) * (∑ x, f (↑j, x) * g (↑j, x) + ∑ x, f (0, x) * g (0, x))
  linarith

/-- Reciprocity. -/
theorem Solves.recip (h : Solves ω s f) (k : Solves ω s' g) : tot j (fun z => g z * s z) = tot j fun z => f z * s' z := by
  obtain rfl | hj := j.eq_zero_or_pos; /-> ω : Cfg L 0  ⊢ (tot 0 fun z => g z * s z) = tot 0 fun z => f z * s' z -/ rfl
  --> hj : j > 0
  have e {s s' f g} (h : Solves ω s f) (k : Solves ω s' g) (z) : g z * s z = g z * Ap.lap j f z := by grind [h z, k z]
  simp only [e h k, e k h, tot_lap hj h.out, tot_lap hj k.out]
  --> ⊢ ((tot j fun z => (f (z.1, z.2 + 1) - f z) * (g (z.1, z.2 + 1) - g z)) + tot (j - 1) fun z => (f (z.1 + 1, z.2) - f z) * (g (z.1 + 1, z.2) - g z)) + (1 - r0) * ∑ i, f (port j i) * g (port j i) = ((tot j fun z => (g (z.1, z.2 + 1) - g z) * (f (z.1, z.2 + 1) - f z)) + tot (j - 1) fun z => (g (z.1 + 1, z.2) - g z) * (f (z.1 + 1, z.2) - f z)) + (1 - r0) * ∑ i, g (port j i) * f (port j i)
  simp only [mul_comm]

theorem Solves.at_port (hj : 0 < j) (h : Solves ω s f) (i) : f (port j i) = tot j fun z => green ω i z * s z := by
  simp [h.recip (solves_green ω i), tot_inj hj, Pi.single_apply]

theorem smat_symm (hj : 0 < j) (ω : Cfg L j) : (smat ω).IsSymm := .ext fun i k => by
  --> ⊢ smat ω k i = smat ω i k
  simp [smat, (solves_green ω k).at_port hj i, tot_inj hj, Pi.single_apply, eq_comm]

def barrier (j : ℕ) (y : ℝ) : ℝ := y * (j - 1 - y) / 2 + j / (2 * (1 - r0))

theorem Solves.le_barrier {α β : ℝ} (h : Solves ω s f) (hα : 0 ≤ α) (hβ : 0 ≤ β)
    (hs : ∀ z, opn ω z → s z ≤ α + β * ((1 - r0) * inj j 1 z)) {z : Pt L} (hz : 0 ≤ z.1 ∧ z.1 < j) :
    f z ≤ α * barrier j z.1 + β := by
  refine (h.le (g := fun z => if 0 ≤ z.1 ∧ z.1 < j then α * barrier j z.1 + β else 0) (fun ⟨y, x⟩ => ?_) z).trans (by simp [hz])
  --> y : ℤ;  x : Fin L
  --> ⊢ if opn ω (y, x) = true then s (y, x) ≤ Ap.lap j (fun z => if 0 ≤ z.1 ∧ z.1 < ↑j then α * barrier j ↑z.1 + β else 0) (y, x) else 0 ≤ if 0 ≤ (y, x).1 ∧ (y, x).1 < ↑j then α * barrier j ↑(y, x).1 + β else 0
  split
  --> h✝ : opn ω (y, x) = true
  --> ⊢ s (y, x) ≤ Ap.lap j (fun z => if 0 ≤ z.1 ∧ z.1 < ↑j then α * barrier j ↑z.1 + β else 0) (y, x)
  · rename_i ho
    --> ho : opn ω (y, x) = true
    have := opn_mem ho
    --> this : 0 ≤ (y, x).1 ∧ (y, x).1 < ↑j
    refine (hs _ ho).trans (le_of_eq ?_)
    --> ⊢ α + β * ((1 - r0) * inj j 1 (y, x)) = …
    have e1 : y + 1 < j ↔ ¬y = j - 1 := by grind
    have e2 : 0 ≤ y - 1 ↔ ¬y = 0 := by grind
    have e3 : 0 ≤ y + 1 ∧ y - 1 < j := by grind
    simp only [Ap.lap, nb, inj, barrier, r0, this, e1, e2, e3, true_and, and_true, ite_not, if_true, Pi.one_apply, ← Int.cast_inj (α := ℝ)]
    push_cast
    clear * -
    split_ifs <;> grind
  --> h✝ : ¬opn ω (y, x) = true
  --> ⊢ 0 ≤ if 0 ≤ (y, x).1 ∧ (y, x).1 < ↑j then α * barrier j ↑(y, x).1 + β else 0
  · split
    --> h✝ : 0 ≤ (y, x).1 ∧ (y, x).1 < ↑j  ⊢ 0 ≤ α * barrier j ↑(y, x).1 + β
    · rename_i hy
      --> hy : 0 ≤ (y, x).1 ∧ (y, x).1 < ↑j
      have : (0 : ℝ) ≤ y ∧ (0 : ℝ) ≤ (j - 1 - y : ℤ) := by simp only [Int.cast_nonneg_iff]; /-> ⊢ 0 ≤ y ∧ 0 ≤ ↑j - 1 - y -/ grind
      push_cast at this
      --> this : 0 ≤ ↑y ∧ 0 ≤ ↑j - 1 - ↑y
      obtain ⟨_, _⟩ := this
      --> left✝ : 0 ≤ ↑y;  right✝ : 0 ≤ ↑j - 1 - ↑y
      norm_num [barrier, r0]; /-> ⊢ 0 ≤ α * (↑y * (↑j - 1 - ↑y) / 2 + ↑j / (39 / 25)) + β -/ positivity
    --> h✝ : ¬(0 ≤ (y, x).1 ∧ (y, x).1 < ↑j)  ⊢ 0 ≤ 0
    · rfl

theorem Solves.le_const {α β : ℝ} (h : Solves ω s f) (hα : 0 ≤ α) (hβ : 0 ≤ β)
    (hs : ∀ z, opn ω z → s z ≤ α + β * ((1 - r0) * inj j 1 z)) (z : Pt L) : f z ≤ α * ((j + 2) ^ 2 / 8) + β := by
  by_cases hz : opn ω z
  --> hz : opn ω z = true
  · grw [h.le_barrier hα hβ hs (opn_mem hz)]
    --> ⊢ α * barrier j ↑z.1 + β ≤ α * ((↑j + 2) ^ 2 / 8) + β
    gcongr
    --> ⊢ barrier j ↑z.1 ≤ (↑j + 2) ^ 2 / 8
    norm_num [barrier, r0]; /-> ⊢ ↑z.1 * (↑j - 1 - ↑z.1) / 2 + ↑j / (39 / 25) ≤ (↑j + 2) ^ 2 / 8 -/ nlinarith [j.cast_nonneg (α := ℝ), sq_nonneg (j - 1 - 2 * z.1 : ℝ)]
  --> hz : ¬opn ω z = true
  · rw [h.zero hz]; /-> ⊢ 0 ≤ α * ((↑j + 2) ^ 2 / 8) + β -/ positivity

omit [NeZero L] in theorem port_mem (hj : 0 < j) (i : Port L) : 0 ≤ (port j i).1 ∧ (port j i).1 < j := by grind [port]

theorem sol_feed_nonneg (ω : Cfg L j) (z) : 0 ≤ sol ω (feed j) z :=
  (solves_sol _ _).nonneg (fun _ _ => by norm_num [feed, ξ0, r0, inj]; positivity) z
theorem sol_feed_le (ω : Cfg L j) (z) : sol ω (feed j) z ≤ (j + 4) ^ 2 / 8 := by
  grw [(solves_sol ω (feed j)).le_const zero_le_one (by linarith [ξ0_mem.1]) fun _ _ => le_rfl]
  --> ⊢ 1 * ((↑j + 2) ^ 2 / 8) + ξ0 / 4 ≤ (↑j + 4) ^ 2 / 8
  nlinarith [j.cast_nonneg (α := ℝ), ξ0_mem.2]
theorem sol_feed_port (hj : 0 < j) (ω : Cfg L j) (i) : sol ω (feed j) (port j i) ≤ 0.65 * j + ξ0 / 4 := by
  grw [(solves_sol ω (feed j)).le_barrier zero_le_one (by linarith [ξ0_mem.1]) (fun _ _ => le_rfl) (port_mem hj i)]
  --> ⊢ 1 * barrier j ↑(port j i).1 + ξ0 / 4 ≤ 0.65 * ↑j + ξ0 / 4
  simp only [port]; /-> ⊢ 1 * barrier j ↑(if i.1 = true then ↑j - 1 else 0) + ξ0 / 4 ≤ 0.65 * ↑j + ξ0 / 4 -/ split <;> norm_num [barrier, r0] <;> linarith [j.cast_nonneg (α := ℝ)]

theorem abs_u_le (hj : 0 < j) (V : ℝ) (ω : Cfg L j) (i) : |(gauss V ω).u i| ≤ 0.65 * (j + 1) := by
  have : (1 : ℝ) ≤ j := by exact_mod_cast hj
  grind [gauss, sol_feed_port hj ω i, sol_feed_nonneg ω (port j i), ξ0_mem]

theorem tot_feed (hj : 0 < j) (f : Pt L → ℝ) :
    tot j (fun z => f z * feed j z) = tot j f + ξ0 / 4 * (1 - r0) * ∑ i, f (port j i) := by
  simp [feed, mul_add, mul_left_comm (f _), tot_add, tot_mul, tot_inj hj, mul_assoc]

theorem abs_W_le (hj : 0 < j) {V : ℝ} (hV : 0 ≤ V ∧ V ≤ 5) (ω : Cfg L j) : |(gauss V ω).W| ≤ L * (j + 4) ^ 3 / 7 := by
  have h1 : tot j (fun z => sol ω (feed j) z * feed j z) ≤ j * L * ((j + 4) ^ 2 / 8) + 1 * (2 * L * (0.65 * j + 4.6 / 4)) := by
    have : 0 ≤ ξ0 / 4 * (1 - r0) := by norm_num [ξ0, r0]
    grw [tot_feed hj, tot_mono fun z _ => sol_feed_le ω z, tot_const, sum_le_sum fun i _ => sol_feed_port hj ω i]
    --> ⊢ ↑j * ↑L * ((↑j + 4) ^ 2 / 8) + ξ0 / 4 * (1 - r0) * ∑ i, (0.65 * ↑j + ξ0 / 4) ≤ …
    norm_num [ξ0, r0]; /-> ⊢ 1677 / 2000 * (2 * ↑L * (13 / 20 * ↑j) + 2 * ↑L * (43 / 40)) ≤ 2 * ↑L * (13 / 20 * ↑j + 23 / 20) -/ nlinarith [j.cast_nonneg (α := ℝ), L.cast_nonneg (α := ℝ)]
  have h2 : tot j (fun _ : Pt L => 0) ≤ tot j fun z => sol ω (feed j) z * feed j z :=
    tot_mono fun z _ => mul_nonneg (sol_feed_nonneg ..) (by norm_num [feed, ξ0, r0, inj]; /-> z : Pt L;  x✝ : 0 ≤ z.1 ∧ z.1 < ↑j  ⊢ 0 ≤ 1 + 43 / 40 * (39 / 50 * ((if z.1 = ↑j - 1 then 1 else 0) + if z.1 = 0 then 1 else 0)) -/ positivity)
  --> h2 : (tot j fun x => 0) ≤ tot j fun z => sol ω (feed j) z * feed j z
  simp only [gauss, tot_const] at h2 ⊢
  --> h2 : ↑j * ↑L * 0 ≤ tot j fun z => sol ω (feed j) z * feed j z
  --> ⊢ |((tot j fun z => sol ω (feed j) z * feed j z) - ↑j * ↑L * V / 4) / (1 - r0 ^ 2) - ↑L * ξ0 ^ 2 / (8 * (1 + r0))| ≤ ↑L * (↑j + 4) ^ 3 / 7
  generalize tot j _ = t at *
  --> t : ℝ;  h1 : t ≤ ↑j * ↑L * ((↑j + 4) ^ 2 / 8) + 1 * (2 * ↑L * (0.65 * ↑j + 4.6 / 4))
  --> h2 : ↑j * ↑L * 0 ≤ t
  --> ⊢ |(t - ↑j * ↑L * V / 4) / (1 - r0 ^ 2) - ↑L * ξ0 ^ 2 / (8 * (1 + r0))| ≤ ↑L * (↑j + 4) ^ 3 / 7
  have h3 (n) : (0 : ℝ) ≤ L * j ^ n := by positivity
  norm_num [abs_le, ξ0, r0]
  --> ⊢ ↑L * (1849 / 100) / (244 / 25) ≤ (t - ↑j * ↑L * V / 4) / (2379 / 2500) + ↑L * (↑j + 4) ^ 3 / 7 ∧ (t - ↑j * ↑L * V / 4) / (2379 / 2500) ≤ ↑L * (↑j + 4) ^ 3 / 7 + ↑L * (1849 / 100) / (244 / 25)
  constructor <;> linarith [h3 0, h3 1, h3 2, h3 3, mul_nonneg (h3 1) hV.1, mul_nonneg (h3 1) (sub_nonneg.2 hV.2)]

theorem green_trap {i} (h : ¬opn ω (port j i)) : green ω i = 0 := Solves.sol_eq fun ⟨y, x⟩ => by
  --> ⊢ if opn ω (y, x) = true then lap j 0 (y, x) = inj j (Pi.single i 1) (y, x) else 0 (y, x) = 0
  simp [lap, nb, inj, Pi.single_apply]; /-> ⊢ opn ω (y, x) = true → 0 = (if y = ↑j - 1 then if (true, x) = i then 1 else 0 else 0) + if y = 0 then if (false, x) = i then 1 else 0 else 0 -/ grind [port]

theorem smat_trap {i} (h : ¬opn ω (port j i)) (k) : smat ω i k = if i = k then -r0 else 0 := by
  simp [smat, green_trap h, neg_ite]

theorem smat_nonneg {i} (h : opn ω (port j i)) (k) : 0 ≤ smat ω i k := by
  have h0 := green_nonneg ω i
  --> h0 : ∀ (z : Pt L), 0 ≤ green ω i z
  have h1 := (solves_green ω i).lap h
  --> h1 : lap j (green ω i) (port j i) = inj j (Pi.single i 1) (port j i)
  have h2 : 1 ≤ inj j (Pi.single i 1) (port j i) := by
    obtain ⟨_ | _, x⟩ := i <;> simp [inj, port]
  have h3 : 0 ≤ nb (green ω i) (port j i) := by apply_rules [add_nonneg]
  have h4 : 0 ≤ inj j 1 (port j i) := by simp only [inj, Pi.one_apply]; /-> ⊢ 0 ≤ (if (port j i).1 = ↑j - 1 then 1 else 0) + if (port j i).1 = 0 then 1 else 0 -/ positivity
  norm_num [smat, lap, r0] at h1 ⊢
  --> h1 : (4 - 11 / 50 * inj j 1 (port j i)) * green ω i (port j i) - nb (green ω i) (port j i) = inj j (Pi.single i 1) (port j i)
  --> ⊢ (if i = k then 11 / 50 else 0) ≤ 2379 / 2500 * green ω i (port j k)
  split
  --> h✝ : i = k  ⊢ 11 / 50 ≤ 2379 / 2500 * green ω i (port j k)
  · subst k; /-> ⊢ 11 / 50 ≤ 2379 / 2500 * green ω i (port j i) -/ nlinarith [h0 (port j i)]
  --> h✝ : ¬i = k  ⊢ 0 ≤ 2379 / 2500 * green ω i (port j k)
  · simp [h0]

theorem smat_rowsum (hj : 0 < j) (ω : Cfg L j) (i) : ∑ k, |smat ω i k| ≤ 1 := by
  by_cases h : opn ω (port j i)
  --> h : opn ω (port j i) = true
  · have h1 := (solves_sol ω (inj j 1)).le_const (β := 1 / 0.78) le_rfl (by norm_num) (fun _ _ => by rw [r0]; linarith) (port j i)
    --> h1 : sol ω (inj j 1) (port j i) ≤ 0 * ((↑j + 2) ^ 2 / 8) + 1 / 0.78
    rw [(solves_sol _ _).at_port hj, tot_inj hj] at h1
    --> h1 : ∑ i_1, green ω i (port j i_1) * 1 i_1 ≤ 0 * ((↑j + 2) ^ 2 / 8) + 1 / 0.78
    simp only [abs_of_nonneg (smat_nonneg h _)]
    --> ⊢ ∑ x, smat ω i x ≤ 1
    norm_num [smat, ← mul_sum, r0] at h1 ⊢
    --> h1 : ∑ x, green ω i (port j x) ≤ 50 / 39  ⊢ 2379 / 2500 * ∑ i_1, green ω i (port j i_1) ≤ 61 / 50
    linarith
  --> h : ¬opn ω (port j i) = true
  · norm_num [smat_trap h, abs_ite, r0]

end
end Ap
end

section -- Ap.Iface
/-! The interfaces between the three parts of the a-priori analysis. See docs/apriori.md. -/
namespace Ap
noncomputable section
open Trap Finset Matrix

variable {ι : Type} [Fintype ι] [DecidableEq ι] {L j : ℕ}

def Gauss.scale (g : Gauss ι) (θ w : ℝ) : Gauss ι := ⟨θ⁻¹ ^ 2 • g.S, θ⁻¹ • g.u, g.W + w⟩

/-- `log det (1 + P) - log det (1 - P)`. -/
def loops (P : Matrix ι ι ℝ) : ℝ := ∑' n : ℕ, 2 / (2 * n + 1) * (P ^ (2 * n + 1)).trace
/-- `a (1 - P)⁻¹ b`. -/
def link (P : Matrix ι ι ℝ) (a b : ι → ℝ) : ℝ := ∑' n : ℕ, a ⬝ᵥ (P ^ n *ᵥ b)
def wick (g g' : Gauss ι) : Jet :=
  let q := link (g.S * g'.S)
  ⟨1, q g'.u g.u, q g'.u g.u, (g.W + q (g'.S *ᵥ g.u) g.u) * (g'.W + q g'.u (g.S *ᵥ g'.u)) + q g'.u g.u ^ 2⟩
/-- The Hilbert-Schmidt product of the `k`-th components of two kernels. -/
def hs (k : Fin 4) (g g' : Gauss ι) : ℝ := Real.exp (loops (g.S * g'.S)) * Jet.c k (wick g g')

def Bounded (θ : ℝ) (A : ∀ N, Matrix (Row L N) (Row L N) Jet) (B : Jet) : Prop :=
  ∀ᶠ N in Filter.atTop, ∀ φ ψ, IsEven φ → IsEven ψ → |φ ⬝ᵥ (A N *ᵥ ψ)| ≤ wnrm θ φ * B * wnrm θ ψ

def Passive (Y : ℝ) (g : Gauss ι) : Prop :=
  0 < Y ∧ ∀ a α, |a ⬝ᵥ (g.S *ᵥ a) + 2 * α * (g.u ⬝ᵥ a) + α ^ 2 * g.W| ≤ a ⬝ᵥ a + α ^ 2 * Y

def gdist (U : ℝ) (g g' : Gauss ι) : ℝ := ∑ i, (∑ k, |g.S i k - g'.S i k| + |g.u i - g'.u i| / U)

/-- The slab made of the bottom `n` and the top `n` rows. -/
def cut (n : ℕ) (ω : Cfg L j) : Cfg L (2 * n) := fun z => opn ω (if z.1.1 < n then z.1.1 else z.1.1 + j - 2 * n, z.2)

def cutIx {n : ℕ} (h : 2 * n ≤ j) (z : Fin (2 * n) × Fin L) : Fin j × Fin L :=
  (⟨if z.1.1 < n then z.1.1 else z.1.1 + j - 2 * n, by grind⟩, z.2)
theorem cutIx_inj {n : ℕ} (h : 2 * n ≤ j) : (cutIx (L := L) h).Injective := by
  rintro ⟨⟨_, _⟩, _⟩ ⟨⟨_, _⟩, _⟩; simp only [cutIx, Prod.mk.injEq, Fin.mk.injEq]; /-> snd✝¹ : Fin L;  isLt✝¹ : val✝¹ < 2 * n;  snd✝ : Fin L;  isLt✝ : val✝ < 2 * n  ⊢ ((if val✝¹ < n then val✝¹ else val✝¹ + j - 2 * n) = if val✝ < n then val✝ else val✝ + j - 2 * n) ∧ snd✝¹ = snd✝ → val✝¹ = val✝ ∧ snd✝¹ = snd✝ -/ grind
theorem cut_eq {n : ℕ} (h : 2 * n ≤ j) (ω : Cfg L j) : cut n ω = fun z => ω (cutIx h z) := by
  ext z; rw [cutIx, ← opn_fin ω, cut]; congr 2; /-> z : Fin (2 * n) × Fin L  ⊢ (if ↑z.1 < n then ↑↑z.1 else ↑↑z.1 + ↑j - 2 * ↑n) = ↑↑⟨if ↑z.1 < n then ↑z.1 else ↑z.1 + j - 2 * n, ⋯⟩ -/ grind
theorem Ex_cut {n : ℕ} (h : 2 * n ≤ j) (f : Cfg L (2 * n) → ℝ) : Ex (fun ω : Cfg L j => f (cut n ω)) = Ex f := by
  simp only [cut_eq h, Ex_comp (cutIx_inj h)]
theorem opn_cut (n : ℕ) (ω : Cfg L j) {z : Pt L} (h : 0 ≤ z.1 ∧ z.1 < 2 * n) :
    opn (cut n ω) z = opn ω (if z.1 < n then z.1 else z.1 + j - 2 * n, z.2) := by
  rw [opn]; /-> ⊢ (if h : 0 ≤ z.1 ∧ z.1 < ↑(2 * n) then cut n ω (⟨z.1.toNat, ⋯⟩, z.2) else false) = … -/ simp [h, cut]

variable (L) [NeZero L] (V θ : ℝ)

/-- Part 1. `v ω w k` stands for the `k`-th component of `(1 + w h h̄) θ^-N K_ω θ^-N`. -/
structure Fock {H : Type} [SeminormedAddCommGroup H] [InnerProductSpace ℝ H] (v : ∀ {j}, Cfg L j → ℝ → Fin 4 → H) : Prop where
  even {N} (ψ : Row L N → Jet) : IsEven ψ → IsEven (transfer V L N *ᵥ ψ) ∧ IsEven (ψ ᵥ* transfer V L N)
  affine {j : ℕ} (ω : Cfg L j) (w : ℝ) (k : Fin 4) : v ω w k = v ω 0 k + (if k = 3 then w else 0) • v ω 0 0
  inner {j j' : ℕ} (hj : 0 < j) (hj' : 0 < j') (ω : Cfg L j) (ω' : Cfg L j') (w w' : ℝ) (k : Fin 4) :
    inner ℝ (v ω w k) (v ω' w' k) = hs k ((gauss V ω).scale θ w) ((gauss V ω').scale θ w')
  bound {j : ℕ} (hj : 0 < j) (c w : ℝ) (B : Jet) :
    (∀ k, ‖c • ∑ ω : Cfg L (j + 1), wt ω • v ω 0 k - ∑ ω : Cfg L j, wt ω • v ω w k‖ < Jet.c k B) →
    Bounded θ (fun N => c • transfer V L N ^ (j + 1) - (⟨1, 0, 0, w⟩ : Jet) • transfer V L N ^ j) B

def HasFock : Prop := ∃ (H : Type) (_ : SeminormedAddCommGroup H) (_ : InnerProductSpace ℝ H)
  (v : ∀ {j}, Cfg L j → ℝ → Fin 4 → H), Fock L V θ v

/-- Part 2a. `μ` is the growth of `E W` per row. -/
structure Mixing (μ wrap : ℝ) (δ : ℕ → ℝ) (δ' : ℕ → ℕ → ℝ) : Prop where
  rate : |μ| ≤ 100 * L ∧ |4 * (1 - r0 ^ 2) * μ / L - (value - V)| ≤ wrap
  surf {d n j : ℕ} (hd : 5 ≤ d) (hn : d ≤ n) (hj : 2 * n ≤ j) (h : Cfg L (2 * d) → ℝ) (h0 : ∀ ω, 0 ≤ h ω) :
    Ex (fun ω : Cfg L j => h (cut d ω) * gdist ((j + 4) ^ 2 / 8) (gauss V ω) (gauss V (cut n ω))) ≤ δ (n - d) * Ex h
  bulk {n j : ℕ} (hn : 5 ≤ n) (hj : 2 * n + 4 ≤ j) (h : Cfg L (2 * n) → ℝ) :
    |Ex (fun ω : Cfg L (j + 1) => h (cut n ω) * (gauss V ω).W) - Ex fun ω : Cfg L j => h (cut n ω) * ((gauss V ω).W + μ)|
      ≤ δ' j n * Ex fun ω => |h ω|

/-- Part 2b. -/
def Energy (y1 y2 : ℕ → ℝ) : Prop := ∀ j, 2 ≤ j → ∃ Y : Cfg L j → ℝ,
  (∀ ω, Passive (Y ω) ((gauss V ω).scale θ 0)) ∧ Ex Y ≤ y1 j ∧ Ex (fun ω => Y ω ^ 2) ≤ y2 j

variable {L V θ}

omit [DecidableEq ι] in
theorem abs_form_le {S : Matrix ι ι ℝ} (h : S.IsSymm) (a : ι → ℝ) : |a ⬝ᵥ (S *ᵥ a)| ≤ ∑ i, (∑ k, |S i k|) * a i ^ 2 := by
  have e : ∑ i, ∑ k, |S i k| * a k ^ 2 = ∑ i, ∑ k, |S i k| * a i ^ 2 := by rw [sum_comm]; congr! 4; /-> x✝¹ : ι;  a✝¹ : x✝¹ ∈ univ;  x✝ : ι;  a✝ : x✝ ∈ univ  ⊢ S x✝ x✝¹ = S x✝¹ x✝ -/ exact h.apply ..
  calc _ ≤ ∑ i, ∑ k, (|S i k| * a i ^ 2 + |S i k| * a k ^ 2) / 2 := ?_
    _ = _ := by simp [← sum_div, sum_add_distrib, e, sum_mul]
  --> ⊢ |a ⬝ᵥ S *ᵥ a| ≤ ∑ i, ∑ k, (|S i k| * a i ^ 2 + |S i k| * a k ^ 2) / 2
  simp only [dotProduct, mulVec, mul_sum]
  --> ⊢ |∑ x, ∑ i, a x * (S x i * a i)| ≤ ∑ i, ∑ k, (|S i k| * a i ^ 2 + |S i k| * a k ^ 2) / 2
  refine (abs_sum_le_sum_abs ..).trans (sum_le_sum fun i _ => (abs_sum_le_sum_abs ..).trans (sum_le_sum fun k _ => ?_))
  --> i : ι;  x✝¹ : i ∈ univ;  k : ι;  x✝ : k ∈ univ
  --> ⊢ |a i * (S i k * a k)| ≤ (|S i k| * a i ^ 2 + |S i k| * a k ^ 2) / 2
  rw [abs_mul, abs_mul, ← sq_abs (a i), ← sq_abs (a k)]
  --> ⊢ |a i| * (|S i k| * |a k|) ≤ (|S i k| * |a i| ^ 2 + |S i k| * |a k| ^ 2) / 2
  linarith [mul_nonneg (abs_nonneg (S i k)) (sq_nonneg (|a i| - |a k|))]

theorem passive_crude (hj : 0 < j) (hV : 0 ≤ V ∧ V ≤ 5) (hθ : 1 < θ) (ω : Cfg L j) :
    Passive (2 * L * (0.65 * (j + 1)) ^ 2 / (θ ^ 2 - 1) + L * (j + 4) ^ 3 / 7) ((gauss V ω).scale θ 0) := by
  have h1 : 0 < θ ^ 2 - 1 := by nlinarith
  have := NeZero.pos L
  --> this : 0 < L
  refine ⟨by positivity, fun a α => ?_⟩
  --> a : Port L → ℝ;  α : ℝ
  --> ⊢ |a ⬝ᵥ ((gauss V ω).scale θ 0).S *ᵥ a + 2 * α * ((gauss V ω).scale θ 0).u ⬝ᵥ a + α ^ 2 * ((gauss V ω).scale θ 0).W| ≤ a ⬝ᵥ a + α ^ 2 * …
  have h2 (i) : |2 * α * (θ⁻¹ * (gauss V ω).u i * a i)| ≤ (1 - θ⁻¹ ^ 2) * a i ^ 2 + α ^ 2 * (0.65 * (j + 1)) ^ 2 / (θ ^ 2 - 1) := by
    grw [← abs_u_le hj V ω i]
    --> ⊢ … ≤ (1 - θ⁻¹ ^ 2) * a i ^ 2 + α ^ 2 * |(gauss V ω).u i| ^ 2 / (θ ^ 2 - 1)
    simp only [abs_mul, ← sq_abs (a i), ← sq_abs α, abs_inv, abs_of_pos (one_pos.trans hθ), abs_two]
    --> ⊢ 2 * |α| * (θ⁻¹ * |(gauss V ω).u i| * |a i|) ≤ (1 - θ⁻¹ ^ 2) * |a i| ^ 2 + |α| ^ 2 * |(gauss V ω).u i| ^ 2 / (θ ^ 2 - 1)
    field_simp
    --> ⊢ 2 * |α| * θ * |(gauss V ω).u i| * |a i| * (θ ^ 2 - 1) ≤ |a i| ^ 2 * (θ ^ 2 - 1) ^ 2 + |α| ^ 2 * θ ^ 2 * |(gauss V ω).u i| ^ 2
    linarith [sq_nonneg ((θ ^ 2 - 1) * |a i| - θ * |α| * |(gauss V ω).u i|)]
  have h3 := (abs_sum_le_sum_abs _ univ).trans (sum_le_sum fun i _ => h2 i)
  --> h3 : |∑ i, 2 * α * (θ⁻¹ * (gauss V ω).u i * a i)| ≤ ∑ i, ((1 - θ⁻¹ ^ 2) * a i ^ 2 + α ^ 2 * (0.65 * (↑j + 1)) ^ 2 / (θ ^ 2 - 1))
  have h4 := abs_form_le (smat_symm hj ω) a
  --> h4 : |a ⬝ᵥ smat ω *ᵥ a| ≤ ∑ i, (∑ k, |smat ω i k|) * a i ^ 2
  grw [smat_rowsum hj] at h4
  --> h4 : |a ⬝ᵥ smat ω *ᵥ a| ≤ ∑ i, 1 * a i ^ 2
  rw [← mul_sum] at h3
  --> h3 : |2 * α * ∑ i, θ⁻¹ * (gauss V ω).u i * a i| ≤ …
  simp only [Gauss.scale, smul_mulVec, dotProduct_smul, smul_eq_mul, add_zero]
  --> ⊢ |θ⁻¹ ^ 2 * a ⬝ᵥ (gauss V ω).S *ᵥ a + 2 * α * θ⁻¹ • (gauss V ω).u ⬝ᵥ a + α ^ 2 * (gauss V ω).W| ≤ …
  grw [abs_add_le, abs_add_le, show |2 * α * ((θ⁻¹ • (gauss V ω).u) ⬝ᵥ a)| ≤ _ from h3, abs_mul, abs_mul, abs_W_le hj hV,
    show (gauss V ω).S = smat ω from rfl, h4, abs_sq, abs_sq]
  --> ⊢ θ⁻¹ ^ 2 * ∑ i, 1 * a i ^ 2 + ∑ i, ((1 - θ⁻¹ ^ 2) * a i ^ 2 + α ^ 2 * (0.65 * (↑j + 1)) ^ 2 / (θ ^ 2 - 1)) + α ^ 2 * (↑L * (↑j + 4) ^ 3 / 7) ≤ …
  simp [sum_add_distrib, ← mul_sum, dotProduct, ← sq]
  --> ⊢ (θ ^ 2)⁻¹ * ∑ x, a x ^ 2 + ((1 - (θ ^ 2)⁻¹) * ∑ x, a x ^ 2 + 2 * ↑L * (α ^ 2 * (0.65 * (↑j + 1)) ^ 2 / (θ ^ 2 - 1))) + α ^ 2 * (↑L * (↑j + 4) ^ 3 / 7) ≤ ∑ x, a x ^ 2 + …
  apply le_of_eq; /-> ⊢ (θ ^ 2)⁻¹ * ∑ x, a x ^ 2 + ((1 - (θ ^ 2)⁻¹) * ∑ x, a x ^ 2 + 2 * ↑L * (α ^ 2 * (0.65 * (↑j + 1)) ^ 2 / (θ ^ 2 - 1))) + α ^ 2 * (↑L * (↑j + 4) ^ 3 / 7) = ∑ x, a x ^ 2 + α ^ 2 * (2 * ↑L * (0.65 * (↑j + 1)) ^ 2 / (θ ^ 2 - 1) + ↑L * (↑j + 4) ^ 3 / 7) -/ ring

end
end Ap
end

section -- Ap.Trace
/-! `loops (S S')` is at most a sum of functions of single rows of `S` and `S'`. -/
namespace Ap
noncomputable section
open Finset Matrix

variable {ι : Type} [Fintype ι] [DecidableEq ι] {S S' : Matrix ι ι ℝ}

theorem trace_mul_sq_le (X Y : Matrix ι ι ℝ) : (X * Y).trace ^ 2 ≤ (X * Xᵀ).trace * (Y * Yᵀ).trace := by
  rw [trace_mul_comm Y]
  --> ⊢ (X * Y).trace ^ 2 ≤ (X * Xᵀ).trace * (Yᵀ * Y).trace
  simpa [trace, mul_apply, Fintype.sum_prod_type, sq] using
    sum_mul_sq_le_sq_mul_sq univ (fun p : ι × ι => X p.1 p.2) fun p => Y p.2 p.1

theorem trace_self_nonneg (X : Matrix ι ι ℝ) : 0 ≤ (X * Xᵀ).trace := by simp [trace, mul_apply, ← sq]; /-> ⊢ 0 ≤ ∑ i, ∑ j, X i j ^ 2 -/ positivity

theorem chessboard {n : ℕ} (hn : 0 < n) (M : Bool → Matrix ι ι ℝ) (hM : ∀ b, (M b)ᵀ = M b) (h : ∀ b, (M b ^ (n + n)).trace ≤ 1)
    (w : List Bool) (hw : w.length = n + n) : |(w.map M).prod.trace| ≤ 1 := by
  obtain ⟨v, hv : _ = _, hB⟩ := Set.exists_max_image _ (fun w => |(w.map M).prod.trace|) (List.finite_length_eq Bool (n + n)) ⟨w, hw⟩
  --> v : List Bool;  hv : v.length = n + n
  --> hB : ∀ b ∈ {l | l.length = n + n}, |(List.map M b).prod.trace| ≤ |(List.map M v).prod.trace|
  refine (hB w hw).trans ?_
  --> ⊢ |(List.map M v).prod.trace| ≤ 1
  generalize e : |(v.map M).prod.trace| = B at hB
  --> B : ℝ;  e : |(List.map M v).prod.trace| = B
  --> hB : ∀ b ∈ {l | l.length = n + n}, |(List.map M b).prod.trace| ≤ B  ⊢ B ≤ 1
  by_contra! h1
  --> h1 : 1 < B  ⊢ False
  have rev (w : List Bool) : (w.map M).prodᵀ = (w.map M).reverse.prod := by simp [transpose_list_prod, Function.comp_def, hM]
  have key (X : Matrix ι ι ℝ) (w : List Bool) (hw : w.length = n) (hX : B ≤ |(X * (w.map M).prod).trace|) : B ≤ (X * Xᵀ).trace := by
    have h2 := le_of_abs_le (hB (w ++ w.reverse) (by simp [hw]))
    --> h2 : (List.map M (w ++ w.reverse)).prod.trace ≤ B
    simp only [List.map_append, List.prod_append, List.map_reverse, ← rev] at h2
    --> h2 : ((List.map M w).prod * (List.map M w).prodᵀ).trace ≤ B
    have h3 := trace_mul_sq_le X (w.map M).prod
    --> h3 : (X * (List.map M w).prod).trace ^ 2 ≤ (X * Xᵀ).trace * ((List.map M w).prod * (List.map M w).prodᵀ).trace
    have := trace_self_nonneg X
    --> this : 0 ≤ (X * Xᵀ).trace
    grw [h2, ← sq_abs, ← hX] at h3
    --> h3 : B ^ 2 ≤ (X * Xᵀ).trace * B
    nlinarith
  have main (b) (w : List Bool) : ∀ l, w.length + l + 1 = n →
      ¬B ≤ (M b ^ (l + 1) * (w.map M).prod * (M b ^ (l + 1) * (w.map M).prod)ᵀ).trace := by
    induction w using List.reverseRecOn with
    --> hw : w.length = n + n
    --> ⊢ ∀ (l : ℕ), [].length + l + 1 = n → ¬B ≤ (M b ^ (l + 1) * (List.map M []).prod * (M b ^ (l + 1) * (List.map M []).prod)ᵀ).trace
    | nil => rintro l rfl; /-> l : ℕ;  hn : 0 < [].length + l + 1;  h : ∀ (b : Bool), (M b ^ ([].length + l + 1 + ([].length + l + 1))).trace ≤ 1;  hw : w.length = [].length + l + 1 + ([].length + l + 1);  hv : v.length = [].length + l + 1 + ([].length + l + 1);  hB : ∀ b ∈ {l_1 | l_1.length = [].length + l + 1 + ([].length + l + 1)}, |(List.map M b).prod.trace| ≤ B;  key : ∀ (X : Matrix ι ι ℝ) (w : List Bool), w.length = [].length + l + 1 → … -/ simpa [transpose_pow, hM, ← pow_add] using (h b).trans_lt h1
    | append_singleton w c ih =>
      --> c : Bool
      --> ih : ∀ (l : ℕ), w.length + l + 1 = n → ¬B ≤ (M b ^ (l + 1) * (List.map M w).prod * (M b ^ (l + 1) * (List.map M w).prod)ᵀ).trace
      --> ⊢ ∀ (l : ℕ), (w ++ [c]).length + l + 1 = n → ¬B ≤ (M b ^ (l + 1) * (List.map M (w ++ [c])).prod * (M b ^ (l + 1) * (List.map M (w ++ [c])).prod)ᵀ).trace
      refine fun l hl h2 => ih (l + 1) (by grind) <| key _ (c :: c :: w.reverse ++ .replicate l b) (by grind) <|
        h2.trans <| le_trans (le_of_eq ?_) (le_abs_self _)
      --> l : ℕ;  hl : (w ++ [c]).length + l + 1 = n
      --> h2 : B ≤ (M b ^ (l + 1) * (List.map M (w ++ [c])).prod * (M b ^ (l + 1) * (List.map M (w ++ [c])).prod)ᵀ).trace
      --> ⊢ … = (M b ^ (l + 1 + 1) * (List.map M w).prod * (List.map M (c :: c :: w.reverse ++ List.replicate l b)).prod).trace
      rw [pow_succ' _ (l + 1), mul_assoc (M b), mul_assoc (M b), trace_mul_comm (M b)]
      --> ⊢ … = (M b ^ (l + 1) * (List.map M w).prod * … * M b).trace
      simp [transpose_pow, hM, rev, mul_assoc, ← pow_succ]
  have := key ((v.take n).map M).prod (v.drop n) (by grind) (by simp [e])
  --> this : B ≤ ((List.map M (List.take n v)).prod * (List.map M (List.take n v)).prodᵀ).trace
  have hl : (v.take n).length = n := by grind
  generalize v.take n = u at this hl
  --> u : List Bool;  this : B ≤ ((List.map M u).prod * (List.map M u).prodᵀ).trace;  hl : u.length = n
  obtain _ | ⟨b, u⟩ := u
  --> this : B ≤ ((List.map M []).prod * (List.map M []).prodᵀ).trace;  hl : [].length = n
  · grind
  --> b : Bool;  this : B ≤ ((List.map M (b :: u)).prod * (List.map M (b :: u)).prodᵀ).trace
  --> hl : (b :: u).length = n
  · exact main b u 0 hl (by simpa using this)

theorem abs_trace_pow_le (h : S.IsSymm) (h' : S'.IsSymm) {n : ℕ} (hn : 0 < n) :
    |((S * S') ^ n).trace| ≤ ((S ^ (n + n)).trace + (S' ^ (n + n)).trace) / 2 := by
  refine le_of_forall_pos_le_add fun ε hε => ?_
  --> ε : ℝ;  hε : 0 < ε  ⊢ |((S * S') ^ n).trace| ≤ ((S ^ (n + n)).trace + (S' ^ (n + n)).trace) / 2 + ε
  have root {S : Matrix ι ι ℝ} (h : S.IsSymm) : ∃ a > 0, (S ^ (n + n)).trace = a ^ (n + n) - ε := by
    have := trace_self_nonneg (S ^ n)
    --> this : 0 ≤ (S ^ n * (S ^ n)ᵀ).trace
    rw [(h.pow n).eq, ← pow_add] at this
    --> this : 0 ≤ (S ^ (n + n)).trace
    exact ⟨((S ^ (n + n)).trace + ε) ^ ((n + n : ℕ) : ℝ)⁻¹, by positivity, by rw [Real.rpow_inv_natCast_pow] <;> grind⟩
  obtain ⟨a, ha, ea⟩ := root h
  --> a : ℝ;  ha : a > 0;  ea : (S ^ (n + n)).trace = a ^ (n + n) - ε
  obtain ⟨b, hb, eb⟩ := root h'
  --> b : ℝ;  hb : b > 0;  eb : (S' ^ (n + n)).trace = b ^ (n + n) - ε
  have := chessboard hn (fun x => if x then a⁻¹ • S else b⁻¹ • S') (by simp [h.eq, h'.eq])
    (by simp [smul_pow, ea, eb]; field_simp; simp [hε.le]) (List.replicate n [true, false]).flatten (by simp; /-> ⊢ n * 2 = n + n -/ ring)
  --> this : |(List.map (fun x => if x = true then a⁻¹ • S else b⁻¹ • S') (List.replicate n [true, false]).flatten).prod.trace| ≤ 1
  simp [smul_pow, abs_of_pos, ha, hb] at this
  --> this : (b ^ n)⁻¹ * ((a ^ n)⁻¹ * |((S * S') ^ n).trace|) ≤ 1
  field_simp at this
  --> this : |((S * S') ^ n).trace| ≤ b ^ n * a ^ n
  rw [ea, eb, pow_add, pow_add]
  --> ⊢ |((S * S') ^ n).trace| ≤ (a ^ n * a ^ n - ε + (b ^ n * b ^ n - ε)) / 2 + ε
  linarith [sq_nonneg (a ^ n - b ^ n)]

def l1 (s : ι → ℝ) : ℝ := ∑ k, |s k|

omit [DecidableEq ι] in @[simp] theorem l1_nonneg (s : ι → ℝ) : 0 ≤ l1 s := by unfold l1; /-> ⊢ 0 ≤ ∑ k, |s k| -/ positivity

theorem trace_pow_le (h : S.IsSymm) (n : ℕ) : (S ^ (n + 2)).trace ≤ ∑ i, S i ⬝ᵥ S i * l1 (S i) ^ n := by
  have H : S.IsHermitian := h
  obtain ⟨U, μ, h1, h2⟩ : ∃ (U : Matrix ι ι ℝ) (μ : ι → ℝ), Uᵀ * U = 1 ∧ ∀ k, S *ᵥ U k = μ k • U k :=
    ⟨H.eigenvectorUnitary.1ᵀ, _, H.eigenvectorUnitary.2.2, H.mulVec_eigenvectorBasis⟩
  have h3 (m) : S ^ m * Uᵀ = Uᵀ * diagonal μ ^ m := Eq.symm <| SemiconjBy.pow_right (by
    --> m : ℕ  ⊢ SemiconjBy Uᵀ (diagonal μ) S
    ext i k; rw [mul_diagonal, mul_comm]; exact (congr_fun (h2 k) i).symm) m
  have h4 (m i) : (S ^ m) i i = ∑ k, μ k ^ m * U k i ^ 2 := by
    rw [← mul_one (S ^ m), ← h1, ← mul_assoc, h3, mul_apply]
    --> ⊢ ∑ j, (Uᵀ * diagonal μ ^ m) i j * U j i = ∑ k, μ k ^ m * U k i ^ 2
    simp [diagonal_pow]; /-> ⊢ ∑ x, U x i * μ x ^ m * U x i = ∑ k, μ k ^ m * U k i ^ 2 -/ grind
  have h5 (i) : S i ⬝ᵥ S i = (S ^ 2) i i := by simp [sq, mul_apply, dotProduct, h.apply i]
  simp only [trace, diag_apply, h5, h4, sum_mul]
  --> ⊢ ∑ i, ∑ k, μ k ^ (n + 2) * U k i ^ 2 ≤ ∑ x, ∑ i, μ i ^ 2 * U i x ^ 2 * l1 (S x) ^ n
  rw [sum_comm]; nth_rw 2 [sum_comm]
  --> ⊢ ∑ y, ∑ x, μ y ^ (n + 2) * U y x ^ 2 ≤ ∑ y, ∑ x, μ y ^ 2 * U y x ^ 2 * l1 (S x) ^ n
  refine sum_le_sum fun k _ => ?_
  --> k : ι;  x✝ : k ∈ univ  ⊢ ∑ x, μ k ^ (n + 2) * U k x ^ 2 ≤ ∑ x, μ k ^ 2 * U k x ^ 2 * l1 (S x) ^ n
  have h6 : ∑ i, U k i ^ 2 = 1 := by simpa [mul_apply, sq] using Matrix.ext_iff.2 (show U * Uᵀ = 1 from mul_eq_one_comm.1 h1) k k
  have h7 : |μ k| ≤ ∑ i, U k i ^ 2 * l1 (S i) := by
    have := abs_form_le h (U k)
    --> this : |U k ⬝ᵥ S *ᵥ U k| ≤ ∑ i, (∑ k, |S i k|) * U k i ^ 2
    rw [h2, dotProduct_smul] at this
    --> this : |μ k • (U k ⬝ᵥ U k)| ≤ ∑ i, (∑ k, |S i k|) * U k i ^ 2
    simpa [dotProduct, ← sq, h6, l1, mul_comm] using this
  simp only [mul_assoc, ← mul_sum, h6]
  --> ⊢ μ k ^ (n + 2) * 1 ≤ μ k ^ 2 * ∑ i, U k i ^ 2 * l1 (S i) ^ n
  grw [← Real.pow_arith_mean_le_arith_mean_pow _ _ _ (fun _ _ => sq_nonneg _) h6 (by simp), ← h7, ← abs_pow, ← le_abs_self]
  --> ⊢ μ k ^ (n + 2) * 1 ≤ μ k ^ 2 * μ k ^ n
  apply le_of_eq; /-> ⊢ μ k ^ (n + 2) * 1 = μ k ^ 2 * μ k ^ n -/ ring

def excess (s : ι → ℝ) : ℝ := ∑' n : ℕ, s ⬝ᵥ s * l1 s ^ (4 * n + 4) / (2 * n + 3)
def gam (ρ : ℝ) : ℝ := (Real.log (1 + ρ ^ 2) - Real.log (1 - ρ ^ 2)) / (2 * ρ ^ 2) - 1

theorem excess_le {s : ι → ℝ} {σ ρ : ℝ} (hσ : s ⬝ᵥ s ≤ σ) (hρ : l1 s ≤ ρ) (h0 : 0 < ρ) (h1 : ρ < 1) :
    HasSum (fun n : ℕ => s ⬝ᵥ s * l1 s ^ (4 * n + 4) / (2 * n + 3)) (excess s) ∧ excess s ≤ σ * gam ρ := by
  have h2 : HasSum (fun n : ℕ => σ * ρ ^ (4 * n + 4) / (2 * n + 3)) (σ * gam ρ) := by
    convert! ((hasSum_nat_add_iff' 1).2 (Real.hasSum_log_sub_log_of_abs_lt_one (x := ρ ^ 2)
      (by rw [abs_sq]; nlinarith))).mul_left (σ / (2 * ρ ^ 2)) using 1
    --> ⊢ … = fun i => σ / (2 * ρ ^ 2) * (2 * (1 / (2 * ↑(i + 1) + 1)) * (ρ ^ 2) ^ (2 * (i + 1) + 1))
    · ext n; push_cast; field_simp; /-> n : ℕ  ⊢ σ * ρ ^ (4 * n + 4) * ρ ^ 2 * (2 * (↑n + 1) + 1) = σ * (2 * ↑n + 3) * (ρ ^ 2) ^ (2 * (n + 1) + 1) -/ ring
    --> ⊢ σ * gam ρ = σ / (2 * ρ ^ 2) * (Real.log (1 + ρ ^ 2) - Real.log (1 - ρ ^ 2) - ∑ i ∈ range 1, 2 * (1 / (2 * ↑i + 1)) * (ρ ^ 2) ^ (2 * i + 1))
    · simp [gam]; /-> ⊢ σ * ((Real.log (1 + ρ ^ 2) - Real.log (1 - ρ ^ 2)) / (2 * ρ ^ 2) - 1) = σ / (2 * ρ ^ 2) * (… - 2 * ρ ^ 2) -/ field_simp
  have := l1_nonneg s
  --> this : 0 ≤ l1 s
  have h3 : 0 ≤ s ⬝ᵥ s := dotProduct_self_star_nonneg s
  have := h3.trans hσ
  --> this : 0 ≤ σ
  have h4 (n : ℕ) : s ⬝ᵥ s * l1 s ^ (4 * n + 4) / (2 * n + 3) ≤ σ * ρ ^ (4 * n + 4) / (2 * n + 3) := by gcongr
  have h5 := (h2.summable.of_nonneg_of_le (fun _ => by positivity) h4).hasSum
  --> h5 : HasSum (fun b => s ⬝ᵥ s * l1 s ^ (4 * b + 4) / (2 * ↑b + 3)) (∑' (b : ℕ), s ⬝ᵥ s * l1 s ^ (4 * b + 4) / (2 * ↑b + 3))
  exact ⟨h5, hasSum_le h4 h5 h2⟩

def pairTerm (s s' : ι → ℝ) : ℝ := 2 * (s ⬝ᵥ s') + (excess s + excess s')

theorem loops_le (h : S.IsSymm) (h' : S'.IsSymm) {t : ℝ} (h0 : 0 < t) (h1 : t < 1) (hS : ∀ i, l1 (S i) ≤ t) (hS' : ∀ i, l1 (S' i) ≤ t) :
    loops (S * S') ≤ ∑ i, pairTerm (S i) (S' i) := by
  have h2 := hasSum_sum fun i (_ : i ∈ univ) => (excess_le le_rfl (hS i) h0 h1).1.add (excess_le le_rfl (hS' i) h0 h1).1
  --> h2 : HasSum (fun b => ∑ i, (S i ⬝ᵥ S i * l1 (S i) ^ (4 * b + 4) / (2 * ↑b + 3) + S' i ⬝ᵥ S' i * l1 (S' i) ^ (4 * b + 4) / (2 * ↑b + 3))) (∑ i, (excess (S i) + excess (S' i)))
  have h3 (n : ℕ) : ‖2 / (2 * ↑(n + 1) + 1) * ((S * S') ^ (2 * (n + 1) + 1)).trace‖ ≤
      ∑ i, (S i ⬝ᵥ S i * l1 (S i) ^ (4 * n + 4) / (2 * n + 3) + S' i ⬝ᵥ S' i * l1 (S' i) ^ (4 * n + 4) / (2 * n + 3)) := by
    rw [Real.norm_eq_abs, abs_mul, abs_of_pos (by positivity), sum_add_distrib, ← sum_div, ← sum_div]
    --> ⊢ 2 / (2 * ↑(n + 1) + 1) * |…| ≤ (∑ i, S i ⬝ᵥ S i * l1 (S i) ^ (4 * n + 4)) / (2 * ↑n + 3) + (∑ i, …) / (2 * ↑n + 3)
    grw [abs_trace_pow_le h h' (by omega), ← trace_pow_le h, ← trace_pow_le h']
    --> ⊢ 2 / (2 * ↑(n + 1) + 1) * (((S ^ (2 * (n + 1) + 1 + (2 * (n + 1) + 1))).trace + (S' ^ (2 * (n + 1) + 1 + (2 * (n + 1) + 1))).trace) / 2) ≤ (S ^ (4 * n + 4 + 2)).trace / (2 * ↑n + 3) + (S' ^ (4 * n + 4 + 2)).trace / (2 * ↑n + 3)
    apply le_of_eq; push_cast; /-> ⊢ 2 / (2 * (↑n + 1) + 1) * … = … -/ ring_nf
  rw [loops, ((summable_nat_add_iff 1).1 (by exact h2.summable.of_norm_bounded h3)).tsum_eq_zero_add]
  --> ⊢ 2 / (2 * ↑0 + 1) * ((S * S') ^ (2 * 0 + 1)).trace + ∑' (b : ℕ), 2 / (2 * ↑(b + 1) + 1) * ((S * S') ^ (2 * (b + 1) + 1)).trace ≤ ∑ i, pairTerm (S i) (S' i)
  grw [le_of_abs_le (tsum_of_norm_bounded h2 h3)]
  --> ⊢ … + ∑ i, (excess (S i) + excess (S' i)) ≤ ∑ i, pairTerm (S i) (S' i)
  simp only [pairTerm, sum_add_distrib]
  --> ⊢ … + (∑ x, excess (S x) + ∑ x, excess (S' x)) ≤ ∑ x, 2 * S x ⬝ᵥ S' x + (∑ x, excess (S x) + ∑ x, excess (S' x))
  gcongr ?_ + _
  --> ⊢ 2 / (2 * ↑0 + 1) * ((S * S') ^ (2 * 0 + 1)).trace ≤ ∑ x, 2 * S x ⬝ᵥ S' x
  simp [← mul_sum, trace, mul_apply, dotProduct, h'.apply]

end
end Ap
end

section -- Ap.Apriori
/-! Symmetries of the slab, and bounds on a row of `smat` that hold for all traps. -/
namespace Ap
noncomputable section
open Trap Finset Matrix Numerics

section
variable {L j : ℕ} (i k : Port L) (ω : Cfg L j) (z : Pt L)

def mv (j : ℕ) (i : Port L) (z : Pt L) : Pt L := (if i.1 then j - 1 - z.1 else z.1, z.2 + i.2)
def move : Cfg L j := fun z => opn ω (mv j i (z.1, z.2))

theorem opn_move : opn (move i ω) z = opn ω (mv j i z) := by
  rw [opn]; split
  --> h✝ : 0 ≤ z.1 ∧ z.1 < ↑j  ⊢ move i ω (⟨z.1.toNat, ⋯⟩, z.2) = opn ω (mv j i z)
  · simp [move, *]
  --> h✝ : ¬(0 ≤ z.1 ∧ z.1 < ↑j)  ⊢ false = opn ω (mv j i z)
  · rw [opn, dif_neg]; /-> ⊢ ¬(0 ≤ (mv j i z).1 ∧ (mv j i z).1 < ↑j) -/ grind [mv]

theorem mv_port : mv j i (port j k) = port j (k + i) := by
  obtain ⟨_ | _, _⟩ := i <;> obtain ⟨_ | _, _⟩ := k <;> simp [mv, port, Bool.add_eq_xor]

theorem inj_mv (a : Port L → ℝ) : inj j a (mv j i z) = inj j (a <| · + i) z := by
  obtain ⟨_ | _, _⟩ := i <;> simp [mv, inj, Bool.add_eq_xor]; /-> snd✝ : Fin L  ⊢ ((if z.1 = 0 then a (true, z.2 + snd✝) else 0) + if ↑j - 1 - z.1 = 0 then a (false, z.2 + snd✝) else 0) = (if z.1 = ↑j - 1 then a (false, z.2 + snd✝) else 0) + if z.1 = 0 then a (true, z.2 + snd✝) else 0 -/ grind

variable [NeZero L]

theorem green_move : green (move i ω) k = fun z => green ω (k + i) (mv j i z) := Solves.sol_eq fun z => by
  --> ⊢ if opn (move i ω) z = true then lap j (fun z => green ω (k + i) (mv j i z)) z = inj j (Pi.single k 1) z else green ω (k + i) (mv j i z) = 0
  convert solves_green ω (k + i) (mv j i z) using 2
  --> ⊢ opn (move i ω) z = opn ω (mv j i z)
  · exact opn_move i ω z
  --> a✝ : opn ω (mv j i z) = true
  --> ⊢ lap j (fun z => green ω (k + i) (mv j i z)) z = lap j (green ω (k + i)) (mv j i z)
  · rw [lap, lap, inj_mv]; congr 1
    --> ⊢ nb (fun z => green ω (k + i) (mv j i z)) z = nb (green ω (k + i)) (mv j i z)
    obtain ⟨_ | _, _⟩ := i <;> simp [nb, mv] <;> abel_nf
  --> a✝ : opn ω (mv j i z) = true  ⊢ inj j (Pi.single k 1) z = inj j (Pi.single (k + i) 1) (mv j i z)
  · simp only [inj_mv, Pi.single_apply, add_left_inj]; /-> ⊢ inj j (Pi.single k 1) z = inj j (fun x => if x = k then 1 else 0) z -/ simp [inj, Pi.single_apply]

theorem smat_move : smat (move i ω) k = fun l => smat ω (k + i) (l + i) := by
  ext; /-> ⊢ smat (move i ω) k x✝ = smat ω (k + i) (x✝ + i) -/ simp only [smat, green_move, mv_port, of_apply, add_left_inj]

theorem green_sum_le : ∑ k, 190.32 * green ω k z ≤ 244 := by
  have h (s : Finset (Port L)) : Solves ω (inj j (∑ k ∈ s, Pi.single k 1)) fun z => ∑ k ∈ s, green ω k z := by
    induction s using Finset.cons_induction with
    --> ⊢ Solves ω (inj j (∑ k ∈ ∅, Pi.single k 1)) fun z => ∑ k ∈ ∅, green ω k z
    | empty => simp [Solves, lap, nb, inj]
    | cons k s _ ih =>
      --> k : Port L;  h✝ : k ∉ s;  ih : Solves ω (inj j (∑ k ∈ s, Pi.single k 1)) fun z => ∑ k ∈ s, green ω k z
      --> ⊢ Solves ω (inj j (∑ k ∈ cons k s h✝, Pi.single k 1)) fun z => ∑ k ∈ cons k s h✝, green ω k z
      simp only [sum_cons]
      --> ⊢ Solves ω (inj j (Pi.single k 1 + ∑ k ∈ s, Pi.single k 1)) fun z => green ω k z + ∑ k ∈ s, green ω k z
      convert (solves_green ω k).add ih using 2
      --> ⊢ inj j … x✝ = inj j (Pi.single k 1) x✝ + inj j (∑ k ∈ s, Pi.single k 1) x✝
      simp only [inj, Pi.add_apply, ite_add_zero]; ring
  have := (h univ).le_const (β := 1 / 0.78) le_rfl (by norm_num) (fun _ _ => by
    --> x✝ : opn ω x✝¹ = true  ⊢ inj j (∑ k, Pi.single k 1) x✝¹ ≤ 0 + 1 / 0.78 * ((1 - r0) * inj j 1 x✝¹)
    rw [univ_sum_single fun _ => (1 : ℝ), r0, Pi.one_def]; linarith) z
  --> this : ∑ k, green ω k z ≤ 0 * ((↑j + 2) ^ 2 / 8) + 1 / 0.78
  grw [← mul_sum, this]; /-> ⊢ 190.32 * (0 * ((↑j + 2) ^ 2 / 8) + 1 / 0.78) ≤ 244 -/ norm_num
end

variable [NeZero ap_L] {j : ℕ} (F : Win.Facts) (hj : 2 ≤ j) (ω : Cfg ap_L j)
include F hj

theorem super {y : ℕ} (hy : y < j) (x : Fin ap_L) : 0 ≤ ap_G j y x ∧ 190.32 * ap_G j y x ≤ ap_gc x ∧
    (if y + 1 = j then 0.22 * ap_G j y x else ap_G j (y + 1) x) + (if y = 0 then 0.22 * ap_G j y x + if x.1 = 0 then 1 else 0 else ap_G j (y - 1) x) +
    ap_G j y (x + 1).1 + ap_G j y (x - 1).1 ≤ 4 * ap_G j y x := by
  obtain ⟨t, ht, e⟩ : ∃ t < min j 63, min t 60 = min y 60 ∧ min (t + 1) 60 = min (y + 1) 60 ∧ min (t - 1) 60 = min (y - 1) 60 ∧
    (t + 1 = min j 63 ↔ y + 1 = j) ∧ (t = 0 ↔ y = 0) := ⟨min y (62 - min 1 (j - 1 - y)), by omega⟩
  simpa [ap_G, e, Fin.val_add, Fin.val_sub] using (F.1 _ (by omega) t ht x x.2).resolve_left (by omega)

theorem green_le {y : ℕ} (hy : y < j) (x) : green ω 0 (y, x) ≤ ap_G j y x := by
  refine ((solves_green ω 0).le (g := fun z => if 0 ≤ z.1 ∧ z.1 < j then ap_G j z.1.toNat z.2 else 0) (fun ⟨y, x⟩ => ?_) _).trans (by simp [hy])
  --> hy : y✝ < j;  x✝ : Pt ap_L;  y : ℤ
  --> ⊢ if opn ω (y, x) = true then inj j (Pi.single 0 1) (y, x) ≤ lap j (fun z => if 0 ≤ z.1 ∧ z.1 < ↑j then ap_G j z.1.toNat ↑z.2 else 0) (y, x) else 0 ≤ if 0 ≤ (y, x).1 ∧ (y, x).1 < ↑j then ap_G j (y, x).1.toNat ↑(y, x).2 else 0
  split
  --> h✝ : opn ω (y, x) = true
  --> ⊢ inj j (Pi.single 0 1) (y, x) ≤ lap j (fun z => if 0 ≤ z.1 ∧ z.1 < ↑j then ap_G j z.1.toNat ↑z.2 else 0) (y, x)
  · obtain ⟨h0, h1⟩ := opn_mem ‹_›
    --> h0 : 0 ≤ (y, x).1;  h1 : (y, x).1 < ↑j
    lift y to ℕ using h0
    --> y : ℕ;  h✝ : opn ω (↑y, x) = true;  h1 : (↑y, x).1 < ↑j
    --> ⊢ inj j (Pi.single 0 1) (↑y, x) ≤ lap j … (↑y, x)
    have := (super F hj (y := y) (by omega) x).2.2
    --> this : ((if y + 1 = j then 0.22 * ap_G j y ↑x else ap_G j (y + 1) ↑x) + if y = 0 then 0.22 * ap_G j y ↑x + if ↑x = 0 then 1 else 0 else ap_G j (y - 1) ↑x) + ap_G j y ↑(x + 1) + ap_G j y ↑(x - 1) ≤ 4 * ap_G j y ↑x
    simp [lap, nb, inj, r0, Pi.single_apply, Prod.ext_iff, Bool.zero_eq_false] at this h1 ⊢
    --> this : (… + if y = 0 then 0.22 * ap_G j y ↑x + if x = 0 then 1 else 0 else ap_G j (y - 1) ↑x) + ap_G j y ↑(x + 1) + ap_G j y ↑(x - 1) ≤ 4 * ap_G j y ↑x
    --> h1 : y < j
    --> ⊢ (if y = 0 then if x = 0 then 1 else 0 else 0) ≤ (if y < j then (4 - 0.22 * ((if ↑y = ↑j - 1 then 1 else 0) + if y = 0 then 1 else 0)) * ap_G j y ↑x else 0) - ((((if 0 ≤ ↑y + 1 ∧ ↑y + 1 < ↑j then ap_G j (y + 1) ↑x else 0) + if 1 ≤ y ∧ y ≤ j then ap_G j (y - 1) ↑x else 0) + if y < j then ap_G j y ↑(x + 1) else 0) + if y < j then ap_G j y ↑(x - 1) else 0)
    simp only [h1, show (0 ≤ (y + 1 : ℤ) ∧ (y + 1 : ℤ) < j ↔ ¬y + 1 = j) ∧ (1 ≤ y ∧ y ≤ j ↔ ¬y = 0) ∧ ((y : ℤ) = j - 1 ↔ y + 1 = j) by omega, ite_not, if_true]
    --> ⊢ … ≤ (4 - 0.22 * ((if y + 1 = j then 1 else 0) + if y = 0 then 1 else 0)) * ap_G j y ↑x - (((if y + 1 = j then 0 else ap_G j (y + 1) ↑x) + if y = 0 then 0 else ap_G j (y - 1) ↑x) + ap_G j y ↑(x + 1) + ap_G j y ↑(x - 1))
    split_ifs at this ⊢ <;> linarith
  --> h✝ : ¬opn ω (y, x) = true
  --> ⊢ 0 ≤ if 0 ≤ (y, x).1 ∧ (y, x).1 < ↑j then ap_G j (y, x).1.toNat ↑(y, x).2 else 0
  · split
    --> h✝ : 0 ≤ (y, x).1 ∧ (y, x).1 < ↑j  ⊢ 0 ≤ ap_G j (y, x).1.toNat ↑(y, x).2
    exacts [(super F hj (by omega) _).1, le_rfl]

theorem green_le_gc (k z) : 190.32 * green ω k z ≤ ap_gc (z.2 - k.2).1 := by
  obtain ⟨⟨y, x⟩, rfl⟩ : ∃ w, mv j k w = z := ⟨mv j (k.1, -k.2) z, by simp only [mv]; /-> ⊢ (if k.1 = true then ↑j - 1 - if k.1 = true then ↑j - 1 - z.1 else z.1 else if k.1 = true then ↑j - 1 - z.1 else z.1, z.2 + -k.2 + k.2) = z -/ split <;> simp⟩
  --> ⊢ 190.32 * green ω k (mv j k (y, x)) ≤ ↑(ap_gc ↑((mv j k (y, x)).2 - k.2))
  have := congr_fun (green_move k 0 ω) (y, x)
  --> this : green (move k ω) 0 (y, x) = green ω (0 + k) (mv j k (y, x))
  rw [zero_add] at this
  --> this : green (move k ω) 0 (y, x) = green ω k (mv j k (y, x))
  rw [← this, mv, add_sub_cancel_right]
  --> ⊢ 190.32 * green (move k ω) 0 (y, x) ≤ ↑(ap_gc ↑(y, x).2)
  by_cases h : opn (move k ω) (y, x)
  --> h : opn (move k ω) (y, x) = true
  · obtain ⟨h0, h1⟩ := opn_mem h
    --> h0 : 0 ≤ (y, x).1;  h1 : (y, x).1 < ↑j
    lift y to ℕ using h0
    --> y : ℕ;  this : green (move k ω) 0 (↑y, x) = green ω k (mv j k (↑y, x))
    --> h : opn (move k ω) (↑y, x) = true;  h1 : (↑y, x).1 < ↑j
    --> ⊢ 190.32 * green (move k ω) 0 (↑y, x) ≤ ↑(ap_gc ↑(↑y, x).2)
    grw [green_le F hj _ (by omega), (super F hj (by omega) x).2.1]
  --> h : ¬opn (move k ω) (y, x) = true
  · simp [(solves_green _ _).zero h]

theorem row_sq_le (hL : 50 ≤ ap_L) (h : opn ω (0, 0)) : smat ω 0 ⬝ᵥ smat ω 0 ≤
    ap_q j - ((if opn ω (0, 1) then 0 else 1) + if opn ω (0, -1) then 0 else 1) * ap_sq j (0.9516 * ap_G j 0 1) := by
  let b (k : Port ap_L) := 0.9516 * ap_G j (if k.1 then j - 1 else 0) k.2 - if k = 0 then 0.22 else 0
  have h0 := smat_nonneg (ω := ω) (i := 0) h
  --> h0 : ∀ (k : Port ap_L), 0 ≤ smat ω 0 k
  have h1 (k) : smat ω 0 k ≤ b k := by
    have := green_le F hj ω (y := if k.1 then j - 1 else 0) (by grind) k.2
    --> this : green ω 0 (↑(if k.1 = true then j - 1 else 0), k.2) ≤ ap_G j (if k.1 = true then j - 1 else 0) ↑k.2
    rw [show (_, k.2) = port j k by grind [port]] at this
    --> this : green ω 0 (port j k) ≤ ap_G j (if k.1 = true then j - 1 else 0) ↑k.2
    norm_num [smat, b, r0, eq_comm (a := k), this]
  have h2 (k) : smat ω 0 k * smat ω 0 k + (if opn ω (port j k) then 0 else 1) * ap_sq j (b k) ≤ ap_lam j * |smat ω 0 k| + ap_sq j (b k) := by
    split
    --> h✝ : opn ω (port j k) = true
    --> ⊢ smat ω 0 k * smat ω 0 k + 0 * ap_sq j (b k) ≤ ap_lam j * |smat ω 0 k| + ap_sq j (b k)
    · have := mul_le_mul_of_nonneg_left (le_max_right 0 (b k - ap_lam j)) (h0 k)
      --> this : smat ω 0 k * (b k - ap_lam j) ≤ smat ω 0 k * max 0 (b k - ap_lam j)
      rw [abs_of_nonneg (h0 k), ap_sq]; /-> ⊢ smat ω 0 k * smat ω 0 k + 0 * (b k * max 0 (b k - ap_lam j)) ≤ ap_lam j * smat ω 0 k + b k * max 0 (b k - ap_lam j) -/ nlinarith [h0 k, h1 k, le_max_left 0 (b k - ap_lam j)]
    --> h✝ : ¬opn ω (port j k) = true
    --> ⊢ smat ω 0 k * smat ω 0 k + 1 * ap_sq j (b k) ≤ ap_lam j * |smat ω 0 k| + ap_sq j (b k)
    · rw [(smat_symm (by omega) ω).apply, smat_trap ‹_›, if_neg (by rintro rfl; contradiction)]; /-> ⊢ 0 * 0 + 1 * ap_sq j (b k) ≤ ap_lam j * |0| + ap_sq j (b k) -/ simp
  have h3 := sum_le_sum fun k (_ : k ∈ univ) => h2 k
  --> h3 : ∑ i, (smat ω 0 i * smat ω 0 i + (if opn ω (port j i) = true then 0 else 1) * ap_sq j (b i)) ≤ ∑ i, (ap_lam j * |smat ω 0 i| + ap_sq j (b i))
  have e1 : 1 % ap_L = 1 ∧ (-1 : Fin ap_L).1 = ap_L - 1 := by simp (disch := omega) [Fin.neg_def, Nat.mod_eq_of_lt]
  have : 0 ≤ ap_lam j := abs_nonneg _
  have h4 := add_le_sum (s := univ) (f := fun k => (if opn ω (port j k) then 0 else 1) * ap_sq j (b k)) (i := (false, 1)) (j := (false, -1))
    (fun k _ => by have := (h0 k).trans (h1 k); unfold ap_sq; positivity) (by simp) (by simp) (by simp [Fin.ext_iff, e1]; /-> ⊢ ¬1 = ap_L - 1 -/ omega)
  --> h4 : (if opn ω (port j (false, 1)) = true then 0 else 1) * ap_sq j (b (false, 1)) + (if opn ω (port j (false, -1)) = true then 0 else 1) * ap_sq j (b (false, -1)) ≤ ∑ k, (if opn ω (port j k) = true then 0 else 1) * ap_sq j (b k)
  grw [sum_add_distrib, sum_add_distrib, ← h4, ← mul_sum, smat_rowsum (by omega), Fintype.sum_prod_type (ap_sq j <| b ·)] at h3
  --> h3 : ∑ x, smat ω 0 x * smat ω 0 x + ((if opn ω (port j (false, 1)) = true then 0 else 1) * ap_sq j (b (false, 1)) + (if opn ω (port j (false, -1)) = true then 0 else 1) * ap_sq j (b (false, -1))) ≤ ap_lam j * 1 + ∑ x, ∑ y, ap_sq j (b (x, y))
  have e2 : ap_G j 0 (ap_L - 1) = ap_G j 0 1 := by unfold ap_G; /-> ⊢ ap_g (min j 61) (min 0 60) (min (ap_L - 1) (ap_L - (ap_L - 1))) = ap_g (min j 61) (min 0 60) (min 1 (ap_L - 1)) -/ congr 1
  simp [b, port, Prod.ext_iff, Bool.zero_eq_false, e1, e2, show ap_L ≠ 1 by omega, -ite_mul] at h3
  --> h3 : ∑ x, smat ω 0 x * smat ω 0 x + ((if opn ω (0, 1) = true then 0 else 1) * ap_sq j (0.9516 * ap_G j 0 1) + (if opn ω (0, -1) = true then 0 else 1) * ap_sq j (0.9516 * ap_G j 0 1)) ≤ ap_lam j + (∑ x, ap_sq j (0.9516 * ap_G j (j - 1) ↑x) + ∑ x, ap_sq j (0.9516 * ap_G j 0 ↑x - if x = 0 then 0.22 else 0))
  simp only [ap_q, sum_range, sum_add_distrib, dotProduct, Fin.val_eq_zero_iff]
  --> ⊢ ∑ i, smat ω 0 i * smat ω 0 i ≤ ap_lam j + (∑ i, ap_sq j (0.9516 * ap_G j (j - 1) ↑i) + ∑ x, ap_sq j (0.9516 * ap_G j 0 ↑x - if x = 0 then 0.22 else 0)) - …
  linarith

end
end Ap
end

section -- Ap.Assemble
/-! From bounds on the powers of `T` to a bound on `μ`. -/
namespace Ap
noncomputable section
open Trap Finset Matrix

def abel (i : ℝ) : Jet := ⟨i, 0, 0, 30000 * i * (i + 1)⟩

variable {L N j0 I : ℕ} {V θ μ e z : ℝ} {R : Jet} {B ε : ℕ → Jet}

structure Sums (j0 I : ℕ) (B ε : ℕ → Jet) (R : Jet) (z : ℝ) : Prop where
  le : ∑ j ∈ range j0, B j + ∑ i ∈ range I, abel (i + 1) * ε i ≤ R
  nonneg : 0 ≤ R
  ratio : 10 * R.c0 ≤ R.c3
  len : j0 + I ≤ 1000
  last : ε I ≤ ⟨z, z, z, z⟩ ∧ ε (I + 1) ≤ ⟨z, z, z, z⟩
  tiny : 0 ≤ z ∧ z ≤ 1e-40

theorem Sums.scalar (hs : Sums j0 I B ε R z) {a b : ℕ → Jet} {ρ : Jet} (hμ : |μ| ≤ 60000) (hρ : 0 ≤ ρ)
    (hb : ∀ j, b j = a (j + 1 + 1) - a (j + 1) - (a (j + 1) - a j)) (h1 : ∀ j < j0, |b j| ≤ ρ * B j)
    (h2 : ∀ i < I, |b (j0 + i + 1) - ⟨1, 0, 0, μ⟩ * b (j0 + i)| ≤ ρ * ε i)
    (h3 : ∀ i ≤ I + 1, ε i ≤ ⟨z, z, z, z⟩ → |a (j0 + i + 1) - ⟨1, 0, 0, μ⟩ * a (j0 + i)| ≤ ⟨1e9, 1e12, 1e12, 1e15⟩ ^ 2 * ⟨z, z, z, z⟩)
    (h0 : 0.99 ≤ (a 0).c0) (he : |(a 1 - a 0).c3| + (ρ * R).c3 ≤ e) (e1 : e ≤ 1e-4) : 0.978 * |μ| ≤ e + 1e30 * z := by
  have ab (i : ℕ) : 0 ≤ abel i := by simp [abel, Jet.le_def]; /-> ⊢ 0 ≤ 30000 * ↑i * (↑i + 1) -/ positivity
  have m0 : (0 : Jet) ≤ ⟨1, 0, 0, 60000⟩ := by simp [Jet.le_def]
  have inv (x : Jet) : |⟨1, 0, 0, -μ⟩ * x| ≤ ⟨1, 0, 0, 60000⟩ * |x| :=
    (Jet.abs_mul_le _ _).trans (mul_le_mul_of_nonneg_right (by simpa [Jet.le_def]) (Jet.abs_nonneg _))
  have k1 (n) (hn : n ≤ I) : ∑ j ∈ range (j0 + n), |b j| ≤
      ρ * (∑ j ∈ range j0, B j + ∑ i ∈ range n, abel (i + 1) * ε i) + abel n * |b (j0 + n)| := by
    induction n with
    --> hn : 0 ≤ I
    --> ⊢ ∑ j ∈ range (j0 + 0), |b j| ≤ ρ * (∑ j ∈ range j0, B j + ∑ i ∈ range 0, abel (↑i + 1) * ε i) + abel ↑0 * |b (j0 + 0)|
    | zero => simpa [show abel 0 = 0 by ext <;> simp [abel], mul_sum] using sum_le_sum fun j hj => h1 j (mem_range.1 hj)
    | succ n ih =>
      --> ih : n ≤ I → ∑ j ∈ range (j0 + n), |b j| ≤ ρ * (∑ j ∈ range j0, B j + ∑ i ∈ range n, abel (↑i + 1) * ε i) + abel ↑n * |b (j0 + n)|
      --> hn : n + 1 ≤ I
      --> ⊢ ∑ j ∈ range (j0 + (n + 1)), |b j| ≤ ρ * (∑ j ∈ range j0, B j + ∑ i ∈ range (n + 1), abel (↑i + 1) * ε i) + abel ↑(n + 1) * |b (j0 + (n + 1))|
      have : |b (j0 + n)| ≤ ⟨1, 0, 0, 60000⟩ * (|b (j0 + n + 1)| + ρ * ε n) := by
        grw [← h2 n hn, ← abs_neg (_ - _), ← abs_add_le, ← inv]
        --> ⊢ |b (j0 + n)| ≤ |{ c0 := 1, c1 := 0, c2 := 0, c3 := -μ } * (b (j0 + n + 1) + -(b (j0 + n + 1) - { c0 := 1, c1 := 0, c2 := 0, c3 := μ } * b (j0 + n)))|
        apply le_of_eq; congr 1; /-> ⊢ b (j0 + n) = … -/ ext <;> simp
      replace := mul_le_mul_of_nonneg_left this (add_nonneg (ab n) zero_le_one)
      --> this : (abel ↑n + 1) * |b (j0 + n)| ≤ (abel ↑n + 1) * (… * (|b (j0 + n + 1)| + ρ * ε n))
      rw [← mul_assoc, show (abel n + 1) * ⟨1, 0, 0, 60000⟩ = abel (n + 1) by ext <;> simp [abel]; ring, add_one_mul] at this
      --> this : abel ↑n * |b (j0 + n)| + |b (j0 + n)| ≤ abel (↑n + 1) * (|b (j0 + n + 1)| + ρ * ε n)
      grw [← add_assoc, sum_range_succ, ih (by omega), add_assoc, this, sum_range_succ]
      --> ⊢ ρ * (∑ j ∈ range j0, B j + ∑ i ∈ range n, abel (↑i + 1) * ε i) + abel (↑n + 1) * (|b (j0 + n + 1)| + ρ * ε n) ≤ ρ * (∑ j ∈ range j0, B j + (∑ x ∈ range n, abel (↑x + 1) * ε x + abel (↑n + 1) * ε n)) + abel ↑(n + 1) * |b (j0 + n + 1)|
      apply le_of_eq; push_cast; /-> ⊢ … = ρ * (∑ j ∈ range j0, B j + (∑ i ∈ range n, abel (↑i + 1) * ε i + abel (↑n + 1) * ε n)) + abel (↑n + 1) * |b (j0 + n + 1)| -/ ring
  have l1 := h3 I (by omega) hs.last.1
  --> l1 : |a (j0 + I + 1) - { c0 := 1, c1 := 0, c2 := 0, c3 := μ } * a (j0 + I)| ≤ { c0 := 1e9, c1 := 1e12, c2 := 1e12, c3 := 1e15 } ^ 2 * { c0 := z, c1 := z, c2 := z, c3 := z }
  have l2 := h3 _ le_rfl hs.last.2
  --> l2 : |a (j0 + (I + 1) + 1) - { c0 := 1, c1 := 0, c2 := 0, c3 := μ } * a (j0 + (I + 1))| ≤ { c0 := 1e9, c1 := 1e12, c2 := 1e12, c3 := 1e15 } ^ 2 * { c0 := z, c1 := z, c2 := z, c3 := z }
  generalize eT : (⟨1e9, 1e12, 1e12, 1e15⟩ ^ 2 * ⟨z, z, z, z⟩ : Jet) = T at l1 l2
  --> T : Jet
  --> eT : { c0 := 1e9, c1 := 1e12, c2 := 1e12, c3 := 1e15 } ^ 2 * { c0 := z, c1 := z, c2 := z, c3 := z } = T
  --> l1 : |a (j0 + I + 1) - { c0 := 1, c1 := 0, c2 := 0, c3 := μ } * a (j0 + I)| ≤ T
  --> l2 : |a (j0 + (I + 1) + 1) - { c0 := 1, c1 := 0, c2 := 0, c3 := μ } * a (j0 + (I + 1))| ≤ T
  have k2 : |b (j0 + I)| ≤ T + ⟨1, 0, 0, 60000⟩ * T := by
    nth_grw 1 [← l2]
    --> ⊢ |b (j0 + I)| ≤ |a (j0 + (I + 1) + 1) - { c0 := 1, c1 := 0, c2 := 0, c3 := μ } * a (j0 + (I + 1))| + …
    grw [← l1, ← inv, ← abs_neg (_ * _), ← abs_add_le, hb]
    --> ⊢ |a (j0 + I + 1 + 1) - a (j0 + I + 1) - (a (j0 + I + 1) - a (j0 + I))| ≤ |… + -({ c0 := 1, c1 := 0, c2 := 0, c3 := -μ } * (a (j0 + I + 1) - { c0 := 1, c1 := 0, c2 := 0, c3 := μ } * a (j0 + I)))|
    apply le_of_eq; congr 1; /-> ⊢ a (j0 + I + 1 + 1) - a (j0 + I + 1) - (a (j0 + I + 1) - a (j0 + I)) = a (j0 + (I + 1) + 1) - { c0 := 1, c1 := 0, c2 := 0, c3 := μ } * a (j0 + (I + 1)) + -({ c0 := 1, c1 := 0, c2 := 0, c3 := -μ } * (a (j0 + I + 1) - { c0 := 1, c1 := 0, c2 := 0, c3 := μ } * a (j0 + I))) -/ ext <;> simp [add_assoc] <;> ring
  have hI : (I : ℝ) ≤ 1000 := by exact_mod_cast le_of_add_le_right hs.len
  replace k1 := k1 I le_rfl
  --> k1 : ∑ j ∈ range (j0 + I), |b j| ≤ ρ * (∑ j ∈ range j0, B j + ∑ i ∈ range I, abel (↑i + 1) * ε i) + abel ↑I * |b (j0 + I)|
  grw [hs.le, mul_le_mul (show abel I ≤ abel (1000 : ℕ) by simp [abel, Jet.le_def, hI]; gcongr) k2 (Jet.abs_nonneg _) (ab _)] at k1
  --> k1 : ∑ j ∈ range (j0 + I), |b j| ≤ ρ * R + abel ↑1000 * (T + { c0 := 1, c1 := 0, c2 := 0, c3 := 60000 } * T)
  have hJ := hs.len
  --> hJ : j0 + I ≤ 1000
  generalize j0 + I = J at k1 l1 hJ
  --> J : ℕ
  --> k1 : ∑ j ∈ range J, |b j| ≤ ρ * R + abel ↑1000 * (T + { c0 := 1, c1 := 0, c2 := 0, c3 := 60000 } * T)
  --> l1 : |a (J + 1) - { c0 := 1, c1 := 0, c2 := 0, c3 := μ } * a J| ≤ T;  hJ : J ≤ 1000
  have k3 (j) (hj : j ≤ J) : |a (j + 1) - a j - ⟨0, 0, 0, μ⟩ * a J| ≤ T + (ρ * R + abel (1000 : ℕ) * (T + ⟨1, 0, 0, 60000⟩ * T)) := by
    grw [← k1, ← l1, ← sum_le_sum_of_subset_of_nonneg (s := Ico j J) (by grind) fun _ _ _ => Jet.abs_nonneg _,
      ← Jet.abs_sum_le, ← abs_neg (∑ _ ∈ _, _), ← abs_add_le, funext hb, sum_Ico_sub (fun j => a (j + 1) - a j) hj]
    --> ⊢ … ≤ |a (J + 1) - { c0 := 1, c1 := 0, c2 := 0, c3 := μ } * a J + -(a (J + 1) - a J - (a (j + 1) - a j))|
    apply le_of_eq; congr 1; ext <;> simp; /-> ⊢ (a (j + 1)).c3 - (a j).c3 - μ * (a J).c0 = (a (J + 1)).c3 - ((a J).c3 + μ * (a J).c0) + ((a (j + 1)).c3 - (a j).c3 - ((a (J + 1)).c3 - (a J).c3)) -/ ring
  obtain ⟨z0, z1⟩ := hs.tiny
  --> z0 : 0 ≤ z;  z1 : z ≤ 1e-40
  obtain ⟨p0, p1, p2, p3⟩ : 0 ≤ ρ.c0 ∧ 0 ≤ ρ.c1 ∧ 0 ≤ ρ.c2 ∧ 0 ≤ ρ.c3 := hρ
  obtain ⟨r0, r1, r2, r3⟩ : 0 ≤ R.c0 ∧ 0 ≤ R.c1 ∧ 0 ≤ R.c2 ∧ 0 ≤ R.c3 := hs.nonneg
  have k4 : 10 * (ρ * R).c0 ≤ (ρ * R).c3 := by
    simp only [Jet.mul_c]; /-> ⊢ 10 * (ρ.c0 * R.c0) ≤ ρ.c0 * R.c3 + ρ.c1 * R.c2 + ρ.c2 * R.c1 + ρ.c3 * R.c0 -/ nlinarith only [p0, p1, p2, p3, r0, r1, r2, hs.ratio]
  generalize ρ * R = X at *
  --> X : Jet;  he : |(a 1 - a 0).c3| + X.c3 ≤ e
  --> k1 : ∑ j ∈ range J, |b j| ≤ X + abel ↑1000 * (T + { c0 := 1, c1 := 0, c2 := 0, c3 := 60000 } * T)
  --> k3 : ∀ j ≤ J, … ≤ T + (X + …);  k4 : 10 * X.c0 ≤ X.c3
  subst eT
  --> l2 : … ≤ { c0 := 1e9, c1 := 1e12, c2 := 1e12, c3 := 1e15 } ^ 2 * { c0 := z, c1 := z, c2 := z, c3 := z }
  --> k2 : |b (j0 + I)| ≤ { c0 := 1e9, c1 := 1e12, c2 := 1e12, c3 := 1e15 } ^ 2 * { c0 := z, c1 := z, c2 := z, c3 := z } + … * ({ c0 := 1e9, c1 := 1e12, c2 := 1e12, c3 := 1e15 } ^ 2 * { c0 := z, c1 := z, c2 := z, c3 := z })
  --> l1 : … ≤ { c0 := 1e9, c1 := 1e12, c2 := 1e12, c3 := 1e15 } ^ 2 * { c0 := z, c1 := z, c2 := z, c3 := z }
  --> k1 : ∑ j ∈ range J, |b j| ≤ X + abel ↑1000 * ({ c0 := 1e9, c1 := 1e12, c2 := 1e12, c3 := 1e15 } ^ 2 * { c0 := z, c1 := z, c2 := z, c3 := z } + … * ({ c0 := 1e9, c1 := 1e12, c2 := 1e12, c3 := 1e15 } ^ 2 * { c0 := z, c1 := z, c2 := z, c3 := z }))
  --> k3 : ∀ j ≤ J, … ≤ { c0 := 1e9, c1 := 1e12, c2 := 1e12, c3 := 1e15 } ^ 2 * { c0 := z, c1 := z, c2 := z, c3 := z } + (X + abel ↑1000 * ({ c0 := 1e9, c1 := 1e12, c2 := 1e12, c3 := 1e15 } ^ 2 * { c0 := z, c1 := z, c2 := z, c3 := z } + … * ({ c0 := 1e9, c1 := 1e12, c2 := 1e12, c3 := 1e15 } ^ 2 * { c0 := z, c1 := z, c2 := z, c3 := z })))
  have k5 (j) (hj : j ≤ J) : 0.99 - j * 1.2e-5 ≤ (a j).c0 := by
    induction j with
    --> hj : 0 ≤ J  ⊢ 0.99 - ↑0 * 12e-6 ≤ (a 0).c0
    | zero => simpa using h0
    | succ j ih =>
      --> ih : j ≤ J → 0.99 - ↑j * 12e-6 ≤ (a j).c0;  hj : j + 1 ≤ J
      --> ⊢ 0.99 - ↑(j + 1) * 12e-6 ≤ (a (j + 1)).c0
      have := neg_le_of_abs_le (k3 j (by omega)).1
      simp [abel, sq] at this
      --> this : -(1000 * (1e9 * 1e9 * z + 1e9 * 1e9 * z)) ≤ (a (j + 1)).c0 - (a j).c0 + 1e9 * 1e9 * z + X.c0
      push_cast; /-> ⊢ 0.99 - (↑j + 1) * 12e-6 ≤ (a (j + 1)).c0 -/ linarith [ih (by omega), abs_nonneg (a 1 - a 0).c3]
  have k6 : 0.978 ≤ |(a J).c0| := by grw [← le_abs_self, ← k5 J le_rfl, hJ]; /-> ⊢ 0.978 ≤ 0.99 - ↑1000 * 12e-6 -/ norm_num
  have := (k3 0 J.zero_le).2.2.2
  simp [abel, sq] at this he
  --> he : |(a 1).c3 - (a 0).c3| + X.c3 ≤ e
  grw [k6, ← abs_mul, mul_comm]
  --> ⊢ |μ * (a J).c0| ≤ e + 1e30 * z
  clear * - this he z0; grind

theorem wnrm_nonneg (ψ : Row L N → Jet) : 0 ≤ wnrm θ ψ := Jet.nrm_nonneg _

theorem bounded_one (hθ : 1 ≤ θ) : Bounded θ (transfer V L · ^ 0) 1 := .of_forall fun N φ ψ _ _ => by
  --> ⊢ |φ ⬝ᵥ (fun x => transfer V L x ^ 0) N *ᵥ ψ| ≤ wnrm θ φ * 1 * wnrm θ ψ
  have h (ψ : Row L N → Jet) : Jet.nrm ψ ≤ wnrm θ ψ := Jet.nrm_mono fun s => by
    --> x✝ : IsEven ψ✝;  s : Row L N  ⊢ |ψ s| ≤ |(∏ i, θ ^ deg (lab (s i))) • ψ s|
    rw [Jet.abs_smul]
    --> ⊢ |ψ s| ≤ |∏ i, θ ^ deg (lab (s i))| • |ψ s|
    exact le_smul_of_one_le_left (Jet.abs_nonneg _) (le_abs.2 (.inl (one_le_prod fun _ _ => one_le_pow₀ hθ)))
  simpa using (Jet.abs_dot_le φ ψ).trans (mul_le_mul (h _) (h _) (Jet.nrm_nonneg _) (wnrm_nonneg _))

theorem Sums.bound (hs : Sums j0 I B ε R z) (hμ : |μ| ≤ 60000) (e1 : e ≤ 1e-4) (ht : Trial V L θ R e)
    (ev : ∀ {N} (ψ : Row L N → Jet), IsEven ψ → IsEven (transfer V L N *ᵥ ψ) ∧ IsEven (ψ ᵥ* transfer V L N))
    (h1 : ∀ j ∈ range j0, Bounded θ (transfer V L · ^ j) (B j))
    (h2 : ∀ i ∈ range (I + 2), Bounded θ (fun N => transfer V L N ^ (j0 + i + 1) - (⟨1, 0, 0, μ⟩ : Jet) • transfer V L N ^ (j0 + i)) (ε i)) :
    0.978 * |μ| ≤ e + 1e30 * z := by
  obtain ⟨N, ⟨φ, ψ, ⟨eφ, eψ⟩, ⟨sφ, sψ⟩, h0, he⟩, k1, k2⟩ :=
    (ht.and (((Finset.eventually_all _).2 h1).and ((Finset.eventually_all _).2 h2))).exists
  --> N : ℕ;  φ ψ : Row L N → Jet;  h0 : 0.99 ≤ (φ ⬝ᵥ ψ).c0
  --> he : |(φ ⬝ᵥ (transfer V L N - 1) *ᵥ ψ).c3| + (wnrm θ (φ ᵥ* (transfer V L N - 1)) * R * wnrm θ ((transfer V L N - 1) *ᵥ ψ)).c3 ≤ e
  --> eφ : IsEven φ;  eψ : IsEven ψ;  sφ : wnrm θ φ ≤ { c0 := 1e9, c1 := 1e12, c2 := 1e12, c3 := 1e15 }
  --> sψ : wnrm θ ψ ≤ { c0 := 1e9, c1 := 1e12, c2 := 1e12, c3 := 1e15 }
  --> k1 : ∀ i ∈ range j0, ∀ (φ ψ : Row L N → Jet), IsEven φ → IsEven ψ → |φ ⬝ᵥ (fun x => transfer V L x ^ i) N *ᵥ ψ| ≤ wnrm θ φ * B i * wnrm θ ψ
  --> k2 : ∀ i ∈ range (I + 2), ∀ (φ ψ : Row L N → Jet), IsEven φ → IsEven ψ → |φ ⬝ᵥ (fun N => transfer V L N ^ (j0 + i + 1) - { c0 := 1, c1 := 0, c2 := 0, c3 := μ } • transfer V L N ^ (j0 + i)) N *ᵥ ψ| ≤ wnrm θ φ * ε i * wnrm θ ψ
  replace ev := @ev N
  --> ev : ∀ (ψ : Row L N → Jet), IsEven ψ → IsEven (transfer V L N *ᵥ ψ) ∧ IsEven (ψ ᵥ* transfer V L N)
  clear h1 h2 ht
  simp only [mem_range] at k1 k2
  --> k1 : ∀ i < j0, ∀ (φ ψ : Row L N → Jet), IsEven φ → IsEven ψ → |φ ⬝ᵥ transfer V L N ^ i *ᵥ ψ| ≤ wnrm θ φ * B i * wnrm θ ψ
  --> k2 : ∀ i < I + 2, ∀ (φ ψ : Row L N → Jet), IsEven φ → IsEven ψ → |φ ⬝ᵥ (transfer V L N ^ (j0 + i + 1) - …) *ᵥ ψ| ≤ wnrm θ φ * ε i * wnrm θ ψ
  generalize transfer V L N = T at *
  --> T : Matrix (Row L N) (Row L N) Jet
  --> he : |(φ ⬝ᵥ (T - 1) *ᵥ ψ).c3| + (wnrm θ (φ ᵥ* (T - 1)) * R * wnrm θ ((T - 1) *ᵥ ψ)).c3 ≤ e
  --> ev : ∀ (ψ : Row L N → Jet), IsEven ψ → IsEven (T *ᵥ ψ) ∧ IsEven (ψ ᵥ* T)
  --> k1 : ∀ i < j0, ∀ (φ ψ : Row L N → Jet), IsEven φ → IsEven ψ → |φ ⬝ᵥ T ^ i *ᵥ ψ| ≤ wnrm θ φ * B i * wnrm θ ψ
  --> k2 : ∀ i < I + 2, ∀ (φ ψ : Row L N → Jet), IsEven φ → IsEven ψ → |φ ⬝ᵥ (T ^ (j0 + i + 1) - … • T ^ (j0 + i)) *ᵥ ψ| ≤ wnrm θ φ * ε i * wnrm θ ψ
  have sub {a b : Row L N → Jet} (ha : IsEven a) (hb : IsEven b) : IsEven (a - b) := fun s => by simp [smul_sub, ha s, hb s]
  have el : IsEven (φ ᵥ* (T - 1)) := by simpa [vecMul_sub] using sub (ev _ eφ).2 eφ
  have er : IsEven ((T - 1) *ᵥ ψ) := by simpa [sub_mulVec] using sub (ev _ eψ).1 eψ
  simp only [sub_mulVec, dotProduct_sub, smul_mulVec, dotProduct_smul, smul_eq_mul] at k2
  --> k2 : ∀ i < I + 2, ∀ (φ ψ : Row L N → Jet), IsEven φ → IsEven ψ → |φ ⬝ᵥ T ^ (j0 + i + 1) *ᵥ ψ - … * φ ⬝ᵥ T ^ (j0 + i) *ᵥ ψ| ≤ wnrm θ φ * ε i * wnrm θ ψ
  simp only [mul_right_comm _ _ (wnrm ..)] at k1 k2 he
  --> k1 : ∀ i < j0, ∀ (φ ψ : Row L N → Jet), IsEven φ → IsEven ψ → |φ ⬝ᵥ T ^ i *ᵥ ψ| ≤ wnrm θ φ * wnrm θ ψ * B i
  --> k2 : ∀ i < I + 2, ∀ (φ ψ : Row L N → Jet), IsEven φ → IsEven ψ → … ≤ wnrm θ φ * wnrm θ ψ * ε i
  --> he : |(φ ⬝ᵥ (T - 1) *ᵥ ψ).c3| + (wnrm θ (φ ᵥ* (T - 1)) * wnrm θ ((T - 1) *ᵥ ψ) * R).c3 ≤ e
  refine hs.scalar (a := fun j => φ ⬝ᵥ (T ^ j *ᵥ ψ)) hμ (mul_nonneg (wnrm_nonneg _) (wnrm_nonneg _)) (fun j => ?_)
    (fun j hj => k1 j hj _ _ el er) (fun i hi => k2 i (by omega) _ _ el er) (fun i hi hz => ?_) (by simpa)
    (by simpa [sub_mulVec] using he) e1
  --> j : ℕ
  --> ⊢ φ ᵥ* (T - 1) ⬝ᵥ T ^ j *ᵥ (T - 1) *ᵥ ψ = φ ⬝ᵥ T ^ (j + 1 + 1) *ᵥ ψ - φ ⬝ᵥ T ^ (j + 1) *ᵥ ψ - (φ ⬝ᵥ T ^ (j + 1) *ᵥ ψ - φ ⬝ᵥ T ^ j *ᵥ ψ)
  · rw [← dotProduct_mulVec]
    --> ⊢ φ ⬝ᵥ (T - 1) *ᵥ T ^ j *ᵥ (T - 1) *ᵥ ψ = …
    simp only [mulVec_mulVec, ← dotProduct_sub, ← sub_mulVec]
    --> ⊢ φ ⬝ᵥ ((T - 1) * (T ^ j * (T - 1))) *ᵥ ψ = φ ⬝ᵥ (T ^ (j + 1 + 1) - T ^ (j + 1) - (T ^ (j + 1) - T ^ j)) *ᵥ ψ
    simp only [mul_sub_one, sub_one_mul, ← pow_succ, mul_sub T, ← pow_succ']
  --> i : ℕ;  hi : i ≤ I + 1;  hz : ε i ≤ { c0 := z, c1 := z, c2 := z, c3 := z }
  --> ⊢ |φ ⬝ᵥ T ^ (j0 + i + 1) *ᵥ ψ - { c0 := 1, c1 := 0, c2 := 0, c3 := μ } * φ ⬝ᵥ T ^ (j0 + i) *ᵥ ψ| ≤ { c0 := 1e9, c1 := 1e12, c2 := 1e12, c3 := 1e15 } ^ 2 * { c0 := z, c1 := z, c2 := z, c3 := z }
  · refine (k2 i (by omega) _ _ eφ eψ).trans ?_
    --> ⊢ wnrm θ φ * wnrm θ ψ * ε i ≤ …
    have a := wnrm_nonneg (θ := θ) φ; have b := wnrm_nonneg (θ := θ) ψ
    --> a : 0 ≤ wnrm θ φ;  b : 0 ≤ wnrm θ ψ
    rw [sq]
    --> ⊢ wnrm θ φ * wnrm θ ψ * ε i ≤ … * { c0 := 1e9, c1 := 1e12, c2 := 1e12, c3 := 1e15 } * …
    exact mul_le_mul_of_nonneg (mul_le_mul sφ sψ b (a.trans sφ)) hz (mul_nonneg a b) (by simp [Jet.le_def, hs.tiny.1])

end
end Ap
end

section -- Ap.Finner
/-! Finner's inequality: Hölder's for functions such that each site is read by at most `k` of them. -/
namespace Ap
open Trap Finset Function Real

variable {ι κ A : Type*} [Fintype ι] [DecidableEq ι] [Fintype κ] [DecidableEq κ] [Fintype A] {k : ℕ}

theorem Ex_apply (i : ι) (g : Bool → ℝ) : Ex (fun ω => g (ω i)) = ∑ b, prob b * g b :=
  (Ex_comp (injective_of_subsingleton fun _ : Unit => i) fun ω => g (ω ())).trans <|
    Fintype.sum_equiv (.funUnique ..) _ _ (by simp [wt])

theorem Ex_update (i : ι) (f : (ι → Bool) → ℝ) : Ex f = Ex fun ω => ∑ b, prob b * f (update ω i b) := by
  simp only [Ex_resample f (· = i), ← Ex_apply i]
  --> ⊢ (Ex fun a => Ex fun b => f fun i_1 => if i_1 = i then b i_1 else a i_1) = Ex fun ω => Ex fun ω_1 => f (update ω i (ω_1 i))
  congr! 6; /-> x✝² x✝¹ : ι → Bool  ⊢ (if x✝ = i then x✝¹ x✝ else x✝² x✝) = update x✝² i (x✝¹ i) x✝ -/ grind

theorem exp_sum_le (hk : 0 < k) {s : Finset A} (hs : #s ≤ k) {x : A → ℝ} (hx : ∀ a ∉ s, x a = 0) :
    exp (∑ a, x a) ≤ 1 + ∑ a, (exp (k * x a) - 1) / k := by
  rw [← sum_subset s.subset_univ (by grind), ← sum_subset s.subset_univ (by simp_all), ← sum_div]
  --> ⊢ rexp (∑ x_1 ∈ s, x x_1) ≤ 1 + (∑ i ∈ s, (rexp (↑k * x i) - 1)) / ↑k
  generalize e : ∑ a ∈ s, x a = X
  --> X : ℝ;  e : ∑ a ∈ s, x a = X  ⊢ rexp X ≤ 1 + (∑ i ∈ s, (rexp (↑k * x i) - 1)) / ↑k
  have h (y) : exp X * (y - X + 1) ≤ exp y := by grw [add_one_le_exp, ← exp_add]; /-> ⊢ rexp (X + (y - X)) ≤ rexp y -/ simp
  have h1 := sum_le_sum fun a (_ : a ∈ s) => h (k * x a)
  --> h1 : ∑ i ∈ s, rexp X * (↑k * x i - X + 1) ≤ ∑ i ∈ s, rexp (↑k * x i)
  have h2 : (#s : ℝ) ≤ k := by exact_mod_cast hs
  simp [← mul_sum, sum_add_distrib, e] at h1 ⊢
  --> h1 : rexp X * (↑k * X - ↑(#s) * X + ↑(#s)) ≤ ∑ i ∈ s, rexp (↑k * x i)
  --> ⊢ rexp X ≤ 1 + (∑ x_1 ∈ s, rexp (↑k * x x_1) - ↑(#s)) / ↑k
  field_simp
  --> ⊢ rexp X * ↑k ≤ ↑k + (∑ x_1 ∈ s, rexp (↑k * x x_1) - ↑(#s))
  nlinarith [(h 0).trans_eq exp_zero]

theorem finner (hk : 0 < k) (s : ι → Finset A) (hs : ∀ i, #(s i) ≤ k) (φ : A → (ι → Bool) → ℝ) (c : A → ℝ)
    (hφ : ∀ a ω ω', (∀ i, a ∈ s i → ω i = ω' i) → φ a ω = φ a ω') (h : ∀ a, Ex (fun ω => exp (k * φ a ω)) ≤ exp (k * c a)) :
    Ex (fun ω => exp (∑ a, φ a ω)) ≤ exp (∑ a, c a) := by
  replace hφ : ∀ a ω ω', (∀ i ∈ univ, a ∈ s i → ω i = ω' i) → φ a ω = φ a ω' := by simpa using hφ
  generalize (univ : Finset ι) = t at hφ
  --> t : Finset ι;  hφ : ∀ (a : A) (ω ω' : ι → Bool), (∀ i ∈ t, a ∈ s i → ω i = ω' i) → φ a ω = φ a ω'
  induction t using Finset.induction generalizing φ with
  | empty =>
    --> hφ : ∀ (a : A) (ω ω' : ι → Bool), (∀ i ∈ ∅, a ∈ s i → ω i = ω' i) → φ a ω = φ a ω'
    refine Ex_le fun ω => ?_
    --> ω : ι → Bool  ⊢ rexp (∑ a, φ a ω) ≤ rexp (∑ a, c a)
    gcongr with a
    --> a : A;  a✝ : a ∈ univ  ⊢ φ a ω ≤ c a
    simpa [hk] using
      (le_Ex fun ω' => (congrArg (fun x : ℝ => exp (k * x)) (hφ a ω ω' (by simp))).le).trans (h a)
  | insert i t _ ih =>
    --> i : ι;  a✝ : i ∉ t
    --> ih : ∀ (φ : A → (ι → Bool) → ℝ), (∀ (a : A), (Ex fun ω => rexp (↑k * φ a ω)) ≤ rexp (↑k * c a)) → (∀ (a : A) (ω ω' : ι → Bool), (∀ i ∈ t, a ∈ s i → ω i = ω' i) → φ a ω = φ a ω') → (Ex fun ω => rexp (∑ a, φ a ω)) ≤ rexp (∑ a, c a)
    --> hφ : ∀ (a : A) (ω ω' : ι → Bool), (∀ i_1 ∈ insert i t, a ∈ s i_1 → ω i_1 = ω' i_1) → φ a ω = φ a ω'
    obtain ⟨ψ, hψ⟩ : ∃ ψ : A → _ → ℝ, ∀ a ω, exp (k * ψ a ω) = ∑ b, prob b * exp (k * φ a (update ω i b)) :=
      ⟨fun a ω => log (∑ b, prob b * exp (k * φ a (update ω i b))) / k, fun a ω => by
        --> a : A;  ω : ι → Bool
        --> ⊢ rexp (↑k * (fun a ω => log (∑ b, prob b * rexp (↑k * φ a (update ω i b))) / ↑k) a ω) = ∑ b, prob b * rexp (↑k * φ a (update ω i b))
        rw [mul_div_cancel₀ _ (by positivity), exp_log (by simp [prob]; /-> ⊢ 0 < 3 / 4 * rexp (↑k * φ a (update ω i true)) + 4⁻¹ * rexp (↑k * φ a (update ω i false)) -/ positivity)]⟩
    --> ψ : A → (ι → Bool) → ℝ
    --> hψ : ∀ (a : A) (ω : ι → Bool), rexp (↑k * ψ a ω) = ∑ b, prob b * rexp (↑k * φ a (update ω i b))
    have inj {x y : ℝ} (h : exp (k * x) = exp (k * y)) : x = y := by simpa [hk.ne'] using h
    refine le_trans ?_ (ih ψ (fun a => ?_) fun a ω ω' e => inj ?_)
    --> ⊢ (Ex fun ω => rexp (∑ a, φ a ω)) ≤ Ex fun ω => rexp (∑ a, ψ a ω)
    · rw [Ex_update i]
      --> ⊢ (Ex fun ω => ∑ b, prob b * rexp (∑ a, φ a (update ω i b))) ≤ Ex fun ω => rexp (∑ a, ψ a ω)
      refine Ex_mono fun ω => ?_
      --> ω : ι → Bool  ⊢ ∑ b, prob b * rexp (∑ a, φ a (update ω i b)) ≤ rexp (∑ a, ψ a ω)
      have h1 (b) := exp_sum_le hk (hs i) (x := fun a => φ a (update ω i b) - ψ a ω) fun a ha => sub_eq_zero.2 <| inj <| by
        --> b : Bool;  a : A;  ha : a ∉ s i  ⊢ rexp (↑k * φ a (update ω i b)) = rexp (↑k * ψ a ω)
        have this (b) := hφ a (update ω i b) ω (by grind)
        --> this : ∀ (b : Bool), φ a (update ω i b) = φ a ω
        simp [hψ, this, prob]; /-> ⊢ rexp (↑k * φ a ω) = 3 / 4 * rexp (↑k * φ a ω) + 4⁻¹ * rexp (↑k * φ a ω) -/ ring
      --> h1 : ∀ (b : Bool), rexp (∑ a, (φ a (update ω i b) - ψ a ω)) ≤ 1 + ∑ a, (rexp (↑k * (φ a (update ω i b) - ψ a ω)) - 1) / ↑k
      simp only [sum_sub_distrib, mul_sub, exp_sub, div_le_iff₀ (exp_pos _)] at h1
      --> h1 : ∀ (b : Bool), rexp (∑ x, φ x (update ω i b)) ≤ (1 + ∑ x, (rexp (↑k * φ x (update ω i b)) / rexp (↑k * ψ x ω) - 1) / ↑k) * rexp (∑ x, ψ x ω)
      refine (sum_le_sum fun b _ => mul_le_mul_of_nonneg_left (h1 b) (prob_pos b).le).trans ?_
      --> ⊢ ∑ i_1, prob i_1 * ((1 + ∑ x, (rexp (↑k * φ x (update ω i i_1)) / rexp (↑k * ψ x ω) - 1) / ↑k) * rexp (∑ x, ψ x ω)) ≤ rexp (∑ a, ψ a ω)
      simp only [← mul_assoc, ← sum_mul, mul_add, sum_add_distrib, mul_sum]
      --> ⊢ ((∑ i, prob i) * 1 + ∑ x, ∑ i_1, prob x * ((rexp (↑k * φ i_1 (update ω i x)) / rexp (↑k * ψ i_1 ω) - 1) / ↑k)) * rexp (∑ x, ψ x ω) ≤ rexp (∑ x, ψ x ω)
      rw [sum_comm, sum_eq_zero (ι := A) fun a _ => ?_]
      --> ⊢ ((∑ i, prob i) * 1 + 0) * rexp (∑ x, ψ x ω) ≤ rexp (∑ x, ψ x ω)
      · norm_num [prob]
      --> a : A;  x✝ : a ∈ univ
      --> ⊢ ∑ x, prob x * ((rexp (↑k * φ a (update ω i x)) / rexp (↑k * ψ a ω) - 1) / ↑k) = 0
      · have := hψ a ω
        --> this : rexp (↑k * ψ a ω) = ∑ b, prob b * rexp (↑k * φ a (update ω i b))
        simp [prob] at this ⊢; field_simp; /-> this : rexp (↑k * ψ a ω) = 3 / 4 * rexp (↑k * φ a (update ω i true)) + 4⁻¹ * rexp (↑k * φ a (update ω i false))  ⊢ 3 * (rexp (↑k * φ a (update ω i true)) - rexp (↑k * ψ a ω)) + (rexp (↑k * φ a (update ω i false)) - rexp (↑k * ψ a ω)) = 4 * ↑k * rexp (↑k * ψ a ω) * 0 -/ linarith
    --> a : A  ⊢ (Ex fun ω => rexp (↑k * ψ a ω)) ≤ rexp (↑k * c a)
    · simpa only [hψ] using (Ex_update i _).ge.trans (h a)
    --> a : A;  ω ω' : ι → Bool;  e : ∀ i ∈ t, a ∈ s i → ω i = ω' i  ⊢ rexp (↑k * ψ a ω) = rexp (↑k * ψ a ω')
    · simp only [hψ]; congr! 4; /-> x✝ : Bool;  a✝ : x✝ ∈ univ  ⊢ φ a (update ω i x✝) = φ a (update ω' i x✝) -/ exact hφ _ _ _ (by clear * - e; /-> ⊢ ∀ i_1 ∈ insert i t, a ∈ s i_1 → update ω i x✝ i_1 = update ω' i x✝ i_1 -/ grind)

/-- The same function of several windows. -/
theorem finner_window (hk : 0 < k) (e : A → κ → ι) (he : ∀ a, Injective (e a)) (hs : ∀ i, #{a | ∃ z, e a z = i} ≤ k)
    (φ : (κ → Bool) → ℝ) (c : ℝ) (h : Ex (fun ω => exp (k * φ ω)) ≤ exp (k * c)) :
    Ex (fun ω => exp (∑ a, φ fun z => ω (e a z))) ≤ exp (Fintype.card A * c) := by
  simpa using finner hk _ hs (fun a ω => φ fun z => ω (e a z)) (fun _ => c)
    (fun a _ _ h => congrArg φ (funext fun z => h _ (by simp))) fun a => (Ex_comp (he a) _).trans_le h

end Ap
end

section -- Ap.Lip
/-! Crude bounds on `hs` for families of kernels, in any algebra norm; hence on its mixed differences. -/
namespace Ap
noncomputable section
open Finset Matrix

structure ANorm (X : Type) where
  N : (X → ℝ) → ℝ
  nonneg : ∀ f, 0 ≤ N f
  const : ∀ c, N (fun _ => c) = |c|
  add : ∀ f g : X → ℝ, N (fun x => f x + g x) ≤ N f + N g
  mul : ∀ f g : X → ℝ, N (fun x => f x * g x) ≤ N f * N g
  cont : Continuous N

variable {ι X : Type} [Fintype ι] [DecidableEq ι]

namespace ANorm
variable (ν : ANorm X) {f g : X → ℝ} {P Q P0 Q0 : X → Matrix ι ι ℝ} {u v : X → ι → ℝ} {a b σ τ : ℝ}

def Rows (P : X → Matrix ι ι ℝ) (τ : ℝ) : Prop := 0 ≤ τ ∧ ∀ i, ∑ k, ν.N (P · i k) ≤ τ
def Vec (u : X → ι → ℝ) (a : ℝ) : Prop := ∀ i, ν.N (u · i) ≤ a
def Near (P P0 : X → Matrix ι ι ℝ) (a : ℝ) : Prop := ∀ Q σ, ν.Rows Q σ → ν.N (fun x => ((P x - P0 x) * Q x).trace) ≤ a * σ

variable {ν}

theorem add_le (h : ν.N f ≤ a) (k : ν.N g ≤ b) : ν.N (fun x => f x + g x) ≤ a + b := (ν.add ..).trans (add_le_add h k)
theorem mul_le (h : ν.N f ≤ a) (k : ν.N g ≤ b) : ν.N (fun x => f x * g x) ≤ a * b :=
  (ν.mul ..).trans (mul_le_mul h k (ν.nonneg _) ((ν.nonneg _).trans h))
theorem const_le (h : 0 ≤ a) : ν.N (fun _ => a) ≤ a := by rw [ν.const, abs_of_nonneg h]
theorem sum_le {A : Type} {s : Finset A} {f : A → X → ℝ} {c : A → ℝ} (h : ∀ i, ν.N (f i) ≤ c i) :
    ν.N (fun x => ∑ i ∈ s, f i x) ≤ ∑ i ∈ s, c i := by
  induction s using cons_induction <;> simp only [sum_cons, sum_empty]
  --> ⊢ (ν.N fun x => 0) ≤ 0
  exacts [const_le le_rfl, add_le (h _) ‹_›]
theorem tsum_le {f : ℕ → X → ℝ} {c : ℕ → ℝ} (hf : ∀ x, Summable (f · x)) (hc : HasSum c a) (h : ∀ i, ν.N (f i) ≤ c i) :
    ν.N (fun x => ∑' i, f i x) ≤ a :=
  le_of_tendsto_of_tendsto' ((ν.cont.tendsto _).comp (tendsto_pi_nhds.2 fun x => (hf x).hasSum)) hc fun _ => sum_le h
theorem exp_le (h : ν.N f ≤ a) : ν.N (fun x => Real.exp (f x)) ≤ Real.exp a := by
  have e (x : ℝ) : HasSum (fun n : ℕ => (n.factorial : ℝ)⁻¹ * x ^ n) (Real.exp x) :=
    Real.exp_eq_exp_ℝ ▸ NormedSpace.exp_series_hasSum_exp' (𝕂 := ℝ) x
  simp only [← (e (f _)).tsum_eq]
  --> ⊢ (ν.N fun x => ∑' (b : ℕ), (↑b.factorial)⁻¹ * f x ^ b) ≤ Real.exp a
  refine tsum_le (fun _ => (e _).summable) (e a) fun n => mul_le (const_le (by positivity)) ?_
  --> n : ℕ  ⊢ (ν.N fun x => f x ^ n) ≤ a ^ n
  induction n <;> simp only [pow_succ, pow_zero]
  --> ⊢ (ν.N fun x => 1) ≤ 1
  exacts [const_le zero_le_one, mul_le ‹_› h]

theorem Rows.mul (h : ν.Rows P τ) (k : ν.Rows Q σ) : ν.Rows (fun x => P x * Q x) (τ * σ) := by
  refine ⟨mul_nonneg h.1 k.1, fun i => (sum_le_sum fun _ _ => sum_le fun _ => ν.mul ..).trans ?_⟩
  --> i : ι
  --> ⊢ (∑ i_1, ∑ i_2, (ν.N fun x => (fun j => P x i j) i_2) * ν.N fun x => (fun j => Q x j i_1) i_2) ≤ τ * σ
  simp only [sum_comm (f := fun k l => ν.N (P · i l) * ν.N (Q · l k)), ← mul_sum]
  --> ⊢ (∑ x, (ν.N fun x_1 => P x_1 i x) * ∑ i, ν.N fun x_1 => Q x_1 x i) ≤ τ * σ
  grw [k.2, ← sum_mul, h.2]; /-> ⊢ 0 ≤ σ -/ exacts [k.1, ν.nonneg _]
theorem Rows.pow (h : ν.Rows P τ) (n : ℕ) : ν.Rows (P · ^ n) (τ ^ n) := by
  induction n with
  --> ⊢ ν.Rows (fun x => P x ^ 0) (τ ^ 0)
  | zero => simp [Rows, ν.const, one_apply, abs_ite]
  --> ih : ν.Rows (fun x => P x ^ n) (τ ^ n)  ⊢ ν.Rows (fun x => P x ^ (n + 1)) (τ ^ (n + 1))
  | succ n ih => exact ih.mul h
theorem Rows.vec (h : ν.Rows P τ) (k : ν.Vec u a) : ν.Vec (fun x => P x *ᵥ u x) (τ * a) := fun i => by
  --> ⊢ (ν.N fun x => (fun x => P x *ᵥ u x) x i) ≤ τ * a
  refine (sum_le fun l => mul_le le_rfl (k l)).trans ?_
  --> ⊢ ∑ i_1, (ν.N fun x => (fun j => P x i j) i_1) * a ≤ τ * a
  grw [← sum_mul, h.2]; /-> ⊢ 0 ≤ a -/ exact (ν.nonneg _).trans (k i)
theorem Rows.dot (h : ν.Rows P τ) (hu : ν.Vec u a) (hv : ν.Vec v b) (n : ℕ) :
    ν.N (fun x => u x ⬝ᵥ (P x ^ n *ᵥ v x)) ≤ Fintype.card ι * a * b * τ ^ n :=
  (sum_le fun l => mul_le (hu l) ((h.pow n).vec hv l)).trans_eq (by simp; /-> ⊢ ↑(Fintype.card ι) * (a * (τ ^ n * b)) = ↑(Fintype.card ι) * a * b * τ ^ n -/ ring)

theorem near_of (h : ∑ i, ∑ k, ν.N (fun x => P x i k - P0 x i k) ≤ a) : ν.Near P P0 a := fun Q σ hQ => by
  --> ⊢ (ν.N fun x => ((P x - P0 x) * Q x).trace) ≤ a * σ
  refine (sum_le fun i => sum_le fun k => mul_le le_rfl <|
    (single_le_sum (fun _ _ => ν.nonneg _) (mem_univ i)).trans (hQ.2 k)).trans ?_
  --> ⊢ ∑ i, ∑ i_1, (ν.N fun x => (fun j => (P x - P0 x) i j) i_1) * σ ≤ a * σ
  simpa [← sum_mul] using mul_le_mul_of_nonneg_right h hQ.1
theorem Near.mul (h : ν.Near P P0 a) (k : ν.Near Q Q0 b) (hP : ν.Rows P0 τ) (hQ : ν.Rows Q σ) :
    ν.Near (fun x => P x * Q x) (fun x => P0 x * Q0 x) (a * σ + b * τ) := fun R ρ hR => by
  --> ⊢ (ν.N fun x => (((fun x => P x * Q x) x - (fun x => P0 x * Q0 x) x) * R x).trace) ≤ (a * σ + b * τ) * ρ
  refine le_trans (le_of_eq ?_) ((add_le (h _ _ (hQ.mul hR)) (k _ _ (hR.mul hP))).trans_eq (by ring))
  --> ⊢ … = ν.N fun x => ((P x - P0 x) * (Q x * R x)).trace + ((Q x - Q0 x) * (R x * P0 x)).trace
  simp [sub_mul, ← mul_assoc, trace_mul_comm _ (P0 _)]
theorem Near.pow (h : ν.Near P P0 a) (h0 : ν.Rows P0 τ) (hP : ν.Rows P τ) (n : ℕ) :
    ν.Near (P · ^ (n + 1)) (P0 · ^ (n + 1)) ((n + 1) * a * τ ^ n) := by
  induction n with
  --> ⊢ ν.Near (fun x => P x ^ (0 + 1)) (fun x => P0 x ^ (0 + 1)) ((↑0 + 1) * a * τ ^ 0)
  | zero => simpa
  --> ih : ν.Near (fun x => P x ^ (n + 1)) (fun x => P0 x ^ (n + 1)) ((↑n + 1) * a * τ ^ n)
  --> ⊢ ν.Near (fun x => P x ^ (n + 1 + 1)) (fun x => P0 x ^ (n + 1 + 1)) ((↑(n + 1) + 1) * a * τ ^ (n + 1))
  | succ n ih => convert! ih.mul h (h0.pow _) hP using 1; push_cast; /-> ⊢ (↑n + 1 + 1) * a * τ ^ (n + 1) = (↑n + 1) * a * τ ^ n * τ + a * τ ^ (n + 1) -/ ring

def point : ANorm Unit := ⟨fun f => |f ()|, by simp, by simp, fun _ _ => abs_add_le .., by simp, by fun_prop⟩

end ANorm
open ANorm

/-- A symmetric contraction. -/
structure Contr (t : ℝ) (S : Matrix ι ι ℝ) : Prop where
  pos : 0 < t
  lt : t < 1
  symm : S.IsSymm
  rows : ∀ i, l1 (S i) ≤ t

variable {S S' : Matrix ι ι ℝ} {t η c W F : ℝ}

theorem Contr.toRows (h : Contr t S) (ν : ANorm X) {τ} (ht : t ≤ τ) : ν.Rows (fun _ => S) τ :=
  ⟨h.pos.le.trans ht, fun i => by simpa [ν.const, l1] using (h.rows i).trans ht⟩
theorem Contr.summable (h : Contr t S) (h' : Contr t S') (a b : ι → ℝ) : Summable fun n : ℕ => a ⬝ᵥ ((S * S') ^ n *ᵥ b) :=
  ((summable_geometric_of_lt_one (mul_self_nonneg t) (by nlinarith [h.pos, h.lt])).mul_left _).of_norm_bounded <|
    ((h.toRows point le_rfl).mul (h'.toRows _ le_rfl)).dot (u := fun _ => a) (v := fun _ => b) (norm_le_pi_norm a) (norm_le_pi_norm b)
theorem Contr.summable_loops (h : Contr t S) (h' : Contr t S') :
    Summable fun n : ℕ => 2 / (2 * n + 1) * ((S * S') ^ (2 * n + 1)).trace := by
  have : Summable fun n : ℕ => ((S * S') ^ n).trace :=
    summable_sum fun i _ => by simpa using h.summable h' (Pi.single i 1) (Pi.single i 1)
  refine ((this.comp_injective (i := (2 * · + 1)) fun _ _ => by simp).norm.mul_left 2).of_norm_bounded fun n => ?_
  --> n : ℕ  ⊢ ‖…‖ ≤ 2 * ‖((fun n => ((S * S') ^ n).trace) ∘ fun x => 2 * x + 1) n‖
  rw [norm_mul, Real.norm_of_nonneg (by positivity)]
  --> ⊢ 2 / (2 * ↑n + 1) * ‖((S * S') ^ (2 * n + 1)).trace‖ ≤ …
  exact mul_le_mul_of_nonneg_right (div_le_self two_pos.le (by simp)) (norm_nonneg _)

structure Family (ν : ANorm X) (x0 : X) (η c W : ℝ) (g : X → Gauss ι) : Prop where
  contr : ∀ x, Contr (1 - 2 * η) (g x).S
  near : ∑ i, ∑ k, ν.N (fun x => (g x).S i k - (g x0).S i k) ≤ η
  u : ν.Vec (fun x => (g x).u) c
  w : ν.N (fun x => (g x).W) ≤ W

variable {ν : ANorm X} {x0 : X} {g g' : X → Gauss ι}

theorem Family.rows (h : Family ν x0 η c W g) : ν.Rows (fun x => (g x).S) (1 - η) := by
  refine ⟨by linarith [(h.contr x0).pos], fun i => ?_⟩
  --> i : ι  ⊢ (∑ k, ν.N fun x => (fun x => (g x).S) x i k) ≤ 1 - η
  have h1 := (single_le_sum (fun _ _ => sum_nonneg fun _ _ => ν.nonneg _) (mem_univ i)).trans h.near
  --> h1 : (∑ i_1, ν.N fun x => (g x).S i i_1 - (g x0).S i i_1) ≤ η
  have h2 := sum_le_sum fun k (_ : k ∈ univ) => ν.add (fun x => (g x).S i k - (g x0).S i k) fun _ => (g x0).S i k
  --> h2 : (∑ i_1, ν.N fun x => (g x).S i i_1 - (g x0).S i i_1 + (g x0).S i i_1) ≤ ∑ i_1, ((ν.N fun x => (g x).S i i_1 - (g x0).S i i_1) + ν.N fun x => (g x0).S i i_1)
  simp only [sub_add_cancel, sum_add_distrib] at h2
  --> h2 : (∑ x, ν.N fun x_1 => (g x_1).S i x) ≤ (∑ x, ν.N fun x_1 => (g x_1).S i x - (g x0).S i x) + ∑ x, ν.N fun x_1 => (g x0).S i x
  linarith [((h.contr x0).toRows ν le_rfl).2 i]

def crude (Y : ℝ) (k : Fin 4) : ℝ := Jet.c k ⟨1, √Y, √Y, Y⟩

theorem Family.hs_le (h : Family ν x0 η c W g) (h' : Family ν x0 η c W g') (hη : η ≤ 0.1) {Y : ℝ}
    (hY : W + 0.75 * (Fintype.card ι * c ^ 2 / η) ≤ Y) (hF : Real.exp (loops ((g x0).S * (g' x0).S)) ≤ F) (k) :
    ν.N (fun x => hs k (g x) (g' x)) ≤ F * 4 * crude Y k ^ 2 := by
  have η0 : 0 < η := by linarith [(h.contr x0).lt]
  have hP := h.rows.mul h'.rows
  --> hP : ν.Rows (fun x => (g x).S * (g' x).S) ((1 - η) * (1 - η))
  have τ0 := hP.1
  --> τ0 : 0 ≤ (1 - η) * (1 - η)
  have τ1 : (1 - η) * (1 - η) ≤ 1 - 1.9 * η := by nlinarith
  refine mul_le ?_ ?_
  --> ⊢ (ν.N fun x => Real.exp (loops ((g x).S * (g' x).S))) ≤ F * 4
  · have r0 {g : X → Gauss ι} (h : Family ν x0 η c W g) := (h.contr x0).toRows ν (τ := 1 - η) (by linarith)
    --> r0 : ∀ {g : X → Gauss ι}, Family ν x0 η c W g → ν.Rows (fun x => (g x0).S) (1 - η)
    have τ2 : ((1 - η) * (1 - η)) ^ 2 ≤ 1 - 3 * η := by grw [τ1]; /-> ⊢ (1 - 1.9 * η) ^ 2 ≤ 1 - 3 * η -/ nlinarith
    have sm (x) := (h.contr x).summable_loops (h'.contr x)
    --> sm : ∀ (x : X), Summable fun n => 2 / (2 * ↑n + 1) * (((g x).S * (g' x).S) ^ (2 * n + 1)).trace
    have : ν.N (fun x => loops ((g x).S * (g' x).S) - loops ((g x0).S * (g' x0).S)) ≤ Real.log 2 + Real.log 2 := by
      simp only [loops, ← (sm _).tsum_sub (sm _)]
      --> ⊢ (ν.N fun x => ∑' (b : ℕ), (2 / (2 * ↑b + 1) * (((g x).S * (g' x).S) ^ (2 * b + 1)).trace - 2 / (2 * ↑b + 1) * (((g x0).S * (g' x0).S) ^ (2 * b + 1)).trace)) ≤ Real.log 2 + Real.log 2
      refine (tsum_le (fun x => (sm x).sub (sm _)) ((hasSum_geometric_of_lt_one (sq_nonneg _)
        (τ2.trans_lt (by linarith))).mul_left (4 * η)) fun n => ?_).trans ?_
      --> n : ℕ
      --> ⊢ (ν.N fun x => 2 / (2 * ↑n + 1) * (((g x).S * (g' x).S) ^ (2 * n + 1)).trace - 2 / (2 * ↑n + 1) * (((g x0).S * (g' x0).S) ^ (2 * n + 1)).trace) ≤ 4 * η * (((1 - η) * (1 - η)) ^ 2) ^ n
      · have := ((near_of h.near).mul (near_of h'.near) (r0 h) h'.rows).pow ((r0 h).mul (r0 h')) hP (2 * n) _ _ (hP.pow 0)
        --> this : (ν.N fun x => (((fun x => ((g x).S * (g' x).S) ^ (2 * n + 1)) x - (fun x => ((g x0).S * (g' x0).S) ^ (2 * n + 1)) x) * ((g x).S * (g' x).S) ^ 0).trace) ≤ (↑(2 * n) + 1) * (η * (1 - η) + η * (1 - η)) * ((1 - η) * (1 - η)) ^ (2 * n) * ((1 - η) * (1 - η)) ^ 0
        simp only [pow_zero, mul_one, trace_sub, ← mul_sub] at this ⊢
        --> this : (ν.N fun x => (((g x).S * (g' x).S) ^ (2 * n + 1)).trace - (((g x0).S * (g' x0).S) ^ (2 * n + 1)).trace) ≤ …
        --> ⊢ (ν.N fun x => 2 / (2 * ↑n + 1) * (… - …)) ≤ …
        refine (mul_le (const_le (by positivity)) this).trans ?_
        --> ⊢ 2 / (2 * ↑n + 1) * ((↑(2 * n) + 1) * (η * (1 - η) + η * (1 - η)) * ((1 - η) * (1 - η)) ^ (2 * n)) ≤ …
        rw [pow_mul, ← mul_assoc]; gcongr ?_ * _; field_simp; push_cast; /-> ⊢ 2 * (2 * ↑n + 1) * (1 - η) * (1 + 1) ≤ (2 * ↑n + 1) * 4 -/ nlinarith only [η0, n.cast_nonneg (α := ℝ)]
      --> ⊢ 4 * η * (1 - ((1 - η) * (1 - η)) ^ 2)⁻¹ ≤ Real.log 2 + Real.log 2
      · grw [show 1 - _ ≥ 3 * η from le_sub_comm.1 τ2]; field_simp; /-> ⊢ 4 ≤ 3 * Real.log 2 * (1 + 1) -/ linarith [Real.log_two_gt_d9]
    convert mul_le ((const_le (Real.exp_nonneg _)).trans hF) (exp_le this) using 2
    --> ⊢ (fun x => …) = fun x => Real.exp (loops ((g x0).S * (g' x0).S)) * Real.exp (loops ((g x).S * (g' x).S) - loops ((g x0).S * (g' x0).S))
    · simp [← Real.exp_add]
    --> ⊢ 4 = Real.exp (Real.log 2 + Real.log 2)
    · norm_num [Real.exp_add, Real.exp_log]
  --> ⊢ (ν.N fun x => (Jet.c k) (wick (g x) (g' x))) ≤ crude Y k ^ 2
  have q {u v : X → ι → ℝ} (hu : ν.Vec u c) (hv : ν.Vec v c) :
      ν.N (fun x => link ((g x).S * (g' x).S) (u x) (v x)) ≤ Fintype.card ι * c ^ 2 / η * 0.53 := by
    refine (tsum_le (fun x => (h.contr x).summable (h'.contr x) _ _)
      ((hasSum_geometric_of_lt_one τ0 (by linarith)).mul_left _) (hP.dot hu hv)).trans ?_
    --> ⊢ ↑(Fintype.card ι) * c * c * (1 - (1 - η) * (1 - η))⁻¹ ≤ ↑(Fintype.card ι) * c ^ 2 / η * 0.53
    rw [mul_assoc _ c c, ← sq c]
    --> ⊢ ↑(Fintype.card ι) * c ^ 2 * (1 - (1 - η) * (1 - η))⁻¹ ≤ ↑(Fintype.card ι) * c ^ 2 / η * 0.53
    grw [show 1 - _ ≥ 1.9 * η from le_sub_comm.1 τ1]; field_simp; /-> ⊢ ↑(Fintype.card ι) * c ^ 2 ≤ ↑(Fintype.card ι) * c ^ 2 * 1.9 * 0.53 -/ linarith [show 0 ≤ Fintype.card ι * c ^ 2 by positivity]
  have su {g g' : X → Gauss ι} (h : Family ν x0 η c W g) (h' : Family ν x0 η c W g') : ν.Vec (fun x => (g x).S *ᵥ (g' x).u) c :=
    fun i => (h.rows.vec h'.u i).trans (by nlinarith [(ν.nonneg _).trans (h.u i)])
  have W0 := (ν.nonneg _).trans h.w
  --> W0 : 0 ≤ W
  have Z0 : 0 ≤ Fintype.card ι * c ^ 2 / η := by positivity
  generalize Fintype.card ι * c ^ 2 / η = Z at *
  --> Z : ℝ;  hY : W + 0.75 * Z ≤ Y
  --> q : ∀ {u v : X → ι → ℝ}, ν.Vec u c → ν.Vec v c → (ν.N fun x => link ((g x).S * (g' x).S) (u x) (v x)) ≤ Z * 0.53
  --> Z0 : 0 ≤ Z
  have e := Real.sq_sqrt (show 0 ≤ Y by linarith)
  --> e : √Y ^ 2 = Y
  have q0 := q h'.u h.u
  --> q0 : (ν.N fun x => link ((g x).S * (g' x).S) (g' x).u (g x).u) ≤ Z * 0.53
  fin_cases k <;> simp [wick, crude, ν.const, sq (link _ _ _)]
  --> ⊢ (ν.N fun x => link ((g x).S * (g' x).S) (g' x).u (g x).u) ≤ √Y ^ 2
  · linarith
  --> ⊢ (ν.N fun x => link ((g x).S * (g' x).S) (g' x).u (g x).u) ≤ √Y ^ 2
  · linarith
  --> ⊢ (ν.N fun x => ((g x).W + link ((g x).S * (g' x).S) ((g' x).S *ᵥ (g x).u) (g x).u) * ((g' x).W + link ((g x).S * (g' x).S) (g' x).u ((g x).S *ᵥ (g' x).u)) + link ((g x).S * (g' x).S) (g' x).u (g x).u * link ((g x).S * (g' x).S) (g' x).u (g x).u) ≤ Y ^ 2
  · grw [add_le (mul_le (add_le h.w (q (su h' h) h.u)) (add_le h'.w (q h'.u (su h h')))) (mul_le q0 q0), ← hY]
    --> ⊢ (W + Z * 0.53) * (W + Z * 0.53) + Z * 0.53 * (Z * 0.53) ≤ (W + 0.75 * Z) ^ 2
    nlinarith only [W0, Z0]

/-- Adding a finite difference with weight `ρ`. -/
def ANorm.diff (ν : ANorm X) {ρ : ℝ} (h : 1 ≤ ρ) : ANorm (Bool × X) where
  N f := ν.N (fun x => f (false, x)) + ρ * ν.N fun x => f (true, x) - f (false, x)
  nonneg f := add_nonneg (ν.nonneg _) (mul_nonneg (by linarith) (ν.nonneg _))
  const := by simp [ν.const]
  add f g := by simp only [add_sub_add_comm]; grw [ν.add, ν.add]; /-> ⊢ ((ν.N fun x => f (false, x)) + ν.N fun x => g (false, x)) + ρ * ((ν.N fun x => f (true, x) - f (false, x)) + ν.N fun x => g (true, x) - g (false, x)) ≤ ((ν.N fun x => f (false, x)) + ρ * ν.N fun x => f (true, x) - f (false, x)) + ((ν.N fun x => g (false, x)) + ρ * ν.N fun x => g (true, x) - g (false, x)) -/ linarith
  mul f g := by
    --> ⊢ ((ν.N fun x => (fun x => f x * g x) (false, x)) + ρ * ν.N fun x => (fun x => f x * g x) (true, x) - (fun x => f x * g x) (false, x)) ≤ ((ν.N fun x => f (false, x)) + ρ * ν.N fun x => f (true, x) - f (false, x)) * ((ν.N fun x => g (false, x)) + ρ * ν.N fun x => g (true, x) - g (false, x))
    simp only [show ∀ a b c d : ℝ, a * b - c * d = (a - c) * d + c * (b - d) + 1 * ((a - c) * (b - d)) by intros; /-> ⊢ a✝ * b✝ - c✝ * d✝ = (a✝ - c✝) * d✝ + c✝ * (b✝ - d✝) + 1 * ((a✝ - c✝) * (b✝ - d✝)) -/ ring]
    --> ⊢ ((ν.N fun x => f (false, x) * g (false, x)) + ρ * ν.N fun x => (f (true, x) - f (false, x)) * g (false, x) + f (false, x) * (g (true, x) - g (false, x)) + 1 * ((f (true, x) - f (false, x)) * (g (true, x) - g (false, x)))) ≤ …
    grw [ν.mul, add_le (add_le (ν.mul _ _) (ν.mul _ _)) (mul_le ((const_le zero_le_one).trans h) (ν.mul _ _))]
    linarith
  cont := by have := ν.cont; /-> this : Continuous ν.N  ⊢ Continuous fun f => (ν.N fun x => f (false, x)) + ρ * ν.N fun x => f (true, x) - f (false, x) -/ fun_prop

structure Close (η U0 U W δ : ℝ) (g : Bool → Gauss ι) : Prop where
  contr : ∀ x, Contr (1 - 2 * η) (g x).S
  u : ∀ x i, |(g x).u i| ≤ U0
  w : ∀ x, |(g x).W| ≤ W
  same : (g true).W = (g false).W
  pos : 0 < U ∧ 0 < δ
  dist : gdist U (g true) (g false) ≤ δ

variable {U0 U δ δ' Y : ℝ} {g g' : Bool → Gauss ι}

theorem Close.family (h : Close η U0 U W δ g) (p : X → Bool) (hp : p x0 = false)
    (e : ∀ f : Bool → ℝ, ν.N (fun x => f (p x)) = |f false| + η / δ * |f true - f false|) :
    Family ν x0 η (U0 + η * U) W fun x => g (p x) := by
  obtain ⟨hc, hu, hw, hs, ⟨_, _⟩, hd⟩ := h
  --> hc : ∀ (x : Bool), Contr (1 - 2 * η) (g x).S;  hu : ∀ (x : Bool) (i : ι), |(g x).u i| ≤ U0
  --> hw : ∀ (x : Bool), |(g x).W| ≤ W;  hs : (g true).W = (g false).W;  hd : gdist U (g true) (g false) ≤ δ
  --> left✝ : 0 < U;  right✝ : 0 < δ
  have η0 : 0 < η := by linarith [(hc true).lt]
  rw [gdist, sum_add_distrib] at hd
  --> hd : ∑ x, ∑ k, |(g true).S x k - (g false).S x k| + ∑ x, |(g true).u x - (g false).u x| / U ≤ δ
  refine ⟨fun _ => hc _, ?_, fun i => ?_, by simp [e fun x => (g x).W, hs, hw]⟩
  --> ⊢ (∑ i, ∑ k, ν.N fun x => (g (p x)).S i k - (g (p x0)).S i k) ≤ η
  · simp [hp, fun i k => e fun x => (g x).S i k - (g false).S i k, ← mul_sum]
    --> ⊢ η / δ * ∑ i, ∑ i_1, |(g true).S i i_1 - (g false).S i i_1| ≤ η
    grw [le_of_add_le_of_nonneg_left hd (by positivity)]; field_simp; /-> ⊢ 1 ≤ 1 -/ rfl
  --> i : ι  ⊢ (ν.N fun x => (fun x => (g (p x)).u) x i) ≤ U0 + η * U
  · have := (single_le_sum (fun _ _ => by positivity) (mem_univ i)).trans (le_of_add_le_of_nonneg_right hd (by positivity))
    --> this : |(g true).u i - (g false).u i| / U ≤ δ
    grw [e fun x => (g x).u i, hu, (div_le_iff₀ ‹_›).1 this]; field_simp; /-> ⊢ U0 + η * U ≤ U0 + η * U -/ rfl

def mixed (f : Bool → Bool → ℝ) : ℝ := f true true - f false true - (f true false - f false false)

theorem Close.mixed_le (h : Close η U0 U W δ g) (h' : Close η U0 U W δ' g') (hη : η ≤ 0.1)
    (hY : W + 0.75 * (Fintype.card ι * (U0 + η * U) ^ 2 / η) ≤ Y) (hF : ∀ a b, Real.exp (loops ((g a).S * (g' b).S)) ≤ F) (k) :
    mixed (fun a b => hs k (g a) (g' b)) ≤ 4 * (F * 4 * crude Y k ^ 2) * (δ / η) * (δ' / η) := by
  have η0 : 0 < η := by linarith [(h.contr true).lt]
  have key {g g' : Bool → Gauss ι} {δ δ'} (h : Close η U0 U W δ g) (h' : Close η U0 U W δ' g') (l : δ ≤ η) (l' : δ' ≤ η) hF :=
    Family.hs_le (ν := (point.diff ((one_le_div h'.pos.2).2 l')).diff ((one_le_div h.pos.2).2 l)) (x0 := (false, false, ())) (F := F)
      (h.family (·.1) rfl (by simp [ANorm.diff, point])) (h'.family (·.2.1) rfl (by simp [ANorm.diff, point])) hη hY hF k
  --> key : ∀ {g g' : Bool → Gauss ι} {δ δ' : ℝ} (h : Close η U0 U W δ g) (h' : Close η U0 U W δ' g') (l : δ ≤ η) (l' : δ' ≤ η), Real.exp (loops ((g (false, false, ()).1).S * (g' (false, false, ()).2.1).S)) ≤ F → (((point.diff ⋯).diff ⋯).N fun x => hs k (g x.1) (g' x.2.1)) ≤ F * 4 * crude Y k ^ 2
  have const {g : Bool → Gauss ι} {δ} (h : Close η U0 U W δ g) (a) : Close η U0 U W η fun _ => g a :=
    ⟨fun _ => h.contr a, fun _ => h.u a, fun _ => h.w a, rfl, ⟨h.pos.1, η0⟩, by simp [gdist, η0.le]⟩
  --> const : ∀ {g : Bool → Gauss ι} {δ : ℝ}, Close η U0 U W δ g → ∀ (a : Bool), Close η U0 U W η fun x => g a
  have M0 : 0 ≤ F * 4 * crude Y k ^ 2 := by grw [← hF true true]; /-> ⊢ 0 ≤ Real.exp (loops ((g true).S * (g' true).S)) * 4 * crude Y k ^ 2 -/ positivity
  generalize F * 4 * crude Y k ^ 2 = M at *
  --> M : ℝ
  --> key : ∀ {g g' : Bool → Gauss ι} {δ δ' : ℝ} (h : Close η U0 U W δ g) (h' : Close η U0 U W δ' g') (l : δ ≤ η) (l' : δ' ≤ η), … → … ≤ M
  --> M0 : 0 ≤ M  ⊢ (mixed fun a b => hs k (g a) (g' b)) ≤ 4 * M * (δ / η) * (δ' / η)
  have d0 := h.pos.2; have d0' := h'.pos.2
  --> d0 : 0 < δ;  d0' : 0 < δ'
  have fin {a b c d x y : ℝ} (h : |a| + y * |b| + x * (|c| + y * |d|) ≤ M) (hx : 0 ≤ x) (hy : 0 ≤ y) :
      |a| ≤ M ∧ |y * b| ≤ M ∧ |x * c| ≤ M ∧ |x * (y * d)| ≤ M := by
    rw [← abs_of_nonneg hx, ← abs_of_nonneg hy] at h
    --> h : |a| + |y| * |b| + |x| * (|c| + |y| * |d|) ≤ M
    simp only [mul_add, ← abs_mul] at h
    --> h : |a| + |y * b| + (|x * c| + |x * (y * d)|) ≤ M
    clear * - h; grind
  replace key {g g' δ δ'} h h' l l' hF := fin (@key g g' δ δ' h h' l l' hF) (div_pos η0 h.pos.2).le (div_pos η0 h'.pos.2).le
  simp only [abs_le] at key
  suffices max (η / δ) 1 * (max (η / δ') 1 * mixed fun a b => hs k (g a) (g' b)) ≤ 4 * M by
    --> this : max (η / δ) 1 * (max (η / δ') 1 * mixed fun a b => hs k (g a) (g' b)) ≤ 4 * M
    rw [← le_div_iff₀' (by positivity), ← le_div_iff₀' (by positivity)] at this
    --> this : (mixed fun a b => hs k (g a) (g' b)) ≤ 4 * M / max (η / δ) 1 / max (η / δ') 1
    grw [this, ← le_max_left, ← le_max_left]; field_simp; /-> ⊢ M ≤ M -/ rfl
  simp only [max_def', one_le_div d0, one_le_div d0', mixed]
  --> ⊢ (if δ ≤ η then η / δ else 1) * ((if δ' ≤ η then η / δ' else 1) * (hs k (g true) (g' true) - hs k (g false) (g' true) - (hs k (g true) (g' false) - hs k (g false) (g' false)))) ≤ 4 * M
  split_ifs with l l' l'
  --> l : δ ≤ η;  l' : δ' ≤ η  ⊢ η / δ * (η / δ' * …) ≤ 4 * M
  · linarith [(key h h' l l' (hF _ _)).2.2.2.2]
  --> l : δ ≤ η;  l' : ¬δ' ≤ η  ⊢ η / δ * (1 * …) ≤ 4 * M
  · have e (b) := (key h (const h' b) l le_rfl (hF _ _)).2.2.1
    --> e : ∀ (b : Bool), -M ≤ η / δ * (hs k (g true) (g' b) - hs k (g false) (g' b)) ∧ η / δ * (hs k (g true) (g' b) - hs k (g false) (g' b)) ≤ M
    linarith [(e true).2, (e false).1]
  --> l : ¬δ ≤ η;  l' : δ' ≤ η  ⊢ 1 * (η / δ' * …) ≤ 4 * M
  · have e (b) := (key (const h b) h' le_rfl l' (hF _ _)).2.1
    --> e : ∀ (b : Bool), -M ≤ η / δ' * (hs k (g b) (g' true) - hs k (g b) (g' false)) ∧ η / δ' * (hs k (g b) (g' true) - hs k (g b) (g' false)) ≤ M
    linarith [(e true).2, (e false).1]
  --> l : ¬δ ≤ η;  l' : ¬δ' ≤ η  ⊢ 1 * (1 * …) ≤ 4 * M
  · have e (a b) := (key (const h a) (const h' b) le_rfl le_rfl (hF _ _)).1
    --> e : ∀ (a b : Bool), -M ≤ hs k (g a) (g' b) ∧ hs k (g a) (g' b) ≤ M
    linarith [(e true true).2, (e false false).2, (e true false).1, (e false true).1]

theorem Contr.exists_link (h : Contr t S) (h' : Contr t S') (b : ι → ℝ) :
    ∃ y, S *ᵥ (S' *ᵥ y) + b = y ∧ ∀ a, link (S * S') a b = a ⬝ᵥ y := by
  obtain ⟨y, hy⟩ : Summable fun n : ℕ => (S * S') ^ n *ᵥ b := Pi.summable.2 fun i => by simpa using h.summable h' (Pi.single i 1) b
  refine ⟨y, eq_sub_iff_add_eq.1 ?_, fun a => (hasSum_sum fun i _ => (Pi.hasSum.1 hy i).mul_left _).tsum_eq⟩
  --> ⊢ S *ᵥ S' *ᵥ y = y - b
  have := hy.mapL (S * S').mulVecLin.toContinuousLinearMap
  --> this : HasSum (fun b_1 => (LinearMap.toContinuousLinearMap (S * S').mulVecLin) ((S * S') ^ b_1 *ᵥ b)) ((LinearMap.toContinuousLinearMap (S * S').mulVecLin) y)
  simp only [LinearMap.coe_toContinuousLinearMap', mulVecLin_apply, mulVec_mulVec, ← pow_succ'] at this ⊢
  --> this : HasSum (fun b_1 => (S * S') ^ (b_1 + 1) *ᵥ b) ((S * S') *ᵥ y)  ⊢ (S * S') *ᵥ y = y - b
  simpa using this.unique ((hasSum_nat_add_iff' 1).2 hy)

variable {g g' : Gauss ι} {Y' : ℝ}

theorem Passive.contract (h : Passive Y g) (hS : g.S.IsSymm) {a b : ι → ℝ} (α : ℝ) (e : g.S *ᵥ a + α • g.u = b) :
    b ⬝ᵥ b + (g.u ⬝ᵥ a + α * g.W) ^ 2 / Y ≤ a ⬝ᵥ a + α ^ 2 * Y := by
  obtain ⟨β, hβ⟩ : Y ∣ g.u ⬝ᵥ a + α * g.W := h.1.ne'.isUnit.dvd
  have h1 := le_of_abs_le (h.2 (a + b) (α + β))
  --> h1 : (a + b) ⬝ᵥ g.S *ᵥ (a + b) + 2 * (α + β) * g.u ⬝ᵥ (a + b) + (α + β) ^ 2 * g.W ≤ (a + b) ⬝ᵥ (a + b) + (α + β) ^ 2 * Y
  have h2 := neg_le_of_abs_le (h.2 (a - b) (α - β))
  --> h2 : -((a - b) ⬝ᵥ (a - b) + (α - β) ^ 2 * Y) ≤ (a - b) ⬝ᵥ g.S *ᵥ (a - b) + 2 * (α - β) * g.u ⬝ᵥ (a - b) + (α - β) ^ 2 * g.W
  have h3 : a ⬝ᵥ (g.S *ᵥ b) = b ⬝ᵥ (g.S *ᵥ a) := by rw [dotProduct_mulVec, ← mulVec_transpose, hS.eq, dotProduct_comm]
  have h4 := congr(b ⬝ᵥ $e)
  --> h4 : b ⬝ᵥ (g.S *ᵥ a + α • g.u) = b ⬝ᵥ b
  simp [mulVec_add, mulVec_sub, dotProduct_comm b g.u] at h1 h2 h4
  --> h1 : a ⬝ᵥ g.S *ᵥ a + b ⬝ᵥ g.S *ᵥ a + (a ⬝ᵥ g.S *ᵥ b + b ⬝ᵥ g.S *ᵥ b) + 2 * (α + β) * (g.u ⬝ᵥ a + g.u ⬝ᵥ b) + (α + β) ^ 2 * g.W ≤ a ⬝ᵥ a + b ⬝ᵥ a + (a ⬝ᵥ b + b ⬝ᵥ b) + (α + β) ^ 2 * Y
  --> h2 : a ⬝ᵥ b ≤ (α - β) ^ 2 * Y + (a ⬝ᵥ g.S *ᵥ a - b ⬝ᵥ g.S *ᵥ a - (a ⬝ᵥ g.S *ᵥ b - b ⬝ᵥ g.S *ᵥ b) + 2 * (α - β) * (g.u ⬝ᵥ a - g.u ⬝ᵥ b) + (α - β) ^ 2 * g.W) + (a ⬝ᵥ a - b ⬝ᵥ a) + b ⬝ᵥ b
  --> h4 : b ⬝ᵥ g.S *ᵥ a + α * g.u ⬝ᵥ b = b ⬝ᵥ b
  rw [hβ, show (Y * β) ^ 2 / Y = Y * β ^ 2 by field_simp]
  --> ⊢ b ⬝ᵥ b + Y * β ^ 2 ≤ a ⬝ᵥ a + α ^ 2 * Y
  linarith [congr(β * $hβ)]

theorem Passive.wick_le (h : Passive Y g) (h' : Passive Y' g') (hS : Contr t g.S) (hS' : Contr t g'.S) (k) :
    Jet.c k (wick g g') ≤ crude Y k * crude Y' k := by
  obtain ⟨y, ey, ly⟩ := hS.exists_link hS' g.u
  --> y : ι → ℝ;  ey : g.S *ᵥ g'.S *ᵥ y + g.u = y;  ly : ∀ (a : ι → ℝ), link (g.S * g'.S) a g.u = a ⬝ᵥ y
  obtain ⟨z, ez, lz⟩ := hS.exists_link hS' (g.S *ᵥ g'.u)
  --> z : ι → ℝ;  ez : g.S *ᵥ g'.S *ᵥ z + g.S *ᵥ g'.u = z
  --> lz : ∀ (a : ι → ℝ), link (g.S * g'.S) a (g.S *ᵥ g'.u) = a ⬝ᵥ z
  have sw {S : Matrix ι ι ℝ} (hS : Contr t S) (a b) : (S *ᵥ a) ⬝ᵥ b = a ⬝ᵥ (S *ᵥ b) := by
    rw [dotProduct_mulVec, ← mulVec_transpose, hS.symm.eq]
  rw [← mulVec_add] at ez
  --> ez : g.S *ᵥ (g'.S *ᵥ z + g'.u) = z
  have e : g.u ⬝ᵥ (g'.S *ᵥ z + g'.u) = g'.u ⬝ᵥ y := by
    have := congr($ey ⬝ᵥ (g'.S *ᵥ z + g'.u))
    --> this : (g.S *ᵥ g'.S *ᵥ y + g.u) ⬝ᵥ (g'.S *ᵥ z + g'.u) = y ⬝ᵥ (g'.S *ᵥ z + g'.u)
    rw [add_dotProduct, sw hS, ez, sw hS', dotProduct_add y, dotProduct_comm y g'.u] at this
    --> this : y ⬝ᵥ g'.S *ᵥ z + g.u ⬝ᵥ (g'.S *ᵥ z + g'.u) = y ⬝ᵥ g'.S *ᵥ z + g'.u ⬝ᵥ y
    linarith
  have h1 := h.contract hS.symm (a := g'.S *ᵥ y) (b := y) 1 (by rwa [one_smul])
  --> h1 : y ⬝ᵥ y + (g.u ⬝ᵥ g'.S *ᵥ y + 1 * g.W) ^ 2 / Y ≤ g'.S *ᵥ y ⬝ᵥ g'.S *ᵥ y + 1 ^ 2 * Y
  have h2 := h'.contract hS'.symm (a := y) 0 (by rw [zero_smul, add_zero])
  --> h2 : g'.S *ᵥ y ⬝ᵥ g'.S *ᵥ y + (g'.u ⬝ᵥ y + 0 * g'.W) ^ 2 / Y' ≤ y ⬝ᵥ y + 0 ^ 2 * Y'
  have h3 := h.contract hS.symm (a := g'.S *ᵥ z + g'.u) (b := z) 0 (by rwa [zero_smul, add_zero])
  --> h3 : z ⬝ᵥ z + (g.u ⬝ᵥ (g'.S *ᵥ z + g'.u) + 0 * g.W) ^ 2 / Y ≤ (g'.S *ᵥ z + g'.u) ⬝ᵥ (g'.S *ᵥ z + g'.u) + 0 ^ 2 * Y
  have h4 := h'.contract hS'.symm (a := z) 1 (by rw [one_smul])
  --> h4 : (g'.S *ᵥ z + g'.u) ⬝ᵥ (g'.S *ᵥ z + g'.u) + (g'.u ⬝ᵥ z + 1 * g'.W) ^ 2 / Y' ≤ z ⬝ᵥ z + 1 ^ 2 * Y'
  simp only [wick, ly, lz, sw hS', crude, add_comm g.W, add_comm g'.W]
  --> ⊢ (Jet.c k) { c0 := 1, c1 := g'.u ⬝ᵥ y, c2 := g'.u ⬝ᵥ y, c3 := (g.u ⬝ᵥ g'.S *ᵥ y + g.W) * (g'.u ⬝ᵥ z + g'.W) + (g'.u ⬝ᵥ y) ^ 2 } ≤ (Jet.c k) { c0 := 1, c1 := √Y, c2 := √Y, c3 := Y } * (Jet.c k) { c0 := 1, c1 := √Y', c2 := √Y', c3 := Y' }
  simp only [e, zero_mul, add_zero, one_mul] at h1 h2 h3 h4
  --> h1 : y ⬝ᵥ y + (g.u ⬝ᵥ g'.S *ᵥ y + g.W) ^ 2 / Y ≤ g'.S *ᵥ y ⬝ᵥ g'.S *ᵥ y + 1 ^ 2 * Y
  --> h2 : g'.S *ᵥ y ⬝ᵥ g'.S *ᵥ y + (g'.u ⬝ᵥ y) ^ 2 / Y' ≤ y ⬝ᵥ y + 0 ^ 2 * Y'
  --> h3 : z ⬝ᵥ z + (g'.u ⬝ᵥ y) ^ 2 / Y ≤ (g'.S *ᵥ z + g'.u) ⬝ᵥ (g'.S *ᵥ z + g'.u) + 0 ^ 2 * Y
  --> h4 : (g'.S *ᵥ z + g'.u) ⬝ᵥ (g'.S *ᵥ z + g'.u) + (g'.u ⬝ᵥ z + g'.W) ^ 2 / Y' ≤ z ⬝ᵥ z + 1 ^ 2 * Y'
  generalize g'.u ⬝ᵥ y = q, g.u ⬝ᵥ (g'.S *ᵥ y) + g.W = p, g'.u ⬝ᵥ z + g'.W = p' at *
  --> q p p' : ℝ;  e : g.u ⬝ᵥ (g'.S *ᵥ z + g'.u) = q
  --> h1 : y ⬝ᵥ y + p ^ 2 / Y ≤ g'.S *ᵥ y ⬝ᵥ g'.S *ᵥ y + 1 ^ 2 * Y
  --> h2 : g'.S *ᵥ y ⬝ᵥ g'.S *ᵥ y + q ^ 2 / Y' ≤ y ⬝ᵥ y + 0 ^ 2 * Y'
  --> h3 : z ⬝ᵥ z + q ^ 2 / Y ≤ (g'.S *ᵥ z + g'.u) ⬝ᵥ (g'.S *ᵥ z + g'.u) + 0 ^ 2 * Y
  --> h4 : (g'.S *ᵥ z + g'.u) ⬝ᵥ (g'.S *ᵥ z + g'.u) + p' ^ 2 / Y' ≤ z ⬝ᵥ z + 1 ^ 2 * Y'
  --> ⊢ (Jet.c k) { c0 := 1, c1 := q, c2 := q, c3 := p * p' + q ^ 2 } ≤ …
  have Y0 := h.1; have Y0' := h'.1
  --> Y0 : 0 < Y;  Y0' : 0 < Y'
  have k1 : p ^ 2 / Y + q ^ 2 / Y' ≤ Y := by linarith
  have k2 : p' ^ 2 / Y' + q ^ 2 / Y ≤ Y' := by linarith
  clear * - Y0 Y0' k1 k2
  field_simp at k1 k2
  --> k1 : p ^ 2 * Y' + Y * q ^ 2 ≤ Y ^ 2 * Y';  k2 : Y * p' ^ 2 + q ^ 2 * Y' ≤ Y * Y' ^ 2
  have : q ≤ √Y * √Y' := by
    rw [← Real.sqrt_mul Y0.le]
    --> ⊢ q ≤ √(Y * Y')
    exact Real.le_sqrt_of_sq_le (le_of_mul_le_mul_left (by nlinarith [sq_nonneg p]) Y0)
  fin_cases k <;> simp [this]
  --> ⊢ p * p' + q ^ 2 ≤ Y * Y'
  refine le_of_mul_le_mul_left ?_ (mul_pos Y0 Y0')
  --> ⊢ Y * Y' * (p * p' + q ^ 2) ≤ Y * Y' * (Y * Y')
  linear_combination (Y' * k1 + Y * k2 + sq_nonneg (p * Y' - p' * Y)) / 2

end
end Ap
end

section -- Ap.Window
/-! An approximate Green's function in a window, and its residual, enclose a row of `smat`. -/
namespace Ap
noncomputable section
open Trap Finset Matrix Numerics

theorem cast_dist (a b : ℕ) : (ap_dist a b : ℝ) = |(a - b : ℝ)| := by
  have : (ap_dist a b : ℤ) = |(a - b : ℤ)| := by grind [ap_dist]
  simpa using congrArg (Int.cast (R := ℝ)) this

theorem sum_shrink {A B a b : ℕ} (ha : a ≤ A) (hb : b ≤ B) (g : ℕ → ℕ → ℝ) :
    ∑ y ∈ range a, ∑ x ∈ range b, g y x = ∑ y ∈ range A, ∑ x : Fin B, if y < a ∧ x < b then g y x else 0 := by
  have e (y) := sum_range (n := B) fun x => if y < a ∧ x < b then g y x else 0
  --> e : ∀ (y : ℕ), (∑ i ∈ range B, if y < a ∧ i < b then g y i else 0) = ∑ i, if y < a ∧ ↑i < b then g y ↑i else 0
  simp only [← e]
  --> ⊢ ∑ y ∈ range a, ∑ x ∈ range b, g y x = ∑ x ∈ range A, ∑ i ∈ range B, if x < a ∧ i < b then g x i else 0
  rw [← sum_product', ← sum_product', ← sum_filter]
  --> ⊢ ∑ x ∈ range a ×ˢ range b, g x.1 x.2 = ∑ a ∈ range A ×ˢ range B with a.1 < a ∧ a.2 < b, g a.1 a.2
  congr 1; /-> ⊢ range a ×ˢ range b = {a_1 ∈ range A ×ˢ range B | a_1.1 < a ∧ a_1.2 < b} -/ grind

theorem sum_ports {L a b : ℕ} (ha : a ≤ 2) (hb : b ≤ L) (g : ℕ → ℕ → ℝ) :
    ∑ y ∈ range a, ∑ x ∈ range b, g y x = ∑ k : Port L, if k.1.toNat < a ∧ k.2 < b then g k.1.toNat k.2 else 0 := by
  simp [sum_shrink ha hb, sum_range_succ _ 1, Fintype.sum_prod_type, add_comm]

variable [NeZero ap_L] {j j' d J m : ℕ} {ω : Cfg ap_L j} {ω' : Cfg ap_L j'} {w v w' v' : ℕ → ℕ → ℕ}

def cen (m : ℕ) : Port ap_L := (false, Fin.ofNat _ (m + 1))

structure Shows (ω : Cfg ap_L j) (d J m : ℕ) (w v : ℕ → ℕ → ℕ) : Prop where
  size : 2 ≤ d ∧ d ≤ j ∧ J = min j (d + 1) ∧ 2 * m + 3 ≤ ap_L
  eq (y : ℕ) (x : Fin ap_L) : y < d ∧ 0 < x.1 ∧ x ≤ 2 * m + 1 → (opn ω (y, x) ↔ w y x ≠ 0)
  out (y x) : ¬(y < d ∧ 0 < x ∧ x ≤ 2 * m + 1) → w y x = 4 ∧ v y x = 0
  trap (y x) : w y x = 0 → v y x = 0

section
variable (J m w v)
def res (y x : ℕ) := if w y x = 0 then 0 else ap_dist ((if y = 0 ∧ x = m + 1 then 25000000 else 0) +
  50 * (v (y + 1) x + v y (x + 1) + v y (x - 1)) + (if y = 0 then 11 else 50) * v (y - 1) x) ((if y + 1 = J then 189 else 200) * v y x)
def resCol (x : ℕ) := ∑ y ∈ range J, res J m w v y x
def resSum := ∑ x ∈ range (2 * m + 3), resCol J m w v x
def guess (s x : ℕ) : ℝ := 9516 * v (s * (J - 1)) x - if s = 0 ∧ x = m + 1 then 1100000000 else 0
def upper (s x : ℕ) : ℝ := if w (s * (J - 1)) x = 0 then 0 else ∑ z ∈ range (2 * m + 3), (resCol J m w v z * ap_gz x z : ℝ)
end

variable (F : Win.Facts) (h : Shows ω d J m w v) (h' : Shows ω' d J m w' v')
include h

theorem Shows.zero {y : ℕ} {x} (ho : ¬opn ω (y, x)) : v y x = 0 := by grind [h.eq y x, h.out y x, h.trap y x]

theorem Shows.port_eq (k : Port ap_L) : v (port j k).1.toNat k.2 = v (k.1.toNat * (J - 1)) k.2 := by
  obtain ⟨_ | _, x⟩ := k <;> simp [port]
  --> x : Fin ap_L  ⊢ v (j - 1) ↑x = v (J - 1) ↑x
  have := h.size; have := h.out (j - 1) x; have := h.out (J - 1) x
  --> this✝¹ : 2 ≤ d ∧ d ≤ j ∧ J = min j (d + 1) ∧ 2 * m + 3 ≤ ap_L
  --> this✝ : ¬(j - 1 < d ∧ 0 < ↑x ∧ ↑x ≤ 2 * m + 1) → w (j - 1) ↑x = 4 ∧ v (j - 1) ↑x = 0
  --> this : ¬(J - 1 < d ∧ 0 < ↑x ∧ ↑x ≤ 2 * m + 1) → w (J - 1) ↑x = 4 ∧ v (J - 1) ↑x = 0
  by_cases e : J = j; rw [e]; /-> e : ¬J = j -/ omega

theorem Shows.err (k) : |5e9 * smat ω (cen m) k - guess J m v k.1.toNat k.2| ≤
    ∑ y ∈ range j, ∑ x : Fin ap_L, res J m w v y x * (190.32 * green ω k (y, x)) := by
  obtain ⟨s1, s2, s3, s4⟩ := h.size
  --> s1 : 2 ≤ d;  s2 : d ≤ j;  s3 : J = min j (d + 1);  s4 : 2 * m + 3 ≤ ap_L
  have hj : 0 < j := by omega
  let V (z : Pt ap_L) : ℝ := if 0 ≤ z.1 then v z.1.toNat z.2 else 0
  have hV : Solves ω (lap j V) V := fun z => by
    --> z : Pt ap_L  ⊢ if opn ω z = true then lap j V z = lap j V z else V z = 0
    simp [V]; /-> ⊢ opn ω z = false → 0 ≤ z.1 → v z.1.toNat ↑z.2 = 0 -/ exact fun h1 h2 => h.zero (by simpa [h2])
  have e := ((((solves_green ω (cen m)).mul 5e5).sub hV).mul 9516).at_port hj k
  --> e : 9516 * (5e5 * green ω (cen m) (port j k) - V (port j k)) = tot j fun z => green ω k z * (9516 * (5e5 * inj j (Pi.single (cen m) 1) z - lap j V z))
  have em : (m + 1) % ap_L = m + 1 := Nat.mod_eq_of_lt (by omega)
  refine le_trans (le_of_eq <| congrArg _ <| .trans ?_ e) <| (abs_sum_le_sum_abs ..).trans <| sum_le_sum fun y hy =>
    (abs_sum_le_sum_abs ..).trans <| sum_le_sum fun x _ => ?_
  --> ⊢ 5e9 * smat ω (cen m) k - guess J m v k.1.toNat ↑k.2 = 9516 * (5e5 * green ω (cen m) (port j k) - V (port j k))
  · have : cen m = k ↔ k.1.toNat = 0 ∧ k.2 = m + 1 := by rw [eq_comm]; /-> ⊢ k = cen m ↔ k.1.toNat = 0 ∧ ↑k.2 = m + 1 -/ simp [cen, Prod.ext_iff, Fin.ext_iff, em]
    simp only [smat, of_apply, this, guess, V, (port_mem hj k).1, if_true, ← h.port_eq, r0, show (port j k).2 = k.2 from rfl]
    --> ⊢ 5e9 * ((1 - 0.22 ^ 2) * green ω (cen m) (port j k) - if k.1.toNat = 0 ∧ ↑k.2 = m + 1 then 0.22 else 0) - (9516 * ↑(v (port j k).1.toNat ↑k.2) - if k.1.toNat = 0 ∧ ↑k.2 = m + 1 then 1100000000 else 0) = 9516 * (5e5 * green ω (cen m) (port j k) - ↑(v (port j k).1.toNat ↑k.2))
    split <;> ring
  --> y : ℕ;  hy : y ∈ range j;  x : Fin ap_L;  x✝ : x ∈ univ
  --> ⊢ |(fun z => green ω k z * (9516 * (5e5 * inj j (Pi.single (cen m) 1) z - lap j V z))) (↑y, x)| ≤ …
  by_cases ho : opn ω (y, x); swap
  --> ho : ¬opn ω (↑y, x) = true
  · simp [(solves_green ω k).zero ho]
  --> ho : opn ω (↑y, x) = true
  have e1 : v y (x + 1).1 = v y (x + 1) := by
    rw [Fin.val_add, Fin.val_one', Nat.add_mod_mod]
    --> ⊢ v y ((↑x + 1) % ap_L) = v y (↑x + 1)
    obtain e | e := (show x + 1 ≤ ap_L from x.2).lt_or_eq
    --> e : ↑x + 1 < ap_L
    · rw [Nat.mod_eq_of_lt e]
    --> e : ↑x + 1 = ap_L
    · simp [e, h.out y 0, h.out y ap_L (by omega)]
  have e2 : v y (x - 1).1 = v y (x - 1) := by
    by_cases e : x = 0
    --> e : x = 0
    · simp (disch := omega) [e, Fin.neg_def, Nat.mod_eq_of_lt, h.out]
    --> e : ¬x = 0
    · rw [Fin.val_sub_one_of_ne_zero e]
  have e3 : w y x ≠ 0 := by have := h.eq y x; have := h.out y x; clear e hV; /-> this✝ : y < d ∧ 0 < ↑x ∧ ↑x ≤ 2 * m + 1 → (opn ω (↑y, x) = true ↔ w y ↑x ≠ 0);  this : ¬(y < d ∧ 0 < ↑x ∧ ↑x ≤ 2 * m + 1) → w y ↑x = 4 ∧ v y ↑x = 0 -/ grind
  have e4 : ((y : ℤ) = j - 1 ↔ y + 1 = J) ∨ (v y x : ℝ) = 0 := by have := h.out y x; simp; /-> this : ¬(y < d ∧ 0 < ↑x ∧ ↑x ≤ 2 * m + 1) → w y ↑x = 4 ∧ v y ↑x = 0  ⊢ (↑y = ↑j - 1 ↔ y + 1 = J) ∨ v y ↑x = 0 -/ omega
  rw [abs_mul, abs_of_nonneg (green_nonneg ..), mul_comm, ← mul_assoc, res, if_neg e3, cast_dist, ← abs_of_pos (a := 190.32) (by norm_num), ← abs_mul]
  --> ⊢ |9516 * (5e5 * inj j (Pi.single (cen m) 1) (↑y, x) - lap j V (↑y, x))| * green ω k (↑y, x) ≤ |(↑((if y = 0 ∧ ↑x = m + 1 then 25000000 else 0) + 50 * (v (y + 1) ↑x + v y (↑x + 1) + v y (↑x - 1)) + (if y = 0 then 11 else 50) * v (y - 1) ↑x) - ↑((if y + 1 = J then 189 else 200) * v y ↑x)) * 190.32| * green ω k (↑y, x)
  apply le_of_eq; congr 2
  --> ⊢ 9516 * (5e5 * inj j (Pi.single (cen m) 1) (↑y, x) - lap j V (↑y, x)) = (↑((if y = 0 ∧ ↑x = m + 1 then 25000000 else 0) + 50 * (v (y + 1) ↑x + v y (↑x + 1) + v y (↑x - 1)) + (if y = 0 then 11 else 50) * v (y - 1) ↑x) - ↑((if y + 1 = J then 189 else 200) * v y ↑x)) * 190.32
  simp [lap, nb, V, e1, e2, inj, cen, Pi.single_apply, Fin.ext_iff, em, r0, show 0 ≤ (y + 1 : ℤ) by omega, Nat.one_le_iff_ne_zero]
  clear * - e4; split_ifs <;> grind

theorem Shows.sum_le {g : Pt ap_L → ℝ} (b : ℕ → ℝ) (hb : ∀ z, g z ≤ b z.2) :
    ∑ y ∈ range j, ∑ x : Fin ap_L, res J m w v y x * g (y, x) ≤ ∑ x ∈ range (2 * m + 3), resCol J m w v x * b x := by
  obtain ⟨s1, s2, s3, s4⟩ := h.size
  --> s1 : 2 ≤ d;  s2 : d ≤ j;  s3 : J = min j (d + 1);  s4 : 2 * m + 3 ≤ ap_L
  simp only [resCol, Nat.cast_sum, sum_mul]
  --> ⊢ … ≤ ∑ x ∈ range (2 * m + 3), ∑ i ∈ range J, ↑(res J m w v i x) * b x
  rw [sum_comm (t := range J), sum_shrink (show J ≤ j by omega) s4]
  --> ⊢ … ≤ ∑ y ∈ range j, ∑ x, if y < J ∧ ↑x < 2 * m + 3 then ↑(res J m w v y ↑x) * b ↑x else 0
  gcongr with y hy x
  --> y : ℕ;  hy : y ∈ range j;  x : Fin ap_L;  a✝ : x ∈ univ
  --> ⊢ ↑(res J m w v y ↑x) * g (↑y, x) ≤ if y < J ∧ ↑x < 2 * m + 3 then ↑(res J m w v y ↑x) * b ↑x else 0
  split
  --> h✝ : y < J ∧ ↑x < 2 * m + 3  ⊢ ↑(res J m w v y ↑x) * g (↑y, x) ≤ ↑(res J m w v y ↑x) * b ↑x
  · grw [hb]
  --> h✝ : ¬(y < J ∧ ↑x < 2 * m + 3)  ⊢ ↑(res J m w v y ↑x) * g (↑y, x) ≤ 0
  · rw [mem_range] at hy
    --> hy : y < j
    have : res J m w v y x = 0 := by simp (disch := omega) [res, h.out, if_neg, ap_dist]
    simp [this]

theorem Shows.err_sum : ∑ k, |5e9 * smat ω (cen m) k - guess J m v k.1.toNat k.2| ≤ 244 * resSum J m w v := by
  grw [sum_le_sum fun k _ => h.err k, mul_comm, resSum, Nat.cast_sum, sum_mul, ← h.sum_le (fun _ => 244) fun z => green_sum_le ω z, sum_comm]
  --> ⊢ ∑ y ∈ range j, ∑ x, ∑ x_1, ↑(res J m w v y ↑x_1) * (190.32 * green ω x (↑y, x_1)) ≤ ∑ y ∈ range j, ∑ x, ↑(res J m w v y ↑x) * ∑ k, 190.32 * green ω k (↑y, x)
  gcongr; rw [sum_comm]; /-> y : ℕ;  a✝ : y ∈ range j  ⊢ ∑ y_1, ∑ x, ↑(res J m w v y ↑y_1) * (190.32 * green ω x (↑y, y_1)) ≤ … -/ simp [mul_sum]

theorem Shows.far {s x} (hs : s ≤ 1) (hx : ¬(s < d + 2 - J ∧ x < 2 * m + 3)) : guess J m v s x = 0 := by
  have := h.size
  --> this : 2 ≤ d ∧ d ≤ j ∧ J = min j (d + 1) ∧ 2 * m + 3 ≤ ap_L
  rw [guess, (h.out _ _ (by interval_cases s <;> omega)).2, if_neg (by omega)]; /-> ⊢ 9516 * ↑0 - 0 = 0 -/ simp

theorem Shows.l1_le : 5e9 * l1 (smat ω (cen m)) ≤ ∑ s ∈ range 2, ∑ x ∈ range (2 * m + 3), |guess J m v s x| + 244 * resSum J m w v := by
  grw [← h.err_sum, sum_ports le_rfl h.size.2.2.2, ← sum_add_distrib, l1, mul_sum]
  --> ⊢ ∑ i, 5e9 * |smat ω (cen m) i| ≤ ∑ x, ((if x.1.toNat < 2 ∧ ↑x.2 < 2 * m + 3 then |guess J m v x.1.toNat ↑x.2| else 0) + |5e9 * smat ω (cen m) x - guess J m v x.1.toNat ↑x.2|)
  gcongr with k
  --> k : Port ap_L;  a✝ : k ∈ univ
  --> ⊢ 5e9 * |smat ω (cen m) k| ≤ (if k.1.toNat < 2 ∧ ↑k.2 < 2 * m + 3 then |guess J m v k.1.toNat ↑k.2| else 0) + |5e9 * smat ω (cen m) k - guess J m v k.1.toNat ↑k.2|
  grind [h.far (x := k.2) k.1.toNat_le, k.1.toNat_le]

include F

theorem Shows.err_le (k) : |5e9 * smat ω (cen m) k - guess J m v k.1.toNat k.2| ≤
    ∑ z ∈ range (2 * m + 3), (resCol J m w v z * ap_gz k.2 z : ℝ) :=
  (h.err k).trans (h.sum_le (g := (190.32 * green ω k ·)) (ap_gz k.2 ·) (green_le_gc F (h.size.1.trans h.size.2.1) ω k))

theorem Shows.le_upper (k) : |5e9 * smat ω (cen m) k - guess J m v k.1.toNat k.2| ≤ upper J m w v k.1.toNat k.2 := by
  unfold upper; split; swap; /-> h✝ : ¬w (k.1.toNat * (J - 1)) ↑k.2 = 0  ⊢ … ≤ ∑ z ∈ range (2 * m + 3), ↑(resCol J m w v z) * ↑(ap_gz (↑k.2) z) -/ exact h.err_le F k
  --> h✝ : w (k.1.toNat * (J - 1)) ↑k.2 = 0  ⊢ |5e9 * smat ω (cen m) k - guess J m v k.1.toNat ↑k.2| ≤ 0
  rename_i e
  --> e : w (k.1.toNat * (J - 1)) ↑k.2 = 0
  have s := h.size
  --> s : 2 ≤ d ∧ d ≤ j ∧ J = min j (d + 1) ∧ 2 * m + 3 ≤ ap_L
  have : ¬opn ω (port j k) := by
    have := h.out (k.1.toNat * (J - 1)) k.2; have := h.eq (k.1.toNat * (J - 1)) k.2
    --> this✝ : ¬(k.1.toNat * (J - 1) < d ∧ 0 < ↑k.2 ∧ ↑k.2 ≤ 2 * m + 1) → w (k.1.toNat * (J - 1)) ↑k.2 = 4 ∧ v (k.1.toNat * (J - 1)) ↑k.2 = 0
    --> this : k.1.toNat * (J - 1) < d ∧ 0 < ↑k.2 ∧ ↑k.2 ≤ 2 * m + 1 → (opn ω (↑(k.1.toNat * (J - 1)), k.2) = true ↔ w (k.1.toNat * (J - 1)) ↑k.2 ≠ 0)
    obtain ⟨_ | _, x⟩ := k <;> simp [port] at * <;> grind
  rw [(smat_symm (by omega) ω).apply, smat_trap this]
  --> ⊢ |(5e9 * if k = cen m then -r0 else 0) - guess J m v k.1.toNat ↑k.2| ≤ 0
  simp [guess, h.trap _ _ e, cen, Prod.ext_iff, Fin.ext_iff, Nat.mod_eq_of_lt (show m + 1 < ap_L by omega), r0]
  --> ⊢ ((if k.1 = false ∧ ↑k.2 = m + 1 then -(5e9 * 0.22) else 0) + if k.1 = false ∧ ↑k.2 = m + 1 then 1100000000 else 0) = 0
  split <;> norm_num

include h'

theorem Shows.dot_le : 5e9 ^ 2 * (smat ω (cen m) ⬝ᵥ smat ω' (cen m)) ≤
    ∑ s ∈ range (d + 2 - J), ∑ x ∈ range (2 * m + 3), (|guess J m v s x| * (|guess J m v' s x| + upper J m w' v' s x) + upper J m w v s x * |guess J m v' s x|) +
    244 * resSum J m w v * (79 * resSum J m w' v') + 2 * min 0 (guess J m v 0 (m + 1) * guess J m v' 0 (m + 1)) := by
  have s := h.size
  --> s : 2 ≤ d ∧ d ≤ j ∧ J = min j (d + 1) ∧ 2 * m + 3 ≤ ap_L
  have e := Fintype.sum_ite_eq' (cen m) fun k => 2 * min 0 (guess J m v k.1.toNat k.2 * guess J m v' k.1.toNat k.2)
  --> e : (∑ j, if j = cen m then 2 * min 0 (guess J m v j.1.toNat ↑j.2 * guess J m v' j.1.toNat ↑j.2) else 0) = 2 * min 0 (guess J m v (cen m).1.toNat ↑(cen m).2 * guess J m v' (cen m).1.toNat ↑(cen m).2)
  rw [show (cen m).2.1 = m + 1 from Nat.mod_eq_of_lt (by omega), show (cen m).1.toNat = 0 from rfl] at e
  --> e : … = 2 * min 0 (guess J m v 0 (m + 1) * guess J m v' 0 (m + 1))
  grw [← h.err_sum, sum_ports (by omega) s.2.2.2, sum_mul, ← e, ← sum_add_distrib, ← sum_add_distrib, dotProduct, mul_sum]
  gcongr with k
  --> k : Port ap_L;  a✝ : k ∈ univ  ⊢ (long)
  have h1 : _ ≤ (79 * resSum J m w' v' : ℝ) := (h'.err_le F k).trans (by
    --> ⊢ ∑ z ∈ range (2 * m + 3), ↑(resCol J m w' v' z) * ↑(ap_gz (↑k.2) z) ≤ 79 * ↑(resSum J m w' v')
    norm_cast; rw [mul_comm 79, resSum, sum_mul]; gcongr; rw [ap_gz, ap_gc]; /-> x : ℕ;  a✝ : x ∈ range (2 * m + 3)  ⊢ (if (ap_L - ↑k.2 + x) % ap_L = 0 then 79 else min 33 (3 + 32 / min 6 (min ((ap_L - ↑k.2 + x) % ap_L) (ap_L - (ap_L - ↑k.2 + x) % ap_L)))) ≤ 79 -/ split <;> omega)
  --> h1 : |5e9 * smat ω' (cen m) k - guess J m v' k.1.toNat ↑k.2| ≤ 79 * ↑(resSum J m w' v')  ⊢ (long)
  have h2 := h.le_upper F k; have h5 := h'.le_upper F k
  --> h2 : |5e9 * smat ω (cen m) k - guess J m v k.1.toNat ↑k.2| ≤ upper J m w v k.1.toNat ↑k.2
  --> h5 : |5e9 * smat ω' (cen m) k - guess J m v' k.1.toNat ↑k.2| ≤ upper J m w' v' k.1.toNat ↑k.2
  --> ⊢ (long)
  have h3 := h.far (x := k.2) k.1.toNat_le; have h4 := h'.far (x := k.2) k.1.toNat_le
  --> h3 : ¬(k.1.toNat < d + 2 - J ∧ ↑k.2 < 2 * m + 3) → guess J m v k.1.toNat ↑k.2 = 0
  --> h4 : ¬(k.1.toNat < d + 2 - J ∧ ↑k.2 < 2 * m + 3) → guess J m v' k.1.toNat ↑k.2 = 0  ⊢ (long)
  grw [← h1, sq, mul_mul_mul_comm]
  generalize 5e9 * smat ω _ k = a, 5e9 * smat ω' _ k = b, guess J m v _ k.2 = t, guess J m v' _ k.2 = u at *
  --> a b t u : ℝ;  h1 : |b - u| ≤ 79 * ↑(resSum J m w' v');  h2 : |a - t| ≤ upper J m w v k.1.toNat ↑k.2
  --> h5 : |b - u| ≤ upper J m w' v' k.1.toNat ↑k.2
  --> h3 : ¬(k.1.toNat < d + 2 - J ∧ ↑k.2 < 2 * m + 3) → t = 0
  --> h4 : ¬(k.1.toNat < d + 2 - J ∧ ↑k.2 < 2 * m + 3) → u = 0
  --> ⊢ a * b ≤ (if k.1.toNat < d + 2 - J ∧ ↑k.2 < 2 * m + 3 then |t| * (|u| + upper J m w' v' k.1.toNat ↑k.2) + upper J m w v k.1.toNat ↑k.2 * |u| else 0) + |a - t| * |b - u| + if k = cen m then 2 * min 0 (t * u) else 0
  split
  --> h✝ : k.1.toNat < d + 2 - J ∧ ↑k.2 < 2 * m + 3  ⊢ a * b ≤ … + |a - t| * |b - u| + …
  · have : t * u ≤ |t * u| + if k = cen m then 2 * min 0 (t * u) else 0 := by clear * -; grind
    grw [← h2, ← h5]; simp only [mul_add, ← abs_mul]
    --> ⊢ a * b ≤ |t * u| + |t * (b - u)| + |(a - t) * u| + |(a - t) * (b - u)| + …
    linarith [le_abs_self ((a - t) * u), le_abs_self (t * (b - u)), le_abs_self ((a - t) * (b - u))]
  --> h✝ : ¬(k.1.toNat < d + 2 - J ∧ ↑k.2 < 2 * m + 3)
  --> ⊢ a * b ≤ 0 + |a - t| * |b - u| + if k = cen m then 2 * min 0 (t * u) else 0
  · simp [h3 ‹_›, h4 ‹_›, ← abs_mul, le_abs_self]

end
end Ap
end

section -- Ap.Norms
/-! Bounds on `T^j` and on `T^(j+1) - λ T^j`, given exponential moments of `loops`. -/
namespace Ap
noncomputable section
open Trap Finset Matrix Real

section
variable {ι H : Type} [Fintype ι] [DecidableEq ι] [SeminormedAddCommGroup H] [InnerProductSpace ℝ H] {n : ℕ} {κ M : ℝ}

/-- The norm of `exp Φ` with the exponent dual to `n + 2` is at most `exp κ ^ 2`. -/
def Moment (n : ℕ) (κ : ℝ) (Φ : (ι → Bool) → (ι → Bool) → ℝ) : Prop :=
  (Ex fun a => Ex fun b => exp ((n + 2) / (n + 1) * Φ a b)) ≤ exp ((n + 2) / (n + 1) * (2 * κ))

theorem young (n : ℕ) (x : ℝ) {z : ℝ} (hz : 0 ≤ z) : exp x * z ≤ ((n + 1) * exp ((n + 2) / (n + 1) * x) + z ^ (n + 2)) / (n + 2) := by
  have := young_inequality_of_nonneg hz (exp_nonneg x) (p := (n + 2 : ℕ)) (q := (n + 2) / (n + 1))
    ⟨by push_cast; field_simp; ring, by positivity, by positivity⟩
  --> this : z * rexp x ≤ z ^ ↑(n + 2) / ↑(n + 2) + rexp x ^ ((↑n + 2) / (↑n + 1)) / ((↑n + 2) / (↑n + 1))
  rw [rpow_natCast, ← exp_mul, mul_comm x, mul_comm] at this
  --> this : rexp x * z ≤ z ^ (n + 2) / ↑(n + 2) + rexp ((↑n + 2) / (↑n + 1) * x) / ((↑n + 2) / (↑n + 1))
  refine this.trans_eq ?_; push_cast; field_simp; /-> ⊢ z ^ (n + 2) + (↑n + 1) * rexp ((↑n + 2) * x / (↑n + 1)) = (↑n + 1) * rexp ((↑n + 2) * x / (↑n + 1)) + z ^ (n + 2) -/ ring

theorem Moment.holder {Φ} (h : Moment n κ Φ) {z : (ι → Bool) → ℝ} (hz : ∀ a, 0 ≤ z a) (M0 : 0 < M)
    (hM : Ex (z · ^ (n + 2)) ≤ M ^ (n + 2)) : (Ex fun a => Ex fun b => exp (Φ a b) * (z a * z b)) ≤ (exp κ * M) ^ 2 := by
  have z0 : 0 ≤ Ex (z · ^ (n + 2)) := le_Ex fun _ => pow_nonneg (hz _) _
  have := Ex_mono fun a => Ex_mono fun b => young n (Φ a b - 2 * κ) (div_nonneg (mul_nonneg (hz a) (hz b)) (sq_nonneg M))
  --> this : (Ex fun a => Ex fun b => rexp (Φ a b - 2 * κ) * (z a * z b / M ^ 2)) ≤ Ex fun a => Ex fun b => ((↑n + 1) * rexp ((↑n + 2) / (↑n + 1) * (Φ a b - 2 * κ)) + (z a * z b / M ^ 2) ^ (n + 2)) / (↑n + 2)
  unfold Moment at h
  --> h : (Ex fun a => Ex fun b => rexp ((↑n + 2) / (↑n + 1) * Φ a b)) ≤ rexp ((↑n + 2) / (↑n + 1) * (2 * κ))
  simp only [mul_sub, exp_sub, div_eq_mul_inv, mul_mul_mul_comm (exp _), mul_pow, Ex_mul_const, Ex_const_mul, Ex_add] at this h
  --> this : (Ex fun ω => Ex fun ω_1 => rexp (Φ ω ω_1) * (z ω * z ω_1)) * ((rexp (2 * κ))⁻¹ * (M ^ 2)⁻¹) ≤ ((↑n + 1) * ((Ex fun ω => Ex fun ω_1 => rexp ((↑n + 2) * (↑n + 1)⁻¹ * Φ ω ω_1)) * (rexp ((↑n + 2) * (↑n + 1)⁻¹ * (2 * κ)))⁻¹) + ((Ex fun ω => z ω ^ (n + 2)) * Ex fun ω => z ω ^ (n + 2)) * (M ^ 2)⁻¹ ^ (n + 2)) * (↑n + 2)⁻¹
  --> h : (Ex fun a => Ex fun b => rexp ((↑n + 2) * (↑n + 1)⁻¹ * Φ a b)) ≤ rexp ((↑n + 2) * (↑n + 1)⁻¹ * (2 * κ))
  grw [h, hM, hM] at this
  --> this : … ≤ ((↑n + 1) * (rexp ((↑n + 2) * (↑n + 1)⁻¹ * (2 * κ)) * …) + M ^ (n + 2) * M ^ (n + 2) * (M ^ 2)⁻¹ ^ (n + 2)) * (↑n + 2)⁻¹
  rw [two_mul, exp_add, inv_pow, pow_right_comm] at this
  --> this : … * ((rexp κ * rexp κ)⁻¹ * (M ^ 2)⁻¹) ≤ ((↑n + 1) * (rexp ((↑n + 2) * (↑n + 1)⁻¹ * (κ + κ)) * (rexp ((↑n + 2) * (↑n + 1)⁻¹ * (κ + κ)))⁻¹) + M ^ (n + 2) * M ^ (n + 2) * ((M ^ (n + 2)) ^ 2)⁻¹) * (↑n + 2)⁻¹
  generalize (Ex fun a => Ex fun b => exp (Φ a b) * (z a * z b)) = E at this ⊢
  --> E : ℝ;  this : E * ((rexp κ * rexp κ)⁻¹ * (M ^ 2)⁻¹) ≤ …  ⊢ E ≤ (rexp κ * M) ^ 2
  field_simp at this ⊢
  --> this : E * (↑n + 2) ≤ rexp κ ^ 2 * M ^ 2 * (↑n + 1 + 1)  ⊢ E ≤ rexp κ ^ 2 * M ^ 2
  exact le_of_mul_le_mul_right (a := (n + 2 : ℝ)) (by linarith) (by positivity)

theorem inner_mean (y : H) (x : (ι → Bool) → H) : inner ℝ y (∑ a, wt a • x a) = Ex fun a => inner ℝ y (x a) := by
  simp [inner_sum, inner_smul_right, Ex]

theorem norm_mean_le {x : (ι → Bool) → H} (M0 : 0 ≤ M) (h : (Ex fun a => Ex fun b => inner ℝ (x a) (x b)) ≤ M ^ 2) :
    ‖∑ a, wt a • x a‖ ≤ M := by
  rw [← sq_le_sq₀ (norm_nonneg _) M0, ← real_inner_self_eq_norm_sq, inner_mean]
  --> ⊢ (Ex fun a => inner ℝ (∑ a, wt a • x a) (x a)) ≤ M ^ 2
  simpa only [real_inner_comm (x _) (∑ _, _), inner_mean] using h
end

variable {L j d n : ℕ} [NeZero L] {V θ η κ μ wrap : ℝ} {H : Type} [SeminormedAddCommGroup H] [InnerProductSpace ℝ H]
  {v : ∀ {j}, Cfg L j → ℝ → Fin 4 → H} {B : Jet} {δ : ℕ → ℝ} {δ' : ℕ → ℕ → ℝ}

theorem l1_smul {ι} [Fintype ι] (t : ℝ) (s : ι → ℝ) : l1 (t • s) = |t| * l1 s := by simp [l1, mul_sum]

theorem contr_smat (hθ : 1 < θ) (hj : 0 < j) (ω : Cfg L j) : Contr (θ⁻¹ ^ 2) (θ⁻¹ ^ 2 • smat ω) :=
  ⟨by positivity, by field_simp; nlinarith, (smat_symm hj ω).smul _,
    fun i => (l1_smul _ (smat ω i)).trans_le (by grw [l1, smat_rowsum hj]; /-> ⊢ |θ⁻¹ ^ 2| * 1 ≤ θ⁻¹ ^ 2 -/ simp)⟩

def lps (θ : ℝ) {j'} (ω : Cfg L j) (ω' : Cfg L j') : ℝ := loops (θ⁻¹ ^ 2 • smat ω * θ⁻¹ ^ 2 • smat ω')

theorem crude_pos {Y : ℝ} (h : 0 < Y) (k) : 0 < crude Y k := by fin_cases k <;> simp [crude, h]

theorem Fock.flat (h : Fock L V θ v) (hθ : 1 < θ) (hj : 0 < j) {Y : Cfg L j → ℝ}
    (hY : ∀ ω, Passive (Y ω) ((gauss V ω).scale θ 0))
    (hB : ∀ k, ∃ n κ, (Moment n κ fun a b : Cfg L j => lps θ a b) ∧
      ∃ M > 0, Ex (fun ω => crude (Y ω) k ^ (n + 2)) ≤ M ^ (n + 2) ∧ exp κ * M < Jet.c k B) :
    Bounded θ (transfer V L · ^ j) B := by
  have := h.bound hj 0 0 B fun k => by
    --> k : Fin 4  ⊢ ‖0 • ∑ ω, wt ω • v ω 0 k - ∑ ω, wt ω • v ω 0 k‖ < (Jet.c k) B
    obtain ⟨n, κ, hm, M, M0, h1, h2⟩ := hB k
    --> n : ℕ;  κ : ℝ;  hm : Moment n κ fun a b => lps θ a b;  M : ℝ;  M0 : M > 0
    --> h1 : (Ex fun ω => crude (Y ω) k ^ (n + 2)) ≤ M ^ (n + 2);  h2 : rexp κ * M < (Jet.c k) B
    rw [zero_smul, zero_sub, norm_neg]
    --> ⊢ ‖∑ ω, wt ω • v ω 0 k‖ < (Jet.c k) B
    refine (norm_mean_le (by positivity) (le_trans ?_ (hm.holder (fun _ => (crude_pos (hY _).1 _).le) M0 h1))).trans_lt h2
    --> ⊢ (Ex fun a => Ex fun b => Inner.inner ℝ (v a 0 k) (v b 0 k)) ≤ Ex fun a => Ex fun b => rexp (lps θ a b) * (crude (Y a) k * crude (Y b) k)
    refine Ex_mono fun a => Ex_mono fun b => ?_
    --> a b : Fin j × Fin L → Bool
    --> ⊢ Inner.inner ℝ (v a 0 k) (v b 0 k) ≤ rexp (lps θ a b) * (crude (Y a) k * crude (Y b) k)
    grw [h.inner hj hj, hs, (hY a).wick_le (hY b) (contr_smat hθ hj a) (contr_smat hθ hj b)]; /-> ⊢ rexp (loops (((gauss V a).scale θ 0).S * ((gauss V b).scale θ 0).S)) * (crude (Y a) k * crude (Y b) k) ≤ … -/ rfl
  --> this : Bounded θ (fun N => 0 • transfer V L N ^ (j + 1) - { c0 := 1, c1 := 0, c2 := 0, c3 := 0 } • transfer V L N ^ j) B
  simpa [show (⟨1, 0, 0, 0⟩ : Jet) = 1 from rfl, Bounded, neg_mulVec] using this

variable (L) in
def Thick (θ : ℝ) (d : ℕ) (κ : ℝ) : Prop := ∃ Φ : Cfg L (2 * d) → Cfg L (2 * d) → ℝ, (∃ n, Moment n κ Φ) ∧
  ∀ {j j'}, 2 * d ≤ j → 2 * d ≤ j' → ∀ (a : Cfg L j) (b : Cfg L j'), lps θ a b ≤ Φ (cut d a) (cut d b)

theorem cut_cut (h : d ≤ n) (ω : Cfg L j) : cut d (cut n ω) = cut d ω := by
  ext ⟨⟨y, hy⟩, x⟩
  --> x : Fin L;  y : ℕ;  hy : y < 2 * d  ⊢ cut d (cut n ω) (⟨y, hy⟩, x) = cut d ω (⟨y, hy⟩, x)
  rw [cut, opn_cut _ _ (by grind), cut]; congr 2; grind

def Ytail (L : ℕ) (η J : ℝ) : ℝ := L * (J + 4) ^ 3 / 7 + 100 * L + 0.75 * (2 * L * (0.65 * (J + 1) + η * ((J + 4) ^ 2 / 8)) ^ 2 / η)

variable (h : Fock L V θ v) (hθ : 1 < θ) (hη : θ⁻¹ ^ 2 = 1 - 2 * η ∧ 0 < η ∧ η ≤ 0.1) (hV : 0 ≤ V ∧ V ≤ 5)
  (hT : Thick L θ d κ) (hM : Mixing L V μ wrap δ δ') (hd : 5 ≤ d) (hn : d ≤ n) {δ1 : ℝ} (hδ : δ (n - d) < δ1) (δ0 : 0 ≤ δ1)
include h hθ hη hV hT hM hd hn hδ δ0

theorem Fock.near_cut (hj : 2 * n ≤ j) {J w : ℝ} (hJ : j ≤ J) (hw : |w| ≤ 100 * L) (k) :
    ‖∑ ω : Cfg L j, wt ω • (v ω w k - v (cut n ω) ((gauss V ω).W + w - (gauss V (cut n ω)).W) k)‖ ≤
      exp κ * (4 * crude (Ytail L η J) k / η * δ1) := by
  obtain ⟨Φ, ⟨_, hm⟩, hΦ⟩ := hT
  --> Φ : Cfg L (2 * d) → Cfg L (2 * d) → ℝ
  --> hΦ : ∀ {j j' : ℕ}, 2 * d ≤ j → 2 * d ≤ j' → ∀ (a : Cfg L j) (b : Cfg L j'), lps θ a b ≤ Φ (cut d a) (cut d b)
  --> hm : Moment w✝ κ Φ
  obtain ⟨eη, η0, η1⟩ := hη
  --> eη : θ⁻¹ ^ 2 = 1 - 2 * η;  η0 : 0 < η;  η1 : η ≤ 0.1
  have J0 : 0 ≤ J := j.cast_nonneg.trans hJ
  have L0 := NeZero.pos L
  --> L0 : 0 < L
  have c0 := crude_pos (Y := Ytail L η J) (by unfold Ytail; positivity) k
  --> c0 : 0 < crude (Ytail L η J) k
  have θ1 : |θ⁻¹| ≤ 1 := by rw [abs_of_pos (by positivity)]; /-> ⊢ θ⁻¹ ≤ 1 -/ bound
  let D (ω : Cfg L j) := gdist ((j + 4) ^ 2 / 8) (gauss V ω) (gauss V (cut n ω)) + (δ1 - δ (n - d))
  have D0 (ω) : 0 < D ω := add_pos_of_nonneg_of_pos (by unfold gdist; positivity) (by linarith)
  have hD (f : Cfg L (2 * d) → ℝ) (hf : ∀ a, 0 ≤ f a) : Ex (fun ω => f (cut d ω) * D ω) ≤ δ1 * Ex f := by
    simp only [D, mul_add, Ex_add, Ex_mul_const, Ex_cut (show 2 * d ≤ j by omega)]
    --> ⊢ (Ex fun ω => f (cut d ω) * gdist ((↑j + 4) ^ 2 / 8) (gauss V ω) (gauss V (cut n ω))) + Ex f * (δ1 - δ (n - d)) ≤ δ1 * Ex f
    linarith [hM.surf hd hn hj f hf]
  let g (ω : Cfg L j) (x : Bool) := bif x then (gauss V ω).scale θ w else
    (gauss V (cut n ω)).scale θ ((gauss V ω).W + w - (gauss V (cut n ω)).W)
  have j0 : 0 < j := by omega
  have n0 : 0 < 2 * n := by omega
  have hg (ω) : Close η (0.65 * (J + 1)) ((J + 4) ^ 2 / 8) (L * (J + 4) ^ 3 / 7 + 100 * L) (D ω) (g ω) := by
    refine ⟨fun x => ?_, fun x i => ?_, fun x => ?_, by simp [g, Gauss.scale], ⟨by positivity, D0 ω⟩, ?_⟩
    --> x : Bool  ⊢ Contr (1 - 2 * η) (g ω x).S
    · cases x <;> exact eη ▸ contr_smat hθ (by omega) _
    --> x : Bool;  i : Port L  ⊢ |(g ω x).u i| ≤ 0.65 * (J + 1)
    · cases x <;> refine (abs_mul _ _).trans_le ?_
      --> ⊢ |θ⁻¹| * |(gauss V (cut n ω)).u i| ≤ 0.65 * (J + 1)
      · grw [θ1, abs_u_le n0, one_mul, hj, hJ]
      --> ⊢ |θ⁻¹| * |(gauss V ω).u i| ≤ 0.65 * (J + 1)
      · grw [θ1, abs_u_le j0, one_mul, hJ]
    --> x : Bool  ⊢ |(g ω x).W| ≤ ↑L * (J + 4) ^ 3 / 7 + 100 * ↑L
    · grw [show (g ω x).W = (gauss V ω).W + w by cases x <;> simp [g, Gauss.scale], abs_add_le, abs_W_le j0 hV, hw, hJ]
    --> ⊢ gdist ((J + 4) ^ 2 / 8) (g ω true) (g ω false) ≤ D ω
    · refine le_add_of_le_of_nonneg ?_ (by linarith)
      --> ⊢ gdist ((J + 4) ^ 2 / 8) (g ω true) (g ω false) ≤ gdist ((↑j + 4) ^ 2 / 8) (gauss V ω) (gauss V (cut n ω))
      simp only [gdist, g, cond, Gauss.scale, Matrix.smul_apply, Pi.smul_apply, smul_eq_mul, ← mul_sub, abs_mul, abs_pow]
      --> ⊢ ∑ x, (∑ x_1, |θ⁻¹| ^ 2 * |(gauss V ω).S x x_1 - (gauss V (cut n ω)).S x x_1| + |θ⁻¹| * |(gauss V ω).u x - (gauss V (cut n ω)).u x| / ((J + 4) ^ 2 / 8)) ≤ ∑ i, (∑ k, |(gauss V ω).S i k - (gauss V (cut n ω)).S i k| + |(gauss V ω).u i - (gauss V (cut n ω)).u i| / ((↑j + 4) ^ 2 / 8))
      grw [θ1, ← hJ]; /-> ⊢ ∑ x, (∑ x_1, 1 ^ 2 * … + 1 * … / ((↑j + 4) ^ 2 / 8)) ≤ … -/ simp
  refine norm_mean_le (by positivity) ?_
  --> ⊢ (Ex fun a => Ex fun b => Inner.inner ℝ (v a w k - v (cut n a) ((gauss V a).W + w - (gauss V (cut n a)).W) k) (v b w k - v (cut n b) ((gauss V b).W + w - (gauss V (cut n b)).W) k)) ≤ (rexp κ * …) ^ 2
  calc _ ≤ Ex fun a => Ex fun b => exp (Φ (cut d a) (cut d b)) * D b * D a * (4 * crude (Ytail L η J) k / η) ^ 2 := by
        refine Ex_mono fun a => Ex_mono fun b => le_trans (le_of_eq ?_) <| ((hg a).mixed_le (hg b) η1 (Y := Ytail L η J)
          (F := exp (Φ (cut d a) (cut d b))) (by simp [Ytail]) (fun x y => exp_le_exp.2 ?_) k).trans_eq (by ring)
        --> a b : Fin j × Fin L → Bool  ⊢ … = mixed fun a_1 b_1 => hs k (g a a_1) (g b b_1)
        · simp only [inner_sub_left, inner_sub_right, h.inner, j0, n0, mixed, g, cond]
        --> a b : Fin j × Fin L → Bool;  x y : Bool  ⊢ loops ((g a x).S * (g b y).S) ≤ Φ (cut d a) (cut d b)
        · cases x <;> cases y <;> exact (hΦ (by omega) (by omega) _ _).trans_eq (by simp [cut_cut hn])
    _ ≤ _ := by
      simp only [Ex_mul_const]
      --> ⊢ (Ex fun ω => (Ex fun ω_1 => rexp (Φ (cut d ω) (cut d ω_1)) * D ω_1) * D ω) * (4 * crude (Ytail L η J) k / η) ^ 2 ≤ …
      grw [Ex_mono fun a => mul_le_mul_of_nonneg_right (hD (exp <| Φ (cut d a) ·) fun _ => exp_nonneg _) (D0 a).le]
      --> ⊢ (Ex fun a => (δ1 * Ex fun x => rexp (Φ (cut d a) x)) * D a) * (4 * crude (Ytail L η J) k / η) ^ 2 ≤ …
      simp only [mul_assoc δ1, Ex_const_mul]
      --> ⊢ δ1 * ((Ex fun ω => (Ex fun x => rexp (Φ (cut d ω) x)) * D ω) * (4 * crude (Ytail L η J) k / η) ^ 2) ≤ …
      have := hm.holder (z := fun _ => 1) (by simp) one_pos (by simp)
      --> this : (Ex fun a => Ex fun b => rexp (Φ a b) * (1 * 1)) ≤ (rexp κ * 1) ^ 2
      simp only [mul_one] at this
      --> this : (Ex fun a => Ex fun b => rexp (Φ a b)) ≤ rexp κ ^ 2
      grw [hD (fun a => Ex (exp <| Φ a ·)) fun _ => le_Ex fun _ => exp_nonneg _, this]
      --> ⊢ δ1 * (δ1 * rexp κ ^ 2 * (4 * crude (Ytail L η J) k / η) ^ 2) ≤ …
      apply le_of_eq; /-> ⊢ δ1 * (δ1 * rexp κ ^ 2 * (4 * crude (Ytail L η J) k / η) ^ 2) = (rexp κ * (4 * crude (Ytail L η J) k / η * δ1)) ^ 2 -/ ring

theorem Fock.tail (hj : 2 * n + 4 ≤ j)
    (hB : ∀ k, exp κ * (8 / η * δ1 * crude (Ytail L η (j + 1)) k + if k = 3 then δ' j n else 0) < Jet.c k B) :
    Bounded θ (fun N => transfer V L N ^ (j + 1) - (⟨1, 0, 0, μ⟩ : Jet) • transfer V L N ^ j) B := by
  have := h.bound (j := j) (by omega) 1 μ B fun k => lt_of_le_of_lt ?_ (hB k)
  --> this : Bounded θ (fun N => 1 • transfer V L N ^ (j + 1) - { c0 := 1, c1 := 0, c2 := 0, c3 := μ } • transfer V L N ^ j) B
  · simpa using this
  --> k : Fin 4
  --> ⊢ ‖1 • ∑ ω, wt ω • v ω 0 k - ∑ ω, wt ω • v ω μ k‖ ≤ rexp κ * (8 / η * δ1 * crude (Ytail L η (↑j + 1)) k + if k = 3 then δ' j n else 0)
  rw [one_smul]
  --> ⊢ ‖∑ ω, wt ω • v ω 0 k - ∑ ω, wt ω • v ω μ k‖ ≤ …
  have j1 : 2 * n ≤ j := by omega
  have j2 : 2 * n ≤ j + 1 := by omega
  have h1 := h.near_cut hθ hη hV hT hM hd hn hδ δ0 j2 (J := j + 1) (w := 0) (by simp) (by simp) k
  --> h1 : ‖∑ ω, wt ω • (v ω 0 k - v (cut n ω) ((gauss V ω).W + 0 - (gauss V (cut n ω)).W) k)‖ ≤ rexp κ * (4 * crude (Ytail L η (↑j + 1)) k / η * δ1)
  have h2 := h.near_cut hθ hη hV hT hM hd hn hδ δ0 j1 (J := j + 1) (by simp) hM.rate.1 k
  --> h2 : ‖∑ ω, wt ω • (v ω μ k - v (cut n ω) ((gauss V ω).W + μ - (gauss V (cut n ω)).W) k)‖ ≤ rexp κ * (4 * crude (Ytail L η (↑j + 1)) k / η * δ1)
  simp only [smul_sub, sum_sub_distrib] at h1 h2
  --> h1 : ‖∑ x, wt x • v x 0 k - ∑ x, wt x • v (cut n x) ((gauss V x).W + 0 - (gauss V (cut n x)).W) k‖ ≤ …
  --> h2 : ‖∑ x, wt x • v x μ k - ∑ x, wt x • v (cut n x) ((gauss V x).W + μ - (gauss V (cut n x)).W) k‖ ≤ …
  have tri {a b c d : H} {x y} (h : ‖a - c‖ ≤ x) (k : ‖b - d‖ ≤ x) (l : ‖c - d‖ ≤ y) : ‖a - b‖ ≤ x + y + x := by
    linarith [norm_sub_le_norm_sub_add_norm_sub a c b, norm_sub_le_norm_sub_add_norm_sub c d b, norm_sub_rev b d]
  refine (tri h1 h2 (y := exp κ * if k = 3 then δ' j n else 0) ?_).trans_eq (by ring)
  --> ⊢ ‖∑ x, wt x • v (cut n x) ((gauss V x).W + 0 - (gauss V (cut n x)).W) k - ∑ x, wt x • v (cut n x) ((gauss V x).W + μ - (gauss V (cut n x)).W) k‖ ≤ rexp κ * if k = 3 then δ' j n else 0
  have b0 := (abs_nonneg _).trans (hM.bulk (hd.trans hn) hj fun _ => 1)
  --> b0 : 0 ≤ δ' j n * Ex fun ω => |1|
  simp only [Ex_const, abs_one, mul_one] at b0
  --> b0 : 0 ≤ δ' j n
  have c0 : 0 ≤ if k = 3 then δ' j n else 0 := by positivity
  generalize ez : (_ - _ : H) = z
  --> z : H
  --> ez : ∑ x, wt x • v (cut n x) ((gauss V x).W + 0 - (gauss V (cut n x)).W) k - ∑ x, wt x • v (cut n x) ((gauss V x).W + μ - (gauss V (cut n x)).W) k = z
  --> ⊢ ‖z‖ ≤ rexp κ * if k = 3 then δ' j n else 0
  have key (y) : |Inner.inner ℝ y z| ≤ (if k = 3 then δ' j n else 0) * Ex fun a : Cfg L (2 * n) => |Inner.inner ℝ y (v a 0 0)| := by
    simp only [← ez, inner_sub_right, inner_mean, h.affine _ (_ - _), inner_add_right, inner_smul_right, Ex_add]
    --> ⊢ |((Ex fun ω => Inner.inner ℝ y (v (cut n ω) 0 k)) + Ex fun ω => (if k = 3 then (gauss V ω).W + 0 - (gauss V (cut n ω)).W else 0) * Inner.inner ℝ y (v (cut n ω) 0 0)) - ((Ex fun ω => Inner.inner ℝ y (v (cut n ω) 0 k)) + Ex fun ω => (if k = 3 then (gauss V ω).W + μ - (gauss V (cut n ω)).W else 0) * Inner.inner ℝ y (v (cut n ω) 0 0))| ≤ …
    rw [Ex_cut j1 (Inner.inner ℝ y <| v · 0 k), Ex_cut j2 (Inner.inner ℝ y <| v · 0 k)]
    --> ⊢ |((Ex fun x => Inner.inner ℝ y (v x 0 k)) + …) - ((Ex fun x => Inner.inner ℝ y (v x 0 k)) + …)| ≤ …
    split
    --> h✝ : k = 3
    --> ⊢ |(… + Ex fun ω => ((gauss V ω).W + 0 - (gauss V (cut n ω)).W) * Inner.inner ℝ y (v (cut n ω) 0 0)) - (… + Ex fun ω => ((gauss V ω).W + μ - (gauss V (cut n ω)).W) * Inner.inner ℝ y (v (cut n ω) 0 0))| ≤ δ' j n * …
    · simp only [sub_mul, Ex_sub]
      --> ⊢ |… + ((Ex fun ω => ((gauss V ω).W + 0) * Inner.inner ℝ y (v (cut n ω) 0 0)) - Ex fun ω => (gauss V (cut n ω)).W * Inner.inner ℝ y (v (cut n ω) 0 0)) - (… + ((Ex fun ω => ((gauss V ω).W + μ) * Inner.inner ℝ y (v (cut n ω) 0 0)) - Ex fun ω => (gauss V (cut n ω)).W * Inner.inner ℝ y (v (cut n ω) 0 0)))| ≤ …
      rw [Ex_cut j1 fun a => (gauss V a).W * Inner.inner ℝ y (v a 0 0), Ex_cut j2 fun a => (gauss V a).W * Inner.inner ℝ y (v a 0 0)]
      --> ⊢ |… + (… - Ex fun a => (gauss V a).W * Inner.inner ℝ y (v a 0 0)) - (… + (… - Ex fun a => (gauss V a).W * Inner.inner ℝ y (v a 0 0)))| ≤ …
      simpa [mul_comm _ (Inner.inner ..)] using hM.bulk (hd.trans hn) hj (Inner.inner ℝ y <| v · 0 0)
    --> h✝ : ¬k = 3
    --> ⊢ |(… + Ex fun ω => 0 * Inner.inner ℝ y (v (cut n ω) 0 0)) - (… + Ex fun ω => 0 * Inner.inner ℝ y (v (cut n ω) 0 0))| ≤ 0 * …
    · simp
  generalize ite (k = 3) (δ' j n) 0 = c at *
  --> c : ℝ;  c0 : 0 ≤ c
  --> key : ∀ (y : H), |Inner.inner ℝ y z| ≤ c * Ex fun a => |Inner.inner ℝ y (v a 0 0)|
  --> ⊢ ‖z‖ ≤ rexp κ * c
  obtain ⟨Φ, ⟨_, hm⟩, hΦ⟩ := hT
  --> Φ : Cfg L (2 * d) → Cfg L (2 * d) → ℝ
  --> hΦ : ∀ {j j' : ℕ}, 2 * d ≤ j → 2 * d ≤ j' → ∀ (a : Cfg L j) (b : Cfg L j'), lps θ a b ≤ Φ (cut d a) (cut d b)
  --> hm : Moment w✝ κ Φ
  have n1 : 2 * d ≤ 2 * n := by omega
  have n0 : 0 < 2 * n := by omega
  have := hm.holder (z := fun _ => 1) (by simp) one_pos (by simp)
  --> this : (Ex fun a => Ex fun b => rexp (Φ a b) * (1 * 1)) ≤ (rexp κ * 1) ^ 2
  simp only [mul_one, ← Ex_cut n1] at this
  --> this : (Ex fun ω => Ex fun ω_1 => rexp (Φ (cut d ω) (cut d ω_1))) ≤ rexp κ ^ 2
  grw [← sq_le_sq₀ (norm_nonneg _) (by positivity), ← real_inner_self_eq_norm_sq, le_of_abs_le (key z)]
  --> ⊢ (c * Ex fun a => |Inner.inner ℝ z (v a 0 0)|) ≤ (rexp κ * c) ^ 2
  simp only [← real_inner_comm z]
  --> ⊢ (c * Ex fun a => |Inner.inner ℝ (v a 0 0) z|) ≤ (rexp κ * c) ^ 2
  grw [key, Ex_const_mul, mul_pow, ← this, ← hΦ n1 n1]
  --> ⊢ c * (c * Ex fun a => Ex fun a_1 => |Inner.inner ℝ (v a 0 0) (v a_1 0 0)|) ≤ (Ex fun ω => Ex fun ω_1 => rexp (lps θ ω ω_1)) * c ^ 2
  simp [h.inner n0 n0, hs, wick, lps, Gauss.scale, gauss]
  --> ⊢ c * (c * Ex fun a => Ex fun a_1 => rexp (loops ((θ ^ 2)⁻¹ • (θ ^ 2)⁻¹ • (smat a * smat a_1)))) ≤ (Ex fun ω => Ex fun ω_1 => rexp (loops ((θ ^ 2)⁻¹ • (θ ^ 2)⁻¹ • (smat ω * smat ω_1)))) * c ^ 2
  apply le_of_eq; /-> ⊢ c * (c * Ex fun a => Ex fun a_1 => rexp (loops ((θ ^ 2)⁻¹ • (θ ^ 2)⁻¹ • (smat a * smat a_1)))) = (Ex fun ω => Ex fun ω_1 => rexp (loops ((θ ^ 2)⁻¹ • (θ ^ 2)⁻¹ • (smat ω * smat ω_1)))) * c ^ 2 -/ ring

end
end Ap
end

section -- Ap.Stat
/-! `lps` is at most a sum of terms `share`, each bounded by `ap_stat` of its window. -/
namespace Ap
noncomputable section
open Trap Finset Matrix Numerics

theorem excess_smul_le {ι : Type} [Fintype ι] [DecidableEq ι] {s : ι → ℝ} {σ : ℝ} (hθ : 1 < ap_theta) (n : ℕ) (h1 : l1 s ≤ 1)
    (h2 : l1 s ≤ (n + 1) / 1000) (h : s ⬝ᵥ s ≤ σ) : excess (ap_theta⁻¹ ^ 2 • s) ≤ σ / ap_theta ^ 4 * ap_gam (min 999 n) := by
  refine (excess_le ?_ ?_ (by positivity) ?_).2
  --> ⊢ ap_theta⁻¹ ^ 2 • s ⬝ᵥ ap_theta⁻¹ ^ 2 • s ≤ σ / ap_theta ^ 4
  · grw [← h]; simp; apply le_of_eq; /-> ⊢ (ap_theta ^ 2)⁻¹ * ((ap_theta ^ 2)⁻¹ * s ⬝ᵥ s) = s ⬝ᵥ s / ap_theta ^ 4 -/ ring
  --> ⊢ l1 (ap_theta⁻¹ ^ 2 • s) ≤ 1 / ap_theta ^ 2 * (↑(min 999 n + 1) / 1000)
  · rw [l1_smul, abs_sq]; gcongr; exact l1_nonneg _; simp; rw [min_def]; /-> ⊢ l1 s ≤ ↑((if 999 ≤ n then 999 else n) + 1) / 1000 -/ split <;> norm_num [*]
  --> ⊢ 1 / ap_theta ^ 2 * (↑(min 999 n + 1) / 1000) < 1
  · grw [min_le_left]; norm_num; field_simp; /-> ⊢ 1 < ap_theta ^ 2 -/ nlinarith

def Fits (c j : ℕ) : Prop := c < 5 * ap_cases ∧ ap_par c 0 ≤ j ∧ ap_par c 1 = min j (ap_par c 0 + 1) ∧
  (ap_par c 2 = 2 ∨ ap_par c 2 = 1 ∧ 2 * ap_par c 0 ≤ j) ∧ ap_q j ≤ ap_val c 0 ∧ ap_val c 1 ≤ ap_sq j (0.9516 * ap_G j 0 1)

variable {j j' c : ℕ} (P : Par.Facts) (F : Win.Facts) (h : Fits c j) (h' : Fits c j')

theorem Par.Facts.one_lt (P : Par.Facts) : 1 < ap_theta := by linarith [P.1.2.2.1]
theorem Fits.two_le (F : Win.Facts) (h : Fits c j) : 2 ≤ j := (F.2.1 c h.1).1.trans h.2.1

theorem Win.Facts.fits (F : Win.Facts) (hj : 2 ≤ j) {k} (hk : k < 3) : Fits (ap_case (min j 63) k) j := by
  have h := (F.2.2.1 (min j 63) (by omega) k hk).resolve_left (by omega)
  have := (F.2.1 _ h.1).2.1
  --> this : ap_par (ap_case (min j 63) k) 0 ≤ 30
  refine ⟨h.1, by omega, by omega, by omega, ?_⟩
  --> ⊢ ap_q j ≤ ap_val (ap_case (min j 63) k) 0 ∧ ap_val (ap_case (min j 63) k) 1 ≤ ap_sq j (0.9516 * ap_G j 0 1)
  simpa [ap_q, ap_sq, ap_lam, ap_G, show min (min j 63 - 1) 60 = min (j - 1) 60 by omega] using h.2.2.2.2

variable [NeZero ap_L] (ω : Cfg ap_L j) (ω' : Cfg ap_L j') (i : Port ap_L)

def code : ℕ := let f z := (opn (move i ω) z).toNat; f (0, -1) + f (0, 1) + 3 * f (1, 0) + 6 * f (0, 0)
def tilt (c : ℕ) : ℝ := ap_tilt c (code ω i) (code ω' i)
def term : ℝ := pairTerm (ap_theta⁻¹ ^ 2 • smat ω i) (ap_theta⁻¹ ^ 2 • smat ω' i)
def share (c : ℕ) : ℝ := term ω ω' (cen (ap_par c 5) + i) +
  ((∑ x ∈ range (2 * ap_par c 5 - 1), tilt ω ω' (cen (x + 1) + i) c) / (2 * ap_par c 5 - 1 : ℕ) - tilt ω ω' (cen (ap_par c 5) + i) c)

abbrev Box (c : ℕ) := Fin (ap_par c 0) × Fin (2 * ap_par c 5 + 1)
def win (c : ℕ) (z : Box c) : Bool := opn ω (mv j i (z.1, Fin.ofNat _ (z.2 + 1)))
def pat (D : Chance.Draw) (a : ℕ) (z : Box c) : Bool := Chance.randint D (32 * z.1 + 2 * (z.2 + 1) + a) 4 ≠ 0

theorem code_lt : code ω i < 12 := by simp only [code]; grw [Bool.toNat_le, Bool.toNat_le, Bool.toNat_le, Bool.toNat_le]; /-> ⊢ 1 + 1 + 3 * 1 + 6 * 1 < 12 -/ simp

theorem dot_move (k) : smat (move i ω) k ⬝ᵥ smat (move i ω') k = smat ω (k + i) ⬝ᵥ smat ω' (k + i) :=
  Fintype.sum_equiv (.addRight i) _ _ (by simp [smat_move])
theorem l1_move (k) : l1 (smat (move i ω) k) = l1 (smat ω (k + i)) := Fintype.sum_equiv (.addRight i) _ _ (by simp [smat_move])
theorem term_move (k) : term (move i ω) (move i ω') k = term ω ω' (k + i) := by simp [term, pairTerm, excess, l1_smul, dot_move, l1_move]

omit [NeZero ap_L] in theorem dot_le_mean (a b : Port ap_L → ℝ) : a ⬝ᵥ b ≤ (a ⬝ᵥ a + b ⬝ᵥ b) / 2 := by
  have := dotProduct_self_star_nonneg (a - b)
  --> this : 0 ≤ (a - b) ⬝ᵥ star (a - b)
  simp at this; /-> this : a ⬝ᵥ b ≤ a ⬝ᵥ a - b ⬝ᵥ a + b ⬝ᵥ b -/ linarith [dotProduct_comm a b]

include P F h

theorem Fits.sq_le : smat ω i ⬝ᵥ smat ω i ≤ ap_size c (code ω i) := by
  rw [← zero_add i, ← dot_move]; simp only [zero_add, code, ap_size]
  --> ⊢ smat (move i ω) 0 ⬝ᵥ smat (move i ω) 0 ≤ if (opn (move i ω) (0, -1)).toNat + (opn (move i ω) (0, 1)).toNat + 3 * (opn (move i ω) (1, 0)).toNat + 6 * (opn (move i ω) (0, 0)).toNat < 6 then 484e-4 else ap_val c 0 - ↑(2 - ((opn (move i ω) (0, -1)).toNat + (opn (move i ω) (0, 1)).toNat + 3 * (opn (move i ω) (1, 0)).toNat + 6 * (opn (move i ω) (0, 0)).toNat) % 3) * ap_val c 1
  generalize move i ω = a
  --> a : Cfg ap_L j
  --> ⊢ smat a 0 ⬝ᵥ smat a 0 ≤ if (opn a (0, -1)).toNat + (opn a (0, 1)).toNat + 3 * (opn a (1, 0)).toNat + 6 * (opn a (0, 0)).toNat < 6 then 484e-4 else ap_val c 0 - ↑(2 - ((opn a (0, -1)).toNat + (opn a (0, 1)).toNat + 3 * (opn a (1, 0)).toNat + 6 * (opn a (0, 0)).toNat) % 3) * ap_val c 1
  by_cases ho : opn a (0, 0)
  --> ho : opn a (0, 0) = true
  · grw [row_sq_le F (h.two_le F) a P.1.1 ho, h.2.2.2.2.1, ← h.2.2.2.2.2, ho]
    --> ⊢ ap_val c 0 - ((if opn a (0, 1) = true then 0 else 1) + if opn a (0, -1) = true then 0 else 1) * ap_val c 1 ≤ if … + 6 * true.toNat < 6 then 484e-4 else ap_val c 0 - ↑(2 - (… + 6 * true.toNat) % 3) * ap_val c 1
    cases opn a (0, 1) <;> cases opn a (0, -1) <;> cases opn a (1, 0) <;> norm_num
  --> ho : ¬opn a (0, 0) = true
  · rw [if_pos (by rw [eq_false_of_ne_true ho, Bool.toNat_false]; grw [Bool.toNat_le, Bool.toNat_le, Bool.toNat_le]; /-> ⊢ 1 + 1 + 3 * 1 + 6 * 0 < 6 -/ simp)]
    --> ⊢ smat a 0 ⬝ᵥ smat a 0 ≤ 484e-4
    norm_num [dotProduct, smat_trap (ω := a) (i := 0) ho, r0]

theorem Fits.shows {D a} (e : win ω i c = pat D a) {w u : ℕ → ℕ → ℕ}
    (hw : w = fun y x => if y < ap_par c 0 ∧ 0 < x ∧ x ≤ 2 * ap_par c 5 + 1 then Chance.randint D (32 * y + 2 * x + a) 4 else 4) :
    Shows (move i ω) (ap_par c 0) (ap_par c 1) (ap_par c 5) w fun y x => if w y x % 4 = 0 then 0 else u y x := by
  have s := F.2.1 c h.1; have := P.1.1
  --> s : 2 ≤ ap_par c 0 ∧ ap_par c 0 ≤ 30 ∧ 1 ≤ ap_par c 5 ∧ ap_par c 5 ≤ 7 ∧ ap_val c 4 < 0 ∧ 0 ≤ ap_bet c (ap_val c 2) ∧ ∀ a < 12, ∀ b < 12, ap_tilt c a b ≤ 0 ∧ ap_top c a + ap_top c b - ap_tilt c a b ≤ ap_val c 2
  --> this : 50 ≤ ap_L
  refine ⟨⟨s.1, h.2.1, h.2.2.1, by omega⟩, fun y x k => ?_, fun y x k => by simp [hw, k], by simp +contextual⟩
  --> y : ℕ;  x : Fin ap_L;  k : y < ap_par c 0 ∧ 0 < ↑x ∧ ↑x ≤ 2 * ap_par c 5 + 1
  --> ⊢ opn (move i ω) (↑y, x) = true ↔ w y ↑x ≠ 0
  have := congr_fun e (⟨y, k.1⟩, ⟨x - 1, by omega⟩)
  --> this : win ω i c (⟨y, ⋯⟩, ⟨↑x - 1, ⋯⟩) = pat D a (⟨y, ⋯⟩, ⟨↑x - 1, ⋯⟩)
  simp only [win, pat, Nat.sub_add_cancel k.2.1, Fin.ofNat_val_eq_self] at this
  --> this : opn ω (mv j i (↑y, x)) = decide (Chance.randint D (32 * y + 2 * ↑x + a) 4 ≠ 0)
  simp only [opn_move, this, hw, if_pos k, decide_eq_true_eq]

include h'

theorem lps_le : lps ap_theta ω ω' ≤ ∑ i, share ω ω' i c := by
  have a := contr_smat P.one_lt (Nat.zero_lt_of_lt (h.two_le F)) ω
  --> a : Contr (ap_theta⁻¹ ^ 2) (ap_theta⁻¹ ^ 2 • smat ω)
  have b := contr_smat P.one_lt (Nat.zero_lt_of_lt (h'.two_le F)) ω'
  --> b : Contr (ap_theta⁻¹ ^ 2) (ap_theta⁻¹ ^ 2 • smat ω')
  refine (loops_le a.symm b.symm a.pos a.lt a.rows b.rows).trans_eq ?_
  --> ⊢ ∑ i, pairTerm ((ap_theta⁻¹ ^ 2 • smat ω) i) ((ap_theta⁻¹ ^ 2 • smat ω') i) = ∑ i, share ω ω' i c
  have e (f : Port ap_L → ℝ) (k) : ∑ i, f (k + i) = ∑ i, f i := Equiv.sum_comp (.addLeft k) f
  have : 2 * ap_par c 5 - 1 ≠ 0 := by have := F.2.1 c h.1; /-> this : 2 ≤ ap_par c 0 ∧ ap_par c 0 ≤ 30 ∧ 1 ≤ ap_par c 5 ∧ ap_par c 5 ≤ 7 ∧ ap_val c 4 < 0 ∧ 0 ≤ ap_bet c (ap_val c 2) ∧ ∀ a < 12, ∀ b < 12, ap_tilt c a b ≤ 0 ∧ ap_top c a + ap_top c b - ap_tilt c a b ≤ ap_val c 2 -/ omega
  simp only [share, sum_add_distrib, sum_sub_distrib, ← sum_div]
  --> ⊢ … = ∑ x, term ω ω' (cen (ap_par c 5) + x) + ((∑ i, ∑ x ∈ range (2 * ap_par c 5 - 1), tilt ω ω' (cen (x + 1) + i) c) / ↑(2 * ap_par c 5 - 1) - ∑ x, tilt ω ω' (cen (ap_par c 5) + x) c)
  rw [sum_comm]
  --> ⊢ … = … + ((∑ y ∈ range (2 * ap_par c 5 - 1), ∑ x, tilt ω ω' (cen (y + 1) + x) c) / ↑(2 * ap_par c 5 - 1) - …)
  simp only [e (tilt ω ω' · c), e (term ω ω'), sum_const, card_range, nsmul_eq_mul]
  --> ⊢ … = ∑ i, term ω ω' i + ((↑(2 * ap_par c 5 - 1) * ∑ i, tilt ω ω' i c) / ↑(2 * ap_par c 5 - 1) - ∑ i, tilt ω ω' i c)
  rw [mul_div_cancel_left₀ _ (by positivity), sub_self, add_zero]; /-> ⊢ ∑ i, pairTerm ((ap_theta⁻¹ ^ 2 • smat ω) i) ((ap_theta⁻¹ ^ 2 • smat ω') i) = ∑ i, term ω ω' i -/ rfl

theorem share_le_cap : share ω ω' i c ≤ ap_val c 2 := by
  have s (k) := (F.2.1 c h.1).2.2.2.2.2.2 _ (code_lt ω k) _ (code_lt ω' k)
  --> s : ∀ (k : Port ap_L), ap_tilt c (code ω k) (code ω' k) ≤ 0 ∧ ap_top c (code ω k) + ap_top c (code ω' k) - ap_tilt c (code ω k) (code ω' k) ≤ ap_val c 2
  grw [share, sum_nonpos fun x _ => by exact (s _).1]
  --> ⊢ term ω ω' (cen (ap_par c 5) + i) + (0 / ↑(2 * ap_par c 5 - 1) - tilt ω ω' (cen (ap_par c 5) + i) c) ≤ ap_val c 2
  generalize _ + i = k
  --> k : Port ap_L  ⊢ term ω ω' k + (0 / ↑(2 * ap_par c 5 - 1) - tilt ω ω' k c) ≤ ap_val c 2
  have a := h.sq_le P F ω k; have a1 := smat_rowsum (Nat.zero_lt_of_lt (h.two_le F)) ω k
  --> a : smat ω k ⬝ᵥ smat ω k ≤ ap_size c (code ω k);  a1 : ∑ k_1, |smat ω k k_1| ≤ 1
  have b := h'.sq_le P F ω' k; have b1 := smat_rowsum (Nat.zero_lt_of_lt (h'.two_le F)) ω' k
  --> b : smat ω' k ⬝ᵥ smat ω' k ≤ ap_size c (code ω' k);  b1 : ∑ k_1, |smat ω' k k_1| ≤ 1
  grw [← (s k).2, term, pairTerm, excess_smul_le P.one_lt 999 a1 (a1.trans (by norm_num)) a,
    excess_smul_le P.one_lt 999 b1 (b1.trans (by norm_num)) b, smul_dotProduct, dotProduct_smul, dot_le_mean, a, b]
  --> ⊢ 2 * ap_theta⁻¹ ^ 2 • ap_theta⁻¹ ^ 2 • ((ap_size c (code ω k) + ap_size c (code ω' k)) / 2) + (ap_size c (code ω k) / ap_theta ^ 4 * ap_gam (min 999 999) + ap_size c (code ω' k) / ap_theta ^ 4 * ap_gam (min 999 999)) + … ≤ ap_top c (code ω k) + ap_top c (code ω' k) - ap_tilt c (code ω k) (code ω' k)
  simp only [ap_top, tilt, min_self, smul_eq_mul]; apply le_of_eq; /-> ⊢ 2 * (ap_theta⁻¹ ^ 2 * (ap_theta⁻¹ ^ 2 * …)) + (ap_size c (code ω k) / ap_theta ^ 4 * ap_gam 999 + … * ap_gam 999) + (0 / ↑(2 * ap_par c 5 - 1) - ap_tilt c (code ω k) (code ω' k)) = ap_size c (code ω k) / ap_theta ^ 4 * (1 + ap_gam 999) + ap_size c (code ω' k) / ap_theta ^ 4 * (1 + ap_gam 999) - ap_tilt c (code ω k) (code ω' k) -/ ring

theorem share_le_stat {D} (e : win ω i c = pat D 0) (e' : win ω' i c = pat D 1) : share ω ω' i c ≤ ap_stat D c := by
  have θ := P.one_lt
  --> θ : 1 < ap_theta
  unfold ap_stat
  extract_lets d J m w v col E T U dot cod sz ex til
  --> d J m : ℕ;  w v : ℕ → ℕ → ℕ → ℕ;  col : ℕ → ℕ → ℕ;  E : ℕ → ℕ;  T U : ℕ → ℕ → ℕ → ℕ
  --> dot cod : ℕ → ℕ → ℕ;  sz ex til : ℕ → ℝ
  --> ⊢ share ω ω' i c ≤ (min (sz 0 + sz 1) (8e-20 * (↑(dot 0 1) + 2 * min 0 ((9516 * ↑(v 0 0 (m + 1)) - 1100000000) * (9516 * ↑(v 1 0 (m + 1)) - 1100000000)))) + (ex 0 + ex 1)) * ap_unit + ((∑ x ∈ range (2 * m - 1), til x) / ↑(2 * m - 1) - til (m - 1))
  have s : Shows _ d J m (w 0) (v 0) := h.shows P F ω i e rfl
  --> s : Shows (move i ω) d J m (w 0) (v 0)
  have s' : Shows _ d J m (w 1) (v 1) := h'.shows P F ω' i e' rfl
  --> s' : Shows (move i ω') d J m (w 1) (v 1)
  clear_value w v
  have eT (a s x) : (T a s x : ℝ) = |guess J m (v a) s x| := by simp [T, cast_dist, guess]
  have eU (a s x) : (U a s x : ℝ) = upper J m (w a) (v a) s x := by simp only [U]; push_cast [eT]; /-> ⊢ (if w a (s * (J - 1)) x = 0 then 0 else ∑ x_1 ∈ range (2 * m + 3), ↑(col a x_1) * ↑(ap_gz x x_1)) = upper J m (w a) (v a) s x -/ rfl
  have k1 {j j' a b} {x : Cfg _ j} {y : Cfg _ j'} (s : Shows x d J m (w a) (v a)) (s' : Shows y d J m (w b) (v b)) :
      smat x (cen m) ⬝ᵥ smat y (cen m) ≤ (dot a b + 2 * min 0 ((9516 * v a 0 (m + 1) - 1100000000 : ℝ) * (9516 * v b 0 (m + 1) - 1100000000))) / 5e9 ^ 2 := by
    grw [le_div_iff₀' (by positivity), s.dot_le F s']
    --> ⊢ ∑ s ∈ range (d + 2 - J), ∑ x ∈ range (2 * m + 3), (|guess J m (v a) s x| * (|guess J m (v b) s x| + upper J m (w b) (v b) s x) + upper J m (w a) (v a) s x * |guess J m (v b) s x|) + 244 * ↑(resSum J m (w a) (v a)) * (79 * ↑(resSum J m (w b) (v b))) + 2 * min 0 (guess J m (v a) 0 (m + 1) * guess J m (v b) 0 (m + 1)) ≤ ↑(dot a b) + …
    simp [dot, eU, eT, guess]; /-> ⊢ 244 * ↑(resSum J m (w a) (v a)) * (79 * ↑(resSum J m (w b) (v b))) ≤ 244 * ↑(E a) * (79 * ↑(E b)) -/ rfl
  have k2 {j a} {x : Cfg _ j} (s : Shows x d J m (w a) (v a)) (k : smat x (cen m) ⬝ᵥ smat x (cen m) ≤ sz a) :
      excess (ap_theta⁻¹ ^ 2 • smat x (cen m)) ≤ ex a / ap_theta ^ 4 := by
    simp only [ex, mul_div_right_comm]
    --> ⊢ … ≤ sz a / ap_theta ^ 4 * ap_gam (min 999 ((∑ s ∈ range 2, ∑ x ∈ range (2 * m + 3), T a s x + 244 * E a) / 5000000))
    refine excess_smul_le θ _ (smat_rowsum (by have := s.size; omega) _ _) ?_ k
    --> ⊢ l1 (smat x (cen m)) ≤ (↑((∑ s ∈ range 2, ∑ x ∈ range (2 * m + 3), T a s x + 244 * E a) / 5000000) + 1) / 1000
    have l := s.l1_le
    --> l : 5e9 * l1 (smat x (cen m)) ≤ ∑ s ∈ range 2, ∑ x ∈ range (2 * m + 3), |guess J m (v a) s x| + 244 * ↑(resSum J m (w a) (v a))
    have (n : ℕ) : (n : ℝ) ≤ 5000000 * ((n / 5000000 : ℕ) + 1) := by norm_cast; /-> ⊢ n ≤ 5000000 * (n / 5000000 + 1) -/ omega
    specialize this (∑ s ∈ range 2, ∑ x ∈ range (2 * m + 3), T a s x + 244 * E a)
    --> this : ↑(∑ s ∈ range 2, ∑ x ∈ range (2 * m + 3), T a s x + 244 * E a) ≤ 5000000 * (↑((∑ s ∈ range 2, ∑ x ∈ range (2 * m + 3), T a s x + 244 * E a) / 5000000) + 1)
    push_cast [eT] at this
    --> this : ∑ x ∈ range 2, ∑ x_1 ∈ range (2 * m + 3), |guess J m (v a) x x_1| + 244 * ↑(E a) ≤ …
    linarith [l.trans this]
  have k3 {j a x} {b : Cfg _ j} (s : Shows (move i b) d J m (w a) (v a)) (hx : x < 2 * m - 1) : code b (cen (x + 1) + i) = cod a x := by
    have z := s.size
    --> z : 2 ≤ d ∧ d ≤ j ∧ J = min j (d + 1) ∧ 2 * m + 3 ≤ ap_L
    have this (y x : ℕ) (k : y < d ∧ 0 < x ∧ x ≤ 2 * m + 1) : min 1 (w a y x) = (opn (move i b) (y, Fin.ofNat _ x)).toNat := by
      have := s.eq y (Fin.ofNat _ x)
      --> this : y < d ∧ 0 < ↑(Fin.ofNat ap_L x) ∧ ↑(Fin.ofNat ap_L x) ≤ 2 * m + 1 → (opn (move i b) (↑y, Fin.ofNat ap_L x) = true ↔ w a y ↑(Fin.ofNat ap_L x) ≠ 0)
      rw [Fin.val_ofNat, Nat.mod_eq_of_lt (by omega)] at this
      --> this : y < d ∧ 0 < x ∧ x ≤ 2 * m + 1 → (opn (move i b) (↑y, Fin.ofNat ap_L x) = true ↔ w a y x ≠ 0)
      clear * - this k; grind
    --> this : ∀ (y x : ℕ), y < d ∧ 0 < x ∧ x ≤ 2 * m + 1 → min 1 (w a y x) = (opn (move i b) (↑y, Fin.ofNat ap_L x)).toNat
    have e (x) : Fin.ofNat ap_L (x + 1) = Fin.ofNat _ x + 1 := by simp [Fin.ext_iff, Fin.val_add]
    --> e : ∀ (x : ℕ), Fin.ofNat ap_L (x + 1) = Fin.ofNat ap_L x + 1
    simp (disch := omega) only [cod, this, code, opn_move, mv, cen, e, Prod.fst_add, Prod.snd_add, Bool.add_eq_xor, Bool.false_xor]
    abel_nf; rfl
  have m1 : 1 ≤ m := (F.2.1 c h.1).2.2.1
  have k4 {j a} {b : Cfg _ j} (s : Shows (move i b) d J m (w a) (v a)) (h : Fits c j) : smat (move i b) (cen m) ⬝ᵥ smat (move i b) (cen m) ≤ sz a :=
    le_min (by grw [k1 s s, min_le_left]; norm_num; linarith) (by grw [← k3 s (by omega), Nat.sub_add_cancel m1, dot_move, h.sq_le P F])
  refine add_le_add ?_ (le_of_eq ?_)
  --> ⊢ term ω ω' (cen (ap_par c 5) + i) ≤ …
  · grw [← term_move, term, pairTerm, k2 s (k4 s h), k2 s' (k4 s' h'), smul_dotProduct, dotProduct_smul, ap_unit,
      ← le_min (c := 2 * (smat (move i ω) (cen m) ⬝ᵥ smat (move i ω') (cen m))) (a := sz 0 + sz 1)]
    --> ⊢ 2 * ap_theta⁻¹ ^ 2 • ap_theta⁻¹ ^ 2 • (smat (move i ω) (cen (ap_par c 5)) ⬝ᵥ smat (move i ω') (cen (ap_par c 5))) + (ex 0 / ap_theta ^ 4 + ex 1 / ap_theta ^ 4) ≤ (2 * smat (move i ω) (cen m) ⬝ᵥ smat (move i ω') (cen m) + (ex 0 + ex 1)) * (1 / ap_theta ^ 4)
    · simp only [smul_eq_mul]; apply le_of_eq; /-> ⊢ 2 * (ap_theta⁻¹ ^ 2 * (ap_theta⁻¹ ^ 2 * smat (move i ω) (cen (ap_par c 5)) ⬝ᵥ smat (move i ω') (cen (ap_par c 5)))) + … = … -/ ring
    --> ⊢ 2 * smat (move i ω) (cen m) ⬝ᵥ smat (move i ω') (cen m) ≤ sz 0 + sz 1
    · grw [dot_le_mean, k4 s h, k4 s' h']; /-> ⊢ 2 * ((sz 0 + sz 1) / 2) ≤ sz 0 + sz 1 -/ linarith
    --> ⊢ 2 * smat (move i ω) (cen m) ⬝ᵥ smat (move i ω') (cen m) ≤ 8e-20 * …
    · grw [k1 s s']; norm_num; /-> ⊢ 2 * (… / 25000000000000000000) ≤ 1 / 12500000000000000000 * (↑(dot 0 1) + 2 * min 0 ((9516 * ↑(v 0 0 (m + 1)) - 1100000000) * (9516 * ↑(v 1 0 (m + 1)) - 1100000000))) -/ linarith
  --> ⊢ (∑ x ∈ range (2 * ap_par c 5 - 1), tilt ω ω' (cen (x + 1) + i) c) / ↑(2 * ap_par c 5 - 1) - tilt ω ω' (cen (ap_par c 5) + i) c = … - til (m - 1)
  · have this (x) (hx : x < 2 * m - 1) : tilt ω ω' (cen (x + 1) + i) c = til x := by rw [tilt, k3 s hx, k3 s' hx]
    rw [← this (m - 1) (by omega), Nat.sub_add_cancel m1, sum_congr rfl fun x hx => this x (mem_range.1 hx)]

end
end Ap
end

section -- MC.Bet
/-! Turning a random assertion about `f (part d i)` into a bound on the mean of `f`, and means of functions of `randint`s. -/
namespace MC
open MeasureTheory ProbabilityTheory Chance Finset

variable {P : Draw → Prop} {f : Draw → ℝ} {n : ℕ}

/-- What a passing check tells us about its random assertions. -/
abbrev Likely (P : Draw → Prop) : Prop := (1 : ℝ) / 10 ^ 9 < law.real {d | P d}

theorem Likely.mono {Q : Draw → Prop} (hp : Likely P) (h : ∀ d, P d → Q d) : Likely Q :=
  lt_of_lt_of_le hp (measureReal_mono h)

theorem integral_part (hf : AEStronglyMeasurable f law) (i : ℕ) : ∫ d, f (part d i) ∂law = ∫ d, f d ∂law := by
  … (left out)

/-- Markov's inequality for a product. -/
theorem bet (hi : Integrable f law) (h0 : ∀ d, 0 ≤ f d)
    (hp : Likely fun d => 1000000000 ≤ ∏ i ∈ range n, f (part d i)) : 1 < ∫ d, f d ∂law := by
  by_contra! h
  --> h : ∫ (d : Draw), f d ∂law ≤ 1  ⊢ False
  set g := fun d => f d + (1 - ∫ d, f d ∂law)
  have hg : Integrable g law := hi.add (integrable_const _)
  have hfg (d) : f d ≤ g d := by linarith [g]
  have g1 : ∫ d, g d ∂law = 1 := by simp [g, integral_add hi (integrable_const _)]
  have e : ∫ d, ∏ i ∈ range n, g (part d i) ∂law = 1 := by
    simp only [prod_range]
    --> ⊢ ∫ (d : Draw), ∏ i, g (part d ↑i) ∂law = 1
    rw [(indep_part.precomp (Fin.val_injective (n := n))).integral_fun_prod_comp (f := fun _ => g)
      (fun i => (measurable_part i).aemeasurable) fun i => by rw [(law_part i).map_eq]; /-> i : Fin n  ⊢ AEStronglyMeasurable g law -/ exact hg.1]
    --> ⊢ ∏ i, ∫ (ω : Draw), g (part ω ↑i) ∂law = 1
    simp only [integral_part hg.1, g1, prod_const_one]
  have := mul_meas_ge_le_integral_of_nonneg (.of_forall fun d => prod_nonneg fun i _ => (h0 _).trans (hfg _))
    (.of_integral_ne_zero (e.trans_ne one_ne_zero)) 1000000000
  --> this : 1000000000 * law.real {x | 1000000000 ≤ ∏ i ∈ range n, g (part x i)} ≤ ∫ (x : Draw), ∏ i ∈ range n, g (part x i) ∂law
  have h2 : _ < _ := hp.mono (Q := fun d => 1000000000 ≤ ∏ i ∈ range n, g (part d i))
    fun d hd => hd.trans (prod_le_prod (fun _ _ => h0 _) fun _ _ => hfg _)
  --> h2 : 1 / 10 ^ 9 < law.real {d | (fun d => 1000000000 ≤ ∏ i ∈ range n, g (part d i)) d}
  linarith

/-- The sharpest test: about `6.5 σ / √n` suffices, with `c ≈ ± 6.5 / (σ √n)`; the range of `f` hardly matters. -/
theorem bet_mean {c μ : ℝ} (hi : Integrable f law) (h0 : ∀ d, 0 ≤ 1 + c * (f d - μ))
    (hp : Likely fun d => 1000000000 ≤ ∏ i ∈ range n, (1 + c * (f (part d i) - μ))) : 0 < c * (∫ d, f d ∂law - μ) := by
  have := bet (f := fun d => 1 + c * (f d - μ)) (by fun_prop) h0 hp
  --> this : 1 < ∫ (d : Draw), 1 + c * (f d - μ) ∂law
  rw [integral_add (by fun_prop) (by fun_prop), integral_const_mul, integral_sub hi (by fun_prop)] at this
  --> this : 1 < ∫ (a : Draw), 1 ∂law + c * (∫ (a : Draw), f a ∂law - ∫ (a : Draw), μ ∂law)
  simpa using this

/-- Multiplicative Chernoff bound; `t = √(21 B / s)` is best. -/
theorem chernoff {B s t : ℝ} (hi : Integrable f law) (hB : 0 < B) (ht : 0 < t) (hf : ∀ d, 0 ≤ f d ∧ f d ≤ B)
    (hp : Likely fun d => ∑ i ∈ range n, f (part d i) ≤ s) : n * ∫ d, f d ∂law ≤ (s + 21 * B / t) * (1 + t) := by
  obtain rfl | hn := n.eq_zero_or_pos
  --> hp : Likely fun d => ∑ i ∈ range 0, f (part d i) ≤ s
  --> ⊢ ↑0 * ∫ (d : Draw), f d ∂law ≤ (s + 21 * B / t) * (1 + t)
  · have : 0 ≤ s := by by_contra h; /-> h : ¬0 ≤ s  ⊢ False -/ norm_num [Likely, h] at hp
    simp only [Nat.cast_zero, zero_mul]; /-> ⊢ 0 ≤ (s + 21 * B / t) * (1 + t) -/ positivity
  --> hn : n > 0
  set c := (t * s / B + 21) / n
  have key (d) : Real.exp (c - t / B * f d) ≤ Real.exp c * (1 - t / B / (1 + t) * f d) := by
    obtain ⟨h0, h1⟩ := hf d
    --> h0 : 0 ≤ f d;  h1 : f d ≤ B
    have : t / B * f d ≤ t := by grw [h1]; field_simp; rfl
    rw [sub_eq_add_neg, Real.exp_add, Real.exp_neg, div_mul_eq_mul_div _ (1 + t)]
    --> ⊢ Real.exp c * (Real.exp (t / B * f d))⁻¹ ≤ Real.exp c * (1 - t / B * f d / (1 + t))
    gcongr
    --> ⊢ (Real.exp (t / B * f d))⁻¹ ≤ 1 - t / B * f d / (1 + t)
    calc _ ≤ (t / B * f d + 1)⁻¹ := by gcongr; /-> ⊢ t / B * f d + 1 ≤ Real.exp (t / B * f d) -/ exact Real.add_one_le_exp _
      _ = 1 - t / B * f d / (1 + t / B * f d) := by (field_simp; /-> ⊢ B * (B + t * f d) = (t * f d + B) * (B + t * f d - t * f d) -/ ring1)
      _ ≤ _ := by gcongr
  have := bet (n := n) (f := fun d => Real.exp c * (1 - t / B / (1 + t) * f d)) (by fun_prop)
    (fun d => (Real.exp_nonneg _).trans (key d)) (hp.mono fun d hd => by
      --> d : Draw;  hd : ∑ i ∈ range n, f (part d i) ≤ s
      --> ⊢ 1000000000 ≤ ∏ i ∈ range n, Real.exp c * (1 - t / B / (1 + t) * f (part d i))
      refine le_trans ?_ (prod_le_prod (fun _ _ => Real.exp_nonneg _) fun _ _ => key _)
      --> ⊢ 1000000000 ≤ ∏ i ∈ range n, Real.exp (c - t / B * f (part d i))
      rw [← Real.exp_sum, sum_sub_distrib, ← mul_sum]
      --> ⊢ 1000000000 ≤ Real.exp (∑ x ∈ range n, c - t / B * ∑ i ∈ range n, f (part d i))
      grw [hd]
      --> ⊢ 1000000000 ≤ Real.exp (∑ x ∈ range n, c - t / B * s)
      rw [show ∑ _ ∈ range n, c - t / B * s = (21 : ℕ) * 1 by simp [c]; (field_simp; ring1), Real.exp_nat_mul]
      --> ⊢ 1000000000 ≤ Real.exp 1 ^ 21
      grw [← Real.exp_one_gt_d9]; /-> ⊢ 1000000000 ≤ 2.7182818283 ^ 21 -/ norm_num)
  --> this : 1 < ∫ (d : Draw), Real.exp c * (1 - t / B / (1 + t) * f d) ∂law
  rw [integral_const_mul, integral_sub (by fun_prop) (by fun_prop), integral_const_mul, integral_const,
    probReal_univ, one_smul] at this
  --> this : 1 < Real.exp c * (1 - t / B / (1 + t) * ∫ (a : Draw), f a ∂law)
  grw [Real.one_sub_le_exp_neg, ← Real.exp_add, Real.one_lt_exp_iff] at this
  --> this : 0 < c + -(t / B / (1 + t) * ∫ (a : Draw), f a ∂law)
  simp only [c] at this
  --> this : 0 < (t * s / B + 21) / ↑n + -(t / B / (1 + t) * ∫ (a : Draw), f a ∂law)
  field_simp at this ⊢
  --> this : 0 * B * ↑n * (1 + t) < (t * s + B * 21) * (1 + t) + -(t * ↑n * ∫ (a : Draw), f a ∂law)
  --> ⊢ t * ↑n * ∫ (a : Draw), f a ∂law ≤ (t * s + B * 21) * (1 + t)
  linarith

variable {ι : Type*} [Fintype ι] [DecidableEq ι] (m : ℕ) [NeZero m] {j : ι → ℕ}

noncomputable def digit (d : Draw) (k : ℕ) : Fin m := Fin.ofNat m (randint d k m)

@[simp] theorem val_digit (d : Draw) (k : ℕ) : (digit m d k).val = randint d k m := by simp [digit, randint]

@[fun_prop] theorem measurable_digit (k : ℕ) : Measurable (digit m · k) :=
  measurable_from_nat.comp (measurable_randint k m)

theorem integrable_digits (G : (ι → Fin m) → ℝ) : Integrable (fun d => G fun i => digit m d (j i)) law :=
  (Integrable.of_finite (f := G)).comp_measurable (f := fun d i => digit m d (j i)) (by fun_prop)

theorem integral_digits (hj : j.Injective) (G : (ι → Fin m) → ℝ) :
    ∫ d, G (fun i => digit m d (j i)) ∂law = (∑ w, G w) / m ^ Fintype.card ι := by
  have hm : Measurable fun d i => digit m d (j i) := by fun_prop
  have hi : iIndepFun (fun i d => digit m d (j i)) law := (indep_uniform.precomp hj).comp
    (fun _ u => Fin.ofNat m (⌊(m : ℝ) * u⌋₊ % m)) fun _ =>
      (measurable_from_nat (f := … (left out)
  have h1 (k) (a : Fin m) : (law.map (digit m · k) {a}).toReal = 1 / m := by
    rw [Measure.map_apply (by fun_prop) (by simp), ← law_randint k a.2]
    --> ⊢ (law ((fun x => digit m x k) ⁻¹' {a})).toReal = law.real {d | randint d k m = ↑a}
    simp [Measure.real, Set.preimage, Fin.ext_iff]
  rw [← integral_map (f := G) hm.aemeasurable (measurable_of_finite _).aestronglyMeasurable, integral_fintype .of_finite,
    (iIndepFun_iff_map_fun_eq_pi_map (by fun_prop)).1 hi]
  --> ⊢ ∑ x, (Measure.pi fun i => Measure.map (fun d => digit m d (j i)) law).real {x} • G x = (∑ w, G w) / ↑m ^ Fintype.card ι
  simp [Measure.real, h1, mul_sum, div_eq_inv_mul]

end MC
end

section -- Ap.Surface
/-! Exponential moments of `lps`, from Finner's inequality and the Monte Carlo test. -/
namespace Ap
noncomputable section
open Trap Finset Numerics Real Function

theorem one_lt_Ex {ι : Type} [Fintype ι] [DecidableEq ι] {ix : ι → ℕ} (hi : Injective ix) (f : (ι → Bool) → ℝ) (g : Chance.Draw → ℝ) {n : ℕ}
    (f0 : ∀ w, 0 ≤ f w) (g0 : ∀ D, 0 ≤ g D) (h : ∀ D, g D ≤ f fun i => Chance.randint D (ix i) 4 ≠ 0)
    (hp : MC.Likely fun D => 1000000000 ≤ ∏ i ∈ range n, g (Chance.part D i)) : 1 < Ex f := by
  let G (w : ι → Fin 4) := f fun i => (w i).1 ≠ 0
  refine (MC.bet (MC.integrable_digits 4 (j := ix) G) (fun _ => f0 _)
    (hp.mono fun D k => k.trans (prod_le_prod (fun _ _ => g0 _) fun _ _ => by simpa only [G, MC.val_digit] using h _))).trans_eq ?_
  --> ⊢ ∫ (d : Chance.Draw), G fun i => MC.digit 4 d (ix i) ∂Chance.law = Ex f
  have this (b) : prob b = (∑ a : Fin 4, if decide (a.1 ≠ 0) = b then 1 else 0) / 4 := by cases b <;> norm_num [prob, Fin.sum_univ_succ, -sum_boole]
  simp only [MC.integral_digits 4 hi, Ex, wt, this, prod_div_distrib, Fintype.prod_sum, Fintype.prod_boole, ← funext_iff, div_mul_eq_mul_div, ← sum_div, sum_mul]
  --> ⊢ (∑ w, G w) / ↑4 ^ Fintype.card ι = (∑ i, ∑ i_1, (if (fun x => decide (↑(i_1 x) ≠ 0)) = i then 1 else 0) * f i) / ∏ x, 4
  rw [sum_comm]; /-> ⊢ (∑ w, G w) / ↑4 ^ Fintype.card ι = (∑ y, ∑ x, (if (fun x => decide (↑(y x) ≠ 0)) = x then 1 else 0) * f x) / ∏ x, 4 -/ simp [G]

theorem Ex_pair {ι : Type} [Fintype ι] [DecidableEq ι] (f : (ι → Bool) → (ι → Bool) → ℝ) :
    (Ex fun w : Fin 2 × ι → Bool => f (w ⟨0, ·⟩) (w ⟨1, ·⟩)) = Ex fun a => Ex fun b => f a b :=
  Ex_comp₂ (Prod.mk_right_injective _) (Prod.mk_right_injective _) (by simp) f

variable [NeZero ap_L] {j j' c : ℕ} (P : Par.Facts) (F : Win.Facts) (h : Fits c j)

def shares (c : ℕ) (a b : Box c → Bool) : Set ℝ :=
  {x | ∃ (j j' : ℕ) (ω : Cfg ap_L j) (ω' : Cfg ap_L j') (i : _), Fits c j ∧ Fits c j' ∧ win ω i c = a ∧ win ω' i c = b ∧ share ω ω' i c = x}
def worst (c : ℕ) (ω : Cfg ap_L j) (ω' : Cfg ap_L j') : ℝ := ∑ i, sSup (shares c (win ω i c) (win ω' i c))

def winIx (h : ap_par c 0 ≤ j) (i : Port ap_L) (z : Box c) : Fin j × Fin ap_L :=
  (⟨if i.1 then j - 1 - z.1 else z.1, by grind⟩, Fin.ofNat _ (z.2 + 1) + i.2)

theorem win_eq (h : ap_par c 0 ≤ j) (ω : Cfg ap_L j) (i) : win ω i c = ω ∘ winIx h i := by
  ext z; rw [comp, winIx, ← opn_fin ω, win, mv]; congr 2; /-> z : Box c  ⊢ (if i.1 = true then ↑j - 1 - (↑↑z.1, Fin.ofNat ap_L (↑z.2 + 1)).1 else (↑↑z.1, Fin.ofNat ap_L (↑z.2 + 1)).1) = ↑↑⟨if i.1 = true then j - 1 - ↑z.1 else ↑z.1, ⋯⟩ -/ grind

theorem win_cut (ω : Cfg ap_L j) (i) : win (cut (ap_par c 0) ω) i c = win ω i c := by
  ext ⟨⟨y, _⟩, x⟩; rw [win, opn_cut _ _ (by grind [mv]), win]; simp only [mv]; congr 2; /-> x : Fin (2 * ap_par c 5 + 1);  y : ℕ;  isLt✝ : y < ap_par c 0  ⊢ (if (if i.1 = true then ↑(2 * ap_par c 0) - 1 - ↑y else ↑y) < ↑(ap_par c 0) then if i.1 = true then ↑(2 * ap_par c 0) - 1 - ↑y else ↑y else (if i.1 = true then ↑(2 * ap_par c 0) - 1 - ↑y else ↑y) + ↑j - 2 * ↑(ap_par c 0)) = if i.1 = true then ↑j - 1 - ↑y else ↑y -/ grind

include h in theorem Fits.card_le (p) : #{i | ∃ z, winIx h.2.1 i z = p} ≤ ap_par c 2 * (2 * ap_par c 5 + 1) := by
  let s : Finset Bool := if ap_par c 2 = 2 then univ else {decide (ap_par c 0 ≤ p.1)}
  have := h.2.2.2.1
  --> this : ap_par c 2 = 2 ∨ ap_par c 2 = 1 ∧ 2 * ap_par c 0 ≤ j
  refine (card_le_card_of_surjOn (s := s ×ˢ range (2 * ap_par c 5 + 1)) (fun z => (z.1, p.2 - Fin.ofNat _ (z.2 + 1))) fun i hi => ?_).trans ?_
  --> i : Bool × Fin ap_L;  hi : i ∈ ↑{i | ∃ z, winIx ⋯ i z = p}
  --> ⊢ i ∈ (fun z => (z.1, p.2 - Fin.ofNat ap_L (z.2 + 1))) '' ↑(s ×ˢ range (2 * ap_par c 5 + 1))
  · obtain ⟨z, rfl⟩ := (mem_filter.1 hi).2
    --> z : Box c;  hi : i ∈ ↑{i_1 | ∃ z_1, winIx ⋯ i_1 z_1 = winIx ⋯ i z}
    --> ⊢ i ∈ (fun z_1 => (z_1.1, (winIx ⋯ i z).2 - Fin.ofNat ap_L (z_1.2 + 1))) '' ↑(s ×ˢ range (2 * ap_par c 5 + 1))
    refine ⟨(i.1, z.2), mem_product.2 ⟨?_, mem_range.2 z.2.2⟩, by simp [winIx]⟩
    --> ⊢ (i.1, ↑z.2).1 ∈ s
    simp only [s, winIx]; split <;> simp; /-> h✝ : ¬ap_par c 2 = 2  ⊢ i.1 = decide (ap_par c 0 ≤ if i.1 = true then j - 1 - ↑z.1 else ↑z.1) -/ grind
  --> ⊢ #(s ×ˢ range (2 * ap_par c 5 + 1)) ≤ ap_par c 2 * (2 * ap_par c 5 + 1)
  · rcases this with e | ⟨e, -⟩ <;> simp [s, e]

include P F h

theorem Fits.inj (i) : Injective (winIx h.2.1 i) := by
  have := P.1.1; have := h.2.1; have := (F.2.1 c h.1).2.2.2.1
  --> this✝¹ : 50 ≤ ap_L;  this✝ : ap_par c 0 ≤ j;  this : ap_par c 5 ≤ 7
  rintro ⟨⟨_, _⟩, _, _⟩ ⟨⟨_, _⟩, _, _⟩
  --> isLt✝³ : val✝³ < ap_par c 0;  isLt✝² : val✝² < 2 * ap_par c 5 + 1;  isLt✝¹ : val✝¹ < ap_par c 0
  --> isLt✝ : val✝ < 2 * ap_par c 5 + 1
  --> ⊢ winIx ⋯ i (⟨val✝³, isLt✝³⟩, ⟨val✝², isLt✝²⟩) = winIx ⋯ i (⟨val✝¹, isLt✝¹⟩, ⟨val✝, isLt✝⟩) → (⟨val✝³, isLt✝³⟩, ⟨val✝², isLt✝²⟩) = (⟨val✝¹, isLt✝¹⟩, ⟨val✝, isLt✝⟩)
  simp only [winIx, Prod.mk.injEq, add_left_inj]
  --> ⊢ ⟨if i.1 = true then j - 1 - val✝³ else val✝³, ⋯⟩ = ⟨if i.1 = true then j - 1 - val✝¹ else val✝¹, ⋯⟩ ∧ Fin.ofNat ap_L (val✝² + 1) = Fin.ofNat ap_L (val✝ + 1) → ⟨val✝³, isLt✝³⟩ = ⟨val✝¹, isLt✝¹⟩ ∧ ⟨val✝², isLt✝²⟩ = ⟨val✝, isLt✝⟩
  simp (disch := omega) only [Fin.ext_iff, Fin.val_ofNat, Nat.mod_eq_of_lt]; /-> ⊢ ((if i.1 = true then j - 1 - val✝³ else val✝³) = …) ∧ val✝² + 1 = val✝ + 1 → val✝³ = val✝¹ ∧ val✝² = val✝ -/ split <;> omega

theorem Fits.le_worst (h' : Fits c j') (ω : Cfg ap_L j) (ω' : Cfg ap_L j') : lps ap_theta ω ω' ≤ worst c ω ω' :=
  (lps_le P F h h' ω ω').trans <| sum_le_sum fun i _ =>
    le_csSup ⟨_, fun _ ⟨_, _, _, _, _, h, h', _, _, e⟩ => e ▸ share_le_cap P F h h' _ _ _⟩ ⟨_, _, _, _, i, h, h', rfl, rfl, rfl⟩

theorem Fits.nonempty (a b) : (shares c a b).Nonempty := by
  obtain ⟨ω, rfl⟩ := (h.inj P F 0).surjective_comp_right a
  --> ω : Fin j × Fin ap_L → Bool  ⊢ (shares c ((fun g => g ∘ winIx ⋯ 0) ω) b).Nonempty
  obtain ⟨ω', rfl⟩ := (h.inj P F 0).surjective_comp_right b
  --> ω' : Fin j × Fin ap_L → Bool
  --> ⊢ (shares c ((fun g => g ∘ winIx ⋯ 0) ω) ((fun g => g ∘ winIx ⋯ 0) ω')).Nonempty
  exact ⟨_, _, _, ω, ω', 0, h, h, win_eq .., win_eq .., rfl⟩

variable (hp : MC.Likely Win.Passes)
include hp

theorem Fits.mean_le : (Ex fun w : Fin 2 × Box c → Bool => exp (ap_exp c * sSup (shares c (w ⟨0, ·⟩) (w ⟨1, ·⟩)))) ≤ exp (ap_exp c * ap_val c 3) := by
  obtain ⟨-, -, -, m4, c0, cap, -⟩ := F.2.1 c h.1
  --> m4 : ap_par c 5 ≤ 7;  c0 : ap_val c 4 < 0;  cap : 0 ≤ ap_bet c (ap_val c 2)
  have anti {x y} (h : x ≤ y) : ap_bet c y ≤ ap_bet c x := by
    refine add_le_add le_rfl (mul_le_mul_of_nonpos_left ?_ c0.le)
    --> ⊢ rexp (ap_pre c 0 * x) - ap_pre c 1 ≤ rexp (ap_pre c 0 * y) - ap_pre c 1
    simp only [ap_pre, ap_exp, if_true]; gcongr
  have top (a b) : sSup (shares c a b) ≤ ap_val c 2 :=
    csSup_le (h.nonempty P F a b) fun _ ⟨_, _, _, _, _, h, h', _, _, e⟩ => e ▸ share_le_cap P F h h' _ _ _
  have := one_lt_Ex (ix := fun z : Fin 2 × Box c => 32 * z.2.1 + 2 * (z.2.2 + 1) + z.1)
    (by rintro ⟨⟨_, _⟩, ⟨_, _⟩, _, _⟩ ⟨⟨_, _⟩, ⟨_, _⟩, _, _⟩; simp; /-> isLt✝⁵ : val✝⁵ < 2;  isLt✝⁴ : val✝⁴ < ap_par c 0;  isLt✝³ : val✝³ < 2 * ap_par c 5 + 1;  isLt✝² : val✝² < 2;  isLt✝¹ : val✝¹ < ap_par c 0;  isLt✝ : val✝ < 2 * ap_par c 5 + 1  ⊢ 32 * val✝⁴ + 2 * (val✝³ + 1) + val✝⁵ = 32 * val✝¹ + 2 * (val✝ + 1) + val✝² → val✝⁵ = val✝² ∧ val✝⁴ = val✝¹ ∧ val✝³ = val✝ -/ omega)
    (fun w => ap_bet c (sSup (shares c (w ⟨0, ·⟩) (w ⟨1, ·⟩)))) (fun D => ap_bet c (min (ap_val c 2) (ap_stat D c))) (n := ap_par c 4)
    (fun _ => cap.trans (anti (top _ _))) (fun _ => cap.trans (anti (min_le_left ..)))
    (fun D => anti <| le_min (top _ _) <| csSup_le (h.nonempty P F _ _) fun _ ⟨_, _, _, _, _, h, h', k, k', e⟩ => e ▸ share_le_stat P F h h' _ _ _ k k')
    (hp.mono fun D k => by simpa only [Nat.div_add_mod] using k.1 (c / 5) (by have := h.1; omega) (c % 5) (by omega))
  --> this : 1 < Ex fun w => ap_bet c (sSup (shares c (fun x => w (0, x)) fun x => w (1, x)))
  simp [ap_bet, ap_pre, Ex_add, Ex_const_mul, Ex_sub] at this
  --> this : 0 < ap_val c 4 * ((Ex fun ω => rexp (ap_exp c * sSup (shares c (fun x => ω (0, x)) fun x => ω (1, x)))) - rexp (ap_exp c * ap_val c 3))
  nlinarith

theorem Fits.moment : Moment (ap_par c 3) (ap_L * ap_val c 3) fun a b : Cfg ap_L j => worst c a b := by
  unfold Moment
  --> ⊢ (Ex fun a => Ex fun b => rexp ((↑(ap_par c 3) + 2) / (↑(ap_par c 3) + 1) * (fun a b => worst c a b) a b)) ≤ rexp ((↑(ap_par c 3) + 2) / (↑(ap_par c 3) + 1) * (2 * (↑ap_L * ap_val c 3)))
  generalize e : ((ap_par c 3 + 2) / (ap_par c 3 + 1) : ℝ) = p
  --> p : ℝ;  e : (↑(ap_par c 3) + 2) / (↑(ap_par c 3) + 1) = p
  --> ⊢ (Ex fun a => Ex fun b => rexp (p * (fun a b => worst c a b) a b)) ≤ rexp (p * (2 * (↑ap_L * ap_val c 3)))
  have := finner_window (k := ap_par c 2 * (2 * ap_par c 5 + 1)) (by have := h.2.2.2.1; simp; omega) (fun i => Prod.map (@id (Fin 2)) (winIx h.2.1 i))
    (fun i => injective_id.prodMap (h.inj P F i))
    (fun p => le_trans (card_le_card <| monotone_filter_right _ fun _ _ ⟨z, e⟩ => ⟨z.2, congrArg Prod.snd e⟩) (h.card_le p.2))
    (fun w => p * sSup (shares c (w ⟨0, ·⟩) (w ⟨1, ·⟩))) (p * ap_val c 3) (by simpa [ap_exp, e, mul_assoc] using h.mean_le P F hp)
  --> this : (Ex fun ω => rexp (∑ a, p * sSup (shares c (fun x => (fun z => ω (Prod.map id (winIx ⋯ a) z)) (0, x)) fun x => (fun z => ω (Prod.map id (winIx ⋯ a) z)) (1, x)))) ≤ rexp (↑(Fintype.card (Port ap_L)) * (p * ap_val c 3))
  simp only [← Ex_pair, worst, mul_sum, win_eq h.2.1]
  --> ⊢ (Ex fun w => rexp (∑ i, p * sSup (shares c ((fun x => w (0, x)) ∘ winIx ⋯ i) ((fun x => w (1, x)) ∘ winIx ⋯ i)))) ≤ …
  exact this.trans_eq (by simp; /-> ⊢ 2 * ↑ap_L * (p * ap_val c 3) = p * (2 * (↑ap_L * ap_val c 3)) -/ ring)

theorem Fits.moment_lps : Moment (ap_par c 3) (ap_L * ap_val c 3) fun a b : Cfg ap_L j => lps ap_theta a b :=
  le_trans (by gcongr; exact h.le_worst P F h _ _) (h.moment P F hp)

omit h in theorem thick (h : ∀ j, 2 * ap_par c 0 ≤ j → Fits c j) : Thick ap_L ap_theta (ap_par c 0) (ap_L * ap_val c 3) :=
  ⟨_, ⟨_, (h _ le_rfl).moment P F hp⟩, fun k k' a b => by simpa only [worst, win_cut] using (h _ k).le_worst P F (h _ k') a b⟩

end
end Ap
end

section -- Ga.Alg
/-! Fock spaces with bosons and fermions going in two directions. -/
namespace Ap.Ga
noncomputable section
open Finset Filter Asymptotics Real

def eps (s : Bool) : ℝ := if s then -1 else 1
def sg (s σ : Bool) : ℝ := eps (s && !σ)
@[simp] theorem eps_true : eps true = -1 := rfl
@[simp] theorem eps_false : eps false = 1 := rfl
@[simp] theorem eps_sq (s) : eps s ^ 2 = 1 := by cases s <;> simp
@[simp] theorem eps_self (s) : eps s * eps s = 1 := by cases s <;> simp
@[simp] theorem abs_eps (s) : |eps s| = 1 := by cases s <;> simp
@[simp] theorem eps_ne (s) : eps s ≠ 0 := by cases s <;> simp
theorem eps_xor (a b) : eps (a ^^ b) = eps a * eps b := by cases a <;> cases b <;> simp
theorem eps_and (s a b) : eps (s && (a ^^ b)) = eps (s && a) * eps (s && b) := by
  rw [Bool.and_xor_distrib_left, eps_xor]

/-- (creates, goes forward) -/
abbrev Kind := Bool × Bool
abbrev adj (k : Kind) : Kind := (!k.1, k.2)
def brk (s : Bool) (k k' : Kind) : ℝ := if k' = adj k then (if k.1 then -eps s else 1) else 0

/-- The operator of species `s`, leg `i` and kind `k` is `f ↦ c s i k * f ∘ τ s i k`. -/
structure Alg (I ι : Type) [Fintype ι] [DecidableEq ι] where
  deg : I → ℕ
  odd : I → Bool
  vac : I
  c : Bool → ι → Kind → I → ℝ
  τ : Bool → ι → Kind → I → I
  summable : ∀ a < 0, Summable fun x => exp (a * deg x)
  deg_zero (x) : deg x = 0 ↔ x = vac
  odd_vac : odd vac = false
  odd_τ (s i k x) : odd (τ s i k x) = (s ^^ odd x)
  step (s i k x) : c s i k x ≠ 0 → τ s i (adj k) (τ s i k x) = x ∧ c s i (adj k) (τ s i k x) = c s i k x ∧
    (deg (τ s i k x) : ℝ) = deg x + eps k.1
  number (x) : ∑ i, ∑ s, ∑ σ, c s i (true, σ) x ^ 2 = deg x
  ccr (s i k i' k' x) (f : I → ℝ) : c s i k x * c s i' k' (τ s i k x) * f (τ s i' k' (τ s i k x)) =
    eps s * c s i' k' x * c s i k (τ s i' k' x) * f (τ s i k (τ s i' k' x)) + (if i = i' then brk s k k' else 0) * f x

variable {I I' J ι ι' κ M M' : Type} [Fintype ι] [DecidableEq ι] [Fintype ι'] [DecidableEq ι'] [Fintype κ] [DecidableEq κ]
  (E : Alg I ι) (E' : Alg I' ι') [NormedAddCommGroup M] [NormedSpace ℝ M] [NormedAddCommGroup M'] [NormedSpace ℝ M']

def Alg.prod (e : I × I' ≃ J) (m : ι ⊕ ι' ≃ κ) : Alg J κ where
  deg z := E.deg (e.symm z).1 + E'.deg (e.symm z).2
  odd z := E.odd (e.symm z).1 ^^ E'.odd (e.symm z).2
  vac := e (E.vac, E'.vac)
  c s i k z := (m.symm i).elim (E.c s · k (e.symm z).1) (eps (s && E.odd (e.symm z).1) * E'.c s · k (e.symm z).2)
  τ s i k z := e ((m.symm i).elim (fun i => (e.symm z).map (E.τ s i k) id) fun i => (e.symm z).map id (E'.τ s i k))
  summable a h := e.summable_iff.1 <| by
    --> ⊢ Summable ((fun x => rexp (a * ↑(E.deg (e.symm x).1 + E'.deg (e.symm x).2))) ∘ ⇑e)
    simpa [Function.comp_def, mul_add, exp_add] using
      (E.summable a h).mul_of_nonneg (E'.summable a h) (fun _ => exp_nonneg _) fun _ => exp_nonneg _
  deg_zero := by simp only [Nat.add_eq_zero_iff, deg_zero, e.surjective.forall, Equiv.symm_apply_apply, EmbeddingLike.apply_eq_iff_eq, Prod.forall, Prod.mk.injEq, implies_true]
  odd_vac := by simp [Alg.odd_vac]
  odd_τ s i k z := by rcases m.symm i with i | i <;> simp [Alg.odd_τ]; /-> i : ι'  ⊢ (E.odd (e.symm z).1 ^^ (s ^^ E'.odd (e.symm z).2)) = (s ^^ (E.odd (e.symm z).1 ^^ E'.odd (e.symm z).2)) -/ exact Bool.xor_left_comm ..
  step s i k z := by
    obtain ⟨⟨x, y⟩, rfl⟩ := e.surjective z
    --> x : I;  y : I'  ⊢ (long)
    rcases m.symm i with i | i <;> simp only [Equiv.symm_apply_apply, Sum.elim_inl, ne_eq, Prod.map_apply, id_eq, EmbeddingLike.apply_eq_iff_eq, Prod.mk.injEq, and_true, Nat.cast_add, Sum.elim_inr, mul_eq_zero, eps_ne, false_or, true_and, mul_eq_mul_left_iff, or_false]
    --> i : ι
    --> ⊢ ¬E.c s i k x = 0 → E.τ s i (adj k) (E.τ s i k x) = x ∧ E.c s i (adj k) (E.τ s i k x) = E.c s i k x ∧ ↑(E.deg (E.τ s i k x)) + ↑(E'.deg y) = ↑(E.deg x) + ↑(E'.deg y) + eps k.1
    exacts [by grind [E.step s i k x], by grind [E'.step s i k y]]
  number z := by simp only [Fintype.univ_bool, mem_singleton, Bool.true_eq_false, not_false_eq_true, sum_insert, sum_singleton, Bool.true_and, Bool.false_and, eps_false, one_mul, ← m.sum_comp, Equiv.symm_apply_apply, Fintype.sum_sum_type, Sum.elim_inl, Sum.elim_inr, mul_pow, eps_sq, Nat.cast_add, ← number]
  ccr s i k i' k' z f := by
    obtain ⟨⟨x, y⟩, rfl⟩ := e.surjective z
    --> x : I;  y : I'  ⊢ (long)
    have := eps_sq s; have := eps_sq (s && E.odd x)
    --> this✝ : eps s ^ 2 = 1;  this : eps (s && E.odd x) ^ 2 = 1  ⊢ (long)
    obtain ⟨i | i, rfl⟩ := m.surjective i <;> obtain ⟨i' | i', rfl⟩ := m.surjective i' <;> simp only [Equiv.symm_apply_apply, Sum.elim_inl, Prod.map_apply, id_eq, odd_τ, eps_and, Bool.and_self, EmbeddingLike.apply_eq_iff_eq, Sum.inl.injEq, Sum.elim_inr, reduceCtorEq, ↓reduceIte, zero_mul, add_zero, mul_eq_mul_right_iff, Sum.inr.injEq]
    --> i i' : ι
    --> ⊢ E.c s i k x * E.c s i' k' (E.τ s i k x) * f (e (E.τ s i' k' (E.τ s i k x), y)) = eps s * E.c s i' k' x * E.c s i k (E.τ s i' k' x) * f (e (E.τ s i k (E.τ s i' k' x), y)) + (if i = i' then brk s k k' else 0) * f (e (x, y))
    · exact E.ccr s i k i' k' x fun x => f (e (x, y))
    --> i : ι;  i' : ι'
    --> ⊢ E.c s i k x * (eps s * eps (s && E.odd x) * E'.c s i' k' y) = eps s * (eps (s && E.odd x) * E'.c s i' k' y) * E.c s i k x ∨ f (e (E.τ s i k x, E'.τ s i' k' y)) = 0
    · grind
    --> i : ι';  i' : ι
    --> ⊢ eps (s && E.odd x) * E'.c s i k y * E.c s i' k' x = eps s * E.c s i' k' x * (eps s * eps (s && E.odd x) * E'.c s i k y) ∨ f (e (E.τ s i' k' x, E'.τ s i k y)) = 0
    · grind
    --> i i' : ι'
    --> ⊢ eps (s && E.odd x) * E'.c s i k y * (eps (s && E.odd x) * E'.c s i' k' (E'.τ s i k y)) * f (e (x, E'.τ s i' k' (E'.τ s i k y))) = eps s * (eps (s && E.odd x) * E'.c s i' k' y) * (eps (s && E.odd x) * E'.c s i k (E'.τ s i' k' y)) * f (e (x, E'.τ s i k (E'.τ s i' k' y))) + (if i = i' then brk s k k' else 0) * f (e (x, y))
    · have := E'.ccr s i k i' k' y fun y => f (e (x, y)); /-> this : E'.c s i k y * E'.c s i' k' (E'.τ s i k y) * f (e (x, E'.τ s i' k' (E'.τ s i k y))) = eps s * E'.c s i' k' y * E'.c s i k (E'.τ s i' k' y) * f (e (x, E'.τ s i k (E'.τ s i' k' y))) + (if i = i' then brk s k k' else 0) * f (e (x, y)) -/ grind

def Alg.flip : Alg I ι where
  __ := E
  c s i k x := eps (s && (k.1 ^^ k.2)) * eps (s && E.odd x) * E.c s i (k.1, !k.2) x
  τ s i k := E.τ s i (k.1, !k.2)
  odd_τ s i k := E.odd_τ s i _
  step s i k x h := by
    --> ⊢ E.τ s i ((adj k).1, !(adj k).2) (E.τ s i (k.1, !k.2) x) = x ∧ eps (s && ((adj k).1 ^^ (adj k).2)) * eps (s && E.odd (E.τ s i (k.1, !k.2) x)) * E.c s i ((adj k).1, !(adj k).2) (E.τ s i (k.1, !k.2) x) = eps (s && (k.1 ^^ k.2)) * eps (s && E.odd x) * E.c s i (k.1, !k.2) x ∧ ↑(E.deg (E.τ s i (k.1, !k.2) x)) = ↑(E.deg x) + eps k.1
    have := E.step s i (k.1, !k.2) x (right_ne_zero_of_mul h)
    --> this : E.τ s i (adj (k.1, !k.2)) (E.τ s i (k.1, !k.2) x) = x ∧ E.c s i (adj (k.1, !k.2)) (E.τ s i (k.1, !k.2) x) = E.c s i (k.1, !k.2) x ∧ ↑(E.deg (E.τ s i (k.1, !k.2) x)) = ↑(E.deg x) + eps (k.1, !k.2).1
    simp only [adj] at this
    --> this : E.τ s i (!k.1, !k.2) (E.τ s i (k.1, !k.2) x) = x ∧ E.c s i (!k.1, !k.2) (E.τ s i (k.1, !k.2) x) = E.c s i (k.1, !k.2) x ∧ ↑(E.deg (E.τ s i (k.1, !k.2) x)) = ↑(E.deg x) + eps k.1
    simp only [this, E.odd_τ, eps_and]
    --> ⊢ True ∧ eps (s && !k.1) * eps (s && k.2) * (eps (s && s) * eps (s && E.odd x)) * E.c s i (k.1, !k.2) x = eps (s && k.1) * eps (s && k.2) * eps (s && E.odd x) * E.c s i (k.1, !k.2) x ∧ True
    rcases k with ⟨_ | _, σ⟩ <;> cases s <;> simp
  number x := by simp only [Fintype.univ_bool, Bool.true_bne, mul_pow, eps_sq, mul_one, one_mul, mem_singleton, Bool.true_eq_false, not_false_eq_true, sum_insert, Bool.not_true, sum_singleton, Bool.not_false, add_comm, ← E.number]
  ccr s i k i' k' x f := by
    have h := E.ccr s i (k.1, !k.2) i' (k'.1, !k'.2) x f
    --> h : E.c s i (k.1, !k.2) x * E.c s i' (k'.1, !k'.2) (E.τ s i (k.1, !k.2) x) * f (E.τ s i' (k'.1, !k'.2) (E.τ s i (k.1, !k.2) x)) = eps s * E.c s i' (k'.1, !k'.2) x * E.c s i (k.1, !k.2) (E.τ s i' (k'.1, !k'.2) x) * f (E.τ s i (k.1, !k.2) (E.τ s i' (k'.1, !k'.2) x)) + (if i = i' then brk s (k.1, !k.2) (k'.1, !k'.2) else 0) * f x
    --> ⊢ (long)
    have : brk s k k' = eps s * eps (s && (k.1 ^^ k.2)) * eps (s && (k'.1 ^^ k'.2)) * brk s (k.1, !k.2) (k'.1, !k'.2) := by
      clear h; revert s k k'; /-> ⊢ ∀ (s : Bool) (k k' : Kind), … -/ simp [brk]
    simp only [E.odd_τ, eps_and s s, Bool.and_self, this]
    have := eps_sq (s && E.odd x)
    --> this : eps (s && E.odd x) ^ 2 = 1  ⊢ (long)
    grind

def mv (κ : Bool) (a : ℕ) : ℕ := if κ then a - 1 else a + 1
def cf (κ : Bool) (a : ℕ) : ℝ := if κ then √a else √(a + 1)
def fmv (σ : Bool) : Fin 4 → Fin 4 := if σ then ![1, 0, 3, 2] else ![2, 3, 0, 1]
def fcf (k : Kind) : Fin 4 → ℤ :=
  if k.2 then (if k.1 then ![0, 1, 0, 1] else ![1, 0, 1, 0]) else if k.1 then ![0, 0, 1, -1] else ![1, -1, 0, 0]
def fodd : Fin 4 → Bool := ![false, true, true, false]

def leg : Alg Trap.Lab Unit where
  deg := Trap.deg
  odd x := fodd x.2.2
  vac := 0
  c s _ k x := if s then fcf k x.2.2 else cf k.1 (if k.2 then x.1 else x.2.1)
  τ s _ k x := if s then (x.1, x.2.1, fmv k.2 x.2.2) else if k.2 then (mv k.1 x.1, x.2) else (x.1, mv k.1 x.2.1, x.2.2)
  summable a h := by
    --> ⊢ Summable fun x => rexp (a * ↑(Trap.deg x))
    have g := summable_exp_nat_mul_iff.2 h
    --> g : Summable fun n => rexp (↑n * a)
    refine (g.mul_of_nonneg (g.mul_of_nonneg (g := fun f : Fin 4 => exp (a * (![0, 1, 1, 2] f : ℕ))) .of_finite ?_ ?_) ?_ ?_).congr
      fun x => by simp only [← exp_add, Trap.deg]; push_cast; /-> x : ℕ × ℕ × Fin 4  ⊢ rexp (↑x.1 * a + (↑x.2.1 * a + a * ↑(![0, 1, 1, 2] x.2.2))) = rexp (a * (↑x.1 + ↑x.2.1 + ↑(![0, 1, 1, 2] x.2.2))) -/ ring_nf
    --> ⊢ 0 ≤ fun n => rexp (↑n * a)
    all_goals intro; simp only [Pi.zero_apply]; positivity
  deg_zero := fun (a, b, f) => by fin_cases f <;> simp [Trap.deg]
  odd_vac := rfl
  odd_τ s _ k x := by
    --> ⊢ fodd (if s = true then (x.1, x.2.1, fmv k.2 x.2.2) else if k.2 = true then (mv k.1 x.1, x.2) else (x.1, mv k.1 x.2.1, x.2.2)).2.2 = (s ^^ fodd x.2.2)
    have : ∀ σ f, fodd (fmv σ f) = !fodd f := by decide
    grind
  step := fun s _ k (a, b, f) => by
    cases s
    · rcases k with ⟨_ | _, _ | _⟩ <;> simp +contextual only [Bool.false_eq_true, ↓reduceIte, cf, ne_eq, mv, Bool.not_false, add_tsub_cancel_right, Nat.cast_add, Nat.cast_one, Trap.deg, Nat.succ_eq_add_one, Nat.reduceAdd, eps_false, true_and, Nat.cast_nonneg, sqrt_eq_zero, Nat.cast_eq_zero, Bool.not_true, Nat.one_le_iff_ne_zero, not_false_eq_true, Nat.sub_add_cancel, Nat.cast_sub, sub_add_cancel, eps_true] <;> grind
    · revert k; fin_cases f <;> simp only [↓reduceIte, fcf, Int.reduceNeg, Fin.zero_eta, Fin.isValue, ne_eq, Int.cast_eq_zero, fmv, Prod.mk.injEq, true_and, Bool.not_eq_eq_eq_not, Bool.not_true, Int.cast_inj, Trap.deg, Nat.succ_eq_add_one, Nat.reduceAdd, Nat.cast_add, Matrix.cons_val_zero, add_zero, add_right_inj, Prod.forall, Bool.forall_bool, Bool.false_eq_true, Matrix.cons_val, Nat.cast_one, Matrix.cons_val_one, one_ne_zero, not_false_eq_true, eps_false, and_self, imp_self, not_true_eq_false, Bool.true_eq_false, eps_true, IsEmpty.forall_iff, Fin.mk_one, Nat.cast_ofNat, CharP.cast_eq_zero, neg_eq_zero, forall_const, and_true, add_neg_cancel_right, add_eq_left, OfNat.ofNat_ne_zero, and_false, Fin.reduceFinMk, add_left_inj, left_eq_add] <;> ring
  number := fun (a, b, f) => by fin_cases f <;> simp only [univ_unique, PUnit.default_eq_unit, Fintype.univ_bool, fcf, ↓reduceIte, Int.reduceNeg, Fin.zero_eta, Fin.isValue, cf, Nat.cast_ite, ite_pow, sum_ite_irrel, mem_singleton, Bool.true_eq_false, not_false_eq_true, sum_insert, Matrix.cons_val_zero, Int.cast_zero, ne_eq, OfNat.ofNat_ne_zero, zero_pow, sum_singleton, Bool.false_eq_true, add_zero, Nat.cast_nonneg, sq_sqrt, zero_add, sum_const, card_singleton, smul_add, one_smul, Trap.deg, Nat.succ_eq_add_one, Nat.reduceAdd, Nat.cast_add, Fin.mk_one, Matrix.cons_val_one, Int.cast_one, one_pow, Nat.cast_one, Fin.reduceFinMk, Matrix.cons_val, Int.cast_neg, even_two, Even.neg_pow, Nat.cast_ofNat] <;> ring
  ccr := fun s _ k _ k' (a, b, c) f => by
    cases s
    · rcases k with ⟨_ | _, _ | _⟩ <;> rcases k' with ⟨_ | _, _ | _⟩ <;> simp only [Bool.false_eq_true, ↓reduceIte, cf, mv, Nat.cast_add, Nat.cast_one, eps_false, one_mul, brk, Prod.mk.injEq, Bool.not_false, and_true, zero_mul, add_zero, Bool.true_eq_false, and_self, add_tsub_cancel_right, and_false, Bool.not_true, neg_mul] <;>
        first | ring1 | cases a <;> cases b <;> simp (disch := positivity) only [CharP.cast_eq_zero, zero_add, sqrt_one, mul_one, one_mul, sqrt_zero, zero_tsub, zero_mul, Nat.cast_add, Nat.cast_one, mul_self_sqrt, add_tsub_cancel_right, add_neg_cancel] <;> ring
    · revert k k'; fin_cases c <;> simp [fmv, fcf, brk]

def consIx (n : ℕ) : Unit ⊕ Fin n ≃ Fin (n + 1) :=
  ⟨Sum.elim (fun _ => 0) Fin.succ, Fin.cases (.inl ()) .inr, by rintro (_ | _) <;> simp, Fin.cases rfl fun _ => rfl⟩

def row : ∀ L, Alg (Fin L → Trap.Lab) (Fin L)
  | 0 => ⟨0, fun _ => false, 0, 0, fun _ _ _ => id, fun _ _ => .of_finite, by simp [eq_iff_true_of_subsingleton], rfl, by simp only [Bool.bne_false, Bool.false_eq, forall_const, IsEmpty.forall_iff, implies_true], by simp, by simp, by simp only [Pi.zero_apply, mul_zero, Matrix.zero_empty, zero_mul, ite_mul, zero_add, right_eq_ite_iff, zero_eq_mul, Fin.forall_fin_zero_pi, Matrix.finZeroElim_eq_zero, Prod.forall, Bool.forall_bool, IsEmpty.forall_iff, implies_true]⟩
  | L + 1 => leg.prod (row L) (Fin.consEquiv fun _ => _) (consIx L)

/-- Kernels. Direction `true` now means outwards. -/
def Alg.ker : Alg (I × I) (Bool × ι) := E.prod E.flip (.refl _) ((Equiv.sumComm _ _).trans (Equiv.boolProdEquivSum _).symm)

def Bd (w : I → ℝ) (f : I → M) : Prop := f =O[⊤] fun x => exp (w x)

section
omit [NormedSpace ℝ M]
variable {w w' : I → ℝ} {f : I → M}
theorem bd_iff : Bd w f ↔ ∃ C, ∀ x, ‖f x‖ ≤ C * exp (w x) := by simp only [Bd, isBigO_top, norm_eq_abs, abs_exp]
theorem Bd.mono (h : Bd w f) (C : ℝ) (k : ∀ x, w x ≤ C + w' x) : Bd w' f :=
  IsBigO.trans h (bd_iff.2 ⟨exp C, by simpa [← exp_add]⟩)
theorem Bd.comp (h : Bd w f) (g : J → I) : Bd (fun x => w (g x)) fun x => f (g x) := h.comp_tendsto tendsto_top
theorem Bd.summable [CompleteSpace M] (h : Bd w f) (k : Summable fun x => exp (w x)) : Summable f :=
  summable_of_isBigO k (IsBigO.mono h le_top)
theorem Bd.mul {R : Type} [NormedRing R] {f g : I → R} (h : Bd w f) (k : Bd w' g) :
    Bd (fun x => w x + w' x) fun x => f x * g x := by simpa only [Bd, exp_add] using IsBigO.mul h k
end

namespace Alg
abbrev p (s : Bool) (x : I) : ℝ := eps (s && E.odd x)
def act (s : Bool) (w : ι → Kind → ℝ) (f : I → M) (x : I) : M := ∑ i, ∑ k, w i k • E.c s i k x • f (E.τ s i k x)
/-- The transposed operator. -/
abbrev tact (s : Bool) (w : ι → Kind → ℝ) (f : I → M) (x : I) : M := E.act s (fun i k => w i (adj k)) f x

variable (s : Bool) (w w' : ι → Kind → ℝ) (f g : I → M) (x : I)

@[simp] theorem deg_vac : E.deg E.vac = 0 := (E.deg_zero _).2 rfl
theorem act_map (φ : M →ₗ[ℝ] M') : φ (E.act s w f x) = E.act s w (fun y => φ (f y)) x := by simp only [act, map_sum, map_smul]
theorem act_smul (c : ℝ) : E.act s w (fun y => c • f y) x = c • E.act s w f x := by simp only [act, smul_sum, smul_comm c]
theorem act_add : E.act s w (fun y => f y + g y) x = E.act s w f x + E.act s w g x := by simp only [act, smul_add, sum_add_distrib]
theorem act_sub : E.act s w (fun y => f y - g y) x = E.act s w f x - E.act s w g x := by simp only [act, smul_sub, sum_sub_distrib]
@[simp] theorem act_zero : E.act s w (fun _ => (0 : M)) x = 0 := by simp [act]
theorem act_mul {R : Type} [NormedCommRing R] [NormedAlgebra ℝ R] (f : I → R) (c : R) :
    E.act s w (fun y => c * f y) x = c * E.act s w f x ∧ E.act s w (fun y => f y * c) x = E.act s w f x * c := by
  simp only [act, mul_sum, Algebra.mul_smul_comm, sum_mul, Algebra.smul_mul_assoc, and_self]
theorem act_congr {s w x} {f g : I → M} (h : ∀ y, E.odd y = (s ^^ E.odd x) → f y = g y) : E.act s w f x = E.act s w g x := by
  simp only [act, h _ (E.odd_τ ..)]
theorem act_hasSum {F : I → J → M} {f : I → M} (h : ∀ y, HasSum (F y) (f y)) :
    HasSum (fun m => E.act s w (F · m) x) (E.act s w f x) :=
  hasSum_sum fun _ _ => hasSum_sum fun _ _ => ((h _).const_smul _).const_smul _

theorem act_ccr (f : I → ℝ) : E.act s w (E.act s w' f) x =
    eps s * E.act s w' (E.act s w f) x + (∑ i, ∑ k, ∑ k', w i k * w' i k' * brk s k k') * f x := by
  have := Fintype.sum_congr _ _ fun m : ι × Kind => Fintype.sum_congr _ _ fun n : ι × Kind =>
    congr(w m.1 m.2 * w' n.1 n.2 * $(E.ccr s m.1 m.2 n.1 n.2 x f))
  --> this : ∑ a, ∑ a_1, w a.1 a.2 * w' a_1.1 a_1.2 * (E.c s a.1 a.2 x * E.c s a_1.1 a_1.2 (E.τ s a.1 a.2 x) * f (E.τ s a_1.1 a_1.2 (E.τ s a.1 a.2 x))) = ∑ a, ∑ a_1, w a.1 a.2 * w' a_1.1 a_1.2 * (eps s * E.c s a_1.1 a_1.2 x * E.c s a.1 a.2 (E.τ s a_1.1 a_1.2 x) * f (E.τ s a.1 a.2 (E.τ s a_1.1 a_1.2 x)) + (if a.1 = a_1.1 then brk s a.2 a_1.2 else 0) * f x)
  simp only [mul_add, sum_add_distrib] at this
  --> this : … = ∑ x_1, ∑ x_2, w x_1.1 x_1.2 * w' x_2.1 x_2.2 * (eps s * E.c s x_2.1 x_2.2 x * E.c s x_1.1 x_1.2 (E.τ s x_2.1 x_2.2 x) * f (E.τ s x_1.1 x_1.2 (E.τ s x_2.1 x_2.2 x))) + ∑ x_1, ∑ x_2, w x_1.1 x_1.2 * w' x_2.1 x_2.2 * ((if x_1.1 = x_2.1 then brk s x_1.2 x_2.2 else 0) * f x)
  nth_rw 2 [sum_comm] at this
  --> this : … = ∑ y, ∑ x_1, w x_1.1 x_1.2 * w' y.1 y.2 * (eps s * E.c s y.1 y.2 x * E.c s x_1.1 x_1.2 (E.τ s y.1 y.2 x) * f (E.τ s x_1.1 x_1.2 (E.τ s y.1 y.2 x))) + …
  simp only [Fintype.sum_prod_type (α₁ := ι), ite_mul, mul_ite, zero_mul, mul_zero, sum_ite_irrel, sum_const_zero, Fintype.sum_ite_eq] at this
  --> this : ∑ x_1, ∑ x_2, ∑ x_3, ∑ x_4, w x_1 x_2 * w' x_3 x_4 * (E.c s x_1 x_2 x * E.c s x_3 x_4 (E.τ s x_1 x_2 x) * f (E.τ s x_3 x_4 (E.τ s x_1 x_2 x))) = ∑ x_1, ∑ x_2, ∑ x_3, ∑ x_4, w x_3 x_4 * w' x_1 x_2 * (eps s * E.c s x_1 x_2 x * E.c s x_3 x_4 (E.τ s x_1 x_2 x) * f (E.τ s x_3 x_4 (E.τ s x_1 x_2 x))) + ∑ x_1, ∑ x_2, ∑ x_3, w x_1 x_2 * w' x_1 x_3 * (brk s x_2 x_3 * f x)
  simp only [act, smul_eq_mul, mul_sum, sum_mul]
  --> ⊢ ∑ x_1, ∑ x_2, ∑ x_3, ∑ i, w x_1 x_2 * (E.c s x_1 x_2 x * (w' x_3 i * (E.c s x_3 i (E.τ s x_1 x_2 x) * f (E.τ s x_3 i (E.τ s x_1 x_2 x))))) = ∑ x_1, ∑ x_2, ∑ x_3, ∑ i, eps s * (w' x_1 x_2 * (E.c s x_1 x_2 x * (w x_3 i * (E.c s x_3 i (E.τ s x_1 x_2 x) * f (E.τ s x_3 i (E.τ s x_1 x_2 x)))))) + ∑ x_1, ∑ x_2, ∑ i, w x_1 x_2 * w' x_1 i * brk s x_2 i * f x
  refine .trans ?_ (this.trans (congrArg₂ HAdd.hAdd ?_ ?_)) <;> simp only [mul_assoc, mul_left_comm]

theorem act_prod (e : I × I' ≃ J) (m : ι ⊕ ι' ≃ κ) (w : κ → Kind → ℝ) (f : J → M) (y) : (E.prod E' e m).act s w f (e (x, y)) =
    E.act s (fun i => w (m (.inl i))) (fun x => f (e (x, y))) x +
      E.p s x • E'.act s (fun i => w (m (.inr i))) (fun y => f (e (x, y))) y := by
  simp only [act, prod, Equiv.symm_apply_apply, Prod.map_apply, id_eq, smul_smul, ← m.sum_comp, Fintype.sum_sum_type, Sum.elim_inl, Sum.elim_inr, mul_left_comm, smul_sum]

theorem c_sq (i σ) : E.c s i (true, σ) x ^ 2 ≤ E.deg x := by
  grw [← E.number, ← single_le_sum _ (mem_univ i), ← single_le_sum _ (mem_univ s), ← single_le_sum _ (mem_univ σ)] <;>
    intros <;> positivity
@[simp] theorem c_vac (i σ) : E.c s i (true, σ) E.vac = 0 := by simpa using E.c_sq s E.vac i σ

theorem c_le (i k) : |E.c s i k x| ≤ E.deg x + 1 := by
  suffices E.c s i k x ^ 2 ≤ E.deg x + 1 from abs_le_of_sq_le_sq (by nlinarith) (by positivity)
  rcases k with ⟨_ | _, σ⟩
  --> σ : Bool  ⊢ E.c s i (false, σ) x ^ 2 ≤ ↑(E.deg x) + 1
  · by_cases h : E.c s i (false, σ) x = 0
    --> h : E.c s i (false, σ) x = 0
    · simp [h]; /-> ⊢ 0 ≤ ↑(E.deg x) + 1 -/ positivity
    --> h : ¬E.c s i (false, σ) x = 0
    have := E.step _ _ _ _ h; simp [adj] at this
    --> this : E.τ s i (true, σ) (E.τ s i (false, σ) x) = x ∧ E.c s i (true, σ) (E.τ s i (false, σ) x) = E.c s i (false, σ) x ∧ ↑(E.deg (E.τ s i (false, σ) x)) = ↑(E.deg x) + 1
    simpa [this] using E.c_sq s (E.τ s i (false, σ) x) i σ
  --> σ : Bool  ⊢ E.c s i (true, σ) x ^ 2 ≤ ↑(E.deg x) + 1
  · linarith [E.c_sq s x i σ]

theorem bd_step {F : I → I → M} {a b d : ℝ} (h : Bd (fun z : I × I => a * E.deg z.1 + b * E.deg z.2) fun z => F z.1 z.2)
    (hd : a + b < d) (i k) : Bd (fun x => d * E.deg x) fun x => E.c s i k x • F (E.τ s i k x) x := by
  obtain ⟨C, h⟩ := bd_iff.1 h
  --> C : ℝ;  h : ∀ (x : I × I), ‖F x.1 x.2‖ ≤ C * rexp (a * ↑(E.deg x.1) + b * ↑(E.deg x.2))
  obtain ⟨e, he, rfl⟩ := exists_pos_add_of_lt' hd
  --> e : ℝ;  he : 0 < e;  hd : a + b < a + b + e
  --> ⊢ Bd (fun x => (a + b + e) * ↑(E.deg x)) fun x => E.c s i k x • F (E.τ s i k x) x
  refine bd_iff.2 ⟨(1 + 1 / e) * |C| * exp (a * eps k.1), fun x => ?_⟩
  --> x : I
  --> ⊢ ‖E.c s i k x • F (E.τ s i k x) x‖ ≤ (1 + 1 / e) * |C| * rexp (a * eps k.1) * rexp ((a + b + e) * ↑(E.deg x))
  by_cases h0 : E.c s i k x = 0
  --> h0 : E.c s i k x = 0
  · rw [h0, zero_smul, norm_zero]; /-> ⊢ 0 ≤ (1 + 1 / e) * |C| * rexp (a * eps k.1) * rexp ((a + b + e) * ↑(E.deg x)) -/ positivity
  --> h0 : ¬E.c s i k x = 0
  have : E.deg x + 1 ≤ (1 + 1 / e) * exp (e * E.deg x) := by
    grw [← add_one_le_exp (e * _)]; field_simp; /-> ⊢ (↑(E.deg x) + 1) * e ≤ (e + 1) * (↑(E.deg x) * e + 1) -/ nlinarith [show 0 ≤ e * e * E.deg x by positivity]
  grw [norm_smul, norm_eq_abs, E.c_le, this, h (_, _), le_abs_self C, (E.step _ _ _ _ h0).2.2]
  --> ⊢ (1 + 1 / e) * rexp (e * ↑(E.deg x)) * (|C| * rexp (a * (↑(E.deg x) + eps k.1) + b * ↑(E.deg (E.5 s i k x, x).2))) ≤ …
  simp only [mul_add, add_mul, exp_add, abs_abs]; apply le_of_eq; ring

theorem tsum_step (F : I → I → M) (i k) :
    ∑' x, E.c s i k x • F (E.τ s i k x) x = ∑' x, E.c s i (adj k) x • F x (E.τ s i (adj k) x) := by
  have h := E.step s i k; have h' := E.step s i (adj k)
  --> h : ∀ (x : I), E.c s i k x ≠ 0 → E.τ s i (adj k) (E.τ s i k x) = x ∧ E.c s i (adj k) (E.τ s i k x) = E.c s i k x ∧ ↑(E.deg (E.τ s i k x)) = ↑(E.deg x) + eps k.1
  --> h' : ∀ (x : I), E.c s i (adj k) x ≠ 0 → E.τ s i (adj (adj k)) (E.τ s i (adj k) x) = x ∧ E.c s i (adj (adj k)) (E.τ s i (adj k) x) = E.c s i (adj k) x ∧ ↑(E.deg (E.τ s i (adj k) x)) = ↑(E.deg x) + eps (adj k).1
  simp only [adj, Bool.not_not, Prod.mk.eta] at h h' ⊢
  --> h : ∀ (x : I), E.c s i k x ≠ 0 → E.τ s i (!k.1, k.2) (E.τ s i k x) = x ∧ E.c s i (!k.1, k.2) (E.τ s i k x) = E.c s i k x ∧ …
  --> h' : ∀ (x : I), E.c s i (!k.1, k.2) x ≠ 0 → E.τ s i k (E.τ s i (!k.1, k.2) x) = x ∧ E.c s i k (E.τ s i (!k.1, k.2) x) = E.c s i (!k.1, k.2) x ∧ ↑(E.deg (E.τ s i (!k.1, k.2) x)) = ↑(E.deg x) + eps !k.1
  --> ⊢ ∑' (x : I), E.c s i k x • F (E.τ s i k x) x = ∑' (x : I), E.c s i (!k.1, k.2) x • F x (E.τ s i (!k.1, k.2) x)
  refine tsum_eq_tsum_of_ne_zero_bij (fun x => E.τ s i (adj k) x) (fun ⟨x, hx⟩ ⟨y, hy⟩ => ?_) (fun x hx => ?_) fun ⟨x, hx⟩ => ?_ <;>
    have := left_ne_zero_of_smul hx
  --> x✝¹ x✝ : ↑(Function.support fun x => E.c s i (!k.1, k.2) x • F x (E.τ s i (!k.1, k.2) x));  x : I
  --> hx : x ∈ Function.support fun x => E.c s i (!k.1, k.2) x • F x (E.τ s i (!k.1, k.2) x);  y : I
  --> hy : y ∈ Function.support fun x => E.c s i (!k.1, k.2) x • F x (E.τ s i (!k.1, k.2) x)
  --> this : E.c s i (!k.1, k.2) x ≠ 0
  --> ⊢ (fun x => E.τ s i (adj k) ↑x) ⟨x, hx⟩ = (fun x => E.τ s i (adj k) ↑x) ⟨y, hy⟩ → ⟨x, hx⟩ = ⟨y, hy⟩
  · have := left_ne_zero_of_smul hy; /-> this : E.c s i (!k.1, k.2) y ≠ 0 -/ grind
  --> x : I;  hx : x ∈ Function.support fun x => E.c s i k x • F (E.τ s i k x) x;  this : E.c s i k x ≠ 0
  --> ⊢ x ∈ Set.range fun x => E.τ s i (adj k) ↑x
  · exact ⟨⟨E.τ s i k x, by simpa [h x this] using hx⟩, (h x this).1⟩
  --> x✝ : ↑(Function.support fun x => E.c s i (!k.1, k.2) x • F x (E.τ s i (!k.1, k.2) x));  x : I
  --> hx : x ∈ Function.support fun x => E.c s i (!k.1, k.2) x • F x (E.τ s i (!k.1, k.2) x)
  --> this : E.c s i (!k.1, k.2) x ≠ 0
  --> ⊢ E.c s i k (E.τ s i (adj k) ↑⟨x, hx⟩) • F (E.τ s i k (E.τ s i (adj k) ↑⟨x, hx⟩)) (E.τ s i (adj k) ↑⟨x, hx⟩) = E.c s i (!k.1, k.2) ↑⟨x, hx⟩ • F (↑⟨x, hx⟩) (E.τ s i (!k.1, k.2) ↑⟨x, hx⟩)
  · simp [h' x this]

/-- Moving an operator across a contracted index. -/
theorem hasSum_adj [CompleteSpace M] {F : I → I → M} {a b : ℝ}
    (h : Bd (fun z : I × I => a * E.deg z.1 + b * E.deg z.2) fun z => F z.1 z.2) (hd : a + b < 0) :
    HasSum (fun x => E.act s w (F · x) x - E.tact s w (F x) x) 0 := by
  obtain ⟨d, h1, h2⟩ := exists_between hd
  --> d : ℝ;  h1 : a + b < d;  h2 : d < 0
  have k1 (i k) := ((E.bd_step s h h1 i k).summable (E.summable d h2)).hasSum
  --> k1 : ∀ (i : ι) (k : Kind), HasSum (fun x => E.c s i k x • F (E.τ s i k x) x) (∑' (b : I), E.c s i k b • F (E.τ s i k b) b)
  have k2 (i k) := ((E.bd_step s (F := fun x y => F y x) ((h.comp Prod.swap).mono 0 (by simp [add_comm]))
    (add_comm a b ▸ h1) i (adj k)).summable (E.summable d h2)).hasSum
  --> k2 : ∀ (i : ι) (k : Kind), HasSum (fun x => E.c s i (adj k) x • F x (E.τ s i (adj k) x)) (∑' (b : I), E.c s i (adj k) b • F b (E.τ s i (adj k) b))
  convert hasSum_sum (s := univ) fun i _ => hasSum_sum (s := univ) fun k _ => ((k1 i k).sub (k2 i k)).const_smul (w i k) using 1
  --> ⊢ … = fun b => ∑ i, ∑ i_1, w i i_1 • (E.c s i i_1 b • F (E.τ s i i_1 b) b - E.c s i (adj i_1) b • F b (E.τ s i (adj i_1) b))
  · ext x
    --> x : I
    --> ⊢ … = ∑ i, ∑ i_1, w i i_1 • (E.c s i i_1 x • F (E.τ s i i_1 x) x - E.c s i (adj i_1) x • F x (E.τ s i (adj i_1) x))
    simp only [tact, act, smul_sub, sum_sub_distrib]
    --> ⊢ ∑ x_1, ∑ x_2, w x_1 x_2 • E.c s x_1 x_2 x • F (E.τ s x_1 x_2 x) x - ∑ x_1, ∑ x_2, w x_1 (adj x_2) • E.c s x_1 x_2 x • F x (E.τ s x_1 x_2 x) = ∑ x_1, ∑ x_2, w x_1 x_2 • E.c s x_1 x_2 x • F (E.τ s x_1 x_2 x) x - ∑ x_1, ∑ x_2, w x_1 x_2 • E.c s x_1 (adj x_2) x • F x (E.τ s x_1 (adj x_2) x)
    congr! 2
    --> x✝ : ι;  a✝ : x✝ ∈ univ
    --> ⊢ ∑ x_1, w x✝ (adj x_1) • E.c s x✝ x_1 x • F x (E.τ s x✝ x_1 x) = ∑ x_1, w x✝ x_1 • E.c s x✝ (adj x_1) x • F x (E.τ s x✝ (adj x_1) x)
    simp only [adj, Fintype.sum_prod_type, Fintype.univ_bool, mem_singleton, Bool.true_eq_false, not_false_eq_true, sum_insert, sum_singleton, Bool.not_true, Bool.not_false]; abel
  --> ⊢ 0 = ∑ i, ∑ i_1, w i i_1 • (∑' (b : I), E.c s i i_1 b • F (E.τ s i i_1 b) b - ∑' (b : I), E.c s i (adj i_1) b • F b (E.τ s i (adj i_1) b))
  · simp only [E.tsum_step s F, sub_self, smul_zero, sum_const_zero]

end Alg
end
end Ap.Ga
end

section -- Ga.Herm
/-! The bosons of one site. -/
namespace Ap.Ga
noncomputable section
open Finset Real Trap MvPolynomial
open scoped Nat
set_option maxHeartbeats 200000

def jetNorm : RingNorm Jet where
  toFun a := |a.c0| + |a.c1| + |a.c2| + |a.c3|
  map_zero' := by simp
  add_le' a b := by simp; /-> ⊢ |a.c0 + b.c0| + |a.c1 + b.c1| + |a.c2 + b.c2| + |a.c3 + b.c3| ≤ |a.c0| + |a.c1| + |a.c2| + |a.c3| + (|b.c0| + |b.c1| + |b.c2| + |b.c3|) -/ linarith [abs_add_le a.c0 b.c0, abs_add_le a.c1 b.c1, abs_add_le a.c2 b.c2, abs_add_le a.c3 b.c3]
  neg' := by simp
  mul_le' a b := by
    --> ⊢ |(a * b).c0| + |(a * b).c1| + |(a * b).c2| + |(a * b).c3| ≤ (|a.c0| + |a.c1| + |a.c2| + |a.c3|) * (|b.c0| + |b.c1| + |b.c2| + |b.c3|)
    obtain ⟨h0, h1, h2, h3⟩ := Jet.abs_mul_le a b
    --> h0 : |a * b|.c0 ≤ (|a| * |b|).c0;  h1 : |a * b|.c1 ≤ (|a| * |b|).c1;  h2 : |a * b|.c2 ≤ (|a| * |b|).c2
    --> h3 : |a * b|.c3 ≤ (|a| * |b|).c3
    simp only [Jet.abs_c, Jet.mul_c |a|] at h0 h1 h2 h3
    --> h0 : |(a * b).c0| ≤ |a.c0| * |b.c0|;  h1 : |(a * b).c1| ≤ |a.c0| * |b.c1| + |a.c1| * |b.c0|
    --> h2 : |(a * b).c2| ≤ |a.c0| * |b.c2| + |a.c2| * |b.c0|
    --> h3 : |(a * b).c3| ≤ |a.c0| * |b.c3| + |a.c1| * |b.c2| + |a.c2| * |b.c1| + |a.c3| * |b.c0|
    grw [h0, h1, h2, h3, ← sub_nonneg]; ring_nf; /-> ⊢ 0 ≤ |a.c1| * |b.c1| + |a.c1| * |b.c3| + |a.c2| * |b.c2| + |a.c2| * |b.c3| + |a.c3| * |b.c1| + |a.c3| * |b.c2| + |a.c3| * |b.c3| -/ positivity
  eq_zero_of_map_eq_zero' a h := by
    --> ⊢ a = 0
    simp (disch := positivity) only [add_eq_zero_iff_of_nonneg, abs_eq_zero] at h; /-> h : ((a.c0 = 0 ∧ a.c1 = 0) ∧ a.c2 = 0) ∧ a.c3 = 0 -/ exact Jet.ext h.1.1.1 h.1.1.2 h.1.2 h.2

scoped instance jetRing : NormedCommRing Jet := { jetNorm.toNormedRing with mul_comm := mul_comm }
theorem jet_norm (a : Jet) : ‖a‖ = |a.c0| + |a.c1| + |a.c2| + |a.c3| := rfl
scoped instance jetAlg : NormedAlgebra ℝ Jet := ⟨by simp only [jet_norm, Jet.smul_c, abs_mul, norm_eq_abs, mul_add, Std.le_refl, implies_true]⟩
scoped instance jetSpace : NormedSpace ℝ Jet := ⟨by simp only [jet_norm, Jet.smul_c, abs_mul, norm_eq_abs, mul_add, Std.le_refl, implies_true]⟩
scoped instance jetFin : FiniteDimensional ℝ Jet := .of_injective (.pi Jet.c) fun _ _ h => Jet.ext_c (congr_fun h)
scoped instance jetComplete : CompleteSpace Jet := FiniteDimensional.complete ℝ _

def gen (σ : Bool) : Jet := if σ then ⟨0, 1, 0, 0⟩ else ⟨0, 0, 1, 0⟩
def der (σ : Bool) (a : Jet) : Jet := if σ then ⟨0, a.c1, 0, a.c3⟩ else ⟨0, 0, a.c2, a.c3⟩
def vi (σ : Bool) : Fin 2 := if σ then 0 else 1
abbrev Poly := MvPolynomial (Fin 2) ℝ

def dpow (i : Fin 2) (a k : ℕ) : Poly := (a.descFactorial k : Poly) * X i ^ (a - k)
theorem dpow_succ (i a k) : dpow i a (k + 1) = a * dpow i (a - 1) k := by
  cases a <;> simp only [dpow, Nat.zero_descFactorial_succ, CharP.cast_eq_zero, zero_tsub, pow_zero, mul_one, zero_mul, Nat.succ_descFactorial_succ, Nat.cast_mul, Nat.cast_add, Nat.cast_one, Nat.reduceSubDiff, mul_assoc, add_tsub_cancel_right]
theorem dpow_der (i j a k) : pderiv j (dpow i a k) = if i = j then dpow i a (k + 1) else 0 := by
  split <;> simp only [dpow, Derivation.leibniz, Derivation.leibniz_pow, Nat.sub_sub, pderiv_X, Pi.single_eq_same, smul_eq_mul, mul_one, nsmul_eq_mul, Derivation.map_natCast, mul_zero, add_zero, Nat.descFactorial_succ, Nat.cast_mul, *, ne_eq, not_false_eq_true, Pi.single_eq_of_ne, nsmul_zero]; /-> h✝ : i = j  ⊢ ↑(a.descFactorial k) * (↑(a - k) * X j ^ (a - (k + 1))) = ↑(a - k) * ↑(a.descFactorial k) * X j ^ (a - (k + 1)) -/ ring
theorem dpow_rec (i a k) : dpow i (a + 1) (k + 1) = X i * dpow i a (k + 1) + (k + 1 : ℝ) • dpow i a k := by
  rw [dpow_succ]
  --> ⊢ ↑(a + 1) * dpow i (a + 1 - 1) k = X i * dpow i a (k + 1) + (↑k + 1) • dpow i a k
  obtain h | rfl | h := lt_trichotomy a k
  --> h : a < k
  · simp only [Nat.cast_add, Nat.cast_one, dpow, add_tsub_cancel_right, Nat.descFactorial_of_lt h, CharP.cast_eq_zero, zero_mul, mul_zero, Nat.descFactorial_succ, smul_zero, add_zero]
  --> ⊢ ↑(a + 1) * dpow i (a + 1 - 1) a = X i * dpow i a (a + 1) + (↑a + 1) • dpow i a a
  · simp only [Nat.cast_add, Nat.cast_one, dpow, add_tsub_cancel_right, tsub_self, pow_zero, mul_one, Nat.descFactorial_succ, zero_mul, CharP.cast_eq_zero, le_add_iff_nonneg_right, zero_le, Nat.sub_eq_zero_of_le, mul_zero, smul_eq_C_mul, C_add, map_natCast, C_1, zero_add]
  --> h : k < a
  · obtain ⟨a, rfl⟩ := Nat.exists_eq_add_of_lt h
    --> h : k < k + a + 1
    --> ⊢ ↑(k + a + 1 + 1) * dpow i (k + a + 1 + 1 - 1) k = X i * dpow i (k + a + 1) (k + 1) + (↑k + 1) • dpow i (k + a + 1) k
    simp only [add_assoc, Nat.reduceAdd, Nat.cast_add, Nat.cast_ofNat, dpow, Nat.add_succ_sub_one, add_tsub_cancel_left, Nat.descFactorial_succ, Nat.cast_mul, Nat.cast_one, Nat.add_sub_add_left, add_tsub_cancel_right, smul_eq_C_mul, C_add, map_natCast, C_1]; /-> ⊢ (↑k + (↑a + 2)) * (↑((k + (a + 1)).descFactorial k) * X i ^ (a + 1)) = X i * ((↑a + 1) * ↑((k + (a + 1)).descFactorial k) * X i ^ a) + (↑k + 1) * (↑((k + (a + 1)).descFactorial k) * X i ^ (a + 1)) -/ ring

def her (i j : Fin 2) (a b n : ℕ) : Poly :=
  (√a ! * √b !)⁻¹ • ∑ k ∈ range (n + 1), ((-r0) ^ k / k !) • (dpow i a k * dpow j b k)

theorem herm_eq {a b} (n) (h : min a b ≤ n) : her 0 1 a b n = herm a b ∧ her 1 0 b a n = herm a b := by
  simp only [her, mul_comm √b !, mul_comm (dpow 1 _ _), and_self]
  --> ⊢ (√↑a ! * √↑b !)⁻¹ • ∑ k ∈ range (n + 1), ((-r0) ^ k / ↑k !) • (dpow 0 a k * dpow 1 b k) = herm a b
  rw [← sum_subset (range_mono (Nat.succ_le_succ h)), smul_sum]
  --> ⊢ ∑ x ∈ range (min a b).succ, (√↑a ! * √↑b !)⁻¹ • ((-r0) ^ x / ↑x !) • (dpow 0 a x * dpow 1 b x) = herm a b
  · refine sum_congr rfl fun k _ => ?_
    --> k : ℕ;  x✝ : k ∈ range (min a b + 1)
    --> ⊢ (√↑a ! * √↑b !)⁻¹ • ((-r0) ^ k / ↑k !) • (dpow 0 a k * dpow 1 b k) = ((-r0) ^ k * ↑k ! * ↑(a.choose k) * ↑(b.choose k) / √(↑a ! * ↑b !)) • (X 0 ^ (a - k) * X 1 ^ (b - k))
    simp only [dpow, ← nsmul_eq_mul, smul_mul_smul, Nat.descFactorial_eq_factorial_mul_choose]
    --> ⊢ (√↑a ! * √↑b !)⁻¹ • ((-r0) ^ k / ↑k !) • (k ! * a.choose k * (k ! * b.choose k)) • (X 0 ^ (a - k) * X 1 ^ (b - k)) = (… / √(a ! • ↑b !)) • (X 0 ^ (a - k) * X 1 ^ (b - k))
    match_scalars; simp only [mul_inv_rev, mul_one, nsmul_eq_mul, Nat.cast_nonneg, sqrt_mul]; /-> ⊢ (√↑b !)⁻¹ * (√↑a !)⁻¹ * ((-r0) ^ k / ↑k ! * (↑k ! * ↑(a.choose k) * (↑k ! * ↑(b.choose k)))) = … / (√↑a ! * √↑b !) -/ field_simp
  --> ⊢ ∀ x ∈ range n.succ, x ∉ range (min a b).succ → ((-r0) ^ x / ↑x !) • (dpow 0 a x * dpow 1 b x) = 0
  · intro k _ h
    --> k : ℕ;  a✝ : k ∈ range n.succ;  h : k ∉ range (min a b).succ
    --> ⊢ ((-r0) ^ k / ↑k !) • (dpow 0 a k * dpow 1 b k) = 0
    obtain h | h : a < k ∨ b < k := by grind
    all_goals simp only [dpow, Nat.descFactorial_of_lt h, CharP.cast_eq_zero, Fin.isValue, zero_mul, smul_zero, mul_zero]

theorem her_pred (i j a b n) : √(b : ℕ) • her i j a (b - 1) n =
    (√a ! * √b !)⁻¹ • ∑ k ∈ range (n + 1), ((-r0) ^ k / k !) • (dpow i a k * dpow j b (k + 1)) := by
  simp only [her, dpow_succ, ← nsmul_eq_mul, mul_smul_comm, smul_sum]
  --> ⊢ ∑ x ∈ range (n + 1), √↑b • (√↑a ! * √↑(b - 1)!)⁻¹ • ((-r0) ^ x / ↑x !) • (dpow i a x * dpow j (b - 1) x) = ∑ x ∈ range (n + 1), (√↑a ! * √↑b !)⁻¹ • ((-r0) ^ x / ↑x !) • b • (dpow i a x * dpow j (b - 1) x)
  refine sum_congr rfl fun k _ => ?_
  --> k : ℕ;  x✝ : k ∈ range (n + 1)
  --> ⊢ √↑b • (√↑a ! * √↑(b - 1)!)⁻¹ • ((-r0) ^ k / ↑k !) • (dpow i a k * dpow j (b - 1) k) = (√↑a ! * √↑b !)⁻¹ • ((-r0) ^ k / ↑k !) • b • (dpow i a k * dpow j (b - 1) k)
  match_scalars; cases b <;> simp only [CharP.cast_eq_zero, sqrt_zero, zero_tsub, Nat.factorial_zero, Nat.cast_one, sqrt_one, mul_one, zero_mul, mul_zero, Nat.cast_add, add_tsub_cancel_right, mul_inv_rev, Nat.factorial_succ, Nat.cast_mul, Nat.cast_nonneg, sqrt_mul']
  --> ⊢ √(↑n✝ + 1) * ((√↑n✝!)⁻¹ * (√↑a !)⁻¹ * ((-r0) ^ k / ↑k !)) = (√↑n✝!)⁻¹ * (√(↑n✝ + 1))⁻¹ * (√↑a !)⁻¹ * ((-r0) ^ k / ↑k ! * (↑n✝ + 1))
  field_simp; /-> ⊢ √(↑n✝ + 1) ^ 2 * (-r0) ^ k = (↑n✝ + 1) * (-r0) ^ k -/ rw [sq_sqrt (by positivity)]

theorem her_rec (i j a b n) :
    √((a : ℕ) + 1) • her i j (a + 1) b (n + 1) = X i * her i j a b (n + 1) - r0 • √b • her i j a (b - 1) n := by
  have : √(a + 1) * (√(a + 1)! * √b !)⁻¹ = (√a ! * √b !)⁻¹ := by simp only [Nat.factorial_succ, Nat.cast_mul, Nat.cast_add, Nat.cast_one, Nat.cast_nonneg, sqrt_mul', mul_inv_rev]; /-> ⊢ √(↑a + 1) * ((√↑b !)⁻¹ * ((√↑a !)⁻¹ * (√(↑a + 1))⁻¹)) = (√↑b !)⁻¹ * (√↑a !)⁻¹ -/ field_simp
  rw [her_pred, her, her, smul_smul, this, mul_smul_comm, smul_comm r0, ← smul_sub]
  --> ⊢ (√↑a ! * √↑b !)⁻¹ • ∑ k ∈ range (n + 1 + 1), ((-r0) ^ k / ↑k !) • (dpow i (a + 1) k * dpow j b k) = (√↑a ! * √↑b !)⁻¹ • (X i * ∑ k ∈ range (n + 1 + 1), ((-r0) ^ k / ↑k !) • (dpow i a k * dpow j b k) - r0 • ∑ k ∈ range (n + 1), ((-r0) ^ k / ↑k !) • (dpow i a k * dpow j b (k + 1)))
  simp only [sum_range_succ' _ (n + 1), mul_add, add_sub_right_comm, mul_sum, smul_sum, ← sum_sub_distrib]
  --> ⊢ (√↑a ! * √↑b !)⁻¹ • (∑ k ∈ range (n + 1), ((-r0) ^ (k + 1) / ↑(k + 1)!) • (dpow i (a + 1) (k + 1) * dpow j b (k + 1)) + ((-r0) ^ 0 / ↑0!) • (dpow i (a + 1) 0 * dpow j b 0)) = (√↑a ! * √↑b !)⁻¹ • (∑ x ∈ range (n + 1), (X i * ((-r0) ^ (x + 1) / ↑(x + 1)!) • (dpow i a (x + 1) * dpow j b (x + 1)) - r0 • ((-r0) ^ x / ↑x !) • (dpow i a x * dpow j b (x + 1))) + X i * ((-r0) ^ 0 / ↑0!) • (dpow i a 0 * dpow j b 0))
  refine congrArg _ (congrArg₂ _ (sum_congr rfl fun k _ => ?_) (by simp only [pow_zero, Nat.factorial_zero, Nat.cast_one, ne_eq, one_ne_zero, not_false_eq_true, div_self, dpow, Nat.descFactorial_zero, tsub_zero, one_mul, one_smul]; /-> ⊢ X i ^ (a + 1) * X j ^ b = X i * (X i ^ a * X j ^ b) -/ ring))
  --> k : ℕ;  x✝ : k ∈ range (n + 1)
  --> ⊢ … = X i * ((-r0) ^ (k + 1) / ↑(k + 1)!) • (dpow i a (k + 1) * dpow j b (k + 1)) - r0 • ((-r0) ^ k / ↑k !) • (dpow i a k * dpow j b (k + 1))
  simp only [dpow_rec, add_mul, mul_assoc, smul_mul_assoc, mul_smul_comm, Nat.factorial_succ]
  --> ⊢ ((-r0) ^ (k + 1) / ↑(k * k ! + 1 * k !)) • (X i * … + (↑k + 1) • (dpow i a k * dpow j b (k + 1))) = ((-r0) ^ (k + 1) / ↑(k * k ! + 1 * k !)) • (X i * (dpow i a (k + 1) * dpow j b (k + 1))) - …
  match_scalars <;> field_simp; /-> ⊢ (-r0) ^ (k + 1) = -(r0 * (-r0) ^ k) -/ ring

theorem herm_der (a b) : pderiv 0 (herm a b) = √a • herm (a - 1) b ∧ pderiv 1 (herm a b) = √b • herm a (b - 1) := by
  have {i j} (h : i ≠ j) (a b n) : pderiv j (her i j a b n) = √b • her i j a (b - 1) n := by
    rw [her_pred]; /-> ⊢ (pderiv j) (her i j a b n) = (√↑a ! * √↑b !)⁻¹ • ∑ k ∈ range (n + 1), ((-r0) ^ k / ↑k !) • (dpow i a k * dpow j b (k + 1)) -/ simp only [her, mul_inv_rev, Derivation.map_smul, map_sum, Derivation.leibniz, dpow_der, ↓reduceIte, smul_eq_mul, h, mul_zero, add_zero]
  have h := And.intro (this one_ne_zero b a a) (this zero_ne_one a b a)
  --> h : (pderiv 0) (her 1 0 b a a) = √↑a • her 1 0 b (a - 1) a ∧ (pderiv 1) (her 0 1 a b a) = √↑b • her 0 1 a (b - 1) a
  simpa (disch := omega) only [herm_eq] using h

theorem herm_rec (a b : ℕ) : √(a + 1) • herm (a + 1) b = X 0 * herm a b - r0 • √b • herm a (b - 1) ∧
    √(b + 1) • herm a (b + 1) = X 1 * herm a b - r0 • √a • herm (a - 1) b := by
  simpa (disch := omega) only [herm_eq] using And.intro (her_rec 0 1 a b a) (her_rec 1 0 b a a)

theorem lamB_mono (η m c) : lamB η (monomial m c) = c • mom η (m 0) (m 1) := by
  rw [show monomial m c = c • basisMonomials _ ℝ m by simp [smul_monomial], map_smul, lamB, Module.Basis.constr_basis]

theorem lamB_X (η σ P) : lamB η (X (vi σ) * P) = sig η • lamB η (pderiv (vi !σ) P) + src η • (gen σ * lamB η P) := by
  induction P using MvPolynomial.induction_on' with
  --> p q : MvPolynomial (Fin 2) ℝ
  --> h : (lamB η) (X (vi σ) * p) = sig η • (lamB η) ((pderiv (vi !σ)) p) + src η • (gen σ * (lamB η) p)
  --> k : (lamB η) (X (vi σ) * q) = sig η • (lamB η) ((pderiv (vi !σ)) q) + src η • (gen σ * (lamB η) q)
  --> ⊢ (lamB η) (X (vi σ) * (p + q)) = sig η • (lamB η) ((pderiv (vi !σ)) (p + q)) + src η • (gen σ * (lamB η) (p + q))
  | add p q h k => simp only [mul_add, map_add, h, k]; /-> ⊢ sig η • (lamB η) ((pderiv (vi !σ)) p) + src η • (gen σ * (lamB η) p) + (sig η • (lamB η) ((pderiv (vi !σ)) q) + src η • (gen σ * (lamB η) q)) = sig η • ((lamB η) ((pderiv (vi !σ)) p) + (lamB η) ((pderiv (vi !σ)) q)) + src η • (gen σ * (lamB η) p + gen σ * (lamB η) q) -/ module
  | monomial m c =>
    --> m : Fin 2 →₀ ℕ;  c : ℝ
    --> ⊢ (lamB η) (X (vi σ) * (monomial m) c) = sig η • (lamB η) ((pderiv (vi !σ)) ((monomial m) c)) + src η • (gen σ * (lamB η) ((monomial m) c))
    cases σ <;> simp only [X, vi, Bool.false_eq_true, ↓reduceIte, Fin.isValue, monomial_mul, one_mul, lamB_mono, Finsupp.coe_add, Pi.add_apply, ne_eq, zero_ne_one, not_false_eq_true, Finsupp.single_eq_of_ne, zero_add, Finsupp.single_eq_same, add_comm 1, Bool.not_false, pderiv_monomial, Finsupp.coe_tsub, Pi.sub_apply, one_ne_zero, tsub_zero, gen, Algebra.mul_smul_comm, Bool.not_true] <;> rcases m 0 with _ | a <;> rcases m 1 with _ | b <;> ext <;>
      simp only [mom, zero_add, zero_ne_one, ↓reduceIte, Nat.reduceAdd, OfNat.zero_ne_ofNat, Nat.factorial_succ, Nat.factorial_zero, mul_one, Nat.cast_one, pow_zero, one_mul, Jet.smul_c, mul_zero, CharP.cast_eq_zero, zero_tsub, zero_mul, zero_smul, smul_zero, Jet.mul_c, add_zero, Nat.right_eq_add, Nat.add_eq_zero_iff, OfNat.ofNat_ne_zero, and_false, Nat.add_eq_right, one_ne_zero, reduceCtorEq, Nat.cast_mul, Nat.cast_add, mul_ite, ite_self, Nat.reduceEqDiff, pow_one, add_tsub_cancel_right, Jet.add_c, Nat.add_right_cancel_iff, tsub_self, and_self] <;> (try split_ifs) <;> (try omega) <;> subst_vars <;> (try simp only [CharP.cast_eq_zero, zero_add, Nat.factorial_zero, Nat.cast_one, mul_one, pow_one, one_mul, pow_zero, Nat.factorial_succ, zero_tsub, zero_mul, mul_zero, add_zero, Nat.cast_add, Nat.cast_mul, Nat.cast_ofNat, add_tsub_cancel_right]) <;> ring

theorem lamB_der (η σ P) : der σ (lamB η P) = src η • (gen σ * lamB η (pderiv (vi σ) P)) := by
  induction P using MvPolynomial.induction_on' with
  --> p q : MvPolynomial (Fin 2) ℝ;  h : der σ ((lamB η) p) = src η • (gen σ * (lamB η) ((pderiv (vi σ)) p))
  --> k : der σ ((lamB η) q) = src η • (gen σ * (lamB η) ((pderiv (vi σ)) q))
  --> ⊢ der σ ((lamB η) (p + q)) = src η • (gen σ * (lamB η) ((pderiv (vi σ)) (p + q)))
  | add p q h k => simp only [mul_add, map_add, smul_add, ← h, ← k]; /-> ⊢ der σ ((lamB η) p + (lamB η) q) = der σ ((lamB η) p) + der σ ((lamB η) q) -/ cases σ <;> ext <;> simp [der]
  | monomial m c =>
    --> m : Fin 2 →₀ ℕ;  c : ℝ
    --> ⊢ der σ ((lamB η) ((monomial m) c)) = src η • (gen σ * (lamB η) ((pderiv (vi σ)) ((monomial m) c)))
    cases σ <;> simp only [der, Bool.false_eq_true, ↓reduceIte, lamB_mono, Fin.isValue, Jet.smul_c, gen, vi, pderiv_monomial, Finsupp.coe_tsub, Pi.sub_apply, ne_eq, zero_ne_one, not_false_eq_true, Finsupp.single_eq_of_ne, tsub_zero, Finsupp.single_eq_same, Algebra.mul_smul_comm, one_ne_zero] <;> rcases m 0 with _ | a <;> rcases m 1 with _ | b <;> ext <;>
      simp only [CharP.cast_eq_zero, mul_zero, mom, zero_tsub, ↓reduceIte, Nat.factorial_zero, Nat.cast_one, pow_zero, mul_one, zero_add, zero_ne_one, zero_mul, zero_smul, smul_zero, Jet.zero_c0, Jet.zero_c1, Jet.zero_c2, Jet.zero_c3, Nat.cast_add, add_tsub_cancel_right, Nat.right_eq_add, Nat.add_eq_zero_iff, one_ne_zero, and_false, ite_self, Jet.smul_c, Jet.mul_c, mul_ite, add_zero, OfNat.ofNat_ne_zero, Nat.add_eq_right, Nat.factorial_succ, Nat.cast_mul, reduceCtorEq, Nat.add_right_cancel_iff, one_mul] <;> (try split_ifs) <;> (try omega) <;> subst_vars <;> (try simp only [CharP.cast_eq_zero, zero_add, Nat.factorial_zero, Nat.cast_one, mul_one, one_mul, Nat.cast_add, Nat.factorial_succ, Nat.cast_mul, pow_zero]) <;> ring

abbrev Occ := Fin 4 × Bool → ℕ
def herms (n : Occ) : Poly := ∏ i, herm (n (i, true)) (n (i, false))

theorem herms_der (n σ) : pderiv (vi σ) (herms n) = ∑ j, √(n (j, σ)) • herms (n - Pi.single (j, σ) 1) := by
  cases σ <;> simp only [vi, Bool.false_eq_true, ↓reduceIte, Fin.isValue, herms, Fin.prod_univ_four, Derivation.leibniz, herm_der, smul_eq_C_mul, smul_eq_mul, Pi.sub_apply, ne_eq, Prod.mk.injEq, Bool.true_eq_false, and_false, not_false_eq_true, Pi.single_eq_of_ne, tsub_zero, Fin.sum_univ_four, Pi.single_eq_same, one_ne_zero, and_true, Fin.reduceEq, zero_ne_one] <;> ring

theorem herms_rec (n : Occ) (i σ) : √(n (i, σ) + 1) • herms (n + Pi.single (i, σ) 1) =
    X (vi σ) * herms n - r0 • √(n (i, !σ)) • herms (n - Pi.single (i, !σ) 1) := by
  cases σ <;> simp only [herms, Pi.add_apply, ne_eq, Prod.mk.injEq, Bool.true_eq_false, and_false, not_false_eq_true, Pi.single_eq_of_ne, add_zero, Fin.prod_univ_succAbove _ i, Pi.single_eq_same, Fin.succAbove_ne, and_true, Bool.not_false, Pi.sub_apply, Bool.false_eq_true, tsub_zero, Bool.not_true] <;> rw [← smul_mul_assoc] <;> simp only [herm_rec] <;> simp only [Fin.isValue, sub_mul, mul_assoc, Algebra.smul_mul_assoc, vi, Bool.false_eq_true, ↓reduceIte]

theorem bos_ward (η) (n : Occ) (i σ) : √(n (i, σ) + 1) • lamB η (herms (n + Pi.single (i, σ) 1)) =
    ∑ j, (sig η - if j = i then r0 else 0) • √(n (j, !σ)) • lamB η (herms (n - Pi.single (j, !σ) 1)) +
      src η • (gen σ * lamB η (herms n)) := by
  rw [← map_smul, herms_rec]; simp only [map_sub, lamB_X, herms_der, map_sum, map_smul, smul_sum, sub_smul, ite_smul, zero_smul, sum_sub_distrib, sum_ite_eq', mem_univ, ↓reduceIte]; /-> ⊢ ∑ x, sig η • √↑(n (x, !σ)) • (lamB η) (herms (n - Pi.single (x, !σ) 1)) + … - r0 • √↑(n (i, !σ)) • (lamB η) (herms (n - Pi.single (i, !σ) 1)) = ∑ x, sig η • √↑(n (x, !σ)) • (lamB η) (herms (n - Pi.single (x, !σ) 1)) - r0 • √↑(n (i, !σ)) • (lamB η) (herms (n - Pi.single (i, !σ) 1)) + src η • (gen σ * (lamB η) (herms n)) -/ abel

theorem bos_le (η) (ν : Seminorm ℝ Jet) {δ : ℝ} (hδ : 0 ≤ δ) (hν : ∀ σ a, ν (gen σ * a) ≤ δ * ν a) {x : Fin 4 → ℝ} (x0 : ∀ i, 0 < x i)
    (hx : ∀ i, x i * (∑ j, |sig η - if j = i then r0 else 0| * x j + |src η| * δ) ≤ 1) (n : Occ) :
    ν (lamB η (herms n)) ≤ ν (lamB η (herms 0)) * exp (-∑ m, n m * log (x m.1)) := by
  set w := fun n : Occ => ν (lamB η (herms 0)) * exp (-∑ m, n m * log (x m.1))
  have w1 (n m) : w n = w (n + Pi.single m 1) * x m.1 := by
    have := x0 m.1
    --> this : 0 < x m.1
    simp only [exp_neg, Pi.add_apply, Pi.single_apply, Nat.cast_add, Nat.cast_ite, Nat.cast_one, CharP.cast_eq_zero, add_mul, ite_mul, one_mul, zero_mul, sum_add_distrib, sum_ite_eq', mem_univ, ↓reduceIte, exp_add, exp_log this, mul_inv_rev, w]; /-> ⊢ ν ((lamB η) (herms 0)) * (rexp (∑ m, ↑(n m) * log (x m.1)))⁻¹ = ν ((lamB η) (herms 0)) * ((x m.1)⁻¹ * (rexp (∑ x_1, ↑(n x_1) * log (x x_1.1)))⁻¹) * x m.1 -/ field_simp
  have w0 (n) : 0 ≤ w n := mul_nonneg (apply_nonneg ν _) (exp_nonneg _)
  have w2 : w 0 = ν (lamB η (herms 0)) := by simp [w]
  change _ ≤ w n
  --> ⊢ ν ((lamB η) (herms n)) ≤ w n
  clear_value w
  have pop (n : Occ) (m) (h : n m ≠ 0) : ∃ k < n, n = k + Pi.single m 1 := by
    obtain ⟨k, rfl⟩ := le_iff_exists_add'.1 (show Pi.single m 1 ≤ n from fun i => by grind)
    --> k : Fin 4 × Bool → ℕ;  h : (k + Pi.single m 1) m ≠ 0
    --> ⊢ ∃ k_1 < k + Pi.single m 1, k + Pi.single m 1 = k_1 + Pi.single m 1
    exact ⟨k, by simp, rfl⟩
  induction n using WellFoundedLT.induction with | _ n ih
  --> ih : ∀ y < n, ν ((lamB η) (herms y)) ≤ w y
  obtain ⟨⟨i, σ⟩, hm⟩ := Finite.exists_max n
  --> i : Fin 4;  σ : Bool;  hm : ∀ (x : Fin 4 × Bool), n x ≤ n (i, σ)
  by_cases h : n (i, σ) = 0
  --> h : n (i, σ) = 0
  · rw [show n = 0 by ext m; simpa [h] using hm m, w2]
  --> h : ¬n (i, σ) = 0
  obtain ⟨n, lt, rfl⟩ := pop _ _ h
  --> ih : ∀ y < n + Pi.single (i, σ) 1, ν ((lamB η) (herms y)) ≤ w y
  --> hm : ∀ (x : Fin 4 × Bool), (n + Pi.single (i, σ) 1) x ≤ (n + Pi.single (i, σ) 1) (i, σ)
  --> h : ¬(n + Pi.single (i, σ) 1) (i, σ) = 0;  lt : n < n + Pi.single (i, σ) 1
  --> ⊢ ν ((lamB η) (herms (n + Pi.single (i, σ) 1))) ≤ w (n + Pi.single (i, σ) 1)
  have e (m) : √(n m) * ν (lamB η (herms (n - Pi.single m 1))) ≤ √(n (i, σ) + 1) * w n * x m.1 := by
    have := w0 n; have := x0 m.1
    --> this✝ : 0 ≤ w n;  this : 0 < x m.1
    by_cases h : n m = 0
    --> h : n m = 0
    · simp only [h, CharP.cast_eq_zero, sqrt_zero, zero_mul, ge_iff_le]; /-> ⊢ 0 ≤ √(↑(n (i, σ)) + 1) * w n * x m.1 -/ positivity
    --> h : ¬n m = 0
    rw [mul_assoc]; refine mul_le_mul (sqrt_le_sqrt ?_) ?_ (apply_nonneg ν _) (sqrt_nonneg _)
    --> ⊢ ↑(n m) ≤ ↑(n (i, σ)) + 1
    · norm_cast; /-> ⊢ n m ≤ n (i, σ) + 1 -/ simpa using (lt.le m).trans (hm m)
    --> ⊢ ν ((lamB η) (herms (n - Pi.single m 1))) ≤ w n * x m.1
    obtain ⟨n, l, rfl⟩ := pop _ _ h
    --> ih : ∀ y < n + Pi.single m 1 + Pi.single (i, σ) 1, ν ((lamB η) (herms y)) ≤ w y
    --> hm : ∀ (x : Fin 4 × Bool), (n + Pi.single m 1 + Pi.single (i, σ) 1) x ≤ (n + Pi.single m 1 + Pi.single (i, σ) 1) (i, σ)
    --> h✝ : ¬(n + Pi.single m 1 + Pi.single (i, σ) 1) (i, σ) = 0
    --> lt : n + Pi.single m 1 < n + Pi.single m 1 + Pi.single (i, σ) 1;  this : 0 ≤ w (n + Pi.single m 1)
    --> h : ¬(n + Pi.single m 1) m = 0;  l : n < n + Pi.single m 1
    --> ⊢ ν ((lamB η) (herms (n + Pi.single m 1 - Pi.single m 1))) ≤ w (n + Pi.single m 1) * x m.1
    simpa [← w1] using ih n (l.trans lt)
  have := congr(ν $(bos_ward η n i σ)).le
  --> this : ν (√(↑(n (i, σ)) + 1) • (lamB η) (herms (n + Pi.single (i, σ) 1))) ≤ ν (∑ j, (sig η - if j = i then r0 else 0) • √↑(n (j, !σ)) • (lamB η) (herms (n - Pi.single (j, !σ) 1)) + src η • (gen σ * (lamB η) (herms n)))
  have M : 1 ≤ √(n (i, σ) + 1) := by simp
  grw [map_add_le_add, le_sum_of_subadditive ν (by simp only [map_zero, Std.le_refl]) (map_add_le_add ν)] at this
  --> this : … ≤ ∑ i_1, ν ((sig η - if i_1 = i then r0 else 0) • √↑(n (i_1, !σ)) • (lamB η) (herms (n - Pi.single (i_1, !σ) 1))) + ν (src η • (gen σ * (lamB η) (herms n)))
  simp only [map_smul_eq_mul, norm_eq_abs, abs_of_nonneg (sqrt_nonneg _)] at this
  --> this : √(↑(n (i, σ)) + 1) * ν ((lamB η) (herms (n + Pi.single (i, σ) 1))) ≤ ∑ x, |sig η - if x = i then r0 else 0| * (√↑(n (x, !σ)) * ν ((lamB η) (herms (n - Pi.single (x, !σ) 1)))) + |src η| * ν (gen σ * (lamB η) (herms n))
  grw [e, hν, ih n lt, ← mul_assoc |src η|] at this
  --> this : … ≤ ∑ x_1, |sig η - if x_1 = i then r0 else 0| * (√(↑(n (i, σ)) + 1) * w n * x (x_1, !σ).1) + |src η| * δ * w n
  grw [← mul_le_of_le_one_right (w0 _) (hx i), ← mul_assoc, ← w1 n (i, σ), ← mul_le_mul_iff_right₀ (one_pos.trans_le M), this]
  --> ⊢ ∑ x_1, |sig η - if x_1 = i then r0 else 0| * (√(↑(n (i, σ)) + 1) * w n * x (x_1, !σ).1) + |src η| * δ * w n ≤ √(↑(n (i, σ)) + 1) * (w n * (∑ j, |sig η - if j = i then r0 else 0| * x j + |src η| * δ))
  simp only [mul_left_comm _ (_ * w n), ← mul_sum]
  --> ⊢ √(↑(n (i, σ)) + 1) * w n * ∑ i_1, |sig η - if i_1 = i then r0 else 0| * x i_1 + |src η| * δ * w n ≤ …
  have := w0 n
  --> this : 0 ≤ w n
  linarith [mul_le_mul_of_nonneg_left M (show 0 ≤ |src η| * δ * w n by positivity)]

theorem bos_bd (η) {e : ℝ} (h0 : 0 < e) (h1 : e < 1) :
    Bd (fun n : Occ => -∑ m, n m * log (if m.1 = 0 then 1 - e else 1 + e / 8)) fun n => lamB η (herms n) := by
  let ν := (normSeminorm ℝ Jet).comp (⟨⟨fun a => ⟨a.c0, e / 20 * a.c1, e / 20 * a.c2, e / 20 * (e / 20 * a.c3)⟩,
    by simp [Jet.ext_iff, mul_add]⟩, by simp [Jet.ext_iff, mul_left_comm]⟩ : Jet →ₗ[ℝ] Jet)
  have h : 0 < e / 20 := by positivity
  have k (a) : ‖a‖ ≤ ν a / (e / 20) ^ 2 := by
    simp only [ν, Seminorm.comp_apply, coe_normSeminorm, LinearMap.coe_mk, AddHom.coe_mk, jet_norm, abs_mul, abs_of_pos h, add_div]
    --> ⊢ |a.c0| + |a.c1| + |a.c2| + |a.c3| ≤ |a.c0| / (e / 20) ^ 2 + e / 20 * |a.c1| / (e / 20) ^ 2 + e / 20 * |a.c2| / (e / 20) ^ 2 + e / 20 * (e / 20 * |a.c3|) / (e / 20) ^ 2
    gcongr <;> rw [le_div_iff₀' (by positivity)]
    --> ⊢ (e / 20) ^ 2 * |a.c0| ≤ |a.c0|
    · exact mul_le_of_le_one_left (abs_nonneg _) (by nlinarith)
    --> ⊢ (e / 20) ^ 2 * |a.c1| ≤ e / 20 * |a.c1|
    all_goals first | linarith | gcongr; nlinarith
  refine bd_iff.2 ⟨ν (lamB η (herms 0)) / (e / 20) ^ 2, fun n => ?_⟩
  --> n : Occ  ⊢ ‖(lamB η) (herms n)‖ ≤ ν ((lamB η) (herms 0)) / (e / 20) ^ 2 * rexp (-…)
  grw [k, div_mul_eq_mul_div, bos_le η ν h.le _ (x := fun i => if i = 0 then 1 - e else 1 + e / 8) (by grind) _ n]
  --> ⊢ ∀ (σ : Bool) (a : Jet), ν (gen σ * a) ≤ e / 20 * ν a
  · intro σ a; /-> σ : Bool;  a : Jet -/ cases σ <;> simp only [gen, Bool.false_eq_true, ↓reduceIte, Seminorm.comp_apply, LinearMap.coe_mk, AddHom.coe_mk, Jet.mul_c, zero_mul, add_zero, mul_zero, one_mul, zero_add, coe_normSeminorm, jet_norm, abs_zero, abs_mul, abs_of_pos h, ν] <;> rw [← sub_nonneg] <;> ring_nf <;> positivity
  --> ⊢ ∀ (i : Fin 4), (if i = 0 then 1 - e else 1 + e / 8) * ((∑ j, |sig η - if j = i then r0 else 0| * if j = 0 then 1 - e else 1 + e / 8) + |src η| * (e / 20)) ≤ 1
  · intro i; /-> i : Fin 4 -/ cases η <;> fin_cases i <;> norm_num +decide [Fin.sum_univ_four, sig, src, r0, ξ0] <;> nlinarith

end
end Ap.Ga
end

section -- Ga.Site
/-! The conserved currents of one site. -/
namespace Ap.Ga
noncomputable section
open Finset Real Trap

variable {I ι : Type} [Fintype ι] [DecidableEq ι] (E : Alg I ι) (V : ℝ) (η s σ : Bool) (α w : ℝ)

@[simp] theorem leg_c (i k x) : leg.c s i k x = if s then (fcf k x.2.2 : ℝ) else cf k.1 (if k.2 then x.1 else x.2.1) := rfl
@[simp] theorem leg_τ (i k x) : leg.τ s i k x =
    if s then (x.1, x.2.1, fmv k.2 x.2.2) else if k.2 then (mv k.1 x.1, x.2) else (x.1, mv k.1 x.2.1, x.2.2) := rfl

def occ (u l r d : Lab) : Occ := fun m => if m.2 then ![u.1, r.1, d.2.1, l.2.1] m.1 else ![u.2.1, r.2.1, d.1, l.1] m.1
def siteQ (u l r d : Lab) : Jet := fer η u.2.2 l.2.2 r.2.2 d.2.2 • (⟨1, 0, 0, cst V η⟩ * lamB η (herms (occ u l r d)))

theorem site_eq (u l r d) : site V u l r d = ∑ η, prob η • siteQ V η u l r d := by
  simp only [site, Fintype.univ_bool, mul_smul, mem_singleton, Bool.true_eq_false, not_false_eq_true, sum_insert, sum_singleton, siteQ, herms, occ, ↓reduceIte, Nat.succ_eq_add_one, Nat.reduceAdd, Bool.false_eq_true, Fin.prod_univ_four, Fin.isValue, Matrix.cons_val_zero, Matrix.cons_val_one, Matrix.cons_val]

/-- The current through an edge with backward amplitude `β` and forward amplitude `φ`. -/
def cur (β φ : ℝ) (k : Kind) : ℝ := if k = (false, σ) then β else if k = (true, !σ) then -sg s σ * φ else 0

def tw : Jet →ₗ[ℝ] Jet := if s then 0 else
  ⟨⟨fun a => w • (gen σ * gen (!σ) * a) - α • der (!σ) a, fun a b => by cases σ <;> ext <;> simp only [gen, Bool.false_eq_true, ↓reduceIte, Bool.not_false, der, Jet.add_c, Jet.sub_c, Jet.smul_c, Jet.mul_c, mul_zero, zero_mul, sub_self, add_zero, mul_one, zero_sub, zero_add, one_mul, Bool.not_true] <;> ring⟩,
    fun a b => by cases σ <;> ext <;> simp only [gen, Bool.false_eq_true, ↓reduceIte, Bool.not_false, Algebra.mul_smul_comm, der, Jet.smul_c, Jet.sub_c, Jet.mul_c, mul_zero, zero_mul, sub_self, ringHom_apply, mul_one, add_zero, zero_sub, mul_neg, neg_inj, zero_add, one_mul, Bool.not_true] <;> ring⟩

theorem tw_mul (w' p a b) : tw s σ α (w + w') (a * b) = tw s σ α w a * b + eps (s && p) • (a * tw s σ α w' b) := by
  cases s <;> simp only [tw, Bool.false_eq_true, ↓reduceIte, LinearMap.coe_mk, AddHom.coe_mk, Bool.false_and, eps_false, one_smul, LinearMap.zero_apply, zero_mul, Bool.true_and, mul_zero, smul_zero, add_zero]; /-> ⊢ (w + w') • ((gen σ * gen !σ) * (a * b)) - α • der (!σ) (a * b) = (w • ((gen σ * gen !σ) * a) - α • der (!σ) a) * b + a * (w' • ((gen σ * gen !σ) * b) - α • der (!σ) b) -/ cases σ <;> ext <;> simp only [gen, Bool.false_eq_true, ↓reduceIte, Bool.not_false, der, Jet.mul_c, Jet.sub_c, Jet.smul_c, mul_zero, zero_mul, sub_self, Jet.add_c, add_zero, mul_one, zero_sub, neg_mul, zero_add, mul_neg, one_mul, Bool.not_true] <;> ring

abbrev Ten (I : Type) := I → Lab → Lab → I → Jet

def Ward4 (T : Ten I) (wu : ι → Kind → ℝ) (wl wr : Kind → ℝ) (wd : ι → Kind → ℝ) : Prop := ∀ u l r d,
  gen (!σ) * (E.act s wu (T · l r d) u + E.p s u • leg.act s (fun _ => wr) (T u l · d) r -
    leg.tact s (fun _ => wl) (T u · r d) l - leg.p s l • E.tact s wd (T u l r) d) = tw s σ α w (T u l r d)
def Even4 (T : Ten I) : Prop := ∀ u l r d, (E.odd u ^^ leg.odd r) ≠ (leg.odd l ^^ E.odd d) → T u l r d = 0

def ferm (u l r d : Fin 4 → ℝ) : ℝ :=
  let f (x : Fin 4 → ℝ) := ![x 0 - r0 * x 3, x 1, x 2, x 3]
  let g (x : Fin 4 → ℝ) := ![x 0 + r0 * x 3, -x 2, x 1, -x 3]
  let x := gmul (gmul (gmul (f u) (f r)) (g d)) (g l)
  x 0 + sig η * x 3
def fe (u i : Fin 4) : ℝ := if i = u then 1 else 0
def fact (w : Kind → ℝ) (f : Fin 4 → ℝ) (u : Fin 4) : ℝ := ∑ k, w k * (fcf k u * f (fmv k.2 u))
def fpar (x : Fin 4 → ℝ) (i : Fin 4) : ℝ := eps (fodd i) * x i

theorem fer_eq (u l r d) : fer η u l r d = ferm η (fe u) (fe l) (fe r) (fe d) := by
  have (u : Fin 4) : ![fe u 0 - r0 * fe u 3, fe u 1, fe u 2, fe u 3] = gfwd u ∧ ![fe u 0 + r0 * fe u 3, -fe u 2, fe u 1, -fe u 3] = gdual u := by
    fin_cases u <;> simp only [Nat.succ_eq_add_one, Nat.reduceAdd, fe, Fin.isValue, Fin.zero_eta, ↓reduceIte, Fin.reduceEq, mul_zero, sub_zero, one_ne_zero, gfwd, Matrix.cons_val_zero, add_zero, neg_zero, gdual, and_self, Fin.mk_one, zero_ne_one, sub_self, Matrix.cons_val_one, Fin.reduceFinMk, Matrix.cons_val, mul_one, zero_sub, zero_add]
  simp only [fer, ferm, this]

theorem fer_lin (F : (Fin 4 → ℝ) → ℝ) (h : ∀ x, F x = ∑ i, x i * F (fe i)) : (∀ u, eps (fodd u) * F (fe u) = F (fpar (fe u))) ∧
    ∀ w u, fact w (fun u => F (fe u)) u = F (fact (fun k => w (adj k)) (fe u)) := by
  refine ⟨fun u => by simp [h (fpar _), fpar, fe], fun w u => ?_⟩
  --> w : Kind → ℝ;  u : Fin 4
  have : ∀ k i u, (if fmv k.2 i = u then fcf k i else 0) = if i = fmv k.2 u then fcf (adj k) u else 0 := by decide
  replace this (k i) := congr(($(this k i u) : ℝ))
  --> this : ∀ (k : Kind) (i : Fin 4), ↑… = ↑(if i = fmv k.2 u then fcf (adj k) u else 0)
  push_cast at this
  --> this : ∀ (k : Kind) (i : Fin 4), (if fmv k.2 i = u then ↑(fcf k i) else 0) = if i = fmv k.2 u then ↑(fcf (adj k) u) else 0
  simp only [fact, Fintype.sum_prod_type, Fintype.univ_bool, mem_singleton, Bool.true_eq_false, not_false_eq_true, sum_insert, sum_singleton, sum_add_distrib, adj, h (fact _ _), fe, mul_ite, mul_one, mul_zero, this, sum_ite_irrel, Bool.not_true, Bool.not_false, sum_const_zero, add_mul, ite_mul, zero_mul, sum_ite_eq', mem_univ, ↓reduceIte]; ring

theorem fer_ward (a b c e : ℝ) (u l r d) : let v := sig η * (a + b + c + e)
    eps (fodd r) * (eps (fodd u) * fer η u l r d) = eps (fodd d) * (eps (fodd l) * fer η u l r d) ∧
    fact (cur true σ a (v - r0 * a)) (fer η · l r d) u + eps (fodd u) * fact (cur true σ c (v - r0 * c)) (fer η u l · d) r -
      fact (fun k => cur true σ (v - r0 * b) b (adj k)) (fer η u · r d) l -
      eps (fodd l) * fact (fun k => cur true σ (v - r0 * e) e (adj k)) (fer η u l r ·) d = 0 := by
  have h (x y z) := And.intro (And.intro (fer_lin (ferm η · x y z) ?_) (fer_lin (ferm η x · y z) ?_))
    (And.intro (fer_lin (ferm η x y · z) ?_) (fer_lin (ferm η x y z) ?_))
  · simp only [fer_eq, h]
    simp only [ferm, gmul, Nat.succ_eq_add_one, Nat.reduceAdd, fpar, fodd, Fin.isValue, Matrix.cons_val_zero, eps_false, one_mul, Matrix.cons_val, Matrix.cons_val_one, eps_true, neg_mul, mul_neg, neg_neg, sub_neg_eq_add, add_right_inj, mul_eq_mul_left_iff, fact, fcf, Int.reduceNeg, fmv, Fintype.sum_prod_type, Fintype.univ_bool, mem_singleton, Bool.true_eq_false, not_false_eq_true, sum_insert, ↓reduceIte, sum_singleton, Bool.false_eq_true, Int.cast_zero, zero_mul, mul_zero, add_zero, Int.cast_one, zero_add, Int.cast_neg, neg_add_rev]
    refine ⟨.inl (by ring), ?_⟩
    cases σ <;> simp only [cur, Prod.mk.injEq, Bool.not_false, Bool.true_eq_false, and_self, ↓reduceIte, sg, Bool.and_self, eps_true, neg_neg, one_mul, Fin.isValue, and_true, Bool.false_eq_true, and_false, zero_mul, add_zero, Bool.not_true, zero_add, mul_neg, sub_neg_eq_add, neg_zero, neg_mul, mul_zero, sub_zero, Bool.and_false, eps_false, neg_sub] <;> ring
  --> x y z : Fin 4 → ℝ  ⊢ ∀ (x_1 : Fin 4 → ℝ), ferm η x_1 x y z = ∑ i, x_1 i * ferm η (fe i) x y z
  all_goals intro; simp only [ferm, gmul, Nat.succ_eq_add_one, Nat.reduceAdd, Fin.isValue, Matrix.cons_val_zero, Matrix.cons_val_one, Matrix.cons_val, mul_neg, sub_neg_eq_add, fe, mul_ite, mul_one, mul_zero, ite_mul, one_mul, zero_mul, Fin.sum_univ_four, ↓reduceIte, Fin.reduceEq, sub_zero, one_ne_zero, add_zero, zero_ne_one, sub_self, neg_zero, zero_add, zero_sub, neg_mul, neg_neg]; ring

theorem site_even : Even4 leg (siteQ V η) := fun u l r d h => by
  --> ⊢ siteQ V η u l r d = 0
  refine smul_eq_zero_of_left ?_ _
  --> ⊢ fer η u.2.2 l.2.2 r.2.2 d.2.2 = 0
  have := (fer_ward η true 0 0 0 0 u.2.2 l.2.2 r.2.2 d.2.2).1
  --> this : eps (fodd r.2.2) * (eps (fodd u.2.2) * fer η u.2.2 l.2.2 r.2.2 d.2.2) = eps (fodd d.2.2) * (eps (fodd l.2.2) * fer η u.2.2 l.2.2 r.2.2 d.2.2)
  revert h this; simp only [leg]
  --> ⊢ (fodd u.2.2 ^^ fodd r.2.2) ≠ (fodd l.2.2 ^^ fodd d.2.2) → eps (fodd r.2.2) * (eps (fodd u.2.2) * fer η u.2.2 l.2.2 r.2.2 d.2.2) = eps (fodd d.2.2) * (eps (fodd l.2.2) * fer η u.2.2 l.2.2 r.2.2 d.2.2) → fer η u.2.2 l.2.2 r.2.2 d.2.2 = 0
  generalize fodd u.2.2 = a, fodd l.2.2 = b, fodd r.2.2 = c, fodd d.2.2 = e
  --> a b c e : Bool
  --> ⊢ (a ^^ c) ≠ (b ^^ e) → eps c * (eps a * fer η u.2.2 l.2.2 r.2.2 d.2.2) = eps e * (eps b * fer η u.2.2 l.2.2 r.2.2 d.2.2) → fer η u.2.2 l.2.2 r.2.2 d.2.2 = 0
  revert a b c e; /-> ⊢ ∀ (a b c e : Bool), … -/ simp only [ne_eq, Bool.forall_bool, Bool.bne_false, eps_false, one_mul, Bool.bne_true, Bool.not_eq_not, eps_true, neg_mul, mul_eq_mul_right_iff, Bool.not_eq_eq_eq_not, neg_inj, Bool.not_eq_false, Bool.not_false, Bool.not_eq_true, neg_neg, Bool.not_true, Bool.false_eq_true, true_or, forall_const, IsEmpty.forall_iff, self_eq_neg, imp_self, and_self, neg_eq_self, one_ne_zero, false_or, Bool.true_eq_false]

theorem site_ward (h : s → α = 0) {a b c e v : ℝ} (hv : v = sig η * (a + b + c + e) + α * src η) :
    Ward4 leg s σ α (src η * (a + b + c + e) + α * cst V η) (siteQ V η) (fun _ => cur s σ a (v - r0 * a))
      (cur s σ (v - r0 * b) b) (cur s σ c (v - r0 * c)) fun _ => cur s σ (v - r0 * e) e := fun u l r d => by
  --> ⊢ (gen !σ) * (leg.act s (fun x => cur s σ a (v - r0 * a)) (fun x => siteQ V η x l r d) u + leg.p s u • leg.act s (fun x => cur s σ c (v - r0 * c)) (fun x => siteQ V η u l x d) r - leg.tact s (fun x => cur s σ (v - r0 * b) b) (fun x => siteQ V η u x r d) l - leg.p s l • leg.tact s (fun x => cur s σ (v - r0 * e) e) (siteQ V η u l r) d) = (tw s σ α (src η * (a + b + c + e) + α * cst V η)) (siteQ V η u l r d)
  subst hv
  cases s
  --> h : false = true → α = 0  ⊢ (long)
  · have k := bos_ward η (occ u l r d)
    --> k : ∀ (i : Fin 4) (σ : Bool), √(↑(occ u l r d (i, σ)) + 1) • (lamB η) (herms (occ u l r d + Pi.single (i, σ) 1)) = ∑ j, (sig η - if j = i then r0 else 0) • √↑(occ u l r d (j, !σ)) • (lamB η) (herms (occ u l r d - Pi.single (j, !σ) 1)) + src η • (gen σ * (lamB η) (herms (occ u l r d)))
    --> ⊢ (long)
    have h1 := lamB_der η (!σ) (herms (occ u l r d))
    --> h1 : der (!σ) ((lamB η) (herms (occ u l r d))) = src η • ((gen !σ) * (lamB η) ((MvPolynomial.pderiv (vi !σ)) (herms (occ u l r d))))
    --> ⊢ (long)
    have h2 (y : Jet) : der (!σ) (⟨1, 0, 0, cst V η⟩ * y) = ⟨1, 0, 0, cst V η⟩ * (der (!σ) y + cst V η • (gen σ * gen (!σ) * y)) := by
      cases σ <;> ext <;> simp only [der, Bool.not_false, ↓reduceIte, Jet.mul_c, one_mul, zero_mul, add_zero, gen, Bool.false_eq_true, Jet.add_c, Jet.smul_c, mul_zero, mul_one, zero_add, Bool.not_true]
    have := congr(fer η u.2.2 l.2.2 r.2.2 d.2.2 • (gen (!σ) * ⟨1, 0, 0, cst V η⟩ *
      (a • $(k 0 σ) + c • $(k 1 σ) + e • $(k 2 σ) + b • $(k 3 σ))))
    simp only [Alg.act, univ_unique, PUnit.default_eq_unit, leg_c, Bool.false_eq_true, ↓reduceIte, cf, Nat.cast_ite, siteQ, leg_τ, mv, ite_smul, smul_ite, Fintype.sum_prod_type, Fintype.univ_bool, sum_ite_irrel, mem_singleton, Bool.true_eq_false, not_false_eq_true, sum_insert, sum_singleton, sum_const, card_singleton, smul_add, one_smul, Alg.p, Bool.false_and, eps_false, tw, map_smul, LinearMap.coe_mk, AddHom.coe_mk, h2, h1, herms_der, map_sum]
    cases σ <;> simp only [Bool.not_false, occ, Bool.false_eq_true, ↓reduceIte, Nat.succ_eq_add_one, Nat.reduceAdd, Fin.isValue, Matrix.cons_val_zero, herms, Pi.add_apply, ne_eq, Prod.mk.injEq, Bool.true_eq_false, and_false, not_false_eq_true, Pi.single_eq_of_ne, add_zero, Fin.prod_univ_four, Pi.single_eq_same, Matrix.cons_val_one, one_ne_zero, and_true, Matrix.cons_val, Fin.reduceEq, Algebra.smul_def, Jet.algebraMap_eq, zero_ne_one, Pi.sub_apply, tsub_zero, map_sub, Fin.sum_univ_four, map_zero, sub_zero, cur, and_self, sg, Bool.and_true, eps_false, neg_mul, one_mul, neg_sub, map_mul, map_add, zero_mul, zero_add, Bool.not_true, map_neg, Bool.and_self] at this ⊢ <;>
      linear_combination this
  --> h : true = true → α = 0  ⊢ (long)
  · have := congr($((fer_ward η σ a b c e u.2.2 l.2.2 r.2.2 d.2.2).2) • (⟨1, 0, 0, cst V η⟩ * lamB η (herms (occ u l r d))))
    refine mul_eq_zero_of_right _ (.trans ?_ (this.trans (zero_smul ..)))
    simp only [h rfl, zero_mul, add_zero, fact, sub_smul, add_smul, mul_smul, sum_smul, Alg.act, Fintype.sum_unique]; rfl

/-- The amplitude sent from a site with value `f` to one with value `g`. -/
def amp (f g : ℝ) : ℝ := (f - r0 * g) / (1 - r0 ^ 2) - α * ξ0 / (4 * (1 + r0))
def edge (f g : ℝ) : Kind → ℝ := cur s σ (amp α g f) (amp α f g)

theorem site_edge (h : s → α = 0) {a b c e f : ℝ} (hf : if η then a + e + c + b + α = 4 * f else f = 0) :
    Ward4 leg s σ α ((4 * f - α * V - ξ0 * (a + e + c + b - 4 * f)) / (4 * (1 - r0 ^ 2))) (siteQ V η) (fun _ => edge s σ α f a)
      (edge s σ α b f) (edge s σ α f c) fun _ => edge s σ α e f := by
  have k (g) : amp α f g = f - α * ξ0 / 4 - r0 * amp α g f := by simp only [amp, r0]; /-> ⊢ (f - 0.22 * g) / (1 - 0.22 ^ 2) - α * ξ0 / (4 * (1 + 0.22)) = f - α * ξ0 / 4 - 0.22 * ((g - 0.22 * f) / (1 - 0.22 ^ 2) - α * ξ0 / (4 * (1 + 0.22))) -/ ring
  simp only [edge, k]
  --> ⊢ Ward4 leg s σ α … (siteQ V η) (fun x => cur s σ (amp α a f) (f - α * ξ0 / 4 - r0 * amp α a f)) (cur s σ (f - α * ξ0 / 4 - r0 * amp α b f) (amp α b f)) (cur s σ (amp α c f) (f - α * ξ0 / 4 - r0 * amp α c f)) fun x => cur s σ (f - α * ξ0 / 4 - r0 * amp α e f) (amp α e f)
  obtain rfl : f = if η then (a + e + c + b + α) / 4 else 0 := by split_ifs at hf ⊢ <;> linarith
  convert site_ward V η s σ α h _ using 1 <;> cases η <;> simp only [amp, r0, src, sig, cst, if_true, Bool.false_eq_true, if_false] <;> ring

theorem site_bd {a : ℝ} (ha : 0 < a) : ∃ b > 0, Bd (fun z : Lab × Lab × Lab × Lab =>
    a * leg.deg z.1 - b * (leg.deg z.2.1 + leg.deg z.2.2.1 + leg.deg z.2.2.2)) fun z => siteQ V η z.1 z.2.1 z.2.2.1 z.2.2.2 := by
  have h0 : 0 < 1 - exp (-a) := by simpa
  have h := (bos_bd η h0 (by simp [exp_pos])).comp fun z : Lab × Lab × Lab × Lab => occ z.1 z.2.1 z.2.2.1 z.2.2.2
  --> h : Bd (fun x => -∑ m, ↑(occ x.1 x.2.1 x.2.2.1 x.2.2.2 m) * log (if m.1 = 0 then 1 - (1 - rexp (-a)) else 1 + (1 - rexp (-a)) / 8)) fun x => (lamB η) (herms (occ x.1 x.2.1 x.2.2.1 x.2.2.2))
  have hb : 0 < log (1 + (1 - exp (-a)) / 8) := log_pos (by linarith)
  obtain ⟨C, k⟩ := Finite.exists_le fun z : _ × _ × _ × _ => ‖fer η z.1 z.2.1 z.2.2.1 z.2.2.2 • (⟨1, 0, 0, cst V η⟩ : Jet)‖
  --> C : ℝ
  --> k : ∀ (i : Fin 4 × Fin 4 × Fin 4 × Fin 4), ‖fer η i.1 i.2.1 i.2.2.1 i.2.2.2 • { c0 := 1, c1 := 0, c2 := 0, c3 := cst V η }‖ ≤ C
  refine ⟨_, hb, .mono (.trans (Asymptotics.isBigO_of_le' (c := C) _ fun z => ?_) h) (log (1 + (1 - exp (-a)) / 8) * 6) fun z => ?_⟩
  --> z : Lab × Lab × Lab × Lab
  --> ⊢ ‖siteQ V η z.1 z.2.1 z.2.2.1 z.2.2.2‖ ≤ C * ‖(lamB η) (herms (occ z.1 z.2.1 z.2.2.1 z.2.2.2))‖
  · grw [siteQ, ← smul_mul_assoc, norm_mul_le, k (_, _, _, _)]
  --> z : Lab × Lab × Lab × Lab
  --> ⊢ -∑ m, ↑(occ z.1 z.2.1 z.2.2.1 z.2.2.2 m) * log (if m.1 = 0 then 1 - (1 - rexp (-a)) else 1 + (1 - rexp (-a)) / 8) ≤ log (1 + (1 - rexp (-a)) / 8) * 6 + (a * ↑(leg.deg z.1) - log (1 + (1 - rexp (-a)) / 8) * …)
  have (x : Lab) : (x.1 + x.2.1 : ℝ) ≤ leg.deg x ∧ leg.deg x ≤ (x.1 + x.2.1 + 2 : ℝ) := by
    norm_cast; simp [leg, deg]; generalize x.2.2 = c; revert c; /-> ⊢ ∀ (c : Fin 4), ![0, 1, 1, 2] c ≤ 2 -/ decide
  grw [← (this z.1).1, (this _).2, (this _).2, (this _).2]
  --> ⊢ … ≤ log (1 + (1 - rexp (-a)) / 8) * 6 + (a * (↑z.1.1 + ↑z.1.2.1) - log (1 + (1 - rexp (-a)) / 8) * (↑z.2.1.1 + ↑z.2.1.2.1 + 2 + (↑z.2.2.1.1 + ↑z.2.2.1.2.1 + 2) + (↑z.2.2.2.1 + ↑z.2.2.2.2.1 + 2)))
  simp only [occ, Nat.succ_eq_add_one, Nat.reduceAdd, Nat.cast_ite, Fin.isValue, sub_sub_cancel, ite_mul, Fintype.sum_prod_type, Fintype.univ_bool, mem_singleton, Bool.true_eq_false, not_false_eq_true, sum_insert, ↓reduceIte, sum_singleton, Bool.false_eq_true, Fin.sum_univ_four, Matrix.cons_val_zero, log_exp, mul_neg, Matrix.cons_val_one, one_ne_zero, Matrix.cons_val, Fin.reduceEq, neg_add_rev, neg_neg]; /-> ⊢ -(↑z.2.1.1 * log (1 + (1 - rexp (-a)) / 8)) + -(↑z.2.1.2.1 * log (1 + (1 - rexp (-a)) / 8)) + (-(↑z.2.2.2.1 * log (1 + (1 - rexp (-a)) / 8)) + -(↑z.2.2.2.2.1 * log (1 + (1 - rexp (-a)) / 8)) + (-(↑z.2.2.1.2.1 * log (1 + (1 - rexp (-a)) / 8)) + -(↑z.2.2.1.1 * log (1 + (1 - rexp (-a)) / 8)) + (↑z.1.2.1 * a + ↑z.1.1 * a))) ≤ … -/ linarith

end
end Ap.Ga
end

section -- Ga.Net
/-! Rows and slabs, with inner labels in a set `S`. -/
namespace Ap.Ga
noncomputable section
open Finset Real Trap Filter Topology
set_option maxHeartbeats 200000

variable {I J ι : Type} [Fintype ι] [DecidableEq ι] (E : Alg I ι) (V : ℝ) (S : Set Lab) {L j N : ℕ}

def box (N : ℕ) : Set Lab := Set.range (@lab N)
open Classical in def chi (m : Lab) : Jet := if m ∈ S then 1 else 0
@[simp] theorem chi_univ (m) : chi .univ m = 1 := by simp [chi]

structure Dom (w : I → ℝ) (F : Set Lab → I → Jet) : Prop where
  bd : Bd (fun z : Set Lab × I => w z.2) fun z => F z.1 z.2
  lim : ∀ x, Tendsto (fun N => F (box N) x) atTop (𝓝 (F .univ x))

section
variable {w w' : I → ℝ} {F G : Set Lab → I → Jet}
theorem Bd.dom {f} (h : Bd w f) : Dom w fun _ => f := ⟨h.comp _, fun _ => tendsto_const_nhds⟩
theorem Dom.comp (h : Dom w F) (g : J → I) {v : J → ℝ} (k : ∀ x, w (g x) ≤ v x) : Dom v fun S x => F S (g x) :=
  ⟨(h.bd.comp (Prod.map id g)).mono 0 fun _ => by simp [k], fun _ => h.lim _⟩
theorem Dom.mono (h : Dom w F) (k : ∀ x, w x ≤ w' x) : Dom w' F := h.comp id k
theorem Dom.mul (h : Dom w F) (k : Dom w' G) : Dom (w + w') fun S x => F S x * G S x :=
  ⟨h.bd.mul k.bd, fun _ => (h.lim _).mul (k.lim _)⟩
theorem Dom.slice (h : Dom w F) (g : J → I) {v : J → ℝ} (C) (k : ∀ x, w (g x) ≤ C + v x) : Bd v fun x => F .univ (g x) :=
  (h.bd.comp fun x => (.univ, g x)).mono C k
theorem Dom.eps (h : Dom w F) (p : I → Bool) : Dom w fun S x => eps (p x) • F S x :=
  ⟨by simpa [bd_iff, norm_smul] using h.bd, fun _ => (h.lim _).const_smul _⟩

theorem Dom.tsum (w : J → ℝ) {b : ℝ} (hb : 0 < b) (k : Dom 0 G) {F : Set Lab → J × I → Jet}
    (h : Dom (fun z => w z.1 + -b * E.deg z.2) F) : Dom w fun S x => ∑' m, G S m * F S (x, m) := by
  obtain ⟨h1, h2⟩ := (k.comp Prod.snd (v := 0) fun _ => le_rfl).mul h
  --> h1 : Bd (fun z => (0 + fun z => w z.1 + -b * ↑(E.deg z.2)) z.2) fun z => G z.1 z.2.2 * F z.1 z.2
  --> h2 : ∀ (x : J × I), Tendsto (fun N => G (box N) x.2 * F (box N) x) atTop (𝓝 (G Set.univ x.2 * F Set.univ x))
  obtain ⟨C, h1⟩ := bd_iff.1 h1
  --> C : ℝ
  --> h1 : ∀ (x : Set Lab × J × I), ‖G x.1 x.2.2 * F x.1 x.2‖ ≤ C * rexp ((0 + fun z => w z.1 + -b * ↑(E.deg z.2)) x.2)
  simp only [zero_add, exp_add, ← mul_assoc, Prod.forall] at h1
  --> h1 : ∀ (a : Set Lab) (a_1 : J) (b_1 : I), ‖G a b_1 * F a (a_1, b_1)‖ ≤ C * rexp (w a_1) * rexp (-b * ↑(E.deg b_1))
  have s := E.summable (-b) (by simpa)
  --> s : Summable fun x => rexp (-b * ↑(E.deg x))
  refine ⟨bd_iff.2 ⟨C * ∑' x, exp (-b * E.deg x), fun z => ?_⟩, fun x =>
    tendsto_tsum_of_dominated_convergence (s.mul_left _) (fun m => h2 (x, m)) (.of_forall fun _ => h1 _ x)⟩
  --> z : Set Lab × J
  --> ⊢ ‖∑' (m : I), G z.1 m * F z.1 (z.2, m)‖ ≤ (C * ∑' (x : I), rexp (-b * ↑(E.deg x))) * rexp (w z.2)
  exact (tsum_of_norm_bounded (s.hasSum.mul_left _) (h1 _ _)).trans_eq (by ring)
end

theorem chi_dom : Dom 0 chi := by
  refine ⟨bd_iff.2 ⟨1, fun _ => by rw [chi]; split <;> simp only [jet_norm, Jet.one_c0, abs_one, Jet.one_c1, abs_zero, add_zero, Jet.one_c2, Jet.one_c3, Pi.zero_apply, exp_zero, mul_one, Std.le_refl, norm_zero, zero_le_one]⟩, fun (a, b, c) => tendsto_const_nhds.congr' ?_⟩
  --> x✝ : Lab;  a b : ℕ;  c : Fin 4
  --> ⊢ (fun x => chi Set.univ (a, b, c)) =ᶠ[atTop] fun N => chi (box N) (a, b, c)
  filter_upwards [eventually_ge_atTop (a + b)] with N h
  --> N : ℕ;  h : a + b ≤ N  ⊢ chi Set.univ (a, b, c) = chi (box N) (a, b, c)
  rw [chi_univ, chi, if_pos ⟨(⟨a, by omega⟩, ⟨b, by omega⟩, c), rfl⟩]
theorem chis_dom (s : Finset J) : Dom 0 fun S (m : J → Lab) => ∏ i ∈ s, chi S (m i) := by
  induction s using cons_induction with
  --> ⊢ Dom 0 fun S m => ∏ i ∈ ∅, chi S (m i)
  | empty => simp only [prod_empty]; /-> ⊢ Dom 0 fun S m => 1 -/ exact Bd.dom (bd_iff.2 ⟨‖(1 : Jet)‖, by simp only [Pi.zero_apply, exp_zero, mul_one, Std.le_refl, implies_true]⟩)
  --> i : J;  h✝ : i ∉ s;  ih : Dom 0 fun S m => ∏ i ∈ s, chi S (m i)
  --> ⊢ Dom 0 fun S m => ∏ i ∈ cons i s h✝, chi S (m i)
  | cons i s _ ih => simpa using (chi_dom.comp (· i) (v := 0) fun _ => le_rfl).mul ih

def chain : ∀ {L}, (Fin L → Bool) → Ten (Fin L → Lab)
  | 0, _, _, l, r, _ => if l = r then 1 else 0
  | _ + 1, η, u, l, r, d => ∑' m, chi S m * (siteQ V (η 0) (u 0) l m (d 0) * chain (Fin.tail η) (Fin.tail u) m r (Fin.tail d))
def ring (η : Fin L → Bool) (u d : Fin L → Lab) : Jet := ∑' l, chi S l * eps (!(row L).odd d && leg.odd l) • chain V S η u l l d
def slab : ∀ {j}, Cfg L j → (Fin L → Lab) → (Fin L → Lab) → Jet
  | 0, _, u, d => if u = d then 1 else 0
  | j + 1, ω, u, d => ∑' m : Fin L → Lab,
    (∏ i, chi S (m i)) * (ring V S (fun x => ω (.last j, x)) u m * slab (fun z => ω (z.1.castSucc, z.2)) m d)

@[simp] theorem row_zero (u) : (row 0).deg u = 0 ∧ (row 0).odd u = false := ⟨rfl, rfl⟩
@[simp] theorem row_succ (u) : (row (L + 1)).deg u = leg.deg (u 0) + (row L).deg (Fin.tail u) ∧
    (row (L + 1)).odd u = (leg.odd (u 0) ^^ (row L).odd (Fin.tail u)) := ⟨rfl, rfl⟩
theorem row_act (s w) (f : _ → Jet) (x y) : (row (L + 1)).act s w f (Fin.cons x y) =
    leg.act s (fun _ => w 0) (fun x => f (Fin.cons x y)) x + leg.p s x • (row L).act s (w ·.succ) (fun y => f (Fin.cons x y)) y :=
  leg.act_prod (row L) s x (Fin.consEquiv fun _ => _) (consIx L) w f y

theorem chain_dom (η : Fin L → Bool) {a : ℝ} (ha : 0 < a) : ∃ b > 0,
    Dom (fun z : (_ × _) × _ × _ => a * (row L).deg z.1.1 - b * ((row L).deg z.1.2 + if L = 0 then 0 else leg.deg z.2.1))
      fun S z => chain V S η z.1.1 z.2.1 z.2.2 z.1.2 := by
  induction L with
  --> η : Fin 0 → Bool
  --> ⊢ ∃ b > 0, Dom (fun z => a * ↑((row 0).deg z.1.1) - b * (↑((row 0).deg z.1.2) + ↑(if 0 = 0 then 0 else leg.deg z.2.1))) …
  | zero => simp only [chain]; /-> ⊢ ∃ b > 0, Dom (fun z => a * ↑((row 0).deg z.1.1) - b * (↑((row 0).deg z.1.2) + ↑(if True then 0 else leg.deg z.2.1))) fun S z => if z.2.1 = z.2.2 then 1 else 0 -/ exact ⟨1, one_pos, Bd.dom (bd_iff.2 ⟨1, fun _ => by split <;> simp only [jet_norm, Jet.one_c0, abs_one, Jet.one_c1, abs_zero, add_zero, Jet.one_c2, Jet.one_c3, row_zero, CharP.cast_eq_zero, mul_zero, ↓reduceIte, sub_self, exp_zero, mul_one, Std.le_refl, norm_zero, zero_le_one]⟩)⟩
  | succ L ih =>
    --> ih : ∀ (η : Fin L → Bool), ∃ b > 0, Dom (fun z => a * ↑((row L).deg z.1.1) - b * (↑((row L).deg z.1.2) + ↑(if L = 0 then 0 else leg.deg z.2.1))) fun S z => chain V S η z.1.1 z.2.1 z.2.2 z.1.2
    --> η : Fin (L + 1) → Bool
    --> ⊢ ∃ b > 0, Dom (fun z => a * ↑((row (L + 1)).deg z.1.1) - b * (↑((row (L + 1)).deg z.1.2) + ↑(if L + 1 = 0 then 0 else leg.deg z.2.1))) …
    obtain ⟨b, hb, h⟩ := site_bd V (η 0) ha
    --> b : ℝ;  hb : b > 0
    --> h : Bd (fun z => a * ↑(leg.deg z.1) - b * (↑(leg.deg z.2.1) + ↑(leg.deg z.2.2.1) + ↑(leg.deg z.2.2.2))) fun z => siteQ V (η 0) z.1 z.2.1 z.2.2.1 z.2.2.2
    obtain ⟨c, hc, k⟩ := ih (Fin.tail η)
    --> c : ℝ;  hc : c > 0
    --> k : Dom (fun z => a * ↑((row L).deg z.1.1) - c * (↑((row L).deg z.1.2) + ↑(if L = 0 then 0 else leg.deg z.2.1))) fun S z => chain V S (Fin.tail η) z.1.1 z.2.1 z.2.2 z.1.2
    refine ⟨_, lt_min hb hc, ?_⟩
    --> ⊢ Dom (fun z => a * ↑((row (L + 1)).deg z.1.1) - min b c * …) …
    simp only [chain]
    --> ⊢ Dom … fun S z => ∑' (m : Lab), chi S m * (siteQ V (η 0) (z.1.1 0) z.2.1 m (z.1.2 0) * chain V S (Fin.tail η) (Fin.tail z.1.1) m z.2.2 (Fin.tail z.1.2))
    have := ((h.dom.comp Prod.fst fun _ => le_rfl).mul (k.comp Prod.snd fun _ => le_rfl)).comp
      (fun z : (((Fin (L + 1) → Lab) × (Fin (L + 1) → Lab)) × Lab × Lab) × Lab =>
        ((z.1.1.1 0, z.1.2.1, z.2, z.1.1.2 0), (Fin.tail z.1.1.1, Fin.tail z.1.1.2), z.2, z.1.2.2)) fun _ => le_rfl
    refine chi_dom.tsum leg _ hb (this.mono fun z => ?_)
    --> z : (((Fin (L + 1) → Lab) × (Fin (L + 1) → Lab)) × Lab × Lab) × Lab  ⊢ (long)
    simp only [Pi.add_apply]; grw [← Nat.zero_le (ite (L = 0) _ _)]
    --> ⊢ a * ↑(leg.deg (z.1.1.1 0)) - b * (↑(leg.deg z.1.2.1) + ↑(leg.deg z.2) + ↑(leg.deg (z.1.1.2 0))) + (a * ↑((row L).deg (Fin.tail z.1.1.1)) - c * (↑((row L).deg (Fin.tail z.1.1.2)) + ↑0)) ≤ a * ↑((row (L + 1)).deg z.1.1.1) - min b c * (↑((row (L + 1)).deg z.1.1.2) + ↑(if L + 1 = 0 then 0 else leg.deg z.1.2.1)) + -b * ↑(leg.deg z.2)
    simp only [mul_add, CharP.cast_eq_zero, add_zero, row_succ, Nat.cast_add, Nat.add_eq_zero_iff, one_ne_zero, and_false, ↓reduceIte, neg_mul, le_add_neg_iff_add_le]; nth_grw 2 [min_le_right]; grw [min_le_left]; /-> ⊢ a * ↑(leg.deg (z.1.1.1 0)) - (b * ↑(leg.deg z.1.2.1) + b * ↑(leg.deg z.2) + b * ↑(leg.deg (z.1.1.2 0))) + (… - c * ↑((row L).deg (Fin.tail z.1.1.2))) + b * ↑(leg.deg z.2) ≤ a * ↑(leg.deg (z.1.1.1 0)) + a * ↑((row L).deg (Fin.tail z.1.1.1)) - (b * ↑(leg.deg (z.1.1.2 0)) + c * ↑((row L).deg (Fin.tail z.1.1.2)) + b * ↑(leg.deg z.1.2.1)) -/ linarith

theorem ring_dom [NeZero L] (η : Fin L → Bool) {a : ℝ} (ha : 0 < a) :
    ∃ b > 0, Dom (fun z : _ × _ => a * (row L).deg z.1 - b * (row L).deg z.2) fun S z => ring V S η z.1 z.2 := by
  obtain ⟨b, hb, h⟩ := chain_dom V η ha
  --> b : ℝ;  hb : b > 0
  --> h : Dom (fun z => a * ↑((row L).deg z.1.1) - b * (↑((row L).deg z.1.2) + ↑(if L = 0 then 0 else leg.deg z.2.1))) fun S z => chain V S η z.1.1 z.2.1 z.2.2 z.1.2
  exact ⟨b, hb, chi_dom.tsum leg _ hb (((h.comp (fun z : _ × _ => (z.1, z.2, z.2)) fun _ => le_rfl).eps
    fun z => !(row L).odd z.1.2 && leg.odd z.2).mono fun z => by simp [NeZero.ne]; /-> z : ((Fin L → Lab) × (Fin L → Lab)) × Lab  ⊢ a * ↑((row L).deg z.1.1) - b * (↑((row L).deg z.1.2) + ↑(leg.deg z.2)) + b * ↑(leg.deg z.2) ≤ a * ↑((row L).deg z.1.1) - b * ↑((row L).deg z.1.2) -/ linarith)⟩

theorem slab_dom [NeZero L] (ω : Cfg L j) {a : ℝ} (ha : 0 < a) :
    Dom (fun z : _ × _ => a * (row L).deg z.1) fun S z => slab V S ω z.1 z.2 := by
  induction j generalizing a with
  --> ω : Cfg L 0
  | zero => simp only [slab]; /-> ⊢ Dom (fun z => a * ↑((row L).deg z.1)) fun S z => if z.1 = z.2 then 1 else 0 -/ exact Bd.dom (bd_iff.2 ⟨1, fun _ => by split <;> simp only [jet_norm, Jet.one_c0, abs_one, Jet.one_c1, abs_zero, add_zero, Jet.one_c2, Jet.one_c3, one_mul, one_le_exp_iff, norm_zero] <;> positivity⟩)
  | succ j ih =>
    --> ih : ∀ (ω : Cfg L j) {a : ℝ}, 0 < a → Dom (fun z => a * ↑((row L).deg z.1)) fun S z => slab V S ω z.1 z.2
    --> ω : Cfg L (j + 1)
    obtain ⟨b, hb, h⟩ := ring_dom V (fun x => ω (.last j, x)) ha
    --> b : ℝ;  hb : b > 0
    --> h : Dom (fun z => a * ↑((row L).deg z.1) - b * ↑((row L).deg z.2)) fun S z => ring V S (fun x => ω (Fin.last j, x)) z.1 z.2
    exact ((chis_dom univ).tsum (row L) (fun z : _ × _ => a * (row L).deg z.1) (half_pos hb) (((h.comp Prod.fst fun _ => le_rfl).mul
      ((ih (fun z => ω (z.1.castSucc, z.2)) (half_pos hb)).comp Prod.snd fun _ => le_rfl)).comp (fun z => ((z.1.1, z.2), z.2, z.1.2))
      fun _ => by simp only [Pi.add_apply, neg_mul, le_add_neg_iff_add_le]; linarith) :)

theorem chain_even (η : Fin L → Bool) : Even4 (row L) (chain V S η) := by
  induction L with intro u l r d h
  --> η : Fin 0 → Bool;  u : Fin 0 → Lab;  l r : Lab;  d : Fin 0 → Lab
  --> h : ((row 0).odd u ^^ leg.odd r) ≠ (leg.odd l ^^ (row 0).odd d)  ⊢ chain V S η u l r d = 0
  | zero => exact if_neg (by rintro rfl; /-> h : ((row 0).odd u ^^ leg.odd l) ≠ (leg.odd l ^^ (row 0).odd d)  ⊢ False -/ simp at h)
  | succ L ih =>
    --> ih : ∀ (η : Fin L → Bool), Even4 (row L) (chain V S η);  η : Fin (L + 1) → Bool
    --> u : Fin (L + 1) → Lab;  l r : Lab;  d : Fin (L + 1) → Lab
    --> h : ((row (L + 1)).odd u ^^ leg.odd r) ≠ (leg.odd l ^^ (row (L + 1)).odd d)
    --> ⊢ chain V S η u l r d = 0
    refine (tsum_congr fun m => ?_).trans tsum_zero
    --> m : Lab
    --> ⊢ chi S m * (siteQ V (η 0) (u 0) l m (d 0) * chain V S (Fin.tail η) (Fin.tail u) m r (Fin.tail d)) = 0
    by_contra k
    --> k : ¬chi S m * (siteQ V (η 0) (u 0) l m (d 0) * chain V S (Fin.tail η) (Fin.tail u) m r (Fin.tail d)) = 0
    --> ⊢ False
    have a := not_imp_comm.1 (site_even V (η 0) (u 0) l m (d 0)) (fun e => k (by simp only [e, zero_mul, mul_zero, ite_self]))
    --> a : (leg.odd (u 0) ^^ leg.odd m) = (leg.odd l ^^ leg.odd (d 0))
    have b := not_imp_comm.1 (ih (Fin.tail η) (Fin.tail u) m r (Fin.tail d)) (fun e => k (by simp only [e, zero_mul, mul_zero, ite_self]))
    --> b : ((row L).odd (Fin.tail u) ^^ leg.odd r) = (leg.odd m ^^ (row L).odd (Fin.tail d))
    simp only [row_succ, Bool.xor_assoc, b] at h
    --> h : (leg.odd (u 0) ^^ (leg.odd m ^^ (row L).odd (Fin.tail d))) ≠ (leg.odd l ^^ (leg.odd (d 0) ^^ (row L).odd (Fin.tail d)))
    simp only [← Bool.xor_assoc, a] at h; /-> h : (leg.odd l ^^ leg.odd (d 0) ^^ (row L).odd (Fin.tail d)) ≠ (leg.odd l ^^ leg.odd (d 0) ^^ (row L).odd (Fin.tail d)) -/ exact h rfl

theorem ring_even (η : Fin L → Bool) {u d} (h : (row L).odd u ≠ (row L).odd d) (l) : chain V S η u l l d = 0 :=
  chain_even V S η u l l d (by rw [Bool.xor_comm]; /-> ⊢ (leg.odd l ^^ (row L).odd u) ≠ (leg.odd l ^^ (row L).odd d) -/ simpa)
theorem slab_even (ω : Cfg L j) {u d} (h : (row L).odd u ≠ (row L).odd d) : slab V S ω u d = 0 := by
  induction j generalizing u with
  --> ω : Cfg L 0
  | zero => exact if_neg (by grind)
  | succ j ih =>
    --> ih : ∀ (ω : Cfg L j) {u : Fin L → Lab}, (row L).odd u ≠ (row L).odd d → slab V S ω u d = 0
    --> ω : Cfg L (j + 1)
    refine (tsum_congr fun m => ?_).trans tsum_zero
    --> m : Fin L → Lab
    --> ⊢ (∏ i, chi S (m i)) * (ring V S (fun x => ω (Fin.last j, x)) u m * slab V S (fun z => ω (z.1.castSucc, z.2)) m d) = 0
    obtain k | k := h.ne_or_ne ((row L).odd m)
    --> k : (row L).odd u ≠ (row L).odd m
    · simp only [ring, ring_even V S _ k, smul_zero, mul_zero, tsum_zero, zero_mul]
    --> k : (row L).odd d ≠ (row L).odd m
    · simp [ih _ k.symm]

def Pair (f g : I → Jet) : Prop := ∃ a b : ℝ, a + b < 0 ∧ Bd (a * E.deg ·) f ∧ Bd (b * E.deg ·) g

variable {E} in theorem Pair.hasSum {f g} (h : Pair E f g) : HasSum (fun m => f m * g m) (∑' m, f m * g m) :=
  let ⟨_, _, h, hf, hg⟩ := h
  (((hf.mul hg).mono 0 fun _ => by linarith).summable (E.summable _ h)).hasSum
variable {E} in theorem Pair.adj {f g} (h : Pair E f g) (s w) : HasSum (fun m => E.act s w f m * g m - f m * E.tact s w g m) 0 := by
  obtain ⟨a, b, h, hf, hg⟩ := h
  --> a b : ℝ;  h : a + b < 0;  hf : Bd (fun x => a * ↑(E.deg x)) f;  hg : Bd (fun x => b * ↑(E.deg x)) g
  simpa only [Alg.tact, E.act_mul] using E.hasSum_adj s w (F := fun x y => f x * g y) ((hf.comp _).mul (hg.comp _)) h

theorem chain_pair (e) (η : Fin L → Bool) (x u l r y d) : Pair leg (siteQ V e x l · y) (chain V .univ η u · r d) := by
  obtain ⟨b, hb, h⟩ := site_bd V e one_pos
  --> b : ℝ;  hb : b > 0
  --> h : Bd (fun z => 1 * ↑(leg.deg z.1) - b * (↑(leg.deg z.2.1) + ↑(leg.deg z.2.2.1) + ↑(leg.deg z.2.2.2))) fun z => siteQ V e z.1 z.2.1 z.2.2.1 z.2.2.2
  obtain ⟨c, hc, k⟩ := chain_dom V η one_pos
  --> c : ℝ;  hc : c > 0
  --> k : Dom (fun z => 1 * ↑((row L).deg z.1.1) - c * (↑((row L).deg z.1.2) + ↑(if L = 0 then 0 else leg.deg z.2.1))) fun S z => chain V S η z.1.1 z.2.1 z.2.2 z.1.2
  exact ⟨-b, 0, by simpa, h.dom.slice (x, l, ·, y) (leg.deg x) fun _ => by simp only [one_mul, sub_eq_add_neg, neg_mul, add_le_add_iff_left, neg_le_neg_iff, hb, mul_le_mul_iff_right₀]; norm_cast; /-> ⊢ leg.deg x✝ ≤ leg.deg l + leg.deg x✝ + leg.deg y -/ omega,
    k.slice ((u, d), ·, r) ((row L).deg u) fun _ => by simp only [one_mul, Nat.cast_ite, CharP.cast_eq_zero, zero_mul, add_zero, tsub_le_iff_right, le_add_iff_nonneg_right]; /-> ⊢ 0 ≤ c * (↑((row L).deg d) + if L = 0 then 0 else ↑(leg.deg x✝)) -/ positivity⟩

theorem slab_pair [NeZero L] (η : Fin L → Bool) (ω : Cfg L j) (u d) : Pair (row L) (ring V .univ η u) (slab V .univ ω · d) := by
  obtain ⟨b, hb, h⟩ := ring_dom V η one_pos
  --> b : ℝ;  hb : b > 0
  --> h : Dom (fun z => 1 * ↑((row L).deg z.1) - b * ↑((row L).deg z.2)) fun S z => ring V S η z.1 z.2
  exact ⟨-b, b / 2, by linarith, h.slice (u, ·) ((row L).deg u) (by simp), (slab_dom V ω (half_pos hb)).slice (·, d) 0 (by simp)⟩

theorem ring_pair [NeZero L] (η : Fin L → Bool) (u d) (p : Lab → Bool) : ∃ b < 0,
    Bd (fun z : _ × _ => 0 * leg.deg z.1 + b * leg.deg z.2) fun z => eps (p z.2) • chain V .univ η u z.2 z.1 d := by
  obtain ⟨b, hb, h⟩ := chain_dom V η one_pos
  --> b : ℝ;  hb : b > 0
  --> h : Dom (fun z => 1 * ↑((row L).deg z.1.1) - b * (↑((row L).deg z.1.2) + ↑(if L = 0 then 0 else leg.deg z.2.1))) fun S z => chain V S η z.1.1 z.2.1 z.2.2 z.1.2
  exact ⟨-b, by simpa, (h.eps (p ·.2.1)).slice ((u, d), Prod.swap ·) ((row L).deg u) fun _ => by simp only [one_mul, NeZero.ne, ↓reduceIte, Prod.fst_swap, sub_eq_add_neg, zero_mul, neg_mul, zero_add, add_le_add_iff_left, neg_le_neg_iff, hb, mul_le_mul_iff_right₀, le_add_iff_nonneg_left, Nat.cast_nonneg]⟩

theorem chain_sum (η : Fin (L + 1) → Bool) (x u l r y d) : HasSum (fun m => siteQ V (η 0) x l m y * chain V .univ (Fin.tail η) u m r d)
    (chain V .univ η (Fin.cons x u) l r (Fin.cons y d)) := by simpa [chain] using (chain_pair ..).hasSum
theorem slab_sum [NeZero L] (ω : Cfg L (j + 1)) (u d) : HasSum (fun m => ring V .univ (fun x => ω (.last j, x)) u m *
    slab V .univ (fun z => ω (z.1.castSucc, z.2)) m d) (slab V .univ ω u d) := by simpa [slab] using (slab_pair ..).hasSum
theorem ring_sum [NeZero L] (η : Fin L → Bool) (u d) :
    HasSum (fun l => eps (!(row L).odd d && leg.odd l) • chain V .univ η u l l d) (ring V .univ η u d) := by
  obtain ⟨b, hb, h⟩ := ring_pair V η u d (!(row L).odd d && leg.odd ·)
  --> b : ℝ;  hb : b < 0
  --> h : Bd (fun z => 0 * ↑(leg.deg z.1) + b * ↑(leg.deg z.2)) fun z => eps (!(row L).odd d && leg.odd z.2) • chain V Set.univ η u z.2 z.1 d
  simpa [ring] using ((h.comp fun l => (l, l)).summable (by simpa using leg.summable b hb)).hasSum

variable (s σ : Bool) (α : ℝ)

def Ward2 (w : ℝ) (K : I → I → Jet) (wu wd : ι → Kind → ℝ) : Prop :=
  ∀ u d, gen (!σ) * (E.act s wu (K · d) u - E.tact s wd (K u) d) = tw s σ α w (K u d)

theorem Alg.act_id [DecidableEq I] {M : Type} [NormedAddCommGroup M] [NormedSpace ℝ M] (c : M) (w u d) :
    E.act s w (if · = d then c else 0) u = E.tact s w (if u = · then c else 0) d := by
  refine sum_congr rfl fun i _ => Fintype.sum_bijective adj (by decide) _ _ fun k => ?_
  --> i : ι;  x✝ : i ∈ univ;  k : Kind
  --> ⊢ w i k • E.c s i k u • (fun x => if x = d then c else 0) (E.τ s i k u) = (fun i k => w i (adj k)) i (adj k) • E.c s i (adj k) d • (fun x => if u = x then c else 0) (E.τ s i (adj k) d)
  have := E.tsum_step s (fun y x => if y = d then if u = x then c else 0 else 0) i k
  --> this : (∑' (x : I), E.c s i k x • if E.τ s i k x = d then if u = x then c else 0 else 0) = ∑' (x : I), E.c s i (adj k) x • if x = d then if u = E.τ s i (adj k) x then c else 0 else 0
  rw [tsum_eq_single u, tsum_eq_single d] at this
  --> this : (E.c s i k u • if E.τ s i k u = d then if u = u then c else 0 else 0) = E.c s i (adj k) d • if d = d then if u = E.τ s i (adj k) d then c else 0 else 0
  · simp only [if_true] at this; /-> this : (E.c s i k u • if E.τ s i k u = d then c else 0) = E.c s i (adj k) d • if u = E.τ s i (adj k) d then c else 0 -/ simp only [this, adj, Bool.not_not]
  --> this : (E.c s i k u • if E.τ s i k u = d then if u = u then c else 0 else 0) = …
  --> ⊢ ∀ (b' : I), b' ≠ d → (E.c s i (adj k) b' • if b' = d then if u = E.τ s i (adj k) b' then c else 0 else 0) = 0
  all_goals intro x h; simp [h, h.symm]

@[simp] theorem tw_one (p) [Decidable p] : tw s σ α 0 (if p then 1 else 0) = 0 := by
  split <;> cases s <;> simp only [tw, Bool.false_eq_true, ↓reduceIte, zero_smul, der, Bool.not_eq_eq_eq_not, Bool.not_true, smul_ite, zero_sub, LinearMap.coe_mk, AddHom.coe_mk, Jet.one_c1, Jet.one_c3, Jet.one_c2, ite_self, neg_eq_zero, smul_eq_zero, Jet.ext_iff, Jet.zero_c0, Jet.zero_c1, Jet.zero_c2, Jet.zero_c3, and_self, or_true, LinearMap.zero_apply]

theorem chain_ward (η : Fin L → Bool) {w : Fin L → ℝ} {wu wd : Fin L → Kind → ℝ} (wh : ℕ → Kind → ℝ)
    (h : ∀ i, Ward4 leg s σ α (w i) (siteQ V (η i)) (fun _ => wu i) (wh i) (wh (i + 1)) fun _ => wd i) :
    Ward4 (row L) s σ α (∑ i, w i) (chain V .univ η) wu (wh 0) (wh L) wd := by
  induction L generalizing wh with intro u l r d
  --> η : Fin 0 → Bool;  w : Fin 0 → ℝ;  wu wd : Fin 0 → Kind → ℝ
  --> h : ∀ (i : Fin 0), Ward4 leg s σ α (w i) (siteQ V (η i)) (fun x => wu i) (wh ↑i) (wh (↑i + 1)) fun x => wd i
  --> u : Fin 0 → Lab;  l r : Lab;  d : Fin 0 → Lab
  --> ⊢ (gen !σ) * ((row 0).act s wu (fun x => chain V Set.univ η x l r d) u + (row 0).p s u • leg.act s (fun x => wh 0) (fun x => chain V Set.univ η u l x d) r - leg.tact s (fun x => wh 0) (fun x => chain V Set.univ η u x r d) l - leg.p s l • (row 0).tact s wd (chain V Set.univ η u l r) d) = (tw s σ α (∑ i, w i)) (chain V Set.univ η u l r d)
  | zero => simp only [chain, Alg.act_id]; /-> ⊢ (gen !σ) * ((row 0).act s wu (fun x => if l = r then 1 else 0) u + (row 0).p s u • leg.act s (fun x => wh 0) (fun x => if l = x then 1 else 0) r - leg.tact s (fun i k => wh 0 (adj k)) (fun x => if l = x then 1 else 0) r - leg.p s l • (row 0).tact s wd (fun x => if l = r then 1 else 0) d) = (tw s σ α (∑ i, w i)) (if l = r then 1 else 0) -/ simp only [Alg.act, univ_eq_empty, smul_ite, smul_zero, sum_ite_irrel, sum_const_zero, sum_empty, ite_self, Alg.p, row_zero, Bool.and_false, eps_false, univ_unique, PUnit.default_eq_unit, leg_c, leg_τ, ite_smul, sum_singleton, one_smul, zero_add, adj, Bool.not_not, Prod.mk.eta, sub_self, mul_zero, tw_one]
  | succ L ih =>
    --> ih : ∀ (η : Fin L → Bool) {w : Fin L → ℝ} {wu wd : Fin L → Kind → ℝ} (wh : ℕ → Kind → ℝ), (∀ (i : Fin L), Ward4 leg s σ α (w i) (siteQ V (η i)) (fun x => wu i) (wh ↑i) (wh (↑i + 1)) fun x => wd i) → Ward4 (row L) s σ α (∑ i, w i) (chain V Set.univ η) wu (wh 0) (wh L) wd
    --> η : Fin (L + 1) → Bool;  w : Fin (L + 1) → ℝ;  wu wd : Fin (L + 1) → Kind → ℝ
    --> h : ∀ (i : Fin (L + 1)), Ward4 leg s σ α (w i) (siteQ V (η i)) (fun x => wu i) (wh ↑i) (wh (↑i + 1)) fun x => wd i
    --> u : Fin (L + 1) → Lab;  l r : Lab;  d : Fin (L + 1) → Lab
    --> ⊢ (gen !σ) * ((row (L + 1)).act s wu (fun x => chain V Set.univ η x l r d) u + (row (L + 1)).p s u • leg.act s (fun x => wh (L + 1)) (fun x => chain V Set.univ η u l x d) r - leg.tact s (fun x => wh 0) (fun x => chain V Set.univ η u x r d) l - leg.p s l • (row (L + 1)).tact s wd (chain V Set.univ η u l r) d) = (tw s σ α (∑ i, w i)) (chain V Set.univ η u l r d)
    cases u using Fin.consCases with | _ x u
    --> x : Lab;  u : Fin L → Lab
    --> ⊢ (gen !σ) * ((row (L + 1)).act s wu … (Fin.cons x u) + (row (L + 1)).p s (Fin.cons x u) • leg.act s (fun x => wh (L + 1)) (fun x_1 => chain V Set.univ η (Fin.cons x u) l x_1 d) r - leg.tact s (fun x => wh 0) (fun x_1 => chain V Set.univ η (Fin.cons x u) x_1 r d) l - leg.p s l • (row (L + 1)).tact s wd (chain V Set.univ η (Fin.cons x u) l r) d) = (tw s σ α (∑ i, w i)) (chain V Set.univ η (Fin.cons x u) l r d)
    cases d using Fin.consCases with | _ y d
    --> y : Lab;  d : Fin L → Lab  ⊢ (long)
    have H := chain_sum V η
    --> H : ∀ (x : Lab) (u : Fin L → Lab) (l r y : Lab) (d : Fin L → Lab), HasSum (fun m => siteQ V (η 0) x l m y * chain V Set.univ (Fin.tail η) u m r d) (chain V Set.univ η (Fin.cons x u) l r (Fin.cons y d))
    --> ⊢ (long)
    have A := leg.act_hasSum (M := Jet) (J := Lab) s; have B := (row L).act_hasSum (M := Jet) (J := Lab) s
    --> A : ∀ (w : Unit → Kind → ℝ) (x : Lab) {F : Lab → Lab → Jet} {f : Lab → Jet}, (∀ (y : Lab), HasSum (F y) (f y)) → HasSum (fun m => leg.act s w (fun x => F x m) x) (leg.act s w f x)
    --> B : ∀ (w : Fin L → Kind → ℝ) (x : Fin L → Lab) {F : (Fin L → Lab) → Lab → Jet} {f : (Fin L → Lab) → Jet}, (∀ (y : Fin L → Lab), HasSum (F y) (f y)) → HasSum (fun m => (row L).act s w (fun x => F x m) x) ((row L).act s w f x)
    --> ⊢ (long)
    rw [← add_zero (_ - _), ← smul_zero (A := Jet) (leg.p s x)]
    simp only [Alg.tact, row_act]
    refine HasSum.unique (.mul_left _ ((((((A _ _ (H · u l r y d)).add ((B _ _ (H x · l r y d)).const_smul _)).add
      ((A _ _ (H x u l · y d)).const_smul _)).sub (A _ _ (H x u · r y d))).sub (((A _ _ (H x u l r · d)).add
      ((B _ _ (H x u l r y)).const_smul _)).const_smul _)).add (((chain_pair V (η 0) (Fin.tail η) x u l r y d).adj s fun _ => wh 1).const_smul _)))
      (((H x u l r y d).map _ (LinearMap.continuous_of_finiteDimensional _)).congr_fun fun m => ?_)
    --> m : Lab  ⊢ (long)
    have e : (leg.p s x * leg.p s m) • siteQ V (η 0) x l m y = (leg.p s l * leg.p s y) • siteQ V (η 0) x l m y := by
      obtain k | k := or_iff_not_imp_left.2 (site_even V (η 0) x l m y) <;> simp only [Alg.p, ← eps_and, k, smul_zero]
    rw [Function.comp, Fin.sum_univ_succ, tw_mul _ _ _ _ _ (leg.odd x), ← h, ← ih (Fin.tail η) (wh <| · + 1) (h ·.succ)]
    simp only [Alg.act_mul]
    simp only [Alg.p, Alg.tact, row_succ, Fin.cons_zero, Fin.tail_cons, eps_and, Algebra.smul_def, map_mul, Fin.val_zero, zero_add] at e ⊢
    --> e : (algebraMap ℝ Jet) (eps (s && leg.odd x)) * (algebraMap ℝ Jet) (eps (s && leg.odd m)) * siteQ V (η 0) x l m y = (algebraMap ℝ Jet) (eps (s && leg.odd l)) * (algebraMap ℝ Jet) (eps (s && leg.odd y)) * siteQ V (η 0) x l m y
    --> ⊢ (long)
    linear_combination gen (!σ) * (row L).act s (fun i k => wd i.succ (adj k)) (chain V .univ (Fin.tail η) u m r) d * e

theorem ring_ward [NeZero L] {η : Fin L → Bool} {w wu wd wh} (h : Ward4 (row L) s σ α w (chain V .univ η) wu wh wh wd) :
    Ward2 (row L) s σ α w (ring V .univ η) wu wd := fun u d => by
  --> ⊢ (gen !σ) * ((row L).act s wu (fun x => ring V Set.univ η x d) u - (row L).tact s wd (ring V Set.univ η u) d) = (tw s σ α w) (ring V Set.univ η u d)
  obtain ⟨b, hb, k⟩ := ring_pair V η u d (!(row L).odd d && leg.odd ·)
  --> b : ℝ;  hb : b < 0
  --> k : Bd (fun z => 0 * ↑(leg.deg z.1) + b * ↑(leg.deg z.2)) fun z => eps (!(row L).odd d && leg.odd z.2) • chain V Set.univ η u z.2 z.1 d
  have H := ring_sum V η
  --> H : ∀ (u d : Fin L → Lab), HasSum (fun l => eps (!(row L).odd d && leg.odd l) • chain V Set.univ η u l l d) (ring V Set.univ η u d)
  rw [← add_zero (_ - _), ← smul_zero ((row L).p s u)]
  --> ⊢ (gen !σ) * (… - … + (row L).p s u • 0) = …
  refine HasSum.unique (.mul_left _ (((Alg.act_hasSum _ _ _ _ (H · d)).sub (Alg.act_hasSum _ _ _ _ (H u))).add
    ((leg.hasSum_adj s (fun _ => wh) (F := fun r l => eps (!(row L).odd d && leg.odd l) • chain V .univ η u l r d) k (by simpa)).const_smul _)))
    (((H u d).map _ (LinearMap.continuous_of_finiteDimensional _)).congr_fun fun l => ?_)
  --> l : Lab  ⊢ (long)
  have e1 (w) : (row L).act s w (fun d => eps (!(row L).odd d && leg.odd l) • chain V .univ η u l l d) d = _ :=
    Alg.act_congr _ (g := fun y => (eps (!(row L).odd d && leg.odd l) * leg.p s l) • chain V .univ η u l l y) fun y e => by
      --> h : Ward4 (row L) s σ α w✝ (chain V Set.univ η) wu wh wh wd;  w : Fin L → Kind → ℝ;  y : Fin L → Lab
      --> e : (row L).odd y = (s ^^ (row L).odd d)
      --> ⊢ eps (!(row L).odd y && leg.odd l) • chain V Set.univ η u l l y = (eps (!(row L).odd d && leg.odd l) * leg.p s l) • chain V Set.univ η u l l y
      rw [e, Alg.p]; /-> ⊢ eps (!(s ^^ (row L).odd d) && leg.odd l) • chain V Set.univ η u l l y = (eps (!(row L).odd d && leg.odd l) * eps (s && leg.odd l)) • chain V Set.univ η u l l y -/ cases s <;> cases (row L).odd d <;> simp
  --> e1 : ∀ (w : Fin L → Kind → ℝ), (row L).act s w (fun d => eps (!(row L).odd d && leg.odd l) • chain V Set.univ η u l l d) d = (row L).act s w (fun y => (eps (!(row L).odd d && leg.odd l) * leg.p s l) • chain V Set.univ η u l l y) d
  --> ⊢ (long)
  have e2 (w) : leg.act s w (fun x => eps (!(row L).odd d && leg.odd x) • chain V .univ η u x l d) l = _ :=
    Alg.act_congr _ (g := fun y => (row L).p s u • eps (!(row L).odd d && leg.odd l) • chain V .univ η u y l d) fun y e => by
      --> h : Ward4 (row L) s σ α w✝ (chain V Set.univ η) wu wh wh wd;  w : Unit → Kind → ℝ;  y : Lab
      --> e : leg.odd y = (s ^^ leg.odd l)
      --> ⊢ eps (!(row L).odd d && leg.odd y) • chain V Set.univ η u y l d = (row L).p s u • eps (!(row L).odd d && leg.odd l) • chain V Set.univ η u y l d
      have := chain_even V .univ η u y l d; revert this
      --> ⊢ (((row L).odd u ^^ leg.odd l) ≠ (leg.odd y ^^ (row L).odd d) → chain V Set.univ η u y l d = 0) → …
      rw [e, Alg.p]; /-> ⊢ (((row L).odd u ^^ leg.odd l) ≠ (s ^^ leg.odd l ^^ (row L).odd d) → chain V Set.univ η u y l d = 0) → eps (!(row L).odd d && (s ^^ leg.odd l)) • chain V Set.univ η u y l d = eps (s && (row L).odd u) • … -/ cases s <;> cases (row L).odd d <;> cases (row L).odd u <;> cases leg.odd l <;> simp +contextual only [bne_self_eq_false, ne_eq, not_true_eq_false, IsEmpty.forall_iff, Bool.not_false, Bool.and_false, eps_false, one_smul, Bool.and_self, imp_self, Bool.bne_true, Bool.bne_false, eps_true, neg_smul, smul_neg, Bool.true_eq_false, not_false_eq_true, forall_const, smul_zero, Bool.and_true, implies_true, Bool.false_eq_true, Bool.not_true, neg_neg]
  --> e2 : ∀ (w : Unit → Kind → ℝ), leg.act s w (fun x => eps (!(row L).odd d && leg.odd x) • chain V Set.univ η u x l d) l = leg.act s w (fun y => (row L).p s u • eps (!(row L).odd d && leg.odd l) • chain V Set.univ η u y l d) l
  --> ⊢ (long)
  rw [Function.comp, map_smul, ← h]
  simp only [Alg.tact, e1, e2]
  simp only [Alg.act_smul, smul_sub, smul_smul ((row L).p s u) ((row L).p s u), eps_self, one_smul]
  simp only [Algebra.smul_def, map_mul]; ring

theorem slab_ward [NeZero L] (hα : s → α = 0) (ω : Cfg L j) (f : Pt L → ℝ)
    (h : ∀ y x, if ω (y, x) then nb f (y, x) + α = 4 * f (y, x) else f (y, x) = 0) :
    Ward2 (row L) s σ α (tot j fun z => (4 * f z - α * V - ξ0 * (nb f z - 4 * f z)) / (4 * (1 - r0 ^ 2))) (slab V .univ ω)
      (fun x => edge s σ α (f (j - 1, x)) (f (j, x))) fun x => edge s σ α (f (-1, x)) (f (0, x)) := by
  induction j with intro u d
  --> ω : Cfg L 0
  --> h : ∀ (y : Fin 0) (x : Fin L), if ω (y, x) = true then nb f (↑↑y, x) + α = 4 * f (↑↑y, x) else f (↑↑y, x) = 0
  --> u d : Fin L → Lab
  --> ⊢ (gen !σ) * ((row L).act s (fun x => edge s σ α (f (↑0 - 1, x)) (f (↑0, x))) (fun x => slab V Set.univ ω x d) u - (row L).tact s (fun x => edge s σ α (f (-1, x)) (f (0, x))) (slab V Set.univ ω u) d) = (tw s σ α (tot 0 …)) (slab V Set.univ ω u d)
  | zero => simp only [show slab V .univ ω = fun u d => if u = d then 1 else 0 from rfl, Alg.act_id]; /-> ⊢ (gen !σ) * ((row L).tact s … (fun x => if u = x then 1 else 0) d - (row L).tact s … (fun d => if u = d then 1 else 0) d) = … (if u = d then 1 else 0) -/ simp only [Alg.tact, CharP.cast_eq_zero, zero_sub, Int.reduceNeg, adj, sub_self, mul_zero, tot, range_zero, sum_empty, tw_one]
  | succ j ih =>
    --> ih : ∀ (ω : Cfg L j), (∀ (y : Fin j) (x : Fin L), if ω (y, x) = true then nb f (↑↑y, x) + α = 4 * f (↑↑y, x) else f (↑↑y, x) = 0) → Ward2 (row L) s σ α (tot j fun z => (4 * f z - α * V - ξ0 * (nb f z - 4 * f z)) / (4 * (1 - r0 ^ 2))) (slab V Set.univ ω) (fun x => edge s σ α (f (↑j - 1, x)) (f (↑j, x))) fun x => edge s σ α (f (-1, x)) (f (0, x))
    --> ω : Cfg L (j + 1);  h : ∀ (y : Fin (j + 1)) (x : Fin L), …;  u d : Fin L → Lab
    --> ⊢ (gen !σ) * ((row L).act s (fun x => edge s σ α (f (↑(j + 1) - 1, x)) (f (↑(j + 1), x))) (fun x => slab V Set.univ ω x d) u - (row L).tact s (fun x => edge s σ α (f (-1, x)) (f (0, x))) (slab V Set.univ ω u) d) = (tw s σ α (tot (j + 1) …)) (slab V Set.univ ω u d)
    have k := chain_ward V s σ α (fun x => ω (.last j, x)) (wu := fun x => edge s σ α (f (j, x)) (f (j + 1, x)))
      (wd := fun x => edge s σ α (f (j - 1, x)) (f (j, x)))
      (w := fun x => (4 * f (j, x) - α * V - ξ0 * (nb f (j, x) - 4 * f (j, x))) / (4 * (1 - r0 ^ 2)))
      (fun n => edge s σ α (f (j, .ofNat L n - 1)) (f (j, .ofNat L n))) fun x => by
        --> x : Fin L
        --> ⊢ Ward4 leg s σ α ((4 * f (↑j, x) - α * V - ξ0 * (nb f (↑j, x) - 4 * f (↑j, x))) / (4 * (1 - r0 ^ 2))) (siteQ V (ω (Fin.last j, x))) (fun x_1 => edge s σ α (f (↑j, x)) (f (↑j + 1, x))) (edge s σ α (f (↑j, Fin.ofNat L ↑x - 1)) (f (↑j, Fin.ofNat L ↑x))) (edge s σ α (f (↑j, Fin.ofNat L (↑x + 1) - 1)) (f (↑j, Fin.ofNat L (↑x + 1)))) fun x_1 => edge s σ α (f (↑j - 1, x)) (f (↑j, x))
        open Fin.CommRing in simpa [Fin.ofNat_eq_cast, nb] using site_edge V _ s σ α hα (h (.last j) x)
    --> k : Ward4 (row L) s σ α (∑ i, (4 * f (↑j, i) - α * V - ξ0 * (nb f (↑j, i) - 4 * f (↑j, i))) / (4 * (1 - r0 ^ 2))) (chain V Set.univ fun x => ω (Fin.last j, x)) (fun x => edge s σ α (f (↑j, x)) (f (↑j + 1, x))) (edge s σ α (f (↑j, Fin.ofNat L 0 - 1)) (f (↑j, Fin.ofNat L 0))) (edge s σ α (f (↑j, Fin.ofNat L L - 1)) (f (↑j, Fin.ofNat L L))) fun x => edge s σ α (f (↑j - 1, x)) (f (↑j, x))
    have H := slab_sum V ω
    --> H : ∀ (u d : Fin L → Lab), HasSum (fun m => ring V Set.univ (fun x => ω (Fin.last j, x)) u m * slab V Set.univ (fun z => ω (z.1.castSucc, z.2)) m d) (slab V Set.univ ω u d)
    rw [← sub_zero (_ - _)]
    --> ⊢ (gen !σ) * (… - … - 0) = …
    refine HasSum.unique (.mul_left _ (((Alg.act_hasSum _ _ _ _ (H · d)).sub (Alg.act_hasSum _ _ _ _ (H u))).sub
      ((slab_pair V (fun x => ω (.last j, x)) (fun z => ω (z.1.castSucc, z.2)) u d).adj s
        fun x k => edge s σ α (f (j - 1, x)) (f (j, x)) (adj k))))
      (((H u d).map _ (LinearMap.continuous_of_finiteDimensional _)).congr_fun fun m => ?_)
    --> m : Fin L → Lab  ⊢ (long)
    simp only [Fin.ofNat_self, Fin.ofNat_zero] at k
    --> k : Ward4 (row L) s σ α … … … (edge s σ α (f (↑j, 0 - 1)) (f (↑j, 0))) (edge s σ α (f (↑j, 0 - 1)) (f (↑j, 0))) …
    --> ⊢ (long)
    rw [Function.comp, tot, sum_range_succ_comm, tw_mul _ _ _ _ _ false]
    erw [← ring_ward V s σ α k, ← ih (fun z => ω (z.1.castSucc, z.2)) (h ·.castSucc)]
    simp only [Nat.cast_add, Nat.cast_one, add_sub_cancel_right, Alg.act_mul, Int.reduceNeg, adj, Alg.tact, Bool.not_not, Prod.mk.eta, Bool.and_false, eps_false, one_smul]; ring

end
end Ap.Ga
end

section -- Ga.Overlap
/-! The overlap of two Gaussian vectors. -/
namespace Ap.Ga
noncomputable section
open Finset Filter Asymptotics Real Matrix Topology

variable {I J ι : Type} [Fintype ι] [DecidableEq ι] {t : ℝ}

def Contr (S : Matrix ι ι ℝ) : Prop := ∀ w, ∑ i, (S *ᵥ w) i ^ 2 ≤ ∑ i, w i ^ 2
def neu (P : Matrix ι ι ℝ) : Matrix ι ι ℝ := ∑' n : ℕ, P ^ n

section
variable {P Q : Matrix ι ι ℝ} (h : Contr P)
include h
omit [DecidableEq ι] in theorem Contr.mul (k : Contr Q) : Contr (P * Q) := fun w => by grw [← mulVec_mulVec, h _, k _]
omit [DecidableEq ι] in theorem Contr.eps (s) : Contr (eps s • P) := by simpa [Contr, smul_mulVec, mul_pow] using h

theorem Contr.entry (n : ℕ) (i j) : |(P ^ n) i j| ≤ 1 := by
  have k : Contr (P ^ n) := by induction n; simp [Contr]; /-> a✝ : Contr (P ^ n✝)  ⊢ Contr (P ^ (n✝ + 1)) -/ exact .mul ‹_› h
  have := k (Pi.single j 1)
  --> this : ∑ i, (P ^ n *ᵥ Pi.single j 1) i ^ 2 ≤ ∑ i, Pi.single j 1 i ^ 2
  grw [← single_le_sum (fun _ _ => sq_nonneg _) (mem_univ i)] at this
  --> this : (P ^ n *ᵥ Pi.single j 1) i ^ 2 ≤ ∑ i, Pi.single j 1 i ^ 2
  simpa [Pi.single_apply] using this

theorem Contr.hasSum (ht : |t| < 1) : HasSum (fun n : ℕ => (t ^ 2 • P) ^ n) (neu (t ^ 2 • P)) := by
  refine Summable.hasSum (Pi.summable.2 fun i => Pi.summable.2 fun j =>
    (summable_geometric_of_lt_one (sq_nonneg t) (by simpa)).of_norm_bounded fun n => ?_)
  --> i j : ι;  n : ℕ  ⊢ ‖((t ^ 2 • P) ^ n) i j‖ ≤ (t ^ 2) ^ n
  simp only [smul_pow, Matrix.smul_apply, smul_eq_mul, norm_mul, norm_pow, norm_eq_abs, sq_abs]
  --> ⊢ (t ^ 2) ^ n * |(P ^ n) i j| ≤ (t ^ 2) ^ n
  grw [h.entry, mul_one]

theorem Contr.solve (ht : |t| < 1) (u) : u = neu (t ^ 2 • P) *ᵥ u - t ^ 2 • P *ᵥ (neu (t ^ 2 • P) *ᵥ u) := by
  simpa [neu, sub_mul, sub_mulVec, smul_mulVec] using congr($((h.hasSum ht).summable.one_sub_mul_tsum_pow) *ᵥ u).symm

theorem Contr.link (ht : |t| < 1) (a b) : link (t ^ 2 • P) a b = a ⬝ᵥ (neu (t ^ 2 • P) *ᵥ b) :=
  (hasSum_sum fun i _ => (hasSum_sum fun j _ => (Pi.hasSum.1 (Pi.hasSum.1 (h.hasSum ht) i) j).mul_right _).mul_left _).tsum_eq

theorem Contr.trace (ht : |t| < 1) : HasSum (fun n => t ^ (2 * (n + 1)) * (P ^ (n + 1)).trace) (∑ i, (neu (t ^ 2 • P) i i - 1)) := by
  simpa [smul_pow, pow_mul, Matrix.trace, mul_sum] using
    hasSum_sum (s := univ) fun i _ => (hasSum_nat_add_iff' 1).2 (Pi.hasSum.1 (Pi.hasSum.1 (h.hasSum ht) i) i)
end

theorem deriv_series {d : J → ℕ} {f : J → ℝ} (h : ∀ t : ℝ, |t| < 1 → Summable fun x => t ^ d x * f x) (ht : |t| < 1) :
    ∃ D, HasDerivAt (fun t => ∑' x, t ^ d x * f x) D t ∧ t * D = ∑' x, t ^ d x * (d x * f x) := by
  obtain ⟨r, h1, h2⟩ := exists_between ht
  --> r : ℝ;  h1 : |t| < r;  h2 : r < 1
  obtain ⟨e, h3, h4⟩ : ∃ e > 0, r + e < 1 := ⟨(1 - r) / 2, by linarith, by linarith⟩
  have h0 := (abs_nonneg _).trans_lt h1
  --> h0 : 0 < r
  refine ⟨_, hasDerivAt_tsum_of_isPreconnected ((h (r + e) (by grind)).abs.div_const e) isOpen_Ioo isPreconnected_Ioo
    (fun x y _ => (hasDerivAt_pow _ y).mul_const _) (fun x y hy => ?_) (abs_lt.1 h1) (h t ht) (abs_lt.1 h1), ?_⟩
  --> x : J;  y : ℝ;  hy : y ∈ Set.Ioo (-r) r  ⊢ ‖↑(d x) * y ^ (d x - 1) * f x‖ ≤ |(r + e) ^ d x * f x| / e
  · simp only [norm_mul, RCLike.norm_natCast, norm_pow, norm_eq_abs, abs_mul, abs_pow, abs_of_pos (add_pos h0 h3)]
    --> ⊢ ↑(d x) * |y| ^ (d x - 1) * |f x| ≤ (r + e) ^ d x * |f x| / e
    grw [(abs_lt.2 hy).le, ← pow_add_mul_le_add_pow h0.le (by positivity), le_div_iff₀ h3]
    --> ⊢ ↑(d x) * r ^ (d x - 1) * |f x| * e ≤ (r ^ d x + ↑(d x) * r ^ (d x - 1) * e) * |f x|
    linarith [show 0 ≤ r ^ d x * |f x| by positivity]
  --> ⊢ t * ∑' (n : J), ↑(d n) * t ^ (d n - 1) * f n = ∑' (x : J), t ^ d x * (↑(d x) * f x)
  · rw [← tsum_mul_left]; refine tsum_congr fun x => ?_; cases d x <;> simp; /-> x : J;  n✝ : ℕ  ⊢ t * ((↑n✝ + 1) * t ^ n✝ * f x) = t ^ (n✝ + 1) * ((↑n✝ + 1) * f x) -/ ring

namespace Alg
variable (E : Alg I ι)

/-- Subexponential growth. -/
def Tame (f : I → ℝ) : Prop := ∀ a > 0, Bd (fun x => a * E.deg x) f

def op (s κ σ : Bool) : (ι → ℝ) →ₗ[ℝ] (I → ℝ) →ₗ[ℝ] I → ℝ := by
  refine .mk₂ ℝ (fun w f x => ∑ i, w i * (E.c s i (κ, σ) x * f (E.τ s i (κ, σ) x))) ?_ ?_ ?_ ?_ <;> intros <;> ext <;>
    simp only [Pi.add_apply, add_mul, sum_add_distrib, Pi.smul_apply, smul_eq_mul, mul_assoc, mul_sum, mul_add, mul_left_comm]
def ip (t : ℝ) (f g : I → ℝ) : ℝ := ∑' x, t ^ E.deg x * (f x * g x)

variable (s κ σ κ' σ' : Bool) (u w : ι → ℝ) (f g : I → ℝ)

theorem op_eq : E.op s κ σ w f = fun x => ∑ i, w i * (E.c s i (κ, σ) x * f (E.τ s i (κ, σ) x)) := rfl
theorem op_act : E.op s κ σ w f = E.act s (fun i k => if k = (κ, σ) then w i else 0) f := by ext; /-> x✝ : I  ⊢ ((E.op s κ σ) w) f x✝ = E.act s (fun i k => if k = (κ, σ) then w i else 0) f x✝ -/ simp only [op_eq, act, smul_eq_mul, ite_mul, zero_mul, sum_ite_eq', mem_univ, ↓reduceIte]
theorem act_op (w x) : E.act s w f x = ∑ κ, ∑ σ, E.op s κ σ (w · (κ, σ)) f x := by
  rw [act, sum_comm, Fintype.sum_prod_type]; /-> ⊢ ∑ x_1, ∑ y, ∑ x_2, w x_2 (x_1, y) • E.c s x_2 (x_1, y) x • f (E.τ s x_2 (x_1, y) x) = … -/ rfl
@[simp] theorem op_vac : E.op s true σ w f E.vac = 0 := by simp [op_eq]
theorem op_ccr : E.op s κ σ w (E.op s κ' σ' u f) =
    eps s • E.op s κ' σ' u (E.op s κ σ w f) + (w ⬝ᵥ u * brk s (κ, σ) (κ', σ')) • f := by
  ext; simp only [op_act]; rw [act_ccr]; /-> x✝ : I  ⊢ eps s * E.act s (fun i k => if k = (κ', σ') then u i else 0) (E.act s (fun i k => if k = (κ, σ) then w i else 0) f) x✝ + (∑ i, ∑ k, ∑ k', ((if k = (κ, σ) then w i else 0) * if k' = (κ', σ') then u i else 0) * brk s k k') * f x✝ = (eps s • E.act s (fun i k => if k = (κ', σ') then u i else 0) (E.act s (fun i k => if k = (κ, σ) then w i else 0) f) + …) x✝ -/ simp only [mul_ite, ite_mul, zero_mul, mul_zero, sum_ite_eq', mem_univ, ↓reduceIte, sum_mul, dotProduct, Pi.add_apply, Pi.smul_apply, smul_eq_mul]
theorem op_number (i x) : E.op s true σ (Pi.single i 1) (E.op s false σ (Pi.single i 1) f) x = E.c s i (true, σ) x ^ 2 * f x := by
  have := E.step s i (true, σ) x
  --> this : E.c s i (true, σ) x ≠ 0 → E.τ s i (adj (true, σ)) (E.τ s i (true, σ) x) = x ∧ E.c s i (adj (true, σ)) (E.τ s i (true, σ) x) = E.c s i (true, σ) x ∧ ↑(E.deg (E.τ s i (true, σ) x)) = ↑(E.deg x) + eps (true, σ).1
  simp only [ne_eq, adj, Bool.not_true, eps_true, op_eq, Pi.single_apply, ite_mul, one_mul, zero_mul, sum_ite_eq', mem_univ, ↓reduceIte] at this ⊢; /-> this : ¬E.c s i (true, σ) x = 0 → E.τ s i (false, σ) (E.τ s i (true, σ) x) = x ∧ E.c s i (false, σ) (E.τ s i (true, σ) x) = E.c s i (true, σ) x ∧ ↑(E.deg (E.τ s i (true, σ) x)) = ↑(E.deg x) + -1  ⊢ E.c s i (true, σ) x * (E.c s i (false, σ) (E.τ s i (true, σ) x) * f (E.τ s i (false, σ) (E.τ s i (true, σ) x))) = E.c s i (true, σ) x ^ 2 * f x -/ grind

theorem ip_comm : E.ip t f g = E.ip t g f := by simp only [ip, mul_comm]
@[simp] theorem ip_smul (c : ℝ) : E.ip t (c • f) g = c * E.ip t f g ∧ E.ip t f (c • g) = c * E.ip t f g := by
  simp only [ip, Pi.smul_apply, smul_eq_mul, mul_assoc, mul_left_comm, ← tsum_mul_left, and_self]
@[simp] theorem ip_zero : E.ip t 0 f = 0 ∧ E.ip t f 0 = 0 := by simp [ip]

variable {E f g} {f' : I → ℝ}

theorem tame_of_le (C : ℝ) (h : ∀ x, |f x| ≤ C) : E.Tame f := fun a _ =>
  (bd_iff (w := 0) |>.2 ⟨C, by simpa⟩).mono 0 fun x => by simp only [Pi.zero_apply, zero_add]; /-> ⊢ 0 ≤ a * ↑(E.deg x) -/ positivity
@[simp] theorem Tame.add (h : E.Tame f) (k : E.Tame g) : E.Tame (f + g) := fun a ha => IsBigO.add (h a ha) (k a ha)
@[simp] theorem Tame.smul (h : E.Tame f) (c : ℝ) : E.Tame (c • f) := fun a ha => (h a ha).const_mul_left c
theorem Tame.mul (h : E.Tame f) (k : E.Tame g) : E.Tame (f * g) := fun a ha =>
  ((h _ (half_pos ha)).mul (k _ (half_pos ha))).mono 0 fun x => by linarith
theorem Tame.step (h : E.Tame f) (i k) : E.Tame fun x => E.c s i k x * f (E.τ s i k x) := fun a ha =>
  E.bd_step s (F := fun x _ => f x) (a := a / 2) (b := 0) (by simpa using (h _ (half_pos ha)).comp Prod.fst) (by linarith) i k
@[simp] theorem Tame.op (h : E.Tame f) : E.Tame (E.op s κ σ w f) := fun a ha =>
  IsBigO.fun_sum fun i _ => (h.step s i _ a ha).const_mul_left _

theorem Tame.summable (h : E.Tame f) (ht : |t| < 1) : Summable fun x => t ^ E.deg x * f x := by
  obtain ⟨r, h1, h2⟩ := exists_between ht
  --> r : ℝ;  h1 : |t| < r;  h2 : r < 1
  have h0 := (abs_nonneg _).trans_lt h1
  --> h0 : 0 < r
  have := log_neg h0 h2
  --> this : log r < 0
  refine ((Bd.mul (w := fun x => E.deg x * log r) (bd_iff.2 ⟨1, fun x => ?_⟩) (h (-log r / 2) (by linarith))).mono 0
    fun x => ?_).summable (E.summable (log r / 2) (by linarith))
  --> x : I  ⊢ ‖t ^ E.deg x‖ ≤ 1 * rexp (↑(E.deg x) * log r)
  · simp [exp_nat_mul, exp_log h0]; /-> ⊢ |t| ^ E.deg x ≤ r ^ E.deg x -/ gcongr
  --> x : I  ⊢ ↑(E.deg x) * log r + -log r / 2 * ↑(E.deg x) ≤ 0 + log r / 2 * ↑(E.deg x)
  · linarith
theorem Tame.ip (h : E.Tame f) (k : E.Tame g) (ht : |t| < 1) : HasSum (fun x => t ^ E.deg x * (f x * g x)) (E.ip t f g) :=
  ((h.mul k).summable ht).hasSum

theorem add_ip (ht : |t| < 1) (h : E.Tame f) (h' : E.Tame f') (k : E.Tame g) : E.ip t (f + f') g = E.ip t f g + E.ip t f' g := by
  rw [← ((h.ip k ht).add (h'.ip k ht)).tsum_eq]; /-> ⊢ E.ip t (f + f') g = ∑' (b : I), (t ^ E.deg b * (f b * g b) + t ^ E.deg b * (f' b * g b)) -/ simp [ip, mul_add, add_mul]
theorem ip_add (ht : |t| < 1) (h : E.Tame f) (h' : E.Tame f') (k : E.Tame g) : E.ip t g (f + f') = E.ip t g f + E.ip t g f' := by
  simp only [E.ip_comm g, add_ip ht h h' k]

theorem ip_adj (ht : |t| < 1) (h : E.Tame f) (k : E.Tame g) : E.ip t (E.op s true σ w f) g = t * E.ip t (E.op s false σ w g) f := by
  have e {f g} (h : E.Tame f) (k : E.Tame g) (κ) : E.ip t (E.op s κ σ w f) g = _ := .trans
    (tsum_congr fun x => by simp only [op_eq, mul_sum, sum_mul, mul_assoc, mul_left_comm])
    (hasSum_sum (s := univ) fun i _ => ((h.step s i (κ, σ)).ip k ht).mul_left (w i)).tsum_eq
  --> e : ∀ {f g : I → ℝ}, E.Tame f → E.Tame g → ∀ (κ : Bool), E.ip t (((E.op s κ σ) w) f) g = ∑ i, w i * E.ip t (fun x => E.c s i (κ, σ) x * f (E.τ s i (κ, σ) x)) g
  rw [e h k, e k h, mul_sum]
  --> ⊢ ∑ i, w i * E.ip t (fun x => E.c s i (true, σ) x * f (E.τ s i (true, σ) x)) g = ∑ i, t * (w i * E.ip t (fun x => E.c s i (false, σ) x * g (E.τ s i (false, σ) x)) f)
  refine sum_congr rfl fun i _ => ?_
  --> i : ι;  x✝ : i ∈ univ
  --> ⊢ w i * E.ip t (fun x => E.c s i (true, σ) x * f (E.τ s i (true, σ) x)) g = t * (w i * E.ip t (fun x => E.c s i (false, σ) x * g (E.τ s i (false, σ) x)) f)
  simp only [ip, ← tsum_mul_left]
  --> ⊢ ∑' (x : I), w i * (t ^ E.deg x * (… * g x)) = ∑' (x : I), t * (w i * (t ^ E.deg x * (… * f x)))
  refine .trans (tsum_congr fun x => ?_) ((E.tsum_step s (fun y x => w i * t ^ (E.deg y + 1) * f y * g x) i (true, σ)).trans
    (tsum_congr fun x => by simp [adj]; /-> x : I  ⊢ E.c s i (false, σ) x * (w i * t ^ (E.deg x + 1) * f x * g (E.τ s i (false, σ) x)) = … -/ ring))
  --> x : I
  --> ⊢ … = E.c s i (true, σ) x • (w i * t ^ (E.deg (E.τ s i (true, σ) x) + 1) * f (E.τ s i (true, σ) x) * g x)
  by_cases h0 : E.c s i (true, σ) x = 0
  --> h0 : E.c s i (true, σ) x = 0
  · simp [h0]
  --> h0 : ¬E.c s i (true, σ) x = 0
  rw [show E.deg x = E.deg (E.τ s i (true, σ) x) + 1 by rify; simp [E.step _ _ _ _ h0], smul_eq_mul]; /-> ⊢ w i * (… * (E.c s i (true, σ) x * f (E.τ s i (true, σ) x) * g x)) = E.c s i (true, σ) x * (w i * t ^ (E.deg (E.τ s i (true, σ) x) + 1) * f (E.τ s i (true, σ) x) * g x) -/ ring

variable (E) (S S' : Bool → Bool → Matrix ι ι ℝ)

def dress (f : I → ℝ) : I → ℝ := E.op s false σ w f + (-1 : ℝ) • E.op s true (!σ) (S s σ *ᵥ w) f

structure IsGauss (G : I → ℝ) : Prop where
  tame : E.Tame G
  contr : ∀ s σ, Contr (S s σ)
  ward : ∀ s σ w, E.op s false σ w G = E.op s true (!σ) (S s σ *ᵥ w) G

theorem dress_op (f) : E.dress s σ w S (E.op s true σ' u f) =
    eps s • E.op s true σ' u (E.dress s σ w S f) + (if σ' = σ then u ⬝ᵥ w else 0) • f := by
  rw [dress, op_ccr, E.op_ccr s true (!σ)]; simp only [dotProduct_comm, brk, Prod.mk.injEq, Bool.not_false, true_and, Bool.false_eq_true, ↓reduceIte, mul_ite, mul_one, mul_zero, ite_smul, zero_smul, Bool.not_true, Bool.true_eq_false, false_and, add_zero, neg_smul, one_smul, dress, map_add, map_neg, smul_add, smul_neg]; /-> ⊢ (eps s • ((E.op s true σ') u) (((E.op s false σ) w) f) + if σ' = σ then (u ⬝ᵥ w) • f else 0) + -(eps s • ((E.op s true σ') u) (((E.op s true !σ) (S s σ *ᵥ w)) f)) = eps s • ((E.op s true σ') u) (((E.op s false σ) w) f) + -(eps s • ((E.op s true σ') u) (((E.op s true !σ) (S s σ *ᵥ w)) f)) + if σ' = σ then (u ⬝ᵥ w) • f else 0 -/ abel

variable {E S S'} (h : E.IsGauss S f) (k : E.IsGauss S' g)
include h

theorem IsGauss.dress : E.dress s σ w S f = 0 := by simp [Alg.dress, h.ward]

include k

/-- Wick's rule. -/
theorem IsGauss.wick (ht : |t| < 1) {F F'} (hF : E.Tame F) (hF' : E.Tame F') :
    E.ip t (E.op s true σ u F) F' = t * E.ip t (E.dress s σ (neu (t ^ 2 • (S s (!σ) * S' s σ)) *ᵥ u) S' F') F +
      t ^ 2 * E.ip t (E.dress s (!σ) (S' s σ *ᵥ (neu (t ^ 2 • (S s (!σ) * S' s σ)) *ᵥ u)) S F) F' := by
  have := ((h.contr s !σ).mul (k.contr s σ)).solve ht u
  --> this : u = neu (t ^ 2 • ((S s !σ) * S' s σ)) *ᵥ u - t ^ 2 • ((S s !σ) * S' s σ) *ᵥ neu (t ^ 2 • ((S s !σ) * S' s σ)) *ᵥ u
  generalize neu _ *ᵥ u = w at *
  --> w : ι → ℝ;  this : u = w - t ^ 2 • ((S s !σ) * S' s σ) *ᵥ w
  --> ⊢ E.ip t (((E.op s true σ) u) F) F' = t * E.ip t (E.dress s σ w S' F') F + t ^ 2 * E.ip t (E.dress s (!σ) (S' s σ *ᵥ w) S F) F'
  rw [this, sub_eq_add_neg, ← neg_smul, ← mulVec_mulVec]
  --> ⊢ E.ip t (((E.op s true σ) (w + -t ^ 2 • (S s !σ) *ᵥ S' s σ *ᵥ w)) F) F' = …
  simp only [Alg.dress, map_add, map_smul, LinearMap.add_apply, LinearMap.smul_apply]
  --> ⊢ E.ip t (((E.op s true σ) w) F + -t ^ 2 • ((E.op s true σ) ((S s !σ) *ᵥ S' s σ *ᵥ w)) F) F' = t * E.ip t (((E.op s false σ) w) F' + -1 • ((E.op s true !σ) (S' s σ *ᵥ w)) F') F + t ^ 2 * E.ip t (((E.op s false !σ) (S' s σ *ᵥ w)) F + -1 • ((E.op s true !!σ) ((S s !σ) *ᵥ S' s σ *ᵥ w)) F) F'
  simp only [add_ip ht, ip_smul, ip_adj _ _ _ ht, Tame.smul, hF.op, hF'.op, hF, hF', Bool.not_not]; /-> ⊢ t * E.ip t (((E.op s false σ) w) F') F + -t ^ 2 * (t * E.ip t (((E.op s false σ) ((S s !σ) *ᵥ S' s σ *ᵥ w)) F') F) = t * (E.ip t (((E.op s false σ) w) F') F + -1 * (t * E.ip t (((E.op s false !σ) (S' s σ *ᵥ w)) F) F')) + t ^ 2 * (E.ip t (((E.op s false !σ) (S' s σ *ᵥ w)) F) F' + -1 * (t * E.ip t (((E.op s false σ) ((S s !σ) *ᵥ S' s σ *ᵥ w)) F') F)) -/ ring

theorem IsGauss.two (ht : |t| < 1) : E.ip t (E.op s true σ u f) (E.op s true σ w g) =
    t * (w ⬝ᵥ (neu (t ^ 2 • (S s (!σ) * S' s σ)) *ᵥ u) * E.ip t f g) := by
  simp only [h.wick _ _ _ k ht h.tame (k.tame.op _ _ _ _), dress_op, k.dress, map_zero, smul_zero, ↓reduceIte, zero_add, ip_smul, E.ip_comm g, mulVec_mulVec, h.dress, ip_zero, mul_zero, add_zero]

theorem IsGauss.number (h0 : t ≠ 0) (ht : |t| < 1) (i) : HasSum (fun x => t ^ E.deg x * (E.c s i (true, σ) x ^ 2 * (f x * g x)))
    (eps s * (neu (t ^ 2 • (S s (!σ) * S' s σ)) i i - 1) * E.ip t f g) := by
  have h1 := h.tame.op s true σ (Pi.single i 1)
  --> h1 : E.Tame (((E.op s true σ) (Pi.single i 1)) f)
  have h2 := h.two s σ (Pi.single i 1) (Pi.single i 1) k ht
  --> h2 : E.ip t (((E.op s true σ) (Pi.single i 1)) f) (((E.op s true σ) (Pi.single i 1)) g) = t * (Pi.single i 1 ⬝ᵥ neu (t ^ 2 • ((S s !σ) * S' s σ)) *ᵥ Pi.single i 1 * E.ip t f g)
  rw [ip_comm, ip_adj _ _ _ ht k.tame h1, mul_right_inj' h0] at h2
  --> h2 : E.ip t (((E.op s false σ) (Pi.single i 1)) …) g = … * E.ip t f g
  convert! (((h1.op s false σ (Pi.single i 1)).ip k.tame ht).sub (h.tame.ip k.tame ht)).mul_left (eps s) using 1
  --> ⊢ … = fun i_1 => eps s * (t ^ E.deg i_1 * (((E.op s false σ) (Pi.single i 1)) (((E.op s true σ) (Pi.single i 1)) f) i_1 * g i_1) - t ^ E.deg i_1 * (f i_1 * g i_1))
  · ext x; rw [op_ccr]; /-> x : I  ⊢ … = eps s * (t ^ E.deg x * ((eps s • ((E.op s true σ) (Pi.single i 1)) (((E.op s false σ) (Pi.single i 1)) f) + (Pi.single i 1 ⬝ᵥ Pi.single i 1 * brk s (false, σ) (true, σ)) • f) x * g x) - t ^ E.deg x * (f x * g x)) -/ cases s <;> simp only [eps_false, one_smul, dotProduct_single, Pi.single_eq_same, mul_one, brk, Prod.mk.injEq, Bool.not_false, and_self, ↓reduceIte, Bool.false_eq_true, Pi.add_apply, op_number, one_mul, eps_true, neg_smul, Pi.neg_apply, neg_mul, neg_sub] <;> ring
  --> ⊢ … * E.ip t f g = eps s * (E.ip t (((E.op s false σ) (Pi.single i 1)) (((E.op s true σ) (Pi.single i 1)) f)) g - E.ip t f g)
  · simp only [h2, mulVec_single, MulOpposite.op_one, one_smul, single_dotProduct, col_apply, one_mul]; /-> ⊢ … = eps s * (neu (t ^ 2 • ((S s !σ) * S' s σ)) i i * E.ip t f g - E.ip t f g) -/ ring

theorem IsGauss.overlap (h0 : 0 < t) (h1 : t < 1) : E.ip t f g = f E.vac * g E.vac *
    exp (∑' n, t ^ (2 * (n + 1)) * ((∑ s, ∑ σ, eps s * ((S s (!σ) * S' s σ) ^ (n + 1)).trace) / (2 * (n + 1) : ℕ))) := by
  have a {t : ℝ} (ht : |t| < 1) := hasSum_sum (s := univ) fun s _ => hasSum_sum (s := univ) fun σ _ =>
    (((h.contr s !σ).mul (k.contr s σ)).trace ht).mul_left (eps s)
  --> a : ∀ {t : ℝ}, |t| < 1 → HasSum (fun b => ∑ i, ∑ i_1, eps i * (t ^ (2 * (b + 1)) * (((S i !i_1) * S' i i_1) ^ (b + 1)).trace)) (∑ i, ∑ i_1, eps i * ∑ i_2, (neu (t ^ 2 • ((S i !i_1) * S' i i_1)) i_2 i_2 - 1))
  have b {t : ℝ} (h0 : t ≠ 0) (ht) := (hasSum_sum (s := univ) fun s _ => hasSum_sum (s := univ) fun σ _ =>
    hasSum_sum (s := univ) fun i _ => h.number s σ k h0 ht i).tsum_eq
  --> b : ∀ {t : ℝ}, t ≠ 0 → |t| < 1 → ∑' (b : I), ∑ i, ∑ i_1, ∑ i_2, t ^ E.deg b * (E.c i i_2 (true, i_1) b ^ 2 * (f b * g b)) = ∑ i, ∑ i_1, ∑ i_2, eps i * (neu (t ^ 2 • ((S i !i_1) * S' i i_1)) i_2 i_2 - 1) * E.ip t f g
  simp only [← sum_mul, ← mul_sum, mul_left_comm (eps _), sum_comm_cycle.trans (E.number _)] at a b
  --> a : ∀ {t : ℝ}, |t| < 1 → HasSum (fun b => t ^ (2 * (b + 1)) * ∑ i, eps i * ∑ i_1, …) (∑ x, eps x * ∑ i, ∑ i_1, (neu (t ^ 2 • ((S x !i) * S' x i)) i_1 i_1 - 1))
  --> b : ∀ {t : ℝ}, t ≠ 0 → |t| < 1 → ∑' (b : I), t ^ E.deg b * (↑(E.deg b) * (f b * g b)) = (∑ i, eps i * ∑ i_1, ∑ i_2, …) * E.ip t f g
  obtain ⟨q, e⟩ : ∃ q : ℕ → ℝ, ∀ n, ∑ s, eps s * ∑ σ, ((S s (!σ) * S' s σ) ^ (n + 1)).trace = q n := ⟨_, fun _ => rfl⟩
  simp only [← mul_sum, e] at a ⊢
  --> a : ∀ {t : ℝ}, |t| < 1 → HasSum (fun b => t ^ (2 * (b + 1)) * q b) …
  --> ⊢ E.ip t f g = f E.vac * g E.vac * rexp (∑' (n : ℕ), t ^ (2 * (n + 1)) * (q n / ↑(2 * (n + 1))))
  have c (t : ℝ) (ht : |t| < 1) : Summable fun n => t ^ (2 * (n + 1)) * (q n / (2 * (n + 1) : ℕ)) :=
    (a ht).summable.norm.of_norm_bounded fun n => by
      --> h0 : 0 < t✝;  h1 : t✝ < 1;  ht : |t| < 1;  n : ℕ
      --> ⊢ ‖t ^ (2 * (n + 1)) * (q n / ↑(2 * (n + 1)))‖ ≤ ‖t ^ (2 * (n + 1)) * q n‖
      rw [← mul_div_assoc, norm_div, Real.norm_natCast]; /-> ⊢ ‖t ^ (2 * (n + 1)) * q n‖ / ↑(2 * (n + 1)) ≤ ‖t ^ (2 * (n + 1)) * q n‖ -/ exact div_le_self (abs_nonneg _) (by norm_cast; /-> ⊢ 1 ≤ 2 * (n + 1) -/ omega)
  have d (y) (hy : y ∈ Set.Icc 0 t) : ∃ D, HasDerivAt (fun t => E.ip t f g /
      exp (∑' n, t ^ (2 * (n + 1)) * (q n / (2 * (n + 1) : ℕ)))) D y ∧ (y ≠ 0 → D = 0) := by
    have ht : |y| < 1 := by grind
    obtain ⟨A, a1, a2⟩ := deriv_series (fun _ => (h.tame.mul k.tame).summable) ht
    --> A : ℝ;  a1 : HasDerivAt (fun t => ∑' (x : I), t ^ E.deg x * (f * g) x) A y
    --> a2 : y * A = ∑' (x : I), y ^ E.deg x * (↑(E.deg x) * (f * g) x)
    obtain ⟨B, b1, b2⟩ := deriv_series c ht
    --> B : ℝ;  b1 : HasDerivAt (fun t => ∑' (x : ℕ), t ^ (2 * (x + 1)) * (q x / ↑(2 * (x + 1)))) B y
    --> b2 : y * B = ∑' (x : ℕ), y ^ (2 * (x + 1)) * (↑(2 * (x + 1)) * (q x / ↑(2 * (x + 1))))
    refine ⟨_, a1.div b1.exp (exp_ne_zero _), fun h0 => ?_⟩
    --> h0 : y ≠ 0
    --> ⊢ (A * rexp (∑' (n : ℕ), y ^ (2 * (n + 1)) * (q n / ↑(2 * (n + 1)))) - (∑' (x : I), y ^ E.deg x * (f * g) x) * (rexp (∑' (x : ℕ), y ^ (2 * (x + 1)) * (q x / ↑(2 * (x + 1)))) * B)) / rexp (∑' (n : ℕ), y ^ (2 * (n + 1)) * (q n / ↑(2 * (n + 1)))) ^ 2 = 0
    simp (disch := positivity) only [mul_div_cancel₀] at b2
    --> b2 : y * B = ∑' (x : ℕ), y ^ (2 * (x + 1)) * q x
    rw [(a ht).tsum_eq] at b2
    --> b2 : y * B = ∑ x, eps x * ∑ i, ∑ i_1, (neu (y ^ 2 • ((S x !i) * S' x i)) i_1 i_1 - 1)
    rw [mul_left_cancel₀ (c := B * E.ip y f g) h0 (a2.trans ((b h0 ht).trans (by rw [← b2, mul_assoc])))]
    --> ⊢ (B * E.ip y f g * … - …) / … = 0
    simp only [ip, Pi.mul_apply]; /-> ⊢ ((B * ∑' (x : I), y ^ E.deg x * (f x * g x)) * … - (∑' (x : I), y ^ E.deg x * (f x * g x)) * (… * B)) / rexp (∑' (n : ℕ), y ^ (2 * (n + 1)) * (q n / ↑(2 * (n + 1)))) ^ 2 = 0 -/ ring
  choose! D d1 d2 using d
  --> D : ℝ → ℝ
  --> d1 : ∀ y ∈ Set.Icc 0 t, HasDerivAt (fun t => E.ip t f g / rexp (∑' (n : ℕ), t ^ (2 * (n + 1)) * (q n / ↑(2 * (n + 1))))) (D y) y
  --> d2 : ∀ y ∈ Set.Icc 0 t, y ≠ 0 → D y = 0
  obtain ⟨y, hy, e⟩ := exists_hasDerivAt_eq_slope _ D h0 (HasDerivAt.continuousOn d1) fun y hy => d1 y ⟨hy.1.le, hy.2.le⟩
  --> y : ℝ;  hy : y ∈ Set.Ioo 0 t
  --> e : D y = (E.ip t f g / rexp (∑' (n : ℕ), t ^ (2 * (n + 1)) * (q n / ↑(2 * (n + 1)))) - E.ip 0 f g / rexp (∑' (n : ℕ), 0 ^ (2 * (n + 1)) * (q n / ↑(2 * (n + 1))))) / (t - 0)
  rw [d2 y ⟨hy.1.le, hy.2.le⟩ hy.1.ne', eq_div_iff (by linarith), zero_mul, eq_comm, sub_eq_zero, div_eq_iff (exp_ne_zero _)] at e
  --> e : E.ip t f g = … * rexp (∑' (n : ℕ), t ^ (2 * (n + 1)) * (q n / ↑(2 * (n + 1))))
  rw [e, ip, tsum_eq_single E.vac] <;> simp +contextual only [deg_vac, pow_zero, one_mul, ne_eq, mul_eq_zero, OfNat.ofNat_ne_zero, Nat.add_eq_zero_iff, one_ne_zero, and_false, or_self, not_false_eq_true, zero_pow, Nat.cast_mul, Nat.cast_ofNat, Nat.cast_add, Nat.cast_one, zero_mul, tsum_zero, exp_zero, div_one, deg_zero, implies_true]

/-- Bosons and fermions cancel. -/
theorem IsGauss.susy (e : ∀ σ, S true (!σ) * S' true σ = S false (!σ) * S' false σ) {z} (hz : HasSum (fun x => f x * g x) z) :
    z = f E.vac * g E.vac := by
  have m := Ioo_mem_nhdsLT (one_pos (α := ℝ))
  --> m : Set.Ioo 0 1 ∈ 𝓝[<] 1
  refine hz.tsum_eq ▸ tendsto_nhds_unique_of_eventuallyEq (l := 𝓝[<] 1) (f := (E.ip · f g))
    (tendsto_tsum_of_dominated_convergence hz.summable.norm (fun x => ?_) ?_) tendsto_const_nhds ?_
  --> x : I  ⊢ Tendsto (fun x_1 => x_1 ^ E.deg x * (f x * g x)) (𝓝[<] 1) (𝓝 (f x * g x))
  · exact tendsto_nhdsWithin_of_tendsto_nhds (Continuous.tendsto' (by fun_prop) _ _ (by simp))
  --> ⊢ ∀ᶠ (n : ℝ) in 𝓝[<] 1, ∀ (k : I), ‖n ^ E.deg k * (f k * g k)‖ ≤ ‖f k * g k‖
  all_goals filter_upwards [m] with t ⟨h0, h1⟩
  --> t : ℝ;  h0 : 0 < t;  h1 : t < 1  ⊢ ∀ (k : I), ‖t ^ E.deg k * (f k * g k)‖ ≤ ‖f k * g k‖
  · intro x; /-> x : I  ⊢ ‖t ^ E.deg x * (f x * g x)‖ ≤ ‖f x * g x‖ -/ grw [norm_mul, norm_pow, norm_of_nonneg h0.le, h1, one_pow, one_mul]
  --> t : ℝ;  h0 : 0 < t;  h1 : t < 1  ⊢ E.ip t f g = f E.vac * g E.vac
  · rw [h.overlap k h0 h1]; simp only [← mul_sum, Fintype.sum_bool (eps · * _), e]; /-> ⊢ f E.vac * g E.vac * rexp (∑' (n : ℕ), t ^ (2 * (n + 1)) * ((eps true * ∑ x, (((S false !x) * S' false x) ^ (n + 1)).trace + eps false * ∑ x, (((S false !x) * S' false x) ^ (n + 1)).trace) / ↑(2 * (n + 1)))) = f E.vac * g E.vac -/ simp only [eps_true, Fintype.univ_bool, mem_singleton, Bool.true_eq_false, not_false_eq_true, sum_insert, Bool.not_true, sum_singleton, Bool.not_false, neg_mul, one_mul, neg_add_rev, eps_false, add_neg_add_add_cancel, neg_add_cancel, Nat.cast_mul, Nat.cast_ofNat, Nat.cast_add, Nat.cast_one, zero_div, mul_zero, tsum_zero, exp_zero, mul_one]

omit h k

def _root_.Ap.Ga.hil (S : Bool → Matrix ι ι ℝ) (s σ : Bool) : Matrix ι ι ℝ := sg s σ • S s

variable (E) in
def comps (W : ℝ) (f : I → ℝ) : Fin 4 → I → ℝ :=
  ![f, E.op false true true u f, E.op false true false u f, W • f + E.op false true true u (E.op false true false u f)]

theorem ip_comps {θ : ℝ} (hθ : 1 < θ) {a b : Gauss ι} (ha : a.S.IsSymm) (hb : b.S.IsSymm) (h : E.IsGauss (hil fun _ => a.S) f)
    (k : E.IsGauss (hil fun _ => b.S) g) (hf : f E.vac = 1) (hg : g E.vac = 1) (w w' : ℝ) (n) :
    E.ip (θ⁻¹ ^ 2) (E.comps a.u (a.W + w) f n) (E.comps b.u (b.W + w') g n) = hs n (a.scale θ w) (b.scale θ w') := by
  have h0 : 0 < θ⁻¹ ^ 2 := by positivity
  have h1 : θ⁻¹ ^ 2 < 1 := pow_lt_one₀ (by positivity) (inv_lt_one_of_one_lt₀ hθ) two_ne_zero
  simp only [hs, wick, Gauss.scale, smul_mul_smul, ← sq]
  generalize θ⁻¹ = r at *
  --> r : ℝ;  h0 : 0 < r ^ 2;  h1 : r ^ 2 < 1  ⊢ (long)
  have ht := (abs_of_pos h0).trans_lt h1
  --> ht : |r ^ 2| < 1  ⊢ (long)
  have c : Contr (a.S * b.S) := by simpa [hil, sg] using (h.contr false false).mul (k.contr false false)
  have e0 : exp (loops ((r ^ 2) ^ 2 • (a.S * b.S))) = E.ip (r ^ 2) f g := by
    rw [h.overlap k h0 h1, hf, hg, one_mul, one_mul, ← (mul_right_injective₀ (two_ne_zero (α := ℕ))).tsum_eq]
    --> ⊢ … = rexp (∑' (c : ℕ), (r ^ 2) ^ (2 * (2 * c + 1)) * ((∑ s, ∑ σ, eps s * (((hil (fun x => a.S) s !σ) * hil (fun x => b.S) s σ) ^ (2 * c + 1)).trace) / ↑(2 * (2 * c + 1))))
    · refine congrArg _ (tsum_congr fun n => ?_)
      --> n : ℕ
      --> ⊢ 2 / (2 * ↑n + 1) * (((r ^ 2) ^ 2 • (a.S * b.S)) ^ (2 * n + 1)).trace = (r ^ 2) ^ (2 * (2 * n + 1)) * ((∑ s, ∑ σ, eps s * (… ^ (2 * n + 1)).trace) / ↑(2 * (2 * n + 1)))
      simp only [smul_pow, trace_smul, smul_eq_mul, pow_mul, Fintype.univ_bool, hil, sg, Bool.not_not, Algebra.mul_smul_comm, Algebra.smul_mul_assoc, mem_singleton, Bool.true_eq_false, not_false_eq_true, sum_insert, Bool.not_true, Bool.and_false, eps_false, one_pow, Bool.and_true, one_mul, sum_singleton, Bool.not_false, eps_true, (odd_two_mul_add_one n).neg_pow, neg_mul, mul_neg, neg_neg, Nat.cast_mul, Nat.cast_ofNat, Nat.cast_add, Nat.cast_one]; field_simp; /-> ⊢ 2 ^ 2 * (r ^ 4) ^ (2 * n + 1) * ((a.S * b.S) ^ (2 * n + 1)).trace = (r ^ 4) ^ (2 * n + 1) * ((a.S * b.S) ^ (2 * n + 1)).trace * (1 + 1) ^ 2 -/ ring
    --> ⊢ (Function.support fun n => (r ^ 2) ^ (2 * (n + 1)) * ((∑ s, ∑ σ, eps s * (((hil (fun x => a.S) s !σ) * hil (fun x => b.S) s σ) ^ (n + 1)).trace) / ↑(2 * (n + 1)))) ⊆ Set.range fun x => 2 * x
    · intro n
      --> n : ℕ  ⊢ (n ∈ Function.support …) → n ∈ Set.range fun x => 2 * x
      obtain ⟨n, rfl | rfl⟩ := n.even_or_odd'
      --> ⊢ (2 * n ∈ …) → 2 * n ∈ Set.range fun x => 2 * x
      · simp only [Fintype.univ_bool, mem_singleton, Bool.true_eq_false, not_false_eq_true, sum_insert, Bool.not_true, sum_singleton, Bool.not_false, eps_true, neg_mul, one_mul, eps_false, Nat.cast_mul, Nat.cast_ofNat, Nat.cast_add, Nat.cast_one, Function.support_mul, Function.support_div, Set.mem_inter_iff, Function.mem_support, ne_eq, mul_eq_zero, OfNat.ofNat_ne_zero, Nat.add_eq_zero_iff, false_or, one_ne_zero, and_false, or_self, pow_eq_zero_iff, true_and, range_two_mul, Set.mem_ofPred_eq, even_two, Even.mul_right, implies_true]
      --> ⊢ (2 * n + 1 ∈ …) → 2 * n + 1 ∈ Set.range fun x => 2 * x
      · simp only [Fintype.univ_bool, hil, sg, Bool.not_not, Algebra.mul_smul_comm, Algebra.smul_mul_assoc, mem_singleton, Bool.true_eq_false, not_false_eq_true, sum_insert, Bool.not_true, Bool.and_false, eps_false, Bool.and_true, one_smul, sum_singleton, Bool.not_false, eps_true, neg_smul, neg_mul, one_mul, Nat.cast_mul, Nat.cast_ofNat, Nat.cast_add, Nat.cast_one, Function.support_mul, Function.support_div, Set.mem_inter_iff, Function.mem_support, ne_eq, mul_eq_zero, OfNat.ofNat_ne_zero, Nat.add_eq_zero_iff, false_or, one_ne_zero, and_false, and_self, or_self, pow_eq_zero_iff, (odd_two_mul_add_one n).add_one.neg_pow, add_neg_add_add_cancel, neg_add_cancel, not_true_eq_false, true_and, false_and, range_two_mul, Set.mem_ofPred_eq, Nat.not_even_bit1, imp_self]
  have e1 (x y) : x ⬝ᵥ (neu ((r ^ 2) ^ 2 • (b.S * a.S)) *ᵥ y) = y ⬝ᵥ (neu ((r ^ 2) ^ 2 • (a.S * b.S)) *ᵥ x) := by
    rw [dotProduct_mulVec, dotProduct_comm, ← mulVec_transpose]
    --> ⊢ y ⬝ᵥ (neu ((r ^ 2) ^ 2 • (b.S * a.S)))ᵀ *ᵥ x = y ⬝ᵥ neu ((r ^ 2) ^ 2 • (a.S * b.S)) *ᵥ x
    simp only [neu, transpose_tsum, transpose_pow, transpose_smul, transpose_mul, ha.eq, hb.eq]
  have e2 {S : Matrix ι ι ℝ} (h : S.IsSymm) (x y) : x ⬝ᵥ (S *ᵥ y) = (S *ᵥ x) ⬝ᵥ y := by
    rw [dotProduct_mulVec, ← mulVec_transpose, h.eq]
  have t1 := h.tame.op false true false a.u
  --> t1 : E.Tame (((E.op false true false) a.u) f)  ⊢ (long)
  have t2 := k.tame.op false true false b.u
  --> t2 : E.Tame (((E.op false true false) b.u) g)  ⊢ (long)
  have e3 := h.wick false true a.u k ht t1 k.tame
  have e4 := k.wick false true b.u h ht t2 h.tame
  have e5 := h.wick false true a.u k ht t1 (t2.op false true true b.u)
  rw [ip_comm] at e4
  simp only [hil, sg, Bool.not_true, Bool.not_false, Bool.and_true, eps_false, one_smul, Bool.and_self, k.dress, ip_zero, mul_zero, dress_op, h.dress, map_zero, smul_zero, ↓reduceIte, zero_add, ip_smul, E.ip_comm g f, Bool.false_eq_true, zero_smul, add_zero, E.ip_comm (E.op _ _ _ b.u g)] at e3 e4 e5
  --> e3 : E.ip (r ^ 2) (((E.op false true true) a.u) (((E.op false true false) a.u) f)) g = (r ^ 2) ^ 2 * (a.u ⬝ᵥ b.S *ᵥ neu ((r ^ 2) ^ 2 • (a.S * b.S)) *ᵥ a.u * E.ip (r ^ 2) f g)
  --> e4 : E.ip (r ^ 2) f (((E.op false true true) b.u) (((E.op false true false) b.u) g)) = (r ^ 2) ^ 2 * (b.u ⬝ᵥ a.S *ᵥ neu ((r ^ 2) ^ 2 • (b.S * a.S)) *ᵥ b.u * E.ip (r ^ 2) f g)
  --> ⊢ (long)
  simp only [e0, c.link ht]
  have t3 := (k.tame.smul (b.W + w')).add (t2.op false true true b.u)
  --> t3 : E.Tame ((b.W + w') • g + ((E.op false true true) b.u) (((E.op false true false) b.u) g))
  --> ⊢ (long)
  fin_cases n <;> simp only [comps, Fin.zero_eta, Fin.isValue, cons_val_zero, mulVec_smul, dotProduct_smul, smul_dotProduct, smul_eq_mul, smul_mulVec, Jet.c_eq, mul_one, Fin.mk_one, cons_val_one, h.two _ _ _ _ k ht, hil, sg, Bool.not_true, Bool.not_false, Bool.and_true, eps_false, one_smul, Bool.and_self, Fin.reduceFinMk, Matrix.cons_val, add_ip ht (h.tame.smul _) (t1.op _ _ _ _) t3, k.tame, Tame.smul, t2, Tame.op, h.tame, ip_add ht, ip_smul, e4, e2 ha, e1, t1, e3, e2 hb, e5] <;> ring

end Alg
end
end Ap.Ga
end

section -- Ga.Kern
/-! Slabs are Gaussian kernels. -/
namespace Ap.Ga
noncomputable section
open Finset Real Trap Matrix Function Alg
set_option maxHeartbeats 200000

variable {I ι : Type} [Fintype ι] [DecidableEq ι] (E : Alg I ι) (V : ℝ) {L j N : ℕ}

theorem act_cur (s σ) (β φ : ι → ℝ) (f : I → ℝ) (x) :
    E.act s (fun i => cur s σ (β i) (φ i)) f x = E.op s false σ β f x - sg s σ * E.op s true (!σ) φ f x ∧
    E.tact s (fun i => cur s σ (β i) (φ i)) f x = E.op s true σ β f x - sg s σ * E.op s false (!σ) φ f x := by
  cases σ <;> simp only [act_op, Fintype.univ_bool, cur, Prod.mk.injEq, Bool.not_false, neg_mul, op_eq, ite_mul, mul_assoc, zero_mul, sum_ite_irrel, sum_neg_distrib, ← mul_sum, sum_const_zero, mem_singleton, Bool.true_eq_false, not_false_eq_true, sum_insert, and_false, ↓reduceIte, and_true, sum_singleton, Bool.false_eq_true, add_zero, zero_add, Bool.not_eq_eq_eq_not, Bool.not_true] <;> grind
theorem act_c (s w) (f : I → Jet) (x) : (E.act s w f x).c0 = E.act s w (f · |>.c0) x ∧ (E.act s w f x).c2 = E.act s w (f · |>.c2) x := by
  simp only [act, Jet.sum_c, Jet.smul_c, smul_eq_mul, and_self]
theorem ker_op (s κ σ w F x y) : E.ker.op s κ σ w F (x, y) = E.op s κ σ (fun i => w (true, i)) (fun x => F (x, y)) x +
    eps (s && (κ ^^ σ)) * E.p s x * E.p s y * E.op s κ (!σ) (fun i => w (false, i)) (fun y => F (x, y)) y := by
  simp only [ker, prod, Equiv.refl_symm, Equiv.refl_apply, Alg.flip, Equiv.symm_trans, Equiv.symm_symm, Equiv.sumComm_symm, Equiv.trans_apply, Equiv.boolProdEquivSum_apply, Equiv.sumComm_apply, op_eq, Prod.map_apply, id_eq, Fintype.sum_prod_type, Fintype.univ_bool, mem_singleton, Bool.true_eq_false, not_false_eq_true, sum_insert, ↓reduceIte, Sum.swap_inr, Sum.elim_inl, sum_singleton, Bool.false_eq_true, Sum.swap_inl, Sum.elim_inr, mul_sum]; /-> ⊢ ∑ x_1, w (true, x_1) * (E.c s x_1 (κ, σ) x * F (E.τ s x_1 (κ, σ) x, y)) + ∑ x_1, w (false, x_1) * (eps (s && E.odd x) * (eps (s && (κ ^^ σ)) * eps (s && E.odd y) * E.c s x_1 (κ, !σ) y) * F (x, E.τ s x_1 (κ, !σ) y)) = ∑ x_1, w (true, x_1) * (E.c s x_1 (κ, σ) x * F (E.τ s x_1 (κ, σ) x, y)) + ∑ i, … * (w (false, i) * (E.c s i (κ, !σ) y * F (x, E.τ s i (κ, !σ) y))) -/ exact congrArg _ (sum_congr rfl fun _ _ => by ring)
@[simp] theorem ker_deg (z) : E.ker.deg z = E.deg z.1 + E.deg z.2 := rfl
theorem c0_of_tw {s σ w a b} (h : gen (!σ) * a = tw s σ 0 w b) : a.c0 = 0 := by
  cases s <;> cases σ <;> simp only [gen, Bool.not_false, ↓reduceIte, tw, Bool.false_eq_true, zero_smul, sub_zero, LinearMap.coe_mk, AddHom.coe_mk, Jet.ext_iff, Jet.mul_c, zero_mul, Jet.smul_c, mul_zero, one_mul, zero_add, mul_one, add_zero, true_and, Bool.not_true, LinearMap.zero_apply, Jet.zero_c0, Jet.zero_c1, Jet.zero_c2, Jet.zero_c3] at h <;> exact h.1
theorem hasSum_c0 {f : I → Jet} {a} (h : HasSum f a) : HasSum (f · |>.c0) a.c0 := (Jet.c 0).toContinuousLinearMap.hasSum h
@[simp] theorem ker_vac : E.ker.vac = (E.vac, E.vac) := rfl

structure Scat (S : Bool → Matrix (Bool × ι) (Bool × ι) ℝ) (K : I → I → ℝ) : Prop where
  tame : E.ker.Tame (uncurry K)
  even : ∀ x y, E.odd x ≠ E.odd y → K x y = 0
  contr : ∀ s, Contr (S s)
  ward : ∀ s σ a x y, E.act s (fun i => cur s σ (a (true, i)) ((S s *ᵥ a) (true, i))) (K · y) x =
    E.tact s (fun i => cur s σ ((S s *ᵥ a) (false, i)) (a (false, i))) (K x) y

def blk (b : Bool) (S : Matrix (Bool × ι) (Bool × ι) ℝ) : Matrix ι ι ℝ := of fun i k => S (b, i) (b, k)
omit [DecidableEq ι] in
theorem blk_mulVec (b S) (w : ι → ℝ) (i) : (S *ᵥ fun z => if z.1 = b then w z.2 else 0) (b, i) = (blk b S *ᵥ w) i := by
  cases b <;> simp only [mulVec, dotProduct, mul_ite, mul_zero, Fintype.sum_prod_type, Fintype.univ_bool, sum_ite_irrel, sum_const_zero, sum_ite_eq', mem_insert, Bool.false_eq_true, mem_singleton, or_true, ↓reduceIte, blk, of_apply, Bool.true_eq_false, or_false]
theorem Contr.blk {S : Matrix (Bool × ι) _ ℝ} (h : Contr S) (b) : Contr (blk b S) := fun w => by
  --> ⊢ ∑ i, (Ga.blk b S *ᵥ w) i ^ 2 ≤ ∑ i, w i ^ 2
  have := h fun z => if z.1 = b then w z.2 else 0
  --> this : ∑ i, (S *ᵥ fun z => if z.1 = b then w z.2 else 0) i ^ 2 ≤ ∑ i, (if i.1 = b then w i.2 else 0) ^ 2
  grw [Fintype.sum_prod_type, ← single_le_sum (fun _ _ => by positivity) (mem_univ b)] at this
  --> this : ∑ y, (S *ᵥ fun z => if z.1 = b then w z.2 else 0) (b, y) ^ 2 ≤ ∑ i, (if i.1 = b then w i.2 else 0) ^ 2
  simpa [blk_mulVec, Fintype.sum_prod_type] using this

section
variable {E} {S : Bool → Matrix (Bool × ι) (Bool × ι) ℝ} {K : I → I → ℝ}

theorem Alg.Tame.slice (h : E.ker.Tame (uncurry K)) (x) : E.Tame (K · x) ∧ E.Tame (K x) := by
  refine ⟨fun a ha => ((h a ha).comp (·, x)).mono (a * E.deg x) ?_, fun a ha => ((h a ha).comp (x, ·)).mono (a * E.deg x) ?_⟩ <;>
    simp [mul_add, add_comm]

variable (h : Scat E S K)
include h

theorem Scat.gauss : E.ker.IsGauss (hil S) (uncurry K) := by
  refine ⟨h.tame, fun s _ => (h.contr s).eps _, fun s σ a => funext fun (x, y) => ?_⟩
  --> s σ : Bool;  a : Bool × ι → ℝ;  x✝ : I × I;  x y : I
  --> ⊢ ((E.ker.op s false σ) a) (uncurry K) (x, y) = ((E.ker.op s true !σ) (hil S s σ *ᵥ a)) (uncurry K) (x, y)
  have e (κ σ w) : E.p s x * (E.p s y * E.op s κ σ w (K x) y) = eps s * E.op s κ σ w (K x) y := by
    simp only [op_act, ← (act_mul ..).1]
    --> ⊢ E.act s (fun i k => if k = (κ, σ) then w i else 0) (fun y_1 => E.p s x * (E.p s y * K x y_1)) y = E.act s (fun i k => if k = (κ, σ) then w i else 0) (fun y => eps s * K x y) y
    refine E.act_congr fun z e => ?_
    --> z : I;  e : E.odd z = (s ^^ E.odd y)  ⊢ E.p s x * (E.p s y * K x z) = eps s * K x z
    obtain k | k := or_iff_not_imp_left.2 (h.even x z) <;> simp [Alg.p, k, e, eps_and, ← mul_assoc]; /-> k : E.odd x = E.odd z  ⊢ eps s * eps (s && E.odd y) * eps (s && E.odd y) = eps s ∨ K x z = 0 -/ simp [mul_assoc]
  have := h.ward s σ a x y
  --> this : E.act s (fun i => cur s σ (a (true, i)) ((S s *ᵥ a) (true, i))) (fun x => K x y) x = E.tact s (fun i => cur s σ ((S s *ᵥ a) (false, i)) (a (false, i))) (K x) y
  simp only [act_cur] at this
  --> this : ((E.op s false σ) fun i => a (true, i)) (fun x => K x y) x - sg s σ * ((E.op s true !σ) fun i => (S s *ᵥ a) (true, i)) (fun x => K x y) x = ((E.op s true σ) fun i => (S s *ᵥ a) (false, i)) (K x) y - sg s σ * ((E.op s false !σ) fun i => a (false, i)) (K x) y
  simp only [hil, smul_mulVec, map_smul, LinearMap.smul_apply, Pi.smul_apply, ker_op, uncurry, mul_assoc, e]
  --> ⊢ ((E.op s false σ) fun i => a (true, i)) (fun x => K x y) x + eps (s && (false ^^ σ)) * (eps s * ((E.op s false !σ) fun i => a (false, i)) (K x) y) = sg s σ • (((E.op s true !σ) fun i => (S s *ᵥ a) (true, i)) (fun x => K x y) x + eps (s && (true ^^ !σ)) * (eps s * ((E.op s true !!σ) fun i => (S s *ᵥ a) (false, i)) (K x) y))
  cases s <;> cases σ <;> simp only [sg, Bool.not_false, Bool.and_true, eps_false, one_mul, bne_self_eq_false, Bool.and_self, Bool.not_true, smul_eq_mul, Bool.bne_true, Bool.bne_false, eps_true, neg_mul, sub_neg_eq_add, Bool.and_false, mul_neg, neg_add_rev, neg_neg] at this ⊢ <;> linarith

theorem Scat.col : E.IsGauss (hil fun s => blk true (S s)) (K · E.vac) := by
  refine ⟨(h.tame.slice _).1, fun s _ => ((h.contr s).blk _).eps _, fun s σ w => funext fun x => ?_⟩
  --> s σ : Bool;  w : ι → ℝ;  x : I
  --> ⊢ ((E.op s false σ) w) (fun x => K x E.vac) x = ((E.op s true !σ) (hil (fun s => blk true (S s)) s σ *ᵥ w)) (fun x => K x E.vac) x
  simpa [act_cur, blk_mulVec, ← Pi.zero_def, sub_eq_zero, hil, smul_mulVec] using h.ward s σ (fun z => if z.1 = true then w z.2 else 0) x E.vac
theorem Scat.row : E.IsGauss (fun s σ => sg s (!σ) • blk false (S s)) (K E.vac) := by
  refine ⟨(h.tame.slice _).2, fun s _ => ((h.contr s).blk _).eps _, fun s σ w => funext fun x => ?_⟩
  --> s σ : Bool;  w : ι → ℝ;  x : I
  --> ⊢ ((E.op s false σ) w) (K E.vac) x = ((E.op s true !σ) (((sg s !σ) • blk false (S s)) *ᵥ w)) (K E.vac) x
  have := h.ward s (!σ) (fun z => if z.1 = false then w z.2 else 0) E.vac x
  --> this : E.act s (fun i => cur s (!σ) (if (true, i).1 = false then w (true, i).2 else 0) ((S s *ᵥ fun z => if z.1 = false then w z.2 else 0) (true, i))) (fun x_1 => K x_1 x) E.vac = E.tact s (fun i => cur s (!σ) ((S s *ᵥ fun z => if z.1 = false then w z.2 else 0) (false, i)) (if (false, i).1 = false then w (false, i).2 else 0)) (K E.vac) x
  simp only [Bool.true_eq_false, ↓reduceIte, act_cur, ← Pi.zero_def, map_zero, LinearMap.zero_apply, Pi.zero_apply, sg, Bool.not_not, op_vac, mul_zero, sub_self, blk_mulVec, smul_mulVec, map_smul, LinearMap.smul_apply, Pi.smul_apply, smul_eq_mul] at this ⊢
  --> this : 0 = ((E.op s true !σ) (blk false (S s) *ᵥ w)) (K E.vac) x - eps (s && σ) * ((E.op s false σ) w) (K E.vac) x
  --> ⊢ ((E.op s false σ) w) (K E.vac) x = eps (s && σ) * ((E.op s true !σ) (blk false (S s) *ᵥ w)) (K E.vac) x
  simp [sub_eq_zero.1 this.symm, ← mul_assoc]

omit h
theorem Scat.susy {S S' K' z} (h : Scat E (fun _ => S) K) (k : Scat E (fun _ => S') K') (hz : HasSum (fun m => K E.vac m * K' m E.vac) z) :
    z = K E.vac E.vac * K' E.vac E.vac := h.row.susy k.col (by simp [hil, sg]) hz

theorem Scat.trace {S z} (h : Scat E (fun _ => S) K) (hz : HasSum (fun m => eps (E.odd m) * K m m) z) : z = K E.vac E.vac := by
  classical
  have k : Scat E (fun s => of fun i k => if k = (!i.1, i.2) then eps s else 0) fun x y => if x = y then eps (E.odd y) else 0 := by
    refine ⟨tame_of_le 1 (by simp only [Prod.forall, uncurry_apply_pair, abs_ite, abs_eps, abs_zero, Std.le_refl, zero_le_one, ite_le_one, implies_true]), by grind, ?_, fun s σ a x y => ?_⟩
    --> ⊢ ∀ (s : Bool), Contr (of fun i k => if k = (!i.1, i.2) then eps s else 0)
    · simp only [Contr, mulVec, dotProduct, of_apply, ite_mul, zero_mul, sum_ite_eq', mem_univ, ↓reduceIte, mul_pow, eps_sq, one_mul, forall_const]; /-> ⊢ ∀ (w : Bool × ι → ℝ), ∑ x, w (!x.1, x.2) ^ 2 ≤ ∑ i, w i ^ 2 -/ simp only [Fintype.sum_prod_type, Fintype.univ_bool, mem_singleton, Bool.true_eq_false, not_false_eq_true, sum_insert, Bool.not_true, sum_singleton, Bool.not_false, add_comm, Std.le_refl, implies_true]
    --> s σ : Bool;  a : Bool × ι → ℝ;  x y : I
    --> ⊢ E.act s (fun i => cur s σ (a (true, i)) (((of …) *ᵥ a) (true, i))) (fun x => if x = y then eps (E.odd y) else 0) x = E.tact s (fun i => cur s σ (((of fun i k => if k = (!i.1, i.2) then eps s else 0) *ᵥ a) (false, i)) (a (false, i))) (fun y => if x = y then eps (E.odd y) else 0) y
    rw [act_id, tact, E.act_congr (g := fun y => eps s • if x = y then eps (E.odd y) else 0) (by simp +contextual [eps_xor, ← mul_assoc]), act_smul]
    --> ⊢ eps s • E.act s (fun i k => cur s σ (a (true, i)) … (adj k)) … y = E.tact s (fun i => cur s σ (((of fun i k => if k = (!i.1, i.2) then eps s else 0) *ᵥ a) (false, i)) (a (false, i))) (fun y => if x = y then eps (E.odd y) else 0) y
    simp only [act_cur]; cases s <;> simp only [eps_false, mulVec, dotProduct, of_apply, Bool.not_true, ite_mul, one_mul, zero_mul, sum_ite_eq', mem_univ, ↓reduceIte, smul_eq_mul, Bool.not_false, eps_true, neg_mul, ← Pi.neg_def, map_neg, LinearMap.neg_apply, Pi.neg_apply, mul_neg, sub_neg_eq_add, neg_add_rev]; /-> ⊢ -(sg true σ * ((E.op true false !σ) fun i => a (false, i)) … y) + -((E.op true true σ) fun i => a (true, i)) … y = -((E.op true true σ) fun i => a (true, i)) (fun y => if x = y then eps (E.odd y) else 0) y - sg true σ * ((E.op true false !σ) fun i => a (false, i)) (fun y => if x = y then eps (E.odd y) else 0) y -/ ring
  simpa [odd_vac] using h.gauss.susy k.gauss (by simp only [hil, sg, Bool.not_not, Bool.true_and, eps_true, smul_of, Algebra.smul_mul_assoc, Bool.false_and, eps_false, one_smul, Bool.forall_bool, Bool.not_false, neg_smul, Bool.not_true, ← mul_neg, neg_of, and_self]; congr; ext; /-> x✝¹ x✝ : Bool × ι  ⊢ (-fun i k => if k = (!i.1, i.2) then -1 else 0) x✝¹ x✝ = if x✝ = (!x✝¹.1, x✝¹.2) then 1 else 0 -/ simp [neg_ite])
    (Injective.hasSum_iff (g := fun m => (m, m)) (by simp [Injective]) (by simp +contextual only [Set.mem_range, not_exists, mul_eq_zero, Prod.forall, Prod.mk.injEq, not_and, forall_eq, uncurry_apply_pair, ↓reduceIte, or_true, implies_true]) |>.1 (hz.congr_fun (by simp [mul_comm])))
end

/-- Scattering by a chain whose vertical legs absorb. -/
theorem chain_scatter (η : Fin L → Bool) : ∃ a b c d : ℝ, ∀ x y, (a * x + b * y) ^ 2 + (c * x + d * y) ^ 2 ≤ x ^ 2 + y ^ 2 ∧
    ∃ β φ : ℕ → ℝ, (β L = x ∧ φ 0 = y ∧ φ L = a * x + b * y ∧ β 0 = c * x + d * y) ∧ ∀ i : Fin L,
      β i = sig (η i) * (φ i + β (i + 1)) - r0 * φ i ∧ φ (i + 1) = sig (η i) * (φ i + β (i + 1)) - r0 * β (i + 1) := by
  induction L with
  --> η : Fin 0 → Bool
  --> ⊢ ∃ a b c d, ∀ (x y : ℝ), … ∧ ∃ β φ, (β 0 = x ∧ φ 0 = y ∧ φ 0 = a * x + b * y ∧ β 0 = c * x + d * y) ∧ ∀ (i : Fin 0), …
  | zero => exact ⟨0, 1, 1, 0, fun x y => ⟨by linarith, fun _ => x, fun _ => y, by simp⟩⟩
  | succ L ih =>
    --> ih : ∀ (η : Fin L → Bool), ∃ a b c d, ∀ (x y : ℝ), (a * x + b * y) ^ 2 + (c * x + d * y) ^ 2 ≤ x ^ 2 + y ^ 2 ∧ ∃ β φ, (β L = x ∧ φ 0 = y ∧ φ L = a * x + b * y ∧ β 0 = c * x + d * y) ∧ ∀ (i : Fin L), β ↑i = sig (η i) * (φ ↑i + β (↑i + 1)) - r0 * φ ↑i ∧ φ (↑i + 1) = sig (η i) * (φ ↑i + β (↑i + 1)) - r0 * β (↑i + 1)
    --> η : Fin (L + 1) → Bool
    --> ⊢ ∃ a b c d, ∀ (x y : ℝ), … ∧ ∃ β φ, (β (L + 1) = x ∧ φ 0 = y ∧ φ (L + 1) = a * x + b * y ∧ β 0 = c * x + d * y) ∧ ∀ (i : Fin (L + 1)), …
    obtain ⟨a, b, c, d, h⟩ := ih (η ·.succ)
    --> a b c d : ℝ
    --> h : ∀ (x y : ℝ), (a * x + b * y) ^ 2 + (c * x + d * y) ^ 2 ≤ x ^ 2 + y ^ 2 ∧ ∃ β φ, (β L = x ∧ φ 0 = y ∧ φ L = a * x + b * y ∧ β 0 = c * x + d * y) ∧ ∀ (i : Fin L), β ↑i = sig (η i.succ) * (φ ↑i + β (↑i + 1)) - r0 * φ ↑i ∧ φ (↑i + 1) = sig (η i.succ) * (φ ↑i + β (↑i + 1)) - r0 * β (↑i + 1)
    have t : sig (η 0) = 0 ∨ sig (η 0) = 0.305 := by cases η 0 <;> norm_num [sig, r0]
    have n : 1 - (sig (η 0) - r0) * d ≠ 0 := by
      have := (h 0 1).1; /-> this : (a * 0 + b * 1) ^ 2 + (c * 0 + d * 1) ^ 2 ≤ 0 ^ 2 + 1 ^ 2 -/ rcases t with t | t <;> rw [t, r0] <;> nlinarith [sq_nonneg b]
    obtain ⟨p, hp⟩ := mul_right_surjective₀ n ((sig (η 0) - r0) * c)
    --> p : ℝ;  hp : (fun g => g * (1 - (sig (η 0) - r0) * d)) p = (sig (η 0) - r0) * c
    obtain ⟨q, hq⟩ := mul_right_surjective₀ n (sig (η 0))
    --> q : ℝ;  hq : (fun g => g * (1 - (sig (η 0) - r0) * d)) q = sig (η 0)
    refine ⟨a + b * p, b * q, sig (η 0) * (c + d * p), sig (η 0) * (1 + d * q) - r0, fun x y => ?_⟩
    --> x y : ℝ
    --> ⊢ ((a + b * p) * x + b * q * y) ^ 2 + (sig (η 0) * (c + d * p) * x + (sig (η 0) * (1 + d * q) - r0) * y) ^ 2 ≤ x ^ 2 + y ^ 2 ∧ ∃ β φ, (β (L + 1) = x ∧ φ 0 = y ∧ φ (L + 1) = (a + b * p) * x + b * q * y ∧ β 0 = sig (η 0) * (c + d * p) * x + (sig (η 0) * (1 + d * q) - r0) * y) ∧ …
    obtain ⟨h1, β, φ, h2, h3⟩ := h x (p * x + q * y)
    --> h1 : (a * x + b * (p * x + q * y)) ^ 2 + (c * x + d * (p * x + q * y)) ^ 2 ≤ x ^ 2 + (p * x + q * y) ^ 2
    --> β φ : ℕ → ℝ
    --> h2 : β L = x ∧ φ 0 = p * x + q * y ∧ φ L = a * x + b * (p * x + q * y) ∧ β 0 = c * x + d * (p * x + q * y)
    --> h3 : ∀ (i : Fin L), β ↑i = sig (η i.succ) * (φ ↑i + β (↑i + 1)) - r0 * φ ↑i ∧ φ (↑i + 1) = sig (η i.succ) * (φ ↑i + β (↑i + 1)) - r0 * β (↑i + 1)
    have e : φ 0 = sig (η 0) * (y + β 0) - r0 * β 0 := by simp only [h2]; /-> ⊢ p * x + q * y = sig (η 0) * (y + (c * x + d * (p * x + q * y))) - r0 * (c * x + d * (p * x + q * y)) -/ linear_combination x * hp + y * hq
    refine ⟨?_, (·.casesOn (sig (η 0) * (y + β 0) - r0 * y) β), (·.casesOn y φ), ?_, Fin.cases ⟨rfl, e⟩ h3⟩
    --> ⊢ ((a + b * p) * x + b * q * y) ^ 2 + (sig (η 0) * (c + d * p) * x + (sig (η 0) * (1 + d * q) - r0) * y) ^ 2 ≤ x ^ 2 + y ^ 2
    · have : φ 0 ^ 2 + (sig (η 0) * (y + β 0) - r0 * y) ^ 2 ≤ y ^ 2 + β 0 ^ 2 := by
        rcases t with t | t <;> rw [e, t, r0] <;> linarith [sq_nonneg (y - β 0), sq_nonneg (y + β 0)]
      simp only [h2] at this; /-> this : (p * x + q * y) ^ 2 + (sig (η 0) * (y + (c * x + d * (p * x + q * y))) - r0 * y) ^ 2 ≤ y ^ 2 + (c * x + d * (p * x + q * y)) ^ 2 -/ linarith
    --> ⊢ (fun x => Nat.casesOn x (sig (η 0) * (y + β 0) - r0 * y) β) (L + 1) = x ∧ (fun x => Nat.casesOn x y φ) 0 = y ∧ (fun x => Nat.casesOn x y φ) (L + 1) = (a + b * p) * x + b * q * y ∧ (fun x => Nat.casesOn x (sig (η 0) * (y + β 0) - r0 * y) β) 0 = …
    · simp only [h2, Nat.rec_zero]; /-> ⊢ True ∧ True ∧ a * x + b * (p * x + q * y) = (a + b * p) * x + b * q * y ∧ sig (η 0) * (y + (c * x + d * (p * x + q * y))) - r0 * y = … -/ refine ⟨trivial, trivial, ?_, ?_⟩ <;> ring_nf

theorem chain_scat [NeZero L] (η : Fin L → Bool) :
    ∃ S, Scat leg (fun _ => S) fun r l => (chain V .univ η (row L).vac l r (row L).vac).c0 := by
  obtain ⟨a, b, c, d, h⟩ := chain_scatter η
  --> a b c d : ℝ
  --> h : ∀ (x y : ℝ), (a * x + b * y) ^ 2 + (c * x + d * y) ^ 2 ≤ x ^ 2 + y ^ 2 ∧ ∃ β φ, (β L = x ∧ φ 0 = y ∧ φ L = a * x + b * y ∧ β 0 = c * x + d * y) ∧ ∀ (i : Fin L), β ↑i = sig (η i) * (φ ↑i + β (↑i + 1)) - r0 * φ ↑i ∧ φ (↑i + 1) = sig (η i) * (φ ↑i + β (↑i + 1)) - r0 * β (↑i + 1)
  refine ⟨of fun i k => if i.1 then (if k.1 then a else b) else if k.1 then c else d, fun a ha => ?_,
    fun r l h => by rw [chain_even]; rfl; /-> r l : Lab;  h : leg.odd r ≠ leg.odd l  ⊢ ((row L).odd (row L).vac ^^ leg.odd r) ≠ (leg.odd l ^^ (row L).odd (row L).vac) -/ simpa [odd_vac],
    fun _ w => by simpa [mulVec, dotProduct, Fintype.sum_prod_type] using (h _ _).1, fun s σ w r l => ?_⟩
  --> h : ∀ (x y : ℝ), (a✝ * x + b * y) ^ 2 + (c * x + d * y) ^ 2 ≤ x ^ 2 + y ^ 2 ∧ ∃ β φ, (β L = x ∧ φ 0 = y ∧ φ L = a✝ * x + b * y ∧ β 0 = c * x + d * y) ∧ …
  --> ha : a > 0
  --> ⊢ Bd (fun x => a * ↑(leg.ker.deg x)) (uncurry fun r l => (chain V Set.univ η (row L).vac l r (row L).vac).c0)
  · obtain ⟨b, hb, h⟩ := chain_dom V η one_pos
    --> h✝ : ∀ (x y : ℝ), (a✝ * x + b✝ * y) ^ 2 + (c * x + d * y) ^ 2 ≤ x ^ 2 + y ^ 2 ∧ ∃ β φ, (β L = x ∧ φ 0 = y ∧ φ L = a✝ * x + b✝ * y ∧ β 0 = c * x + d * y) ∧ ∀ (i : Fin L), β ↑i = sig (η i) * (φ ↑i + β (↑i + 1)) - r0 * φ ↑i ∧ φ (↑i + 1) = sig (η i) * (φ ↑i + β (↑i + 1)) - r0 * β (↑i + 1)
    --> hb : b > 0
    --> h : Dom (fun z => 1 * ↑((row L).deg z.1.1) - b * (↑((row L).deg z.1.2) + ↑(if L = 0 then 0 else leg.deg z.2.1))) fun S z => chain V S η z.1.1 z.2.1 z.2.2 z.1.2
    refine ((Jet.c 0).toContinuousLinearMap.isBigO_comp _ _).trans (?_ : Bd (a * leg.ker.deg ·) _)
    --> ⊢ Bd (fun x => a * ↑(leg.ker.deg x)) fun x' => chain V Set.univ η (row L).vac x'.2 x'.1 (row L).vac
    exact (h.slice (fun z : _ × _ => (((row L).vac, (row L).vac), z.2, z.1)) (v := 0) 0 fun _ => by simp; positivity).mono 0
      fun _ => by simp only [Pi.zero_apply, ker_deg, Nat.cast_add, zero_add]; /-> x✝ : Lab × Lab  ⊢ 0 ≤ a * (↑(leg.deg x✝.1) + ↑(leg.deg x✝.2)) -/ positivity
  --> s σ : Bool;  w : Bool × Unit → ℝ;  r l : Lab
  --> ⊢ leg.act s (fun i => cur s σ (w (true, i)) (((of fun i k => if i.1 = true then if k.1 = true then a else b else if k.1 = true then c else d) *ᵥ w) (true, i))) (fun x => (chain V Set.univ η (row L).vac l x (row L).vac).c0) r = leg.tact s (fun i => cur s σ (((of fun i k => if i.1 = true then if k.1 = true then a else b else if k.1 = true then c else d) *ᵥ w) (false, i)) (w (false, i))) (fun l => …) l
  obtain ⟨-, β, φ, h1, h2⟩ := h (w (true, ())) (w (false, ()))
  --> β φ : ℕ → ℝ
  --> h1 : β L = w (true, ()) ∧ φ 0 = w (false, ()) ∧ φ L = a * w (true, ()) + b * w (false, ()) ∧ β 0 = c * w (true, ()) + d * w (false, ())
  --> h2 : ∀ (i : Fin L), β ↑i = sig (η i) * (φ ↑i + β (↑i + 1)) - r0 * φ ↑i ∧ φ (↑i + 1) = sig (η i) * (φ ↑i + β (↑i + 1)) - r0 * β (↑i + 1)
  have := chain_ward V s σ 0 η (fun n => cur s σ (β n) (φ n)) (w := fun i => src (η i) * (φ i + β (i + 1)))
    (wu := fun i => cur s σ 0 (sig (η i) * (φ i + β (i + 1)))) (wd := fun i => cur s σ (sig (η i) * (φ i + β (i + 1))) 0)
    (fun i => by simpa [h2 i] using site_ward V (η i) s σ 0 (by simp) (a := 0) (e := 0) (b := φ i) (c := β (i + 1)) rfl)
    (row L).vac l r (row L).vac
  simpa [act_c, act_cur, ← Pi.zero_def, Alg.p, odd_vac, h1, sub_eq_zero, mulVec, dotProduct, Fintype.sum_prod_type] using c0_of_tw this

theorem chain_vac (η : Fin L → Bool) : (chain V .univ η (row L).vac leg.vac leg.vac (row L).vac).c0 = 1 := by
  have e (η : Fin 1 → Bool) (l r) : chain V .univ η (row 1).vac l r (row 1).vac = siteQ V (η 0) 0 l r 0 := by simp [chain]; /-> ⊢ siteQ V (η 0) ((row 1).vac 0) l r ((row 1).vac 0) = siteQ V (η 0) 0 l r 0 -/ rfl
  induction L using Nat.twoStepInduction with
  --> η : Fin 0 → Bool  ⊢ (chain V Set.univ η (row 0).vac leg.vac leg.vac (row 0).vac).c0 = 1
  | zero => simp [chain]
  --> η : Fin 1 → Bool  ⊢ (chain V Set.univ η (row 1).vac leg.vac leg.vac (row 1).vac).c0 = 1
  | one => simp only [show leg.vac = 0 from rfl, e, siteQ, fer, gmul, gfwd, Prod.snd_zero, Fin.isValue, cons_val', cons_val_zero, cons_val_fin_one, mul_one, cons_val_one, mul_zero, add_zero, Matrix.cons_val, sub_self, gdual, herms, herm, occ, ↓reduceIte, Nat.succ_eq_add_one, Nat.reduceAdd, Prod.fst_zero, Bool.false_eq_true, min_self, Nat.cast_nonneg, sqrt_mul_self, Fin.prod_univ_four, zero_add, range_one, Nat.factorial_zero, Nat.cast_one, div_one, zero_tsub, pow_zero, sum_singleton, Nat.choose_self, one_smul, Jet.mul_c, one_mul]
           --> ⊢ ((lamB (η 0)) 1).c0 = 1
           simp only [Fin.isValue, MvPolynomial.one_def, lamB_mono, mom, Finsupp.coe_zero, Pi.zero_apply, ↓reduceIte, Nat.factorial_zero, Nat.cast_one, pow_zero, mul_one, zero_add, zero_ne_one, CharP.cast_eq_zero, zero_tsub, zero_mul, one_smul]
  | more L _ ih =>
    --> a✝ : ∀ (η : Fin L → Bool), (chain V Set.univ η (row L).vac leg.vac leg.vac (row L).vac).c0 = 1
    --> ih : ∀ (η : Fin (L + 1) → Bool), (chain V Set.univ η (row (L + 1)).vac leg.vac leg.vac (row (L + 1)).vac).c0 = 1
    --> η : Fin (L + 2) → Bool
    --> ⊢ (chain V Set.univ η (row (L + 2)).vac leg.vac leg.vac (row (L + 2)).vac).c0 = 1
    obtain ⟨_, h⟩ := chain_scat V (Fin.tail η)
    --> w✝ : Matrix (Bool × Unit) (Bool × Unit) ℝ
    --> h : Scat leg (fun x => w✝) fun r l => (chain V Set.univ (Fin.tail η) (row (L + 1)).vac l r (row (L + 1)).vac).c0
    obtain ⟨_, k⟩ := chain_scat V fun _ : Fin 1 => η 0
    --> h : Scat leg (fun x => w✝¹) fun r l => (chain V Set.univ (Fin.tail η) (row (L + 1)).vac l r (row (L + 1)).vac).c0
    --> k : Scat leg (fun x => w✝) fun r l => (chain V Set.univ (fun x => η 0) (row 1).vac l r (row 1).vac).c0
    refine (h.susy k ((hasSum_c0 (chain_sum V η 0 (row _).vac leg.vac leg.vac 0 (row _).vac)).congr_fun ?_)).trans ?_
    --> ⊢ ∀ (x : Lab), (chain V Set.univ (Fin.tail η) (row (L + 1)).vac x leg.vac (row (L + 1)).vac).c0 * (chain V Set.univ (fun x => η 0) (row 1).vac leg.vac x (row 1).vac).c0 = (siteQ V (η 0) 0 leg.vac x 0 * chain V Set.univ (Fin.tail η) (row (L + 1)).vac x leg.vac (row (L + 1)).vac).c0
    · simp only [e, mul_comm, Jet.mul_c, implies_true]
    --> ⊢ (chain V Set.univ (Fin.tail η) (row (L + 1)).vac leg.vac leg.vac (row (L + 1)).vac).c0 * (chain V Set.univ (fun x => η 0) (row 1).vac leg.vac leg.vac (row 1).vac).c0 = 1
    · simp only [ih, e]
      --> ⊢ 1 * (siteQ V (η 0) 0 leg.vac leg.vac 0).c0 = 1
      simp only [siteQ, fer, gmul, gfwd, Prod.snd_zero, Fin.isValue, cons_val', cons_val_zero, cons_val_fin_one, show leg.vac = 0 from rfl, mul_one, cons_val_one, mul_zero, add_zero, Matrix.cons_val, sub_self, gdual, herms, herm, occ, ↓reduceIte, Nat.succ_eq_add_one, Nat.reduceAdd, Prod.fst_zero, Bool.false_eq_true, min_self, Nat.cast_nonneg, sqrt_mul_self, Fin.prod_univ_four, zero_add, range_one, Nat.factorial_zero, Nat.cast_one, div_one, zero_tsub, pow_zero, sum_singleton, Nat.choose_self, one_smul, Jet.mul_c, one_mul]
      --> ⊢ ((lamB (η 0)) 1).c0 = 1
      simp only [MvPolynomial.one_def, lamB_mono, mom, Fin.isValue, Finsupp.coe_zero, Pi.zero_apply, ↓reduceIte, Nat.factorial_zero, Nat.cast_one, pow_zero, mul_one, zero_add, zero_ne_one, CharP.cast_eq_zero, zero_tsub, zero_mul, one_smul]

variable [NeZero L] (ω : Cfg L j)

theorem slab_one (ω : Cfg L 1) : slab V .univ ω = ring V .univ fun x => ω (0, x) := by funext; /-> x✝¹ x✝ : Fin L → Lab  ⊢ slab V Set.univ ω x✝¹ x✝ = ring V Set.univ (fun x => ω (0, x)) x✝¹ x✝ -/ simp [slab]

theorem ring_vac (η : Fin L → Bool) : (ring V .univ η (row L).vac (row L).vac).c0 = 1 :=
  ((chain_scat V η).choose_spec.trace (by simpa [odd_vac] using hasSum_c0 (ring_sum V η (row L).vac (row L).vac))).trans (chain_vac V η)

theorem slab_in (hj : 0 < j) (s σ : Bool) {α} (hα : s → α = 0) (a : Port L → ℝ) : ∃ w, (a = 0 → α = 1 → w = (gauss V ω).W) ∧
    Ward2 (row L) s σ α w (slab V .univ ω) (fun x => cur s σ (a (true, x)) ((smat ω *ᵥ a + α • (gauss V ω).u) (true, x)))
      fun x => cur s σ ((smat ω *ᵥ a + α • (gauss V ω).u) (false, x)) (a (false, x)) := by
  have h := ((solves_sol ω (inj j a)).mul (1 - r0 ^ 2)).add ((solves_sol ω (feed j)).mul α)
  --> h : Solves ω (fun z => (1 - r0 ^ 2) * inj j a z + α * feed j z) fun z => (1 - r0 ^ 2) * sol ω (inj j a) z + α * sol ω (feed j) z
  set f := fun z => (1 - r0 ^ 2) * sol ω (inj j a) z + α * sol ω (feed j) z with hf
  have e (i) : (smat ω *ᵥ a + α • (gauss V ω).u) i = f (port j i) - α * ξ0 / 4 - r0 * a i := by
    simp only [smat, gauss, mul_assoc, Pi.add_apply, mulVec, dotProduct, of_apply, sub_mul _ _ (a _), ite_mul, zero_mul, sum_sub_distrib, ← mul_sum, sum_ite_eq, mem_univ, ↓reduceIte, Pi.smul_apply, smul_eq_mul, (solves_sol ω (inj j a)).at_port hj, tot_inj hj, f]; /-> ⊢ (1 - r0 ^ 2) * ∑ i_1, green ω i (port j i_1) * a i_1 - r0 * a i + α * (sol ω (feed j) (port j i) - ξ0 / 4) = (1 - r0 ^ 2) * ∑ i_1, green ω i (port j i_1) * a i_1 + α * sol ω (feed j) (port j i) - α * ξ0 / 4 - r0 * a i -/ ring
  clear_value f
  let b (i) := (1 - r0) * α * ξ0 / 4 + (1 - r0 ^ 2) * a i
  let g (z : Pt L) := if z.1 = j then r0 * f (j - 1, z.2) + b (true, z.2) else if z.1 = -1 then r0 * f (0, z.2) + b (false, z.2) else f z
  have k (z : Pt L) (hz : 0 ≤ z.1 ∧ z.1 < j) : g z = f z ∧ nb g z = 4 * f z + 1 * inj j b z - 1 * lap j f z := by
    have := h.out z.2
    --> this : f (-1, z.2) = 0 ∧ f (↑j, z.2) = 0
    simp only [nb, g, lap, inj, Pi.one_apply]; clear_value b; clear * - this hz; grind
  refine ⟨_, ?_, by
    --> ⊢ Ward2 (row L) s σ α ?m.464 (slab V Set.univ ω) … …
    convert slab_ward V s σ α hα ω g fun y x => ?_ using 2
    --> x✝ : Fin L
    --> ⊢ cur s σ (a (true, x✝)) ((smat ω *ᵥ a + α • (gauss V ω).u) (true, x✝)) = edge s σ α (g (↑j - 1, x✝)) (g (↑j, x✝))
    · simp only [e, edge, g, if_true, port]; rw [if_neg (by omega), if_neg (by omega)]; /-> ⊢ cur s σ (a (true, x✝)) (f (↑j - 1, x✝) - α * ξ0 / 4 - r0 * a (true, x✝)) = cur s σ (amp α (r0 * f (↑j - 1, x✝) + b (true, x✝)) (f (↑j - 1, x✝))) (amp α (f (↑j - 1, x✝)) (r0 * f (↑j - 1, x✝) + b (true, x✝))) -/ congr 1 <;> simp only [amp, b, r0] <;> ring
    --> x✝ : Fin L
    --> ⊢ cur s σ ((smat ω *ᵥ a + α • (gauss V ω).u) (false, x✝)) (a (false, x✝)) = edge s σ α (g (-1, x✝)) (g (0, x✝))
    · simp [e, edge, g, port, -Pi.add_apply, eq_comm (a := (0 : ℤ)), hj.ne']; /-> ⊢ cur s σ (f (0, x✝) - α * ξ0 / 4 - r0 * a (false, x✝)) (a (false, x✝)) = cur s σ (amp α (f (0, x✝)) (r0 * f (0, x✝) + b (false, x✝))) (amp α (r0 * f (0, x✝) + b (false, x✝)) (f (0, x✝))) -/ congr 1 <;> simp only [amp, b, r0] <;> ring
    --> y : Fin j;  x : Fin L
    --> ⊢ if ω (y, x) = true then nb g (↑↑y, x) + α = 4 * g (↑↑y, x) else g (↑↑y, x) = 0
    have := h (y, x)
    --> this : if opn ω (↑↑y, x) = true then lap j f (↑↑y, x) = (fun z => (1 - r0 ^ 2) * inj j a z + α * feed j z) (↑↑y, x) else f (↑↑y, x) = 0
    simp only [k (y, x) (by simp), opn_fin, feed, inj, b, Pi.one_apply] at this ⊢; clear * - this; grind⟩
  --> ⊢ a = 0 → α = 1 → (tot j fun z => (4 * g z - α * V - ξ0 * (nb g z - 4 * g z)) / (4 * (1 - r0 ^ 2))) = (gauss V ω).W
  rintro rfl rfl
  --> hα : s = true → 1 = 0;  h : Solves ω (fun z => (1 - r0 ^ 2) * inj j 0 z + 1 * feed j z) f
  --> hf : f = fun z => (1 - r0 ^ 2) * sol ω (inj j 0) z + 1 * sol ω (feed j) z
  --> e : ∀ (i : Port L), (smat ω *ᵥ 0 + 1 • (gauss V ω).u) i = f (port j i) - 1 * ξ0 / 4 - r0 * 0 i
  --> ⊢ (tot j fun z => (4 * g z - 1 * V - ξ0 * (nb g z - 4 * g z)) / (4 * (1 - r0 ^ 2))) = (gauss V ω).W
  have : f = sol ω (feed j) := by simp [hf, show inj j (0 : Port L → ℝ) = 0 by ext; simp [inj], solves_zero.sol_eq]
  trans tot j fun z => (4 * (1 - r0 ^ 2))⁻¹ * (4 * f z - V - ξ0 * (1 * inj j b z - 1 * lap j f z))
  --> ⊢ … = tot j fun z => (4 * (1 - r0 ^ 2))⁻¹ * (4 * f z - V - ξ0 * (1 * inj j b z - 1 * lap j f z))
  · refine sum_congr rfl fun y hy => sum_congr rfl fun x _ => ?_; simp only [k (y, x) (by simpa using hy)]; /-> y : ℕ;  hy : y ∈ range j;  x : Fin L;  x✝ : x ∈ univ  ⊢ (4 * f (↑y, x) - 1 * V - ξ0 * (4 * f (↑y, x) + 1 * inj j b (↑y, x) - 1 * lap j f (↑y, x) - 4 * f (↑y, x))) / (4 * (1 - r0 ^ 2)) = (4 * (1 - r0 ^ 2))⁻¹ * (4 * f (↑y, x) - V - ξ0 * (1 * inj j b (↑y, x) - 1 * lap j f (↑y, x))) -/ ring
  --> ⊢ (tot j fun z => (4 * (1 - r0 ^ 2))⁻¹ * (4 * f z - V - ξ0 * (1 * inj j b z - 1 * lap j f z))) = (gauss V ω).W
  simp only [gauss, ← this, tot_feed hj, tot_sub, tot_inj hj, tot_lap hj h.out, tot_mul _⁻¹, tot_mul 4, tot_mul ξ0]
  --> ⊢ (4 * (1 - r0 ^ 2))⁻¹ * ((4 * tot j f - tot j fun z => V) - ξ0 * (∑ i, 1 * b i - (((tot j fun z => (f (z.1, z.2 + 1) - f z) * (1 - 1)) + tot (j - 1) fun z => (f (z.1 + 1, z.2) - f z) * (1 - 1)) + (1 - r0) * ∑ i, f (port j i) * 1))) = (tot j f + ξ0 / 4 * (1 - r0) * ∑ i, f (port j i) - ↑j * ↑L * V / 4) / (1 - r0 ^ 2) - ↑L * ξ0 ^ 2 / (8 * (1 + r0))
  simp only [r0, _root_.mul_inv_rev, tot_const, mul_one, Pi.zero_apply, mul_zero, add_zero, one_mul, sum_const, card_univ, Fintype.card_prod, Fintype.card_bool, Fintype.card_fin, nsmul_eq_mul, Nat.cast_mul, Nat.cast_ofNat, sub_self, zero_add, b]; /-> ⊢ (1 - 0.22 ^ 2)⁻¹ * 4⁻¹ * (4 * tot j f - ↑j * ↑L * V - ξ0 * (2 * ↑L * ((1 - 0.22) * ξ0 / 4) - (1 - 0.22) * ∑ x, f (port j x))) = (tot j f + ξ0 / 4 * (1 - 0.22) * ∑ x, f (port j x) - ↑j * ↑L * V / 4) / (1 - 0.22 ^ 2) - ↑L * ξ0 ^ 2 / (8 * (1 + 0.22)) -/ ring

theorem slab_tame (k) : (row L).ker.Tame fun z => Jet.c k (slab V .univ ω z.1 z.2) := fun a ha =>
  ((Jet.c k).toContinuousLinearMap.isBigO_comp _ _).trans ((slab_dom V ω ha).slice id 0 (by simp only [id_eq, ker_deg, Nat.cast_add, zero_add, ha, mul_le_mul_iff_right₀, le_add_iff_nonneg_right, Nat.cast_nonneg, implies_true]))

theorem slab_scat (hj : 0 < j) : Scat (row L) (fun _ => smat ω) fun x y => (slab V .univ ω x y).c0 := by
  refine ⟨slab_tame V ω 0, fun _ _ h => by rw [slab_even V _ ω h]; rfl, fun _ w => ?_, fun s σ a x y => ?_⟩
  --> x✝ : Bool;  w : Bool × Fin L → ℝ  ⊢ ∑ i, (smat ω *ᵥ w) i ^ 2 ≤ ∑ i, w i ^ 2
  · have (i : Port L) : (smat ω *ᵥ w) i ^ 2 ≤ (∑ k, |smat ω i k|) * ∑ k, |smat ω k i| * w k ^ 2 :=
      sum_sq_le_sum_mul_sum_of_sq_le_mul univ (r := fun k => smat ω i k * w k) (f := (|smat ω i ·|)) (g := fun k => |smat ω k i| * w k ^ 2) (by simp) (fun _ _ => by positivity) fun _ _ => by
        --> i x✝¹ : Port L;  x✝ : x✝¹ ∈ univ
        --> ⊢ (smat ω i x✝¹ * w x✝¹) ^ 2 ≤ |smat ω i x✝¹| * (|smat ω x✝¹ i| * w x✝¹ ^ 2)
        simp [(smat_symm hj ω).apply i, ← mul_assoc, mul_pow, ← sq]
    grw [this, smat_rowsum hj]; simp only [one_mul]; rw [sum_comm]; simp only [← sum_mul]; grw [smat_rowsum hj]; /-> ⊢ ∑ x, 1 * w x ^ 2 ≤ ∑ i, w i ^ 2 -/ simp
  --> s σ : Bool;  a : Bool × Fin L → ℝ;  x y : Fin L → Lab
  --> ⊢ (row L).act s (fun i => cur s σ (a (true, i)) ((smat ω *ᵥ a) (true, i))) (fun x => (slab V Set.univ ω x y).c0) x = (row L).tact s (fun i => cur s σ ((smat ω *ᵥ a) (false, i)) (a (false, i))) (fun y => (slab V Set.univ ω x y).c0) y
  obtain ⟨w, -, h⟩ := slab_in V ω hj s σ (fun _ => rfl) a
  --> w : ℝ
  --> h : Ward2 (row L) s σ 0 w (slab V Set.univ ω) (fun x => cur s σ (a (true, x)) ((smat ω *ᵥ a + 0 • (gauss V ω).u) (true, x))) fun x => cur s σ ((smat ω *ᵥ a + 0 • (gauss V ω).u) (false, x)) (a (false, x))
  simpa [act_c, sub_eq_zero] using c0_of_tw (h x y)

theorem slab_vac : (slab V .univ ω (row L).vac (row L).vac).c0 = 1 := by
  induction j using Nat.twoStepInduction with
  --> ω : Cfg L 0
  | zero => simp [slab]
  --> ω : Cfg L 1
  | one => rw [slab_one, ring_vac]
  | more j _ ih =>
    --> a✝ : ∀ (ω : Cfg L j), (slab V Set.univ ω (row L).vac (row L).vac).c0 = 1
    --> ih : ∀ (ω : Cfg L (j + 1)), (slab V Set.univ ω (row L).vac (row L).vac).c0 = 1;  ω : Cfg L (j + 2)
    have h := slab_scat V (fun z => ω (.last _, z.2)) one_pos
    --> h : Scat (row L) (fun x => smat fun z => ω (Fin.last (j + 1), z.2)) fun x y => (slab V Set.univ (fun z => ω (Fin.last (j + 1), z.2)) x y).c0
    rw [slab_one] at h
    --> h : Scat (row L) … fun x y => (ring V Set.univ (fun x => ω (Fin.last (j + 1), (0, x).2)) x y).c0
    have k := hasSum_c0 (slab_sum V ω (row L).vac (row L).vac)
    --> k : HasSum (fun x => (ring V Set.univ (fun x => ω (Fin.last (j + 1), x)) (row L).vac x * slab V Set.univ (fun z => ω (z.1.castSucc, z.2)) x (row L).vac).c0) (slab V Set.univ ω (row L).vac (row L).vac).c0
    simp only [Jet.mul_c] at k
    --> k : HasSum (fun x => (ring V Set.univ (fun x => ω (Fin.last (j + 1), x)) (row L).vac x).c0 * (slab V Set.univ (fun z => ω (z.1.castSucc, z.2)) x (row L).vac).c0) …
    rw [h.susy (slab_scat V (fun z => ω (z.1.castSucc, z.2)) j.succ_pos) k, ih, ring_vac, one_mul]

theorem slab_comps (hj : 0 < j) (w k) : (fun z : _ × _ => Jet.c k (⟨1, 0, 0, w⟩ * slab V .univ ω z.1 z.2)) =
    (row L).ker.comps (gauss V ω).u ((gauss V ω).W + w) (fun z => (slab V .univ ω z.1 z.2).c0) k := by
  obtain ⟨_, e1, h1⟩ := slab_in V ω hj false false (α := 1) (by simp) 0
  --> e1 : 0 = 0 → 1 = 1 → w✝ = (gauss V ω).W
  --> h1 : Ward2 (row L) false false 1 w✝ (slab V Set.univ ω) (fun x => cur false false (0 (true, x)) ((smat ω *ᵥ 0 + 1 • (gauss V ω).u) (true, x))) fun x => cur false false ((smat ω *ᵥ 0 + 1 • (gauss V ω).u) (false, x)) (0 (false, x))
  obtain ⟨_, -, h2⟩ := slab_in V ω hj false true (α := 1) (by simp) 0
  --> e1 : 0 = 0 → 1 = 1 → w✝¹ = (gauss V ω).W
  --> h1 : Ward2 (row L) false false 1 w✝¹ (slab V Set.univ ω) … …
  --> h2 : Ward2 (row L) false true 1 w✝ (slab V Set.univ ω) (fun x => cur false true (0 (true, x)) ((smat ω *ᵥ 0 + 1 • (gauss V ω).u) (true, x))) fun x => cur false true ((smat ω *ᵥ 0 + 1 • (gauss V ω).u) (false, x)) (0 (false, x))
  simp only [Ward2, gen, Bool.not_false, ↓reduceIte, Pi.zero_apply, mulVec_zero, one_smul, Pi.add_apply, zero_add, tw, Bool.false_eq_true, e1 rfl rfl, der, LinearMap.coe_mk, AddHom.coe_mk, Jet.ext_iff, Jet.mul_c, Jet.sub_c, act_c, act_cur, ← Pi.zero_def, map_zero, LinearMap.zero_apply, sg, Bool.and_true, eps_false, one_mul, zero_sub, mul_zero, sub_zero, zero_mul, Jet.smul_c, sub_self, mul_one, add_zero, true_and, Bool.not_true, Bool.and_self] at h1 h2
  have : (row L).ker.op false true false (gauss V ω).u (fun z => (slab V .univ ω z.1 z.2).c0) = fun z => (slab V .univ ω z.1 z.2).c2 := by
    ext ⟨x, y⟩; simp [ker_op, Alg.p]; /-> x y : Fin L → Lab  ⊢ (((row L).op false true false) fun i => (gauss V ω).u (true, i)) (fun x => (slab V Set.univ ω x y).c0) x + (((row L).op false true true) fun i => (gauss V ω).u (false, i)) (fun y => (slab V Set.univ ω x y).c0) y = (slab V Set.univ ω x y).c2 -/ linarith [(h2 x y).1]
  ext ⟨x, y⟩
  --> x y : Fin L → Lab
  --> ⊢ (Jet.c k) (… * slab V Set.univ ω (x, y).1 (x, y).2) = (row L).ker.comps (gauss V ω).u ((gauss V ω).W + w) … k (x, y)
  fin_cases k <;> simp only [Fin.zero_eta, Fin.isValue, Jet.c_eq, Jet.mul_c, one_mul, comps, this, cons_val', ker_op, bne_self_eq_false, Bool.and_self, eps_false, p, Bool.false_and, mul_one, Bool.not_true, Pi.add_apply, Pi.smul_apply, smul_eq_mul, cons_val_fin_one, cons_val_zero, Fin.mk_one, zero_mul, add_zero, cons_val_one, Fin.reduceFinMk, Matrix.cons_val] <;> linarith [(h1 x y).1, (h1 x y).2]

end
end Ap.Ga
end

section -- Ga.Fock
/-! The truncated transfer matrix, and `HasFock`. -/
namespace Ap.Ga
noncomputable section
open Finset Real Trap Matrix Function Alg Filter Topology
set_option maxHeartbeats 200000

variable (V : ℝ) {L j N : ℕ} {θ : ℝ}

def labs (s : Row L N) : Fin L → Lab := fun i => lab (s i)
theorem lab_inj : (@lab N).Injective := fun a b => by simp [lab, Prod.ext_iff, Fin.ext_iff]
theorem labs_inj : (@labs L N).Injective := lab_inj.comp_left
theorem par_eq (x) : par x = eps (leg.odd x) := by obtain ⟨_, _, c⟩ := x; /-> fst✝¹ fst✝ : ℕ;  c : Fin 4  ⊢ par (fst✝¹, fst✝, c) = eps (leg.odd (fst✝¹, fst✝, c)) -/ fin_cases c <;> rfl
theorem row_prod (u : Fin L → Lab) : ∏ i, par (u i) = eps ((row L).odd u) ∧ ∀ θ : ℝ, ∏ i, θ ^ Trap.deg (u i) = θ ^ (row L).deg u := by
  induction L with
  --> u : Fin 0 → Lab
  --> ⊢ ∏ i, par (u i) = eps ((row 0).odd u) ∧ ∀ (θ : ℝ), ∏ i, θ ^ Trap.deg (u i) = θ ^ (row 0).deg u
  | zero => simp
  --> ih : ∀ (u : Fin L → Lab), ∏ i, par (u i) = eps ((row L).odd u) ∧ ∀ (θ : ℝ), ∏ i, θ ^ Trap.deg (u i) = θ ^ (row L).deg u
  --> u : Fin (L + 1) → Lab
  --> ⊢ ∏ i, par (u i) = eps ((row (L + 1)).odd u) ∧ ∀ (θ : ℝ), ∏ i, θ ^ Trap.deg (u i) = θ ^ (row (L + 1)).deg u
  | succ L ih => simp only [Fin.prod_univ_succ, ih, row_succ, eps_xor, pow_add, par_eq (u 0)]; /-> ⊢ eps (leg.odd (u 0)) * eps ((row L).odd fun i => u i.succ) = eps (leg.odd (u 0)) * eps ((row L).odd (Fin.tail u)) ∧ ∀ (θ : ℝ), (θ ^ Trap.deg (u 0) * θ ^ (row L).deg fun i => u i.succ) = θ ^ leg.deg (u 0) * θ ^ (row L).deg (Fin.tail u) -/ exact ⟨rfl, fun _ => rfl⟩
theorem isEven_iff {ψ : Row L N → Jet} : IsEven ψ ↔ ∀ s, (row L).odd (labs s) → ψ s = 0 := forall_congr' fun s => by
  --> ⊢ (∏ i, par (lab (s i))) • ψ s = ψ s ↔ (row L).odd (labs s) = true → ψ s = 0
  erw [(row_prod (labs s)).1]; /-> ⊢ eps ((row L).odd (labs s)) • ψ s = ψ s ↔ (row L).odd (labs s) = true → ψ s = 0 -/ cases (row L).odd (labs s) <;> simp only [eps_false, one_smul, Bool.false_eq_true, Jet.ext_iff, Jet.zero_c0, Jet.zero_c1, Jet.zero_c2, Jet.zero_c3, IsEmpty.forall_iff, eps_true, neg_smul, Jet.neg_c0, neg_eq_self, Jet.neg_c1, Jet.neg_c2, Jet.neg_c3, forall_const]

theorem tsum_box (f : Lab → Jet) : ∑' m, chi (box N) m * f m = ∑ m : Leg N, f (lab m) := by
  rw [← (@lab_inj N).tsum_eq, tsum_fintype] <;> simp +contextual [chi, box, -Prod.exists, -Prod.forall]
theorem tsum_boxes (f : _ → Jet) : ∑' m : Fin L → Lab, (∏ i, chi (box N) (m i)) * f m = ∑ m : Row L N, f (labs m) := by
  rw [← (@labs_inj L N).tsum_eq, tsum_fintype]
  --> ⊢ ∑ b, (∏ i, chi (box N) (labs b i)) * f (labs b) = ∑ m, f (labs m)
  · simp only [chi, box, labs, Set.mem_range, exists_apply_eq_apply, ↓reduceIte, prod_const_one, one_mul]
  --> ⊢ (support fun m => (∏ i, chi (box N) (m i)) * f m) ⊆ Set.range labs
  intro m h
  --> m : Fin L → Lab;  h : m ∈ support fun m => (∏ i, chi (box N) (m i)) * f m  ⊢ m ∈ Set.range labs
  simp only [mem_support, chi, Fintype.prod_boole, ite_mul, zero_mul, ite_ne_right_iff] at h
  --> h : (∀ (i : Fin L), m i ∈ box N) ∧ 1 * f m ≠ 0
  choose g h using h.1; /-> g : Fin L → Leg N;  h : ∀ (i : Fin L), lab (g i) = m i -/ exact ⟨g, funext h⟩

theorem chain_box (u d : Fin L → Lab) (l r : Leg N) : (List.ofFn fun i => of fun l r => site V (u i) (lab l) (lab r) (d i)).prod l r =
    ∑ η, wt η • chain V (box N) η u (lab l) (lab r) d := by
  induction L generalizing l with
  --> u d : Fin 0 → Lab
  | zero => simp [chain, wt, one_apply, lab_inj.eq_iff]
  | succ L ih =>
    --> ih : ∀ (u d : Fin L → Lab) (l : Leg N), (List.ofFn fun i => of fun l r => site V (u i) (lab l) (lab r) (d i)).prod l r = ∑ η, wt η • chain V (box N) η u (lab l) (lab r) d
    --> u d : Fin (L + 1) → Lab
    rw [List.ofFn_succ, List.prod_cons, mul_apply, ← (Fin.consEquiv _).sum_comp]
    --> ⊢ ∑ j, of (fun l r => site V (u 0) (lab l) (lab r) (d 0)) l j * (List.ofFn fun i => of fun l r => site V (u i.succ) (lab l) (lab r) (d i.succ)).prod j r = ∑ i, wt ((Fin.consEquiv fun i => Bool) i) • chain V (box N) ((Fin.consEquiv fun i => Bool) i) u (lab l) (lab r) d
    simp only [of_apply, ih, chain, tsum_box, smul_sum]
    --> ⊢ (∑ j, site V (u 0) (lab l) (lab j) (d 0) * ∑ η, wt η • chain V (box N) η (fun i => u i.succ) (lab j) (lab r) fun i => d i.succ) = ∑ x, ∑ x_1, wt ((Fin.consEquiv fun i => Bool) x) • (siteQ V ((Fin.consEquiv fun i => Bool) x 0) (u 0) (lab l) (lab x_1) (d 0) * chain V (box N) (Fin.tail ((Fin.consEquiv fun i => Bool) x)) (Fin.tail u) (lab x_1) (lab r) (Fin.tail d))
    rw [sum_comm]; refine sum_congr rfl fun m _ => ?_
    --> m : Leg N;  x✝ : m ∈ univ
    --> ⊢ (site V (u 0) (lab l) (lab m) (d 0) * ∑ η, wt η • chain V (box N) η (fun i => u i.succ) (lab m) (lab r) fun i => d i.succ) = ∑ x, … • (siteQ V ((Fin.consEquiv fun i => Bool) x 0) (u 0) (lab l) (lab m) (d 0) * chain V (box N) … (Fin.tail u) (lab m) (lab r) (Fin.tail d))
    simp only [site_eq, sum_mul_sum, Fintype.sum_prod_type, smul_mul_smul, wt, Fin.prod_univ_succ]; rfl

theorem transfer_even {s t : Row L N} (h : (row L).odd (labs s) ≠ (row L).odd (labs t)) : transfer V L N s t = 0 :=
  sum_eq_zero fun l _ => by erw [chain_box V (labs s) (labs t)]; /-> ⊢ (fun l => par (lab l)) l • ∑ η, wt η • chain V (box N) η (labs s) (lab l) (lab l) (labs t) = 0 -/ simp [ring_even V _ _ h]

theorem transfer_box (s t : Row L N) (h : (row L).odd (labs t) = false) :
    transfer V L N s t = ∑ η, wt η • ring V (box N) η (labs s) (labs t) := by
  simp only [transfer, ringTr, chain_box, ring, tsum_box, h, smul_sum, par_eq, smul_comm (wt _)]; /-> ⊢ of (fun s t => ∑ x, ∑ x_1, eps (leg.odd (lab x)) • wt x_1 • chain V (box N) x_1 (fun i => lab (s i)) (lab x) (lab x) fun i => lab (t i)) s t = ∑ x, ∑ x_1, eps (!false && leg.odd (lab x_1)) • wt x • chain V (box N) x (labs s) (lab x_1) (lab x_1) (labs t) -/ exact sum_comm

theorem pow_box (s t : Row L N) (h : (row L).odd (labs t) = false) :
    (transfer V L N ^ j) s t = ∑ ω : Cfg L j, wt ω • slab V (box N) ω (labs s) (labs t) := by
  induction j generalizing s with
  --> ⊢ (transfer V L N ^ 0) s t = ∑ ω, wt ω • slab V (box N) ω (labs s) (labs t)
  | zero => simp [slab, wt, one_apply, labs_inj.eq_iff]
  | succ j ih =>
    --> ih : ∀ (s : Row L N), (transfer V L N ^ j) s t = ∑ ω, wt ω • slab V (box N) ω (labs s) (labs t)
    --> ⊢ (transfer V L N ^ (j + 1)) s t = ∑ ω, wt ω • slab V (box N) ω (labs s) (labs t)
    rw [pow_succ', mul_apply, ← ((Fin.snocEquiv _).trans (Equiv.curry ..).symm).sum_comp]
    --> ⊢ ∑ j_1, transfer V L N s j_1 * (transfer V L N ^ j) j_1 t = ∑ i, wt (((Fin.snocEquiv fun i => Fin L → Bool).trans (Equiv.curry (Fin (j + 1)) (Fin L) Bool).symm) i) • slab V (box N) (((Fin.snocEquiv fun i => Fin L → Bool).trans (Equiv.curry (Fin (j + 1)) (Fin L) Bool).symm) i) (labs s) (labs t)
    simp only [ih, slab, tsum_boxes, smul_sum]
    --> ⊢ ∑ x, transfer V L N s x * ∑ ω, wt ω • slab V (box N) ω (labs x) (labs t) = ∑ x, ∑ x_1, wt (… x) • (ring V (box N) (fun x_2 => … x (Fin.last j, x_2)) (labs s) (labs x_1) * slab V (box N) (fun z => ((Fin.snocEquiv fun i => Fin L → Bool).trans (Equiv.curry (Fin (j + 1)) (Fin L) Bool).symm) x (z.1.castSucc, z.2)) (labs x_1) (labs t))
    rw [sum_comm]; refine sum_congr rfl fun m _ => ?_
    --> m : Row L N;  x✝ : m ∈ univ
    --> ⊢ transfer V L N s m * ∑ ω, wt ω • slab V (box N) ω (labs m) (labs t) = ∑ x, … • (ring V (box N) (fun x_1 => … x (Fin.last j, x_1)) (labs s) (labs m) * slab V (box N) … (labs m) (labs t))
    by_cases k : (row L).odd (labs m) = (row L).odd (labs t)
    --> k : (row L).odd (labs m) = (row L).odd (labs t)
    · simp only [transfer_box V s m (k.trans h), sum_mul_sum, Fintype.sum_prod_type, smul_mul_smul]
      --> ⊢ ∑ x, ∑ x_1, (wt x * wt x_1) • (ring V (box N) x (labs s) (labs m) * slab V (box N) x_1 (labs m) (labs t)) = ∑ x, ∑ y, wt (… (x, y)) • (ring V (box N) (fun x_1 => … (x, y) (Fin.last j, x_1)) (labs s) (labs m) * slab V (box N) (fun z => … (x, y) (z.1.castSucc, z.2)) (labs m) (labs t))
      simp only [wt, Fintype.prod_prod_type, Equiv.trans_apply, Equiv.curry_symm_apply, uncurry_apply_pair, Fin.snocEquiv_apply, Fin.prod_univ_castSucc, Fin.snoc_castSucc, Fin.snoc_last, mul_comm]
      --> ⊢ ∑ x, ∑ x_1, ((∏ i, prob (x i)) * ∏ x, ∏ y, prob (x_1 (x, y))) • … = ∑ x, ∑ x_1, ((∏ x_2, prob (x x_2)) * ∏ x, ∏ x_2, prob (x_1 x x_2)) • (ring V (box N) (fun x_2 => x x_2) (labs s) (labs m) * slab V (box N) (fun z => x_1 z.1 z.2) (labs m) (labs t))
      exact sum_congr rfl fun _ _ => ((Equiv.curry ..).symm.sum_comp _).symm
    --> k : ¬(row L).odd (labs m) = (row L).odd (labs t)
    · simp [slab_even V _ _ k]

def Bil {X : Type} [Fintype X] (K : X × X → ℝ) (b : ℝ) : Prop := ∀ φ ψ : X → ℝ, |∑ z, φ z.1 * K z * ψ z.2| ≤ l2 φ * b * l2 ψ

theorem bil_jet {X : Type} [Fintype X] {K : X × X → Jet} {B} (h : ∀ k, Bil (fun z => Jet.c k (K z)) (Jet.c k B)) (φ ψ : X → Jet) :
    |∑ z, φ z.1 * K z * ψ z.2| ≤ Jet.nrm φ * B * Jet.nrm ψ := by
  simp only [Jet.le_def, Jet.nrm, Jet.abs_c, Jet.sum_c, Jet.mul_c, sum_add_distrib, add_mul]
  replace h (k a b) := abs_le.1 (h k (Jet.c a <| φ ·) (Jet.c b <| ψ ·))
  --> h : ∀ (k a b : Fin 4), -((l2 fun x => (Jet.c a) (φ x)) * (Jet.c k) B * l2 fun x => (Jet.c b) (ψ x)) ≤ ∑ z, (Jet.c a) (φ z.1) * (fun z => (Jet.c k) (K z)) z * (Jet.c b) (ψ z.2) ∧ ∑ z, (Jet.c a) (φ z.1) * (fun z => (Jet.c k) (K z)) z * (Jet.c b) (ψ z.2) ≤ (l2 fun x => (Jet.c a) (φ x)) * (Jet.c k) B * l2 fun x => (Jet.c b) (ψ x)
  --> ⊢ (long)
  simp only [Fin.forall_fin_succ, Fin.reduceSucc, Jet.c_eq] at h
  have t (a b : ℝ) : |a + b| ≤ |a| + |b| := abs_add_le a b
  repeat' with_reducible first | apply And.intro | refine (t _ _).trans (add_le_add ?_ ?_)
  --> ⊢ |∑ x, (φ x.1).c0 * (K x).c0 * (ψ x.2).c0| ≤ (l2 fun i => (φ i).c0) * B.c0 * l2 fun i => (ψ i).c0
  all_goals simp only [abs_le, h, and_self]

/-- The kernel `θ^-deg K θ^-deg`. -/
def damp (θ : ℝ) (K : (Fin L → Lab) × (Fin L → Lab) → ℝ) (z : (Fin L → Lab) × (Fin L → Lab)) : ℝ := θ⁻¹ ^ (row L).ker.deg z * K z

theorem bounded_of (hθ : 1 < θ) {A B} (F : Set Lab → _ × _ → Jet) (hF : ∀ a > 0, Dom (fun z => a * (row L).deg z.1) F)
    (hA : ∀ N (s t : Row L N), (row L).odd (labs t) = false → A N s t = F (box N) (labs s, labs t))
    (h : ∀ k, ∃ b < Jet.c k B, ∀ N, Bil (fun z : Row L N × _ => damp θ (Jet.c k <| F .univ ·) (z.map labs labs)) b) : Bounded θ A B := by
  have h0 := one_pos.trans hθ
  --> h0 : 0 < θ
  have h1 := half_pos (log_pos hθ)
  --> h1 : 0 < log θ / 2
  obtain ⟨C, hC⟩ := bd_iff.1 (hF _ h1).bd
  --> C : ℝ
  --> hC : ∀ (x : Set Lab × (Fin L → Lab) × (Fin L → Lab)), ‖F x.1 x.2‖ ≤ C * rexp (log θ / 2 * ↑((row L).deg x.2.1))
  have s := ((row L).ker.summable _ (neg_lt_zero.2 h1)).mul_left (2 * |C|)
  --> s : Summable fun i => 2 * |C| * rexp (-(log θ / 2) * ↑((row L).ker.deg i))
  have le (N z) : ‖damp θ (fun z => ‖F (box N) z - F .univ z‖) z‖ ≤ 2 * |C| * exp (-(log θ / 2) * (row L).ker.deg z) := by
    grw [damp, norm_of_nonneg (by positivity), norm_sub_le, hC (_, _), hC (_, _), le_abs_self C,
      show (row L).deg z.1 ≤ (row L).ker.deg z by simp, ← exp_log (inv_pos.2 h0), ← exp_nat_mul, ← add_mul, mul_left_comm, ← exp_add]
    --> ⊢ (|C| + |C|) * rexp (↑((row L).ker.deg z) * log θ⁻¹ + log θ / 2 * ↑((row L).ker.deg z)) ≤ …
    simp only [log_inv, abs_abs]; ring_nf; /-> ⊢ |C| * rexp (↑((row L).ker.deg z) * log θ * (-1 / 2)) * 2 ≤ |C| * rexp (↑((row L).ker.deg z) * log θ * (-1 / 2)) * 2 -/ rfl
  have := tendsto_tsum_of_dominated_convergence s (fun z => (((hF _ h1).lim z).sub_const _).norm.const_mul _) (.of_forall le)
  --> this : Tendsto (fun x => ∑' (k : (Fin L → Lab) × (Fin L → Lab)), θ⁻¹ ^ (row L).ker.deg k * ‖F (box x) k - F Set.univ k‖) atTop (𝓝 (∑' (k : (Fin L → Lab) × (Fin L → Lab)), θ⁻¹ ^ (row L).ker.deg k * ‖F Set.univ k - F Set.univ k‖))
  choose b hb h using h
  --> b : Fin 4 → ℝ;  hb : ∀ (k : Fin 4), b k < (Jet.c k) B
  --> h : ∀ (k : Fin 4) (N : ℕ), Bil (fun z => damp θ (fun x => (Jet.c k) (F Set.univ x)) (Prod.map labs labs z)) (b k)
  filter_upwards [eventually_all.2 fun k => this.eventually_le_const (u := Jet.c k B - b k) (by simp [hb])] with N hN φ ψ _ e
  --> N : ℕ
  --> hN : ∀ (i : Fin 4), ∑' (k : (Fin L → Lab) × (Fin L → Lab)), θ⁻¹ ^ (row L).ker.deg k * ‖F (box N) k - F Set.univ k‖ ≤ (Jet.c i) B - b i
  --> φ ψ : Row L N → Jet;  a✝ : IsEven φ;  e : IsEven ψ  ⊢ |φ ⬝ᵥ A N *ᵥ ψ| ≤ wnrm θ φ * B * wnrm θ ψ
  refine le_of_eq_of_le (congrArg _ ?_) (bil_jet (K := fun z => θ⁻¹ ^ (row L).ker.deg (z.map labs labs) • F (box N) (z.map labs labs))
    (fun k φ ψ => ?_) _ _)
  --> ⊢ φ ⬝ᵥ A N *ᵥ ψ = ∑ z, (∏ i, θ ^ Trap.deg (lab (z.1 i))) • φ z.1 * θ⁻¹ ^ (row L).ker.deg (Prod.map labs labs z) • F (box N) (Prod.map labs labs z) * (∏ i, θ ^ Trap.deg (lab (z.2 i))) • ψ z.2
  · simp only [dotProduct, mulVec, mul_sum, Fintype.sum_prod_type]
    --> ⊢ ∑ x, ∑ i, φ x * (A N x i * ψ i) = ∑ x, ∑ x_1, (∏ x_2, θ ^ Trap.deg (lab (x x_2))) • φ x * θ⁻¹ ^ (row L).ker.deg (Prod.map labs labs (x, x_1)) • F (box N) (Prod.map labs labs (x, x_1)) * (∏ x, θ ^ Trap.deg (lab (x_1 x))) • ψ x_1
    refine sum_congr rfl fun s _ => sum_congr rfl fun t _ => ?_
    --> s : Row L N;  x✝¹ : s ∈ univ;  t : Row L N;  x✝ : t ∈ univ
    --> ⊢ φ s * (A N s t * ψ t) = (∏ x, θ ^ Trap.deg (lab (s x))) • φ s * θ⁻¹ ^ (row L).ker.deg (Prod.map labs labs (s, t)) • F (box N) (Prod.map labs labs (s, t)) * (∏ x, θ ^ Trap.deg (lab (t x))) • ψ t
    cases o : (row L).odd (labs t)
    --> o : (row L).odd (labs t) = false
    · erw [(row_prod (labs s)).2, (row_prod (labs t)).2]; simp [hA N s t o, mul_assoc, pow_add]; match_scalars; /-> ⊢ 1 = θ ^ (row L).deg (labs t) * ((θ ^ (row L).deg (labs s))⁻¹ * (θ ^ (row L).deg (labs t))⁻¹ * (θ ^ (row L).deg (labs s) * 1)) -/ field_simp
    --> o : (row L).odd (labs t) = true
    · simp only [isEven_iff.1 e t o, mul_zero, Prod.map_apply, ker_deg, inv_pow, Algebra.mul_smul_comm, Algebra.smul_mul_assoc, smul_zero]
  --> a✝ : IsEven φ✝;  e : IsEven ψ✝;  k : Fin 4;  φ ψ : Row L N → ℝ
  --> ⊢ |∑ z, φ z.1 * (fun z => (Jet.c k) (θ⁻¹ ^ (row L).ker.deg (Prod.map labs labs z) • F (box N) (Prod.map labs labs z))) z * ψ z.2| ≤ l2 φ * (Jet.c k) B * l2 ψ
  have l (φ : Row L N → ℝ) (s) : |φ s| ≤ l2 φ := l2_eq φ ▸ PiLp.norm_apply_le (.toLp 2 φ) s
  have := l2_nonneg φ; have := l2_nonneg ψ
  --> this✝ : 0 ≤ l2 φ;  this : 0 ≤ l2 ψ
  grw [← (le_sub_iff_add_le' (b := tsum (damp θ fun z => ‖F (box N) z - F .univ z‖))).1 (hN k), ← tsum_comp_le_tsum_of_inj (s.of_norm_bounded (le N)) (fun _ => by rw [damp]; /-> x✝ : (Fin L → Lab) × (Fin L → Lab)  ⊢ 0 ≤ θ⁻¹ ^ (row L).ker.deg x✝ * ‖F (box N) x✝ - F Set.univ x✝‖ -/ positivity)
    ((@labs_inj L N).prodMap (@labs_inj L N)), tsum_fintype, mul_add, add_mul, ← h k N φ ψ, ← sub_le_iff_le_add', abs_sub_abs_le_abs_sub,
    ← sum_sub_distrib, abs_sum_le_sum_abs, mul_sum, sum_mul]
  --> ⊢ ∑ i, |φ i.1 * … i * ψ i.2 - φ i.1 * (fun z => damp θ (fun x => (Jet.c k) (F Set.univ x)) (Prod.map labs labs z)) i * ψ i.2| ≤ ∑ i, l2 φ * ((damp θ fun z => ‖F (box N) z - F Set.univ z‖) ∘ Prod.map labs labs) i * l2 ψ
  simp only [damp, map_smul, smul_eq_mul, ← sub_mul, ← mul_sub, ← map_sub, abs_mul, abs_pow, abs_of_pos (inv_pos.2 h0), Function.comp]
  --> ⊢ ∑ x, |φ x.1| * (θ⁻¹ ^ (row L).ker.deg (Prod.map labs labs x) * |(Jet.c k) (F (box N) (Prod.map labs labs x) - F Set.univ (Prod.map labs labs x))|) * |ψ x.2| ≤ ∑ i, l2 φ * (θ⁻¹ ^ (row L).ker.deg (Prod.map labs labs i) * ‖F (box N) (Prod.map labs labs i) - F Set.univ (Prod.map labs labs i)‖) * l2 ψ
  gcongr with z
  --> z : Row L N × Row L N;  a✝ : z ∈ univ  ⊢ |φ z.1| ≤ l2 φ
  exacts [l .., by fin_cases k <;> simp only [Fin.zero_eta, Fin.isValue, Jet.c_eq, jet_norm, Fin.mk_one, Fin.reduceFinMk, le_add_iff_nonneg_left] <;> rw [← sub_nonneg] <;> ring_nf <;> positivity, l ..]

theorem Dom.sum {I J : Type} [Fintype J] {w : I → ℝ} {F : J → _} (h : ∀ i, Dom w (F i)) (c : J → ℝ) (a : Jet) :
    Dom w fun S x => a * ∑ i, c i • F i S x :=
  ⟨.const_mul_left (.fun_sum fun i _ => by exact (h i).bd.const_smul_left (c i)) _,
    fun x => (tendsto_finsetSum _ fun i _ => ((h i).lim x).const_smul _).const_mul _⟩

theorem damp_mul (f g z) : damp θ f z * damp θ g z = (θ⁻¹ ^ 2) ^ (row L).ker.deg z * (f z * g z) := by
  simp only [damp]; /-> ⊢ θ⁻¹ ^ (row L).ker.deg z * f z * (θ⁻¹ ^ (row L).ker.deg z * g z) = (θ⁻¹ ^ 2) ^ (row L).ker.deg z * (f z * g z) -/ ring
theorem inv_sq_lt (hθ : 1 < θ) : |θ⁻¹ ^ 2| < 1 := by simp only [inv_pow, abs_inv, abs_pow, sq_abs, inv_lt_one_iff₀, sq_nonpos_iff, one_lt_sq_iff_one_lt_abs, lt_abs, hθ, true_or, or_true]

theorem hasFock [NeZero L] (hθ : 1 < θ) : HasFock L V θ := by
  have m {j} (ω : Cfg L j) (w k) : Memℓp (damp θ fun z => Jet.c k (⟨1, 0, 0, w⟩ * slab V .univ ω z.1 z.2)) 2 := by
    have : (row L).ker.Tame fun z => Jet.c k (⟨1, 0, 0, w⟩ * slab V .univ ω z.1 z.2) := fun a ha =>
      ((Jet.c k).toContinuousLinearMap.isBigO_comp _ _).trans (.const_mul_left ((slab_dom V ω ha).slice id 0 (by simp only [id_eq, ker_deg, Nat.cast_add, zero_add, ha, mul_le_mul_iff_right₀, le_add_iff_nonneg_right, Nat.cast_nonneg, implies_true])) _)
    exact memℓp_gen ((this.ip this (inv_sq_lt hθ)).summable.congr fun z => by simp only [ENNReal.toReal_ofNat, rpow_two, norm_eq_abs, sq_abs, damp]; /-> z : (Fin L → Lab) × (Fin L → Lab)  ⊢ (θ⁻¹ ^ 2) ^ (row L).ker.deg z * (… * (Jet.c k) ({ c0 := 1, c1 := 0, c2 := 0, c3 := w } * slab V Set.univ ω z.1 z.2)) = (θ⁻¹ ^ (row L).ker.deg z * (Jet.c k) ({ c0 := 1, c1 := 0, c2 := 0, c3 := w } * slab V Set.univ ω z.1 z.2)) ^ 2 -/ ring)
  refine ⟨lp (fun _ => ℝ) 2, inferInstance, inferInstance, fun ω w k => ⟨_, m ω w k⟩, fun ψ h => ?_, fun ω w k => ?_,
    fun hj hj' ω ω' w w' k => ?_, fun {j} hj c w B h => ?_⟩
  --> ψ : Row L N✝ → Jet;  h : IsEven ψ  ⊢ IsEven (transfer V L N✝ *ᵥ ψ) ∧ IsEven (ψ ᵥ* transfer V L N✝)
  · simp only [isEven_iff] at h ⊢
    --> h : ∀ (s : Row L N✝), (row L).odd (labs s) = true → ψ s = 0
    --> ⊢ (∀ (s : Row L N✝), (row L).odd (labs s) = true → (transfer V L N✝ *ᵥ ψ) s = 0) ∧ ∀ (s : Row L N✝), (row L).odd (labs s) = true → (ψ ᵥ* transfer V L N✝) s = 0
    constructor <;> refine fun s o => sum_eq_zero fun t _ => ?_ <;> cases e : (row L).odd (labs t) <;> simp [transfer_even, o, e, h]
  --> ω : Cfg L j✝;  w : ℝ;  k : Fin 4
  --> ⊢ (fun {j} ω w k => ⟨damp θ fun z => (Jet.c k) ({ c0 := 1, c1 := 0, c2 := 0, c3 := w } * slab V Set.univ ω z.1 z.2), ⋯⟩) ω w k = (fun {j} ω w k => ⟨damp θ fun z => (Jet.c k) ({ c0 := 1, c1 := 0, c2 := 0, c3 := w } * slab V Set.univ ω z.1 z.2), ⋯⟩) ω 0 k + (if k = 3 then w else 0) • (fun {j} ω w k => ⟨damp θ fun z => (Jet.c k) ({ c0 := 1, c1 := 0, c2 := 0, c3 := w } * slab V Set.univ ω z.1 z.2), ⋯⟩) ω 0 0
  · ext z; simp only [lp.coeFn_add, lp.coeFn_smul]; fin_cases k <;> simp only [damp, ker_deg, inv_pow, Fin.zero_eta, Fin.isValue, Jet.c_eq, Jet.mul_c, one_mul, Fin.reduceEq, ↓reduceIte, zero_smul, Pi.add_apply, Pi.zero_apply, add_zero, Fin.mk_one, zero_mul, Fin.reduceFinMk, Pi.smul_apply, smul_eq_mul]; /-> z : (Fin L → Lab) × (Fin L → Lab)  ⊢ (θ ^ ((row L).deg z.1 + (row L).deg z.2))⁻¹ * ((slab V Set.univ ω z.1 z.2).c3 + w * (slab V Set.univ ω z.1 z.2).c0) = (θ ^ ((row L).deg z.1 + (row L).deg z.2))⁻¹ * (slab V Set.univ ω z.1 z.2).c3 + w * ((θ ^ ((row L).deg z.1 + (row L).deg z.2))⁻¹ * (slab V Set.univ ω z.1 z.2).c0) -/ ring
  --> hj : 0 < j✝;  hj' : 0 < j'✝;  ω : Cfg L j✝;  ω' : Cfg L j'✝;  w w' : ℝ;  k : Fin 4
  --> ⊢ inner ℝ ((fun {j} ω w k => ⟨damp θ fun z => (Jet.c k) ({ c0 := 1, c1 := 0, c2 := 0, c3 := w } * slab V Set.univ ω z.1 z.2), ⋯⟩) ω w k) ((fun {j} ω w k => ⟨damp θ fun z => (Jet.c k) ({ c0 := 1, c1 := 0, c2 := 0, c3 := w } * slab V Set.univ ω z.1 z.2), ⋯⟩) ω' w' k) = hs k ((gauss V ω).scale θ w) ((gauss V ω').scale θ w')
  · rw [← ip_comps hθ (smat_symm hj ω) (smat_symm hj' ω') (slab_scat V ω hj).gauss (slab_scat V ω' hj').gauss (slab_vac ..) (slab_vac ..)]
    --> ⊢ … = (row L).ker.ip (θ⁻¹ ^ 2) ((row L).ker.comps (gauss V ω).u ((gauss V ω).W + w) (uncurry fun x y => (slab V Set.univ ω x y).c0) k) ((row L).ker.comps (gauss V ω').u ((gauss V ω').W + w') (uncurry fun x y => (slab V Set.univ ω' x y).c0) k)
    erw [← slab_comps V ω hj, ← slab_comps V ω' hj', real_inner_comm]
    --> ⊢ inner ℝ … ((fun {j} ω w k => ⟨damp θ fun z => (Jet.c k) ({ c0 := 1, c1 := 0, c2 := 0, c3 := w } * slab V Set.univ ω z.1 z.2), ⋯⟩) ω w k) = (row L).ker.ip (θ⁻¹ ^ 2) (fun z => (Jet.c k) ({ c0 := 1, c1 := 0, c2 := 0, c3 := w } * slab V Set.univ ω z.1 z.2)) fun z => (Jet.c k) ({ c0 := 1, c1 := 0, c2 := 0, c3 := w' } * slab V Set.univ ω' z.1 z.2)
    exact tsum_congr fun _ => by simp only [RCLike.inner_apply, conj_trivial, damp_mul]
  --> j : ℕ;  hj : 0 < j;  c w : ℝ;  B : Jet
  --> h : ∀ (k : Fin 4), ‖c • ∑ ω, wt ω • (fun {j} ω w k => ⟨damp θ fun z => (Jet.c k) ({ c0 := 1, c1 := 0, c2 := 0, c3 := w } * slab V Set.univ ω z.1 z.2), ⋯⟩) ω 0 k - ∑ ω, wt ω • (fun {j} ω w k => ⟨damp θ fun z => (Jet.c k) ({ c0 := 1, c1 := 0, c2 := 0, c3 := w } * slab V Set.univ ω z.1 z.2), ⋯⟩) ω w k‖ < (Jet.c k) B
  --> ⊢ Bounded θ (fun N => c • transfer V L N ^ (j + 1) - { c0 := 1, c1 := 0, c2 := 0, c3 := w } • transfer V L N ^ j) B
  refine bounded_of hθ (fun S z => Jet.ofReal c * ∑ ω : Cfg L (j + 1), wt ω • slab V S ω z.1 z.2 -
    ⟨1, 0, 0, w⟩ * ∑ ω : Cfg L j, wt ω • slab V S ω z.1 z.2) (fun a ha => ?_) (fun N s t o => ?_) fun k => ⟨_, h k, fun N φ ψ => ?_⟩
  --> a : ℝ;  ha : a > 0
  --> ⊢ Dom (fun z => a * ↑((row L).deg z.1)) fun S z => Jet.ofReal c * ∑ ω, wt ω • slab V S ω z.1 z.2 - … * ∑ ω, wt ω • slab V S ω z.1 z.2
  · have (j : ℕ) := Dom.sum (fun ω : Cfg L j => slab_dom V ω ha) wt
    --> this : ∀ (j : ℕ) (a_1 : Jet), Dom (fun z => a * ↑((row L).deg z.1)) fun S x => a_1 * ∑ i, wt i • slab V S i x.1 x.2
    exact ⟨.sub (this ..).bd (this ..).bd, fun _ => ((this ..).lim _).sub ((this ..).lim _)⟩
  --> N : ℕ;  s t : Row L N;  o : (row L).odd (labs t) = false
  --> ⊢ (c • transfer V L N ^ (j + 1) - …) s t = Jet.ofReal c * ∑ ω, wt ω • slab V (box N) ω (labs s, labs t).1 (labs s, labs t).2 - { c0 := 1, c1 := 0, c2 := 0, c3 := w } * ∑ ω, wt ω • slab V (box N) ω (labs s, labs t).1 (labs s, labs t).2
  · simp only [Matrix.sub_apply, Matrix.smul_apply, pow_box V s t o]; rw [Algebra.smul_def]; /-> ⊢ (algebraMap ℝ Jet) c * ∑ ω, wt ω • slab V (box N) ω (labs s) (labs t) - … • ∑ ω, wt ω • slab V (box N) ω (labs s) (labs t) = Jet.ofReal c * ∑ ω, wt ω • slab V (box N) ω (labs s) (labs t) - … * ∑ ω, wt ω • slab V (box N) ω (labs s) (labs t) -/ rfl
  --> k : Fin 4;  N : ℕ;  φ ψ : Row L N → ℝ  ⊢ (long)
  generalize e : (c • (_ : lp _ 2) - (_ : lp _ 2) : lp (fun _ : (Fin L → Lab) × (Fin L → Lab) => ℝ) 2) = v
  --> v : ↥(lp (fun x => ℝ) 2)
  --> e : c • ∑ ω, wt ω • (fun {j} ω w k => ⟨damp θ fun z => (Jet.c k) ({ c0 := 1, c1 := 0, c2 := 0, c3 := w } * slab V Set.univ ω z.1 z.2), ⋯⟩) ω 0 k - ∑ ω, wt ω • (fun {j} ω w k => ⟨damp θ fun z => (Jet.c k) ({ c0 := 1, c1 := 0, c2 := 0, c3 := w } * slab V Set.univ ω z.1 z.2), ⋯⟩) ω w k = v
  --> ⊢ |∑ z, φ z.1 * (fun z => damp θ (fun x => (Jet.c k) (Jet.ofReal c * ∑ ω, wt ω • slab V Set.univ ω x.1 x.2 - … * ∑ ω, wt ω • slab V Set.univ ω x.1 x.2)) (Prod.map labs labs z)) z * ψ z.2| ≤ l2 φ * ‖v‖ * l2 ψ
  have h1 : l2 (fun z : Row L N × Row L N => v (z.map labs labs)) ≤ ‖v‖ := (sqrt_le_left (norm_nonneg _)).2 <| by
    --> ⊢ ∑ i, (fun z => ↑v (Prod.map labs labs z)) i ^ 2 ≤ ‖v‖ ^ 2
    simpa using lp.sum_rpow_le_norm_rpow (by simp) v (univ.map ⟨_, (@labs_inj L N).prodMap (@labs_inj L N)⟩)
  have h2 : l2 φ * l2 ψ = l2 fun z : _ × _ => φ z.1 * ψ z.2 := by
    simp only [l2, Fintype.sum_prod_type, mul_pow, ← sum_mul_sum]; /-> ⊢ √(∑ i, φ i ^ 2) * √(∑ i, ψ i ^ 2) = √((∑ i, φ i ^ 2) * ∑ j, ψ j ^ 2) -/ rw [sqrt_mul (by positivity)]
  --> h2 : l2 φ * l2 ψ = l2 fun z => φ z.1 * ψ z.2
  rw [mul_right_comm, h2]
  --> ⊢ … ≤ (l2 fun z => φ z.1 * ψ z.2) * ‖v‖
  refine le_of_eq_of_le (congrArg _ (sum_congr rfl fun z _ => ?_)) ((abs_dot_le_l2 ..).trans (mul_le_mul_of_nonneg_left h1 (l2_nonneg _)))
  --> z : Row L N × Row L N;  x✝ : z ∈ univ  ⊢ … = φ z.1 * ψ z.2 * ↑v (Prod.map labs labs z)
  rw [mul_right_comm, ← e]; congr 1
  --> ⊢ … = ↑(c • ∑ ω, wt ω • (fun {j} ω w k => ⟨damp θ fun z => (Jet.c k) ({ c0 := 1, c1 := 0, c2 := 0, c3 := w } * slab V Set.univ ω z.1 z.2), ⋯⟩) ω 0 k - ∑ ω, wt ω • (fun {j} ω w k => ⟨damp θ fun z => (Jet.c k) ({ c0 := 1, c1 := 0, c2 := 0, c3 := w } * slab V Set.univ ω z.1 z.2), ⋯⟩) ω w k) (Prod.map labs labs z)
  simp only [lp.coeFn_sub, lp.coeFn_smul, lp.coeFn_sum, ← Jet.algebraMap_eq, ← Algebra.smul_def]
  --> ⊢ damp θ (fun x => (Jet.c k) (c • … - …)) (Prod.map labs labs z) = ((c • ∑ i, wt i • damp θ fun z => (Jet.c k) ({ c0 := 1, c1 := 0, c2 := 0, c3 := 0 } * slab V Set.univ i z.1 z.2)) - ∑ i, wt i • damp θ fun z => (Jet.c k) (… * slab V Set.univ i z.1 z.2)) (Prod.map labs labs z)
  simp only [damp, ker_deg, Prod.map_fst, Prod.map_snd, inv_pow, mul_sum, Algebra.mul_smul_comm, map_sub, map_smul, map_sum, smul_eq_mul, mul_sub, mul_left_comm, show (⟨1, 0, 0, 0⟩ : Jet) = 1 from rfl, one_mul, Pi.sub_apply, Pi.smul_apply, Finset.sum_apply]

end
end Ap.Ga
end

section -- MC.Walk
/-! `survival` is summable, with an explicit tail. -/
namespace MC
open Finset Problem
noncomputable section

variable {n : ℕ} (w : Fin n → Fin 4) (e : Fin 4)

def pos : Site := ∑ k, step (w k)

@[simp] theorem pos_snoc : pos (Fin.snoc w e : Fin (n + 1) → Fin 4) = pos w + step e := by
  simp [pos, Fin.sum_univ_castSucc]

@[simp] theorem visited_nil (w : Fin 0 → Fin 4) : visited w = {0} := by simp [visited]

theorem visited_snoc : visited (Fin.snoc w e : Fin (n + 1) → Fin 4) = insert (pos w + step e) (visited w) := by
  rw [visited, range_add_one, image_insert, ← pos_snoc]
  --> ⊢ insert (∑ k with ↑k < n + 1, step (Fin.snoc w e k)) (image (fun t => ∑ k with ↑k < t, step (Fin.snoc w e k)) (range (n + 1))) = insert (pos (Fin.snoc w e)) (visited w)
  congr 1
  --> ⊢ ∑ k with ↑k < n + 1, step (Fin.snoc w e k) = pos (Fin.snoc w e)
  · simp only [Fin.is_lt, filter_true, pos]
  --> ⊢ image (fun t => ∑ k with ↑k < t, step (Fin.snoc w e k)) (range (n + 1)) = visited w
  · refine image_congr fun t ht => ?_
    --> t : ℕ;  ht : t ∈ ↑(range (n + 1))
    --> ⊢ ∑ k with ↑k < t, step (Fin.snoc w e k) = ∑ k with ↑k < t, step (w k)
    have : ¬n < t := by grind
    simp [sum_filter, Fin.sum_univ_castSucc, this]

theorem sum_snoc {M : Type*} [AddCommMonoid M] (F : (Fin (n + 1) → Fin 4) → M) :
    ∑ w, F w = ∑ w : Fin n → Fin 4, ∑ e, F (Fin.snoc w e) := by
  rw [← (Fin.snocEquiv fun _ => Fin 4).sum_comp, Fintype.sum_prod_type_right]; /-> ⊢ ∑ y, ∑ x, F ((Fin.snocEquiv fun x => Fin 4) (x, y)) = ∑ w, ∑ e, F (Fin.snoc w e) -/ rfl

def len (x : Site) : ℕ := x.1.natAbs + x.2.natAbs

theorem len_step (x : Site) : len (x + step e) ≤ len x + 1 := by fin_cases e <;> simp [len, step] <;> omega

theorem len_pos_lt : len (pos w) < #(visited w) := by
  suffices range (len (pos w) + 1) ⊆ (visited w).image len by simpa using (card_le_card this).trans card_image_le
  induction w using Fin.snocInduction with
  --> ⊢ range (len (pos Fin.elim0) + 1) ⊆ image len (visited Fin.elim0)
  | elim0 => simp [pos, len]
  | snoc w e ih =>
    --> w : Fin n✝ → Fin 4;  e : Fin 4;  ih : range (len (pos w) + 1) ⊆ image len (visited w)
    --> ⊢ range (len (pos (Fin.snoc w e)) + 1) ⊆ image len (visited (Fin.snoc w e))
    rw [visited_snoc, pos_snoc, image_insert]
    --> ⊢ range (len (pos w + step e) + 1) ⊆ insert (len (pos w + step e)) (image len (visited w))
    grw [← ih]
    --> ⊢ range (len (pos w + step e) + 1) ⊆ insert (len (pos w + step e)) (range (len (pos w) + 1))
    have := len_step e (pos w)
    --> this : len (pos w + step e) ≤ len (pos w) + 1
    intro k; simp; /-> k : ℕ  ⊢ k ≤ len (pos w + step e) → k = len (pos w + step e) ∨ k ≤ len (pos w) -/ omega

def tail (k : ℕ) : ℝ := (3 / 4) ^ k * (k ^ 2 + 6 * k + 21)

def lyap (k : ℕ) (x : Site) : ℝ := tail k - (3 / 4) ^ k * (x.1 ^ 2 + x.2 ^ 2)

theorem sq_le_of_len {x : Site} {k : ℕ} (h : len x ≤ k) : (x.1 ^ 2 + x.2 ^ 2 : ℝ) ≤ k ^ 2 := by
  grw [← h]
  --> ⊢ ↑x.1 ^ 2 + ↑x.2 ^ 2 ≤ ↑(len x) ^ 2
  simp [len, add_sq]; /-> ⊢ 0 ≤ 2 * |↑x.1| * |↑x.2| -/ positivity

theorem lyap_snoc : lyap #(visited (Fin.snoc w e : Fin (n + 1) → Fin 4)) (pos w + step e) ≤
    lyap #(visited w) (pos w + step e) := by
  rw [visited_snoc, card_insert_eq_ite]
  --> ⊢ lyap (if pos w + step e ∈ visited w then #(visited w) else #(visited w) + 1) (pos w + step e) ≤ …
  split; /-> h✝ : pos w + step e ∈ visited w  ⊢ lyap (#(visited w)) (pos w + step e) ≤ lyap (#(visited w)) (pos w + step e) -/ rfl
  --> h✝ : pos w + step e ∉ visited w
  --> ⊢ lyap (#(visited w) + 1) (pos w + step e) ≤ lyap (#(visited w)) (pos w + step e)
  have := mul_le_mul_of_nonneg_left (sq_le_of_len ((len_step e _).trans (len_pos_lt w)))
    (show (0 : ℝ) ≤ (3 / 4) ^ #(visited w) by positivity)
  --> this : (3 / 4) ^ #(visited w) * (↑(pos w + step e).1 ^ 2 + ↑(pos w + step e).2 ^ 2) ≤ (3 / 4) ^ #(visited w) * ↑(#(visited w)) ^ 2
  simp only [lyap, tail, pow_succ _ #(visited w), Nat.cast_succ]
  --> ⊢ (3 / 4) ^ #(visited w) * (3 / 4) * ((↑(#(visited w)) + 1) ^ 2 + 6 * (↑(#(visited w)) + 1) + 21) - (3 / 4) ^ #(visited w) * (3 / 4) * (↑(pos w + step e).1 ^ 2 + ↑(pos w + step e).2 ^ 2) ≤ (3 / 4) ^ #(visited w) * (↑(#(visited w)) ^ 2 + 6 * ↑(#(visited w)) + 21) - (3 / 4) ^ #(visited w) * (↑(pos w + step e).1 ^ 2 + ↑(pos w + step e).2 ^ 2)
  linarith

theorem sum_survival_mono : Antitone fun n =>
    ∑ k ∈ range n, survival k + (∑ w : Fin n → Fin 4, lyap #(visited w) (pos w)) / 4 ^ n := by
  refine antitone_nat_of_succ_le fun n => ?_
  --> n : ℕ  ⊢ ∑ k ∈ range (n + 1), survival k + (∑ w, lyap (#(visited w)) (pos w)) / 4 ^ (n + 1) ≤ …
  have h (k x) : ∑ e, lyap k (x + step e) = 4 * (lyap k x - (3 / 4) ^ k) := by
    simp [Fin.sum_univ_four, lyap, step]; /-> ⊢ 4 * tail k - ((3 / 4) ^ k * ((↑x.1 + 1) ^ 2 + ↑x.2 ^ 2) + (3 / 4) ^ k * ((↑x.1 + -1) ^ 2 + ↑x.2 ^ 2) + (3 / 4) ^ k * (↑x.1 ^ 2 + (↑x.2 + 1) ^ 2) + (3 / 4) ^ k * (↑x.1 ^ 2 + (↑x.2 + -1) ^ 2)) = 4 * (tail k - (3 / 4) ^ k * (↑x.1 ^ 2 + ↑x.2 ^ 2) - (3 / 4) ^ k) -/ ring
  simp only [sum_snoc, sum_range_succ, pos_snoc]
  --> ⊢ ∑ k ∈ range n, survival k + survival n + (∑ x, ∑ x_1, lyap (#(visited (Fin.snoc x x_1))) (pos x + step x_1)) / 4 ^ (n + 1) ≤ …
  grw [sum_le_sum fun w _ => sum_le_sum fun e _ => lyap_snoc w e]
  --> ⊢ … + (∑ i, ∑ i_1, lyap (#(visited i)) (pos i + step i_1)) / 4 ^ (n + 1) ≤ …
  simp only [h, ← mul_sum, sum_sub_distrib, survival]
  --> ⊢ ∑ k ∈ range n, (∑ w, (3 / 4) ^ #(visited w)) / 4 ^ k + (∑ w, (3 / 4) ^ #(visited w)) / 4 ^ n + 4 * (∑ x, lyap (#(visited x)) (pos x) - ∑ x, (3 / 4) ^ #(visited x)) / 4 ^ (n + 1) ≤ ∑ k ∈ range n, (∑ w, (3 / 4) ^ #(visited w)) / 4 ^ k + (∑ x, lyap (#(visited x)) (pos x)) / 4 ^ n
  apply le_of_eq; /-> ⊢ ∑ k ∈ range n, (∑ w, (3 / 4) ^ #(visited w)) / 4 ^ k + (∑ w, (3 / 4) ^ #(visited w)) / 4 ^ n + 4 * (∑ x, lyap (#(visited x)) (pos x) - ∑ x, (3 / 4) ^ #(visited x)) / 4 ^ (n + 1) = ∑ k ∈ range n, (∑ w, (3 / 4) ^ #(visited w)) / 4 ^ k + (∑ x, lyap (#(visited x)) (pos x)) / 4 ^ n -/ ring

theorem survival_nonneg (n : ℕ) : 0 ≤ survival n := by unfold survival; /-> ⊢ 0 ≤ (∑ w, (3 / 4) ^ #(visited w)) / 4 ^ n -/ positivity

theorem sum_survival_le (n m : ℕ) :
    ∑ k ∈ range m, survival k ≤ ∑ k ∈ range n, survival k + (∑ w : Fin n → Fin 4, tail #(visited w)) / 4 ^ n := by
  refine le_trans ?_ ((sum_survival_mono (le_max_left n m)).trans ?_)
  --> ⊢ ∑ k ∈ range m, survival k ≤ (fun n => ∑ k ∈ range n, survival k + (∑ w, lyap (#(visited w)) (pos w)) / 4 ^ n) (max n m)
  · refine le_add_of_le_of_nonneg (sum_le_sum_of_subset_of_nonneg (by simp) fun _ _ _ => survival_nonneg _)
      (div_nonneg (sum_nonneg fun w _ => ?_) (by positivity))
    --> w : Fin (max n m) → Fin 4;  x✝ : w ∈ univ  ⊢ 0 ≤ lyap (#(visited w)) (pos w)
    grw [lyap, tail, sq_le_of_len (len_pos_lt w).le]
    --> ⊢ 0 ≤ (3 / 4) ^ #(visited w) * (↑(#(visited w)) ^ 2 + 6 * ↑(#(visited w)) + 21) - (3 / 4) ^ #(visited w) * ↑(#(visited w)) ^ 2
    ring_nf; /-> ⊢ 0 ≤ ↑(#(visited w)) * (3 / 4) ^ #(visited w) * 6 + (3 / 4) ^ #(visited w) * 21 -/ positivity
  --> ⊢ (fun n => ∑ k ∈ range n, survival k + (∑ w, lyap (#(visited w)) (pos w)) / 4 ^ n) n ≤ …
  · dsimp only; gcongr; /-> w : Fin n → Fin 4;  a✝ : w ∈ univ  ⊢ lyap (#(visited w)) (pos w) ≤ tail #(visited w) -/ exact sub_le_self _ (by positivity)

theorem summable_survival : Summable survival := summable_of_sum_range_le survival_nonneg (sum_survival_le 0)

theorem value_le (n : ℕ) : value ≤ ∑ k ∈ range n, survival k + (∑ w : Fin n → Fin 4, tail #(visited w)) / 4 ^ n :=
  Real.tsum_le_of_sum_range_le survival_nonneg (sum_survival_le n)

theorem le_value (n : ℕ) : ∑ k ∈ range n, survival k ≤ value :=
  summable_survival.sum_le_tsum _ fun _ _ => survival_nonneg _

end
end MC
end

section -- Wk.Chain
/-! The walk as a Markov chain on (sites visited before, position). The first coordinate is the row. -/
namespace Ap.Wk
open Finset Problem
noncomputable section

abbrev St := Finset Site × Site

def nxt (x : St) (e : Fin 4) : St := (insert x.2 x.1, x.2 + step e)
def avg (G : St → ℝ) (x : St) : ℝ := (∑ e, G (nxt x e)) / 4

variable {F G Φ : St → ℝ} {x : St} {c : ℝ}

@[simp] theorem avg_const : avg (fun _ => c) x = c := by simp [avg]
theorem avg_add : avg (fun x => F x + G x) x = avg F x + avg G x := by simp [avg, sum_add_distrib, add_div]
theorem avg_sub : avg (fun x => F x - G x) x = avg F x - avg G x := by simp [avg, sub_div]
theorem avg_mul : avg (fun x => c * F x) x = c * avg F x := by simp [avg, ← mul_sum, mul_div]
theorem avg_sum {ι : Type*} (s : Finset ι) (F : ι → St → ℝ) : avg (fun x => ∑ i ∈ s, F i x) x = ∑ i ∈ s, avg (F i) x := by
  simp only [avg, ← sum_div]; /-> ⊢ (∑ x_1, ∑ i ∈ s, F i (nxt x x_1)) / 4 = (∑ i ∈ s, ∑ e, F i (nxt x e)) / 4 -/ rw [sum_comm]
theorem avg_mono (h : ∀ e, F (nxt x e) ≤ G (nxt x e)) : avg F x ≤ avg G x := by unfold avg; gcongr; /-> e : Fin 4;  a✝ : e ∈ univ  ⊢ F (nxt x e) ≤ G (nxt x e) -/ apply h
theorem avg_le (h : ∀ e, F (nxt x e) ≤ c) : avg F x ≤ c := (avg_mono h).trans_eq avg_const

theorem step_cases (e : Fin 4) : e.1 = 0 ∧ step e = (1, 0) ∨ e.1 = 1 ∧ step e = (-1, 0) ∨
    e.1 = 2 ∧ step e = (0, 1) ∨ e.1 = 3 ∧ step e = (0, -1) := by decide +revert
theorem step_le (e : Fin 4) : (step e).1 ≤ 1 := by decide +revert

theorem maxp (I : St → Prop) (R : ℤ) (hb : ∀ x, I x → G x ≤ c)
    (h : ∀ x, I x → 0 < G x → |x.2.1| < R ∧ G x ≤ avg G x ∧ ∀ e, I (nxt x e)) (hx : I x) : G x ≤ 0 := by
  by_contra! h0
  --> h0 : 0 < G x  ⊢ False
  obtain ⟨S, h1, h2⟩ := Real.exists_isLUB (s := G '' {x | I x}) ⟨_, x, hx, rfl⟩ ⟨c, Set.forall_mem_image.2 hb⟩
  --> S : ℝ;  h1 : S ∈ upperBounds (G '' {x | I x});  h2 : S ∈ lowerBounds (upperBounds (G '' {x | I x}))
  replace h1 (x) (hx : I x) : G x ≤ S := h1 ⟨x, hx, rfl⟩
  have hS := h0.trans_le (h1 x hx)
  --> hS : 0 < S
  have key (k : ℕ) : ∃ T, 0 ≤ T ∧ T < S ∧ ∀ x, I x → 0 < G x → x.2.1 < k - R → G x ≤ T := by
    induction k with
    --> ⊢ ∃ T, 0 ≤ T ∧ T < S ∧ ∀ (x : St), I x → 0 < G x → x.2.1 < ↑0 - R → G x ≤ T
    | zero => exact ⟨0, le_rfl, hS, fun x a b _ => by have := abs_lt.1 (h x a b).1; /-> hx : I x✝¹;  h0 : 0 < G x✝¹;  a : I x;  b : 0 < G x;  x✝ : x.2.1 < ↑0 - R;  this : -R < x.2.1 ∧ x.2.1 < R  ⊢ G x ≤ 0 -/ omega⟩
    | succ k ih =>
      --> ih : ∃ T, 0 ≤ T ∧ T < S ∧ ∀ (x : St), I x → 0 < G x → x.2.1 < ↑k - R → G x ≤ T
      --> ⊢ ∃ T, 0 ≤ T ∧ T < S ∧ ∀ (x : St), I x → 0 < G x → x.2.1 < ↑(k + 1) - R → G x ≤ T
      obtain ⟨T, _, _, ih⟩ := ih
      --> T : ℝ;  left✝¹ : 0 ≤ T;  left✝ : T < S;  ih : ∀ (x : St), I x → 0 < G x → x.2.1 < ↑k - R → G x ≤ T
      refine ⟨(3 * S + T) / 4, by linarith, by linarith, fun x a b hk => ?_⟩
      --> hx : I x✝;  h0 : 0 < G x✝;  a : I x;  b : 0 < G x;  hk : x.2.1 < ↑(k + 1) - R
      --> ⊢ G x ≤ (3 * S + T) / 4
      obtain ⟨-, h3, h4⟩ := h x a b
      --> h3 : G x ≤ avg G x;  h4 : ∀ (e : Fin 4), I (nxt x e)
      have : G (nxt x 1) ≤ T := (le_or_gt _ 0).elim (le_trans · ‹_›) fun p => ih _ (h4 1) p (by simp [nxt, step]; /-> p : 0 < G (nxt x 1)  ⊢ x.2.1 ≤ ↑k - R -/ omega)
      rw [avg, Fin.sum_univ_four] at h3
      --> h3 : G x ≤ (G (nxt x 0) + G (nxt x 1) + G (nxt x 2) + G (nxt x 3)) / 4
      linarith [h1 _ (h4 0), h1 _ (h4 2), h1 _ (h4 3)]
  obtain ⟨T, _, hT, k⟩ := key (2 * R).toNat
  --> T : ℝ;  left✝ : 0 ≤ T;  hT : T < S
  --> k : ∀ (x : St), I x → 0 < G x → x.2.1 < ↑(2 * R).toNat - R → G x ≤ T
  exact hT.not_ge <| h2 <| Set.forall_mem_image.2 fun x a => (le_or_gt _ 0).elim (le_trans · ‹_›) fun b =>
    k x a b (by have := abs_lt.1 (h x a b).1; /-> hx : I x✝;  h0 : 0 < G x✝;  a : x ∈ {x | I x};  b : 0 < G x;  this : -R < x.2.1 ∧ x.2.1 < R  ⊢ x.2.1 < ↑(2 * R).toNat - R -/ omega)

/-- The least supermartingale above `F`. -/
theorem snell (hF : ∀ x, 0 ≤ F x ∧ F x ≤ 1) : ∃ Φ, F ≤ Φ ∧ avg Φ ≤ Φ ∧ (∀ x, F x = 0 → Φ x ≤ avg Φ x) ∧
    ∀ (I : St → Prop) c, (∀ x, I x → Φ x ≤ c ∨ F x ≤ c ∧ ∀ e, I (nxt x e)) → ∀ x, I x → Φ x ≤ c := by
  classical
  let T := {Ψ // F ≤ Ψ ∧ avg Ψ ≤ Ψ}
  have : Nonempty T := ⟨1, fun x => (hF x).2, fun _ => avg_const.le⟩
  let Φ x := ⨅ Ψ : T, Ψ.1 x
  have h0 (Ψ) (a : F ≤ Ψ) (b : avg Ψ ≤ Ψ) : Φ ≤ Ψ := fun x =>
    ciInf_le ⟨F x, Set.forall_mem_range.2 fun Ψ : T => Ψ.2.1 x⟩ ⟨Ψ, a, b⟩
  have h1 : F ≤ Φ := fun x => le_ciInf fun Ψ => Ψ.2.1 x
  have h2 : avg Φ ≤ Φ := fun x => le_ciInf fun Ψ => (avg_mono fun _ => h0 _ Ψ.2.1 Ψ.2.2 _).trans (Ψ.2.2 x)
  clear_value Φ
  refine ⟨Φ, h1, h2, fun x hx => ?_, fun I c h x hx => ?_⟩
  --> x : St;  hx : F x = 0  ⊢ Φ x ≤ avg Φ x
  · refine (h0 (F ⊔ avg Φ) le_sup_left (fun x => le_max_of_le_right (avg_mono fun _ => sup_le h1 h2 _)) x).trans (max_le ?_ le_rfl)
    --> ⊢ F x ≤ avg Φ x
    exact hx.trans_le (avg_const.ge.trans (avg_mono fun _ => (hF _).1.trans (h1 _)))
  --> I : St → Prop;  c : ℝ;  h : ∀ (x : St), I x → Φ x ≤ c ∨ F x ≤ c ∧ ∀ (e : Fin 4), I (nxt x e);  x : St
  --> hx : I x
  · have h3 (x) : (if I x then min (Φ x) c else Φ x) ≤ Φ x := by grind
    refine (h0 (fun x => if I x then min (Φ x) c else Φ x) (fun x => ?_) (fun x => ?_) x).trans (by simp [hx])
    --> hx : I x✝  ⊢ F x ≤ (fun x => if I x then min (Φ x) c else Φ x) x
    · have : F x ≤ Φ x := h1 x
      grind
    --> hx : I x✝
    --> ⊢ avg (fun x => if I x then min (Φ x) c else Φ x) x ≤ (fun x => if I x then min (Φ x) c else Φ x) x
    · have := (avg_mono (F := fun x => if I x then min (Φ x) c else Φ x) fun _ => h3 _).trans (h2 x)
      --> this : avg (fun x => if I x then min (Φ x) c else Φ x) x ≤ Φ x
      dsimp only; split
      --> ⊢ avg (fun x => if I x then min (Φ x) c else Φ x) x ≤ min (Φ x) c
      · exact le_min this ((h x ‹_›).elim this.trans fun k => avg_le fun e => by simp [k.2 e])
      --> h✝ : ¬I x  ⊢ avg (fun x => if I x then min (Φ x) c else Φ x) x ≤ Φ x
      · exact this

/-- Sites in rows `0 ≤ · < D` that stay distinct on any of our cylinders. -/
def Good (D : ℕ) (B : Finset Site) : Prop := ∀ a ∈ B, 0 ≤ a.1 ∧ a.1 < D ∧ ∀ b ∈ B, a.1 = b.1 → a.2 < b.2 + 50

theorem Good.mono {D D' B} (h : Good D B) (k : D ≤ D') : Good D' B := fun a ha => by grind [h a ha]

def Cross (D : ℕ) (c : ℝ) : Prop := ∃ Φ : St → ℝ, (∀ x, 0 ≤ Φ x) ∧ (∀ x, avg Φ x ≤ Φ x) ∧ (∀ z, Φ (∅, z) ≤ c) ∧
  ∀ A (z : Site), D ≤ z.1 → ∀ a ∈ insert z A, a.1 ≤ 0 → ∃ B ⊆ A, Good D B ∧ (3 / 4) ^ #B ≤ Φ (A, z)

def Worth (Φ : St → ℝ) (y : ℕ) (c : ℝ) : Prop :=
  ∀ x : St, ∀ B ⊆ insert x.2 x.1, Good y B → x.2.1 ≤ y → Φ x ≤ (3 / 4) ^ #B * c

theorem cross_of_block (a : ℕ → ℝ) (a0 : a 0 = 1) (ha : ∀ n, 0 ≤ a n)
    (h : ∀ (Φ : St → ℝ) (y n : ℕ), 0 < n → (∀ x : St, x.2.1 < y + n → Φ x ≤ avg Φ x) →
      (∀ r, 0 < r → r ≤ n → Worth Φ (y + r) (a (n - r))) →
      ∀ x : St, ∀ B ⊆ insert x.2 x.1, Good y B → x.2.1 = y → Φ x ≤ (3 / 4) ^ #B * a n) (D : ℕ) : Cross D (a D) := by
  classical
  have (A : Finset Site) := exists_max_image {B ∈ A.powerset | Good D B} card ⟨∅, by simp [Good]⟩
  --> this : ∀ (A : Finset Site), ∃ x ∈ {B ∈ A.powerset | Good D B}, ∀ x' ∈ {B ∈ A.powerset | Good D B}, #x' ≤ #x
  simp only [mem_filter, mem_powerset] at this
  --> this : ∀ (A : Finset Site), ∃ x, (x ⊆ A ∧ Good D x) ∧ ∀ (x' : Finset Site), x' ⊆ A ∧ Good D x' → #x' ≤ #x
  choose best b1 b2 using this
  --> best : Finset Site → Finset Site;  b1 : ∀ (A : Finset Site), best A ⊆ A ∧ Good D (best A)
  --> b2 : ∀ (A x' : Finset Site), x' ⊆ A ∧ Good D x' → #x' ≤ #(best A)
  obtain ⟨Φ, h1, h2, h3, h4⟩ := snell (F := fun x =>
    if D ≤ x.2.1 ∧ ∃ a ∈ insert x.2 x.1, a.1 ≤ 0 then (3 / 4) ^ #(best x.1) else 0) fun x => by
      --> x : St
      --> ⊢ (0 ≤ if ↑D ≤ x.2.1 ∧ ∃ a ∈ insert x.2 x.1, a.1 ≤ 0 then (3 / 4) ^ #(best x.1) else 0) ∧ (if ↑D ≤ x.2.1 ∧ ∃ a ∈ insert x.2 x.1, a.1 ≤ 0 then (3 / 4) ^ #(best x.1) else 0) ≤ 1
      split; /-> h✝ : ↑D ≤ x.2.1 ∧ ∃ a ∈ insert x.2 x.1, a.1 ≤ 0  ⊢ 0 ≤ (3 / 4) ^ #(best x.1) ∧ (3 / 4) ^ #(best x.1) ≤ 1 -/ exacts [⟨by positivity, by bound⟩, by simp]
  --> Φ : St → ℝ
  --> h1 : (fun x => if ↑D ≤ x.2.1 ∧ ∃ a ∈ insert x.2 x.1, a.1 ≤ 0 then (3 / 4) ^ #(best x.1) else 0) ≤ Φ
  --> h2 : avg Φ ≤ Φ
  --> h3 : ∀ (x : St), (if ↑D ≤ x.2.1 ∧ ∃ a ∈ insert x.2 x.1, a.1 ≤ 0 then (3 / 4) ^ #(best x.1) else 0) = 0 → Φ x ≤ avg Φ x
  --> h4 : ∀ (I : St → Prop) (c : ℝ), (∀ (x : St), I x → Φ x ≤ c ∨ (if ↑D ≤ x.2.1 ∧ ∃ a ∈ insert x.2 x.1, a.1 ≤ 0 then (3 / 4) ^ #(best x.1) else 0) ≤ c ∧ ∀ (e : Fin 4), I (nxt x e)) → ∀ (x : St), I x → Φ x ≤ c
  have key (n) : ∀ y, y + n = D → Worth Φ y (a n) := by
    induction n using Nat.strong_induction_on with | _ n ih => ?_
    --> ih : ∀ m < n, ∀ (y : ℕ), y + m = D → Worth Φ y (a m)
    rintro y rfl x B hB g hx
    --> y : ℕ;  b1 : ∀ (A : Finset Site), best A ⊆ A ∧ Good (y + n) (best A)
    --> b2 : ∀ (A x' : Finset Site), x' ⊆ A ∧ Good (y + n) x' → #x' ≤ #(best A)
    --> h1 : (fun x => if ↑(y + n) ≤ x.2.1 ∧ ∃ a ∈ insert x.2 x.1, a.1 ≤ 0 then (3 / 4) ^ #(best x.1) else 0) ≤ Φ
    --> h3 : ∀ (x : St), (if ↑(y + n) ≤ x.2.1 ∧ ∃ a ∈ insert x.2 x.1, a.1 ≤ 0 then (3 / 4) ^ #(best x.1) else 0) = 0 → Φ x ≤ avg Φ x
    --> h4 : ∀ (I : St → Prop) (c : ℝ), (∀ (x : St), I x → Φ x ≤ c ∨ (if ↑(y + n) ≤ x.2.1 ∧ ∃ a ∈ insert x.2 x.1, a.1 ≤ 0 then (3 / 4) ^ #(best x.1) else 0) ≤ c ∧ ∀ (e : Fin 4), I (nxt x e)) → ∀ (x : St), I x → Φ x ≤ c
    --> ih : ∀ m < n, ∀ (y_1 : ℕ), y_1 + m = y + n → Worth Φ y_1 (a m);  x : St;  B : Finset Site
    --> hB : B ⊆ insert x.2 x.1;  g : Good y B;  hx : x.2.1 ≤ ↑y  ⊢ Φ x ≤ (3 / 4) ^ #B * a n
    obtain rfl | hn := n.eq_zero_or_pos
    --> b1 : ∀ (A : Finset Site), best A ⊆ A ∧ Good (y + 0) (best A)
    --> b2 : ∀ (A x' : Finset Site), x' ⊆ A ∧ Good (y + 0) x' → #x' ≤ #(best A)
    --> h1 : (fun x => if ↑(y + 0) ≤ x.2.1 ∧ ∃ a ∈ insert x.2 x.1, a.1 ≤ 0 then (3 / 4) ^ #(best x.1) else 0) ≤ Φ
    --> h3 : ∀ (x : St), (if ↑(y + 0) ≤ x.2.1 ∧ ∃ a ∈ insert x.2 x.1, a.1 ≤ 0 then (3 / 4) ^ #(best x.1) else 0) = 0 → Φ x ≤ avg Φ x
    --> h4 : ∀ (I : St → Prop) (c : ℝ), (∀ (x : St), I x → Φ x ≤ c ∨ (if ↑(y + 0) ≤ x.2.1 ∧ ∃ a ∈ insert x.2 x.1, a.1 ≤ 0 then (3 / 4) ^ #(best x.1) else 0) ≤ c ∧ ∀ (e : Fin 4), I (nxt x e)) → ∀ (x : St), I x → Φ x ≤ c
    --> ih : ∀ m < 0, ∀ (y_1 : ℕ), y_1 + m = y + 0 → Worth Φ y_1 (a m)  ⊢ Φ x ≤ (3 / 4) ^ #B * a 0
    · refine h4 (fun x => B ⊆ insert x.2 x.1) _ (fun x hB => .inr ⟨?_, fun _ => hB.trans (subset_insert ..)⟩) x hB
      --> hB✝ : B ⊆ insert x✝.2 x✝.1;  hx : x✝.2.1 ≤ ↑y
      --> ⊢ (if ↑(y + 0) ≤ x.2.1 ∧ ∃ a ∈ insert x.2 x.1, a.1 ≤ 0 then (3 / 4) ^ #(best x.1) else 0) ≤ (3 / 4) ^ #B * a 0
      rw [a0, mul_one]; split
      --> h✝ : ↑(y + 0) ≤ x.2.1 ∧ ∃ a ∈ insert x.2 x.1, a.1 ≤ 0  ⊢ (3 / 4) ^ #(best x.1) ≤ (3 / 4) ^ #B
      · exact pow_le_pow_of_le_one (by norm_num) (by norm_num) (b2 _ _ ⟨fun b hb => by grind [g b hb], g⟩)
      --> h✝ : ¬(↑(y + 0) ≤ x.2.1 ∧ ∃ a ∈ insert x.2 x.1, a.1 ≤ 0)  ⊢ 0 ≤ (3 / 4) ^ #B
      · positivity
    --> hn : n > 0
    · refine h4 (fun x => B ⊆ insert x.2 x.1 ∧ x.2.1 ≤ y) _ (fun x ⟨hB, hx⟩ => hx.eq_or_lt.imp ?_ fun hx => ?_) x ⟨hB, hx⟩
      --> hB✝ : B ⊆ insert x✝¹.2 x✝¹.1;  hx✝ : x✝¹.2.1 ≤ ↑y;  x✝ : B ⊆ insert x.2 x.1 ∧ x.2.1 ≤ ↑y
      --> ⊢ x.2.1 = ↑y → Φ x ≤ (3 / 4) ^ #B * a n
      · exact h Φ y n hn (fun x hx => h3 x (if_neg (by omega))) (fun r _ _ => ih _ (by omega) _ (by omega)) x B hB g
      --> hB✝ : B ⊆ insert x✝¹.2 x✝¹.1;  hx✝¹ : x✝¹.2.1 ≤ ↑y;  x✝ : B ⊆ insert x.2 x.1 ∧ x.2.1 ≤ ↑y
      --> hx : x.2.1 < ↑y
      --> ⊢ (if ↑(y + n) ≤ x.2.1 ∧ ∃ a ∈ insert x.2 x.1, a.1 ≤ 0 then (3 / 4) ^ #(best x.1) else 0) ≤ (3 / 4) ^ #B * a n ∧ ∀ (e : Fin 4), B ⊆ insert (nxt x e).2 (nxt x e).1 ∧ (nxt x e).2.1 ≤ ↑y
      · rw [if_neg (by omega)]
        --> ⊢ 0 ≤ (3 / 4) ^ #B * a n ∧ ∀ (e : Fin 4), B ⊆ insert (nxt x e).2 (nxt x e).1 ∧ (nxt x e).2.1 ≤ ↑y
        exact ⟨by bound, fun e => ⟨hB.trans (subset_insert ..), by simp only [nxt, Prod.fst_add]; /-> e : Fin 4  ⊢ x.2.1 + (step e).1 ≤ ↑y -/ grind [step_le e]⟩⟩
  refine ⟨Φ, fun x => le_trans (by positivity) (h1 x), h2, fun z => h4 (fun x => ∀ a ∈ x.1, 0 < a.1) _ (fun x hx => ?_) _ (by simp),
    fun A z hz a ha h0 => ⟨_, (b1 A).1, (b1 A).2, (if_pos ⟨hz, a, ha, h0⟩).ge.trans (h1 (A, z))⟩⟩
  --> z : Site;  x : St;  hx : ∀ a ∈ x.1, 0 < a.1
  --> ⊢ Φ x ≤ a D ∨ (if ↑D ≤ x.2.1 ∧ ∃ a ∈ insert x.2 x.1, a.1 ≤ 0 then (3 / 4) ^ #(best x.1) else 0) ≤ a D ∧ ∀ (e : Fin 4), ∀ a ∈ (nxt x e).1, 0 < a.1
  refine (le_or_gt x.2.1 0).imp (fun k => by simpa using key D 0 (by simp) x ∅ (by simp) (by simp [Good]) k) fun k => ?_
  --> k : 0 < x.2.1
  --> ⊢ (if ↑D ≤ x.2.1 ∧ ∃ a ∈ insert x.2 x.1, a.1 ≤ 0 then (3 / 4) ^ #(best x.1) else 0) ≤ a D ∧ ∀ (e : Fin 4), ∀ a ∈ (nxt x e).1, 0 < a.1
  have : ∀ a ∈ insert x.2 x.1, 0 < a.1 := (forall_mem_insert ..).2 ⟨k, hx⟩
  exact ⟨(if_neg fun ⟨_, a, p, q⟩ => (this a p).not_ge q).trans_le (ha D), fun _ => this⟩

end
end Ap.Wk
end

section -- Wk.Near
/-! Slabs that agree near one side have nearly the same solutions there. -/
namespace Ap.Wk
open Trap Finset Problem Function
noncomputable section

variable {L J j j' : ℕ} {h : Cfg L J → ℝ}

/-- Row `y` is in the slab, and `h` doesn't look at it. -/
def Blind (h : Cfg L J → ℝ) (y : ℤ) : Prop :=
  (0 ≤ y ∧ y < J) ∧ ∀ a b : Cfg L J, (∀ z : Pt L, z.1 ≠ y → opn a z = opn b z) → h a = h b

theorem Blind.abs {y} (k : Blind h y) : Blind (|h ·|) y := ⟨k.1, fun a b e => congrArg _ (k.2 a b e)⟩

theorem Ex_open (e : Site → Pt L) (B : Finset Site) (hi : Set.InjOn e B) (hb : ∀ a ∈ B, Blind h (e a).1) :
    Ex (fun ω => if ∀ a ∈ B, opn ω (e a) then h ω else 0) = (3 / 4) ^ #B * Ex h := by
  induction B using Finset.induction with
  --> hi : Set.InjOn e ↑∅;  hb : ∀ a ∈ ∅, Blind h (e a).1
  --> ⊢ (Ex fun ω => if ∀ a ∈ ∅, opn ω (e a) = true then h ω else 0) = (3 / 4) ^ #∅ * Ex h
  | empty => simp
  | insert a B ha ih =>
    --> a : Site;  ha : a ∉ B
    --> ih : Set.InjOn e ↑B → (∀ a ∈ B, Blind h (e a).1) → (Ex fun ω => if ∀ a ∈ B, opn ω (e a) = true then h ω else 0) = (3 / 4) ^ #B * Ex h
    --> hi : Set.InjOn e ↑(insert a B);  hb : ∀ a_1 ∈ insert a B, Blind h (e a_1).1
    --> ⊢ (Ex fun ω => if ∀ a_1 ∈ insert a B, opn ω (e a_1) = true then h ω else 0) = (3 / 4) ^ #(insert a B) * Ex h
    rw [coe_insert, Set.injOn_insert ha] at hi
    --> hi : Set.InjOn e ↑B ∧ e a ∉ e '' ↑B
    obtain ⟨⟨r, k⟩, hb⟩ := (forall_mem_insert ..).1 hb
    --> hb : ∀ x ∈ B, Blind h (e x).1;  r : 0 ≤ (e a).1 ∧ (e a).1 < ↑J
    --> k : ∀ (a_1 b : Cfg L J), (∀ (z : Pt L), z.1 ≠ (e a).1 → opn a_1 z = opn b z) → h a_1 = h b
    obtain ⟨i, ei⟩ : ∃ i : Fin J × Fin L, e a = ((i.1 : ℤ), i.2) := ⟨(⟨(e a).1.toNat, by omega⟩, (e a).2), by simp [r]⟩
    have : Ex (fun ω : Cfg L J => if ω i then 1 else 0) = 3 / 4 := by
      rw [Ex_comp (e := fun _ : Unit => i) (injective_of_subsingleton _) fun ω => if ω () then 1 else 0, Ex,
        ← (Equiv.funUnique ..).symm.sum_comp]
      --> ⊢ (∑ i, wt ((Equiv.funUnique Unit Bool).symm i) * if (Equiv.funUnique Unit Bool).symm i () = true then 1 else 0) = 3 / 4
      simp [wt, prob]
    rw [card_insert_of_notMem ha, pow_succ', mul_assoc, ← ih hi.1 hb, ← this, ← Ex_indep (· = i) (by simp +contextual)]
    --> ⊢ … = Ex fun ω => (if ω i = true then 1 else 0) * if ∀ a ∈ B, opn ω (e a) = true then h ω else 0
    · simp only [forall_mem_insert, ei, opn_fin, ite_and, boole_mul]
    --> ⊢ ∀ (a b : Fin J × Fin L → Bool), (∀ (i_1 : Fin J × Fin L), ¬i_1 = i → a i_1 = b i_1) → (if ∀ a_2 ∈ B, opn a (e a_2) = true then h a else 0) = if ∀ a ∈ B, opn b (e a) = true then h b else 0
    · intro ω ω' q
      --> ω ω' : Fin J × Fin L → Bool;  q : ∀ (i_1 : Fin J × Fin L), ¬i_1 = i → ω i_1 = ω' i_1
      --> ⊢ (if ∀ a ∈ B, opn ω (e a) = true then h ω else 0) = if ∀ a ∈ B, opn ω' (e a) = true then h ω' else 0
      have (z) (hz : z ≠ e a) : opn ω z = opn ω' z := dite_congr rfl (fun p => q _ (by rintro rfl; simp [ei, p] at hz)) fun _ => rfl
      exact if_congr (forall₂_congr fun b hb => by rw [this _ fun p => hi.2 ⟨b, hb, p⟩]) (k _ _ fun z hz => this z (by grind)) rfl

def pick (j : ℕ) (ρ : ℤ → ℤ) (ω : Cfg L J) : Cfg L j := fun z => opn ω (ρ z.1, z.2)
def side (t : Bool) (j : ℕ) (y : ℤ) : ℤ := if t then j - 1 - y else y

theorem opn_pick (ρ) (ω : Cfg L J) (z) : opn (pick j ρ ω) z ↔ (0 ≤ z.1 ∧ z.1 < j) ∧ opn ω (ρ z.1, z.2) := by
  rw [opn]; /-> ⊢ (if h : 0 ≤ z.1 ∧ z.1 < ↑j then pick j ρ ω (⟨z.1.toNat, ⋯⟩, z.2) else false) = true ↔ … -/ split <;> simp [*, pick]
@[simp] theorem pick_id (ω : Cfg L J) : pick J id ω = ω := funext fun _ => opn_fin ..

variable [NeZero L]

section
open Fin.CommRing
def pr (o : Pt L) (z : Site) : Pt L := (o.1 + z.1, o.2 + z.2)
@[simp] theorem pr_fst (o : Pt L) (z) : (pr o z).1 = o.1 + z.1 := rfl
@[simp] theorem pr_zero (o : Pt L) : pr o 0 = o := by simp [pr]
theorem sum_pr (o : Pt L) (f z) : ∑ e, f (pr o (z + step e)) = nb f (pr o z) := by
  simp [Fin.sum_univ_four, nb, pr, step, add_assoc, sub_eq_add_neg]
theorem pr_inj {o : Pt L} {a b : Site} (h : (pr o a).2 = (pr o b).2) (h1 : a.2 < b.2 + L) (h2 : b.2 < a.2 + L) : a.2 = b.2 := by
  have := Int.eq_zero_of_abs_lt_dvd ((CharP.intCast_eq_intCast (Fin L) L).1 (add_left_cancel h)).dvd (by rw [abs_lt]; /-> ⊢ -↑L < b.2 - a.2 ∧ b.2 - a.2 < ↑L -/ omega)
  --> this : b.2 - a.2 = 0
  omega
end

theorem avg_Ex (G : St → Cfg L J → ℝ) (x) : avg (fun x => Ex (G x)) x = Ex fun ω => avg (G · ω) x := by
  simp only [Ex, avg_sum, avg_mul]
theorem avg_ite (o : Pt L) (p : Site → Prop) [DecidablePred p] (f : Pt L → ℝ) (c : ℝ) (x : St) :
    avg (fun x => f (pr o x.2) * if ∀ a ∈ x.1, p a then c else 0) x =
      nb f (pr o x.2) / 4 * if ∀ a ∈ insert x.2 x.1, p a then c else 0 := by
  rw [← sum_pr, div_mul_eq_mul_div, sum_mul]; /-> ⊢ … = (∑ i, f (pr o (x.2 + step i)) * …) / 4 -/ rfl

variable {D : ℕ} {c M : ℝ}

theorem Cross.quenched (hc : Cross D c) (hL : 50 ≤ L) (o : Pt L) (d : ℕ) (ho : o.1 ≤ d) {ρ : ℤ → ℤ} (hρ : Injective ρ)
    (h0 : ∀ ω, 0 ≤ h ω) (hb : ∀ y : ℤ, d ≤ y → y < d + D → Blind h (ρ y)) (g : Cfg L J → Pt L → ℝ)
    (g0 : ∀ ω z, 0 ≤ g ω z) (g1 : ∀ ω z, g ω z ≤ M)
    (hg : ∀ ω z, 0 < g ω z → z.1 < d + D → -2 < z.1 ∧ 4 * g ω z ≤ nb (g ω) z ∧ (d ≤ z.1 → opn ω (ρ z.1, z.2))) :
    Ex (fun ω => g ω o * h ω) ≤ M * Ex h * c := by
  obtain ⟨Φ, p0, p1, p2, p3⟩ := hc
  --> Φ : St → ℝ;  p0 : ∀ (x : St), 0 ≤ Φ x;  p1 : ∀ (x : St), avg Φ x ≤ Φ x
  --> p2 : ∀ (z : Site), Φ (∅, z) ≤ c
  --> p3 : ∀ (A : Finset Site) (z : Site), ↑D ≤ z.1 → ∀ a ∈ insert z A, a.1 ≤ 0 → ∃ B ⊆ A, Good D B ∧ (3 / 4) ^ #B ≤ Φ (A, z)
  have M0 := (g0 default o).trans (g1 ..)
  --> M0 : 0 ≤ M
  have E0 : 0 ≤ M * Ex h := mul_nonneg M0 (le_Ex h0)
  let o' : Pt L := (d, o.2)
  let G (x : St) := Ex fun ω => g ω (pr o' x.2) * if ∀ a ∈ x.1, 0 < g ω (pr o' a) then h ω else 0
  have key (x : St) (B) (hB : B ⊆ x.1) (k : Good D B) : G x ≤ M * Ex h * (3 / 4) ^ #B := by
    rw [mul_right_comm, mul_assoc, ← Ex_open (fun a => (ρ (d + a.1), (pr o' a).2)) B (fun a ha b hb e => ?_)
      fun a ha => hb _ (by linarith [(k a ha).1]) (by linarith [(k a ha).2.1]), ← Ex_const_mul]
    --> ⊢ G x ≤ Ex fun ω => M * if ∀ a ∈ B, opn ω (ρ (↑d + a.1), (pr o' a).2) = true then h ω else 0
    · refine Ex_mono fun ω => mul_le_mul (g1 ..) ?_ (by have := h0 ω; positivity) M0
      --> ω : Fin J × Fin L → Bool  ⊢ (if ∀ a ∈ x.1, 0 < g ω (pr o' a) then h ω else 0) ≤ …
      split
      --> h✝ : ∀ a ∈ x.1, 0 < g ω (pr o' a)
      --> ⊢ h ω ≤ if ∀ a ∈ B, opn ω (ρ (↑d + a.1), (pr o' a).2) = true then h ω else 0
      · rename_i p
        --> p : ∀ a ∈ x.1, 0 < g ω (pr o' a)
        exact (if_pos fun a ha => (hg _ _ (p a (hB ha)) (by simp [o', k a ha])).2.2 (by have := (k a ha).1; simp [o']; omega)).ge
      --> h✝ : ¬∀ a ∈ x.1, 0 < g ω (pr o' a)
      --> ⊢ 0 ≤ if ∀ a ∈ B, opn ω (ρ (↑d + a.1), (pr o' a).2) = true then h ω else 0
      · have := h0 ω; /-> this : 0 ≤ h ω -/ positivity
    --> a : Site;  ha : a ∈ ↑B;  b : Site;  hb : b ∈ ↑B
    --> e : (fun a => (ρ (↑d + a.1), (pr o' a).2)) a = (fun a => (ρ (↑d + a.1), (pr o' a).2)) b  ⊢ a = b
    · have e1 : a.1 = b.1 := add_left_cancel (hρ congr($e.1))
      have := (k a ha).2.2 b hb e1
      --> this : a.2 < b.2 + 50
      have := (k b hb).2.2 a ha e1.symm
      --> this : b.2 < a.2 + 50
      exact Prod.ext e1 (pr_inj congr($e.2) (by omega) (by omega))
  have := maxp (G := fun x => G x - M * Ex h * Φ x) (x := (∅, o.1 - d, 0)) (fun x => ∃ a ∈ insert x.2 x.1, a.1 ≤ 0) (d + D + 2)
    (fun x _ => (sub_le_self _ (mul_nonneg E0 (p0 x))).trans (key x ∅ (by simp) (by simp [Good]))) ?_ (by simpa)
  --> this : G (∅, o.1 - ↑d, 0) - M * Ex h * Φ (∅, o.1 - ↑d, 0) ≤ 0
  · grw [p2] at this
    --> this : G (∅, o.1 - ↑d, 0) - M * Ex h * c ≤ 0
    simpa [G, pr, o'] using this
  --> ⊢ ∀ (x : St), (∃ a ∈ insert x.2 x.1, a.1 ≤ 0) → 0 < G x - M * Ex h * Φ x → |x.2.1| < ↑d + ↑D + 2 ∧ G x - M * Ex h * Φ x ≤ avg (fun x => G x - M * Ex h * Φ x) x ∧ ∀ (e : Fin 4), ∃ a ∈ insert (nxt x e).2 (nxt x e).1, a.1 ≤ 0
  rintro x ⟨a, ha, a0⟩ hx
  --> x : St;  a : Site;  ha : a ∈ insert x.2 x.1;  a0 : a.1 ≤ 0;  hx : 0 < G x - M * Ex h * Φ x
  have h1 : x.2.1 < D := not_le.1 fun k => by
    --> k : ↑D ≤ x.2.1  ⊢ False
    obtain ⟨B, hB, gB, k⟩ := p3 x.1 x.2 k a ha a0
    --> B : Finset Site;  hB : B ⊆ x.1;  gB : Good D B;  k : (3 / 4) ^ #B ≤ Φ (x.1, x.2)
    grw [key x B hB gB, k] at hx; /-> hx : 0 < M * Ex h * Φ (x.1, x.2) - M * Ex h * Φ x -/ simp at hx
  have h2 (ω p) := hg ω (pr o' x.2) p (by simpa [o'])
  --> h2 : ∀ (ω : Cfg L J), 0 < g ω (pr o' x.2) → -2 < (pr o' x.2).1 ∧ 4 * g ω (pr o' x.2) ≤ nb (g ω) (pr o' x.2) ∧ (↑d ≤ (pr o' x.2).1 → opn ω (ρ (pr o' x.2).1, (pr o' x.2).2) = true)
  refine ⟨abs_lt.2 ⟨not_le.1 fun k => hx.not_ge ?_, by omega⟩, ?_, fun e => ⟨a, mem_insert_of_mem ha, a0⟩⟩
  --> k : x.2.1 ≤ -(↑d + ↑D + 2)  ⊢ G x - M * Ex h * Φ x ≤ 0
  · refine (sub_le_self _ (mul_nonneg E0 (p0 x))).trans (Ex_le fun ω => ?_)
    --> ω : Fin J × Fin L → Bool  ⊢ (g ω (pr o' x.2) * if ∀ a ∈ x.1, 0 < g ω (pr o' a) then h ω else 0) ≤ 0
    rw [← (g0 ω _).eq_of_not_lt fun p => by have := (h2 ω p).1; simp [o'] at this; omega, zero_mul]
  --> ⊢ G x - M * Ex h * Φ x ≤ avg (fun x => G x - M * Ex h * Φ x) x
  · grw [avg_sub, avg_mul, p1, sub_le_sub_iff_right, avg_Ex]
    --> ⊢ G x ≤ Ex fun ω => avg (fun x => g ω (pr o' x.2) * if ∀ a ∈ x.1, 0 < g ω (pr o' a) then h ω else 0) x
    refine Ex_mono fun ω => ?_
    --> ω : Fin J × Fin L → Bool
    --> ⊢ (g ω (pr o' x.2) * …) ≤ avg (fun x => g ω (pr o' x.2) * if ∀ a ∈ x.1, 0 < g ω (pr o' a) then h ω else 0) x
    rw [avg_ite o' (fun a => 0 < g ω (pr o' a))]
    --> ⊢ … ≤ nb (g ω) (pr o' x.2) / 4 * if ∀ a ∈ insert x.2 x.1, 0 < g ω (pr o' a) then h ω else 0
    simp only [forall_mem_insert]
    --> ⊢ … ≤ nb (g ω) (pr o' x.2) / 4 * if 0 < g ω (pr o' x.2) ∧ ∀ a ∈ x.1, 0 < g ω (pr o' a) then h ω else 0
    obtain p | p := (g0 ω (pr o' x.2)).eq_or_lt
    --> p : 0 = g ω (pr o' x.2)
    · simp [← p]
    --> p : 0 < g ω (pr o' x.2)
    · have := h0 ω
      --> this : 0 ≤ h ω
      simp only [p, true_and]; gcongr; /-> ⊢ g ω (pr o' x.2) ≤ nb (g ω) (pr o' x.2) / 4 -/ linarith [(h2 ω p).2.1]

def field (ω : Cfg L j) (a : Port L → ℝ) (α : ℝ) (t : Bool) (z : Pt L) : ℝ :=
  sol ω (inj j a) (side t j z.1, z.2) + α * sol ω (feed j) (side t j z.1, z.2)

def Half (n : ℤ) (p : Pt L → Bool) (s f : Pt L → ℝ) : Prop := ∀ z : Pt L, z.1 < n →
  if 0 ≤ z.1 ∧ p z then 4 * f z = nb f z + (if z.1 = 0 then r0 * f z else 0) + s z else f z = 0

theorem field_half (ω : Cfg L J) (a α t) {n : ℤ} {ρ σ : ℤ → ℤ} (hn : n < j) (e : ∀ y, 0 ≤ y → y < n → ρ (side t j y) = σ y) :
    Half n (fun z => opn ω (σ z.1, z.2)) (fun z => α + if z.1 = 0 then a (t, z.2) + α * (ξ0 / 4 * (1 - r0)) else 0)
      (field (pick j ρ ω) a α t) := fun z hz => by
  --> ⊢ if 0 ≤ z.1 ∧ (fun z => opn ω (σ z.1, z.2)) z = true then 4 * field (pick j ρ ω) a α t z = (nb (field (pick j ρ ω) a α t) z + if z.1 = 0 then r0 * field (pick j ρ ω) a α t z else 0) + (fun z => α + if z.1 = 0 then a (t, z.2) + α * (ξ0 / 4 * (1 - r0)) else 0) z else field (pick j ρ ω) a α t z = 0
  have := (solves_sol (pick j ρ ω) (inj j a)).add ((solves_sol _ (feed j)).mul α) (side t j z.1, z.2)
  --> this : if opn (pick j ρ ω) (side t j z.1, z.2) = true then lap j (fun z => sol (pick j ρ ω) (inj j a) z + α * sol (pick j ρ ω) (feed j) z) (side t j z.1, z.2) = (fun z => inj j a z + α * feed j z) (side t j z.1, z.2) else (fun z => sol (pick j ρ ω) (inj j a) z + α * sol (pick j ρ ω) (feed j) z) (side t j z.1, z.2) = 0
  have e1 : 0 ≤ side t j z.1 ∧ side t j z.1 < j ↔ 0 ≤ z.1 := by unfold side; /-> ⊢ (0 ≤ if t = true then ↑j - 1 - z.1 else z.1) ∧ (if t = true then ↑j - 1 - z.1 else z.1) < ↑j ↔ 0 ≤ z.1 -/ omega
  have e2 (a : Port L → ℝ) : inj j a (side t j z.1, z.2) = if z.1 = 0 then a (t, z.2) else 0 := by
    clear this e e1; cases t <;> grind [Ap.inj, side]
  have e3 : opn (pick j ρ ω) (side t j z.1, z.2) ↔ 0 ≤ z.1 ∧ opn ω (σ z.1, z.2) := by
    simp only [opn_pick, e1]; /-> ⊢ 0 ≤ z.1 ∧ opn ω (ρ (side t j z.1), z.2) = true ↔ 0 ≤ z.1 ∧ opn ω (σ z.1, z.2) = true -/ exact and_congr_right fun k => by rw [e _ k hz]
  simp only [e3, lap, feed, e2, field, nb, Pi.one_apply] at this ⊢
  clear e e1 e2 e3
  cases t <;> simp only [side, if_true, Bool.false_eq_true, if_false, ← sub_add, ← sub_sub] at this ⊢ <;>
    split_ifs at this ⊢ <;> linarith

theorem Half.sub {n p s} {d : ℕ} {f f' : Pt L → ℝ} (h : Half n p s f) (h' : Half n p s f') {g : Pt L → ℝ}
    (e : g = fun z => if z.1 = -1 then r0 * |f (0, z.2) - f' (0, z.2)| else |f z - f' z|) (z) (h0 : 0 < g z) (hz : z.1 < n) :
    -2 < z.1 ∧ 4 * g z ≤ nb g z ∧ (d ≤ z.1 → p z) := by
  obtain ⟨y, x⟩ := z
  --> y : ℤ;  x : Fin L;  h0 : 0 < g (y, x);  hz : (y, x).1 < n
  --> ⊢ -2 < (y, x).1 ∧ 4 * g (y, x) ≤ nb g (y, x) ∧ (↑d ≤ (y, x).1 → p (y, x) = true)
  have g0 (z) : 0 ≤ g z := by simp only [e, r0]; /-> ⊢ 0 ≤ if z.1 = -1 then 0.22 * |f (0, z.2) - f' (0, z.2)| else |f z - f' z| -/ positivity
  by_cases hy : y = -1
  --> hy : y = -1
  · refine ⟨by omega, ?_, by omega⟩
    --> ⊢ 4 * g (y, x) ≤ nb g (y, x)
    grw [nb, ← g0 (y - 1, x), ← g0 (y, x + 1), ← g0 (y, x - 1)]
    --> ⊢ 4 * g (y, x) ≤ g ((y, x).1 + 1, (y, x).2) + 0 + 0 + 0
    simp [e, hy, r0]; /-> ⊢ 4 * (0.22 * |f (0, x) - f' (0, x)|) ≤ |f (0, x) - f' (0, x)| -/ linarith [abs_nonneg (f (0, x) - f' (0, x))]
  --> hy : ¬y = -1
  have a := h _ hz; have a' := h' _ hz
  --> a : if 0 ≤ (y, x).1 ∧ p (y, x) = true then 4 * f (y, x) = (nb f (y, x) + if (y, x).1 = 0 then r0 * f (y, x) else 0) + s (y, x) else f (y, x) = 0
  --> a' : if 0 ≤ (y, x).1 ∧ p (y, x) = true then 4 * f' (y, x) = (nb f' (y, x) + if (y, x).1 = 0 then r0 * f' (y, x) else 0) + s (y, x) else f' (y, x) = 0
  by_cases k : 0 ≤ y ∧ p (y, x)
  swap; /-> k : ¬(0 ≤ y ∧ p (y, x) = true) -/ · rw [if_neg k] at a a'; /-> a : f (y, x) = 0;  a' : f' (y, x) = 0 -/ simp [e, hy, a, a'] at h0
  --> k : 0 ≤ y ∧ p (y, x) = true
  rw [if_pos k] at a a'
  --> a : 4 * f (y, x) = (nb f (y, x) + if (y, x).1 = 0 then r0 * f (y, x) else 0) + s (y, x)
  --> a' : 4 * f' (y, x) = (nb f' (y, x) + if (y, x).1 = 0 then r0 * f' (y, x) else 0) + s (y, x)
  refine ⟨by omega, ?_, fun _ => k.2⟩
  --> ⊢ 4 * g (y, x) ≤ nb g (y, x)
  have b := h (-1, x) (by omega); have b' := h' (-1, x) (by omega)
  --> b : if 0 ≤ (-1, x).1 ∧ p (-1, x) = true then 4 * f (-1, x) = (nb f (-1, x) + if (-1, x).1 = 0 then r0 * f (-1, x) else 0) + s (-1, x) else f (-1, x) = 0
  --> b' : if 0 ≤ (-1, x).1 ∧ p (-1, x) = true then 4 * f' (-1, x) = (nb f' (-1, x) + if (-1, x).1 = 0 then r0 * f' (-1, x) else 0) + s (-1, x) else f' (-1, x) = 0
  have (z : Pt L) := abs_le.1 (le_refl |f z - f' z|)
  --> this : ∀ (z : Pt L), -|f z - f' z| ≤ f z - f' z ∧ f z - f' z ≤ |f z - f' z|
  have h1 := this (y + 1, x); have h2 := this (y - 1, x); have h3 := this (y, x + 1); have h4 := this (y, x - 1)
  --> h1 : -|f (y + 1, x) - f' (y + 1, x)| ≤ f (y + 1, x) - f' (y + 1, x) ∧ f (y + 1, x) - f' (y + 1, x) ≤ |f (y + 1, x) - f' (y + 1, x)|
  --> h2 : -|f (y - 1, x) - f' (y - 1, x)| ≤ f (y - 1, x) - f' (y - 1, x) ∧ f (y - 1, x) - f' (y - 1, x) ≤ |f (y - 1, x) - f' (y - 1, x)|
  --> h3 : -|f (y, x + 1) - f' (y, x + 1)| ≤ f (y, x + 1) - f' (y, x + 1) ∧ f (y, x + 1) - f' (y, x + 1) ≤ |f (y, x + 1) - f' (y, x + 1)|
  --> h4 : -|f (y, x - 1) - f' (y, x - 1)| ≤ f (y, x - 1) - f' (y, x - 1) ∧ f (y, x - 1) - f' (y, x - 1) ≤ |f (y, x - 1) - f' (y, x - 1)|
  simp only [nb, e, hy, r0, show y + 1 ≠ -1 by omega, if_false, sub_eq_neg_self] at a a' ⊢
  --> a : 4 * f (y, x) = (f (y + 1, x) + f (y - 1, x) + f (y, x + 1) + f (y, x - 1) + if y = 0 then 0.22 * f (y, x) else 0) + s (y, x)
  --> a' : 4 * f' (y, x) = (f' (y + 1, x) + f' (y - 1, x) + f' (y, x + 1) + f' (y, x - 1) + if y = 0 then 0.22 * f' (y, x) else 0) + s (y, x)
  --> ⊢ 4 * |f (y, x) - f' (y, x)| ≤ (|f (y + 1, x) - f' (y + 1, x)| + if y = 0 then 0.22 * |f (0, x) - f' (0, x)| else |f (y - 1, x) - f' (y - 1, x)|) + |f (y, x + 1) - f' (y, x + 1)| + |f (y, x - 1) - f' (y, x - 1)|
  simp at b b'
  --> b : f (-1, x) = 0;  b' : f' (-1, x) = 0
  obtain h5 | h5 := abs_choice (f (y, x) - f' (y, x)) <;> split_ifs at a a' ⊢ with q <;>
    (try subst q; simp only [zero_sub] at a a') <;> norm_num1 at a a' h1 ⊢ <;> linarith [h1.1, h2.1, h3.1, h4.1, h1.2, h2.2, h3.2, h4.2]

theorem Cross.near (hc : Cross D c) (hL : 50 ≤ L) (t : Bool) (o : Pt L) (d : ℕ) {ρ ρ' : ℤ → ℤ} (hρ : Injective ρ)
    (ho : 0 ≤ o.1 ∧ o.1 ≤ d ∧ d + D < j ∧ d + D < j') (e : ∀ y : ℤ, 0 ≤ y → y < d + D → ρ' (side t j' y) = ρ (side t j y))
    (h0 : ∀ ω, 0 ≤ h ω) (hb : ∀ y : ℤ, d ≤ y → y < d + D → Blind h (ρ (side t j y))) (a : Cfg L J → Port L → ℝ) (α : Cfg L J → ℝ)
    (hM : ∀ ω z, |field (pick j ρ ω) (a ω) (α ω) t z - field (pick j' ρ' ω) (a ω) (α ω) t z| ≤ M) :
    Ex (fun ω => |field (pick j ρ ω) (a ω) (α ω) t o - field (pick j' ρ' ω) (a ω) (α ω) t o| * h ω) ≤ M * Ex h * c := by
  have := hc.quenched (M := M) hL o d ho.2.1 (hρ.comp fun _ _ => by cases t <;> simp [side]) h0 hb _ ?_ ?_ fun ω =>
    (field_half (j := j) ω (a ω) (α ω) t (by omega) fun _ _ _ => rfl).sub (field_half ω _ _ t (by omega) e) (d := d) rfl
  --> this : (Ex fun ω => (if o.1 = -1 then r0 * |field (pick j ρ ω) (a ω) (α ω) t (0, o.2) - field (pick j' ρ' ω) (a ω) (α ω) t (0, o.2)| else |field (pick j ρ ω) (a ω) (α ω) t o - field (pick j' ρ' ω) (a ω) (α ω) t o|) * h ω) ≤ M * Ex h * c
  · simpa only [if_neg (show o.1 ≠ -1 by omega)] using this
  --> ⊢ ∀ (ω : Cfg L J) (z : Pt L), 0 ≤ if z.1 = -1 then r0 * |field (pick j ρ ω) (a ω) (α ω) t (0, z.2) - field (pick j' ρ' ω) (a ω) (α ω) t (0, z.2)| else |field (pick j ρ ω) (a ω) (α ω) t z - field (pick j' ρ' ω) (a ω) (α ω) t z|
  · unfold r0; intros; /-> ω✝ : Cfg L J  ⊢ 0 ≤ if z✝.1 = -1 then 0.22 * |field (pick j ρ ω✝) (a ω✝) (α ω✝) t (0, z✝.2) - field (pick j' ρ' ω✝) (a ω✝) (α ω✝) t (0, z✝.2)| else |field (pick j ρ ω✝) (a ω✝) (α ω✝) t z✝ - field (pick j' ρ' ω✝) (a ω✝) (α ω✝) t z✝| -/ positivity
  --> ⊢ ∀ (ω : Cfg L J) (z : Pt L), (if z.1 = -1 then r0 * |field (pick j ρ ω) (a ω) (α ω) t (0, z.2) - field (pick j' ρ' ω) (a ω) (α ω) t (0, z.2)| else |field (pick j ρ ω) (a ω) (α ω) t z - field (pick j' ρ' ω) (a ω) (α ω) t z|) ≤ M
  · intros; split
    --> ω✝ : Cfg L J;  h✝ : z✝.1 = -1
    --> ⊢ r0 * |field (pick j ρ ω✝) (a ω✝) (α ω✝) t (0, z✝.2) - field (pick j' ρ' ω✝) (a ω✝) (α ω✝) t (0, z✝.2)| ≤ M
    exacts [(mul_le_of_le_one_left (abs_nonneg _) (by norm_num [r0])).trans (hM ..), hM ..]

end
end Ap.Wk
end

section -- Wk.Wrap
/-! The middle of a thick slab is nearly the plane. -/
namespace Ap.Wk
open Trap Finset Problem Function MC
noncomputable section

def alive (x : St) : ℝ := (3 / 4) ^ #(insert x.2 x.1)
def life (x : St) : ℝ := ∑' n, avg^[n] alive x
def Conn (x : St) : Prop := range (len x.2 + 1) ⊆ (insert x.2 x.1).image len

theorem value_eq_life : value = life (∅, 0) := by
  suffices ∀ n (F : Finset Site → Site → ℝ), (∑ w : Fin n → Fin 4, F (visited w) (pos w)) / 4 ^ n =
    avg^[n] (fun x => F (insert x.2 x.1) x.2) (∅, 0) from tsum_congr fun n => this n fun A _ => (3 / 4) ^ #A
  --> ⊢ ∀ (n : ℕ) (F : Finset Site → Site → ℝ), (∑ w, F (visited w) (pos w)) / 4 ^ n = avg^[n] (fun x => F (insert x.2 x.1) x.2) (∅, 0)
  intro n
  --> n : ℕ  ⊢ ∀ (F : Finset Site → Site → ℝ), …
  induction n with intro F
  --> F : Finset Site → Site → ℝ
  --> ⊢ (∑ w, F (visited w) (pos w)) / 4 ^ 0 = avg^[0] (fun x => F (insert x.2 x.1) x.2) (∅, 0)
  | zero => simp [pos]
  | succ n ih =>
    --> ih : ∀ (F : Finset Site → Site → ℝ), (∑ w, F (visited w) (pos w)) / 4 ^ n = avg^[n] (fun x => F (insert x.2 x.1) x.2) (∅, 0)
    --> F : Finset Site → Site → ℝ
    --> ⊢ (∑ w, F (visited w) (pos w)) / 4 ^ (n + 1) = avg^[n + 1] (fun x => F (insert x.2 x.1) x.2) (∅, 0)
    refine .trans ?_ (ih fun A z => (∑ e, F (insert (z + step e) A) (z + step e)) / 4)
    --> ⊢ … = (∑ w, (∑ e, F (insert (pos w + step e) (visited w)) (pos w + step e)) / 4) / 4 ^ n
    simp only [sum_snoc, visited_snoc, pos_snoc, ← sum_div, div_div, pow_succ']

variable {x : St}

theorem Conn.nxt (h : Conn x) (e) : Conn (nxt x e) := by
  unfold Conn Wk.nxt at *
  --> h : range (len x.2 + 1) ⊆ image len (insert x.2 x.1)
  --> ⊢ range (len (insert x.2 x.1, x.2 + step e).2 + 1) ⊆ image len (insert (insert x.2 x.1, x.2 + step e).2 (insert x.2 x.1, x.2 + step e).1)
  grw [image_insert, ← h]
  --> ⊢ … ⊆ insert (len (insert x.2 x.1, x.2 + step e).2) (range (len x.2 + 1))
  have := len_step e x.2
  --> this : len (x.2 + step e) ≤ len x.2 + 1
  intro k; simp; /-> k : ℕ  ⊢ k ≤ len (x.2 + step e) → k = len (x.2 + step e) ∨ k ≤ len x.2 -/ omega
theorem Conn.lt (h : Conn x) : len x.2 < #(insert x.2 x.1) := by simpa using (card_le_card h).trans card_image_le
theorem Conn.zero (h : Conn x) : 0 ∈ insert x.2 x.1 := by
  obtain ⟨a, ha, e⟩ := mem_image.1 (h (mem_range.2 (Nat.succ_pos _)))
  --> a : Site;  ha : a ∈ insert x.2 x.1;  e : len a = 0
  rwa [show a = 0 by simpa [len, Prod.ext_iff] using e] at ha

theorem alive_nonneg (n x) : 0 ≤ avg^[n] alive x := by
  induction n generalizing x with
  --> ⊢ 0 ≤ avg^[0] alive x
  | zero => exact pow_nonneg (by norm_num) _
  --> ih : ∀ (x : St), 0 ≤ avg^[n] alive x  ⊢ 0 ≤ avg^[n + 1] alive x
  | succ n ih => rw [iterate_succ_apply']; /-> ⊢ 0 ≤ avg (avg^[n] alive) x -/ exact avg_const.ge.trans (avg_mono fun _ => ih _)

theorem Conn.sum_le (h : Conn x) (t) : ∑ n ∈ range t, avg^[n] alive x ≤ lyap #(insert x.2 x.1) x.2 := by
  induction t generalizing x with
  --> ⊢ ∑ n ∈ range 0, avg^[n] alive x ≤ lyap (#(insert x.2 x.1)) x.2
  | zero => grw [lyap, tail, sq_le_of_len h.lt.le, sum_range_zero]; ring_nf; /-> ⊢ 0 ≤ ↑(#(insert x.2 x.1)) * (3 / 4) ^ #(insert x.2 x.1) * 6 + (3 / 4) ^ #(insert x.2 x.1) * 21 -/ positivity
  | succ t ih =>
    --> ih : ∀ {x : St}, Conn x → ∑ n ∈ range t, avg^[n] alive x ≤ lyap (#(insert x.2 x.1)) x.2
    --> ⊢ ∑ n ∈ range (t + 1), avg^[n] alive x ≤ lyap (#(insert x.2 x.1)) x.2
    simp only [sum_range_succ', iterate_succ_apply', ← avg_sum]
    --> ⊢ avg (fun x => ∑ i ∈ range t, avg^[i] alive x) x + avg^[0] alive x ≤ lyap (#(insert x.2 x.1)) x.2
    refine (add_le_add_left (avg_mono (G := fun y => lyap #(insert x.2 x.1) y.2) fun e => (ih (h.nxt e)).trans ?_) _).trans_eq
      (by simp [avg, Fin.sum_univ_four, lyap, step, Wk.nxt, alive]; /-> ⊢ (4 * tail #(insert x.2 x.1) - ((3 / 4) ^ #(insert x.2 x.1) * ((↑x.2.1 + 1) ^ 2 + ↑x.2.2 ^ 2) + (3 / 4) ^ #(insert x.2 x.1) * ((↑x.2.1 + -1) ^ 2 + ↑x.2.2 ^ 2) + (3 / 4) ^ #(insert x.2 x.1) * (↑x.2.1 ^ 2 + (↑x.2.2 + 1) ^ 2) + (3 / 4) ^ #(insert x.2 x.1) * (↑x.2.1 ^ 2 + (↑x.2.2 + -1) ^ 2))) / 4 + (3 / 4) ^ #(insert x.2 x.1) = tail #(insert x.2 x.1) - (3 / 4) ^ #(insert x.2 x.1) * (↑x.2.1 ^ 2 + ↑x.2.2 ^ 2) -/ ring)
    --> e : Fin 4
    --> ⊢ lyap (#(insert (Wk.nxt x e).2 (Wk.nxt x e).1)) (Wk.nxt x e).2 ≤ lyap (#(insert x.2 x.1)) (Wk.nxt x e).2
    rw [Wk.nxt, card_insert_eq_ite]
    --> ⊢ lyap (if (insert x.2 x.1, x.2 + step e).2 ∈ (insert x.2 x.1, x.2 + step e).1 then #(insert x.2 x.1, x.2 + step e).1 else #(insert x.2 x.1, x.2 + step e).1 + 1) (insert x.2 x.1, x.2 + step e).2 ≤ lyap (#(insert x.2 x.1)) (insert x.2 x.1, x.2 + step e).2
    split; /-> h✝ : (insert x.2 x.1, x.2 + step e).2 ∈ (insert x.2 x.1, x.2 + step e).1  ⊢ lyap (#(insert x.2 x.1, x.2 + step e).1) (insert x.2 x.1, x.2 + step e).2 ≤ … -/ rfl
    --> h✝ : (insert x.2 x.1, x.2 + step e).2 ∉ (insert x.2 x.1, x.2 + step e).1
    --> ⊢ lyap (#(insert x.2 x.1, x.2 + step e).1 + 1) (insert x.2 x.1, x.2 + step e).2 ≤ …
    have := mul_le_mul_of_nonneg_left (sq_le_of_len ((len_step e _).trans h.lt)) (alive_nonneg 0 x)
    --> this : avg^[0] alive x * (↑(x.2 + step e).1 ^ 2 + ↑(x.2 + step e).2 ^ 2) ≤ avg^[0] alive x * ↑(#(insert x.2 x.1)) ^ 2
    simp only [lyap, tail, pow_succ _ #_, Nat.cast_succ, iterate_zero_apply, alive] at this ⊢
    --> this : (3 / 4) ^ #(insert x.2 x.1) * … ≤ (3 / 4) ^ #(insert x.2 x.1) * ↑(#(insert x.2 x.1)) ^ 2
    --> ⊢ (3 / 4) ^ #(insert x.2 x.1) * (3 / 4) * ((↑(#(insert x.2 x.1)) + 1) ^ 2 + 6 * (↑(#(insert x.2 x.1)) + 1) + 21) - (3 / 4) ^ #(insert x.2 x.1) * (3 / 4) * (↑(x.2 + step e).1 ^ 2 + ↑(x.2 + step e).2 ^ 2) ≤ (3 / 4) ^ #(insert x.2 x.1) * (↑(#(insert x.2 x.1)) ^ 2 + 6 * ↑(#(insert x.2 x.1)) + 21) - (3 / 4) ^ #(insert x.2 x.1) * (↑(x.2 + step e).1 ^ 2 + ↑(x.2 + step e).2 ^ 2)
    linarith

theorem Conn.life_eq (h : Conn x) : life x = alive x + avg life x := by
  have s {x} (h : Conn x) := summable_of_sum_range_le (alive_nonneg · x) h.sum_le
  --> s : ∀ {x : St}, Conn x → Summable fun x_1 => avg^[x_1] alive x
  rw [life, (s h).tsum_eq_zero_add]
  --> ⊢ avg^[0] alive x + ∑' (b : ℕ), avg^[b + 1] alive x = alive x + avg life x
  simp only [iterate_succ_apply', avg, tsum_div_const, Summable.tsum_finsetSum fun e _ => s (h.nxt e)]
  --> ⊢ avg^[0] alive x + (∑ i, ∑' (b : ℕ), avg^[b] alive (Wk.nxt x i)) / 4 = alive x + (∑ e, life (Wk.nxt x e)) / 4
  rfl

theorem Conn.life_le (h : Conn x) (K : ℕ) : life x ≤ (K ^ 2 + 6 * K + 21) * (3 / 4) ^ #x.1 + tail K := by
  have : Antitone tail := antitone_nat_of_succ_le fun k => by
    --> k : ℕ  ⊢ tail (k + 1) ≤ tail k
    rw [← sub_nonneg]; simp only [tail]; push_cast; ring_nf; /-> ⊢ 0 ≤ ↑k ^ 2 * (3 / 4) ^ k * (1 / 4) -/ positivity
  grw [life, Real.tsum_le_of_sum_range_le (alive_nonneg · x) h.sum_le, lyap, sub_le_self _ (by positivity),
    this (card_le_card (subset_insert ..))]
  --> ⊢ tail #x.1 ≤ (↑K ^ 2 + 6 * ↑K + 21) * (3 / 4) ^ #x.1 + tail K
  obtain k | k := le_total K #x.1
  --> k : K ≤ #x.1
  · exact le_add_of_nonneg_of_le (by positivity) (this k)
  --> k : #x.1 ≤ K
  · exact le_add_of_le_of_nonneg (by rw [tail, mul_comm]; gcongr) (by rw [tail]; /-> ⊢ 0 ≤ (3 / 4) ^ K * (↑K ^ 2 + 6 * ↑K + 21) -/ positivity)

/-- The walk meets `E` alive with probability at most `c`. -/
def Rare (E : St → Prop) (c : ℝ) : Prop := ∃ Φ : St → ℝ, (∀ x, 0 ≤ Φ x) ∧ (∀ x, avg Φ x ≤ Φ x) ∧ Φ (∅, 0) ≤ c ∧
  ∀ x, E x → (3 / 4) ^ #x.1 ≤ Φ x

variable {E E' : St → Prop} {c c' : ℝ} {L : ℕ}

theorem Rare.or (h : Rare E c) (h' : Rare E' c') : Rare (fun x => E x ∨ E' x) (c + c') := by
  obtain ⟨Φ, a0, a1, a2, a3⟩ := h
  --> Φ : St → ℝ;  a0 : ∀ (x : St), 0 ≤ Φ x;  a1 : ∀ (x : St), avg Φ x ≤ Φ x;  a2 : Φ (∅, 0) ≤ c
  --> a3 : ∀ (x : St), E x → (3 / 4) ^ #x.1 ≤ Φ x
  obtain ⟨Ψ, b0, b1, b2, b3⟩ := h'
  --> Ψ : St → ℝ;  b0 : ∀ (x : St), 0 ≤ Ψ x;  b1 : ∀ (x : St), avg Ψ x ≤ Ψ x;  b2 : Ψ (∅, 0) ≤ c'
  --> b3 : ∀ (x : St), E' x → (3 / 4) ^ #x.1 ≤ Ψ x
  exact ⟨fun x => Φ x + Ψ x, fun x => add_nonneg (a0 x) (b0 x), fun x => by grw [avg_add, a1, b1], add_le_add a2 b2,
    fun x k => k.elim (fun k => by linarith [a3 x k, b0 x]) fun k => by linarith [b3 x k, a0 x]⟩
theorem Rare.mono (h : Rare E c) (e : c = c') (k : ∀ x, E' x → E x) : Rare E' c' :=
  let ⟨Φ, a0, a1, a2, a3⟩ := h; ⟨Φ, a0, a1, e ▸ a2, fun x p => a3 x (k x p)⟩

theorem Cross.rare (hc : Cross L c) (σ : Site ≃+ Site) (p : Equiv.Perm (Fin 4)) (hp : ∀ e, σ (step e) = step (p e)) (n : ℕ) :
    Rare (fun x => ∃ a ∈ insert x.2 x.1, ∃ i < n, L ≤ (σ x.2).1 + i ∧ (σ a).1 + i ≤ 0) (n * c) := by
  induction n with
  --> ⊢ Rare (fun x => ∃ a ∈ insert x.2 x.1, ∃ i < 0, ↑L ≤ (σ x.2).1 + ↑i ∧ (σ a).1 + ↑i ≤ 0) (↑0 * c)
  | zero => exact ⟨fun _ => 0, by simp⟩
  | succ i ih =>
    --> i : ℕ
    --> ih : Rare (fun x => ∃ a ∈ insert x.2 x.1, ∃ i_1 < i, ↑L ≤ (σ x.2).1 + ↑i_1 ∧ (σ a).1 + ↑i_1 ≤ 0) (↑i * c)
    --> ⊢ Rare (fun x => ∃ a ∈ insert x.2 x.1, ∃ i_1 < i + 1, ↑L ≤ (σ x.2).1 + ↑i_1 ∧ (σ a).1 + ↑i_1 ≤ 0) (↑(i + 1) * c)
    obtain ⟨Φ, a0, a1, a2, a3⟩ := hc
    --> Φ : St → ℝ;  a0 : ∀ (x : St), 0 ≤ Φ x;  a1 : ∀ (x : St), avg Φ x ≤ Φ x
    --> a2 : ∀ (z : Site), Φ (∅, z) ≤ c
    --> a3 : ∀ (A : Finset Site) (z : Site), ↑L ≤ z.1 → ∀ a ∈ insert z A, a.1 ≤ 0 → ∃ B ⊆ A, Good L B ∧ (3 / 4) ^ #B ≤ Φ (A, z)
    let τ (z : Site) : Site := σ z + ((i : ℤ), 0)
    refine (ih.or (E' := fun x => ∃ a ∈ insert x.2 x.1, L ≤ (σ x.2).1 + i ∧ (σ a).1 + i ≤ 0)
      ⟨fun x => Φ (x.1.image τ, τ x.2), fun _ => a0 _, fun x => le_trans ?_ (a1 _), a2 _, fun x ⟨a, ha, h1, h2⟩ => ?_⟩).mono
      (by push_cast; ring) fun x ⟨a, ha, k, hk, q⟩ => (Nat.lt_succ_iff_lt_or_eq.1 hk).imp (⟨a, ha, k, ·, q⟩) fun e : k = i => ⟨a, ha, e ▸ q⟩
    --> x : St  ⊢ avg (fun x => Φ (image τ x.1, τ x.2)) x ≤ avg Φ (image τ x.1, τ x.2)
    · rw [avg, avg, ← Equiv.sum_comp p fun e => Φ (nxt _ e)]
      --> ⊢ (∑ e, Φ (image τ (nxt x e).1, τ (nxt x e).2)) / 4 ≤ (∑ i, Φ (nxt (image τ x.1, τ x.2) (p i))) / 4
      simp [nxt, τ, hp, add_right_comm]
    --> x : St;  x✝ : (fun x => ∃ a ∈ insert x.2 x.1, ↑L ≤ (σ x.2).1 + ↑i ∧ (σ a).1 + ↑i ≤ 0) x;  a : Site
    --> ha : a ∈ insert x.2 x.1;  h1 : ↑L ≤ (σ x.2).1 + ↑i;  h2 : (σ a).1 + ↑i ≤ 0
    --> ⊢ (3 / 4) ^ #x.1 ≤ (fun x => Φ (image τ x.1, τ x.2)) x
    · obtain ⟨B, hB, -, k⟩ := a3 (x.1.image τ) (τ x.2) h1 (τ a) (image_insert τ .. ▸ mem_image_of_mem τ ha) h2
      --> B : Finset Site;  hB : B ⊆ image τ x.1;  k : (3 / 4) ^ #B ≤ Φ (image τ x.1, τ x.2)
      exact (pow_le_pow_of_le_one (by norm_num) (by norm_num) ((card_le_card hB).trans card_image_le)).trans k

def Small (L : ℕ) (A : Finset Site) : Prop := ∀ a ∈ A, |a.1| < L ∧ ∀ b ∈ A, a.2 < b.2 + L

variable [NeZero L]

theorem Cross.small (hc : Cross L c) :
    Rare (fun x => Conn x ∧ Small L x.1 ∧ ¬Small L (insert x.2 x.1)) ((2 * L + 4) * c) := by
  have h1 := hc.rare (.refl _) 1 (by decide) 1
  --> h1 : Rare (fun x => ∃ a ∈ insert x.2 x.1, ∃ i < 1, ↑L ≤ ((AddEquiv.refl Site) x.2).1 + ↑i ∧ ((AddEquiv.refl Site) a).1 + ↑i ≤ 0) (↑1 * c)
  have h2 := hc.rare (.neg _) (.swap 0 1 * .swap 2 3) (by decide) 1
  --> h2 : Rare (fun x => ∃ a ∈ insert x.2 x.1, ∃ i < 1, ↑L ≤ ((AddEquiv.neg Site) x.2).1 + ↑i ∧ ((AddEquiv.neg Site) a).1 + ↑i ≤ 0) (↑1 * c)
  have h3 := hc.rare .prodComm (.addRight 2) (by decide) (L + 1)
  --> h3 : Rare (fun x => ∃ a ∈ insert x.2 x.1, ∃ i < L + 1, ↑L ≤ (AddEquiv.prodComm x.2).1 + ↑i ∧ (AddEquiv.prodComm a).1 + ↑i ≤ 0) (↑(L + 1) * c)
  have h4 := hc.rare (.trans .prodComm (.neg _)) Fin.revPerm (by decide) (L + 1)
  --> h4 : Rare (fun x => ∃ a ∈ insert x.2 x.1, ∃ i < L + 1, ↑L ≤ ((AddEquiv.prodComm.trans (AddEquiv.neg (ℤ × ℤ))) x.2).1 + ↑i ∧ ((AddEquiv.prodComm.trans (AddEquiv.neg (ℤ × ℤ))) a).1 + ↑i ≤ 0) (↑(L + 1) * c)
  refine (h1.or (h2.or (h3.or h4))).mono (by push_cast; ring) fun x ⟨k, s, n⟩ => ?_
  --> x : St;  x✝ : Conn x ∧ Small L x.1 ∧ ¬Small L (insert x.2 x.1);  k : Conn x;  s : Small L x.1
  --> n : ¬Small L (insert x.2 x.1)  ⊢ (long)
  clear h1 h2 h3 h4
  contrapose! n
  --> ⊢ Small L (insert x.2 x.1)
  obtain ⟨h1, h2, h3, h4⟩ := n
  --> h1 : ∀ a ∈ insert x.2 x.1, ∀ i < 1, ↑L ≤ ((AddEquiv.refl Site) x.2).1 + ↑i → 0 < ((AddEquiv.refl Site) a).1 + ↑i
  --> h2 : ∀ a ∈ insert x.2 x.1, ∀ i < 1, ↑L ≤ ((AddEquiv.neg Site) x.2).1 + ↑i → 0 < ((AddEquiv.neg Site) a).1 + ↑i
  --> h3 : ∀ a ∈ insert x.2 x.1, ∀ i < L + 1, ↑L ≤ (AddEquiv.prodComm x.2).1 + ↑i → 0 < (AddEquiv.prodComm a).1 + ↑i
  --> h4 : ∀ a ∈ insert x.2 x.1, ∀ i < L + 1, … → 0 < …
  have := NeZero.pos L
  --> this : 0 < L
  have z (b) (hb : b ∈ x.1) : 0 = x.2.2 ∨ 0 < b.2 + L ∧ b.2 < 0 + L :=
    (mem_insert.1 k.zero).imp (congrArg Prod.snd) fun h => ⟨(s 0 h).2 b hb, (s b hb).2 0 h⟩
  simp only [Small, forall_mem_insert]
  --> ⊢ (|x.2.1| < ↑L ∧ x.2.2 < x.2.2 + ↑L ∧ ∀ x_1 ∈ x.1, x.2.2 < x_1.2 + ↑L) ∧ ∀ x_1 ∈ x.1, |x_1.1| < ↑L ∧ x_1.2 < x.2.2 + ↑L ∧ ∀ x_2 ∈ x.1, x_1.2 < x_2.2 + ↑L
  refine ⟨⟨?_, by omega, fun b hb => ?_⟩, fun b hb => ⟨(s b hb).1, ?_, (s b hb).2⟩⟩
  --> ⊢ |x.2.1| < ↑L
  · have a := h1 0 k.zero 0; have b := h2 0 k.zero 0
    --> a : 0 < 1 → ↑L ≤ ((AddEquiv.refl Site) x.2).1 + ↑0 → 0 < ((AddEquiv.refl Site) 0).1 + ↑0
    --> b : 0 < 1 → ↑L ≤ ((AddEquiv.neg Site) x.2).1 + ↑0 → 0 < ((AddEquiv.neg Site) 0).1 + ↑0
    simp at a b; rw [abs_lt]; /-> a : x.2.1 < ↑L;  b : -x.2.1 < ↑L  ⊢ -↑L < x.2.1 ∧ x.2.1 < ↑L -/ omega
  --> b : Site;  hb : b ∈ x.1  ⊢ x.2.2 < b.2 + ↑L
  · have := z b hb; have a := h3 0 k.zero 0; have b := h3 b (mem_insert_of_mem hb) (min L (-b.2).toNat)
    --> hb : b✝ ∈ x.1;  this : 0 = x.2.2 ∨ 0 < b✝.2 + ↑L ∧ b✝.2 < 0 + ↑L
    --> a : 0 < L + 1 → ↑L ≤ (AddEquiv.prodComm x.2).1 + ↑0 → 0 < (AddEquiv.prodComm 0).1 + ↑0
    --> b : min L (-b✝.2).toNat < L + 1 → ↑L ≤ (AddEquiv.prodComm x.2).1 + ↑(min L (-b✝.2).toNat) → 0 < (AddEquiv.prodComm b✝).1 + ↑(min L (-b✝.2).toNat)
    --> ⊢ x.2.2 < b✝.2 + ↑L
    simp at a b; /-> a : x.2.2 < ↑L;  b : ↑L ≤ x.2.2 + min (↑L) (max (-b✝.2) 0) → 0 < b✝.2 + min (↑L) (max (-b✝.2) 0) -/ omega
  --> b : Site;  hb : b ∈ x.1  ⊢ b.2 < x.2.2 + ↑L
  · have := z b hb; have a := h4 0 k.zero 0; have b := h4 b (mem_insert_of_mem hb) (min L b.2.toNat)
    --> hb : b✝ ∈ x.1;  this : 0 = x.2.2 ∨ 0 < b✝.2 + ↑L ∧ b✝.2 < 0 + ↑L
    --> a : 0 < L + 1 → ↑L ≤ ((AddEquiv.prodComm.trans (AddEquiv.neg (ℤ × ℤ))) x.2).1 + ↑0 → 0 < ((AddEquiv.prodComm.trans (AddEquiv.neg (ℤ × ℤ))) 0).1 + ↑0
    --> b : min L b✝.2.toNat < L + 1 → ↑L ≤ ((AddEquiv.prodComm.trans (AddEquiv.neg (ℤ × ℤ))) x.2).1 + ↑(min L b✝.2.toNat) → 0 < ((AddEquiv.prodComm.trans (AddEquiv.neg (ℤ × ℤ))) b✝).1 + ↑(min L b✝.2.toNat)
    --> ⊢ b✝.2 < x.2.2 + ↑L
    simp at a b; /-> a : -x.2.2 < ↑L;  b : x.2.2 ≤ 0 → x.2.2 + ↑L ≤ b✝.2 ∨ x.2.2 + ↑L ≤ 0 → b✝.2 < ↑L ∧ b✝.2 < 0 -/ omega

def std (x : Fin L) (k : ℕ) : ℝ := Ex fun ω : Cfg L (2 * k + 1) => sol ω (feed (2 * k + 1)) (k, x)

theorem Cross.wrap (hc : Cross L c) (x0 : Fin L) {K : ℕ} (hK : 2 * L ≤ K) :
    |4 * std x0 L - value| ≤ (K ^ 2 + 6 * K + 21) * ((2 * L + 4) * c) + tail K := by
  obtain ⟨Φ, p0, p1, p2, p3⟩ := hc.small
  --> Φ : St → ℝ;  p0 : ∀ (x : St), 0 ≤ Φ x;  p1 : ∀ (x : St), avg Φ x ≤ Φ x
  --> p2 : Φ (∅, 0) ≤ (2 * ↑L + 4) * c
  --> p3 : ∀ (x : St), (fun x => Conn x ∧ Small L x.1 ∧ ¬Small L (insert x.2 x.1)) x → (3 / 4) ^ #x.1 ≤ Φ x
  let o : Pt L := (L, x0)
  let ind (A : Finset Site) (ω : Cfg L (2 * L + 1)) : ℝ := if ∀ a ∈ A, opn ω (pr o a) then 1 else 0
  let G (x : St) := Ex fun ω => sol ω (feed (2 * L + 1)) (pr o x.2) * ind x.1 ω
  have h1 {A} (s : Small L A) : Ex (ind A) = (3 / 4) ^ #A := by
    refine (Ex_open _ A (fun a ha b hb e => ?_) fun a ha => ⟨?_, by simp⟩).trans (by simp)
    --> a : Site;  ha : a ∈ ↑A;  b : Site;  hb : b ∈ ↑A;  e : pr o a = pr o b  ⊢ a = b
    · exact Prod.ext (add_left_cancel congr(($e).1)) (pr_inj congr(($e).2) ((s a ha).2 b hb) ((s b hb).2 a ha))
    --> a : Site;  ha : a ∈ A  ⊢ 0 ≤ (pr o a).1 ∧ (pr o a).1 < ↑(2 * L + 1)
    · have := abs_lt.1 (s a ha).1; simp [o]; /-> this : -↑L < a.1 ∧ a.1 < ↑L  ⊢ 0 ≤ ↑L + a.1 ∧ ↑L + a.1 ≤ 2 * ↑L -/ omega
  have t0 : 0 ≤ tail K := by unfold tail; positivity
  have h2 (x) (k : Conn x ∧ Small L x.1) : |4 * G x - life x| ≤ (K ^ 2 + 6 * K + 21) * (3 / 4) ^ #x.1 + tail K := by
    refine abs_sub_le_of_nonneg_of_le (mul_nonneg (by simp) (le_Ex fun ω => mul_nonneg (sol_feed_nonneg ..) (by positivity)))
      (le_add_of_le_of_nonneg ?_ t0) (tsum_nonneg (alive_nonneg · x)) (k.1.life_le K)
    --> ⊢ 4 * G x ≤ (↑K ^ 2 + 6 * ↑K + 21) * (3 / 4) ^ #x.1
    unfold G
    --> ⊢ (4 * Ex fun ω => sol ω (feed (2 * L + 1)) (pr o x.2) * ind x.1 ω) ≤ (↑K ^ 2 + 6 * ↑K + 21) * (3 / 4) ^ #x.1
    grw [sol_feed_le, Ex_const_mul, h1 k.2, ← mul_assoc, ← hK]
    --> ⊢ 4 * ((↑(2 * L + 1) + 4) ^ 2 / 8) * (3 / 4) ^ #x.1 ≤ (↑(2 * L) ^ 2 + 6 * ↑(2 * L) + 21) * (3 / 4) ^ #x.1
    gcongr; push_cast; /-> ⊢ 4 * ((2 * ↑L + 1 + 4) ^ 2 / 8) ≤ (2 * ↑L) ^ 2 + 6 * (2 * ↑L) + 21 -/ nlinarith [L.cast_nonneg (α := ℝ)]
  have P0 : (0 : ℝ) ≤ K ^ 2 + 6 * K + 21 := by positivity
  generalize (K ^ 2 + 6 * K + 21 : ℝ) = P at *
  --> P : ℝ;  h2 : ∀ (x : St), Conn x ∧ Small L x.1 → |4 * G x - life x| ≤ P * (3 / 4) ^ #x.1 + tail K
  --> P0 : 0 ≤ P  ⊢ |4 * std x0 L - value| ≤ P * ((2 * ↑L + 4) * c) + tail K
  have := maxp (G := fun x => |4 * G x - life x| - (P * Φ x + tail K)) (x := (∅, 0)) (c := P) (fun x => Conn x ∧ Small L x.1) L
    (fun x k => by grw [h2 x k, ← p0, pow_le_one₀ (by norm_num) (by norm_num)]; simp) ?_ (by simp [Conn, Small, len])
  --> this : |4 * G (∅, 0) - life (∅, 0)| - (P * Φ (∅, 0) + tail K) ≤ 0
  · grw [p2] at this
    --> this : |4 * G (∅, 0) - life (∅, 0)| - (P * ((2 * ↑L + 4) * c) + tail K) ≤ 0
    simpa [G, ind, o, std, value_eq_life] using this
  --> ⊢ ∀ (x : St), Conn x ∧ Small L x.1 → 0 < |4 * G x - life x| - (P * Φ x + tail K) → |x.2.1| < ↑L ∧ |4 * G x - life x| - (P * Φ x + tail K) ≤ avg (fun x => |4 * G x - life x| - (P * Φ x + tail K)) x ∧ ∀ (e : Fin 4), Conn (nxt x e) ∧ Small L (nxt x e).1
  intro x k hx
  --> x : St;  k : Conn x ∧ Small L x.1;  hx : 0 < |4 * G x - life x| - (P * Φ x + tail K)
  have s : Small L (insert x.2 x.1) := by
    by_contra n
    --> n : ¬Small L (insert x.2 x.1)  ⊢ False
    grw [h2 x k, p3 x ⟨k.1, k.2, n⟩] at hx; /-> hx : 0 < P * Φ x + tail K - (P * Φ x + tail K) -/ simp at hx
  have hr := (s x.2 (by simp)).1
  --> hr : |x.2.1| < ↑L
  refine ⟨hr, ?_, fun e => ⟨k.1.nxt e, s⟩⟩
  --> ⊢ |4 * G x - life x| - (P * Φ x + tail K) ≤ avg (fun x => |4 * G x - life x| - (P * Φ x + tail K)) x
  have e : 4 * G x = alive x + 4 * avg G x := by
    rw [alive, ← h1 s, avg_Ex, ← Ex_const_mul, ← Ex_const_mul, ← Ex_add]
    --> ⊢ (Ex fun ω => 4 * (sol ω (feed (2 * L + 1)) (pr o x.2) * ind x.1 ω)) = Ex fun ω => ind (insert x.2 x.1) ω + 4 * avg (fun x => sol ω (feed (2 * L + 1)) (pr o x.2) * ind x.1 ω) x
    congr! 2 with ω
    --> ω : Fin (2 * L + 1) × Fin L → Bool
    --> ⊢ 4 * (sol ω (feed (2 * L + 1)) (pr o x.2) * ind x.1 ω) = ind (insert x.2 x.1) ω + 4 * avg (fun x => sol ω (feed (2 * L + 1)) (pr o x.2) * ind x.1 ω) x
    rw [avg_ite o (fun a => opn ω (pr o a))]
    --> ⊢ … = ind (insert x.2 x.1) ω + 4 * (nb (sol ω (feed (2 * L + 1))) (pr o x.2) / 4 * if ∀ a ∈ insert x.2 x.1, opn ω (pr o a) = true then 1 else 0)
    have e : inj (2 * L + 1) 1 (pr o x.2) = 0 := by
      rw [abs_lt] at hr; /-> hr : -↑L < x.2.1 ∧ x.2.1 < ↑L -/ rw [inj, if_neg, if_neg] <;> simp [o] <;> omega
    have := solves_sol ω (feed (2 * L + 1)) (pr o x.2)
    --> this : if opn ω (pr o x.2) = true then lap (2 * L + 1) (sol ω (feed (2 * L + 1))) (pr o x.2) = feed (2 * L + 1) (pr o x.2) else sol ω (feed (2 * L + 1)) (pr o x.2) = 0
    simp only [ind, forall_mem_insert, ite_and, lap, feed, e] at this ⊢
    --> this : if opn ω (pr o x.2) = true then (4 - r0 * 0) * sol ω (feed (2 * L + 1)) (pr o x.2) - nb (sol ω (feed (2 * L + 1))) (pr o x.2) = 1 + ξ0 / 4 * ((1 - r0) * 0) else …
    --> ⊢ 4 * (sol ω (feed (2 * L + 1)) (pr o x.2) * if ∀ a ∈ x.1, opn ω (pr o a) = true then 1 else 0) = (if opn ω (pr o x.2) = true then if ∀ a ∈ x.1, opn ω (pr o a) = true then 1 else 0 else 0) + 4 * (… * if opn ω (pr o x.2) = true then if ∀ a ∈ x.1, opn ω (pr o a) = true then 1 else 0 else 0)
    split_ifs at this ⊢ <;> linarith
  grw [avg_sub, avg_add, avg_mul, p1, avg_const, e, k.1.life_eq, add_sub_add_left_eq_sub, ← avg_mul, ← avg_sub, avg, abs_div,
    abs_sum_le_sum_abs]
  --> ⊢ (∑ i, |4 * G (nxt x i) - life (nxt x i)|) / |4| - (P * Φ x + tail K) ≤ avg (fun x => |4 * G x - life x|) x - (P * Φ x + tail K)
  simp [avg]

end
end Ap.Wk
end

section -- Wk.Mix
namespace Ap.Wk
open Trap Finset Function

variable {L J j j' n k D : ℕ} {h : Cfg L J → ℝ} {c C l V : ℝ} {ρ : ℤ → ℤ}

theorem Ex_pick (hρ : Injective ρ) (hr : ∀ y : Fin j, 0 ≤ ρ y ∧ ρ y < J) (f : Cfg L j → ℝ) :
    Ex (fun ω : Cfg L J => f (pick j ρ ω)) = Ex f := by
  rw [← Ex_comp (e := fun z : Fin j × Fin L => ((⟨(ρ z.1).toNat, by have := hr z.1; omega⟩ : Fin J), z.2)) ?_ f]
  --> ⊢ (Ex fun ω => f (pick j ρ ω)) = Ex fun ω => f fun k => ω (⟨(ρ ↑↑k.1).toNat, ⋯⟩, k.2)
  · unfold pick; /-> ⊢ (Ex fun ω => f fun z => opn ω (ρ ↑↑z.1, z.2)) = Ex fun ω => f fun k => ω (⟨(ρ ↑↑k.1).toNat, ⋯⟩, k.2) -/ simp [opn, hr]
  --> ⊢ Injective fun z => (⟨(ρ ↑↑z.1).toNat, ⋯⟩, z.2)
  · intro a b e
    --> a b : Fin j × Fin L
    --> e : (fun z => (⟨(ρ ↑↑z.1).toNat, ⋯⟩, z.2)) a = (fun z => (⟨(ρ ↑↑z.1).toNat, ⋯⟩, z.2)) b  ⊢ a = b
    have := hr a.1; have := hr b.1; have := @hρ a.1 b.1
    --> this✝¹ : 0 ≤ ρ ↑↑a.1 ∧ ρ ↑↑a.1 < ↑J;  this✝ : 0 ≤ ρ ↑↑b.1 ∧ ρ ↑↑b.1 < ↑J
    --> this : ρ ↑↑a.1 = ρ ↑↑b.1 → ↑↑a.1 = ↑↑b.1
    simp [Prod.ext_iff, Fin.ext_iff] at e ⊢; /-> e : (ρ ↑↑a.1).toNat = (ρ ↑↑b.1).toNat ∧ ↑a.2 = ↑b.2  ⊢ ↑a.1 = ↑b.1 ∧ ↑a.2 = ↑b.2 -/ omega

theorem cut_pick (ω : Cfg L j) : cut n ω = pick _ (fun y => if y < n then y else y + j - 2 * n) ω := by
  ext; /-> x✝ : Fin (2 * n) × Fin L  ⊢ cut n ω x✝ = pick (2 * n) (fun y => if y < ↑n then y else y + ↑j - 2 * ↑n) ω x✝ -/ simp [cut, pick]

def BlindOn (h : Cfg L J → ℝ) (s t : ℤ) : Prop :=
  ∀ a b : Cfg L J, (∀ z : Pt L, z.1 < s ∨ t ≤ z.1 → opn a z = opn b z) → h a = h b

theorem BlindOn.at {s t y} (b : BlindOn h s t) (hy : 0 ≤ y ∧ y < (J : ℤ) ∧ s ≤ y ∧ y < t) : Blind h y :=
  ⟨by omega, fun _ _ e => b _ _ fun z _ => e z (by omega)⟩

theorem blindOn_cut (h : Cfg L (2 * n) → ℝ) {t : ℤ} (ht : t ≤ J - n) : BlindOn (fun ω : Cfg L J => h (cut n ω)) n t :=
  fun a b e => congrArg h <| funext fun z => e _ (by dsimp only; /-> ⊢ (if ↑z.1 < n then ↑↑z.1 else ↑↑z.1 + ↑J - 2 * ↑n) < ↑n ∨ t ≤ if ↑z.1 < n then ↑↑z.1 else ↑↑z.1 + ↑J - 2 * ↑n -/ omega)

variable [NeZero L]

theorem feed_sub (hj : j ≤ J) (hj' : j' ≤ J) (ω : Cfg L j) (ω' : Cfg L j') (z z') :
    |sol ω (feed j) z - sol ω' (feed j') z'| ≤ (J + 4) ^ 2 / 8 :=
  abs_sub_le_of_nonneg_of_le (sol_feed_nonneg ..) (by grw [sol_feed_le, hj]) (sol_feed_nonneg ..) (by grw [sol_feed_le, hj'])

theorem abs_sol_inj (ω : Cfg L j) {a : Port L → ℝ} (ha : ∀ i, |a i| ≤ 1 - r0 ^ 2) (z) : |sol ω (inj j a) z| ≤ 1 + r0 := by
  have key (s : ℝ) (hs : |s| = 1) := ((solves_sol ω (inj j a)).mul s).le_const (β := 1 + r0) le_rfl (by norm_num [r0]) (fun z _ => by
    --> s : ℝ;  hs : |s| = 1;  x✝ : opn ω z = true  ⊢ s * inj j a z ≤ 0 + (1 + r0) * ((1 - r0) * inj j 1 z)
    grw [le_abs_self (s * _), abs_mul, hs, inj, inj, abs_add_le]
    --> ⊢ 1 * (|if z.1 = ↑j - 1 then a (true, z.2) else 0| + |if z.1 = 0 then a (false, z.2) else 0|) ≤ 0 + (1 + r0) * ((1 - r0) * ((if z.1 = ↑j - 1 then 1 (true, z.2) else 0) + if z.1 = 0 then 1 (false, z.2) else 0))
    split_ifs <;> simp <;> linarith [ha (true, z.2), ha (false, z.2)]) z
  --> key : ∀ (s : ℝ), |s| = 1 → s * sol ω (inj j a) z ≤ 0 * ((↑j + 2) ^ 2 / 8) + (1 + r0)
  exact abs_le.2 ⟨by linarith [key (-1) (by simp)], by linarith [key 1 (by simp)]⟩

theorem Cross.surf {d : ℕ} (hc : Cross (n - d) c) (hL : 50 ≤ L) (hd : 0 < n ∧ d ≤ n) (hj : 2 * n ≤ j) (h : Cfg L (2 * d) → ℝ)
    (h0 : ∀ ω, 0 ≤ h ω) :
    Ex (fun ω : Cfg L j => h (cut d ω) * gdist ((j + 4) ^ 2 / 8) (gauss V ω) (gauss V (cut n ω))) ≤ 6.88 * L * c * Ex h := by
  have (x : ℝ) : ∃ s, |s| = 1 ∧ |x| = x * s := (abs_choice x).elim (⟨1, by simp [·]⟩) (⟨-1, by simp [·]⟩)
  choose s s1 s2 using this
  --> s : ℝ → ℝ;  s1 : ∀ (x : ℝ), |s x| = 1;  s2 : ∀ (x : ℝ), |x| = x * s x
  have U0 : (0 : ℝ) < (j + 4) ^ 2 / 8 := by positivity
  have hU := feed_sub (L := L) le_rfl hj
  --> hU : ∀ (ω : Cfg L j) (ω' : Cfg L (2 * n)) (z z' : Pt L), |sol ω (feed j) z - sol ω' (feed (2 * n)) z'| ≤ (↑j + 4) ^ 2 / 8
  generalize ((j + 4) ^ 2 / 8 : ℝ) = U at *
  --> U : ℝ;  U0 : 0 < U
  --> hU : ∀ (ω : Cfg L j) (ω' : Cfg L (2 * n)) (z z' : Pt L), |sol ω (feed j) z - sol ω' (feed (2 * n)) z'| ≤ U
  --> ⊢ (Ex fun ω => h (cut d ω) * gdist U (gauss V ω) (gauss V (cut n ω))) ≤ 6.88 * ↑L * c * Ex h
  simp only [gdist, mul_sum, Ex_sum]
  --> ⊢ (∑ a, Ex fun ω => h (cut d ω) * (∑ k, |(gauss V ω).S a k - (gauss V (cut n ω)).S a k| + |(gauss V ω).u a - (gauss V (cut n ω)).u a| / U)) ≤ 6.88 * ↑L * c * Ex h
  refine (sum_le_card_nsmul _ _ ((1 + r0 + (1 + r0) + 1) * Ex h * c) fun i _ => ?_).trans_eq (by norm_num [r0]; /-> ⊢ 2 * ↑L * (86 / 25 * Ex h * c) = 172 / 25 * ↑L * c * Ex h -/ ring)
  --> i : Port L;  x✝ : i ∈ univ
  --> ⊢ (Ex fun ω => h (cut d ω) * (∑ k, |(gauss V ω).S i k - (gauss V (cut n ω)).S i k| + |(gauss V ω).u i - (gauss V (cut n ω)).u i| / U)) ≤ (1 + r0 + (1 + r0) + 1) * Ex h * c
  rw [← Ex_cut (j := j) (by omega) h]
  --> ⊢ … ≤ ((1 + r0 + (1 + r0) + 1) * Ex fun ω => h (cut d ω)) * c
  refine le_trans (Ex_mono fun ω => ?_) (hc.near (j := j) (j' := 2 * n) hL i.1 (0, i.2) d injective_id
    (ρ' := fun y => if y < n then y else y + j - 2 * n) (by dsimp only; omega) (by cases i.1 <;> simp [side] <;> omega) (fun _ => h0 _)
    (fun y _ _ => (blindOn_cut h le_rfl).at (by cases i.1 <;> simp [side] <;> omega))
    (fun ω k => (1 - r0 ^ 2) * s ((gauss V ω).S i k - (gauss V (cut n ω)).S i k))
    (fun ω => s ((gauss V ω).u i - (gauss V (cut n ω)).u i) / U) fun ω z => ?_)
  --> ω : Fin j × Fin L → Bool
  --> ⊢ … ≤ |field (pick j id ω) (fun k => (1 - r0 ^ 2) * s ((gauss V ω).S i k - (gauss V (cut n ω)).S i k)) (s ((gauss V ω).u i - (gauss V (cut n ω)).u i) / U) i.1 (0, i.2) - field (pick (2 * n) (fun y => if y < ↑n then y else y + ↑j - 2 * ↑n) ω) (fun k => (1 - r0 ^ 2) * s ((gauss V ω).S i k - (gauss V (cut n ω)).S i k)) (s ((gauss V ω).u i - (gauss V (cut n ω)).u i) / U) i.1 (0, i.2)| * h (cut d ω)
  · have e {j} (hj : 0 < j) (ω : Cfg L j) (a : Port L → ℝ) (α) : field ω (fun k => (1 - r0 ^ 2) * a k) α i.1 (0, i.2) =
        ∑ k, (gauss V ω).S i k * a k + r0 * a i + α * ((gauss V ω).u i + ξ0 / 4) := by
      rw [field, show (side i.1 j 0, i.2) = port j i by simp [side, port], (solves_sol _ _).at_port hj, tot_inj hj]
      --> ⊢ ∑ i_1, green ω i (port j i_1) * ((1 - r0 ^ 2) * a i_1) + α * sol ω (feed j) (port j i) = …
      simp only [gauss, smat, Matrix.of_apply, sub_mul _ (ite ..)]
      --> ⊢ … = ∑ k, ((1 - r0 ^ 2) * green ω i (port j k) * a k - (if i = k then r0 else 0) * a k) + r0 * a i + α * (sol ω (feed j) (port j i) - ξ0 / 4 + ξ0 / 4)
      simp [mul_assoc, mul_left_comm]
    rw [pick_id, ← cut_pick, e (by omega), e (by omega)]
    --> ⊢ … ≤ |∑ k, (gauss V ω).S i k * … + r0 * s ((gauss V ω).S i i - (gauss V (cut n ω)).S i i) + … / U * ((gauss V ω).u i + ξ0 / 4) - (∑ k, (gauss V (cut n ω)).S i k * … + r0 * s ((gauss V ω).S i i - (gauss V (cut n ω)).S i i) + … / U * ((gauss V (cut n ω)).u i + ξ0 / 4))| * h (cut d ω)
    refine le_trans (le_of_eq ?_) (mul_le_mul_of_nonneg_right (le_abs_self _) (h0 _))
    --> ⊢ … = (… - …) * h (cut d ω)
    simp only [s2, sub_mul, sum_sub_distrib]; ring
  --> ω : Cfg L j;  z : Pt L
  --> ⊢ |field (pick j id ω) (fun k => (1 - r0 ^ 2) * s ((gauss V ω).S i k - (gauss V (cut n ω)).S i k)) (s ((gauss V ω).u i - (gauss V (cut n ω)).u i) / U) i.1 z - field (pick (2 * n) (fun y => if y < ↑n then y else y + ↑j - 2 * ↑n) ω) (fun k => (1 - r0 ^ 2) * s ((gauss V ω).S i k - (gauss V (cut n ω)).S i k)) (s ((gauss V ω).u i - (gauss V (cut n ω)).u i) / U) i.1 z| ≤ 1 + r0 + (1 + r0) + 1
  · have r : 0 < 1 - r0 ^ 2 := by norm_num [r0]
    grw [field, field, add_sub_add_comm, abs_add_le, ← mul_sub, abs_mul, hU, abs_sub, abs_sol_inj, abs_sol_inj] <;>
      simp [s1, abs_div, abs_of_pos, U0, U0.ne', abs_of_pos r]

theorem Cross.near_feed (hc : Cross D c) (hL : 50 ≤ L) (t : Bool) (x : Fin L) (j j' d : ℕ) (y y' : ℤ) (ρ : ℤ → ℤ) {s s'}
    (hb : BlindOn h s s') (ho : (0 ≤ side t j y ∧ side t j y ≤ d ∧ d + D < j ∧ d + D < j') ∧ j ≤ J ∧ j' ≤ J ∧
      side t j' (side t j y) = y' ∧ (if t then s + d + D ≤ j ∧ j ≤ s' + d else s ≤ d ∧ d + D ≤ s') ∧
      ∀ y : ℤ, 0 ≤ y → y < d + D → ρ (side t j' y) = side t j y) :
    |Ex (fun ω => sol (pick j id ω) (feed j) (y, x) * h ω) - Ex fun ω => sol (pick j' ρ ω) (feed j') (y', x) * h ω| ≤
      (J + 4) ^ 2 / 8 * Ex (|h ·|) * c := by
  obtain ⟨ho, hj, hj', hy, hs, e⟩ := ho
  --> ho : 0 ≤ side t j y ∧ side t j y ≤ ↑d ∧ d + D < j ∧ d + D < j';  hj : j ≤ J;  hj' : j' ≤ J
  --> hy : side t j' (side t j y) = y'
  --> hs : if t = true then s + ↑d + ↑D ≤ ↑j ∧ ↑j ≤ s' + ↑d else s ≤ ↑d ∧ ↑d + ↑D ≤ s'
  --> e : ∀ (y : ℤ), 0 ≤ y → y < ↑d + ↑D → ρ (side t j' y) = side t j y
  grw [← hc.near hL t (side t j y, x) d injective_id ho e (fun _ => abs_nonneg _)
    (fun y _ _ => (hb.at (by cases t <;> simp [side] at hs ⊢ <;> omega)).abs) 0 1 fun ω z => ?_, ← Ex_sub, abs_Ex_le]
  --> ⊢ (Ex fun ω => |… - …|) ≤ Ex fun ω => |field (pick j id ω) (0 ω) (1 ω) t (side t j y, x) - field (pick j' ρ ω) (0 ω) (1 ω) t (side t j y, x)| * |h ω|
  all_goals have e {j} (ω : Cfg L j) : sol ω (inj j 0) = 0 := Solves.sol_eq (by simp [Solves, lap, nb, inj])
  --> e : ∀ {j : ℕ} (ω : Cfg L j), sol ω (inj j 0) = 0
  · simp [field, e, hy, ← sub_mul, show side t j (side t j y) = y by cases t <;> simp [side]]
  --> ω : Cfg L J;  z : Pt L;  e : ∀ {j : ℕ} (ω : Cfg L j), sol ω (inj j 0) = 0
  --> ⊢ |field (pick j id ω) (0 ω) (1 ω) t z - field (pick j' ρ ω) (0 ω) (1 ω) t z| ≤ (↑J + 4) ^ 2 / 8
  · simp [field, e, feed_sub hj hj']

theorem Cross.middle (hc : Cross k c) (hL : 50 ≤ L) (x : Fin L) (hJ : n + 2 * k < J) (hb : BlindOn h n (n + 2 * k + 1)) :
    |Ex (fun ω => sol ω (feed J) (n + k, x) * h ω) - std x k * Ex h| ≤ (J + 4) ^ 2 / 4 * Ex (|h ·|) * c := by
  have h1 := hc.near_feed hL false x J (n + 2 * k + 1) (n + k) (n + k) (n + k) id hb (by simp [side]; /-> ⊢ (0 ≤ ↑n + ↑k ∧ n + k + k < J ∧ n + k + k ≤ n + 2 * k) ∧ n + 2 * k < J ∧ ↑n + ↑k + ↑k ≤ ↑n + 2 * ↑k + 1 -/ omega)
  --> h1 : |(Ex fun ω => sol (pick J id ω) (feed J) (↑n + ↑k, x) * h ω) - Ex fun ω => sol (pick (n + 2 * k + 1) id ω) (feed (n + 2 * k + 1)) (↑n + ↑k, x) * h ω| ≤ ((↑J + 4) ^ 2 / 8 * Ex fun x => |h x|) * c
  have h2 := hc.near_feed hL true x (n + 2 * k + 1) (2 * k + 1) k (n + k) k (n + ·) hb (by simp [side]; /-> ⊢ (↑k ≤ 2 * ↑k ∧ 2 * ↑k ≤ ↑k + ↑k ∧ k + k ≤ n + 2 * k ∧ k + k ≤ 2 * k) ∧ n + 2 * k < J ∧ 2 * k < J ∧ ↑n + ↑k + ↑k ≤ ↑n + 2 * ↑k + 1 ∧ ∀ (y : ℤ), 0 ≤ y → y < ↑k + ↑k → ↑n + (2 * ↑k - y) = ↑n + 2 * ↑k - y -/ and_intros <;> omega)
  --> h2 : |(Ex fun ω => sol (pick (n + 2 * k + 1) id ω) (feed (n + 2 * k + 1)) (↑n + ↑k, x) * h ω) - Ex fun ω => sol (pick (2 * k + 1) (fun x => ↑n + x) ω) (feed (2 * k + 1)) (↑k, x) * h ω| ≤ ((↑J + 4) ^ 2 / 8 * Ex fun x => |h x|) * c
  have := (abs_sub_le ..).trans (add_le_add h1 h2)
  --> this : |(Ex fun ω => sol (pick J id ω) (feed J) (↑n + ↑k, x) * h ω) - Ex fun ω => sol (pick (2 * k + 1) (fun x => ↑n + x) ω) (feed (2 * k + 1)) (↑k, x) * h ω| ≤ ((↑J + 4) ^ 2 / 8 * Ex fun x => |h x|) * c + ((↑J + 4) ^ 2 / 8 * Ex fun x => |h x|) * c
  nth_rw 2 [Ex_indep fun i => n ≤ i.1.1 ∧ i.1.1 ≤ n + 2 * k] at this
  --> this : |… - (Ex fun ω => …) * Ex h| ≤ …
  · simp only [pick_id] at this
    --> this : |(Ex fun ω => sol ω (feed J) (↑n + ↑k, x) * h ω) - …| ≤ …
    rw [Ex_pick (add_right_injective _) (by omega) fun ω => sol ω _ _] at this
    --> this : |… - (Ex fun ω => sol ω (feed (2 * k + 1)) (↑k, x)) * Ex h| ≤ …
    exact this.trans_eq (by ring)
  --> ⊢ ∀ (a b : Fin J × Fin L → Bool), (∀ (i : Fin J × Fin L), n ≤ ↑i.1 ∧ ↑i.1 ≤ n + 2 * k → a i = b i) → sol (pick (2 * k + 1) (fun x => ↑n + x) a) (feed (2 * k + 1)) (↑k, x) = sol (pick (2 * k + 1) (fun x => ↑n + x) b) (feed (2 * k + 1)) (↑k, x)
  · intro a b e
    --> a b : Fin J × Fin L → Bool;  e : ∀ (i : Fin J × Fin L), n ≤ ↑i.1 ∧ ↑i.1 ≤ n + 2 * k → a i = b i
    congr 1; ext z
    --> z : Fin (2 * k + 1) × Fin L
    --> ⊢ pick (2 * k + 1) (fun x => ↑n + x) a z = pick (2 * k + 1) (fun x => ↑n + x) b z
    exact dite_congr rfl (fun _ => e _ (by dsimp only; omega)) fun _ => rfl
  --> ⊢ ∀ (a b : Fin J × Fin L → Bool), (∀ (i : Fin J × Fin L), ¬(n ≤ ↑i.1 ∧ ↑i.1 ≤ n + 2 * k) → a i = b i) → h a = h b
  · exact fun a b e => hb a b fun z _ => dite_congr rfl (fun _ => e _ (by dsimp only; omega)) fun _ => rfl

theorem std_lim (hc : ∀ D, Cross D (C * l ^ D)) (hL : 50 ≤ L) (C0 : 0 < C) (l0 : 0 < l) (l1 : l < 0.45) (x : Fin L) :
    ∃ m, ∀ k, |std x k - m| ≤ (2 * k + 9) ^ 2 / 2 * (C * l ^ k) := by
  let ε (k : ℕ) := (2 * k + 9) ^ 2 / 2 * (C * l ^ k)
  have h (k) : |std x (k + 1) - std x k| ≤ ε k - ε (k + 1) := by
    have := (hc k).middle (J := 2 * (k + 1) + 1) (n := 1) (h := fun _ => 1) hL x (by omega) fun _ _ _ => rfl
    --> this : |(Ex fun ω => sol ω (feed (2 * (k + 1) + 1)) (↑1 + ↑k, x) * 1) - std x k * Ex fun x => 1| ≤ ((↑(2 * (k + 1) + 1) + 4) ^ 2 / 4 * Ex fun x => |1|) * (C * l ^ k)
    simp only [abs_one, Ex_const, mul_one, add_comm _ (k : ℤ)] at this
    --> this : |(Ex fun ω => sol ω (feed (2 * (k + 1) + 1)) (↑k + ↑1, x)) - std x k| ≤ (↑(2 * (k + 1) + 1) + 4) ^ 2 / 4 * (C * l ^ k)
    refine this.trans (le_sub_iff_add_le.2 ?_)
    --> ⊢ (↑(2 * (k + 1) + 1) + 4) ^ 2 / 4 * (C * l ^ k) + ε (k + 1) ≤ ε k
    calc _ = ((2 * k + 7) ^ 2 / 4 + (2 * k + 11) ^ 2 / 2 * l) * (C * l ^ k) := by simp only [ε]; push_cast; /-> ⊢ (2 * (↑k + 1) + 1 + 4) ^ 2 / 4 * (C * l ^ k) + (2 * (↑k + 1) + 9) ^ 2 / 2 * (C * l ^ (k + 1)) = … -/ ring
      _ ≤ _ := mul_le_mul_of_nonneg_right (by grw [l1]; nlinarith [k.cast_nonneg (α := ℝ)]) (by positivity)
  have := Monotone.ciSup_mem_iInter_Icc_of_antitone (f := fun k => std x k - ε k) (g := fun k => std x k + ε k)
    (monotone_nat_of_le_succ fun k => by linarith [(abs_le.1 (h k)).1]) (antitone_nat_of_succ_le fun k => by linarith [(abs_le.1 (h k)).2])
    fun k => by have : 0 ≤ ε k := (by positivity); dsimp only; /-> k : ℕ  ⊢ std x k - ε k ≤ std x k + ε k -/ linarith
  --> this : ⨆ n, std x n - ε n ∈ ⋂ n, Set.Icc (std x n - ε n) (std x n + ε n)
  refine ⟨⨆ k, std x k - ε k, fun k => ?_⟩
  --> k : ℕ  ⊢ |std x k - ⨆ k, std x k - ε k| ≤ (2 * ↑k + 9) ^ 2 / 2 * (C * l ^ k)
  obtain ⟨a, b⟩ := Set.mem_iInter.1 this k
  --> a : std x k - ε k ≤ ⨆ n, std x n - ε n;  b : ⨆ n, std x n - ε n ≤ std x k + ε k
  exact (abs_le (b := ε k)).2 ⟨by linarith, by linarith⟩

theorem Ex_W (hj : 0 < j) (h : Cfg L j → ℝ) {F : Pt L → ℝ} (e : F = fun z => Ex fun ω => sol ω (feed j) z * h ω) :
    Ex (fun ω => h ω * (gauss V ω).W) = (∑ x, (∑ y ∈ range j, F (y, x) + ξ0 / 4 * (1 - r0) * (F (j - 1, x) + F (0, x))) -
      j * L * V / 4 * Ex h) * (1 - r0 ^ 2)⁻¹ - L * ξ0 ^ 2 / (8 * (1 + r0)) * Ex h := by
  simp only [e, ← Ex_add, ← Ex_sum, ← Ex_sub, ← Ex_const_mul, ← Ex_mul_const]
  --> ⊢ (Ex fun ω => h ω * (gauss V ω).W) = Ex fun ω => (∑ a, (∑ a_1 ∈ range j, sol ω (feed j) (↑a_1, a) * h ω + ξ0 / 4 * (1 - r0) * (sol ω (feed j) (↑j - 1, a) * h ω + sol ω (feed j) (0, a) * h ω)) - ↑j * ↑L * V / 4 * h ω) * (1 - r0 ^ 2)⁻¹ - ↑L * ξ0 ^ 2 / (8 * (1 + r0)) * h ω
  congr! 2 with ω
  --> ω : Fin j × Fin L → Bool  ⊢ h ω * (gauss V ω).W = …
  simp only [gauss, tot_feed hj]
  --> ⊢ h ω * ((tot j (sol ω (feed j)) + ξ0 / 4 * (1 - r0) * ∑ i, sol ω (feed j) (port j i) - ↑j * ↑L * V / 4) / (1 - r0 ^ 2) - ↑L * ξ0 ^ 2 / (8 * (1 + r0))) = …
  simp [tot, Fintype.sum_prod_type, port, sum_add_distrib, ← mul_sum, ← sum_mul, sum_comm (s := range j)]
  ring

theorem bulk (hc : ∀ D, Cross D (C * l ^ D)) (hL : 50 ≤ L) {m : Fin L → ℝ}
    (hm : ∀ x k, |std x k - m x| ≤ (2 * k + 9) ^ 2 / 2 * (C * l ^ k)) (hn : 0 < n ∧ 0 < k ∧ j / 2 = n + k) (h : Cfg L (2 * n) → ℝ) :
    |Ex (fun ω : Cfg L (j + 1) => h (cut n ω) * (gauss V ω).W) -
      Ex fun ω : Cfg L j => h (cut n ω) * ((gauss V ω).W + (∑ x, m x - L * V / 4) / (1 - r0 ^ 2))| ≤
    L / (1 - r0 ^ 2) * C * l ^ k * ((j + 5) ^ 2 / 8 * (l * (j + 2) + 2) + (2 * k + 9) ^ 2 / 2) * Ex (|h ·|) := by
  obtain ⟨F, eF⟩ : ∃ F : ℕ → Pt L → ℝ, ∀ j, F j = fun z => Ex fun ω : Cfg L j => sol ω (feed j) z * h (cut n ω) := ⟨_, fun _ => rfl⟩
  have c0 := Ex_cut (L := L) (j := j) (n := n) (by omega)
  --> c0 : ∀ (f : Cfg L (2 * n) → ℝ), (Ex fun ω => f (cut n ω)) = Ex f
  have c1 := Ex_cut (L := L) (j := j + 1) (n := n) (by omega)
  --> c1 : ∀ (f : Cfg L (2 * n) → ℝ), (Ex fun ω => f (cut n ω)) = Ex f
  have del (p : ℤ) (hp : n ≤ p ∧ p + n ≤ j) (z) : Ex (fun ω : Cfg L (j + 1) =>
      sol (pick j (fun y => if y < p then y else y + 1) ω) (feed j) z * h (cut n ω)) = F j z := by
    rw [eF]
    --> ⊢ … = (fun z => Ex fun ω => sol ω (feed j) z * h (cut n ω)) z
    refine .trans ?_ (Ex_pick (J := j + 1) (ρ := fun y => if y < p then y else y + 1) (fun _ _ => by dsimp only; omega) (by omega) _)
    --> ⊢ … = Ex fun ω => sol (pick j (fun y => if y < p then y else y + 1) ω) (feed j) z * h (cut n (pick j (fun y => if y < p then y else y + 1) ω))
    congr! 4 with ω; ext z
    --> ω : Cfg L (j + 1);  z : Fin (2 * n) × Fin L
    --> ⊢ cut n ω z = cut n (pick j (fun y => if y < p then y else y + 1) ω) z
    rw [cut, cut, Bool.eq_iff_iff, opn_pick, and_iff_right (by dsimp only; /-> ⊢ (0 ≤ if ↑z.1 < n then ↑↑z.1 else ↑↑z.1 + ↑j - 2 * ↑n) ∧ (if ↑z.1 < n then ↑↑z.1 else ↑↑z.1 + ↑j - 2 * ↑n) < ↑j -/ omega)]
    --> ⊢ opn ω (if ↑z.1 < n then ↑↑z.1 else ↑↑z.1 + ↑(j + 1) - 2 * ↑n, z.2) = true ↔ opn ω (if (if ↑z.1 < n then ↑↑z.1 else ↑↑z.1 + ↑j - 2 * ↑n, z.2).1 < p then (if ↑z.1 < n then ↑↑z.1 else ↑↑z.1 + ↑j - 2 * ↑n, z.2).1 else (if ↑z.1 < n then ↑↑z.1 else ↑↑z.1 + ↑j - 2 * ↑n, z.2).1 + 1, (if ↑z.1 < n then ↑↑z.1 else ↑↑z.1 + ↑j - 2 * ↑n, z.2).2) = true
    congr! 3; dsimp only; /-> ⊢ (if ↑z.1 < n then ↑↑z.1 else ↑↑z.1 + ↑(j + 1) - 2 * ↑n) = if (if ↑z.1 < n then ↑↑z.1 else ↑↑z.1 + ↑j - 2 * ↑n) < p then … else (if ↑z.1 < n then ↑↑z.1 else ↑↑z.1 + ↑j - 2 * ↑n) + 1 -/ omega
  set ε := ((j + 1 : ℕ) + 4) ^ 2 / 8 * Ex (|h ·|) * (C * l ^ (k + 1))
  have hb := blindOn_cut (J := j + 1) h le_rfl
  --> hb : BlindOn (fun ω => h (cut n ω)) (↑n) (↑(j + 1) - ↑n)
  have h1 (x) (y : ℤ) (hy : 0 ≤ y ∧ y < n + k) : |F (j + 1) (y, x) - F j (y, x)| ≤ ε := by
    have := (hc (k + 1)).near_feed hL false x (j + 1) j (n + k - 1) y y (fun y => if y < j - n then y else y + 1) hb
      (by simp [side]; /-> ⊢ (0 ≤ y ∧ y ≤ ↑(n + k - 1) ∧ n + k - 1 + (k + 1) ≤ j ∧ n + k - 1 + (k + 1) < j) ∧ (n ≤ n + k - 1 ∧ ↑(n + k - 1) + (↑k + 1) ≤ ↑j + 1 - ↑n) ∧ ∀ (y : ℤ), 0 ≤ y → y < ↑(n + k - 1) + (↑k + 1) → y + ↑n < ↑j -/ and_intros <;> omega)
    --> this : |(Ex fun ω => sol (pick (j + 1) id ω) (feed (j + 1)) (y, x) * h (cut n ω)) - Ex fun ω => sol (pick j (fun y => if y < ↑j - ↑n then y else y + 1) ω) (feed j) (y, x) * h (cut n ω)| ≤ ((↑(j + 1) + 4) ^ 2 / 8 * Ex fun x => |h (cut n x)|) * (C * l ^ (k + 1))
    simpa only [eF (j + 1), pick_id, del (j - n) (by omega), c1 (|h ·|)] using this
  have h2 (x) (y : ℤ) (hy : n + k ≤ y ∧ y < j) : |F (j + 1) (y + 1, x) - F j (y, x)| ≤ ε := by
    have := (hc (k + 1)).near_feed hL true x (j + 1) j (j - (n + k + 1)) (y + 1) y (fun y => if y < n then y else y + 1) hb
      (by simp [side]; /-> ⊢ (y < ↑j ∧ ↑j ≤ ↑(j - (n + k + 1)) + (y + 1) ∧ j - (n + k + 1) + (k + 1) ≤ j ∧ j - (n + k + 1) + (k + 1) < j) ∧ (↑n + ↑(j - (n + k + 1)) + (↑k + 1) ≤ ↑j + 1 ∧ ↑j < ↑j + 1 - ↑n + ↑(j - (n + k + 1))) ∧ ∀ (y : ℤ), 0 ≤ y → y < ↑(j - (n + k + 1)) + (↑k + 1) → (if ↑j - 1 - y < ↑n then ↑j - 1 - y else ↑j - 1 - y + 1) = ↑j - y -/ and_intros <;> omega)
    --> this : |(Ex fun ω => sol (pick (j + 1) id ω) (feed (j + 1)) (y + 1, x) * h (cut n ω)) - Ex fun ω => sol (pick j (fun y => if y < ↑n then y else y + 1) ω) (feed j) (y, x) * h (cut n ω)| ≤ ((↑(j + 1) + 4) ^ 2 / 8 * Ex fun x => |h (cut n x)|) * (C * l ^ (k + 1))
    simpa only [eF (j + 1), pick_id, del n (by omega), c1 (|h ·|)] using this
  have h3 (x) : |F (j + 1) (n + k, x) - m x * Ex h| ≤ ((j + 5) ^ 2 / 4 + (2 * k + 9) ^ 2 / 2) * Ex (|h ·|) * (C * l ^ k) := by
    have := (hc k).middle (J := j + 1) hL x (by omega) (blindOn_cut h (by omega))
    --> this : |(Ex fun ω => sol ω (feed (j + 1)) (↑n + ↑k, x) * h (cut n ω)) - std x k * Ex fun ω => h (cut n ω)| ≤ ((↑(j + 1) + 4) ^ 2 / 4 * Ex fun x => |h (cut n x)|) * (C * l ^ k)
    rw [c1, c1 (|h ·|)] at this
    --> this : |… - std x k * Ex h| ≤ ((↑(j + 1) + 4) ^ 2 / 4 * Ex fun x => |h x|) * (C * l ^ k)
    have E0 : 0 ≤ Ex (|h ·|) := le_Ex fun _ => abs_nonneg _
    grw [abs_sub_le _ (std x k * Ex h), eF, this, ← sub_mul, abs_mul, abs_Ex_le, hm]
    --> ⊢ (((↑(j + 1) + 4) ^ 2 / 4 * Ex fun x => |h x|) * (C * l ^ k) + (2 * ↑k + 9) ^ 2 / 2 * (C * l ^ k) * Ex fun ω => |h ω|) ≤ …
    push_cast; /-> ⊢ (((↑j + 1 + 4) ^ 2 / 4 * Ex fun x => |h x|) * (C * l ^ k) + …) ≤ (… * Ex fun ω => |h ω|) * (C * l ^ k) -/ linarith
  have r : 0 < 1 - r0 ^ 2 := by norm_num [r0]
  have r1 : |ξ0 / 4 * (1 - r0)| ≤ 1 := by norm_num [r0, ξ0]
  simp only [mul_add (h _), Ex_add, Ex_mul_const, Ex_W j.succ_pos _ (eF _), Ex_W (j := j) (by omega) _ (eF _), c0, c1]
  obtain ⟨i, hi⟩ : ∃ i, j = n + k + i := Nat.exists_eq_add_of_le (by omega)
  calc _ = |(∑ x, (∑ y ∈ range (n + k), (F (j + 1) (y, x) - F j (y, x)) +
        ∑ y ∈ range i, (F (j + 1) (n + k + y + 1, x) - F j (n + k + y, x)) + (F (j + 1) (n + k, x) - m x * Ex h) +
        ξ0 / 4 * (1 - r0) * (F (j + 1) (j - 1 + 1, x) - F j (j - 1, x) + (F (j + 1) (0, x) - F j (0, x))))) / (1 - r0 ^ 2)| := ?_
    _ ≤ (∑ x : Fin L, (∑ y ∈ range (n + k), ε + ∑ y ∈ range i, ε +
        ((j + 5) ^ 2 / 4 + (2 * k + 9) ^ 2 / 2) * Ex (|h ·|) * (C * l ^ k) + 1 * (ε + ε))) / (1 - r0 ^ 2) := ?_
    _ = _ := by simp [ε, hi]; ring
  · congr 1
    rw [show range j = range (n + k + i) by rw [hi], show range j.succ = range (n + k + (i + 1)) by rw [hi]; /-> ⊢ range (n + k + i).succ = range (n + k + (i + 1)) -/ rfl]
    simp [sum_range_add _ (n + k), sum_range_succ', sum_add_distrib, ← mul_sum, ← sum_mul]
    simp only [add_assoc]; ring
  · grw [abs_div, abs_of_pos r, abs_sum_le_sum_abs]
    gcongr with x
    --> x : Fin L;  a✝ : x ∈ univ
    --> ⊢ |∑ y ∈ range (n + k), (F (j + 1) (↑y, x) - F j (↑y, x)) + ∑ y ∈ range i, (F (j + 1) (↑n + ↑k + ↑y + 1, x) - F j (↑n + ↑k + ↑y, x)) + (F (j + 1) (↑n + ↑k, x) - m x * Ex h) + ξ0 / 4 * (1 - r0) * (F (j + 1) (↑j - 1 + 1, x) - F j (↑j - 1, x) + (F (j + 1) (0, x) - F j (0, x)))| ≤ ∑ y ∈ range (n + k), ε + ∑ y ∈ range i, ε + (((↑j + 5) ^ 2 / 4 + (2 * ↑k + 9) ^ 2 / 2) * Ex fun x => |h x|) * (C * l ^ k) + 1 * (ε + ε)
    grw [abs_add_le, abs_add_le, abs_add_le, abs_mul, r1, abs_add_le, h3, h2 _ _ (by omega), h1 _ 0 (by omega),
      abs_sum_le_sum_abs, abs_sum_le_sum_abs]
    --> ⊢ ∑ i ∈ range (n + k), |F (j + 1) (↑i, x) - F j (↑i, x)| + ∑ i ∈ range i, |F (j + 1) (↑n + ↑k + ↑i + 1, x) - F j (↑n + ↑k + ↑i, x)| + … + 1 * (ε + ε) ≤ ∑ y ∈ range (n + k), ε + ∑ y ∈ range i, ε + (((↑j + 5) ^ 2 / 4 + (2 * ↑k + 9) ^ 2 / 2) * Ex fun x => |h x|) * (C * l ^ k) + 1 * (ε + ε)
    gcongr with y hy y hy <;> rw [mem_range] at hy
    --> y : ℕ;  hy : y < n + k  ⊢ |F (j + 1) (↑y, x) - F j (↑y, x)| ≤ ε
    exacts [h1 _ _ (by omega), h2 _ _ (by omega)]

end Ap.Wk
end

section -- Wk.Cross
/-! The crossing lemma, from a Monte Carlo test of one renewal block. -/
namespace Ap.Wk
open Finset Problem Chance Numerics MeasureTheory MC

/-- A function of the first `n` steps. -/
def Dep (n : ℕ) (f : Draw → ℝ) : Prop := ∃ G : (Fin n → Fin 4) → ℝ, f = fun d => G fun i => digit 4 d i

theorem Dep.branch {n : ℕ} (F : ℕ → Draw → ℝ) (h : ∀ e, Dep n (F e)) : Dep (n + 1) (fun d => F (randint d n 4) d) ∧
    ∫ d, F (randint d n 4) d ∂law = (∑ e : Fin 4, ∫ d, F e d ∂law) / 4 := by
  choose G h using h
  --> G : ℕ → (Fin n → Fin 4) → ℝ;  h : ∀ (e : ℕ), F e = fun d => G e fun i => digit 4 d ↑i
  let G' (w : Fin (n + 1) → Fin 4) := G (w (Fin.last n)) (Fin.init w)
  have e (d) : F (randint d n 4) d = G' fun i => digit 4 d i := by rw [h, ← val_digit]; /-> ⊢ (fun d_1 => G ↑(digit 4 d n) fun i => digit 4 d_1 ↑i) d = G' fun i => digit 4 d ↑i -/ rfl
  refine ⟨⟨G', funext e⟩, ?_⟩
  --> ⊢ ∫ (d : Draw), F (randint d n 4) d ∂law = (∑ e, ∫ (d : Draw), F (↑e) d ∂law) / 4
  simp only [e]
  --> ⊢ ∫ (d : Draw), G' fun i => digit 4 d ↑i ∂law = (∑ e, ∫ (d : Draw), F (↑e) d ∂law) / 4
  simp only [h, integral_digits 4 Fin.val_injective, sum_snoc]
  --> ⊢ (∑ w, ∑ e, G' (Fin.snoc w e)) / ↑4 ^ Fintype.card (Fin (n + 1)) = (∑ x, (∑ w, G (↑x) w) / ↑4 ^ Fintype.card (Fin n)) / 4
  rw [sum_comm]
  --> ⊢ (∑ y, ∑ x, G' (Fin.snoc x y)) / ↑4 ^ Fintype.card (Fin (n + 1)) = …
  simp [G', ← sum_div, pow_succ, div_div]

theorem go_dep (k n y x r w m m2 : ℕ) : Dep n (apw_go · k n y x r w m m2) := by
  induction n generalizing y x r w m m2 with (unfold apw_go; extract_lets bit old new)
  --> bit old new : ℕ
  --> ⊢ Dep 0 fun x_1 => have e := randint x_1 (0 - 1) 4; if 0 = 0 ∨ 1000 + min k (w + new) ≤ y ∨ 3 * r + 10 < w then apw_q w * apw_pay k r else apw_go x_1 k (0 - 1) (apw_move y e 0) (apw_move x e 2) (max r (y - 999)) (w + new) m2 (m + (new - old) * bit)
  | zero => exact ⟨fun _ => _, funext fun _ => if_pos (.inl rfl)⟩
  | succ n ih =>
    --> ih : ∀ (y x r w m m2 : ℕ), Dep n fun x_1 => apw_go x_1 k n y x r w m m2;  bit old new : ℕ
    --> ⊢ Dep (n + 1) fun x_1 => have e := randint x_1 (n + 1 - 1) 4; if n + 1 = 0 ∨ 1000 + min k (w + new) ≤ y ∨ 3 * r + 10 < w then apw_q w * apw_pay k r else apw_go x_1 k (n + 1 - 1) (apw_move y e 0) (apw_move x e 2) (max r (y - 999)) (w + new) m2 (m + (new - old) * bit)
    dsimp only; split
    --> h✝ : n + 1 = 0 ∨ 1000 + min k (w + new) ≤ y ∨ 3 * r + 10 < w
    --> ⊢ Dep (n + 1) fun x => apw_q w * apw_pay k r
    · exact ⟨fun _ => _, rfl⟩
    --> h✝ : ¬(n + 1 = 0 ∨ 1000 + min k (w + new) ≤ y ∨ 3 * r + 10 < w)
    --> ⊢ Dep (n + 1) fun x_1 => apw_go x_1 k (n + 1 - 1) (apw_move y (randint x_1 (n + 1 - 1) 4) 0) (apw_move x (randint x_1 (n + 1 - 1) 4) 2) (max r (y - 999)) (w + new) m2 (m + (new - old) * bit)
    · exact (Dep.branch _ fun e => ih (apw_move y e 0) (apw_move x e 2) ..).1

theorem go_range (d : Draw) (k n y x r w m m2 : ℕ) (h : r ≤ min k w) :
    ∃ w' r', r' ≤ min k w' ∧ apw_go d k n y x r w m m2 = apw_q w' * apw_pay k r' := by
  induction n using Nat.strong_induction_on generalizing y x r w m m2 with | _ n ih => ?_
  --> ih : ∀ m < n, ∀ (y x r w m_1 m2 : ℕ), r ≤ min k w → ∃ w', ∃ r' ≤ min k w', apw_go d k m y x r w m_1 m2 = apw_q w' * apw_pay k r'
  unfold apw_go; dsimp only; split
  --> h✝ : n = 0 ∨ 1000 + min k (w + apw_new y x r (m / apw_bit (apw_hash y x) % 2)) ≤ y ∨ 3 * r + 10 < w
  --> ⊢ ∃ w', ∃ r' ≤ min k w', apw_q w * apw_pay k r = apw_q w' * apw_pay k r'
  exacts [⟨_, _, h, rfl⟩, ih _ (by clear ih; omega) _ _ _ _ _ _ (by clear ih; /-> h✝ : ¬(n = 0 ∨ 1000 + min k (w + apw_new y x r (m / apw_bit (apw_hash y x) % 2)) ≤ y ∨ 3 * r + 10 < w)  ⊢ max r (y - 999) ≤ min k (w + apw_new y x r (m / apw_bit (apw_hash y x) % 2)) -/ omega)]

theorem testBit_set (i m l : ℕ) : (m + (1 - m / 2 ^ i % 2) * 2 ^ i).testBit l ↔ m.testBit l ∨ l = i := by
  induction i generalizing m l with
  --> ⊢ (m + (1 - m / 2 ^ 0 % 2) * 2 ^ 0).testBit l = true ↔ m.testBit l = true ∨ l = 0
  | zero => cases l <;> simp [Nat.testBit_succ] <;> [omega; (congr 1; /-> ⊢ (m + (1 - m % 2)) / 2 = m / 2 -/ omega)]
  | succ i ih =>
    --> ih : ∀ (m l : ℕ), (m + (1 - m / 2 ^ i % 2) * 2 ^ i).testBit l = true ↔ m.testBit l = true ∨ l = i
    --> ⊢ (m + (1 - m / 2 ^ (i + 1) % 2) * 2 ^ (i + 1)).testBit l = true ↔ m.testBit l = true ∨ l = i + 1
    rw [pow_succ', ← Nat.div_div_eq_div_mul, mul_left_comm]
    --> ⊢ (m + 2 * ((1 - m / 2 / 2 ^ i % 2) * 2 ^ i)).testBit l = true ↔ m.testBit l = true ∨ l = i + 1
    cases l <;> simp [Nat.testBit_succ, Nat.add_mul_div_left, ih]

/-- The sites of `B` from the row of `o` on are near `o`, and marked in `m` if they have the parity of `z`, else in `m2`. -/
def Marked (o z : Site) (B : Finset Site) (m m2 : ℕ) : Prop := ∀ a ∈ B, o.1 ≤ a.1 → (a.2 < o.2 + 25 ∧ o.2 < a.2 + 25) ∧
  (if (a.1 + a.2) % 2 = (z.1 + z.2) % 2 then m else m2).testBit (apw_hash (a.1 - o.1 + 1000).toNat (a.2 - o.2 + 1000).toNat)

theorem Marked.step {o z B m m2} (h : Marked o z B m m2) (e) : Marked o (z + step e) B m2 m := fun a ha k => by
  --> ⊢ (a.2 < o.2 + 25 ∧ o.2 < a.2 + 25) ∧ (if (a.1 + a.2) % 2 = ((z + Problem.step e).1 + (z + Problem.step e).2) % 2 then m2 else m).testBit (apw_hash (a.1 - o.1 + 1000).toNat (a.2 - o.2 + 1000).toNat) = true
  convert h a ha k using 3
  --> ⊢ … = if (a.1 + a.2) % 2 = (z.1 + z.2) % 2 then m else m2
  have : ((Problem.step e).1 + (Problem.step e).2) % 2 = 1 := by clear * -; decide +revert
  dsimp only [Prod.fst_add, Prod.snd_add]; /-> ⊢ (if (a.1 + a.2) % 2 = (z.1 + (Problem.step e).1 + (z.2 + (Problem.step e).2)) % 2 then m2 else m) = … -/ split_ifs <;> omega

theorem count_site {o z : Site} {B} {y0 r y x m m2 : ℕ} (ho : o.1 = y0) (hy : z.1 - o.1 + 1000 = y) (hx : z.2 - o.2 + 1000 = x)
    (g : Good (y0 + r) B) (h : Marked o z B m m2) {bit old new} (e1 : bit = 2 ^ apw_hash y x) (e2 : old = m / bit % 2)
    (e3 : new = apw_new y x r old) :
    ∃ B' ⊆ insert z B, #B' = #B + new ∧ Good (y0 + max r (y - 999)) B' ∧ Marked o z B' (m + (new - old) * bit) m2 := by
  have g' : Good (y0 + max r (y - 999)) B := g.mono (by omega)
  obtain rfl | hn := new.eq_zero_or_pos
  --> e3 : 0 = apw_new y x r old
  --> ⊢ ∃ B' ⊆ insert z B, #B' = #B + 0 ∧ Good (y0 + max r (y - 999)) B' ∧ Marked o z B' (m + (0 - old) * bit) m2
  · exact ⟨B, subset_insert .., rfl, g', by simpa using h⟩
  --> hn : new > 0
  obtain rfl : new = 1 := le_antisymm (by simp [e3, apw_new]) hn
  --> ⊢ ∃ B' ⊆ insert z B, #B' = #B + 1 ∧ Good (y0 + max r (y - 999)) B' ∧ Marked o z B' (m + (1 - old) * bit) m2
  rw [e3] at hn; clear e3
  --> hn : apw_new y x r old > 0
  simp only [apw_new, lt_min_iff, Nat.sub_pos_iff_lt] at hn
  --> hn : (old - (y - (999 + r)) < 1 ∧ 999 < y) ∧ 975 < x ∧ x < 1025
  subst e1
  --> e2 : old = m / 2 ^ apw_hash y x % 2
  --> ⊢ ∃ B' ⊆ insert z B, #B' = #B + 1 ∧ Good (y0 + max r (y - 999)) B' ∧ Marked o z B' (m + (1 - old) * 2 ^ apw_hash y x) m2
  refine ⟨_, subset_rfl, card_insert_of_notMem fun hz => ?_, ?_, (forall_mem_insert ..).2 ⟨fun _ => ⟨by omega, ?_⟩, fun a ha k => ?_⟩⟩
  --> hz : z ∈ B  ⊢ False
  · have := (g z hz).2.1
    --> this : z.1 < ↑(y0 + r)
    have := (h z hz (by omega)).2
    --> this : (if (z.1 + z.2) % 2 = (z.1 + z.2) % 2 then m else m2).testBit (apw_hash (z.1 - o.1 + 1000).toNat (z.2 - o.2 + 1000).toNat) = true
    simp [hx, hy, Nat.testBit_eq_decide_div_mod_eq] at this
    --> this : m / 2 ^ apw_hash y x % 2 = 1
    omega
  --> ⊢ Good (y0 + max r (y - 999)) (insert z B)
  · replace h := fun a ha k => (h a ha k).1
    --> h : ∀ a ∈ B, o.1 ≤ a.1 → a.2 < o.2 + 25 ∧ o.2 < a.2 + 25
    simp only [Good, forall_mem_insert]
    --> ⊢ (0 ≤ z.1 ∧ z.1 < ↑(y0 + max r (y - 999)) ∧ (True → z.2 < z.2 + 50) ∧ ∀ x ∈ B, z.1 = x.1 → z.2 < x.2 + 50) ∧ ∀ x ∈ B, 0 ≤ x.1 ∧ x.1 < ↑(y0 + max r (y - 999)) ∧ (x.1 = z.1 → x.2 < z.2 + 50) ∧ ∀ x_1 ∈ B, x.1 = x_1.1 → x.2 < x_1.2 + 50
    exact ⟨⟨by omega, by omega, by omega, fun a ha => by have := h a ha; /-> a : Site;  ha : a ∈ B;  this : o.1 ≤ a.1 → a.2 < o.2 + 25 ∧ o.2 < a.2 + 25  ⊢ z.1 = a.1 → z.2 < a.2 + 50 -/ omega⟩,
      fun a ha => ⟨(g' a ha).1, (g' a ha).2.1, by have := h a ha; omega, (g' a ha).2.2⟩⟩
  --> x✝ : o.1 ≤ z.1
  --> ⊢ (if (z.1 + z.2) % 2 = (z.1 + z.2) % 2 then m + (1 - old) * 2 ^ apw_hash y x else m2).testBit (apw_hash (z.1 - o.1 + 1000).toNat (z.2 - o.2 + 1000).toNat) = true
  · simp [hx, hy, e2, testBit_set]
  --> a : Site;  ha : a ∈ B;  k : o.1 ≤ a.1
  --> ⊢ (a.2 < o.2 + 25 ∧ o.2 < a.2 + 25) ∧ (if (a.1 + a.2) % 2 = (z.1 + z.2) % 2 then m + (1 - old) * 2 ^ apw_hash y x else m2).testBit (apw_hash (a.1 - o.1 + 1000).toNat (a.2 - o.2 + 1000).toNat) = true
  · refine (h a ha k).imp_right ?_
    --> ⊢ (if (a.1 + a.2) % 2 = (z.1 + z.2) % 2 then m else m2).testBit … = true → (if (a.1 + a.2) % 2 = (z.1 + z.2) % 2 then m + (1 - old) * 2 ^ apw_hash y x else m2).testBit (apw_hash (a.1 - o.1 + 1000).toNat (a.2 - o.2 + 1000).toNat) = true
    split <;> simp +contextual [e2, testBit_set]

theorem move_eq {y x : ℕ} (hy : 0 < y) (hx : 0 < x) (e : Fin 4) :
    apw_move y e 0 = y + (step e).1 ∧ apw_move x e 2 = x + (step e).2 ∧ -1 ≤ (step e).1 ∧ -1 ≤ (step e).2 := by
  fin_cases e <;> simp [apw_move, step] <;> omega

theorem block {Φ : St → ℝ} {o : Site} {y0 k w0 : ℕ} {c : ℝ} (ho : o.1 = y0) (h1 : ∀ x : St, x.2.1 < y0 + k → Φ x ≤ avg Φ x)
    (h2 : ∀ r, 0 < r → r ≤ k → Worth Φ (y0 + r) (c * apw_pay k r)) (n y x r w m m2 : ℕ) (s : St) (B) (hB : B ⊆ insert s.2 s.1)
    (g : Good (y0 + r) B) (mk : Marked o s.2 B m m2)
    (h : s.2.1 - o.1 + 1000 = y ∧ s.2.2 - o.2 + 1000 = x ∧ #B = w0 + w ∧ 0 < r ∧ r ≤ k ∧ n ≤ y ∧ n ≤ x ∧ y ≤ 1000 + r) :
    Φ s ≤ (3 / 4) ^ w0 * c * ∫ d, apw_go d k n y x r w m m2 ∂law := by
  induction n using Nat.strong_induction_on generalizing y x r w m m2 s B with | _ n ih => ?_
  --> ih : ∀ m < n, ∀ (y x r w m_1 m2 : ℕ) (s : St), ∀ B ⊆ insert s.2 s.1, Good (y0 + r) B → Marked o s.2 B m_1 m2 → s.2.1 - o.1 + 1000 = ↑y ∧ s.2.2 - o.2 + 1000 = ↑x ∧ #B = w0 + w ∧ 0 < r ∧ r ≤ k ∧ m ≤ y ∧ m ≤ x ∧ y ≤ 1000 + r → Φ s ≤ (3 / 4) ^ w0 * c * ∫ (d : Draw), apw_go d k m y x r w m_1 m2 ∂law
  unfold apw_go; extract_lets bit old new
  --> bit old new : ℕ
  --> ⊢ Φ s ≤ (3 / 4) ^ w0 * c * ∫ (d : Draw), have e := randint d (n - 1) 4; if n = 0 ∨ 1000 + min k (w + new) ≤ y ∨ 3 * r + 10 < w then apw_q w * apw_pay k r else apw_go d k (n - 1) (apw_move y e 0) (apw_move x e 2) (max r (y - 999)) (w + new) m2 (m + (new - old) * bit) ∂law
  obtain ⟨B', hB', hc, g', mk'⟩ := count_site ho h.1 h.2.1 g mk (bit := bit) (old := old) (new := new) rfl rfl rfl
  --> B' : Finset Site;  hB' : B' ⊆ insert s.2 B;  hc : #B' = #B + new;  g' : Good (y0 + max r (y - 999)) B'
  --> mk' : Marked o s.2 B' (m + (new - old) * bit) m2
  clear_value new old bit
  dsimp only; split
  --> h✝ : n = 0 ∨ 1000 + min k (w + new) ≤ y ∨ 3 * r + 10 < w
  --> ⊢ Φ s ≤ (3 / 4) ^ w0 * c * ∫ (d : Draw), apw_q w * apw_pay k r ∂law
  · grw [h2 r (by omega) (by omega) s B hB g (by omega)]
    --> ⊢ (3 / 4) ^ #B * (c * apw_pay k r) ≤ (3 / 4) ^ w0 * c * ∫ (d : Draw), apw_q w * apw_pay k r ∂law
    simp [h, apw_q]; apply le_of_eq; /-> ⊢ (3 / 4) ^ (w0 + w) * (c * apw_pay k r) = (3 / 4) ^ w0 * c * ((3 / 4) ^ w * apw_pay k r) -/ ring
  --> h✝ : ¬(n = 0 ∨ 1000 + min k (w + new) ≤ y ∨ 3 * r + 10 < w)
  --> ⊢ Φ s ≤ (3 / 4) ^ w0 * c * ∫ (d : Draw), apw_go d k (n - 1) (apw_move y (randint d (n - 1) 4) 0) (apw_move x (randint d (n - 1) 4) 2) (max r (y - 999)) (w + new) m2 (m + (new - old) * bit) ∂law
  · rw [(Dep.branch _ fun e => go_dep k _ (apw_move y e 0) (apw_move x e 2) ..).2, mul_div, mul_sum]
    --> ⊢ Φ s ≤ (∑ i, (3 / 4) ^ w0 * c * ∫ (d : Draw), apw_go d k (n - 1) (apw_move y (↑i) 0) (apw_move x (↑i) 2) (max r (y - 999)) (w + new) m2 (m + (new - old) * bit) ∂law) / 4
    grw [h1 s (by omega), avg]
    --> ⊢ (∑ e, Φ (nxt s e)) / 4 ≤ …
    gcongr with e
    --> e : Fin 4;  a✝ : e ∈ univ
    --> ⊢ Φ (nxt s e) ≤ (3 / 4) ^ w0 * c * ∫ (d : Draw), apw_go d k (n - 1) (apw_move y (↑e) 0) (apw_move x (↑e) 2) (max r (y - 999)) (w + new) m2 (m + (new - old) * bit) ∂law
    have := move_eq (y := y) (x := x) (by omega) (by omega) e
    --> this : ↑(apw_move y (↑e) 0) = ↑y + (step e).1 ∧ ↑(apw_move x (↑e) 2) = ↑x + (step e).2 ∧ -1 ≤ (step e).1 ∧ -1 ≤ (step e).2
    have := step_le e
    --> this : (step e).1 ≤ 1
    refine ih _ (by omega) _ _ _ _ _ _ _ B' (hB'.trans ((insert_subset (by simp) hB).trans (subset_insert ..))) g' (mk'.step e) ?_
    --> ⊢ (nxt s e).2.1 - o.1 + 1000 = ↑(apw_move y (↑e) 0) ∧ (nxt s e).2.2 - o.2 + 1000 = ↑(apw_move x (↑e) 2) ∧ #B' = w0 + (w + new) ∧ 0 < max r (y - 999) ∧ max r (y - 999) ≤ k ∧ n - 1 ≤ apw_move y (↑e) 0 ∧ n - 1 ≤ apw_move x (↑e) 2 ∧ apw_move y (↑e) 0 ≤ 1000 + max r (y - 999)
    simp only [nxt, Prod.fst_add, Prod.snd_add]
    --> ⊢ s.2.1 + (step e).1 - o.1 + 1000 = ↑(apw_move y (↑e) 0) ∧ s.2.2 + (step e).2 - o.2 + 1000 = ↑(apw_move x (↑e) 2) ∧ …
    and_intros <;> omega

theorem block_mean (hf : Wk.CNum.Facts) (hp : Likely Wk.CNum.Passes) {k : ℕ} (h0 : 0 < k) (hk : k ≤ apw_b) :
    ∫ d, apw_f d k ∂law ≤ 1 := by
  obtain ⟨⟨l0, l1, c1, -⟩, hb, -⟩ := hf
  --> l0 : 0 < apw_lam;  l1 : apw_lam < 0.45;  c1 : 1 < apw_C;  hb : apw_b ≤ 16 ∧ apw_T ≤ 1000
  have s0 : 0 < apw_stake k := by unfold apw_stake; /-> ⊢ 0 < min (0.8 * (apw_lam / (3 / 4)) ^ k) 1e-2 -/ positivity
  have := bet_mean (f := (apw_f · k)) (c := -apw_stake k) (μ := 1) ?_ (fun d => ?_) (hp.mono fun d h => by
    --> d : Draw;  h : Wk.CNum.Passes d
    --> ⊢ 1000000000 ≤ ∏ i ∈ range ?m.66, (1 + -apw_stake k * (apw_f (part d i) k - 1))
    have := (h.1 ((k - 1) / 4) (by omega) ((k - 1) % 4) (by omega)).resolve_left (by omega)
    --> this : 1000000000 ≤ ∏ i ∈ range (apw_samples (4 * ((k - 1) / 4) + (k - 1) % 4 + 1)), (1 + -apw_stake (4 * ((k - 1) / 4) + (k - 1) % 4 + 1) * (apw_f (part d i) (4 * ((k - 1) / 4) + (k - 1) % 4 + 1) - 1))
    rw [Nat.div_add_mod, Nat.sub_add_cancel h0] at this; /-> this : 1000000000 ≤ ∏ i ∈ range (apw_samples k), (1 + -apw_stake k * (apw_f (part d i) k - 1)) -/ exact this)
  --> this : 0 < -apw_stake k * (∫ (d : Draw), apw_f d k ∂law - 1)
  · nlinarith
  --> ⊢ Integrable (fun x => apw_f x k) law
  · obtain ⟨G, e⟩ : Dep _ (apw_f · k) := go_dep ..
    --> G : (Fin apw_T → Fin 4) → ℝ;  e : (fun x => apw_f x k) = fun d => G fun i => digit 4 d ↑i
    exact e ▸ integrable_digits 4 G
  --> d : Draw  ⊢ 0 ≤ 1 + -apw_stake k * (apw_f d k - 1)
  · obtain ⟨w, r, h, e⟩ : ∃ w r, r ≤ min k w ∧ apw_f d k = apw_q w * apw_pay k r := by
      unfold apw_f; apply go_range; /-> ⊢ 1 ≤ min k 1 -/ omega
    suffices apw_stake k * apw_f d k ≤ 1 by linarith
    rw [e, apw_stake, apw_q, apw_pay]
    --> ⊢ min (0.8 * (apw_lam / (3 / 4)) ^ k) 1e-2 * ((3 / 4) ^ w * (1 / apw_lam ^ r / if r = k ∧ k < apw_b then apw_C else 1)) ≤ 1
    calc _ ≤ (apw_lam / (3 / 4)) ^ r * ((3 / 4) ^ r * (1 / apw_lam ^ r / 1)) := ?_
      _ = 1 := by rw [div_pow]; /-> ⊢ apw_lam ^ r / (3 / 4) ^ r * ((3 / 4) ^ r * (1 / apw_lam ^ r / 1)) = 1 -/ field_simp
    --> ⊢ … ≤ (apw_lam / (3 / 4)) ^ r * ((3 / 4) ^ r * (1 / apw_lam ^ r / 1))
    gcongr ?_ * (?_ * (_ / ?_))
    --> ⊢ min (0.8 * (apw_lam / (3 / 4)) ^ k) 1e-2 ≤ (apw_lam / (3 / 4)) ^ r
    · exact min_le_of_left_le ((mul_le_of_le_one_left (by positivity) (by norm_num)).trans
        (pow_le_pow_of_le_one (by positivity) (by linarith) (by omega)))
    --> ⊢ (3 / 4) ^ w ≤ (3 / 4) ^ r
    · exact pow_le_pow_of_le_one (by positivity) (by linarith) (by omega)
    --> ⊢ 1 ≤ if r = k ∧ k < apw_b then apw_C else 1
    · split <;> linarith

theorem cross (hf : Wk.CNum.Facts) (hp : Likely Wk.CNum.Passes) (D : ℕ) : Cross D (apw_C * apw_lam ^ D) := by
  obtain ⟨⟨l0, l1, c1, -, b0⟩, ⟨-, hT⟩, -⟩ := id hf
  --> l0 : 0 < apw_lam;  l1 : apw_lam < 0.45;  c1 : 1 < apw_C;  b0 : 0 < apw_b;  hT : apw_T ≤ 1000
  obtain ⟨Φ, h1, h2, h3, h4⟩ := cross_of_block (fun n => if n = 0 then 1 else apw_C * apw_lam ^ n) rfl (fun _ => by positivity)
    (fun Φ y n hn h1 h2 x B hB g hx => by
      --> Φ : St → ℝ;  y n : ℕ;  hn : 0 < n;  h1 : ∀ (x : St), x.2.1 < ↑y + ↑n → Φ x ≤ avg Φ x
      --> h2 : ∀ (r : ℕ), 0 < r → r ≤ n → Worth Φ (y + r) (if n - r = 0 then 1 else apw_C * apw_lam ^ (n - r))
      --> x : St;  B : Finset Site;  hB : B ⊆ insert x.2 x.1;  g : Good y B;  hx : x.2.1 = ↑y
      --> ⊢ Φ x ≤ (3 / 4) ^ #B * if n = 0 then 1 else apw_C * apw_lam ^ n
      have lt (a) (ha : a ∈ B) := (g a ha).2.1
      --> lt : ∀ a ∈ B, a.1 < ↑y
      have := block (Φ := Φ) (k := min n apw_b) (w0 := #B) (c := apw_C * apw_lam ^ n) hx (fun x _ => h1 x (by omega))
        (fun r r0 hr x B a b c => (h2 r r0 (by omega) x B a b c).trans ?_) apw_T 1000 1000 1 1 (apw_bit (apw_hash 1000 1000)) 0 x
        (insert x.2 B) (insert_subset (by simp) hB) ?_ ?_ (by rw [card_insert_of_notMem fun h => (lt _ h).ne hx]; /-> ⊢ x.2.1 - x.2.1 + 1000 = ↑1000 ∧ x.2.2 - x.2.2 + 1000 = ↑1000 ∧ #B + 1 = #B + 1 ∧ 0 < 1 ∧ 1 ≤ min n apw_b ∧ apw_T ≤ 1000 ∧ apw_T ≤ 1000 ∧ 1000 ≤ 1000 + 1 -/ omega)
      --> this : Φ x ≤ (3 / 4) ^ #B * (apw_C * apw_lam ^ n) * ∫ (d : Draw), apw_go d (min n apw_b) apw_T 1000 1000 1 1 (apw_bit (apw_hash 1000 1000)) 0 ∂law
      · rw [if_neg hn.ne']
        --> ⊢ Φ x ≤ (3 / 4) ^ #B * (apw_C * apw_lam ^ n)
        exact this.trans (mul_le_of_le_one_right (by positivity) (block_mean hf hp (by omega) (by omega)))
      --> hB : B✝ ⊆ insert x✝.2 x✝.1;  g : Good y B✝;  hx : x✝.2.1 = ↑y;  lt : ∀ a ∈ B✝, a.1 < ↑y;  r : ℕ
      --> r0 : 0 < r;  hr : r ≤ min n apw_b;  a : B ⊆ insert x.2 x.1;  b : Good (y + r) B;  c : x.2.1 ≤ ↑(y + r)
      --> ⊢ ((3 / 4) ^ #B * if n - r = 0 then 1 else apw_C * apw_lam ^ (n - r)) ≤ (3 / 4) ^ #B * (apw_C * apw_lam ^ n * apw_pay (min n apw_b) r)
      · gcongr
        --> ⊢ (if n - r = 0 then 1 else apw_C * apw_lam ^ (n - r)) ≤ apw_C * apw_lam ^ n * apw_pay (min n apw_b) r
        obtain ⟨n, rfl⟩ := Nat.exists_eq_add_of_le (le_min_iff.1 hr).1
        --> hn : 0 < r + n;  h1 : ∀ (x : St), x.2.1 < ↑y + ↑(r + n) → Φ x ≤ avg Φ x
        --> h2 : ∀ (r_1 : ℕ), 0 < r_1 → r_1 ≤ r + n → Worth Φ (y + r_1) (if r + n - r_1 = 0 then 1 else apw_C * apw_lam ^ (r + n - r_1))
        --> hr : r ≤ min (r + n) apw_b
        --> ⊢ (if r + n - r = 0 then 1 else apw_C * apw_lam ^ (r + n - r)) ≤ apw_C * apw_lam ^ (r + n) * apw_pay (min (r + n) apw_b) r
        rw [apw_pay, Nat.add_sub_cancel_left, pow_add]
        --> ⊢ (if n = 0 then 1 else apw_C * apw_lam ^ n) ≤ apw_C * (apw_lam ^ r * apw_lam ^ n) * (1 / apw_lam ^ r / if r = min (r + n) apw_b ∧ min (r + n) apw_b < apw_b then apw_C else 1)
        split_ifs with e <;> first | omega | (field_simp; simp [e, c1.le])
      --> ⊢ Good (y + 1) (insert x.2 B)
      · clear h1 h2; unfold Good at *; /-> g : ∀ a ∈ B, 0 ≤ a.1 ∧ a.1 < ↑y ∧ ∀ b ∈ B, a.1 = b.1 → a.2 < b.2 + 50  ⊢ ∀ a ∈ insert x.2 B, 0 ≤ a.1 ∧ a.1 < ↑(y + 1) ∧ ∀ b ∈ insert x.2 B, a.1 = b.1 → a.2 < b.2 + 50 -/ grind
      --> ⊢ Marked x.2 x.2 (insert x.2 B) (apw_bit (apw_hash 1000 1000)) 0
      · refine (forall_mem_insert ..).2 ⟨by simp [apw_bit], fun a ha _ => ?_⟩
        --> a : Site;  ha : a ∈ B;  x✝ : x.2.1 ≤ a.1
        --> ⊢ (a.2 < x.2.2 + 25 ∧ x.2.2 < a.2 + 25) ∧ (if (a.1 + a.2) % 2 = (x.2.1 + x.2.2) % 2 then apw_bit (apw_hash 1000 1000) else 0).testBit (apw_hash (a.1 - x.2.1 + 1000).toNat (a.2 - x.2.2 + 1000).toNat) = true
        have := lt a ha; omega) D
  --> Φ : St → ℝ;  h1 : ∀ (x : St), 0 ≤ Φ x;  h2 : ∀ (x : St), avg Φ x ≤ Φ x
  --> h3 : ∀ (z : Site), Φ (∅, z) ≤ if D = 0 then 1 else apw_C * apw_lam ^ D
  --> h4 : ∀ (A : Finset Site) (z : Site), ↑D ≤ z.1 → ∀ a ∈ insert z A, a.1 ≤ 0 → ∃ B ⊆ A, Good D B ∧ (3 / 4) ^ #B ≤ Φ (A, z)
  exact ⟨Φ, h1, h2, fun z => (h3 z).trans (by split <;> simp [*, c1.le]), h4⟩

end Ap.Wk
end

section -- Wk.Mixing
namespace Ap.Wk
open Trap Finset Numerics

theorem mixing [NeZero ap_L] (hP : Ap.Par.Facts) (hC : Wk.CNum.Facts) (hM : Wk.MNum.Facts) (hp : MC.Likely Wk.CNum.Passes)
    {V : ℝ} (hV : 4.29 ≤ V ∧ V ≤ 4.3) : ∃ μ, Mixing ap_L V μ apw_wrap apw_surf apw_bulk := by
  have hc := cross hC hp
  --> hc : ∀ (D : ℕ), Cross D (apw_C * apw_lam ^ D)
  have hL : 50 ≤ ap_L := hP.1.1
  obtain ⟨⟨l0, l1, c1, -⟩, -⟩ := hC
  --> l0 : 0 < apw_lam;  l1 : apw_lam < 0.45;  c1 : 1 < apw_C
  choose m hm using std_lim hc hL (by linarith) l0 l1
  --> m : Fin ap_L → ℝ
  --> hm : ∀ (x : Fin ap_L) (k : ℕ), |std x k - m x| ≤ (2 * ↑k + 9) ^ 2 / 2 * (apw_C * apw_lam ^ k)
  have h (x) : |4 * m x - value| ≤ apw_wrap := by
    grw [abs_sub_le _ (4 * std x ap_L), (hc _).wrap x hM.1.1, ← mul_sub, abs_mul, abs_sub_comm, hm, apw_wrap, MC.tail, Nat.abs_ofNat]
    --> ⊢ 4 * ((2 * ↑ap_L + 9) ^ 2 / 2 * (apw_C * apw_lam ^ ap_L)) + ((↑apw_K ^ 2 + 6 * ↑apw_K + 21) * ((2 * ↑ap_L + 4) * (apw_C * apw_lam ^ ap_L)) + (3 / 4) ^ apw_K * (↑apw_K ^ 2 + 6 * ↑apw_K + 21)) ≤ (↑apw_K ^ 2 + 6 * ↑apw_K + 21) * ((2 * ↑ap_L + 4) * apw_C * apw_lam ^ ap_L + (3 / 4) ^ apw_K) + 2 * (2 * ↑ap_L + 9) ^ 2 * apw_C * apw_lam ^ ap_L
    linarith
  have L0 : (0 : ℝ) < ap_L := by positivity
  replace h : |4 * ∑ x, m x - ap_L * value| ≤ ap_L * apw_wrap := by
    simpa [mul_sum] using (abs_sum_le_sum_abs _ univ).trans (sum_le_sum fun x _ => h x)
  refine ⟨(∑ x, m x - ap_L * V / 4) / (1 - r0 ^ 2), ⟨?_, ?_⟩, fun {d n _} _ _ => (hc (n - d)).surf hL (by omega),
    fun {n j} _ _ h => (bulk (k := j / 2 - n) hc hL hm (by omega) h).trans_eq (by norm_num [apw_bulk, r0])⟩
  --> ⊢ |(∑ x, m x - ↑ap_L * V / 4) / (1 - r0 ^ 2)| ≤ 100 * ↑ap_L
  · grw [hM.1.2.le] at h
    --> h : |4 * ∑ x, m x - ↑ap_L * value| ≤ ↑ap_L * 1
    have h1 := MC.le_value 0
    --> h1 : ∑ k ∈ range 0, Problem.survival k ≤ value
    have h2 := MC.value_le 0
    --> h2 : value ≤ ∑ k ∈ range 0, Problem.survival k + (∑ w, MC.tail #(Problem.visited w)) / 4 ^ 0
    norm_num [MC.tail, r0, abs_le] at h h1 h2 ⊢
    --> h : ↑ap_L * value ≤ 4 * ∑ x, m x + ↑ap_L ∧ 4 * ∑ x, m x ≤ ↑ap_L + ↑ap_L * value;  h1 : 0 ≤ value
    --> h2 : value ≤ 21
    --> ⊢ -(100 * ↑ap_L) ≤ (∑ x, m x - ↑ap_L * V / 4) / (2379 / 2500) ∧ (∑ x, m x - ↑ap_L * V / 4) / (2379 / 2500) ≤ 100 * ↑ap_L
    constructor <;> nlinarith
  --> ⊢ |4 * (1 - r0 ^ 2) * ((∑ x, m x - ↑ap_L * V / 4) / (1 - r0 ^ 2)) / ↑ap_L - (value - V)| ≤ apw_wrap
  · grw [← (div_le_iff₀' L0).2 h, ← abs_of_pos L0, ← abs_div, abs_of_pos L0]
    --> ⊢ … ≤ |(4 * ∑ x, m x - ↑ap_L * value) / ↑ap_L|
    apply le_of_eq; congr 1; norm_num [r0]; field_simp; /-> ⊢ ((∑ x, m x) * 4 - ↑ap_L * V) * 2500 - 625 * ↑ap_L * 4 * (value - V) = 625 * 4 * ((∑ x, m x) * 4 - ↑ap_L * value) -/ ring

end Ap.Wk
end

section -- Ap.Tail
namespace Ap
noncomputable section
open Trap Finset Matrix Numerics

def jet (f : ℕ → ℝ) : Jet := ⟨f 0, f 1, f 1, f 2⟩

theorem jet_cases (k : Fin 4) : ∃ m < 3, (k = 3 ↔ m = 2) ∧ (∀ f, Jet.c k (jet f) = f m) ∧ ∀ Y, 0 ≤ Y → crude Y k = √Y ^ m :=
  ⟨(k + 1) / 2, by fin_cases k <;> simp +contextual [jet, crude]⟩

structure TailFacts : Prop where
  par : Par.Facts
  win : Win.Facts
  num : TailNum.Facts
  cross : Wk.CNum.Facts
  mix : Wk.MNum.Facts
  chance : MC.Likely fun d => Win.Passes d ∧ Wk.CNum.Passes d

theorem Par.Facts.neZero (P : Par.Facts) : NeZero ap_L := ⟨Nat.ne_zero_of_lt P.1.1⟩

theorem even_transfer (V : ℝ) {L N : ℕ} [NeZero L] (ψ : Row L N → Jet) (h : IsEven ψ) :
    IsEven (transfer V L N *ᵥ ψ) ∧ IsEven (ψ ᵥ* transfer V L N) :=
  let ⟨_, _, _, _, k⟩ := Ga.hasFock (L := L) V one_lt_two; k.even ψ h

theorem TailFacts.tail (T : TailFacts) {V : ℝ} (hV : 4.29 ≤ V ∧ V ≤ 4.3) :
    ∃ μ : ℝ, |μ| ≤ 100 * ap_L ∧ |4 * (1 - r0 ^ 2) * μ / ap_L - (value - V)| ≤ apw_wrap ∧ ∀ j n, ap_par ap_c 0 ≤ n ∧ 2 * n + 4 ≤ j →
      Bounded ap_theta (fun N => transfer V ap_L N ^ (j + 1) - (⟨1, 0, 0, μ⟩ : Jet) • transfer V ap_L N ^ j) (jet (ap_eps j n)) := by
  obtain ⟨P, F, ⟨⟨d5, hc⟩, -⟩, C, M, hp⟩ := T
  --> P : Par.Facts;  F : Win.Facts;  C : Wk.CNum.Facts;  M : Wk.MNum.Facts
  --> hp : MC.Likely fun d => Win.Passes d ∧ Wk.CNum.Passes d;  d5 : 5 ≤ ap_par ap_c 0
  --> hc : ∀ j < 64, j < 2 * ap_par ap_c 0 ∨ ap_case j 2 = ap_c
  have := P.neZero; have θ1 := P.one_lt; have θ2 := P.1.2.2.2
  --> this : NeZero ap_L;  θ1 : 1 < ap_theta;  θ2 : ap_theta ≤ 1.05
  obtain ⟨H, _, _, v, h⟩ := Ga.hasFock (L := ap_L) V θ1
  --> H : Type;  w✝¹ : SeminormedAddCommGroup H;  w✝ : InnerProductSpace ℝ H
  --> v : {j : ℕ} → Cfg ap_L j → ℝ → Fin 4 → H;  h : Fock ap_L V ap_theta fun {j} => v
  obtain ⟨μ, hM⟩ := Wk.mixing P C M (hp.mono fun _ h => h.2) hV
  --> μ : ℝ;  hM : Mixing ap_L V μ apw_wrap apw_surf apw_bulk
  replace hp := hp.mono fun _ h => h.1
  --> hp : MC.Likely Win.Passes
  replace hV : 0 ≤ V ∧ V ≤ 5 := ⟨by linarith, by linarith⟩
  refine ⟨μ, hM.rate.1, hM.rate.2, fun j n ⟨n1, n2⟩ => ?_⟩
  --> j n : ℕ;  x✝ : ap_par ap_c 0 ≤ n ∧ 2 * n + 4 ≤ j;  n1 : ap_par ap_c 0 ≤ n;  n2 : 2 * n + 4 ≤ j
  have d30 : ap_par ap_c 0 ≤ 30 := (F.2.1 _ (F.fits (j := 63) (by omega) (lt_add_one 2)).1).2.1
  have η : 0 < ap_eta ∧ ap_eta ≤ 0.1 := by unfold ap_eta; /-> ⊢ 0 < (1 - 1 / ap_theta ^ 2) / 2 ∧ (1 - 1 / ap_theta ^ 2) / 2 ≤ 0.1 -/ constructor <;> field_simp <;> nlinarith only [θ1, θ2]
  refine h.tail θ1 ⟨by unfold ap_eta; ring, η⟩ hV (thick P F hp (fun j hj => ?_)) hM d5 n1 (δ1 := ap_delta n)
    (lt_add_of_le_of_pos (le_abs_self _) (by norm_num)) (by unfold ap_delta; positivity) n2 fun k => ?_
  --> x✝ : ap_par ap_c 0 ≤ n ∧ 2 * n + 4 ≤ j✝;  n2 : 2 * n + 4 ≤ j✝;  hj : 2 * ap_par ap_c 0 ≤ j
  --> ⊢ Fits ap_c j
  · exact (hc (min j 63) (by omega)).resolve_left (by omega) ▸ F.fits (by omega) (lt_add_one 2)
  --> k : Fin 4
  --> ⊢ Real.exp (↑ap_L * ap_val ap_c 3) * (8 / ap_eta * ap_delta n * crude (Ytail ap_L ap_eta (↑j + 1)) k + if k = 3 then apw_bulk j n else 0) < (Jet.c k) (jet (ap_eps j n))
  obtain ⟨m, -, e0, e1, e2⟩ := jet_cases k
  --> m : ℕ;  e0 : k = 3 ↔ m = 2;  e1 : ∀ (f : ℕ → ℝ), (Jet.c k) (jet f) = f m
  --> e2 : ∀ (Y : ℝ), 0 ≤ Y → crude Y k = √Y ^ m
  rw [e1, e2 _ (by have := η.1; unfold Ytail; positivity)]; simp only [e0]
  --> ⊢ Real.exp (↑ap_L * ap_val ap_c 3) * (8 / ap_eta * ap_delta n * √(Ytail ap_L ap_eta (↑j + 1)) ^ m + if m = 2 then apw_bulk j n else 0) < ap_eps j n m
  exact lt_add_of_pos_right _ (by norm_num)

end
end Ap
end

section -- Ga.Op
/-! Kernels as operators on `ℓ²`, with weight `r ^ deg` on both sides. -/
namespace Ap.Ga.Alg
noncomputable section
open Finset Real Matrix Function InnerProductSpace
set_option maxHeartbeats 200000

variable {I ι : Type} [Fintype ι] [DecidableEq ι] {E : Alg I ι} {r : ℝ} {F G : I × I → ℝ}

theorem Tame.swap (h : E.ker.Tame F) : E.ker.Tame (F ·.swap) := fun a ha => ((h a ha).comp _).mono 0 (by simp [add_comm])
theorem Tame.row (h : E.ker.Tame F) (x) : E.Tame fun y => F (x, y) := (Tame.slice (K := curry F) h x).2

theorem Tame.gram (h : E.ker.Tame F) (k : E.ker.Tame G) (h0 : 0 < r) (h1 : r < 1) :
    E.ker.Tame fun z => E.ip r (fun y => F (z.1, y)) fun y => G (z.2, y) := fun a ha => by
  --> ⊢ Bd (fun x => a * ↑(E.ker.deg x)) fun z => E.ip r (fun y => F (z.1, y)) fun y => G (z.2, y)
  obtain ⟨b, hb, b1, b2⟩ : ∃ b > 0, b < a ∧ b < -log r / 2 := by
    simpa using exists_between (lt_min ha (half_pos (neg_pos.2 (log_neg h0 h1))))
  obtain ⟨C, h⟩ := bd_iff.1 (((h b hb).comp Prod.fst).mul ((k b hb).comp Prod.snd))
  --> C : ℝ
  --> h : ∀ (x : (I × I) × I × I), ‖F x.1 * G x.2‖ ≤ C * rexp (b * ↑(E.ker.deg x.1) + b * ↑(E.ker.deg x.2))
  refine .mono (w := (b * E.ker.deg ·)) (bd_iff.2 ⟨C * ∑' y, exp ((log r + 2 * b) * E.deg y), fun z =>
    tsum_of_norm_bounded (((E.summable _ (by linarith)).hasSum.mul_left _).mul_right _) fun y => ?_⟩) 0 fun _ => by grw [b1, zero_add]
  --> z : I × I;  y : I
  --> ⊢ ‖r ^ E.deg y * ((fun y => F (z.1, y)) y * (fun y => G (z.2, y)) y)‖ ≤ C * rexp ((log r + 2 * b) * ↑(E.deg y)) * rexp (b * ↑(E.ker.deg z))
  grw [norm_mul, h (_, _), norm_of_nonneg (by positivity), ← exp_log (pow_pos h0 _)]
  --> ⊢ rexp (log (r ^ E.deg y)) * (C * rexp (b * ↑(E.ker.deg ((z.1, y), z.2, y).1) + b * ↑(E.ker.deg ((z.1, y), z.2, y).2))) ≤ …
  simp only [log_pow, ker_deg, Nat.cast_add, mul_left_comm _ C, ← exp_add, mul_assoc]; ring_nf; /-> ⊢ C * rexp (↑(E.deg y) * log r + ↑(E.deg y) * b * 2 + b * ↑(E.deg z.1) + b * ↑(E.deg z.2)) ≤ C * rexp (↑(E.deg y) * log r + ↑(E.deg y) * b * 2 + b * ↑(E.deg z.1) + b * ↑(E.deg z.2)) -/ rfl

abbrev L2 (I : Type) := lp (fun _ : I => ℝ) 2
scoped instance l2SMul : SMul ℝ (L2 I) := inferInstance
scoped instance l2Module : Module ℝ (L2 I) := inferInstance
scoped instance opSMul : SMul ℝ (L2 I →L[ℝ] L2 I) := inferInstance
scoped instance opT2 : T2Space (L2 I →L[ℝ] L2 I) := inferInstance
theorem l2_inner (u v : L2 I) : inner ℝ u v = ∑' x, v x * u x := rfl

variable [DecidableEq I] (E r F)

def unit (x : I) : L2 I := lp.single 2 x 1
@[simp] theorem unit_inner (x) (v : L2 I) : inner ℝ (unit x) v = v x := by simp [unit, lp.inner_single_left]
@[simp] theorem unit_norm (x : I) : ‖unit x‖ = 1 := by simp [unit]
theorem unit_apply (x y : I) : unit x y = if y = x then 1 else 0 := by simp [unit, Pi.single_apply]

def toOp : L2 I →L[ℝ] L2 I := ∑' z, (r ^ E.ker.deg z * F z) • rankOne ℝ (unit z.1) (unit z.2)
abbrev nor : ℝ := ‖E.toOp r F‖

theorem nor_smul (c : ℝ) : E.nor r (c • F) = |c| * E.nor r F := by
  simp only [nor, toOp, Pi.smul_apply, smul_eq_mul, mul_left_comm _ c, mul_smul c, tsum_const_smul'' c, norm_smul, norm_eq_abs]
theorem toOp_swap : E.toOp r (F ·.swap) = star (E.toOp r F) := by
  rw [toOp, toOp, tsum_star, ← (Equiv.prodComm I I).tsum_eq]; /-> ⊢ ∑' (c : I × I), (r ^ E.ker.deg ((Equiv.prodComm I I) c) * F ((Equiv.prodComm I I) c).swap) • ((rankOne ℝ) (unit ((Equiv.prodComm I I) c).1)) (unit ((Equiv.prodComm I I) c).2) = ∑' (b : I × I), star ((r ^ E.ker.deg b * F b) • ((rankOne ℝ) (unit b.1)) (unit b.2)) -/ simp only [Equiv.prodComm_apply, ker_deg, Prod.fst_swap, Prod.snd_swap, add_comm, Prod.swap_swap, star_smul, star_trivial, ContinuousLinearMap.star_eq_adjoint, adjoint_rankOne]

variable {E r F} (h0 : 0 < r) (h1 : r < 1) (h : E.ker.Tame F)
include h0 h1 h

theorem toOp_sum : HasSum (fun z => (r ^ E.ker.deg z * F z) • rankOne ℝ (unit z.1) (unit z.2)) (E.toOp r F) :=
  ((h.summable (t := r) ((abs_of_pos h0).trans_lt h1)).norm.of_norm_bounded (by simp only [ker_deg, norm_smul, norm_mul, norm_pow, norm_eq_abs, norm_rankOne, unit_norm, mul_one, Std.le_refl, implies_true])).hasSum

theorem nor_add (k : E.ker.Tame G) : E.nor r (F + G) ≤ E.nor r F + E.nor r G := by
  grw [← norm_add_le, ← ((toOp_sum h0 h1 h).add (toOp_sum h0 h1 k)).tsum_eq]; simp only [← add_smul, ← mul_add]; /-> ⊢ E.nor r (F + G) ≤ ‖∑' (b : I × I), (r ^ E.ker.deg b * (F b + G b)) • ((rankOne ℝ) (unit b.1)) (unit b.2)‖ -/ rfl

theorem nor_le_ip : E.nor r F ≤ E.ker.ip r 1 1 + E.ker.ip r F F := by
  have k : E.ker.Tame 1 := tame_of_le 1 (by simp)
  refine tsum_of_norm_bounded ((k.ip k ((abs_of_pos h0).trans_lt h1)).add (h.ip h ((abs_of_pos h0).trans_lt h1))) fun z => ?_
  --> z : I × I
  --> ⊢ ‖(r ^ E.ker.deg z * F z) • ((rankOne ℝ) (unit z.1)) (unit z.2)‖ ≤ r ^ E.ker.deg z * (1 z * 1 z) + r ^ E.ker.deg z * (F z * F z)
  rw [← mul_add]; simp only [ker_deg, norm_smul, norm_mul, norm_pow, norm_eq_abs, abs_of_pos h0, norm_rankOne, unit_norm, mul_one, Pi.one_apply]; gcongr; /-> ⊢ |F z| ≤ 1 + F z * F z -/ nlinarith [sq_abs (F z), abs_nonneg (F z)]

theorem toOp_apply (v x) : E.toOp r F v x = r ^ E.deg x * E.ip r (fun y => F (x, y)) v := by
  have := (((toOp_sum h0 h1 h).mapL (.apply ℝ _ v)).mapL (innerSL ℝ (unit x))).tsum_eq
  --> this : ∑' (b : I × I), ((innerSL ℝ) (unit x)) (((ContinuousLinearMap.apply ℝ ↥(L2 I)) v) ((r ^ E.ker.deg b * F b) • ((rankOne ℝ) (unit b.1)) (unit b.2))) = ((innerSL ℝ) (unit x)) (((ContinuousLinearMap.apply ℝ ↥(L2 I)) v) (E.toOp r F))
  simp only [ker_deg, map_smul, ContinuousLinearMap.apply_apply, rankOne_apply, unit_inner, coe_innerSL_apply, unit_apply, smul_eq_mul, mul_ite, mul_one, mul_zero] at this
  --> this : (∑' (b : I × I), if x = b.1 then r ^ (E.deg b.1 + E.deg b.2) * F b * ↑v b.2 else 0) = ↑((E.toOp r F) v) x
  rw [← this, ← (Prod.mk_right_injective x).tsum_eq] <;> simp +contextual only [↓reduceIte, pow_add, mul_assoc, tsum_mul_left, ip, support_subset_iff, ne_eq, ite_eq_right_iff, mul_eq_zero, pow_eq_zero_iff', Classical.not_imp, not_or, not_and, Decidable.not_not, Set.mem_range, exists_apply_eq_apply, implies_true]

theorem toOp_unit (x y) : E.toOp r F (unit y) x = r ^ E.ker.deg (x, y) * F (x, y) := by
  simp [toOp_apply h0 h1 h, ip, unit_apply, pow_add, mul_assoc]

theorem nor_gram : E.nor r (fun z => E.ip (r ^ 2) (fun y => F (z.1, y)) fun y => F (z.2, y)) = E.nor r F * E.nor r F := by
  have ext {A B : L2 I →L[ℝ] L2 I} (h : ∀ y, A (unit y) = B (unit y)) : A = B := star_injective <| by
    --> A B : ↥(L2 I) →L[ℝ] ↥(L2 I);  h : ∀ (y : I), A (unit y) = B (unit y)  ⊢ star A = star B
    ext v y; /-> v : ↥(L2 I);  y : I  ⊢ ↑((star A) v) y = ↑((star B) v) y -/ simp only [← unit_inner, ContinuousLinearMap.star_eq_adjoint, ContinuousLinearMap.adjoint_inner_right, h]
  refine .trans (congrArg norm (ext fun y => ?_)) CStarRing.norm_self_mul_star
  --> y : I  ⊢ (E.toOp r …) (unit y) = (E.toOp r F * star (E.toOp r F)) (unit y)
  ext x
  --> x : I  ⊢ ↑(… (unit y)) x = ↑((E.toOp r F * star (E.toOp r F)) (unit y)) x
  rw [toOp_unit h0 h1 (h.gram h (by positivity) (by nlinarith)), ← unit_inner, ContinuousLinearMap.mul_apply,
    ← ContinuousLinearMap.adjoint_inner_left, ← ContinuousLinearMap.star_eq_adjoint, ← toOp_swap, l2_inner, ip, ← tsum_mul_left]
  --> ⊢ ∑' (x_1 : I), r ^ E.ker.deg (x, y) * ((r ^ 2) ^ E.deg x_1 * (F ((x, y).1, x_1) * F ((x, y).2, x_1))) = ∑' (x_1 : I), ↑((E.toOp r fun x => F x.swap) (unit y)) x_1 * ↑((E.toOp r fun x => F x.swap) (unit x)) x_1
  exact tsum_congr fun _ => by simp [toOp_unit h0 h1 h.swap]; /-> ⊢ r ^ (E.deg x + E.deg y) * ((r ^ 2) ^ E.deg x✝ * (F (x, x✝) * F (y, x✝))) = r ^ (E.deg x✝ + E.deg y) * F (y, x✝) * (r ^ (E.deg x✝ + E.deg x) * F (x, x✝)) -/ ring

theorem nor_cr (σ w b) (hw : ∀ i, w (b, i) = 0) : E.nor r (E.ker.op false true σ w F) ≤
    √(r ^ 2 * (∑ i, w i ^ 2) * E.nor r F ^ 2 + (r ^ 2 * E.nor r (E.ker.op false false σ w F)) ^ 2) := by
  wlog hb : b = false generalizing F σ w b
  --> this : ∀ {F : I × I → ℝ}, E.ker.Tame F → ∀ (σ : Bool) (w : Bool × ι → ℝ) (b : Bool), (∀ (i : ι), w (b, i) = 0) → b = false → E.nor r (((E.ker.op false true σ) w) F) ≤ √((r ^ 2 * ∑ i, w i ^ 2) * E.nor r F ^ 2 + (r ^ 2 * E.nor r (((E.ker.op false false σ) w) F)) ^ 2)
  --> hb : ¬b = false
  · have e (κ) : E.ker.op false κ (!σ) (fun z => w (!z.1, z.2)) (F ·.swap) = (E.ker.op false κ σ w F ·.swap) := by
      ext ⟨x, y⟩; /-> x y : I  ⊢ … (fun x => F x.swap) (x, y) = ((E.ker.op false κ σ) w) F (x, y).swap -/ simp only [ker_op, Bool.not_true, Prod.swap_prod_mk, Bool.bne_not, Bool.false_and, eps_false, p, mul_one, Bool.not_not, Bool.not_false, one_mul, add_comm]
    simpa only [nor, e, toOp_swap, norm_star (E.toOp _ _), Bool.not_not, Fintype.sum_prod_type, Bool.not_bijective.sum_comp fun b => ∑ i, w (b, i) ^ 2] using
      this h.swap (!σ) (fun z => w (!z.1, z.2)) false (by cases b; exacts [absurd rfl hb, hw]) rfl
  --> hb : b = false
  subst hb
  --> hw : ∀ (i : ι), w (false, i) = 0
  refine ContinuousLinearMap.opNorm_le_of_unit_norm (sqrt_nonneg _) fun v hv => le_sqrt_of_sq_le ?_
  --> v : ↥(L2 I);  hv : ‖v‖ = 1  ⊢ ‖(E.toOp r (((E.ker.op false true σ) w) F)) v‖ ^ 2 ≤ … + …
  have t : E.Tame v := tame_of_le _ (lp.norm_apply_le_norm two_ne_zero v)
  have ht : |r ^ 2| < 1 := (abs_sq r).trans_lt (pow_lt_one₀ h0.le h1 two_ne_zero)
  let ap (F : I × I → ℝ) (x) := E.ip r (fun y => F (x, y)) v
  have k : E.Tame (ap F) := (h.gram (G := (v ·.2)) (fun a ha => ((t a ha).comp _).mono 0 (by simp only [ker_deg, Nat.cast_add, zero_add, ha, mul_le_mul_iff_right₀, le_add_iff_nonneg_left, Nat.cast_nonneg, implies_true])) h0 h1).swap.row E.vac
  have n {F} (h : E.ker.Tame F) : ‖E.toOp r F v‖ ^ 2 = E.ip (r ^ 2) (ap F) (ap F) := by
    rw [← real_inner_self_eq_norm_sq, l2_inner]; /-> ⊢ ∑' (x : I), ↑((E.toOp r F) v) x * ↑((E.toOp r F) v) x = E.ip (r ^ 2) (ap F) (ap F) -/ exact tsum_congr fun _ => by simp only [toOp_apply h0 h1 h, ap]; /-> x✝ : I  ⊢ r ^ E.deg x✝ * E.ip r (fun y => F (x✝, y)) ↑v * (r ^ E.deg x✝ * E.ip r (fun y => F (x✝, y)) ↑v) = (r ^ 2) ^ E.deg x✝ * (E.ip r (fun y => F (x✝, y)) ↑v * E.ip r (fun y => F (x✝, y)) ↑v) -/ ring
  have e (κ) : ap (E.ker.op false κ σ w F) = E.op false κ σ (fun i => w (true, i)) (ap F) := by
    ext x; rw [E.op_act, ← (E.act_hasSum _ _ x fun x => (h.row x).ip t ((abs_of_pos h0).trans_lt h1)).tsum_eq]
    --> x : I
    --> ⊢ ap (((E.ker.op false κ σ) w) F) x = ∑' (b : I), E.act false (fun i k => if k = (κ, σ) then w (true, i) else 0) (fun x => r ^ E.deg b * (F (x, b) * ↑v b)) x
    simp only [ap, ip, ker_op, act_mul, ← op_act]; /-> ⊢ ∑' (x_1 : I), r ^ E.deg x_1 * ((((E.op false κ σ) fun i => w (true, i)) (fun x => F (x, x_1)) x + eps (false && (κ ^^ σ)) * E.p false x * E.p false x_1 * ((E.op false κ !σ) fun i => w (false, i)) (fun y => F (x, y)) x_1) * ↑v x_1) = ∑' (b : I), r ^ E.deg b * (((E.op false κ σ) fun i => w (true, i)) (fun y => F (y, b)) x * ↑v b) -/ simp only [Bool.false_and, eps_false, one_mul, hw, ← Pi.zero_def, map_zero, LinearMap.zero_apply, Pi.zero_apply, mul_zero, add_zero]
  refine le_trans (b := r ^ 2 * (∑ i, w i ^ 2) * ‖E.toOp r F v‖ ^ 2 + (r ^ 2) ^ 2 * ‖E.toOp r (E.ker.op false false σ w F) v‖ ^ 2) ?_
    (by rw [mul_pow]; /-> ⊢ (r ^ 2 * ∑ i, w i ^ 2) * ‖(E.toOp r F) v‖ ^ 2 + (r ^ 2) ^ 2 * ‖(E.toOp r (((E.ker.op false false σ) w) F)) v‖ ^ 2 ≤ … + (r ^ 2) ^ 2 * … ^ 2 -/ gcongr <;> exact ContinuousLinearMap.unit_le_opNorm _ v hv.le)
  --> ⊢ … ≤ (r ^ 2 * ∑ i, w i ^ 2) * ‖(E.toOp r F) v‖ ^ 2 + (r ^ 2) ^ 2 * ‖(E.toOp r (((E.ker.op false false σ) w) F)) v‖ ^ 2
  rw [n h, n (h.op false true σ w), n (h.op false false σ w), e, e, ip_adj _ _ _ ht k (k.op _ _ _ _), op_ccr]
  --> ⊢ r ^ 2 * E.ip (r ^ 2) (eps false • ((E.op false true σ) fun i => w (true, i)) (((E.op false false σ) fun i => w (true, i)) (ap F)) + (((fun i => w (true, i)) ⬝ᵥ fun i => w (true, i)) * brk false (false, σ) (true, σ)) • ap F) (ap F) ≤ (r ^ 2 * ∑ i, w i ^ 2) * E.ip (r ^ 2) (ap F) (ap F) + (r ^ 2) ^ 2 * E.ip (r ^ 2) (((E.op false false σ) fun i => w (true, i)) (ap F)) (((E.op false false σ) fun i => w (true, i)) (ap F))
  simp only [eps_false, one_smul, dotProduct, ← sq, brk, Prod.mk.injEq, Bool.not_false, and_self, ↓reduceIte, Bool.false_eq_true, mul_one, k.op, Tame.op, k, Tame.smul, add_ip ht, ip_adj _ _ _ ht, ip_smul, Fintype.sum_prod_type, Fintype.univ_bool, mem_singleton, Bool.true_eq_false, not_false_eq_true, sum_insert, sum_singleton, hw, ne_eq, OfNat.ofNat_ne_zero, zero_pow, sum_const_zero, add_zero]; /-> ⊢ r ^ 2 * (r ^ 2 * … + (∑ x, w (true, x) ^ 2) * E.ip (r ^ 2) (ap F) (ap F)) ≤ (r ^ 2 * ∑ x, w (true, x) ^ 2) * E.ip (r ^ 2) (ap F) (ap F) + (r ^ 2) ^ 2 * E.ip (r ^ 2) (((E.op false false σ) fun i => w (true, i)) (ap F)) (((E.op false false σ) fun i => w (true, i)) (ap F)) -/ linarith

end
end Ap.Ga.Alg
end

section -- Ga.Square
/-! The operator norm of a Gaussian kernel whose blocks are diagonal in one orthonormal basis, by repeated squaring. -/
namespace Ap.Ga
noncomputable section
open Finset Real Matrix Function Alg
set_option maxHeartbeats 400000

variable {I ι : Type} [Fintype ι] [DecidableEq ι] {E : Alg I ι} {r t : ℝ} (O : Matrix ι ι ℝ)

/-- A mode with reflections `a`, `eps c * a` and transmission `b` has norm at most `l ^ -eps s`. -/
def Mode (t : ℝ) (s c : Bool) (a b l : ℝ) : Prop :=
  |a| + b ≤ 1 ∧ 0 ≤ b ∧ t * b < l ∧ eps s * (l - 1) * (l - eps s * eps c * (t * b) ^ 2) + (t * a) ^ 2 * l ≤ 0

theorem Mode.next {s c a b l D} (t0 : 0 < t) (t1 : t < 1) (h : Mode t s c a b l) (hD : D = 1 - eps s * (t * a) ^ 2) :
    (t * a) ^ 2 < 1 ∧ 0 < D ∧ 0 < l ∧ eps s * log l ≤ 0 ∧ Mode t s s (a + eps s * eps c * a * (t * b) ^ 2 / D) (t * b ^ 2 / D) (l ^ 2 / D) := by
  obtain ⟨h1, h2, h3, h4⟩ := h
  --> h1 : |a| + b ≤ 1;  h2 : 0 ≤ b;  h3 : t * b < l
  --> h4 : eps s * (l - 1) * (l - eps s * eps c * (t * b) ^ 2) + (t * a) ^ 2 * l ≤ 0
  have a0 := abs_nonneg a
  --> a0 : 0 ≤ |a|
  have a1 : t * (|a| + b) < 1 := by nlinarith only [h1, t0, t1]
  have a2 : (t * a) ^ 2 + (t * b) ^ 2 + t * |a| * t * b < 1 := by
    nlinarith only [pow_lt_one₀ (by positivity) a1 two_ne_zero, congr(t ^ 2 * $(sq_abs a)), show 0 ≤ t * |a| * t * b by positivity]
  have a3 : (t * a) ^ 2 + (t * b) ^ 2 < 1 := lt_of_add_lt_of_nonneg_left a2 (by positivity)
  have a4 := lt_of_add_lt_of_nonneg_left a3 (sq_nonneg _)
  --> a4 : (t * a) ^ 2 < 1
  have D1 : 1 - (t * a) ^ 2 ≤ D := by grw [hD, le_abs_self (eps s)]; /-> ⊢ 1 - (t * a) ^ 2 ≤ 1 - |eps s| * (t * a) ^ 2 -/ simp
  have D0 : 0 < D := by linarith
  have b0 : 0 ≤ t * b := by positivity
  have l0 := b0.trans_lt h3
  --> l0 : 0 < l
  have b1 : (t * b) ^ 2 < l := by nlinarith only [b0, h3, a1, mul_nonneg t0.le a0]
  have d := abs_le.1 (show |eps s * eps c * (t * b) ^ 2| ≤ (t * b) ^ 2 by rw [abs_mul, abs_sq]; /-> ⊢ |eps s * eps c| * (t * b) ^ 2 ≤ (t * b) ^ 2 -/ simp)
  --> d : -(t * b) ^ 2 ≤ eps s * eps c * (t * b) ^ 2 ∧ eps s * eps c * (t * b) ^ 2 ≤ (t * b) ^ 2
  have l1 := nonpos_of_mul_nonpos_left (le_of_add_le_of_nonneg_left h4 (by positivity)) (by linarith)
  --> l1 : eps s * (l - 1) ≤ 0
  refine ⟨a4, D0, l0, ?_, ?_, by positivity, by rw [← mul_div_assoc]; gcongr ?_ / _; nlinarith only [b0, h3], ?_⟩
  --> ⊢ eps s * log l ≤ 0
  · cases s <;> simp only [eps_false, one_mul, tsub_le_iff_right, zero_add, eps_true, neg_mul, neg_sub, Left.neg_nonpos_iff] at l1 ⊢; /-> hD : D = 1 - eps false * (t * a) ^ 2;  h4 : eps false * (l - 1) * (l - eps false * eps c * (t * b) ^ 2) + (t * a) ^ 2 * l ≤ 0;  d : -(t * b) ^ 2 ≤ eps false * eps c * (t * b) ^ 2 ∧ eps false * eps c * (t * b) ^ 2 ≤ (t * b) ^ 2;  l1 : l ≤ 1  ⊢ log l ≤ 0 -/ exacts [log_nonpos l0.le l1, log_nonneg l1]
  --> ⊢ |a + eps s * eps c * a * (t * b) ^ 2 / D| + t * b ^ 2 / D ≤ 1
  · grw [abs_add_le, ← h1]; simp only [mul_pow, abs_div, abs_mul, abs_eps, mul_one, one_mul, abs_pow, sq_abs, abs_of_pos D0]; field_simp
    --> ⊢ |a| * (D + t ^ 2 * b ^ 2) + t * b ^ 2 ≤ D * (|a| + b)
    linarith [mul_nonneg (sub_nonneg.2 D1) h2, mul_nonneg (sub_nonneg.2 a1.le) (show 0 ≤ b * (1 + t * |a|) by positivity), congr(b * t ^ 2 * $(sq_abs a))]
  --> ⊢ eps s * (l ^ 2 / D - 1) * (l ^ 2 / D - eps s * eps s * (t * (t * b ^ 2 / D)) ^ 2) + (t * …) ^ 2 * (l ^ 2 / D) ≤ 0
  refine le_of_eq_of_le ?_ (mul_nonpos_of_nonpos_of_nonneg h4 (b := (l ^ 2 + eps s * eps c * (t * b) ^ 2 + (D + eps s * eps c * (t * b) ^ 2) * l) / D ^ 2)
    (div_nonneg (add_nonneg (by nlinarith only [d.1, b0, h3]) (mul_nonneg (by linarith) l0.le)) (sq_nonneg _)))
  --> ⊢ … = (eps s * (l - 1) * (l - eps s * eps c * (t * b) ^ 2) + (t * a) ^ 2 * l) * ((l ^ 2 + eps s * eps c * (t * b) ^ 2 + (D + eps s * eps c * (t * b) ^ 2) * l) / D ^ 2)
  field_simp; rw [hD]; /-> ⊢ eps s * (l ^ 2 - (1 - eps s * (t * a) ^ 2)) * (l ^ 2 * (1 - eps s * (t * a) ^ 2) - eps s ^ 2 * t ^ 4 * b ^ 4) + l ^ 2 * t ^ 2 * a ^ 2 * (1 - eps s * (t * a) ^ 2 + eps s * t ^ 2 * b ^ 2 * eps c) ^ 2 = (1 - eps s * (t * a) ^ 2) * (eps s * (l - 1) * (l - eps s * t ^ 2 * b ^ 2 * eps c) + l * t ^ 2 * a ^ 2) * (l ^ 2 + eps s * t ^ 2 * b ^ 2 * eps c + l * (1 - eps s * (t * a) ^ 2 + eps s * t ^ 2 * b ^ 2 * eps c)) -/ cases s <;> cases c <;> simp only [eps_true, eps_false] <;> ring

def fn (a : ι → ℝ) : Matrix ι ι ℝ := O * diagonal a * Oᵀ
def two (a b d : ι → ℝ) : Matrix (Bool × ι) (Bool × ι) ℝ := of fun i k => fn O (if i.1 = k.1 then (if i.1 then a else d) else b) i.2 k.2
def rot (p q : ι → ℝ) (z : Bool × ι) : ℝ := (O *ᵥ if z.1 then p else q) z.2

variable {O} (hO : Oᵀ * O = 1)
include hO

theorem rot_surj (w) : ∃ p q, w = rot O p q :=
  ⟨Oᵀ *ᵥ curry w true, Oᵀ *ᵥ curry w false, by ext ⟨_ | _, _⟩ <;> simp [rot, mul_eq_one_comm.1 hO]⟩
theorem orth_dot (p q : ι → ℝ) : ∑ i, (O *ᵥ p) i * (O *ᵥ q) i = ∑ i, p i * q i := by
  rw [← dotProduct, dotProduct_mulVec, vecMul_mulVec, hO, vecMul_one]; /-> ⊢ p ⬝ᵥ q = ∑ i, p i * q i -/ rfl
theorem rot_dot (p q p' q') : ∑ i, rot O p q i * rot O p' q' i = ∑ i, (p i * p' i + q i * q' i) := by
  simp only [rot, Fintype.sum_prod_type, Fintype.univ_bool, mem_singleton, Bool.true_eq_false, not_false_eq_true, sum_insert, ↓reduceIte, orth_dot hO, sum_singleton, Bool.false_eq_true, sum_add_distrib]
theorem two_rot (a b d p q) : two O a b d *ᵥ rot O p q = rot O (a * p + b * q) (b * p + d * q) := by
  have e (a p i) : ∑ k, fn O a i k * (O *ᵥ p) k = (O *ᵥ (a * p)) i := by
    change (fn O a *ᵥ _) i = _; rw [fn, mulVec_mulVec, mul_assoc, hO, mul_one, ← mulVec_mulVec, funext (mulVec_diagonal a p)]; /-> ⊢ (O *ᵥ fun x => a x * p x) i = (O *ᵥ (a * p)) i -/ rfl
  ext ⟨_ | _, _⟩ <;> rw [mulVec] <;> simp [dotProduct, Fintype.sum_prod_type, two, rot, e, mulVec_add]
theorem two_contr {a b : ι → ℝ} (c) (h : ∀ i, |a i| + b i ≤ 1 ∧ 0 ≤ b i) : Contr (two O a b (eps c • a)) := fun w => by
  --> ⊢ ∑ i, (two O a b (eps c • a) *ᵥ w) i ^ 2 ≤ ∑ i, w i ^ 2
  obtain ⟨p, q, rfl⟩ := rot_surj hO w
  --> p q : ι → ℝ  ⊢ ∑ i, (two O a b (eps c • a) *ᵥ rot O p q) i ^ 2 ≤ ∑ i, rot O p q i ^ 2
  simp only [two_rot hO, sq, rot_dot hO]
  --> ⊢ ∑ i, ((a * p + b * q) i * (a * p + b * q) i + (b * p + eps c • a * q) i * (b * p + eps c • a * q) i) ≤ ∑ i, (p i * p i + q i * q i)
  refine sum_le_sum fun i _ => ?_
  --> i : ι;  x✝ : i ∈ univ  ⊢ … + … ≤ p i * p i + q i * q i
  obtain ⟨h1, h2⟩ := h i
  --> h1 : |a i| + b i ≤ 1;  h2 : 0 ≤ b i
  have e (c x y) : (eps c * a i * x + b i * y) ^ 2 ≤ 1 * (|a i| * |x| ^ 2 + b i * |y| ^ 2) := by
    grw [← sq_abs, abs_add_le, ← h1]; simp only [abs_mul, abs_eps, abs_of_nonneg h2]
    --> ⊢ (1 * |a i| * |x| + b i * |y|) ^ 2 ≤ (|a i| + b i) * (|a i| * |x| ^ 2 + b i * |y| ^ 2)
    linarith [show 0 ≤ |a i| * b i * (|x| - |y|) ^ 2 by positivity]
  have := add_le_add (e false (p i) (q i)) (e c (q i) (p i))
  --> this : (eps false * a i * p i + b i * q i) ^ 2 + (eps c * a i * q i + b i * p i) ^ 2 ≤ 1 * (|a i| * |p i| ^ 2 + b i * |q i| ^ 2) + 1 * (|a i| * |q i| ^ 2 + b i * |p i| ^ 2)
  simp only [eps_false, one_mul, sq_abs, Pi.add_apply, Pi.mul_apply, Algebra.smul_mul_assoc, Pi.smul_apply, smul_eq_mul, ge_iff_le] at this ⊢; /-> this : (a i * p i + b i * q i) ^ 2 + (eps c * a i * q i + b i * p i) ^ 2 ≤ |a i| * p i ^ 2 + b i * q i ^ 2 + (|a i| * q i ^ 2 + b i * p i ^ 2)  ⊢ (a i * p i + b i * q i) * (a i * p i + b i * q i) + (b i * p i + eps c * (a i * q i)) * (b i * p i + eps c * (a i * q i)) ≤ p i * p i + q i * q i -/ linarith [mul_le_mul_of_nonneg_left h1 (show 0 ≤ p i ^ 2 + q i ^ 2 by positivity)]

variable {c : Bool → Bool} {a b l D : Bool → ι → ℝ} {K : I → I → ℝ} (h : Scat E (fun s => two O (a s) (b s) (eps (c s) • a s)) K)
include h

theorem Scat.square (t0 : 0 < t) (t1 : t < 1) (m : ∀ s i, Mode t s (c s) (a s i) (b s i) (l s i)) (hD : ∀ s i, D s i = 1 - eps s * (t * a s i) ^ 2) (z : ℝ) :
    let a' s i := a s i + eps s * eps (c s) * a s i * (t * b s i) ^ 2 / D s i
    Scat E (fun s => two O (a' s) (fun i => t * b s i ^ 2 / D s i) (eps s • a' s)) fun x y => z * E.ip t (K x) (K y) := by
  intro a'
  --> a' : Bool → ι → ℝ
  --> ⊢ Scat E (fun s => two O (a' s) (fun i => t * b s i ^ 2 / D s i) (eps s • a' s)) fun x y => z * E.ip t (K x) (K y)
  replace m (s i) := ((m s i).next t0 t1 (hD s i)).2
  --> m : ∀ (s : Bool) (i : ι), 0 < D s i ∧ 0 < l s i ∧ eps s * log (l s i) ≤ 0 ∧ Mode t s s (a s i + eps s * eps (c s) * a s i * (t * b s i) ^ 2 / D s i) (t * b s i ^ 2 / D s i) (l s i ^ 2 / D s i)
  have ht : |t| < 1 := abs_lt.2 ⟨by linarith, t1⟩
  have T (x) := (h.tame.slice x).2
  --> T : ∀ (x : I), E.Tame (K x)
  refine ⟨(h.tame.gram h.tame t0 t1).smul z, fun x y k => ?_, fun s => two_contr hO _ fun i => (m s i).2.2.2.imp_right (·.1), fun s σ w x y => ?_⟩
  --> x y : I;  k : E.odd x ≠ E.odd y  ⊢ z * E.ip t (K x) (K y) = 0
  · refine mul_eq_zero_of_right _ ((tsum_congr fun m => ?_).trans tsum_zero)
    --> m : I  ⊢ t ^ E.deg m * (K x m * K y m) = 0
    obtain k | k := k.ne_or_ne (E.odd m) <;> simp [h.even _ _ k]
  --> s σ : Bool;  w : Bool × ι → ℝ;  x y : I
  --> ⊢ E.act s (fun i => cur s σ (w (true, i)) ((… *ᵥ w) (true, i))) (fun x => z * E.ip t (K x) (K y)) x = E.tact s (fun i => cur s σ ((two O (a' s) (fun i => t * b s i ^ 2 / D s i) (eps s • a' s) *ᵥ w) (false, i)) (w (false, i))) (fun y => z * E.ip t (K x) (K y)) y
  obtain ⟨p, q, rfl⟩ := rot_surj hO w
  --> p q : ι → ℝ
  --> ⊢ E.act s (fun i => cur s σ (rot O p q (true, i)) ((… *ᵥ rot O p q) (true, i))) (fun x => z * E.ip t (K x) (K y)) x = E.tact s (fun i => cur s σ ((… *ᵥ rot O p q) (false, i)) (rot O p q (false, i))) (fun y => z * E.ip t (K x) (K y)) y
  have key (σ p q x y) := (E.act_hasSum s (fun i => cur s σ ((O *ᵥ p) i) ((O *ᵥ (a s * p + b s * q)) i)) x fun x => (T x).ip (T y) ht).unique <|
    ((((T x).op s true σ (O *ᵥ (b s * p + eps (c s) • a s * q))).ip (T y) ht).sub
      ((((T x).op s false (!σ) (O *ᵥ q)).ip (T y) ht).mul_left (sg s σ))).congr_fun fun m => by
    --> m : I
    --> ⊢ E.act s (fun i => cur s σ ((O *ᵥ p) i) ((O *ᵥ (a s * p + b s * q)) i)) (fun x => t ^ E.deg m * (K x m * K y m)) x = t ^ E.deg m * (((E.op s true σ) (O *ᵥ (b s * p + eps (c s) • a s * q))) (K x) m * K y m) - sg s σ * (t ^ E.deg m * (((E.op s false !σ) (O *ᵥ q)) (K x) m * K y m))
    have := h.ward s σ (rot O p q) x m
    --> this : E.act s (fun i => cur s σ (rot O p q (true, i)) ((two O (a s) (b s) (eps (c s) • a s) *ᵥ rot O p q) (true, i))) (fun x => K x m) x = E.tact s (fun i => cur s σ ((two O (a s) (b s) (eps (c s) • a s) *ᵥ rot O p q) (false, i)) (rot O p q (false, i))) (K x) m
    simp only [two_rot hO, rot, ↓reduceIte, Bool.false_eq_true] at this
    --> this : E.act s (fun i => cur s σ ((O *ᵥ p) i) ((O *ᵥ (a s * p + b s * q)) i)) (fun x => K x m) x = E.tact s (fun i => cur s σ ((O *ᵥ (b s * p + eps (c s) • a s * q)) i) ((O *ᵥ q) i)) (K x) m
    simp only [act_mul, this]; simp only [act_cur]; /-> ⊢ t ^ E.deg m * ((… - sg s σ * …) * K y m) = t ^ E.deg m * (((E.op s true σ) (O *ᵥ (b s * p + eps (c s) • a s * q))) (K x) m * K y m) - sg s σ * (t ^ E.deg m * (((E.op s false !σ) (O *ᵥ q)) (K x) m * K y m)) -/ ring
  --> key : ∀ (σ : Bool) (p q : ι → ℝ) (x y : I), E.act s (fun i => cur s σ ((O *ᵥ p) i) ((O *ᵥ (a s * p + b s * q)) i)) (fun x => E.ip t (K x) (K y)) x = E.ip t (((E.op s true σ) (O *ᵥ (b s * p + eps (c s) • a s * q))) (K x)) (K y) - sg s σ * E.ip t (((E.op s false !σ) (O *ᵥ q)) (K x)) (K y)
  obtain ⟨u, v, e1, e2, e3⟩ : ∃ u v, u = t • (b s * q + eps (c s) • a s * v) ∧ v = (eps s * t) • (b s * p + eps (c s) • a s * u) ∧
      two O (a' s) (fun i => t * b s i ^ 2 / D s i) (eps s • a' s) *ᵥ rot O p q = rot O (a s * p + b s * u) (eps s • (a s * q + b s * v)) := by
    refine ⟨t • b s * (q + (eps s * eps (c s) * t) • a s * p) / D s, (eps s * t) • b s * (p + (eps (c s) * t) • a s * q) / D s,
      ?_, ?_, (two_rot hO ..).trans (congrArg₂ _ ?_ ?_)⟩
    --> ⊢ t • b s * (q + (eps s * eps (c s) * t) • a s * p) / D s = t • (b s * q + eps (c s) • a s * ((eps s * t) • b s * (p + (eps (c s) * t) • a s * q) / D s))
    all_goals
      ext i; have := (m s i).1
      simp only [a', Pi.add_apply, Pi.mul_apply, Pi.div_apply, Pi.smul_apply, smul_eq_mul]
      field_simp; simp only [hD]; cases c s <;> cases s <;> simp only [eps_true, eps_false] <;> ring
  have k1 := key σ p u x y; have k2 := key (!σ) q v y x
  --> k1 : E.act s (fun i => cur s σ ((O *ᵥ p) i) ((O *ᵥ (a s * p + b s * u)) i)) (fun x => E.ip t (K x) (K y)) x = E.ip t (((E.op s true σ) (O *ᵥ (b s * p + eps (c s) • a s * u))) (K x)) (K y) - sg s σ * E.ip t (((E.op s false !σ) (O *ᵥ u)) (K x)) (K y)
  --> k2 : E.act s (fun i => cur s (!σ) ((O *ᵥ q) i) ((O *ᵥ (a s * q + b s * v)) i)) (fun x_1 => E.ip t (K x_1) (K x)) y = E.ip t (((E.op s true !σ) (O *ᵥ (b s * q + eps (c s) • a s * v))) (K y)) (K x) - (sg s !σ) * E.ip t (((E.op s false !!σ) (O *ᵥ v)) (K y)) (K x)
  apply_fun fun u => E.ip t (E.op s false (!σ) (O *ᵥ u) (K x)) (K y) at e1
  --> e1 : E.ip t (((E.op s false !σ) (O *ᵥ u)) (K x)) (K y) = E.ip t (((E.op s false !σ) (O *ᵥ t • (b s * q + eps (c s) • a s * v))) (K x)) (K y)
  apply_fun fun u => E.ip t (E.op s false σ (O *ᵥ u) (K y)) (K x) at e2
  --> e2 : E.ip t (((E.op s false σ) (O *ᵥ v)) (K y)) (K x) = E.ip t (((E.op s false σ) (O *ᵥ …)) (K y)) (K x)
  simp only [mulVec_smul, map_smul, LinearMap.smul_apply, ip_smul] at e1 e2
  --> e1 : … = t * E.ip t (((E.op s false !σ) (O *ᵥ (b s * q + eps (c s) • a s * v))) (K x)) (K y)
  --> e2 : … = eps s * t * E.ip t (((E.op s false σ) (O *ᵥ (b s * p + eps (c s) • a s * u))) (K y)) (K x)
  simp only [act_cur, ip_adj _ _ _ ht (T _) (T _), Bool.not_not, e1, e2] at k1 k2
  --> k1 : ((E.op s false σ) (O *ᵥ p)) (fun x => E.ip t (K x) (K y)) x - sg s σ * ((E.op s true !σ) (O *ᵥ (a s * p + b s * u))) (fun x => E.ip t (K x) (K y)) x = t * E.ip t (((E.op s false σ) …) (K y)) (K x) - sg s σ * (t * E.ip t (((E.op s false !σ) (O *ᵥ (b s * q + eps (c s) • a s * v))) (K x)) (K y))
  --> k2 : ((E.op s false !σ) (O *ᵥ q)) (fun x_1 => E.ip t (K x_1) (K x)) y - (sg s !σ) * ((E.op s true σ) (O *ᵥ (a s * q + b s * v))) (fun x_1 => E.ip t (K x_1) (K x)) y = t * E.ip t (((E.op s false !σ) …) (K x)) (K y) - (sg s !σ) * (eps s * t * E.ip t (((E.op s false σ) (O *ᵥ (b s * p + eps (c s) • a s * u))) (K y)) (K x))
  rw [funext fun y => E.ip_comm (K y) (K x)] at k2
  --> k2 : ((E.op s false !σ) (O *ᵥ q)) (fun y => E.ip t (K x) (K y)) y - (sg s !σ) * … (fun y => E.ip t (K x) (K y)) y = …
  simp only [e3, rot, ↓reduceIte, Bool.false_eq_true, tact, act_mul]
  --> ⊢ z * E.act s (fun i => cur s σ ((O *ᵥ p) i) ((O *ᵥ (a s * p + b s * u)) i)) (fun y_1 => E.ip t (K y_1) (K y)) x = z * E.act s (fun i k => cur s σ ((O *ᵥ eps s • (a s * q + b s * v)) i) ((O *ᵥ q) i) (adj k)) (fun y => E.ip t (K x) (K y)) y
  simp only [← tact.eq_1, act_cur]; congr 1
  --> ⊢ ((E.op s false σ) (O *ᵥ p)) (fun y_1 => E.ip t (K y_1) (K y)) x - sg s σ * ((E.op s true !σ) (O *ᵥ (a s * p + b s * u))) (fun y_1 => E.ip t (K y_1) (K y)) x = ((E.op s true σ) (O *ᵥ eps s • (a s * q + b s * v))) (fun y => E.ip t (K x) (K y)) y - sg s σ * ((E.op s false !σ) (O *ᵥ q)) (fun y => E.ip t (K x) (K y)) y
  simp only [mulVec_smul, map_smul, LinearMap.smul_apply, Pi.smul_apply, smul_eq_mul]
  --> ⊢ … = eps s * ((E.op s true σ) (O *ᵥ (a s * q + b s * v))) (fun y => E.ip t (K x) (K y)) y - …
  linear_combination (norm := (cases s <;> cases σ <;> simp only [sg, Bool.not_false, Bool.and_true, eps_false, one_mul, Algebra.smul_mul_assoc, Bool.not_true, Bool.and_self, sub_add_sub_cancel, sub_self, add_zero, eps_true, neg_mul, sub_neg_eq_add, Bool.and_false, mul_neg, neg_add_rev, neg_sub, neg_neg] <;> ring)) k1 + sg s σ * k2

theorem Scat.square_vac (t0 : 0 < t) (t1 : t < 1) (h1 : K E.vac E.vac = 1) (ha : ∀ s i, (t * a s i) ^ 2 < 1) :
    E.ip t (K E.vac) (K E.vac) = exp (∑ s, ∑ i, eps s * -log (1 - eps s * (t * a s i) ^ 2)) := by
  rw [h.row.overlap h.row t0 t1, h1, one_mul, one_mul]
  --> ⊢ rexp (∑' (n : ℕ), t ^ (2 * (n + 1)) * ((∑ s, ∑ σ, eps s * (((sg s !!σ) • blk false (two O (a s) (b s) (eps (c s) • a s)) * (sg s !σ) • blk false (two O (a s) (b s) (eps (c s) • a s))) ^ (n + 1)).trace) / ↑(2 * (n + 1)))) = …
  refine congrArg _ (HasSum.tsum_eq (.congr_fun (hasSum_sum fun s _ => hasSum_sum fun i _ =>
    (hasSum_pow_div_log_of_abs_lt_one (by rw [abs_mul, abs_sq]; simp only [abs_eps, one_mul, ha])).mul_left _) fun n => ?_))
  --> n : ℕ  ⊢ … = ∑ i, ∑ i_1, eps i * ((eps i * (t * a i i_1) ^ 2) ^ (n + 1) / (↑n + 1))
  have e (a) (n : ℕ) : fn O a ^ n = fn O (a ^ n) := by
    rw [fn, fn, ← diagonal_pow]; /-> ⊢ (O * diagonal a * Oᵀ) ^ n = O * diagonal a ^ n * Oᵀ -/ exact Units.conj_pow ⟨O, Oᵀ, mul_eq_one_comm.1 hO, hO⟩ _ _
  simp only [show ∀ a b d, blk false (two O a b d) = fn O d from fun _ _ _ => rfl, smul_mul_smul, smul_pow, ← sq, e, trace_smul]
  --> ⊢ t ^ (2 * (n + 1)) * ((∑ x, ∑ x_1, eps x * ((sg x !!x_1) * sg x !x_1) ^ (n + 1) • (fn O ((eps (c x) ^ 2) ^ (n + 1) • (a x ^ 2) ^ (n + 1))).trace) / ↑(2 * (n + 1))) = …
  simp only [fn, trace_mul_cycle O, hO, one_mul, trace_diagonal]
  --> ⊢ t ^ (2 * (n + 1)) * ((∑ x, ∑ x_1, eps x * … • ∑ i, … i) / ↑(2 * (n + 1))) = …
  simp only [pow_mul, Fintype.univ_bool, sg, Bool.not_not, eps_sq, one_pow, Pi.smul_apply, Pi.pow_apply, smul_eq_mul, one_mul, mem_singleton, Bool.true_eq_false, not_false_eq_true, sum_insert, Bool.not_true, Bool.and_false, eps_false, Bool.and_true, sum_singleton, Bool.not_false, mul_one, eps_true, Nat.cast_mul, Nat.cast_ofNat, Nat.cast_add, Nat.cast_one, mul_pow _ _ 2]; simp only [mul_pow, ← sum_div, ← mul_sum]; field_simp; /-> ⊢ ((-1) ^ (n + 1) * ∑ x, (a true x ^ 2) ^ (n + 1)) * (-1 + -1) + (∑ x, (a false x ^ 2) ^ (n + 1)) * (1 + 1) = 2 * (-((-1) ^ (n + 1) * ∑ x, (a true x ^ 2) ^ (n + 1)) + ∑ x, (a false x ^ 2) ^ (n + 1)) -/ ring

theorem Scat.nor_le [DecidableEq I] (r0 : 0 < r) (r1 : r < 1) (h1 : K E.vac E.vac = 1) (m : ∀ s i, Mode (r ^ 2) s (c s) (a s i) (b s i) (l s i)) :
    E.nor r (uncurry K) ≤ exp (-∑ s, ∑ i, eps s * log (l s i)) := by
  have t0 := pow_pos r0 2
  --> t0 : 0 < r ^ 2
  have t1 := pow_lt_one₀ r0.le r1 two_ne_zero
  --> t1 : r ^ 2 < 1
  obtain ⟨C, hC⟩ : ∃ C, ∀ S K, Scat E S K → K E.vac E.vac = 1 → E.nor r (uncurry K) ≤ exp C := by
    obtain ⟨C, hC⟩ := ((summable_nat_add_iff 1).2 (summable_geometric_of_lt_one t0.le t1)).mul_right (∑ _ : Bool, ∑ _ : Bool, ∑ _ : Bool × ι, 1)
    --> C : ℝ;  hC : HasSum (fun i => (r ^ 2) ^ (i + 1) * ∑ x, ∑ x, ∑ x, 1) C
    refine ⟨log (E.ker.ip r 1 1 + exp C), fun S K h h1 => ?_⟩
    --> h✝ : Scat E (fun s => two O (a s) (b s) (eps (c s) • a s)) K✝;  h1✝ : K✝ E.vac E.vac = 1
    --> S : Bool → Matrix (Bool × ι) (Bool × ι) ℝ;  h : Scat E S K
    --> ⊢ E.nor r (uncurry K) ≤ rexp (log (E.ker.ip r 1 1 + rexp C))
    grw [← le_exp_log, nor_le_ip r0 r1 h.tame, h.gauss.overlap h.gauss r0 r1, ker_vac, uncurry, h1, one_mul, one_mul,
      le_norm_self (tsum _), tsum_of_norm_bounded hC fun n => ?_]
    --> n : ℕ
    --> ⊢ ‖r ^ (2 * (n + 1)) * ((∑ s, ∑ σ, eps s * (((hil S s !σ) * hil S s σ) ^ (n + 1)).trace) / ↑(2 * (n + 1)))‖ ≤ (r ^ 2) ^ (n + 1) * ∑ x, ∑ x, ∑ x, 1
    grw [norm_mul, norm_div, Real.norm_natCast, div_le_self (norm_nonneg _) (by norm_cast; omega), norm_of_nonneg (by positivity), pow_mul]
    --> ⊢ (r ^ 2) ^ (n + 1) * ‖∑ s, …‖ ≤ …
    gcongr
    --> ⊢ ‖∑ s, ∑ σ, eps s * (((hil S s !σ) * hil S s σ) ^ (n + 1)).trace‖ ≤ ∑ x, ∑ x, ∑ x, 1
    refine norm_sum_le_of_le _ fun s _ => norm_sum_le_of_le _ fun σ _ => ?_
    --> s : Bool;  x✝¹ : s ∈ univ;  σ : Bool;  x✝ : σ ∈ univ
    --> ⊢ ‖eps s * (((hil S s !σ) * hil S s σ) ^ (n + 1)).trace‖ ≤ ∑ x, 1
    rw [norm_mul, norm_eq_abs, abs_eps, one_mul]
    --> ⊢ ‖(((hil S s !σ) * hil S s σ) ^ (n + 1)).trace‖ ≤ ∑ x, 1
    exact norm_sum_le_of_le _ fun _ _ => ((h.gauss.contr _ _).mul (h.gauss.contr _ _)).entry ..
  refine ge_of_tendsto' (f := fun n : ℕ => exp (2⁻¹ ^ n * C - ∑ s, ∑ i, eps s * log (l s i))) (x := .atTop) (.rexp ?_) fun n => ?_
  --> ⊢ Filter.Tendsto (fun n => 2⁻¹ ^ n * C - ∑ s, ∑ i, eps s * log (l s i)) Filter.atTop (nhds (-∑ s, ∑ i, eps s * log (l s i)))
  · rw [← zero_sub, ← zero_mul C]; /-> ⊢ Filter.Tendsto … Filter.atTop (nhds (0 * C - ∑ s, ∑ i, eps s * log (l s i))) -/ exact ((tendsto_pow_atTop_nhds_zero_of_lt_one (by simp) (by norm_num)).mul_const _).sub_const _
  --> n : ℕ  ⊢ E.nor r (uncurry K) ≤ rexp (2⁻¹ ^ n * C - ∑ s, ∑ i, eps s * log (l s i))
  induction n generalizing c a b l K with
  --> ⊢ E.nor r (uncurry K) ≤ rexp (2⁻¹ ^ 0 * C - ∑ s, ∑ i, eps s * log (l s i))
  | zero => grw [hC _ _ h h1, ((m _ _).next t0 t1 rfl).2.2.2.1]; /-> ⊢ rexp C ≤ rexp (2⁻¹ ^ 0 * C - ∑ s, ∑ i, 0) -/ simp
  | succ n ih =>
    --> ih : ∀ {c : Bool → Bool} {a b l : Bool → ι → ℝ} {K : I → I → ℝ}, Scat E (fun s => two O (a s) (b s) (eps (c s) • a s)) K → K E.vac E.vac = 1 → (∀ (s : Bool) (i : ι), Mode (r ^ 2) s (c s) (a s i) (b s i) (l s i)) → E.nor r (uncurry K) ≤ rexp (2⁻¹ ^ n * C - ∑ s, ∑ i, eps s * log (l s i))
    --> ⊢ E.nor r (uncurry K) ≤ rexp (2⁻¹ ^ (n + 1) * C - ∑ s, ∑ i, eps s * log (l s i))
    have k (s i) := (m s i).next t0 t1 rfl
    --> k : ∀ (s : Bool) (i : ι), (r ^ 2 * a s i) ^ 2 < 1 ∧ 0 < 1 - eps s * (r ^ 2 * a s i) ^ 2 ∧ 0 < l s i ∧ eps s * log (l s i) ≤ 0 ∧ Mode (r ^ 2) s s (a s i + eps s * eps (c s) * a s i * (r ^ 2 * b s i) ^ 2 / (1 - eps s * (r ^ 2 * a s i) ^ 2)) (r ^ 2 * b s i ^ 2 / (1 - eps s * (r ^ 2 * a s i) ^ 2)) (l s i ^ 2 / (1 - eps s * (r ^ 2 * a s i) ^ 2))
    have e := h.square_vac hO t0 t1 h1 fun s i => (k s i).1
    --> e : E.ip (r ^ 2) (K E.vac) (K E.vac) = rexp (∑ s, ∑ i, eps s * -log (1 - eps s * (r ^ 2 * a s i) ^ 2))
    have := ih (h.square hO t0 t1 m (fun _ _ => rfl) (E.ip (r ^ 2) (K E.vac) (K E.vac))⁻¹) (by simp only [e, Fintype.univ_bool, mul_neg, sum_neg_distrib, mem_singleton, Bool.true_eq_false, not_false_eq_true, sum_insert, eps_true, neg_mul, one_mul, sub_neg_eq_add, sum_singleton, eps_false, neg_add_rev, neg_neg, ne_eq, exp_ne_zero, inv_mul_cancel₀]) fun s i => (k s i).2.2.2.2
    --> this : E.nor r (uncurry fun x y => (E.ip (r ^ 2) (K E.vac) (K E.vac))⁻¹ * E.ip (r ^ 2) (K x) (K y)) ≤ rexp (2⁻¹ ^ n * C - ∑ s, ∑ i, eps s * log (l s i ^ 2 / (1 - eps s * (r ^ 2 * a s i) ^ 2)))
    replace this := (E.nor_smul r _ _).ge.trans this
    --> this : (|…| * E.nor r fun a => E.ip (r ^ 2) (K a.1) (K a.2)) ≤ …
    erw [nor_gram r0 r1 h.tame] at this
    --> this : … * (E.nor r (uncurry K) * E.nor r (uncurry K)) ≤ …
    rw [e, abs_inv, abs_exp, inv_mul_le_iff₀ (exp_pos _)] at this
    --> this : E.nor r (uncurry K) * E.nor r (uncurry K) ≤ rexp (∑ s, ∑ i, eps s * -log (1 - eps s * (r ^ 2 * a s i) ^ 2)) * …
    refine (mul_self_le_mul_self_iff (norm_nonneg _) (exp_nonneg _)).2 (this.trans_eq ?_)
    --> ⊢ rexp (∑ s, ∑ i, eps s * -log (1 - eps s * (r ^ 2 * a s i) ^ 2)) * rexp (2⁻¹ ^ n * C - ∑ s, ∑ i, eps s * log (l s i ^ 2 / (1 - eps s * (r ^ 2 * a s i) ^ 2))) = … * rexp (2⁻¹ ^ (n + 1) * C - ∑ s, ∑ i, eps s * log (l s i))
    simp only [← exp_add, log_div (pow_pos (k _ _).2.2.1 2).ne' (k _ _).2.1.ne']
    --> ⊢ rexp (∑ s, … + (2⁻¹ ^ n * C - ∑ x, ∑ x_1, eps x * (log (l x x_1 ^ 2) - log (1 - eps x * (r ^ 2 * a x x_1) ^ 2)))) = rexp (2⁻¹ ^ (n + 1) * C - ∑ s, ∑ i, eps s * log (l s i) + …)
    simp only [Fintype.univ_bool, mul_neg, sum_neg_distrib, ← mul_sum, mem_singleton, Bool.true_eq_false, not_false_eq_true, sum_insert, eps_true, neg_mul, one_mul, sub_neg_eq_add, sum_singleton, eps_false, neg_add_rev, neg_neg, inv_pow, log_pow, Nat.cast_ofNat, sum_sub_distrib, neg_sub, exp_eq_exp]; /-> ⊢ -∑ x, log (1 - (r ^ 2 * a false x) ^ 2) + ∑ x, log (1 + (r ^ 2 * a true x) ^ 2) + ((2 ^ n)⁻¹ * C - (∑ x, log (1 + (r ^ 2 * a true x) ^ 2) - 2 * ∑ i, log (l true i) + (2 * ∑ i, log (l false i) - ∑ x, log (1 - (r ^ 2 * a false x) ^ 2)))) = (2 ^ (n + 1))⁻¹ * C - (-∑ i, log (l true i) + ∑ i, log (l false i)) + ((2 ^ (n + 1))⁻¹ * C - (-∑ i, log (l true i) + ∑ i, log (l false i))) -/ ring

omit h

/-- Creation operators are bounded on a kernel that nearly obeys the Ward identities. -/
theorem nor_create [DecidableEq I] (r0 : 0 < r) (r1 : r < 1) {a b G : ι → ℝ} {F} {κ m e x : ℝ} (h : E.ker.Tame F) (hm : E.nor r F ≤ m)
    (κ0 : 0 < κ) (e0 : 0 ≤ e) (x0 : 0 < x) (hx : m ^ 2 + e ^ 2 + 2 * κ * e * x ≤ x ^ 2)
    (hG : ∀ i, 1 ≤ G i ∧ G i ≤ κ ^ 2 ∧ 1 + (r ^ 2) ^ 2 * (a i ^ 2 / 0.39 + b i ^ 2 / 0.61) * G i ≤ G i)
    (he : ∀ σ p q, E.nor r (E.ker.dress false σ (rot O p q) (hil fun _ => two O a b a) F) ≤ e * l2 (p + q)) :
    ∀ σ p q, E.nor r (E.ker.op false true σ (rot O p q) F) ≤ x * (√(∑ i, G i * p i ^ 2) + √(∑ i, G i * q i ^ 2)) := by
  obtain ⟨N, hN⟩ : ∃ N : _ → ℝ, ∀ p : ι → ℝ, √(∑ i, G i * p i ^ 2) = N p := ⟨_, fun _ => rfl⟩
  --> N : (ι → ℝ) → ℝ;  hN : ∀ (p : ι → ℝ), √(∑ i, G i * p i ^ 2) = N p
  have N0 (p) : 0 ≤ N p := hN p ▸ sqrt_nonneg _
  have N1 : N 0 = 0 := by simp [← hN]
  have N2 (p) : N p ^ 2 = ∑ i, G i * p i ^ 2 := hN p ▸ sq_sqrt (by grw [← (hG _).1]; /-> p : ι → ℝ  ⊢ 0 ≤ ∑ i, 1 * p i ^ 2 -/ positivity)
  simp only [hN]
  --> ⊢ ∀ (σ : Bool) (p q : ι → ℝ), E.nor r (((E.ker.op false true σ) (rot O p q)) F) ≤ x * (N p + N q)
  let S := {y | x ≤ y ∧ ∀ σ p q, E.nor r (E.ker.op false true σ (rot O p q) F) ≤ y * (N p + N q)}
  have l0 (v : ι → ℝ) := l2_nonneg v
  --> l0 : ∀ (v : ι → ℝ), 0 ≤ l2 v
  have l1 (v) : l2 v ≤ N v := by grw [← hN, ← (hG _).1]; /-> ⊢ l2 v ≤ √(∑ i, 1 * v i ^ 2) -/ simp [l2]
  let ν (σ) : Seminorm ℝ (Bool × ι → ℝ) := .of (fun w => E.nor r (E.ker.op false true σ w F))
    (fun _ _ => by rw [map_add]; exact nor_add r0 r1 (h.op _ _ _ _) (h.op _ _ _ _)) fun _ _ => by rw [map_smul]; /-> σ : Bool;  x✝ : Bool × ι → ℝ  ⊢ E.nor r ((x✝¹ • (E.ker.op false true σ) x✝) F) = ‖x✝¹‖ * E.nor r (((E.ker.op false true σ) x✝) F) -/ exact nor_smul ..
  have ne : S.Nonempty := by
    obtain ⟨C, hC⟩ := Finite.exists_le fun σ => ∑ i, ν σ (Pi.single i 1)
    --> C : ℝ;  hC : ∀ (i : Bool), ∑ i_1, (ν i) (Pi.single i_1 1) ≤ C
    refine ⟨max x C, le_max_left .., fun σ p q => (?_ : ν σ _ ≤ _)⟩
    --> σ : Bool;  p q : ι → ℝ  ⊢ (ν σ) (rot O p q) ≤ max x C * (N p + N q)
    have := l0 p; have := l0 q
    --> this✝ : 0 ≤ l2 p;  this : 0 ≤ l2 q
    have this (i) : ‖rot O p q i‖ ≤ l2 p + l2 q := abs_le_of_sq_le_sq (by
      --> i : Bool × ι  ⊢ rot O p q i ^ 2 ≤ (l2 p + l2 q) ^ 2
      grw [sq, single_le_sum (fun i _ => mul_self_nonneg (rot O p q i)) (mem_univ i), rot_dot hO]
      --> ⊢ ∑ i, (p i * p i + q i * q i) ≤ (l2 p + l2 q) ^ 2
      simp only [← sq, sum_add_distrib, ← l2_sq]; nlinarith only [l0 p, l0 q]) (by positivity)
    grw [pi_eq_sum_univ' (rot O p q), le_sum_of_subadditive (ν σ) (by simp only [map_zero, Std.le_refl]) (map_add_le_add _), ← l1, ← l1, ← le_max_right, ← hC σ]
    --> ⊢ ∑ i, (ν σ) (rot O p q i • Pi.single i 1) ≤ (∑ i, (ν σ) (Pi.single i 1)) * (l2 p + l2 q)
    simp only [map_smul_eq_mul]; /-> ⊢ ∑ x, ‖rot O p q x‖ * (ν σ) (Pi.single x 1) ≤ (∑ i, (ν σ) (Pi.single i 1)) * (l2 p + l2 q) -/ grw [this, ← mul_sum, mul_comm]
  obtain ⟨⟨y1, y2⟩, y3⟩ := IsClosed.isLeast_csInf (isClosed_Ici.inter (show IsClosed {_y | _} by
    simp only [Set.setOf_forall]; repeat refine isClosed_iInter fun _ => ?_
    --> x✝² : Bool
    --> ⊢ IsClosed {x | E.nor r (((E.ker.op false true x✝²) (rot O x✝¹ x✝)) F) ≤ x * (N x✝¹ + N x✝)}
    exact isClosed_le continuous_const (by fun_prop))) ne ⟨x, fun _ h => h.1⟩
  --> y3 : sInf (Set.Ici x ∩ {_y | ∀ (σ : Bool) (p q : ι → ℝ), E.nor r (((E.ker.op false true σ) (rot O p q)) F) ≤ _y * (N p + N q)}) ∈ lowerBounds (Set.Ici x ∩ {_y | ∀ (σ : Bool) (p q : ι → ℝ), E.nor r (((E.ker.op false true σ) (rot O p q)) F) ≤ _y * (N p + N q)})
  --> y1 : sInf (Set.Ici x ∩ {_y | ∀ (σ : Bool) (p q : ι → ℝ), E.nor r (((E.ker.op false true σ) (rot O p q)) F) ≤ _y * (N p + N q)}) ∈ Set.Ici x
  --> y2 : sInf (Set.Ici x ∩ {_y | ∀ (σ : Bool) (p q : ι → ℝ), E.nor r (((E.ker.op false true σ) (rot O p q)) F) ≤ _y * (N p + N q)}) ∈ {_y | ∀ (σ : Bool) (p q : ι → ℝ), E.nor r (((E.ker.op false true σ) (rot O p q)) F) ≤ _y * (N p + N q)}
  generalize sInf (α := ℝ) _ = y at y1 y2 y3
  --> y : ℝ;  y1 : y ∈ Set.Ici x
  --> y2 : y ∈ {_y | ∀ (σ : Bool) (p q : ι → ℝ), E.nor r (((E.ker.op false true σ) (rot O p q)) F) ≤ _y * (N p + N q)}
  --> y3 : y ∈ lowerBounds (Set.Ici x ∩ {_y | ∀ (σ : Bool) (p q : ι → ℝ), E.nor r (((E.ker.op false true σ) (rot O p q)) F) ≤ _y * (N p + N q)})
  simp only [Set.mem_Ici, Set.mem_setOf_eq] at y1 y2
  --> y1 : x ≤ y
  --> y2 : ∀ (σ : Bool) (p q : ι → ℝ), E.nor r (((E.ker.op false true σ) (rot O p q)) F) ≤ y * (N p + N q)
  obtain rfl | y1 := y1.eq_or_lt
  --> y3 : x ∈ lowerBounds (Set.Ici x ∩ {_y | ∀ (σ : Bool) (p q : ι → ℝ), E.nor r (((E.ker.op false true σ) (rot O p q)) F) ≤ _y * (N p + N q)})
  --> y1 : x ≤ x
  --> y2 : ∀ (σ : Bool) (p q : ι → ℝ), E.nor r (((E.ker.op false true σ) (rot O p q)) F) ≤ x * (N p + N q)
  · exact y2
  --> y1 : x < y
  have y0 := x0.trans y1
  --> y0 : 0 < y
  obtain ⟨z, z1, z2, z3⟩ := ((eventually_gt_nhds y1).and (ContinuousAt.eventually_lt (f := fun z => κ ^ 2 * (y ^ 2 - z ^ 2))
    (g := fun _ => r ^ 2 * (y ^ 2 - m ^ 2 - e ^ 2 - 2 * κ * e * y)) (by fun_prop) continuousAt_const (by
      --> ⊢ κ ^ 2 * (y ^ 2 - y ^ 2) < r ^ 2 * (y ^ 2 - m ^ 2 - e ^ 2 - 2 * κ * e * y)
      have : 2 * κ * e ≤ x := by nlinarith only [hx, x0, sq_nonneg m, sq_nonneg e]
      rw [sub_self, mul_zero]; exact mul_pos (by positivity) (by nlinarith only [hx, this, y0, y1])))).exists_lt
  --> z : ℝ;  z1 : z < y;  z2 : x < z
  --> z3 : κ ^ 2 * (y ^ 2 - z ^ 2) < r ^ 2 * (y ^ 2 - m ^ 2 - e ^ 2 - 2 * κ * e * y)
  have z0 := x0.trans z2
  --> z0 : 0 < z
  suffices k : ∀ σ p q, p = 0 ∨ q = 0 → ν σ (rot O p q) ≤ z * N (p + q) by
    --> k : ∀ (σ : Bool) (p q : ι → ℝ), p = 0 ∨ q = 0 → (ν σ) (rot O p q) ≤ z * N (p + q)
    refine (z1.not_ge (y3 ⟨z2.le, fun σ p q => (?_ : ν σ _ ≤ _)⟩)).elim
    --> σ : Bool;  p q : ι → ℝ  ⊢ (ν σ) (rot O p q) ≤ z * (N p + N q)
    grw [show rot O p q = rot O p 0 + rot O 0 q by ext ⟨_ | _, _⟩ <;> simp [rot], map_add_le_add, k, k] <;> simp [mul_add]
  intro σ p q k
  --> σ : Bool;  p q : ι → ℝ;  k : p = 0 ∨ q = 0
  obtain ⟨⟨s, k1⟩, k2, k3⟩ : (∃ s, ∀ i, rot O p q (s, i) = 0) ∧ ∑ i, rot O p q i ^ 2 = l2 (p + q) ^ 2 ∧
      N (a * p + b * q) + N (b * p + a * q) = N (a * (p + q)) + N (b * (p + q)) := by
    rw [l2_sq]; simp only [sq, rot_dot hO]; /-> ⊢ … ∧ ∑ i, (p i * p i + q i * q i) = ∑ x, (p + q) x * (p + q) x ∧ … -/ rcases k with rfl | rfl <;> simp only [rot, Bool.exists_bool, Bool.false_eq_true, ↓reduceIte, mulVec_zero, Pi.zero_apply, implies_true, or_true, mul_zero, add_comm, add_zero, Pi.add_apply, and_self, true_or]
  refine (nor_cr r0 r1 h σ _ s k1).trans ((sqrt_le_left (mul_nonneg z0.le (N0 _))).2 ?_)
  --> ⊢ (r ^ 2 * ∑ i, rot O p q i ^ 2) * E.nor r F ^ 2 + (r ^ 2 * E.nor r (((E.ker.op false false σ) (rot O p q)) F)) ^ 2 ≤ (z * N (p + q)) ^ 2
  grw [show E.ker.op false false σ (rot O p q) F = E.ker.dress false σ (rot O p q) (hil fun _ => two O a b a) F +
    E.ker.op false true (!σ) (two O a b a *ᵥ rot O p q) F by simp [dress, hil, sg]]
  --> ⊢ … + (r ^ 2 * E.nor r (E.ker.dress false σ (rot O p q) (hil fun x => two O a b a) F + ((E.ker.op false true !σ) (two O a b a *ᵥ rot O p q)) F)) ^ 2 ≤ (z * N (p + q)) ^ 2
  have T (w S) : E.ker.Tame (E.ker.dress false σ w S F) := (h.op _ _ _ _).add ((h.op _ _ _ _).smul _)
  have := l0 (p + q)
  --> this : 0 ≤ l2 (p + q)
  grw [nor_add r0 r1 (T _ _) (h.op _ _ _ _), he, two_rot hO, y2, k2, k3, hm]
  --> ⊢ r ^ 2 * l2 (p + q) ^ 2 * m ^ 2 + (r ^ 2 * (e * l2 (p + q) + y * (N (a * (p + q)) + N (b * (p + q))))) ^ 2 ≤ (z * N (p + q)) ^ 2
  generalize p + q = v
  --> v : ι → ℝ
  --> ⊢ r ^ 2 * l2 v ^ 2 * m ^ 2 + (r ^ 2 * (e * l2 v + y * (N (a * v) + N (b * v)))) ^ 2 ≤ (z * N v) ^ 2
  have a1 : (r ^ 2 * (N (a * v) + N (b * v))) ^ 2 + l2 v ^ 2 ≤ N v ^ 2 := by
    grw [mul_pow, show ∀ x y : ℝ, (x + y) ^ 2 ≤ x ^ 2 / 0.39 + y ^ 2 / 0.61 from fun x y => by norm_num; /-> x0 : 0 < x✝;  hx : m ^ 2 + e ^ 2 + 2 * κ * e * x✝ ≤ x✝ ^ 2;  y3 : y✝ ∈ lowerBounds (Set.Ici x✝ ∩ …);  y1✝ : x✝ ≤ y✝;  y2 : ∀ (σ : Bool) (p q : ι → ℝ), E.nor r (((E.ker.op false true σ) (rot O p q)) F) ≤ y✝ * (N p + N q);  y1 : x✝ < y✝;  y0 : 0 < y✝;  z1 : z < y✝;  z2 : x✝ < z;  z3 : κ ^ 2 * (y✝ ^ 2 - z ^ 2) < r ^ 2 * (y✝ ^ 2 - m ^ 2 - e ^ 2 - 2 * κ * e * y✝)  ⊢ (x + y) ^ 2 ≤ x ^ 2 / (39 / 100) + y ^ 2 / (61 / 100) -/ linarith [sq_nonneg (61 * x - 39 * y)]]
    --> ⊢ (r ^ 2) ^ 2 * (N (a * v) ^ 2 / 0.39 + N (b * v) ^ 2 / 0.61) + l2 v ^ 2 ≤ N v ^ 2
    simp only [N2, l2_sq, sum_div, ← sum_add_distrib, mul_sum, Pi.mul_apply]
    --> ⊢ ∑ x, ((r ^ 2) ^ 2 * (G x * (a x * v x) ^ 2 / 0.39 + G x * (b x * v x) ^ 2 / 0.61) + v x ^ 2) ≤ ∑ i, G i * v i ^ 2
    exact sum_le_sum fun i _ => by linear_combination v i ^ 2 * (hG i).2.2
  have a2 : N v ^ 2 ≤ κ ^ 2 * l2 v ^ 2 := by grw [N2, (hG _).2.1, l2_sq, mul_sum]
  rw [mul_add (r ^ 2), mul_left_comm _ y]; generalize r ^ 2 * (N _ + _) = P at a1
  --> P : ℝ;  a1 : P ^ 2 + l2 v ^ 2 ≤ N v ^ 2
  --> ⊢ r ^ 2 * l2 v ^ 2 * m ^ 2 + (r ^ 2 * (e * l2 v) + y * P) ^ 2 ≤ (z * N v) ^ 2
  have := l0 v
  --> this : 0 ≤ l2 v
  have a3 : P ≤ κ * l2 v := le_of_sq_le_sq (by linarith [sq_nonneg (l2 v)]) (by positivity)
  have a4 : 0 ≤ y ^ 2 - z ^ 2 := by nlinarith only [z0, z1]
  linear_combination y ^ 2 * a1 + mul_le_mul_of_nonneg_left a2 a4 + 2 * y * r ^ 2 * e * l2 v * a3 + l2 v ^ 2 * z3.le +
    (y ^ 2 + r ^ 2 * e ^ 2) * l2 v ^ 2 * pow_le_one₀ (n := 2) r0.le r1.le

end
end Ap.Ga
end

section -- Ga.Row
/-! The norm of one row in terms of the eigenvalues of its adjacency matrix. -/
namespace Ap.Ga
noncomputable section
open Finset Real Matrix Function Alg Trap Numerics
set_option maxHeartbeats 400000

theorem Scat.nor_comps {I ι : Type} [Fintype ι] [DecidableEq ι] [DecidableEq I] {E : Alg I ι} {O : Matrix ι ι ℝ} (hO : Oᵀ * O = 1)
    {r κ n X : ℝ} {a b G v : ι → ℝ} {K} (r0 : 0 < r) (r1 : r < 1) (h : Scat E (fun _ => two O a b a) K) (n0 : 0 < n)
    (hn : E.nor r (uncurry K) ≤ n) (κ2 : 2 ≤ κ)
    (hG : ∀ i, 1 ≤ G i ∧ G i ≤ κ ^ 2 ∧ 1 + (r ^ 2) ^ 2 * (a i ^ 2 / 0.39 + b i ^ 2 / 0.61) * G i ≤ G i)
    (hX : √(∑ i, G i * v i ^ 2) = X) (W k) :
    E.nor r (E.ker.comps (rot O v v) W (uncurry K) k) ≤ n * ![1, 2 * X, 2 * X, |W| + (4 * κ + 2) * X ^ 2] k := by
  have h1 (σ) := nor_create hO r0 r1 h.tame hn (by positivity) le_rfl n0 (by simp) hG (by simp only [nor, toOp, ker_deg, h.gauss.dress, Pi.zero_apply, mul_zero, zero_smul, tsum_zero, norm_zero, zero_mul, Std.le_refl, implies_true]) σ v v
  --> h1 : ∀ (σ : Bool), E.nor r (((E.ker.op false true σ) (rot O v v)) (uncurry K)) ≤ n * (√(∑ i, G i * v i ^ 2) + √(∑ i, G i * v i ^ 2))
  simp only [hX, ← two_mul] at h1
  --> h1 : ∀ (σ : Bool), E.nor r (((E.ker.op false true σ) (rot O v v)) (uncurry K)) ≤ n * (2 * X)
  fin_cases k
  --> ⊢ E.nor r (E.ker.comps (rot O v v) W (uncurry K) ((fun i => i) ⟨0, ⋯⟩)) ≤ n * … ((fun i => i) ⟨0, ⋯⟩)
  · simpa [comps]
  --> ⊢ E.nor r (E.ker.comps (rot O v v) W (uncurry K) ((fun i => i) ⟨1, ⋯⟩)) ≤ n * … ((fun i => i) ⟨1, ⋯⟩)
  · exact h1 _
  --> ⊢ E.nor r (E.ker.comps (rot O v v) W (uncurry K) ((fun i => i) ⟨2, ⋯⟩)) ≤ n * … ((fun i => i) ⟨2, ⋯⟩)
  · exact h1 _
  --> ⊢ E.nor r (E.ker.comps (rot O v v) W (uncurry K) ((fun i => i) ⟨3, ⋯⟩)) ≤ n * … ((fun i => i) ⟨3, ⋯⟩)
  have l : l2 v ≤ X := by grw [← hX, ← (hG _).1]; simp [l2]
  have t := h.tame.op false true false (rot O v v)
  --> t : E.ker.Tame (((E.ker.op false true false) (rot O v v)) (uncurry K))
  refine (nor_add r0 r1 (h.tame.smul W) (t.op _ _ _ _)).trans (?_ : _ ≤ n * (|W| + (4 * κ + 2) * X ^ 2))
  --> ⊢ E.nor r (W • uncurry K) + E.nor r (((E.ker.op false true true) (rot O v v)) (((E.ker.op false true false) (rot O v v)) (uncurry K))) ≤ n * (|W| + (4 * κ + 2) * X ^ 2)
  refine ge_of_tendsto (x := nhdsWithin X (.Ioi X)) (Continuous.continuousWithinAt (f := fun X => n * (|W| + (4 * κ + 2) * X ^ 2))
    (by fun_prop)) (eventually_nhdsWithin_of_forall fun Y (hY : X < Y) => ?_)
  --> Y : ℝ;  hY : X < Y  ⊢ … ≤ n * (|W| + (4 * κ + 2) * Y ^ 2)
  have Y0 := ((l2_nonneg _).trans l).trans_lt hY
  --> Y0 : 0 < Y
  grw [nor_smul, hn, nor_create hO r0 r1 (m := n * (2 * Y)) (e := n * Y) (x := n * Y * (2 * κ + 1)) t (by grw [h1, hY])
    (by positivity) (by positivity) (by positivity) (by linear_combination 2 * (n * Y) ^ 2 * κ2) hG fun σ p q => ?_, hX, hY]
  --> ⊢ |W| * n + n * Y * (2 * κ + 1) * (Y + Y) ≤ n * (|W| + (4 * κ + 2) * Y ^ 2)
  · linarith
  --> σ : Bool;  p q : ι → ℝ
  --> ⊢ E.nor r (E.ker.dress false σ (rot O p q) (hil fun x => two O a b a) …) ≤ n * Y * l2 (p + q)
  simp only [dress_op, h.gauss.dress, map_zero, smul_zero, zero_add, nor_smul, dotProduct, rot_dot hO, ← mul_add]
  --> ⊢ |if false = σ then ∑ x, v x * (p x + q x) else 0| * E.nor r (uncurry K) ≤ n * Y * l2 (p + q)
  have := l2_nonneg (p + q)
  --> this : 0 ≤ l2 (p + q)
  split
  --> h✝ : false = σ  ⊢ |∑ x, v x * (p x + q x)| * E.nor r (uncurry K) ≤ n * Y * l2 (p + q)
  · grw [hn, abs_dot_le_l2, ← Pi.add_def, l, hY]; /-> ⊢ Y * l2 (p + q) * n ≤ n * Y * l2 (p + q) -/ linarith
  --> h✝ : ¬false = σ  ⊢ |0| * E.nor r (uncurry K) ≤ n * Y * l2 (p + q)
  · simp only [abs_zero, zero_mul, ge_iff_le]; /-> ⊢ 0 ≤ n * Y * l2 (p + q) -/ positivity

variable {L : ℕ} [NeZero L]

structure Eig (η : Fin L → Bool) (O : Matrix (Fin L) (Fin L) ℝ) (t : Fin L → ℝ) (o : Fin L → Bool) : Prop where
  orth : Oᵀ * O = 1
  eig : ∀ k, |t k| ≤ 2 ∧ ∀ x, (η x ≠ o k → O x k = 0) ∧ (η x → o k → O (x + 1) k + O (x - 1) k = t k * O x k)
theorem Eig.or {η O t o} (h : @Eig L _ η O t o) (x k) : O x k = 0 ∨ o k = η x :=
  or_iff_not_imp_right.2 fun e => ((h.eig k).2 x).1 (Ne.symm e)
theorem Eig.ne {η O t o} (h : @Eig L _ η O t o) (k) : 3.56 - t k ≠ 0 := by linarith [(abs_le.1 (h.eig k).1).2]

theorem exists_eig (η : Fin L → Bool) : ∃ O t o, Eig η O t o := by
  have h : IsHermitian (of fun x y => if η x then (if y = x + 1 then if η y then 1 else 0 else 0) +
      if y = x - 1 then if η y then 1 else 0 else 0 else if y = x then (3 : ℝ) else 0) := .ext fun x y => by
    --> x y : Fin L
    --> ⊢ star (of (fun x y => if η x = true then (if y = x + 1 then if η y = true then 1 else 0 else 0) + if y = x - 1 then if η y = true then 1 else 0 else 0 else if y = x then 3 else 0) y x) = of (fun x y => if η x = true then (if y = x + 1 then if η y = true then 1 else 0 else 0) + if y = x - 1 then if η y = true then 1 else 0 else 0 else if y = x then 3 else 0) x y
    simp only [of_apply, star_trivial, eq_sub_iff_add_eq]
    --> ⊢ (if η y = true then (if x = y + 1 then if η x = true then 1 else 0 else 0) + if x + 1 = y then if η x = true then 1 else 0 else 0 else if x = y then 3 else 0) = if η x = true then … + if y + 1 = x then if η y = true then 1 else 0 else 0 else if y = x then 3 else 0
    obtain rfl | e := eq_or_ne x y; /-> ⊢ (if η x = true then (if x = x + 1 then if η x = true then 1 else 0 else 0) + if x + 1 = x then if η x = true then 1 else 0 else 0 else if x = x then 3 else 0) = if η x = true then (if x = x + 1 then if η x = true then 1 else 0 else 0) + if x + 1 = x then if η x = true then 1 else 0 else 0 else if x = x then 3 else 0 -/ rfl
    --> e : x ≠ y
    cases η x <;> cases η y <;> simp [e, e.symm, @eq_comm _ (x + 1), @eq_comm _ (y + 1)]; /-> ⊢ ((if x = y + 1 then 1 else 0) + if y = x + 1 then 1 else 0) = (if y = x + 1 then 1 else 0) + if x = y + 1 then 1 else 0 -/ rw [add_comm (G := ℝ)]
  obtain ⟨O, t, h1, e⟩ : ∃ (O : Matrix (Fin L) (Fin L) ℝ) (t : Fin L → ℝ), Oᵀ * O = 1 ∧ ∀ k x,
      (if η x then (if η (x + 1) then O (x + 1) k else 0) + if η (x - 1) then O (x - 1) k else 0 else 3 * O x k) = t k * O x k :=
    ⟨h.eigenvectorUnitary, h.eigenvalues, h.eigenvectorUnitary.2.1, fun k x => by
      --> k x : Fin L
      --> ⊢ (if η x = true then (if η (x + 1) = true then ↑h.eigenvectorUnitary (x + 1) k else 0) + if η (x - 1) = true then ↑h.eigenvectorUnitary (x - 1) k else 0 else 3 * ↑h.eigenvectorUnitary x k) = h.eigenvalues k * ↑h.eigenvectorUnitary x k
      simpa [mulVec, dotProduct, add_mul, sum_add_distrib] using congr_fun (h.mulVec_eigenvectorBasis k) x⟩
  suffices ∀ k, ∃ t o, |t| ≤ 2 ∧ ∀ x, (η x ≠ o → O x k = 0) ∧ (η x → o → O (x + 1) k + O (x - 1) k = t * O x k) by
    --> this : ∀ (k : Fin L), ∃ t o, |t| ≤ 2 ∧ ∀ (x : Fin L), (η x ≠ o → O x k = 0) ∧ (η x = true → o = true → O (x + 1) k + O (x - 1) k = t * O x k)
    choose t o e using this; /-> e✝ : ∀ (k x : Fin L), (if η x = true then (if η (x + 1) = true then O (x + 1) k else 0) + if η (x - 1) = true then O (x - 1) k else 0 else 3 * O x k) = t✝ k * O x k;  o : Fin L → Bool;  e : ∀ (k : Fin L), |t k| ≤ 2 ∧ ∀ (x : Fin L), (η x ≠ o k → O x k = 0) ∧ (η x = true → o k = true → O (x + 1) k + O (x - 1) k = t k * O x k) -/ exact ⟨O, t, o, h1, e⟩
  intro k
  --> k : Fin L
  specialize e k
  --> e : ∀ (x : Fin L), …
  obtain ⟨v, hv⟩ : ∃ v : _ → ℝ, ∀ x, O x k = v x := ⟨_, fun _ => rfl⟩
  --> v : Fin L → ℝ;  hv : ∀ (x : Fin L), O x k = v x
  generalize t k = t at e
  --> t : ℝ;  e : ∀ (x : Fin L), … = t * O x k
  simp only [hv] at e ⊢
  --> e : ∀ (x : Fin L), (if η x = true then (if η (x + 1) = true then v (x + 1) else 0) + if η (x - 1) = true then v (x - 1) else 0 else 3 * v x) = t * v x
  --> ⊢ ∃ t o, |t| ≤ 2 ∧ ∀ (x : Fin L), (η x ≠ o → v x = 0) ∧ (η x = true → o = true → v (x + 1) + v (x - 1) = t * v x)
  by_cases ht : |t| ≤ 2
  --> ht : |t| ≤ 2
  · have z (x) (h : ¬η x) : v x = 0 := by have := e x; simp [h] at this; /-> this : 3 = t ∨ v x = 0 -/ exact this.resolve_left (by linarith [le_abs_self t])
    exact ⟨t, true, ht, fun x => ⟨z x, fun h _ => by simp only [← e, h, if_true, ite_eq_left_iff.2 (z _ · |>.symm)]⟩⟩
  --> ht : ¬|t| ≤ 2
  refine ⟨0, false, by simp, fun x => ⟨fun h => ?_, by simp⟩⟩
  --> x : Fin L;  h : η x ≠ false  ⊢ v x = 0
  obtain ⟨y, h1, h2⟩ := exists_max_image {x | η x} (|v ·|) ⟨x, by simpa using h⟩
  --> y : Fin L;  h1 : y ∈ {x | η x = true};  h2 : ∀ x' ∈ {x | η x = true}, |v x'| ≤ |v y|
  simp at h h1 h2
  --> h : η x = true;  h1 : η y = true;  h2 : ∀ (x' : Fin L), η x' = true → |v x'| ≤ |v y|
  have l (x) : |if η x then v x else 0| ≤ |v y| := by split; /-> h✝ : η x = true  ⊢ |v x| ≤ |v y| -/ exacts [h2 _ ‹_›, by simp]
  have := congr(|$(e y)|).ge
  --> this : |t * v y| ≤ |if η y = true then (if η (y + 1) = true then v (y + 1) else 0) + if η (y - 1) = true then v (y - 1) else 0 else 3 * v y|
  grw [if_pos h1, abs_add_le, l, l, abs_mul] at this
  --> this : |t| * |v y| ≤ |v y| + |v y|
  exact abs_nonpos_iff.1 ((h2 x h).trans (by nlinarith only [this, ht]))

def beta (t : ℝ) (o : Bool) : ℝ := if o then 0.9516 / (3.56 - t) else 0
theorem beta_mem {t} (h : |t| ≤ 2) (o) : 0 ≤ beta t o ∧ beta t o ≤ 0.61 := by
  have : 1.56 ≤ 3.56 - t := by grind
  rw [beta]; split
  --> h✝ : o = true  ⊢ 0 ≤ 0.9516 / (3.56 - t) ∧ 0.9516 / (3.56 - t) ≤ 0.61
  · exact ⟨by positivity, by grw [← this]; /-> ⊢ 0.9516 / 1.56 ≤ 0.61 -/ norm_num⟩
  --> h✝ : ¬o = true  ⊢ 0 ≤ 0 ∧ 0 ≤ 0.61
  · norm_num

theorem orth_one {O : Matrix (Fin L) (Fin L) ℝ} (h : Oᵀ * O = 1) (x y) : ∑ k, O x k * O y k = if x = y then 1 else 0 :=
  congr($(mul_eq_one_comm.1 h) x y)
theorem orth_ones {O : Matrix (Fin L) (Fin L) ℝ} (h : Oᵀ * O = 1) (x) : (O *ᵥ fun k => ∑ y, O y k) x = 1 := by
  simp only [mulVec, dotProduct, mul_sum]; rw [sum_comm]; /-> ⊢ ∑ y, ∑ x_1, O x x_1 * O y x_1 = 1 -/ simp [orth_one h]

theorem Eig.gauss {ω : Cfg L 1} {O t o V} (h : Eig (fun x => ω (0, x)) O t o) (hV : 4.29 ≤ V ∧ V ≤ 4.3) :
    let b k := beta (t k) (o k); let v k := apg_u (b k) * ∑ y, O y k
    smat ω = two O (b · - 0.22) b (b · - 0.22) ∧ (gauss V ω).u = rot O v v ∧ |(gauss V ω).W| ≤ 4 * L := by
  intro b v
  --> b v : Fin L → ℝ
  --> ⊢ (smat ω = two O (fun x => b x - 0.22) b fun x => b x - 0.22) ∧ (Ap.gauss V ω).u = rot O v v ∧ |(Ap.gauss V ω).W| ≤ 4 * ↑L
  have e (s : Pt L → ℝ) (p) (k : ∀ x, s (0, x) = (O *ᵥ p) x) : sol ω s = fun z => if z.1 = 0 then ∑ k, O z.2 k * (b k / 0.9516 * p k) else 0 := by
    refine Solves.sol_eq fun (y, x) => ?_
    --> x✝ : Pt L;  y : ℤ;  x : Fin L
    --> ⊢ if opn ω (y, x) = true then lap 1 (fun z => …) (y, x) = s (y, x) else (if (y, x).1 = 0 then ∑ k, O (y, x).2 k * (b k / 0.9516 * p k) else 0) = 0
    obtain rfl | hy := eq_or_ne y 0
    swap; rw [if_neg (by intro h; have := opn_mem h; omega)]; /-> hy : y ≠ 0  ⊢ (if (y, x).1 = 0 then ∑ k, O (y, x).2 k * (b k / 0.9516 * p k) else 0) = 0 -/ simp [hy]
    --> ⊢ if opn ω (0, x) = true then lap 1 … (0, x) = s (0, x) else (if (0, x).1 = 0 then ∑ k, O (0, x).2 k * (b k / 0.9516 * p k) else 0) = 0
    simp only [opn, Std.le_refl, Nat.cast_one, zero_lt_one, and_self, ↓reduceDIte, Int.toNat_zero, Fin.zero_eta, Fin.isValue, lap, inj, sub_self, ↓reduceIte, Pi.one_apply, mul_sum, nb, zero_add, one_ne_zero, zero_sub, Int.reduceNeg, neg_eq_zero, add_zero, ← sum_add_distrib, k, mulVec, dotProduct]; split
    --> h✝ : ω (0, x) = true
    --> ⊢ ∑ i, (4 - r0 * (1 + 1)) * (O x i * (b i / 0.9516 * p i)) - ∑ x_1, (O (x + 1) x_1 * (b x_1 / 0.9516 * p x_1) + O (x - 1) x_1 * (b x_1 / 0.9516 * p x_1)) = ∑ x_1, O x x_1 * p x_1
    · rw [← sum_sub_distrib]; refine sum_congr rfl fun k _ => ?_
      --> k : Fin L;  x✝ : k ∈ univ
      --> ⊢ (4 - r0 * (1 + 1)) * (O x k * (b k / 0.9516 * p k)) - (O (x + 1) k * (b k / 0.9516 * p k) + O (x - 1) k * (b k / 0.9516 * p k)) = O x k * p k
      have := ((h.eig k).2 x).2 ‹_›; have n := h.ne k
      --> this : o k = true → O (x + 1) k + O (x - 1) k = t k * O x k;  n : 3.56 - t k ≠ 0
      cases e : o k
      --> e : o k = false
      · simp [b, beta, e, ((h.eig k).2 x).1 (by simpa [e])]
      --> e : o k = true
      simp only [b, beta, e, r0, if_true]
      --> ⊢ (4 - 0.22 * (1 + 1)) * (O x k * (0.9516 / (3.56 - t k) / 0.9516 * p k)) - (O (x + 1) k * (0.9516 / (3.56 - t k) / 0.9516 * p k) + O (x - 1) k * (0.9516 / (3.56 - t k) / 0.9516 * p k)) = O x k * p k
      linear_combination O x k * p k * mul_inv_cancel₀ n - p k / (3.56 - t k) * this e
    --> h✝ : ¬ω (0, x) = true  ⊢ ∑ x_1, O x x_1 * (b x_1 / 0.9516 * p x_1) = 0
    · rename_i n; /-> n : ¬ω (0, x) = true -/ exact sum_eq_zero fun k _ => by obtain e | e := h.or x k <;> simp [b, beta, e, n]
  have f := e (feed 1) ((1 + 0.39 * ξ0) • fun k => ∑ y, O y k) fun x => by simp [mulVec_smul, orth_ones h.orth, feed, inj, r0]; /-> x : Fin L  ⊢ ξ0 / 4 * ((1 - 0.22) * (1 + 1)) = 0.39 * ξ0 -/ ring
  --> f : sol ω (feed 1) = fun z => if z.1 = 0 then ∑ k, O z.2 k * (b k / 0.9516 * ((1 + 0.39 * ξ0) • fun k => ∑ y, O y k) k) else 0
  refine ⟨?_, ?_, ?_⟩
  --> ⊢ smat ω = two O (fun x => b x - 0.22) b fun x => b x - 0.22
  · ext ⟨s, x⟩ ⟨s', y⟩
    --> s : Bool;  x : Fin L;  s' : Bool;  y : Fin L
    --> ⊢ smat ω (s, x) (s', y) = two O (fun x => b x - 0.22) b (fun x => b x - 0.22) (s, x) (s', y)
    rw [smat, of_apply, green, e _ (O x) fun y => by cases s <;> simp [inj, Pi.single_apply, mulVec, dotProduct, orth_one h.orth]]
    --> ⊢ ((1 - r0 ^ 2) * (fun z => if z.1 = 0 then ∑ k, O z.2 k * (b k / 0.9516 * O x k) else 0) (port 1 (s', y)) - if (s, x) = (s', y) then r0 else 0) = …
    have (a : Fin L → ℝ) : fn O a x y = ∑ k, a k * (O x k * O y k) := by rw [fn, mul_apply]; /-> ⊢ ∑ j, (O * diagonal a) x j * Oᵀ j y = ∑ k, a k * (O x k * O y k) -/ simp [mul_assoc, mul_left_comm]
    have k (k) : (1 - r0 ^ 2) * (O y k * (b k / 0.9516 * O x k)) = b k * (O x k * O y k) := by rw [r0]; /-> ⊢ (1 - 0.22 ^ 2) * (O y k * (b k / 0.9516 * O x k)) = b k * (O x k * O y k) -/ ring
    simp only [port, two, of_apply, this, Nat.cast_one, sub_self, ite_self, if_true, mul_sum, k]
    --> ⊢ (∑ x_1, b x_1 * (O x x_1 * O y x_1) - if (s, x) = (s', y) then r0 else 0) = ∑ k, (if s = s' then fun x => b x - 0.22 else b) k * (O x k * O y k)
    by_cases e : s = s' <;> simp [e, sub_mul, ← mul_sum, orth_one h.orth, r0]
  --> ⊢ (Ap.gauss V ω).u = rot O v v
  · ext i
    --> i : Port L  ⊢ (Ap.gauss V ω).u i = rot O v v i
    simp only [Ap.gauss, f]
    --> ⊢ (if (port 1 i).1 = 0 then ∑ k, O (port 1 i).2 k * (b k / 0.9516 * ((1 + 0.39 * ξ0) • fun k => ∑ y, O y k) k) else 0) - ξ0 / 4 = rot O v v i
    rw [← congr(ξ0 / 4 * $(orth_ones h.orth i.2)).trans (mul_one _)]
    --> ⊢ … - ξ0 / 4 * (O *ᵥ fun k => ∑ y, O y k) i.2 = rot O v v i
    simp only [port, rot, Nat.cast_one, sub_self, ite_self, if_true, mulVec, dotProduct, mul_sum _ _ (ξ0 / 4), ← sum_sub_distrib]
    --> ⊢ ∑ x, (O i.2 x * (b x / 0.9516 * … x) - ξ0 / 4 * (O i.2 x * ∑ y, O y x)) = ∑ x, O i.2 x * v x
    exact sum_congr rfl fun k _ => by simp only [v, apg_u, apg_xi, ξ0, Pi.smul_apply, smul_eq_mul]; /-> k : Fin L;  x✝ : k ∈ univ  ⊢ O i.2 k * (b k / 0.9516 * ((1 + 0.39 * 4.3) * ∑ y, O y k)) - 4.3 / 4 * (O i.2 k * ∑ y, O y k) = O i.2 k * ((b k / 0.9516 * (1 + 0.39 * 4.3) - 4.3 / 4) * ∑ y, O y k) -/ ring
  --> ⊢ |(Ap.gauss V ω).W| ≤ 4 * ↑L
  obtain ⟨z, z0, z1, e⟩ : ∃ z ≥ 0, z ≤ 0.61 * (L : ℝ) ∧ tot 1 (fun z => sol ω (feed 1) z * feed 1 z) = z * ((1 + 0.39 * ξ0) ^ 2 / 0.9516) := by
    have m (k) : 0 ≤ b k ∧ b k ≤ 0.61 := beta_mem (h.eig k).1 _
    refine ⟨∑ k, b k * (∑ y, O y k) ^ 2, by grw [← (m _).1]; simp, ?_, ?_⟩
    --> ⊢ ∑ k, b k * (∑ y, O y k) ^ 2 ≤ 0.61 * ↑L
    · grw [(m _).2]; simp only [← mul_sum, sq]; rw [← orth_dot h.orth]; /-> ⊢ 0.61 * ∑ i, (O *ᵥ fun i => ∑ y, O y i) i * (O *ᵥ fun i => ∑ y, O y i) i ≤ 0.61 * ↑L -/ simp [orth_ones h.orth]
    --> ⊢ (tot 1 fun z => sol ω (feed 1) z * feed 1 z) = (∑ k, b k * (∑ y, O y k) ^ 2) * ((1 + 0.39 * ξ0) ^ 2 / 0.9516)
    rw [f]; simp only [tot, range_one, Int.natCast_eq_zero, Pi.smul_apply, smul_eq_mul, feed, inj, Nat.cast_one, sub_self, Pi.one_apply, ite_mul, zero_mul, sum_ite_irrel, ← sum_mul, sum_const_zero, sum_ite_eq', mem_singleton, ↓reduceIte]; rw [sum_comm, sum_mul, sum_mul]
    --> ⊢ ∑ i, (∑ x, O x i * (b i / 0.9516 * ((1 + 0.39 * ξ0) * ∑ y, O y i))) * (1 + ξ0 / 4 * ((1 - r0) * (1 + 1))) = ∑ i, b i * (∑ y, O y i) ^ 2 * ((1 + 0.39 * ξ0) ^ 2 / 0.9516)
    exact sum_congr rfl fun k _ => by rw [← sum_mul, r0]; /-> k : Fin L;  x✝ : k ∈ univ  ⊢ (∑ i, O i k) * (b k / 0.9516 * ((1 + 0.39 * ξ0) * ∑ y, O y k)) * (1 + ξ0 / 4 * ((1 - 0.22) * (1 + 1))) = b k * (∑ y, O y k) ^ 2 * ((1 + 0.39 * ξ0) ^ 2 / 0.9516) -/ ring
  have := L.cast_nonneg (α := ℝ)
  --> this : 0 ≤ ↑L
  simp only [Ap.gauss, e]; norm_num [abs_le, ξ0, r0]; /-> ⊢ ↑L * (1849 / 100) / (244 / 25) ≤ (z * (7166329 / 951600) - ↑L * V / 4) / (2379 / 2500) + 4 * ↑L ∧ (z * (7166329 / 951600) - ↑L * V / 4) / (2379 / 2500) ≤ 4 * ↑L + ↑L * (1849 / 100) / (244 / 25) -/ constructor <;> nlinarith only [z0, z1, hV.1, hV.2, this]

def poly (k : ℕ) (t : ℝ) (o : Bool) : ℝ := if o then ∑ m ∈ range apg_d, apg_p k m * t ^ m else apg_z k

theorem exists_cell {t} (h : |t| ≤ 2) (o) : ∃ i < 2001, apg_beta i 0 ≤ beta t o ∧ beta t o ≤ apg_beta i 1 ∧ ∀ k, apg_low k i ≤ poly k t o := by
  cases o
  --> ⊢ ∃ i < 2001, apg_beta i 0 ≤ beta t false ∧ beta t false ≤ apg_beta i 1 ∧ ∀ (k : ℕ), apg_low k i ≤ poly k t false
  · exact ⟨2000, by simp [apg_beta, beta, apg_low, poly]⟩
  --> ⊢ ∃ i < 2001, apg_beta i 0 ≤ beta t true ∧ beta t true ≤ apg_beta i 1 ∧ ∀ (k : ℕ), apg_low k i ≤ poly k t true
  obtain ⟨i, h0, h1, h2⟩ : ∃ i : ℕ, (i : ℝ) < 2000 ∧ i ≤ 500 * (t + 2) ∧ 500 * (t + 2) ≤ i + 1 := by
    obtain rfl | k := eq_or_ne t 2
    --> h : |2| ≤ 2  ⊢ ∃ i, ↑i < 2000 ∧ ↑i ≤ 500 * (2 + 2) ∧ 500 * (2 + 2) ≤ ↑i + 1
    · exact ⟨1999, by norm_num⟩
    --> k : t ≠ 2
    have := Nat.floor_le (a := 500 * (t + 2)) (by grind)
    --> this : ↑⌊500 * (t + 2)⌋₊ ≤ 500 * (t + 2)
    exact ⟨_, this.trans_lt (by grind), this, (Nat.lt_floor_add_one _).le⟩
  have : i < 2000 := by exact_mod_cast h0
  refine ⟨i, by omega, ?_⟩
  --> ⊢ apg_beta i 0 ≤ beta t true ∧ beta t true ≤ apg_beta i 1 ∧ ∀ (k : ℕ), apg_low k i ≤ poly k t true
  simp only [apg_beta, beta, apg_low, poly, this.ne, if_true, if_false]; push_cast
  --> ⊢ 0.9516 / (3.56 - ((↑i + 0) / 500 - 2)) ≤ 0.9516 / (3.56 - t) ∧ 0.9516 / (3.56 - t) ≤ 0.9516 / (3.56 - ((↑i + 1) / 500 - 2)) ∧ ∀ (k : ℕ), ∑ m ∈ range apg_d, (apg_p k m * (↑i / 500 - 1.999) ^ m - |apg_p k m| * (1e-3 * ↑m * (|↑i / 500 - 1.999| + 1e-3) ^ (m - 1))) ≤ ∑ m ∈ range apg_d, apg_p k m * t ^ m
  refine ⟨?_, ?_, fun k => sum_le_sum fun m _ => ?_⟩
  --> ⊢ 0.9516 / (3.56 - ((↑i + 0) / 500 - 2)) ≤ 0.9516 / (3.56 - t)
  iterate 2 gcongr _ / (_ - ?_) <;> linarith [le_abs_self t]
  --> k m : ℕ;  x✝ : m ∈ range apg_d  ⊢ apg_p k m * (↑i / 500 - 1.999) ^ m - … ≤ apg_p k m * t ^ m
  grw [sub_le_comm, ← mul_sub, le_abs_self (_ * _), abs_mul, abs_pow_sub_pow_le]
  --> ⊢ |apg_p k m| * (|↑i / 500 - 1.999 - t| * ↑m * max |↑i / 500 - 1.999| |t| ^ (m - 1)) ≤ …
  gcongr <;> grind

theorem exists_mode (F : _root_.Ga.Num.Facts) {t} (h : |t| ≤ 2) (o) : let b := beta t o; ∃ (l : Bool → ℝ) (G : ℝ),
    (∀ s, Mode apg_t s false (b - 0.22) b (l s)) ∧ (1 ≤ G ∧ G ≤ apg_kappa ^ 2 ∧ 1 + apg_gain b * G ≤ G) ∧
    log (l true) - log (l false) ≤ poly 0 t o ∧ G * apg_u b ^ 2 ≤ poly 1 t o ∧ G * apg_u b ^ 2 ≤ apg_top := by
  obtain ⟨i, hi, h0, h1, h2⟩ := exists_cell h o
  --> i : ℕ;  hi : i < 2001;  h0 : apg_beta i 0 ≤ beta t o;  h1 : beta t o ≤ apg_beta i 1
  --> h2 : ∀ (k : ℕ), apg_low k i ≤ poly k t o
  obtain ⟨g0, g1, g2, g3, g4⟩ := F.2.1 i hi
  --> g0 : 1 ≤ apg_G i;  g1 : apg_G i ≤ apg_kappa ^ 2
  --> g2 : log (apg_lam i 1) - log (apg_lam i 0) ≤ apg_low 0 i;  g3 : apg_g i ≤ apg_low 1 i
  --> g4 : apg_g i ≤ apg_top
  have a := F.2.2.1 i hi 0 two_pos; have c := F.2.2.1 i hi 1 one_lt_two
  --> a : 1 + apg_gain (apg_beta i 0) * apg_G i ≤ apg_G i ∧ apg_G i * apg_u (apg_beta i 0) ^ 2 ≤ apg_g i ∧ ∀ s < 2, apg_t * apg_beta i 0 < apg_lam i s ∧ apg_eps s * (apg_lam i s - 1) * apg_lam i s + (1 - apg_lam i s) * (apg_t * apg_beta i 0) ^ 2 + (apg_t * (apg_beta i 0 - 0.22)) ^ 2 * apg_lam i s ≤ 0
  --> c : 1 + apg_gain (apg_beta i 1) * apg_G i ≤ apg_G i ∧ apg_G i * apg_u (apg_beta i 1) ^ 2 ≤ apg_g i ∧ ∀ s < 2, apg_t * apg_beta i 1 < apg_lam i s ∧ apg_eps s * (apg_lam i s - 1) * apg_lam i s + (1 - apg_lam i s) * (apg_t * apg_beta i 1) ^ 2 + (apg_t * (apg_beta i 1 - 0.22)) ^ 2 * apg_lam i s ≤ 0
  have m := beta_mem h o
  --> m : 0 ≤ beta t o ∧ beta t o ≤ 0.61
  generalize beta t o = b, apg_beta i 0 = x, apg_beta i 1 = y at *
  --> b x y : ℝ;  h0 : x ≤ b;  h1 : b ≤ y
  --> a : 1 + apg_gain x * apg_G i ≤ apg_G i ∧ apg_G i * apg_u x ^ 2 ≤ apg_g i ∧ ∀ s < 2, apg_t * x < apg_lam i s ∧ … + (1 - apg_lam i s) * (apg_t * x) ^ 2 + (apg_t * (x - 0.22)) ^ 2 * apg_lam i s ≤ 0
  --> c : 1 + apg_gain y * apg_G i ≤ apg_G i ∧ apg_G i * apg_u y ^ 2 ≤ apg_g i ∧ ∀ s < 2, apg_t * y < apg_lam i s ∧ … + (1 - apg_lam i s) * (apg_t * y) ^ 2 + (apg_t * (y - 0.22)) ^ 2 * apg_lam i s ≤ 0
  --> m : 0 ≤ b ∧ b ≤ 0.61  ⊢ let b := b; …
  have cv (f : ℝ → ℝ) {z} (k : ℝ) (hx : f x ≤ z) (hy : f y ≤ z) (e : 0 ≤ k ∧
      (y - x) * f b + k * (y - x) * (y - b) * (b - x) = (y - b) * f x + (b - x) * f y) : f b ≤ z := by
    obtain rfl | h0 := h0.eq_or_lt; /-> h0 : x ≤ x;  h1 : x ≤ y;  m : 0 ≤ x ∧ x ≤ 0.61;  e : 0 ≤ k ∧ (y - x) * f x + k * (y - x) * (y - x) * (x - x) = (y - x) * f x + (x - x) * f y  ⊢ f x ≤ z -/ exact hx
    --> h0 : x < b
    have := sub_pos.2 h0; have := sub_nonneg.2 h1; have := sub_pos.2 (h0.trans_le h1)
    --> this✝¹ : 0 < b - x;  this✝ : 0 ≤ y - b;  this : 0 < y - x
    exact le_of_mul_le_mul_left (by linear_combination e.2 + (y - b) * hx + (b - x) * hy + e.1 * (y - x) * (y - b) * (b - x)) this
  have u := cv (apg_G i * apg_u · ^ 2) (apg_G i * ((1 + 0.39 * apg_xi) / 0.9516) ^ 2) a.2.1 c.2.1 ⟨by positivity, by simp only [apg_u]; /-> ⊢ (y - x) * (apg_G i * (b / 0.9516 * (1 + 0.39 * apg_xi) - apg_xi / 4) ^ 2) + apg_G i * ((1 + 0.39 * apg_xi) / 0.9516) ^ 2 * (y - x) * (y - b) * (b - x) = (y - b) * (apg_G i * (x / 0.9516 * (1 + 0.39 * apg_xi) - apg_xi / 4) ^ 2) + (b - x) * (apg_G i * (y / 0.9516 * (1 + 0.39 * apg_xi) - apg_xi / 4) ^ 2) -/ ring⟩
  --> u : apg_G i * apg_u b ^ 2 ≤ apg_g i
  refine ⟨(apg_lam i ·.toNat), _, fun s => ?_, ⟨g0, g1, cv (1 + apg_gain · * apg_G i) (apg_G i * apg_t ^ 2 / 0.39 / 0.61) a.1 c.1
    ⟨by positivity, by simp only [apg_gain]; ring⟩⟩, g2.trans (h2 0), u.trans (g3.trans (h2 1)), u.trans g4⟩
  --> s : Bool  ⊢ Mode apg_t s false (b - 0.22) b ((fun x => apg_lam i x.toNat) s)
  replace c := c.2.2 _ s.toNat_lt
  --> c : apg_t * y < apg_lam i s.toNat ∧ apg_eps s.toNat * (apg_lam i s.toNat - 1) * apg_lam i s.toNat + (1 - apg_lam i s.toNat) * (apg_t * y) ^ 2 + (apg_t * (y - 0.22)) ^ 2 * apg_lam i s.toNat ≤ 0
  refine ⟨by obtain e | e := abs_choice (b - 0.22) <;> linarith only [e, m.2], m.1, (mul_le_mul_of_nonneg_left h1 (sq_nonneg _)).trans_lt c.1, le_of_eq_of_le ?_
    (cv (fun b => _ + _ * (_ * b) ^ 2 + (_ * (b - _)) ^ 2 * _) (apg_t ^ 2) (a.2.2 _ s.toNat_lt).2 c.2 ⟨by positivity, by ring⟩)⟩
  --> ⊢ eps s * ((fun x => apg_lam i x.toNat) s - 1) * ((fun x => apg_lam i x.toNat) s - eps s * eps false * (apg_t * b) ^ 2) + (apg_t * (b - 0.22)) ^ 2 * (fun x => apg_lam i x.toNat) s = apg_eps s.toNat * (apg_lam i s.toNat - 1) * apg_lam i s.toNat + (1 - apg_lam i s.toNat) * (apg_t * b) ^ 2 + (apg_t * (b - 0.22)) ^ 2 * apg_lam i s.toNat
  cases s <;> simp only [eps_false, Bool.toNat_false, one_mul, mul_one, apg_eps, CharP.cast_eq_zero, mul_zero, sub_zero, add_left_inj, eps_true, Bool.toNat_true, neg_mul, neg_sub, sub_neg_eq_add, Nat.cast_one] <;> ring

variable [NeZero ap_L]

theorem Eig.stat {w : ℕ → ℕ} {O t o} (h : Eig (fun x : Fin ap_L => w x ≠ 0) O t o) (j n) :
    ∑ x ∈ range ap_L, (if w x = 0 then apg_z j else ∑ m ∈ range apg_d, apg_p j m * apg_stat.P n w m x (x % n)) =
    ∑ k, poly j (t k) (o k) * ∑ x, O x k * ∑ y : Fin ap_L, if y % n = x % n then O y k else 0 := by
  obtain ⟨μ, hμ⟩ : ∃ μ : ℕ → _ → ℝ, ∀ c k, (∑ y : Fin ap_L, if y % n = c then O y k else 0) = μ c k := ⟨_, fun _ _ => rfl⟩
  --> μ : ℕ → Fin ap_L → ℝ;  hμ : ∀ (c : ℕ) (k : Fin ap_L), (∑ y, if ↑y % n = c then O y k else 0) = μ c k
  have e (x c) : ∑ k, O x k * μ c k = if x % n = c then 1 else 0 := by
    simp only [← hμ, ← sum_filter, mul_sum]; rw [sum_comm]; /-> ⊢ ∑ y with ↑y % n = c, ∑ x_1, O x x_1 * O y x_1 = if ↑x % n = c then 1 else 0 -/ simp [orth_one h.orth]
  have g (k) := (h.eig k).2
  --> g : ∀ (k x : Fin ap_L), (decide (w ↑x ≠ 0) ≠ o k → O x k = 0) ∧ (decide (w ↑x ≠ 0) = true → o k = true → O (x + 1) k + O (x - 1) k = t k * O x k)
  have p (m) (x : Fin ap_L) (c) : apg_stat.P n w m x c = ∑ k, (if o k then t k ^ m else 0) * (O x k * μ c k) := by
    induction m generalizing x <;> rw [apg_stat.P] <;> split <;> rename_i hx
    --> hx : w ↑x = 0  ⊢ ↑0 = ∑ k, (if o k = true then t k ^ 0 else 0) * (O x k * μ c k)
    any_goals exact Nat.cast_zero.trans (sum_eq_zero fun k _ => by obtain e | e := h.or x k <;> simp [e, hx]).symm
    --> hx : ¬w ↑x = 0
    --> ⊢ ↑(if 0 = 0 then if ↑x % n = c then 1 else 0 else apg_stat.P n w (0 - 1) ((↑x + 1) % ap_L) c + apg_stat.P n w (0 - 1) ((ap_L - 1 % ap_L + ↑x) % ap_L) c) = ∑ k, (if o k = true then t k ^ 0 else 0) * (O x k * μ c k)
    · simp only [if_true]; push_cast; rw [← e]; /-> ⊢ ∑ k, O x k * μ c k = ∑ k, (if o k = true then t k ^ 0 else 0) * (O x k * μ c k) -/ exact sum_congr rfl fun k _ => by obtain e | e := h.or x k <;> simp [e, hx]
    --> a✝ : ∀ (x : Fin ap_L), ↑(apg_stat.P n w n✝ (↑x) c) = ∑ k, (if o k = true then t k ^ n✝ else 0) * (O x k * μ c k)
    --> hx : ¬w ↑x = 0
    --> ⊢ ↑(if n✝ + 1 = 0 then if ↑x % n = c then 1 else 0 else apg_stat.P n w (n✝ + 1 - 1) ((↑x + 1) % ap_L) c + apg_stat.P n w (n✝ + 1 - 1) ((ap_L - 1 % ap_L + ↑x) % ap_L) c) = ∑ k, (if o k = true then t k ^ (n✝ + 1) else 0) * (O x k * μ c k)
    · rename_i m ih
      --> ih : ∀ (x : Fin ap_L), ↑(apg_stat.P n w m (↑x) c) = ∑ k, (if o k = true then t k ^ m else 0) * (O x k * μ c k)
      --> ⊢ ↑(if m + 1 = 0 then if ↑x % n = c then 1 else 0 else apg_stat.P n w (m + 1 - 1) ((↑x + 1) % ap_L) c + apg_stat.P n w (m + 1 - 1) ((ap_L - 1 % ap_L + ↑x) % ap_L) c) = ∑ k, (if o k = true then t k ^ (m + 1) else 0) * (O x k * μ c k)
      rw [if_neg m.succ_ne_zero, Nat.cast_add]
      --> ⊢ ↑(apg_stat.P n w (m + 1 - 1) ((↑x + 1) % ap_L) c) + ↑(apg_stat.P n w (m + 1 - 1) ((ap_L - 1 % ap_L + ↑x) % ap_L) c) = …
      have a := ih (x + 1); have b := ih (x - 1)
      --> a : ↑(apg_stat.P n w m (↑(x + 1)) c) = ∑ k, (if o k = true then t k ^ m else 0) * (O (x + 1) k * μ c k)
      --> b : ↑(apg_stat.P n w m (↑(x - 1)) c) = ∑ k, (if o k = true then t k ^ m else 0) * (O (x - 1) k * μ c k)
      simp only [Fin.val_add, Fin.val_sub, Fin.val_one', Nat.add_mod_mod] at a b
      --> b : ↑(apg_stat.P n w m ((ap_L - 1 % ap_L + ↑x) % ap_L) c) = …
      --> a : ↑(apg_stat.P n w m ((↑x + 1) % ap_L) c) = ∑ k, (if o k = true then t k ^ m else 0) * (O (x + 1) k * μ c k)
      erw [a, b, ← sum_add_distrib]; refine sum_congr rfl fun k _ => ?_; split
      --> k : Fin ap_L;  x✝ : k ∈ univ;  h✝ : o k = true
      --> ⊢ t k ^ m * (O (x + 1) k * μ c k) + t k ^ m * (O (x - 1) k * μ c k) = t k ^ (m + 1) * (O x k * μ c k)
      · linear_combination t k ^ m * μ c k * (g k x).2 (by simpa) ‹_›
      --> k : Fin ap_L;  x✝ : k ∈ univ;  h✝ : ¬o k = true
      --> ⊢ 0 * (O (x + 1) k * μ c k) + 0 * (O (x - 1) k * μ c k) = 0 * (O x k * μ c k)
      · ring
  simp only [sum_range (n := ap_L), hμ, p, mul_sum]
  --> ⊢ (∑ x, if w ↑x = 0 then apg_z j else ∑ x_1 ∈ range apg_d, ∑ i, apg_p j x_1 * ((if o i = true then t i ^ x_1 else 0) * (O x i * μ (↑x % n) i))) = ∑ x, ∑ i, poly j (t x) (o x) * (O i x * μ (↑i % n) x)
  rw [sum_comm]; refine sum_congr rfl fun x _ => ?_; split
  --> x : Fin ap_L;  x✝ : x ∈ univ;  h✝ : w ↑x = 0
  --> ⊢ apg_z j = ∑ x_1, poly j (t x_1) (o x_1) * (O x x_1 * μ (↑x % n) x_1)
  · rw [← mul_one (apg_z j), ← (e x _).trans (if_pos rfl), mul_sum]; /-> ⊢ ∑ i, apg_z j * (O x i * μ (↑x % n) i) = ∑ x_1, poly j (t x_1) (o x_1) * (O x x_1 * μ (↑x % n) x_1) -/ exact sum_congr rfl fun k _ => by obtain e | e := h.or x k <;> simp [e, poly, ‹w x = 0›]
  --> x : Fin ap_L;  x✝ : x ∈ univ;  h✝ : ¬w ↑x = 0
  --> ⊢ … = ∑ x_1, poly j (t x_1) (o x_1) * (O x x_1 * μ (↑x % n) x_1)
  · rw [sum_comm]; refine sum_congr rfl fun k _ => ?_
    --> k : Fin ap_L;  x✝ : k ∈ univ
    --> ⊢ ∑ x_1 ∈ range apg_d, apg_p j x_1 * ((if o k = true then t k ^ x_1 else 0) * (O x k * μ (↑x % n) k)) = poly j (t k) (o k) * (O x k * μ (↑x % n) k)
    cases e : o k
    --> e : o k = false
    --> ⊢ ∑ x_1 ∈ range apg_d, apg_p j x_1 * ((if false = true then t k ^ x_1 else 0) * (O x k * μ (↑x % n) k)) = poly j (t k) false * (O x k * μ (↑x % n) k)
    · simp [(g k x).1 (by simpa [e])]
    --> e : o k = true
    --> ⊢ ∑ x_1 ∈ range apg_d, apg_p j x_1 * ((if true = true then t k ^ x_1 else 0) * (O x k * μ (↑x % n) k)) = poly j (t k) true * (O x k * μ (↑x % n) k)
    · simp [poly, sum_mul, mul_assoc]

theorem stat_le (w : ℕ → ℕ) :
    ∑ x ∈ range ap_L, (if w x = 0 then apg_z 0 else ∑ m ∈ range apg_d, apg_p 0 m * apg_stat.P ap_L w m x (x % ap_L)) ≤ apg_cap := by
  have p (m x y) : apg_stat.P ap_L w m x y ≤ apg_A m x y := by
    induction m generalizing x <;> rw [apg_stat.P, apg_A] <;> split <;> simp only [↓reduceIte, zero_le, Std.le_refl, Nat.add_eq_zero_iff, one_ne_zero, and_false, add_tsub_cancel_right, Nat.add_le_add, *]
  refine sum_le_sum fun x _ => (ite_le_sup ..).trans ?_
  --> x : ℕ;  x✝ : x ∈ range ap_L
  --> ⊢ max (apg_z 0) (∑ m ∈ range apg_d, …) ≤ max (apg_z 0) (∑ m ∈ range apg_d, max (apg_p 0 m) 0 * ↑(apg_A m x (x % ap_L)))
  grw [← p, ← le_max_left (apg_p ..)]

theorem row_le (P : Par.Facts) (F : _root_.Ga.Num.Facts) {V} (hV : 4.29 ≤ V ∧ V ≤ 4.3) (ω : Cfg ap_L 1) : ∃ a ≤ apg_cap, ∃ b ≤ apg_top * ap_L,
    (∀ d, ω = (fun z => decide (Chance.randint d z.2 4 ≠ 0)) → a ≤ apg_stat d 0 ap_L ∧ b ≤ apg_stat d 1 1) ∧
    ∀ k, (row ap_L).nor (1 / ap_theta) (fun z => Jet.c k (slab V .univ ω z.1 z.2)) ≤ apg_f ((k + 1) / 2) a b := by
  have θ : 1 < ap_theta := by linarith [P.1.2.2.1]
  have r0 : 0 < 1 / ap_theta := by positivity
  have r1 : 1 / ap_theta < 1 := by field_simp; /-> ⊢ 1 < ap_theta -/ exact θ
  obtain ⟨O, t, o, h⟩ := exists_eig fun x => ω (0, x)
  --> O : Matrix (Fin ap_L) (Fin ap_L) ℝ;  t : Fin ap_L → ℝ;  o : Fin ap_L → Bool
  --> h : Eig (fun x => ω (0, x)) O t o
  obtain ⟨e1, e2, e3⟩ := h.gauss hV
  --> e1 : smat ω = two O (fun x => (fun k => beta (t k) (o k)) x - 0.22) (fun k => beta (t k) (o k)) fun x => (fun k => beta (t k) (o k)) x - 0.22
  --> e2 : (gauss V ω).u = rot O (fun k => apg_u ((fun k => beta (t k) (o k)) k) * ∑ y, O y k) fun k => apg_u ((fun k => beta (t k) (o k)) k) * ∑ y, O y k
  --> e3 : |(gauss V ω).W| ≤ 4 * ↑ap_L
  choose l G h1 h2 h3 h4 h5 using fun k => exists_mode F (h.eig k).1 (o k)
  --> l : Fin ap_L → Bool → ℝ;  G : Fin ap_L → ℝ
  --> h1 : ∀ (k : Fin ap_L) (s : Bool), Mode apg_t s false (beta (t k) (o k) - 0.22) (beta (t k) (o k)) (l k s)
  --> h2 : ∀ (k : Fin ap_L), 1 ≤ G k ∧ G k ≤ apg_kappa ^ 2 ∧ 1 + apg_gain (beta (t k) (o k)) * G k ≤ G k
  --> h3 : ∀ (k : Fin ap_L), log (l k true) - log (l k false) ≤ poly 0 (t k) (o k)
  --> h4 : ∀ (k : Fin ap_L), G k * apg_u (beta (t k) (o k)) ^ 2 ≤ poly 1 (t k) (o k)
  --> h5 : ∀ (k : Fin ap_L), G k * apg_u (beta (t k) (o k)) ^ 2 ≤ apg_top
  have s := slab_scat V ω one_pos
  --> s : Scat (row ap_L) (fun x => smat ω) fun x y => (slab V Set.univ ω x y).c0
  rw [e1] at s
  --> s : Scat (row ap_L) (fun x => two O (fun x => (fun k => beta (t k) (o k)) x - 0.22) (fun k => beta (t k) (o k)) fun x => (fun k => beta (t k) (o k)) x - 0.22) …
  refine ⟨∑ k, poly 0 (t k) (o k), ?_, ∑ k, G k * apg_u (beta (t k) (o k)) ^ 2 * (∑ y, O y k) ^ 2, ?_, ?_, fun k => ?_⟩ <;>
    have e (k) : ∑ x, O x k * O x k = 1 := congr($(h.orth) k k).trans (one_apply_eq _)
  --> e : ∀ (k : Fin ap_L), ∑ x, O x k * O x k = 1  ⊢ ∑ k, poly 0 (t k) (o k) ≤ apg_cap
  · obtain ⟨w, k⟩ := Fin.val_injective.surjective_comp_right fun x => (ω (0, x)).toNat
    --> w : ℕ → ℕ;  k : (fun g => g ∘ Fin.val) w = fun x => (ω (0, x)).toNat
    have := stat_le w
    --> this : (∑ x ∈ range ap_L, if w x = 0 then apg_z 0 else ∑ m ∈ range apg_d, apg_p 0 m * ↑(apg_stat.P ap_L w m x (x % ap_L))) ≤ apg_cap
    rw [Eig.stat (O := O) (t := t) (o := o) (by simpa [show ∀ x : Fin _, w x = _ from congr_fun k] using h)] at this
    --> this : (∑ k, poly 0 (t k) (o k) * ∑ x, O x k * ∑ y, if ↑y % ap_L = ↑x % ap_L then O y k else 0) ≤ apg_cap
    simpa [Nat.mod_eq_of_lt, Fin.val_inj, e] using this
  --> e : ∀ (k : Fin ap_L), ∑ x, O x k * O x k = 1
  --> ⊢ ∑ k, G k * apg_u (beta (t k) (o k)) ^ 2 * (∑ y, O y k) ^ 2 ≤ apg_top * ↑ap_L
  · grw [h5]; simp only [← mul_sum, sq]; rw [← orth_dot h.orth]; /-> ⊢ apg_top * ∑ i, (O *ᵥ fun i => ∑ y, O y i) i * (O *ᵥ fun i => ∑ y, O y i) i ≤ apg_top * ↑ap_L -/ simp [orth_ones h.orth]
  --> e : ∀ (k : Fin ap_L), ∑ x, O x k * O x k = 1
  --> ⊢ ∀ (d : Chance.Draw), … → ∑ k, poly 0 (t k) (o k) ≤ apg_stat d 0 ap_L ∧ ∑ k, G k * apg_u (beta (t k) (o k)) ^ 2 * (∑ y, O y k) ^ 2 ≤ apg_stat d 1 1
  · rintro d rfl; grw [h4]
    --> d : Chance.Draw;  h : Eig (fun x => (fun z => decide (Chance.randint d (↑z.2) 4 ≠ 0)) (0, x)) O t o
    --> e1 : (smat fun z => decide (Chance.randint d (↑z.2) 4 ≠ 0)) = …
    --> e2 : (gauss V fun z => decide (Chance.randint d (↑z.2) 4 ≠ 0)).u = …
    --> e3 : |(gauss V fun z => decide (Chance.randint d (↑z.2) 4 ≠ 0)).W| ≤ 4 * ↑ap_L
    --> s : Scat (row ap_L) … fun x y => (slab V Set.univ (fun z => decide (Chance.randint d (↑z.2) 4 ≠ 0)) x y).c0
    --> ⊢ ∑ k, poly 0 (t k) (o k) ≤ apg_stat d 0 ap_L ∧ ∑ k, poly 1 (t k) (o k) * (∑ y, O y k) ^ 2 ≤ apg_stat d 1 1
    simp only [apg_stat]; rw [h.stat (w := (Chance.randint d · 4)), h.stat (w := (Chance.randint d · 4))]
    --> ⊢ (∑ k, poly 0 (t k) (o k) ≤ ∑ k, poly 0 (t k) (o k) * ∑ x, O x k * ∑ y, if ↑y % ap_L = ↑x % ap_L then O y k else 0) ∧ … ≤ ∑ k, poly 1 (t k) (o k) * ∑ x, O x k * ∑ y, if ↑y % 1 = ↑x % 1 then O y k else 0
    simp only [Fin.is_lt, Nat.mod_eq_of_lt, Fin.val_inj, sum_ite_eq', mem_univ, ↓reduceIte, e, mul_one, Std.le_refl, sq, sum_mul, Nat.mod_one, and_self]
  --> k : Fin 4;  e : ∀ (k : Fin ap_L), ∑ x, O x k * O x k = 1
  --> ⊢ … ≤ apg_f ((↑k + 1) / 2) (∑ k, poly 0 (t k) (o k)) (∑ k, G k * apg_u (beta (t k) (o k)) ^ 2 * (∑ y, O y k) ^ 2)
  have := slab_comps V ω one_pos 0 k
  --> this : (fun z => (Jet.c k) ({ c0 := 1, c1 := 0, c2 := 0, c3 := 0 } * slab V Set.univ ω z.1 z.2)) = (row ap_L).ker.comps (gauss V ω).u ((gauss V ω).W + 0) (fun z => (slab V Set.univ ω z.1 z.2).c0) k
  simp only [show (⟨1, 0, 0, 0⟩ : Jet) = 1 from rfl, one_mul, add_zero, e2] at this
  --> this : (fun z => (Jet.c k) (slab V Set.univ ω z.1 z.2)) = (row ap_L).ker.comps (rot O (fun k => apg_u (beta (t k) (o k)) * ∑ y, O y k) fun k => apg_u (beta (t k) (o k)) * ∑ y, O y k) (gauss V ω).W … k
  rw [this]
  --> ⊢ (row ap_L).nor (1 / ap_theta) ((row ap_L).ker.comps (rot O (fun k => apg_u (beta (t k) (o k)) * ∑ y, O y k) fun k => apg_u (beta (t k) (o k)) * ∑ y, O y k) (gauss V ω).W (fun z => (slab V Set.univ ω z.1 z.2).c0) k) ≤ …
  refine (s.nor_comps h.orth r0 r1 (exp_pos (∑ k, poly 0 (t k) (o k))) ?_ F.1 h2 rfl _ k).trans (mul_le_mul_of_nonneg_left ?_ (exp_nonneg _))
  --> ⊢ (row ap_L).nor (1 / ap_theta) (uncurry fun x y => (slab V Set.univ ω x y).c0) ≤ rexp (∑ k, poly 0 (t k) (o k))
  · grw [Scat.nor_le h.orth (by simpa using s) r0 r1 (slab_vac V ω) fun s k => h1 k s, ← h3]; /-> ⊢ rexp (-∑ s, ∑ i, eps s * log (l i s)) ≤ rexp (∑ k, (log (l k true) - log (l k false))) -/ simp only [Fintype.univ_bool, mem_singleton, Bool.true_eq_false, not_false_eq_true, sum_insert, eps_true, neg_mul, one_mul, sum_neg_distrib, sum_singleton, eps_false, neg_add_rev, neg_neg, sum_sub_distrib, exp_le_exp, neg_add_le_iff_le_add, add_sub_cancel, Std.le_refl]
  --> ⊢ ![1, 2 * √(∑ i, G i * (apg_u (beta (t i) (o i)) * ∑ y, O y i) ^ 2), 2 * √(∑ i, G i * (apg_u (beta (t i) (o i)) * ∑ y, O y i) ^ 2), |(gauss V ω).W| + (4 * apg_kappa + 2) * √(∑ i, G i * (apg_u (beta (t i) (o i)) * ∑ y, O y i) ^ 2) ^ 2] k ≤ if (↑k + 1) / 2 = 0 then 1 else if (↑k + 1) / 2 = 1 then 2 * √… else 4 * ↑ap_L + (4 * apg_kappa + 2) * √(∑ k, G k * apg_u (beta (t k) (o k)) ^ 2 * (∑ y, O y k) ^ 2) ^ 2
  · fin_cases k <;> simp only [Nat.succ_eq_add_one, Nat.reduceAdd, mul_pow, Fin.zero_eta, Fin.isValue, cons_val_zero, zero_add, Nat.reduceDiv, ↓reduceIte, Std.le_refl, Fin.mk_one, cons_val_one, Order.lt_two_iff, zero_le, Nat.div_self, one_ne_zero, mul_assoc, Fin.reduceFinMk, Matrix.cons_val, OfNat.ofNat_ne_zero, OfNat.ofNat_ne_one, add_le_add_iff_right, e3]

end
end Ap.Ga
end

section -- Ga.Main
/-! The operator norm of one row. -/
namespace Ap.Ga
open Finset Alg Trap Numerics
set_option maxHeartbeats 200000

theorem bil_nor {L N : ℕ} {θ : ℝ} (hθ : 1 < θ) {F} (h : (row L).ker.Tame F) :
    Bil (fun z : Row L N × _ => damp θ F (z.map labs labs)) ((row L).nor θ⁻¹ F) := fun φ ψ => by
  --> ⊢ |∑ z, φ z.1 * (fun z => damp θ F (Prod.map labs labs z)) z * ψ z.2| ≤ l2 φ * (row L).nor θ⁻¹ F * l2 ψ
  have e (φ : Row L N → ℝ) : l2 φ = ‖∑ s, φ s • Alg.unit (labs s)‖ := by
    rw [norm_eq_sqrt_real_inner, Orthonormal.inner_sum] <;> simp [l2, sq, orthonormal_iff_ite, unit_apply, labs_inj.eq_iff]
  grw [e, e, mul_assoc, nor, ← ContinuousLinearMap.le_opNorm, ← abs_real_inner_le_norm]
  --> ⊢ … ≤ |inner ℝ (∑ s, φ s • unit (labs s)) (((row L).toOp θ⁻¹ F) (∑ s, ψ s • unit (labs s)))|
  refine (congrArg _ ?_).le
  --> ⊢ ∑ z, φ z.1 * (fun z => damp θ F (Prod.map labs labs z)) z * ψ z.2 = inner ℝ (∑ s, φ s • unit (labs s)) (((row L).toOp θ⁻¹ F) (∑ s, ψ s • unit (labs s)))
  simp only [map_sum, map_smul, sum_inner, inner_sum, real_inner_smul_left, real_inner_smul_right, unit_inner,
    toOp_unit (by positivity) (inv_lt_one_of_one_lt₀ hθ) h, Fintype.sum_prod_type_right, mul_sum]
  --> ⊢ ∑ x, ∑ x_1, φ x_1 * damp θ F (Prod.map labs labs (x_1, x)) * ψ x = ∑ x, ∑ x_1, ψ x * (φ x_1 * (θ⁻¹ ^ (row L).ker.deg (labs x_1, labs x) * F (labs x_1, labs x)))
  exact sum_congr rfl fun _ _ => sum_congr rfl fun _ _ => by simp only [damp, Prod.map]; /-> x✝³ : Row L N;  x✝² : x✝³ ∈ univ;  x✝¹ : Row L N;  x✝ : x✝¹ ∈ univ  ⊢ φ x✝¹ * (θ⁻¹ ^ (row L).ker.deg (labs x✝¹, labs x✝³) * F (labs x✝¹, labs x✝³)) * ψ x✝³ = ψ x✝³ * (φ x✝¹ * (θ⁻¹ ^ (row L).ker.deg (labs x✝¹, labs x✝³) * F (labs x✝¹, labs x✝³))) -/ ring

theorem bounded_row [NeZero ap_L] (P : Par.Facts) (F : _root_.Ga.Num.Facts) (hp : MC.Likely _root_.Ga.Num.Passes) {V : ℝ}
    (hV : 4.29 ≤ V ∧ V ≤ 4.3) : Bounded ap_theta (transfer V ap_L) ⟨apg_K0, apg_K1, apg_K1, apg_K3⟩ := by
  choose a ha b hb h1 h2 using row_le P F hV
  --> a : Cfg ap_L 1 → ℝ;  ha : ∀ (ω : Cfg ap_L 1), a ω ≤ apg_cap;  b : Cfg ap_L 1 → ℝ
  --> hb : ∀ (ω : Cfg ap_L 1), b ω ≤ apg_top * ↑ap_L
  --> h1 : ∀ (ω : Cfg ap_L 1) (d : Chance.Draw), (ω = fun z => decide (Chance.randint d (↑z.2) 4 ≠ 0)) → a ω ≤ apg_stat d 0 ap_L ∧ b ω ≤ apg_stat d 1 1
  --> h2 : ∀ (ω : Cfg ap_L 1) (k : Fin 4), ((row ap_L).nor (1 / ap_theta) fun z => (Jet.c k) (slab V Set.univ ω z.1 z.2)) ≤ apg_f ((↑k + 1) / 2) (a ω) (b ω)
  have key (k) (hk : k < 3) : Ex (fun ω => apg_f k (a ω) (b ω)) < apg_K k := by
    obtain ⟨s0, s1⟩ := F.2.2.2.1 k hk
    --> s0 : 0 < apg_stake k;  s1 : 0 ≤ apg_bet k apg_cap (apg_top * ↑ap_L)
    have anti {a b c d} (h : a ≤ c) (h' : b ≤ d) : apg_bet k c d ≤ apg_bet k a b := by
      have := F.1
      --> this : 2 ≤ apg_kappa
      simp only [apg_bet, apg_f]; /-> ⊢ 1 + apg_stake k * (apg_K k - Real.exp c * if k = 0 then 1 else if k = 1 then 2 * √d else 4 * ↑ap_L + (4 * apg_kappa + 2) * √d ^ 2) ≤ 1 + apg_stake k * (apg_K k - Real.exp a * if k = 0 then 1 else if k = 1 then 2 * √b else 4 * ↑ap_L + (4 * apg_kappa + 2) * √b ^ 2) -/ split_ifs <;> gcongr
    have := one_lt_Ex (n := apg_n) (Fin.val_injective.comp Prod.snd_injective) (fun ω => apg_bet k (a ω) (b ω))
      (fun d => apg_bet k (min apg_cap (apg_stat d 0 ap_L)) (min (apg_top * ap_L) (apg_stat d 1 1)))
      (fun ω => s1.trans (anti (ha ω) (hb ω))) (fun _ => s1.trans (anti inf_le_left inf_le_left))
      (fun d => anti (le_min (ha _) (h1 _ d rfl).1) (le_min (hb _) (h1 _ d rfl).2))
      (hp.mono fun d h => h.1.trans (by interval_cases k; /-> d : Chance.Draw;  h : Ga.Num.Passes d;  hk : 0 < 3;  s0 : 0 < apg_stake 0;  s1 : 0 ≤ apg_bet 0 apg_cap (apg_top * ↑ap_L);  anti : ∀ {a b c d : ℝ}, a ≤ c → b ≤ d → apg_bet 0 c d ≤ apg_bet 0 a b  ⊢ apg_test d ≤ ∏ i ∈ range apg_n, apg_bet 0 (min apg_cap (apg_stat (Chance.part d i) 0 ap_L)) (min (apg_top * ↑ap_L) (apg_stat (Chance.part d i) 1 1)) -/ exacts [inf_le_left, inf_le_right.trans inf_le_left, inf_le_right.trans inf_le_right]))
    --> this : 1 < Ex fun ω => apg_bet k (a ω) (b ω)
    simpa [apg_bet, Ex_add, Ex_const_mul, Ex_sub, s0] using this
  refine bounded_of P.one_lt _ (fun _ h => Dom.sum (fun ω : Cfg ap_L 1 => slab_dom V ω h) wt 1)
    (fun N s t o => by simpa using pow_box (j := 1) V s t o) fun k =>
    ⟨_, (key ((k + 1) / 2) (by omega)).trans_eq (by fin_cases k <;> rfl), fun N φ ψ => ?_⟩
  --> k : Fin 4;  N : ℕ;  φ ψ : Row ap_L N → ℝ
  --> ⊢ |∑ z, φ z.1 * (fun z => damp ap_theta (fun x => (Jet.c k) (1 * ∑ i, wt i • slab V Set.univ i x.1 x.2)) (Prod.map labs labs z)) z * ψ z.2| ≤ (l2 φ * Ex fun ω => apg_f ((↑k + 1) / 2) (a ω) (b ω)) * l2 ψ
  have := l2_nonneg φ; have := l2_nonneg ψ
  --> this✝ : 0 ≤ l2 φ;  this : 0 ≤ l2 ψ
  grw [← h2, ← Ex_const_mul, ← Ex_mul_const, one_div, ← bil_nor P.one_lt (slab_tame V _ k) φ ψ, ← abs_Ex_le, Ex_sum]
  --> ⊢ … ≤ |∑ a, Ex fun ω => φ a.1 * (fun z => damp ap_theta (fun z => (Jet.c k) (slab V Set.univ ω z.1 z.2)) (Prod.map labs labs z)) a * ψ a.2|
  simp only [damp, ker_deg, Prod.map_fst, Prod.map_snd, inv_pow, one_mul, map_sum, map_smul, smul_eq_mul, Ex_mul_const, Ex_const_mul]; /-> ⊢ |∑ x, φ x.1 * ((ap_theta ^ ((row ap_L).deg (labs x.1) + (row ap_L).deg (labs x.2)))⁻¹ * ∑ x_1, wt x_1 * (Jet.c k) (slab V Set.univ x_1 (labs x.1) (labs x.2))) * ψ x.2| ≤ |∑ x, φ x.1 * ((ap_theta ^ ((row ap_L).deg (labs x.1) + (row ap_L).deg (labs x.2)))⁻¹ * Ex fun ω => (Jet.c k) (slab V Set.univ ω (labs x.1) (labs x.2))) * ψ x.2| -/ rfl

end Ap.Ga
end

section -- Wk.Form
/-! The quadratic form of a slab lies between two variational problems. -/
namespace Ap.Wk
open Trap Finset Matrix

variable {L j : ℕ} [NeZero L] {ω : Cfg L j} {V θ Y : ℝ}

noncomputable def en (j : ℕ) (V α : ℝ) (f : Pt L → ℝ) : ℝ := 2 * α * tot j f - tot j (fun z => (f (z.1, z.2 + 1) - f z) ^ 2) -
  tot (j - 1) (fun z => (f (z.1 + 1, z.2) - f z) ^ 2) - j * L * (α ^ 2 * V / 4)

def Supp (ω : Cfg L j) (f : Pt L → ℝ) : Prop := ∀ z, ¬opn ω z → f z = 0

theorem form_eq_max (hj : 0 < j) (ω : Cfg L j) (V α : ℝ) (a : Port L → ℝ) :
    IsGreatest ((fun f => en j V α f + ∑ i, ((1 - r0 ^ 2) * (a i * a i) - (1 - r0) * ((1 + r0) * a i - (f (port j i) - α * ξ0 / 4)) ^ 2)) ''
      {f | Supp ω f}) ((1 - r0 ^ 2) * (a ⬝ᵥ ((gauss V ω).S *ᵥ a) + 2 * α * ((gauss V ω).u ⬝ᵥ a) + α ^ 2 * (gauss V ω).W)) := by
  have hA := solves_sol ω (inj j a)
  --> hA : Solves ω (inj j a) (sol ω (inj j a))
  have hF := solves_sol ω (feed j)
  --> hF : Solves ω (feed j) (sol ω (feed j))
  let s z := (1 - r0 ^ 2) * inj j a z + α * feed j z
  have hs (g : Pt L → ℝ) : tot j (fun z => g z * s z) = (1 - r0 ^ 2) * ∑ i, g (port j i) * a i + α * tot j fun z => g z * feed j z := by
    simp only [s, mul_add, mul_left_comm (g _), tot_add, tot_mul, tot_inj hj]
  let K := (1 - r0 ^ 2) * (r0 * (a ⬝ᵥ a) + α * ξ0 / 2 * ∑ i, a i) + α ^ 2 * L * (j * V / 4 + (1 - r0) * ξ0 ^ 2 / 8)
  obtain ⟨f, hf, e⟩ : ∃ f, Solves ω s f ∧ (1 - r0 ^ 2) * (a ⬝ᵥ ((gauss V ω).S *ᵥ a) + 2 * α * ((gauss V ω).u ⬝ᵥ a) +
      α ^ 2 * (gauss V ω).W) = tot j (fun z => f z * s z) - K := by
    refine ⟨_, (hA.mul _).add (hF.mul α), ?_⟩
    --> ⊢ … = (tot j fun z => ((1 - r0 ^ 2) * sol ω (inj j a) z + α * sol ω (feed j) z) * s z) - K
    have e (i) : (smat ω *ᵥ a) i = (1 - r0 ^ 2) * sol ω (inj j a) (port j i) - r0 * a i := by
      simp only [hA.at_port hj, tot_inj hj, smat, mulVec, dotProduct, of_apply, sub_mul _ (ite ..)]
      --> ⊢ ∑ i_1, ((1 - r0 ^ 2) * green ω i (port j i_1) * a i_1 - (if i = i_1 then r0 else 0) * a i_1) = (1 - r0 ^ 2) * ∑ i_1, green ω i (port j i_1) * a i_1 - r0 * a i
      simp [mul_assoc, mul_sum]
    have := hA.recip hF
    --> this : (tot j fun z => sol ω (feed j) z * inj j a z) = tot j fun z => sol ω (inj j a) z * feed j z
    rw [tot_inj hj] at this
    --> this : ∑ i, sol ω (feed j) (port j i) * a i = tot j fun z => sol ω (inj j a) z * feed j z
    simp only [add_mul _ _ (s _), mul_assoc _ _ (s _), tot_add, tot_mul, hs, ← this, gauss, K]
    rw [dotProduct_comm]
    simp only [dotProduct, e, sub_mul _ _ (a _), mul_assoc _ _ (a _), sum_sub_distrib, ← mul_sum]
    norm_num [r0]; ring
  have out {g} (h : Supp ω g) := tot_lap hj (f := g) fun x => ⟨h _ (by simp [opn]), h _ (by simp [opn])⟩
  --> out : ∀ {g : Pt L → ℝ}, Supp ω g → ∀ (g_1 : Pt L → ℝ), (tot j fun z => g_1 z * lap j g z) = ((tot j fun z => (g (z.1, z.2 + 1) - g z) * (g_1 (z.1, z.2 + 1) - g_1 z)) + tot (j - 1) fun z => (g (z.1 + 1, z.2) - g z) * (g_1 (z.1 + 1, z.2) - g_1 z)) + (1 - r0) * ∑ i, g (port j i) * g_1 (port j i)
  have h1 {g} (h : Supp ω g) : en j V α g + ∑ i, ((1 - r0 ^ 2) * (a i * a i) - (1 - r0) * ((1 + r0) * a i - (g (port j i) - α * ξ0 / 4)) ^ 2) =
      2 * tot j (fun z => g z * s z) - tot j (fun z => g z * lap j g z) - K := by
    have (a x : ℝ) : (1 - r0 ^ 2) * (a * a) - (1 - r0) * ((1 + r0) * a - (x - α * ξ0 / 4)) ^ 2 = (1 - r0 ^ 2) *
      (2 * (x * a) - r0 * (a * a) - α * ξ0 / 2 * a) - (1 - r0) * (x * x - α * ξ0 / 2 * x + (α * ξ0 / 4) ^ 2) := by ring
    simp only [this, hs, out h, tot_feed hj, en, K, dotProduct, sum_add_distrib, sum_sub_distrib, ← mul_sum]
    simp [← sq]; ring
  have h2 {g} (h : Supp ω g) (z) : g z * lap j f z = g z * s z := by
    by_cases k : opn ω z; rw [hf.lap k]; /-> k : ¬opn ω z = true -/ simp [h z k]
  have sf : Supp ω f := fun _ => hf.zero
  clear_value s K
  refine e ▸ ⟨⟨f, sf, by simp only [h1 sf, h2 sf]; ring⟩, Set.forall_mem_image.2 fun g (h : Supp ω g) => ?_⟩
  --> g : Pt L → ℝ;  h : Supp ω g
  --> ⊢ en j V α g + ∑ i, ((1 - r0 ^ 2) * (a i * a i) - (1 - r0) * ((1 + r0) * a i - (g (port j i) - α * ξ0 / 4)) ^ 2) ≤ (tot j fun z => f z * s z) - K
  have h3 : tot j (fun z => f z * lap j g z) = tot j fun z => g z * lap j f z := by rw [out h, out sf]; /-> ⊢ ((tot j fun z => (g (z.1, z.2 + 1) - g z) * (f (z.1, z.2 + 1) - f z)) + tot (j - 1) fun z => (g (z.1 + 1, z.2) - g z) * (f (z.1 + 1, z.2) - f z)) + (1 - r0) * ∑ i, g (port j i) * f (port j i) = ((tot j fun z => (f (z.1, z.2 + 1) - f z) * (g (z.1, z.2 + 1) - g z)) + tot (j - 1) fun z => (f (z.1 + 1, z.2) - f z) * (g (z.1 + 1, z.2) - g z)) + (1 - r0) * ∑ i, f (port j i) * g (port j i) -/ simp only [mul_comm]
  have h4 : 0 ≤ tot j fun z => (g z - f z) * lap j (fun z => g z - f z) z := by
    rw [out fun z k => by simp [h z k, sf z k]]
    --> ⊢ 0 ≤ ((tot j fun z => (g (z.1, z.2 + 1) - f (z.1, z.2 + 1) - (g z - f z)) * (g (z.1, z.2 + 1) - f (z.1, z.2 + 1) - (g z - f z))) + tot (j - 1) fun z => (g (z.1 + 1, z.2) - f (z.1 + 1, z.2) - (g z - f z)) * (g (z.1 + 1, z.2) - f (z.1 + 1, z.2) - (g z - f z))) + (1 - r0) * ∑ i, (g (port j i) - f (port j i)) * (g (port j i) - f (port j i))
    simp only [← sq, tot, r0]; /-> ⊢ 0 ≤ ∑ x ∈ range j, ∑ x_1, (g (↑x, x_1 + 1) - f (↑x, x_1 + 1) - (g (↑x, x_1) - f (↑x, x_1))) ^ 2 + ∑ x ∈ range (j - 1), ∑ x_1, (g (↑x + 1, x_1) - f (↑x + 1, x_1) - (g (↑x, x_1) - f (↑x, x_1))) ^ 2 + (1 - 0.22) * ∑ x, (g (port j x) - f (port j x)) ^ 2 -/ positivity
  simp only [lap_sub, mul_sub, sub_mul, tot_sub, h3, h2 h, h2 sf] at h4
  --> h4 : 0 ≤ ((tot j fun z => g z * lap j g z) - tot j fun z => g z * s z) - ((tot j fun z => g z * s z) - tot j fun z => f z * s z)
  rw [h1 h]; /-> ⊢ ((2 * tot j fun z => g z * s z) - tot j fun z => g z * lap j g z) - K ≤ (tot j fun z => f z * s z) - K -/ linarith only [h4]

theorem passive_of (hj : 0 < j) (hθ : 1 ≤ θ) (hY : 0 < Y) (hi : ∀ α f, Supp ω f → en j V α f ≤ α ^ 2 * (0.9516 * Y))
    (lo : ∀ α, ∃ g, Supp ω g ∧ ∑ i, 2 * (g (port j i) - α * ξ0 / 4) ^ 2 - en j V α g ≤ α ^ 2 * (0.9516 * Y)) :
    Passive Y ((gauss V ω).scale θ 0) := by
  refine ⟨hY, fun a α => ?_⟩
  --> a : Port L → ℝ;  α : ℝ
  --> ⊢ |a ⬝ᵥ ((gauss V ω).scale θ 0).S *ᵥ a + 2 * α * ((gauss V ω).scale θ 0).u ⬝ᵥ a + α ^ 2 * ((gauss V ω).scale θ 0).W| ≤ a ⬝ᵥ a + α ^ 2 * Y
  have (a : Port L → ℝ) : |a ⬝ᵥ ((gauss V ω).S *ᵥ a) + 2 * α * ((gauss V ω).u ⬝ᵥ a) + α ^ 2 * (gauss V ω).W| ≤ a ⬝ᵥ a + α ^ 2 * Y := by
    obtain ⟨⟨f, hf, h1⟩, h2⟩ := form_eq_max hj ω V α a
    --> h2 : (1 - r0 ^ 2) * (a ⬝ᵥ (gauss V ω).S *ᵥ a + 2 * α * (gauss V ω).u ⬝ᵥ a + α ^ 2 * (gauss V ω).W) ∈ upperBounds ((fun f => en j V α f + ∑ i, ((1 - r0 ^ 2) * (a i * a i) - (1 - r0) * ((1 + r0) * a i - (f (port j i) - α * ξ0 / 4)) ^ 2)) '' {f | Supp ω f})
    --> f : Pt L → ℝ;  hf : f ∈ {f | Supp ω f}
    --> h1 : (fun f => en j V α f + ∑ i, ((1 - r0 ^ 2) * (a i * a i) - (1 - r0) * ((1 + r0) * a i - (f (port j i) - α * ξ0 / 4)) ^ 2)) f = (1 - r0 ^ 2) * (a ⬝ᵥ (gauss V ω).S *ᵥ a + 2 * α * (gauss V ω).u ⬝ᵥ a + α ^ 2 * (gauss V ω).W)
    obtain ⟨g, hg, lo⟩ := lo α
    --> g : Pt L → ℝ;  hg : Supp ω g
    --> lo : ∑ i, 2 * (g (port j i) - α * ξ0 / 4) ^ 2 - en j V α g ≤ α ^ 2 * (0.9516 * Y)
    replace h1 := h1.ge.trans (add_le_add (hi α f hf) (sum_le_sum fun i _ => sub_le_self _ (by rw [r0]; /-> i : Port L;  x✝ : i ∈ univ  ⊢ 0 ≤ (1 - 0.22) * ((1 + 0.22) * a i - (f (port j i) - α * ξ0 / 4)) ^ 2 -/ positivity)))
    --> h1 : … ≤ α ^ 2 * (0.9516 * Y) + ∑ i, (1 - r0 ^ 2) * (a i * a i)
    replace h2 := (add_le_add le_rfl (sum_le_sum (f := fun i => -0.9516 * (a i * a i) - 2 * (g (port j i) - α * ξ0 / 4) ^ 2)
      fun i _ => by have := sq_nonneg (39 / 50 * a i + (g (port j i) - α * ξ0 / 4)); norm_num [r0]; linarith only [this])).trans (h2 ⟨g, hg, rfl⟩)
    --> h2 : en j V α g + ∑ i, (-0.9516 * (a i * a i) - 2 * (g (port j i) - α * ξ0 / 4) ^ 2) ≤ …
    rw [← mul_sum] at h1
    --> h1 : … ≤ α ^ 2 * (0.9516 * Y) + (1 - r0 ^ 2) * ∑ i, a i * a i
    rw [sum_sub_distrib, ← mul_sum] at h2
    --> h2 : en j V α g + (-0.9516 * ∑ i, a i * a i - ∑ x, 2 * (g (port j x) - α * ξ0 / 4) ^ 2) ≤ …
    simp only [r0, dotProduct] at h1 h2 ⊢
    --> h1 : (1 - 0.22 ^ 2) * (∑ i, a i * ((gauss V ω).S *ᵥ a) i + 2 * α * ∑ i, (gauss V ω).u i * a i + α ^ 2 * (gauss V ω).W) ≤ α ^ 2 * (0.9516 * Y) + (1 - 0.22 ^ 2) * ∑ i, a i * a i
    --> h2 : … ≤ (1 - 0.22 ^ 2) * (∑ i, a i * ((gauss V ω).S *ᵥ a) i + 2 * α * ∑ i, (gauss V ω).u i * a i + α ^ 2 * (gauss V ω).W)
    --> ⊢ |∑ i, a i * ((gauss V ω).S *ᵥ a) i + 2 * α * ∑ i, (gauss V ω).u i * a i + α ^ 2 * (gauss V ω).W| ≤ ∑ i, a i * a i + α ^ 2 * Y
    exact abs_le.2 ⟨by linarith only [h2, lo], by linarith only [h1]⟩
  refine le_trans (by simp [Gauss.scale, smul_mulVec, mulVec_smul, sq, mul_assoc]) ((this (θ⁻¹ • a)).trans ?_)
  --> ⊢ θ⁻¹ • a ⬝ᵥ θ⁻¹ • a + α ^ 2 * Y ≤ a ⬝ᵥ a + α ^ 2 * Y
  have : 0 ≤ a ⬝ᵥ a := sum_nonneg fun _ _ => mul_self_nonneg _
  simp only [smul_dotProduct, dotProduct_smul, smul_eq_mul]
  --> ⊢ θ⁻¹ * (θ⁻¹ * a ⬝ᵥ a) + α ^ 2 * Y ≤ a ⬝ᵥ a + α ^ 2 * Y
  grw [inv_le_one_of_one_le₀ hθ, inv_le_one_of_one_le₀ hθ]; /-> ⊢ 1 * (1 * a ⬝ᵥ a) + α ^ 2 * Y ≤ a ⬝ᵥ a + α ^ 2 * Y -/ simp

end Ap.Wk
end

section -- Wk.Row
/-! The automaton that bounds the energy of one row, and its first two moments. -/
namespace Ap.Wk
open Trap Finset Numerics Function
noncomputable section

def run (w e : ℕ) (κ : ℕ → ℕ) : ℕ → ℕ → ℝ
  | 0, s => apw_fin w s
  | n + 1, s => apw_cost w e s (κ n) + run w e κ n (apw_next s (κ n))

def rowEn (κ : ℕ → ℕ) (α : ℝ) (f : ℕ → ℝ) (x : ℕ) : ℝ := 2 * α * f x - κ x * f x ^ 2 - (f (x - 1) - f x) ^ 2

section
variable {e : ℕ} {κ : ℕ → ℕ} {α : ℝ} {f : ℕ → ℝ}

theorem run_bad (e κ n s) : ∃ k : ℕ, run 2 e κ n s = k := by
  induction n generalizing s with
  --> ⊢ ∃ k, run 2 e κ 0 s = ↑k
  | zero => exact ⟨_, rfl⟩
  --> ih : ∀ (s : ℕ), ∃ k, run 2 e κ n s = ↑k  ⊢ ∃ k, run 2 e κ (n + 1) s = ↑k
  | succ n ih => obtain ⟨k, h⟩ := ih (apw_next s (κ n)); rw [run, h]; /-> k : ℕ;  h : run 2 e κ n (apw_next s (κ n)) = ↑k  ⊢ ∃ k_1, apw_cost 2 e s (κ n) + ↑k = ↑k_1 -/ exact ⟨_, (Nat.cast_add ..).symm⟩

theorem quad_le {a : ℝ} (ha : 0 < a) (b x : ℝ) : 2 * b * x - a * x ^ 2 ≤ b ^ 2 / a := by
  rw [le_div_iff₀ ha]; /-> ⊢ (2 * b * x - a * x ^ 2) * a ≤ b ^ 2 -/ linarith [sq_nonneg (b - a * x)]

theorem run_hi (hf : ∀ x, κ x = 3 → f x = 0) (n s) (h : run 2 e κ n s < 1) :
    2 * (apw_s s * α) * f (n - 1) - apw_g s * f (n - 1) ^ 2 + ∑ x ∈ range n, (rowEn κ α f x - α ^ 2 * (429 / 400)) ≤
      α ^ 2 / 2 * (run 0 e κ n s + run 1 e κ n s) := by
  induction n generalizing s with
  | zero =>
    --> h : run 2 e κ 0 s < 1
    --> ⊢ 2 * (apw_s s * α) * f (0 - 1) - apw_g s * f (0 - 1) ^ 2 + ∑ x ∈ range 0, … ≤ α ^ 2 / 2 * (run 0 e κ 0 s + run 1 e κ 0 s)
    have k : 0 < apw_g s := by by_contra k; /-> k : ¬0 < apw_g s  ⊢ False -/ simp [run, apw_fin, apw_mix, k] at h
    simp [run, apw_fin, apw_mix, k]
    --> ⊢ 2 * (apw_s s * α) * f 0 ≤ α ^ 2 / 2 * (apw_s s ^ 2 / apw_g s + apw_s s ^ 2 / apw_g s) + apw_g s * f 0 ^ 2
    linear_combination quad_le k (apw_s s * α) (f 0)
  | succ n ih =>
    --> ih : ∀ (s : ℕ), run 2 e κ n s < 1 → 2 * (apw_s s * α) * f (n - 1) - apw_g s * f (n - 1) ^ 2 + ∑ x ∈ range n, (rowEn κ α f x - α ^ 2 * (429 / 400)) ≤ α ^ 2 / 2 * (run 0 e κ n s + run 1 e κ n s)
    --> h : run 2 e κ (n + 1) s < 1
    --> ⊢ 2 * (apw_s s * α) * f (n + 1 - 1) - apw_g s * f (n + 1 - 1) ^ 2 + ∑ x ∈ range (n + 1), … ≤ α ^ 2 / 2 * (run 0 e κ (n + 1) s + run 1 e κ (n + 1) s)
    obtain ⟨k, hk⟩ := run_bad e κ n (apw_next s (κ n))
    --> k : ℕ;  hk : run 2 e κ n (apw_next s (κ n)) = ↑k
    simp only [run, hk, apw_cost, apw_mix, Nat.reduceEqDiff, if_false, if_true, ← Nat.cast_add, Nat.cast_lt_one] at h ⊢
    --> h : (if 0 < apw_g s + ↑(κ n) + 1 ∧ 0 < apw_a s (κ n) then 0 else 1) + k = 0  ⊢ (long)
    obtain ⟨⟨g0, a0⟩, rfl⟩ : (0 < apw_g s + κ n + 1 ∧ 0 < apw_a s (κ n)) ∧ k = 0 := by simpa using h
    have h1 : 2 * ((apw_s s + 1) * α + f (n - 1)) * f n - (apw_g s + κ n + 1) * f n ^ 2 ≤
        ((apw_s s + 1) * α + f (n - 1)) ^ 2 * apw_r s (κ n) := by
      rw [apw_r]; split
      --> h✝ : κ n = 3  ⊢ … ≤ ((apw_s s + 1) * α + f (n - 1)) ^ 2 * 0
      · simp [hf n ‹_›]
      --> h✝ : ¬κ n = 3  ⊢ … ≤ ((apw_s s + 1) * α + f (n - 1)) ^ 2 * (1 / (apw_g s + ↑(κ n) + 1))
      · grw [quad_le g0, mul_one_div]
    rw [sum_range_succ, rowEn, Nat.add_sub_cancel]
    linear_combination ih (apw_next s (κ n)) (by simp [hk]) + h1 + f (n - 1) ^ 2 * apw_a.eq_1 s (κ n) +
      quad_le a0 (((apw_s s + 1) * apw_r s (κ n) - apw_s (apw_next s (κ n))) * α) (f (n - 1))

theorem run_lo (hf : ∀ x, f x = if κ x = 3 then 0 else α) (n s) (h : n = 0 → f 0 = if s = 0 then 0 else α) :
    (f (n - 1) - if s = 0 then 0 else α) ^ 2 + (f 0 - α) ^ 2 +
      ∑ x ∈ range n, (α ^ 2 * (43 / 40) + e * (2 * (f x - α * ξ0 / 4) ^ 2) - rowEn κ α f x) ≤
      α ^ 2 / 2 * (run 0 e κ n s - run 1 e κ n s) := by
  induction n generalizing s with
  --> h : 0 = 0 → f 0 = if s = 0 then 0 else α
  --> ⊢ (f (0 - 1) - if s = 0 then 0 else α) ^ 2 + (f 0 - α) ^ 2 + ∑ x ∈ range 0, … ≤ α ^ 2 / 2 * (run 0 e κ 0 s - run 1 e κ 0 s)
  | zero => cases s <;> simp [h, run, apw_fin, apw_mix]; /-> h : 0 = 0 → f 0 = if 0 = 0 then 0 else α  ⊢ α ^ 2 ≤ α ^ 2 / 2 * (1 + 1) -/ linarith
  | succ n ih =>
    --> ih : ∀ (s : ℕ), (n = 0 → f 0 = if s = 0 then 0 else α) → (f (n - 1) - if s = 0 then 0 else α) ^ 2 + (f 0 - α) ^ 2 + ∑ x ∈ range n, (α ^ 2 * (43 / 40) + ↑e * (2 * (f x - α * ξ0 / 4) ^ 2) - rowEn κ α f x) ≤ α ^ 2 / 2 * (run 0 e κ n s - run 1 e κ n s)
    --> h : n + 1 = 0 → f 0 = if s = 0 then 0 else α
    --> ⊢ (f (n + 1 - 1) - if s = 0 then 0 else α) ^ 2 + (f 0 - α) ^ 2 + ∑ x ∈ range (n + 1), … ≤ α ^ 2 / 2 * (run 0 e κ (n + 1) s - run 1 e κ (n + 1) s)
    have e1 : (if apw_next s (κ n) = 0 then 0 else α) = f n := by simp [hf, apw_next]
    specialize ih (apw_next s (κ n)) (by rintro rfl; /-> ih : ∀ (s : ℕ), (0 = 0 → f 0 = if s = 0 then 0 else α) → (f (0 - 1) - if s = 0 then 0 else α) ^ 2 + (f 0 - α) ^ 2 + ∑ x ∈ range 0, … ≤ α ^ 2 / 2 * (run 0 e κ 0 s - run 1 e κ 0 s);  h : 0 + 1 = 0 → f 0 = if s = 0 then 0 else α;  e1 : (if apw_next s (κ 0) = 0 then 0 else α) = f 0  ⊢ f 0 = if apw_next s (κ 0) = 0 then 0 else α -/ exact e1.symm)
    --> ih : (f (n - 1) - if apw_next s (κ n) = 0 then 0 else α) ^ 2 + (f 0 - α) ^ 2 + … ≤ α ^ 2 / 2 * (run 0 e κ n (apw_next s (κ n)) - run 1 e κ n (apw_next s (κ n)))
    have p : 0 ≤ e * α ^ 2 := by positivity
    have h1 := mul_le_mul_of_nonneg_left (show ξ0 ^ 2 ≤ 529 / 25 by norm_num [ξ0]) p
    --> h1 : ↑e * α ^ 2 * ξ0 ^ 2 ≤ ↑e * α ^ 2 * (529 / 25)
    have h2 := mul_le_mul_of_nonneg_left (show (ξ0 - 4) ^ 2 ≤ 9 / 25 by norm_num [ξ0]) p
    --> h2 : ↑e * α ^ 2 * (ξ0 - 4) ^ 2 ≤ ↑e * α ^ 2 * (9 / 25)
    rw [e1, hf n] at ih
    --> ih : (f (n - 1) - if κ n = 3 then 0 else α) ^ 2 + (f 0 - α) ^ 2 + … ≤ …
    rw [sum_range_succ, rowEn, Nat.add_sub_cancel, hf n]
    --> ⊢ ((if κ n = 3 then 0 else α) - if s = 0 then 0 else α) ^ 2 + (f 0 - α) ^ 2 + (∑ x ∈ range n, … + (α ^ 2 * (43 / 40) + ↑e * (2 * ((if κ n = 3 then 0 else α) - α * ξ0 / 4) ^ 2) - ((2 * α * if κ n = 3 then 0 else α) - ↑(κ n) * (if κ n = 3 then 0 else α) ^ 2 - (f (n - 1) - if κ n = 3 then 0 else α) ^ 2))) ≤ …
    generalize Finset.sum (M := ℝ) _ _ = S at ih ⊢
    --> S : ℝ
    --> ih : (f (n - 1) - if κ n = 3 then 0 else α) ^ 2 + (f 0 - α) ^ 2 + S ≤ α ^ 2 / 2 * (run 0 e κ n (apw_next s (κ n)) - run 1 e κ n (apw_next s (κ n)))
    --> ⊢ ((if κ n = 3 then 0 else α) - if s = 0 then 0 else α) ^ 2 + (f 0 - α) ^ 2 + (S + (α ^ 2 * (43 / 40) + ↑e * (2 * ((if κ n = 3 then 0 else α) - α * ξ0 / 4) ^ 2) - ((2 * α * if κ n = 3 then 0 else α) - ↑(κ n) * (if κ n = 3 then 0 else α) ^ 2 - (f (n - 1) - if κ n = 3 then 0 else α) ^ 2))) ≤ α ^ 2 / 2 * (run 0 e κ (n + 1) s - run 1 e κ (n + 1) s)
    split_ifs at ih with k <;> cases s <;> simp [run, apw_cost, apw_mix, k] <;> (try rw [k] at ih) <;> linarith
end

variable {L j : ℕ}

def trap (ω : Cfg L j) (z : Pt L) : ℕ := if (0 ≤ z.1 ∧ z.1 < j) ∧ ¬opn ω z then 1 else 0
def symb (t : Pt L → ℕ) (z : Pt L) : ℕ := if t z = 1 then 3 else t (z.1 + 1, z.2) + t (z.1 - 1, z.2)
def edge (j y : ℕ) : ℕ := if y = 0 ∨ y + 1 = j then 1 else 0
def reroll (j : ℕ) (z : Pt L) (F : (Pt L → ℕ) → ℝ) (t : Pt L → ℕ) : ℝ :=
  (3 * F (update t z 0) + F (update t z (if 0 ≤ z.1 ∧ z.1 < j then 1 else 0))) / 4

theorem trap_congr {a b : Cfg L j} {z : Pt L} (h : ∀ i, z = ((i.1 : ℤ), i.2) → a i = b i) : trap a z = trap b z := by
  have : opn a z = opn b z := dite_congr rfl (fun p => h _ (by simp [p])) fun _ => rfl
  simp only [trap, this]

theorem Ex_reroll (z : Pt L) (F : (Pt L → ℕ) → ℝ) :
    Ex (fun ω : Cfg L j => F (trap ω)) = Ex fun ω : Cfg L j => reroll j z F (trap ω) := by
  by_cases r : 0 ≤ z.1 ∧ z.1 < j
  swap
  --> r : ¬(0 ≤ z.1 ∧ z.1 < ↑j)
  · congr! 2 with ω
    --> ω : Cfg L j  ⊢ F (trap ω) = reroll j z F (trap ω)
    rw [reroll, if_neg r, update_eq_self_iff.2 (by simp only [trap, r]; simp)]; /-> ⊢ F (trap ω) = (3 * F (trap ω) + F (trap ω)) / 4 -/ ring
  --> r : 0 ≤ z.1 ∧ z.1 < ↑j
  obtain ⟨i, rfl⟩ : ∃ i : Fin j × Fin L, z = ((i.1 : ℤ), i.2) := ⟨(⟨z.1.toNat, by omega⟩, z.2), by simp [r]⟩
  --> ⊢ (Ex fun ω => F (trap ω)) = Ex fun ω => reroll j (↑↑i.1, i.2) F (trap ω)
  rw [Ex_resample _ (· = i)]
  --> ⊢ (Ex fun a => Ex fun b => F (trap fun i_1 => if i_1 = i then b i_1 else a i_1)) = …
  congr! 2 with a
  --> a : Fin j × Fin L → Bool
  --> ⊢ (Ex fun b => F (trap fun i_1 => if i_1 = i then b i_1 else a i_1)) = reroll j (↑↑i.1, i.2) F (trap a)
  have (b : Cfg L j) : trap (fun k => if k = i then b k else a k) = update (trap a) (i.1, i.2) (if b i then 0 else 1) :=
    eq_update_iff.2 ⟨by cases h : b i <;> simp [trap, h], fun z hz => trap_congr fun k e => if_neg (by rintro rfl; /-> b : Cfg L j;  k : Fin j × Fin L;  e : z = (↑↑k.1, k.2);  r : 0 ≤ (↑↑k.1, k.2).1 ∧ (↑↑k.1, k.2).1 < ↑j;  hz : z ≠ (↑↑k.1, k.2)  ⊢ False -/ exact hz e)⟩
  simp only [this]
  --> ⊢ (Ex fun b => F (update (trap a) (↑↑i.1, i.2) (if b i = true then 0 else 1))) = reroll j (↑↑i.1, i.2) F (trap a)
  rw [Ex_comp (e := fun _ : Unit => i) (injective_of_subsingleton _) fun ω => F (update _ _ (if ω () then 0 else 1)), Ex,
    ← (Equiv.funUnique ..).symm.sum_comp]
  --> ⊢ ∑ i_1, wt ((Equiv.funUnique Unit Bool).symm i_1) * F (update (trap a) (↑↑i.1, i.2) (if (Equiv.funUnique Unit Bool).symm i_1 () = true then 0 else 1)) = reroll j (↑↑i.1, i.2) F (trap a)
  simp [wt, prob, reroll]; /-> ⊢ 3 / 4 * F (update (trap a) (↑↑i.1, i.2) 0) + 4⁻¹ * F (update (trap a) (↑↑i.1, i.2) 1) = (3 * F (update (trap a) (↑↑i.1, i.2) 0) + F (update (trap a) (↑↑i.1, i.2) 1)) / 4 -/ ring

theorem Ex_symb {y : ℕ} (hj : 2 ≤ j) (hy : y < j) (x : Fin L) (F : ℕ → (Pt L → ℕ) → ℝ)
    (h : ∀ k t y v, F k (update t (y, x) v) = F k t) :
    Ex (fun ω : Cfg L j => F (symb (trap ω) (y, x)) (trap ω)) = ∑ k ∈ range 4, apw_p (edge j y) k * Ex fun ω : Cfg L j => F k (trap ω) := by
  rw [Ex_reroll (y, x) fun t => F (symb t _) t, Ex_reroll (y + 1, x), Ex_reroll (y - 1, x)]
  --> ⊢ (Ex fun ω => reroll j (↑y - 1, x) (reroll j (↑y + 1, x) (reroll j (↑y, x) fun t => F (symb t (↑y, x)) t)) (trap ω)) = …
  simp only [← Ex_const_mul, ← Ex_sum]
  --> ⊢ … = Ex fun ω => ∑ a ∈ range 4, apw_p (edge j y) a * F a (trap ω)
  congr! 2 with ω
  --> ω : Cfg L j
  --> ⊢ reroll j (↑y - 1, x) (reroll j (↑y + 1, x) (reroll j (↑y, x) fun t => F (symb t (↑y, x)) t)) (trap ω) = ∑ a ∈ range 4, apw_p (edge j y) a * F a (trap ω)
  have : (0 ≤ (y : ℤ) + 1 ∧ (y : ℤ) + 1 < j ↔ ¬y + 1 = j) ∧ (0 ≤ (y : ℤ) - 1 ∧ (y : ℤ) - 1 < j ↔ ¬y = 0) ∧ (y : ℤ) - 1 ≠ y + 1 := by omega
  simp only [reroll, h, this]
  simp [symb, this, hy, edge, ite_or]
  --> ⊢ (3 * ((3 * ((3 * F 0 (trap ω) + F 3 (trap ω)) / 4) + (3 * F (if y + 1 = j then 0 else 1) (trap ω) + F 3 (trap ω)) / 4) / 4) + (3 * ((3 * F (if y = 0 then 0 else 1) (trap ω) + F 3 (trap ω)) / 4) + (3 * F ((if y + 1 = j then 0 else 1) + if y = 0 then 0 else 1) (trap ω) + F 3 (trap ω)) / 4) / 4) / 4 = ∑ x ∈ range 4, apw_p (if y = 0 then 1 else if y + 1 = j then 1 else 0) x * F x (trap ω)
  split_ifs <;> first | omega | (norm_num [sum_range_succ, apw_p]; ring)

variable [NeZero L]

def word (t : Pt L → ℕ) (y x : ℕ) : ℕ := symb t (y, Fin.ofNat L x)

theorem run_congr {κ κ' : ℕ → ℕ} {w e n s : ℕ} (h : ∀ x < n, κ x = κ' x) : run w e κ n s = run w e κ' n s := by
  induction n generalizing s with
  --> h : ∀ x < 0, κ x = κ' x  ⊢ run w e κ 0 s = run w e κ' 0 s
  | zero => rfl
  --> ih : ∀ {s : ℕ}, (∀ x < n, κ x = κ' x) → run w e κ n s = run w e κ' n s;  h : ∀ x < n + 1, κ x = κ' x
  --> ⊢ run w e κ (n + 1) s = run w e κ' (n + 1) s
  | succ n ih => rw [run, run, h n n.lt_succ_self, ih fun x _ => h x (by omega)]

theorem Ex_run {y : ℕ} (hj : 2 ≤ j) (hy : y < j) (w : ℕ) {n : ℕ} (hn : n ≤ L) (s : ℕ) :
    Ex (fun ω : Cfg L j => run w (edge j y) (word (trap ω) y) n s) = apw_m1 w (edge j y) n s ∧
    Ex (fun ω : Cfg L j => run w (edge j y) (word (trap ω) y) n s ^ 2) = apw_m2 w (edge j y) n s := by
  induction n generalizing s with (unfold apw_m1 apw_m2)
  --> hn : 0 ≤ L  ⊢ (long)
  | zero => simp [run]
  | succ n ih =>
    --> ih : n ≤ L → ∀ (s : ℕ), (Ex fun ω => run w (edge j y) (word (trap ω) y) n s) = apw_m1 w (edge j y) n s ∧ (Ex fun ω => run w (edge j y) (word (trap ω) y) n s ^ 2) = apw_m2 w (edge j y) n s
    --> hn : n + 1 ≤ L  ⊢ (long)
    specialize ih (by omega)
    --> ih : ∀ (s : ℕ), (Ex fun ω => run w (edge j y) (word (trap ω) y) n s) = apw_m1 w (edge j y) n s ∧ (Ex fun ω => run w (edge j y) (word (trap ω) y) n s ^ 2) = apw_m2 w (edge j y) n s
    --> ⊢ (long)
    have (φ : ℝ → ℝ) := Ex_symb hj hy (Fin.ofNat L n)
      (fun k t => φ (apw_cost w (edge j y) s k + run w (edge j y) (word t y) n (apw_next s k))) fun k t _ _ => by
        --> φ : ℝ → ℝ;  k : ℕ;  t : Pt L → ℕ;  x✝¹ : ℤ
        --> ⊢ φ (apw_cost w (edge j y) s k + run w (edge j y) (word (update t (x✝¹, Fin.ofNat L n) x✝) y) n (apw_next s k)) = φ (apw_cost w (edge j y) s k + run w (edge j y) (word t y) n (apw_next s k))
        rw [run_congr (κ' := word t y) fun x hx => ?_]
        --> x : ℕ;  hx : x < n  ⊢ word (update t (x✝¹, Fin.ofNat L n) x✝) y x = word t y x
        have : Fin.ofNat L x ≠ Fin.ofNat L n := fun e => by
          --> e : Fin.ofNat L x = Fin.ofNat L n  ⊢ False
          have : x % L = n % L := congrArg Fin.val e
          rw [Nat.mod_eq_of_lt, Nat.mod_eq_of_lt] at this <;> omega
        simp only [word, symb, update_apply, Prod.mk.injEq, this, and_false, if_false]
    --> this : ∀ (φ : ℝ → ℝ), (Ex fun ω => φ (apw_cost w (edge j y) s (symb (trap ω) (↑y, Fin.ofNat L n)) + run w (edge j y) (word (trap ω) y) n (apw_next s (symb (trap ω) (↑y, Fin.ofNat L n))))) = ∑ k ∈ range 4, apw_p (edge j y) k * Ex fun ω => φ (apw_cost w (edge j y) s k + run w (edge j y) (word (trap ω) y) n (apw_next s k))
    --> ⊢ (long)
    refine ⟨(this id).trans (sum_congr rfl fun k _ => ?_), (this (· ^ 2)).trans (sum_congr rfl fun k _ => ?_)⟩ <;>
      simp only [id, add_sq, Ex_add, Ex_const, Ex_const_mul, ih, Nat.add_sub_cancel]
    --> k : ℕ;  x✝ : k ∈ range 4
    --> ⊢ apw_p (edge j y) k * (apw_cost w (edge j y) s k ^ 2 + 2 * apw_cost w (edge j y) s k * apw_m1 w (edge j y) n (apw_next s k) + apw_m2 w (edge j y) n (apw_next s k)) = apw_p (edge j y) k * (apw_cost w (edge j y) s k * (apw_cost w (edge j y) s k + 2 * apw_m1 w (edge j y) n (apw_next s k)) + apw_m2 w (edge j y) n (apw_next s k))
    ring

end
end Ap.Wk
end

section -- Wk.Energy
namespace Ap.Wk
open Trap Finset Numerics
noncomputable section

variable {L j : ℕ}

def rms (f : Cfg L j → ℝ) : ℝ := √(Ex fun ω => f ω ^ 2)

theorem rms_sq (f : Cfg L j → ℝ) : rms f ^ 2 = Ex fun ω => f ω ^ 2 := Real.sq_sqrt (le_Ex fun _ => sq_nonneg _)
theorem rms_add (f g : Cfg L j → ℝ) : rms (fun ω => f ω + g ω) ≤ rms f + rms g := by
  refine Real.sqrt_le_iff.2 ⟨by unfold rms; positivity, ?_⟩
  --> ⊢ (Ex fun ω => (fun ω => f ω + g ω) ω ^ 2) ≤ (rms f + rms g) ^ 2
  simp only [add_sq, rms_sq, Ex_add, mul_assoc, Ex_const_mul]
  --> ⊢ (((Ex fun ω => f ω ^ 2) + 2 * Ex fun ω => f ω * g ω) + Ex fun ω => g ω ^ 2) ≤ (Ex fun ω => f ω ^ 2) + 2 * (rms f * rms g) + Ex fun ω => g ω ^ 2
  gcongr; /-> ⊢ (Ex fun ω => f ω * g ω) ≤ rms f * rms g -/ exact Ex_mul_le f g
theorem rms_mul {c : ℝ} (hc : 0 ≤ c) (f : Cfg L j → ℝ) : rms (fun ω => c * f ω) = c * rms f := by
  simp [rms, mul_pow, Ex_const_mul, hc]

theorem rms_sum_le (s : Finset ℕ) (X : ℕ → Cfg L j → ℝ)
    (h : ∀ a b, a + 3 ≤ b ∨ b + 3 ≤ a → Ex (fun ω => X a ω * X b ω) = Ex (X a) * Ex (X b)) :
    rms (fun ω => ∑ y ∈ s, X y ω) ≤ √((∑ y ∈ s, Ex (X y)) ^ 2 + 3 * ∑ y ∈ s, (Ex (X y · ^ 2) - Ex (X y) ^ 2)) := by
  have cov (f g : Cfg L j → ℝ) : Ex (fun ω => (f ω - Ex f) * (g ω - Ex g)) = Ex (fun ω => f ω * g ω) - Ex f * Ex g := by
    simp [mul_sub, sub_mul, Ex_sub, Ex_const_mul, Ex_mul_const]
  refine Real.sqrt_le_sqrt (sub_le_iff_le_add'.1 ?_)
  --> ⊢ (Ex fun ω => (fun ω => ∑ y ∈ s, X y ω) ω ^ 2) - (∑ y ∈ s, Ex (X y)) ^ 2 ≤ …
  simp only [← Ex_sum s X, sq, ← cov]
  --> ⊢ (Ex fun ω => (∑ y ∈ s, X y ω - Ex fun ω => ∑ y ∈ s, X y ω) * (∑ y ∈ s, X y ω - Ex fun ω => ∑ y ∈ s, X y ω)) ≤ 3 * ∑ x ∈ s, Ex fun ω => (X x ω - Ex (X x)) * (X x ω - Ex (X x))
  simp only [Ex_sum s X, ← sum_sub_distrib, ← sq]
  --> ⊢ (Ex fun ω => (∑ x ∈ s, (X x ω - Ex (X x))) ^ 2) ≤ 3 * ∑ x ∈ s, Ex fun ω => (X x ω - Ex (X x)) ^ 2
  simp only [← sum_fiberwise s (Fin.ofNat 3)]
  --> ⊢ (Ex fun ω => (∑ j_1, ∑ x ∈ s with Fin.ofNat 3 x = j_1, (X x ω - Ex (X x))) ^ 2) ≤ 3 * ∑ j_1, ∑ x ∈ s with Fin.ofNat 3 x = j_1, Ex fun ω => (X x ω - Ex (X x)) ^ 2
  refine (Ex_mono fun _ => sq_sum_le_card_mul_sum_sq).trans_eq ?_
  --> ⊢ (Ex fun x => ↑(#univ) * ∑ i, (∑ x_1 ∈ s with Fin.ofNat 3 x_1 = i, (X x_1 x - Ex (X x_1))) ^ 2) = …
  simp only [Ex_const_mul, sq, sum_mul_sum, Ex_sum]
  --> ⊢ (↑(#univ) * ∑ x, ∑ x_1 ∈ s with Fin.ofNat 3 x_1 = x, ∑ a ∈ s with Fin.ofNat 3 a = x, Ex fun ω => (X x_1 ω - Ex (X x_1)) * (X a ω - Ex (X a))) = 3 * ∑ x, ∑ x ∈ s with Fin.ofNat 3 x = x, Ex fun ω => (X x ω - Ex (X x)) * (X x ω - Ex (X x))
  congr! 3 with i _ a ha
  --> i : Fin 3;  a✝ : i ∈ univ;  a : ℕ;  ha : a ∈ {i_1 ∈ s | Fin.ofNat 3 i_1 = i}
  --> ⊢ (∑ a_1 ∈ s with Fin.ofNat 3 a_1 = i, Ex fun ω => (X a ω - Ex (X a)) * (X a_1 ω - Ex (X a_1))) = Ex fun ω => (X a ω - Ex (X a)) * (X a ω - Ex (X a))
  refine sum_eq_single_of_mem a ha fun b hb k => ?_
  --> b : ℕ;  hb : b ∈ {i_1 ∈ s | Fin.ofNat 3 i_1 = i};  k : b ≠ a
  --> ⊢ (Ex fun ω => (X a ω - Ex (X a)) * (X b ω - Ex (X b))) = 0
  simp [Fin.ext_iff] at ha hb
  --> ha : a ∈ s ∧ a % 3 = ↑i;  hb : b ∈ s ∧ b % 3 = ↑i
  rw [cov, h a b (by omega), sub_self]

theorem sum_edge (hj : 2 ≤ j) (F : ℕ → ℝ) : ∑ y ∈ range j, F (edge j y) = (j - 2) * F 0 + 2 * F 1 := by
  obtain ⟨j, rfl⟩ := Nat.exists_eq_add_of_le' hj
  --> hj : 2 ≤ j + 2  ⊢ ∑ y ∈ range (j + 2), F (edge (j + 2) y) = (↑(j + 2) - 2) * F 0 + 2 * F 1
  rw [sum_range_succ, sum_range_succ', sum_congr rfl fun y hy => by rw [edge, if_neg (by simp at hy; /-> y : ℕ;  hy : y < j  ⊢ ¬(y + 1 = 0 ∨ y + 1 + 1 = j + 2) -/ omega)]]
  --> ⊢ ∑ y ∈ range j, F 0 + F (edge (j + 2) 0) + F (edge (j + 2) (j + 1)) = (↑(j + 2) - 2) * F 0 + 2 * F 1
  simp [edge]; /-> ⊢ ↑j * F 0 + F 1 + F 1 = ↑j * F 0 + 2 * F 1 -/ ring

variable [NeZero L] {ω : Cfg L j} {V : ℝ} {f : Pt L → ℝ}

def total (w : ℕ) (ω : Cfg L j) : ℝ := ∑ y ∈ range j, run w (edge j y) (word (trap ω) y) L 1

theorem sum_ofNat (F : Fin L → ℝ) : ∑ x, F x = ∑ x ∈ range L, F (Fin.ofNat L x) := by simp [sum_range]

theorem en_eq (hj : 0 < j) (hf : Supp ω f) (α : ℝ) : en j V α f =
    ∑ y ∈ range j, (∑ x ∈ range L, (rowEn (word (trap ω) y) α (fun x => f (y, .ofNat L x)) x - α ^ 2 * (V / 4)) -
      (f (y, .ofNat L (L - 1)) - f (y, .ofNat L 0)) ^ 2) -
    tot (j - 1) fun z => (f (z.1 + 1, z.2) - f z) ^ 2 - trap ω (z.1 + 1, z.2) * f z ^ 2 - trap ω z * f (z.1 + 1, z.2) ^ 2 := by
  have h1 (z) : symb (trap ω) z * f z ^ 2 = trap ω (z.1 + 1, z.2) * f z ^ 2 + trap ω (z.1 - 1, z.2) * f z ^ 2 := by
    by_cases k : opn ω z
    --> k : opn ω z = true
    · simp [symb, show trap ω z = 0 by simp [trap, k], add_mul]
    --> k : ¬opn ω z = true
    · simp [hf z k]
  have h2 : tot j (fun z => symb (trap ω) z * f z ^ 2) =
      tot (j - 1) (fun z => trap ω (z.1 + 1, z.2) * f z ^ 2) + tot (j - 1) fun z => trap ω z * f (z.1 + 1, z.2) ^ 2 := by
    obtain ⟨j, rfl⟩ := Nat.exists_eq_add_one.2 hj
    --> ω : Cfg L (j + 1);  hj : 0 < j + 1  ⊢ (tot (j + 1) …) = (tot (j + 1 - 1) …) + tot (j + 1 - 1) …
    simp only [h1, tot_add]
    --> ⊢ ((tot (j + 1) …) + tot (j + 1) fun z => ↑(trap ω (z.1 - 1, z.2)) * f z ^ 2) = (tot (j + 1 - 1) fun z => ↑(trap ω (z.1 + 1, z.2)) * f z ^ 2) + …
    rw [tot, tot, sum_range_succ, sum_range_succ']
    --> ⊢ ∑ x ∈ range j, ∑ x_1, ↑(trap ω ((↑x, x_1).1 + 1, (↑x, x_1).2)) * f (↑x, x_1) ^ 2 + ∑ x, ↑(trap ω ((↑j, x).1 + 1, (↑j, x).2)) * f (↑j, x) ^ 2 + (∑ k ∈ range j, ∑ x, ↑(trap ω ((↑(k + 1), x).1 - 1, (↑(k + 1), x).2)) * f (↑(k + 1), x) ^ 2 + ∑ x, ↑(trap ω ((↑0, x).1 - 1, (↑0, x).2)) * f (↑0, x) ^ 2) = …
    simp [tot, show ∀ x, trap ω (-1, x) = 0 ∧ trap ω (j + 1, x) = 0 by simp [trap]]
  have h3 (y) : ∑ x ∈ range L, (f (y, .ofNat L (x - 1)) - f (y, .ofNat L x)) ^ 2 =
      ∑ x, (f (y, x + 1) - f (y, x)) ^ 2 - (f (y, .ofNat L (L - 1)) - f (y, .ofNat L 0)) ^ 2 := by
    have (x : ℕ) : Fin.ofNat L x + 1 = .ofNat L (x + 1) := by ext; /-> ⊢ ↑(Fin.ofNat L x + 1) = ↑(Fin.ofNat L (x + 1)) -/ simp [Fin.val_add]
    obtain ⟨L, rfl⟩ := Nat.exists_eq_add_one.2 (NeZero.pos L)
    --> ω : Cfg (L + 1) j;  f : Pt (L + 1) → ℝ;  h1 : ∀ (z : Pt (L + 1)), …
    --> this : ∀ (x : ℕ), Fin.ofNat (L + 1) x + 1 = Fin.ofNat (L + 1) (x + 1)
    --> ⊢ ∑ x ∈ range (L + 1), (f (y, Fin.ofNat (L + 1) (x - 1)) - f (y, Fin.ofNat (L + 1) x)) ^ 2 = ∑ x, (f (y, x + 1) - f (y, x)) ^ 2 - (f (y, Fin.ofNat (L + 1) (L + 1 - 1)) - f (y, Fin.ofNat (L + 1) 0)) ^ 2
    simp only [sum_ofNat, this]
    --> ⊢ … = ∑ x ∈ range (L + 1), (f (y, Fin.ofNat (L + 1) (x + 1)) - f (y, Fin.ofNat (L + 1) x)) ^ 2 - …
    rw [sum_range_succ', sum_range_succ]
    --> ⊢ ∑ k ∈ range L, (f (y, Fin.ofNat (L + 1) (k + 1 - 1)) - f (y, Fin.ofNat (L + 1) (k + 1))) ^ 2 + (f (y, Fin.ofNat (L + 1) (0 - 1)) - f (y, Fin.ofNat (L + 1) 0)) ^ 2 = ∑ x ∈ range L, … + (f (y, Fin.ofNat (L + 1) (L + 1)) - f (y, Fin.ofNat (L + 1) L)) ^ 2 - …
    simp [sub_sq_comm]
  simp only [en, rowEn, word, tot, sum_sub_distrib, h3, sum_ofNat, ← mul_sum, sum_const, card_range, nsmul_eq_mul] at h2 ⊢
  --> h2 : ∑ x ∈ range j, ∑ x_1 ∈ range L, ↑(symb (trap ω) (↑x, Fin.ofNat L x_1)) * f (↑x, Fin.ofNat L x_1) ^ 2 = ∑ x ∈ range (j - 1), ∑ x_1 ∈ range L, ↑(trap ω (↑x + 1, Fin.ofNat L x_1)) * f (↑x, Fin.ofNat L x_1) ^ 2 + ∑ x ∈ range (j - 1), ∑ x_1 ∈ range L, ↑(trap ω (↑x, Fin.ofNat L x_1)) * f (↑x + 1, Fin.ofNat L x_1) ^ 2
  --> ⊢ (long)
  linarith only [h2]

theorem en_le (hE : Wk.ENum.Facts) (hj : 0 < j) (hV : 4.29 ≤ V) (h : total 2 ω < 1) (α : ℝ) (hf : Supp ω f) :
    en j V α f ≤ α ^ 2 / 2 * (total 0 ω + total 1 ω) := by
  have k (z) : trap ω z = 0 ∨ trap ω z = 1 ∧ f z = 0 := by
    unfold trap; split_ifs with k; /-> k : (0 ≤ z.1 ∧ z.1 < ↑j) ∧ ¬opn ω z = true  ⊢ False ∨ 1 = 1 ∧ f z = 0 -/ exacts [.inr ⟨rfl, hf z k.2⟩, .inl rfl]
  rw [en_eq hj hf, total, total, ← sum_add_distrib, mul_sum]
  --> ⊢ (∑ y ∈ range j, (∑ x ∈ range L, (rowEn (word (trap ω) y) α (fun x => f (↑y, Fin.ofNat L x)) x - α ^ 2 * (V / 4)) - (f (↑y, Fin.ofNat L (L - 1)) - f (↑y, Fin.ofNat L 0)) ^ 2) - tot (j - 1) fun z => (f (z.1 + 1, z.2) - f z) ^ 2 - ↑(trap ω (z.1 + 1, z.2)) * f z ^ 2 - ↑(trap ω z) * f (z.1 + 1, z.2) ^ 2) ≤ ∑ i ∈ range j, α ^ 2 / 2 * (run 0 (edge j i) (word (trap ω) i) L 1 + run 1 (edge j i) (word (trap ω) i) L 1)
  refine (sub_le_self _ (le_trans (b := tot (j - 1) fun _ : Pt L => 0) (by simp) (tot_mono fun z _ => ?_))).trans
    (sum_le_sum fun y hy => (sub_le_self _ (sq_nonneg _)).trans ?_)
  --> z : Pt L;  x✝ : 0 ≤ z.1 ∧ z.1 < ↑(j - 1)
  --> ⊢ 0 ≤ (f (z.1 + 1, z.2) - f z) ^ 2 - ↑(trap ω (z.1 + 1, z.2)) * f z ^ 2 - ↑(trap ω z) * f (z.1 + 1, z.2) ^ 2
  · obtain a | a := k z <;> obtain b | b := k (z.1 + 1, z.2) <;> simp [a, b, sq_nonneg]
  --> y : ℕ;  hy : y ∈ range j
  --> ⊢ … ≤ α ^ 2 / 2 * (run 0 (edge j y) (word (trap ω) y) L 1 + run 1 (edge j y) (word (trap ω) y) L 1)
  refine le_trans ?_ (run_hi (f := fun x => f (y, .ofNat L x)) (fun x e => ?_) L 1 (lt_of_le_of_lt ?_ h))
  --> ⊢ … ≤ 2 * (apw_s 1 * α) * f (↑y, Fin.ofNat L (L - 1)) - apw_g 1 * f (↑y, Fin.ofNat L (L - 1)) ^ 2 + ∑ x ∈ range L, (rowEn (word (trap ω) y) α (fun x => f (↑y, Fin.ofNat L x)) x - α ^ 2 * (429 / 400))
  · refine le_add_of_nonneg_of_le (by grw [hE.1.1, hE.1.2]; simp) ?_
    --> ⊢ ∑ x ∈ range L, (rowEn (word (trap ω) y) α (fun x => f (↑y, Fin.ofNat L x)) x - α ^ 2 * (V / 4)) ≤ ∑ x ∈ range L, (rowEn (word (trap ω) y) α (fun x => f (↑y, Fin.ofNat L x)) x - α ^ 2 * (429 / 400))
    gcongr ∑ _ ∈ _, (_ - _ * ?_); /-> a✝ : x✝ ∈ range L  ⊢ 429 / 400 ≤ V / 4 -/ linarith
  --> x : ℕ;  e : word (trap ω) y x = 3  ⊢ f (↑y, Fin.ofNat L x) = 0
  · refine ((k _).resolve_left fun a => ?_).2
    --> a : trap ω (↑y, Fin.ofNat L x) = 0  ⊢ False
    rw [word, symb, a] at e
    --> e : (if 0 = 1 then 3 else trap ω ((↑y, Fin.ofNat L x).1 + 1, (↑y, Fin.ofNat L x).2) + trap ω ((↑y, Fin.ofNat L x).1 - 1, (↑y, Fin.ofNat L x).2)) = 3
    have (z : Pt L) : trap ω z ≤ 1 := by have := k z; /-> this : trap ω z = 0 ∨ trap ω z = 1 ∧ f z = 0 -/ omega
    have := add_le_add (this (y + 1, .ofNat L x)) (this (y - 1, .ofNat L x))
    --> this : trap ω (↑y + 1, Fin.ofNat L x) + trap ω (↑y - 1, Fin.ofNat L x) ≤ 1 + 1
    simp only [zero_ne_one, if_false] at e; /-> e : trap ω (↑y + 1, Fin.ofNat L x) + trap ω (↑y - 1, Fin.ofNat L x) = 3 -/ omega
  --> ⊢ run 2 (edge j y) (word (trap ω) y) L 1 ≤ total 2 ω
  · refine single_le_sum (f := fun y => run 2 (edge j y) (word (trap ω) y) L 1) (fun y _ => ?_) hy
    --> hy : y✝ ∈ range j  ⊢ 0 ≤ run 2 (edge j y) (word (trap ω) y) L 1
    obtain ⟨k, e⟩ := run_bad (edge j y) (word (trap ω) y) L 1
    --> k : ℕ;  e : run 2 (edge j y) (word (trap ω) y) L 1 = ↑k
    simp [e]

theorem le_en (hj : 2 ≤ j) (hV : V ≤ 4.3) (α : ℝ) (hf : ∀ z, f z = if opn ω z then α else 0) :
    Supp ω f ∧ ∑ i, 2 * (f (port j i) - α * ξ0 / 4) ^ 2 - en j V α f ≤ α ^ 2 / 2 * (total 0 ω - total 1 ω) := by
  have sf : Supp ω f := fun z k => by rw [hf, if_neg k]
  have h := tot_inj (j := j) (by omega) (fun z => 2 * (f z - α * ξ0 / 4) ^ 2) 1
  --> h : (tot j fun z => 2 * (f z - α * ξ0 / 4) ^ 2 * inj j 1 z) = ∑ i, 2 * (f (port j i) - α * ξ0 / 4) ^ 2 * 1 i
  simp only [Pi.one_apply, mul_one] at h
  --> h : (tot j fun z => 2 * (f z - α * ξ0 / 4) ^ 2 * inj j 1 z) = ∑ x, 2 * (f (port j x) - α * ξ0 / 4) ^ 2
  rw [← h, en_eq (by omega) sf, total, total, ← sum_sub_distrib, mul_sum, ← sub_add, tot, ← sum_sub_distrib]
  refine ⟨sf, add_le_of_le_of_nonpos (sum_le_sum fun y hy => ?_) ((tot_mono (g := fun _ => 0) fun z _ => ?_).trans (by simp))⟩
  --> y : ℕ;  hy : y ∈ range j
  --> ⊢ ∑ x, 2 * (f (↑y, x) - α * ξ0 / 4) ^ 2 * inj j 1 (↑y, x) - (∑ x ∈ range L, (rowEn (word (trap ω) y) α (fun x => f (↑y, Fin.ofNat L x)) x - α ^ 2 * (V / 4)) - (f (↑y, Fin.ofNat L (L - 1)) - f (↑y, Fin.ofNat L 0)) ^ 2) ≤ α ^ 2 / 2 * (run 0 (edge j y) (word (trap ω) y) L 1 - run 1 (edge j y) (word (trap ω) y) L 1)
  · rw [mem_range] at hy
    --> hy : y < j
    refine le_trans ?_ (run_lo (f := fun x => f (y, .ofNat L x)) (fun x => ?_) L 1 (by simp [NeZero.ne]))
    --> ⊢ … ≤ (f (↑y, Fin.ofNat L (L - 1)) - if 1 = 0 then 0 else α) ^ 2 + (f (↑y, Fin.ofNat L 0) - α) ^ 2 + ∑ x ∈ range L, (α ^ 2 * (43 / 40) + ↑(edge j y) * (2 * (f (↑y, Fin.ofNat L x) - α * ξ0 / 4) ^ 2) - rowEn (word (trap ω) y) α (fun x => f (↑y, Fin.ofNat L x)) x)
    · have (x : Fin L) : inj j 1 (y, x) = edge j y := by
        simp only [inj, edge]; /-> ⊢ ((if ↑y = ↑j - 1 then 1 (true, (↑y, x).2) else 0) + if ↑y = 0 then 1 (false, (↑y, x).2) else 0) = ↑(if y = 0 ∨ y + 1 = j then 1 else 0) -/ split_ifs <;> first | omega | simp
      rw [← sub_add, sum_ofNat, ← sum_sub_distrib, add_comm]
      --> ⊢ … + ∑ x ∈ range L, (2 * … * inj j 1 (↑y, Fin.ofNat L x) - (… - α ^ 2 * (V / 4))) ≤ (f (↑y, Fin.ofNat L (L - 1)) - if 1 = 0 then 0 else α) ^ 2 + (f (↑y, Fin.ofNat L 0) - α) ^ 2 + ∑ x ∈ range L, (α ^ 2 * (43 / 40) + ↑(edge j y) * (2 * (f (↑y, Fin.ofNat L x) - α * ξ0 / 4) ^ 2) - rowEn (word (trap ω) y) α (fun x => f (↑y, Fin.ofNat L x)) x)
      refine add_le_add (by simp only [hf]; split_ifs <;> simp [sq_nonneg] at *) (sum_le_sum fun x _ => ?_)
      --> x : ℕ;  x✝ : x ∈ range L
      --> ⊢ 2 * (f (↑y, Fin.ofNat L x) - α * ξ0 / 4) ^ 2 * inj j 1 (↑y, Fin.ofNat L x) - (rowEn (word (trap ω) y) α (fun x => f (↑y, Fin.ofNat L x)) x - α ^ 2 * (V / 4)) ≤ α ^ 2 * (43 / 40) + ↑(edge j y) * (2 * (f (↑y, Fin.ofNat L x) - α * ξ0 / 4) ^ 2) - rowEn (word (trap ω) y) α (fun x => f (↑y, Fin.ofNat L x)) x
      grw [this, hV]; /-> ⊢ … * ↑(edge j y) - (… - α ^ 2 * (4.3 / 4)) ≤ … -/ linarith
    --> x : ℕ  ⊢ f (↑y, Fin.ofNat L x) = if word (trap ω) y x = 3 then 0 else α
    · rw [hf, word]
      --> ⊢ (if opn ω (↑y, Fin.ofNat L x) = true then α else 0) = if symb (trap ω) (↑y, Fin.ofNat L x) = 3 then 0 else α
      generalize Fin.ofNat L x = x
      --> x : Fin L  ⊢ (if opn ω (↑y, x) = true then α else 0) = if symb (trap ω) (↑y, x) = 3 then 0 else α
      cases k : opn ω (y, x) <;> simp [symb, trap, hy, k]
      --> k : opn ω (↑y, x) = true
      --> ⊢ ((if (0 ≤ ↑y + 1 ∧ ↑y + 1 < ↑j) ∧ opn ω (↑y + 1, x) = false then 1 else 0) + if (1 ≤ y ∧ y ≤ j) ∧ opn ω (↑y - 1, x) = false then 1 else 0) = 3 → α = 0
      split_ifs <;> simp
  --> z : Pt L;  x✝ : 0 ≤ z.1 ∧ z.1 < ↑(j - 1)
  --> ⊢ (f (z.1 + 1, z.2) - f z) ^ 2 - ↑(trap ω (z.1 + 1, z.2)) * f z ^ 2 - ↑(trap ω z) * f (z.1 + 1, z.2) ^ 2 ≤ 0
  · have : 0 ≤ z.1 ∧ z.1 < j ∧ 0 ≤ z.1 + 1 ∧ z.1 + 1 < j := by omega
    simp only [hf, trap, this]
    --> ⊢ ((if opn ω (z.1 + 1, z.2) = true then α else 0) - if opn ω z = true then α else 0) ^ 2 - ↑(if (True ∧ True) ∧ ¬opn ω (z.1 + 1, z.2) = true then 1 else 0) * (if opn ω z = true then α else 0) ^ 2 - ↑(if (True ∧ True) ∧ ¬opn ω z = true then 1 else 0) * (if opn ω (z.1 + 1, z.2) = true then α else 0) ^ 2 ≤ 0
    cases opn ω z <;> cases opn ω (z.1 + 1, z.2) <;> simp

theorem rms_total [NeZero ap_L] (hj : 2 ≤ j) (w : ℕ) : rms (total w : Cfg ap_L j → ℝ) ≤ apw_norm w j := by
  refine (rms_sum_le _ _ fun a b h => ?_).trans_eq ?_
  --> a b : ℕ;  h : a + 3 ≤ b ∨ b + 3 ≤ a
  --> ⊢ (Ex fun ω => run w (edge j a) (word (trap ω) a) ap_L 1 * run w (edge j b) (word (trap ω) b) ap_L 1) = (Ex fun ω => run w (edge j a) (word (trap ω) a) ap_L 1) * Ex fun ω => run w (edge j b) (word (trap ω) b) ap_L 1
  · have k (y : ℕ) (u v : Cfg ap_L j) (e : ∀ i, i.1.1 ≤ y + 1 ∧ y ≤ i.1.1 + 1 → u i = v i) : word (trap u) y = word (trap v) y := by
      ext x; unfold word symb
      --> x : ℕ
      --> ⊢ (if trap u (↑y, Fin.ofNat ap_L x) = 1 then 3 else trap u ((↑y, Fin.ofNat ap_L x).1 + 1, (↑y, Fin.ofNat ap_L x).2) + trap u ((↑y, Fin.ofNat ap_L x).1 - 1, (↑y, Fin.ofNat ap_L x).2)) = if trap v (↑y, Fin.ofNat ap_L x) = 1 then 3 else trap v ((↑y, Fin.ofNat ap_L x).1 + 1, (↑y, Fin.ofNat ap_L x).2) + trap v ((↑y, Fin.ofNat ap_L x).1 - 1, (↑y, Fin.ofNat ap_L x).2)
      congr! 2 <;> exact trap_congr fun i q => e i (by have := congrArg Prod.fst q; dsimp only at this; omega)
    exact Ex_indep (fun i => i.1.1 ≤ a + 1 ∧ a ≤ i.1.1 + 1) (fun u v e => by rw [k a u v e])
      fun u v e => by rw [k b u v fun i _ => e i (by omega)]
  --> ⊢ √((∑ y ∈ range j, Ex fun ω => run w (edge j y) (word (trap ω) y) ap_L 1) ^ 2 + 3 * ∑ y ∈ range j, ((Ex fun x => run w (edge j y) (word (trap x) y) ap_L 1 ^ 2) - (Ex fun ω => run w (edge j y) (word (trap ω) y) ap_L 1) ^ 2)) = apw_norm w ↑j
  · rw [apw_norm, ← sum_edge hj, ← sum_edge hj (apw_m1 w · _ _)]
    --> ⊢ … = √((∑ y ∈ range j, apw_m1 w (edge j y) ap_L 1) ^ 2 + 3 * ∑ y ∈ range j, apw_var w (edge j y))
    congr! 4 with y hy y hy <;> simp only [Ex_run hj (mem_range.1 hy) w le_rfl, apw_var]

theorem energy [NeZero ap_L] (hP : Ap.Par.Facts) (hE : Wk.ENum.Facts) (hV : 4.29 ≤ V ∧ V ≤ 4.3) :
    Energy ap_L V ap_theta apw_y1 apw_y2 := fun j hj => by
  --> ⊢ ∃ Y, (∀ (ω : Cfg ap_L j), Passive (Y ω) ((gauss V ω).scale ap_theta 0)) ∧ Ex Y ≤ apw_y1 j ∧ (Ex fun ω => Y ω ^ 2) ≤ apw_y2 j
  have hθ : 1 < ap_theta := by linarith [hP.1.2.2.1]
  have j0 : 0 < j := by omega
  have hK := passive_crude (L := ap_L) (V := V) j0 ⟨by linarith, by linarith⟩ hθ
  --> hK : ∀ (ω : Cfg ap_L j), Passive (2 * ↑ap_L * (0.65 * (↑j + 1)) ^ 2 / (ap_theta ^ 2 - 1) + ↑ap_L * (↑j + 4) ^ 3 / 7) ((gauss V ω).scale ap_theta 0)
  have e := apw_y1.eq_1 j
  --> e : apw_y1 j = 0.5255 * (apw_norm 0 ↑j + apw_norm 1 ↑j) + 1 + (2 * ↑ap_L * (0.65 * (↑j + 1)) ^ 2 / (ap_theta ^ 2 - 1) + ↑ap_L * (↑j + 4) ^ 3 / 7) * apw_norm 2 ↑j
  generalize (_ / _ + _ / 7 : ℝ) = K at hK e
  --> K : ℝ;  hK : ∀ (ω : Cfg ap_L j), Passive K ((gauss V ω).scale ap_theta 0)
  --> e : apw_y1 j = 0.5255 * (apw_norm 0 ↑j + apw_norm 1 ↑j) + 1 + K * apw_norm 2 ↑j
  have K0 := (hK default).1
  --> K0 : 0 < K
  let Y (ω : Cfg ap_L j) := 0.5255 * (|total 0 ω| + |total 1 ω|) + 1 + K * |total 2 ω|
  have h : rms Y ≤ apw_y1 j := by
    have (w : ℕ) : rms (fun ω : Cfg ap_L j => |total w ω|) ≤ apw_norm w j := by simpa [rms] using rms_total hj w
    unfold Y
    --> ⊢ (rms fun ω => 0.5255 * (|total 0 ω| + |total 1 ω|) + 1 + K * |total 2 ω|) ≤ apw_y1 j
    grw [rms_add, rms_add, rms_mul K0.le, rms_mul (by norm_num), rms_add, this, this, this, e]
    --> ⊢ (0.5255 * (apw_norm 0 ↑j + apw_norm 1 ↑j) + rms fun ω => 1) + K * apw_norm 2 ↑j ≤ 0.5255 * (apw_norm 0 ↑j + apw_norm 1 ↑j) + 1 + K * apw_norm 2 ↑j
    simp [rms]
  refine ⟨Y, fun ω => ?_, le_trans (by simpa [rms] using Ex_mul_le Y 1) h, rms_sq Y ▸ pow_le_pow_left₀ (Real.sqrt_nonneg _) h 2⟩
  --> ω : Cfg ap_L j  ⊢ Passive (Y ω) ((gauss V ω).scale ap_theta 0)
  have Y0 : 0 < Y ω := by positivity
  obtain k | k := le_or_gt 1 (total 2 ω)
  --> k : 1 ≤ total 2 ω
  · refine ⟨Y0, fun a α => ((hK ω).2 a α).trans ?_⟩
    --> a : Port ap_L → ℝ;  α : ℝ  ⊢ a ⬝ᵥ a + α ^ 2 * K ≤ a ⬝ᵥ a + α ^ 2 * Y ω
    gcongr
    --> ⊢ K ≤ Y ω
    exact le_add_of_nonneg_of_le (by positivity) (le_mul_of_one_le_right K0.le (k.trans (le_abs_self _)))
  --> k : total 2 ω < 1
  have key (α t : ℝ) (ht : t ≤ |total 1 ω|) : α ^ 2 / 2 * (total 0 ω + t) ≤ α ^ 2 * (0.9516 * Y ω) := by
    grw [ht, le_abs_self (total 0 ω), ← sub_nonneg]
    --> ⊢ 0 ≤ α ^ 2 * (0.9516 * Y ω) - α ^ 2 / 2 * (|total 0 ω| + |total 1 ω|)
    norm_num [Y]; rw [← sub_nonneg]; ring_nf; /-> ⊢ 0 ≤ α ^ 2 * (2379 / 2500) + α ^ 2 * |total 0 ω| * (329 / 5000000) + α ^ 2 * |total 1 ω| * (329 / 5000000) + α ^ 2 * K * |total 2 ω| * (2379 / 2500) -/ positivity
  exact passive_of j0 hθ.le Y0 (fun α f hf => (en_le hE j0 hV.1 k α hf).trans (key _ _ (le_abs_self _)))
    fun α => ⟨_, (le_en hj hV.2 α fun _ => rfl).imp_right (le_trans · (key _ _ (neg_le_abs _)))⟩

end
end Ap.Wk
end

section -- Ap.Main
/-! The a-priori bound. -/
namespace Ap
noncomputable section
open Trap Finset Matrix Numerics

variable {L j : ℕ} {V θ : ℝ}

theorem abs_u_le' [NeZero L] (hj : 2 ≤ j) (V : ℝ) (ω : Cfg L j) (i) : |(gauss V ω).u i| ≤ 0.65 * j := by
  have : (2 : ℝ) ≤ j := by exact_mod_cast hj
  grind [gauss, sol_feed_port (by omega) ω i, sol_feed_nonneg ω (port j i), ξ0_mem]

theorem passive_crude' [NeZero L] (j2 : 2 ≤ j) (hV : 0 ≤ V ∧ V ≤ 5) (hθ : 1 < θ) (ω : Cfg L j) :
    Passive (2 * L * (0.65 * j) ^ 2 / (θ ^ 2 - 1) + L * (j + 4) ^ 3 / 7) ((gauss V ω).scale θ 0) := by
  have hj : 0 < j := by omega
  have h1 : 0 < θ ^ 2 - 1 := by nlinarith
  have := NeZero.pos L
  --> this : 0 < L
  refine ⟨by positivity, fun a α => ?_⟩
  --> a : Port L → ℝ;  α : ℝ
  --> ⊢ |a ⬝ᵥ ((gauss V ω).scale θ 0).S *ᵥ a + 2 * α * ((gauss V ω).scale θ 0).u ⬝ᵥ a + α ^ 2 * ((gauss V ω).scale θ 0).W| ≤ a ⬝ᵥ a + α ^ 2 * …
  have h2 (i) : |2 * α * (θ⁻¹ * (gauss V ω).u i * a i)| ≤ (1 - θ⁻¹ ^ 2) * a i ^ 2 + α ^ 2 * (0.65 * j) ^ 2 / (θ ^ 2 - 1) := by
    grw [← abs_u_le' j2 V ω i]
    --> ⊢ … ≤ (1 - θ⁻¹ ^ 2) * a i ^ 2 + α ^ 2 * |(gauss V ω).u i| ^ 2 / (θ ^ 2 - 1)
    simp only [abs_mul, ← sq_abs (a i), ← sq_abs α, abs_inv, abs_of_pos (one_pos.trans hθ), abs_two]
    --> ⊢ 2 * |α| * (θ⁻¹ * |(gauss V ω).u i| * |a i|) ≤ (1 - θ⁻¹ ^ 2) * |a i| ^ 2 + |α| ^ 2 * |(gauss V ω).u i| ^ 2 / (θ ^ 2 - 1)
    field_simp
    --> ⊢ 2 * |α| * θ * |(gauss V ω).u i| * |a i| * (θ ^ 2 - 1) ≤ |a i| ^ 2 * (θ ^ 2 - 1) ^ 2 + |α| ^ 2 * θ ^ 2 * |(gauss V ω).u i| ^ 2
    linarith [sq_nonneg ((θ ^ 2 - 1) * |a i| - θ * |α| * |(gauss V ω).u i|)]
  have h3 := (abs_sum_le_sum_abs _ univ).trans (sum_le_sum fun i _ => h2 i)
  --> h3 : |∑ i, 2 * α * (θ⁻¹ * (gauss V ω).u i * a i)| ≤ ∑ i, ((1 - θ⁻¹ ^ 2) * a i ^ 2 + α ^ 2 * (0.65 * ↑j) ^ 2 / (θ ^ 2 - 1))
  have h4 := abs_form_le (smat_symm hj ω) a
  --> h4 : |a ⬝ᵥ smat ω *ᵥ a| ≤ ∑ i, (∑ k, |smat ω i k|) * a i ^ 2
  grw [smat_rowsum hj] at h4
  --> h4 : |a ⬝ᵥ smat ω *ᵥ a| ≤ ∑ i, 1 * a i ^ 2
  rw [← mul_sum] at h3
  --> h3 : |2 * α * ∑ i, θ⁻¹ * (gauss V ω).u i * a i| ≤ …
  simp only [Gauss.scale, smul_mulVec, dotProduct_smul, smul_eq_mul, add_zero]
  --> ⊢ |θ⁻¹ ^ 2 * a ⬝ᵥ (gauss V ω).S *ᵥ a + 2 * α * θ⁻¹ • (gauss V ω).u ⬝ᵥ a + α ^ 2 * (gauss V ω).W| ≤ …
  grw [abs_add_le, abs_add_le, show |2 * α * ((θ⁻¹ • (gauss V ω).u) ⬝ᵥ a)| ≤ _ from h3, abs_mul, abs_mul, abs_W_le hj hV,
    show (gauss V ω).S = smat ω from rfl, h4, abs_sq, abs_sq]
  --> ⊢ θ⁻¹ ^ 2 * ∑ i, 1 * a i ^ 2 + ∑ i, ((1 - θ⁻¹ ^ 2) * a i ^ 2 + α ^ 2 * (0.65 * ↑j) ^ 2 / (θ ^ 2 - 1)) + α ^ 2 * (↑L * (↑j + 4) ^ 3 / 7) ≤ …
  simp [sum_add_distrib, ← mul_sum, dotProduct, ← sq]
  --> ⊢ (θ ^ 2)⁻¹ * ∑ x, a x ^ 2 + ((1 - (θ ^ 2)⁻¹) * ∑ x, a x ^ 2 + 2 * ↑L * (α ^ 2 * (0.65 * ↑j) ^ 2 / (θ ^ 2 - 1))) + α ^ 2 * (↑L * (↑j + 4) ^ 3 / 7) ≤ ∑ x, a x ^ 2 + …
  apply le_of_eq; /-> ⊢ (θ ^ 2)⁻¹ * ∑ x, a x ^ 2 + ((1 - (θ ^ 2)⁻¹) * ∑ x, a x ^ 2 + 2 * ↑L * (α ^ 2 * (0.65 * ↑j) ^ 2 / (θ ^ 2 - 1))) + α ^ 2 * (↑L * (↑j + 4) ^ 3 / 7) = ∑ x, a x ^ 2 + α ^ 2 * (2 * ↑L * (0.65 * ↑j) ^ 2 / (θ ^ 2 - 1) + ↑L * (↑j + 4) ^ 3 / 7) -/ ring

section
variable [NeZero ap_L] (P : Par.Facts) (hV : 0 ≤ V ∧ V ≤ 5) (hE : Energy ap_L V ap_theta apw_y1 apw_y2)
include P hV hE

theorem Energy.moments (hj : 2 ≤ j) : ∃ Y : Cfg ap_L j → ℝ,
    (∀ ω, Passive (Y ω) ((gauss V ω).scale ap_theta 0)) ∧ ∀ m ≠ 1, Ex (fun ω => √(Y ω) ^ m) ≤ ap_mom j m := by
  obtain ⟨Z, h, h1, h2⟩ := hE j hj
  --> Z : Cfg ap_L j → ℝ;  h : ∀ (ω : Cfg ap_L j), Passive (Z ω) ((gauss V ω).scale ap_theta 0)
  --> h1 : Ex Z ≤ apw_y1 j;  h2 : (Ex fun ω => Z ω ^ 2) ≤ apw_y2 j
  obtain ⟨Y, k, k1, k2⟩ : ∃ Y : Cfg ap_L j → ℝ, (∀ ω, Passive (Y ω) ((gauss V ω).scale ap_theta 0)) ∧ (∀ ω, Y ω ≤ Z ω) ∧ ∀ ω, Y ω ≤ ap_Y j :=
    ⟨fun ω => min (Z ω) (ap_Y j), fun ω => min_rec' (Passive · _) (h ω) (passive_crude' hj hV P.one_lt ω), by simp⟩
  have e (ω) := (Real.sq_sqrt (k ω).1.le).trans_le (k1 ω)
  --> e : ∀ (ω : Cfg ap_L j), √(Y ω) ^ 2 ≤ Z ω
  grw [← e] at h1 h2
  --> h2 : (Ex fun ω => (√(Y ω) ^ 2) ^ 2) ≤ apw_y2 j;  h1 : (Ex fun ω => √(Y ω) ^ 2) ≤ apw_y1 j
  refine ⟨Y, k, fun m hm => ?_⟩
  --> m : ℕ;  hm : m ≠ 1
  obtain _ | _ | _ | _ | m := m
  --> hm : 0 ≠ 1  ⊢ (Ex fun ω => √(Y ω) ^ 0) ≤ ap_mom j 0
  · simp [ap_mom]
  --> hm : 0 + 1 ≠ 1  ⊢ (Ex fun ω => √(Y ω) ^ (0 + 1)) ≤ ap_mom j (0 + 1)
  · contradiction
  --> hm : 0 + 1 + 1 ≠ 1  ⊢ (Ex fun ω => √(Y ω) ^ (0 + 1 + 1)) ≤ ap_mom j (0 + 1 + 1)
  · exact h1
  --> hm : 0 + 1 + 1 + 1 ≠ 1  ⊢ (Ex fun ω => √(Y ω) ^ (0 + 1 + 1 + 1)) ≤ ap_mom j (0 + 1 + 1 + 1)
  · have a0 : 0 < 1 + √(apw_y1 j) := by positivity
    simp [ap_mom]; generalize 1 + √(apw_y1 j) = a at *
    --> a : ℝ;  a0 : 0 < a  ⊢ (Ex fun ω => √(Y ω) ^ 3) ≤ (apw_y2 j / a + a * apw_y1 j) / 2
    grw [← h1, ← h2, div_eq_mul_inv, div_eq_mul_inv, ← Ex_mul_const, ← Ex_const_mul, ← Ex_add, ← Ex_mul_const]
    --> ⊢ (Ex fun ω => √(Y ω) ^ 3) ≤ Ex fun ω => ((√(Y ω) ^ 2) ^ 2 * a⁻¹ + a * √(Y ω) ^ 2) * 2⁻¹
    gcongr with ω; generalize √(Y ω) = s
    --> ω : Fin j × Fin ap_L → Bool;  s : ℝ  ⊢ s ^ 3 ≤ ((s ^ 2) ^ 2 * a⁻¹ + a * s ^ 2) * 2⁻¹
    field_simp; /-> ⊢ s ^ 3 * a * 2 ≤ s ^ 2 * (s ^ 2 + a ^ 2) -/ linarith [sq_nonneg (s * (s - a))]
  --> hm : m + 1 + 1 + 1 + 1 ≠ 1
  --> ⊢ (Ex fun ω => √(Y ω) ^ (m + 1 + 1 + 1 + 1)) ≤ ap_mom j (m + 1 + 1 + 1 + 1)
  · simp [ap_mom]; grw [← h2, ← Ex_mul_const]
    --> ⊢ (Ex fun ω => √(Y ω) ^ (m + 1 + 1 + 1 + 1)) ≤ Ex fun ω => (√(Y ω) ^ 2) ^ 2 * √(ap_Y j) ^ m
    gcongr with ω; grw [← k2 ω]; apply le_of_eq; /-> ω : Fin j × Fin ap_L → Bool  ⊢ √(Y ω) ^ (m + 1 + 1 + 1 + 1) = (√(Y ω) ^ 2) ^ 2 * √(Y ω) ^ m -/ ring
end

variable (T : TailFacts) (G : _root_.Ga.Num.Facts) (hg : MC.Likely _root_.Ga.Num.Passes) (E : Wk.ENum.Facts) (hV : 4.29 ≤ V ∧ V ≤ 4.3)
include T G hg E hV

theorem TailFacts.flat (j : ℕ) : Bounded ap_theta (transfer V ap_L · ^ j) (jet (ap_B j)) := by
  obtain ⟨P, F, -, -, -, hp⟩ := T
  --> P : Par.Facts;  F : Win.Facts;  hp : MC.Likely fun d => Win.Passes d ∧ Wk.CNum.Passes d
  have := P.neZero; have θ1 := P.one_lt; have hK := Ga.bounded_row P G hg hV; have hE := Wk.energy P E hV
  --> this : NeZero ap_L;  θ1 : 1 < ap_theta
  --> hK : Bounded ap_theta (transfer V ap_L) { c0 := apg_K0, c1 := apg_K1, c2 := apg_K1, c3 := apg_K3 }
  --> hE : Energy ap_L V ap_theta apw_y1 apw_y2
  obtain ⟨H, _, _, v, h⟩ := Ga.hasFock (L := ap_L) V θ1
  --> H : Type;  w✝¹ : SeminormedAddCommGroup H;  w✝ : InnerProductSpace ℝ H
  --> v : {j : ℕ} → Cfg ap_L j → ℝ → Fin 4 → H;  h : Fock ap_L V ap_theta fun {j} => v
  replace hp := hp.mono fun _ h => h.1
  --> hp : MC.Likely Win.Passes
  replace hV : 0 ≤ V ∧ V ≤ 5 := ⟨by linarith, by linarith⟩
  obtain rfl | rfl | ⟨hj, j0⟩ : j = 0 ∨ j = 1 ∨ 2 ≤ j ∧ j ≠ 0 ∧ j ≠ 1 := by omega
  --> ⊢ Bounded ap_theta (fun x => transfer V ap_L x ^ 0) (jet (ap_B 0))
  · convert bounded_one θ1.le; simp [jet, ap_B]; /-> ⊢ { c0 := 1, c1 := 0, c2 := 0, c3 := 0 } = 1 -/ rfl
  --> ⊢ Bounded ap_theta (fun x => transfer V ap_L x ^ 1) (jet (ap_B 1))
  · simpa [jet, ap_B]
  obtain ⟨Y, h1, h2⟩ := hE.moments P hV hj
  --> Y : Cfg ap_L j → ℝ;  h1 : ∀ (ω : Cfg ap_L j), Passive (Y ω) ((gauss V ω).scale ap_theta 0)
  --> h2 : ∀ (m : ℕ), m ≠ 1 → (Ex fun ω => √(Y ω) ^ m) ≤ ap_mom j m
  refine h.flat θ1 (by omega) h1 fun k => ?_
  --> k : Fin 4
  --> ⊢ ∃ n κ, (Moment n κ fun a b => lps ap_theta a b) ∧ ∃ M > 0, (Ex fun ω => crude (Y ω) k ^ (n + 2)) ≤ M ^ (n + 2) ∧ Real.exp κ * M < (Jet.c k) (jet (ap_B j))
  obtain ⟨m, m3, -, e1, e2⟩ := jet_cases k
  --> m : ℕ;  m3 : m < 3;  e1 : ∀ (f : ℕ → ℝ), (Jet.c k) (jet f) = f m
  --> e2 : ∀ (Y : ℝ), 0 ≤ Y → crude Y k = √Y ^ m
  simp only [e1, e2 _ (h1 _).1.le, ap_B, j0, if_false, ← pow_mul]
  --> ⊢ ∃ n κ, … ∧ ∃ M > 0, (Ex fun ω => √(Y ω) ^ (m * (n + 2))) ≤ M ^ (n + 2) ∧ Real.exp κ * M < ap_factor (ap_case (min j 63) m) * Real.exp (Real.log (ap_mom j (m * (ap_par (ap_case (min j 63) m) 3 + 2))) / ↑(ap_par (ap_case (min j 63) m) 3 + 2)) + 1e-9
  refine ⟨_, _, (F.fits hj m3).moment_lps P F hp, _, Real.exp_pos _, ?_, lt_add_of_pos_right _ (by norm_num)⟩
  --> ⊢ (Ex fun ω => √(Y ω) ^ …) ≤ Real.exp (Real.log (ap_mom j (m * …)) / ↑(ap_par (ap_case (min j 63) m) 3 + 2)) ^ (ap_par (ap_case (min j 63) m) 3 + 2)
  grw [← Real.exp_nat_mul, mul_div_cancel₀ _ (by positivity), ← Real.le_exp_log, h2 _ (by simp)]

theorem main (N : Num.Facts) {e : ℝ} (he : e ≤ 1e-4) (ht : Trial V ap_L ap_theta ⟨ap_R0, ap_R1, ap_R1, ap_R3⟩ e) :
    |value - V| ≤ ap_wrap + 3.9 * e / ap_L := by
  obtain ⟨μ, m1, m2, hM⟩ := T.tail hV
  --> μ : ℝ;  m1 : |μ| ≤ 100 * ↑ap_L;  m2 : |4 * (1 - r0 ^ 2) * μ / ↑ap_L - (value - V)| ≤ apw_wrap
  --> hM : ∀ (j n : ℕ), ap_par ap_c 0 ≤ n ∧ 2 * n + 4 ≤ j → Bounded ap_theta (fun N => transfer V ap_L N ^ (j + 1) - { c0 := 1, c1 := 0, c2 := 0, c3 := μ } • transfer V ap_L N ^ j) (jet (ap_eps j n))
  obtain ⟨hn, hz, ⟨len, rat, R0, R1, R3⟩, -⟩ := N
  --> hn : ∀ i < ap_I + 2, ap_par ap_c 0 ≤ ap_n (ap_j0 + i) ∧ 2 * ap_n (ap_j0 + i) + 4 ≤ ap_j0 + i
  --> hz : ∀ i < 2, ∀ k < 3, ap_e (ap_j0 + (ap_I + i)) k ≤ 1e-58;  len : ap_j0 ≤ 1000
  --> rat : 10 * ap_R0 ≤ ap_R3;  R0 : 0 ≤ ap_R0;  R1 : 0 ≤ ap_R1;  R3 : 0 ≤ ap_R3
  have := T.par.neZero
  --> this : NeZero ap_L
  obtain ⟨L1, L2, -⟩ := T.par.1
  --> L1 : 50 ≤ ap_L;  L2 : ap_L ≤ 600
  have z (i) (hi : i < 2) : jet (ap_e (ap_j0 + (ap_I + i))) ≤ jet fun _ => 1e-58 := by
    refine ⟨hz i hi _ ?_, hz i hi _ ?_, hz i hi _ ?_, hz i hi _ ?_⟩ <;> decide
  --> z : ∀ i < 2, jet (ap_e (ap_j0 + (ap_I + i))) ≤ jet fun x => 1e-58
  have S : Sums ap_j0 ap_I (jet <| ap_B ·) (fun i => jet (ap_e (ap_j0 + i))) (jet ap_R) 1e-58 :=
    ⟨by simp [Jet.le_def, jet, abel, ap_R], ⟨R0, R1, R1, R3⟩, rat, by rw [ap_I]; omega, ⟨z 0 two_pos, z 1 one_lt_two⟩, by norm_num⟩
  have := S.bound (μ := μ) (by grw [m1, L2]; norm_num) he ht (even_transfer V) (fun j _ => ?_) fun i hi => ?_
  --> this : 0.978 * |μ| ≤ e + 1e30 * 1e-58
  · grw [ap_wrap, ← m2, abs_sub_comm _ (value - V), ← abs_sub_abs_le_abs_sub (value - V)]
    --> ⊢ |value - V| ≤ |value - V| - |4 * (1 - r0 ^ 2) * μ / ↑ap_L| + 1e-29 + 3.9 * e / ↑ap_L
    have : (50 : ℝ) ≤ ap_L := by exact_mod_cast L1
    norm_num [r0, abs_div]; field_simp; /-> ⊢ |value - V| * 625 * ↑ap_L * 100000000000000000000000000000 * 10 ≤ ((|value - V| * 625 * ↑ap_L - 2379 * |μ|) * 100000000000000000000000000000 + 625 * ↑ap_L) * 10 + 625 * 100000000000000000000000000000 * 39 * e -/ linarith [abs_nonneg μ]
  --> j : ℕ;  x✝ : j ∈ range ap_j0  ⊢ Bounded ap_theta (fun x => transfer V ap_L x ^ j) (jet (ap_B j))
  · exact T.flat G hg E hV j
  --> i : ℕ;  hi : i ∈ range (ap_I + 2)
  --> ⊢ Bounded ap_theta (fun N => transfer V ap_L N ^ (ap_j0 + i + 1) - { c0 := 1, c1 := 0, c2 := 0, c3 := μ } • transfer V ap_L N ^ (ap_j0 + i)) (jet (ap_e (ap_j0 + i)))
  · exact hM _ _ (hn i (mem_range.1 hi))

end
end Ap
end

section -- Ap.Test
/-! Not part of the proof: a dummy hand-in that shows how to use `Ap.main`. -/
end

section -- Ch.Block
/-! A bare rectangle of sites. Its legs are up, left, right, down, each numbered from the top left. -/
namespace Ch
noncomputable section
open Trap

abbrev Ten (σ τ : Type) := σ → τ → τ → σ → Jet

variable {σ τ : Type}

def flp (T : Ten σ τ) : Ten τ σ := fun u l r d => T l u d r

variable [Fintype τ] [DecidableEq τ]

def hrow (T : Ten σ τ) (n : ℕ) : Ten (Fin n → σ) τ := fun u l r d => (List.ofFn fun i => Matrix.of fun l r => T (u i) l r (d i)).prod l r
/-- `a` columns and `b` rows. -/
def blk (T : Ten τ τ) (a b : ℕ) : Ten (Fin a → τ) (Fin b → τ) := flp (hrow (flp (hrow T a)) b)

def siteN (V : ℝ) (N : ℕ) : Ten (Leg N) (Leg N) := fun u l r d => site V (lab u) (lab l) (lab r) (lab d)

def Flat (V θ : ℝ) (a b : ℕ) (B : Jet) : Prop := ∀ᶠ N in Filter.atTop, Jet.nrm (fun x : Row a N × Row b N × Row b N × Row a N =>
  ((∏ i, θ⁻¹ ^ deg (lab (x.1 i))) * ∏ i, θ⁻¹ ^ deg (lab (x.2.2.2 i))) • blk (siteN V N) a b x.1 x.2.1 x.2.2.1 x.2.2.2) ≤ B

end
end Ch
end

section -- Red.Spec
/-! The reduced form: proto/ref.py with `kap n c = (-1)^n (c+1)`. proto/rd_spec.py mirrors it.
Entries at which `cg` vanishes, and slots beyond `K` or `n`, are ignored by everything. -/
namespace Red
noncomputable section
open Finset

/-- Multiplets: twice the spin, the charge, and whether the metric is `-1`. -/
class Sp (X : Type) where
  spin : X → ℕ
  chg : X → ℤ
  minus : X → Bool
export Sp (spin chg)

abbrev Sec := ℕ × ℤ
instance : Sp Sec := ⟨Prod.fst, Prod.snd, fun _ => false⟩

def Q : Fin 4 → ℤ := ![0, 1, -1, 0]
@[simps] def jet (x : Fin 4 → ℝ) : Jet := ⟨x 0, x 1, x 2, x 3⟩
@[simp] theorem c_jet (x j) : Jet.c j (jet x) = x j := by fin_cases j <;> rfl
def bas (i : Fin 4) : Jet := jet fun j => if j = i then 1 else 0
def proj (q : ℤ) (x : Jet) : Jet := jet fun j => if Q j = q then Jet.c j x else 0
@[simps] def swp (x : Jet) : Jet := ⟨x.c0, x.c2, x.c1, x.c3⟩
@[simps] def rev (x : Jet) : Jet := ⟨x.c3, x.c1, x.c2, x.c0⟩

abbrev ok (n m : ℕ) (f : Fin 3) : Prop := if f = 1 then n + 1 = m ∨ m + 1 = n else n = m
/-- An entry stands for a block with `m + 1` orthogonal columns of this squared length. -/
def cg (n m : ℕ) (f : Fin 3) : ℕ := if ok n m f then (if f = 1 then n + 1 else 1) else 0
/-- The metric on a leg, in a sector of spin `n`. -/
def lsg (n : ℕ) : Fin 3 → ℤ := ![1, (-1) ^ n, -1]

abbrev St := ℕ → ℕ → ℕ → Fin 3 → Fin 3 → Fin 3 → ℤ
def stMul : St := fun n c m f g h => if ok n c f ∧ ok c m g ∧ ok n m h ∧ f.1 + g.1 = h.1 then
  (if f = 1 ∧ g = 1 then (-1) ^ n * (c + 1) else 1) else 0
def stPair : St := fun n c m f g h => if n = m ∧ f = g ∧ h = 0 then lsg n f * cg c n f else 0

abbrev Mat (X Y : Type) := Fin 3 → X → Y → Jet
/-- The slot is `k` or a node. -/
abbrev Ten (X Y : Type) := ℕ → Mat X Y
/-- A function of the jet component, the row, the column and the degree of the leg. -/
abbrev Wt (X Y : Type) := Fin 4 → X → Y → ℕ → ℝ

variable {X Y Z : Type} [Sp X] [Sp Y] [Sp Z]

def sgn (a : X) : ℤ := if Sp.minus a then -1 else 1
def sec (a : X) : Sec := (spin a, chg a)
def dg (j : Fin 4) (k : ℕ) (f : Fin 3) (a : X) (b : Y) : ℕ := (chg a - chg b - Q j).natAbs + 2 * k + f

def bil [Fintype Y] (st : St) (A : Mat X Y) (B : Mat Y Z) : Mat X Z := fun h a b =>
  ∑ c, ∑ f, ∑ g, (st (spin a) (spin c) (spin b) f g h : ℝ) • (A f a c * B g c b)
abbrev mul [Fintype Y] (A : Mat X Y) (B : Mat Y Z) : Mat X Z := bil stMul A B
def adj (A : Mat X Y) : Mat Y X := fun f b a => (sgn a * sgn b : ℝ) • swp (A f a b)
def neutral (A : Mat X Y) : Mat X Y := fun f a b => if f = 0 ∧ spin a = spin b then proj (chg a - chg b) (A f a b) else 0
def pair [Fintype Y] (K : ℕ) (A : Ten X Y) (B : Ten Y Z) : Mat X Z := neutral (∑ k ∈ range K, bil stPair (A k) (B k))
def weigh (w : Wt X Y) (A : Ten X Y) : Ten X Y := fun k f a b => jet fun j => w j a b (dg j k f a b) * Jet.c j (A k f a b)
def str [Fintype X] (A : Mat X X) : Jet := ∑ a, ((-1) ^ spin a * (spin a + 1) : ℝ) • A 0 a a

/-- The squared Frobenius norm of component `j`, with weights `w` on the squares. For a corner-like `C` use `fro 1 w fun _ => C`. -/
def fro [Fintype X] [Fintype Y] (K : ℕ) (w : X → Y → ℕ → ℝ) (A : Ten X Y) (j : Fin 4) : ℝ :=
  ∑ k ∈ range K, ∑ f, ∑ a, ∑ b, (spin b + 1) * cg (spin a) (spin b) f * w a b (dg j k f a b) * Jet.c j (A k f a b) ^ 2

/-- `∑ j s, (A_j^s)ᵀ diag (w j · (deg s)) A_j^s ≤ diag W`, sector by sector. -/
def Gram [Fintype X] [Fintype Y] (K : ℕ) (w : Fin 4 → X → ℕ → ℝ) (A : Ten X Y) (W : Y → ℝ) : Prop :=
  ∀ (y : Sec) (x : Y → ℝ), (∀ b, sec b ≠ y → x b = 0) →
    ∑ j, ∑ k ∈ range K, ∑ f, ∑ a, cg (spin a) y.1 f * w j a (dg j k f a y) * (∑ b, Jet.c j (A k f a b) * x b) ^ 2
      ≤ ∑ b, W b * x b ^ 2

/-- Red/Rule.lean makes `rule : Rule` from Red/Num.py. -/
structure Rule where
  (K n : ℕ)
  ev : ℕ → ℤ → ℕ → Jet
  om : ℕ → Jet
  fin : Fin 3 → Fin 3 → ℝ
  fout : ℕ → Fin 3 → Fin 3 → ℝ

variable (R : Rule)

def In (A : Ten X Y) : Ten X Y := fun t f a b =>
  ∑ k ∈ range R.K, ∑ g, ∑ i, (R.fin f g * Jet.c i (A k g a b)) • (bas i * R.ev t (chg a - chg b - Q i) k)
def Out (P : Ten X Y) : Ten X Y := fun k f a b => jet fun j =>
  ∑ t ∈ range R.n, ∑ g, R.fout t f g * Jet.c j (R.ev t (-(chg a - chg b - Q j)) k * (R.om t * P t g a b))

structure State (X : Type) [Sp X] where
  F : Ten X X
  (C Ci : Mat X X)
  adjF (k) : adj (F k) = F k
  adjC : adj C = C
  adjCi : adj Ci = Ci
  neuC : neutral C = C
  neuCi : neutral Ci = Ci

namespace State
variable [Fintype X] (S : State X)

def V : Ten X X := fun k => mul S.C (S.F k)
def VC : Ten X X := fun k => mul (S.V k) S.C
def B : Ten X X := fun t => mul (In R S.F t) (In R S.V t)
/-- `C' z`. -/
def big (z : Ten X Y) : Ten X Y := Out R fun t => mul (S.B R t) (In R z t)
/-- `V# z`. -/
def down (z : Ten X Y) : Mat X Y := pair R.K (fun k => adj (S.V k)) z
def D2 : Mat X X := S.down R S.V - mul S.C S.C
def D3 : Ten X X := S.big R S.V - S.VC
def D4 (z : Ten X Y) : Ten X Y := S.big R z - fun k => mul (S.V k) (mul S.Ci (S.down R z))
def func : Jet := str (pair R.K S.VC (S.D3 R)) - str (mul (mul S.C S.C) (S.D2 R))

end State
end
end Red
end

section -- Red.Lin
/-! Algebra of the reduced form. -/
namespace Red
noncomputable section
open Finset

def foutOf (s : ℝ) : Fin 3 → Fin 3 → ℝ := ![![1, 0, s], ![0, s, 0], ![Trap.r0 - s, 0, Trap.r0 * s]]

class Rule.Good (R : Rule) : Prop where
  ev_neg (t m k) : R.ev t (-m) k = swp (R.ev t m k)
  om_swp (t) : swp (R.om t) = R.om t
  fin_eq : R.fin = ![![1, 0, -Trap.r0], ![0, 1, 0], ![0, 0, 1]]
  fout_eq (t) : R.fout t = foutOf (Trap.sig (t ≠ 0))

variable {ι : Type} (s : Finset ι)

section
variable (x y : Jet) (r : ℝ) (p q : ℤ) (v : ι → Jet)

theorem proj_eq : proj q x = ⟨if q = 0 then x.c0 else 0, if q = 1 then x.c1 else 0, if q = -1 then x.c2 else 0,
    if q = 0 then x.c3 else 0⟩ := by simp [proj, jet, Q, eq_comm]
@[simp] theorem c_proj (j) : Jet.c j (proj q x) = if Q j = q then Jet.c j x else 0 := c_jet ..
@[simp] theorem proj_zero : proj q 0 = 0 := Jet.ext_c (by simp)
theorem proj_add : proj q (x + y) = proj q x + proj q y := Jet.ext_c (by simp [ite_add_zero])
theorem proj_sub : proj q (x - y) = proj q x - proj q y := by simp [eq_sub_iff_add_eq, ← proj_add]
theorem proj_smul : proj q (r • x) = r • proj q x := Jet.ext_c (by simp)
theorem proj_sum : proj q (∑ i ∈ s, v i) = ∑ i ∈ s, proj q (v i) := Jet.ext_c (by simp)
theorem proj_proj : proj p (proj q x) = if p = q then proj q x else 0 :=
  Jet.ext_c fun j => by split_ifs <;> simp <;> grind
theorem charge_cases : q = 0 ∨ q = 1 ∨ q = -1 ∨ proj q = fun _ => 0 := by
  simp +contextual [or_iff_not_imp_left, funext_iff, proj_eq, Jet.ext_iff]
theorem proj_mul : proj p (proj q x * y) = proj q x * proj (p - q) y := by
  rcases charge_cases q with rfl | rfl | rfl | h; rotate_right; /-> h : proj q = fun x => 0 -/ simp [h]
  --> ⊢ proj p (proj 0 x * y) = proj 0 x * proj (p - 0) y
  all_goals ext <;> simp [proj_eq] <;> grind
theorem mul_proj : proj p (y * proj q x) = proj (p - q) y * proj q x := by rw [mul_comm, proj_mul, mul_comm]
@[simp] theorem swp_zero : swp 0 = 0 := rfl
@[simp] theorem swp_swp : swp (swp x) = x := rfl
@[simp] theorem swp_add : swp (x + y) = swp x + swp y := rfl
@[simp] theorem swp_sub : swp (x - y) = swp x - swp y := rfl
@[simp] theorem swp_smul : swp (r • x) = r • swp x := rfl
@[simp] theorem swp_mul : swp (x * y) = swp x * swp y := by ext <;> simp; /-> ⊢ x.c0 * y.c3 + x.c1 * y.c2 + x.c2 * y.c1 = x.c0 * y.c3 + x.c2 * y.c1 + x.c1 * y.c2 -/ ring
@[simp] theorem swp_sum : swp (∑ i ∈ s, v i) = ∑ i ∈ s, swp (v i) := by ext <;> simp
@[simp] theorem swp_proj : swp (proj q x) = proj (-q) (swp x) := by simp [proj_eq, swp, neg_eq_iff_eq_neg]
end

variable {X Y Z W : Type} [Sp X] [Sp Y] [Sp Z] [Sp W]

@[simp] theorem sgn_sq (a : X) : (sgn a : ℝ) ^ 2 = 1 := by simp [sgn]
@[simp] theorem spin_sec (a : X) : spin (sec a) = spin a := rfl
@[simp] theorem chg_sec (a : X) : chg (sec a) = chg a := rfl
theorem ok_comm (n m f) : ok n m f ↔ ok m n f := by grind

@[simp] theorem adj_adj (A : Mat X Y) : adj (adj A) = A := by
  funext f a b; simp only [adj, swp_smul, swp_swp]; match_scalars; /-> f : Fin 3;  a : X;  b : Y  ⊢ ↑(sgn b) * ↑(sgn a) * (↑(sgn a) * ↑(sgn b) * 1) = 1 -/ grind [sgn_sq a, sgn_sq b]
theorem adj_sub (A B : Mat X Y) : adj (A - B) = adj A - adj B := by funext f a b; /-> f : Fin 3;  a : Y;  b : X  ⊢ adj (A - B) f a b = (adj A - adj B) f a b -/ simp [adj, smul_sub]
theorem adj_add (A B : Mat X Y) : adj (A + B) = adj A + adj B := by funext f a b; /-> f : Fin 3;  a : Y;  b : X  ⊢ adj (A + B) f a b = (adj A + adj B) f a b -/ simp [adj]
theorem adj_sum (A : ι → Mat X Y) : adj (∑ i ∈ s, A i) = ∑ i ∈ s, adj (A i) := by funext f a b; /-> f : Fin 3;  a : Y;  b : X  ⊢ adj (∑ i ∈ s, A i) f a b = (∑ i ∈ s, adj (A i)) f a b -/ simp [adj, smul_sum]
theorem adj_neutral (A : Mat X Y) : adj (neutral A) = neutral (adj A) := by
  funext f a b; /-> f : Fin 3;  a : Y;  b : X  ⊢ adj (neutral A) f a b = neutral (adj A) f a b -/ simp [adj, neutral, apply_ite swp, proj_smul, eq_comm]
@[simp] theorem neutral_neutral (A : Mat X Y) : neutral (neutral A) = neutral A := by
  funext f a b; /-> f : Fin 3;  a : X;  b : Y  ⊢ neutral (neutral A) f a b = neutral A f a b -/ simp +contextual [neutral, proj_proj]
theorem neutral_sub (A B : Mat X Y) : neutral (A - B) = neutral A - neutral B := by
  funext f a b; simp [neutral, proj_sub]; /-> f : Fin 3;  a : X;  b : Y  ⊢ (if f = 0 ∧ spin a = spin b then proj (chg a - chg b) (A f a b) - proj (chg a - chg b) (B f a b) else 0) = (if f = 0 ∧ spin a = spin b then proj (chg a - chg b) (A f a b) else 0) - if f = 0 ∧ spin a = spin b then proj (chg a - chg b) (B f a b) else 0 -/ grind

theorem adj_bil [Fintype Y] {st : St} (h : ∀ n c m f g h, st n c m f g h = st m c n g f h) (A : Mat X Y) (B : Mat Y Z) :
    adj (bil st A B) = bil st (adj B) (adj A) := by
  funext o b a
  --> o : Fin 3;  b : Z;  a : X  ⊢ adj (bil st A B) o b a = bil st (adj B) (adj A) o b a
  simp only [adj, bil, swp_sum, swp_smul, swp_mul, smul_sum, h (spin a), smul_mul_smul_comm, smul_smul]
  --> ⊢ ∑ x, ∑ x_1, ∑ x_2, (↑(sgn a) * ↑(sgn b) * ↑(st (spin b) (spin x) (spin a) x_2 x_1 o)) • (swp (A x_1 a x) * swp (B x_2 x b)) = ∑ x, ∑ x_1, ∑ x_2, (↑(st (spin b) (spin x) (spin a) x_1 x_2 o) * (↑(sgn x) * ↑(sgn b) * (↑(sgn a) * ↑(sgn x)))) • (swp (B x_1 x b) * swp (A x_2 a x))
  congr! 1 with c; rw [sum_comm]; congr! 3
  --> c : Y;  a✝² : c ∈ univ;  a✝¹ : x✝¹ ∈ univ;  a✝ : x✝ ∈ univ
  --> ⊢ ↑(sgn a) * ↑(sgn b) * ↑(st (spin b) (spin c) (spin a) x✝¹ x✝ o) = ↑(st (spin b) (spin c) (spin a) x✝¹ x✝ o) * (↑(sgn c) * ↑(sgn b) * (↑(sgn a) * ↑(sgn c)))
  exacts [by grind [sgn_sq c], mul_comm ..]
theorem adj_mul [Fintype Y] (A : Mat X Y) (B : Mat Y Z) : adj (mul A B) = mul (adj B) (adj A) :=
  adj_bil (by unfold stMul; grind (splits := 30)) ..
theorem adj_pair [Fintype Y] (K) (A : Ten X Y) (B : Ten Y Z) :
    adj (pair K A B) = pair K (fun k => adj (B k)) fun k => adj (A k) := by
  simp only [pair, adj_neutral, adj_sum, adj_bil (st := stPair) (by unfold stPair; /-> ⊢ ∀ (n c m : ℕ) (f g h : Fin 3), (if n = m ∧ f = g ∧ h = 0 then lsg n f * ↑(cg c n f) else 0) = if m = n ∧ g = f ∧ h = 0 then lsg m g * ↑(cg c m g) else 0 -/ grind)]

theorem stMul_assoc (n c d m f g e o) :
    ∑ h, stMul n d m h e o * stMul n c d f g h = ∑ h, stMul n c m f h o * stMul c d m g e h := by
  by_cases H : f.1 + g + e = o
  --> H : ↑f + ↑g + ↑e = ↑o
  · revert f g e o; simp [Fin.forall_fin_succ, Fin.sum_univ_three, stMul, ok]; and_intros <;> grind (splits := 30)
  --> H : ¬↑f + ↑g + ↑e = ↑o
  · congr! 1; simp only [stMul, ite_zero_mul_ite_zero]; /-> a✝ : x✝ ∈ univ  ⊢ (long) -/ exact (if_neg (by omega)).trans (if_neg (by omega)).symm

theorem mul_assoc' [Fintype Y] [Fintype Z] (A : Mat X Y) (B : Mat Y Z) (C : Mat Z W) : mul (mul A B) C = mul A (mul B C) := by
  funext o a b
  --> o : Fin 3;  a : X;  b : W  ⊢ mul (mul A B) C o a b = mul A (mul B C) o a b
  have (c : Y) (d : Z) := Fintype.sum_congr _ _ fun f => Fintype.sum_congr _ _ fun g => Fintype.sum_congr _ _ fun e =>
    congr((($(stMul_assoc (spin a) (spin c) (spin d) (spin b) f g e o) : ℤ) : ℝ) • (A f a c * (B g c d * C e d b)))
  --> this : ∀ (c : Y) (d : Z), ∑ a_1, ∑ a_2, ∑ a_3, ↑(∑ h, stMul (spin a) (spin d) (spin b) h a_3 o * stMul (spin a) (spin c) (spin d) a_1 a_2 h) • (A a_1 a c * (B a_2 c d * C a_3 d b)) = ∑ a_1, ∑ a_2, ∑ a_3, ↑(∑ h, stMul (spin a) (spin c) (spin b) a_1 h o * stMul (spin c) (spin d) (spin b) a_2 a_3 h) • (A a_1 a c * (B a_2 c d * C a_3 d b))
  simp only [bil, sum_mul, mul_sum, smul_sum, sum_comm (γ := Fin 3) (α := Y), sum_comm (γ := Fin 3) (α := Z)]
  --> ⊢ ∑ x, ∑ y, ∑ x_1, ∑ x_2, ∑ x_3, ∑ x_4, ↑(stMul (spin a) (spin x) (spin b) x_1 x_2 o) • (↑(stMul (spin a) (spin y) (spin x) x_3 x_4 x_1) • (A x_3 a y * B x_4 y x) * C x_2 x b) = ∑ x, ∑ y, ∑ x_1, ∑ x_2, ∑ x_3, ∑ x_4, ↑(stMul (spin a) (spin x) (spin b) x_1 x_2 o) • (A x_1 a x * ↑(stMul (spin x) (spin y) (spin b) x_3 x_4 x_2) • (B x_3 x y * C x_4 y b))
  rw [sum_comm]; refine sum_congr rfl fun c _ => sum_congr rfl fun d _ => ?_
  --> c : Y;  x✝¹ : c ∈ univ;  d : Z;  x✝ : d ∈ univ
  --> ⊢ ∑ x, ∑ x_1, ∑ x_2, ∑ x_3, ↑(stMul (spin a) (spin d) (spin b) x x_1 o) • (↑(stMul (spin a) (spin c) (spin d) x_2 x_3 x) • (A x_2 a c * B x_3 c d) * C x_1 d b) = ∑ x, ∑ x_1, ∑ x_2, ∑ x_3, ↑(stMul (spin a) (spin c) (spin b) x x_1 o) • (A x a c * ↑(stMul (spin c) (spin d) (spin b) x_2 x_3 x_1) • (B x_2 c d * C x_3 d b))
  specialize this c d
  --> this : ∑ a_1, ∑ a_2, ∑ a_3, ↑(∑ h, stMul (spin a) (spin d) (spin b) h a_3 o * stMul (spin a) (spin c) (spin d) a_1 a_2 h) • (A a_1 a c * (B a_2 c d * C a_3 d b)) = ∑ a_1, ∑ a_2, ∑ a_3, ↑(∑ h, stMul (spin a) (spin c) (spin b) a_1 h o * stMul (spin c) (spin d) (spin b) a_2 a_3 h) • (A a_1 a c * (B a_2 c d * C a_3 d b))
  simp only [Fin.sum_univ_three, smul_mul_assoc, mul_smul_comm, mul_assoc] at this ⊢
  linear_combination (norm := module) this

theorem neutral_mul [Fintype Y] (C : Mat X Y) (A : Mat Y Z) (h a b) : mul (neutral C) A h a b =
    ∑ c, if spin a = spin c ∧ ok (spin a) (spin b) h then proj (chg a - chg c) (C 0 a c) * A h c b else 0 := by
  refine sum_congr rfl fun c _ => ?_
  --> c : Y;  x✝ : c ∈ univ
  --> ⊢ ∑ f, ∑ g, ↑(stMul (spin a) (spin c) (spin b) f g h) • (neutral C f a c * A g c b) = …
  rw [Fintype.sum_eq_single 0 (by simp +contextual [neutral]), Fintype.sum_eq_single h (by simp +contextual [stMul, Fin.val_inj])]
  --> ⊢ ↑(stMul (spin a) (spin c) (spin b) 0 h h) • (neutral C 0 a c * A h c b) = …
  by_cases e : spin a = spin c <;> simp [neutral, stMul, e, show ∀ n, ok n n 0 from fun _ => rfl]

theorem neutral_mul_eq [Fintype Y] {C : Mat X Y} (h : neutral C = C) (A : Mat Y Z) : neutral (mul C A) = mul C (neutral A) := by
  funext f a b
  --> f : Fin 3;  a : X;  b : Z  ⊢ neutral (mul C A) f a b = mul C (neutral A) f a b
  rw [← h, neutral, neutral_mul, neutral_mul, proj_sum, ite_sum_zero]
  --> ⊢ (∑ x, if f = 0 ∧ spin a = spin b then proj (chg a - chg b) (if spin a = spin x ∧ ok (spin a) (spin b) f then proj (chg a - chg x) (C 0 a x) * A f x b else 0) else 0) = ∑ c, if spin a = spin c ∧ ok (spin a) (spin b) f then proj (chg a - chg c) (C 0 a c) * neutral A f c b else 0
  congr! 1 with c
  --> c : Y;  a✝ : c ∈ univ
  --> ⊢ (if f = 0 ∧ spin a = spin b then proj (chg a - chg b) (if … then proj (chg a - chg c) (C 0 a c) * A f c b else 0) else 0) = if spin a = spin c ∧ ok (spin a) (spin b) f then … else 0
  simp only [apply_ite (proj _), proj_mul, proj_zero, neutral, sub_sub_sub_cancel_left]; /-> ⊢ (if f = 0 ∧ spin a = spin b then if … then proj (chg a - chg c) (C 0 a c) * proj (chg c - chg b) (A f c b) else 0 else 0) = if … then proj (chg a - chg c) (C 0 a c) * if f = 0 ∧ spin c = spin b then proj (chg c - chg b) (A f c b) else 0 else 0 -/ grind

/-- The common form of `In` and `Out` at one slot. -/
structure Radial where
  n : ℕ
  m : ℕ → Fin 3 → Fin 3 → ℝ
  T : ℕ → ℤ → Jet →ₗ[ℝ] Jet
  m_zero (k f g) : ¬(f = 1 ↔ g = 1) → m k f g = 0
  T_mul (k d e x y) : T k d (proj e y * x) = proj e y * T k (d - e) x
  T_swp (k d x) : swp (T k d x) = T k (-d) (swp x)

namespace Radial
variable (r : Radial)
def ap (A : Ten X Y) : Mat X Y := fun f a b => ∑ k ∈ range r.n, ∑ g, r.m k f g • r.T k (chg a - chg b) (A k g a b)

theorem adj_ap (A : Ten X Y) : adj (r.ap A) = r.ap fun k => adj (A k) := by
  funext f b a; /-> f : Fin 3;  b : Y;  a : X  ⊢ adj (r.ap A) f b a = r.ap (fun k => adj (A k)) f b a -/ simp [adj, ap, r.T_swp, smul_sum, smul_comm (r.m ..)]

theorem ap_mul [Fintype Y] {C : Mat X Y} (h : neutral C = C) (A : Ten Y Z) : (r.ap fun k => mul C (A k)) = mul C (r.ap A) := by
  funext f a b; rw [← h]
  --> f : Fin 3;  a : X;  b : Z
  --> ⊢ r.ap (fun k => mul (neutral C) (A k)) f a b = mul (neutral C) (r.ap A) f a b
  simp only [ap, neutral_mul, map_sum, smul_sum, mul_sum, ite_sum_zero, sum_comm (γ := Fin 3) (α := Y)]
  --> ⊢ ∑ x ∈ range r.n, ∑ y, ∑ x_1, r.m x f x_1 • (r.T x (chg a - chg b)) (if spin a = spin y ∧ ok (spin a) (spin b) x_1 then proj (chg a - chg y) (C 0 a y) * A x x_1 y b else 0) = ∑ x, ∑ x_1 ∈ range r.n, ∑ x_2, if spin a = spin x ∧ ok (spin a) (spin b) f then proj (chg a - chg x) (C 0 a x) * r.m x_1 f x_2 • (r.T x_1 (chg x - chg b)) (A x_1 x_2 x b) else 0
  rw [sum_comm]; congr! 3 with c _ k _ g
  --> c : Y;  a✝² : c ∈ univ;  k : ℕ;  a✝¹ : k ∈ range r.n;  g : Fin 3;  a✝ : g ∈ univ
  --> ⊢ r.m k f g • (r.T k (chg a - chg b)) (if spin a = spin c ∧ ok (spin a) (spin b) g then proj (chg a - chg c) (C 0 a c) * A k g c b else 0) = if spin a = spin c ∧ ok (spin a) (spin b) f then proj (chg a - chg c) (C 0 a c) * r.m k f g • (r.T k (chg c - chg b)) (A k g c b) else 0
  by_cases e : f = 1 ↔ g = 1
  --> e : f = 1 ↔ g = 1
  · simp only [apply_ite (r.T _ _), r.T_mul, ok, e]; /-> ⊢ (r.m k f g • if spin a = spin c ∧ if g = 1 then spin a + 1 = spin b ∨ spin b + 1 = spin a else spin a = spin b then proj (chg a - chg c) (C 0 a c) * (r.T k (chg a - chg b - (chg a - chg c))) (A k g c b) else (r.T k (chg a - chg b)) 0) = if spin a = spin c ∧ if g = 1 then spin a + 1 = spin b ∨ spin b + 1 = spin a else spin a = spin b then … else 0 -/ simp
  --> e : ¬(f = 1 ↔ g = 1)
  · simp [r.m_zero k f g e]

theorem mul_ap [Fintype Y] {C : Mat Y Z} (h : neutral C = C) (A : Ten X Y) : (r.ap fun k => mul (A k) C) = mul (r.ap A) C := by
  simpa [adj_ap, adj_mul] using congr(adj $(r.ap_mul (C := adj C) (by rw [← adj_neutral, h]) fun k => adj (A k)))
end Radial

variable (R : Rule) [G : R.Good]

def rIn (t : ℕ) : Radial where
  n := R.K
  m _ := R.fin
  T k d := ∑ i, (Jet.c i).smulRight (bas i * R.ev t (d - Q i) k)
  m_zero := by simp [G.fin_eq, Fin.forall_fin_succ]
  T_mul k d e x y := by
    --> ⊢ (∑ i, (Jet.c i).smulRight (bas i * R.ev t (d - Q i) k)) (proj e y * x) = proj e y * (∑ i, (Jet.c i).smulRight (bas i * R.ev t (d - e - Q i) k)) x
    rcases charge_cases e with rfl | rfl | rfl | h; rotate_right; /-> h : proj e = fun x => 0 -/ simp [h]
    --> ⊢ … (proj 0 y * x) = proj 0 y * (∑ i, (Jet.c i).smulRight (bas i * R.ev t (d - 0 - Q i) k)) x
    all_goals simp only [LinearMap.sum_apply, LinearMap.smulRight_apply]; ext <;> simp [proj_eq, Fin.sum_univ_four, bas, Q] <;> ring
  T_swp k d x := by
    --> ⊢ swp ((∑ i, (Jet.c i).smulRight (bas i * R.ev t (d - Q i) k)) x) = (∑ i, (Jet.c i).smulRight (bas i * R.ev t (-d - Q i) k)) (swp x)
    simp only [LinearMap.sum_apply, LinearMap.smulRight_apply, ← neg_add', G.ev_neg]
    --> ⊢ swp (∑ d_1, (Jet.c d_1) x • (bas d_1 * R.ev t (d - Q d_1) k)) = ∑ d_1, (Jet.c d_1) (swp x) • (bas d_1 * swp (R.ev t (d + Q d_1) k))
    ext <;> simp [Fin.sum_univ_four, bas, Q] <;> ring_nf; /-> ⊢ True ∨ x.c1 = 0 -/ simp

def rOut (k : ℕ) : Radial where
  n := R.n
  m := R.fout
  T t d := ⟨⟨fun x => jet fun j => Jet.c j (R.ev t (-(d - Q j)) k * (R.om t * x)),
    fun _ _ => Jet.ext_c (by simp [mul_add])⟩, fun _ _ => Jet.ext_c (by simp)⟩
  m_zero := by simp [G.fout_eq, foutOf, Fin.forall_fin_succ]
  T_mul t d e x y := by
    --> ⊢ { toFun := fun x => jet fun j => (Jet.c j) (R.ev t (-(d - Q j)) k * (R.om t * x)), map_add' := ⋯, map_smul' := ⋯ } (proj e y * x) = proj e y * { toFun := fun x => jet fun j => (Jet.c j) (R.ev t (-(d - e - Q j)) k * (R.om t * x)), map_add' := ⋯, map_smul' := ⋯ } x
    simp only [LinearMap.coe_mk, AddHom.coe_mk, mul_left_comm _ (proj e y)]
    --> ⊢ (jet fun j => (Jet.c j) (proj e y * …)) = proj e y * …
    generalize R.om t * x = z
    --> z : Jet
    --> ⊢ (jet fun j => (Jet.c j) (proj e y * (R.ev t (-(d - Q j)) k * z))) = proj e y * jet fun j => (Jet.c j) (R.ev t (-(d - e - Q j)) k * z)
    rcases charge_cases e with rfl | rfl | rfl | h; rotate_right; simp [h]; /-> h : proj e = fun x => 0  ⊢ (jet fun j => 0) = 0 -/ rfl
    --> ⊢ (jet fun j => (Jet.c j) (proj 0 y * (R.ev t (-(d - Q j)) k * z))) = proj 0 y * jet fun j => (Jet.c j) (R.ev t (-(d - 0 - Q j)) k * z)
    all_goals ext <;> simp [proj_eq, Q] <;> ring_nf <;> simp
  T_swp t d x := by
    --> ⊢ swp ({ toFun := fun x => jet fun j => (Jet.c j) (R.ev t (-(d - Q j)) k * (R.om t * x)), map_add' := ⋯, map_smul' := ⋯ } x) = { toFun := fun x => jet fun j => (Jet.c j) (R.ev t (-(-d - Q j)) k * (R.om t * x)), map_add' := ⋯, map_smul' := ⋯ } (swp x)
    have := G.om_swp t
    --> this : swp (R.om t) = R.om t
    simp only [LinearMap.coe_mk, AddHom.coe_mk]
    --> ⊢ swp (jet …) = jet fun j => (Jet.c j) (R.ev t (-(-d - Q j)) k * (R.om t * swp x))
    conv_rhs => rw [← this]; simp only [G.ev_neg, ← swp_mul]
    --> ⊢ … = jet fun j => (Jet.c j) (swp (R.ev t (-d - Q j) k * (R.om t * x)))
    ext <;> simp [-swp_mul, -Jet.mul_c, Q] <;> ring_nf

theorem In_eq (A : Ten X Y) (t) : In R A t = (rIn R t).ap A := by
  funext f a b; /-> f : Fin 3;  a : X;  b : Y  ⊢ In R A t f a b = (rIn R t).ap A f a b -/ simp [In, rIn, Radial.ap, smul_sum, smul_smul]
theorem Out_eq (A : Ten X Y) (k) : Out R A k = (rOut R k).ap A := by
  funext f a b; /-> f : Fin 3;  a : X;  b : Y  ⊢ Out R A k f a b = (rOut R k).ap A f a b -/ exact Jet.ext_c (by simp [Out, rOut, Radial.ap])

theorem adj_In (A : Ten X Y) (t) : adj (In R A t) = In R (fun k => adj (A k)) t := by simp only [In_eq, Radial.adj_ap]
theorem adj_Out (A : Ten X Y) (t) : adj (Out R A t) = Out R (fun k => adj (A k)) t := by simp only [Out_eq, Radial.adj_ap]
section
variable [Fintype Y] {C : Mat Y Y} (h : neutral C = C) (A : Ten Y Z) (B : Ten X Y) (t : ℕ)
include h
theorem In_mul : In R (fun k => mul C (A k)) t = mul C (In R A t) := by simp only [In_eq, Radial.ap_mul _ h]
theorem mul_In : In R (fun k => mul (B k) C) t = mul (In R B t) C := by simp only [In_eq, Radial.mul_ap _ h]
theorem Out_mul : Out R (fun k => mul C (A k)) t = mul C (Out R A t) := by simp only [Out_eq, Radial.ap_mul _ h]
theorem mul_Out : Out R (fun k => mul (B k) C) t = mul (Out R B t) C := by simp only [Out_eq, Radial.mul_ap _ h]
end

variable [Fintype X]

namespace State
variable (S : State X)

omit G in theorem adj_V (k) : adj (S.V k) = mul (S.F k) S.C := by rw [V, adj_mul, S.adjF, S.adjC]
theorem In_V (t) : In R S.V t = mul S.C (In R S.F t) := In_mul R S.neuC ..
theorem adj_In_F (t) : adj (In R S.F t) = In R S.F t := by simp only [adj_In, S.adjF]
theorem adj_VC (k) : adj (S.VC k) = S.VC k := by rw [VC, adj_mul, adj_V, S.adjC, V, mul_assoc']
theorem adj_B (t) : adj (S.B R t) = S.B R t := by simp only [B, In_V, adj_mul, adj_In_F, S.adjC, mul_assoc']
theorem adj_BV (t) : adj (mul (S.B R t) (In R S.V t)) = mul (S.B R t) (In R S.V t) := by
  simp only [B, In_V, adj_mul, adj_In_F, S.adjC, mul_assoc']
omit G in theorem adj_D2 : adj (S.D2 R) = S.D2 R := by simp only [D2, down, adj_sub, adj_pair, adj_adj, adj_mul, S.adjC]
omit G in theorem neutral_D2 : neutral (S.D2 R) = S.D2 R := by
  simp only [D2, down, pair, neutral_sub, neutral_neutral, neutral_mul_eq S.neuC, S.neuC]
theorem adj_D3 (k) : adj (S.D3 R k) = S.D3 R k := by simp only [D3, big, Pi.sub_apply, adj_sub, adj_Out, adj_BV, adj_VC]

end State
end
end Red
end

section -- Red.Rule
namespace Red
open Numerics

@[simps] noncomputable def rule : Rule where
  K := rd_K
  n := rd_n
  ev t m k := jet fun j => rd_ev j t m.toNat (-m).toNat k
  om t := jet fun j => rd_om j t
  fin f g := rd_fin f g
  fout t f g := rd_fout t f g

theorem rule_ev_sub (t p q k : ℕ) : rule.ev t (p - q) k = jet fun j => rd_ev j t p q k := by
  simp only [rule_ev, rd_ev]; congr! 4 <;> grind (splits := 40)

theorem rule_ev_open {t : ℕ} (h : t ≠ 0) (m k) : rule.ev t m k = Jet.ofReal (rd_he t m.natAbs k) := by
  ext <;> simp [rd_ev, h]; /-> ⊢ rd_he t (m.toNat - (-m).toNat + ((-m).toNat - m.toNat)) k = rd_he t m.natAbs k -/ grind

theorem rule_ev_neg (t m k) : rule.ev t (-m) k = swp (rule.ev t m k) := by
  ext <;> simp [rd_ev, eq_comm, add_comm]

theorem rule_om_swp (t) : swp (rule.om t) = rule.om t := by ext <;> simp [rd_om]

instance : rule.Good where
  ev_neg := rule_ev_neg
  om_swp := rule_om_swp
  fin_eq := by simp [funext_iff, Fin.forall_fin_succ, rd_fin, rd_r, Trap.r0]
  fout_eq t := by
    --> ⊢ rule.fout t = foutOf (Trap.sig (decide (t ≠ 0)))
    have : rd_sig t = Trap.sig (t ≠ 0) := by simp [rd_sig, Trap.sig, rd_r, Trap.r0]
    simp [funext_iff, Fin.forall_fin_succ, rd_fout, foutOf, this, rd_r, Trap.r0]

end Red
end

section -- Ch.Real
/-! Schatten norms of families of real vectors, and of the maps between them. Use Ch.Norm. -/
namespace Ch
noncomputable section
open Finset Matrix

variable {ι κ σ τ X Y Z : Type} [Fintype ι] [Fintype κ] [Fintype σ] [Fintype τ] [Fintype X] [Fintype Y] [Fintype Z]
  {p q r : Fin 3} {t u c d : ℝ}

theorem sum_inj {e : ι → κ} (he : e.Injective) (g : κ → ℝ) (hg : ∀ k, 0 ≤ g k := by intro; positivity) : ∑ i, g (e i) ≤ ∑ k, g k :=
  (sum_map univ ⟨e, he⟩ g).ge.trans (sum_le_univ_sum_of_nonneg hg)

def pr (a : ι → X → ℝ) (b : κ → X → ℝ) : ℝ := ∑ i, ∑ k, (a i ⬝ᵥ b k) ^ 2
def gram (a : ι → X → ℝ) (b : ι → Y → ℝ) (x : X) : Y → ℝ := ∑ i, a i x • b i
def ssq (a : ι → X → ℝ) : ℝ := ∑ i, ∑ x, a i x ^ 2

/-- `t` bounds the square of the Schatten norm of order `![2, 4, ∞] p`. -/
def Sn (p : Fin 3) (a : ι → X → ℝ) (t : ℝ) : Prop := 0 ≤ t ∧ match p with
  | 0 => ssq a ≤ t
  | 1 => pr a a ≤ t ^ 2
  | 2 => ∀ v, ∑ i, (a i ⬝ᵥ v) ^ 2 ≤ t * ∑ x, v x ^ 2

section
variable (a : ι → X → ℝ) (b : κ → X → ℝ) (a' : ι → Y → ℝ) (b' : κ → Y → ℝ)

theorem polar : ∑ i, ∑ k, (a i ⬝ᵥ b k) * (a' i ⬝ᵥ b' k) = ∑ x, ∑ y, gram a a' x y * gram b b' x y := by
  simp only [dotProduct, gram, Finset.sum_apply, sum_mul_sum, sum_comm (γ := X) (α := ι), sum_comm (γ := Y), sum_comm (γ := X) (α := κ)]
  --> ⊢ ∑ x, ∑ k, ∑ i, ∑ j, a x i * b k i * (a' x j * b' k j) = ∑ x, ∑ y, ∑ x_1, ∑ x_2, (a x x_1 • a' x) x_2 * (b y x_1 • b' y) x_2
  congr! 4; simp; /-> x✝³ : ι;  a✝³ : x✝³ ∈ univ;  x✝² : κ;  a✝² : x✝² ∈ univ;  x✝¹ : X;  a✝¹ : x✝¹ ∈ univ;  x✝ : Y;  a✝ : x✝ ∈ univ  ⊢ a x✝³ x✝¹ * b x✝² x✝¹ * (a' x✝³ x✝ * b' x✝² x✝) = a x✝³ x✝¹ * a' x✝³ x✝ * (b x✝² x✝¹ * b' x✝² x✝) -/ ring
theorem polar_le : (∑ i, ∑ k, (a i ⬝ᵥ b k) * (a' i ⬝ᵥ b' k)) ^ 2 ≤ ssq (gram a a') * ssq (gram b b') := by
  simp only [polar, ssq, ← sum_product' (α := Y)]; /-> ⊢ (∑ x ∈ univ ×ˢ univ, gram a a' x.1 x.2 * gram b b' x.1 x.2) ^ 2 ≤ (∑ x ∈ univ ×ˢ univ, gram a a' x.1 x.2 ^ 2) * ∑ x ∈ univ ×ˢ univ, gram b b' x.1 x.2 ^ 2 -/ apply sum_mul_sq_le_sq_mul_sq
theorem pr_self : pr a a = ssq (gram a a) := by simp only [pr, ssq, sq, polar]
theorem pr_comm : pr a b = pr b a := sum_comm.trans (by simp only [pr, dotProduct_comm])
theorem pr_nonneg : 0 ≤ pr a b := by unfold pr; /-> ⊢ 0 ≤ ∑ i, ∑ k, (a i ⬝ᵥ b k) ^ 2 -/ positivity

variable {a b}

theorem Sn.holder (h : Sn p.rev a t) (k : Sn p b u) : pr a b ≤ t * u := by
  obtain ⟨t0, h⟩ := h; obtain ⟨u0, k⟩ := k
  --> t0 : 0 ≤ t
  --> h : match p.rev with | 0 => ssq a ≤ t | 1 => pr a a ≤ t ^ 2 | 2 => ∀ (v : X → ℝ), ∑ i, (a i ⬝ᵥ v) ^ 2 ≤ t * ∑ x, v x ^ 2
  --> u0 : 0 ≤ u
  --> k : match p with | 0 => ssq b ≤ u | 1 => pr b b ≤ u ^ 2 | 2 => ∀ (v : X → ℝ), ∑ i, (b i ⬝ᵥ v) ^ 2 ≤ u * ∑ x, v x ^ 2
  match p with
  --> h : match Fin.rev 0 with | 0 => ssq a ≤ t | 1 => pr a a ≤ t ^ 2 | 2 => …
  --> k : match 0 with | 0 => ssq b ≤ u | 1 => pr b b ≤ u ^ 2 | 2 => …
  | 0 => grw [pr_comm, ← show _ ≤ u from k, ssq, mul_sum]; /-> ⊢ pr b a ≤ ∑ i, t * ∑ x, b i x ^ 2 -/ exact sum_le_sum fun i _ => by simpa only [dotProduct_comm] using h (b i)
  --> h : match Fin.rev 2 with | 0 => ssq a ≤ t | 1 => pr a a ≤ t ^ 2 | 2 => …
  --> k : match 2 with | 0 => ssq b ≤ u | 1 => pr b b ≤ u ^ 2 | 2 => …
  | 2 => grw [mul_comm, ← show _ ≤ t from h, ssq, mul_sum]; /-> ⊢ pr a b ≤ ∑ i, u * ∑ x, a i x ^ 2 -/ exact sum_le_sum fun i _ => by simpa only [dotProduct_comm] using k (a i)
  | 1 =>
    --> h : match Fin.rev 1 with | 0 => ssq a ≤ t | 1 => pr a a ≤ t ^ 2 | 2 => …
    --> k : match 1 with | 0 => ssq b ≤ u | 1 => pr b b ≤ u ^ 2 | 2 => …
    refine le_of_sq_le_sq ?_ (by positivity)
    --> ⊢ pr a b ^ 2 ≤ (t * u) ^ 2
    grw [mul_pow, ← mul_le_mul h k (pr_nonneg ..) (sq_nonneg _), pr_self, pr_self, ← polar_le]; /-> ⊢ pr a b ^ 2 ≤ (∑ i, ∑ k, a i ⬝ᵥ b k * a i ⬝ᵥ b k) ^ 2 -/ simp [pr, sq]

theorem sn_one [DecidableEq X] : Sn 2 (fun x : X => Pi.single x 1) 1 := by simp [Sn]

theorem Sn.dual (t0 : 0 ≤ t) (h : ∀ {ι} [Fintype ι] {a : ι → X → ℝ} {u}, Sn p.rev a u → pr a b ≤ t * u) : Sn p b t := by
  classical
  refine ⟨t0, ?_⟩
  --> ⊢ match p with | 0 => ssq b ≤ t | 1 => pr b b ≤ t ^ 2 | 2 => ∀ (v : X → ℝ), ∑ i, (b i ⬝ᵥ v) ^ 2 ≤ t * ∑ x, v x ^ 2
  match p with
  --> h : ∀ {ι : Type} [inst : Fintype ι] {a : ι → X → ℝ} {u : ℝ}, Sn (Fin.rev 0) a u → pr a b ≤ t * u
  --> ⊢ match 0 with | 0 => ssq b ≤ t | 1 => pr b b ≤ t ^ 2 | 2 => …
  | 0 => simpa [pr_comm _ b, pr, ssq] using (pr_comm ..).trans_le (h sn_one)
  --> h : ∀ {ι : Type} [inst : Fintype ι] {a : ι → X → ℝ} {u : ℝ}, Sn (Fin.rev 2) a u → pr a b ≤ t * u
  --> ⊢ match 2 with | 0 => ssq b ≤ t | 1 => pr b b ≤ t ^ 2 | 2 => …
  | 2 => intro v; /-> v : X → ℝ -/ simpa [pr, dotProduct_comm] using h (a := fun _ : Unit => v) (u := ∑ x, v x ^ 2) ⟨by positivity, show _ ≤ _ by simp [ssq]⟩
  | 1 =>
    --> h : ∀ {ι : Type} [inst : Fintype ι] {a : ι → X → ℝ} {u : ℝ}, Sn (Fin.rev 1) a u → pr a b ≤ t * u
    --> ⊢ match 1 with | 0 => ssq b ≤ t | 1 => pr b b ≤ t ^ 2 | 2 => …
    have e := Real.sq_sqrt (pr_nonneg b b)
    --> e : √(pr b b) ^ 2 = pr b b
    have := h ⟨Real.sqrt_nonneg _, e.ge⟩
    --> this : pr b b ≤ t * √(pr b b)
    show _ ≤ _; /-> ⊢ pr b b ≤ t ^ 2 -/ nlinarith [sq_nonneg (t - √(pr b b))]

theorem Sn.mono (h : Sn p a t) (k : p ≤ q) : Sn q a t := by
  have t0 := h.1
  --> t0 : 0 ≤ t
  have h1 (h : Sn 0 a t) : Sn 1 a t := ⟨t0, show _ ≤ _ by
    grw [← pow_le_pow_left₀ (by unfold ssq; positivity) h.2, sq, ssq, sum_mul_sum, pr]; gcongr; /-> i : ι;  a✝¹ : i ∈ univ;  k : ι;  a✝ : k ∈ univ  ⊢ (a i ⬝ᵥ a k) ^ 2 ≤ (∑ x, a i x ^ 2) * ∑ x, a k x ^ 2 -/ apply sum_mul_sq_le_sq_mul_sq⟩
  have h2 (h : Sn 1 a t) : Sn 2 a t := ⟨t0, fun v => by
    --> h : Sn 1 a t;  v : X → ℝ  ⊢ ∑ i, (a i ⬝ᵥ v) ^ 2 ≤ t * ∑ x, v x ^ 2
    simpa [pr] using Sn.holder (p := 1) (b := fun _ : Unit => v) (u := ∑ x, v x ^ 2) h ⟨by positivity, by simp [pr, dotProduct, sq]⟩⟩
  fin_cases p <;> fin_cases q <;> tauto
end

def act (M : σ → Matrix X Y ℝ) (b : κ → Y → ℝ) (i : σ × κ) : X → ℝ := M i.1 *ᵥ b i.2

def RBd (p q : Fin 3) (M : σ → Matrix X Y ℝ) (c : ℝ) : Prop := 0 ≤ c ∧
  ∀ {ι κ} [Fintype ι] [Fintype κ] {a : ι → _} {b : κ → _} {t u}, Sn p.rev a t → Sn q b u → pr a (act M b) ≤ c ^ 2 * u * t

variable {M M' : σ → Matrix X Y ℝ} {N : τ → Matrix Y Z ℝ}

theorem pr_act (a : ι → _) (b : κ → _) : pr a (act M b) = ∑ s, ∑ i, ∑ k, (a i ⬝ᵥ M s *ᵥ b k) ^ 2 := by
  rw [sum_comm]; /-> ⊢ pr a (act M b) = ∑ y, ∑ x, ∑ k, (a y ⬝ᵥ M x *ᵥ b k) ^ 2 -/ simp only [pr, act, Fintype.sum_prod_type]
theorem pr_tr (a : ι → _) (b : κ → _) : pr b (act (fun s => (M s)ᵀ) a) = pr a (act M b) := by
  simp only [pr_act, dotProduct_transpose_mulVec, sum_comm (γ := κ)]

namespace RBd

theorem sn {b : κ → _} (h : RBd p q M c) (k : Sn q b u) : Sn p (act M b) (c ^ 2 * u) := .dual (mul_nonneg (sq_nonneg _) k.1) (h.2 · k)
theorem tr (h : RBd p q M c) : RBd q.rev p.rev (fun s => (M s)ᵀ) c :=
  ⟨h.1, fun a b => by rw [pr_tr, mul_right_comm]; /-> ⊢ pr b✝ (act M a✝) ≤ c ^ 2 * t✝ * u✝ -/ exact h.2 b (q.rev_rev ▸ a)⟩
theorem mono {p' q'} (h : RBd p q M c) (hp : p ≤ p') (hq : q' ≤ q) (hc : c ≤ d) : RBd p' q' M d :=
  ⟨h.1.trans hc, fun a b => (h.2 (a.mono (by simpa)) (b.mono hq)).trans (by gcongr; /-> ⊢ 0 ≤ t✝ -/ exacts [a.1, b.1, h.1])⟩
theorem comp {e : τ → σ} (h : RBd p q M c) (he : e.Injective) : RBd p q (M ∘ e) c :=
  ⟨h.1, fun a b => by grw [← h.2 a b, pr_act, pr_act, ← sum_inj he _ fun _ => by positivity]; /-> ⊢ ∑ s, ∑ i, ∑ k, (a✝ i ⬝ᵥ (M ∘ e) s *ᵥ b✝ k) ^ 2 ≤ ∑ i, ∑ i_1, ∑ k, (a✝ i_1 ⬝ᵥ M (e i) *ᵥ b✝ k) ^ 2 -/ rfl⟩
theorem mul (h : RBd p q M c) (k : RBd q r N d) : RBd p r (fun s : σ × τ => M s.1 * N s.2) (c * d) :=
  ⟨mul_nonneg h.1 k.1, fun a b => by
    --> ⊢ pr a✝ (act (fun s => M s.1 * N s.2) b✝) ≤ (c * d) ^ 2 * u✝ * t✝
    simpa only [pr_act, act, Fintype.sum_prod_type, mulVec_mulVec, mul_pow, mul_assoc, sum_comm (γ := τ)] using h.2 a (k.sn b)⟩
theorem smul (h : RBd p q M c) (x : ℝ) : RBd p q (x • M) (|x| * c) := ⟨mul_nonneg (abs_nonneg _) h.1, fun a b => by
  --> ⊢ pr a✝ (act (x • M) b✝) ≤ (|x| * c) ^ 2 * u✝ * t✝
  simpa [pr_act, smul_mulVec, mul_pow, mul_sum, mul_assoc] using mul_le_mul_of_nonneg_left (h.2 a b) (sq_nonneg x)⟩
theorem add (h : RBd p q M c) (k : RBd p q M' d) : RBd p q (M + M') (c + d) := ⟨add_nonneg h.1 k.1, @fun ι κ _ _ a b t u ha hb => by
  --> ⊢ pr a (act (M + M') b) ≤ (c + d) ^ 2 * u * t
  have e {c} (M) (h : 0 ≤ c) : pr a (act M b) ≤ c ^ 2 * u * t ↔ l2 (fun i : ι × σ × κ => a i.1 ⬝ᵥ act M b i.2) ≤ c * √u * √t := by
    rw [l2, Real.sqrt_le_left (by positivity), Fintype.sum_prod_type]; /-> ⊢ pr a (act M b) ≤ c ^ 2 * u * t ↔ ∑ x, ∑ y, (a (x, y).1 ⬝ᵥ act M b (x, y).2) ^ 2 ≤ (c * √u * √t) ^ 2 -/ simp [mul_pow, ha.1, hb.1, pr]
  grw [e _ (add_nonneg h.1 k.1), add_mul, add_mul, ← (e _ h.1).1 (h.2 ha hb), ← (e _ k.1).1 (k.2 ha hb), ← l2_add_le]
  --> ⊢ (l2 fun i => a i.1 ⬝ᵥ act (M + M') b i.2) ≤ l2 fun i => a i.1 ⬝ᵥ act M b i.2 + a i.1 ⬝ᵥ act M' b i.2
  simp [act, add_mulVec]⟩
theorem zero : RBd p q (0 : σ → Matrix X Y ℝ) 0 := by simp [RBd, pr_act]
theorem sum {α : Type} {s : Finset α} {M : α → σ → Matrix X Y ℝ} {c : α → ℝ} (h : ∀ i ∈ s, RBd p q (M i) (c i)) :
    RBd p q (∑ i ∈ s, M i) (∑ i ∈ s, c i) := by
  induction s using Finset.cons_induction <;> simp_all [zero, add]

theorem interp (h : RBd 0 0 M c) (k : RBd 2 2 M c) : RBd 1 1 M c := ⟨h.1, @fun ι κ _ _ a b t u ha hb => by
  --> ⊢ pr a (act M b) ≤ c ^ 2 * u * t
  have e {κ X Y} [Fintype κ] [Fintype X] [Fintype Y] {M : σ → Matrix X Y ℝ} {b : κ → _} {u} (h : RBd 0 0 M c) (hb : Sn 1 b u) :
      ∑ s, ∑ y, ∑ x, gram b (M s *ᵥ b ·) y x ^ 2 ≤ c ^ 2 * u ^ 2 := by
    convert! (h.sn (b := gram b b) ⟨sq_nonneg u, (pr_self b).ge.trans hb.2⟩).2
    --> ⊢ ∑ s, ∑ y, ∑ x, gram b (fun x => M s *ᵥ b x) y x ^ 2 = ssq (act M (gram b b))
    simp only [ssq, Fintype.sum_prod_type, act, gram, mulVec_sum, mulVec_smul]
  have := sum_mul_sq_le_sq_mul_sq univ (fun i : σ × X × Y => gram a ((M i.1)ᵀ *ᵥ a ·) i.2.1 i.2.2) fun i => gram b (M i.1 *ᵥ b ·) i.2.2 i.2.1
  --> this : (∑ i, gram a (fun x => (M i.1)ᵀ *ᵥ a x) i.2.1 i.2.2 * gram b (fun x => M i.1 *ᵥ b x) i.2.2 i.2.1) ^ 2 ≤ (∑ i, gram a (fun x => (M i.1)ᵀ *ᵥ a x) i.2.1 i.2.2 ^ 2) * ∑ i, gram b (fun x => M i.1 *ᵥ b x) i.2.2 i.2.1 ^ 2
  simp only [Fintype.sum_prod_type] at this
  --> this : (∑ x, ∑ x_1, ∑ x_2, gram a (fun x_3 => (M x)ᵀ *ᵥ a x_3) x_1 x_2 * gram b (fun x_3 => M x *ᵥ b x_3) x_2 x_1) ^ 2 ≤ (∑ x, ∑ x_1, ∑ x_2, gram a (fun x_3 => (M x)ᵀ *ᵥ a x_3) x_1 x_2 ^ 2) * ∑ x, ∑ x_1, ∑ x_2, gram b (fun x_3 => M x *ᵥ b x_3) x_2 x_1 ^ 2
  grw [e k.tr ha, (sum_congr rfl fun _ _ => sum_comm).trans_le (e h hb)] at this
  --> this : … ≤ c ^ 2 * t ^ 2 * (c ^ 2 * u ^ 2)
  refine le_of_sq_le_sq ?_ (by cases ha; cases hb; /-> left✝¹ : 0 ≤ t;  right✝¹ : match Fin.rev 1 with | 0 => ssq a ≤ t | 1 => pr a a ≤ t ^ 2 | 2 => ∀ (v : X → ℝ), ∑ i, (a i ⬝ᵥ v) ^ 2 ≤ t * ∑ x, v x ^ 2;  left✝ : 0 ≤ u;  right✝ : match 1 with | 0 => ssq b ≤ u | 1 => pr b b ≤ u ^ 2 | 2 => ∀ (v : Y → ℝ), ∑ i, (b i ⬝ᵥ v) ^ 2 ≤ u * ∑ x, v x ^ 2  ⊢ 0 ≤ c ^ 2 * u * t -/ positivity)
  --> ⊢ pr a (act M b) ^ 2 ≤ (c ^ 2 * u * t) ^ 2
  convert! this using 1; swap; /-> ⊢ (c ^ 2 * u * t) ^ 2 = c ^ 2 * t ^ 2 * (c ^ 2 * u ^ 2) -/ ring
  --> ⊢ pr a (act M b) ^ 2 = (∑ x, ∑ x_1, ∑ x_2, gram a (fun x_3 => (M x)ᵀ *ᵥ a x_3) x_1 x_2 * gram b (fun x_3 => M x *ᵥ b x_3) x_2 x_1) ^ 2
  rw [pr_act]; congr! 2 with s
  --> s : σ;  a✝ : s ∈ univ
  --> ⊢ ∑ i, ∑ k, (a i ⬝ᵥ M s *ᵥ b k) ^ 2 = ∑ x, ∑ x_1, gram a (fun x => (M s)ᵀ *ᵥ a x) x x_1 * gram b (fun x => M s *ᵥ b x) x_1 x
  convert polar a (M s *ᵥ b ·) ((M s)ᵀ *ᵥ a ·) b using 3
  --> x✝¹ : ι;  a✝¹ : x✝¹ ∈ univ;  x✝ : κ;  a✝ : x✝ ∈ univ
  --> ⊢ (a x✝¹ ⬝ᵥ M s *ᵥ b x✝) ^ 2 = a x✝¹ ⬝ᵥ M s *ᵥ b x✝ * (M s)ᵀ *ᵥ a x✝¹ ⬝ᵥ b x✝
  · rw [sq, mulVec_transpose, dotProduct_mulVec]
  --> x✝¹ : X;  a✝¹ : x✝¹ ∈ univ;  x✝ : Y;  a✝ : x✝ ∈ univ
  --> ⊢ gram a (fun x => (M s)ᵀ *ᵥ a x) x✝¹ x✝ * gram b (fun x => M s *ᵥ b x) x✝ x✝¹ = gram a (fun x => (M s)ᵀ *ᵥ a x) x✝¹ x✝ * gram (fun x => M s *ᵥ b x) b x✝¹ x✝
  simp [gram, mul_comm]⟩

theorem iff : RBd 0 q M c ↔ 0 ≤ c ∧ Sn q.rev (fun i : σ × X => M i.1 i.2) (c ^ 2) := by
  refine and_congr_right fun _ => ⟨fun h => .dual (sq_nonneg _) fun k => ?_, fun h ι κ _ _ a b t u ha hb => ?_⟩
  --> x✝ : 0 ≤ c
  --> h : ∀ {ι κ : Type} [inst : Fintype ι] [inst_1 : Fintype κ] {a : ι → X → ℝ} {b : κ → Y → ℝ} {t u : ℝ}, Sn (Fin.rev 0) a t → Sn q b u → pr a (act M b) ≤ c ^ 2 * u * t
  --> a✝ : ι✝ → Y → ℝ;  k : Sn q.rev.rev a✝ u✝  ⊢ (pr a✝ fun i => M i.1 i.2) ≤ c ^ 2 * u✝
  · classical grw [← mul_one (_ * _), ← h sn_one (q.rev_rev ▸ k), pr_comm, pr_comm _ (act _ _)]
    --> ⊢ pr (fun i => M i.1 i.2) a✝ ≤ pr (act M a✝) fun x => Pi.single x 1
    simp [pr, act, Fintype.sum_prod_type, mulVec, sum_comm (γ := X)]
  --> x✝² : 0 ≤ c;  h : Sn q.rev (fun i => M i.1 i.2) (c ^ 2);  ι κ : Type;  x✝¹ : Fintype ι
  --> x✝ : Fintype κ;  a : ι → X → ℝ;  b : κ → Y → ℝ;  t u : ℝ;  ha : Sn (Fin.rev 0) a t;  hb : Sn q b u
  --> ⊢ pr a (act M b) ≤ c ^ 2 * u * t
  have := ha.1
  --> this : 0 ≤ t
  grw [← h.holder hb, pr_comm, Sn.holder (p := 2) ⟨by unfold ssq; positivity, le_rfl⟩ ha]
  --> ⊢ ssq (act M b) * t ≤ pr (fun i => M i.1 i.2) b * t
  simp [ssq, pr, act, Fintype.sum_prod_type, mulVec, sum_comm (γ := κ)]

theorem flip {M : Matrix X Y ℝ} (h : RBd 0 q (fun _ : Unit => M) c) : RBd 0 q (fun _ : Unit => Mᵀ) c := by
  obtain ⟨c0, c2, h⟩ := iff.1 h
  --> c0 : 0 ≤ c;  c2 : 0 ≤ c ^ 2
  --> h : match q.rev with | 0 => (ssq fun i => M i.2) ≤ c ^ 2 | 1 => (pr (fun i => M i.2) fun i => M i.2) ≤ (c ^ 2) ^ 2 | 2 => ∀ (v : Y → ℝ), ∑ i, ((fun i => M i.2) i ⬝ᵥ v) ^ 2 ≤ c ^ 2 * ∑ x, v x ^ 2
  refine iff.2 ⟨c0, c2, ?_⟩
  --> ⊢ match q.rev with | 0 => (ssq fun i => Mᵀ i.2) ≤ c ^ 2 | 1 => (pr (fun i => Mᵀ i.2) fun i => Mᵀ i.2) ≤ (c ^ 2) ^ 2 | 2 => ∀ (v : X → ℝ), ∑ i, ((fun i => Mᵀ i.2) i ⬝ᵥ v) ^ 2 ≤ c ^ 2 * ∑ x, v x ^ 2
  have e := pr_self (M ·)
  --> e : (pr (fun x => M x) fun x => M x) = ssq (gram (fun x => M x) fun x => M x)
  fin_cases q <;> simp [Fin.rev, ssq, pr, Fintype.sum_prod_type, gram] at h e ⊢
  --> h✝ : RBd 0 ((fun i => i) ⟨0, ⋯⟩) (fun x => M) c
  --> h : ∀ (v : Y → ℝ), ∑ x, (M x ⬝ᵥ v) ^ 2 ≤ c ^ 2 * ∑ x, v x ^ 2
  --> e : ∑ x, ∑ x_1, (M x ⬝ᵥ M x_1) ^ 2 = ∑ x, ∑ x_1, (∑ x_2, M x_2 x * M x_2 x_1) ^ 2
  --> ⊢ ∀ (v : X → ℝ), ∑ x, (Mᵀ x ⬝ᵥ v) ^ 2 ≤ c ^ 2 * ∑ x, v x ^ 2
  · intro v
    --> v : X → ℝ
    have k := sum_mul_sq_le_sq_mul_sq univ v (M · ⬝ᵥ Mᵀ *ᵥ v)
    --> k : (∑ i, v i * M i ⬝ᵥ Mᵀ *ᵥ v) ^ 2 ≤ (∑ i, v i ^ 2) * ∑ i, (M i ⬝ᵥ Mᵀ *ᵥ v) ^ 2
    grw [h, show ∑ i, v i * M i ⬝ᵥ _ = _ from (dotProduct_transpose_mulVec M ..).symm] at k
    --> k : (Mᵀ *ᵥ v ⬝ᵥ Mᵀ *ᵥ v) ^ 2 ≤ (∑ i, v i ^ 2) * (c ^ 2 * ∑ x, (Mᵀ *ᵥ v) x ^ 2)
    simp only [dotProduct, mulVec, ← sq] at k ⊢
    --> k : (∑ x, (∑ x_1, Mᵀ x x_1 * v x_1) ^ 2) ^ 2 ≤ (∑ i, v i ^ 2) * (c ^ 2 * ∑ x, (∑ x_1, Mᵀ x x_1 * v x_1) ^ 2)
    --> ⊢ ∑ x, (∑ i, Mᵀ x i * v i) ^ 2 ≤ c ^ 2 * ∑ x, v x ^ 2
    nlinarith [show 0 ≤ c ^ 2 * ∑ x, v x ^ 2 by positivity]
  --> h✝ : RBd 0 ((fun i => i) ⟨1, ⋯⟩) (fun x => M) c;  h : ∑ x, ∑ x_1, (M x ⬝ᵥ M x_1) ^ 2 ≤ (c ^ 2) ^ 2
  --> e : ∑ x, ∑ x_1, (M x ⬝ᵥ M x_1) ^ 2 = ∑ x, ∑ x_1, (∑ x_2, M x_2 x * M x_2 x_1) ^ 2
  --> ⊢ ∑ x, ∑ x_1, (Mᵀ x ⬝ᵥ Mᵀ x_1) ^ 2 ≤ (c ^ 2) ^ 2
  · exact e.ge.trans h
  --> h✝ : RBd 0 ((fun i => i) ⟨2, ⋯⟩) (fun x => M) c;  h : ∑ x, ∑ x_1, M x x_1 ^ 2 ≤ c ^ 2
  --> e : ∑ x, ∑ x_1, (M x ⬝ᵥ M x_1) ^ 2 = ∑ x, ∑ x_1, (∑ x_2, M x_2 x * M x_2 x_1) ^ 2
  --> ⊢ ∑ x, ∑ x_1, M x_1 x ^ 2 ≤ c ^ 2
  · rwa [sum_comm]

end RBd
end
end Ch
end

section -- Ch.Norm
/-! Jet-valued norms of matrices with a leg. See docs/chain.md. -/
namespace Ch
noncomputable section
open Finset Matrix
open Jet (nrm)

variable {ι κ σ τ ρ X Y Z : Type} [Fintype ι] [Fintype κ] [Fintype σ] [Fintype τ] [Fintype ρ] [Fintype X] [Fintype Y] [Fintype Z]
  {p q r : Fin 3} {c d : Jet}

abbrev Mat (X Y : Type) := Matrix X Y Jet
scoped instance : CharZero Jet := ⟨fun _ _ h => by simpa using congrArg Jet.c0 h⟩

def splits : Fin 4 → Finset (Fin 4 × Fin 4) := ![{(0, 0)}, {(0, 1), (1, 0)}, {(0, 2), (2, 0)}, {(0, 3), (1, 2), (2, 1), (3, 0)}]
theorem c_mul (j x y) : Jet.c j (x * y) = ∑ e ∈ splits j, Jet.c e.1 x * Jet.c e.2 y := by fin_cases j <;> simp [splits, add_assoc]
theorem nonneg_iff : 0 ≤ c ↔ ∀ j, 0 ≤ Jet.c j c := by simp [Jet.le_iff]

/-- Proves that a rearrangement of tuples is injective. -/
scoped macro "inj" : tactic =>
  `(tactic| simp +contextual only [Function.Injective, Prod.ext_iff, and_self, implies_true, id, eq_iff_true_of_subsingleton])

theorem nrm_comp (v : κ → Jet) (e : ι → κ) (he : e.Injective := by inj) : nrm (fun i => v (e i)) ≤ nrm v :=
  Jet.le_iff.2 fun j => by simpa only [Jet.c_nrm, l2] using Real.sqrt_le_sqrt (sum_inj he fun k => Jet.c j (v k) ^ 2)

/-- Each component of `Z ↦ [M s * Z | s]` is bounded by that of `c`, from Schatten class `![2, 4, ∞] q` to `![2, 4, ∞] p`. -/
structure Bd (p q : Fin 3) (M : σ → Mat X Y) (c : Jet) : Prop where
  out (j) : RBd p q (fun s => (M s).map (Jet.c j)) (Jet.c j c)

/-- No leg. -/
abbrev Bd₀ (p q : Fin 3) (M : Mat X Y) := Bd p q fun _ : Unit => M
abbrev Op (M : Mat X Y) := Bd₀ 0 0 M

variable {M M' : σ → Mat X Y} {N : τ → Mat Y Z} {A : Mat X Y} {B : Mat Y Z}

namespace Bd

theorem nonneg (h : Bd p q M c) : 0 ≤ c := nonneg_iff.2 fun j => (h.1 j).1
theorem congr (h : Bd p q M c) (e : ∀ s, M' s = M s) (k : c ≤ d := by first | exact le_rfl | exact le_of_eq (by ring)) : Bd p q M' d :=
  funext e ▸ ⟨fun j => (h.1 j).mono le_rfl le_rfl (Jet.le_iff.1 k j)⟩
theorem le (h : Bd p q M c) (k : c ≤ d) : Bd p q M d := h.congr (fun _ => rfl) k
theorem mono (h : Bd p q M c) (p' q') (k : p ≤ p' ∧ q' ≤ q := by omega) : Bd p' q' M c := ⟨fun j => (h.1 j).mono k.1 k.2 le_rfl⟩
theorem any (h : Bd 0 2 M c) : Bd p q M c := h.mono p q
theorem tr (h : Bd p q M c) : Bd q.rev p.rev (fun s => (M s)ᵀ) c := ⟨fun j => (h.1 j).tr⟩
theorem comp (h : Bd p q M c) (e : τ → σ) (he : e.Injective := by inj) : Bd p q (fun t => M (e t)) c := ⟨fun j => (h.1 j).comp he⟩
theorem interp (h : Bd 0 0 M c) (k : Bd 2 2 M c) : ∀ p, Bd p p M c
  | 0 => h | 2 => k | 1 => ⟨fun j => (h.1 j).interp (k.1 j)⟩

theorem sum {α : Type} {t : Finset α} {M : α → σ → Mat X Y} {c : α → Jet} (h : ∀ i ∈ t, Bd p q (M i) (c i)) :
    Bd p q (fun s => ∑ i ∈ t, M i s) (∑ i ∈ t, c i) := ⟨fun j => by
  --> ⊢ RBd p q (fun s => Matrix.map (∑ i ∈ t, M i s) ⇑(Jet.c j)) ((Jet.c j) (∑ i ∈ t, c i))
  rw [map_sum]; convert RBd.sum fun i hi => (h i hi).1 j; ext; /-> x✝ : σ;  i✝ : X;  j✝ : Y  ⊢ Matrix.map (∑ i ∈ t, M i x✝) (⇑(Jet.c j)) i✝ j✝ = (∑ i ∈ t, fun s => Matrix.map (M i s) ⇑(Jet.c j)) x✝ i✝ j✝ -/ simp [Matrix.sum_apply]⟩
theorem zero : Bd p q (fun _ : σ => (0 : Mat X Y)) 0 := sum (t := range 0) (M := 0) (c := 0) nofun
theorem add (h : Bd p q M c) (k : Bd p q M' d) : Bd p q (fun s => M s + M' s) (c + d) := by
  simpa using sum (p := p) (q := q) (t := univ) (M := ![M, M']) (c := ![c, d]) (by simp [h, k])
theorem smul (h : Bd p q M c) (x : Jet) : Bd p q (fun s => x • M s) (|x| * c) := ⟨fun j => by
  --> ⊢ RBd p q (fun s => Matrix.map (x • M s) ⇑(Jet.c j)) ((Jet.c j) (|x| * c))
  simp only [c_mul, Jet.c_abs]; convert RBd.sum (s := splits j) fun e _ => (h.1 e.2).smul (Jet.c e.1 x); ext; /-> x✝ : σ;  i✝ : X;  j✝ : Y  ⊢ Matrix.map (x • M x✝) (⇑(Jet.c j)) i✝ j✝ = (∑ i ∈ splits j, (Jet.c i.1) x • fun s => Matrix.map (M s) ⇑(Jet.c i.2)) x✝ i✝ j✝ -/ simp [Matrix.sum_apply, c_mul]⟩
theorem neg (h : Bd p q M c) : Bd p q (fun s => -M s) c := by simpa [abs_of_nonneg] using h.smul (-1)
theorem sub (h : Bd p q M c) (k : Bd p q M' d) : Bd p q (fun s => M s - M' s) (c + d) := h.add k.neg

theorem prod (h : Bd p q M c) (k : Bd q r N d) : Bd p r (fun s : σ × τ => M s.1 * N s.2) (c * d) := ⟨fun j => by
  --> ⊢ RBd p r (fun s => (M s.1 * N s.2).map ⇑(Jet.c j)) ((Jet.c j) (c * d))
  rw [c_mul]; convert RBd.sum (s := splits j) fun e _ => (h.1 e.1).mul (k.1 e.2); ext
  --> x✝ : σ × τ;  i✝ : X;  j✝ : Z
  --> ⊢ (M x✝.1 * N x✝.2).map (⇑(Jet.c j)) i✝ j✝ = (∑ i ∈ splits j, fun s => Matrix.map (M s.1) ⇑(Jet.c i.1) * Matrix.map (N s.2) ⇑(Jet.c i.2)) x✝ i✝ j✝
  simp [Matrix.sum_apply, c_mul, mul_apply, sum_comm (γ := Y)]⟩
theorem mul (h : Bd p q M c) (k : Bd q r N d) (f : ρ → σ) (g : ρ → τ) (e : ∀ s t, f s = f t → g s = g t → s = t := by inj) :
    Bd p r (fun s => M (f s) * N (g s)) (c * d) := (h.prod k).comp (fun s => (f s, g s)) fun s t h => e s t congr($h.1) congr($h.2)
theorem cmul (h : Bd₀ p q A c) (k : Bd q r N d) : Bd p r (fun s => A * N s) (c * d) := h.mul k (fun _ => ()) id
theorem mulc (h : Bd p q M c) (k : Bd₀ q r B d) : Bd p r (fun s => M s * B) (c * d) := h.mul k id fun _ => ()

theorem flip (h : Bd₀ 0 q A c) : Bd₀ 0 q Aᵀ c := ⟨fun j => (h.1 j).flip⟩
theorem op (h : Op A c) : Bd₀ p p A c := h.interp h.flip.tr p

end Bd

theorem bd_col : Bd 0 0 M c ↔ 0 ≤ c ∧ ∀ j (v : Y → ℝ), ∑ s, ∑ x, (∑ y, Jet.c j (M s x y) * v y) ^ 2 ≤ Jet.c j c ^ 2 * ∑ y, v y ^ 2 :=
  .trans ⟨Bd.out, .mk⟩ (by simp [RBd.iff, Sn, Fin.rev, sq_nonneg, nonneg_iff, forall_and, Fintype.sum_prod_type, dotProduct])
theorem bd_four : Bd 0 1 M c ↔ 0 ≤ c ∧ ∀ j, ∑ y, ∑ z, (∑ s, ∑ x, Jet.c j (M s x y) * Jet.c j (M s x z)) ^ 2 ≤ Jet.c j c ^ 4 :=
  .trans ⟨Bd.out, .mk⟩ (by simp [RBd.iff, Sn, Fin.rev, sq_nonneg, nonneg_iff, forall_and, Fintype.sum_prod_type, pr_self, ssq, gram, ← pow_mul])
theorem bd_fro : Bd 0 2 M c ↔ nrm (fun i : σ × X × Y => M i.1 i.2.1 i.2.2) ≤ c :=
  .trans ⟨Bd.out, .mk⟩ (by simp [RBd.iff, Sn, Fin.rev, sq_nonneg, Jet.le_iff, Jet.c_nrm, l2, Real.sqrt_le_iff, Fintype.sum_prod_type, ssq])

theorem Bd.fro (h : Bd 0 2 M c) (e : ι → σ × X × Y) (he : e.Injective := by inj) : nrm (fun i => M (e i).1 (e i).2.1 (e i).2.2) ≤ c :=
  (nrm_comp _ e he).trans (bd_fro.1 h)
theorem Bd.of_nrm {v : ι → Jet} (h : nrm v ≤ c) (e : σ → X → Y → ι)
    (he : (fun i : σ × X × Y => e i.1 i.2.1 i.2.2).Injective := by inj) : Bd 0 2 (fun s => of fun x y => v (e s x y)) c :=
  bd_fro.2 ((nrm_comp v _ he).trans h)
theorem bd₀_fro : Bd₀ 0 2 A c ↔ nrm (fun i : X × Y => A i.1 i.2) ≤ c := ⟨fun h => h.fro ((), ·), fun h => .of_nrm h fun _ x y => (x, y)⟩

theorem Bd.diag [DecidableEq X] {w : X → Jet} (h0 : 0 ≤ c) (h : ∀ x, |w x| ≤ c) : Bd₀ p p (diagonal w) c := .op <| bd_col.2 ⟨h0, fun j v => by
  --> ⊢ ∑ s, ∑ x, (∑ y, (Jet.c j) (diagonal w x y) * v y) ^ 2 ≤ (Jet.c j) c ^ 2 * ∑ y, v y ^ 2
  simp [diagonal, apply_ite (Jet.c j), mul_sum, mul_pow]; gcongr ∑ _, ?_ * _ with x
  --> x : X;  a✝ : x ∈ univ  ⊢ (Jet.c j) (w x) ^ 2 ≤ (Jet.c j) c ^ 2
  grw [← sq_abs, (Jet.c_abs ..).ge.trans (Jet.le_iff.1 (h x) j)]⟩
theorem Bd.one [DecidableEq X] : Bd₀ p p (1 : Mat X X) 1 := .diag zero_le_one (by simp [abs_of_nonneg])
theorem Bd.pow [DecidableEq X] {A : Mat X X} (h : Bd₀ p p A c) : ∀ n, Bd₀ p p (A ^ n) (c ^ n)
  | 0 => .one | n + 1 => (h.pow n).mulc h

/-- Applying `M` to one index of a tensor. -/
theorem Bd.app (h : Bd 0 0 M c) {v : ι → Jet} {w : κ → Jet} (hw : nrm w ≤ d) (f : ι → σ × X × Z) (g : Y → Z → κ)
    (hv : ∀ i, v i = ∑ y, M (f i).1 (f i).2.1 y * w (g y (f i).2.2)) (hf : f.Injective := by inj)
    (hg : ∀ y z y' z', g y z = g y' z' → y = y' ∧ z = z' := by inj) : nrm v ≤ c * d :=
  funext hv ▸ (h.mulc (.of_nrm hw (fun _ => g) fun _ _ h => by simpa [Prod.ext_iff] using hg _ _ _ _ h)).fro f hf

theorem Bd.mulVec (h : Op A c) {v} (k : nrm v ≤ d) : nrm (A *ᵥ v) ≤ c * d := h.app k ((), ·, ()) (fun y _ => y) fun _ => rfl
theorem Bd.of_mulVec (h0 : 0 ≤ c) (h : ∀ v, nrm (fun i : σ × X => (M i.1 *ᵥ v) i.2) ≤ c * nrm v) : Bd 0 0 M c := bd_col.2 ⟨h0, fun j v => by
  --> ⊢ ∑ s, ∑ x, (∑ y, (Jet.c j) (M s x y) * v y) ^ 2 ≤ (Jet.c j) c ^ 2 * ∑ y, v y ^ 2
  have e : nrm (Jet.ofReal <| v ·) = .ofReal (l2 v) := by ext <;> simp [nrm, l2]
  have k (x r) : Jet.c j (x * .ofReal r) = Jet.c j x * r := by fin_cases j <;> simp
  have := Jet.le_iff.1 (e ▸ h _) j
  --> this : (Jet.c j) (nrm fun i => (M i.1 *ᵥ fun x => Jet.ofReal (v x)) i.2) ≤ (Jet.c j) (c * Jet.ofReal (l2 v))
  rw [Jet.c_nrm] at this
  --> this : (l2 fun i => (Jet.c j) ((M i.1 *ᵥ fun x => Jet.ofReal (v x)) i.2)) ≤ (Jet.c j) (c * Jet.ofReal (l2 v))
  simpa [k, mul_pow, l2_sq, Fintype.sum_prod_type, Matrix.mulVec, dotProduct] using (Real.sqrt_le_iff.1 this).2⟩

/-- Closing a ring. -/
theorem Bd.trace {N : τ → Mat Y X} (h : Bd 0 2 M c) (k : Bd 0 2 N d) (f : ρ → σ) (g : ρ → τ)
    (e : ∀ s t, f s = f t → g s = g t → s = t := by inj) : nrm (fun s => (M (f s) * N (g s)).trace) ≤ c * d :=
  (Bd.of_nrm (bd_fro.1 h) fun (_ : Unit) s i => (s, i)).any.app (bd_fro.1 k) (fun s => ((), f s, g s)) (fun i t => (t, i.2, i.1))
    (fun _ => by rw [Fintype.sum_prod_type]; rfl) fun s t h => e s t congr($h.2.1) congr($h.2.2)

/-- Two chains that share their legs. -/
theorem Bd.kron {N : σ → Mat ι κ} (h : Bd 0 0 M c) (k : Bd 2 2 N d) : Op (∑ s, kroneckerMap (· * ·) (M s) (N s)) (c * d) := by
  have e : Op (of fun i : σ × κ => (N i.1)ᵀ i.2) d := bd_col.2 (by simpa [Fintype.sum_prod_type] using bd_col.1 k.tr)
  refine .of_mulVec (mul_nonneg h.nonneg k.nonneg) fun v => ?_
  --> v : Y × κ → Jet
  --> ⊢ (nrm fun i => ((∑ s, kroneckerMap (fun x1 x2 => x1 * x2) (M s) (N s)) *ᵥ v) i.2) ≤ c * d * nrm v
  rw [mul_comm c, mul_assoc]
  --> ⊢ (nrm fun i => ((∑ s, kroneckerMap (fun x1 x2 => x1 * x2) (M s) (N s)) *ᵥ v) i.2) ≤ d * (c * nrm v)
  refine e.flip.app (h.app (w := v) le_rfl id (·, ·) fun _ => rfl) (fun i => ((), i.2.2, i.2.1)) (fun i x => (i.1, x, i.2)) fun i => ?_
  --> i : Unit × X × ι
  --> ⊢ … = ∑ y, (of fun i => (N i.1)ᵀ i.2)ᵀ ((), i.2.2, i.2.1).2.1 y * ∑ y_1, M (id (y.1, ((), i.2.2, i.2.1).2.2, y.2)).1 (id (y.1, ((), i.2.2, i.2.1).2.2, y.2)).2.1 y_1 * v (y_1, (id (y.1, ((), i.2.2, i.2.1).2.2, y.2)).2.2)
  simp [Matrix.mulVec, dotProduct, Matrix.sum_apply, Fintype.sum_prod_type, mul_sum, sum_mul, sum_comm (α := σ), sum_comm (γ := Y)]; /-> ⊢ ∑ x, ∑ y, ∑ x_1, M x i.2.1 x_1 * N x i.2.2 y * v (x_1, y) = ∑ x, ∑ x_1, ∑ x_2, N x i.2.2 x_1 * (M x i.2.1 x_2 * v (x_2, x_1)) -/ ac_rfl

end
end Ch
end

section -- Ch.Ser
/-! Matrices of noncommutative power series, and their majorants. -/
namespace Ch
noncomputable section
open Finset Matrix
open PowerSeries (coeff)

variable {α σ X Y Z W : Type} {p q r : Fin 3}

abbrev Ser (α X Y : Type) := List α → Mat X Y

def con (A : Mat X Y) : Ser α X Y | [] => A | _ :: _ => 0
def lin (F : α → Mat X Y) : Ser α X Y | [] => 0 | s :: w => con (F s) w
def chain [Fintype X] [DecidableEq X] (F : α → Mat X X) : Ser α X X := fun w => (w.map F).prod
def cau [Fintype Y] (M : Ser α X Y) (N : Ser α Y Z) : Ser α X Z := fun w => ∑ i ∈ range (w.length + 1), M (w.take i) * N (w.drop i)
def rev (M : Ser α X Y) : Ser α Y X := fun w => (M w.reverse)ᵀ
scoped infixl:70 " ⋆ " => cau

section
variable (M M' : Ser α X Y) (N N' : Ser α Y Z) (K : Ser α Z W) (A A' : Mat X Y) (B : Mat Y Z) (F F' : α → Mat X Y) (G : α → Mat Y Z)
  (H : α → Mat Y Y) (s : α) (v w : List α)
@[simp] theorem con_nil : con (α := α) A [] = A ∧ ∀ (s : α) w, con A (s :: w) = 0 := ⟨rfl, fun _ _ => rfl⟩
@[simp] theorem lin_nil : lin F [] = 0 ∧ ∀ s w, lin F (s :: w) = con (F s) w := ⟨rfl, fun _ _ => rfl⟩
theorem con_add : con (α := α) (A + A') = con A + con A' := funext fun w => by rcases w with _ | ⟨_, _ | _⟩ <;> simp
theorem con_sub : con (α := α) (A - A') = con A - con A' := funext fun w => by rcases w with _ | ⟨_, _ | _⟩ <;> simp
theorem con_neg : con (α := α) (-A) = -con A := funext fun w => by rcases w with _ | ⟨_, _ | _⟩ <;> simp
theorem con_zero : con (α := α) (0 : Mat X Y) = 0 := funext fun w => by rcases w with _ | ⟨_, _ | _⟩ <;> simp
theorem lin_add : lin (fun s => F s + F' s) = lin F + lin F' := funext fun w => by rcases w with _ | ⟨_, _ | _⟩ <;> simp
theorem lin_sub : lin (fun s => F s - F' s) = lin F - lin F' := funext fun w => by rcases w with _ | ⟨_, _ | _⟩ <;> simp
theorem lin_neg : lin (-F ·) = -lin F := funext fun w => by rcases w with _ | ⟨_, _ | _⟩ <;> simp
theorem rev_add : rev (M + M') = rev M + rev M' := rfl
theorem rev_sub : rev (M - M') = rev M - rev M' := rfl
theorem rev_neg : rev (-M) = -rev M := rfl
theorem rev_con : rev (con (α := α) A) = con Aᵀ := funext fun w => by rcases w.eq_nil_or_concat with rfl | ⟨_ | _, _, rfl⟩ <;> simp [rev]
theorem rev_lin : rev (lin F) = lin fun s => (F s)ᵀ := funext fun w => by
  --> ⊢ rev (lin F) w = lin (fun s => (F s)ᵀ) w
  rcases w.eq_nil_or_concat with rfl | ⟨_ | ⟨_, w⟩, _, rfl⟩ <;> simp [rev]
  --> head✝ w✝ : α  ⊢ (con (F w✝) (w.reverse ++ [head✝]))ᵀ = con (F head✝)ᵀ (w ++ [w✝])
  cases w.reverse <;> cases w <;> rfl

variable [Fintype Y]

@[simp] theorem cau_nil : (M ⋆ N) [] = M [] * N [] := by simp [cau]
theorem cau_cons : (M ⋆ N) (s :: w) = ((M <| s :: ·) ⋆ N) w + M [] * N (s :: w) := sum_range_succ' ..
@[simp] theorem con_cau : (con A ⋆ N) w = A * N w := by cases w; simp; rw [cau_cons]; /-> head✝ : α  ⊢ ((fun x => con A (head✝ :: x)) ⋆ N) tail✝ + con A [] * N (head✝ :: tail✝) = A * N (head✝ :: tail✝) -/ simp [cau]
@[simp] theorem cau_con : (M ⋆ con B) w = M w * B := by induction w generalizing M <;> simp [cau_cons, *]
@[simp] theorem lin_cau : (lin F ⋆ N) (s :: w) = F s * N w := by simp [cau_cons]
theorem cau_add : M ⋆ (N + N') = M ⋆ N + M ⋆ N' := by ext : 1; /-> x✝ : List α  ⊢ (M ⋆ (N + N')) x✝ = (M ⋆ N + M ⋆ N') x✝ -/ simp [cau, Matrix.mul_add, Matrix.add_mul, sub_eq_add_neg, sum_add_distrib]
theorem add_cau : (M + M') ⋆ N = M ⋆ N + M' ⋆ N := by ext : 1; /-> x✝ : List α  ⊢ ((M + M') ⋆ N) x✝ = (M ⋆ N + M' ⋆ N) x✝ -/ simp [cau, Matrix.mul_add, Matrix.add_mul, sub_eq_add_neg, sum_add_distrib]
theorem cau_sub : M ⋆ (N - N') = M ⋆ N - M ⋆ N' := by ext : 1; /-> x✝ : List α  ⊢ (M ⋆ (N - N')) x✝ = (M ⋆ N - M ⋆ N') x✝ -/ simp [cau, Matrix.mul_add, Matrix.add_mul, sub_eq_add_neg, sum_add_distrib]
theorem sub_cau : (M - M') ⋆ N = M ⋆ N - M' ⋆ N := by ext : 1; /-> x✝ : List α  ⊢ ((M - M') ⋆ N) x✝ = (M ⋆ N - M' ⋆ N) x✝ -/ simp [cau, Matrix.mul_add, Matrix.add_mul, sub_eq_add_neg, sum_add_distrib]
theorem cau_neg : M ⋆ -N = -(M ⋆ N) := by ext : 1; /-> x✝ : List α  ⊢ (M ⋆ -N) x✝ = (-(M ⋆ N)) x✝ -/ simp [cau, Matrix.mul_add, Matrix.add_mul, sub_eq_add_neg, sum_add_distrib]
theorem neg_cau : -M ⋆ N = -(M ⋆ N) := by ext : 1; /-> x✝ : List α  ⊢ (-M ⋆ N) x✝ = (-(M ⋆ N)) x✝ -/ simp [cau, Matrix.mul_add, Matrix.add_mul, sub_eq_add_neg, sum_add_distrib]
theorem cau_zero : M ⋆ (0 : Ser α Y Z) = 0 := by ext : 1; /-> x✝ : List α  ⊢ (M ⋆ 0) x✝ = 0 x✝ -/ simp [cau, Matrix.mul_add, Matrix.add_mul, sub_eq_add_neg, sum_add_distrib]
theorem zero_cau : (0 : Ser α X Y) ⋆ N = 0 := by ext : 1; /-> x✝ : List α  ⊢ (0 ⋆ N) x✝ = 0 x✝ -/ simp [cau, Matrix.mul_add, Matrix.add_mul, sub_eq_add_neg, sum_add_distrib]
theorem cau_assoc [Fintype Z] : M ⋆ N ⋆ K = M ⋆ (N ⋆ K) := funext fun w => by
  --> ⊢ (M ⋆ N ⋆ K) w = (M ⋆ (N ⋆ K)) w
  induction w generalizing M with
  --> ⊢ (M ⋆ N ⋆ K) [] = (M ⋆ (N ⋆ K)) []
  | nil => simp [Matrix.mul_assoc]
  | cons s w ih =>
    --> s : α;  ih : ∀ (M : Ser α X Y), (M ⋆ N ⋆ K) w = (M ⋆ (N ⋆ K)) w
    --> ⊢ (M ⋆ N ⋆ K) (s :: w) = (M ⋆ (N ⋆ K)) (s :: w)
    simp only [cau_cons, cau_nil, ← ih]
    --> ⊢ ((fun x => ((fun x => M (s :: x)) ⋆ N) x + M [] * N (s :: x)) ⋆ K) w + M [] * N [] * K (s :: w) = ((fun x => M (s :: x)) ⋆ N ⋆ K) w + M [] * (((fun x => N (s :: x)) ⋆ K) w + N [] * K (s :: w))
    simp only [cau, Matrix.add_mul, Matrix.mul_add, Matrix.mul_sum, Matrix.mul_assoc, sum_add_distrib, add_assoc]
theorem con_mul : con (α := α) (A * B) = con A ⋆ con B := funext fun w => by rcases w with _ | ⟨_, _ | _⟩ <;> simp
theorem mul_lin : lin (A * G ·) = con A ⋆ lin G := funext fun w => by rcases w with _ | ⟨_, _ | _⟩ <;> simp
theorem lin_mul : lin (F · * B) = lin F ⋆ con B := funext fun w => by rcases w with _ | ⟨_, _ | _⟩ <;> simp
theorem rev_cau : rev (M ⋆ N) = rev N ⋆ rev M := funext fun w => by
  --> ⊢ rev (M ⋆ N) w = (rev N ⋆ rev M) w
  rw [cau, ← sum_range_reflect]; /-> ⊢ rev (M ⋆ N) w = ∑ j ∈ range (w.length + 1), rev N (List.take (w.length + 1 - 1 - j) w) * rev M (List.drop (w.length + 1 - 1 - j) w) -/ simp [rev, cau, transpose_sum, List.take_reverse, List.drop_reverse]

variable [DecidableEq Y]

theorem cau_one : M ⋆ con 1 = M := by simp [funext_iff]
theorem one_cau : con 1 ⋆ N = N := by simp [funext_iff]
@[simp] theorem chain_eq : chain H [] = 1 ∧ ∀ w, (∀ s, chain H (s :: w) = H s * chain H w) ∧ ∀ v, chain H (v ++ w) = chain H v * chain H w := by simp [chain]
theorem rev_chain : rev (chain H) = chain fun s => (H s)ᵀ := funext fun w => by induction w <;> simp_all [rev]
theorem lin_chain : lin H ⋆ chain H = chain H - con 1 := funext fun w => by cases w <;> simp
theorem chain_lin : chain H ⋆ lin H = chain H - con 1 := by
  simpa [rev_cau, rev_sub, rev_chain, rev_lin, rev_con] using congr(rev $(lin_chain fun s => (H s)ᵀ))
theorem chain_lin' : chain H ⋆ (lin H ⋆ N) = chain H ⋆ N - N ∧ lin H ⋆ (chain H ⋆ N) = chain H ⋆ N - N := by
  simp [← cau_assoc, lin_chain, chain_lin, sub_cau, one_cau]

omit [DecidableEq Y] in
/-- Makes an equation usable by `ssimp` and `sring`. -/
theorem rule {A : Mat X Y} {B : Mat Y Z} {D} (h : A * B = D) : A * B = D ∧ (∀ α, con (α := α) A ⋆ con B = con D) ∧ ∀ W [Fintype Z],
    (∀ K : Mat Z W, A * (B * K) = D * K) ∧ ∀ α (K : Ser α Z W), con A ⋆ (con B ⋆ K) = con D ⋆ K := by
  simp [← h, con_mul, cau_assoc, Matrix.mul_assoc]
end

/-- Expands matrices and series, associates to the right, and cancels `lin F` next to `chain F`. -/
scoped macro "ssimp" "[" l:Lean.Parser.Tactic.simpLemma,* "]" at_:(Lean.Parser.Tactic.location)? : tactic =>
  `(tactic| simp -failIfUnchanged only [con_add, lin_add, cau_add, cau_assoc, con_mul, cau_one, lin_chain, chain_lin, chain_lin', rev_add, rev_con,
    rev_lin, rev_cau, rev_chain, Matrix.mul_add, Matrix.add_mul, Matrix.mul_sub, Matrix.sub_mul, Matrix.mul_neg, Matrix.neg_mul, Matrix.mul_one,
    Matrix.one_mul, Matrix.mul_zero, Matrix.zero_mul, Matrix.mul_assoc, transpose_mul, transpose_add, transpose_sub, transpose_neg, transpose_one,
    con_sub, con_neg, con_zero, lin_sub, lin_neg, rev_sub, rev_neg, add_cau, cau_sub, sub_cau, cau_neg, neg_cau, cau_zero, zero_cau, mul_lin, lin_mul,
    one_cau, transpose_transpose, $l,*] $(at_)?)
scoped macro "sring" "[" l:Lean.Parser.Tactic.simpLemma,* "]" : tactic => `(tactic| ssimp [$l,*] <;> abel1)

theorem duhamel [Fintype X] [DecidableEq X] [Fintype Y] [DecidableEq Y] (A : α → Mat X X) (U : Mat X Y) (F : α → Mat Y Y) :
    chain A ⋆ lin (fun s => A s * U - U * F s) ⋆ chain F = chain A ⋆ con U - con U ⋆ chain F := by sring []

abbrev Maj := PowerSeries Jet
scoped notation "⌜" c "⌝" => PowerSeries.C (R := Jet) c
scoped notation "𝕏" => (PowerSeries.X : Maj)
def geo (g : Jet) : Maj := .mk (g ^ ·)
@[simp] theorem coeff_geo (g n) : coeff n (geo g) = g ^ n := PowerSeries.coeff_mk ..
theorem coeff_mul (c d : Maj) (n) : coeff n (c * d) = ∑ i ∈ range (n + 1), coeff i c * coeff (n - i) d := by
  rw [PowerSeries.coeff_mul, Nat.sum_antidiagonal_eq_sum_range_succ_mk]

variable [Fintype α] [Fintype σ] [Fintype X] [Fintype Y] [Fintype Z] {M M' : Ser α X Y} {N : Ser α Y Z} {c d : Maj} {g : Jet}

structure SBd (p q : Fin 3) (M : Ser α X Y) (c : Maj) : Prop where
  out (n) : Bd p q (fun s : Fin n → α => M (.ofFn s)) (coeff n c)

theorem Bd.con {A : Mat X Y} (h : Bd₀ p q A g) : SBd p q (con (α := α) A) ⌜g⌝ :=
  ⟨fun n => by cases n <;> simp [Bd.zero, h.comp fun _ : Fin 0 → α => ()]⟩

theorem Bd.cons {n} (h : Bd p q (fun s : α × (Fin n → α) => M (s.1 :: .ofFn s.2)) g) : Bd p q (fun s : Fin (n + 1) → α => M (.ofFn s)) g :=
  (h.comp _ (Fin.consEquiv fun _ => α).symm.injective).congr fun _ => congrArg M List.ofFn_succ

theorem Bd.lin {F : α → Mat X Y} (h : Bd p q F g) : SBd p q (lin F) (⌜g⌝ * 𝕏) := .mk fun
  | 0 | n + 2 => by simp [Bd.zero]
  | 1 => .cons (by simpa using h.comp Prod.fst)

theorem Bd.chain [DecidableEq X] {F : α → Mat X X} (h : Bd p p F g) : SBd p p (chain F) (geo g) := ⟨fun n => by
  --> ⊢ Bd p p (fun s => Ch.chain F (List.ofFn s)) ((coeff n) (geo g))
  rw [coeff_geo]; induction n with
  --> ⊢ Bd p p (fun s => Ch.chain F (List.ofFn s)) (g ^ 0)
  | zero => exact Bd.one.comp fun _ => ()
  --> ih : Bd p p (fun s => Ch.chain F (List.ofFn s)) (g ^ n)
  --> ⊢ Bd p p (fun s => Ch.chain F (List.ofFn s)) (g ^ (n + 1))
  | succ n ih => exact .cons ((h.prod ih).congr fun _ => rfl)⟩

namespace SBd

theorem get (h : SBd p q M c) (n) (e : σ → List α) (he : e.Injective) (hn : ∀ s, (e s).length = n) : Bd p q (fun s => M (e s)) (coeff n c) := by
  choose f hf using fun s => show ∃ f : Fin n → α, .ofFn f = e s from hn s ▸ ⟨_, List.ofFn_get _⟩
  --> f : σ → Fin n → α;  hf : ∀ (s : σ), List.ofFn (f s) = e s
  simpa only [hf] using (h.1 n).comp f fun s t h => he (by rw [← hf, h, hf])

theorem nonneg (h : SBd p q M c) (n) : 0 ≤ coeff n c := (h.1 n).nonneg
theorem le (h : SBd p q M c) (k : ∀ n, coeff n c ≤ coeff n d) : SBd p q M d := ⟨fun n => (h.1 n).le (k n)⟩
theorem congr (h : SBd p q M c) (e : M' = M) (k : d = c := by simp -failIfUnchanged only [map_mul, map_add, map_pow, map_one, map_ofNat] <;> ring1) :
    SBd p q M' d := e ▸ k ▸ h
theorem mono (h : SBd p q M c) (p' q') (k : p ≤ p' ∧ q' ≤ q := by omega) : SBd p' q' M c := ⟨fun n => (h.1 n).mono _ _ k⟩
theorem any (h : SBd 0 2 M c) : SBd p q M c := h.mono p q
theorem interp (h : SBd 0 0 M c) (k : SBd 2 2 M c) (p) : SBd p p M c := ⟨fun n => (h.1 n).interp (k.1 n) p⟩
theorem add (h : SBd p q M c) (k : SBd p q M' d) : SBd p q (M + M') (c + d) := ⟨fun n => (h.1 n).add (k.1 n)⟩
theorem neg (h : SBd p q M c) : SBd p q (-M) c := ⟨fun n => (h.1 n).neg⟩
theorem sub (h : SBd p q M c) (k : SBd p q M' d) : SBd p q (M - M') (c + d) := h.add k.neg
theorem rev (h : SBd p q M c) : SBd q.rev p.rev (rev M) c := ⟨fun n => (h.get n _ (List.reverse_injective.comp List.ofFn_injective) (by simp)).tr⟩

theorem mul (h : SBd p q M c) (k : SBd q r N d) : SBd p r (M ⋆ N) (c * d) := ⟨fun n => by
  --> ⊢ Bd p r (fun s => (M ⋆ N) (List.ofFn s)) ((coeff n) (c * d))
  simp only [coeff_mul, cau, List.length_ofFn]
  --> ⊢ Bd p r (fun s => ∑ x ∈ range (n + 1), M (List.take x (List.ofFn s)) * N (List.drop x (List.ofFn s))) (∑ i ∈ range (n + 1), (coeff i) c * (coeff (n - i)) d)
  refine .sum fun i hi => ?_
  --> i : ℕ;  hi : i ∈ range (n + 1)
  --> ⊢ Bd p r (fun s => M (List.take i (List.ofFn s)) * N (List.drop i (List.ofFn s))) ((coeff i) c * (coeff (n - i)) d)
  obtain ⟨j, rfl⟩ := Nat.exists_eq_add_of_le (mem_range_succ_iff.1 hi)
  --> j : ℕ;  hi : i ∈ range (i + j + 1)  ⊢ Bd p r … ((coeff i) c * (coeff (i + j - i)) d)
  simpa [List.ofFn_add] using! ((h.1 i).prod (k.1 j)).comp _ (Fin.appendEquiv i j).symm.injective⟩

/-- A bound may be assumed for shorter words. -/
theorem fix {a b : Maj} (h : ∀ c, SBd p q M c → SBd p q M (a + c * b * 𝕏)) (hb : ∀ n, 0 ≤ coeff n b) (e : a + c * b * 𝕏 = c) : SBd p q M c := by
  suffices ∀ n, ∃ d, SBd p q M d ∧ ∀ i < n, coeff i d ≤ coeff i c from ⟨fun n => let ⟨_, h, k⟩ := this (n + 1); (h.1 n).le (k n n.lt_succ_self)⟩
  --> ⊢ ∀ (n : ℕ), ∃ d, SBd p q M d ∧ ∀ i < n, (coeff i) d ≤ (coeff i) c
  refine Nat.rec ⟨.mk fun n => Jet.nrm fun i : (Fin n → α) × X × Y => M (.ofFn i.1) i.2.1 i.2.2, any ⟨by simp [bd_fro]⟩, nofun⟩
    fun n ⟨d, hd, k⟩ => ⟨_, h d hd, fun i hi => ?_⟩
  --> n : ℕ;  x✝ : ∃ d, SBd p q M d ∧ ∀ i < n, (coeff i) d ≤ (coeff i) c;  d : Maj;  hd : SBd p q M d
  --> k : ∀ i < n, (coeff i) d ≤ (coeff i) c;  i : ℕ;  hi : i < n.succ
  --> ⊢ (coeff i) (a + d * b * PowerSeries.X) ≤ (coeff i) c
  rw [← e]; cases i; /-> hi : 0 < n.succ  ⊢ (coeff 0) (a + d * b * PowerSeries.X) ≤ (coeff 0) (a + c * b * PowerSeries.X) -/ simp
  --> hi : n✝ + 1 < n.succ
  --> ⊢ (coeff (n✝ + 1)) (a + d * b * PowerSeries.X) ≤ (coeff (n✝ + 1)) (a + c * b * PowerSeries.X)
  simp only [map_add, PowerSeries.coeff_succ_mul_X, coeff_mul _ b]; /-> ⊢ (coeff (n✝ + 1)) a + ∑ i ∈ range (n✝ + 1), (coeff i) d * (coeff (n✝ - i)) b ≤ (coeff (n✝ + 1)) a + ∑ i ∈ range (n✝ + 1), (coeff i) c * (coeff (n✝ - i)) b -/ gcongr <;> grind

end SBd
end
end Ch
end

section -- Ch.Rect
/-! A block of sites inside a ring of four matrices. -/
namespace Ch
noncomputable section
open Finset Matrix
open scoped Kronecker

/-- `simp` is exponential in the depth of `∑`. -/
def tot {ι R : Type} [Fintype ι] [AddCommMonoid R] (f : ι → R) := ∑ i, f i
section
variable {ι κ X Y R : Type} [Fintype ι] [Fintype κ]
theorem to_tot [AddCommMonoid R] (f : ι → R) : univ.sum f = tot f := rfl
variable [CommSemiring R]
theorem tot_comm {f g : ι → _} (h : ∀ i, f i = tot (g i : κ → R)) : tot f = tot fun k => tot (g · k) := funext h ▸ sum_comm
theorem tot_congr {x} {f g : ι → R} (h : x = tot f) (k : ∀ i, f i = g i) : x = tot g := funext k ▸ h
theorem tot_mul (f : ι → R) (c) : tot f * c = tot (f · * c) ∧ c * tot f = tot (c * f ·) := ⟨sum_mul .., mul_sum ..⟩
theorem tot_prod (f : ι × κ → R) : tot f = tot fun i => tot fun k => f (i, k) := Fintype.sum_prod_type _
theorem tot_apply (f : ι → Matrix X Y R) (x y) : tot f x y = tot (f · x y) := Matrix.sum_apply ..
end
/-- A hash of the places where `Prop` occurs. -/
def uses : Lean.Expr → UInt64
  | .app f a => uses f + if a.isProp then hash (f.getAppFn, f.getAppNumArgs) else uses a
  | .lam _ _ b _ => uses b
  | _ => 0
open Lean Meta Elab Tactic in
def matchSums (t : Syntax) (all : Bool) : ℕ → TacticM Unit
  | 0 => failure
  | n + 1 => withMainContext do
    let some (_, l, r) := (← getMainTarget).cleanupAnnotations.eq? | failure
    let mut l := l.headBeta
    let mut p ← `(rfl)
    unless l.isAppOf ``tot do return ← focusAndDone (evalTactic t)
    let key (e : Expr) := uses (e.headBeta.getArgD 4 e |>.beta #[.sort 0])
    for _ in [:n] do if l.isAppOf ``tot then
      if all || key l == key r then
        try evalTactic (← `(tactic| with_reducible_and_instances refine tot_congr $p fun _ => ?_)); return ← matchSums t all n
        catch _ => pure ()
      p ← `(tot_comm fun _ => $p); l := l.appArg!.beta #[.bvar 0]
    throwError "sums failed\n{← getMainGoal}"
scoped elab "match_sums " t:tactic : tactic => Lean.Elab.Term.withoutErrToSorry <| Lean.Elab.Tactic.withoutRecover (matchSums t false 30 <|> matchSums t true 30)
scoped macro "sums" "[" l:Lean.Parser.Tactic.simpLemma,* "]" " using " t:tactic : tactic =>
  `(tactic| simp -failIfUnchanged only [Matrix.mul_apply, Matrix.trace, Matrix.diag_apply, Matrix.mulVec, Matrix.vecMul, dotProduct, Matrix.of_apply,
    Matrix.sum_apply, Matrix.smul_apply, smul_eq_mul, Matrix.transpose_apply, Matrix.kroneckerMap_apply, ↓to_tot, tot_prod, tot_mul, tot_apply,
    $l,*] <;> match_sums $t)
scoped macro "sums" "[" l:Lean.Parser.Tactic.simpLemma,* "]" : tactic => `(tactic| sums [$l,*] using ring1)

/-- An orthogonal metric on a leg. -/
class Met (α : Type) where
  cj : α → α
  sg : α → Jet
  cj_cj (s) : cj (cj s) = s
  sg_eq (s) : sg s = 1 ∨ sg s = -1
export Met (cj sg cj_cj sg_eq)
attribute [simp] cj_cj

variable {α β σ τ X Y Z W X' Y' : Type} {a b n : ℕ}

instance [Met α] : Met (Fin n → α) where
  cj w := cj ∘ w ∘ Fin.rev
  sg w := ∏ i, sg (w i)
  cj_cj := by simp [funext_iff]
  sg_eq w := prod_induction _ (fun x => x = 1 ∨ x = -1) (by grind) (.inl rfl) fun _ _ => sg_eq _

section
variable [Met α] (s : α) (w : Fin n → α) (M : α → Mat X Y)

def par : Jet := sg s * sg (cj s)
def low (s : α) : Mat X Y := sg s • M (cj s)

@[simp] theorem sg_sq : sg s ^ 2 = 1 := by grind [sg_eq s]
theorem abs_sg : |sg s| = 1 := by rcases sg_eq s with h | h <;> simp [h, abs_of_nonneg]
theorem low_low : low (low M) = fun s => par s • M s := by simp [funext_iff, low, par, mul_smul]
@[simp] theorem low_four : low (low (low (low M))) = M := by simp [low_low, smul_smul, par, ← sq, mul_pow]
theorem cj_cons : cj (α := Fin _ → α) (Fin.cons s w) = Fin.snoc (cj w :) (cj s) ∧ cj (α := Fin _ → α) (Fin.snoc w s) = Fin.cons (cj s) (cj w :) := by
  simp [cj, Fin.cons_comp_rev, Fin.snoc_comp_rev, Fin.comp_cons, Fin.comp_snoc]
theorem sg_cons : sg (α := Fin _ → α) (Fin.cons s w) = sg s * sg w ∧ sg (α := Fin _ → α) (Fin.snoc w s) = sg w * sg s :=
  ⟨Fin.prod_univ_succ _, by simp [sg, Fin.prod_univ_castSucc]⟩

variable [Fintype α]
theorem sum_cj (f : α → Jet) : ∑ s, f s = ∑ s, f (cj s) := ((Function.Involutive.bijective cj_cj).sum_comp f).symm
variable {M} in theorem Bd.low [Fintype X] [Fintype Y] {p q c} (h : Bd p q M c) : Bd p q (low M) c := .mk fun j =>
  have ⟨h, k⟩ := (h.comp cj (Function.Involutive.injective cj_cj)).1 j
  ⟨h, fun a b => le_of_eq_of_le (by simp only [pr_act]; congr! 1 with s; rcases sg_eq s with h | h <;> simp [Ch.low, h, Matrix.map_neg, neg_mulVec]) (k a b)⟩
end

variable [Fintype α] [Fintype σ] [Fintype τ] [Fintype X] [Fintype Y] [Fintype Z] [Fintype W] [Fintype X'] [Fintype Y']

theorem sum_fcons {R} [AddCommMonoid R] (f : (Fin (n + 1) → α) → R) : ∑ w, f w = ∑ s, ∑ w, f (Fin.cons s w) :=
  ((Fin.consEquiv _).sum_comp f).symm.trans (Fintype.sum_prod_type _)
theorem sum_snoc {R} [AddCommMonoid R] (f : (Fin (n + 1) → α) → R) : ∑ w, f w = ∑ s, ∑ w, f (Fin.snoc w s) :=
  ((Fin.snocEquiv _).sum_comp f).symm.trans (Fintype.sum_prod_type _)

/-- The words of length `n`. -/
abbrev wd (n : ℕ) (M : Ser α X Y) (w : Fin n → α) : Mat X Y := M (.ofFn w)

/-- A quarter turn. -/
def Rot [Met τ] (B : Ten σ τ) (B' : Ten τ σ) : Prop := ∀ u l r d, B u l r d = sg l * sg r * B' (cj l) d u (cj r)

/-- Bottom, right, top, left: all counterclockwise, with upper indices. The supertrace's sign belongs between `M₃` and `M₄`. -/
def net [Met σ] [Met τ] (B : Ten σ τ) (M₁ : σ → Mat X Y) (M₂ : τ → Mat Y Z) (M₃ : σ → Mat Z W) (M₄ : τ → Mat W X) : Jet :=
  ∑ u, ∑ l, ∑ r, ∑ d, B u l r d * (M₁ d * low M₂ r * low M₃ u * M₄ l).trace

section
variable [Met σ] [Met τ] {B : Ten σ τ} (M₁ M₁' : σ → Mat X Y) (M₂ : τ → Mat Y Z) (M₃ : σ → Mat Z W) (M₄ : τ → Mat W X)

theorem Rot.net {B'} (h : Rot B B') : net B M₁ M₂ M₃ M₄ = net B' M₂ M₃ (low (low M₄)) M₁ := by
  conv_rhs => rw [Ch.net, sum_cj]; enter [2, _, 2, _, 2, _]; rw [sum_cj]
  --> ⊢ Ch.net B M₁ M₂ M₃ M₄ = ∑ x, ∑ x_1, ∑ x_2, ∑ s, B' (cj x) x_1 x_2 (cj s) * (M₂ (cj s) * low M₃ x_2 * low (low (low M₄)) (cj x) * M₁ x_1).trace
  sums [Ch.net, h _ _ _ _, low, cj_cj] using (ring_nf; simp)
theorem net_sub : net B (fun s => M₁ s - M₁' s) M₂ M₃ M₄ = net B M₁ M₂ M₃ M₄ - net B M₁' M₂ M₃ M₄ := by simp [net, Matrix.sub_mul, mul_sub]
theorem net_slide (U : Mat X X') (M : σ → Mat X' Y') (V : Mat Y' Y) : net B (U * M · * V) M₂ M₃ M₄ = net B M (V * M₂ ·) M₃ (M₄ · * U) := by
  simp [net, low, Matrix.mul_assoc, trace_mul_comm U]
end

def hd [Met α] (M : α → Mat X Y) : Mat (X × α) Y := of fun x y => low M x.2 x.1 y
def tl (M : α → Mat X Y) : Mat X (Y × α) := of fun x y => M y.2 x y.1
/-- Sites on top of `M`. -/
def lift (T : Ten σ α) (M : σ → Mat X Y) (u : σ) : Mat (X × α) (Y × α) := ∑ d, M d ⊗ₖ of fun l r => T u l r d

theorem hd_mul [Met α] (M : α → Mat X Y) (A : Mat Y Z) : hd (M · * A) = hd M * A := by ext : 1; /-> i✝ : X × α;  j✝ : Z  ⊢ hd (fun x => M x * A) i✝ j✝ = (hd M * A) i✝ j✝ -/ sums [hd, low]
theorem mul_tl (M : α → Mat Y Z) (A : Mat X Y) : tl (A * M ·) = A * tl M := rfl
/-- The two ways to make the enlarged corner. -/
theorem Rot.corner [Met α] {T : Ten α α} (h : Rot T T) (M : α → Mat X Y) (N : α → Mat Y Z) : hd (tl M * lift T N ·) = tl (lift T M · * hd N) := by
  ext x y : 1
  --> x : X × α;  y : Z × α  ⊢ hd (fun x => tl M * lift T N x) x y = tl (fun x => lift T M x * hd N) x y
  simp only [lift, Matrix.sum_apply, kroneckerMap_apply, hd, tl, low, of_apply, Matrix.smul_apply, mul_apply, h y.2]
  --> ⊢ sg x.2 • ∑ j, M j.2 x.1 j.1 * ∑ c, N c j.1 y.1 * T (cj x.2) j.2 y.2 c = ∑ x_1, (∑ x_2, M x_2 x.1 x_1.1 * (sg x.2 * sg x_1.2 * T (cj x.2) x_2 y.2 (cj x_1.2))) * sg x_1.2 • N (cj x_1.2) x_1.1 y.1
  conv_lhs => enter [2, 2, _, 2]; rw [sum_cj]
  --> ⊢ sg x.2 • ∑ x_1, M x_1.2 x.1 x_1.1 * ∑ s, N (cj s) x_1.1 y.1 * T (cj x.2) x_1.2 y.2 (cj s) = …
  sums [] using (ring_nf; simp)

variable [DecidableEq α] [DecidableEq τ] [DecidableEq X]

omit [DecidableEq X] in theorem lift_mul (T : Ten σ α) (U : Mat X X') (M : σ → Mat X' Y') (V : Mat Y' Y) :
    lift T (U * M · * V) = (U ⊗ₖ (1 : Mat α α) * lift T M · * V ⊗ₖ (1 : Mat α α)) := by
  simp [funext_iff, lift, Matrix.mul_sum, Matrix.sum_mul, ← mul_kronecker_mul]
omit [DecidableEq X] in theorem mul_hd [Met α] (M : α → Mat Y Z) (A : Mat X Y) : hd (A * M ·) = A ⊗ₖ (1 : Mat α α) * hd M := by
  ext : 1; simp [hd, low, mul_apply, Fintype.sum_prod_type, one_apply]; /-> i✝ : X × α;  j✝ : Z  ⊢ sg i✝.2 * ∑ j, A i✝.1 j * M (cj i✝.2) j j✝ = ∑ x, A i✝.1 x * (sg i✝.2 * M (cj i✝.2) x j✝) -/ sums []
omit [DecidableEq X] in theorem tl_mul (M : α → Mat X Y) (A : Mat Y Z) : tl (M · * A) = tl M * A ⊗ₖ (1 : Mat α α) := by
  ext : 1; /-> i✝ : X;  j✝ : Z × α  ⊢ tl (fun x => M x * A) i✝ j✝ = (tl M * kroneckerMap (fun x1 x2 => x1 * x2) A 1) i✝ j✝ -/ simp [tl, mul_apply, Fintype.sum_prod_type, one_apply]

theorem prod_kron [DecidableEq Y] [DecidableEq Z] {E : Fin n → Mat Z Z} (A : Fin n → σ → Mat X X) (B : Fin n → σ → Mat Y Y) (e : Z ≃ X × Y)
    (h : ∀ i x y, E i x y = ∑ m, A i m (e x).1 (e y).1 * B i m (e x).2 (e y).2) (x y) : (List.ofFn E).prod x y =
    ∑ m : Fin n → σ, (List.ofFn fun i => A i (m i)).prod (e x).1 (e y).1 * (List.ofFn fun i => B i (m i)).prod (e x).2 (e y).2 := by
  induction n generalizing x with
  --> E : Fin 0 → Mat Z Z;  A : Fin 0 → σ → Mat X X;  B : Fin 0 → σ → Mat Y Y
  --> h : ∀ (i : Fin 0) (x y : Z), E i x y = ∑ m, A i m (e x).1 (e y).1 * B i m (e x).2 (e y).2
  | zero => simp [one_apply, ← ite_and, ← e.injective.eq_iff, Prod.ext_iff, and_comm, -EmbeddingLike.apply_eq_iff_eq]
  | succ n ih =>
    --> ih : ∀ {E : Fin n → Mat Z Z} (A : Fin n → σ → Mat X X) (B : Fin n → σ → Mat Y Y), (∀ (i : Fin n) (x y : Z), E i x y = ∑ m, A i m (e x).1 (e y).1 * B i m (e x).2 (e y).2) → ∀ (x : Z), (List.ofFn E).prod x y = ∑ m, (List.ofFn fun i => A i (m i)).prod (e x).1 (e y).1 * (List.ofFn fun i => B i (m i)).prod (e x).2 (e y).2
    --> E : Fin (n + 1) → Mat Z Z;  A : Fin (n + 1) → σ → Mat X X;  B : Fin (n + 1) → σ → Mat Y Y
    --> h : ∀ (i : Fin (n + 1)) (x y : Z), E i x y = ∑ m, A i m (e x).1 (e y).1 * B i m (e x).2 (e y).2
    rw [sum_fcons, List.ofFn_succ, List.prod_cons, mul_apply, ← e.symm.sum_comp]
    --> ⊢ ∑ i, E 0 x (e.symm i) * (List.ofFn fun i => E i.succ).prod (e.symm i) y = ∑ s, ∑ w, (List.ofFn fun i => A i (Fin.cons s w i)).prod (e x).1 (e y).1 * (List.ofFn fun i => B i (Fin.cons s w i)).prod (e x).2 (e y).2
    sums [List.ofFn_succ, List.prod_cons, h, ih _ _ (h ·.succ), e.apply_symm_apply, Fin.cons_zero, Fin.cons_succ]

theorem row_cons (T : Ten β τ) (s u l r t d) : hrow T (n + 1) (Fin.cons s u) l r (Fin.cons t d) = ∑ m, T s l m t * hrow T n u m r d := by
  simp [hrow, mul_apply]
theorem row_snoc (T : Ten β τ) (s u l r t d) : hrow T (n + 1) (Fin.snoc u s) l r (Fin.snoc d t) = ∑ m, hrow T n u l m d * T s m r t := by
  rw [hrow, List.ofFn_succ']; /-> ⊢ ((List.ofFn fun i => of fun l r => T (Fin.snoc u s i.castSucc) l r (Fin.snoc d t i.castSucc)).concat (of fun l r => T (Fin.snoc u s (Fin.last n)) l r (Fin.snoc d t (Fin.last n)))).prod l r = ∑ m, hrow T n u l m d * T s m r t -/ simp [hrow, mul_apply]

variable {T : Ten α α}

theorem blk_eq (u l r d) : blk T a b u l r d = hrow (flp (hrow (flp T) b)) a u l r d := by
  induction b generalizing u with
  | zero =>
    --> l r : Fin 0 → α  ⊢ blk T a 0 u l r d = hrow (flp (hrow (flp T) 0)) a u l r d
    obtain rfl := Subsingleton.elim l r
    --> ⊢ blk T a 0 u l l d = hrow (flp (hrow (flp T) 0)) a u l l d
    simp only [blk, flp, hrow, List.ofFn_zero, List.prod_nil]
    --> ⊢ 1 u d = (List.ofFn fun i => of fun l r => 1 (u i) (d i)).prod l l
    induction a with
    --> d u : Fin 0 → α
    | zero => simp [one_apply, Subsingleton.elim u d]
    | succ a ih =>
      --> ih : ∀ (d u : Fin a → α), 1 u d = (List.ofFn fun i => of fun l r => 1 (u i) (d i)).prod l l
      --> d u : Fin (a + 1) → α
      rw [List.ofFn_succ, List.prod_cons, mul_apply, Fintype.sum_subsingleton _ l, ← ih]; simp [one_apply, funext_iff, Fin.forall_fin_succ]; /-> ⊢ (if u 0 = d 0 ∧ ∀ (i : Fin a), u i.succ = d i.succ then 1 else 0) = if ∀ (i : Fin a), u i.succ = d i.succ then if u 0 = d 0 then 1 else 0 else 0 -/ grind
  | succ b ih =>
    --> ih : ∀ (u : Fin a → α) (l r : Fin b → α), blk T a b u l r d = hrow (flp (hrow (flp T) b)) a u l r d
    --> l r : Fin (b + 1) → α  ⊢ blk T a (b + 1) u l r d = hrow (flp (hrow (flp T) (b + 1))) a u l r d
    rw [hrow, prod_kron (fun i m => of (T (u i) · · m)) (fun i m => of (hrow (flp T) b · m (d i) ·)) (Fin.consEquiv _).symm]
    --> ⊢ blk T a (b + 1) u l r d = ∑ m, (List.ofFn fun i => of fun x1 x2 => T (u i) x1 x2 (m i)).prod ((Fin.consEquiv fun i => α).symm l).1 ((Fin.consEquiv fun i => α).symm r).1 * (List.ofFn fun i => of fun x1 x2 => hrow (flp T) b x1 (m i) (d i) x2).prod ((Fin.consEquiv fun i => α).symm l).2 ((Fin.consEquiv fun i => α).symm r).2
    · cases l using Fin.consCases; cases r using Fin.consCases; /-> x₀✝¹ x₀✝ : α  ⊢ blk T a (b + 1) u (Fin.cons x₀✝¹ x✝¹) (Fin.cons x₀✝ x✝) d = ∑ m, … ((Fin.consEquiv fun i => α).symm (Fin.cons x₀✝¹ x✝¹)).1 ((Fin.consEquiv fun i => α).symm (Fin.cons x₀✝ x✝)).1 * … ((Fin.consEquiv fun i => α).symm (Fin.cons x₀✝¹ x✝¹)).2 ((Fin.consEquiv fun i => α).symm (Fin.cons x₀✝ x✝)).2 -/ exact (row_cons ..).trans (sum_congr rfl fun _ _ => congrArg _ (ih ..))
    --> ⊢ ∀ (i : Fin a) (x y : Fin (b + 1) → α), of (fun l r => flp (hrow (flp T) (b + 1)) (u i) l r (d i)) x y = ∑ m, of (fun x1 x2 => T (u i) x1 x2 m) ((Fin.consEquiv fun i => α).symm x).1 ((Fin.consEquiv fun i => α).symm y).1 * of (fun x1 x2 => hrow (flp T) b x1 m (d i) x2) ((Fin.consEquiv fun i => α).symm x).2 ((Fin.consEquiv fun i => α).symm y).2
    intro _ l r; cases l using Fin.consCases; cases r using Fin.consCases; apply row_cons

theorem lift_chain {T : Ten α τ} (F : α → Mat X X) : lift (hrow T n) (wd n (chain F)) = wd n (chain (lift T F)) := by
  ext u : 2; simp only [wd, chain, List.map_ofFn, lift, Matrix.sum_apply]
  --> u : Fin n → α;  i✝ j✝ : X × τ
  --> ⊢ ∑ c, kroneckerMap (fun x1 x2 => x1 * x2) (List.ofFn (F ∘ c)).prod (of fun l r => hrow T n u l r c) i✝ j✝ = (List.ofFn (lift T F ∘ u)).prod i✝ j✝
  exact (prod_kron (fun _ => F) (fun i m => of (T (u i) · · m)) (.refl _) (fun _ _ _ => Matrix.sum_apply ..) _ _).symm

variable [Met α]

theorem Rot.blk (h : Rot T T) (a b) : Rot (blk T a b) (blk T b a) := by
  have e : Rot (flp (hrow (flp T) b)) (hrow T b) := fun u l r d => by
    --> u : α;  l r : Fin b → α;  d : α
    --> ⊢ flp (hrow (flp T) b) u l r d = sg l * sg r * hrow T b (cj l) d u (cj r)
    induction b generalizing u with
    --> l r : Fin 0 → α  ⊢ flp (hrow (flp T) 0) u l r d = sg l * sg r * hrow T 0 (cj l) d u (cj r)
    | zero => simp [flp, hrow, sg, one_apply, eq_comm]
    | succ b ih =>
      --> ih : ∀ (u : α) (l r : Fin b → α), flp (hrow (flp T) b) u l r d = sg l * sg r * hrow T b (cj l) d u (cj r)
      --> l r : Fin (b + 1) → α
      --> ⊢ flp (hrow (flp T) (b + 1)) u l r d = sg l * sg r * hrow T (b + 1) (cj l) d u (cj r)
      cases l using Fin.consCases; cases r using Fin.consCases
      --> ⊢ flp (hrow (flp T) (b + 1)) u (Fin.cons x₀✝¹ x✝¹) (Fin.cons x₀✝ x✝) d = sg (Fin.cons x₀✝¹ x✝¹) * sg (Fin.cons x₀✝ x✝) * hrow T (b + 1) (cj (Fin.cons x₀✝¹ x✝¹)) d u (cj (Fin.cons x₀✝ x✝))
      simp only [flp, cj_cons, sg_cons, row_cons, row_snoc] at ih ⊢; /-> ih : ∀ (u : α) (l r : Fin b → α), hrow (flp T) b l u d r = sg l * sg r * hrow T b (cj l) d u (cj r)  ⊢ ∑ m, T u x₀✝¹ x₀✝ m * hrow (flp T) b x✝¹ m d x✝ = sg x₀✝¹ * sg x✝¹ * (sg x₀✝ * sg x✝) * ∑ m, hrow T b (cj x✝¹) d m (cj x✝) * T (cj x₀✝¹) m u (cj x₀✝) -/ sums [ih, h u _ _ _]
  intro u l r d; rw [blk_eq]
  --> u : Fin a → α;  l r : Fin b → α;  d : Fin a → α
  --> ⊢ hrow (flp (hrow (flp T) b)) a u l r d = sg l * sg r * Ch.blk T b a (cj l) d u (cj r)
  induction a generalizing l with
  --> u d : Fin 0 → α
  --> ⊢ hrow (flp (hrow (flp T) b)) 0 u l r d = sg l * sg r * Ch.blk T b 0 (cj l) d u (cj r)
  | zero => simp [Ch.blk, flp, hrow, one_apply]; /-> ⊢ (if l = r then 1 else 0) = if cj l = cj r then sg l * sg r else 0 -/ grind [cj_cj l, cj_cj r, sg_sq l]
  | succ a ih =>
    --> ih : ∀ (u : Fin a → α) (l : Fin b → α) (d : Fin a → α), hrow (flp (hrow (flp T) b)) a u l r d = sg l * sg r * Ch.blk T b a (cj l) d u (cj r)
    --> u d : Fin (a + 1) → α
    --> ⊢ hrow (flp (hrow (flp T) b)) (a + 1) u l r d = sg l * sg r * Ch.blk T b (a + 1) (cj l) d u (cj r)
    cases u using Fin.consCases; cases d using Fin.consCases
    --> x₀✝¹ x₀✝ : α
    --> ⊢ hrow (flp (hrow (flp T) b)) (a + 1) (Fin.cons x₀✝¹ x✝¹) l r (Fin.cons x₀✝ x✝) = sg l * sg r * Ch.blk T b (a + 1) (cj l) (Fin.cons x₀✝ x✝) (Fin.cons x₀✝¹ x✝¹) (cj r)
    rw [row_cons, Ch.blk, flp, row_cons]; symm; rw [sum_cj]
    --> ⊢ sg l * sg r * ∑ s, flp (hrow T b) x₀✝ (cj l) (cj s) x₀✝¹ * hrow (flp (hrow T b)) a x✝ (cj s) (cj r) x✝¹ = ∑ m, flp (hrow (flp T) b) x₀✝¹ l m x₀✝ * hrow (flp (hrow (flp T) b)) a x✝¹ m r x✝
    sums [ih, e _ _ _ _] using (simp only [Ch.blk, flp]; ring_nf; /-> ⊢ sg l * sg r * hrow T b (cj l) x₀✝ x₀✝¹ (cj x✝) * hrow (flp (hrow T b)) a x✝¹ (cj x✝) (cj r) x✝² = sg l * sg r * hrow T b (cj l) x₀✝ x₀✝¹ (cj x✝) * hrow (flp (hrow T b)) a x✝¹ (cj x✝) (cj r) x✝² * sg x✝ ^ 2 -/ simp)

/-- The bottom row moves into the ring. -/
theorem absorb (M₁ : _ → Mat X' Y) (M₂ : _ → Mat Y Z) (M₃ : _ → Mat Z W) (M₄ : _ → Mat W X') : net (blk T a (b + 1)) M₁ M₂ M₃ M₄ =
    net (blk T a b) (lift (hrow T a) M₁) (fun w => hd fun s => M₂ (Fin.cons s w)) M₃ fun w => tl fun s => M₄ (Fin.snoc w s) := by
  simp only [net, sum_snoc (n := b), blk, flp, row_snoc, low, cj_cons, sg_cons]
  --> ⊢ ∑ x, ∑ x_1, ∑ x_2, ∑ x_3, ∑ x_4, ∑ x_5, (∑ m, hrow (flp (hrow T a)) b x_2 x m x_4 * hrow T a m x_1 x_3 x_5) * (M₁ x_5 * (sg x_4 * sg x_3) • M₂ (Fin.cons (cj x_3) (cj x_4)) * sg x • M₃ (cj x) * M₄ (Fin.snoc x_2 x_1)).trace = ∑ u, ∑ l, ∑ r, ∑ d, hrow (flp (hrow T a)) b l u d r * ((lift (hrow T a) M₁ d * sg r • hd fun s => M₂ (Fin.cons s (cj r))) * sg u • M₃ (cj u) * tl fun s => M₄ (Fin.snoc l s)).trace
  sums [hd, tl, lift, low]

end
end Ch
end

section -- Red.Twice
/-! `D4` with any node tensor `B` in place of `Cen S.B`, and its matrix on a sector. -/
namespace Red
noncomputable section
open Finset Numerics
open scoped Ch
set_option maxHeartbeats 200000

variable {ι κ X Y Z W : Type} [Fintype ι] [Fintype κ] [Sp X] [Sp Y] [Sp Z] [Sp W]

def Out' (M : Ten Y Z) : Ten Y Z := fun k f a b => jet fun j =>
  ∑ t ∈ range rd_n, Jet.c j (rule.ev t (-(chg a - chg b - Q j)) k * ![M t 2 a b, M t 1 a b, rd_r • M t 2 a b - M t 0 a b] f)
def Cen (M : Ten Y Z) : Ten Y Z := fun t f a b => rule.om t * (rd_sig t • M t f a b + if f = 2 then M t 0 a b else 0)

theorem Out_Cen (M : Ten Y Z) : Out' (Cen M) = Out rule M := by
  funext k f a b; unfold Out' Out; congr! 3 with j t
  --> k : ℕ;  f : Fin 3;  a : Y;  b : Z;  j : Fin 4;  t : ℕ;  a✝ : t ∈ range rule.n
  --> ⊢ (Jet.c j) (rule.ev t (-(chg a - chg b - Q j)) k * ![Cen M t 2 a b, Cen M t 1 a b, rd_r • Cen M t 2 a b - Cen M t 0 a b] f) = ∑ g, rule.fout t f g * (Jet.c j) (rule.ev t (-(chg a - chg b - Q j)) k * (rule.om t * M t g a b))
  simp only [← smul_eq_mul (rule.fout ..), ← map_smul, ← map_sum]; congr 1
  --> ⊢ … * … = ∑ x, rule.fout t f x • (… * (rule.om t * M t x a b))
  fin_cases f <;> simp [Fin.sum_univ_three, rd_fout, Cen, -rule_ev, -rule_om, Algebra.smul_def] <;> ring

theorem Cen_mul [Fintype Z] (M : Ten Y Z) (N : Ten Z W) (t) :
    mul (Cen M t) (N t) = Cen (fun t => mul (M t) (N t)) t ∧ mul (M t) (Cen N t) = Cen (fun t => mul (M t) (N t)) t := by
  constructor <;> funext f a b <;> fin_cases f <;> simp [Cen, bil, smul_sum, -rule_om, ← sum_add_distrib, mul_sum] <;>
    congr! 1 with c <;> simp only [Fin.sum_univ_three] <;> simp [stMul, ok, -rule_om, -ite_smul, -Int.cast_ite] <;> simp only [Algebra.smul_def] <;> ring

/-- The fourth power of the Schatten norm, with weights on the squares. -/
def s4 (u : ι → ℝ) (v : κ → ℝ) (M : ι → κ → ℝ) : ℝ := ∑ i, ∑ k, u i * u k * (∑ e, v e * M i e * M k e) ^ 2

section
variable {u u' : ι → ℝ} {v v' : κ → ℝ} {M : ι → κ → ℝ} {c : ℝ}
theorem s4_flip : s4 u v M = s4 v u fun e i => M i e := by sums [s4, sq]
variable (hu : ∀ i, 0 ≤ u i) (hv : ∀ i, 0 ≤ v i)
include hu hv
theorem s4_eq : s4 u v M = Ch.pr (fun i e => √(u i) * √(v e) * M i e) fun i e => √(u i) * √(v e) * M i e := by
  rw [← funext fun i => Real.sq_sqrt (hu i), ← funext fun i => Real.sq_sqrt (hv i)]
  --> ⊢ s4 (fun i => √(u i) ^ 2) (fun i => √(v i) ^ 2) M = Ch.pr (fun i e => √((fun i => √(u i) ^ 2) i) * √((fun i => √(v i) ^ 2) e) * M i e) fun i e => √((fun i => √(u i) ^ 2) i) * √((fun i => √(v i) ^ 2) e) * M i e
  simp only [Real.sqrt_sq (Real.sqrt_nonneg _)]; /-> ⊢ … = Ch.pr (fun i e => √(u i) * √(v e) * M i e) fun i e => √(u i) * √(v e) * M i e -/ sums [s4, Ch.pr, sq]
theorem s4_mono (h : ∀ i, u i ≤ u' i) (k : ∀ i, v i ≤ c * v' i) : s4 u v M ≤ c ^ 2 * s4 u' v' M := by
  trans s4 u' v M
  --> ⊢ s4 u v M ≤ s4 u' v M
  · unfold s4; /-> ⊢ ∑ i, ∑ k, u i * u k * (∑ e, v e * M i e * M k e) ^ 2 ≤ ∑ i, ∑ k, u' i * u' k * (∑ e, v e * M i e * M k e) ^ 2 -/ gcongr <;> grind
  --> ⊢ s4 u' v M ≤ c ^ 2 * s4 u' v' M
  rw [s4_flip, s4_flip (v := v')]; simp only [s4, mul_sum _ _ (c ^ 2), ← mul_assoc]; gcongr ∑ i, ∑ e, ?_ * _ with i _ e
  --> i : κ;  a✝¹ : i ∈ univ;  e : κ;  a✝ : e ∈ univ  ⊢ v i * v e ≤ c ^ 2 * v' i * v' e
  linarith [mul_le_mul (k i) (k e) (hv e) ((hv i).trans (k i))]
theorem s4_op (x : κ → ℝ) : ∑ i, u i * (∑ e, v e * M i e * x e) ^ 2 ≤ √(s4 u v M) * ∑ e, v e * x e ^ 2 := by
  rw [s4_eq hu hv]
  --> ⊢ … ≤ √(Ch.pr (fun i e => √(u i) * √(v e) * M i e) fun i e => √(u i) * √(v e) * M i e) * ∑ e, v e * x e ^ 2
  convert (Ch.Sn.mono (p := 1) (q := 2) ⟨Real.sqrt_nonneg _, (Real.sq_sqrt (Ch.pr_nonneg ..)).ge⟩ (by simp)).2 fun e => √(v e) * x e using 2 with i
  --> i : ι;  a✝ : i ∈ univ
  --> ⊢ u i * (∑ e, v e * M i e * x e) ^ 2 = ((fun e => √(u i) * √(v e) * M i e) ⬝ᵥ fun e => √(v e) * x e) ^ 2
  · conv_lhs => rw [← Real.sq_sqrt (hu i), ← funext fun i => Real.sq_sqrt (hv i)]
    --> ⊢ √(u i) ^ 2 * (∑ e, (fun i => √(v i) ^ 2) e * M i e * x e) ^ 2 = …
    sums [sq]
  --> ⊢ ∑ e, v e * x e ^ 2 = ∑ x_1, (√(v x_1) * x x_1) ^ 2
  simp [mul_pow, hv]
end

def fs (a b n : ℕ) (h g f : Fin 3) : ℝ := ∑ x, ∑ y, ![![0, 0, 1], ![0, 1, 0], ![-1, 0, rd_r]] h x * stMul a b n f y x * rule.fin y g

theorem fs_eq (a b n h g f) : fs a b n h g f = if ok a n h ∧ ok b n g ∧ ok a b f then
    ![![![0, 0, 1], ![0, 1, 0], ![-1, 0, 2 * rd_r]] h g, if g = 1 then ![1, 0, rd_r] h * ((-1) ^ n * (b + 1)) else if h = 1 then ![1, 0, -rd_r] g else 0,
      ![1, 0, rd_r] h * ![1, 0, -rd_r] g] f else 0 := by
  simp only [fs, Fin.sum_univ_three]
  fin_cases h <;> fin_cases g <;> simp [rd_fin] <;> fin_cases f <;> simp [stMul, ok] <;> grind
theorem fs_tr (a b n h g f) : lsg n g * cg b n g * fs b a n g h f = lsg n h * cg a n h * fs a b n h g f := by
  simp only [fs_eq, ok_comm b a, and_left_comm (a := ok b n g), mul_ite (_ ∧ _), mul_zero]; congr! 1 with H
  --> H : ok a n h ∧ ok b n g ∧ ok a b f  ⊢ (long)
  simp only [cg, H]; fin_cases f <;> fin_cases h <;> fin_cases g <;> simp [lsg, mul_comm rd_r]; /-> H : ok a n ((fun i => i) ⟨1, ⋯⟩) ∧ ok b n ((fun i => i) ⟨1, ⋯⟩) ∧ ok a b ((fun i => i) ⟨0, ⋯⟩)  ⊢ b = a -/ exact H.2.2.symm

abbrev Slot (X : Type) := ℕ × Fin 3 × X
def met (n : ℕ) (i : Slot X) : ℝ := sgn i.2.2 * lsg n i.2.1
def cgs (n : ℕ) (i : Slot X) : ℝ := cg (spin i.2.2) n i.2.1
theorem met_sq (n) (i : Slot X) : met n i ^ 2 = 1 := by
  rw [met, mul_pow, sgn_sq]; generalize i.2.1 = f; /-> f : Fin 3  ⊢ 1 * ↑(lsg n f) ^ 2 = 1 -/ fin_cases f <;> simp [lsg, ← pow_mul']

/-- From the sector `(n, q)` to `(n, p)`. -/
def kb (B : Ten X X) (n : ℕ) (p q : ℤ) (i e : Slot X) : Jet := ∑ t ∈ range rd_n, ∑ f,
  fs (spin i.2.2) (spin e.2.2) n i.2.1 e.2.1 f • (rule.ev t (p - chg i.2.2) i.1 * B t f i.2.2 e.2.2 * rule.ev t (chg e.2.2 - q) e.1)

theorem bas_sum (x : Jet) : ∑ j, Jet.c j x • bas j = x := Jet.ext_c (by simp [bas])
theorem proj_by_bas (q x y) : proj q (x * y) = ∑ j, Jet.c j y • (bas j * proj (q - Q j) x) := by
  conv_lhs => rw [← bas_sum y, mul_comm, sum_mul, proj_sum]
  --> ⊢ ∑ i, proj q ((Jet.c i) y • bas i * x) = ∑ j, (Jet.c j) y • (bas j * proj (q - Q j) x)
  congr! 1 with j; /-> j : Fin 4;  a✝ : j ∈ univ  ⊢ proj q ((Jet.c j) y • bas j * x) = (Jet.c j) y • (bas j * proj (q - Q j) x) -/ rw [smul_mul_assoc, proj_smul, ← show proj (Q j) (bas j) = bas j from Jet.ext_c (by simp [bas]; grind), proj_mul]

variable [Fintype X]

def box (X) [Fintype X] : Finset (Slot X) := range rd_K ×ˢ univ
theorem sum_box {M} [AddCommMonoid M] (F : Slot X → M) : ∑ i : box X, F i = ∑ k ∈ range rd_K, ∑ f, ∑ a, F (k, f, a) := by
  rw [sum_coe_sort, box, sum_product]; /-> ⊢ ∑ x ∈ range rd_K, ∑ y, F (x, y) = ∑ k ∈ range rd_K, ∑ f, ∑ a, F (k, f, a) -/ simp only [Fintype.sum_prod_type]

theorem mul_neu {M : Mat X Y} (h : neutral M = M) (A : Mat Z X) (f a b) :
    mul A M f a b = ∑ c, if spin c = spin b ∧ ok (spin a) (spin b) f then A f a c * M 0 c b else 0 := by
  refine sum_congr rfl fun c _ => ?_
  --> c : X;  x✝ : c ∈ univ
  --> ⊢ ∑ f_1, ∑ g, ↑(stMul (spin a) (spin c) (spin b) f_1 g f) • (A f_1 a c * M g c b) = …
  rw [← h, sum_comm, Fintype.sum_eq_single 0 (by simp +contextual [neutral]), Fintype.sum_eq_single f (by simp +contextual [stMul, Fin.val_inj])]
  --> ⊢ ↑(stMul (spin a) (spin c) (spin b) f 0 f) • (A f a c * neutral M 0 c b) = if … then A f a c * neutral M 0 c b else 0
  by_cases e : spin c = spin b <;> simp [neutral, stMul, e, show ∀ n, ok n n 0 from fun _ => rfl]

def rowW (w : Fin 4 → X → ℕ → ℝ) (y : Sec) (i : Fin 4 × box X) : ℝ := w i.1 i.2.1.2.2 (dg i.1 i.2.1.1 i.2.1.2.1 i.2.1.2.2 y) * cgs y.1 i.2.1
def colW (v : X → ℕ → ℝ) (y : Sec) (e : box X) : ℝ := v e.1.2.2 (dg 0 e.1.1 e.1.2.1 e.1.2.2 y) / cgs y.1 e.1

/-- The factors of `V Ci V#`. The sketch uses a rounded `V`. -/
structure Low (X : Type) [Sp X] where
  (V : Ten X X) (Ci : Mat X X) (adjCi : adj Ci = Ci) (neuCi : neutral Ci = Ci)
abbrev State.low (S : State X) (V := S.V) : Low X := ⟨V, S.Ci, S.adjCi, S.neuCi⟩

namespace Low
variable (S : Low X) (B : Ten X X) (w : Fin 4 → X → ℕ → ℝ) (v : X → ℕ → ℝ) (n : ℕ) (p q : ℤ)

def down (R : Rule) (z : Ten X Y) : Mat X Y := pair R.K (fun k => adj (S.V k)) z
def Dm (z : Ten X Y) : Ten X Y := Out' (fun t => mul (B t) (In rule z t)) - fun k => mul (S.V k) (mul S.Ci (S.down rule z))
/-- `∑ j, Dm_jᵀ diag (w j) u_j`, up to the sign of each row. -/
def back (u : Ten X Y) (k : ℕ) (f : Fin 3) (a : X) (y : Y) : ℝ :=
  (S.Dm B (fun k f a y => (sgn a * lsg (spin y) f : ℝ) • rev (weigh (fun j a _ => w j a) u k f a y)) k f a y).c3
def twice (z : ℕ → Fin 3 → X → Y → ℝ) := S.back B w (S.Dm B fun k f a y => .ofReal (z k f a y))

def vt (i : Slot X) (c : X) : Jet := if spin c = n ∧ ok (spin i.2.2) n i.2.1 then proj (p - chg c) (S.V i.1 i.2.1 i.2.2 c) else 0
def kv (i e : Slot X) : Jet := ∑ c, ∑ d, (met n e * cgs n e * sgn d) • (S.vt n p i c * S.Ci 0 c d * swp (S.vt n q e d))
def km (i e : Slot X) : Jet := kb B n p q i e - S.kv n p q i e
def fwd (y : Sec) (e : box X) (i : Fin 4 × box X) : ℝ := Jet.c i.1 (S.km B y.1 (y.2 + Q i.1) y.2 i.2 e)
def bwd (y : Sec) (e : Slot X) (i : Fin 4 × box X) : ℝ :=
  met y.1 i.2.1 * w i.1 i.2.1.2.2 (dg i.1 i.2.1.1 i.2.1.2.1 i.2.1.2.2 y) * Jet.c i.1 (swp (S.km B y.1 y.2 (y.2 + Q i.1) e i.2))
/-- The matrix of `twice`: see `twice_eq`. -/
def ker (y : Sec) (i : Slot X) (e : box X) : ℝ := ∑ x, S.bwd B w y i x * S.fwd B y e x
/-- Sector `y`'s share of `|√v (∑ j, Dm_jᵀ diag (w j) Dm_j) √v|_F²`. Where `cg` vanishes, so does the term. -/
def schatten (y : Sec) : ℝ :=
  (y.1 + 1) * ∑ i : box X, ∑ e, S.ker B w y i e ^ 2 * (v i.1.2.2 (dg 0 i.1.1 i.1.2.1 i.1.2.2 y) * cgs y.1 i.1) * colW v y e

theorem _root_.Red.State.Dm_Cen (S : State X) : S.low.Dm (Y := Y) (Cen (S.B rule)) = S.D4 rule := by funext z; simp only [Dm, Cen_mul, Out_Cen]; /-> z : Ten X Y  ⊢ ((Out rule fun t => mul (State.B rule S t) (In rule z t)) - fun k => mul (S.V k) (mul S.Ci (S.low.down rule z))) = State.D4 rule S z -/ rfl

theorem down_eq (z : Ten X Y) {d y} (h : spin d = spin y) : S.down rule z 0 d y = ∑ e ∈ box X, ∑ j,
    (Jet.c j (z e.1 e.2.1 e.2.2 y) * (met (spin y) e * cgs (spin y) e * sgn d)) • (bas j * swp (S.vt (spin y) (chg y + Q j) e d)) := by
  simp only [box, sum_product, Fintype.sum_prod_type_right, down, pair, neutral, h, and_self, if_true, Finset.sum_apply, bil, proj_sum]
  --> ⊢ ∑ x ∈ range rule.K, ∑ x_1, ∑ x_2, ∑ i, proj (chg d - chg y) (↑(stPair (spin y) (spin x_1) (spin y) x_2 i 0) • (adj (S.V x) x_2 d x_1 * z x i x_1 y)) = ∑ x ∈ range rd_K, ∑ x_1, ∑ x_2, ∑ x_3, ((Jet.c x_3) (z x x_2 x_1 y) * (met (spin y) (x, x_2, x_1) * cgs (spin y) (x, x_2, x_1) * ↑(sgn d))) • (bas x_3 * swp (S.vt (spin y) (chg y + Q x_3) (x, x_2, x_1) d))
  refine sum_congr rfl fun k _ => ?_; congr! 2 with a _ f
  --> k : ℕ;  x✝ : k ∈ range rd_K;  a : X;  a✝¹ : a ∈ univ;  f : Fin 3;  a✝ : f ∈ univ
  --> ⊢ ∑ i, proj (chg d - chg y) (↑(stPair (spin y) (spin a) (spin y) f i 0) • (adj (S.V k) f d a * z k i a y)) = ∑ x, ((Jet.c x) (z k f a y) * (met (spin y) (k, f, a) * cgs (spin y) (k, f, a) * ↑(sgn d))) • (bas x * swp (S.vt (spin y) (chg y + Q x) (k, f, a) d))
  rw [Fintype.sum_eq_single f (by simp +contextual [stPair, eq_comm]), proj_smul, proj_by_bas, smul_sum]; congr! 1 with j
  --> j : Fin 4;  a✝ : j ∈ univ
  --> ⊢ ↑(stPair (spin y) (spin a) (spin y) f f 0) • (Jet.c j) (z k f a y) • (bas j * proj (chg d - chg y - Q j) (adj (S.V k) f d a)) = ((Jet.c j) (z k f a y) * …) • (bas j * swp (S.vt (spin y) (chg y + Q j) (k, f, a) d))
  by_cases o : ok (spin a) (spin y) f; swap; /-> o : ¬ok (spin a) (spin y) f -/ simp [stPair, cgs, cg, o]
  --> o : ok (spin a) (spin y) f
  simp only [vt, h, o, true_and, cgs, stPair, adj, proj_smul, swp_proj, neg_sub, sub_sub, mul_smul_comm, met, if_true]; /-> ⊢ ↑(lsg (spin y) f * ↑(cg (spin a) (spin y) f)) • (Jet.c j) (z k f a y) • (↑(sgn a) * ↑(sgn d)) • (bas j * proj (chg d - (chg y + Q j)) (swp (S.V k f a d))) = ((Jet.c j) (z k f a y) * (↑(sgn a) * ↑(lsg (spin y) f) * ↑(cg (spin a) (spin y) f) * ↑(sgn d))) • (bas j * proj (chg d - (chg y + Q j)) (swp (S.V k f a d))) -/ module

theorem Dm_eq (z : Ten X Y) (j k f a y) : Jet.c j (S.Dm B z k f a y) = ∑ e : Fin 4 × box X,
    Jet.c e.1 (z e.2.1.1 e.2.1.2.1 e.2.1.2.2 y) • Jet.c j (bas e.1 * S.km B (spin y) (chg y + Q j) (chg y + Q e.1) (k, f, a) e.2) := by
  simp only [Dm, km, Pi.sub_apply, mul_sub, map_sub, smul_sub, sum_sub_distrib, ← map_smul, ← map_sum]; congr 1
  --> ⊢ (Jet.c j) (Out' (fun t => mul (B t) (In rule z t)) k f a y) = (Jet.c j) (∑ x, (Jet.c x.1) (z (↑x.2).1 (↑x.2).2.1 (↑x.2).2.2 y) • (bas x.1 * kb B (spin y) (chg y + Q j) (chg y + Q x.1) (k, f, a) ↑x.2))
  · have e (M : Fin 3 → Jet) : ![M 2, M 1, rd_r • M 2 - M 0] f = ∑ x, ![![0, 0, 1], ![0, 1, 0], ![-1, 0, rd_r]] f x • M x := by
      fin_cases f <;> simp [Fin.sum_univ_three, neg_add_eq_sub]
    have h (F : Fin 3 → ℝ) : algebraMap ℝ Jet (Ch.tot F) = Ch.tot (algebraMap ℝ Jet <| F ·) := map_sum ..
    simp only [Out', c_jet, ← map_sum, fun t => e (mul (B t) (In rule z t) · a y), Fintype.sum_prod_type, sub_sub, neg_sub,
      fun i p q => sum_box fun e => Jet.c i (z e.1 e.2.1 e.2.2 y) • (bas i * kb B (spin y) p q (k, f, a) e)]
    --> ⊢ (Jet.c j) (∑ x ∈ range rd_n, rule.ev x (chg y + Q j - chg a) k * ∑ x_1, ![![0, 0, 1], ![0, 1, 0], ![-1, 0, rd_r]] f x_1 • mul (B x) (In rule z x) x_1 a y) = (Jet.c j) (∑ x, ∑ x_1 ∈ range rd_K, ∑ x_2, ∑ x_3, (Jet.c x) (z x_1 x_2 x_3 y) • (bas x * kb B (spin y) (chg y + Q j) (chg y + Q x) (k, f, a) (x_1, x_2, x_3)))
    refine congrArg _ ?_; /-> ⊢ ∑ x ∈ range rd_n, … = ∑ x, … -/ sums [bil, In, kb, sum_range, Algebra.smul_def, sub_sub, fs, map_mul, h]
  --> ⊢ (Jet.c j) (mul (S.V k) (mul S.Ci (S.down rule z)) f a y) = (Jet.c j) (∑ x, (Jet.c x.1) (z (↑x.2).1 (↑x.2).2.1 (↑x.2).2.2 y) • (bas x.1 * S.kv (spin y) (chg y + Q j) (chg y + Q x.1) (k, f, a) ↑x.2))
  have h : neutral (mul S.Ci (S.down rule z)) = mul S.Ci (S.down rule z) := by rw [neutral_mul_eq S.neuCi, down, pair, neutral_neutral]
  trans Jet.c j (∑ c, S.vt (spin y) (chg y + Q j) (k, f, a) c * mul S.Ci (S.down rule z) 0 c y)
  --> ⊢ … = (Jet.c j) (∑ c, S.vt (spin y) (chg y + Q j) (k, f, a) c * mul S.Ci (S.down rule z) 0 c y)
  · rw [mul_neu h, map_sum, map_sum, ← h]; congr! 1 with c
    --> c : X;  a✝ : c ∈ univ
    --> ⊢ (Jet.c j) (if spin c = spin y ∧ ok (spin a) (spin y) f then S.V k f a c * neutral (mul S.Ci (S.down rule z)) 0 c y else 0) = (Jet.c j) (… * neutral (mul S.Ci (S.down rule z)) 0 c y)
    have e (x) : Jet.c j x = Jet.c j (proj (Q j) x) := by simp
    simp only [vt]; split; swap; /-> h✝ : ¬(spin c = spin y ∧ ok (spin a) (spin y) f)  ⊢ (Jet.c j) 0 = (Jet.c j) (0 * neutral (mul S.Ci (S.down rule z)) 0 c y) -/ simp
    --> h✝ : spin c = spin y ∧ ok (spin a) (spin y) f
    --> ⊢ (Jet.c j) (S.V k f a c * …) = (Jet.c j) (proj (chg y + Q j - chg c) (S.V k f a c) * …)
    rw [e, e (proj .. * _)]; simp only [neutral, *, and_self, if_true, mul_proj, proj_proj, -e]; rw [if_pos (by ring)]; congr 3; /-> ⊢ Q j - (chg c - chg y) = chg y + Q j - chg c -/ ring
  --> ⊢ (Jet.c j) (∑ c, S.vt (spin y) (chg y + Q j) (k, f, a) c * mul S.Ci (S.down rule z) 0 c y) = …
  rw [Fintype.sum_prod_type_right]; simp only [kv, mul_sum, smul_sum, sum_comm (α := X) (γ := Fin 4), sum_comm (α := X) (γ := box X)]
  --> ⊢ … = (Jet.c j) (∑ x, ∑ y_1, ∑ x_1, ∑ x_2, (Jet.c x_2) (z (↑x_1).1 (↑x_1).2.1 (↑x_1).2.2 y) • (bas x_2 * (met (spin y) ↑x_1 * cgs (spin y) ↑x_1 * ↑(sgn y_1)) • (S.vt (spin y) (chg y + Q j) (k, f, a) x * S.Ci 0 x y_1 * swp (S.vt (spin y) (chg y + Q x_2) (↑x_1) y_1))))
  congr! 2 with c
  --> c : X;  a✝ : c ∈ univ
  --> ⊢ … = ∑ y_1, ∑ x, ∑ x_1, (Jet.c x_1) (z (↑x).1 (↑x).2.1 (↑x).2.2 y) • (bas x_1 * (met (spin y) ↑x * cgs (spin y) ↑x * ↑(sgn y_1)) • (S.vt (spin y) (chg y + Q j) (k, f, a) c * S.Ci 0 c y_1 * swp (S.vt (spin y) (chg y + Q x_1) (↑x) y_1)))
  by_cases e : spin c = spin y; swap; /-> e : ¬spin c = spin y -/ simp [vt, e]
  --> e : spin c = spin y
  rw [mul_neu (M := S.down rule z) (neutral_neutral _), mul_sum]; congr! 1 with d
  --> d : X;  a✝ : d ∈ univ
  --> ⊢ (… * if spin d = spin y ∧ ok (spin c) (spin y) 0 then S.Ci 0 c d * S.down rule z 0 d y else 0) = ∑ x, ∑ x_1, … • (bas x_1 * (met (spin y) ↑x * cgs (spin y) ↑x * ↑(sgn d)) • (… * S.Ci 0 c d * swp (S.vt (spin y) (chg y + Q x_1) (↑x) d)))
  by_cases h : spin d = spin y; swap; /-> h : ¬spin d = spin y -/ simp [vt, h]
  --> h : spin d = spin y
  rw [if_pos ⟨h, e⟩, S.down_eq z h, ← sum_coe_sort]; /-> ⊢ … * (S.Ci 0 c d * ∑ i, ∑ j, ((Jet.c j) (z (↑i).1 (↑i).2.1 (↑i).2.2 y) * (met (spin y) ↑i * cgs (spin y) ↑i * ↑(sgn d))) • (bas j * swp (S.vt (spin y) (chg y + Q j) (↑i) d))) = … -/ sums [Algebra.smul_def, map_mul]

theorem back_lin (u : Ten X Y) (k f a y) : S.back B w u k f a y = ∑ i, S.bwd B w (sec y) (k, f, a) i * Jet.c i.1 (u i.2.1.1 i.2.1.2.1 i.2.1.2.2 y) := by
  refine (S.Dm_eq B _ 3 ..).trans ?_
  --> ⊢ ∑ e, (Jet.c e.1) ((↑(sgn (↑e.2).2.2) * ↑(lsg (spin y) (↑e.2).2.1)) • rev (weigh (fun j a x => w j a) u (↑e.2).1 (↑e.2).2.1 (↑e.2).2.2 y)) • (Jet.c 3) (bas e.1 * S.km B (spin y) (chg y + Q 3) (chg y + Q e.1) (k, f, a) ↑e.2) = …
  simp only [Fintype.sum_prod_type_right]; congr! 1
  --> x✝ : ↥(box X);  a✝ : x✝ ∈ univ
  --> ⊢ ∑ x, (Jet.c x) ((↑(sgn (↑x✝).2.2) * ↑(lsg (spin y) (↑x✝).2.1)) • rev (weigh (fun j a x => w j a) u (↑x✝).1 (↑x✝).2.1 (↑x✝).2.2 y)) • (Jet.c 3) (bas x * S.km B (spin y) (chg y + Q 3) (chg y + Q x) (k, f, a) ↑x✝) = ∑ x, S.bwd B w (sec y) (k, f, a) (x, x✝) * (Jet.c x) (u (↑x✝).1 (↑x✝).2.1 (↑x✝).2.2 y)
  simp [Fin.sum_univ_four, bwd, met, weigh, bas, Q, dg, show (sec y).1 = spin y ∧ (sec y).2 = chg y from ⟨rfl, rfl⟩]; ring

theorem twice_eq (z : ℕ → Fin 3 → X → Y → ℝ) (k f a y) : S.twice B w z k f a y = ∑ e, S.ker B w (sec y) (k, f, a) e * z e.1.1 e.1.2.1 e.1.2.2 y := by
  simp only [twice, back_lin, ker, sum_mul]; rw [sum_comm]; congr! 1 with i
  --> i : Fin 4 × ↥(box X);  a✝ : i ∈ univ
  --> ⊢ S.bwd B w (sec y) (k, f, a) i * (Jet.c i.1) (S.Dm B (fun k f a y => Jet.ofReal (z k f a y)) (↑i.2).1 (↑i.2).2.1 (↑i.2).2.2 y) = ∑ x, S.bwd B w (sec y) (k, f, a) i * S.fwd B (sec y) x i * z (↑x).1 (↑x).2.1 (↑x).2.2 y
  rw [Dm_eq, Fintype.sum_prod_type_right, mul_sum]; congr! 1
  --> x✝ : ↥(box X);  a✝ : x✝ ∈ univ
  --> ⊢ S.bwd B w (sec y) (k, f, a) i * ∑ x, (Jet.c (x, x✝).1) (Jet.ofReal (z (↑(x, x✝).2).1 (↑(x, x✝).2).2.1 (↑(x, x✝).2).2.2 y)) • (Jet.c i.1) (bas (x, x✝).1 * S.km B (spin y) (chg y + Q i.1) (chg y + Q (x, x✝).1) ((↑i.2).1, (↑i.2).2.1, (↑i.2).2.2) ↑(x, x✝).2) = S.bwd B w (sec y) (k, f, a) i * S.fwd B (sec y) x✝ i * z (↑x✝).1 (↑x✝).2.1 (↑x✝).2.2 y
  simp [Fin.sum_univ_four, fwd, sec, show bas 0 = 1 ∧ Q 0 = 0 from ⟨rfl, rfl⟩]; /-> ⊢ S.bwd B w (spin y, chg y) (k, f, a) i * (z (↑x✝).1 (↑x✝).2.1 (↑x✝).2.2 y * (Jet.c i.1) (S.km B (spin y) (chg y + Q i.1) (chg y) ↑i.2 ↑x✝)) = S.bwd B w (spin y, chg y) (k, f, a) i * (Jet.c i.1) (S.km B (spin y) (chg y + Q i.1) (chg y) ↑i.2 ↑x✝) * z (↑x✝).1 (↑x✝).2.1 (↑x✝).2.2 y -/ ring

variable {B w v} (hB : ∀ t, adj (B t) = B t)
include hB

theorem km_tr (i e) : (met n e * cgs n e) • swp (S.km B n q p e i) = (met n i * cgs n i) • S.km B n p q i e := by
  simp only [km, kb, kv, swp_sub, smul_sub, swp_sum, smul_sum, swp_smul, swp_mul, swp_swp]; refine congrArg₂ _ ?_ (sum_comm.trans ?_)
  --> ⊢ ∑ x ∈ range rd_n, ∑ x_1, (met n e * cgs n e) • fs (spin e.2.2) (spin i.2.2) n e.2.1 i.2.1 x_1 • (swp (rule.ev x (q - chg e.2.2) e.1) * swp (B x x_1 e.2.2 i.2.2) * swp (rule.ev x (chg i.2.2 - p) i.1)) = ∑ x ∈ range rd_n, ∑ x_1, (met n i * cgs n i) • fs (spin i.2.2) (spin e.2.2) n i.2.1 e.2.1 x_1 • (rule.ev x (p - chg i.2.2) i.1 * B x x_1 i.2.2 e.2.2 * rule.ev x (chg e.2.2 - q) e.1)
  all_goals refine sum_congr rfl fun t _ => sum_congr rfl fun f _ => ?_
  --> t : ℕ;  x✝¹ : t ∈ range rd_n;  f : Fin 3;  x✝ : f ∈ univ
  --> ⊢ (met n e * cgs n e) • fs (spin e.2.2) (spin i.2.2) n e.2.1 i.2.1 f • (swp (rule.ev t (q - chg e.2.2) e.1) * swp (B t f e.2.2 i.2.2) * swp (rule.ev t (chg i.2.2 - p) i.1)) = (met n i * cgs n i) • fs (spin i.2.2) (spin e.2.2) n i.2.1 e.2.1 f • (rule.ev t (p - chg i.2.2) i.1 * B t f i.2.2 e.2.2 * rule.ev t (chg e.2.2 - q) e.1)
  · conv_rhs => rw [← hB]
    --> ⊢ … = (met n i * cgs n i) • … • (rule.ev t (p - chg i.2.2) i.1 * adj (B t) f i.2.2 e.2.2 * rule.ev t (chg e.2.2 - q) e.1)
    simp only [adj, ← rule_ev_neg, neg_sub, mul_smul_comm, smul_mul_assoc, smul_smul, met]
    --> ⊢ (↑(sgn e.2.2) * ↑(lsg n e.2.1) * cgs n e * …) • (rule.ev t (chg e.2.2 - q) e.1 * swp (B t f e.2.2 i.2.2) * rule.ev t (p - chg i.2.2) i.1) = (↑(sgn i.2.2) * ↑(lsg n i.2.1) * cgs n i * (… * (↑(sgn e.2.2) * ↑(sgn i.2.2)))) • (rule.ev t (p - chg i.2.2) i.1 * swp (B t f e.2.2 i.2.2) * rule.ev t (chg e.2.2 - q) e.1)
    refine congrArg₂ _ ?_ (by ring); rw [← mul_one (_ * _), ← sgn_sq i.2.2, cgs, cgs]
    --> ⊢ ↑(sgn e.2.2) * ↑(lsg n e.2.1) * ↑(cg (spin e.2.2) n e.2.1) * … * ↑(sgn i.2.2) ^ 2 = ↑(sgn i.2.2) * ↑(lsg n i.2.1) * ↑(cg (spin i.2.2) n i.2.1) * …
    linear_combination sgn e.2.2 * sgn i.2.2 ^ 2 * fs_tr (spin i.2.2) (spin e.2.2) n i.2.1 e.2.1 f
  --> t : X;  x✝¹ : t ∈ univ;  f : X;  x✝ : f ∈ univ
  --> ⊢ (met n e * cgs n e) • (met n i * cgs n i * ↑(sgn t)) • (swp (S.vt n q e f) * swp (S.Ci 0 f t) * S.vt n p i t) = (met n i * cgs n i) • (met n e * cgs n e * ↑(sgn f)) • (S.vt n p i t * S.Ci 0 t f * swp (S.vt n q e f))
  conv_rhs => rw [← S.adjCi]
  --> ⊢ … = (met n i * cgs n i) • (met n e * cgs n e * ↑(sgn f)) • (S.vt n p i t * adj S.Ci 0 t f * swp (S.vt n q e f))
  simp only [adj, mul_smul_comm, smul_mul_assoc, smul_smul]
  --> ⊢ (met n e * cgs n e * (met n i * cgs n i * ↑(sgn t))) • … = (met n i * cgs n i * (met n e * cgs n e * ↑(sgn f) * (↑(sgn f) * ↑(sgn t)))) • (S.vt n p i t * swp (S.Ci 0 f t) * swp (S.vt n q e f))
  exact congrArg₂ _ (by grind only [sgn_sq f]) (by ring)

theorem bwd_sq (y) (e : box X) (x : _ → ℝ) : (∑ i, S.bwd B w y e i * x i) ^ 2 * (v e.1.2.2 (dg 0 e.1.1 e.1.2.1 e.1.2.2 y) * cgs y.1 e.1) =
    colW v y e * (∑ i, rowW w y i * S.fwd B y e i * x i) ^ 2 := by
  have this (i) : rowW w y i * S.fwd B y e i = met y.1 e.1 * cgs y.1 e.1 * S.bwd B w y e i := by
    have := congr(Jet.c i.1 $(S.km_tr y.1 (y.2 + Q i.1) y.2 hB i.2 e))
    --> this : (Jet.c i.1) ((met y.1 ↑e * cgs y.1 ↑e) • swp (S.km B y.1 y.2 (y.2 + Q i.1) ↑e ↑i.2)) = (Jet.c i.1) ((met y.1 ↑i.2 * cgs y.1 ↑i.2) • S.km B y.1 (y.2 + Q i.1) y.2 ↑i.2 ↑e)
    simp only [map_smul, smul_eq_mul] at this; unfold rowW fwd bwd; grind only [met_sq y.1 i.2.1]
  simp only [this, mul_assoc, ← mul_sum, mul_pow, met_sq, colW]; /-> ⊢ … = v (↑e).2.2 (dg 0 (↑e).1 (↑e).2.1 (↑e).2.2 y) / cgs y.1 ↑e * (1 * (cgs y.1 ↑e ^ 2 * (∑ i, S.bwd B w y (↑e) i * x i) ^ 2)) -/ grind only

theorem schatten_eq (y) : S.schatten B w v y = (y.1 + 1) * s4 (colW v y) (rowW w y) (S.fwd B y) := by
  simp only [schatten, ker, S.bwd_sq hB, s4, mul_right_comm _ (_ ^ 2)]

variable (hw : ∀ j a d, 0 ≤ w j a d) (hv : ∀ a d, 0 ≤ v a d)

omit hB in include hw in theorem _root_.Red.rowW_pos (y i) : 0 ≤ rowW w y i := mul_nonneg (hw ..) (Nat.cast_nonneg _)
omit hB in include hv in theorem _root_.Red.colW_pos (y i) : 0 ≤ colW v y i := div_nonneg (hv ..) (Nat.cast_nonneg _)
include hw hv

theorem back_le (u : Ten X Y) (y : Y) : ∑ k ∈ range rd_K, ∑ f, ∑ a, v a (dg 0 k f a y) * cg (spin a) (spin y) f * S.back B w u k f a y ^ 2 ≤
    √(S.schatten B w v (sec y) / (spin y + 1)) * ∑ j, ∑ k ∈ range rd_K, ∑ f, ∑ a, w j a (dg j k f a y) * cg (spin a) (spin y) f * Jet.c j (u k f a y) ^ 2 := by
  rw [S.schatten_eq hB, show (sec y).1 = spin y from rfl, mul_div_cancel_left₀ _ (by positivity)]
  --> ⊢ … ≤ √(s4 (colW v (sec y)) (rowW w (sec y)) (S.fwd B (sec y))) * …
  convert s4_op (colW_pos hv (sec y)) (rowW_pos hw (sec y)) fun i => Jet.c i.1 (u i.2.1.1 i.2.1.2.1 i.2.1.2.2 y) using 1
  rotate_left; rw [Fintype.sum_prod_type]; congr! 2 with j
  --> j : Fin 4;  a✝ : j ∈ univ
  --> ⊢ … = ∑ y_1, rowW w (sec y) (j, y_1) * (Jet.c (j, y_1).1) (u (↑(j, y_1).2).1 (↑(j, y_1).2).2.1 (↑(j, y_1).2).2.2 y) ^ 2
  exact (sum_box fun (k, f, a) => w j a (dg j k f a y) * cg (spin a) (spin y) f * Jet.c j (u k f a y) ^ 2).symm
  --> ⊢ … = ∑ i, colW v (sec y) i * (∑ e, rowW w (sec y) e * S.fwd B (sec y) i e * (Jet.c e.1) (u (↑e.2).1 (↑e.2).2.1 (↑e.2).2.2 y)) ^ 2
  refine (sum_box fun (k, f, a) => v a (dg 0 k f a y) * cg (spin a) (spin y) f * S.back B w u k f a y ^ 2).symm.trans ?_
  --> ⊢ (∑ i, match ↑i with | (k, f, a) => …) = …
  simp only [← S.bwd_sq hB, back_lin, mul_comm (_ ^ 2)]; /-> ⊢ ∑ x, v x.1.2.2 (dg 0 x.1.1 x.1.2.1 x.1.2.2 y) * ↑(cg (spin x.1.2.2) (spin y) x.1.2.1) * (∑ i, S.bwd B w (sec y) (x.1.1, x.1.2.1, x.1.2.2) i * (Jet.c i.1) (u (↑i.2).1 (↑i.2).2.1 (↑i.2).2.2 y)) ^ 2 = ∑ x, v (↑x).2.2 (dg 0 (↑x).1 (↑x).2.1 (↑x).2.2 (sec y)) * cgs (sec y).1 ↑x * (∑ i, S.bwd B w (sec y) (↑x) i * (Jet.c i.1) (u (↑i.2).1 (↑i.2).2.1 (↑i.2).2.2 y)) ^ 2 -/ rfl

theorem schatten_mono {w' : Fin 4 → X → ℕ → ℝ} {v' : X → ℕ → ℝ} {c} (h : ∀ j a d, w j a d ≤ c * w' j a d) (k : ∀ a d, v a d ≤ v' a d) (y) :
    S.schatten B w v y ≤ c ^ 2 * S.schatten B w' v' y := by
  rw [S.schatten_eq hB, S.schatten_eq hB, mul_left_comm]; gcongr
  --> ⊢ s4 (colW v y) (rowW w y) (S.fwd B y) ≤ c ^ 2 * s4 (colW v' y) (rowW w' y) (S.fwd B y)
  refine s4_mono (colW_pos hv y) (rowW_pos hw y) (fun _ => ?_) fun _ => ?_ <;> simp only [colW, rowW, cgs, ← mul_assoc] <;> gcongr <;> simp only [h, k]

omit hw hv in
theorem schatten_mir {σ : X → X} {ε : X → ℝ} (i : σ.Involutive) (e : ∀ a, spin (σ a) = spin a ∧ chg (σ a) = -chg a ∧ sgn (σ a) = sgn a) (s : ∀ a, ε a ^ 2 = 1)
    (h : ∀ t, ∀ M ∈ [B t, S.V t, S.Ci], ∀ f a b, M f (σ a) (σ b) = (ε a * ε b) • swp (M f a b)) :
    S.schatten B w v (n, -q) = S.schatten B (fun j a => w (![0, 2, 1, 3] j) (σ a)) (v ∘ σ) (n, q) := by
  simp only [List.forall_mem_cons, forall_and, forall_const] at h
  --> h : (∀ (x : ℕ) (f : Fin 3) (a b : X), B x f (σ a) (σ b) = (ε a * ε b) • swp (B x f a b)) ∧ (∀ (x : ℕ) (f : Fin 3) (a b : X), S.V x f (σ a) (σ b) = (ε a * ε b) • swp (S.V x f a b)) ∧ (∀ (f : Fin 3) (a b : X), S.Ci f (σ a) (σ b) = (ε a * ε b) • swp (S.Ci f a b)) ∧ ∀ x ∈ [], ∀ (f : Fin 3) (a b : X), x f (σ a) (σ b) = (ε a * ε b) • swp (x f a b)
  let τ : box X ≃ box X := (Equiv.prodCongr (.refl _) (.prodCongr (.refl _) i.toPerm)).subtypeEquiv (by simp [box])
  have t (x) : (τ x).1 = (x.1.1, x.1.2.1, σ x.1.2.2) := rfl
  have a (p x c) : S.vt n (-p) (τ x) (σ c) = (ε x.1.2.2 * ε c) • swp (S.vt n p x c) := by
    simp only [vt, t, e, h]; /-> ⊢ (if spin c = n ∧ ok (spin (↑x).2.2) n (↑x).2.1 then proj (-p - -chg c) ((ε (↑x).2.2 * ε c) • swp (S.V (↑x).1 (↑x).2.1 (↑x).2.2 c)) else 0) = (ε (↑x).2.2 * ε c) • swp (if spin c = n ∧ ok (spin (↑x).2.2) n (↑x).2.1 then proj (p - chg c) (S.V (↑x).1 (↑x).2.1 (↑x).2.2 c) else 0) -/ split <;> simp [proj_smul, neg_add_eq_sub]
  have b (p x y) : S.km B n (-p) (-q) (τ x) (τ y) = (ε x.1.2.2 * ε y.1.2.2) • swp (S.km B n p q x y) := by
    simp only [km, kb, kv, swp_sub, smul_sub, swp_sum, smul_sum, swp_smul, swp_mul]; refine congrArg₂ _ ?_ ?_
    · simp only [t, e, h, ← rule_ev_neg, neg_sub_neg, neg_sub, mul_smul_comm, smul_mul_assoc, smul_comm (fs ..)]
    --> ⊢ ∑ c, ∑ d, (met n ↑(τ y) * cgs n ↑(τ y) * ↑(sgn d)) • (S.vt n (-p) (↑(τ x)) c * S.Ci 0 c d * swp (S.vt n (-q) (↑(τ y)) d)) = ∑ x_1, ∑ x_2, (ε (↑x).2.2 * ε (↑y).2.2) • (met n ↑y * cgs n ↑y * ↑(sgn x_2)) • (swp (S.vt n p (↑x) x_1) * swp (S.Ci 0 x_1 x_2) * swp (swp (S.vt n q (↑y) x_2)))
    iterate 2 rw [← i.bijective.sum_comp]; refine sum_congr rfl fun _ _ => ?_
    --> x✝³ : X;  x✝² : x✝³ ∈ univ;  x✝¹ : X;  x✝ : x✝¹ ∈ univ
    --> ⊢ (met n ↑(τ y) * cgs n ↑(τ y) * ↑(sgn (σ x✝¹))) • (S.vt n (-p) (↑(τ x)) (σ x✝³) * S.Ci 0 (σ x✝³) (σ x✝¹) * swp (S.vt n (-q) (↑(τ y)) (σ x✝¹))) = (ε (↑x).2.2 * ε (↑y).2.2) • (met n ↑y * cgs n ↑y * ↑(sgn x✝¹)) • (swp (S.vt n p (↑x) x✝³) * swp (S.Ci 0 x✝³ x✝¹) * swp (swp (S.vt n q (↑y) x✝¹)))
    simp only [a, h, swp_smul, mul_smul_comm, smul_mul_assoc, smul_smul]; congr! 1; simp only [met, cgs, t, e]; ring_nf; /-> ⊢ ↑(sgn (↑y).2.2) * ↑(lsg n (↑y).2.1) * ↑(cg (spin (↑y).2.2) n (↑y).2.1) * ↑(sgn x✝¹) * ε (↑y).2.2 * ε x✝¹ ^ 2 * ε x✝³ ^ 2 * ε (↑x).2.2 = ↑(sgn (↑y).2.2) * ↑(lsg n (↑y).2.1) * ↑(cg (spin (↑y).2.2) n (↑y).2.1) * ↑(sgn x✝¹) * ε (↑y).2.2 * ε (↑x).2.2 -/ simp only [s, mul_one]
  simp only [S.schatten_eq hB, s4]; congr 1
  --> ⊢ ∑ i, ∑ k, colW v (n, -q) i * colW v (n, -q) k * (∑ e, rowW w (n, -q) e * S.fwd B (n, -q) i e * S.fwd B (n, -q) k e) ^ 2 = ∑ i, ∑ k, colW (v ∘ σ) (n, q) i * colW (v ∘ σ) (n, q) k * (∑ e, rowW … (n, q) e * S.fwd B (n, q) i e * S.fwd B (n, q) k e) ^ 2
  rw [← τ.sum_comp]; refine sum_congr rfl fun x _ => ?_
  --> x : ↥(box X);  x✝ : x ∈ univ
  --> ⊢ ∑ k, colW v (n, -q) (τ x) * colW v (n, -q) k * (∑ e, rowW w (n, -q) e * S.fwd B (n, -q) (τ x) e * S.fwd B (n, -q) k e) ^ 2 = ∑ k, colW (v ∘ σ) (n, q) x * colW (v ∘ σ) (n, q) k * (∑ e, … * S.fwd B (n, q) x e * S.fwd B (n, q) k e) ^ 2
  rw [← τ.sum_comp]; refine sum_congr rfl fun y _ => ?_
  --> y : ↥(box X);  x✝ : y ∈ univ
  --> ⊢ colW v (n, -q) (τ x) * colW v (n, -q) (τ y) * (∑ e, … * S.fwd B (n, -q) (τ y) e) ^ 2 = colW (v ∘ σ) (n, q) x * colW (v ∘ σ) (n, q) y * (∑ e, … * S.fwd B (n, q) y e) ^ 2
  have d (j k f a) : dg (![0, 2, 1, 3] j) k f (σ a) (n, -q) = dg j k f a (n, q) := by fin_cases j <;> simp [dg, e, Q, chg] <;> omega
  congr 1; simp only [colW, cgs, t, e, ← d 0]; rfl
  --> ⊢ (∑ e, rowW w (n, -q) e * S.fwd B (n, -q) (τ x) e * S.fwd B (n, -q) (τ y) e) ^ 2 = (∑ e, rowW (fun j a => w (![0, 2, 1, 3] j) (σ a)) (n, q) e * S.fwd B (n, q) x e * S.fwd B (n, q) y e) ^ 2
  rw [← one_mul (_ ^ 2), ← one_mul 1]; nth_rw 1 [← s x.1.2.2, ← s y.1.2.2, ← mul_pow, ← mul_pow, mul_sum]; congr 1
  --> ⊢ ∑ i, ε (↑x).2.2 * ε (↑y).2.2 * (rowW w (n, -q) i * S.fwd B (n, -q) (τ x) i * S.fwd B (n, -q) (τ y) i) = ∑ e, …
  rw [← ((Function.Involutive.toPerm ![0, 2, 1, 3] (by unfold Function.Involutive; decide)).prodCongr τ).sum_comp]
  --> ⊢ ∑ i, ε (↑x).2.2 * ε (↑y).2.2 * (rowW w (n, -q) ((Equiv.prodCongr (Function.Involutive.toPerm ![0, 2, 1, 3] ⋯) τ) i) * S.fwd B (n, -q) (τ x) ((Equiv.prodCongr (Function.Involutive.toPerm ![0, 2, 1, 3] ⋯) τ) i) * S.fwd B (n, -q) (τ y) ((Equiv.prodCongr (Function.Involutive.toPerm ![0, 2, 1, 3] ⋯) τ) i)) = …
  refine sum_congr rfl fun (j, z) _ => ?_
  --> x✝¹ : Fin (Nat.succ 0).succ.succ.succ × ↥(box X);  j : Fin (Nat.succ 0).succ.succ.succ;  z : ↥(box X)
  --> x✝ : (j, z) ∈ univ
  --> ⊢ ε (↑x).2.2 * ε (↑y).2.2 * (rowW w (n, -q) (… (j, z)) * S.fwd B (n, -q) (τ x) (… (j, z)) * S.fwd B (n, -q) (τ y) (… (j, z))) = rowW … (n, q) (j, z) * S.fwd B (n, q) x (j, z) * S.fwd B (n, q) y (j, z)
  have : Q (![0, 2, 1, 3] j) = -Q j ∧ ∀ x, Jet.c (![0, 2, 1, 3] j) (swp x) = Jet.c j x := by fin_cases j <;> exact ⟨rfl, fun _ => rfl⟩
  simp only [fwd, Equiv.prodCongr_apply, Prod.map, Function.Involutive.coe_toPerm, this, ← neg_add, b, map_smul, smul_eq_mul]
  --> ⊢ ε (↑x).2.2 * ε (↑y).2.2 * (rowW w (n, -q) (![0, 2, 1, 3] j, τ z) * (ε (↑z).2.2 * ε (↑x).2.2 * (Jet.c j) (S.km B n (q + Q j) q ↑z ↑x)) * (ε (↑z).2.2 * ε (↑y).2.2 * (Jet.c j) (S.km B n (q + Q j) q ↑z ↑y))) = … * (Jet.c j) (S.km B n (q + Q j) q ↑z ↑x) * (Jet.c j) (S.km B n (q + Q j) q ↑z ↑y)
  simp only [rowW, cgs, t, e, d]; ring_nf; /-> ⊢ ε (↑x).2.2 ^ 2 * ε (↑y).2.2 ^ 2 * w (![0, 2, 1, 3] j) (σ (↑z).2.2) (dg j (↑z).1 (↑z).2.1 (↑z).2.2 (n, q)) * ↑(cg (spin (↑z).2.2) n (↑z).2.1) * ε (↑z).2.2 ^ 2 * … * … = w (![0, 2, 1, 3] j) (σ (↑z).2.2) (dg j (↑z).1 (↑z).2.1 (↑z).2.2 (n, q)) * ↑(cg (spin (↑z).2.2) n (↑z).2.1) * … * … -/ simp only [s, one_mul, mul_one]

end Low
end
end Red
end

section -- Lc.Calc
/-! Formulas in jets and majorants, as the numerics sees them. Used by tools/topy. -/
namespace Lc
noncomputable section
open Ch Finset
open PowerSeries (coeff)

@[simps] def j3 (f : ℕ → ℝ) : Jet := ⟨f 0, f 1, f 1, f 2⟩

variable (a b : ℕ → ℝ) (r : ℝ) (n : ℕ)

def jmul (j : ℕ) : ℝ := a 0 * b j + if j = 0 then 0 else a j * b 0 + if j = 1 then 0 else 2 * a 1 * b 1
def jpow (j : ℕ) : ℝ := if j = 0 then a 0 ^ n else n * (a 0 ^ (n - 1) * a j + ((j - 1) * (n - 1) : ℕ) * a 0 ^ (n - 2) * a 1 ^ 2)
def jle : Prop := a 0 ≤ b 0 ∧ a 1 ≤ b 1 ∧ a 2 ≤ b 2

theorem j3_ops : (∀ a, |j3 a| = j3 (|a ·|) ∧ (∀ r : ℝ, r • j3 a = j3 (r * a ·)) ∧ ∀ b, j3 a + j3 b = j3 (fun j => a j + b j) ∧ j3 a - j3 b = j3 (fun j => a j - b j) ∧
    j3 a * j3 b = j3 (jmul a b) ∧ j3 a ⊓ j3 b = j3 (fun j => min (a j) (b j)) ∧ j3 a ⊔ j3 b = j3 fun j => max (a j) (b j)) ∧
    (∀ r, .ofReal r = j3 (if · = 0 then r else 0)) ∧ (∀ n : ℕ, n = j3 (if · = 0 then n else 0)) ∧ 1 = j3 (if · = 0 then 1 else 0) ∧ 0 = j3 fun _ => 0 := by
  iterate 3 all_goals (intros; and_intros)
  --> a✝ : ℕ → ℝ  ⊢ |j3 a✝| = j3 fun x => |a✝ x|
  all_goals first | rfl | (ext <;> simp [jmul]; try ring)
theorem j3_ofNat [n.AtLeastTwo] : ofNat(n) = j3 (if · = 0 then OfNat.ofNat n else 0) := by ext <;> simp
theorem j3_pow : j3 a ^ n = j3 (jpow a n) := by
  induction n with
  --> ⊢ j3 a ^ 0 = j3 (jpow a 0)
  | zero => ext <;> simp [jpow]
  --> ih : j3 a ^ n = j3 (jpow a n)  ⊢ j3 a ^ (n + 1) = j3 (jpow a (n + 1))
  | succ n ih => rw [pow_succ, ih]; /-> ⊢ j3 (jpow a n) * j3 a = j3 (jpow a (n + 1)) -/ rcases n with _ | _ | n <;> ext <;> simp [jpow] <;> ring
theorem j3_sum (f : ℕ → ℕ → ℝ) : ∑ i ∈ range n, j3 (f i) = j3 (∑ i ∈ range n, f i ·) := by ext <;> simp
theorem j3_ite (p) {_ : Decidable p} : (if p then j3 a else j3 b) = j3 fun j => if p then a j else b j := by split <;> rfl
theorem j3_out : (∀ b, j3 a ≤ j3 b ↔ jle a b) ∧ (j3 a).c0 = a 0 ∧ (j3 a).c1 = a 1 ∧ (j3 a).c2 = a 1 ∧ (j3 a).c3 = a 2 := by simp [Jet.le_def, jle]
theorem j3_mk (x y z) : ⟨x, y, y, z⟩ = j3 fun j => if j = 0 then x else if j = 1 then y else z := by rfl
theorem coeff_pre (c : Maj) : (∀ x, coeff n (⌜x⌝ * c) = x * coeff n c ∧ coeff n (c * ⌜x⌝) = coeff n c * x) ∧
    coeff n (c * 𝕏) = (if n = 0 then 0 else coeff (n - 1) c) ∧ coeff n (𝕏 * c) = if n = 0 then 0 else coeff (n - 1) c := by cases n <;> simp

scoped macro "jsimp" c:Lean.Parser.Tactic.configItem* "[" l:Lean.Parser.Tactic.simpLemma,* "]" : tactic =>
  `(tactic| simp $c:configItem* -failIfUnchanged (disch := (try simp only [mem_range] at *); omega) only [j3_ops, j3_ofNat, j3_pow, j3_sum, j3_ite, j3_out, j3_mk, ↓coeff_pre,
    coeff_mul, coeff_geo, PowerSeries.coeff_mk, PowerSeries.coeff_C, PowerSeries.coeff_one, PowerSeries.coeff_X, LinearMap.map_add, LinearMap.map_zero,
    map_sum (coeff _), apply_ite (coeff _), PowerSeries.coeff_smul, inv_eq_one_div, and_assoc, $l,*])

end
end Lc
end

section -- Ch.Frame
/-! Rectangles framed by `F` and `C`: strips, cylinders and the four-corner identity. -/
namespace Ch
noncomputable section
open Finset Matrix
open scoped Kronecker

variable {α σ τ X Y Z W X' Y' : Type} [Fintype α] [Fintype σ] [Fintype τ] [Fintype X] [Fintype Y] [Fintype Z] [Fintype W] [Fintype X'] [Fintype Y']
  [Met α] [Met σ] [Met τ] {a b n : ℕ}

section
variable {α β : Type} [Met α] [Met β] (s : α) {B : Ten α β} {B' : Ten β α}
@[simp] theorem par_sq : par s ^ 2 = 1 := by simp [par, mul_pow]
@[simp] theorem par_cj : par (cj s) = par s := by simp [par, mul_comm]
theorem par_word (w : Fin n → α) : par w = ∏ i, par (w i) := by
  simp only [par, prod_mul_distrib, sg]; /-> ⊢ (∏ i, sg (w i)) * ∏ i, sg (cj w i) = (∏ i, sg (w i)) * ∏ x, sg (cj (w x)) -/ exact congrArg _ (Equiv.prod_comp Fin.revPerm (sg <| cj <| w ·))
theorem Rot.half (h : Rot B B') (k : Rot B' B) (u l r d) : B u l r d = sg l * sg r * (sg d * sg u * B (cj d) (cj r) (cj l) (cj u)) := by rw [h, k]
theorem Rot.even (h : Rot B B') (k : Rot B' B) (u l r d) : par l * par d * B u l r d = par u * par r * B u l r d := by
  conv_lhs => rw [h.half k, h.half k]
  --> ⊢ par l * par d * (sg l * sg r * (sg d * sg u * (sg (cj r) * sg (cj l) * (sg (cj u) * sg (cj d) * B (cj (cj u)) (cj (cj l)) (cj (cj r)) (cj (cj d)))))) = par u * par r * B u l r d
  simp only [par, cj_cj]; ring_nf; /-> ⊢ sg l ^ 2 * sg (cj l) ^ 2 * sg d ^ 2 * sg (cj d) ^ 2 * sg r * sg u * sg (cj r) * sg (cj u) * B u l r d = sg r * sg u * sg (cj r) * sg (cj u) * B u l r d -/ simp
theorem ofFn_snoc {α} (w : Fin n → α) (s) : List.ofFn (Fin.snoc w s) = .ofFn w ++ [s] := by rw [List.ofFn_succ']; /-> ⊢ (List.ofFn fun i => Fin.snoc w s i.castSucc).concat (Fin.snoc w s (Fin.last n)) = List.ofFn w ++ [s] -/ simp
end

def Ev (P : Mat X X) (Q : Mat Y Y) (M : σ → Mat X Y) : Prop := ∀ s, P * M s = par s • (M s * Q)
abbrev withPar (τ) [Met τ] [DecidableEq τ] (P : Mat X X) : Mat (X × τ) (X × τ) := P ⊗ₖ diagonal par
/-- `M` at the bottom and `N` at the top. -/
def glue (M : σ → Mat X Y) (N : σ → Mat Z W) : Mat (X × W) (Y × Z) := ∑ s, M s ⊗ₖ (low N s)ᵀ
def cvec (M : τ → Mat X Y) (i : (X × τ) × Y) : Jet := hd M i.1 i.2
def rvec (M : τ → Mat Y X) (i : (X × τ) × Y) : Jet := tl M i.2 i.1

theorem net_eq (B : Ten σ τ) (M₁ : σ → Mat X Y) (M₂ : τ → Mat Y Z) (M₃ : σ → Mat Z W) (M₄) :
    net B M₁ M₂ M₃ M₄ = rvec M₄ ⬝ᵥ glue (lift B M₁) M₃ *ᵥ cvec M₂ := by sums [net, rvec, cvec, glue, lift, hd, tl]

namespace Ev
variable {P : Mat X X} {Q : Mat Y Y} {M : σ → Mat X Y} (h : Ev P Q M)

theorem chain [DecidableEq X] {F : σ → Mat X X} (h : Ev P P F) (n) : Ev P P (wd n (chain F)) := fun w => by
  --> ⊢ P * wd n (Ch.chain F) w = par w • (wd n (Ch.chain F) w * P)
  induction n <;> simp_all [wd, par_word, Fin.prod_univ_succ, rule (h _), mul_assoc, smul_smul, mul_comm]

include h
theorem lift [DecidableEq τ] {B : Ten σ τ} {B'} (r : Rot B B') (r' : Rot B' B) : Ev (withPar τ P) (withPar τ Q) (lift B M) := fun u => by
  --> ⊢ withPar τ P * Ch.lift B M u = par u • (Ch.lift B M u * withPar τ Q)
  simp only [Ch.lift, Matrix.mul_sum, Matrix.sum_mul, smul_sum, ← mul_kronecker_mul, h _]
  --> ⊢ ∑ x, kroneckerMap (fun x1 x2 => x1 * x2) (par x • (M x * Q)) (diagonal par * of fun l r => B u l r x) = ∑ x, par u • kroneckerMap (fun x1 x2 => x1 * x2) (M x * Q) ((of fun l r => B u l r x) * diagonal par)
  congr! 1 with d; ext x y : 1; simp; /-> d : σ;  a✝ : d ∈ univ;  x : X × τ;  y : Y × τ  ⊢ par d * (M d * Q) x.1 y.1 * (par x.2 * B u x.2 y.2 d) = par u * ((M d * Q) x.1 y.1 * (B u x.2 y.2 d * par y.2)) -/ linear_combination r.even r' u x.2 y.2 d * (M d * Q) x.1 y.1
theorem hd [DecidableEq σ] : withPar σ P * hd M = hd M * Q := by
  ext x y : 1
  --> x : X × σ;  y : Y  ⊢ (withPar σ P * Ch.hd M) x y = (Ch.hd M * Q) x y
  have := congr(sg x.2 * par x.2 * $(h (cj x.2)) x.1 y)
  --> this : sg x.2 * par x.2 * (P * M (cj x.2)) x.1 y = sg x.2 * par x.2 * (par (cj x.2) • (M (cj x.2) * Q)) x.1 y
  convert this <;> simp [mul_apply, Fintype.sum_prod_type, diagonal] <;> sums [Ch.hd, low] using (ring_nf <;> simp)
theorem tl [DecidableEq σ] : P * tl M = tl M * withPar σ Q := by
  rw [← mul_tl, funext h]; ext : 1; simp [Ch.tl, mul_apply, Fintype.sum_prod_type, diagonal]; /-> i✝ : X;  j✝ : Y × σ  ⊢ par j✝.2 * ∑ j, M j✝.2 i✝ j * Q j j✝.1 = ∑ x, M j✝.2 i✝ x * (Q x j✝.1 * par j✝.2) -/ sums []
end Ev

variable [DecidableEq α] [DecidableEq X]

theorem glue_chain [DecidableEq Y] (A : σ → Mat Y Y) (F : σ → Mat X X) : glue (wd n (chain A)) (wd n (chain F)) = glue A F ^ n := by
  induction n with
  --> ⊢ glue (wd 0 (chain A)) (wd 0 (chain F)) = glue A F ^ 0
  | zero => simp [glue, low, wd, sg]
  | succ n ih =>
    --> ih : glue (wd n (chain A)) (wd n (chain F)) = glue A F ^ n
    --> ⊢ glue (wd (n + 1) (chain A)) (wd (n + 1) (chain F)) = glue A F ^ (n + 1)
    rw [pow_succ', ← ih]
    --> ⊢ glue (wd (n + 1) (chain A)) (wd (n + 1) (chain F)) = glue A F * glue (wd n (chain A)) (wd n (chain F))
    simp only [glue, sum_fcons (n := n), sum_mul_sum, ← mul_kronecker_mul, low, cj_cons, sg_cons, wd, ofFn_snoc, List.ofFn_cons]
    --> ⊢ ∑ x, ∑ x_1, kroneckerMap (fun x1 x2 => x1 * x2) (chain A (x :: List.ofFn x_1)) ((sg x * sg x_1) • chain F (List.ofFn (cj x_1) ++ [cj x]))ᵀ = ∑ x, ∑ x_1, kroneckerMap (fun x1 x2 => x1 * x2) (A x * chain A (List.ofFn x_1)) ((sg x • F (cj x))ᵀ * (sg x_1 • chain F (List.ofFn (cj x_1)))ᵀ)
    simp [smul_smul, mul_comm]

theorem grow {T : Ten α α} {F : α → Mat X X} {c : Mat X' X} {c' : Mat X Y} {K K' M₂ N₂ M₄ N₄} {M₃ : _ → Mat Z W}
    (h : ∀ w, (hd fun s => c' * M₂ (Fin.cons s w)) = K' * N₂ w) (k : ∀ w, (tl fun s => M₄ (Fin.snoc w s) * c) = N₄ w * K) :
    net (blk T a (b + 1)) (c * wd a (chain F) · * c') M₂ M₃ M₄ =
      net (blk T a b) ((K : Mat X' (X × α)) * wd a (chain (lift T F)) · * (K' : Mat (X × α) Y)) N₂ M₃ N₄ := by
  simp only [net_slide, absorb, lift_chain, h, k]

end
noncomputable section
open Finset Matrix
open scoped Kronecker
variable {α τ X Y : Type} [Fintype α] [Fintype τ] [Fintype X] [Met α] [Met τ] [DecidableEq α] [DecidableEq X]

variable (α X) in structure Frame where
  T : Ten α α
  rot : Rot T T
  F : α → Mat X X
  (C Ci π : Mat X X)
  inv : C * Ci = 1
  ππ : π * π = 1
  πC : π * C = C * π
  πF : Ev π π F

namespace Frame
variable (S : Frame α X) (a b : ℕ)

def A := lift S.T S.F
def V := hd (S.C * S.F ·)
def Vs := tl (S.F · * S.C)
def C' := tl (S.A · * S.V)
def U := S.V * S.Ci
def Us := S.Ci * S.Vs
def D4 := S.C' - S.V * S.Ci * S.Vs
def π' := withPar α S.π
abbrev Fn := wd a (chain S.F)
abbrev An := wd a (chain S.A)

theorem inv' : S.Ci * S.C = 1 := mul_eq_one_comm.1 S.inv
theorem C'_eq : hd (S.Vs * S.A ·) = S.C' := (S.rot.corner ..).trans (by ext : 1; /-> i✝ j✝ : X × α  ⊢ tl (fun x => lift S.T (fun x => S.F x * S.C) x * hd S.F) i✝ j✝ = S.C' i✝ j✝ -/ sums [C', A, V, tl, hd, low, lift])
theorem πA : Ev S.π' S.π' S.A := S.πF.lift S.rot S.rot
theorem πCi : S.π * S.Ci = S.Ci * S.π := by simpa [mul_assoc, S.inv, rule S.inv'] using congr(S.Ci * $S.πC.symm * S.Ci)
theorem πV : S.π' * S.V = S.V * S.π := Ev.hd fun s => by simp [rule S.πC, mul_assoc, S.πF s]
theorem πVs : S.π * S.Vs = S.Vs * S.π' := Ev.tl fun s => by simp [S.πC, mul_assoc, rule (S.πF s)]
theorem πC' : S.π' * S.C' = S.C' * S.π' := Ev.tl fun s => by simp [S.πV, Matrix.mul_assoc, rule (S.πA s)]

def E := glue (lift (flp (hrow (flp S.T) b)) S.F) S.F
def v := cvec (S.C * S.Fn b · * S.C)
def u := rvec (S.π * S.C * S.Fn b · * S.C)
def sign := withPar (Fin b → α) S.π ⊗ₖ S.πᵀ
def Z : Jet := S.u b ⬝ᵥ S.E b ^ a *ᵥ S.v b

theorem E_pow : S.E b ^ a = glue (lift (blk S.T a b) (S.Fn a)) (S.Fn a) := by
  rw [E, ← glue_chain, ← lift_chain]; congr; ext : 4; /-> x✝³ : Fin a → α;  x✝² x✝¹ : Fin b → α;  x✝ : Fin a → α  ⊢ hrow (flp (hrow (flp S.T) b)) a x✝³ x✝² x✝¹ x✝ = blk S.T a b x✝³ x✝² x✝¹ x✝ -/ rw [blk_eq]
theorem Z_eq : S.Z a b = net (blk S.T a b) (S.Fn a) (S.C * S.Fn b · * S.C) (S.Fn a) (S.π * S.C * S.Fn b · * S.C) := by rw [net_eq, ← E_pow]; /-> ⊢ S.Z a b = (rvec fun x => S.π * S.C * S.Fn b x * S.C) ⬝ᵥ S.E b ^ a *ᵥ cvec fun x => S.C * S.Fn b x * S.C -/ rfl

theorem rvec_surj (x : (X × τ) × Y → Jet) : ∃ M, rvec M = x := ⟨fun s => of fun j i => x ((i, s), j), rfl⟩
theorem cvec_surj (x : (X × τ) × Y → Jet) : ∃ M, cvec M = x :=
  ⟨low (low (low fun s => of fun i j => x ((i, s), j))), by ext : 1; /-> x✝ : (X × τ) × Y  ⊢ cvec (low (low (low fun s => of fun i j => x ((i, s), j)))) x✝ = x x✝ -/ simp [cvec, hd]⟩

theorem E_v : S.E b *ᵥ S.v b = cvec (S.Vs * S.An b · * S.V) := dotProduct_eq _ _ fun x => by
  --> ⊢ S.E b *ᵥ S.v b ⬝ᵥ x = (cvec fun x => S.Vs * S.An b x * S.V) ⬝ᵥ x
  obtain ⟨M, rfl⟩ := rvec_surj x
  --> M : (Fin b → α) → Mat X X
  --> ⊢ S.E b *ᵥ S.v b ⬝ᵥ rvec M = (cvec fun x => S.Vs * S.An b x * S.V) ⬝ᵥ rvec M
  rw [← pow_one (S.E b), ← one_mulVec (cvec _), ← pow_zero (S.E b)]
  --> ⊢ S.E b ^ 1 *ᵥ S.v b ⬝ᵥ rvec M = (S.E b ^ 0 *ᵥ cvec fun x => S.Vs * S.An b x * S.V) ⬝ᵥ rvec M
  simp only [dotProduct_comm _ (rvec M), E_pow, v, ← net_eq]
  --> ⊢ net (blk S.T 1 b) (S.Fn 1) (fun x => S.C * S.Fn b x * S.C) (S.Fn 1) M = net (blk S.T 0 b) (S.Fn 0) (fun x => S.Vs * S.An b x * S.V) (S.Fn 0) M
  rw [(S.rot.blk 1 b).net, (S.rot.blk 0 b).net]
  --> ⊢ net (blk S.T b 1) (fun x => S.C * S.Fn b x * S.C) (S.Fn 1) (low (low M)) (S.Fn 1) = net (blk S.T b 0) (fun x => S.Vs * S.An b x * S.V) (S.Fn 0) (low (low M)) (S.Fn 0)
  apply grow <;> simp [Fn, wd, Fin.snoc, V, Vs]

theorem u_E : S.u b ᵥ* S.E b = rvec (S.π * S.Vs * S.An b · * S.V) := dotProduct_eq _ _ fun x => by
  --> ⊢ S.u b ᵥ* S.E b ⬝ᵥ x = (rvec fun x => S.π * S.Vs * S.An b x * S.V) ⬝ᵥ x
  obtain ⟨M, rfl⟩ := cvec_surj x
  --> M : (Fin b → α) → Mat X X
  --> ⊢ S.u b ᵥ* S.E b ⬝ᵥ cvec M = (rvec fun x => S.π * S.Vs * S.An b x * S.V) ⬝ᵥ cvec M
  nth_rw 2 [← one_mulVec (cvec _)]
  --> ⊢ S.u b ᵥ* S.E b ⬝ᵥ cvec M = (rvec fun x => S.π * S.Vs * S.An b x * S.V) ⬝ᵥ 1 *ᵥ cvec M
  rw [← dotProduct_mulVec, ← pow_one (S.E b), ← pow_zero (S.E b)]
  --> ⊢ S.u b ⬝ᵥ S.E b ^ 1 *ᵥ cvec M = (rvec fun x => S.π * S.Vs * S.An b x * S.V) ⬝ᵥ S.E b ^ 0 *ᵥ cvec M
  have e (a N) := (low_four (S.Fn a) ▸ (S.rot.blk b a).net N (S.Fn a) M (low (low (S.Fn a)))).symm
  --> e : ∀ (a : ℕ) (N : (Fin b → α) → Mat X X), net (blk S.T a b) (S.Fn a) M (S.Fn a) N = net (blk S.T b a) N (S.Fn a) M (low (low (S.Fn a)))
  simp only [E_pow, u, ← net_eq, low_four] at e ⊢
  --> ⊢ (net (blk S.T 1 b) (S.Fn 1) M (S.Fn 1) fun x => S.π * S.C * S.Fn b x * S.C) = net (blk S.T 0 b) (S.Fn 0) M (S.Fn 0) …
  rw [e, e]
  --> ⊢ net (blk S.T b 1) (fun x => S.π * S.C * S.Fn b x * S.C) (S.Fn 1) M (low (low (S.Fn 1))) = net (blk S.T b 0) (fun x => S.π * S.Vs * S.An b x * S.V) (S.Fn 0) M (low (low (S.Fn 0)))
  apply grow <;> simp [Fn, wd, Fin.snoc, V, Vs, low_low, par_word, ← mul_tl, rule (S.πF _), mul_assoc]

theorem sign_E : Commute (S.sign b) (S.E b) := by
  rw [← pow_one (S.E b), E_pow]
  --> ⊢ Commute (S.sign b) (glue (lift (blk S.T 1 b) (S.Fn 1)) (S.Fn 1))
  refine .sum_right _ _ _ fun u _ => (commute_iff_eq ..).2 ?_
  --> u : Fin 1 → α;  x✝ : u ∈ univ
  --> ⊢ S.sign b * kroneckerMap (fun x1 x2 => x1 * x2) (lift (blk S.T 1 b) (S.Fn 1) u) (low (S.Fn 1) u)ᵀ = kroneckerMap (fun x1 x2 => x1 * x2) (lift (blk S.T 1 b) (S.Fn 1) u) (low (S.Fn 1) u)ᵀ * S.sign b
  simp only [sign, ← mul_kronecker_mul, ← transpose_mul, (S.πF.chain 1).lift (S.rot.blk _ _) (S.rot.blk _ _) u]
  --> ⊢ kroneckerMap (fun x1 x2 => x1 * x2) (par u • (lift (blk S.T 1 b) (wd 1 (chain S.F)) u * withPar (Fin b → α) S.π)) (low (S.Fn 1) u * S.π)ᵀ = kroneckerMap (fun x1 x2 => x1 * x2) (lift (blk S.T 1 b) (S.Fn 1) u * withPar (Fin b → α) S.π) (S.π * low (S.Fn 1) u)ᵀ
  simp [low, S.πF.chain 1 _, smul_kronecker, kronecker_smul]

theorem sign_v : S.sign b *ᵥ S.v b = S.v b := funext fun i => by
  --> ⊢ (S.sign b *ᵥ S.v b) i = S.v b i
  have := congr(($(Ev.hd (P := S.π) (Q := S.π) (M := (S.C * S.Fn b · * S.C)) fun s => by
    simp [mul_assoc, rule S.πC, rule (S.πF.chain b s)]) * S.π) i.1 i.2)
  --> this : ((withPar (Fin b → α) S.π * hd fun x => S.C * S.Fn b x * S.C) * S.π) i.1 i.2 = ((hd fun x => S.C * S.Fn b x * S.C) * S.π * S.π) i.1 i.2
  rw [Matrix.mul_assoc (hd _), S.ππ, Matrix.mul_one] at this
  --> this : … = hd (fun x => S.C * S.Fn b x * S.C) i.1 i.2
  exact .trans (by sums [sign, v, cvec]) this

def ψ (d : Fin a → α) : Jet := (S.π * S.Fn a d).trace
def φ (u : Fin a → α) : Jet := sg u * S.ψ a (cj u)
def ring : Mat (Fin a → α) (Fin a → α) := of fun u d => ∑ l, par l * hrow S.T a u l l d

theorem ring_pow (u d) : (S.ring a ^ b) u d = ∑ l, par l * blk S.T a b u l l d := by
  induction b generalizing u with
  --> ⊢ (S.ring a ^ 0) u d = ∑ l, par l * blk S.T a 0 u l l d
  | zero => simp [blk, flp, hrow, par_word]
  | succ b ih =>
    --> ih : ∀ (u : Fin a → α), (S.ring a ^ b) u d = ∑ l, par l * blk S.T a b u l l d
    --> ⊢ (S.ring a ^ (b + 1)) u d = ∑ l, par l * blk S.T a (b + 1) u l l d
    simp only [pow_succ', mul_apply, ih, sum_fcons (n := b), blk, flp, row_cons]
    --> ⊢ ∑ x, S.ring a u x * ∑ l, par l * hrow (flp (hrow S.T a)) b l x d l = ∑ x, ∑ x_1, par (Fin.cons x x_1) * ∑ m, hrow S.T a u x x m * hrow (flp (hrow S.T a)) b x_1 m d x_1
    sums [ring, par_word, Fin.prod_univ_succ, Fin.cons_zero, Fin.cons_succ]

theorem trace_lift [DecidableEq τ] (B : Ten _ τ) (u) : (withPar τ S.π * lift B (S.Fn a) u).trace = ∑ d, (∑ l, par l * B u l l d) * S.ψ a d := by
  simp only [lift, mul_sum, trace_sum, ← mul_kronecker_mul, trace_kronecker]; /-> ⊢ ∑ x, (S.π * S.Fn a x).trace * (diagonal par * of fun l r => B u l r x).trace = … -/ simp [ψ, trace, mul_comm]
theorem ring_ψ (u) : (S.ring a *ᵥ S.ψ a) u = (S.π' * S.An a u).trace := by rw [An, A, ← lift_chain, π', trace_lift]; /-> ⊢ (S.ring a *ᵥ S.ψ a) u = ∑ d, (∑ l, par l * hrow S.T a u l l d) * S.ψ a d -/ rfl
theorem φ_ring (d) : (S.φ a ᵥ* S.ring a) d = sg d * (S.ring a *ᵥ S.ψ a) (cj d) := by
  rw [← pow_one (S.ring a), vecMul, dotProduct, sum_cj, mulVec, dotProduct, mul_sum]; congr! 1 with u
  --> u : Fin a → α;  a✝ : u ∈ univ
  --> ⊢ S.φ a (cj u) * (S.ring a ^ 1) (cj u) d = sg d * ((S.ring a ^ 1) (cj d) u * S.ψ a u)
  rw [ring_pow, ring_pow, sum_cj]
  --> ⊢ S.φ a (cj u) * ∑ s, par (cj s) * blk S.T a 1 (cj u) (cj s) (cj s) d = sg d * ((∑ l, par l * blk S.T a 1 (cj d) l l u) * S.ψ a u)
  sums [φ] using (rw [(S.rot.blk _ _).half (S.rot.blk _ _)]; simp; ring_nf; /-> x✝ : Fin 1 → α  ⊢ sg (cj u) ^ 2 * S.ψ a u * par x✝ * sg (cj x✝) ^ 2 * sg d * blk S.T a 1 (cj d) x✝ x✝ u = S.ψ a u * par x✝ * sg d * blk S.T a 1 (cj d) x✝ x✝ u -/ simp)
theorem ψ_even (d) : par d * S.ψ a d = S.ψ a d := by rw [ψ, ← smul_eq_mul, trace_mul_comm, ← trace_smul, ← S.πF.chain, trace_mul_comm]

theorem cylinder : S.φ a ⬝ᵥ S.ring a ^ b *ᵥ S.ψ a = (S.sign b * S.E b ^ a).trace := by
  simp only [E_pow, glue, mul_sum, trace_sum, sign, ← mul_kronecker_mul, trace_kronecker, trace_lift, trace_transpose_mul]
  --> ⊢ S.φ a ⬝ᵥ S.ring a ^ b *ᵥ S.ψ a = ∑ x, (∑ d, (∑ l, par l * blk S.T a b x l l d) * S.ψ a d) * (S.π * low (S.Fn a) x).trace
  simp [dotProduct, mulVec, ring_pow, φ, ψ, low, mul_comm]

def DD := fromBlocks S.D4 0 0 S.C
def ππ' := fromBlocks S.π' 0 0 S.π
def SS (w : List α) := fromBlocks (chain S.A w) (chain S.A w * S.U) (S.Us * chain S.A w) (S.Us * chain S.A w * S.U - chain S.F w)
def side : Bool → Ser α (X × α ⊕ X) (X × α ⊕ X)
  | false, w => fromBlocks 0 0 0 (chain S.F w)
  | true, w => fromBlocks (chain S.A w) (chain S.A w * S.U) (S.Us * chain S.A w) (S.Us * chain S.A w * S.U)
theorem side_eq (w) : S.side false w = fromRows (0 : Mat (X × α) X) 1 * chain S.F w * fromCols (0 : Mat X (X × α)) 1 ∧
    S.side true w = fromRows 1 S.Us * chain S.A w * fromCols 1 S.U := by
  simp only [fromRows_mul _ _ (chain _ _), fromRows_mul_fromCols]; /-> ⊢ S.side false w = fromBlocks (0 * chain S.F w * 0) (0 * chain S.F w * 1) (1 * chain S.F w * 0) (1 * chain S.F w * 1) ∧ S.side true w = fromBlocks (1 * chain S.A w * 1) (1 * chain S.A w * S.U) (S.Us * chain S.A w * 1) (S.Us * chain S.A w * S.U) -/ simp [side]
def four (M₁ M₂ M₃ M₄ : Ser α (X × α ⊕ X) (X × α ⊕ X)) : Jet :=
  net (blk S.T a b) (S.DD * wd a M₁ · * S.DD) (wd b M₂) (S.DD * wd a M₃ · * S.DD) (S.ππ' * wd b M₄ ·)

local macro "blocks" "[" l:Lean.Parser.Tactic.simpLemma,* "]" : tactic =>
  `(tactic| simp [side, DD, ππ', fromBlocks_multiply, fromBlocks_mul_fromRows, fromCols_mul_fromBlocks, fromCols_mul_fromRows, fromBlocks_smul, $l,*])

theorem four_rot (M₁ M₂ M₃ i) : S.four a b M₁ M₂ M₃ (S.side i) = S.four b a M₂ M₃ (S.side i) M₁ := by
  have h : S.ππ' * S.DD = S.DD * S.ππ' := by blocks [S.πC]; /-> ⊢ S.π' * S.D4 = S.D4 * S.π' -/ ssimp [D4, S.πC', rule S.πV, rule S.πCi, S.πVs]
  have k : Ev S.ππ' S.ππ' (wd b (S.side i)) := fun w => by
    --> w : Fin b → α  ⊢ S.ππ' * wd b (S.side i) w = par w • (wd b (S.side i) w * S.ππ')
    cases i <;> blocks [wd, S.πF.chain b w, rule (S.πA.chain b w), U, Us, Matrix.mul_assoc, rule S.πV, rule S.πCi, rule S.πVs]
  rw [four, (S.rot.blk a b).net, low_low, four, net_slide]
  --> ⊢ (net (blk S.T b a) (wd b M₂) (fun x => S.DD * wd a M₃ x * S.DD) (fun s => par s • (S.ππ' * wd b (S.side i) s)) fun x => S.DD * wd a M₁ x * S.DD) = net (blk S.T b a) (wd b M₂) (fun x => S.DD * wd a M₃ x) (fun x => S.DD * wd b (S.side i) x * S.DD) fun x => S.ππ' * wd a M₁ x * S.DD
  simp only [k _, smul_smul, ← sq, par_sq, one_smul]
  --> ⊢ (net (blk S.T b a) (wd b M₂) (fun x => S.DD * wd a M₃ x * S.DD) (fun s => wd b (S.side i) s * S.ππ') fun x => S.DD * wd a M₁ x * S.DD) = …
  simp [net, low, mul_assoc, rule h]

theorem four_grow (i M j) : S.four a (b + 1) (S.side false) (S.side i) M (S.side j) = S.four a b (S.side true) (S.side i) M (S.side j) := by
  have h : S.C * S.Us = S.Vs ∧ S.U * S.C = S.V ∧ S.D4 + S.V * S.Us = S.C' ∧ S.D4 + S.U * S.Vs = S.C' := by
    simp [U, Us, D4, Matrix.mul_assoc, rule S.inv, S.inv']
  have e {Y} [Fintype Y] (R : Mat (X × α ⊕ X) Y) (M : Mat Y Y) (L : Mat Y (X × α ⊕ X)) : S.DD * (R * M * L) * S.DD = S.DD * R * M * (L * S.DD) := by ssimp []
  simp only [four, wd, side_eq, e]
  --> ⊢ (net (blk S.T a (b + 1)) (fun x => S.DD * fromRows 0 1 * chain S.F (List.ofFn x) * (fromCols 0 1 * S.DD)) (wd (b + 1) (S.side i)) (fun x => S.DD * M (List.ofFn x) * S.DD) fun x => S.ππ' * S.side j (List.ofFn x)) = net (blk S.T a b) (fun x => S.DD * fromRows 1 S.Us * chain S.A (List.ofFn x) * (fromCols 1 S.U * S.DD)) (wd b (S.side i)) (fun x => S.DD * M (List.ofFn x) * S.DD) fun x => S.ππ' * S.side j (List.ofFn x)
  refine grow (fun w => ?_) fun w => ?_
  --> w : Fin b → α
  --> ⊢ (hd fun s => fromCols 0 1 * S.DD * wd (b + 1) (S.side i) (Fin.cons s w)) = fromCols 1 S.U * S.DD * wd b (S.side i) w
  · cases i <;> simp only [wd, side_eq, List.ofFn_cons, chain_eq, ← Matrix.mul_assoc, hd_mul _ (fromCols _ _), hd_mul _ (chain _ _)] <;>
      congr 2 <;> blocks [h, C'_eq]; /-> ⊢ (hd fun x => S.C * S.F x) = S.V -/ rfl
  --> w : Fin b → α
  --> ⊢ (tl fun s => S.ππ' * S.side j (List.ofFn (Fin.snoc w s)) * (S.DD * fromRows 0 1)) = S.ππ' * S.side j (List.ofFn w) * (S.DD * fromRows 1 S.Us)
  cases j <;> simp only [side_eq, ofFn_snoc, chain_eq, mul_one, Matrix.mul_assoc, mul_tl] <;> congr 3 <;> blocks [h] <;> rfl

theorem Z_four : S.Z a b = S.four a b (S.side false) (S.side false) (S.side false) (S.side false) := by
  simp only [Z_eq, four, net, low, wd, Fn]
  congr! 5
  --> x✝³ : Fin a → α;  a✝³ : x✝³ ∈ univ;  x✝² : Fin b → α;  a✝² : x✝² ∈ univ;  x✝¹ : Fin b → α
  --> a✝¹ : x✝¹ ∈ univ;  x✝ : Fin a → α;  a✝ : x✝ ∈ univ
  --> ⊢ (chain S.F (List.ofFn x✝) * sg x✝¹ • (S.C * chain S.F (List.ofFn (cj x✝¹)) * S.C) * sg x✝³ • chain S.F (List.ofFn (cj x✝³)) * (S.π * S.C * chain S.F (List.ofFn x✝²) * S.C)).trace = (S.DD * S.side false (List.ofFn x✝) * S.DD * sg x✝¹ • S.side false (List.ofFn (cj x✝¹)) * sg x✝³ • (S.DD * S.side false (List.ofFn (cj x✝³)) * S.DD) * (S.ππ' * S.side false (List.ofFn x✝²))).trace
  have (M : Mat X X) : (fromBlocks (0 : Mat (X × α) _) 0 0 M).trace = M.trace := by simp [trace]
  --> this : ∀ (M : Mat X X), (fromBlocks 0 0 0 M).trace = trace M
  blocks [this]; /-> ⊢ sg x✝³ * (sg x✝¹ * (chain S.F (List.ofFn x✝) * … * chain S.F (List.ofFn (cj x✝³)) * …).trace) = sg x✝³ * (sg x✝¹ * (S.C * chain S.F (List.ofFn x✝) * S.C * chain S.F (List.ofFn (cj x✝¹)) * (S.C * chain S.F (List.ofFn (cj x✝³)) * S.C) * (S.π * chain S.F (List.ofFn x✝²))).trace) -/ simp [mul_assoc, trace_mul_comm S.C, rule S.πC]

theorem Z_comm : S.Z a b = S.Z b a := by rw [Z_four, four_rot, Z_four]

def ρ : Jet := S.Z (a + 2) b - 2 * S.Z (a + 1) b + S.Z a b

theorem four_corner : S.ρ a (b + 2) - 2 * S.ρ a (b + 1) + S.ρ a b = S.four a b S.SS S.SS S.SS S.SS := by
  let N (a b i j k l) := S.four a b (S.side i) (S.side j) (S.side k) (S.side l)
  have r (a b i j k l) : N a b i j k l = N b a j k l i := S.four_rot ..
  have g1 (a b j k l) : N a (b + 1) false j k l = N a b true j k l := S.four_grow ..
  have g2 (a b i k l) : N (a + 1) b i false k l = N a b i true k l := by rw [r, g1, ← r]
  have g3 (a b i j l) : N a (b + 1) i j false l = N a b i j true l := by rw [r, g2, ← r]
  have g4 (a b i j k) : N (a + 1) b i j k false = N a b i j k true := by rw [r, g3, ← r]
  have e : S.SS = S.side true - S.side false := funext fun w => by blocks [SS, sub_eq_add_neg, fromBlocks_neg, fromBlocks_add]
  simp only [N] at g1 g2 g3 g4
  --> g1 : ∀ (a b : ℕ) (j k l : Bool), S.four a (b + 1) (S.side false) (S.side j) (S.side k) (S.side l) = S.four a b (S.side true) (S.side j) (S.side k) (S.side l)
  --> g2 : ∀ (a b : ℕ) (i k l : Bool), S.four (a + 1) b (S.side i) (S.side false) (S.side k) (S.side l) = S.four a b (S.side i) (S.side true) (S.side k) (S.side l)
  --> g3 : ∀ (a b : ℕ) (i j l : Bool), S.four a (b + 1) (S.side i) (S.side j) (S.side false) (S.side l) = S.four a b (S.side i) (S.side j) (S.side true) (S.side l)
  --> g4 : ∀ (a b : ℕ) (i j k : Bool), S.four (a + 1) b (S.side i) (S.side j) (S.side k) (S.side false) = S.four a b (S.side i) (S.side j) (S.side k) (S.side true)
  have : S.four a b S.SS S.SS S.SS S.SS = ∑ i, ∑ j, ∑ k, ∑ l,
      cond i 1 (-1) * cond j 1 (-1) * cond k 1 (-1) * cond l 1 (-1) * N a b i j k l := by
    simp only [e, Fintype.sum_bool, N, four, net, low, wd, Pi.sub_apply, mul_sub, sub_mul, smul_sub, trace_sub, sum_sub_distrib, cond]; ring
  simp only [this, Fintype.sum_bool, N, cond, ← g1, ← g2, ← g3, ← g4, ρ, Z_four]; ring

end Frame
end
end Ch
end

section -- Lc.Hyp
/-! What the local certificate needs to know about the numerical state. -/
namespace Lc
noncomputable section
open Ch Matrix Numerics

/-- What the weights depend on: the number of a state, and the degree of its leg. -/
class Pro (Z : Type) where (no dg : Z → ℕ)
export Pro (no dg)

variable {α X Y : Type} [Pro α] [Pro X] [Pro Y]

instance (N) : Pro (Trap.Leg N) := ⟨0, (Trap.deg <| Trap.lab ·)⟩
instance (priority := low) : Pro (X × α) := ⟨(no ·.1), (dg ·.2)⟩

def th (s : α) : ℝ := ap_theta ^ dg s
def wt (g : ℕ) (x : X) : ℝ := ap_theta ^ dg x * lc_pw (lc_k g (min (no x) lc_nx) (min (dg x) lc_nd))

variable [Fintype α] [Fintype X] [Fintype Y] [DecidableEq α] [DecidableEq X] [DecidableEq Y]

variable (X) in def W (g : ℕ) : Mat X X := diagonal fun x => .ofReal (wt g x)
variable (X) in def Wi (g : ℕ) : Mat X X := diagonal fun x => .ofReal (wt g x)⁻¹

def Nrm (op : ℕ) (q : Fin 3) (M : Mat Y X) : Prop := ∀ r ≤ lc_nc op, Bd₀ 0 q (W Y (lc_row op r) * M * W X (lc_col op r)) (j3 (lc_nrm op r))

def Gr (M : Mat Y X) (Ψ : X → Jet) : Prop := ∀ j (v : X → ℝ), ∑ y, (∑ x, Jet.c j (M y x) * v x) ^ 2 ≤ ∑ x, Jet.c j (Ψ x) ^ 2 * v x ^ 2
def Grams (op : ℕ) (M : Mat Y X) : Prop := ∀ r ≤ lc_nc op, Gr (W Y (lc_row op r) * M) fun x => j3 (lc_psi op r (min (no x) lc_nx))

/-- `J` is the approximate inverse of `C`. -/
structure Cert (F V : Mat Y X) (Vs : Mat X Y) (C J : Mat X X) (C' : Mat Y Y) : Prop where
  d3 (q : Fin 3) : Nrm q q (C' * V - V * C)
  d2 : Nrm 3 2 (Vs * V - C * C)
  d4 : Nrm 4 1 (C' - V * J * Vs)
  xi : Nrm 5 2 (C * J * C - C)
  inv : Nrm 6 0 (1 - C * J)
  gJ : Grams 7 J
  gC : Grams 8 C
  gF : Grams 9 F

def Adj (k : Y → ℝ) (j : X → ℝ) (M : Mat Y X) (M' : Mat X Y) : Prop := ∀ y x, M' x y = (k y * j x) • Red.swp (M y x)

/-- `Nrm.exists_inv`, in Lc/Wt.lean, supplies `S.Ci`. -/
structure Hyp [Met α] (S : Frame α X) (J : Mat X X) : Prop where
  cert : Cert (hd S.F) S.V S.Vs S.C J S.C'
  z : |1 - (S.π * S.C * (S.C * (S.C * S.C))).trace| ≤ j3 (lc_nrm 7 0)
  f0 : |(S.π * S.C * (S.C * (S.Vs * S.V - S.C * S.C))).trace| ≤ j3 (lc_nrm 7 1)
  f : |(S.π * S.C * (S.Vs * (S.C' * S.V - S.V * S.C) - S.C * (S.Vs * S.V - S.C * S.C))).trace| ≤ j3 (lc_nrm 7 2)
  symm : ∃ j k, (∀ x, j x ^ 2 = 1) ∧ (∀ y, k y ^ 2 = 1) ∧ Adj k j (hd S.F) (tl S.F) ∧ Adj k j S.V S.Vs ∧ Adj j j S.C S.C ∧ Adj j j J J ∧ Adj k k S.C' S.C'
  sign : ∃ p, S.π = diagonal p ∧ ∀ x, |p x| ≤ 1
  dgX (x : X) : dg x = 0
  dg_cj (s : α) : dg (cj s) = dg s

end
end Lc
end

section -- Red.Cert
/-! What the engine has to certify. Red/Hyp.lean turns it into `Lc.Hyp`. -/
namespace Red
noncomputable section
open Finset Numerics
open Lc (Pro no)

class Cls (X : Type) [Sp X] [Pro X] where
  cls : X → ℕ
  ok (a) : cls a < rd_nc ∧ spin a = rd_sp (cls a) ∧ ∃ i < rd_sz (cls a), no a = rd_no (cls a) i ∧ chg a + 64 = rd_chg (cls a) i
export Cls (cls)

variable {X : Type} [Sp X] [Fintype X] [Pro X] [Cls X] (S : State X)

/-- The square of weight `g`, for a leg of degree `d`. -/
def ww (g : ℕ) (a : X) (d : ℕ) : ℝ := (ap_theta ^ d * lc_pw (lc_k g (min (no a) lc_nx) (min d lc_nd))) ^ 2
def solo (j : Fin 4) (g : ℕ) (i : Fin 4) (a : X) (d : ℕ) : ℝ := if i = j then ww g a d else 0
def tw (v : ℕ) (a : X) : ℝ := if v = 2 then rd_t ^ (chg a).natAbs else 1
def pp (v : ℕ) (a : X) : ℝ := ww (rd_key (10 + v)) a 0 * tw v a

def Decay : Prop := ∀ v < 3, ∀ j, fro rd_K (fun a b d => pp v a * pp 0 b / rd_s (2 * v) ^ d) S.F j ≤ rd_dec (2 * v) j ∧
  fro rd_K (fun a b d => (pp 0 a)⁻¹ * pp v b / rd_s (2 * v + 1) ^ d) S.V j ≤ rd_dec (2 * v + 1) j

def Fro (op K : ℕ) (M : Ten X X) : Prop := ∀ r ≤ lc_nc op, ∀ (j : Fin 4) B, 0 ≤ rd_fro op r j B ∧
  (B < rd_nc → fro K (fun a b d => if cls b = B then ww (lc_row op r) a d * ww (lc_col op r) b 0 else 0) M j ≤ rd_fro op r j B)

def Grams (op K : ℕ) (M : Ten X X) : Prop := ∀ r ≤ lc_nc op, ∀ j : Fin 4,
  Gram K (solo j (lc_row op r)) M fun b => lc_psi op r (min (no b) lc_nx) ((j + 1) / 2) ^ 2

def Rad (M : Ten X X) : Prop := (∀ t f j A B, 0 ≤ rd_rad t f j A B) ∧ ∀ t < rd_n, ∀ f j, ∀ A < rd_nc, ∀ B < rd_nc, ok (rd_sp A) (rd_sp B) f →
  ∑ a with cls a = A, ∑ b with cls b = B, rd_rw (no a) * Jet.c j (M t f a b) ^ 2 ≤ rd_rad t f j A B

def secs (F : Sec → ℝ) : ℝ := ∑ n ∈ range rd_ns, ∑ l ∈ range (2 * rd_L + 1), F (n, l - rd_L)

structure Cert [DecidableEq X] (B : Ten X X) : Prop where
  dec : Decay S
  size (j) : fro 1 1 (fun _ => S.C) j ≤ rd_dec 6 j
  d3 : ∀ op < 3, Fro op rd_K (S.D3 rule)
  d2 : Fro 3 1 fun _ => S.D2 rule
  xi : Fro 5 1 fun _ => mul (mul S.C S.Ci) S.C - S.C
  inv : Fro 6 1 fun _ => (fun f a b => if f = 0 ∧ a = b then 1 else 0) - mul S.C S.Ci
  gJ : Grams 7 1 fun _ => S.Ci
  gC : Grams 8 1 fun _ => S.C
  gF : Grams 9 rd_K S.F
  str (r : Fin 3) (j) : j = 0 ∨ j = 3 →
    |Jet.c j (![1 - str (mul (mul S.C S.C) (mul S.C S.C)), str (mul (mul S.C S.C) (S.D2 rule)), S.func rule] r)| ≤ rd_str r j
  adj (t) : adj (B t) = B t
  rad : Rad (Cen (S.B rule) - B)
  /-- See `schatten_mono` and `schatten_mir`. -/
  sk : ∀ r ≤ lc_nc 4, ∀ j, secs (S.low.schatten B (solo j (lc_row 4 r)) (ww (lc_col 4 r))) ≤ rd_sk r j

end
end Red
end

section -- Ch.Code
/-! What the gaps need from the engine. -/
namespace Ch
noncomputable section
open Finset Numerics Red

variable {X : Type} [Sp X] [Fintype X] [Lc.Pro X] [Cls X] (S : State X)

def tiled : ℕ → Red.Ten X X
  | 0 => fun _ => S.C | 1 => S.V | 2 => fun _ => mul S.C S.C | 3 => S.VC | 4 => In Red.rule S.F | _ => S.F

structure Codes : Prop where
  le : ∀ op < 6, ∀ s < if op = 4 then rd_n else if op = 0 ∨ op = 2 then 1 else rd_K, ∀ f j, ∀ A < rd_nc, ∀ B < rd_nc, ok (rd_sp A) (rd_sp B) f →
    ∑ a with cls a = A, ∑ b with cls b = B, Jet.c j (tiled S op s f a b) ^ 2 ≤ (2 ^ (ch_code op s f j A B / 64 - 512 : ℝ)) ^ 2
  vac : ∃! a : X, Lc.no a = lc_n 17

end
end Ch
end

section -- Ch.Defs
/-! The formulas for the gaps, for tools/topy. See docs/chain.md. -/
namespace Ch
noncomputable section
open Finset Numerics
open Lc (j3)

def geom (e : Jet) : Jet := let x := 1 - e.c0; ⟨1 / x, e.c1 / x ^ 2, e.c2 / x ^ 2, (e.c3 + 2 * e.c1 * e.c2 / x) / x ^ 2⟩
def hyp (a b : Jet) : Jet := ⟨√(a.c0 ^ 2 + b.c0 ^ 2), √(a.c1 ^ 2 + b.c1 ^ 2), √(a.c2 ^ 2 + b.c2 ^ 2), √(a.c3 ^ 2 + b.c3 ^ 2)⟩
def jm (f : ℕ → ℝ) : Jet := j3 fun j => max (f (j + j / 2)) (f (j + (j + 1) / 2))

/-- Error 0 is that of the quadrature, and the others are the tails in u, l, r. -/
def big (e i : ℕ) : ℝ := ch_pw ((if e = i then ch_n 4 else 0) + if i = 1 then ch_n 5 else 0)
def slow : ℝ := 1 / ch_pw (ch_n 6)
/-- @4, 4 -/ def serr (e j : ℕ) : ℝ := rd_site j (if e = 0 then rd_n - 1 else 0) (big e 1) (big e 2) (big e 3) slow 1
def gain (e : ℕ) : ℝ := ch_pw (ch_n 5 * 2) / ch_pw (if e = 0 then 0 else ch_n 4 * 96)
def err : Jet := jm (fun j => √(∑ e ∈ range 4, gain e * serr e j ^ 2)) * jm fun j => √((∑ A ∈ range ch_N, ∑ B ∈ range ch_N, (ch_dec j A B : ℝ)) / 17592186044416 * ch_pw 15872)
/-- @2, ch_n(12) -/ def job (b J : ℕ) : Jet := jm (ch_raw J · b) + ((ch_par b J 5 + 1) * (ch_par b J 4 + 1) * b : ℝ) • err

def nr (op : ℕ) : ℕ := ch_n (8 + op) + 3
/-- The job of step r that yields the weight of side s on class c. -/
def jb (op r s c : ℕ) : ℕ := if op < 2 then min (r - 2) (min (ch_n 7) (ch_n 13)) else
  if s = 0 then min (ch_sel (op - 2) (r - 2) 0 c) (if op = 2 then 999 else ch_n 13) else ch_sel (op - 2) (r - 2) 1 c
/-- @2, 256 -/ def en (i c : ℕ) : ℝ := lc_pw (ch_end i c)
def amp (op r s c : ℕ) : ℝ := if r < 2 then en r (c % 256) * (if op < 2 then 1 else en 1 (c / 256 * 8)) else
  (if op < 2 ∨ s = 0 then ch_w (op % 2) (jb op r 0 (c / 256)) s (c % 256 / 8) (c % 8) else ch_w 0 (jb op r 1 (c % 256)) 0 (c / 256) 0 : ℕ)
def most (n op r s : ℕ) : Jet := if n = 0 then 0 else most (n - 1) op r s ⊔ job (op % 2 - s) (jb op r s (n - 1))
/-- @4, 16 -/ def stp (op r : ℕ) : Jet := if nr op ≤ r then 0 else if op < 2 then job op (jb op r 0 0) else (1 / 65536 : ℝ) • (most 32 op r 0 * most 256 op r 1)

def dl (op a b t c : ℕ) : ℝ := if c = 0 then 1 else 1 - t / (ch_rho op a b * (amp op a 0 c * amp op b 1 c))
def pw (op i : ℕ) (w : ℕ → ℝ) : Jet := jm fun j => √(∑ c ∈ range (ch_ncl op), if min c 1 = i ∧ ch_pt op c j ≠ 0 then w c * (ch_pt op c j / 17592186044416) else 0)
/-- @4, 2 -/ def pm (op i : ℕ) : Jet := pw op i fun _ => 1
def nz : Jet := |j3 (lc_ass 0)|
def rs : Jet := |j3 (lc_ass 1)|
def rest : Jet := nz * pm 2 1 ^ 2
/-- @4 -/ def nu (op : ℕ) : Jet := if op < 2 then geom rest * (nz * pm 2 0) else nz
def len (op : ℕ) : Jet := hyp (pm op 0) (pm op 1)
/-- @4 -/ def ze (op : ℕ) : Jet := nu op * ((1 + len 2) * rs)
def pn (op a b t s i : ℕ) : Jet := pw op i fun c => 1 / (amp op (if s = 0 then a else b) s c ^ 2 * dl op a b t c)
/-- @4, 16, 16, 2, 2, 2 -/ def pn' (op a b t s i : ℕ) : Jet := if a < nr op ∧ b < nr op then pn op a b t s i else 0
def quad (op a b t i k : ℕ) : Jet := if a < nr op ∧ b < nr op ∧ i + k = 0 then (1 / (amp op a 0 0 * amp op b 1 0)) • (ze op + nu op * pm op 1 ^ 2) else nu op * (pn' op a b t 0 i * pn' op a b t 1 k)
def sv (a b c d : ℝ) : ℝ := √((a ^ 2 + b ^ 2 + c ^ 2 + d ^ 2 + √((a ^ 2 + c ^ 2 - b ^ 2 - d ^ 2) ^ 2 + 4 * (a * b + c * d) ^ 2)) / 2)
def sv' (op a b t : ℕ) (f : Jet → ℝ) : ℝ := max (if t < 1 then 0 else ch_rho op a b) (sv (f (quad op a b t 0 0)) (f (quad op a b t 0 1)) (f (quad op a b t 1 0)) (f (quad op a b t 1 1)))
/-- @4, 16, 16 -/ def jun (op a b : ℕ) : Jet := ⟨sv' op a b 1 (·.c0), sv' op a b 0 (·.c1), sv' op a b 0 (·.c2), sv' op a b 0 (·.c3)⟩
def via (n op a b : ℕ) : ℕ := min (ch_via (min n 2) op a b) (ch_n (8 + op)) + 2
/-- @lc_n(7), 4, 16, 3; from step a through n steps to end b, or to the vacuum vector -/
def link (n op a b : ℕ) : Jet := if n = 0 then (if b < 2 then jun op a b else hyp (pn' op a 0 0 0 0) (pn' op a 0 0 0 1)) else
  jun op a (via n op a b) * stp op (via n op a b) * link (n - 1) op (via n op a b) b
/-- @4 -/ def len' (op : ℕ) : Jet := link 0 op 1 2
/-- @lc_n(7), 4 -/ def slip (n op : ℕ) : Jet := nu op * len' op * (rs + (link n op 1 1 * rs + ze op * link n op 1 2))
/-- @lc_n(7), 4 -/ def peak (n op : ℕ) : Jet := if n = 0 then 0 else
  peak (n - 1) op ⊔ (link (n - 1) op 1 1 + nu op * len' op * len' op + (∑ i ∈ range (n - 1), slip i op) * peak (n - 1) op)
/-- @10, lc_n(7); this is lc_gap -/
def out (i n : ℕ) : Jet := if i < 3 then link n 1 (i / 2) (i - i / 2) ⊔ link n 1 (i - i / 2) (i / 2) else if i = 5 then link n 0 1 1 else
  if i < 7 then link n (1 - i / 6) (min (i - 3) 1) 2 * (nu 0 * len 0) else
  if i < 9 then link n (i - 5) 1 1 + (∑ k ∈ range n, slip k (i - 5)) * peak n (i - 5) else nu 0 * len 0
def Checks : Prop := (∀ e < 4, 0 < rd_adm (big e 1) (big e 2) (big e 3) slow 1) ∧ rest.c0 < 1 ∧ lc_n 18 % 2 = 1 ∧
  (∀ A < ch_N, ch_sp A ≤ 99 * ch_ce A) ∧ (∀ op < 4, ∀ a < nr op, ∀ b < nr op, 0 < ch_rho op a b ∧ ∀ c < ch_ncl op, 0 < dl op a b 1 c) ∧
  ∀ c < 256, ∀ b < 2, ∀ r < nr (b + 2) - 2, ∀ e < 32, ∀ m < 12, ∀ d < 5, 65536 ≤ ch_th ((min m (12 - m) + d) * 2) *
    (ch_w b (jb (b + 2) (r + 2) 0 e) 1 (c / 8) (ch_U (11 * m % 12) d * 8 + c % 8) * ch_w 0 (jb (b + 2) (r + 2) 1 c) 1 e (ch_U m d * 8) : ℕ)

end
end Ch
end

section -- Ch.Fine
/-! The engine's classes are cut into pieces. Ch/Pieces.lean proves this. -/
namespace Ch
open Finset Numerics Red

class Cut (X : Type) [Sp X] [Lc.Pro X] where
  piece : X → ℕ
  ok (a) : ∃ A < rd_nc, spin a = rd_sp A ∧ ∃ i < rd_sz A, Lc.no a = rd_no A i ∧ chg a + 64 = rd_chg A i ∧ piece a = ch_sub A i
export Cut (piece)

structure Fine {X} [Sp X] [Fintype X] [Lc.Pro X] [Cut X] (S : State X) : Prop where
  le : ∀ op < 6, ∀ s < if op = 4 then rd_n else if op = 0 ∨ op = 2 then 1 else rd_K, ∀ f j t (x y : X), ok (spin x) (spin y) f →
    ∑ a with piece a = piece x, ∑ b with piece b = piece y, Jet.c j (tiled S op s f a b) ^ 2 ≤ (2 ^ (ch_fine op s f j t (piece x) (piece y) / 1024 - 512 : ℝ)) ^ 2
  vac : ∃! a : X, Lc.no a = lc_n 17

end Ch
end

section -- Red.Theta
/-! Clebsch-Gordan coefficients, and the expansion of multiplets. -/
namespace Red
noncomputable section
open Finset Trap

def fd : Fin 4 → Fin 3 := ![0, 1, 1, 2]
def fcj : Fin 4 → Fin 4 := ![0, 2, 1, 3]
def fsg : Fin 4 → ℤ := ![1, 1, -1, -1]
def rt (n : ℕ) : ℝ := √n
@[simp] theorem rt_zero : rt 0 = 0 := by simp [rt]

def th (n m i j : ℕ) : Fin 4 → ℝ :=
  ![if n = m ∧ i = j then 1 else 0,
    if m + 1 = n then (if i = j then rt (n - i) else 0) else if n + 1 = m ∧ i + 1 = j then -(-1) ^ n * rt (i + 1) else 0,
    if m + 1 = n then (if j + 1 = i then rt i else 0) else if n + 1 = m ∧ i = j then (-1) ^ n * rt (m - i) else 0,
    if n = m ∧ i = j then 1 else 0]

theorem th_ok {n m f} (h : ¬ok n m (fd f)) (i j) : th n m i j f = 0 := by
  fin_cases f <;> simp [fd, ok] at h <;> simp [th, h]
theorem th_tr (n m i j f) : fsg f * th m n j i (fcj f) = lsg m (fd f) * th n m i j f := by
  have : ((-1 : ℝ) ^ n) ^ 2 = 1 := by simp [← pow_mul']
  fin_cases f <;> simp [th, fsg, fcj, fd, lsg] <;> grind

theorem sum_pick (n i : ℕ) (g : ℕ → ℝ) (h : ∀ k, k ≠ i → g k = 0) (h' : n < i → g i = 0) : ∑ k : Fin (n + 1), g k = g i := by
  rw [Fin.sum_univ_eq_sum_range]; /-> ⊢ ∑ i ∈ range (n + 1), g i = g i -/ exact sum_eq_single _ (fun k _ => h k) (by grind)

variable {n m : ℕ} (i : Fin (n + 1)) (j : Fin (m + 1)) (c : ℕ) (g : ℕ → ℝ)

theorem sum_th0 : ∑ k : Fin (c + 1), th n c i k 0 * g k = if n = c then g i else 0 := by
  rw [sum_pick c i fun k => th n c i k 0 * g k] <;> simp [th] <;> omega
theorem sum_th1 : ∑ k : Fin (c + 1), th n c i k 1 * g k =
    if c + 1 = n then rt (n - i) * g i else if n + 1 = c then -(-1) ^ n * rt (i + 1) * g (i + 1) else 0 := by
  rw [sum_pick c (if c + 1 = n then i else i + 1) fun k => th n c i k 1 * g k] <;> simp only [th, Matrix.cons_val] <;> grind [rt_zero]
theorem sum_th2 : ∑ k : Fin (c + 1), th n c i k 2 * g k =
    if c + 1 = n then rt i * g (i - 1) else if n + 1 = c then (-1) ^ n * rt (c - i) * g i else 0 := by
  rw [sum_pick c (if c + 1 = n then i - 1 else i) fun k => th n c i k 2 * g k] <;> simp only [th, Matrix.cons_val] <;>
    rcases i with ⟨_ | i, h⟩ <;> simp <;> grind

def tt (f g : Fin 4) : ℝ := ∑ k : Fin (c + 1), th n c i k f * th c m k j g

theorem tt0 (f) : tt i j c 0 f = if n = c then th n m i j f else 0 := by rw [tt, sum_th0 i c (th c m · j f)]; /-> ⊢ (if n = c then th c m (↑i) (↑j) f else 0) = if n = c then th n m (↑i) (↑j) f else 0 -/ grind
theorem tt0' (f) : tt i j c f 0 = if c = m then th n m i j f else 0 := by
  rw [tt, sum_pick c j fun k => th n c i k f * th c m k j 0] <;> simp only [th.eq_1 c, Matrix.cons_val] <;> grind
theorem tt3 (f) : tt i j c 3 f = tt i j c 0 f ∧ tt i j c f 3 = tt i j c f 0 := ⟨rfl, rfl⟩

theorem sq_facts : rt i ^ 2 = i ∧ rt (i + 1) ^ 2 = i + 1 ∧ rt (n - i) ^ 2 = n - i ∧ rt (n + 1 - i) ^ 2 = n + 1 - i ∧ ((-1 : ℝ) ^ n) ^ 2 = 1 := by
  simp only [rt, Real.sq_sqrt (Nat.cast_nonneg _)]
  --> ⊢ True ∧ ↑(↑i + 1) = ↑↑i + 1 ∧ ↑(n - ↑i) = ↑n - ↑↑i ∧ ↑(n + 1 - ↑i) = ↑n + 1 - ↑↑i ∧ ((-1) ^ n) ^ 2 = 1
  simp [← pow_mul', i.is_le, i.2.le]

theorem tt21 : tt i j c 2 1 = tt i j c 1 2 + if ok n c 1 then (-1) ^ n * (c + 1) * th n m i j 0 else 0 := by
  rw [tt, tt, sum_th1 i c (th c m · j 2), sum_th2 i c (th c m · j 1)]
  --> ⊢ (if c + 1 = n then rt ↑i * th c m (↑i - 1) (↑j) 1 else if n + 1 = c then (-1) ^ n * rt (c - ↑i) * th c m (↑i) (↑j) 1 else 0) = (if c + 1 = n then rt (n - ↑i) * th c m (↑i) (↑j) 2 else if n + 1 = c then -(-1) ^ n * rt (↑i + 1) * th c m (↑i + 1) (↑j) 2 else 0) + …
  have := sq_facts i
  --> this : rt ↑i ^ 2 = ↑↑i ∧ rt (↑i + 1) ^ 2 = ↑↑i + 1 ∧ rt (n - ↑i) ^ 2 = ↑n - ↑↑i ∧ rt (n + 1 - ↑i) ^ 2 = ↑n + 1 - ↑↑i ∧ ((-1) ^ n) ^ 2 = 1
  generalize i.1 = a, j.1 = b at *
  --> a b : ℕ
  --> this : rt a ^ 2 = ↑a ∧ rt (a + 1) ^ 2 = ↑a + 1 ∧ rt (n - a) ^ 2 = ↑n - ↑a ∧ rt (n + 1 - a) ^ 2 = ↑n + 1 - ↑a ∧ ((-1) ^ n) ^ 2 = 1
  --> ⊢ (if c + 1 = n then rt a * th c m (a - 1) b 1 else if n + 1 = c then (-1) ^ n * rt (c - a) * th c m a b 1 else 0) = (if c + 1 = n then rt (n - a) * th c m a b 2 else if n + 1 = c then -(-1) ^ n * rt (a + 1) * th c m (a + 1) b 2 else 0) + if ok n c 1 then (-1) ^ n * (↑c + 1) * th n m a b 0 else 0
  simp only [th, Matrix.cons_val, ok, if_true]
  by_cases h : c + 1 = n
  --> h : c + 1 = n  ⊢ (long)
  · subst h; /-> i : Fin (c + 1 + 1);  this : rt a ^ 2 = ↑a ∧ rt (a + 1) ^ 2 = ↑a + 1 ∧ rt (c + 1 - a) ^ 2 = ↑(c + 1) - ↑a ∧ rt (c + 1 + 1 - a) ^ 2 = ↑(c + 1) + 1 - ↑a ∧ ((-1) ^ (c + 1)) ^ 2 = 1  ⊢ (long) -/ rcases a with _ | a <;> simp [-sq_eq_one_iff] at this ⊢ <;> grind (splits := 30)
  --> h : ¬c + 1 = n  ⊢ (long)
  by_cases h' : n + 1 = c
  --> h' : n + 1 = c  ⊢ (long)
  · subst h'; simp [h]; /-> h : ¬n + 1 + 1 = n  ⊢ (long) -/ grind (splits := 30)
  --> h' : ¬n + 1 = c  ⊢ (long)
  simp [h, h']

theorem th_orth (g : Fin 3 → ℝ) : ∑ f, ∑ k : Fin (c + 1), th c n k i f * th c m k j f * g (fd f) =
    th n m i j 0 * ∑ f, cg c n f * g f := by
  have s := (sq_facts i).2.2.2.2
  --> s : ((-1) ^ n) ^ 2 = 1
  have e (f) : ∑ k : Fin (c + 1), th c n k i f * th c m k j f = lsg n (fd f) * fsg f * tt i j c (fcj f) f := by
    have : (lsg n (fd f) : ℝ) ^ 2 = 1 := by fin_cases f <;> simp [lsg, fd, s, -sq_eq_one_iff]
    rw [tt, mul_sum]; congr! 1 with k; /-> k : Fin (c + 1);  a✝ : k ∈ univ  ⊢ … = ↑(lsg n (fd f)) * ↑(fsg f) * (th n c (↑i) (↑k) (fcj f) * th c m (↑k) (↑j) f) -/ grind [th_tr c n k i f]
  simp only [← sum_mul, e]
  --> ⊢ ∑ x, ↑(lsg n (fd x)) * ↑(fsg x) * tt i j c (fcj x) x * g (fd x) = th n m (↑i) (↑j) 0 * ∑ f, ↑(cg c n f) * g f
  simp [Fin.sum_univ_four, Fin.sum_univ_three, fd, fsg, fcj, lsg, tt3, tt0, tt21, cg, ok]; /-> ⊢ ((if n = c then th n m (↑i) (↑j) 0 * g 0 else 0) + (-1) ^ n * (tt i j c 1 2 + if n + 1 = c ∨ c + 1 = n then (-1) ^ n * (↑c + 1) * th n m (↑i) (↑j) 0 else 0) * g 1 + -((-1) ^ n * tt i j c 1 2 * g 1) + if n = c then th n m (↑i) (↑j) 0 * g 2 else 0) = th n m (↑i) (↑j) 0 * (((if c = n then g 0 else 0) + if c + 1 = n ∨ n + 1 = c then (↑c + 1) * g 1 else 0) + if c = n then g 2 else 0) -/ grind

theorem th_complete (j : Fin (n + 1)) (f g) : ∑ c ∈ range (n + 2), ∑ k : Fin (c + 1),
    (if fd f = fd g then th n c i k f * th n c j k g / cg n c (fd f) else 0) = if f = g ∧ i = j then 1 else 0 := by
  by_cases h : fd f = fd g; swap
  --> h : ¬fd f = fd g
  · simp [h]; /-> ⊢ f = g → ¬i = j -/ grind
  --> h : fd f = fd g
  have e (n m i j) : th n m i j 3 = th n m i j 0 := rfl
  have := sq_facts i
  --> this : rt ↑i ^ 2 = ↑↑i ∧ rt (↑i + 1) ^ 2 = ↑↑i + 1 ∧ rt (n - ↑i) ^ 2 = ↑n - ↑↑i ∧ rt (n + 1 - ↑i) ^ 2 = ↑n + 1 - ↑↑i ∧ ((-1) ^ n) ^ 2 = 1
  have : (n + 1 : ℝ) ≠ 0 := by positivity
  simp only [if_pos h, ← sum_div, Fin.ext_iff (a := i)]
  --> ⊢ ∑ x ∈ range (n + 2), (∑ i_1, th n x (↑i) (↑i_1) f * th n x (↑j) (↑i_1) g) / ↑(cg n x (fd f)) = if f = g ∧ ↑i = ↑j then 1 else 0
  fin_cases f <;> fin_cases g <;> first | exact absurd h (by decide) | simp only [Fin.reduceFinMk, Fin.zero_eta, Fin.mk_one, e,
    fun g c => sum_th0 i c (th n c j · g), fun g c => sum_th1 i c (th n c j · g), fun g c => sum_th2 i c (th n c j · g)]
  --> h : fd ((fun i => i) ⟨0, ⋯⟩) = fd ((fun i => i) ⟨0, ⋯⟩)
  --> ⊢ ∑ x ∈ range (n + 2), (if n = x then th n x (↑j) (↑i) 0 else 0) / ↑(cg n x (fd 0)) = if True ∧ ↑i = ↑j then 1 else 0
  all_goals
    generalize i.1 = a, j.1 = b at *
    clear e
    rcases n with _ | n <;> simp only [sum_range_succ] <;> rw [sum_eq_zero fun c _ => by grind] <;>
      simp [cg, fd, ok, th, show ∀ n, ¬n + 1 + 1 = n by omega, -sq_eq_one_iff] at * <;> rcases a with _ | a <;> grind [rt_zero]

variable {X Y Z ι κ : Type} [Sp X] [Sp Y] [Sp Z] [Fintype ι] [Fintype κ]

abbrev Full (X : Type) [Sp X] := Σ a : X, Fin (spin a + 1)
abbrev FMat (X Y : Type) [Sp X] [Sp Y] := Matrix (Full X) (Full Y) Jet

def un (A : Mat X Y) (f : Fin 4) : FMat X Y := .of fun a b => th (spin a.1) (spin b.1) a.2 b.2 f • A (fd f) a.1 b.1

theorem un_mul_un [Fintype Y] (A : Mat X Y) (B : Mat Y Z) (f g a b) :
    (un A f * un B g) a b = ∑ c, tt a.2 b.2 (spin c) f g • (A (fd f) a.1 c * B (fd g) c b.1) := by
  simp only [Matrix.mul_apply, un, Matrix.of_apply, Fintype.sum_sigma, tt, sum_smul, smul_mul_smul_comm]

theorem un_mul [Fintype Y] (A : Mat X Y) (B : Mat Y Z) : un (mul A B) = ![un A 0 * un B 0, un A 0 * un B 1 + un A 1 * un B 0,
    un A 0 * un B 2 + un A 2 * un B 0, un A 0 * un B 3 + un A 3 * un B 0 + un A 2 * un B 1 - un A 1 * un B 2] := by
  funext h; refine Matrix.ext fun a b => ?_
  --> h : Fin 4;  a : Full X;  b : Full Z  ⊢ un (mul A B) h a b = … h a b
  have := fun H => th_ok (n := spin a.1) (m := spin b.1) (f := h) H a.2 b.2
  --> this : ¬ok (spin a.fst) (spin b.fst) (fd h) → th (spin a.fst) (spin b.fst) (↑a.snd) (↑b.snd) h = 0
  have e (n m i j) : th n m i j 3 = th n m i j 0 := rfl
  rw [un, Matrix.of_apply, mul, bil, smul_sum]
  --> ⊢ ∑ x, th (spin a.fst) (spin b.fst) (↑a.snd) (↑b.snd) h • ∑ f, ∑ g, ↑(stMul (spin a.fst) (spin x) (spin b.fst) f g (fd h)) • (A f a.fst x * B g x b.fst) = …
  fin_cases h
  --> this : ¬ok (spin a.fst) (spin b.fst) (fd ((fun i => i) ⟨0, ⋯⟩)) → th (spin a.fst) (spin b.fst) (↑a.snd) (↑b.snd) ((fun i => i) ⟨0, ⋯⟩) = 0
  --> ⊢ ∑ x, th (spin a.fst) (spin b.fst) (↑a.snd) (↑b.snd) ((fun i => i) ⟨0, ⋯⟩) • ∑ f, ∑ g, ↑(stMul (spin a.fst) (spin x) (spin b.fst) f g (fd ((fun i => i) ⟨0, ⋯⟩))) • (A f a.fst x * B g x b.fst) = … ((fun i => i) ⟨0, ⋯⟩) a b
  all_goals
    simp only [Fin.reduceFinMk, Fin.zero_eta, Fin.mk_one, Matrix.cons_val, Matrix.add_apply, Matrix.sub_apply, un_mul_un,
      ← sum_add_distrib, ← sum_sub_distrib, tt3, tt0, tt0', tt21, fd, e, ok] at this ⊢
    congr! 1 with c
    simp only [Fin.sum_univ_three]
    match_scalars <;> simp [stMul, ok] <;> grind

theorem un_pair [Fintype Y] (A : Mat X Y) (B : Mat Y Z) : un (bil stPair A B) 0 = ∑ f, (fsg f : ℝ) • (un A (fcj f) * un B f) := by
  refine Matrix.ext fun a b => ?_
  --> a : Full X;  b : Full Z  ⊢ un (bil stPair A B) 0 a b = (∑ f, ↑(fsg f) • (un A (fcj f) * un B f)) a b
  have := fun H => th_ok (n := spin a.1) (m := spin b.1) (f := 0) H a.2 b.2
  --> this : ¬ok (spin a.fst) (spin b.fst) (fd 0) → th (spin a.fst) (spin b.fst) (↑a.snd) (↑b.snd) 0 = 0
  simp only [Matrix.sum_apply, Matrix.smul_apply, un_mul_un, smul_sum]
  --> ⊢ un (bil stPair A B) 0 a b = ∑ x, ∑ x_1, ↑(fsg x) • tt a.snd b.snd (spin x_1) (fcj x) x • (A (fd (fcj x)) a.fst x_1 * B (fd x) x_1 b.fst)
  rw [un, Matrix.of_apply, bil, smul_sum, sum_comm]
  --> ⊢ ∑ x, th (spin a.fst) (spin b.fst) (↑a.snd) (↑b.snd) 0 • ∑ f, ∑ g, ↑(stPair (spin a.fst) (spin x) (spin b.fst) f g (fd 0)) • (A f a.fst x * B g x b.fst) = ∑ y, ∑ x, ↑(fsg x) • tt a.snd b.snd (spin y) (fcj x) x • (A (fd (fcj x)) a.fst y * B (fd x) y b.fst)
  congr! 1 with c
  --> c : Y;  a✝ : c ∈ univ
  --> ⊢ … • ∑ f, ∑ g, ↑(stPair (spin a.fst) (spin c) (spin b.fst) f g (fd 0)) • (A f a.fst c * B g c b.fst) = ∑ x, ↑(fsg x) • tt a.snd b.snd (spin c) (fcj x) x • (A (fd (fcj x)) a.fst c * B (fd x) c b.fst)
  simp only [Fin.sum_univ_three, Fin.sum_univ_four, Matrix.cons_val, tt3, tt0, tt21, fd, fcj, fsg, ok] at this ⊢
  --> this : (¬if 0 = 1 then spin a.fst + 1 = spin b.fst ∨ spin b.fst + 1 = spin a.fst else spin a.fst = spin b.fst) → …
  --> ⊢ (long)
  match_scalars <;> simp [stPair, cg, lsg, ok] <;> grind

def Spans (A : Mat X Y) (x : ι → Fin 4 → ℝ) (M : ι → FMat X Y) : Prop := ∀ f, un A f = ∑ i, x i f • M i

theorem Spans.mul [Fintype Y] {A : Mat X Y} {B : Mat Y Z} {x : ι → _} {y : κ → _} {M M'} (h : Spans A x M) (k : Spans B y M') :
    Spans (mul A B) (fun i : κ × ι => gmul (y i.1) (x i.2)) fun i => M i.2 * M' i.1 := fun f => by
  --> ⊢ un (Red.mul A B) f = ∑ i, (fun i => gmul (y i.1) (x i.2)) i f • (fun i => M i.2 * M' i.1) i
  have e (f g) : un A f * un B g = ∑ i : κ × ι, (y i.1 g * x i.2 f) • (M i.2 * M' i.1) := by
    rw [h, k, Matrix.mul_sum, Fintype.sum_prod_type]
    --> ⊢ ∑ a, (∑ i, x i f • M i) * y a g • M' a = ∑ x_1, ∑ y_1, (y (x_1, y_1).1 g * x (x_1, y_1).2 f) • (M (x_1, y_1).2 * M' (x_1, y_1).1)
    simp only [Matrix.sum_mul, Matrix.mul_smul, Matrix.smul_mul, smul_sum, smul_smul]
  simp only [un_mul, e, ← sum_add_distrib, ← sum_sub_distrib, ← add_smul, ← sub_smul, gmul]
  fin_cases f <;> refine sum_congr rfl fun i _ => congrArg (· • _) ?_ <;> simp <;> ring

end
end Red
end

section -- Red.Un
/-! From slots to the labels of a leg. -/
namespace Red
noncomputable section
open Finset Trap

/-- Goes under sums. -/
scoped syntax "under" (ppSpace colGt term:max)* : tactic
scoped macro_rules
  | `(tactic| under) => `(tactic| skip)
  | `(tactic| under $x $xs*) => `(tactic| (refine Finset.sum_congr rfl fun $x _ => ?_; under $xs*))

def mm (s : Lab) : ℤ := s.1 - s.2.1
def kk (s : Lab) : ℕ := min s.1 s.2.1
def cj (s : Lab) : Lab := (s.2.1, s.1, fcj s.2.2)
def mkl (m : ℤ) (k : ℕ) (f : Fin 4) : Lab := (k + m.toNat, k + (-m).toNat, f)

@[simp] theorem fcj_fcj : ∀ f, fcj (fcj f) = f := by decide
@[simp] theorem fd_fcj : ∀ f, fd (fcj f) = fd f := by decide
theorem deg_eq (s) : deg s = (mm s).natAbs + 2 * kk s + fd s.2.2 := by
  have : ∀ f, ![0, 1, 1, 2] f = (fd f).1 := by decide
  rw [deg, this, mm, kk]; /-> ⊢ s.1 + s.2.1 + ↑(fd s.2.2) = (↑s.1 - ↑s.2.1).natAbs + 2 * min s.1 s.2.1 + ↑(fd s.2.2) -/ omega
@[simp] theorem mkl_eq (m k f) : mm (mkl m k f) = m ∧ kk (mkl m k f) = k ∧ (mkl m k f).2.2 = f := by simp [mm, kk, mkl]; /-> ⊢ m ≤ 0 ∨ 0 ≤ m -/ omega
@[simp] theorem cj_eq (s) : mm (cj s) = -mm s ∧ kk (cj s) = kk s ∧ (cj s).2.2 = fcj s.2.2 ∧ cj (cj s) = s := by simp [mm, kk, cj, min_comm]
@[simp] theorem deg_cj (s) : deg (cj s) = deg s := by simp [deg_eq]
@[simp] theorem mkl_self (s) : mkl (mm s) (kk s) s.2.2 = s := by ext <;> simp [mm, kk, mkl] <;> omega

variable {N K : ℕ} {M : Type} [AddCommMonoid M]

theorem lab_inj : (lab (N := N)).Injective := fun s t h => by simpa [lab, Prod.ext_iff, Fin.val_inj] using h

theorem sum_cj (g : Lab → M) : ∑ s : Leg N, g (cj (lab s)) = ∑ s : Leg N, g (lab s) :=
  Fintype.sum_bijective (fun s => (s.2.1, s.1, fcj s.2.2)) (Function.Involutive.bijective fun s => by simp) _ _ fun _ => rfl

theorem sum_leg {m : ℤ} (h : m.natAbs + K ≤ N + 1) (g : Lab → M) (hg : ∀ s, ¬(mm s = m ∧ kk s < K) → g s = 0) :
    ∑ s : Leg N, g (lab s) = ∑ k ∈ range K, ∑ f, g (mkl m k f) := by
  replace hg (s) := not_imp_comm.1 (hg s)
  --> hg : ∀ (s : Lab), ¬g s = 0 → mm s = m ∧ kk s < K
  rw [← sum_product']
  --> ⊢ ∑ s, g (lab s) = ∑ x ∈ range K ×ˢ univ, g (mkl m x.1 x.2)
  refine sum_bij_ne_zero (fun s _ _ => (kk (lab s), (lab s).2.2)) (fun s _ h => by simp [hg _ h])
    (fun s _ h t _ k e => lab_inj (by grind [mkl_self (lab s), mkl_self (lab t)])) (fun (k, f) hk h => ?_) fun s _ h => by simp [← (hg _ h).1]
  --> x✝ : ℕ × Fin 4;  k : ℕ;  f : Fin 4;  hk : (k, f) ∈ range K ×ˢ univ
  --> h : g (mkl m (k, f).1 (k, f).2) ≠ 0
  --> ⊢ ∃ a, ∃ (_ : a ∈ univ) (_ : g (lab a) ≠ 0), (kk (lab a), (lab a).2.2) = (k, f)
  have : k < K := by simpa using hk
  exact ⟨(⟨k + m.toNat, by omega⟩, ⟨k + (-m).toNat, by omega⟩, f), mem_univ _, h, congr(($((mkl_eq m k f).2.1), f))⟩

theorem Q_le : ∀ j, (Q j).natAbs ≤ 1 := by decide
theorem sum_bas (x : Jet) : ∑ j, Jet.c j x • bas j = x := Jet.ext_c (by simp [bas])
theorem proj_bas (j) : proj (Q j) (bas j) = bas j := Jet.ext_c (by simp [bas]; /-> ⊢ ∀ (k : Fin 4), ¬Q k = Q j → ¬k = j -/ grind)

theorem sum_proj {d : ℤ} (h : d.natAbs + K ≤ N) (g : Lab → Jet) (x : ℕ → Fin 4 → Jet) :
    ∑ s : Leg N, g (lab s) * (if kk (lab s) < K then proj (d - mm (lab s)) (x (kk (lab s)) (lab s).2.2) else 0) =
      ∑ k ∈ range K, ∑ f, ∑ j, Jet.c j (x k f) • (bas j * g (mkl (d - Q j) k f)) := by
  have e := Fintype.sum_congr _ _ fun j => sum_leg (N := N) (K := K) (m := d - Q j) (by have := Q_le j; /-> j : Fin 4;  this : (Q j).natAbs ≤ 1  ⊢ (d - Q j).natAbs + K ≤ N + 1 -/ omega)
    (fun s => if mm s = d - Q j ∧ kk s < K then Jet.c j (x (kk s) s.2.2) • (bas j * g s) else 0) fun _ => (if_neg ·)
  --> e : (∑ a, ∑ s, if mm (lab s) = d - Q a ∧ kk (lab s) < K then (Jet.c a) (x (kk (lab s)) (lab s).2.2) • (bas a * g (lab s)) else 0) = ∑ a, ∑ k ∈ range K, ∑ f, if mm (mkl (d - Q a) k f) = d - Q a ∧ kk (mkl (d - Q a) k f) < K then (Jet.c a) (x (kk (mkl (d - Q a) k f)) (mkl (d - Q a) k f).2.2) • (bas a * g (mkl (d - Q a) k f)) else 0
  rw [sum_comm, sum_comm (t := range K)] at e
  --> e : (∑ y, ∑ x_1, if mm (lab y) = d - Q x_1 ∧ kk (lab y) < K then (Jet.c x_1) (x (kk (lab y)) (lab y).2.2) • (bas x_1 * g (lab y)) else 0) = ∑ y ∈ range K, ∑ x_1, ∑ f, if mm (mkl (d - Q x_1) y f) = d - Q x_1 ∧ kk (mkl (d - Q x_1) y f) < K then (Jet.c x_1) (x (kk (mkl (d - Q x_1) y f)) (mkl (d - Q x_1) y f).2.2) • (bas x_1 * g (mkl (d - Q x_1) y f)) else 0
  convert e using 2 with s _ k hk
  --> s : Leg N;  a✝ : s ∈ univ
  --> ⊢ (g (lab s) * …) = ∑ x_1, if mm (lab s) = d - Q x_1 ∧ kk (lab s) < K then (Jet.c x_1) (x (kk (lab s)) (lab s).2.2) • (bas x_1 * g (lab s)) else 0
  · rw [← sum_bas (ite ..), mul_comm, sum_mul]; congr! 1 with j
    --> j : Fin 4;  a✝ : j ∈ univ
    --> ⊢ (Jet.c j) (if kk (lab s) < K then … else 0) • bas j * g (lab s) = if mm (lab s) = d - Q j ∧ kk (lab s) < K then (Jet.c j) (x (kk (lab s)) (lab s).2.2) • (bas j * g (lab s)) else 0
    simp [apply_ite (Jet.c j), ← ite_and, eq_sub_iff_add_eq, add_comm, and_comm]
  --> k : ℕ;  hk : k ∈ range K
  --> ⊢ … = ∑ x_1, ∑ f, if mm (mkl (d - Q x_1) k f) = d - Q x_1 ∧ kk (mkl (d - Q x_1) k f) < K then (Jet.c x_1) (x (kk (mkl (d - Q x_1) k f)) (mkl (d - Q x_1) k f).2.2) • (bas x_1 * g (mkl (d - Q x_1) k f)) else 0
  · rw [sum_comm]; /-> ⊢ ∑ y, ∑ x_1, (Jet.c y) (x k x_1) • (bas y * g (mkl (d - Q y) k x_1)) = … -/ simp [mem_range.1 hk]

variable {X Y Z ι : Type} [Sp X] [Sp Y] [Sp Z] [Fintype ι]

def Fits (K N : ℕ) (X Y : Type) [Sp X] [Sp Y] : Prop := ∀ (a : X) (b : Y), (chg a - chg b).natAbs + K ≤ N

theorem eventually_fits (K) (X Y : Type) [Sp X] [Sp Y] [Finite X] [Finite Y] : ∀ᶠ N in Filter.atTop, Fits K N X Y :=
  Filter.eventually_all.2 fun _ => Filter.eventually_all.2 fun _ => Filter.eventually_ge_atTop _

def pr (m : ℤ) : FMat X Y →ₗ[ℝ] FMat X Y := ⟨⟨fun A => .of fun a b => proj (chg a.1 - chg b.1 - m) (A a b),
  fun _ _ => Matrix.ext fun _ _ => proj_add ..⟩, fun _ _ => Matrix.ext fun _ _ => proj_smul ..⟩
theorem pr_apply (m) (A : FMat X Y) (a b) : pr m A a b = proj (chg a.1 - chg b.1 - m) (A a b) := rfl
@[simp] theorem pr_pr (m) (A : FMat X Y) : pr m (pr m A) = pr m A := Matrix.ext (by simp [pr_apply, proj_proj])
theorem pr_mul [Fintype Y] {n} {A : FMat X Y} (h : pr n A = A) (m) (B : FMat Y Z) : pr m (A * B) = A * pr (m - n) B := by
  rw [← h]; ext : 1; simp only [pr_apply, Matrix.mul_apply, proj_sum, proj_mul]; congr! 3; /-> i✝ : Full X;  j✝ : Full Z;  x✝ : Full Y;  a✝ : x✝ ∈ univ  ⊢ chg i✝.fst - chg j✝.fst - m - (chg i✝.fst - chg x✝.fst - n) = chg x✝.fst - chg j✝.fst - (m - n) -/ ring
theorem mul_pr [Fintype Y] {n} {B : FMat Y Z} (h : pr n B = B) (m) (A : FMat X Y) : pr m (A * B) = pr (m - n) A * B := by
  rw [← h]; ext : 1; simp only [pr_apply, Matrix.mul_apply, proj_sum, mul_proj]; congr! 3; /-> i✝ : Full X;  j✝ : Full Z;  x✝ : Full Y;  a✝ : x✝ ∈ univ  ⊢ chg i✝.fst - chg j✝.fst - m - (chg x✝.fst - chg j✝.fst - n) = chg i✝.fst - chg x✝.fst - (m - n) -/ ring

/-- The tensor with a lower index. -/
def full (K : ℕ) (A : Ten X Y) (s : Lab) : FMat X Y := if kk s < K then pr (mm s) (un (A (kk s)) s.2.2) else 0
def up {M : Type} [SMul ℝ M] (A : Lab → M) (s : Lab) : M := (fsg s.2.2 : ℝ) • A (cj s)

theorem full_apply (A : Ten X Y) (s a b) :
    full K A s a b = if kk s < K then proj (chg a.1 - chg b.1 - mm s) (un (A (kk s)) s.2.2 a b) else 0 := by
  unfold full; /-> ⊢ (if kk s < K then (pr (mm s)) (un (A (kk s)) s.2.2) else 0) a b = … -/ split_ifs <;> rfl
theorem c_full (A : Ten X Y) (j s a b) : Jet.c j (full K A s a b) = if mm s = chg a.1 - chg b.1 - Q j ∧ kk s < K then
    th (spin a.1) (spin b.1) a.2 b.2 s.2.2 * Jet.c j (A (kk s) (fd s.2.2) a.1 b.1) else 0 := by
  simp [full_apply, apply_ite (Jet.c j), un]; /-> ⊢ (if kk s < K then if Q j = chg a.fst - chg b.fst - mm s then … else 0 else 0) = if mm s = chg a.fst - chg b.fst - Q j ∧ kk s < K then th (spin a.fst) (spin b.fst) (↑a.snd) (↑b.snd) s.2.2 * (Jet.c j) (A (kk s) (fd s.2.2) a.fst b.fst) else 0 -/ grind
theorem pr_full (A : Ten X Y) (s) : pr (mm s) (full K A s) = full K A s := by unfold full; /-> ⊢ (pr (mm s)) (if kk s < K then (pr (mm s)) (un (A (kk s)) s.2.2) else 0) = if kk s < K then (pr (mm s)) (un (A (kk s)) s.2.2) else 0 -/ split_ifs <;> simp
theorem pr_up (A : Ten X Y) (s) : pr (-mm s) (up (full K A) s) = up (full K A) s := by rw [up, map_smul, ← (cj_eq s).1, pr_full]

theorem un_sub (A B : Mat X Y) (f) : un (A - B) f = un A f - un B f := Matrix.ext (by simp [un, smul_sub])
theorem un_sum (s : Finset ℕ) (A : Ten X Y) (f) : un (∑ k ∈ s, A k) f = ∑ k ∈ s, un (A k) f := by
  ext : 1; /-> i✝ : Full X;  j✝ : Full Y  ⊢ un (∑ k ∈ s, A k) f i✝ j✝ = (∑ k ∈ s, un (A k) f) i✝ j✝ -/ simp [un, Matrix.sum_apply, smul_sum]
theorem full_sub (A B : Ten X Y) (s) : full K (A - B) s = full K A s - full K B s := by unfold full; /-> ⊢ (if kk s < K then (pr (mm s)) (un ((A - B) (kk s)) s.2.2) else 0) = (if kk s < K then (pr (mm s)) (un (A (kk s)) s.2.2) else 0) - if kk s < K then (pr (mm s)) (un (B (kk s)) s.2.2) else 0 -/ split_ifs <;> simp [un_sub]
theorem un_neutral (C : Mat X Y) (f) : un (neutral C) f = if f = 0 then pr 0 (un C 0) else 0 := by
  have : ∀ f, fd f = 0 ↔ f = 0 := by decide
  ext a b : 1; /-> a : Full X;  b : Full Y  ⊢ un (neutral C) f a b = (if f = 0 then (pr 0) (un C 0) else 0) a b -/ split_ifs with h <;> by_cases e : spin a.1 = spin b.1 <;> simp [un, neutral, pr_apply, proj_smul, this, h, e, th_ok, ok, show fd 0 = 0 from rfl]
theorem pr_un {C : Mat X Y} (h : neutral C = C) : pr 0 (un C 0) = un C 0 := by simpa [h] using (un_neutral C 0).symm
theorem un_zero {C : Mat X Y} (h : neutral C = C) {f} (k : f ≠ 0) : un C f = 0 := by rw [← h, un_neutral, if_neg k]

theorem un_adj (A : Mat X Y) (f a b) :
    (fsg f : ℝ) • un (adj A) (fcj f) b a = (sgn a.1 * sgn b.1 * lsg (spin b.1) (fd f) : ℝ) • swp (un A f a b) := by
  simp only [un, adj, Matrix.of_apply, swp_smul, fd_fcj, smul_smul, ← mul_assoc, th_tr]; congr 1; /-> ⊢ ↑(lsg (spin b.fst) (fd f)) * th (spin a.fst) (spin b.fst) (↑a.snd) (↑b.snd) f * ↑(sgn a.fst) * ↑(sgn b.fst) = ↑(sgn a.fst) * ↑(sgn b.fst) * ↑(lsg (spin b.fst) (fd f)) * th (spin a.fst) (spin b.fst) (↑a.snd) (↑b.snd) f -/ ring
theorem full_adj (A : Ten X Y) (s a b) :
    up (full K fun k => adj (A k)) s b a = (sgn a.1 * sgn b.1 * lsg (spin b.1) (fd s.2.2) : ℝ) • swp (full K A s a b) := by
  simp only [up, Matrix.smul_apply, full_apply, cj_eq]
  --> ⊢ (↑(fsg s.2.2) • if kk s < K then proj (chg b.fst - chg a.fst - -mm s) (un (adj (A (kk s))) (fcj s.2.2) b a) else 0) = … • swp (if kk s < K then proj (chg a.fst - chg b.fst - mm s) (un (A (kk s)) s.2.2 a b) else 0)
  split_ifs; swap; /-> h✝ : ¬kk s < K  ⊢ ↑(fsg s.2.2) • 0 = (↑(sgn a.fst) * ↑(sgn b.fst) * ↑(lsg (spin b.fst) (fd s.2.2))) • swp 0 -/ simp
  --> h✝ : kk s < K
  --> ⊢ ↑(fsg s.2.2) • … = … • swp (proj (chg a.fst - chg b.fst - mm s) (un (A (kk s)) s.2.2 a b))
  rw [swp_proj, ← proj_smul, ← proj_smul, un_adj]; congr 1; /-> ⊢ chg b.fst - chg a.fst - -mm s = -(chg a.fst - chg b.fst - mm s) -/ ring

theorem str_eq [Fintype X] (A : Mat X X) : str A = ∑ a, (-1 : ℝ) ^ spin a.1 • un A 0 a a := by
  rw [str, Fintype.sum_sigma]; congr! 1; simp [un, th, fd, -nsmul_eq_mul]; /-> x✝ : X;  a✝ : x✝ ∈ univ  ⊢ ((-1) ^ spin x✝ * (↑(spin x✝) + 1)) • A 0 x✝ x✝ = (spin x✝ + 1) • (-1) ^ spin x✝ • A 0 x✝ x✝ -/ module

variable (R : Rule) [G : R.Good]

abbrev Rule.at (t : ℕ) (s : Lab) : Jet := R.ev t (mm s) (kk s)

theorem spans_In (h : Fits R.K N X Y) (A : Ten X Y) (t) :
    Spans (In R A t) (fun s : Leg N => gfwd (lab s).2.2) fun s => R.at t (lab s) • full R.K A (lab s) := fun f => by
  --> ⊢ un (In R A t) f = ∑ i, (fun s => gfwd (lab s).2.2) i f • (fun s => R.at t (lab s) • full R.K A (lab s)) i
  ext a b : 1
  --> a : Full X;  b : Full Y  ⊢ un (In R A t) f a b = (∑ i, …) a b
  simp only [Matrix.sum_apply, Matrix.smul_apply, full_apply, smul_eq_mul, ← smul_mul_assoc]
  --> ⊢ un (In R A t) f a b = ∑ x, gfwd (lab x).2.2 f • R.at t (lab x) * if kk (lab x) < R.K then proj (chg a.fst - chg b.fst - mm (lab x)) (un (A (kk (lab x))) (lab x).2.2 a b) else 0
  rw [sum_proj (h ..) (fun s => gfwd s.2.2 f • R.at t s) fun k f => un (A k) f a b]
  --> ⊢ un (In R A t) f a b = ∑ k ∈ range R.K, ∑ f_1, ∑ j, (Jet.c j) (un (A k) f_1 a b) • (bas j * gfwd (mkl (chg a.fst - chg b.fst - Q j) k f_1).2.2 f • R.at t (mkl (chg a.fst - chg b.fst - Q j) k f_1))
  simp only [un, In, Matrix.of_apply, smul_sum, Rule.at, mkl_eq, map_smul, mul_smul_comm, smul_smul]
  --> ⊢ ∑ x ∈ range R.K, ∑ x_1, ∑ x_2, (th (spin a.fst) (spin b.fst) (↑a.snd) (↑b.snd) f * (R.fin (fd f) x_1 * (Jet.c x_2) (A x x_1 a.fst b.fst))) • (bas x_2 * R.ev t (chg a.fst - chg b.fst - Q x_2) x) = ∑ x ∈ range R.K, ∑ x_1, ∑ x_2, (th (spin a.fst) (spin b.fst) (↑a.snd) (↑b.snd) x_1 • (Jet.c x_2) (A x (fd x_1) a.fst b.fst) * gfwd x_1 f) • (bas x_2 * R.ev t (chg a.fst - chg b.fst - Q x_2) x)
  congr! 1; rw [sum_comm, sum_comm (γ := Fin 4) (α := Fin 4)]
  --> a✝ : x✝ ∈ range R.K
  --> ⊢ ∑ y, ∑ x, (… * (R.fin (fd f) x * (Jet.c y) (A x✝ x a.fst b.fst))) • (bas y * R.ev t (chg a.fst - chg b.fst - Q y) x✝) = ∑ y, ∑ x, (th (spin a.fst) (spin b.fst) (↑a.snd) (↑b.snd) x • (Jet.c y) (A x✝ (fd x) a.fst b.fst) * gfwd x f) • (bas y * R.ev t (chg a.fst - chg b.fst - Q y) x✝)
  simp only [← sum_smul]; congr! 2
  --> a✝¹ : x✝¹ ∈ range R.K;  a✝ : x✝ ∈ univ
  --> ⊢ ∑ i, … * (R.fin (fd f) i * (Jet.c x✝) (A x✝¹ i a.fst b.fst)) = ∑ i, th (spin a.fst) (spin b.fst) (↑a.snd) (↑b.snd) i • (Jet.c x✝) (A x✝¹ (fd i) a.fst b.fst) * gfwd i f
  have e (n m i j) : th n m i j 3 = th n m i j 0 := rfl
  fin_cases f <;> simp [Fin.sum_univ_three, Fin.sum_univ_four, G.fin_eq, gfwd, fd, e]; /-> ⊢ th (spin a.fst) (spin b.fst) (↑a.snd) (↑b.snd) 0 * (r0 * (Jet.c x✝) (A x✝¹ 2 a.fst b.fst)) = th (spin a.fst) (spin b.fst) (↑a.snd) (↑b.snd) 0 * (Jet.c x✝) (A x✝¹ 2 a.fst b.fst) * r0 -/ ring

theorem spans_In' (h : Fits R.K N X Y) (A : Ten X Y) (t) :
    Spans (In R A t) (fun s : Leg N => gdual (lab s).2.2) fun s => R.at t (cj (lab s)) • up (full R.K A) (lab s) := fun f => by
  --> ⊢ un (In R A t) f = ∑ i, (fun s => gdual (lab s).2.2) i f • (fun s => R.at t (cj (lab s)) • up (full R.K A) (lab s)) i
  have : ∀ g f, gfwd (fcj g) f = gdual g f * fsg g := by simp [Fin.forall_fin_succ, gfwd, gdual, fcj, fsg]
  rw [spans_In R h, ← sum_cj fun s => gfwd s.2.2 f • R.at t s • full R.K A s]
  --> ⊢ ∑ s, gfwd (cj (lab s)).2.2 f • R.at t (cj (lab s)) • full R.K A (cj (lab s)) = …
  simp only [cj_eq, this, up, mul_smul, smul_comm (R.at ..)]

theorem full_Out {P : Ten X Y} {x : ι → _} {A : ℕ → _} (h : ∀ t, Spans (P t) x (A t)) {l} (hl : kk l < R.K) :
    full R.K (Out R P) l = pr (mm l) (∑ t ∈ range R.n, (R.at t (cj l) * R.om t) •
      ∑ i, (gmul (x i) (gdual l.2.2) 0 + sig (t ≠ 0) * gmul (x i) (gdual l.2.2) 3) • A t i) := by
  have e (t σ f) : ∑ i, (gmul (x i) (gdual f) 0 + σ * gmul (x i) (gdual f) 3) • A t i =
      un (fun f a b => ∑ g, foutOf σ f g • P t g a b) f := by
    trans ∑ g, ![![1, 0, 0, σ], ![0, σ, 0, 0], ![0, 0, σ, 0], ![r0 - σ, 0, 0, r0 * σ]] f g • un (P t) g
    --> ⊢ … = ∑ g, ![![1, 0, 0, σ], ![0, σ, 0, 0], ![0, 0, σ, 0], ![r0 - σ, 0, 0, r0 * σ]] f g • un (P t) g
    · simp only [h t _, smul_sum, smul_smul]; rw [sum_comm]; simp only [← sum_smul]; congr! 2
      --> x✝ : ι;  a✝ : x✝ ∈ univ
      --> ⊢ gmul (x x✝) (gdual f) 0 + σ * gmul (x x✝) (gdual f) 3 = ∑ i, … f i * x x✝ i
      fin_cases f <;> simp [Fin.sum_univ_four, gmul, gdual]; /-> ⊢ x x✝ 0 * r0 + σ * (-x x✝ 0 + x x✝ 3 * r0) = (r0 - σ) * x x✝ 0 + r0 * σ * x x✝ 3 -/ ring
    --> ⊢ ∑ g, ![![1, 0, 0, σ], ![0, σ, 0, 0], ![0, 0, σ, 0], ![r0 - σ, 0, 0, r0 * σ]] f g • un (P t) g = …
    have e (n m i j) : th n m i j 3 = th n m i j 0 := rfl
    ext : 1
    --> i✝ : Full X;  j✝ : Full Y  ⊢ (∑ g, …) i✝ j✝ = un … f i✝ j✝
    fin_cases f <;> simp [Fin.sum_univ_three, Fin.sum_univ_four, un, foutOf, fd, e] <;> module
  simp only [e, full, if_pos hl]
  --> ⊢ (pr (mm l)) (un (Out R P (kk l)) l.2.2) = (pr (mm l)) (∑ x ∈ range R.n, (R.at x (cj l) * R.om x) • un (fun f a b => ∑ g, foutOf (sig (decide (x ≠ 0))) f g • P x g a b) l.2.2)
  ext a b : 1; refine Jet.ext_c fun j => ?_
  --> a : Full X;  b : Full Y;  j : Fin 4
  --> ⊢ (Jet.c j) ((pr (mm l)) (un (Out R P (kk l)) l.2.2) a b) = (Jet.c j) ((pr (mm l)) … a b)
  simp only [pr_apply, c_proj]; congr! 1 with hj
  --> hj : Q j = chg a.fst - chg b.fst - mm l
  --> ⊢ (Jet.c j) (un (Out R P (kk l)) l.2.2 a b) = (Jet.c j) (… a b)
  simp only [un, Out, Matrix.sum_apply, Matrix.smul_apply, Matrix.of_apply, map_smul, map_sum, c_jet, hj, Rule.at, cj_eq,
    sub_sub_cancel, smul_eq_mul, mul_smul_comm, mul_sum, mul_assoc, G.fout_eq]

def siteQ (u l r d : Lab) : Jet := ∑ t ∈ range R.n, fer (t ≠ 0) u.2.2 l.2.2 r.2.2 d.2.2 •
  proj (mm u + mm r + mm (cj d) + mm (cj l)) (R.om t * (R.at t u * R.at t r * R.at t (cj d) * R.at t (cj l)))

theorem gmul_assoc (x y z) : gmul (gmul x y) z = gmul x (gmul y z) := by simp only [gmul, Matrix.cons_val]; ring_nf

variable [Fintype Y]

theorem full_big [Fintype X] (S : State X) (h : Fits R.K N X X) (k : Fits R.K N X Z) (z : Ten X Z) {l} (hl : kk l < R.K) :
    full R.K (S.big R z) l = ∑ u : Leg N, (∑ r : Leg N, ∑ d : Leg N,
      siteQ R (lab u) l (lab r) (lab d) • (up (full R.K S.F) (lab d) * full R.K S.V (lab r))) * full R.K z (lab u) := by
  refine (full_Out R (fun t => ((spans_In' R h S.F t).mul (spans_In R h S.V t)).mul (spans_In R k z t)) hl).trans ?_
  simp only [smul_sum]; rw [sum_comm]
  simp only [map_sum, Fintype.sum_prod_type (α₁ := Leg N), siteQ, sum_smul, Matrix.sum_mul]
  congr! 4 with u _ r _ d _ t
  --> u : Leg N;  a✝³ : u ∈ univ;  r : Leg N;  a✝² : r ∈ univ;  d : Leg N;  a✝¹ : d ∈ univ;  t : ℕ
  --> a✝ : t ∈ range R.n  ⊢ (long)
  generalize lab u = u, lab r = r, lab d = d
  --> a✝³ : u✝ ∈ univ;  a✝² : r✝ ∈ univ;  a✝¹ : d✝ ∈ univ;  u r d : Lab  ⊢ (long)
  have : pr (mm u + mm r - mm d) (up (full R.K S.F) d * full R.K S.V r * full R.K z u) = up (full R.K S.F) d * full R.K S.V r * full R.K z u := by
    rw [mul_pr (pr_full ..), mul_pr (pr_full ..)]; congr; convert pr_up S.F d using 3; /-> ⊢ mm u + mm r - mm d - mm u - mm r = -mm d -/ ring
  simp only [Matrix.smul_mul, Matrix.mul_smul]
  rw [smul_comm, map_smul, smul_assoc, ← this]; refine congrArg₂ _ (by simp only [fer, gmul_assoc]) ?_
  --> ⊢ (pr (mm l)) ((R.at t (cj l) * R.om t) • R.at t u • R.at t r • R.at t (cj d) • (pr (mm u + mm r - mm d)) (up (full R.K S.F) d * full R.K S.V r * full R.K z u)) = proj (mm u + mm r + mm (cj d) + mm (cj l)) (R.om t * (R.at t u * R.at t r * R.at t (cj d) * R.at t (cj l))) • (pr (mm u + mm r - mm d)) (up (full R.K S.F) d * full R.K S.V r * full R.K z u)
  ext : 1
  --> i✝ : Full X;  j✝ : Full Z  ⊢ (pr (mm l)) … i✝ j✝ = (… • …) i✝ j✝
  simp only [pr_apply, Matrix.smul_apply, smul_eq_mul, ← mul_assoc, mul_proj, cj_eq]; /-> ⊢ proj (chg i✝.fst - chg j✝.fst - mm l - (chg i✝.fst - chg j✝.fst - (mm u + mm r - mm d))) (R.at t (cj l) * R.om t * R.at t u * R.at t r * R.at t (cj d)) * proj (chg i✝.fst - chg j✝.fst - (mm u + mm r - mm d)) (… i✝ j✝) = proj (mm u + mm r + -mm d + -mm l) (R.om t * R.at t u * R.at t r * R.at t (cj d) * R.at t (cj l)) * proj (chg i✝.fst - chg j✝.fst - (mm u + mm r - mm d)) (… i✝ j✝) -/ congr 2 <;> ring

theorem un_mul0 (A : Mat X Y) (B : Mat Y Z) : un (mul A B) 0 = un A 0 * un B 0 := congrFun (un_mul A B) 0

theorem full_mul {C : Mat X Y} (h : neutral C = C) (A : Ten Y Z) (s) : full K (fun k => mul C (A k)) s = un C 0 * full K A s := by
  have e (k f) : un (mul C (A k)) f = un C 0 * un (A k) f := by fin_cases f <;> simp [un_mul, un_zero h]
  unfold full; /-> ⊢ (if kk s < K then (pr (mm s)) (un ((fun k => mul C (A k)) (kk s)) s.2.2) else 0) = un C 0 * if kk s < K then (pr (mm s)) (un (A (kk s)) s.2.2) else 0 -/ split_ifs <;> simp [e, pr_mul (pr_un h)]
theorem mul_full {C : Mat Y Z} (h : neutral C = C) (A : Ten X Y) (s) : full K (fun k => mul (A k) C) s = full K A s * un C 0 := by
  have e (k f) : un (mul (A k) C) f = un (A k) f * un C 0 := by fin_cases f <;> simp [un_mul, un_zero h]
  unfold full; /-> ⊢ (if kk s < K then (pr (mm s)) (un ((fun k => mul (A k) C) (kk s)) s.2.2) else 0) = (if kk s < K then (pr (mm s)) (un (A (kk s)) s.2.2) else 0) * un C 0 -/ split_ifs <;> simp [e, mul_pr (pr_un h)]

theorem full_pair (h : Fits K N Y Z) (A : Ten X Y) (B : Ten Y Z) :
    un (pair K A B) 0 = ∑ s : Leg N, up (full K A) (lab s) * full K B (lab s) := by
  ext a b : 1
  --> a : Full X;  b : Full Z
  --> ⊢ un (pair K A B) 0 a b = (∑ s, up (full K A) (lab s) * full K B (lab s)) a b
  simp only [Matrix.sum_apply, Matrix.mul_apply, full_apply B]
  --> ⊢ un (pair K A B) 0 a b = ∑ c, ∑ x, up (full K A) (lab c) a x * if kk (lab c) < K then proj (chg x.fst - chg b.fst - mm (lab c)) (un (B (kk (lab c))) (lab c).2.2 x b) else 0
  rw [sum_comm, sum_congr rfl fun c _ => sum_proj (h ..) (up (full K A) · a c) fun k f => un (B k) f c b]
  --> ⊢ un (pair K A B) 0 a b = ∑ c, ∑ k ∈ range K, ∑ f, ∑ j, (Jet.c j) (un (B k) f c b) • (bas j * up (full K A) (mkl (chg c.fst - chg b.fst - Q j) k f) a c)
  simp only [pair, un_neutral, if_true, un_sum, un_pair, pr_apply, Matrix.sum_apply, Matrix.smul_apply, Matrix.mul_apply,
    smul_sum, proj_sum, sum_comm (γ := Full Y)]
  --> ⊢ ∑ x ∈ range K, ∑ x_1, ∑ i, proj (chg a.fst - chg b.fst - 0) (↑(fsg x_1) • (un (A x) (fcj x_1) a i * un (B x) x_1 i b)) = ∑ x ∈ range K, ∑ x_1, ∑ y, ∑ x_2, (Jet.c y) (un (B x) x_1 x_2 b) • (bas y * up (full K A) (mkl (chg x_2.fst - chg b.fst - Q y) x x_1) a x_2)
  under k f; rw [sum_comm]; under c
  --> k : ℕ;  x✝² : k ∈ range K;  f : Fin 4;  x✝¹ : f ∈ univ;  c : Full Y;  x✝ : c ∈ univ
  --> ⊢ proj (chg a.fst - chg b.fst - 0) (↑(fsg f) • (un (A k) (fcj f) a c * un (B k) f c b)) = ∑ x, (Jet.c x) (un (B k) f c b) • (bas x * up (full K A) (mkl (chg c.fst - chg b.fst - Q x) k f) a c)
  conv_lhs => rw [← sum_bas (un (B k) ..), mul_comm, sum_mul, smul_sum, proj_sum]
  --> ⊢ ∑ i, proj (chg a.fst - chg b.fst - 0) (↑(fsg f) • ((Jet.c i) (un (B k) f c b) • bas i * un (A k) (fcj f) a c)) = …
  congr! 1 with j
  --> j : Fin 4;  a✝ : j ∈ univ
  --> ⊢ proj (chg a.fst - chg b.fst - 0) (↑(fsg f) • ((Jet.c j) (un (B k) f c b) • bas j * un (A k) (fcj f) a c)) = (Jet.c j) (un (B k) f c b) • (bas j * up (full K A) (mkl (chg c.fst - chg b.fst - Q j) k f) a c)
  rw [← proj_bas]
  --> ⊢ proj (chg a.fst - chg b.fst - 0) (↑(fsg f) • ((Jet.c j) (un (B k) f c b) • proj (Q j) (bas j) * un (A k) (fcj f) a c)) = (Jet.c j) (un (B k) f c b) • (proj (Q j) (bas j) * …)
  simp only [up, full_apply, Matrix.smul_apply, cj_eq, mkl_eq, mem_range.1 ‹k ∈ _›, if_true, proj_smul, smul_mul_assoc, mul_smul_comm, proj_mul]
  --> ⊢ ↑(fsg f) • (Jet.c j) (un (B k) f c b) • (proj (Q j) (bas j) * proj (chg a.fst - chg b.fst - 0 - Q j) (un (A k) (fcj f) a c)) = (Jet.c j) (un (B k) f c b) • ↑(fsg f) • (proj (Q j) (bas j) * proj (chg a.fst - chg c.fst - -(chg c.fst - chg b.fst - Q j)) (un (A k) (fcj f) a c))
  rw [smul_comm]; congr 4; /-> ⊢ chg a.fst - chg b.fst - 0 - Q j = chg a.fst - chg c.fst - -(chg c.fst - chg b.fst - Q j) -/ ring

theorem full_gram (h : Fits K N Y Z) (w : Y → ℕ → ℝ) (A : Ten Y Z) (j) (b c : Full Z) :
    ∑ a : Full Y, ∑ s : Leg N, w a.1 (deg (lab s)) * (Jet.c j (full K A (lab s) a b) * Jet.c j (full K A (lab s) a c)) =
    if sec b.1 = sec c.1 ∧ b.2.1 = c.2.1 then ∑ k ∈ range K, ∑ f, ∑ a,
      cg (spin a) (spin b.1) f * w a (dg j k f a b.1) * (Jet.c j (A k f a b.1) * Jet.c j (A k f a c.1)) else 0 := by
  rw [sum_congr rfl fun (a : Full Y) _ => sum_leg (N := N) (K := K) (m := chg a.1 - chg b.1 - Q j) (by have := Q_le j; have := h a.1 b.1; /-> a : Full Y;  x✝ : a ∈ univ;  this✝ : (Q j).natAbs ≤ 1;  this : (chg a.fst - chg b.fst).natAbs + K ≤ N  ⊢ (chg a.fst - chg b.fst - Q j).natAbs + K ≤ N + 1 -/ omega)
    (fun s => w a.1 (deg s) * (Jet.c j (full K A s a b) * Jet.c j (full K A s a c))) fun s h => by simp [c_full, h], sum_comm, ite_sum_zero]
  --> ⊢ ∑ y ∈ range K, ∑ x, ∑ f, w x.fst (deg (mkl (chg x.fst - chg b.fst - Q j) y f)) * ((Jet.c j) (full K A (mkl (chg x.fst - chg b.fst - Q j) y f) x b) * (Jet.c j) (full K A (mkl (chg x.fst - chg b.fst - Q j) y f) x c)) = ∑ x ∈ range K, if … then ∑ f, ∑ a, ↑(cg (spin a) (spin b.fst) f) * w a (dg j x f a b.fst) * ((Jet.c j) (A x f a b.fst) * (Jet.c j) (A x f a c.fst)) else 0
  congr! 1 with k hk
  --> k : ℕ;  hk : k ∈ range K
  --> ⊢ ∑ x, ∑ f, w x.fst (deg (mkl (chg x.fst - chg b.fst - Q j) k f)) * ((Jet.c j) (full K A (mkl (chg x.fst - chg b.fst - Q j) k f) x b) * (Jet.c j) (full K A (mkl (chg x.fst - chg b.fst - Q j) k f) x c)) = if … then ∑ f, ∑ a, ↑(cg (spin a) (spin b.fst) f) * w a (dg j k f a b.fst) * ((Jet.c j) (A k f a b.fst) * (Jet.c j) (A k f a c.fst)) else 0
  rw [sum_comm (γ := Fin 3), ite_sum_zero, Fintype.sum_sigma]
  --> ⊢ ∑ x, ∑ y, ∑ f, w ⟨x, y⟩.fst (deg (mkl (chg ⟨x, y⟩.fst - chg b.fst - Q j) k f)) * ((Jet.c j) (full K A (mkl (chg ⟨x, y⟩.fst - chg b.fst - Q j) k f) ⟨x, y⟩ b) * (Jet.c j) (full K A (mkl (chg ⟨x, y⟩.fst - chg b.fst - Q j) k f) ⟨x, y⟩ c)) = ∑ x, if … then ∑ x_1, ↑(cg (spin x) (spin b.fst) x_1) * w x (dg j k x_1 x b.fst) * ((Jet.c j) (A k x_1 x b.fst) * (Jet.c j) (A k x_1 x c.fst)) else 0
  congr! 1 with a
  --> a : Y;  a✝ : a ∈ univ
  --> ⊢ ∑ y, ∑ f, w ⟨a, y⟩.fst (deg (mkl (chg ⟨a, y⟩.fst - chg b.fst - Q j) k f)) * ((Jet.c j) (full K A (mkl (chg ⟨a, y⟩.fst - chg b.fst - Q j) k f) ⟨a, y⟩ b) * (Jet.c j) (full K A (mkl (chg ⟨a, y⟩.fst - chg b.fst - Q j) k f) ⟨a, y⟩ c)) = if … then ∑ x, ↑(cg (spin a) (spin b.fst) x) * w a (dg j k x a b.fst) * ((Jet.c j) (A k x a b.fst) * (Jet.c j) (A k x a c.fst)) else 0
  simp only [c_full, deg_eq, mkl_eq, mem_range.1 hk, sec, Prod.mk.injEq, dg]
  by_cases e : chg b.1 = chg c.1; swap; /-> e : ¬chg b.fst = chg c.fst  ⊢ (long) -/ simp [e]
  --> e : chg b.fst = chg c.fst  ⊢ (long)
  simp only [e, and_true, if_true]; rw [sum_comm]
  --> ⊢ ∑ y, ∑ x, w a ((chg a - chg c.fst - Q j).natAbs + 2 * k + ↑(fd y)) * (th (spin a) (spin b.fst) (↑x) (↑b.snd) y * (Jet.c j) (A k (fd y) a b.fst) * (th (spin a) (spin c.fst) (↑x) (↑c.snd) y * (Jet.c j) (A k (fd y) a c.fst))) = if spin b.fst = spin c.fst ∧ ↑b.snd = ↑c.snd then ∑ x, ↑(cg (spin a) (spin b.fst) x) * w a ((chg a - chg c.fst - Q j).natAbs + 2 * k + ↑x) * … else 0
  convert th_orth b.2 c.2 (spin a) fun f => w a (dg j k f a c.1) * (Jet.c j (A k f a b.1) * Jet.c j (A k f a c.1)) using 1
  --> ⊢ … = ∑ f, ∑ k_1, th (spin a) (spin b.fst) (↑k_1) (↑b.snd) f * th (spin a) (spin c.fst) (↑k_1) (↑c.snd) f * (w a (dg j k (fd f) a c.fst) * ((Jet.c j) (A k (fd f) a b.fst) * (Jet.c j) (A k (fd f) a c.fst)))
  · congr! 2; rw [dg]; ring
  --> ⊢ (if … then … else 0) = th (spin b.fst) (spin c.fst) (↑b.snd) (↑c.snd) 0 * ∑ f, ↑(cg (spin a) (spin b.fst) f) * (w a (dg j k f a c.fst) * ((Jet.c j) (A k f a b.fst) * (Jet.c j) (A k f a c.fst)))
  · simp [th, dg, mul_assoc]

theorem full_fro [Fintype Z] (h : Fits K N Y Z) (w : Y → Z → ℕ → ℝ) (A : Ten Y Z) (j) :
    ∑ s : Leg N, ∑ a, ∑ b, w a.1 b.1 (deg (lab s)) * Jet.c j (full K A (lab s) a b) ^ 2 = fro K w A j := by
  simp only [sum_comm (γ := Leg N), sq]
  --> ⊢ ∑ x, ∑ y, ∑ x_1, w x.fst y.fst (deg (lab x_1)) * ((Jet.c j) (full K A (lab x_1) x y) * (Jet.c j) (full K A (lab x_1) x y)) = fro K w A j
  rw [sum_comm, sum_congr rfl fun (b : Full Z) _ => full_gram h (w · b.1) A j b b, Fintype.sum_sigma]
  --> ⊢ (∑ x, ∑ y, if sec ⟨x, y⟩.fst = sec ⟨x, y⟩.fst ∧ ↑⟨x, y⟩.snd = ↑⟨x, y⟩.snd then ∑ k ∈ range K, ∑ f, ∑ a, ↑(cg (spin a) (spin ⟨x, y⟩.fst) f) * w a ⟨x, y⟩.fst (dg j k f a ⟨x, y⟩.fst) * ((Jet.c j) (A k f a ⟨x, y⟩.fst) * (Jet.c j) (A k f a ⟨x, y⟩.fst)) else 0) = fro K w A j
  simp only [and_self, if_true, sum_const, smul_sum, sum_comm (γ := Z), fro]
  --> ⊢ ∑ x ∈ range K, ∑ x_1, ∑ y, ∑ x_2, #univ • (↑(cg (spin y) (spin x_2) x_1) * w y x_2 (dg j x x_1 y x_2) * ((Jet.c j) (A x x_1 y x_2) * (Jet.c j) (A x x_1 y x_2))) = ∑ k ∈ range K, ∑ f, ∑ a, ∑ b, (↑(spin b) + 1) * ↑(cg (spin a) (spin b) f) * w a b (dg j k f a b) * (Jet.c j) (A k f a b) ^ 2
  congr! 4; simp; /-> a✝³ : x✝³ ∈ range K;  x✝² : Fin 3;  a✝² : x✝² ∈ univ;  x✝¹ : Y;  a✝¹ : x✝¹ ∈ univ;  x✝ : Z;  a✝ : x✝ ∈ univ  ⊢ (↑(spin x✝) + 1) * (↑(cg (spin x✝¹) (spin x✝) x✝²) * w x✝¹ x✝ (dg j x✝³ x✝² x✝¹ x✝) * ((Jet.c j) (A x✝³ x✝² x✝¹ x✝) * (Jet.c j) (A x✝³ x✝² x✝¹ x✝))) = (↑(spin x✝) + 1) * ↑(cg (spin x✝¹) (spin x✝) x✝²) * w x✝¹ x✝ (dg j x✝³ x✝² x✝¹ x✝) * (Jet.c j) (A x✝³ x✝² x✝¹ x✝) ^ 2 -/ ring

theorem Gram.full [Fintype Z] (h : Fits K N Y Z) {w} {A : Ten Y Z} {W} (H : Gram K w A W) (x : Full Z → ℝ) :
    ∑ j, ∑ a, ∑ s : Leg N, w j a.1 (deg (lab s)) * (∑ b, Jet.c j (full K A (lab s) a b) * x b) ^ 2 ≤ ∑ b, W b.1 * x b ^ 2 := by
  let key (b : Full Z) := (sec b.1, b.2.1)
  let y (κ) (b : Full Z) := if key b = κ then x b else 0
  have e (g : Sec → Full Z → Full Z → ℝ) : ∑ κ ∈ univ.image key, ∑ b, ∑ c, y κ b * y κ c * g κ.1 b c =
      ∑ b, ∑ c, x b * x c * if sec b.1 = sec c.1 ∧ b.2.1 = c.2.1 then g (sec b.1) b c else 0 := by
    rw [sum_comm]; congr! 1 with b
    --> b : Full Z;  a✝ : b ∈ univ  ⊢ ∑ x ∈ image key univ, ∑ c, y x b * y x c * g x.1 b c = …
    rw [sum_eq_single (key b) (by simp +contextual [y, eq_comm]) (by simp)]; /-> ⊢ ∑ c, y (key b) b * y (key b) c * g (key b).1 b c = … -/ simp [y, key, eq_comm]
  convert! sum_le_sum (s := univ.image key) fun κ _ => H κ.1 (fun b => ∑ i, y κ ⟨b, i⟩) fun b hb =>
    sum_eq_zero fun i _ => if_neg (by grind) using 1
  --> ⊢ … = ∑ i ∈ image key univ, ∑ j, ∑ k ∈ range K, ∑ f, ∑ a, ↑(cg (spin a) i.1.1 f) * w j a (dg j k f a i.1) * (∑ b, (Jet.c j) (A k f a b) * ∑ i_1, y i ⟨b, i_1⟩) ^ 2
  · have f (g : Z → ℝ) (κ) : ∑ b, g b * ∑ i, y κ ⟨b, i⟩ = ∑ b, g b.1 * y κ b := by simp only [Fintype.sum_sigma, mul_sum]
    rw [sum_comm (s := image ..)]; congr! 1 with j
    --> j : Fin 4;  a✝ : j ∈ univ
    --> ⊢ … = ∑ x ∈ image key univ, ∑ k ∈ range K, ∑ f, ∑ a, ↑(cg (spin a) x.1.1 f) * w j a (dg j k f a x.1) * (∑ b, (Jet.c j) (A k f a b) * ∑ i, y x ⟨b, i⟩) ^ 2
    simp only [f, sq, sum_mul_sum]
    --> ⊢ ∑ x_1, ∑ x_2, w j x_1.fst (deg (lab x_2)) * ∑ i, ∑ j_1, (Jet.c j) (Red.full K A (lab x_2) x_1 i) * x i * ((Jet.c j) (Red.full K A (lab x_2) x_1 j_1) * x j_1) = ∑ x ∈ image key univ, ∑ x_1 ∈ range K, ∑ x_2, ∑ x_3, ↑(cg (spin x_3) x.1.1 x_2) * w j x_3 (dg j x_1 x_2 x_3 x.1) * ∑ i, ∑ j_1, (Jet.c j) (A x_1 x_2 x_3 i.fst) * y x i * ((Jet.c j) (A x_1 x_2 x_3 j_1.fst) * y x j_1)
    convert (e fun κ b c => ∑ k ∈ range K, ∑ f, ∑ a,
      cg (spin a) κ.1 f * w j a (dg j k f a κ) * (Jet.c j (A k f a b.1) * Jet.c j (A k f a c.1))).symm using 1
    --> ⊢ … = ∑ b, ∑ c, x b * x c * if sec b.fst = sec c.fst ∧ ↑b.snd = ↑c.snd then ∑ k ∈ range K, ∑ f, ∑ a, ↑(cg (spin a) (sec b.fst).1 f) * w j a (dg j k f a (sec b.fst)) * ((Jet.c j) (A k f a b.fst) * (Jet.c j) (A k f a c.fst)) else 0
    · simp only [mul_sum _ _ (w ..), sum_comm (γ := Leg N) (α := Full Z), sum_comm (γ := Full Y) (α := Full Z)]
      --> ⊢ ∑ x_1, ∑ y, ∑ x_2, ∑ x_3, w j x_2.fst (deg (lab x_3)) * ((Jet.c j) (Red.full K A (lab x_3) x_2 x_1) * x x_1 * ((Jet.c j) (Red.full K A (lab x_3) x_2 y) * x y)) = …
      congr! 2 with b _ c
      --> b : Full Z;  a✝¹ : b ∈ univ;  c : Full Z;  a✝ : c ∈ univ
      --> ⊢ ∑ x_1, ∑ x_2, w j x_1.fst (deg (lab x_2)) * ((Jet.c j) (Red.full K A (lab x_2) x_1 b) * x b * ((Jet.c j) (Red.full K A (lab x_2) x_1 c) * x c)) = …
      refine .trans ?_ congr(x b * x c * $(full_gram h (w j) A j b c))
      --> ⊢ … = x b * x c * ∑ a, ∑ s, w j a.fst (deg (lab s)) * ((Jet.c j) (Red.full K A (lab s) a b) * (Jet.c j) (Red.full K A (lab s) a c))
      simp only [mul_sum]; congr! 2; /-> x✝¹ : Full Y;  a✝¹ : x✝¹ ∈ univ;  x✝ : Leg N;  a✝ : x✝ ∈ univ  ⊢ w j x✝¹.fst (deg (lab x✝)) * ((Jet.c j) (Red.full K A (lab x✝) x✝¹ b) * x b * ((Jet.c j) (Red.full K A (lab x✝) x✝¹ c) * x c)) = x b * x c * (w j x✝¹.fst (deg (lab x✝)) * ((Jet.c j) (Red.full K A (lab x✝) x✝¹ b) * (Jet.c j) (Red.full K A (lab x✝) x✝¹ c))) -/ ring
    --> ⊢ … = ∑ κ ∈ image key univ, ∑ b, ∑ c, y κ b * y κ c * ∑ k ∈ range K, ∑ f, ∑ a, ↑(cg (spin a) κ.1.1 f) * w j a (dg j k f a κ.1) * ((Jet.c j) (A k f a b.fst) * (Jet.c j) (A k f a c.fst))
    · simp only [mul_sum, sum_comm (γ := Full Z) (α := ℕ), sum_comm (γ := Full Z) (α := Y), sum_comm (γ := Full Z) (α := Fin 3)]
      --> ⊢ ∑ x ∈ image key univ, ∑ x_1 ∈ range K, ∑ x_2, ∑ x_3, ∑ x_4, ∑ i, … * ((Jet.c j) (A x_1 x_2 x_3 x_4.fst) * y x x_4 * ((Jet.c j) (A x_1 x_2 x_3 i.fst) * y x i)) = ∑ x ∈ image key univ, ∑ x_1 ∈ range K, ∑ x_2, ∑ y_1, ∑ x_3, ∑ x_4, y x x_3 * y x x_4 * (↑(cg (spin y_1) x.1.1 x_2) * w j y_1 (dg j x_1 x_2 y_1 x.1) * ((Jet.c j) (A x_1 x_2 y_1 x_3.fst) * (Jet.c j) (A x_1 x_2 y_1 x_4.fst)))
      congr! 6; ring
  --> ⊢ ∑ b, W b.fst * x b ^ 2 = ∑ i ∈ image key univ, ∑ b, W b * (∑ i_1, y i ⟨b, i_1⟩) ^ 2
  classical
  convert (e fun _ b c => if b.1 = c.1 then W b.1 else 0).symm using 2 with b _ κ
  --> b : Full Z;  a✝ : b ∈ univ
  --> ⊢ W b.fst * x b ^ 2 = ∑ c, x b * x c * if sec b.fst = sec c.fst ∧ ↑b.snd = ↑c.snd then if b.fst = c.fst then W b.fst else 0 else 0
  · rw [Fintype.sum_eq_single b]
    --> ⊢ W b.fst * x b ^ 2 = x b * x b * if sec b.fst = sec b.fst ∧ ↑b.snd = ↑b.snd then if b.fst = b.fst then W b.fst else 0 else 0
    · simp; /-> ⊢ W b.fst * x b ^ 2 = x b * x b * W b.fst -/ ring
    --> ⊢ ∀ (x_1 : Full Z), x_1 ≠ b → (x b * x x_1 * if sec b.fst = sec x_1.fst ∧ ↑b.snd = ↑x_1.snd then if b.fst = x_1.fst then W b.fst else 0 else 0) = 0
    rcases b with ⟨b, i⟩; rintro ⟨c, j⟩ h
    --> b : Z;  i : Fin (spin b + 1);  a✝ : ⟨b, i⟩ ∈ univ;  c : Z;  j : Fin (spin c + 1);  h : ⟨c, j⟩ ≠ ⟨b, i⟩
    --> ⊢ (x ⟨b, i⟩ * x ⟨c, j⟩ * if sec ⟨b, i⟩.fst = sec ⟨c, j⟩.fst ∧ ↑⟨b, i⟩.snd = ↑⟨c, j⟩.snd then if ⟨b, i⟩.fst = ⟨c, j⟩.fst then W ⟨b, i⟩.fst else 0 else 0) = 0
    by_cases e : b = c
    --> e : b = c
    exacts [by subst e; simp_all [Fin.val_inj, eq_comm], by simp [e]]
  --> κ : Sec × ℕ;  a✝ : κ ∈ image key univ
  --> ⊢ ∑ b, W b * (∑ i, y κ ⟨b, i⟩) ^ 2 = ∑ b, ∑ c, y κ b * y κ c * if b.fst = c.fst then W b.fst else 0
  · simp [Fintype.sum_sigma, sq, sum_mul_sum, ← sum_mul, mul_comm (W _)]

end
end Red
end

section -- Red.Sym
/-! The residuals for any site tensor, and their symmetry under transposition. -/
namespace Red
noncomputable section
open Finset Trap

abbrev Site := Lab → Lab → Lab → Lab → Jet

def fer4 (σ : ℝ) (u l r d : Fin 4 → ℝ) : ℝ := gmul (gmul (gmul u r) d) l 0 + σ * gmul (gmul (gmul u r) d) l 3
theorem fer_eq (η u l r d) : fer η u l r d = fer4 (sig η) (gfwd u) (gdual l) (gfwd r) (gdual d) := rfl

theorem fer_tr (η u l r d) : fer η l u d r = fsg u * fsg l * fsg r * fsg d * fer η u l r d := by
  let τ (s : ℝ) (x : Fin 4 → ℝ) := ![s * x 0, s * x 2, s * x 1, s * x 3]
  have e : ∀ f, gfwd f = τ (fsg f) (gdual f) ∧ gdual f = τ (fsg f) (gfwd f) := by simp [Fin.forall_fin_succ, gfwd, gdual, fsg, τ]
  rw [fer_eq, (e l).1, (e u).2, (e d).1, (e r).2]
  --> ⊢ fer4 (sig η) (τ (↑(fsg l)) (gdual l)) (τ (↑(fsg u)) (gfwd u)) (τ (↑(fsg d)) (gdual d)) (τ (↑(fsg r)) (gfwd r)) = …
  simp only [fer, fer4, gmul, τ, Matrix.cons_val]; ring

theorem fer_zero (η) {u l r d} (h : Q u + Q r ≠ Q d + Q l) : fer η u l r d = 0 := by
  let τ (s : ℝ) (x : Fin 4 → ℝ) := ![s * x 0, s * x 1 / 2, 2 * s * x 2, s * x 3]
  have e : ∀ f, τ (2 ^ Q f) (gfwd f) = gfwd f ∧ τ (2 ^ Q f)⁻¹ (gdual f) = gdual f := by simp [Fin.forall_fin_succ, gfwd, gdual, Q, τ]
  have k (σ a b c e u l r d) : fer4 σ (τ a u) (τ b⁻¹ l) (τ c r) (τ e⁻¹ d) = a * c / (e * b) * fer4 σ u l r d := by
    simp only [fer4, gmul, τ, Matrix.cons_val]; ring
  have := k (sig η) (2 ^ Q u) (2 ^ Q l) (2 ^ Q r) (2 ^ Q d) (gfwd u) (gdual l) (gfwd r) (gdual d)
  --> this : fer4 (sig η) (τ (2 ^ Q u) (gfwd u)) (τ (2 ^ Q l)⁻¹ (gdual l)) (τ (2 ^ Q r) (gfwd r)) (τ (2 ^ Q d)⁻¹ (gdual d)) = 2 ^ Q u * 2 ^ Q r / (2 ^ Q d * 2 ^ Q l) * fer4 (sig η) (gfwd u) (gdual l) (gfwd r) (gdual d)
  simp only [e, ← zpow_add₀ (two_ne_zero' ℝ), ← zpow_sub₀ (two_ne_zero' ℝ)] at this
  --> this : … = 2 ^ (Q u + Q r - (Q d + Q l)) * fer4 (sig η) (gfwd u) (gdual l) (gfwd r) (gdual d)
  exact eq_zero_of_mul_eq_self_left (by rwa [Ne, zpow_eq_one_iff_right₀ (by simp) (by simp), sub_eq_zero]) this.symm

structure Site.Symm (T : Site) : Prop where
  tr (u l r d) : T l u d r = (fsg u.2.2 * fsg l.2.2 * fsg r.2.2 * fsg d.2.2 : ℝ) • swp (T u l r d)
  zero {u l r d : Lab} : Q u.2.2 + Q r.2.2 ≠ Q d.2.2 + Q l.2.2 → T u l r d = 0

variable (R : Rule) [G : R.Good]

theorem siteQ_symm : Site.Symm (siteQ R) where
  zero h := by simp [siteQ, fer_zero _ h]
  tr u l r d := by
    --> ⊢ siteQ R l u d r = (↑(fsg u.2.2) * ↑(fsg l.2.2) * ↑(fsg r.2.2) * ↑(fsg d.2.2)) • swp (siteQ R u l r d)
    simp only [siteQ, swp_sum, smul_sum]; under t
    --> t : ℕ;  x✝ : t ∈ range R.n
    --> ⊢ fer (decide (t ≠ 0)) l.2.2 u.2.2 d.2.2 r.2.2 • proj (mm l + mm d + mm (cj r) + mm (cj u)) (R.om t * (R.at t l * R.at t d * R.at t (cj r) * R.at t (cj u))) = … • swp (fer (decide (t ≠ 0)) u.2.2 l.2.2 r.2.2 d.2.2 • proj (mm u + mm r + mm (cj d) + mm (cj l)) (R.om t * (R.at t u * R.at t r * R.at t (cj d) * R.at t (cj l))))
    rw [fer_tr, mul_smul, swp_smul, swp_proj]
    --> ⊢ … • … • proj (mm l + mm d + mm (cj r) + mm (cj u)) (R.om t * (R.at t l * R.at t d * R.at t (cj r) * R.at t (cj u))) = (↑(fsg u.2.2) * ↑(fsg l.2.2) * ↑(fsg r.2.2) * ↑(fsg d.2.2)) • fer (decide (t ≠ 0)) u.2.2 l.2.2 r.2.2 d.2.2 • proj (-…) (swp …)
    simp only [swp_mul, G.om_swp, Rule.at, cj_eq, G.ev_neg, swp_swp]
    --> ⊢ … • … • proj (mm l + mm d + -mm r + -mm u) (R.om t * (R.ev t (mm l) (kk l) * R.ev t (mm d) (kk d) * swp (R.ev t (mm r) (kk r)) * swp (R.ev t (mm u) (kk u)))) = … • … • proj (-(mm u + mm r + -mm d + -mm l)) (R.om t * (swp (R.ev t (mm u) (kk u)) * swp (R.ev t (mm r) (kk r)) * R.ev t (mm d) (kk d) * R.ev t (mm l) (kk l)))
    congr! 3 <;> ring

variable {X Y : Type} [Sp X] [Sp Y] {K N : ℕ}

def js (a : X) (f : Fin 4) : ℝ := sgn a * lsg (spin a + 1) (fd f)
theorem js_sq (a : X) (f) : js a f ^ 2 = 1 := by
  rw [js, mul_pow, sgn_sq]; generalize fd f = f; /-> f : Fin 3  ⊢ 1 * ↑(lsg (spin a + 1) f) ^ 2 = 1 -/ fin_cases f <;> simp [lsg, ← pow_mul']

theorem pow_ok {n m f} (h : ok n m f) : (-1 : ℤ) ^ m = (-1) ^ f.1 * (-1) ^ n := by
  fin_cases f <;> rcases h with _ | ⟨⟨⟩⟩ <;> subst_vars <;> simp [pow_succ]
theorem js_ok {a : X} {m f} (h : ok (spin a) m (fd f)) : js a f = sgn a * lsg m (fd f) := by
  rw [js, lsg, lsg, pow_ok h]; generalize fd f = f; /-> h : ok (spin a) m (fd f✝);  f : Fin 3  ⊢ ↑(sgn a) * ↑(![1, (-1) ^ (spin a + 1), -1] f) = ↑(sgn a) * ↑(![1, (-1) ^ ↑f * (-1) ^ spin a, -1] f) -/ fin_cases f <;> simp [pow_succ]
theorem full_ok (A : Ten X Y) {s : Lab} {a b} (h : ¬ok (spin a.1) (spin b.1) (fd s.2.2)) : full K A s a b = 0 := by
  simp [full_apply, un, th_ok h]

theorem full_adj' (A : Ten X Y) (s a b) : up (full K fun k => adj (A k)) s b a = (js a.1 s.2.2 * sgn b.1) • swp (full K A s a b) := by
  by_cases h : ok (spin a.1) (spin b.1) (fd s.2.2)
  --> h : ok (spin a.fst) (spin b.fst) (fd s.2.2)
  exacts [by rw [full_adj, js_ok h, mul_right_comm], by simp [full_adj, full_ok A h]]
theorem un_adj' (A : Mat X Y) (a b) : un (adj A) 0 b a = (sgn a.1 * sgn b.1 : ℝ) • swp (un A 0 a b) := by
  simpa [fsg, fcj, lsg, fd] using un_adj A 0 a b

theorem lsg_site {a b c u l r d} (h : Q u + Q r = Q d + Q l) (ha : ok c a (fd d)) (hb : ok c b (fd r)) :
    fsg u * fsg l * fsg r * fsg d * lsg (c + 1) (fd r) = lsg (a + 1) (fd l) * lsg (b + 1) (fd u) * lsg (c + 1) (fd d) := by
  simp only [lsg, pow_succ, pow_ok ha, pow_ok hb]
  --> ⊢ fsg u * fsg l * fsg r * fsg d * ![1, (-1) ^ c * -1, -1] (fd r) = ![1, (-1) ^ ↑(fd d) * (-1) ^ c * -1, -1] (fd l) * ![1, (-1) ^ ↑(fd r) * (-1) ^ c * -1, -1] (fd u) * ![1, (-1) ^ c * -1, -1] (fd d)
  clear ha hb; revert u l r d
  --> ⊢ ∀ {u l r d : Fin 4}, Q u + Q r = Q d + Q l → …
  rcases neg_one_pow_eq_or ℤ c with e | e <;> rw [e] <;> decide +kernel

namespace State
variable [Fintype X] (S : State X) (K N) (T : Site)

abbrev Fu := up (full K S.F)
abbrev Vl := full K S.V
abbrev Vs := up (full K fun k => adj (S.V k))
def cb (l u : Lab) : FMat X X := ∑ r : Leg N, ∑ d : Leg N, T u l (lab r) (lab d) • (S.Fu K (lab d) * S.Vl K (lab r))
def d2 : FMat X X := ∑ s : Leg N, S.Vs K (lab s) * S.Vl K (lab s) - un S.C 0 * un S.C 0
def d3 (l : Lab) : FMat X X := ∑ u : Leg N, S.cb K N T l (lab u) * S.Vl K (lab u) - S.Vl K l * un S.C 0
def d4 (l u : Lab) : FMat X X := S.cb K N T l u - S.Vl K l * un S.Ci 0 * S.Vs K u

variable {K N T R}

theorem Vl_eq (s) : S.Vl K s = un S.C 0 * full K S.F s := full_mul S.neuC ..
theorem Vs_eq (s) : S.Vs K s = S.Fu K s * un S.C 0 := by simp only [Vs, Fu, up, adj_V, mul_full S.neuC, Matrix.smul_mul]
theorem Fu_tr (s a b) : S.Fu K s b a = (js a.1 s.2.2 * sgn b.1) • swp (full K S.F s a b) := by simp only [← full_adj', S.adjF]

theorem cb_tr (h : T.Symm) (l u a b) : S.cb K N T u l b a = (js a.1 l.2.2 * js b.1 u.2.2) • swp (S.cb K N T l u a b) := by
  conv_rhs => simp only [cb, Vl_eq, ← Matrix.mul_assoc, ← Vs_eq]
  --> ⊢ cb K N S T u l b a = (js a.fst l.2.2 * js b.fst u.2.2) • swp ((∑ x, ∑ x_1, T u l (lab x) (lab x_1) • (Vs K S (lab x_1) * full K S.F (lab x))) a b)
  rw [cb, sum_comm]
  --> ⊢ (∑ y, ∑ x, T l u (lab x) (lab y) • (Fu K S (lab y) * Vl K S (lab x))) b a = …
  simp only [Matrix.sum_apply, Matrix.smul_apply, Matrix.mul_apply, smul_sum, swp_sum]
  --> ⊢ ∑ x, ∑ c, ∑ x_1, T l u (lab c) (lab x) • (Fu K S (lab x) b x_1 * Vl K S (lab c) x_1 a) = ∑ x, ∑ x_1, ∑ x_2, (js a.fst l.2.2 * js b.fst u.2.2) • swp (T u l (lab x) (lab x_1) • (Vs K S (lab x_1) a x_2 * full K S.F (lab x) x_2 b))
  under r d c; generalize lab r = r, lab d = d
  --> r✝ : Leg N;  x✝² : r✝ ∈ univ;  d✝ : Leg N;  x✝¹ : d✝ ∈ univ;  c : Full X;  x✝ : c ∈ univ;  r d : Lab
  --> ⊢ T l u d r • (Fu K S r b c * Vl K S d c a) = (js a.fst l.2.2 * js b.fst u.2.2) • swp (T u l r d • (Vs K S d a c * full K S.F r c b))
  rw [h.tr, Fu_tr, Vs, full_adj']
  --> ⊢ ((↑(fsg u.2.2) * ↑(fsg l.2.2) * ↑(fsg r.2.2) * ↑(fsg d.2.2)) • swp (T u l r d)) • ((js c.fst r.2.2 * ↑(sgn b.fst)) • swp (full K S.F r c b) * Vl K S d c a) = (js a.fst l.2.2 * js b.fst u.2.2) • swp (T u l r d • ((js c.fst d.2.2 * ↑(sgn a.fst)) • swp (full K S.V d c a) * full K S.F r c b))
  by_cases h1 : Q u.2.2 + Q r.2.2 = Q d.2.2 + Q l.2.2; swap; /-> h1 : ¬Q u.2.2 + Q r.2.2 = Q d.2.2 + Q l.2.2 -/ simp [h.zero h1]
  --> h1 : Q u.2.2 + Q r.2.2 = Q d.2.2 + Q l.2.2
  by_cases h2 : ok (spin c.1) (spin a.1) (fd d.2.2); swap; /-> h2 : ¬ok (spin c.fst) (spin a.fst) (fd d.2.2) -/ simp [full_ok _ h2]
  --> h2 : ok (spin c.fst) (spin a.fst) (fd d.2.2)
  by_cases h3 : ok (spin c.1) (spin b.1) (fd r.2.2); swap; /-> h3 : ¬ok (spin c.fst) (spin b.fst) (fd r.2.2) -/ simp [full_ok _ h3]
  --> h3 : ok (spin c.fst) (spin b.fst) (fd r.2.2)
  simp only [smul_eq_mul, swp_mul, swp_smul, swp_swp, smul_mul_assoc, mul_smul_comm, smul_smul, mul_comm (full ..), js]
  --> ⊢ (↑(sgn c.fst) * ↑(lsg (spin c.fst + 1) (fd r.2.2)) * ↑(sgn b.fst) * …) • (swp (T u l r d) * (swp (full K S.F r c b) * Vl K S d c a)) = (↑(sgn a.fst) * ↑(lsg (spin a.fst + 1) (fd l.2.2)) * (↑(sgn b.fst) * ↑(lsg (spin b.fst + 1) (fd u.2.2))) * (↑(sgn c.fst) * ↑(lsg (spin c.fst + 1) (fd d.2.2)) * ↑(sgn a.fst))) • (swp (T u l r d) * (swp (full K S.F r c b) * full K S.V d c a))
  congr! 1; norm_cast; linear_combination sgn c.1 * sgn b.1 * (lsg_site h1 h2 h3 - lsg (spin a.1 + 1) (fd l.2.2) *
    lsg (spin b.1 + 1) (fd u.2.2) * lsg (spin c.1 + 1) (fd d.2.2) * (mod_cast sgn_sq a.1 : sgn a.1 ^ 2 = 1))

theorem d4_tr (h : T.Symm) (l u a b) : S.d4 K N T u l b a = (js a.1 l.2.2 * js b.1 u.2.2) • swp (S.d4 K N T l u a b) := by
  simp only [d4, Matrix.sub_apply, S.cb_tr h l u a b, swp_sub, smul_sub, sub_right_inj, Matrix.mul_apply, sum_mul, swp_sum, smul_sum]
  --> ⊢ ∑ j, ∑ i, Vl K S u b i * un S.Ci 0 i j * Vs K S l j a = ∑ x, ∑ x_1, (js a.fst l.2.2 * js b.fst u.2.2) • swp (Vl K S l a x_1 * un S.Ci 0 x_1 x * Vs K S u x b)
  rw [sum_comm]; under c d
  --> c : Full X;  x✝¹ : c ∈ univ;  d : Full X;  x✝ : d ∈ univ
  --> ⊢ Vl K S u b c * un S.Ci 0 c d * Vs K S l d a = (js a.fst l.2.2 * js b.fst u.2.2) • swp (Vl K S l a d * un S.Ci 0 d c * Vs K S u c b)
  simp only [Vs, full_adj', S.adjCi ▸ un_adj' S.Ci d c, swp_mul, swp_smul, swp_swp]
  --> ⊢ Vl K S u b c * (↑(sgn d.fst) * ↑(sgn c.fst)) • swp (un S.Ci 0 d c) * (js a.fst l.2.2 * ↑(sgn d.fst)) • swp (full K S.V l a d) = (js a.fst l.2.2 * js b.fst u.2.2) • (swp (Vl K S l a d) * swp (un S.Ci 0 d c) * (js b.fst u.2.2 * ↑(sgn c.fst)) • full K S.V u b c)
  linear_combination (norm := (simp only [Algebra.smul_def, map_mul, map_pow]; ring1))
    ((sgn_sq d.1).trans (js_sq b.1 u.2.2).symm) • (sgn c.1 * js a.1 l.2.2) • (S.Vl K u b c * swp (un S.Ci 0 d c) * swp (S.Vl K l a d))

variable (h : Fits R.K N X X)
include h

omit G in theorem un_D2 : un (S.D2 R) 0 = S.d2 R.K N := by rw [D2, un_sub, down, full_pair h, un_mul0, d2]
theorem full_D3 {l} (hl : kk l < R.K) : full R.K (S.D3 R) l = S.d3 R.K N (siteQ R) l := by
  rw [D3, full_sub, full_big R S h h _ hl, d3, ← mul_full S.neuC]; /-> ⊢ ∑ u, (∑ r, ∑ d, siteQ R (lab u) l (lab r) (lab d) • (up (full R.K S.F) (lab d) * full R.K S.V (lab r))) * full R.K S.V (lab u) - full R.K S.VC l = ∑ u, cb R.K N S (siteQ R) l (lab u) * Vl R.K S (lab u) - full R.K (fun k => mul (S.V k) S.C) l -/ rfl
theorem full_D4 (k : Fits R.K N X Y) (z : Ten X Y) {l} (hl : kk l < R.K) :
    full R.K (S.D4 R z) l = ∑ u : Leg N, S.d4 R.K N (siteQ R) l (lab u) * full R.K z (lab u) := by
  rw [D4, full_sub, full_big R S h k _ hl, down, mul_full (by rw [neutral_mul_eq S.neuCi, pair, neutral_neutral]), un_mul0, full_pair k]
  --> ⊢ ∑ u, (∑ r, ∑ d, siteQ R (lab u) l (lab r) (lab d) • (up (full R.K S.F) (lab d) * full R.K S.V (lab r))) * full R.K z (lab u) - full R.K S.V l * (un S.Ci 0 * ∑ s, up (full R.K fun k => adj (S.V k)) (lab s) * full R.K z (lab s)) = …
  simp only [d4, cb, Matrix.sub_mul, sum_sub_distrib, Matrix.mul_sum, Matrix.mul_assoc]

end State
end
end Red
end

section -- Red.Mehler
/-! Mehler's formula as a Bessel inequality: `exp (β z z̄) * herm a b` are orthogonal in a Fock space. -/
namespace Red
noncomputable section
open Finset Trap
open scoped Nat ENNReal

abbrev Pol := MvPolynomial (Fin 2) ℝ
def mon (p q : ℕ) : Pol := .X 0 ^ p * .X 1 ^ q
theorem mon_mul (p q a b) : mon p q * mon a b = mon (p + a) (q + b) := by unfold mon; /-> ⊢ MvPolynomial.X 0 ^ p * MvPolynomial.X 1 ^ q * (MvPolynomial.X 0 ^ a * MvPolynomial.X 1 ^ b) = MvPolynomial.X 0 ^ (p + a) * MvPolynomial.X 1 ^ (q + b) -/ ring
theorem mon_eq (m : Fin 2 →₀ ℕ) (x : ℝ) : MvPolynomial.monomial m x = x • mon (m 0) (m 1) := by
  simp [mon, MvPolynomial.monomial_eq, MvPolynomial.smul_eq_C_mul]

def ex (x : ℝ) (k : ℕ) : ℝ := x ^ k / k !
theorem ex_nonneg {x} (h : 0 ≤ x) (k) : 0 ≤ ex x k := by unfold ex; /-> ⊢ 0 ≤ x ^ k / ↑k ! -/ positivity
theorem ex_add (x y n) : ex (x + y) n = ∑ i ∈ antidiagonal n, ex x i.1 * ex y i.2 := by
  rw [ex, (Commute.all x y).add_pow', sum_div]
  --> ⊢ ∑ i ∈ HasAntidiagonal.antidiagonal n, n.choose i.1 • (x ^ i.1 * y ^ i.2) / ↑n ! = …
  congr! 1 with i hi
  --> i : ℕ × ℕ;  hi : i ∈ HasAntidiagonal.antidiagonal n
  --> ⊢ n.choose i.1 • (x ^ i.1 * y ^ i.2) / ↑n ! = ex x i.1 * ex y i.2
  rw [← mem_antidiagonal.1 hi, nsmul_eq_mul, Nat.cast_add_choose, ex, ex]; /-> ⊢ ↑(i.1 + i.2)! / (↑i.1! * ↑i.2!) * (x ^ i.1 * y ^ i.2) / ↑(i.1 + i.2)! = x ^ i.1 / ↑i.1! * (y ^ i.2 / ↑i.2!) -/ field_simp

theorem hasSum_nb {x : ℝ} (h : |x| < 1) (k : ℕ) : HasSum (fun l => ex x l * (l + k)!) (k ! / (1 - x) ^ (k + 1)) := by
  convert! (hasSum_choose_mul_geometric_of_norm_lt_one k h).mul_left (k ! : ℝ) using 1
  --> ⊢ (fun l => ex x l * ↑(l + k)!) = fun i => ↑k ! * (↑((i + k).choose k) * x ^ i)
  · ext; rw [add_comm, Nat.cast_add_choose, ex]; /-> ⊢ x ^ x✝ / ↑x✝! * ↑(k + x✝)! = ↑k ! * (↑(k + x✝)! / (↑k ! * ↑x✝!) * x ^ x✝) -/ field_simp
  --> ⊢ ↑k ! / (1 - x) ^ (k + 1) = ↑k ! * (1 / (1 - x) ^ (k + 1))
  · ring

/-- Charge and slot. -/
@[simps] def ix : ℤ × ℕ ≃ ℕ × ℕ :=
  ⟨fun x => (x.2 + x.1.toNat, x.2 + (-x.1).toNat), fun x => (x.1 - x.2, min x.1 x.2), by grind, by grind⟩

def hc (m k i : ℕ) : ℝ := √(k ! * (k + m)!) * (ex (-r0) (k - i) / (i ! * (i + m)!))

theorem herm_ix (m : ℤ) (k : ℕ) : herm (k + m.toNat) (k + (-m).toNat) =
    ∑ i ∈ range (k + 1), hc m.natAbs k i • mon (i + m.toNat) (i + (-m).toNat) := by
  have f (i : ℕ) : (i ! * (i + m.natAbs)! : ℝ) = (i + m.toNat)! * (i + (-m).toNat)! := by
    obtain ⟨n, rfl | rfl⟩ := m.eq_nat_or_neg <;> simp [mul_comm]
  rw [herm, show min _ _ = k by omega, ← sum_range_reflect]
  --> ⊢ ∑ j ∈ range (k + 1), ((-r0) ^ (k + 1 - 1 - j) * ↑(k + 1 - 1 - j)! * ↑((k + m.toNat).choose (k + 1 - 1 - j)) * ↑((k + (-m).toNat).choose (k + 1 - 1 - j)) / √(↑(k + m.toNat)! * ↑(k + (-m).toNat)!)) • (MvPolynomial.X 0 ^ (k + m.toNat - (k + 1 - 1 - j)) * MvPolynomial.X 1 ^ (k + (-m).toNat - (k + 1 - 1 - j))) = …
  refine sum_congr rfl fun i hi => ?_
  --> i : ℕ;  hi : i ∈ range (k + 1)
  --> ⊢ ((-r0) ^ (k + 1 - 1 - i) * ↑(k + 1 - 1 - i)! * ↑((k + m.toNat).choose (k + 1 - 1 - i)) * ↑((k + (-m).toNat).choose (k + 1 - 1 - i)) / …) • (MvPolynomial.X 0 ^ (k + m.toNat - (k + 1 - 1 - i)) * MvPolynomial.X 1 ^ (k + (-m).toNat - (k + 1 - 1 - i))) = …
  obtain ⟨j, rfl⟩ := exists_add_of_le (mem_range_succ_iff.1 hi)
  --> j : ℕ;  hi : i ∈ range (i + j + 1)
  --> ⊢ ((-r0) ^ (i + j + 1 - 1 - i) * ↑(i + j + 1 - 1 - i)! * ↑((i + j + m.toNat).choose (i + j + 1 - 1 - i)) * ↑((i + j + (-m).toNat).choose (i + j + 1 - 1 - i)) / √(↑(i + j + m.toNat)! * ↑(i + j + (-m).toNat)!)) • (MvPolynomial.X 0 ^ (i + j + m.toNat - (i + j + 1 - 1 - i)) * MvPolynomial.X 1 ^ (i + j + (-m).toNat - (i + j + 1 - 1 - i))) = hc m.natAbs (i + j) i • mon (i + m.toNat) (i + (-m).toNat)
  have e (a) : i + j + a - j = i + a := by omega
  simp only [hc, f, Nat.add_sub_cancel, Nat.add_sub_cancel_left]
  --> ⊢ ((-r0) ^ j * ↑j ! * ↑((i + j + m.toNat).choose j) * ↑((i + j + (-m).toNat).choose j) / …) • (MvPolynomial.X 0 ^ (i + j + m.toNat - j) * MvPolynomial.X 1 ^ (i + j + (-m).toNat - j)) = (√(↑(i + j + m.toNat)! * ↑(i + j + (-m).toNat)!) * (ex (-r0) j / (↑(i + m.toNat)! * ↑(i + (-m).toNat)!))) • mon (i + m.toNat) (i + (-m).toNat)
  rw [Nat.cast_choose _ (by omega), Nat.cast_choose _ (by omega), e, e, ex]
  --> ⊢ ((-r0) ^ j * ↑j ! * (↑(i + j + m.toNat)! / (↑j ! * ↑(i + m.toNat)!)) * (↑(i + j + (-m).toNat)! / (↑j ! * ↑(i + (-m).toNat)!)) / …) • (MvPolynomial.X 0 ^ (i + m.toNat) * MvPolynomial.X 1 ^ (i + (-m).toNat)) = (… * ((-r0) ^ j / ↑j ! / …)) • mon (i + m.toNat) (i + (-m).toNat)
  congr 1; field_simp; rw [Real.sq_sqrt (by positivity)]; /-> ⊢ (-r0) ^ j * ↑(i + j + m.toNat)! * ↑(i + j + (-m).toNat)! = (-r0) ^ j * … -/ ring

variable {ι κ : Type}

def es (f : ι → ℝ) : ℝ≥0∞ := ∑' i, .ofReal (f i)

theorem bessel {w d ν c : ℕ → ℝ} (g : ℕ → ℕ → ℝ) (hw : ∀ n, 0 < w n) (hd : ∀ n, 0 < d n)
    (hg : ∀ k j, j ≤ k → HasSum (fun n => g k n * g j n / w n) (if k = j then 1 / d k else 0))
    (hc : ∀ k, HasSum (fun n => g k n * ν n) (c k)) : es (fun k => d k * c k ^ 2) ≤ es fun n => w n * ν n ^ 2 := by
  replace hg (k j) : HasSum (fun n => g k n * g j n / w n) (if k = j then 1 / d k else 0) :=
    (le_total j k).elim (hg k j) fun h => by convert! hg j k h using 1 <;> grind
  have p (n) := mul_nonneg (hw n).le (sq_nonneg (ν n))
  --> p : ∀ (n : ℕ), 0 ≤ w n * ν n ^ 2
  by_cases H : es (fun n => w n * ν n ^ 2) = ⊤
  --> H : (es fun n => w n * ν n ^ 2) = ∞
  · simp [H]
  --> H : ¬(es fun n => w n * ν n ^ 2) = ∞
  have T := (ENNReal.summable_toReal H).congr fun n => ENNReal.toReal_ofReal (p n)
  --> T : Summable fun n => w n * ν n ^ 2
  refine ENNReal.tsum_le_of_sum_range_le fun K => ?_
  --> K : ℕ  ⊢ ∑ i ∈ range K, ENNReal.ofReal ((fun k => d k * c k ^ 2) i) ≤ es fun n => w n * ν n ^ 2
  rw [es, ← ENNReal.ofReal_tsum_of_nonneg p T, ← ENNReal.ofReal_sum_of_nonneg fun n _ => mul_nonneg (hd n).le (sq_nonneg _)]
  --> ⊢ ENNReal.ofReal (∑ i ∈ range K, d i * c i ^ 2) ≤ ENNReal.ofReal (∑' (n : ℕ), w n * ν n ^ 2)
  gcongr
  --> ⊢ ∑ i ∈ range K, d i * c i ^ 2 ≤ ∑' (n : ℕ), w n * ν n ^ 2
  have h1 := hasSum_sum (s := range K) fun k _ => (hc k).mul_left (d k * c k)
  --> h1 : HasSum (fun b => ∑ i ∈ range K, d i * c i * (g i b * ν b)) (∑ i ∈ range K, d i * c i * c i)
  have h2 : HasSum (fun n => (∑ k ∈ range K, d k * c k * g k n) ^ 2 / w n) (∑ k ∈ range K, d k * c k * c k) := by
    convert! hasSum_sum (s := range K) fun k _ => hasSum_sum (s := range K) fun j _ => (hg k j).mul_left (d k * c k * d j * c j)
      using 2 with n k hk
    --> n : ℕ  ⊢ … = ∑ i ∈ range K, ∑ i_1 ∈ range K, d i * c i * d i_1 * c i_1 * (g i n * g i_1 n / w n)
    · simp only [sq, sum_mul_sum, sum_div]; congr! 2; /-> a✝¹ : x✝¹ ∈ range K;  a✝ : x✝ ∈ range K  ⊢ d x✝¹ * c x✝¹ * g x✝¹ n * (d x✝ * c x✝ * g x✝ n) / w n = d x✝¹ * c x✝¹ * d x✝ * c x✝ * (g x✝¹ n * g x✝ n / w n) -/ ring
    --> k : ℕ;  hk : k ∈ range K
    --> ⊢ d k * c k * c k = ∑ i ∈ range K, d k * c k * d i * c i * if k = i then 1 / d k else 0
    · simp only [mul_ite, mul_zero, sum_ite_eq, if_pos hk]; have := hd k; /-> this : 0 < d k  ⊢ d k * c k * c k = d k * c k * d k * c k * (1 / d k) -/ field_simp
  have := hasSum_le (fun n => ?_) (h1.mul_left 2) (h2.add T.hasSum)
  --> this : 2 * ∑ i ∈ range K, d i * c i * c i ≤ ∑ k ∈ range K, d k * c k * c k + ∑' (b : ℕ), w b * ν b ^ 2
  · simp only [mul_assoc, ← sq] at this; /-> this : 2 * ∑ x ∈ range K, d x * c x ^ 2 ≤ ∑ x ∈ range K, d x * c x ^ 2 + ∑' (b : ℕ), w b * ν b ^ 2 -/ linarith
  --> n : ℕ
  --> ⊢ 2 * ∑ i ∈ range K, d i * c i * (g i n * ν n) ≤ (∑ k ∈ range K, d k * c k * g k n) ^ 2 / w n + w n * ν n ^ 2
  simp only [← mul_assoc, ← sum_mul]
  --> ⊢ (2 * ∑ i ∈ range K, d i * c i * g i n) * ν n ≤ (∑ k ∈ range K, d k * c k * g k n) ^ 2 / w n + w n * ν n ^ 2
  generalize ∑ k ∈ range K, d k * c k * g k n = x
  --> x : ℝ  ⊢ 2 * x * ν n ≤ x ^ 2 / w n + w n * ν n ^ 2
  have := hw n; field_simp; /-> this : 0 < w n  ⊢ 2 * x * ν n * w n ≤ x ^ 2 + ν n ^ 2 * w n ^ 2 -/ linarith [sq_nonneg (x - w n * ν n)]

section
open Polynomial
def mei (β : ℝ) (m k : ℕ) : ℝ[X] := ∑ i ∈ range (k + 1), (hc m k i / β ^ i) • descPochhammer ℝ i

theorem mei_coeff (β m) {j k} (h : j ≤ k) : (mei β m j).coeff k = if k = j then hc m j j / β ^ j else 0 := by
  have z {i} (h : i < k) : (descPochhammer ℝ i).coeff k = 0 := coeff_eq_zero_of_natDegree_lt (by simpa)
  rw [mei, finset_sum_coeff, sum_range_succ, sum_eq_zero fun i hi => by simp [z (show i < k by grind)]]
  --> ⊢ 0 + ((hc m j j / β ^ j) • descPochhammer ℝ j).coeff k = if k = j then hc m j j / β ^ j else 0
  rcases h.eq_or_lt with rfl | h
  --> h : j ≤ j;  z : ∀ {i : ℕ}, i < j → (descPochhammer ℝ i).coeff j = 0
  --> ⊢ 0 + ((hc m j j / β ^ j) • descPochhammer ℝ j).coeff j = if j = j then hc m j j / β ^ j else 0
  · have := (monic_descPochhammer ℝ j).coeff_natDegree; /-> this : (descPochhammer ℝ j).coeff (descPochhammer ℝ j).natDegree = 1 -/ simp_all
  --> h : j < k
  · simp [z h, h.ne']

theorem mei_rep {β : ℝ} (hβ : β ≠ 0) {ν μ : ℕ → ℝ} (h : ∀ i, HasSum (fun l => ex β l * ν (l + i)) (μ i)) (m k) :
    HasSum (fun n : ℕ => ex β n * (mei β m k).eval ↑n * ν n) (∑ i ∈ range (k + 1), hc m k i * μ i) := by
  simp only [mei, eval_finset_sum, mul_sum, sum_mul, eval_smul, descPochhammer_eval_eq_descFactorial]
  --> ⊢ HasSum (fun n => ∑ i ∈ range (k + 1), ex β n * (hc m k i / β ^ i) • ↑(n.descFactorial i) * ν n) …
  refine hasSum_sum fun i _ => (hasSum_nat_add_iff' i).1 ?_
  --> i : ℕ;  x✝ : i ∈ range (k + 1)
  --> ⊢ HasSum (fun n => ex β (n + i) * (hc m k i / β ^ i) • ↑((n + i).descFactorial i) * ν (n + i)) (hc m k i * μ i - ∑ i_1 ∈ range i, ex β i_1 * (hc m k i / β ^ i) • ↑(i_1.descFactorial i) * ν i_1)
  rw [sum_eq_zero fun n hn => by simp [Nat.descFactorial_of_lt (mem_range.1 hn)], sub_zero]
  --> ⊢ HasSum (fun n => ex β (n + i) * (hc m k i / β ^ i) • ↑((n + i).descFactorial i) * ν (n + i)) (hc m k i * μ i)
  convert! (h i).mul_left _ using 2 with l
  --> l : ℕ
  --> ⊢ ex β (l + i) * (hc m k i / β ^ i) • ↑((l + i).descFactorial i) * ν (l + i) = hc m k i * (ex β l * ν (l + i))
  have := Nat.descFactorial_pos.2 (i.le_add_left l)
  --> this : 0 < (l + i).descFactorial i
  simp only [ex, ← Nat.factorial_mul_descFactorial (i.le_add_left l), Nat.add_sub_cancel, Nat.cast_mul, smul_eq_mul, pow_add]
  --> ⊢ β ^ l * β ^ i / (↑l ! * ↑((l + i).descFactorial i)) * (hc m k i / β ^ i * ↑((l + i).descFactorial i)) * ν (l + i) = hc m k i * (β ^ l / ↑l ! * ν (l + i))
  field_simp

theorem mei_orth {β C : ℝ} (hβ : 0 < β) (hC : C = 1 + r0 * β) (m k v : ℕ) (hv : v ≤ k + 1) (P : ℝ[X])
    (hP : ∀ n, v ≤ n → P.coeff n = 0) :
    HasSum (fun n : ℕ => ex β n * (mei β m k).eval ↑n * ((r0 / C) ^ n * ((n + m)! * P.eval ↑n)))
      (P.coeff k * (√(k ! * (k + m)!) * r0 ^ k * C ^ (m + k + 1))) := by
  have hr : 0 < r0 := by norm_num [r0]
  have C0 : 0 < C := by rw [hC]; /-> ⊢ 0 < 1 + r0 * β -/ positivity
  induction v generalizing P with
  --> hv : 0 ≤ k + 1;  hP : ∀ (n : ℕ), 0 ≤ n → P.coeff n = 0
  | zero => simp [show P = 0 by ext; /-> ⊢ P.coeff n✝ = coeff 0 n✝ -/ simp [hP]]
  | succ v ih =>
  --> ih : v ≤ k + 1 → ∀ (P : ℝ[X]), (∀ (n : ℕ), v ≤ n → P.coeff n = 0) → HasSum (fun n => ex β n * eval (↑n) (mei β m k) * ((r0 / C) ^ n * (↑(n + m)! * eval (↑n) P))) (P.coeff k * (√(↑k ! * ↑(k + m)!) * r0 ^ k * C ^ (m + k + 1)))
  --> hv : v + 1 ≤ k + 1;  hP : ∀ (n : ℕ), v + 1 ≤ n → P.coeff n = 0
  obtain ⟨A, A1, rfl, A2⟩ : ∃ A : ℝ[X], A.Monic ∧ A.natDegree = v ∧ ∀ n : ℕ, (n + m)! * A.eval ↑n = (n + m + v)! :=
    ⟨(ascPochhammer ℝ v).comp (X + .C (m + 1)), (monic_ascPochhammer ..).comp_X_add_C _,
      by rw [natDegree_comp, natDegree_X_add_C]; simp, fun n => by simpa [add_assoc] using factorial_mul_ascPochhammer ℝ (n + m) v⟩
  have h1 := ih (by omega) (P - P.coeff A.natDegree • A) fun n hn => by
    --> n : ℕ;  hn : A.natDegree ≤ n  ⊢ (P - P.coeff A.natDegree • A).coeff n = 0
    rcases hn.eq_or_lt with rfl | h
    --> hn : A.natDegree ≤ A.natDegree  ⊢ (P - P.coeff A.natDegree • A).coeff A.natDegree = 0
    exacts [by simp [A1], by simp [hP n h, coeff_eq_zero_of_natDegree_lt h]]
  --> h1 : HasSum (fun n => ex β n * eval (↑n) (mei β m k) * ((r0 / C) ^ n * (↑(n + m)! * eval (↑n) (P - P.coeff A.natDegree • A)))) ((P - P.coeff A.natDegree • A).coeff k * (√(↑k ! * ↑(k + m)!) * r0 ^ k * C ^ (m + k + 1)))
  suffices h2 : HasSum (fun n : ℕ => ex β n * (mei β m k).eval ↑n * ((r0 / C) ^ n * ((n + m)! * A.eval ↑n)))
      (A.coeff k * (√(k ! * (k + m)!) * r0 ^ k * C ^ (m + k + 1))) by
    --> h2 : HasSum (fun n => ex β n * eval (↑n) (mei β m k) * ((r0 / C) ^ n * (↑(n + m)! * eval (↑n) A))) (A.coeff k * (√(↑k ! * ↑(k + m)!) * r0 ^ k * C ^ (m + k + 1)))
    convert! h1.add (h2.mul_left (P.coeff A.natDegree)) using 1
    --> ⊢ … = fun b => ex β b * eval (↑b) (mei β m k) * ((r0 / C) ^ b * (↑(b + m)! * eval (↑b) (P - P.coeff A.natDegree • A))) + P.coeff A.natDegree * (ex β b * eval (↑b) (mei β m k) * ((r0 / C) ^ b * (↑(b + m)! * eval (↑b) A)))
    all_goals simp only [eval_sub, eval_smul, coeff_sub, coeff_smul]; (try ext); ring
  convert! mei_rep hβ.ne' (μ := fun i => r0 ^ i * C ^ (m + A.natDegree + 1) * ((i + m)! * A.eval ↑i)) (fun i => ?_) m k using 1
  --> ⊢ A.coeff k * … = ∑ i ∈ range (k + 1), hc m k i * (r0 ^ i * C ^ (m + A.natDegree + 1) * (↑(i + m)! * eval (↑i) A))
  · trans (fwdDiff 1)^[k] A.eval 0 * (√(k ! * (k + m)!) * r0 ^ k * C ^ (m + A.natDegree + 1) / k !)
    --> ⊢ … = (fwdDiff 1)^[k] (fun x => eval x A) 0 * (√(↑k ! * ↑(k + m)!) * r0 ^ k * C ^ (m + A.natDegree + 1) / ↑k !)
    · rcases (Nat.le_of_succ_le_succ hv).eq_or_lt with rfl | h
      --> ih : A.natDegree ≤ A.natDegree + 1 → ∀ (P : ℝ[X]), … → HasSum (fun n => ex β n * eval (↑n) (mei β m A.natDegree) * …) (P.coeff A.natDegree * (√(↑A.natDegree ! * ↑(A.natDegree + m)!) * r0 ^ A.natDegree * C ^ (m + A.natDegree + 1)))
      --> hv : A.natDegree + 1 ≤ A.natDegree + 1
      --> h1 : HasSum (fun n => ex β n * eval (↑n) (mei β m A.natDegree) * …) ((P - P.coeff A.natDegree • A).coeff A.natDegree * (√(↑A.natDegree ! * ↑(A.natDegree + m)!) * r0 ^ A.natDegree * C ^ (m + A.natDegree + 1)))
      --> ⊢ A.coeff A.natDegree * (√(↑A.natDegree ! * ↑(A.natDegree + m)!) * r0 ^ A.natDegree * C ^ (m + A.natDegree + 1)) = (fwdDiff 1)^[A.natDegree] (fun x => eval x A) 0 * (√(↑A.natDegree ! * ↑(A.natDegree + m)!) * r0 ^ A.natDegree * C ^ (m + A.natDegree + 1) / ↑A.natDegree !)
      · simp [fwdDiff_iter_degree_eq_factorial, A1]; /-> ⊢ √↑A.natDegree ! * √↑(A.natDegree + m)! * r0 ^ A.natDegree * C ^ (m + A.natDegree + 1) = ↑A.natDegree ! * (√↑A.natDegree ! * √↑(A.natDegree + m)! * r0 ^ A.natDegree * C ^ (m + A.natDegree + 1) / ↑A.natDegree !) -/ field_simp
      --> h : A.natDegree < k
      · simp [fwdDiff_iter_eq_zero_of_degree_lt h, coeff_eq_zero_of_natDegree_lt h]
    --> ⊢ (fwdDiff 1)^[k] (fun x => eval x A) 0 * (√(↑k ! * ↑(k + m)!) * r0 ^ k * C ^ (m + A.natDegree + 1) / ↑k !) = …
    rw [fwdDiff_iter_eq_sum_shift, sum_mul]
    --> ⊢ ∑ i ∈ range (k + 1), ((-1) ^ (k - i) * ↑(k.choose i)) • eval (0 + i • 1) A * … = …
    refine sum_congr rfl fun i hi => ?_
    --> i : ℕ;  hi : i ∈ range (k + 1)
    --> ⊢ ((-1) ^ (k - i) * ↑(k.choose i)) • eval (0 + i • 1) A * (√(↑k ! * ↑(k + m)!) * r0 ^ k * C ^ (m + A.natDegree + 1) / ↑k !) = hc m k i * (r0 ^ i * C ^ (m + A.natDegree + 1) * (↑(i + m)! * eval (↑i) A))
    obtain ⟨j, rfl⟩ := exists_add_of_le (mem_range_succ_iff.1 hi)
    --> j : ℕ
    --> ih : A.natDegree ≤ i + j + 1 → ∀ (P : ℝ[X]), … → HasSum (fun n => ex β n * eval (↑n) (mei β m (i + j)) * …) (P.coeff (i + j) * (√(↑(i + j)! * ↑(i + j + m)!) * r0 ^ (i + j) * C ^ (m + (i + j) + 1)))
    --> hv : A.natDegree + 1 ≤ i + j + 1
    --> h1 : HasSum (fun n => ex β n * eval (↑n) (mei β m (i + j)) * …) ((P - P.coeff A.natDegree • A).coeff (i + j) * (√(↑(i + j)! * ↑(i + j + m)!) * r0 ^ (i + j) * C ^ (m + (i + j) + 1)))
    --> hi : i ∈ range (i + j + 1)
    --> ⊢ ((-1) ^ (i + j - i) * ↑((i + j).choose i)) • eval (0 + i • 1) A * (√(↑(i + j)! * ↑(i + j + m)!) * r0 ^ (i + j) * C ^ (m + A.natDegree + 1) / ↑(i + j)!) = hc m (i + j) i * …
    simp [hc, ex, Nat.cast_add_choose, neg_pow r0, pow_add r0]; /-> ⊢ (-1) ^ j * (↑(i + j)! / (↑i ! * ↑j !)) * eval (↑i) A * (√↑(i + j)! * √↑(i + j + m)! * (r0 ^ i * r0 ^ j) * C ^ (m + A.natDegree + 1) / ↑(i + j)!) = √↑(i + j)! * √↑(i + j + m)! * ((-1) ^ j * r0 ^ j / ↑j ! / (↑i ! * ↑(i + m)!)) * … -/ field_simp
  --> i : ℕ
  --> ⊢ HasSum (fun l => ex β l * ((r0 / C) ^ (l + i) * (↑(l + i + m)! * eval (↑(l + i)) A))) (r0 ^ i * C ^ (m + A.natDegree + 1) * (↑(i + m)! * eval (↑i) A))
  have e : 1 - β * (r0 / C) = C⁻¹ := by field_simp; /-> ⊢ C - β * r0 = 1 -/ linarith
  convert! (hasSum_nb (x := β * (r0 / C)) (by rw [abs_of_pos (by positivity)]; /-> ⊢ β * (r0 / C) < 1 -/ linarith [inv_pos.2 C0])
    (i + m + A.natDegree)).mul_left ((r0 / C) ^ i) using 1
  --> ⊢ … = fun i_1 => (r0 / C) ^ i * (ex (β * (r0 / C)) i_1 * ↑(i_1 + (i + m + A.natDegree))!)
  · ext l; rw [A2]; simp only [ex, add_assoc]; /-> l : ℕ  ⊢ β ^ l / ↑l ! * ((r0 / C) ^ (l + i) * ↑(l + (i + (m + A.natDegree)))!) = (r0 / C) ^ i * ((β * (r0 / C)) ^ l / ↑l ! * ↑(l + (i + (m + A.natDegree)))!) -/ ring
  --> ⊢ r0 ^ i * C ^ (m + A.natDegree + 1) * (↑(i + m)! * eval (↑i) A) = (r0 / C) ^ i * (↑(i + m + A.natDegree)! / (1 - β * (r0 / C)) ^ (i + m + A.natDegree + 1))
  · rw [A2, e, inv_pow, div_pow]; field_simp; /-> ⊢ C ^ (m + A.natDegree + 1) * C ^ i = C ^ (i + m + A.natDegree + 1) -/ ring
end

def Rep (β : ℝ) (ν μ : Pol →ₗ[ℝ] ℝ) : Prop := ∀ P, HasSum (fun l => ex β l * ν (mon l l * P)) (μ P)

theorem Rep.mul {β ν μ} (h : Rep β ν μ) (Q : Pol) : Rep β (ν ∘ₗ .mulLeft ℝ Q) (μ ∘ₗ .mulLeft ℝ Q) :=
  fun P => by simpa [mul_left_comm Q] using h (Q * P)

theorem Rep.split {x y ν μ} (hx : 0 ≤ x) (hy : 0 ≤ y) (h : Rep (x + y) ν μ) : ∃ κ, Rep y ν κ ∧ Rep x κ μ := by
  let e := HasAntidiagonal.sigmaAntidiagonalEquivProd (A := ℕ)
  have h0 (f : ℕ → ℝ) (n) : HasSum (fun i : antidiagonal n => ex x i.1.1 * (ex y i.1.2 * f (i.1.1 + i.1.2))) (ex (x + y) n * f n) := by
    convert! Finset.hasSum _ fun i : ℕ × ℕ => ex x i.1 * (ex y i.2 * f (i.1 + i.2))
    --> ⊢ ex (x + y) n * f n = ∑ b ∈ HasAntidiagonal.antidiagonal n, ex x b.1 * (ex y b.2 * f (b.1 + b.2))
    rw [ex_add, sum_mul]; /-> ⊢ ∑ i ∈ HasAntidiagonal.antidiagonal n, ex x i.1 * ex y i.2 * f n = … -/ exact sum_congr rfl (by simp +contextual [mul_assoc])
  have h1 (P) : HasSum (fun i : ℕ × ℕ => ex x i.1 * (ex y i.2 * ν (mon (i.1 + i.2) (i.1 + i.2) * P))) (μ P) := by
    refine e.hasSum_iff.1 ((h P).sigma_of_hasSum (h0 fun n => ν (mon n n * P)) (.of_abs ?_))
    --> ⊢ Summable fun x_1 => |((fun i => ex x i.1 * (ex y i.2 * ν (mon (i.1 + i.2) (i.1 + i.2) * P))) ∘ ⇑e) x_1|
    have := h0 fun n => |ν (mon n n * P)|
    --> this : ∀ (n : ℕ), HasSum (fun i => ex x (↑i).1 * (ex y (↑i).2 * |ν (mon ((↑i).1 + (↑i).2) ((↑i).1 + (↑i).2) * P)|)) (ex (x + y) n * |ν (mon n n * P)|)
    rw [summable_sigma_of_nonneg fun _ => abs_nonneg _]
    --> ⊢ (∀ (x_1 : ℕ), Summable fun y_1 => |… ⟨x_1, y_1⟩|) ∧ Summable fun x_1 => ∑' (y_1 : ↥(HasAntidiagonal.antidiagonal x_1)), |((fun i => ex x i.1 * (ex y i.2 * ν (mon (i.1 + i.2) (i.1 + i.2) * P))) ∘ ⇑e) ⟨x_1, y_1⟩|
    refine ⟨fun _ => .of_finite, (h P).summable.abs.congr fun n => ?_⟩
    --> n : ℕ
    --> ⊢ |ex (x + y) n * ν (mon n n * P)| = ∑' (y_1 : ↥(HasAntidiagonal.antidiagonal n)), |… ⟨n, y_1⟩|
    simp only [Function.comp, abs_mul, abs_of_nonneg (ex_nonneg _ _), hx, hy, add_nonneg]
    --> ⊢ ex (x + y) n * |ν (mon n n * P)| = ∑' (y_1 : ↥(HasAntidiagonal.antidiagonal n)), ex x (e ⟨n, y_1⟩).1 * (ex y (e ⟨n, y_1⟩).2 * |ν (mon ((e ⟨n, y_1⟩).1 + (e ⟨n, y_1⟩).2) ((e ⟨n, y_1⟩).1 + (e ⟨n, y_1⟩).2) * P)|)
    exact (this n).tsum_eq.symm
  have h2 (P) : Summable fun l => ex y l * ν (mon l l * P) := (h P).summable.abs.of_norm_bounded fun n => by
    --> P : Pol;  n : ℕ  ⊢ ‖ex y n * ν (mon n n * P)‖ ≤ |ex (x + y) n * ν (mon n n * P)|
    simp only [Real.norm_eq_abs, abs_mul, ex]; gcongr; /-> ⊢ y ≤ x + y -/ linarith
  refine ⟨linearMapOfTendsto (fun P => ∑' l, ex y l * ν (mon l l * P)) (fun n => ∑ l ∈ range n, ex y l • ν ∘ₗ .mulLeft ℝ (mon l l))
    (l := .atTop) (tendsto_pi_nhds.2 fun P => by simpa using (h2 P).hasSum.tendsto_sum_nat), fun P => (h2 P).hasSum,
    fun P => (h1 P).prod_fiberwise fun i => ?_⟩
  --> P : Pol;  i : ℕ
  --> ⊢ HasSum (fun c => ex x (i, c).1 * (ex y (i, c).2 * ν (mon ((i, c).1 + (i, c).2) ((i, c).1 + (i, c).2) * P))) (ex x i * (linearMapOfTendsto (fun P => ∑' (l : ℕ), ex y l * ν (mon l l * P)) (fun n => ∑ l ∈ range n, ex y l • ν ∘ₗ LinearMap.mulLeft ℝ (mon l l)) ⋯) (mon i i * P))
  convert! (h2 (mon i i * P)).hasSum.mul_left (ex x i) using 5
  --> ⊢ mon ((i, x✝).1 + (i, x✝).2) ((i, x✝).1 + (i, x✝).2) * P = mon x✝ x✝ * (mon i i * P)
  rw [← mul_assoc, mon_mul, add_comm]

theorem ex_conv {x y} (hx : 0 ≤ x) (hy : 0 ≤ y) (f : ℕ → ℝ≥0∞) :
    ∑' n, .ofReal (ex (x + y) n) * f n = ∑' i : ℕ × ℕ, .ofReal (ex x i.1) * .ofReal (ex y i.2) * f (i.1 + i.2) := by
  rw [← HasAntidiagonal.sigmaAntidiagonalEquivProd.tsum_eq, ENNReal.tsum_sigma']
  --> ⊢ … = ∑' (a : ℕ) (b : ↥(HasAntidiagonal.antidiagonal a)), ENNReal.ofReal (ex x (HasAntidiagonal.sigmaAntidiagonalEquivProd ⟨a, b⟩).1) * ENNReal.ofReal (ex y (HasAntidiagonal.sigmaAntidiagonalEquivProd ⟨a, b⟩).2) * f ((HasAntidiagonal.sigmaAntidiagonalEquivProd ⟨a, b⟩).1 + (HasAntidiagonal.sigmaAntidiagonalEquivProd ⟨a, b⟩).2)
  congr! 2 with n
  --> n : ℕ
  --> ⊢ ENNReal.ofReal (ex (x + y) n) * f n = ∑' (b : ↥(HasAntidiagonal.antidiagonal n)), ENNReal.ofReal (ex x (… ⟨n, b⟩).1) * ENNReal.ofReal (ex y (… ⟨n, b⟩).2) * f ((… ⟨n, b⟩).1 + (… ⟨n, b⟩).2)
  rw [tsum_fintype, ex_add, ENNReal.ofReal_sum_of_nonneg fun _ _ => by unfold ex; positivity, sum_mul, ← sum_coe_sort]
  --> ⊢ ∑ i, ENNReal.ofReal (ex x (↑i).1 * ex y (↑i).2) * f n = ∑ b, …
  congr! 1 with i
  --> i : ↥(HasAntidiagonal.antidiagonal n);  a✝ : i ∈ univ
  --> ⊢ … = ENNReal.ofReal (ex x (… ⟨n, i⟩).1) * ENNReal.ofReal (ex y (… ⟨n, i⟩).2) * f ((… ⟨n, i⟩).1 + (… ⟨n, i⟩).2)
  simp [mem_antidiagonal.1 i.2, ENNReal.ofReal_mul (ex_nonneg hx _)]

structure Dom (a b β : ℝ) (W : ι → ℝ) (P : ι → Pol) : Prop where
  pos : 0 ≤ a ∧ 0 ≤ b ∧ 0 ≤ β ∧ ∀ i, 0 ≤ W i
  le {ν μ} : Rep β ν μ → es (fun i => W i * μ (P i) ^ 2) ≤ es fun n : ℕ × ℕ => ex a n.1 * ex b n.2 * ν (mon n.1 n.2) ^ 2

theorem Dom.mul {a b β a' b' β'} {W : ι → ℝ} {W' : κ → ℝ} {P P'} (h : Dom a b β W P) (k : Dom a' b' β' W' P') :
    Dom (a + a') (b + b') (β + β') (fun i : ι × κ => W i.1 * W' i.2) fun i => P i.1 * P' i.2 := by
  obtain ⟨ha, hb, hβ, hW⟩ := h.pos
  --> ha : 0 ≤ a;  hb : 0 ≤ b;  hβ : 0 ≤ β;  hW : ∀ (i : ι), 0 ≤ W i
  obtain ⟨ka, kb, kβ, kW⟩ := k.pos
  --> ka : 0 ≤ a';  kb : 0 ≤ b';  kβ : 0 ≤ β';  kW : ∀ (i : κ), 0 ≤ W' i
  refine ⟨by simp [add_nonneg, mul_nonneg, *], fun {ν μ} r => ?_⟩
  --> ν μ : Pol →ₗ[ℝ] ℝ;  r : Rep (β + β') ν μ
  --> ⊢ (es fun i => W i.1 * W' i.2 * μ (P i.1 * P' i.2) ^ 2) ≤ es fun n => ex (a + a') n.1 * ex (b + b') n.2 * ν (mon n.1 n.2) ^ 2
  obtain ⟨κ, r1, r2⟩ := (add_comm β β' ▸ r).split kβ hβ
  --> W' : κ✝ → ℝ;  P' : κ✝ → Pol;  kW : ∀ (i : κ✝), 0 ≤ W' i;  κ : Pol →ₗ[ℝ] ℝ;  r1 : Rep β ν κ
  --> r2 : Rep β' κ μ
  have h1 (i) := k.le (r2.mul (P i))
  --> h1 : ∀ (i : ι), (es fun i_1 => W' i_1 * (μ ∘ₗ LinearMap.mulLeft ℝ (P i)) (P' i_1) ^ 2) ≤ es fun n => ex a' n.1 * ex b' n.2 * (κ ∘ₗ LinearMap.mulLeft ℝ (P i)) (mon n.1 n.2) ^ 2
  have h2 (n : ℕ × ℕ) := h.le (r1.mul (mon n.1 n.2))
  --> h2 : ∀ (n : ℕ × ℕ), (es fun i => W i * (κ ∘ₗ LinearMap.mulLeft ℝ (mon n.1 n.2)) (P i) ^ 2) ≤ es fun n_1 => ex a n_1.1 * ex b n_1.2 * (ν ∘ₗ LinearMap.mulLeft ℝ (mon n.1 n.2)) (mon n_1.1 n_1.2) ^ 2
  simp only [es, mul_assoc, ENNReal.ofReal_mul, ex_nonneg, add_nonneg ha ka, add_nonneg hb kb, ha, hb, ka, kb, hW, kW,
    LinearMap.comp_apply, LinearMap.mulLeft_apply, mon_mul] at h1 h2 ⊢
  --> h1 : ∀ (i : ι), ∑' (i_1 : κ✝), ENNReal.ofReal (W' i_1) * ENNReal.ofReal (μ (P i * P' i_1) ^ 2) ≤ ∑' (i_1 : ℕ × ℕ), ENNReal.ofReal (ex a' i_1.1) * (ENNReal.ofReal (ex b' i_1.2) * ENNReal.ofReal (κ (P i * mon i_1.1 i_1.2) ^ 2))
  --> h2 : ∀ (n : ℕ × ℕ), ∑' (i : ι), ENNReal.ofReal (W i) * ENNReal.ofReal (κ (mon n.1 n.2 * P i) ^ 2) ≤ ∑' (i : ℕ × ℕ), ENNReal.ofReal (ex a i.1) * (ENNReal.ofReal (ex b i.2) * ENNReal.ofReal (ν (mon (n.1 + i.1) (n.2 + i.2)) ^ 2))
  --> ⊢ ∑' (i : ι × κ✝), ENNReal.ofReal (W i.1) * (ENNReal.ofReal (W' i.2) * ENNReal.ofReal (μ (P i.1 * P' i.2) ^ 2)) ≤ ∑' (i : ℕ × ℕ), ENNReal.ofReal (ex (a + a') i.1) * (ENNReal.ofReal (ex (b + b') i.2) * ENNReal.ofReal (ν (mon i.1 i.2) ^ 2))
  calc _ ≤ ∑' n : ℕ × ℕ, .ofReal (ex a' n.1) * .ofReal (ex b' n.2) * ∑' i, .ofReal (W i) * ENNReal.ofReal (κ (mon n.1 n.2 * P i) ^ 2) := ?_
    _ ≤ _ := ?_
  --> ⊢ … ≤ ∑' (n : ℕ × ℕ), ENNReal.ofReal (ex a' n.1) * ENNReal.ofReal (ex b' n.2) * ∑' (i : ι), ENNReal.ofReal (W i) * ENNReal.ofReal (κ (mon n.1 n.2 * P i) ^ 2)
  · rw [ENNReal.tsum_prod']; simp only [ENNReal.tsum_mul_left]; grw [h1]
    --> ⊢ ∑' (a : ι), ENNReal.ofReal (W a) * ∑' (i : ℕ × ℕ), ENNReal.ofReal (ex a' i.1) * (ENNReal.ofReal (ex b' i.2) * ENNReal.ofReal (κ (P a * mon i.1 i.2) ^ 2)) ≤ …
    simp only [← ENNReal.tsum_mul_left]; rw [ENNReal.tsum_comm]; gcongr 2; rw [mul_comm (P _)]; apply le_of_eq; ring
  --> ⊢ ∑' (n : ℕ × ℕ), ENNReal.ofReal (ex a' n.1) * ENNReal.ofReal (ex b' n.2) * ∑' (i : ι), ENNReal.ofReal (W i) * ENNReal.ofReal (κ (mon n.1 n.2 * P i) ^ 2) ≤ …
  grw [h2]
  --> ⊢ ∑' (n : ℕ × ℕ), … * ∑' (i : ℕ × ℕ), ENNReal.ofReal (ex a i.1) * (ENNReal.ofReal (ex b i.2) * ENNReal.ofReal (ν (mon (n.1 + i.1) (n.2 + i.2)) ^ 2)) ≤ …
  conv_rhs => simp only [ENNReal.tsum_prod', ENNReal.tsum_mul_left, ex_conv ha ka, ex_conv hb kb]
  --> ⊢ … ≤ ∑' (a_1 : ℕ) (b_1 : ℕ), ENNReal.ofReal (ex a a_1) * ENNReal.ofReal (ex a' b_1) * ∑' (a : ℕ) (b_2 : ℕ), ENNReal.ofReal (ex b a) * ENNReal.ofReal (ex b' b_2) * ENNReal.ofReal (ν (mon (a_1 + b_1) (a + b_2)) ^ 2)
  simp only [← ENNReal.tsum_mul_left]; rw [ENNReal.tsum_comm]; simp only [ENNReal.tsum_prod']
  --> ⊢ ∑' (a_1 : ℕ) (b_1 : ℕ) (a_2 : ℕ) (b_2 : ℕ), ENNReal.ofReal (ex a' a_2) * ENNReal.ofReal (ex b' b_2) * (ENNReal.ofReal (ex a a_1) * (ENNReal.ofReal (ex b b_1) * ENNReal.ofReal (ν (mon (a_2 + a_1) (b_2 + b_1)) ^ 2))) ≤ ∑' (a_1 : ℕ) (b_1 : ℕ) (i : ℕ) (i_1 : ℕ), … * (ENNReal.ofReal (ex b i) * ENNReal.ofReal (ex b' i_1) * ENNReal.ofReal (ν (mon (a_1 + b_1) (i + i_1)) ^ 2))
  gcongr 1; rw [ENNReal.tsum_comm]; gcongr 3; apply le_of_eq; ring_nf

def meh (s : ℝ) : ℝ := 1 - (r0 * s) ^ 2

theorem dom_herm {s t : ℝ} (hs : 0 < s) (h : 0 < meh s) (ht : 0 < t) :
    Dom (s * t / meh s) (s / t / meh s) (r0 * s ^ 2 / meh s) (fun n : ℕ × ℕ => meh s * ((s * t) ^ n.1 * (s / t) ^ n.2))
      fun n => herm n.1 n.2 := by
  have hr : 0 < r0 := by norm_num [r0]
  have hβ : 0 < r0 * s ^ 2 / meh s := by positivity
  refine ⟨by and_intros <;> intros <;> positivity, fun {ν μ} r => ?_⟩
  --> ν μ : Pol →ₗ[ℝ] ℝ;  r : Rep (r0 * s ^ 2 / meh s) ν μ
  --> ⊢ (es fun i => meh s * ((s * t) ^ i.1 * (s / t) ^ i.2) * μ (herm i.1 i.2) ^ 2) ≤ es fun n => ex (s * t / meh s) n.1 * ex (s / t / meh s) n.2 * ν (mon n.1 n.2) ^ 2
  rw [es, es, ← ix.tsum_eq, ← ix.tsum_eq, ENNReal.tsum_prod', ENNReal.tsum_prod']
  --> ⊢ ∑' (a : ℤ) (b : ℕ), ENNReal.ofReal (meh s * ((s * t) ^ (ix (a, b)).1 * (s / t) ^ (ix (a, b)).2) * μ (herm (ix (a, b)).1 (ix (a, b)).2) ^ 2) ≤ ∑' (a : ℤ) (b : ℕ), ENNReal.ofReal (ex (s * t / meh s) (ix (a, b)).1 * ex (s / t / meh s) (ix (a, b)).2 * ν (mon (ix (a, b)).1 (ix (a, b)).2) ^ 2)
  gcongr 1 with m
  --> m : ℤ
  --> ⊢ ∑' (b : ℕ), ENNReal.ofReal (meh s * ((s * t) ^ (ix (m, b)).1 * (s / t) ^ (ix (m, b)).2) * μ (herm (ix (m, b)).1 (ix (m, b)).2) ^ 2) ≤ ∑' (b : ℕ), ENNReal.ofReal (ex (s * t / meh s) (ix (m, b)).1 * ex (s / t / meh s) (ix (m, b)).2 * ν (mon (ix (m, b)).1 (ix (m, b)).2) ^ 2)
  simp only [ix_apply]
  --> ⊢ ∑' (b : ℕ), ENNReal.ofReal (meh s * ((s * t) ^ (b + m.toNat) * (s / t) ^ (b + (-m).toNat)) * μ (herm (b + m.toNat) (b + (-m).toNat)) ^ 2) ≤ ∑' (b : ℕ), ENNReal.ofReal (ex (s * t / meh s) (b + m.toNat) * ex (s / t / meh s) (b + (-m).toNat) * ν (mon (b + m.toNat) (b + (-m).toNat)) ^ 2)
  refine bessel (fun k n => ex (r0 * s ^ 2 / meh s) n * (mei (r0 * s ^ 2 / meh s) m.natAbs k).eval ↑n)
    (fun _ => by unfold ex; positivity) (fun _ => by positivity) (fun k j hj => ?_) fun k => ?_
  --> k j : ℕ;  hj : j ≤ k
  --> ⊢ HasSum (fun n => ex (r0 * s ^ 2 / meh s) n * Polynomial.eval (↑n) (mei (r0 * s ^ 2 / meh s) m.natAbs k) * (ex (r0 * s ^ 2 / meh s) n * Polynomial.eval (↑n) (mei (r0 * s ^ 2 / meh s) m.natAbs j)) / (ex (s * t / meh s) (n + m.toNat) * ex (s / t / meh s) (n + (-m).toNat))) (if k = j then 1 / (meh s * ((s * t) ^ (k + m.toNat) * (s / t) ^ (k + (-m).toNat))) else 0)
  · convert! (mei_orth (C := (meh s)⁻¹) hβ (by field_simp; unfold meh; ring) m.natAbs k _ le_rfl (mei (r0 * s ^ 2 / meh s) m.natAbs j)
      (fun n hn => by rw [mei_coeff, if_neg] <;> omega)).div_const ((s * t / meh s) ^ m.toNat * (s / t / meh s) ^ (-m).toNat) using 1
    --> ⊢ … = fun i => ex (r0 * s ^ 2 / meh s) i * Polynomial.eval (↑i) (mei (r0 * s ^ 2 / meh s) m.natAbs k) * ((r0 / (meh s)⁻¹) ^ i * (↑(i + m.natAbs)! * Polynomial.eval (↑i) (mei (r0 * s ^ 2 / meh s) m.natAbs j))) / ((s * t / meh s) ^ m.toNat * (s / t / meh s) ^ (-m).toNat)
    · ext n
      --> n : ℕ
      --> ⊢ … = ex (r0 * s ^ 2 / meh s) n * Polynomial.eval (↑n) … * ((r0 / (meh s)⁻¹) ^ n * (↑(n + m.natAbs)! * Polynomial.eval (↑n) …)) / …
      obtain ⟨m, rfl | rfl⟩ := m.eq_nat_or_neg <;> simp [ex, div_pow, mul_pow] <;> field_simp <;> ring
    --> ⊢ … = (mei (r0 * s ^ 2 / meh s) m.natAbs j).coeff k * (√(↑k ! * ↑(k + m.natAbs)!) * r0 ^ k * (meh s)⁻¹ ^ (m.natAbs + k + 1)) / ((s * t / meh s) ^ m.toNat * (s / t / meh s) ^ (-m).toNat)
    rw [mei_coeff _ _ hj]; split_ifs with e; swap; /-> e : ¬k = j  ⊢ 0 = 0 * (√(↑k ! * ↑(k + m.natAbs)!) * r0 ^ k * (meh s)⁻¹ ^ (m.natAbs + k + 1)) / ((s * t / meh s) ^ m.toNat * (s / t / meh s) ^ (-m).toNat) -/ simp
    --> e : k = j  ⊢ … = hc m.natAbs j j / (r0 * s ^ 2 / meh s) ^ j * … / …
    subst e
    --> hj : k ≤ k  ⊢ … = hc m.natAbs k k / (r0 * s ^ 2 / meh s) ^ k * … / …
    have := Real.sq_sqrt (show (0 : ℝ) ≤ k ! * (k + m.natAbs)! by positivity)
    --> this : √(↑k ! * ↑(k + m.natAbs)!) ^ 2 = ↑k ! * ↑(k + m.natAbs)!
    unfold hc; generalize √_ = x at *
    --> x : ℝ;  this : x ^ 2 = ↑k ! * ↑(k + m.natAbs)!
    --> ⊢ … = x * (ex (-r0) (k - k) / (↑k ! * ↑(k + m.natAbs)!)) / (r0 * s ^ 2 / meh s) ^ k * (x * r0 ^ k * (meh s)⁻¹ ^ (m.natAbs + k + 1)) / …
    obtain ⟨m, rfl | rfl⟩ := m.eq_nat_or_neg <;> simp [ex, div_pow, mul_pow] at this ⊢ <;> field_simp <;> rw [this] <;> ring
  --> k : ℕ
  --> ⊢ HasSum (fun n => ex (r0 * s ^ 2 / meh s) n * Polynomial.eval (↑n) (mei (r0 * s ^ 2 / meh s) m.natAbs k) * ν (mon (n + m.toNat) (n + (-m).toNat))) (μ (herm (k + m.toNat) (k + (-m).toNat)))
  simp only [herm_ix, map_sum, map_smul]
  --> ⊢ HasSum … (∑ x ∈ range (k + 1), hc m.natAbs k x • μ (mon (x + m.toNat) (x + (-m).toNat)))
  exact mei_rep hβ.ne' (fun i => by simpa only [mon_mul, add_assoc] using r (mon _ _)) ..

end
end Red
end

section -- Red.Mom
/-! The site tensor and its quadrature in terms of radial moments. -/
namespace Red
noncomputable section
open Finset Trap Numerics MvPolynomial
open scoped Nat
set_option maxHeartbeats 200000

theorem rd_eq : rd_r = r0 ∧ rd_sig 1 = sig true ∧ rd_src 0 = src false ∧ rd_cst 0 = cst rd_V false ∧ rd_cst 1 = cst rd_V true ∧
    rd_y = src true / sig true := by
  simp [rd_y, rd_sig, rd_src, rd_cst, sig, src, cst, show rd_r = r0 from rfl, show rd_xi = ξ0 from rfl]
theorem r0_pos : 0 < r0 := by norm_num [r0]
theorem sig_pos : 0 < sig true := by norm_num [sig, r0]

def h4 (u l r d : Lab) : Pol := herm u.1 u.2.1 * herm r.1 r.2.1 * herm d.2.1 d.1 * herm l.2.1 l.1

theorem constr_mon (f : ℕ → ℕ → Jet) (p q) : (basisMonomials (Fin 2) ℝ).constr ℝ (fun m => f (m 0) (m 1)) (mon p q) = f p q := by
  simpa [mon_eq] using (basisMonomials (Fin 2) ℝ).constr_basis ℝ (fun m => f (m 0) (m 1)) (.single 0 p + .single 1 q)
theorem mon_ext {M : Type} [AddCommGroup M] [Module ℝ M] {f g : Pol →ₗ[ℝ] M} (h : ∀ p q, f (mon p q) = g (mon p q)) : f = g :=
  (basisMonomials ..).ext (by simp [mon_eq, h])

def lamOf (M : ℕ → Jet) : Pol →ₗ[ℝ] Jet := (basisMonomials (Fin 2) ℝ).constr ℝ fun m => proj (m 0 - m 1) (M (min (m 0) (m 1)))
theorem lamOf_mon (M p q) : lamOf M (mon p q) = proj (p - q) (M (min p q)) := constr_mon (fun p q => proj (p - q) (M (min p q))) ..

def opn (m : ℕ → ℝ) (i : ℕ) : Jet := jet fun j => rd_opn j (m i) (m (i + 1))
def trp (β : ℝ) (i : ℕ) : Jet := jet fun j => rd_trp j β i
theorem opn_lin (j x y) : rd_opn j x y = rd_opn j 1 0 * x + rd_opn j 0 1 * y := by simp only [rd_opn]; /-> ⊢ (if j = 0 then x else if j = 3 then rd_y ^ 2 * (y - rd_sig 1 * x) + rd_cst 1 * x else rd_y * y) = (if j = 0 then 1 else if j = 3 then rd_y ^ 2 * (0 - rd_sig 1 * 1) + rd_cst 1 * 1 else rd_y * 0) * x + (if j = 0 then 0 else if j = 3 then rd_y ^ 2 * (1 - rd_sig 1 * 0) + rd_cst 1 * 0 else rd_y * 1) * y -/ split_ifs <;> ring

def part (η : Bool) (M : ℕ → Jet) : Site := fun u l r d => (prob η * fer η u.2.2 l.2.2 r.2.2 d.2.2) • lamOf M (h4 u l r d)

theorem diff_cases (p q : ℕ) : p = q ∨ p = q + 1 ∨ q = p + 1 ∨ p ≠ q ∧ p ≠ q + 1 ∧ q ≠ p + 1 ∧ proj (p - q) = fun _ => 0 := by
  have := charge_cases (p - q); /-> this : ↑p - ↑q = 0 ∨ ↑p - ↑q = 1 ∨ ↑p - ↑q = -1 ∨ proj (↑p - ↑q) = fun x => 0 -/ grind

theorem site_eq : site rd_V = part true (opn (rd_m 0 0)) + part false (trp 0) := by
  have s := sig_pos
  --> s : 0 < sig true
  have e (η) : (⟨1, 0, 0, cst rd_V η⟩ : Jet) • lamB η = lamOf (cond η (opn (rd_m 0 0)) (trp 0)) := mon_ext fun p q => by
    --> η : Bool;  p q : ℕ
    --> ⊢ ({ c0 := 1, c1 := 0, c2 := 0, c3 := cst rd_V η } • lamB η) (mon p q) = (lamOf (bif η then opn (rd_m 0 0) else trp 0)) (mon p q)
    rw [lamOf_mon, LinearMap.smul_apply, lamB, constr_mon]
    --> ⊢ … • mom η p q = proj (↑p - ↑q) (… (min p q))
    rcases diff_cases p q with rfl | rfl | rfl | h; rotate_right; /-> h : p ≠ q ∧ p ≠ q + 1 ∧ q ≠ p + 1 ∧ proj (↑p - ↑q) = fun x => 0 -/ ext <;> simp [mom, h]
    --> ⊢ … • mom η p p = proj (↑p - ↑p) (… (min p p))
    all_goals
      rename ℕ => n; cases η
      · rcases n with _ | _ | n <;> ext <;> simp [mom, proj_eq, trp, rd_trp, rd_eq, sig]
      ext <;> simp [mom, proj_eq, opn, rd_opn, rd_m, rd_eq, add_assoc] <;> cases n <;> simp [Nat.factorial_succ] <;> field_simp <;> ring
  funext u l r d
  --> u l r d : Lab  ⊢ site rd_V u l r d = (part true (opn (rd_m 0 0)) + part false (trp 0)) u l r d
  rw [site, Fintype.sum_bool]
  --> ⊢ (prob true * fer true u.2.2 l.2.2 r.2.2 d.2.2) • ({ c0 := 1, c1 := 0, c2 := 0, c3 := cst rd_V true } * (lamB true) (herm u.1 u.2.1 * herm r.1 r.2.1 * herm d.2.1 d.1 * herm l.2.1 l.1)) + (prob false * fer false u.2.2 l.2.2 r.2.2 d.2.2) • ({ c0 := 1, c1 := 0, c2 := 0, c3 := cst rd_V false } * (lamB false) (herm u.1 u.2.1 * herm r.1 r.2.1 * herm d.2.1 d.1 * herm l.2.1 l.1)) = …
  exact congrArg₂ (fun f g : Pol →ₗ[ℝ] Jet => (_ : ℝ) • f (h4 u l r d) + (_ : ℝ) • g (h4 u l r d)) (e true) (e false)

def evl (t : ℕ) : Pol →ₐ[ℝ] Jet := aeval (if t = 0 then ![⟨0, src false, 0, 0⟩, ⟨0, 0, src false, 0⟩] else fun _ => .ofReal (rd_x t))

theorem evl_succ (t p q) : evl (t + 1) (mon p q) = Jet.ofReal (rd_x (t + 1) ^ (p + q)) := by simp [evl, mon, pow_add]
theorem evl_zero (p q) : evl 0 (mon p q) = ⟨if p = 0 ∧ q = 0 then 1 else 0, if p = 1 ∧ q = 0 then src false else 0,
    if p = 0 ∧ q = 1 then src false else 0, if p = 1 ∧ q = 1 then src false ^ 2 else 0⟩ := by
  simp only [evl, mon, if_true, map_mul, map_pow, aeval_X, Matrix.cons_val]
  --> ⊢ { c0 := 0, c1 := src false, c2 := 0, c3 := 0 } ^ p * { c0 := 0, c1 := 0, c2 := src false, c3 := 0 } ^ q = …
  rcases p with _ | _ | p <;> rcases q with _ | _ | q <;> simp [Jet.ext_iff, pow_succ]

theorem at_eq (t s) : rule.at t s = evl t (herm s.1 s.2.1) := by
  conv_rhs => rw [← mkl_self s, mkl]
  --> ⊢ rule.at t s = (evl t) (herm (kk s + (mm s).toNat, kk s + (-mm s).toNat, s.2.2).1 (kk s + (mm s).toNat, kk s + (-mm s).toNat, s.2.2).2.1)
  dsimp only [Rule.at]; generalize mm s = m, kk s = k
  --> m : ℤ;  k : ℕ  ⊢ rule.ev t m k = (evl t) (herm (k + m.toNat) (k + (-m).toNat))
  have r := r0_pos
  --> r : 0 < r0
  rcases t with _ | t
  --> ⊢ rule.ev 0 m k = (evl 0) (herm (k + m.toNat) (k + (-m).toNat))
  · have e : hc 0 k 0 = (-r0) ^ k ∧ hc 1 k 0 = √(k + 1) * (-r0) ^ k ∧ (0 < k → hc 0 k 1 = -k * (-r0) ^ k / r0) := by
      simp only [hc, ex, add_zero, Nat.factorial_succ, Nat.cast_mul, Real.sqrt_mul (Nat.cast_nonneg _)]
      --> ⊢ √↑k ! * √↑k ! * ((-r0) ^ (k - 0) / ↑(k - 0)! / (↑0! * ↑0!)) = (-r0) ^ k ∧ √↑k ! * (√↑(k + 1) * √↑k !) * ((-r0) ^ (k - 0) / ↑(k - 0)! / (↑0! * (↑(0 + 1) * ↑0!))) = √(↑k + 1) * (-r0) ^ k ∧ (0 < k → √↑k ! * √↑k ! * ((-r0) ^ (k - 1) / ↑(k - 1)! / (↑(0 + 1) * ↑0! * (↑(0 + 1) * ↑0!))) = -↑k * (-r0) ^ k / r0)
      refine ⟨?_, ?_, fun h => ?_⟩ <;> field_simp <;> simp
      --> h : 0 < k  ⊢ ↑k ! * r0 * (-r0) ^ (k - 1) = -(↑(k - 1)! * ↑k * (-r0) ^ k)
      obtain ⟨k, rfl⟩ := Nat.exists_eq_add_one.2 h
      --> h : 0 < k + 1  ⊢ ↑(k + 1)! * r0 * (-r0) ^ (k + 1 - 1) = -(↑(k + 1 - 1)! * ↑(k + 1) * (-r0) ^ (k + 1))
      simp [Nat.factorial_succ]; /-> ⊢ (↑k + 1) * ↑k ! * r0 * (-r0) ^ k = -(↑k ! * (↑k + 1) * (-r0) ^ (k + 1)) -/ ring
    have z (i : ℕ) : (i + m.toNat = 0 ∧ i + (-m).toNat = 0 ↔ m = 0 ∧ i = 0) ∧ (i + m.toNat = 1 ∧ i + (-m).toNat = 0 ↔ m = 1 ∧ i = 0) ∧
      (i + m.toNat = 0 ∧ i + (-m).toNat = 1 ↔ m = -1 ∧ i = 0) ∧ (i + m.toNat = 1 ∧ i + (-m).toNat = 1 ↔ m = 0 ∧ i = 1) := by omega
    have y : (m.toNat = (-m).toNat ↔ m = 0) ∧ (m.toNat = (-m).toNat + 1 ↔ m = 1) ∧ ((-m).toNat = m.toNat + 1 ↔ m = -1) := by omega
    simp only [herm_ix, map_sum, map_smul, evl_zero, rule_ev, rd_ev, z, y, rd_eq]
    ext <;> simp +contextual [ite_and, e] <;> grind [Nat.cast_eq_zero]
  --> ⊢ rule.ev (t + 1) m k = (evl (t + 1)) (herm (k + m.toNat) (k + (-m).toNat))
  rw [rule_ev_open t.succ_ne_zero, herm, show min _ _ = k by omega]
  --> ⊢ Jet.ofReal (rd_he t.succ m.natAbs k) = (evl (t + 1)) (∑ k_1 ∈ range (k + 1), ((-r0) ^ k_1 * ↑k_1 ! * ↑((k + m.toNat).choose k_1) * ↑((k + (-m).toNat).choose k_1) / √(↑(k + m.toNat)! * ↑(k + (-m).toNat)!)) • (X 0 ^ (k + m.toNat - k_1) * X 1 ^ (k + (-m).toNat - k_1)))
  simp only [rd_he, mul_sum, sum_div, map_sum, map_smul]; under i
  --> i : ℕ;  x✝ : i ∈ range (k + 1)
  --> ⊢ Jet.ofReal (rd_x t.succ ^ m.natAbs * ((-rd_r) ^ i * ↑i ! * ↑((k + m.natAbs).choose i) * ↑(k.choose i) * rd_x t.succ ^ (2 * (k - i))) / √(↑(k + m.natAbs)! * ↑k !)) = ((-r0) ^ i * ↑i ! * ↑((k + m.toNat).choose i) * ↑((k + (-m).toNat).choose i) / …) • (evl (t + 1)) (X 0 ^ (k + m.toNat - i) * X 1 ^ (k + (-m).toNat - i))
  obtain ⟨j, rfl⟩ := exists_add_of_le (mem_range_succ_iff.1 ‹i ∈ _›)
  --> j : ℕ;  x✝ : i ∈ range (i + j + 1)
  --> ⊢ Jet.ofReal (rd_x t.succ ^ m.natAbs * ((-rd_r) ^ i * ↑i ! * ↑((i + j + m.natAbs).choose i) * ↑((i + j).choose i) * rd_x t.succ ^ (2 * (i + j - i))) / √(↑(i + j + m.natAbs)! * ↑(i + j)!)) = ((-r0) ^ i * ↑i ! * ↑((i + j + m.toNat).choose i) * ↑((i + j + (-m).toNat).choose i) / √(↑(i + j + m.toNat)! * ↑(i + j + (-m).toNat)!)) • (evl (t + 1)) (X 0 ^ (i + j + m.toNat - i) * X 1 ^ (i + j + (-m).toNat - i))
  rw [← mon, evl_succ, Algebra.smul_def, Jet.algebraMap_eq, ← map_mul]; congr 1
  --> ⊢ … / √(↑(i + j + m.natAbs)! * ↑(i + j)!) = … / … * rd_x (t + 1) ^ (i + j + m.toNat - i + (i + j + (-m).toNat - i))
  obtain ⟨n, rfl | rfl⟩ := m.eq_nat_or_neg <;> simp [rd_eq, add_assoc] <;> ring

abbrev Hom (P : Pol) (m : ℤ) := IsWeightedHomogeneous ![1, -1] P m

theorem herm_hom (s : Lab) : Hom (herm s.1 s.2.1) (mm s) := .sum _ _ _ fun k hk => by
  --> ⊢ IsWeightedHomogeneous ![1, -1] (((-r0) ^ k * ↑k ! * ↑(s.1.choose k) * ↑(s.2.1.choose k) / √(↑s.1! * ↑s.2.1!)) • (X 0 ^ (s.1 - k) * X 1 ^ (s.2.1 - k))) (mm s)
  rw [smul_eq_C_mul]
  --> ⊢ IsWeightedHomogeneous ![1, -1] (C … * …) (mm s)
  convert (((isWeightedHomogeneous_X ℝ ![(1 : ℤ), -1] 0).pow _).mul ((isWeightedHomogeneous_X ℝ _ 1).pow _)).C_mul _
  --> ⊢ mm s = (s.1 - k) • ![1, -1] 0 + (s.2.1 - k) • ![1, -1] 1
  simp [mm] at *; /-> hk : k ≤ s.1 ∧ k ≤ s.2.1  ⊢ ↑s.1 - ↑s.2.1 = ↑(s.1 - k) + -↑(s.2.1 - k) -/ omega

theorem Hom.proj {P m} (h : Hom P m) (f g : Pol →ₗ[ℝ] Jet) (H : ∀ p q : ℕ, proj (p - q) (f (mon p q)) = g (mon p q)) :
    proj m (f P) = g P := by
  induction h using IsWeightedHomogeneous.induction_on with
  --> ⊢ Red.proj m (f 0) = g 0
  | zero => simp
  --> p✝ q✝ : MvPolynomial (Fin 2) ℝ;  hp✝ : IsWeightedHomogeneous ![1, -1] p✝ m
  --> hq✝ : IsWeightedHomogeneous ![1, -1] q✝ m;  a✝¹ : Red.proj m (f p✝) = g p✝
  --> a✝ : Red.proj m (f q✝) = g q✝  ⊢ Red.proj m (f (p✝ + q✝)) = g (p✝ + q✝)
  | add => simp [proj_add, *]
  --> d : Fin 2 →₀ ℕ;  x : ℝ;  h : (Finsupp.weight ![1, -1]) d = m
  --> ⊢ Red.proj m (f ((monomial d) x)) = g ((monomial d) x)
  | monomial d x h => simp [← h, mon_eq, proj_smul, ← H, Finsupp.weight_eq_sum, ← sub_eq_add_neg]

theorem siteQ_eq (h : 1 < rd_n) : site rd_V - siteQ rule = part true (opn (rd_m 0 (rd_n - 1))) := by
  funext u l r d
  --> u l r d : Lab  ⊢ (site rd_V - siteQ rule) u l r d = part true (opn (rd_m 0 (rd_n - 1))) u l r d
  have H : Hom (h4 u l r d) _ := (((herm_hom u).mul (herm_hom r)).mul (herm_hom (cj d))).mul (herm_hom (cj l))
  --> H : Hom (h4 u l r d) (mm u + mm r + mm (cj d) + mm (cj l))
  have e0 := H.proj (rule.om 0 • (evl 0).toLinearMap) (prob false • lamOf (trp 0)) fun p q => by
    --> p q : ℕ
    --> ⊢ proj (↑p - ↑q) ((rule.om 0 • (evl 0).toLinearMap) (mon p q)) = (prob false • lamOf (trp 0)) (mon p q)
    simp only [LinearMap.smul_apply, lamOf_mon]
    --> ⊢ proj (↑p - ↑q) (rule.om 0 • (evl 0).toLinearMap (mon p q)) = prob false • proj (↑p - ↑q) (trp 0 (min p q))
    rcases diff_cases p q with rfl | rfl | rfl | h; rotate_right; simp [h]
    --> ⊢ proj (↑p - ↑p) (rule.om 0 • (evl 0).toLinearMap (mon p p)) = prob false • proj (↑p - ↑p) (trp 0 (min p p))
    all_goals rename ℕ => n; rcases n with _ | _ | n <;> simp [evl_zero, proj_eq, trp, rd_trp, rd_om, rd_eq, prob, Jet.ext_iff, div_eq_inv_mul]
  --> e0 : proj (mm u + mm r + mm (cj d) + mm (cj l)) ((rule.om 0 • (evl 0).toLinearMap) (h4 u l r d)) = (prob false • lamOf (trp 0)) (h4 u l r d)
  have e1 := H.proj (∑ t ∈ range (rd_n - 1), rule.om (t + 1) • (evl (t + 1)).toLinearMap)
      (prob true • (lamOf (opn (rd_m 0 0)) - lamOf (opn (rd_m 0 (rd_n - 1))))) fun p q => by
    --> p q : ℕ
    --> ⊢ proj (↑p - ↑q) ((∑ t ∈ range (rd_n - 1), rule.om (t + 1) • (evl (t + 1)).toLinearMap) (mon p q)) = (prob true • (lamOf (opn (rd_m 0 0)) - lamOf (opn (rd_m 0 (rd_n - 1))))) (mon p q)
    have e (n i) : opn (rd_m 0 0) i - opn (rd_m 0 n) i = ∑ t ∈ range n, opn (fun i => rd_w (t + 1) * (rd_x (t + 1) ^ 2) ^ i) i := by
      ext <;> simp [opn, rd_opn, rd_m, sum_add_distrib, ← mul_sum] <;> ring
    simp only [LinearMap.smul_apply, LinearMap.sum_apply, LinearMap.sub_apply, lamOf_mon, ← proj_sub, e, proj_sum, smul_sum,
      AlgHom.toLinearMap_apply, evl_succ]
    --> ⊢ ∑ i ∈ range (rd_n - 1), proj (↑p - ↑q) (rule.om (i + 1) • Jet.ofReal (rd_x (i + 1) ^ (p + q))) = ∑ x ∈ range (rd_n - 1), prob true • proj (↑p - ↑q) (opn (fun i => rd_w (x + 1) * (rd_x (x + 1) ^ 2) ^ i) (min p q))
    under t
    --> t : ℕ;  x✝ : t ∈ range (rd_n - 1)
    --> ⊢ proj (↑p - ↑q) (rule.om (t + 1) • Jet.ofReal (rd_x (t + 1) ^ (p + q))) = prob true • proj (↑p - ↑q) (opn (fun i => rd_w (t + 1) * (rd_x (t + 1) ^ 2) ^ i) (min p q))
    rcases diff_cases p q with rfl | rfl | rfl | h; rotate_right; simp [h]
    --> ⊢ proj (↑p - ↑p) (rule.om (t + 1) • Jet.ofReal (rd_x (t + 1) ^ (p + p))) = prob true • proj (↑p - ↑p) (opn … (min p p))
    all_goals ext <;> simp [proj_eq, opn, rd_opn, rd_om, prob, add_assoc, -map_pow] <;> ring
  --> e1 : proj (mm u + mm r + mm (cj d) + mm (cj l)) ((∑ t ∈ range (rd_n - 1), rule.om (t + 1) • (evl (t + 1)).toLinearMap) (h4 u l r d)) = (prob true • (lamOf (opn (rd_m 0 0)) - lamOf (opn (rd_m 0 (rd_n - 1))))) (h4 u l r d)
  simp only [LinearMap.smul_apply, LinearMap.sum_apply, LinearMap.sub_apply, AlgHom.toLinearMap_apply, proj_sum, smul_eq_mul] at e0 e1
  --> e0 : proj … (rule.om 0 * (evl 0) (h4 u l r d)) = prob false • (lamOf (trp 0)) (h4 u l r d)
  --> e1 : ∑ i ∈ range (rd_n - 1), proj … (rule.om (i + 1) * (evl (i + 1)) (h4 u l r d)) = prob true • ((lamOf (opn (rd_m 0 0))) (h4 u l r d) - (lamOf (opn (rd_m 0 (rd_n - 1)))) (h4 u l r d))
  have e (t) : rule.at t u * rule.at t r * rule.at t (cj d) * rule.at t (cj l) = evl t (h4 u l r d) := by simp only [at_eq, h4, map_mul, cj]
  simp only [site_eq, Pi.sub_apply, Pi.add_apply, siteQ, e, part]
  --> ⊢ (prob true * fer true u.2.2 l.2.2 r.2.2 d.2.2) • (lamOf (opn (rd_m 0 0))) (h4 u l r d) + (prob false * fer false u.2.2 l.2.2 r.2.2 d.2.2) • (lamOf (trp 0)) (h4 u l r d) - ∑ x ∈ range rule.n, fer (decide (x ≠ 0)) u.2.2 l.2.2 r.2.2 d.2.2 • proj (mm u + mm r + mm (cj d) + mm (cj l)) (rule.om x * (evl x) (h4 u l r d)) = (prob true * fer true u.2.2 l.2.2 r.2.2 d.2.2) • (lamOf (opn (rd_m 0 (rd_n - 1)))) (h4 u l r d)
  rw [show rule.n = rd_n - 1 + 1 by rw [rule_n]; omega, sum_range_succ']
  --> ⊢ … - (∑ k ∈ range (rd_n - 1), fer (decide (k + 1 ≠ 0)) u.2.2 l.2.2 r.2.2 d.2.2 • proj … (rule.om (k + 1) * (evl (k + 1)) (h4 u l r d)) + fer (decide (0 ≠ 0)) u.2.2 l.2.2 r.2.2 d.2.2 • proj (mm u + mm r + mm (cj d) + mm (cj l)) (rule.om 0 * (evl 0) (h4 u l r d))) = …
  simp only [ne_eq, Nat.add_one_ne_zero, not_false_eq_true, not_true_eq_false, decide_true, decide_false, ← smul_sum, e0, e1]
  --> ⊢ … - (fer true u.2.2 l.2.2 r.2.2 d.2.2 • prob true • ((lamOf (opn (rd_m 0 0))) (h4 u l r d) - …) + fer false u.2.2 l.2.2 r.2.2 d.2.2 • prob false • (lamOf (trp 0)) (h4 u l r d)) = (prob true * fer true u.2.2 l.2.2 r.2.2 d.2.2) • (lamOf (opn (rd_m 0 (rd_n - 1)))) (h4 u l r d)
  module

end
end Red
end

section -- Red.Site
/-! Weighted Frobenius norms of the site tensor and of its quadrature error. -/
namespace Red
noncomputable section
open Finset Trap Numerics
open scoped Nat
set_option maxHeartbeats 200000

variable {ι κ : Type} {a β : ℝ} {W : ι → ℝ} {P : ι → Pol}

theorem Dom.jet (D : Dom a a β W P) {M M' : ℕ → Jet} (j : Fin 4) {T} (n)
    (h : ∀ i, HasSum (fun l => ex β l * Jet.c j (M' (l + i))) (Jet.c j (M i)))
    (hT : ∀ k, ∑ i ∈ range (n + k), rd_ex j a i * Jet.c j (M' i) ^ 2 ≤ T) (s : Finset ι) :
    ∑ i ∈ s, W i * Jet.c j (lamOf M (P i)) ^ 2 ≤ T := by
  obtain ⟨ha, -, -, hW⟩ := D.pos
  --> ha : 0 ≤ a;  hW : ∀ (i : ι), 0 ≤ W i
  have r : Rep β (Jet.c j ∘ₗ lamOf M') (Jet.c j ∘ₗ lamOf M) := fun P => by
    --> D : Dom a a β W P✝;  P : Pol
    --> ⊢ HasSum (fun l => ex β l * (Jet.c j ∘ₗ lamOf M') (mon l l * P)) ((Jet.c j ∘ₗ lamOf M) P)
    induction P using MvPolynomial.induction_on' with
    --> P : ι → Pol;  D : Dom a a β W P;  p✝ q✝ : MvPolynomial (Fin 2) ℝ
    --> h : HasSum (fun l => ex β l * (Jet.c j ∘ₗ lamOf M') (mon l l * p✝)) ((Jet.c j ∘ₗ lamOf M) p✝)
    --> k : HasSum (fun l => ex β l * (Jet.c j ∘ₗ lamOf M') (mon l l * q✝)) ((Jet.c j ∘ₗ lamOf M) q✝)
    --> ⊢ HasSum (fun l => ex β l * (Jet.c j ∘ₗ lamOf M') (mon l l * (p✝ + q✝))) ((Jet.c j ∘ₗ lamOf M) (p✝ + q✝))
    | add _ _ h k => simpa only [mul_add, map_add] using h.add k
    | monomial m x =>
      --> P : ι → Pol;  D : Dom a a β W P;  m : Fin 2 →₀ ℕ;  x : ℝ
      --> ⊢ HasSum (fun l => ex β l * (Jet.c j ∘ₗ lamOf M') (mon l l * (MvPolynomial.monomial m) x)) ((Jet.c j ∘ₗ lamOf M) ((MvPolynomial.monomial m) x))
      simp only [mon_eq, mul_smul_comm, map_smul, mon_mul]; refine .const_smul x ?_
      --> ⊢ HasSum (fun l => ex β l * (Jet.c j ∘ₗ lamOf M') (mon (l + m 0) (l + m 1))) ((Jet.c j ∘ₗ lamOf M) (mon (m 0) (m 1)))
      simp [lamOf_mon]; split_ifs; /-> h✝ : Q j = ↑(m 0) - ↑(m 1)  ⊢ HasSum (fun l => ex β l * (Jet.c j) (M' (l + min (m 0) (m 1)))) ((Jet.c j) (M (min (m 0) (m 1)))) -/ exacts [h _, hasSum_zero]
  have p (i) : 0 ≤ rd_ex j a i * Jet.c j (M' i) ^ 2 := by unfold rd_ex; /-> ⊢ 0 ≤ ((a ^ i / ↑i !) ^ 2 * if ↑j = 1 ∨ ↑j = 2 then a / ↑(i + 1) else 1) * (Jet.c j) (M' i) ^ 2 -/ positivity
  grw [← ENNReal.ofReal_le_ofReal_iff ((sum_nonneg fun i _ => p i).trans (hT 0)),
    ENNReal.ofReal_sum_of_nonneg fun i _ => mul_nonneg (hW i) (sq_nonneg _), ENNReal.sum_le_tsum]
  --> ⊢ ∑' (x : ι), ENNReal.ofReal (W x * (Jet.c j) ((lamOf M) (P x)) ^ 2) ≤ ENNReal.ofReal T
  refine (D.le r).trans ?_
  --> ⊢ (es fun n => ex a n.1 * ex a n.2 * (Jet.c j ∘ₗ lamOf M') (mon n.1 n.2) ^ 2) ≤ ENNReal.ofReal T
  rw [es, ← ix.tsum_eq, ENNReal.tsum_prod', tsum_eq_single (Q j) fun m hm => by simp [lamOf_mon, hm.symm]]
  --> ⊢ ∑' (b : ℕ), ENNReal.ofReal (ex a (ix (Q j, b)).1 * ex a (ix (Q j, b)).2 * (Jet.c j ∘ₗ lamOf M') (mon (ix (Q j, b)).1 (ix (Q j, b)).2) ^ 2) ≤ ENNReal.ofReal T
  refine ENNReal.tsum_le_of_sum_range_le fun k => ?_
  --> k : ℕ
  --> ⊢ ∑ i ∈ range k, ENNReal.ofReal (ex a (ix (Q j, i)).1 * ex a (ix (Q j, i)).2 * (Jet.c j ∘ₗ lamOf M') (mon (ix (Q j, i)).1 (ix (Q j, i)).2) ^ 2) ≤ ENNReal.ofReal T
  grw [← hT k, ENNReal.ofReal_sum_of_nonneg fun i _ => p i, ← k.le_add_left n]
  --> ⊢ … ≤ ∑ i ∈ range k, ENNReal.ofReal (rd_ex (↑j) a i * (Jet.c j) (M' i) ^ 2)
  refine sum_le_sum fun i _ => (congrArg _ (congrArg₂ _ ?_ ?_)).le
  --> i : ℕ;  x✝ : i ∈ range k  ⊢ ex a (ix (Q j, i)).1 * ex a (ix (Q j, i)).2 = rd_ex (↑j) a i
  · fin_cases j <;> simp [Q, ex, rd_ex, Nat.factorial_succ, pow_succ] <;> field_simp
  --> i : ℕ;  x✝ : i ∈ range k
  --> ⊢ (Jet.c j ∘ₗ lamOf M') (mon (ix (Q j, i)).1 (ix (Q j, i)).2) ^ 2 = (Jet.c j) (M' i) ^ 2
  · simp [lamOf_mon, show min (Q j).toNat (-Q j).toNat = 0 by omega]

theorem Dom.trap (D : Dom a a β W P) (j : Fin 4) (s : Finset ι) : ∑ i ∈ s, W i * Jet.c j (lamOf (trp 0) (P i)) ^ 2 ≤ rd_trap j a β := by
  refine D.jet (M' := trp β) j 2 (fun i => ?_) (fun k => ?_) s <;> simp only [trp, c_jet]
  --> i : ℕ  ⊢ HasSum (fun l => ex β l * rd_trp (↑j) β (l + i)) (rd_trp (↑j) 0 i)
  · convert hasSum_sum_of_ne_finset_zero (s := range 2) (L := .unconditional _) (f := fun l => ex β l * rd_trp j β (l + i))
      (by grind [rd_trp])
    --> ⊢ rd_trp (↑j) 0 i = ∑ b ∈ range 2, ex β b * rd_trp (↑j) β (b + i)
    simp [sum_range_succ, ex, rd_trp]; /-> ⊢ (if i = 0 then if j = 0 then 1 else if ↑j = 3 then rd_cst 0 else rd_src 0 else if i = 1 ∧ ↑j = 3 then rd_src 0 ^ 2 else 0) = (if i = 0 then if j = 0 then 1 else if ↑j = 3 then rd_cst 0 - β * rd_src 0 ^ 2 else rd_src 0 else if i = 1 ∧ ↑j = 3 then rd_src 0 ^ 2 else 0) + if i = 0 ∧ ↑j = 3 then β * rd_src 0 ^ 2 else 0 -/ grind
  --> k : ℕ  ⊢ ∑ x ∈ range (2 + k), rd_ex (↑j) a x * rd_trp (↑j) β x ^ 2 ≤ rd_trap (↑j) a β
  · rw [sum_range_add, sum_eq_zero (s := range k) (by grind [rd_trp]), add_zero]; /-> ⊢ ∑ x ∈ range 2, rd_ex (↑j) a x * rd_trp (↑j) β x ^ 2 ≤ rd_trap (↑j) a β -/ rfl

theorem rep_m (h : 0 ≤ β) (n i) : HasSum (fun l => ex β l * rd_m β n (l + i)) (rd_m 0 n i) := by
  have s := sig_pos
  --> s : 0 < sig true
  simp only [rd_m, mul_sub, mul_sum, rd_eq]
  --> ⊢ HasSum (fun l => ex β l * (↑(l + i)! * (sig true * (1 / (1 + β * sig true))) ^ (l + i) * (1 / (1 + β * sig true))) - ∑ i_1 ∈ range n, ex β l * (rd_w (i_1 + 1) * (Real.exp (-β * rd_x (i_1 + 1) ^ 2) * (rd_x (i_1 + 1) ^ 2) ^ (l + i)))) (↑i ! * (sig true * (1 / (1 + 0 * sig true))) ^ i * (1 / (1 + 0 * sig true)) - ∑ t ∈ range n, rd_w (t + 1) * (Real.exp (-0 * rd_x (t + 1) ^ 2) * (rd_x (t + 1) ^ 2) ^ i))
  refine .sub ?_ (hasSum_sum fun t _ => ?_)
  --> ⊢ HasSum (fun l => …) (… * (1 / (1 + 0 * sig true)))
  · obtain ⟨g, hg, g0, e⟩ : ∃ g, 1 / (1 + β * sig true) = g ∧ 0 < g ∧ 1 - β * (sig true * g) = g := ⟨_, rfl, by positivity, by field_simp; /-> ⊢ 1 + β * sig true - β * sig true = 1 -/ ring⟩
    convert! (hasSum_nb (x := β * (sig true * g)) (by rw [abs_of_nonneg (by positivity)]; linarith) i).mul_left ((sig true * g) ^ i * g) using 1
    --> ⊢ … = fun i_1 => (sig true * g) ^ i * g * (ex (β * (sig true * g)) i_1 * ↑(i_1 + i)!)
    · ext; rw [hg, ex, ex]; /-> ⊢ β ^ x✝ / ↑x✝! * (↑(x✝ + i)! * (sig true * g) ^ (x✝ + i) * g) = (sig true * g) ^ i * g * ((β * (sig true * g)) ^ x✝ / ↑x✝! * ↑(x✝ + i)!) -/ ring
    --> ⊢ … * (1 / (1 + 0 * sig true)) = (sig true * g) ^ i * g * (↑i ! / (1 - β * (sig true * g)) ^ (i + 1))
    · rw [e]; field_simp; /-> ⊢ (sig true / (1 + sig true * 0)) ^ i * g ^ (i + 1) = (1 + sig true * 0) * g * (sig true * g) ^ i -/ ring
  --> t : ℕ;  x✝ : t ∈ range n
  --> ⊢ HasSum (fun l => ex β l * (rd_w (t + 1) * (Real.exp (-β * rd_x (t + 1) ^ 2) * (rd_x (t + 1) ^ 2) ^ (l + i)))) (rd_w (t + 1) * …)
  convert! (NormedSpace.expSeries_div_hasSum_exp (β * rd_x (t + 1) ^ 2)).mul_left
    (rd_w (t + 1) * (rd_x (t + 1) ^ 2) ^ i * Real.exp (-β * rd_x (t + 1) ^ 2)) using 1
  --> ⊢ … = fun i_1 => rd_w (t + 1) * (rd_x (t + 1) ^ 2) ^ i * Real.exp (-β * rd_x (t + 1) ^ 2) * ((β * rd_x (t + 1) ^ 2) ^ i_1 / ↑i_1 !)
  · ext; rw [ex]; /-> ⊢ β ^ x✝ / ↑x✝! * (rd_w (t + 1) * (Real.exp (-β * rd_x (t + 1) ^ 2) * (rd_x (t + 1) ^ 2) ^ (x✝ + i))) = … * ((β * rd_x (t + 1) ^ 2) ^ x✝ / ↑x✝!) -/ ring
  --> ⊢ rd_w (t + 1) * … = rd_w (t + 1) * (rd_x (t + 1) ^ 2) ^ i * Real.exp (-β * rd_x (t + 1) ^ 2) * NormedSpace.exp (β * rd_x (t + 1) ^ 2)
  · simp [← Real.exp_eq_exp_ℝ, mul_assoc, ← Real.exp_add]

theorem abs_m (h : 0 ≤ β) (n i) : |rd_m β n i| ≤ rd_c n * (i ! * (sig true * (1 / (1 + β * sig true))) ^ i) := by
  have s := sig_pos
  --> s : 0 < sig true
  simp only [rd_m, rd_c, add_mul, sum_mul, rd_eq]
  --> ⊢ |↑i ! * … * (1 / (1 + β * sig true)) - ∑ t ∈ range n, rd_w (t + 1) * (Real.exp (-β * rd_x (t + 1) ^ 2) * (rd_x (t + 1) ^ 2) ^ i)| ≤ 1 * (↑i ! * (sig true * (1 / (1 + β * sig true))) ^ i) + ∑ i_1 ∈ range n, |rd_w (i_1 + 1)| * Real.exp (rd_x (i_1 + 1) ^ 2 / sig true) * (↑i ! * (sig true * (1 / (1 + β * sig true))) ^ i)
  grw [abs_sub, abs_sum_le_sum_abs, abs_of_nonneg (by positivity), mul_comm]
  --> ⊢ 1 / (1 + β * sig true) * … + ∑ i_1 ∈ range n, |rd_w (i_1 + 1) * (Real.exp (-β * rd_x (i_1 + 1) ^ 2) * (rd_x (i_1 + 1) ^ 2) ^ i)| ≤ 1 * … + ∑ i_1 ∈ range n, |rd_w (i_1 + 1)| * Real.exp (rd_x (i_1 + 1) ^ 2 / sig true) * (↑i ! * (sig true * (1 / (1 + β * sig true))) ^ i)
  gcongr ?_ * _ + ∑ _ ∈ _, ?_ with t
  --> ⊢ 1 / (1 + β * sig true) ≤ 1
  · exact div_le_self zero_le_one (by nlinarith)
  --> t : ℕ;  a✝ : t ∈ range n
  --> ⊢ |rd_w (t + 1) * (Real.exp (-β * rd_x (t + 1) ^ 2) * (rd_x (t + 1) ^ 2) ^ i)| ≤ |rd_w (t + 1)| * Real.exp (rd_x (t + 1) ^ 2 / sig true) * …
  rw [abs_mul, mul_assoc, abs_of_nonneg (a := _ * _) (by positivity)]; gcongr _ * ?_
  --> ⊢ Real.exp (-β * rd_x (t + 1) ^ 2) * (rd_x (t + 1) ^ 2) ^ i ≤ … * …
  generalize rd_x (t + 1) = x
  --> x : ℝ  ⊢ Real.exp (-β * x ^ 2) * (x ^ 2) ^ i ≤ Real.exp (x ^ 2 / sig true) * …
  rw [show x ^ 2 / sig true = -β * x ^ 2 + x ^ 2 / (sig true * (1 / (1 + β * sig true))) by field_simp; ring, Real.exp_add, mul_assoc]
  --> ⊢ Real.exp (-β * x ^ 2) * (x ^ 2) ^ i ≤ Real.exp (-β * x ^ 2) * (Real.exp (x ^ 2 / …) * (↑i ! * (sig true * (1 / (1 + β * sig true))) ^ i))
  grw [← Real.pow_div_factorial_le_exp (_ / _) (by positivity) i, div_pow]; apply le_of_eq; /-> ⊢ Real.exp (-β * x ^ 2) * (x ^ 2) ^ i = Real.exp (-β * x ^ 2) * ((x ^ 2) ^ i / … / ↑i ! * (↑i ! * (sig true * (1 / (1 + β * sig true))) ^ i)) -/ field_simp

theorem Dom.opn (D : Dom a a β W P) (hz : rd_z a β < 1) (n) (j : Fin 4) (s : Finset ι) :
    ∑ i ∈ s, W i * Jet.c j (lamOf (opn (rd_m 0 n)) (P i)) ^ 2 ≤ rd_open j n a β := by
  obtain ⟨ha, -, hβ, -⟩ := D.pos
  --> ha : 0 ≤ a;  hβ : 0 ≤ β
  refine D.jet (M' := Red.opn (rd_m β n)) j (rd_P n a) (fun i => ?_) (fun k => ?_) s <;> simp only [Red.opn, c_jet]
  --> i : ℕ
  --> ⊢ HasSum (fun l => ex β l * rd_opn (↑j) (rd_m β n (l + i)) (rd_m β n (l + i + 1))) (rd_opn (↑j) (rd_m 0 n i) (rd_m 0 n (i + 1)))
  · simp only [opn_lin j (rd_m ..), mul_add, mul_left_comm (ex ..)]
    --> ⊢ HasSum (fun l => rd_opn (↑j) 1 0 * (ex β l * rd_m β n (l + i)) + rd_opn (↑j) 0 1 * (ex β l * rd_m β n (l + i + 1))) (rd_opn (↑j) 1 0 * rd_m 0 n i + rd_opn (↑j) 0 1 * rd_m 0 n (i + 1))
    exact ((rep_m hβ n i).mul_left _).add ((rep_m hβ n (i + 1)).mul_left _)
  --> k : ℕ
  --> ⊢ ∑ x ∈ range (rd_P n a + k), rd_ex (↑j) a x * rd_opn (↑j) (rd_m β n x) (rd_m β n (x + 1)) ^ 2 ≤ rd_open (↑j) n a β
  have z : 0 ≤ rd_z a β := sq_nonneg _
  have c : 0 ≤ rd_c n := by unfold rd_c; /-> ⊢ 0 ≤ 1 + ∑ t ∈ range n, |rd_w (t + 1)| * Real.exp (rd_x (t + 1) ^ 2 / rd_sig 1) -/ positivity
  have := sum_le_hasSum (range k) (fun _ _ => by unfold ex; positivity) (hasSum_nb (x := rd_z a β) (by rwa [abs_of_nonneg z]) 2)
  --> this : ∑ i ∈ range k, ex (rd_z a β) i * ↑(i + 2)! ≤ ↑2! / (1 - rd_z a β) ^ (2 + 1)
  grw [sum_range_add, rd_open, ← show _ ≤ 2 / (1 - rd_z a β) ^ 3 from this, mul_sum]
  --> ⊢ ∑ x ∈ range (rd_P n a), … + ∑ x ∈ range k, rd_ex (↑j) a (rd_P n a + x) * rd_opn (↑j) (rd_m β n (rd_P n a + x)) (rd_m β n (rd_P n a + x + 1)) ^ 2 ≤ ∑ i ∈ range (rd_P n a), rd_ex (↑j) a i * rd_opn (↑j) (rd_m β n i) (rd_m β n (i + 1)) ^ 2 + ∑ i ∈ range k, (1 + a) * ((|rd_opn (↑j) 1 0| + |rd_opn (↑j) 0 1|) * rd_c n) ^ 2 * (↑(rd_P n a) + 1) ^ 2 * rd_z a β ^ rd_P n a * (ex (rd_z a β) i * ↑(i + 2)!)
  gcongr _ + ∑ _ ∈ _, ?_ with i
  --> i : ℕ;  a✝ : i ∈ range k
  --> ⊢ rd_ex (↑j) a (rd_P n a + i) * rd_opn (↑j) (rd_m β n (rd_P n a + i)) (rd_m β n (rd_P n a + i + 1)) ^ 2 ≤ …
  generalize rd_P n a = p
  --> p : ℕ
  --> ⊢ rd_ex (↑j) a (p + i) * rd_opn (↑j) (rd_m β n (p + i)) (rd_m β n (p + i + 1)) ^ 2 ≤ … * (↑p + 1) ^ 2 * rd_z a β ^ p * (ex (rd_z a β) i * ↑(i + 2)!)
  have s := sig_pos
  --> s : 0 < sig true
  obtain ⟨ρ, e, ρ0, ρ1⟩ : ∃ ρ, sig true * (1 / (1 + β * sig true)) = ρ ∧ 0 < ρ ∧ ρ ≤ 1 :=
    ⟨_, rfl, by positivity, by field_simp; norm_num [sig, r0]; /-> ⊢ 61 / 200 ≤ 1 + 61 / 200 * β -/ linarith⟩
  have h1 (i) : |rd_opn j (rd_m β n i) (rd_m β n (i + 1))| ≤ (|rd_opn j 1 0| + |rd_opn j 0 1|) * (rd_c n * ((i + 1)! * ρ ^ i)) := by
    grw [opn_lin, abs_add_le, abs_mul, abs_mul, abs_m hβ, abs_m hβ, e, add_mul, pow_le_pow_of_le_one ρ0.le ρ1 i.le_succ]; gcongr; /-> ⊢ i ≤ i + 1 -/ omega
  have h2 (i) : rd_ex j a i ≤ (a ^ i / i !) ^ 2 * (1 + a) := by
    unfold rd_ex; gcongr; push_cast; /-> ⊢ (if ↑j = 1 ∨ ↑j = 2 then a / (↑i + 1) else 1) ≤ 1 + a -/ split_ifs <;> linarith [div_le_self ha (le_add_of_nonneg_left i.cast_nonneg)]
  have h3 : ((p + i + 1 : ℕ) : ℝ) ^ 2 ≤ (p + 1) ^ 2 * ((i + 2) * (i + 1)) := by norm_cast; /-> ⊢ (p + i + 1) ^ 2 ≤ (p + 1) ^ 2 * ((i + 2) * (i + 1)) -/ nlinarith [Nat.zero_le (p * i), Nat.zero_le (p * i * i), Nat.zero_le (p * p * i * (i + 3))]
  grw [h2, ← sq_abs (rd_opn ..), h1, Nat.factorial_succ, Nat.cast_mul]
  --> ⊢ (a ^ (p + i) / ↑(p + i)!) ^ 2 * (1 + a) * (… * (rd_c n * (↑(p + i + 1) * ↑(p + i)! * ρ ^ (p + i)))) ^ 2 ≤ (1 + a) * ((|rd_opn (↑j) 1 0| + |rd_opn (↑j) 0 1|) * rd_c n) ^ 2 * (↑p + 1) ^ 2 * rd_z a β ^ p * (ex (rd_z a β) i * ↑(i + 2)!)
  simp only [mul_pow]; grw [h3]
  --> ⊢ … * (… ^ 2 * (rd_c n ^ 2 * ((↑p + 1) ^ 2 * ((↑i + 2) * (↑i + 1)) * ↑(p + i)! ^ 2 * (ρ ^ (p + i)) ^ 2))) ≤ (1 + a) * (… ^ 2 * rd_c n ^ 2) * (↑p + 1) ^ 2 * rd_z a β ^ p * (ex (rd_z a β) i * ↑(i + 2)!)
  simp only [rd_z, rd_eq, e, ex, Nat.factorial_succ]; apply le_of_eq; push_cast; field_simp; /-> ⊢ (a ^ (p + i)) ^ 2 * … * rd_c n ^ 2 * (↑i + 2) * (ρ ^ (p + i)) ^ 2 = … * rd_c n ^ 2 * (a ^ 2 * ρ ^ 2) ^ p * (a ^ 2 * ρ ^ 2) ^ i * (↑i + 1 + 1) -/ ring

theorem sum_fer (η) : ∑ i : ((Fin 4 × Fin 4) × Fin 4) × Fin 4, (prob η * fer η i.1.1.1 i.2 i.1.1.2 i.1.2) ^ 2 ≤ cond η 1.3 0.076 := by
  let q (a b c d : ℝ) (x : Fin 4 → ℝ) := a * x 0 ^ 2 + b * (x 1 ^ 2 + x 2 ^ 2) + c * x 3 ^ 2 + 2 * d * x 0 * x 3
  have e {g} (h : g = gfwd ∨ g = gdual) (a b c d x) : ∑ f, q a b c d (gmul x (g f)) =
      q ((1 + r0 ^ 2) * a + 2 * b + c - 2 * d * r0) ((1 + r0 ^ 2) * b + c) ((1 + r0 ^ 2) * c) ((1 + r0 ^ 2) * d - c * r0) x := by
    rcases h with rfl | rfl <;> simp only [Fin.sum_univ_four, q, gmul, gfwd, gdual, Matrix.cons_val] <;> ring
  have k (σ : ℝ) (x : Fin 4 → ℝ) : (x 0 + σ * x 3) ^ 2 = q 1 0 (σ ^ 2) σ x := by unfold q; /-> ⊢ (x 0 + σ * x 3) ^ 2 = 1 * x 0 ^ 2 + 0 * (x 1 ^ 2 + x 2 ^ 2) + σ ^ 2 * x 3 ^ 2 + 2 * σ * x 0 * x 3 -/ ring
  simp only [Fintype.sum_prod_type, mul_pow, ← mul_sum, fer, k, e (.inl rfl), e (.inr rfl)]
  simp only [Fin.sum_univ_four, q, gfwd, Matrix.cons_val]
  cases η <;> norm_num [prob, sig, r0]

/-- The Euclidean norms of the components, with weights `W` on the squares. -/
def wn [Fintype ι] (W : ι → ℝ) (v : ι → Jet) : Jet := jet fun j => √(∑ i, W i * Jet.c j (v i) ^ 2)
theorem wn_nonneg [Fintype ι] (W : ι → ℝ) (v) : 0 ≤ wn W v := Jet.le_iff.2 (by simp [wn])
theorem wn_eq [Fintype ι] (h : ∀ i, 0 ≤ W i) (v) : wn W v = Jet.nrm fun i => √(W i) • v i :=
  Jet.ext_c (by simp [wn, Jet.c_nrm, l2, mul_pow, h])
theorem wn_add [Fintype ι] (h : ∀ i, 0 ≤ W i) (v w : ι → Jet) : wn W (fun i => v i + w i) ≤ wn W v + wn W w := by
  simp only [wn_eq h, smul_add]; /-> ⊢ (Jet.nrm fun i => √(W i) • v i + √(W i) • w i) ≤ (Jet.nrm fun i => √(W i) • v i) + Jet.nrm fun i => √(W i) • w i -/ exact Jet.nrm_add_le ..

theorem sum_le_inj [Fintype ι] {t : Finset κ} {f : ι → ℝ} {g : κ → ℝ} (e : ι → κ) (he : e.Injective) (ht : ∀ i, e i ∈ t)
    (hg : ∀ k, 0 ≤ g k) (h : ∀ i, f i ≤ g (e i)) : ∑ i, f i ≤ ∑ k ∈ t, g k := by
  grw [← sum_le_sum_of_subset_of_nonneg (s := univ.map ⟨e, he⟩) (t := t) (by simpa [subset_iff]) fun k _ _ => hg k, sum_map, h]; /-> ⊢ ∑ i, g (e i) ≤ ∑ x, g ({ toFun := e, inj' := he } x) -/ rfl

/-- Any contraction of two tensors. -/
theorem wn_mul {α γ : Type} [Fintype ι] [Fintype κ] [Fintype α] [Fintype γ] {U : α → ℝ} {V : γ → ℝ} {v x y} (f : ι → κ → α) (g : ι → κ → γ)
    (hv : ∀ i, v i = ∑ k, x (f i k) * y (g i k)) (hU : ∀ a, 0 ≤ U a) (hV : ∀ a, 0 ≤ V a) (h0 : ∀ i, 0 ≤ W i)
    (hW : ∀ i k, W i ≤ U (f i k) * V (g i k))
    (inj : ∀ i k l i' k' l', f i k = f i' k' → g i l = g i' l' → (i, k, l) = (i', k', l') := by
      simp +contextual only [Prod.ext_iff, and_self, implies_true]) :
    wn W v ≤ wn U x * wn V y := by
  have key (x : α → ℝ) (y : γ → ℝ) : (l2 fun i => √(W i) * ∑ k, x (f i k) * y (g i k)) ≤
      (l2 fun a => √(U a) * x a) * l2 fun a => √(V a) * y a := by
    rw [l2, l2, l2, ← Real.sqrt_mul (by positivity), sum_mul_sum, ← sum_product']; gcongr √?_
    --> ⊢ ∑ i, (√(W i) * ∑ k, x (f i k) * y (g i k)) ^ 2 ≤ ∑ x_1 ∈ univ ×ˢ univ, (√(U x_1.1) * x x_1.1) ^ 2 * (√(V x_1.2) * y x_1.2) ^ 2
    grw [← sum_le_inj (t := univ ×ˢ univ) (fun i : ι × κ × κ => (f i.1 i.2.1, g i.1 i.2.2))
      (fun _ _ h => inj _ _ _ _ _ _ congr($h.1) congr($h.2)) (by simp) (fun _ => by positivity) fun _ => le_rfl]
    --> ⊢ … ≤ ∑ i, (√(U (f i.1 i.2.1, g i.1 i.2.2).1) * x (f i.1 i.2.1, g i.1 i.2.2).1) ^ 2 * (√(V (f i.1 i.2.1, g i.1 i.2.2).2) * y (f i.1 i.2.1, g i.1 i.2.2).2) ^ 2
    simp only [Fintype.sum_prod_type, ← sum_mul_sum]; gcongr 1 with i
    --> i : ι;  a✝ : i ∈ univ
    --> ⊢ … ≤ (∑ i_1, (√(U (f i i_1)) * x (f i i_1)) ^ 2) * ∑ j, (√(V (g i j)) * y (g i j)) ^ 2
    grw [← sq_abs, abs_mul, abs_sum_le_sum_abs, mul_sum]
    --> ⊢ (∑ i_1, |√(W i)| * |x (f i i_1) * y (g i i_1)|) ^ 2 ≤ …
    refine sum_sq_le_sum_mul_sum_of_sq_le_mul _ (fun _ _ => sq_nonneg _) (fun _ _ => sq_nonneg _) fun k _ => ?_
    --> hv : ∀ (i : ι), v i = ∑ k, x✝¹ (f i k) * y✝ (g i k);  k : κ;  x✝ : k ∈ univ
    --> ⊢ (|√(W i)| * |x (f i k) * y (g i k)|) ^ 2 ≤ (√(U (f i k)) * x (f i k)) ^ 2 * (√(V (g i k)) * y (g i k)) ^ 2
    simp only [mul_pow, sq_abs, Real.sq_sqrt, h0, hU, hV]; grw [hW i k]; apply le_of_eq; /-> ⊢ U (f i k) * V (g i k) * (x (f i k) ^ 2 * y (g i k) ^ 2) = U (f i k) * x (f i k) ^ 2 * (V (g i k) * y (g i k) ^ 2) -/ ring
  simp only [wn_eq, h0, hU, hV, implies_true, Jet.le_def, Jet.nrm, hv, Jet.smul_c, Jet.sum_c, Jet.mul_c, sum_add_distrib, mul_add]
  refine ⟨?_, ?_, ?_, ?_⟩ <;> repeat' refine (l2_add_le ..).trans (add_le_add ?_ ?_)
  --> ⊢ (l2 fun i => √(W i) * ∑ x_1, (x (f i x_1)).c0 * (y (g i x_1)).c0) ≤ (l2 fun i => √(U i) * (x i).c0) * l2 fun i => √(V i) * (y i).c0
  all_goals exact key (fun a => (_ : Jet → ℝ) (x a)) fun a => (_ : Jet → ℝ) (y a)

def lw (s t : ℝ) (x : Lab) : ℝ := (s * t) ^ x.1 * (s / t) ^ x.2.1
theorem lw_eq (s) {t} (h : t ≠ 0) (x) : lw s t x = s ^ (x.1 + x.2.1) * t ^ mm x := by
  rw [lw, mm, zpow_sub₀ h, zpow_natCast, zpow_natCast]; /-> ⊢ (s * t) ^ x.1 * (s / t) ^ x.2.1 = s ^ (x.1 + x.2.1) * (t ^ x.1 / t ^ x.2.1) -/ ring

def siteNorm (N : ℕ) (T : Site) (u l r d t : ℝ) : Jet := wn (ι := Leg N × Leg N × Leg N × Leg N)
  (fun i => lw u t (lab i.1) * lw l t (lab i.2.1) * (lw r 1 (lab i.2.2.1) * lw d 1 (lab i.2.2.2)))
  fun i => T (lab i.1) (lab i.2.1) (lab i.2.2.1) (lab i.2.2.2)

variable {u l r d t : ℝ} (h : 0 < rd_adm u l r d t) (ht : t = 1 ∨ u = l) (N : ℕ)
include h

theorem adm : 0 < u ∧ 0 < l ∧ 0 < r ∧ 0 < d ∧ 0 < meh u ∧ 0 < meh l ∧ 0 < meh r ∧ 0 < meh d ∧ 0 < t ∧
    rd_z (rd_al u l r d t) (rd_be u l r d) < 1 := by
  simp only [rd_adm, lt_min_iff, and_assoc, sub_pos] at h; /-> h : 0 < u ∧ 0 < l ∧ 0 < r ∧ 0 < d ∧ 0 < rd_meh u ∧ 0 < rd_meh l ∧ 0 < rd_meh r ∧ 0 < rd_meh d ∧ 0 < t ∧ rd_z (rd_al u l r d t) (rd_be u l r d) < 1 -/ exact h

include ht

theorem part_le (η M) (B : ℕ → ℝ) (H : ∀ {ι W P}, Dom (rd_al u l r d t) (rd_al u l r d t) (rd_be u l r d) W P →
      ∀ j (s : Finset ι), ∑ i ∈ s, W i * Jet.c j (lamOf M (P i)) ^ 2 ≤ B j) :
    siteNorm N (part η M) u l r d t ≤ jet fun j => √(cond η 1.3 0.076 * (B j / (meh u * meh l * meh r * meh d))) := by
  obtain ⟨u0, l0, r0, d0, u1, l1, r1, d1, t0, -⟩ := adm h
  --> u0 : 0 < u;  l0 : 0 < l;  r0 : 0 < r;  d0 : 0 < d;  u1 : 0 < meh u;  l1 : 0 < meh l;  r1 : 0 < meh r
  --> d1 : 0 < meh d;  t0 : 0 < t
  have D := (((dom_herm u0 u1 t0).mul (dom_herm r0 r1 one_pos)).mul (dom_herm d0 d1 one_pos)).mul (dom_herm l0 l1 (inv_pos.2 t0))
  have c {a b β} (_ : a = rd_al u l r d t) (_ : b = rd_al u l r d t) (_ : β = rd_be u l r d) {ι W P} (D : Dom (ι := ι) a b β W P) :=
    @H ι W P (by simp_all only)
  --> c : ∀ {a b β : ℝ}, a = rd_al u l r d t → b = rd_al u l r d t → β = rd_be u l r d → ∀ {ι : Type} {W : ι → ℝ} {P : ι → Pol}, Dom a b β W P → ∀ (j : Fin 4) (s : Finset ι), ∑ i ∈ s, W i * (Jet.c j) ((lamOf M) (P i)) ^ 2 ≤ B ↑j
  replace H := c ?_ ?_ ?_ D; rotate_left
  --> ⊢ u * t / meh u + r * 1 / meh r + d * 1 / meh d + l * t⁻¹ / meh l = rd_al u l r d t
  iterate 3 rcases ht with rfl | rfl <;> simp only [rd_al, rd_be, rd_eq, show rd_meh = meh from rfl, div_inv_eq_mul] <;> ring
  --> H : ∀ (j : Fin 4) (s : Finset ((((ℕ × ℕ) × ℕ × ℕ) × ℕ × ℕ) × ℕ × ℕ)), ∑ i ∈ s, meh u * ((u * t) ^ i.1.1.1.1 * (u / t) ^ i.1.1.1.2) * (meh r * ((r * 1) ^ i.1.1.2.1 * (r / 1) ^ i.1.1.2.2)) * (meh d * ((d * 1) ^ i.1.2.1 * (d / 1) ^ i.1.2.2)) * (meh l * ((l * t⁻¹) ^ i.2.1 * (l / t⁻¹) ^ i.2.2)) * (Jet.c j) ((lamOf M) (herm i.1.1.1.1 i.1.1.1.2 * herm i.1.1.2.1 i.1.1.2.2 * herm i.1.2.1 i.1.2.2 * herm i.2.1 i.2.2)) ^ 2 ≤ B ↑j
  refine Jet.le_iff.2 fun j => ?_
  --> j : Fin 4  ⊢ (Jet.c j) (siteNorm N (part η M) u l r d t) ≤ (Jet.c j) (jet …)
  rw [siteNorm, wn, c_jet, c_jet]; gcongr √?_
  --> ⊢ ∑ i, lw u t (lab i.1) * lw l t (lab i.2.1) * (lw r 1 (lab i.2.2.1) * lw d 1 (lab i.2.2.2)) * (Jet.c j) (part η M (lab i.1) (lab i.2.1) (lab i.2.2.1) (lab i.2.2.2)) ^ 2 ≤ (bif η then 1.3 else 76e-3) * …
  specialize H j (let s := range (N + 1) ×ˢ range (N + 1); ((s ×ˢ s) ×ˢ s) ×ˢ s)
  --> H : ∑ i ∈ let s := range (N + 1) ×ˢ range (N + 1); ((s ×ˢ s) ×ˢ s) ×ˢ s, … ≤ B ↑j
  have : (0 : ℝ) ≤ cond η 1.3 0.076 := by cases η <;> norm_num
  grw [← H, ← sum_fer η, sum_div, sum_mul_sum, ← sum_product']
  let b (s : Leg N) := (s.1.1, s.2.1.1)
  let f (i : Leg N × Leg N × Leg N × Leg N) := ((((i.1.2.2, i.2.2.1.2.2), i.2.2.2.2.2), i.2.1.2.2), ((b i.1, b i.2.2.1), (b i.2.2.2).swap), (b i.2.1).swap)
  refine sum_le_inj f (fun _ _ => by simp +contextual [f, b, Prod.ext_iff, Fin.val_inj])
    (fun _ => by simp only [f, b, Prod.swap, mem_product, mem_range, mem_univ, Fin.is_lt, and_self]) (fun _ => by positivity) fun i => le_of_eq ?_
  --> i : Leg N × Leg N × Leg N × Leg N  ⊢ (long)
  simp only [f, b, Prod.swap, part, lw, lab, h4, map_smul, smul_eq_mul, div_inv_eq_mul]; field_simp

theorem site_le : siteNorm N (site rd_V) u l r d t ≤ jet fun j => rd_site j 0 u l r d t := by
  obtain ⟨u0, l0, r0, d0, -, -, -, -, t0, z⟩ := adm h
  --> u0 : 0 < u;  l0 : 0 < l;  r0 : 0 < r;  d0 : 0 < d;  t0 : 0 < t
  --> z : rd_z (rd_al u l r d t) (rd_be u l r d) < 1
  rw [site_eq]
  --> ⊢ siteNorm N (part true (opn (rd_m 0 0)) + part false (trp 0)) u l r d t ≤ jet fun j => rd_site (↑j) 0 u l r d t
  exact (wn_add (fun _ => by unfold lw; positivity) ..).trans
    (add_le_add (part_le h ht N true _ (rd_open · 0 _ _) (·.opn z 0)) (part_le h ht N false _ (rd_trap · _ _) (·.trap)))

theorem quad_le (hn : 1 < rd_n) : siteNorm N (site rd_V - siteQ rule) u l r d t ≤ jet fun j => rd_site j (rd_n - 1) u l r d t := by
  simp only [siteQ_eq hn, rd_site, if_neg (Nat.sub_ne_zero_of_lt hn), add_zero]
  --> ⊢ siteNorm N (part true (opn (rd_m 0 (rd_n - 1)))) u l r d t ≤ jet fun j => √(1.3 * (rd_open (↑j) (rd_n - 1) (rd_al u l r d t) (rd_be u l r d) / (rd_meh u * rd_meh l * rd_meh r * rd_meh d)))
  exact part_le h ht N true _ (rd_open · _ _ _) (·.opn (by simp only [adm h]) _)

end
end Red
end

section -- Red.Err
/-! Tails and quadrature errors. -/
namespace Red
noncomputable section
open Finset Trap Numerics
set_option maxHeartbeats 200000

theorem mul_le_mul_jet {a b c d : Jet} (h : a ≤ b) (k : c ≤ d) (ha : 0 ≤ a := by exact wn_nonneg ..) (hc : 0 ≤ c := by exact wn_nonneg ..) :
    a * c ≤ b * d := mul_le_mul h k hc (ha.trans h)

theorem lw_pos {s t} (h : 0 < s) (k : 0 < t) (x) : 0 < lw s t x := by unfold lw; /-> ⊢ 0 < (s * t) ^ x.1 * (s / t) ^ x.2.1 -/ positivity
theorem lw_one (s x) : lw s 1 x = s ^ (x.1 + x.2.1) := by simp [lw_eq]
theorem lw_tail {s t : ℝ} (h : 0 < s) (k : s ≤ t) {K x} (hx : ¬kk x < K) : lw s 1 x ≤ (s / t) ^ (2 * K) * lw t 1 x := by
  have := h.trans_le k
  --> this : 0 < t
  rw [lw_one, lw_one, ← div_le_iff₀ (by positivity), ← div_pow]
  --> ⊢ (s / t) ^ (x.1 + x.2.1) ≤ (s / t) ^ (2 * K)
  exact pow_le_pow_of_le_one (by positivity) (div_le_one_of_le₀ k this.le) (by unfold kk at hx; /-> hx : ¬min x.1 x.2.1 < K  ⊢ 2 * K ≤ x.1 + x.2.1 -/ omega)
theorem site_symm : Site.Symm (site rd_V) where
  zero h := by simp [site, fer_zero _ h]
  tr u l r d := by
    --> ⊢ site rd_V l u d r = (↑(fsg u.2.2) * ↑(fsg l.2.2) * ↑(fsg r.2.2) * ↑(fsg d.2.2)) • swp (site rd_V u l r d)
    let σ := MvPolynomial.rename (R := ℝ) ![(1 : Fin 2), 0]
    have e (a b) : σ (herm a b) = herm b a := by simp [σ, herm, min_comm a, mul_comm, mul_left_comm]
    have k (M : ℕ → Jet) (h : ∀ i, swp (M i) = M i) (P) : lamOf M (σ P) = swp (lamOf M P) := by
      induction P using MvPolynomial.induction_on' with
      --> a✝¹ : (lamOf M) (σ p✝) = swp ((lamOf M) p✝);  a✝ : (lamOf M) (σ q✝) = swp ((lamOf M) q✝)
      --> ⊢ (lamOf M) (σ (p✝ + q✝)) = swp ((lamOf M) (p✝ + q✝))
      | add => simp [*]
      --> m : Fin (Nat.succ 0).succ →₀ ℕ;  a✝ : ℝ
      --> ⊢ (lamOf M) (σ ((MvPolynomial.monomial m) a✝)) = swp ((lamOf M) ((MvPolynomial.monomial m) a✝))
      | monomial m => simp [mon_eq, show ∀ p q, σ (mon p q) = mon q p by simp [σ, mon, mul_comm], lamOf_mon, swp_proj, h, min_comm]
    have : h4 l u d r = σ (h4 u l r d) := by simp only [h4, map_mul, e]; /-> ⊢ herm l.1 l.2.1 * herm d.1 d.2.1 * herm r.2.1 r.1 * herm u.2.1 u.1 = herm u.2.1 u.1 * herm r.2.1 r.1 * herm d.1 d.2.1 * herm l.1 l.2.1 -/ ring
    simp only [site_eq, Pi.add_apply, part, this, k (opn _) fun _ => rfl, k (trp 0) fun _ => by simp [trp, rd_trp, swp, jet], fer_tr _ u.2.2 l.2.2, swp_add, swp_smul]; module

theorem site_hom (u l r d) : proj (mm u + mm r + mm (cj d) + mm (cj l)) (site rd_V u l r d) = site rd_V u l r d := by
  have H : Hom (h4 u l r d) _ := (((herm_hom u).mul (herm_hom r)).mul (herm_hom (cj d))).mul (herm_hom (cj l))
  --> H : Hom (h4 u l r d) (mm u + mm r + mm (cj d) + mm (cj l))
  simp only [site_eq, Pi.add_apply, part, proj_add, proj_smul, fun M => H.proj (lamOf M) (lamOf M) (by simp [lamOf_mon, proj_proj])]

variable {X : Type} [Sp X] [Fintype X] {K N : ℕ} {p q U : X → ℝ}

/-- Frobenius norms with weights `p a * q b / s ^ bosons` on the squares. -/
def bn (K : ℕ) (A : Ten X X) (s : ℝ) (p q : X → ℝ) : Jet := jet fun j =>
  √(∑ k ∈ range K, ∑ f, ∑ a, ∑ b, (spin b + 1) * cg (spin a) (spin b) f * (p a * q b / s ^ dg j k 0 a b) * Jet.c j (A k f a b) ^ 2)

def tn (N : ℕ) (A : Lab → FMat X X) (s : ℝ) (p q : X → ℝ) : Jet :=
  wn (fun i : Leg N × Full X × Full X => p i.2.1.1 * q i.2.2.1 * lw s 1 (lab i.1)) fun i => A (lab i.1) i.2.1 i.2.2

theorem tn_full (h : Fits K N X X) (A) {s} (hs : 0 < s) : tn N (full K A) s⁻¹ p q = bn K A s p q := by
  unfold tn wn bn; congr! 3 with j
  --> j : Fin 4
  --> ⊢ ∑ i, (fun i => p i.2.1.fst * q i.2.2.fst * lw s⁻¹ 1 (lab i.1)) i * (Jet.c j) ((fun i => full K A (lab i.1) i.2.1 i.2.2) i) ^ 2 = ∑ k ∈ range K, ∑ f, ∑ a, ∑ b, (↑(spin b) + 1) * ↑(cg (spin a) (spin b) f) * (p a * q b / s ^ dg j k 0 a b) * (Jet.c j) (A k f a b) ^ 2
  convert full_fro h (fun a b d => p a * q b / s ^ d) (fun k f a b => √(s ^ f.1) • A k f a b) j using 1
  --> ⊢ … = ∑ s_1, ∑ a, ∑ b, p a.fst * q b.fst / s ^ deg (lab s_1) * (Jet.c j) (full K (fun k f a b => √(s ^ ↑f) • A k f a b) (lab s_1) a b) ^ 2
  · simp only [Fintype.sum_prod_type (α₁ := Leg N), Fintype.sum_prod_type (α₁ := Full X)]; under l a b
    --> l : Leg N;  x✝² : l ∈ univ;  a : Full X;  x✝¹ : a ∈ univ;  b : Full X;  x✝ : b ∈ univ
    --> ⊢ p a.fst * q b.fst * lw s⁻¹ 1 (lab l) * (Jet.c j) (full K A (lab l) a b) ^ 2 = p a.fst * q b.fst / s ^ deg (lab l) * (Jet.c j) (full K … (lab l) a b) ^ 2
    rw [c_full, c_full, lw_one, show deg (lab l) = (lab l).1 + (lab l).2.1 + fd (lab l).2.2 by rw [deg_eq, mm, kk]; /-> ⊢ (↑(lab l).1 - ↑(lab l).2.1).natAbs + 2 * min (lab l).1 (lab l).2.1 + ↑(fd (lab l).2.2) = … -/ omega]
    split_ifs <;> simp [mul_pow, hs.le]; field_simp; ring
  --> ⊢ … = fro K (fun a b d => p a * q b / s ^ d) (fun k f a b => √(s ^ ↑f) • A k f a b) j
  under k f a b; simp [mul_pow, hs.le, dg, pow_add]; /-> k : ℕ;  x✝³ : k ∈ range K;  f : Fin 3;  x✝² : f ∈ univ;  a : X;  x✝¹ : a ∈ univ;  b : X;  x✝ : b ∈ univ  ⊢ … * (p a * q b / (s ^ (chg a - chg b - Q j).natAbs * s ^ (2 * k))) * (Jet.c j) (A k f a b) ^ 2 = (↑(spin b) + 1) * ↑(cg (spin a) (spin b) f) * (p a * q b / (s ^ (chg a - chg b - Q j).natAbs * s ^ (2 * k) * s ^ ↑f)) * (s ^ ↑f * (Jet.c j) (A k f a b) ^ 2) -/ field_simp

theorem tn_up (A : Lab → FMat X X) (s) : tn N (up A) s p q = tn N A s p q := by
  unfold tn wn; congr! 3 with j
  --> j : Fin 4
  --> ⊢ ∑ i, (fun i => p i.2.1.fst * q i.2.2.fst * lw s 1 (lab i.1)) i * (Jet.c j) ((fun i => up A (lab i.1) i.2.1 i.2.2) i) ^ 2 = ∑ i, (fun i => p i.2.1.fst * q i.2.2.fst * lw s 1 (lab i.1)) i * (Jet.c j) ((fun i => A (lab i.1) i.2.1 i.2.2) i) ^ 2
  rw [Fintype.sum_prod_type, Fintype.sum_prod_type (α₁ := Leg N),
    ← sum_cj fun l => ∑ i : Full X × Full X, p i.1.1 * q i.2.1 * lw s 1 l * Jet.c j (A l i.1 i.2) ^ 2]
  --> ⊢ ∑ x, ∑ y, … (x, y) * (Jet.c j) (… (x, y)) ^ 2 = ∑ s_1, ∑ i, p i.1.fst * q i.2.fst * lw s 1 (cj (lab s_1)) * (Jet.c j) (A (cj (lab s_1)) i.1 i.2) ^ 2
  have : ∀ f, (fsg f : ℝ) ^ 2 = 1 := by norm_cast
  under l i; /-> l : Leg N;  x✝¹ : l ∈ univ;  i : Full X × Full X;  x✝ : i ∈ univ  ⊢ … (l, i) * (Jet.c j) (… (l, i)) ^ 2 = p i.1.fst * q i.2.fst * lw s 1 (cj (lab l)) * (Jet.c j) (A (cj (lab l)) i.1 i.2) ^ 2 -/ simp [up, lw_one, cj, add_comm, mul_pow, this]

def con (N : ℕ) (T : Site) (A B : Lab → FMat X X) (l u : Lab) : FMat X X :=
  ∑ r : Leg N, ∑ d : Leg N, T u l (lab r) (lab d) • (A (lab d) * B (lab r))

abbrev Ix (X : Type) [Sp X] (N : ℕ) := Full X × Leg N

section
variable {A B Z : Lab → FMat X X} {T : Site} {u l r d t : ℝ} {nT nA nB nZ : Jet} (h : 0 < rd_adm u l r d t)
  (hp : ∀ a, 0 < p a) (hq : ∀ a, 0 < q a) (hU : ∀ a, 0 < U a)
include hp hq hU

local macro "pos" : tactic => `(tactic| (intro; apply le_of_lt; simp (maxDischargeDepth := 3) only [mul_pos_iff_of_pos_left, lw_pos, inv_pos, one_pos, Pi.inv_apply, *]))

include h in
theorem con_le (hT : siteNorm N T u l r d t ≤ nT) (hA : tn N A d⁻¹ p U ≤ nA) (hB : tn N B r⁻¹ U⁻¹ q ≤ nB) :
    wn (fun i : Ix X N × Ix X N => p i.1.1.1 * q i.2.1.1 * (lw l t (lab i.1.2) * lw u t (lab i.2.2)))
      (fun i => con N T A B (lab i.1.2) (lab i.2.2) i.1.1 i.2.1) ≤ nT * (nA * nB) := by
  have k := adm h
  --> k : 0 < u ∧ 0 < l ∧ 0 < r ∧ 0 < d ∧ 0 < meh u ∧ 0 < meh l ∧ 0 < meh r ∧ 0 < meh d ∧ 0 < t ∧ rd_z (rd_al u l r d t) (rd_be u l r d) < 1
  have : wn (fun i : (Leg N × Leg N) × Full X × Full X => p i.2.1.1 * q i.2.2.1 * (lw r⁻¹ 1 (lab i.1.1) * lw d⁻¹ 1 (lab i.1.2)))
      (fun i => (A (lab i.1.2) * B (lab i.1.1)) i.2.1 i.2.2) ≤ nA * nB := by
    refine (wn_mul (fun i c => (i.1.2, i.2.1, c)) (fun i c => (i.1.1, c, i.2.2)) (fun _ => ?_) ?_ ?_ ?_ fun i c => ?_).trans (mul_le_mul_jet hA hB)
    --> x✝ : (Leg N × Leg N) × Full X × Full X
    --> ⊢ (A (lab x✝.1.2) * B (lab x✝.1.1)) x✝.2.1 x✝.2.2 = ∑ k, A (lab (x✝.1.2, x✝.2.1, k).1) (x✝.1.2, x✝.2.1, k).2.1 (x✝.1.2, x✝.2.1, k).2.2 * B (lab (x✝.1.1, k, x✝.2.2).1) (x✝.1.1, k, x✝.2.2).2.1 (x✝.1.1, k, x✝.2.2).2.2
    rfl; pos; pos; /-> ⊢ ∀ (i : (Leg N × Leg N) × Full X × Full X), 0 ≤ … -/ pos
    --> i : (Leg N × Leg N) × Full X × Full X;  c : Full X
    --> ⊢ … ≤ p (i.1.2, i.2.1, c).2.1.fst * U (i.1.2, i.2.1, c).2.2.fst * lw d⁻¹ 1 (lab (i.1.2, i.2.1, c).1) * (U⁻¹ (i.1.1, c, i.2.2).2.1.fst * q (i.1.1, c, i.2.2).2.2.fst * lw r⁻¹ 1 (lab (i.1.1, c, i.2.2).1))
    have := hU c.1; dsimp; field_simp; /-> this : 0 < U c.fst  ⊢ p i.2.1.fst * q i.2.2.fst * lw (1 / r) 1 (lab i.1.1) * lw (1 / d) 1 (lab i.1.2) ≤ p i.2.1.fst * q i.2.2.fst * lw (1 / r) 1 (lab i.1.1) * lw (1 / d) 1 (lab i.1.2) -/ rfl
  refine (wn_mul (fun i c => (i.2.2, i.1.2, c)) (fun i c => (c, i.1.1, i.2.1)) (fun _ => ?_) ?_ ?_ ?_ fun i c => ?_).trans (mul_le_mul_jet hT this)
  --> x✝ : Ix X N × Ix X N
  --> ⊢ con N T A B (lab x✝.1.2) (lab x✝.2.2) x✝.1.1 x✝.2.1 = ∑ k, T (lab (x✝.2.2, x✝.1.2, k).1) (lab (x✝.2.2, x✝.1.2, k).2.1) (lab (x✝.2.2, x✝.1.2, k).2.2.1) (lab (x✝.2.2, x✝.1.2, k).2.2.2) * (A (lab (k, x✝.1.1, x✝.2.1).1.2) * B (lab (k, x✝.1.1, x✝.2.1).1.1)) (k, x✝.1.1, x✝.2.1).2.1 (k, x✝.1.1, x✝.2.1).2.2
  · simp only [con, Matrix.sum_apply, Fintype.sum_prod_type (α₁ := Leg N)]; /-> ⊢ ∑ x, ∑ c, (T (lab x✝.2.2) (lab x✝.1.2) (lab x) (lab c) • (A (lab c) * B (lab x))) x✝.1.1 x✝.2.1 = ∑ x, ∑ x_1, T (lab x✝.2.2) (lab x✝.1.2) (lab x) (lab x_1) * (A (lab x_1) * B (lab x)) x✝.1.1 x✝.2.1 -/ rfl
  --> ⊢ ∀ (a : Leg N × Leg N × Leg N × Leg N), 0 ≤ lw u t (lab a.1) * lw l t (lab a.2.1) * (lw r 1 (lab a.2.2.1) * lw d 1 (lab a.2.2.2))
  pos; pos; /-> ⊢ ∀ (i : Ix X N × Ix X N), 0 ≤ p i.1.1.fst * q i.2.1.fst * (lw l t (lab i.1.2) * lw u t (lab i.2.2)) -/ pos
  --> i : Ix X N × Ix X N;  c : Leg N × Leg N
  --> ⊢ … ≤ lw u t (lab (i.2.2, i.1.2, c).1) * lw l t (lab (i.2.2, i.1.2, c).2.1) * (lw r 1 (lab (i.2.2, i.1.2, c).2.2.1) * lw d 1 (lab (i.2.2, i.1.2, c).2.2.2)) * (p (c, i.1.1, i.2.1).2.1.fst * q (c, i.1.1, i.2.1).2.2.fst * (lw r⁻¹ 1 (lab (c, i.1.1, i.2.1).1.1) * lw d⁻¹ 1 (lab (c, i.1.1, i.2.1).1.2)))
  obtain ⟨-, -, _, _, -⟩ := k
  --> left✝¹ : 0 < r;  left✝ : 0 < d
  simp only [lw_one, inv_pow]; field_simp; /-> ⊢ p i.1.1.fst * q i.2.1.fst * lw l t (lab i.1.2) * lw u t (lab i.2.2) ≤ p i.1.1.fst * q i.2.1.fst * lw l t (lab i.1.2) * lw u t (lab i.2.2) -/ rfl

theorem con3_le (h : 0 < rd_adm u l r d 1) (hT : siteNorm N T u l r d 1 ≤ nT) (hA : tn N A d⁻¹ p U ≤ nA) (hB : tn N B r⁻¹ U⁻¹ U ≤ nB)
    (hZ : tn N Z u⁻¹ U⁻¹ q ≤ nZ) : tn N (fun l => ∑ u : Leg N, con N T A B l (lab u) * Z (lab u)) l p q ≤ nT * (nA * nB) * nZ := by
  have k := adm h
  --> k : 0 < u ∧ 0 < l ∧ 0 < r ∧ 0 < d ∧ 0 < meh u ∧ 0 < meh l ∧ 0 < meh r ∧ 0 < meh d ∧ 0 < 1 ∧ rd_z (rd_al u l r d 1) (rd_be u l r d) < 1
  refine (wn_mul (κ := Leg N × Full X) (fun i c => ((i.2.1, i.1), c.2, c.1)) (fun i c => (c.1, c.2, i.2.2)) (fun _ => ?_) ?_ ?_ ?_ fun i c => ?_).trans
    (mul_le_mul_jet (con_le h hp hU hU hT hA hB) hZ)
  --> x✝ : Leg N × Full X × Full X
  --> ⊢ … (lab x✝.1) x✝.2.1 x✝.2.2 = ∑ k, con N T A B (lab ((x✝.2.1, x✝.1), k.2, k.1).1.2) (lab ((x✝.2.1, x✝.1), k.2, k.1).2.2) ((x✝.2.1, x✝.1), k.2, k.1).1.1 ((x✝.2.1, x✝.1), k.2, k.1).2.1 * Z (lab (k.1, k.2, x✝.2.2).1) (k.1, k.2, x✝.2.2).2.1 (k.1, k.2, x✝.2.2).2.2
  rw [Fintype.sum_prod_type]; exact Matrix.sum_apply ..; pos; pos; /-> ⊢ ∀ (i : Leg N × Full X × Full X), 0 ≤ p i.2.1.fst * q i.2.2.fst * lw l 1 (lab i.1) -/ pos
  --> i : Leg N × Full X × Full X;  c : Leg N × Full X
  --> ⊢ p i.2.1.fst * q i.2.2.fst * lw l 1 (lab i.1) ≤ p ((i.2.1, i.1), c.2, c.1).1.1.fst * U ((i.2.1, i.1), c.2, c.1).2.1.fst * (lw l 1 (lab ((i.2.1, i.1), c.2, c.1).1.2) * lw u 1 (lab ((i.2.1, i.1), c.2, c.1).2.2)) * (U⁻¹ (c.1, c.2, i.2.2).2.1.fst * q (c.1, c.2, i.2.2).2.2.fst * lw u⁻¹ 1 (lab (c.1, c.2, i.2.2).1))
  have := hU c.2.1; have := k.1
  --> this✝ : 0 < U c.2.fst;  this : 0 < u
  simp only [lw_one, inv_pow, Pi.inv_apply]; field_simp; /-> ⊢ p i.2.1.fst * q i.2.2.fst * l ^ ((lab i.1).1 + (lab i.1).2.1) ≤ p i.2.1.fst * q i.2.2.fst * l ^ ((lab i.1).1 + (lab i.1).2.1) -/ rfl
end

namespace State
variable (S : State X) (T T' : Site)

theorem cb_sub (l u) : S.cb K N T l u - S.cb K N T' l u = S.cb K N (T - T') l u := by simp only [cb, Pi.sub_apply, sub_smul, sum_sub_distrib]
theorem d3_sub (l) : S.d3 K N T l - S.d3 K N T' l = ∑ u : Leg N, S.cb K N (T - T') l (lab u) * S.Vl K (lab u) := by
  simp only [d3, sub_sub_sub_cancel_right, ← cb_sub, Matrix.sub_mul, sum_sub_distrib]

def fn (K N : ℕ) : Jet := ∑ a, (-1 : ℝ) ^ spin a.1 •
  (∑ l : Leg N, up (S.Vl K) (lab l) * un S.C 0 * S.d3 K N T (lab l) - un S.C 0 * un S.C 0 * S.d2 K N) a a

theorem func_eq (h : Fits rd_K N X X) : S.func rule = S.fn (siteQ rule) rd_K N := by
  simp only [func, fn, str_eq, un_mul0, S.un_D2 (R := rule) h, rule_K, full_pair h, Matrix.sub_apply, smul_sub, sum_sub_distrib]
  --> ⊢ ∑ x, (-1) ^ spin x.fst • (∑ s, up (full rd_K S.VC) (lab s) * full rd_K (D3 rule S) (lab s)) x x - ∑ x, (-1) ^ spin x.fst • (un S.C 0 * un S.C 0 * d2 rd_K N S) x x = ∑ x, (-1) ^ spin x.fst • (∑ l, up (Vl rd_K S) (lab l) * un S.C 0 * d3 rd_K N S (siteQ rule) (lab l)) x x - ∑ x, (-1) ^ spin x.fst • (un S.C 0 * un S.C 0 * d2 rd_K N S) x x
  congr 1; under a; refine congrArg (fun M : FMat X X => (_ : ℝ) • M a a) ?_; under l
  --> a : Full X;  x✝¹ : a ∈ univ;  l : Leg N;  x✝ : l ∈ univ
  --> ⊢ up (full rd_K S.VC) (lab l) * full rd_K (D3 rule S) (lab l) = …
  rw [up, show S.VC = fun k => mul (S.V k) S.C from rfl, mul_full S.neuC, ← Matrix.smul_mul]
  --> ⊢ ↑(fsg (lab l).2.2) • full rd_K S.V (cj (lab l)) * un S.C 0 * full rd_K (D3 rule S) (lab l) = …
  by_cases hl : kk (lab l) < rd_K
  --> hl : kk (lab l) < rd_K
  exacts [congrArg _ (S.full_D3 (R := rule) h hl), by simp [up, full, hl]]

theorem cb_hom (l u) : pr (mm l - mm u) (S.cb K N (site rd_V) l u) = S.cb K N (site rd_V) l u := by
  simp only [cb, map_sum]; under r d
  --> r : Leg N;  x✝¹ : r ∈ univ;  d : Leg N;  x✝ : d ∈ univ
  --> ⊢ (pr (mm l - mm u)) (site rd_V u l (lab r) (lab d) • (Fu K S (lab d) * Vl K S (lab r))) = site rd_V u l (lab r) (lab d) • (Fu K S (lab d) * Vl K S (lab r))
  have := pr_mul (pr_up (K := K) S.F (lab d)) (mm (lab r) + -mm (lab d)) (S.Vl K (lab r))
  --> this : (pr (mm (lab r) + -mm (lab d))) (up (full K S.F) (lab d) * Vl K S (lab r)) = up (full K S.F) (lab d) * (pr (mm (lab r) + -mm (lab d) - -mm (lab d))) (Vl K S (lab r))
  rw [add_sub_cancel_right, pr_full] at this
  --> this : … = up (full K S.F) (lab d) * full K S.V (lab r)
  conv_rhs => rw [← this]
  --> ⊢ … = site rd_V u l (lab r) (lab d) • (pr (mm (lab r) + -mm (lab d))) (up (full K S.F) (lab d) * Vl K S (lab r))
  rw [← site_hom]; ext : 1
  --> i✝ j✝ : Full X
  --> ⊢ (pr (mm l - mm u)) (proj (mm u + mm (lab r) + mm (cj (lab d)) + mm (cj l)) (site rd_V u l (lab r) (lab d)) • (Fu K S (lab d) * Vl K S (lab r))) i✝ j✝ = (proj (mm u + mm (lab r) + mm (cj (lab d)) + mm (cj l)) (site rd_V u l (lab r) (lab d)) • …) i✝ j✝
  simp only [pr_apply, Matrix.smul_apply, smul_eq_mul, proj_mul, cj_eq]; congr 2; /-> ⊢ chg i✝.fst - chg j✝.fst - (mm l - mm u) - (mm u + mm (lab r) + -mm (lab d) + -mm l) = chg i✝.fst - chg j✝.fst - (mm (lab r) + -mm (lab d)) -/ ring

theorem d4_out {L : ℕ} (hL : ∀ a : X, (chg a).natAbs < L) {l u} (a) {b} (H : ¬(kk l < K ∧ chg b.1 - mm u ∈ Icc (-L : ℤ) L ∧ kk u < K)) :
    S.d4 K N T l u a b = S.cb K N T l u a b := sub_eq_self.2 <| by
  --> ⊢ (Vl K S l * un S.Ci 0 * Vs K S u) a b = 0
  by_cases h : kk l < K; swap; /-> h : ¬kk l < K -/ simp [Vl, full, h]
  --> h : kk l < K
  refine sum_eq_zero fun c _ => mul_eq_zero_of_right _ ?_
  --> c : Full X;  x✝ : c ∈ univ  ⊢ (fun j => Vs K S u j b) c = 0
  have : S.Vl K u b c = 0 := Jet.ext_c fun j => by
    --> j : Fin 4  ⊢ (Jet.c j) (Vl K S u b c) = (Jet.c j) 0
    have := Q_le j; have := hL c.1
    --> this✝ : (Q j).natAbs ≤ 1;  this : (chg c.fst).natAbs < L
    rw [c_full, if_neg (by rw [mem_Icc] at H; omega), map_zero]
  simp [Vs, full_adj', this]
end State

theorem func_le {S : State X} {s n B} (F : Fits rd_K N X X) (hU : ∀ a, 0 < U a) (h : 0 < rd_adm s s s s 1)
    (hT : siteNorm N (site rd_V - siteQ rule) s s s s 1 ≤ B) (h1 : tn N (up (S.Vl rd_K)) s⁻¹ U⁻¹ U ≤ n) :
    |S.fn (site rd_V) rd_K N - S.func rule| ≤ n * (B * (n * n) * n) := by
  have u (a) : 0 < U⁻¹ a := inv_pos.2 (hU a)
  have h2 := tn_up (X := X) .. ▸ h1
  --> h2 : tn N (State.Vl rd_K S) s⁻¹ U⁻¹ U ≤ n
  have h3 := con3_le u hU hU h hT h1 h2 h2
  --> h3 : tn N (fun l => ∑ u, con N (site rd_V - siteQ rule) (up (State.Vl rd_K S)) (State.Vl rd_K S) l (lab u) * State.Vl rd_K S (lab u)) s U⁻¹ U ≤ B * (n * n) * n
  have s := (adm h).1
  --> h : 0 < rd_adm s✝ s✝ s✝ s✝ 1;  hT : siteNorm N (site rd_V - siteQ rule) s✝ s✝ s✝ s✝ 1 ≤ B
  --> h1 : tn N (up (State.Vl rd_K S)) s✝⁻¹ U⁻¹ U ≤ n;  h2 : tn N (State.Vl rd_K S) s✝⁻¹ U⁻¹ U ≤ n
  --> h3 : tn N … s✝ U⁻¹ U ≤ B * (n * n) * n;  s : 0 < s✝
  replace h1 : tn N (fun l a b => (-1 : ℝ) ^ spin a.1 • up (S.Vl rd_K) l a b) _ U⁻¹ U ≤ n := h1.trans_eq' <| by
    --> ⊢ tn N (up (State.Vl rd_K S)) s✝⁻¹ U⁻¹ U = tn N (fun l a b => (-1) ^ spin a.fst • up (State.Vl rd_K S) l a b) ?m.160 U⁻¹ U
    unfold tn wn; congr! 5 with j i; /-> j : Fin 4;  i : Leg N × Full X × Full X;  a✝ : i ∈ univ  ⊢ (Jet.c j) ((fun i => up (State.Vl rd_K S) (lab i.1) i.2.1 i.2.2) i) ^ 2 = (Jet.c j) ((fun i => … (lab i.1) i.2.1 i.2.2) i) ^ 2 -/ simp [mul_pow, ← pow_mul']
  --> h1 : tn N (fun l a b => (-1) ^ spin a.fst • up (State.Vl rd_K S) l a b) s✝⁻¹ U⁻¹ U ≤ n
  refine .trans ?_ ((wn_mul (ι := Unit) (W := 1) (fun _ c => c) (fun _ c => (c.1, c.2.2, c.2.1)) (fun _ => rfl) (fun i => ?_) (fun i => ?_)
    (by simp) fun _ i => ?_).trans (mul_le_mul_jet h1 h3))
  --> ⊢ … ≤ wn 1 fun x => ∑ k, (fun l a b => (-1) ^ spin a.fst • up (State.Vl rd_K S) l a b) (lab k.1) k.2.1 k.2.2 * (fun l => ∑ u, con N (site rd_V - siteQ rule) (up (State.Vl rd_K S)) (State.Vl rd_K S) l (lab u) * State.Vl rd_K S (lab u)) (lab (k.1, k.2.2, k.2.1).1) (k.1, k.2.2, k.2.1).2.1 (k.1, k.2.2, k.2.1).2.2
  · refine Jet.le_iff.2 fun j => le_of_eq ?_
    --> j : Fin 4  ⊢ (Jet.c j) … = (Jet.c j) (wn 1 …)
    simp only [wn, c_jet, Fintype.sum_unique, Pi.one_apply, one_mul, Real.sqrt_sq_eq_abs, Jet.c_abs]; congr 2
    --> ⊢ … = ∑ x, (-1) ^ spin x.2.1.fst • up (State.Vl rd_K S) (lab x.1) x.2.1 x.2.2 * (∑ x_1, con N (site rd_V - siteQ rule) (up (State.Vl rd_K S)) (State.Vl rd_K S) (lab x.1) (lab x_1) * State.Vl rd_K S (lab x_1)) x.2.2 x.2.1
    have e (T l u) : con N T (up (S.Vl rd_K)) (S.Vl rd_K) l u = un S.C 0 * S.cb rd_K N T l u := by
      simp only [con, State.cb, up, State.Vl_eq, Matrix.mul_sum, Matrix.mul_smul, Matrix.smul_mul, Matrix.mul_assoc]
    rw [S.func_eq F, Fintype.sum_prod_type_right, Fintype.sum_prod_type, State.fn, State.fn, ← sum_sub_distrib]; under a
    --> a : Full X;  x✝ : a ∈ univ  ⊢ (long)
    rw [sum_comm, ← smul_sub, ← Matrix.sub_apply, sub_sub_sub_cancel_right, ← sum_sub_distrib, Matrix.sum_apply]
    simp only [e, Matrix.mul_assoc, ← Matrix.mul_sum, ← Matrix.mul_sub, S.d3_sub, smul_mul_assoc, ← smul_sum]; /-> ⊢ (-1) ^ spin a.fst • ∑ x, (up (State.Vl rd_K S) (lab x) * (un S.C 0 * ∑ u, State.cb rd_K N S (site rd_V - siteQ rule) (lab x) (lab u) * State.Vl rd_K S (lab u))) a a = (-1) ^ spin a.fst • ∑ x, ∑ x_1, up (State.Vl rd_K S) (lab x) a x_1 * (un S.C 0 * ∑ a, State.cb rd_K N S (site rd_V - siteQ rule) (lab x) (lab a) * State.Vl rd_K S (lab a)) x_1 a -/ rfl
  --> i : Leg N × Full X × Full X  ⊢ 0 ≤ U⁻¹ i.2.1.fst * U i.2.2.fst * lw s✝⁻¹ 1 (lab i.1)
  all_goals have := hU i.2.1.1; have := hU i.2.2.1; simp only [lw_one, inv_pow, Pi.inv_apply]
  --> this✝ : 0 < U i.2.1.fst;  this : 0 < U i.2.2.fst
  --> ⊢ 0 ≤ (U i.2.1.fst)⁻¹ * U i.2.2.fst * (s✝ ^ ((lab i.1).1 + (lab i.1).2.1))⁻¹
  positivity; positivity; field_simp; /-> x✝ : Unit;  this✝ : 0 < U i.2.1.fst;  this : 0 < U i.2.2.fst  ⊢ 1 x✝ ≤ 1 -/ rfl

end
end Red
end

section -- Ch.Tile
/-! Schur tests, and the norms of blocks. -/
namespace Ch
noncomputable section
open Finset Numerics
open Red hiding cj Mat Ten con pr rev rule
open Lc (Pro no)
set_option maxHeartbeats 200000

variable {ι κ X : Type} {a b n A B L op s : ℕ}

theorem dm (h : b < n) : (a * n + b) / n = a ∧ (a * n + b) % n = b := (Nat.div_mod_unique (by omega)).2 ⟨by ring, h⟩

theorem sum_cover {α} [DecidableEq α] {s : Finset ι} {t : Finset κ} {F : ι → ℝ} (p : ι → α) (e : κ → α) (h : ∀ a ∈ s, ∃ i ∈ t, p a = e i)
    (hF : ∀ a, 0 ≤ F a := by intro; positivity) : ∑ a ∈ s, F a ≤ ∑ i ∈ t, ∑ a ∈ s with p a = e i, F a := by
  simp only [sum_filter]; rw [sum_comm]; gcongr 1 with a m
  --> a : ι;  m : a ∈ s  ⊢ F a ≤ ∑ x ∈ t, if p a = e x then F a else 0
  obtain ⟨i, m, e⟩ := h a m
  --> h : ∀ a ∈ s, ∃ i ∈ t, p a = e✝ i;  i : κ;  m : i ∈ t;  e : p a = e✝ i
  --> ⊢ F a ≤ ∑ x ∈ t, if p a = e✝ x then F a else 0
  grw [← single_le_sum (fun _ _ => ite_nonneg (hF a) le_rfl) m, if_pos e]

theorem in_iff {k} : ch_in k A B = 1 ↔ ∃ i ∈ range (ch_len k A), B = ch_lo k A + i :=
  ⟨fun h => ⟨B - ch_lo k A, by grind [ch_in]⟩, by grind [ch_in]⟩

theorem row_le {t : Finset ι} {u : Finset κ} {M : ι → κ → ℝ} {k} (q : κ → ℕ) (N x : ℕ → ℝ) (η : κ → ℝ) (hN : ∀ B, 0 ≤ N B) (hx : ∀ B, 0 < x B)
    (h : ∀ c ∈ u, ch_in k A (q c) = 1 ∧ ∑ a ∈ t, ∑ b ∈ u with q b = q c, M a b ^ 2 ≤ N (q c) ^ 2) : ∑ a ∈ t, (∑ b ∈ u, M a b * η b) ^ 2 ≤
    (∑ i ∈ range (ch_len k A), N (ch_lo k A + i) * x (ch_lo k A + i)) * ∑ b ∈ u, η b ^ 2 * (N (q b) / x (q b)) := by
  have e (B) : ∑ a ∈ t, ∑ b ∈ u with q b = B, M a b ^ 2 ≤ N B ^ 2 := by
    by_cases! e : ∃ c ∈ u, q c = B; /-> e : ∃ c ∈ u, q c = B -/ exacts [by obtain ⟨c, m, rfl⟩ := e; exact (h c m).2, by simp [filter_false_of_mem e, sq_nonneg]]
  have p (y : ℝ) (B) : 0 ≤ y ^ 2 * (x B / N B) ∧ 0 ≤ y ^ 2 * (N B / x B) := by constructor <;> positivity [hN B, hx B]
  grw [sum_le_sum fun a m => sum_sq_le_sum_mul_sum_of_sq_le_mul u (fun b _ => (p (M a b) (q b)).1) (fun b _ => (p (η b) (q b)).2) fun b l => ?_, ← sum_mul]
  --> ⊢ (∑ i ∈ t, ∑ i_1 ∈ u, M i i_1 ^ 2 * (x (q i_1) / N (q i_1))) * ∑ i ∈ u, η i ^ 2 * (N (q i) / x (q i)) ≤ …
  · refine mul_le_mul_of_nonneg_right ?_ (sum_nonneg fun _ _ => (p ..).2)
    --> ⊢ ∑ i ∈ t, … ≤ ∑ i ∈ range (ch_len k A), …
    grw [sum_le_sum fun a _ => sum_cover q _ (fun c m => in_iff.1 (h c m).1) fun _ => (p ..).1, sum_comm]; gcongr 1 with i
    --> i : ℕ;  a✝ : i ∈ range (ch_len k A)
    --> ⊢ ∑ x_1 ∈ t, ∑ a ∈ u with q a = ch_lo k A + i, M x_1 a ^ 2 * (x (q a) / N (q a)) ≤ …
    generalize ch_lo k A + i = B
    --> B : ℕ  ⊢ ∑ x_1 ∈ t, ∑ a ∈ u with q a = B, M x_1 a ^ 2 * (x (q a) / N (q a)) ≤ N B * x B
    convert mul_le_mul_of_nonneg_right (e B) (div_nonneg (hx B).le (hN B)) using 1
    --> ⊢ … = (∑ a ∈ t, ∑ b ∈ u with q b = B, M a b ^ 2) * (x B / N B)
    exacts [by simp +contextual [sum_mul, sum_filter], by field_simp]
  --> a : ι;  m : a ∈ t;  b : κ;  l : b ∈ u
  --> ⊢ (M a b * η b) ^ 2 ≤ M a b ^ 2 * (x (q b) / N (q b)) * (η b ^ 2 * (N (q b) / x (q b)))
  obtain z | z := (hN (q b)).eq_or_lt; swap; have := hx (q b); field_simp; /-> z : 0 < N (q b);  this : 0 < x (q b)  ⊢ M a b ^ 2 * η b ^ 2 ≤ M a b ^ 2 * η b ^ 2 -/ rfl
  --> z : 0 = N (q b)
  have := e (q b)
  --> this : ∑ a ∈ t, ∑ b ∈ u with q b = q b, M a b ^ 2 ≤ N (q b) ^ 2
  grw [← z, ← single_le_sum (fun _ _ => by positivity) m, ← single_le_sum (a := b) (fun _ _ => sq_nonneg _) (by simpa)] at this
  --> this : M a b ^ 2 ≤ 0 ^ 2
  simp at this; /-> this : M a b = 0 -/ simp [this]

theorem sym_le {s : Finset ι} (K : ι → ι → ℝ) (z ξ : ι → ℝ) (h : ∀ a b, K a b = K b a) (hz : ∀ a, 0 < z a) :
    ∑ a ∈ s, ∑ b ∈ s, K a b * (ξ a * ξ b) ≤ ∑ a ∈ s, (∑ b ∈ s, |K a b| * z b) * (ξ a ^ 2 / z a) := by
  refine le_of_mul_le_mul_left ?_ two_pos
  --> ⊢ 2 * ∑ a ∈ s, ∑ b ∈ s, K a b * (ξ a * ξ b) ≤ 2 * ∑ a ∈ s, (∑ b ∈ s, |K a b| * z b) * (ξ a ^ 2 / z a)
  simp only [two_mul, sum_mul]; nth_rw 4 [sum_comm]; simp only [← sum_add_distrib]; gcongr 2 with a _ b
  --> a : ι;  a✝¹ : a ∈ s;  b : ι;  a✝ : b ∈ s
  --> ⊢ K a b * (ξ a * ξ b) + K a b * (ξ a * ξ b) ≤ |K a b| * z b * (ξ a ^ 2 / z a) + |K b a| * z a * (ξ b ^ 2 / z b)
  have := hz a; have := hz b; rw [h b a]; field_simp
  --> this✝ : 0 < z a;  this : 0 < z b
  --> ⊢ K a b * ξ a * ξ b * (1 + 1) * z b * z a ≤ |K a b| * (ξ a ^ 2 * z b ^ 2 + ξ b ^ 2 * z a ^ 2)
  nlinarith only [le_abs_self (K a b), neg_abs_le (K a b), sq_nonneg (ξ a * z b - ξ b * z a), sq_nonneg (ξ a * z b + ξ b * z a)]

theorem l2_comb [Fintype ι] {s : Finset κ} {v : κ → ι → ℝ} {c N : κ → ℝ} (h : ∀ k ∈ s, |c k| * l2 (v k) ≤ N k) : l2 (fun i => ∑ k ∈ s, c k * v k i) ≤ ∑ k ∈ s, N k := by
  grw [← sum_le_sum h]; clear h
  --> ⊢ (l2 fun i => ∑ k ∈ s, c k * v k i) ≤ ∑ i ∈ s, |c i| * l2 (v i)
  induction s using Finset.cons_induction with
  --> ⊢ (l2 fun i => ∑ k ∈ ∅, c k * v k i) ≤ ∑ i ∈ ∅, |c i| * l2 (v i)
  | empty => simp [l2]
  --> a✝ : κ;  h✝ : a✝ ∉ s✝;  h : (l2 fun i => ∑ k ∈ s✝, c k * v k i) ≤ ∑ i ∈ s✝, |c i| * l2 (v i)
  --> ⊢ (l2 fun i => ∑ k ∈ cons a✝ s✝ h✝, c k * v k i) ≤ ∑ i ∈ cons a✝ s✝ h✝, |c i| * l2 (v i)
  | cons _ _ _ h => simp only [sum_cons]; /-> ⊢ (l2 fun i => c a✝ * v a✝ i + ∑ k ∈ s✝, c k * v k i) ≤ |c a✝| * l2 (v a✝) + ∑ i ∈ s✝, |c i| * l2 (v i) -/ grw [l2_add_le, l2_mul, h]

@[simp] theorem pw_pos (t) : 0 < ch_pw t := Real.exp_pos _
theorem pw_eq (t) : ch_pw t = 2 ^ (t / 512 : ℝ) := by rw [Real.rpow_def_of_pos two_pos, ch_pw]; /-> ⊢ Real.exp (↑t * (Real.log 2 / 512)) = Real.exp (Real.log 2 * (↑t / 512)) -/ ring_nf
theorem pw_mul : ch_pw (a * n) = ch_pw a ^ n := by simp only [ch_pw, ← Real.exp_nat_mul]; push_cast; /-> ⊢ Real.exp (↑a * ↑n * (Real.log 2 / 512)) = Real.exp (↑n * (↑a * (Real.log 2 / 512))) -/ ring_nf
theorem pw_add : ch_pw (a + n) = ch_pw a * ch_pw n := by simp [ch_pw, add_mul, Real.exp_add]
theorem pw_mono (h : a ≤ b) : ch_pw a ≤ ch_pw b := by unfold ch_pw; /-> ⊢ Real.exp (↑a * (Real.log 2 / 512)) ≤ Real.exp (↑b * (Real.log 2 / 512)) -/ gcongr
@[simp] theorem pw_zero : ch_pw 0 = 1 := by simp [ch_pw]
theorem le_sq (t) : ch_pw t ≤ ch_sq t := by
  have (n) (x : ℝ) (h : x ≤ 2 ^ n) : x ≤ ch_up x n := by
    induction n generalizing x with
    --> h : x ≤ 2 ^ 0  ⊢ x ≤ ↑(ch_up x 0)
    | zero => simpa [ch_up]
    | succ n ih =>
      --> ih : ∀ x ≤ 2 ^ n, x ≤ ↑(ch_up x n);  h : x ≤ 2 ^ (n + 1)  ⊢ x ≤ ↑(ch_up x (n + 1))
      have := ih (x / 2) (by linarith [pow_succ (2 : ℝ) n]); rw [ch_up, ch_less]; rw [Nat.add_sub_cancel]; generalize ch_up _ n = g at *
      --> g : ℕ;  this : x / 2 ≤ ↑g
      --> ⊢ x ≤ ↑(if n + 1 = 0 ∨ x < 1 then 1 else if x + 1 < ↑(2 * g) then 2 * g - 1 else 2 * g)
      have : 2 * g ≤ 2 * g - 1 + 1 := le_tsub_add
      rify at this; /-> this : 2 * ↑g ≤ ↑(2 * g - 1) + 1 -/ split_ifs <;> simp at * <;> linarith
  refine .trans (by norm_num) (this _ _ ?_)
  --> ⊢ ch_pw t + 0.1 ≤ 2 ^ (t + 1)
  grw [pw_eq, div_le_self t.cast_nonneg, Real.rpow_natCast, pow_succ] <;> linarith [one_le_pow₀ (n := t) (one_le_two (α := ℝ))]
theorem le_root (x : ℕ) : x ≤ ch_root x ^ 2 := by rw [ch_root, ch_pick, sq]; split_ifs <;> first | omega | apply Nat.le_mul_self

theorem ok_iff (f : Fin 3) : ch_dist a b = f.1 % 2 ↔ ok a b f := by fin_cases f <;> simp [ch_dist, ok] <;> omega
theorem cg_eq (f : Fin 3) : ch_cg a b f = cg a b f := by simp only [ch_cg, cg, ok_iff, Fin.ext_iff]; /-> ⊢ (if ok a b f then if ↑f = 1 then a + 1 else 1 else 0) = if ok a b f then if ↑f = ↑1 then a + 1 else 1 else 0 -/ rfl
theorem Q_eq : ∀ j : Fin 4, Q j = j.1 % 2 - j.1 / 2 := by decide

class Ok : Prop where
  dat : Lc.Dat.Facts
  site : SiteNum.Facts
  num : Ch.Num.Facts
  top : Checks

variable [H : Ok] [Sp X] [Fintype X] [Pro X] [Cut X] {S : State X}

theorem one_le_th : 1 ≤ ap_theta := by have := H.dat; unfold Lc.Dat.Facts at this; /-> this : (1 ≤ ap_theta ∧ lc_cap 4 = 0) ∧ (∀ x < lc_nx + 1, ∀ d < lc_nd + 1, lc_pw (lc_k 2 x d) ≤ (ap_theta ^ d) ^ 2) ∧ True -/ simp only [this]
def ch64 (a : X) : ℕ := (chg a + 64).toNat
def xc (a : X) : ℕ := ch_cl (piece a)
def ce (a : X) : ℕ := ch_ce (xc a)

structure Fit (a : X) : Prop where
  ch : ch64 a = chg a + 64 ∧ ch64 a < 128 ∧ ch_q (xc a) = ch64 a % 128 % 12
  lt : xc a < ch_N
  sp : ch_sp (xc a) = spin a
  cell : ce a < 32 ∧ (ce a = 0 ↔ no a = lc_n 17)
  mem : ∃ i ∈ range (ch_len 2 (xc a)), piece a * 128 + ch64 a = ch_it (ch_lo 2 (xc a) + i)
  ends : (∀ L < 8, ch_end 1 (ce a * 8 + L) + lc_k 4 (min (no a) lc_nx) 0 ≤ 65536) ∧
    ∀ m < 12, ∀ d < lc_nd + 5, ch_end 0 (ce a * 8 + ch_leg m d) ≤ lc_k 1 (min (no a) lc_nx) (min d lc_nd)

theorem fit (a : X) : Fit a := by
  obtain ⟨A, h, s, i, k, n, e, p⟩ := Cut.ok a
  --> A : ℕ;  h : A < rd_nc;  s : spin a = rd_sp A;  i : ℕ;  k : i < rd_sz A;  n : no a = rd_no A i
  --> e : chg a + 64 = ↑(rd_chg A i);  p : piece a = ch_sub A i
  obtain ⟨l, h⟩ := H.num.1 _ h i k
  --> l : rd_chg A i < 128
  --> h : ch_state (ch_cl (ch_sub A i)) (rd_no A i) (ch_sub A i * 128 + rd_chg A i) (rd_sp A) = 1
  rw [← n, ← s, ← p, show rd_chg A i = ch64 a by simp [ch64, e]] at *
  --> s : spin a = spin a;  n : no a = no a;  e : chg a + 64 = ↑(ch64 a);  p : piece a = piece a
  --> l : ch64 a < 128;  h : ch_state (ch_cl (piece a)) (no a) (piece a * 128 + ch64 a) (spin a) = 1
  obtain ⟨h1, h2, h3, h4, h5, h6, h7⟩ := one_ne_zero.ite_eq_left_iff.1 h
  --> h1 : ch_cl (piece a) < ch_N;  h2 : ch_sp (ch_cl (piece a)) = spin a
  --> h3 : ch_q (ch_cl (piece a)) = (piece a * 128 + ch64 a) % 128 % 12;  h4 : ch_ce (ch_cl (piece a)) < 32
  --> h5 : min (ch_ce (ch_cl (piece a))) 1 = min (ch_dist (no a) (lc_n 17)) 1
  --> h6 : 0 < ∑ i ∈ range (ch_len 2 (ch_cl (piece a))), if ch_it (ch_lo 2 (ch_cl (piece a)) + i) = piece a * 128 + ch64 a then 1 else 0
  --> h7 : (∀ L < 8, ch_end 1 (ch_ce (ch_cl (piece a)) * 8 + L) + lc_k 4 (min (no a) lc_nx) 0 ≤ 65536) ∧ ∀ m < 12, ∀ d < lc_nd + 5, ch_end 0 (ch_ce (ch_cl (piece a)) * 8 + ch_leg m d) ≤ lc_k 1 (min (no a) lc_nx) (min d lc_nd)
  refine ⟨⟨e.symm, l, h3.trans (by omega)⟩, h1, h2, ⟨h4, by unfold ch_dist at h5; unfold ce xc; omega⟩, ?_, h7⟩
  --> ⊢ ∃ i ∈ range (ch_len 2 (xc a)), piece a * 128 + ch64 a = ch_it (ch_lo 2 (xc a) + i)
  simpa [xc, eq_comm] using! exists_ne_zero_of_sum_ne_zero h6.ne'

def unit (op s : ℕ) : ℝ := ch_pw (2 * ch_down op s) / 17592186044416
def mask (op j L A B d : ℕ) : ℝ := if L = 8 ∨ ch_leg (ch_md j (ch_q A) (ch_q B)) d = L then ch_pw (ch_slope op * d) else 0
theorem mask_pos {j d} : 0 ≤ mask op j L A B d := ite_nonneg (pw_pos _).le le_rfl

variable (C : Fine S)
include C

theorem Fine.sum (hs : s < ch_slots op) {f} (h : ok (ch_sp A) (ch_sp B) f) (j : Fin 4) (L) : ∑ a with xc a = A, ∑ b with xc b = B,
    mask op j L A B (dg j s f a b) * Jet.c j (tiled S (min op 5) s f a b) ^ 2 ≤ ch_sum op s f j L A B * unit op s := by
  simp only [ch_sum, ch_blk, ok_iff, h, true_and]; split; swap
  --> h✝ : ¬(L = 8 ∨ s < 2 ∨ ch_leg (ch_md (↑j) (ch_q A) (ch_q B)) 4 = L)  ⊢ … ≤ ↑0 * unit op s
  · rw [Nat.cast_zero, zero_mul]; refine sum_nonpos fun a _ => sum_nonpos fun b _ => ?_
    --> a : X;  x✝¹ : a ∈ {a | xc a = A};  b : X;  x✝ : b ∈ {b | xc b = B}
    --> ⊢ mask op (↑j) L A B (dg j s f a b) * (Jet.c j) (tiled S (min op 5) s f a b) ^ 2 ≤ 0
    have : 4 ≤ dg j s f a b := by unfold dg; /-> ⊢ 4 ≤ (chg a - chg b - Q j).natAbs + 2 * s + ↑f -/ omega
    rw [mask, if_neg (by grind [ch_leg]), zero_mul]
  --> h✝ : L = 8 ∨ s < 2 ∨ ch_leg (ch_md (↑j) (ch_q A) (ch_q B)) 4 = L
  --> ⊢ … ≤ ↑(∑ a ∈ range (ch_len 2 A), ∑ b ∈ range (ch_len 2 B), ch_tile op s (↑f) (↑j) (ch_md (↑j) (ch_q A) (ch_q B)) L (ch_min op s ↑j + ch_thr A + ch_thr B) (ch_slope op) (ch_down op s) (ch_it (ch_lo 2 A + a)) (ch_it (ch_lo 2 B + b))) * unit op s
  push_cast; rw [← sum_product', ← sum_product', sum_mul]
  --> ⊢ ∑ x ∈ {a | xc a = A} ×ˢ {b | xc b = B}, mask op (↑j) L A B (dg j s f x.1 x.2) * (Jet.c j) (tiled S (min op 5) s f x.1 x.2) ^ 2 ≤ ∑ i ∈ range (ch_len 2 A) ×ˢ range (ch_len 2 B), ↑(ch_tile op s (↑f) (↑j) (ch_md (↑j) (ch_q A) (ch_q B)) L … (ch_slope op) (ch_down op s) (ch_it (ch_lo 2 A + i.1)) (ch_it (ch_lo 2 B + i.2))) * unit op s
  refine (sum_cover (fun x => (piece x.1 * 128 + ch64 x.1, piece x.2 * 128 + ch64 x.2)) (fun i => (ch_it (ch_lo 2 A + i.1), ch_it (ch_lo 2 B + i.2)))
    (fun x m => ?_) fun _ => mul_nonneg mask_pos (sq_nonneg _)).trans (sum_le_sum fun (i : ℕ × ℕ) _ => ?_)
  --> x : X × X;  m : x ∈ {a | xc a = A} ×ˢ {b | xc b = B}
  --> ⊢ ∃ i ∈ …, (piece x.1 * 128 + ch64 x.1, piece x.2 * 128 + ch64 x.2) = (ch_it (ch_lo 2 A + i.1), ch_it (ch_lo 2 B + i.2))
  · obtain ⟨i, h⟩ := (fit x.1).mem; obtain ⟨k, l⟩ := (fit x.2).mem; /-> i : ℕ;  h : i ∈ range (ch_len 2 (xc x.1)) ∧ piece x.1 * 128 + ch64 x.1 = ch_it (ch_lo 2 (xc x.1) + i);  k : ℕ;  l : k ∈ range (ch_len 2 (xc x.2)) ∧ piece x.2 * 128 + ch64 x.2 = ch_it (ch_lo 2 (xc x.2) + k) -/ exact ⟨(i, k), by simp_all⟩
  --> i : ℕ × ℕ;  x✝ : i ∈ range (ch_len 2 A) ×ˢ range (ch_len 2 B)
  --> ⊢ ∑ a ∈ {a | xc a = A} ×ˢ {b | xc b = B} with (piece a.1 * 128 + ch64 a.1, piece a.2 * 128 + ch64 a.2) = (ch_it (ch_lo 2 A + i.1), ch_it (ch_lo 2 B + i.2)), mask op (↑j) L A B (dg j s f a.1 a.2) * (Jet.c j) (tiled S (min op 5) s f a.1 a.2) ^ 2 ≤ …
  generalize ch_it (_ + i.1) = p; generalize ch_it _ = q; generalize e : @filter (X × X) _ (_) _ = t
  --> p q : ℕ;  t : Finset (X × X)
  --> e : {a ∈ {a | xc a = A} ×ˢ {b | xc b = B} | (piece a.1 * 128 + ch64 a.1, piece a.2 * 128 + ch64 a.2) = (p, q)} = t
  --> ⊢ ∑ a ∈ t, … ≤ ↑(ch_tile op s (↑f) (↑j) (ch_md (↑j) (ch_q A) (ch_q B)) L … (ch_slope op) (ch_down op s) p q) * unit op s
  have k (x) (m : x ∈ t) : (piece x.1 = p / 128 ∧ piece x.2 = q / 128) ∧ ok (spin x.1) (spin x.2) f ∧
      dg j s f x.1 x.2 = ch_dist (p % 128 + j / 2) (q % 128 + j % 2) + 2 * s + f := by
    simp [← e] at m; obtain ⟨⟨rfl, rfl⟩, m⟩ := m
    --> m : piece x.1 * 128 + ch64 x.1 = p ∧ piece x.2 * 128 + ch64 x.2 = q
    --> h : ok (ch_sp (xc x.1)) (ch_sp (xc x.2)) f
    --> h✝ : L = 8 ∨ s < 2 ∨ ch_leg (ch_md (↑j) (ch_q (xc x.1)) (ch_q (xc x.2))) 4 = L
    --> x✝ : i ∈ range (ch_len 2 (xc x.1)) ×ˢ range (ch_len 2 (xc x.2))
    --> e : {a ∈ {a | xc a = xc x.1} ×ˢ {b | xc b = xc x.2} | …} = t
    have := (fit x.1).ch; have := (fit x.2).ch
    --> this✝ : ↑(ch64 x.1) = chg x.1 + 64 ∧ ch64 x.1 < 128 ∧ ch_q (xc x.1) = ch64 x.1 % 128 % 12
    --> this : ↑(ch64 x.2) = chg x.2 + 64 ∧ ch64 x.2 < 128 ∧ ch_q (xc x.2) = ch64 x.2 % 128 % 12
    simp only [← (fit _).sp, h, dg, Q_eq, ch_dist, true_and]; /-> ⊢ … ∧ (chg x.1 - chg x.2 - (↑↑j % 2 - ↑↑j / 2)).natAbs + 2 * s + ↑f = p % 128 + ↑j / 2 - (q % 128 + ↑j % 2) + (q % 128 + ↑j % 2 - (p % 128 + ↑j / 2)) + 2 * s + ↑f -/ omega
  obtain rfl | ⟨x, m⟩ := t.eq_empty_or_nonempty; rw [sum_empty, unit, ch_pw]; /-> e : {a ∈ {a | xc a = A} ×ˢ {b | xc b = B} | (piece a.1 * 128 + ch64 a.1, piece a.2 * 128 + ch64 a.2) = (p, q)} = ∅;  k : ∀ x ∈ ∅, (piece x.1 = p / 128 ∧ piece x.2 = q / 128) ∧ ok (spin x.1) (spin x.2) f ∧ dg j s f x.1 x.2 = ch_dist (p % 128 + ↑j / 2) (q % 128 + ↑j % 2) + 2 * s + ↑f  ⊢ 0 ≤ … * (Real.exp (↑(2 * ch_down op s) * (Real.log 2 / 512)) / 17592186044416) -/ positivity
  --> x : X × X;  m : x ∈ t
  have := C.le (min op 5) (by omega) s (by grind [ch_slots]) f j (ch_min op s j + ch_thr A + ch_thr B) _ _ (k x m).2.1
  --> this : ∑ a with piece a = piece x.1, ∑ b with piece b = piece x.2, (Jet.c j) (tiled S (min op 5) s f a b) ^ 2 ≤ (2 ^ (↑(ch_fine (min op 5) s (↑f) (↑j) (ch_min op s ↑j + ch_thr A + ch_thr B) (piece x.1) (piece x.2)) / 1024 - 512)) ^ 2
  simp only [k x m, ← sum_product'] at this
  --> this : ∑ x ∈ {x | piece x = p / 128} ×ˢ {x | piece x = q / 128}, (Jet.c j) (tiled S (min op 5) s f x.1 x.2) ^ 2 ≤ (2 ^ (↑(ch_fine (min op 5) s (↑f) (↑j) … (p / 128) (q / 128)) / 1024 - 512)) ^ 2
  grw [sum_congr rfl fun x m => by rw [(k x m).2.2], ← mul_sum, mul_le_mul_of_nonneg_left
    (this.trans' (sum_le_sum_of_subset_of_nonneg (fun x m => by simp [k x m]) fun _ _ _ => sq_nonneg _)) mask_pos]
  --> ⊢ mask op (↑j) L A B (ch_dist (p % 128 + ↑j / 2) (q % 128 + ↑j % 2) + 2 * s + ↑f) * (2 ^ (↑(ch_fine (min op 5) s (↑f) (↑j) … (p / 128) (q / 128)) / 1024 - 512)) ^ 2 ≤ ↑(ch_tile op s (↑f) (↑j) (ch_md (↑j) (ch_q A) (ch_q B)) L (ch_min op s ↑j + ch_thr A + ch_thr B) (ch_slope op) (ch_down op s) p q) * unit op s
  simp only [mask, ch_tile, unit]; split; swap; /-> h✝ : ¬(L = 8 ∨ ch_leg (ch_md (↑j) (ch_q A) (ch_q B)) (ch_dist (p % 128 + ↑j / 2) (q % 128 + ↑j % 2) + 2 * s + ↑f) = L)  ⊢ 0 * … ≤ ↑0 * (ch_pw (2 * ch_down op s) / 17592186044416) -/ simp
  --> h✝ : L = 8 ∨ ch_leg (ch_md (↑j) (ch_q A) (ch_q B)) (ch_dist (p % 128 + ↑j / 2) (q % 128 + ↑j % 2) + 2 * s + ↑f) = L
  --> ⊢ ch_pw (ch_slope op * …) * … ≤ ↑(ch_sq (ch_fine (min op 5) s (↑f) (↑j) … (p / 128) (q / 128) + ch_slope op * (ch_dist (p % 128 + ↑j / 2) (q % 128 + ↑j % 2) + 2 * s + ↑f) - (501760 + 2 * ch_down op s))) * (ch_pw (2 * ch_down op s) / 17592186044416)
  grw [← le_sq]; swap; /-> ⊢ 0 ≤ ch_pw (2 * ch_down op s) / 17592186044416 -/ positivity [pw_pos (2 * ch_down op s)]
  --> ⊢ … ≤ ch_pw … * …
  generalize ch_fine .. = c, ch_slope op * _ = d, 2 * ch_down op s = e
  --> c d e : ℕ
  --> ⊢ ch_pw d * (2 ^ (↑c / 1024 - 512)) ^ 2 ≤ ch_pw (c + d - (501760 + e)) * (ch_pw e / 17592186044416)
  rw [show (17592186044416 : ℝ) = 2 ^ (44 : ℝ) by norm_num]
  --> ⊢ ch_pw d * (2 ^ (↑c / 1024 - 512)) ^ 2 ≤ ch_pw (c + d - (501760 + e)) * (ch_pw e / 2 ^ 44)
  simp only [pw_eq, sq, ← Real.rpow_add two_pos, ← Real.rpow_sub two_pos]; gcongr 1; /-> ⊢ 1 ≤ 2 -/ simp
  --> ⊢ ↑d / 512 + (↑c / 1024 - 512 + (↑c / 1024 - 512)) ≤ ↑(c + d - (501760 + e)) / 512 + (↑e / 512 - 44)
  have := le_tsub_add (b := c + d) (a := 501760 + e)
  --> this : c + d ≤ c + d - (501760 + e) + (501760 + e)
  rify at this; /-> this : ↑c + ↑d ≤ ↑(c + d - (501760 + e)) + (501760 + ↑e) -/ linarith

theorem Fine.nrm (hs : s < ch_slots (4 + b)) {f} (h : ok (ch_sp A) (ch_sp B) f) (j : Fin 4) : ∑ x with xc x = A, ∑ y with xc y = B,
    ch_pw (ch_slope (4 + b) * dg j s f x y) * Jet.c j (tiled S (min (4 + b) 5) s f x y) ^ 2 ≤ (ch_nrm b j A B f s * (ch_pw (ch_down (4 + b) s) / 4194304)) ^ 2 := by
  refine (C.sum hs h j 8).trans ?_
  --> ⊢ ↑(ch_sum (4 + b) s (↑f) (↑j) 8 A B) * unit (4 + b) s ≤ …
  simp only [ch_nrm, ch_nrm0, (ok_iff f).2 h, Nat.mod_mod, Nat.div_add_mod, hs, f.2, and_self, if_true]
  --> ⊢ … ≤ (↑(ch_root (ch_sum (4 + b) s (↑f) (↑j) 8 A B)) * …) ^ 2
  rw [mul_pow, unit, mul_comm 2, pw_mul, div_pow]; gcongr; /-> ⊢ ↑(ch_sum (4 + b) s (↑f) (↑j) 8 A B) ≤ ↑(ch_root (ch_sum (4 + b) s (↑f) (↑j) 8 A B)) ^ 2 -/ exacts [mod_cast le_root _, by norm_num]

theorem Fine.fro (h : op ≠ 4) (j : Fin 4) (L) (u : ℕ → ℕ → ℕ) : fro (ch_slots op) (fun a b d => u (xc a) (xc b) * mask op j L (xc a) (xc b) d) (tiled S (min op 5)) j ≤
    (∑ A ∈ range ch_N, ∑ B ∈ range ch_N, u A B * ch_fro op j L A B : ℕ) * unit op 0 := by
  have e (F : X → ℝ) := (sum_fiberwise_of_maps_to (s := univ) (fun a _ => mem_range.2 (fit a).lt) F).symm
  --> e : ∀ (F : X → ℝ), ∑ i, F i = ∑ j ∈ range ch_N, ∑ i with xc i = j, F i
  have i (x y z : ℕ) : (if 0 < x then y * x * z else 0) = y * x * z := by simp +contextual
  trans ∑ s ∈ range (ch_slots op), ∑ f, ∑ A ∈ range ch_N, ∑ B ∈ range ch_N, cg (ch_sp A) (ch_sp B) f * ((ch_sp B + 1) * u A B * (ch_sum op s f j L A B * unit op s)); swap
  --> ⊢ ∑ s ∈ range (ch_slots op), ∑ f, ∑ A ∈ range ch_N, ∑ B ∈ range ch_N, ↑(cg (ch_sp A) (ch_sp B) f) * ((↑(ch_sp B) + 1) * ↑(u A B) * (↑(ch_sum op s (↑f) (↑j) L A B) * unit op s)) ≤ …
  · simp only [ch_fro, i]; push_cast; apply le_of_eq; /-> ⊢ … = (∑ x ∈ range ch_N, ∑ x_1 ∈ range ch_N, ↑(u x x_1) * ∑ x_2 ∈ range 3, (↑(ch_sp x_1) + 1) * ↑(ch_cg (ch_sp x) (ch_sp x_1) x_2) * ∑ x_3 ∈ range (ch_slots op), ↑(ch_sum op x_3 x_2 (↑j) L x x_1)) * unit op 0 -/ sums [sum_range, cg_eq, unit, ch_down, h, if_false]
  --> ⊢ … ≤ ∑ s ∈ range (ch_slots op), ∑ f, ∑ A ∈ range ch_N, ∑ B ∈ range ch_N, ↑(cg (ch_sp A) (ch_sp B) f) * ((↑(ch_sp B) + 1) * ↑(u A B) * (↑(ch_sum op s (↑f) (↑j) L A B) * unit op s))
  rw [Red.fro]; gcongr 2 with s m f; rw [e]; gcongr 1 with A; rw [sum_comm, e]; gcongr 1 with B
  --> s : ℕ;  m : s ∈ range (ch_slots op);  f : Fin 3;  a✝² : f ∈ univ;  A : ℕ;  a✝¹ : A ∈ range ch_N
  --> B : ℕ;  a✝ : B ∈ range ch_N
  --> ⊢ ∑ i with xc i = B, ∑ x with xc x = A, (↑(spin i) + 1) * ↑(cg (spin x) (spin i) f) * (↑(u (xc x) (xc i)) * mask op (↑j) L (xc x) (xc i) (dg j s f x i)) * (Jet.c j) (tiled S (min op 5) s f x i) ^ 2 ≤ …
  trans cg (ch_sp A) (ch_sp B) f * ((ch_sp B + 1) * u A B * ?_); swap
  --> ⊢ ↑(cg (ch_sp A) (ch_sp B) f) * ((↑(ch_sp B) + 1) * ↑(u A B) * ?h) ≤ …
  · unfold cg; split; swap; /-> h✝ : ¬ok (ch_sp A) (ch_sp B) f  ⊢ ↑0 * ((↑(ch_sp B) + 1) * ↑(u A B) * ?h) ≤ ↑0 * … -/ simp
    --> h✝ : ok (ch_sp A) (ch_sp B) f
    --> ⊢ ↑(if f = 1 then ch_sp A + 1 else 1) * ((↑(ch_sp B) + 1) * ↑(u A B) * ?h) ≤ ↑(if f = 1 then ch_sp A + 1 else 1) * …
    gcongr; /-> ⊢ ?h ≤ ↑(ch_sum op s (↑f) (↑j) L A B) * unit op s -/ exact C.sum (mem_range.1 m) ‹_› j L
  --> ⊢ … ≤ ↑(cg (ch_sp A) (ch_sp B) f) * ((↑(ch_sp B) + 1) * ↑(u A B) * ∑ a with xc a = A, ∑ b with xc b = B, mask op (↑j) L A B (dg j s f a b) * (Jet.c j) (tiled S (min op 5) s f a b) ^ 2)
  rw [sum_comm]; simp only [mul_sum]; gcongr 2 with a m b l
  --> a : X;  m : a ∈ {i | xc i = A};  b : X;  l : b ∈ {i | xc i = B}
  --> ⊢ (↑(spin b) + 1) * ↑(cg (spin a) (spin b) f) * (↑(u (xc a) (xc b)) * mask op (↑j) L (xc a) (xc b) (dg j s f a b)) * … ≤ ↑(cg (ch_sp A) (ch_sp B) f) * ((↑(ch_sp B) + 1) * ↑(u A B) * (mask op (↑j) L A B (dg j s f a b) * (Jet.c j) (tiled S (min op 5) s f a b) ^ 2))
  simp only [← (mem_filter.1 m).2, ← (mem_filter.1 l).2, (fit _).sp]; /-> ⊢ … ≤ ↑(cg (spin a) (spin b) f) * ((↑(spin b) + 1) * ↑(u (xc a) (xc b)) * (mask op (↑j) L (xc a) (xc b) (dg j s f a b) * …)) -/ exact le_of_eq (by ring)

end
end Ch
end

section -- Ch.Emit
/-! The three factors of A: from the leg r to the nodes, multiplication by F, and from the nodes to the legs u, l. -/
namespace Ch
noncomputable section
open Finset Numerics
open Trap hiding par
open Red hiding cj Mat Ten con pr rev rule
open Lc (Pro no j3)
set_option maxHeartbeats 200000

variable {ι κ X : Type} [Fintype ι] [Fintype κ] {J j q s A n m t : ℕ}
seal ch_mat ch_nrm ch_on ch_fc ch_om ch_ker ch_ll ch_pw In

abbrev Box := Fin 192 × Fin 48 × Fin 4
def ee (g c t : ℕ) (x : Box) : ℝ := if ch_cls g x.1 x.2.1 (fd x.2.2) = c then ch_e g (ch_fn g t) x.1 x.2.1 (fd x.2.2) else 0
def ff0 (s t : ℕ) (u l f : Fin 4) : ℝ := if Q u + Q f = Q l then ch_fr s t (fd u) (fd l) (fd f) else 0
def ff (s t : ℕ) (u l f : Fin 4) : ℝ := (if s ≠ 0 ∧ (l = 3 ↔ u = 2 → l = 2) then -1 else 1) * ff0 s t u l f
def emit (s m e : ℕ) (u l : Box) (a : Fin n × Fin 4) : ℝ :=
  (if l.1.1 % 12 = (m + 11 * (u.1 % 12)) % 12 then 1 else 0) * ff s a.1 u.2.2 l.2.2 a.2 * (ee (3 - s) (e / 8) a.1 u * ee s (e % 8) a.1 l)

theorem ll_sum (g c m f s t) : ch_ll g c m f s t = ∑ x ∈ range 192, if x % 12 = m then ∑ k ∈ range 48, if ch_cls g x k f = c then ch_e g s x k f * ch_e g t x k f else 0 else 0 := by
  rw [ch_ll, ch_l0, if_neg min_le_max.not_gt]; split <;> rename_i h
  --> h : ch_cnt g c m f = 0
  --> ⊢ 0 = ∑ x ∈ range 192, if x % 12 = m then ∑ k ∈ range 48, if ch_cls g x k f = c then ch_e g s x k f * ch_e g t x k f else 0 else 0
  · simp [ch_cnt] at h; /-> h : ∀ i < 192, i % 12 = m → ∀ ⦃x : ℕ⦄, x < 48 → ¬ch_cls g i x f = c -/ exact .symm (sum_eq_zero fun _ _ => ite_eq_right_iff.2 fun _ => sum_eq_zero (by grind))
  --> h : ¬ch_cnt g c m f = 0
  --> ⊢ (∑ x ∈ range 192, if x % 12 = m then ∑ k ∈ range 48, if ch_cls g x k f = c then ch_e g (max s t) x k f * ch_e g (min s t) x k f else 0 else 0) = …
  rcases le_total s t with h | h; /-> h : s ≤ t -/ exacts [by simp only [max_eq_right h, min_eq_left h, mul_comm], by rw [max_eq_left h, min_eq_right h]]
theorem ker_sym {g h} (v e) (p : h % 2 = g % 2) : ch_ker s m h g v t e = ch_ker s m g h t v e := by
  have a (u l) : ch_mult s u l h = ch_mult s u l g := by simp only [ch_mult, Nat.add_mod (u + l), p]
  simp only [ch_ker, a, ch_ll, max_comm, min_comm, mul_comm (ch_fr s v ..) (ch_fr s t ..)]

theorem ll_eq (g c t v) (F : ℕ → Fin 4 → ℝ) : ∑ m ∈ range 12, ∑ f, F m f * ch_ll g c m (fd f) (ch_fn g t) (ch_fn g v) =
    ∑ x : Box, F (x.1 % 12) x.2.2 * (ee g c t x * ee g c v x) := by
  simp only [ll_sum, mul_sum (range 192), sum_comm (s := range 12), mul_ite, mul_zero, sum_ite_eq, mem_range, Nat.mod_lt _ (Nat.succ_pos 11), if_true]
  --> ⊢ (∑ x, ∑ x_1 ∈ range 192, F (x_1 % 12) x * ∑ k ∈ range 48, if ch_cls g x_1 k ↑(fd x) = c then ch_e g (ch_fn g t) x_1 k ↑(fd x) * ch_e g (ch_fn g v) x_1 k ↑(fd x) else 0) = …
  sums [sum_range, ee] using (split <;> simp)

theorem ceil_le (n k : ℕ) : n / k ≤ ((n / k + 1 : ℕ) : ℝ) := by grw [Nat.lt_floor_add_one (n / k : ℝ), Nat.floor_div_eq_div]; simp

set_option maxHeartbeats 400000 in
theorem ker_eq (m e) (a b : Fin n × Fin 4) : ∑ u, ∑ l, emit s m e u l a * emit s m e u l b =
    if Q a.2 = Q b.2 then ch_ker s m (fd a.2) (fd b.2) a.1 b.1 e else 0 := by
  obtain ⟨t, f⟩ := a; obtain ⟨v, g⟩ := b
  --> t : Fin n;  f : Fin 4;  v : Fin n;  g : Fin 4
  --> ⊢ ∑ u, ∑ l, emit s m e u l (t, f) * emit s m e u l (v, g) = if Q (t, f).2 = Q (v, g).2 then ch_ker s m (↑(fd (t, f).2)) (↑(fd (v, g).2)) (↑(t, f).1) (↑(v, g).1) e else 0
  convert (ll_eq (3 - s) (e / 8) t v fun x u => ∑ y ∈ range 12, ∑ l, (if y = (m + 11 * x) % 12 then 1 else 0) * (ff s t u l f * ff s v u l g) *
    ch_ll s (e % 8) y (fd l) (ch_fn s t) (ch_fn s v)).symm using 1
  --> ⊢ … = ∑ x, (∑ y ∈ range 12, ∑ l, (if y = (m + 11 * (↑x.1 % 12)) % 12 then 1 else 0) * (ff s (↑t) x.2.2 l f * ff s (↑v) x.2.2 l g) * ch_ll s (e % 8) y (↑(fd l)) (ch_fn s ↑t) (ch_fn s ↑v)) * (ee (3 - s) (e / 8) (↑t) x * ee (3 - s) (e / 8) (↑v) x)
  · simp only [ll_eq s]; /-> ⊢ … = ∑ x, (∑ x_1, (if ↑x_1.1 % 12 = (m + 11 * (↑x.1 % 12)) % 12 then 1 else 0) * (ff s (↑t) x.2.2 x_1.2.2 f * ff s (↑v) x.2.2 x_1.2.2 g) * (ee s (e % 8) (↑t) x_1 * ee s (e % 8) (↑v) x_1)) * … -/ sums [emit] using (split <;> ring)
  --> ⊢ (if Q (t, f).2 = Q (v, g).2 then … else 0) = ∑ m_1 ∈ range 12, ∑ f_1, (∑ y ∈ range 12, ∑ l, (if y = (m + 11 * m_1) % 12 then 1 else 0) * (ff s (↑t) f_1 l f * ff s (↑v) f_1 l g) * ch_ll s (e % 8) y (↑(fd l)) (ch_fn s ↑t) (ch_fn s ↑v)) * ch_ll (3 - s) (e / 8) m_1 (↑(fd f_1)) (ch_fn (3 - s) ↑t) (ch_fn (3 - s) ↑v)
  have k (W : ℕ → ℕ → ℝ) : ∑ u, ∑ l, ff s t u l f * ff s v u l g * W (fd u) (fd l) = if Q f = Q g then
      ∑ u ∈ range 3, ∑ l ∈ range 3, ch_mult s u l (fd f) * (ch_fr s t u l (fd f) * ch_fr s v u l (fd g)) * W u l else 0 := by
    simp only [↓show ∀ u l, ff s t u l f * ff s v u l g = ff0 s t u l f * ff0 s v u l g by intros; unfold ff; split <;> ring, Fin.sum_univ_four, sum_range_succ, ff0, ch_mult]; generalize ch_fr s = r
    --> r : ℕ → ℕ → ℕ → ℕ → ℝ  ⊢ (long)
    fin_cases f <;> fin_cases g <;> simp +decide only [↓reduceIte, zero_mul, mul_zero, add_zero, zero_add, Nat.cast_zero] <;> simp [fd] <;> ring
  rw [ch_ker, ite_sum_zero]; under x
  --> x : ℕ;  x✝ : x ∈ range 12  ⊢ (long)
  rw [(ite_eq_right_iff (p := ch_any .. * _ = 0)).2 fun h => by simp only [mul_eq_zero, ch_any, Nat.add_eq_zero_iff] at h; /-> h : (ch_cnt (3 - s) (e / 8) x 0 = 0 ∧ ch_cnt (3 - s) (e / 8) x 1 = 0) ∧ ch_cnt (3 - s) (e / 8) x 2 = 0 ∨ (ch_cnt s (e % 8) ((m + 11 * x) % 12) 0 = 0 ∧ ch_cnt s (e % 8) ((m + 11 * x) % 12) 1 = 0) ∧ ch_cnt s (e % 8) ((m + 11 * x) % 12) 2 = 0  ⊢ (long) -/ rcases h with h | h <;> simp [sum_range_succ, h]]
  refine .trans ?_ <| (k fun u l => ch_ll (3 - s) (e / 8) x u (ch_fn (3 - s) t) (ch_fn (3 - s) v) * ch_ll s (e % 8) ((m + 11 * x) % 12) l (ch_fn s t) (ch_fn s v)).symm.trans ?_; swap
  --> ⊢ ∑ u, ∑ l, ff s (↑t) u l f * ff s (↑v) u l g * (ch_ll (3 - s) (e / 8) x (↑(fd u)) (ch_fn (3 - s) ↑t) (ch_fn (3 - s) ↑v) * ch_ll s (e % 8) ((m + 11 * x) % 12) (↑(fd l)) (ch_fn s ↑t) (ch_fn s ↑v)) = ∑ f_1, (∑ y ∈ range 12, ∑ l, (if y = (m + 11 * x) % 12 then 1 else 0) * … * …) * ch_ll (3 - s) (e / 8) x (↑(fd f_1)) (ch_fn (3 - s) ↑t) (ch_fn (3 - s) ↑v)
  · simp [Nat.mod_lt]; /-> ⊢ … = ∑ x_1, (∑ x_2, ff s (↑t) x_1 x_2 f * ff s (↑v) x_1 x_2 g * ch_ll s (e % 8) ((m + 11 * x) % 12) (↑(fd x_2)) (ch_fn s ↑t) (ch_fn s ↑v)) * ch_ll (3 - s) (e / 8) x (↑(fd x_1)) (ch_fn (3 - s) ↑t) (ch_fn (3 - s) ↑v) -/ sums []
  have z {g c m f} (h : ch_cnt g c m f = 0) (s t) : ch_ll g c m f s t = 0 := by rw [ch_ll, ch_l0, if_pos h, ite_self]
  refine if_congr .rfl ?_ rfl; under u; split; /-> u : ℕ;  x✝ : u ∈ range 3;  h✝ : ch_cnt (3 - s) (e / 8) x u = 0  ⊢ 0 = ∑ l ∈ range 3, ↑(ch_mult s u l ↑(fd f)) * (ch_fr s (↑t) u l ↑(fd f) * ch_fr s (↑v) u l ↑(fd g)) * (ch_ll (3 - s) (e / 8) x u (ch_fn (3 - s) ↑t) (ch_fn (3 - s) ↑v) * ch_ll s (e % 8) ((m + 11 * x) % 12) l (ch_fn s ↑t) (ch_fn s ↑v)) -/ simp only [z ‹_›, zero_mul, mul_zero, sum_const_zero]
  --> u : ℕ;  x✝ : u ∈ range 3;  h✝ : ¬ch_cnt (3 - s) (e / 8) x u = 0  ⊢ (long)
  under l; rw [ite_eq_right_iff, mul_eq_zero]; rintro (h | h); /-> l : ℕ;  x✝ : l ∈ range 3;  h : ch_mult s u l ↑(fd (t, f).2) = 0  ⊢ 0 = ↑(ch_mult s u l ↑(fd (t, f).2)) * (ch_fr s (↑(t, f).1) u l ↑(fd (t, f).2) * ch_fr s (↑(v, g).1) u l ↑(fd (v, g).2)) * (ch_ll (3 - s) (e / 8) x u (ch_fn (3 - s) ↑(t, f).1) (ch_fn (3 - s) ↑(v, g).1) * ch_ll s (e % 8) ((m + 11 * x) % 12) l (ch_fn s ↑(t, f).1) (ch_fn s ↑(v, g).1)) -/ exacts [by simp [h], by simp [z h]]

def KStep (J j q s : ℕ) (x y : ℕ → ℕ → ℝ) : Prop := (∀ t a, 0 < x t a) ∧ (∀ t a, 0 < y t a) ∧ ∀ t < ch_terms j, ∀ A < ch_N, ∀ g < 3,
  ∑ h ∈ range 3 with h % 2 = g % 2, ∑ v ∈ range (ch_terms j),
    |∑ e ∈ range (8 + 56 * s), ch_w 1 J s (ch_ce A) e ^ 2 * ch_ker s (ch_mq j s q A) g h t v e| * x v (ch_pos A h) ≤ y t (ch_pos A g)

theorem KStep.le {x y} (h : KStep J j q s x y) (hA : A < ch_N) {o : ι → _ → ℝ} (e : ι → ℕ) (p : ι → Box × Box) (hp : p.Injective) (he : ∀ r, e r < 8 + 56 * s)
    (ho : ∀ r a, o r a = ch_w 1 J s (ch_ce A) (e r) * emit s (ch_mq j s q A) (e r) (p r).1 (p r).2 a) (ξ : Fin (ch_terms j) × Fin 4 → ℝ) :
    ∑ r, (∑ a, o r a * ξ a) ^ 2 ≤ ∑ a : Fin _ × _, y a.1 (ch_pos A (fd a.2)) / x a.1 (ch_pos A (fd a.2)) * ξ a ^ 2 := by
  refine (sum_le_inj (t := range (8 + 56 * s) ×ˢ univ) (g := fun i => (∑ a, ch_w 1 J s (ch_ce A) i.1 * emit s (ch_mq j s q A) i.1 i.2.1 i.2.2 a * ξ a) ^ 2)
    (fun r => (e r, p r)) (fun _ _ h => hp congr($h.2)) (by simpa) (fun _ => sq_nonneg _) (by simp only [ho, le_rfl, implies_true])).trans ?_
  --> ⊢ ∑ k ∈ range (8 + 56 * s) ×ˢ univ, (∑ a, ↑(ch_w 1 J s (ch_ce A) k.1) * emit s (ch_mq j s q A) k.1 k.2.1 k.2.2 a * ξ a) ^ 2 ≤ …
  refine ((sym_le (s := univ) (fun a b => ∑ e ∈ range (8 + 56 * s), ch_w 1 J s (ch_ce A) e ^ 2 * ∑ u, ∑ l, emit s (ch_mq j s q A) e u l a * emit s (ch_mq j s q A) e u l b)
    _ ξ (fun _ _ => by congr! 4; ring) fun a => h.1 a.1 (ch_pos A (fd a.2))).trans (sum_le_sum fun (t, f) _ => ?_)).trans_eq' ?_; swap
  --> ⊢ ∑ a, ∑ b, (∑ e ∈ range (8 + 56 * s), ↑(ch_w 1 J s (ch_ce A) e) ^ 2 * ∑ u, ∑ l, emit s (ch_mq j s q A) e u l a * emit s (ch_mq j s q A) e u l b) * (ξ a * ξ b) = …
  · simp only [sum_product, Fintype.sum_prod_type (α₁ := Box)]; generalize @emit _ s _ = o, ch_w 1 J s _ = w; simp only [↓to_tot, sum_range, sq, tot_mul]; /-> ho : ∀ (r : ι) (a : Fin (ch_terms j) × Fin 4), o✝ r a = …;  o : ℕ → Box → Box → Fin (ch_terms j) × Fin 4 → ℝ;  w : ℕ → ℕ  ⊢ (tot fun a => tot fun b => tot fun x => tot fun x_1 => tot fun x_2 => ↑(w ↑x) * ↑(w ↑x) * (o (↑x) x_1 x_2 a * o (↑x) x_1 x_2 b) * (ξ a * ξ b)) = tot fun i => tot fun x => tot fun x_1 => tot fun x_2 => tot fun x_3 => ↑(w ↑i) * o (↑i) x x_1 x_3 * ξ x_3 * (↑(w ↑i) * o (↑i) x x_1 x_2 * ξ x_2) -/ match_sums ring1
  --> x✝¹ : Fin (ch_terms j) × Fin 4;  t : Fin (ch_terms j);  f : Fin 4;  x✝ : (t, f) ∈ univ
  --> ⊢ (∑ b, |∑ e ∈ range (8 + 56 * s), ↑(ch_w 1 J s (ch_ce A) e) ^ 2 * ∑ u, ∑ l, emit s (ch_mq j s q A) e u l (t, f) * emit s (ch_mq j s q A) e u l b| * x (↑b.1) (ch_pos A ↑(fd b.2))) * (ξ (t, f) ^ 2 / x (↑(t, f).1) (ch_pos A ↑(fd (t, f).2))) ≤ y (↑(t, f).1) (ch_pos A ↑(fd (t, f).2)) / x (↑(t, f).1) (ch_pos A ↑(fd (t, f).2)) * ξ (t, f) ^ 2
  grw [← h.2.2 t t.2 A hA _ (fd f).2, ← mul_comm_div]; swap; /-> ⊢ 0 ≤ x (↑(t, f).1) (ch_pos A ↑(fd (t, f).2)) -/ exact (h.1 ..).le
  --> ⊢ … / … * ξ (t, f) ^ 2 ≤ (∑ h ∈ range 3 with h % 2 = ↑(fd f) % 2, ∑ v ∈ range (ch_terms j), |∑ e ∈ range (8 + 56 * s), ↑(ch_w 1 J s (ch_ce A) e) ^ 2 * ch_ker s (ch_mq j s q A) (↑(fd f)) h (↑t) v e| * x v (ch_pos A h)) / … * ξ (t, f) ^ 2
  gcongr ?_ / _ * _; exact (h.1 ..).le
  --> ⊢ ∑ b, … ≤ ∑ h ∈ range 3 with h % 2 = ↑(fd f) % 2, …
  simp only [ker_eq, mul_ite, mul_zero, ← ite_sum_zero, Fintype.sum_prod_type_right (α₂ := Fin 4), sum_range (n := ch_terms j), sum_filter]
  --> ⊢ ∑ x_1, ∑ x_2, |if Q f = Q x_1 then ∑ x ∈ range (8 + 56 * s), ↑(ch_w 1 J s (ch_ce A) x) ^ 2 * ch_ker s (ch_mq j s q A) (↑(fd f)) (↑(fd x_1)) (↑t) (↑x_2) x else 0| * x (↑x_2) (ch_pos A ↑(fd x_1)) ≤ ∑ a ∈ range 3, if a % 2 = ↑(fd f) % 2 then ∑ i, |∑ e ∈ range (8 + 56 * s), ↑(ch_w 1 J s (ch_ce A) e) ^ 2 * ch_ker s (ch_mq j s q A) (↑(fd f)) a (↑t) (↑i) e| * x (↑i) (ch_pos A a) else 0
  fin_cases f <;> simp [Fin.sum_univ_four, sum_range_succ, Q, fd]

theorem flip_le {o : ι → κ → ℝ} {c : κ → ℝ} (h : ∀ ξ : κ → ℝ, ∑ r, (∑ a, o r a * ξ a) ^ 2 ≤ ∑ a, c a * ξ a ^ 2) (ζ : ι → ℝ) :
    ∑ a, (c a)⁻¹ * (∑ r, o r a * ζ r) ^ 2 ≤ ∑ r, ζ r ^ 2 := by
  let ξ (a) := (c a)⁻¹ * ∑ r, o r a * ζ r
  have := sum_le_sum (s := univ) fun r _ => two_mul_le_add_sq (∑ a, o r a * ξ a) (ζ r)
  --> this : ∑ i, (2 * ∑ a, o i a * ξ a) * ζ i ≤ ∑ i, ((∑ a, o i a * ξ a) ^ 2 + ζ i ^ 2)
  grw [sum_add_distrib, h] at this
  --> this : ∑ i, (2 * ∑ a, o i a * ξ a) * ζ i ≤ ∑ a, c a * ξ a ^ 2 + ∑ x, ζ x ^ 2
  refine le_of_add_le_add_left (((two_mul _).symm.trans (by sums [ξ, sq])).trans_le (this.trans_eq ?_)); congr! 2; unfold ξ; /-> x✝ : κ;  a✝ : x✝ ∈ univ  ⊢ c x✝ * ((c x✝)⁻¹ * ∑ r, o r x✝ * ζ r) ^ 2 = (c x✝)⁻¹ * (∑ r, o r x✝ * ζ r) ^ 2 -/ field_simp

def fock (x : Fin 4 → ℝ) (f g : Fin 4) : ℝ := gmul (gfwd g) x f + if f = 0 then r0 * gmul (gfwd g) x 3 else 0
def grade (η : Fin n → Fin 4 → ℝ) (h : Fin 3) : ℝ := l2 fun i : _ × _ => if fd i.1 = h then η i.2 i.1 else 0

theorem th_sq (n h) (η : Fin (m + 1) → ℝ) : ∑ i : Fin 4 × Fin (n + 1), (∑ k, (if fd i.1 = h then 1 else 0) * th n m i.2 k.1 i.1 * η k) ^ 2 = ∑ k, cg n m h * η k ^ 2 := by
  convert congr(∑ k, ∑ l, $(th_orth k l n (if · = h then 1 else 0)) * (η k * η l)) using 1
  --> ⊢ … = ∑ k, ∑ l, (∑ f, ∑ k_1, th n m (↑k_1) (↑k) f * th n m (↑k_1) (↑l) f * if fd f = h then 1 else 0) * (η k * η l)
  exacts [by sums [sq] using (split <;> ring), by simp [th, Fin.val_inj, sq]]

theorem fock_le (n g) (G : Fin 3 → ℝ) (η : Fin (m + 1) → _ → ℝ) : grade (fun (i : Fin (n + 1)) f => ∑ k, ∑ e, fock (fun p => th n m i k.1 p * G (fd p)) f e * η k e) g ≤
    ∑ h : Fin 3, ∑ f : Fin 3, ch_fc g h f n m / 2500 * |G f| * grade η h := by
  rw [← sum_product']
  --> ⊢ … ≤ ∑ x ∈ univ ×ˢ univ, ↑(ch_fc (↑g) (↑x.1) (↑x.2) n m) / 2500 * |G x.2| * grade η x.1
  refine (l2_comb (c := (G ·.2)) (v := fun (z : Fin 3 × _) (i : Fin 4 × Fin (n + 1)) => if fd i.1 = g then
    ∑ k, ∑ e with fd e = z.1, fock (fun p => if fd p = z.2 then th n m i.2 k.1 p else 0) i.1 e * η k e else 0) fun (h, f) _ => ?_).trans_eq' (congrArg _ (funext fun (f, i) => ?_))
  --> x✝ : Fin 4 × Fin (n + 1);  f : Fin 4;  i : Fin (n + 1)
  --> ⊢ (∑ k ∈ univ ×ˢ univ, G k.2 * if fd (f, i).1 = g then ∑ k_1, ∑ e with fd e = k.1, fock (fun p => if fd p = k.2 then th n m (↑(f, i).2) (↑k_1) p else 0) (f, i).1 e * η k_1 e else 0) = if fd (f, i).1 = g then … (f, i).2 (f, i).1 else 0
  · dsimp only; split; swap; /-> h✝ : ¬fd f = g  ⊢ ∑ x ∈ univ ×ˢ univ, G x.2 * 0 = 0 -/ simp
    --> h✝ : fd f = g
    --> ⊢ ∑ x ∈ univ ×ˢ univ, G x.2 * ∑ k, ∑ e with fd e = x.1, fock (fun p => if fd p = x.2 then th n m (↑i) (↑k) p else 0) f e * η k e = …
    simp only [mul_sum (ι := Fin (m + 1))]; rw [sum_comm]; under k
    --> k : Fin (m + 1);  x✝ : k ∈ univ  ⊢ ∑ x ∈ univ ×ˢ univ, G x.2 * … = …
    simp only [sum_product, sum_filter, Fin.sum_univ_three, Fin.sum_univ_four]; fin_cases f <;> simp [fock, gmul, gfwd, fd] <;> ring
  --> x✝¹ : Fin 3 × Fin 3;  h f : Fin 3;  x✝ : (h, f) ∈ univ ×ˢ univ
  --> ⊢ (|G (h, f).2| * l2 fun i => if fd i.1 = g then ∑ k, ∑ e with fd e = (h, f).1, fock (fun p => if fd p = (h, f).2 then th n m (↑i.2) (↑k) p else 0) i.1 e * η k e else 0) ≤ ↑(ch_fc (↑g) (↑(h, f).1) (↑(h, f).2) n m) / 2500 * |G (h, f).2| * grade η (h, f).1
  rw [mul_comm (_ / _), mul_assoc]; gcongr; refine le_of_sq_le_sq ?_ (by unfold grade l2; /-> ⊢ 0 ≤ … * √(∑ i, (fun i => if fd i.1 = (h, f).1 then η i.2 i.1 else 0) i ^ 2) -/ positivity)
  --> ⊢ (l2 …) ^ 2 ≤ (… * grade η (h, f).1) ^ 2
  grw [mul_pow, div_pow, ← Nat.cast_pow, ch_fc, ← le_root, grade, l2_sq, l2_sq]
  --> ⊢ ∑ i, (if fd i.1 = g then … else 0) ^ 2 ≤ ↑(ch_rr ↑g ↑(h, f).1 ↑(h, f).2 ^ 2 * if ↑g = 1 then ch_cg n m ↑(h, f).2 else ch_cg m n ↑(h, f).2) / 2500 ^ 2 * ∑ i, (if fd i.1 = (h, f).1 then η i.2 i.1 else 0) ^ 2
  have a := th_sq (m := m) n 0; have b := th_sq (m := m) n 1
  --> a : ∀ (η : Fin (m + 1) → ℝ), ∑ i, (∑ k, (if fd i.1 = 0 then 1 else 0) * th n m (↑i.2) (↑k) i.1 * η k) ^ 2 = ∑ k, ↑(cg n m 0) * η k ^ 2
  --> b : ∀ (η : Fin (m + 1) → ℝ), ∑ i, (∑ k, (if fd i.1 = 1 then 1 else 0) * th n m (↑i.2) (↑k) i.1 * η k) ^ 2 = ∑ k, ↑(cg n m 1) * η k ^ 2
  have c : ∑ i : Fin (n + 1), (∑ k : Fin _, (th n m i k 2 * η k 1 + -(th n m i k 1 * η k 2))) ^ 2 ≤ cg m n 1 * (∑ k, η k 1 ^ 2 + ∑ k, η k 2 ^ 2) := by
    by_cases o : ok n m 1; swap; simp [th_ok (f := 1) o, th_ok (f := 2) o]; /-> o : ¬ok n m 1  ⊢ 0 ≤ ↑(cg m n 1) * (∑ k, η k 1 ^ 2 + ∑ k, η k 2 ^ 2) -/ positivity
    --> o : ok n m 1
    have := flip_le (th_sq (m := n) m 1 · |>.le) fun i => if fd i.1 = 1 then η i.2 i.1 else 0
    --> this : ∑ a, (↑(cg m n 1))⁻¹ * (∑ r, (if fd r.1 = 1 then 1 else 0) * th m n (↑r.2) (↑a) r.1 * if fd r.1 = 1 then η r.2 r.1 else 0) ^ 2 ≤ ∑ r, (if fd r.1 = 1 then η r.2 r.1 else 0) ^ 2
    have a := (th_tr m n · · 1); have b := (th_tr m n · · 2); simp [fsg, fcj, lsg, fd, neg_eq_iff_eq_neg] at a b
    --> a : ∀ (x1 x2 : ℕ), th n m x2 x1 2 = (-1) ^ n * th m n x1 x2 1
    --> b : ∀ (x1 x2 : ℕ), th n m x2 x1 1 = -((-1) ^ n * th m n x1 x2 2)
    rw [← inv_mul_le_iff₀ (by rw [cg, if_pos ((ok_comm ..).1 o)]; /-> ⊢ 0 < ↑(if 1 = 1 then m + 1 else 1) -/ positivity)]
    --> ⊢ (↑(cg m n 1))⁻¹ * … ≤ ∑ k, η k 1 ^ 2 + ∑ k, η k 2 ^ 2
    simpa [Fintype.sum_prod_type, Fin.sum_univ_four, fd, a, b, mul_assoc, ← mul_add, ← mul_sum, mul_pow, ← pow_mul', sum_add_distrib] using this
  --> c : ∑ i, (∑ k, (th n m (↑i) (↑k) 2 * η k 1 + -(th n m (↑i) (↑k) 1 * η k 2))) ^ 2 ≤ ↑(cg m n 1) * (∑ k, η k 1 ^ 2 + ∑ k, η k 2 ^ 2)
  have d : cg n m 2 = cg n m 0 ∧ cg m n 2 = cg n m 0 ∧ cg m n 0 = cg n m 0 := by simp [cg, ok, eq_comm]
  have i (n m) : ch_cg n m 0 = cg n m 0 ∧ ch_cg n m 1 = cg n m 1 ∧ ch_cg n m 2 = cg n m 2 ∧ ∀ i k, th n m i k 3 = th n m i k 0 := ⟨cg_eq 0, cg_eq 1, cg_eq 2, fun _ _ => rfl⟩
  have e (x y : ℝ) : r0 * x + -(r0 * y) = r0 * (x + -y) := by ring
  simp only [Fintype.sum_prod_type, sum_filter, Fin.sum_univ_four] at a b ⊢; simp [fd, ← mul_sum] at a b
  --> a : ∀ (η : Fin (m + 1) → ℝ), ∑ x, (∑ x_1, th n m (↑x) (↑x_1) 0 * η x_1) ^ 2 = ↑(cg n m 0) * ∑ i, η i ^ 2
  --> b : ∀ (η : Fin (m + 1) → ℝ), ∑ x, (∑ x_1, th n m (↑x) (↑x_1) 1 * η x_1) ^ 2 + ∑ x, (∑ x_1, th n m (↑x) (↑x_1) 2 * η x_1) ^ 2 = ↑(cg n m 1) * ∑ i, η i ^ 2
  --> ⊢ (long)
  fin_cases g <;> simp [fd] <;> fin_cases h <;> simp [fock, gmul, gfwd] <;> fin_cases f <;> simp [ch_rr, mul_assoc, e, ← mul_sum, mul_pow, ← mul_add, a, b, d, i] <;>
    norm_num [r0] <;> linarith only [c]

def MStep (M : ℕ → ℕ → ℕ) (x y : ℕ → ℝ) : Prop := ∀ A < ch_N, ∀ g < 3, ∑ i ∈ range (ch_len 0 (ch_pos A g)),
  M (ch_at (ch_pos A g)) (ch_at (ch_lo 0 (ch_pos A g) + i)) / 1048576 * x (ch_lo 0 (ch_pos A g) + i) ≤ y (ch_pos A g)

variable [H : Ok] [Sp X] [Fintype X] [Pro X] [Cut X] {S : State X}

def mid (S : State X) (j t : ℕ) (f : Fin 3) (a b : X) : ℝ :=
  ∑ i ∈ range (ch_jm j t + 1), ch_om j t i / ch_pw (ch_sh (ch_node t)) * Jet.c (.ofNat 4 i) (In Red.rule S.F (ch_node t) f a b)
abbrev pos (a : X × Fin 3) : ℕ := ch_pos (xc a.1) a.2
theorem at_pos (a : X × Fin 3) : ch_at (pos a) / 3 = xc a.1 ∧ ch_at (pos a) % 3 = a.2 := (H.num.2.1 _ (fit a.1).lt _ a.2.2).1 ▸ dm a.2.2
theorem fc_zero {g h} {f : Fin 3} (e : ¬(ok n m f ∧ f.1 % 2 = (g + h) % 2)) : ch_fc g h f n m = 0 := by
  rw [ch_fc, ch_root, if_pos]; rw [← ok_iff] at e; simp [ch_rr, ch_cg, ch_dist] at e ⊢; /-> e : n - m + (m - n) = ↑f % 2 → ¬↑f % 2 = (g + h) % 2  ⊢ (long) -/ grind

theorem Fine.mat (C : Fine S) (hj : j < 4) (ht : t < ch_T) (c d : X × Fin 3) : ∑ a : X × _ with pos a = pos c, ∑ b : X × _ with pos b = pos d,
    (∑ f : Fin 3, ch_fc a.2 b.2 f (spin a.1) (spin b.1) / 2500 * |mid S j t f a.1 b.1|) ^ 2 ≤ (ch_mat j t (ch_at (pos c)) (ch_at (pos d)) / 1048576) ^ 2 := by
  have e (c : X × Fin 3) (F : X × Fin 3 → ℝ) : ∑ a with pos a = pos c, F a = ∑ a : ({a | xc a = xc c.1} : Finset X), F (a, c.2) := by
    have (a : X × _) : pos a = pos c ↔ xc a.1 = xc c.1 ∧ a.2 = c.2 := by grind [at_pos a, at_pos c]
    rw [sum_coe_sort _ (F ⟨·, _⟩)]; /-> ⊢ ∑ a with pos a = pos c, F a = ∑ i with xc i = xc c.1, F (i, c.2) -/ simp [this, sum_filter, Fintype.sum_prod_type, ite_and]
  simp only [e]; rw [← Fintype.sum_prod_type', ← l2_sq]; gcongr; /-> ⊢ 0 ≤ l2 fun x => ∑ x_1, ↑(ch_fc (↑c.2) (↑d.2) (↑x_1) (spin ↑x.1) (spin ↑x.2)) / 2500 * |mid S j t x_1 ↑x.1 ↑x.2| -/ simp
  --> ⊢ (l2 fun x => ∑ x_1, ↑(ch_fc (↑c.2) (↑d.2) (↑x_1) (spin ↑x.1) (spin ↑x.2)) / 2500 * |mid S j t x_1 ↑x.1 ↑x.2|) ≤ … / 1048576
  have s (c : X) (a : ({a | xc a = xc c} : Finset X)) : spin a.1 = spin c := by rw [← (fit c).sp, ← (fit a.1).sp, (mem_filter.1 a.2).2]
  have z (g h f n m z) : (if (n + m + f) % 2 = 1 then 0 else ch_fc g h f n m * z) = ch_fc g h f n m * z := ite_eq_right_iff.2 fun e => by
    --> g h f n m z : ℕ;  e : (n + m + f) % 2 = 1  ⊢ 0 = ch_fc g h f n m * z
    rw [ch_fc, ch_root, if_pos, zero_mul]; simp [ch_cg, ch_dist]; clear * - e; /-> ⊢ (if g = 1 then ch_rr g h f ^ 2 * if n - m + (m - n) = f % 2 then if f = 1 then n + 1 else 1 else 0 else ch_rr g h f ^ 2 * if m - n + (n - m) = f % 2 then if f = 1 then m + 1 else 1 else 0) = 0 -/ grind
  simp only [ch_mat, z]; grw [← ceil_le]; push_cast [at_pos, sum_div, sum_range (n := 3), (fit _).sp, s]
  --> ⊢ (l2 fun x => ∑ x_1, ↑(ch_fc (↑c.2) (↑d.2) (↑x_1) (spin c.1) (spin d.1)) / 2500 * |mid S j t x_1 ↑x.1 ↑x.2|) ≤ ∑ i, (↑(ch_fc (↑c.2) (↑d.2) (↑i) (spin c.1) (spin d.1)) * ∑ x ∈ range (ch_jm j t + 1), ↑(ch_on j t x) * ↑(ch_nrm 0 x (xc c.1) (xc d.1) (↑i) (ch_node t))) / 40960000 / 1048576
  refine l2_comb fun f _ => ?_
  --> f : Fin 3;  x✝ : f ∈ univ
  --> ⊢ (|↑(ch_fc (↑c.2) (↑d.2) (↑f) (spin c.1) (spin d.1)) / 2500| * l2 fun x => |mid S j t f ↑x.1 ↑x.2|) ≤ (↑(ch_fc (↑c.2) (↑d.2) (↑f) (spin c.1) (spin d.1)) * ∑ x ∈ range (ch_jm j t + 1), ↑(ch_on j t x) * ↑(ch_nrm 0 x (xc c.1) (xc d.1) (↑f) (ch_node t))) / 40960000 / 1048576
  by_cases o : ok (spin c.1) (spin d.1) f; swap; /-> o : ¬ok (spin c.1) (spin d.1) f -/ simp [fc_zero (o ·.1)]
  --> o : ok (spin c.1) (spin d.1) f
  rw [abs_of_nonneg (by positivity), mul_comm_div, mul_div_assoc, mul_div_assoc]; gcongr _ * ?_
  --> ⊢ (l2 fun x => |mid S j t f ↑x.1 ↑x.2|) / 2500 ≤ (∑ x ∈ range (ch_jm j t + 1), …) / 40960000 / 1048576
  simp only [div_le_iff₀ (Nat.ofNat_pos (α := ℝ) (n := 2500)), l2, sq_abs, sum_div, sum_mul]
  --> ⊢ √(∑ x, mid S j t f ↑x.1 ↑x.2 ^ 2) ≤ ∑ i ∈ range (ch_jm j t + 1), ↑(ch_on j t i) * ↑(ch_nrm 0 i (xc c.1) (xc d.1) (↑f) (ch_node t)) / 40960000 / 1048576 * OfNat.ofNat 2500
  refine l2_comb fun i m => ?_
  --> i : ℕ;  m : i ∈ range (ch_jm j t + 1)
  --> ⊢ (|ch_om j t i / ch_pw (ch_sh (ch_node t))| * l2 fun x => (Jet.c (Fin.ofNat 4 i)) (In Red.rule S.F (ch_node t) f ↑x.1 ↑x.2)) ≤ …
  have i4 : i < 4 := by grind [ch_jm]
  have := C.nrm (b := 0) (s := ch_node t) (A := xc c.1) (B := xc d.1) (by have := H.site.1; grind [ch_node, ch_slots]) (by rwa [(fit _).sp, (fit _).sp]) (.ofNat 4 i)
  --> this : ∑ x with xc x = xc c.1, ∑ y with xc y = xc d.1, ch_pw (ch_slope (4 + 0) * dg (Fin.ofNat 4 i) (ch_node t) f x y) * (Jet.c (Fin.ofNat 4 i)) (tiled S (min (4 + 0) 5) (ch_node t) f x y) ^ 2 ≤ (↑(ch_nrm 0 (↑(Fin.ofNat 4 i)) (xc c.1) (xc d.1) (↑f) (ch_node t)) * (ch_pw (ch_down (4 + 0) (ch_node t)) / 4194304)) ^ 2
  have p := pw_pos (ch_sh (ch_node t))
  --> p : 0 < ch_pw (ch_sh (ch_node t))
  grw [← H.num.2.2.2.2.2.1 j hj t ht i i4, l2, Real.sqrt_le_iff.2 ⟨?_, .trans ?_ this⟩]
  --> ⊢ … * (↑(ch_nrm 0 (↑(Fin.ofNat 4 i)) (xc c.1) (xc d.1) (↑f) (ch_node t)) * (ch_pw (ch_down (4 + 0) (ch_node t)) / 4194304)) ≤ |ch_om j t i| * 4096 * … / 40960000 / 1048576 * OfNat.ofNat 2500
  · simp [abs_div, abs_of_pos, ch_down, Nat.mod_eq_of_lt i4]; field_simp; /-> ⊢ |ch_om j t i| * … * 40960000 * 1048576 ≤ |ch_om j t i| * ↑(ch_nrm 0 i (xc c.1) (xc d.1) (↑f) (ch_node t)) * 4194304 * 4096 * OfNat.ofNat 2500 -/ exact le_of_eq (by ring)
  --> ⊢ 0 ≤ ↑(ch_nrm 0 (↑(Fin.ofNat 4 i)) (xc c.1) (xc d.1) (↑f) (ch_node t)) * (ch_pw (ch_down (4 + 0) (ch_node t)) / 4194304)
  · unfold ch_pw; /-> ⊢ 0 ≤ … * (Real.exp (↑(ch_down (4 + 0) (ch_node t)) * (Real.log 2 / 512)) / 4194304) -/ positivity
  --> ⊢ ∑ i_1, (Jet.c (Fin.ofNat 4 i)) (In Red.rule S.F (ch_node t) f ↑i_1.1 ↑i_1.2) ^ 2 ≤ ∑ x with xc x = xc c.1, ∑ y with xc y = xc d.1, ch_pw (ch_slope (4 + 0) * dg (Fin.ofNat 4 i) (ch_node t) f x y) * (Jet.c (Fin.ofNat 4 i)) (tiled S (min (4 + 0) 5) (ch_node t) f x y) ^ 2
  simp only [Fintype.sum_prod_type, ← sum_coe_sort (filter ..)]; /-> ⊢ ∑ x, ∑ x_1, (Jet.c (Fin.ofNat 4 i)) (In Red.rule S.F (ch_node t) f ↑x ↑x_1) ^ 2 ≤ ∑ i_1, ∑ i_2, ch_pw (ch_slope (4 + 0) * dg (Fin.ofNat 4 i) (ch_node t) f ↑i_1 ↑i_2) * (Jet.c (Fin.ofNat 4 i)) (tiled S (min (4 + 0) 5) (ch_node t) f ↑i_1 ↑i_2) ^ 2 -/ simp [ch_slope, tiled]

theorem Fine.mul (C : Fine S) (hj : j < 4) (ht : t < ch_T) {x z v y} (h : MStep (ch_mat j t) x z) (k : MStep (flip (ch_mat j t)) v y)
    (hx : ∀ a, 0 < x a) (hz : ∀ a, 0 < z a) (hv : ∀ a, 0 < v a) (η : Full X → Fin 4 → ℝ) :
    ∑ a : Full X, ∑ f, v (pos (a.1, fd f)) / z (pos (a.1, fd f)) * (∑ b : Full X, ∑ e, fock (fun p => th (spin a.1) (spin b.1) a.2 b.2 p * mid S j t (fd p) a.1 b.1) f e * η b e) ^ 2 ≤
    ∑ a : Full X, ∑ f, y (pos (a.1, fd f)) / x (pos (a.1, fd f)) * η a f ^ 2 := by
  have e (v z : ℕ → ℝ) (η : Full X → Fin 4 → ℝ) : ∑ a : Full X, ∑ f, v (pos (a.1, fd f)) / z (pos (a.1, fd f)) * η a f ^ 2 =
      ∑ a : X × _, v (pos a) / z (pos a) * grade (η ⟨a.1, ·⟩) a.2 ^ 2 := by
    simp only [grade, l2_sq, Fintype.sum_sigma, Fintype.sum_prod_type, mul_sum, sum_comm (γ := Fin 3)]; simp; /-> ⊢ ∑ x, ∑ x_1, ∑ x_2, v (pos (x, fd x_2)) / z (pos (x, fd x_2)) * η ⟨x, x_1⟩ x_2 ^ 2 = ∑ x, ∑ x_1, ∑ x_2, v (pos (x, fd x_1)) / z (pos (x, fd x_1)) * η ⟨x, x_2⟩ x_1 ^ 2 -/ sums []
  --> e : ∀ (v z : ℕ → ℝ) (η : Full X → Fin 4 → ℝ), ∑ a, ∑ f, v (pos (a.fst, fd f)) / z (pos (a.fst, fd f)) * η a f ^ 2 = ∑ a, v (pos a) / z (pos a) * grade (fun x => η ⟨a.1, x⟩) a.2 ^ 2
  let M (a b : X × Fin 3) := ∑ f : Fin 3, ch_fc a.2 b.2 f (spin a.1) (spin b.1) / 2500 * |mid S j t f a.1 b.1|
  let u (A) : Finset (X × Fin 3) := {b | ch_in 0 A (pos b) = 1 ∧ ch_in 0 (pos b) A = 1}
  let w (b : X × Fin 3) := grade (η ⟨b.1, ·⟩) b.2
  rw [e, e, ← sum_fiberwise_of_maps_to (g := pos) fun _ => mem_image_of_mem _]
  --> ⊢ ∑ j_1 ∈ image pos univ, ∑ i with pos i = j_1, v (pos i) / z (pos i) * grade (fun x f => ∑ b, ∑ e, fock (fun p => th (spin ⟨i.1, x⟩.fst) (spin b.fst) (↑⟨i.1, x⟩.snd) (↑b.snd) p * mid S j t (fd p) ⟨i.1, x⟩.fst b.fst) f e * η b e) i.2 ^ 2 ≤ ∑ a, y (pos a) / x (pos a) * grade (fun x => η ⟨a.1, x⟩) a.2 ^ 2
  trans ∑ A ∈ univ.image (pos (X := X)), v A / z A * (z A * ∑ b ∈ u A, w b ^ 2 * (ch_mat j t (ch_at A) (ch_at (pos b)) / 1048576 / x (pos b)))
  --> ⊢ … ≤ ∑ A ∈ image pos univ, v A / z A * (z A * ∑ b ∈ u A, w b ^ 2 * (↑(ch_mat j t (ch_at A) (ch_at (pos b))) / 1048576 / x (pos b)))
  · gcongr 1 with A m; obtain ⟨c, -, rfl⟩ := mem_image.1 m
    --> c : X × Fin 3;  m : pos c ∈ image pos univ
    --> ⊢ ∑ i with pos i = pos c, … ≤ v (pos c) / z (pos c) * (z (pos c) * ∑ b ∈ u (pos c), w b ^ 2 * (↑(ch_mat j t (ch_at (pos c)) (ch_at (pos b))) / 1048576 / x (pos b)))
    have := hz (pos c); have := hv (pos c)
    --> this✝ : 0 < z (pos c);  this : 0 < v (pos c)
    grw [← mul_le_mul_of_nonneg_right (h _ (fit c.1).lt _ c.2.2) (sum_nonneg fun b _ => by positivity [hx (pos b)]),
      ← row_le (t := {a | pos a = pos c}) (M := M) pos (fun B => ch_mat j t (ch_at (pos c)) (ch_at B) / 1048576) x w (fun _ => by positivity) hx
        fun d m => ⟨(mem_filter.1 m).2.1, (C.mat hj ht c d).trans' (by gcongr; simp)⟩, mul_sum]
    --> ⊢ … ≤ ∑ i with pos i = pos c, v (pos c) / z (pos c) * (∑ b ∈ u (pos c), M i b * w b) ^ 2
    gcongr 1 with a m; rw [(mem_filter.1 m).2]; gcongr; /-> a : X × Fin 3;  m : a ∈ {i | pos i = pos c}  ⊢ 0 ≤ grade (fun x f => ∑ b, ∑ e, fock (fun p => th (spin ⟨a.1, x⟩.fst) (spin b.fst) (↑⟨a.1, x⟩.snd) (↑b.snd) p * mid S j t (fd p) ⟨a.1, x⟩.fst b.fst) f e * η b e) a.2 -/ apply l2_nonneg
    --> a : X × Fin 3;  m : a ∈ {i | pos i = pos c}
    --> ⊢ grade (fun x f => ∑ b, ∑ e, fock (fun p => th (spin ⟨a.1, x⟩.fst) (spin b.fst) (↑⟨a.1, x⟩.snd) (↑b.snd) p * mid S j t (fd p) ⟨a.1, x⟩.fst b.fst) f e * η b e) a.2 ≤ ∑ b ∈ u (pos c), M a b * w b
    grw [← sum_congr (g := fun b => M a b * w b) rfl fun _ _ => rfl, sum_subset (subset_univ (u _)) fun b _ l => ?_, Fintype.sum_prod_type]
    --> ⊢ … ≤ ∑ x, ∑ y, M a (x, y) * w (x, y)
    · refine (l2_comb (c := 1) fun b _ => ?_).trans_eq' (congrArg l2 (funext fun i : _ × Fin (spin a.1 + 1) => .symm <| .trans (by rw [← ite_sum_zero]; exact if_congr .rfl (Fintype.sum_sigma _) rfl) (sum_congr rfl fun b _ => (one_mul
        (if fd i.1 = a.2 then ∑ k, ∑ e, fock (fun p => th (spin a.1) (spin b) i.2 k.1 p * mid S j t (fd p) a.1 b) i.1 e * η ⟨b, k⟩ e else 0)).symm)))
      --> b : X;  x✝ : b ∈ univ
      --> ⊢ (|1 b| * l2 fun i => if fd i.1 = a.2 then ∑ k, ∑ e, fock (fun p => th (spin a.1) (spin b) (↑i.2) (↑k) p * mid S j t (fd p) a.1 b) i.1 e * η ⟨b, k⟩ e else 0) ≤ ∑ y, M a (b, y) * w (b, y)
      rw [Pi.one_apply, abs_one, one_mul]; simp only [M, sum_mul]; /-> ⊢ (l2 …) ≤ ∑ x, ∑ i, ↑(ch_fc (↑a.2) (↑x) (↑i) (spin a.1) (spin b)) / 2500 * |mid S j t i a.1 b| * w (b, x) -/ exact fock_le _ _ (mid S j t · a.1 b) (η ⟨b, ·⟩)
    --> b : X × Fin 3;  x✝ : b ∈ univ;  l : b ∉ u (pos c)  ⊢ M a b * w b = 0
    have i (a b : X × Fin 3) := (H.num.2.1 _ (fit a.1).lt _ a.2.2).2.2.2 _ (fit b.1).lt _ b.2.2
    --> i : ∀ (a b : X × Fin 3), ch_dist (ch_sp (xc a.1)) (ch_sp (xc b.1)) ≠ (↑a.2 + ↑b.2) % 2 ∨ ch_in 0 (ch_pos (xc a.1) ↑a.2) (ch_pos (xc b.1) ↑b.2) = 1
    refine mul_eq_zero_of_left (sum_eq_zero fun f _ => ?_) _
    --> f : Fin 3;  x✝ : f ∈ univ
    --> ⊢ ↑(ch_fc (↑a.2) (↑b.2) (↑f) (spin a.1) (spin b.1)) / 2500 * |mid S j t f a.1 b.1| = 0
    rw [fc_zero fun o => l ?_]; /-> ⊢ ↑0 / 2500 * |mid S j t f a.1 b.1| = 0 -/ simp
    --> o : ok (spin a.1) (spin b.1) f ∧ ↑f % 2 = (↑a.2 + ↑b.2) % 2  ⊢ b ∈ u (pos c)
    simp only [← ok_iff, ch_dist, (fit _).sp] at o i; rw [← (mem_filter.1 m).2]
    --> o : spin a.1 - spin b.1 + (spin b.1 - spin a.1) = ↑f % 2 ∧ ↑f % 2 = (↑a.2 + ↑b.2) % 2
    --> i : ∀ (a b : X × Fin 3), spin a.1 - spin b.1 + (spin b.1 - spin a.1) ≠ (↑a.2 + ↑b.2) % 2 ∨ …
    --> ⊢ b ∈ u (pos a)
    exact mem_filter.2 ⟨mem_univ _, (i a b).resolve_left (by omega), (i b a).resolve_left (by omega)⟩
  --> ⊢ ∑ A ∈ image pos univ, v A / z A * (z A * ∑ b ∈ u A, w b ^ 2 * (↑(ch_mat j t (ch_at A) (ch_at (pos b))) / 1048576 / x (pos b))) ≤ …
  simp only [← mul_assoc, div_mul_cancel₀ _ (hz _).ne', mul_sum, u, sum_filter]; rw [sum_comm]; gcongr 1 with b
  --> b : X × Fin 3;  a✝ : b ∈ univ
  --> ⊢ (∑ x_1 ∈ image pos univ, v x_1 * if ch_in 0 x_1 (pos b) = 1 ∧ ch_in 0 (pos b) x_1 = 1 then w b ^ 2 * (↑(ch_mat j t (ch_at x_1) (ch_at (pos b))) / 1048576 / x (pos b)) else 0) ≤ y (pos b) / x (pos b) * grade (fun x => η ⟨b.1, x⟩) b.2 ^ 2
  have := hx (pos b)
  --> this : 0 < x (pos b)
  simp only [mul_ite, mul_zero, ← sum_filter]
  --> ⊢ ∑ a ∈ image pos univ with ch_in 0 a (pos b) = 1 ∧ ch_in 0 (pos b) a = 1, v a * (w b ^ 2 * (↑(ch_mat j t (ch_at a) (ch_at (pos b))) / 1048576 / x (pos b))) ≤ …
  grw [← k _ (fit b.1).lt _ b.2.2, sum_le_sum_of_subset_of_nonneg (t := (range (ch_len 0 (pos b))).map (addLeftEmbedding (ch_lo 0 (pos b))))
    (fun A m => by simpa [eq_comm] using in_iff.1 (mem_filter.1 m).2.2) fun A _ _ => by positivity [hv A], sum_map, sum_div, sum_mul]
  gcongr 1; simp [flip, w]; exact le_of_eq (by ring)

end
end Ch
end

section -- Red.Maj
/-! Schatten norms from the Frobenius norms of blocks. -/
namespace Red
noncomputable section
open Finset
open scoped Ch
set_option maxHeartbeats 200000

variable {T A B C ι κ α : Type} [Fintype T] [Fintype A] [Fintype B] [Fintype C] [Fintype ι] [Fintype κ] [DecidableEq A] [DecidableEq C] [DecidableEq α]

theorem rbd_iff {q c} {m : ι → κ → ℝ} : Ch.RBd 0 q (fun _ : Unit => .of m) c ↔ 0 ≤ c ∧ Ch.Sn q.rev m (c ^ 2) := by
  rw [Ch.RBd.iff]; simp only [Ch.Sn, Ch.ssq, Ch.pr, Fintype.sum_prod_type, Fintype.sum_unique]; rfl

theorem s4_iff {u : ι → ℝ} {v : κ → ℝ} (hu : ∀ i, 0 ≤ u i) (hv : ∀ i, 0 ≤ v i) {M c} :
    0 ≤ c ∧ s4 u v M ≤ c ^ 4 ↔ Ch.RBd 0 1 (fun _ : Unit => .of fun i e => √(u i) * √(v e) * M i e) c := by
  simp [rbd_iff, s4_eq hu hv, Ch.Sn, Fin.rev, sq_nonneg, ← pow_mul]

theorem le_root (x : ℝ) : x ≤ √√x ^ 4 := by rw [pow_mul _ 2 2, Real.sq_sqrt (Real.sqrt_nonneg _), Real.sq_sqrt']; /-> ⊢ x ≤ max x 0 -/ exact le_sup_left

theorem s4_add {s : Finset α} {w : α → ℝ} {u : α → ι → ℝ} {v : α → κ → ℝ} (hw : ∀ y, 0 ≤ w y) (hu : ∀ y i, 0 ≤ u y i) (hv : ∀ y i, 0 ≤ v y i) {M E : α → _} {a b}
    (h : ∑ y ∈ s, w y * s4 (u y) (v y) (M y) ≤ a) (k : ∑ y ∈ s, w y * s4 (u y) (v y) (E y) ≤ b) :
    ∑ y ∈ s, w y * s4 (u y) (v y) (M y + E y) ≤ (√√a + √√b) ^ 4 := by
  have e (M : α → _) : ∑ y ∈ s, w y * s4 (u y) (v y) (M y) =
      s4 (fun i : s × ι => √(w i.1) * u i.1 i.2) (fun i : s × κ => v i.1 i.2) fun i e => if i.1 = e.1 then M e.1 i.2 e.2 else 0 := by
    simp only [s4, Fintype.sum_prod_type, ← sum_coe_sort s]; simp [mul_sum _ _ (w _)]; congr! 3 with y; /-> y : ↥s;  a✝² : y ∈ s.attach;  x✝¹ : ι;  a✝¹ : x✝¹ ∈ univ;  x✝ : ι;  a✝ : x✝ ∈ univ  ⊢ w ↑y * (u (↑y) x✝¹ * u (↑y) x✝ * (∑ e, v (↑y) e * M (↑y) x✝¹ e * M (↑y) x✝ e) ^ 2) = √(w ↑y) * u (↑y) x✝¹ * (√(w ↑y) * u (↑y) x✝) * (∑ x, v (↑y) x * M (↑y) x✝¹ x * M (↑y) x✝ x) ^ 2 -/ grind only [Real.mul_self_sqrt (hw y)]
  have f {M c} := s4_iff (fun i : s × ι => mul_nonneg (w i.1).sqrt_nonneg (hu i.1 i.2)) (fun i : s × κ => hv i.1 i.2) (M := M) (c := c)
  --> f : ∀ {M : ↥s × ι → ↥s × κ → ℝ} {c : ℝ}, 0 ≤ c ∧ s4 (fun i => √(w ↑i.1) * u (↑i.1) i.2) (fun i => v (↑i.1) i.2) M ≤ c ^ 4 ↔ Ch.RBd 0 1 (fun x => Matrix.of fun i e => √(√(w ↑i.1) * u (↑i.1) i.2) * √(v (↑e.1) e.2) * M i e) c
  rw [e] at h k ⊢; refine (f.2 ?_).2
  --> h : (s4 (fun i => √(w ↑i.1) * u (↑i.1) i.2) (fun i => v (↑i.1) i.2) fun i e => if i.1 = e.1 then M (↑e.1) i.2 e.2 else 0) ≤ a
  --> k : (s4 (fun i => √(w ↑i.1) * u (↑i.1) i.2) (fun i => v (↑i.1) i.2) fun i e => if i.1 = e.1 then E (↑e.1) i.2 e.2 else 0) ≤ b
  --> ⊢ Ch.RBd 0 1 (fun x => Matrix.of fun i e => √(√(w ↑i.1) * u (↑i.1) i.2) * √(v (↑e.1) e.2) * if i.1 = e.1 then (M ↑e.1 + E ↑e.1) i.2 e.2 else 0) (√√a + √√b)
  convert (f.1 ⟨Real.sqrt_nonneg _, h.trans (le_root a)⟩).add (f.1 ⟨Real.sqrt_nonneg _, k.trans (le_root b)⟩)
  --> x✝ : Unit
  --> ⊢ (Matrix.of …) = ((fun x => Matrix.of fun i e => √(√(w ↑i.1) * u (↑i.1) i.2) * √(v (↑e.1) e.2) * if i.1 = e.1 then M (↑e.1) i.2 e.2 else 0) + fun x => Matrix.of fun i e => √(√(w ↑i.1) * u (↑i.1) i.2) * √(v (↑e.1) e.2) * if i.1 = e.1 then E (↑e.1) i.2 e.2 else 0) x✝
  ext; /-> i✝ : ↥s × ι;  j✝ : ↥s × κ  ⊢ Matrix.of (fun i e => …) i✝ j✝ = … x✝ i✝ j✝ -/ simp [ite_add_ite, mul_add]

theorem blocks {m : ι → κ → ℝ} (key : κ → α) (t : κ → ℝ) (h : ∀ b c, key b ≠ key c → ∑ y, m y b * m y c = 0)
    (ht : ∀ b, ∑ c with key b = key c, ∑ y, m y c ^ 2 ≤ t b) :
    (∀ v, ∑ y, (m y ⬝ᵥ v) ^ 2 ≤ ∑ b, t b * v b ^ 2) ∧ Ch.pr m m ≤ ∑ b, t b * ∑ y, m y b ^ 2 := by
  refine ⟨fun v => ?_, ?_⟩ <;> grw [← ht] <;> simp only [sum_filter, sum_mul (ι := κ)]
  --> v : κ → ℝ  ⊢ ∑ y, (m y ⬝ᵥ v) ^ 2 ≤ ∑ x, ∑ i, (if key x = key i then ∑ y, m y i ^ 2 else 0) * v x ^ 2
  · refine le_of_mul_le_mul_left ?_ two_pos
    --> ⊢ 2 * ∑ y, (m y ⬝ᵥ v) ^ 2 ≤ 2 * ∑ x, ∑ i, (if key x = key i then ∑ y, m y i ^ 2 else 0) * v x ^ 2
    rw [show 2 * ∑ y, (m y ⬝ᵥ v) ^ 2 = ∑ b, ∑ c, (∑ y, m y b * m y c) * (2 * v b * v c) by sums [sq], two_mul]
    --> ⊢ ∑ b, ∑ c, (∑ y, m y b * m y c) * (2 * v b * v c) ≤ … + ∑ x, ∑ i, (if key x = key i then ∑ y, m y i ^ 2 else 0) * v x ^ 2
    nth_rw 3 [sum_comm]; simp only [← sum_add_distrib]; gcongr 2 with b _ c
    --> b : κ;  a✝¹ : b ∈ univ;  c : κ;  a✝ : c ∈ univ
    --> ⊢ … ≤ (if key b = key c then ∑ y, m y c ^ 2 else 0) * v b ^ 2 + (if key c = key b then ∑ y, m y b ^ 2 else 0) * v c ^ 2
    by_cases e : key b = key c; swap; /-> e : ¬key b = key c -/ simp [h, e, Ne.symm e]
    --> e : key b = key c
    simp only [e, if_true, sum_mul, ← sum_add_distrib]; gcongr 1 with y; /-> y : ι;  a✝ : y ∈ univ  ⊢ m y b * m y c * (2 * v b * v c) ≤ m y c ^ 2 * v b ^ 2 + m y b ^ 2 * v c ^ 2 -/ linarith [sq_nonneg (m y c * v b - m y b * v c)]
  --> ⊢ Ch.pr m m ≤ ∑ x, ∑ i, (if key x = key i then ∑ y, m y i ^ 2 else 0) * ∑ y, m y x ^ 2
  simp only [Ch.pr_self, Ch.ssq, Ch.gram, Finset.sum_apply]; gcongr 2 with b _ c
  --> b : κ;  a✝¹ : b ∈ univ;  c : κ;  a✝ : c ∈ univ
  --> ⊢ (∑ c_1, (m c_1 b • m c_1) c) ^ 2 ≤ (if key b = key c then ∑ y, m y c ^ 2 else 0) * ∑ y, m y b ^ 2
  split; /-> h✝ : key b = key c  ⊢ (∑ c_1, (m c_1 b • m c_1) c) ^ 2 ≤ (∑ y, m y c ^ 2) * ∑ y, m y b ^ 2 -/ exacts [(sum_mul_sq_le_sq_mul_sq ..).trans_eq (mul_comm ..), by simp [h b c ‹_›]]

def gm (π : ι → α) (u : ι → ℝ) (o : T → ι → ℝ) (s t : T) (a : α) : ℝ := ∑ x, if π x = a then u x * (o s x * o t x) else 0
def qq (G : T → T → A → ℝ) (D : T → A → B → ℝ) (H : T → T → B → ℝ) : ℝ := ∑ s : T × T, ∑ t : T × T, ∑ b, H s.1 t.1 b * ∑ c, H s.2 t.2 c *
  ((∑ a, G s.1 s.2 a * (D s.1 a b * D s.2 a c)) * ∑ a, G t.1 t.2 a * (D t.1 a b * D t.2 a c))

theorem s4_qq (π : ι → A) (u v) (o i : T → ι → ℝ) (D : T → A → A → ℝ) :
    s4 u v (fun x y => ∑ t, o t x * D t (π x) (π y) * i t y) = qq (gm π u o) D (gm π v i) := by
  have e (u) (o : T → ι → ℝ) (s t) (F : A → ℝ) : ∑ a, gm π u o s t a * F a = ∑ x, u x * (o s x * o t x) * F (π x) := by
    simp only [gm, sum_mul]; rw [sum_comm]; /-> ⊢ ∑ y, ∑ x, (if π y = x then u y * (o s y * o t y) else 0) * F x = ∑ x, u x * (o s x * o t x) * F (π x) -/ simp
  simp only [qq, e]; /-> ⊢ … = ∑ x, ∑ x_1, ∑ x_2, v x_2 * (i x.1 x_2 * i x_1.1 x_2) * ∑ x_3, v x_3 * (i x.2 x_3 * i x_1.2 x_3) * ((∑ x_4, u x_4 * (o x.1 x_4 * o x.2 x_4) * (D x.1 (π x_4) (π x_2) * D x.2 (π x_4) (π x_3))) * ∑ x, u x * (o x_1.1 x * o x_1.2 x) * (D x_1.1 (π x) (π x_2) * D x_1.2 (π x) (π x_3))) -/ sums [s4, sq]

omit [DecidableEq A] in
theorem qq_le {G : T → T → A → ℝ} {H H' : T → T → B → ℝ} {D R Γ} {U : A → ℝ} {n : T → A → ℝ} (γ : A → C) (hU : ∀ a, 0 ≤ U a)
    (hG : ∀ s t a, |G s t a| ≤ U a * (n s a * n t a * Γ s t (γ a))) (hΓ : ∀ (s t : T) (g : C), (0 : ℝ) ≤ Γ s t g) (hH : ∀ s t b, |H s t b| ≤ H' s t b)
    (hR : ∀ (t : T) (b : B) g, √(∑ a with γ a = g, U a * (n t a * D t a b) ^ 2) ≤ (R : T → B → C → ℝ) t b g) : qq G D H ≤ qq H' R Γ := by
  have e (s t b c) : |∑ a, G s t a * (D s a b * D t a c)| ≤ ∑ g, Γ s t g * (R s b g * R t c g) := by
    grw [abs_sum_le_sum_abs, ← sum_fiberwise univ γ]; gcongr 1 with g
    --> g : C;  a✝ : g ∈ univ
    --> ⊢ ∑ i with γ i = g, |G s t i * (D s i b * D t i c)| ≤ Γ s t g * (R s b g * R t c g)
    have := hΓ s t g
    --> this : 0 ≤ Γ s t g
    grw [← mul_le_mul (hR s b g) (hR t c g) (Real.sqrt_nonneg _) ((Real.sqrt_nonneg _).trans (hR ..)),
      ← Real.sum_sqrt_mul_sqrt_le _ (fun a => mul_nonneg (hU a) (sq_nonneg _)) fun a => mul_nonneg (hU a) (sq_nonneg _), mul_sum]
    --> ⊢ … ≤ ∑ i with γ i = g, Γ s t g * (√(U i * (n s i * D s i b) ^ 2) * √(U i * (n t i * D t i c) ^ 2))
    gcongr 1 with a m
    --> a : A;  m : a ∈ {i | γ i = g}
    --> ⊢ |G s t a * (D s a b * D t a c)| ≤ Γ s t g * (√(U a * (n s a * D s a b) ^ 2) * √(U a * (n t a * D t a c) ^ 2))
    grw [abs_mul, hG, (mem_filter.1 m).2, le_abs_self (n s a * _)]; swap; /-> ⊢ 0 ≤ U a -/ exact hU a
    --> ⊢ U a * (|n s a * n t a| * Γ s t g) * |D s a b * D t a c| ≤ …
    simp only [Real.sqrt_mul (hU a), Real.sqrt_sq_eq_abs, abs_mul]; nth_rw 1 [← Real.sq_sqrt (hU a)]; /-> ⊢ √(U a) ^ 2 * (|n s a| * |n t a| * Γ s t g) * (|D s a b| * |D t a c|) ≤ Γ s t g * (√(U a) * (|n s a| * |D s a b|) * (√(U a) * (|n t a| * |D t a c|))) -/ exact le_of_eq (by ring)
  rw [show qq H' R Γ = qq Γ (fun t g b => R t b g) H' by sums [qq]]
  --> ⊢ qq G D H ≤ qq Γ (fun t g b => R t b g) H'
  have k (s t) {F F' : B → ℝ} (h : ∀ b, |F b| ≤ F' b) : |∑ b, H s t b * F b| ≤ ∑ b, H' s t b * F' b :=
    (abs_sum_le_sum_abs ..).trans (sum_le_sum fun b _ => norm_mul_le_of_le (α := ℝ) (hH s t b) (h b))
  exact sum_le_sum fun _ _ => sum_le_sum fun _ _ => le_of_abs_le (k _ _ fun _ => k _ _ fun _ => norm_mul_le_of_le (α := ℝ) (e ..) (e ..))

/-- The overlaps of the vectors `o t` on the fibre `a` are bounded by those of `p t` on the fibre `γ a`. -/
def Side (G : ℕ) (π : ι → A) (ρ : κ → ℕ) (u : ι → ℝ) (o : T → ι → ℝ) (U : A → ℝ) (n : T → A → ℝ) (γ : A → ℕ) (p : T → κ → ℝ) : Prop :=
  ∃ w, (∀ x, 0 ≤ u x) ∧ (∀ x, u x ≤ w x) ∧ (∀ a, 0 ≤ U a) ∧ (∀ a, γ a < G) ∧ (∀ s t (g : Fin G), 0 ≤ gm ρ 1 p s t g) ∧
    ∀ s t a, |gm π w o s t a| ≤ U a * (n s a * n t a * gm ρ 1 p s t (γ a))

theorem s4_maj {G} {π : ι → A} {ρ : κ → ℕ} {o i : T → _} {u v U V n n' γ γ' p p'} {D : T → A → A → ℝ} {R : T → ℕ → ℕ → ℝ} (hρ : ∀ x, ρ x < G)
    (h : Side G π ρ u o U n γ p) (k : Side G π ρ v i V n' γ' p')
    (hR : ∀ t g h, √(∑ a with γ a = g, ∑ b with γ' b = h, n t a ^ 2 * (n' t b ^ 2 * (U a * V b * D t a b ^ 2))) ≤ R t g h) :
    s4 u v (fun x y => ∑ t, o t x * D t (π x) (π y) * i t y) ≤ s4 1 1 fun x y => ∑ t, p t x * R t (ρ x) (ρ y) * p' t y := by
  obtain ⟨w, h0, h1, h2, h3, h4, h5⟩ := h; obtain ⟨w', k0, k1, k2, k3, k4, k5⟩ := k
  --> w : ι → ℝ;  h0 : ∀ (x : ι), 0 ≤ u x;  h1 : ∀ (x : ι), u x ≤ w x;  h2 : ∀ (a : A), 0 ≤ U a
  --> h3 : ∀ (a : A), γ a < G;  h4 : ∀ (s t : T) (g : Fin G), 0 ≤ gm ρ 1 p s t ↑g
  --> h5 : ∀ (s t : T) (a : A), |gm π w o s t a| ≤ U a * (n s a * n t a * gm ρ 1 p s t (γ a));  w' : ι → ℝ
  --> k0 : ∀ (x : ι), 0 ≤ v x;  k1 : ∀ (x : ι), v x ≤ w' x;  k2 : ∀ (a : A), 0 ≤ V a
  --> k3 : ∀ (a : A), γ' a < G;  k4 : ∀ (s t : T) (g : Fin G), 0 ≤ gm ρ 1 p' s t ↑g
  --> k5 : ∀ (s t : T) (a : A), |gm π w' i s t a| ≤ V a * (n' s a * n' t a * gm ρ 1 p' s t (γ' a))
  have e (p : T → _) : gm (fun x => Fin.mk _ (hρ x)) 1 p = fun s t g => gm ρ 1 p s t g.1 := by ext; /-> x✝² x✝¹ : T;  x✝ : Fin G  ⊢ gm (fun x => ⟨ρ x, ⋯⟩) 1 p x✝² x✝¹ x✝ = gm ρ 1 p x✝² x✝¹ ↑x✝ -/ simp only [gm, Fin.ext_iff]
  --> e : ∀ (p : T → κ → ℝ), gm (fun x => ⟨ρ x, ⋯⟩) 1 p = fun s t g => gm ρ 1 p s t ↑g
  grw [s4_mono h0 k0 h1 fun x => (k1 x).trans (one_mul _).ge, one_pow, one_mul, s4_qq, s4_qq (fun x => Fin.mk _ (hρ x)) 1 1 p p' (R · · ·), e, e]
  --> ⊢ qq (gm π w o) D (gm π w' i) ≤ qq (fun s t g => gm ρ 1 p s t ↑g) (fun x1 x2 x3 => R x1 ↑x2 ↑x3) fun s t g => gm ρ 1 p' s t ↑g
  refine (qq_le (fun a => Fin.mk _ (h3 a)) h2 h5 h4 (fun _ _ _ => le_rfl) fun _ _ _ => le_rfl).trans <|
    qq_le (fun a => Fin.mk _ (k3 a)) k2 (fun s t a => (abs_abs _).trans_le (k5 s t a)) k4 (fun _ _ _ => (abs_of_nonneg (h4 ..)).le) fun t g h => (hR t g h).trans_eq' ?_
  --> t : T;  g h : Fin G
  --> ⊢ √(∑ a with γ a = ↑g, ∑ b with γ' b = ↑h, n t a ^ 2 * (n' t b ^ 2 * (U a * V b * D t a b ^ 2))) = √(∑ a with ⟨γ' a, ⋯⟩ = h, V a * (n' t a * √(∑ a_1 with ⟨γ a_1, ⋯⟩ = g, U a_1 * (n t a_1 * D t a_1 a) ^ 2)) ^ 2)
  rw [sum_comm]; simp only [Fin.ext_iff, mul_pow]; congr! 2
  --> x✝ : A;  a✝ : x✝ ∈ {b | γ' b = ↑h}
  --> ⊢ ∑ x with γ x = ↑g, n t x ^ 2 * (n' t x✝ ^ 2 * (U x * V x✝ * D t x x✝ ^ 2)) = V x✝ * (n' t x✝ ^ 2 * √(∑ x with γ x = ↑g, U x * (n t x ^ 2 * D t x x✝ ^ 2)) ^ 2)
  rw [Real.sq_sqrt (sum_nonneg fun a _ => by positivity [h2 a])]; simp only [mul_sum]; congr! 1; /-> a✝¹ : x✝¹ ∈ {b | γ' b = ↑h};  a✝ : x✝ ∈ {a | γ a = ↑g}  ⊢ n t x✝ ^ 2 * (n' t x✝¹ ^ 2 * (U x✝ * V x✝¹ * D t x✝ x✝¹ ^ 2)) = V x✝¹ * (n' t x✝¹ ^ 2 * (U x✝ * (n t x✝ ^ 2 * D t x✝ x✝¹ ^ 2))) -/ ring

def Le2 (p q : ι → ℕ) (F : ι → ι → ℝ) (r : ℕ → ℕ → ℝ) : Prop := (∀ a b, 0 ≤ F a b) ∧ ∀ A B, ∑ a with p a = A, ∑ b with q b = B, F a b ≤ r A B

variable {p q : ι → ℕ} {F : ι → ι → ℝ} {r : ℕ → ℕ → ℝ}

theorem Le2.sum {s : Finset ℕ} {F : ℕ → _} {r : ℕ → _} (c : ℕ → ℕ → ℕ → ℕ) (h : ∀ f ∈ s, Le2 p q (F f) (r f)) :
    Le2 p q (fun a b => ∑ f ∈ s, c (p a) (q b) f * F f a b) fun A B => ∑ f ∈ s, c A B f * r f A B := by
  refine ⟨fun a b => sum_nonneg fun f m => by positivity [(h f m).1 a b], fun A B => ?_⟩
  --> A B : ℕ  ⊢ ∑ a with p a = A, ∑ b with q b = B, … a b ≤ (fun A B => ∑ f ∈ s, ↑(c A B f) * r f A B) A B
  simp only [sum_comm (t := s)]; gcongr 1 with f m
  --> f : ℕ;  m : f ∈ s
  --> ⊢ ∑ x with p x = A, ∑ x_1 with q x_1 = B, ↑(c (p x) (q x_1) f) * F f x x_1 ≤ ↑(c A B f) * r f A B
  grw [← (h f m).2]; /-> ⊢ … ≤ ↑(c A B f) * ∑ a with p a = A, ∑ b with q b = B, F f a b -/ simp +contextual only [mul_sum, sum_filter, mul_ite, mul_zero, le_rfl]

theorem Le2.ite (h : Le2 p q F r) (c : ℕ → ℕ → Prop) [DecidableRel c] (k : ∀ a b, ¬c (p a) (q b) → F a b = 0) : Le2 p q F fun A B => if c A B then r A B else 0 :=
  ⟨h.1, fun A B => by dsimp only; split; /-> h✝ : c A B  ⊢ ∑ a with p a = A, ∑ b with q b = B, F a b ≤ r A B -/ exacts [h.2 A B, by simp +contextual [sum_filter, *]]⟩

end
end Red
end

section -- Red.Mid
/-! From the rounded node tensor to the true one. -/
namespace Red
noncomputable section
open Finset Numerics
open scoped Ch
open Lc (Pro no)
set_option maxHeartbeats 200000

variable {X : Type} [Fintype X] {p q p' q' : X → ℕ} {k k' n l : ℕ}

abbrev item (k P i : ℕ) := rd_lst (rd_off k P + i)

theorem sum_has (h : ∀ a, 0 < rd_has k (p' a) (p a)) {u : ℕ → ℝ} {F : X → ℝ} (hu : ∀ a, 0 ≤ u a) (hF : ∀ a, 0 ≤ F a) (P) :
    ∑ a with p' a = P, u (p a) * F a ≤ ∑ i ∈ range (rd_cnt k P), u (item k P i) * ∑ a with p a = item k P i, F a := by
  simp only [sum_filter, mul_sum]; rw [sum_comm]; gcongr 1 with a
  --> a : X;  a✝ : a ∈ univ
  --> ⊢ (if p' a = P then u (p a) * F a else 0) ≤ ∑ x ∈ range (rd_cnt k P), u (item k P x) * if p a = item k P x then F a else 0
  have z (A) : 0 ≤ u A * if p a = A then F a else 0 := by positivity [hu A, hF a]
  split; swap; /-> h✝ : ¬p' a = P  ⊢ 0 ≤ ∑ x ∈ range (rd_cnt k P), u (item k P x) * if p a = item k P x then F a else 0 -/ exact sum_nonneg fun _ _ => z _
  --> h✝ : p' a = P
  --> ⊢ u (p a) * F a ≤ ∑ x ∈ range (rd_cnt k P), u (item k P x) * if p a = item k P x then F a else 0
  obtain ⟨i, m, e⟩ := exists_ne_zero_of_sum_ne_zero (h a).ne'
  --> i : ℕ;  m : i ∈ range (rd_cnt k (p' a))
  --> e : (if rd_lst (rd_off k (p' a) + i) = p a then 1 else 0) ≠ 0
  subst P; grw [← single_le_sum (fun _ _ => z _) m]; simp at e; /-> e : rd_lst (rd_off k (p' a) + i) = p a  ⊢ u (p a) * F a ≤ u (item k (p' a) i) * if p a = item k (p' a) i then F a else 0 -/ simp [e, item]

theorem Le2.up {F r} (H : Le2 p q F r) (h : ∀ a, 0 < rd_has k (p' a) (p a)) (h' : ∀ a, 0 < rd_has k' (q' a) (q a)) (u v : ℕ → ℝ) :
    Le2 p' q' (fun a b => u (p a) ^ 2 * (v (q b) ^ 2 * F a b)) fun P Q =>
      ∑ i ∈ range (rd_cnt k P), u (item k P i) ^ 2 * ∑ l ∈ range (rd_cnt k' Q), v (item k' Q l) ^ 2 * r (item k P i) (item k' Q l) := by
  refine ⟨fun a b => by positivity [H.1 a b], fun P Q => ?_⟩
  --> P Q : ℕ  ⊢ ∑ a with p' a = P, ∑ b with q' b = Q, … a b ≤ (fun P Q => …) P Q
  simp only [← mul_sum]
  --> ⊢ ∑ x with p' x = P, u (p x) ^ 2 * ∑ i with q' i = Q, v (q i) ^ 2 * F x i ≤ …
  grw [sum_has h (u := (u · ^ 2)) (fun _ => sq_nonneg _) fun a => sum_nonneg fun b _ => by positivity [H.1 a b]]; gcongr ∑ i ∈ _, _ * ?_
  --> i : ℕ;  a✝ : i ∈ range (rd_cnt k P)
  --> ⊢ ∑ a with p a = item k P i, ∑ i with q' i = Q, v (q i) ^ 2 * F a i ≤ …
  grw [← H.2, sum_has h' (u := (v · ^ 2)) (fun _ => sq_nonneg _) (H.1 _), sum_comm]; /-> ⊢ ∑ y ∈ range (rd_cnt k' Q), ∑ x with p x = item k P i, v (item k' Q y) ^ 2 * ∑ a with q a = item k' Q y, F x a ≤ ∑ l ∈ range (rd_cnt k' Q), v (item k' Q l) ^ 2 * ∑ a with p a = item k P i, ∑ b with q b = item k' Q l, F a b -/ simp only [← mul_sum, le_rfl]

def evc (s : ℕ) (m : ℤ) (k : ℕ) : ℝ := rd_ev (3 - s) (s - 3) m.toNat (-m).toNat k
def term (j : Fin 4) (B : ℕ → Jet) (t : ℕ) : ℝ := if rd_on t j = 1 then Jet.c ⟨j - ((15 - t) / 4 + (15 - t) % 4), Nat.sub_lt_of_lt j.2⟩ (B (t - 15)) else 0

theorem sum_term (j B a b k l) : ∑ t ∈ range (n + 1), Jet.c j (rule.ev t a k * B t * rule.ev t b l) =
    ∑ t ∈ range (n + 1 + 15), evc (rd_fn t 4) a k * term j B t * evc (rd_fn t 1) b l := by
  rw [sum_range_succ', add_assoc, add_comm n, sum_range_add, add_comm]; congr 1; swap
  --> ⊢ ∑ k_1 ∈ range n, (Jet.c j) (rule.ev (k_1 + 1) a k * B (k_1 + 1) * rule.ev (k_1 + 1) b l) = ∑ x ∈ range n, evc (rd_fn (1 + 15 + x) 4) a k * term j B (1 + 15 + x) * evc (rd_fn (1 + 15 + x) 1) b l
  · congr! 1 with t
    --> t : ℕ;  a✝ : t ∈ range n
    --> ⊢ (Jet.c j) (rule.ev (t + 1) a k * B (t + 1) * rule.ev (t + 1) b l) = evc (rd_fn (1 + 15 + t) 4) a k * term j B (1 + 15 + t) * evc (rd_fn (1 + 15 + t) 1) b l
    have : 15 - (16 + t) = 0 ∧ 16 + t - 15 = t + 1 := by omega
    fin_cases j <;> simp [evc, term, rd_fn, rd_on, rd_ev, this]
  --> ⊢ (Jet.c j) (rule.ev 0 a k * B 0 * rule.ev 0 b l) = ∑ x ∈ range (1 + 15), evc (rd_fn x 4) a k * term j B x * evc (rd_fn x 1) b l
  simp only [sum_range_succ]; fin_cases j <;> simp [evc, term, rd_fn, rd_on] <;> ring

theorem ok_dist (a b) (f : Fin 3) : rd_dist a b = f.1 % 2 ↔ ok a b f := by fin_cases f <;> simp [rd_dist, ok] <;> omega

variable [H : Fact MidNum.Facts]

theorem th_pos : 0 < ap_theta := one_pos.trans_le H.1.1.1

def fw (n a : ℕ) (p : ℤ) (h : Fin 3) : ℝ := (1.012 ^ h.1) ^ 2 * cg a n h ^ p

omit H in theorem fer_le (n a b) (x : Fin 3 → ℝ) :
    ∑ h, ∑ g, fw n a 1 h * fw n b (-1) g * (∑ f, fs a b n h g f * x f) ^ 2 ≤ (∑ f : Fin 3, rd_phi n a b f * x f ^ 2) / 100 := by
  have t (a) : (∀ f, cg a n f = 0) ∨ n = a ∨ a ≠ n ∧ n ≠ a ∧ (a + 1 = n ∨ n + 1 = a) ∧ (n + 1 = a ∨ a + 1 = n) ∧ rd_dist a n = 1 := by
    simp only [cg, rd_dist]; /-> ⊢ (∀ (f : Fin 3), (if ok a n f then if f = 1 then a + 1 else 1 else 0) = 0) ∨ n = a ∨ a ≠ n ∧ n ≠ a ∧ (a + 1 = n ∨ n + 1 = a) ∧ (n + 1 = a ∨ a + 1 = n) ∧ a - n + (n - a) = 1 -/ grind
  have : rd_dist n n = 0 := by simp [rd_dist]
  obtain h | h := t a; simp [fw, h]; /-> h : ∀ (f : Fin 3), cg a n f = 0  ⊢ 0 ≤ (∑ f, ↑(rd_phi n a b ↑f) * x f ^ 2) / 100 -/ positivity
  --> h : n = a ∨ a ≠ n ∧ n ≠ a ∧ (a + 1 = n ∨ n + 1 = a) ∧ (n + 1 = a ∨ a + 1 = n) ∧ rd_dist a n = 1
  obtain k | k := t b; simp [fw, k]; /-> k : ∀ (f : Fin 3), cg b n f = 0  ⊢ 0 ≤ (∑ f, ↑(rd_phi n a b ↑f) * x f ^ 2) / 100 -/ positivity
  --> k : n = b ∨ b ≠ n ∧ n ≠ b ∧ (b + 1 = n ∨ n + 1 = b) ∧ (n + 1 = b ∨ b + 1 = n) ∧ rd_dist b n = 1
  simp only [Fin.sum_univ_three, fs_eq]
  rcases h with rfl | h <;> rcases k with rfl | k <;> clear t <;> simp [fw, cg, ok, rd_phi, rd_r, add_assoc, add_left_comm _ n, mul_pow, ← pow_mul', *]
  --> ⊢ x 2 ^ 2 + (1.012 ^ 4 * (x 0 + -(0.22 * x 2)) ^ 2 + (1.012 ^ 4 * (-x 0 + 0.22 * x 2) ^ 2 + 1.012 ^ 4 * 1.012 ^ 4 * (2 * 0.22 * x 0 + -(0.22 * 0.22 * x 2)) ^ 2)) ≤ (330 * x 0 ^ 2 + (108 * (↑n + 1) * x 1 ^ 2 + 135 * x 2 ^ 2)) / 100
  · norm_num; /-> ⊢ x 2 ^ 2 + (4097152081 / 3906250000 * (x 0 + -(11 / 50 * x 2)) ^ 2 + (4097152081 / 3906250000 * (-x 0 + 11 / 50 * x 2) ^ 2 + 16786655174842630561 / 15258789062500000000 * (11 / 25 * x 0 + -(121 / 2500 * x 2)) ^ 2)) ≤ … -/ linarith only [sq_nonneg (2 * x 0 + x 2), sq_nonneg (x 0), sq_nonneg (x 2), sq_nonneg (x 0 + x 2), sq_nonneg (x 0 - x 2), show 0 ≤ (n + 1) * x 1 ^ 2 by positivity]
  --> k : b ≠ n ∧ n ≠ b ∧ (b + 1 = n ∨ n + 1 = b) ∧ (n + 1 = b ∨ b + 1 = n) ∧ rd_dist b n = 1
  --> ⊢ 1.012 ^ 2 * (↑b + 1)⁻¹ * ((↑b + 1) ^ 2 * x 1 ^ 2) + 1.012 ^ 4 * (1.012 ^ 2 * (↑b + 1)⁻¹) * (0.22 ^ 2 * (↑b + 1) ^ 2 * x 1 ^ 2) ≤ (330 * x 0 ^ 2 + (108 * (↑b + 1) * x 1 ^ 2 + 135 * x 2 ^ 2)) / 100
  all_goals (try split_ifs) <;> subst_vars <;> field_simp <;> rw [← sub_nonneg] <;> ring_nf <;> positivity

variable [Sp X]

omit H in theorem fer_sum (n) (p q : X → ℕ) (e e' u v : X → ℝ) (x : Fin 3 → X → X → ℝ) (hu : ∀ a, 0 ≤ u a) (hv : ∀ a, 0 ≤ v a) {r} (g h)
    (L : Le2 p q (fun a b => e a ^ 2 * (e' b ^ 2 * ∑ f ∈ range 3, rd_phi n (spin a) (spin b) f * (u a * (v b * x (.ofNat 3 f) a b ^ 2)))) r) :
    ∑ a : Fin 3 × X with p a.2 = g, ∑ b : Fin 3 × X with q b.2 = h, e a.2 ^ 2 * (e' b.2 ^ 2 * (u a.2 * fw n (spin a.2) 1 a.1 * (v b.2 * fw n (spin b.2) (-1) b.1) *
      (∑ f, fs (spin a.2) (spin b.2) n a.1 b.1 f * x f a.2 b.2) ^ 2)) ≤ r g h / 100 := by
  have s (p : X → ℕ) (g) (F : Fin 3 × X → ℝ) : ∑ a with p a.2 = g, F a = ∑ a with p a = g, ∑ h, F (h, a) := sum_finset_product_right _ _ _ (by simp)
  grw [← L.2]; simp only [s, sum_comm (γ := Fin 3) (α := X), sum_div (ι := X)]; gcongr 2 with a _ b
  --> a : X;  a✝¹ : a ∈ {a | p a = g};  b : X;  a✝ : b ∈ {a | q a = h}
  --> ⊢ ∑ x_1, ∑ x_2, e a ^ 2 * (e' b ^ 2 * (u a * fw n (spin a) 1 x_1 * (v b * fw n (spin b) (-1) x_2) * (∑ x_3, fs (spin a) (spin b) n x_1 x_2 x_3 * x x_3 a b) ^ 2)) ≤ e a ^ 2 * (e' b ^ 2 * ∑ f ∈ range 3, ↑(rd_phi n (spin a) (spin b) f) * (u a * (v b * x (Fin.ofNat 3 f) a b ^ 2))) / 100
  convert mul_le_mul_of_nonneg_left (fer_le n (spin a) (spin b) (x · a b)) (mul_nonneg (mul_nonneg (hu a) (hv b)) (sq_nonneg (e a * e' b))) using 1 <;>
    sums [sum_range, div_eq_mul_inv, Fin.ofNat_val_eq_self]

variable [Pro X] [Cls X] [DecidableEq X]

theorem ww_pos (g) (a : X) (d) : 0 < ww g a d := by unfold ww lc_pw; /-> ⊢ 0 < (ap_theta ^ d * Real.exp ((↑(lc_k g (min (no a) lc_nx) (min d lc_nd)) - 32768) * (Real.log 2 / 128))) ^ 2 -/ positivity [th_pos]
theorem ww_le {A x} (hx : x < n) {a : X} (h : min (no a) lc_nx = min (if A < rd_nc then rd_no A x else x) lc_nx) (i g d) :
    ww i a d ≤ rd_rat i g A n * ww g a 0 * (ap_theta ^ d) ^ 2 := by
  have (z n y) (h : y ≤ z) (h' : z < y + n) : rd_k i A (z / (lc_nd + 1)) (z % (lc_nd + 1)) + 32768 ≤ rd_top i g A y n + rd_k g A (z / (lc_nd + 1)) 0 := by
    clear * - h h'; fun_induction rd_top <;> grind
  have hd := min_le_right d lc_nd
  --> hd : min d lc_nd ≤ lc_nd
  have := Nat.cast_le (α := ℝ) |>.2 (this (min d lc_nd + x * (lc_nd + 1)) (n * (lc_nd + 1)) 0 (by simp) (by nlinarith only [hx, hd]))
  --> this : ↑(rd_k i A ((min d lc_nd + x * (lc_nd + 1)) / (lc_nd + 1)) ((min d lc_nd + x * (lc_nd + 1)) % (lc_nd + 1)) + 32768) ≤ ↑(rd_top i g A 0 (n * (lc_nd + 1)) + rd_k g A ((min d lc_nd + x * (lc_nd + 1)) / (lc_nd + 1)) 0)
  simp [rd_k, Nat.add_mul_div_right, Nat.div_eq_of_lt, Nat.mod_eq_of_lt, ← h] at this
  --> this : ↑(lc_k i (min (no a) lc_nx) (min d lc_nd)) + 32768 ≤ ↑(rd_top i g A 0 (n * (lc_nd + 1))) + ↑(lc_k g (min (no a) lc_nx) 0)
  simp only [ww, rd_rat, lc_pw, ← mul_pow, pow_zero, one_mul, Nat.zero_min, ← Real.exp_add, ← add_mul _ _ (_ / 128 : ℝ)]
  --> ⊢ (ap_theta ^ d * Real.exp ((↑(lc_k i (min (no a) lc_nx) (min d lc_nd)) - 32768) * (Real.log 2 / 128))) ^ 2 ≤ (Real.exp ((↑(rd_top i g A 0 (n * (lc_nd + 1))) - 32768 + (↑(lc_k g (min (no a) lc_nx) 0) - 32768)) * (Real.log 2 / 128)) * ap_theta ^ d) ^ 2
  have := th_pos; rw [mul_comm]; gcongr; /-> this : 0 < ap_theta  ⊢ … - 32768 ≤ … + … -/ linarith
theorem solo_pos (j g i) (a : X) (d) : 0 ≤ solo j g i a d := ite_nonneg (sq_nonneg _) le_rfl

def c1 (a : X) : ℕ := rd_up 1 (cls a)
def c2 (a : X) : ℕ := rd_up 2 (c1 a)
def sn (a : X) : ℕ := spin a * 128 + (chg a + 64).toNat
def Fit (k R d : ℕ) : Prop := rd_near k R ≤ d ∧ rd_near k R ≤ rd_far (rd_up k R) ∧ d < 64 ∧ rd_up k R < rd_size 3 ∧ 0 < rd_has k (rd_up k R) R

theorem state (a : X) : ((spin a + 2 ≤ rd_ns ∧ (chg a).natAbs < min rd_L 64) ∧ rd_csp (c1 a) = spin a ∧
    0 < rd_has 0 (sn a) (cls a) ∧ 0 < rd_has 1 (c1 a) (cls a) ∧ 0 < rd_has 2 (c2 a) (c1 a)) ∧
    ∀ {n l}, n < rd_ns → l < 2 * rd_L + 1 → ∀ j : Fin 4, Fit (3 + 4 * rd_grp n l + j) (c2 a) (chg a - (l - rd_L) - Q j).natAbs := by
  obtain ⟨h, s, i, k, -, e⟩ := Cls.ok a
  --> h : cls a < rd_nc;  s : spin a = rd_sp (cls a);  i : ℕ;  k : i < rd_sz (cls a)
  --> e : chg a + 64 = ↑(rd_chg (cls a) i)
  obtain ⟨h1, h2, h3, h4, h5, h6, h7⟩ := H.1.2.1 _ h i k
  --> h1 : rd_sp (cls a) + 2 ≤ rd_ns;  h2 : rd_dist (rd_chg (cls a) i) 64 < min rd_L 64
  --> h3 : rd_csp (rd_up 1 (cls a)) = rd_sp (cls a)
  --> h4 : 0 < rd_has 0 (rd_sp (cls a) * 128 + rd_chg (cls a) i) (cls a)
  --> h5 : 0 < rd_has 1 (rd_up 1 (cls a)) (cls a)
  --> h6 : 0 < rd_has 2 (rd_up 2 (rd_up 1 (cls a))) (rd_up 1 (cls a))
  --> h7 : ∀ n < rd_ns, ∀ l < 2 * rd_L + 1, ∀ j < 4, rd_fit (3 + 4 * rd_grp n l + j) (rd_up 2 (rd_up 1 (cls a))) (rd_dist (rd_chg (cls a) i + rd_L + j / 2) (l + 64 + j % 2)) = 1
  rw [sn, s, e]; refine ⟨⟨⟨h1, h2.trans_eq' ?_⟩, h3, h4, h5, h6⟩, fun x y j => ?_⟩; swap
  --> x : n✝ < rd_ns;  y : l✝ < 2 * rd_L + 1;  j : Fin 4
  --> ⊢ Fit (3 + 4 * rd_grp n✝ l✝ + ↑j) (c2 a) (chg a - (↑l✝ - ↑rd_L) - Q j).natAbs
  convert (one_ne_zero.ite_eq_left_iff.1 (h7 _ x _ y j j.2) |> @id (Fit ..)) using 1; /-> ⊢ c2 a = rd_up 2 (rd_up 1 (cls a)) -/ rfl
  --> ⊢ (chg a - (↑l✝ - ↑rd_L) - Q j).natAbs = rd_dist (rd_chg (cls a) i + rd_L + ↑j / 2) (l✝ + 64 + ↑j % 2)
  rw [show Q j = j.1 % 2 - j.1 / 2 by revert j; /-> ⊢ ∀ (j : Fin 4), Q j = ↑↑j % 2 - ↑↑j / 2 -/ decide]
  --> ⊢ (chg a - (↑l✝ - ↑rd_L) - (↑↑j % 2 - ↑↑j / 2)).natAbs = …
  all_goals clear * - e; unfold rd_dist; omega

def sideW (j : Fin 4) (g : ℕ) (p : ℤ) (y : Sec) (i : box X) : ℝ := ww g i.1.2.2 (dg j i.1.1 i.1.2.1 i.1.2.2 y) * cgs y.1 i.1 ^ p
omit [Fact MidNum.Facts] in theorem sideW_pos (j g p y) (i : box X) : 0 ≤ sideW j g p y i := by unfold sideW ww cgs; /-> ⊢ 0 ≤ (ap_theta ^ dg j (↑i).1 (↑i).2.1 (↑i).2.2 y * lc_pw (lc_k g (min (no (↑i).2.2) lc_nx) (min (dg j (↑i).1 (↑i).2.1 (↑i).2.2 y) lc_nd))) ^ 2 * ↑(cg (spin (↑i).2.2) y.1 (↑i).2.1) ^ p -/ positivity

variable (hn : n < rd_ns) (hl : l < 2 * rd_L + 1)

include hn hl in
theorem side (j : Fin 4) (g p c) (m : X → ℤ) (hm : ∀ a, (chg a - (l - rd_L) - Q j).natAbs = (m a).natAbs) {U : X → ℝ} (U0 : ∀ a, 0 ≤ U a) (hU : ∀ a d, ww g a d ≤ U a * (ap_theta ^ d) ^ 2) : let k := 3 + 4 * rd_grp n l + j
    Side (T := Fin (rd_n + 15)) (κ := Fin (rd_size 0)) (rd_size 3) (·.1.2) (rd_up 0 ·) (sideW j g p (n, l - rd_L)) (fun t x => evc (rd_fn t c) (m x.1.2.2) x.1.1)
      (fun a => U a.2 * fw n (spin a.2) p a.1) (fun t a => rd_env (rd_fn t c) (rd_near k (c2 a.2)))
      (fun a => rd_up k (c2 a.2)) fun t x => rd_mode (rd_fn t c) x := by
  have f (a) := hm a ▸ (state a).2 hn hl j
  --> f : ∀ (a : X), Fit (3 + 4 * rd_grp n l + ↑j) (c2 a) (m a).natAbs
  have b (t : Fin (rd_n + 15)) : rd_fn t c < rd_n + 3 := Nat.sub_lt_of_lt (by have := H.1.1.2.2; /-> t : Fin (rd_n + 15);  this : 0 < rd_n  ⊢ ↑t - 15 + 3 < rd_n + 3 -/ omega)
  have e (s t g) : gm (T := Fin (rd_n + 15)) (ι := Fin (rd_size 0)) (rd_up 0 ·) 1 (fun t x => rd_mode (rd_fn t c) x) s t g = rd_gam (rd_fn s c) (rd_fn t c) g := by
    simp [gm, rd_gam, sum_range]
  obtain ⟨⟨-, h0, -⟩, -, -, h1, h2, -⟩ := H.1
  --> h0 : ap_theta ≤ 1.012
  --> h1 : ∀ s < rd_n + 3, ∀ d < 64, 0 ≤ rd_env s d ∧ ∀ e < d + 1, rd_env s d ≤ rd_env s e
  --> h2 : ∀ s < rd_n + 3, ∀ t < rd_n + 3, ∀ g < rd_size 3, 0 ≤ rd_gam s t g ∧ ∀ m < 128, rd_dot s t m ≤ rd_env s (min (rd_dist m 64) (rd_far g)) * rd_env t (min (rd_dist m 64) (rd_far g)) * rd_gam s t g
  have u (a : Fin 3 × X) : 0 ≤ U a.2 * fw n (spin a.2) p a.1 := by unfold fw; /-> ⊢ 0 ≤ U a.2 * ((1.012 ^ ↑a.1) ^ 2 * ↑(cg (spin a.2) n a.1) ^ p) -/ positivity [U0 a.2]
  simp only [Side, e]
  refine ⟨fun ⟨(k, h, a), _⟩ => U a * fw n (spin a) p h * (ap_theta ^ ((m a).natAbs + 2 * k)) ^ 2, sideW_pos _ _ _ _,
    fun ⟨(k, h, a), _⟩ => ?_, u, fun a => (f a.2).2.2.2.1, fun s t g => (h2 _ (b s) _ (b t) g g.2).1, fun s t a => ?_⟩
  --> x✝ : ↥(box X);  k : ℕ;  h : Fin 3;  a : X;  property✝ : (k, h, a) ∈ box X
  --> ⊢ sideW j g p (n, ↑l - ↑rd_L) ⟨(k, h, a), property✝⟩ ≤ (fun x => match x with | ⟨(k, h, a), property⟩ => U a * fw n (spin a) p h * (ap_theta ^ ((m a).natAbs + 2 * k)) ^ 2) ⟨(k, h, a), property✝⟩
  · have := th_pos
    --> this : 0 < ap_theta
    dsimp only [sideW, cgs, fw]; grw [hU]; have := U0 a; grw [← h0, ← hm]
    --> this : 0 ≤ U a
    --> ⊢ U a * (ap_theta ^ dg j k h a (n, ↑l - ↑rd_L)) ^ 2 * ↑(cg (spin a) n h) ^ p ≤ U a * ((ap_theta ^ ↑h) ^ 2 * ↑(cg (spin a) n h) ^ p) * (ap_theta ^ ((chg a - (↑l - ↑rd_L) - Q j).natAbs + 2 * k)) ^ 2
    simp [dg, chg]; /-> ⊢ U a * (ap_theta ^ ((chg a - (↑l - ↑rd_L) - Q j).natAbs + 2 * k + ↑h)) ^ 2 * ↑(cg (spin a) n h) ^ p ≤ … -/ exact le_of_eq (by ring)
  --> s t : Fin (rd_n + 15);  a : Fin 3 × X
  --> ⊢ |gm (fun x => (↑x).2) (fun x => match x with | ⟨(k, h, a), property⟩ => U a * fw n (spin a) p h * (ap_theta ^ ((m a).natAbs + 2 * k)) ^ 2) … s t a| ≤ U a.2 * fw n (spin a.2) p a.1 * (rd_env (rd_fn (↑s) c) (rd_near (3 + 4 * rd_grp n l + ↑j) (c2 a.2)) * rd_env (rd_fn (↑t) c) (rd_near (3 + 4 * rd_grp n l + ↑j) (c2 a.2)) * rd_gam (rd_fn (↑s) c) (rd_fn (↑t) c) (rd_up (3 + 4 * rd_grp n l + ↑j) (c2 a.2)))
  obtain ⟨f1, f2, f3, f4, -⟩ := f a.2
  --> f1 : rd_near (3 + 4 * rd_grp n l + ↑j) (c2 a.2) ≤ (m a.2).natAbs
  --> f2 : rd_near (3 + 4 * rd_grp n l + ↑j) (c2 a.2) ≤ rd_far (rd_up (3 + 4 * rd_grp n l + ↑j) (c2 a.2))
  --> f3 : (m a.2).natAbs < 64;  f4 : rd_up (3 + 4 * rd_grp n l + ↑j) (c2 a.2) < rd_size 3
  obtain ⟨x, hx⟩ : ∃ x : ℕ, m a.2 = x - (64 : ℕ) := ⟨(m a.2 + 64).toNat, by omega⟩
  have d : rd_dist x 64 = (m a.2).natAbs ∧ x < 128 := by unfold rd_dist; /-> ⊢ x - 64 + (64 - x) = (m a.2).natAbs ∧ x < 128 -/ omega
  have v (s k) : evc s (m a.2) k = rd_ev (3 - s) (s - 3) x 64 k := by simpa only [c_jet, ← hx, rule_ev] using! congr(Jet.c ⟨3 - s, by omega⟩ $(rule_ev_sub (s - 3) x 64 k))
  obtain ⟨g0, g1⟩ := h2 _ (b s) _ (b t) _ f4
  --> g0 : 0 ≤ rd_gam (rd_fn (↑s) c) (rd_fn (↑t) c) (rd_up (3 + 4 * rd_grp n l + ↑j) (c2 a.2))
  --> g1 : ∀ m < 128, rd_dot (rd_fn (↑s) c) (rd_fn (↑t) c) m ≤ rd_env (rd_fn (↑s) c) (min (rd_dist m 64) (rd_far (rd_up (3 + 4 * rd_grp n l + ↑j) (c2 a.2)))) * rd_env (rd_fn (↑t) c) (min (rd_dist m 64) (rd_far (rd_up (3 + 4 * rd_grp n l + ↑j) (c2 a.2)))) * rd_gam (rd_fn (↑s) c) (rd_fn (↑t) c) (rd_up (3 + 4 * rd_grp n l + ↑j) (c2 a.2))
  replace g1 := d.1 ▸ g1 x d.2
  --> g1 : rd_dot (rd_fn (↑s) c) (rd_fn (↑t) c) x ≤ rd_env (rd_fn (↑s) c) (min (m a.2).natAbs …) * rd_env (rd_fn (↑t) c) (min (m a.2).natAbs …) * …
  have w (s) := (h1 _ (b s) _ (min_lt_of_left_lt f3)).imp id (· _ (Nat.lt_succ_of_le (le_min f1 f2)))
  --> w : ∀ (s : Fin (rd_n + 15)), 0 ≤ rd_env (rd_fn (↑s) c) (min (m a.2).natAbs (rd_far (rd_up (3 + 4 * rd_grp n l + ↑j) (c2 a.2)))) ∧ rd_env (rd_fn (↑s) c) (min (m a.2).natAbs (rd_far (rd_up (3 + 4 * rd_grp n l + ↑j) (c2 a.2)))) ≤ rd_env (rd_fn (↑s) c) (rd_near (3 + 4 * rd_grp n l + ↑j) (c2 a.2))
  have := u a
  --> this : 0 ≤ U a.2 * fw n (spin a.2) p a.1
  grw [← mul_le_mul (w s).2 (w t).2 (w t).1 ((w s).1.trans (w s).2), ← g1, rd_dot, ← abs_of_nonneg this, ← abs_mul, gm, mul_sum]
  --> ⊢ |∑ x, if (↑x).2 = a then (match x with | ⟨(k, h, a), property⟩ => …) * (evc (rd_fn (↑s) c) (m (↑x).2.2) (↑x).1 * …) else 0| ≤ |∑ i ∈ range rd_K, U a.2 * fw n (spin a.2) p a.1 * (rd_vec x (rd_fn (↑s) c) i * rd_vec x (rd_fn (↑t) c) i)|
  simp +contextual only [v, rd_vec, d, sq, mul_assoc (_ * fw ..), mul_mul_mul_comm (ap_theta ^ _) (ap_theta ^ _)]
  have (F : ℕ → ℝ) : ∑ k ∈ range rd_K, F k = ∑ x : box X, if x.1.2 = a then F x.1.1 else 0 := by
    rw [sum_box fun x => if x.2 = a then F x.1 else 0]; /-> ⊢ ∑ k ∈ range rd_K, F k = ∑ k ∈ range rd_K, ∑ f, ∑ a_1, if (k, f, a_1).2 = a then F (k, f, a_1).1 else 0 -/ simp [Prod.ext_iff, ite_and]
  rw [this]

variable {S : State X} {B : Ten X X}

theorem Rad.le2 (R : Rad B) (j f) (t : Fin (rd_n + 15)) :
    Le2 cls cls (fun a b => rd_rw (no a) * (if ok (spin a) (spin b) f then term j (B · f a b) t else 0) ^ 2) (rd_rad (t - 15) f (j - ((15 - t) / 4 + (15 - t) % 4))) := by
  refine ⟨fun _ _ => by positivity, fun A C => ?_⟩
  --> A C : ℕ  ⊢ ∑ a with cls a = A, ∑ b with cls b = C, … a b ≤ rd_rad (↑t - 15) (↑f) … A C
  by_cases h : A < rd_nc ∧ C < rd_nc ∧ ok (rd_sp A) (rd_sp C) f
  --> h : A < rd_nc ∧ C < rd_nc ∧ ok (rd_sp A) (rd_sp C) f
  · refine .trans ?_ (R.2 _ (by have := H.1.1.2.2; omega) f ⟨_, Nat.sub_lt_of_lt j.2⟩ A h.1 C h.2.1 h.2.2)
    --> ⊢ … ≤ ∑ a with cls a = A, ∑ b with cls b = C, ↑(rd_rw (no a)) * (Jet.c ⟨↑j - ((15 - ↑t) / 4 + (15 - ↑t) % 4), ⋯⟩) (B (↑t - 15) f a b) ^ 2
    gcongr 3; dsimp only [term]; /-> a : X;  a✝¹ : a ∈ {a | cls a = A};  b : X;  a✝ : b ∈ {b | cls b = C}  ⊢ ↑(rd_rw (no a)) * (if ok (spin a) (spin b) f then if rd_on ↑t ↑j = 1 then … else 0 else 0) ^ 2 ≤ ↑(rd_rw (no a)) * (Jet.c ⟨↑j - ((15 - ↑t) / 4 + (15 - ↑t) % 4), ⋯⟩) (B (↑t - 15) f a b) ^ 2 -/ split_ifs <;> simp [sq_nonneg, mul_nonneg]
  --> h : ¬(A < rd_nc ∧ C < rd_nc ∧ ok (rd_sp A) (rd_sp C) f)
  refine (R.1 ..).trans_eq' (sum_eq_zero fun a x => sum_eq_zero fun b y => ?_).symm
  --> a : X;  x : a ∈ {a | cls a = A};  b : X;  y : b ∈ {b | cls b = C}
  --> ⊢ ↑(rd_rw (no a)) * (if ok (spin a) (spin b) f then term j (fun x => B x f a b) ↑t else 0) ^ 2 = 0
  simp only [← (mem_filter.1 x).2, ← (mem_filter.1 y).2, (Cls.ok _).1, ← (Cls.ok _).2.1, true_and] at h; simp only [h]; /-> h : ¬ok (spin a) (spin b) f  ⊢ ↑(rd_rw (no a)) * (if False then term j (fun x => B x f a b) ↑t else 0) ^ 2 = 0 -/ simp

theorem Rad.le (R : Rad B) {r} (hr : r ≤ lc_nc 4) (j) : secs (fun y => (y.1 + 1) *
    s4 (sideW j (lc_row 4 r) 1 y) (sideW 0 (lc_col 4 r) (-1) y) fun i e => Jet.c j (kb B y.1 (y.2 + Q j) y.2 i.1 e.1)) ≤ rd_mid r j := by
  unfold rd_mid; extract_lets u cell sp
  --> u : ℕ → ℕ → ℝ;  cell : ℕ → ℕ → ℕ → ℕ → ℝ;  sp : ℕ → ℝ  ⊢ … ≤ ∑ n ∈ range rd_ns, sp n
  have u0 (a : X) : 0 ≤ u 0 (cls a) * rd_rw (no a) := mul_nonneg (sq_nonneg _) (Nat.cast_nonneg _)
  have hu (a : X) (d) : ww (lc_row 4 r) a d ≤ u 0 (cls a) * rd_rw (no a) * (ap_theta ^ d) ^ 2 ∧ ww (lc_col 4 r) a d ≤ u 1 (cls a) * (ap_theta ^ d) ^ 2 := by
    obtain ⟨x, -, i, k, e, -⟩ := Cls.ok a
    --> x : cls a < rd_nc;  i : ℕ;  k : i < rd_sz (cls a);  e : no a = rd_no (cls a) i
    refine ⟨?_, (ww_le k (by rw [e, if_pos x]) _ 0 d).trans (by simp [u, ww, lc_k, lc_pw])⟩
    --> ⊢ ww (lc_row 4 r) a d ≤ u 0 (cls a) * ↑(rd_rw (no a)) * (ap_theta ^ d) ^ 2
    simp only [u, if_true]; /-> ⊢ ww (lc_row 4 r) a d ≤ rd_rws ^ 2 * ↑(rd_rw (no a)) * (ap_theta ^ d) ^ 2 -/ grw [e, ← H.1.2.2.2.2.2.1 r (by omega) _ x i k (min d lc_nd) (by omega), ww, rd_k, if_pos x, e, mul_pow, mul_comm]
  refine sum_le_sum fun n hn => ?_
  --> n : ℕ;  hn : n ∈ range rd_ns  ⊢ ∑ l ∈ range (2 * rd_L + 1), (fun y => …) (n, ↑l - ↑rd_L) ≤ sp n
  dsimp -zeta only [sp]; extract_lets N group used
  --> N : ℕ → ℕ → ℕ → ℝ;  group used : ℕ → ℝ
  --> ⊢ (∑ l ∈ range (2 * rd_L + 1), (↑n + 1) * s4 (sideW j (lc_row 4 r) 1 (n, ↑l - ↑rd_L)) (sideW 0 (lc_col 4 r) (-1) (n, ↑l - ↑rd_L)) fun i e => (Jet.c j) (kb B n (↑l - ↑rd_L + Q j) (↑l - ↑rd_L) ↑i ↑e)) ≤ ∑ l ∈ range (2 * rd_L + 1), ↑(n + 1) * used (rd_grp n l)
  refine sum_le_sum fun l hl => ?_
  --> l : ℕ;  hl : l ∈ range (2 * rd_L + 1)  ⊢ ((↑n + 1) * …) ≤ ↑(n + 1) * used (rd_grp n l)
  dsimp only [used]; rw [if_neg fun h => by simpa using sum_eq_zero_iff.1 h l hl, Nat.cast_succ]
  --> ⊢ … ≤ (↑n + 1) * group (3 + 4 * rd_grp n l)
  refine mul_le_mul_of_nonneg_left ?_ (by positivity)
  --> ⊢ (s4 … … …) ≤ group (3 + 4 * rd_grp n l)
  dsimp -zeta only [group]; extract_lets T E; clear used group sp
  --> T : ℕ → ℕ → ℕ → ℝ;  E : ℕ → ℕ → ℝ
  --> ⊢ … ≤ ∑ x ∈ range (rd_size 0), ∑ y ∈ range (rd_size 0), (∑ z ∈ range (rd_size 0), E x z * E y z) ^ 2
  rw [mem_range] at hn hl
  --> hn : n < rd_ns;  hl : l < 2 * rd_L + 1
  let x (t f a b) := if ok (spin a) (spin b) f then term j (B · f a b) t else 0
  refine ((s4_maj (D := fun t a b => ∑ f, fs (spin a.2) (spin b.2) n a.1 b.1 f * x t.1 f a.2 b.2) (fun x : Fin _ => H.1.2.2.1 _ x.2)
    (side hn hl j (lc_row 4 r) 1 4 (l - rd_L + Q j - chg ·) (by omega) u0 (hu · · |>.1)) (side hn hl 0 (lc_col 4 r) (-1) 1 (chg · - (l - rd_L)) (by simp [Q]) (U := (u 1 <| cls ·)) (fun _ => sq_nonneg _) (hu · · |>.2))
    (R := fun t g h => T g h t.1) fun t g h => ?_).trans_eq (by simp [s4, E, sum_range])).trans_eq' (congrArg _ (funext₂ fun i e => ?_)); swap
  --> i e : ↥(box X)
  --> ⊢ ∑ t, (evc (rd_fn (↑t) 4) (↑l - ↑rd_L + Q j - chg (↑i).2.2) (↑i).1 * ∑ f, fs (spin (↑i).2.2) (spin (↑e).2.2) n (↑i).2.1 (↑e).2.1 f * x (↑t) f (↑i).2.2 (↑e).2.2) * evc (rd_fn (↑t) 1) (chg (↑e).2.2 - (↑l - ↑rd_L)) (↑e).1 = …
  · obtain ⟨m, h⟩ := Nat.exists_eq_add_one.2 H.1.1.2.2
    --> m : ℕ;  h : rd_n = m + 1
    simp only [kb, map_sum, map_smul, mul_sum, sum_mul, sum_comm (α := Fin 3)]; congr! 1 with f
    --> f : Fin 3;  a✝ : f ∈ univ
    --> ⊢ ∑ x_1, evc (rd_fn (↑x_1) 4) (↑l - ↑rd_L + Q j - chg (↑i).2.2) (↑i).1 * (… * x (↑x_1) f (↑i).2.2 (↑e).2.2) * evc (rd_fn (↑x_1) 1) (chg (↑e).2.2 - (↑l - ↑rd_L)) (↑e).1 = ∑ x ∈ range rd_n, fs (spin (↑i).2.2) (spin (↑e).2.2) n (↑i).2.1 (↑e).2.1 f • (Jet.c j) (rule.ev x (↑l - ↑rd_L + Q j - chg (↑i).2.2) (↑i).1 * B x f (↑i).2.2 (↑e).2.2 * rule.ev x (chg (↑e).2.2 - (↑l - ↑rd_L)) (↑e).1)
    rw [← smul_sum, h, sum_term j (B · f _ _), sum_range, smul_sum]; congr! 1
    --> x✝ : Fin (m + 1 + 15);  a✝ : x✝ ∈ univ
    --> ⊢ evc (rd_fn (↑x✝) 4) (↑l - ↑rd_L + Q j - chg (↑i).2.2) (↑i).1 * (… * x (↑x✝) f (↑i).2.2 (↑e).2.2) * evc (rd_fn (↑x✝) 1) (chg (↑e).2.2 - (↑l - ↑rd_L)) (↑e).1 = … • (evc (rd_fn (↑x✝) 4) (↑l - ↑rd_L + Q j - chg (↑i).2.2) (↑i).1 * term j (fun x => B x f (↑i).2.2 (↑e).2.2) ↑x✝ * evc (rd_fn (↑x✝) 1) (chg (↑e).2.2 - (↑l - ↑rd_L)) (↑e).1)
    simp only [x]; split; rw [smul_eq_mul]; ring; simp [fs_eq, ‹¬_›]
  --> t : Fin (rd_n + 15);  g h : ℕ  ⊢ (long)
  by_cases o : rd_on t j = 1; swap; /-> o : ¬rd_on ↑t ↑j = 1  ⊢ (long) -/ simp [T, x, term, o]
  --> o : rd_on ↑t ↑j = 1  ⊢ (long)
  have a (f) (m : f ∈ range 3) : Le2 c1 c1 (fun a b => u 0 (cls a) * rd_rw (no a) * (u 1 (cls b) * x t (.ofNat 3 f) a b ^ 2)) (cell t · · f) := by
    lift f to Fin 3 using mem_range.1 m
    --> f : Fin 3;  m : ↑f ∈ range 3
    --> ⊢ Le2 c1 c1 (fun a b => u 0 (cls a) * ↑(rd_rw (no a)) * (u 1 (cls b) * x (↑t) (Fin.ofNat 3 ↑f) a b ^ 2)) fun x1 x2 => cell (↑t) x1 x2 ↑f
    simp only [Fin.ofNat_val_eq_self, mul_assoc, mul_left_comm (rd_rw _ : ℝ)]
    --> ⊢ Le2 c1 c1 (fun a b => u 0 (cls a) * (u 1 (cls b) * (↑(rd_rw (no a)) * x (↑t) f a b ^ 2))) fun x1 x2 => cell (↑t) x1 x2 ↑f
    refine ((R.le2 j f t).up (state · |>.1.2.2.2.1) (state · |>.1.2.2.2.1) (fun _ => rd_rws)
      fun A => lc_pw (rd_top (lc_col 4 r) 0 A 0 (rd_sz A * (lc_nd + 1)))).ite (fun P Q => rd_dist (rd_csp P) (rd_csp Q) = f.1 % 2 ∧ rd_on t j = 1) fun a b h => ?_
    --> a b : X;  h : ¬(rd_dist (rd_csp (c1 a)) (rd_csp (c1 b)) = ↑f % 2 ∧ rd_on ↑t ↑j = 1)
    --> ⊢ rd_rws ^ 2 * (lc_pw (rd_top (lc_col 4 r) 0 (cls b) 0 (rd_sz (cls b) * (lc_nd + 1))) ^ 2 * (↑(rd_rw (no a)) * (if ok (spin a) (spin b) f then term j (fun x => B x f a b) ↑t else 0) ^ 2)) = 0
    simp only [(state _).1, o, and_true, ok_dist] at h; simp only [h]; /-> h : ¬ok (spin a) (spin b) f  ⊢ rd_rws ^ 2 * (… * (↑(rd_rw (no a)) * (if False then term j (fun x => B x f a b) ↑t else 0) ^ 2)) = 0 -/ simp
  have b := (Le2.sum (fun A B => rd_phi n (rd_csp A) (rd_csp B)) a).up (state · |>.1.2.2.2.2) (state · |>.1.2.2.2.2) 1 1
  --> b : Le2 c2 c2 (fun a b => 1 (c1 a) ^ 2 * (1 (c1 b) ^ 2 * ∑ f ∈ range 3, ↑(rd_phi n (rd_csp (c1 a)) (rd_csp (c1 b)) f) * (u 0 (cls a) * ↑(rd_rw (no a)) * (u 1 (cls b) * x (↑t) (Fin.ofNat 3 f) a b ^ 2)))) fun P Q => ∑ i ∈ range (rd_cnt 2 P), 1 (item 2 P i) ^ 2 * ∑ l ∈ range (rd_cnt 2 Q), 1 (item 2 Q l) ^ 2 * ∑ f ∈ range 3, ↑(rd_phi n (rd_csp (item 2 P i)) (rd_csp (item 2 Q l)) f) * cell (↑t) (item 2 P i) (item 2 Q l) f
  --> ⊢ (long)
  simp only [Pi.one_apply, one_pow, one_mul, (state _).1] at b
  --> b : Le2 c2 c2 (fun a b => ∑ x_1 ∈ range 3, ↑(rd_phi n (spin a) (spin b) x_1) * (u 0 (cls a) * ↑(rd_rw (no a)) * (u 1 (cls b) * x (↑t) (Fin.ofNat 3 x_1) a b ^ 2))) fun P Q => ∑ x ∈ range (rd_cnt 2 P), ∑ x_1 ∈ range (rd_cnt 2 Q), ∑ f ∈ range 3, ↑(rd_phi n (rd_csp (item 2 P x)) (rd_csp (item 2 Q x_1)) f) * cell (↑t) (item 2 P x) (item 2 Q x_1) f
  --> ⊢ (long)
  simp only [T, N, if_pos o, rd_sq]
  exact Real.sqrt_le_sqrt <| fer_sum n (rd_up _ <| c2 ·) (rd_up _ <| c2 ·) (rd_env _ <| rd_near _ <| c2 ·) (rd_env _ <| rd_near _ <| c2 ·) (fun a => u 0 (cls a) * rd_rw (no a)) (u 1 <| cls ·)
    (x t) u0 (fun _ => sq_nonneg _) g h (b.up (state · |>.2 hn hl j |>.2.2.2.2) (state · |>.2 hn hl 0 |>.2.2.2.2)
    (rd_env (rd_fn t 4) <| rd_near (3 + 4 * rd_grp n l + j) ·) (rd_env (rd_fn t 1) <| rd_near (3 + 4 * rd_grp n l) ·))

omit [Fact MidNum.Facts] in theorem schatten_solo {L : Low X} (h : ∀ t, adj (B t) = B t) (j i k y) :
    L.schatten B (solo j i) (ww k) y = (y.1 + 1) * s4 (sideW j i 1 y) (sideW 0 k (-1) y) fun i e => L.fwd B y e (j, i) := by
  rw [L.schatten_eq h, s4_flip]; /-> ⊢ ((↑y.1 + 1) * s4 (rowW (solo j i) y) (colW (ww k) y) fun e i => L.fwd B y i e) = … -/ simp [s4, Fintype.sum_prod_type, rowW, colW, sideW, solo, div_eq_mul_inv]

theorem Cert.schatten (C : Cert S B) {r} (h : r ≤ lc_nc 4) (j) :
    secs (S.low.schatten (Cen (S.B rule)) (solo j (lc_row 4 r)) (ww (lc_col 4 r))) ≤ (√√(rd_sk r j) + √√(rd_mid r j)) ^ 4 := by
  have e (t) : Red.adj (Cen (S.B rule) t) = Cen (S.B rule) t := by
    conv_rhs => rw [← funext (S.adj_B rule)]
    --> ⊢ Red.adj (Cen (State.B rule S) t) = Cen (fun x => Red.adj (State.B rule S x)) t
    funext f a b; simp [Cen, Red.adj, rule_om_swp, -rule_om]; /-> f : Fin 3;  a b : X  ⊢ (↑(sgn b) * ↑(sgn a)) • (rule.om t * (rd_sig t • swp (State.B rule S t f b a) + swp (if f = 2 then State.B rule S t 0 b a else 0))) = rule.om t * (rd_sig t • (↑(sgn b) * ↑(sgn a)) • swp (State.B rule S t f b a) + if f = 2 then (↑(sgn b) * ↑(sgn a)) • swp (State.B rule S t 0 b a) else 0) -/ split <;> simp [Algebra.smul_def, -rule_om] <;> ring
  have a := C.sk r h j; have b := C.rad.le h j
  --> a : secs (S.low.schatten B (solo j (lc_row 4 r)) (ww (lc_col 4 r))) ≤ rd_sk r ↑j
  --> b : (secs fun y => (↑y.1 + 1) * s4 (sideW j (lc_row 4 r) 1 y) (sideW 0 (lc_col 4 r) (-1) y) fun i e => (Jet.c j) (kb (Cen (State.B rule S) - B) y.1 (y.2 + Q j) y.2 ↑i ↑e)) ≤ rd_mid r ↑j
  simp only [secs, schatten_solo e, schatten_solo C.adj, ← sum_product'] at a b ⊢
  --> a : (∑ x ∈ range rd_ns ×ˢ range (2 * rd_L + 1), (↑x.1 + 1) * s4 (sideW j (lc_row 4 r) 1 (x.1, ↑x.2 - ↑rd_L)) (sideW 0 (lc_col 4 r) (-1) (x.1, ↑x.2 - ↑rd_L)) fun i e => S.low.fwd B (x.1, ↑x.2 - ↑rd_L) e (j, i)) ≤ rd_sk r ↑j
  --> b : (∑ x ∈ range rd_ns ×ˢ range (2 * rd_L + 1), (↑x.1 + 1) * s4 (sideW j (lc_row 4 r) 1 (x.1, ↑x.2 - ↑rd_L)) (sideW 0 (lc_col 4 r) (-1) (x.1, ↑x.2 - ↑rd_L)) fun i e => (Jet.c j) (kb (Cen (State.B rule S) - B) x.1 (↑x.2 - ↑rd_L + Q j) (↑x.2 - ↑rd_L) ↑i ↑e)) ≤ rd_mid r ↑j
  --> ⊢ (∑ x ∈ range rd_ns ×ˢ range (2 * rd_L + 1), (↑x.1 + 1) * s4 (sideW j (lc_row 4 r) 1 (x.1, ↑x.2 - ↑rd_L)) (sideW 0 (lc_col 4 r) (-1) (x.1, ↑x.2 - ↑rd_L)) fun i e => S.low.fwd (Cen (State.B rule S)) (x.1, ↑x.2 - ↑rd_L) e (j, i)) ≤ …
  refine (s4_add (fun _ => by positivity) (fun _ => sideW_pos _ _ _ _) (fun _ => sideW_pos _ _ _ _) a b).trans_eq' ?_
  --> ⊢ ∑ y ∈ range rd_ns ×ˢ range (2 * rd_L + 1), (↑y.1 + 1) * s4 (sideW j (lc_row 4 r) 1 (y.1, ↑y.2 - ↑rd_L)) (sideW 0 (lc_col 4 r) (-1) (y.1, ↑y.2 - ↑rd_L)) ((fun i e => S.low.fwd B (y.1, ↑y.2 - ↑rd_L) e (j, i)) + fun i e => (Jet.c j) (kb (Cen (State.B rule S) - B) y.1 (↑y.2 - ↑rd_L + Q j) (↑y.2 - ↑rd_L) ↑i ↑e)) = ∑ x ∈ range rd_ns ×ˢ range (2 * rd_L + 1), …
  congr! 3; ext; /-> x✝² : ℕ × ℕ;  a✝ : x✝² ∈ range rd_ns ×ˢ range (2 * rd_L + 1);  x✝¹ x✝ : ↥(box X)  ⊢ ((fun i e => S.low.fwd B (x✝².1, ↑x✝².2 - ↑rd_L) e (j, i)) + fun i e => (Jet.c j) (kb (Cen (State.B rule S) - B) x✝².1 (↑x✝².2 - ↑rd_L + Q j) (↑x✝².2 - ↑rd_L) ↑i ↑e)) x✝¹ x✝ = S.low.fwd (Cen (State.B rule S)) (x✝².1, ↑x✝².2 - ↑rd_L) x✝ (j, x✝¹) -/ simp [Low.fwd, Low.km, kb, mul_sub, sub_mul, -rule_ev]

end
end Red
end

section -- Red.Box
/-! From the box and the quadrature rule to the true residuals. -/
namespace Red
noncomputable section
open Finset Trap Numerics
open Lc (Pro wt)
set_option maxHeartbeats 200000

variable {j : Fin 4} {q : Fin 3} {N v i k e : ℕ} {c d t : ℝ}

section
variable {ι κ : Type} [Fintype ι] [Fintype κ] [Pro ι] [Pro κ] {M M' : Ch.Mat ι κ} {p r : Set ι} {p' r' : Set κ}

/-- A weighted Schatten norm of some rows and columns. -/
def Part (j : Fin 4) (q : Fin 3) (i k : ℕ) (M : Ch.Mat ι κ) (p : Set ι) (p' : Set κ) (c : ℝ) : Prop :=
  Ch.RBd 0 q (fun _ : Unit => .of fun y x => p.indicator (wt i) y * p'.indicator (wt k) x * Jet.c j (M y x)) c

theorem Part.flip (h : Part j q i k M p p' c) : Part j q k i M.transpose p' p c := by
  simp only [Part, mul_comm (p'.indicator ..)]; /-> ⊢ Ch.RBd 0 q (fun x => Matrix.of fun y x => p.indicator (wt i) x * p'.indicator (wt k) y * (Jet.c j) (Matrix.transpose M y x)) c -/ exact Ch.RBd.flip h
theorem Part.any (h : Part j 2 i k M p p' c) (q) : Part j q i k M p p' c := Ch.RBd.mono h le_rfl q.le_last le_rfl
theorem Part.add (h : Part j q i k M' p p' c) (l : Part j 2 i k (M - M') p p' d) : Part j q i k M p p' (c + d) := by
  unfold Part; convert Ch.RBd.add h (l.any q) using 2; ext; /-> x✝ : Unit;  i✝ : ι;  j✝ : κ  ⊢ Matrix.of (fun y x => p.indicator (wt i) y * p'.indicator (wt k) x * (Jet.c j) (M y x)) i✝ j✝ = ((fun x => Matrix.of fun y x => p.indicator (wt i) y * p'.indicator (wt k) x * (Jet.c j) (M' y x)) + fun x => Matrix.of fun y x => p.indicator (wt i) y * p'.indicator (wt k) x * (Jet.c j) ((M - M') y x)) x✝ i✝ j✝ -/ simp [mul_sub]
theorem Part.rows (h : Part j q i k M (p ∩ r) p' c) (l : Part j 2 i k M (p \ r) p' d) : Part j q i k M p p' (rd_hyp c d) := by
  rw [Part, rbd_iff, rd_hyp, Real.sq_sqrt (by positivity)]
  --> ⊢ 0 ≤ √(c ^ 2 + d ^ 2) ∧ Ch.Sn q.rev (fun y x => p.indicator (wt i) y * p'.indicator (wt k) x * (Jet.c j) (M y x)) (c ^ 2 + d ^ 2)
  refine ⟨by positivity, .dual (by positivity) fun e => ?_⟩
  --> a✝ : ι✝ → κ → ℝ;  e : Ch.Sn q.rev.rev a✝ u✝
  --> ⊢ (Ch.pr a✝ fun y x => p.indicator (wt i) y * p'.indicator (wt k) x * (Jet.c j) (M y x)) ≤ (c ^ 2 + d ^ 2) * u✝
  grw [mul_comm, mul_add, ← e.holder (rbd_iff.1 h).2, ← e.holder (rbd_iff.1 (l.any q)).2]
  --> ⊢ … ≤ (Ch.pr a✝ fun y x => (p ∩ r).indicator (wt i) y * p'.indicator (wt k) x * (Jet.c j) (M y x)) + Ch.pr a✝ fun y x => (p \ r).indicator (wt i) y * p'.indicator (wt k) x * (Jet.c j) (M y x)
  simp only [Ch.pr, ← sum_add_distrib]; gcongr with _ _ y
  --> e : Ch.Sn q.rev.rev a✝² u✝;  i✝ : ι✝;  a✝¹ : i✝ ∈ univ;  y : ι;  a✝ : y ∈ univ
  --> ⊢ (a✝² i✝ ⬝ᵥ fun x => …) ^ 2 ≤ (a✝² i✝ ⬝ᵥ fun x => …) ^ 2 + (a✝² i✝ ⬝ᵥ fun x => …) ^ 2
  by_cases y ∈ r <;> by_cases y ∈ p <;> simp [*]
theorem Part.cols (h : Part j q i k M p (p' ∩ r') c) (l : Part j 2 i k M p (p' \ r') d) : Part j q i k M p p' (rd_hyp c d) := (h.flip.rows l.flip).flip

theorem Part.of_wn {α : Type} [Fintype α] {U v c} (h : wn U v ≤ c) (e : ι × κ → α) (hU : ∀ a, 0 ≤ U a) (ht : 0 ≤ t)
    (H : ∀ y ∈ p, ∀ x ∈ p', M y x = v (e (y, x)) ∧ (v (e (y, x)) ≠ 0 → wt i y ^ 2 * wt k x ^ 2 ≤ t * U (e (y, x))))
    (he : e.Injective) : Part j 2 i k M p p' (√t * Jet.c j c) := by
  obtain ⟨a, b⟩ := Real.sqrt_le_iff.1 ((c_jet ..).ge.trans (Jet.le_iff.1 h j))
  --> a : 0 ≤ (Jet.c j) c;  b : ∑ i, U i * (Jet.c j) (v i) ^ 2 ≤ (Jet.c j) c ^ 2
  refine rbd_iff.2 ⟨by positivity, sq_nonneg _, show _ ≤ _ from ?_⟩
  --> ⊢ (Ch.ssq fun y x => p.indicator (wt i) y * p'.indicator (wt k) x * (Jet.c j) (M y x)) ≤ (√t * (Jet.c j) c) ^ 2
  grw [mul_pow, Real.sq_sqrt ht, ← b, ← Ch.sum_inj he _ fun a => mul_nonneg (hU a) (sq_nonneg _), mul_sum, Fintype.sum_prod_type, Ch.ssq]
  --> ⊢ ∑ i_1, ∑ x, (p.indicator (wt i) i_1 * p'.indicator (wt k) x * (Jet.c j) (M i_1 x)) ^ 2 ≤ ∑ x, ∑ y, t * (U (e (x, y)) * (Jet.c j) (v (e (x, y))) ^ 2)
  gcongr 2 with y _ x
  --> y : ι;  a✝¹ : y ∈ univ;  x : κ;  a✝ : x ∈ univ
  --> ⊢ (p.indicator (wt i) y * p'.indicator (wt k) x * (Jet.c j) (M y x)) ^ 2 ≤ t * (U (e (y, x)) * (Jet.c j) (v (e (y, x))) ^ 2)
  have := hU (e (y, x))
  --> this : 0 ≤ U (e (y, x))
  by_cases! m : y ∈ p ∧ x ∈ p' ∧ v (e (y, x)) ≠ 0
  --> m : y ∈ p ∧ x ∈ p' ∧ v (e (y, x)) ≠ 0
  · obtain ⟨a, b⟩ := H y m.1 x m.2.1
    --> a : M y x = v (e (y, x));  b : v (e (y, x)) ≠ 0 → wt i y ^ 2 * wt k x ^ 2 ≤ t * U (e (y, x))
    grw [← mul_assoc, ← b m.2.2]; /-> ⊢ … ≤ wt i y ^ 2 * wt k x ^ 2 * (Jet.c j) (v (e (y, x))) ^ 2 -/ simp [m, a, mul_pow]
  --> m : y ∈ p → x ∈ p' → v (e (y, x)) = 0
  trans 0; swap; /-> ⊢ 0 ≤ t * (U (e (y, x)) * (Jet.c j) (v (e (y, x))) ^ 2) -/ positivity
  --> ⊢ (p.indicator (wt i) y * p'.indicator (wt k) x * (Jet.c j) (M y x)) ^ 2 ≤ 0
  by_cases y ∈ p <;> by_cases x ∈ p' <;> simp [*]
end

variable {X : Type} [Sp X] [Fintype X] [Pro X] {S : State X} {T : Site}

instance : Pro (Full X) := ⟨(Lc.no ·.1), 0⟩

def nn (i : ℕ) : Jet := jet fun j => √(rd_dec i j)
def prj (e n : ℕ) : Jet := jet (rd_pr e n ·)
theorem prj_succ (e n) : prj e (n + 1) = prj e n * nn (rd_dig e n) := by ext <;> simp [prj, nn, rd_pr.eq_1 e (n + 1), sum_range_succ]
theorem er_eq (n) : rd_er i k j v e n c = √(rd_ra i v * rd_ra k v * (rd_s 9 ^ (8 - 2 * n) * c)) * Jet.c j (prj e n) := by rw [prj, c_jet, rd_er]

def stack (N : ℕ) (A : Lab → FMat X X) : Ch.Mat (Ix X N) (Full X) := .of fun y => A (lab y.2) y.1
def m4 (S : State X) (N : ℕ) (T : Site) : Ch.Mat (Ix X N) (Ix X N) := .of fun y x => S.d4 rd_K N T (lab y.2) (lab x.2) y.1 x.1
def kbox : Set (Ix X N) := .univ ∩ {y | kk (lab y.2) < rd_K}
def qbox : Set (Ix X N) := .univ ∩ {y | chg y.1.1 - mm (lab y.2) ≤ rd_L} ∩ {y | -rd_L ≤ chg y.1.1 - mm (lab y.2)} ∩ {y | kk (lab y.2) < rd_K}

def SB (N : ℕ) (T : Site) (e u l r d : ℕ) (t : ℝ) : Prop := (rd_dig e 0 = d ∧ rd_dig e 1 = r ∧ rd_dig e 2 = u) ∧
  0 < rd_adm (rd_s u) (rd_s l) (rd_s r) (rd_s d) t ∧ siteNorm N T (rd_s u) (rd_s l) (rd_s r) (rd_s d) t ≤ prj e 0

variable [H : Fact MidNum.Facts] [ok : Fact (SiteNum.Facts ∧ ErrNum.Facts)] [Cls X] [DecidableEq X]

theorem sb (N e) (h : e < 11 := by decide) :
    SB N (if e < 4 then site rd_V - siteQ rule else site rd_V) e (rd_dig e 2) (rd_dig e 3) (rd_dig e 1) (rd_dig e 0) (rd_tw e) := by
  have a := ok.1.2.1 e h
  --> a : 0 < rd_adm (rd_leg e 2) (rd_leg e 3) (rd_leg e 1) (rd_leg e 0) (rd_tw e)
  have b : rd_tw e = 1 ∨ rd_leg e 2 = rd_leg e 3 := by unfold rd_tw; /-> ⊢ (if e = 8 then rd_t else if e = 9 then 1 / rd_t else 1) = 1 ∨ rd_leg e 2 = rd_leg e 3 -/ split_ifs <;> simp [rd_leg, rd_dig, *]
  refine ⟨by simp, a, ?_⟩; simp only [prj, fun j => (rd_pr.eq_1 e 0 j).trans (if_pos rfl), rd_sb]; split
  --> h✝ : e < 4
  --> ⊢ siteNorm N (site rd_V - siteQ rule) (rd_s (rd_dig e 2)) (rd_s (rd_dig e 3)) (rd_s (rd_dig e 1)) (rd_s (rd_dig e 0)) (rd_tw e) ≤ jet fun x => rd_site (↑x) (rd_n - 1) (rd_leg e 2) (rd_leg e 3) (rd_leg e 1) (rd_leg e 0) (rd_tw e)
  exacts [quad_le a b N ok.1.1.1, site_le a b N]

theorem s_pos (i) : 0 < rd_s i := by unfold rd_s lc_pw; /-> ⊢ 0 < if i = 9 then ap_theta ^ 2 else Real.exp ((↑(rd_key i) - 32768) * (Real.log 2 / 128)) -/ positivity [th_pos]
theorem t_pos : 0 < rd_t := Real.exp_pos _
theorem ra_pos : 0 < rd_ra i v := pow_pos (Real.exp_pos _) 2
theorem pp_pos (v) (a : X) : 0 < pp v a := by unfold pp tw; /-> ⊢ 0 < ww (rd_key (10 + v)) a 0 * if v = 2 then rd_t ^ (chg a).natAbs else 1 -/ split <;> simp [ww_pos, t_pos]

local macro "pos" : tactic => `(tactic| (intros; apply le_of_lt; simp (maxDischargeDepth := 4) only [mul_pos_iff_of_pos_left, lw_pos, one_pos, inv_pos, pow_pos,
  div_pos, rd_kt, s_pos, t_pos, ra_pos, ww_pos, pp_pos, *]))

theorem ww_ra (i v) (a : X) (d) : ww i a d ≤ rd_ra i v * ww (rd_key (10 + v)) a 0 * rd_s 9 ^ d :=
  (ww_le (A := rd_nc) (Nat.lt_succ_of_le (min_le_right (Lc.no a) lc_nx)) (by simp) i _ d).trans_eq (congrArg _ (pow_right_comm ..))
theorem wt_le (i v) (y : Ix X N) : wt i y ^ 2 ≤ rd_ra i v * ww (rd_key (10 + v)) y.1.1 0 * (rd_s 9 ^ 2 * lw (rd_s 9) 1 (lab y.2)) := by
  refine (ww_ra i v y.1.1 (deg (lab y.2))).trans ?_
  --> ⊢ … * rd_s 9 ^ deg (lab y.2) ≤ rd_ra i v * ww (rd_key (10 + v)) y.1.fst 0 * …
  rw [lw_one, ← pow_add]; gcongr; /-> ⊢ 0 ≤ rd_ra i v * ww (rd_key (10 + v)) y.1.fst 0 -/ pos
  --> ⊢ 1 ≤ rd_s 9
  exacts [one_le_pow₀ H.1.1.1, by rw [deg_eq, mm, kk]; /-> ⊢ (↑(lab y.2).1 - ↑(lab y.2).2.1).natAbs + 2 * min (lab y.2).1 (lab y.2).2.1 + ↑(fd (lab y.2).2.2) ≤ 2 + ((lab y.2).1 + (lab y.2).2.1) -/ omega]

variable (D : Decay S) (F : Fits rd_K N X X)
include D F

theorem Decay.tn (v) (h : v < 3) : tn N (S.Fu rd_K) (rd_s (2 * v))⁻¹ (pp v) (pp 0) ≤ nn (2 * v) ∧
    tn N (S.Vl rd_K) (rd_s (2 * v + 1))⁻¹ (pp 0)⁻¹ (pp v) ≤ nn (2 * v + 1) := by
  simp only [tn_up, tn_full F, s_pos, Jet.le_iff, bn, nn, c_jet, ← forall_and, Pi.inv_apply]
  refine fun j => (D v h j).imp ?_ ?_ <;> refine fun k => Real.sqrt_le_sqrt (k.trans' ?_) <;> dsimp only [fro]
  --> j : Fin 4;  k : fro rd_K (fun a b d => pp v a * pp 0 b / rd_s (2 * v) ^ d) S.F j ≤ rd_dec (2 * v) ↑j
  --> ⊢ ∑ k ∈ range rd_K, ∑ f, ∑ a, ∑ b, (↑(spin b) + 1) * ↑(cg (spin a) (spin b) f) * (pp v a * pp 0 b / rd_s (2 * v) ^ dg j k 0 a b) * (Jet.c j) (S.F k f a b) ^ 2 ≤ ∑ k ∈ range rd_K, ∑ f, ∑ a, ∑ b, (↑(spin b) + 1) * ↑(cg (spin a) (spin b) f) * (pp v a * pp 0 b / rd_s (2 * v) ^ dg j k f a b) * (Jet.c j) (S.F k f a b) ^ 2
  all_goals
    gcongr ∑ _ ∈ _, ∑ _, ∑ a, ∑ b, _ * (_ / ?_) * _ with _ _ _ _ a _ b
    exacts [by simp [pp_pos, le_of_lt], pow_pos (s_pos _) _, pow_le_pow_of_le_one (s_pos _).le (ok.1.2.2.1.2.2 _ (by omega)) le_self_add]

theorem Decay.func : |S.fn (site rd_V) rd_K N - S.func rule| ≤ prj 2 4 :=
  (func_le (s := rd_s 1) F (pp_pos 0) (sb N 2).2.1 (sb N 2).2.2 ((tn_up ..).trans_le (D.tn F 0 three_pos).2)).trans_eq (by simp [prj_succ, rd_dig]; /-> ⊢ nn 1 * (prj 2 0 * (nn 1 * nn 1) * nn 1) = prj 2 0 * nn 1 * nn 1 * nn 1 * nn 1 -/ ring)

theorem Decay.size : wn (fun i : Leg N × Ix X N × Ix X N => Lc.th i.1 ^ 2 / (rd_ra 0 0 * rd_ra 0 0 * (rd_s 9 ^ 6 * 1)))
    (fun i => ∑ d : Leg N, site rd_V (lab i.1) (lab i.2.1.2) (lab i.2.2.2) (lab d) * S.Fu rd_K (lab d) i.2.1.1 i.2.2.1) ≤ prj 10 1 := by
  rw [prj_succ]
  --> ⊢ … ≤ prj 10 0 * nn (rd_dig 10 0)
  refine (wn_mul (fun i d => (i.1, i.2.1.2, i.2.2.2, d)) (fun i d => (d, i.2.1.1, i.2.2.1)) (fun _ => ?_) ?_ ?_ (fun _ => div_nonneg (sq_nonneg _) (by pos))
    fun (u, y, x) d => div_le_of_le_mul₀ (by pos) ?_ ?_).trans (mul_le_mul_jet (sb N 10 |> @id (SB N (site rd_V) 10 9 9 9 0 1)).2.2 (D.tn F 0 three_pos).1)
  --> x✝ : Leg N × Ix X N × Ix X N
  --> ⊢ ∑ d, site rd_V (lab x✝.1) (lab x✝.2.1.2) (lab x✝.2.2.2) (lab d) * State.Fu rd_K S (lab d) x✝.2.1.1 x✝.2.2.1 = ∑ k, site rd_V (lab (x✝.1, x✝.2.1.2, x✝.2.2.2, k).1) (lab (x✝.1, x✝.2.1.2, x✝.2.2.2, k).2.1) (lab (x✝.1, x✝.2.1.2, x✝.2.2.2, k).2.2.1) (lab (x✝.1, x✝.2.1.2, x✝.2.2.2, k).2.2.2) * State.Fu rd_K S (lab (k, x✝.2.1.1, x✝.2.2.1).1) (k, x✝.2.1.1, x✝.2.2.1).2.1 (k, x✝.2.1.1, x✝.2.2.1).2.2
  rfl; pos; pos; /-> x✝ : Leg N × Ix X N × Ix X N;  d u : Leg N;  y x : Ix X N  ⊢ (long) -/ pos
  --> x✝ : Leg N × Ix X N × Ix X N;  d u : Leg N;  y x : Ix X N  ⊢ (long)
  have o (y : Ix X N) : wt 0 y = Lc.th y.2 := by simp [wt, lc_k, lc_pw]; /-> ⊢ ap_theta ^ Lc.dg y = Lc.th y.2 -/ rfl
  have l (s : Leg N) : 1 ≤ Lc.th s ^ 2 := one_le_pow₀ (one_le_pow₀ H.1.1.1)
  have m : 1 ≤ rd_s 9 ^ 2 * lw (rd_s 9) 1 (lab y.2) := by rw [lw_one, ← pow_add]; /-> ⊢ 1 ≤ rd_s 9 ^ (2 + ((lab y.2).1 + (lab y.2).2.1)) -/ exact one_le_pow₀ (one_le_pow₀ H.1.1.1)
  convert mul_le_mul (mul_le_mul (wt_le 0 0 (y.1, u)) ((l _).trans (o x ▸ wt_le 0 0 x)) zero_le_one (by pos)) m zero_le_one (by pos) using 1
  --> ⊢ Lc.th (u, y, x).1 ^ 2 = wt 0 (y.1, u) ^ 2 * 1 * 1
  · simp [o]
  have := s_pos 0; simp only [lw_one, inv_pow, pp, tw]; norm_num; /-> this : 0 < rd_s 0  ⊢ (long) -/ field_simp

theorem Decay.e3 {M : Ch.Mat (Ix X N) (Full X)} {p l} (hv : v < 2) (h : SB N T e (2 * v + 1) l 1 (2 * v) 1) (hc : 0 < c)
    (H : ∀ y ∈ p, M y = (∑ u : Leg N, S.cb rd_K N T (lab y.2) (lab u) * S.Vl rd_K (lab u)) y.1 ∧ lw (rd_s 9) 1 (lab y.2) ≤ c * lw (rd_s l) 1 (lab y.2)) :
    Part j 2 i k M p .univ (rd_er i k j v e 3 c) := by
  obtain ⟨a, b⟩ := D.tn F v (by omega)
  --> a : Red.tn N (State.Fu rd_K S) (rd_s (2 * v))⁻¹ (pp v) (pp 0) ≤ nn (2 * v)
  --> b : Red.tn N (State.Vl rd_K S) (rd_s (2 * v + 1))⁻¹ (pp 0)⁻¹ (pp v) ≤ nn (2 * v + 1)
  simp only [er_eq, prj_succ, h.1, mul_assoc (prj ..)]
  --> ⊢ Part j 2 i k M p Set.univ (√(rd_ra i v * rd_ra k v * (rd_s 9 ^ (8 - 2 * 3) * c)) * (Jet.c j) (prj e 0 * (nn (2 * v) * nn 1 * nn (2 * v + 1))))
  refine .of_wn (con3_le (pp_pos v) (pp_pos v) (pp_pos 0) h.2.1 h.2.2 a (D.tn F 0 three_pos).2 b |>.trans_eq (mul_assoc ..)) (fun i => (i.1.2, i.1.1, i.2)) (by pos) (by pos)
    (fun y m x _ => ⟨congrFun (H y m).1 x, fun _ => (mul_le_mul (wt_le i v y) (ww_ra k v x.1 0) (sq_nonneg _) (by pos)).trans ?_⟩) fun _ => by grind
  --> y : Ix X N;  m : y ∈ p;  x : Full X;  x✝¹ : x ∈ Set.univ
  --> x✝ : (fun l => ∑ u, con N T (State.Fu rd_K S) (State.Vl rd_K S) l (lab u) * State.Vl rd_K S (lab u)) (lab ((y, x).1.2, (y, x).1.1, (y, x).2).1) ((y, x).1.2, (y, x).1.1, (y, x).2).2.1 ((y, x).1.2, (y, x).1.1, (y, x).2).2.2 ≠ 0
  --> ⊢ rd_ra i v * ww (rd_key (10 + v)) y.1.fst 0 * (rd_s 9 ^ 2 * lw (rd_s 9) 1 (lab y.2)) * (rd_ra k v * ww (rd_key (10 + v)) x.fst 0 * rd_s 9 ^ 0) ≤ rd_ra i v * rd_ra k v * (rd_s 9 ^ (8 - 2 * 3) * c) * (pp v ((y, x).1.2, (y, x).1.1, (y, x).2).2.1.fst * pp v ((y, x).1.2, (y, x).1.1, (y, x).2).2.2.fst * lw (rd_s l) 1 (lab ((y, x).1.2, (y, x).1.1, (y, x).2).1))
  grw [(H y m).2]; simp only [pp, tw, if_neg hv.ne]; /-> ⊢ … * (rd_s 9 ^ 2 * (c * lw (rd_s l) 1 (lab y.2))) * … ≤ … * (ww (rd_key (10 + v)) y.1.fst 0 * 1 * (ww (rd_key (10 + v)) x.fst 0 * 1) * lw (rd_s l) 1 (lab y.2)) -/ exact le_of_eq (by ring)
  --> ⊢ 0 ≤ rd_ra i v * ww (rd_key (10 + v)) y.1.fst 0
  all_goals pos

theorem Decay.d3 (h : Part j q i k (stack N (S.d3 rd_K N (siteQ rule))) kbox .univ d) (v) (hv : v < 2) :
    Part j q i k (stack N (S.d3 rd_K N (site rd_V))) .univ .univ (rd_d3 i k j v d) := by
  obtain ⟨a, b⟩ : SB N (site rd_V - siteQ rule) v (2 * v + 1) 9 1 (2 * v) 1 ∧ SB N (site rd_V) (4 + v) (2 * v + 1) (6 + v) 1 (2 * v) 1 := by
    interval_cases v; /-> hv : 0 < 2  ⊢ SB N (site rd_V - siteQ rule) 0 (2 * 0 + 1) 9 1 (2 * 0) 1 ∧ SB N (site rd_V) (4 + 0) (2 * 0 + 1) (6 + 0) 1 (2 * 0) 1 -/ exacts [⟨sb N 0, sb N 4⟩, ⟨sb N 1, sb N 5⟩]
  refine (h.add (D.e3 F hv a one_pos fun y _ => ⟨congrFun (S.d3_sub ..) _, by simp⟩)).rows
    (D.e3 F hv b (by simp [rd_kt, s_pos]) fun y m => ⟨congrFun (sub_eq_self (G := FMat X X) |>.2 ?_) _, lw_tail (s_pos 9) (ok.1.2.2.1.1 v (by omega)) m.2⟩)
  --> y : Ix X N;  m : y ∈ Set.univ \ {y | kk (lab y.2) < rd_K}  ⊢ State.Vl rd_K S (lab y.2) * un S.C 0 = 0
  exact mul_eq_zero_of_left (if_neg m.2) _

theorem Decay.e4 {M : Ch.Mat (Ix X N) (Ix X N)} {p p'} (v e T u l t c) (h : SB N T e u l (2 * v + 1) (2 * v) t)
    (H : ∀ y ∈ p, ∀ x ∈ p', M y x = S.cb rd_K N T (lab y.2) (lab x.2) y.1 x.1 ∧ (S.cb rd_K N T (lab y.2) (lab x.2) y.1 x.1 ≠ 0 →
      lw (rd_s 9) 1 (lab y.2) * lw (rd_s 9) 1 (lab x.2) ≤ c * (tw v y.1.1 * lw (rd_s l) t (lab y.2)) * (tw v x.1.1 * lw (rd_s u) t (lab x.2))))
    (hv : v < 3 := by decide) (hc : 0 < c := by simp [rd_kt, s_pos, t_pos]) : Part j 2 i k M p p' (rd_er i k j v e 2 c) := by
  have : 0 < t := by simp only [adm h.2.1]
  simp only [er_eq, prj_succ, h.1, mul_assoc (prj ..)]
  --> ⊢ Part j 2 i k M p p' (√(rd_ra i v * rd_ra k v * (rd_s 9 ^ (8 - 2 * 2) * c)) * (Jet.c j) (prj e 0 * (nn (2 * v) * nn (2 * v + 1))))
  refine .of_wn (con_le h.2.1 (pp_pos v) (pp_pos v) (pp_pos 0) h.2.2 (D.tn F v hv).1 (D.tn F v hv).2) (·) (by pos) (by pos)
    (fun y m x n => (H y m x n).imp id fun a b => ?_) fun _ _ => id
  --> y : Ix X N;  m : y ∈ p;  x : Ix X N;  n : x ∈ p'
  --> a : State.cb rd_K N S T (lab y.2) (lab x.2) y.1 x.1 ≠ 0 → lw (rd_s 9) 1 (lab y.2) * lw (rd_s 9) 1 (lab x.2) ≤ c * (tw v y.1.fst * lw (rd_s l) t (lab y.2)) * (tw v x.1.fst * lw (rd_s u) t (lab x.2))
  --> b : con N T (State.Fu rd_K S) (State.Vl rd_K S) (lab (y, x).1.2) (lab (y, x).2.2) (y, x).1.1 (y, x).2.1 ≠ 0
  --> ⊢ wt i y ^ 2 * wt k x ^ 2 ≤ rd_ra i v * rd_ra k v * (rd_s 9 ^ (8 - 2 * 2) * c) * (pp v (y, x).1.1.fst * pp v (y, x).2.1.fst * (lw (rd_s l) t (lab (y, x).1.2) * lw (rd_s u) t (lab (y, x).2.2)))
  refine (mul_le_mul (wt_le i v y) (wt_le k v x) (sq_nonneg _) (by pos)).trans ?_
  --> ⊢ rd_ra i v * ww (rd_key (10 + v)) y.1.fst 0 * (rd_s 9 ^ 2 * lw (rd_s 9) 1 (lab y.2)) * (rd_ra k v * ww (rd_key (10 + v)) x.1.fst 0 * (rd_s 9 ^ 2 * lw (rd_s 9) 1 (lab x.2))) ≤ …
  simp only [pp, show 8 - 2 * 2 = 4 from rfl]; linarith only [mul_le_mul_of_nonneg_left (a b)
    (show 0 ≤ rd_ra i v * rd_ra k v * (rd_s 9 ^ 4 * ww (rd_key (10 + v)) y.1.1 0 * ww (rd_key (10 + v)) x.1.1 0) by pos)]

theorem Decay.d4 (h : Part j q i k (m4 S N (siteQ rule)) kbox qbox d) : Part j q i k (m4 S N (site rd_V)) .univ .univ (rd_d4 i k j d) := by
  have K {l} := lw_tail (K := rd_K) (x := l) (s_pos 9) (ok.1.2.2.1.1 2 (by simp))
  --> K : ∀ {l : Lab}, ¬kk l < rd_K → lw (rd_s 9) 1 l ≤ (rd_s 9 / rd_s (6 + 2)) ^ (2 * rd_K) * lw (rd_s (6 + 2)) 1 l
  refine ((((h.add (D.e4 F 1 3 _ 9 9 1 1 (sb N 3) fun _ _ _ _ => by simp [tw, m4, State.d4, ← S.cb_sub])).rows
    (D.e4 F 1 6 (site rd_V) 9 8 1 (rd_kt 2) (sb N 6) ?_)).cols (D.e4 F 1 7 (site rd_V) 8 9 1 (rd_kt 2) (sb N 7) ?_)).cols
    (D.e4 F 2 8 (site rd_V) 9 9 rd_t (1 / rd_t ^ (2 * rd_L + 1)) (sb N 8) ?_)).cols (D.e4 F 2 9 (site rd_V) 9 9 (1 / rd_t) (1 / rd_t ^ (2 * rd_L + 1)) (sb N 9) ?_) <;>
    refine fun y m x n => ⟨S.d4_out _ (fun a => (state a).1.1.2.trans_le inf_le_left) _ (by simp at m n ⊢; omega), fun z => ?_⟩
  --> y : Ix X N;  m : y ∈ Set.univ \ {y | kk (lab y.2) < rd_K};  x : Ix X N;  n : x ∈ qbox
  --> z : State.cb rd_K N S (site rd_V) (lab y.2) (lab x.2) y.1 x.1 ≠ 0
  --> ⊢ lw (rd_s 9) 1 (lab y.2) * lw (rd_s 9) 1 (lab x.2) ≤ rd_kt 2 * (tw 1 y.1.fst * lw (rd_s 8) 1 (lab y.2)) * (tw 1 x.1.fst * lw (rd_s 9) 1 (lab x.2))
  · grw [K m.2]; simp [tw, rd_kt]; /-> ⊢ 0 ≤ lw (rd_s 9) 1 (lab x.2) -/ pos
  --> y : Ix X N;  m : y ∈ Set.univ;  x : Ix X N
  --> n : x ∈ (Set.univ ∩ {y | chg y.1.fst - mm (lab y.2) ≤ ↑rd_L} ∩ {y | -↑rd_L ≤ chg y.1.fst - mm (lab y.2)}) \ {y | kk (lab y.2) < rd_K}
  --> z : State.cb rd_K N S (site rd_V) (lab y.2) (lab x.2) y.1 x.1 ≠ 0
  --> ⊢ lw (rd_s 9) 1 (lab y.2) * lw (rd_s 9) 1 (lab x.2) ≤ rd_kt 2 * (tw 1 y.1.fst * lw (rd_s 9) 1 (lab y.2)) * (tw 1 x.1.fst * lw (rd_s 8) 1 (lab x.2))
  · grw [K n.2]; simp [tw, rd_kt, mul_assoc, mul_left_comm]; /-> ⊢ 0 ≤ lw (rd_s 9) 1 (lab y.2) -/ pos
  --> y : Ix X N;  m : y ∈ Set.univ;  x : Ix X N
  --> n : x ∈ (Set.univ ∩ {y | chg y.1.fst - mm (lab y.2) ≤ ↑rd_L}) \ {y | -↑rd_L ≤ chg y.1.fst - mm (lab y.2)}
  --> z : State.cb rd_K N S (site rd_V) (lab y.2) (lab x.2) y.1 x.1 ≠ 0
  --> ⊢ lw (rd_s 9) 1 (lab y.2) * lw (rd_s 9) 1 (lab x.2) ≤ 1 / rd_t ^ (2 * rd_L + 1) * (tw 2 y.1.fst * lw (rd_s 9) rd_t (lab y.2)) * (tw 2 x.1.fst * lw (rd_s 9) rd_t (lab x.2))
  all_goals
    rw [← S.cb_hom, pr_apply] at z
    have := charge_cases (chg y.1.1 - chg x.1.1 - (mm (lab y.2) - mm (lab x.2)))
    have t := t_pos; have := s_pos 9
    simp only [lw_one, one_div, lw_eq _ t.ne', lw_eq _ (inv_ne_zero t.ne'), inv_zpow', tw, if_true, ← zpow_natCast rd_t]; field_simp
    simp only [← zpow_add₀ t.ne']; refine zpow_le_zpow_right₀ ok.1.2.2.1.2.1 ?_
    simp at n; clear h K; grind

end
end Red
end

section -- Ch.Site
/-! The site tensor is invariant under a quarter turn. -/
namespace Ch
noncomputable section
open Finset Matrix
open Trap hiding par
open Red (fcj fsg Full un)

variable {N L : ℕ} (V : ℝ)

instance : Met (Leg N) where
  cj s := (s.2.1, s.1, fcj s.2.2)
  sg s := fsg (fcj s.2.2)
  cj_cj := by simp
  sg_eq s := by generalize s.2.2 = f; revert f; /-> ⊢ ∀ (f : Fin 4), ↑(fsg (fcj f)) = 1 ∨ ↑(fsg (fcj f)) = -1 -/ norm_cast

theorem sg_mul (s : Leg N) (x) : sg s * x = (fsg (fcj s.2.2) : ℝ) • x := by simp [sg, Algebra.smul_def]
theorem par_mul (s : Leg N) (x) : par s * x = Trap.par (lab s) • x := by
  obtain ⟨_, _, f⟩ := s; /-> fst✝¹ fst✝ : Fin (N + 1);  f : Fin 4  ⊢ par (fst✝¹, fst✝, f) * x = Trap.par (lab (fst✝¹, fst✝, f)) • x -/ fin_cases f <;> simp [par, sg, cj, fsg, fcj, Trap.par, lab]

theorem site_rot : Rot (siteN V N) (siteN V N) := fun u l r d => by
  --> ⊢ siteN V N u l r d = sg l * sg r * siteN V N (cj l) d u (cj r)
  have h (η u l r d) : fer η u l r d = fsg (fcj l) * fsg (fcj r) * fer η (fcj l) d u (fcj r) := by
    have e : ∀ f, gdual (fcj f) = (fsg (fcj f) : ℝ) • gfwd f ∧ (fsg (fcj f) : ℝ) ^ 2 = 1 := by simp [Fin.forall_fin_succ, gfwd, gdual, fsg, fcj]
    simp only [fer, e]; generalize gfwd u = u, gfwd r = x, gdual d = d
    --> u x d : Fin 4 → ℝ
    --> ⊢ gmul (gmul (gmul u x) d) (gdual l) 0 + sig η * gmul (gmul (gmul u x) d) (gdual l) 3 = ↑(fsg (fcj l)) * ↑(fsg (fcj r)) * (gmul (gmul (gmul (gfwd (fcj l)) u) (↑(fsg (fcj r)) • x)) d 0 + sig η * gmul (gmul (gmul (gfwd (fcj l)) u) (↑(fsg (fcj r)) • x)) d 3)
    fin_cases l <;> simp [gmul] <;> ring_nf <;> rw [(e r).2] <;> simp [gfwd, gdual, fsg, fcj] <;> ring
  rw [mul_assoc, sg_mul, sg_mul]; simp only [siteN, site, smul_sum, smul_smul, h _ (lab u).2.2]
  refine sum_congr rfl fun _ _ => ?_; simp only [lab, cj]; /-> x✝¹ : Bool;  x✝ : x✝¹ ∈ univ  ⊢ (long) -/ ring_nf

variable {X : Type} [Fintype X] [DecidableEq X]

theorem Frame.ring_eq {S : Frame (Leg N) X} (h : S.T = siteN V N) : S.ring L = transfer V L N := by
  simp only [ring, h, par_mul]; /-> ⊢ (of fun u d => ∑ x, Trap.par (lab x) • hrow (siteN V N) L u x x d) = transfer V L N -/ rfl
theorem isEven_iff {ψ : Row L N → Jet} : IsEven ψ ↔ ∀ s, par s * ψ s = ψ s := by
  have h (s : Leg N) := par_mul s 1
  --> h : ∀ (s : Leg N), par s * 1 = Trap.par (lab s) • 1
  simp only [Algebra.smul_def, mul_one] at h
  --> h : ∀ (s : Leg N), par s = (algebraMap ℝ Jet) (Trap.par (lab s))
  simp only [IsEven, par_word, h, Algebra.smul_def, map_prod]

variable [Red.Sp X] (S : Red.State X) (K N : ℕ)

def spinSign : Mat (Full X) (Full X) := diagonal fun a => (-1) ^ Red.spin a.1

theorem sign_ok {M : Mat (Full X) (Full X)} (f) (h : ∀ a b, ¬Red.ok (Red.spin a.1) (Red.spin b.1) f → M a b = 0) :
    spinSign * M = (-1 : Jet) ^ f.1 • (M * spinSign) := Matrix.ext fun a b => by
  --> ⊢ (spinSign * M) a b = ((-1) ^ ↑f • (M * spinSign)) a b
  obtain k | k := or_iff_not_imp_left.2 (h a b) <;> simp [spinSign, *]
  --> k : Red.ok (Red.spin a.fst) (Red.spin b.fst) f
  --> ⊢ (-1) ^ Red.spin a.fst * M a b = (-1) ^ ↑f * (M a b * (-1) ^ Red.spin b.fst)
  have : (-1 : Jet) ^ _ = (-1) ^ f.1 * (-1) ^ _ := mod_cast Red.pow_ok k
  --> this : (-1) ^ Red.spin b.fst = (-1) ^ ↑f * (-1) ^ Red.spin a.fst
  rw [this]; ring_nf; /-> ⊢ M a b * (-1) ^ Red.spin a.fst = M a b * (-1) ^ Red.spin a.fst * (-1) ^ (↑f * 2) -/ simp

/-- The frame of a reduced state. Its `Ci` is the exact inverse. -/
def frame (h : IsUnit (un S.C 0)) : Frame (Leg N) (Full X) where
  T := siteN V N
  rot := site_rot V
  F s := S.Fu K (lab s)
  C := un S.C 0
  Ci := ↑h.unit⁻¹
  π := spinSign
  inv := h.mul_val_inv
  ππ := by simp [spinSign, ← mul_pow]
  πC := by simpa using sign_ok (M := un S.C 0) 0 fun _ _ h => by simp [un, Red.th_ok (f := 0) h]
  πF s := by
    --> ⊢ spinSign * (fun s => Red.State.Fu K S (lab s)) s = par s • ((fun s => Red.State.Fu K S (lab s)) s * spinSign)
    rw [sign_ok (Red.fd (fcj s.2.2)) fun _ _ h => by simp [Red.up, Red.full_ok (s := Red.cj (lab s)) _ h]]
    --> ⊢ (-1) ^ ↑(Red.fd (fcj s.2.2)) • … = par s • ((fun s => Red.State.Fu K S (lab s)) s * spinSign)
    obtain ⟨_, _, f⟩ := s; /-> fst✝¹ fst✝ : Fin (N + 1);  f : Fin 4  ⊢ (-1) ^ ↑(Red.fd (fcj (fst✝¹, fst✝, f).2.2)) • ((fun s => Red.State.Fu K S (lab s)) (fst✝¹, fst✝, f) * spinSign) = par (fst✝¹, fst✝, f) • ((fun s => Red.State.Fu K S (lab s)) (fst✝¹, fst✝, f) * spinSign) -/ fin_cases f <;> simp [par, sg, cj, fsg, fcj, Red.fd]

variable {V K N S} {h : IsUnit (un S.C 0)}

theorem frame_low (s) : low (frame V S K N h).F s = Red.full K S.F (lab s) := by
  obtain ⟨_, _, f⟩ := s; /-> fst✝¹ fst✝ : Fin (N + 1);  f : Fin 4  ⊢ low (frame V S K N h).F (fst✝¹, fst✝, f) = Red.full K S.F (lab (fst✝¹, fst✝, f)) -/ fin_cases f <;> simp [frame, low, Red.up, sg, cj, fsg, fcj, Red.cj, lab]
theorem frame_V (a b) : (frame V S K N h).V a b = S.Vl K (lab a.2) a.1 b := by
  rw [S.Vl_eq, ← frame_low (V := V) (h := h)]; /-> ⊢ (frame V S K N h).V a b = (un S.C 0 * low (frame V S K N h).F a.2) a.1 b -/ simp [Frame.V, hd, low, frame]
theorem frame_Vs (a b) : (frame V S K N h).Vs a b = S.Vs K (lab b.2) a b.1 := by rw [S.Vs_eq]; /-> ⊢ (frame V S K N h).Vs a b = (Red.State.Fu K S (lab b.2) * un S.C 0) a b.1 -/ rfl
theorem Frame.C'_apply {α X} [Fintype α] [Met α] [Fintype X] [DecidableEq X] (S : Frame α X) (a b) :
    S.C' a b = (∑ r, ∑ d, S.T b.2 a.2 r d • (S.F d * of fun x => S.V (x, r))) a.1 b.1 := by sums [Frame.C', tl, Frame.A, lift]
theorem frame_C' (a b) : (frame V S K N h).C' a b = S.cb K N (site V) (lab a.2) (lab b.2) a.1 b.1 := by
  simp only [Frame.C'_apply, funext (frame_V _)]; /-> ⊢ (∑ x, ∑ x_1, (frame V S K N h).T b.2 a.2 x x_1 • ((frame V S K N h).F x_1 * of fun x_2 => Red.State.Vl K S (lab x) x_2)) a.1 b.1 = … -/ rfl

end
end Ch
end

section -- Ch.JobF
/-! Weighted column norms of F. -/
namespace Ch
noncomputable section
open Finset Numerics
open Trap hiding par
open Red hiding cj Mat Ten con pr rev rule
open Lc (Pro no j3)
set_option maxHeartbeats 200000

variable {X Y Z σ : Type} [Fintype Y] [Fintype Z] [Fintype σ] {N : ℕ}
seal ch_nrm ch_fg ch_gram ch_w ch_fi ch_fw ch_U ch_cg

def md (s : Lab) : ℕ := (s.1 + 11 * s.2.1) % 12
def legL (s : Lab) : ℕ := ch_leg (md s) (deg s)
def legU (s : Lab) : ℕ := ch_U (md s) (2 * kk s + fd s.2.2)
theorem leg_lt (m d) : ch_leg m d < 8 := by grind [ch_leg]
theorem U_lt (m d) : ch_U m d < 8 := by rw [ch_U]; /-> ⊢ ch_leg m (min m (12 - m) + d) < 8 -/ apply leg_lt

/-- The class of an index is 8 cell + the class of its leg. -/
def Job (b J : ℕ) (M : Leg N → Mat Y Y) (κ : Y → ℕ) : Prop := Bd 0 0 (fun u => .of fun y x =>
  (Lc.th u * ch_w b J 1 (κ y / 8) (legU (lab (cj u)) * 8 + κ y % 8) * ch_w b J 0 (κ x / 8) (κ x % 8)) • M u y x) (job b J)

theorem Bd.shrink {M M' : σ → Mat Y Z} {c} (h : Bd 0 0 M c) (t : σ → Y → ℝ) (k : ∀ s y, t s y ^ 2 ≤ 1 ∧ ∀ z, M' s y z = t s y • M s y z) : Bd 0 0 M' c :=
  bd_col.2 ⟨h.nonneg, fun j v => by
    --> ⊢ ∑ s, ∑ x, (∑ y, (Jet.c j) (M' s x y) * v y) ^ 2 ≤ (Jet.c j) c ^ 2 * ∑ y, v y ^ 2
    grw [← (bd_col.1 h).2]; simp only [(k _ _).2, map_smul, smul_eq_mul, mul_assoc, ← mul_sum, mul_pow]; gcongr 2; /-> x✝ : σ;  a✝¹ : x✝ ∈ univ;  x : Y;  a✝ : x ∈ univ  ⊢ t x✝ x ^ 2 * (∑ i, (Jet.c j) (M x✝ x i) * v i) ^ 2 ≤ (∑ y, (Jet.c j) (M x✝ x y) * v y) ^ 2 -/ grw [(k ..).1, one_mul]⟩

theorem le_jm (f : ℕ → ℝ) (j : Fin 4) : f j ≤ Jet.c j (jm f) := by fin_cases j <;> simp [jm]
theorem le_sqrt {x y : ℝ} (h : x ≤ y) : x ≤ √y ^ 2 := Real.sq_sqrt' ▸ le_max_of_le_left h
theorem Bd.of_jm {M : σ → Mat Y Z} {f : ℕ → ℝ} (h : ∀ (j : Fin 4) (v : Z → ℝ), ∑ s, ∑ y, (∑ z, Jet.c j (M s y z) * v z) ^ 2 ≤ ∑ z, f j * v z ^ 2) :
    Bd 0 0 M (jm fun j => √(f j)) := bd_col.2 ⟨nonneg_iff.2 fun j => (le_jm _ j).trans' (Real.sqrt_nonneg _), fun j v => by
  --> ⊢ ∑ s, ∑ x, (∑ y, (Jet.c j) (M s x y) * v y) ^ 2 ≤ (Jet.c j) (jm fun j => √(f j)) ^ 2 * ∑ y, v y ^ 2
  grw [h, ← mul_sum, ← le_jm, ← le_sqrt le_rfl]⟩

theorem le_top {n i c} (f : ℕ → ℕ) (h : i < n) : f i ≤ c + ∑ i ∈ range n, (f i - c) := by
  grw [← single_le_sum (by simp) (mem_range.2 h)]; /-> ⊢ f i ≤ c + (f i - c) -/ omega
theorem le_ceil (a : ℕ) {n} (h : 0 < n := by omega) : a ≤ (a / n + 1) * n := by linarith [Nat.lt_mul_div_succ a h]

theorem pair_eq (j A B C U) : ch_pair j A B C U = ∑ k ∈ range rd_K, ∑ f ∈ range 3,
    if ch_U (ch_md j (ch_q A) (ch_q B)) (2 * k + f) = U then ch_cg (ch_sp A) (ch_sp B) f * (ch_nrm 1 j A B f k * ch_nrm 1 j A C f k) else 0 := by
  refine sum_subset_zero_on_sdiff (by split <;> simp) (fun k m => sum_eq_zero fun f _ => if_neg ?_) fun k _ => sum_congr rfl fun f _ => by split <;> simp [*]
  --> k : ℕ
  --> m : k ∈ range rd_K \ range (if ch_leg (ch_md j (ch_q A) (ch_q B)) 4 = U then rd_K else min 2 rd_K)
  --> f : ℕ;  x✝ : f ∈ range 3  ⊢ ¬ch_U (ch_md j (ch_q A) (ch_q B)) (2 * k + f) = U
  simp only [mem_sdiff, mem_range, ch_U] at m ⊢; split at m; omega; /-> h✝ : ¬ch_leg (ch_md j (ch_q A) (ch_q B)) 4 = U;  m : k < rd_K ∧ ¬k < min 2 rd_K  ⊢ ¬ch_leg (ch_md j (ch_q A) (ch_q B)) (min (ch_md j (ch_q A) (ch_q B)) (12 - ch_md j (ch_q A) (ch_q B)) + (2 * k + f)) = U -/ grind [ch_leg]

variable [H : Ok]

theorem fjob_le (J j) {B} (h : B < ch_N) : (∑ k ∈ range rd_K, ∑ f ∈ range 3, ∑ A ∈ range ch_N, ∑ i ∈ range (ch_len 1 B),
    ch_w 0 J 1 (ch_ce A) (ch_U (ch_md j (ch_q A) (ch_q B)) (2 * k + f) * 8) ^ 2 * (ch_cg (ch_sp A) (ch_sp B) f * (ch_nrm 1 j A B f k * ch_nrm 1 j A (ch_lo 1 B + i) f k)) *
      (ch_fy J j 11 (ch_lo 1 B + i) + 4096) * ch_fi J B : ℕ) ≤ ch_fjob J j * (2 ^ 44 * (ch_fy J j 11 B + 4096)) := by
  unfold ch_fjob; extract_lets v o _ c; clear_value c; refine (Nat.cast_le.2 (?_ : _ ≤ 2 ^ 56 * ((c + o c) * (j * j + 1) * (4096 + ch_fy J j 11 B)))).trans_eq (by push_cast; /-> v o : ℕ → ℕ;  seek✝ : ℕ → ℕ → ℕ;  c : ℕ  ⊢ 72057594037927936 * ((↑c + ↑(o c)) * (↑j * ↑j + 1) * (4096 + ↑(ch_fy J j 11 B))) = (↑c + ↑(o c)) * (↑j * ↑j + 1) * 4096 * … -/ ring)
  --> v o : ℕ → ℕ;  seek✝ : ℕ → ℕ → ℕ;  c : ℕ
  --> ⊢ ∑ k ∈ range rd_K, … ≤ 2 ^ 56 * ((c + o c) * (j * j + 1) * (4096 + ch_fy J j 11 B))
  simp only [sum_comm (t := range (ch_len ..)), ← sum_mul]
  --> ⊢ (∑ x ∈ range (ch_len 1 B), (∑ i ∈ range rd_K, ∑ i_1 ∈ range 3, ∑ i_2 ∈ range ch_N, ch_w 0 J 1 (ch_ce i_2) (ch_U (ch_md j (ch_q i_2) (ch_q B)) (2 * i + i_1) * 8) ^ 2 * (ch_cg (ch_sp i_2) (ch_sp B) i_1 * (ch_nrm 1 j i_2 B i_1 i * ch_nrm 1 j i_2 (ch_lo 1 B + x) i_1 i))) * (ch_fy J j 11 (ch_lo 1 B + x) + 4096)) * ch_fi J B ≤ …
  grw [← show _ ≤ c + o c from le_top v h]
  --> ⊢ … ≤ 2 ^ 56 * (v B * (j * j + 1) * (4096 + ch_fy J j 11 B))
  trans (∑ i ∈ range (ch_len 1 B), 2 ^ 20 * (ch_fg J j B i * 1048576) * (ch_fy J j 11 (ch_lo 1 B + i) + 4096)) * ch_fi J B
  --> ⊢ … ≤ (∑ i ∈ range (ch_len 1 B), 2 ^ 20 * (ch_fg J j B i * 1048576) * (ch_fy J j 11 (ch_lo 1 B + i) + 4096)) * ch_fi J B
  · gcongr (∑ i ∈ _, ?_ * _) * _ with i m
    --> i : ℕ;  m : i ∈ range (ch_len 1 B)
    --> ⊢ ∑ i_1 ∈ range rd_K, ∑ i_2 ∈ range 3, ∑ i_3 ∈ range ch_N, ch_w 0 J 1 (ch_ce i_3) (ch_U (ch_md j (ch_q i_3) (ch_q B)) (2 * i_1 + i_2) * 8) ^ 2 * (ch_cg (ch_sp i_3) (ch_sp B) i_2 * (ch_nrm 1 j i_3 B i_2 i_1 * ch_nrm 1 j i_3 (ch_lo 1 B + i) i_2 i_1)) ≤ 2 ^ 20 * (ch_fg J j B i * 1048576)
    rw [mem_range] at m
    --> m : i < ch_len 1 B
    grw [ch_fg, if_pos m, ← le_ceil, mul_sum]; simp only [ch_gram, pair_eq, if_pos m, mul_comm (2 ^ 20), mul_assoc (ch_fw ..)]; rw [show 2 ^ 20 = 1048576 from rfl]
    --> ⊢ … ≤ ∑ x ∈ range 256, ch_fw J x * (((∑ x_1 ∈ range ch_N, if ch_ce x_1 = x / 8 then ∑ k ∈ range rd_K, ∑ f ∈ range 3, if ch_U (ch_md j (ch_q x_1) (ch_q B)) (2 * k + f) = x % 8 then ch_cg (ch_sp x_1) (ch_sp B) f * (ch_nrm 1 j x_1 B f k * ch_nrm 1 j x_1 (ch_lo 1 B + i) f k) else 0 else 0) / 1048576 + 1) * 1048576)
    grw [← sum_le_sum fun e _ => Nat.mul_le_mul_left (ch_fw J e) (le_ceil (n := 1048576) _)]
    --> ⊢ … ≤ ∑ i_1 ∈ range 256, ch_fw J i_1 * ∑ x ∈ range ch_N, if ch_ce x = i_1 / 8 then ∑ k ∈ range rd_K, ∑ f ∈ range 3, if ch_U (ch_md j (ch_q x) (ch_q B)) (2 * k + f) = i_1 % 8 then ch_cg (ch_sp x) (ch_sp B) f * (ch_nrm 1 j x B f k * ch_nrm 1 j x (ch_lo 1 B + i) f k) else 0 else 0
    simp only [ite_sum_zero, mul_sum, sum_comm (s := range ch_N)]; simp only [sum_comm (s := range 256)]; gcongr 3 with k _ f _ A l
    --> k : ℕ;  a✝¹ : k ∈ range rd_K;  f : ℕ;  a✝ : f ∈ range 3;  A : ℕ;  l : A ∈ range ch_N
    --> ⊢ ch_w 0 J 1 (ch_ce A) (ch_U (ch_md j (ch_q A) (ch_q B)) (2 * k + f) * 8) ^ 2 * (ch_cg (ch_sp A) (ch_sp B) f * (ch_nrm 1 j A B f k * ch_nrm 1 j A (ch_lo 1 B + i) f k)) ≤ ∑ x ∈ range 256, ch_fw J x * if ch_ce A = x / 8 then if ch_U (ch_md j (ch_q A) (ch_q B)) (2 * k + f) = x % 8 then ch_cg (ch_sp A) (ch_sp B) f * (ch_nrm 1 j A B f k * ch_nrm 1 j A (ch_lo 1 B + i) f k) else 0 else 0
    have := (H.num.2.2.1 A (mem_range.1 l) B h).1
    --> this : ch_ce A < 32
    have : ch_U (ch_md j (ch_q A) (ch_q B)) (2 * k + f) < 8 := U_lt ..
    grw [← single_le_sum (a := ch_ce A * 8 + ch_U (ch_md j (ch_q A) (ch_q B)) (2 * k + f)) (by simp) (mem_range.2 (by omega))]
    --> ⊢ … ≤ ch_fw J (ch_ce A * 8 + …) * if ch_ce A = (ch_ce A * 8 + ch_U (ch_md j (ch_q A) (ch_q B)) (2 * k + f)) / 8 then if ch_U (ch_md j (ch_q A) (ch_q B)) (2 * k + f) = (ch_ce A * 8 + ch_U (ch_md j (ch_q A) (ch_q B)) (2 * k + f)) % 8 then … else 0 else 0
    simp only [ch_fw, dm this, if_true, le_rfl]
  --> ⊢ (∑ i ∈ range (ch_len 1 B), 2 ^ 20 * (ch_fg J j B i * 1048576) * (ch_fy J j 11 (ch_lo 1 B + i) + 4096)) * ch_fi J B ≤ …
  simp only [v, mul_assoc (2 ^ 20), mul_right_comm _ 1048576, ← mul_sum, ← sum_mul]
  --> ⊢ 2 ^ 20 * ((∑ i ∈ range (ch_len 1 B), ch_fg J j B i * …) * ch_fi J B * 1048576) ≤ 2 ^ 56 * ((((∑ i ∈ range (ch_len 1 B), ch_fg J j B i * (ch_fy J j 11 (ch_lo 1 B + i) + 4096)) / (ch_fy J j 11 B + 4096) + 1) * ch_fi J B / (65536 * (j * j + 1)) + 1) * (j * j + 1) * (4096 + ch_fy J j 11 B))
  rw [add_comm 4096]; generalize Finset.sum (M := ℕ) _ _ = s, e : ch_fy J j 11 B + 4096 = p
  --> s p : ℕ;  e : ch_fy J j 11 B + 4096 = p
  --> ⊢ 2 ^ 20 * (s * ch_fi J B * 1048576) ≤ 2 ^ 56 * (((s / p + 1) * ch_fi J B / (65536 * (j * j + 1)) + 1) * (j * j + 1) * p)
  nlinarith only [Nat.mul_le_mul_left (ch_fi J B) (le_ceil s (n := p)), Nat.mul_le_mul_left p (le_ceil ((s / p + 1) * ch_fi J B) (n := 65536 * (j * j + 1)))]

theorem th_le (d) : (ap_theta ^ d) ^ 2 ≤ ch_pw (ch_n 5 * d) := by rw [pw_mul, pow_right_comm]; gcongr; /-> ⊢ ap_theta ^ 2 ≤ ch_pw (ch_n 5) -/ exact H.num.2.2.2.1.1

variable [Sp X] [Fintype X] [Pro X] [Cut X] {S : State X}

theorem md_eq {s j} {a b : X} (h : mm s = chg a - chg b - Q j) : md s = ch_md j (ch_q (xc a)) (ch_q (xc b)) ∧ deg s = dg j (kk s) (fd s.2.2) a b := by
  have := (fit a).ch; have := (fit b).ch
  --> this✝ : ↑(ch64 a) = chg a + 64 ∧ ch64 a < 128 ∧ ch_q (xc a) = ch64 a % 128 % 12
  --> this : ↑(ch64 b) = chg b + 64 ∧ ch64 b < 128 ∧ ch_q (xc b) = ch64 b % 128 % 12
  refine ⟨Nat.modEq_of_dvd ⟨ch64 b / 12 - ch64 a / 12 + ch_q (xc b) + j % 2 - s.2.1, ?_⟩, by rw [deg_eq, h, dg]⟩
  --> ⊢ ↑(ch_q (xc a) + ↑j / 2 + 11 * (ch_q (xc b) + ↑j % 2)) - ↑(s.1 + 11 * s.2.1) = ↑12 * (↑(ch64 b) / 12 - ↑(ch64 a) / 12 + ↑(ch_q (xc b)) + ↑↑j % 2 - ↑s.2.1)
  simp only [mm, Q_eq, Nat.mod_eq_of_lt (fit (X := X) _).ch.2.1] at *; /-> h : ↑s.1 - ↑s.2.1 = chg a - chg b - (↑↑j % 2 - ↑↑j / 2);  this✝ : ↑(ch64 a) = chg a + 64 ∧ ch64 a < 128 ∧ ch_q (xc a) = ch64 a % 12;  this : ↑(ch64 b) = chg b + 64 ∧ ch64 b < 128 ∧ ch_q (xc b) = ch64 b % 12 -/ omega

theorem Fine.gram (C : Fine S) (J) (j : Fin 4) : Gram rd_K (fun i _ _ => if i = j then 1 else 0) (fun k f a b => (ap_theta ^ dg j k f a b *
    ch_w 0 J 1 (ce a) (ch_U (ch_md j (ch_q (xc a)) (ch_q (xc b))) (2 * k + f) * 8) * ch_w 0 J 0 (ce b) 0) • S.F k f a b) fun _ => ch_fjob J j := fun y x hx => by
  --> ⊢ ∑ j_1, ∑ k ∈ range rd_K, ∑ f, ∑ a, ↑(cg (spin a) y.1 f) * (fun i x x_1 => if i = j then 1 else 0) j_1 a (dg j_1 k f a y) * (∑ b, (Jet.c j_1) ((fun k f a b => (ap_theta ^ dg j k f a b * ↑(ch_w 0 J 1 (ce a) (ch_U (ch_md (↑j) (ch_q (xc a)) (ch_q (xc b))) (2 * k + ↑f) * 8)) * ↑(ch_w 0 J 0 (ce b) 0)) • S.F k f a b) k f a b) * x b) ^ 2 ≤ ∑ b, (fun x => ch_fjob J ↑j) b * x b ^ 2
  by_cases! h : ∀ c : X, sec c ≠ y; /-> h : ∀ (c : X), sec c ≠ y -/ simp [hx, h]
  --> h : ∃ c, sec c = y
  obtain ⟨c, rfl⟩ := h
  --> c : X;  hx : ∀ (b : X), sec b ≠ sec c → x b = 0
  --> ⊢ ∑ j_1, ∑ k ∈ range rd_K, ∑ f, ∑ a, ↑(cg (spin a) (sec c).1 f) * … j_1 a (dg j_1 k f a (sec c)) * … ≤ …
  let p (B) : ℝ := ch_fy J j 11 B + 4096
  have p0 (B) : 0 < p B := by positivity
  have e {b : X} (h : sec b = sec c) : spin b = spin c ∧ ch_q (xc b) = ch_q (xc c) := by
    have := (fit (X := X) b).ch; have := (fit c).ch; simp [sec] at h; /-> this✝ : ↑(ch64 b) = chg b + 64 ∧ ch64 b < 128 ∧ ch_q (xc b) = ch64 b % 128 % 12;  this : ↑(ch64 c) = chg c + 64 ∧ ch64 c < 128 ∧ ch_q (xc c) = ch64 c % 128 % 12;  h : spin b = spin c ∧ chg b = chg c -/ omega
  have i {b : X} (h : sec b = sec c) := ((H.num.2.2.1 _ (fit b).lt _ (fit c).lt).2.resolve_left (by simp [(fit _).sp, e h])).resolve_left (by simp [e (b := b) h])
  --> i : ∀ {b : X}, sec b = sec c → ch_in 1 (xc c) (xc b) = 1 ∧ ch_lo 1 (xc b) = ch_lo 1 (xc c) ∧ ch_len 1 (xc b) = ch_len 1 (xc c)
  refine .trans ?_ (sum_le_sum fun b _ => (mul_le_mul_of_nonneg_right (fjob_le J j (fit b).lt) (show 0 ≤ x b ^ 2 / p (xc b) / 2 ^ 44 by positivity)).trans_eq
    (by unfold p; /-> b : X;  x✝ : b ∈ univ  ⊢ ch_fjob J ↑j * (2 ^ 44 * (↑(ch_fy J (↑j) 11 (xc b)) + 4096)) * (x b ^ 2 / (↑(ch_fy J (↑j) 11 (xc b)) + 4096) / 2 ^ 44) = (fun x => ch_fjob J ↑j) b * x b ^ 2 -/ field_simp))
  --> ⊢ … ≤ ∑ i, ↑(∑ k ∈ range rd_K, ∑ f ∈ range 3, ∑ A ∈ range ch_N, ∑ i_1 ∈ range (ch_len 1 (xc i)), ch_w 0 J 1 (ch_ce A) (ch_U (ch_md (↑j) (ch_q A) (ch_q (xc i))) (2 * k + f) * 8) ^ 2 * (ch_cg (ch_sp A) (ch_sp (xc i)) f * (ch_nrm 1 (↑j) A (xc i) f k * ch_nrm 1 (↑j) A (ch_lo 1 (xc i) + i_1) f k)) * (ch_fy J (↑j) 11 (ch_lo 1 (xc i) + i_1) + 4096) * ch_fi J (xc i)) * (x i ^ 2 / p (xc i) / 2 ^ 44)
  rw [Fintype.sum_eq_single j (by simp +contextual)]; push_cast
  simp only [sum_mul, sum_comm (γ := X), sum_range (n := 3)]; gcongr 2 with k hk f
  --> k : ℕ;  hk : k ∈ range rd_K;  f : Fin 3;  a✝ : f ∈ univ  ⊢ (long)
  rw [← sum_fiberwise_of_maps_to fun a _ => mem_range.2 (fit a).lt]; gcongr 1 with A
  --> A : ℕ;  a✝ : A ∈ range ch_N  ⊢ (long)
  by_cases o : ok (ch_sp A) (spin c) f; swap
  --> o : ¬ok (ch_sp A) (spin c) f  ⊢ (long)
  · rw [sum_eq_zero fun a m => by simp [sec, cg, ← (fit a).sp, (mem_filter.1 m).2, -ite_eq_right_iff, o]]; /-> ⊢ 0 ≤ ∑ x_1, ∑ i ∈ range (ch_len 1 (xc x_1)), ↑(ch_w 0 J 1 (ch_ce A) (ch_U (ch_md (↑j) (ch_q A) (ch_q (xc x_1))) (2 * k + ↑f) * 8)) ^ 2 * (↑(ch_cg (ch_sp A) (ch_sp (xc x_1)) ↑f) * (↑(ch_nrm 1 (↑j) A (xc x_1) (↑f) k) * ↑(ch_nrm 1 (↑j) A (ch_lo 1 (xc x_1) + i) (↑f) k))) * (↑(ch_fy J (↑j) 11 (ch_lo 1 (xc x_1) + i)) + 4096) * ↑(ch_fi J (xc x_1)) * (x x_1 ^ 2 / p (xc x_1) / 2 ^ 44) -/ positivity
  --> o : ok (ch_sp A) (spin c) f  ⊢ (long)
  have := row_le (t := {a : X | xc a = A}) (u := {b : X | sec b = sec c}) (M := fun a b => ap_theta ^ dg j k f a b * Jet.c j (S.F k f a b)) xc
    (ch_nrm 1 j A · f k * (ch_pw 0 / 4194304)) p (fun b => ch_w 0 J 0 (ce b) 0 * x b) (by simp) p0 fun b m => by
      --> b : X;  m : b ∈ {b | sec b = sec c}
      --> ⊢ ch_in ?m.498 ?m.462 (xc b) = 1 ∧ ∑ a with xc a = A, ∑ b ∈ {b | sec b = sec c} with xc b = xc b, (ap_theta ^ dg j k f a b * (Jet.c j) (S.F k f a b)) ^ 2 ≤ (↑(ch_nrm 1 (↑j) A (xc b) (↑f) k) * (ch_pw 0 / 4194304)) ^ 2
      simp at m; refine ⟨(i m).1, .trans ?_ (C.nrm (b := 1) (mem_range.1 hk) (by rwa [(fit b).sp, (e m).1]) j)⟩
      --> m : sec b = sec c
      --> ⊢ … ≤ ∑ x with xc x = A, ∑ y with xc y = xc b, ch_pw (ch_slope (4 + 1) * dg j k f x y) * (Jet.c j) (tiled S (min (4 + 1) 5) k f x y) ^ 2
      gcongr 1; simp only [mul_pow]; grw [th_le]; /-> a : X;  a✝ : a ∈ {a | xc a = A}  ⊢ ∑ x ∈ {b | sec b = sec c} with xc x = xc b, ch_pw (ch_n 5 * dg j k f a x) * (Jet.c j) (S.F k f a x) ^ 2 ≤ ∑ y with xc y = xc b, ch_pw (ch_slope (4 + 1) * dg j k f a y) * (Jet.c j) (tiled S (min (4 + 1) 5) k f a y) ^ 2 -/ exact sum_le_sum_of_subset_of_nonneg (by simp [subset_iff]) (by simp [sq_nonneg])
  --> this : ∑ a with xc a = A, (∑ b with sec b = sec c, ap_theta ^ dg j k f a b * (Jet.c j) (S.F k f a b) * (↑(ch_w 0 J 0 (ce b) 0) * x b)) ^ 2 ≤ (∑ i ∈ range (ch_len 1 (xc c)), ↑(ch_nrm 1 (↑j) A (ch_lo 1 (xc c) + i) (↑f) k) * (ch_pw 0 / 4194304) * p (ch_lo 1 (xc c) + i)) * ∑ b with sec b = sec c, (↑(ch_w 0 J 0 (ce b) 0) * x b) ^ 2 * (↑(ch_nrm 1 (↑j) A (xc b) (↑f) k) * (ch_pw 0 / 4194304) / p (xc b))
  --> ⊢ (long)
  convert mul_le_mul_of_nonneg_left this (Nat.cast_nonneg (cg (ch_sp A) (spin c) f * ch_w 0 J 1 (ch_ce A) (ch_U (ch_md j (ch_q A) (ch_q (xc c))) (2 * k + f) * 8) ^ 2)) using 1
  · rw [mul_sum]; congr! 1 with a m; cases (mem_filter.1 m).2
    --> a : X;  a✝ : xc a ∈ range ch_N;  o : ok (ch_sp (xc a)) (spin c) f
    --> this : ∑ a with xc a = xc a, … ≤ (∑ i ∈ range (ch_len 1 (xc c)), ↑(ch_nrm 1 (↑j) (xc a) (ch_lo 1 (xc c) + i) (↑f) k) * (ch_pw 0 / 4194304) * p (ch_lo 1 (xc c) + i)) * ∑ b with sec b = sec c, (↑(ch_w 0 J 0 (ce b) 0) * x b) ^ 2 * (↑(ch_nrm 1 (↑j) (xc a) (xc b) (↑f) k) * (ch_pw 0 / 4194304) / p (xc b))
    --> m : a ∈ {a_1 | xc a_1 = xc a}  ⊢ (long)
    simp only [Nat.cast_mul, Nat.cast_pow, mul_assoc (cg .. : ℝ), ← mul_pow, mul_sum, sum_filter, (fit a).sp, if_true, mul_one]; congr! 3 with b
    --> b : X;  a✝ : b ∈ univ
    --> ⊢ (Jet.c j) (… • S.F k f a b) * x b = ↑(ch_w 0 J 1 (ch_ce (xc a)) (ch_U (ch_md (↑j) (ch_q (xc a)) (ch_q (xc c))) (2 * k + ↑f) * 8)) * if sec b = sec c then ap_theta ^ dg j k f a b * (Jet.c j) (S.F k f a b) * (↑(ch_w 0 J 0 (ce b) 0) * x b) else 0
    split; /-> h✝ : sec b = sec c  ⊢ … = … * (… * (↑(ch_w 0 J 0 (ce b) 0) * x b)) -/ exacts [by simp [e ‹_›, ce]; ring, by simp [hx b ‹_›]]
  simp only [mul_sum (ι := X), sum_filter]; congr! 1 with b
  --> b : X;  a✝ : b ∈ univ  ⊢ (long)
  split; swap; /-> h✝ : ¬sec b = sec c  ⊢ (long) -/ simp [hx b ‹_›]
  --> h✝ : sec b = sec c  ⊢ (long)
  sums [i ‹_›, e ‹_›, (fit b).sp, cg_eq, sum_range, ch_fi, p, ce] using (simp; /-> x✝ : Fin (ch_len 1 (xc c))  ⊢ (long) -/ ring)

theorem Fine.jobF (C : Fine S) (J) : Job 0 J (fun u : Leg N => S.Fu rd_K (lab u)) (ce ·.1 * 8) := by
  obtain ⟨n, F, l⟩ := ((eventually_fits rd_K X X).and (Filter.eventually_ge_atTop N)).exists
  --> n : ℕ;  F : Fits rd_K n X X;  l : N ≤ n
  simp only [Job, job, Nat.cast_zero, mul_zero, zero_smul, add_zero]
  --> ⊢ Bd 0 0 (fun u => Matrix.of fun y x => (Lc.th u * ↑(ch_w 0 J 1 (ce y.fst * 8 / 8) (legU (lab (cj u)) * 8 + ce y.fst * 8 % 8)) * ↑(ch_w 0 J 0 (ce x.fst * 8 / 8) (ce x.fst * 8 % 8))) • State.Fu rd_K S (lab u) y x) (jm fun x => ch_raw J x 0)
  refine .of_jm fun j v => .trans ?_ ((C.gram J j).full F v)
  --> j : Fin 4;  v : Full X → ℝ  ⊢ (long)
  rw [Fintype.sum_eq_single j (by simp +contextual), sum_comm]; gcongr 1 with a
  --> a : Full X;  a✝ : a ∈ univ  ⊢ (long)
  refine sum_le_inj (fun u => (u.2.1.castLE (by omega), u.1.castLE (by omega), fcj u.2.2)) (fun u v => by grind [Fin.castLE_inj, fcj_fcj u.2.2, fcj_fcj v.2.2])
    (by simp) (fun _ => by positivity) fun u => le_of_eq ?_
  --> u : Leg N
  --> ⊢ (∑ z, (Jet.c j) (Matrix.of (fun y x => …) a z) * v z) ^ 2 = (if j = j then 1 else 0) * (∑ b, (Jet.c j) (full rd_K (fun k f a b => (ap_theta ^ dg j k f a b * ↑(ch_w 0 J 1 (ce a) (ch_U (ch_md (↑j) (ch_q (xc a)) (ch_q (xc b))) (2 * k + ↑f) * 8)) * ↑(ch_w 0 J 0 (ce b) 0)) • S.F k f a b) (lab (Fin.castLE ⋯ u.2.1, Fin.castLE ⋯ u.1, fcj u.2.2)) a b) * v b) ^ 2
  have : ∀ f, (fsg f : ℝ) ^ 2 = 1 := by norm_cast
  rw [if_pos rfl, ← this u.2.2, ← mul_pow, mul_sum]; congr! 2 with b
  --> b : Full X;  a✝ : b ∈ univ  ⊢ (Jet.c j) (Matrix.of … a b) * v b = ↑(fsg u.2.2) * (… * v b)
  change _ = _ * (Jet.c j (full _ _ (lab (cj u)) _ _) * _)
  --> ⊢ … = ↑(fsg u.2.2) * ((Jet.c j) (full rd_K … (lab (cj u)) a b) * v b)
  simp only [Matrix.of_apply, up, Matrix.smul_apply, map_smul, show Red.cj (lab u) = lab (cj u) from rfl, c_full]
  split; swap; /-> h✝ : ¬(mm (lab (cj u)) = chg a.fst - chg b.fst - Q j ∧ kk (lab (cj u)) < rd_K)  ⊢ (Lc.th u * ↑(ch_w 0 J 1 (ce a.fst * 8 / 8) (legU (lab (cj u)) * 8 + ce a.fst * 8 % 8)) * ↑(ch_w 0 J 0 (ce b.fst * 8 / 8) (ce b.fst * 8 % 8))) • ↑(fsg (lab u).2.2) • 0 * v b = ↑(fsg u.2.2) * (0 * v b) -/ simp
  --> h✝ : mm (lab (cj u)) = chg a.fst - chg b.fst - Q j ∧ kk (lab (cj u)) < rd_K  ⊢ (long)
  rename_i h; simp [← (md_eq h.1).1, ← (md_eq h.1).2, Lc.th, legU, show (lab u).2.2 = u.2.2 from rfl, show deg (lab (cj u)) = Lc.dg u from deg_cj (lab u)]; /-> h : mm (lab (cj u)) = chg a.fst - chg b.fst - Q j ∧ kk (lab (cj u)) < rd_K  ⊢ (long) -/ ring

end
end Ch
end

section -- Ch.Open
/-! Identities for two chains that are nearly intertwined. -/
namespace Ch
noncomputable section
open Matrix

variable {α X Y : Type} [Fintype X] [DecidableEq X] [Fintype Y] [DecidableEq Y]

/-- The paths that avoid `P`. -/
def exc (A : α → Mat Y Y) (P : Mat Y Y) : Ser α Y Y := chain ((1 - P) * A ·) ⋆ con (1 - P)

theorem exc_left (A : α → Mat Y Y) (P) : con (1 - P) ⋆ (con 1 + lin A ⋆ exc A P) = exc A P := by
  rw [cau_add, ← cau_assoc, ← mul_lin, exc, (chain_lin' ..).2]; /-> ⊢ con (1 - P) ⋆ con 1 + ((chain fun x => (1 - P) * A x) ⋆ con (1 - P) - con (1 - P)) = (chain fun x => (1 - P) * A x) ⋆ con (1 - P) -/ sring []
theorem exc_right (A : α → Mat Y Y) (P) : (con 1 + exc A P ⋆ lin A) ⋆ con (1 - P) = exc A P := by
  rw [exc, cau_assoc, ← mul_lin, chain_lin]; /-> ⊢ (con 1 + ((chain fun x => (1 - P) * A x) - con 1)) ⋆ con (1 - P) = (chain fun x => (1 - P) * A x) ⋆ con (1 - P) -/ sring []
theorem first_visit (A : α → Mat Y Y) (P) : chain A = exc A P + (con 1 + exc A P ⋆ lin A) ⋆ con P ⋆ chain A := by
  linear_combination (norm := sring []) congr($(exc_right A P) ⋆ chain A)
theorem last_visit (A : α → Mat Y Y) (P) : chain A = exc A P + chain A ⋆ con P ⋆ (con 1 + lin A ⋆ exc A P) := by
  linear_combination (norm := sring []) congr(chain A ⋆ $(exc_left A P))

structure Side (α X Y : Type) [Fintype X] where
  F : α → Mat X X
  A : α → Mat Y Y
  U : Mat Y X
  Us : Mat X Y
  e : Mat X X
  ee : e * e = e

namespace Side
variable (S : Side α X Y)

def ι := S.Us * S.U - 1
def ρL (s : α) := S.Us * S.A s - S.F s * S.Us
def ρR (s : α) := S.A s * S.U - S.U * S.F s
def gL := con S.Us ⋆ chain S.A - chain S.F ⋆ con S.Us
def gR := chain S.A ⋆ con S.U - con S.U ⋆ chain S.F
def σ := con S.Us ⋆ chain S.A ⋆ con S.U - chain S.F
def H := chain S.A - con S.U ⋆ chain S.F ⋆ con S.Us
def Ax := exc S.A (S.U * S.e * S.Us)
def Fx := exc S.F S.e
def aL := (con 1 + S.Ax ⋆ lin S.A) ⋆ con (S.U * S.e)
def aR := con (S.e * S.Us) ⋆ (con 1 + lin S.A ⋆ S.Ax)
def fL := (con 1 + S.Fx ⋆ lin S.F) ⋆ con S.e
def fR := con S.e ⋆ (con 1 + lin S.F ⋆ S.Fx)

theorem gL_eq : S.gL = chain S.F ⋆ lin S.ρL ⋆ chain S.A := by unfold gL ρL; /-> ⊢ con S.Us ⋆ chain S.A - chain S.F ⋆ con S.Us = (chain S.F ⋆ lin fun s => S.Us * S.A s - S.F s * S.Us) ⋆ chain S.A -/ sring []
theorem gR_eq : S.gR = chain S.A ⋆ lin S.ρR ⋆ chain S.F := by unfold gR ρR; /-> ⊢ chain S.A ⋆ con S.U - con S.U ⋆ chain S.F = (chain S.A ⋆ lin fun s => S.A s * S.U - S.U * S.F s) ⋆ chain S.F -/ sring []
theorem σ_eq : S.σ = chain S.F ⋆ con S.ι + chain S.F ⋆ lin S.ρL ⋆ (con S.U + chain S.A ⋆ lin S.ρR) ⋆ chain S.F := by unfold σ ρL ρR ι; /-> ⊢ con S.Us ⋆ chain S.A ⋆ con S.U - chain S.F = chain S.F ⋆ con (S.Us * S.U - 1) + (chain S.F ⋆ lin fun s => S.Us * S.A s - S.F s * S.Us) ⋆ (con S.U + chain S.A ⋆ lin fun s => S.A s * S.U - S.U * S.F s) ⋆ chain S.F -/ sring []
theorem A_left : chain S.A = S.Ax + S.aL ⋆ con S.Us ⋆ chain S.A := (first_visit _ (S.U * S.e * S.Us)).trans (by sring [aL, Ax])
theorem A_right : chain S.A = S.Ax + chain S.A ⋆ con S.U ⋆ S.aR := (last_visit _ (S.U * S.e * S.Us)).trans (by sring [aR, Ax])
theorem F_left : chain S.F = S.Fx + S.fL ⋆ chain S.F := first_visit ..
theorem F_right : chain S.F = S.Fx + chain S.F ⋆ S.fR := (last_visit _ S.e).trans (by sring [fR, Fx])

theorem H_eq : S.H = S.Ax - con S.U ⋆ S.Fx ⋆ con S.Us + S.aL ⋆ S.gL + (S.gR - S.aL ⋆ (S.σ - con S.ι)) ⋆ S.fR ⋆ con S.Us := by
  have h1 : S.aL ⋆ S.Fx = 0 := by rw [Fx, ← exc_left]; /-> ⊢ S.aL ⋆ (con (1 - S.e) ⋆ (con 1 + lin S.F ⋆ exc S.F S.e)) = 0 -/ sring [aL, rule S.ee]
  have h2 : S.Ax ⋆ con S.U ⋆ S.fR = -S.aL ⋆ con S.ι ⋆ S.fR := by rw [Ax, ← exc_right]; /-> ⊢ (con 1 + exc S.A (S.U * S.e * S.Us) ⋆ lin S.A) ⋆ con (1 - S.U * S.e * S.Us) ⋆ con S.U ⋆ S.fR = -S.aL ⋆ con S.ι ⋆ S.fR -/ sring [aL, Ax, fR, ι, rule S.ee]
  linear_combination (norm := sring [H, gL, gR, σ]) S.A_left - congr($S.A_left ⋆ con S.U ⋆ S.fR ⋆ con S.Us) +
    congr((S.aL - con S.U) ⋆ $S.F_right ⋆ con S.Us) + congr(($h1 - $h2) ⋆ con S.Us)

end Side

theorem ring_eq (A A' π' : Mat Y Y) (F F' π : Mat X X) (U : Mat Y X) (V : Mat X Y) (h : π' * U = U * π) (k : V * π' = π * V) :
    (π' * A * A').trace - (π * F * F').trace = (π' * (A - U * F * V) * (A' - U * F' * V)).trace +
      (π * (F * (V * A' * U - F') + (V * A * U - F) * F' - (V * U * F * (V * U) - F) * F')).trace := by
  have e (M : Mat Y X) : (M * V).trace = (V * M).trace := trace_mul_comm ..
  have : V * (U * π) = π * V * U := by rw [← h, ← k, Matrix.mul_assoc]
  linear_combination (norm := (ssimp [rule h, rule k, trace_add, trace_sub]; ring1))
    e (π' * A * U * F') - e (π' * U * F * V * U * F') + trace_mul_comm U (π * F * V * A') -
    congr(trace ($this * F * V * U * F'))

end
end Ch
end

section -- Ch.Shape
/-! Reshaping bounds, and bounds for a block in a ring. -/
namespace Ch
noncomputable section
open Finset Matrix
open Jet (nrm)
open scoped Kronecker

variable {α σ τ X Y Z W X' Y' : Type} [Fintype α] [Fintype σ] [Fintype τ] [Fintype X] [Fintype Y] [Fintype Z] [Fintype W] [Fintype X'] [Fintype Y']
  {p q : Fin 3} {c d κ : Jet} {M : σ → Mat X Y} {A : Mat X Y} {n : ℕ}

namespace Bd
theorem rows (h : Bd 0 q M c) (e : τ × X' → σ × X) (he : e.Injective := by inj) : Bd 0 q (fun t => of fun x => M (e (t, x)).1 (e (t, x)).2) c := .mk fun j =>
  have ⟨h0, h⟩ := RBd.iff.1 (h.1 j)
  RBd.iff.2 ⟨h0, .dual h.1 fun k => by grw [mul_comm, ← k.holder h]; /-> ⊢ (pr a✝ fun i => (of fun x => M (e (i.1, x)).1 (e (i.1, x)).2).map (⇑(Jet.c j)) i.2) ≤ pr a✝ fun i => Matrix.map (M i.1) (⇑(Jet.c j)) i.2 -/ exact sum_le_sum fun _ _ => (sum_inj he _ fun _ => sq_nonneg _).trans' le_rfl⟩
theorem cols (h : Bd p 2 M c) (e : τ × Y' → σ × Y) (he : e.Injective := by inj) : Bd p 2 (fun t => of fun x y => M (e (t, y)).1 x (e (t, y)).2) c :=
  p.rev_rev ▸ (rows h.tr e he).tr
theorem submatrix (h : Bd p q M c) (e : X' → X) (f : Y' → Y) (he : e.Injective := by inj) (hf : f.Injective := by inj) :
    Bd p q (fun s => (M s).submatrix e f) c := by
  classical
  have k {X X'} [Fintype X] [Fintype X'] {e : X' → X} (he : e.Injective) : Op (of fun x => (1 : Mat X X) (e x)) 1 :=
    one.rows (Prod.map id e) (.prodMap Function.injective_id he)
  exact (((k he).op.cmul h).mulc (k hf).flip.op).congr fun s => Matrix.ext (by simp [mul_apply, one_apply])
theorem kron₀ {B : Mat Z W} (h : Op A c) (k : Op B d) : Op (A ⊗ₖ B) (c * d) := by simpa using h.kron k.op
theorem signs (h : Bd p q M c) (f : X → Jet) (g : Y → Jet) (hf : ∀ x, |f x| ≤ 1) (hg : ∀ x, |g x| ≤ 1) :
    Bd p q (fun s => of fun x y => f x * M s x y * g y) c := by
  classical exact (((diag zero_le_one hf).cmul h).mulc (diag zero_le_one hg)).congr fun s => Matrix.ext (by simp)
theorem hd [Met α] {M : σ → α → Mat X Y} (h : Bd 0 q (fun i : σ × α => M i.1 i.2) c) : Bd 0 q (hd <| M ·) c := by
  simpa using! (h.rows (fun i : σ × X × α => ((i.1, cj i.2.2), i.2.1)) fun i j => by grind [cj_cj i.2.2, cj_cj j.2.2]).signs (sg ·.2) 1
    (by simp [abs_sg]) (by simp [abs_of_nonneg])
theorem tl {M : σ → α → Mat X Y} (h : Bd p 2 (fun i : σ × α => M i.1 i.2) c) : Bd p 2 (tl <| M ·) c := h.cols fun i : σ × Y × α => ((i.1, i.2.2), i.2.1)

theorem form (h : Op A κ) {x y} (hx : nrm x ≤ c) (hy : nrm y ≤ d) : |x ⬝ᵥ A *ᵥ y| ≤ c * (κ * d) :=
  (Jet.abs_dot_le ..).trans (mul_le_mul hx (h.mulVec hy) (by simp) (.trans (by simp) hx))
theorem of_form (h0 : 0 ≤ c) (h : ∀ x y, |x ⬝ᵥ A *ᵥ y| ≤ c * nrm x * nrm y) : Op A c := bd_col.2 ⟨h0, fun j v => by
  --> ⊢ ∑ s, ∑ x, (∑ y, (Jet.c j) (A x y) * v y) ^ 2 ≤ (Jet.c j) c ^ 2 * ∑ y, v y ^ 2
  have e {X : Type} [Fintype X] (v : X → ℝ) : nrm (Jet.ofReal <| v ·) = .ofReal (l2 v) := by ext <;> simp [nrm, l2]
  have k (x r) : Jet.c j (x * .ofReal r) = Jet.c j x * r := by fin_cases j <;> simp
  let u x := ∑ y, Jet.c j (A x y) * v y
  have := Jet.le_iff.1 ((le_abs_self _).trans (h (Jet.ofReal <| u ·) (Jet.ofReal <| v ·))) j
  --> this : (Jet.c j) ((fun x => Jet.ofReal (u x)) ⬝ᵥ A *ᵥ fun x => Jet.ofReal (v x)) ≤ (Jet.c j) ((c * nrm fun x => Jet.ofReal (u x)) * nrm fun x => Jet.ofReal (v x))
  rw [e u, e v] at this; simp only [k, dotProduct, Matrix.mulVec, map_sum, mul_comm (Jet.ofReal _)] at this
  --> this : ∑ x, (∑ x_1, (Jet.c j) (A x x_1) * v x_1) * u x ≤ (Jet.c j) c * l2 u * l2 v
  rw [Fintype.sum_unique, ← l2_sq u, ← l2_sq]
  --> ⊢ l2 u ^ 2 ≤ (Jet.c j) c ^ 2 * l2 v ^ 2
  nlinarith [sq_nonneg (l2 u - Jet.c j c * l2 v), (l2_sq u).trans (sum_congr rfl fun _ _ => sq _)]⟩
end Bd

/-- A weight on the leg. -/
def sc (t : σ → ℝ) (M : σ → Mat X Y) (s : σ) : Mat X Y := t s • M s
def along (t : α → ℝ) (w : List α) : ℝ := (w.map t).prod
omit [Fintype α] in theorem chain_sc [DecidableEq X] (t) (F : α → Mat X X) : chain (sc t F) = sc (along t) (chain F) := funext fun w => by
  --> ⊢ chain (sc t F) w = sc (along t) (chain F) w
  induction w <;> simp [*, sc, along, smul_smul, mul_comm]

def across (B : Ten σ τ) : Mat (σ × τ) (τ × σ) := of fun x y => B x.1 y.1 x.2 y.2
def damp (s : σ → ℝ) (t : τ → ℝ) (B : Ten σ τ) : Ten σ τ := fun u l r d => (s u * t l * t r * s d)⁻¹ • B u l r d

variable [Met σ] [Met τ] {B : Ten σ τ} {M₂ : τ → Mat Y Z} {M₃ : σ → Mat Z W} {M₄ : τ → Mat W X} {s : σ → ℝ} {t : τ → ℝ}

theorem net_damp (hs : ∀ u, s u ≠ 0 ∧ s (cj u) = s u) (ht : ∀ u, t u ≠ 0 ∧ t (cj u) = t u) :
    net B M M₂ M₃ M₄ = net (damp s t B) (sc s M) (sc t M₂) (sc s M₃) (sc t M₄) := by
  unfold net; congr! 4; simp [damp, sc, low, hs, ht, smul_smul]; field_simp [(hs _).1, (ht _).1]; /-> x✝³ : σ;  a✝³ : x✝³ ∈ univ;  x✝² : τ;  a✝² : x✝² ∈ univ;  x✝¹ : τ;  a✝¹ : x✝¹ ∈ univ;  x✝ : σ;  a✝ : x✝ ∈ univ  ⊢ B x✝³ x✝² x✝¹ x✝ * (sg x✝³ * sg x✝¹ * (M x✝ * M₂ (cj x✝¹) * M₃ (cj x✝³) * M₄ x✝²).trace) = 1 • (B x✝³ x✝² x✝¹ x✝ * (sg x✝³ * (sg x✝¹ * (M x✝ * M₂ (cj x✝¹) * M₃ (cj x✝³) * M₄ x✝²).trace))) -/ simp [mul_assoc]
theorem glue_damp (hs : ∀ u, s u ≠ 0 ∧ s (cj u) = s u) : glue (lift B M) M₃ = glue (lift (damp s 1 B) (sc s M)) (sc s M₃) := by
  ext : 1; /-> i✝ : (X × τ) × W;  j✝ : (Y × τ) × Z  ⊢ glue (lift B M) M₃ i✝ j✝ = glue (lift (damp s 1 B) (sc s M)) (sc s M₃) i✝ j✝ -/ sums [glue, lift, low, sc, damp] using (simp [hs, smul_smul]; field_simp [(hs _).1]; /-> x✝¹ x✝ : σ  ⊢ M x✝ i✝.1.1 j✝.1.1 * B x✝¹ i✝.1.2 j✝.1.2 x✝ * (sg x✝¹ * M₃ (cj x✝¹) j✝.2 i✝.2) = 1 • (M x✝ i✝.1.1 j✝.1.1 * B x✝¹ i✝.1.2 j✝.1.2 x✝ * (sg x✝¹ * M₃ (cj x✝¹) j✝.2 i✝.2)) -/ simp)

theorem net_le (h : Op (across B) κ) (h1 : Bd 0 2 (fun i : τ × σ => M₂ i.1 * M₃ i.2) c) (h2 : Bd 0 2 (fun i : τ × σ => M₄ i.1 * M i.2) d) :
    |net B M M₂ M₃ M₄| ≤ κ * c * d := by
  have := (Bd.hd (M := (M₂ · * M₃ ·)) h1).low.fro fun i : (σ × τ) × Y × W => (i.1.2, (i.2.1, i.1.1), i.2.2)
  --> this : (nrm fun i => low (fun x => hd fun x2 => M₂ x * M₃ x2) (i.1.2, (i.2.1, i.1.1), i.2.2).1 (i.1.2, (i.2.1, i.1.1), i.2.2).2.1 (i.1.2, (i.2.1, i.1.1), i.2.2).2.2) ≤ c
  convert (Jet.abs_dot_le ..).trans (mul_le_mul this (h.app (bd_fro.1 h2) ((), ·) (fun i e => (i, e.2, e.1)) fun _ => rfl) (by simp) h1.nonneg) using 1
  --> ⊢ |net B M M₂ M₃ M₄| = |(fun i => low (fun x => hd fun x2 => M₂ x * M₃ x2) (i.1.2, (i.2.1, i.1.1), i.2.2).1 (i.1.2, (i.2.1, i.1.1), i.2.2).2.1 (i.1.2, (i.2.1, i.1.1), i.2.2).2.2) ⬝ᵥ fun x => ∑ y, across B ((), x).2.1 y * (M₄ (y, ((), x).2.2.2, ((), x).2.2.1).1.1 * M (y, ((), x).2.2.2, ((), x).2.2.1).1.2) (y, ((), x).2.2.2, ((), x).2.2.1).2.1 (y, ((), x).2.2.2, ((), x).2.2.1).2.2|
  exacts [congrArg _ (by sums [net, across, low, hd]), by ring]

theorem glue_le (h : Op (across B) κ) (h1 : Bd 2 2 M c) (h2 : Bd 2 2 M₃ d) : Op (glue (lift B M) M₃) (κ * c * d) :=
  .of_form (mul_nonneg (mul_nonneg h.nonneg h1.nonneg) h2.nonneg) fun x y => by
    --> ⊢ |x ⬝ᵥ glue (lift B M) M₃ *ᵥ y| ≤ κ * c * d * nrm x * nrm y
    convert net_le (M₄ := fun s => of fun j i => x ((i, s), j)) h ((Bd.of_nrm (v := y) le_rfl fun s i j => ((i, s), j)).low.low.low.prod h2)
      ((Bd.of_nrm (v := x) le_rfl fun s j i => ((i, s), j)).prod h1) using 1
    --> ⊢ |x ⬝ᵥ glue (lift B M) M₃ *ᵥ y| = |net B M (low (low (low fun s => of fun x y_1 => y ((x, s), y_1)))) M₃ fun s => of fun j i => x ((i, s), j)|
    · rw [net_eq]; congr; ext : 1; /-> x✝ : (Y × τ) × Z  ⊢ y x✝ = cvec (low (low (low fun s => of fun x y_1 => y ((x, s), y_1)))) x✝ -/ simp [cvec, hd]
    --> ⊢ κ * c * d * nrm x * nrm y = κ * (nrm y * d) * (nrm x * c)
    ring

def mirror (B : Ten σ τ) : Ten σ τ := fun u l r => B u r l
/-- The operator norm across both diagonals. -/
def Across (B : Ten σ τ) (κ : Jet) : Prop := Op (across B) κ ∧ Op (across (mirror B)) κ

theorem glue_tr (h : Op (glue (lift (mirror B) fun s => (M s)ᵀ) fun s => (M₃ s)ᵀ) c) : Op (glue (lift B M) M₃) c :=
  h.flip.congr fun _ => by ext : 1; /-> i✝ : (X × τ) × W;  j✝ : (Y × τ) × Z  ⊢ glue (lift B M) M₃ i✝ j✝ = (glue (lift (mirror B) fun s => (M s)ᵀ) fun s => (M₃ s)ᵀ)ᵀ i✝ j✝ -/ sums [glue, lift, low, mirror]

theorem glue_four (h : Across B κ) (h1 : Bd 0 1 M c) (h2 : Bd 1 2 M₃ d) : Op (glue (lift B M) M₃) (κ * c * d) := by
  suffices H : ∀ {B : Ten σ τ} {M : σ → Mat X Y} {N : σ → Mat W Z} {κ c d}, Across B κ → Bd 0 1 M c → Bd 0 1 N d →
      RBd 0 0 (fun _ : Unit => (∑ s, lift B M s ⊗ₖ N s)ᵀ.map Jet.c0) (κ * c * d).c0 by
    --> H : ∀ {B : Ten σ τ} {M : σ → Mat X Y} {N : σ → Mat W Z} {κ c d : Jet}, Across B κ → Bd 0 1 M c → Bd 0 1 N d → RBd 0 0 (fun x => (∑ s, kroneckerMap (fun x1 x2 => x1 * x2) (lift B M s) (N s))ᵀ.map Jet.c0) (κ * c * d).c0
    have e {σ X Y : Type} [Fintype σ] [Fintype X] [Fintype Y] {p q c} {M : σ → Mat X Y} (h : Bd p q M c) (j) :
        Bd p q (fun s => (M s).map (.ofReal <| Jet.c j ·)) (.ofReal (Jet.c j c)) := ⟨fun | 0 => h.1 j | 1 | 2 | 3 => .zero⟩
    refine ⟨fun j => ?_⟩; simp only [c_mul, sum_mul]
    --> j : Fin 4
    --> ⊢ RBd 0 0 (fun s => Matrix.map (glue (lift B M) M₃) ⇑(Jet.c j)) (∑ x ∈ splits j, ∑ i ∈ splits x.1, (Jet.c i.1) κ * (Jet.c i.2) c * (Jet.c x.2) d)
    convert! RBd.sum (s := splits j) fun i _ => .sum (s := splits i.1) fun k _ =>
      (H (B := (.ofReal <| Jet.c k.1 <| B · · · ·)) ⟨e h.1 k.1, e h.2 k.1⟩ (e h1 k.2) (e h2.low.tr i.2)).flip
    --> x✝ : Unit
    --> ⊢ … = (∑ i ∈ splits j, ∑ i_1 ∈ splits i.1, fun x => ((∑ s, kroneckerMap (fun x1 x2 => x1 * x2) (lift (fun x1 x2 x3 x4 => Jet.ofReal ((Jet.c i_1.1) (B x1 x2 x3 x4))) (fun s => Matrix.map (M s) fun x => Jet.ofReal ((Jet.c i_1.2) x)) s) ((low M₃ s)ᵀ.map fun x => Jet.ofReal ((Jet.c i.2) x)))ᵀ.map Jet.c0)ᵀ) x✝
    ext; simp [glue, lift, Matrix.sum_apply, mul_comm (M ..), c_mul, sum_mul, sum_comm (γ := σ) (α := _ × _)]; /-> i✝ : (X × τ) × W;  j✝ : (Y × τ) × Z  ⊢ ∑ x ∈ splits j, ∑ y ∈ splits x.1, ∑ x_1, ∑ x_2, (Jet.c y.1) (B x_1 i✝.1.2 j✝.1.2 x_2) * (Jet.c y.2) (M x_2 i✝.1.1 j✝.1.1) * (Jet.c x.2) (low M₃ x_1 j✝.2 i✝.2) = ∑ x ∈ splits j, ∑ c ∈ splits x.1, ∑ x_1, ∑ x_2, (Jet.c c.2) (M x_2 i✝.1.1 j✝.1.1) * (Jet.c c.1) (B x_1 i✝.1.2 j✝.1.2 x_2) * (Jet.c x.2) (low M₃ x_1 j✝.2 i✝.2) -/ ac_rfl
  --> ⊢ ∀ {B : Ten σ τ} {M : σ → Mat X Y} {N : σ → Mat W Z} {κ c d : Jet}, Across B κ → Bd 0 1 M c → Bd 0 1 N d → RBd 0 0 (fun x => (∑ s, kroneckerMap (fun x1 x2 => x1 * x2) (lift B M s) (N s))ᵀ.map Jet.c0) (κ * c * d).c0
  intro B M N κ c d h h1 h2
  --> h✝ : Across B✝ κ✝;  h1✝ : Bd 0 1 M✝ c✝;  h2✝ : Bd 1 2 M₃ d✝;  N : σ → Mat W Z;  h2 : Bd 0 1 N d
  have e {X Y : Type} [Fintype X] [Fintype Y] {M : σ → Mat X Y} {c} (h : Bd 0 1 M c) :
      Bd 0 0 (fun i : σ × σ => M i.1 * (M i.2)ᵀ) (c * c) := (h.prod h.tr).any
  refine RBd.iff.2 ⟨(mul_nonneg (mul_nonneg h.1.nonneg h1.nonneg) h2.nonneg).1, sq_nonneg _, fun v => ?_⟩
  --> v : (X × τ) × W → ℝ  ⊢ ∑ i, ((fun i => … Jet.c0 i.2) i ⬝ᵥ v) ^ 2 ≤ (κ * c * d).c0 ^ 2 * ∑ x, v x ^ 2
  let y := (Jet.ofReal <| v ·)
  have k1 := h.1.app ((e h1).app (w := y) le_rfl id (fun x i => ((x, Prod.fst i), i.2)) fun _ => rfl)
    (fun i : (σ × X) × τ × σ × W => ((), (i.2.2.1, i.2.1), i.1, i.2.2.2)) (fun i j => ((j.1.1, i.2), j.1.2, i.1, j.2)) fun _ => rfl
  have k2 := h.2.flip.app ((e h2).app (w := y) le_rfl id (fun w i => (i, w)) fun _ => rfl)
    (fun i : (σ × X) × τ × σ × W => ((), (i.2.1, i.1.1), i.2.2, i.1.2)) (fun i j => ((j.1.1, i.1), j.1.2, j.2, i.2)) fun _ => rfl
  convert (((le_abs_self _).trans (Jet.abs_dot_le ..)).trans (mul_le_mul k1 k2 (by simp) (.trans (by simp) k1))).1 using 1
  · trans (let z := y ᵥ* ∑ s, lift B M s ⊗ₖ N s; z ⬝ᵥ z).c0
    --> ⊢ … = (let z := y ᵥ* ∑ s, kroneckerMap (fun x1 x2 => x1 * x2) (lift B M s) (N s); z ⬝ᵥ z).c0
    · simp [Fintype.sum_prod_type (α₁ := Unit), y, vecMul, dotProduct, sq, mul_comm]
    congr 1; sums [lift, across, mirror, id]
  --> ⊢ (κ * c * d).c0 ^ 2 * ∑ x, v x ^ 2 = (κ * (c * c * nrm y) * (κ * (d * d * nrm y))).c0
  simp [nrm, y, ← l2_sq v]; /-> ⊢ (κ.c0 * c.c0 * d.c0) ^ 2 * l2 v ^ 2 = κ.c0 * (c.c0 * c.c0 * l2 fun i => v i) * (κ.c0 * (d.c0 * d.c0 * l2 fun i => v i)) -/ ring

def Mix (M : σ → Mat X Y) (c : Jet) : Prop :=
  ∃ K L R k l r, (∀ p, Bd p p K k) ∧ Bd 0 1 L l ∧ Bd 1 2 R r ∧ M = K + L + R ∧ k + l + r ≤ c

theorem Mix.glue {M : σ → Mat X X} (k : Mix M c) (h : Across B κ) : Op (glue (lift B M) (low (low M))) (κ * c ^ 2) := by
  obtain ⟨K, L, R, k, l, r, hK, hL, hR, rfl, e⟩ := k
  --> K L R : σ → Mat X X;  k l r : Jet;  hK : ∀ (p : Fin 3), Bd p p K k;  hL : Bd 0 1 L l;  hR : Bd 1 2 R r
  --> e : k + l + r ≤ c  ⊢ Op (Ch.glue (lift B (K + L + R)) (low (low (K + L + R)))) (κ * c ^ 2)
  have a := (hK 2).add (hR.mono 2 2)
  --> a : Bd 2 2 (fun s => K s + R s) (k + r)
  have b {M N : σ → Mat X X} {c d} (i : Bd 0 0 M c) (j : Bd 0 0 N d) := glue_tr (glue_le h.2 i.tr j.low.low.tr)
  --> b : ∀ {M N : σ → Mat X X} {c d : Jet}, Bd 0 0 M c → Bd 0 0 N d → Op (Ch.glue (lift B M) (low (low N))) (κ * c * d)
  refine (((((glue_le h.1 a a.low.low).add (b (hL.mono 0 0) ((hK 0).add (hL.mono 0 0)))).add (b (hK 0) (hL.mono 0 0))).add
    (glue_four h hL hR.low.low)).add (glue_tr (glue_four h.symm hR.tr hL.low.low.tr))).congr (fun _ => ?_) ?_
  --> x✝ : Unit
  --> ⊢ Ch.glue (lift B (K + L + R)) (low (low (K + L + R))) = Ch.glue (lift B fun s => K s + R s) (low (low fun s => K s + R s)) + Ch.glue (lift B L) (low (low fun s => K s + L s)) + Ch.glue (lift B K) (low (low L)) + Ch.glue (lift B L) (low (low R)) + Ch.glue (lift B R) (low (low L))
  · ext : 1; simp [Ch.glue, lift, low, Matrix.sum_apply, add_mul, mul_add, sum_add_distrib]; /-> i✝ j✝ : (X × τ) × X  ⊢ (long) -/ ring
  --> ⊢ κ * (k + r) * (k + r) + κ * l * (k + l) + κ * k * l + κ * l * r + κ * r * l ≤ κ * c ^ 2
  have := add_nonneg (add_nonneg (hK 0).nonneg hL.nonneg) hR.nonneg; have := h.1.nonneg
  --> this✝ : 0 ≤ k + l + r;  this : 0 ≤ κ
  grw [← e]; /-> ⊢ κ * (k + r) * (k + r) + κ * l * (k + l) + κ * k * l + κ * l * r + κ * r * l ≤ κ * (k + l + r) ^ 2 -/ exact le_of_eq (by ring)

end
end Ch
end

section -- Ch.Trace
/-! Powers of a matrix that is nearly a projection of rank one. -/
namespace Ch
open Finset Matrix
open Jet (nrm)

/-- `|x| ≤ a`, for dot notation. -/
structure Ab (x a : Jet) : Prop where
  le : |x| ≤ a

namespace Ab
variable {x y a b : Jet}
theorem rfl (x) : Ab x |x| := ⟨le_rfl⟩
theorem nat (n : ℕ) : Ab n n := ⟨(abs_of_nonneg n.cast_nonneg).le⟩
theorem nonneg (h : Ab x a) : 0 ≤ a := x.abs_nonneg.trans h.1
theorem add (h : Ab x a) (k : Ab y b) : Ab (x + y) (a + b) := ⟨by grw [abs_add_le, h.1, k.1]⟩
theorem sub (h : Ab x a) (k : Ab y b) : Ab (x - y) (a + b) := h.add ⟨abs_neg y ▸ k.1⟩
theorem mul (h : Ab x a) (k : Ab y b) : Ab (x * y) (a * b) := ⟨(x.abs_mul_le y).trans (mul_le_mul h.1 k.1 y.abs_nonneg h.nonneg)⟩
theorem sum {ι : Type} {s : Finset ι} {x a : ι → Jet} (h : ∀ i ∈ s, Ab (x i) (a i)) : Ab (∑ i ∈ s, x i) (∑ i ∈ s, a i) :=
  ⟨(Jet.abs_sum_le ..).trans (sum_le_sum fun i hi => (h i hi).1)⟩
theorem range {n} {x : ℕ → Jet} (h : ∀ i < n, Ab (x i) a) : Ab (∑ i ∈ range n, x i) (n * a) := by simpa using sum fun i hi => h i (mem_range.1 hi)
theorem congr (h : Ab x a) (e : y = x := by ring1) (k : a ≤ b := by exact le_of_eq (by push_cast; ring1)) : Ab y b := ⟨e ▸ h.1.trans k⟩
end Ab

variable {ι : Type} [Fintype ι] [DecidableEq ι] {π B R : Mat ι ι} {u v : ι → Jet} {Φ τ : Jet} {m a : ℕ}
  (hB : B = vecMulVec v u + R) (hπ : Commute π B) (hv : π *ᵥ v = v)
include hB hπ hv

theorem trace_core (hΦ : |u ⬝ᵥ v - 1| + ∑ i ∈ range m, |u ⬝ᵥ R ^ (i + 1) *ᵥ v| ≤ Φ) (h0 : 0 ≤ τ) (hτ : (m + 1) * Φ + m * (Φ * τ) ≤ τ) (ha : a < m) :
    Ab ((π * B ^ (m + 1)).trace - (π * R ^ (m + 1)).trace - 1 - (m + 1) * (u ⬝ᵥ B ^ (a + 1) *ᵥ v - u ⬝ᵥ B ^ a *ᵥ v))
      ((m + 1) * ∑ i ∈ Ico (a + 1) m, |u ⬝ᵥ R ^ (i + 1) *ᵥ v| + (3 * m + 1) * (Φ * τ)) := by
  let g (i j : ℕ) := u ⬝ᵥ R ^ i *ᵥ B ^ j *ᵥ v
  let f (i : ℕ) := u ⬝ᵥ R ^ (i + 1) *ᵥ v
  let S (n) := u ⬝ᵥ v - 1 + ∑ i ∈ range n, f i
  let A (n) := |u ⬝ᵥ v - 1| + ∑ i ∈ range n, |f i|
  have e (i j) : g i (j + 1) = u ⬝ᵥ R ^ i *ᵥ v * g 0 j + g (i + 1) j := by
    simp only [g, pow_succ' B, pow_succ R, ← mulVec_mulVec]; nth_rw 1 [hB]
    --> ⊢ u ⬝ᵥ R ^ i *ᵥ (vecMulVec v u + R) *ᵥ B ^ j *ᵥ v = u ⬝ᵥ R ^ i *ᵥ v * u ⬝ᵥ R ^ 0 *ᵥ B ^ j *ᵥ v + u ⬝ᵥ R ^ i *ᵥ R *ᵥ B ^ j *ᵥ v
    simp [add_mulVec, vecMulVec_mulVec, mulVec_add, mulVec_smul, -mulVec_mulVec, mul_comm]
  have hA {n} (h : n ≤ m) : A n ≤ Φ := by grw [← hΦ]; unfold A; /-> ⊢ |u ⬝ᵥ v - 1| + ∑ i ∈ range n, |f i| ≤ |u ⬝ᵥ v - 1| + ∑ i ∈ range m, |u ⬝ᵥ R ^ (i + 1) *ᵥ v| -/ gcongr
  have hS (n) : Ab (S n) (A n) := .add (.rfl _) (.sum fun _ _ => .rfl _)
  have Φ0 := (hS m).nonneg.trans hΦ
  --> Φ0 : 0 ≤ Φ
  have h2 (j) (H : ∀ l < j, Ab (g 0 l - 1) τ) (i) : Ab (g (i + 1) j - S (i + j + 1) + S i) ((A (i + j) - A i) * τ) := by
    induction j generalizing i with
    --> H : ∀ l < 0, Ab (g 0 l - 1) τ  ⊢ Ab (g (i + 1) 0 - S (i + 0 + 1) + S i) ((A (i + 0) - A i) * τ)
    | zero => exact (Ab.nat 0).congr (by simp [g, S, f, sum_range_succ]; ring) (by simp)
    | succ j ih =>
      --> ih : (∀ l < j, Ab (g 0 l - 1) τ) → ∀ (i : ℕ), Ab (g (i + 1) j - S (i + j + 1) + S i) ((A (i + j) - A i) * τ)
      --> H : ∀ l < j + 1, Ab (g 0 l - 1) τ
      --> ⊢ Ab (g (i + 1) (j + 1) - S (i + (j + 1) + 1) + S i) ((A (i + (j + 1)) - A i) * τ)
      refine ((ih (by grind) (i + 1)).add ((Ab.rfl (f i)).mul (H j (by omega)))).congr ?_ (le_of_eq ?_) <;>
        simp only [e, S, A, sum_range_succ _ i, f] <;> ring_nf
  have h3 (j) (hj : j ≤ m) (H : ∀ l ≤ j, Ab (g 0 l - 1) τ) : Ab (g 0 (j + 1) - g 0 j - S (j + 1)) (Φ * τ) :=
    ((h2 j (by grind) 0).add ((hS 0).mul (H j le_rfl))).congr (by simp [e, S]; ring) (by grw [← hA hj]; /-> j : ℕ;  hj : j ≤ m;  H : ∀ l ≤ j, Ab (g 0 l - 1) τ  ⊢ (A (0 + j) - A 0) * τ + A 0 * τ ≤ A j * τ -/ simp [sub_mul])
  have h4 (j) (hj : j ≤ m) : Ab (g 0 j - 1 - ∑ l ∈ range (j + 1), S l) (j * (Φ * τ)) ∧ Ab (g 0 j - 1) τ := by
    induction j using Nat.strong_induction_on with | _ j ih
    --> ih : ∀ m_1 < j, m_1 ≤ m → Ab (g 0 m_1 - 1 - ∑ l ∈ range (m_1 + 1), S l) (↑m_1 * (Φ * τ)) ∧ Ab (g 0 m_1 - 1) τ
    refine (and_iff_left_of_imp fun h => (Ab.add h (.range (n := j + 1) fun l _ => (hS l).congr rfl (hA (by omega)))).congr (by ring) ?_).2 ?_
    --> h : Ab (g 0 j - 1 - ∑ l ∈ range (j + 1), S l) (↑j * (Φ * τ))  ⊢ ↑j * (Φ * τ) + ↑(j + 1) * Φ ≤ τ
    · push_cast; /-> ⊢ ↑j * (Φ * τ) + (↑j + 1) * Φ ≤ τ -/ grw [hj, add_comm, hτ]
    --> ⊢ Ab (g 0 j - 1 - ∑ l ∈ range (j + 1), S l) (↑j * (Φ * τ))
    rcases j with _ | j
    --> ih : ∀ m_1 < 0, m_1 ≤ m → Ab (g 0 m_1 - 1 - ∑ l ∈ range (m_1 + 1), S l) (↑m_1 * (Φ * τ)) ∧ Ab (g 0 m_1 - 1) τ
    --> hj : 0 ≤ m  ⊢ Ab (g 0 0 - 1 - ∑ l ∈ range (0 + 1), S l) (↑0 * (Φ * τ))
    · exact (Ab.nat 0).congr (by simp [g, S])
    --> ih : ∀ m_1 < j + 1, m_1 ≤ m → Ab (g 0 m_1 - 1 - ∑ l ∈ range (m_1 + 1), S l) (↑m_1 * (Φ * τ)) ∧ Ab (g 0 m_1 - 1) τ
    --> hj : j + 1 ≤ m  ⊢ Ab (g 0 (j + 1) - 1 - ∑ l ∈ range (j + 1 + 1), S l) (↑(j + 1) * (Φ * τ))
    exact ((ih j (by omega) (by omega)).1.add (h3 j (by omega) (by grind))).congr (by rw [sum_range_succ]; /-> ⊢ g 0 (j + 1) - 1 - (∑ x ∈ range (j + 1), S x + S (j + 1)) = g 0 j - 1 - ∑ l ∈ range (j + 1), S l + (g 0 (j + 1) - g 0 j - S (j + 1)) -/ ring)
  have h5 := sum_range_sub' (fun i => (π * B ^ (m - i) * R ^ (i + 1)).trace) m
  --> h5 : ∑ i ∈ range m, ((π * B ^ (m - i) * R ^ (i + 1)).trace - (π * B ^ (m - (i + 1)) * R ^ (i + 1 + 1)).trace) = (π * B ^ (m - 0) * R ^ (0 + 1)).trace - (π * B ^ (m - m) * R ^ (m + 1)).trace
  have k (i j) : (π * B ^ (j + 1) * R ^ i).trace - (π * B ^ j * R ^ (i + 1)).trace = g i j := by
    rw [pow_succ, pow_succ', ← mul_assoc, ← mul_assoc, (hπ.pow_right j).eq, ← trace_sub, ← sub_mul, ← mul_sub, sub_eq_of_eq_add hB, trace_mul_comm]
    --> ⊢ (R ^ i * (B ^ j * π * vecMulVec v u)).trace = g i j
    simp only [mul_assoc, mul_vecMulVec, hv, trace_vecMulVec, g, dotProduct_comm u]
  rw [sum_congr rfl fun i hi => by rw [show m - i = m - (i + 1) + 1 by grind, k]] at h5
  --> h5 : ∑ i ∈ range m, g (i + 1) (m - (i + 1)) = …
  have h6 : Ab (∑ i ∈ range m, (g (i + 1) (m - (i + 1)) - S m + S i)) (m * (Φ * τ)) := .range fun i hi =>
    (h2 (m - (i + 1)) (by grind) i).congr (by congr; omega) (by grw [← (hS i).nonneg, hA (by omega), sub_zero])
  refine (((h4 m le_rfl).1.add h6).add ((Ab.nat (m + 1)).mul ((Ab.sum (s := Ico (a + 1) m) fun i _ => .rfl (f i)).sub (h3 a ha.le (by grind))))).congr ?_
  --> ⊢ … - … = g 0 m - 1 - ∑ l ∈ range (m + 1), S l + ∑ i ∈ range m, (g (i + 1) (m - (i + 1)) - S m + S i) + ↑(m + 1) * (∑ i ∈ Ico (a + 1) m, f i - (g 0 (a + 1) - g 0 a - S (a + 1)))
  specialize k 0 m
  --> k : trace (π * B ^ (m + 1) * R ^ 0) - trace (π * B ^ m * R ^ (0 + 1)) = g 0 m
  rw [sum_Ico_eq_sub _ ha, sum_add_distrib (s := range m), sum_sub_distrib, h5, ← k, sum_range_succ]
  --> ⊢ … = trace (π * B ^ (m + 1) * R ^ 0) - trace (π * B ^ m * R ^ (0 + 1)) - 1 - (∑ x ∈ range m, S x + S m) + ((π * B ^ (m - 0) * R ^ (0 + 1)).trace - (π * B ^ (m - m) * R ^ (m + 1)).trace - ∑ x ∈ range m, S m + ∑ x ∈ range m, S x) + ↑(m + 1) * (∑ k ∈ range m, f k - ∑ k ∈ range a.succ, f k - (g 0 (a + 1) - g 0 a - S (a + 1)))
  simp [g, S]; ring

theorem trace_lemma {η H ζ ρ ν : Jet} (h1 : Op π 1) (hη : Op R η) (hH : Bd₀ 0 2 R H) (z0 : |u ⬝ᵥ v - 1| ≤ ζ) (z1 : |u ⬝ᵥ B *ᵥ v - 1| ≤ ζ)
    (hρ : nrm (u ᵥ* B - u) ≤ ρ ∧ nrm (B *ᵥ v - v) ≤ ρ) (hν : nrm u ≤ ν ∧ nrm v ≤ ν)
    (hΦ : Φ = ζ * (4 + ζ) + (ρ + ζ * ν) ^ 2 * ∑ i ∈ range m, η ^ i) (h0 : 0 ≤ τ) (hτ : (m + 2) * Φ + (m + 1) * (Φ * τ) ≤ τ) (ha : a ≤ m) :
    |(π * B ^ (m + 2)).trace - 1 - (m + 2) * (u ⬝ᵥ B ^ (a + 1) *ᵥ v - u ⬝ᵥ B ^ a *ᵥ v)| ≤
      H ^ 2 * η ^ m + (m + 2) * (ρ + ζ * ν) ^ 2 * ∑ i ∈ Ico a m, η ^ i + (3 * m + 4) * (Φ * τ) := by
  have r {x y z : ι → Jet} (hx : nrm x ≤ ρ) (hy : nrm y ≤ ν) (e : z = x - (u ⬝ᵥ v - 1) • y) : nrm z ≤ ρ + ζ * ν := by
    grw [e, Jet.nrm_sub_le, Jet.nrm_smul_le, hx, mul_le_mul z0 hy (by simp) (Ab.nonneg ⟨z0⟩)]
  have f (i) : |u ⬝ᵥ R ^ (i + 1 + 1) *ᵥ v| ≤ (ρ + ζ * ν) ^ 2 * η ^ i := by
    have l := r (z := u ᵥ* R) hρ.1 hν.1 (by rw [hB, vecMul_add, vecMul_vecMulVec]; /-> ⊢ u ᵥ* R = (u ⬝ᵥ v) • u + u ᵥ* R - u - (u ⬝ᵥ v - 1) • u -/ module)
    --> l : nrm (u ᵥ* R) ≤ ρ + ζ * ν
    have := (hη.pow i).mulVec (r (z := R *ᵥ v) hρ.2 hν.2 (by rw [hB, add_mulVec, vecMulVec_mulVec, op_smul_eq_smul]; /-> ⊢ R *ᵥ v = (u ⬝ᵥ v) • v + R *ᵥ v - v - (u ⬝ᵥ v - 1) • v -/ module))
    --> this : nrm (R ^ i *ᵥ R *ᵥ v) ≤ η ^ i * (ρ + ζ * ν)
    grw [pow_succ', pow_succ, ← mulVec_mulVec, ← mulVec_mulVec, dotProduct_mulVec, Jet.abs_dot_le, mul_le_mul l this (by simp) (.trans (by simp) l)]
    --> ⊢ (ρ + ζ * ν) * (η ^ i * (ρ + ζ * ν)) ≤ (ρ + ζ * ν) ^ 2 * η ^ i
    exact le_of_eq (by ring)
  have t : Ab (π * R ^ (m + 2)).trace (1 * η ^ m * H * H) := ⟨le_trans (Jet.le_iff.2 (by simp [Jet.c_nrm, Jet.c_abs, l2, Real.sqrt_sq_eq_abs, pow_succ R, mul_assoc]))
    (((h1.mulc (hη.pow m)).mulc hH).trace hH id id)⟩
  refine ((t.add (trace_core (Φ := Φ) hB hπ hv ?_ h0 (by push_cast; linear_combination hτ) (Nat.lt_add_one_of_le ha))).congr (by push_cast; ring) ?_).1
  --> ⊢ |u ⬝ᵥ v - 1| + ∑ i ∈ range (m + 1), |u ⬝ᵥ R ^ (i + 1) *ᵥ v| ≤ Φ
  · have : Ab (u ⬝ᵥ R *ᵥ v) (ζ * (3 + ζ)) := (Ab.sub ⟨z1⟩ (.mul ⟨z0⟩ (.add ⟨z0⟩ (.nat 2)))).congr (by simp [hB, add_mulVec, vecMulVec_mulVec]; /-> ⊢ u ⬝ᵥ R *ᵥ v = u ⬝ᵥ v * u ⬝ᵥ v + u ⬝ᵥ R *ᵥ v - 1 - (u ⬝ᵥ v - 1) * (u ⬝ᵥ v - 1 + 2) -/ ring)
    grw [sum_range_succ', sum_le_sum fun i _ => f i, pow_one, this.1, z0, hΦ, mul_sum]; /-> ⊢ ζ + (∑ i ∈ range m, (ρ + ζ * ν) ^ 2 * η ^ i + ζ * (3 + ζ)) ≤ ζ * (4 + ζ) + ∑ i ∈ range m, (ρ + ζ * ν) ^ 2 * η ^ i -/ exact le_of_eq (by ring)
  --> ⊢ 1 * η ^ m * H * H + ((↑(m + 1) + 1) * ∑ i ∈ Ico (a + 1) (m + 1), |u ⬝ᵥ R ^ (i + 1) *ᵥ v| + (3 * ↑(m + 1) + 1) * (Φ * τ)) ≤ …
  grw [← sum_Ico_add', sum_le_sum fun i _ => f i, ← mul_sum]; /-> ⊢ 1 * η ^ m * H * H + ((↑(m + 1) + 1) * ((ρ + ζ * ν) ^ 2 * ∑ i ∈ Ico a m, η ^ i) + (3 * ↑(m + 1) + 1) * (Φ * τ)) ≤ … -/ exact le_of_eq (by push_cast; /-> ⊢ 1 * η ^ m * H * H + ((↑m + 1 + 1) * … + (3 * (↑m + 1) + 1) * (Φ * τ)) = … -/ ring)

end Ch
end

section -- Ch.Sys
/-! A chain that avoids a vector. -/
namespace Ch
noncomputable section
open Finset Numerics
open Trap hiding par
open Red hiding cj Mat Ten con pr rev rule
open Lc (Pro no j3)
set_option maxHeartbeats 200000
open Matrix
open Jet (nrm)

variable {Y Z σ : Type} [Fintype Y] [Fintype Z] [Fintype σ] {op a b s t i : ℕ} {κ : Y → ℕ} {p q : Y → Jet} {ν c d : Jet} {M : σ → Mat Y Y}

def Vec (op : ℕ) (κ : Y → ℕ) (p : Y → Jet) : Prop :=
  ∀ i w, (∀ c < ch_ncl op, 0 ≤ w c) → wn (fun y => if min (κ y) 1 = i then w (κ y) else 0) p ≤ pw op i w

theorem Vec.part (h : Vec op κ p) (i) : nrm (fun y => if min (κ y) 1 = i then p y else 0) ≤ pm op i :=
  (h i _ (by simp)).trans_eq' (by rw [wn_eq fun _ => by positivity]; congr! 2; /-> x✝ : Y  ⊢ √(if min (κ x✝) 1 = i then 1 else 0) • p x✝ = if min (κ x✝) 1 = i then p x✝ else 0 -/ split <;> simp)
theorem len_pos : 0 ≤ len op := by simp [len, hyp, Jet.le_def]
theorem Vec.all (h : Vec op κ p) (w : ℕ → ℝ) (k : ∀ c, 0 ≤ w c) : wn (w <| κ ·) p ≤ hyp (pw op 0 w) (pw op 1 w) := Jet.le_iff.2 fun j => by
  --> ⊢ (Jet.c j) (wn (fun x => w (κ x)) p) ≤ (Jet.c j) (hyp (pw op 0 w) (pw op 1 w))
  have l (i) := Jet.le_iff.1 (h i w fun c _ => k c) j
  --> l : ∀ (i : ℕ), (Jet.c j) (wn (fun y => if min (κ y) 1 = i then w (κ y) else 0) p) ≤ (Jet.c j) (pw op i w)
  have e (a b) : Jet.c j (hyp a b) = √(Jet.c j a ^ 2 + Jet.c j b ^ 2) := by fin_cases j <;> rfl
  simp only [wn, c_jet, Real.sqrt_le_iff] at l
  --> l : ∀ (i : ℕ), 0 ≤ (Jet.c j) (pw op i w) ∧ ∑ x, (if min (κ x) 1 = i then w (κ x) else 0) * (Jet.c j) (p x) ^ 2 ≤ (Jet.c j) (pw op i w) ^ 2
  grw [e, wn, c_jet, ← (l 0).2, ← (l 1).2, ← sum_add_distrib]; gcongr 2 with y; /-> y : Y;  a✝ : y ∈ univ  ⊢ w (κ y) * (Jet.c j) (p y) ^ 2 ≤ (if min (κ y) 1 = 0 then w (κ y) else 0) * (Jet.c j) (p y) ^ 2 + (if min (κ y) 1 = 1 then w (κ y) else 0) * (Jet.c j) (p y) ^ 2 -/ cases κ y <;> simp
theorem Vec.nrm (h : Vec op κ p) : nrm p ≤ len op := (h.all (fun _ => 1) (by simp)).trans_eq' (by simp [wn_eq])
theorem dot_le (h : nrm p ≤ c) (k : nrm q ≤ d) : Ab (p ⬝ᵥ q) (c * d) := ⟨(Jet.abs_dot_le ..).trans (mul_le_mul_jet h k (by simp) (by simp))⟩
theorem Bd.vec {q : Z → Jet} (h : nrm p ≤ c) (k : nrm q ≤ d) : Bd₀ 0 2 (vecMulVec p q) (c * d) :=
  ((Bd.of_nrm h fun _ y (_ : Unit) => y).mulc (Bd.of_nrm k fun _ _ z => z).any).congr fun _ => vecMulVec_eq Unit ..

theorem le_sv (a b c d x y z w : ℝ) : a * x * z + b * x * w + c * y * z + d * y * w ≤ sv a b c d * ((x ^ 2 + y ^ 2 + (z ^ 2 + w ^ 2)) / 2) := by
  have k {u v w : ℝ} (h : 0 ≤ w) (l : u ^ 2 ≤ v * w ^ 2) : u ≤ √v * w := by simpa [Real.sqrt_sq h, sq_nonneg] using Real.le_sqrt_of_sq_le l
  have := @k ((a ^ 2 + c ^ 2 - b ^ 2 - d ^ 2) * (z ^ 2 - w ^ 2) + 4 * (a * b + c * d) * z * w) ((a ^ 2 + c ^ 2 - b ^ 2 - d ^ 2) ^ 2 + 4 * (a * b + c * d) ^ 2) (z ^ 2 + w ^ 2)
    (by positivity) (by linarith only [sq_nonneg ((a ^ 2 + c ^ 2 - b ^ 2 - d ^ 2) * z * w - (a * b + c * d) * (z ^ 2 - w ^ 2))])
  --> this : (a ^ 2 + c ^ 2 - b ^ 2 - d ^ 2) * (z ^ 2 - w ^ 2) + 4 * (a * b + c * d) * z * w ≤ √((a ^ 2 + c ^ 2 - b ^ 2 - d ^ 2) ^ 2 + 4 * (a * b + c * d) ^ 2) * (z ^ 2 + w ^ 2)
  refine k (by positivity) ?_
  --> ⊢ (a * x * z + b * x * w + c * y * z + d * y * w) ^ 2 ≤ (a ^ 2 + b ^ 2 + c ^ 2 + d ^ 2 + √((a ^ 2 + c ^ 2 - b ^ 2 - d ^ 2) ^ 2 + 4 * (a * b + c * d) ^ 2)) / 2 * … ^ 2
  grw [← show (z ^ 2 + w ^ 2) * (x ^ 2 + y ^ 2) ≤ ((x ^ 2 + y ^ 2 + (z ^ 2 + w ^ 2)) / 2) ^ 2 by linarith only [four_mul_le_sq_add (x ^ 2 + y ^ 2) (z ^ 2 + w ^ 2)]]
  --> ⊢ … ≤ … * ((z ^ 2 + w ^ 2) * (x ^ 2 + y ^ 2))
  linear_combination (x ^ 2 + y ^ 2) / 2 * this + sq_nonneg (y * (a * z + b * w) - x * (c * z + d * w))

theorem amp_pos : 0 < amp op a s i := by unfold amp en lc_pw ch_w ch_wk; positivity

variable [DecidableEq Y]

theorem Bd.of_half {A : Mat Y Y} (h0 : 0 ≤ c) (h : ∀ j (x y : Y → ℝ), Jet.c j ((.ofReal <| x ·) ⬝ᵥ A *ᵥ (.ofReal <| y ·)) ≤ Jet.c j c * ((∑ i, x i ^ 2 + ∑ i, y i ^ 2) / 2)) : Op A c :=
  bd_col.2 ⟨h0, fun j v => by
    --> ⊢ ∑ s, ∑ x, (∑ y, (Jet.c j) (A x y) * v y) ^ 2 ≤ (Jet.c j) c ^ 2 * ∑ y, v y ^ 2
    let u (x) := ∑ y, Jet.c j (A x y) * v y
    have := (h j (l2 v * u ·) (l2 u * v ·)).trans_eq' (c := l2 u * l2 v * ∑ x, u x ^ 2) <| by
      --> ⊢ (Jet.c j) ((fun x => Jet.ofReal (l2 v * u x)) ⬝ᵥ A *ᵥ fun x => Jet.ofReal (l2 u * v x)) = l2 u * l2 v * ∑ x, u x ^ 2
      simp only [dotProduct, Matrix.mulVec, mul_comm (A ..), ← Jet.algebraMap_eq, ← Algebra.smul_def, map_sum, map_smul]; /-> ⊢ ∑ x, (l2 v * u x) • ∑ x_1, (l2 u * v x_1) • (Jet.c j) (A x x_1) = l2 u * l2 v * ∑ x, u x ^ 2 -/ sums [u, sq]
    --> this : l2 u * l2 v * ∑ x, u x ^ 2 ≤ (Jet.c j) c * ((∑ i, (l2 v * u i) ^ 2 + ∑ i, (l2 u * v i) ^ 2) / 2)
    simp only [mul_pow, ← mul_sum, ← l2_sq] at this
    --> this : l2 u * l2 v * l2 u ^ 2 ≤ (Jet.c j) c * ((l2 v ^ 2 * l2 u ^ 2 + l2 u ^ 2 * l2 v ^ 2) / 2)
    rw [Fintype.sum_unique, ← l2_sq u, ← l2_sq, ← mul_pow]; gcongr; /-> ⊢ 0 ≤ l2 u -/ simp
    --> ⊢ l2 u ≤ (Jet.c j) c * l2 v
    obtain e | e := (l2_nonneg v).eq_or_lt'; simp [l2_eq] at e; /-> e : v = 0 -/ simp [u, e, l2]
    --> e : 0 < l2 v
    obtain f | f := (l2_nonneg u).eq_or_lt'; /-> f : l2 u = 0 -/ exact f.trans_le (mul_nonneg (nonneg_iff.1 h0 j) e.le)
    --> f : 0 < l2 u
    exact le_of_mul_le_mul_left (by linarith only [this]) (mul_pos e (mul_pos f f))⟩

def dia (f : Y → ℝ) : Mat Y Y := diagonal (.ofReal <| f ·)
def Am (op r s : ℕ) (κ : Y → ℕ) := dia fun y => amp op r s (κ y)
def Ai (op r s : ℕ) (κ : Y → ℕ) := dia fun y => (amp op r s (κ y))⁻¹
theorem Am_Ai : Am op a s κ * Ai op a s κ = 1 := by simp [Am, Ai, dia, ← map_mul, amp_pos.ne']
theorem Ai_Am : Ai op a s κ * Am op a s κ = 1 := mul_eq_one_comm.1 Am_Ai
theorem dia_apply (f g : Y → ℝ) (A : Mat Y Y) (y x) : (dia f * A * dia g) y x = (f y * g x) • A y x := by simp [dia, Algebra.smul_def, mul_right_comm]
theorem dia_le {f : Y → ℝ} (h : ∀ y, 0 < f y ∧ f y ≤ 1) : Op (dia f) 1 := .diag zero_le_one fun x => by simp [Jet.le_def, abs_of_pos, h]
theorem rev_exc (P) : rev (exc M P) = exc (fun s => (M s)ᵀ) Pᵀ := by
  simp only [exc, rev_cau, rev_con, rev_chain, transpose_mul, transpose_sub, transpose_one]; funext w; rw [con_cau, cau_con]; /-> w : List σ  ⊢ (1 - Pᵀ) * chain (fun s => (M s)ᵀ * (1 - Pᵀ)) w = chain (fun x => (1 - Pᵀ) * (M x)ᵀ) w * (1 - Pᵀ) -/ induction w <;> simp [mul_assoc, *]

structure Sys (op : ℕ) (κ : Y → ℕ) (ν : Jet) (p q : Y → Jet) : Prop where
  vac : ∃! y, κ y = 0
  lt (y) : κ y < ch_ncl op
  vp : Vec op κ p
  vq : Vec op κ q
  nu : Ab ν (nu op)
  ze : Ab (1 - ν * q ⬝ᵥ p) (ze op)

def Steps (op : ℕ) (κ : Y → ℕ) (M : σ → Mat Y Y) : Prop := ∀ r, r + 2 < nr op → Bd 0 0 (Am op (r + 2) 1 κ * M · * Am op (r + 2) 0 κ) (stp op (r + 2))

namespace Sys
variable (S : Sys op κ ν p q)
include S

theorem symm : Sys op κ ν q p := ⟨S.1, S.2, S.4, S.3, S.5, dotProduct_comm p q ▸ S.6⟩
theorem rest {v} (h : κ v = 0) : Ab (q ⬝ᵥ p - q v * p v) (pm op 1 ^ 2) := (dot_le (S.vq.part 1) (S.vp.part 1)).congr <| by
  --> ⊢ q ⬝ᵥ p - q v * p v = (fun y => if min (κ y) 1 = 1 then q y else 0) ⬝ᵥ fun y => if min (κ y) 1 = 1 then p y else 0
  have (y : Y) : min (κ y) 1 = 1 ↔ y ≠ v := by grind [S.vac.unique (y₂ := y) h]
  simp +contextual only [dotProduct, this, ite_zero_mul_ite_zero, and_self, ← sum_filter, filter_ne', sum_erase_eq_sub (mem_univ _)]

variable [H : Ok] (o : op < 4) (ha : a < nr op)
include o ha

theorem jun (hb : b < nr op) : Op (Ai op a 0 κ * (1 - vecMulVec p (ν • q)) * Ai op b 1 κ) (jun op a b) := by
  have J (j : Fin 4) : Jet.c j (Ch.jun op a b) = sv' op a b (1 - j) (Jet.c j) := by fin_cases j <;> rfl
  refine .of_half (nonneg_iff.2 fun j => J j ▸ le_max_of_le_right (Real.sqrt_nonneg _)) fun j x y => ?_
  --> j : Fin 4;  x y : Y → ℝ
  --> ⊢ (Jet.c j) ((fun x_1 => Jet.ofReal (x x_1)) ⬝ᵥ … *ᵥ fun x => Jet.ofReal (y x)) ≤ (Jet.c j) (Ch.jun op a b) * ((∑ i, x i ^ 2 + ∑ i, y i ^ 2) / 2)
  obtain ⟨ρ, D⟩ := H.top.2.2.2.2.1 op o a ha b hb
  --> ρ : 0 < ch_rho op a b;  D : ∀ c < ch_ncl op, 0 < dl op a b 1 c
  obtain ⟨t, e, t1, j1⟩ : ∃ t : ℕ, 1 - j.1 = t ∧ t < 2 ∧ Jet.c j 1 = t := ⟨_, rfl, by omega, by fin_cases j <;> simp⟩
  replace D (c) (h : c < ch_ncl op) : 0 < dl op a b t c := by interval_cases t; /-> e : 1 - ↑j = 0;  t1 : 0 < 2;  j1 : (Jet.c j) 1 = ↑0  ⊢ 0 < dl op a b 0 c -/ exacts [by simp [dl], D c h]
  obtain ⟨v, v0, v1⟩ := S.vac
  --> v : Y;  v0 : κ v = 0;  v1 : ∀ (y : Y), (fun y => κ y = 0) y → y = v
  let ξ (x : Y → ℝ) (i) := √(∑ z with min (κ z) 1 = i, dl op a b t (κ z) * x z ^ 2)
  let P (s) (p : Y → Jet) (x : Y → ℝ) (i) := ∑ z with min (κ z) 1 = i, (x z / amp op (if s = 0 then a else b) s (κ z)) • p z
  have ξ0 (x : Y → ℝ) (z) := mul_nonneg (D _ (S.lt z)).le (sq_nonneg (x z))
  --> ξ0 : ∀ (x : Y → ℝ) (z : Y), 0 ≤ dl op a b t (κ z) * x z ^ 2
  have hP {p} (h : Vec op κ p) (s x i) : Ab (P s p x i) (ξ x i • pn' op a b t s i) := .mk <| by
    --> S : Sys op κ ν p✝ q;  h : Vec op κ p;  s i : ℕ  ⊢ |P s p x i| ≤ ξ x i • pn' op a b t s i
    grw [pn', if_pos ⟨ha, hb⟩, pn, ← h i _ fun c h => by positivity [D c h], Jet.le_iff]; intro j
    --> e : 1 - ↑j✝ = t;  j1 : (Jet.c j✝) 1 = ↑t
    --> ⊢ (Jet.c j) |P s p x i| ≤ (Jet.c j) (ξ x i • wn (fun y => if min (κ y) 1 = i then 1 / (amp op (if s = 0 then a else b) s (κ y) ^ 2 * dl op a b t (κ y)) else 0) p)
    simp only [Jet.c_abs, P, map_sum, map_smul, wn, c_jet, smul_eq_mul, ite_mul, zero_mul, ← sum_filter]
    --> ⊢ |∑ x_1 with min (κ x_1) 1 = i, x x_1 / amp op (if s = 0 then a else b) s (κ x_1) * (Jet.c j) (p x_1)| ≤ ξ x i * √(∑ a_1 with min (κ a_1) 1 = i, 1 / (amp op (if s = 0 then a else b) s (κ a_1) ^ 2 * dl op a b t (κ a_1)) * (Jet.c j) (p a_1) ^ 2)
    rw [← Real.sqrt_mul (sum_nonneg fun _ _ => ξ0 ..)]
    --> ⊢ … ≤ √((∑ i with min (κ i) 1 = i, dl op a b t (κ i) * x i ^ 2) * ∑ a_1 with min (κ a_1) 1 = i, …)
    exact Real.abs_le_sqrt (sum_sq_le_sum_mul_sum_of_sq_le_mul _ (fun _ _ => ξ0 ..) (fun z _ => by positivity [D _ (S.lt z)]) fun z _ => by have := D _ (S.lt z); field_simp; /-> z : Y;  x✝ : z ∈ {z | min (κ z) 1 = i};  this : 0 < dl op a b t (κ z)  ⊢ x z ^ 2 * (Jet.c j) (p z) ^ 2 / amp op (if s = 0 then a else b) s (κ z) ^ 2 ≤ x z ^ 2 * (Jet.c j) (p z) ^ 2 / amp op (if s = 0 then a else b) s (κ z) ^ 2 -/ rfl)
  have two {R : Type} [AddCommMonoid R] (f : Y → R) : ∑ z, f z = ∑ i ∈ range 2, ∑ z with min (κ z) 1 = i, f z := (sum_fiberwise_of_maps_to (by simp) _).symm
  have one : ({z | min (κ z) 1 = 0} : Finset Y) = {v} := by ext; simp; /-> ⊢ κ a✝ = 0 ↔ a✝ = v -/ grind
  let g (z) := x z * y z / (amp op a 0 (κ z) * amp op b 1 (κ z))
  have k (i k : ℕ) : Ab ((if i + k = 0 then g v • 1 else 0) - ν * (P 0 p x i * P 1 q y k)) ((ξ x i * ξ y k) • quad op a b t i k) := by
    simp only [quad, ha, hb, true_and]; split; swap
    --> h✝ : ¬i + k = 0
    --> ⊢ Ab (0 - ν * (P 0 p x i * P 1 q y k)) ((ξ x i * ξ y k) • (Ch.nu op * (pn' op a b t 0 i * pn' op a b t 1 k)))
    · exact ((Ab.nat 0).sub (S.nu.mul ((hP S.vp 0 x i).mul (hP S.vq 1 y k)))).congr (by simp) (by simp [smul_smul, mul_comm])
    --> h✝ : i + k = 0
    --> ⊢ Ab (g v • 1 - ν * (P 0 p x i * P 1 q y k)) ((ξ x i * ξ y k) • (1 / (amp op a 0 0 * amp op b 1 0)) • (Ch.ze op + Ch.nu op * pm op 1 ^ 2))
    obtain ⟨rfl, rfl⟩ := add_eq_zero.1 ‹_›
    --> h✝ : 0 + 0 = 0  ⊢ Ab (g v • 1 - ν * (P 0 p x 0 * P 1 q y 0)) ((ξ x 0 * ξ y 0) • …)
    have := (S.ze.add (S.nu.mul (S.rest v0))).congr (y := 1 - ν * (p v * q v)) (by ring) le_rfl
    --> this : Ab (1 - ν * (p v * q v)) (Ch.ze op + Ch.nu op * pm op 1 ^ 2)
    constructor; convert (Jet.abs_smul ..).trans_le (smul_le_smul_of_nonneg_left this.1 (abs_nonneg (g v))) using 1 <;> simp only [P, ξ, one, g]
    --> ⊢ |(x v * y v / (amp op a 0 (κ v) * amp op b 1 (κ v))) • 1 - ν * ((∑ x_1 ∈ {v}, (x x_1 / amp op (if True then a else b) 0 (κ x_1)) • p x_1) * ∑ x ∈ {v}, (y x / amp op (if 1 = 0 then a else b) 1 (κ x)) • q x)| = |(x v * y v / (amp op a 0 (κ v) * amp op b 1 (κ v))) • (1 - ν * (p v * q v))|
    · simp [smul_sub, smul_smul]; /-> ⊢ |… - (y v / amp op b 1 (κ v) * (x v / amp op a 0 (κ v))) • (ν * (p v * q v))| = |… • 1 - (x v * y v / (amp op a 0 (κ v) * amp op b 1 (κ v))) • (ν * (p v * q v))| -/ ring_nf
    --> ⊢ (√(∑ x_1 ∈ {v}, dl op a b t (κ x_1) * x x_1 ^ 2) * √(∑ x ∈ {v}, dl op a b t (κ x) * y x ^ 2)) • … = |x v * y v / (amp op a 0 (κ v) * amp op b 1 (κ v))| • (Ch.ze op + Ch.nu op * pm op 1 ^ 2)
    simp [dl, v0, Real.sqrt_sq_eq_abs, abs_div, abs_of_pos amp_pos, smul_smul]; /-> ⊢ (|x v| * |y v| * ((amp op b 1 0)⁻¹ * (amp op a 0 0)⁻¹)) • Ch.ze op + (|x v| * |y v| * ((amp op b 1 0)⁻¹ * (amp op a 0 0)⁻¹)) • (Ch.nu op * pm op 1 ^ 2) = (|x v| * |y v| / (amp op a 0 0 * amp op b 1 0)) • Ch.ze op + (|x v| * |y v| / (amp op a 0 0 * amp op b 1 0)) • (Ch.nu op * pm op 1 ^ 2) -/ ring_nf
  replace k (i l) := Jet.le_iff.1 ((le_abs_self _).trans (k i l).1) j
  --> k : ∀ (i l : ℕ), (Jet.c j) ((if i + l = 0 then g v • 1 else 0) - ν * (P 0 p x i * P 1 q y l)) ≤ (Jet.c j) ((ξ x i * ξ y l) • quad op a b t i l)
  have E : (.ofReal <| x ·) ⬝ᵥ (Ai op a 0 κ * (1 - vecMulVec p (ν • q)) * Ai op b 1 κ) *ᵥ (.ofReal <| y ·) =
      (∑ z, g z) • 1 - ν * ((∑ i ∈ range 2, P 0 p x i) * ∑ i ∈ range 2, P 1 q y i) := by
    simp only [P, ← two, dotProduct, mulVec, Ai, dia_apply]; simp [mul_sub, sub_mul, one_apply, Algebra.smul_def, g, div_eq_mul_inv, vecMulVec]; congr 1 <;> sums []
  have l : (∑ z with min (κ z) 1 = 1, g z) * t ≤ sv' op a b t (Jet.c j) * ((∑ z with min (κ z) 1 = 1, (1 - dl op a b t (κ z)) * (x z ^ 2 + y z ^ 2)) / 2) := by
    rw [sum_mul, sum_div, mul_sum]; gcongr 1 with z m
    --> z : Y;  m : z ∈ {z | min (κ z) 1 = 1}
    --> ⊢ g z * ↑t ≤ sv' op a b t ⇑(Jet.c j) * ((1 - dl op a b t (κ z)) * (x z ^ 2 + y z ^ 2) / 2)
    have := @amp_pos op a 0 (κ z); have := @amp_pos op b 1 (κ z)
    --> this✝ : 0 < amp op a 0 (κ z);  this : 0 < amp op b 1 (κ z)
    grw [dl, if_neg (by grind), sub_sub_cancel, sv', ← le_max_left, ← two_mul_le_add_sq]; interval_cases t <;> simp [g]; field_simp; /-> e : 1 - ↑j = 1;  t1 : 1 < 2;  j1 : (Jet.c j) 1 = ↑1;  D : ∀ c < ch_ncl op, 0 < dl op a b 1 c;  ξ0 : ∀ (x : Y → ℝ) (z : Y), 0 ≤ dl op a b 1 (κ z) * x z ^ 2;  hP : ∀ {p : Y → Jet}, Vec op κ p → ∀ (s : ℕ) (x : Y → ℝ) (i : ℕ), Ab (P s p x i) (ξ x i • pn' op a b 1 s i);  k : ∀ (i l : ℕ), … ≤ (Jet.c j) ((ξ x i * ξ y l) • quad op a b 1 i l)  ⊢ x z * y z ≤ x z * y z -/ rfl
  have m := (le_sv _ _ _ _ (ξ x 0) (ξ x 1) (ξ y 0) (ξ y 1)).trans (mul_le_mul_of_nonneg_right (le_max_right .. : _ ≤ sv' op a b t (Jet.c j)) (by positivity))
  rw [J, e, E, two g, two (x · ^ 2), two (y · ^ 2)]
  --> ⊢ (Jet.c j) ((∑ i ∈ range 2, ∑ z with min (κ z) 1 = i, g z) • 1 - ν * ((∑ i ∈ range 2, P 0 p x i) * ∑ i ∈ range 2, P 1 q y i)) ≤ sv' op a b t ⇑(Jet.c j) * ((∑ i ∈ range 2, ∑ z with min (κ z) 1 = i, x z ^ 2 + ∑ i ∈ range 2, ∑ z with min (κ z) 1 = i, y z ^ 2) / 2)
  have := add_le_add (add_le_add (k 0 0) (k 0 1)) (add_le_add (k 1 0) (k 1 1))
  simp +decide only [sum_range_succ, sum_range_zero, zero_add, one, sum_singleton, mul_add, add_mul, sub_mul, one_mul, sum_add_distrib, sum_sub_distrib, map_add, map_sub, map_smul,
    map_zero, smul_eq_mul, j1, ↓reduceIte, show ∀ x i, ξ x i ^ 2 = _ from fun x i => Real.sq_sqrt (sum_nonneg fun _ _ => ξ0 x _), v0, show dl op a b t 0 = 1 from rfl] at this l m ⊢
  --> this : g v * ↑t - (Jet.c j) (ν * (P 0 p x 0 * P 1 q y 0)) + (0 - (Jet.c j) (ν * (P 0 p x 0 * P 1 q y 1))) + (0 - (Jet.c j) (ν * (P 0 p x 1 * P 1 q y 0)) + (0 - (Jet.c j) (ν * (P 0 p x 1 * P 1 q y 1)))) ≤ ξ x 0 * ξ y 0 * (Jet.c j) (quad op a b t 0 0) + ξ x 0 * ξ y 1 * (Jet.c j) (quad op a b t 0 1) + (ξ x 1 * ξ y 0 * (Jet.c j) (quad op a b t 1 0) + ξ x 1 * ξ y 1 * (Jet.c j) (quad op a b t 1 1))
  --> l : … ≤ sv' op a b t ⇑(Jet.c j) * ((∑ x_1 with min (κ x_1) 1 = 1, x x_1 ^ 2 - ∑ x_1 with min (κ x_1) 1 = 1, dl op a b t (κ x_1) * x x_1 ^ 2 + (∑ x with min (κ x) 1 = 1, y x ^ 2 - ∑ x with min (κ x) 1 = 1, dl op a b t (κ x) * y x ^ 2)) / 2)
  --> ⊢ g v * ↑t + (∑ z with min (κ z) 1 = 1, g z) * ↑t - ((Jet.c j) (ν * (P 0 p x 0 * P 1 q y 0)) + (Jet.c j) (ν * (P 0 p x 1 * P 1 q y 0)) + ((Jet.c j) (ν * (P 0 p x 0 * P 1 q y 1)) + (Jet.c j) (ν * (P 0 p x 1 * P 1 q y 1)))) ≤ sv' op a b t ⇑(Jet.c j) * ((x v ^ 2 + ∑ z with min (κ z) 1 = 1, x z ^ 2 + (y v ^ 2 + ∑ z with min (κ z) 1 = 1, y z ^ 2)) / 2)
  unfold sv' at l ⊢; /-> l : … ≤ max (if t < 1 then 0 else ch_rho op a b) (sv ((Jet.c j) (quad op a b t 0 0)) ((Jet.c j) (quad op a b t 0 1)) ((Jet.c j) (quad op a b t 1 0)) ((Jet.c j) (quad op a b t 1 1))) * …  ⊢ … ≤ max (if t < 1 then 0 else ch_rho op a b) (sv ((Jet.c j) (quad op a b t 0 0)) ((Jet.c j) (quad op a b t 0 1)) ((Jet.c j) (quad op a b t 1 0)) ((Jet.c j) (quad op a b t 1 1))) * … -/ linarith only [this, l, m]

theorem last : nrm (Ai op a 0 κ *ᵥ p) ≤ link 0 op a 2 := by
  rw [link]; simp [pn', ha, ha.pos, pn, dl]
  --> ⊢ nrm (Ai op a 0 κ *ᵥ p) ≤ hyp (pw op 0 fun c => (amp op a 0 c ^ 2)⁻¹) (pw op 1 fun c => (amp op a 0 c ^ 2)⁻¹)
  grw [← S.vp.all _ fun _ => by positivity, wn_eq fun _ => by positivity]
  --> ⊢ nrm (Ai op a 0 κ *ᵥ p) ≤ nrm fun i => √(amp op a 0 (κ i) ^ 2)⁻¹ • p i
  exact (congrArg _ (funext fun y => by simp [Ai, dia, mulVec_diagonal, amp_pos.le, Algebra.smul_def])).le

variable (h : Steps op κ M)
include h

theorem link {A : Mat Y Z} {k} (e : ∀ a < nr op, Bd₀ 0 k (Ai op a 0 κ * A) (link 0 op a b * c)) :
    SBd 0 k (con (Ai op a 0 κ) ⋆ chain ((1 - vecMulVec p (ν • q)) * M ·) ⋆ con A) (.mk (link · op a b * c)) := .mk fun n => by
  --> ⊢ Bd 0 k (fun s => ((con (Ai op a 0 κ) ⋆ chain fun x => (1 - vecMulVec p (ν • q)) * M x) ⋆ con A) (List.ofFn s)) ((PowerSeries.coeff n) (PowerSeries.mk fun x => Ch.link x op a b * c))
  rw [PowerSeries.coeff_mk]; induction n generalizing a with
  --> ⊢ Bd 0 k … (Ch.link 0 op a b * c)
  | zero => simpa using (e a ha).comp fun _ : Fin 0 → σ => ()
  | succ n ih =>
    --> ih : ∀ {a : ℕ}, a < nr op → Bd 0 k (fun s => ((con (Ai op a 0 κ) ⋆ chain fun x => (1 - vecMulVec p (ν • q)) * M x) ⋆ con A) (List.ofFn s)) (Ch.link n op a b * c)
    --> ⊢ Bd 0 k … (Ch.link (n + 1) op a b * c)
    have l : via (n + 1) op a b < nr op := by simp [via, nr]
    rw [Ch.link]; /-> ⊢ Bd 0 k … ((if n + 1 = 0 then if b < 2 then Ch.jun op a b else hyp (pn' op a 0 0 0 0) (pn' op a 0 0 0 1) else Ch.jun op a (via (n + 1) op a b) * stp op (via (n + 1) op a b) * Ch.link (n + 1 - 1) op (via (n + 1) op a b) b) * c) -/ exact .cons ((((S.jun o ha l).cmul (h _ l)).prod (ih l)).congr (by simp [via, Matrix.mul_assoc, Ch.rule Ai_Am, Ch.rule Am_Ai]) (by simp [mul_assoc, via]))

theorem exc (hb : b < 2) : SBd 0 0 (con (Ai op a 0 κ) ⋆ exc M (vecMulVec p (ν • q)) ⋆ con (Ai op b 0 κ)) (.mk (Ch.link · op a b)) :=
  (S.link (c := 1) (b := b) o ha h fun a ha => (S.jun (b := b) o ha (by unfold nr; omega)).congr (fun _ => (mul_assoc ..).symm) (by rw [Ch.link]; simp [hb])).congr
    (by simp only [Ch.exc, con_mul, cau_assoc, Ai, amp, hb, if_true]) (by simp)

theorem hit {r : Z → Jet} (k : nrm r ≤ c) : SBd 0 2 (con (Ai op a 0 κ) ⋆ ((con 1 + Ch.exc M (vecMulVec p (ν • q)) ⋆ lin M) ⋆ con (vecMulVec p r))) (.mk (Ch.link · op a 2 * c)) := by
  rw [Ch.exc, cau_assoc _ _ (lin M), ← mul_lin, chain_lin, add_sub_cancel, ← cau_assoc]
  --> ⊢ SBd 0 2 ((con (Ai op a 0 κ) ⋆ chain fun x => (1 - vecMulVec p (ν • q)) * M x) ⋆ con (vecMulVec p r)) …
  exact S.link o ha h fun a ha => mul_vecMulVec _ p r ▸ .vec (S.last o ha) k

end Sys

def End (op i : ℕ) (κ : Y → ℕ) (E : Mat Y Y) : Prop := i < 2 ∧ ∃ f, E = dia f ∧ ∀ y, 0 < f y ∧ f y * amp op i 0 (κ y) ≤ 1

variable {E E' : Mat Y Y}

theorem End.tr (h : End op i κ E) : Eᵀ = E := by obtain ⟨-, f, rfl, -⟩ := h; /-> f : Y → ℝ  ⊢ (dia f)ᵀ = dia f -/ apply diagonal_transpose
theorem End.lt (h : End op i κ E) : i < nr op := h.1.trans (by simp [nr])
theorem End.le (h : End op i κ E) : Op (E * Am op i 0 κ) 1 := by
  obtain ⟨-, f, rfl, h⟩ := h; /-> f : Y → ℝ;  h : ∀ (y : Y), 0 < f y ∧ f y * amp op i 0 (κ y) ≤ 1  ⊢ Op (dia f * Am op i 0 κ) 1 -/ simpa [dia, Am] using dia_le fun y => ⟨mul_pos (h y).1 amp_pos, (h y).2⟩

variable [H : Ok] (S : Sys op κ ν p q) (o : op < 4) (h : Steps op κ M ∧ Steps op κ fun s => (M s)ᵀ) (ha : End op a κ E) {P : Mat Y Y} (e : P = vecMulVec p (ν • q))
include S o h ha e

theorem Sys.both (hb : End op b κ E') {c} (l : ∀ n, Ch.link n op a b ⊔ Ch.link n op b a ≤ c n) (k) : SBd k k (con E ⋆ Ch.exc M P ⋆ con E') (.mk c) := by
  have x {p q a b E E'} {M : σ → _} (S : Sys op κ ν p q) (h : Steps op κ M) (ha : End op a κ E) (hb : End op b κ E') :=
    (ha.le.con.mul (S.exc o ha.lt h hb.1)).mul hb.le.flip.con
  --> x : ∀ {p q : Y → Jet} {a b : ℕ} {E E' : Mat Y Y} {M : σ → Mat Y Y}, Sys op κ ν p q → Steps op κ M → End op a κ E → End op b κ E' → SBd 0 0 (con (E * Am op a 0 κ) ⋆ (con (Ai op a 0 κ) ⋆ Ch.exc M (vecMulVec p (ν • q)) ⋆ con (Ai op b 0 κ)) ⋆ con (E' * Am op b 0 κ)ᵀ) ((PowerSeries.C 1 * PowerSeries.mk fun x => Ch.link x op a b) * PowerSeries.C 1)
  have t (a : ℕ) : (Am op a 0 κ)ᵀ = Am op a 0 κ := diagonal_transpose _
  ssimp [t, Ch.rule Am_Ai, Ch.rule Ai_Am, map_one, mul_one, one_mul] at x
  --> x : ∀ {p q : Y → Jet} {a b : ℕ} {E E' : Mat Y Y} {M : σ → Mat Y Y}, Sys op κ ν p q → Steps op κ M → End op a κ E → End op b κ E' → SBd 0 0 (con E ⋆ (Ch.exc M (vecMulVec p (ν • q)) ⋆ con E'ᵀ)) (PowerSeries.mk fun x => Ch.link x op a b)
  refine .interp (.le ((x S h.1 ha hb).congr ?_) (by simp_all only [sup_le_iff, PowerSeries.coeff_mk, implies_true]))
    (.le ((x S.symm h.2 hb ha).rev.congr ?_) fun n => by simpa using le_sup_right.trans (l n)) k <;> ssimp [ha.tr, hb.tr, e, rev_exc, transpose_vecMulVec, vecMulVec_smul, transpose_smul]

theorem Sys.hits {r r' : Z → Jet} (k : nrm r ≤ c ∧ nrm r' ≤ c) {A B} (hA : A = vecMulVec p r) (hB : B = vecMulVec r' q) :
    SBd 0 2 (con E ⋆ ((con 1 + Ch.exc M P ⋆ lin M) ⋆ con A)) (.mk (Ch.link · op a 2 * c)) ∧
    SBd 0 2 (con B ⋆ (con 1 + lin M ⋆ Ch.exc M P) ⋆ con E) (.mk (Ch.link · op a 2 * c)) := by
  refine ⟨(ha.le.con.mul (S.hit o ha.lt h.1 k.1)).congr ?_, (ha.le.con.mul (S.symm.hit o ha.lt h.2 k.2)).rev.congr ?_⟩ <;>
    rw [← cau_assoc (con (E * _)), ← con_mul, mul_assoc, Am_Ai] <;>
    ssimp [Ch.rule Am_Ai, e, hA, hB, ha.tr, rev_exc, transpose_vecMulVec, vecMulVec_smul, transpose_smul]

end
end Ch
end

section -- Tm.Defs
namespace Tm
noncomputable section
open Numerics Finset

abbrev Tile := ℕ → ℕ → ℝ
def sv (z : ℕ) : ℤ := (z / 2 : ℕ) * (-1) ^ z
def mag (t : ℕ) : ℝ := 2 ^ ((t : ℝ) / 64 - 512)
def mg (t : ℕ) : ℝ := if t = 0 then 0 else mag t
def fine (t : ℕ) : ℝ := if t = 0 then 0 else 2 ^ ((t : ℝ) / 4096 - 512)
def crop (r c : ℕ) (X : Tile) : Tile := fun a b => if a < r ∧ b < c then X a b else 0
def fro (X : Tile) : ℝ := √(∑ a ∈ range 16, ∑ b ∈ range 16, X a b ^ 2)

structure Store where
  (H B N D : ℕ → ℕ) (dig : ℕ → ℕ → ℕ → ℕ) (lim : ℕ) (word : ℕ → ℕ → ℕ → ℕ)
def raw (H B N D : ℕ → ℕ) : Store := ⟨H, B, N, D, fun k a b => tm_lane (D (k * 128 + (a * 8 + b / 2 + 128))) b, 8388608,
  fun k a j => D (k * 128 % 4294967296 + ((a * 8 % 128 + j) % 128 + 128))⟩

namespace Store
variable (S : Store)
def rad (i) := tm_rad (S.H i)
def norm (i) := tm_norm (S.N i)
def top (i k : ℕ) : Tile := fun a b => ∑ p ∈ range k, tm_value (S.dig (S.B i + p) a b) (tm_ex (S.H i) p)
def val (i : ℕ) : Tile := S.top i (tm_np (S.H i))
def tr : Store := ⟨S.H, S.B, S.N, S.D, fun k a b => S.dig k b a, S.lim, fun k a j => S.dig k (j * 2) a % 4294967296 + S.dig k (j * 2 + 1) a * 4294967296⟩
def cat (n : ℕ) (Y : Store) : Store := ⟨fun i => if i < n then S.H i else Y.H (i - n), fun i => if i < n then S.B i else Y.B (i - n) + S.lim,
  fun i => if i < n then S.N i else Y.N (i - n), fun _ => 576460752437641216, fun k a b => if k < S.lim then S.dig k a b else Y.dig (k - S.lim) a b, S.lim + Y.lim,
  fun k a j => if k < S.lim then S.word k a j else Y.word (k - S.lim) a j⟩
def mid (N : ℕ → ℕ) : Store := ⟨fun i => S.H i / 65536 * 65536, S.B, N, S.D, S.dig, S.lim, S.word⟩
end Store

structure Shape where
  (n : ℕ) (w rows cols : ℕ → ℕ)
structure Src extends Shape where
  (np ex rad : ℕ → ℕ) (word : ℕ → ℕ → ℕ) (dig : ℕ → ℕ → ℕ → ℕ)
structure Op extends Shape where
  (runs u v : ℕ → ℕ) (run mask : ℕ → ℕ → ℕ → ℕ) (sx sy : ℕ := 1)
def Src.val (d : Src) (w : ℕ) : Tile := fun a b => ∑ p ∈ range (d.np w), tm_value (tm_fit (d.dig (d.word w p) a b)) (d.ex w - 26 * p)
def Op.z (d : Op) (w r : ℕ) := d.run r (d.u w) (d.v w)
def Op.sum (d : Op) (w : ℕ) (F : ℕ → ℕ → ℝ) : ℝ :=
  ∑ r ∈ range (d.runs w), ∑ i ∈ range (tm_len (d.z w r)), sv (d.z w r % 16) * F (tm_x (d.z w r) + i * d.sx) (tm_y (d.z w r) + i * d.sy)
def Op.All (d : Op) (w : ℕ) (P : ℕ → ℕ → ℕ → Prop) : Prop :=
  ∀ r < d.runs w, ∀ i < tm_len (d.z w r), 2 ≤ d.z w r % 16 → P (d.z w r % 16) (tm_x (d.z w r) + i * d.sx) (tm_y (d.z w r) + i * d.sy)
/-- c = index + 2^48 * bound -/
def Coef (c key : ℕ) : Prop := c % 2 ^ 48 + key < tm_nH ∧ tm_zone (c % 2 ^ 48 + key) = tm_zone (c % 2 ^ 48) ∧ |tm_H (c % 2 ^ 48 + key)| ≤ mg (c / 2 ^ 48)

def Shape.At (d : Shape) (o w r c : ℕ) : Prop := o < d.n ∧ d.w o = w ∧ d.rows w = r ∧ d.cols w = c ∧ r ≤ 16 ∧ c ≤ 16
structure Kind where
  (full : ℕ → ℕ) (desc : ℕ → ℕ → ℕ → ℕ → ℕ → ℕ) (delta guard short : ℕ) (two : ℕ → ℕ → ℕ → ℕ → ℕ → ℕ → ℕ → ℕ → ℕ)
class Nums : Prop where
  num : Num.Facts
  win : Win.Facts

end
end Tm
end

section -- Tm.Glue
/-! Matches the tables of an op in numerics.py with the generic equations. -/
namespace Tm
noncomputable section
open Numerics

def Tabs.store (τ : Tabs) := raw τ.H τ.B τ.N τ.D
def mulKind (τ : Tabs) : Kind := ⟨fun n => n, tm_mdesc, 2, 12, 255, mulTwo τ⟩
def hadKind (X : Store) (key : ℕ → ℕ → ℕ → ℕ) (τ : Tabs) : Kind := ⟨tm_hn, tm_hdesc, 524289, 1024, 49, hadTwo X key τ⟩
def coefs (c : ℕ → ℕ) : Store := raw (fun y => tm_hh (c y)) (fun y => c y % 281474976710656) c c

inductive IsSrc (d : Src) (S : Store) : Prop
  | mk (τ : Tabs) (ok : τ.ok = 1) (_ : S = τ.store) (_ : SrcEq d τ)
inductive Streaks (N : ℕ → ℕ) : (ℕ → ℕ) → Prop
  | none : Streaks N fun _ => 0
  | some {Z} (_ : ∀ i, Z i = if i = 0 then 0 else tm_streaks (Z (i - 1)) (N (4 * (i - 1) + 0)) (N (4 * (i - 1) + 1)) (N (4 * (i - 1) + 2)) (N (4 * (i - 1) + 3))) : Streaks N Z
inductive IsMul (d : Op) (X Y S : Store) : Prop
  | mk (τ : Tabs) (ok : τ.ok = 1) (_ : S = τ.store) (_ : X = raw X.H X.B X.N X.D) (_ : Y = raw Y.H Y.B Y.N Y.D) (_ : OpEq {d with run r u v := τ.clip (d.run r u v)} X Y (mulKind τ) τ) (_ : MulEq d X Y τ)
    (ZX ZY) (sX : Streaks X.N ZX) (sY : Streaks Y.N ZY) (_ : ClipEq ZX ZY τ) (_ : d.sx = 1) (_ : d.sy = 1)
inductive IsHad (d : Op) (coef : ℕ → ℕ) (key : ℕ → ℕ → ℕ → ℕ) (X S : Store) : Prop
  | mk (τ : Tabs) (ok : τ.ok = 1) (_ : S = τ.store) (lim : ℕ) (_ : X.lim = lim) (_ : lim / 33554433 = 0) (_ : OpEq d X (coefs coef) (hadKind X key τ) τ) (_ : HadEq X key τ)
inductive IsMid (X : Store) : Store → Prop
  | mk {N} (_ : ∀ o, N o = tm_mid (X.H o) (X.N o)) : IsMid X (X.mid N)
end

namespace Glue
open Lean Meta Elab Term
def resolve (n : Name) : MetaM Expr := do
  if let some d := (← getLCtx).findFromUserName? n then return d.value?.getD d.toExpr
  mkConstWithLevelParams (`Numerics ++ n)
def eqOf (n : Name) : MetaM Expr := resolve (n.appendAfter "_eq") <|> do
  let x ← resolve n
  if let some e ← getUnfoldEqnFor? x.getAppFn.constName then return mkAppN (.const e []) x.getAppArgs
  lambdaTelescope (← getConstInfo x.constName).value! fun xs b => do
    mkExpectedTypeHint (← mkLambdaFVars xs (← mkEqRefl (mkAppN x xs))) (← mkForallFVars xs (← mkEq (mkAppN x xs) b))
def head (e : Expr) := whnfHeadPred e fun e => do
  let c := e.getAppFn.constName
  return !([`Nat, `Finset, `ite, `Numerics].contains c.getRoot || isClass (← getEnv) c.getPrefix || (← isInstance c))
/-- Reports where a and b differ. The kernel would search for ever. -/
partial def same (a b : Expr) : MonadCacheT (Expr × Expr) Unit MetaM Unit := unless a == b do checkCache (a, b) fun _ => do
  let (x, y) := (← head a, ← head b)
  if x.isBinding && y.isBinding then withLocalDeclD x.bindingName! x.bindingDomain! fun v => same (x.bindingBody!.instantiate1 v) (y.bindingBody!.instantiate1 v)
  else if x.isLambda || y.isLambda then withLocalDeclD `v (.const ``Nat []) fun v => same (x.app v) (y.app v)
  else if x.getAppFn == y.getAppFn then for a in x.getAppArgs, b in y.getAppArgs do same a b
  else throwError "numerics.py has{indentExpr x}\nbut Lean has{indentExpr y}"

elab "tm% " n:ident : term => do mkAppM ``raw (← #["_H", "_B", "_N", "_D"].mapM fun s => resolve (n.getId.appendAfter s))
elab "tm_eq% " n:ident : term => eqOf n.getId
elab "tm_fill " n:ident h:term:max : tactic => Tactic.withMainContext do
  let name (f : Name) := n.getId.appendAfter s!"_{f}"
  let build (t : Expr) (f : Name → Expr → Tactic.TacticM Expr) := do
    let mut e := mkAppN (.const (t.getAppFn.constName! ++ `mk) []) t.getAppArgs
    let mut t ← inferType e
    while t.isForall do
      let a ← f t.bindingName! t.bindingDomain!
      e := e.app a; t := t.bindingBody!.instantiate1 a
    pure e
  let goal ← whnfD (← Tactic.getMainTarget)
  (← Tactic.getMainGoal).assign <| ← build goal fun f t => do
    if f == `τ then build t fun f t => resolve (name f) <|> mkDefault t
    else if f == `lim then transform (.app (.const ``Store.lim []) (goal.getArg! 3)) (fun e => return .continue (← head e))
    else if let some k := [`ZX, `ZY, `sX, `sY].idxOf? f then
      let N ← head (.app (.const ``Store.N []) (goal.getArg! (k % 2 + 1)))
      let Z := Name.mkSimple ((← if N.isFVar then N.fvarId!.getUserName else pure N.constName).getString!.replace "_N" "_Z")
      if k < 2 then (resolve Z <|> pure (Expr.lam `i (.const ``Nat []) (mkNatLit 0) .default) : MetaM Expr)
      else (mkApp3 (.const ``Streaks.some []) N t.appArg! <$> eqOf Z <|> pure (Expr.app (.const ``Streaks.none []) N) : MetaM Expr)
    else if f == `ok then Tactic.elabTermEnsuringType h (← mkEq (← resolve (name f)) t.appArg!)
    else if t.isEq then mkEqRefl t.appArg!
    else build t fun f t => do let p ← eqOf (name f); (same (← inferType p) t).run; pure p
macro "tm_is% " n:ident h:term:max : term => `(by tm_fill $n $h)

/-! nanoda takes exponential time to compare two copies of a long chain of lets whose binder names differ. So each value is quoted only
under the same binders as in the definition, where the export makes them identical, and all else happens with the earlier lets opaque. -/
structure Sp (β : Type) where
  (E : β → Prop) (T : β → Prop → Prop) (pf : ∀ r, E r → ∀ C, T r C → C)
def Sp.done {β} (t : β) : Sp β := ⟨(· = t), fun r C => r = t → C, fun _ e _ k => k e⟩
def Sp.bind {α β : Type} (v : α) (S : α → Prop) (h : S v) (k : α → Sp β) : Sp β :=
  ⟨(k v).E, fun r C => ∀ x, S x → (k x).T r C, fun r e C f => (k v).pf r e C (f v h)⟩
mutual
partial def spec (t v : Expr) (deep := (v.find? fun e => e.isLet && e.letName!.toString.endsWith "_ok").isSome) : MetaM (Expr × Expr) :=
  withLocalDeclD `x t fun x => lambdaTelescope v fun as b => do
    let r := mkAppN x as; let h := (← mkEqRefl r).appFn!.app b
    let (t, p) ← if deep then cps r b b h else pure (← mkEq r b, h)
    return (← mkLambdaFVars #[x] (← mkForallFVars as t), ← mkLambdaFVars as p)
partial def cps (r a b h : Expr) : MetaM (Expr × Expr) := withLocalDeclD `C (.sort 0) fun C => do
  let (t, s) ← chain r C b
  return (← mkForallFVars #[C] (← mkArrow t C), mkApp4 (.const ``Sp.pf []) (← inferType r) s a h)
partial def chain (r C : Expr) : Expr → MetaM (Expr × Expr)
  | .mdata _ e => chain r C e
  | .letE n t v b _ => withLocalDeclD n t fun y => do
    let (S, h) ← spec t v; let (T, s) ← chain r C (b.instantiate1 y)
    return (.forallE n t (.abstract (.forallE (n.appendAfter "_eq") (S.beta #[y]) T .default) #[y]) .default,
      mkApp6 (.const ``Sp.bind []) t (← inferType r) v S h (.lam n t (s.abstract #[y]) .default))
  | e => return (.forallE `this (← mkEq r e) C .default, ← mkAppM ``Sp.done #[e])
end

/-- `tm_open f a b` makes a variable `x` and an equation `x_eq` for each let of `f`, and `this : f a b = result`. -/
elab "tm_open " n:ident a:(colGt term:max)* : tactic => Tactic.withMainContext do
  let f ← resolve n.getId; let a ← a.mapM (Tactic.elabTerm · none)
  let mut h ← (mkAppN · a) <$> if f.isFVar then eqOf n.getId else do
    let (S, p) ← spec (← inferType f) (← getConstInfo f.constName).value! true
    return .const (← mkAuxLemma [] (S.beta #[f]) (ShareCommon.shareCommon' p)) []
  let mut t ← inferType h
  if let some (_, r, b) := t.eq? then (t, h) ← cps r r b h
  let C ← Tactic.getMainTarget; t := (t.bindingBody!.instantiate1 C).bindingDomain!
  let new ← mkFreshExprSyntheticOpaqueMVar t
  (← Tactic.getMainGoal).assign (mkApp2 h C new)
  let g ← IO.mkRef (← new.mvarId!.introNP (t.getForallBinderNames.idxOf `this + 1)).2
  let old ← getLCtx
  (← g.get).withContext do (mkAppN C (← (← getLCtx).getFVars[old.getFVars.size:].toArray.mapM (inferType ·))).forEach fun e => do
    let .str (.str `Numerics _) n := e.getAppFn.constName | return
    unless e.hasLooseBVars do if (← inferType e).getForallArity == 1 then g.set (← (← (← g.get).define (.mkSimple n) (← inferType e) e).intro1P).2
  Tactic.replaceMainGoal [← g.get]
end Glue
end Tm
end

section -- Ch.Step
/-! The last pass of the power iteration is a Schur test. -/
namespace Ch
noncomputable section
open Finset Numerics
open Trap hiding par
open Red hiding cj Mat Ten con pr rev rule
open Lc (Pro no j3)
set_option maxHeartbeats 200000

variable {J j q s m g h t v : ℕ}
seal ch_mat ch_ker ch_wk ch_fix ch_T ch_W ch_B ch_N ch_terms

/-! The unrolled products may run over the end. -/
def d8 (X Y : ℕ → ℕ) (o p n : ℕ) := ∑ c ∈ range n, let a := o + c * 8 + 7; let b := p + c * 8 + 7; let f (k) := Y (b - k) * X (a - k); f 7 + f 6 + f 5 + f 4 + f 3 + f 2 + f 1 + Y b * X a
def d4 (X Y : ℕ → ℕ) (o p n : ℕ) := ∑ c ∈ range n, let a := o + c * 4 + 3; let b := p + c * 28800 + 21600; Y (b - 21600) * X (a - 3) + Y (b - 14400) * X (a - 2) + Y (b - 7200) * X (a - 1) + Y b * X a
theorem unroll (f : ℕ → ℕ) (n u) : ∑ i ∈ range (n * u), f i = ∑ c ∈ range n, ∑ k ∈ range u, f (c * u + k) := by
  induction n; simp; /-> a✝ : ∑ i ∈ range (n✝ * u), f i = ∑ c ∈ range n✝, ∑ k ∈ range u, f (c * u + k)  ⊢ ∑ i ∈ range ((n✝ + 1) * u), f i = ∑ c ∈ range (n✝ + 1), ∑ k ∈ range u, f (c * u + k) -/ simp only [Nat.succ_mul, sum_range_succ, sum_range_add _ _ u, *]
theorem d8_eq (X Y o p n) : d8 X Y o p n = ∑ i ∈ range (n * 8), Y (p + i) * X (o + i) := by simp [d8, unroll, sum_range_succ, ← add_assoc]
theorem d4_eq (X Y o p n) : d4 X Y o p n = ∑ i ∈ range (n * 4), X (o + i) * Y (p + i * (12 * ch_W)) := by
  rw [d4, unroll]; congr! 1
  --> a✝ : x✝ ∈ range n
  --> ⊢ (have a := o + x✝ * 4 + 3; have b := p + x✝ * 28800 + 21600; Y (b - 21600) * X (a - 3) + Y (b - 14400) * X (a - 2) + Y (b - 7200) * X (a - 1) + Y b * X a) = ∑ k ∈ range 4, X (o + (x✝ * 4 + k)) * Y (p + (x✝ * 4 + k) * (12 * ch_W))
  simp only [sum_range_succ, sum_range_zero, zero_add, ch_W, mul_comm (X _)]
  iterate 3 apply congrArg₂
  --> ⊢ Y (p + x✝ * 28800 + 21600 - 21600) * X (o + x✝ * 4 + 3 - 3) = Y (p + (x✝ * 4 + 0) * (12 * 600)) * X (o + (x✝ * 4 + 0))
  all_goals apply congrArg₂ (Y · * X ·) <;> omega

def kent (J T k z : ℕ) : ℕ :=
  let o := z / ch_T / ch_T; let s := o / 3 / 3 / 12
  let w (i) := ch_wk 1 J (i / 64 % 2) (i / 64 / 2) (i % 64) ^ 2
  let tot := ∑ e ∈ range (8 + 56 * ((k * 2 + s) % 2)), w ((k * 2 + s) * 64 + e)
  if z % ch_T < T ∧ z / ch_T % ch_T < T ∧ o % 3 % 2 = o / 3 % 3 % 2 then
    (ch_dist (d8 ch_kp w (z * 64) ((k * 2 + s) * 64) (1 + 7 * s)) (tot * 1073741824) + tot * 2) / 4194304 + 1 else 0
def kst (J j s : ℕ) (v : ℕ → ℕ) (t q a : ℕ) : ℕ := let A := ch_at a / 3; let g := ch_at a % 3
  ∑ h ∈ range 3, if h % 2 = g % 2 then d4 (fun z => kent J (ch_terms j) (z / ch_Z) (z % ch_Z)) v
    (((let i := ((s * 12 + q) * ch_W + a) * 3 + h; ch_row J j (i / 3 / ch_W / 12) (i / 3 / ch_W % 12) (ch_at (i / 3 % ch_W)) (i % 3)) + t) * ch_T) (q * ch_W + ch_pos A h) ((ch_terms j + 3) / 4) else 0
def mst (j : ℕ) (s v : ℕ → ℕ) (t q a : ℕ) : ℕ :=
  d8 (s ·) v (((j * ch_T + t) * ch_W + a) * ch_B) ((t * 12 + q) * ch_W + ch_lo 0 a) ((ch_len 0 a + 7) / 8)
def flat (f : ℕ → ℕ → ℕ → ℕ) (i : ℕ) : ℕ := f (i / ch_W / 12) (i / ch_W % 12) (i % ch_W)
def vec (c : ℝ) (v : ℕ → ℕ) (q t a : ℕ) : ℝ := c * v ((t * 12 + q) * ch_W + a)

def hi (i) := ch_fm i / 4294967296
def lo (i) := ch_fm i % 4294967296
theorem unpack (l : s < m) (k : (min g s + m * h) % m < s) : h = (min g s + m * h) / m ∧ g = (min g s + m * h) % m := by
  simp only [add_comm (min g s), mul_comm m, dm (min_lt_of_right_lt l)] at k ⊢; /-> k : min g s < s  ⊢ True ∧ g = min g s -/ grind
theorem lt_mul (a : g < s) (b : h < m) : g * m + h < s * m := by nlinarith

variable [H : Ok]

theorem terms_le (hj : j < 4) : ch_terms j ≤ ch_T := by rw [ch_terms, H.num.2.2.2.2.2.2.1.1]; /-> ⊢ rd_n + j % 2 * 3 + j / 2 * 12 ≤ rd_n + 15 -/ omega

theorem kent_le (k) (hj : j < 4) (hs : s < 2) (hm : m < 12) (hg : g < 3) (hh : h < 3) (ht : t < ch_terms j) (hv : v < ch_terms j) (p : h % 2 = g % 2) :
    letI z := ((((k * 24 + (s * 12 + m)) * 3 + g) * 3 + h) * ch_T + t) * ch_T + v
    |∑ e ∈ range (8 + 56 * s), ch_wk 1 J s k e ^ 2 * ch_ker s m g h t v e| ≤ kent J (ch_terms j) (z / ch_Z) (z % ch_Z) / 16 := by
  have t' := ht.trans_le (terms_le hj); have v' := hv.trans_le (terms_le hj)
  --> t' : t < ch_T;  v' : v < ch_T
  have z : _ < ch_Z := lt_mul (lt_mul (lt_mul (lt_mul (lt_mul hs hm) hg) hh) t') v'
  --> z : ((((s * 12 + m) * 3 + g) * 3 + h) * ch_T + t) * ch_T + v < ch_Z
  have e64 {e} (l : e ∈ range (8 + 56 * s)) : e < 64 := by simp at l; /-> l : e < 8 + 56 * s -/ omega
  rw [show _ + v = k * ch_Z + (((((s * 12 + m) * 3 + g) * 3 + h) * ch_T + t) * ch_T + v) by rw [ch_Z]; /-> ⊢ … = k * (216 * ch_T * ch_T) + … -/ ring]
  --> ⊢ … ≤ ↑(kent J (ch_terms j) ((k * ch_Z + (((((s * 12 + m) * 3 + g) * 3 + h) * ch_T + t) * ch_T + v)) / ch_Z) ((k * ch_Z + (((((s * 12 + m) * 3 + g) * 3 + h) * ch_T + t) * ch_T + v)) % ch_Z)) / 16
  simp +contextual only [kent, d8_eq, show (1 + 7 * s) * 8 = 8 + 56 * s by ring, dm z, dm v', dm t', dm hh, dm hg, dm hm, dm hs, ht, hv, p, and_self, if_true, fun a e l => dm (a := a) (@e64 e l)]
  --> ⊢ … ≤ ↑((ch_dist (∑ x ∈ range (8 + 56 * s), ch_wk 1 J s k x ^ 2 * ch_kp (… * 64 + x)) ((∑ x ∈ range (8 + 56 * s), ch_wk 1 J s k x ^ 2) * 1073741824) + (∑ x ∈ range (8 + 56 * s), ch_wk 1 J s k x ^ 2) * 2) / 4194304 + 1) / 16
  have a (e) (l : e ∈ range (8 + 56 * s)) : |ch_kp ((((((s * 12 + m) * 3 + g) * 3 + h) * ch_T + t) * ch_T + v) * 64 + e) - (ch_ker s m g h t v e * 67108864 + 2 ^ 30)| < 2 := by
    have := H.num.2.2.2.2.1 _ (lt_mul z (e64 l))
    --> this : 0 < ch_kp ((((((s * 12 + m) * 3 + g) * 3 + h) * ch_T + t) * ch_T + v) * 64 + e)
    by_cases! c : t ≤ v <;> first | have d := eq_false c.not_ge; replace c := c.le | have d := c
    --> c d : t ≤ v
    all_goals
      simp only [ch_kp, ch_k0, dm v', dm t', dm hh, dm hg, dm hm, dm (e64 l), p, mem_range.1 l, and_self, if_true, if_false, ker_sym (t := t) v e p, c, d, ch_fix] at this ⊢
      split at this; rename_i h; rwa [if_pos h, show (2 ^ 30 : ℝ) = 1073741824 by norm_num]; omega
  have d (a b : ℕ) : |(a - b : ℝ)| = ch_dist a b := by rcases le_total a b with h | h <;> simp [ch_dist, h, abs_of_nonpos]
  grw [← ceil_le]; push_cast [← d]
  --> ⊢ … ≤ (|∑ x ∈ range (8 + 56 * s), ↑(ch_wk 1 J s k x) ^ 2 * ↑(ch_kp …) - (∑ x ∈ range (8 + 56 * s), ↑(ch_wk 1 J s k x) ^ 2) * 1073741824| + (∑ x ∈ range (8 + 56 * s), ↑(ch_wk 1 J s k x) ^ 2) * 2) / 4194304 / 16
  have l := sum_le_sum fun e l => mul_le_mul_of_nonneg_left (abs_lt.1 (a e l)).1.le (sq_nonneg (ch_wk 1 J s k e : ℝ))
  --> l : ∑ i ∈ range (8 + 56 * s), ↑(ch_wk 1 J s k i) ^ 2 * -2 ≤ ∑ i ∈ range (8 + 56 * s), ↑(ch_wk 1 J s k i) ^ 2 * (↑(ch_kp ((((((s * 12 + m) * 3 + g) * 3 + h) * ch_T + t) * ch_T + v) * 64 + i)) - (ch_ker s m g h t v i * 67108864 + 2 ^ 30))
  have r := sum_le_sum fun e l => mul_le_mul_of_nonneg_left (abs_lt.1 (a e l)).2.le (sq_nonneg (ch_wk 1 J s k e : ℝ))
  --> r : ∑ i ∈ range (8 + 56 * s), ↑(ch_wk 1 J s k i) ^ 2 * (↑(ch_kp ((((((s * 12 + m) * 3 + g) * 3 + h) * ch_T + t) * ch_T + v) * 64 + i)) - (ch_ker s m g h t v i * 67108864 + 2 ^ 30)) ≤ ∑ i ∈ range (8 + 56 * s), ↑(ch_wk 1 J s k i) ^ 2 * 2
  simp only [mul_sub, mul_add, sum_sub_distrib, sum_add_distrib, ← mul_assoc, ← sum_mul] at l r
  --> l : (∑ i ∈ range (8 + 56 * s), ↑(ch_wk 1 J s k i) ^ 2) * -2 ≤ ∑ x ∈ range (8 + 56 * s), ↑(ch_wk 1 J s k x) ^ 2 * ↑(ch_kp (… + x)) - ((∑ i ∈ range (8 + 56 * s), ↑(ch_wk 1 J s k i) ^ 2 * ch_ker s m g h t v i) * 67108864 + (∑ i ∈ range (8 + 56 * s), ↑(ch_wk 1 J s k i) ^ 2) * 2 ^ 30)
  --> r : ∑ x ∈ range (8 + 56 * s), ↑(ch_wk 1 J s k x) ^ 2 * ↑(ch_kp (… + x)) - ((∑ i ∈ range (8 + 56 * s), ↑(ch_wk 1 J s k i) ^ 2 * ch_ker s m g h t v i) * 67108864 + (∑ i ∈ range (8 + 56 * s), ↑(ch_wk 1 J s k i) ^ 2) * 2 ^ 30) ≤ (∑ i ∈ range (8 + 56 * s), ↑(ch_wk 1 J s k i) ^ 2) * 2
  generalize e : |(_ - _ : ℝ)| = x; have := abs_le.1 e.le
  --> x : ℝ
  --> e : |∑ x ∈ range (8 + 56 * s), ↑(ch_wk 1 J s k x) ^ 2 * ↑(ch_kp ((((((s * 12 + m) * 3 + g) * 3 + h) * ch_T + t) * ch_T + v) * 64 + x)) - (∑ x ∈ range (8 + 56 * s), ↑(ch_wk 1 J s k x) ^ 2) * 1073741824| = x
  --> this : -x ≤ ∑ x ∈ range (8 + 56 * s), ↑(ch_wk 1 J s k x) ^ 2 * ↑(ch_kp ((((((s * 12 + m) * 3 + g) * 3 + h) * ch_T + t) * ch_T + v) * 64 + x)) - (∑ x ∈ range (8 + 56 * s), ↑(ch_wk 1 J s k x) ^ 2) * 1073741824 ∧ ∑ x ∈ range (8 + 56 * s), ↑(ch_wk 1 J s k x) ^ 2 * ↑(ch_kp ((((((s * 12 + m) * 3 + g) * 3 + h) * ch_T + t) * ch_T + v) * 64 + x)) - (∑ x ∈ range (8 + 56 * s), ↑(ch_wk 1 J s k x) ^ 2) * 1073741824 ≤ x
  --> ⊢ … ≤ (x + …) / 4194304 / 16
  rw [abs_le]; /-> ⊢ -(… / 16) ≤ ∑ e ∈ range (8 + 56 * s), ↑(ch_wk 1 J s k e) ^ 2 * ch_ker s m g h t v e ∧ ∑ e ∈ range (8 + 56 * s), ↑(ch_wk 1 J s k e) ^ 2 * ch_ker s m g h t v e ≤ (x + (∑ x ∈ range (8 + 56 * s), ↑(ch_wk 1 J s k x) ^ 2) * 2) / 4194304 / 16 -/ constructor <;> linarith only [l, r, this.1, this.2]

section
variable {c d : ℝ} {x y : ℕ → ℕ} (hj : j < 4) (hq : q < 12)
include hj hq

theorem kstep (hs : s < 2) (hc : 0 < c) (hd : 0 < d) (hx : ∀ i, 0 < x i) (hy : ∀ i, 0 < y i) (h : ∀ i < ch_terms j * (12 * ch_W), c / 16 * flat (kst J j s x) i ≤ d * y i) :
    KStep J j q s (vec c x q) (vec d y q) := by
  refine ⟨by simp [vec, hc, hx], by simp [vec, hd, hy], fun t ht A hA g hg => ?_⟩
  --> t : ℕ;  ht : t < ch_terms j;  A : ℕ;  hA : A < ch_N;  g : ℕ;  hg : g < 3
  --> ⊢ ∑ h ∈ range 3 with h % 2 = g % 2, ∑ v ∈ range (ch_terms j), |∑ e ∈ range (8 + 56 * s), ↑(ch_w 1 J s (ch_ce A) e) ^ 2 * ch_ker s (ch_mq j s q A) g h t v e| * vec c x q v (ch_pos A h) ≤ vec d y q t (ch_pos A g)
  obtain ⟨e, l, -⟩ := H.num.2.1 A hA g hg
  --> e : ch_at (ch_pos A g) = A * 3 + g;  l : ch_pos A g < ch_W
  refine .trans ?_ (h _ (mul_assoc (ch_terms j) .. ▸ lt_mul (lt_mul ht hq) l))
  --> ⊢ … ≤ c / 16 * ↑(flat (kst J j s x) ((t * 12 + q) * ch_W + ch_pos A g))
  simp only [flat, kst, d4_eq, dm l, dm hq, e, dm hg, ← sum_filter]; grw [← show ch_terms j ≤ (ch_terms j + 3) / 4 * 4 by omega]
  push_cast [mul_sum]; gcongr 2 with h m v hv
  --> h : ℕ;  m : h ∈ {h ∈ range 3 | h % 2 = g % 2};  v : ℕ;  hv : v ∈ range (ch_terms j)  ⊢ (long)
  simp at m hv; simp only [dm m.1, dm l, dm hq, e, ch_row, dm hg]
  --> m : h < 3 ∧ h % 2 = g % 2;  hv : v < ch_terms j
  --> ⊢ … ≤ c / 16 * (↑(kent J (ch_terms j) ((((((ch_kid 1 J (ch_ce A) * 24 + (s * 12 + ch_mq j s q A)) * 3 + g) * 3 + h) * ch_T + t) * ch_T + v) / ch_Z) ((((((ch_kid 1 J (ch_ce A) * 24 + (s * 12 + ch_mq j s q A)) * 3 + g) * 3 + h) * ch_T + t) * ch_T + v) % ch_Z)) * ↑(x (q * ch_W + ch_pos A h + v * (12 * ch_W))))
  grw [vec, mul_le_mul_of_nonneg_right (show |_| ≤ _ from by exact kent_le (m := ch_mq j s q A) _ hj hs (by unfold ch_mq ch_md; split <;> omega) hg m.1 ht hv m.2) (by positivity)]
  --> ⊢ … / 16 * (c * ↑(x ((v * 12 + q) * ch_W + ch_pos A h))) ≤ c / 16 * (↑(kent J (ch_terms j) ((((((ch_kid 1 J (ch_ce A) * 24 + (s * 12 + ch_mq j s q A)) * 3 + g) * 3 + h) * ch_T + t) * ch_T + v) / ch_Z) ((((((ch_kid 1 J (ch_ce A) * 24 + (s * 12 + ch_mq j s q A)) * 3 + g) * 3 + h) * ch_T + t) * ch_T + v) % ch_Z)) * …)
  exact le_of_eq (by ring_nf)

theorem mstep {s} {M : ℕ → ℕ → ℕ} (ht : t < ch_terms j) (hc : 0 < c) (k : ∀ i a b, ch_mat j t b a = hi i ∧ ch_mat j t a b = lo i → M a b = s i)
    (h : ∀ i < ch_terms j * (12 * ch_W), c / 1048576 * flat (mst j s x) i ≤ d * y i) :
    MStep M (vec c x q t) (vec d y q t) := fun A hA g hg => by
  --> ⊢ ∑ i ∈ range (ch_len 0 (ch_pos A g)), ↑(M (ch_at (ch_pos A g)) (ch_at (ch_lo 0 (ch_pos A g) + i))) / 1048576 * vec c x q t (ch_lo 0 (ch_pos A g) + i) ≤ vec d y q t (ch_pos A g)
  obtain ⟨-, l, b, -⟩ := H.num.2.1 A hA g hg
  --> l : ch_pos A g < ch_W;  b : ch_len 0 (ch_pos A g) ≤ ch_B
  refine .trans ?_ (h _ (mul_assoc (ch_terms j) .. ▸ lt_mul (lt_mul ht hq) l))
  --> ⊢ … ≤ c / 1048576 * ↑(flat (mst j s x) ((t * 12 + q) * ch_W + ch_pos A g))
  simp only [flat, mst, d8_eq, dm l, dm hq]; grw [← show ∀ n : ℕ, n ≤ (n + 7) / 8 * 8 by omega]
  --> ⊢ … ≤ c / 1048576 * ↑(∑ i ∈ range (ch_len 0 (ch_pos A g)), x ((t * 12 + q) * ch_W + ch_lo 0 (ch_pos A g) + i) * s (((j * ch_T + t) * ch_W + ch_pos A g) * ch_B + i))
  push_cast [mul_sum]; gcongr 1 with i m
  --> i : ℕ;  m : i ∈ range (ch_len 0 (ch_pos A g))  ⊢ … ≤ c / 1048576 * (↑(x …) * ↑(s …))
  rw [mem_range] at m
  --> m : i < ch_len 0 (ch_pos A g)
  have t' := ht.trans_le (terms_le hj); have := H.num.2.2.2.2.2.2.1.2 _ (lt_mul (lt_mul (lt_mul hj t') l) (m.trans_le b))
  --> t' : t < ch_T
  --> this : ch_fm (((j * ch_T + t) * ch_W + ch_pos A g) * ch_B + i) % 4294967296 < 4294967295
  specialize k (((j * ch_T + t) * ch_W + ch_pos A g) * ch_B + i)
  --> k : ∀ (a b : ℕ), ch_mat j t b a = hi (((j * ch_T + t) * ch_W + ch_pos A g) * ch_B + i) ∧ ch_mat j t a b = lo (((j * ch_T + t) * ch_W + ch_pos A g) * ch_B + i) → M a b = s (((j * ch_T + t) * ch_W + ch_pos A g) * ch_B + i)
  simp only [hi, lo, ch_fm, dm (m.trans_le b), dm l, dm t', Nat.mod_eq_of_lt hj, m, ht, and_self, if_true] at this k
  --> this : (min (ch_mat j t (ch_at (ch_pos A g)) (ch_at (ch_lo 0 (ch_pos A g) + i))) 4294967295 + 4294967296 * ch_mat j t (ch_at (ch_lo 0 (ch_pos A g) + i)) (ch_at (ch_pos A g))) % 4294967296 < 4294967295
  --> k : ∀ (a b : ℕ), ch_mat j t b a = (min (ch_mat j t (ch_at (ch_pos A g)) (ch_at (ch_lo 0 (ch_pos A g) + i))) 4294967295 + 4294967296 * ch_mat j t (ch_at (ch_lo 0 (ch_pos A g) + i)) (ch_at (ch_pos A g))) / 4294967296 ∧ ch_mat j t a b = (min (ch_mat j t (ch_at (ch_pos A g)) (ch_at (ch_lo 0 (ch_pos A g) + i))) 4294967295 + 4294967296 * ch_mat j t (ch_at (ch_lo 0 (ch_pos A g) + i)) (ch_at (ch_pos A g))) % 4294967296 → …
  rw [k _ _ (unpack (by norm_num) this), vec, add_assoc _ _ i]; /-> ⊢ … / 1048576 * (c * ↑(x ((t * 12 + q) * ch_W + (ch_lo 0 (ch_pos A g) + i)))) ≤ c / 1048576 * (↑(x ((t * 12 + q) * ch_W + (ch_lo 0 (ch_pos A g) + i))) * ↑(s (((j * ch_T + t) * ch_W + ch_pos A g) * ch_B + i))) -/ exact le_of_eq (by ring)
end

theorem ajob (J) (hj : j < 4) (hq : q < 12) : ∃ w x y z, 0 ≤ ch_ajob J j ∧ KStep J j q 0 w x ∧ KStep J j q 1 y z ∧
    ∀ t < ch_terms j, MStep (ch_mat j t) (x t) (y t) ∧ MStep (flip (ch_mat j t)) (z t) (ch_ajob J j * w t ·) := by
  tm_open ch_ajob J j
  --> T : ℕ;  T_eq : T = ch_terms j;  W : ℕ;  W_eq : W = 12 * ch_W;  R : ℕ
  --> R_eq : R = if 0 < j then 0 else ch_n (if J ≤ ch_n 7 then 14 else 15) * 4;  D : ℕ
  --> D_eq : D = ch_par 1 J j + 1;  w : ℕ → ℕ
  --> w_eq : ∀ (i : ℕ), w i = ch_wk 1 J (i / 64 % 2) (i / 64 / 2) (i % 64) ^ 2;  tot : ℕ → ℕ
  --> tot_eq : ∀ (k : ℕ), tot k = ∑ e ∈ range (8 + 56 * (k % 2)), w (k * 64 + e);  dot : ℕ → ℕ → ℕ → ℕ
  --> ent : ℕ → ℕ → ℕ;  ent_eq : ∀ (x m : ℕ), ent x m = (ch_dist x (m * 1073741824) + m * 2) / 4194304 + 1
  --> K : ℕ → ℕ
  --> K_eq : ∀ (i : ℕ), K i = have k := i / ch_Z; have z := i % ch_Z; have o := z / ch_T / ch_T; have s := o / 3 / 3 / 12; if z % ch_T < T ∧ z / ch_T % ch_T < T ∧ o % 3 % 2 = o / 3 % 3 % 2 then ent (dot (z * 64) ((k * 2 + s) * 64) (1 + 7 * s)) (tot (k * 2 + s)) else 0
  --> row : ℕ → ℕ
  --> row_eq : ∀ (i : ℕ), row i = ch_row J j (i / 3 / ch_W / 12) (i / 3 / ch_W % 12) (ch_at (i / 3 % ch_W)) (i % 3)
  --> v0 : ℕ → ℕ
  --> v0_eq : ∀ (i : ℕ), v0 i = have t := i / ch_W / 12; have q := i / ch_W % 12; if T ≤ t then 0 else if j = 0 ∧ ch_dist q 4 < 3 then ch_ajob.warm J T D K row (((R * T + t) * 5 + q - 2) * ch_W + i % ch_W) else 4194304
  --> dot0 : ℕ → ℕ → ℕ → ℕ;  v1 : ℕ → ℕ
  --> v1_eq : ∀ (i : ℕ), v1 i = have t := i / ch_W / 12; have q := i / ch_W % 12; have a := i % ch_W; have c := ch_at a; (if t < T then (∑ h ∈ range 3, if h % 2 = c % 3 % 2 then dot0 ((row (((0 * 12 + q) * ch_W + a) * 3 + h) + t) * ch_T) (q * ch_W + ch_pos (c / 3) h) ((T + 3) / 4) else 0) / D + 1024 else 0) + 1
  --> dot1 : ℕ → ℕ → ℕ → ℕ;  v2 : ℕ → ℕ
  --> v2_eq : ∀ (i : ℕ), v2 i = have t := i / ch_W / 12; have q := i / ch_W % 12; have a := i % ch_W; have c := 0; (if t < T then dot1 (((j * ch_T + t) * ch_W + a) * ch_B) ((t * 12 + q) * ch_W + ch_lo 0 a) ((ch_len 0 a + 7) / 8) / D + 1024 else 0) + 1
  --> dot2 : ℕ → ℕ → ℕ → ℕ;  v3 : ℕ → ℕ
  --> v3_eq : ∀ (i : ℕ), v3 i = have t := i / ch_W / 12; have q := i / ch_W % 12; have a := i % ch_W; have c := ch_at a; (if t < T then (∑ h ∈ range 3, if h % 2 = c % 3 % 2 then dot2 ((row (((1 * 12 + q) * ch_W + a) * 3 + h) + t) * ch_T) (q * ch_W + ch_pos (c / 3) h) ((T + 3) / 4) else 0) / D + 1024 else 0) + 1
  --> dot3 : ℕ → ℕ → ℕ → ℕ;  v4 : ℕ → ℕ
  --> v4_eq : ∀ (i : ℕ), v4 i = have t := i / ch_W / 12; have q := i / ch_W % 12; have a := i % ch_W; have c := 0; (if t < T then dot3 (((j * ch_T + t) * ch_W + a) * ch_B) ((t * 12 + q) * ch_W + ch_lo 0 a) ((ch_len 0 a + 7) / 8) / D + 1024 else 0) + 1
  --> dot4 : ℕ → ℕ → ℕ → ℕ;  v5 : ℕ → ℕ
  --> v5_eq : ∀ (i : ℕ), v5 i = have t := i / ch_W / 12; have q := i / ch_W % 12; have a := i % ch_W; have c := ch_at a; (if t < T then (∑ h ∈ range 3, if h % 2 = c % 3 % 2 then dot4 ((row (((0 * 12 + q) * ch_W + a) * 3 + h) + t) * ch_T) (q * ch_W + ch_pos (c / 3) h) ((T + 3) / 4) else 0) / D + 1024 else 0) + 1
  --> dot5 : ℕ → ℕ → ℕ → ℕ;  v6 : ℕ → ℕ
  --> v6_eq : ∀ (i : ℕ), v6 i = have t := i / ch_W / 12; have q := i / ch_W % 12; have a := i % ch_W; have c := 0; (if t < T then dot5 (((j * ch_T + t) * ch_W + a) * ch_B) ((t * 12 + q) * ch_W + ch_lo 0 a) ((ch_len 0 a + 7) / 8) / D + 1024 else 0) + 1
  --> dot6 : ℕ → ℕ → ℕ → ℕ;  v7 : ℕ → ℕ
  --> v7_eq : ∀ (i : ℕ), v7 i = have t := i / ch_W / 12; have q := i / ch_W % 12; have a := i % ch_W; have c := ch_at a; (if t < T then (∑ h ∈ range 3, if h % 2 = c % 3 % 2 then dot6 ((row (((1 * 12 + q) * ch_W + a) * 3 + h) + t) * ch_T) (q * ch_W + ch_pos (c / 3) h) ((T + 3) / 4) else 0) / D + 1024 else 0) + 1
  --> dot7 : ℕ → ℕ → ℕ → ℕ;  v8 : ℕ → ℕ
  --> v8_eq : ∀ (i : ℕ), v8 i = have t := i / ch_W / 12; have q := i / ch_W % 12; have a := i % ch_W; have c := 0; (if t < T then dot7 (((j * ch_T + t) * ch_W + a) * ch_B) ((t * 12 + q) * ch_W + ch_lo 0 a) ((ch_len 0 a + 7) / 8) / v4 i else 0) + 1
  --> over : ℕ → ℕ;  over_eq : ∀ (c : ℕ), «over» c = ∑ i ∈ range (T * W), (v8 i - c);  seek : ℕ → ℕ → ℕ
  --> seek_eq : ∀ (c h : ℕ), seek c h = c + h * min 1 («over» (c + h));  top : ℕ
  --> top_eq : top = seek (seek (seek (seek (seek (seek (seek (seek (seek (seek (seek (seek (seek (seek (seek (seek (seek (seek 0 67108864) 33554432) 16777216) 8388608) 4194304) 2097152) 1048576) 524288) 262144) 131072) 65536) 32768) 16384) 8192) 4096) 2048) 1024) 512 + 512
  --> this : ch_ajob J j = ↑(top + «over» top) * ↑D ^ 3 / ↑(2 ^ 48);  warm : ℕ → ℕ
  rw [this]; subst T_eq W_eq
  --> K_eq : ∀ (i : ℕ), K i = have k := i / ch_Z; have z := i % ch_Z; have o := z / ch_T / ch_T; have s := o / 3 / 3 / 12; if z % ch_T < ch_terms j ∧ z / ch_T % ch_T < ch_terms j ∧ o % 3 % 2 = o / 3 % 3 % 2 then … else 0
  --> v0_eq : ∀ (i : ℕ), v0 i = have t := i / ch_W / 12; have q := i / ch_W % 12; if ch_terms j ≤ t then 0 else if j = 0 ∧ ch_dist q 4 < 3 then ch_ajob.warm J (ch_terms j) D K row (((R * ch_terms j + t) * 5 + q - 2) * ch_W + i % ch_W) else 4194304
  --> v1_eq : ∀ (i : ℕ), v1 i = have t := i / ch_W / 12; have q := i / ch_W % 12; have a := i % ch_W; have c := ch_at a; (if t < ch_terms j then (∑ h ∈ range 3, if h % 2 = c % 3 % 2 then dot0 … (q * ch_W + ch_pos (c / 3) h) ((ch_terms j + 3) / 4) else 0) / D + 1024 else 0) + 1
  --> v2_eq : ∀ (i : ℕ), v2 i = have t := i / ch_W / 12; have q := i / ch_W % 12; have a := i % ch_W; have c := 0; (if t < ch_terms j then … else 0) + 1
  --> v3_eq : ∀ (i : ℕ), v3 i = have t := i / ch_W / 12; have q := i / ch_W % 12; have a := i % ch_W; have c := ch_at a; (if t < ch_terms j then (∑ h ∈ range 3, if h % 2 = c % 3 % 2 then dot2 … (q * ch_W + ch_pos (c / 3) h) ((ch_terms j + 3) / 4) else 0) / D + 1024 else 0) + 1
  --> v4_eq : ∀ (i : ℕ), v4 i = have t := i / ch_W / 12; have q := i / ch_W % 12; have a := i % ch_W; have c := 0; (if t < ch_terms j then … else 0) + 1
  --> v5_eq : ∀ (i : ℕ), v5 i = have t := i / ch_W / 12; have q := i / ch_W % 12; have a := i % ch_W; have c := ch_at a; (if t < ch_terms j then (∑ h ∈ range 3, if h % 2 = c % 3 % 2 then dot4 … (q * ch_W + ch_pos (c / 3) h) ((ch_terms j + 3) / 4) else 0) / D + 1024 else 0) + 1
  --> v6_eq : ∀ (i : ℕ), v6 i = have t := i / ch_W / 12; have q := i / ch_W % 12; have a := i % ch_W; have c := 0; (if t < ch_terms j then … else 0) + 1
  --> v7_eq : ∀ (i : ℕ), v7 i = have t := i / ch_W / 12; have q := i / ch_W % 12; have a := i % ch_W; have c := ch_at a; (if t < ch_terms j then (∑ h ∈ range 3, if h % 2 = c % 3 % 2 then dot6 … (q * ch_W + ch_pos (c / 3) h) ((ch_terms j + 3) / 4) else 0) / D + 1024 else 0) + 1
  --> v8_eq : ∀ (i : ℕ), v8 i = have t := i / ch_W / 12; have q := i / ch_W % 12; have a := i % ch_W; have c := 0; (if t < ch_terms j then … else 0) + 1
  --> over_eq : ∀ (c : ℕ), «over» c = ∑ i ∈ range (ch_terms j * (12 * ch_W)), (v8 i - c)
  --> ⊢ ∃ w x y z, 0 ≤ ↑(top + «over» top) * ↑D ^ 3 / ↑(2 ^ 48) ∧ KStep J j q 0 w x ∧ KStep J j q 1 y z ∧ ∀ t < ch_terms j, MStep (ch_mat j t) (x t) (y t) ∧ MStep (flip (ch_mat j t)) (z t) fun x => ↑(top + «over» top) * ↑D ^ 3 / ↑(2 ^ 48) * w t x
  let F (f : ℕ → ℕ) (i) := (if i / ch_W / 12 < ch_terms j then f i else 0) + 1
  have e : v5 = F (flat (kst J j 0 v4) · / D + 1024) ∧ v6 = F (flat (mst j lo v5) · / D + 1024) ∧ v7 = F (flat (kst J j 1 v6) · / D + 1024) ∧
      v8 = F fun i => flat (mst j hi v7) i / v4 i := by
    refine ⟨funext fun i => (v5_eq i).trans ?_, funext fun i => (v6_eq i).trans ?_, funext fun i => (v7_eq i).trans ?_, funext fun i => (v8_eq i).trans ?_⟩ <;>
    simp only [F, flat, kst, mst, kent, d4, d8, hi, lo, dot4_eq, dot5_eq, dot6_eq, dot7_eq, dot_eq, K_eq, ent_eq, tot_eq, w_eq, row_eq]
  have p (i) : 0 < v4 i := (Nat.succ_pos _).trans_eq (v4_eq i).symm
  have d : 0 < D := D_eq ▸ Nat.succ_pos _
  have o (i) (h) := (le_top (i := i) v8 h).trans_eq congr(top + $(over_eq top)).symm
  --> o : ∀ i < ch_terms j * (12 * ch_W), v8 i ≤ top + «over» top
  clear * - e p d o hj hq H; generalize top + «over» top = l at *
  --> l : ℕ;  o : ∀ i < ch_terms j * (12 * ch_W), v8 i ≤ l
  --> ⊢ ∃ w x y z, 0 ≤ ↑l * ↑D ^ 3 / ↑(2 ^ 48) ∧ KStep J j q 0 w x ∧ KStep J j q 1 y z ∧ ∀ t < ch_terms j, MStep (ch_mat j t) (x t) (y t) ∧ MStep (flip (ch_mat j t)) (z t) fun x => ↑l * ↑D ^ 3 / ↑(2 ^ 48) * w t x
  have f (f i) (h : i < ch_terms j * (12 * ch_W)) : F f i = f i + 1 := congrArg (· + 1) (if_pos (Nat.div_lt_of_lt_mul (Nat.div_lt_of_lt_mul (h.trans_eq (by ring)))))
  have z (f i) : 0 < F f i := Nat.succ_pos _
  clear_value F
  have k (x : ℕ) : (x : ℝ) ≤ (x / D + 1024 + 1 : ℕ) * D := mod_cast (le_ceil x d).trans (by gcongr; /-> x : ℕ  ⊢ x / D ≤ x / D + 1024 -/ omega)
  refine ⟨vec 1 v4 q, vec (D / 16) v5 q, vec (D ^ 2 / 2 ^ 24) v6 q, vec (D ^ 3 / 2 ^ 28) v7 q, by positivity,
    kstep hj hq two_pos one_pos (by positivity) p (by simp [e.1, z]) fun i h => ?_,
    kstep hj hq one_lt_two (by positivity) (by positivity) (by simp [e.2.1, z]) (by simp [e.2.2.1, z]) fun i h => ?_,
    fun t ht => ⟨mstep (s := lo) hj hq ht (by positivity) (fun _ _ _ => And.right) fun i h => ?_, ?_⟩⟩
  --> i : ℕ;  h : i < ch_terms j * (12 * ch_W)  ⊢ 1 / 16 * ↑(flat (kst J j 0 v4) i) ≤ ↑D / 16 * ↑(v5 i)
  · grw [k (flat ..), e.1, f _ i h]; /-> ⊢ 1 / 16 * (↑(flat (kst J j 0 v4) i / D + 1024 + 1) * ↑D) ≤ ↑D / 16 * ↑(flat (kst J j 0 v4) i / D + 1024 + 1) -/ linarith only
  --> i : ℕ;  h : i < ch_terms j * (12 * ch_W)
  --> ⊢ ↑D ^ 2 / 2 ^ 24 / 16 * ↑(flat (kst J j 1 v6) i) ≤ ↑D ^ 3 / 2 ^ 28 * ↑(v7 i)
  · grw [k (flat ..), e.2.2.1, f _ i h]; /-> ⊢ ↑D ^ 2 / 2 ^ 24 / 16 * (↑(flat (kst J j 1 v6) i / D + 1024 + 1) * ↑D) ≤ ↑D ^ 3 / 2 ^ 28 * ↑(flat (kst J j 1 v6) i / D + 1024 + 1) -/ linarith only
  --> t : ℕ;  ht : t < ch_terms j;  i : ℕ;  h : i < ch_terms j * (12 * ch_W)
  --> ⊢ ↑D / 16 / 1048576 * ↑(flat (mst j lo v5) i) ≤ ↑D ^ 2 / 2 ^ 24 * ↑(v6 i)
  · grw [k (flat ..), e.2.1, f _ i h]; /-> ⊢ ↑D / 16 / 1048576 * (↑(flat (mst j lo v5) i / D + 1024 + 1) * ↑D) ≤ ↑D ^ 2 / 2 ^ 24 * ↑(flat (mst j lo v5) i / D + 1024 + 1) -/ linarith only
  --> t : ℕ;  ht : t < ch_terms j
  --> ⊢ MStep (flip (ch_mat j t)) (vec (↑D ^ 3 / 2 ^ 28) v7 q t) fun x => ↑l * ↑D ^ 3 / ↑(2 ^ 48) * vec 1 v4 q t x
  simp only [vec, ← mul_assoc]; refine mstep (s := hi) hj hq ht (by positivity) (fun _ _ _ => And.left) fun i h => ?_
  --> i : ℕ;  h : i < ch_terms j * (12 * ch_W)
  --> ⊢ ↑D ^ 3 / 2 ^ 28 / 1048576 * ↑(flat (mst j hi v7) i) ≤ ↑l * ↑D ^ 3 / ↑(2 ^ 48) * 1 * ↑(v4 i)
  grw [← o i h, e.2.2.2, f _ i h, le_ceil (flat _ i) (p i), Nat.cast_mul]; norm_num; /-> ⊢ ↑D ^ 3 / 268435456 / 1048576 * ((↑(flat (mst j hi v7) i / v4 i) + 1) * ↑(v4 i)) ≤ (↑(flat (mst j hi v7) i / v4 i) + 1) * ↑D ^ 3 / 281474976710656 * ↑(v4 i) -/ linarith only

end
end Ch
end

section -- Ch.JobA
/-! Weighted column norms of A. -/
namespace Ch
noncomputable section
open Finset Numerics
open Trap hiding par
open Red hiding cj Mat Ten con pr rev rule
open Lc (Pro no j3)
set_option maxHeartbeats 200000

variable {X : Type} {N n m : ℕ} {s u l r : Lab}
seal ch_pw In ch_e0 ch_w ch_ajob ch_terms mid

abbrev Inb (s : Lab) : Prop := s.1 + s.2.1 < 96
def bx (s : Lab) : Box := (.ofNat _ (96 + s.1 - s.2.1), .ofNat _ (kk s), s.2.2)
def e0 (g t : ℕ) (x : ℕ → Jet) : ℝ := Jet.c (.ofNat 4 (3 - ch_fn g t)) (x (ch_fn g t - 3)) / ch_pw (ch_sh (ch_fn g t - 3))
def sw (s : Lab) : Lab := (s.2.1, s.1, s.2.2)
def ev (s : Lab) (t : ℕ) : Jet := Red.rule.at t s

theorem md_mod (s) : md s = mm s % 12 := by unfold md mm; /-> ⊢ ↑((s.1 + 11 * s.2.1) % 12) = (↑s.1 - ↑s.2.1) % 12 -/ omega
theorem md_sub (j a b : ℕ) : ch_md j a b = (a - b + j / 2 - j % 2 : ℤ) % 12 := by unfold ch_md; /-> ⊢ ↑((a + j / 2 + 11 * (b + j % 2)) % 12) = (↑a - ↑b + ↑j / 2 - ↑j % 2) % 12 -/ omega
theorem Inb.cj (h : Inb s) : Inb (Red.cj s) := (add_comm ..).trans_lt h
theorem Inb.inj {s t : Lab} (h : Inb s) (k : Inb t) (e : bx s = bx t) : s = t := by
  simp [bx, Prod.ext_iff, Fin.ext_iff, kk, Inb] at *; /-> h : s.1 + s.2.1 < 96;  k : t.1 + t.2.1 < 96;  e : (96 + s.1 - s.2.1) % 192 = (96 + t.1 - t.2.1) % 192 ∧ min s.1 s.2.1 % 48 = min t.1 t.2.1 % 48 ∧ ↑s.2.2 = ↑t.2.2  ⊢ s.1 = t.1 ∧ s.2.1 = t.2.1 ∧ ↑s.2.2 = ↑t.2.2 -/ omega
theorem Inb.val (h : Inb s) : (bx s).1 % 12 = md s ∧ 11 * (bx s).1.1 % 12 = md (Red.cj s) ∧ (bx s).2.1 = kk s ∧ (bx s).2.2 = s.2.2 ∧
    ¬96 ≤ ch_dist (bx s).1 96 + 2 * kk s ∧ ch_dist (bx s).1 96 + 2 * kk s + fd s.2.2 = deg s ∧ ∀ g t, ch_e0 (ch_fn g t) (bx s).1 (kk s) = e0 g t (ev s) := by
  have : (bx s).1 + s.2.1 = 96 + s.1 ∧ (bx s).2.1 = kk s := by simp [bx, kk]; /-> ⊢ (96 + s.1 - s.2.1) % 192 + s.2.1 = 96 + s.1 ∧ (s.1 < 48 ∨ s.2.1 < 48) -/ omega
  have d : ch_dist (bx s).1 96 + 2 * kk s = s.1 + s.2.1 := by unfold ch_dist kk; /-> ⊢ ↑(bx s).1 - 96 + (96 - ↑(bx s).1) + 2 * min s.1 s.2.1 = s.1 + s.2.1 -/ omega
  refine ⟨by unfold md; omega, by simp only [md, Red.cj]; omega, this.2, rfl, by omega, by rw [d, deg_eq, mm, kk]; omega, fun g t => ?_⟩
  --> g t : ℕ
  rw [ch_e0, d, if_pos h, e0, ev, Rule.at, show mm s = (bx s).1.1 - (96 : ℕ) by unfold mm; omega, rule_ev_sub, c_jet]; congr; simp; /-> ⊢ 3 - ch_fn g t = (3 - ch_fn g t) % 4 -/ omega

theorem emit_in (h : Inb r) (a : Fin n × _) : emit 0 (md r) (legL r) (96, 0, 0) (bx r) a = if a.2 = r.2.2 then e0 0 a.1 (ev r) else 0 := by
  have (f g : Fin 4) : ff 0 a.1 0 f g = if g = f then 1 else 0 := by fin_cases f <;> fin_cases g <;> simp +decide [ff, ff0, ch_fr]
  simp [emit, ee, this, ch_e, h.val, ch_cls, legL, Nat.mod_eq_of_lt (leg_lt ..), Nat.div_eq_of_lt (leg_lt ..)]; /-> ⊢ (if (if 96 ≤ ch_dist 96 96 then 8 else 8 * (ch_dist 96 96 + ↑(fd 0))) = 0 then if a.2 = r.2.2 then if md r = md r % 12 then e0 0 (↑a.1) (ev r) else 0 else 0 else 0) = … -/ simp [md, ch_dist, fd]
theorem emit_out (h : Inb u) (k : Inb l) (e : m = (mm u - mm l) % 12) (a : Fin n × _) : emit 1 m (legU (Red.cj u) * 8 + legL l) (bx u) (bx (sw l)) a =
    ff 1 a.1 u.2.2 l.2.2 a.2 * (ap_theta ^ deg u * e0 2 a.1 (ev u) * e0 1 a.1 (ev (Red.cj l))) := by
  replace e : md (Red.cj l) = (m + 11 * md u) % 12 := Nat.cast_injective (R := ℤ) (.trans (by simp [md_mod, e]) (md_sub 0 m (md u)).symm)
  have v := @Inb.val (sw l) k.cj; have : legL l < 8 := leg_lt ..
  --> v : ↑(bx (sw l)).1 % 12 = md (sw l) ∧ 11 * ↑(bx (sw l)).1 % 12 = md (Red.cj (sw l)) ∧ ↑(bx (sw l)).2.1 = kk (sw l) ∧ (bx (sw l)).2.2 = (sw l).2.2 ∧ ¬96 ≤ ch_dist (↑(bx (sw l)).1) 96 + 2 * kk (sw l) ∧ ch_dist (↑(bx (sw l)).1) 96 + 2 * kk (sw l) + ↑(fd (sw l).2.2) = deg (sw l) ∧ ∀ (g t : ℕ), ch_e0 (ch_fn g t) (↑(bx (sw l)).1) (kk (sw l)) = e0 g t (ev (sw l))
  have w : md (sw l) = md (Red.cj l) ∧ md (Red.cj (sw l)) = md l ∧ ev (sw l) = ev (Red.cj l) ∧ (sw l).2.2 = l.2.2 ∧ deg (sw l) = deg l :=
    ⟨rfl, rfl, rfl, rfl, congrArg (· + _) (add_comm ..)⟩
  simp only [w, e] at v; simp only [emit, dm this]; /-> v : ↑(bx (sw l)).1 % 12 = (m + 11 * md u) % 12 ∧ 11 * ↑(bx (sw l)).1 % 12 = md l ∧ ↑(bx (sw l)).2.1 = kk (sw l) ∧ (bx (sw l)).2.2 = l.2.2 ∧ … ∧ … + ↑(fd l.2.2) = deg l ∧ ∀ (g t : ℕ), … = e0 g t (ev (Red.cj l))  ⊢ (if ↑(bx (sw l)).1 % 12 = (m + 11 * (↑(bx u).1 % 12)) % 12 then 1 else 0) * ff 1 (↑a.1) (bx u).2.2 (bx (sw l)).2.2 a.2 * (ee (3 - 1) (legU (Red.cj u)) (↑a.1) (bx u) * ee 1 (legL l) (↑a.1) (bx (sw l))) = … -/ simp [ee, ch_e, h.val, v, ch_cls, legL, legU, ch_th]

theorem fer_ff (t u l r x) : ∑ f, ff 1 t u l f * fock x f r = fer4 (sig (ch_node t ≠ 0)) (gfwd u) (gdual l) (gfwd r) x := by
  have (t : ℕ) : rd_sig t = sig (t ≠ 0) := by simp [rd_sig, sig, rd_r, r0]
  simp only [ff, ff0, ch_fr, this, fock, fer4, gmul_assoc _ (gfwd r), Fin.sum_univ_four]; generalize gmul _ x = x, sig _ = σ
  --> σ : ℝ  ⊢ (long)
  fin_cases u <;> fin_cases l <;> simp +decide only [↓reduceIte] <;> simp [gmul, gfwd, gdual, fd, rd_r, r0] <;> ring
theorem fer_lin (σ u l r x) : fer4 σ u l r x = ∑ p, fer4 σ u l r (Pi.single p 1) * x p := by
  unfold fer4; generalize gmul u r = u; simp [gmul, Fin.sum_univ_four]; /-> ⊢ u 0 * x 0 * l 0 + σ * (u 0 * x 0 * l 3 + (u 0 * x 1 + u 1 * x 0) * l 2 - (u 0 * x 2 + u 2 * x 0) * l 1 + (u 0 * x 3 + u 1 * x 2 - u 2 * x 1 + u 3 * x 0) * l 0) = (u 0 * l 0 + σ * (u 0 * l 3 + u 1 * l 2 - u 2 * l 1 + u 3 * l 0)) * x 0 + σ * (u 0 * l 2 + -(u 2 * l 0)) * x 1 + σ * (-(u 0 * l 1) + u 1 * l 0) * x 2 + σ * (u 0 * l 0) * x 3 -/ ring

@[local simp] theorem cast_one : Fin.NatCast.instNatCast 4 |>.natCast 1 |> (· = 1) := rfl
variable [H : Ok]

theorem sum_terms (j : Fin 4) (u r l) (G : ℕ → Jet) : ∑ t ∈ range rd_n, Jet.c j (Red.rule.om t * (ev u t * ev r t * G t * ev l t)) =
    ∑ t ∈ range (ch_terms j), e0 2 t (ev u) * e0 1 t (ev l) * e0 0 t (ev r) *
      ∑ i ∈ range (ch_jm j t + 1), ch_om j t i / ch_pw (ch_sh (ch_node t)) * Jet.c (.ofNat 4 i) (G (ch_node t)) := by
  have a (t) (h : t ∈ range rd_n) : e0 2 t (ev u) * e0 1 t (ev l) * e0 0 t (ev r) * ∑ i ∈ range (ch_jm j t + 1),
      ch_om j t i / ch_pw (ch_sh (ch_node t)) * Jet.c (.ofNat 4 i) (G (ch_node t)) = (ev u t).c0 * (ev r t).c0 * (ev l t).c0 * Jet.c j (Red.rule.om t * G t) := by
    rw [mem_range] at h; have := pw_pos (ch_sh t)
    --> h : t < rd_n;  this : 0 < ch_pw (ch_sh t)
    simp [e0, ch_fn, ch_om, ch_jm, ch_jl, ch_node, h, Nat.sub_eq_zero_of_le h]; /-> ⊢ (ev u t).c0 / ch_pw (ch_sh t) * ((ev l t).c0 / ch_pw (ch_sh t)) * ((ev r t).c0 / ch_pw (ch_sh t)) * ∑ x ∈ range (↑j + 1), (if x % 2 ≤ ↑j % 2 then rd_om (↑j - x) t * ch_pw (ch_sh t) ^ 4 else 0) / ch_pw (ch_sh t) * (Jet.c ↑x) (G t) = … * (Jet.c j) ((jet fun j => rd_om (↑j) t) * G t) -/ fin_cases j <;> simp [sum_range_succ] <;> field_simp <;> ring
  rw [ch_terms, add_assoc, sum_range_add, sum_congr rfl a, ← sub_eq_iff_eq_add', ← sum_sub_distrib, sum_eq_single_of_mem 0 (mem_range.2 H.site.1.pos) fun t _ h => ?_]
  --> ⊢ (Jet.c j) (Red.rule.om 0 * (ev u 0 * ev r 0 * G 0 * ev l 0)) - (ev u 0).c0 * (ev r 0).c0 * (ev l 0).c0 * (Jet.c j) (Red.rule.om 0 * G 0) = ∑ x ∈ range (↑j % 2 * 3 + ↑j / 2 * 12), e0 2 (rd_n + x) (ev u) * e0 1 (rd_n + x) (ev l) * e0 0 (rd_n + x) (ev r) * ∑ i ∈ range (ch_jm (↑j) (rd_n + x) + 1), ch_om (↑j) (rd_n + x) i / ch_pw (ch_sh (ch_node (rd_n + x))) * (Jet.c (Fin.ofNat 4 i)) (G (ch_node (rd_n + x)))
  · have k (t) : rd_n + t + 1 - rd_n = t + 1 ∧ ch_node (rd_n + t) = 0 := by simp [ch_node, add_assoc]
    have o : rd_om 1 0 = 0 ∧ rd_om 2 0 = 0 := by simp [rd_om]
    have := pw_pos (ch_sh 0); clear a
    --> this : 0 < ch_pw (ch_sh 0)
    simp only [e0, ch_fn, ch_om, ch_jm, ch_jl, k, zero_add, Nat.sub_right_comm 3 _ 3, Nat.sub_self, Nat.zero_sub]
    fin_cases j <;> simp [sum_range_succ, o] <;> field_simp <;> ring
  --> t : ℕ;  x✝ : t ∈ range rd_n;  h : t ≠ 0
  --> ⊢ … - (ev u t).c0 * (ev r t).c0 * (ev l t).c0 * (Jet.c j) (Red.rule.om t * G t) = 0
  simp only [ev, Rule.at, rule_ev_open h]; generalize Red.rule.om t = o; clear a; /-> o : Jet  ⊢ (Jet.c j) (o * (Jet.ofReal (rd_he t (mm u).natAbs (kk u)) * Jet.ofReal (rd_he t (mm r).natAbs (kk r)) * G t * Jet.ofReal (rd_he t (mm l).natAbs (kk l)))) - (Jet.ofReal (rd_he t (mm u).natAbs (kk u))).c0 * (Jet.ofReal (rd_he t (mm r).natAbs (kk r))).c0 * (Jet.ofReal (rd_he t (mm l).natAbs (kk l))).c0 * (Jet.c j) (o * G t) = 0 -/ fin_cases j <;> simp <;> ring

variable [Sp X] [Fintype X] [Pro X] [Cut X] {S : State X} (F : Fits rd_K N X X)
include F

theorem entry (j u l r a b) : Jet.c j (∑ d : Leg N, siteQ Red.rule u l r (lab d) * S.Fu rd_K (lab d) a b) =
    if chg b.1 - mm r = chg a.1 + mm u - mm l - Q j then ∑ t : Fin (ch_terms j), e0 2 t (ev u) * e0 1 t (ev (Red.cj l)) * e0 0 t (ev r) *
      ∑ f, ff 1 t u.2.2 l.2.2 f * fock (fun p => th (spin a.1) (spin b.1) a.2 b.2 p * mid S j t (fd p) a.1 b.1) f r.2.2 else 0 := by
  obtain ⟨φ, e⟩ : ∃ φ : _ → _ → ℝ, ∀ σ x, fer4 σ (gfwd u.2.2) (gdual l.2.2) (gfwd r.2.2) x = ∑ p, φ σ p * x p := ⟨_, fun _ => fer_lin _ _ _ _⟩
  --> φ : ℝ → Fin 4 → ℝ
  --> e : ∀ (σ : ℝ) (x : Fin 4 → ℝ), fer4 σ (gfwd u.2.2) (gdual l.2.2) (gfwd r.2.2) x = ∑ p, φ σ p * x p
  have k (d x m) : proj m x * S.Fu rd_K d a b = proj (m + (chg a.1 - chg b.1 - -mm d)) (x * S.Fu rd_K d a b) := by
    rw [State.Fu, ← pr_up, pr_apply, mul_proj, add_sub_cancel_right]
  have := sum_terms j u r (Red.cj l) fun t => ∑ p, φ (sig (t ≠ 0)) p • un (In Red.rule S.F t) p a b
  --> this : ∑ t ∈ range rd_n, (Jet.c j) (Red.rule.om t * ((ev u t * ev r t * ∑ p, φ (sig (decide (t ≠ 0))) p • un (In Red.rule S.F t) p a b) * ev (Red.cj l) t)) = ∑ t ∈ range (ch_terms ↑j), e0 2 t (ev u) * e0 1 t (ev (Red.cj l)) * e0 0 t (ev r) * ∑ i ∈ range (ch_jm (↑j) t + 1), ch_om (↑j) t i / ch_pw (ch_sh (ch_node t)) * (Jet.c (Fin.ofNat 4 i)) (∑ p, φ (sig (decide (ch_node t ≠ 0))) p • un (In Red.rule S.F (ch_node t)) p a b)
  refine .trans ?_ (if_congr .rfl (this.trans ?_) rfl) <;> clear this; swap
  --> ⊢ ∑ t ∈ range (ch_terms ↑j), e0 2 t (ev u) * e0 1 t (ev (Red.cj l)) * e0 0 t (ev r) * ∑ i ∈ range (ch_jm (↑j) t + 1), ch_om (↑j) t i / ch_pw (ch_sh (ch_node t)) * (Jet.c (Fin.ofNat 4 i)) (∑ p, φ (sig (decide (ch_node t ≠ 0))) p • un (In Red.rule S.F (ch_node t)) p a b) = …
  · simp only [fer_ff, e, mid, un, map_sum, map_smul, Matrix.of_apply]; rw [sum_range]; under t; /-> t : Fin (ch_terms ↑j);  x✝ : t ∈ univ  ⊢ (long) -/ sums [sum_range]
  --> ⊢ … = if … then ∑ t ∈ range rd_n, (Jet.c j) (Red.rule.om t * ((ev u t * ev r t * ∑ p, φ (sig (decide (t ≠ 0))) p • un (In Red.rule S.F t) p a b) * ev (Red.cj l) t)) else 0
  simp only [siteQ, spans_In' Red.rule F _ _ _, Matrix.sum_apply, smul_sum, sum_comm (γ := Fin 4), Matrix.smul_apply, smul_smul, ← sum_smul, sum_mul, mul_sum, map_sum, ite_sum_zero]
  rw [sum_comm]; under t d
  --> t : ℕ;  x✝¹ : t ∈ range rd_n;  d : Leg N;  x✝ : d ∈ univ  ⊢ (long)
  simp only [smul_mul_assoc, k, smul_assoc, ← mul_smul, ← sum_smul, ← e, mul_smul_comm, map_smul, c_proj, smul_ite, smul_zero, cj_eq]
  refine if_congr (by omega) (congrArg₂ _ rfl (congrArg _ ?_)) rfl; simp only [ev, smul_eq_mul, rule_K]; /-> ⊢ Red.rule.om t * (Red.rule.at t u * Red.rule.at t r * Red.rule.at t (Red.cj (lab d)) * Red.rule.at t (Red.cj l)) * State.Fu rd_K S (lab d) a b = Red.rule.at t (Red.cj (lab d)) * (Red.rule.om t * (Red.rule.at t u * Red.rule.at t r * up (full rd_K S.F) (lab d) a b * Red.rule.at t (Red.cj l))) -/ ring

def boxed : Site := fun u l r d => if (Inb u ∧ Inb l) ∧ Inb r then siteQ Red.rule u l r d else 0
def onTop (S : State X) (J : ℕ) (T : Site) (u : Leg N) : Mat (Ix X N) (Ix X N) := .of fun y x =>
  (Lc.th u * ch_w 1 J 1 (ce y.1.1) (legU (Red.cj (lab u)) * 8 + legL (lab y.2)) * ch_w 1 J 0 (ce x.1.1) (legL (lab x.2))) •
    ∑ d : Leg N, T (lab u) (lab y.2) (lab x.2) (lab d) * S.Fu rd_K (lab d) y.1 x.1

variable (C : Fine S) (J : ℕ)
include C

theorem Fine.sector (j : Fin 4) (v : Ix X N → ℝ) (q) : ∑ a, ∑ i : Leg N × Leg N with chg a.1 + mm (lab i.1) - mm (lab i.2) - Q j = q ∧ Inb (lab i.1) ∧ Inb (lab i.2),
    (∑ x, Jet.c j (onTop S J boxed i.1 (a, i.2) x) * v x) ^ 2 ≤ ∑ b, ch_ajob J j * ∑ r with chg b.1 - mm (lab r) = q ∧ Inb (lab r), v (b, r) ^ 2 := by
  obtain ⟨n, hn⟩ : ∃ n : ℕ, n = (q + 64) % 12 := CanLift.prf _ (by omega)
  obtain ⟨w, x, y, z, p, k0, k1, k⟩ := ajob (q := n) J j.2 (by omega)
  --> w x y z : ℕ → ℕ → ℝ;  p : 0 ≤ ch_ajob J ↑j;  k0 : KStep J (↑j) n 0 w x;  k1 : KStep J (↑j) n 1 y z
  --> k : ∀ t < ch_terms ↑j, MStep (ch_mat (↑j) t) (x t) (y t) ∧ MStep (flip (ch_mat (↑j) t)) (z t) fun x => ch_ajob J ↑j * w t x
  have a (b : Full X) := flip_le (k0.le (ι := ({r | chg b.1 - mm (lab r) = q ∧ Inb (lab r)} : Finset (Leg N))) (fit b.1).lt
    (o := fun r a => ch_w 1 J 0 (ce b.1) (legL (lab r.1)) * if a.2 = r.1.2.2 then e0 0 a.1 (ev (lab r.1)) else 0) (legL <| lab ·.1) (fun r => ((96, 0, 0), bx (lab r.1)))
    (fun r s h => Subtype.ext <| lab_inj <| (mem_filter.1 r.2).2.2.inj (mem_filter.1 s.2).2.2 congr($h.2)) (fun _ => leg_lt ..) fun ⟨r, m⟩ a => by
      --> b : Full X;  x✝ : ↥{r | chg b.fst - mm (lab r) = q ∧ Inb (lab r)};  a : Fin (ch_terms ↑j) × Fin 4
      --> r : Leg N;  m : r ∈ {r | chg b.fst - mm (lab r) = q ∧ Inb (lab r)}
      --> ⊢ (↑(ch_w 1 J 0 (ce b.fst) (legL (lab ↑⟨r, m⟩))) * if a.2 = (↑⟨r, m⟩).2.2 then e0 0 (↑a.1) (ev (lab ↑⟨r, m⟩)) else 0) = ↑(ch_w 1 J 0 (ch_ce (xc b.fst)) (legL (lab ↑⟨r, m⟩))) * emit 0 (ch_mq (↑j) 0 n (xc b.fst)) (legL (lab ↑⟨r, m⟩)) ((96, 0, 0), bx (lab ↑⟨r, m⟩)).1 ((96, 0, 0), bx (lab ↑⟨r, m⟩)).2 a
      obtain ⟨-, e, m⟩ := mem_filter.1 m; have := (fit b.1).ch
      --> e : chg b.fst - mm (lab r) = q;  m : Inb (lab r)
      --> this : ↑(ch64 b.fst) = chg b.fst + 64 ∧ ch64 b.fst < 128 ∧ ch_q (xc b.fst) = ch64 b.fst % 128 % 12
      --> ⊢ (↑(ch_w 1 J 0 (ce b.fst) (legL (lab ↑⟨r, m✝⟩))) * if a.2 = (↑⟨r, m✝⟩).2.2 then e0 0 (↑a.1) (ev (lab ↑⟨r, m✝⟩)) else 0) = ↑(ch_w 1 J 0 (ch_ce (xc b.fst)) (legL (lab ↑⟨r, m✝⟩))) * emit 0 (ch_mq (↑j) 0 n (xc b.fst)) (legL (lab ↑⟨r, m✝⟩)) ((96, 0, 0), bx (lab ↑⟨r, m✝⟩)).1 ((96, 0, 0), bx (lab ↑⟨r, m✝⟩)).2 a
      rw [show ch_mq j 0 n _ = md (lab r) by rw [← Int.natCast_inj, ch_mq, if_pos rfl, md_sub, md_mod]; clear * - this e hn; omega, emit_in m]; rfl) fun r => v (b, r)
  --> a : ∀ (b : Full X), ∑ a, (x (↑a.1) (ch_pos (xc b.fst) ↑(fd a.2)) / w (↑a.1) (ch_pos (xc b.fst) ↑(fd a.2)))⁻¹ * (∑ r, (↑(ch_w 1 J 0 (ce b.fst) (legL (lab ↑r))) * if a.2 = (↑r).2.2 then e0 0 (↑a.1) (ev (lab ↑r)) else 0) * v (b, ↑r)) ^ 2 ≤ ∑ r, v (b, ↑r) ^ 2
  refine (sum_le_sum fun (a : Full X) _ => (k1.le (ι := ({i | chg a.1 + mm (lab i.1) - mm (lab i.2) - Q j = q ∧ Inb (lab i.1) ∧ Inb (lab i.2)} : Finset (Leg N × Leg N))) (fit a.1).lt
    (fun i => legU (Red.cj (lab i.1.1)) * 8 + legL (lab i.1.2)) (fun i => (bx (lab i.1.1), bx (sw (lab i.1.2)))) (fun r s h => ?_) (fun _ => lt_mul (U_lt ..) (leg_lt ..)) (fun _ _ => rfl)
    fun i => ∑ b : Full X, ∑ e, fock (fun p => th (spin a.1) (spin b.1) a.2 b.2 p * mid S j i.1 (fd p) a.1 b.1) i.2 e *
      ∑ r with chg b.1 - mm (lab r) = q ∧ Inb (lab r), (ch_w 1 J 0 (ce b.1) (legL (lab r)) * if e = r.2.2 then e0 0 i.1 (ev (lab r)) else 0) * v (b, r)).trans_eq' ?_).trans ?_
  --> a : Full X;  x✝ : a ∈ univ
  --> r s : ↥{i | chg a.fst + mm (lab i.1) - mm (lab i.2) - Q j = q ∧ Inb (lab i.1) ∧ Inb (lab i.2)}
  --> h : (fun i => (bx (lab (↑i).1), bx (sw (lab (↑i).2)))) r = (fun i => (bx (lab (↑i).1), bx (sw (lab (↑i).2)))) s
  --> ⊢ r = s
  · obtain ⟨-, -, a, b⟩ := mem_filter.1 r.2; obtain ⟨-, -, c, d⟩ := mem_filter.1 s.2
    --> x✝ : a✝ ∈ univ
    --> r s : ↥{i | chg a✝.fst + mm (lab i.1) - mm (lab i.2) - Q j = q ∧ Inb (lab i.1) ∧ Inb (lab i.2)}
    --> a : Inb (lab (↑r).1);  b : Inb (lab (↑r).2);  c : Inb (lab (↑s).1);  d : Inb (lab (↑s).2)
    exact Subtype.ext (Prod.ext (lab_inj (a.inj c congr($h.1))) (lab_inj (congrArg sw (@Inb.inj (sw _) (sw _) b.cj d.cj congr($h.2)))))
  --> a : Full X;  x✝ : a ∈ univ  ⊢ (long)
  · rw [← sum_coe_sort (filter ..)]; under ⟨(u, l), m⟩; obtain ⟨-, e, m⟩ := mem_filter.1 m; dsimp only at e m ⊢; congr 1
    --> x✝¹ : ↥{i | chg a.fst + mm (lab i.1) - mm (lab i.2) - Q j = q ∧ Inb (lab i.1) ∧ Inb (lab i.2)}
    --> u l : Leg N
    --> m✝ : (u, l) ∈ {i | chg a.fst + mm (lab i.1) - mm (lab i.2) - Q j = q ∧ Inb (lab i.1) ∧ Inb (lab i.2)}
    --> x✝ : ⟨(u, l), m✝⟩ ∈ univ;  e : chg a.fst + mm (lab u) - mm (lab l) - Q j = q
    --> m : Inb (lab u) ∧ Inb (lab l)  ⊢ (long)
    have := emit_out (m := ch_mq j 1 n (xc a.1)) (n := ch_terms j) m.1 m.2 <| by
      --> ⊢ ↑(ch_mq (↑j) 1 n (xc a.fst)) = (mm (lab u) - mm (lab l)) % 12
      have := (fit a.1).ch; rw [Q_eq] at e; rw [ch_mq, if_neg one_ne_zero, md_sub]; clear * - this e hn; /-> e : chg a.fst + mm (lab u) - mm (lab l) - (↑↑j % 2 - ↑↑j / 2) = q;  this : ↑(ch64 a.fst) = chg a.fst + 64 ∧ ch64 a.fst < 128 ∧ ch_q (xc a.fst) = ch64 a.fst % 128 % 12  ⊢ (↑n - ↑(ch_q (xc a.fst)) + ↑(3 - ↑j) / 2 - ↑(3 - ↑j) % 2) % 12 = (mm (lab u) - mm (lab l)) % 12 -/ fin_cases j <;> simp at e ⊢ <;> omega
    --> this : ∀ (a_1 : Fin (ch_terms ↑j) × Fin 4), emit 1 (ch_mq (↑j) 1 n (xc a.fst)) (legU (Red.cj (lab u)) * 8 + legL (lab l)) (bx (lab u)) (bx (sw (lab l))) a_1 = ff 1 (↑a_1.1) (lab u).2.2 (lab l).2.2 a_1.2 * (ap_theta ^ deg (lab u) * e0 2 (↑a_1.1) (ev (lab u)) * e0 1 (↑a_1.1) (ev (Red.cj (lab l))))
    --> ⊢ (long)
    simp only [this, sum_filter, mul_sum (ι := Leg N), sum_comm (γ := Fin 4) (α := Leg N)]
    simp only [mul_sum (ι := Leg N), mul_sum (ι := Full X), sum_comm (γ := Fin _ × Fin 4)]; rw [Fintype.sum_prod_type]; under b r
    --> b : Full X;  x✝¹ : b ∈ univ;  r : Leg N;  x✝ : r ∈ univ  ⊢ (long)
    by_cases h : Inb (lab r) <;> simp only [onTop, boxed, h, m, and_true, and_false, ↓reduceIte, Matrix.of_apply, map_smul, entry F, e]; swap; /-> h : ¬Inb (lab r)  ⊢ (long) -/ simp
    --> h : Inb (lab r)  ⊢ (long)
    split; swap; /-> h✝ : ¬chg b.fst - mm (lab r) = q  ⊢ (long) -/ simp
    --> h✝ : chg b.fst - mm (lab r) = q  ⊢ (long)
    simp only [mul_ite, ite_mul, mul_zero, zero_mul, Fintype.sum_ite_eq']; sums [Lc.th, ce] using (simp only [show ∀ r : Leg N, (lab r).2.2 = r.2.2 ∧ Lc.dg r = deg (lab r) from fun _ => ⟨rfl, rfl⟩]; /-> x✝¹ : Fin (ch_terms ↑j)  ⊢ (long) -/ ring1)
  simp only [Fintype.sum_prod_type (α₂ := Fin 4)]; rw [sum_comm]
  --> ⊢ ∑ y_1, ∑ x, ∑ x_1, z (↑y_1) (ch_pos (xc x.fst) ↑(fd x_1)) / y (↑y_1) (ch_pos (xc x.fst) ↑(fd x_1)) * (∑ x_2, ∑ x_3, fock (fun p => th (spin x.fst) (spin x_2.fst) (↑x.snd) (↑x_2.snd) p * mid S (↑j) (↑y_1) (fd p) x.fst x_2.fst) x_1 x_3 * ∑ x with chg x_2.fst - mm (lab x) = q ∧ Inb (lab x), (↑(ch_w 1 J 0 (ce x_2.fst) (legL (lab x))) * if x_3 = x.2.2 then e0 0 (↑y_1) (ev (lab x)) else 0) * v (x_2, x)) ^ 2 ≤ …
  refine (sum_le_sum fun (t : Fin _) _ => C.mul j.2 (t.2.trans_le (terms_le j.2)) (k t t.2).1 (k t t.2).2 (k0.2.1 _) (k1.1 _) (k1.2.1 _) _).trans ?_
  --> ⊢ ∑ i, ∑ a, ∑ f, ch_ajob J ↑j * w (↑i) (pos (a.fst, fd f)) / x (↑i) (pos (a.fst, fd f)) * (∑ x with chg a.fst - mm (lab x) = q ∧ Inb (lab x), (↑(ch_w 1 J 0 (ce a.fst) (legL (lab x))) * if f = x.2.2 then e0 0 (↑i) (ev (lab x)) else 0) * v (a, x)) ^ 2 ≤ …
  rw [sum_comm]; gcongr 1 with b
  --> b : Full X;  a✝ : b ∈ univ
  --> ⊢ ∑ x_1, ∑ f, ch_ajob J ↑j * w (↑x_1) (pos (b.fst, fd f)) / x (↑x_1) (pos (b.fst, fd f)) * (∑ x with chg b.fst - mm (lab x) = q ∧ Inb (lab x), (↑(ch_w 1 J 0 (ce b.fst) (legL (lab x))) * if f = x.2.2 then e0 0 (↑x_1) (ev (lab x)) else 0) * v (b, x)) ^ 2 ≤ …
  grw [← sum_coe_sort (filter ..), ← a b, mul_sum, Fintype.sum_prod_type]; gcongr 2; rw [← sum_coe_sort (filter ..), inv_div]; /-> k0 : KStep J (↑j) n 0 w x✝;  k : ∀ t < ch_terms ↑j, MStep (ch_mat (↑j) t) (x✝ t) (y t) ∧ …;  a : ∀ (b : Full X), ∑ a, (x✝ (↑a.1) (ch_pos (xc b.fst) ↑(fd a.2)) / …)⁻¹ * … ≤ ∑ r, v (b, ↑r) ^ 2;  x : Fin (ch_terms ↑j);  a✝¹ : x ∈ univ;  f : Fin 4;  a✝ : f ∈ univ  ⊢ (long) -/ exact le_of_eq (by ring)

theorem Fine.box : Bd 0 0 (onTop (N := N) S J boxed) (jm fun j => √(ch_ajob J j)) := .of_jm fun j v => by
  --> ⊢ ∑ s, ∑ y, (∑ z, (Jet.c j) (onTop S J boxed s y z) * v z) ^ 2 ≤ ∑ z, ch_ajob J ↑j * v z ^ 2
  let t := univ.image fun i : Full X × Leg N × Leg N => chg i.1.1 + mm (lab i.2.1) - mm (lab i.2.2) - Q j
  have (a : Full X) (i : _ × _) : _ ∈ t := mem_image_of_mem _ (mem_univ (a, i))
  --> this : ∀ (a : Full X) (i : Leg N × Leg N), chg (a, i).1.fst + mm (lab (a, i).2.1) - mm (lab (a, i).2.2) - Q j ∈ t
  refine ((sum_le_sum (s := t) fun q _ => C.sector F J j v q).trans ?_).trans_eq' ?_ <;> rw [sum_comm] <;>
    simp only [sum_filter, ← mul_sum t, sum_comm (s := t), ite_and, sum_ite_eq, this, if_true]
  --> ⊢ (∑ x, ch_ajob J ↑j * ∑ x_1, if chg x.fst - mm (lab x_1) ∈ t then if Inb (lab x_1) then v (x, x_1) ^ 2 else 0 else 0) ≤ ∑ z, ch_ajob J ↑j * v z ^ 2
  · simp only [mul_sum, Fintype.sum_prod_type (α₁ := Full X)]; gcongr; /-> x : Full X;  a✝¹ : x ∈ univ;  i : Leg N;  a✝ : i ∈ univ  ⊢ 0 ≤ ch_ajob J ↑j -/ exact let ⟨_, _, _, _, p, _⟩ := ajob J j.2 (Nat.succ_pos _); p
    --> x : Full X;  a✝¹ : x ∈ univ;  i : Leg N;  a✝ : i ∈ univ
    --> ⊢ (if chg x.fst - mm (lab i) ∈ t then if Inb (lab i) then v (x, i) ^ 2 else 0 else 0) ≤ v (x, i) ^ 2
    split_ifs <;> simp [sq_nonneg]
  --> ⊢ (∑ x, ∑ x_1, if Inb (lab x_1.1) then if Inb (lab x_1.2) then (∑ x_2, (Jet.c j) (onTop S J boxed x_1.1 (x, x_1.2) x_2) * v x_2) ^ 2 else 0 else 0) = …
  simp only [Fintype.sum_prod_type (α₂ := Leg N)]; rw [sum_comm]; under u a l
  --> u : Leg N;  x✝² : u ∈ univ;  a : Full X;  x✝¹ : a ∈ univ;  l : Leg N;  x✝ : l ∈ univ
  --> ⊢ (if Inb (lab u) then if Inb (lab l) then (∑ x, ∑ x_1, (Jet.c j) (onTop S J boxed u (a, l) (x, x_1)) * v (x, x_1)) ^ 2 else 0 else 0) = (∑ x, ∑ y, (Jet.c j) (onTop S J boxed u (a, l) (x, y)) * v (x, y)) ^ 2
  rw [← ite_and, ite_eq_left_iff]; intro h; /-> h : ¬(Inb (lab u) ∧ Inb (lab l))  ⊢ 0 = (∑ x, ∑ x_1, (Jet.c j) (onTop S J boxed u (a, l) (x, x_1)) * v (x, x_1)) ^ 2 -/ simp [onTop, boxed, h]

theorem Fine.err : Bd 0 0 (onTop (N := N) S J (site rd_V - boxed)) (((ch_par 1 J 5 + 1) * (ch_par 1 J 4 + 1) : ℝ) • err) := by
  have s : 0 < slow := by simp [slow]
  have w (i : Leg N × Leg N × Leg N × Leg N) : 0 ≤ Lc.th i.1 ^ 2 * lw slow 1 (lab i.2.2.2) := by unfold lw; /-> ⊢ 0 ≤ Lc.th i.1 ^ 2 * ((slow * 1) ^ (lab i.2.2.2).1 * (slow / 1) ^ (lab i.2.2.2).2.1) -/ positivity
  have a : wn (fun i : Leg N × Leg N × Leg N × Leg N => Lc.th i.1 ^ 2 * lw slow 1 (lab i.2.2.2))
      (fun i => (site rd_V - boxed) (lab i.1) (lab i.2.1) (lab i.2.2.1) (lab i.2.2.2)) ≤ jm fun j => √(∑ e ∈ range 4, gain e * serr e j ^ 2) := Jet.le_iff.2 fun j => by
    --> j : Fin 4
    --> ⊢ (Jet.c j) (wn (fun i => Lc.th i.1 ^ 2 * lw slow 1 (lab i.2.2.2)) fun i => (site rd_V - boxed) (lab i.1) (lab i.2.1) (lab i.2.2.1) (lab i.2.2.2)) ≤ (Jet.c j) (jm fun j => √(∑ e ∈ range 4, gain e * serr e j ^ 2))
    have k (e) (m : e ∈ range 4) : siteNorm N (if e = 0 then site rd_V - siteQ Red.rule else site rd_V) (big e 1) (big e 2) (big e 3) slow 1 ≤ jet (serr e ·) := by
      have := H.top.1 e (mem_range.1 m); unfold serr; split; /-> this : 0 < rd_adm (big e 1) (big e 2) (big e 3) slow 1;  h✝ : e = 0  ⊢ siteNorm N (site rd_V - siteQ Red.rule) (big e 1) (big e 2) (big e 3) slow 1 ≤ jet fun x => rd_site (↑x) (rd_n - 1) (big e 1) (big e 2) (big e 3) slow 1 -/ exacts [quad_le this (.inl rfl) N H.site.1, site_le this (.inl rfl) N]
    simp only [Jet.le_iff, siteNorm, wn, c_jet, Real.sqrt_le_iff] at k
    --> k : ∀ e ∈ range 4, ∀ (k : Fin 4), 0 ≤ serr e ↑k ∧ ∑ x, lw (big e 1) 1 (lab x.1) * lw (big e 2) 1 (lab x.2.1) * (lw (big e 3) 1 (lab x.2.2.1) * lw slow 1 (lab x.2.2.2)) * (Jet.c k) (… (lab x.1) (lab x.2.1) (lab x.2.2.1) (lab x.2.2.2)) ^ 2 ≤ serr e ↑k ^ 2
    grw [← le_jm, ← sum_le_sum fun e m => mul_le_mul_of_nonneg_left (k e m j).2 (show 0 ≤ gain e by unfold gain ch_pw; positivity), wn, c_jet]
    --> ⊢ √(∑ i, … * (Jet.c j) ((site rd_V - boxed) (lab i.1) (lab i.2.1) (lab i.2.2.1) (lab i.2.2.2)) ^ 2) ≤ √(∑ i ∈ range 4, gain i * ∑ x, lw (big i 1) 1 (lab x.1) * lw (big i 2) 1 (lab x.2.1) * (lw (big i 3) 1 (lab x.2.2.1) * lw slow 1 (lab x.2.2.2)) * (Jet.c j) ((if i = 0 then site rd_V - siteQ Red.rule else site rd_V) (lab x.1) (lab x.2.1) (lab x.2.2.1) (lab x.2.2.2)) ^ 2)
    simp only [mul_sum]; rw [sum_comm]; gcongr 2 with ⟨u, l, r, d⟩; clear k w
    --> u l r d : Leg N;  a✝ : (u, l, r, d) ∈ univ  ⊢ (long)
    obtain ⟨e, m, h, k⟩ : ∃ e < 4, (e = 0 ↔ (Inb (lab u) ∧ Inb (lab l)) ∧ Inb (lab r)) ∧ (e = 1 → ¬Inb (lab u)) ∧ (e = 2 → ¬Inb (lab l)) ∧ (e = 3 → ¬Inb (lab r)) := by
      simp only [Nat.exists_lt_succ_right]; grind
    grw [← single_le_sum (fun _ _ => by unfold gain big lw ch_pw; positivity) (mem_range.2 m), ← mul_assoc, ← mul_assoc _ _ (lw slow ..), ← mul_assoc]
    gcongr ?_ * _ * ?_; unfold gain big lw ch_pw; positivity; /-> ⊢ 0 ≤ lw slow 1 (lab (u, l, r, d).2.2.2) -/ exact (lw_pos s one_pos _).le
    --> ⊢ Lc.th (u, l, r, d).1 ^ 2 ≤ gain e * (lw (big e 1) 1 (lab (u, l, r, d).1) * lw (big e 2) 1 (lab (u, l, r, d).2.1) * lw (big e 3) 1 (lab (u, l, r, d).2.2.1))
    · refine (th_le (deg (lab u))).trans ?_
      --> ⊢ ch_pw (ch_n 5 * deg (lab u)) ≤ …
      simp only [gain, big, lw_one, ← pw_mul, ← pw_add, div_mul_eq_mul_div, le_div_iff₀ (pw_pos _)]; apply pw_mono
      --> ⊢ (ch_n 5 * deg (lab u) + if e = 0 then 0 else ch_n 4 * 96) ≤ ch_n 5 * 2 + (((if e = 1 then ch_n 4 else 0) + if True then ch_n 5 else 0) * ((lab u).1 + (lab u).2.1) + ((if e = 2 then ch_n 4 else 0) + if 2 = 1 then ch_n 5 else 0) * ((lab l).1 + (lab l).2.1) + ((if e = 3 then ch_n 4 else 0) + if 3 = 1 then ch_n 5 else 0) * ((lab r).1 + (lab r).2.1))
      grw [show deg (lab u) ≤ (lab u).1 + (lab u).2.1 + 2 by rw [deg_eq, mm, kk]; /-> ⊢ (↑(lab u).1 - ↑(lab u).2.1).natAbs + 2 * min (lab u).1 (lab u).2.1 + ↑(fd (lab u).2.2) ≤ (lab u).1 + (lab u).2.1 + 2 -/ omega]
      --> ⊢ (ch_n 5 * ((lab u).1 + (lab u).2.1 + 2) + if e = 0 then 0 else ch_n 4 * 96) ≤ …
      interval_cases e <;> simp at k ⊢ <;> nlinarith only [k, Nat.zero_le (ch_n 4)]
    --> ⊢ (Jet.c j) ((site rd_V - boxed) (lab (u, l, r, d).1) (lab (u, l, r, d).2.1) (lab (u, l, r, d).2.2.1) (lab (u, l, r, d).2.2.2)) ^ 2 ≤ (Jet.c j) ((if e = 0 then site rd_V - siteQ Red.rule else site rd_V) (lab (u, l, r, d).1) (lab (u, l, r, d).2.1) (lab (u, l, r, d).2.2.1) (lab (u, l, r, d).2.2.2)) ^ 2
    simp only [h]; /-> ⊢ (Jet.c j) ((site rd_V - boxed) (lab u) (lab l) (lab r) (lab d)) ^ 2 ≤ (Jet.c j) ((if (Inb (lab u) ∧ Inb (lab l)) ∧ Inb (lab r) then site rd_V - siteQ Red.rule else site rd_V) (lab u) (lab l) (lab r) (lab d)) ^ 2 -/ split <;> simp only [Pi.sub_apply, boxed, *] <;> simp
  have b : tn N (S.Fu rd_K) slow⁻¹ 1 1 ≤ jm fun j => √((∑ A ∈ range ch_N, ∑ B ∈ range ch_N, (ch_dec j A B : ℝ)) / 17592186044416 * ch_pw 15872) := Jet.le_iff.2 fun j => by
    --> j : Fin 4
    --> ⊢ (Jet.c j) (tn N (State.Fu rd_K S) slow⁻¹ 1 1) ≤ (Jet.c j) (jm fun j => √((∑ A ∈ range ch_N, ∑ B ∈ range ch_N, ↑(ch_dec j A B)) / 17592186044416 * ch_pw 15872))
    grw [tn_up, tn_full F _ s, bn, c_jet, ← le_jm]; gcongr 1
    --> ⊢ ∑ k ∈ range rd_K, ∑ f, ∑ a, ∑ b, (↑(spin b) + 1) * ↑(cg (spin a) (spin b) f) * (1 a * 1 b / slow ^ dg j k 0 a b) * (Jet.c j) (S.F k f a b) ^ 2 ≤ (∑ A ∈ range ch_N, ∑ B ∈ range ch_N, ↑(ch_dec (↑j) A B)) / 17592186044416 * ch_pw 15872
    refine ((C.fro (op := 6) (by simp) j 8 1).trans_eq (by simp [unit, ch_dec, ch_down]; ring)).trans' ?_
    --> ⊢ … ≤ Red.fro (ch_slots 6) (fun a b d => ↑(1 (xc a) (xc b)) * mask 6 (↑j) 8 (xc a) (xc b) d) (tiled S (min 6 5)) j
    simp only [Red.fro, mask, true_or, if_true, pw_mul, slow, one_div, inv_pow, Pi.one_apply, Nat.cast_one, one_mul, inv_inv, show ch_slots 6 = rd_K from rfl, show tiled S (min 6 5) = S.F from rfl]
    --> ⊢ ∑ x ∈ range rd_K, ∑ x_1, ∑ x_2, ∑ x_3, (↑(spin x_3) + 1) * ↑(cg (spin x_2) (spin x_3) x_1) * ch_pw (ch_n 6) ^ dg j x 0 x_2 x_3 * (Jet.c j) (S.F x x_1 x_2 x_3) ^ 2 ≤ ∑ x ∈ range rd_K, ∑ x_1, ∑ x_2, ∑ x_3, (↑(spin x_3) + 1) * ↑(cg (spin x_2) (spin x_3) x_1) * ch_pw (ch_slope 6) ^ dg j x x_1 x_2 x_3 * (Jet.c j) (S.F x x_1 x_2 x_3) ^ 2
    gcongr ∑ _ ∈ _, ∑ _, ∑ _, ∑ _, _ * ?_ * _; /-> a✝³ : x✝³ ∈ range rd_K;  x✝² : Fin 3;  a✝² : x✝² ∈ univ;  x✝¹ : X;  a✝¹ : x✝¹ ∈ univ;  x✝ : X;  a✝ : x✝ ∈ univ  ⊢ ch_pw (ch_n 6) ^ dg j x✝³ 0 x✝¹ x✝ ≤ ch_pw (ch_slope 6) ^ dg j x✝³ x✝² x✝¹ x✝ -/ exact pow_le_pow_right₀ (pw_zero ▸ pw_mono bot_le) le_self_add
  refine (bd_fro.2 <| .trans ?_ <| smul_le_smul_of_nonneg_left ((wn_mul (W := fun i : Leg N × Ix X N × Ix X N => Lc.th i.1 ^ 2) (fun i d => (i.1, i.2.1.2, i.2.2.2, d))
    (fun i d => (d, i.2.1.1, i.2.2.1)) (fun _ => rfl) w (fun _ => by simp [lw_pos, s, le_of_lt]) (fun _ => sq_nonneg _) fun _ _ => by simp [lw_one, s.ne']).trans (mul_le_mul_jet a b)) (by positivity)).any
  --> ⊢ (Jet.nrm fun i => onTop S J (site rd_V - boxed) i.1 i.2.1 i.2.2) ≤ … • wn (fun i => Lc.th i.1 ^ 2) fun x => ∑ k, (site rd_V - boxed) (lab (x.1, x.2.1.2, x.2.2.2, k).1) (lab (x.1, x.2.1.2, x.2.2.2, k).2.1) (lab (x.1, x.2.1.2, x.2.2.2, k).2.2.1) (lab (x.1, x.2.1.2, x.2.2.2, k).2.2.2) * State.Fu rd_K S (lab (k, x.2.1.1, x.2.2.1).1) (k, x.2.1.1, x.2.2.1).2.1 (k, x.2.1.1, x.2.2.1).2.2
  rw [wn_eq fun _ => sq_nonneg _, ← abs_of_nonneg (a := (_ * _ : ℝ)) (by positivity), ← Jet.nrm_real_smul]
  --> ⊢ … ≤ Jet.nrm (… • fun i => √(Lc.th i.1 ^ 2) • ∑ k, (site rd_V - boxed) (lab (i.1, i.2.1.2, i.2.2.2, k).1) (lab (i.1, i.2.1.2, i.2.2.2, k).2.1) (lab (i.1, i.2.1.2, i.2.2.2, k).2.2.1) (lab (i.1, i.2.1.2, i.2.2.2, k).2.2.2) * State.Fu rd_K S (lab (k, i.2.1.1, i.2.2.1).1) (k, i.2.1.1, i.2.2.1).2.1 (k, i.2.1.1, i.2.2.1).2.2)
  refine Jet.nrm_mono fun i => ?_
  --> i : Leg N × Ix X N × Ix X N  ⊢ |…| ≤ |… i|
  have (s c e : ℕ) : ch_w 1 J s c e ≤ ch_par 1 J (4 + s) + 1 := by simp [ch_w, ch_wk]
  simp only [onTop, Matrix.of_apply, Pi.smul_apply, smul_smul, Jet.abs_smul, Real.sqrt_sq_eq_abs]; gcongr ?_ • _
  --> ⊢ |Lc.th i.1 * ↑(ch_w 1 J 1 (ce i.2.1.1.fst) (legU (Red.cj (lab i.1)) * 8 + legL (lab i.2.1.2))) * ↑(ch_w 1 J 0 (ce i.2.2.1.fst) (legL (lab i.2.2.2)))| ≤ |(↑(ch_par 1 J 5) + 1) * (↑(ch_par 1 J 4) + 1) * |Lc.th i.1||
  rw [mul_rotate, abs_mul, abs_mul _ |_|, abs_abs]; /-> ⊢ |… * …| * |Lc.th i.1| ≤ |…| * |Lc.th i.1| -/ gcongr <;> exact_mod_cast this ..

def cl1 (y : Ix X N) : ℕ := ce y.1.1 * 8 + legL (lab y.2)

theorem Fine.jobA [DecidableEq X] (h) (k : J ≤ ch_n 13) : Job 1 J (frame rd_V S rd_K N h).A cl1 := by
  refine ((C.box F J).add (C.err F J)).congr (fun u => Matrix.ext fun y x => ?_) (by simp [job, ch_raw, k])
  --> u : Leg N;  y x : Full X × Leg N
  --> ⊢ Matrix.of (fun y x => (Lc.th u * ↑(ch_w 1 J 1 (cl1 y / 8) (legU (lab (cj u)) * 8 + cl1 y % 8)) * ↑(ch_w 1 J 0 (cl1 x / 8) (cl1 x % 8))) • (frame rd_V S rd_K N h).A u y x) y x = (onTop S J boxed u + onTop S J (site rd_V - boxed) u) y x
  simp only [cl1, dm (show legL _ < 8 from leg_lt ..)]; simp [onTop, ← smul_add, sub_mul, Frame.A, lift, Matrix.sum_apply, frame, siteN, mul_comm (site ..)]; rfl

end
end Ch
end

section -- Ch.Strip
/-! Steps from jobs, and powers of a strip. -/
namespace Ch
noncomputable section
open Finset Numerics
open Trap hiding par
open Red hiding cj Mat Ten con pr rev rule
open Lc (Pro no j3)
set_option maxHeartbeats 200000
open Matrix
open Jet (nrm)
open scoped Kronecker

variable {Y Z σ : Type} [Fintype Y] [Fintype Z] [Fintype σ] [DecidableEq Y] [DecidableEq Z] {op b J N : ℕ} {κ : Y → ℕ} {c : Jet} {M : Leg N → Mat Y Y}

def Sym (M : Leg N → Mat Y Y) : Prop := ∃ k : Y → ℝ, (∀ x, k x ^ 2 = 1) ∧ ∀ u y, ∃ t, t ^ 2 = 1 ∧ ∀ x, M (cj u) x y = (t * k x) • swp (M u y x)

theorem Job.tr (h : Job b J M κ) (s : Sym M) : Job b J (fun u => (M (cj u))ᵀ) κ := by
  obtain ⟨k, k1, s⟩ := s; choose t t1 s using s
  --> k : Y → ℝ;  k1 : ∀ (x : Y), k x ^ 2 = 1;  t : Leg N → Y → ℝ
  --> t1 : ∀ (u : Leg N) (y : Y), t u y ^ 2 = 1
  --> s : ∀ (u : Leg N) (y x : Y), M (cj u) x y = (t u y * k x) • swp (M u y x)
  refine bd_col.2 ⟨h.nonneg, fun j v => ?_⟩
  --> j : Fin 4;  v : Y → ℝ
  --> ⊢ ∑ s, ∑ x, (∑ y, (Jet.c j) (of (fun y x => (Lc.th s * ↑(ch_w b J 1 (κ y / 8) (legU (lab (cj s)) * 8 + κ y % 8)) * ↑(ch_w b J 0 (κ x / 8) (κ x % 8))) • (fun u => (M (cj u))ᵀ) s y x) x y) * v y) ^ 2 ≤ (Jet.c j) (job b J) ^ 2 * ∑ y, v y ^ 2
  obtain ⟨i, e⟩ : ∃ i, ∀ x, Jet.c j (swp x) = Jet.c i x := ⟨fcj j, by fin_cases j <;> simp [fcj]⟩
  have : swp (job b J) = job b J := by rw [job, err, swp_add, swp_smul, swp_mul]; rfl
  convert (bd_col.1 h).2 i fun x => k x * v x using 1; swap; /-> ⊢ (Jet.c j) (job b J) ^ 2 * ∑ y, v y ^ 2 = (Jet.c i) (job b J) ^ 2 * ∑ y, (k y * v y) ^ 2 -/ simp only [← e, this, mul_pow, k1, one_mul]
  --> ⊢ … = ∑ s, ∑ x, (∑ y, (Jet.c i) (of (fun y x => (Lc.th s * ↑(ch_w b J 1 (κ y / 8) (legU (lab (cj s)) * 8 + κ y % 8)) * ↑(ch_w b J 0 (κ x / 8) (κ x % 8))) • M s y x) x y) * (k y * v y)) ^ 2
  under u y; rw [eq_comm, ← one_mul (_ ^ 2), ← t1 u y, ← mul_pow]; congr 1; sums [s, map_smul, e]

theorem steps (o : op < 2) (l : ∀ y, κ y < 256) (h : ∀ J ≤ ch_n 13, Job op J M κ) (s : Sym M) :
    Steps op κ (sc Lc.th M) ∧ Steps op κ fun s => (sc Lc.th M s)ᵀ := by
  have k {M : Leg N → _} (h : ∀ J ≤ ch_n 13, Job op J M κ) : Steps op κ (sc Lc.th M) := fun r k =>
    (h (jb op (r + 2) 0 0) (by simp [jb, o])).congr (fun u => Matrix.ext fun y x => by
      --> h✝ : ∀ J ≤ ch_n 13, Job op J M✝ κ;  s : Sym M✝;  r : ℕ;  k : r + 2 < nr op;  u : Leg N;  y x : Y
      --> ⊢ (Am op (r + 2) 1 κ * sc Lc.th M u * Am op (r + 2) 0 κ) y x = of (fun y x => (Lc.th u * ↑(ch_w op (jb op (r + 2) 0 0) 1 (κ y / 8) (legU (lab (cj u)) * 8 + κ y % 8)) * ↑(ch_w op (jb op (r + 2) 0 0) 0 (κ x / 8) (κ x % 8))) • M u y x) y x
      simp [Am, dia_apply, amp, o, jb, sc, smul_smul, Nat.mod_eq_of_lt (l _), Nat.mod_eq_of_lt o, ch_w, ch_wk]; congr 1; ring) (by simp [stp, o, k.not_ge])
  refine ⟨k h, fun r l => ((k (h · · |>.tr s) r l).comp cj (Function.Involutive.injective cj_cj)).congr fun u => ?_⟩
  --> r : ℕ;  l : r + 2 < nr op;  u : Leg N
  --> ⊢ Am op (r + 2) 1 κ * (fun s => (sc Lc.th M s)ᵀ) u * Am op (r + 2) 0 κ = Am op (r + 2) 1 κ * sc Lc.th (fun u => (M (cj u))ᵀ) (cj u) * Am op (r + 2) 0 κ
  simp [sc, Lc.th, show Lc.dg (cj u) = Lc.dg u from deg_cj (lab u)]

theorem le_most (n op r s) : 0 ≤ most n op r s ∧ ∀ c < n, job (op % 2 - s) (jb op r s c) ≤ most n op r s := by
  induction n <;> rw [most] <;> simp [Nat.forall_lt_succ_right, le_sup_of_le_left, -Order.lt_add_one_iff, *]
  --> a✝ : 0 ≤ most n✝ op r s ∧ ∀ c < n✝, job (op % 2 - s) (jb op r s c) ≤ most n✝ op r s
  --> ⊢ ∀ m < n✝, job (op % 2 - s) (jb op r s m) ≤ most n✝ op r s ⊔ job (op % 2 - s) (jb op r s n✝)
  rename_i k; /-> k : 0 ≤ most n✝ op r s ∧ ∀ c < n✝, job (op % 2 - s) (jb op r s c) ≤ most n✝ op r s -/ exact fun c h => le_sup_of_le_left (k.2 c h)

theorem fibres {M : Z → σ → Mat Y Y} (h0 : 0 ≤ c) (h : ∀ z, Bd 0 0 (M z) c) (v : Y × Z → Jet) :
    nrm (fun i : σ × Y × Z => ∑ y, M i.2.2 i.1 i.2.1 y * v (y, i.2.2)) ≤ c * nrm v := by
  refine Bd.app (M := fun s => blockDiagonal (M · s)) (bd_col.2 ⟨h0, fun j v => ?_⟩) le_rfl (fun i => (i.1, i.2, ())) (fun y _ => y) (by simp [blockDiagonal, Fintype.sum_prod_type])
  --> j : Fin 4;  v : Y × Z → ℝ
  --> ⊢ ∑ s, ∑ x, (∑ y, (Jet.c j) (blockDiagonal (fun x => M x s) x y) * v y) ^ 2 ≤ (Jet.c j) c ^ 2 * ∑ y, v y ^ 2
  simp [blockDiagonal, Fintype.sum_prod_type_right, apply_ite (Jet.c j)]
  --> ⊢ ∑ x, ∑ x_1, ∑ x_2, (∑ x_3, (Jet.c j) (M x_1 x x_2 x_3) * v (x_3, x_1)) ^ 2 ≤ (Jet.c j) c ^ 2 * ∑ y, ∑ x, v (x, y) ^ 2
  rw [sum_comm, mul_sum]; /-> ⊢ ∑ y, ∑ x, ∑ x_1, (∑ x_2, (Jet.c j) (M y x x_1 x_2) * v (x_2, y)) ^ 2 ≤ ∑ i, (Jet.c j) c ^ 2 * ∑ x, v (x, i) ^ 2 -/ exact sum_le_sum fun z _ => (bd_col.1 (h z)).2 ..

omit [DecidableEq Y] in theorem nrm_div {w : Y → ℝ} {v} (p : ∀ i, 65536 ≤ w i) (h : nrm v ≤ c) : nrm (fun i => .ofReal (w i)⁻¹ * v i) ≤ |(65536 : ℝ)|⁻¹ • c := by
  grw [← h, ← abs_inv, ← Jet.nrm_real_smul]; refine Jet.nrm_mono fun i => ?_
  --> i : Y  ⊢ |Jet.ofReal (w i)⁻¹ * v i| ≤ |(65536⁻¹ • v) i|
  rw [← Jet.algebraMap_eq, ← Algebra.smul_def, Pi.smul_apply, Jet.abs_smul, Jet.abs_smul]
  --> ⊢ |(w i)⁻¹| • |v i| ≤ |65536⁻¹| • |v i|
  have := p i; /-> this : 65536 ≤ w i -/ exact smul_le_smul_of_nonneg_right (by gcongr) (Jet.abs_nonneg _)

variable [H : Ok]

theorem steps_glue {F : Leg N → Mat Z Z} {e : Z → ℕ} (o : b < 2) (l : ∀ y, κ y < 256) (m : ∀ z, e z < 32)
    (h : ∀ J, b = 0 ∨ J ≤ ch_n 13 → Job b J M κ) (k : ∀ J, Job 0 J F (e · * 8)) : Steps (b + 2) (fun i : Y × Z => e i.2 * 256 + κ i.1) fun _ : Unit => glue M F := fun r hr => by
  --> ⊢ Bd 0 0 (fun x => (Am (b + 2) (r + 2) 1 fun i => e i.2 * 256 + κ i.1) * (fun x => glue M F) x * Am (b + 2) (r + 2) 0 fun i => e i.2 * 256 + κ i.1) (stp (b + 2) (r + 2))
  obtain ⟨a0, a⟩ := le_most 32 (b + 2) (r + 2) 0; obtain ⟨c0, c⟩ := le_most 256 (b + 2) (r + 2) 1
  --> a0 : 0 ≤ most 32 (b + 2) (r + 2) 0
  --> a : ∀ c < 32, job ((b + 2) % 2 - 0) (jb (b + 2) (r + 2) 0 c) ≤ most 32 (b + 2) (r + 2) 0
  --> c0 : 0 ≤ most 256 (b + 2) (r + 2) 1
  --> c : ∀ c < 256, job ((b + 2) % 2 - 1) (jb (b + 2) (r + 2) 1 c) ≤ most 256 (b + 2) (r + 2) 1
  simp only [Nat.add_mod_right, Nat.mod_eq_of_lt o, show b - 1 = 0 by omega] at a c
  --> a : ∀ c < 32, job (b - 0) (jb (b + 2) (r + 2) 0 c) ≤ most 32 (b + 2) (r + 2) 0
  --> c : ∀ c < 256, job 0 (jb (b + 2) (r + 2) 1 c) ≤ most 256 (b + 2) (r + 2) 1
  rw [stp, if_neg hr.not_ge, if_neg (by omega)]; refine .of_form (smul_nonneg (by simp) (mul_nonneg a0 c0)) fun x y => ?_
  --> x y : Y × Z → Jet
  --> ⊢ |x ⬝ᵥ (… * glue M F * …) *ᵥ y| ≤ (1 / 65536) • (most 32 (b + 2) (r + 2) 0 * most 256 (b + 2) (r + 2) 1) * nrm x * nrm y
  replace a := fibres a0 (fun z => (h _ (by interval_cases b <;> simp [jb])).le (a _ (m z))) y
  --> a : (nrm fun i => ∑ y_1, of (fun y x => (Lc.th i.1 * ↑(ch_w b (jb (b + 2) (r + 2) 0 (e i.2.2)) 1 (κ y / 8) (legU (lab (cj i.1)) * 8 + κ y % 8)) * ↑(ch_w b (jb (b + 2) (r + 2) 0 (e i.2.2)) 0 (κ x / 8) (κ x % 8))) • M i.1 y x) i.2.1 y_1 * y (y_1, i.2.2)) ≤ most 32 (b + 2) (r + 2) 0 * nrm y
  replace c := (nrm_comp _ fun i : Leg N × Y × Z => (i.1, i.2.2, i.2.1)).trans <| (fibres c0 (fun y => (k _).low.le (c _ (l y))) fun i => x (i.2, i.1)).trans <|
    mul_le_mul_of_nonneg_left (nrm_comp x _) c0
  let w (i : Leg N × Y × Z) : ℝ := Lc.th i.1 ^ 2 * (ch_w b (jb (b + 2) (r + 2) 0 (e i.2.2)) 1 (κ i.2.1 / 8) (legU (lab (cj i.1)) * 8 + κ i.2.1 % 8) *
    ch_w 0 (jb (b + 2) (r + 2) 1 (κ i.2.1)) 1 (e i.2.2) (legU (lab i.1) * 8) : ℕ)
  have p (i : _ × _) : 65536 ≤ w i := by
    refine (H.top.2.2.2.2.2 _ (l i.2.1) b o r (by omega) _ (m i.2.2) (md (lab i.1)) (Nat.mod_lt _ (by simp)) (min (2 * kk (lab i.1) + fd (lab i.1).2.2) 4) (by omega)).trans ?_
    --> ⊢ ch_th ((min (md (lab i.1)) (12 - md (lab i.1)) + min (2 * kk (lab i.1) + ↑(fd (lab i.1).2.2)) 4) * 2) * ↑(ch_w b (jb (b + 2) (r + 2) 0 (e i.2.2)) 1 (κ i.2.1 / 8) (ch_U (11 * md (lab i.1) % 12) (min (2 * kk (lab i.1) + ↑(fd (lab i.1).2.2)) 4) * 8 + κ i.2.1 % 8) * ch_w 0 (jb (b + 2) (r + 2) 1 (κ i.2.1)) 1 (e i.2.2) (ch_U (md (lab i.1)) (min (2 * kk (lab i.1) + ↑(fd (lab i.1).2.2)) 4) * 8)) ≤ w i
    have u (m d : ℕ) : ch_U m (min d 4) = ch_U m d := if_congr (by omega) rfl (by congr 3; /-> m d : ℕ  ⊢ min (min m (12 - m) + min d 4) 4 = min (min m (12 - m) + d) 4 -/ omega)
    simp only [w, u, ch_th, Lc.th, pow_mul, show Lc.dg i.1 = deg (lab i.1) from rfl, show lab (cj i.1) = Red.cj (lab i.1) from rfl, legU, cj_eq, fd_fcj]
    generalize lab i.1 = s; clear * - H; have := one_le_th; have := md_mod s
    --> s : Lab;  this✝ : 1 ≤ ap_theta;  this : ↑(md s) = mm s % 12  ⊢ (long)
    rw [show 11 * md s % 12 = md (Red.cj s) by simp only [md, Red.cj]; omega, deg_eq]; gcongr (_ ^ ?_) ^ 2 * _; /-> ⊢ min (md s) (12 - md s) + min (2 * kk s + ↑(fd s.2.2)) 4 ≤ (mm s).natAbs + 2 * kk s + ↑(fd s.2.2) -/ omega
  convert (dot_le a (nrm_div p c)).1 using 1 <;> clear a c; swap; simp; /-> ⊢ most 32 (b + 2) (r + 2) 0 * most 256 (b + 2) (r + 2) 1 * nrm x * nrm y = most 32 (b + 2) (r + 2) 0 * nrm y * (most 256 (b + 2) (r + 2) 1 * nrm x) -/ ring
  congr 1; simp only [dotProduct, mulVec, Am, dia_apply, glue, Matrix.sum_apply, smul_sum]
  sums [glue, low] using
    (simp [↓show ∀ r x, Jet.ofReal r * x = r • x from fun _ _ => (Algebra.smul_def ..).symm, amp, w, show ∀ a b, (a * 256 + b) % 8 = b % 8 by omega, dm (l _), Nat.mod_eq_of_lt o, smul_smul, Lc.th, show ∀ u : Leg N, Lc.dg (cj u) = Lc.dg u from (deg_cj <| lab ·)]
     congr 1; swap; ring1
     --> x✝⁶ x✝⁵ : Fin (N + 1);  x✝⁴ : Fin 4;  x✝³ : Y;  x✝² x✝¹ : Z;  x✝ : Y  ⊢ (long)
     have := one_le_th; simp only [ch_w, ch_wk]; /-> this : 1 ≤ ap_theta  ⊢ (long) -/ field_simp)

theorem Sys.power {ν p q} {E ℓ ℓ' : Mat Y Y} (S : Sys op κ ν p q) (o : op < 4) (h : Steps op κ fun _ : Unit => E) (e : End op 1 κ ℓ)
    (i : ℓ' * ℓ = 1) (l : Op ℓ' 1) (r : nrm (E *ᵥ p - p) ≤ rs ∧ nrm (q ᵥ* E - q) ≤ rs) (n) :
    Op (ℓ * (E ^ n - vecMulVec p (ν • q)) * ℓ) (Ch.link n op 1 1 + (∑ i ∈ range n, slip i op) * peak n op) := by
  have x (n : ℕ) := (e.le.cmul ((S.exc o e.lt h e.1).get n (fun _ : Unit => .replicate n ()) (by inj) (by simp))).mulc e.le.flip
  --> x : ∀ (n : ℕ), Bd 0 0 (fun s => ℓ * Am op 1 0 κ * (con (Ai op 1 0 κ) ⋆ Ch.exc (fun x => E) (vecMulVec p (ν • q)) ⋆ con (Ai op 1 0 κ)) (List.replicate n ()) * (ℓ * Am op 1 0 κ)ᵀ) (1 * (PowerSeries.coeff n) (PowerSeries.mk fun x => Ch.link x op 1 1) * 1)
  have y (n : ℕ) := (e.le.cmul ((S.link (b := 2) (c := 1) (A := replicateCol Unit p) o e.lt h fun a k =>
    (Bd.of_nrm (S.last o k) fun _ y _ => y).congr fun _ => rfl).get n (fun _ : Unit => .replicate n ()) (by inj) (by simp))).fro ((), ·, ())
  --> y : ∀ (n : ℕ), (nrm fun i => (ℓ * Am op 1 0 κ * ((con (Ai op 1 0 κ) ⋆ chain fun x => (1 - vecMulVec p (ν • q)) * E) ⋆ con (replicateCol Unit p)) (List.replicate n ())) ((), i, ()).2.1 ((), i, ()).2.2) ≤ 1 * (PowerSeries.coeff n) (PowerSeries.mk fun x => Ch.link x op 1 2 * 1)
  have L {p q} (S : Sys op κ ν p q) : nrm (ℓ *ᵥ p) ≤ len' op := by simpa [mul_assoc, Am_Ai] using! e.le.mulVec (S.last o e.lt)
  have s {v : Y → Jet} {c x d} (k : Ab x d) (h : nrm v ≤ c) := (Jet.nrm_smul_le x v).trans (mul_le_mul k.1 h (by simp) k.nonneg)
  --> s : ∀ {v : Y → Jet} {c x d : Jet}, Ab x d → nrm v ≤ c → nrm (x • v) ≤ d * c
  generalize hP : vecMulVec p (ν • q) = P at *
  --> P : Matrix Y Y Jet;  hP : vecMulVec p (ν • q) = P
  --> x : ∀ (n : ℕ), Bd 0 0 (fun s => ℓ * Am op 1 0 κ * (con (Ai op 1 0 κ) ⋆ Ch.exc (fun x => E) P ⋆ con (Ai op 1 0 κ)) (List.replicate n ()) * (ℓ * Am op 1 0 κ)ᵀ) …
  --> y : ∀ (n : ℕ), (nrm fun i => (ℓ * Am op 1 0 κ * ((con (Ai op 1 0 κ) ⋆ chain fun x => (1 - P) * E) ⋆ con (replicateCol Unit p)) (List.replicate n ())) ((), i, ()).2.1 ((), i, ()).2.2) ≤ …
  --> ⊢ Op (ℓ * (E ^ n - P) * ℓ) (Ch.link n op 1 1 + (∑ i ∈ range n, slip i op) * peak n op)
  let T (n : ℕ) := ((1 - P) * E) ^ n
  replace x (n) : Op (ℓ * (T n * (1 - P)) * ℓ) (Ch.link n op 1 1) := by
    simpa [Ch.exc, chain, mul_assoc, Ch.rule Am_Ai, Ch.rule Ai_Am, e.tr, show (Am op 1 0 κ)ᵀ = Am op 1 0 κ from diagonal_transpose _] using x n
  replace y (n) : nrm ((ℓ * T n) *ᵥ p) ≤ Ch.link n op 1 2 := by simpa [chain, ← Matrix.mul_assoc, mul_assoc ℓ (Am op 1 0 κ), Am_Ai] using! y n
  have d (n : ℕ) : Op (ℓ * ((T n * (1 - P) + P) * E - (T (n + 1) * (1 - P) + P))) (slip n op) := by
    refine ((Bd.vec (L S) (s S.nu r.2)).add (.vec ((Jet.nrm_add_le ..).trans (add_le_add (((x n).mulc l).mulVec r.1) (s S.ze (y n))))
      (s S.nu (l.mulVec (L S.symm))))).any.congr (fun _ => ?_) (le_of_eq (by rw [slip]; /-> ⊢ len' op * (Ch.nu op * rs) + (Ch.link n op 1 1 * 1 * rs + Ch.ze op * Ch.link n op 1 2) * (Ch.nu op * (1 * len' op)) = Ch.nu op * len' op * (rs + (Ch.link n op 1 1 * rs + Ch.ze op * Ch.link n op 1 2)) -/ ring))
    --> x✝ : Unit
    --> ⊢ ℓ * … = vecMulVec (ℓ *ᵥ p) (ν • (q ᵥ* E - q)) + vecMulVec ((ℓ * (T n * (1 - P)) * ℓ * ℓ') *ᵥ (E *ᵥ p - p) + (1 - ν * q ⬝ᵥ p) • (ℓ * T n) *ᵥ p) (ν • ℓ' *ᵥ ℓ *ᵥ q)
    rw [← mulVec_smul, show (1 - ν * q ⬝ᵥ p) • p = p - P *ᵥ p by simp [← hP, smul_mulVec, vecMulVec_mulVec]; /-> ⊢ (1 - ν * q ⬝ᵥ p) • p = p - ν • (q ⬝ᵥ p) • p -/ module]
    --> ⊢ … = … + vecMulVec (… + (ℓ * T n) *ᵥ (p - P *ᵥ p)) (ν • ℓ' *ᵥ ℓ *ᵥ q)
    simp only [mulVec_mulVec q, i, one_mulVec, add_vecMulVec, ← mul_vecMulVec, sub_vecMulVec, smul_sub, ← smul_vecMul, vecMulVec_sub, ← vecMulVec_mul, hP]
    --> ⊢ … = ℓ * P * E - ℓ * P + (ℓ * (T n * (1 - P)) * ℓ * ℓ' * (E * P - P) + ℓ * T n * (P - P * P))
    sring [T, pow_succ, Ch.rule (mul_eq_one_comm.1 i)]
  have k (n) (h0 : 0 ≤ peak n op) (h : ∀ m < n, Op (ℓ * E ^ m * ℓ) (peak n op)) : Op (ℓ * (E ^ n - P) * ℓ) (Ch.link n op 1 1 + (∑ i ∈ range n, slip i op) * peak n op) := by
    refine ((x n).add (.sum (t := range n) fun m k => ((d m).mulc l).mulc (h (n - (m + 1)) (by simp at k; omega)))).congr (fun _ => ?_) (by simp [sum_mul])
    --> x✝ : Unit
    --> ⊢ ℓ * (E ^ n - P) * ℓ = ℓ * (T n * (1 - P)) * ℓ + ∑ i ∈ range n, ℓ * ((T i * (1 - P) + P) * E - (T (i + 1) * (1 - P) + P)) * ℓ' * (ℓ * E ^ (n - (i + 1)) * ℓ)
    rw [← (sum_range_sub' (fun m => ℓ * (T m * (1 - P) + P) * E ^ (n - m) * ℓ) n).symm.trans (sum_congr rfl fun m k => ?_)]
    --> ⊢ ℓ * (E ^ n - P) * ℓ = ℓ * (T n * (1 - P)) * ℓ + (ℓ * (T 0 * (1 - P) + P) * E ^ (n - 0) * ℓ - ℓ * (T n * (1 - P) + P) * E ^ (n - n) * ℓ)
    · sring [T, Nat.sub_self, Nat.sub_zero, pow_zero]
    --> m : ℕ;  k : m ∈ range n
    --> ⊢ ℓ * (T m * (1 - P) + P) * E ^ (n - m) * ℓ - ℓ * (T (m + 1) * (1 - P) + P) * E ^ (n - (m + 1)) * ℓ = ℓ * ((T m * (1 - P) + P) * E - (T (m + 1) * (1 - P) + P)) * ℓ' * (ℓ * E ^ (n - (m + 1)) * ℓ)
    rw [show n - m = n - (m + 1) + 1 by simp at k; omega]; /-> ⊢ ℓ * (T m * (1 - P) + P) * E ^ (n - (m + 1) + 1) * ℓ - … = … -/ sring [pow_succ', Ch.rule i]
  refine And.elim (k n) ?_; induction n with
  --> ⊢ 0 ≤ peak 0 op ∧ ∀ m < 0, Op (ℓ * E ^ m * ℓ) (peak 0 op)
  | zero => rw [peak]; /-> ⊢ (0 ≤ if 0 = 0 then 0 else peak (0 - 1) op ⊔ (Ch.link (0 - 1) op 1 1 + Ch.nu op * len' op * len' op + (∑ i ∈ range (0 - 1), slip i op) * peak (0 - 1) op)) ∧ ∀ m < 0, Op (ℓ * E ^ m * ℓ) (if 0 = 0 then 0 else peak (0 - 1) op ⊔ (Ch.link (0 - 1) op 1 1 + Ch.nu op * len' op * len' op + (∑ i ∈ range (0 - 1), slip i op) * peak (0 - 1) op)) -/ simp
  | succ n ih =>
    --> ih : 0 ≤ peak n op ∧ ∀ m < n, Op (ℓ * E ^ m * ℓ) (peak n op)
    --> ⊢ 0 ≤ peak (n + 1) op ∧ ∀ m < n + 1, Op (ℓ * E ^ m * ℓ) (peak (n + 1) op)
    rw [peak]; refine ⟨le_sup_of_le_left ih.1, Nat.forall_lt_succ_right.2 ⟨fun m h => (ih.2 m h).le le_sup_left, ?_⟩⟩
    --> ⊢ Op (ℓ * E ^ n * ℓ) (if n + 1 = 0 then 0 else peak (n + 1 - 1) op ⊔ (Ch.link (n + 1 - 1) op 1 1 + Ch.nu op * len' op * len' op + (∑ i ∈ range (n + 1 - 1), slip i op) * peak (n + 1 - 1) op))
    refine ((ih.elim (k n)).add (Bd.vec (s S.nu (L S)) (L S.symm)).any).congr (fun _ => ?_) (le_sup_of_le_right (add_right_comm ..).le)
    --> x✝ : Unit  ⊢ ℓ * E ^ n * ℓ = ℓ * (E ^ n - P) * ℓ + vecMulVec (ν • ℓ *ᵥ p) (ℓ *ᵥ q)
    rw [← vecMul_transpose ℓ q, e.tr, ← vecMulVec_mul]; /-> ⊢ ℓ * E ^ n * ℓ = ℓ * (E ^ n - P) * ℓ + vecMulVec (ν • ℓ *ᵥ p) q * ℓ -/ simp [mul_sub, sub_mul, ← hP, mul_vecMulVec]

end
end Ch
end

section -- Ch.Zip
/-! A wide strip has a gap if the strips of width 0 and 1 do and `H` is small. -/
namespace Ch
noncomputable section
open Finset Matrix
open scoped Kronecker

variable {α σ τ X Y Z W X' Y' Z' W' : Type} [Fintype Z'] [Fintype W'] [Fintype α] [Fintype σ] [Fintype τ] [Fintype X] [Fintype Y] [Fintype Z] [Fintype W] [Fintype X'] [Fintype Y']
  [Met α] [Met σ] [Met τ] [DecidableEq α] [DecidableEq τ] [DecidableEq Z] [DecidableEq W] {c d κ : Jet} {B : Ten σ τ} {M : σ → Mat X Y} {N : σ → Mat Z W} {a b : ℕ}

omit [DecidableEq Z] [DecidableEq W] in theorem glue_turn {B'} (r : Rot B B') (r' : Rot B' B) (h : Op (glue (lift B N) (low (low M))) c) : Op (glue (lift B M) N) c := by
  have e {X W : Type} : (fun i : (X × τ) × W => ((i.2, cj i.1.2), i.1.1)).Injective := fun i j => by grind [cj_cj i.1.2, cj_cj j.1.2]
  refine ((h.flip.submatrix _ _ e e).signs (sg ·.1.2) (sg ·.1.2) (by simp [abs_sg]) (by simp [abs_sg])).congr fun _ => Matrix.ext fun i j => ?_
  --> x✝ : Unit;  i : (X × τ) × W;  j : (Y × τ) × Z
  --> ⊢ glue (lift B M) N i j = of (fun x y => sg x.1.2 * (glue (lift B N) (low (low M)))ᵀ.submatrix (fun i => ((i.2, cj i.1.2), i.1.1)) (fun i => ((i.2, cj i.1.2), i.1.1)) x y * sg y.1.2) i j
  simp only [glue, lift, Matrix.sum_apply, of_apply, submatrix_apply, transpose_apply, kroneckerMap_apply, r.half r' _ i.1.2]
  --> ⊢ ∑ c, (∑ c_1, M c_1 i.1.1 j.1.1 * (sg i.1.2 * sg j.1.2 * (sg c_1 * sg c * B (cj c_1) (cj j.1.2) (cj i.1.2) (cj c)))) * low N c j.2 i.2 = (sg i.1.2 * ∑ c, (∑ c_1, N c_1 j.2 i.2 * B c (cj j.1.2) (cj i.1.2) c_1) * low (low (low M)) c i.1.1 j.1.1) * sg j.1.2
  conv_lhs => rw [sum_cj]; enter [2, _]; rw [sum_cj]
  --> ⊢ ∑ x, (∑ s, M (cj s) i.1.1 j.1.1 * (sg i.1.2 * sg j.1.2 * (sg (cj s) * sg (cj x) * B (cj (cj s)) (cj j.1.2) (cj i.1.2) (cj (cj x))))) * low N (cj x) j.2 i.2 = …
  sums [low, cj_cj] using (ring_nf; simp)

def strip (B : Ten σ τ) (M : σ → Mat X Y) (N : σ → Mat Z W) (x y) := glue (lift B M) N - vecMulVec (cvec x) (rvec y)
abbrev ends (τ) [DecidableEq τ] (P : Mat X Y) (P' : Mat Z W) := P ⊗ₖ (1 : Mat τ τ) ⊗ₖ P'ᵀ
variable {x : τ → Mat X W} {y : τ → Mat Z Y}

@[simp] theorem strip_zero : strip B M N (fun _ => 0) y = glue (lift B M) N := by ext : 1; /-> i✝ : (X × τ) × W;  j✝ : (Y × τ) × Z  ⊢ strip B M N (fun x => 0) y i✝ j✝ = glue (lift B M) N i✝ j✝ -/ simp [strip, vecMulVec, cvec, hd, low]
theorem strip_mul (P : Mat X' X) (Q : Mat Y Y') (P' : Mat Z' Z) (Q' : Mat W W') :
    strip B (P * M · * Q) (P' * N · * Q') (P * x · * Q') (P' * y · * Q) = ends τ P Q' * strip B M N x y * ends τ Q P' := by
  rw [strip, strip, Matrix.mul_sub, Matrix.sub_mul, mul_vecMulVec, vecMulVec_mul]; congr 1
  --> ⊢ (glue (lift B fun x => P * M x * Q) fun x => P' * N x * Q') = ends τ P Q' * glue (lift B M) N * ends τ Q P'
  · rw [lift_mul]; /-> ⊢ (glue (fun x => kroneckerMap (fun x1 x2 => x1 * x2) P 1 * lift B M x * kroneckerMap (fun x1 x2 => x1 * x2) Q 1) fun x => P' * N x * Q') = … -/ simp [glue, low, Matrix.mul_sum, Matrix.sum_mul, ← mul_kronecker_mul, Matrix.mul_assoc]
  --> ⊢ vecMulVec (cvec fun x_1 => P * x x_1 * Q') (rvec fun x => P' * y x * Q) = vecMulVec (ends τ P Q' *ᵥ cvec x) (rvec y ᵥ* ends τ Q P')
  congr 1 <;> ext : 1 <;> simp [mulVec, vecMul, dotProduct, Fintype.sum_prod_type, one_apply] <;> sums [cvec, rvec, hd, tl, low]
theorem Bd.slide {P : Mat X' X} {Q : Mat Y Y'} {P' : Mat Z' Z} {Q' : Mat W W'} (h : Op (strip B M N x y) κ) (k : Op P c ∧ Op Q c) (l : Op P' d ∧ Op Q' d) :
    Op (strip B (P * M · * Q) (P' * N · * Q') (P * x · * Q') (P' * y · * Q)) (c ^ 2 * d ^ 2 * κ) := by
  classical exact ((((k.1.kron₀ one).kron₀ l.2.flip).mulc h).mulc ((k.2.kron₀ one).kron₀ l.1.flip)).congr fun _ => strip_mul ..
theorem strip_sub (M') : strip B M N x y - strip B M' N x y = glue (lift B fun s => M s - M' s) N := by
  ext : 1; /-> i✝ : (X × τ) × W;  j✝ : (Y × τ) × Z  ⊢ (strip B M N x y - strip B M' N x y) i✝ j✝ = glue (lift B fun s => M s - M' s) N i✝ j✝ -/ simp [strip, glue, lift, Matrix.sum_apply, sub_mul]

theorem strip_succ {T : Ten α α} {M : _ → Mat X Y} {N : _ → Mat Z W} {x y} : Op (strip (blk T a (b + 1)) M N x y) c ↔
    Op (strip (blk T a b) (lift (hrow T a) M) N (fun w => hd (x <| Fin.cons · w)) fun w => tl (y <| Fin.snoc w ·)) c := by
  let e {X W : Type} := ((Equiv.prodAssoc X ..).trans (.prodCongr (.refl _) (Fin.snocEquiv (n := b) fun _ => α))).prodCongr (.refl W)
  suffices strip (blk T a b) _ N _ _ = (strip (blk T a (b + 1)) M N x y).submatrix e e by
    --> this : strip (blk T a b) ?m.99 N ?m.100 ?m.101 = submatrix (strip (blk T a (b + 1)) M N x y) ⇑e ⇑e
    rw [this]; /-> this : (strip (blk T a b) (lift (hrow T a) M) N (fun w => hd fun x_1 => x (Fin.cons x_1 w)) fun w => tl fun x => y (Fin.snoc w x)) = …  ⊢ Op (strip (blk T a (b + 1)) M N x y) c ↔ Op (submatrix (strip (blk T a (b + 1)) M N x y) ⇑e ⇑e) c -/ exact ⟨(·.submatrix _ _ e.injective e.injective), fun h => by simpa using h.submatrix _ _ e.symm.injective e.symm.injective⟩
  --> ⊢ … = submatrix (strip (blk T a (b + 1)) M N x y) ⇑e ⇑e
  refine Matrix.ext fun ⟨⟨⟨i, l⟩, u⟩, j⟩ ⟨⟨⟨k, r⟩, w⟩, m⟩ => show _ = strip _ M N x y ((i, Fin.snoc u l), j) ((k, Fin.snoc w r), m) from ?_
  --> x✝¹ : ((X × α) × (Fin b → α)) × W;  x✝ : ((Y × α) × (Fin b → α)) × Z;  i : X;  l : α;  u : Fin b → α
  --> j : W;  k : Y;  r : α;  w : Fin b → α;  m : Z
  --> ⊢ strip (blk T a b) (lift (hrow T a) M) N … (fun w => tl fun x => y (Fin.snoc w x)) (((i, l), u), j) (((k, r), w), m) = strip (blk T a (b + 1)) M N x y ((i, Fin.snoc u l), j) ((k, Fin.snoc w r), m)
  simp only [strip, Matrix.sub_apply]; congr 1
  --> ⊢ glue (lift (blk T a b) (lift (hrow T a) M)) N (((i, l), u), j) (((k, r), w), m) = glue (lift (blk T a (b + 1)) M) N ((i, Fin.snoc u l), j) ((k, Fin.snoc w r), m)
  · sums [glue, lift, blk, flp, row_snoc]
  --> ⊢ vecMulVec (cvec fun w => hd fun x_1 => x (Fin.cons x_1 w)) (rvec fun w => tl fun x => y (Fin.snoc w x)) (((i, l), u), j) (((k, r), w), m) = vecMulVec (cvec x) (rvec y) ((i, Fin.snoc u l), j) ((k, Fin.snoc w r), m)
  simp [vecMulVec, cvec, rvec, hd, tl, low, cj_cons, sg_cons, mul_left_comm, mul_assoc]

namespace Frame
variable [DecidableEq X] (S : Frame α X) {ℓ ℓ' : Mat X X}

def H (a : ℕ) (w : Fin a → α) := S.An a w - S.U * S.Fn a w * S.Us
def Hℓ (ℓ : Mat X X) (a : ℕ) (w : Fin a → α) := ℓ ⊗ₖ (1 : Mat α α) * S.H a w * ℓ ⊗ₖ (1 : Mat α α)
def R (ℓ : Mat X X) (ν : Jet) (a b : ℕ) := ends (Fin b → α) ℓ ℓ * (S.E b ^ a - vecMulVec (ν • S.v b) (S.u b)) * ends (Fin b → α) ℓ ℓ

def Chains (ℓ' : Mat X X) (P : Mat Y X) (Q : Mat X Y) (i : ℕ) (c : Jet) : Prop :=
  Bd 0 0 (P * S.Fn i · * (S.Ci * ℓ')) c ∧ Bd 2 2 (ℓ' * S.Ci * S.Fn i · * Q) c
def zipped (a b) (P : Mat Y X) (Q : Mat X Y) (N : _ → Mat Z W) (x : Mat X W) (y : Mat Z X) :=
  strip (blk S.T a b) (P * S.Ci * S.Fn a · * (S.Ci * Q)) N (P * S.Fn b · * x) (y * S.Fn b · * Q)

variable {S} {P : Mat Y X} {Q : Mat X Y} {N : (Fin a → α) → Mat Z W} {x : Mat X W} {y : Mat Z X} {h u : ℕ → Jet}

theorem Chains.zero (h : S.Chains ℓ' P Q 0 c) : Op (P * S.Ci * ℓ') c ∧ Op (ℓ' * S.Ci * Q) c := by
  simpa [Fn, wd, Matrix.mul_assoc] using And.intro (h.1.comp fun _ : Unit => default) (Bd.flip (h.2.comp fun _ => default).tr)
theorem Chains.succ (h : S.Chains ℓ' P Q (b + 1) c) : S.Chains ℓ' (hd (P * S.F ·)) (tl (S.F · * Q)) b c := by
  simp only [Chains, ← hd_mul, ← mul_tl]
  --> ⊢ Bd 0 0 (fun x => hd fun x_1 => P * S.F x_1 * S.Fn b x * (S.Ci * ℓ')) c ∧ Bd 2 2 (fun x => tl fun x_1 => ℓ' * S.Ci * S.Fn b x * (S.F x_1 * Q)) c
  exact ⟨.hd <| (h.1.comp (fun i : _ × _ => Fin.cons i.2 i.1) (by simp +contextual [Function.Injective])).congr (by simp [Fn, wd, Matrix.mul_assoc]),
    .tl <| (h.2.comp (fun i : _ × _ => Fin.snoc i.1 i.2) (by simp [Function.Injective])).congr (by simp only [Fn, wd, ofFn_snoc]; /-> ⊢ ∀ (s : (Fin b → α) × α), ℓ' * S.Ci * chain S.F (List.ofFn s.1) * (S.F s.2 * Q) = ℓ' * S.Ci * chain S.F (List.ofFn s.1 ++ [s.2]) * Q -/ simp [Matrix.mul_assoc])⟩

variable (hℓ : ℓ' * ℓ = 1)
include hℓ

theorem zip_step : Op (S.zipped a (b + 1) P Q N x y) c ↔
    Op (glue (lift (blk S.T a b) ((P * S.Ci * ℓ') ⊗ₖ (1 : Mat α α) * S.Hℓ ℓ a · * (ℓ' * S.Ci * Q) ⊗ₖ (1 : Mat α α))) N +
      S.zipped a b (hd (P * S.F ·)) (tl (S.F · * Q)) N x y) c := by
  refine strip_succ.trans (iff_of_eq (congrArg (Op · c) (eq_add_of_sub_eq ?_)))
  --> ⊢ (strip (blk S.T a b) (lift (hrow S.T a) fun x => P * S.Ci * S.Fn a x * (S.Ci * Q)) N (fun w => hd fun x_1 => P * S.Fn (b + 1) (Fin.cons x_1 w) * x) fun w => tl fun x => y * S.Fn (b + 1) (Fin.snoc w x) * Q) - … = glue (lift (blk S.T a b) fun x => kroneckerMap (fun x1 x2 => x1 * x2) (P * S.Ci * ℓ') 1 * S.Hℓ ℓ a x * kroneckerMap (fun x1 x2 => x1 * x2) (ℓ' * S.Ci * Q) 1) N
  have {Y Z} (A : Mat Y X) (B : Mat X Z) := rule (mul_kronecker_mul A B (1 : Mat α α) (1 : Mat α α)).symm
  rw [lift_mul, lift_chain]; simp only [zipped, ← hd_mul _ (S.Fn b _), ← hd_mul _ x]
  --> ⊢ ((strip (blk S.T a b) (fun x => kroneckerMap (fun x1 x2 => x1 * x2) (P * S.Ci) 1 * wd a (chain (lift S.T S.F)) x * kroneckerMap (fun x1 x2 => x1 * x2) (S.Ci * Q) 1) N … …) - strip (blk S.T a b) (fun x => (hd fun x => P * S.F x) * S.Ci * S.Fn a x * (S.Ci * tl fun x => S.F x * Q)) N (fun x_1 => hd fun x_2 => P * S.F x_2 * S.Fn b x_1 * x) fun x => y * S.Fn b x * tl fun x => S.F x * Q) = …
  ssimp [Fn, wd, ofFn_snoc, List.ofFn_cons, chain_eq, strip_sub, mul_tl, Hℓ, H, U, Us, V, Vs, mul_hd, tl_mul, this, rule hℓ,
    rule (mul_eq_one_comm.1 hℓ), rule S.inv, rule S.inv', An, A]

theorem zip_side (h0 : Op (S.zipped a 0 (ℓ * S.C) (S.C * ℓ) N x y) κ) (hH : ∀ m < b, Op (glue (lift (blk S.T a m) (S.Hℓ ℓ a)) N) (h m))
    (hu : ∀ i ≤ b, S.Chains ℓ' P Q i (u i)) : Op (S.zipped a b P Q N x y) (u b ^ 2 * κ + ∑ i ∈ range b, u i ^ 2 * h (b - (i + 1))) := by
  induction b generalizing Y u <;> have k := (hu 0 (by simp)).zero
  --> hH : ∀ m < 0, Op (glue (lift (blk S.T a m) (S.Hℓ ℓ a)) N) (h m)
  --> hu : ∀ i ≤ 0, S.Chains ℓ' P Q i (u i);  k : Op (P * S.Ci * ℓ') (u 0) ∧ Op (ℓ' * S.Ci * Q) (u 0)
  --> ⊢ Op (S.zipped a 0 P Q N x y) (u 0 ^ 2 * κ + ∑ i ∈ range 0, u i ^ 2 * h (0 - (i + 1)))
  · simpa [zipped, Fn, wd, Matrix.mul_assoc, rule hℓ, rule (mul_eq_one_comm.1 hℓ), rule S.inv, rule S.inv'] using h0.slide k ⟨.one, .one⟩
  --> a✝ : ∀ {Y : Type} [inst : Fintype Y] {P : Mat Y X} {Q : Mat X Y} {u : ℕ → Jet}, (∀ m < n✝, Op (glue (lift (blk S.T a m) (S.Hℓ ℓ a)) N) (h m)) → (∀ i ≤ n✝, S.Chains ℓ' P Q i (u i)) → Op (S.zipped a n✝ P Q N x y) (u n✝ ^ 2 * κ + ∑ i ∈ range n✝, u i ^ 2 * h (n✝ - (i + 1)))
  --> hH : ∀ m < n✝ + 1, Op (glue (lift (blk S.T a m) (S.Hℓ ℓ a)) N) (h m)
  --> hu : ∀ i ≤ n✝ + 1, S.Chains ℓ' P Q i (u i);  k : Op (P * S.Ci * ℓ') (u 0) ∧ Op (ℓ' * S.Ci * Q) (u 0)
  --> ⊢ Op (S.zipped a (n✝ + 1) P Q N x y) (u (n✝ + 1) ^ 2 * κ + ∑ i ∈ range (n✝ + 1), u i ^ 2 * h (n✝ + 1 - (i + 1)))
  rename_i b ih _
  --> ih : ∀ {Y : Type} [inst : Fintype Y] {P : Mat Y X} {Q : Mat X Y} {u : ℕ → Jet}, (∀ m < b, Op (glue (lift (blk S.T a m) (S.Hℓ ℓ a)) N) (h m)) → (∀ i ≤ b, S.Chains ℓ' P Q i (u i)) → Op (S.zipped a b P Q N x y) (u b ^ 2 * κ + ∑ i ∈ range b, u i ^ 2 * h (b - (i + 1)))
  --> hH : ∀ m < b + 1, Op (glue (lift (blk S.T a m) (S.Hℓ ℓ a)) N) (h m)
  --> hu : ∀ i ≤ b + 1, S.Chains ℓ' P Q i (u i)
  --> ⊢ Op (S.zipped a (b + 1) P Q N x y) (u (b + 1) ^ 2 * κ + ∑ i ∈ range (b + 1), u i ^ 2 * h (b + 1 - (i + 1)))
  have h1 := ih (u := (u <| · + 1)) (fun m _ => hH m (by omega)) fun i _ => (hu _ (by omega)).succ
  --> h1 : Op (S.zipped a b (hd fun x => P * S.F x) (tl fun x => S.F x * Q) N x y) (u (b + 1) ^ 2 * κ + ∑ i ∈ range b, u (i + 1) ^ 2 * h (b - (i + 1)))
  have h2 := hH b (by omega); rw [← strip_zero (y := 0)] at h2
  --> h2 : Op (strip (blk S.T a b) (S.Hℓ ℓ a) N (fun x => 0) 0) (h b)
  have := (h2.slide ⟨k.1.kron₀ (.one (X := α)), k.2.kron₀ (.one (X := α))⟩ ⟨.one, .one⟩).add h1
  exact (zip_step hℓ).2 (this.congr (by simp) (le_of_eq (by simp [sum_range_succ']; /-> ⊢ u 0 ^ 2 * h b + (u (b + 1) ^ 2 * κ + ∑ i ∈ range b, u (i + 1) ^ 2 * h (b - (i + 1))) = u (b + 1) ^ 2 * κ + (∑ i ∈ range b, u (i + 1) ^ 2 * h (b - (i + 1)) + u 0 ^ 2 * h b) -/ ring)))

theorem zip {ν ε₀ ε₁ : Jet} (h1 : Op ℓ' 1) (h2 : Op ℓ d) (e0 : Op (S.R ℓ ν a 0) ε₀) (e1 : Op (S.R ℓ ν a 1) ε₁)
    (hH : ∀ m, m + 2 ≤ b → Op (glue (lift (blk S.T a m) (S.Hℓ ℓ a)) (low (low (S.Hℓ ℓ a)))) (h m)) (hu : ∀ i ≤ b + 1, S.Chains ℓ' S.C S.C i (u i)) :
    Op (S.E b ^ a - vecMulVec (ν • S.v b) (S.u b)) (u b ^ 2 * ε₀ + ∑ i ∈ range b, u i ^ 2 *
      (u (b - (i + 1)) ^ 2 * (ε₁ + (d * u 1) ^ 2 * ε₀) + ∑ j ∈ range (b - (i + 1)), u j ^ 2 * h (b - (i + 1) - (j + 1)))) := by
  have hℓ' := mul_eq_one_comm.1 hℓ
  --> hℓ' : ℓ * ℓ' = 1
  have e (ℓ b) : S.R ℓ ν a b = S.zipped a b (ℓ * S.C) (S.C * ℓ) (ℓ * S.Fn a · * ℓ) (ν • S.C * ℓ) (ℓ * S.π * S.C) := by
    convert (strip_mul (B := blk S.T a b) (M := S.Fn a) (N := S.Fn a) (x := (S.C * S.Fn b · * ν • S.C)) (y := (S.π * S.C * S.Fn b · * S.C)) ℓ ℓ ℓ ℓ).symm
    --> ⊢ S.R ℓ ν a b = (ends (Fin b → α) ℓ ℓ * strip (blk S.T a b) (S.Fn a) (S.Fn a) (fun x => S.C * S.Fn b x * ν • S.C) fun x => S.π * S.C * S.Fn b x * S.C) * ends (Fin b → α) ℓ ℓ
    · rw [R, E_pow]; congr; ext : 1; /-> x✝ : (X × (Fin b → α)) × X  ⊢ (ν • S.v b) x✝ = cvec (fun x => S.C * S.Fn b x * ν • S.C) x✝ -/ simp [v, cvec, hd, low, mul_left_comm]
    --> ⊢ … = strip (blk S.T a b) (fun x => ℓ * S.Fn a x * ℓ) (fun x => ℓ * S.Fn a x * ℓ) (fun x => ℓ * (S.C * S.Fn b x * ν • S.C) * ℓ) fun x => ℓ * (S.π * S.C * S.Fn b x * S.C) * ℓ
    ssimp [zipped, rule S.inv, rule S.inv']
  rw [e] at e0 e1
  --> e0 : Op (S.zipped a 0 (ℓ * S.C) (S.C * ℓ) (fun x => ℓ * S.Fn a x * ℓ) (ν • S.C * ℓ) (ℓ * S.π * S.C)) ε₀
  --> e1 : Op (S.zipped a 1 (ℓ * S.C) (S.C * ℓ) (fun x => ℓ * S.Fn a x * ℓ) (ν • S.C * ℓ) (ℓ * S.π * S.C)) ε₁
  have e2 := zip_side (b := 0) (h := 0) (u := fun _ => d * u 1) hℓ e0 nofun fun | 0, _ => Chains.succ (P := ℓ * S.C) (Q := S.C * ℓ) <|
    have k := hu 1 (by simp); ⟨(h2.cmul k.1).congr (by simp [mul_assoc]), (k.2.mulc h2.op).congr (by simp [mul_assoc])⟩
  --> e2 : Op (S.zipped a 0 (hd fun x => ℓ * S.C * S.F x) (tl fun x => S.F x * (S.C * ℓ)) (fun x => ℓ * S.Fn a x * ℓ) (ν • S.C * ℓ) (ℓ * S.π * S.C)) ((d * u 1) ^ 2 * ε₀ + ∑ i ∈ range 0, (d * u 1) ^ 2 * 0 (0 - (i + 1)))
  have e3 := ((zip_step hℓ).1 e1).sub e2
  rw [add_sub_cancel_right, ← strip_zero (y := 0)] at e3
  --> e3 : Bd 0 0 (fun s => strip (blk S.T a 0) (fun x => kroneckerMap (fun x1 x2 => x1 * x2) (ℓ * S.C * S.Ci * ℓ') 1 * S.Hℓ ℓ a x * kroneckerMap (fun x1 x2 => x1 * x2) (ℓ' * S.Ci * (S.C * ℓ)) 1) (fun x => ℓ * S.Fn a x * ℓ) (fun x => 0) 0) (ε₁ + ((d * u 1) ^ 2 * ε₀ + ∑ i ∈ range 0, (d * u 1) ^ 2 * 0 (0 - (i + 1))))
  have t {m X Y} [Fintype X] [Fintype Y] {M : _ → Mat X X} {N : _ → Mat Y Y} {c} := glue_turn (M := M) (N := N) (c := c) (S.rot.blk a m) (S.rot.blk m a)
  --> t : ∀ {m : ℕ} {X_1 Y : Type} [inst : Fintype X_1] [inst_1 : Fintype Y] {M : (Fin a → α) → Mat X_1 X_1} {N : (Fin a → α) → Mat Y Y} {c : Jet}, Op (glue (lift (blk S.T a m) N) (low (low M))) c → Op (glue (lift (blk S.T a m) M) N) c
  have : S.E b ^ a - vecMulVec (ν • S.v b) (S.u b) = S.zipped a b S.C S.C (S.Fn a) (ν • S.C) (S.π * S.C) := by simpa [R, ends] using e 1 b
  rw [this]
  --> ⊢ Op (S.zipped a b S.C S.C (S.Fn a) (ν • S.C) (S.π * S.C)) …
  refine zip_side (h := fun m => u m ^ 2 * _ + ∑ j ∈ range m, u j ^ 2 * h (m - (j + 1))) hℓ ?_ (fun m hm => t ?_) fun i _ => hu i (by omega)
  --> ⊢ Op (S.zipped a 0 (ℓ * S.C) (S.C * ℓ) (S.Fn a) (ν • S.C) (S.π * S.C)) ε₀
  · simpa [zipped, mul_assoc, rule hℓ, hℓ'] using e0.slide ⟨.one, .one⟩ ⟨h1, h1⟩
  --> m : ℕ;  hm : m < b
  --> ⊢ Op (glue (lift (blk S.T a m) (S.Fn a)) (low (low (S.Hℓ ℓ a)))) (u m ^ 2 * (ε₁ + (d * u 1) ^ 2 * ε₀) + ∑ j ∈ range m, u j ^ 2 * h (m - (j + 1)))
  refine (zip_side (x := 0) (y := 0) hℓ ?_ (fun i _ => hH i (by omega)) fun i _ => hu i (by omega)).congr (by simp [zipped, S.inv, S.inv']) le_rfl
  --> ⊢ Op (S.zipped a 0 (ℓ * S.C) (S.C * ℓ) (low (low (S.Hℓ ℓ a))) 0 0) (ε₁ + (d * u 1) ^ 2 * ε₀)
  simp only [zipped, Matrix.mul_zero, strip_zero]
  --> ⊢ Op (glue (lift (blk S.T a 0) fun x => ℓ * S.C * S.Ci * S.Fn a x * (S.Ci * (S.C * ℓ))) (low (low (S.Hℓ ℓ a)))) (ε₁ + (d * u 1) ^ 2 * ε₀)
  exact t <| t <| t (by simpa [mul_assoc, rule hℓ, hℓ', rule S.inv, rule S.inv'] using e3)

end Frame
end
end Ch
end

section -- Lc.Gap
/-! The gaps of the narrow chains. Weight 1 is `g`, and weight 4, which ignores the degree, is `ℓ ≥ 1`. -/
namespace Lc
noncomputable section
open Ch Matrix Numerics
open scoped Kronecker

/-- @9, lc_n(7) -/ def gap (i : ℕ) : Maj := .mk fun n => j3 (lc_gap i n)

variable {α X : Type} [Pro α] [Pro X] [Fintype α] [Fintype X] [DecidableEq α] [DecidableEq X] [Met α] (S : Frame α X) (ν : Jet)

structure Size : Prop where
  C : Bd₀ 0 2 S.C (j3 (lc_nrm 7 3))
  A : Bd 0 2 (sc th S.A) (j3 (lc_nrm 7 4))

variable (X) in def vacuum : Mat X X := diagonal fun x => if no x = lc_n 17 then 1 else 0

/-- The projector `T.e` is any multiple of `vacuum` or, if `lc_n 18` is odd, of `vacuum * C`. -/
structure Short {Y} [Fintype Y] [DecidableEq Y] (T : Side α X Y) (C : Mat X X) (E : Fin 2 → Mat Y Y) : Prop where
  ax (i k p) : SBd p p (con (E i) ⋆ T.Ax ⋆ con (E k)) (gap (i + k))
  aL (i) : SBd 0 2 (con (E i) ⋆ T.aL) (gap (3 + i))
  aR (i) : SBd 0 2 (T.aR ⋆ con (E i)) (gap (3 + i))
  fx (p) : SBd p p (con (W X 4) ⋆ T.Fx ⋆ con (W X 4)) (gap 5)
  fL : SBd 0 2 (con (W X 4) ⋆ T.fL) (gap 6)
  fR : SBd 0 2 (T.fR ⋆ con (W X 4)) (gap 6)
  eL : ∃ R, Op R (j3 (lc_gap 9 0)) ∧ T.e = R * (vacuum X * if lc_n 18 % 2 = 1 then C else 1)
  eR : ∃ R, Op R (j3 (lc_gap 9 0)) ∧ T.eᵀ = R * (vacuum X * if lc_n 18 % 2 = 1 then Cᵀ else 1)

/-- Proved in Lc, and available for `Gaps`. -/
structure Given : Prop where
  inv : S.Z 0 0 * ν = 1
  ν : |ν| ≤ j3 (lc_ass 0)
  res : ∀ b < 2, Jet.nrm (S.E b *ᵥ S.v b - S.v b) ≤ j3 (lc_ass 1) ∧ Jet.nrm (S.u b ᵥ* S.E b - S.u b) ≤ j3 (lc_ass 1)
  U : Op (W (X × α) 0 * S.U) (j3 (lc_ass 2))
  Us : Op (S.Us * W (X × α) 0) (j3 (lc_ass 2))

structure Gaps : Prop where
  short : ∃ e h, Short ⟨sc th S.F, sc th S.A, S.U, S.Us, e, h⟩ S.C ![Wi _ 1, W X 4 ⊗ₖ 1]
  strip : ∀ b < 2, ∀ a ≤ lc_n 14 + 1, 0 < a → Op (S.R (W X 4) ν a b) (j3 (lc_gap (7 + b) a))

end
end Lc
end

section -- Ch.Gaps
/-! The gaps of F, A and the strips of width 0 and 1. -/
namespace Ch
noncomputable section
open Finset Numerics
open Trap hiding par
open Red hiding cj Mat Ten con pr rev rule
open Lc (Pro no j3)
set_option maxHeartbeats 200000
open Matrix
open Jet (nrm)
open scoped Kronecker

variable {X Y : Type} [Fintype Y] [Sp X] [Fintype X] [DecidableEq X] {S : State X} {N b op : ℕ} {h : IsUnit (un S.C 0)} {ν : Jet}
local notation "𝕊" => frame rd_V S rd_K N h

theorem Ab.inv {x e} (h : Ab x e) (k : e.c0 < 1) : ∃ y, y = 1 + y * x ∧ Ab y (geom e) := by
  have a {x : Jet} (k : x.c0 < 1) : geom x = 1 + geom x * x := by have := sub_pos.2 k; /-> this : 0 < 1 - x.c0 -/ ext <;> simp [geom] <;> field
  have b := a (((le_abs_self _).trans h.1.1).trans_lt k)
  --> b : geom x = 1 + geom x * x
  refine ⟨_, b, ⟨le_of_sub_nonneg ((mul_nonneg (a := geom e) ?_ (sub_nonneg.2 (((Ab.nat 1).add ((Ab.rfl _).mul h)).congr (mod_cast b) le_rfl).1)).trans_eq
    (by linear_combination -|geom x| * a k))⟩⟩
  --> ⊢ 0 ≤ geom e
  obtain ⟨-, (_ : 0 ≤ e.c1), (_ : 0 ≤ e.c2), (_ : 0 ≤ e.c3)⟩ := h.nonneg; have := sub_pos.2 k
  --> left✝¹ : 0 ≤ e.c1;  left✝ : 0 ≤ e.c2;  right✝ : 0 ≤ e.c3;  this : 0 < 1 - e.c0
  refine ⟨?_, ?_, ?_, ?_⟩ <;> dsimp [geom] <;> positivity

theorem fsg_sq : ∀ f, (fsg f : ℝ) ^ 2 = 1 := by norm_cast
theorem F_cj (u a b) : (𝕊).F (cj u) b a = (js a.1 u.2.2 * fsg u.2.2 * sgn b.1) • swp ((𝕊).F u a b) :=
  (S.Fu_tr ..).trans <| .trans (congrArg (· • _) (by simp only [js, lab, cj, fd_fcj]; grind [fsg_sq u.2.2])) (mul_smul _ (fsg u.2.2 : ℝ) (swp _))
theorem symF : Sym (𝕊).F := ⟨_, (sgn_sq ·.1), fun _ _ => ⟨_, by simp only [mul_pow, js_sq, fsg_sq, one_mul], F_cj _ _⟩⟩
theorem symA : Sym (𝕊).A := by
  refine ⟨fun x => js x.1.1 x.2.2.2, fun _ => js_sq .., fun u (a, l) => ⟨js a.1 l.2.2 * js (X := Sec) (spin a.1 + fd l.2.2, 0) u.2.2 * fsg u.2.2,
    by simp only [mul_pow, js_sq, fsg_sq, one_mul], fun (b, r) => ?_⟩⟩
  --> u : Leg N;  x✝¹ : Full X × Leg N;  a : Full X;  l : Leg N;  x✝ : Full X × Leg N;  b : Full X
  --> r : Leg N
  --> ⊢ 𝕊.A (cj u) (b, r) (a, l) = (js a.fst l.2.2 * js (spin a.fst + ↑(fd l.2.2), 0) u.2.2 * ↑(fsg u.2.2) * (fun x => js x.1.fst x.2.2.2) (b, r)) • swp (𝕊.A u (a, l) (b, r))
  simp only [Frame.A, lift, Matrix.sum_apply, kroneckerMap_apply, of_apply, swp_sum, smul_sum]; rw [Ch.sum_cj]; under d
  --> d : Leg N;  x✝ : d ∈ univ
  --> ⊢ 𝕊.F (cj d) b a * 𝕊.T (cj u) r l (cj d) = (… * js b.fst r.2.2) • swp (𝕊.F d a b * 𝕊.T u l r d)
  rw [F_cj, show (𝕊).T (cj u) r l (cj d) = _ • swp ((𝕊).T r (cj u) (cj d) l) from site_symm.tr .., (𝕊).rot r, mul_assoc (sg _), sg_mul, sg_mul, cj_cj, cj_cj]
  --> ⊢ (js a.fst d.2.2 * ↑(fsg d.2.2) * ↑(sgn b.fst)) • swp (𝕊.F d a b) * (↑(fsg (lab r).2.2) * ↑(fsg (lab (cj u)).2.2) * ↑(fsg (lab (cj d)).2.2) * ↑(fsg (lab l).2.2)) • swp (↑(fsg (fcj (cj u).2.2)) • ↑(fsg (fcj (cj d).2.2)) • 𝕊.T u l r d) = …
  by_cases q : Q u.2.2 + Q r.2.2 = Q d.2.2 + Q l.2.2; swap; /-> q : ¬Q u.2.2 + Q r.2.2 = Q d.2.2 + Q l.2.2 -/ simp [show (𝕊).T u l r d = 0 from site_symm.zero q]
  --> q : Q u.2.2 + Q r.2.2 = Q d.2.2 + Q l.2.2
  by_cases o : ok (spin a.1) (spin b.1) (fd (fcj d.2.2)); swap; /-> o : ¬ok (spin a.fst) (spin b.fst) (fd (fcj d.2.2)) -/ simp [frame, up, full_ok (s := Red.cj (lab d)) _ o]
  --> o : ok (spin a.fst) (spin b.fst) (fd (fcj d.2.2))
  simp only [swp_mul, swp_smul, smul_mul_assoc, mul_smul_comm, smul_smul, js, lab, cj, show ∀ s : Sec, sgn s = 1 ∧ spin s = s.1 from fun _ => ⟨rfl, rfl⟩]
  congr 1; norm_cast; simp only [lsg, pow_add, pow_ok o, sgn]
  generalize Sp.minus a.1 = m, Sp.minus b.1 = n, u.2.2 = u', l.2.2 = l', r.2.2 = r', d.2.2 = d' at q ⊢; revert m n u' l' r' d'
  rcases neg_one_pow_eq_or ℤ (spin a.1) with e | e <;> rw [e] <;> decide +kernel

def first (y : Y × Row b N) : Y × Leg N := (y.1, (List.ofFn y.2).headD 0)
theorem first_inj {Y} (o : b < 2) : (@first Y N b).Injective := fun _ _ => by interval_cases b <;> simp [first, Prod.ext_iff (β := Row _ _), funext_iff]
theorem full_vac {A : Red.Mat X X} (h : neutral A = A) : full 1 (fun _ => A) (lab (N := N) 0) = un A 0 ∧ up (full 1 fun _ => A) (lab (N := N) 0) = un A 0 :=
  ⟨pr_un h, (one_smul ℝ _).trans (pr_un h) |>.symm ▸ by simp [up, full, lab, Red.cj, kk, mm, fsg, fcj, pr_un h]⟩
@[simp] theorem legL_zero {s : Leg N} : legL (lab s) = 0 ↔ s = 0 := by obtain ⟨_, _, f⟩ := s; /-> fst✝¹ fst✝ : Fin (N + 1);  f : Fin 4  ⊢ legL (lab (fst✝¹, fst✝, f)) = 0 ↔ (fst✝¹, fst✝, f) = 0 -/ fin_cases f <;> simp [legL, ch_leg, deg, lab]

theorem Job.sub {Z} [Fintype Z] {J} {M : Leg N → Mat Y Y} {M' : _ → Mat Z Z} {κ κ'} (h : Job b J M κ) (e : Z → Y) (he : e.Injective)
    (k : ∀ y, κ' y = κ (e y) ∧ ∀ u x, M' u y x = M u (e y) (e x)) : Job b J M' κ' := (h.submatrix e e he he).congr fun _ => Matrix.ext (by simp [k])

variable [H : Ok] [Pro X] [Cut X] {v : Full X} (hv : ∀ a : Full X, no a.1 = lc_n 17 ↔ a = v) (F : Fits rd_K N X X) (C : Fine S)

theorem cl1_lt (y : Ix X N) : cl1 y < 256 := lt_mul (fit _).cell.1 (leg_lt ..)
theorem wt_pos {Y} [Pro Y] (g) (y : Y) : 0 < Lc.wt g y := by unfold Lc.wt lc_pw; /-> ⊢ 0 < ap_theta ^ Lc.dg y * Real.exp ((↑(lc_k g (min (no y) lc_nx) (min (Lc.dg y) lc_nd)) - 32768) * (Real.log 2 / 128)) -/ positivity [one_le_th]
theorem ell_le (a : Full X) {L} (h : L < 8) : Lc.wt 4 a * en 1 (ce a.1 * 8 + L) ≤ 1 := by
  have := (fit a.1).ends.1 L h; rify at this
  --> this : ↑(ch_end 1 (ce a.fst * 8 + L)) + ↑(lc_k 4 (min (no a.fst) lc_nx) 0) ≤ 65536
  refine (congrArg (· * _) (one_mul (lc_pw (lc_k 4 (min (no a.1) _) (min 0 _))))).trans_le ?_
  --> ⊢ lc_pw (lc_k 4 (min (no a.fst) lc_nx) (min 0 lc_nd)) * en 1 (ce a.fst * 8 + L) ≤ 1
  rw [en, lc_pw, lc_pw, ← Real.exp_add, Real.exp_le_one_iff, Nat.zero_min]; /-> ⊢ (↑(lc_k 4 (min (no a.fst) lc_nx) 0) - 32768) * (Real.log 2 / 128) + (↑(ch_end 1 (ce a.fst * 8 + L)) - 32768) * (Real.log 2 / 128) ≤ 0 -/ nlinarith only [this, Real.log_pos one_lt_two]

include hv F C

theorem Fine.sys {κ : Y → ℕ} {p q} (o : op < 4) (e : Y → Ix X N × Full X) (he : e.Injective) (y0 : ∃ y, e y = ((v, 0), v))
    (hκ : ∀ y, κ y = ce (e y).2.1 * 256 + cl1 (e y).1 ∧ (op < 2 → (e y).2 = v) ∧ (op % 2 = 0 → (e y).1.2 = 0))
    (hp : ∀ y, p y = full (ch_slots op) (tiled S op) (lab (e y).1.2) (e y).1.1 (e y).2 ∧
      |q y| = |up (full (ch_slots op) fun k => adj (tiled S op k)) (lab (e y).1.2) (e y).2 (e y).1.1|)
    (n : Ab ν (nu op)) (z : Ab (1 - ν * q ⬝ᵥ p) (ze op)) : Sys op κ ν p q := by
  simp only [← (fit _).cell.2] at hv
  --> hv : ∀ (a : Full X), ce a.fst = 0 ↔ a = v
  have l (y : Y) : κ y < ch_ncl op ∧ (op % 2 = 1 ∨ κ y % 8 = 0) := by
    have := hκ y; rw [← hv, ← legL_zero] at this; have := cl1_lt (e y).1; have := (fit (e y).2.1).cell.1; unfold cl1 ch_ncl at *; /-> hκ : ∀ (y : Y), κ y = ce (e y).2.fst * 256 + (ce (e y).1.1.fst * 8 + legL (lab (e y).1.2)) ∧ …;  this✝¹ : κ y = ce (e y).2.fst * 256 + (ce (e y).1.1.fst * 8 + legL (lab (e y).1.2)) ∧ (op < 2 → ce (e y).2.fst = 0) ∧ (op % 2 = 0 → legL (lab (e y).1.2) = 0);  this✝ : ce (e y).1.1.fst * 8 + legL (lab (e y).1.2) < 256;  this : ce (e y).2.fst < 32  ⊢ (κ y < if op < 2 then 256 else 8192) ∧ (op % 2 = 1 ∨ κ y % 8 = 0) -/ split <;> omega
  suffices k : Vec op κ p by
    --> k : Vec op κ p
    refine ⟨?_, (l · |>.1), k, fun i w h => ?_, n, z⟩
    --> ⊢ ∃! y, κ y = 0
    · convert he.existsUnique_of_mem_range y0 using 2; /-> x✝ : Y  ⊢ κ x✝ = 0 ↔ e x✝ = ((v, 0), v) -/ simp [hκ, cl1, hv, Prod.ext_iff (α := Full X), Prod.ext_iff (β := Full X), and_comm]
    --> i : ℕ;  w : ℕ → ℝ;  h : ∀ c < ch_ncl op, 0 ≤ w c
    --> ⊢ wn (fun y => if min (κ y) 1 = i then w (κ y) else 0) q ≤ pw op i w
    have s {x : ℝ} (h : x ^ 2 = 1) : |x| = 1 := by rw [← Real.sqrt_sq_eq_abs, h, Real.sqrt_one]
    have (j y : _) : Jet.c j (q y) ^ 2 = Jet.c j (swp (p y)) ^ 2 := by
      simp only [sq_eq_sq_iff_abs_eq_abs, ← Jet.c_abs, hp, full_adj', Jet.abs_smul, abs_mul, s (js_sq ..), s (sgn_sq _), one_mul, one_smul]
    refine Jet.le_iff.2 fun j => ?_; have k := Jet.le_iff.1 (k i w h) (![0, 2, 1, 3] j); simp only [pw, wn, c_jet, this] at k ⊢
    --> j : Fin 4
    --> k : √(∑ x, (if min (κ x) 1 = i then w (κ x) else 0) * (Jet.c (![0, 2, 1, 3] j)) (p x) ^ 2) ≤ (Jet.c (![0, 2, 1, 3] j)) (jm fun j => √(∑ c ∈ range (ch_ncl op), if min c 1 = i ∧ ch_pt op c j ≠ 0 then w c * (↑(ch_pt op c j) / 17592186044416) else 0))
    --> ⊢ √(∑ x, (if min (κ x) 1 = i then w (κ x) else 0) * (Jet.c j) (swp (p x)) ^ 2) ≤ (Jet.c j) (jm fun j => √(∑ c ∈ range (ch_ncl op), if min c 1 = i ∧ ch_pt op c j ≠ 0 then w c * (↑(ch_pt op c j) / 17592186044416) else 0))
    have a (x) : Jet.c j (swp x) = Jet.c (![0, 2, 1, 3] j) x := by fin_cases j <;> rfl
    have b (f) : Jet.c j (j3 f) = Jet.c (![0, 2, 1, 3] j) (j3 f) := a (j3 f)
    simpa only [jm, a, b] using k
  refine fun i w h => Jet.le_iff.2 fun j => ?_
  --> i : ℕ;  w : ℕ → ℝ;  h : ∀ c < ch_ncl op, 0 ≤ w c;  j : Fin 4
  --> ⊢ (Jet.c j) (wn (fun y => if min (κ y) 1 = i then w (κ y) else 0) p) ≤ (Jet.c j) (pw op i w)
  grw [pw, ← le_jm, wn, c_jet, ← sum_fiberwise_of_maps_to fun y _ => mem_range.2 (l y).1]; gcongr 2 with c m
  --> c : ℕ;  m : c ∈ range (ch_ncl op)
  --> ⊢ ∑ i_1 with κ i_1 = c, (if min (κ i_1) 1 = i then w (κ i_1) else 0) * (Jet.c j) (p i_1) ^ 2 ≤ if min c 1 = i ∧ ch_pt op c ↑j ≠ 0 then w c * (↑(ch_pt op c ↑j) / 17592186044416) else 0
  rw [sum_congr rfl fun y m => by rw [(mem_filter.1 m).2], ← mul_sum, ite_and]; split; swap; /-> h✝ : ¬min c 1 = i  ⊢ 0 * ∑ i with κ i = c, (Jet.c j) (p i) ^ 2 ≤ 0 -/ simp
  --> h✝ : min c 1 = i  ⊢ w c * ∑ i with κ i = c, (Jet.c j) (p i) ^ 2 ≤ if ch_pt op c ↑j ≠ 0 then … else 0
  refine (mul_le_mul_of_nonneg_left ?_ (h c (mem_range.1 m))).trans (ite_eq_left_iff.2 (by simp +contextual)).ge
  --> ⊢ ∑ i with κ i = c, (Jet.c j) (p i) ^ 2 ≤ ↑(ch_pt op c ↑j) / 17592186044416
  rw [ch_pt]; split; swap; rw [filter_false_of_mem fun y _ e => ‹¬_› (e ▸ l y)]; /-> h✝ : ¬(c < ch_ncl op ∧ (op % 2 = 1 ∨ c % 8 = 0))  ⊢ ∑ i ∈ ∅, (Jet.c j) (p i) ^ 2 ≤ ↑0 / 17592186044416 -/ simp
  --> h✝ : c < ch_ncl op ∧ (op % 2 = 1 ∨ c % 8 = 0)
  --> ⊢ … ≤ ↑(∑ A ∈ range ch_N, if ch_ce A = c / 8 % 32 then ∑ B ∈ range ch_N, if ch_ce B = c / 256 then ch_fro op (↑j) (c % 8) A B else 0 else 0) / 17592186044416
  have := C.fro (op := op) o.ne j (c % 8) fun A B => if ch_ce A = c / 8 % 32 then if ch_ce B = c / 256 then 1 else 0 else 0
  --> this : Red.fro (ch_slots op) (fun a b d => ↑(if ch_ce (xc a) = c / 8 % 32 then if ch_ce (xc b) = c / 256 then 1 else 0 else 0) * mask op (↑j) (c % 8) (xc a) (xc b) d) (tiled S (min op 5)) j ≤ ↑(∑ A ∈ range ch_N, ∑ B ∈ range ch_N, (if ch_ce A = c / 8 % 32 then if ch_ce B = c / 256 then 1 else 0 else 0) * ch_fro op (↑j) (c % 8) A B) * unit op 0
  rw [← full_fro (N := N) fun a b => (F a b).trans' (by simp [ch_slots, o.ne]; split <;> simp [rd_K]), min_eq_left (by omega)] at this
  --> this : ∑ s, ∑ a, ∑ b, ↑(if ch_ce (xc a.fst) = c / 8 % 32 then if ch_ce (xc b.fst) = c / 256 then 1 else 0 else 0) * mask op (↑j) (c % 8) (xc a.fst) (xc b.fst) (deg (lab s)) * (Jet.c j) (full (ch_slots op) (tiled S op) (lab s) a b) ^ 2 ≤ …
  refine (this.trans_eq (by simp [unit, ch_down, o.ne, show op ≠ 6 by omega, div_eq_mul_inv])).trans' ?_
  --> ⊢ … ≤ ∑ s, ∑ a, ∑ b, ↑(if ch_ce (xc a.fst) = c / 8 % 32 then if ch_ce (xc b.fst) = c / 256 then 1 else 0 else 0) * mask op (↑j) (c % 8) (xc a.fst) (xc b.fst) (deg (lab s)) * (Jet.c j) (full (ch_slots op) (tiled S op) (lab s) a b) ^ 2
  simp only [← Fintype.sum_prod_type']; rw [← sum_coe_sort]
  --> ⊢ ∑ i, (Jet.c j) (p ↑i) ^ 2 ≤ ∑ x, ↑(if ch_ce (xc x.2.1.fst) = c / 8 % 32 then if ch_ce (xc x.2.2.fst) = c / 256 then 1 else 0 else 0) * mask op (↑j) (c % 8) (xc x.2.1.fst) (xc x.2.2.fst) (deg (lab x.1)) * (Jet.c j) (full (ch_slots op) (tiled S op) (lab x.1) x.2.1 x.2.2) ^ 2
  refine sum_le_inj (fun y => ((e y).1.2, (e y).1.1, (e y).2)) (fun _ _ h => Subtype.ext (he (congrArg (fun h => ((h.2.1, h.1), h.2.2)) h)))
    (by simp) (fun _ => mul_nonneg (mul_nonneg (by positivity) mask_pos) (sq_nonneg _)) fun ⟨y, m⟩ => ?_
  --> x✝ : ↥{i | κ i = c};  y : Y;  m : y ∈ {i | κ i = c}  ⊢ (long)
  have : ch_ce (xc (e y).1.1.1) = c / 8 % 32 ∧ ch_ce (xc (e y).2.1) = c / 256 ∧ c % 8 = legL (lab (e y).1.2) := by
    have := cl1_lt (e y).1; have : legL (lab (e y).1.2) < 8 := leg_lt ..
    rw [← (mem_filter.1 m).2, (hκ y).1]; unfold cl1 ce at *; omega
  simp only [hp, this, if_true, c_full]; split; swap; /-> h✝ : ¬(mm (lab (e y).1.2) = chg (e y).1.1.fst - chg (e y).2.fst - Q j ∧ kk (lab (e y).1.2) < ch_slots op)  ⊢ 0 ^ 2 ≤ ↑1 * mask op (↑j) (legL (lab (e y).1.2)) (xc (e y).1.1.fst) (xc (e y).2.fst) (deg (lab (e y).1.2)) * 0 ^ 2 -/ simp
  --> h✝ : mm (lab (e y).1.2) = chg (e y).1.1.fst - chg (e y).2.fst - Q j ∧ kk (lab (e y).1.2) < ch_slots op
  --> ⊢ (long)
  simp [mask, ← (md_eq ‹_ ∧ _›.1).1, ← (md_eq ‹_ ∧ _›.1).2, legL, ch_slope, o.trans]

omit hv in theorem Fine.wide (o : b < 2) : Steps (b + 2) (fun i : _ × Full X => ce i.2.1 * 256 + cl1 (first i.1)) fun _ : Unit => (𝕊).E b := by
  refine steps_glue (κ := (cl1 <| first ·)) (e := fun a : Full X => ce a.1) o (fun _ => cl1_lt _) (fit ·.1 |>.cell.1) (fun J k => ?_) C.jobF
  --> J : ℕ;  k : b = 0 ∨ J ≤ ch_n 13  ⊢ Job b J (lift (flp (hrow (flp 𝕊.T) b)) 𝕊.F) fun x => cl1 (first x)
  interval_cases b
  --> o : 0 < 2;  k : 0 = 0 ∨ J ≤ ch_n 13
  --> ⊢ Job 0 J (lift (flp (hrow (flp 𝕊.T) 0)) 𝕊.F) fun x => cl1 (first x)
  · exact (C.jobF J).sub (·.1) (by inj) fun y => ⟨by simp [cl1, first], fun u x => by simp [lift, flp, hrow, Matrix.sum_apply, one_apply, frame]⟩
  --> o : 1 < 2;  k : 1 = 0 ∨ J ≤ ch_n 13
  --> ⊢ Job 1 J (lift (flp (hrow (flp 𝕊.T) 1)) 𝕊.F) fun x => cl1 (first x)
  exact (C.jobA F J h (by omega)).sub _ (first_inj o) fun y => ⟨rfl, fun u x => by simp [Frame.A, lift, flp, hrow, Matrix.sum_apply, first]⟩

variable (G : Lc.Given (frame rd_V S rd_K N h) ν)
include G

omit hv F C in theorem res (o : b < 2) : nrm ((𝕊).E b *ᵥ (𝕊).v b - (𝕊).v b) ≤ rs ∧ nrm ((𝕊).u b ᵥ* (𝕊).E b - (𝕊).u b) ≤ rs :=
  (G.res b o).imp le_sup_of_le_left le_sup_of_le_left

theorem Fine.strips (b) (o : b < 2) : Sys (b + 2) (fun i : _ × Full X => ce i.2.1 * 256 + cl1 (first i.1)) ν ((𝕊).v b) ((𝕊).u b) := by
  have n : Ab ν nz := ⟨le_sup_of_le_left G.ν⟩
  have i := G.inv; have c := (𝕊).Z_comm 0 1; simp only [Frame.Z, pow_zero, pow_one, one_mulVec] at i c
  --> i : 𝕊.u 0 ⬝ᵥ 𝕊.v 0 * ν = 1;  c : 𝕊.u 1 ⬝ᵥ 𝕊.v 1 = 𝕊.u 0 ⬝ᵥ 𝕊.E 0 *ᵥ 𝕊.v 0
  have s (M : Mat _ _) (a b : Full X) : |((𝕊).π * M) a b| = |M a b| := by rcases neg_one_pow_eq_or Jet (spin a.1) with h | h <;> simp [frame, spinSign, h]
  refine C.sys hv F (by omega) (Prod.map first id) ((first_inj o).prodMap fun _ _ => id) ⟨((v, 0), v), by interval_cases b <;> rfl⟩
    (by interval_cases b <;> simp [first]) (fun y => ?_) n ?_
  --> y : (Full X × Row b N) × Full X
  --> ⊢ 𝕊.v b y = full (ch_slots (b + 2)) (tiled S (b + 2)) (lab (Prod.map first id y).1.2) (Prod.map first id y).1.1 (Prod.map first id y).2 ∧ |𝕊.u b y| = |up (full (ch_slots (b + 2)) fun k => adj (tiled S (b + 2) k)) (lab (Prod.map first id y).1.2) (Prod.map first id y).2 (Prod.map first id y).1.1|
  · simp only [Frame.u, Frame.v, rvec, cvec, hd, tl, of_apply, mul_assoc, s]
    --> ⊢ low (fun x => 𝕊.C * (𝕊.Fn b x * 𝕊.C)) y.1.2 y.1.1 y.2 = … ∧ |(𝕊.C * (𝕊.Fn b y.1.2 * 𝕊.C)) y.2 y.1.1| = …
    have k := mul_full (K := rd_K) S.neuC S.V; change ∀ s, full _ S.VC s = _ at k
    --> k : ∀ (s : Lab), full rd_K S.VC s = full rd_K S.V s * un S.C 0
    interval_cases b <;> simp [ch_slots, tiled, first, adj_mul, S.adjC, S.adj_VC, low, sg, Frame.Fn, wd]
    --> o : 0 < 2;  y : (Full X × Row 0 N) × Full X
    --> ⊢ (𝕊.C * 𝕊.C) y.1.1 y.2 = full 1 (fun x => Red.mul S.C S.C) (lab 0) y.1.1 y.2 ∧ |(𝕊.C * 𝕊.C) y.2 y.1.1| = |up (full 1 fun x => Red.mul S.C S.C) (lab 0) y.2 y.1.1|
    · simp [frame, full_vac ((neutral_mul_eq S.neuC S.C).trans (congrArg _ S.neuC)), un_mul0]
    --> o : 1 < 2;  y : (Full X × Row 1 N) × Full X
    --> ⊢ ↑(fsg (fcj (y.1.2 0).2.2)) * (𝕊.C * (𝕊.F (cj y.1.2 0) * 𝕊.C)) y.1.1 y.2 = full rd_K S.VC (lab (y.1.2 0)) y.1.1 y.2 ∧ |(𝕊.C * (𝕊.F (y.1.2 0) * 𝕊.C)) y.2 y.1.1| = |up (full rd_K fun k => S.VC k) (lab (y.1.2 0)) y.2 y.1.1|
    simp only [up, k, S.Vl_eq]; rw [← frame_low (V := rd_V) (h := h)]; /-> ⊢ … = (un S.C 0 * low 𝕊.F (y.1.2 0) * un S.C 0) y.1.1 y.2 ∧ … = |(↑(fsg (lab (y.1.2 0)).2.2) • (un S.C 0 * full rd_K S.F (Red.cj (lab (y.1.2 0))) * un S.C 0)) y.2 y.1.1| -/ simp [low, frame, sg, cj, up, mul_assoc]
  --> ⊢ Ab (1 - ν * 𝕊.u b ⬝ᵥ 𝕊.v b) (ze (b + 2))
  obtain rfl | e : b = 0 ∨ b = 1 := by omega
  --> ⊢ Ab (1 - ν * 𝕊.u 0 ⬝ᵥ 𝕊.v 0) (ze (0 + 2))
  · exact (Ab.nat 0).congr (by linear_combination -i) (mul_nonneg n.nonneg (mul_nonneg (add_nonneg zero_le_one len_pos) (Jet.abs_nonneg _)))
  have := n.mul (dot_le ((Fine.strips 0 two_pos).vq.nrm.trans (le_add_of_nonneg_left zero_le_one)) (res G two_pos).1)
  --> this : Ab (ν * 𝕊.u 0 ⬝ᵥ (𝕊.E 0 *ᵥ 𝕊.v 0 - 𝕊.v 0)) (nz * ((1 + len (0 + 2)) * rs))
  subst e; /-> o : 1 < 2  ⊢ Ab (1 - ν * 𝕊.u 1 ⬝ᵥ 𝕊.v 1) (ze (1 + 2)) -/ exact ((Ab.nat 0).sub this).congr (by rw [c, dotProduct_sub]; linear_combination -i) (by simp [ze, nu])

variable (g : ∀ i n, j3 (lc_gap i n) = out i n)

include g in theorem Fine.strip (o : b < 2) (a) : Op ((𝕊).R (Lc.W _ 4) ν a b) (j3 (lc_gap (7 + b) a)) := by
    have e (f : Full X → ℝ) : ends (Row b N) (dia f) (dia f) = dia fun i => f i.1.1 * f i.2 := by simp [ends, dia, ← diagonal_one, diagonal_kronecker_diagonal]
    have w (a : Full X) : 1 ≤ Lc.wt 4 a := one_le_mul_of_one_le_of_one_le (one_le_pow₀ one_le_th) <| Real.one_le_exp <|
      mul_nonneg (sub_nonneg.2 (mod_cast (H.num.2.2.2.1.2 (min (no a) lc_nx) (by omega)).trans_eq (congrArg _ (Nat.zero_min _).symm))) (by positivity)
    refine ((C.strips hv F G b o).power (by omega) (C.wide F o) ⟨one_lt_two, _, e (Lc.wt 4), fun y => ?_⟩
      (by simp [e]; simp [dia, ← map_mul, (wt_pos ..).ne', mul_assoc]) (dia_le (f := fun i : (Full X × _) × Full X => (Lc.wt 4 i.1.1 * Lc.wt 4 i.2)⁻¹) fun _ =>
        ⟨by simp [wt_pos], inv_le_one_of_one_le₀ (one_le_mul_of_one_le_of_one_le (w _) (w _))⟩) (res G o) a).congr (fun _ => ?_) (by rw [g]; /-> ⊢ link a (b + 2) 1 1 + (∑ i ∈ range a, slip i (b + 2)) * peak a (b + 2) ≤ out (7 + b) a -/ interval_cases b <;> rfl)
    --> y : (Full X × Row b N) × Full X
    --> ⊢ 0 < Lc.wt 4 y.1.1 * Lc.wt 4 y.2 ∧ Lc.wt 4 y.1.1 * Lc.wt 4 y.2 * amp (b + 2) 1 0 ((fun i => ce i.2.fst * 256 + cl1 (first i.1)) y) ≤ 1
    · simp only [amp, dm (cl1_lt _)]; simp [wt_pos, mul_mul_mul_comm (Lc.wt ..) (Lc.wt ..)]
      --> ⊢ Lc.wt 4 y.1.1 * en 1 (cl1 (first y.1)) * (Lc.wt 4 y.2 * en 1 (ce y.2.fst * 8)) ≤ 1
      refine mul_le_one₀ (ell_le y.1.1 (leg_lt ..)) (mul_pos (wt_pos ..) (Real.exp_pos _)).le ?_; /-> ⊢ Lc.wt 4 y.2 * en 1 (ce y.2.fst * 8) ≤ 1 -/ simpa only [add_zero] using ell_le y.2 (Nat.succ_pos _)
    --> x✝ : Unit
    --> ⊢ 𝕊.R (Lc.W (Full X) 4) ν a b = ends (Row b N) (dia (Lc.wt 4)) (dia (Lc.wt 4)) * (𝕊.E b ^ a - vecMulVec (𝕊.v b) (ν • 𝕊.u b)) * ends (Row b N) (dia (Lc.wt 4)) (dia (Lc.wt 4))
    rw [Frame.R, vecMulVec_smul, smul_vecMulVec]; /-> ⊢ ends (Fin b → Leg N) (Lc.W (Full X) 4) (Lc.W (Full X) 4) * (𝕊.E b ^ a - ν • vecMulVec (𝕊.v b) (𝕊.u b)) * ends (Fin b → Leg N) (Lc.W (Full X) 4) (Lc.W (Full X) 4) = … * (𝕊.E b ^ a - ν • vecMulVec (𝕊.v b) (𝕊.u b)) * … -/ rfl

theorem Fine.scale : ∃ μ, μ * ((𝕊).C * (𝕊).C) v v = 1 ∧ Sys 0 (ce ·.1 * 8) μ ((𝕊).Cᵀ v) ((𝕊).C v) ∧ Sys 1 cl1 μ ((𝕊).Vᵀ v) ((𝕊).Vs v) := by
  have s := C.strips hv F G 0 two_pos
  --> s : Sys (0 + 2) (fun i => ce i.2.fst * 256 + cl1 (first i.1)) ν (𝕊.v 0) (𝕊.u 0)
  obtain ⟨x, e, k⟩ := (s.nu.mul (s.rest (v := ((v, 0), v)) (by simp [cl1, first, (fit _).cell, hv]))).inv H.top.2.1
  --> x : Jet;  e : x = 1 + x * (ν * (𝕊.u 0 ⬝ᵥ 𝕊.v 0 - 𝕊.u 0 ((v, 0), v) * 𝕊.v 0 ((v, 0), v)))
  --> k : Ab x (geom (nu (0 + 2) * pm (0 + 2) 1 ^ 2))
  have pick {Y} [Fintype Y] (p : Y → Jet) (y) : |p y| ≤ Jet.nrm p := (nrm_comp p fun _ : Unit => y).trans_eq' (by ext <;> simp [Jet.nrm, l2, Real.sqrt_sq_eq_abs])
  obtain ⟨μ, n, e⟩ : ∃ μ, Ab μ (nu 0) ∧ μ * ((𝕊).C * (𝕊).C) v v = 1 := by
    refine ⟨_, k.mul (s.nu.mul ⟨(pick _ ((v, 0), v)).trans (s.vq.part 0)⟩), ?_⟩
    --> ⊢ x * (ν * if min (ce ((v, 0), v).2.fst * 256 + cl1 (first ((v, 0), v).1)) 1 = 0 then 𝕊.u 0 ((v, 0), v) else 0) * (𝕊.C * 𝕊.C) v v = 1
    have := G.inv; simp only [Frame.Z, pow_zero, one_mulVec] at this
    --> this : 𝕊.u 0 ⬝ᵥ 𝕊.v 0 * ν = 1
    rw [if_pos (by simp [cl1, first, (fit _).cell, hv]), show ((𝕊).C * (𝕊).C) v v = (𝕊).v 0 ((v, 0), v) by simp [Frame.v, cvec, hd, low, sg, Frame.Fn, Frame.An, wd]]
    --> ⊢ x * (ν * 𝕊.u 0 ((v, 0), v)) * 𝕊.v 0 ((v, 0), v) = 1
    linear_combination e + x * this
  have z : Ab (1 - μ * ((𝕊).Vs * (𝕊).V) v v) (ze 0) := ((Ab.nat 0).sub (n.mul ⟨((pick _ ((v, 0), v)).trans (res G two_pos).1).trans
    (le_mul_of_one_le_left (Jet.abs_nonneg _) (le_add_of_nonneg_right (@len_pos 2)))⟩)).congr (by rw [Frame.E_v]; simp [Frame.v, cvec, hd, low, sg, Frame.Fn, Frame.An, wd, mul_sub, e]) (by simp [ze])
  have s0 : Sys 0 (ce ·.1 * 8) μ ((𝕊).Cᵀ v) ((𝕊).C v) := C.sys hv F four_pos (fun a => ((a, 0), v)) (by inj) ⟨v, rfl⟩ (by simp [cl1, (fit v.1).cell.2.2 ((hv v).2 rfl), legL_zero.2])
    (by simp [ch_slots, tiled, S.adjC, full_vac S.neuC, frame]) n ((Ab.nat 0).congr (mod_cast sub_eq_zero.2 e.symm) (mod_cast z.nonneg))
  have s1 : Sys 1 cl1 μ ((𝕊).Vᵀ v) ((𝕊).Vs v) := C.sys hv F (by simp) (·, v) (by inj) ⟨_, rfl⟩ (by simp [(fit _).cell, hv]) (by simp [ch_slots, tiled, frame_V, frame_Vs]) n z
  exact ⟨μ, e, s0, s1⟩

include g in theorem Fine.gaps' : Lc.Gaps 𝕊 ν := by
  refine ⟨?_, fun b o a _ _ => C.strip hv F G g o a⟩
  --> ⊢ ∃ e, ∃ (h_1 : e * e = e), Lc.Short { F := sc Lc.th 𝕊.F, A := sc Lc.th 𝕊.A, U := 𝕊.U, Us := 𝕊.Us, e := e, ee := h_1 } 𝕊.C ![Lc.Wi (Full X × Leg N) 1, kroneckerMap (fun x1 x2 => x1 * x2) (Lc.W (Full X) 4) 1]
  obtain ⟨μ, e, s0, s1⟩ := C.scale hv F G
  --> μ : Jet;  e : μ * (𝕊.C * 𝕊.C) v v = 1;  s0 : Sys 0 (fun x => ce x.fst * 8) μ (𝕊.Cᵀ v) (𝕊.C v)
  --> s1 : Sys 1 cl1 μ (𝕊.Vᵀ v) (𝕊.Vs v)
  have l (a : Full X) : ce a.1 * 8 < 256 := by linarith only [(fit a.1).cell.1]
  have t0 := steps two_pos l (fun J _ => C.jobF J) (symF (N := N) (h := h))
  --> t0 : Steps 0 (fun y => ce y.fst * 8) (sc Lc.th fun u => State.Fu rd_K S (lab u)) ∧ Steps 0 (fun y => ce y.fst * 8) fun s => (sc Lc.th (fun u => State.Fu rd_K S (lab u)) s)ᵀ
  have t1 := steps one_lt_two cl1_lt (C.jobA F · h) symA
  --> t1 : Steps 1 cl1 (sc Lc.th 𝕊.A) ∧ Steps 1 cl1 fun s => (sc Lc.th 𝕊.A s)ᵀ
  have e0 : End 0 1 (ce ·.1 * 8) (Lc.W (Full X) 4) := ⟨one_lt_two, _, rfl, fun a => by simpa [amp, wt_pos, Nat.mod_eq_of_lt (l a)] using ell_le a (Nat.succ_pos _)⟩
  have e1 : ∀ i : Fin 2, End 1 i cl1 (![Lc.Wi (Ix X N) 1, Lc.W _ 4 ⊗ₖ 1] i) := by
    refine Fin.forall_fin_two.2 ⟨⟨two_pos, _, rfl, fun y => ?_⟩, one_lt_two, (Lc.wt 4 ·.1), by simp [Lc.W, dia, ← diagonal_one, diagonal_kronecker_diagonal], fun y => ?_⟩ <;>
      simp [amp, wt_pos, Nat.mod_eq_of_lt (cl1_lt y), inv_mul_le_one₀]; swap; /-> y : Ix X N  ⊢ Lc.wt 4 y.1 * en 1 (cl1 y) ≤ 1 -/ exact ell_le _ (leg_lt ..)
    --> y : Ix X N  ⊢ en 0 (cl1 y) ≤ Lc.wt 1 y
    refine .trans ?_ (le_mul_of_one_le_left (Real.exp_nonneg _) (one_le_pow₀ one_le_th))
    --> ⊢ en 0 (cl1 y) ≤ lc_pw (lc_k 1 (min (no y) lc_nx) (min (Lc.dg y) lc_nd))
    unfold en lc_pw; gcongr
    --> ⊢ ch_end 0 (cl1 y) ≤ lc_k 1 (min (no y) lc_nx) (min (Lc.dg y) lc_nd)
    convert! (fit y.1.1).ends.2 (md (lab y.2)) (Nat.mod_lt _ (by simp)) (min (deg (lab y.2)) (lc_nd + 4)) (by omega) using 2
    --> ⊢ cl1 y = ce y.1.fst * 8 + ch_leg (md (lab y.2)) (min (deg (lab y.2)) (lc_nd + 4))
    exacts [congrArg _ (if_congr (by omega) rfl (by congr 3; omega)), by change min (deg _) _ = _; /-> ⊢ min (deg (lab y.2)) lc_nd = min (min (deg (lab y.2)) (lc_nd + 4)) lc_nd -/ omega]
  --> e1 : ∀ (i : Fin 2), End 1 (↑i) cl1 (![Lc.Wi (Ix X N) 1, kroneckerMap (fun x1 x2 => x1 * x2) (Lc.W (Full X) 4) 1] i)
  have m {p} (h : Vec 0 (ce (X := X) ·.1 * 8 : Full X → ℕ) p) := (Jet.nrm_smul_le μ p).trans (mul_le_mul s0.nu.1 h.nrm (by simp) s0.nu.nonneg)
  --> m : ∀ {p : Full X → Jet}, Vec 0 (fun x => ce x.fst * 8) p → Jet.nrm (μ • p) ≤ nu 0 * len 0
  have u : (𝕊).U *ᵥ (𝕊).Cᵀ v = (𝕊).Vᵀ v ∧ (𝕊).C v ᵥ* (𝕊).Us = (𝕊).Vs v :=
    show ((𝕊).U * (𝕊).C)ᵀ v = _ ∧ ((𝕊).C * (𝕊).Us) v = _ by ssimp [Frame.U, Frame.Us, Frame.inv', Ch.rule (𝕊).inv, and_self]
  have P : (𝕊).U * vecMulVec ((𝕊).Cᵀ v) (μ • (𝕊).C v) * (𝕊).Us = vecMulVec ((𝕊).Vᵀ v) (μ • (𝕊).Vs v) := by simp only [mul_vecMulVec, vecMulVec_mul, smul_vecMul, u]
  have a (i : Fin 2) := s1.hits (by simp) t1 (e1 i) P ⟨m s0.vq, m s0.vp⟩ (A := (𝕊).U * _) (B := vecMulVec ((𝕊).Cᵀ v) (μ • (𝕊).C v) * (𝕊).Us)
    (u.1 ▸ mul_vecMulVec ..) (by simp [vecMulVec_mul, u])
  have f := s0.hits four_pos t0 e0 rfl ⟨m s0.vq, m s0.vp⟩ rfl ((vecMulVec_smul ..).trans (smul_vecMulVec ..).symm)
  have r {p} (h : Jet.nrm p ≤ nu 0 * len 0) (M : Mat _ (Full X)) : ∃ R : Mat (Full X) _, Op R (j3 (lc_gap 9 0)) ∧ vecMulVec p (M v) = R * (Lc.vacuum _ * if lc_n 18 % 2 = 1 then M else 1) := by
    refine ⟨_, (Bd.vec (q := Pi.single v 1) (d := 1) h (le_of_eq ?_)).any.le (by rw [g, mul_one]; rfl), ?_⟩
    --> ⊢ Jet.nrm (Pi.single v 1) = 1
    · ext <;> simp [Jet.nrm, l2, Pi.single_apply, apply_ite Jet.c0, apply_ite Jet.c1, apply_ite Jet.c2, apply_ite Jet.c3]
    --> ⊢ vecMulVec p (M v) = vecMulVec p (Pi.single v 1) * (Lc.vacuum (Full X) * if lc_n 18 % 2 = 1 then M else 1)
    simp [H.top.2.2.1, ← mul_assoc, vecMulVec_mul, Lc.vacuum, show no v = _ from (hv v).2 rfl]; /-> ⊢ vecMulVec p (M v) = vecMulVec p (row M v) -/ rfl
  --> r : ∀ {p : Full X → Jet}, Jet.nrm p ≤ nu 0 * len 0 → ∀ (M : Mat (Full X) (Full X)), ∃ R, Op R (j3 (lc_gap 9 0)) ∧ vecMulVec p (M v) = R * (Lc.vacuum (Full X) * if lc_n 18 % 2 = 1 then M else 1)
  replace a (i : Fin 2) := (show PowerSeries.mk (link · 1 i 2 * (nu 0 * len 0)) = Lc.gap (3 + i) by simp only [Lc.gap, g]; fin_cases i <;> rfl) ▸ a i
  refine ⟨vecMulVec ((𝕊).Cᵀ v) (μ • (𝕊).C v), by rw [vecMulVec_mul_vecMulVec, smul_dotProduct]; /-> ⊢ vecMulVec (𝕊.Cᵀ v) ((μ • (𝕊.C v ⬝ᵥ 𝕊.Cᵀ v)) • μ • 𝕊.C v) = vecMulVec (𝕊.Cᵀ v) (μ • 𝕊.C v) -/ erw [show μ • _ = _ from e, one_smul],
    fun i k => s1.both (by simp) t1 (e1 i) P (e1 k) fun n => ?_, (a · |>.1), (a · |>.2), s0.both four_pos t0 e0 rfl e0 (by simp [g, out]),
    f.1.le (by simp [Lc.gap, g, out]), f.2.le (by simp [Lc.gap, g, out]), by simpa using r (m s0.vp) (𝕊).C, by simpa using r (m s0.vq) (𝕊).Cᵀ⟩
  --> i k : Fin 2;  n : ℕ  ⊢ link n 1 ↑i ↑k ⊔ link n 1 ↑k ↑i ≤ j3 (lc_gap (↑i + ↑k) n)
  rw [g]; /-> ⊢ link n 1 ↑i ↑k ⊔ link n 1 ↑k ↑i ≤ out (↑i + ↑k) n -/ fin_cases i <;> fin_cases k <;> simp [out]

omit hv in theorem Fine.gaps (e : lc_gap = chx_out) : Lc.Gaps 𝕊 ν := by
  obtain ⟨v, a, b⟩ := C.vac
  --> v : X;  a : no v = lc_n 17;  b : ∀ (y : X), (fun a => no a = lc_n 17) y → y = v
  have := H.top.2.2.2.1 _ (fit v).lt; rw [(fit v).sp, ← ce, (fit v).cell.2.2 a] at this
  --> this : spin v ≤ 99 * 0
  refine C.gaps' (v := ⟨v, 0⟩) (fun ⟨x, i⟩ => ⟨fun h => ?_, (· ▸ a)⟩) F G fun i n => e ▸ (out.py i n).symm
  --> G : Lc.Given (frame rd_V S rd_K N h✝) ν;  x✝ : Full X;  x : X;  i : Fin (spin x + 1)
  --> h : no ⟨x, i⟩.fst = lc_n 17  ⊢ ⟨x, i⟩ = ⟨v, 0⟩
  cases b x h; congr; /-> i : Fin (spin v + 1);  h : no ⟨v, i⟩.fst = lc_n 17  ⊢ i = 0 -/ exact Fin.ext (show _ = 0 by omega)

end
end Ch
end

section -- Tm.Log
/-! Logarithms, and folding bounds over a tree. -/
namespace Tm
noncomputable section
open Numerics Finset
namespace I
variable {x y : ℝ} {s t : ℕ}

def P (x : ℝ) : ℝ := 2 ^ x
theorem P_pos (x) : 0 < P x := Real.rpow_pos_of_pos two_pos _
theorem P_add (x y) : P (x + y) = P x * P y := Real.rpow_add two_pos ..
@[gcongr] theorem P_le (h : x ≤ y) : P x ≤ P y := Real.rpow_le_rpow_of_exponent_le one_le_two h
theorem P_exp (x) : Real.exp (Real.log 2 * x) = P x := (Real.rpow_def_of_pos two_pos _).symm
theorem P_nat (n : ℕ) : P n = 2 ^ n := Real.rpow_natCast ..
@[simp] theorem fine_zero : fine 0 = 0 := rfl
@[simp] theorem mg_zero : mg 0 = 0 := rfl
theorem fine_eq (h : t ≠ 0) : fine t = P (t / 4096 - 512) := if_neg h
theorem fine_nonneg (t) : 0 ≤ fine t := by unfold fine; /-> ⊢ 0 ≤ if t = 0 then 0 else 2 ^ (↑t / 4096 - 512) -/ positivity
theorem mg_nonneg (t) : 0 ≤ mg t := by unfold mg mag; /-> ⊢ 0 ≤ if t = 0 then 0 else 2 ^ (↑t / 64 - 512) -/ positivity
theorem fine_le (t) : fine t ≤ P (t / 4096 - 512) := by unfold fine P; split_ifs; positivity; /-> h✝ : ¬t = 0  ⊢ 2 ^ (↑t / 4096 - 512) ≤ 2 ^ (↑t / 4096 - 512) -/ rfl
theorem le_fine (h : t ≠ 0) (e : x ≤ t / 4096 - 512) : P x ≤ fine t := fine_eq h ▸ P_le e
@[gcongr] theorem fine_mono (h : s ≤ t) : fine s ≤ fine t := by
  obtain rfl | e := eq_or_ne s 0
  --> h : 0 ≤ t  ⊢ fine 0 ≤ fine t
  · exact fine_nonneg _
  --> e : s ≠ 0
  exact (fine_le _).trans (le_fine (by omega) (by gcongr))
theorem _root_.Tm.mg_eq (t) : mg t = fine (64 * t) := by simp [mg, fine, mag]; /-> ⊢ (if t = 0 then 0 else 2 ^ (↑t / 64 - 512)) = if t = 0 then 0 else 2 ^ (64 * ↑t / 4096 - 512) -/ ring_nf
theorem _root_.Tm.mg_le (t) : mg t ≤ mag t := by unfold mg mag; split_ifs; positivity; /-> h✝ : ¬t = 0  ⊢ 2 ^ (↑t / 64 - 512) ≤ 2 ^ (↑t / 64 - 512) -/ rfl
theorem _root_.Tm.fine_up (t) : fine t ≤ mg (tm_up t) := mg_eq _ ▸ fine_mono (by unfold tm_up; /-> ⊢ t ≤ 64 * ((t + 63) / 64) -/ omega)
theorem _root_.Tm.value_eq (d e) : tm_value d e = (d - 2 ^ 27) * 2 ^ ((e : ℝ) - 512) := by
  rw [Real.rpow_sub two_pos, Real.rpow_natCast, Real.rpow_ofNat, tm_value]; congr; /-> ⊢ 134217728 = 2 ^ 27 -/ norm_num
theorem value_P (d e) : tm_value d e = (d - 2 ^ 27) * P (e - 512) := value_eq ..
theorem mg_P (t) : mg t ≤ P (t / 64 - 512) := mg_le t
theorem le_mg (e : x ≤ (s - t) / 64 - 512) : P x ≤ mg (max (s - t) 1) := by
  have : (s : ℝ) ≤ (max (s - t) 1 : ℕ) + t := by norm_cast; /-> ⊢ s ≤ max (s - t) 1 + t -/ omega
  rw [mg, if_neg (by omega)]; /-> ⊢ P x ≤ mag (max (s - t) 1) -/ exact P_le (by linarith)
theorem fine_shift (s t : ℕ) : fine s * P (t / 4096) ≤ fine (s + t) := by
  obtain rfl | e := eq_or_ne s 0
  --> ⊢ fine 0 * P (↑t / 4096) ≤ fine (0 + t)
  · simp [fine_nonneg]
  --> e : s ≠ 0
  rw [fine_eq e, ← P_add]; /-> ⊢ P (↑s / 4096 - 512 + ↑t / 4096) ≤ fine (s + t) -/ exact le_fine (by omega) (by push_cast; /-> ⊢ ↑s / 4096 - 512 + ↑t / 4096 ≤ (↑s + ↑t) / 4096 - 512 -/ linarith)

variable [nums : Nums]
theorem pw_eq (h : t < 64) : tm_pw t = 2 ^ t := nums.num.1 t h
omit nums in
theorem add_eq (s t) : tm_add s t = max s t + if min s t = 0 then 0 else tm_gap (min (max s t - min s t) 53248) := by rw [tm_add, tm_gap]
theorem _root_.Tm.fine_add (s t) : fine s + fine t ≤ fine (tm_add s t) := by
  wlog h : s ≤ t
  --> this : ∀ [nums : Nums] (s t : ℕ), s ≤ t → fine s + fine t ≤ fine (tm_add s t);  h : ¬s ≤ t
  · rw [add_comm, add_eq, max_comm, min_comm s, ← add_eq]; /-> ⊢ fine t + fine s ≤ fine (tm_add t s) -/ exact this _ _ (by omega)
  --> h : s ≤ t
  simp only [add_eq, max_eq_right h, min_eq_left h]; split_ifs with e
  --> e : s = 0  ⊢ fine s + fine t ≤ fine (t + 0)
  · simp [e]
  --> e : ¬s = 0  ⊢ fine s + fine t ≤ fine (t + tm_gap (min (t - s) 53248))
  have := nums.num.2.1 (min (t - s) 53248) (by omega)
  --> this : 1 + Real.exp (Real.log 2 * (-↑(min (t - s) 53248) / 4096)) ≤ Real.exp (Real.log 2 * (↑(tm_gap (min (t - s) 53248)) / 4096))
  have T := fine_nonneg t
  --> T : 0 ≤ fine t
  simp only [P_exp] at this
  --> this : 1 + P (-↑(min (t - s) 53248) / 4096) ≤ P (↑(tm_gap (min (t - s) 53248)) / 4096)
  grw [← fine_shift, ← this, min_le_left, fine_eq e, fine_eq (by omega), mul_add, ← P_add, Nat.cast_sub h]; ring_nf; /-> ⊢ P (-512 + ↑s * (1 / 4096)) + P (-512 + ↑t * (1 / 4096)) ≤ P (-512 + ↑s * (1 / 4096)) + P (-512 + ↑t * (1 / 4096)) -/ rfl
theorem _root_.Tm.mg_add (s t) : mg s + mg t ≤ mg (tm_up (tm_add (64 * s) (64 * t))) := by grw [← fine_up, ← fine_add, mg_eq, mg_eq]
theorem le_lc (h : t ≤ 128) : t ≤ P (tm_lc t / 64) := by
  refine le_of_pow_le_pow_left₀ (n := 64) (by simp) (P_pos _).le ?_
  --> ⊢ ↑t ^ 64 ≤ P (↑(tm_lc t) / 64) ^ 64
  rw [P, ← Real.rpow_mul_natCast two_pos.le]; /-> ⊢ ↑t ^ 64 ≤ 2 ^ (↑(tm_lc t) / 64 * ↑64) -/ simpa using nums.num.2.2.1 t (by omega)
theorem le_lg (t : ℕ) : t ≤ P (tm_lg t / 64) := by
  fun_induction tm_lg t
  --> h✝ : x✝ ≤ 128  ⊢ ↑x✝ ≤ P (↑(tm_lc x✝) / 64)
  · exact le_lc ‹_›
  --> h✝¹ : ¬x✝ ≤ 128;  h✝ : x✝ < 8192;  ih1✝ : ↑((x✝ + 1) / 2) ≤ P (↑(tm_lg ((x✝ + 1) / 2)) / 64)
  --> ⊢ ↑x✝ ≤ P (↑(64 + tm_lg ((x✝ + 1) / 2)) / 64)
  all_goals rename_i ih; grw [Nat.cast_add, add_div, P_add, P, ← ih]; norm_num; norm_cast; omega
theorem sqrt_lg (t : ℕ) : √t ≤ P (tm_lg t / 128) := by
  grw [Real.sqrt_le_left (P_pos _).le, le_lg t, sq, ← P_add]; /-> ⊢ P (↑(tm_lg t) / 64) ≤ P (↑(tm_lg t) / 128 + ↑(tm_lg t) / 128) -/ exact P_le (by linarith)
theorem le_root (t : ℕ) : √t ≤ P (tm_root t / 64) := by
  unfold tm_root; split_ifs with e
  --> e : t = 0  ⊢ √↑t ≤ P (↑0 / 64)
  · simp [e, (P_pos _).le]
  --> e : ¬t = 0  ⊢ √↑t ≤ P (↑(max ((tm_lg t + 1) / 2) 1) / 64)
  refine (sqrt_lg t).trans (P_le ?_); field_simp; norm_cast; /-> ⊢ tm_lg t * 64 ≤ 128 * max ((tm_lg t + 1) / 2) 1 -/ omega
theorem sv_abs (z) : |(sv (z % 16) : ℝ)| ≤ P (tm_lc (z / 2 % 8) / 64) := by
  grw [← le_lc (by omega), sv, show z % 16 / 2 = z / 2 % 8 by omega]; generalize z / 2 % 8 = k; /-> k : ℕ  ⊢ |↑(↑k * (-1) ^ (z % 16))| ≤ ↑k -/ simp
def bnd (z s t : ℕ) : ℝ := |(sv (z % 16) : ℝ)| * (mg s * mg t)
theorem bnd_P (z s t) : bnd z s t ≤ P ((tm_lc (z / 2 % 8) + s + t) / 64 - 1024) := by
  grw [bnd, sv_abs, mg_P s, mg_P t, ← P_add, ← P_add]; /-> ⊢ P (↑(tm_lc (z / 2 % 8)) / 64 + (↑s / 64 - 512 + (↑t / 64 - 512))) ≤ … -/ exact P_le (by linarith)
  --> ⊢ 0 ≤ P (↑s / 64 - 512)
  all_goals simp [mul_nonneg, mg_nonneg, (P_pos _).le]
theorem bnd_mul (z s t) : bnd z s t ≤ fine (tm_mul z s t) := by
  unfold tm_mul; split_ifs with e
  --> e : s = 0 ∨ t = 0  ⊢ bnd z s t ≤ fine 0
  · obtain e | e := e <;> simp [bnd, e]
  --> e : ¬(s = 0 ∨ t = 0)  ⊢ bnd z s t ≤ fine (64 * max (tm_lc (z / 2 % 8) + s + t - 32768) 1)
  grw [bnd_P, ← mg_eq]; /-> ⊢ P ((↑(tm_lc (z / 2 % 8)) + ↑s + ↑t) / 64 - 1024) ≤ mg (max (tm_lc (z / 2 % 8) + s + t - 32768) 1) -/ exact le_mg (by push_cast; /-> ⊢ (↑(tm_lc (z / 2 % 8)) + ↑s + ↑t) / 64 - 1024 ≤ (↑(tm_lc (z / 2 % 8)) + ↑s + ↑t - 32768) / 64 - 512 -/ linarith)

def inf (t : ℕ) : WithTop ℝ := if t < 2147483648 then fine t else ⊤
def st (s : ℕ) := (fine (s / 4294967296), inf (s % 4294967296))
theorem le_inf (t) : fine t ≤ inf t := by unfold inf; /-> ⊢ ↑(fine t) ≤ if t < 2147483648 then ↑(fine t) else ⊤ -/ split_ifs <;> simp
theorem st_mk (s t) : st (tm_state s t) = (fine s, inf t) := by
  unfold st tm_state inf; congr 1; congr 1; /-> ⊢ (s * 4294967296 + min t 2147483648) / 4294967296 = s -/ omega
  --> ⊢ (if (s * 4294967296 + min t 2147483648) % 4294967296 < 2147483648 then ↑(fine ((s * 4294967296 + min t 2147483648) % 4294967296)) else ⊤) = if t < 2147483648 then ↑(fine t) else ⊤
  exact ite_congr (propext (by omega)) (fun _ => by congr 2; omega) fun _ => rfl
theorem le_add (s t) : max s t ≤ tm_add s t := Nat.le_add_right ..
theorem st_join (s t) : st s + st t ≤ st (tm_join s t) := by
  unfold tm_join; split_ifs with z
  --> z : t = 0  ⊢ st s + st t ≤ st s
  · exact z ▸ (add_zero _).le
  --> z : ¬t = 0
  --> ⊢ st s + st t ≤ st (tm_state (tm_add (s / 4294967296) (t / 4294967296)) (tm_add (s % 4294967296) (t % 4294967296)))
  have := le_add (s % 4294967296) (t % 4294967296)
  --> this : max (s % 4294967296) (t % 4294967296) ≤ tm_add (s % 4294967296) (t % 4294967296)
  rw [st_mk, inf]; refine ⟨fine_add .., ?_⟩; split_ifs; swap; /-> h✝ : ¬tm_add (s % 4294967296) (t % 4294967296) < 2147483648  ⊢ (st s + st t).2 ≤ (fine (tm_add (s / 4294967296) (t / 4294967296)), ⊤).2 -/ exact le_top
  --> h✝ : tm_add (s % 4294967296) (t % 4294967296) < 2147483648  ⊢ (st s + st t).2 ≤ (fine …, ↑(fine …)).2
  simp only [st, inf]; rw [if_pos (by omega), if_pos (by omega)]; /-> ⊢ ((fine (s / 4294967296), ↑(fine (s % 4294967296))) + (fine (t / 4294967296), ↑(fine (t % 4294967296)))).2 ≤ … -/ exact WithTop.coe_le_coe.2 (fine_add ..)

def Fold (f : ℕ → ℕ) (n K : ℕ) (g : ℕ → ℕ → ℕ → ℕ) : Prop :=
  ∀ l j, (∑ i ∈ range K, if l + j * K + i < n then st (f (l + j * K + i)) else 0) ≤ st (g l j n)
theorem Fold.up {f n K g K'} {G : ℕ → ℕ → ℕ → ℕ} (h : Fold f n K g)
    (e : ∀ l j n, G l j n = let x := l + j * K'; if n - x ≤ K then g x 0 n else tm_join4 (g x 0 n) (g x 1 n) (g x 2 n) (g x 3 n))
    (k : K' = K + K + (K + K) := by rfl) : Fold f n K' G := fun l j => by
  --> ⊢ (∑ i ∈ range K', if l + j * K' + i < n then st (f (l + j * K' + i)) else 0) ≤ st (G l j n)
  simp only [e]; generalize l + j * K' = x; subst k; split_ifs
  --> x : ℕ;  e : ∀ (l j n : ℕ), G l j n = let x := l + j * (K + K + (K + K)); …;  h✝ : n - x ≤ K
  --> ⊢ (∑ i ∈ range (K + K + (K + K)), if x + i < n then st (f (x + i)) else 0) ≤ st (g x 0 n)
  · refine le_trans (le_of_eq ?_) (h x 0); simp
    --> ⊢ … = ∑ i ∈ range K, if x + i < n then st (f (x + i)) else 0
    exact eventually_constant_sum (fun i _ => if_neg (by omega)) (by omega)
  --> x : ℕ;  e : ∀ (l j n : ℕ), G l j n = let x := l + j * (K + K + (K + K)); …;  h✝ : ¬n - x ≤ K
  --> ⊢ (∑ i ∈ range (K + K + (K + K)), if x + i < n then st (f (x + i)) else 0) ≤ st (tm_join4 (g x 0 n) (g x 1 n) (g x 2 n) (g x 3 n))
  · grw [tm_join4, ← st_join, ← st_join, ← st_join, ← h x, ← h x, ← h x, ← h x]
    --> ⊢ … ≤ ((∑ i ∈ range K, if x + 0 * K + i < n then st (f (x + 0 * K + i)) else 0) + ∑ i ∈ range K, if x + 1 * K + i < n then st (f (x + 1 * K + i)) else 0) + ((∑ i ∈ range K, if x + 2 * K + i < n then st (f (x + 2 * K + i)) else 0) + ∑ i ∈ range K, if x + 3 * K + i < n then st (f (x + 3 * K + i)) else 0)
    simp only [sum_range_add]; ring_nf; rfl
theorem fold {d X Y Z τ} (e : OpEq d X Y Z τ) {l n} (hn : n - l < 65536) : ∑ i ∈ range (n - l), st (τ.leaf (τ.E (l + i))) ≤ st (τ.g8 l 0 n) := by
  have : Fold (τ.leaf <| τ.E ·) n 1 τ.g0 := fun l j => by simp [e.g0]; /-> hn : n - l✝ < 65536;  j : ℕ  ⊢ (if l + j < n then st (τ.leaf (τ.E (l + j))) else 0) ≤ st (if l + j < n then τ.leaf (τ.E (l + j)) else 0) -/ split_ifs <;> rfl
  refine le_trans (le_of_eq ?_) ((((((((this.up e.g1).up e.g2).up e.g3).up e.g4).up e.g5).up e.g6).up e.g7).up e.g8 rfl l 0)
  --> ⊢ … = ∑ i ∈ range 65536, if l + 0 * 65536 + i < n then st (τ.leaf (τ.E (l + 0 * 65536 + i))) else 0
  rw [← sum_filter]; /-> ⊢ … = ∑ a ∈ range 65536 with l + 0 * 65536 + a < n, st (τ.leaf (τ.E (l + 0 * 65536 + a))) -/ exact sum_congr (by ext; simp; omega) (by simp)

end I
end
end Tm
end

section -- Tm.Layout
/-! Prefix sums and their inverses. -/
namespace Tm.I
open Finset
variable {M : Type} [AddCommMonoid M] {n i j m x : ℕ} {f A o : ℕ → ℕ} {t : ℕ → ℕ → ℕ → ℕ}

theorem dm {n} (B k a : ℕ) (h : n = a + k * B ∧ a < B := by omega) : n / B = k ∧ n % B = a := (Nat.div_mod_unique (by omega)).2 ⟨by rw [h.1, mul_comm], h.2⟩
theorem sum_sum (f : ℕ → ℕ) (F : ℕ → M) (n) : ∑ l ∈ range (∑ i ∈ range n, f i), F l = ∑ i ∈ range n, ∑ j ∈ range (f i), F (∑ k ∈ range i, f k + j) := by
  induction n <;> simp [sum_range_add, *]
theorem sum_min (F : ℕ → M) (n g K) : ∑ i ∈ range (min n (K * g)), F i = ∑ k ∈ range K, ∑ i ∈ range (min g (n - k * g)), F (k * g + i) := by
  induction' K with K ih; /-> ⊢ ∑ i ∈ range (min n (0 * g)), F i = ∑ k ∈ range 0, ∑ i ∈ range (min g (n - k * g)), F (k * g + i) -/ simp
  --> ih : ∑ i ∈ range (min n (K * g)), F i = ∑ k ∈ range K, ∑ i ∈ range (min g (n - k * g)), F (k * g + i)
  --> ⊢ ∑ i ∈ range (min n ((K + 1) * g)), F i = ∑ k ∈ range (K + 1), ∑ i ∈ range (min g (n - k * g)), F (k * g + i)
  rw [sum_range_succ, ← ih, show min n ((K + 1) * g) = min n (K * g) + min g (n - K * g) by grind, sum_range_add]
  --> ⊢ ∑ x ∈ range (min n (K * g)), F x + ∑ x ∈ range (min g (n - K * g)), F (min n (K * g) + x) = ∑ i ∈ range (min n (K * g)), F i + ∑ i ∈ range (min g (n - K * g)), F (K * g + i)
  congr! 3; /-> a✝ : x✝ ∈ range (min g (n - K * g))  ⊢ min n (K * g) + x✝ = K * g + x✝ -/ grind

def stp (n : ℕ) (A : ℕ → ℕ) (x m k : ℕ) := if m + k < n ∧ A (m + k) ≤ x then m + k else m
structure Pre (n : ℕ) (f A o : ℕ → ℕ) (t : ℕ → ℕ → ℕ → ℕ) : Prop where
  hA (i : ℕ) : A i = if i = 0 then 0 else A (i - 1) + f (i - 1)
  ht (x m k : ℕ) : t x m k = letI s := stp n A x; s (s (s (s (s m (k / 1)) (k / 2)) (k / 4)) (k / 8)) (k / 16)
  ho (x : ℕ) : o x = t x (t x (t x (t x (t x (t x 0 536870912) 16777216) 524288) 16384) 512) 16
  lt : n < 1073741824

namespace Pre
variable (h : Pre n f A o t)
include h
theorem succ (i) : A (i + 1) = A i + f i := by rw [h.hA]; /-> ⊢ (if i + 1 = 0 then 0 else A (i + 1 - 1) + f (i + 1 - 1)) = A i + f i -/ rfl
theorem add (i k) : A (i + k) = A i + ∑ j ∈ range k, f (i + j) := by induction k <;> simp [← add_assoc, h.succ, sum_range_succ, *]
theorem le (e : i < j) : A i + f i ≤ A j := h.succ i ▸ monotone_nat_of_le_succ (by simp [h.succ]) e
theorem t_le (e : A m ≤ x) (k) : A (t x m k) ≤ x := by
  have (m k) (e : A m ≤ x) : A (stp n A x m k) ≤ x := by rw [stp]; /-> ⊢ A (if m + k < n ∧ A (m + k) ≤ x then m + k else m) ≤ x -/ grind
  rw [h.ht]; /-> ⊢ A (stp n A x (stp n A x (stp n A x (stp n A x (stp n A x m (k / 1)) (k / 2)) (k / 4)) (k / 8)) (k / 16)) ≤ x -/ apply_rules
theorem o_le (x) : A (o x) ≤ x := by
  rw [h.ho]; iterate 6 apply h.t_le
  --> ⊢ A 0 ≤ x
  rw [h.hA]; /-> ⊢ (if 0 = 0 then 0 else A (0 - 1) + f (0 - 1)) ≤ x -/ simp
theorem own (hi : i < n) (hj : j < f i) : o (A i + j) = i := by
  have S (m k) : stp n A (A i + j) m k = if m + k ≤ i then m + k else m := by
    have := @h.le _ i (m + k); have := @h.le _ (m + k) i; rw [stp]; /-> this✝ : i < m + k → A i + f i ≤ A (m + k);  this : m + k < i → A (m + k) + f (m + k) ≤ A i  ⊢ (if m + k < n ∧ A (m + k) ≤ A i + j then m + k else m) = if m + k ≤ i then m + k else m -/ grind
  have S (m k) (e : m ≤ i ∧ i < m + 2 * k) : stp n A (A i + j) m k ≤ i ∧ i < stp n A (A i + j) m k + k := by rw [S]; /-> ⊢ (if m + k ≤ i then m + k else m) ≤ i ∧ i < (if m + k ≤ i then m + k else m) + k -/ split_ifs <;> omega
  suffices o (A i + j) ≤ i ∧ i < o (A i + j) + 1 by omega
  simp only [h.ho, h.ht, Nat.reduceDiv]
  iterate 30 apply S
  --> ⊢ 0 ≤ i ∧ i < 0 + 2 * 536870912
  have := h.lt; /-> this : n < 1073741824 -/ omega
theorem near (hi : i < n) (hj : j < f i) (e : x = A i + j) : (let m := t x (o (16 * (x / 16))) 16; if x < A (m + 1) then m else o x) = i := by
  extract_lets m; split_ifs with l
  --> m : ℕ;  l : x < A (m + 1)  ⊢ m = i
  · have : A m ≤ x := h.t_le ((h.o_le _).trans (by omega)) _
    have := @h.le _ i m; have := @h.le _ m i; have := h.succ m; /-> this✝¹ : i < m → A i + f i ≤ A m;  this✝ : m < i → A m + f m ≤ A i;  this : A (m + 1) = A m + f m -/ omega
  --> m : ℕ;  l : ¬x < A (m + 1)  ⊢ o x = i
  · rw [e, h.own hi hj]
end Pre

def sel (m r c : ℕ) : ℕ → ℕ | 0 => r + c | k + 1 => if r < m % 256 then r + c else sel (m / 256) (r - m % 256) (c + 256) k
theorem sel_eq {c k} (hf : ∀ i, f i < 256) (hk : i ≤ k) (hi : i < n) (hj : j < f i) :
    sel (∑ i ∈ range n, f i * 256 ^ i) (∑ i ∈ range i, f i + j) c k = j + i * 256 + c := by
  induction' n with n ih generalizing k i f c; /-> hi : i < 0  ⊢ sel (∑ i ∈ range 0, f i * 256 ^ i) (∑ i ∈ range i, f i + j) c k = j + i * 256 + c -/ omega
  --> ih : ∀ {i : ℕ} {f : ℕ → ℕ} {c k : ℕ}, (∀ (i : ℕ), f i < 256) → i ≤ k → i < n → j < f i → sel (∑ i ∈ range n, f i * 256 ^ i) (∑ i ∈ range i, f i + j) c k = j + i * 256 + c
  --> hi : i < n + 1
  --> ⊢ sel (∑ i ∈ range (n + 1), f i * 256 ^ i) (∑ i ∈ range i, f i + j) c k = j + i * 256 + c
  have := hf 0
  --> this : f 0 < 256
  simp only [sum_range_succ', pow_succ, ← mul_assoc, ← sum_mul, pow_zero, mul_one]
  --> ⊢ sel ((∑ i ∈ range n, f (i + 1) * 256 ^ i) * 256 + f 0) (∑ i ∈ range i, f i + j) c k = j + i * 256 + c
  obtain _ | i := i
  --> hk : 0 ≤ k;  hi : 0 < n + 1;  hj : j < f 0
  --> ⊢ sel ((∑ i ∈ range n, f (i + 1) * 256 ^ i) * 256 + f 0) (∑ i ∈ range 0, f i + j) c k = j + 0 * 256 + c
  · cases k <;> simp [sel, Nat.mul_add_mod_of_lt this, hj]
  --> hk : i + 1 ≤ k;  hi : i + 1 < n + 1;  hj : j < f (i + 1)
  --> ⊢ sel … (∑ i ∈ range (i + 1), f i + j) c k = j + (i + 1) * 256 + c
  obtain _ | k := k; /-> hk : i + 1 ≤ 0  ⊢ sel … (∑ i ∈ range (i + 1), f i + j) c 0 = j + (i + 1) * 256 + c -/ omega
  --> hk : i + 1 ≤ k + 1  ⊢ sel … (∑ i ∈ range (i + 1), f i + j) c (k + 1) = j + (i + 1) * 256 + c
  rw [sel, sum_range_succ', if_neg (by omega)]
  --> ⊢ sel (… / 256) (∑ k ∈ range i, f (k + 1) + f 0 + j - ((∑ i ∈ range n, f (i + 1) * 256 ^ i) * 256 + f 0) % 256) (c + 256) k = j + (i + 1) * 256 + c
  convert ih (f := fun i => f (i + 1)) (i := i) (k := k) (c := c + 256) (fun _ => hf _) (by omega) (by omega) hj using 1
  --> ⊢ … = sel (∑ i ∈ range n, f (i + 1) * 256 ^ i) (∑ i ∈ range i, f (i + 1) + j) (c + 256) k
  congr 1; /-> ⊢ ((∑ i ∈ range n, f (i + 1) * 256 ^ i) * 256 + f 0) / 256 = ∑ i ∈ range n, f (i + 1) * 256 ^ i -/ all_goals omega

end Tm.I
end

section -- Tm.Encl
/-! Enclosures. -/
namespace Tm
noncomputable section
open Numerics Finset I
variable {S X Y : Store} {i r c a b p n m : ℕ} {T U : Tile} {Q : ℕ → Tile} {κ : ℝ}

def I.vec : Tile →ₗ[ℝ] EuclideanSpace ℝ (Fin 16 × Fin 16) := ⟨⟨fun T => .toLp 2 fun x => T x.1 x.2, fun _ _ => rfl⟩, fun _ _ => rfl⟩
theorem I.fro_eq (T) : fro T = ‖vec T‖ := by
  simp only [fro, EuclideanSpace.norm_eq, Fintype.sum_prod_type, sum_range, Real.norm_eq_abs, sq_abs]; /-> ⊢ √(∑ i, ∑ i_1, T ↑i ↑i_1 ^ 2) = √(∑ x, ∑ y, (vec T).ofLp (x, y) ^ 2) -/ rfl
theorem fro_add (T U) : fro (T + U) ≤ fro T + fro U := by simp only [fro_eq, map_add, norm_add_le]
theorem I.sum_lt (f : ℕ → ℝ) (h : r ≤ n) : ∑ a ∈ range n, (if a < r then f a else 0) = ∑ a ∈ range r, f a := by
  rw [← sum_filter]; congr; ext; simp; omega
theorem fro_crop (hr : r ≤ 16) (hc : c ≤ 16) : fro (crop r c T) = √(∑ a ∈ range r, ∑ b ∈ range c, T a b ^ 2) := by
  simp [fro, crop, ite_and, sum_lt, *]

namespace I
theorem fro_nonneg (T) : 0 ≤ fro T := Real.sqrt_nonneg _
variable {h : ℕ}
@[simp] theorem fro_zero : fro 0 = 0 := by simp [fro]
theorem fro_sum (Q : ℕ → Tile) (s) : fro (∑ p ∈ s, Q p) ≤ ∑ p ∈ s, fro (Q p) := by simp only [fro_eq, map_sum, norm_sum_le]
theorem fro_smul (κ : ℝ) (T) : fro (κ • T) = |κ| * fro T := by simp only [fro_eq, map_smul, norm_smul]; /-> ⊢ ‖κ‖ * ‖vec T‖ = |κ| * ‖vec T‖ -/ rfl
theorem fro_mono (h : 0 ≤ κ) (e : ∀ a < 16, ∀ b < 16, |T a b| ≤ |U a b| * κ) : fro T ≤ fro U * κ := by
  rw [mul_comm, ← abs_of_nonneg h, ← fro_smul]
  --> ⊢ fro T ≤ fro (κ • U)
  refine Real.sqrt_le_sqrt (sum_le_sum fun a _ => sum_le_sum fun b _ => sq_le_sq.2 ?_); /-> a : ℕ;  x✝¹ : a ∈ range 16;  b : ℕ;  x✝ : b ∈ range 16  ⊢ |T a b| ≤ |(κ • U) a b| -/ simp_all [abs_of_nonneg h, mul_comm κ]
theorem fro_congr (e : ∀ a < 16, ∀ b < 16, T a b = U a b) : fro T = fro U := by unfold fro; congr! 4; /-> x✝¹ : ℕ;  a✝¹ : x✝¹ ∈ range 16;  x✝ : ℕ;  a✝ : x✝ ∈ range 16  ⊢ T x✝¹ x✝ = U x✝¹ x✝ -/ simp_all
theorem le_fro (ha : a < 16) (hb : b < 16) : |T a b| ≤ fro T := fro_eq T ▸ PiLp.norm_apply_le (vec T) (⟨a, ha⟩, ⟨b, hb⟩)
theorem fro_tr (e : ∀ a b, T a b = U b a) : fro T = fro U := by simp only [fro, e]; /-> ⊢ √(∑ x ∈ range 16, ∑ x_1 ∈ range 16, U x_1 x ^ 2) = √(∑ a ∈ range 16, ∑ b ∈ range 16, U a b ^ 2) -/ rw [sum_comm]

structure Graded (κ : ℝ) (h n : ℕ) (T : Tile) (Q : ℕ → Tile) : Prop where
  np : tm_has n = tm_np h
  abs : ∀ p < tm_np h, fro (Q p) ≤ κ * mg (tm_abs h n p)
  rad : fro (T - ∑ p ∈ range (tm_np h), Q p) ≤ κ * mg (tm_rad h)
theorem field_congr (e : n % 281474976710656 = m % 281474976710656) (p) : tm_field n p = tm_field m p := by unfold tm_field; /-> ⊢ (if p = 0 then n % 2048 else n / 2048 % 512 * 2 % 1024 + 1025) = if p = 0 then m % 2048 else m / 2048 % 512 * 2 % 1024 + 1025 -/ split_ifs <;> omega
theorem tail_congr (e : n % 281474976710656 = m % 281474976710656) : tm_tail h n p = tm_tail h m p := by
  unfold tm_tail; congr 2; generalize tm_np h - p = k
  --> k : ℕ  ⊢ tm_sum h n p k = tm_sum h m p k
  induction k generalizing p <;> unfold tm_sum <;> simp [tm_abs, field_congr e, *]
def plane (S : Store) (i p : ℕ) : Tile := fun a b => tm_value (S.dig (S.B i + p) a b) (tm_ex (S.H i) p)
def Digs (S : Store) (i r c : ℕ) : Prop := ∀ p < tm_np (S.H i), ∀ a < 16, ∀ b < 16,
  0 < S.dig (S.B i + p) a b ∧ S.dig (S.B i + p) a b < 2 ^ 28 ∧ (r ≤ a ∨ c ≤ b → S.dig (S.B i + p) a b = 2 ^ 27)
theorem Digs.crop (h : Digs S i r c) (hp : p ≤ tm_np (S.H i)) : fro (crop r c (T - S.top i p)) = fro (crop r c T - ∑ q ∈ range p, plane S i q) :=
  fro_congr fun a ha b hb => by
    --> ⊢ Tm.crop r c (T - S.top i p) a b = (Tm.crop r c T - ∑ q ∈ range p, plane S i q) a b
    simp [Tm.crop]; split_ifs; /-> h✝ : a < r ∧ b < c  ⊢ T a b - S.top i p a b = T a b - ∑ c ∈ range p, plane S i c a b -/ rfl
    --> h✝ : ¬(a < r ∧ b < c)  ⊢ 0 = 0 - ∑ c ∈ range p, plane S i c a b
    rw [sum_eq_zero fun q hq => ?_]; /-> ⊢ 0 = 0 - 0 -/ simp
    --> q : ℕ;  hq : q ∈ range p  ⊢ plane S i q a b = 0
    simp at hq; /-> hq : q < p -/ simp [plane, tm_value, (h q (by omega) a ha b hb).2.2 (by omega)]

variable [Nums]
theorem le_tail (h n p) : ∑ q ∈ range (tm_np h - p), mg (tm_abs h n (p + q)) + mg (tm_rad h) ≤ mg (tm_tail h n p) := by
  rw [tm_tail]; split_ifs with l; /-> l : tm_np h ≤ p  ⊢ ∑ q ∈ range (tm_np h - p), mg (tm_abs h n (p + q)) + mg (tm_rad h) ≤ mg (tm_rad h) -/ simp [l]
  --> l : ¬tm_np h ≤ p
  --> ⊢ ∑ q ∈ range (tm_np h - p), mg (tm_abs h n (p + q)) + mg (tm_rad h) ≤ mg (tm_up (tm_sum h n p (tm_np h - p)))
  grw [← fine_up]; clear l; generalize tm_np h - p = k
  --> k : ℕ  ⊢ ∑ q ∈ range k, mg (tm_abs h n (p + q)) + mg (tm_rad h) ≤ fine (tm_sum h n p k)
  induction' k with k ih generalizing p <;> rw [tm_sum] <;> simp [← mg_eq]
  --> ih : ∀ (p : ℕ), ∑ q ∈ range k, mg (tm_abs h n (p + q)) + mg (tm_rad h) ≤ fine (tm_sum h n p k)
  --> ⊢ ∑ q ∈ range (k + 1), mg (tm_abs h n (p + q)) + mg (tm_rad h) ≤ fine (tm_add (64 * tm_abs h n p) (tm_sum h n (p + 1) k))
  grw [← fine_add, ← ih, sum_range_succ', ← mg_eq]; ring_nf; /-> ⊢ ∑ x ∈ range k, mg (tm_abs h n (1 + p + x)) + mg (tm_abs h n p) + mg (tm_rad h) ≤ ∑ x ∈ range k, mg (tm_abs h n (1 + p + x)) + mg (tm_abs h n p) + mg (tm_rad h) -/ rfl
theorem Graded.tail (e : Graded κ h n T Q) (hκ : 0 ≤ κ) (hp : p ≤ tm_np h) : fro (T - ∑ q ∈ range p, Q q) ≤ κ * mg (tm_tail h n p) := by
  grw [← le_tail, mul_add, mul_sum, ← e.rad, ← sum_le_sum fun q hq => e.abs (p + q) (by simp at hq; omega), ← fro_sum, ← fro_add]
  --> ⊢ fro (T - ∑ q ∈ range p, Q q) ≤ fro (∑ p_1 ∈ range (tm_np h - p), Q (p + p_1) + (T - ∑ p ∈ range (tm_np h), Q p))
  nth_rw 2 [← Nat.add_sub_cancel' hp]; rw [sum_range_add]; abel_nf; /-> ⊢ fro (T + -1 • ∑ q ∈ range p, Q q) ≤ fro (T + -1 • ∑ q ∈ range p, Q q) -/ rfl
end I

structure Encl (S : Store) (i r c : ℕ) (T : Tile) : Prop where
  size : r ≤ 16 ∧ c ≤ 16 ∧ S.B i + tm_np (S.H i) ≤ S.lim
  zero : ∀ i < 128, S.D i = 576460752437641216
  nrm : tm_norm (S.N i) = tm_tail (S.H i) (S.N i) 0
  digs : Digs S i r c
  gr : Graded 1 (S.H i) (S.N i) (crop r c T) (plane S i)
  word : ∀ p < tm_np (S.H i), ∀ a < 16, ∀ b < 16, tm_lane (S.word (S.B i + p) a (b / 2)) b = S.dig (S.B i + p) a b

variable [Nums]
namespace Encl
variable (h : Encl S i r c T)
include h
theorem rad : fro (crop r c (T - S.val i)) ≤ mg (S.rad i) := by grw [Store.val, h.digs.crop le_rfl, h.gr.rad, one_mul]; /-> ⊢ mg (tm_rad (S.H i)) ≤ mg (S.rad i) -/ rfl
theorem norm : fro (crop r c T) ≤ mg (S.norm i) := by simpa [Store.norm, h.nrm] using h.gr.tail zero_le_one (Nat.zero_le _)
theorem top (hp : p ≤ tm_np (S.H i)) : fro (∑ q ∈ range p, plane S i q) ≤ mg (S.norm i) := by
  grw [Store.norm, h.nrm, ← le_tail, ← mg_nonneg (tm_rad _), fro_sum, hp]
  --> ⊢ ∑ p ∈ range (tm_np (S.H i)), fro (plane S i p) ≤ ∑ q ∈ range (tm_np (S.H i) - 0), mg (tm_abs (S.H i) (S.N i) (0 + q)) + 0
  · simpa using sum_le_sum fun q hq => h.gr.abs q (mem_range.1 hq)
  --> ⊢ ∀ i_1 ∈ range (tm_np (S.H i)), i_1 ∉ range p → 0 ≤ fro (plane S i i_1)
  · simp [fro_nonneg]
theorem tail (hp : p ≤ tm_np (S.H i)) : fro (crop r c (T - S.top i p)) ≤ mg (tm_tail (S.H i) (S.N i) p) := by
  grw [h.digs.crop hp, h.gr.tail zero_le_one hp, one_mul]
theorem dig (hp : p < tm_np (S.H i)) (ha : a < 16) (hb : b < 16) :
    0 < S.dig (S.B i + p) a b ∧ S.dig (S.B i + p) a b < 2 ^ 28 ∧ (r ≤ a ∨ c ≤ b → S.dig (S.B i + p) a b = 2 ^ 27) := h.digs p hp a ha b hb
theorem congr (e : ∀ a < r, ∀ b < c, T a b = U a b) : Encl S i r c U :=
  { h with gr := by convert h.gr using 1; ext; grind [crop] }
theorem tr : Encl S.tr i c r fun a b => T b a := by
  refine ⟨and_left_comm.1 h.size, h.zero, h.nrm, fun p hp a ha b hb => ?_, ⟨h.gr.np, fun p hp => (fro_tr fun _ _ => rfl).trans_le (h.gr.abs p hp), (fro_tr ?_).trans_le h.gr.rad⟩, fun p hp a ha b hb => ?_⟩
  --> p : ℕ;  hp : p < tm_np (S.tr.H i);  a : ℕ;  ha : a < 16;  b : ℕ;  hb : b < 16
  --> ⊢ 0 < S.tr.dig (S.tr.B i + p) a b ∧ S.tr.dig (S.tr.B i + p) a b < 2 ^ 28 ∧ (c ≤ a ∨ r ≤ b → S.tr.dig (S.tr.B i + p) a b = 2 ^ 27)
  · rw [or_comm]; /-> ⊢ 0 < S.tr.dig (S.tr.B i + p) a b ∧ … ∧ (r ≤ b ∨ c ≤ a → …) -/ exact h.dig hp hb ha
  --> ⊢ ∀ (a b : ℕ), ((crop c r fun a b => T b a) - ∑ p ∈ range (tm_np (S.tr.H i)), plane S.tr i p) a b = (crop r c T - ∑ p ∈ range (tm_np (S.H i)), plane S i p) b a
  · simp [crop, plane, Store.tr, and_comm]
  --> p : ℕ;  hp : p < tm_np (S.tr.H i);  a : ℕ;  ha : a < 16;  b : ℕ;  hb : b < 16
  --> ⊢ tm_lane (S.tr.word (S.tr.B i + p) a (b / 2)) b = S.tr.dig (S.tr.B i + p) a b
  have := (h.dig (a := b / 2 * 2) hp (by omega) ha).2.1
  --> this : S.dig (S.B i + p) (b / 2 * 2) a < 2 ^ 28
  simp only [Store.tr, tm_lane]; conv_rhs => rw [← Nat.div_add_mod' b 2]
  --> ⊢ (if b % 2 = 0 then (S.dig (S.B i + p) (b / 2 * 2) a % 4294967296 + S.dig (S.B i + p) (b / 2 * 2 + 1) a * 4294967296) % 4294967296 else (S.dig (S.B i + p) (b / 2 * 2) a % 4294967296 + S.dig (S.B i + p) (b / 2 * 2 + 1) a * 4294967296) / 4294967296) = S.dig (S.B i + p) (b / 2 * 2 + b % 2) a
  obtain e | e := b.mod_two_eq_zero_or_one <;> simp only [e, add_zero, one_ne_zero, reduceIte] <;> omega
theorem move (e : Y.H n = S.H i ∧ Y.N n = S.N i ∧ Y.B n + tm_np (S.H i) ≤ Y.lim ∧ (∀ i, Y.D i = 576460752437641216) ∧
    ∀ p < tm_np (S.H i), ∀ a b, Y.dig (Y.B n + p) a b = S.dig (S.B i + p) a b ∧ Y.word (Y.B n + p) a b = S.word (S.B i + p) a b) : Encl Y n r c T := by
  obtain ⟨h1, -, h2, h3, ⟨h4, h5, h6⟩, h7⟩ := h
  --> h1 : r ≤ 16 ∧ c ≤ 16 ∧ S.B i + tm_np (S.H i) ≤ S.lim
  --> h2 : tm_norm (S.N i) = tm_tail (S.H i) (S.N i) 0;  h3 : Digs S i r c
  --> h7 : ∀ p < tm_np (S.H i), ∀ a < 16, ∀ b < 16, tm_lane (S.word (S.B i + p) a (b / 2)) b = S.dig (S.B i + p) a b
  --> h4 : tm_has (S.N i) = tm_np (S.H i)
  --> h5 : ∀ p < tm_np (S.H i), fro (plane S i p) ≤ 1 * mg (tm_abs (S.H i) (S.N i) p)
  --> h6 : fro (crop r c T - ∑ p ∈ range (tm_np (S.H i)), plane S i p) ≤ 1 * mg (tm_rad (S.H i))
  have : ∀ p < tm_np (S.H i), plane Y n p = plane S i p := by unfold plane; /-> ⊢ ∀ p < tm_np (S.H i), (fun a b => tm_value (Y.dig (Y.B n + p) a b) (tm_ex (Y.H n) p)) = fun a b => tm_value (S.dig (S.B i + p) a b) (tm_ex (S.H i) p) -/ simp +contextual only [e, implies_true]
  refine ⟨?_, ?_, ?_, ?_, ⟨?_, ?_, ?_⟩, ?_⟩ <;> simp +contextual only [Digs, e, this, h1, implies_true, and_self] <;> try assumption
  --> ⊢ fro (crop r c T - ∑ x ∈ range (tm_np (S.H i)), plane Y n x) ≤ 1 * mg (tm_rad (S.H i))
  rwa [sum_congr rfl fun p hp => this p (mem_range.1 hp)]
omit h
theorem left (h : Encl X i r c T) (hi : i < n) : Encl (X.cat n Y) i r c T := h.move (by have := h.size; simp [Store.cat, hi]; /-> this : r ≤ 16 ∧ c ≤ 16 ∧ X.B i + tm_np (X.H i) ≤ X.lim  ⊢ X.B i + tm_np (X.H i) ≤ X.lim + Y.lim ∧ ∀ p < tm_np (X.H i), ∀ (a b : ℕ), (X.lim ≤ X.B i + p → Y.dig (X.B i + p - X.lim) a b = X.dig (X.B i + p) a b) ∧ (X.lim ≤ X.B i + p → Y.word (X.B i + p - X.lim) a b = X.word (X.B i + p) a b) -/ grind)
theorem right (h : Encl Y i r c T) : Encl (X.cat n Y) (n + i) r c T := h.move (by have := h.size; simp [Store.cat]; /-> this : r ≤ 16 ∧ c ≤ 16 ∧ Y.B i + tm_np (Y.H i) ≤ Y.lim  ⊢ Y.B i + X.lim + tm_np (Y.H i) ≤ X.lim + Y.lim ∧ ∀ p < tm_np (Y.H i), ∀ (a b : ℕ), (if Y.B i + X.lim + p < X.lim then X.dig (Y.B i + X.lim + p) a b else Y.dig (Y.B i + X.lim + p - X.lim) a b) = Y.dig (Y.B i + p) a b ∧ (if Y.B i + X.lim + p < X.lim then X.word (Y.B i + X.lim + p) a b else Y.word (Y.B i + X.lim + p - X.lim) a b) = Y.word (Y.B i + p) a b -/ grind)
end Encl

theorem IsMid.encl (h : IsMid X S) (e : Encl X i r c T) : Encl S i r c (X.val i) := by
  obtain @⟨N, h⟩ := h
  --> N : ℕ → ℕ;  h : ∀ (o : ℕ), N o = tm_mid (X.H o) (X.N o)  ⊢ Encl (X.mid N) i r c (X.val i)
  obtain ⟨h1, h2, h3, h4⟩ : X.H i - tm_rad (X.H i) = (X.mid N).H i ∧ tm_np ((X.mid N).H i) = tm_np (X.H i) ∧ tm_rad ((X.mid N).H i) = 0 ∧
      ∀ p, tm_ex ((X.mid N).H i) p = tm_ex (X.H i) p := by
    simp only [Store.mid, tm_rad, tm_np, tm_ex]; /-> ⊢ X.H i - X.H i % 65536 = X.H i / 65536 * 65536 ∧ X.H i / 65536 * 65536 / 4503599627370496 = X.H i / 4503599627370496 ∧ X.H i / 65536 * 65536 % 65536 = 0 ∧ ∀ (p : ℕ), X.H i / 65536 * 65536 / 65536 % 1024 - 26 * p = X.H i / 65536 % 1024 - 26 * p -/ refine ⟨?_, ?_, ?_, fun _ => ?_⟩ <;> omega
  replace h : (X.mid N).N i = _ := h i
  --> h : (X.mid N).N i = tm_mid (X.H i) (X.N i)
  rw [tm_mid, h1] at h
  --> h : (X.mid N).N i = X.N i % 281474976710656 + tm_tail ((X.mid N).H i) (X.N i) 0 * 281474976710656
  have m : (X.mid N).N i % 281474976710656 = X.N i % 281474976710656 := by omega
  have pl : plane (X.mid N) i = plane X i := by unfold plane; simp only [h4]; /-> ⊢ (fun p a b => tm_value ((X.mid N).dig ((X.mid N).B i + p) a b) (tm_ex (X.H i) p)) = fun p a b => tm_value (X.dig (X.B i + p) a b) (tm_ex (X.H i) p) -/ rfl
  refine ⟨h2 ▸ e.size, e.zero, ?_, ?_, ⟨?_, ?_, ?_⟩, h2 ▸ e.word⟩ <;> simp only [tail_congr m, Digs, h2, h3, h4, pl, tm_abs, field_congr m, tm_norm]
  --> ⊢ (X.mid N).N i / 281474976710656 = tm_tail ((X.mid N).H i) (X.N i) 0
  exacts [by omega, e.digs, by have := e.gr.np; unfold tm_has at *; omega, e.gr.abs, by rw [← e.digs.crop le_rfl]; /-> ⊢ fro (crop r c (X.val i - X.top i (tm_np (X.H i)))) ≤ 1 * mg 0 -/ simp [Store.val, fro, crop]]

end
end Tm
end

section -- Tm.Out
/-! The tables that every store has, and sources. -/
namespace Tm
noncomputable section
open Numerics Finset I
variable {S : Store} {τ : Tabs} {d : Shape} {cut start : ℕ → ℕ} {word : ℕ → ℕ → ℕ} {f : ℕ → ℕ → ℕ → ℕ → ℕ → ℕ → (ℕ → ℕ) → ℕ} {o w r c a b p x n ρ : ℕ} {T : Tile}
namespace I

theorem head_eq {rad ex eu n np h} (e : h = tm_head rad ex eu n np) (l : tm_np h < 8388608) : tm_rad h = rad ∧ tm_np h = np ∧ rad < 65536 ∧ np ≤ 4 ∧
    (0 < np → tm_top h = ex ∧ tm_eu h = eu ∧ tm_cnt h = n ∧ 192 ≤ ex) := by
  simp only [tm_head, tm_np, tm_rad, tm_top, tm_eu, tm_cnt] at *
  --> e : h = if np = 0 ∧ rad < 65536 then rad else if rad < 65536 ∧ 192 ≤ ex ∧ ex < 1024 ∧ eu < 1024 ∧ n < 65536 ∧ np ≤ 4 then rad + ex * 65536 + eu * 67108864 + n * 68719476736 + np * 4503599627370496 else 9223372036854775808 * 4096
  --> l : h / 4503599627370496 < 8388608
  --> ⊢ h % 65536 = rad ∧ h / 4503599627370496 = np ∧ rad < 65536 ∧ np ≤ 4 ∧ (0 < np → h / 65536 % 1024 = ex ∧ h / 67108864 % 1024 = eu ∧ h / 68719476736 % 65536 = n ∧ 192 ≤ ex)
  split_ifs at e <;> refine ⟨?_, ?_, ?_, ?_, fun _ => ⟨?_, ?_, ?_, ?_⟩⟩ <;> omega
theorem ex_eq (h p) : tm_ex h p = tm_top h - 26 * p := rfl
theorem head_lt (h) : tm_top h < 1024 ∧ tm_eu h < 1024 := ⟨Nat.mod_lt _ (by simp), Nat.mod_lt _ (by simp)⟩

def half (b t : ℕ) := if b % 2 = 0 then t else t / 268435456
variable (τ d cut start word f) in
structure Out : Prop where
  lt : τ.n = d.n ∧ τ.a < 16777216 ∧ τ.K τ.a < 8388608
  rank : Pre ((τ.n + 3) / 4) (fun i => tm_rank (τ.T i) 4) τ.P τ.Po τ.Pt
  pre : Pre τ.a (tm_np <| τ.G ·) τ.K τ.Ko τ.Kt
  Q : ∀ x, τ.Q x = let i := τ.Po x; let k := tm_nth (τ.T i) (x - τ.P i); let w := d.w (min (4 * i + k) (τ.n - 1)); cut w % 65536 + tm_quarter (τ.T i) k * 65536 + w * 4294967296
  J : ∀ i, τ.J i = let o := τ.Ko (i / 2); let w := τ.Q o / 4294967296; let p := i / 2 - τ.K o
    if i % 2 = 0 then p + o * 4 + start o * 268435456 else d.rows w + d.cols w * 32 + word w p * 1024
  D : ∀ x, τ.D x = let k := x / 128 - 1; let c := if 128 ≤ x then τ.J (2 * k + 1) else 0; let n := if x / 8 % 16 < c % 32 then c / 32 % 32 else 0
    let F b s := if b < n then f k (c / 1024) (x / 8 % 16) n (x % 8) b s % 268435456 else 134217728
    F (x % 8 * 2) (fun t => t) + F (x % 8 * 2 + 1) (· / 268435456) * 4294967296
  (hT : type_of% (@SrcEq.T _ τ _)) (ha : type_of% (@SrcEq.a _ τ _)) (root : type_of% (@SrcEq.fro _ τ _)) (norms : type_of% (@SrcEq.norms _ τ _))
  (zeros : type_of% (@SrcEq.zeros _ τ _)) (N : type_of% (@SrcEq.N _ τ _)) (H : type_of% (@SrcEq.H _ τ _)) (B : type_of% (@SrcEq.B _ τ _))

theorem sum_grid {M} [AddCommMonoid M] (F : ℕ → M) (n g) : ∑ i ∈ range (n * g), F i = ∑ k ∈ range n, ∑ i ∈ range g, F (k * g + i) := by
  induction n <;> simp [add_mul, sum_range_add, *]
theorem norms_eq {h} (e : n = tm_norms h x a b) (l : tm_np h ≤ 4) (hx : x + 1 < 16777216) :
    tm_norm n = tm_tail h n 0 ∧ tm_has n = tm_np h ∧ tm_ptr n = x + 1 ∧ ∀ p, min (if p = 0 then a else b) 2047 ≤ tm_field n p := by
  unfold tm_norms at e; generalize h1 : min a _ = u, h2 : min _ 511 = v at e; extract_lets m at e; rw [tail_congr (m := m) (by omega), tm_norm, tm_has, tm_ptr]
  --> u v : ℕ;  h1 : min a 2047 = u;  h2 : min (b / 2 - 512) 511 = v;  m : ℕ
  --> e : n = m + tm_tail h m 0 * 281474976710656
  --> ⊢ n / 281474976710656 = tm_tail h m 0 ∧ n / 17592186044416 % 8 = tm_np h ∧ n / 1048576 % 16777216 = x + 1 ∧ …
  generalize tm_tail h m 0 = t at *
  --> t : ℕ;  e : n = m + t * 281474976710656  ⊢ n / 281474976710656 = t ∧ …
  have : u < 2048 ∧ v < 512 ∧ min b 2047 ≤ v * 2 + 1025 := by omega
  simp only [tm_field]; clear h2
  --> ⊢ n / 281474976710656 = t ∧ n / 17592186044416 % 8 = tm_np h ∧ n / 1048576 % 16777216 = x + 1 ∧ ∀ (p : ℕ), min (if p = 0 then a else b) 2047 ≤ if p = 0 then n % 2048 else n / 2048 % 512 * 2 % 1024 + 1025
  have ⟨h3, h2⟩ := dm (n := n) 2048 (v + (x + 1 + tm_np h * 2 ^ 24 + t * 2 ^ 28) * 512) u
  --> h3 : n / 2048 = v + (x + 1 + tm_np h * 2 ^ 24 + t * 2 ^ 28) * 512;  h2 : n % 2048 = u
  simp only [h3, h2, Nat.add_mul_mod_self_right]; clear h3 h2
  --> ⊢ n / 281474976710656 = t ∧ n / 17592186044416 % 8 = tm_np h ∧ n / 1048576 % 16777216 = x + 1 ∧ ∀ (p : ℕ), min (if p = 0 then a else b) 2047 ≤ if p = 0 then u else v % 512 * 2 % 1024 + 1025
  exact ⟨by omega, by omega, by omega, fun p => by split_ifs <;> omega⟩

namespace Out
variable (h : Out τ d cut start word f)
include h
theorem np (hx : x < τ.a) : τ.K x + tm_np (τ.G x) < 8388608 := (h.pre.le hx).trans_lt h.lt.2.2
theorem act {t} (ho : d.At o w r c) (e : τ.first o = tm_enc t n) : ∃ ρ, (ρ < 65536 → t ≤ ρ) ∧ (n = 0 ∧ ρ < 65536 ∧ τ.N o = ρ * 281474976710656 ∨
    ∃ x < τ.a, τ.N o = τ.norms x ∧ τ.Q x / 4294967296 = w ∧ τ.Q x % 65536 = cut w % 65536 ∧ tm_dec (τ.Q x / 65536 % 65536) = ρ) := by
  obtain ⟨ho, hw, -⟩ := ho; rw [← h.lt.1] at ho
  --> ho : o < τ.n;  hw : d.w o = w
  generalize ev : tm_enc t n = v at e
  --> v : ℕ;  ev : tm_enc t n = v;  e : τ.first o = v
  have ⟨v1, v2, v3⟩ : v < 65536 ∧ (tm_dec v < 65536 → t ≤ tm_dec v) ∧ (v % 2 = 0 → n = 0 ∧ tm_dec v < 65536) := by
    rw [tm_enc] at ev; rw [tm_dec]; /-> ev : (if 49150 < t then 65535 else (if t = 0 then 0 else max (t - 16384) 1) * 2 + min n 1) = v  ⊢ v < 65536 ∧ ((if v < 2 then 0 else if v = 65535 then 65536 else v / 2 + 16384) < 65536 → t ≤ if v < 2 then 0 else if v = 65535 then 65536 else v / 2 + 16384) ∧ (v % 2 = 0 → n = 0 ∧ (if v < 2 then 0 else if v = 65535 then 65536 else v / 2 + 16384) < 65536) -/ split_ifs at ev ⊢ <;> omega
  have N := h.N o; have k4 := o.mod_lt four_pos; have eo : min (4 * (o / 4) + o % 4) (τ.n - 1) = o := by omega
  --> N : τ.N o = let t := τ.T (o / 4); let f := tm_quarter t (o % 4); if f % 2 = 0 then tm_dec f * 281474976710656 else τ.norms (τ.P (o / 4) + tm_rank t (o % 4))
  --> k4 : o % 4 < 4
  have hi : o / 4 < (τ.n + 3) / 4 := by omega
  generalize o / 4 = i, o % 4 = k at *
  --> i k : ℕ
  --> N : τ.N o = let t := τ.T i; let f := tm_quarter t k; if f % 2 = 0 then tm_dec f * 281474976710656 else τ.norms (τ.P i + tm_rank t k)
  --> k4 : k < 4;  eo : min (4 * i + k) (τ.n - 1) = o;  hi : i < (τ.n + 3) / 4
  have q : tm_quarter (τ.T i) k = v := by
    rw [← eo] at e; rw [tm_quarter, h.hT]; clear * - e k4 v1; /-> e : τ.first (min (4 * i + k) (τ.n - 1)) = v  ⊢ (long) -/ interval_cases k <;> simp only [Nat.reduceEqDiff, reduceIte] <;> omega
  refine ⟨_, v2, ?_⟩; simp only [q] at N; split_ifs at N with z
  --> z : v % 2 = 0;  N : τ.N o = tm_dec v * 281474976710656
  --> ⊢ n = 0 ∧ tm_dec v < 65536 ∧ τ.N o = tm_dec v * 281474976710656 ∨ ∃ x < τ.a, τ.N o = τ.norms x ∧ τ.Q x / 4294967296 = w ∧ τ.Q x % 65536 = cut w % 65536 ∧ tm_dec (τ.Q x / 65536 % 65536) = tm_dec v
  · exact .inl ⟨(v3 z).1, (v3 z).2, N⟩
  --> z : ¬v % 2 = 0;  N : τ.N o = τ.norms (τ.P i + tm_rank (τ.T i) k)
  --> ⊢ n = 0 ∧ tm_dec v < 65536 ∧ τ.N o = tm_dec v * 281474976710656 ∨ ∃ x < τ.a, τ.N o = τ.norms x ∧ τ.Q x / 4294967296 = w ∧ τ.Q x % 65536 = cut w % 65536 ∧ tm_dec (τ.Q x / 65536 % 65536) = tm_dec v
  have ⟨r1, r2⟩ : tm_rank (τ.T i) k < tm_rank (τ.T i) 4 ∧ tm_nth (τ.T i) (tm_rank (τ.T i) k) = k := by
    rw [← q] at z; clear * - z k4; /-> z : ¬tm_quarter (τ.T i) k % 2 = 0 -/ interval_cases k <;> simp [tm_quarter] at z <;> simp [tm_nth, tm_rank, z, add_assoc]
  refine .inr ⟨_, by have := h.rank.le hi; have := h.ha; omega, N, ?_⟩
  --> ⊢ τ.Q (τ.P i + tm_rank (τ.T i) k) / 4294967296 = w ∧ τ.Q (τ.P i + tm_rank (τ.T i) k) % 65536 = cut w % 65536 ∧ tm_dec (τ.Q (τ.P i + tm_rank (τ.T i) k) / 65536 % 65536) = tm_dec v
  simp only [h.Q, h.rank.own hi r1, Nat.add_sub_cancel_left, r2, eo, q, hw]; clear * - v1
  --> ⊢ (cut w % 65536 + v * 65536 + w * 4294967296) / 4294967296 = w ∧ (cut w % 65536 + v * 65536 + w * 4294967296) % 65536 = cut w % 65536 ∧ tm_dec ((cut w % 65536 + v * 65536 + w * 4294967296) / 65536 % 65536) = tm_dec v
  exact ⟨by omega, by omega, congrArg _ (by omega)⟩
theorem J_eq (ho : d.At o w r c) (hx : x < τ.a) (hw : τ.Q x / 4294967296 = w) (hp : p < tm_np (τ.G x)) :
    τ.J (2 * (τ.K x + p)) = p + x * 4 + start x * 268435456 ∧ τ.J (2 * (τ.K x + p) + 1) = r + c * 32 + word w p * 1024 := by
  simp [h.J, Nat.mul_add_div, h.pre.own hx hp, hw, ho.2]
theorem D_zero (i) (hi : i < 128) : τ.D i = 576460752437641216 := by simp [h.D, hi.not_ge]
omit h in
theorem lane_eq {A : Prop} [Decidable A] : tm_lane ((if A then x % 268435456 else 134217728) + n * 4294967296) b =
    if b % 2 = 0 then if A then x % 268435456 else 134217728 else n := by unfold tm_lane; /-> ⊢ (if b % 2 = 0 then … % 4294967296 else ((if A then x % 268435456 else 134217728) + n * 4294967296) / 4294967296) = … -/ split_ifs <;> omega
theorem dig {k} (J : τ.J (2 * k + 1) = r + c * 32 + w * 1024) (hr : r ≤ 16 ∧ c ≤ 16) (ha : a < 16) (hb : b < 16) :
    τ.store.dig k a b = if a < r ∧ b < c then f k w a c (b / 2) b (half b) % 268435456 else 134217728 := by
  simp only [Tabs.store, raw]; generalize e : k * 128 + _ = i
  --> i : ℕ;  e : k * 128 + (a * 8 + b / 2 + 128) = i
  --> ⊢ tm_lane (τ.D i) b = if a < r ∧ b < c then f k w a c (b / 2) b (half b) % 268435456 else 134217728
  have e : 128 ≤ i ∧ i / 128 - 1 = k ∧ i / 8 % 16 = a ∧ i % 8 = b / 2 ∧ τ.J (2 * k + 1) % 32 = r ∧ τ.J (2 * k + 1) / 32 % 32 = c ∧ τ.J (2 * k + 1) / 1024 = w := by omega
  unfold half; simp only [h.D, e, if_true, lane_eq]; by_cases l : a < r <;> simp only [l, reduceIte, true_and]; swap; /-> l : ¬a < r  ⊢ (if b % 2 = 0 then if b / 2 * 2 < 0 then (f k w a 0 (b / 2) (b / 2 * 2) fun t => t) % 268435456 else 134217728 else if b / 2 * 2 + 1 < 0 then (f k w a 0 (b / 2) (b / 2 * 2 + 1) fun x => x / 268435456) % 268435456 else 134217728) = if False ∧ b < c then (f k w a c (b / 2) b fun t => if b % 2 = 0 then t else t / 268435456) % 268435456 else 134217728 -/ simp
  --> l : a < r
  --> ⊢ (if b % 2 = 0 then if b / 2 * 2 < c then (f k w a c (b / 2) (b / 2 * 2) fun t => t) % 268435456 else 134217728 else if b / 2 * 2 + 1 < c then (f k w a c (b / 2) (b / 2 * 2 + 1) fun x => x / 268435456) % 268435456 else 134217728) = if b < c then (f k w a c (b / 2) b fun t => if b % 2 = 0 then t else t / 268435456) % 268435456 else 134217728
  have := Nat.div_add_mod' b 2
  --> this : b / 2 * 2 + b % 2 = b
  obtain e | e := b.mod_two_eq_zero_or_one <;> simp only [e, add_zero] at this <;> simp [e, this]
theorem le_root (k) (hp : p < n) : ∃ s : ℕ, τ.fro k n = tm_root s ∧ fro (τ.store.dig (k + p) · · - 134217728) ≤ √s := by
  refine ⟨_, (h.root k n).trans (if_neg (by omega)), Real.sqrt_le_sqrt ?_⟩
  --> ⊢ ∑ a ∈ range 16, ∑ b ∈ range 16, (fun x1 x2 => …) a b ^ 2 ≤ ↑(∑ i ∈ range (n * 128), (fun w => w % 268435456 * (w % 268435456) + w / 4294967296 * (w / 4294967296) + 36028797018963968 - (w % 268435456 + w / 4294967296) % 8589934592 * 268435456) (τ.D (k * 128 + 128 + i)))
  rw [Nat.cast_sum, sum_grid _ n]; refine le_trans (le_of_eq ?_) (single_le_sum (fun _ _ => by positivity) (mem_range.2 hp))
  --> ⊢ … = ∑ i ∈ range 128, ↑(… (τ.D (k * 128 + 128 + (p * 128 + i))))
  rw [sum_grid _ 16 8]; congr! 1 with a; rw [sum_grid _ 8 2]; congr! 1 with b
  --> a : ℕ;  a✝¹ : a ∈ range 16;  b : ℕ;  a✝ : b ∈ range 8
  --> ⊢ ∑ i ∈ range 2, … a (b * 2 + i) ^ 2 = ↑(… (τ.D (k * 128 + 128 + (p * 128 + (a * 8 + b)))))
  simp only [sum_range_succ, sum_range_zero, Tabs.store, raw, tm_lane, show (b * 2 + 0) / 2 = b ∧ (b * 2 + 1) / 2 = b ∧ (b * 2 + 0) % 2 = 0 ∧ ¬(b * 2 + 1) % 2 = 0 ∧
    k * 128 + 128 + (p * 128 + (a * 8 + b)) = (k + p) * 128 + (a * 8 + b + 128) by omega, if_true, if_false]
  generalize (k + p) * 128 + _ = i
  --> i : ℕ
  --> ⊢ 0 + (↑(τ.D i % 4294967296) - 134217728) ^ 2 + (↑(τ.D i / 4294967296) - 134217728) ^ 2 = ↑(τ.D i % 268435456 * (τ.D i % 268435456) + τ.D i / 4294967296 * (τ.D i / 4294967296) + 36028797018963968 - (τ.D i % 268435456 + τ.D i / 4294967296) % 8589934592 * 268435456)
  have : τ.D i % 4294967296 < 268435456 ∧ τ.D i / 4294967296 < 268435456 := by simp only [h.D]; generalize ite (_ < _ % 32) _ 0 = n, ite (128 ≤ i) _ 0 = c; /-> hp : p < n✝;  c : ℕ  ⊢ (long) -/ split_ifs <;> omega
  rw [← Nat.mod_mod_of_dvd _ (by decide : 268435456 ∣ 4294967296)]; generalize τ.D i % _ = x, τ.D i / _ = y at *
  --> x y : ℕ;  this : x < 268435456 ∧ y < 268435456
  --> ⊢ 0 + (↑x - 134217728) ^ 2 + (↑y - 134217728) ^ 2 = ↑(x % 268435456 * (x % 268435456) + y * y + 36028797018963968 - (x % 268435456 + y) % 8589934592 * 268435456)
  rw [Nat.mod_eq_of_lt this.1, Nat.mod_eq_of_lt (by omega), Nat.cast_sub]
  --> ⊢ … = ↑(x * x + y * y + 36028797018963968) - ↑((x + y) * 268435456)
  · push_cast; /-> ⊢ … = ↑x * ↑x + ↑y * ↑y + 36028797018963968 - (↑x + ↑y) * 268435456 -/ ring
  --> ⊢ (x + y) * 268435456 ≤ x * x + y * y + 36028797018963968
  · zify; /-> ⊢ (↑x + ↑y) * 268435456 ≤ ↑x * ↑x + ↑y * ↑y + 36028797018963968 -/ linear_combination sq_nonneg (x - 134217728 : ℤ) + sq_nonneg (y - 134217728 : ℤ)

theorem skip (hx : x < τ.a) (hN : τ.N o = τ.norms x) (hp : tm_np (τ.G x) ≤ 4 ∧ (0 < tm_np (τ.G x) → 192 ≤ tm_top (τ.G x))) : ∃ z, letI H := τ.store.H o; letI B := τ.store.B o
    τ.fro (τ.K x) z = 0 ∧ τ.store.N o = tm_norms H x (τ.fro B (min (tm_np H) 1)) (τ.fro (B + 1) (tm_np H - 1)) ∧
    tm_np (τ.G x) = z + tm_np H ∧ τ.K x + z = B ∧ tm_rad (τ.G x) = tm_rad H ∧ ∀ p, tm_ex (τ.G x) (z + p) = tm_ex H p := by
  simp only [h.norms] at hN; generalize ez : ite (τ.fro _ _ = 0) _ 0 = z at hN
  --> z : ℕ
  --> ez : (if τ.fro (τ.K x) (min (tm_np (τ.G x)) 1) = 0 then τ.zeros (τ.K x) (tm_np (τ.G x)) else 0) = z
  --> hN : τ.N o = tm_norms (tm_last (τ.G x) (tm_np (τ.G x) - z)) x (if z = 0 then τ.fro (τ.K x) (min (tm_np (τ.G x)) 1) else τ.fro (τ.K x + z) (min (tm_np (τ.G x) - z) 1)) (τ.fro (τ.K x + z + 1) (tm_np (τ.G x) - z - 1))
  have ⟨z0, z1⟩ : τ.fro (τ.K x) z = 0 ∧ z ≤ min (tm_np (τ.G x)) 3 := by
    rw [← ez, h.zeros]; simp only [ite_not]; split_ifs <;> exact ⟨by first | assumption | simp [h.root], by omega⟩
  rw [ite_eq_right_iff.2 fun e => by simp [e]] at hN; clear ez
  --> hN : τ.N o = tm_norms … x (τ.fro (τ.K x + z) (min (tm_np (τ.G x) - z) 1)) …
  have K := h.pre.succ x; generalize eg : τ.G x = g at *; generalize eh : tm_last g _ = H at hN
  --> g : ℕ;  eg : τ.G x = g;  hp : tm_np g ≤ 4 ∧ (0 < tm_np g → 192 ≤ tm_top g);  z1 : z ≤ min (tm_np g) 3
  --> K : τ.K (x + 1) = τ.K x + tm_np g;  H : ℕ;  eh : tm_last g (tm_np g - z) = H
  --> hN : τ.N o = tm_norms H x (τ.fro (τ.K x + z) (min (tm_np g - z) 1)) (τ.fro (τ.K x + z + 1) (tm_np g - z - 1))
  --> ⊢ ∃ z, τ.fro (τ.K x) z = 0 ∧ … ∧ tm_np g = z + tm_np (τ.store.H o) ∧ τ.K x + z = τ.store.B o ∧ tm_rad g = tm_rad (τ.store.H o) ∧ ∀ (p : ℕ), tm_ex g (z + p) = tm_ex (τ.store.H o) p
  have ⟨h1, h2, h3⟩ : tm_np g - z = tm_np H ∧ tm_rad g = tm_rad H ∧ tm_top g = tm_top H + 26 * z := by
    rw [tm_last, show _ % 4 = z by omega] at eh; clear * - eh hp z1; unfold tm_np tm_rad tm_top at *
    --> hp : g / 4503599627370496 ≤ 4 ∧ (0 < g / 4503599627370496 → 192 ≤ g / 65536 % 1024)
    --> z1 : z ≤ min (g / 4503599627370496) 3;  eh : g - z * 4503599629074432 = H
    --> ⊢ g / 4503599627370496 - z = H / 4503599627370496 ∧ g % 65536 = H % 65536 ∧ g / 65536 % 1024 = H / 65536 % 1024 + 26 * z
    have : z ≤ 3 := by omega
    interval_cases z <;> omega
  have ⟨_, n2, n3, _⟩ := norms_eq hN (by omega) (by have := h.lt; /-> this : τ.n = d.n ∧ τ.a < 16777216 ∧ τ.K τ.a < 8388608  ⊢ x + 1 < 16777216 -/ omega)
  --> left✝ : tm_norm (τ.N o) = tm_tail H (τ.N o) 0;  n2 : tm_has (τ.N o) = tm_np H
  --> n3 : tm_ptr (τ.N o) = x + 1
  --> right✝ : ∀ (p : ℕ), min (if p = 0 then τ.fro (τ.K x + z) (min (tm_np g - z) 1) else τ.fro (τ.K x + z + 1) (tm_np g - z - 1)) 2047 ≤ tm_field (τ.N o) p
  have e : τ.store.H o = H ∧ τ.store.B o = τ.K x + z := by simp [Tabs.store, raw, h.H, h.B, n2, n3, ← h1, eg, eh]; /-> ⊢ τ.K (x + 1) - (tm_np g - z) = τ.K x + z -/ omega
  simp only [e, ex_eq]; /-> ⊢ ∃ z_1, τ.fro (τ.K x) z_1 = 0 ∧ τ.store.N o = tm_norms H x (τ.fro (τ.K x + z) (min (tm_np H) 1)) (τ.fro (τ.K x + z + 1) (tm_np H - 1)) ∧ tm_np g = z_1 + tm_np H ∧ τ.K x + z_1 = τ.K x + z ∧ tm_rad g = tm_rad H ∧ ∀ (p : ℕ), tm_top g - 26 * (z_1 + p) = tm_top H - 26 * p -/ exact ⟨z, z0, h1 ▸ hN, by omega, rfl, h2, fun _ => by omega⟩
theorem small (ho : d.At o w r c) (hρ : ρ < 65536 ∧ τ.N o = ρ * 281474976710656) (e : fro (crop r c T) ≤ mg ρ) : Encl τ.store o r c T ∧ ∀ a b, τ.store.val o a b = 0 := by
  have N : tm_ptr (τ.N o) = 0 ∧ tm_norm (τ.N o) = ρ ∧ tm_has (τ.N o) = 0 ∧ tm_np ρ = 0 ∧ tm_rad ρ = ρ := by unfold tm_ptr tm_norm tm_has tm_np tm_rad; /-> ⊢ τ.N o / 1048576 % 16777216 = 0 ∧ τ.N o / 281474976710656 = ρ ∧ τ.N o / 17592186044416 % 8 = 0 ∧ ρ / 4503599627370496 = 0 ∧ ρ % 65536 = ρ -/ omega
  refine ⟨⟨?_, h.D_zero, ?_, ?_, ⟨?_, ?_, ?_⟩, ?_⟩, ?_⟩ <;> simp [Digs, Store.val, Store.top, Tabs.store, raw, h.H, h.B, N, ho.2, h.pre.hA 0, tm_tail, e]
theorem encl [Nums] (ho : d.At o w r c) (hx : x < τ.a) (hN : τ.N o = τ.norms x) (hw : τ.Q x / 4294967296 = w) (hp : tm_np (τ.G x) ≤ 4 ∧ (0 < tm_np (τ.G x) → 192 ≤ tm_top (τ.G x))) {V : Tile}
    (hf : ∀ a < r, ∀ b < c, letI F p := f (τ.K x + p) (word w p) a c (b / 2) b (half b)
      (∀ p < tm_np (τ.G x), 0 < F p ∧ F p < 268435456) ∧ ∑ p ∈ range (tm_np (τ.G x)), tm_value (F p) (tm_ex (τ.G x) p) = V a b)
    (e : fro (crop r c (T - V)) ≤ mg (tm_rad (τ.G x))) : Encl τ.store o r c T ∧ ∀ a < r, ∀ b < c, τ.store.val o a b = V a b := by
  have hr := ho.2.2.2.2; have hK := h.np hx
  --> hr : r ≤ 16 ∧ c ≤ 16;  hK : τ.K x + tm_np (τ.G x) < 8388608
  obtain ⟨z, z0, N, H⟩ := h.skip hx hN hp
  --> z : ℕ;  z0 : τ.fro (τ.K x) z = 0
  --> N : τ.store.N o = tm_norms (τ.store.H o) x (τ.fro (τ.store.B o) (min (tm_np (τ.store.H o)) 1)) (τ.fro (τ.store.B o + 1) (tm_np (τ.store.H o) - 1))
  --> H : tm_np (τ.G x) = z + tm_np (τ.store.H o) ∧ τ.K x + z = τ.store.B o ∧ tm_rad (τ.G x) = tm_rad (τ.store.H o) ∧ ∀ (p : ℕ), tm_ex (τ.G x) (z + p) = tm_ex (τ.store.H o) p
  have ⟨n1, n2, _, n4⟩ := norms_eq N (by omega) (by have := h.lt; omega)
  --> n1 : tm_norm (τ.store.N o) = tm_tail (τ.store.H o) (τ.store.N o) 0
  --> n2 : tm_has (τ.store.N o) = tm_np (τ.store.H o);  left✝ : tm_ptr (τ.store.N o) = x + 1
  --> n4 : ∀ (p : ℕ), min (if p = 0 then τ.fro (τ.store.B o) (min (tm_np (τ.store.H o)) 1) else τ.fro (τ.store.B o + 1) (tm_np (τ.store.H o) - 1)) 2047 ≤ tm_field (τ.store.N o) p
  have pd {p a b} (hp : p < _) := h.dig (a := a) (b := b) (h.J_eq ho hx hw hp).2 hr
  --> pd : ∀ {p a b : ℕ}, p < tm_np (τ.G x) → a < 16 → b < 16 → τ.store.dig (τ.K x + p) a b = if a < r ∧ b < c then f (τ.K x + p) (word w p) a c (b / 2) b (half b) % 268435456 else 134217728
  simp only [H, ← add_assoc] at hf e hK pd
  --> hf : ∀ a < r, ∀ b < c, (∀ p < z + tm_np (τ.store.H o), 0 < … ∧ … < 268435456) ∧ ∑ x_1 ∈ range (z + tm_np (τ.store.H o)), tm_value (f (τ.K x + x_1) (word w x_1) a c (b / 2) b (half b)) (tm_ex (τ.G x) x_1) = V a b
  --> e : fro (crop r c (T - V)) ≤ mg (tm_rad (τ.store.H o))
  --> hK : τ.store.B o + tm_np (τ.store.H o) < 8388608;  pd : ∀ {p a b : ℕ}, p < z + tm_np (τ.store.H o) → …
  have D : Digs τ.store o r c := fun p hp a ha b hb => by
    --> p : ℕ;  hp : p < tm_np (τ.store.H o);  a : ℕ;  ha : a < 16;  b : ℕ;  hb : b < 16
    --> ⊢ 0 < τ.store.dig (τ.store.B o + p) a b ∧ τ.store.dig (τ.store.B o + p) a b < 2 ^ 28 ∧ (r ≤ a ∨ c ≤ b → τ.store.dig (τ.store.B o + p) a b = 2 ^ 27)
    rw [← H.2.1, add_assoc, pd (by omega) ha hb]; split_ifs with h; swap; /-> h : ¬(a < r ∧ b < c)  ⊢ 0 < 134217728 ∧ 134217728 < 2 ^ 28 ∧ (r ≤ a ∨ c ≤ b → 134217728 = 2 ^ 27) -/ simp
    --> h : a < r ∧ b < c
    --> ⊢ 0 < f (τ.K x + (z + p)) (word w (z + p)) a c (b / 2) b (half b) % 268435456 ∧ f (τ.K x + (z + p)) (word w (z + p)) a c (b / 2) b (half b) % 268435456 < 2 ^ 28 ∧ (r ≤ a ∨ c ≤ b → f (τ.K x + (z + p)) (word w (z + p)) a c (b / 2) b (half b) % 268435456 = 2 ^ 27)
    have := (hf a h.1 b h.2).1 (z + p); /-> this : z + p < z + tm_np (τ.store.H o) → 0 < f (τ.K x + (z + p)) (word w (z + p)) a c (b / 2) b (half b) ∧ f (τ.K x + (z + p)) (word w (z + p)) a c (b / 2) b (half b) < 268435456 -/ omega
  have v : ∀ a < r, ∀ b < c, τ.store.val o a b = V a b := fun a ha b hb => by
    --> a : ℕ;  ha : a < r;  b : ℕ;  hb : b < c
    have a16 := ha.trans_le hr.1; have b16 := hb.trans_le hr.2
    --> a16 : a < 16;  b16 : b < 16
    trans ∑ p ∈ range (z + tm_np (τ.store.H o)), tm_value (τ.store.dig (τ.K x + p) a b) (tm_ex (τ.G x) p)
    --> ⊢ τ.store.val o a b = ∑ p ∈ range (z + tm_np (τ.store.H o)), tm_value (τ.store.dig (τ.K x + p) a b) (tm_ex (τ.G x) p)
    · rw [sum_range_add, sum_eq_zero fun p hp => ?_]; /-> ⊢ τ.store.val o a b = 0 + ∑ x_1 ∈ range (tm_np (τ.store.H o)), tm_value (τ.store.dig (τ.K x + (z + x_1)) a b) (tm_ex (τ.G x) (z + x_1)) -/ simp [Store.val, Store.top, H, ← add_assoc]
      --> p : ℕ;  hp : p ∈ range z  ⊢ tm_value (τ.store.dig (τ.K x + p) a b) (tm_ex (τ.G x) p) = 0
      have ⟨s, e, l⟩ := h.le_root (τ.K x) (mem_range.1 hp)
      --> s : ℕ;  e : τ.fro (τ.K x) z = tm_root s
      --> l : (fro fun x1 x2 => ↑(τ.store.dig (τ.K x + p) x1 x2) - 134217728) ≤ √↑s
      obtain rfl : s = 0 := by simpa [tm_root] using e.symm.trans z0
      simpa [tm_value] using Or.intro_left (tm_unit (tm_ex (τ.G x) p) = 0) ((le_fro a16 b16).trans l)
    --> ⊢ ∑ p ∈ range (z + tm_np (τ.store.H o)), tm_value (τ.store.dig (τ.K x + p) a b) (tm_ex (τ.G x) p) = V a b
    rw [← (hf a ha b hb).2]; refine sum_congr rfl fun p hp => ?_
    --> p : ℕ;  hp : p ∈ range (z + tm_np (τ.store.H o))
    --> ⊢ … = tm_value (f (τ.K x + p) (word w p) a c (b / 2) b (half b)) (tm_ex (τ.G x) p)
    rw [mem_range] at hp; /-> hp : p < z + tm_np (τ.store.H o) -/ rw [pd hp a16 b16, if_pos ⟨ha, hb⟩, Nat.mod_eq_of_lt ((hf a ha b hb).1 p hp).2]
  refine ⟨⟨⟨hr.1, hr.2, hK.le⟩, h.D_zero, n1, D, ⟨n2, fun p l => ?_, ?_⟩, fun p _ a _ b _ => ?_⟩, v⟩; rotate_left
  --> ⊢ fro (crop r c T - ∑ p ∈ range (tm_np (τ.store.H o)), plane τ.store o p) ≤ 1 * mg (tm_rad (τ.store.H o))
  · rw [← D.crop le_rfl, one_mul]; refine (fro_congr fun a _ b _ => ite_congr rfl (fun h => ?_) fun _ => rfl).trans_le e
    --> a : ℕ;  x✝¹ : a < 16;  b : ℕ;  x✝ : b < 16;  h : a < r ∧ b < c
    --> ⊢ (T - τ.store.top o (tm_np (τ.store.H o))) a b = (T - V) a b
    exact congrArg (T a b - ·) (v a h.1 b h.2)
  --> p : ℕ;  x✝² : p < tm_np (τ.store.H o);  a : ℕ;  x✝¹ : a < 16;  b : ℕ;  x✝ : b < 16
  --> ⊢ tm_lane (τ.store.word (τ.store.B o + p) a (b / 2)) b = τ.store.dig (τ.store.B o + p) a b
  · generalize τ.store.B o = k at hK ⊢; /-> k : ℕ;  hK : k + tm_np (τ.store.H o) < 8388608  ⊢ tm_lane (τ.store.word (k + p) a (b / 2)) b = τ.store.dig (k + p) a b -/ simp (disch := omega) only [Tabs.store, raw, Nat.mod_eq_of_lt]
  --> p : ℕ;  l : p < tm_np (τ.store.H o)
  --> ⊢ fro (plane τ.store o p) ≤ 1 * mg (tm_abs (τ.store.H o) (τ.store.N o) p)
  let U : Tile := (τ.store.dig (τ.store.B o + p) · · - 134217728)
  have h1 : plane τ.store o p = P (tm_ex (τ.store.H o) p - 512) • U := by ext; rw [plane, value_P, mul_comm]; /-> ⊢ P (↑(tm_ex (τ.store.H o) p) - 512) * (↑(τ.store.dig (τ.store.B o + p) x✝¹ x✝) - 2 ^ 27) = (P (↑(tm_ex (τ.store.H o) p) - 512) • U) x✝¹ x✝ -/ norm_num [U]
  have h2 : fro U ≤ fro 1 * 134217728 := fro_mono (by simp) fun a ha b hb => by
    --> a : ℕ;  ha : a < 16;  b : ℕ;  hb : b < 16  ⊢ |U a b| ≤ |1 a b| * 134217728
    simp [U, abs_le]; norm_cast; /-> ⊢ τ.store.dig (τ.store.B o + p) a b ≤ 134217728 + 134217728 -/ exact (D p l a ha b hb).2.1.le
  obtain ⟨s, h4, h3⟩ : ∃ s, min (tm_root s) 2047 ≤ tm_field (τ.store.N o) p ∧ fro U ≤ √s := by
    specialize n4 p; obtain _ | p := p
    --> n4 : min (if 0 = 0 then … else …) 2047 ≤ tm_field (τ.store.N o) 0;  l : 0 < tm_np (τ.store.H o)
    --> h1 : plane τ.store o 0 = P (↑(tm_ex (τ.store.H o) 0) - 512) • U
    --> ⊢ ∃ s, min (tm_root s) 2047 ≤ tm_field (τ.store.N o) 0 ∧ fro U ≤ √↑s
    · have ⟨s, h, e⟩ := h.le_root (τ.store.B o) (lt_min l one_pos); /-> s : ℕ;  h : τ.fro (τ.store.B o) (min (tm_np (τ.store.H o)) 1) = tm_root s;  e : (fro fun x1 x2 => ↑(τ.store.dig (τ.store.B o + 0) x1 x2) - 134217728) ≤ √↑s -/ exact ⟨s, h ▸ n4, e⟩
    --> n4 : min (if p + 1 = 0 then … else …) 2047 ≤ tm_field (τ.store.N o) (p + 1)
    --> l : p + 1 < tm_np (τ.store.H o)
    --> h1 : plane τ.store o (p + 1) = P (↑(tm_ex (τ.store.H o) (p + 1)) - 512) • U
    --> ⊢ ∃ s, min (tm_root s) 2047 ≤ tm_field (τ.store.N o) (p + 1) ∧ fro U ≤ √↑s
    · have ⟨s, h, e⟩ := h.le_root (τ.store.B o + 1) (Nat.lt_sub_of_add_lt l); rw [add_right_comm] at e; /-> s : ℕ;  h : τ.fro (τ.store.B o + 1) (tm_np (τ.store.H o) - 1) = tm_root s;  e : (fro fun x1 x2 => ↑(τ.store.dig (τ.store.B o + p + 1) x1 x2) - 134217728) ≤ √↑s -/ exact ⟨s, h ▸ n4, e⟩
  have := P_pos (tm_ex (τ.store.H o) p - 512)
  --> this : 0 < P (↑(tm_ex (τ.store.H o) p) - 512)
  rw [h1, fro_smul, abs_of_pos this, one_mul]
  --> ⊢ P (↑(tm_ex (τ.store.H o) p) - 512) * fro U ≤ mg (tm_abs (τ.store.H o) (τ.store.N o) p)
  obtain rfl | s0 := eq_or_ne s 0; grw [h3]; /-> h4 : min (tm_root 0) 2047 ≤ tm_field (τ.store.N o) p;  h3 : fro U ≤ √↑0  ⊢ P (↑(tm_ex (τ.store.H o) p) - 512) * √↑0 ≤ mg (tm_abs (τ.store.H o) (τ.store.N o) p) -/ simp [mg_nonneg]
  --> s0 : s ≠ 0
  have h5 : fro U ≤ P (tm_field (τ.store.N o) p / 64) := by
    grw [← h4, min_def]; split_ifs; /-> h✝ : tm_root s ≤ 2047  ⊢ fro U ≤ P (↑(tm_root s) / 64) -/ exact h3.trans (I.le_root s)
    --> h✝ : ¬tm_root s ≤ 2047  ⊢ fro U ≤ P (↑2047 / 64)
    refine h2.trans (le_trans ?_ (P_le (x := 31) ?_)) <;> norm_num [fro, P]
  have h6 : tm_field (τ.store.N o) p ≠ 0 := by rw [tm_root, if_neg s0] at h4; /-> h4 : min (max ((tm_lg s + 1) / 2) 1) 2047 ≤ tm_field (τ.store.N o) p -/ omega
  grw [h5, ← P_add]; simp [tm_abs, h6, mg]; /-> ⊢ P (↑(tm_ex (τ.store.H o) p) - 512 + ↑(tm_field (τ.store.N o) p) / 64) ≤ mag (64 * tm_ex (τ.store.H o) p + tm_field (τ.store.N o) p) -/ exact P_le (by push_cast; /-> ⊢ ↑(tm_ex (τ.store.H o) p) - 512 + ↑(tm_field (τ.store.N o) p) / 64 ≤ (64 * ↑(tm_ex (τ.store.H o) p) + ↑(tm_field (τ.store.N o) p)) / 64 - 512 -/ linarith only)
end Out
end I

theorem IsSrc.encl [Nums] {d} (h : IsSrc d S) (ho : d.At o w r c) (e : fro (crop r c (T - d.val w)) ≤ mg (d.rad w)) :
    Encl S o r c T ∧ ∀ a < r, ∀ b < c, S.val o a b = d.val w a b := by
  obtain ⟨τ, ok, rfl, h⟩ := h; simp [h.ok] at ok
  --> τ : Tabs;  h : SrcEq d τ;  ok : τ.n < 67108864 ∧ τ.a < 16777216 ∧ τ.K τ.a < 8388608
  --> ⊢ Encl τ.store o r c T ∧ ∀ a < r, ∀ b < c, τ.store.val o a b = d.val w a b
  have O : Out τ d.1 (fun _ => 0) (fun _ => 0) d.word fun _ w a _ _ b _ => tm_fit (d.dig w a b) :=
    ⟨⟨h.n, ok.2⟩, ⟨h.P, h.Pt, h.Po, by omega⟩, ⟨h.K, h.Kt, h.Ko, by omega⟩, h.Q, h.J, h.D, h.T, h.a, h.fro, h.norms, h.zeros, h.N, h.H, h.B⟩
  --> O : Out τ d.toShape (fun x => 0) (fun x => 0) d.word fun x w a x_1 x_2 b x_3 => tm_fit (d.dig w a b)
  obtain ⟨ρ, l, ⟨z, N⟩ | ⟨x, hx, N, hw, -⟩⟩ := O.act ho (ho.2.1 ▸ h.first o)
  --> ρ : ℕ;  l : ρ < 65536 → d.rad w ≤ ρ;  z : d.np w = 0;  N : ρ < 65536 ∧ τ.N o = ρ * 281474976710656
  · have z : d.val w = 0 := by ext; /-> ⊢ d.val w x✝¹ x✝ = 0 x✝¹ x✝ -/ simp [Src.val, z]
    rw [z, sub_zero] at e; /-> e : fro (crop r c T) ≤ mg (d.rad w) -/ exact (O.small ho N (by grw [e, mg_eq, mg_eq, l N.1])).imp id (by simp +contextual [z])
  --> ρ : ℕ;  l : ρ < 65536 → d.rad w ≤ ρ;  x : ℕ;  hx : x < τ.a;  N : τ.N o = τ.norms x
  --> hw : τ.Q x / 4294967296 = w
  obtain ⟨h1, h2, -, h3, h4⟩ := hw ▸ head_eq (h.G x) (Nat.lt_of_add_left_lt (O.np hx))
  --> h1 : tm_rad (τ.G x) = d.rad w;  h2 : tm_np (τ.G x) = d.np w;  h3 : d.np w ≤ 4
  --> h4 : 0 < d.np w → tm_top (τ.G x) = d.ex w ∧ tm_eu (τ.G x) = 0 ∧ tm_cnt (τ.G x) = 0 ∧ 192 ≤ d.ex w
  refine O.encl ho hx N hw (by omega) (fun a _ b _ => ⟨fun _ _ => by simp only [tm_fit]; omega, sum_congr (congrArg _ h2) fun p hp => ?_⟩) (h1 ▸ e)
  --> a : ℕ;  x✝¹ : a < r;  b : ℕ;  x✝ : b < c;  p : ℕ;  hp : p ∈ range (d.np w)
  --> ⊢ tm_value ((fun p => tm_fit (d.dig (d.word w p) a b)) p) (tm_ex (τ.G x) p) = tm_value (tm_fit (d.dig (d.word w p) a b)) (d.ex w - 26 * p)
  rw [ex_eq, (h4 (Nat.zero_lt_of_lt (mem_range.1 hp))).1]

end
end Tm
end

section -- Tm.Round
/-! From sums modulo 2^56 to digits. -/
namespace Tm.I
noncomputable section
open Numerics Finset
variable {x y ε δ : ℝ} {e g b h n : ℕ} {s t : ℤ}

def Near (x ε : ℝ) : Prop := ∃ k : ℤ, |x + k * 72057594037927936| ≤ ε
namespace Near
theorem of (h : |x| ≤ ε) : Near x ε := ⟨0, by simpa⟩
theorem eq (h : Near x ε) (e : x = y := by push_cast; ring) (f : ε = δ := by norm_num) : Near y δ := e ▸ f ▸ h
theorem add : Near x ε → Near y δ → Near (x + y) (ε + δ) := fun ⟨k, h⟩ ⟨l, e⟩ => ⟨k + l, by grw [← h, ← e, ← abs_add_le]; push_cast; ring_nf; /-> ⊢ |x + y + ↑k * 72057594037927936 + ↑l * 72057594037927936| ≤ |x + y + ↑k * 72057594037927936 + ↑l * 72057594037927936| -/ rfl⟩
theorem neg : Near x ε → Near (-x) ε := fun ⟨k, h⟩ => ⟨-k, by rwa [Int.cast_neg, neg_mul, ← neg_add, abs_neg]⟩
theorem mod {u v : ℤ} (h : Near (u - x) ε) (e : u % 72057594037927936 = v % 72057594037927936) : Near (v - x) ε := by
  obtain ⟨k, rfl⟩ := Int.modEq_iff_add_fac.1 e
  --> k : ℤ;  e : u % 72057594037927936 = (u + 72057594037927936 * k) % 72057594037927936
  --> ⊢ Near (↑(u + 72057594037927936 * k) - x) ε
  exact (h.add (y := k * 72057594037927936) (δ := 0) ⟨-k, by simp⟩).eq
theorem nat {n : ℕ} (h : |n - x| ≤ ε) : Near ((n % 72057594037927936 : ℕ) - x) ε := mod (u := n) (v := (_ : ℕ)) (.of h) (by omega)
theorem sign (h : Near x ε) : Near ((-1) ^ n * x) ε := by induction' n with n ih; /-> ⊢ Near ((-1) ^ 0 * x) ε -/ exacts [h.eq, ih.neg.eq]
theorem mono (h : Near x ε) (e : ε ≤ δ) : Near x δ := h.imp fun _ => e.trans'
end Near

def Two (b : ℕ) (t : ℤ) (x ε : ℝ) := Near (↑(t * if b % 2 = 0 then 268435456 else 1 : ℤ) - x * 268435456) (ε * 268435456)
theorem Two.add (h : Two b s x ε) (e : Two b t y δ) : Two b (s + t) (x + y) (ε + δ) := (Near.add h e).eq (f := by ring)
theorem Two.sum {t : ℕ → ℕ} {x : ℕ → ℝ} (h : ∀ i, Two b (t i) (x i) ε) : Two b (∑ i ∈ range n, t i : ℕ) (∑ i ∈ range n, x i) (n * ε) := by
  induction' n with n ih; /-> ⊢ Two b (↑(∑ i ∈ range 0, t i)) (∑ i ∈ range 0, x i) (↑0 * ε) -/ exact .of (by simp)
  --> ih : Two b (↑(∑ i ∈ range n, t i)) (∑ i ∈ range n, x i) (↑n * ε)
  --> ⊢ Two b (↑(∑ i ∈ range (n + 1), t i)) (∑ i ∈ range (n + 1), x i) (↑(n + 1) * ε)
  simpa [sum_range_succ, add_mul] using ih.add (h n)
theorem Two.mod (h : Two b s x ε) (e : s % 72057594037927936 = t % 72057594037927936 := by omega) : Two b t x ε := Near.mod h (Int.ModEq.mul_right _ e)
theorem Two.neg (h : Two b t x ε) : Two b (-t) (-x) ε := (Near.neg h).eq
theorem Two.near (h : Two b t x ε) (e : Near ((x - y) * 268435456) (δ * 268435456)) : Two b t y (ε + δ) := (Near.add h e).eq (f := by ring)
theorem Near.mul (h : Near x ε) (n : ℕ) : Near (x * n) (ε * n) := by
  induction' n with n ih; /-> ⊢ Near (x * ↑0) (ε * ↑0) -/ exacts [.of (by simp), (ih.add h).eq (f := by push_cast; /-> ih : Near (x * ↑n) (ε * ↑n)  ⊢ ε * ↑n + ε = ε * (↑n + 1) -/ ring)]
theorem Two.pack (p q : ℕ) (h : t = q % 268435456 * 268435456 + p % 268435456 ∧ ((if b % 2 = 0 then p else q : ℕ) - s) % 268435456 = 0) : Two b t s 1 := by
  refine Near.mod (u := s * 268435456 + (b % 2 * (p % 268435456) : ℕ)) (.of ?_) ?_
  --> ⊢ |↑(s * 268435456 + ↑(b % 2 * (p % 268435456))) - ↑s * 268435456| ≤ 1 * 268435456
  · generalize e : b % 2 * _ = k; simp; /-> k : ℕ;  e : b % 2 * (p % 268435456) = k  ⊢ k ≤ 268435456 -/ obtain z | z := b.mod_two_eq_zero_or_one <;> rw [z] at e <;> omega
  --> ⊢ (s * 268435456 + ↑(b % 2 * (p % 268435456))) % 72057594037927936 = (t * if b % 2 = 0 then 268435456 else 1) % 72057594037927936
  obtain z | z := b.mod_two_eq_zero_or_one <;> simp only [z, one_ne_zero, reduceIte] at h ⊢ <;> omega
def sg (s m t : ℕ) := if s % 2 = 0 then t else m - t
theorem sg_eq {s m} (h : n ≤ m ∧ m % 72057594037927936 = 0) : sg s m n ≡ (-1) ^ (s % 2) * n [ZMOD 72057594037927936] := by
  obtain z | z := s.mod_two_eq_zero_or_one <;> simp only [sg, z, one_ne_zero, reduceIte, Int.ModEq] <;> omega
theorem Two.term {s p q : ℕ} (h : Near (((if b % 2 = 0 then p else q : ℕ) - x) * 268435456) (ε * 268435456)) :
    Two b (sg s 72057594037927936 (q % 268435456 * 268435456 % 72057594037927936 + p % 268435456)) ((-1) ^ (s % 2) * x) (1 + ε) := by
  rw [Nat.mod_eq_of_lt (by omega)]; refine .mod ?_ (sg_eq (by omega)).symm
  --> ⊢ Two b ((-1) ^ (s % 2) * ↑(q % 268435456 * 268435456 + p % 268435456)) ((-1) ^ (s % 2) * x) (1 + ε)
  have := (pack (b := b) (s := (if b % 2 = 0 then p else q : ℕ)) p q ⟨rfl, by rw [sub_self]; rfl⟩).near h
  --> this : Two b (↑q % 268435456 * 268435456 + ↑p % 268435456) x (1 + ε)
  obtain z | z := s.mod_two_eq_zero_or_one <;> rw [z]
  --> z : s % 2 = 0
  --> ⊢ Two b ((-1) ^ 0 * ↑(q % 268435456 * 268435456 + p % 268435456)) ((-1) ^ 0 * x) (1 + ε)
  exacts [by simpa using this, by simpa using this.neg]
theorem Two.half (h : Two b n x ε) : ∃ N : ℤ, (half b n % 268435456 : ℕ) ≡ N [ZMOD 268435456] ∧ |N - x| ≤ ε + 1 := by
  obtain ⟨k, h⟩ := h
  --> k : ℤ
  --> h : |↑(↑n * if b % 2 = 0 then 268435456 else 1) - x * 268435456 + ↑k * 72057594037927936| ≤ ε * 268435456
  refine ⟨I.half b n + k * 268435456, by simp [Int.ModEq], ?_⟩
  --> ⊢ |↑(↑(I.half b n) + k * 268435456) - x| ≤ ε + 1
  have : |(n * if b % 2 = 0 then 268435456 else 1 : ℤ) - I.half b n * 268435456| ≤ 268435456 := by rw [I.half, abs_le]; /-> ⊢ -268435456 ≤ … - ↑(if b % 2 = 0 then n else n / 268435456) * 268435456 ∧ (↑n * if b % 2 = 0 then 268435456 else 1) - ↑(if b % 2 = 0 then n else n / 268435456) * 268435456 ≤ 268435456 -/ split_ifs <;> omega
  generalize (n * _ : ℤ) = t at *; rify at this ⊢; rw [abs_le] at *; /-> t : ℤ;  h : -(ε * 268435456) ≤ ↑t - x * 268435456 + ↑k * 72057594037927936 ∧ ↑t - x * 268435456 + ↑k * 72057594037927936 ≤ ε * 268435456;  this : -268435456 ≤ ↑t - ↑(I.half b n) * 268435456 ∧ ↑t - ↑(I.half b n) * 268435456 ≤ 268435456  ⊢ -(ε + 1) ≤ ↑(I.half b n) + ↑k * 268435456 - x ∧ ↑(I.half b n) + ↑k * 268435456 - x ≤ ε + 1 -/ constructor <;> linarith only [h, this]

def u (e : ℕ) : ℝ := P (e - 512)
theorem u_pos (e) : 0 < u e := P_pos _
theorem u_add (e k) : u (e + k) = u e * 2 ^ k := by rw [u, u, ← P_nat, ← P_add]; push_cast; /-> ⊢ P (↑e + ↑k - 512) = P (↑e - 512 + ↑k) -/ ring_nf
theorem u_le (k) (h : e + k ≤ g) : u e * 2 ^ k ≤ u g := by rw [← u_add, u, u]; /-> ⊢ P (↑(e + k) - 512) ≤ P (↑g - 512) -/ gcongr
theorem value_u (d e) : tm_value d e = (d - 134217728) * u e := by rw [value_P, u]; /-> ⊢ (↑d - 2 ^ 27) * P (↑e - 512) = (↑d - 134217728) * P (↑e - 512) -/ norm_num
theorem abs_div_le (n s : ℕ) (h : x = n * P (-s)) : |(n / 2 ^ s : ℕ) - (x - 1 / 2)| ≤ 1 / 2 := by
  obtain rfl : x = n / (2 ^ s : ℕ) := by simp [h, P, div_eq_mul_inv]
  --> ⊢ |↑(n / 2 ^ s) - (↑n / ↑(2 ^ s) - 1 / 2)| ≤ 1 / 2
  rw [← Nat.floor_div_eq_div (K := ℝ), abs_le]
  --> ⊢ -(1 / 2) ≤ ↑⌊↑n / ↑(2 ^ s)⌋₊ - (↑n / ↑(2 ^ s) - 1 / 2) ∧ ↑⌊↑n / ↑(2 ^ s)⌋₊ - (↑n / ↑(2 ^ s) - 1 / 2) ≤ 1 / 2
  constructor <;> linarith only [Nat.floor_le (a := (n / (2 ^ s : ℕ) : ℝ)) (by positivity), Nat.lt_floor_add_one (n / (2 ^ s : ℕ) : ℝ)]
theorem sv_eq (z) : (sv (z % 16) : ℝ) = (z / 2 % 8 : ℕ) * (-1) ^ (z % 2) := by
  rw [sv, neg_one_pow_eq_pow_mod_two, show z % 16 / 2 = z / 2 % 8 by omega]; generalize z / 2 % 8 = k; /-> k : ℕ  ⊢ ↑(↑k * (-1) ^ (z % 16 % 2)) = ↑k * (-1) ^ (z % 2) -/ simp

def Dig (v : ℕ) (D : ℤ) := (v - D) % 268435456 = 0 ∧ -134217728 < D ∧ D < 134217728
theorem Dig.of (h : (n - t) % 268435456 = 0) (l : |t * u e| < 134217728 * u e) : Dig n t :=
  ⟨h, by rify; /-> ⊢ -134217728 < ↑t ∧ ↑t < 134217728 -/ simpa only [abs_lt, ← neg_mul, mul_lt_mul_iff_left₀ (u_pos _)] using l⟩
theorem Dig.mask (h : Dig n t) (m e) : letI F := if m % 4 < 2 then 134217728 else tm_neg (m % 4) ((134217728 + n) % 268435456)
    (0 < F ∧ F < 268435456) ∧ tm_value F e = sv (m % 4) * (t * u e) := by
  beta_reduce; generalize E : ite (_ < 2) 134217728 _ = F
  --> F : ℕ;  E : (if m % 4 < 2 then 134217728 else tm_neg (m % 4) ((134217728 + n) % 268435456)) = F
  --> ⊢ (0 < F ∧ F < 268435456) ∧ tm_value F e = ↑(sv (m % 4)) * (↑t * u e)
  suffices (0 < F ∧ F < 268435456) ∧ F - 134217728 = sv (m % 4) * t from this.imp id fun h => by rify at h; /-> this : (0 < F ∧ F < 268435456) ∧ ↑F - 134217728 = sv (m % 4) * t;  h : ↑F - 134217728 = ↑(sv (m % 4)) * ↑t  ⊢ tm_value F e = ↑(sv (m % 4)) * (↑t * u e) -/ rw [value_u, h, mul_assoc]
  have := m.mod_lt four_pos; unfold Dig at h
  --> h : (↑n - t) % 268435456 = 0 ∧ -134217728 < t ∧ t < 134217728;  this : m % 4 < 4
  interval_cases m % 4 <;> simp only [tm_neg, Nat.reduceLT, Nat.reduceMod, one_ne_zero, reduceIte] at E <;> norm_num [sv] <;> omega
theorem unit_le (h : |t - x / u g| ≤ ε) : |t * u g - x| ≤ ε * u g := by
  have := u_pos g; /-> this : 0 < u g -/ rwa [sub_div' this.ne', abs_div, abs_of_pos this, div_le_iff₀ this] at h

variable [Nums]
theorem shl_eq (v d) : tm_shl v d = v * 2 ^ d % 72057594037927936 := by
  have : 2 ^ d ≡ tm_pw (min d 56) [MOD 72057594037927936] := by
    rw [pw_eq (by omega), min_def]; split_ifs; /-> h✝ : d ≤ 56  ⊢ 2 ^ d ≡ 2 ^ d [MOD 72057594037927936] -/ rfl
    --> h✝ : ¬d ≤ 56  ⊢ 2 ^ d ≡ 2 ^ 56 [MOD 72057594037927936]
    exact Nat.mod_eq_zero_of_dvd (pow_dvd_pow (m := 56) 2 (by omega))
  rw [tm_shl]; split_ifs with z; simp [z]; rw [this.mul_left v]; generalize tm_pw _ = c
  --> z : ¬d = 0;  c : ℕ
  --> ⊢ (v % 268435456 * (c % 268435456) % 72057594037927936 + (v % 268435456 * (c / 268435456) % 268435456 + v / 268435456 * (c % 268435456) % 268435456) % 268435456 * 268435456 % 72057594037927936) % 72057594037927936 = v * c % 72057594037927936
  rw [← congr($(Nat.mod_add_div v 268435456) * $(Nat.mod_add_div c 268435456))]
  --> ⊢ … = (v % 268435456 + 268435456 * (v / 268435456)) * (c % 268435456 + 268435456 * (c / 268435456)) % 72057594037927936
  generalize v % _ = a, v / _ = b, c % _ = x, c / _ = y
  --> a b x y : ℕ
  --> ⊢ (a * x % 72057594037927936 + (a * y % 268435456 + b * x % 268435456) % 268435456 * 268435456 % 72057594037927936) % 72057594037927936 = (a + 268435456 * b) * (x + 268435456 * y) % 72057594037927936
  rw [show (a + 268435456 * b) * (x + 268435456 * y) = a * x + (a * y + b * x) * 268435456 + b * y * 72057594037927936 by ring]; /-> ⊢ … = (a * x + (a * y + b * x) * 268435456 + b * y * 72057594037927936) % 72057594037927936 -/ omega
theorem narrow {t : ℕ} (l : e ≤ g) (ε0 : 0 ≤ ε) (top : |x| + (ε + 1) * u g ≤ 134217726 * u e) (h : Two b t (x / u g) ε) :
    ∃ D, Dig (half b t % 268435456 * (tm_pw ((g - e) % 32) % 4294967296)) D ∧ |D * u e - x| ≤ (ε + 1) * u g := by
  obtain ⟨N, h1, h2⟩ := h.half; replace h2 := unit_le h2; obtain ⟨k, rfl⟩ := exists_add_of_le l
  --> N : ℤ;  h1 : ↑(half b t % 268435456) ≡ N [ZMOD 268435456];  k : ℕ;  l : e ≤ e + k
  --> top : |x| + (ε + 1) * u (e + k) ≤ 134217726 * u e;  h : Two b (↑t) (x / u (e + k)) ε
  --> h2 : |↑N * u (e + k) - x| ≤ (ε + 1) * u (e + k)
  --> ⊢ ∃ D, Dig (half b t % 268435456 * (tm_pw ((e + k - e) % 32) % 4294967296)) D ∧ |↑D * u e - x| ≤ (ε + 1) * u (e + k)
  have p := u_pos e
  --> p : 0 < u e
  have k32 : k < 32 := by by_contra; /-> this : ¬k < 32  ⊢ False -/ nlinarith only [top, ε0, p, abs_nonneg x, u_le (e := e) (g := e + k) 32 (by omega)]
  rw [Nat.add_sub_cancel_left, Nat.mod_eq_of_lt k32, pw_eq (by omega), Nat.mod_eq_of_lt (b := 4294967296) (Nat.pow_lt_pow_right one_lt_two k32)]
  --> ⊢ ∃ D, Dig (half b t % 268435456 * 2 ^ k) D ∧ |↑D * u e - x| ≤ (ε + 1) * u (e + k)
  rw [show N * u (e + k) = (N * 2 ^ k : ℤ) * u e by rw [u_add]; push_cast; ring] at h2
  --> h2 : |↑(N * 2 ^ k) * u e - x| ≤ (ε + 1) * u (e + k)
  exact ⟨_, .of (Int.emod_eq_emod_iff_emod_sub_eq_zero.1 (by simpa using h1.mul_right (2 ^ k) |>.eq)) (by linarith only [(abs_sub_abs_le_abs_sub ..).trans h2, top, p]), h2⟩

theorem wide {d X Y Z τ o l w a} (E : OpEq d X Y Z τ) {f : ℕ → ℤ} {ε : ℕ} (hε : tm_cnt h * Z.delta = ε ∧ ε ≤ 262144500 ∧ 28 + 26 * n ≤ tm_top h)
    (top : |x| + ε * u (tm_eu h) ≤ 134217726 * u (tm_top h)) (hv : ∀ p ≤ n, τ.value o l h p w a b ≡ f (tm_low h p) [ZMOD 72057594037927936])
    (hf : ∀ p ≤ n, Near (f (tm_low h p) - x / u (tm_low h p)) ε) : ∃ D : ℕ → ℤ, (∀ p ≤ n, Dig (τ.wide o l h p w a b) (D p)) ∧
    |∑ p ∈ range (n + 1), D p * u (tm_ex h p) - x| ≤ u (tm_ex h n) / 2 + ε * u (tm_low h n) := by
  have (g : ℕ) : Near (f g - x / u g) ε → ∃ S, f g ≡ S [ZMOD 72057594037927936] ∧ |S * u g - x| ≤ ε * u g := fun ⟨k, h⟩ =>
    ⟨f g + k * 72057594037927936, by simp [Int.ModEq], unit_le (by simpa [sub_add_eq_add_sub] using h)⟩
  choose! S s1 s2 using this
  --> S : ℕ → ℤ;  s1 : ∀ (g : ℕ), Near (↑(f g) - x / u g) ↑ε → f g ≡ S g [ZMOD 72057594037927936]
  --> s2 : ∀ (g : ℕ), Near (↑(f g) - x / u g) ↑ε → |↑(S g) * u g - x| ≤ ↑ε * u g
  have (p) (hp : p ≤ n) : ∃ V N : ℤ, (tm_align (τ.value o l h p w a b) h p = V % 72057594037927936 ∧ |N * 268435456 * 2 - V * 2 - 1| < 268435456) ∧
      V * u (tm_ex h p) = S (tm_low h p) * u (tm_low h p) * 268435456 := by
    refine ⟨_, (S (tm_low h p) * 2 ^ (tm_eu h + 28 - tm_ex h p) + 134217728) / 268435456,
      ⟨by rw [tm_align, shl_eq]; push_cast; exact ((hv p hp).trans (s1 _ (hf p hp))).mul_right _, by rw [abs_lt, ex_eq]; omega⟩, ?_⟩
    --> ⊢ ↑(S (tm_low h p) * 2 ^ (tm_eu h + 28 - (tm_top h - 26 * p))) * u (tm_ex h p) = …
    have : u (tm_ex h p + (tm_eu h + 28 - (tm_top h - 26 * p))) = u (tm_low h p + 28) := congrArg u (by rw [ex_eq, tm_low]; /-> ⊢ tm_top h - 26 * p + (tm_eu h + 28 - (tm_top h - 26 * p)) = max (tm_eu h) (tm_top h - 26 * p - 28) + 28 -/ omega)
    rw [u_add, u_add] at this; push_cast; /-> this : u (tm_ex h p) * 2 ^ (tm_eu h + 28 - (tm_top h - 26 * p)) = u (tm_low h p) * 2 ^ 28  ⊢ ↑(S (tm_low h p)) * … * u (tm_ex h p) = … -/ linear_combination S (tm_low h p) * this
  choose! V N n1 n2 using this
  --> V N : ℕ → ℤ
  --> n1 : ∀ p ≤ n, ↑(tm_align (τ.value o l h p w a b) h p) = V p % 72057594037927936 ∧ |N p * 268435456 * 2 - V p * 2 - 1| < 268435456
  --> n2 : ∀ p ≤ n, ↑(V p) * u (tm_ex h p) = ↑(S (tm_low h p)) * u (tm_low h p) * 268435456
  replace s2 (p hp) := abs_le.1 (s2 _ (hf p hp)); simp only [abs_lt] at n1; clear hv hf s1
  --> s2 : ∀ p ≤ n, -(↑ε * u (tm_low h p)) ≤ ↑(S (tm_low h p)) * u (tm_low h p) - x ∧ ↑(S (tm_low h p)) * u (tm_low h p) - x ≤ ↑ε * u (tm_low h p)
  --> n1 : ∀ p ≤ n, … ∧ -268435456 < N p * 268435456 * 2 - V p * 2 - 1 ∧ N p * 268435456 * 2 - V p * 2 - 1 < 268435456
  have key (p) (hp : p ≤ n) : |N p * u (tm_ex h p) - x| ≤ u (tm_ex h p) / 2 + ε * u (tm_low h p) := by
    have : |N p * 268435456 - V p| ≤ 134217728 := abs_le.2 (by have := (n1 p hp).2; /-> this : -268435456 < N p * 268435456 * 2 - V p * 2 - 1 ∧ N p * 268435456 * 2 - V p * 2 - 1 < 268435456  ⊢ -134217728 ≤ N p * 268435456 - V p ∧ N p * 268435456 - V p ≤ 134217728 -/ omega)
    rify at this; rw [abs_le] at *; /-> this : -134217728 ≤ ↑(N p) * 268435456 - ↑(V p) ∧ ↑(N p) * 268435456 - ↑(V p) ≤ 134217728  ⊢ -(u (tm_ex h p) / 2 + ↑ε * u (tm_low h p)) ≤ ↑(N p) * u (tm_ex h p) - x ∧ ↑(N p) * u (tm_ex h p) - x ≤ … -/ constructor <;> nlinarith only [this, n2 p hp, s2 p hp, u_pos (tm_ex h p)]
  have ε0 := ε.cast_nonneg (α := ℝ)
  --> ε0 : 0 ≤ ↑ε
  refine ⟨fun p => N p - if p = 0 then 0 else N (p - 1) * 67108864, fun p hp => ?_, ?_⟩; swap
  --> ⊢ |∑ p ∈ range (n + 1), ↑((fun p => N p - if p = 0 then 0 else N (p - 1) * 67108864) p) * u (tm_ex h p) - x| ≤ …
  · suffices ∀ p ≤ n, ∑ p ∈ range (p + 1), (N p - if p = 0 then 0 else N (p - 1) * 67108864 : ℤ) * u (tm_ex h p) = N p * u (tm_ex h p) from this n le_rfl ▸ key n le_rfl
    intro p hp; induction' p with p ih; /-> hp : 0 ≤ n  ⊢ ∑ p ∈ range (0 + 1), … = ↑(N 0) * u (tm_ex h 0) -/ simp
    --> p : ℕ
    --> ih : p ≤ n → ∑ p ∈ range (p + 1), ↑(N p - if p = 0 then 0 else N (p - 1) * 67108864) * u (tm_ex h p) = ↑(N p) * u (tm_ex h p)
    --> hp : p + 1 ≤ n  ⊢ ∑ p ∈ range (p + 1 + 1), … = ↑(N (p + 1)) * u (tm_ex h (p + 1))
    rw [sum_range_succ, ih (by omega), show tm_ex h p = tm_ex h (p + 1) + 26 by simp only [ex_eq]; omega, u_add]; simp; /-> ⊢ ↑(N p) * (u (tm_ex h (p + 1)) * 2 ^ 26) + (↑(N (p + 1)) - ↑(N p) * 67108864) * u (tm_ex h (p + 1)) = ↑(N (p + 1)) * u (tm_ex h (p + 1)) -/ ring
  --> p : ℕ;  hp : p ≤ n
  --> ⊢ Dig (τ.wide o l h p w a b) ((fun p => N p - if p = 0 then 0 else N (p - 1) * 67108864) p)
  have v := n1 p hp; obtain _ | p := p
  --> hp : 0 ≤ n
  --> v : ↑(tm_align (τ.value o l h 0 w a b) h 0) = V 0 % 72057594037927936 ∧ -268435456 < N 0 * 268435456 * 2 - V 0 * 2 - 1 ∧ N 0 * 268435456 * 2 - V 0 * 2 - 1 < 268435456
  --> ⊢ Dig (τ.wide o l h 0 w a b) ((fun p => N p - if p = 0 then 0 else N (p - 1) * 67108864) 0)
  · refine .of (e := tm_ex h 0) (by simp only [E.wide, if_true]; omega) ?_
    --> ⊢ |↑((fun p => N p - if p = 0 then 0 else N (p - 1) * 67108864) 0) * u (tm_ex h 0)| < 134217728 * u (tm_ex h 0)
    have p := u_pos (tm_ex h 0)
    --> p : 0 < u (tm_ex h 0)
    have : ε * u (tm_low h 0) ≤ ε * u (tm_eu h) + u (tm_ex h 0) := by
      obtain e | e : tm_low h 0 = tm_eu h ∨ tm_low h 0 + 28 ≤ tm_ex h 0 := by rw [ex_eq, tm_low]; /-> ⊢ max (tm_eu h) (tm_top h - 26 * 0 - 28) = tm_eu h ∨ max (tm_eu h) (tm_top h - 26 * 0 - 28) + 28 ≤ tm_top h - 26 * 0 -/ omega
      · simp [e, p.le]
      · have := hε.2.1; rify at this; /-> this : ↑ε ≤ 262144500 -/ nlinarith only [u_le _ e, this, ε0, u_pos (tm_eu h), u_pos (tm_low h 0)]
    change _ ≤ _ * u (tm_ex h 0) at top
    --> top : |x| + ↑ε * u (tm_eu h) ≤ 134217726 * u (tm_ex h 0)
    simp only [if_true, sub_zero]; /-> ⊢ |↑(N 0) * u (tm_ex h 0)| < 134217728 * u (tm_ex h 0) -/ linarith only [this, p, top, (abs_sub_abs_le_abs_sub ..).trans (key 0 hp)]
  --> hp : p + 1 ≤ n
  --> v : ↑(tm_align (τ.value o l h (p + 1) w a b) h (p + 1)) = V (p + 1) % 72057594037927936 ∧ -268435456 < N (p + 1) * 268435456 * 2 - V (p + 1) * 2 - 1 ∧ N (p + 1) * 268435456 * 2 - V (p + 1) * 2 - 1 < 268435456
  --> ⊢ Dig (τ.wide o l h (p + 1) w a b) ((fun p => N p - if p = 0 then 0 else N (p - 1) * 67108864) (p + 1))
  have hq : p ≤ n := by omega
  have : |V (p + 1) - V p * 67108864| ≤ ε * 100663296 := by
    have q := u_pos (tm_ex h (p + 1)); have e1 := n2 _ hp; have e2 := n2 _ hq
    --> q : 0 < u (tm_ex h (p + 1))
    --> e1 : ↑(V (p + 1)) * u (tm_ex h (p + 1)) = ↑(S (tm_low h (p + 1))) * u (tm_low h (p + 1)) * 268435456
    --> e2 : ↑(V p) * u (tm_ex h p) = ↑(S (tm_low h p)) * u (tm_low h p) * 268435456
    rw [show tm_ex h p = tm_ex h (p + 1) + 26 by simp only [ex_eq]; omega, u_add] at e2
    --> e2 : ↑(V p) * (u (tm_ex h (p + 1)) * 2 ^ 26) = ↑(S (tm_low h p)) * u (tm_low h p) * 268435456
    obtain e | e : tm_low h p = tm_low h (p + 1) ∨ tm_low h p + 2 ≤ tm_ex h (p + 1) ∧ tm_low h (p + 1) + 3 ≤ tm_ex h (p + 1) := by simp only [ex_eq, tm_low]; /-> ⊢ max (tm_eu h) (tm_top h - 26 * p - 28) = max (tm_eu h) (tm_top h - 26 * (p + 1) - 28) ∨ max (tm_eu h) (tm_top h - 26 * p - 28) + 2 ≤ tm_top h - 26 * (p + 1) ∧ max (tm_eu h) (tm_top h - 26 * (p + 1) - 28) + 3 ≤ tm_top h - 26 * (p + 1) -/ omega
    all_goals rify; refine abs_le.2 ⟨?_, ?_⟩ <;> refine le_of_mul_le_mul_right ?_ q
    --> ⊢ -(↑ε * 100663296) * u (tm_ex h (p + 1)) ≤ (↑(V (p + 1)) - ↑(V p) * 67108864) * u (tm_ex h (p + 1))
    iterate 2 linarith only [e1, e ▸ e2, mul_nonneg ε0 q.le]
    --> e : tm_low h p + 2 ≤ tm_ex h (p + 1) ∧ tm_low h (p + 1) + 3 ≤ tm_ex h (p + 1)
    --> ⊢ -(↑ε * 100663296) * u (tm_ex h (p + 1)) ≤ (↑(V (p + 1)) - ↑(V p) * 67108864) * u (tm_ex h (p + 1))
    all_goals linarith only [e1, e2, s2 _ hp, s2 _ hq, mul_le_mul_of_nonneg_left (u_le _ e.1) ε0, mul_le_mul_of_nonneg_left (u_le _ e.2) ε0]
  have v' := n1 p hq; rw [abs_le] at this; have l := hε.2.1
  --> n1 : ∀ p ≤ n, ↑(tm_align (τ.value o l✝ h p w a b) h p) = V p % 72057594037927936 ∧ …
  --> v : ↑(tm_align (τ.value o l✝ h (p + 1) w a b) h (p + 1)) = V (p + 1) % 72057594037927936 ∧ …
  --> this : -(↑ε * 100663296) ≤ V (p + 1) - V p * 67108864 ∧ V (p + 1) - V p * 67108864 ≤ ↑ε * 100663296
  --> v' : ↑(tm_align (τ.value o l✝ h p w a b) h p) = V p % 72057594037927936 ∧ -268435456 < N p * 268435456 * 2 - V p * 2 - 1 ∧ N p * 268435456 * 2 - V p * 2 - 1 < 268435456
  --> l : ε ≤ 262144500
  --> ⊢ Dig (τ.wide o l✝ h (p + 1) w a b) ((fun p => N p - if p = 0 then 0 else N (p - 1) * 67108864) (p + 1))
  simp only [Dig, E.wide, hε.1, Nat.succ_ne_zero, if_false, Nat.add_sub_cancel]
  generalize tm_align _ h p = s, tm_align _ h (p + 1) = t at *; clear * - v v' this l
  --> s t : ℕ;  v : ↑t = V (p + 1) % 72057594037927936 ∧ …;  v' : ↑s = V p % 72057594037927936 ∧ …
  --> ⊢ (↑((134217728 + t) / 268435456 + 201326592 * if 2 * (ε * 100663296) ≤ (9007199254740992 + (t + ε * 100663296)) % 18014398509481984 then (9007199254740992 + (t + ε * 100663296)) / 18014398509481984 else (134217728 + s) / 268435456) - (N (p + 1) - N p * 67108864)) % 268435456 = 0 ∧ -134217728 < N (p + 1) - N p * 67108864 ∧ N (p + 1) - N p * 67108864 < 134217728
  refine ⟨?_, by omega, by omega⟩; generalize ec : ite (2 * _ ≤ _) _ (_ / 268435456) = c
  --> c : ℕ
  --> ec : (if 2 * (ε * 100663296) ≤ (9007199254740992 + (t + ε * 100663296)) % 18014398509481984 then (9007199254740992 + (t + ε * 100663296)) / 18014398509481984 else (134217728 + s) / 268435456) = c
  --> ⊢ (↑((134217728 + t) / 268435456 + 201326592 * c) - (N (p + 1) - N p * 67108864)) % 268435456 = 0
  have h1 : (c : ℤ) = N p - V p / 72057594037927936 * 268435456 ∨ c = N p - V (p + 1) / 72057594037927936 * 4 := by
    split_ifs at ec; /-> h✝ : 2 * (ε * 100663296) ≤ (9007199254740992 + (t + ε * 100663296)) % 18014398509481984;  ec : (9007199254740992 + (t + ε * 100663296)) / 18014398509481984 = c -/ exacts [.inr (by replace v' := v'.2; omega), .inl (by clear v this; /-> h✝ : ¬2 * (ε * 100663296) ≤ (9007199254740992 + (t + ε * 100663296)) % 18014398509481984;  ec : (134217728 + s) / 268435456 = c  ⊢ ↑c = N p - V p / 72057594037927936 * 268435456 -/ omega)]
  have h2 : ((134217728 + t) / 268435456 : ℕ) = N (p + 1) - V (p + 1) / 72057594037927936 * 268435456 := by clear * - v; omega
  generalize (_ + t) / _ = k, V p / _ = x, V _ / _ = y at h1 h2 ⊢; clear * - h1 h2; /-> k : ℕ;  y : ℤ;  h1 : ↑c = N p - y * 268435456 ∨ ↑c = N p - V (p + 1) / 72057594037927936 * 4;  h2 : ↑k = N (p + 1) - V (p + 1) / 72057594037927936 * 268435456  ⊢ (↑(k + 201326592 * c) - (N (p + 1) - N p * 67108864)) % 268435456 = 0 -/ omega

theorem tile_eq {s t thr keep area δ guard short} (e : h = tm_tile s t n thr keep area δ guard short) (l : tm_np h < 8388608) (hδ : 2 ≤ δ ∧ short ≤ 255) :
    s % 4294967296 < 2147483648 ∧ t < 65536 ∧ tm_np h ≤ 4 ∧ ∃ ρ, fine (s % 4294967296) + mg t + ρ ≤ mg (tm_rad h) ∧
    (tm_np h = 0 ∧ ρ = (st s).1 ∨ ∃ p ε : ℕ, (tm_np h = p + 1 ∧ tm_cnt h = n ∧ n * δ ≤ 262144500 ∧ 192 ≤ tm_top h ∧
      (tm_top h ≤ tm_eu h ∧ p = 0 ∧ n ≤ short ∧ ε = 3 * n + 2 ∨ ¬tm_top h ≤ tm_eu h ∧ ε = n * δ)) ∧
      (st s).1 + ε * u (tm_eu h) ≤ 134217726 * u (tm_top h) ∧ √area * (u (tm_ex h p) / 2 + ε * u (tm_low h p)) ≤ ρ) := by
  unfold tm_tile at e; extract_lets top err g q ex two p e' eu rad at e
  --> top err g q ex two p e' eu rad : ℕ
  --> e : h = if 64 * keep < top ∧ n * δ ≤ 262144500 then tm_head (tm_up rad) ex eu n (p + 1) else tm_head (tm_up (tm_add top err)) 0 0 0 0
  have h1 : _ ≤ err := le_add ..
  --> h1 : max (s % 4294967296) (64 * t) ≤ err
  have h2 : _ + mg t ≤ fine err := (add_le_add le_rfl (mg_eq t).le).trans (fine_add ..)
  --> h2 : fine (s % 4294967296) + mg t ≤ fine err
  split_ifs at e with c <;> obtain ⟨r, np, lt, n4, H⟩ := head_eq e l <;> clear e <;> rw [r] <;> unfold tm_up at lt; swap
  --> c : ¬(64 * keep < top ∧ n * δ ≤ 262144500);  r : tm_rad h = tm_up (tm_add top err);  np : tm_np h = 0
  --> lt : (tm_add top err + 63) / 64 < 65536;  n4 : 0 ≤ 4
  --> H : 0 < 0 → tm_top h = 0 ∧ tm_eu h = 0 ∧ tm_cnt h = 0 ∧ 192 ≤ 0
  --> ⊢ s % 4294967296 < 2147483648 ∧ t < 65536 ∧ tm_np h ≤ 4 ∧ ∃ ρ, fine (s % 4294967296) + mg t + ρ ≤ mg (tm_up (tm_add top err)) ∧ …
  · have := le_add top err
    --> this : max top err ≤ tm_add top err
    exact ⟨by omega, by omega, by omega, _, by grw [h2, ← fine_up, ← fine_add top, add_comm]; rfl, .inl ⟨np, rfl⟩⟩
  --> c : 64 * keep < top ∧ n * δ ≤ 262144500;  r : tm_rad h = tm_up rad;  np : tm_np h = p + 1
  --> lt : (rad + 63) / 64 < 65536;  n4 : p + 1 ≤ 4
  --> H : 0 < p + 1 → tm_top h = ex ∧ tm_eu h = eu ∧ tm_cnt h = n ∧ 192 ≤ ex
  --> ⊢ s % 4294967296 < 2147483648 ∧ t < 65536 ∧ tm_np h ≤ 4 ∧ ∃ ρ, fine (s % 4294967296) + mg t + ρ ≤ mg (tm_up rad) ∧ …
  have : max err _ ≤ rad := le_add ..
  --> this : max err (tm_add (4096 * (e' - 1)) (4096 * max eu (e' - 28) + (64 * tm_lg (if two = 1 then 3 * n + 2 else n * δ) + 1)) + q) ≤ rad
  obtain ⟨H1, H2, H3, H4⟩ := H (by simp)
  --> H1 : tm_top h = ex;  H2 : tm_eu h = eu;  H3 : tm_cnt h = n;  H4 : 192 ≤ ex
  let ε := if two = 1 then 3 * n + 2 else n * δ
  have T : p = 0 ∧ n ≤ short ∧ eu = max g ex ∧ ε = 3 * n + 2 ∨ eu = min g (ex - 1) ∧ ε = n * δ := by
    by_cases t : two = 1
    --> h1 : max (s % 4294967296) (64 * t✝) ≤ err;  h2 : fine (s % 4294967296) + mg t✝ ≤ fine err
    --> t : two = 1
    exacts [.inl ⟨if_pos t, (of_not_not fun h => zero_ne_one ((if_neg h).symm.trans t)).2, if_pos t, if_pos t⟩, .inr ⟨if_neg t, if_neg t⟩]
  have hd (g ε : ℕ) : ε * u g ≤ fine (4096 * g + (64 * tm_lg ε + 1)) := by
    have := u_pos g
    --> this : 0 < u g
    grw [le_lg ε, u, ← P_add]; /-> ⊢ P (↑(tm_lg ε) / 64 + (↑g - 512)) ≤ fine (4096 * g + (64 * tm_lg ε + 1)) -/ exact le_fine (by simp) (by push_cast; /-> ⊢ ↑(tm_lg ε) / 64 + (↑g - 512) ≤ (4096 * ↑g + (64 * ↑(tm_lg ε) + 1)) / 4096 - 512 -/ linarith only)
  have X : tm_add top (4096 * g + (64 * tm_lg (n * δ + n + 2) + 1)) + 1 ≤ 4096 * (ex + 27) := by omega
  have E : e' = ex - 26 * p := rfl
  have R : rad = tm_add err (tm_add (4096 * (e' - 1)) (4096 * max eu (e' - 28) + (64 * tm_lg ε + 1)) + 32 * tm_lg area) := rfl
  clear_value ε rad eu e' p two ex g; clear H; simp only [ex_eq, tm_low, H1, H2]
  --> ⊢ s % 4294967296 < 2147483648 ∧ t < 65536 ∧ tm_np h ≤ 4 ∧ ∃ ρ, … ∧ (tm_np h = 0 ∧ ρ = (st s).1 ∨ ∃ p ε, (tm_np h = p + 1 ∧ tm_cnt h = n ∧ n * δ ≤ 262144500 ∧ 192 ≤ ex ∧ (ex ≤ eu ∧ p = 0 ∧ n ≤ short ∧ ε = 3 * n + 2 ∨ ¬ex ≤ eu ∧ ε = n * δ)) ∧ (st s).1 + ↑ε * u eu ≤ 134217726 * u ex ∧ √↑area * (u (ex - 26 * p) / 2 + ↑ε * u (max eu (ex - 26 * p - 28))) ≤ ρ)
  refine ⟨by omega, by omega, by omega, _, (add_le_add h2 le_rfl).trans ((fine_add ..).trans ((congrArg fine R).ge.trans (fine_up rad))), .inr ⟨p, ε, by omega, ?_, ?_⟩⟩
  --> ⊢ (st s).1 + ↑ε * u eu ≤ 134217726 * u ex
  · have b := rpow_one_add_le_one_add_mul_self (s := -1 / 2) (p := 1 / 4096) (by norm_num) (by norm_num) (by norm_num)
    --> b : (1 + -1 / 2) ^ (1 / 4096) ≤ 1 + 1 / 4096 * (-1 / 2)
    rw [show 1 + -1 / 2 = (2 : ℝ)⁻¹ by norm_num, ← Real.rpow_neg_eq_inv_rpow, ← P] at b
    --> b : P (-(1 / 4096)) ≤ 1 + 1 / 4096 * (-1 / 2)
    have p := u_pos ex; have := u_pos g
    --> np : tm_np h = p✝ + 1;  n4 : p✝ + 1 ≤ 4
    --> T : p✝ = 0 ∧ n ≤ short ∧ eu = max g ex ∧ ε = 3 * n + 2 ∨ eu = min g (ex - 1) ∧ ε = n * δ
    --> E : e' = ex - 26 * p✝;  p : 0 < u ex;  this : 0 < u g
    have : ε * u eu ≤ ↑(n * δ + n + 2) * u g + (767 : ℕ) * u ex := by
      obtain h | h : eu ≤ g ∧ ε ≤ n * δ + n + 2 ∨ eu ≤ ex ∧ ε ≤ 767 := by have := Nat.mul_le_mul_left n hδ.1; /-> this : n * 2 ≤ n * δ -/ omega
      all_goals grw [← mul_one (u eu), ← pow_zero 2, u_le 0 h.1, h.2]; simp only [le_add_iff_nonneg_left, le_add_iff_nonneg_right]; positivity
    rify at X
    --> X : ↑(tm_add top (4096 * g + (64 * tm_lg (n * δ + n + 2) + 1))) + 1 ≤ 4096 * (↑ex + 27)
    grw [this, ← add_assoc, hd g, st, fine_add, fine_le, P_le (y := ↑(ex + 27) - 512 + -(1 / 4096)) (by push_cast; linarith only [X]), P_add, ← u, u_add]
    --> ⊢ u ex * 2 ^ 27 * P (-(1 / 4096)) + ↑767 * u ex ≤ 134217726 * u ex
    nlinarith only [b, p]
  --> ⊢ … ≤ fine (tm_add (4096 * (e' - 1)) (4096 * max eu (e' - 28) + (64 * tm_lg ε + 1)) + 32 * tm_lg area)
  have : u e' / 2 ≤ fine (4096 * (e' - 1)) := by
    have : u (e' - 1) ≤ fine (4096 * (e' - 1)) := le_fine (by omega) (by simp)
    rw [← Nat.sub_add_cancel (by omega : 1 ≤ e'), u_add]; /-> ⊢ u (e' - 1) * 2 ^ 1 / 2 ≤ fine (4096 * (e' - 1 + 1 - 1)) -/ simpa
  grw [← E, hd, this, fine_add, ← fine_shift, sqrt_lg, mul_comm]
  --> ⊢ fine (tm_add (4096 * (e' - 1)) …) * P (↑(tm_lg area) / 128) ≤ fine (tm_add (4096 * (e' - 1)) (4096 * max eu (e' - 28) + (64 * tm_lg ε + 1))) * P (↑(32 * tm_lg area) / 4096)
  · push_cast; ring_nf; /-> ⊢ fine (tm_add ((e' - 1) * 4096) (1 + max eu (e' - 28) * 4096 + tm_lg ε * 64)) * P (↑(tm_lg area) * (1 / 128)) ≤ fine (tm_add ((e' - 1) * 4096) (1 + max eu (e' - 28) * 4096 + tm_lg ε * 64)) * P (↑(tm_lg area) * (1 / 128)) -/ rfl
  --> ⊢ 0 ≤ fine (tm_add (4096 * (e' - 1)) (4096 * max eu (e' - 28) + (64 * tm_lg ε + 1)))
  · exact fine_nonneg _

end
end Tm.I
end

section -- Tm.List
/-! Which terms an op lists. -/
namespace Tm.I
noncomputable section
open Numerics Finset
variable {M : Type} [AddCommMonoid M] {d : Op} {X Y : Store} {Z : Kind} {τ : Tabs} {o w m z thr x y i j n : ℕ}

abbrev lvl (X Y : Store) (z thr x y : ℕ) := tm_norm (X.N x) + tm_norm (Y.N y) - tm_base z thr
variable (X Y Z) in
def mu (z thr x y : ℕ) : ℕ := let t := lvl X Y z thr x y
  if z % 16 < 2 ∨ tm_norm (X.N x) = 0 ∨ tm_norm (Y.N y) = 0 ∨ t ≤ 1536 then 0 else tm_mult t (X.N x) (Z.full (Y.N y))
variable (X Y Z) in
def rest (z thr x y : ℕ) : ℕ :=
  if z % 16 < 2 ∨ tm_norm (X.N x) = 0 ∨ tm_norm (Y.N y) = 0 ∨ mu X Y Z z thr x y ≠ 0 then 0 else tm_G (lvl X Y z thr x y)
variable (X Y Z) in
def terms (G : ℕ → M) (z thr x y : ℕ) : M := ∑ j ∈ range (mu X Y Z z thr x y), G (tm_item j z thr x y (X.N x) (Z.full (Y.N y)))
def nth (d : Op) (f : ℕ → ℕ → ℕ → ℕ → M) (z thr i : ℕ) := f z thr (tm_x z + i * d.sx) (tm_y z + i * d.sy)
def tot (d : Op) (f : ℕ → ℕ → ℕ → ℕ → M) (w thr : ℕ) := ∑ r ∈ range (d.runs w), ∑ i ∈ range (tm_len (d.z w r)), nth d f (d.z w r) thr i

theorem need_le (t n) : tm_need t n ≤ 4 ∧ tm_need t n ≤ tm_has n ∧ (tm_need t n = 0 ↔ tm_has n = 0) := by
  unfold tm_need tm_want; generalize min _ 3 = k; /-> k : ℕ  ⊢ (if tm_has n ≤ 1 then tm_has n else min (tm_has n) (1 + k % 4)) ≤ 4 ∧ (if tm_has n ≤ 1 then tm_has n else min (tm_has n) (1 + k % 4)) ≤ tm_has n ∧ ((if tm_has n ≤ 1 then tm_has n else min (tm_has n) (1 + k % 4)) = 0 ↔ tm_has n = 0) -/ split_ifs <;> omega
theorem mu_le : mu X Y Z z thr x y ≤ 16 :=
  ite_le_sup .. |>.trans <| max_le (by simp) <| max_le (Nat.mul_le_mul (need_le ..).1 (need_le ..).1) (by split_ifs <;> simp)

theorem scan_eq (e : OpEq d X Y Z τ) (g) : (if z % 16 < 2 then 0 else τ.scan z thr g j n) = ∑ i ∈ range n, letI m := nth d (mu X Y Z) z thr (j + i)
    if g = 0 then (if m = 0 then 0 else 1) * 281474976710656 + nth d (rest X Y Z) z thr (j + i) else m * tm_pw (i / g * 8) := by
  simp only [e.scan, nth, rest, mu, add_mul, add_assoc, Nat.sub_zero, show ∀ a b : ℕ, max a b - b = a - b by omega, ← tm_base.eq_1]; unfold lvl
  by_cases h : z % 16 < 2 <;> simp only [h]; /-> h : z % 16 < 2  ⊢ (long) -/ simp
  --> h : ¬z % 16 < 2  ⊢ (long)
  refine sum_congr rfl fun i _ => ?_
  --> i : ℕ;  x✝ : i ∈ range n  ⊢ (long)
  generalize X.N _ = x; generalize Y.N _ = y
  --> x y : ℕ  ⊢ (long)
  by_cases tm_norm x = 0 <;> by_cases tm_norm y = 0 <;> simp only [*, show tm_norm 0 = 0 from rfl, zero_mul, add_zero, or_true, true_or, false_or, if_true, if_false, ite_self]
  --> h✝¹ : ¬tm_norm x = 0;  h✝ : ¬tm_norm y = 0  ⊢ (long)
  generalize _ - tm_base z thr = t; /-> t : ℕ  ⊢ (long) -/ by_cases t ≤ 1536 <;> by_cases tm_mult t x (Z.full y) = 0 <;> by_cases g = 0 <;> simp [*]

theorem ok_lt (e : OpEq d X Y Z τ) (ok : τ.ok = 1) : τ.n < 67108864 ∧ τ.a < 16777216 ∧ τ.K τ.a < 8388608 ∧ τ.m < 1073741824 := by simpa [e.ok] using ok
theorem preA (e : OpEq d X Y Z τ) (ok : τ.ok = 1) : Pre τ.a (τ.runs <| τ.Q · / 4294967296) τ.A τ.Ao τ.At := ⟨e.A, e.At, e.Ao, by have := ok_lt e ok; /-> this : τ.n < 67108864 ∧ τ.a < 16777216 ∧ τ.K τ.a < 8388608 ∧ τ.m < 1073741824  ⊢ τ.a < 1073741824 -/ omega⟩
theorem preC (e : OpEq d X Y Z τ) (ok : τ.ok = 1) : Pre τ.m (tm_pop <| τ.M ·) τ.C τ.Co τ.Ct := ⟨e.C, e.Ct, e.Co, (ok_lt e ok).2.2.2⟩
theorem pop_eq {f : ℕ → ℕ} (h : ∀ i, f i < 256) : tm_pop (∑ i ∈ range 8, f i * 256 ^ i) = ∑ i ∈ range 8, f i := by
  have (n : ℕ) : ∑ k ∈ range n, (∑ i ∈ range n, f i * 256 ^ i) / 256 ^ k % 256 = ∑ i ∈ range n, f i := by
    induction' n with n ih generalizing f; /-> ⊢ ∑ k ∈ range 0, (∑ i ∈ range 0, f i * 256 ^ i) / 256 ^ k % 256 = ∑ i ∈ range 0, f i -/ rfl
    --> ih : ∀ {f : ℕ → ℕ}, (∀ (i : ℕ), f i < 256) → ∑ k ∈ range n, (∑ i ∈ range n, f i * 256 ^ i) / 256 ^ k % 256 = ∑ i ∈ range n, f i
    --> ⊢ ∑ k ∈ range (n + 1), (∑ i ∈ range (n + 1), f i * 256 ^ i) / 256 ^ k % 256 = ∑ i ∈ range (n + 1), f i
    simp [sum_range_succ', pow_succ', mul_left_comm _ 256, ← mul_sum, ← Nat.div_div_eq_div_mul, Nat.mul_add_div, Nat.div_eq_of_lt, ih, h]
  rw [← this]; generalize ∑ i ∈ range 8, f i * _ = m; /-> m : ℕ  ⊢ tm_pop m = ∑ k ∈ range 8, m / 256 ^ k % 256 -/ simp [tm_pop, sum_range_succ]
theorem pos_lt {f : ℕ → ℕ} (hi : i < n) (hj : j < f i) : ∑ i ∈ range i, f i + j < ∑ i ∈ range n, f i := by
  grw [← Nat.succ_le_of_lt hi, sum_range_succ]; /-> ⊢ ∑ i ∈ range i, f i + j < ∑ x ∈ range i, f x + f i -/ omega

variable [nums : Nums]
theorem group {f : ℕ → ℕ} {g} (hm : m = ∑ i ∈ range n, f i * tm_pw (i / g * 8)) (hf : ∀ i, f i ≤ 16) (g1 : g ≤ 15) (g2 : n ≤ 8 * g) :
    tm_pop m = ∑ i ∈ range n, f i ∧ ∀ k, ∀ i < g, k * g + i < n → ∀ j < f (k * g + i), letI s := ∑ i ∈ range i, f (k * g + i) + j
      tm_sel m (∑ i ∈ range (k * g + i), f i + j) = s + k * 256 ∧ s < 256 := by
  let F k := ∑ i ∈ range (min g (n - k * g)), f (k * g + i)
  have hF (k) : F k < 256 := (sum_le_sum fun _ _ => hf _).trans_lt (by simp; /-> k : ℕ  ⊢ min g (n - k * g) * 16 < 256 -/ omega)
  replace hm : m = ∑ k ∈ range 8, F k * 256 ^ k := by
    simp only [hm, F, sum_mul]; nth_rw 1 [← min_eq_left g2, sum_min]; congr! 2 with k hk i hi
    --> k : ℕ;  hk : k ∈ range 8;  i : ℕ;  hi : i ∈ range (min g (n - k * g))
    --> ⊢ f (k * g + i) * tm_pw ((k * g + i) / g * 8) = f (k * g + i) * 256 ^ k
    simp at hk hi; rw [Nat.div_eq_of_lt_le (k := k) (by omega) (by grind), pw_eq (by omega), pow_mul']; /-> hk : k < 8;  hi : i < g ∧ i < n - k * g  ⊢ f (k * g + i) * (2 ^ 8) ^ k = f (k * g + i) * 256 ^ k -/ rfl
  refine ⟨by rw [hm, pop_eq hF, ← sum_min, min_eq_left g2], fun k i _ _ j hj => ?_⟩
  --> k i : ℕ;  x✝¹ : i < g;  x✝ : k * g + i < n;  j : ℕ;  hj : j < f (k * g + i)
  have h1 : _ < F k := pos_lt (i := i) (by omega) hj
  --> h1 : ∑ i ∈ range i, f (k * g + i) + j < F k
  have h2 := sum_min f n g k; rw [min_eq_right (by omega)] at h2
  --> h2 : ∑ i ∈ range (k * g), f i = ∑ k ∈ range k, ∑ i ∈ range (min g (n - k * g)), f (k * g + i)
  have h3 : k < 8 := Nat.lt_of_mul_lt_mul_right (a := g) (by omega)
  have (r : ℕ) : tm_sel m r = sel m r 0 7 := by simp only [tm_sel, sel, Nat.reduceAdd]
  exact ⟨by rw [this, hm, sum_range_add, h2, add_assoc _ _ j, sel_eq hF (by omega) h3 h1, add_zero], h1.trans (hF k)⟩
theorem pick_eq {f : ℕ → ℕ} {k} (e : OpEq d X Y Z τ) (sc : ∀ j n, τ.scan z thr 1 j n = ∑ i ∈ range n, f (j + i) * tm_pw (i / 1 * 8)) (hf : ∀ i, f i ≤ 16)
    (hj : j < f (k + i)) (hi : i < n ∧ n ≤ 16) : τ.pick z thr k n (∑ i ∈ range i, f (k + i) + j) = j + i * 256 := by
  have G (k n) := group (sc k n) (fun _ => hf _) (by simp)
  --> G : ∀ (k n : ℕ), n ≤ 8 * 1 → tm_pop (τ.scan z thr 1 k n) = ∑ i ∈ range n, f (k + i) ∧ ∀ (k_1 i : ℕ), i < 1 → k_1 * 1 + i < n → ∀ j < f (k + (k_1 * 1 + i)), tm_sel (τ.scan z thr 1 k n) (∑ i ∈ range (k_1 * 1 + i), f (k + i) + j) = ∑ i ∈ range i, f (k + (k_1 * 1 + i)) + j + k_1 * 256 ∧ ∑ i ∈ range i, f (k + (k_1 * 1 + i)) + j < 256
  simp at G; have ⟨h1, h2⟩ := G k (min n 8) (by simp); simp only [e.pick, h1]
  --> G : ∀ (k n : ℕ), n ≤ 8 → … ∧ ∀ k_1 < n, ∀ j < f (k + k_1), tm_sel (τ.scan z thr 1 k n) (∑ i ∈ range k_1, f (k + i) + j) = j + k_1 * 256 ∧ j < 256
  --> h1 : tm_pop (τ.scan z thr 1 k (min n 8)) = ∑ i ∈ range (min n 8), f (k + i)
  --> h2 : ∀ k_1 < min n 8, ∀ j < f (k + k_1), tm_sel (τ.scan z thr 1 k (min n 8)) (∑ i ∈ range k_1, f (k + i) + j) = j + k_1 * 256 ∧ j < 256
  --> ⊢ (if n ≤ 8 ∨ ∑ i ∈ range i, f (k + i) + j < ∑ i ∈ range (min n 8), f (k + i) then tm_sel (τ.scan z thr 1 k (min n 8)) (∑ i ∈ range i, f (k + i) + j) else 2048 + tm_sel (τ.scan z thr 1 (k + 8) (n - 8)) (∑ i ∈ range i, f (k + i) + j - ∑ i ∈ range (min n 8), f (k + i))) = j + i * 256
  obtain l | l := lt_or_ge i 8
  --> l : i < 8
  · rw [if_pos (.inr (pos_lt (by omega) hj)), (h2 i (by omega) j hj).1]
  --> l : 8 ≤ i
  obtain ⟨i, rfl⟩ := exists_add_of_le l
  --> hj : j < f (k + (8 + i));  hi : 8 + i < n ∧ n ≤ 16;  l : 8 ≤ 8 + i
  --> ⊢ (if n ≤ 8 ∨ ∑ i ∈ range (8 + i), f (k + i) + j < ∑ i ∈ range (min n 8), f (k + i) then tm_sel (τ.scan z thr 1 k (min n 8)) (∑ i ∈ range (8 + i), f (k + i) + j) else 2048 + tm_sel (τ.scan z thr 1 (k + 8) (n - 8)) (∑ i ∈ range (8 + i), f (k + i) + j - ∑ i ∈ range (min n 8), f (k + i))) = j + (8 + i) * 256
  rw [min_eq_right (by omega), sum_range_add, if_neg (by omega), add_assoc, Nat.add_sub_cancel_left]
  --> ⊢ 2048 + tm_sel (τ.scan z thr 1 (k + 8) (n - 8)) (∑ x ∈ range i, f (k + (8 + x)) + j) = j + (8 + i) * 256
  simp only [← add_assoc] at hj ⊢; rw [((G _ _ (by omega)).2 i (by omega) j hj).1]; /-> hj : j < f (k + 8 + i)  ⊢ 2048 + (j + i * 256) = j + (8 + i) * 256 -/ ring
theorem run_eq (e : OpEq d X Y Z τ) (ok : τ.ok = 1) (hm : m < τ.m) (hz : τ.An m = o ∧ τ.run (τ.Q o / 4294967296) (m - τ.A o) = z ∧ τ.Q o % 65536 = thr) (G : ℕ → M) :
    ∑ l ∈ range (tm_pop (τ.M m)), G (τ.E (τ.C m + l)) = ∑ i ∈ range (tm_len z), nth d (terms X Y Z G) z thr i := by
  by_cases z2 : z % 16 < 2; /-> z2 : z % 16 < 2 -/ simp [e.M, hz, z2, tm_pop, nth, terms, mu]
  --> z2 : ¬z % 16 < 2
  have sc j n g := scan_eq e (z := z) (thr := thr) (j := j) (n := n) g
  --> sc : ∀ (j n g : ℕ), (if z % 16 < 2 then 0 else τ.scan z thr g j n) = ∑ i ∈ range n, if g = 0 then (if nth d (mu X Y Z) z thr (j + i) = 0 then 0 else 1) * 281474976710656 + nth d (rest X Y Z) z thr (j + i) else nth d (mu X Y Z) z thr (j + i) * tm_pw (i / g * 8)
  have hf (i) : nth d (mu X Y Z) z thr i ≤ 16 := mu_le
  generalize ef : nth d (mu X Y Z) z thr = f at *; simp only [if_neg z2] at sc
  --> f : ℕ → ℕ;  ef : nth d (mu X Y Z) z thr = f;  hf : ∀ (i : ℕ), f i ≤ 16
  --> sc : ∀ (j n g : ℕ), τ.scan z thr g j n = ∑ i ∈ range n, if g = 0 then (if f (j + i) = 0 then 0 else 1) * 281474976710656 + nth d (rest X Y Z) z thr (j + i) else f (j + i) * tm_pw (i / g * 8)
  obtain ⟨g, eg, g0, g1, g2⟩ : ∃ g, tm_group z = g ∧ 0 < g ∧ g ≤ 15 ∧ tm_len z ≤ 8 * g := ⟨_, rfl, by unfold tm_group tm_len; /-> ⊢ 0 < min (z / 16 % 128) 119 / 8 + 1 ∧ min (z / 16 % 128) 119 / 8 + 1 ≤ 15 ∧ min (z / 16 % 128) 119 ≤ 8 * (min (z / 16 % 128) 119 / 8 + 1) -/ omega⟩
  have ⟨hP, hS⟩ := group (m := τ.M m) (by simp only [e.M, hz, z2, eg, sc, g0.ne', if_false, zero_add]) hf g1 g2
  --> hP : tm_pop (τ.M m) = ∑ i ∈ range (tm_len z), f i
  --> hS : ∀ (k i : ℕ), i < g → k * g + i < tm_len z → ∀ j < f (k * g + i), tm_sel (τ.M m) (∑ i ∈ range (k * g + i), f i + j) = ∑ i ∈ range i, f (k * g + i) + j + k * 256 ∧ ∑ i ∈ range i, f (k * g + i) + j < 256
  rw [hP, sum_sum]; refine sum_congr rfl fun i hi => ?_; rw [nth, terms]; refine sum_congr (ef ▸ rfl) fun j hj => ?_
  --> i : ℕ;  hi : i ∈ range (tm_len z);  j : ℕ
  --> hj : j ∈ range (mu X Y Z z thr (tm_x z + i * d.sx) (tm_y z + i * d.sy))
  --> ⊢ G (τ.E (τ.C m + (∑ k ∈ range i, f k + j))) = G (tm_item j z thr (tm_x z + i * d.sx) (tm_y z + i * d.sy) (X.N (tm_x z + i * d.sx)) (Z.full (Y.N (tm_y z + i * d.sy))))
  rw [mem_range] at hi hj; replace hj : j < f i := ef ▸ hj
  --> hi : i < tm_len z
  have := (preC e ok).near hm ((pos_lt hi hj).trans_eq hP.symm) rfl
  --> this : (have m_1 := τ.Ct (τ.C m + (∑ i ∈ range i, f i + j)) (τ.Co (16 * ((τ.C m + (∑ i ∈ range i, f i + j)) / 16))) 16; if τ.C m + (∑ i ∈ range i, f i + j) < τ.C (m_1 + 1) then m_1 else τ.Co (τ.C m + (∑ i ∈ range i, f i + j))) = m
  simp only [e.E, e.Cn, e.I, this, hz, eg, Nat.add_sub_cancel_left]; clear this
  obtain ⟨k, i, h, rfl⟩ : ∃ k r, r < g ∧ k * g + r = i := ⟨_, _, Nat.mod_lt i g0, Nat.div_add_mod' ..⟩
  simp only [dm _ _ _ (hS k i h hi j hj)]; rw [pick_eq e (by simp [sc]) hf hj (by omega)]
  generalize et : ite (g = 1) _ (j + _) = t
  --> t : ℕ;  et : (if g = 1 then ∑ i ∈ range i, f (k * g + i) + j else j + i * 256) = t
  --> ⊢ G (tm_item (t % 256) z thr (tm_x z + (k * g + t / 256) * d.sx) (tm_y z + (k * g + t / 256) * d.sy) (X.N (tm_x z + (k * g + t / 256) * d.sx)) (Z.full (Y.N (tm_y z + (k * g + t / 256) * d.sy)))) = G (tm_item j z thr (tm_x z + (k * g + i) * d.sx) (tm_y z + (k * g + i) * d.sy) (X.N (tm_x z + (k * g + i) * d.sx)) (Z.full (Y.N (tm_y z + (k * g + i) * d.sy))))
  simp only [dm (n := t) 256 i j ⟨et ▸ ite_eq_right_iff.2 fun _ => by simp [show i = 0 by omega], by have := hf (k * g + i); /-> this : f (k * g + i) ≤ 16  ⊢ j < 256 -/ omega⟩]

theorem le_rest : rest X Y Z z thr x y ≤ 1073741824 ∧
    (mu X Y Z z thr x y = 0 → bnd z (X.norm x) (Y.norm y) ≤ rest X Y Z z thr x y * P ((thr - 1536) / 64 - 512)) := by
  unfold rest; split_ifs with h
  --> h : z % 16 < 2 ∨ tm_norm (X.N x) = 0 ∨ tm_norm (Y.N y) = 0 ∨ mu X Y Z z thr x y ≠ 0
  --> ⊢ 0 ≤ 1073741824 ∧ (mu X Y Z z thr x y = 0 → bnd z (X.norm x) (Y.norm y) ≤ ↑0 * P ((↑thr - 1536) / 64 - 512))
  · simp; intro; obtain h | h | h | h := h
    --> a✝ : mu X Y Z z thr x y = 0;  h : z % 16 < 2  ⊢ bnd z (X.norm x) (Y.norm y) ≤ 0
    · rw [bnd, sv, Nat.div_eq_of_lt h]; /-> ⊢ |↑(↑0 * (-1) ^ (z % 16))| * (mg (X.norm x) * mg (Y.norm y)) ≤ 0 -/ simp
    --> a✝ : mu X Y Z z thr x y = 0;  h : tm_norm (X.N x) = 0  ⊢ bnd z (X.norm x) (Y.norm y) ≤ 0
    all_goals simp_all [bnd, Store.norm]
  --> h : ¬(z % 16 < 2 ∨ tm_norm (X.N x) = 0 ∨ tm_norm (Y.N y) = 0 ∨ mu X Y Z z thr x y ≠ 0)
  --> ⊢ tm_G (lvl X Y z thr x y) ≤ 1073741824 ∧ (mu X Y Z z thr x y = 0 → bnd z (X.norm x) (Y.norm y) ≤ ↑(tm_G (lvl X Y z thr x y)) * P ((↑thr - 1536) / 64 - 512))
  have := nums.num.2.2.2.1 (lvl X Y z thr x y) (by simp only [mu, tm_mult] at h; /-> h : ¬(z % 16 < 2 ∨ tm_norm (X.N x) = 0 ∨ tm_norm (Y.N y) = 0 ∨ (if z % 16 < 2 ∨ tm_norm (X.N x) = 0 ∨ tm_norm (Y.N y) = 0 ∨ lvl X Y z thr x y ≤ 1536 then 0 else max (tm_need (lvl X Y z thr x y) (X.N x) * tm_need (lvl X Y z thr x y) (Z.full (Y.N y))) (if lvl X Y z thr x y < 1920 then 0 else 1)) ≠ 0)  ⊢ lvl X Y z thr x y < 1920 -/ grind)
  --> this : Real.exp (Real.log 2 * (↑(lvl X Y z thr x y) / 64)) ≤ ↑(tm_G (lvl X Y z thr x y)) ∧ tm_G (lvl X Y z thr x y) ≤ 1073741824
  refine ⟨this.2, fun _ => ?_⟩
  --> x✝ : mu X Y Z z thr x y = 0
  --> ⊢ bnd z (X.norm x) (Y.norm y) ≤ ↑(tm_G (lvl X Y z thr x y)) * P ((↑thr - 1536) / 64 - 512)
  have p := P_pos ((thr - 1536) / 64 - 512)
  --> p : 0 < P ((↑thr - 1536) / 64 - 512)
  grw [bnd_P, ← this.1, P_exp, ← P_add]; apply P_le
  --> ⊢ (↑(tm_lc (z / 2 % 8)) + ↑(X.norm x) + ↑(Y.norm y)) / 64 - 1024 ≤ ↑(lvl X Y z thr x y) / 64 + ((↑thr - 1536) / 64 - 512)
  have := (by decide : ∀ k < 8, tm_lc k < 999) (z / 2 % 8) (by omega)
  --> this : tm_lc (z / 2 % 8) < 999
  have : tm_lc (z / 2 % 8) + X.norm x + Y.norm y ≤ lvl X Y z thr x y + thr + 31232 := by unfold lvl tm_base Store.norm; /-> ⊢ tm_lc (z / 2 % 8) + tm_norm (X.N x) + tm_norm (Y.N y) ≤ tm_norm (X.N x) + tm_norm (Y.N y) - (thr + 31232 - tm_lc (z / 2 % 8)) + thr + 31232 -/ omega
  rify at this; /-> this : ↑(tm_lc (z / 2 % 8)) + ↑(X.norm x) + ↑(Y.norm y) ≤ ↑(lvl X Y z thr x y) + ↑thr + 31232 -/ linarith

theorem first_eq (e : OpEq d X Y Z τ) (hw : d.w o = w) (ht : τ.cut w % 65536 = thr) : ∃ t k, τ.first o = tm_enc t k ∧
    (t < 65536 → tot d (rest X Y Z) w thr * P ((thr - 1536) / 64 - 512) ≤ mg t ∧ (k = 0 → tot d (mu X Y Z) w thr = 0)) := by
  obtain ⟨k, hk, hT⟩ : ∃ k, (k = 0 → tot d (mu X Y Z) w thr = 0) ∧ τ.first o = tm_first (k * 281474976710656 + tot d (rest X Y Z) w thr) thr (d.runs w) := by
    refine ⟨tot d (fun z t x y => if mu X Y Z z t x y = 0 then 0 else 1) w thr, by simp [tot, nth], ?_⟩
    --> ⊢ τ.first o = tm_first (tot d (fun z t x y => if mu X Y Z z t x y = 0 then 0 else 1) w thr * 281474976710656 + tot d (rest X Y Z) w thr) thr (d.runs w)
    simp only [e.first, e.runs, e.sweep, scan_eq e, hw, ht, tot, sum_mul, ← sum_add_distrib, if_true, zero_add]; split_ifs with h
    --> h : d.runs w = 0
    --> ⊢ 0 = tm_first (∑ x ∈ range (d.runs w), ∑ x_1 ∈ range (tm_len (d.z w x)), (nth d … (d.z w x) thr x_1 * 281474976710656 + nth d (rest X Y Z) (d.z w x) thr x_1)) thr (d.runs w)
    · simp [h, tm_first, tm_enc]
    --> h : ¬d.runs w = 0
    --> ⊢ tm_first (∑ x ∈ range (d.runs w), ∑ x_1 ∈ range (tm_len (d.run x (d.u w) (d.v w))), ((if nth d (mu X Y Z) (d.run x (d.u w) (d.v w)) thr x_1 = 0 then 0 else 1) * 281474976710656 + nth d (rest X Y Z) (d.run x (d.u w) (d.v w)) thr x_1)) thr (d.runs w) = tm_first (∑ x ∈ range (d.runs w), ∑ x_1 ∈ range (tm_len (d.z w x)), (nth d … (d.z w x) thr x_1 * 281474976710656 + nth d (rest X Y Z) (d.z w x) thr x_1)) thr (d.runs w)
    rfl
  refine ⟨_, _, hT, fun h => ?_⟩; by_cases hn : 2047 < d.runs w; rw [if_pos hn] at h; /-> h : 65536 < 65536;  hn : 2047 < d.runs w  ⊢ … ≤ mg (if 2047 < d.runs w then 65536 else if (k * 281474976710656 + tot d (rest X Y Z) w thr) % 281474976710656 = 0 then 0 else max (tm_lg ((k * 281474976710656 + tot d (rest X Y Z) w thr) % 281474976710656) + thr - 1536) 1) ∧ ((k * 281474976710656 + tot d (rest X Y Z) w thr) / 281474976710656 = 0 → tot d (mu X Y Z) w thr = 0) -/ omega
  --> h : (if 2047 < d.runs w then 65536 else if (k * 281474976710656 + tot d (rest X Y Z) w thr) % 281474976710656 = 0 then 0 else max (tm_lg ((k * 281474976710656 + tot d (rest X Y Z) w thr) % 281474976710656) + thr - 1536) 1) < 65536
  --> hn : ¬2047 < d.runs w
  --> ⊢ … ≤ mg (if 2047 < d.runs w then 65536 else if (k * 281474976710656 + tot d (rest X Y Z) w thr) % 281474976710656 = 0 then 0 else max (tm_lg ((k * 281474976710656 + tot d (rest X Y Z) w thr) % 281474976710656) + thr - 1536) 1) ∧ ((k * 281474976710656 + tot d (rest X Y Z) w thr) / 281474976710656 = 0 → tot d (mu X Y Z) w thr = 0)
  have : tot d (rest X Y Z) w thr ≤ _ := sum_le_card_nsmul _ _ (119 * 1073741824) fun _ _ => (sum_le_sum fun _ _ => le_rest.1).trans (by simp [tm_len]; /-> x✝ : x✝¹ ∈ range (d.runs w)  ⊢ min (d.z w x✝¹ / 16 % 128) 119 * 1073741824 ≤ 127775277056 -/ omega)
  --> this : tot d (rest X Y Z) w thr ≤ #(range (d.runs w)) • (119 * 1073741824)
  clear h hT; generalize tot d (rest X Y Z) w thr = s at *
  --> s : ℕ;  this : s ≤ #(range (d.runs w)) • (119 * 1073741824)
  --> ⊢ ↑s * P ((↑thr - 1536) / 64 - 512) ≤ mg (if 2047 < d.runs w then 65536 else if (k * 281474976710656 + s) % 281474976710656 = 0 then 0 else max (tm_lg ((k * 281474976710656 + s) % 281474976710656) + thr - 1536) 1) ∧ ((k * 281474976710656 + s) / 281474976710656 = 0 → tot d (mu X Y Z) w thr = 0)
  simp at this; rw [if_neg hn, Nat.mul_add_mod_of_lt (by omega)]
  --> this : s ≤ d.runs w * 127775277056
  --> ⊢ ↑s * P ((↑thr - 1536) / 64 - 512) ≤ mg (if s = 0 then 0 else max (tm_lg s + thr - 1536) 1) ∧ …
  refine ⟨?_, by omega⟩
  --> ⊢ ↑s * P ((↑thr - 1536) / 64 - 512) ≤ mg (if s = 0 then 0 else max (tm_lg s + thr - 1536) 1)
  split_ifs with s0; /-> s0 : s = 0  ⊢ ↑s * P ((↑thr - 1536) / 64 - 512) ≤ mg 0 -/ simp [s0]
  --> s0 : ¬s = 0  ⊢ ↑s * P ((↑thr - 1536) / 64 - 512) ≤ mg (max (tm_lg s + thr - 1536) 1)
  have p := P_pos ((thr - 1536) / 64 - 512)
  --> p : 0 < P ((↑thr - 1536) / 64 - 512)
  grw [le_lg s, ← P_add]; /-> ⊢ P (↑(tm_lg s) / 64 + ((↑thr - 1536) / 64 - 512)) ≤ mg (max (tm_lg s + thr - 1536) 1) -/ exact le_mg (by push_cast; /-> ⊢ ↑(tm_lg s) / 64 + ((↑thr - 1536) / 64 - 512) ≤ (↑(tm_lg s) + ↑thr - 1536) / 64 - 512 -/ linarith)

theorem list_eq (e : OpEq d X Y Z τ) (ok : τ.ok = 1) (ho : o < τ.a) (hw : τ.Q o / 4294967296 = w) (ht : τ.Q o % 65536 = thr) (G : ℕ → M) :
    ∑ l ∈ range (τ.C (τ.A (o + 1)) - τ.C (τ.A o)), G (τ.E (τ.C (τ.A o) + l)) = tot d (terms X Y Z G) w thr := by
  have A := preA e ok; have C := preC e ok
  --> A : Pre τ.a (fun x => τ.runs (τ.Q x / 4294967296)) τ.A τ.Ao τ.At
  --> C : Pre τ.m (fun x => tm_pop (τ.M x)) τ.C τ.Co τ.Ct
  rw [A.succ, C.add, Nat.add_sub_cancel_left, sum_sum, hw, e.runs]; refine sum_congr rfl fun r hr => ?_
  --> r : ℕ;  hr : r ∈ range (d.runs w)
  --> ⊢ ∑ j ∈ range (tm_pop (τ.M (τ.A o + r))), G (τ.E (τ.C (τ.A o) + (∑ k ∈ range r, tm_pop (τ.M (τ.A o + k)) + j))) = ∑ i ∈ range (tm_len (d.z w r)), nth d (terms X Y Z G) (d.z w r) thr i
  rw [mem_range, ← e.runs, ← hw] at hr
  --> hr : r < τ.runs (τ.Q o / 4294967296)
  have := A.le ho; have := e.m
  --> this✝ : τ.A o + τ.runs (τ.Q o / 4294967296) ≤ τ.A τ.a;  this : τ.m = τ.A τ.a
  simp only [← add_assoc, ← C.add]; /-> ⊢ ∑ x ∈ range (tm_pop (τ.M (τ.A o + r))), G (τ.E (τ.C (τ.A o + r) + x)) = … -/ exact run_eq e ok (by omega) ⟨by rw [e.An, e.O]; exact A.near ho hr rfl, by simp [e.run, hw, Op.z], ht⟩ G

end
end Tm.I
end

section -- Tm.Op
/-! Any op is sound if its terms are. -/
namespace Tm.I
noncomputable section
open Numerics Finset
variable {d : Op} {X Y : Store} {Z : Kind} {τ : Tabs} {o w r c z thr x y n : ℕ} {term : ℕ → ℕ → ℕ → ℕ → ℤ}

def Good (r c : ℕ) (W : Tile) (n : ℕ) (f : ℕ → ℕ → ℕ → ℤ) : Prop := ∀ g, 86 ≤ g ∧ g < 1024 → ∀ a < r, ∀ b < c, Near (f g a b - W a b / u g) n
/-- W is the total of the listed terms. -/
def Has (r c : ℕ) (A : Tile) (e : ℝ) (v : (ℝ × WithTop ℝ) × ℕ × (ℕ → ℕ → ℕ → ℤ)) : Prop :=
  ∃ W, (fro W, ((fro (A - W) - e : ℝ) : WithTop ℝ)) ≤ v.1 ∧ (v.1.2 ≠ ⊤ → Good r c W v.2.1 v.2.2)
theorem Has.small {A e} (h : fro A ≤ e) : Has r c A e 0 := ⟨0, ⟨fro_zero.le, WithTop.coe_le_coe.2 (by simpa)⟩, fun _ _ _ _ _ _ _ => .of (by simp)⟩
theorem Has.sum {A : ℕ → _} {e : ℕ → _} {v : ℕ → _} (h : ∀ i < n, Has r c (A i) (e i) (v i)) : Has r c (∑ i ∈ range n, A i) (∑ i ∈ range n, e i) (∑ i ∈ range n, v i) := by
  induction' n with n ih; /-> h : ∀ i < 0, Has r c (A i) (e i) (v i)  ⊢ Has r c (∑ i ∈ range 0, A i) (∑ i ∈ range 0, e i) (∑ i ∈ range 0, v i) -/ exact .small fro_zero.le
  --> ih : (∀ i < n, Has r c (A i) (e i) (v i)) → Has r c (∑ i ∈ range n, A i) (∑ i ∈ range n, e i) (∑ i ∈ range n, v i)
  --> h : ∀ i < n + 1, Has r c (A i) (e i) (v i)
  --> ⊢ Has r c (∑ i ∈ range (n + 1), A i) (∑ i ∈ range (n + 1), e i) (∑ i ∈ range (n + 1), v i)
  obtain ⟨U, h1, h2⟩ := ih fun i _ => h i (by omega)
  --> U : Tile;  h1 : (fro U, ↑(fro (∑ i ∈ range n, A i - U) - ∑ i ∈ range n, e i)) ≤ (∑ i ∈ range n, v i).1
  --> h2 : (∑ i ∈ range n, v i).1.2 ≠ ⊤ → Good r c U (∑ i ∈ range n, v i).2.1 (∑ i ∈ range n, v i).2.2
  obtain ⟨V, h3, h4⟩ := h n (by simp)
  --> V : Tile;  h3 : (fro V, ↑(fro (A n - V) - e n)) ≤ (v n).1
  --> h4 : (v n).1.2 ≠ ⊤ → Good r c V (v n).2.1 (v n).2.2
  simp only [sum_range_succ]
  --> ⊢ Has r c (∑ i ∈ range n, A i + A n) (∑ i ∈ range n, e i + e n) (∑ i ∈ range n, v i + v n)
  refine ⟨U + V, le_trans ⟨fro_add .., WithTop.coe_le_coe.2 ?_⟩ (add_le_add h1 h3), fun t g hg a ha b hb => ((h2 (WithTop.add_ne_top.1 t).1 g hg a ha b hb).add (h4 (WithTop.add_ne_top.1 t).2 g hg a ha b hb)).eq (by simp; /-> t : (∑ i ∈ range n, v i + v n).1.2 ≠ ⊤;  g : ℕ;  hg : 86 ≤ g ∧ g < 1024;  a : ℕ;  ha : a < r;  b : ℕ;  hb : b < c  ⊢ ↑((∑ i ∈ range n, v i).2.2 g a b) - U a b / u g + (↑((v n).2.2 g a b) - V a b / u g) = ↑((∑ i ∈ range n, v i).2.2 g a b) + ↑((v n).2.2 g a b) - (U a b + V a b) / u g -/ ring)⟩
  --> ⊢ fro (∑ i ∈ range n, A i + A n - (U + V)) - (∑ i ∈ range n, e i + e n) ≤ (fun x1 x2 => x1 + x2) (fro (∑ i ∈ range n, A i - U) - ∑ i ∈ range n, e i) (fro (A n - V) - e n)
  grw [add_sub_add_comm, fro_add]; dsimp; /-> ⊢ fro (∑ i ∈ range n, A i - U) + fro (A n - V) - (∑ i ∈ range n, e i + e n) ≤ fro (∑ i ∈ range n, A i - U) - ∑ i ∈ range n, e i + (fro (A n - V) - e n) -/ linarith
variable (X Y Z term) in
def item (e : ℕ) := let x := tm_x e; let y := tm_y e; (st (tm_leaf e (X.H x) (X.N x) (Y.H y) (Z.full (Y.N y))), Z.delta, term (Z.desc e (X.H x) (Y.H y) (X.B x) (Y.B y)))
theorem item_eq {j nx ny px py e} (he : tm_item j z thr x y nx ny = e) (hx : x < 67108864) (h1 : tm_need (tm_norm nx + tm_norm ny - tm_base z thr) nx = px)
    (h2 : tm_need (tm_norm nx + tm_norm ny - tm_base z thr) ny = py) (hj : j < max (px * py) 1) : e % 16 = z % 16 ∧ tm_x e = x ∧ tm_y e = y ∧
    (px * py ≠ 0 → e / 16 % 4 = j / py ∧ e / 64 % 4 = j % py ∧ j / py < px ∧ j % py < py ∧ (j = px * py - 1 → e / 256 % 2 = 1 ∧ j / py + 1 = px ∧ j % py + 1 = py)) := by
  have : ∀ px ≤ 4, ∀ py ≤ 4, ∀ j < max (px * py) 1, ∀ c, c = (if px * py ≤ 1 then 16 else j / py + j % py * 4 + if j + 1 = px * py then 16 else 0) → decide (c < 32 ∧
    (px * py ≠ 0 → c % 4 = j / py ∧ c / 4 % 4 = j % py ∧ j / py < px ∧ j % py < py ∧ (j = px * py - 1 → c / 16 = 1 ∧ j / py + 1 = px ∧ j % py + 1 = py))) := by simp only [forall_eq]; decide
  simp only [tm_item, h1, h2, if_pos hx] at he
  --> he : z % 16 + (if px * py ≤ 1 then 16 else j / py + j % py * 4 + if j + 1 = px * py then 16 else 0) * 16 + x * 2048 + y * 137438953472 = e
  generalize ec : ite (_ ≤ 1) 16 _ = c at he
  --> c : ℕ;  ec : (if px * py ≤ 1 then 16 else j / py + j % py * 4 + if j + 1 = px * py then 16 else 0) = c
  --> he : z % 16 + c * 16 + x * 2048 + y * 137438953472 = e
  have ⟨l, h⟩ := of_decide_eq_true (this px (h1 ▸ (need_le ..).1) py (h2 ▸ (need_le ..).1) j hj c ec.symm); clear * - l h he hx
  --> l : c < 32
  --> h : px * py ≠ 0 → c % 4 = j / py ∧ c / 4 % 4 = j % py ∧ j / py < px ∧ j % py < py ∧ (j = px * py - 1 → c / 16 = 1 ∧ j / py + 1 = px ∧ j % py + 1 = py)
  have := (dm (n := e) 2048 (x + y * 67108864) (z % 16 + c * 16)).1
  --> this : e / 2048 = x + y * 67108864
  refine ⟨by clear h; omega, by rw [tm_x, this]; clear h; omega, by rw [tm_y]; clear h; omega, ?_⟩
  --> ⊢ px * py ≠ 0 → …
  rw [(dm (n := e) 16 (c + (x * 32 + y * 2 ^ 31) * 4) (z % 16)).1, (dm (n := e) 64 (c / 4 + (x * 8 + y * 2 ^ 29) * 4) (z % 16 + c % 4 * 16)).1,
    (dm (n := e) 256 (c / 16 + (x * 4 + y * 2 ^ 28) * 2) (z % 16 + c % 16 * 16)).1]
  --> ⊢ px * py ≠ 0 → (c + (x * 32 + y * 2 ^ 31) * 4) % 4 = j / py ∧ (c / 4 + (x * 8 + y * 2 ^ 29) * 4) % 4 = j % py ∧ j / py < px ∧ j % py < py ∧ (j = px * py - 1 → (c / 16 + (x * 4 + y * 2 ^ 28) * 2) % 2 = 1 ∧ j / py + 1 = px ∧ j % py + 1 = py)
  simpa only [Nat.add_mul_mod_self_right, show c / 16 % 2 = c / 16 by omega] using h
variable (X Y Z r c z thr x y term) in
def Cand (A : Tile) := Has r c ((sv (z % 16) : ℝ) • A) (rest X Y Z z thr x y * P ((thr - 1536) / 64 - 512)) (terms X Y Z (item X Y Z term) z thr x y)

theorem and_sum {Q : ℕ → Prop} {f g : ℕ → ℝ} (h : ∀ p < n, Q p ∧ f p = g p) : (∀ p < n, Q p) ∧ ∑ p ∈ range n, f p = ∑ p ∈ range n, g p :=
  ⟨fun p hp => (h p hp).1, sum_congr rfl fun p hp => (h p (mem_range.1 hp)).2⟩
variable [Nums]
theorem cand {k T} (hX : Encl X x r k T) (z2 : 2 ≤ z % 16) (β : Tile →+ Tile) (γ : ℕ → Tile →+ Tile) (hZ : tm_norm (Z.full (Y.N y)) = Y.norm y)
    (hn : tm_has (Z.full (Y.N y)) = tm_np (Y.H y)) (hβ : ∀ V, fro (β V) ≤ fro V * mg (Y.norm y)) (hγ : tm_np (Y.H y) ≠ 0 → ∀ V, Graded (fro V) (Y.H y) (Z.full (Y.N y)) (β V) (γ · V))
    (ht : ∀ e, e % 16 = z % 16 → tm_np (X.H x) * tm_np (Y.H y) = 0 ∨ e / 16 % 4 < tm_np (X.H x) ∧ e / 64 % 4 < tm_np (Y.H y) →
      Good r c (if tm_np (X.H x) * tm_np (Y.H y) = 0 then 0 else (sv (e % 16) : ℝ) • γ (e / 64 % 4) (plane X x (e / 16 % 4)))
        Z.delta (term (Z.desc e (X.H x) (Y.H y) (X.B x) (Y.B y)))) : Cand X Y Z r c z thr x y term (β (crop r k T)) := by
  have B {V W s t} (h : fro V ≤ 1 * mg s) (e : fro W ≤ fro V * mg t) : fro ((sv (z % 16) : ℝ) • W) ≤ bnd z s t := by
    have := mg_nonneg t; /-> this : 0 ≤ mg t -/ grw [fro_smul, e, h, one_mul, bnd]
  have all := B (hX.norm.trans (one_mul _).ge) (hβ _)
  --> all : fro (↑(sv (z % 16)) • β (crop r k T)) ≤ bnd z (X.norm x) (Y.norm y)
  unfold Cand terms; by_cases m : mu X Y Z z thr x y = 0
  --> m : mu X Y Z z thr x y = 0
  --> ⊢ Has r c (↑(sv (z % 16)) • β (crop r k T)) (↑(rest X Y Z z thr x y) * P ((↑thr - 1536) / 64 - 512)) (∑ j ∈ range (mu X Y Z z thr x y), item X Y Z term (tm_item j z thr x y (X.N x) (Z.full (Y.N y))))
  · rw [m]; /-> ⊢ Has r c (↑(sv (z % 16)) • β (crop r k T)) … (∑ j ∈ range 0, …) -/ exact .small (all.trans (le_rest.2 m))
  --> m : ¬mu X Y Z z thr x y = 0
  --> ⊢ Has r c (↑(sv (z % 16)) • β (crop r k T)) (↑(rest X Y Z z thr x y) * P ((↑thr - 1536) / 64 - 512)) (∑ j ∈ range (mu X Y Z z thr x y), item X Y Z term (tm_item j z thr x y (X.N x) (Z.full (Y.N y))))
  simp only [rest, ne_eq, m, not_false_eq_true, or_true, if_true, Nat.cast_zero, zero_mul]
  --> ⊢ Has r c (↑(sv (z % 16)) • β (crop r k T)) 0 …
  have ⟨_, nx, zx⟩ := need_le (lvl X Y z thr x y) (X.N x); have ⟨_, ny, zy⟩ := need_le (lvl X Y z thr x y) (Z.full (Y.N y))
  --> left✝¹ : tm_need (lvl X Y z thr x y) (X.N x) ≤ 4
  --> nx : tm_need (lvl X Y z thr x y) (X.N x) ≤ tm_has (X.N x)
  --> zx : tm_need (lvl X Y z thr x y) (X.N x) = 0 ↔ tm_has (X.N x) = 0
  --> left✝ : tm_need (lvl X Y z thr x y) (Z.full (Y.N y)) ≤ 4
  --> ny : tm_need (lvl X Y z thr x y) (Z.full (Y.N y)) ≤ tm_has (Z.full (Y.N y))
  --> zy : tm_need (lvl X Y z thr x y) (Z.full (Y.N y)) = 0 ↔ tm_has (Z.full (Y.N y)) = 0
  generalize ex : tm_need _ (X.N x) = px, ey : tm_need _ (Z.full _) = py at *
  --> px py : ℕ;  ex : tm_need (lvl X Y z thr x y) (X.N x) = px
  --> ey : tm_need (lvl X Y z thr x y) (Z.full (Y.N y)) = py;  left✝¹ : px ≤ 4;  nx : px ≤ tm_has (X.N x)
  --> zx : px = 0 ↔ tm_has (X.N x) = 0;  left✝ : py ≤ 4;  ny : py ≤ tm_has (Z.full (Y.N y))
  --> zy : py = 0 ↔ tm_has (Z.full (Y.N y)) = 0
  replace m : mu X Y Z z thr x y = max (px * py) 1 := by simp only [mu, tm_mult, ex, ey] at m ⊢; clear * - m; /-> m : ¬(if z % 16 < 2 ∨ tm_norm (X.N x) = 0 ∨ tm_norm (Y.N y) = 0 ∨ lvl X Y z thr x y ≤ 1536 then 0 else max (px * py) (if lvl X Y z thr x y < 1920 then 0 else 1)) = 0  ⊢ (if z % 16 < 2 ∨ tm_norm (X.N x) = 0 ∨ tm_norm (Y.N y) = 0 ∨ lvl X Y z thr x y ≤ 1536 then 0 else max (px * py) (if lvl X Y z thr x y < 1920 then 0 else 1)) = max (px * py) 1 -/ split_ifs at m ⊢ <;> omega
  simp only [hX.gr.np, hn] at nx ny zx zy
  --> nx : px ≤ tm_np (X.H x);  ny : py ≤ tm_np (Y.H y);  zx : px = 0 ↔ tm_np (X.H x) = 0
  --> zy : py = 0 ↔ tm_np (Y.H y) = 0
  have z0 : tm_np (X.H x) * tm_np (Y.H y) = 0 ↔ px * py = 0 := by simp only [mul_eq_zero, zx, zy]
  let V j := if px * py = 0 then 0 else (sv (z % 16) : ℝ) • γ (j % py) (plane X x (j / py))
  rw [m]; clear m zx zy
  --> ⊢ Has r c (↑(sv (z % 16)) • β (crop r k T)) 0 (∑ j ∈ range (max (px * py) 1), …)
  convert Has.sum (A := fun j => V j + if j = px * py - 1 then (sv (z % 16) : ℝ) • β (crop r k T) - ∑ j ∈ range (max (px * py) 1), V j else 0) (e := 0) fun j hj => ?_ using 1
  --> ⊢ ↑(sv (z % 16)) • β (crop r k T) = ∑ i ∈ range (max (px * py) 1), (V i + if i = px * py - 1 then ↑(sv (z % 16)) • β (crop r k T) - ∑ j ∈ range (max (px * py) 1), V j else 0)
  · rw [sum_add_distrib, sum_ite_eq', if_pos (mem_range.2 (by omega)), add_sub_cancel]
  --> ⊢ 0 = ∑ i ∈ range (max (px * py) 1), 0 i
  · simp
  --> j : ℕ;  hj : j < max (px * py) 1
  --> ⊢ Has r c (V j + if j = px * py - 1 then ↑(sv (z % 16)) • β (crop r k T) - ∑ j ∈ range (max (px * py) 1), V j else 0) (0 j) (item X Y Z term …)
  by_cases hx : x < 67108864; swap
  --> hx : ¬x < 67108864
  · simp only [tm_item, if_neg hx, item, tm_leaf, if_true]; /-> ⊢ Has r c … (0 j) (st 2147483648, Z.delta, term (Z.desc 0 (X.H (tm_x 0)) (Y.H (tm_y 0)) (X.B (tm_x 0)) (Y.B (tm_y 0)))) -/ exact ⟨0, ⟨fro_zero.le, le_top⟩, fun h => (h rfl).elim⟩
  --> hx : x < 67108864
  generalize he : tm_item j z thr x y _ _ = e
  --> e : ℕ;  he : tm_item j z thr x y (X.N x) (Z.full (Y.N y)) = e  ⊢ Has r c … (0 j) (item X Y Z term e)
  obtain ⟨e1, e2, e3, e4⟩ := item_eq he hx (hZ ▸ ex) (hZ ▸ ey) hj
  --> e1 : e % 16 = z % 16;  e2 : tm_x e = x;  e3 : tm_y e = y
  --> e4 : px * py ≠ 0 → e / 16 % 4 = j / py ∧ e / 64 % 4 = j % py ∧ j / py < px ∧ j % py < py ∧ (j = px * py - 1 → e / 256 % 2 = 1 ∧ j / py + 1 = px ∧ j % py + 1 = py)
  have bm (s t) : bnd z s t ≤ fine (tm_mul e s t) := by grw [← bnd_mul, bnd, bnd, e1]
  specialize ht e e1
  --> ht : tm_np (X.H x) * tm_np (Y.H y) = 0 ∨ e / 16 % 4 < tm_np (X.H x) ∧ e / 64 % 4 < tm_np (Y.H y) → Good r c (if tm_np (X.H x) * tm_np (Y.H y) = 0 then 0 else ↑(sv (e % 16)) • (γ (e / 64 % 4)) (plane X x (e / 16 % 4))) Z.delta (term (Z.desc e (X.H x) (Y.H y) (X.B x) (Y.B y)))
  simp only [item, e1, e2, e3, tm_leaf, if_neg (show e ≠ 0 by omega), hX.gr.np, hn, z0, hZ, ← Store.norm.eq_1] at ht ⊢
  --> ht : px * py = 0 ∨ … → Good r c (if px * py = 0 then 0 else ↑(sv (z % 16)) • …) Z.delta …  ⊢ (long)
  by_cases p : px * py = 0
  --> p : px * py = 0  ⊢ (long)
  · refine ⟨0, ?_, fun _ => by simpa only [if_pos p] using ht (.inl p)⟩
    simp only [V, if_pos p, if_pos (show j = px * py - 1 by omega), st_mk]; simp [fine_nonneg]; /-> ⊢ ↑(fro (↑(sv (z % 16)) • β (crop r k T))) ≤ inf (tm_mul e (X.norm x) (Y.norm y)) -/ exact (WithTop.coe_le_coe.2 (all.trans (bm ..))).trans (le_inf _)
  --> p : ¬px * py = 0  ⊢ (long)
  have py0 := Nat.pos_of_ne_zero (right_ne_zero_of_mul p)
  --> py0 : 0 < py  ⊢ (long)
  obtain ⟨e4, e5, l1, l2, last⟩ := e4 p
  --> e4 : e / 16 % 4 = j / py;  e5 : e / 64 % 4 = j % py;  l1 : j / py < px;  l2 : j % py < py
  --> last : j = px * py - 1 → e / 256 % 2 = 1 ∧ j / py + 1 = px ∧ j % py + 1 = py  ⊢ (long)
  specialize hγ (by omega); simp only [V, if_neg p, st_mk, e4, e5, max_eq_left (Nat.one_le_iff_ne_zero.2 p)] at ht ⊢
  --> hγ : ∀ (V : Tile), Graded (fro V) (Y.H y) (Z.full (Y.N y)) (β V) fun x => (γ x) V
  --> ht : px * py = 0 ∨ j / py < tm_np (X.H x) ∧ j % py < tm_np (Y.H y) → Good r c (↑(sv (z % 16)) • (γ (j % py)) (plane X x (j / py))) Z.delta …
  --> ⊢ (long)
  refine ⟨_, ⟨(B (hX.gr.abs _ (l1.trans_le nx)) ((hγ _).abs _ (l2.trans_le ny))).trans (bm ..), (WithTop.coe_le_coe.2 ?_).trans (le_inf _)⟩, fun _ => ht (by omega)⟩
  rw [add_sub_cancel_left]; by_cases l : j = px * py - 1; swap; /-> l : ¬j = px * py - 1  ⊢ fro (if j = px * py - 1 then ↑(sv (z % 16)) • β (crop r k T) - ∑ j ∈ range (px * py), ↑(sv (z % 16)) • (γ (j % py)) (plane X x (j / py)) else 0) - 0 j ≤ fine (if e / 256 % 2 = 1 then tm_add (tm_mul e (X.norm x) (tm_tail (Y.H y) (Z.full (Y.N y)) (j % py + 1))) (tm_mul e (tm_tail (X.H x) (X.N x) (j / py + 1)) (Y.norm y)) else 0) -/ simp [l, fine_nonneg]
  --> l : j = px * py - 1
  --> ⊢ fro (if j = px * py - 1 then ↑(sv (z % 16)) • β (crop r k T) - ∑ j ∈ range (px * py), ↑(sv (z % 16)) • (γ (j % py)) (plane X x (j / py)) else 0) - 0 j ≤ fine (if e / 256 % 2 = 1 then tm_add (tm_mul e (X.norm x) (tm_tail (Y.H y) (Z.full (Y.N y)) (j % py + 1))) (tm_mul e (tm_tail (X.H x) (X.N x) (j / py + 1)) (Y.norm y)) else 0)
  simp only [last l, if_pos l, if_true]
  --> ⊢ fro (↑(sv (z % 16)) • β (crop r k T) - …) - 0 j ≤ fine (tm_add (tm_mul e (X.norm x) (tm_tail (Y.H y) (Z.full (Y.N y)) py)) (tm_mul e (tm_tail (X.H x) (X.N x) px) (Y.norm y)))
  grw [← fine_add, ← bm, ← bm, ← B ((hX.top nx).trans (one_mul _).ge) ((hγ _).tail (fro_nonneg _) ny), ← B (hX.gr.tail zero_le_one nx) (hβ _), ← fro_add]
  --> ⊢ … ≤ fro (↑(sv (z % 16)) • (β (∑ q ∈ range px, plane X x q) - ∑ q ∈ range py, (γ q) (∑ q ∈ range px, plane X x q)) + ↑(sv (z % 16)) • β (crop r k T - ∑ q ∈ range px, plane X x q))
  have : ∑ j ∈ range (px * py), (sv (z % 16) : ℝ) • γ (j % py) (plane X x (j / py)) = (sv (z % 16) : ℝ) • ∑ q ∈ range py, γ q (∑ p ∈ range px, plane X x p) := by
    simp only [sum_grid, map_sum, smul_sum, V]; rw [sum_comm]; congr! 2 with q hq p
    --> q : ℕ;  hq : q ∈ range py;  p : ℕ;  a✝ : p ∈ range px
    --> ⊢ ↑(sv (z % 16)) • (γ ((p * py + q) % py)) (plane X x ((p * py + q) / py)) = ↑(sv (z % 16)) • (γ q) (plane X x p)
    simp [mul_comm p, Nat.mul_add_div py0, Nat.div_eq_of_lt, Nat.mod_eq_of_lt, mem_range.1 hq]
  rw [this]; /-> ⊢ fro (↑(sv (z % 16)) • β (crop r k T) - ↑(sv (z % 16)) • ∑ q ∈ range py, (γ q) (∑ p ∈ range px, plane X x p)) - 0 j ≤ … -/ simp [smul_sub]

theorem op (e : OpEq d X Y Z τ) (ok : τ.ok = 1) (ho : d.At o w r c) (F : ℕ → ℕ → Tile)
    (hv : ∀ x < τ.a, τ.Q x / 4294967296 = w → ∀ h l, τ.G x = h → τ.C (τ.A x) = l → ∀ p < tm_np h, ∀ a < r, ∀ b < c, 2 ≤ d.mask w a b % 4 → letI f g := ∑ i ∈ range (tm_cnt h), term (τ.L (l + i)) g a b
      τ.value x l h p w a b ≡ f (tm_low h p) [ZMOD 72057594037927936] ∧ ∀ W, tm_np h = 1 ∧ tm_cnt h ≤ Z.short ∧ 192 ≤ tm_top h ∧ tm_top h ≤ tm_eu h →
      (∀ g, 86 ≤ g ∧ g < 1024 → Near (f g - W / u g) ↑(tm_cnt h * Z.delta)) →
      Two b (Z.two x l (tm_cnt h) (tm_eu h) w a (b / 2) (min (b / 2 * 2 + 1) (c - 1))) (W / u (tm_eu h)) (3 * tm_cnt h + 1))
    (hF : d.All w fun s x y => ∀ z thr, z % 16 = s → 2 ≤ z % 16 → Cand X Y Z r c z thr x y term (F x y)) (hZ : 2 ≤ Z.delta ∧ Z.short ≤ 255) :
    Encl τ.store o r c fun a b => sv (d.mask w a b % 4) * d.sum w fun x y => F x y a b := by
  have ⟨_, hw, hr, hc, r16, c16⟩ := ho
  --> left✝ : o < d.n;  hw : d.w o = w;  hr : d.rows w = r;  hc : d.cols w = c;  r16 : r ≤ 16;  c16 : c ≤ 16
  have lt := ok_lt e ok
  --> lt : τ.n < 67108864 ∧ τ.a < 16777216 ∧ τ.K τ.a < 8388608 ∧ τ.m < 1073741824
  have O : Out τ d.1 τ.cut (τ.C <| τ.A ·) (fun w _ => w) fun k w a n i b s =>
      let j := if i * 2 < n then τ.J (2 * k) else 0; let o := j / 4 % 67108864; let l := j / 268435456; let h := if i * 2 < n then τ.G o else 65536
      let m := if b < n then d.mask w a b % 4 else 0; let g := tm_eu h; let t := if tm_top h ≤ g then Z.two o l (tm_cnt h) g w a i (min (i * 2 + 1) (n - 1)) else 0
      if m < 2 then 134217728 else tm_neg m ((134217728 + if tm_top h ≤ g then s t % 268435456 * (tm_pw ((g - tm_top h) % 32) % 4294967296)
        else τ.wide (o - 0) (l - 0) (h - 0) (j % 4) (w - 0) (a - 0) (b - 0)) % 268435456) :=
    ⟨⟨e.n, by omega⟩, ⟨e.P, e.Pt, e.Po, by omega⟩, ⟨e.K, e.Kt, e.Ko, by omega⟩, e.Q, e.J, e.D, e.T, e.a, e.fro, e.norms, e.zeros, e.N, e.H, e.B⟩
  generalize ht : τ.cut w % 65536 = thr
  --> thr : ℕ;  ht : τ.cut w % 65536 = thr
  let A : Tile := fun a b => d.sum w (F · · a b)
  obtain ⟨W, hW, G⟩ : Has r c A (tot d (rest X Y Z) w thr * P ((thr - 1536) / 64 - 512)) (tot d (terms X Y Z (item X Y Z term)) w thr) := by
    rw [show A = tot d (fun z _ x y => (sv (z % 16) : ℝ) • F x y) w 0 by ext; /-> ⊢ A x✝¹ x✝ = tot d (fun z x x_1 y => ↑(sv (z % 16)) • F x_1 y) w 0 x✝¹ x✝ -/ simp [A, tot, nth, Op.sum]]
    --> ⊢ Has r c (tot d (fun z x x_1 y => ↑(sv (z % 16)) • F x_1 y) w 0) … …
    simp only [tot, Nat.cast_sum, sum_mul]; refine .sum fun m hm => .sum fun i hi => ?_
    --> m : ℕ;  hm : m < d.runs w;  i : ℕ;  hi : i < tm_len (d.z w m)
    --> ⊢ Has r c (nth d … (d.z w m) 0 i) (↑(nth d (rest X Y Z) (d.z w m) thr i) * P ((↑thr - 1536) / 64 - 512)) (nth d (terms X Y Z (item X Y Z term)) (d.z w m) thr i)
    obtain h | h := le_or_gt 2 (d.z w m % 16)
    --> h : 2 ≤ d.z w m % 16
    · exact hF m hm i hi h _ _ rfl h
    --> h : d.z w m % 16 < 2
    · simpa [nth, terms, rest, mu, h, sv, Nat.div_eq_of_lt h] using Has.small fro_zero.le
  have M (V : Tile) : fro (crop r c fun a b => sv (d.mask w a b % 4) * A a b - sv (d.mask w a b % 4) * V a b) ≤ fro (A - W) + fro (crop r c fun a b => if d.mask w a b % 4 < 2 then 0 else W a b - V a b) := by
    grw [← fro_add, ← mul_one (fro (_ + _))]; refine fro_mono zero_le_one fun a _ b _ => ?_
    --> a : ℕ;  x✝¹ : a < 16;  b : ℕ;  x✝ : b < 16
    --> ⊢ |crop r c (fun a b => …) a b| ≤ |(A - W + crop r c …) a b| * 1
    simp only [crop, Pi.add_apply]; split_ifs with _ h; simp [sv, Nat.div_eq_of_lt h]; swap; /-> _ : ¬(a < r ∧ b < c)  ⊢ |0| ≤ |(A - W) a b + 0| * 1 -/ simp
    --> _ : a < r ∧ b < c;  h : ¬d.mask w a b % 4 < 2
    --> ⊢ |↑(sv (d.mask w a b % 4)) * A a b - ↑(sv (d.mask w a b % 4)) * V a b| ≤ |(A - W) a b + (W a b - V a b)| * 1
    have := (by decide : ∀ m < 4, |sv m| ≤ 1) (d.mask w a b % 4) (by omega); rify at this
    --> this : |↑(sv (d.mask w a b % 4))| ≤ 1
    grw [← mul_sub, abs_mul, this]; /-> ⊢ 1 * |A a b - V a b| ≤ |(A - W) a b + (W a b - V a b)| * 1 -/ simp
  have C : fro (crop r c fun a b => if d.mask w a b % 4 < 2 then 0 else W a b) ≤ fro W := (fro_mono zero_le_one fun a _ b _ => by simp [crop]; split_ifs <;> simp).trans (mul_one (fro W)).le
  obtain ⟨t, k, e1, e2⟩ := first_eq e hw ht
  --> t k : ℕ;  e1 : τ.first o = tm_enc t k
  --> e2 : t < 65536 → ↑(tot d (rest X Y Z) w thr) * P ((↑thr - 1536) / 64 - 512) ≤ mg t ∧ (k = 0 → tot d (mu X Y Z) w thr = 0)
  obtain ⟨t', l, ⟨z, N⟩ | ⟨x, hx, N, hw, q1, q2⟩⟩ := O.act ho e1
  --> t' : ℕ;  l : t' < 65536 → t ≤ t';  z : k = 0;  N : t' < 65536 ∧ τ.N o = t' * 281474976710656
  · obtain ⟨e2, e3⟩ := e2 (by omega); specialize e3 z; simp [tot, nth] at e3
    --> e2 : ↑(tot d (rest X Y Z) w thr) * P ((↑thr - 1536) / 64 - 512) ≤ mg t
    --> e3 : ∀ i < d.runs w, ∀ i_1 < tm_len (d.z w i), mu X Y Z (d.z w i) thr (tm_x (d.z w i) + i_1 * d.sx) (tm_y (d.z w i) + i_1 * d.sy) = 0
    rw [show tot d (terms X Y Z (item X Y Z term)) w thr = 0 from sum_eq_zero fun r hr => sum_eq_zero fun i hi => by simp at hr hi; simp [nth, terms, e3 r hr i hi]] at hW
    --> hW : (fro W, ↑(fro (A - W) - ↑(tot d (rest X Y Z) w thr) * P ((↑thr - 1536) / 64 - 512))) ≤ 0.1
    grw [mg_eq, l N.1, ← mg_eq] at e2; specialize M 0; simp at M C
    --> e2 : ↑(tot d (rest X Y Z) w thr) * P ((↑thr - 1536) / 64 - 512) ≤ mg t'
    --> M : fro (crop r c fun a b => ↑(sv (d.mask w a b % 4)) * A a b) ≤ fro (A - W) + fro (crop r c fun a b => if d.mask w a b % 4 ≤ 1 then 0 else W a b)
    --> C : fro (crop r c fun a b => if d.mask w a b % 4 ≤ 1 then 0 else W a b) ≤ fro W
    exact (O.small ho N (M.trans (by linarith only [C, e2, show fro W ≤ 0 from hW.1, WithTop.coe_le_coe.1 hW.2]))).1
  --> t' : ℕ;  l : t' < 65536 → t ≤ t';  x : ℕ;  hx : x < τ.a;  N : τ.N o = τ.norms x
  --> hw : τ.Q x / 4294967296 = w;  q1 : τ.Q x % 65536 = τ.cut w % 65536
  --> q2 : tm_dec (τ.Q x / 65536 % 65536) = t'
  rw [ht] at q1; have H := e.G x; simp only [hw, q1, q2, hr, hc] at H
  --> q1 : τ.Q x % 65536 = thr
  --> H : τ.G x = tm_tile (τ.g8 (τ.C (τ.A x)) 0 (τ.C (τ.A (x + 1)))) (if τ.C (τ.A (x + 1)) - τ.C (τ.A x) < 65536 then t' else 65536) (τ.C (τ.A (x + 1)) - τ.C (τ.A x)) thr (τ.keep w thr) (r * c) Z.delta Z.guard Z.short
  obtain ⟨s1, s2, n4, ρ, rad, H⟩ := tile_eq H (Nat.lt_of_add_left_lt (O.np hx)) hZ
  --> s1 : τ.g8 (τ.C (τ.A x)) 0 (τ.C (τ.A (x + 1))) % 4294967296 < 2147483648
  --> s2 : (if τ.C (τ.A (x + 1)) - τ.C (τ.A x) < 65536 then t' else 65536) < 65536;  n4 : tm_np (τ.G x) ≤ 4
  --> ρ : ℝ
  --> rad : fine (τ.g8 (τ.C (τ.A x)) 0 (τ.C (τ.A (x + 1))) % 4294967296) + mg (if τ.C (τ.A (x + 1)) - τ.C (τ.A x) < 65536 then t' else 65536) + ρ ≤ mg (tm_rad (τ.G x))
  have n5 : 0 < tm_np (τ.G x) → 192 ≤ tm_top (τ.G x) := fun l => H.elim (l.ne' ·.1 |>.elim) fun ⟨_, _, h, _⟩ => h.2.2.2.1
  split_ifs at s2 rad with hn; swap; /-> hn : ¬τ.C (τ.A (x + 1)) - τ.C (τ.A x) < 65536;  s2 : 65536 < 65536;  rad : fine (τ.g8 (τ.C (τ.A x)) 0 (τ.C (τ.A (x + 1))) % 4294967296) + mg 65536 + ρ ≤ mg (tm_rad (τ.G x)) -/ omega
  --> hn : τ.C (τ.A (x + 1)) - τ.C (τ.A x) < 65536;  s2 : t' < 65536
  --> rad : fine (τ.g8 (τ.C (τ.A x)) 0 (τ.C (τ.A (x + 1))) % 4294967296) + mg t' + ρ ≤ mg (tm_rad (τ.G x))
  have hs := fold e hn; have L := e.L; simp only [e.leaf] at hs L
  --> L : ∀ (l : ℕ), τ.L l = Z.desc (τ.E l) (X.H (tm_x (τ.E l))) (Y.H (tm_y (τ.E l))) (X.B (tm_x (τ.E l))) (Y.B (tm_y (τ.E l)))
  --> hs : ∑ x_1 ∈ range (τ.C (τ.A (x + 1)) - τ.C (τ.A x)), st (tm_leaf (τ.E (τ.C (τ.A x) + x_1)) (X.H (tm_x (τ.E (τ.C (τ.A x) + x_1)))) (X.N (tm_x (τ.E (τ.C (τ.A x) + x_1)))) (Y.H (tm_y (τ.E (τ.C (τ.A x) + x_1)))) (Z.full (Y.N (tm_y (τ.E (τ.C (τ.A x) + x_1)))))) ≤ st (τ.g8 (τ.C (τ.A x)) 0 (τ.C (τ.A (x + 1))))
  simp only [← list_eq e ok hx hw q1, item, ← L, Prod.fst_sum, Prod.snd_sum (f := fun _ => (_, _)), sum_const, card_range, Good, Finset.sum_apply, smul_eq_mul] at hW G
  --> hW : … ≤ ∑ x_1 ∈ range (τ.C (τ.A (x + 1)) - τ.C (τ.A x)), st (tm_leaf (τ.E (τ.C (τ.A x) + x_1)) (X.H (tm_x (τ.E (τ.C (τ.A x) + x_1)))) (X.N (tm_x (τ.E (τ.C (τ.A x) + x_1)))) (Y.H (tm_y (τ.E (τ.C (τ.A x) + x_1)))) (Z.full (Y.N (tm_y (τ.E (τ.C (τ.A x) + x_1))))))
  obtain ⟨top, err⟩ := hW.trans hs
  --> top : (fro W, ↑(fro (A - W) - ↑(tot d (rest X Y Z) w thr) * P ((↑thr - 1536) / 64 - 512))).1 ≤ (st (τ.g8 (τ.C (τ.A x)) 0 (τ.C (τ.A (x + 1))))).1
  --> err : (fro W, ↑(fro (A - W) - ↑(tot d (rest X Y Z) w thr) * P ((↑thr - 1536) / 64 - 512))).2 ≤ (st (τ.g8 (τ.C (τ.A x)) 0 (τ.C (τ.A (x + 1))))).2
  replace G := G (ne_of_lt (by grw [← Prod.snd_sum, hs.2, st, inf, if_pos s1]; /-> ⊢ (fine (τ.g8 (τ.C (τ.A x)) 0 (τ.C (τ.A (x + 1))) / 4294967296), ↑(fine (τ.g8 (τ.C (τ.A x)) 0 (τ.C (τ.A (x + 1))) % 4294967296))).2 < ⊤ -/ simp))
  --> G : ∀ (g : ℕ), 86 ≤ g ∧ g < 1024 → ∀ a < r, ∀ b < c, Near (↑(∑ c ∈ range (τ.C (τ.A (x + 1)) - τ.C (τ.A x)), term (τ.L (τ.C (τ.A x) + c)) g a b) - W a b / u g) ↑((τ.C (τ.A (x + 1)) - τ.C (τ.A x)) * Z.delta)
  simp only [st, inf, if_pos s1, WithTop.coe_le_coe] at err
  --> err : fro (A - W) - … ≤ fine (τ.g8 (τ.C (τ.A x)) 0 (τ.C (τ.A (x + 1))) % 4294967296)
  replace e2 := (e2 ((l s2).trans_lt s2)).1; grw [mg_eq, l s2, ← mg_eq] at e2
  --> e2 : ↑(tot d (rest X Y Z) w thr) * P ((↑thr - 1536) / 64 - 512) ≤ mg t'
  replace rad : fro (A - W) + ρ ≤ mg (tm_rad (τ.G x)) := by linarith only [rad, err, e2]
  replace hv := hv x hx hw _ _ rfl rfl
  generalize eh : τ.G x = h, el : τ.C (τ.A x) = l at hv H G rad top n4; clear * - e O ho hx N hw n4 n5 M C rad top G H hv eh el lt r16 c16
  --> h l : ℕ;  eh : τ.G x = h;  el : τ.C (τ.A x) = l
  --> G : ∀ (g : ℕ), 86 ≤ g ∧ g < 1024 → ∀ a < r, ∀ b < c, Near (↑(∑ c ∈ range (τ.C (τ.A (x + 1)) - l), term (τ.L (l + c)) g a b) - W a b / u g) ↑((τ.C (τ.A (x + 1)) - l) * Z.delta)
  --> rad : fro (A - W) + ρ ≤ mg (tm_rad h);  top : … ≤ (st (τ.g8 l 0 (τ.C (τ.A (x + 1))))).1
  --> n4 : tm_np h ≤ 4
  suffices ∃ δ, 0 ≤ δ ∧ (tm_np h = 0 ∧ fro W ≤ ρ ∨ tm_np h ≠ 0 ∧ √↑(r * c) * δ ≤ ρ) ∧ ∀ a < r, ∀ b < c, 2 ≤ d.mask w a b % 4 → ∃ D : ℕ → ℤ, (∀ p < tm_np h, Dig (if tm_top h ≤ tm_eu h then
      half b (Z.two x l (tm_cnt h) (tm_eu h) w a (b / 2) (min (b / 2 * 2 + 1) (c - 1))) % 268435456 * (tm_pw ((tm_eu h - tm_top h) % 32) % 4294967296)
      else τ.wide x l h p w a b) (D p)) ∧ (tm_np h ≠ 0 → |∑ p ∈ range (tm_np h), D p * u (tm_ex h p) - W a b| ≤ δ) by
    obtain ⟨δ, δ0, h1, h2⟩ := this; choose! D h2 h3 using h2; subst eh el
    --> δ : ℝ;  δ0 : 0 ≤ δ;  D : ℕ → ℕ → ℕ → ℤ;  rad : fro (A - W) + ρ ≤ mg (tm_rad (τ.G x))
    --> n4 : tm_np (τ.G x) ≤ 4;  h1 : tm_np (τ.G x) = 0 ∧ fro W ≤ ρ ∨ tm_np (τ.G x) ≠ 0 ∧ √↑(r * c) * δ ≤ ρ
    --> h3 : ∀ a < r, ∀ b < c, 2 ≤ d.mask w a b % 4 → tm_np (τ.G x) ≠ 0 → |∑ p ∈ range (tm_np (τ.G x)), ↑(D a b p) * u (tm_ex (τ.G x) p) - W a b| ≤ δ
    --> G : ∀ (g : ℕ), 86 ≤ g ∧ g < 1024 → ∀ a < r, ∀ b < c, Near (↑(∑ c ∈ range (τ.C (τ.A (x + 1)) - τ.C (τ.A x)), term (τ.L (τ.C (τ.A x) + c)) g a b) - W a b / u g) ↑((τ.C (τ.A (x + 1)) - τ.C (τ.A x)) * Z.delta)
    --> top : … ≤ (st (τ.g8 (τ.C (τ.A x)) 0 (τ.C (τ.A (x + 1))))).1
    --> h2 : ∀ a < r, ∀ b < c, 2 ≤ d.mask w a b % 4 → ∀ p < tm_np (τ.G x), Dig (if tm_top (τ.G x) ≤ tm_eu (τ.G x) then half b (Z.two x (τ.C (τ.A x)) (tm_cnt (τ.G x)) (tm_eu (τ.G x)) w a (b / 2) (min (b / 2 * 2 + 1) (c - 1))) % 268435456 * (tm_pw ((tm_eu (τ.G x) - tm_top (τ.G x)) % 32) % 4294967296) else τ.wide x (τ.C (τ.A x)) (τ.G x) p w a b) (D a b p)
    refine (O.encl (V := fun a b => sv (d.mask w a b % 4) * ∑ p ∈ range (tm_np (τ.G x)), D a b p * u (tm_ex (τ.G x) p)) ho hx N hw ⟨n4, n5⟩ (fun a ha b hb => (and_sum (g := fun p => sv (d.mask w a b % 4) * (D a b p * u (tm_ex (τ.G x) p))) fun p hp => ?_).imp id
      (·.trans (mul_sum ..).symm)) ((M _).trans (rad.trans' (add_le_add le_rfl ?_)))).1
    --> a : ℕ;  ha : a < r;  b : ℕ;  hb : b < c;  p : ℕ;  hp : p < tm_np (τ.G x)  ⊢ (long)
    · have : b / 2 * 2 < c ∧ τ.J (2 * (τ.K x + p)) % 4 = p ∧ τ.J (2 * (τ.K x + p)) / 4 % 67108864 = x ∧ τ.J (2 * (τ.K x + p)) / 268435456 = τ.C (τ.A x) := by
        rw [(O.J_eq ho hx hw hp).1]; clear h1 H; /-> ⊢ b / 2 * 2 < c ∧ (p + x * 4 + τ.C (τ.A x) * 268435456) % 4 = p ∧ (p + x * 4 + τ.C (τ.A x) * 268435456) / 4 % 67108864 = x ∧ (p + x * 4 + τ.C (τ.A x) * 268435456) / 268435456 = τ.C (τ.A x) -/ omega
      obtain m | m := lt_or_ge (d.mask w a b % 4) 2; simp only [hb, m, if_true]; /-> m : d.mask w a b % 4 < 2  ⊢ (0 < 134217728 ∧ 134217728 < 268435456) ∧ tm_value 134217728 (tm_ex (τ.G x) p) = ↑(sv (d.mask w a b % 4)) * (↑(D a b p) * u (tm_ex (τ.G x) p)) -/ simp [tm_value, sv, Nat.div_eq_of_lt m]
      --> m : 2 ≤ d.mask w a b % 4  ⊢ (long)
      simpa +contextual only [this, hb, if_true, Nat.sub_zero] using (h2 a ha b hb m p hp).mask (d.mask w a b) (tm_ex (τ.G x) p)
    --> ⊢ fro (crop r c fun a b => if d.mask w a b % 4 < 2 then 0 else W a b - ∑ p ∈ range (tm_np (τ.G x)), ↑(D a b p) * u (tm_ex (τ.G x) p)) ≤ ρ
    obtain ⟨z, h⟩ | ⟨z, h⟩ := h1
    --> z : tm_np (τ.G x) = 0;  h : fro W ≤ ρ
    · simpa [z, Pi.sub_def] using C.trans h
    --> z : tm_np (τ.G x) ≠ 0;  h : √↑(r * c) * δ ≤ ρ
    grw [← h, show √↑(r * c) = fro (crop r c 1) by simp [fro_crop r16 c16]]; refine fro_mono δ0 fun a _ b _ => ?_
    --> a : ℕ;  x✝¹ : a < 16;  b : ℕ;  x✝ : b < 16  ⊢ |crop r c (fun a b => …) a b| ≤ |crop r c 1 a b| * δ
    unfold crop; split_ifs with h; swap; /-> h : ¬(a < r ∧ b < c)  ⊢ |0| ≤ |0| * δ -/ simp
    --> h : a < r ∧ b < c  ⊢ |… a b| ≤ |1 a b| * δ
    beta_reduce; split_ifs with m; /-> m : d.mask w a b % 4 < 2  ⊢ |0| ≤ |1 a b| * δ -/ simpa
    --> m : ¬d.mask w a b % 4 < 2
    --> ⊢ |W a b - ∑ p ∈ range (tm_np (τ.G x)), ↑(D a b p) * u (tm_ex (τ.G x) p)| ≤ |1 a b| * δ
    simpa [abs_sub_comm] using h3 a h.1 b h.2 (not_lt.1 m) z
  obtain ⟨z, rfl⟩ | ⟨p, ε, ⟨np, cnt, hε, he, H⟩, h1, h2⟩ := H
  --> z : tm_np h = 0;  rad : fro (A - W) + (st (τ.g8 l 0 (τ.C (τ.A (x + 1))))).1 ≤ mg (tm_rad h)
  --> ⊢ ∃ δ, 0 ≤ δ ∧ (tm_np h = 0 ∧ fro W ≤ (st (τ.g8 l 0 (τ.C (τ.A (x + 1))))).1 ∨ tm_np h ≠ 0 ∧ √↑(r * c) * δ ≤ (st (τ.g8 l 0 (τ.C (τ.A (x + 1))))).1) ∧ …
  · exact ⟨0, le_rfl, .inl ⟨z, top⟩, by simp [z]⟩
  --> p ε : ℕ;  np : tm_np h = p + 1;  cnt : tm_cnt h = τ.C (τ.A (x + 1)) - l
  --> hε : (τ.C (τ.A (x + 1)) - l) * Z.delta ≤ 262144500;  he : 192 ≤ tm_top h
  --> H : tm_top h ≤ tm_eu h ∧ p = 0 ∧ τ.C (τ.A (x + 1)) - l ≤ Z.short ∧ ε = 3 * (τ.C (τ.A (x + 1)) - l) + 2 ∨ ¬tm_top h ≤ tm_eu h ∧ ε = (τ.C (τ.A (x + 1)) - l) * Z.delta
  --> h1 : (st (τ.g8 l 0 (τ.C (τ.A (x + 1))))).1 + ↑ε * u (tm_eu h) ≤ 134217726 * u (tm_top h)
  --> h2 : √↑(r * c) * (u (tm_ex h p) / 2 + ↑ε * u (tm_low h p)) ≤ ρ
  have := u_pos (tm_ex h p); have := u_pos (tm_low h p); have := head_lt h
  --> this✝¹ : 0 < u (tm_ex h p);  this✝ : 0 < u (tm_low h p);  this : tm_top h < 1024 ∧ tm_eu h < 1024
  refine ⟨_, by positivity, .inr ⟨by omega, h2⟩, fun a ha b hb m => ?_⟩
  --> a : ℕ;  ha : a < r;  b : ℕ;  hb : b < c;  m : 2 ≤ d.mask w a b % 4
  --> ⊢ ∃ D, … ∧ (tm_np h ≠ 0 → … ≤ u (tm_ex h p) / 2 + ↑ε * u (tm_low h p))
  replace h1 := h1.trans' (add_le_add ((le_fro (ha.trans_le r16) (hb.trans_le c16)).trans top) le_rfl)
  --> h1 : |W a b| + ↑ε * u (tm_eu h) ≤ 134217726 * u (tm_top h)
  rw [← cnt] at G H hε; replace hv (p hp) := hv p hp a ha b hb m; clear m
  --> G : ∀ (g : ℕ), 86 ≤ g ∧ g < 1024 → ∀ a < r, ∀ b < c, Near (↑(∑ c ∈ range (tm_cnt h), term (τ.L (l + c)) g a b) - W a b / u g) ↑(tm_cnt h * Z.delta)
  --> hε : tm_cnt h * Z.delta ≤ 262144500
  --> H : tm_top h ≤ tm_eu h ∧ p = 0 ∧ tm_cnt h ≤ Z.short ∧ ε = 3 * tm_cnt h + 2 ∨ ¬tm_top h ≤ tm_eu h ∧ ε = tm_cnt h * Z.delta
  --> hv : ∀ p < tm_np h, …
  obtain ⟨k, rfl, s, rfl⟩ | ⟨k, rfl⟩ := H <;> simp only [k, if_true, if_false, np]
  --> k : tm_top h ≤ tm_eu h;  np : tm_np h = 0 + 1;  this✝ : 0 < u (tm_ex h 0);  this : 0 < u (tm_low h 0)
  --> s : tm_cnt h ≤ Z.short;  h1 : |W a b| + ↑(3 * tm_cnt h + 2) * u (tm_eu h) ≤ 134217726 * u (tm_top h)
  --> h2 : √↑(r * c) * (u (tm_ex h 0) / 2 + ↑(3 * tm_cnt h + 2) * u (tm_low h 0)) ≤ ρ
  --> ⊢ ∃ D, (∀ p < 0 + 1, Dig (… * …) (D p)) ∧ (0 + 1 ≠ 0 → |∑ x ∈ range (0 + 1), ↑(D x) * u (tm_ex h x) - W a b| ≤ u (tm_ex h 0) / 2 + ↑(3 * tm_cnt h + 2) * u (tm_low h 0))
  · have ⟨D, h3, h4⟩ := narrow k (by positivity) (h1.trans' (by push_cast; linarith only)) ((hv 0 (by omega)).2 (W a b) ⟨np, s, he, k⟩ fun g hg => G g hg a ha b hb)
    --> D : ℤ
    --> h3 : Dig (half b (Z.two x l (tm_cnt h) (tm_eu h) w a (b / 2) (min (b / 2 * 2 + 1) (c - 1))) % 268435456 * (tm_pw ((tm_eu h - tm_top h) % 32) % 4294967296)) D
    --> h4 : |↑D * u (tm_top h) - W a b| ≤ (3 * ↑(tm_cnt h) + 1 + 1) * u (tm_eu h)
    refine ⟨fun _ => D, fun _ _ => h3, fun _ => ?_⟩
    --> x✝ : 0 + 1 ≠ 0  ⊢ |∑ x ∈ range (0 + 1), ↑((fun x => D) x) * u (tm_ex h x) - W a b| ≤ …
    rw [sum_range_one, show tm_low h 0 = tm_eu h by rw [tm_low]; omega]; /-> ⊢ |↑((fun x => D) 0) * u (tm_ex h 0) - W a b| ≤ u (tm_ex h 0) / 2 + ↑(3 * tm_cnt h + 2) * u (tm_eu h) -/ exact h4.trans (by push_cast; /-> ⊢ (3 * ↑(tm_cnt h) + 1 + 1) * u (tm_eu h) ≤ u (tm_ex h 0) / 2 + (3 * ↑(tm_cnt h) + 2) * u (tm_eu h) -/ linarith only [u_pos (tm_ex h 0)])
  --> k : ¬tm_top h ≤ tm_eu h
  --> h2 : √↑(r * c) * (u (tm_ex h p) / 2 + ↑(tm_cnt h * Z.delta) * u (tm_low h p)) ≤ ρ
  --> h1 : |W a b| + ↑(tm_cnt h * Z.delta) * u (tm_eu h) ≤ 134217726 * u (tm_top h)
  --> ⊢ ∃ D, (∀ p_1 < p + 1, Dig (τ.wide x l h p_1 w a b) (D p_1)) ∧ (p + 1 ≠ 0 → |∑ x ∈ range (p + 1), ↑(D x) * u (tm_ex h x) - W a b| ≤ u (tm_ex h p) / 2 + ↑(tm_cnt h * Z.delta) * u (tm_low h p))
  exact (wide e (n := p) (f := fun g => ∑ i ∈ range (tm_cnt h), term (τ.L (l + i)) g a b) ⟨rfl, hε, by omega⟩ h1 (fun q _ => (hv q (by omega)).1)
    fun q _ => G _ (by rw [tm_low]; omega) a ha b hb).imp fun _ h => ⟨fun q _ => h.1 q (by omega), fun _ => h.2⟩

end
end Tm.I
end

section -- Tm.Mul
/-! The product kernel. -/
namespace Tm
noncomputable section
open Numerics Finset I
variable {S X Y : Store} {d : Op} {τ : Tabs} {o w r c a b k p v x z : ℕ} {T : Tile}
namespace I

def quad (s t : ℕ) := s / 4294967296 * (t / 4294967296) + s % 4294967296 * (t % 4294967296)
def dot (x y : ℕ → ℕ) := ∑ m ∈ range 4, quad (x m + y (m + 4)) (x (m + 4) + y m)
def row (X : Store) (k a j : ℕ) := X.D ((if a < 16 then k * 128 + (a * 8 + 135) else 7) - j)
def mfar (X Y : Store) (z a b : ℕ) := tm_far (dot (row X (z / 262144 % 8388608) a) (row Y (z / 2199023255552 % 16777216) b)) (z % 32768)
def mterm (X Y : Store) (z a b : ℕ) : ℤ := (-1) ^ ((16384 + z % 65536) / 32768 % 2) * mfar X Y z a b
theorem quick {m} (h : z % 65536 < 240 → z % 32768 = z % 65536 → x = k) (e : v = k) :
    (if z % 65536 < 240 then x else sg ((16384 + z % 65536) / 32768) m v) = sg ((16384 + z % 65536) / 32768) m k :=
  e ▸ ite_eq_right_iff.2 fun l => by rw [sg, if_pos (by omega), h l (by omega), e]
theorem ker_eq (e : MulEq d X Y τ) (l n g a b) : τ.ker l n g a b ≡ ∑ i ∈ range n, mterm X Y (61792 - g * 8 + τ.L (l + i)) a b [ZMOD 72057594037927936] := by
  have (k a : ℕ) : k * ((if a < 16 then 128 else 0) % 256) % 2147483648 + max ((if a < 16 then a * 8 + 135 else 7) % 256) 7 =
    if a < 16 then k % 16777216 * 128 + (a * 8 + 135) else 7 := by split_ifs <;> omega
  have h (k : ℕ) : k % 8388608 % 16777216 = k % 8388608 := by omega
  rw [e.ker, Nat.cast_sum]; refine .sum fun i _ => .trans (congrArg (fun n : ℕ => (n : ℤ) % _) ?_) (sg_eq ⟨(Nat.mod_lt _ (by simp)).le, Nat.mod_self _⟩)
  --> i : ℕ;  x✝ : i ∈ range n  ⊢ (long)
  simp only [this, h, Nat.sub_sub, Nat.sub_zero, ← quad.eq_1, ← row.eq_1, ← dot.eq_1, mfar]; generalize dot _ _ = v, _ + τ.L _ = z
  --> v z : ℕ  ⊢ (long)
  refine quick (fun l e => by rw [tm_far, e, if_pos l]) ?_
  rw [tm_far]; split_ifs <;> simp only [Nat.mod_mod]
theorem pair_eq (e : MulEq d X Y τ) (ha : a < 16) (hb : b < 16) (l n g) :
    Two b (τ.pair l n g a (b / 2 * 2)) (∑ i ∈ range n, mterm X Y (61792 - g * 8 + τ.L (l + i)) a b : ℤ) (n * (1 + 0)) := by
  have h1 (k m : ℕ) : X.D (k % 8388608 * 128 % 2147483648 + max ((a * 8 + 135) % 256) 7 - m) = row X (k % 8388608) a m := congrArg _ (by split_ifs; /-> k m : ℕ  ⊢ k % 8388608 * 128 % 2147483648 + max ((a * 8 + 135) % 256) 7 - m = k % 8388608 * 128 + (a * 8 + 135) - m -/ omega)
  have h2 (k m : ℕ) : Y.D (k * 128 % 2147483648 + max ((b / 2 * 2 * 8 + 143) % 256) 15 - m) = row Y (k % 16777216) (b / 2 * 2 + 1) m := congrArg _ (by split_ifs <;> omega)
  have h3 (k m : ℕ) : Y.D (k * 128 % 2147483648 + max ((b / 2 * 2 * 8 + 143) % 256) 15 - 8 - m) = row Y (k % 16777216) (b / 2 * 2) m := congrArg _ (by split_ifs <;> omega)
  rw [e.pair, Int.cast_sum]; refine .sum fun i => ?_
  --> i : ℕ  ⊢ (long)
  simp only [h1, h2, h3, Nat.sub_sub _ _ 4, Nat.sub_zero, ← quad.eq_1, ← dot.eq_1]; generalize _ + τ.L _ = z
  --> z : ℕ  ⊢ (long)
  rw [← sg, quick (fun l e => by rw [e, if_pos l]) rfl, ite_eq_right_iff.2 fun l => by simp only [tm_far, if_pos l, Nat.mod_mod_of_dvd _ (by decide : 268435456 ∣ 72057594037927936)]]
  --> ⊢ Two b (↑(sg ((16384 + z % 65536) / 32768) 72057594037927936 (tm_far (dot (row X (z / 262144 % 8388608) a) (row Y (z / 2199023255552 % 16777216) (b / 2 * 2 + 1))) (z % 32768) % 268435456 * 268435456 % 72057594037927936 + tm_far (dot (row X (z / 262144 % 8388608) a) (row Y (z / 2199023255552 % 16777216) (b / 2 * 2))) (z % 32768) % 268435456))) (↑(mterm X Y z a b)) (1 + 0)
  rw [mterm, Int.cast_mul, Int.cast_pow, Int.cast_neg, Int.cast_one, ← mfar, ← mfar]; refine .term (.of ?_)
  --> ⊢ |(↑(if b % 2 = 0 then mfar X Y z a (b / 2 * 2) else mfar X Y z a (b / 2 * 2 + 1)) - ↑↑(mfar X Y z a b)) * 268435456| ≤ 0 * 268435456
  rw [← apply_ite, show ite (_ = 0) (b / 2 * 2) _ = b by split_ifs <;> omega]; /-> ⊢ |(↑(mfar X Y z a b) - ↑↑(mfar X Y z a b)) * 268435456| ≤ 0 * 268435456 -/ simp
theorem fix {A B C : ℤ} (h : v ≡ A [ZMOD 72057594037927936] ∧ a ≡ B [ZMOD 72057594037927936] ∧ b ≡ C [ZMOD 72057594037927936]) :
    (v % 72057594037927936 + (144115188075855872 - a % 72057594037927936 - b % 72057594037927936) : ℕ) ≡ A - B - C [ZMOD 72057594037927936] :=
  .trans (by unfold Int.ModEq; omega) ((h.1.sub h.2.1).sub h.2.2)
theorem V_eq {h l} (e : MulEq d X Y τ) (ho : d.At o w r c) (hx : x < τ.a ∧ τ.a < 16777216) (hw : τ.Q x / 4294967296 = w ∧ τ.G x = h ∧ τ.C (τ.A x) = l) (m y a b)
    (hy : m * 9 + y / 33 < tm_units h ∧ a % 16 < r ∧ b % 16 < c ∧ (a ≤ 16 ∧ b = 16 ∧ y = a ∨ b < 16 ∧ (a = 16 ∧ y = b + 17 ∨ a < 16 ∧ y = a * 16 + b + 33 ∧ 2 ≤ d.mask w a b % 4))) :
    τ.V ((τ.S x + m * 9) * 33 + y) = τ.ker (l + m % tm_chunks h * 255) (min 255 (tm_cnt h - m % tm_chunks h * 255)) (tm_low h (m / tm_chunks h)) a b % 72057594037927936 := by
  obtain ⟨-, -, hr, hc, r16, c16⟩ := ho
  --> hr : d.rows w = r;  hc : d.cols w = c;  r16 : r ≤ 16;  c16 : c ≤ 16
  have S : Pre τ.a (tm_units <| τ.G ·) τ.S τ.So τ.St := ⟨e.S, e.St, e.So, by omega⟩
  have Y : y < 289 ∧ (if y < 33 then min y 16 else (y - 33) / 16) = a ∧ (if y ≤ 16 then 16 else (y - 17) % 16) = b ∧ (y < 33 ∨ 2 ≤ d.mask w a b % 4) := by replace hy := hy.2.2.2; clear * - hy; /-> hy : a ≤ 16 ∧ b = 16 ∧ y = a ∨ b < 16 ∧ (a = 16 ∧ y = b + 17 ∨ a < 16 ∧ y = a * 16 + b + 33 ∧ 2 ≤ d.mask w a b % 4) -/ split_ifs <;> omega
  obtain ⟨hy, ha, hb, -⟩ := hy
  --> hy : m * 9 + y / 33 < tm_units h;  ha : a % 16 < r;  hb : b % 16 < c
  have U := e.U (τ.S x + (m * 9 + y / 33))
  --> U : τ.U (τ.S x + (m * 9 + y / 33)) = let o := τ.So (τ.S x + (m * 9 + y / 33)); let w := τ.Q o / 4294967296; tm_task (τ.G o) (τ.S x + (m * 9 + y / 33) - τ.S o) (τ.C (τ.A o)) (d.rows w + d.cols w * 32)
  simp only [S.own hx.1 (hw.2.1 ▸ hy), hw, hr, hc, tm_task, Nat.add_sub_cancel_left, dm (n := m * 9 + y / 33) 9 m (y / 33)] at U
  --> U : τ.U (τ.S x + (m * 9 + y / 33)) = y / 33 + min 255 (tm_cnt h - m % tm_chunks h * 255) * 16 + tm_low h (m / tm_chunks h) * 4096 + (r + c * 32) * 4194304 + (l + m % tm_chunks h * 255) * 4294967296
  have : tm_low h (m / tm_chunks h) < 1024 ∧ y / 33 < 9 := by have := head_lt h; rw [tm_low]; /-> this : tm_top h < 1024 ∧ tm_eu h < 1024  ⊢ max (tm_eu h) (tm_top h - 26 * (m / tm_chunks h) - 28) < 1024 ∧ y / 33 < 9 -/ omega
  have n := min_le_left 255 (tm_cnt h - m % tm_chunks h * 255)
  --> n : min 255 (tm_cnt h - m % tm_chunks h * 255) ≤ 255
  simp only [e.V, e.mask, S.own hx.1 (hw.2.1 ▸ hy), hw.1, dm (n := (τ.S x + m * 9) * 33 + y) 33 (τ.S x + (m * 9 + y / 33)) (y % 33)]
  generalize τ.U _ = u, min 255 _ = k, tm_low h _ = g, l + _ = j at *
  --> u k g j : ℕ;  U : u = y / 33 + k * 16 + g * 4096 + (r + c * 32) * 4194304 + j * 4294967296
  --> this : g < 1024 ∧ y / 33 < 9;  n : k ≤ 255  ⊢ (long)
  have : u % 16 = y / 33 ∧ u / 16 % 256 = k ∧ u / 4096 % 1024 = g ∧ u / 4194304 % 32 = r ∧ u / 134217728 % 32 = c ∧ u / 4294967296 = j := by
    generalize y / 33 = y at *; clear * - U n this r16 c16
    --> Y : Store;  U : u = y + k * 16 + g * 4096 + (r + c * 32) * 4194304 + j * 4294967296
    --> this : g < 1024 ∧ y < 9  ⊢ u % 16 = y ∧ …
    rw [(dm (n := u) 4096 (g + r * 2 ^ 10 + c * 2 ^ 15 + j * 2 ^ 20) (y + k * 16)).1, (dm (n := u) 4194304 (r + c * 32 + j * 1024) (y + k * 16 + g * 4096)).1]
    --> ⊢ u % 16 = y ∧ u / 16 % 256 = k ∧ (g + r * 2 ^ 10 + c * 2 ^ 15 + j * 2 ^ 20) % 1024 = g ∧ (r + c * 32 + j * 1024) % 32 = r ∧ …
    refine ⟨?_, ?_, ?_, ?_, ?_, ?_⟩ <;> omega
  simp only [this, Nat.div_add_mod', Y, ha, hb, or_true, and_self, if_true]

def Fits (x : ℕ → ℕ) := ∀ j < 8, ∀ s < 2, tm_lane (x j) s < 268435456
theorem dot_eq : ∃ φ : (ℕ → ℕ) → ℝ, ∀ {x y}, Fits x → Fits y → dot x y < 2305843009213693952 ∧
    dot x y = ∑ j ∈ range 8, ∑ s ∈ range 2, (tm_lane (x j) s - 134217728 : ℝ) * (tm_lane (y j) s - 134217728) + φ x + φ y := by
  refine ⟨fun x => ∑ m ∈ range 4, ∑ s ∈ range 2, ((tm_lane (x m) s + 2 ^ 27) * (tm_lane (x (m + 4)) s + 2 ^ 27) - 2 ^ 55), @fun x y hx hy => ?_⟩
  --> x y : ℕ → ℕ;  hx : Fits x;  hy : Fits y
  --> ⊢ dot x y < 2305843009213693952 ∧ ↑(dot x y) = … + (fun x => ∑ m ∈ range 4, ∑ s ∈ range 2, ((↑(tm_lane (x m) s) + 2 ^ 27) * (↑(tm_lane (x (m + 4)) s) + 2 ^ 27) - 2 ^ 55)) x + (fun x => ∑ m ∈ range 4, ∑ s ∈ range 2, ((↑(tm_lane (x m) s) + 2 ^ 27) * (↑(tm_lane (x (m + 4)) s) + 2 ^ 27) - 2 ^ 55)) y
  have h {i j} (hi : i < 8) (hj : j < 8) (s) : tm_lane (x i) s + tm_lane (y j) s = tm_lane (x i + y j) s := by
    have := And.intro (hx i hi 0 two_pos) (hy j hj 0 two_pos); simp only [tm_lane, Nat.zero_mod, if_true] at this ⊢; /-> this : x i % 4294967296 < 268435456 ∧ y j % 4294967296 < 268435456  ⊢ ((if s % 2 = 0 then x i % 4294967296 else x i / 4294967296) + if s % 2 = 0 then y j % 4294967296 else y j / 4294967296) = if s % 2 = 0 then (x i + y j) % 4294967296 else (x i + y j) / 4294967296 -/ split_ifs <;> omega
  rw [show dot x y = ∑ m ∈ range 4, ∑ s ∈ range 2, (tm_lane (x m) s + tm_lane (y (m + 4)) s) * (tm_lane (x (m + 4)) s + tm_lane (y m) s) from
    sum_congr rfl fun m hm => by rw [mem_range] at hm; simp (disch := omega) only [h]; /-> m : ℕ;  hm : m < 4  ⊢ quad (x m + y (m + 4)) (x (m + 4) + y m) = ∑ x_1 ∈ range 2, tm_lane (x m + y (m + 4)) x_1 * tm_lane (x (m + 4) + y m) x_1 -/ simp [sum_range_succ', tm_lane, quad]]
  --> ⊢ ∑ m ∈ range 4, ∑ s ∈ range 2, (tm_lane (x m) s + tm_lane (y (m + 4)) s) * (tm_lane (x (m + 4)) s + tm_lane (y m) s) < 2305843009213693952 ∧ ↑(∑ m ∈ range 4, ∑ s ∈ range 2, (tm_lane (x m) s + tm_lane (y (m + 4)) s) * (tm_lane (x (m + 4)) s + tm_lane (y m) s)) = …
  constructor
  --> ⊢ ∑ m ∈ range 4, ∑ s ∈ range 2, (tm_lane (x m) s + tm_lane (y (m + 4)) s) * (tm_lane (x (m + 4)) s + tm_lane (y m) s) < 2305843009213693952
  · refine (sum_le_card_nsmul _ _ _ fun m hm => sum_le_card_nsmul _ _ (536870911 * 536870911) fun s hs => ?_).trans_lt (by simp)
    --> m : ℕ;  hm : m ∈ range 4;  s : ℕ;  hs : s ∈ range 2
    --> ⊢ (tm_lane (x m) s + tm_lane (y (m + 4)) s) * (tm_lane (x (m + 4)) s + tm_lane (y m) s) ≤ 536870911 * 536870911
    have {i j} (hi : i < 8) (hj : j < 8) : tm_lane (x i) s + tm_lane (y j) s ≤ 536870911 := by have := And.intro (hx i hi s) (hy j hj s); simp at hs; /-> this : (s < 2 → tm_lane (x i) s < 268435456) ∧ (s < 2 → tm_lane (y j) s < 268435456);  hs : s ≤ 1 -/ omega
    simp at hm; /-> hm : m < 4 -/ apply Nat.mul_le_mul <;> apply this <;> omega
  push_cast; rw [sum_range_add _ 4 4]; simp only [← sum_add_distrib, add_comm 4]; congr! 2; /-> x✝¹ : ℕ;  a✝¹ : x✝¹ ∈ range 4;  x✝ : ℕ;  a✝ : x✝ ∈ range 2  ⊢ (long) -/ ring

theorem dig_row (h : X = raw X.H X.B X.N X.D) (ha : a < 16) {j s} (hj : j < 8) (hs : s < 2) : tm_lane (row X k a j) s = X.dig k a ((8 - 1 - j) * 2 + s) := by
  rw [row, if_pos ha, show k * 128 + (a * 8 + 135) - j = k * 128 + (a * 8 + ((8 - 1 - j) * 2 + s) / 2 + 128) by omega, h]; /-> ⊢ tm_lane ((raw X.H X.B X.N X.D).D (k * 128 + (a * 8 + ((8 - 1 - j) * 2 + s) / 2 + 128))) s = (raw X.H X.B X.N X.D).dig k a ((8 - 1 - j) * 2 + s) -/ simp [raw, tm_lane]
def mm (U : Tile) : Tile →+ Tile := .mk' (fun V a b => ∑ j ∈ range 16, V a j * U b j) fun _ _ => by ext; /-> ⊢ ∑ j ∈ range 16, (x✝³ + x✝²) x✝¹ j * U x✝ j = ((fun a b => ∑ j ∈ range 16, x✝³ a j * U b j) + fun a b => ∑ j ∈ range 16, x✝² a j * U b j) x✝¹ x✝ -/ simp [add_mul, sum_add_distrib]
theorem fro_mm {U V y} (h : fro U ≤ y) : fro (mm U V) ≤ fro V * y := by
  have := fro_nonneg V; grw [← h]
  --> this : 0 ≤ fro V  ⊢ fro ((mm U) V) ≤ fro V * fro U
  simp only [fro]; rw [← Real.sqrt_mul (by positivity), sum_mul_sum]; gcongr; /-> a : ℕ;  a✝¹ : a ∈ range 16;  b : ℕ;  a✝ : b ∈ range 16  ⊢ (mm U) V a b ^ 2 ≤ (∑ b ∈ range 16, V a b ^ 2) * ∑ b_1 ∈ range 16, U b b_1 ^ 2 -/ exact sum_mul_sq_le_sq_mul_sq (range 16) (V _) (U _)
theorem decode {g e s y : ℕ} (h : 61792 - g * 8 + (c + e * 8 + s * 32768 + x * 262144 + y * 2199023255552) = w) (l : g < 1024 ∧ c < 8 ∧ e < 2048 ∧ s < 2 ∧ x < 8388608 ∧ y < 8388608) :
    w / 262144 % 8388608 = x ∧ w / 2199023255552 % 16777216 = y ∧ (16384 + w % 65536) / 32768 % 2 = s ∧ w % 8 = c ∧ (16384 + w) % 32768 / 8 + g = 1580 + e := by
  have h1 : (16384 + w % 65536) / 32768 % 2 = (16384 + w) / 32768 % 2 := by clear * -; omega
  have : w / 262144 = x + 8388608 * y ∧ w / 2199023255552 = y := by constructor <;> apply Nat.div_eq_of_lt_le <;> omega
  simp only [h1, this, dm (n := 16384 + w) 32768 (2 + s + 8 * x + 2 ^ 26 * y) (c + (1580 + e - g) * 8)]; clear h1 this
  --> ⊢ (x + 8388608 * y) % 8388608 = x ∧ y % 16777216 = y ∧ (2 + s + 8 * x + 2 ^ 26 * y) % 2 = s ∧ w % 8 = c ∧ (c + (1580 + e - g) * 8) / 8 + g = 1580 + e
  refine ⟨?_, ?_, ?_, ?_, ?_⟩ <;> omega

variable [nums : Nums]
theorem fits (h : X = raw X.H X.B X.N X.D) (e : Encl X x r c T) (hp : p < tm_np (X.H x)) (a) : Fits (row X (X.B x + p) a) := fun j hj s hs => by
  --> ⊢ tm_lane (row X (X.B x + p) a j) s < 268435456
  by_cases ha : a < 16
  --> ha : a < 16
  · rw [dig_row h ha hj hs]; /-> ⊢ X.dig (X.B x + p) a ((8 - 1 - j) * 2 + s) < 268435456 -/ exact (e.dig hp ha (by omega)).2.1
  --> ha : ¬a < 16
  rw [row, if_neg ha, e.zero _ (by omega), tm_lane]; /-> ⊢ (if s % 2 = 0 then 576460752437641216 % 4294967296 else 576460752437641216 / 4294967296) < 268435456 -/ split_ifs <;> simp
theorem far_eq (z) (hv : v < 2305843009213693952 ∨ z % 8 = 0) : ∃ e s, (16384 + z) % 32768 / 8 + s = e + 2092 ∧ tm_far v (z % 32768) = v * (z % 8 * 2 ^ e) / 2 ^ s % 72057594037927936 := by
  have N {k} (h : k < 240) : tm_near k % 4294967296 = k % 8 * 2 ^ (k / 8) := by
    rw [nums.num.2.2.2.2.1 k h, Nat.mod_eq_of_lt]; /-> ⊢ k % 8 * 2 ^ (k / 8) < 4294967296 -/ grw [show k % 8 ≤ 7 by omega, show k / 8 ≤ 29 by omega] <;> simp
  have M (m : ℕ) : v * m = v % 4294967296 * m + 4294967296 * (v / 4294967296 * m) := by rw [← mul_assoc, ← add_mul, Nat.mod_add_div]
  have hk := z.mod_lt (y := 32768) (by simp)
  --> hk : z % 32768 < 32768
  rw [← Nat.mod_mod_of_dvd z (by decide : 8 ∣ 32768)] at hv ⊢; rw [← Nat.add_mod_mod, tm_far]; generalize z % 32768 = k at *; split_ifs with h1 h2 h3
  --> k : ℕ;  hv : v < 2305843009213693952 ∨ k % 8 = 0;  hk : k < 32768;  h1 : k < 240
  --> ⊢ ∃ e s, (16384 + k) % 32768 / 8 + s = e + 2092 ∧ (v / 4294967296 * (tm_near k % 4294967296) + v % 4294967296 * (tm_near k % 4294967296) / 4294967296) / 4096 % 72057594037927936 = v * (k % 8 * 2 ^ e) / 2 ^ s % 72057594037927936
  · exact ⟨k / 8, 44, by omega, by rw [N h1, M]; congr 1; /-> ⊢ (v / 4294967296 * (k % 8 * 2 ^ (k / 8)) + v % 4294967296 * (k % 8 * 2 ^ (k / 8)) / 4294967296) / 4096 = (v % 4294967296 * (k % 8 * 2 ^ (k / 8)) + 4294967296 * (v / 4294967296 * (k % 8 * 2 ^ (k / 8)))) / 2 ^ 44 -/ omega⟩
  --> k : ℕ;  hv : v < 2305843009213693952 ∨ k % 8 = 0;  hk : k < 32768;  h1 : ¬k < 240;  h2 : 16384 ≤ k
  --> ⊢ ∃ e s, (16384 + k) % 32768 / 8 + s = e + 2092 ∧ (v / 4294967296 * (tm_near (k - 32528) % 4294967296) + v % 4294967296 * (tm_near (k - 32528) % 4294967296) / 4294967296) / 4398046511104 % 72057594037927936 = v * (k % 8 * 2 ^ e) / 2 ^ s % 72057594037927936
  · obtain l | l := lt_or_ge k 32528
    --> l : k < 32528
    · refine ⟨0, 64 + (4076 - k / 8), by omega, ?_⟩
      --> ⊢ … = v * (k % 8 * 2 ^ 0) / 2 ^ (64 + (4076 - k / 8)) % 72057594037927936
      rw [Nat.sub_eq_zero_of_le l.le, N (by simp), pow_add, ← Nat.div_div_eq_div_mul, Nat.div_eq_of_lt (b := 2 ^ 64) (by obtain h | h := hv; grw [show k % 8 ≤ 7 by omega]; omega; simp [h])]; /-> ⊢ (v / 4294967296 * (0 % 8 * 2 ^ (0 / 8)) + v % 4294967296 * (0 % 8 * 2 ^ (0 / 8)) / 4294967296) / 4398046511104 % 72057594037927936 = 0 / 2 ^ (4076 - k / 8) % 72057594037927936 -/ simp
    --> l : 32528 ≤ k
    exact ⟨(k - 32528) / 8, 74, by omega, by rw [N (by omega), M, show (k - 32528) % 8 = k % 8 by omega]; congr 1; /-> ⊢ (v / 4294967296 * (k % 8 * 2 ^ ((k - 32528) / 8)) + v % 4294967296 * (k % 8 * 2 ^ ((k - 32528) / 8)) / 4294967296) / 4398046511104 = (v % 4294967296 * (k % 8 * 2 ^ ((k - 32528) / 8)) + 4294967296 * (v / 4294967296 * (k % 8 * 2 ^ ((k - 32528) / 8)))) / 2 ^ 74 -/ omega⟩
  --> k : ℕ;  hv : v < 2305843009213693952 ∨ k % 8 = 0;  hk : k < 32768;  h1 : ¬k < 240;  h2 : ¬16384 ≤ k
  --> h3 : k < 480
  --> ⊢ ∃ e s, (16384 + k) % 32768 / 8 + s = e + 2092 ∧ (v / 4294967296 * (tm_near (k - 240) % 4294967296) % 274877906944 * 262144 % 72057594037927936 + v % 4294967296 * (tm_near (k - 240) % 4294967296) / 16384) % 72057594037927936 = v * (k % 8 * 2 ^ e) / 2 ^ s % 72057594037927936
  · exact ⟨(k - 240) / 8, 14, by omega, by rw [N (by omega), M, show (k - 240) % 8 = k % 8 by omega]; generalize v % _ * _ = x, v / _ * _ = y; clear * -; /-> x y : ℕ  ⊢ (y % 274877906944 * 262144 % 72057594037927936 + x / 16384) % 72057594037927936 = (x + 4294967296 * y) / 2 ^ 14 % 72057594037927936 -/ omega⟩
  --> k : ℕ;  hv : v < 2305843009213693952 ∨ k % 8 = 0;  hk : k < 32768;  h1 : ¬k < 240;  h2 : ¬16384 ≤ k
  --> h3 : ¬k < 480
  --> ⊢ ∃ e s, (16384 + k) % 32768 / 8 + s = e + 2092 ∧ tm_shl (v % 2305843009213693952 * (k % 8)) (k / 8 - 44) % 72057594037927936 = v * (k % 8 * 2 ^ e) / 2 ^ s % 72057594037927936
  exact ⟨k / 8 - 44, 0, by omega, by obtain h | h := hv <;> simp [shl_eq, Nat.mod_eq_of_lt, h, mul_assoc]⟩
theorem signed_eq (hv : v < 2305843009213693952) (z s : ℕ) :
    Near ((-1) ^ s * (tm_far v (z % 32768) - (v * (z % 8 : ℕ) * P (((16384 + z) % 32768 / 8 : ℕ) - 2092) - 1 / 2))) (1 / 2) := by
  obtain ⟨e, s, h1, h2⟩ := far_eq z (.inl hv); rw [h2]; generalize _ / 8 = k, z % 8 = c at *; rify at h1
  --> e k c : ℕ;  h2 : tm_far v (z % 32768) = v * (c * 2 ^ e) / 2 ^ s % 72057594037927936
  --> h1 : ↑k + ↑s = ↑e + 2092
  --> ⊢ Near ((-1) ^ s✝ * (↑(v * (c * 2 ^ e) / 2 ^ s % 72057594037927936) - (↑v * ↑c * P (↑k - 2092) - 1 / 2))) (1 / 2)
  refine .sign (.nat (abs_div_le _ _ ?_)); push_cast; simp only [mul_assoc, ← P_nat, ← P_add]; congr 3; /-> ⊢ ↑k - 2092 = ↑e + -↑s -/ linarith only [h1]

theorem streaks {N Z} (h : Streaks N Z) (l : p < x) (e : x ≤ p + tm_back (tm_lane (Z ((x + 3) / 4)) ((x + 3) / 2)) (x + 3)) : tm_norm (N p) = 0 := by
  obtain _ | h := h; /-> e : x ≤ p + tm_back (tm_lane ((fun x => 0) ((x + 3) / 4)) ((x + 3) / 2)) (x + 3) -/ simp [tm_back, tm_lane, l.not_ge] at e
  --> h : ∀ (i : ℕ), Z i = if i = 0 then 0 else tm_streaks (Z (i - 1)) (N (4 * (i - 1) + 0)) (N (4 * (i - 1) + 1)) (N (4 * (i - 1) + 2)) (N (4 * (i - 1) + 3))
  let P g x := g ≤ 255 ∧ ∀ p < x, x ≤ p + g → tm_norm (N p) = 0
  have step {g x} (h : P g x) : P (tm_streak g (N x)) (x + 1) := by simp only [P, tm_streak] at h ⊢; clear * - h; /-> h : g ≤ 255 ∧ ∀ p < x, x ≤ p + g → tm_norm (N p) = 0  ⊢ (if tm_norm (N x) = 0 then min (g + 1) 255 else 0) ≤ 255 ∧ ∀ p < x + 1, (x + 1 ≤ p + if tm_norm (N x) = 0 then min (g + 1) 255 else 0) → tm_norm (N p) = 0 -/ grind
  suffices ∀ i, P (Z i / 281474976710656) (4 * i) ∧ ∀ x, (x + 3) / 4 = i → P (tm_back (tm_lane (Z i) ((x + 3) / 2)) (x + 3)) x from ((this _).2 x rfl).2 p l e
  --> ⊢ ∀ (i : ℕ), P (Z i / 281474976710656) (4 * i) ∧ ∀ (x : ℕ), (x + 3) / 4 = i → P (tm_back (tm_lane (Z i) ((x + 3) / 2)) (x + 3)) x
  clear l e; intro i; induction' i with i ih <;> rw [h]
  --> ⊢ P ((if 0 = 0 then 0 else tm_streaks (Z (0 - 1)) (N (4 * (0 - 1) + 0)) (N (4 * (0 - 1) + 1)) (N (4 * (0 - 1) + 2)) (N (4 * (0 - 1) + 3))) / 281474976710656) (4 * 0) ∧ ∀ (x : ℕ), (x + 3) / 4 = 0 → P (tm_back (tm_lane (if 0 = 0 then 0 else tm_streaks (Z (0 - 1)) (N (4 * (0 - 1) + 0)) (N (4 * (0 - 1) + 1)) (N (4 * (0 - 1) + 2)) (N (4 * (0 - 1) + 3))) ((x + 3) / 2)) (x + 3)) x
  · simp +contextual [P, tm_back, tm_lane, not_le_of_gt]
  --> i : ℕ
  --> ih : P (Z i / 281474976710656) (4 * i) ∧ ∀ (x : ℕ), (x + 3) / 4 = i → P (tm_back (tm_lane (Z i) ((x + 3) / 2)) (x + 3)) x
  --> ⊢ (long)
  have a := step ih.1; have b := step a; have c := step b; have d := step c
  --> a : P (tm_streak (Z i / 281474976710656) (N (4 * i))) (4 * i + 1)
  --> b : P (tm_streak (tm_streak (Z i / 281474976710656) (N (4 * i))) (N (4 * i + 1))) (4 * i + 1 + 1)
  --> c : P (tm_streak (tm_streak (tm_streak (Z i / 281474976710656) (N (4 * i))) (N (4 * i + 1))) (N (4 * i + 1 + 1))) (4 * i + 1 + 1 + 1)
  --> d : P (tm_streak (tm_streak (tm_streak (tm_streak (Z i / 281474976710656) (N (4 * i))) (N (4 * i + 1))) (N (4 * i + 1 + 1))) (N (4 * i + 1 + 1 + 1))) (4 * i + 1 + 1 + 1 + 1)
  --> ⊢ (long)
  simp only [tm_streaks, i.succ_ne_zero, if_false, Nat.add_sub_cancel, add_zero, add_assoc (4 * i), Nat.reduceAdd] at c d ⊢
  --> c : P (tm_streak … (N (4 * i + 2))) (4 * i + 3)
  --> d : P (tm_streak (tm_streak … (N (4 * i + 2))) (N (4 * i + 3))) (4 * i + 4)  ⊢ (long)
  generalize tm_streak (_ / _) _ = A at *; generalize tm_streak A _ = B at *; generalize tm_streak B _ = C at *; generalize tm_streak C _ = D at *
  --> A : ℕ;  a : P A (4 * i + 1);  B : ℕ;  b : P B (4 * i + 1 + 1);  C : ℕ;  c : P C (4 * i + 3);  D : ℕ
  --> d : P D (4 * i + 4)
  --> ⊢ P ((A + B * 65536 + (C + D * 65536) * 4294967296) / 281474976710656) (4 * (i + 1)) ∧ ∀ (x : ℕ), (x + 3) / 4 = i + 1 → P (tm_back (tm_lane (A + B * 65536 + (C + D * 65536) * 4294967296) ((x + 3) / 2)) (x + 3)) x
  have := a.1; have := b.1; have := c.1; clear ih
  --> this✝¹ : A ≤ 255;  this✝ : B ≤ 255;  this : C ≤ 255
  refine ⟨by convert d using 1 <;> omega, fun x hx => ?_⟩
  --> hx : (x + 3) / 4 = i + 1
  simp only [tm_back, tm_lane, dm 4294967296 (C + D * 65536) (A + B * 65536) ⟨rfl, by omega⟩]
  --> ⊢ P (if (x + 3) % 2 = 0 then (if (x + 3) / 2 % 2 = 0 then A + B * 65536 else C + D * 65536) % 65536 else (if (x + 3) / 2 % 2 = 0 then A + B * 65536 else C + D * 65536) / 65536) x
  split_ifs <;> [convert a using 1; convert c using 1; convert b using 1; convert d using 1] <;> omega
theorem clip_eq {A B} (h : ClipEq A B τ) (a : Streaks X.N A) (b : Streaks Y.N B) (z i) :
    if i < tm_len (τ.clip z) then i < tm_len z ∧ τ.clip z % 16 = z % 16 ∧ tm_x (τ.clip z) = tm_x z ∧ tm_y (τ.clip z) = tm_y z
    else i < tm_len z → X.norm (tm_x z + i) = 0 ∨ Y.norm (tm_y z + i) = 0 := by
  have e := h.clip z; have n : tm_len z ≤ 119 := min_le_right ..
  --> e : τ.clip z = let n := tm_len z; let x := tm_x z + n + 3; let y := tm_y z + n + 3; let a := A (x / 4); let b := B (y / 4); let m := n - max (tm_back (tm_lane a (x / 2)) x) (tm_back (tm_lane b (y / 2)) y); if m = 0 then 0 else z % 16 + m * 16 + z / 2048 * 2048
  replace a (l : i < tm_len z) := streaks a (Nat.add_lt_add_left l (tm_x z)); replace b (l : i < tm_len z) := streaks b (Nat.add_lt_add_left l (tm_y z))
  --> a : i < tm_len z → tm_x z + tm_len z ≤ tm_x z + i + tm_back (tm_lane (A ((tm_x z + tm_len z + 3) / 4)) ((tm_x z + tm_len z + 3) / 2)) (tm_x z + tm_len z + 3) → tm_norm (X.N (tm_x z + i)) = 0
  --> b : i < tm_len z → tm_y z + tm_len z ≤ tm_y z + i + tm_back (tm_lane (B ((tm_y z + tm_len z + 3) / 4)) ((tm_y z + tm_len z + 3) / 2)) (tm_y z + tm_len z + 3) → tm_norm (Y.N (tm_y z + i)) = 0
  simp only [Store.norm] at e ⊢; generalize em : tm_len z - max _ _ = m, τ.clip z = y at *
  --> m y : ℕ
  --> em : tm_len z - max (tm_back (tm_lane (A ((tm_x z + tm_len z + 3) / 4)) ((tm_x z + tm_len z + 3) / 2)) (tm_x z + tm_len z + 3)) (tm_back (tm_lane (B ((tm_y z + tm_len z + 3) / 4)) ((tm_y z + tm_len z + 3) / 2)) (tm_y z + tm_len z + 3)) = m
  --> e : y = if m = 0 then 0 else z % 16 + m * 16 + z / 2048 * 2048
  --> ⊢ if i < tm_len y then i < tm_len z ∧ y % 16 = z % 16 ∧ tm_x y = tm_x z ∧ tm_y y = tm_y z else i < tm_len z → tm_norm (X.N (tm_x z + i)) = 0 ∨ tm_norm (Y.N (tm_y z + i)) = 0
  have : tm_len y = m ∧ (m ≠ 0 → y % 16 = z % 16 ∧ tm_x y = tm_x z ∧ tm_y y = tm_y z) := by
    replace n : m ≤ 119 := by omega
    clear * - e n; unfold tm_len tm_x tm_y; split_ifs at e; /-> h✝ : m = 0;  e : y = 0  ⊢ min (y / 16 % 128) 119 = m ∧ (m ≠ 0 → y % 16 = z % 16 ∧ y / 2048 % 67108864 = z / 2048 % 67108864 ∧ y / 137438953472 = z / 137438953472) -/ simp [*]
    --> h✝ : ¬m = 0;  e : y = z % 16 + m * 16 + z / 2048 * 2048
    --> ⊢ min (y / 16 % 128) 119 = m ∧ (m ≠ 0 → y % 16 = z % 16 ∧ y / 2048 % 67108864 = z / 2048 % 67108864 ∧ y / 137438953472 = z / 137438953472)
    rw [(dm (n := y) 2048 (z / 2048) (z % 16 + m * 16)).1]; /-> ⊢ min (y / 16 % 128) 119 = m ∧ (m ≠ 0 → y % 16 = z % 16 ∧ z / 2048 % 67108864 = z / 2048 % 67108864 ∧ y / 137438953472 = z / 137438953472) -/ exact ⟨by omega, fun _ => ⟨by omega, rfl, by omega⟩⟩
  rw [this.1]; split_ifs with l; /-> l : i < m  ⊢ i < tm_len z ∧ y % 16 = z % 16 ∧ tm_x y = tm_x z ∧ tm_y y = tm_y z -/ exact ⟨by clear this; omega, this.2 l.ne_bot⟩
  --> l : ¬i < m  ⊢ i < tm_len z → tm_norm (X.N (tm_x z + i)) = 0 ∨ tm_norm (Y.N (tm_y z + i)) = 0
  exact fun k => Or.imp (a k) (b k) (by clear * - em l k; /-> k : i < tm_len z  ⊢ tm_x z + tm_len z ≤ tm_x z + i + tm_back (tm_lane (A ((tm_x z + tm_len z + 3) / 4)) ((tm_x z + tm_len z + 3) / 2)) (tm_x z + tm_len z + 3) ∨ tm_y z + tm_len z ≤ tm_y z + i + tm_back (tm_lane (B ((tm_y z + tm_len z + 3) / 4)) ((tm_y z + tm_len z + 3) / 2)) (tm_y z + tm_len z + 3) -/ omega)

theorem mul [Nums] {run} (ok : τ.ok = 1) (hX : X = raw X.H X.B X.N X.D) (hY : Y = raw Y.H Y.B Y.N Y.D) (h : OpEq d X Y (mulKind τ) τ) (m : MulEq {d with run} X Y τ)
    (ho : d.At o w r c) (T U : ℕ → Tile) (k : ℕ → ℕ) (e : d.All w fun _ x y => Encl X x r (k x) (T x) ∧ Encl Y y c (k x) (U y)) :
    Encl τ.store o r c fun a b => sv (d.mask w a b % 4) * d.sum w fun x y => ∑ j ∈ range (k x), T x a j * U y b j := by
  have ⟨_, _, _, _, r16, c16⟩ := ho
  --> left✝³ : o < d.n;  left✝² : d.w o = w;  left✝¹ : d.rows w = r;  left✝ : d.cols w = c;  r16 : r ≤ 16
  --> c16 : c ≤ 16
  refine (op (term := fun z g a b => let t := mterm X Y (61792 - g * 8 + z); t a b + t 16 16 - t a 16 - t 16 b) h ok ho (fun x y => mm (crop c (k x) (U y)) (crop r (k x) (T x)))
    (fun x hx hw H l eh el p hp a ha b hb hm => ?_) (fun n hn i hi h2 z thr _ z2 => ?_) ⟨le_rfl, le_rfl⟩).congr fun a ha b hb => ?_
  --> x : ℕ;  hx : x < τ.a;  hw : τ.Q x / 4294967296 = w;  H l : ℕ;  eh : τ.G x = H;  el : τ.C (τ.A x) = l
  --> p : ℕ;  hp : p < tm_np H;  a : ℕ;  ha : a < r;  b : ℕ;  hb : b < c;  hm : 2 ≤ d.mask w a b % 4
  --> ⊢ (long)
  · have V := V_eq m ho ⟨hx, (ok_lt h ok).2.1⟩ ⟨hw, eh, el⟩
    have K (l n g) := And.intro (ker_eq m l n g 16 16).eq <| And.intro (ker_eq m l n g a 16).eq (ker_eq m l n g 16 b).eq
    --> K : ∀ (l n g : ℕ), ↑(τ.ker l n g 16 16) % 72057594037927936 = (∑ i ∈ range n, mterm X Y (61792 - g * 8 + τ.L (l + i)) 16 16) % 72057594037927936 ∧ ↑(τ.ker l n g a 16) % 72057594037927936 = (∑ i ∈ range n, mterm X Y (61792 - g * 8 + τ.L (l + i)) a 16) % 72057594037927936 ∧ ↑(τ.ker l n g 16 b) % 72057594037927936 = (∑ i ∈ range n, mterm X Y (61792 - g * 8 + τ.L (l + i)) 16 b) % 72057594037927936
    --> ⊢ (long)
    dsimp only at V; clear * - V K m hm hp ha hb r16 c16; refine ⟨?_, fun W hW G => ?_⟩; swap
    --> V : ∀ (m y a b : ℕ), m * 9 + y / 33 < tm_units H ∧ a % 16 < r ∧ b % 16 < c ∧ (a ≤ 16 ∧ b = 16 ∧ y = a ∨ b < 16 ∧ (a = 16 ∧ y = b + 17 ∨ a < 16 ∧ y = a * 16 + b + 33 ∧ 2 ≤ d.mask w a b % 4)) → τ.V ((τ.S x + m * 9) * 33 + y) = τ.ker (l + m % tm_chunks H * 255) (min 255 (tm_cnt H - m % tm_chunks H * 255)) (tm_low H (m / tm_chunks H)) a b % 72057594037927936
    --> W : ℝ;  hW : tm_np H = 1 ∧ tm_cnt H ≤ (mulKind τ).short ∧ 192 ≤ tm_top H ∧ tm_top H ≤ tm_eu H
    --> G : ∀ (g : ℕ), 86 ≤ g ∧ g < 1024 → Near (↑((fun g => ∑ i ∈ range (tm_cnt H), let t := mterm X Y (61792 - g * 8 + τ.L (l + i)); t a b + t 16 16 - t a 16 - t 16 b) g) - W / u g) ↑(tm_cnt H * (mulKind τ).delta)
    --> ⊢ Two b (↑((mulKind τ).two x l (tm_cnt H) (tm_eu H) w a (b / 2) (min (b / 2 * 2 + 1) (c - 1)))) (W / u (tm_eu H)) (3 * ↑(tm_cnt H) + 1)
    · simp only [mulKind] at hW ⊢
      --> hW : tm_np H = 1 ∧ tm_cnt H ≤ 255 ∧ 192 ≤ tm_top H ∧ tm_top H ≤ tm_eu H
      --> ⊢ Two b (↑(mulTwo τ x l (tm_cnt H) (tm_eu H) w a (b / 2) (min (b / 2 * 2 + 1) (c - 1)))) (W / u (tm_eu H)) (3 * ↑(tm_cnt H) + 1)
      have V (y a b) := V 0 y a b; have l0 : tm_low H 0 = tm_eu H := by rw [tm_low]; /-> V : ∀ (y a b : ℕ), 0 * 9 + y / 33 < tm_units H ∧ … → τ.V ((τ.S x + 0 * 9) * 33 + y) = τ.ker (l + 0 % tm_chunks H * 255) (min 255 (tm_cnt H - 0 % tm_chunks H * 255)) (tm_low H (0 / tm_chunks H)) a b % 72057594037927936  ⊢ max (tm_eu H) (tm_top H - 26 * 0 - 28) = tm_eu H -/ omega
      --> V : ∀ (y a b : ℕ), 0 * 9 + y / 33 < tm_units H ∧ … → τ.V ((τ.S x + 0 * 9) * 33 + y) = τ.ker (l + 0 % tm_chunks H * 255) (min 255 (tm_cnt H - 0 % tm_chunks H * 255)) (tm_low H (0 / tm_chunks H)) a b % 72057594037927936
      simp only [tm_units, hW, le_refl, and_self, if_true, Nat.zero_mod, Nat.zero_div, zero_mul, add_zero, Nat.sub_zero, min_eq_right hW.2.1, l0] at V
      --> V : ∀ (y a b : ℕ), 0 + y / 33 < 1 ∧ … → τ.V (τ.S x * 33 + y) = τ.ker l (tm_cnt H) (tm_eu H) a b % 72057594037927936
      have := head_lt H; specialize G (tm_eu H) (by omega); simp only [add_sub_assoc, sum_add_distrib, sum_sub_distrib] at G
      --> this : tm_top H < 1024 ∧ tm_eu H < 1024
      --> G : Near (↑(∑ x ∈ range (tm_cnt H), mterm X Y (61792 - tm_eu H * 8 + τ.L (l + x)) a b + (∑ x ∈ range (tm_cnt H), mterm X Y (61792 - tm_eu H * 8 + τ.L (l + x)) 16 16 - ∑ x ∈ range (tm_cnt H), mterm X Y (61792 - tm_eu H * 8 + τ.L (l + x)) a 16 - ∑ x ∈ range (tm_cnt H), mterm X Y (61792 - tm_eu H * 8 + τ.L (l + x)) 16 b)) - W / u (tm_eu H)) ↑(tm_cnt H * (mulKind τ).delta)
      rw [Int.cast_add] at G; unfold mulTwo; extract_lets b0 y v u
      --> G : Near (↑(∑ x ∈ range (tm_cnt H), …) + ↑… - W / u (tm_eu H)) ↑(tm_cnt H * (mulKind τ).delta)
      --> b0 y v u : ℕ
      --> ⊢ Two b (↑(τ.pair l (tm_cnt H) (tm_eu H) a b0 % 72057594037927936 + (v + (144115188075855872 - u - τ.V (y + (b0 + 17)))) % 268435456 + (v + (144115188075855872 - u - τ.V (y + (min (b / 2 * 2 + 1) (c - 1) + 17)))) % 268435456 * 268435456)) (W / I.u (tm_eu H)) (3 * ↑(tm_cnt H) + 1)
      let F b := v + (144115188075855872 - u - τ.V (y + (b + 17)))
      refine Near.mono ((((pair_eq m (by omega) (by omega) ..).add (.pack (F b0) (F (min (b0 + 1) (c - 1))) ⟨rfl, ?_⟩)).near (G.mul 268435456)).mod ?_) (by simp [mulKind]; /-> ⊢ ↑(tm_cnt H) + 1 + ↑(tm_cnt H) * 2 ≤ 3 * ↑(tm_cnt H) + 1 -/ linarith only)
      --> ⊢ (↑(if b % 2 = 0 then F b0 else F (min (b0 + 1) (c - 1))) - (∑ x ∈ range (tm_cnt H), mterm X Y (61792 - tm_eu H * 8 + τ.L (l + x)) 16 16 - ∑ x ∈ range (tm_cnt H), mterm X Y (61792 - tm_eu H * 8 + τ.L (l + x)) a 16 - ∑ x ∈ range (tm_cnt H), mterm X Y (61792 - tm_eu H * 8 + τ.L (l + x)) 16 b)) % 268435456 = 0
      · rw [← apply_ite F, show ite (_ = 0) b0 _ = b by split_ifs <;> omega]; simp only [F, v, u, y]
        --> ⊢ (↑(τ.V (τ.S x * 33 + 16) + (144115188075855872 - τ.V (τ.S x * 33 + a) - τ.V (τ.S x * 33 + (b + 17)))) - …) % 268435456 = 0
        rw [V 16 16 16, V a a 16, V _ 16 b]; /-> ⊢ (↑(τ.ker l (tm_cnt H) (tm_eu H) 16 16 % 72057594037927936 + (144115188075855872 - τ.ker l (tm_cnt H) (tm_eu H) a 16 % 72057594037927936 - τ.ker l (tm_cnt H) (tm_eu H) 16 b % 72057594037927936)) - …) % 268435456 = 0 -/ exact Int.emod_eq_emod_iff_emod_sub_eq_zero.1 ((fix (K ..)).of_dvd (by decide))
        --> ⊢ 0 + (b + 17) / 33 < 1 ∧ 16 % 16 < r ∧ b % 16 < c ∧ (16 ≤ 16 ∧ b = 16 ∧ b + 17 = 16 ∨ b < 16 ∧ (16 = 16 ∧ b + 17 = b + 17 ∨ 16 < 16 ∧ b + 17 = 16 * 16 + b + 33 ∧ 2 ≤ d.mask w 16 b % 4))
        all_goals omega
      --> ⊢ (↑(τ.pair l (tm_cnt H) (tm_eu H) a (b / 2 * 2)) + (↑(F (min (b0 + 1) (c - 1))) % 268435456 * 268435456 + ↑(F b0) % 268435456)) % 72057594037927936 = ↑… % 72057594037927936
      simp only [F, b0]; generalize v + _ = x; generalize v + _ = y; clear * -; /-> ⊢ (… + (↑x % 268435456 * 268435456 + ↑y % 268435456)) % 72057594037927936 = ↑(τ.pair l (tm_cnt H) (tm_eu H) a (b / 2 * 2) % 72057594037927936 + y % 268435456 + x % 268435456 * 268435456) % 72057594037927936 -/ omega
    --> V : ∀ (m y a b : ℕ), m * 9 + y / 33 < tm_units H ∧ a % 16 < r ∧ b % 16 < c ∧ (a ≤ 16 ∧ b = 16 ∧ y = a ∨ b < 16 ∧ (a = 16 ∧ y = b + 17 ∨ a < 16 ∧ y = a * 16 + b + 33 ∧ 2 ≤ d.mask w a b % 4)) → τ.V ((τ.S x + m * 9) * 33 + y) = τ.ker (l + m % tm_chunks H * 255) (min 255 (tm_cnt H - m % tm_chunks H * 255)) (tm_low H (m / tm_chunks H)) a b % 72057594037927936
    --> ⊢ ↑(τ.value x l H p w a b) ≡ (fun g => ∑ i ∈ range (tm_cnt H), let t := mterm X Y (61792 - g * 8 + τ.L (l + i)); t a b + t 16 16 - t a 16 - t 16 b) (tm_low H p) [ZMOD 72057594037927936]
    have ⟨h1, h2⟩ : tm_low H (tm_pass H p) = tm_low H p ∧ tm_pass H p ≤ tm_pass H (tm_np H - 1) := by unfold tm_low tm_pass; /-> ⊢ max (tm_eu H) (tm_top H - 26 * min p ((tm_top H - tm_eu H - 3) / 26) - 28) = max (tm_eu H) (tm_top H - 26 * p - 28) ∧ min p ((tm_top H - tm_eu H - 3) / 26) ≤ min (tm_np H - 1) ((tm_top H - tm_eu H - 3) / 26) -/ omega
    have ⟨c0, c1, c2⟩ : 0 < tm_chunks H ∧ tm_cnt H ≤ tm_chunks H * 255 ∧ (tm_cnt H ≤ 255 → tm_chunks H = 1) := by rw [tm_chunks]; /-> ⊢ 0 < (tm_cnt H - 1) / 255 + 1 ∧ tm_cnt H ≤ ((tm_cnt H - 1) / 255 + 1) * 255 ∧ (tm_cnt H ≤ 255 → (tm_cnt H - 1) / 255 + 1 = 1) -/ omega
    have : τ.value x l H p w a b = ∑ i ∈ range (tm_chunks H), τ.cell ((τ.S x + (i + tm_pass H p * tm_chunks H) * 9) * 33) a b
        (if tm_np H ≤ 1 ∧ tm_cnt H ≤ 255 then τ.ker (l + i * 255) (min 255 (tm_cnt H - i * 255)) (tm_low H p) a b % 72057594037927936 else 72057594037927936) := by
      rw [m.value, (ite_eq_right_iff (p := p = 0)).2 fun h => by simp [h, tm_pass]]; by_cases h : tm_cnt H ≤ 255
      --> h : tm_cnt H ≤ 255
      --> ⊢ (let x := (τ.S x + tm_pass H p * tm_chunks H * 9) * 33; if tm_cnt H ≤ 255 then τ.cell x a b (if tm_np H ≤ 1 then τ.ker l (tm_cnt H) (tm_low H 0) a b % 72057594037927936 else 72057594037927936) else τ.long x (tm_chunks H) a b) = …
      · simp [h, c2 h]; congr! 5; /-> a✝ : tm_np H ≤ 1  ⊢ 0 = p -/ omega
      --> h : ¬tm_cnt H ≤ 255
      --> ⊢ (let x := (τ.S x + tm_pass H p * tm_chunks H * 9) * 33; if tm_cnt H ≤ 255 then τ.cell x a b (if tm_np H ≤ 1 then τ.ker l (tm_cnt H) (tm_low H 0) a b % 72057594037927936 else 72057594037927936) else τ.long x (tm_chunks H) a b) = …
      simp [h, m.long]; /-> ⊢ ∑ i ∈ range (tm_chunks H), τ.cell (… + i * 297) a b 72057594037927936 = ∑ x_1 ∈ range (tm_chunks H), τ.cell ((τ.S x + (x_1 + tm_pass H p * tm_chunks H) * 9) * 33) a b 72057594037927936 -/ ring_nf
    beta_reduce; rw [← min_eq_left c1, sum_min, this, Nat.cast_sum]; refine .sum fun i hi => ?_
    --> i : ℕ;  hi : i ∈ range (tm_chunks H)
    --> ⊢ ↑(τ.cell ((τ.S x + (i + tm_pass H p * tm_chunks H) * 9) * 33) a b (if tm_np H ≤ 1 ∧ tm_cnt H ≤ 255 then τ.ker (l + i * 255) (min 255 (tm_cnt H - i * 255)) (tm_low H p) a b % 72057594037927936 else 72057594037927936)) ≡ ∑ i_1 ∈ range (min 255 (tm_cnt H - i * 255)), let t := mterm X Y (61792 - tm_low H p * 8 + τ.L (l + (i * 255 + i_1))); t a b + t 16 16 - t a 16 - t 16 b [ZMOD 72057594037927936]
    rw [mem_range] at hi; specialize V (i + tm_pass H p * tm_chunks H); simp only [dm _ (tm_pass H p) i ⟨rfl, hi⟩, h1, tm_units, add_one_mul] at V
    --> hi : i < tm_chunks H
    --> V : ∀ (y a b : ℕ), ((i + tm_pass H p * tm_chunks H) * 9 + y / 33 < if tm_np H ≤ 1 ∧ tm_cnt H ≤ 255 then tm_np H else (tm_pass H (tm_np H - 1) * tm_chunks H + tm_chunks H) * 9) ∧ … → τ.V ((τ.S x + (i + tm_pass H p * tm_chunks H) * 9) * 33 + y) = τ.ker (l + i * 255) (min 255 (tm_cnt H - i * 255)) (tm_low H p) a b % 72057594037927936
    replace h2 := Nat.mul_le_mul_right (tm_chunks H) h2; clear this c0 c1; have (h : tm_np H ≤ 1) : tm_pass H p * tm_chunks H = 0 := by simp [tm_pass, show p = 0 by omega]
    --> h2 : tm_pass H p * tm_chunks H ≤ tm_pass H (tm_np H - 1) * tm_chunks H
    simp only [m.cell, add_sub_assoc, sum_add_distrib, sum_sub_distrib, ← add_assoc l]; rw [V 16 16 16, V a a 16, V (b + 17) 16 b, Int.natCast_mod, Nat.cast_add]
    refine (Int.mod_modEq ..).trans (.add (.trans ?_ (ker_eq m ..)) (fix (K ..)))
    --> ⊢ ↑(if … < 72057594037927936 then if tm_np H ≤ 1 ∧ tm_cnt H ≤ 255 then τ.ker (l + i * 255) (min 255 (tm_cnt H - i * 255)) (tm_low H p) a b % 72057594037927936 else 72057594037927936 else τ.V ((τ.S x + (i + tm_pass H p * tm_chunks H) * 9) * 33 + (a * 16 + b + 33))) ≡ ↑(τ.ker (l + i * 255) (min 255 (tm_cnt H - i * 255)) (tm_low H p) a b) [ZMOD 72057594037927936]
    · by_cases h : tm_np H ≤ 1 ∧ tm_cnt H ≤ 255
      --> h : tm_np H ≤ 1 ∧ tm_cnt H ≤ 255
      · simp [h, Nat.mod_lt, Int.ModEq]
      --> h : ¬(tm_np H ≤ 1 ∧ tm_cnt H ≤ 255)
      rw [if_neg h] at V ⊢; rw [V _ a b (by omega)]; /-> V : ∀ (y a b : ℕ), … < … ∧ … → …  ⊢ ↑(if 72057594037927936 < 72057594037927936 then 72057594037927936 else …) ≡ … [ZMOD 72057594037927936] -/ simp [Int.ModEq]
    --> ⊢ ((i + tm_pass H p * tm_chunks H) * 9 + (b + 17) / 33 < if tm_np H ≤ 1 ∧ tm_cnt H ≤ 255 then tm_np H else (tm_pass H (tm_np H - 1) * tm_chunks H + tm_chunks H) * 9) ∧ 16 % 16 < r ∧ b % 16 < c ∧ (16 ≤ 16 ∧ b = 16 ∧ b + 17 = 16 ∨ b < 16 ∧ (16 = 16 ∧ b + 17 = b + 17 ∨ 16 < 16 ∧ b + 17 = 16 * 16 + b + 33 ∧ 2 ≤ d.mask w 16 b % 4))
    all_goals split_ifs <;> omega
  swap
  --> a : ℕ;  ha : a < r;  b : ℕ;  hb : b < c
  --> ⊢ (↑(sv (d.mask w a b % 4)) * d.sum w fun x y => (mm (crop c (k x) (U y))) (crop r (k x) (T x)) a b) = …
  · unfold Op.sum; congr! 3 with n hn i hi
    --> n : ℕ;  hn : n ∈ range (d.runs w);  i : ℕ;  hi : i ∈ range (tm_len (d.z w n))
    --> ⊢ ↑(sv (d.z w n % 16)) * (fun x y => …) (tm_x (d.z w n) + i * d.sx) (tm_y (d.z w n) + i * d.sy) = ↑(sv (d.z w n % 16)) * (fun x y => …) (tm_x (d.z w n) + i * d.sx) (tm_y (d.z w n) + i * d.sy)
    obtain h | h := lt_or_ge (d.z w n % 16) 2; /-> h : d.z w n % 16 < 2 -/ simp [sv, Nat.div_eq_of_lt h]
    --> h : 2 ≤ d.z w n % 16
    simp +contextual [mm, crop, ha, hb, sum_lt _ (e n (mem_range.1 hn) i (mem_range.1 hi) h).1.size.2.1]
  --> n : ℕ;  hn : n < d.runs w;  i : ℕ;  hi : i < tm_len (d.z w n);  h2 : 2 ≤ d.z w n % 16;  z thr : ℕ
  --> x✝ : z % 16 = d.z w n % 16;  z2 : 2 ≤ z % 16
  --> ⊢ Cand X Y (mulKind τ) r c z thr (tm_x (d.z w n) + i * d.sx) (tm_y (d.z w n) + i * d.sy) (fun z g a b => let t := mterm X Y (61792 - g * 8 + z); t a b + t 16 16 - t a 16 - t 16 b) ((mm (crop c (k (tm_x (d.z w n) + i * d.sx)) (U (tm_y (d.z w n) + i * d.sy)))) (crop r (k (tm_x (d.z w n) + i * d.sx)) (T (tm_x (d.z w n) + i * d.sx))))
  obtain ⟨ex, ey⟩ := e n hn i hi h2
  --> ex : Encl X (tm_x (d.z w n) + i * d.sx) r (k (tm_x (d.z w n) + i * d.sx)) (T (tm_x (d.z w n) + i * d.sx))
  --> ey : Encl Y (tm_y (d.z w n) + i * d.sy) c (k (tm_x (d.z w n) + i * d.sx)) (U (tm_y (d.z w n) + i * d.sy))
  generalize tm_x _ + _ = x, tm_y _ + _ = y at *; clear * - ex ey hX hY r16 c16 z2
  --> x y : ℕ;  ex : Encl X x r (k x) (T x);  ey : Encl Y y c (k x) (U y)
  --> ⊢ Cand X Y (mulKind τ) r c z thr x y … ((mm (crop c (k x) (U y))) (crop r (k x) (T x)))
  refine cand ex z2 _ (mm <| plane Y y ·) rfl ey.gr.np (fun _ => fro_mm ey.norm) (fun _ V => ⟨ey.gr.np, fun p hp => fro_mm ((ey.gr.abs p hp).trans (one_mul _).le), ?_⟩) fun z _ hj g hg a ha b hb => ?_
  --> x✝ : tm_np (Y.H y) ≠ 0;  V : Tile
  --> ⊢ fro ((mm (crop c (k x) (U y))) V - ∑ p ∈ range (tm_np (Y.H y)), (mm (plane Y y p)) V) ≤ fro V * mg (tm_rad (Y.H y))
  · convert fro_mm (V := V) (ey.gr.rad.trans (one_mul _).le); ext; simp [mm, mul_sub, mul_sum]; /-> ⊢ ∑ c ∈ range (tm_np (Y.H y)), ∑ j ∈ range 16, V x✝¹ j * plane Y y c x✝ j = ∑ x ∈ range 16, ∑ i ∈ range (tm_np (Y.H y)), V x✝¹ x * plane Y y i x✝ x -/ exact sum_comm
  --> z2 : 2 ≤ z✝ % 16;  x✝ : z % 16 = z✝ % 16
  --> hj : tm_np (X.H x) * tm_np (Y.H y) = 0 ∨ z / 16 % 4 < tm_np (X.H x) ∧ z / 64 % 4 < tm_np (Y.H y)
  --> g : ℕ;  hg : 86 ≤ g ∧ g < 1024;  a : ℕ;  ha : a < r;  b : ℕ;  hb : b < c
  --> ⊢ Near (↑(let t := mterm X Y (61792 - g * 8 + (mulKind τ).desc z (X.H x) (Y.H y) (X.B x) (Y.B y)); t a b + t 16 16 - t a 16 - t 16 b) - (if tm_np (X.H x) * tm_np (Y.H y) = 0 then 0 else ↑(sv (z % 16)) • (mm (plane Y y (z / 64 % 4))) (plane X x (z / 16 % 4))) a b / u g) ↑(mulKind τ).delta
  simp only [mulKind, tm_mdesc]; split_ifs with p
  --> p : tm_np (X.H x) * tm_np (Y.H y) = 0
  --> ⊢ Near (↑(mterm X Y (61792 - g * 8 + 0) a b + mterm X Y (61792 - g * 8 + 0) 16 16 - mterm X Y (61792 - g * 8 + 0) a 16 - mterm X Y (61792 - g * 8 + 0) 16 b) - 0 a b / u g) ↑2
  · have (v : ℕ) : tm_far v ((61792 - g * 8) % 32768) = 0 := by
      have h : (61792 - g * 8) % 8 = 0 := by omega
      have ⟨_, _, _, e⟩ := far_eq (v := v) _ (.inr h); /-> left✝ : (16384 + (61792 - g * 8)) % 32768 / 8 + w✝ = w✝¹ + 2092;  e : tm_far v ((61792 - g * 8) % 32768) = v * ((61792 - g * 8) % 8 * 2 ^ w✝¹) / 2 ^ w✝ % 72057594037927936 -/ simp [e, h]
    exact .of (by simp [mterm, mfar, this])
  --> p : ¬tm_np (X.H x) * tm_np (Y.H y) = 0  ⊢ (long)
  obtain ⟨hp, hq⟩ := hj.resolve_left p
  --> hp : z / 16 % 4 < tm_np (X.H x);  hq : z / 64 % 4 < tm_np (Y.H y)  ⊢ (long)
  generalize z / 16 % 4 = p, z / 64 % 4 = q at *
  --> p q : ℕ;  hj : tm_np (X.H x) * tm_np (Y.H y) = 0 ∨ p < tm_np (X.H x) ∧ q < tm_np (Y.H y)
  --> hp : p < tm_np (X.H x);  hq : q < tm_np (Y.H y)  ⊢ (long)
  generalize eq : 61792 - g * 8 + _ = w
  --> eq : 61792 - g * 8 + (z / 2 % 8 + (tm_ex (X.H x) p + tm_ex (Y.H y) q) * 8 + z % 2 * 32768 + (X.B x + p) * 262144 + (Y.B y + q) * 2199023255552) = w
  --> ⊢ Near (↑(mterm X Y w a b + mterm X Y w 16 16 - mterm X Y w a 16 - mterm X Y w 16 b) - (↑(sv (z % 16)) • (mm (plane Y y q)) (plane X x p)) a b / u g) ↑2
  obtain ⟨w1, w2, w3, w4, w5⟩ : w / 262144 % 8388608 = X.B x + p ∧ w / 2199023255552 % 16777216 = Y.B y + q ∧ (16384 + w % 65536) / 32768 % 2 = z % 2 ∧ w % 8 = z / 2 % 8 ∧
      (16384 + w) % 32768 / 8 + g = 1580 + tm_ex (X.H x) p + tm_ex (Y.H y) q := by
    have : X.lim = 8388608 ∧ Y.lim = 8388608 := ⟨congr($(hX).lim), congr($(hY).lim)⟩
    have := ex.size; have := ey.size
    --> this✝ : r ≤ 16 ∧ k x ≤ 16 ∧ X.B x + tm_np (X.H x) ≤ X.lim
    --> this : c ≤ 16 ∧ k x ≤ 16 ∧ Y.B y + tm_np (Y.H y) ≤ Y.lim
    have : tm_ex (X.H x) p + tm_ex (Y.H y) q < 2048 := by clear * -; unfold tm_ex; /-> ⊢ X.H x / 65536 % 1024 - 26 * p + (Y.H y / 65536 % 1024 - 26 * q) < 2048 -/ omega
    rw [add_assoc]; /-> ⊢ w / 262144 % 8388608 = X.B x + p ∧ … ∧ … ∧ w % 8 = z / 2 % 8 ∧ (16384 + w) % 32768 / 8 + g = 1580 + (tm_ex (X.H x) p + tm_ex (Y.H y) q) -/ exact decode eq (by clear eq; /-> ⊢ g < 1024 ∧ z / 2 % 8 < 8 ∧ tm_ex (X.H x) p + tm_ex (Y.H y) q < 2048 ∧ z % 2 < 2 ∧ X.B x + p < 8388608 ∧ Y.B y + q < 8388608 -/ omega)
  obtain ⟨φ, D⟩ := dot_eq
  --> φ : (ℕ → ℕ) → ℝ
  --> D : ∀ {x y : ℕ → ℕ}, Fits x → Fits y → dot x y < 2305843009213693952 ∧ ↑(dot x y) = ∑ j ∈ range 8, ∑ s ∈ range 2, (↑(tm_lane (x j) s) - 134217728) * (↑(tm_lane (y j) s) - 134217728) + φ x + φ y
  replace D (a b) := D (fits hX ex hp a) (fits hY ey hq b)
  --> D : ∀ (a b : ℕ), dot (row X (X.B x + p) a) (row Y (Y.B y + q) b) < 2305843009213693952 ∧ ↑(dot (row X (X.B x + p) a) (row Y (Y.B y + q) b)) = ∑ j ∈ range 8, ∑ s ∈ range 2, (↑(tm_lane (row X (X.B x + p) a j) s) - 134217728) * (↑(tm_lane (row Y (Y.B y + q) b j) s) - 134217728) + φ (row X (X.B x + p) a) + φ (row Y (Y.B y + q) b)
  have N (a b) := signed_eq (D a b).1 w (z % 2)
  --> N : ∀ (a b : ℕ), Near ((-1) ^ (z % 2) * (↑(tm_far (dot (row X (X.B x + p) a) (row Y (Y.B y + q) b)) (w % 32768)) - (↑(dot (row X (X.B x + p) a) (row Y (Y.B y + q) b)) * ↑(w % 8) * P (↑((16384 + w) % 32768 / 8) - 2092) - 1 / 2))) (1 / 2)
  generalize _ / 8 = e at w5 N
  --> e : ℕ;  w5 : e + g = 1580 + tm_ex (X.H x) p + tm_ex (Y.H y) q
  --> N : ∀ (a b : ℕ), Near ((-1) ^ (z % 2) * (… - (… * P (↑e - 2092) - 1 / 2))) (1 / 2)
  refine ((((N a b).add (N 16 16)).add (N a 16).neg).add (N 16 b).neg).eq ?_
  have Z {X : Store} {x r c T k} (h : Encl X x r c T) (j) (hj : j ∈ range 8) (s) : tm_lane (row X k 16 j) s = 134217728 := by
    simp [row, h.zero (7 - j) (by omega), tm_lane]
  have E : P (e - 2092) * u g = u (tm_ex (X.H x) p) * u (tm_ex (Y.H y) q) := by simp only [u, ← P_add]; congr 1; rify at w5; /-> w5 : ↑e + ↑g = 1580 + ↑(tm_ex (X.H x) p) + ↑(tm_ex (Y.H y) q)  ⊢ ↑e - 2092 + (↑g - 512) = ↑(tm_ex (X.H x) p) - 512 + (↑(tm_ex (Y.H y) q) - 512) -/ linarith only [w5]
  have : mm (plane Y y q) (plane X x p) a b = (dot (row X (X.B x + p) a) (row Y (Y.B y + q) b) - φ (row Y (Y.B y + q) b) - φ (row X (X.B x + p) a)) * (P (e - 2092) * u g) := by
    simp only [(D _ _).2, add_sub_cancel_right, mm, AddMonoidHom.mk'_apply, sum_mul]; rw [sum_grid _ 8 2, ← sum_range_reflect]; congr! 2 with j hj s hs
    --> j : ℕ;  hj : j ∈ range 8;  s : ℕ;  hs : s ∈ range 2
    --> ⊢ plane X x p a ((8 - 1 - j) * 2 + s) * plane Y y q b ((8 - 1 - j) * 2 + s) = (↑(tm_lane (row X (X.B x + p) a j) s) - 134217728) * (↑(tm_lane (row Y (Y.B y + q) b j) s) - 134217728) * (P (↑e - 2092) * u g)
    rw [mem_range] at hj hs; rw [dig_row hX (by omega) hj hs, dig_row hY (by omega) hj hs, E, plane, plane, value_u, value_u]; /-> hj : j < 8;  hs : s < 2  ⊢ (↑(X.dig (X.B x + p) a ((8 - 1 - j) * 2 + s)) - 134217728) * u (tm_ex (X.H x) p) * ((↑(Y.dig (Y.B y + q) b ((8 - 1 - j) * 2 + s)) - 134217728) * u (tm_ex (Y.H y) q)) = (↑(X.dig (X.B x + p) a ((8 - 1 - j) * 2 + s)) - 134217728) * (↑(Y.dig (Y.B y + q) b ((8 - 1 - j) * 2 + s)) - 134217728) * (u (tm_ex (X.H x) p) * u (tm_ex (Y.H y) q)) -/ ring
  simp only [mterm, mfar, Int.cast_mul, Int.cast_pow, Int.cast_neg, Int.cast_one, Int.cast_sub, Int.cast_add, Int.cast_natCast, w1, w2, w3, w4, Pi.smul_apply, smul_eq_mul, this, sv_eq, (D _ 16).2, (D 16 _).2]
  simp +contextual only [Z ex, Z ey, Nat.cast_ofNat, sub_self, zero_mul, mul_zero, sum_const_zero]
  have := u_pos g; field_simp; /-> this : 0 < u g  ⊢ (long) -/ ring
end I

theorem IsMul.encl [Nums] {d} (h : IsMul d X Y S) (ho : d.At o w r c) (T U : ℕ → Tile) (k : ℕ → ℕ)
    (e : d.All w fun _ x y => Encl X x r (k x) (T x) ∧ Encl Y y c (k x) (U y)) :
    Encl S o r c fun a b => sv (d.mask w a b % 4) * d.sum w fun x y => ∑ j ∈ range (k x), T x a j * U y b j := by
  obtain ⟨τ, ok, rfl, hX, hY, h, m, _, _, sX, sY, C, sx, sy⟩ := h
  --> τ : Tabs;  ok : τ.ok = 1;  hX : X = raw X.H X.B X.N X.D;  hY : Y = raw Y.H Y.B Y.N Y.D
  --> h : OpEq { toShape := d.toShape, runs := d.runs, u := d.u, v := d.v, run := fun r u v => τ.clip (d.run r u v), mask := d.mask, sx := d.sx, sy := d.sy } X Y (mulKind τ) τ
  --> m : MulEq d X Y τ;  sX : Streaks X.N ZX✝;  sY : Streaks Y.N ZY✝;  C : ClipEq ZX✝ ZY✝ τ;  sx : d.sx = 1
  --> sy : d.sy = 1  ⊢ Encl τ.store o r c …
  replace C (n) := clip_eq C sX sY (d.z w n)
  --> C : ∀ (n i : ℕ), if i < tm_len (τ.clip (d.z w n)) then i < tm_len (d.z w n) ∧ τ.clip (d.z w n) % 16 = d.z w n % 16 ∧ tm_x (τ.clip (d.z w n)) = tm_x (d.z w n) ∧ tm_y (τ.clip (d.z w n)) = tm_y (d.z w n) else i < tm_len (d.z w n) → X.norm (tm_x (d.z w n) + i) = 0 ∨ Y.norm (tm_y (d.z w n) + i) = 0
  have A {n i} l := if_pos (α := Prop) l ▸ C n i
  --> A : ∀ {n i : ℕ}, i < tm_len (τ.clip (d.z w n)) → i < tm_len (d.z w n) ∧ τ.clip (d.z w n) % 16 = d.z w n % 16 ∧ tm_x (τ.clip (d.z w n)) = tm_x (d.z w n) ∧ tm_y (τ.clip (d.z w n)) = tm_y (d.z w n)
  have Z {X x r c T a b} (h : Encl X x r c T) (ha : a < r) (hb : b < c) (e : X.norm x = 0) : T a b = 0 := by
    simpa [e, mg, crop, ha, hb] using (le_fro (ha.trans_le h.size.1) (hb.trans_le h.size.2.1)).trans h.norm
  refine (I.mul (run := d.run) ok hX hY h m ho T U k fun n hn i hi => ?_).congr fun a ha b hb => congrArg _ (sum_congr rfl fun n hn => ?_)
  --> n : ℕ
  --> hn : n < { toShape := d.toShape, runs := d.runs, u := d.u, v := d.v, run := fun r u v => τ.clip (d.run r u v), mask := d.mask, sx := d.sx, sy := d.sy }.runs w
  --> i : ℕ
  --> hi : i < tm_len ({ toShape := d.toShape, runs := d.runs, u := d.u, v := d.v, run := fun r u v => τ.clip (d.run r u v), mask := d.mask, sx := d.sx, sy := d.sy }.z w n)
  --> ⊢ (long)
  · have ⟨l, s, x, y⟩ := A hi; have := e n hn i l; /-> l : i < tm_len (d.z w n);  s : τ.clip (d.z w n) % 16 = d.z w n % 16;  x : tm_x (τ.clip (d.z w n)) = tm_x (d.z w n);  y : tm_y (τ.clip (d.z w n)) = tm_y (d.z w n);  this : 2 ≤ d.z w n % 16 → (fun x x_1 y => Encl X x_1 r (k x_1) (T x_1) ∧ Encl Y y c (k x_1) (U y)) (d.z w n % 16) (tm_x (d.z w n) + i * d.sx) (tm_y (d.z w n) + i * d.sy)  ⊢ (long) -/ rwa [← s, ← x, ← y] at this
  --> a : ℕ;  ha : a < r;  b : ℕ;  hb : b < c;  n : ℕ;  hn : n ∈ range (d.runs w)  ⊢ (long)
  refine sum_subset_zero_on_sdiff (fun i h => mem_range.2 (A (mem_range.1 h)).1) (fun i h => ?_) fun i h => ?_
  --> i : ℕ;  h : i ∈ range (tm_len (d.z w n)) \ range (tm_len (….z w n))
  --> ⊢ ↑(sv (d.z w n % 16)) * (fun x y => …) (tm_x (d.z w n) + i * d.sx) (tm_y (d.z w n) + i * d.sy) = 0
  · rw [mem_sdiff, mem_range, mem_range] at h; obtain l | l := lt_or_ge (d.z w n % 16) 2; /-> h : i < tm_len (d.z w n) ∧ ¬i < tm_len …;  l : d.z w n % 16 < 2 -/ simp [sv, Nat.div_eq_of_lt l]
    --> h : i < tm_len (d.z w n) ∧ ¬i < tm_len …;  l : 2 ≤ d.z w n % 16
    have ⟨x, y⟩ := e n (mem_range.1 hn) i h.1 l; simp only [sx, sy, mul_one] at x y ⊢
    --> x : Encl X (tm_x (d.z w n) + i) r (k (tm_x (d.z w n) + i)) (T (tm_x (d.z w n) + i))
    --> y : Encl Y (tm_y (d.z w n) + i) c (k (tm_x (d.z w n) + i)) (U (tm_y (d.z w n) + i))
    --> ⊢ ↑(sv (d.z w n % 16)) * ∑ x ∈ range (k (tm_x (d.z w n) + i)), T (tm_x (d.z w n) + i) a x * U (tm_y (d.z w n) + i) b x = 0
    exact mul_eq_zero_of_right _ (sum_eq_zero fun j hj => mul_eq_zero.2 (((if_neg (α := Prop) h.2).mp (C n i) h.1).imp (Z x ha (mem_range.1 hj)) (Z y hb (mem_range.1 hj))))
  --> i : ℕ;  h : i ∈ range (tm_len (….z w n))  ⊢ (long)
  have ⟨_, s, x, y⟩ := A (mem_range.1 h); rw [← s, ← x, ← y]; /-> left✝ : i < tm_len (d.z w n);  s : τ.clip (d.z w n) % 16 = d.z w n % 16;  x : tm_x (τ.clip (d.z w n)) = tm_x (d.z w n);  y : tm_y (τ.clip (d.z w n)) = tm_y (d.z w n)  ⊢ (long) -/ rfl

end
end Tm
end

section -- Tm.Had
/-! The entrywise kernel. -/
namespace Tm
noncomputable section
open Numerics Finset I
variable {S X : Store} {τ : Tabs} {o w r c i k : ℕ} [nums : Nums]
namespace I

def mant (i : ℕ) := tm_lo i + tm_hi i / 2 * 18446744073709551616
def Hm (i : ℕ) : ℝ := (-1) ^ (tm_hi i % 2) * (mant i * P (-tm_drop i))
theorem Hm_eq (h : i < tm_nH) : (|tm_H i - Hm i| ≤ tm_tol i ∧ |Hm i| ≤ |tm_H i|) ∧ |Hm i| < 2 ^ 48 := by
  have : tm_fits (tm_H i) (Hm i) (tm_tol i) = 1 := by simpa [Hm, mant, P, div_eq_mul_inv, mul_assoc] using (nums.win.1 i h).2.2.2
  simp [tm_fits] at this
  --> this : |tm_H i| < 281474976710656 ∧ |tm_H i - Hm i| ≤ tm_tol i ∧ (¬Hm i = 0 → |Hm i| ≤ |tm_H i|)
  have l : |Hm i| ≤ |tm_H i| := by_cases (by simp [·]) this.2.2
  exact ⟨⟨this.2.1, l⟩, by linarith only [this.1, l]⟩
theorem W_eq (h : i < tm_nH) (r) : tm_W (r * tm_nH + i) =
    let w := mant i * 2 ^ 64 / 2 ^ (tm_drop i + 112 - r) % 2 ^ 64; if w = 0 ∨ tm_hi i % 2 = 0 then w else 18446744073709551615 - w + 1 := by
  have L (k) : tm_limb i k = mant i * 2 ^ 64 / (2 ^ 64) ^ k % 2 ^ 64 := by
    obtain ⟨h1, h2, -⟩ := nums.win.1 i h
    --> h1 : tm_lo i ≤ 18446744073709551615;  h2 : tm_hi i ≤ 18446744073709551615
    rw [tm_limb, mant]; obtain l | l := lt_or_ge k 3
    --> l : k < 3
    --> ⊢ (if k = 1 then tm_lo i else if k = 2 then tm_hi i / 2 else 0) = (tm_lo i + tm_hi i / 2 * 18446744073709551616) * 2 ^ 64 / (2 ^ 64) ^ k % 2 ^ 64
    · interval_cases k <;> simp only [Nat.reduceEqDiff, reduceIte] <;> omega
    --> l : 3 ≤ k
    --> ⊢ (if k = 1 then tm_lo i else if k = 2 then tm_hi i / 2 else 0) = (tm_lo i + tm_hi i / 2 * 18446744073709551616) * 2 ^ 64 / (2 ^ 64) ^ k % 2 ^ 64
    rw [if_neg (by omega), if_neg (by omega), Nat.div_eq_of_lt (a := _ * _) (by grw [← l] <;> omega), Nat.zero_mod]
  simp only [tm_W, (Nat.div_mod_unique (a := r * tm_nH + i) (by omega)).2 ⟨(by ring : i + tm_nH * r = _), h⟩, L]
  generalize tm_drop i + 112 - r = u, mant i * _ = Q
  --> u Q : ℕ  ⊢ (long)
  suffices Q / 2 ^ u % 2 ^ 64 = _ by rw [this]
  --> ⊢ Q / 2 ^ u % 2 ^ 64 = Q / (2 ^ 64) ^ (u / 64) % 2 ^ 64 / tm_pw (u % 64) + Q / (2 ^ 64) ^ (u / 64 + 1) % 2 ^ 64 % tm_pw (u % 64) * tm_pw (63 - u % 64) * 2
  have e : 2 ^ 64 = 2 ^ (u % 64) * (2 ^ (63 - u % 64) * 2) := by rw [← pow_succ, ← pow_add]; congr 1; /-> ⊢ 64 = u % 64 + (63 - u % 64 + 1) -/ omega
  conv_lhs => rw [← Nat.div_add_mod u 64, pow_add, pow_mul]
  --> ⊢ Q / ((2 ^ 64) ^ (u / 64) * 2 ^ (u % 64)) % 2 ^ 64 = …
  rw [pw_eq (by omega), pw_eq (by omega), pow_succ _ (u / 64), ← Nat.div_div_eq_div_mul, ← Nat.div_div_eq_div_mul, mul_assoc]
  --> ⊢ Q / (2 ^ 64) ^ (u / 64) / 2 ^ (u % 64) % 2 ^ 64 = Q / (2 ^ 64) ^ (u / 64) % 2 ^ 64 / 2 ^ (u % 64) + Q / (2 ^ 64) ^ (u / 64) / 2 ^ 64 % 2 ^ 64 % 2 ^ (u % 64) * (2 ^ (63 - u % 64) * 2)
  generalize Q / _ = Q; rw [e]; generalize 2 ^ _ * 2 = b
  --> b : ℕ
  --> ⊢ Q / 2 ^ (u % 64) % (2 ^ (u % 64) * b) = Q % (2 ^ (u % 64) * b) / 2 ^ (u % 64) + Q / (2 ^ (u % 64) * b) % (2 ^ (u % 64) * b) % 2 ^ (u % 64) * b
  rw [Nat.mod_mul_right_div_self, Nat.mod_mul_right_mod, ← Nat.div_div_eq_div_mul, mul_comm, Nat.mod_mul, mul_comm]
theorem W_zero (n : 0 < tm_nH) : tm_W 0 = 0 := by
  have := (Hm_eq n).2; have e := W_eq n 0; rw [Hm] at this; generalize mant 0 = m at *; simp [P, mul_inv_lt_iff₀] at this
  --> m : ℕ
  --> e : tm_W (0 * tm_nH + 0) = let w := m * 2 ^ 64 / 2 ^ (tm_drop 0 + 112 - 0) % 2 ^ 64; if w = 0 ∨ tm_hi 0 % 2 = 0 then w else 18446744073709551615 - w + 1
  --> this : ↑m < 2 ^ 48 * 2 ^ tm_drop 0
  rw [Nat.div_eq_of_lt (by rw [Nat.sub_zero, pow_add]; rify; linarith only [this])] at e; /-> e : tm_W (0 * tm_nH + 0) = let w := 0 % 2 ^ 64; … -/ simpa using e
theorem W_near (h : i + k < tm_nH) (e) {g} (hg : 86 ≤ g) : ∃ C : ℤ, (tm_W (e * tm_nH + i - ((g - 56) * tm_nH - k)) - C) % 2 ^ 64 = 0 ∧ |C - Hm (i + k) * P (e + 8 - g)| ≤ 1 := by
  obtain ⟨g, rfl⟩ : ∃ a, g = a + 1 + 56 := ⟨g - 57, by omega⟩
  --> ⊢ ∃ C, (↑(tm_W (e * tm_nH + i - ((g + 1 + 56 - 56) * tm_nH - k))) - C) % 2 ^ 64 = 0 ∧ |↑C - Hm (i + k) * P (↑e + 8 - ↑(g + 1 + 56))| ≤ 1
  rw [Nat.add_sub_cancel]; obtain l | l := lt_or_ge e (g + 1)
  --> l : e < g + 1  ⊢ ∃ C, (↑(tm_W (e * tm_nH + i - ((g + 1) * tm_nH - k))) - C) % 2 ^ 64 = 0 ∧ …
  · have n : 0 < tm_nH := by omega
    have := Nat.mul_le_mul_right tm_nH l; rw [Nat.succ_mul e] at this
    --> this : e * tm_nH + tm_nH ≤ (g + 1) * tm_nH
    refine ⟨0, ?_, ?_⟩
    --> ⊢ (↑(tm_W (e * tm_nH + i - ((g + 1) * tm_nH - k))) - 0) % 2 ^ 64 = 0
    · rw [Nat.sub_eq_zero_of_le (by omega), W_zero n]; /-> ⊢ (↑0 - 0) % 2 ^ 64 = 0 -/ rfl
    --> ⊢ |↑0 - Hm (i + k) * P (↑e + 8 - ↑(g + 1 + 56))| ≤ 1
    have p := P_pos (e + 8 - ↑(g + 1 + 56)); rify at l
    --> p : 0 < P (↑e + 8 - ↑(g + 1 + 56));  l : ↑e < ↑g + 1
    grw [Int.cast_zero, zero_sub, abs_neg, abs_mul, abs_of_pos p, (Hm_eq h).2, P_le (y := -48) (by push_cast; linarith)]; /-> ⊢ 2 ^ 48 * P (-48) ≤ 1 -/ norm_num [P]
  --> l : g + 1 ≤ e  ⊢ ∃ C, (↑(tm_W (e * tm_nH + i - ((g + 1) * tm_nH - k))) - C) % 2 ^ 64 = 0 ∧ …
  obtain ⟨r, rfl⟩ := exists_add_of_le l
  --> r : ℕ;  l : g + 1 ≤ g + 1 + r
  --> ⊢ ∃ C, (↑(tm_W ((g + 1 + r) * tm_nH + i - ((g + 1) * tm_nH - k))) - C) % 2 ^ 64 = 0 ∧ |↑C - Hm (i + k) * P (↑(g + 1 + r) + 8 - ↑(g + 1 + 56))| ≤ 1
  rw [show (g + 1 + r) * tm_nH + i - _ = r * tm_nH + (i + k) by simp only [add_mul]; omega, W_eq h, Hm]
  --> ⊢ ∃ C, (↑(let w := mant (i + k) * 2 ^ 64 / 2 ^ (tm_drop (i + k) + 112 - r) % 2 ^ 64; if w = 0 ∨ tm_hi (i + k) % 2 = 0 then w else 18446744073709551615 - w + 1) - C) % 2 ^ 64 = 0 ∧ |↑C - (-1) ^ (tm_hi (i + k) % 2) * (↑(mant (i + k)) * P (-↑(tm_drop (i + k)))) * …| ≤ 1
  generalize i + k = i
  --> h : i✝ + k < tm_nH
  --> ⊢ ∃ C, (↑(let w := mant i * 2 ^ 64 / 2 ^ (tm_drop i + 112 - r) % 2 ^ 64; if w = 0 ∨ tm_hi i % 2 = 0 then w else 18446744073709551615 - w + 1) - C) % 2 ^ 64 = 0 ∧ |↑C - (-1) ^ (tm_hi i % 2) * (↑(mant i) * P (-↑(tm_drop i))) * …| ≤ 1
  have := abs_div_le (x := mant i * P (-tm_drop i) * P (↑(g + 1 + r) + 8 - ↑(g + 1 + 56))) (mant i * 2 ^ (r - (tm_drop i + 112)) * 2 ^ 64) (tm_drop i + 112 - r) (by
    --> ⊢ ↑(mant i) * P (-↑(tm_drop i)) * … = ↑(mant i * 2 ^ (r - (tm_drop i + 112)) * 2 ^ 64) * P (-↑(tm_drop i + 112 - r))
    have : r - (tm_drop i + 112) + (tm_drop i + 112) = tm_drop i + 112 - r + r := by omega
    rify at this; simp only [Nat.cast_mul, Nat.cast_pow, Nat.cast_ofNat, ← P_nat, mul_assoc, ← P_add]; congr 2; push_cast; /-> this : ↑(r - (tm_drop i + 112)) + (↑(tm_drop i) + 112) = ↑(tm_drop i + 112 - r) + ↑r  ⊢ -↑(tm_drop i) + (↑g + 1 + ↑r + 8 - (↑g + 1 + 56)) = ↑(r - (tm_drop i + 112)) + 64 + -↑(tm_drop i + 112 - r) -/ linarith only [this])
  --> this : |↑(mant i * 2 ^ (r - (tm_drop i + 112)) * 2 ^ 64 / 2 ^ (tm_drop i + 112 - r)) - (↑(mant i) * P (-↑(tm_drop i)) * P (↑(g + 1 + r) + 8 - ↑(g + 1 + 56)) - 1 / 2)| ≤ 1 / 2
  have e : mant i * 2 ^ 64 / 2 ^ (tm_drop i + 112 - r) % 2 ^ 64 = mant i * 2 ^ (r - (tm_drop i + 112)) * 2 ^ 64 / 2 ^ (tm_drop i + 112 - r) % 2 ^ 64 := by
    obtain l | l := le_total r (tm_drop i + 112) <;> simp [Nat.sub_eq_zero_of_le l]
  simp only [e]; generalize mant i * _ * _ / _ = N at this ⊢
  --> N : ℕ
  --> this : |↑N - (↑(mant i) * P (-↑(tm_drop i)) * P (↑(g + 1 + r) + 8 - ↑(g + 1 + 56)) - 1 / 2)| ≤ 1 / 2
  --> ⊢ ∃ C, (↑(if N % 2 ^ 64 = 0 ∨ tm_hi i % 2 = 0 then N % 2 ^ 64 else 18446744073709551615 - N % 2 ^ 64 + 1) - C) % 2 ^ 64 = 0 ∧ …
  refine ⟨(-1) ^ (tm_hi i % 2) * N, ?_, ?_⟩
  --> ⊢ (… - (-1) ^ (tm_hi i % 2) * ↑N) % 2 ^ 64 = 0
  · clear * -; obtain s | s := (tm_hi i).mod_two_eq_zero_or_one <;> rw [s] <;> simp only [one_ne_zero, or_false, or_true, if_true] <;> (try split_ifs) <;> omega
  --> ⊢ |↑((-1) ^ (tm_hi i % 2) * ↑N) - …| ≤ 1
  push_cast at this ⊢; rw [mul_assoc, ← mul_sub, abs_mul, abs_neg_one_pow, one_mul]; rw [abs_le] at *; /-> this : -(1 / 2) ≤ ↑N - (↑(mant i) * P (-↑(tm_drop i)) * P (↑g + 1 + ↑r + 8 - (↑g + 1 + 56)) - 1 / 2) ∧ ↑N - (↑(mant i) * P (-↑(tm_drop i)) * P (↑g + 1 + ↑r + 8 - (↑g + 1 + 56)) - 1 / 2) ≤ 1 / 2  ⊢ -1 ≤ ↑N - ↑(mant i) * P (-↑(tm_drop i)) * P (↑g + 1 + ↑r + 8 - (↑g + 1 + 56)) ∧ ↑N - ↑(mant i) * P (-↑(tm_drop i)) * P (↑g + 1 + ↑r + 8 - (↑g + 1 + 56)) ≤ 1 -/ constructor <;> linarith only [this]

def hprod (c u : ℕ) := (c % 4294967296 * u / 256 + c / 4294967296 * u % 4294967296 * 16777216 % 72057594037927936) % 144115188075855872 + (137438953472 - c % 137438953472) * 524288 % 144115188075855872
omit nums in
theorem hprod_near {y : ℝ} (h : ∃ C : ℤ, (c - C) % 2 ^ 64 = 0 ∧ |C - y| ≤ 1) (hk : k < 268435456) : Near (hprod c k - (k - 134217728) * y / 256) 524289 := by
  obtain ⟨C, h, e⟩ := h
  --> C : ℤ;  h : (↑c - C) % 2 ^ 64 = 0;  e : |↑C - y| ≤ 1
  refine Near.mod (u := C * k / 256 - C * 524288) (v := hprod c k) (.of ?_) ?_
  --> ⊢ |↑(C * ↑k / 256 - C * 524288) - (↑k - 134217728) * y / 256| ≤ 524289
  · have h1 : |C * k / 256 * 256 - C * k| ≤ 256 ∧ |(k - 134217728 : ℤ)| ≤ 134217728 := by simp only [abs_le]; /-> ⊢ (-256 ≤ C * ↑k / 256 * 256 - C * ↑k ∧ C * ↑k / 256 * 256 - C * ↑k ≤ 256) ∧ -134217728 ≤ ↑k - 134217728 ∧ ↑k - 134217728 ≤ 134217728 -/ omega
    generalize C * k / 256 = q at *; rify at h1
    --> q : ℤ;  h1 : |↑q * 256 - ↑C * ↑k| ≤ 256 ∧ |↑k - 134217728| ≤ 134217728
    --> ⊢ |↑(q - C * 524288) - (↑k - 134217728) * y / 256| ≤ 524289
    have := abs_mul (α := ℝ) .. ▸ mul_le_mul e h1.2 (abs_nonneg _) zero_le_one
    --> this : |(↑C - y) * (↑k - 134217728)| ≤ 1 * 134217728
    push_cast; simp only [abs_le] at *; /-> e : -1 ≤ ↑C - y ∧ ↑C - y ≤ 1;  h1 : (-256 ≤ ↑q * 256 - ↑C * ↑k ∧ ↑q * 256 - ↑C * ↑k ≤ 256) ∧ -134217728 ≤ ↑k - 134217728 ∧ ↑k - 134217728 ≤ 134217728;  this : -(1 * 134217728) ≤ (↑C - y) * (↑k - 134217728) ∧ (↑C - y) * (↑k - 134217728) ≤ 1 * 134217728  ⊢ -524289 ≤ ↑q - ↑C * 524288 - (↑k - 134217728) * y / 256 ∧ ↑q - ↑C * 524288 - (↑k - 134217728) * y / 256 ≤ 524289 -/ constructor <;> linarith only [this, h1.1]
  --> ⊢ (C * ↑k / 256 - C * 524288) % 72057594037927936 = ↑(hprod c k) % 72057594037927936
  have h1 := (Int.dvd_of_emod_eq_zero h).mul_right k; have h2 := congr($(Nat.mod_add_div c 4294967296) * k)
  --> h1 : 2 ^ 64 ∣ (↑c - C) * ↑k;  h2 : (c % 4294967296 + 4294967296 * (c / 4294967296)) * k = c * k
  rw [sub_mul, ← Nat.cast_mul] at h1; rw [add_mul, mul_assoc] at h2; delta hprod; rw [Nat.mod_eq_of_lt (a := _ * 524288) (by omega)]
  --> h1 : 2 ^ 64 ∣ ↑(c * k) - C * ↑k;  h2 : c % 4294967296 * k + 4294967296 * (c / 4294967296 * k) = c * k
  --> ⊢ … = ↑((c % 4294967296 * k / 256 + c / 4294967296 * k % 4294967296 * 16777216 % 72057594037927936) % 144115188075855872 + (137438953472 - c % 137438953472) * 524288) % 72057594037927936
  generalize c % _ * k = x, c / _ * k = y, c * k = z at *; /-> e : |↑C - y✝| ≤ 1;  x y z : ℕ;  h1 : 2 ^ 64 ∣ ↑z - C * ↑k;  h2 : x + 4294967296 * y = z  ⊢ … = ↑((x / 256 + y % 4294967296 * 16777216 % 72057594037927936) % 144115188075855872 + …) % 72057594037927936 -/ omega
abbrev hnar (c u : ℕ) := (c % 4294967296 * u / 4294967296 + c / 4294967296 * u % 1152921504606846976) % 2305843009213693952 + (576460752303423488 - c / 32 % 576460752303423488)
theorem hnar_near : Near (hnar c k * 268435456 - hprod c k * 16) 268435456 := by
  refine (Near.mod (x := 0) (u := c % 32 * 8388608 - (c % 4294967296 * k : ℕ) / 256 % 16777216 * 16) (v := hnar c k * 268435456 - hprod c k * 16) (.of ?_) ?_).eq (by generalize hnar c k = n; simp) rfl
  --> ⊢ |↑(↑c % 32 * 8388608 - ↑(c % 4294967296 * k) / 256 % 16777216 * 16) - 0| ≤ 268435456
  · rw [sub_zero, ← Int.cast_abs]; /-> ⊢ ↑|↑c % 32 * 8388608 - ↑(c % 4294967296 * k) / 256 % 16777216 * 16| ≤ 268435456 -/ exact Int.cast_le (n := 268435456).2 (abs_le.2 (by omega)) |>.trans (by simp)
  --> ⊢ (↑c % 32 * 8388608 - ↑(c % 4294967296 * k) / 256 % 16777216 * 16) % 72057594037927936 = … % 72057594037927936
  generalize e : hprod c k = p; delta hprod at e; unfold hnar; generalize c % _ * k = x, c / _ * k = y at *; /-> p x y : ℕ;  e : (x / 256 + y % 4294967296 * 16777216 % 72057594037927936) % 144115188075855872 + (137438953472 - c % 137438953472) * 524288 % 144115188075855872 = p  ⊢ (↑c % 32 * 8388608 - ↑x / 256 % 16777216 * 16) % 72057594037927936 = (↑((x / 4294967296 + y % 1152921504606846976) % 2305843009213693952 + (576460752303423488 - c / 32 % 576460752303423488)) * 268435456 - ↑p * 16) % 72057594037927936 -/ omega
def hterm (X : Store) (z g a b : ℕ) : ℤ := (-1) ^ (z % 2) * hprod (tm_W (z / 34359738368 - g)) (tm_lane (X.word (z / 128 % 33554432) a (b / 2)) b % 268435456)
theorem loop (F : ℕ → ℕ) (l) {n} (h : n ≤ 49) : ∑ i ∈ range ((n % 64 * 37 + 222) / 256 % 8), ∑ s ∈ range (min 7 (n - i % 8 * 7) % 8), F (l + i % 8 * 7 + s) = ∑ i ∈ range n, F (l + i) := by
  rw [show _ / 256 % 8 = (n + 6) / 7 by revert n; decide]; conv_rhs => rw [show n = min n ((n + 6) / 7 * 7) by omega, sum_min]
  --> ⊢ ∑ i ∈ range ((n + 6) / 7), … = ∑ k ∈ range ((n + 6) / 7), ∑ i ∈ range (min 7 (n - k * 7)), F (l + (k * 7 + i))
  refine sum_congr rfl fun i hi => ?_; rw [mem_range] at hi; /-> i : ℕ;  hi : i < (n + 6) / 7  ⊢ … = ∑ i_1 ∈ range (min 7 (n - i * 7)), F (l + (i * 7 + i_1)) -/ simp (disch := omega) only [Nat.mod_eq_of_lt, add_assoc]
theorem had_eq {key a b} (m : HadEq X key τ) (ha : a < 16) (hb : b < 16) (l g) (h : k ≤ 49) : τ.ker l k g a b ≡ ∑ i ∈ range k, hterm X (τ.L (l + i)) g a b [ZMOD 72057594037927936] := by
  have := loop (fun l => sg (τ.L l) 288230376151711744 (hprod (tm_W (τ.L l / 34359738368 - g)) (tm_lane (X.word (τ.L l / 128 % 33554432) (a % 16) (b % 16 / 2)) (b % 16) % 268435456))) l h
  rw [(m.ker ..).trans this, Nat.cast_sum, Nat.mod_eq_of_lt ha, Nat.mod_eq_of_lt hb]; /-> ⊢ ∑ x ∈ range k, ↑(sg (τ.L (l + x)) 288230376151711744 (hprod (tm_W (τ.L (l + x) / 34359738368 - g)) (tm_lane (X.word (τ.L (l + x) / 128 % 33554432) a (b / 2)) b % 268435456))) ≡ … [ZMOD 72057594037927936] -/ exact .sum fun _ _ => sg_eq (by delta hprod; /-> x✝ : x✝¹ ∈ range k  ⊢ (long) -/ omega)
theorem two_eq {key a b} (hb : b < c) (l g) (h : k ≤ 49) : Two b (hadTwo X key τ o l k g w a (b / 2) (min (b / 2 * 2 + 1) (c - 1)))
    (∑ i ∈ range k, hterm X (τ.L (l + i)) ((g - 80) * tm_nH - key w a b) a b / 16777216) (k * (1 + 1)) := by
  let F z j s := hnar (tm_W (z / 34359738368 - ((g - 80) * tm_nH - key w a j))) (tm_lane (X.word (z / 128 % 33554432) a (b / 2)) s % 268435456)
  have := loop (fun l => sg (τ.L l) 72057594037927936 (F (τ.L l) (min (b / 2 * 2 + 1) (c - 1)) 1 % 268435456 * 268435456 % 72057594037927936 + F (τ.L l) (b / 2 * 2) 0 % 268435456)) l h
  have e (z g h : ℕ) : (if g = h then tm_W (z - g) else tm_W (z - h)) = tm_W (z - h) := by simp +contextual
  rw [Eq.trans (a := hadTwo ..) (by delta hadTwo; simp only [e]; rfl) this]; refine .sum fun i => ?_; generalize τ.L _ = z
  --> i z : ℕ
  --> ⊢ Two b (↑(sg z 72057594037927936 (F z (min (b / 2 * 2 + 1) (c - 1)) 1 % 268435456 * 268435456 % 72057594037927936 + F z (b / 2 * 2) 0 % 268435456))) (↑(hterm X z ((g - 80) * tm_nH - key w a b) a b) / 16777216) (1 + 1)
  rw [hterm, Int.cast_mul, Int.cast_pow, Int.cast_neg, Int.cast_one, mul_div_assoc]; refine .term ?_
  --> ⊢ Near ((↑(if b % 2 = 0 then F z (b / 2 * 2) 0 else F z (min (b / 2 * 2 + 1) (c - 1)) 1) - ↑↑(hprod (tm_W (z / 34359738368 - ((g - 80) * tm_nH - key w a b))) (tm_lane (X.word (z / 128 % 33554432) a (b / 2)) b % 268435456)) / 16777216) * 268435456) (1 * 268435456)
  rw [show ite (_ = 0) (F z _ 0) _ = F z b b by split_ifs with h <;> [rw [show b / 2 * 2 = b by omega]; rw [show min (b / 2 * 2 + 1) (c - 1) = b by omega]] <;> simp only [F, tm_lane, h, Nat.reduceMod, one_ne_zero]]; /-> ⊢ Near ((↑(F z b b) - …) * 268435456) (1 * 268435456) -/ exact hnar_near.eq (by simp only [F, Int.cast_natCast]; /-> ⊢ ↑(hnar ?m.397 ?m.398) * 268435456 - ↑(hprod ?m.397 ?m.398) * 16 = (↑(hnar … …) - ↑(hprod (tm_W (z / 34359738368 - ((g - 80) * tm_nH - key w a b))) (tm_lane (X.word (z / 128 % 33554432) a (b / 2)) b % 268435456)) / 16777216) * 268435456 -/ ring)

theorem coef_eq (c) : tm_norm (tm_hn c) = tm_norm c ∧ tm_has (tm_hn c) = tm_np (tm_hh c) ∧ (tm_np (tm_hh c) = 0 ∨ tm_np (tm_hh c) = 1 ∧ ∀ k, Coef c k →
    |Hm (c % 2 ^ 48 + k)| ≤ mg (tm_abs (tm_hh c) (tm_hn c) 0) ∧ |tm_H (c % 2 ^ 48 + k) - Hm (c % 2 ^ 48 + k)| ≤ mg (tm_rad (tm_hh c))) := by
  generalize en : tm_hn c = n, eh : tm_hh c = h; delta tm_hn at en; delta tm_hh at eh; extract_lets _ z b f g at eh en
  --> n h z b : ℕ;  f g : ℕ → ℕ
  --> eh : (if 25536 ≤ b ∧ b < 60000 then min (max (b - f z) (g z)) 60000 + 64 + (b / 64 - 1) * 65536 + 4503599627370496 else 0) = h
  --> en : (b * 281474976710656 + if 25536 ≤ b ∧ b < 60000 then b % 64 + 17592186044480 else 0) = n
  --> ⊢ tm_norm n = tm_norm c ∧ tm_has n = tm_np h ∧ (tm_np h = 0 ∨ tm_np h = 1 ∧ ∀ (k : ℕ), Coef c k → |Hm (c % 2 ^ 48 + k)| ≤ mg (tm_abs h n 0) ∧ … ≤ mg (tm_rad h))
  have eb : tm_norm c = b := rfl
  generalize er : min _ 60000 = r at eh; change min (max (b - tm_rel z) (tm_tiny z)) _ = _ at er
  --> r : ℕ
  --> eh : (if 25536 ≤ b ∧ b < 60000 then r + 64 + (b / 64 - 1) * 65536 + 4503599627370496 else 0) = h
  --> er : min (max (b - tm_rel z) (tm_tiny z)) 60000 = r
  rw [tm_norm.eq_1 n, tm_has]; split_ifs at eh en with l; swap
  --> l : ¬(25536 ≤ b ∧ b < 60000);  eh : 0 = h;  en : b * 281474976710656 + 0 = n
  --> ⊢ n / 281474976710656 = tm_norm c ∧ n / 17592186044416 % 8 = tm_np h ∧ …
  · subst eh; rw [show tm_np 0 = 0 from rfl]; /-> ⊢ n / 281474976710656 = tm_norm c ∧ n / 17592186044416 % 8 = 0 ∧ (0 = 0 ∨ 0 = 1 ∧ ∀ (k : ℕ), Coef c k → |Hm (c % 2 ^ 48 + k)| ≤ mg (tm_abs 0 n 0) ∧ … ≤ mg (tm_rad 0)) -/ exact ⟨by omega, by omega, .inl rfl⟩
  --> l : 25536 ≤ b ∧ b < 60000;  eh : r + 64 + (b / 64 - 1) * 65536 + 4503599627370496 = h
  --> en : b * 281474976710656 + (b % 64 + 17592186044480) = n
  --> ⊢ n / 281474976710656 = tm_norm c ∧ n / 17592186044416 % 8 = tm_np h ∧ …
  have : r ≤ 60000 := by omega
  have ⟨h1, h2, h3⟩ : tm_np h = 1 ∧ tm_rad h = r + 64 ∧ tm_ex h 0 = b / 64 - 1 := by clear en er; unfold tm_np tm_rad tm_ex; /-> ⊢ h / 4503599627370496 = 1 ∧ h % 65536 = r + 64 ∧ h / 65536 % 1024 - 26 * 0 = b / 64 - 1 -/ omega
  have n1 := (dm (n := n) 17592186044416 (b * 16 + 1) (b % 64 + 64)).1; have n2 := (dm (n := n) 2048 (b * 2 ^ 37 + 2 ^ 33) (b % 64 + 64)).2
  --> n1 : n / 17592186044416 = b * 16 + 1;  n2 : n % 2048 = b % 64 + 64
  refine ⟨by omega, by omega, .inr ⟨h1, fun k ⟨k1, (k2 : _ = z), (k3 : _ ≤ mg b)⟩ => ?_⟩⟩
  --> k : ℕ;  x✝ : Coef c k;  k1 : c % 2 ^ 48 + k < tm_nH;  k2 : tm_zone (c % 2 ^ 48 + k) = z
  --> k3 : |tm_H (c % 2 ^ 48 + k)| ≤ mg b
  --> ⊢ |Hm (c % 2 ^ 48 + k)| ≤ mg (tm_abs h n 0) ∧ |tm_H (c % 2 ^ 48 + k) - Hm (c % 2 ^ 48 + k)| ≤ mg (tm_rad h)
  clear en eh n1; have h4 : tm_abs h n 0 = b := by simp only [tm_abs, tm_field, if_true]; /-> ⊢ (if n % 2048 = 0 then 0 else 64 * tm_ex h 0 + n % 2048) = b -/ split_ifs <;> omega
  rw [h2, h4]; refine ⟨(Hm_eq k1).1.2.trans k3, (Hm_eq k1).1.1.trans ?_⟩
  --> ⊢ tm_tol (c % 2 ^ 48 + k) ≤ mg (r + 64)
  have : b ≤ r + tm_rel z ∧ tm_tiny z ≤ r := by have := k2 ▸ (nums.win.1 _ k1).2.2.1; /-> this : tm_tiny z < 60000 -/ omega
  rify at this; simp only [tm_tol, k2, tm_mag, P_exp]
  --> this : ↑b ≤ ↑r + ↑(tm_rel z) ∧ ↑(tm_tiny z) ≤ ↑r
  --> ⊢ |tm_H (c % 2 ^ 48 + k)| / P (↑(32768 + tm_rel z) / 64 - 512) + P (↑(tm_tiny z) / 64 - 512) ≤ mg (r + 64)
  refine le_trans ?_ (P_le (x := r / 64 - 512 + (1 : ℕ)) (by push_cast; linarith only)); rw [P_add, P_nat, pow_one, mul_two]
  --> ⊢ … ≤ P (↑r / 64 - 512) + P (↑r / 64 - 512)
  refine add_le_add ?_ (P_le (by linarith only [this]))
  --> ⊢ |tm_H (c % 2 ^ 48 + k)| / P (↑(32768 + tm_rel z) / 64 - 512) ≤ P (↑r / 64 - 512)
  grw [div_le_iff₀ (P_pos _), k3, mg_P, ← P_add]; /-> ⊢ P (↑b / 64 - 512) ≤ P (↑r / 64 - 512 + (↑(32768 + tm_rel z) / 64 - 512)) -/ exact P_le (by push_cast; /-> ⊢ ↑b / 64 - 512 ≤ ↑r / 64 - 512 + ((32768 + ↑(tm_rel z)) / 64 - 512) -/ linarith only [this])

def hm (U : Tile) : Tile →+ Tile := .mulRight U
omit nums in
theorem fro_hm {U V : Tile} (h : ∀ a < r, ∀ b < c, |U a b| ≤ mg k) : fro (hm (crop r c U) V) ≤ fro V * mg k := fro_mono (mg_nonneg _) fun a _ b _ => by
  --> ⊢ |(hm (crop r c U)) V a b| ≤ |V a b| * mg k
  refine (abs_mul ..).trans_le ?_; gcongr; unfold crop; /-> ⊢ |if a < r ∧ b < c then U a b else 0| ≤ mg k -/ split_ifs <;> simp [*, mg_nonneg]
end I

theorem IsHad.encl {d coef key} (h : IsHad d coef key X S) (ho : d.At o w r c) (T : ℕ → Tile)
    (e : d.All w fun s x y => s < 4 ∧ Encl X x r c (T x) ∧ ∀ a < r, ∀ b < c, Coef (coef y) (key w a b)) :
    Encl S o r c fun a b => sv (d.mask w a b % 4) * d.sum w fun x y => tm_H (coef y % 2 ^ 48 + key w a b) * T x a b := by
  obtain ⟨τ, ok, rfl, _, rfl, lim, h, m⟩ := h
  --> τ : Tabs;  ok : τ.ok = 1;  h : OpEq d X (coefs coef) (hadKind X key τ) τ;  m : HadEq X key τ
  --> lim : X.lim / 33554433 = 0  ⊢ Encl τ.store o r c …
  have ⟨_, _, _, _, r16, c16⟩ := ho
  --> left✝³ : o < d.n;  left✝² : d.w o = w;  left✝¹ : d.rows w = r;  left✝ : d.cols w = c;  r16 : r ≤ 16
  --> c16 : c ≤ 16
  refine (op (term := fun z g a b => hterm X z ((g - 56) * tm_nH - key w a b) a b) h ok ho (fun x y => hm (crop r c fun a b => tm_H (coef y % 2 ^ 48 + key w a b)) (crop r c (T x)))
    (fun x _ _ H l _ _ p _ a ha b hb _ => ⟨?_, fun W hW G => ?_⟩) (fun n hn i hi h2 z thr hz _ => ?_) (by simp [hadKind])).congr fun a ha b hb => by simp [hm, crop, ha, hb, mul_comm (T _ _ _)]
  --> x : ℕ;  x✝⁵ : x < τ.a;  x✝⁴ : τ.Q x / 4294967296 = w;  H l : ℕ;  x✝³ : τ.G x = H
  --> x✝² : τ.C (τ.A x) = l;  p : ℕ;  x✝¹ : p < tm_np H;  a : ℕ;  ha : a < r;  b : ℕ;  hb : b < c
  --> x✝ : 2 ≤ d.mask w a b % 4
  --> ⊢ ↑(τ.value x l H p w a b) ≡ (fun g => ∑ i ∈ range (tm_cnt H), hterm X (τ.L (l + i)) ((g - 56) * tm_nH - key w a b) a b) (tm_low H p) [ZMOD 72057594037927936]
  · have K {k l g} := had_eq (k := k) m (ha.trans_le r16) (hb.trans_le c16) l g
    --> K : ∀ {k l g : ℕ}, k ≤ 49 → ↑(τ.ker l k g a b) ≡ ∑ i ∈ range k, hterm X (τ.L (l + i)) g a b [ZMOD 72057594037927936]
    simp only [m.value, m.all]; generalize tm_cnt H = n; split_ifs with h; /-> n : ℕ;  h : n ≤ 49  ⊢ ↑(τ.ker l n ((tm_low H p - 56) * tm_nH - key w a b) a b) ≡ ∑ i ∈ range n, hterm X (τ.L (l + i)) ((tm_low H p - 56) * tm_nH - key w a b) a b [ZMOD 72057594037927936] -/ exact K h
    --> n : ℕ;  h : ¬n ≤ 49
    --> ⊢ ↑(∑ i ∈ range ((n + 48) / 49), τ.ker (l + i * 49) (min 49 (n - i * 49)) ((tm_low H p - 56) * tm_nH - key w a b) a b % 72057594037927936) ≡ ∑ i ∈ range n, hterm X (τ.L (l + i)) ((tm_low H p - 56) * tm_nH - key w a b) a b [ZMOD 72057594037927936]
    conv_rhs => rw [show n = min n ((n + 48) / 49 * 49) by omega, sum_min]
    --> ⊢ … ≡ ∑ k ∈ range ((n + 48) / 49), ∑ i ∈ range (min 49 (n - k * 49)), hterm X (τ.L (l + (k * 49 + i))) … a b [ZMOD 72057594037927936]
    push_cast [← add_assoc]; /-> ⊢ ∑ x ∈ range ((n + 48) / 49), ↑(τ.ker (l + x * 49) (min 49 (n - x * 49)) … a b) % 72057594037927936 ≡ ∑ x ∈ range ((n + 48) / 49), ∑ x_1 ∈ range (min 49 (n - x * 49)), hterm X (τ.L (l + x * 49 + x_1)) … a b [ZMOD 72057594037927936] -/ exact .sum fun _ _ => (Int.mod_modEq ..).trans (K (by simp))
  --> x : ℕ;  x✝⁵ : x < τ.a;  x✝⁴ : τ.Q x / 4294967296 = w;  H l : ℕ;  x✝³ : τ.G x = H
  --> x✝² : τ.C (τ.A x) = l;  p : ℕ;  x✝¹ : p < tm_np H;  a : ℕ;  ha : a < r;  b : ℕ;  hb : b < c
  --> x✝ : 2 ≤ d.mask w a b % 4;  W : ℝ
  --> hW : tm_np H = 1 ∧ tm_cnt H ≤ (hadKind X key τ).short ∧ 192 ≤ tm_top H ∧ tm_top H ≤ tm_eu H
  --> G : ∀ (g : ℕ), 86 ≤ g ∧ g < 1024 → Near (↑((fun g => ∑ i ∈ range (tm_cnt H), hterm X (τ.L (l + i)) ((g - 56) * tm_nH - key w a b) a b) g) - W / u g) ↑(tm_cnt H * (hadKind X key τ).delta)
  --> ⊢ Two b (↑((hadKind X key τ).two x l (tm_cnt H) (tm_eu H) w a (b / 2) (min (b / 2 * 2 + 1) (c - 1)))) (W / u (tm_eu H)) (3 * ↑(tm_cnt H) + 1)
  · have := head_lt H; obtain ⟨g, eg⟩ : ∃ g, tm_eu H = g + 24 := ⟨tm_eu H - 24, by omega⟩
    --> this : tm_top H < 1024 ∧ tm_eu H < 1024
    refine ((two_eq (o := x) hb l _ hW.2.1).near (δ := tm_cnt H + 1) (((G g (by omega)).mul 16).eq ?_ rfl |>.mono ?_)).eq rfl (by ring)
    --> ⊢ (↑((fun g => ∑ i ∈ range (tm_cnt H), hterm X (τ.L (l + i)) ((g - 56) * tm_nH - key w a b) a b) g) - W / u g) * ↑16 = (∑ i ∈ range (tm_cnt H), ↑(hterm X (τ.L (l + i)) ((tm_eu H - 80) * tm_nH - key w a b) a b) / 16777216 - W / u (tm_eu H)) * 268435456
    · simp [eg, u_add, ← sum_div]; /-> ⊢ (∑ x ∈ range (tm_cnt H), ↑(hterm X (τ.L (l + x)) ((g - 56) * tm_nH - key w a b) a b) - W / u g) * 16 = ((∑ i ∈ range (tm_cnt H), ↑(hterm X (τ.L (l + i)) ((g - 56) * tm_nH - key w a b) a b)) / 16777216 - W / (u g * 2 ^ 24)) * 268435456 -/ ring
    --> ⊢ ↑(tm_cnt H * (hadKind X key τ).delta) * ↑16 ≤ (↑(tm_cnt H) + 1) * 268435456
    norm_cast; simp only [hadKind]; /-> ⊢ tm_cnt H * 524289 * 16 ≤ (tm_cnt H + 1) * 268435456 -/ omega
  --> n : ℕ;  hn : n < d.runs w;  i : ℕ;  hi : i < tm_len (d.z w n);  h2 : 2 ≤ d.z w n % 16;  z thr : ℕ
  --> hz : z % 16 = d.z w n % 16;  x✝ : 2 ≤ z % 16
  --> ⊢ Cand X (coefs coef) (hadKind X key τ) r c z thr (tm_x (d.z w n) + i * d.sx) (tm_y (d.z w n) + i * d.sy) (fun z g a b => hterm X z ((g - 56) * tm_nH - key w a b) a b) ((hm (crop r c fun a b => tm_H (coef (tm_y (d.z w n) + i * d.sy) % 2 ^ 48 + key w a b))) (crop r c (T (tm_x (d.z w n) + i * d.sx))))
  obtain ⟨h4, ex, C⟩ := e n hn i hi h2; rw [← hz] at h2 h4
  --> h2 : 2 ≤ z % 16;  h4 : z % 16 < 4
  --> ex : Encl X (tm_x (d.z w n) + i * d.sx) r c (T (tm_x (d.z w n) + i * d.sx))
  --> C : ∀ a < r, ∀ b < c, Coef (coef (tm_y (d.z w n) + i * d.sy)) (key w a b)
  generalize tm_x _ + _ = x, tm_y _ + _ = y at *; clear * - ex C h2 h4 lim
  --> x y : ℕ;  ex : Encl X x r c (T x);  C : ∀ a < r, ∀ b < c, Coef (coef y) (key w a b)
  --> ⊢ Cand X (coefs coef) (hadKind X key τ) r c z thr x y … ((hm (crop r c fun a b => tm_H (coef y % 2 ^ 48 + key w a b))) (crop r c (T x)))
  obtain ⟨c1, c2, c3⟩ := coef_eq (coef y)
  --> c1 : tm_norm (tm_hn (coef y)) = tm_norm (coef y)
  --> c2 : tm_has (tm_hn (coef y)) = tm_np (tm_hh (coef y))
  --> c3 : tm_np (tm_hh (coef y)) = 0 ∨ tm_np (tm_hh (coef y)) = 1 ∧ ∀ (k : ℕ), Coef (coef y) k → |Hm (coef y % 2 ^ 48 + k)| ≤ mg (tm_abs (tm_hh (coef y)) (tm_hn (coef y)) 0) ∧ |tm_H (coef y % 2 ^ 48 + k) - Hm (coef y % 2 ^ 48 + k)| ≤ mg (tm_rad (tm_hh (coef y)))
  refine cand ex h2 _ (fun _ => hm (crop r c fun a b => Hm (coef y % 2 ^ 48 + key w a b))) c1 c2 (fun _ => fro_hm fun a ha b hb => (C a ha b hb).2.2) (fun h V => ?_) fun z ez hj g hg a ha b hb => ?_
  --> h : tm_np ((coefs coef).H y) ≠ 0;  V : Tile
  --> ⊢ Graded (fro V) ((coefs coef).H y) ((hadKind X key τ).full ((coefs coef).N y)) (… V) fun x => (hm (crop r c fun a b => Hm (coef y % 2 ^ 48 + key w a b))) V
  · obtain ⟨n, h⟩ := c3.resolve_left h
    --> n : tm_np (tm_hh (coef y)) = 1
    --> h : ∀ (k : ℕ), Coef (coef y) k → |Hm (coef y % 2 ^ 48 + k)| ≤ mg (tm_abs (tm_hh (coef y)) (tm_hn (coef y)) 0) ∧ |tm_H (coef y % 2 ^ 48 + k) - Hm (coef y % 2 ^ 48 + k)| ≤ mg (tm_rad (tm_hh (coef y)))
    refine ⟨c2, ?_, ?_⟩ <;> simp only [coefs, raw, hadKind, n, Nat.lt_one_iff, forall_eq, sum_range_one]
    --> ⊢ fro (… V) ≤ fro V * mg (tm_abs (tm_hh (coef y)) (tm_hn (coef y)) 0)
    · exact fro_hm fun a ha b hb => (h _ (C a ha b hb)).1
    --> ⊢ fro (… V - …) ≤ fro V * mg (tm_rad (tm_hh (coef y)))
    convert fro_hm (V := V) fun a ha b hb => (h _ (C a ha b hb)).2; ext; simp [hm, crop]; /-> ⊢ ((if x✝¹ < r ∧ x✝ < c then V x✝¹ x✝ * tm_H (coef y % 281474976710656 + key w x✝¹ x✝) else 0) - if x✝¹ < r ∧ x✝ < c then V x✝¹ x✝ * Hm (coef y % 281474976710656 + key w x✝¹ x✝) else 0) = if x✝¹ < r ∧ x✝ < c then V x✝¹ x✝ * (tm_H (coef y % 281474976710656 + key w x✝¹ x✝) - Hm (coef y % 281474976710656 + key w x✝¹ x✝)) else 0 -/ split_ifs <;> ring
  --> h2 : 2 ≤ z✝ % 16;  h4 : z✝ % 16 < 4;  ez : z % 16 = z✝ % 16
  --> hj : tm_np (X.H x) * tm_np ((coefs coef).H y) = 0 ∨ z / 16 % 4 < tm_np (X.H x) ∧ z / 64 % 4 < tm_np ((coefs coef).H y)
  --> g : ℕ;  hg : 86 ≤ g ∧ g < 1024;  a : ℕ;  ha : a < r;  b : ℕ;  hb : b < c
  --> ⊢ Near (↑(hterm X ((hadKind X key τ).desc z (X.H x) ((coefs coef).H y) (X.B x) ((coefs coef).B y)) ((g - 56) * tm_nH - key w a b) a b) - (if tm_np (X.H x) * tm_np ((coefs coef).H y) = 0 then 0 else ↑(sv (z % 16)) • (hm (crop r c fun a b => Hm (coef y % 2 ^ 48 + key w a b))) (plane X x (z / 16 % 4))) a b / u g) ↑(hadKind X key τ).delta
  simp only [coefs, raw] at hj; simp only [hadKind, coefs, raw, tm_hdesc, Nat.cast_ofNat]; generalize z / 16 % 4 = j at *
  --> j : ℕ
  --> hj : tm_np (X.H x) * tm_np (tm_hh (coef y)) = 0 ∨ j < tm_np (X.H x) ∧ z / 64 % 4 < tm_np (tm_hh (coef y))
  --> ⊢ Near (↑(hterm X (if tm_np (X.H x) * tm_np (tm_hh (coef y)) = 0 then 0 else z % 2 + (X.B x + j) * 128 + (tm_ex (X.H x) j * tm_nH + coef y % 281474976710656) * 34359738368) ((g - 56) * tm_nH - key w a b) a b) - (if tm_np (X.H x) * tm_np (tm_hh (coef y)) = 0 then 0 else ↑(sv (z % 16)) • … (plane X x j)) a b / u g) 524289
  replace C := (C a ha b hb).1; by_cases p : tm_np (X.H x) * tm_np (tm_hh (coef y)) = 0 <;> simp only [p, if_true, if_false]
  --> C : coef y % 2 ^ 48 + key w a b < tm_nH;  p : tm_np (X.H x) * tm_np (tm_hh (coef y)) = 0
  --> ⊢ Near (↑(hterm X 0 ((g - 56) * tm_nH - key w a b) a b) - …) 524289
  · erw [if_pos p]; rw [hterm, Nat.zero_div, Nat.zero_sub, W_zero (by omega)]; delta hprod; /-> ⊢ Near (↑((-1) ^ (0 % 2) * ↑((0 % 4294967296 * (tm_lane (X.word (0 % 33554432) a (b / 2)) b % 268435456) / 256 + 0 / 4294967296 * (tm_lane (X.word (0 % 33554432) a (b / 2)) b % 268435456) % 4294967296 * 16777216 % 72057594037927936) % 144115188075855872 + (137438953472 - 0 % 137438953472) * 524288 % 144115188075855872)) - 0 a b / u g) 524289 -/ exact ⟨-1, by simp⟩
  --> C : coef y % 2 ^ 48 + key w a b < tm_nH;  p : ¬tm_np (X.H x) * tm_np (tm_hh (coef y)) = 0
  --> ⊢ Near (↑(hterm X (z % 2 + (X.B x + j) * 128 + …) ((g - 56) * tm_nH - key w a b) a b) - …) 524289
  have h1 := (hj.resolve_left p).1; clear hj c3; erw [if_neg p]
  --> h1 : j < tm_np (X.H x)  ⊢ Near (… - (↑(sv (z % 16)) • …) a b / u g) 524289
  have s := ex.size; have a16 := ha.trans_le s.1; have b16 := hb.trans_le s.2.1
  --> s : r ≤ 16 ∧ c ≤ 16 ∧ X.B x + tm_np (X.H x) ≤ X.lim;  a16 : a < 16;  b16 : b < 16
  have d1 : _ < 268435456 := (ex.dig h1 a16 b16).2.1
  --> d1 : X.dig (X.B x + j) a b < 268435456
  generalize eq : z % 2 + _ + _ = v
  --> v : ℕ
  --> eq : z % 2 + (X.B x + j) * 128 + (tm_ex (X.H x) j * tm_nH + coef y % 281474976710656) * 34359738368 = v
  --> ⊢ Near (↑(hterm X v ((g - 56) * tm_nH - key w a b) a b) - …) 524289
  obtain ⟨v1, v2, v3, v4⟩ : v / 34359738368 = tm_ex (X.H x) j * tm_nH + coef y % 2 ^ 48 ∧ v / 128 % 33554432 = X.B x + j ∧ v % 2 = z % 2 ∧ z / 2 % 8 = 1 := by
    refine ⟨?_, ?_, ?_, ?_⟩ <;> omega
  simp only [hterm, v1, v2, v3, ex.word j h1 a a16 b b16, Nat.mod_eq_of_lt d1]
  --> ⊢ Near (↑((-1) ^ (z % 2) * ↑(hprod (tm_W (tm_ex (X.H x) j * tm_nH + coef y % 2 ^ 48 - ((g - 56) * tm_nH - key w a b))) (X.dig (X.B x + j) a b))) - …) 524289
  refine ((hprod_near (W_near C (tm_ex (X.H x) j) hg.1) d1).sign (n := z % 2)).eq ?_
  --> ⊢ (-1) ^ (z % 2) * (… - (↑(X.dig (X.B x + j) a b) - 134217728) * (Hm (coef y % 2 ^ 48 + key w a b) * P (↑(tm_ex (X.H x) j) + 8 - ↑g)) / 256) = ↑((-1) ^ (z % 2) * ↑(hprod (tm_W (tm_ex (X.H x) j * tm_nH + coef y % 2 ^ 48 - ((g - 56) * tm_nH - key w a b))) (X.dig (X.B x + j) a b))) - …
  have E : u (tm_ex (X.H x) j) = P (tm_ex (X.H x) j + 8 - g) * u g / 2 ^ 8 := by rw [eq_div_iff (by simp), ← u_add, u, u, ← P_add]; /-> ⊢ P (↑(tm_ex (X.H x) j + 8) - 512) = P (↑(tm_ex (X.H x) j) + 8 - ↑g + (↑g - 512)) -/ simp
  have := u_pos g
  --> this : 0 < u g
  simp [hm, crop, ha, hb, plane, value_u, E, sv_eq, v4]; field_simp; ring

end
end Tm
end

section -- Tm.Iface
/-! The interface is what is outside the namespace Tm.I: Encl.*, IsSrc.encl, IsMid.encl, IsMul.encl and IsHad.encl. -/
end

section -- Eng.Index
/-! States, tile ids, reflection, masks, and what it means for a store to hold a matrix. -/
namespace Eng
noncomputable section
open Numerics Finset
open Tm hiding fro
open Red hiding St
set_option maxHeartbeats 400000

scoped macro "nth% " h:term:max n:num : term => do `($(← n.getNat.foldM (fun _ _ h => `($h.2)) h).1)
class Ok : Prop extends Nums where
  ix : Ix.Facts
  op : Ops.Facts
variable {z A B n q s t m o u c S p w : ℕ} {f : Fin 3} {j : Fin 4}

theorem divmod (a) (h : q < n) : (a * n + q) / n = a ∧ (a * n + q) % n = q := (Nat.div_mod_unique h.pos).2 ⟨by ring, h⟩
@[simp] theorem sv_lit : sv 0 = 0 ∧ sv 1 = 0 ∧ sv 2 = 1 ∧ sv 3 = -1 := by decide
theorem sv_lt (h : c < 2) : sv c = 0 := by revert c; /-> ⊢ ∀ {c : ℕ}, c < 2 → sv c = 0 -/ decide
theorem sv_mk (a n) : sv (n % 2 + a * 2) = a * (-1) ^ n := by
  rw [sv, add_comm, neg_one_pow_eq_pow_mod_two]; /-> ⊢ ↑((a * 2 + n % 2) / 2) * (-1) ^ ((a * 2 + n % 2) % 2) = ↑a * (-1) ^ n -/ simp only [divmod a (n.mod_lt two_pos), ← neg_one_pow_eq_pow_mod_two]
theorem sv_two (e) : sv (2 + e % 2) = (-1) ^ e ∧ (2 + e % 2) % 4 = 2 + e % 2 := ⟨by simpa [add_comm] using sv_mk 1 e, by omega⟩
theorem sv_sgn : sv (en_sgn c u) = sv c * sv (u % 4) := by
  unfold en_sgn; split_ifs with h; /-> h : u % 4 < 2  ⊢ sv ((c + u) % 2 + 0) = sv c * sv (u % 4) -/ simp [sv_lt h, sv_lt (Nat.mod_lt _ two_pos)]
  --> h : ¬u % 4 < 2  ⊢ sv ((c + u) % 2 + c / 2 * 2) = sv c * sv (u % 4)
  rw [sv_mk, show u % 4 = 2 + u % 2 by omega, (sv_two u).1, sv]; /-> ⊢ ↑(c / 2) * (-1) ^ (c + u) = ↑(c / 2) * (-1) ^ c * (-1) ^ u -/ ring
theorem sgn_lt (h : c < 4) : en_sgn c u < 4 := by unfold en_sgn; /-> ⊢ ((c + u) % 2 + if u % 4 < 2 then 0 else c / 2 * 2) < 4 -/ split <;> omega
theorem sv_sq : (sv (u % 4) : ℝ) ^ 2 ≤ 1 := mod_cast (by decide : ∀ u < 4, sv u ^ 2 ≤ 1) _ (u.mod_lt four_pos)

def fn {n : ℕ} (k : ℕ) : Fin (n + 1) := ⟨k % (n + 1), Nat.mod_lt _ n.succ_pos⟩
@[simp] theorem fn_lit : (fn 0 : Fin (n + 1)) = 0 ∧ (fn 1 : Fin (n + 1)) = 1 ∧ (fn 2 : Fin (n + 1)) = 2 ∧ (fn 3 : Fin (n + 1)) = 3 :=
  ⟨rfl, rfl, rfl, rfl⟩
theorem fn_val (h : q < n + 1) : (fn q : Fin (n + 1)).1 = q := Nat.mod_eq_of_lt h
@[simp] theorem fn_coe (i : Fin (n + 1)) : fn i = i := Fin.ext (fn_val i.2)
def sw : Fin 4 → Fin 4 := ![0, 2, 1, 3]
@[simp] theorem sw_eq : en_sw j = sw j ∧ sw (sw j) = j ∧ Q (sw j) = -Q j ∧ (sw j = 0 ↔ j = 0) := by revert j; /-> ⊢ ∀ {j : Fin 4}, en_sw ↑j = ↑(sw j) ∧ sw (sw j) = j ∧ Q (sw j) = -Q j ∧ (sw j = 0 ↔ j = 0) -/ decide
@[simp] theorem c_swp (x) : Jet.c j (swp x) = Jet.c (sw j) x := by fin_cases j <;> rfl
theorem Q_eq : Q j = j.1 % 2 - j.1 / 2 := by revert j; decide
theorem ok_iff : en_ok n m f = 0 ↔ ¬ok n m f := by unfold en_ok; /-> ⊢ (if if ↑f = 1 then n + 1 = m ∨ m + 1 = n else n = m then 1 else 0) = 0 ↔ ¬ok n m f -/ grind
theorem is_one {p} [Decidable p] (h : (if p then 1 else 0) = 1) : p := by_contra fun n => by simp [n] at h

def wd (s A B f j : ℕ) := 16777216 * s + en_mk A B f j
theorem wd_eq {f j} (h : A < 1024 ∧ B < 1024 ∧ f < 4 ∧ j < 4) : en_s (wd s A B f j) = s ∧ en_A (wd s A B f j) = A ∧ en_B (wd s A B f j) = B ∧
    en_f (wd s A B f j) = f ∧ en_j (wd s A B f j) = j ∧ wd s A B f j % 16777216 = en_mk A B f j ∧ wd s A B f j % 16 = 4 * f + j := by
  unfold en_s en_A en_B en_f en_j wd en_mk; and_intros <;> omega
theorem mk_eq (A B f j) : en_mk A B f j = wd 0 A B f j := (zero_add _).symm

def Row (z A : ℕ) : Prop := en_zone A = z ∧ A < en_na
structure Cell (z A B : ℕ) (f : Fin 3) : Prop where
  (row : Row z A) (col : Row 0 B) (ok : ok (rd_sp A) (rd_sp B) f)
theorem Cell.tr (h : Cell 0 A B f) : Cell 0 B A f := ⟨h.2, h.1, (ok_comm ..).1 h.3⟩
@[ext] structure St (z : ℕ) where
  (cls pos : ℕ) (row : Row z cls) (inn : pos < rd_sz cls)
abbrev X := St 0
abbrev St.no (a : St z) : ℕ := a.cls * 16 + a.pos
instance : Sp (St z) := ⟨fun a => rd_sp a.cls, fun a => rd_chg a.cls a.pos - 64, fun a => en_mi a.no % 2 = 1⟩
instance : Fintype (St z) := .ofInjective (fun a => (⟨⟨_, a.row.2⟩, _, a.inn⟩ : Σ A : Fin en_na, Fin (rd_sz A))) fun _ _ h => St.ext congr($h.1.1) congr($h.2.1)
instance : DecidableEq (St z) := Classical.decEq _
instance : Lc.Pro X := ⟨fun a => rd_no a.cls a.pos, 0⟩
theorem spin_eq (a : St z) : spin a = rd_sp a.cls := rfl
theorem chg_eq (a : St z) : chg a = rd_chg a.cls a.pos - 64 := rfl
theorem sgn_eq (a : St z) : sgn a = (-1) ^ en_mi a.no := by
  rw [neg_one_pow_eq_pow_mod_two]; /-> ⊢ sgn a = (-1) ^ (en_mi a.no % 2) -/ obtain h | h := (en_mi a.no).mod_two_eq_zero_or_one <;> simp [sgn, Sp.minus, h]

theorem Row.sum (h : Row z A) (F : ℕ → ℝ) : ∑ p ∈ range (rd_sz A), F p = ∑ a : St z with a.cls = A, F a.pos := by
  refine (sum_nbij St.pos ?_ (fun a => ?_) (fun p e => ⟨⟨A, p, h, mem_range.1 e⟩, ?_⟩) ?_).symm <;> simp +contextual [St.ext_iff]
  --> ⊢ ∀ (a : St z), a.cls = A → a.pos < rd_sz A
  exact fun a e => e ▸ a.inn
theorem Cell.all (c : Cell z A B f) {P : ℕ → ℕ → Prop} (h : ∀ (a : St z) (b : X), a.cls = A → b.cls = B → P a.pos b.pos) : ∀ a < rd_sz A, ∀ b < rd_sz B, P a b :=
  fun a k b l => h ⟨A, a, c.1, k⟩ ⟨B, b, c.2, l⟩ rfl rfl

open Classical in def tile (M : Mat (St z) X) (A B : ℕ) (f : Fin 3) (j : Fin 4) : Tile := fun a b =>
  if h : (Row z A ∧ a < rd_sz A) ∧ Row 0 B ∧ b < rd_sz B then Jet.c j (M f ⟨A, a, h.1.1, h.1.2⟩ ⟨B, b, h.2.1, h.2.2⟩) else 0
variable {M N : Mat (St z) X} {E : Store} {a : St z} {b : X}
@[simp] theorem tile_eq : tile M a.cls b.cls f j a.pos b.pos = Jet.c j (M f a b) := dif_pos ⟨⟨a.3, a.4⟩, b.3, b.4⟩
def co (z : ℕ) := en_co (en_start z) (en_step z)
def at' (M : Mat (St z) X) (o : ℕ) : Tile := tile M (en_A (co z o)) (en_B (co z o)) (fn (en_f (co z o))) (fn (en_j (co z o)))
def id' (z s A B f j : ℕ) := s * en_step z + en_loc A B f j / 4
/-- A store has the `w` ids from `p` on of each slot: those of a zone, or of one row. -/
def Win (z p w A : ℕ) : Prop := p = 0 ∧ w = en_step z ∨ p = en_row A ∧ w = en_wid (rd_sp A)
theorem Win.all : Win z 0 (en_step z) A := .inl ⟨rfl, rfl⟩
def lid (p w s A B f j : ℕ) := s * w + (en_loc A B f j - 4 * p) / 4
@[simp] theorem lid_eq (f j) : lid 0 (en_step z) s A B f j = id' z s A B f j := by simp [lid, id']
def glob (z p w o : ℕ) := o / w * en_step z + (p + o % w)

def Small (A B : ℕ) (F : St z → X → ℝ) (t : ℕ) : Prop := ∑ a with a.cls = A, ∑ b with b.cls = B, F a b ^ 2 ≤ mg t ^ 2
theorem blk_le {F G : St z → X → ℝ} (k : ∀ a b, a.cls = A → b.cls = B → G a b ≤ F a b) :
    ∑ a with a.cls = A, ∑ b with b.cls = B, G a b ≤ ∑ a with a.cls = A, ∑ b with b.cls = B, F a b := by gcongr; /-> a : St z;  a✝¹ : a ∈ {a | a.cls = A};  b : X;  a✝ : b ∈ {b | b.cls = B}  ⊢ G a b ≤ F a b -/ apply k <;> simp_all
theorem Small.le {F G : St z → X → ℝ} (h : Small A B F t) (u) (k : ∀ a b, a.cls = A → b.cls = B → G a b = sv (u % 4) * F a b) : Small A B G t :=
  (blk_le fun a b x y => by grw [k a b x y, mul_pow, sv_sq, one_mul]).trans h
theorem mg_pos (t) : 0 ≤ mg t := by unfold mg mag; positivity

variable [ok' : Ok]
theorem sizes : type_of% ok'.ix.1 := ok'.ix.1
theorem Row.ok (h : Row z A) : type_of% (ok'.ix.2.1 A h.2) := ok'.ix.2.1 A h.2
theorem St.ok (a : St z) : type_of% (ok'.ix.2.2.1 _ a.row.2 _ a.inn) := ok'.ix.2.2.1 _ a.row.2 _ a.inn
theorem row_iff : Row 0 A ↔ A < rd_nc := by have := sizes; unfold Row en_zone; /-> this : 0 < rd_nc ∧ rd_nc ≤ en_na ∧ en_na < 1024 ∧ rd_K < 31 ∧ 0 < rd_n ∧ rd_n < 31  ⊢ (if A < rd_nc then 0 else A) = 0 ∧ A < en_na ↔ A < rd_nc -/ split <;> omega
theorem Row.lt (h : Row 0 A) : A < rd_nc := row_iff.1 h
@[simp] theorem St.dm (a : St z) : (a.cls * 16 + a.pos) / 16 = a.cls ∧ (a.cls * 16 + a.pos) % 16 = a.pos := divmod _ (a.inn.trans_le a.row.ok.1)
@[simp] theorem St.ch (a : St z) : en_ch (a.cls * 16 + a.pos) = rd_chg a.cls a.pos := by simp only [en_ch, a.dm]
theorem no_inj {b : St n} : a.cls * 16 + a.pos = b.cls * 16 + b.pos ↔ a.cls = b.cls ∧ a.pos = b.pos := by have := a.dm; have := b.dm; /-> this✝ : (a.cls * 16 + a.pos) / 16 = a.cls ∧ (a.cls * 16 + a.pos) % 16 = a.pos;  this : (b.cls * 16 + b.pos) / 16 = b.cls ∧ (b.cls * 16 + b.pos) % 16 = b.pos -/ omega
theorem Row.mir (h : Row 0 A) : type_of% ((nth% ok'.ix 3) A h.lt) := (nth% ok'.ix 3) A h.lt
theorem Cell.bar (h : Cell 0 A B f) : Cell 0 (en_bar A) (en_bar B) f := by constructor <;> simp only [row_iff, h.1.mir, h.2.mir, h.3]
theorem Cell.wd (h : Cell z A B f) (s) (j : Fin 4) : type_of% (@wd_eq A B s f j ⟨h.1.2.trans sizes.2.2.1, h.2.2.trans sizes.2.2.1, f.2.step, j.2⟩) :=
  wd_eq ⟨h.1.2.trans sizes.2.2.1, h.2.2.trans sizes.2.2.1, f.2.step, j.2⟩
theorem sum_X (F : X → ℝ) : ∑ a, F a = ∑ A ∈ range rd_nc, ∑ a : X with a.cls = A, F a :=
  (sum_fiberwise_of_maps_to (fun a _ => mem_range.2 a.row.lt) F).symm
instance : Cls X := ⟨St.cls, fun a => ⟨a.row.lt, rfl, _, a.inn, rfl, sub_add_cancel ..⟩⟩

@[simps] def bar (a : X) : X := ⟨en_bar a.cls, a.pos, row_iff.2 a.row.mir.1, by simp [a.row.mir, a.inn]⟩
def eps (a : X) : ℝ := (-1) ^ en_odd a.cls
theorem eps_sq (a) : eps a ^ 2 = 1 := by simp [eps, ← pow_mul']
theorem bar_bar : Function.Involutive bar := fun a => St.ext a.row.mir.2.1 rfl
@[simp] theorem bar_eq (a) : spin (bar a) = spin a ∧ chg (bar a) = -chg a ∧ sgn (bar a) = sgn a := by
  have := (nth% ok'.ix 4) _ a.row.lt _ a.inn
  --> this : rd_chg (en_bar a.cls) a.pos + rd_chg a.cls a.pos = 128 ∧ en_mi (en_bar a.cls * 16 + a.pos) = en_mi (a.cls * 16 + a.pos) ∧ rd_no (en_bar a.cls) a.pos = rd_no a.cls a.pos
  simp [spin_eq, chg_eq, sgn_eq, St.no, a.row.mir, this.2]; /-> ⊢ ↑(rd_chg (en_bar a.cls) a.pos) - 64 = 64 - ↑(rd_chg a.cls a.pos) -/ omega

def Mir : ∀ {z}, Mat (St z) X → Prop
  | 0, M => ∀ f a b, M f (bar a) (bar b) = (eps a * eps b) • swp (M f a b)
  | _ + 1, _ => True
theorem mir_iff {M : Mat X X} : Mir M ↔ ∀ j f a b, Jet.c j (M f (bar a) (bar b)) = eps a * eps b * Jet.c (sw j) (M f a b) :=
  ⟨fun h j f a b => by simp [h f], fun h f a b => Jet.ext_c (by simp [h])⟩
theorem Mir.add (h : Mir M) (k : Mir N) : Mir (M + N) := by cases z <;> simp_all [Mir]
theorem Mir.smul (h : Mir M) (x : ℝ) : Mir (x • M) := by cases z <;> simp_all [Mir, smul_comm x]
theorem Mir.sum {M : Ten (St z) X} (h : ∀ i < n, Mir (M i)) : Mir (∑ i ∈ range n, M i) :=
  sum_induction _ _ (fun _ _ => .add) (by cases z <;> simp [Mir]) (by simpa)

theorem Cell.loc (h : Cell z A B f) (j : Fin 4) : en_locok z A B f j = 1 ∧ (rd_nc ≤ A ∨ en_symok A B f j = 1) :=
  h.1.1 ▸ ((nth% ok'.ix 5) A h.1.2 B h.2.lt f f.2 j j.2).resolve_left (by simp only [ok_iff, h.3, not_not])
theorem Cell.alias (c : Cell z A B f) (j : Fin 4) : en_loc A B f j / 4 = en_row A + en_alias (en_mk (en_ty A) B f j) / 4 ∧ en_loc A B f j % 4 = en_alias (en_mk (en_ty A) B f j) % 4 := by
  have := c.2.2.trans sizes.2.2.1
  --> this : B < 1024
  have : 16384 * en_ty A + en_mk A B f j % 16384 = en_mk (en_ty A) B f j := by unfold en_mk; /-> ⊢ 16384 * en_ty A + (16384 * A + (16 * B + (4 * ↑f + ↑j))) % 16384 = 16384 * en_ty A + (16 * B + (4 * ↑f + ↑j)) -/ omega
  rw [en_loc, en_locs, show en_A (en_mk A B f j) = A by simp only [mk_eq, c.wd], this]; /-> ⊢ (4 * en_row A + en_alias (en_mk (en_ty A) B ↑f ↑j)) / 4 = … ∧ (4 * en_row A + en_alias (en_mk (en_ty A) B ↑f ↑j)) % 4 = … -/ omega

theorem Cell.lt (h : Cell z A B f) (j : Fin 4) : type_of% (lt_min_iff.1 (is_one (h.loc j).1).1) := lt_min_iff.1 (is_one (h.loc j).1).1
theorem Cell.tri (h : Cell z A B f) : type_of% ((nth% ok'.ix 6) A h.1.2 B h.2.2) := (nth% ok'.ix 6) A h.1.2 B h.2.2
theorem Cell.word (h : Cell z A B f) (s) (j : Fin 4) : co z (id' z s A B f j) = 16777216 * s + en_dec (en_start z + en_loc A B f j / 4) := by
  simp only [co, en_co, id', divmod _ (h.lt j).1]
theorem Win.loc (W : Win z p w A) (h : Cell z A B f) (j : Fin 4) : let u := en_loc A B f j; (u - 4 * p) / 4 < w ∧ (p ≤ en_row A ∧ w ≤ 1048576) ∧ p + (u - 4 * p) / 4 = u / 4 ∧ (u - 4 * p) % 4 = u % 4 := by
  have := h.lt j; have := (h.alias j).1; have := max_le_iff.1 (h.1.1 ▸ h.1.ok.2.2.2.2.2.2); unfold Win at W; /-> W : p = 0 ∧ w = en_step z ∨ p = en_row A ∧ w = en_wid (rd_sp A);  this✝¹ : en_loc A B ↑f ↑j / 4 < en_step z ∧ en_loc A B ↑f ↑j / 4 < en_row A + en_wid (rd_sp A);  this✝ : en_loc A B ↑f ↑j / 4 = en_row A + en_alias (en_mk (en_ty A) B ↑f ↑j) / 4;  this : en_step z ≤ 1048576 ∧ en_wid (rd_sp A) ≤ 1048576 -/ omega
theorem Win.lt (W : Win z p w A) (h : Cell z A B f) (j : Fin 4) (l : s < S) : lid p w s A B f j < S * w := by unfold lid; /-> ⊢ s * w + (en_loc A B ↑f ↑j - 4 * p) / 4 < S * w -/ nlinarith only [(W.loc h j).1, l]
theorem Win.fits (W : Win z p w A) (h : Cell z A B f) (j : Fin 4) (l : s < 63) : lid p w s A B f j < 67108864 := by linarith only [W.lt h j l, (W.loc h j).2.1.2]
theorem Win.slot (W : Win z p w A) (h : Cell z A B f) (s) (j : Fin 4) : lid p w s A B f j / w = s ∧ glob z p w (lid p w s A B f j) = id' z s A B f j ∧
    en_co (en_start z + p) w (lid p w s A B f j) = co z (id' z s A B f j) := by
  rw [h.word]; /-> ⊢ lid p w s A B ↑f ↑j / w = s ∧ … ∧ … = 16777216 * s + en_dec (en_start z + en_loc A B ↑f ↑j / 4) -/ simp only [en_co, glob, lid, id', divmod _ (W.loc h j).1, add_assoc, (W.loc h j).2.2.1, and_self]
theorem Cell.slot (h : Cell z A B f) (s) (j : Fin 4) : id' z s A B f j / en_step z = s := (divmod _ (h.lt j).1).1

theorem Cell.rep (h : Cell z A B f) (s) (j : Fin 4) : ∃ A' B', ∃ i : Fin 4, Cell z A' B' f ∧ co z (id' z s A B f j) = Eng.wd s A' B' f i ∧
    rd_sz A = rd_sz A' ∧ rd_sz B = rd_sz B' ∧ (j = 3 → i = 3) ∧ (∀ p w, Win z p w A' ↔ Win z p w A) ∧ (z = 0 ∨ A' = A ∧ B' = B ∧ i = j) ∧
    (∀ t < 4, en_tri t A' B' = en_tri t A B) ∧ ∀ t < 4, en_tri t A B = 0 ∨ en_use t (en_mk A' B' f i) = 1 ∨ en_loc A B f j % 4 = 0 := by
  rw [h.word]
  --> ⊢ ∃ A' B' i, Cell z A' B' f ∧ 16777216 * s + en_dec (en_start z + en_loc A B ↑f ↑j / 4) = Eng.wd s A' B' ↑f ↑i ∧ …
  obtain ⟨-, u, ⟨e, -⟩ | ⟨e, rfl, -⟩⟩ := is_one (h.loc j).1 <;> simp only [e, sw_eq] at u ⊢
  --> e : en_dec (en_start z + en_loc A B ↑f ↑j / 4) = en_mk A B ↑f ↑j
  --> u : ∀ t < 4, en_tri t A B = 0 ∨ en_use t (en_mk A B ↑f ↑j) = 1 ∨ en_loc A B ↑f ↑j % 4 = 0
  --> ⊢ ∃ A' B' i, Cell z A' B' f ∧ 16777216 * s + en_mk A B ↑f ↑j = Eng.wd s A' B' ↑f ↑i ∧ …
  exacts [⟨_, _, j, h, rfl, rfl, rfl, id, by simp, by simp, by simp, u⟩, ⟨_, _, _, h.bar, rfl, h.1.mir.2.2.1.symm, h.2.mir.2.2.1.symm, congrArg sw, by simp [Win, h.1.mir], by simp, h.tri.2.2, u⟩]
theorem Cell.cols (h : Cell z A B f) (s) (j : Fin 4) : rd_sz (en_B (co z (id' z s A B f j))) = rd_sz B := by
  obtain ⟨_, _, _, c, e, -, k, -⟩ := h.rep s j; /-> c : Cell z w✝² w✝¹ f;  e : co z (id' z s A B ↑f ↑j) = Eng.wd s w✝² w✝¹ ↑f ↑w✝;  k : rd_sz B = rd_sz w✝¹ -/ simp only [e, k, c.wd]

theorem Mir.at (m : Mir M) (h : Cell z a.cls b.cls f) (s) (j : Fin 4) :
    Jet.c j (M f a b) = sv (en_loc a.cls b.cls f j % 4) * at' M (id' z s a.cls b.cls f j) a.pos b.pos := by
  rw [at', h.word]
  --> ⊢ (Jet.c j) (M f a b) = … * tile M (en_A (16777216 * s + en_dec (en_start z + en_loc a.cls b.cls ↑f ↑j / 4))) (en_B (16777216 * s + en_dec (en_start z + en_loc a.cls b.cls ↑f ↑j / 4))) (fn (en_f (16777216 * s + en_dec (en_start z + en_loc a.cls b.cls ↑f ↑j / 4)))) (fn (en_j (16777216 * s + en_dec (en_start z + en_loc a.cls b.cls ↑f ↑j / 4)))) a.pos b.pos
  obtain ⟨-, -, ⟨e, k | ⟨k, rfl, ea, eb, ej, eo⟩⟩ | ⟨e, rfl, k⟩⟩ := is_one (h.loc j).1 <;> rw [e, k, ← wd]
  --> e : en_dec (en_start z + en_loc a.cls b.cls ↑f ↑j / 4) = en_mk a.cls b.cls ↑f ↑j
  --> k : en_loc a.cls b.cls ↑f ↑j % 4 = 2
  --> ⊢ (Jet.c j) (M f a b) = ↑(sv 2) * tile M (en_A (wd s a.cls b.cls ↑f ↑j)) (en_B (wd s a.cls b.cls ↑f ↑j)) (fn (en_f (wd s a.cls b.cls ↑f ↑j))) (fn (en_j (wd s a.cls b.cls ↑f ↑j))) a.pos b.pos
  · simp [h.wd]
  --> M : Mat (St 0) X;  a : St 0;  h : Cell 0 a.cls b.cls f
  --> e : en_dec (en_start 0 + en_loc a.cls b.cls ↑f ↑j / 4) = en_mk a.cls b.cls ↑f ↑j
  --> k : en_loc a.cls b.cls ↑f ↑j % 4 = 0;  ea : en_bar a.cls = a.cls;  eb : en_bar b.cls = b.cls
  --> ej : en_sw ↑j = ↑j;  eo : (en_odd a.cls + en_odd b.cls) % 2 = 1
  --> ⊢ (Jet.c j) (M f a b) = ↑(sv 0) * tile M (en_A (wd s a.cls b.cls ↑f ↑j)) (en_B (wd s a.cls b.cls ↑f ↑j)) (fn (en_f (wd s a.cls b.cls ↑f ↑j))) (fn (en_j (wd s a.cls b.cls ↑f ↑j))) a.pos b.pos
  · have := mir_iff.1 m j f a b
    --> this : (Jet.c j) (M f (bar a) (bar b)) = eps a * eps b * (Jet.c (sw j)) (M f a b)
    rw [show bar a = a from St.ext ea rfl, show bar b = b from St.ext eb rfl, eps, eps, ← pow_add, neg_one_pow_eq_pow_mod_two, eo, show sw j = j from Fin.ext (sw_eq.1 ▸ ej)] at this
    --> this : (Jet.c j) (M f a b) = (-1) ^ 1 * (Jet.c j) (M f a b)
    simp; /-> ⊢ (Jet.c j) (M f a b) = 0 -/ linarith
  --> M : Mat (St 0) X;  a : St 0;  h : Cell 0 a.cls b.cls f
  --> e : en_dec (en_start 0 + en_loc a.cls b.cls ↑f ↑j / 4) = en_mk (en_bar a.cls) (en_bar b.cls) (↑f) (en_sw ↑j)
  --> k : en_loc a.cls b.cls ↑f ↑j % 4 = 2 + (en_odd a.cls + en_odd b.cls) % 2
  --> ⊢ (Jet.c j) (M f a b) = ↑(sv (2 + (en_odd a.cls + en_odd b.cls) % 2)) * tile M (en_A (wd s (en_bar a.cls) (en_bar b.cls) (↑f) (en_sw ↑j))) (en_B (wd s (en_bar a.cls) (en_bar b.cls) (↑f) (en_sw ↑j))) (fn (en_f (wd s (en_bar a.cls) (en_bar b.cls) (↑f) (en_sw ↑j)))) (fn (en_j (wd s (en_bar a.cls) (en_bar b.cls) (↑f) (en_sw ↑j)))) a.pos b.pos
  · simp only [sw_eq, h.bar.wd, fn_coe, sv_two]
    --> ⊢ (Jet.c j) (M f a b) = ↑((-1) ^ (en_odd a.cls + en_odd b.cls)) * tile M (en_bar a.cls) (en_bar b.cls) f (sw j) a.pos b.pos
    erw [tile_eq (a := bar a) (b := bar b), mir_iff.1 m]; simp [eps]; ring_nf; /-> ⊢ (Jet.c j) (M f a b) = (Jet.c j) (M f a b) * (-1) ^ (en_odd a.cls * 2) * (-1) ^ (en_odd b.cls * 2) -/ simp

def keep (m : ℕ) (f : Fin 3) (j : Fin 4) (a : St z) (b : X) : ℝ :=
  if m < 2 ∨ (f = 0 ∧ spin a = spin b) ∧ Q (if m < 4 then j else 0) = chg a - chg b ∧ (m < 6 ∨ j = 0 ∧ a.cls = b.cls ∧ a.pos = b.pos) then sgn b ^ m else 0
def mask (m : ℕ) (M : Mat (St z) X) : Mat (St z) X := fun f a b => jet fun j => keep m f j a b * Jet.c j (M f a b)
@[simp] theorem mask_zero : mask 0 M = M := by funext f a b; /-> f : Fin 3;  a : St z;  b : X  ⊢ mask 0 M f a b = M f a b -/ exact Jet.ext_c (by simp [mask, keep])

theorem Mir.mask (h : Mir M) (m) : Mir (mask m M) := by
  cases z; swap; /-> M : Mat (St (n✝ + 1)) X -/ trivial
  --> M : Mat (St 0) X
  refine mir_iff.2 fun j f a b => ?_
  --> j : Fin 4;  f : Fin 3;  a b : X
  --> ⊢ (Jet.c j) (Eng.mask m M f (bar a) (bar b)) = eps a * eps b * (Jet.c (sw j)) (Eng.mask m M f a b)
  simp only [Eng.mask, c_jet, mir_iff.1 h, keep, ← St.ext_iff, bar_bar.injective.eq_iff, bar_eq, sw_eq, apply_ite Q, show Q 0 = 0 from rfl]; /-> ⊢ (if m < 2 ∨ (f = 0 ∧ spin a = spin b) ∧ (if m < 4 then Q j else 0) = -chg a - -chg b ∧ (m < 6 ∨ j = 0 ∧ a = b) then ↑(sgn b) ^ m else 0) * (eps a * eps b * (Jet.c (sw j)) (M f a b)) = eps a * eps b * ((if m < 2 ∨ (f = 0 ∧ spin a = spin b) ∧ (if m < 4 then -Q j else 0) = chg a - chg b ∧ (m < 6 ∨ j = 0 ∧ a = b) then ↑(sgn b) ^ m else 0) * (Jet.c (sw j)) (M f a b)) -/ grind

theorem near_far (a : St z) (b : X) (j : Fin 4) : en_near a.cls b.cls j ≤ (chg a - chg b - Q j).natAbs ∧ (chg a - chg b - Q j).natAbs ≤ en_far a.cls b.cls j := by
  have := a.ok; have := b.ok; simp only [en_near, en_far, chg_eq, Q_eq]; /-> this✝ : en_lo a.cls ≤ rd_chg a.cls a.pos ∧ rd_chg a.cls a.pos ≤ en_lo a.cls + en_wd a.cls;  this : en_lo b.cls ≤ rd_chg b.cls b.pos ∧ rd_chg b.cls b.pos ≤ en_lo b.cls + en_wd b.cls  ⊢ (long) -/ omega

theorem Cell.keep (h : Cell z a.cls b.cls f) : sv (en_mask m (Eng.wd s a.cls b.cls f j) a.pos b.pos % 4) = keep m f j a b := by
  have e1 : f = 0 ∧ spin a = spin b ↔ f = 0 := and_iff_left_of_imp (by rintro rfl; /-> h : Cell z a.cls b.cls 0  ⊢ spin a = spin b -/ exact h.3)
  have e2 (j : Fin 4) : Q j = chg a - chg b ↔ rd_chg a.cls a.pos + j / 2 = rd_chg b.cls b.pos + j % 2 := by simp only [Q_eq, chg_eq]; /-> ⊢ ↑↑j % 2 - ↑↑j / 2 = ↑(rd_chg a.cls a.pos) - 64 - (↑(rd_chg b.cls b.pos) - 64) ↔ … -/ omega
  rw [en_mask, Eng.keep]; split; /-> h✝ : m = 0  ⊢ ↑(sv (2 % 4)) = if m < 2 ∨ (f = 0 ∧ spin a = spin b) ∧ Q (if m < 4 then j else 0) = chg a - chg b ∧ (m < 6 ∨ j = 0 ∧ a.cls = b.cls ∧ a.pos = b.pos) then ↑(sgn b) ^ m else 0 -/ simp [*]
  --> h✝ : ¬m = 0
  --> ⊢ ↑(sv (en_mask1 m (Eng.wd s a.cls b.cls ↑f ↑j) a.pos b.pos % 4)) = if m < 2 ∨ (f = 0 ∧ spin a = spin b) ∧ Q (if m < 4 then j else 0) = chg a - chg b ∧ (m < 6 ∨ j = 0 ∧ a.cls = b.cls ∧ a.pos = b.pos) then ↑(sgn b) ^ m else 0
  simp only [en_mask1, h.wd, St.ch, e1, e2, apply_ite (fun x => sv (x % 4)), sv_two, no_inj, apply_ite Fin.val]
  --> ⊢ ↑(if m < 2 ∨ ↑f = 0 ∧ rd_chg a.cls a.pos + (if m < 4 then ↑j else 0) / 2 = rd_chg b.cls b.pos + (if m < 4 then ↑j else 0) % 2 ∧ (m < 6 ∨ ↑j = 0 ∧ a.cls = b.cls ∧ a.pos = b.pos) then (-1) ^ (m * en_mi (b.cls * 16 + b.pos)) else sv (0 % 4)) = if m < 2 ∨ f = 0 ∧ rd_chg a.cls a.pos + (if m < 4 then ↑j else ↑0) / 2 = rd_chg b.cls b.pos + (if m < 4 then ↑j else ↑0) % 2 ∧ … then ↑(sgn b) ^ m else 0
  simp [sgn_eq, pow_mul']

/-- Slot `s` of `E` holds `M`, on triangle `t % 4`, and only `c3` if `4 ≤ t`. -/
structure Has (p w t : ℕ) (E : Store) (s : ℕ) (M : Mat (St z) X) : Prop where
  lt : s < 63
  mir : Mir M
  get {A B : ℕ} {f : Fin 3} (W : Win z p w A) (c : Cell z A B f) (j : Fin 4) : en_tri (t % 4) A B ≠ 0 → t < 4 ∨ t = 12 ∧ j = 3 → sv (en_loc A B f j % 4) ≠ 0 →
    Encl E (lid p w s A B f j) (rd_sz A) (rd_sz B) (at' M (id' z s A B f j))
abbrev Is (t E s) (M : Mat (St z) X) := Has 0 (en_step z) t E s M
theorem Has.congr (h : Has p w t E s M) (e : M = N) : Has p w t E s N := e ▸ h
theorem Has.get' (h : Has p w 0 E s M) (W) (c : Cell z A B f) (j) : type_of% (h.get W c j (c.tri.1.trans_ne one_ne_zero) (.inl four_pos)) := h.get W c j (by simp [c.tri]) (by simp)
theorem Has.mono (h : Has p w 0 E s M) : Has p w t E s M := ⟨h.1, h.2, fun W c j _ _ => h.get' W c j⟩
theorem Has.get0 (h : Is 0 E s M) (c : Cell z A B f) (j : Fin 4) (n : sv (en_loc A B f j % 4) ≠ 0) : Encl E (id' z s A B f j) (rd_sz A) (rd_sz B) (at' M (id' z s A B f j)) := by
  simpa using h.get' .all c j n
theorem Has.left {V} (h : Has p w t E s M) (l : s < S) : Has p w t (E.cat (S * w) V) s M := ⟨h.1, h.2, fun W c j x y z => (h.3 W c j x y z).left (W.lt c j l)⟩
theorem Has.right {V} (h : Has p w t V s M) (l : S + s < 63) : Has p w t (E.cat (S * w) V) (S + s) M := by
  refine ⟨l, h.2, fun W c j x y e => ?_⟩
  --> f✝ : Fin 3;  W : Win z p w A✝;  c : Cell z A✝ B✝ f✝;  j : Fin 4;  x : en_tri (t % 4) A✝ B✝ ≠ 0
  --> y : t < 4 ∨ t = 12 ∧ j = 3;  e : sv (en_loc A✝ B✝ ↑f✝ ↑j % 4) ≠ 0
  --> ⊢ Encl (E.cat (S * w) V) (lid p w (S + s) A✝ B✝ ↑f✝ ↑j) (rd_sz A✝) (rd_sz B✝) (at' M (id' z (S + s) A✝ B✝ ↑f✝ ↑j))
  convert (h.3 W c j x y e).right using 1; unfold lid; /-> ⊢ (S + s) * w + (en_loc A✝ B✝ ↑f✝ ↑j - 4 * p) / 4 = S * w + (s * w + (en_loc A✝ B✝ ↑f✝ ↑j - 4 * p) / 4) -/ ring
  --> ⊢ at' M (id' z (S + s) A✝ B✝ ↑f✝ ↑j) = at' M (id' z s A✝ B✝ ↑f✝ ↑j)
  have (s x : ℕ) : en_A (16777216 * s + x) = en_A x ∧ en_B (16777216 * s + x) = en_B x ∧ en_f (16777216 * s + x) = en_f x ∧ en_j (16777216 * s + x) = en_j x := by
    clear * -; unfold en_A en_B en_f en_j; /-> ⊢ (16777216 * s + x) / 16384 % 1024 = x / 16384 % 1024 ∧ (16777216 * s + x) / 16 % 1024 = x / 16 % 1024 ∧ (16777216 * s + x) / 4 % 4 = x / 4 % 4 ∧ (16777216 * s + x) % 4 = x % 4 -/ and_intros <;> omega
  simp only [at', c.word, this]

def shape (b n S : ℕ) : Shape := ⟨S * n, en_co b n, fun w => rd_sz (en_A w), fun w => rd_sz (en_B w)⟩
theorem Has.intro (l : s < S ∧ s < 63) (m : Mir M) (h : ∀ {o A B f} (j : Fin 4), Win z p w A → Cell z A B f → (shape (en_start z + p) w S).At o (wd s A B f j) (rd_sz A) (rd_sz B) →
    en_on 0 t (wd s A B f j) = 1 → en_tri (t % 4) A B ≠ 0 ∧ (t < 4 ∨ t = 12 ∧ j = 3) → z = 0 ∨ o = lid p w s A B f j → Encl E o (rd_sz A) (rd_sz B) (tile M A B f j)) : Has p w t E s M := by
  refine ⟨l.2, m, fun W c j k J n => ?_⟩
  --> f✝ : Fin 3;  W : Win z p w A✝;  c : Cell z A✝ B✝ f✝;  j : Fin 4;  k : en_tri (t % 4) A✝ B✝ ≠ 0
  --> J : t < 4 ∨ t = 12 ∧ j = 3;  n : sv (en_loc A✝ B✝ ↑f✝ ↑j % 4) ≠ 0
  --> ⊢ Encl E (lid p w s A✝ B✝ ↑f✝ ↑j) (rd_sz A✝) (rd_sz B✝) (at' M (id' z s A✝ B✝ ↑f✝ ↑j))
  obtain ⟨A, B, i, d, e, ea, eb, ej, ew, ez, et, u⟩ := c.rep s j
  --> A B : ℕ;  i : Fin 4;  d : Cell z A B f✝;  e : co z (id' z s A✝ B✝ ↑f✝ ↑j) = wd s A B ↑f✝ ↑i
  --> ea : rd_sz A✝ = rd_sz A;  eb : rd_sz B✝ = rd_sz B;  ej : j = 3 → i = 3
  --> ew : ∀ (p w : ℕ), Win z p w A ↔ Win z p w A✝;  ez : z = 0 ∨ A = A✝ ∧ B = B✝ ∧ i = j
  --> et : ∀ t < 4, en_tri t A B = en_tri t A✝ B✝
  --> u : ∀ t < 4, en_tri t A✝ B✝ = 0 ∨ en_use t (en_mk A B ↑f✝ ↑i) = 1 ∨ en_loc A✝ B✝ ↑f✝ ↑j % 4 = 0
  replace u := ((u _ (t.mod_lt four_pos)).resolve_left k).resolve_right fun e => by simp [e] at n
  --> u : en_use (t % 4) (en_mk A B ↑f✝ ↑i) = 1
  replace J := J.imp_right (And.imp_right ej)
  --> J : t < 4 ∨ t = 12 ∧ i = 3
  simp only [at', e, d.wd, fn_coe, ea, eb]
  --> ⊢ Encl E (lid p w s A✝ B✝ ↑f✝ ↑j) (rd_sz A) (rd_sz B) (tile M A B f✝ i)
  refine h i ((ew ..).2 W) d ⟨W.lt c j l.1, (W.slot c s j).2.2.trans e, by simp [shape, d.wd, d.1.ok, d.2.ok]⟩ ?_ ⟨by rwa [et _ (t.mod_lt four_pos)], J⟩ (ez.imp_right (by simp +contextual))
  --> ⊢ en_on 0 t (wd s A B ↑f✝ ↑i) = 1
  simp [en_on, d.wd, u]; /-> ⊢ t / 4 ≤ ↑i -/ omega

def op (b n S m : ℕ) (t runs u v : ℕ → ℕ) (run : ℕ → ℕ → ℕ → ℕ) (sx sy : ℕ) : Op :=
  ⟨shape b n S, fun w => if en_on m (t (en_s w)) w = 1 then runs w else 0, u, v, run, en_mask m, sx, sy⟩

theorem Cell.masked (h : Cell z A B f) (u : en_on 0 t (Eng.wd s A B f j) = 1) {F : Tile}
    (e : Encl E o (rd_sz A) (rd_sz B) fun a b => sv (en_mask m (Eng.wd s A B f j) a b % 4) * F a b)
    (k : ∀ a b, a.cls = A → b.cls = B → en_on m t (Eng.wd s A B f j) = 1 → F a.pos b.pos = Jet.c j (M f a b)) :
    Encl E o (rd_sz A) (rd_sz B) (tile (mask m M) A B f j) := by
  refine e.congr (h.all ?_)
  --> ⊢ ∀ (a : St z) (b : X), a.cls = A → b.cls = B → ↑(sv (en_mask m (Eng.wd s A B ↑f ↑j) a.pos b.pos % 4)) * F a.pos b.pos = tile (mask m M) A B f j a.pos b.pos
  rintro a b rfl rfl
  --> a : St z;  b : X;  h : Cell z a.cls b.cls f;  u : en_on 0 t (Eng.wd s a.cls b.cls ↑f ↑j) = 1
  --> e : Encl E o (rd_sz a.cls) (rd_sz b.cls) fun a_1 b_1 => ↑(sv (en_mask m (Eng.wd s a.cls b.cls ↑f ↑j) a_1 b_1 % 4)) * F a_1 b_1
  --> k : ∀ (a_1 : St z) (b_1 : X), a_1.cls = a.cls → b_1.cls = b.cls → en_on m t (Eng.wd s a.cls b.cls ↑f ↑j) = 1 → F a_1.pos b_1.pos = (Jet.c j) (M f a_1 b_1)
  --> ⊢ ↑(sv (en_mask m (Eng.wd s a.cls b.cls ↑f ↑j) a.pos b.pos % 4)) * F a.pos b.pos = tile (mask m M) a.cls b.cls f j a.pos b.pos
  rw [h.keep, tile_eq, mask, c_jet, Eng.keep, ite_zero_mul, ite_zero_mul]; congr! 2 with p
  --> p : m < 2 ∨ (f = 0 ∧ spin a = spin b) ∧ Q (if m < 4 then j else 0) = chg a - chg b ∧ (m < 6 ∨ j = 0 ∧ a.cls = b.cls ∧ a.pos = b.pos)
  --> ⊢ F a.pos b.pos = (Jet.c j) (M f a b)
  refine k a b rfl rfl ?_
  --> ⊢ en_on m t (Eng.wd s a.cls b.cls ↑f ↑j) = 1
  simp only [en_on, h.wd] at u ⊢
  --> u : (if t / 4 ≤ ↑j ∧ (0 < 2 ∨ ↑f = 0 ∧ en_near a.cls b.cls (if 0 < 4 then ↑j else 0) = 0) then en_use (t % 4) (en_mk a.cls b.cls ↑f ↑j) else 0) = 1
  --> ⊢ (if t / 4 ≤ ↑j ∧ (m < 2 ∨ ↑f = 0 ∧ en_near a.cls b.cls (if m < 4 then ↑j else 0) = 0) then en_use (t % 4) (en_mk a.cls b.cls ↑f ↑j) else 0) = 1
  rw [if_pos four_pos] at u; split_ifs at u
  --> h✝ : t / 4 ≤ ↑j ∧ (0 < 2 ∨ ↑f = 0 ∧ en_near a.cls b.cls ↑j = 0)
  --> u : en_use (t % 4) (en_mk a.cls b.cls ↑f ↑j) = 1
  refine (if_pos ⟨‹_ ∧ _›.1, p.imp_right fun p => ⟨congrArg Fin.val p.1.1, ?_⟩⟩).trans u
  --> p : (f = 0 ∧ spin a = spin b) ∧ Q (if m < 4 then j else 0) = chg a - chg b ∧ (m < 6 ∨ j = 0 ∧ a.cls = b.cls ∧ a.pos = b.pos)
  --> ⊢ en_near a.cls b.cls (if m < 4 then ↑j else 0) = 0
  simpa [p.2.1, apply_ite Fin.val] using (near_far a b (if m < 4 then j else 0)).1

theorem Cell.small (h : Cell z A B f) {T} : Tm.fro (crop (rd_sz A) (rd_sz B) T) ≤ mg t ↔ Small A B (fun (a : St z) b => T a.pos b.pos) t := by
  simp only [fro_crop h.1.ok.1 h.2.ok.1, Real.sqrt_le_left (mg_pos t), h.2.sum, h.1.sum, Small]

/-- Reading a bound through the aliases. -/
theorem Has.read' (h : Has p w t E s M) (W : Win z p w A) (c : Cell z A B f) (j : Fin 4) (k : t < 4 ∧ en_tri t A B ≠ 0 ∨ t = 12 ∧ j = 3) {U : Tile} (i : lid p w s A B f j = o)
    (e : ∀ {T}, Encl E o (rd_sz A) (rd_sz B) T → Tm.fro (crop (rd_sz A) (rd_sz B) (T - U)) ≤ mg n) :
    Small A B (fun a b => Jet.c j (M f a b) - sv (en_loc A B f j % 4) * U a.pos b.pos) n := by
  subst i; by_cases o : sv (en_loc A B f j % 4) = 0
  --> e : ∀ {T : Tile}, Encl E (lid p w s A B ↑f ↑j) (rd_sz A) (rd_sz B) T → …
  --> o : sv (en_loc A B ↑f ↑j % 4) = 0
  refine Small.le (F := 0) (by simp [Small, sq_nonneg]) 0 ?_; swap
  --> e : ∀ {T : Tile}, Encl E (lid p w s A B ↑f ↑j) (rd_sz A) (rd_sz B) T → …
  --> o : ¬sv (en_loc A B ↑f ↑j % 4) = 0
  refine (c.small.1 (e (h.get W c j ?_ (k.imp_left And.left) o))).le (en_loc A B f j) ?_
  --> ⊢ en_tri (t % 4) A B ≠ 0
  · obtain ⟨l, k⟩ | ⟨rfl, -⟩ := k; rwa [Nat.mod_eq_of_lt l]; /-> h : Has p w 12 E s M  ⊢ en_tri (12 % 4) A B ≠ 0 -/ simp [c.tri]
  --> ⊢ ∀ (a : St z) (b : X), a.cls = A → b.cls = B → … = ↑(sv (en_loc A B ↑f ↑j % 4)) * (at' M (id' z s A B ↑f ↑j) - U) a.pos b.pos
  all_goals rintro a b rfl rfl; simp [h.mir.at c s, o, mul_sub]
theorem Has.norm' (h : Has p w t E s M) (W : Win z p w A) (c : Cell z A B f) (j : Fin 4) (k : t < 4 ∧ en_tri t A B ≠ 0 ∨ t = 12 ∧ j = 3) :
    Small A B (fun a b => Jet.c j (M f a b)) (E.norm (lid p w s A B f j)) := by
  simpa using h.read' W c j k (U := 0) rfl fun e => by rw [sub_zero]; /-> T✝ : Tile;  e : Encl E (lid p w s A B ↑f ↑j) (rd_sz A) (rd_sz B) T✝  ⊢ Tm.fro (crop (rd_sz A) (rd_sz B) T✝) ≤ mg (E.norm (lid p w s A B ↑f ↑j)) -/ exact e.norm
theorem Has.read (h : Is t E s M) (c : Cell z A B f) (j k) {U} : type_of% (h.read' (n := n) (U := U) .all c j k (lid_eq ..)) := h.read' .all c j k (lid_eq ..)
theorem Has.norm (h : Is t E s M) (c : Cell z A B f) (j k) : type_of% (@lid_eq z A B s f (Fin.val j) ▸ h.norm' .all c j k) := by simpa using h.norm' .all c j k

end
end Eng
end

section -- Eng.Alg
/-! Transposes, the metric, and the kinds of product and radial map. -/
namespace Eng
noncomputable section
open Numerics Finset
open Tm hiding fro
open Red hiding St
set_option maxHeartbeats 400000

variable {Y Z W : Type} [Sp Y] [Sp Z] [Sp W] {k s z : ℕ}

def tr (M : Mat Y Z) : Mat Z Y := fun f b a => swp (M f a b)
def sL (M : Mat Y Z) : Mat Y Z := fun f a b => (sgn a : ℝ) • M f a b
def sR (M : Mat Y Z) : Mat Y Z := fun f a b => (sgn b : ℝ) • M f a b
def one : Mat X X := fun f a b => if f = 0 ∧ a = b then 1 else 0
@[simp] theorem sgn_sgn (a : Y) (x : Jet) : (sgn a : ℝ) • (sgn a : ℝ) • x = x := by simp [smul_smul, ← sq]
scoped macro "mats" "[" l:Lean.Parser.Tactic.simpLemma,* "]" : tactic => `(tactic| and_intros <;> funext _ _ _ <;> simp [tr, sL, sR, adj, $l,*])

def rad : ℕ → Ten Y Z → Ten Y Z
  | 0 => In rule | 1 => Out' | _ => Cen
def len (k : ℕ) := if k = 0 then rd_K else rd_n

theorem rad_swp {V} [Sp V] {M : Ten Y Z} {N : Ten W V} {a b c d} {x : ℝ} (e : chg c - chg d = -(chg a - chg b)) (l : 1 < k → s < rd_n)
    (h : ∀ s < len k, ∀ f, N s f c d = x • swp (M s f a b)) (f) : rad k N s f c d = x • swp (rad k M s f a b) := by
  match k with
  | 0 =>
    --> l : 1 < 0 → s < rd_n;  h : ∀ s < len 0, ∀ (f : Fin 3), N s f c d = x • swp (M s f a b)
    --> ⊢ rad 0 N s f c d = x • swp (rad 0 M s f a b)
    simp only [rad, In_eq, Radial.ap, e, swp_sum, swp_smul, Radial.T_swp, smul_sum]; congr! 2 with s l
    --> l✝ : 1 < 0 → s✝ < rd_n;  l : s ∈ range (rIn rule s✝).n;  a✝ : x✝ ∈ univ
    --> ⊢ (rIn rule s✝).m s f x✝ • ((rIn rule s✝).T s (-(chg a - chg b))) (N s x✝ c d) = x • (rIn rule s✝).m s f x✝ • ((rIn rule s✝).T s (-(chg a - chg b))) (swp (M s x✝ a b))
    rw [h s (mem_range.1 l), map_smul, smul_comm]
  | 1 =>
    --> l : 1 < 1 → s < rd_n;  h : ∀ s < len 1, ∀ (f : Fin 3), N s f c d = x • swp (M s f a b)
    --> ⊢ rad 1 N s f c d = x • swp (rad 1 M s f a b)
    have q (d q : ℤ) : -(-d - q) = -(-(d - -q)) := by ring
    refine Jet.ext_c fun j => ?_
    --> j : Fin 4  ⊢ (Jet.c j) (rad 1 N s f c d) = (Jet.c j) (x • swp (rad 1 M s f a b))
    simp only [rad, Out', e, q, rule_ev_neg _ (-_), map_smul, c_swp, c_jet, smul_sum, sw_eq]; congr! 1 with s l
    --> l✝ : 1 < 1 → s✝ < rd_n;  l : s ∈ range rd_n
    --> ⊢ (Jet.c j) (swp (rule.ev s (-(chg a - chg b - -Q j)) s✝) * ![N s 2 c d, N s 1 c d, rd_r • N s 2 c d - N s 0 c d] f) = x • (Jet.c (sw j)) (rule.ev s (-(chg a - chg b - -Q j)) s✝ * ![M s 2 a b, M s 1 a b, rd_r • M s 2 a b - M s 0 a b] f)
    rw [← c_swp, ← map_smul]; simp only [h s (mem_range.1 l)]; congr 1
    --> ⊢ … * ![x • swp (M s 2 a b), x • swp (M s 1 a b), rd_r • x • swp (M s 2 a b) - x • swp (M s 0 a b)] f = x • swp …
    fin_cases f <;> simp [-rule_ev, smul_comm rd_r, ← smul_sub]
  --> l : 1 < n✝ + 2 → s < rd_n;  h : ∀ s < len (n✝ + 2), ∀ (f : Fin 3), N s f c d = x • swp (M s f a b)
  --> ⊢ rad (n✝ + 2) N s f c d = x • swp (rad (n✝ + 2) M s f a b)
  | _ + 2 => simp [rad, Cen, h s (l (by simp)), rule_om_swp, -rule_om, apply_ite swp]; /-> ⊢ rule.om s * (rd_sig s • x • swp (M s f a b) + if f = 2 then x • swp (M s 0 a b) else 0) = x • (rule.om s * (rd_sig s • swp (M s f a b) + if f = 2 then swp (M s 0 a b) else 0)) -/ split_ifs <;> simp only [Algebra.smul_def] <;> ring

section
variable (M N : Mat Y Z) (T : Ten Y Z)
theorem tr_eq : tr M = sL (sR (adj M)) := by mats [mul_smul]
@[simp] theorem s_s : sL (sL M) = M ∧ sR (sR M) = M ∧ tr (tr M) = M ∧ sR (sL M) = sL (sR M) := by mats []; /-> x✝² : Fin 3;  x✝¹ : Y;  x✝ : Z  ⊢ ↑(sgn x✝) • ↑(sgn x✝¹) • M x✝² x✝¹ x✝ = ↑(sgn x✝¹) • ↑(sgn x✝) • M x✝² x✝¹ x✝ -/ exact smul_comm ..
@[simp] theorem tr_s : tr (sL M) = sR (tr M) ∧ tr (sR M) = sL (tr M) ∧ tr (-M) = -tr M := ⟨rfl, rfl, rfl⟩
@[simp] theorem s_neg : sL (-M) = -sL M ∧ sR (-M) = -sR M := by mats []
@[simp] theorem s_sub : sL (M - N) = sL M - sL N ∧ sR (M - N) = sR M - sR N ∧ tr (M - N) = tr M - tr N := by mats [smul_sub]
@[simp] theorem s_sum : ∑ i ∈ range k, sL (T i) = sL (∑ i ∈ range k, T i) ∧ ∑ i ∈ range k, sR (T i) = sR (∑ i ∈ range k, T i) ∧
    tr (∑ i ∈ range k, T i) = ∑ i ∈ range k, tr (T i) := by mats [smul_sum]
@[simp] theorem s_neu : neutral (sL M) = sL (neutral M) ∧ neutral (sR M) = sR (neutral M) ∧ neutral (-M) = -neutral M := by
  mats [neutral, proj_smul, show ∀ q x, proj q (-x) = -proj q x from fun q x => by simpa using proj_sub 0 x q, neg_ite]
@[simp] theorem tr_neu : tr (neutral M) = neutral (tr M) := by simp [tr_eq, adj_neutral]
theorem adj_eq : adj M = sL (sR (tr M)) := by simp [tr_eq]

theorem rad_sc (p : Y → Z → ℝ) : rad k (fun s f a b => p a b • T s f a b) s = fun f a b => p a b • rad k T s f a b := by
  funext f a b
  --> f : Fin 3;  a : Y;  b : Z
  --> ⊢ rad k (fun s f a b => p a b • T s f a b) s f a b = p a b • rad k T s f a b
  match k with
  --> ⊢ rad 0 (fun s f a b => p a b • T s f a b) s f a b = p a b • rad 0 T s f a b
  | 0 => simp only [rad, In_eq, Radial.ap, map_smul, smul_sum, smul_comm (p a b)]
  --> ⊢ rad 1 (fun s f a b => p a b • T s f a b) s f a b = p a b • rad 1 T s f a b
  | 1 => refine Jet.ext_c ?_; /-> ⊢ ∀ (k : Fin 4), (Jet.c k) (rad 1 (fun s f a b => p a b • T s f a b) s f a b) = (Jet.c k) (p a b • rad 1 T s f a b) -/ fin_cases f <;> simp [rad, Out', -rule_ev, mul_sum, smul_comm rd_r, ← smul_sub]
  --> ⊢ rad (n✝ + 2) (fun s f a b => p a b • T s f a b) s f a b = p a b • rad (n✝ + 2) T s f a b
  | _ + 2 => simp only [rad, Cen]; /-> ⊢ rule.om s * (rd_sig s • p a b • T s f a b + if f = 2 then p a b • T s 0 a b else 0) = p a b • (rule.om s * (rd_sig s • T s f a b + if f = 2 then T s 0 a b else 0)) -/ split_ifs <;> simp only [Algebra.smul_def] <;> ring
@[simp] theorem rad_s : rad k (fun s => sL (T s)) s = sL (rad k T s) ∧ rad k (fun s => sR (T s)) s = sR (rad k T s) := ⟨rad_sc .., rad_sc ..⟩
@[simp] theorem tr_rad (l : 1 < k → s < rd_n) : tr (rad k T s) = rad k (fun s => tr (T s)) s := by
  funext f a b; /-> f : Fin 3;  a : Z;  b : Y  ⊢ tr (rad k T s) f a b = rad k (fun s => tr (T s)) s f a b -/ rw [rad_swp (M := T) (x := 1) (neg_sub ..).symm l] <;> simp [tr]

variable [Fintype Z] (N : Mat Z W)
@[simp] theorem bil_s (st) : bil st (sL M) N = sL (bil st M N) ∧ bil st M (sR N) = sR (bil st M N) ∧ bil st M (sL N) = bil st (sR M) N ∧
    bil st (-M) N = -bil st M N ∧ bil st M (-N) = -bil st M N := by mats [bil, smul_sum, smul_comm (st .. : ℝ)]
theorem bil_sub (st M') : bil st (M - M') N = bil st M N - bil st M' N := by mats [bil, sub_mul, smul_sub]
@[simp] theorem tr_bil : tr (mul M N) = mul (tr N) (tr M) ∧ tr (bil stPair M N) = bil stPair (tr N) (tr M) := by
  simp [tr_eq, adj_mul, adj_bil (st := stPair) (by unfold stPair; grind)]

def gg (k : ℕ) (f h : Fin 3) : Fin 3 := ⟨en_g k f h, by unfold en_g; /-> ⊢ (if k < 3 then ↑h - ↑f else ↑f) < 3 -/ split <;> omega⟩
def rest (i j : Fin 4) : Fin 4 := ⟨en_sw (j - i), by decide +revert⟩
def prod (k : ℕ) (M : Mat Y Z) (N : Mat W Z) : Mat Y W := fun h a b =>
  ∑ c, ∑ f : Fin 3, (sv (en_st k (spin a) (spin c) (spin b) f h) : ℝ) • (M f a c * swp (N (gg k f h) b c))

theorem c_jm (j x y) : Jet.c j (x * swp y) = ∑ i : Fin 4, if en_jet i j = 0 then 0 else Jet.c i x * Jet.c (rest i j) y := by
  fin_cases j <;> simp [Fin.sum_univ_four, en_jet, rest, en_sw]

def st (k : ℕ) : Red.St := fun n c m f g h => if g = gg k f h then sv (en_st k n c m f h) else 0
theorem prod_bil (h : k < 4) (N : Mat W Z) : prod k M N = bil (st k) M (tr N) := by mats [prod, bil, st, h]
theorem sv_st (c n) : sv (2 * c + 2 + n % 2) = (c + 1) * (-1) ^ n := by convert sv_mk (c + 1) n using 2; ring; /-> ⊢ ↑c + 1 = ↑(c + 1) -/ simp
theorem st_mul (hk : k < 3) (n c m f g h) : st k n c m f g h = if k = 1 ∧ f ≠ 0 ∨ k = 2 ∧ g ≠ 0 then 0 else stMul n c m f g h := by
  revert f g h
  --> ⊢ ∀ (f g h : Fin 3), st k n c m f g h = if k = 1 ∧ f ≠ 0 ∨ k = 2 ∧ g ≠ 0 then 0 else stMul n c m f g h
  simp [Fin.forall_fin_succ, st, gg, stMul, en_g, en_st, hk, hk.step, en_ok, ok, apply_ite sv, sv_st]
  and_intros <;> grind (splits := 20)
theorem st_pair : st 3 = stPair := by
  ext n c m f g h; revert f g h
  --> n c m : ℕ  ⊢ ∀ (f g h : Fin 3), st 3 n c m f g h = stPair n c m f g h
  simp [Fin.forall_fin_succ, st, gg, stPair, en_g, en_st, en_ok, ok, apply_ite sv, sv_st, lsg, cg]
  --> ⊢ ((if ¬n = c ∨ ¬m = c ∨ ¬n = m then 0 else 1) = if n = m then if c = n then 1 else 0 else 0) ∧ ((if ¬n + 1 = c ∧ ¬c + 1 = n ∨ ¬m + 1 = c ∧ ¬c + 1 = m ∨ ¬n = m then 0 else (↑c + 1) * (-1) ^ n) = if n = m then if c + 1 = n ∨ n + 1 = c then (-1) ^ n * (↑c + 1) else 0 else 0) ∧ (if ¬n = c ∨ ¬m = c ∨ ¬n = m then 0 else -1) = if n = m then if c = n then -1 else 0 else 0
  and_intros <;> grind (splits := 20)

variable {M N}
omit [Fintype Z] in theorem neu_zero (h : neutral M = M) {f} (e : f ≠ 0) (a b) : M f a b = 0 := by rw [← h]; /-> ⊢ neutral M f a b = 0 -/ simp [neutral, e]
theorem prod_mul {N : Mat W Z} (h : k < 3 ∧ (k = 1 → neutral M = M) ∧ (k = 2 → neutral N = N)) : prod k M N = mul M (tr N) := by
  rw [prod_bil _ h.1.step]; funext _ _ _; simp only [bil, st_mul h.1]; congr! 3
  --> x✝⁵ : Fin 3;  x✝⁴ : Y;  x✝³ : W;  x✝² : Z;  a✝² : x✝² ∈ univ;  x✝¹ : Fin 3;  a✝¹ : x✝¹ ∈ univ
  --> x✝ : Fin 3;  a✝ : x✝ ∈ univ
  --> ⊢ ↑(if k = 1 ∧ x✝¹ ≠ 0 ∨ k = 2 ∧ x✝ ≠ 0 then 0 else stMul (spin x✝⁴) (spin x✝²) (spin x✝³) x✝¹ x✝ x✝⁵) • (M x✝¹ x✝⁴ x✝² * tr N x✝ x✝² x✝³) = ↑(stMul (spin x✝⁴) (spin x✝²) (spin x✝³) x✝¹ x✝ x✝⁵) • (M x✝¹ x✝⁴ x✝² * tr N x✝ x✝² x✝³)
  split_ifs with e; swap; /-> e : ¬(k = 1 ∧ x✝¹ ≠ 0 ∨ k = 2 ∧ x✝ ≠ 0)  ⊢ … = ↑(stMul (spin x✝⁴) (spin x✝²) (spin x✝³) x✝¹ x✝ x✝⁵) • (M x✝¹ x✝⁴ x✝² * tr N x✝ x✝² x✝³) -/ rfl
  --> e : k = 1 ∧ x✝¹ ≠ 0 ∨ k = 2 ∧ x✝ ≠ 0  ⊢ ↑0 • (M x✝¹ x✝⁴ x✝² * tr N x✝ x✝² x✝³) = …
  obtain e | e := e; simp [neu_zero (h.2.1 e.1) e.2]; /-> e : k = 2 ∧ x✝ ≠ 0 -/ simp [tr, neu_zero (h.2.2 e.1) e.2]
theorem prod_pair (N : Mat W Z) : prod 3 M N = bil stPair M (tr N) := by simp [prod_bil, st_pair]
theorem pair_neu (h : neutral M = M) (k : neutral N = N) : bil stPair M N = mul M N := by
  funext f a b; simp only [bil]; congr! 3 with c _ f _ g
  --> f✝ : Fin 3;  a : Y;  b : W;  c : Z;  a✝² : c ∈ univ;  f : Fin 3;  a✝¹ : f ∈ univ;  g : Fin 3
  --> a✝ : g ∈ univ
  --> ⊢ ↑(stPair (spin a) (spin c) (spin b) f g f✝) • (M f a c * N g c b) = ↑(stMul (spin a) (spin c) (spin b) f g f✝) • (M f a c * N g c b)
  by_cases x : f = 0; swap; /-> x : ¬f = 0 -/ simp [neu_zero h x]
  --> x : f = 0
  by_cases y : g = 0; swap; /-> y : ¬g = 0 -/ simp [neu_zero k y]
  --> y : g = 0
  congr 2; simp [stPair, stMul, lsg, cg, ok, x, y]; /-> ⊢ (if spin a = spin b ∧ f✝ = 0 then if spin c = spin a then 1 else 0 else 0) = if spin a = spin c ∧ spin c = spin b ∧ (if f✝ = 1 then spin a + 1 = spin b ∨ spin b + 1 = spin a else spin a = spin b) ∧ 0 = ↑f✝ then 1 else 0 -/ grind
end

theorem neu_one : neutral one = one := by mats [one, neutral]; /-> x✝² : Fin 3;  x✝¹ x✝ : X  ⊢ (if x✝² = 0 ∧ spin x✝¹ = spin x✝ then proj (chg x✝¹ - chg x✝) (if x✝² = 0 ∧ x✝¹ = x✝ then 1 else 0) else 0) = if x✝² = 0 ∧ x✝¹ = x✝ then 1 else 0 -/ split_ifs <;> simp_all [proj_eq] <;> rfl
@[simp] theorem tr_one : tr one = one ∧ sR one = sL one := by mats [one, apply_ite swp, eq_comm]; rfl; /-> x✝² : Fin 3;  x✝¹ x✝ : X  ⊢ (if x✝² = 0 ∧ x✝¹ = x✝ then ↑(sgn x✝¹) • 1 else 0) = if x✝² = 0 ∧ x✝¹ = x✝ then ↑(sgn x✝) • 1 else 0 -/ grind
theorem mul_one' {M : Mat X X} (h : neutral M = M) : mul M one = M := by
  funext f a b; rw [mul_neu neu_one, Fintype.sum_eq_single b (by simp +contextual [one]), ← h]; simp +contextual [neutral, one, ok]; /-> f : Fin 3;  a b : X  ⊢ (¬if f = 1 then spin a + 1 = spin b ∨ spin b + 1 = spin a else spin a = spin b) → f = 0 → spin a = spin b → 0 = proj (chg a - chg b) (M 0 a b) -/ grind

variable [Ok] {M : Mat (St z) X} {N : Mat X X}

@[simp] theorem mask_eq : mask 1 M = sR M ∧ mask 2 M = neutral M ∧ mask 3 M = sR (neutral M) ∧ mask 7 M = sR (mask 6 M) := by
  mats [mask, keep, neutral] <;> exact Jet.ext_c (by simp [apply_ite (Jet.c _), ite_and, pow_succ' _ 2, pow_succ' _ 6, mul_assoc])
theorem Mir.tr (h : Mir N) : Mir (tr N) := fun f a b => by simp [Eng.tr, h f, mul_comm]
theorem Mir.sL (h : Mir N) : Mir (sL N) := by simpa using (h.tr.mask 1).tr
theorem Mir.rad {M : Ten (St z) X} (h : ∀ s < len k, Mir (M s)) (l : 1 < k → s < rd_n) : Mir (rad k M s) := by
  cases z; swap; /-> M : Ten (St (n✝ + 1)) X -/ trivial
  --> M : Ten (St 0) X
  exact fun f a b => rad_swp (by simp [neg_add_eq_sub]) l (fun s l f => h s l f a b) f
theorem Mir.prod (h : Mir M) (l : Mir N) : Mir (prod k M N) := by
  cases z; swap; trivial
  --> M : Mat (St 0) X
  intro f a b
  --> f : Fin 3;  a b : X
  --> ⊢ Eng.prod k M N f (bar a) (bar b) = (eps a * eps b) • swp (Eng.prod k M N f a b)
  have (p q : ℝ) (x y : Jet) : (p • swp x) * (q • swp (swp y)) = (p * q) • swp (x * swp y) := by simp only [swp_smul, swp_mul, smul_mul_smul_comm]
  rw [Eng.prod, ← bar_bar.bijective.sum_comp]
  --> ⊢ ∑ i, ∑ f_1, ↑(sv (en_st k (spin (bar a)) (spin (bar i)) (spin (bar b)) ↑f_1 ↑f)) • (M f_1 (bar a) (bar i) * swp (N (gg k f_1 f) (bar b) (bar i))) = …
  simp only [Eng.prod, swp_sum, smul_sum, h _, l _, bar_eq, swp_smul, this, smul_smul]
  --> ⊢ ∑ x, ∑ x_1, (↑(sv (en_st k (spin a) (spin x) (spin b) ↑x_1 ↑f)) * (eps a * eps x * (eps b * eps x))) • swp (M x_1 a x * swp (N (gg k x_1 f) b x)) = ∑ x, ∑ x_1, (eps a * eps b * ↑(sv (en_st k (spin a) (spin x) (spin b) ↑x_1 ↑f))) • swp (M x_1 a x * swp (N (gg k x_1 f) b x))
  congr! 3 with c; /-> c : X;  a✝¹ : c ∈ univ;  a✝ : x✝ ∈ univ  ⊢ ↑(sv (en_st k (spin a) (spin c) (spin b) ↑x✝ ↑f)) * (eps a * eps c * (eps b * eps c)) = eps a * eps b * ↑(sv (en_st k (spin a) (spin c) (spin b) ↑x✝ ↑f)) -/ grind only [eps_sq c]

end
end Eng
end

section -- Eng.Sym
/-! Sources that fill a triangle up to a symmetric matrix. -/
namespace Eng
noncomputable section
open Numerics Finset
open Tm hiding fro
open Red hiding St
set_option maxHeartbeats 400000

variable {z A B n s t m c S r b₀ p w : ℕ} {f : Fin 3} {E Y : Store} {T : ℕ → Tile} {M : Mat X X}

def Zone (z b n : ℕ) (p := 0) (w := en_step z) : Prop := b = en_start z + p ∧ n = w
def pick (e : ℕ) (T : Tile) : Tile := fun a b => if a + 16 < b + 16 * e then T b a else T a b
def sym (t s : ℕ) (T : ℕ → Tile) : Mat X X := fun f a b => jet fun j =>
  sv (en_sym t a.cls b.cls f j % 4) * pick (en_flip t a.cls b.cls f j) (T (s * en_step 0 + en_sym t a.cls b.cls f j / 4)) a.pos b.pos
def fit (Y : Store) (np : ℕ → ℕ) (i : ℕ) : Tile := fun a b => ∑ p ∈ range (np i), tm_value (tm_fit (Y.dig (Y.B i + p) a b)) (tm_ex (Y.H i) p)
def midm (T : ℕ → Tile) (s : ℕ) : Mat (St z) X := fun f a b => jet fun j => sv (en_loc a.cls b.cls f j % 4) * T (id' z s a.cls b.cls f j) a.pos b.pos
def symSrc (b n S : ℕ) (t sl m c np rad : ℕ → ℕ) (Y : Store) : Src :=
  ⟨shape b n S, fun w => if en_on 0 0 w = 1 then np w else 0, fun w => tm_ex (Y.H (en_at (t (en_s w)) (sl (en_s w)) w)) 0, rad,
    fun w p => en_word (t (en_s w)) (m (en_s w)) (c (en_s w)) w (Y.B (en_at (t (en_s w)) (sl (en_s w)) w) + p),
    fun w a b => en_dig w a b (Y.dig (en_s w / 128) (en_pick w a b a b) (en_pick w a b b a))⟩

theorem fit_eq (h : 0 < n) (k : n < 2 ^ 28) : tm_fit n = n := by unfold tm_fit; /-> ⊢ max (n % 268435456) 1 = n -/ omega
theorem value_neg (h : c < 4) (d e) : tm_value (tm_fit (if c < 2 then 134217728 else tm_neg c (tm_fit d))) e = sv c * tm_value (tm_fit d) e := by
  have : 0 < tm_fit d ∧ tm_fit d < 268435456 := by unfold tm_fit; /-> ⊢ 0 < max (d % 268435456) 1 ∧ max (d % 268435456) 1 < 268435456 -/ omega
  rw [fit_eq]; rotate_left; /-> ⊢ 0 < if c < 2 then 134217728 else tm_neg c (tm_fit d) -/ iterate 2 unfold tm_neg; split_ifs <;> omega
  --> ⊢ tm_value (if c < 2 then 134217728 else tm_neg c (tm_fit d)) e = ↑(sv c) * tm_value (tm_fit d) e
  interval_cases c <;> simp [tm_neg, tm_value, this.2.le]; /-> h : 3 < 4  ⊢ (268435456 - ↑(tm_fit d) - 134217728) * tm_unit e = -((↑(tm_fit d) - 134217728) * tm_unit e) -/ ring
theorem mg_grow (r) : mg r ^ 2 + mg r ^ 2 ≤ mg (r + 32) ^ 2 := by
  have := mg_pos r
  --> this : 0 ≤ mg r
  grw [mg_le r, ← mul_two]; simp only [mg, mag, Nat.succ_ne_zero, if_false, sq, ← Real.rpow_add two_pos, ← Real.rpow_add_one two_ne_zero]
  --> ⊢ 2 ^ (↑r / 64 - 512 + (↑r / 64 - 512) + 1) ≤ 2 ^ (↑(r + 32) / 64 - 512 + (↑(r + 32) / 64 - 512))
  gcongr 1; simp; push_cast; /-> ⊢ ↑r / 64 - 512 + (↑r / 64 - 512) + 1 ≤ (↑r + 32) / 64 - 512 + ((↑r + 32) / 64 - 512) -/ linarith

variable [Ok]

theorem Cell.sym (h : Cell 0 A B f) (j) : type_of% (is_one ((h.loc j).2.resolve_left h.1.lt.not_ge)) := is_one ((h.loc j).2.resolve_left h.1.lt.not_ge)
theorem Cell.flip (h : Cell 0 A B f) (j) (l : t < 4) : type_of% ((h.sym j).2.2.2 t l) := (h.sym j).2.2.2 t l
theorem Cell.flip_lt (h : Cell 0 A B f) (j : Fin 4) (l : t < 5) : en_flip t A B f j < 3 := by
  obtain l | rfl := Nat.lt_succ_iff_lt_or_eq.1 l; swap; /-> l : 4 < 5  ⊢ en_flip 4 A B ↑f ↑j < 3 -/ simp [h.sym]
  --> l : t < 4
  obtain rfl | e := (h.flip j l).1; simp [h.sym]; /-> e : en_flip t B A (↑f) (en_sw ↑j) + en_flip t A B ↑f ↑j = 2 -/ omega
theorem cell {a : St z} {b : X} (h : ok (spin a) (spin b) f) : Cell z a.cls b.cls f := ⟨a.3, b.3, h⟩

def cut (M : Mat X X) : Mat X X := fun f a b => if ok (spin a) (spin b) f then M f a b else 0

theorem sym_mir (l : t < 4) : Mir (cut (sym t s T)) := mir_iff.2 fun j f a b => by
  --> ⊢ (Jet.c j) (cut (sym t s T) f (bar a) (bar b)) = eps a * eps b * (Jet.c (sw j)) (cut (sym t s T) f a b)
  simp only [cut, bar_eq]; split_ifs with h; swap; /-> h : ¬ok (spin a) (spin b) f  ⊢ (Jet.c j) 0 = eps a * eps b * (Jet.c (sw j)) 0 -/ simp
  --> h : ok (spin a) (spin b) f
  --> ⊢ (Jet.c j) (sym t s T f (bar a) (bar b)) = eps a * eps b * (Jet.c (sw j)) (sym t s T f a b)
  have k {A B} (h : Cell 0 A B f) (j : Fin 4) : en_loc (en_bar A) (en_bar B) f j / 4 = en_loc A B f (sw j) / 4 ∧
      sv (en_loc (en_bar A) (en_bar B) f j % 4) = (-1) ^ (en_odd A + en_odd B) * sv (en_loc A B f (sw j) % 4) := by
    obtain ⟨x, y, -⟩ := h.sym (sw j); simp only [sw_eq] at x y
    --> x : en_loc (en_bar A) (en_bar B) ↑f ↑j / 2 = en_loc A B ↑f ↑(sw j) / 2
    --> y : en_loc A B ↑f ↑(sw j) % 4 < 2 ∨ en_loc (en_bar A) (en_bar B) ↑f ↑j % 4 = en_sgn (2 + (en_odd A + en_odd B) % 2) (en_loc A B ↑f ↑(sw j))
    refine ⟨by omega, ?_⟩; obtain y | y := y
    --> y : en_loc A B ↑f ↑(sw j) % 4 < 2
    --> ⊢ sv (en_loc (en_bar A) (en_bar B) ↑f ↑j % 4) = (-1) ^ (en_odd A + en_odd B) * sv (en_loc A B ↑f ↑(sw j) % 4)
    rw [sv_lt y, sv_lt (by omega), mul_zero]; /-> y : en_loc (en_bar A) (en_bar B) ↑f ↑j % 4 = en_sgn (2 + (en_odd A + en_odd B) % 2) (en_loc A B ↑f ↑(sw j))  ⊢ sv (en_loc (en_bar A) (en_bar B) ↑f ↑j % 4) = (-1) ^ (en_odd A + en_odd B) * sv (en_loc A B ↑f ↑(sw j) % 4) -/ rw [y, sv_sgn, (sv_two _).1]
  have := ((cell h).flip (sw j) l).2.1; simp only [sw_eq] at this
  --> this : en_flip t (en_bar a.cls) (en_bar b.cls) ↑f ↑j = en_flip t a.cls b.cls ↑f ↑(sw j)
  simp only [sym, c_jet, en_sym, bar_cls, this, sw_eq]; split_ifs <;> simp [k (cell h), k (cell h).tr, eps] <;> ring

theorem sym_tr (l : t < 4 ∧ t ≠ 0) : tr (cut (sym t s T)) = cut (sym t s T) := by
  funext f a b; simp only [tr, cut, ok_comm (spin b)]; split_ifs with h; swap; /-> f : Fin 3;  a b : X;  h : ¬ok (spin a) (spin b) f  ⊢ swp 0 = 0 -/ rfl
  --> f : Fin 3;  a b : X;  h : ok (spin a) (spin b) f  ⊢ swp (sym t s T f b a) = sym t s T f a b
  refine Jet.ext_c fun j => ?_
  --> j : Fin 4  ⊢ (Jet.c j) (swp (sym t s T f b a)) = (Jet.c j) (sym t s T f a b)
  obtain ⟨x, -, y, -⟩ := (cell h).flip j l.1
  --> x : t = 0 ∨ en_flip t b.cls a.cls (↑f) (en_sw ↑j) + en_flip t a.cls b.cls ↑f ↑j = 2
  --> y : en_flip t a.cls b.cls ↑f ↑j ≠ 1 ∨ en_loc b.cls a.cls (↑f) (en_sw ↑j) = en_loc a.cls b.cls ↑f ↑j
  have := a.inn.trans_le a.3.ok.1; have := b.inn.trans_le b.3.ok.1
  --> this✝ : a.pos < 16;  this : b.pos < 16
  simp only [sym, c_swp, c_jet, en_sym, sw_eq, pick] at x y ⊢; /-> x : t = 0 ∨ en_flip t b.cls a.cls ↑f ↑(sw j) + en_flip t a.cls b.cls ↑f ↑j = 2;  y : en_flip t a.cls b.cls ↑f ↑j ≠ 1 ∨ en_loc b.cls a.cls ↑f ↑(sw j) = en_loc a.cls b.cls ↑f ↑j  ⊢ (long) -/ grind

theorem Has.sym {t sl m c np rad : ℕ → ℕ} (Z : Zone 0 b₀ n p w) (h : IsSrc (symSrc b₀ n S t sl m c np rad Y) E) (l : (s < S ∧ s < 63) ∧ m s < 8 ∧ c s < 4 ∧ t s < 5) (k : Mir M)
    (e : ∀ {A B f} (j : Fin 4), Cell 0 A B f → ∃ q, np (wd s A B f j) = q (en_at (t s) (sl s) (wd s A B f j)) ∧
      Small A B (fun a b => Jet.c j ((M - (sv (c s) : ℝ) • mask (m s) (cut (sym (t s) (sl s) (fit Y q)))) f a b)) (rad (wd s A B f j))) : Has p w 0 E s M := by
  obtain ⟨rfl, rfl⟩ := Z
  --> h : IsSrc (symSrc (en_start 0 + p) n S t sl m c np rad Y) E  ⊢ Has p n 0 E s M
  refine .intro l.1 k fun {o A B f} j _ C i u _ _ => let ⟨q, hq, e⟩ := e j C; (h.encl i (C.small.2 (e.le 2 ?_))).1
  --> o A B : ℕ;  f : Fin 3;  j : Fin 4;  x✝² : Win 0 p n A;  C : Cell 0 A B f
  --> i : (shape (en_start 0 + p) n S).At o (wd s A B ↑f ↑j) (rd_sz A) (rd_sz B)
  --> u : en_on 0 0 (wd s A B ↑f ↑j) = 1;  x✝¹ : en_tri (0 % 4) A B ≠ 0 ∧ (0 < 4 ∨ 0 = 12 ∧ j = 3)
  --> x✝ : 0 = 0 ∨ o = lid p n s A B ↑f ↑j;  q : ℕ → ℕ
  --> hq : np (wd s A B ↑f ↑j) = q (en_at (t s) (sl s) (wd s A B ↑f ↑j))
  --> e : Small A B (fun a b => (Jet.c j) ((M - ↑(sv (c s)) • mask (m s) (cut (Eng.sym (t s) (sl s) (fit Y q)))) f a b)) (rad (wd s A B ↑f ↑j))
  --> ⊢ ∀ (a : St 0) (b : X), a.cls = A → b.cls = B → (tile M A B f j - (symSrc (en_start 0 + p) n S t sl m c np rad Y).val (wd s A B ↑f ↑j)) a.pos b.pos = ↑(sv (2 % 4)) * (Jet.c j) ((M - ↑(sv (c s)) • mask (m s) (cut (Eng.sym (t s) (sl s) (fit Y q)))) f a b)
  rintro a b rfl rfl
  --> a : St 0;  b : X;  x✝² : Win 0 p n a.cls;  C : Cell 0 a.cls b.cls f
  --> i : (shape (en_start 0 + p) n S).At o (wd s a.cls b.cls ↑f ↑j) (rd_sz a.cls) (rd_sz b.cls)
  --> u : en_on 0 0 (wd s a.cls b.cls ↑f ↑j) = 1
  --> x✝¹ : en_tri (0 % 4) a.cls b.cls ≠ 0 ∧ (0 < 4 ∨ 0 = 12 ∧ j = 3)
  --> x✝ : 0 = 0 ∨ o = lid p n s a.cls b.cls ↑f ↑j
  --> hq : np (wd s a.cls b.cls ↑f ↑j) = q (en_at (t s) (sl s) (wd s a.cls b.cls ↑f ↑j))
  --> e : Small a.cls b.cls … (rad (wd s a.cls b.cls ↑f ↑j))
  --> ⊢ (tile M a.cls b.cls f j - … (wd s a.cls b.cls ↑f ↑j)) a.pos b.pos = …
  have W (k x) : ∀ w, w = 128 * k + 32 * en_sgn (c s) x + 8 * en_flip (t s) a.cls b.cls f j + m s →
      w / 128 = k ∧ w / 32 % 4 = en_sgn (c s) x ∧ w / 8 % 4 = en_flip (t s) a.cls b.cls f j ∧ w % 8 = m s := by
    have := C.flip_lt j l.2.2.2; have := sgn_lt (u := x) l.2.2.1; /-> this✝ : en_flip (t s) a.cls b.cls ↑f ↑j < 3;  this : en_sgn (c s) x < 4 -/ omega
  simp only [Pi.sub_apply, Src.val, symSrc, u, hq, if_true, en_word, en_wsym, en_wflip, C.wd, ← wd.eq_1, en_dig, en_pick, W _ _ _ rfl,
    value_neg (sgn_lt (sgn_lt l.2.2.1)), sv_sgn, Int.cast_mul, C.keep, ← mul_sum, en_at, en_step0]
  simp [mask, cut, spin_eq, C.3, Eng.sym, pick, fit, tm_ex]; split <;> ring

theorem Has.exact {sl m c np q : ℕ → ℕ} (Z : Zone 0 b₀ n) (h : IsSrc (symSrc b₀ n S (fun _ => t) sl m c np (fun _ => 0) Y) E) (l : (s < S ∧ s < 63) ∧ m s < 8 ∧ c s < 4 ∧ t < 4)
    (e : ∀ w, np w = q (en_at t (sl (en_s w)) w)) : Is 0 E s ((sv (c s) : ℝ) • mask (m s) (cut (Eng.sym t (sl s) (fit Y q)))) :=
  .sym Z h (by omega) (((sym_mir l.2.2.2).mask _).smul _) fun _ _ => ⟨q, e _ ▸ by simp only [‹Cell ..›.wd], by simp [Small, mg]⟩

theorem Small.tr {F : X → X → ℝ} (h : Small B A F r) : Small A B (fun a b => F b a) r := sum_comm.trans_le h

theorem Has.tail {np : ℕ → ℕ} {N} (h : Is (t % 4) Y s N) (e : (t ≠ 4 → N = M) ∧ (t ≠ 0 → tr N = M)) (l : t < 5) (p : ∀ i, np i ≤ tm_np (Y.H i)) (C : Cell 0 A B f) (j : Fin 4) :
    let i := en_at t s (wd r A B f j)
    Small A B (fun a b => Jet.c j ((M - cut (Eng.sym t s (fit Y np))) f a b)) (en_grow t (wd r A B f j) (tm_tail (Y.H i) (Y.N i) (np i))) := by
  have k {A B} (C : Cell 0 A B f) (j : Fin 4) (n : en_flip (t % 4) A B f j ≠ 2) :=
    h.read C j (.inl ⟨t.mod_lt four_pos, (C.flip j (t.mod_lt four_pos)).2.2.2.resolve_left n⟩) (U := fit Y np (id' 0 s A B f j)) fun e => (e.tail (p _)).trans_eq' <| by
      --> C✝ : Cell 0 A✝ B✝ f;  n : en_flip (t % 4) A B ↑f ↑j ≠ 2;  T✝ : Tile
      --> e : Encl Y (id' 0 s A B ↑f ↑j) (rd_sz A) (rd_sz B) T✝
      --> ⊢ Tm.fro (crop (rd_sz A) (rd_sz B) (T✝ - Y.top (id' 0 s A B ↑f ↑j) (np (id' 0 s A B ↑f ↑j)))) = Tm.fro (crop (rd_sz A) (rd_sz B) (T✝ - fit Y np (id' 0 s A B ↑f ↑j)))
      simp only [fro_crop C.1.ok.1 C.2.ok.1, Pi.sub_apply, fit, Store.top]; congr! 7 with a x b y q z
      --> a : ℕ;  x : a ∈ range (rd_sz A);  b : ℕ;  y : b ∈ range (rd_sz B);  q : ℕ
      --> z : q ∈ range (np (id' 0 s A B ↑f ↑j))
      --> ⊢ Y.dig (Y.B (id' 0 s A B ↑f ↑j) + q) a b = tm_fit (Y.dig (Y.B (id' 0 s A B ↑f ↑j) + q) a b)
      simp at x y z; have := e.dig (z.trans_le (p _)) (x.trans_le C.1.ok.1) (y.trans_le C.2.ok.1)
      --> x : a < rd_sz A;  y : b < rd_sz B;  z : q < np (id' 0 s A B ↑f ↑j)
      --> this : 0 < Y.dig (Y.B (id' 0 s A B ↑f ↑j) + q) a b ∧ Y.dig (Y.B (id' 0 s A B ↑f ↑j) + q) a b < 2 ^ 28 ∧ (rd_sz A ≤ a ∨ rd_sz B ≤ b → Y.dig (Y.B (id' 0 s A B ↑f ↑j) + q) a b = 2 ^ 27)
      rw [fit_eq this.1 this.2.1]
  --> k : ∀ {A B : ℕ}, Cell 0 A B f → ∀ (j : Fin 4), en_flip (t % 4) A B ↑f ↑j ≠ 2 → Small A B (fun a b => (Jet.c j) (N f a b) - ↑(sv (en_loc A B ↑f ↑j % 4)) * fit Y np (id' 0 s A B ↑f ↑j) a.pos b.pos) (tm_tail (Y.H (id' 0 s A B ↑f ↑j)) (Y.N (id' 0 s A B ↑f ↑j)) (np (id' 0 s A B ↑f ↑j)))
  have x : let F := en_flip t A B f j; (F ≠ 2 → t ≠ 4 ∧ en_flip (t % 4) A B f j ≠ 2) ∧ (F ≠ 0 → t ≠ 0 ∧ en_flip (t % 4) B A f (sw j) ≠ 2) ∧ (F ≠ 1 ∨ en_loc B A f (sw j) = en_loc A B f j) := by
    obtain l | rfl := Nat.lt_succ_iff_lt_or_eq.1 l; swap; /-> h : Is (4 % 4) Y s N;  e : (4 ≠ 4 → N = M) ∧ (4 ≠ 0 → tr N = M);  l : 4 < 5;  k : ∀ {A B : ℕ}, Cell 0 A B f → ∀ (j : Fin 4), en_flip (4 % 4) A B ↑f ↑j ≠ 2 → …  ⊢ let F := en_flip 4 A B ↑f ↑j; (F ≠ 2 → 4 ≠ 4 ∧ en_flip (4 % 4) A B ↑f ↑j ≠ 2) ∧ (F ≠ 0 → 4 ≠ 0 ∧ en_flip (4 % 4) B A ↑f ↑(sw j) ≠ 2) ∧ … -/ simp [C.sym, C.tr.sym]
    --> l : t < 4
    obtain ⟨rfl | x, -, y, -⟩ := C.flip j l; /-> h : Is (0 % 4) Y s N;  e : (0 ≠ 4 → N = M) ∧ (0 ≠ 0 → tr N = M);  l✝ : 0 < 5;  k : ∀ {A B : ℕ}, Cell 0 A B f → ∀ (j : Fin 4), en_flip (0 % 4) A B ↑f ↑j ≠ 2 → …;  l : 0 < 4;  y : en_flip 0 A B ↑f ↑j ≠ 1 ∨ en_loc B A (↑f) (en_sw ↑j) = en_loc A B ↑f ↑j  ⊢ let F := en_flip 0 A B ↑f ↑j; (F ≠ 2 → 0 ≠ 4 ∧ en_flip (0 % 4) A B ↑f ↑j ≠ 2) ∧ (F ≠ 0 → 0 ≠ 0 ∧ en_flip (0 % 4) B A ↑f ↑(sw j) ≠ 2) ∧ … -/ simp [C.sym]
    --> x : en_flip t B A (↑f) (en_sw ↑j) + en_flip t A B ↑f ↑j = 2
    --> y : en_flip t A B ↑f ↑j ≠ 1 ∨ en_loc B A (↑f) (en_sw ↑j) = en_loc A B ↑f ↑j
    have := (C.sym j).2.2.1.1; simp only [sw_eq, Nat.mod_eq_of_lt l] at x y ⊢; clear * - x y l this; /-> this : en_flip 0 A B ↑f ↑j = 0;  x : en_flip t B A ↑f ↑(sw j) + en_flip t A B ↑f ↑j = 2;  y : en_flip t A B ↑f ↑j ≠ 1 ∨ en_loc B A ↑f ↑(sw j) = en_loc A B ↑f ↑j  ⊢ (en_flip t A B ↑f ↑j ≠ 2 → t ≠ 4 ∧ en_flip t A B ↑f ↑j ≠ 2) ∧ (en_flip t A B ↑f ↑j ≠ 0 → t ≠ 0 ∧ en_flip t B A ↑f ↑(sw j) ≠ 2) ∧ (en_flip t A B ↑f ↑j ≠ 1 ∨ …) -/ grind
  obtain ⟨u, v, y⟩ := x
  --> u : en_flip t A B ↑f ↑j ≠ 2 → t ≠ 4 ∧ en_flip (t % 4) A B ↑f ↑j ≠ 2
  --> v : en_flip t A B ↑f ↑j ≠ 0 → t ≠ 0 ∧ en_flip (t % 4) B A ↑f ↑(sw j) ≠ 2
  --> y : en_flip t A B ↑f ↑j ≠ 1 ∨ en_loc B A ↑f ↑(sw j) = en_loc A B ↑f ↑j
  replace u (n) := e.1 (u n).1 ▸ k C j (u n).2; replace e (n) := e.2 (v n).1; replace v (n) := (k C.tr (sw j) (v n).2).tr; have := C.flip_lt j l
  --> u : en_flip t A B ↑f ↑j ≠ 2 → Small A B (fun a b => (Jet.c j) (M f a b) - ↑(sv (en_loc A B ↑f ↑j % 4)) * fit Y np (id' 0 s A B ↑f ↑j) a.pos b.pos) (tm_tail (Y.H (id' 0 s A B ↑f ↑j)) (Y.N (id' 0 s A B ↑f ↑j)) (np (id' 0 s A B ↑f ↑j)))
  --> e : en_flip t A B ↑f ↑j ≠ 0 → tr N = M
  --> v : en_flip t A B ↑f ↑j ≠ 0 → Small A B (fun a b => (Jet.c (sw j)) (N f b a) - ↑(sv (en_loc B A ↑f ↑(sw j) % 4)) * fit Y np (id' 0 s B A ↑f ↑(sw j)) b.pos a.pos) (tm_tail (Y.H (id' 0 s B A ↑f ↑(sw j))) (Y.N (id' 0 s B A ↑f ↑(sw j))) (np (id' 0 s B A ↑f ↑(sw j))))
  --> this : en_flip t A B ↑f ↑j < 3
  simp +contextual only [← c_swp, show _ → ∀ a b, swp (N f b a) = M f a b from fun n a b => congr($(e n) f a b), id', ne_eq, not_false_eq_true] at u v
  --> u : ¬en_flip t A B ↑f ↑j = 2 → Small A B (fun a b => (Jet.c j) (M f a b) - ↑(sv (en_loc A B ↑f ↑j % 4)) * fit Y np (s * en_step 0 + en_loc A B ↑f ↑j / 4) a.pos b.pos) (tm_tail (Y.H (s * en_step 0 + en_loc A B ↑f ↑j / 4)) (Y.N (s * en_step 0 + en_loc A B ↑f ↑j / 4)) (np (s * en_step 0 + en_loc A B ↑f ↑j / 4)))
  --> v : ¬en_flip t A B ↑f ↑j = 0 → Small A B (fun a b => (Jet.c j) (M f a b) - ↑(sv (en_loc B A ↑f ↑(sw j) % 4)) * fit Y np (s * en_step 0 + en_loc B A ↑f ↑(sw j) / 4) b.pos a.pos) (tm_tail (Y.H (s * en_step 0 + en_loc B A ↑f ↑(sw j) / 4)) (Y.N (s * en_step 0 + en_loc B A ↑f ↑(sw j) / 4)) (np (s * en_step 0 + en_loc B A ↑f ↑(sw j) / 4)))
  simp only [en_at, en_grow, en_wflip, en_wsym, C.wd, en_sym, sw_eq]
  interval_cases F : en_flip t A B f j
  on_goal 2 => refine le_trans (le_trans ?_ (add_le_add (u (by simp)) (y.resolve_left (by simp) ▸ v (by simp)))) (mg_grow _); simp only [← sum_add_distrib]
  on_goal 3 => refine le_trans ?_ (v (by simp))
  --> F : en_flip t A B ↑f ↑j = 0;  y : 0 ≠ 1 ∨ en_loc B A ↑f ↑(sw j) = en_loc A B ↑f ↑j
  --> u : ¬0 = 2 → Small A B (fun a b => (Jet.c j) (M f a b) - ↑(sv (en_loc A B ↑f ↑j % 4)) * fit Y np (s * en_step 0 + en_loc A B ↑f ↑j / 4) a.pos b.pos) (tm_tail (Y.H (s * en_step 0 + en_loc A B ↑f ↑j / 4)) (Y.N (s * en_step 0 + en_loc A B ↑f ↑j / 4)) (np (s * en_step 0 + en_loc A B ↑f ↑j / 4)))
  --> e : 0 ≠ 0 → tr N = M;  this : 0 < 3
  --> v : ¬0 = 0 → Small A B (fun a b => (Jet.c j) (M f a b) - ↑(sv (en_loc B A ↑f ↑(sw j) % 4)) * fit Y np (s * en_step 0 + en_loc B A ↑f ↑(sw j) / 4) b.pos a.pos) (tm_tail (Y.H (s * en_step 0 + en_loc B A ↑f ↑(sw j) / 4)) (Y.N (s * en_step 0 + en_loc B A ↑f ↑(sw j) / 4)) (np (s * en_step 0 + en_loc B A ↑f ↑(sw j) / 4)))
  --> ⊢ (long)
  refine le_trans ?_ (u (by simp))
  --> ⊢ ∑ a with a.cls = A, ∑ b with b.cls = B, … a b ^ 2 ≤ ∑ a with a.cls = A, ∑ b with b.cls = B, (fun a b => (Jet.c j) (M f a b) - ↑(sv (en_loc A B ↑f ↑j % 4)) * fit Y np (s * en_step 0 + en_loc A B ↑f ↑j / 4) a.pos b.pos) a b ^ 2
  all_goals refine blk_le ?_; rintro a b rfl rfl; simp [cut, spin_eq, C.3, Eng.sym, en_sym, F, pick]
  --> a : St 0;  b : X;  C : Cell 0 a.cls b.cls f;  F : en_flip t a.cls b.cls ↑f ↑j = 0
  --> y : 0 ≠ 1 ∨ en_loc b.cls a.cls ↑f ↑(sw j) = en_loc a.cls b.cls ↑f ↑j
  --> u : ¬0 = 2 → Small a.cls b.cls (fun a_1 b_1 => (Jet.c j) (M f a_1 b_1) - ↑(sv (en_loc a.cls b.cls ↑f ↑j % 4)) * fit Y np (s * en_step 0 + en_loc a.cls b.cls ↑f ↑j / 4) a_1.pos b_1.pos) (tm_tail (Y.H (s * en_step 0 + en_loc a.cls b.cls ↑f ↑j / 4)) (Y.N (s * en_step 0 + en_loc a.cls b.cls ↑f ↑j / 4)) (np (s * en_step 0 + en_loc a.cls b.cls ↑f ↑j / 4)))
  --> v : ¬0 = 0 → Small a.cls b.cls (fun a_1 b_1 => (Jet.c j) (M f a_1 b_1) - ↑(sv (en_loc b.cls a.cls ↑f ↑(sw j) % 4)) * fit Y np (s * en_step 0 + en_loc b.cls a.cls ↑f ↑(sw j) / 4) b_1.pos a_1.pos) (tm_tail (Y.H (s * en_step 0 + en_loc b.cls a.cls ↑f ↑(sw j) / 4)) (Y.N (s * en_step 0 + en_loc b.cls a.cls ↑f ↑(sw j) / 4)) (np (s * en_step 0 + en_loc b.cls a.cls ↑f ↑(sw j) / 4)))
  --> ⊢ ((Jet.c j) (M f a b) - if a.pos + 16 < b.pos then ↑(sv (en_loc a.cls b.cls ↑f ↑j % 4)) * fit Y np (s * en_step 0 + en_loc a.cls b.cls ↑f ↑j / 4) b.pos a.pos else ↑(sv (en_loc a.cls b.cls ↑f ↑j % 4)) * fit Y np (s * en_step 0 + en_loc a.cls b.cls ↑f ↑j / 4) a.pos b.pos) ^ 2 ≤ ((Jet.c j) (M f a b) - ↑(sv (en_loc a.cls b.cls ↑f ↑j % 4)) * fit Y np (s * en_step 0 + en_loc a.cls b.cls ↑f ↑j / 4) a.pos b.pos) ^ 2
  all_goals have := a.inn.trans_le a.3.ok.1; have := b.inn.trans_le b.3.ok.1; split <;> first | simp [sq_nonneg]; done | omega

theorem Has.copy {t sl m c np rad : ℕ → ℕ} {N} (Z : Zone 0 b₀ n p w) (H : IsSrc (symSrc b₀ n S t sl m c np rad Y) E) (l : (s < S ∧ s < 63) ∧ m s < 8 ∧ c s < 4 ∧ t s < 5)
    (h : Is (t s % 4) Y (sl s) N) (e : (t s ≠ 4 → N = M) ∧ (t s ≠ 0 → tr N = M)) (k : ℕ → ℕ → ℕ) (d : ∀ w, let i := en_at (t (en_s w)) (sl (en_s w)) w
      np w = min (tm_np (Y.H i)) (k w (Y.N i)) ∧ rad w = en_grow (t (en_s w)) w (tm_tail (Y.H i) (Y.N i) (np w))) : Has p w 0 E s ((sv (c s) : ℝ) • mask (m s) M) := by
  refine .sym Z H l (.smul (.mask (if z : t s = 0 then e.1 (by omega) ▸ h.2 else e.2 z ▸ h.2.tr) _) _) fun {A B f} j C => ?_
  --> A B : ℕ;  f : Fin 3;  j : Fin 4;  C : Cell 0 A B f
  --> ⊢ ∃ q, np (wd s A B ↑f ↑j) = q (en_at (t s) (sl s) (wd s A B ↑f ↑j)) ∧ Small A B (fun a b => (Jet.c j) ((↑(sv (c s)) • mask (m s) M - ↑(sv (c s)) • mask (m s) (cut (Eng.sym (t s) (sl s) (fit Y q)))) f a b)) (rad (wd s A B ↑f ↑j))
  simp only [(d _).1, (d _).2, C.wd]
  --> ⊢ ∃ q, min (tm_np (Y.H …)) (k (wd s A B ↑f ↑j) (Y.N (en_at (t s) (sl s) (wd s A B ↑f ↑j)))) = q (en_at (t s) (sl s) (wd s A B ↑f ↑j)) ∧ Small A B … (en_grow (t s) (wd s A B ↑f ↑j) (tm_tail (Y.H (en_at (t s) (sl s) (wd s A B ↑f ↑j))) (Y.N (en_at (t s) (sl s) (wd s A B ↑f ↑j))) (min (tm_np (Y.H (en_at (t s) (sl s) (wd s A B ↑f ↑j)))) (k (wd s A B ↑f ↑j) (Y.N (en_at (t s) (sl s) (wd s A B ↑f ↑j)))))))
  refine ⟨fun i => min (tm_np (Y.H i)) (k (wd s A B f j) (Y.N i)), rfl, (blk_le fun a b _ _ => ?_).trans (h.tail e l.2.2.2 (fun i => min_le_left _ (k _ (Y.N i))) C j)⟩
  --> a : St 0;  b : X;  x✝¹ : a.cls = A;  x✝ : b.cls = B
  --> ⊢ (fun a b => (Jet.c j) ((↑(sv (c s)) • mask (m s) M - ↑(sv (c s)) • mask (m s) (cut (Eng.sym (t s) (sl s) (fit Y fun i => min (tm_np (Y.H i)) (k (wd s A B ↑f ↑j) (Y.N i)))))) f a b)) a b ^ 2 ≤ (fun a b => (Jet.c j) ((M - cut (Eng.sym (t s) (sl s) (fit Y fun i => min (tm_np (Y.H i)) (k (wd s A B ↑f ↑j) (Y.N i))))) f a b)) a b ^ 2
  simp only [Pi.sub_apply, Pi.smul_apply, map_sub, map_smul, mask, c_jet, smul_eq_mul, ← mul_sub, mul_pow, keep]
  --> ⊢ ↑(sv (c s)) ^ 2 * ((if m s < 2 ∨ (f = 0 ∧ spin a = spin b) ∧ Q (if m s < 4 then j else 0) = chg a - chg b ∧ (m s < 6 ∨ j = 0 ∧ a.cls = b.cls ∧ a.pos = b.pos) then ↑(sgn b) ^ m s else 0) ^ 2 * ((Jet.c j) (M f a b) - (Jet.c j) (cut … f a b)) ^ 2) ≤ ((Jet.c j) (M f a b) - (Jet.c j) (cut … f a b)) ^ 2
  grw [← Nat.mod_eq_of_lt l.2.2.1, sv_sq]; split_ifs <;> simp [pow_right_comm _ (m s), sq_nonneg]

abbrev view (Y : Store) (H N : ℕ → ℕ) : Store := ⟨H, Y.B, N, Y.D, Y.dig, Y.lim, Y.word⟩
theorem view_encl {H N i U} (e : Encl Y i r c U) (l : n ≤ tm_np (Y.H i)) (g : H i = en_thin (Y.H i) (tm_has (N i)))
    (h : N i = tm_mid (en_thin (Y.H i) n) (Y.N i % 17592186044416 + 17592186044416 * n)) : Encl (view Y H N) i r c (Y.top i n) := by
  have : n < 8 := by have := e.gr.np; unfold tm_has at this; /-> this : Y.N i / 17592186044416 % 8 = tm_np (Y.H i) -/ omega
  generalize y : Y.N i % _ + _ = x at h; rw [tm_mid] at h
  --> x : ℕ;  y : Y.N i % 17592186044416 + 17592186044416 * n = x
  --> h : N i = x % 281474976710656 + tm_tail (en_thin (Y.H i) n - tm_rad (en_thin (Y.H i) n)) x 0 * 281474976710656
  have m : N i % 281474976710656 = x % 281474976710656 := by omega
  have b : tm_has (N i) = n := by rw [tm_has]; /-> ⊢ N i / 17592186044416 % 8 = n -/ omega
  have f (p) : tm_field (N i) p = tm_field (Y.N i) p := by rw [tm_field, tm_field]; /-> ⊢ (if p = 0 then N i % 2048 else N i / 2048 % 512 * 2 % 1024 + 1025) = if p = 0 then Y.N i % 2048 else Y.N i / 2048 % 512 * 2 % 1024 + 1025 -/ split <;> omega
  rw [b] at g; rw [← g] at h; rw [en_thin] at g
  --> g : H i = 65536 * (Y.H i / 65536 % 1024) + 4503599627370496 * n
  --> h : N i = x % 281474976710656 + tm_tail (H i - tm_rad (H i)) x 0 * 281474976710656
  have a : tm_np (H i) = n ∧ tm_rad (H i) = 0 ∧ ∀ p, tm_ex (H i) p = tm_ex (Y.H i) p := by
    simp only [tm_rad, tm_np, tm_ex]; /-> ⊢ H i / 4503599627370496 = n ∧ H i % 65536 = 0 ∧ ∀ (p : ℕ), H i / 65536 % 1024 - 26 * p = Y.H i / 65536 % 1024 - 26 * p -/ refine ⟨?_, ?_, fun _ => ?_⟩ <;> omega
  rw [a.2.1, Nat.sub_zero] at h
  --> h : N i = x % 281474976710656 + tm_tail (H i) x 0 * 281474976710656
  have pl : I.plane (view Y H N) i = I.plane Y i := by unfold I.plane; /-> ⊢ (fun p a b => tm_value ((view Y H N).dig ((view Y H N).B i + p) a b) (tm_ex ((view Y H N).H i) p)) = fun p a b => tm_value (Y.dig (Y.B i + p) a b) (tm_ex (Y.H i) p) -/ simp only [a]
  refine ⟨?_, e.zero, ?_, ?_, ⟨?_, ?_, ?_⟩, ?_⟩ <;> simp only [I.tail_congr m, I.Digs, a, b, pl, tm_abs, f, tm_norm]
  --> ⊢ r ≤ 16 ∧ c ≤ 16 ∧ Y.B i + n ≤ Y.lim
  exacts [by have := e.size; omega, by omega, fun p k => e.digs p (k.trans_le l), fun p k => e.gr.abs p (k.trans_le l),
    by rw [← e.digs.crop l]; simp [Tm.fro, crop], fun p k => e.word p (k.trans_le l)]

theorem Has.mid {M N : Mat (St z) X} (h : Is 0 Y s M) (H : ∀ {i r c U}, Encl Y i r c U → Encl E i r c (T i)) (m : Mir N) (e : ∀ {f a b}, ok (spin a) (spin b) f → N f a b = midm T s f a b) : Is 0 E s N := by
  refine ⟨h.1, m, fun _ C j _ _ n => (lid_eq ..).symm ▸ (H (h.get0 C j n)).congr (C.all ?_)⟩
  --> f✝ : Fin 3;  x✝² : Win z 0 (en_step z) A✝;  C : Cell z A✝ B✝ f✝;  j : Fin 4
  --> x✝¹ : en_tri (0 % 4) A✝ B✝ ≠ 0;  x✝ : 0 < 4 ∨ 0 = 12 ∧ j = 3;  n : sv (en_loc A✝ B✝ ↑f✝ ↑j % 4) ≠ 0
  --> ⊢ ∀ (a : St z) (b : X), a.cls = A✝ → b.cls = B✝ → T (id' z s A✝ B✝ ↑f✝ ↑j) a.pos b.pos = at' N (id' z s A✝ B✝ ↑f✝ ↑j) a.pos b.pos
  rintro a b rfl rfl; /-> a : St z;  b : X;  x✝¹ : Win z 0 (en_step z) a.cls;  C : Cell z a.cls b.cls f✝;  x✝ : en_tri (0 % 4) a.cls b.cls ≠ 0;  n : sv (en_loc a.cls b.cls ↑f✝ ↑j % 4) ≠ 0  ⊢ T (id' z s a.cls b.cls ↑f✝ ↑j) a.pos b.pos = at' N (id' z s a.cls b.cls ↑f✝ ↑j) a.pos b.pos -/ simpa [e C.3, midm, n] using m.at C s j

theorem Has.code (h : Is t E s M) (e : t = 0 ∨ t = 1 ∧ tr M = M) (C : Cell 0 A B f) (j : Fin 4) :
    Small A B (fun a b => Jet.c j (M f a b)) (E.norm (s * en_step 0 + en_sym t A B f j / 4)) := by
  have l : t < 4 := by omega
  unfold en_sym; split_ifs with n; swap; /-> n : ¬en_flip t A B ↑f ↑j = 2  ⊢ Small A B (fun a b => (Jet.c j) (M f a b)) (E.norm (s * en_step 0 + en_loc A B ↑f ↑j / 4)) -/ exact h.norm C j (.inl ⟨l, (C.flip j l).2.2.2.resolve_left n⟩)
  --> n : en_flip t A B ↑f ↑j = 2
  --> ⊢ Small A B (fun a b => (Jet.c j) (M f a b)) (E.norm (s * en_step 0 + en_loc B A (↑f) (en_sw ↑j) / 4))
  obtain rfl | ⟨rfl, e⟩ := e; /-> h : Is 0 E s M;  l : 0 < 4;  n : en_flip 0 A B ↑f ↑j = 2 -/ simp [C.sym] at n
  --> e : tr M = M;  h : Is 1 E s M;  l : 1 < 4;  n : en_flip 1 A B ↑f ↑j = 2
  rw [← e, sw_eq.1]; simp only [tr, c_swp]
  --> ⊢ Small A B (fun a b => (Jet.c (sw j)) (M f b a)) (E.norm (s * en_step 0 + en_loc B A ↑f ↑(sw j) / 4))
  exact (h.norm C.tr (sw j) (.inl ⟨l, (C.tr.flip (sw j) l).2.2.2.resolve_left (by have := (C.flip j l).1; simp_all)⟩)).tr

end
end Eng
end

section -- Eng.Mul
/-! Products. -/
namespace Eng
noncomputable section
open Numerics Finset
open Tm hiding fro
open Red hiding St
set_option maxHeartbeats 400000

variable {z A B n s m k S l x y r b₀ many P N₀ : ℕ} {f h : Fin 3} {i j : Fin 4} {E U V : Store}

theorem sum_mul_range (a b : ℕ) (F : ℕ → ℝ) : ∑ c ∈ range (a * b), F c = ∑ q ∈ range a, ∑ u ∈ range b, F (q * b + u) := by
  induction a <;> simp [add_mul, sum_range_add, *]
theorem xy_eq (h : x + tm_x r < 67108864) : (en_xy x y + r) % 16 = r % 16 ∧ tm_len (en_xy x y + r) = tm_len r ∧
    tm_x (en_xy x y + r) = x + tm_x r ∧ tm_y (en_xy x y + r) = y + tm_y r := by
  unfold en_xy tm_len tm_x tm_y at *; /-> h : x + r / 2048 % 67108864 < 67108864  ⊢ (2048 * x + 137438953472 * y + r) % 16 = r % 16 ∧ min ((2048 * x + 137438953472 * y + r) / 16 % 128) 119 = min (r / 16 % 128) 119 ∧ (2048 * x + 137438953472 * y + r) / 2048 % 67108864 = x + r / 2048 % 67108864 ∧ (2048 * x + 137438953472 * y + r) / 137438953472 = y + r / 137438953472 -/ refine ⟨?_, congrArg (min · _) ?_, ?_, ?_⟩ <;> omega
theorem sv_ne (h : 2 ≤ r) : sv r ≠ 0 := by simpa [sv, -Int.natCast_ediv]

def mulOp (b p n S m k many : ℕ) (t x y cnt : ℕ → ℕ) : Op :=
  op b n S m t (fun w => cnt (en_s w) * en_cnt (en_wlist k w)) (fun w => match many with | 0 => en_ptr (en_wlist k w) | _ => en_wlist k w)
    (fun w => en_base p n (x (en_s w)) (y (en_s w)) w) (en_mul many n) 1 1

variable [ok' : Ok]

theorem sum_runs (p : l < 65536 ∧ en_live l ≠ 0) (F : ℕ → ℝ) : ∑ r ∈ range (en_cnt l), ∑ i ∈ range (tm_len (en_run (en_ptr l + r))),
    (fun c => sv (en_mc l c) * F c) (en_pos (2 * (en_ptr l + r) + 1) + i) = ∑ c ∈ range (3 * 4 * rd_nc), sv (en_mc l c) * F c := by
  obtain ⟨a, b⟩ := (ok'.op.1 l p.1).resolve_left p.2
  --> a : en_listok l (en_ptr l) (en_cnt l) = 1
  --> b : ∀ r < en_cnt l, en_runok l (en_run (en_ptr l + r)) (en_pos (2 * (en_ptr l + r) + 1)) (en_pos (2 * (en_ptr l + (r + 1)))) = 1
  obtain ⟨a, c, d⟩ := is_one a
  --> a : en_pos (2 * en_ptr l) = 0;  c : en_pos (2 * (en_ptr l + en_cnt l) + 1) = 12 * en_nc
  --> d : ∀ r < en_cnt l + 1, en_pos (2 * (en_ptr l + r)) ≤ en_pos (2 * (en_ptr l + r) + 1) ∧ ∀ i < en_pos (2 * (en_ptr l + r) + 1) - en_pos (2 * (en_ptr l + r)), en_mc l (en_pos (2 * (en_ptr l + r)) + i) < 2
  have g (r) (h : r ≤ en_cnt l) : ∑ c ∈ range (en_pos (2 * (en_ptr l + r) + 1)), sv (en_mc l c) * F c = ∑ c ∈ range (en_pos (2 * (en_ptr l + r))), sv (en_mc l c) * F c := by
    obtain ⟨x, y⟩ := d r (by omega)
    --> x : en_pos (2 * (en_ptr l + r)) ≤ en_pos (2 * (en_ptr l + r) + 1)
    --> y : ∀ i < en_pos (2 * (en_ptr l + r) + 1) - en_pos (2 * (en_ptr l + r)), en_mc l (en_pos (2 * (en_ptr l + r)) + i) < 2
    rw [← Nat.add_sub_cancel' x, sum_range_add, add_eq_left]; /-> ⊢ ∑ x ∈ range (en_pos (2 * (en_ptr l + r) + 1) - en_pos (2 * (en_ptr l + r))), ↑(sv (en_mc l (en_pos (2 * (en_ptr l + r)) + x))) * F (en_pos (2 * (en_ptr l + r)) + x) = 0 -/ exact sum_eq_zero fun i h => by simp [sv_lt (y i (mem_range.1 h))]
  refine Eq.trans ?_ congr(∑ c ∈ range $c, _)
  --> ⊢ … = ∑ c ∈ range (en_pos (2 * (en_ptr l + en_cnt l) + 1)), ↑(sv (en_mc l c)) * F c
  set G := fun r => ∑ i ∈ range (tm_len (en_run (en_ptr l + r))), (fun c => sv (en_mc l c) * F c) (en_pos (2 * (en_ptr l + r) + 1) + i)
  --> ⊢ (range (en_cnt l)).sum G = ∑ c ∈ range (en_pos (2 * (en_ptr l + en_cnt l) + 1)), ↑(sv (en_mc l c)) * F c
  suffices ∀ n ≤ en_cnt l, ∑ r ∈ range n, G r = ∑ c ∈ range (en_pos (2 * (en_ptr l + n) + 1)), sv (en_mc l c) * F c from this _ le_rfl
  --> ⊢ ∀ n ≤ en_cnt l, ∑ r ∈ range n, G r = ∑ c ∈ range (en_pos (2 * (en_ptr l + n) + 1)), ↑(sv (en_mc l c)) * F c
  intro n; induction n with
  --> ⊢ 0 ≤ en_cnt l → ∑ r ∈ range 0, G r = ∑ c ∈ range (en_pos (2 * (en_ptr l + 0) + 1)), ↑(sv (en_mc l c)) * F c
  | zero => rw [g 0 (by simp)]; /-> ⊢ 0 ≤ en_cnt l → ∑ r ∈ range 0, G r = ∑ c ∈ range (en_pos (2 * (en_ptr l + 0))), ↑(sv (en_mc l c)) * F c -/ simp [a]
  --> r : ℕ
  --> ih : r ≤ en_cnt l → ∑ r ∈ range r, G r = ∑ c ∈ range (en_pos (2 * (en_ptr l + r) + 1)), ↑(sv (en_mc l c)) * F c
  --> ⊢ r + 1 ≤ en_cnt l → ∑ r ∈ range (r + 1), G r = ∑ c ∈ range (en_pos (2 * (en_ptr l + (r + 1)) + 1)), ↑(sv (en_mc l c)) * F c
  | succ r ih => intro h; /-> h : r + 1 ≤ en_cnt l -/ rw [g _ h, (is_one (b r h)).1, sum_range_succ, sum_range_add, ih (by omega)]

theorem Cell.list (c : Cell z A B h) (e : l = en_wlist k (Eng.wd s A B h j)) (hk : k < 4) :
    (l < 65536 ∧ en_live l ≠ 0) ∧ en_A l = k ∧ en_B l / 32 = en_ty A ∧ en_B l % 32 = en_ty B ∧ en_f l = h ∧ en_j l = j := by
  have := c.1.ok.2.1; have := c.2.ok.2.1
  --> this✝ : en_ty A < 30;  this : en_ty B < 30
  simp only [en_wlist, c.wd, en_list] at e
  --> e : l = 16384 * k + (16 * (32 * en_ty A + en_ty B) + (4 * ↑h + ↑j))
  have w := @wd_eq k (32 * en_ty A + en_ty B) 0 h j (by omega)
  rw [← mk_eq, en_mk, ← e] at w
  --> w : en_s l = 0 ∧ en_A l = k ∧ en_B l = 32 * en_ty A + en_ty B ∧ en_f l = ↑h ∧ en_j l = ↑j ∧ l % 16777216 = l ∧ l % 16 = 4 * ↑h + ↑j
  have d := @divmod 32 (en_ty B) (en_ty A) (by omega)
  --> d : (en_ty A * 32 + en_ty B) / 32 = en_ty A ∧ (en_ty A * 32 + en_ty B) % 32 = en_ty B
  simp only [en_live, w, mul_comm 32, d, c.1.ok, c.2.ok, h.2, if_true, ne_eq, ok_iff, c.3]; simp; /-> ⊢ l < 65536 -/ omega

theorem Has.prod {t x y cnt : ℕ → ℕ} {M : Ten (St z) X} {N : Ten X X} (Z : Zone z b₀ n P N₀) (H : IsMul (mulOp b₀ P n S m k many t x y cnt) U V E)
    (L : (s < S ∧ s < 63) ∧ k < 4 ∧ (many = 0 → cnt s = 1)) (hM : ∀ q < cnt s, Has P N₀ 0 U (x s + q) (M q)) (hN : ∀ q < cnt s, Is 0 V (y s + q) (N q)) :
    Has P N₀ (t s) E s (mask m (∑ q ∈ range (cnt s), prod k (M q) (N q))) := by
  obtain ⟨rfl, rfl⟩ := Z
  --> H : IsMul (mulOp (en_start z + P) P n S m k many t x y cnt) U V E
  --> hM : ∀ q < cnt s, Has P n 0 U (x s + q) (M q)
  --> ⊢ Has P n (t s) E s (mask m (∑ q ∈ range (cnt s), Eng.prod k (M q) (N q)))
  refine .intro L.1 (.mask (.sum fun q l => (hM q l).2.prod (hN q l).2) _) fun {o A B h} j W C i u _ _ => ?_
  --> o A B : ℕ;  h : Fin 3;  j : Fin 4;  W : Win z P n A;  C : Cell z A B h
  --> i : (shape (en_start z + P) n S).At o (wd s A B ↑h ↑j) (rd_sz A) (rd_sz B)
  --> u : en_on 0 (t s) (wd s A B ↑h ↑j) = 1;  x✝¹ : en_tri (t s % 4) A B ≠ 0 ∧ (t s < 4 ∨ t s = 12 ∧ j = 3)
  --> x✝ : z = 0 ∨ o = lid P n s A B ↑h ↑j
  --> ⊢ Encl E o (rd_sz A) (rd_sz B) (tile (mask m (∑ q ∈ range (cnt s), Eng.prod k (M q) (N q))) A B h j)
  obtain ⟨l, el⟩ : ∃ l, l = en_wlist k (wd s A B h j) := ⟨_, rfl⟩
  obtain ⟨p, w⟩ := C.list el L.2.1
  --> p : l < 65536 ∧ en_live l ≠ 0
  --> w : en_A l = k ∧ en_B l / 32 = en_ty A ∧ en_B l % 32 = en_ty B ∧ en_f l = ↑h ∧ en_j l = ↑j
  generalize ed : mulOp .. = d at H
  --> d : Op;  ed : mulOp (en_start z + P) P n S m k many t x y cnt = d;  H : IsMul d U V E
  have runs : d.runs (wd s A B h j) = if en_on m (t s) (wd s A B h j) = 1 then cnt s * en_cnt l else 0 := by simp only [← ed, mulOp, op, C.wd, el]
  let ix q c := (x s + q) * n + (en_row A - P + en_mu l c / 4)
  let iy q c := (y s + q) * en_step 0 + (en_row B + en_mv l c / 4)
  have run {q r} (hq : q < cnt s) (hr : r < en_cnt l) : let w := d.z (wd s A B h j) (q * en_cnt l + r)
      tm_len w = tm_len (en_run (en_ptr l + r)) ∧ ∀ i < tm_len (en_run (en_ptr l + r)), let c := en_pos (2 * (en_ptr l + r) + 1) + i
        c < 3 * 4 * rd_nc ∧ w % 16 = en_mc l c ∧ tm_x w + i * d.sx = ix q c ∧ tm_y w + i * d.sy = iy q c := by
    obtain ⟨a, b, c, e⟩ := is_one (((ok'.op.1 l p.1).resolve_left p.2).2 r hr)
    --> a : en_pos (2 * (en_ptr l + (r + 1))) = en_pos (2 * (en_ptr l + r) + 1) + tm_len (en_run (en_ptr l + r))
    --> b : en_pos (2 * (en_ptr l + (r + 1))) ≤ 12 * en_nc
    --> c : ∀ i < tm_len (en_run (en_ptr l + r)), en_run (en_ptr l + r) % 16 = en_mc l (en_pos (2 * (en_ptr l + r) + 1) + i) ∧ tm_x (en_run (en_ptr l + r)) + i = en_mu l (en_pos (2 * (en_ptr l + r) + 1) + i) / 4 ∧ tm_y (en_run (en_ptr l + r)) + i = en_mv l (en_pos (2 * (en_ptr l + r) + 1) + i) / 4
    --> e : tm_x (en_run (en_ptr l + r)) < 1048576
    have : d.z (wd s A B h j) (q * en_cnt l + r) = en_xy ((x s + q) * n + (en_row A - P)) ((y s + q) * en_step 0 + en_row B) + en_run (en_ptr l + r) := by
      cases many <;> simp [← ed, mulOp, op, Op.z, ← el, en_mul, en_base, C.wd, divmod _ hr, en_step0, -Nat.mul_add_mod_self_right]
      --> L : (s < S ∧ s < 63) ∧ k < 4 ∧ (0 = 0 → cnt s = 1)
      --> ed : mulOp (en_start z + P) P n S m k 0 t x y cnt = d
      --> ⊢ en_xy (x s * n + (en_row A - P)) (y s * en_step 0 + en_row B) + en_run (en_ptr l + (q * en_cnt l + r)) = …
      simp [show q = 0 by omega]; unfold en_xy; /-> L : (s < S ∧ s < 63) ∧ k < 4 ∧ (n✝ + 1 = 0 → cnt s = 1);  ed : mulOp (en_start z + P) P n S m k (n✝ + 1) t x y cnt = d  ⊢ 2048 * (x s * n + (en_row A - P)) + 137438953472 * (y s * en_step 0 + en_row B) + (2048 * (q * n) + 137438953472 * (q * en_step 0)) = 2048 * ((x s + q) * n + (en_row A - P)) + 137438953472 * ((y s + q) * en_step 0 + en_row B) -/ ring
    have f := W.lt C j (hM q hq).1; have g := W.loc C j; have := (C.alias j).1
    --> f : lid P n (x s + q) A B ↑h ↑j < 63 * n
    --> g : have u := en_loc A B ↑h ↑j; (u - 4 * P) / 4 < n ∧ (P ≤ en_row A ∧ n ≤ 1048576) ∧ P + (u - 4 * P) / 4 = u / 4 ∧ (u - 4 * P) % 4 = u % 4
    --> this : en_loc A B ↑h ↑j / 4 = en_row A + en_alias (en_mk (en_ty A) B ↑h ↑j) / 4
    rw [lid] at f
    --> f : (x s + q) * n + (en_loc A B ↑h ↑j - 4 * P) / 4 < 63 * n
    have := @xy_eq ((x s + q) * n + (en_row A - P)) ((y s + q) * en_step 0 + en_row B) (en_run (en_ptr l + r)) (by clear * - f g e this; /-> ⊢ (x s + q) * n + (en_row A - P) + tm_x (en_run (en_ptr l + r)) < 67108864 -/ omega)
    simp only [‹d.z _ _ = _›, this, true_and]; intro i l
    --> el : l✝ = en_wlist k (wd s A B ↑h ↑j);  p : l✝ < 65536 ∧ en_live l✝ ≠ 0
    --> w : en_A l✝ = k ∧ en_B l✝ / 32 = en_ty A ∧ en_B l✝ % 32 = en_ty B ∧ en_f l✝ = ↑h ∧ en_j l✝ = ↑j
    --> runs : d.runs (wd s A B ↑h ↑j) = if en_on m (t s) (wd s A B ↑h ↑j) = 1 then cnt s * en_cnt l✝ else 0
    --> hr : r < en_cnt l✝
    --> a : en_pos (2 * (en_ptr l✝ + (r + 1))) = en_pos (2 * (en_ptr l✝ + r) + 1) + tm_len (en_run (en_ptr l✝ + r))
    --> b : en_pos (2 * (en_ptr l✝ + (r + 1))) ≤ 12 * en_nc
    --> c : ∀ i < tm_len (en_run (en_ptr l✝ + r)), en_run (en_ptr l✝ + r) % 16 = en_mc l✝ (en_pos (2 * (en_ptr l✝ + r) + 1) + i) ∧ tm_x (en_run (en_ptr l✝ + r)) + i = en_mu l✝ (en_pos (2 * (en_ptr l✝ + r) + 1) + i) / 4 ∧ tm_y (en_run (en_ptr l✝ + r)) + i = en_mv l✝ (en_pos (2 * (en_ptr l✝ + r) + 1) + i) / 4
    --> e : tm_x (en_run (en_ptr l✝ + r)) < 1048576
    --> this✝¹ : d.z (wd s A B ↑h ↑j) (q * en_cnt l✝ + r) = en_xy ((x s + q) * n + (en_row A - P)) ((y s + q) * en_step 0 + en_row B) + en_run (en_ptr l✝ + r)
    --> i : ℕ;  l : i < tm_len (en_run (en_ptr l✝ + r))
    --> ⊢ en_pos (2 * (en_ptr l✝ + r) + 1) + i < 3 * 4 * rd_nc ∧ en_run (en_ptr l✝ + r) % 16 = en_mc l✝ (en_pos (2 * (en_ptr l✝ + r) + 1) + i) ∧ (x s + q) * n + (en_row A - P) + tm_x (en_run (en_ptr l✝ + r)) + i * d.sx = ix q (en_pos (2 * (en_ptr l✝ + r) + 1) + i) ∧ (y s + q) * en_step 0 + en_row B + tm_y (en_run (en_ptr l✝ + r)) + i * d.sy = iy q (en_pos (2 * (en_ptr l✝ + r) + 1) + i)
    simp only [ix, iy, ← (c i l).2.1, ← (c i l).2.2, (c i l).1, ← ed, mulOp, op, mul_one, add_assoc, and_true]
    --> ⊢ en_pos (2 * (en_ptr l✝ + r) + 1) + i < 3 * 4 * rd_nc
    exact (a ▸ Nat.add_lt_add_left l _).trans_le b
  have term {D} (hD : D < rd_nc) (f : Fin 3) (i : Fin 4) : let c := (f.1 * 4 + i) * rd_nc + D
      en_me l c = (if en_jet i j = 0 then 0 else en_st k (rd_sp A) (rd_sp D) (rd_sp B) f h) ∧ (en_me l c ≠ 0 → Cell z A D f ∧ Cell 0 B D (gg k f h) ∧
      sv (en_mc l c) = sv (en_me l c) * sv (en_loc A D f i % 4) * sv (en_loc B D (gg k f h) (rest i j) % 4) ∧
      ∀ q, ix q c = lid P n (x s + q) A D f i ∧ iy q c = id' 0 (y s + q) B D (gg k f h) (rest i j)) := by
    intro c
    --> c : ℕ
    --> ⊢ (en_me l c = if en_jet ↑i ↑j = 0 then 0 else en_st k (rd_sp A) (rd_sp D) (rd_sp B) ↑f ↑h) ∧ (en_me l c ≠ 0 → Cell z A D f ∧ Cell 0 B D (gg k f h) ∧ sv (en_mc l c) = sv (en_me l c) * sv (en_loc A D ↑f ↑i % 4) * sv (en_loc B D ↑(gg k f h) ↑(rest i j) % 4) ∧ ∀ (q : ℕ), ix q c = lid P n (x s + q) A D ↑f ↑i ∧ iy q c = id' 0 (y s + q) B D ↑(gg k f h) ↑(rest i j))
    have e : c % en_nc = D ∧ c / en_nc / 4 = f ∧ c / en_nc % 4 = i := by simp only [c, en_nc, divmod _ hD, divmod _ i.2, and_self]
    refine and_iff_left_of_imp (fun a n => ?_) |>.2 (by simp only [en_me, e, w, C.1.ok, C.2.ok])
    --> hM : ∀ q < cnt s, Has P n✝ 0 U (x s + q) (M q);  W : Win z P n✝ A
    --> i✝ : (shape (en_start z + P) n✝ S).At o (wd s A B ↑h ↑j) (rd_sz A) (rd_sz B)
    --> x✝ : z = 0 ∨ o = lid P n✝ s A B ↑h ↑j;  ed : mulOp (en_start z + P) P n✝ S m k many t x y cnt = d
    --> a : en_me l c = if en_jet ↑i ↑j = 0 then 0 else en_st k (rd_sp A) (rd_sp D) (rd_sp B) ↑f ↑h
    --> n : en_me l c ≠ 0
    --> ⊢ Cell z A D f ∧ Cell 0 B D (gg k f h) ∧ … ∧ ∀ (q : ℕ), ix q c = lid P n✝ (x s + q) A D ↑f ↑i ∧ …
    have o := (ite_ne_left_iff.1 (ite_ne_left_iff.1 (a ▸ n)).2.symm).1
    --> i✝ : (shape (en_start z + P) n✝ S).At o✝ (wd s A B ↑h ↑j) (rd_sz A) (rd_sz B)
    --> x✝ : z = 0 ∨ o✝ = lid P n✝ s A B ↑h ↑j
    --> o : ¬(en_ok (rd_sp A) (rd_sp D) ↑f = 0 ∨ en_ok (rd_sp B) (rd_sp D) (en_g k ↑f ↑h) = 0 ∨ en_ok (rd_sp A) (rd_sp B) ↑h = 0 ∨ (if k < 3 then ↑h < ↑f else ↑h ≠ 0) ∨ k = 1 ∧ ↑f ≠ 0 ∨ k = 2 ∧ ↑f ≠ ↑h)
    have c1 : Cell z A D f := ⟨C.1, row_iff.2 hD, by_contra fun h => o (.inl (ok_iff.2 h))⟩
    have c2 : Cell 0 B D (gg k f h) := ⟨C.2, c1.2, by_contra fun h => o (.inr (.inl (ok_iff.2 h)))⟩
    simp only [c1, c2, id', lid, Nat.sub_mul_div, Nat.sub_add_comm (W.loc C j).2.1.1, c1.alias, c2.alias, ix, iy, en_mc, if_neg n, sv_sgn, en_mu, en_mv, e, w]; simp [gg, rest]
  have e := H.encl (show d.At o (wd s A B h j) (rd_sz A) (rd_sz B) from ed ▸ i) (fun o => at' (M (o / n - x s)) (glob z P n o)) (fun o => at' (N (o / en_step 0 - y s)) o) (fun o => rd_sz (en_B (co z (glob z P n o)))) fun r hr i hi n => by
    --> hM : ∀ q < cnt s, Has P n✝ 0 U (x s + q) (M q);  W : Win z P n✝ A
    --> i✝ : (shape (en_start z + P) n✝ S).At o (wd s A B ↑h ↑j) (rd_sz A) (rd_sz B)
    --> x✝ : z = 0 ∨ o = lid P n✝ s A B ↑h ↑j;  ed : mulOp (en_start z + P) P n✝ S m k many t x y cnt = d
    --> term : ∀ {D : ℕ}, D < rd_nc → ∀ (f : Fin 3) (i : Fin 4), let c := (↑f * 4 + ↑i) * rd_nc + D; … ∧ (en_me l c ≠ 0 → Cell z A D f ∧ Cell 0 B D (gg k f h) ∧ … ∧ ∀ (q : ℕ), ix q c = lid P n✝ (x s + q) A D ↑f ↑i ∧ …)
    --> r : ℕ;  hr : r < d.runs (wd s A B ↑h ↑j);  i : ℕ;  hi : i < tm_len (d.z (wd s A B ↑h ↑j) r)
    --> n : 2 ≤ d.z (wd s A B ↑h ↑j) r % 16
    --> ⊢ (fun x_1 x_2 y_1 => Encl U x_2 (rd_sz A) (rd_sz (en_B (co z (glob z P n✝ x_2)))) (at' (M (x_2 / n✝ - x s)) (glob z P n✝ x_2)) ∧ Encl V y_1 (rd_sz B) (rd_sz (en_B (co z (glob z P n✝ x_2)))) (at' (N (y_1 / en_step 0 - y s)) y_1)) (d.z (wd s A B ↑h ↑j) r % 16) (tm_x (d.z (wd s A B ↑h ↑j) r) + i * d.sx) (tm_y (d.z (wd s A B ↑h ↑j) r) + i * d.sy)
    have S {r a b} (h : r < a * b) : ∃ (q : Fin a) (u : Fin b), r = q * b + u := ⟨Fin.divNat ⟨r, h⟩, Fin.modNat ⟨r, h⟩, (Nat.div_add_mod' ..).symm⟩
    rw [runs] at hr; split at hr; swap; /-> h✝ : ¬en_on m (t s) (wd s A B ↑h ↑j) = 1;  hr : r < 0 -/ cases hr
    --> h✝ : en_on m (t s) (wd s A B ↑h ↑j) = 1;  hr : r < cnt s * en_cnt l
    obtain ⟨q, r, rfl⟩ := S hr
    --> q : Fin (cnt s);  r : Fin (en_cnt l);  hi : i < tm_len (d.z (wd s A B ↑h ↑j) (↑q * en_cnt l + ↑r))
    --> n : 2 ≤ d.z (wd s A B ↑h ↑j) (↑q * en_cnt l + ↑r) % 16;  hr : ↑q * en_cnt l + ↑r < cnt s * en_cnt l
    --> ⊢ … (d.z (wd s A B ↑h ↑j) (↑q * en_cnt l + ↑r) % 16) (tm_x (d.z (wd s A B ↑h ↑j) (↑q * en_cnt l + ↑r)) + i * d.sx) (tm_y (d.z (wd s A B ↑h ↑j) (↑q * en_cnt l + ↑r)) + i * d.sy)
    obtain ⟨a, b⟩ := run q.2 r.2
    --> a : tm_len (d.z (wd s A B ↑h ↑j) (↑q * en_cnt l + ↑r)) = tm_len (en_run (en_ptr l + ↑r))
    --> b : ∀ i < tm_len (en_run (en_ptr l + ↑r)), let c := en_pos (2 * (en_ptr l + ↑r) + 1) + i; c < 3 * 4 * rd_nc ∧ d.z (wd s A B ↑h ↑j) (↑q * en_cnt l + ↑r) % 16 = en_mc l c ∧ tm_x (d.z (wd s A B ↑h ↑j) (↑q * en_cnt l + ↑r)) + i * d.sx = ix (↑q) c ∧ tm_y (d.z (wd s A B ↑h ↑j) (↑q * en_cnt l + ↑r)) + i * d.sy = iy (↑q) c
    obtain ⟨a, b⟩ := b i (a ▸ hi)
    --> a : en_pos (2 * (en_ptr l + ↑r) + 1) + i < 3 * 4 * rd_nc
    --> b : … = en_mc l (en_pos (2 * (en_ptr l + ↑r) + 1) + i) ∧ … = ix (↑q) (en_pos (2 * (en_ptr l + ↑r) + 1) + i) ∧ … = iy (↑q) (en_pos (2 * (en_ptr l + ↑r) + 1) + i)
    obtain ⟨c, D, e⟩ := S a
    --> c : Fin (3 * 4);  D : Fin rd_nc;  e : en_pos (2 * (en_ptr l + ↑r) + 1) + i = ↑c * rd_nc + ↑D
    obtain ⟨f, i, e'⟩ := S c.2
    --> hi : i✝ < tm_len (d.z (wd s A B ↑h ↑j) (↑q * en_cnt l + ↑r))
    --> a : en_pos (2 * (en_ptr l + ↑r) + 1) + i✝ < 3 * 4 * rd_nc
    --> b : … = en_mc l (en_pos (2 * (en_ptr l + ↑r) + 1) + i✝) ∧ … + i✝ * d.sx = ix (↑q) (en_pos (2 * (en_ptr l + ↑r) + 1) + i✝) ∧ … + i✝ * d.sy = iy (↑q) (en_pos (2 * (en_ptr l + ↑r) + 1) + i✝)
    --> e : en_pos (2 * (en_ptr l + ↑r) + 1) + i✝ = ↑c * rd_nc + ↑D;  f : Fin 3;  i : Fin 4
    --> e' : ↑c = ↑f * 4 + ↑i  ⊢ … … (… + i✝ * d.sx) (… + i✝ * d.sy)
    simp only [b, e, e'] at n ⊢
    --> n : 2 ≤ en_mc l ((↑f * 4 + ↑i) * rd_nc + ↑D)  ⊢ (long)
    obtain ⟨c1, c2, a, b⟩ := (term D.2 f i).2 fun e => by simp [en_mc, e] at n
    --> c1 : Cell z A (↑D) f;  c2 : Cell 0 B (↑D) (gg k f h)
    --> a : sv (en_mc l ((↑f * 4 + ↑i) * rd_nc + ↑D)) = sv (en_me l ((↑f * 4 + ↑i) * rd_nc + ↑D)) * sv (en_loc A ↑D ↑f ↑i % 4) * sv (en_loc B ↑D ↑(gg k f h) ↑(rest i j) % 4)
    --> b : ∀ (q : ℕ), ix q ((↑f * 4 + ↑i) * rd_nc + ↑D) = lid P n✝ (x s + q) A ↑D ↑f ↑i ∧ iy q ((↑f * 4 + ↑i) * rd_nc + ↑D) = id' 0 (y s + q) B ↑D ↑(gg k f h) ↑(rest i j)
    --> ⊢ (long)
    replace n := mul_ne_zero_iff.1 (a ▸ sv_ne n)
    --> n : sv (en_me l ((↑f * 4 + ↑i) * rd_nc + ↑D)) * sv (en_loc A ↑D ↑f ↑i % 4) ≠ 0 ∧ sv (en_loc B ↑D ↑(gg k f h) ↑(rest i j) % 4) ≠ 0
    --> ⊢ (long)
    simp only [b, W.slot c1, c2.slot, c1.cols, Nat.add_sub_cancel_left]
    --> ⊢ Encl U (lid P n✝ (x s + ↑q) A ↑D ↑f ↑i) (rd_sz A) (rd_sz ↑D) (at' (M ↑q) (id' z (x s + ↑q) A ↑D ↑f ↑i)) ∧ Encl V (id' 0 (y s + ↑q) B ↑D ↑(gg k f h) ↑(rest i j)) (rd_sz B) (rd_sz ↑D) (at' (N ↑q) (id' 0 (y s + ↑q) B ↑D ↑(gg k f h) ↑(rest i j)))
    exact ⟨(hM q q.2).get' W c1 _ (right_ne_zero_of_mul n.1), (hN q q.2).get0 c2 _ n.2⟩
  --> e : Encl E o (rd_sz A) (rd_sz B) fun a b => ↑(sv (d.mask (wd s A B ↑h ↑j) a b % 4)) * d.sum (wd s A B ↑h ↑j) fun x_1 y_1 => ∑ j ∈ range (rd_sz (en_B (co z (glob z P n x_1)))), at' (M (x_1 / n - x s)) (glob z P n x_1) a j * at' (N (y_1 / en_step 0 - y s)) y_1 b j
  rw [show d.mask = en_mask m from ed ▸ rfl] at e
  --> e : Encl E o (rd_sz A) (rd_sz B) fun a b => ↑(sv (en_mask m (wd s A B ↑h ↑j) a b % 4)) * …
  refine C.masked u e ?_; rintro a b rfl rfl on
  --> a : St z;  b : X;  W : Win z P n a.cls;  C : Cell z a.cls b.cls h
  --> i : (shape (en_start z + P) n S).At o (wd s a.cls b.cls ↑h ↑j) (rd_sz a.cls) (rd_sz b.cls)
  --> u : en_on 0 (t s) (wd s a.cls b.cls ↑h ↑j) = 1
  --> x✝¹ : en_tri (t s % 4) a.cls b.cls ≠ 0 ∧ (t s < 4 ∨ t s = 12 ∧ j = 3)
  --> x✝ : z = 0 ∨ o = lid P n s a.cls b.cls ↑h ↑j;  el : l = en_wlist k (wd s a.cls b.cls ↑h ↑j)
  --> w : en_A l = k ∧ en_B l / 32 = en_ty a.cls ∧ en_B l % 32 = en_ty b.cls ∧ en_f l = ↑h ∧ en_j l = ↑j
  --> runs : d.runs (wd s a.cls b.cls ↑h ↑j) = if en_on m (t s) (wd s a.cls b.cls ↑h ↑j) = 1 then cnt s * en_cnt l else 0
  --> run : ∀ {q r : ℕ}, q < cnt s → r < en_cnt l → let w := d.z (wd s a.cls b.cls ↑h ↑j) (q * en_cnt l + r); …
  --> e : Encl E o (rd_sz a.cls) (rd_sz b.cls) fun a_1 b_1 => ↑(sv (en_mask m (wd s a.cls b.cls ↑h ↑j) a_1 b_1 % 4)) * d.sum (wd s a.cls b.cls ↑h ↑j) fun x_1 y_1 => ∑ j ∈ …, at' (M (x_1 / n - x s)) (glob z P n x_1) a_1 j * at' (N (y_1 / en_step 0 - y s)) y_1 b_1 j
  --> on : en_on m (t s) (wd s a.cls b.cls ↑h ↑j) = 1
  --> ⊢ (d.sum (wd s a.cls b.cls ↑h ↑j) fun x_1 y_1 => ∑ j ∈ range (rd_sz (en_B (co z (glob z P n x_1)))), at' (M (x_1 / n - x s)) (glob z P n x_1) a.pos j * at' (N (y_1 / en_step 0 - y s)) y_1 b.pos j) = (Jet.c j) (… h a b)
  rw [Op.sum, runs, if_pos on, sum_mul_range]; simp only [Finset.sum_apply, map_sum]; refine sum_congr rfl fun q hq => ?_
  --> q : ℕ;  hq : q ∈ range (cnt s)  ⊢ (long)
  rw [mem_range] at hq
  --> hq : q < cnt s  ⊢ (long)
  convert sum_runs p fun c => ∑ j ∈ range (rd_sz (en_B (co z (glob z P n (ix q c))))), at' (M (ix q c / n - x s)) (glob z P n (ix q c)) a.pos j * at' (N (iy q c / en_step 0 - y s)) (iy q c) b.pos j using 1
  · refine sum_congr rfl fun r hr => ?_
    --> r : ℕ;  hr : r ∈ range (en_cnt l)  ⊢ (long)
    obtain ⟨a, b⟩ := run hq (mem_range.1 hr)
    --> W : Win z P n a✝.cls;  C : Cell z a✝.cls b✝.cls h
    --> i : (shape (en_start z + P) n S).At o (wd s a✝.cls b✝.cls ↑h ↑j) (rd_sz a✝.cls) (rd_sz b✝.cls)
    --> u : en_on 0 (t s) (wd s a✝.cls b✝.cls ↑h ↑j) = 1
    --> x✝¹ : en_tri (t s % 4) a✝.cls b✝.cls ≠ 0 ∧ (t s < 4 ∨ t s = 12 ∧ j = 3)
    --> x✝ : z = 0 ∨ o = lid P n s a✝.cls b✝.cls ↑h ↑j;  el : l = en_wlist k (wd s a✝.cls b✝.cls ↑h ↑j)
    --> w : en_A l = k ∧ en_B l / 32 = en_ty a✝.cls ∧ en_B l % 32 = en_ty b✝.cls ∧ en_f l = ↑h ∧ en_j l = ↑j
    --> runs : d.runs (wd s a✝.cls b✝.cls ↑h ↑j) = if en_on m (t s) (wd s a✝.cls b✝.cls ↑h ↑j) = 1 then cnt s * en_cnt l else 0
    --> run : ∀ {q r : ℕ}, q < cnt s → r < en_cnt l → let w := d.z (wd s a✝.cls b✝.cls ↑h ↑j) (q * en_cnt l + r); …
    --> e : Encl E o (rd_sz a✝.cls) (rd_sz b✝.cls) fun a b => ↑(sv (en_mask m (wd s a✝.cls b✝.cls ↑h ↑j) a b % 4)) * d.sum (wd s a✝.cls b✝.cls ↑h ↑j) fun x_1 y_1 => ∑ j ∈ …, at' (M (x_1 / n - x s)) (glob z P n x_1) a j * at' (N (y_1 / en_step 0 - y s)) y_1 b j
    --> on : en_on m (t s) (wd s a✝.cls b✝.cls ↑h ↑j) = 1
    --> a : tm_len (d.z (wd s a✝.cls b✝.cls ↑h ↑j) (q * en_cnt l + r)) = tm_len (en_run (en_ptr l + r))
    --> b : ∀ i < tm_len (en_run (en_ptr l + r)), let c := en_pos (2 * (en_ptr l + r) + 1) + i; c < 3 * 4 * rd_nc ∧ d.z (wd s a✝.cls b✝.cls ↑h ↑j) (q * en_cnt l + r) % 16 = en_mc l c ∧ tm_x (d.z (wd s a✝.cls b✝.cls ↑h ↑j) (q * en_cnt l + r)) + i * d.sx = ix q c ∧ tm_y (d.z (wd s a✝.cls b✝.cls ↑h ↑j) (q * en_cnt l + r)) + i * d.sy = iy q c
    --> ⊢ (long)
    exact sum_congr (congrArg _ a) fun i h => by simp only [b i (mem_range.1 h)]
  --> ⊢ (Jet.c j) (Eng.prod k (M q) (N q) h a b) = ∑ c ∈ range (3 * 4 * rd_nc), ↑(sv (en_mc l c)) * ∑ j ∈ range (rd_sz (en_B (co z (glob z P n (ix q c))))), at' (M (ix q c / n - x s)) (glob z P n (ix q c)) a.pos j * at' (N (iy q c / en_step 0 - y s)) (iy q c) b.pos j
  simp only [Eng.prod, map_sum, map_smul, c_jm, smul_sum]
  --> ⊢ (∑ x, ∑ x_1, ∑ x_2, ↑(sv (en_st k (spin a) (spin x) (spin b) ↑x_1 ↑h)) • if en_jet ↑x_2 ↑j = 0 then 0 else (Jet.c x_2) (M q x_1 a x) * (Jet.c (rest x_2 j)) (N q (gg k x_1 h) b x)) = …
  rw [sum_comm, sum_mul_range, sum_mul_range, sum_range]; refine sum_congr rfl fun f _ => ?_
  --> f : Fin 3;  x✝ : f ∈ univ  ⊢ (long)
  rw [sum_comm, sum_range]; refine sum_congr rfl fun i _ => (sum_X _).trans <| sum_congr rfl fun D hD => ?_
  --> i : Fin 4;  x✝ : i ∈ univ;  D : ℕ;  hD : D ∈ range rd_nc  ⊢ (long)
  obtain ⟨e, r⟩ := term (mem_range.1 hD) f i
  --> e : en_me l ((↑f * 4 + ↑i) * rd_nc + D) = if en_jet ↑i ↑j = 0 then 0 else en_st k (rd_sp a.cls) (rd_sp D) (rd_sp b.cls) ↑f ↑h
  --> r : en_me l ((↑f * 4 + ↑i) * rd_nc + D) ≠ 0 → Cell z a.cls D f ∧ Cell 0 b.cls D (gg k f h) ∧ sv (en_mc l ((↑f * 4 + ↑i) * rd_nc + D)) = sv (en_me l ((↑f * 4 + ↑i) * rd_nc + D)) * sv (en_loc a.cls D ↑f ↑i % 4) * sv (en_loc b.cls D ↑(gg k f h) ↑(rest i j) % 4) ∧ ∀ (q : ℕ), ix q ((↑f * 4 + ↑i) * rd_nc + D) = lid P n (x s + q) a.cls D ↑f ↑i ∧ iy q ((↑f * 4 + ↑i) * rd_nc + D) = id' 0 (y s + q) b.cls D ↑(gg k f h) ↑(rest i j)
  --> ⊢ (long)
  generalize _ + D = c at e r
  --> c : ℕ
  --> e : en_me l c = if en_jet ↑i ↑j = 0 then 0 else en_st k (rd_sp a.cls) (rd_sp D) (rd_sp b.cls) ↑f ↑h
  --> r : en_me l c ≠ 0 → Cell z a.cls D f ∧ Cell 0 b.cls D (gg k f h) ∧ sv (en_mc l c) = sv (en_me l c) * sv (en_loc a.cls D ↑f ↑i % 4) * … ∧ ∀ (q : ℕ), ix q c = lid P n (x s + q) a.cls D ↑f ↑i ∧ iy q c = …
  --> ⊢ (∑ a_1 with a_1.cls = D, ↑(sv (en_st k (spin a) (spin a_1) (spin b) ↑f ↑h)) • if en_jet ↑i ↑j = 0 then 0 else (Jet.c i) (M q f a a_1) * (Jet.c (rest i j)) (N q (gg k f h) b a_1)) = …
  trans sv (en_me l c) * ∑ d : X with d.cls = D, Jet.c i (M q f a d) * Jet.c (rest i j) (N q (gg k f h) b d)
  --> ⊢ … = ↑(sv (en_me l c)) * ∑ d with d.cls = D, (Jet.c i) (M q f a d) * (Jet.c (rest i j)) (N q (gg k f h) b d)
  · rw [mul_sum, e]; refine sum_congr rfl fun d h => ?_; split <;> simp [spin_eq, (mem_filter.1 h).2]
  --> ⊢ ↑(sv (en_me l c)) * ∑ d with d.cls = D, (Jet.c i) (M q f a d) * (Jet.c (rest i j)) (N q (gg k f h) b d) = …
  by_cases n : en_me l c = 0; simp [en_mc, n]
  --> hM : ∀ q < cnt s, Has P n✝ 0 U (x s + q) (M q)
  --> ed : mulOp (en_start z + P) P n✝ S m k many t x y cnt = d;  W : Win z P n✝ a.cls
  --> i✝ : (shape (en_start z + P) n✝ S).At o (wd s a.cls b.cls ↑h ↑j) (rd_sz a.cls) (rd_sz b.cls)
  --> x✝² : z = 0 ∨ o = lid P n✝ s a.cls b.cls ↑h ↑j
  --> e✝ : Encl E o (rd_sz a.cls) (rd_sz b.cls) fun a_1 b_1 => ↑(sv (en_mask m (wd s a.cls b.cls ↑h ↑j) a_1 b_1 % 4)) * d.sum (wd s a.cls b.cls ↑h ↑j) fun x_1 y_1 => ∑ j ∈ range (rd_sz (en_B (co z (glob z P n✝ x_1)))), at' (M (x_1 / n✝ - x s)) (glob z P n✝ x_1) a_1 j * at' (N (y_1 / en_step 0 - y s)) y_1 b_1 j
  --> r : en_me l c ≠ 0 → Cell z a.cls D f ∧ Cell 0 b.cls D (gg k f h) ∧ … ∧ ∀ (q : ℕ), ix q c = lid P n✝ (x s + q) a.cls D ↑f ↑i ∧ …
  --> n : ¬en_me l c = 0
  --> ⊢ … = ↑(sv (en_mc l c)) * ∑ j ∈ range (rd_sz (en_B (co z (glob z P n✝ (ix q c))))), at' (M (ix q c / n✝ - x s)) (glob z P n✝ (ix q c)) a.pos j * …
  obtain ⟨c1, c2, r⟩ := r n
  --> c1 : Cell z a.cls D f;  c2 : Cell 0 b.cls D (gg k f h)
  --> r : sv (en_mc l c) = sv (en_me l c) * sv (en_loc a.cls D ↑f ↑i % 4) * sv (en_loc b.cls D ↑(gg k f h) ↑(rest i j) % 4) ∧ ∀ (q : ℕ), ix q c = lid P n✝ (x s + q) a.cls D ↑f ↑i ∧ iy q c = id' 0 (y s + q) b.cls D ↑(gg k f h) ↑(rest i j)
  simp only [r, W.slot c1, c2.slot, c1.cols, Nat.add_sub_cancel_left, c1.2.sum, mul_sum]; refine sum_congr rfl fun d h => ?_
  --> ed : mulOp (en_start z + P) P n✝ S m k many t x y cnt = d✝;  H : IsMul d✝ U V E
  --> C : Cell z a.cls b.cls h✝
  --> i✝ : (shape (en_start z + P) n✝ S).At o (wd s a.cls b.cls ↑h✝ ↑j) (rd_sz a.cls) (rd_sz b.cls)
  --> u : en_on 0 (t s) (wd s a.cls b.cls ↑h✝ ↑j) = 1;  x✝² : z = 0 ∨ o = lid P n✝ s a.cls b.cls ↑h✝ ↑j
  --> el : l = en_wlist k (wd s a.cls b.cls ↑h✝ ↑j)
  --> w : en_A l = k ∧ en_B l / 32 = en_ty a.cls ∧ en_B l % 32 = en_ty b.cls ∧ en_f l = ↑h✝ ∧ en_j l = ↑j
  --> runs : d✝.runs (wd s a.cls b.cls ↑h✝ ↑j) = if en_on m (t s) (wd s a.cls b.cls ↑h✝ ↑j) = 1 then cnt s * en_cnt l else 0
  --> run : ∀ {q r : ℕ}, q < cnt s → r < en_cnt l → let w := d✝.z (wd s a.cls b.cls ↑h✝ ↑j) (q * en_cnt l + r); … ∧ ∀ i < tm_len (en_run (en_ptr l + r)), let c := en_pos (2 * (en_ptr l + r) + 1) + i; c < 3 * 4 * rd_nc ∧ w % 16 = en_mc l c ∧ tm_x w + i * d✝.sx = ix q c ∧ tm_y w + i * d✝.sy = iy q c
  --> e✝ : Encl E o (rd_sz a.cls) (rd_sz b.cls) fun a_1 b_1 => ↑(sv (en_mask m (wd s a.cls b.cls ↑h✝ ↑j) a_1 b_1 % 4)) * d✝.sum (wd s a.cls b.cls ↑h✝ ↑j) …
  --> on : en_on m (t s) (wd s a.cls b.cls ↑h✝ ↑j) = 1
  --> e : en_me l c = if en_jet ↑i ↑j = 0 then 0 else en_st k (rd_sp a.cls) (rd_sp D) (rd_sp b.cls) ↑f ↑h✝
  --> r✝ : en_me l c ≠ 0 → Cell z a.cls D f ∧ Cell 0 b.cls D (gg k f h✝) ∧ sv (en_mc l c) = sv (en_me l c) * sv (en_loc a.cls D ↑f ↑i % 4) * sv (en_loc b.cls D ↑(gg k f h✝) ↑(rest i j) % 4) ∧ ∀ (q : ℕ), ix q c = lid P n✝ (x s + q) a.cls D ↑f ↑i ∧ iy q c = id' 0 (y s + q) b.cls D ↑(gg k f h✝) ↑(rest i j)
  --> c2 : Cell 0 b.cls D (gg k f h✝)
  --> r : sv (en_mc l c) = … * sv (en_loc b.cls D ↑(gg k f h✝) ↑(rest i j) % 4) ∧ ∀ (q : ℕ), … ∧ iy q c = id' 0 (y s + q) b.cls D ↑(gg k f h✝) ↑(rest i j)
  --> d : X;  h : d ∈ {a | a.cls = D}
  --> ⊢ ↑(sv (en_me l c)) * ((Jet.c i) (M q f a d) * (Jet.c (rest i j)) (N q (gg k f h✝) b d)) = ↑(sv (en_me l c) * sv (en_loc a.cls D ↑f ↑i % 4) * sv (en_loc b.cls D ↑(gg k f h✝) ↑(rest i j) % 4)) * (at' (M q) (id' z (x s + q) a.cls D ↑f ↑i) a.pos d.pos * at' (N q) (id' 0 (y s + q) b.cls D ↑(gg k f h✝) ↑(rest i j)) b.pos d.pos)
  obtain rfl := (mem_filter.1 h).2
  --> hD : d.cls ∈ range rd_nc
  --> e : en_me l c = if en_jet ↑i ↑j = 0 then 0 else en_st k (rd_sp a.cls) (rd_sp d.cls) (rd_sp b.cls) ↑f ↑h✝
  --> r✝ : en_me l c ≠ 0 → Cell z a.cls d.cls f ∧ Cell 0 b.cls d.cls (gg k f h✝) ∧ sv (en_mc l c) = sv (en_me l c) * sv (en_loc a.cls d.cls ↑f ↑i % 4) * sv (en_loc b.cls d.cls ↑(gg k f h✝) ↑(rest i j) % 4) ∧ ∀ (q : ℕ), ix q c = lid P n✝ (x s + q) a.cls d.cls ↑f ↑i ∧ iy q c = id' 0 (y s + q) b.cls d.cls ↑(gg k f h✝) ↑(rest i j)
  --> c1 : Cell z a.cls d.cls f;  c2 : Cell 0 b.cls d.cls (gg k f h✝)
  --> r : sv (en_mc l c) = sv (en_me l c) * sv (en_loc a.cls d.cls ↑f ↑i % 4) * sv (en_loc b.cls d.cls ↑(gg k f h✝) ↑(rest i j) % 4) ∧ ∀ (q : ℕ), ix q c = lid P n✝ (x s + q) a.cls d.cls ↑f ↑i ∧ iy q c = id' 0 (y s + q) b.cls d.cls ↑(gg k f h✝) ↑(rest i j)
  --> h : d ∈ {a | a.cls = d.cls}
  --> ⊢ … = ↑(sv (en_me l c) * sv (en_loc a.cls d.cls ↑f ↑i % 4) * sv (en_loc b.cls d.cls ↑(gg k f h✝) ↑(rest i j) % 4)) * (at' (M q) (id' z (x s + q) a.cls d.cls ↑f ↑i) a.pos d.pos * at' (N q) (id' 0 (y s + q) b.cls d.cls ↑(gg k f h✝) ↑(rest i j)) b.pos d.pos)
  rw [(hM q hq).2.at c1 (x s + q), (hN q hq).2.at c2 (y s + q)]; push_cast; /-> ⊢ ↑(sv (en_me l c)) * (↑(sv (en_loc a.cls d.cls ↑f ↑i % 4)) * … * (↑(sv (en_loc b.cls d.cls ↑(gg k f h✝) ↑(rest i j) % 4)) * …)) = ↑(sv (en_me l c)) * ↑(sv (en_loc a.cls d.cls ↑f ↑i % 4)) * ↑(sv (en_loc b.cls d.cls ↑(gg k f h✝) ↑(rest i j) % 4)) * (at' (M q) (id' z (x s + q) a.cls d.cls ↑f ↑i) a.pos d.pos * at' (N q) (id' 0 (y s + q) b.cls d.cls ↑(gg k f h✝) ↑(rest i j)) b.pos d.pos) -/ ring

theorem Has.mul {t x y : ℕ → ℕ} {M : Mat (St z) X} {N : Mat X X} (Z : Zone z b₀ n P N₀) (H : IsMul (mulOp b₀ P n S m k 0 t x y fun _ => 1) U V E) (L : s < S ∧ s < 63)
    (hM : Has P N₀ 0 U (x s) M) (hN : Is 0 V (y s) N) (h : k < 3 ∧ (k = 1 → neutral M = M) ∧ (k = 2 → neutral N = N)) : Has P N₀ (t s) E s (mask m (mul M (tr N))) := by
  simpa [prod_mul h] using Has.prod (M := fun _ => M) (N := fun _ => N) Z H ⟨L, by omega⟩ (by simpa) (by simpa)

end
end Eng
end

section -- Eng.Had
/-! Radial maps. -/
namespace Eng
noncomputable section
open Numerics Finset
open Tm hiding fro
open Red hiding St
set_option maxHeartbeats 400000

variable {z A B n s m k S x y r b₀ c u t p i P w : ℕ} {f : Fin 3} {j : Fin 4} {E U V : Store} {d : ℤ} {M N : Ten (St z) X} {a : St z} {b : X}

theorem z_eq (hc : c < 4) (hn : m < 120) (h : s * n + u / 4 < 67108864) (y) : en_z n c m s u y % 16 = en_sgn c u ∧
    tm_len (en_z n c m s u y) = m ∧ tm_x (en_z n c m s u y) = s * n + u / 4 ∧ tm_y (en_z n c m s u y) = y := by
  unfold en_z; generalize e : 16 * m + _ = r
  --> r : ℕ;  e : 16 * m + en_sgn c u = r
  --> ⊢ (en_xy (s * n + u / 4) y + r) % 16 = en_sgn c u ∧ tm_len (en_xy (s * n + u / 4) y + r) = m ∧ tm_x (en_xy (s * n + u / 4) y + r) = s * n + u / 4 ∧ tm_y (en_xy (s * n + u / 4) y + r) = y
  have : r % 16 = en_sgn c u ∧ tm_len r = m ∧ tm_x r = 0 ∧ tm_y r = 0 := by have := sgn_lt (u := u) hc; unfold tm_len tm_x tm_y; /-> this : en_sgn c u < 4  ⊢ r % 16 = en_sgn c u ∧ min (r / 16 % 128) 119 = m ∧ r / 2048 % 67108864 = 0 ∧ r / 137438953472 = 0 -/ omega
  simpa only [this, add_zero] using xy_eq (y := y) (show _ + tm_x r < _ from this.2.2.1 ▸ h)
theorem mag_eq : tm_mag = mag := by ext t; /-> t : ℕ  ⊢ tm_mag t = mag t -/ simp [tm_mag, mag, Real.rpow_def_of_pos]
theorem le_mg (h : 0 < s) (k : s ≤ t) : mag s ≤ mg t := by rw [mg, if_neg (by omega)]; unfold mag; gcongr; simp
theorem le_en_top (h : k < n) (i) : en_hm (i + k) ≤ en_top i n := by
  induction h <;> rw [en_top] <;> simp [*]

def hv (k t p : ℕ) (d : ℤ) (j : Fin 4) : ℝ := en_hval k t p (d - Q j + 64).toNat
theorem hv_ev (hd : -62 ≤ d) (hk : k < rd_K) (t p j) : hv k t p d j = Jet.c (fn (3 - t)) (rule.ev (t - 3) (d - Q j) k) * if p = 0 then 1 else rd_r := by
  obtain ⟨m, e⟩ := Int.eq_ofNat_of_zero_le (show 0 ≤ d - Q j + 64 by rw [Q_eq]; /-> ⊢ 0 ≤ d - (↑↑j % 2 - ↑↑j / 2) + 64 -/ omega)
  --> m : ℕ;  e : d - Q j + 64 = ↑m
  rw [hv, en_hval, if_pos hk, e, show d - Q j = m - (64 : ℕ) by omega, rule_ev_sub, c_jet, fn_val (by omega)]; /-> ⊢ (rd_ev (3 - t) (t - 3) (↑m).toNat 64 k * if p = 0 then 1 else rd_r) = rd_ev (3 - t) (t - 3) m 64 k * if p = 0 then 1 else rd_r -/ rfl
theorem hv_om (h : rd_K ≤ k) : hv k t p d j = if t < 3 then 1 else rd_om (k - rd_K) (t - 3) * if p = 0 then rd_sig (t - 3) else 1 := if_neg h.not_gt

def hterm (k c s f j u e : ℕ) (M : Ten (St z) X) (a : St z) (b : X) (i : ℕ) : ℝ := sv (en_hc k c f j u e) *
  (hv (en_hk k s j u + if k = 0 then i else 0) ((if k = 0 then 0 else i) + en_ht k s j u) e (chg a - chg b) (fn (en_hq k j u)) *
    Jet.c (fn (en_hi j u)) (M (en_hs k s j u + i) (fn (en_hg k f j u e)) a b))

theorem hterm_sum (l : k = 1 ∧ s < rd_K ∧ c < 4 ∨ (k = 0 ∨ k = 2) ∧ s < rd_n ∧ c = 0) (hd : -62 ≤ chg a - chg b) (n : 0 < rd_n) :
    ∑ r ∈ range (en_hn k s j), ∑ i ∈ range (en_hl k (r / 2)), hterm k c s f j (r / 2) (r % 2) M a b i =
      Jet.c j ((rad k M s + (sv c : ℝ) • M (rd_n + s)) f a b) := by
  obtain ⟨rfl, l, -⟩ | ⟨rfl | rfl, l, rfl⟩ := l <;> simp only [Pi.add_apply, Pi.smul_apply, map_add, map_smul, rad]
  --> l : s < rd_K
  --> ⊢ ∑ r ∈ range (en_hn 1 s ↑j), ∑ i ∈ range (en_hl 1 (r / 2)), hterm 1 c s (↑f) (↑j) (r / 2) (r % 2) M a b i = (Jet.c j) (Out' M s f a b) + ↑(sv c) • (Jet.c j) (M (rd_n + s) f a b)
  · have (i : ℕ) := rule_ev_open (Nat.succ_ne_zero i)
    --> this : ∀ (i : ℕ) (m : ℤ) (k : ℕ), rule.ev i.succ m k = Jet.ofReal (rd_he i.succ m.natAbs k)
    have e (F : ℕ → ℝ) : ∑ i ∈ range rd_n, F i = ∑ i ∈ range (rd_n - 1), F (i + 1) + F 0 := by rw [← sum_range_succ', Nat.sub_add_cancel n]
    simp only [Out', c_jet, rule_ev_neg, e]
    --> ⊢ … = ∑ i ∈ range (rd_n - 1), (Jet.c j) (swp (rule.ev (i + 1) (chg a - chg b - Q j) s) * ![M (i + 1) 2 a b, M (i + 1) 1 a b, rd_r • M (i + 1) 2 a b - M (i + 1) 0 a b] f) + (Jet.c j) (swp (rule.ev 0 (chg a - chg b - Q j) s) * ![M 0 2 a b, M 0 1 a b, rd_r • M 0 2 a b - M 0 0 a b] f) + …
    fin_cases j <;> simp [en_hn, sum_range_succ, en_hl, e, hterm, en_hc, en_jet, en_hk, en_ht, en_hq, en_hi, en_hs, en_hg, en_sw, hv_ev hd l, hv_om, -rule_ev, this] <;>
      fin_cases f <;> simp [-rule_ev, mul_sub, mul_assoc] <;> ring
  --> l : s < rd_n
  --> ⊢ ∑ r ∈ range (en_hn 0 s ↑j), ∑ i ∈ range (en_hl 0 (r / 2)), hterm 0 0 s (↑f) (↑j) (r / 2) (r % 2) M a b i = (Jet.c j) (In rule M s f a b) + ↑(sv 0) • (Jet.c j) (M (rd_n + s) f a b)
  · simp only [en_hl, if_true, In, sum_comm (t := range rd_K), map_sum, sv_lit, Int.cast_zero, zero_smul, add_zero]
    --> ⊢ ∑ y ∈ range rd_K, ∑ x ∈ range (en_hn 0 s ↑j), hterm 0 0 s (↑f) (↑j) (x / 2) (x % 2) M a b y = ∑ x ∈ range rule.K, ∑ x_1, ∑ x_2, (Jet.c j) ((rule.fin f x_1 * (Jet.c x_2) (M x x_1 a b)) • (bas x_2 * rule.ev s (chg a - chg b - Q x_2) x))
    refine sum_congr rfl fun r hr => ?_
    --> r : ℕ;  hr : r ∈ range rule.K
    --> ⊢ ∑ x ∈ range (en_hn 0 s ↑j), hterm 0 0 s (↑f) (↑j) (x / 2) (x % 2) M a b r = ∑ x, ∑ x_1, (Jet.c j) ((rule.fin f x * (Jet.c x_1) (M r x a b)) • (bas x_1 * rule.ev s (chg a - chg b - Q x_1) r))
    obtain rfl | e := eq_or_ne s 0 <;> fin_cases j <;>
      simp [en_hn, sum_range_succ, hterm, en_hc, en_jet, en_hk, en_ht, en_hq, en_hi, en_hs, en_hg, hv_ev hd (mem_range.1 hr), Fin.sum_univ_succ, bas, -rule_ev, rule_ev_open, *] <;>
      fin_cases f <;> simp [rd_fin, -rule_ev] <;> ring
  --> l : s < rd_n
  --> ⊢ ∑ r ∈ range (en_hn 2 s ↑j), ∑ i ∈ range (en_hl 2 (r / 2)), hterm 2 0 s (↑f) (↑j) (r / 2) (r % 2) M a b i = (Jet.c j) (Cen M s f a b) + ↑(sv 0) • (Jet.c j) (M (rd_n + s) f a b)
  · fin_cases j <;> simp [en_hn, sum_range_succ, en_hl, hterm, en_hc, en_jet, en_hk, en_ht, en_hi, en_hs, en_hg, hv_om, Cen] <;> fin_cases f <;> simp <;> ring

def radOp (b p n S m k c : ℕ) (t : ℕ → ℕ) : Op := op b n S m t (fun w => en_hn k (en_s w) (en_j w)) id en_hv (en_had k c p n) n (en_sy k)
abbrev radKey (w a b : ℕ) : ℕ := en_kr (en_A w * 16 + a) + en_kc (en_B w * 16 + b)

variable [ok' : Ok]

theorem St.range (a : St z) : 38 ≤ en_lo a.cls ∧ en_lo a.cls + en_wd a.cls ≤ 100 ∧ 2 * en_wd a.cls < en_Ws ∧ type_of% a.ok := by simp [a.3.ok, a.ok, en_Ws]

theorem diff_le (a : St z) (b : X) : -62 ≤ chg a - chg b ∧ chg a - chg b ≤ 62 := by have := a.range; have := b.range; simp only [chg_eq]; omega
theorem Cell.coef (C : Cell z a.cls b.cls f) (h : k < rd_K + 4 ∧ t < rd_n + 3 ∧ p < 2 ∧ i < 4) (e : y = en_hy k t p i * en_Ws + en_hv (Eng.wd s a.cls b.cls f j)) :
    let key := radKey (Eng.wd s a.cls b.cls f j) a.pos b.pos
    Coef (en_coef y) key ∧ tm_H (en_coef y % 2 ^ 48 + key) = hv k t p (chg a - chg b) (fn i) := by
  intro key
  --> key : ℕ  ⊢ Coef (en_coef y) key ∧ tm_H (en_coef y % 2 ^ 48 + key) = hv k t p (chg a - chg b) (fn i)
  have ek := Eq.refl key; conv_rhs at ek => simp only [key, radKey, C.wd, en_kr, en_kc, St.ch, St.dm]
  --> ek : key = rd_chg a.cls a.pos - en_lo a.cls + (en_lo b.cls + en_wd b.cls - rd_chg b.cls b.pos)
  clear_value key
  have := a.range; have := b.range; have S := sizes.2.2.2
  --> this✝ : 38 ≤ en_lo a.cls ∧ en_lo a.cls + en_wd a.cls ≤ 100 ∧ 2 * en_wd a.cls < en_Ws ∧ en_lo a.cls ≤ rd_chg a.cls a.pos ∧ rd_chg a.cls a.pos ≤ en_lo a.cls + en_wd a.cls
  --> this : 38 ≤ en_lo b.cls ∧ en_lo b.cls + en_wd b.cls ≤ 100 ∧ 2 * en_wd b.cls < en_Ws ∧ en_lo b.cls ≤ rd_chg b.cls b.pos ∧ rd_chg b.cls b.pos ≤ en_lo b.cls + en_wd b.cls
  --> S : rd_K < 31 ∧ 0 < rd_n ∧ rd_n < 31
  simp only [en_hv, C.wd] at e; rw [← add_assoc, ← add_mul] at e
  --> e : y = (en_hy k t p i + (en_lo a.cls + 63 - (en_lo b.cls + en_wd b.cls))) * en_Ws + (en_wd a.cls + en_wd b.cls)
  generalize ex : en_hy .. + _ = x at e
  --> x : ℕ;  ex : en_hy k t p i + (en_lo a.cls + 63 - (en_lo b.cls + en_wd b.cls)) = x
  --> e : y = x * en_Ws + (en_wd a.cls + en_wd b.cls)
  have : k * (rd_n + 3) + t < (rd_K + 4) * (rd_n + 3) := by nlinarith only [h.1, h.2.1]
  have : (rd_K + 4) * (rd_n + 3) ≤ 4096 := by grw [S.1, S.2.2]; /-> ⊢ (31 + 4) * (31 + 3) ≤ 4096 -/ simp
  have X : x + key < en_pw ∧ x < 2 ^ 48 ∧ key < en_wd a.cls + en_wd b.cls + 1 ∧ (x + key) / 128 = x / 128 ∧ (x + key) / 256 = k * (rd_n + 3) + t ∧ x / 128 % 2 = p ∧
      (x + key) % 128 = (chg a - chg b - Q (fn i) + 64).toNat := by
    have p : chg a - chg b - Q (fn i) + 64 = ↑(1 + i / 2 - i % 2 + (en_lo a.cls + 63 - (en_lo b.cls + en_wd b.cls)) + key) := by
      simp only [ek, Q_eq, fn_val h.2.2.2, chg_eq]
      --> ⊢ ↑(rd_chg a.cls a.pos) - 64 - (↑(rd_chg b.cls b.pos) - 64) - (↑i % 2 - ↑i / 2) + 64 = ↑(… + (rd_chg a.cls a.pos - en_lo a.cls + (en_lo b.cls + en_wd b.cls - rd_chg b.cls b.pos)))
      push_cast [a.ok, b.ok, le_add_right (Nat.le_of_lt_succ (i.mod_lt two_pos)), show _ ≤ en_lo a.cls + 63 from b.range.2.1.trans (by linarith only [a.range.1])]; /-> ⊢ … = 1 + ↑i / 2 - ↑i % 2 + (↑(en_lo a.cls) + 63 - (↑(en_lo b.cls) + ↑(en_wd b.cls))) + (↑(rd_chg a.cls a.pos) - ↑(en_lo a.cls) + (↑(en_lo b.cls) + ↑(en_wd b.cls) - ↑(rd_chg b.cls b.pos))) -/ ring
    --> ⊢ x + key < en_pw ∧ x < 2 ^ 48 ∧ key < en_wd a.cls + en_wd b.cls + 1 ∧ (x + key) / 128 = x / 128 ∧ … ∧ x / 128 % 2 = p✝ ∧ …
    have q := diff_le a b; have r := (by decide : ∀ j, -1 ≤ Q j) (fn i); have hp := h.2.2.1
    --> q : -62 ≤ chg a - chg b ∧ chg a - chg b ≤ 62;  r : -1 ≤ Q (fn i);  hp : p✝ < 2
    have : key ≤ en_wd a.cls + en_wd b.cls := ek ▸ add_le_add (tsub_le_iff_left.2 a.ok.2) (by simp [add_comm (en_lo _), b.ok])
    simp only [p, Int.toNat_natCast, en_pw]; delta en_hy at ex; replace ex := (add_assoc ..).symm.trans ex; clear e ek S h ‹_ ∧ _ ∧ _ ∧ en_lo a.cls ≤ _ ∧ _› ‹_ ∧ _ ∧ _ ∧ en_lo b.cls ≤ _ ∧ _›
    --> ex : (k * (rd_n + 3) + t) * 256 + p✝ * 128 + (1 + i / 2 - i % 2 + …) = x
    --> ⊢ x + key < (rd_K + 4) * (rd_n + 3) * 256 ∧ x < 2 ^ 48 ∧ key < en_wd a.cls + en_wd b.cls + 1 ∧ (x + key) / 128 = x / 128 ∧ … ∧ x / 128 % 2 = p✝ ∧ (x + key) % 128 = 1 + i / 2 - i % 2 + (en_lo a.cls + 63 - (en_lo b.cls + en_wd b.cls)) + key
    generalize _ - _ + (_ - _ : ℕ) = u, k * _ = N at *
    --> u N : ℕ;  this : N + t < (rd_K + 4) * (rd_n + 3);  p : chg a - chg b - Q (fn i) + 64 = ↑(u + key)
    --> ex : (N + t) * 256 + p✝ * 128 + u = x
    --> ⊢ … ∧ x < 2 ^ 48 ∧ key < en_wd a.cls + en_wd b.cls + 1 ∧ (x + key) / 128 = x / 128 ∧ (x + key) / 256 = N + t ∧ x / 128 % 2 = p✝ ∧ (x + key) % 128 = u + key
    replace p : u + key < 128 := by zify; push_cast at p; /-> p : chg a - chg b - Q (fn i) + 64 = ↑u + ↑key  ⊢ ↑u + ↑key < 128 -/ linarith only [p, q.2, r]
    clear q r; and_intros <;> omega
  have l := X.1.le; have H := ok'.op.2.1 _ X.1
  --> l : x + key ≤ en_pw;  H : 0 < en_hm (x + key) ∧ |tm_H (x + key)| ≤ tm_mag (en_hm (x + key))
  simp only [en_coef, e, divmod x (show en_wd a.cls + en_wd b.cls < en_Ws by omega), show ∀ x, 281474976710656 * x = x * 2 ^ 48 from fun _ => mul_comm .., Coef, divmod _ X.2.1]
  --> ⊢ (x + key < tm_nH ∧ tm_zone (x + key) = tm_zone x ∧ |tm_H (x + key)| ≤ mg (en_top x (en_wd a.cls + en_wd b.cls + 1))) ∧ tm_H (x + key) = hv k t p (chg a - chg b) (fn i)
  refine ⟨⟨X.1.trans_le le_add_self, by simp [tm_zone, l, le_of_add_le_left l, X], H.2.trans (mag_eq ▸ le_mg H.1 (le_en_top X.2.2.1 _))⟩, ?_⟩
  --> ⊢ tm_H (x + key) = hv k t p (chg a - chg b) (fn i)
  simp only [tm_H, X, if_true, divmod _ h.2.1, hv]

theorem Has.had {t : ℕ → ℕ} (Z : Zone z b₀ n P w) (H : IsHad (radOp b₀ P n S m k c t) en_coef radKey U E) (hs : s < S)
    (l : k = 1 ∧ s < rd_K ∧ c < 4 ∨ (k = 0 ∨ k = 2) ∧ s < rd_n ∧ c = 0) (h : ∀ i, i < len k ∨ k = 1 ∧ i = rd_n + s → Has P w (t s) U i (M i)) (h0 : t s < 4 ∨ k = 1 ∧ Has P w 0 U 0 (M 0)) :
    Has P w (t s) E s (mask m (rad k M s + (sv c : ℝ) • M (rd_n + s))) := by
  obtain ⟨rfl, rfl⟩ := Z
  --> H : IsHad (radOp (en_start z + P) P n S m k c t) en_coef radKey U E
  --> h : ∀ (i : ℕ), i < len k ∨ k = 1 ∧ i = rd_n + s → Has P n (t s) U i (M i)
  --> h0 : t s < 4 ∨ k = 1 ∧ Has P n 0 U 0 (M 0)
  --> ⊢ Has P n (t s) E s (mask m (rad k M s + ↑(sv c) • M (rd_n + s)))
  have S := sizes.2.2.2
  --> hs : s < S✝;  H : IsHad (radOp (en_start z + P) P n S✝ m k c t) en_coef radKey U E
  --> S : rd_K < 31 ∧ 0 < rd_n ∧ rd_n < 31
  refine .intro ⟨hs, by omega⟩ (.mask (.add (.rad (fun i l => (h i (.inl l)).2) (by omega)) ?_) _) fun {o A B f} j W C io on v _ => ?_
  --> ⊢ Mir (↑(sv c) • M (rd_n + s))
  · obtain l | l := l; exact (h _ (.inr ⟨l.1, rfl⟩)).2.smul _; /-> l : (k = 0 ∨ k = 2) ∧ s < rd_n ∧ c = 0 -/ cases z <;> simp [l.2, Mir]
  --> o A B : ℕ;  f : Fin 3;  j : Fin 4;  W : Win z P n A;  C : Cell z A B f
  --> io : (shape (en_start z + P) n S✝).At o (wd s A B ↑f ↑j) (rd_sz A) (rd_sz B)
  --> on : en_on 0 (t s) (wd s A B ↑f ↑j) = 1;  v : en_tri (t s % 4) A B ≠ 0 ∧ (t s < 4 ∨ t s = 12 ∧ j = 3)
  --> x✝ : z = 0 ∨ o = lid P n s A B ↑f ↑j
  --> ⊢ Encl E o (rd_sz A) (rd_sz B) (tile (mask m (rad k M s + ↑(sv c) • M (rd_n + s))) A B f j)
  generalize ed : radOp .. = d at H
  --> d : Op;  ed : radOp (en_start z + P) P n S✝ m k c t = d;  H : IsHad d en_coef radKey U E
  let w := wd s A B f j
  have runs : d.runs w = if en_on m (t s) w = 1 then en_hn k s j else 0 := by simp only [← ed, radOp, op, C.wd, w]
  have run {r} (hr : r < en_hn k s j) : let q := d.z w r; tm_len q = en_hl k (r / 2) ∧ q % 16 < 4 ∧ ∀ i < en_hl k (r / 2),
      let x := tm_x q + i * d.sx; let y := en_coef (tm_y q + i * d.sy)
      (2 ≤ q % 16 → Encl U x (rd_sz A) (rd_sz B) (at' (M (x / n)) (glob z P n x))) ∧ ∀ a b, a.cls = A → b.cls = B → Coef y (radKey w a.pos b.pos) ∧
        sv (q % 16) * (tm_H (y % 2 ^ 48 + radKey w a.pos b.pos) * at' (M (x / n)) (glob z P n x) a.pos b.pos) = hterm k c s f j (r / 2) (r % 2) M a b i := by
    simp only [← ed, radOp, op, Op.z, en_had, id, w, C.wd]
    replace hr : r / 2 ≤ j ∨ k = 1 := by unfold en_hn at hr; clear v h0; /-> hr : r < (if k = 0 ∧ s ≠ 0 then 2 else 2 * ↑j + 2) + k % 2 -/ split at hr <;> omega
    have he := r.mod_lt two_pos
    --> he : r % 2 < 2  ⊢ (long)
    generalize r / 2 = u, r % 2 = e at hr he
    --> u e : ℕ;  hr : u ≤ ↑j ∨ k = 1;  he : e < 2  ⊢ (long)
    obtain ⟨g, eg, D⟩ : ∃ g : Fin 3, en_hg k f j u e = g ∧ (g = 1 ↔ f = 1) := by unfold en_hg; /-> ⊢ ∃ g, (if u ≤ ↑j ∧ (e + k) % 2 = 1 then 2 - ↑f else ↑f) = ↑g ∧ (g = 1 ↔ f = 1) -/ split <;> fin_cases f <;> decide
    replace D : Cell z A B g := ⟨C.1, C.2, by simpa only [ok, D] using C.3⟩
    obtain ⟨i, ei⟩ : ∃ i : Fin 4, en_hi j u = i := ⟨⟨en_hi j u, by unfold en_hi; split <;> omega⟩, rfl⟩
    have hc : en_hc k c f j u e < 4 := by unfold en_hc; clear * - l he; /-> ⊢ (if ↑j < u then c else if en_jet u ↑j = 0 ∨ e = 1 ∧ ↑f ≠ if k = 0 then 0 else 2 then 0 else 2 + if k = 0 then e else if k = 1 then ↑f / 2 - e else 0) < 4 -/ split_ifs <;> omega
    simp only [eg, ei, z_eq (m := en_hl k u) hc (by unfold en_hl; split_ifs <;> omega) (W.fits (s := en_hs k s j u) D i (by unfold en_hs; split_ifs <;> omega)), sgn_lt hc, true_and]
    intro p hp
    --> p : ℕ;  hp : p < en_hl k u  ⊢ (long)
    rw [add_right_comm, ← add_mul, ← lid]; simp only [W.slot D]
    have : (en_hs k s j u + p < len k ∨ k = 1 ∧ en_hs k s j u + p = rd_n + s) ∧ (k = 1 → i = j ∨ en_hs k s j u + p = 0) := by
      unfold en_hs len; unfold en_hl at hp; unfold en_hi at ei; clear * - hp ei hr l S; /-> ei : (if ↑j < u then ↑j else ↑j - u) = ↑i;  hp : p < if k = 0 then rd_K else if k = 1 ∧ u = 0 then rd_n else 1  ⊢ (((if ↑j < u then rd_n + s else if k = 2 then s else 0) + p < if k = 0 then rd_K else rd_n) ∨ k = 1 ∧ (if ↑j < u then rd_n + s else if k = 2 then s else 0) + p = rd_n + s) ∧ (k = 1 → i = j ∨ (if ↑j < u then rd_n + s else if k = 2 then s else 0) + p = 0) -/ grind
    refine ⟨fun n => ?_, ?_⟩
    --> h : ∀ (i : ℕ), i < len k ∨ k = 1 ∧ i = rd_n + s → Has P n✝ (t s) U i (M i)
    --> h0 : t s < 4 ∨ k = 1 ∧ Has P n✝ 0 U 0 (M 0);  W : Win z P n✝ A
    --> io : (shape (en_start z + P) n✝ S✝).At o (wd s A B ↑f ↑j) (rd_sz A) (rd_sz B)
    --> x✝ : z = 0 ∨ o = lid P n✝ s A B ↑f ↑j;  ed : radOp (en_start z + P) P n✝ S✝ m k c t = d
    --> n : 2 ≤ en_sgn (en_hc k c (↑f) (↑j) u e) (en_loc A B ↑g ↑i - 4 * P)
    --> ⊢ Encl U (lid P n✝ (en_hs k s (↑j) u + p) A B ↑g ↑i) (rd_sz A) (rd_sz B) (at' (M (en_hs k s (↑j) u + p)) (id' z (en_hs k s (↑j) u + p) A B ↑g ↑i))
    · replace n := right_ne_zero_of_mul (sv_sgn ▸ sv_ne n); rw [(W.loc D i).2.2.2] at n
      --> n : sv (en_loc A B ↑g ↑i % 4) ≠ 0
      have a := (h _ this.1).get W D i v.1
      --> a : t s < 4 ∨ t s = 12 ∧ i = 3 → sv (en_loc A B ↑g ↑i % 4) ≠ 0 → Encl U (lid P n✝ (en_hs k s (↑j) u + p) A B ↑g ↑i) (rd_sz A) (rd_sz B) (at' (M (en_hs k s (↑j) u + p)) (id' z (en_hs k s (↑j) u + p) A B ↑g ↑i))
      obtain e | ⟨e, h⟩ := h0; /-> he : e✝ < 2;  eg : en_hg k (↑f) (↑j) u e✝ = ↑g;  hc : en_hc k c (↑f) (↑j) u e✝ < 4;  e : t s < 4 -/ exact a (.inl e) n
      --> he : e✝ < 2;  eg : en_hg k (↑f) (↑j) u e✝ = ↑g;  hc : en_hc k c (↑f) (↑j) u e✝ < 4;  e : k = 1
      --> h : Has P n✝ 0 U 0 (M 0)
      obtain e | e := this.2 e; /-> he : e✝¹ < 2;  eg : en_hg k (↑f) (↑j) u e✝¹ = ↑g;  hc : en_hc k c (↑f) (↑j) u e✝¹ < 4;  e : i = j -/ exacts [a (e ▸ v.2) n, e ▸ h.get' W D i n]
    rintro a b rfl rfl
    --> a : St z;  b : X;  W : Win z P n a.cls;  C : Cell z a.cls b.cls f
    --> io : (shape (en_start z + P) n S✝).At o (wd s a.cls b.cls ↑f ↑j) (rd_sz a.cls) (rd_sz b.cls)
    --> on : en_on 0 (t s) (wd s a.cls b.cls ↑f ↑j) = 1
    --> v : en_tri (t s % 4) a.cls b.cls ≠ 0 ∧ (t s < 4 ∨ t s = 12 ∧ j = 3)
    --> x✝ : z = 0 ∨ o = lid P n s a.cls b.cls ↑f ↑j;  D : Cell z a.cls b.cls g  ⊢ (long)
    refine (C.coef ?_ ?_).imp_right fun e => by rw [hterm, ← e, eg, ei, fn_coe, fn_coe, (h _ this.1).2.at D (en_hs k s j u + p), sv_sgn, (W.loc D i).2.2.2]; push_cast; ring
    --> ⊢ (en_hk k s (↑j) u + if k = 0 then p else 0) < rd_K + 4 ∧ (if k = 0 then 0 else p) + en_ht k s (↑j) u < rd_n + 3 ∧ e < 2 ∧ en_hq k (↑j) u < 4
    · unfold en_hk en_ht en_hq; unfold en_hl at hp; clear * - hp he l hr S; /-> hp : p < if k = 0 then rd_K else if k = 1 ∧ u = 0 then rd_n else 1  ⊢ ((if ↑j < u then rd_K else if k = 0 then 0 else if k = 1 then s else rd_K + u) + if k = 0 then p else 0) < rd_K + 4 ∧ ((if k = 0 then 0 else p) + if ↑j < u then 0 else if k = 0 then s + 3 - u else if k = 1 then 3 - en_sw u else s + 3) < rd_n + 3 ∧ e < 2 ∧ (if k = 0 then ↑j - u else ↑j) < 4 -/ grind
    --> ⊢ en_hy (en_hk k s (↑j) u) (en_ht k s (↑j) u) e (en_hq k (↑j) u) * en_Ws + en_hv (wd s a.cls b.cls ↑f ↑j) + p * en_sy k = en_hy (en_hk k s (↑j) u + if k = 0 then p else 0) ((if k = 0 then 0 else p) + en_ht k s (↑j) u) e (en_hq k (↑j) u) * en_Ws + en_hv (wd s a.cls b.cls ↑f ↑j)
    delta en_hy en_sy; /-> ⊢ ((en_hk k s (↑j) u * (rd_n + 3) + en_ht k s (↑j) u) * 256 + e * 128 + (1 + en_hq k (↑j) u / 2 - en_hq k (↑j) u % 2)) * en_Ws + en_hv (wd s a.cls b.cls ↑f ↑j) + p * ((if k = 0 then rd_n + 3 else 1) * 256 * en_Ws) = ((… * (rd_n + 3) + …) * 256 + e * 128 + (1 + en_hq k (↑j) u / 2 - en_hq k (↑j) u % 2)) * en_Ws + en_hv (wd s a.cls b.cls ↑f ↑j) -/ split <;> ring
  have e := H.encl (show d.At o w (rd_sz A) (rd_sz B) from ed ▸ io) (fun o => at' (M (o / n)) (glob z P n o)) fun r hr i hi n => by
    --> h : ∀ (i : ℕ), i < len k ∨ k = 1 ∧ i = rd_n + s → Has P n✝ (t s) U i (M i)
    --> h0 : t s < 4 ∨ k = 1 ∧ Has P n✝ 0 U 0 (M 0);  W : Win z P n✝ A
    --> io : (shape (en_start z + P) n✝ S✝).At o (wd s A B ↑f ↑j) (rd_sz A) (rd_sz B)
    --> x✝ : z = 0 ∨ o = lid P n✝ s A B ↑f ↑j;  ed : radOp (en_start z + P) P n✝ S✝ m k c t = d
    --> run : ∀ {r : ℕ}, r < en_hn k s ↑j → let q := d.z w r; tm_len q = en_hl k (r / 2) ∧ q % 16 < 4 ∧ ∀ i < en_hl k (r / 2), let x := tm_x q + i * d.sx; let y := en_coef (tm_y q + i * d.sy); (2 ≤ q % 16 → Encl U x (rd_sz A) (rd_sz B) (at' (M (x / n✝)) (glob z P n✝ x))) ∧ ∀ (a : St z) (b : X), a.cls = A → b.cls = B → Coef y (radKey w a.pos b.pos) ∧ ↑(sv (q % 16)) * (… * at' (M (x / n✝)) (glob z P n✝ x) a.pos b.pos) = …
    --> r : ℕ;  hr : r < d.runs w;  i : ℕ;  hi : i < tm_len (d.z w r);  n : 2 ≤ d.z w r % 16
    --> ⊢ (fun s x y => s < 4 ∧ Encl U x (rd_sz A) (rd_sz B) (at' (M (x / n✝)) (glob z P n✝ x)) ∧ ∀ a < rd_sz A, ∀ b < rd_sz B, Coef (en_coef y) (radKey w a b)) (d.z w r % 16) (tm_x (d.z w r) + i * d.sx) (tm_y (d.z w r) + i * d.sy)
    rw [runs] at hr; split at hr; swap; /-> h✝ : ¬en_on m (t s) w = 1;  hr : r < 0  ⊢ d.z w r % 16 < 4 ∧ Encl U (tm_x (d.z w r) + i * d.sx) (rd_sz A) (rd_sz B) (at' (M ((tm_x (d.z w r) + i * d.sx) / n✝)) (glob z P n✝ (tm_x (d.z w r) + i * d.sx))) ∧ ∀ a < rd_sz A, ∀ b < rd_sz B, Coef (en_coef (tm_y (d.z w r) + i * d.sy)) (radKey w a b) -/ cases hr
    --> h✝ : en_on m (t s) w = 1;  hr : r < en_hn k s ↑j
    --> ⊢ d.z w r % 16 < 4 ∧ Encl U (tm_x (d.z w r) + i * d.sx) (rd_sz A) (rd_sz B) (at' (M ((tm_x (d.z w r) + i * d.sx) / n✝)) (glob z P n✝ (tm_x (d.z w r) + i * d.sx))) ∧ ∀ a < rd_sz A, ∀ b < rd_sz B, Coef (en_coef (tm_y (d.z w r) + i * d.sy)) (radKey w a b)
    obtain ⟨a, b, c⟩ := run hr
    --> l : k = 1 ∧ s < rd_K ∧ c✝ < 4 ∨ (k = 0 ∨ k = 2) ∧ s < rd_n ∧ c✝ = 0
    --> ed : radOp (en_start z + P) P n✝ S✝ m k c✝ t = d
    --> run : ∀ {r : ℕ}, r < en_hn k s ↑j → let q := d.z w r; tm_len q = en_hl k (r / 2) ∧ q % 16 < 4 ∧ ∀ i < en_hl k (r / 2), let x := tm_x q + i * d.sx; let y := en_coef (tm_y q + i * d.sy); … ∧ ∀ (a : St z) (b : X), a.cls = A → b.cls = B → Coef y (radKey w a.pos b.pos) ∧ … = hterm k c✝ s (↑f) (↑j) (r / 2) (r % 2) M a b i
    --> a : tm_len (d.z w r) = en_hl k (r / 2);  b : d.z w r % 16 < 4
    specialize c i (a ▸ hi)
    --> c : let x := tm_x (d.z w r) + i * d.sx; let y := en_coef (tm_y (d.z w r) + i * d.sy); (2 ≤ d.z w r % 16 → Encl U x (rd_sz A) (rd_sz B) (at' (M (x / n✝)) (glob z P n✝ x))) ∧ ∀ (a : St z) (b : X), a.cls = A → b.cls = B → Coef y (radKey w a.pos b.pos) ∧ ↑(sv (d.z w r % 16)) * (tm_H (y % 2 ^ 48 + radKey w a.pos b.pos) * at' (M (x / n✝)) (glob z P n✝ x) a.pos b.pos) = hterm k c✝ s (↑f) (↑j) (r / 2) (r % 2) M a b i
    exact ⟨b, c.1 n, C.all fun a b x y => (c.2 a b x y).1⟩
  --> e : Encl E o (rd_sz A) (rd_sz B) fun a b => ↑(sv (d.mask w a b % 4)) * d.sum w fun x y => tm_H (en_coef y % 2 ^ 48 + radKey w a b) * at' (M (x / n)) (glob z P n x) a b
  rw [show d.mask = en_mask m from ed ▸ rfl] at e
  --> e : Encl E o (rd_sz A) (rd_sz B) fun a b => ↑(sv (en_mask m w a b % 4)) * …
  refine C.masked on e fun a b x y on => ?_
  --> a : St z;  b : X;  x : a.cls = A;  y : b.cls = B;  on : en_on m (t s) (wd s A B ↑f ↑j) = 1
  --> ⊢ (d.sum w fun x y => tm_H (en_coef y % 2 ^ 48 + radKey w a.pos b.pos) * at' (M (x / n)) (glob z P n x) a.pos b.pos) = (Jet.c j) (… f a b)
  rw [← hterm_sum l (diff_le a b).1 S.2.1, Op.sum, runs, if_pos on]
  --> ⊢ ∑ r ∈ range (en_hn k s ↑j), ∑ i ∈ range (tm_len (d.z w r)), ↑(sv (d.z w r % 16)) * (tm_H (en_coef (tm_y (d.z w r) + i * d.sy) % 2 ^ 48 + radKey w a.pos b.pos) * at' (M ((tm_x (d.z w r) + i * d.sx) / n)) (glob z P n (tm_x (d.z w r) + i * d.sx)) a.pos b.pos) = ∑ r ∈ range (en_hn k s ↑j), ∑ i ∈ range (en_hl k (r / 2)), hterm k c s (↑f) (↑j) (r / 2) (r % 2) M a b i
  refine sum_congr rfl fun r hr => ?_
  --> r : ℕ;  hr : r ∈ range (en_hn k s ↑j)
  --> ⊢ ∑ i ∈ range (tm_len (d.z w r)), ↑(sv (d.z w r % 16)) * (tm_H (en_coef (tm_y (d.z w r) + i * d.sy) % 2 ^ 48 + radKey w a.pos b.pos) * at' (M ((tm_x (d.z w r) + i * d.sx) / n)) (glob z P n (tm_x (d.z w r) + i * d.sx)) a.pos b.pos) = ∑ i ∈ range (en_hl k (r / 2)), hterm k c s (↑f) (↑j) (r / 2) (r % 2) M a b i
  obtain ⟨l, -, c⟩ := run (mem_range.1 hr)
  --> l✝ : k = 1 ∧ s < rd_K ∧ c✝ < 4 ∨ (k = 0 ∨ k = 2) ∧ s < rd_n ∧ c✝ = 0
  --> ed : radOp (en_start z + P) P n S✝ m k c✝ t = d
  --> run : ∀ {r : ℕ}, r < en_hn k s ↑j → let q := d.z w r; tm_len q = en_hl k (r / 2) ∧ q % 16 < 4 ∧ ∀ i < en_hl k (r / 2), let x := tm_x q + i * d.sx; let y := en_coef (tm_y q + i * d.sy); … ∧ ∀ (a : St z) (b : X), a.cls = A → b.cls = B → Coef y (radKey w a.pos b.pos) ∧ … = hterm k c✝ s (↑f) (↑j) (r / 2) (r % 2) M a b i
  --> l : tm_len (d.z w r) = en_hl k (r / 2)
  --> ⊢ … = ∑ i ∈ range (en_hl k (r / 2)), hterm k c✝ s (↑f) (↑j) (r / 2) (r % 2) M a b i
  exact sum_congr (congrArg _ l) fun i h => ((c i (mem_range.1 h)).2 a b x y).2

theorem Has.rad (Z : Zone z b₀ n P w) (H : IsHad (radOp b₀ P n rd_n m k 0 fun _ => t) en_coef radKey U E) (l : (k = 0 ∨ k = 2) ∧ t < 4) (h : ∀ i < len k, Has P w t U i (M i))
    (s) (hs : s < rd_n) : Has P w t E s (mask m (rad k M s)) := by
  simpa using Has.had Z H hs (.inr ⟨l.1, hs, rfl⟩) (fun i _ => h i (by omega)) (.inl l.2)

theorem Has.out (Z : Zone z b₀ n P w) (H : IsHad (radOp b₀ P n rd_K 0 1 c fun _ => t) en_coef radKey (U.cat (rd_n * n) V) E) (l : c < 4) (h : ∀ i < rd_n, Has P w t U i (M i))
    (h0 : t < 4 ∨ Has P w 0 U 0 (M 0)) (hs : s < rd_K) {N} (k : Has P w t V s N) : Has P w t E s (Out' M s + (sv c : ℝ) • N) := by
  have a {t i} (l : i < rd_n) (h : Has P w t U i (M i)) : Has P w t (U.cat (rd_n * n) V) i (if i < rd_n then M i else N) := by
    rw [if_pos l, Z.2]; /-> ⊢ Has P w t (U.cat (rd_n * w) V) i (M i) -/ exact h.left l
  refine (Has.had (M := fun i => if i < rd_n then M i else N) Z H hs (.inl ⟨rfl, hs, l⟩) ?_ (h0.imp_right fun h => ⟨rfl, a (nth% sizes 4) h⟩)).congr ?_
  --> ⊢ ∀ (i : ℕ), i < len 1 ∨ 1 = 1 ∧ i = rd_n + s → Has P w t (U.cat (rd_n * n) V) i (if i < rd_n then M i else N)
  · rintro i (l | ⟨-, rfl⟩); /-> i : ℕ;  l : i < len 1 -/ exact a l (h i l)
    --> ⊢ Has P w t (U.cat (rd_n * n) V) (rd_n + s) (if rd_n + s < rd_n then M (rd_n + s) else N)
    rw [if_neg (by simp), Z.2]; /-> ⊢ Has P w t (U.cat (rd_n * w) V) (rd_n + s) N -/ exact k.right (by have := sizes; /-> this : 0 < rd_nc ∧ rd_nc ≤ en_na ∧ en_na < 1024 ∧ rd_K < 31 ∧ 0 < rd_n ∧ rd_n < 31  ⊢ rd_n + s < 63 -/ omega)
  --> ⊢ mask 0 (Eng.rad 1 (fun i => if i < rd_n then M i else N) s + ↑(sv c) • if rd_n + s < rd_n then M (rd_n + s) else N) = Out' M s + ↑(sv c) • N
  rw [mask_zero, if_neg (by simp), Eng.rad]; unfold Out'; congr! 7 with f a b j t l; simp only [mem_range.1 l, if_true]

end
end Eng
end

section -- Eng.Weigh
/-! Copies and weights. -/
namespace Eng
noncomputable section
open Numerics Finset
open Tm hiding fro
open Red hiding St
set_option maxHeartbeats 400000

variable {z A B n s m k S b₀ g d e half : ℕ} {f : Fin 3} {j : Fin 4} {E U : Store} {M N : Mat (St z) X}

abbrev IsOne (b n S m : ℕ) (Z : ℕ → ℕ) := IsHad (op b n S m (fun _ => 0) (fun _ => 1) Z (fun _ => 0) (fun _ u _ => u) 1 1) fun y => 281474976710656 * y + en_pw

theorem P_eq (k) : en_P k = 2 ^ (k / 256 - 512 : ℝ) := by simp [en_P, Real.rpow_def_of_pos]
@[simp] theorem P_one : en_P 131072 = 1 := by norm_num [P_eq]
theorem P_pos (k) : 0 < en_P k := Real.exp_pos _
theorem P_le : en_P k ≤ en_P n ↔ k ≤ n := by simp [P_eq, div_le_div_iff_of_pos_right]
theorem P_mul (h : k + n ≤ m + 131072) : en_P k * en_P n ≤ en_P m := by
  simp only [P_eq, ← Real.rpow_add two_pos]; gcongr 1; simp; rify at h; /-> h : ↑k + ↑n ≤ ↑m + 131072  ⊢ ↑k / 256 - 512 + (↑n / 256 - 512) ≤ ↑m / 256 - 512 -/ linarith
theorem mag_P (k) : mag k = en_P (4 * k) := by rw [P_eq, mag]; push_cast; /-> ⊢ 2 ^ (↑k / 64 - 512) = 2 ^ (4 * ↑k / 256 - 512) -/ ring_nf

def W (g : ℕ) (a : X) (d : ℕ) : ℝ := en_P (en_wk g a.no d)
def wt (half g : ℕ) (f : Fin 3) (b : X) (d : ℕ) : ℝ :=
  if half = 0 then W g b d else en_P ((131073 + en_wk g b.no d - if f.1 = 1 then en_lsp (spin b) else 0) / 2)
def wei (half g k : ℕ) (M : Mat (St z) X) : Mat (St z) X := fun f a b => jet fun j => wt half g f b (dg j k f a b) * Jet.c j (M f a b)

variable [ok' : Ok]

theorem Has.one {F key} (Z : Zone z b₀ n) (H : IsOne b₀ n S m F key U E) (l : s < S ∧ s < 63) (k : Mir M)
    (h : ∀ {A B f} (j : Fin 4), Cell z A B f → ∃ c i u y T, F (wd s A B f j) = en_z n c 1 i u y ∧ c < 4 ∧ i * n + u / 4 < 67108864 ∧
      (sv (u % 4) ≠ 0 → Encl U (i * n + u / 4) (rd_sz A) (rd_sz B) T) ∧ ∀ a b, a.cls = A → b.cls = B → let k := 112640 + key (wd s A B f j) a.pos b.pos
        (k < 141312 ∧ k ≤ 4 * y) ∧ Jet.c j (M f a b) = sv c * en_P k * (sv (u % 4) * T a.pos b.pos)) : Is 0 E s (mask m M) := by
  obtain ⟨rfl, rfl⟩ := Z
  --> h : ∀ {A B : ℕ} {f : Fin 3} (j : Fin 4), Cell z A B f → ∃ c i u y T, F (wd s A B ↑f ↑j) = en_z (en_step z) c 1 i u y ∧ c < 4 ∧ i * en_step z + u / 4 < 67108864 ∧ (sv (u % 4) ≠ 0 → Encl U (i * en_step z + u / 4) (rd_sz A) (rd_sz B) T) ∧ …
  --> H : IsOne (en_start z + 0) (en_step z) S m F key U E
  refine .intro l (k.mask m) fun j _ C o on _ _ => ?_
  --> f✝ : Fin 3;  j : Fin 4;  x✝² : Win z 0 (en_step z) A✝;  C : Cell z A✝ B✝ f✝
  --> o : (shape (en_start z + 0) (en_step z) S).At o✝ (wd s A✝ B✝ ↑f✝ ↑j) (rd_sz A✝) (rd_sz B✝)
  --> on : en_on 0 0 (wd s A✝ B✝ ↑f✝ ↑j) = 1;  x✝¹ : en_tri (0 % 4) A✝ B✝ ≠ 0 ∧ (0 < 4 ∨ 0 = 12 ∧ j = 3)
  --> x✝ : z = 0 ∨ o✝ = lid 0 (en_step z) s A✝ B✝ ↑f✝ ↑j
  --> ⊢ Encl E o✝ (rd_sz A✝) (rd_sz B✝) (tile (mask m M) A✝ B✝ f✝ j)
  obtain ⟨c, i, u, y, T, e, hc, l, k, h⟩ := h j C
  --> c i u y : ℕ;  T : Tile;  e : F (wd s A✝ B✝ ↑f✝ ↑j) = en_z (en_step z) c 1 i u y;  hc : c < 4
  --> l : i * en_step z + u / 4 < 67108864
  --> k : sv (u % 4) ≠ 0 → Encl U (i * en_step z + u / 4) (rd_sz A✝) (rd_sz B✝) T
  --> h : ∀ (a : St z) (b : X), a.cls = A✝ → b.cls = B✝ → let k := 112640 + key (wd s A✝ B✝ ↑f✝ ↑j) a.pos b.pos; (k < 141312 ∧ k ≤ 4 * y) ∧ (Jet.c j) (M f✝ a b) = …
  replace e := e ▸ z_eq (m := 1) hc (by simp) l y
  --> e : F (wd s A✝ B✝ ↑f✝ ↑j) % 16 = en_sgn c u ∧ tm_len (F (wd s A✝ B✝ ↑f✝ ↑j)) = 1 ∧ tm_x (F (wd s A✝ B✝ ↑f✝ ↑j)) = i * en_step z + u / 4 ∧ tm_y (F (wd s A✝ B✝ ↑f✝ ↑j)) = y
  have D := mul_comm y _ ▸ divmod y (show en_pw < 281474976710656 by grw [en_pw, nth% sizes 3, sizes.2.2.2.2.2]; /-> ⊢ (31 + 4) * (31 + 3) * 256 ≤ 281474976710656 -/ simp)
  --> D : (281474976710656 * y + en_pw) / 281474976710656 = y ∧ (281474976710656 * y + en_pw) % 281474976710656 = en_pw
  have ew := congrArg (· % 281474976710656) D.2.symm; rw [Nat.mod_mod, D.2] at ew
  --> ew : en_pw % 281474976710656 = en_pw
  refine C.masked on (H.encl o (fun _ => T) fun r _ i => ?_) fun a b x y on => ?_ <;> simp only [op, Op.z, Op.sum, e, Coef, Nat.reducePow, Nat.lt_one_iff]
  --> l : i✝ * en_step z + u / 4 < 67108864
  --> k : sv (u % 4) ≠ 0 → Encl U (i✝ * en_step z + u / 4) (rd_sz A✝) (rd_sz B✝) T
  --> e : … ∧ tm_len (F (wd s A✝ B✝ ↑f✝ ↑j)) = 1 ∧ tm_x (F (wd s A✝ B✝ ↑f✝ ↑j)) = i✝ * en_step z + u / 4 ∧ tm_y (F (wd s A✝ B✝ ↑f✝ ↑j)) = y
  --> r : ℕ
  --> x✝ : r < (op (en_start z + 0) (en_step z) S m (fun x => 0) (fun x => 1) F (fun x => 0) (fun x u x_1 => u) 1 1).runs (wd s A✝ B✝ ↑f✝ ↑j)
  --> ⊢ (long)
  · rintro rfl n
    --> l : i * en_step z + u / 4 < 67108864
    --> k : sv (u % 4) ≠ 0 → Encl U (i * en_step z + u / 4) (rd_sz A✝) (rd_sz B✝) T
    --> e : … ∧ tm_len (F (wd s A✝ B✝ ↑f✝ ↑j)) = 1 ∧ tm_x (F (wd s A✝ B✝ ↑f✝ ↑j)) = i * en_step z + u / 4 ∧ tm_y (F (wd s A✝ B✝ ↑f✝ ↑j)) = y
    --> n : 2 ≤ en_sgn c u  ⊢ (long)
    refine ⟨sgn_lt hc, k (right_ne_zero_of_mul (sv_sgn ▸ sv_ne n)), C.all fun a b x y => ?_⟩
    --> h : ∀ (a : St z) (b : X), a.cls = A✝ → b.cls = B✝ → let k := …; (k < 141312 ∧ k ≤ 4 * y✝) ∧ …
    --> e : … ∧ tm_len (F (wd s A✝ B✝ ↑f✝ ↑j)) = 1 ∧ … ∧ tm_y (F (wd s A✝ B✝ ↑f✝ ↑j)) = y✝
    --> D : (281474976710656 * y✝ + en_pw) / 281474976710656 = y✝ ∧ (281474976710656 * y✝ + en_pw) % 281474976710656 = en_pw
    --> a : St z;  b : X;  x : a.cls = A✝;  y : b.cls = B✝  ⊢ (long)
    have := (h a b x y).1
    --> this : 112640 + key (wd s A✝ B✝ ↑f✝ ↑j) a.pos b.pos < 141312 ∧ 112640 + key (wd s A✝ B✝ ↑f✝ ↑j) a.pos b.pos ≤ 4 * y✝
    --> ⊢ (long)
    refine ⟨by unfold tm_nH; omega, by simp [tm_zone, ew], le_trans ?_ (le_mg (by omega) le_rfl)⟩
    --> ⊢ |tm_H ((281474976710656 * (y✝ + 0 * 1) + en_pw) % 281474976710656 + key (wd s A✝ B✝ ↑f✝ ↑j) a.pos b.pos)| ≤ mag ((281474976710656 * (y✝ + 0 * 1) + en_pw) / 281474976710656)
    simp [D, ew, tm_H, abs_of_pos (P_pos _), mag_P, P_le, this]
  --> h : ∀ (a : St z) (b : X), a.cls = A✝ → b.cls = B✝ → let k := …; (k < 141312 ∧ k ≤ 4 * y✝) ∧ …
  --> e : … ∧ tm_len (F (wd s A✝ B✝ ↑f✝ ↑j)) = 1 ∧ … ∧ tm_y (F (wd s A✝ B✝ ↑f✝ ↑j)) = y✝
  --> D : (281474976710656 * y✝ + en_pw) / 281474976710656 = y✝ ∧ (281474976710656 * y✝ + en_pw) % 281474976710656 = en_pw
  --> a : St z;  b : X;  x : a.cls = A✝;  y : b.cls = B✝;  on : en_on m 0 (wd s A✝ B✝ ↑f✝ ↑j) = 1
  --> ⊢ ∑ x ∈ range (if en_on m 0 (wd s A✝ B✝ ↑f✝ ↑j) = 1 then 1 else 0), ∑ x ∈ range 1, ↑(sv (en_sgn c u)) * (tm_H ((281474976710656 * (y✝ + x * 1) + en_pw) % 281474976710656 + key (wd s A✝ B✝ ↑f✝ ↑j) a.pos b.pos) * T a.pos b.pos) = (Jet.c j) (M f✝ a b)
  simp [on, ew, (h a b x y).2, tm_H, sv_sgn]; /-> ⊢ ↑(sv c) * ↑(sv (u % 4)) * (en_P (112640 + key (wd s A✝ B✝ ↑f✝ ↑j) a.pos b.pos) * T a.pos b.pos) = ↑(sv c) * en_P (112640 + key (wd s A✝ B✝ ↑f✝ ↑j) a.pos b.pos) * (↑(sv (u % 4)) * T a.pos b.pos) -/ ring

theorem wx_le {lo hi} (hg : g < en_ng + 14) (a : X) (h : lo ≤ d ∧ d ≤ hi ∧ hi ≤ lc_nd) : en_wx g d a.no ≤ en_wr g a.cls lo hi :=
  (((nth% ok'.op 3) g hg _ a.3.lt _ a.4 d (by omega)).2 lo (by omega) hi (by omega)).resolve_left (by omega)
theorem W_bar (hg : g < en_ng) (a : X) : W g (bar a) = W g a :=
  funext fun d => congr(en_P (_ + $(((nth% ok'.op 3) g (by omega) _ a.3.lt _ a.4 (min d lc_nd) (by omega)).1)))
theorem wk_le (hg : g < en_ng + 14) (a : St z) (b c : X) : en_wk g c.no (dg j k f a b) ≤ en_wtop g c.cls a.cls b.cls j (2 * k + f) := by
  have := near_far a b j
  --> this : en_near a.cls b.cls ↑j ≤ (chg a - chg b - Q j).natAbs ∧ (chg a - chg b - Q j).natAbs ≤ en_far a.cls b.cls ↑j
  refine add_le_add (Nat.mul_le_mul_left _ ?_) (wx_le hg c ?_) <;> unfold dg <;> omega

theorem Has.weigh {c J : ℕ → ℕ} (Z : Zone z b₀ n) (H : IsOne b₀ n S 0 (fun w => en_weigh n half g (c w) (en_s w) (J (en_j w)) w)
    (fun w => en_wkey half g (en_s w) (J (en_j w)) w) U E) (l₀ : s < S ∧ s < 63) (F : en_fits g = 1) (h : Is 0 U s M) (k : Mir N)
    (e : ∀ {A B f} (j : Fin 4), Cell z A B f → ∃ i : Fin 4, J j = i ∧ c (wd s A B f j) < 4 ∧ ∀ a b, a.cls = A →
      Jet.c j (N f a b) = sv (c (wd s A B f j)) * Jet.c i (wei half g s M f a b)) : Is 0 E s N := by
  refine (Has.one Z H l₀ k fun {A B f} j C => ?_).congr mask_zero
  --> A B : ℕ;  f : Fin 3;  j : Fin 4;  C : Cell z A B f  ⊢ (long)
  obtain ⟨i, ei, l, e⟩ := e j C
  --> i : Fin 4;  ei : J ↑j = ↑i;  l : c (wd s A B ↑f ↑j) < 4
  --> e : ∀ (a : St z) (b : X), a.cls = A → (Jet.c j) (N f a b) = ↑(sv (c (wd s A B ↑f ↑j))) * (Jet.c i) (wei half g s M f a b)
  --> ⊢ (long)
  obtain ⟨G, F⟩ := is_one F; replace G := G.trans_le (Nat.le_add_right _ 14)
  --> F : ∀ A < rd_nc, en_slope g * 320 + en_wr g A 0 lc_nd < 141312;  G : g < en_ng + 14  ⊢ (long)
  simp only [en_weigh, C.wd, Z.2, ei]; refine ⟨_, _, _, _, _, rfl, l, (lid_eq ..).ge.trans_lt (Win.all.fits C _ h.1), h.get0 C _, ?_⟩
  rintro a b rfl rfl
  --> a : St z;  b : X;  C : Cell z a.cls b.cls f;  l : c (wd s a.cls b.cls ↑f ↑j) < 4
  --> e : ∀ (a_1 : St z) (b_1 : X), a_1.cls = a.cls → (Jet.c j) (N f a_1 b_1) = ↑(sv (c (wd s a.cls b.cls ↑f ↑j))) * (Jet.c i) (wei half g s M f a_1 b_1)
  --> ⊢ (long)
  have (k : ℕ) : let x := rd_chg a.cls a.pos + i / 2; let y := rd_chg b.cls b.pos + i % 2; x - y + (y - x) + (2 * k + f) = dg i k f a b := by
    simp only [dg, chg_eq, Q_eq]; /-> ⊢ rd_chg a.cls a.pos + ↑i / 2 - (rd_chg b.cls b.pos + ↑i % 2) + (rd_chg b.cls b.pos + ↑i % 2 - (rd_chg a.cls a.pos + ↑i / 2)) + (2 * k + ↑f) = (↑(rd_chg a.cls a.pos) - 64 - (↑(rd_chg b.cls b.pos) - 64) - (↑↑i % 2 - ↑↑i / 2)).natAbs + 2 * k + ↑f -/ omega
  delta en_wkey; simp only [C.wd, St.ch, e a b rfl, wei, c_jet, ← h.2.at C, this]
  have K := l₀.2
  --> K : s < 63  ⊢ (long)
  have x := wk_le (j := i) (k := s) (f := f) G a b b
  --> x : en_wk g (St.no b) (dg i s f a b) ≤ en_wtop g b.cls a.cls b.cls (↑i) (2 * s + ↑f)  ⊢ (long)
  have y : 112640 ≤ en_wk g b.no (dg i s f a b) ∧ en_wk g b.no (dg i s f a b) < _ := ⟨le_add_left (le_max_left ..),
    (add_le_add (Nat.mul_le_mul_left _ (by have := a.range; have := b.range; simp only [dg, chg_eq, Q_eq]; omega)) (wx_le G b (by omega))).trans_lt (F _ b.3.lt)⟩
  --> y : 112640 ≤ en_wk g (St.no b) (dg i s f a b) ∧ en_wk g (St.no b) (dg i s f a b) < 141312  ⊢ (long)
  have sp : spin b < 6 := by have := b.3.ok; rw [spin_eq]; /-> this : rd_sz b.cls ≤ 16 ∧ en_ty b.cls < 30 ∧ en_ty b.cls / 5 = rd_sp b.cls ∧ 38 ≤ en_lo b.cls ∧ en_lo b.cls + en_wd b.cls ≤ 100 ∧ 2 * en_wd b.cls < en_W ∧ max (en_step (en_zone b.cls)) (en_wid (rd_sp b.cls)) ≤ 1048576  ⊢ rd_sp b.cls < 6 -/ omega
  have := P_le.1 (((nth% ok'.op 5) _ sp).2.trans (show _ ≤ en_P 131840 by grw [sp]; /-> ⊢ ↑(6 + 1) ≤ en_P 131840 -/ norm_num [P_eq]))
  --> this : 131072 + en_lsp (spin b) ≤ 131840  ⊢ (long)
  simp only [en_half, C.wd, wt, W, ← apply_ite en_P, spin_eq, St.no, mul_assoc] at x y this ⊢; clear * - x y this
  --> x : en_wk g (b.cls * 16 + b.pos) (dg i s f a b) ≤ en_wtop g b.cls a.cls b.cls (↑i) (2 * s + ↑f)
  --> y : 112640 ≤ en_wk g (b.cls * 16 + b.pos) (dg i s f a b) ∧ en_wk g (b.cls * 16 + b.pos) (dg i s f a b) < 141312
  --> this : 131072 + en_lsp (rd_sp b.cls) ≤ 131840  ⊢ (long)
  rw [Nat.add_sub_cancel']; refine ⟨?_, rfl⟩; all_goals split_ifs <;> omega

theorem dg_swap {Y Z V W} [Sp Y] [Sp Z] [Sp V] [Sp W] {a : Y} {b : Z} {c : V} {d : W} (e : chg a - chg b = -(chg c - chg d)) : dg j k f a b = dg (sw j) k f c d := by
  simp only [dg, e, sw_eq]; /-> ⊢ (-(chg c - chg d) - Q j).natAbs + 2 * k + ↑f = (chg c - chg d - -Q j).natAbs + 2 * k + ↑f -/ omega

theorem Has.wei (Z : Zone z b₀ n) (H : IsOne b₀ n S 0 (fun w => en_weigh n half g 2 (en_s w) (en_j w) w)
    (fun w => en_wkey half g (en_s w) (en_j w) w) U E) (l₀ : s < S ∧ s < 63) (F : en_fits g = 1) (h : Is 0 U s M) (e : z = 0 → half = 0) :
    Is 0 E s (wei half g s M) := by
  refine .weigh (J := id) Z H l₀ F h ?_ fun j _ => ⟨j, rfl, by simp⟩
  --> ⊢ Mir (Eng.wei half g s M)
  cases z; swap; /-> M : Mat (St (n✝ + 1)) X;  Z : Zone (n✝ + 1) b₀ n;  e : n✝ + 1 = 0 → half = 0 -/ trivial
  --> M : Mat (St 0) X;  Z : Zone 0 b₀ n;  e : 0 = 0 → half = 0
  refine mir_iff.2 fun j f a b => ?_
  --> j : Fin 4;  f : Fin 3;  a b : X
  --> ⊢ (Jet.c j) (Eng.wei half g s M f (bar a) (bar b)) = eps a * eps b * (Jet.c (sw j)) (Eng.wei half g s M f a b)
  simp [Eng.wei, wt, e, W_bar (is_one F).1, mir_iff.1 h.2, dg_swap (a := bar a) (b := bar b) (c := a) (d := b) (by simp [neg_add_eq_sub])]; /-> ⊢ W g b (dg (sw j) s f a b) * (eps a * eps b * (Jet.c (sw j)) (M f a b)) = eps a * eps b * (W g b (dg (sw j) s f a b) * (Jet.c (sw j)) (M f a b)) -/ ring

end
end Eng
end

section -- Eng.Graph
/-! The state, and what the deterministic stores hold. -/
namespace Eng
noncomputable section
open Numerics Finset
open Tm hiding fro
open Red hiding St
set_option maxHeartbeats 400000

class Ok2 : Prop extends Ok where
  gr : Gr.Facts
  fin : Eng.Num.Facts
variable [ok' : Ok2] {s m b n p w : ℕ}

def dc : Store := ⟨dc_H, dc_B, dc_H, dc_H, dc_dig, 0, dc_dig⟩
def dec (s : ℕ) : Mat X X := cut (sym 3 s (fit dc fun i => tm_np (dc_H i)))
theorem tr_dec : tr (dec s) = dec s := sym_tr (by simp)
def S : State X := by
  refine ⟨fun k => sL (dec k), sL (neutral (dec rd_K)), sL (neutral (dec (rd_K + 1))), ?_, ?_, ?_, ?_, ?_⟩ <;> simp [adj_eq, tr_dec]
theorem z0 : Zone 0 eg_base en_step0 := ⟨rfl, rfl⟩
scoped macro "slots" : term => `(by have := sizes.2.2.2; omega)

theorem dec_one : mask 6 (dec (rd_K + 2)) = sL one := by
  funext f a b; refine Jet.ext_c fun j => ?_
  --> f : Fin 3;  a : St 0;  b : X;  j : Fin 4
  --> ⊢ (Jet.c j) (mask 6 (dec (rd_K + 2)) f a b) = (Jet.c j) (sL one f a b)
  by_cases h : f = 0 ∧ a = b; swap; simp [mask, keep, sL, one, h, ← St.ext_iff]; /-> h : ¬(f = 0 ∧ a = b)  ⊢ f = 0 → spin a = spin b → Q 0 = chg a - chg b → j = 0 → a = b → sgn b = 0 ∨ (Jet.c j) (dec (rd_K + 2) f a b) = 0 -/ tauto
  --> h : f = 0 ∧ a = b
  obtain ⟨rfl, rfl⟩ := h
  --> ⊢ (Jet.c j) (mask 6 (dec (rd_K + 2)) 0 a a) = (Jet.c j) (sL one 0 a a)
  obtain ⟨x, y⟩ := ok'.fin.1 _ a.3.lt _ a.4
  --> x : en_sym 3 a.cls a.cls 0 0 % 4 = 2
  --> y : eg_dc ((rd_K + 2) * en_step0 + en_sym 3 a.cls a.cls 0 0 / 4) a.pos a.pos = (-1) ^ en_mi (a.cls * 16 + a.pos)
  fin_cases j <;> simp [mask, keep, sL, one, Q, dec, cut, ok, sym, pick, x, sgn_eq, pow_right_comm _ _ 6, show (-1 : ℝ) ^ 6 = 1 by norm_num]; /-> ⊢ fit dc (fun i => tm_np (dc_H i)) ((rd_K + 2) * en_step 0 + en_sym 3 a.cls a.cls 0 0 / 4) a.pos a.pos = (-1) ^ en_mi a.no -/ exact y

abbrev slotR (s : ℕ) := if s < rd_K + 3 then s else rd_K + (rd_K + 6 - s) % 3
theorem isR : (∀ s < rd_K, Is 0 (tm% egR) s (sL (S.F s))) ∧ ∀ i : Fin 6, Is 0 (tm% egR) (rd_K + i) (![sL S.C, sL S.Ci, sL one, tr S.C, -one, -tr S.Ci] i) := by
  have h (s) (l : s < rd_K + 6) := Has.exact (s := s) (S := rd_K + 6) (t := 3) (Y := dc) (E := tm% egR) (q := fun i => tm_np (dc_H i))
    (np := fun w => tm_np (dc_H (en_at 3 (slotR (en_s w)) w))) (sl := slotR) (c := fun s => if s < rd_K + 4 then 2 else 3)
    (m := fun s => let i := s + 1 - rd_K; ite (i = 0) 0 <| ite (i = 1) 2 <| ite (i = 2) 2 <| ite (i = 3) 6 <| ite (i = 4) 3 <| ite (i = 5) 7 3)
    z0 (tm_is% egR ok'.gr.1.1) ⟨slots, by simp [apply_ite (· < 8), apply_ite (· < 4)]⟩ fun _ => rfl
  --> h : ∀ s < rd_K + 6, Is 0 (raw egR_H egR_B egR_N egR_D) s (↑(sv (if s < rd_K + 4 then 2 else 3)) • mask (let i := s + 1 - rd_K; if i = 0 then 0 else if i = 1 then 2 else if i = 2 then 2 else if i = 3 then 6 else if i = 4 then 3 else if i = 5 then 7 else 3) (cut (sym 3 (slotR s) (fit dc fun i => tm_np (dc_H i)))))
  refine ⟨fun s l => ?_, fun i => (h _ slots).congr ?_⟩ <;> simp only [← dec.eq_1] at h ⊢
  --> s : ℕ;  l : s < rd_K
  --> h : ∀ s < rd_K + 6, Is 0 (raw egR_H egR_B egR_N egR_D) s (… • mask (if s + 1 - rd_K = 0 then 0 else if s + 1 - rd_K = 1 then 2 else if s + 1 - rd_K = 2 then 2 else if s + 1 - rd_K = 3 then 6 else if s + 1 - rd_K = 4 then 3 else if s + 1 - rd_K = 5 then 7 else 3) (dec (slotR s)))
  --> ⊢ Is 0 (raw egR_H egR_B egR_N egR_D) s (sL (S.F s))
  · simpa [Nat.lt_add_right _ l, Nat.sub_eq_zero_of_le l, S, slotR] using h s slots
  --> i : Fin 6
  --> h : ∀ s < rd_K + 6, Is 0 (raw egR_H egR_B egR_N egR_D) s (… • mask (if s + 1 - rd_K = 0 then 0 else if s + 1 - rd_K = 1 then 2 else if s + 1 - rd_K = 2 then 2 else if s + 1 - rd_K = 3 then 6 else if s + 1 - rd_K = 4 then 3 else if s + 1 - rd_K = 5 then 7 else 3) (dec (slotR s)))
  --> ⊢ ↑(sv (if rd_K + ↑i < rd_K + 4 then 2 else 3)) • mask (if rd_K + ↑i + 1 - rd_K = 0 then 0 else if rd_K + ↑i + 1 - rd_K = 1 then 2 else if rd_K + ↑i + 1 - rd_K = 2 then 2 else if rd_K + ↑i + 1 - rd_K = 3 then 6 else if rd_K + ↑i + 1 - rd_K = 4 then 3 else if rd_K + ↑i + 1 - rd_K = 5 then 7 else 3) (dec (slotR (rd_K + ↑i))) = … i
  fin_cases i <;> simp [add_assoc, S, slotR, dec_one, tr_dec]

abbrev res (M N : Mat X X) := mul M N - one
omit ok' in @[simp] theorem adj_s {Y Z} [Sp Y] [Sp Z] (M : Mat Y Z) : adj (sL M) = sR (adj M) ∧ adj (sR M) = sL (adj M) ∧ adj (-M) = -adj M := by simp [adj_eq]
scoped macro "alg" "[" l:Lean.Parser.Tactic.simpLemma,* "]" : term =>
  `(by simp [tr_eq, adj_s, adj_mul, adj_sub, S.adjF, S.adjC, S.adjCi, S.neuC, S.neuCi, neu_one, mul_one', $l,*])
omit ok' in @[simp] theorem adj_one : adj one = one := by simp [adj_eq]

structure Three (p w t : ℕ) (E : Store) (T : Ten X X) (M N : Mat X X) : Prop where
  (a : ∀ s < rd_K, Has p w t E s (sL (T s))) (b : Has p w t E rd_K (-sL M)) (c : Has p w t E (rd_K + 1) (sL N))

theorem isFC : Three 0 (en_step 0) 0 (tm% egFC) (fun s => adj (S.V s)) S.C (res S.Ci S.C) := by
  have H : IsMul (mulOp eg_base 0 en_step0 (rd_K + 2) 0 2 1 (fun _ => 0) (·) (fun s => rd_K + if s = rd_K then 4 else 3) fun s => 1 + (s - rd_K)) (tm% egR) (tm% egR) (tm% egFC) :=
    tm_is% egFC (nth% ok'.gr.1 1)
  --> H : IsMul (mulOp eg_base 0 en_step0 (rd_K + 2) 0 2 1 (fun x => 0) (fun x => x) (fun s => rd_K + if s = rd_K then 4 else 3) fun s => 1 + (s - rd_K)) (raw egR_H egR_B egR_N egR_D) (raw egR_H egR_B egR_N egR_D) (raw egFC_H egFC_B egFC_N egFC_D)
  refine ⟨fun s l => (Has.prod (M := fun _ => sL (S.F s)) (N := fun _ => tr S.C) z0 H slots ?_ ?_).congr (alg [l.le, prod_mul, S.adj_V]),
    (Has.prod (M := fun _ => sL S.C) (N := fun _ => -one) z0 H slots ?_ ?_).congr (alg [prod_mul]),
    (Has.prod (M := (![sL S.Ci, sL one] <| fn ·)) (N := (![tr S.C, -one] <| fn ·)) z0 H slots ?_ ?_).congr (alg [prod_mul, sum_range_succ, ← sub_eq_add_neg])⟩
  --> s : ℕ;  l : s < rd_K
  --> ⊢ ∀ q < 1 + (s - rd_K), Has 0 (en_step 0) 0 (raw egR_H egR_B egR_N egR_D) (s + q) (sL (S.F s))
  simp [l.le, isR.1 s l]; /-> s : ℕ;  l : s < rd_K  ⊢ ∀ q < 1 + (s - rd_K), Is 0 (raw egR_H egR_B egR_N egR_D) ((rd_K + if s = rd_K then 4 else 3) + q) (tr S.C) -/ simp [l.le, l.ne, show Is 0 _ (rd_K + 3) (tr S.C) from isR.2 3]
  --> ⊢ ∀ q < 1 + (rd_K - rd_K), Has 0 (en_step 0) 0 (raw egR_H egR_B egR_N egR_D) (rd_K + q) (sL S.C)
  all_goals simp [Nat.le_one_iff_eq_zero_or_eq_one]
  --> ⊢ Has 0 (en_step 0) 0 (raw egR_H egR_B egR_N egR_D) rd_K (sL S.C)
  exacts [isR.2 0, isR.2 4, ⟨isR.2 1, isR.2 2⟩, ⟨by exact isR.2 3, isR.2 4⟩]

abbrev IsX (b n) := IsSrc (symSrc b n (2 * rd_K + 3) (if · < rd_K + 2 then 4 else 0) (· % (rd_K + 2)) (if · < rd_K + 2 then 0 else 1) (if · < rd_K + 2 + rd_K then 2 else 3) egX_np egX_rad (tm% egFC))
theorem isQ {U E} (Z : Zone 0 b n p w) (G : IsX b n U) (H : IsMul (mulOp b p n 1 2 3 1 (fun _ => 1) (fun _ => rd_K + 2) (fun _ => 0) fun _ => rd_K + 1) U (tm% egFC) E) : Has p w 1 E 0 (sL (S.D2 rule)) := by
  let M s := if s < rd_K then sL (adj (S.V s)) else -sL S.C
  have a (s) (l : s < rd_K + 1) : Is 0 (tm% egFC) (0 + s) (M s) := by
    obtain l | rfl := Nat.lt_succ_iff_lt_or_eq.1 l; simp [M, l, isFC.1]; /-> l : rd_K < rd_K + 1  ⊢ Is 0 (raw egFC_H egFC_B egFC_N egFC_D) (0 + rd_K) (M rd_K) -/ simp [M, isFC.2]
  have b (s) (l : s < rd_K + 1) := Has.copy (s := rd_K + 2 + s) (M := M s) (N := M s) Z G ⟨slots, by simp [apply_ite (· < 4)]⟩ (by simpa [Nat.mod_eq_of_lt l.step] using a s l) (by simp) (dc_thin 11) fun _ => ⟨rfl, rfl⟩
  --> Z : Zone 0 b✝ n p w;  G : IsX b✝ n U
  --> H : IsMul (mulOp b✝ p n 1 2 3 1 (fun x => 1) (fun x => rd_K + 2) (fun x => 0) fun x => rd_K + 1) U (raw egFC_H egFC_B egFC_N egFC_D) E
  --> b : ∀ s < rd_K + 1, Has p w 0 U (rd_K + 2 + s) (↑(sv (if rd_K + 2 + s < rd_K + 2 + rd_K then 2 else 3)) • mask (if rd_K + 2 + s < rd_K + 2 then 0 else 1) (M s))
  refine (Has.prod (s := 0) Z H slots b a).congr ?_
  --> ⊢ mask 2 (∑ q ∈ range (rd_K + 1), prod 3 (↑(sv (if rd_K + 2 + q < rd_K + 2 + rd_K then 2 else 3)) • mask (if rd_K + 2 + q < rd_K + 2 then 0 else 1) (M q)) (M q)) = sL (State.D2 rule S)
  rw [sum_range_succ, sum_congr rfl (g := fun s => sL (bil stPair (adj (S.V s)) (S.V s))) fun s l => alg [M, mem_range.1 l, prod_pair]]
  --> ⊢ mask 2 (∑ s ∈ range rd_K, sL (bil stPair (adj (S.V s)) (S.V s)) + prod 3 (↑(sv (if rd_K + 2 + rd_K < rd_K + 2 + rd_K then 2 else 3)) • mask (if rd_K + 2 + rd_K < rd_K + 2 then 0 else 1) (M rd_K)) (M rd_K)) = sL (State.D2 rule S)
  exact alg [M, prod_pair, pair_neu S.neuC S.neuC, ← sub_eq_add_neg, neutral_sub, neutral_mul_eq, State.D2, State.down, pair]

theorem three_V {E} (h : ∀ {s} {M : Mat X X}, s < rd_K + 2 → Is 0 (tm% egFC) s M → Has p w 0 E s (tr M)) : Three p w 0 E S.V S.C (res S.C S.Ci) :=
  ⟨fun s l => (h slots (isFC.1 s l)).congr (alg []), (h slots isFC.2).congr (alg []), (h slots isFC.3).congr (alg [])⟩
theorem isV : Three 0 (en_step 0) 0 (tm% egV) S.V S.C (res S.C S.Ci) := three_V fun l h =>
  (Has.copy (S := rd_K + 2) (t := fun _ => 4) (sl := (·)) (m := fun _ => 0) (c := fun _ => 2) (np := egV_np) (rad := egV_rad) (Y := tm% egFC) z0
    (tm_is% egV (nth% ok'.gr.1 2)) slots h ⟨by simp, fun _ => rfl⟩ (dc_thin 2) fun _ => ⟨rfl, rfl⟩).congr (by simp)
theorem isX {U} (Z : Zone 0 b n p w) (G : IsX b n U) : Three p w 0 U S.V S.C (res S.C S.Ci) := three_V fun {s M} l h =>
  (Has.copy (M := tr M) (N := M) Z G ⟨slots, by simp [l, apply_ite (· < 4)]⟩ (by simpa [l, Nat.mod_eq_of_lt l]) (by simp [l]) (dc_thin 11) fun _ => ⟨rfl, rfl⟩).congr (by simp [l, Nat.lt_add_right _ l])

theorem Three.vc {U E} (isV : Three p w 0 U S.V S.C (res S.C S.Ci)) (Z : Zone 0 b n p w) (H : IsMul (mulOp b p n (rd_K + 2) 0 2 0 (fun _ => 1) (·) (fun _ => rd_K + 3) fun _ => 1) U (tm% egR) E) :
    Three p w 1 E S.VC (mul S.C S.C) (mul (mul S.C S.Ci) S.C - S.C) := by
  have h {s} {M : Mat X X} (l) (h : Has p w 0 U s M) := Has.mul (s := s) Z H l h (isR.2 3) (alg [])
  --> h : ∀ {s : ℕ} {M : Mat X X}, s < rd_K + 2 ∧ s < 63 → Has p w 0 U s M → Has p w 1 E s (mask 0 (mul M (tr (![sL S.C, sL S.Ci, sL one, tr S.C, -one, -tr S.Ci] 3))))
  exact ⟨fun s l => (h slots (isV.1 s l)).congr (by simp [State.VC]), (h slots isV.2).congr (by simp),
    (h slots isV.3).congr (by simp [bil_sub, show mul one S.C = S.C by simpa [adj_mul, S.adjC] using congr(adj $(mul_one' S.neuC))])⟩
theorem isH : Three 0 (en_step 0) 1 (tm% egH) S.VC (mul S.C S.C) (mul (mul S.C S.Ci) S.C - S.C) := isV.vc z0 (tm_is% egH (nth% ok'.gr.1 3))

theorem isRn (s) (l : s < rd_n) : Is 0 (tm% egRn) s (sL (In rule S.F s)) :=
  (Has.rad (m := 0) (k := 0) z0 (tm_is% egRn (nth% ok'.gr.1 4)) slots isR.1 s l).congr (by simp; /-> ⊢ sL (rad 0 S.F s) = sL (In rule S.F s) -/ rfl)
theorem isGn (s) (l : s < rd_n) : Is 0 (tm% egGn) s (tr (In rule S.V s)) :=
  (Has.rad (m := 1) (k := 0) z0 (tm_is% egGn (nth% ok'.gr.1 5)) slots isFC.1 s l).congr (by simp [tr_eq, adj_In]; /-> ⊢ sL (sR (rad 0 (fun s => adj (S.V s)) s)) = sL (sR (In rule (fun k => adj (S.V k)) s)) -/ rfl)

theorem isBt (s) (l : s < rd_n) : Is 2 (tm% egBt) s (sL (Cen (S.B rule) s)) := by
  have (s) (l : s < rd_n) : Is 2 (tm% egBu) s (sL (S.B rule s)) := (Has.mul (S := rd_n) (m := 0) (k := 0) (t := fun _ => 2) (x := (·)) (y := (·)) z0
    (tm_is% egBu (nth% ok'.gr.1 6)) slots (isGn s l) (isRn s l) (by simp)).congr (alg [S.In_V rule, S.adj_In_F rule, State.B, mul_assoc'])
  exact (Has.rad (m := 0) (k := 2) z0 (tm_is% egBt (nth% ok'.gr.1 7)) slots this s l).congr (by simp; /-> ⊢ sL (rad 2 (State.B rule S) s) = sL (Cen (State.B rule S) s) -/ rfl)

omit ok' in theorem tr_sL {M : Mat X X} (h : adj M = M) : tr (sL M) = sL M := by simp [tr_eq, h]
theorem tr_Bt (l : s < rd_n) : tr (sL (Cen (S.B rule) s)) = sL (Cen (S.B rule) s) := by
  erw [← (rad_s (k := 2) _).1, tr_rad _ fun _ => l]; /-> ⊢ rad 2 (fun s => tr (sL (State.B rule S s))) s = rad 2 (fun s => sL (State.B rule S s)) s -/ simp only [tr_sL (S.adj_B ..)]

theorem isD3 {B U E H M N} (h : Three p w 1 H S.VC M N) (Z : Zone 0 b n p w) (HB : IsSrc (symSrc b n rd_n (fun _ => 2) (·) (fun _ => 0) (fun _ => 2) egB_np egB_rad (tm% egBt)) B)
    (HZ : IsMul (mulOp b p n rd_n 0 0 0 (fun _ => 1) (·) (·) fun _ => 1) B (tm% egGn) U) (HD : IsHad (radOp b p n rd_K 0 1 3 fun _ => 1) en_coef radKey (U.cat (rd_n * n) H) E)
    (s) (l : s < rd_K) : Has p w 1 E s (sL (S.D3 rule s)) := by
  have (s) (l : s < rd_n) := Has.mul (s := s) Z HZ slots (.copy Z HB slots (isBt s l) ⟨fun _ => rfl, fun _ => tr_Bt l⟩ (dc_thin 14) fun _ => ⟨rfl, rfl⟩) (isGn s l) (by simp)
  --> this : ∀ s < rd_n, Has p w 1 U s (mask 0 (mul (↑(sv 2) • mask 0 (sL (Cen (State.B rule S) s))) (tr (tr (In rule S.V s)))))
  refine (Has.out Z HD slots this (by simp) l (h.1 s l)).congr ?_
  --> ⊢ Out' (fun i => mask 0 (mul (↑(sv 2) • mask 0 (sL (Cen (State.B rule S) i))) (tr (tr (In rule S.V i))))) s + ↑(sv 3) • sL (S.VC s) = sL (State.D3 rule S s)
  simp [← rad.eq_2, Cen_mul, State.D3, State.big, ← Out_Cen, ← sub_eq_add_neg]

abbrev thin (i : ℕ) := min (tm_np (egBt_H i)) (dc_thin 8 (en_co 0 en_step0 i) (egBt_N i))
def Bm : Ten X X := fun s => sL (cut (sym 2 s (fit (tm% egBt) thin)))
theorem isBm (l : s < rd_n) : Is 0 (tm% egBm) s (sL (Bm s)) :=
  (Has.exact (S := rd_n) (t := 2) (sl := (·)) (m := fun _ => 0) (c := fun _ => 2) (np := egBm_np) (q := thin) (Y := tm% egBt) z0 (tm_is% egBm (by simp only [ok'.gr.1])) slots fun _ => rfl).congr (by simp [Bm])
theorem adj_Bm (s) : adj (Bm s) = Bm s := by simp [Bm, adj_eq, sym_tr]

abbrev kept (i) := (tm% egFC).top i (egW_np i)
def Vm : Ten X X := fun s => sL (tr (cut (sym 0 s kept)))
abbrev Lm := S.low Vm
theorem Vm_eq {f a b} (h : ok (spin a) (spin b) f) : sL (adj (Vm s)) f a b = midm kept s f a b := by
  have := b.inn.trans_le b.3.ok.1
  --> this : b.pos < 16
  simp [Vm, adj_eq, cut, h, sym, midm, en_sym, (cell h).sym, pick, id', show ¬a.pos + 16 < b.pos by omega]
theorem isW (l : s < rd_K) : Is 0 (view (tm% egFC) egW_H egW_N) s (sL (adj (Vm s))) :=
  (isFC.1 s l).mid (T := kept) (view_encl (n := egW_np _) · (min_le_left ..) ((tm_eq% egW_H) _) ((tm_eq% egW_N) _)) (by simpa [Vm, adj_eq] using sym_mir four_pos) Vm_eq
theorem isVm (l : s < rd_K) : Is 0 (tm% egVm) s (sL (Vm s)) :=
  (Has.copy (S := rd_K) (t := fun _ => 4) (sl := (·)) (m := fun _ => 0) (c := fun _ => 2) (np := egVm_np) (rad := egVm_rad) (Y := view (tm% egFC) egW_H egW_N) z0
    (tm_is% egVm (by simp only [ok'.gr.1])) slots (isW l) ⟨by simp, fun _ => rfl⟩ (fun _ _ => 4) fun _ => ⟨rfl, rfl⟩).congr (alg [])

omit ok' in theorem Small.mag {A B z F} (h : Small (z := z) A B F s) : ∑ a with a.cls = A, ∑ b with b.cls = B, F a b ^ 2 ≤ mag s ^ 2 :=
  h.trans (pow_le_pow_left₀ (mg_pos _) (mg_le _) _)
omit ok' in theorem blk_add {ι} {s t : Finset ι} {w : ι → ℕ} {F G : ι → ι → ℝ} {x y} (h : ∑ a ∈ s, ∑ b ∈ t, w a * F a b ^ 2 ≤ x) (k : ∑ a ∈ s, ∑ b ∈ t, w a * (G a b - F a b) ^ 2 ≤ y) :
    ∑ a ∈ s, ∑ b ∈ t, w a * G a b ^ 2 ≤ (√x + √y) ^ 2 := by
  have e (F : ι → ι → ℝ) : ∑ a ∈ s, ∑ b ∈ t, w a * F a b ^ 2 = ‖WithLp.toLp 2 fun i : s × t => √(w i.1) * F i.1 i.2‖ ^ 2 := by
    simp [EuclideanSpace.norm_sq_eq, Fintype.sum_prod_type, mul_pow, ← sum_attach s, ← sum_attach t]
  grw [← h, ← k]; simp only [e, Real.sqrt_sq (norm_nonneg _)]; gcongr; grw [← norm_add_le]; refine le_of_eq (congrArg _ ?_); ext; /-> i✝ : ↥s × ↥t  ⊢ (WithLp.toLp 2 fun i => √↑(w ↑i.1) * G ↑i.1 ↑i.2).ofLp i✝ = ((WithLp.toLp 2 fun i => √↑(w ↑i.1) * F ↑i.1 ↑i.2) + WithLp.toLp 2 fun i => √↑(w ↑i.1) * (G ↑i.1 ↑i.2 - F ↑i.1 ↑i.2)).ofLp i✝ -/ simp [mul_sub]
theorem Small.rows {A B} {F : X → X → ℝ} (h : Small A B F s) : ∑ a with a.cls = A, ∑ b with b.cls = B, rd_rw (Lc.no a) * F a b ^ 2 ≤ er_w A * eg_mag2 s := by
  have (n a) (l : a < n) : rd_rw (rd_no A a) ≤ er_max A n := by clear * - l; fun_induction er_max <;> grind
  grw [eg_mag2, mag_eq, ← h.mag]; simp only [mul_sum]; refine blk_le ?_; rintro a b rfl -; gcongr; /-> a : St 0;  b : X;  h : Small a.cls B F s;  this : ∀ (n a_1 : ℕ), a_1 < n → rd_rw (rd_no a.cls a_1) ≤ er_max a.cls n  ⊢ rd_rw (Lc.no a) ≤ er_w a.cls -/ exact this _ _ a.inn
theorem rad_Bm (e : rd_rad = eg_rad) : Rad (Cen (S.B rule) - Bm) := by
  simp only [Rad, e, eg_rad, ← wd.eq_1]; refine ⟨fun _ _ _ _ _ => by unfold eg_mag2; positivity, fun s l f j A a B b o => ?_⟩
  --> s : ℕ;  l : s < rd_n;  f : Fin 3;  j : Fin 4;  A : ℕ;  a : A < rd_nc;  B : ℕ;  b : B < rd_nc
  --> o : ok (rd_sp A) (rd_sp B) f  ⊢ (long)
  have C : Cell 0 A B f := ⟨row_iff.2 a, row_iff.2 b, o⟩
  have k (np p) := ((isBt s l).tail (t := 2) (r := s) (np := np) ⟨fun _ => rfl, fun _ => tr_Bt l⟩ slots p C j).rows
  refine le_of_eq_of_le (b := ∑ a with a.cls = A, ∑ b with b.cls = B, rd_rw (Lc.no a) * Jet.c j ((sL (Cen (S.B rule) s) - cut (sym 2 s (fit (tm% egBt) thin))) f a b) ^ 2)
    (sum_congr rfl fun a _ => sum_congr rfl fun b _ => by simp [Bm, sL, -mul_eq_mul_left_iff]; ring_nf; simp [sgn_sq]) ?_
  split_ifs with h; exact (k thin fun _ => min_le_left ..).trans_eq (by simp only [egBm_rad, egBm_np, C.wd]; /-> h : tm_np (egBt_H (en_at 2 s (wd s A B ↑f ↑j))) = 0 ∨ dc_thin 8 (en_co 0 en_step0 (en_at 2 s (wd s A B ↑f ↑j))) (egBt_N (en_at 2 s (wd s A B ↑f ↑j)) + 72057594037927936) = 0 ∨ egBm_np (wd s A B ↑f ↑j) ≠ 0  ⊢ (long) -/ rfl)
  --> h : ¬(tm_np (egBt_H (en_at 2 s (wd s A B ↑f ↑j))) = 0 ∨ dc_thin 8 (en_co 0 en_step0 (en_at 2 s (wd s A B ↑f ↑j))) (egBt_N (en_at 2 s (wd s A B ↑f ↑j)) + 72057594037927936) = 0 ∨ egBm_np (wd s A B ↑f ↑j) ≠ 0)
  --> ⊢ (long)
  refine blk_add ((k (fun i => min (tm_np (egBt_H i)) 1) fun _ => min_le_left ..).trans_eq (by rw [min_eq_right (Nat.pos_of_ne_zero (not_or.1 h).1)]; rfl)) ?_
  have z : thin (en_at 2 s (wd s A B f j)) = 0 := by simpa only [egBm_np, C.wd] using! not_not.1 (not_or.1 (not_or.1 h).2).2
  replace h := min_eq_right (Nat.one_le_iff_ne_zero.2 (not_or.1 h).1)
  --> h : min (tm_np (egBt_H (en_at 2 s (wd s A B ↑f ↑j)))) 1 = 1  ⊢ (long)
  have q (k a b e) : tm_value (tm_fit ((tm% egBt).dig k a b)) e ^ 2 = tm_unit e ^ 2 * er_sq k a b := by
    have (d : ℕ) : (d * d + 18014398509481984 - 268435456 * d : ℕ) = (d - 2 ^ 27 : ℝ) ^ 2 := by
      rw [Nat.cast_sub (by zify; linarith only [sq_nonneg (d - 2 ^ 27 : ℤ)])]; push_cast; /-> ⊢ ↑d * ↑d + 18014398509481984 - 268435456 * ↑d = (↑d - 2 ^ 27) ^ 2 -/ ring
    simp only [er_sq, this, tm_value, raw]; push_cast; /-> ⊢ ((↑(tm_fit (tm_lane (egBt_D (k * 128 + (a * 8 + b / 2 + 128))) b)) - 134217728) * tm_unit e) ^ 2 = tm_unit e ^ 2 * (↑(tm_fit (tm_lane (egBt_D (k * 128 + (a * 8 + b / 2 + 128))) b)) - 2 ^ 27) ^ 2 -/ ring
  have r (u : ℝ) (w n : ℕ) : w * (u ^ 2 * n) ≤ (64 * u) ^ 2 * (w * (n / 4096 + 1) : ℕ) := by
    nth_grw 1 [(Nat.lt_mul_div_succ n (b := 4096) (by simp)).le]; push_cast; /-> ⊢ ↑w * (u ^ 2 * (4096 * (↑(n / 4096) + 1))) ≤ (64 * u) ^ 2 * (↑w * (↑(n / 4096) + 1)) -/ linarith only
  rw [Nat.cast_sum, mul_sum, C.1.sum]; gcongr with a x; obtain rfl := (mem_filter.1 x).2
  --> a✝ : X;  a : a✝.cls < rd_nc;  o : ok (rd_sp a✝.cls) (rd_sp B) f;  C : Cell 0 a✝.cls B f
  --> z : thin (en_at 2 s (wd s a✝.cls B ↑f ↑j)) = 0
  --> h : min (tm_np (egBt_H (en_at 2 s (wd s a✝.cls B ↑f ↑j)))) 1 = 1;  x : a✝ ∈ {a | a.cls = a✝.cls}
  --> ⊢ (long)
  grw [← r, Nat.cast_sum, mul_sum, mul_sum, C.2.sum]; refine sum_le_sum fun b y => mul_le_mul_of_nonneg_left ?_ (Nat.cast_nonneg _); obtain rfl := (mem_filter.1 y).2
  --> b : b✝.cls < rd_nc;  o : ok (rd_sp a✝.cls) (rd_sp b✝.cls) f;  C : Cell 0 a✝.cls b✝.cls f
  --> z : thin (en_at 2 s (wd s a✝.cls b✝.cls ↑f ↑j)) = 0
  --> h : min (tm_np (egBt_H (en_at 2 s (wd s a✝.cls b✝.cls ↑f ↑j)))) 1 = 1;  y : b✝ ∈ {b | b.cls = b✝.cls}
  --> ⊢ (long)
  simp only [en_at, en_wsym, en_wflip, C.wd, en_step0] at h z ⊢
  --> h : min (tm_np (egBt_H (s * en_step 0 + en_sym 2 a✝.cls b✝.cls ↑f ↑j / 4))) 1 = 1
  --> z : thin (s * en_step 0 + en_sym 2 a✝.cls b✝.cls ↑f ↑j / 4) = 0  ⊢ (long)
  simp only [Pi.sub_apply, map_sub, cut, spin_eq, o, if_true, sym, c_jet, pick, fit, h, z, sum_range_zero, sum_range_one, ite_self, mul_zero, sub_zero, sub_sub_cancel, mul_pow]
  grw [sv_sq, one_mul]; split <;> exact (q ..).le

end
end Eng
end

section -- Eng.Read
/-! Norms from the codes of tiles. -/
namespace Eng
noncomputable section
open Numerics Finset
open Tm hiding fro
open Red hiding St
set_option maxHeartbeats 400000

variable {z A B n s k g d t o i : ℕ} {f : Fin 3} {j : Fin 4} {E : Store} {M : Ten X X}

theorem P_pow {x y : ℝ} (h0 : 0 ≤ x) (h : x ≤ en_P (131072 + s)) (l : y ≤ en_P k) (d) : x ^ d * y ≤ en_P (s * d + k) := by
  induction d with
  --> ⊢ x ^ 0 * y ≤ en_P (s * 0 + k)
  | zero => simpa
  --> ih : x ^ d * y ≤ en_P (s * d + k)  ⊢ x ^ (d + 1) * y ≤ en_P (s * (d + 1) + k)
  | succ d ih => have := P_pos (s * d + k); grw [pow_succ', mul_assoc, ih, h]; /-> this : 0 < en_P (s * d + k)  ⊢ en_P (131072 + s) * en_P (s * d + k) ≤ en_P (s * (d + 1) + k) -/ exact P_mul (by linarith)
theorem term_le : en_P k * mag n ^ 2 ≤ fine (en_term k n) := by
  obtain ⟨a, b⟩ : en_term k n ≠ 0 ∧ 16 * k + 128 * n ≤ 4194304 + en_term k n := by delta en_term; /-> ⊢ max (16 * k + 128 * n - 4194304) 1 ≠ 0 ∧ 16 * k + 128 * n ≤ 4194304 + max (16 * k + 128 * n - 4194304) 1 -/ omega
  simp only [P_eq, Tm.mag, sq, ← Real.rpow_add two_pos, fine, a, if_false]; gcongr 1; simp; rify at b; /-> b : 16 * ↑k + 128 * ↑n ≤ 4194304 + ↑(en_term k n)  ⊢ ↑k / 256 - 512 + (↑n / 64 - 512 + (↑n / 64 - 512)) ≤ ↑(en_term k n) / 4096 - 512 -/ linarith
theorem Small.weight {F w : St z → X → ℝ} (h : Small A B F n) (l : ∀ a b, a.cls = A → b.cls = B → w a b ≤ en_P k) :
    ∑ a with a.cls = A, ∑ b with b.cls = B, w a b * F a b ^ 2 ≤ fine (en_term k n) := by
  have := P_pos k
  --> this : 0 < en_P k
  grw [blk_le fun a b x y => mul_le_mul_of_nonneg_right (l a b x y) (sq_nonneg _)]; simp only [← mul_sum]; /-> ⊢ en_P k * ∑ i with i.cls = A, ∑ i_1 with i_1.cls = B, F i i_1 ^ 2 ≤ fine (en_term k n) -/ grw [h.mag, term_le]
theorem tm_mag_pos (n) : 0 ≤ tm_mag n := Real.exp_nonneg _
theorem mult_eq (a b : X) : (spin b + 1 : ℝ) * cg (spin a) (spin b) f = if en_ok (rd_sp a.cls) (rd_sp b.cls) f = 0 then 0 else eg_mult a.cls b.cls f := by
  simp only [cg, ok_iff, ite_not, spin_eq, eg_mult]; norm_cast; simp only [mul_ite_zero, Fin.ext_iff (b := 1)]; /-> ⊢ (if ok (rd_sp a.cls) (rd_sp b.cls) f then (rd_sp b.cls + 1) * if ↑f = ↑1 then rd_sp a.cls + 1 else 1 else 0) = if ok (rd_sp a.cls) (rd_sp b.cls) f then (rd_sp b.cls + 1) * if ↑f = 1 then rd_sp a.cls + 1 else 1 else 0 -/ rfl
theorem blk_pos (j) : 0 ≤ eg_plain i j B A := by unfold eg_plain tm_mag; /-> ⊢ 0 ≤ ∑ f ∈ range 3, if en_ok (rd_sp A) (rd_sp B) f = 0 then 0 else ↑(eg_mult A B f) * Real.exp (Real.log 2 * (↑((en_slope 0 * (en_far A B j + f) + 3) / 4 + eg_tot i A B f j) / 64 - 512)) -/ positivity

def Coded (o : ℕ) (M : Ten X X) : Prop := ∀ s < eg_len o, ∀ {A B f} (j : Fin 4), Cell 0 A B f → Small A B (fun a b => Jet.c j (M s f a b)) (eg_code o s f j A B)
theorem ite_le_ite {a b c d : ℝ} (p) [Decidable p] (h : a ≤ b) (k : c ≤ d) : ite p a c ≤ ite p b d := by split <;> assumption

variable [ok' : Ok2]

theorem up_le (n) : fine n ≤ tm_mag (tm_up n) := mag_eq ▸ (fine_up n).trans (mg_le _)
theorem sum_blk (F : X → X → ℝ) : ∑ a, ∑ b, F a b = ∑ A ∈ range rd_nc, ∑ B ∈ range rd_nc, ∑ a with a.cls = A, ∑ b with b.cls = B, F a b := by
  rw [sum_X]; congr! 1; rw [sum_comm (s := range _)]; /-> x✝ : ℕ;  a✝ : x✝ ∈ range rd_nc  ⊢ ∑ a with a.cls = x✝, ∑ b, F a b = ∑ y with y.cls = x✝, ∑ x ∈ range rd_nc, ∑ b with b.cls = x, F y b -/ simp only [← sum_X]

theorem Has.coded {M N : Mat X X} (h : Is t E s N) (C : Cell 0 A B f) (j : Fin 4) (e : (N = sL M ∨ N = sL (-M)) ∧ (t = 0 ∨ t = 1 ∧ adj M = M)) :
    Small A B (fun a b => Jet.c j (M f a b)) (tm_norm (E.N (s * en_step0 + en_sym t A B f j / 4))) := by
  refine (blk_le ?_).trans (h.code (e.2.imp_right (And.imp_right fun h => ?_)) C j) <;> obtain rfl | rfl := e.1 <;> simp [sL, mul_pow, tr_sL, *, -tr_s]
  --> h✝ : adj M = M;  h : Is t E s (sL (-M))
  --> e : (sL (-M) = sL M ∨ sL (-M) = sL (-M)) ∧ (t = 0 ∨ t = 1 ∧ adj M = M)  ⊢ tr (-sL M) = -sL M
  simp [tr_eq, ‹adj M = M›]
theorem coded : (∀ o < 6, Coded o (Ch.tiled S o)) ∧ Coded 0 fun _ => S.C := by
  refine (and_iff_left_of_imp fun h => h 0 (by simp)).2 ?_
  --> ⊢ ∀ o < 6, Coded o (Ch.tiled S o)
  simp only [Nat.forall_lt_succ_right, Nat.not_lt_zero, false_implies, implies_true, true_and]
  --> ⊢ ((((Coded 0 (Ch.tiled S 0) ∧ Coded 1 (Ch.tiled S 1)) ∧ Coded 2 (Ch.tiled S 2)) ∧ Coded 3 (Ch.tiled S 3)) ∧ Coded 4 (Ch.tiled S 4)) ∧ Coded 5 (Ch.tiled S 5)
  and_intros <;> intro s l A B f j C <;> simp [eg_len] at l <;> simp [eg_code, eg_N, eg_store, eg_slot, l, Ch.tiled, -Pi.sub_apply]
  --> s A B : ℕ;  f : Fin 3;  j : Fin 4;  C : Cell 0 A B f;  l : s = 0
  --> ⊢ Small A B (fun a b => (Jet.c j) (S.C f a b)) (tm_norm (egR_N (rd_K * en_step0 + en_sym 0 A B ↑f ↑j / 4)))
  map_tacs [apply (isR.2 0).coded C; apply (isV.1 s l).coded C; apply isH.2.coded C; apply (isH.1 s l).coded C; apply (isRn s l).coded C; apply (isR.1 s l).coded C]
  --> ⊢ (![sL S.C, sL S.Ci, sL one, tr S.C, -one, -tr S.Ci] 0 = sL S.C ∨ ![sL S.C, sL S.Ci, sL one, tr S.C, -one, -tr S.Ci] 0 = sL (-S.C)) ∧ (0 = 0 ∨ 0 = 1 ∧ adj S.C = S.C)
  all_goals exact alg [S.adj_VC, mul_assoc']

def Tot (n : ℕ) (M : Ten X X) (A B : ℕ) (f : Fin 3) (j : Fin 4) (x : ℕ) : Prop :=
  ∃ c : ℕ → ℕ, (∀ s < n, Small A B (fun a b => Jet.c j (M s f a b)) (c s)) ∧ ∑ s ∈ range n, fine (en_term (en_slope 0 * (2 * s) + 131072) (c s)) ≤ tm_mag x
def Sums (i : ℕ) (M : Ten X X) : Prop := ∀ {A B f} (j : Fin 4), Cell 0 A B f → Tot (if i = 0 then rd_K else 1) M A B f j (eg_tot i A B f j)

theorem sums_inv : Sums 3 fun _ => one - mul S.C S.Ci := fun j C =>
  ⟨fun _ => _, fun _ _ => isV.3.coded C j (alg []), by simp [eg_tot, eg_code, eg_N, eg_store, eg_slot, raw, up_le]⟩

theorem fro_le {w} (x : ℕ → ℕ → ℕ → ℝ) (h : ∀ {A B f}, Cell 0 A B f → ∑ s ∈ range n, ∑ a with a.cls = A, ∑ b with b.cls = B, w a b (dg j s f a b) * Jet.c j (M s f a b) ^ 2 ≤ x A B f) :
    fro n w M j ≤ ∑ A ∈ range rd_nc, ∑ B ∈ range rd_nc, ∑ f ∈ range 3, if en_ok (rd_sp A) (rd_sp B) f = 0 then (0 : ℝ) else eg_mult A B f * x A B f := by
  simp only [Red.fro, sum_blk, sum_comm (γ := Fin 3) (α := ℕ)]; rw [sum_comm]; gcongr with A hA
  --> A : ℕ;  hA : A ∈ range rd_nc
  --> ⊢ ∑ x ∈ range n, ∑ y ∈ range rd_nc, ∑ x_1, ∑ a with a.cls = A, ∑ b with b.cls = y, (↑(spin b) + 1) * ↑(cg (spin a) (spin b) x_1) * w a b (dg j x x_1 a b) * (Jet.c j) (M x x_1 a b) ^ 2 ≤ …
  rw [sum_comm]; gcongr with B hB
  --> B : ℕ;  hB : B ∈ range rd_nc  ⊢ ∑ x ∈ range n, ∑ x_1, ∑ a with a.cls = A, ∑ b with b.cls = B, … ≤ …
  rw [sum_comm, sum_range (n := 3)]; gcongr with f
  --> f : Fin 3;  a✝ : f ∈ univ
  --> ⊢ ∑ x ∈ range n, ∑ a with a.cls = A, ∑ b with b.cls = B, (↑(spin b) + 1) * ↑(cg (spin a) (spin b) f) * w a b (dg j x f a b) * (Jet.c j) (M x f a b) ^ 2 ≤ if en_ok (rd_sp A) (rd_sp B) ↑f = 0 then 0 else ↑(eg_mult A B ↑f) * x A B ↑f
  grw [sum_le_sum fun k _ => blk_le (F := fun a b => (if en_ok (rd_sp A) (rd_sp B) f = 0 then 0 else eg_mult A B f : ℕ) * (w a b (dg j k f a b) * Jet.c j (M k f a b) ^ 2))
    (by rintro a b rfl rfl; rw [← mult_eq]; /-> k : ℕ;  x✝ : k ∈ range n;  a : St 0;  b : X;  hA : a.cls ∈ range rd_nc;  hB : b.cls ∈ range rd_nc  ⊢ … * w a b (dg j k f a b) * (Jet.c j) (M k f a b) ^ 2 ≤ (↑(spin b) + 1) * ↑(cg (spin a) (spin b) f) * (w a b (dg j k f a b) * (Jet.c j) (M k f a b) ^ 2) -/ linarith only)]
  --> ⊢ ∑ i ∈ range n, ∑ a with a.cls = A, ∑ b with b.cls = B, ↑(if en_ok (rd_sp A) (rd_sp B) ↑f = 0 then 0 else eg_mult A B ↑f) * (w a b (dg j i f a b) * (Jet.c j) (M i f a b) ^ 2) ≤ …
  simp only [← mul_sum]; split_ifs with v; /-> v : en_ok (rd_sp A) (rd_sp B) ↑f = 0  ⊢ ↑0 * ∑ i ∈ range n, ∑ i_1 with i_1.cls = A, ∑ i_2 with i_2.cls = B, w i_1 i_2 (dg j i f i_1 i_2) * (Jet.c j) (M i f i_1 i_2) ^ 2 ≤ 0 -/ simp
  --> v : ¬en_ok (rd_sp A) (rd_sp B) ↑f = 0
  --> ⊢ ↑(eg_mult A B ↑f) * ∑ i ∈ range n, ∑ i_1 with i_1.cls = A, ∑ i_2 with i_2.cls = B, w i_1 i_2 (dg j i f i_1 i_2) * (Jet.c j) (M i f i_1 i_2) ^ 2 ≤ ↑(eg_mult A B ↑f) * x A B ↑f
  simp only [mem_range, ← row_iff, ok_iff, not_not] at hA hB v; /-> hA : Row 0 A;  hB : Row 0 B;  v : ok (rd_sp A) (rd_sp B) f -/ grw [h ⟨hA, hB, v⟩]

theorem Sums.fro (h : Sums i M) (hg : g < en_ng) (c : ℕ → ℝ) {w} (c0 : ∀ B, 0 ≤ c B) (hw : ∀ (a b : X) d, w a b d ≤ c b.cls * W g a d) :
    fro (if i = 0 then rd_K else 1) w M j ≤ ∑ B ∈ range rd_nc, c B * ∑ A ∈ range rd_nc, eg_W g lc_nd A * eg_plain i j B A := by
  refine (fro_le (fun A B f => c B * eg_W g lc_nd A * tm_mag ((en_slope 0 * (en_far A B j + f) + 3) / 4 + eg_tot i A B f j)) fun {A B f} C => ?_).trans_eq ?_; swap
  --> ⊢ (∑ A ∈ range rd_nc, ∑ B ∈ range rd_nc, ∑ f ∈ range 3, if en_ok (rd_sp A) (rd_sp B) f = 0 then 0 else ↑(eg_mult A B f) * (c B * eg_W g lc_nd A * tm_mag ((en_slope 0 * (en_far A B ↑j + f) + 3) / 4 + eg_tot i A B f ↑j))) = …
  · rw [sum_comm]; simp only [eg_plain, mul_sum]; congr! 3; split; simp; /-> a✝² : x✝² ∈ range rd_nc;  a✝¹ : x✝¹ ∈ range rd_nc;  a✝ : x✝ ∈ range 3;  h✝ : ¬en_ok (rd_sp x✝¹) (rd_sp x✝²) x✝ = 0  ⊢ ↑(eg_mult x✝¹ x✝² x✝) * (c x✝² * eg_W g lc_nd x✝¹ * tm_mag ((en_slope 0 * (en_far x✝¹ x✝² ↑j + x✝) + 3) / 4 + eg_tot i x✝¹ x✝² x✝ ↑j)) = c x✝² * (eg_W g lc_nd x✝¹ * (↑(eg_mult x✝¹ x✝² x✝) * tm_mag ((en_slope 0 * (en_far x✝¹ x✝² ↑j + x✝) + 3) / 4 + eg_tot i x✝¹ x✝² x✝ ↑j))) -/ ring
  --> A B : ℕ;  f : Fin 3;  C : Cell 0 A B f
  --> ⊢ ∑ s ∈ range (if i = 0 then rd_K else 1), ∑ a with a.cls = A, ∑ b with b.cls = B, w a b (dg j s f a b) * (Jet.c j) (M s f a b) ^ 2 ≤ c B * eg_W g lc_nd A * tm_mag ((en_slope 0 * (en_far A B ↑j + ↑f) + 3) / 4 + eg_tot i A B ↑f ↑j)
  generalize he : (_ + 3) / 4 = e
  --> e : ℕ;  he : (en_slope 0 * (en_far A B ↑j + ↑f) + 3) / 4 = e
  --> ⊢ … ≤ c B * eg_W g lc_nd A * tm_mag (e + eg_tot i A B ↑f ↑j)
  obtain ⟨x, u, v⟩ := h j C
  --> x : ℕ → ℕ;  u : ∀ s < if i = 0 then rd_K else 1, Small A B (fun a b => (Jet.c j) (M s f a b)) (x s)
  --> v : ∑ s ∈ range (if i = 0 then rd_K else 1), fine (en_term (en_slope 0 * (2 * s) + 131072) (x s)) ≤ tm_mag (eg_tot i A B ↑f ↑j)
  have := c0 B; have : 0 < eg_W g lc_nd A := P_pos _
  grw [show ∀ x, tm_mag (e + x) = 2 ^ (e / 64 : ℝ) * tm_mag x by simp [mag_eq, mag, ← Real.rpow_add, add_div, add_sub], ← v, mul_sum, mul_sum]; gcongr with k l
  --> k : ℕ;  l : k ∈ range (if i = 0 then rd_K else 1)
  --> ⊢ ∑ a with a.cls = A, ∑ b with b.cls = B, w a b (dg j k f a b) * (Jet.c j) (M k f a b) ^ 2 ≤ c B * eg_W g lc_nd A * (2 ^ (↑e / 64) * fine (en_term (en_slope 0 * (2 * k) + 131072) (x k)))
  grw [← (u k (mem_range.1 l)).weight fun _ _ _ _ => le_rfl]; simp only [mul_sum]; refine blk_le ?_; rintro a b rfl rfl
  --> a : St 0;  b : X;  this✝ : 0 < eg_W g lc_nd a.cls;  this : 0 ≤ c b.cls;  C : Cell 0 a.cls b.cls f
  --> he : (en_slope 0 * (en_far a.cls b.cls ↑j + ↑f) + 3) / 4 = e
  --> u : ∀ s < if i = 0 then rd_K else 1, Small a.cls b.cls (fun a b => (Jet.c j) (M s f a b)) (x s)
  --> v : … ≤ tm_mag (eg_tot i a.cls b.cls ↑f ↑j)
  --> ⊢ … ≤ c b.cls * eg_W g lc_nd a.cls * (2 ^ (↑e / 64) * (en_P (en_slope 0 * (2 * k) + 131072) * (Jet.c j) (M k f a b) ^ 2))
  have : en_wk g a.no (dg j k f a b) ≤ en_wr g a.cls 0 lc_nd + 4 * e + en_slope 0 * (2 * k) := by
    grw [en_wk, (nth% ok'.op 2).2.2 g hg, wx_le (lo := 0) (hi := lc_nd) (by omega) a (by simp), dg, (near_far a b j).2]; simp only [mul_add] at he ⊢; clear * - he; /-> he : (en_slope 0 * en_far a.cls b.cls ↑j + en_slope 0 * ↑f + 3) / 4 = e  ⊢ en_slope 0 * en_far a.cls b.cls ↑j + en_slope 0 * (2 * k) + en_slope 0 * ↑f + en_wr g a.cls 0 lc_nd ≤ … -/ omega
  grw [hw]; simp only [← mul_assoc]; gcongr ?_ * _; simp only [mul_assoc (c _)]; gcongr
  --> ⊢ W g a (dg j k f a b) ≤ eg_W g lc_nd a.cls * 2 ^ (↑e / 64) * en_P (en_slope 0 * 2 * k + 131072)
  simp only [W, eg_W, P_eq, ← Real.rpow_add two_pos]; gcongr 1; simp; rify at this; push_cast; /-> this : ↑(en_wk g a.no (dg j k f a b)) ≤ ↑(en_wr g a.cls 0 lc_nd) + 4 * ↑e + ↑(en_slope 0) * (2 * ↑k)  ⊢ ↑(en_wk g a.no (dg j k f a b)) / 256 - 512 ≤ ↑(en_wr g a.cls 0 lc_nd) / 256 - 512 + ↑e / 64 + ((↑(en_slope 0) * 2 * ↑k + 131072) / 256 - 512) -/ linarith only [this]

theorem ww_le (h : g < en_ng) (a : X) (d) : ww g a d ≤ W g a d := by
  have e := (nth% ok'.op 2).2
  --> e : ap_theta ^ 2 ≤ en_P (131072 + en_slope 0) ∧ ∀ g < en_ng, en_slope g = en_slope 0
  rw [ww, mul_pow, pow_right_comm]
  --> ⊢ (ap_theta ^ 2) ^ d * lc_pw (lc_k g (min (Lc.no a) lc_nx) (min d lc_nd)) ^ 2 ≤ W g a d
  refine P_pow (sq_nonneg _) (e.2 g h ▸ e.1) (le_trans ?_ (P_le.2 (le_max_right ..))) d
  --> ⊢ … ≤ en_P (if g < en_ng then 4 * lc_k g (min (rd_no (St.no a / 16) (St.no a % 16)) lc_nx) (min d lc_nd) else en_dk ((g - en_ng) / 2) ((g - en_ng) % 2) (St.no a))
  simp only [h, if_true, St.dm, lc_pw, en_P, sq, ← Real.exp_add, Lc.no]; gcongr; push_cast; /-> ⊢ (↑(lc_k g (min (rd_no a.cls a.pos) lc_nx) (min d lc_nd)) - 32768) * (Real.log 2 / 128) + (↑(lc_k g (min (rd_no a.cls a.pos) lc_nx) (min d lc_nd)) - 32768) * (Real.log 2 / 128) ≤ Real.log 2 * (4 * ↑(lc_k g (min (rd_no a.cls a.pos) lc_nx) (min d lc_nd)) / 256 - 512) -/ linarith
theorem W_le (h : g < en_ng + 14) (a : X) (l : d ≤ lc_nd) : en_P (en_wx g 0 a.no) ≤ eg_W g d a.cls := P_le.2 (wx_le h a (by simpa))
theorem ww0_le (h : g < en_ng) (a : X) (l : d ≤ lc_nd) : ww g a 0 ≤ eg_W g d a.cls :=
  (ww_le h a 0).trans (by simpa [W, en_wk] using W_le (by omega) a l)

theorem Sums.Fro (e : rd_fro = eg_fro) (l : o < 7 ∧ o ≠ 4) (h : Sums (eg_of o) M) : Fro o (if eg_of o = 0 then rd_K else 1) M := by
  intro r hr j B
  --> r : ℕ;  hr : r ≤ lc_nc o;  j : Fin 4;  B : ℕ
  --> ⊢ 0 ≤ rd_fro o r (↑j) B ∧ (B < rd_nc → Red.fro (if eg_of o = 0 then rd_K else 1) (fun a b d => if cls b = B then ww (lc_row o r) a d * ww (lc_col o r) b 0 else 0) M j ≤ rd_fro o r (↑j) B)
  obtain ⟨x, y, u⟩ := ((nth% ok'.fin 1) o l.1 r (by omega)).resolve_left l.2
  --> x : lc_row o r < en_ng;  y : lc_col o r < en_ng;  u : eg_used (eg_of o) (lc_row o r) ≠ 0
  simp only [e, eg_fro, eg_col, u, if_false]
  --> ⊢ 0 ≤ eg_W (lc_col o r) 0 B * ∑ A ∈ range rd_nc, eg_W (lc_row o r) lc_nd A * eg_plain (eg_of o) (↑j) B A ∧ (B < rd_nc → … ≤ eg_W (lc_col o r) 0 B * ∑ A ∈ range rd_nc, eg_W (lc_row o r) lc_nd A * eg_plain (eg_of o) (↑j) B A)
  generalize lc_row o r = g, lc_col o r = k at x y
  --> g k : ℕ;  x : g < en_ng;  y : k < en_ng
  --> ⊢ 0 ≤ eg_W k 0 B * ∑ A ∈ range rd_nc, eg_W g lc_nd A * eg_plain (eg_of o) (↑j) B A ∧ (B < rd_nc → Red.fro (if eg_of o = 0 then rd_K else 1) (fun a b d => if cls b = B then ww g a d * ww k b 0 else 0) M j ≤ eg_W k 0 B * ∑ A ∈ range rd_nc, eg_W g lc_nd A * eg_plain (eg_of o) (↑j) B A)
  have p (g d A) : 0 < eg_W g d A := P_pos _
  refine ⟨mul_nonneg (p ..).le (sum_nonneg fun A _ => by simp [p, blk_pos]), fun hB => ?_⟩
  --> hB : B < rd_nc
  --> ⊢ Red.fro (if eg_of o = 0 then rd_K else 1) (fun a b d => if cls b = B then ww g a d * ww k b 0 else 0) M j ≤ eg_W k 0 B * ∑ A ∈ range rd_nc, eg_W g lc_nd A * eg_plain (eg_of o) (↑j) B A
  refine (h.fro x (fun C => if C = B then eg_W k 0 C else 0) (fun _ => ite_nonneg (p ..).le le_rfl) fun a b d => ?_).trans (by simp [hB])
  --> a b : X;  d : ℕ
  --> ⊢ (if cls b = B then ww g a d * ww k b 0 else 0) ≤ (if b.cls = B then eg_W k 0 b.cls else 0) * W g a d
  simp only [ite_zero_mul, cls]; refine ite_le_ite _ ?_ le_rfl
  --> ⊢ ww g a d * ww k b 0 ≤ eg_W k 0 b.cls * W g a d
  rw [mul_comm]; /-> ⊢ ww k b 0 * ww g a d ≤ eg_W k 0 b.cls * W g a d -/ exact mul_le_mul (ww0_le y b (by simp)) (ww_le x ..) (sq_nonneg _) (p ..).le

theorem pp_eq (a : X) : en_pp i a.no = pp i a := by
  simp [en_pp, pp, ww, tw, St.no, ↓St.dm, Lc.no, chg_eq, show ∀ x : ℕ, (x - 64 : ℤ).natAbs = x - 64 + (64 - x) by omega]

theorem le_rec {F G : ℕ → ℕ} {x} (h : ∀ n, F (n + 1) = tm_add (F n) (G n)) (l : x ≤ ∑ i ∈ range n, fine (G i)) : x ≤ fine (F n) := by
  grw [l]; clear l; induction n with
  --> ⊢ ∑ i ∈ range 0, fine (G i) ≤ fine (F 0)
  | zero => exact I.fine_nonneg _
  --> ih : ∑ i ∈ range n, fine (G i) ≤ fine (F n)  ⊢ ∑ i ∈ range (n + 1), fine (G i) ≤ fine (F (n + 1))
  | succ n ih => grw [h, ← fine_add, ← ih, sum_range_succ]
scoped macro "unroll " f:ident : tactic => `(tactic| (apply le_rec; intro n; rw [$f:ident]; simp only [Nat.succ_ne_zero, if_false, Nat.add_sub_cancel]; rfl))

theorem ed_abs_le {x : ℝ} (h : (x - sv (s % 4) * tm_value d z) ^ 2 ≤ mg t ^ 2) : |x| ≤ mg (ed_abs d z t) := by
  grw [ed_abs, ← fine_up, ← fine_add, ← mg_eq, ← abs_le_of_sq_le_sq h (mg_pos _), ← abs_sub_abs_le_abs_sub, sub_add_eq_add_sub, le_sub_iff_add_le, abs_mul, sq_le_one_iff_abs_le_one _ |>.1 sv_sq]
  --> ⊢ |x| + 1 * |tm_value d z| ≤ |x| + fine (tm_lg (d - 134217728 + (134217728 - d)) * 64 + z * 4096 + 1)
  generalize e : d - _ + _ = n; gcongr
  --> n : ℕ;  e : d - 134217728 + (134217728 - d) = n
  --> ⊢ 1 * |tm_value d z| ≤ fine (tm_lg n * 64 + z * 4096 + 1)
  grw [← I.le_fine (x := tm_lg n / 64 + (z - 512)) (Nat.succ_ne_zero _) (by push_cast; linarith only), I.P_add, I.value_P, abs_mul, abs_of_pos (I.P_pos _), one_mul]
  --> ⊢ |↑d - 2 ^ 27| * I.P (↑z - 512) ≤ I.P (↑(tm_lg n) / 64) * I.P (↑z - 512)
  refine mul_le_mul_of_nonneg_right (le_trans ?_ (I.le_lg n)) (I.P_pos _).le
  --> ⊢ |↑d - 2 ^ 27| ≤ ↑n
  have := abs_le (a := (d - 2 ^ 27 : ℤ)) (b := n) |>.2 (by omega); rify at this; /-> this : |↑d - 2 ^ 27| ≤ ↑n -/ exact this
theorem ed_term_le {x u v y : ℝ} (h0 : 0 ≤ x ∧ 0 ≤ u) (hx : x ≤ en_P (131072 + en_slope g)) (hu : u ≤ en_P A) (hv : v ≤ en_P B) (l : k ≤ d) (hy : 0 ≤ y ∧ y ≤ mag n ^ 2) :
    v * (x ^ k * u) * y ≤ fine (ed_term g A B d n) ∧ v * (x ^ k * u) ≤ en_P (B + (en_slope g * d + A) - 131072) := by
  refine (and_iff_right_of_imp fun h => (mul_le_mul h hy.2 hy.1 (P_pos _).le).trans term_le).2 ?_
  --> ⊢ v * (x ^ k * u) ≤ en_P (B + (en_slope g * d + A) - 131072)
  exact (mul_le_mul hv (P_pow h0.1 hx hu k) (mul_nonneg (pow_nonneg h0.1 _) h0.2) (P_pos _).le).trans (P_mul (by grw [l]; /-> ⊢ B + (en_slope g * d + A) ≤ B + (en_slope g * d + A) - 131072 + 131072 -/ exact le_tsub_add))

def ed (o : ℕ) : Store := ⟨ed_H o, ed_B o, ed_N o, if o = 0 then egR_D else egFC_D, ed_dig o, 8388608, if o = 0 then (tm% egR).word else (tm% egFC).word⟩
theorem dec_le {x : ℝ} {w} (l : i < 7) (h : ∀ s < n, Is 0 (ed (i % 2)) ((if i = 6 then rd_K else 0) + s) (sL (M s))) (x0 : 0 ≤ x) (hx : x ≤ en_P (131072 + en_slope (en_ng + 2 * i)))
    (e : ∀ (a b : X) d, w a b d = en_dw i 1 b.no * (x ^ d * en_dw i 0 a.no)) (k : n = if i = 6 then 1 else rd_K) : Red.fro n w M (if i % 2 = 0 then j else sw j) ≤ eg_dec i j := by
  have q (a : X) (s) (m : s < 2) : en_dw i s a.no ≤ en_P (en_wx (en_ng + 2 * i + s) 0 a.no) := ((nth% ok'.op 4) _ a.3.lt _ a.4 i l s m).trans <|
    P_le.2 (le_max_of_le_right (by rw [add_assoc, if_neg (by simp)]; /-> a : X;  s : ℕ;  m : s < 2  ⊢ en_dk i s (a.cls * 16 + a.pos) ≤ en_dk ((en_ng + (2 * i + s) - en_ng) / 2) ((en_ng + (2 * i + s) - en_ng) % 2) (St.no a) -/ simp only [Nat.add_sub_cancel_left, mul_comm 2, divmod _ m, le_rfl]))
  have r (a s m) := (q a s m).trans (P_le.2 (wx_le (lo := 0) (hi := 0) (by omega) a (by simp)))
  --> r : ∀ (a : X), ∀ s < 2, en_dw i s (St.no a) ≤ en_P (en_wr (en_ng + 2 * i + s) a.cls 0 0)
  have p (a) : 0 ≤ x ∧ 0 ≤ en_dw i 0 a := ⟨x0, by unfold en_dw en_pp rd_t lc_pw; /-> a : ℕ  ⊢ (long) -/ positivity⟩
  rw [eg_dec, if_pos l, sw_eq.1, ← apply_ite Fin.val]; generalize ite (i % 2 = 0) j _ = j; refine fro_le _ fun {A B f} C => le_trans ?_ (up_le _)
  --> A B : ℕ;  f : Fin 3;  C : Cell 0 A B f
  --> ⊢ ∑ s ∈ range n, ∑ a with a.cls = A, ∑ b with b.cls = B, w a b (dg j s f a b) * (Jet.c j) (M s f a b) ^ 2 ≤ fine (ed_cell i (↑f) (↑j) A B)
  simp only [ed_cell, ← k, e]; unroll ed_slots; gcongr with s m
  --> s : ℕ;  m : s ∈ range n  ⊢ (long)
  replace h := h s (mem_range.1 m); generalize ite (i = 6) rd_K 0 + s = t at h; rw [en_step0, ← id']
  --> t : ℕ;  h : Is 0 (ed (i % 2)) t (sL (M s))  ⊢ (long)
  split
  --> h✝ : ed_term (en_ng + 2 * i) (en_wr (en_ng + 2 * i) A 0 0) (en_wr (en_ng + 2 * i + 1) B 0 0) (en_far A B ↑j + (2 * s + ↑f)) (tm_norm (ed_N (i % 2) (id' 0 t A B ↑f ↑j))) < ed_cut i ↑j ∨ tm_np (ed_H (i % 2) (id' 0 t A B ↑f ↑j)) = 0
  --> ⊢ ∑ x_1 with x_1.cls = A, ∑ x_2 with x_2.cls = B, en_dw i 1 (St.no x_2) * (x ^ dg j s f x_1 x_2 * en_dw i 0 (St.no x_1)) * (Jet.c j) (M s f x_1 x_2) ^ 2 ≤ fine (ed_term (en_ng + 2 * i) (en_wr (en_ng + 2 * i) A 0 0) (en_wr (en_ng + 2 * i + 1) B 0 0) (en_far A B ↑j + (2 * s + ↑f)) (tm_norm (ed_N (i % 2) (id' 0 t A B ↑f ↑j))))
  · refine (blk_le fun _ _ _ _ => ?_).trans ((h.norm C j (by simp [C.tri])).weight (w := fun a b => w a b (dg j s f a b)) ?_); /-> x✝³ : St 0;  x✝² : X;  x✝¹ : x✝³.cls = A;  x✝ : x✝².cls = B  ⊢ en_dw i 1 (St.no x✝²) * (x ^ dg j s f x✝³ x✝² * en_dw i 0 x✝³.no) * (Jet.c j) (M s f x✝³ x✝²) ^ 2 ≤ w x✝³ x✝² (dg j s f x✝³ x✝²) * (Jet.c j) (sL (M s) f x✝³ x✝²) ^ 2 -/ simp [e, sL, mul_pow]
    --> ⊢ ∀ (a : St 0) (b : X), a.cls = A → b.cls = B → w a b (dg j s f a b) ≤ en_P (en_wr (en_ng + 2 * i + 1) B 0 0 + (en_slope (en_ng + 2 * i) * (en_far A B ↑j + (2 * s + ↑f)) + en_wr (en_ng + 2 * i) A 0 0) - 131072)
    rintro a b rfl rfl; rw [e]
    --> a : St 0;  b : X;  C : Cell 0 a.cls b.cls f
    --> h✝ : ed_term (en_ng + 2 * i) (en_wr (en_ng + 2 * i) a.cls 0 0) (en_wr (en_ng + 2 * i + 1) b.cls 0 0) (en_far a.cls b.cls ↑j + (2 * s + ↑f)) (tm_norm (ed_N (i % 2) (id' 0 t a.cls b.cls ↑f ↑j))) < ed_cut i ↑j ∨ tm_np (ed_H (i % 2) (id' 0 t a.cls b.cls ↑f ↑j)) = 0
    --> ⊢ en_dw i 1 (St.no b) * (x ^ dg j s f a b * en_dw i 0 a.no) ≤ en_P (en_wr (en_ng + 2 * i + 1) b.cls 0 0 + (en_slope (en_ng + 2 * i) * (en_far a.cls b.cls ↑j + (2 * s + ↑f)) + en_wr (en_ng + 2 * i) a.cls 0 0) - 131072)
    exact (ed_term_le (n := 0) (p _) hx (r a 0 two_pos) (r b 1 one_lt_two) (by grw [dg, (near_far a b j).2, add_assoc]) ⟨le_rfl, sq_nonneg _⟩).2
  --> h✝ : ¬(ed_term (en_ng + 2 * i) (en_wr (en_ng + 2 * i) A 0 0) (en_wr (en_ng + 2 * i + 1) B 0 0) (en_far A B ↑j + (2 * s + ↑f)) (tm_norm (ed_N (i % 2) (id' 0 t A B ↑f ↑j))) < ed_cut i ↑j ∨ tm_np (ed_H (i % 2) (id' 0 t A B ↑f ↑j)) = 0)
  --> ⊢ ∑ x_1 with x_1.cls = A, ∑ x_2 with x_2.cls = B, en_dw i 1 (St.no x_2) * (x ^ dg j s f x_1 x_2 * en_dw i 0 (St.no x_1)) * (Jet.c j) (M s f x_1 x_2) ^ 2 ≤ fine (ed_rows (en_ng + 2 * i) (i % 2) (ed_B (i % 2) (id' 0 t A B ↑f ↑j)) (tm_ex (ed_H (i % 2) (id' 0 t A B ↑f ↑j)) 0) (tm_tail (ed_H (i % 2) (id' 0 t A B ↑f ↑j)) (ed_N (i % 2) (id' 0 t A B ↑f ↑j)) 1) (↑j) (2 * s + ↑f) A B (rd_sz A))
  have S := h.read C j (by simp [C.tri]) (·.tail (p := 1) (Nat.pos_of_ne_zero (not_or.1 ‹_›).2))
  --> S : Small A B (fun a b => (Jet.c j) (sL (M s) f a b) - ↑(sv (en_loc A B ↑f ↑j % 4)) * (ed (i % 2)).top (id' 0 t A B ↑f ↑j) 1 a.pos b.pos) (tm_tail ((ed (i % 2)).H (id' 0 t A B ↑f ↑j)) ((ed (i % 2)).N (id' 0 t A B ↑f ↑j)) 1)
  unroll ed_rows; rw [C.1.sum]; gcongr with a ha; unroll ed_cols; rw [C.2.sum]; gcongr with b hb
  --> a : X;  ha : a ∈ {a | a.cls = A};  b : X;  hb : b ∈ {b | b.cls = B}  ⊢ (long)
  grw [Small, ← single_le_sum (fun _ _ => by positivity) ha, ← single_le_sum (fun _ _ => sq_nonneg _) hb, Store.top, sum_range_one] at S
  --> S : ((Jet.c j) (sL (M s) f a b) - ↑(sv (en_loc A B ↑f ↑j % 4)) * tm_value ((ed (i % 2)).dig ((ed (i % 2)).B (id' 0 t A B ↑f ↑j) + 0) a.pos b.pos) (tm_ex … 0)) ^ 2 ≤ mg (tm_tail ((ed (i % 2)).H (id' 0 t A B ↑f ↑j)) … 1) ^ 2
  --> ⊢ (long)
  obtain rfl := (mem_filter.1 ha).2; obtain rfl := (mem_filter.1 hb).2
  --> ha : a ∈ {a_1 | a_1.cls = a.cls};  hb : b ∈ {b_1 | b_1.cls = b.cls};  C : Cell 0 a.cls b.cls f
  --> h✝ : ¬(ed_term (en_ng + 2 * i) (en_wr (en_ng + 2 * i) a.cls 0 0) (en_wr (en_ng + 2 * i + 1) b.cls 0 0) (en_far a.cls b.cls ↑j + (2 * s + ↑f)) (tm_norm (ed_N (i % 2) (id' 0 t a.cls b.cls ↑f ↑j))) < ed_cut i ↑j ∨ tm_np (ed_H (i % 2) (id' 0 t a.cls b.cls ↑f ↑j)) = 0)
  --> S : ((Jet.c j) (sL (M s) f a b) - ↑(sv (en_loc a.cls b.cls ↑f ↑j % 4)) * tm_value ((ed (i % 2)).dig ((ed (i % 2)).B (id' 0 t a.cls b.cls ↑f ↑j) + 0) a.pos b.pos) (tm_ex ((ed (i % 2)).H (id' 0 t a.cls b.cls ↑f ↑j)) 0)) ^ 2 ≤ mg (tm_tail ((ed (i % 2)).H (id' 0 t a.cls b.cls ↑f ↑j)) ((ed (i % 2)).N (id' 0 t a.cls b.cls ↑f ↑j)) 1) ^ 2
  --> ⊢ (long)
  rw [show Jet.c j (M s f a b) ^ 2 = Jet.c j (sL (M s) f a b) ^ 2 by simp [sL, mul_pow]]
  refine (ed_term_le (p _) hx (q a 0 two_pos) (q b 1 one_lt_two) ?_ ⟨sq_nonneg _, sq_le_sq.2 ((ed_abs_le S).trans ((mg_le _).trans (le_abs_self _)))⟩).1
  --> ⊢ dg j s f a b ≤ en_ch (a.cls * 16 + a.pos) + ↑j / 2 - (en_ch (b.cls * 16 + b.pos) + ↑j % 2) + (en_ch (b.cls * 16 + b.pos) + ↑j % 2 - (en_ch (a.cls * 16 + a.pos) + ↑j / 2)) + (2 * s + ↑f)
  clear * -; simp only [dg, chg_eq, Q_eq, St.ch]; /-> ⊢ (↑(rd_chg a.cls a.pos) - 64 - (↑(rd_chg b.cls b.pos) - 64) - (↑↑j % 2 - ↑↑j / 2)).natAbs + 2 * s + ↑f ≤ rd_chg a.cls a.pos + ↑j / 2 - (rd_chg b.cls b.pos + ↑j % 2) + (rd_chg b.cls b.pos + ↑j % 2 - (rd_chg a.cls a.pos + ↑j / 2)) + (2 * s + ↑f) -/ omega

theorem fro_adj {w} : fro n w M j = fro n (fun a b => w b a) (fun s => adj (M s)) (sw j) := by
  unfold Red.fro; congr! 2 with k _ f; rw [sum_comm]; congr! 2 with a _ b
  --> k : ℕ;  a✝³ : k ∈ range n;  f : Fin 3;  a✝² : f ∈ univ;  a : X;  a✝¹ : a ∈ univ;  b : X
  --> a✝ : b ∈ univ
  --> ⊢ (↑(spin a) + 1) * ↑(cg (spin b) (spin a) f) * w b a (dg j k f b a) * (Jet.c j) (M k f b a) ^ 2 = (↑(spin b) + 1) * ↑(cg (spin a) (spin b) f) * (fun a b => w b a) a b (dg (sw j) k f a b) * (Jet.c (sw j)) ((fun s => adj (M s)) k f a b) ^ 2
  rw [dg_swap (neg_sub (chg a) (chg b)).symm]; congr 1; swap; /-> ⊢ (Jet.c j) (M k f b a) ^ 2 = (Jet.c (sw j)) ((fun s => adj (M s)) k f a b) ^ 2 -/ simp [adj, mul_pow, sgn_sq]
  --> ⊢ … * w b a (dg (sw j) k f a b) = …
  congr 1; norm_cast; unfold cg; /-> ⊢ ((spin a + 1) * if ok (spin b) (spin a) f then if f = 1 then spin b + 1 else 1 else 0) = (spin b + 1) * if ok (spin a) (spin b) f then if f = 1 then spin a + 1 else 1 else 0 -/ grind

theorem decay (e : rd_dec = eg_dec) : Decay S ∧ ∀ j, fro 1 1 (fun _ => S.C) j ≤ rd_dec 6 j := by
  have s : ed 0 = (tm% egR) ∧ ed 1 = (tm% egFC) := by delta ed ed_H ed_B ed_N ed_dig raw; simp only [one_ne_zero, if_true, if_false, and_self]
  rw [Decay, e]
  --> ⊢ (∀ v < 3, ∀ (j : Fin 4), fro rd_K (fun a b d => pp v a * pp 0 b / rd_s (2 * v) ^ d) S.F j ≤ eg_dec (2 * v) ↑j ∧ fro rd_K (fun a b d => (pp 0 a)⁻¹ * pp v b / rd_s (2 * v + 1) ^ d) S.V j ≤ eg_dec (2 * v + 1) ↑j) ∧ ∀ (j : Fin 4), fro 1 1 (fun x => S.C) j ≤ eg_dec 6 ↑j
  refine ⟨fun v l j => ?_, fun j => dec_le (i := 6) (by simp) (by simpa [s] using! isR.2 0) zero_le_one (P_one ▸ P_le.2 le_self_add) (by simp [en_dw]) rfl⟩
  --> v : ℕ;  l : v < 3;  j : Fin 4
  --> ⊢ fro rd_K (fun a b d => pp v a * pp 0 b / rd_s (2 * v) ^ d) S.F j ≤ eg_dec (2 * v) ↑j ∧ fro rd_K (fun a b d => (pp 0 a)⁻¹ * pp v b / rd_s (2 * v + 1) ^ d) S.V j ≤ eg_dec (2 * v + 1) ↑j
  have : 2 * v ≠ 6 ∧ 2 * v ≠ 5 ∧ (2 * v + 1) / 2 = v := by omega
  rw [fro_adj (M := S.V)]
  --> ⊢ … ∧ fro rd_K (fun a b d => (pp 0 b)⁻¹ * pp v a / rd_s (2 * v + 1) ^ d) (fun s => adj (S.V s)) (sw j) ≤ eg_dec (2 * v + 1) ↑j
  constructor <;> refine le_trans (le_of_eq (congrArg _ ?_)) (dec_le (by omega) ?_ ?_ ((nth% ok'.op 5) _ (by omega)).1 (fun a b d => ?_) ?_) <;> simp [this, s, en_dw, pp_eq]
  any_goals first | ring1 | unfold rd_s lc_pw; positivity
  --> ⊢ ∀ s < rd_K, Is 0 (raw egR_H egR_B egR_N egR_D) s (sL (S.F s))
  exacts [isR.1, isFC.1]

end
end Eng
end

section -- Ch.Pieces
/-! Norms of parts of tiles, from their digits. -/
namespace Eng.Pc
noncomputable section
open Numerics Finset
open Tm hiding fro
open Red hiding St
open Tm.I (P)

theorem sc (d e z : ℕ) : ∃ t ∈ Set.Icc (0 : ℝ) 1, d * P (e - 512) = (cp_sc d e z + t) * P (z - 512) := by
  have h : cp_sc d e z = ⌊((d * 2 ^ (e - z) : ℕ) : ℝ) / (2 ^ (z - e) : ℕ)⌋₊ := by
    rw [Nat.floor_div_eq_div, cp_sc]; split; /-> h✝ : d = 0  ⊢ 0 = d * 2 ^ (e - z) / 2 ^ (z - e) -/ simp [*]
    --> h✝ : ¬d = 0
    --> ⊢ d * cp_two (e - z) / cp_two (min (z - e) 63) / cp_two (z - e - 63) = d * 2 ^ (e - z) / 2 ^ (z - e)
    simp only [cp_two, Nat.div_div_eq_div_mul, ← pow_add]; congr 2; /-> ⊢ min (z - e) 63 + (z - e - 63) = z - e -/ omega
  have k : d * P (e - 512) = (d * 2 ^ (e - z) : ℕ) / (2 ^ (z - e) : ℕ) * P (z - 512) := by
    push_cast; field_simp; simp only [← I.P_nat, mul_assoc, ← I.P_add]; congr 2
    --> ⊢ ↑e - 512 + ↑(z - e) = ↑(e - z) + (↑z - 512)
    have : e + (z - e) = z + (e - z) := by omega
    rify at this; /-> this : ↑e + ↑(z - e) = ↑z + ↑(e - z) -/ linarith
  exact ⟨_, ⟨sub_nonneg.2 (Nat.floor_le (div_nonneg (Nat.cast_nonneg _) (Nat.cast_nonneg _))), (Nat.self_sub_floor_lt_one _).le⟩, k.trans (by rw [← h, add_sub_cancel])⟩

def ab (E : Store) (i z a b : ℕ) := ch_dist (∑ p ∈ range (tm_np (E.H i)), cp_sc (E.dig (E.B i + p) a b - 134217728) (tm_ex (E.H i) p) z)
  (∑ p ∈ range (tm_np (E.H i)), cp_sc (134217728 - E.dig (E.B i + p) a b) (tm_ex (E.H i) p) z) + tm_np (E.H i)
theorem two (a b : ℕ) : (a - b : ℝ) = (a - b : ℕ) - (b - a : ℕ) := by exact_mod_cast (by omega : (a - b : ℤ) = (a - b : ℕ) - (b - a : ℕ))
theorem le_ab (E : Store) (i z a b : ℕ) : |E.val i a b| ≤ ab E i z a b * P (z - 512) := by
  choose t h e using sc
  --> t : ℕ → ℕ → ℕ → ℝ;  h : ∀ (d e z : ℕ), t d e z ∈ Set.Icc 0 1
  --> e : ∀ (d e z : ℕ), ↑d * P (↑e - 512) = (↑(cp_sc d e z) + t d e z) * P (↑z - 512)
  have v (d e) : tm_value d e = (d - (134217728 : ℕ)) * P (e - 512) := by norm_num [I.value_P]
  simp only [Store.val, Store.top, v, fun d => two d 134217728, sub_mul, fun a b => (e (a - b) · z)]
  --> ⊢ |∑ x ∈ range (tm_np (E.H i)), ((↑(cp_sc (E.dig (E.B i + x) a b - 134217728) (tm_ex (E.H i) x) z) + t (E.dig (E.B i + x) a b - 134217728) (tm_ex (E.H i) x) z) * P (↑z - 512) - (↑(cp_sc (134217728 - E.dig (E.B i + x) a b) (tm_ex (E.H i) x) z) + t (134217728 - E.dig (E.B i + x) a b) (tm_ex (E.H i) x) z) * P (↑z - 512))| ≤ ↑(ab E i z a b) * P (↑z - 512)
  simp only [← sub_mul, ← sum_mul, abs_mul, abs_of_pos (I.P_pos _), add_sub_add_comm, sum_add_distrib, ab, Nat.cast_add]
  --> ⊢ |∑ x ∈ range (tm_np (E.H i)), (… - …) + ∑ x ∈ range (tm_np (E.H i)), (t (E.dig (E.B i + x) a b - 134217728) (tm_ex (E.H i) x) z - …)| * P (↑z - 512) ≤ (↑(ch_dist (∑ p ∈ range (tm_np (E.H i)), cp_sc (E.dig (E.B i + p) a b - 134217728) (tm_ex (E.H i) p) z) (∑ p ∈ range (tm_np (E.H i)), cp_sc (134217728 - E.dig (E.B i + p) a b) (tm_ex (E.H i) p) z)) + ↑(tm_np (E.H i))) * P (↑z - 512)
  refine mul_le_mul_of_nonneg_right ((abs_add_le ..).trans (add_le_add ?_ ?_)) (I.P_pos _).le
  --> ⊢ |∑ x ∈ range (tm_np (E.H i)), (↑(cp_sc (E.dig (E.B i + x) a b - 134217728) (tm_ex (E.H i) x) z) - ↑(cp_sc (134217728 - E.dig (E.B i + x) a b) (tm_ex (E.H i) x) z))| ≤ ↑(ch_dist (∑ p ∈ range (tm_np (E.H i)), cp_sc (E.dig (E.B i + p) a b - 134217728) (tm_ex (E.H i) p) z) (∑ p ∈ range (tm_np (E.H i)), cp_sc (134217728 - E.dig (E.B i + p) a b) (tm_ex (E.H i) p) z))
  · grw [sum_sub_distrib, ← Nat.cast_sum, ← Nat.cast_sum, two, abs_sub]; /-> ⊢ |↑(∑ x ∈ range (tm_np (E.H i)), cp_sc (E.dig (E.B i + x) a b - 134217728) (tm_ex (E.H i) x) z - ∑ x ∈ range (tm_np (E.H i)), cp_sc (134217728 - E.dig (E.B i + x) a b) (tm_ex (E.H i) x) z)| + |↑(∑ x ∈ range (tm_np (E.H i)), cp_sc (134217728 - E.dig (E.B i + x) a b) (tm_ex (E.H i) x) z - ∑ x ∈ range (tm_np (E.H i)), cp_sc (E.dig (E.B i + x) a b - 134217728) (tm_ex (E.H i) x) z)| ≤ … -/ simp [ch_dist]
  --> ⊢ |…| ≤ ↑(tm_np (E.H i))
  grw [abs_sum_le_sum_abs, sum_le_sum fun _ _ => (Real.dist_eq ..).ge.trans (Real.dist_le_of_mem_Icc_01 (h ..) (h ..))]; /-> ⊢ ∑ i ∈ range (tm_np (E.H i)), 1 ≤ ↑(tm_np (E.H i)) -/ simp

theorem le_lg (n : ℕ) : √n ≤ P (cp_lg n / 4096) := by
  have e (k : ℕ) {x} (h : x = (k : ℝ)) : P x = 2 ^ k := h ▸ I.P_nat k
  induction n using Nat.strongRec with | ind n ih
  --> ih : ∀ m < n, √↑m ≤ P (↑(cp_lg m) / 4096)
  rw [cp_lg, cp_lt]; split_ifs with a b
  --> a : n < 65536
  --> b : √↑n < Real.exp (Real.log 2 * (↑(cp_bit (Real.log ↑(max n 1) / Real.log 2 * 2048 + 1.1) 0 32768) / 4096))
  --> ⊢ √↑n ≤ P (↑(cp_bit (Real.log ↑(max n 1) / Real.log 2 * 2048 + 1.1) 0 32768) / 4096)
  · exact b.le.trans_eq (Real.rpow_def_of_pos two_pos _).symm
  --> a : n < 65536
  --> b : ¬√↑n < Real.exp (Real.log 2 * (↑(cp_bit (Real.log ↑(max n 1) / Real.log 2 * 2048 + 1.1) 0 32768) / 4096))
  --> ⊢ √↑n ≤ P (↑32768 / 4096)
  · rw [e 8 (by norm_num), Real.sqrt_le_left (by simp)]; /-> ⊢ ↑n ≤ (2 ^ 8) ^ 2 -/ exact mod_cast a.le
  --> a : ¬n < 65536  ⊢ √↑n ≤ P (↑(cp_lg (n / 16 + 1) + 8192) / 4096)
  grw [Nat.cast_add, add_div, I.P_add, @e 2 ((8192 : ℕ) / 4096) (by norm_num), ← ih _ (by omega), Real.sqrt_le_left (by simp), mul_pow, Real.sq_sqrt (Nat.cast_nonneg _)]; norm_cast; /-> ⊢ n ≤ (n / 16 + 1) * (2 ^ 2) ^ 2 -/ omega
def look (E : Store) (i z p q : ℕ) := tm_add (cp_lg (∑ a ∈ range (rd_sz (p % 1024)), if ch_sub (p % 1024) a = p then
  ∑ b ∈ range (rd_sz (q % 1024)), if ch_sub (q % 1024) b = q then ab E i z a b ^ 2 else 0 else 0) + 4096 * z + 1) (64 * E.rad i)
def st (o : ℕ) := Tm.raw (cp_H o) (cp_B o) (cp_N o) (cp_D o)
theorem st_eq : st 0 = (tm% egR) ∧ st 1 = (tm% egV) ∧ st 2 = (tm% egRn) ∧ st 3 = (tm% egH) := by
  delta st cp_H cp_B cp_N cp_D; simp only [Nat.reduceEqDiff, one_ne_zero, if_true, if_false, and_self]
theorem look_eq (o i z p q) : cp_sum o (cp_H o i) (cp_B o i) z p q = look (st o) i z p q := by
  delta cp_sum cp_abs cp_dig st; generalize cp_H o = a, cp_B o = b, cp_D o = c; /-> a b c : ℕ → ℕ  ⊢ (long) -/ rfl

variable [ok' : Ok2]
instance : Ch.Cut X := ⟨fun a => ch_sub a.cls a.pos, fun a => ⟨_, a.row.lt, rfl, _, a.inn, rfl, sub_add_cancel .., rfl⟩⟩
open Ch (piece)
theorem cls_eq (a : X) : piece a % 1024 = a.cls := (divmod _ (a.row.2.trans sizes.2.2.1)).2
theorem sum_piece (x : X) (F : X → ℝ) : ∑ a with piece a = piece x, F a = ∑ a with a.cls = x.cls, if ch_sub x.cls a.pos = piece x then F a else 0 := by
  rw [← sum_filter, filter_filter]; congr! 2 with a
  --> a : X;  a✝ : a ∈ univ  ⊢ piece a = piece x ↔ a.cls = x.cls ∧ ch_sub x.cls a.pos = piece x
  have : piece a = ch_sub a.cls a.pos := rfl
  have := cls_eq a; have := cls_eq x; /-> this✝ : piece a % 1024 = a.cls;  this : piece x % 1024 = x.cls -/ grind
theorem sub_le (x y : X) (F : X → X → ℝ) : ∑ a with piece a = piece x, ∑ b with piece b = piece y, F a b ^ 2 ≤ ∑ a with a.cls = x.cls, ∑ b with b.cls = y.cls, F a b ^ 2 := by
  simp only [← sum_product']; refine sum_le_sum_of_subset_of_nonneg (fun _ => ?_) fun _ _ _ => sq_nonneg _
  --> x✝ : X × X
  --> ⊢ x✝ ∈ {a | piece a = piece x} ×ˢ {b | piece b = piece y} → x✝ ∈ {a | a.cls = x.cls} ×ˢ {b | b.cls = y.cls}
  simp +contextual [← cls_eq]

theorem le_look {E s f t} {M : Mat X X} (h : Is t E s M) {x y : X} (C : Cell 0 x.cls y.cls f) (j : Fin 4) (z) :
    t < 4 ∧ en_tri t x.cls y.cls ≠ 0 → √(∑ a with piece a = piece x, ∑ b with piece b = piece y, Jet.c j (M f a b) ^ 2) ≤ fine (look E (id' 0 s x.cls y.cls f j) z (piece x) (piece y)) := by
  intro l
  --> l : t < 4 ∧ en_tri t x.cls y.cls ≠ 0
  have r := (Real.sqrt_le_left (mg_pos _)).2 ((sub_le ..).trans (h.read C j (.inl l) Encl.rad))
  --> r : √(∑ a with piece a = piece x, ∑ b with piece b = piece y, ((Jet.c j) (M f a b) - ↑(sv (en_loc x.cls y.cls ↑f ↑j % 4)) * E.val (id' 0 s x.cls y.cls ↑f ↑j) a.pos b.pos) ^ 2) ≤ mg (E.rad (id' 0 s x.cls y.cls ↑f ↑j))
  have tri (s t : Finset X) (F G : X → X → ℝ) : √(∑ a ∈ s, ∑ b ∈ t, F a b ^ 2) ≤ √(∑ a ∈ s, ∑ b ∈ t, G a b ^ 2) + √(∑ a ∈ s, ∑ b ∈ t, (F a b - G a b) ^ 2) := by
    simpa only [EuclideanSpace.norm_eq, PiLp.add_apply, Real.norm_eq_abs, sq_abs, ← sum_coe_sort s, ← sum_coe_sort t, Fintype.sum_prod_type, add_sub_cancel]
      using norm_add_le (WithLp.toLp 2 fun i : s × t => G i.1 i.2) (.toLp 2 fun i => F i.1 i.2 - G i.1 i.2)
  grw [look, ← fine_add, ← mg_eq, ← r]; refine (tri ..).trans (add_le_add ?_ le_rfl)
  --> ⊢ √(∑ a with piece a = piece x, ∑ b with piece b = piece y, (↑(sv (en_loc x.cls y.cls ↑f ↑j % 4)) * E.val (id' 0 s x.cls y.cls ↑f ↑j) a.pos b.pos) ^ 2) ≤ fine (cp_lg (∑ a ∈ range (rd_sz (piece x % 1024)), if ch_sub (piece x % 1024) a = piece x then ∑ b ∈ range (rd_sz (piece y % 1024)), if ch_sub (piece y % 1024) b = piece y then ab E (id' 0 s x.cls y.cls ↑f ↑j) z a b ^ 2 else 0 else 0) + 4096 * z + 1)
  generalize id' .. = i; generalize k : @Finset.sum ℕ ℕ _ _ _ = n
  --> i n : ℕ
  --> k : (∑ a ∈ range (rd_sz (piece x % 1024)), if ch_sub (piece x % 1024) a = piece x then ∑ b ∈ range (rd_sz (piece y % 1024)), if ch_sub (piece y % 1024) b = piece y then ab E i z a b ^ 2 else 0 else 0) = n
  --> ⊢ √(∑ a with piece a = piece x, ∑ b with piece b = piece y, (… * E.val i a.pos b.pos) ^ 2) ≤ fine (cp_lg n + 4096 * z + 1)
  have p := (I.P_pos (z - 512)).le
  --> p : 0 ≤ P (↑z - 512)
  grw [← I.le_fine (x := cp_lg n / 4096 + (z - 512)) (by omega) (by push_cast; linarith only), I.P_add, ← le_lg, Real.sqrt_le_left (by positivity), mul_pow, Real.sq_sqrt n.cast_nonneg, ← k]
  --> ⊢ ∑ a with piece a = piece x, … ≤ ↑(∑ a ∈ range (rd_sz (piece x % 1024)), if ch_sub (piece x % 1024) a = piece x then ∑ b ∈ range (rd_sz (piece y % 1024)), if ch_sub (piece y % 1024) b = piece y then ab E i z a b ^ 2 else 0 else 0) * P (↑z - 512) ^ 2
  push_cast; simp only [cls_eq, sum_piece, C.1.sum, C.2.sum, sum_mul, ite_zero_mul]
  --> ⊢ (∑ a with a.cls = x.cls, if ch_sub x.cls a.pos = piece x then ∑ a_1 with a_1.cls = y.cls, if ch_sub y.cls a_1.pos = piece y then (… * E.val i a.pos a_1.pos) ^ 2 else 0 else 0) ≤ ∑ x_1 with x_1.cls = x.cls, if ch_sub x.cls x_1.pos = piece x then ∑ x with x.cls = y.cls, if ch_sub y.cls x.pos = piece y then ↑(ab E i z x_1.pos x.pos) ^ 2 * P (↑z - 512) ^ 2 else 0 else 0
  refine sum_le_sum fun a _ => ite_le_ite _ (sum_le_sum fun b _ => ite_le_ite _ ?_ le_rfl) le_rfl
  --> a : X;  x✝¹ : a ∈ {a | a.cls = x.cls};  b : X;  x✝ : b ∈ {a | a.cls = y.cls}
  --> ⊢ (… * E.val i a.pos b.pos) ^ 2 ≤ ↑(ab E i z a.pos b.pos) ^ 2 * P (↑z - 512) ^ 2
  grw [mul_pow, sv_sq, one_mul, ← sq_abs, le_ab _ _ z, mul_pow]

theorem le_sym {o s f} {M N : Mat X X} (h : Is (o / 3) (st o) s N) (e : (N = sL M ∨ N = -sL M) ∧ (o / 3 = 0 ∨ o / 3 = 1 ∧ adj M = M)) {x y : X} (C : Cell 0 x.cls y.cls f) (j : Fin 4) (z) :
    √(∑ a with piece a = piece x, ∑ b with piece b = piece y, Jet.c j (M f a b) ^ 2) ≤ fine (cp_sym o s f j z (piece x) (piece y)) := by
  have k (a b) : Jet.c j (M f a b) ^ 2 = Jet.c j (N f a b) ^ 2 := by obtain rfl | rfl := e.1 <;> simp [sL, mul_pow]
  have l : o / 3 < 4 := by omega
  simp only [k, cp_sym, cp_look, look_eq, cls_eq]; split_ifs with n; swap; /-> n : ¬en_flip (o / 3) x.cls y.cls ↑f ↑j = 2  ⊢ √(∑ x with piece x = piece x, ∑ x_1 with piece x_1 = piece y, (Jet.c j) (N f x x_1) ^ 2) ≤ fine (look (st o) (s * en_step0 + en_loc x.cls y.cls ↑f ↑j / 4) z (piece x) (piece y)) -/ exact le_look h C j z ⟨l, (C.flip j l).2.2.2.resolve_left n⟩
  --> n : en_flip (o / 3) x.cls y.cls ↑f ↑j = 2
  --> ⊢ √(∑ x with piece x = piece x, ∑ x_1 with piece x_1 = piece y, (Jet.c j) (N f x x_1) ^ 2) ≤ fine (look (st o) (s * en_step0 + en_loc y.cls x.cls (↑f) (en_sw ↑j) / 4) z (piece y) (piece x))
  obtain t | ⟨t, a⟩ := e.2; simp only [t, C.sym] at n; /-> t : o / 3 = 0;  n : 0 = 2 -/ omega
  --> t : o / 3 = 1;  a : adj M = M
  rw [← show tr N = N by obtain rfl | rfl := e.1 <;> simp only [(tr_s _).2.2, tr_sL a], sw_eq.1, sum_comm]; simp only [tr, c_swp]
  --> ⊢ √(∑ x_1 with piece x_1 = piece y, ∑ x with piece x = piece x, (Jet.c (sw j)) (N f x_1 x) ^ 2) ≤ fine (look (st o) (s * en_step0 + en_loc y.cls x.cls ↑f ↑(sw j) / 4) z (piece y) (piece x))
  exact le_look h C.tr (sw j) z ⟨l, (C.tr.flip (sw j) l).2.2.2.resolve_left (by have := (C.flip j l).1; rw [sw_eq.1] at this; /-> this : o / 3 = 0 ∨ en_flip (o / 3) y.cls x.cls ↑f ↑(sw j) + en_flip (o / 3) x.cls y.cls ↑f ↑j = 2  ⊢ ¬en_flip (o / 3) y.cls x.cls ↑f ↑(sw j) = 2 -/ omega)⟩

theorem all (e : ch_fine = cp_fine) : Ch.Fine S := by
  refine ⟨fun o l s h f j t x y v => ?_, ?_⟩; swap
  --> ⊢ ∃! a, Lc.no a = lc_n 17
  · obtain ⟨a, b, c, d⟩ := nth% ok'.fin 2
    --> a : en_vac < rd_nc;  b : 0 < rd_sz en_vac;  c : rd_no en_vac 0 = lc_n 17
    --> d : ∀ A < rd_nc, ∀ a < rd_sz A, rd_no A a ≠ lc_n 17 ∨ A = en_vac ∧ a = 0
    exact ⟨⟨_, 0, row_iff.2 a, b⟩, c, fun x h => St.ext_iff.2 ((d _ x.3.lt _ x.4).neg_resolve_left h)⟩
  --> o : ℕ;  l : o < 6;  s : ℕ;  h : s < if o = 4 then rd_n else if o = 0 ∨ o = 2 then 1 else rd_K
  --> f : Fin 3;  j : Fin 4;  t : ℕ;  x y : X;  v : ok (spin x) (spin y) f
  --> ⊢ ∑ a with piece a = piece x, ∑ b with piece b = piece y, (Jet.c j) (Ch.tiled S o s f a b) ^ 2 ≤ (2 ^ (↑(ch_fine o s (↑f) (↑j) t (piece x) (piece y)) / 1024 - 512)) ^ 2
  have C : Cell 0 x.cls y.cls f := ⟨x.row, y.row, v⟩
  simp only [e, cp_fine, cls_eq]; split
  --> h✝ : eg_code o s (↑f) (↑j) x.cls y.cls < t ∨ max (piece x) (piece y) < 1024
  --> ⊢ … ≤ (2 ^ (↑(16 * eg_code o s (↑f) (↑j) x.cls y.cls) / 1024 - 512)) ^ 2
  · grw [sub_le, (coded.1 o l s (by simpa [eg_len, l.not_gt] using h) j C).mag, mag]; gcongr 2; simp; push_cast; /-> ⊢ ↑(eg_code o s (↑f) (↑j) x.cls y.cls) / 64 - 512 ≤ 16 * ↑(eg_code o s (↑f) (↑j) x.cls y.cls) / 1024 - 512 -/ linarith only
  --> h✝ : ¬(eg_code o s (↑f) (↑j) x.cls y.cls < t ∨ max (piece x) (piece y) < 1024)
  --> ⊢ … ≤ (2 ^ (↑(cp_sym (eg_store o) (eg_slot o + s) (↑f) (↑j) (eg_code o s (↑f) (↑j) x.cls y.cls / 64 - 20) (piece x) (piece y) / 4 + 1) / 1024 - 512)) ^ 2
  have k (n) : fine n ≤ 2 ^ ((n / 4 + 1 : ℕ) / 1024 - 512 : ℝ) := (I.fine_le n).trans <| I.P_le <| by
    --> n : ℕ  ⊢ ↑n / 4096 - 512 ≤ ↑(n / 4 + 1) / 1024 - 512
    have := Nat.lt_mul_div_succ n four_pos; generalize n / 4 + 1 = m at *; rify at this; /-> m : ℕ;  this : ↑n < 4 * ↑m  ⊢ ↑n / 4096 - 512 ≤ ↑m / 1024 - 512 -/ linarith
  refine (Real.sqrt_le_iff.1 (.trans ?_ (k _))).2; generalize _ - 20 = z
  --> z : ℕ
  --> ⊢ √(∑ a with piece a = piece x, …) ≤ fine (cp_sym (eg_store o) (eg_slot o + s) (↑f) (↑j) z (piece x) (piece y))
  interval_cases o <;> simp at h <;> try subst h
  --> l : 0 < 6;  h✝ : ¬(eg_code 0 0 (↑f) (↑j) x.cls y.cls < t ∨ max (piece x) (piece y) < 1024)
  --> ⊢ √(∑ a with piece a = piece x, ∑ b with piece b = piece y, (Jet.c j) (Ch.tiled S 0 0 f a b) ^ 2) ≤ fine (cp_sym (eg_store 0) (eg_slot 0 + 0) (↑f) (↑j) z (piece x) (piece y))
  map_tacs [apply le_sym (o := 0) (st_eq.1 ▸ isR.2 0) _ C; apply le_sym (o := 1) (s := 0 + s) (by rw [st_eq.2.1, zero_add]; exact isV.1 s h) _ C; apply le_sym (o := 3) (st_eq.2.2.2 ▸ isH.2) _ C;
    apply le_sym (o := 3) (s := 0 + s) (by rw [st_eq.2.2.2, zero_add]; exact isH.1 s h) _ C; apply le_sym (o := 2) (s := 0 + s) (by rw [st_eq.2.2.1, zero_add]; exact isRn s h) _ C;
    apply le_sym (o := 0) (s := 0 + s) (by rw [st_eq.1, zero_add]; exact isR.1 s h) _ C]
  --> ⊢ (![sL S.C, sL S.Ci, sL one, tr S.C, -one, -tr S.Ci] 0 = sL (Ch.tiled S 0 0) ∨ ![sL S.C, sL S.Ci, sL one, tr S.C, -one, -tr S.Ci] 0 = -sL (Ch.tiled S 0 0)) ∧ (0 / 3 = 0 ∨ 0 / 3 = 1 ∧ adj (Ch.tiled S 0 0) = Ch.tiled S 0 0)
  all_goals simp [Ch.tiled, S.adj_VC] <;> exact alg [S.adj_VC]

end
end Eng.Pc
end

section -- Eng.Dot
/-! The row tasks: norms and supertraces of the defects. -/
namespace Eng
noncomputable section
open Numerics Finset
open Tm hiding fro
open Red hiding St
set_option maxHeartbeats 400000

variable {A B n s k g d t o i v r p w : ℕ} {f : Fin 3} {j : Fin 4} {E : Store} {M N : Mat X X}

theorem near_sum {ι} {s : Finset ι} {f g h : ι → ℝ} (e : ∀ i ∈ s, |f i - g i| ≤ h i) : |∑ i ∈ s, f i - ∑ i ∈ s, g i| ≤ ∑ i ∈ s, h i := by
  grw [← sum_sub_distrib, abs_sum_le_sum_abs, sum_le_sum e]
theorem blk_eq {F G : X → X → ℝ} (k : ∀ a b, a.cls = A → b.cls = B → G a b = F a b) :
    ∑ a with a.cls = A, ∑ b with b.cls = B, G a b = ∑ a with a.cls = A, ∑ b with b.cls = B, F a b := by congr! 2; /-> x✝¹ : X;  a✝¹ : x✝¹ ∈ {a | a.cls = A};  x✝ : X;  a✝ : x✝ ∈ {b | b.cls = B}  ⊢ G x✝¹ x✝ = F x✝¹ x✝ -/ apply k <;> simp_all
theorem Small.cs {F G : X → X → ℝ} {x : ℝ} (h : Small A B F t) (x0 : 0 ≤ x) (l : ∑ a with a.cls = A, ∑ b with b.cls = B, G a b ^ 2 ≤ x ^ 2) :
    |∑ a with a.cls = A, ∑ b with b.cls = B, F a b * G a b| ≤ tm_mag t * x := by
  replace h := mag_eq ▸ h.mag; rw [← sum_product'] at h l ⊢
  --> l : ∑ x ∈ {a | a.cls = A} ×ˢ {b | b.cls = B}, G x.1 x.2 ^ 2 ≤ x ^ 2
  --> h : ∑ x ∈ {a | a.cls = A} ×ˢ {b | b.cls = B}, F x.1 x.2 ^ 2 ≤ tm_mag t ^ 2
  --> ⊢ |∑ x ∈ {a | a.cls = A} ×ˢ {b | b.cls = B}, F x.1 x.2 * G x.1 x.2| ≤ tm_mag t * x
  refine abs_le_of_sq_le_sq ((sum_mul_sq_le_sq_mul_sq ..).trans ?_) (mul_nonneg (tm_mag_pos _) x0); /-> ⊢ (∑ i ∈ {a | a.cls = A} ×ˢ {b | b.cls = B}, F i.1 i.2 ^ 2) * ∑ i ∈ {a | a.cls = A} ×ˢ {b | b.cls = B}, G i.1 i.2 ^ 2 ≤ (tm_mag t * x) ^ 2 -/ grw [mul_pow, h, l]
theorem Small.dot {F G : X → X → ℝ} (h : Small A B F t) (l : Small A B G k) :
    |∑ a with a.cls = A, ∑ b with b.cls = B, F a b * (sgn a * sgn b * G a b)| ≤ tm_mag t * tm_mag k :=
  h.cs (tm_mag_pos _) (by simpa [mul_pow, mag_eq] using l.mag)
theorem sv_eq (u) : eg_sv u = sv (u % 4) := by have := u.mod_lt four_pos; unfold eg_sv; /-> this : u % 4 < 4  ⊢ (if u % 4 < 2 then 0 else if u % 4 = 2 then 1 else -1) = ↑(sv (u % 4)) -/ interval_cases u % 4 <;> simp

theorem sum_half (σ : X × X → X × X) (i : σ.Involutive) {w : X → X → ℕ} {F : X → X → ℝ}
    (h : ∀ a b, let p := σ (a, b); w a b + w p.1 p.2 = 2 ∧ F p.1 p.2 = F a b) : ∑ a, ∑ b, w a b * F a b = ∑ a, ∑ b, F a b := by
  simp only [← Fintype.sum_prod_type']; apply mul_left_cancel₀ two_ne_zero
  --> ⊢ 2 * ∑ x, ↑(w x.1 x.2) * F x.1 x.2 = 2 * ∑ x, F x.1 x.2
  nth_rw 1 [two_mul]; nth_rw 2 [← i.bijective.sum_comp]; simp only [← sum_add_distrib, (h _ _).2, ← add_mul, ← Nat.cast_add, (h _ _).1, mul_sum]; /-> ⊢ ∑ x, ↑2 * F x.1 x.2 = ∑ i, 2 * F i.1 i.2 -/ rfl

def kap (A B f : ℕ) : ℝ := if en_ok (rd_sp A) (rd_sp B) f = 0 then 0 else eg_mult A B f * if f = 1 then 1 else (-1) ^ (rd_sp A + f / 2)
theorem kap_eq : kap A B f = (-1) ^ rd_sp A * (rd_sp A + 1) * (lsg (rd_sp A) f * cg (rd_sp B) (rd_sp A) f) ∧ kap A B f = kap B A f := by
  simp only [kap, ok_iff, cg, ok_comm (rd_sp B), eg_mult]
  by_cases h : ok (rd_sp A) (rd_sp B) f <;> simp only [h] <;> fin_cases f <;> simp [lsg] <;> simp [ok] at h <;> grind only [show ((-1) ^ rd_sp A : ℝ) ^ 2 = 1 by simp [← pow_mul']]
theorem str_pair : str (bil stPair M N) = ∑ a, ∑ b, ∑ f : Fin 3, kap a.cls b.cls f • (M f a b * N f b a) := by
  simp only [str, bil, smul_sum]; congr! 3 with a _ b _ f
  --> a : X;  a✝² : a ∈ univ;  b : X;  a✝¹ : b ∈ univ;  f : Fin 3;  a✝ : f ∈ univ
  --> ⊢ ∑ x, ((-1) ^ spin a * (↑(spin a) + 1)) • ↑(stPair (spin a) (spin b) (spin a) f x 0) • (M f a b * N x b a) = …
  rw [Fintype.sum_eq_single f (by simp +contextual [stPair, eq_comm]), smul_smul, kap_eq.1]; /-> ⊢ ((-1) ^ spin a * (↑(spin a) + 1) * ↑(stPair (spin a) (spin b) (spin a) f f 0)) • (M f a b * N f b a) = ((-1) ^ rd_sp a.cls * (↑(rd_sp a.cls) + 1) * (↑(lsg (rd_sp a.cls) f) * ↑(cg (rd_sp b.cls) (rd_sp a.cls) f))) • (M f a b * N f b a) -/ simp [stPair, spin_eq]

variable [ok' : Ok2]

theorem St.tri (a b : X) : type_of% ((nth% ok'.ix 6) _ a.3.2 _ b.3.2) := (nth% ok'.ix 6) _ a.3.2 _ b.3.2
theorem sum_tri {F : X → X → ℝ} (h : ∀ a b, F b a = F a b) : ∑ a, ∑ b, en_tri 1 a.cls b.cls * F a b = ∑ a, ∑ b, F a b :=
  sum_half _ Prod.swap_swap fun a b => ⟨(a.tri b).2.1, h a b⟩

def dotp (M N : Mat X X) (A B : ℕ) (f : Fin 3) (i l : Fin 4) : ℝ :=
  eg_orbit A B * kap A B f * ∑ a with a.cls = A, ∑ b with b.cls = B, Jet.c i (M f a b) * (sgn a * sgn b * Jet.c l (N f a b))
def dots (M N : Mat X X) (j A : ℕ) : ℝ := ∑ B ∈ range rd_nc, ∑ f : Fin 3, ∑ i ∈ range (j + 1), dotp M N A B f (fn i) (fn (en_sw (j - i)))

theorem str_dots (h : Mir (sL M) ∧ adj M = M) (k : Mir (sL N) ∧ adj N = N) (hj : j = 0 ∨ j = 3) : Jet.c j (str (bil stPair M N)) = ∑ A ∈ range rd_nc, dots (sL M) (sL N) j A := by
  have J : sw j = j ∧ ∀ x y, Jet.c j (x * swp y) = ∑ i ∈ range (j + 1), Jet.c (fn i) x * Jet.c (fn (en_sw (j - i))) y := by
    obtain rfl | rfl := hj <;> simp [sw, sum_range_succ, en_sw]
  have m := h.1.sL; have n := k.1.sL; simp only [s_s] at m n
  --> m : Mir M;  n : Mir N
  simp only [str_pair, map_sum]
  --> ⊢ ∑ x, ∑ x_1, ∑ x_2, (Jet.c j) (kap x.cls x_1.cls ↑x_2 • (M x_2 x x_1 * N x_2 x_1 x)) = …
  rw [← sum_tri, ← sum_half _ (bar_bar.prodMap bar_bar) (w := fun a _ => if a.cls < en_bar a.cls then 0 else if a.cls = en_bar a.cls then 1 else 2), sum_blk]; rotate_left
  --> ⊢ ∀ (a b : X), have p := Prod.map bar bar (a, b); ((if a.cls < en_bar a.cls then 0 else if a.cls = en_bar a.cls then 1 else 2) + if p.1.cls < en_bar p.1.cls then 0 else if p.1.cls = en_bar p.1.cls then 1 else 2) = 2 ∧ ↑(en_tri 1 p.1.cls p.2.cls) * ∑ x, (Jet.c j) (kap p.1.cls p.2.cls ↑x • (M x p.1 p.2 * N x p.2 p.1)) = ↑(en_tri 1 a.cls b.cls) * ∑ x, (Jet.c j) (kap a.cls b.cls ↑x • (M x a b * N x b a))
  · refine fun a b => ⟨by simp only [Prod.map, bar_cls, a.3.mir]; clear * -; grind, ?_⟩
    --> a b : X
    --> ⊢ ↑(en_tri 1 (Prod.map bar bar (a, b)).1.cls (Prod.map bar bar (a, b)).2.cls) * ∑ x, (Jet.c j) (kap (Prod.map bar bar (a, b)).1.cls (Prod.map bar bar (a, b)).2.cls ↑x • (M x (Prod.map bar bar (a, b)).1 (Prod.map bar bar (a, b)).2 * N x (Prod.map bar bar (a, b)).2 (Prod.map bar bar (a, b)).1)) = …
    simp only [Prod.map, bar_cls, (a.tri b).2.2 1 (by simp), kap, eg_mult, a.3.mir, b.3.mir, m _, n _, smul_mul_smul_comm, ← swp_mul, mul_comm (eps b), ← sq, mul_pow, eps_sq, map_smul, c_swp, J, mul_one, one_pow, one_smul]
  --> ⊢ ∀ (a b : X), ∑ x, (Jet.c j) (kap b.cls a.cls ↑x • (M x b a * N x a b)) = ∑ x, (Jet.c j) (kap a.cls b.cls ↑x • (M x a b * N x b a))
  · intro a b; conv_lhs => rw [← h.2, ← k.2]
    --> a b : X  ⊢ ∑ x, (Jet.c j) (kap b.cls a.cls ↑x • (adj M x b a * adj N x a b)) = …
    simp only [adj, smul_mul_smul_comm, ← swp_mul, mul_comm (sgn b : ℝ), ← sq, mul_pow, sgn_sq, map_smul, c_swp, J, mul_one, one_pow, one_smul, (@kap_eq b.cls _ _).2]
  --> ⊢ ∑ A ∈ range rd_nc, ∑ B ∈ range rd_nc, ∑ a with a.cls = A, ∑ b with b.cls = B, ↑(if a.cls < en_bar a.cls then 0 else if a.cls = en_bar a.cls then 1 else 2) * (↑(en_tri 1 a.cls b.cls) * ∑ x, (Jet.c j) (kap a.cls b.cls ↑x • (M x a b * N x b a))) = …
  refine sum_congr rfl fun A _ => sum_congr rfl fun B _ => ?_
  --> A : ℕ;  x✝¹ : A ∈ range rd_nc;  B : ℕ;  x✝ : B ∈ range rd_nc
  --> ⊢ … = ∑ f, ∑ i ∈ range (↑j + 1), dotp (sL M) (sL N) A B f (fn i) (fn (en_sw (↑j - i)))
  simp only [dotp, mul_sum, sum_comm (α := X) (γ := ℕ), sum_comm (α := X) (γ := Fin 3)]; refine blk_eq ?_; rintro a b rfl rfl
  --> a b : X;  x✝¹ : a.cls ∈ range rd_nc;  x✝ : b.cls ∈ range rd_nc
  --> ⊢ ∑ i, … * (↑(en_tri 1 a.cls b.cls) * (Jet.c j) (kap a.cls b.cls ↑i • (M i a b * N i b a))) = ∑ x, ∑ x_1 ∈ range (↑j + 1), ↑(eg_orbit a.cls b.cls) * kap a.cls b.cls ↑x * ((Jet.c (fn x_1)) (sL M x a b) * (↑(sgn a) * ↑(sgn b) * (Jet.c (fn (en_sw (↑j - x_1)))) (sL N x a b)))
  conv_lhs => rw [← k.2]
  --> ⊢ ∑ i, … * (↑(en_tri 1 a.cls b.cls) * (Jet.c j) (kap a.cls b.cls ↑i • (M i a b * adj N i b a))) = …
  simp only [adj, sL, mul_smul_comm, map_smul, J, smul_eq_mul, mul_sum, eg_orbit, Nat.cast_mul]; congr! 2
  --> x✝¹ : Fin 3;  a✝¹ : x✝¹ ∈ univ;  a✝ : x✝ ∈ range (↑j + 1)
  --> ⊢ … * (↑(en_tri 1 a.cls b.cls) * (kap a.cls b.cls ↑x✝¹ * (↑(sgn a) * ↑(sgn b) * ((Jet.c (fn x✝)) (M x✝¹ a b) * (Jet.c (fn (en_sw (↑j - x✝)))) (N x✝¹ a b))))) = ↑(if a.cls < en_bar a.cls then 0 else if a.cls = en_bar a.cls then 1 else 2) * ↑(en_tri 1 a.cls b.cls) * kap a.cls b.cls ↑x✝¹ * (↑(sgn a) * (Jet.c (fn x✝)) (M x✝¹ a b) * (↑(sgn a) * ↑(sgn b) * (↑(sgn a) * (Jet.c (fn (en_sw (↑j - x✝)))) (N x✝¹ a b))))
  obtain e | e := sq_eq_one_iff.1 (sgn_sq a) <;> rw [e] <;> ring

def rtile (E : Store) (e cut x y A B : ℕ) : ℝ := if E.norm x + E.norm y < cut then if e = 0 then 0 else tm_mag (E.norm x) * tm_mag (E.norm y) else
  if e = 0 then ∑ a ∈ range (rd_sz A), (-1) ^ en_mi (A * 16 + a) * ∑ b ∈ range (rd_sz B), eg_sv (2 + en_mi (B * 16 + b) % 2) * (E.val x a b * E.val y a b)
  else tm_mag (E.norm x) * tm_mag (E.rad y) + tm_mag (E.rad x) * tm_mag (E.norm y) + tm_mag (E.rad x) * tm_mag (E.rad y)

theorem Has.dot (h : Has p w 1 E s M) (k : Has p w 1 E t N) (W : Win 0 p w A) (c : Cell 0 A B f) (o : en_tri 1 A B ≠ 0) (i l : Fin 4) :
    letI F e := eg_kap e A B f (en_loc A B f i) (en_loc A B f l) * rtile E e v (lid p w s A B f i) (lid p w t A B f l) A B
    |dotp M N A B f i l - F 0| ≤ F 1 := by
  have n1 := h.norm' W c i (by simpa); have n2 := k.norm' W c l (by simpa); have r1 := h.read' W c i (by simpa) rfl Encl.rad; have r2 := k.read' W c l (by simpa) rfl Encl.rad
  --> n1 : Small A B (fun a b => (Jet.c i) (M f a b)) (E.norm (lid p w s A B ↑f ↑i))
  --> n2 : Small A B (fun a b => (Jet.c l) (N f a b)) (E.norm (lid p w t A B ↑f ↑l))
  --> r1 : Small A B (fun a b => (Jet.c i) (M f a b) - ↑(sv (en_loc A B ↑f ↑i % 4)) * E.val (lid p w s A B ↑f ↑i) a.pos b.pos) (E.rad (lid p w s A B ↑f ↑i))
  --> r2 : Small A B (fun a b => (Jet.c l) (N f a b) - ↑(sv (en_loc A B ↑f ↑l % 4)) * E.val (lid p w t A B ↑f ↑l) a.pos b.pos) (E.rad (lid p w t A B ↑f ↑l))
  simp only [eg_kap, dotp, kap, ok_iff, c.3, not_true, Nat.cast_mul, rtile, one_ne_zero, if_true, if_false, sv_eq, sv_two, c.2.sum, c.1.sum, ← mul_assoc (eg_orbit A B : ℝ)]
  generalize eg_orbit A B * _ * ite (f.1 = 1) _ (_ : ℝ) = K
  --> K : ℝ  ⊢ (long)
  by_cases z : sv (en_loc A B f i % 4) = 0 ∨ sv (en_loc A B f l % 4) = 0
  --> z : sv (en_loc A B ↑f ↑i % 4) = 0 ∨ sv (en_loc A B ↑f ↑l % 4) = 0  ⊢ (long)
  · rw [blk_eq (F := 0)]; obtain z | z := z <;> simp [z]
    --> ⊢ ∀ (a b : X), a.cls = A → b.cls = B → (Jet.c i) (M f a b) * (↑(sgn a) * ↑(sgn b) * (Jet.c l) (N f a b)) = 0 a b
    rintro a b rfl rfl
    --> a b : X;  W : Win 0 p w a.cls;  c : Cell 0 a.cls b.cls f;  o : en_tri 1 a.cls b.cls ≠ 0
    --> n1 : Small a.cls b.cls (fun a b => (Jet.c i) (M f a b)) (E.norm (lid p w s a.cls b.cls ↑f ↑i))
    --> n2 : Small a.cls b.cls (fun a b => (Jet.c l) (N f a b)) (E.norm (lid p w t a.cls b.cls ↑f ↑l))
    --> r1 : Small a.cls b.cls (fun a_1 b_1 => (Jet.c i) (M f a_1 b_1) - ↑(sv (en_loc a.cls b.cls ↑f ↑i % 4)) * E.val (lid p w s a.cls b.cls ↑f ↑i) a_1.pos b_1.pos) (E.rad (lid p w s a.cls b.cls ↑f ↑i))
    --> r2 : Small a.cls b.cls (fun a_1 b_1 => (Jet.c l) (N f a_1 b_1) - ↑(sv (en_loc a.cls b.cls ↑f ↑l % 4)) * E.val (lid p w t a.cls b.cls ↑f ↑l) a_1.pos b_1.pos) (E.rad (lid p w t a.cls b.cls ↑f ↑l))
    --> z : sv (en_loc a.cls b.cls ↑f ↑i % 4) = 0 ∨ sv (en_loc a.cls b.cls ↑f ↑l % 4) = 0
    rw [h.2.at c s, k.2.at c t]; /-> ⊢ ↑(sv (en_loc a.cls b.cls ↑f ↑i % 4)) * at' M (id' 0 s a.cls b.cls ↑f ↑i) a.pos b.pos * (↑(sgn a) * ↑(sgn b) * (↑(sv (en_loc a.cls b.cls ↑f ↑l % 4)) * at' N (id' 0 t a.cls b.cls ↑f ↑l) a.pos b.pos)) = 0 a b -/ obtain z | z := z <;> simp [z]
  --> z : ¬(sv (en_loc A B ↑f ↑i % 4) = 0 ∨ sv (en_loc A B ↑f ↑l % 4) = 0)  ⊢ (long)
  have q (u : ℕ) : sv (u % 4) ≠ 0 → |(sv (u % 4) : ℝ)| = 1 := mod_cast (by decide : ∀ u < 4, sv u ≠ 0 → |sv u| = 1) _ (u.mod_lt four_pos)
  simp only [abs_mul (K * _), abs_mul K, q _ (z ∘ .inl), q _ (z ∘ .inr), mul_one]
  split_ifs; grw [← n1.dot n2]; swap; grw [← n1.dot r2, ← r1.dot n2, ← r1.dot r2, ← abs_add_le, ← abs_sub]
  --> h✝ : ¬E.norm (lid p w s A B ↑f ↑i) + E.norm (lid p w t A B ↑f ↑l) < v  ⊢ (long)
  all_goals
    rw [← abs_mul]; refine (congrArg abs ?_).le
    simp only [mul_sum, ← sum_add_distrib, ← sum_sub_distrib, mul_zero, sub_zero]
  refine blk_eq ?_; rintro a b rfl rfl; simp only [sgn_eq, St.no]; push_cast; ring

omit ok' in theorem view_eq : E.norm i = tm_norm (E.N i) ∧ E.rad i = tm_rad (E.H i) ∧ ∀ A B, E.val i A B = ∑ p ∈ range (tm_np (E.H i)), tm_value (E.dig (E.B i + p) A B) (tm_ex (E.H i) p) := by
  delta Store.norm Store.rad Store.val Store.top; /-> ⊢ tm_norm (E.N i) = tm_norm (E.N i) ∧ tm_rad (E.H i) = tm_rad (E.H i) ∧ ∀ (A B : ℕ), … = ∑ p ∈ range (tm_np (E.H i)), tm_value (E.dig (E.B i + p) A B) (tm_ex (E.H i) p) -/ exact ⟨rfl, rfl, fun _ _ => rfl⟩
omit ok' in theorem cat_eq (U) : letI S := E.cat n U; (S.H i = if i < n then E.H i else U.H (i - n)) ∧ (S.N i = if i < n then E.N i else U.N (i - n)) ∧
    (S.B i = if i < n then E.B i else U.B (i - n) + E.lim) ∧ ∀ A B, S.dig i A B = if i < E.lim then E.dig i A B else U.dig (i - E.lim) A B := ⟨rfl, rfl, rfl, fun _ _ => rfl⟩
omit ok' in theorem raw_eq (H K N D) : letI S := raw H K N D; S.H = H ∧ S.B = K ∧ S.N = N ∧ S.lim = 8388608 ∧ ∀ i A B, S.dig i A B = tm_lane (D (i * 128 + (A * 8 + B / 2 + 128))) B := by
  delta raw; simp only [implies_true, and_self]

def defect (i : ℕ) : Ten X X := if i = 0 then S.D3 rule else fun _ => if i = 1 then S.D2 rule else mul (mul S.C S.Ci) S.C - S.C
def side (r k : ℕ) : Mat X X := if r = 0 then if k < rd_K then S.VC k else -mul S.C S.C else if k < rd_K then S.D3 rule k else S.D2 rule
abbrev from' (r : ℕ) := if r < 2 then rd_K else 0

theorem row (R : Row 0 A) (n : ¬A < en_bar A) : (∀ r, ∀ k < rd_K + 1, Mir (sL (side r k))) ∧
    (∀ i < 3, ∀ {D B f} (j : Fin 4), D = A ∨ A = en_bar D → Cell 0 D B f → en_tri 1 D B ≠ 0 → Tot (if i = 0 then rd_K else 1) (defect i) D B f j (eg_adv i (en_loc D B f j / 4))) ∧
    ∀ r < 3, ∀ j < 2, |∑ k ∈ range (rd_K + 1 - from' r), dots (sL (side 0 (from' r + k))) (sL (side r (from' r + k))) (3 * j) A - eg_share 0 r j A| ≤ eg_share 1 r j A := by
  have o := (ok'.gr.2.1 A R.lt).resolve_left n
  --> o : eg_row A = 1
  tm_open eg_row A
  --> ro : ℕ;  ro_eq : ro = en_row A;  rs : ℕ;  rs_eq : rs = en_wid (rd_sp A);  rb : ℕ
  --> rb_eq : rb = eg_base + ro;  egX_n : ℕ;  egX_n_eq : egX_n = (2 * rd_K + 3) * rs;  egX_first : ℕ → ℕ
  --> egX_first_eq : ∀ (o : ℕ), egX_first o = have w := en_co rb rs o; tm_enc (egX_rad w) (if en_on 0 0 w = 1 then egX_np w else 0)
  --> egX_T : ℕ → ℕ
  --> egX_T_eq : ∀ (i : ℕ), egX_T i = egX_first (min (4 * i + 0) (egX_n - 1)) % 65536 * 1 + egX_first (min (4 * i + 1) (egX_n - 1)) % 65536 * 65536 + egX_first (min (4 * i + 2) (egX_n - 1)) % 65536 * 4294967296 + egX_first (min (4 * i + 3) (egX_n - 1)) % 65536 * 281474976710656
  --> egX_Pt : ℕ → ℕ → ℕ → ℕ;  egX_Po : ℕ → ℕ
  --> egX_Po_eq : ∀ (x : ℕ), egX_Po x = egX_Pt x (egX_Pt x (egX_Pt x (egX_Pt x (egX_Pt x (egX_Pt x 0 536870912) 16777216) 524288) 16384) 512) 16
  --> egX_a : ℕ;  egX_a_eq : egX_a = eg_row.egX_P egX_T ((egX_n + 3) / 4);  egX_Q : ℕ → ℕ
  --> egX_Q_eq : ∀ (x : ℕ), egX_Q x = have i := egX_Po x; have k := tm_nth (egX_T i) (x - eg_row.egX_P egX_T i); have o := min (4 * i + k) (egX_n - 1); have w := en_co rb rs o; 0 % 65536 + tm_quarter (egX_T i) k * 65536 + w * 4294967296
  --> egX_G : ℕ → ℕ
  --> egX_G_eq : ∀ (o : ℕ), egX_G o = have w := egX_Q o / 4294967296; tm_head (egX_rad w) (tm_ex (egFC_H (en_at (if en_s w < rd_K + 2 then 4 else 0) (en_s w % (rd_K + 2)) w)) 0) 0 0 (if en_on 0 0 w = 1 then egX_np w else 0)
  --> egX_Kt : ℕ → ℕ → ℕ → ℕ;  egX_Ko : ℕ → ℕ
  --> egX_Ko_eq : ∀ (x : ℕ), egX_Ko x = egX_Kt x (egX_Kt x (egX_Kt x (egX_Kt x (egX_Kt x (egX_Kt x 0 536870912) 16777216) 524288) 16384) 512) 16
  --> egX_J egX_D : ℕ → ℕ;  egX_fro egX_zeros : ℕ → ℕ → ℕ
  --> egX_zeros_eq : ∀ (k n : ℕ), egX_zeros k n = min n (if egX_fro k (min n 2) ≠ 0 then 1 else if egX_fro k (min n 3) ≠ 0 then 2 else 3)
  --> egX_norms : ℕ → ℕ
  --> egX_norms_eq : ∀ (o : ℕ), egX_norms o = have h := egX_G o; have k := eg_row.egX_K egX_G o; have n := tm_np h; have f := egX_fro k (min n 1); have z := if f = 0 then egX_zeros k n else 0; tm_norms (tm_last h (n - z)) o (if z = 0 then f else egX_fro (k + z) (min (n - z) 1)) (egX_fro (k + z + 1) (n - z - 1))
  --> egX_N : ℕ → ℕ
  --> egX_N_eq : ∀ (o : ℕ), egX_N o = have t := egX_T (o / 4); have f := tm_quarter t (o % 4); if f % 2 = 0 then tm_dec f * 281474976710656 else egX_norms (eg_row.egX_P egX_T (o / 4) + tm_rank t (o % 4))
  --> egX_H egX_B : ℕ → ℕ;  egX_ok : ℕ
  --> egX_ok_eq : egX_ok = if egX_n < 67108864 ∧ egX_a < 16777216 ∧ eg_row.egX_K egX_G egX_a < 8388608 ∧ 0 < 1073741824 then 1 else 0
  --> egHf_n : ℕ;  egHf_n_eq : egHf_n = (rd_K + 2) * rs;  egHf_holes : ℕ;  egHf_holes_eq : egHf_holes = 0
  --> egHf_clip egHf_cut : ℕ → ℕ;  egHf_cut_eq : ∀ (w : ℕ), egHf_cut w = dc_cut 12 0 w
  --> egHf_keep : ℕ → ℕ → ℕ;  egHf_keep_eq : ∀ (w thr : ℕ), egHf_keep w thr = dc_keep 12 thr
  --> egHf_runs : ℕ → ℕ
  --> egHf_runs_eq : ∀ (w : ℕ), egHf_runs w = if en_on 0 1 w = 1 then 1 * en_cnt (en_wlist 2 w) else 0
  --> egHf_scan : ℕ → ℕ → ℕ → ℕ → ℕ → ℕ;  egHf_sweep : ℕ → ℕ → ℕ
  --> egHf_sweep_eq : ∀ (w n : ℕ), egHf_sweep w n = have u := en_ptr (en_wlist 2 w); have v := en_base ro rs (en_s w) (rd_K + 3) w; have thr := egHf_cut w % 65536; have one := fun z => if z % 16 < 2 then 0 else egHf_scan z thr 0 0 (tm_len z); tm_first (∑ r ∈ range n, one (egHf_clip (en_mul 0 rs r u v))) thr n
  --> egHf_first : ℕ → ℕ
  --> egHf_first_eq : ∀ (o : ℕ), egHf_first o = have w := en_co rb rs o; have n := egHf_runs w; if n = 0 then 0 else egHf_sweep w n
  --> egHf_T : ℕ → ℕ
  --> egHf_T_eq : ∀ (i : ℕ), egHf_T i = egHf_first (min (4 * i + 0) (egHf_n - 1)) % 65536 * 1 + egHf_first (min (4 * i + 1) (egHf_n - 1)) % 65536 * 65536 + egHf_first (min (4 * i + 2) (egHf_n - 1)) % 65536 * 4294967296 + egHf_first (min (4 * i + 3) (egHf_n - 1)) % 65536 * 281474976710656
  --> egHf_Pt : ℕ → ℕ → ℕ → ℕ;  egHf_Po : ℕ → ℕ
  --> egHf_Po_eq : ∀ (x : ℕ), egHf_Po x = egHf_Pt x (egHf_Pt x (egHf_Pt x (egHf_Pt x (egHf_Pt x (egHf_Pt x 0 536870912) 16777216) 524288) 16384) 512) 16
  --> egHf_a : ℕ;  egHf_a_eq : egHf_a = eg_row.egHf_P egHf_T ((egHf_n + 3) / 4);  egHf_Q : ℕ → ℕ
  --> egHf_Q_eq : ∀ (x : ℕ), egHf_Q x = have i := egHf_Po x; have k := tm_nth (egHf_T i) (x - eg_row.egHf_P egHf_T i); have o := min (4 * i + k) (egHf_n - 1); have w := en_co rb rs o; egHf_cut w % 65536 + tm_quarter (egHf_T i) k * 65536 + w * 4294967296
  --> egHf_At : ℕ → ℕ → ℕ → ℕ;  egHf_Ao : ℕ → ℕ
  --> egHf_Ao_eq : ∀ (x : ℕ), egHf_Ao x = egHf_At x (egHf_At x (egHf_At x (egHf_At x (egHf_At x (egHf_At x 0 536870912) 16777216) 524288) 16384) 512) 16
  --> egHf_m : ℕ;  egHf_m_eq : egHf_m = eg_row.egHf_A egHf_runs egHf_Q egHf_a;  egHf_O : ℕ → ℕ
  --> egHf_O_eq : ∀ (i : ℕ), egHf_O i = egHf_Ao (16 * i);  egHf_An : ℕ → ℕ
  --> egHf_An_eq : ∀ (x : ℕ), egHf_An x = have m := egHf_At x (egHf_O (x / 16)) 16; if x < eg_row.egHf_A egHf_runs egHf_Q (m + 1) then m else egHf_Ao x
  --> egHf_run : ℕ → ℕ → ℕ
  --> egHf_run_eq : ∀ (w r : ℕ), egHf_run w r = have u := en_ptr (en_wlist 2 w); have v := en_base ro rs (en_s w) (rd_K + 3) w; egHf_clip (en_mul 0 rs r u v)
  --> egHf_M : ℕ → ℕ
  --> egHf_M_eq : ∀ (m : ℕ), egHf_M m = have o := egHf_An m; have q := egHf_Q o; have z := egHf_run (q / 4294967296) (m - eg_row.egHf_A egHf_runs egHf_Q o); if z % 16 < 2 then 0 else egHf_scan z (q % 65536) (tm_group z) 0 (tm_len z)
  --> egHf_Ct : ℕ → ℕ → ℕ → ℕ;  egHf_Co : ℕ → ℕ
  --> egHf_Co_eq : ∀ (x : ℕ), egHf_Co x = egHf_Ct x (egHf_Ct x (egHf_Ct x (egHf_Ct x (egHf_Ct x (egHf_Ct x 0 536870912) 16777216) 524288) 16384) 512) 16
  --> egHf_I : ℕ → ℕ;  egHf_I_eq : ∀ (i : ℕ), egHf_I i = egHf_Co (16 * i);  egHf_Cn : ℕ → ℕ
  --> egHf_Cn_eq : ∀ (x : ℕ), egHf_Cn x = have m := egHf_Ct x (egHf_I (x / 16)) 16; if x < eg_row.egHf_C egHf_M (m + 1) then m else egHf_Co x
  --> egHf_pick : ℕ → ℕ → ℕ → ℕ → ℕ → ℕ
  --> egHf_pick_eq : ∀ (z thr k n r : ℕ), egHf_pick z thr k n r = have u := egHf_scan z thr 1 k (min n 8); if n ≤ 8 ∨ r < tm_pop u then tm_sel u r else 2048 + tm_sel (egHf_scan z thr 1 (k + 8) (n - 8)) (r - tm_pop u)
  --> egHf_E egHf_L : ℕ → ℕ
  --> egHf_L_eq : ∀ (l : ℕ), egHf_L l = have e := egHf_E l; tm_mdesc e (egX_H (tm_x e)) (egR_H (tm_y e)) (egX_B (tm_x e)) (egR_B (tm_y e))
  --> egHf_leaf : ℕ → ℕ
  --> egHf_leaf_eq : ∀ (e : ℕ), egHf_leaf e = tm_leaf e (egX_H (tm_x e)) (egX_N (tm_x e)) (egR_H (tm_y e)) (egR_N (tm_y e))
  --> egHf_g0 : ℕ → ℕ → ℕ → ℕ
  --> egHf_g0_eq : ∀ (l j n : ℕ), egHf_g0 l j n = if l + j < n then egHf_leaf (egHf_E (l + j)) else 0
  --> egHf_g1 : ℕ → ℕ → ℕ → ℕ
  --> egHf_g1_eq : ∀ (l j n : ℕ), egHf_g1 l j n = have fz547 := if fz_o = 547 ∧ fz_n = 547 ∧ fz_n = 1 then fz_j61 l l l l l l l l l l l l l l l l l l l l l l l l l l l l l l l l l l l l l l l l l l l l l l l l l l l l l l l l l l l l l else 0; have x := l + j * 4; if n - x ≤ 1 then egHf_g0 x 0 n else tm_join4 (egHf_g0 x 0 n) (egHf_g0 x 1 n) (egHf_g0 x 2 n) (egHf_g0 x 3 n)
  --> egHf_g2 : ℕ → ℕ → ℕ → ℕ
  --> egHf_g2_eq : ∀ (l j n : ℕ), egHf_g2 l j n = have fz546 := if fz_o = 546 ∧ fz_n = 546 ∧ fz_n = 1 then fz_j61 l l l l l l l l l l l l l l l l l l l l l l l l l l l l l l l l l l l l l l l l l l l l l l l l l l l l l l l l l l l l l else 0; have x := l + j * 16; if n - x ≤ 4 then egHf_g1 x 0 n else tm_join4 (egHf_g1 x 0 n) (egHf_g1 x 1 n) (egHf_g1 x 2 n) (egHf_g1 x 3 n)
  --> egHf_g3 : ℕ → ℕ → ℕ → ℕ
  --> egHf_g3_eq : ∀ (l j n : ℕ), egHf_g3 l j n = have fz545 := if fz_o = 545 ∧ fz_n = 545 ∧ fz_n = 1 then fz_j61 l l l l l l l l l l l l l l l l l l l l l l l l l l l l l l l l l l l l l l l l l l l l l l l l l l l l l l l l l l l l l else 0; have x := l + j * 64; if n - x ≤ 16 then egHf_g2 x 0 n else tm_join4 (egHf_g2 x 0 n) (egHf_g2 x 1 n) (egHf_g2 x 2 n) (egHf_g2 x 3 n)
  --> egHf_g4 : ℕ → ℕ → ℕ → ℕ
  --> egHf_g4_eq : ∀ (l j n : ℕ), egHf_g4 l j n = have fz544 := if fz_o = 544 ∧ fz_n = 544 ∧ fz_n = 1 then fz_j61 l l l l l l l l l l l l l l l l l l l l l l l l l l l l l l l l l l l l l l l l l l l l l l l l l l l l l l l l l l l l l else 0; have x := l + j * 256; if n - x ≤ 64 then egHf_g3 x 0 n else tm_join4 (egHf_g3 x 0 n) (egHf_g3 x 1 n) (egHf_g3 x 2 n) (egHf_g3 x 3 n)
  --> egHf_g5 : ℕ → ℕ → ℕ → ℕ
  --> egHf_g5_eq : ∀ (l j n : ℕ), egHf_g5 l j n = have fz543 := if fz_o = 543 ∧ fz_n = 543 ∧ fz_n = 1 then fz_j61 l l l l l l l l l l l l l l l l l l l l l l l l l l l l l l l l l l l l l l l l l l l l l l l l l l l l l l l l l l l l l else 0; have x := l + j * 1024; if n - x ≤ 256 then egHf_g4 x 0 n else tm_join4 (egHf_g4 x 0 n) (egHf_g4 x 1 n) (egHf_g4 x 2 n) (egHf_g4 x 3 n)
  --> egHf_g6 : ℕ → ℕ → ℕ → ℕ
  --> egHf_g6_eq : ∀ (l j n : ℕ), egHf_g6 l j n = have fz542 := if fz_o = 542 ∧ fz_n = 542 ∧ fz_n = 1 then fz_j61 l l l l l l l l l l l l l l l l l l l l l l l l l l l l l l l l l l l l l l l l l l l l l l l l l l l l l l l l l l l l l else 0; have x := l + j * 4096; if n - x ≤ 1024 then egHf_g5 x 0 n else tm_join4 (egHf_g5 x 0 n) (egHf_g5 x 1 n) (egHf_g5 x 2 n) (egHf_g5 x 3 n)
  --> egHf_g7 : ℕ → ℕ → ℕ → ℕ
  --> egHf_g7_eq : ∀ (l j n : ℕ), egHf_g7 l j n = have fz541 := if fz_o = 541 ∧ fz_n = 541 ∧ fz_n = 1 then fz_j61 l l l l l l l l l l l l l l l l l l l l l l l l l l l l l l l l l l l l l l l l l l l l l l l l l l l l l l l l l l l l l else 0; have x := l + j * 16384; if n - x ≤ 4096 then egHf_g6 x 0 n else tm_join4 (egHf_g6 x 0 n) (egHf_g6 x 1 n) (egHf_g6 x 2 n) (egHf_g6 x 3 n)
  --> egHf_g8 : ℕ → ℕ → ℕ → ℕ
  --> egHf_g8_eq : ∀ (l j n : ℕ), egHf_g8 l j n = have fz540 := if fz_o = 540 ∧ fz_n = 540 ∧ fz_n = 1 then fz_j61 l l l l l l l l l l l l l l l l l l l l l l l l l l l l l l l l l l l l l l l l l l l l l l l l l l l l l l l l l l l l l else 0; have x := l + j * 65536; if n - x ≤ 16384 then egHf_g7 x 0 n else tm_join4 (egHf_g7 x 0 n) (egHf_g7 x 1 n) (egHf_g7 x 2 n) (egHf_g7 x 3 n)
  --> egHf_G : ℕ → ℕ
  --> egHf_G_eq : ∀ (o : ℕ), egHf_G o = have q := egHf_Q o; have w := q / 4294967296; have thr := q % 65536; have l := eg_row.egHf_C egHf_M (eg_row.egHf_A egHf_runs egHf_Q o); have n := eg_row.egHf_C egHf_M (eg_row.egHf_A egHf_runs egHf_Q (o + 1)); tm_tile (egHf_g8 l 0 n) (if n - l < 65536 then tm_dec (q / 65536 % 65536) else 65536) (n - l) thr (egHf_keep w thr) (rd_sz (en_A w) * rd_sz (en_B w)) 2 12 255
  --> egHf_Kt : ℕ → ℕ → ℕ → ℕ;  egHf_Ko : ℕ → ℕ
  --> egHf_Ko_eq : ∀ (x : ℕ), egHf_Ko x = egHf_Kt x (egHf_Kt x (egHf_Kt x (egHf_Kt x (egHf_Kt x (egHf_Kt x 0 536870912) 16777216) 524288) 16384) 512) 16
  --> egHf_J : ℕ → ℕ
  --> egHf_J_eq : ∀ (i : ℕ), egHf_J i = have o := egHf_Ko (i / 2); have w := egHf_Q o / 4294967296; have p := i / 2 - eg_row.egHf_K egHf_G o; if i % 2 = 0 then p + o * 4 + eg_row.egHf_C egHf_M (eg_row.egHf_A egHf_runs egHf_Q o) * 268435456 else rd_sz (en_A w) + rd_sz (en_B w) * 32 + w * 1024
  --> egHf_ker egHf_pair : ℕ → ℕ → ℕ → ℕ → ℕ → ℕ;  egHf_touch : ℕ → ℕ → ℕ;  egHf_St : ℕ → ℕ → ℕ → ℕ
  --> egHf_So : ℕ → ℕ
  --> egHf_So_eq : ∀ (x : ℕ), egHf_So x = egHf_St x (egHf_St x (egHf_St x (egHf_St x (egHf_St x (egHf_St x 0 536870912) 16777216) 524288) 16384) 512) 16
  --> egHf_U : ℕ → ℕ
  --> egHf_U_eq : ∀ (s : ℕ), egHf_U s = have o := egHf_So s; have w := egHf_Q o / 4294967296; tm_task (egHf_G o) (s - eg_row.egHf_S egHf_G o) (eg_row.egHf_C egHf_M (eg_row.egHf_A egHf_runs egHf_Q o)) (rd_sz (en_A w) + rd_sz (en_B w) * 32)
  --> egHf_mask : ℕ → ℕ → ℕ → ℕ
  --> egHf_mask_eq : ∀ (s a b : ℕ), egHf_mask s a b = en_mask 0 (egHf_Q (egHf_So s) / 4294967296) a b % 4
  --> egHf_V : ℕ → ℕ;  egHf_cell : ℕ → ℕ → ℕ → ℕ → ℕ
  --> egHf_cell_eq : ∀ (y a b t : ℕ), egHf_cell y a b t = have v := egHf_V (y + 16); have u := egHf_V (y + a); ((if t < 72057594037927936 then t else egHf_V (y + (a * 16 + b + 33))) + (v + (144115188075855872 - u - egHf_V (y + (b + 17))))) % 72057594037927936
  --> egHf_long : ℕ → ℕ → ℕ → ℕ → ℕ
  --> egHf_long_eq : ∀ (x n a b : ℕ), egHf_long x n a b = ∑ i ∈ range n, egHf_cell (x + i * 297) a b 72057594037927936
  --> egHf_value : ℕ → ℕ → ℕ → ℕ → ℕ → ℕ → ℕ → ℕ
  --> egHf_value_eq : ∀ (o l h p w a b : ℕ), egHf_value o l h p w a b = have x := (eg_row.egHf_S egHf_G o + if p = 0 then 0 else tm_pass h p * tm_chunks h * 9) * 33; if tm_cnt h ≤ 255 then egHf_cell x a b (if tm_np h ≤ 1 then egHf_ker l (tm_cnt h) (tm_low h 0) a b % 72057594037927936 else 72057594037927936) else egHf_long x (tm_chunks h) a b
  --> egHf_wide : ℕ → ℕ → ℕ → ℕ → ℕ → ℕ → ℕ → ℕ
  --> egHf_wide_eq : ∀ (o l h p w a b : ℕ), egHf_wide o l h p w a b = have t := tm_align (egHf_value o l h p w a b) h p; have e := tm_cnt h * 2 * 100663296; have s := 9007199254740992 + (t + e); have c := if p = 0 then 0 else if 2 * e ≤ s % 18014398509481984 then s / 18014398509481984 else (134217728 + tm_align (egHf_value o l h (p - 1) w a b) h (p - 1)) / 268435456; (134217728 + t) / 268435456 + 201326592 * c
  --> egHf_D : ℕ → ℕ;  egHf_fro egHf_zeros : ℕ → ℕ → ℕ
  --> egHf_zeros_eq : ∀ (k n : ℕ), egHf_zeros k n = min n (if egHf_fro k (min n 2) ≠ 0 then 1 else if egHf_fro k (min n 3) ≠ 0 then 2 else 3)
  --> egHf_norms : ℕ → ℕ
  --> egHf_norms_eq : ∀ (o : ℕ), egHf_norms o = have h := egHf_G o; have k := eg_row.egHf_K egHf_G o; have n := tm_np h; have f := egHf_fro k (min n 1); have z := if f = 0 then egHf_zeros k n else 0; tm_norms (tm_last h (n - z)) o (if z = 0 then f else egHf_fro (k + z) (min (n - z) 1)) (egHf_fro (k + z + 1) (n - z - 1))
  --> egHf_N : ℕ → ℕ
  --> egHf_N_eq : ∀ (o : ℕ), egHf_N o = have t := egHf_T (o / 4); have f := tm_quarter t (o % 4); if f % 2 = 0 then tm_dec f * 281474976710656 else egHf_norms (eg_row.egHf_P egHf_T (o / 4) + tm_rank t (o % 4))
  --> egHf_H : ℕ → ℕ
  --> egHf_H_eq : ∀ (o : ℕ), egHf_H o = have n := egHf_N o; if tm_ptr n = 0 then tm_norm n else tm_last (egHf_G (tm_ptr n - 1)) (tm_has n)
  --> egHf_B : ℕ → ℕ
  --> egHf_B_eq : ∀ (o : ℕ), egHf_B o = have n := egHf_N o; eg_row.egHf_K egHf_G (tm_ptr n) - tm_has n
  --> egHf_ok : ℕ
  --> egHf_ok_eq : egHf_ok = if egHf_n < 67108864 ∧ egHf_a < 16777216 ∧ eg_row.egHf_K egHf_G egHf_a < 8388608 ∧ egHf_m < 1073741824 then 1 else 0
  --> egQ_n : ℕ;  egQ_n_eq : egQ_n = 1 * rs;  egQ_holes : ℕ;  egQ_holes_eq : egQ_holes = 1
  --> egQ_clip egQ_cut : ℕ → ℕ;  egQ_cut_eq : ∀ (w : ℕ), egQ_cut w = dc_cut 13 0 w;  egQ_keep : ℕ → ℕ → ℕ
  --> egQ_keep_eq : ∀ (w thr : ℕ), egQ_keep w thr = dc_keep 13 thr;  egQ_runs : ℕ → ℕ
  --> egQ_runs_eq : ∀ (w : ℕ), egQ_runs w = if en_on 2 1 w = 1 then (rd_K + 1) * en_cnt (en_wlist 3 w) else 0
  --> egQ_scan : ℕ → ℕ → ℕ → ℕ → ℕ → ℕ;  egQ_sweep : ℕ → ℕ → ℕ
  --> egQ_sweep_eq : ∀ (w n : ℕ), egQ_sweep w n = have u := en_wlist 3 w; have v := en_base ro rs (rd_K + 2) 0 w; have thr := egQ_cut w % 65536; have one := fun z => if z % 16 < 2 then 0 else egQ_scan z thr 0 0 (tm_len z); tm_first (∑ r ∈ range n, one (egQ_clip (en_mul 1 rs r u v))) thr n
  --> egQ_first : ℕ → ℕ
  --> egQ_first_eq : ∀ (o : ℕ), egQ_first o = have w := en_co rb rs o; have n := egQ_runs w; if n = 0 then 0 else egQ_sweep w n
  --> egQ_T : ℕ → ℕ
  --> egQ_T_eq : ∀ (i : ℕ), egQ_T i = egQ_first (min (4 * i + 0) (egQ_n - 1)) % 65536 * 1 + egQ_first (min (4 * i + 1) (egQ_n - 1)) % 65536 * 65536 + egQ_first (min (4 * i + 2) (egQ_n - 1)) % 65536 * 4294967296 + egQ_first (min (4 * i + 3) (egQ_n - 1)) % 65536 * 281474976710656
  --> egQ_Pt : ℕ → ℕ → ℕ → ℕ;  egQ_Po : ℕ → ℕ
  --> egQ_Po_eq : ∀ (x : ℕ), egQ_Po x = egQ_Pt x (egQ_Pt x (egQ_Pt x (egQ_Pt x (egQ_Pt x (egQ_Pt x 0 536870912) 16777216) 524288) 16384) 512) 16
  --> egQ_a : ℕ;  egQ_a_eq : egQ_a = eg_row.egQ_P egQ_T ((egQ_n + 3) / 4);  egQ_Q : ℕ → ℕ
  --> egQ_Q_eq : ∀ (x : ℕ), egQ_Q x = have i := egQ_Po x; have k := tm_nth (egQ_T i) (x - eg_row.egQ_P egQ_T i); have o := min (4 * i + k) (egQ_n - 1); have w := en_co rb rs o; egQ_cut w % 65536 + tm_quarter (egQ_T i) k * 65536 + w * 4294967296
  --> egQ_At : ℕ → ℕ → ℕ → ℕ;  egQ_Ao : ℕ → ℕ
  --> egQ_Ao_eq : ∀ (x : ℕ), egQ_Ao x = egQ_At x (egQ_At x (egQ_At x (egQ_At x (egQ_At x (egQ_At x 0 536870912) 16777216) 524288) 16384) 512) 16
  --> egQ_m : ℕ;  egQ_m_eq : egQ_m = eg_row.egQ_A egQ_runs egQ_Q egQ_a;  egQ_O : ℕ → ℕ
  --> egQ_O_eq : ∀ (i : ℕ), egQ_O i = egQ_Ao (16 * i);  egQ_An : ℕ → ℕ
  --> egQ_An_eq : ∀ (x : ℕ), egQ_An x = have m := egQ_At x (egQ_O (x / 16)) 16; if x < eg_row.egQ_A egQ_runs egQ_Q (m + 1) then m else egQ_Ao x
  --> egQ_run : ℕ → ℕ → ℕ
  --> egQ_run_eq : ∀ (w r : ℕ), egQ_run w r = have u := en_wlist 3 w; have v := en_base ro rs (rd_K + 2) 0 w; egQ_clip (en_mul 1 rs r u v)
  --> egQ_M : ℕ → ℕ
  --> egQ_M_eq : ∀ (m : ℕ), egQ_M m = have o := egQ_An m; have q := egQ_Q o; have z := egQ_run (q / 4294967296) (m - eg_row.egQ_A egQ_runs egQ_Q o); if z % 16 < 2 then 0 else egQ_scan z (q % 65536) (tm_group z) 0 (tm_len z)
  --> egQ_Ct : ℕ → ℕ → ℕ → ℕ;  egQ_Co : ℕ → ℕ
  --> egQ_Co_eq : ∀ (x : ℕ), egQ_Co x = egQ_Ct x (egQ_Ct x (egQ_Ct x (egQ_Ct x (egQ_Ct x (egQ_Ct x 0 536870912) 16777216) 524288) 16384) 512) 16
  --> egQ_I : ℕ → ℕ;  egQ_I_eq : ∀ (i : ℕ), egQ_I i = egQ_Co (16 * i);  egQ_Cn : ℕ → ℕ
  --> egQ_Cn_eq : ∀ (x : ℕ), egQ_Cn x = have m := egQ_Ct x (egQ_I (x / 16)) 16; if x < eg_row.egQ_C egQ_M (m + 1) then m else egQ_Co x
  --> egQ_pick : ℕ → ℕ → ℕ → ℕ → ℕ → ℕ
  --> egQ_pick_eq : ∀ (z thr k n r : ℕ), egQ_pick z thr k n r = have u := egQ_scan z thr 1 k (min n 8); if n ≤ 8 ∨ r < tm_pop u then tm_sel u r else 2048 + tm_sel (egQ_scan z thr 1 (k + 8) (n - 8)) (r - tm_pop u)
  --> egQ_E egQ_L : ℕ → ℕ
  --> egQ_L_eq : ∀ (l : ℕ), egQ_L l = have e := egQ_E l; tm_mdesc e (egX_H (tm_x e)) (egFC_H (tm_y e)) (egX_B (tm_x e)) (egFC_B (tm_y e))
  --> egQ_leaf : ℕ → ℕ
  --> egQ_leaf_eq : ∀ (e : ℕ), egQ_leaf e = tm_leaf e (egX_H (tm_x e)) (egX_N (tm_x e)) (egFC_H (tm_y e)) (egFC_N (tm_y e))
  --> egQ_g0 : ℕ → ℕ → ℕ → ℕ
  --> egQ_g0_eq : ∀ (l j n : ℕ), egQ_g0 l j n = if l + j < n then egQ_leaf (egQ_E (l + j)) else 0
  --> egQ_g1 : ℕ → ℕ → ℕ → ℕ
  --> egQ_g1_eq : ∀ (l j n : ℕ), egQ_g1 l j n = have fz585 := if fz_o = 585 ∧ fz_n = 585 ∧ fz_n = 1 then fz_j61 l l l l l l l l l l l l l l l l l l l l l l l l l l l l l l l l l l l l l l l l l l l l l l l l l l l l l l l l l l l l l else 0; have x := l + j * 4; if n - x ≤ 1 then egQ_g0 x 0 n else tm_join4 (egQ_g0 x 0 n) (egQ_g0 x 1 n) (egQ_g0 x 2 n) (egQ_g0 x 3 n)
  --> egQ_g2 : ℕ → ℕ → ℕ → ℕ
  --> egQ_g2_eq : ∀ (l j n : ℕ), egQ_g2 l j n = have fz584 := if fz_o = 584 ∧ fz_n = 584 ∧ fz_n = 1 then fz_j61 l l l l l l l l l l l l l l l l l l l l l l l l l l l l l l l l l l l l l l l l l l l l l l l l l l l l l l l l l l l l l else 0; have x := l + j * 16; if n - x ≤ 4 then egQ_g1 x 0 n else tm_join4 (egQ_g1 x 0 n) (egQ_g1 x 1 n) (egQ_g1 x 2 n) (egQ_g1 x 3 n)
  --> egQ_g3 : ℕ → ℕ → ℕ → ℕ
  --> egQ_g3_eq : ∀ (l j n : ℕ), egQ_g3 l j n = have fz583 := if fz_o = 583 ∧ fz_n = 583 ∧ fz_n = 1 then fz_j61 l l l l l l l l l l l l l l l l l l l l l l l l l l l l l l l l l l l l l l l l l l l l l l l l l l l l l l l l l l l l l else 0; have x := l + j * 64; if n - x ≤ 16 then egQ_g2 x 0 n else tm_join4 (egQ_g2 x 0 n) (egQ_g2 x 1 n) (egQ_g2 x 2 n) (egQ_g2 x 3 n)
  --> egQ_g4 : ℕ → ℕ → ℕ → ℕ
  --> egQ_g4_eq : ∀ (l j n : ℕ), egQ_g4 l j n = have fz582 := if fz_o = 582 ∧ fz_n = 582 ∧ fz_n = 1 then fz_j61 l l l l l l l l l l l l l l l l l l l l l l l l l l l l l l l l l l l l l l l l l l l l l l l l l l l l l l l l l l l l l else 0; have x := l + j * 256; if n - x ≤ 64 then egQ_g3 x 0 n else tm_join4 (egQ_g3 x 0 n) (egQ_g3 x 1 n) (egQ_g3 x 2 n) (egQ_g3 x 3 n)
  --> egQ_g5 : ℕ → ℕ → ℕ → ℕ
  --> egQ_g5_eq : ∀ (l j n : ℕ), egQ_g5 l j n = have fz581 := if fz_o = 581 ∧ fz_n = 581 ∧ fz_n = 1 then fz_j61 l l l l l l l l l l l l l l l l l l l l l l l l l l l l l l l l l l l l l l l l l l l l l l l l l l l l l l l l l l l l l else 0; have x := l + j * 1024; if n - x ≤ 256 then egQ_g4 x 0 n else tm_join4 (egQ_g4 x 0 n) (egQ_g4 x 1 n) (egQ_g4 x 2 n) (egQ_g4 x 3 n)
  --> egQ_g6 : ℕ → ℕ → ℕ → ℕ
  --> egQ_g6_eq : ∀ (l j n : ℕ), egQ_g6 l j n = have fz580 := if fz_o = 580 ∧ fz_n = 580 ∧ fz_n = 1 then fz_j61 l l l l l l l l l l l l l l l l l l l l l l l l l l l l l l l l l l l l l l l l l l l l l l l l l l l l l l l l l l l l l else 0; have x := l + j * 4096; if n - x ≤ 1024 then egQ_g5 x 0 n else tm_join4 (egQ_g5 x 0 n) (egQ_g5 x 1 n) (egQ_g5 x 2 n) (egQ_g5 x 3 n)
  --> egQ_g7 : ℕ → ℕ → ℕ → ℕ
  --> egQ_g7_eq : ∀ (l j n : ℕ), egQ_g7 l j n = have fz579 := if fz_o = 579 ∧ fz_n = 579 ∧ fz_n = 1 then fz_j61 l l l l l l l l l l l l l l l l l l l l l l l l l l l l l l l l l l l l l l l l l l l l l l l l l l l l l l l l l l l l l else 0; have x := l + j * 16384; if n - x ≤ 4096 then egQ_g6 x 0 n else tm_join4 (egQ_g6 x 0 n) (egQ_g6 x 1 n) (egQ_g6 x 2 n) (egQ_g6 x 3 n)
  --> egQ_g8 : ℕ → ℕ → ℕ → ℕ
  --> egQ_g8_eq : ∀ (l j n : ℕ), egQ_g8 l j n = have fz578 := if fz_o = 578 ∧ fz_n = 578 ∧ fz_n = 1 then fz_j61 l l l l l l l l l l l l l l l l l l l l l l l l l l l l l l l l l l l l l l l l l l l l l l l l l l l l l l l l l l l l l else 0; have x := l + j * 65536; if n - x ≤ 16384 then egQ_g7 x 0 n else tm_join4 (egQ_g7 x 0 n) (egQ_g7 x 1 n) (egQ_g7 x 2 n) (egQ_g7 x 3 n)
  --> egQ_G : ℕ → ℕ
  --> egQ_G_eq : ∀ (o : ℕ), egQ_G o = have q := egQ_Q o; have w := q / 4294967296; have thr := q % 65536; have l := eg_row.egQ_C egQ_M (eg_row.egQ_A egQ_runs egQ_Q o); have n := eg_row.egQ_C egQ_M (eg_row.egQ_A egQ_runs egQ_Q (o + 1)); tm_tile (egQ_g8 l 0 n) (if n - l < 65536 then tm_dec (q / 65536 % 65536) else 65536) (n - l) thr (egQ_keep w thr) (rd_sz (en_A w) * rd_sz (en_B w)) 2 12 255
  --> egQ_Kt : ℕ → ℕ → ℕ → ℕ;  egQ_Ko : ℕ → ℕ
  --> egQ_Ko_eq : ∀ (x : ℕ), egQ_Ko x = egQ_Kt x (egQ_Kt x (egQ_Kt x (egQ_Kt x (egQ_Kt x (egQ_Kt x 0 536870912) 16777216) 524288) 16384) 512) 16
  --> egQ_J : ℕ → ℕ
  --> egQ_J_eq : ∀ (i : ℕ), egQ_J i = have o := egQ_Ko (i / 2); have w := egQ_Q o / 4294967296; have p := i / 2 - eg_row.egQ_K egQ_G o; if i % 2 = 0 then p + o * 4 + eg_row.egQ_C egQ_M (eg_row.egQ_A egQ_runs egQ_Q o) * 268435456 else rd_sz (en_A w) + rd_sz (en_B w) * 32 + w * 1024
  --> egQ_ker egQ_pair : ℕ → ℕ → ℕ → ℕ → ℕ → ℕ;  egQ_touch : ℕ → ℕ → ℕ;  egQ_St : ℕ → ℕ → ℕ → ℕ
  --> egQ_So : ℕ → ℕ
  --> egQ_So_eq : ∀ (x : ℕ), egQ_So x = egQ_St x (egQ_St x (egQ_St x (egQ_St x (egQ_St x (egQ_St x 0 536870912) 16777216) 524288) 16384) 512) 16
  --> egQ_U : ℕ → ℕ
  --> egQ_U_eq : ∀ (s : ℕ), egQ_U s = have o := egQ_So s; have w := egQ_Q o / 4294967296; tm_task (egQ_G o) (s - eg_row.egQ_S egQ_G o) (eg_row.egQ_C egQ_M (eg_row.egQ_A egQ_runs egQ_Q o)) (rd_sz (en_A w) + rd_sz (en_B w) * 32)
  --> egQ_mask : ℕ → ℕ → ℕ → ℕ
  --> egQ_mask_eq : ∀ (s a b : ℕ), egQ_mask s a b = en_mask 2 (egQ_Q (egQ_So s) / 4294967296) a b % 4
  --> egQ_V : ℕ → ℕ;  egQ_cell : ℕ → ℕ → ℕ → ℕ → ℕ
  --> egQ_cell_eq : ∀ (y a b t : ℕ), egQ_cell y a b t = have v := egQ_V (y + 16); have u := egQ_V (y + a); ((if t < 72057594037927936 then t else egQ_V (y + (a * 16 + b + 33))) + (v + (144115188075855872 - u - egQ_V (y + (b + 17))))) % 72057594037927936
  --> egQ_long : ℕ → ℕ → ℕ → ℕ → ℕ
  --> egQ_long_eq : ∀ (x n a b : ℕ), egQ_long x n a b = ∑ i ∈ range n, egQ_cell (x + i * 297) a b 72057594037927936
  --> egQ_value : ℕ → ℕ → ℕ → ℕ → ℕ → ℕ → ℕ → ℕ
  --> egQ_value_eq : ∀ (o l h p w a b : ℕ), egQ_value o l h p w a b = have x := (eg_row.egQ_S egQ_G o + if p = 0 then 0 else tm_pass h p * tm_chunks h * 9) * 33; if tm_cnt h ≤ 255 then egQ_cell x a b (if tm_np h ≤ 1 then egQ_ker l (tm_cnt h) (tm_low h 0) a b % 72057594037927936 else 72057594037927936) else egQ_long x (tm_chunks h) a b
  --> egQ_wide : ℕ → ℕ → ℕ → ℕ → ℕ → ℕ → ℕ → ℕ
  --> egQ_wide_eq : ∀ (o l h p w a b : ℕ), egQ_wide o l h p w a b = have t := tm_align (egQ_value o l h p w a b) h p; have e := tm_cnt h * 2 * 100663296; have s := 9007199254740992 + (t + e); have c := if p = 0 then 0 else if 2 * e ≤ s % 18014398509481984 then s / 18014398509481984 else (134217728 + tm_align (egQ_value o l h (p - 1) w a b) h (p - 1)) / 268435456; (134217728 + t) / 268435456 + 201326592 * c
  --> egQ_D : ℕ → ℕ;  egQ_fro : ℕ → ℕ → ℕ
  --> egQ_fro_eq : ∀ (k n : ℕ), egQ_fro k n = have x := k * 128 + 128; have sq := fun w => w % 268435456 * (w % 268435456) + w / 4294967296 * (w / 4294967296) + 36028797018963968 - (w % 268435456 + w / 4294967296) % 8589934592 * 268435456; if n = 0 then 0 else tm_root (∑ i ∈ range (n * 128), sq (egQ_D (x + i)))
  --> egQ_zeros : ℕ → ℕ → ℕ
  --> egQ_zeros_eq : ∀ (k n : ℕ), egQ_zeros k n = min n (if egQ_fro k (min n 2) ≠ 0 then 1 else if egQ_fro k (min n 3) ≠ 0 then 2 else 3)
  --> egQ_norms : ℕ → ℕ
  --> egQ_norms_eq : ∀ (o : ℕ), egQ_norms o = have h := egQ_G o; have k := eg_row.egQ_K egQ_G o; have n := tm_np h; have f := egQ_fro k (min n 1); have z := if f = 0 then egQ_zeros k n else 0; tm_norms (tm_last h (n - z)) o (if z = 0 then f else egQ_fro (k + z) (min (n - z) 1)) (egQ_fro (k + z + 1) (n - z - 1))
  --> egQ_N : ℕ → ℕ
  --> egQ_N_eq : ∀ (o : ℕ), egQ_N o = have t := egQ_T (o / 4); have f := tm_quarter t (o % 4); if f % 2 = 0 then tm_dec f * 281474976710656 else egQ_norms (eg_row.egQ_P egQ_T (o / 4) + tm_rank t (o % 4))
  --> egQ_H : ℕ → ℕ
  --> egQ_H_eq : ∀ (o : ℕ), egQ_H o = have n := egQ_N o; if tm_ptr n = 0 then tm_norm n else tm_last (egQ_G (tm_ptr n - 1)) (tm_has n)
  --> egQ_B : ℕ → ℕ
  --> egQ_B_eq : ∀ (o : ℕ), egQ_B o = have n := egQ_N o; eg_row.egQ_K egQ_G (tm_ptr n) - tm_has n
  --> egQ_ok : ℕ
  --> egQ_ok_eq : egQ_ok = if egQ_n < 67108864 ∧ egQ_a < 16777216 ∧ eg_row.egQ_K egQ_G egQ_a < 8388608 ∧ egQ_m < 1073741824 then 1 else 0
  --> egB_n : ℕ;  egB_n_eq : egB_n = rd_n * rs;  egB_first : ℕ → ℕ
  --> egB_first_eq : ∀ (o : ℕ), egB_first o = have w := en_co rb rs o; tm_enc (egB_rad w) (if en_on 0 0 w = 1 then egB_np w else 0)
  --> egB_T : ℕ → ℕ
  --> egB_T_eq : ∀ (i : ℕ), egB_T i = egB_first (min (4 * i + 0) (egB_n - 1)) % 65536 * 1 + egB_first (min (4 * i + 1) (egB_n - 1)) % 65536 * 65536 + egB_first (min (4 * i + 2) (egB_n - 1)) % 65536 * 4294967296 + egB_first (min (4 * i + 3) (egB_n - 1)) % 65536 * 281474976710656
  --> egB_Pt : ℕ → ℕ → ℕ → ℕ;  egB_Po : ℕ → ℕ
  --> egB_Po_eq : ∀ (x : ℕ), egB_Po x = egB_Pt x (egB_Pt x (egB_Pt x (egB_Pt x (egB_Pt x (egB_Pt x 0 536870912) 16777216) 524288) 16384) 512) 16
  --> egB_a : ℕ;  egB_a_eq : egB_a = eg_row.egB_P egB_T ((egB_n + 3) / 4);  egB_Q : ℕ → ℕ
  --> egB_Q_eq : ∀ (x : ℕ), egB_Q x = have i := egB_Po x; have k := tm_nth (egB_T i) (x - eg_row.egB_P egB_T i); have o := min (4 * i + k) (egB_n - 1); have w := en_co rb rs o; 0 % 65536 + tm_quarter (egB_T i) k * 65536 + w * 4294967296
  --> egB_G : ℕ → ℕ
  --> egB_G_eq : ∀ (o : ℕ), egB_G o = have w := egB_Q o / 4294967296; tm_head (egB_rad w) (tm_ex (egBt_H (en_at 2 (en_s w) w)) 0) 0 0 (if en_on 0 0 w = 1 then egB_np w else 0)
  --> egB_Kt : ℕ → ℕ → ℕ → ℕ;  egB_Ko : ℕ → ℕ
  --> egB_Ko_eq : ∀ (x : ℕ), egB_Ko x = egB_Kt x (egB_Kt x (egB_Kt x (egB_Kt x (egB_Kt x (egB_Kt x 0 536870912) 16777216) 524288) 16384) 512) 16
  --> egB_J : ℕ → ℕ
  --> egB_J_eq : ∀ (i : ℕ), egB_J i = have o := egB_Ko (i / 2); have w := egB_Q o / 4294967296; have p := i / 2 - eg_row.egB_K egB_G o; if i % 2 = 0 then p + o * 4 + 0 * 268435456 else rd_sz (en_A w) + rd_sz (en_B w) * 32 + en_word 2 0 2 w (egBt_B (en_at 2 (en_s w) w) + p) * 1024
  --> egB_D : ℕ → ℕ;  egB_fro egB_zeros : ℕ → ℕ → ℕ
  --> egB_zeros_eq : ∀ (k n : ℕ), egB_zeros k n = min n (if egB_fro k (min n 2) ≠ 0 then 1 else if egB_fro k (min n 3) ≠ 0 then 2 else 3)
  --> egB_norms : ℕ → ℕ
  --> egB_norms_eq : ∀ (o : ℕ), egB_norms o = have h := egB_G o; have k := eg_row.egB_K egB_G o; have n := tm_np h; have f := egB_fro k (min n 1); have z := if f = 0 then egB_zeros k n else 0; tm_norms (tm_last h (n - z)) o (if z = 0 then f else egB_fro (k + z) (min (n - z) 1)) (egB_fro (k + z + 1) (n - z - 1))
  --> egB_N : ℕ → ℕ
  --> egB_N_eq : ∀ (o : ℕ), egB_N o = have t := egB_T (o / 4); have f := tm_quarter t (o % 4); if f % 2 = 0 then tm_dec f * 281474976710656 else egB_norms (eg_row.egB_P egB_T (o / 4) + tm_rank t (o % 4))
  --> egB_H egB_B : ℕ → ℕ;  egB_ok : ℕ
  --> egB_ok_eq : egB_ok = if egB_n < 67108864 ∧ egB_a < 16777216 ∧ eg_row.egB_K egB_G egB_a < 8388608 ∧ 0 < 1073741824 then 1 else 0
  --> egZ_n : ℕ;  egZ_n_eq : egZ_n = rd_n * rs;  egZ_holes : ℕ;  egZ_holes_eq : egZ_holes = 0
  --> egZ_clip egZ_cut : ℕ → ℕ;  egZ_cut_eq : ∀ (w : ℕ), egZ_cut w = dc_cut 15 0 w;  egZ_keep : ℕ → ℕ → ℕ
  --> egZ_keep_eq : ∀ (w thr : ℕ), egZ_keep w thr = dc_keep 15 thr;  egZ_runs : ℕ → ℕ
  --> egZ_runs_eq : ∀ (w : ℕ), egZ_runs w = if en_on 0 1 w = 1 then 1 * en_cnt (en_wlist 0 w) else 0
  --> egZ_scan : ℕ → ℕ → ℕ → ℕ → ℕ → ℕ;  egZ_sweep : ℕ → ℕ → ℕ
  --> egZ_sweep_eq : ∀ (w n : ℕ), egZ_sweep w n = have u := en_ptr (en_wlist 0 w); have v := en_base ro rs (en_s w) (en_s w) w; have thr := egZ_cut w % 65536; have one := fun z => if z % 16 < 2 then 0 else egZ_scan z thr 0 0 (tm_len z); tm_first (∑ r ∈ range n, one (egZ_clip (en_mul 0 rs r u v))) thr n
  --> egZ_first : ℕ → ℕ
  --> egZ_first_eq : ∀ (o : ℕ), egZ_first o = have w := en_co rb rs o; have n := egZ_runs w; if n = 0 then 0 else egZ_sweep w n
  --> egZ_T : ℕ → ℕ
  --> egZ_T_eq : ∀ (i : ℕ), egZ_T i = egZ_first (min (4 * i + 0) (egZ_n - 1)) % 65536 * 1 + egZ_first (min (4 * i + 1) (egZ_n - 1)) % 65536 * 65536 + egZ_first (min (4 * i + 2) (egZ_n - 1)) % 65536 * 4294967296 + egZ_first (min (4 * i + 3) (egZ_n - 1)) % 65536 * 281474976710656
  --> egZ_Pt : ℕ → ℕ → ℕ → ℕ;  egZ_Po : ℕ → ℕ
  --> egZ_Po_eq : ∀ (x : ℕ), egZ_Po x = egZ_Pt x (egZ_Pt x (egZ_Pt x (egZ_Pt x (egZ_Pt x (egZ_Pt x 0 536870912) 16777216) 524288) 16384) 512) 16
  --> egZ_a : ℕ;  egZ_a_eq : egZ_a = eg_row.egZ_P egZ_T ((egZ_n + 3) / 4);  egZ_Q : ℕ → ℕ
  --> egZ_Q_eq : ∀ (x : ℕ), egZ_Q x = have i := egZ_Po x; have k := tm_nth (egZ_T i) (x - eg_row.egZ_P egZ_T i); have o := min (4 * i + k) (egZ_n - 1); have w := en_co rb rs o; egZ_cut w % 65536 + tm_quarter (egZ_T i) k * 65536 + w * 4294967296
  --> egZ_At : ℕ → ℕ → ℕ → ℕ;  egZ_Ao : ℕ → ℕ
  --> egZ_Ao_eq : ∀ (x : ℕ), egZ_Ao x = egZ_At x (egZ_At x (egZ_At x (egZ_At x (egZ_At x (egZ_At x 0 536870912) 16777216) 524288) 16384) 512) 16
  --> egZ_m : ℕ;  egZ_m_eq : egZ_m = eg_row.egZ_A egZ_runs egZ_Q egZ_a;  egZ_O : ℕ → ℕ
  --> egZ_O_eq : ∀ (i : ℕ), egZ_O i = egZ_Ao (16 * i);  egZ_An : ℕ → ℕ;  egZ_run : ℕ → ℕ → ℕ
  --> egZ_run_eq : ∀ (w r : ℕ), egZ_run w r = have u := en_ptr (en_wlist 0 w); have v := en_base ro rs (en_s w) (en_s w) w; egZ_clip (en_mul 0 rs r u v)
  --> egZ_M : ℕ → ℕ
  --> egZ_M_eq : ∀ (m : ℕ), egZ_M m = have o := egZ_An m; have q := egZ_Q o; have z := egZ_run (q / 4294967296) (m - eg_row.egZ_A egZ_runs egZ_Q o); if z % 16 < 2 then 0 else egZ_scan z (q % 65536) (tm_group z) 0 (tm_len z)
  --> egZ_Ct : ℕ → ℕ → ℕ → ℕ;  egZ_Co : ℕ → ℕ
  --> egZ_Co_eq : ∀ (x : ℕ), egZ_Co x = egZ_Ct x (egZ_Ct x (egZ_Ct x (egZ_Ct x (egZ_Ct x (egZ_Ct x 0 536870912) 16777216) 524288) 16384) 512) 16
  --> egZ_I : ℕ → ℕ;  egZ_I_eq : ∀ (i : ℕ), egZ_I i = egZ_Co (16 * i);  egZ_Cn : ℕ → ℕ
  --> egZ_pick : ℕ → ℕ → ℕ → ℕ → ℕ → ℕ
  --> egZ_pick_eq : ∀ (z thr k n r : ℕ), egZ_pick z thr k n r = have u := egZ_scan z thr 1 k (min n 8); if n ≤ 8 ∨ r < tm_pop u then tm_sel u r else 2048 + tm_sel (egZ_scan z thr 1 (k + 8) (n - 8)) (r - tm_pop u)
  --> egZ_E egZ_L : ℕ → ℕ
  --> egZ_L_eq : ∀ (l : ℕ), egZ_L l = have e := egZ_E l; tm_mdesc e (egB_H (tm_x e)) (egGn_H (tm_y e)) (egB_B (tm_x e)) (egGn_B (tm_y e))
  --> egZ_leaf : ℕ → ℕ;  egZ_g0 : ℕ → ℕ → ℕ → ℕ
  --> egZ_g0_eq : ∀ (l j n : ℕ), egZ_g0 l j n = if l + j < n then egZ_leaf (egZ_E (l + j)) else 0
  --> egZ_g1 : ℕ → ℕ → ℕ → ℕ
  --> egZ_g1_eq : ∀ (l j n : ℕ), egZ_g1 l j n = have fz685 := if fz_o = 685 ∧ fz_n = 685 ∧ fz_n = 1 then fz_j61 l l l l l l l l l l l l l l l l l l l l l l l l l l l l l l l l l l l l l l l l l l l l l l l l l l l l l l l l l l l l l else 0; have x := l + j * 4; if n - x ≤ 1 then egZ_g0 x 0 n else tm_join4 (egZ_g0 x 0 n) (egZ_g0 x 1 n) (egZ_g0 x 2 n) (egZ_g0 x 3 n)
  --> egZ_g2 : ℕ → ℕ → ℕ → ℕ
  --> egZ_g2_eq : ∀ (l j n : ℕ), egZ_g2 l j n = have fz684 := if fz_o = 684 ∧ fz_n = 684 ∧ fz_n = 1 then fz_j61 l l l l l l l l l l l l l l l l l l l l l l l l l l l l l l l l l l l l l l l l l l l l l l l l l l l l l l l l l l l l l else 0; have x := l + j * 16; if n - x ≤ 4 then egZ_g1 x 0 n else tm_join4 (egZ_g1 x 0 n) (egZ_g1 x 1 n) (egZ_g1 x 2 n) (egZ_g1 x 3 n)
  --> egZ_g3 : ℕ → ℕ → ℕ → ℕ
  --> egZ_g3_eq : ∀ (l j n : ℕ), egZ_g3 l j n = have fz683 := if fz_o = 683 ∧ fz_n = 683 ∧ fz_n = 1 then fz_j61 l l l l l l l l l l l l l l l l l l l l l l l l l l l l l l l l l l l l l l l l l l l l l l l l l l l l l l l l l l l l l else 0; have x := l + j * 64; if n - x ≤ 16 then egZ_g2 x 0 n else tm_join4 (egZ_g2 x 0 n) (egZ_g2 x 1 n) (egZ_g2 x 2 n) (egZ_g2 x 3 n)
  --> egZ_g4 : ℕ → ℕ → ℕ → ℕ
  --> egZ_g4_eq : ∀ (l j n : ℕ), egZ_g4 l j n = have fz682 := if fz_o = 682 ∧ fz_n = 682 ∧ fz_n = 1 then fz_j61 l l l l l l l l l l l l l l l l l l l l l l l l l l l l l l l l l l l l l l l l l l l l l l l l l l l l l l l l l l l l l else 0; have x := l + j * 256; if n - x ≤ 64 then egZ_g3 x 0 n else tm_join4 (egZ_g3 x 0 n) (egZ_g3 x 1 n) (egZ_g3 x 2 n) (egZ_g3 x 3 n)
  --> egZ_g5 : ℕ → ℕ → ℕ → ℕ
  --> egZ_g5_eq : ∀ (l j n : ℕ), egZ_g5 l j n = have fz681 := if fz_o = 681 ∧ fz_n = 681 ∧ fz_n = 1 then fz_j61 l l l l l l l l l l l l l l l l l l l l l l l l l l l l l l l l l l l l l l l l l l l l l l l l l l l l l l l l l l l l l else 0; have x := l + j * 1024; if n - x ≤ 256 then egZ_g4 x 0 n else tm_join4 (egZ_g4 x 0 n) (egZ_g4 x 1 n) (egZ_g4 x 2 n) (egZ_g4 x 3 n)
  --> egZ_g6 : ℕ → ℕ → ℕ → ℕ
  --> egZ_g6_eq : ∀ (l j n : ℕ), egZ_g6 l j n = have fz680 := if fz_o = 680 ∧ fz_n = 680 ∧ fz_n = 1 then fz_j61 l l l l l l l l l l l l l l l l l l l l l l l l l l l l l l l l l l l l l l l l l l l l l l l l l l l l l l l l l l l l l else 0; have x := l + j * 4096; if n - x ≤ 1024 then egZ_g5 x 0 n else tm_join4 (egZ_g5 x 0 n) (egZ_g5 x 1 n) (egZ_g5 x 2 n) (egZ_g5 x 3 n)
  --> egZ_g7 : ℕ → ℕ → ℕ → ℕ
  --> egZ_g7_eq : ∀ (l j n : ℕ), egZ_g7 l j n = have fz679 := if fz_o = 679 ∧ fz_n = 679 ∧ fz_n = 1 then fz_j61 l l l l l l l l l l l l l l l l l l l l l l l l l l l l l l l l l l l l l l l l l l l l l l l l l l l l l l l l l l l l l else 0; have x := l + j * 16384; if n - x ≤ 4096 then egZ_g6 x 0 n else tm_join4 (egZ_g6 x 0 n) (egZ_g6 x 1 n) (egZ_g6 x 2 n) (egZ_g6 x 3 n)
  --> egZ_g8 : ℕ → ℕ → ℕ → ℕ
  --> egZ_g8_eq : ∀ (l j n : ℕ), egZ_g8 l j n = have fz678 := if fz_o = 678 ∧ fz_n = 678 ∧ fz_n = 1 then fz_j61 l l l l l l l l l l l l l l l l l l l l l l l l l l l l l l l l l l l l l l l l l l l l l l l l l l l l l l l l l l l l l else 0; have x := l + j * 65536; if n - x ≤ 16384 then egZ_g7 x 0 n else tm_join4 (egZ_g7 x 0 n) (egZ_g7 x 1 n) (egZ_g7 x 2 n) (egZ_g7 x 3 n)
  --> egZ_G : ℕ → ℕ
  --> egZ_G_eq : ∀ (o : ℕ), egZ_G o = have q := egZ_Q o; have w := q / 4294967296; have thr := q % 65536; have l := eg_row.egZ_C egZ_M (eg_row.egZ_A egZ_runs egZ_Q o); have n := eg_row.egZ_C egZ_M (eg_row.egZ_A egZ_runs egZ_Q (o + 1)); tm_tile (egZ_g8 l 0 n) (if n - l < 65536 then tm_dec (q / 65536 % 65536) else 65536) (n - l) thr (egZ_keep w thr) (rd_sz (en_A w) * rd_sz (en_B w)) 2 12 255
  --> egZ_Kt : ℕ → ℕ → ℕ → ℕ;  egZ_Ko : ℕ → ℕ
  --> egZ_Ko_eq : ∀ (x : ℕ), egZ_Ko x = egZ_Kt x (egZ_Kt x (egZ_Kt x (egZ_Kt x (egZ_Kt x (egZ_Kt x 0 536870912) 16777216) 524288) 16384) 512) 16
  --> egZ_J : ℕ → ℕ
  --> egZ_J_eq : ∀ (i : ℕ), egZ_J i = have o := egZ_Ko (i / 2); have w := egZ_Q o / 4294967296; have p := i / 2 - eg_row.egZ_K egZ_G o; if i % 2 = 0 then p + o * 4 + eg_row.egZ_C egZ_M (eg_row.egZ_A egZ_runs egZ_Q o) * 268435456 else rd_sz (en_A w) + rd_sz (en_B w) * 32 + w * 1024
  --> egZ_ker egZ_pair : ℕ → ℕ → ℕ → ℕ → ℕ → ℕ;  egZ_touch : ℕ → ℕ → ℕ;  egZ_St : ℕ → ℕ → ℕ → ℕ
  --> egZ_So : ℕ → ℕ
  --> egZ_So_eq : ∀ (x : ℕ), egZ_So x = egZ_St x (egZ_St x (egZ_St x (egZ_St x (egZ_St x (egZ_St x 0 536870912) 16777216) 524288) 16384) 512) 16
  --> egZ_U : ℕ → ℕ
  --> egZ_U_eq : ∀ (s : ℕ), egZ_U s = have o := egZ_So s; have w := egZ_Q o / 4294967296; tm_task (egZ_G o) (s - eg_row.egZ_S egZ_G o) (eg_row.egZ_C egZ_M (eg_row.egZ_A egZ_runs egZ_Q o)) (rd_sz (en_A w) + rd_sz (en_B w) * 32)
  --> egZ_mask : ℕ → ℕ → ℕ → ℕ
  --> egZ_mask_eq : ∀ (s a b : ℕ), egZ_mask s a b = en_mask 0 (egZ_Q (egZ_So s) / 4294967296) a b % 4
  --> egZ_V : ℕ → ℕ;  egZ_cell egZ_long : ℕ → ℕ → ℕ → ℕ → ℕ
  --> egZ_long_eq : ∀ (x n a b : ℕ), egZ_long x n a b = ∑ i ∈ range n, egZ_cell (x + i * 297) a b 72057594037927936
  --> egZ_value : ℕ → ℕ → ℕ → ℕ → ℕ → ℕ → ℕ → ℕ
  --> egZ_value_eq : ∀ (o l h p w a b : ℕ), egZ_value o l h p w a b = have x := (eg_row.egZ_S egZ_G o + if p = 0 then 0 else tm_pass h p * tm_chunks h * 9) * 33; if tm_cnt h ≤ 255 then egZ_cell x a b (if tm_np h ≤ 1 then egZ_ker l (tm_cnt h) (tm_low h 0) a b % 72057594037927936 else 72057594037927936) else egZ_long x (tm_chunks h) a b
  --> egZ_wide : ℕ → ℕ → ℕ → ℕ → ℕ → ℕ → ℕ → ℕ
  --> egZ_wide_eq : ∀ (o l h p w a b : ℕ), egZ_wide o l h p w a b = have t := tm_align (egZ_value o l h p w a b) h p; have e := tm_cnt h * 2 * 100663296; have s := 9007199254740992 + (t + e); have c := if p = 0 then 0 else if 2 * e ≤ s % 18014398509481984 then s / 18014398509481984 else (134217728 + tm_align (egZ_value o l h (p - 1) w a b) h (p - 1)) / 268435456; (134217728 + t) / 268435456 + 201326592 * c
  --> egZ_D : ℕ → ℕ;  egZ_fro egZ_zeros : ℕ → ℕ → ℕ
  --> egZ_zeros_eq : ∀ (k n : ℕ), egZ_zeros k n = min n (if egZ_fro k (min n 2) ≠ 0 then 1 else if egZ_fro k (min n 3) ≠ 0 then 2 else 3)
  --> egZ_norms : ℕ → ℕ
  --> egZ_norms_eq : ∀ (o : ℕ), egZ_norms o = have h := egZ_G o; have k := eg_row.egZ_K egZ_G o; have n := tm_np h; have f := egZ_fro k (min n 1); have z := if f = 0 then egZ_zeros k n else 0; tm_norms (tm_last h (n - z)) o (if z = 0 then f else egZ_fro (k + z) (min (n - z) 1)) (egZ_fro (k + z + 1) (n - z - 1))
  --> egZ_N : ℕ → ℕ
  --> egZ_N_eq : ∀ (o : ℕ), egZ_N o = have t := egZ_T (o / 4); have f := tm_quarter t (o % 4); if f % 2 = 0 then tm_dec f * 281474976710656 else egZ_norms (eg_row.egZ_P egZ_T (o / 4) + tm_rank t (o % 4))
  --> egZ_H egZ_B : ℕ → ℕ;  egZ_ok : ℕ
  --> egZ_ok_eq : egZ_ok = if egZ_n < 67108864 ∧ egZ_a < 16777216 ∧ eg_row.egZ_K egZ_G egZ_a < 8388608 ∧ egZ_m < 1073741824 then 1 else 0
  --> egD3_n : ℕ;  egD3_n_eq : egD3_n = rd_K * rs;  egD3_cut : ℕ → ℕ
  --> egD3_cut_eq : ∀ (w : ℕ), egD3_cut w = dc_cut 16 0 w;  egD3_keep : ℕ → ℕ → ℕ
  --> egD3_keep_eq : ∀ (w thr : ℕ), egD3_keep w thr = dc_keep 16 thr;  egD3_runs : ℕ → ℕ
  --> egD3_runs_eq : ∀ (w : ℕ), egD3_runs w = if en_on 0 1 w = 1 then en_hn 1 (en_s w) (en_j w) else 0
  --> egD3_scan : ℕ → ℕ → ℕ → ℕ → ℕ → ℕ;  egD3_sweep : ℕ → ℕ → ℕ
  --> egD3_sweep_eq : ∀ (w n : ℕ), egD3_sweep w n = have u := w; have v := en_hv w; have thr := egD3_cut w % 65536; have one := fun z => if z % 16 < 2 then 0 else egD3_scan z thr 0 0 (tm_len z); tm_first (∑ r ∈ range n, one (en_had 1 3 ro rs r u v)) thr n
  --> egD3_first : ℕ → ℕ
  --> egD3_first_eq : ∀ (o : ℕ), egD3_first o = have w := en_co rb rs o; have n := egD3_runs w; if n = 0 then 0 else egD3_sweep w n
  --> egD3_T : ℕ → ℕ
  --> egD3_T_eq : ∀ (i : ℕ), egD3_T i = egD3_first (min (4 * i + 0) (egD3_n - 1)) % 65536 * 1 + egD3_first (min (4 * i + 1) (egD3_n - 1)) % 65536 * 65536 + egD3_first (min (4 * i + 2) (egD3_n - 1)) % 65536 * 4294967296 + egD3_first (min (4 * i + 3) (egD3_n - 1)) % 65536 * 281474976710656
  --> egD3_Pt : ℕ → ℕ → ℕ → ℕ;  egD3_Po : ℕ → ℕ
  --> egD3_Po_eq : ∀ (x : ℕ), egD3_Po x = egD3_Pt x (egD3_Pt x (egD3_Pt x (egD3_Pt x (egD3_Pt x (egD3_Pt x 0 536870912) 16777216) 524288) 16384) 512) 16
  --> egD3_a : ℕ;  egD3_a_eq : egD3_a = eg_row.egD3_P egD3_T ((egD3_n + 3) / 4);  egD3_Q : ℕ → ℕ
  --> egD3_Q_eq : ∀ (x : ℕ), egD3_Q x = have i := egD3_Po x; have k := tm_nth (egD3_T i) (x - eg_row.egD3_P egD3_T i); have o := min (4 * i + k) (egD3_n - 1); have w := en_co rb rs o; egD3_cut w % 65536 + tm_quarter (egD3_T i) k * 65536 + w * 4294967296
  --> egD3_At : ℕ → ℕ → ℕ → ℕ;  egD3_Ao : ℕ → ℕ
  --> egD3_Ao_eq : ∀ (x : ℕ), egD3_Ao x = egD3_At x (egD3_At x (egD3_At x (egD3_At x (egD3_At x (egD3_At x 0 536870912) 16777216) 524288) 16384) 512) 16
  --> egD3_m : ℕ;  egD3_m_eq : egD3_m = eg_row.egD3_A egD3_runs egD3_Q egD3_a;  egD3_O : ℕ → ℕ
  --> egD3_O_eq : ∀ (i : ℕ), egD3_O i = egD3_Ao (16 * i);  egD3_An : ℕ → ℕ
  --> egD3_An_eq : ∀ (x : ℕ), egD3_An x = have m := egD3_At x (egD3_O (x / 16)) 16; if x < eg_row.egD3_A egD3_runs egD3_Q (m + 1) then m else egD3_Ao x
  --> egD3_run : ℕ → ℕ → ℕ
  --> egD3_run_eq : ∀ (w r : ℕ), egD3_run w r = have u := w; have v := en_hv w; en_had 1 3 ro rs r u v
  --> egD3_M : ℕ → ℕ
  --> egD3_M_eq : ∀ (m : ℕ), egD3_M m = have o := egD3_An m; have q := egD3_Q o; have z := egD3_run (q / 4294967296) (m - eg_row.egD3_A egD3_runs egD3_Q o); if z % 16 < 2 then 0 else egD3_scan z (q % 65536) (tm_group z) 0 (tm_len z)
  --> egD3_Ct : ℕ → ℕ → ℕ → ℕ;  egD3_Co : ℕ → ℕ
  --> egD3_Co_eq : ∀ (x : ℕ), egD3_Co x = egD3_Ct x (egD3_Ct x (egD3_Ct x (egD3_Ct x (egD3_Ct x (egD3_Ct x 0 536870912) 16777216) 524288) 16384) 512) 16
  --> egD3_I : ℕ → ℕ;  egD3_I_eq : ∀ (i : ℕ), egD3_I i = egD3_Co (16 * i);  egD3_Cn : ℕ → ℕ
  --> egD3_Cn_eq : ∀ (x : ℕ), egD3_Cn x = have m := egD3_Ct x (egD3_I (x / 16)) 16; if x < eg_row.egD3_C egD3_M (m + 1) then m else egD3_Co x
  --> egD3_pick : ℕ → ℕ → ℕ → ℕ → ℕ → ℕ
  --> egD3_pick_eq : ∀ (z thr k n r : ℕ), egD3_pick z thr k n r = have u := egD3_scan z thr 1 k (min n 8); if n ≤ 8 ∨ r < tm_pop u then tm_sel u r else 2048 + tm_sel (egD3_scan z thr 1 (k + 8) (n - 8)) (r - tm_pop u)
  --> egD3_E egD3_L : ℕ → ℕ
  --> egD3_L_eq : ∀ (l : ℕ), egD3_L l = have e := egD3_E l; tm_hdesc e (if tm_x e < rd_n * rs then egZ_H (tm_x e) else egHf_H (tm_x e - rd_n * rs)) (tm_hh (en_coef (tm_y e))) (if tm_x e < rd_n * rs then egZ_B (tm_x e) else egHf_B (tm_x e - rd_n * rs) + 8388608) (en_coef (tm_y e) % 281474976710656)
  --> egD3_leaf : ℕ → ℕ
  --> egD3_leaf_eq : ∀ (e : ℕ), egD3_leaf e = tm_leaf e (if tm_x e < rd_n * rs then egZ_H (tm_x e) else egHf_H (tm_x e - rd_n * rs)) (if tm_x e < rd_n * rs then egZ_N (tm_x e) else egHf_N (tm_x e - rd_n * rs)) (tm_hh (en_coef (tm_y e))) (tm_hn (en_coef (tm_y e)))
  --> egD3_g0 : ℕ → ℕ → ℕ → ℕ
  --> egD3_g0_eq : ∀ (l j n : ℕ), egD3_g0 l j n = if l + j < n then egD3_leaf (egD3_E (l + j)) else 0
  --> egD3_g1 : ℕ → ℕ → ℕ → ℕ
  --> egD3_g1_eq : ∀ (l j n : ℕ), egD3_g1 l j n = have fz751 := if fz_o = 751 ∧ fz_n = 751 ∧ fz_n = 1 then fz_j61 l l l l l l l l l l l l l l l l l l l l l l l l l l l l l l l l l l l l l l l l l l l l l l l l l l l l l l l l l l l l l else 0; have x := l + j * 4; if n - x ≤ 1 then egD3_g0 x 0 n else tm_join4 (egD3_g0 x 0 n) (egD3_g0 x 1 n) (egD3_g0 x 2 n) (egD3_g0 x 3 n)
  --> egD3_g2 : ℕ → ℕ → ℕ → ℕ
  --> egD3_g2_eq : ∀ (l j n : ℕ), egD3_g2 l j n = have fz750 := if fz_o = 750 ∧ fz_n = 750 ∧ fz_n = 1 then fz_j61 l l l l l l l l l l l l l l l l l l l l l l l l l l l l l l l l l l l l l l l l l l l l l l l l l l l l l l l l l l l l l else 0; have x := l + j * 16; if n - x ≤ 4 then egD3_g1 x 0 n else tm_join4 (egD3_g1 x 0 n) (egD3_g1 x 1 n) (egD3_g1 x 2 n) (egD3_g1 x 3 n)
  --> egD3_g3 : ℕ → ℕ → ℕ → ℕ
  --> egD3_g3_eq : ∀ (l j n : ℕ), egD3_g3 l j n = have fz749 := if fz_o = 749 ∧ fz_n = 749 ∧ fz_n = 1 then fz_j61 l l l l l l l l l l l l l l l l l l l l l l l l l l l l l l l l l l l l l l l l l l l l l l l l l l l l l l l l l l l l l else 0; have x := l + j * 64; if n - x ≤ 16 then egD3_g2 x 0 n else tm_join4 (egD3_g2 x 0 n) (egD3_g2 x 1 n) (egD3_g2 x 2 n) (egD3_g2 x 3 n)
  --> egD3_g4 : ℕ → ℕ → ℕ → ℕ
  --> egD3_g4_eq : ∀ (l j n : ℕ), egD3_g4 l j n = have fz748 := if fz_o = 748 ∧ fz_n = 748 ∧ fz_n = 1 then fz_j61 l l l l l l l l l l l l l l l l l l l l l l l l l l l l l l l l l l l l l l l l l l l l l l l l l l l l l l l l l l l l l else 0; have x := l + j * 256; if n - x ≤ 64 then egD3_g3 x 0 n else tm_join4 (egD3_g3 x 0 n) (egD3_g3 x 1 n) (egD3_g3 x 2 n) (egD3_g3 x 3 n)
  --> egD3_g5 : ℕ → ℕ → ℕ → ℕ
  --> egD3_g5_eq : ∀ (l j n : ℕ), egD3_g5 l j n = have fz747 := if fz_o = 747 ∧ fz_n = 747 ∧ fz_n = 1 then fz_j61 l l l l l l l l l l l l l l l l l l l l l l l l l l l l l l l l l l l l l l l l l l l l l l l l l l l l l l l l l l l l l else 0; have x := l + j * 1024; if n - x ≤ 256 then egD3_g4 x 0 n else tm_join4 (egD3_g4 x 0 n) (egD3_g4 x 1 n) (egD3_g4 x 2 n) (egD3_g4 x 3 n)
  --> egD3_g6 : ℕ → ℕ → ℕ → ℕ
  --> egD3_g6_eq : ∀ (l j n : ℕ), egD3_g6 l j n = have fz746 := if fz_o = 746 ∧ fz_n = 746 ∧ fz_n = 1 then fz_j61 l l l l l l l l l l l l l l l l l l l l l l l l l l l l l l l l l l l l l l l l l l l l l l l l l l l l l l l l l l l l l else 0; have x := l + j * 4096; if n - x ≤ 1024 then egD3_g5 x 0 n else tm_join4 (egD3_g5 x 0 n) (egD3_g5 x 1 n) (egD3_g5 x 2 n) (egD3_g5 x 3 n)
  --> egD3_g7 : ℕ → ℕ → ℕ → ℕ
  --> egD3_g7_eq : ∀ (l j n : ℕ), egD3_g7 l j n = have fz745 := if fz_o = 745 ∧ fz_n = 745 ∧ fz_n = 1 then fz_j61 l l l l l l l l l l l l l l l l l l l l l l l l l l l l l l l l l l l l l l l l l l l l l l l l l l l l l l l l l l l l l else 0; have x := l + j * 16384; if n - x ≤ 4096 then egD3_g6 x 0 n else tm_join4 (egD3_g6 x 0 n) (egD3_g6 x 1 n) (egD3_g6 x 2 n) (egD3_g6 x 3 n)
  --> egD3_g8 : ℕ → ℕ → ℕ → ℕ
  --> egD3_g8_eq : ∀ (l j n : ℕ), egD3_g8 l j n = have fz744 := if fz_o = 744 ∧ fz_n = 744 ∧ fz_n = 1 then fz_j61 l l l l l l l l l l l l l l l l l l l l l l l l l l l l l l l l l l l l l l l l l l l l l l l l l l l l l l l l l l l l l else 0; have x := l + j * 65536; if n - x ≤ 16384 then egD3_g7 x 0 n else tm_join4 (egD3_g7 x 0 n) (egD3_g7 x 1 n) (egD3_g7 x 2 n) (egD3_g7 x 3 n)
  --> egD3_G : ℕ → ℕ
  --> egD3_G_eq : ∀ (o : ℕ), egD3_G o = have q := egD3_Q o; have w := q / 4294967296; have thr := q % 65536; have l := eg_row.egD3_C egD3_M (eg_row.egD3_A egD3_runs egD3_Q o); have n := eg_row.egD3_C egD3_M (eg_row.egD3_A egD3_runs egD3_Q (o + 1)); tm_tile (egD3_g8 l 0 n) (if n - l < 65536 then tm_dec (q / 65536 % 65536) else 65536) (n - l) thr (egD3_keep w thr) (rd_sz (en_A w) * rd_sz (en_B w)) 524289 1024 49
  --> egD3_Kt : ℕ → ℕ → ℕ → ℕ;  egD3_Ko : ℕ → ℕ
  --> egD3_Ko_eq : ∀ (x : ℕ), egD3_Ko x = egD3_Kt x (egD3_Kt x (egD3_Kt x (egD3_Kt x (egD3_Kt x (egD3_Kt x 0 536870912) 16777216) 524288) 16384) 512) 16
  --> egD3_J : ℕ → ℕ
  --> egD3_J_eq : ∀ (i : ℕ), egD3_J i = have o := egD3_Ko (i / 2); have w := egD3_Q o / 4294967296; have p := i / 2 - eg_row.egD3_K egD3_G o; if i % 2 = 0 then p + o * 4 + eg_row.egD3_C egD3_M (eg_row.egD3_A egD3_runs egD3_Q o) * 268435456 else rd_sz (en_A w) + rd_sz (en_B w) * 32 + w * 1024
  --> egD3_ker egD3_all : ℕ → ℕ → ℕ → ℕ → ℕ → ℕ
  --> egD3_all_eq : ∀ (l n g a b : ℕ), egD3_all l n g a b = ∑ i ∈ range ((n + 48) / 49), egD3_ker (l + i * 49) (min 49 (n - i * 49)) g a b % 72057594037927936
  --> egD3_value : ℕ → ℕ → ℕ → ℕ → ℕ → ℕ → ℕ → ℕ
  --> egD3_value_eq : ∀ (o l h p w a b : ℕ), egD3_value o l h p w a b = have g := (tm_low h p - 56) * tm_nH - (en_kr (en_A w * 16 + a) + en_kc (en_B w * 16 + b)); have n := tm_cnt h; if n ≤ 49 then egD3_ker l n g a b else egD3_all l n g a b
  --> egD3_wide : ℕ → ℕ → ℕ → ℕ → ℕ → ℕ → ℕ → ℕ
  --> egD3_wide_eq : ∀ (o l h p w a b : ℕ), egD3_wide o l h p w a b = have t := tm_align (egD3_value o l h p w a b) h p; have e := tm_cnt h * 524289 * 100663296; have s := 9007199254740992 + (t + e); have c := if p = 0 then 0 else if 2 * e ≤ s % 18014398509481984 then s / 18014398509481984 else (134217728 + tm_align (egD3_value o l h (p - 1) w a b) h (p - 1)) / 268435456; (134217728 + t) / 268435456 + 201326592 * c
  --> egD3_D : ℕ → ℕ;  egD3_fro egD3_zeros : ℕ → ℕ → ℕ
  --> egD3_zeros_eq : ∀ (k n : ℕ), egD3_zeros k n = min n (if egD3_fro k (min n 2) ≠ 0 then 1 else if egD3_fro k (min n 3) ≠ 0 then 2 else 3)
  --> egD3_norms : ℕ → ℕ
  --> egD3_norms_eq : ∀ (o : ℕ), egD3_norms o = have h := egD3_G o; have k := eg_row.egD3_K egD3_G o; have n := tm_np h; have f := egD3_fro k (min n 1); have z := if f = 0 then egD3_zeros k n else 0; tm_norms (tm_last h (n - z)) o (if z = 0 then f else egD3_fro (k + z) (min (n - z) 1)) (egD3_fro (k + z + 1) (n - z - 1))
  --> egD3_N : ℕ → ℕ
  --> egD3_N_eq : ∀ (o : ℕ), egD3_N o = have t := egD3_T (o / 4); have f := tm_quarter t (o % 4); if f % 2 = 0 then tm_dec f * 281474976710656 else egD3_norms (eg_row.egD3_P egD3_T (o / 4) + tm_rank t (o % 4))
  --> egD3_H : ℕ → ℕ
  --> egD3_H_eq : ∀ (o : ℕ), egD3_H o = have n := egD3_N o; if tm_ptr n = 0 then tm_norm n else tm_last (egD3_G (tm_ptr n - 1)) (tm_has n)
  --> egD3_B : ℕ → ℕ
  --> egD3_B_eq : ∀ (o : ℕ), egD3_B o = have n := egD3_N o; eg_row.egD3_K egD3_G (tm_ptr n) - tm_has n
  --> egD3_ok : ℕ
  --> egD3_ok_eq : egD3_ok = if egD3_n < 67108864 ∧ egD3_a < 16777216 ∧ eg_row.egD3_K egD3_G egD3_a < 8388608 ∧ egD3_m < 1073741824 then 1 else 0
  --> r_val : ℕ → ℕ → ℕ → ℝ;  r_N : ℕ → ℕ
  --> r_N_eq : ∀ (i : ℕ), r_N i = tm_norm (if i < rd_K * rs then egD3_N i else if i - rd_K * rs < 1 * rs then egQ_N (i - rd_K * rs) else egHf_N (i - rd_K * rs - 1 * rs))
  --> r_R : ℕ → ℕ
  --> r_R_eq : ∀ (i : ℕ), r_R i = tm_rad (if i < rd_K * rs then egD3_H i else if i - rd_K * rs < 1 * rs then egQ_H (i - rd_K * rs) else egHf_H (i - rd_K * rs - 1 * rs))
  --> r_tot : ℕ → ℕ → ℝ
  --> r_tot_eq : ∀ (i x : ℕ), r_tot i x = ∑ s ∈ range (if i = 0 then rd_K else 1), tm_mag (tm_up (en_term (en_slope 0 * (2 * s) + 131072) (r_N ((i * rd_K + i / 2 * 2 + s) * rs + x))))
  --> r_tile : ℕ → ℕ → ℕ → ℕ → ℕ → ℕ → ℝ
  --> r_tile_eq : ∀ (e cut x y A B : ℕ), r_tile e cut x y A B = if r_N x + r_N y < cut then if e = 0 then 0 else tm_mag (r_N x) * tm_mag (r_N y) else if e = 0 then ∑ a ∈ range (rd_sz A), (-1) ^ en_mi (A * 16 + a) * ∑ b ∈ range (rd_sz B), eg_sv (2 + en_mi (B * 16 + b) % 2) * (r_val x a b * r_val y a b) else tm_mag (r_N x) * tm_mag (r_R y) + tm_mag (r_R x) * tm_mag (r_N y) + tm_mag (r_R x) * tm_mag (r_R y)
  --> r_cell : ℕ → ℕ → ℕ → ℕ → ℕ → ℕ → ℕ → ℕ → ℝ
  --> r_cell_eq : ∀ (e r j A B f x y : ℕ), r_cell e r j A B f x y = have s := if r < 2 then rd_K else 0; eg_kap e A B f x y * ∑ k ∈ range (rd_K + 1 - s), r_tile e (en_dotcut r j) ((rd_K + 1 + (s + k)) * rs + (x - 4 * ro) / 4) (((if r = 0 then rd_K + 1 else 0) + (s + k)) * rs + (y - 4 * ro) / 4) A B
  --> r_dot : ℕ → ℕ → ℕ → ℕ → ℝ
  --> r_dot_eq : ∀ (e r j A : ℕ), r_dot e r j A = ∑ B ∈ range rd_nc, ∑ f ∈ range 3, ∑ i ∈ range (3 * j + 1), if eg_orbit A B = 0 ∨ en_ok (rd_sp A) (rd_sp B) f = 0 then 0 else r_cell e r j A B f (en_loc A B f i) (en_loc A B f (en_sw (3 * j - i)))
  --> this : eg_row A = if egX_ok = 1 ∧ egHf_ok = 1 ∧ egQ_ok = 1 ∧ egB_ok = 1 ∧ egZ_ok = 1 ∧ egD3_ok = 1 ∧ (∀ i < 3, ∀ x < rs, r_tot i x ≤ tm_mag (eg_adv i (ro + x))) ∧ ∀ r < 3, ∀ j < 2, |r_dot 0 r j A - eg_share 0 r j A| + r_dot 1 r j A ≤ eg_share 1 r j A then 1 else 0
  --> egX_P egX_K egX_Z egHf_P egHf_A egHf_C egHf_K egHf_S egQ_P egQ_A egQ_C egQ_K egQ_S egB_P egB_K egZ_P egZ_A egZ_C egZ_K egZ_S egD3_P egD3_A egD3_C egD3_K : ℕ → ℕ
  replace o := is_one (this.symm.trans o)
  --> o : egX_ok = 1 ∧ egHf_ok = 1 ∧ egQ_ok = 1 ∧ egB_ok = 1 ∧ egZ_ok = 1 ∧ egD3_ok = 1 ∧ (∀ i < 3, ∀ x < rs, r_tot i x ≤ tm_mag (eg_adv i (ro + x))) ∧ ∀ r < 3, ∀ j < 2, |r_dot 0 r j A - eg_share 0 r j A| + r_dot 1 r j A ≤ eg_share 1 r j A
  have Z : Zone 0 rb rs ro rs := ⟨rb_eq, rfl⟩
  have x : IsX rb rs (tm% egX) := tm_is% egX o.1
  have h := (isX Z x).vc (E := tm% egHf) Z (tm_is% egHf o.2.1)
  --> h : Three ro rs 1 (raw egHf_H egHf_B egHf_N egHf_D) S.VC (mul S.C S.C) (mul (mul S.C S.Ci) S.C - S.C)
  have q := isQ (E := tm% egQ) Z x (tm_is% egQ (nth% o 2))
  --> q : Has ro rs 1 (raw egQ_H egQ_B egQ_N egQ_D) 0 (sL (State.D2 rule S))
  have d := isD3 (B := tm% egB) (U := tm% egZ) (E := tm% egD3) h Z (tm_is% egB (nth% o 3)) (tm_is% egZ (nth% o 4)) (tm_is% egD3 (nth% o 5))
  --> d : ∀ s < rd_K, Has ro rs 1 (raw egD3_H egD3_B egD3_N egD3_D) s (sL (State.D3 rule S s))
  obtain ⟨E, e, v⟩ : ∃ E, E = (tm% egD3).cat (rd_K * rs) ((tm% egQ).cat (1 * rs) (tm% egHf)) ∧ ∀ i, r_N i = E.norm i ∧ r_R i = E.rad i ∧ ∀ a b, r_val i a b = E.val i a b :=
    ⟨_, rfl, fun i => by simp only [r_N_eq, r_R_eq, r_val_eq, view_eq, cat_eq, raw_eq, implies_true, and_self]⟩
  replace o := o.2.2.2.2.2.2
  --> o : (∀ i < 3, ∀ x < rs, r_tot i x ≤ tm_mag (eg_adv i (ro + x))) ∧ ∀ r < 3, ∀ j < 2, |r_dot 0 r j A - eg_share 0 r j A| + r_dot 1 r j A ≤ eg_share 1 r j A
  clear * - egHf_B R o h q d e v ro_eq rs_eq r_tot_eq r_tile_eq r_cell_eq r_dot_eq
  have b {k} {M : Mat X X} (h : Has ro rs 1 (tm% egHf) k M) (l : k < rd_K + 2) : Has ro rs 1 E (rd_K + 1 + k) M := by rw [e, add_assoc]; /-> ⊢ Has ro rs 1 ((raw egD3_H egD3_B egD3_N egD3_D).cat (rd_K * rs) ((raw egQ_H egQ_B egQ_N egQ_D).cat (1 * rs) (raw egHf_H egHf_B egHf_N egHf_D))) (rd_K + (1 + k)) M -/ exact (h.right (S := 1) slots).right (S := rd_K) slots
  have a (r k) (l : k < rd_K + 1) : Has ro rs 1 E ((if r = 0 then rd_K + 1 else 0) + k) (sL (side r k)) := by
    obtain m | rfl := Nat.lt_succ_iff_lt_or_eq.1 l <;> [simp only [side, m, if_true]; simp only [side, lt_irrefl, if_false]] <;> split
    --> m : k < rd_K;  h✝ : r = 0  ⊢ Has ro rs 1 E (rd_K + 1 + k) (sL (S.VC k))
    exact b (h.1 k m) l.step; rw [e, zero_add]; exact (d k m).left m; /-> l : rd_K < rd_K + 1;  h✝ : r = 0  ⊢ Has ro rs 1 E (rd_K + 1 + rd_K) (sL (-mul S.C S.C)) -/ simpa using b h.2 slots
    --> l : rd_K < rd_K + 1;  h✝ : ¬r = 0  ⊢ Has ro rs 1 E (0 + rd_K) (sL (State.D2 rule S))
    rw [e, add_comm]; /-> ⊢ Has ro rs 1 ((raw egD3_H egD3_B egD3_N egD3_D).cat (rd_K * rs) ((raw egQ_H egQ_B egQ_N egQ_D).cat (1 * rs) (raw egHf_H egHf_B egHf_N egHf_D))) (rd_K + 0) (sL (State.D2 rule S)) -/ exact (q.left one_pos).right (S := rd_K) slots
  refine ⟨fun r k l => (a r k l).2, fun i l D B f j m C t => ?_, fun r l j m => le_trans ?_ (o.2 r l j m)⟩
  --> i : ℕ;  l : i < 3;  D B : ℕ;  f : Fin 3;  j : Fin 4;  m : D = A ∨ A = en_bar D;  C : Cell 0 D B f
  --> t : en_tri 1 D B ≠ 0
  --> ⊢ Tot (if i = 0 then rd_K else 1) (defect i) D B f j (eg_adv i (en_loc D B ↑f ↑j / 4))
  · have W : Win 0 ro rs D := .inr (by obtain rfl | rfl := m <;> simp only [ro_eq, rs_eq, C.1.mir, and_self])
    refine ⟨fun s => E.norm (lid ro rs (i * rd_K + i / 2 * 2 + s) D B f j), fun s k => le_trans ?_ (Has.norm' (t := 1) (M := sL (defect i s)) ?_ W C j (by simpa)), ?_⟩
    --> s : ℕ;  k : s < if i = 0 then rd_K else 1
    --> ⊢ ∑ a with a.cls = D, ∑ b with b.cls = B, (fun a b => (Jet.c j) (defect i s f a b)) a b ^ 2 ≤ ∑ a with a.cls = D, ∑ b with b.cls = B, (fun a b => (Jet.c j) (sL (defect i s) f a b)) a b ^ 2
    · simp [sL, mul_pow]
    --> s : ℕ;  k : s < if i = 0 then rd_K else 1
    --> ⊢ Has ro rs 1 E (i * rd_K + i / 2 * 2 + s) (sL (defect i s))
    · interval_cases i <;> simp [eg_len] at k; simpa [side, defect, k] using a 1 s k.step; /-> l : 1 < 3;  k : s = 0  ⊢ Has ro rs 1 E (1 * rd_K + 1 / 2 * 2 + s) (sL (defect 1 s)) -/ simpa [side, defect, k] using a 1 rd_K (by simp)
      --> l : 2 < 3;  k : s = 0  ⊢ Has ro rs 1 E (2 * rd_K + 2 / 2 * 2 + s) (sL (defect 2 s))
      convert b h.3 slots using 1; omega; /-> ⊢ sL (defect 2 s) = sL (mul (mul S.C S.Ci) S.C - S.C) -/ simp [defect]
    --> ⊢ ∑ s ∈ range (if i = 0 then rd_K else 1), fine (en_term (en_slope 0 * (2 * s) + 131072) ((fun s => E.norm (lid ro rs (i * rd_K + i / 2 * 2 + s) D B ↑f ↑j)) s)) ≤ tm_mag (eg_adv i (en_loc D B ↑f ↑j / 4))
    grw [← (W.loc C j).2.2.1, ← o.1 i l _ (W.loc C j).1, r_tot_eq]; simp only [v, lid]
    --> ⊢ ∑ s ∈ range (if i = 0 then rd_K else 1), fine (en_term (en_slope 0 * (2 * s) + 131072) (E.norm ((i * rd_K + i / 2 * 2 + s) * rs + (en_loc D B ↑f ↑j - 4 * ro) / 4))) ≤ ∑ x ∈ range (if i = 0 then rd_K else 1), tm_mag (tm_up (en_term (en_slope 0 * (2 * x) + 131072) (E.norm ((i * rd_K + i / 2 * 2 + x) * rs + (en_loc D B ↑f ↑j - 4 * ro) / 4))))
    exact sum_le_sum fun _ _ => up_le _
  --> r : ℕ;  l : r < 3;  j : ℕ;  m : j < 2  ⊢ … ≤ |r_dot 0 r j A - eg_share 0 r j A| + r_dot 1 r j A
  grw [abs_sub_le _ (r_dot 0 r j A), add_comm]; gcongr
  --> ⊢ |… - r_dot 0 r j A| ≤ r_dot 1 r j A
  simp only [dots, r_dot_eq, sum_range (n := 3), sum_range (n := _ - _), sum_comm (γ := Fin (_ - _)) (α := ℕ), sum_comm (γ := Fin (rd_K + 1 - from' r)) (α := Fin 3)]
  refine near_sum fun B hB => near_sum fun f _ => near_sum fun i hi => ?_
  --> B : ℕ;  hB : B ∈ range rd_nc;  f : Fin 3;  x✝ : f ∈ univ;  i : ℕ;  hi : i ∈ range (3 * j + 1)
  --> ⊢ |∑ x, dotp (sL (side 0 (from' r + ↑x))) (sL (side r (from' r + ↑x))) A B f (fn i) (fn (en_sw (3 * j - i))) - if eg_orbit A B = 0 ∨ en_ok (rd_sp A) (rd_sp B) ↑f = 0 then 0 else r_cell 0 r j A B (↑f) (en_loc A B (↑f) i) (en_loc A B (↑f) (en_sw (3 * j - i)))| ≤ if eg_orbit A B = 0 ∨ en_ok (rd_sp A) (rd_sp B) ↑f = 0 then 0 else r_cell 1 r j A B (↑f) (en_loc A B (↑f) i) (en_loc A B (↑f) (en_sw (3 * j - i)))
  split_ifs with z; /-> z : eg_orbit A B = 0 ∨ en_ok (rd_sp A) (rd_sp B) ↑f = 0  ⊢ |… - 0| ≤ 0 -/ obtain z | z := z <;> simp [dotp, kap, z]
  --> z : ¬(eg_orbit A B = 0 ∨ en_ok (rd_sp A) (rd_sp B) ↑f = 0)
  --> ⊢ |∑ x, dotp (sL (side 0 (from' r + ↑x))) (sL (side r (from' r + ↑x))) A B f (fn i) (fn (en_sw (3 * j - i))) - r_cell 0 r j A B (↑f) (en_loc A B (↑f) i) (en_loc A B (↑f) (en_sw (3 * j - i)))| ≤ r_cell 1 r j A B (↑f) (en_loc A B (↑f) i) (en_loc A B (↑f) (en_sw (3 * j - i)))
  obtain ⟨i, u, rfl, el⟩ : ∃ x y : Fin 4, i = x ∧ en_sw (3 * j - i) = y := by clear * - hi m; revert i; revert j; /-> ⊢ ∀ j < 2, ∀ i ∈ range (3 * j + 1), ∃ x y, i = ↑x ∧ en_sw (3 * j - i) = ↑y -/ decide
  --> ⊢ |∑ x, dotp (sL (side 0 (from' r + ↑x))) (sL (side r (from' r + ↑x))) A B f (fn ↑i) (fn (en_sw (3 * j - ↑i))) - r_cell 0 r j A B (↑f) (en_loc A B ↑f ↑i) (en_loc A B (↑f) (en_sw (3 * j - ↑i)))| ≤ r_cell 1 r j A B (↑f) (en_loc A B ↑f ↑i) (en_loc A B (↑f) (en_sw (3 * j - ↑i)))
  simp only [r_cell_eq, mul_sum, el, fn_coe, ← from'.eq_1, sum_range]; refine near_sum fun k _ => ?_
  --> k : Fin (rd_K + 1 - from' r);  x✝ : k ∈ univ  ⊢ (long)
  rw [not_or, ok_iff, not_not] at z
  --> z : ¬eg_orbit A B = 0 ∧ ok (rd_sp A) (rd_sp B) f  ⊢ (long)
  simpa only [r_tile_eq, rtile, v, lid, if_true] using (a 0 (from' r + k) (by omega)).dot (a r (from' r + k) (by omega)) (.inr ⟨ro_eq, rs_eq⟩) ⟨R, row_iff.2 (mem_range.1 hB), z.2⟩ (right_ne_zero_of_mul z.1) i u

theorem Row.task (R : Row 0 A) : ∃ B, Row 0 B ∧ ¬B < en_bar B ∧ (A = B ∨ B = en_bar A) :=
  if h : A < en_bar A then ⟨_, row_iff.2 R.mir.1, by simp [R.mir, h.le], .inr rfl⟩ else ⟨A, R, h, .inl rfl⟩

theorem sums (i) (l : i < 3) : Sums i (defect i) := fun {A B f} j C => by
  --> ⊢ Tot (if i = 0 then rd_K else 1) (defect i) A B f j (eg_tot i A B ↑f ↑j)
  have k {A B} (j : Fin 4) (C : Cell 0 A B f) (n) := let h := C.1.task.choose_spec; (row h.1 h.2.1).2.1 i l j h.2.2 C ((C.flip (t := 1) j (by simp)).2.2.2.resolve_left n)
  --> k : ∀ {A B : ℕ} (j : Fin 4), Cell 0 A B f → ¬en_flip 1 A B ↑f ↑j = 2 → Tot (if i = 0 then rd_K else 1) (defect i) A B f j (eg_adv i (en_loc A B ↑f ↑j / 4))
  have : ∀ s, adj (defect i s) = defect i s := by clear k; interval_cases i <;> exact alg [defect, S.adj_D3 rule, S.adj_D2, mul_assoc']
  simp only [eg_tot, l, if_true, en_sym, sw_eq]; by_cases n : en_flip 1 A B f j = 2 <;> simp only [n, if_true, if_false]; swap; /-> n : ¬en_flip 1 A B ↑f ↑j = 2  ⊢ Tot (if i = 0 then rd_K else 1) (defect i) A B f j (eg_adv i (en_loc A B ↑f ↑j / 4)) -/ exact k j C n
  --> n : en_flip 1 A B ↑f ↑j = 2
  --> ⊢ Tot (if i = 0 then rd_K else 1) (defect i) A B f j (eg_adv i (en_loc B A ↑f ↑(sw j) / 4))
  obtain ⟨c, a, b⟩ := k (sw j) C.tr (by have := (C.flip (t := 1) j (by simp)).1; rw [sw_eq.1] at this; /-> this : 1 = 0 ∨ en_flip 1 B A ↑f ↑(sw j) + en_flip 1 A B ↑f ↑j = 2  ⊢ ¬en_flip 1 B A ↑f ↑(sw j) = 2 -/ omega)
  --> c : ℕ → ℕ
  --> a : ∀ s < if i = 0 then rd_K else 1, Small B A (fun a b => (Jet.c (sw j)) (defect i s f a b)) (c s)
  --> b : ∑ s ∈ range (if i = 0 then rd_K else 1), fine (en_term (en_slope 0 * (2 * s) + 131072) (c s)) ≤ tm_mag (eg_adv i (en_loc B A ↑f ↑(sw j) / 4))
  refine ⟨c, fun s l => le_trans ?_ (a s l).tr, b⟩
  --> s : ℕ;  l : s < if i = 0 then rd_K else 1
  --> ⊢ ∑ a with a.cls = A, ∑ b with b.cls = B, (fun a b => (Jet.c j) (defect i s f a b)) a b ^ 2 ≤ ∑ a with a.cls = A, ∑ b with b.cls = B, (fun a b => (Jet.c (sw j)) (defect i s f b a)) a b ^ 2
  conv_lhs => rw [← this]
  --> ⊢ ∑ a with a.cls = A, ∑ b with b.cls = B, (fun a b => (Jet.c j) (adj (defect i s) f a b)) a b ^ 2 ≤ …
  simp [adj, mul_pow]

theorem strs (r : Fin 3) (j) (hj : j = 0 ∨ j = 3) :
    |Jet.c j (![1 - str (mul (mul S.C S.C) (mul S.C S.C)), str (mul (mul S.C S.C) (S.D2 rule)), S.func rule] r)| ≤ eg_str r j := by
  have J : 3 * (j.1 / 3) = j ∧ Jet.c j 1 = if j.1 < 3 then 1 else 0 := by obtain rfl | rfl := hj <;> simp
  have a : |∑ k ∈ range (rd_K + 1 - from' r), Jet.c j (str (bil stPair (side 0 (from' r + k)) (side r (from' r + k)))) - eg_dots 0 r (j / 3)| ≤ eg_dots 1 r (j / 3) := by
    obtain ⟨_, a, b, -⟩ := (row_iff.2 sizes.1).task
    --> w✝ : ℕ;  a : Row 0 w✝;  b : ¬w✝ < en_bar w✝
    have (i) {k} (l : k ∈ range (rd_K + 1 - from' r)) : _ ∧ adj (side i (from' r + k)) = side i (from' r + k) :=
      ⟨(row a b).1 i (from' r + k) (Nat.add_lt_of_lt_sub' (mem_range.1 l)), by generalize _ + k = k; unfold side; /-> i : ℕ;  l : k✝ ∈ range (rd_K + 1 - from' ↑r);  k : ℕ  ⊢ adj (if i = 0 then if k < rd_K then S.VC k else -mul S.C S.C else if k < rd_K then State.D3 rule S k else State.D2 rule S) = if i = 0 then if k < rd_K then S.VC k else -mul S.C S.C else if k < rd_K then State.D3 rule S k else State.D2 rule S -/ split_ifs <;> exact alg [S.adj_VC, S.adj_D3 rule, S.adj_D2]⟩
    --> this : ∀ (i : ℕ) {k : ℕ}, k ∈ range (rd_K + 1 - from' ↑r) → Mir (sL (side i (from' ↑r + k))) ∧ adj (side i (from' ↑r + k)) = side i (from' ↑r + k)
    rw [sum_congr rfl fun k l => str_dots (this 0 l) (this r l) hj, sum_comm]; refine near_sum fun A l => ?_
    --> A : ℕ;  l : A ∈ range rd_nc
    --> ⊢ |∑ x ∈ range (rd_K + 1 - from' ↑r), dots (sL (side 0 (from' ↑r + x))) (sL (side (↑r) (from' ↑r + x))) (↑j) A - if A < en_bar A then 0 else eg_share 0 (↑r) (↑j / 3) A| ≤ if A < en_bar A then 0 else eg_share 1 (↑r) (↑j / 3) A
    split_ifs with n; /-> n : A < en_bar A  ⊢ |… - 0| ≤ 0 -/ simp [dots, dotp, eg_orbit, n]
    --> n : ¬A < en_bar A  ⊢ |… - eg_share 0 (↑r) (↑j / 3) A| ≤ eg_share 1 (↑r) (↑j / 3) A
    simpa only [J] using (row (row_iff.2 (mem_range.1 l)) n).2.2 r r.2 (j / 3) (by omega)
  have n : neutral (mul S.C S.C) = mul S.C S.C := by rw [neutral_mul_eq S.neuC, S.neuC]
  have e (M : Mat X X) : str (-M) = -str M ∧ Jet.c j (str (neutral M)) = Jet.c j (str M) := by obtain rfl | rfl := hj <;> simp [str, neutral, proj_eq]
  have s (M : Ten X X) : str (∑ i ∈ range rd_K, M i) = ∑ i ∈ range rd_K, str (M i) := by simp only [str, Finset.sum_apply, smul_sum]; /-> ⊢ ∑ x, ∑ x_1 ∈ range rd_K, ((-1) ^ spin x * (↑(spin x) + 1)) • M x_1 0 x x = ∑ i ∈ range rd_K, ∑ a, ((-1) ^ spin a * (↑(spin a) + 1)) • M i 0 a a -/ exact sum_comm
  have t : ∑ k ∈ range rd_K, Jet.c j (str (bil stPair (side 0 k) (side 2 k))) = ∑ k ∈ range rd_K, Jet.c j (str (bil stPair (S.VC k) (S.D3 rule k))) :=
    sum_congr rfl (by simp +contextual [side])
  simp only [side, if_true, two_ne_zero, if_false] at t
  --> t : ∑ x ∈ range rd_K, (Jet.c j) (str (bil stPair (if x < rd_K then S.VC x else -mul S.C S.C) (if x < rd_K then State.D3 rule S x else State.D2 rule S))) = …
  have k {x y z : ℝ} (h : |x - y| ≤ z ∨ |x + y| ≤ z) : |x| ≤ |y| + z := by clear * - h; grind
  rw [eg_str, eg_strs]; refine k ?_; simp only [abs_le] at a
  --> a : -eg_dots 1 (↑r) (↑j / 3) ≤ … ∧ ∑ k ∈ range (rd_K + 1 - from' ↑r), (Jet.c j) (str (bil stPair (side 0 (from' ↑r + k)) (side (↑r) (from' ↑r + k)))) - eg_dots 0 (↑r) (↑j / 3) ≤ eg_dots 1 (↑r) (↑j / 3)
  --> ⊢ |… - (↑(if ↑r + ↑j / 3 = 0 then 1 else 0) - eg_dots 0 (↑r) (↑j / 3))| ≤ eg_dots 1 (↑r) (↑j / 3) ∨ |(Jet.c j) (![1 - str (mul (mul S.C S.C) (mul S.C S.C)), str (mul (mul S.C S.C) (State.D2 rule S)), State.func rule S] r) + (↑(if ↑r + ↑j / 3 = 0 then 1 else 0) - eg_dots 0 (↑r) (↑j / 3))| ≤ eg_dots 1 (↑r) (↑j / 3)
  fin_cases r <;> simp [t, J, State.func, pair, e, s, abs_le, -neg_le_sub_iff_le_add, side, from', pair_neu n n, pair_neu n (S.neutral_D2 _), sum_range_succ] at a ⊢ <;>
    [left; left; right] <;> constructor <;> linarith only [a.1, a.2]

end
end Eng
end

section -- Gm.Fix
namespace Gm
theorem passed {p x} [Decidable p] (h : x = 1) (e : x = if p then 1 else 0) : p := by_contra fun n => by simp [e, n] at h
theorem last {a b c d} (h : a ∧ b ∧ c ∧ d) : (a ∧ b ∧ c) ∧ d := by tauto

open Lean Meta Elab Term
/-- An application that only the kernel checks. -/
elab "raw% " f:ident ", " a:term,* : term => do return mkAppN (.const (← realizeGlobalConstNoOverload f) []) (← a.getElems.mapM (elabTerm · none))
end Gm
end

section -- Gm.Chol
/-! The two kernels, and what the Cholesky factor shows. -/
namespace Gm
noncomputable section
open Numerics Finset

theorem dm {q n : ℕ} (a) (h : q < n) : (a * n + q) / n = a ∧ (a * n + q) % n = q := (Nat.div_mod_unique h.pos).2 ⟨by ring, h⟩
theorem sum_two {M} [AddCommMonoid M] (F : ℕ → M) (n m) : ∑ i ∈ range (n * m), F i = ∑ a ∈ range n, ∑ b ∈ range m, F (a * m + b) := by
  induction n <;> simp [add_mul, sum_range_add, *]
theorem sum_sevens (F : ℕ → ℕ) (n) : ∑ u ∈ range ((n + 6) / 7), ∑ t ∈ range (min (n - 7 * u) 7 % 8), F (7 * u + t) = ∑ t ∈ range n, F t := by
  simp only [sum_sigma', fun x => Nat.mod_eq_of_lt (show min x 7 < 8 by omega)]; /-> ⊢ ∑ x ∈ (range ((n + 6) / 7)).sigma fun a => range (min (n - 7 * a) 7), F (7 * x.fst + x.snd) = ∑ t ∈ range n, F t -/ apply sum_nbij' (fun x => 7 * x.1 + x.2) fun t => ⟨t / 7, t % 7⟩ <;> simp <;> grind
theorem div_near (x) {d : ℕ} (h : 0 < d) : ∃ e : ℝ, 0 ≤ e ∧ e ≤ d ∧ d * (x / d : ℕ) = x - e :=
  ⟨(x % d : ℕ), by simp, by simp [(x.mod_lt h).le], eq_sub_of_add_eq (mod_cast x.div_add_mod d)⟩
theorem form_sq {ι} (s : Finset ι) (n) (u : ℕ → ℝ) (l : ℕ → ι → ℝ) :
    ∑ a ∈ range n, ∑ b ∈ range n, u a * u b * ∑ k ∈ s, l a k * l b k = ∑ k ∈ s, (∑ a ∈ range n, l a k * u a) ^ 2 := by
  simp only [sq, sum_mul, mul_sum, sum_comm (t := s)]; congr! 3; /-> x✝² : ι;  a✝² : x✝² ∈ s;  a✝¹ : x✝¹ ∈ range n;  a✝ : x✝ ∈ range n  ⊢ u x✝¹ * u x✝ * (l x✝¹ x✝² * l x✝ x✝²) = l x✝ x✝² * u x✝ * (l x✝¹ x✝² * u x✝¹) -/ ring
theorem dominant {n e} {u D : ℕ → ℝ} {S : ℕ → ℕ → ℝ} (s : ∀ a b, S a b = S b a) (p : 0 ≤ e)
    (h : ∀ a < n, S a a + (n - 1) * e ≤ D a ∧ ∀ b < a, u a * u b ≠ 0 → |S a b| ≤ e) : ∑ a ∈ range n, ∑ b ∈ range n, u a * u b * S a b ≤ ∑ a ∈ range n, D a * u a ^ 2 := by
  trans ∑ a ∈ range n, ∑ b ∈ range n, ((if a = b then D a * u a ^ 2 - n * e * u a ^ 2 else 0) + e / 2 * (u a ^ 2 + u b ^ 2)); swap
  --> ⊢ ∑ a ∈ range n, ∑ b ∈ range n, ((if a = b then D a * u a ^ 2 - ↑n * e * u a ^ 2 else 0) + e / 2 * (u a ^ 2 + u b ^ 2)) ≤ ∑ a ∈ range n, D a * u a ^ 2
  · simp +contextual only [sum_add_distrib, sum_ite_eq, if_true, ← mul_sum, sum_const, card_range, nsmul_eq_mul, sum_sub_distrib]; /-> ⊢ ∑ x ∈ range n, D x * u x ^ 2 - ↑n * e * ∑ i ∈ range n, u i ^ 2 + e / 2 * (↑n * ∑ i ∈ range n, u i ^ 2 + ↑n * ∑ i ∈ range n, u i ^ 2) ≤ ∑ x ∈ range n, D x * u x ^ 2 -/ linarith
  --> ⊢ … ≤ ∑ a ∈ range n, ∑ b ∈ range n, ((if a = b then D a * u a ^ 2 - ↑n * e * u a ^ 2 else 0) + e / 2 * (u a ^ 2 + u b ^ 2))
  gcongr with a x b y; rw [mem_range] at x y
  --> a : ℕ;  x : a < n;  b : ℕ;  y : b < n
  --> ⊢ u a * u b * S a b ≤ (if a = b then D a * u a ^ 2 - ↑n * e * u a ^ 2 else 0) + e / 2 * (u a ^ 2 + u b ^ 2)
  wlog l : b ≤ a generalizing a b; have := this b y a x (by omega); rw [if_neg (by omega), s] at this; rw [if_neg (by omega)]; /-> this✝ : ∀ a < n, ∀ b < n, b ≤ a → u a * u b * S a b ≤ (if a = b then D a * u a ^ 2 - ↑n * e * u a ^ 2 else 0) + e / 2 * (u a ^ 2 + u b ^ 2);  l : ¬b ≤ a;  this : u b * u a * S a b ≤ 0 + e / 2 * (u b ^ 2 + u a ^ 2)  ⊢ u a * u b * S a b ≤ 0 + e / 2 * (u a ^ 2 + u b ^ 2) -/ linarith
  --> l : b ≤ a
  obtain rfl | l := l.eq_or_lt; rw [if_pos rfl]; /-> x : b < n;  l : b ≤ b  ⊢ u b * u b * S b b ≤ D b * u b ^ 2 - ↑n * e * u b ^ 2 + e / 2 * (u b ^ 2 + u b ^ 2) -/ linear_combination u b ^ 2 * (h b x).1
  --> l : b < a
  rw [if_neg l.ne']; by_cases z : u a * u b = 0; rw [z, zero_mul]; /-> z : u a * u b = 0  ⊢ 0 ≤ 0 + e / 2 * (u a ^ 2 + u b ^ 2) -/ positivity
  --> z : ¬u a * u b = 0  ⊢ u a * u b * S a b ≤ 0 + e / 2 * (u a ^ 2 + u b ^ 2)
  grw [le_abs_self (_ * _), abs_mul, abs_mul, (h a x).2 b l z, ← sq_abs (u a), ← sq_abs (u b), ← two_mul_le_add_sq]; /-> ⊢ |u a| * |u b| * e ≤ 0 + e / 2 * (2 * |u a| * |u b|) -/ linarith

def Two (m x a b : ℕ) : Prop := x = b * 4294967296 + a ∧ a ≤ m ∧ b ≤ m
theorem Two.add {m x a b n y c d} (h : Two m x a b) (k : Two n y c d) : Two (m + n) (x + y) (a + c) (b + d) := by unfold Two at *; /-> h : x = b * 4294967296 + a ∧ a ≤ m ∧ b ≤ m;  k : y = d * 4294967296 + c ∧ c ≤ n ∧ d ≤ n  ⊢ x + y = (b + d) * 4294967296 + (a + c) ∧ a + c ≤ m + n ∧ b + d ≤ m + n -/ omega
theorem Two.eq {m x a b} (h : Two m x a b) (l : m < 4294967296 := by decide) : x / 4294967296 = b ∧ x % 4294967296 = a := h.1 ▸ dm _ (h.2.1.trans_lt l)

namespace Task
variable {op j y r a b x : ℕ} (T : Task op j y r)

theorem two_L (i) : ∃ a b, Two 134217728 (T.L i) a b := by
  induction' i using Nat.strong_induction_on with i ih
  --> ih : ∀ m < i, ∃ a b, Two 134217728 (T.L m) a b
  have e := T.L_eq i; extract_lets -underBinder _ _ _ _ f at e; clear_value f; rw [e]; split; /-> dot✝ : ℕ → ℕ → ℕ → ℕ;  f : ℕ → ℕ → ℕ;  e : T.L i = if i = 0 ∨ i % T.nw < 8 ∨ a✝ < b✝ then 288230376218820608 else min (f (T.both a✝ b✝) ((b✝ + 7) / 8)) 134217728 * 4294967296 + T.L (i - 1) / 4294967296;  h✝ : i = 0 ∨ i % T.nw < 8 ∨ a✝ < b✝  ⊢ ∃ a b, Two 134217728 288230376218820608 a b -/ exact ⟨67108864, 67108864, by unfold Two; /-> ⊢ 288230376218820608 = 67108864 * 4294967296 + 67108864 ∧ 67108864 ≤ 134217728 ∧ 67108864 ≤ 134217728 -/ omega⟩
  --> dot✝ : ℕ → ℕ → ℕ → ℕ;  f : ℕ → ℕ → ℕ
  --> e : T.L i = if i = 0 ∨ i % T.nw < 8 ∨ a✝ < b✝ then 288230376218820608 else min (f (T.both a✝ b✝) ((b✝ + 7) / 8)) 134217728 * 4294967296 + T.L (i - 1) / 4294967296
  --> h✝ : ¬(i = 0 ∨ i % T.nw < 8 ∨ a✝ < b✝)
  --> ⊢ ∃ a b, Two 134217728 (min (f (T.both a✝ b✝) ((b✝ + 7) / 8)) 134217728 * 4294967296 + T.L (i - 1) / 4294967296) a b
  obtain ⟨_, _, h⟩ := ih (i - 1) (by omega); rw [h.eq.1]; /-> h : Two 134217728 (T.L (i - 1)) w✝¹ w✝  ⊢ ∃ a b, Two 134217728 (min (f (T.both a✝ b✝) ((b✝ + 7) / 8)) 134217728 * 4294967296 + w✝) a b -/ exact ⟨_, _, rfl, h.2.2, min_le_right ..⟩
irreducible_def hi (a x : ℕ) : ℕ := T.L (a * T.nw + x) / 4294967296
def l (a b : ℕ) : ℝ := T.hi a (b + 8) - 67108864
theorem hi_zero (h : x < T.n + 8) (k : x < 8 ∨ a < x - 8) : T.hi a x = 67108864 := by
  rw [hi_def, T.L_eq]; extract_lets -underBinder p q; /-> p q : ℕ;  dot✝ : ℕ → ℕ → ℕ → ℕ;  entry✝ : ℕ → ℕ → ℕ  ⊢ (if a * T.nw + x = 0 ∨ (a * T.nw + x) % T.nw < 8 ∨ p < q then 288230376218820608 else min (entry✝ (T.both p q) ((q + 7) / 8)) 134217728 * 4294967296 + T.L (a * T.nw + x - 1) / 4294967296) / 4294967296 = 67108864 -/ rw [if_pos (by simp only [p, q, dm a (T.nw_eq ▸ h), k, or_true])]
theorem two_hi (h : a < T.n) (k : x ≤ a + 8) : Two 134217728 (T.L (a * T.nw + x)) (T.hi a (x - 1)) (T.hi a x) := by
  obtain ⟨u, v, e⟩ := T.two_L (a * T.nw + x)
  --> u v : ℕ;  e : Two 134217728 (T.L (a * T.nw + x)) u v
  rw [hi_def T a x, e.eq.1]; convert e; rw [← e.eq.2, T.L_eq]; extract_lets -underBinder p q _ _ f; clear_value f
  --> p q : ℕ;  dot✝ : ℕ → ℕ → ℕ → ℕ;  f : ℕ → ℕ → ℕ
  --> ⊢ T.hi a (x - 1) = (if a * T.nw + x = 0 ∨ (a * T.nw + x) % T.nw < 8 ∨ p < q then 288230376218820608 else min (f (T.both p q) ((q + 7) / 8)) 134217728 * 4294967296 + T.L (a * T.nw + x - 1) / 4294967296) % 4294967296
  simp only [p, q, dm a (show x < T.nw by rw [T.nw_eq]; omega)]; split; /-> h✝ : a * T.nw + x = 0 ∨ x < 8 ∨ a < x - 8  ⊢ T.hi a (x - 1) = 288230376218820608 % 4294967296 -/ rw [T.hi_zero (by omega) (by omega)]
  --> h✝ : ¬(a * T.nw + x = 0 ∨ x < 8 ∨ a < x - 8)
  --> ⊢ T.hi a (x - 1) = (min (f (T.both a (x - 8)) ((x - 8 + 7) / 8)) 134217728 * 4294967296 + T.L (a * T.nw + x - 1) / 4294967296) % 4294967296
  obtain ⟨_, _, c⟩ := T.two_L (a * T.nw + x - 1)
  --> c : Two 134217728 (T.L (a * T.nw + x - 1)) w✝¹ w✝
  rw [hi_def, ← Nat.add_sub_assoc (by omega), c.eq.1, (dm _ (c.2.2.trans_lt (by decide))).2]

def g (a b : ℕ) : ℝ := ∑ c ∈ range (T.both a b), (T.ker (T.start c + a) (T.start c + b) + T.ker 0 0 - (T.ker (T.start c + a) 0 + T.ker (T.start c + b) 0) : ℝ)
def D (a : ℕ) : ℕ := T.key a / 65536 - 16 * T.N * T.n

theorem step (h : a < T.n) (k : b ≤ a) : ∃ p q : ℕ, q - p = 1024 * T.g a b + ∑ k ∈ range b, T.l a k * T.l b k ∧ T.hi a (b + 8) = min (if a = b then
    gm_pivot (p + 1024 * T.D a) (q + T.n * (2048 * T.N + 67108864)) else (p + 67108864 * (T.hi b (b + 8) - 67108864) - q) / (T.hi b (b + 8) - 67108864)) 134217728 := by
  have e := T.L_eq (a * T.nw + (b + 8)); have w := T.nw_eq
  --> w : T.nw = T.n + 8
  rw [(dm a (show b + 8 < T.nw by omega)).1, (dm a (by omega)).2, Nat.add_sub_cancel] at e
  extract_lets -underBinder a' b' gap dot entry at e; simp only [a', b'] at e
  --> a' b' gap : ℕ;  dot : ℕ → ℕ → ℕ → ℕ;  entry : ℕ → ℕ → ℕ
  --> e : T.L (a * T.nw + (b + 8)) = if a * T.nw + (b + 8) = 0 ∨ b + 8 < 8 ∨ a < b then 288230376218820608 else min (entry (T.both a b) ((b + 7) / 8)) 134217728 * 4294967296 + T.L (a * T.nw + (b + 8) - 1) / 4294967296
  have G : gap + b * T.nw = a * T.nw := by simp only [gap, a', b', ← add_mul, Nat.sub_add_cancel k]
  generalize n : (b + 7) / 8 = nt at e
  --> nt : ℕ;  n : (b + 7) / 8 = nt
  --> e : T.L (a * T.nw + (b + 8)) = if … then 288230376218820608 else min (entry (T.both a b) nt) 134217728 * 4294967296 + …
  have S : (∑ u ∈ range ((nt + 6) / 7), dot (a * T.nw + (b + 8) - 1 - 56 * u) (a * T.nw + (b + 8) - 1 - gap - 56 * u) (min (nt - 7 * u) 7) : ℕ) =
      3 * nt * 36028797018963968 + ∑ k ∈ range b, T.l a k * T.l b k := by
    let F (x) : ℝ := (T.hi a x - 67108864) * (T.hi b x - 67108864)
    have : ∑ k ∈ range b, T.l a k * T.l b k = ∑ k ∈ range (nt * 8), F (b + 7 - k) := by
      rw [← sum_range_reflect]; refine sum_subset_zero_on_sdiff (range_mono (by omega)) (fun x m => ?_) fun x m => congrArg F ?_ <;> simp at m
      --> x : ℕ;  m : x < nt * 8 ∧ b ≤ x  ⊢ F (b + 7 - x) = 0
      simp [F, T.hi_zero (a := a) (x := b + 7 - x) (by omega) (by omega)]; /-> x : ℕ;  m : x < b  ⊢ b - 1 - x + 8 = b + 7 - x -/ omega
    rw [this, sum_two, show a * T.nw + (b + 8) - 1 - gap = b * T.nw + (b + 8) - 1 by omega]
    --> ⊢ ↑(∑ u ∈ range ((nt + 6) / 7), dot (a * T.nw + (b + 8) - 1 - 56 * u) (b * T.nw + (b + 8) - 1 - 56 * u) (min (nt - 7 * u) 7)) = 3 * ↑nt * 36028797018963968 + ∑ a ∈ range nt, ∑ b_1 ∈ range 8, F (b + 7 - (a * 8 + b_1))
    obtain ⟨f, d, E⟩ : ∃ f : ℕ → ℕ → ℕ, (dot = fun p q c => ∑ t ∈ range (c % 8), f (p - 8 * t) (q - 8 * t)) ∧ f = fun p q => dot p q 1 :=
      ⟨_, by simp only [dot, Nat.one_mod, sum_range_one, mul_zero, Nat.sub_zero], rfl⟩
    simp only [d, show ∀ p u t, p - 56 * u - 8 * t = p - 8 * (7 * u + t) by omega]
    --> ⊢ ↑(∑ x ∈ range ((nt + 6) / 7), ∑ x_1 ∈ range (min (nt - 7 * x) 7 % 8), f (a * T.nw + (b + 8) - 1 - 8 * (7 * x + x_1)) (b * T.nw + (b + 8) - 1 - 8 * (7 * x + x_1))) = …
    rw [sum_sevens fun t => f (_ - 8 * t) (_ - 8 * t), Nat.cast_sum, ← sub_eq_iff_eq_add, ← sum_sub_distrib, sum_eq_card_nsmul (b := 3 * 36028797018963968)]; simp; /-> ⊢ ↑nt * (3 * 36028797018963968) = 3 * ↑nt * 36028797018963968 -/ ring
    --> ⊢ ∀ a_1 ∈ range nt, ↑(f (a * T.nw + (b + 8) - 1 - 8 * a_1) (b * T.nw + (b + 8) - 1 - 8 * a_1)) - ∑ b_1 ∈ range 8, F (b + 7 - (a_1 * 8 + b_1)) = 3 * 36028797018963968
    intro t m; rw [mem_range] at m
    --> t : ℕ;  m : t < nt
    --> ⊢ ↑(f (a * T.nw + (b + 8) - 1 - 8 * t) (b * T.nw + (b + 8) - 1 - 8 * t)) - ∑ b_1 ∈ range 8, F (b + 7 - (t * 8 + b_1)) = 3 * 36028797018963968
    obtain ⟨x, X⟩ : ∃ x, b = 8 * t + x := ⟨b - 8 * t, by omega⟩
    have H (c) (h : c < T.n) (l : b ≤ c) (i) (m : i < 7) : Two 134217728 (T.L (c * T.nw + (b + 8) - 1 - 8 * t - i)) (T.hi c (b + 7 - (t * 8 + (i + 1)))) (T.hi c (b + 7 - (t * 8 + i))) := by
      convert T.two_hi (x := b + 7 - (t * 8 + i)) h (by omega) using 2 <;> omega
    have A := H a h k; have B := H b (by omega) le_rfl
    --> A : ∀ i < 7, Two 134217728 (T.L (a * T.nw + (b + 8) - 1 - 8 * t - i)) (T.hi a (b + 7 - (t * 8 + (i + 1)))) (T.hi a (b + 7 - (t * 8 + i)))
    --> B : ∀ i < 7, Two 134217728 (T.L (b * T.nw + (b + 8) - 1 - 8 * t - i)) (T.hi b (b + 7 - (t * 8 + (i + 1)))) (T.hi b (b + 7 - (t * 8 + i)))
    have U := ((A 0 ?_).add (B 0 ?_) |>.add (A 2 ?_) |>.add (B 2 ?_) |>.add (A 4 ?_) |>.add (B 4 ?_) |>.add (A 6 ?_) |>.add (B 6 ?_)); any_goals decide
    have := And.intro U.eq <| And.intro (A 0 (by simp)).eq (B 0 (by simp)).eq
    have lt (c) (l : c * T.nw ≤ a * T.nw) : (∀ i, c * T.nw + (b + 8) - 1 - 8 * t - i < a * T.nw + (b + 8)) ∧ c * T.nw + (b + 8) - 1 - 8 * t < a * T.nw + (b + 8) := by constructor <;> omega
    simp only [Nat.sub_zero] at this
    simp only [E, dot, Nat.one_mod, ↓sum_range_one, mul_zero, Nat.sub_zero, lt a le_rfl, lt b (by omega), true_or, ↓reduceIte, this, fun i (m : i < 7) => And.intro (A i m).eq (B i m).eq, Nat.reduceLT]
    rw [Nat.cast_add, Nat.cast_mul, Nat.cast_sub]; simp only [sum_range_succ, sum_range_zero, F]; push_cast; ring
    exact add_le_add U.2.1 U.2.2
  clear_value dot
  obtain ⟨_, _, c⟩ := T.two_L (a * T.nw + (b + 8) - 1)
  --> c : Two 134217728 (T.L (a * T.nw + (b + 8) - 1)) w✝¹ w✝
  rw [hi_def, e, if_neg (by omega), c.eq.1, (dm _ (c.2.2.trans_lt (by decide))).1]
  --> ⊢ ∃ p q, … ∧ min (entry (T.both a b) nt) 134217728 = …
  refine ⟨_, _, ?_, congrArg (min · _) (ite_congr rfl (fun _ => rfl) fun n => ?_)⟩
  · have u (x v : ℕ) : ((v - x : ℕ) : ℝ) = (x - v : ℕ) + v - x := eq_sub_of_add_eq (by norm_cast; /-> x v : ℕ  ⊢ v - x + x = x - v + v -/ omega)
    simp only [Nat.cast_add, S, Nat.cast_mul, u _ (_ + _), a', b', T.G_eq, Nat.div_add_mod, h.not_ge, k.not_gt, or_self, if_false, T.K_eq]
    simp [g, sum_add_distrib]; ring
  --> n : ¬a = b  ⊢ (long)
  have : 0 < gap := mul_pos (by omega) (by omega)
  rw [if_neg (by omega), show a * T.nw + (b + 8) - 1 - (gap - 1) = b * T.nw + (b + 8) by omega, hi_def]

theorem pivot (h : a < T.n) : 67108864 < T.hi a (a + 8) := T.hi_def .. ▸ (T.good.2 a h).1
theorem D_lt (h : a < T.n) : (T.D a : ℝ) < 4398046511104 := mod_cast (Nat.sub_le ..).trans_lt (T.good.2 a h).2.1

theorem chol {S : ℝ} (h : a < T.n) (s : 0 ≤ S) (e : |T.g a a - S| ≤ 2 * T.N) :
    1024 * T.g a a + ∑ k ∈ range T.n, T.l a k * T.l a k + T.n * (2048 * T.N + 67108864) ≤ 1024 * T.D a ∧
    ∀ b < a, |1024 * T.g a b + ∑ k ∈ range T.n, T.l a k * T.l b k| ≤ 67108864 := by
  have E {b} (k : b ≤ a) : ∑ k ∈ range T.n, T.l a k * T.l b k = ∑ k ∈ range b, T.l a k * T.l b k + T.l a b * T.l b b := by
    rw [← sum_range_succ]; refine (sum_subset (range_mono (by omega)) fun x p q => ?_).symm
    --> x : ℕ;  p : x ∈ range T.n;  q : x ∉ range (b + 1)  ⊢ T.l a x * T.l b x = 0
    simp at p q; /-> p : x < T.n;  q : b < x -/ simp [l, T.hi_zero (a := b) (x := x + 8) (by omega) (by omega)]
  have A : 1024 * T.g a a + ∑ k ∈ range T.n, T.l a k * T.l a k + T.n * (2048 * T.N + 67108864) ≤ 1024 * T.D a := by
    obtain ⟨p, q, u, v⟩ := T.step h le_rfl; have P := T.pivot h
    --> p q : ℕ;  u : ↑q - ↑p = 1024 * T.g a a + ∑ k ∈ range a, T.l a k * T.l a k
    --> v : T.hi a (a + 8) = min (if a = a then gm_pivot (p + 1024 * T.D a) (q + T.n * (2048 * T.N + 67108864)) else (p + 67108864 * (T.hi a (a + 8) - 67108864) - q) / (T.hi a (a + 8) - 67108864)) 134217728
    --> P : 67108864 < T.hi a (a + 8)
    simp only [if_true, gm_pivot] at v; generalize gm_sqrt .. = x at v; split_ifs at v with c; swap; /-> x : ℕ;  c : ¬x * x + (q + T.n * (2048 * T.N + 67108864)) ≤ p + 1024 * T.D a;  v : T.hi a (a + 8) = min 0 134217728 -/ omega
    --> x : ℕ;  c : x * x + (q + T.n * (2048 * T.N + 67108864)) ≤ p + 1024 * T.D a
    --> v : T.hi a (a + 8) = min (67108864 + x) 134217728
    replace v := v.trans_le (min_le_left ..); rify at c v P; rw [E le_rfl, l]; /-> c : ↑x * ↑x + (↑q + ↑T.n * (2048 * ↑T.N + 67108864)) ≤ ↑p + 1024 * ↑(T.D a);  v : ↑(T.hi a (a + 8)) ≤ 67108864 + ↑x;  P : 67108864 < ↑(T.hi a (a + 8))  ⊢ 1024 * T.g a a + (∑ k ∈ range a, T.l a k * T.l a k + (↑(T.hi a (a + 8)) - 67108864) * (↑(T.hi a (a + 8)) - 67108864)) + ↑T.n * (2048 * ↑T.N + 67108864) ≤ 1024 * ↑(T.D a) -/ nlinarith only [c, v, P, u]
  refine ⟨A, fun b k => ?_⟩
  --> b : ℕ;  k : b < a
  have B := single_le_sum (fun k _ => mul_self_nonneg (T.l a k)) (mem_range.2 (k.trans h))
  --> B : T.l a b * T.l a b ≤ ∑ x ∈ range T.n, T.l a x * T.l a x
  grw [← B, ← show 1 ≤ T.n by omega, Nat.cast_one] at A
  --> A : 1024 * T.g a a + T.l a b * T.l a b + 1 * (2048 * ↑T.N + 67108864) ≤ 1024 * ↑(T.D a)
  replace B := abs_lt_of_sq_lt_sq' (a := T.l a b) (b := 67108864) (by linarith [T.D_lt h, (abs_le.1 e).1]) (by simp)
  --> B : -67108864 < T.l a b ∧ T.l a b < 67108864
  replace B : 0 < T.hi a (b + 8) ∧ T.hi a (b + 8) < 134217728 := by rify; unfold l at B; /-> B : -67108864 < ↑(T.hi a (b + 8)) - 67108864 ∧ ↑(T.hi a (b + 8)) - 67108864 < 67108864  ⊢ 0 < ↑(T.hi a (b + 8)) ∧ ↑(T.hi a (b + 8)) < 134217728 -/ constructor <;> linarith [B.1, B.2]
  obtain ⟨p, q, u, v⟩ := T.step h k.le; have P := T.pivot (k.trans h)
  --> p q : ℕ;  u : ↑q - ↑p = 1024 * T.g a b + ∑ k ∈ range b, T.l a k * T.l b k
  --> v : T.hi a (b + 8) = min (if a = b then gm_pivot (p + 1024 * T.D a) (q + T.n * (2048 * T.N + 67108864)) else (p + 67108864 * (T.hi b (b + 8) - 67108864) - q) / (T.hi b (b + 8) - 67108864)) 134217728
  --> P : 67108864 < T.hi b (b + 8)
  have d : T.l b b = (T.hi b (b + 8) - 67108864 : ℕ) := by rw [l, Nat.cast_sub P.le, Nat.cast_ofNat]
  have := (T.two_hi (k.trans h) le_rfl).2.2
  --> this : T.hi b (b + 8) ≤ 134217728
  generalize X : T.hi b (b + 8) - 67108864 = x at v d; rw [if_neg k.ne'] at v
  --> x : ℕ;  X : T.hi b (b + 8) - 67108864 = x
  --> v : T.hi a (b + 8) = min ((p + 67108864 * x - q) / x) 134217728;  d : T.l b b = ↑x
  replace v : T.hi a (b + 8) = (p + 67108864 * x - q) / x := by omega
  obtain ⟨t, t0, t1, t2⟩ := div_near (p + 67108864 * x - q) (d := x) (by omega)
  --> t : ℝ;  t0 : 0 ≤ t;  t1 : t ≤ ↑x
  --> t2 : ↑x * ↑((p + 67108864 * x - q) / x) = ↑(p + 67108864 * x - q) - t
  have := Nat.div_le_self (p + 67108864 * x - q) x
  --> this : (p + 67108864 * x - q) / x ≤ p + 67108864 * x - q
  rw [← v, Nat.cast_sub (by omega)] at t2; have : x ≤ 67108864 := by omega
  --> t2 : ↑x * ↑(T.hi a (b + 8)) = ↑(p + 67108864 * x) - ↑q - t
  rify at this t2; rw [E k.le, d, l, abs_le]; /-> this : ↑x ≤ 67108864;  t2 : ↑x * ↑(T.hi a (b + 8)) = ↑p + 67108864 * ↑x - ↑q - t  ⊢ -67108864 ≤ 1024 * T.g a b + (∑ k ∈ range b, T.l a k * T.l b k + (↑(T.hi a (b + 8)) - 67108864) * ↑x) ∧ 1024 * T.g a b + (∑ k ∈ range b, T.l a k * T.l b k + (↑(T.hi a (b + 8)) - 67108864) * ↑x) ≤ 67108864 -/ constructor <;> linarith only [t0, t1, t2, this, u]

theorem form {ι} {s : Finset ι} {q : ℕ → ι → ℝ} {u : ℕ → ℝ} (h : ∀ a < T.n, ∀ b ≤ a, a = b ∨ u a * u b ≠ 0 → |T.g a b - (∑ k ∈ s, q a k * q b k) / 65536| ≤ 2 * T.N) :
    (∀ a < T.n, 0 < T.D a) ∧ ∑ k ∈ s, (∑ a ∈ range T.n, q a k * u a) ^ 2 ≤ 65536 * ∑ a ∈ range T.n, T.D a * u a ^ 2 := by
  have p (q : ℕ → ι → ℝ) (a) : 0 ≤ ∑ k ∈ s, q a k * q a k := sum_nonneg fun _ _ => mul_self_nonneg _
  have H (a l) := h a l a le_rfl (.inl rfl)
  --> H : ∀ a < T.n, |T.g a a - (∑ k ∈ s, q a k * q a k) / 65536| ≤ 2 * ↑T.N
  have c (a l) := T.chol l (by linarith [p q a]) (H a l)
  --> c : ∀ a < T.n, 1024 * T.g a a + ∑ k ∈ range T.n, T.l a k * T.l a k + ↑T.n * (2048 * ↑T.N + 67108864) ≤ 1024 * ↑(T.D a) ∧ ∀ b < a, |1024 * T.g a b + ∑ k ∈ range T.n, T.l a k * T.l b k| ≤ 67108864
  constructor
  --> ⊢ ∀ a < T.n, 0 < T.D a
  · intro a l; have := (c a l).1
    --> a : ℕ;  l : a < T.n
    --> this : 1024 * T.g a a + ∑ k ∈ range T.n, T.l a k * T.l a k + ↑T.n * (2048 * ↑T.N + 67108864) ≤ 1024 * ↑(T.D a)
    grw [← sum_nonneg fun _ _ => mul_self_nonneg _, ← show 1 ≤ T.n by omega, Nat.cast_one] at this; rify; /-> this : 1024 * T.g a a + 0 + 1 * (2048 * ↑T.N + 67108864) ≤ 1024 * ↑(T.D a)  ⊢ 0 < ↑(T.D a) -/ linarith [p q a, (abs_le.1 (H a l)).1]
  --> ⊢ ∑ k ∈ s, (∑ a ∈ range T.n, q a k * u a) ^ 2 ≤ 65536 * ∑ a ∈ range T.n, ↑(T.D a) * u a ^ 2
  have := dominant (n := T.n) (u := u) (D := (65536 * T.D ·)) (e := 64 * (2048 * T.N + 67108864)) (S := fun a b => ∑ k ∈ s, q a k * q b k + (∑ k ∈ range T.n, T.l a k * T.l b k) * 64)
    (by simp only [mul_comm, implies_true]) (by positivity) fun a l => ⟨by linarith [(c a l).1, (abs_le.1 (H a l)).1], fun b k z => by
      --> a : ℕ;  l : a < T.n;  b : ℕ;  k : b < a;  z : u a * u b ≠ 0
      --> ⊢ |∑ k ∈ s, q a k * q b k + (∑ k ∈ range T.n, T.l a k * T.l b k) * 64| ≤ 64 * (2048 * ↑T.N + 67108864)
      have x := (c a l).2 b k; have y := h a l b k.le (.inr z); rw [abs_le] at *; /-> T : Task op j y✝ r;  x : -67108864 ≤ 1024 * T.g a b + ∑ k ∈ range T.n, T.l a k * T.l b k ∧ 1024 * T.g a b + ∑ k ∈ range T.n, T.l a k * T.l b k ≤ 67108864;  y : -(2 * ↑T.N) ≤ T.g a b - (∑ k ∈ s, q a k * q b k) / 65536 ∧ T.g a b - (∑ k ∈ s, q a k * q b k) / 65536 ≤ 2 * ↑T.N  ⊢ -(64 * (2048 * ↑T.N + 67108864)) ≤ … ∧ ∑ k ∈ s, q a k * q b k + (∑ k ∈ range T.n, T.l a k * T.l b k) * 64 ≤ 64 * (2048 * ↑T.N + 67108864) -/ constructor <;> linarith [x.1, x.2, y.1, y.2]⟩
  --> this : ∑ a ∈ range T.n, ∑ b ∈ range T.n, u a * u b * (∑ k ∈ s, q a k * q b k + (∑ k ∈ range T.n, T.l a k * T.l b k) * 64) ≤ ∑ a ∈ range T.n, 65536 * ↑(T.D a) * u a ^ 2
  simp only [mul_add, sum_add_distrib, ← mul_assoc _ _ (64 : ℝ), ← sum_mul, form_sq, mul_assoc (65536 : ℝ), ← mul_sum] at this
  --> this : ∑ k ∈ s, (∑ a ∈ range T.n, q a k * u a) ^ 2 + (∑ k ∈ range T.n, (∑ a ∈ range T.n, T.l a k * u a) ^ 2) * 64 ≤ 65536 * ∑ i ∈ range T.n, ↑(T.D i) * u i ^ 2
  exact le_of_add_le_of_nonneg_left this (by positivity)

theorem ker_near {x : ℕ → ℕ → ℕ → ℕ} (h : ∀ s, ∀ g < 7 * T.m, ∀ i < 8, Two 1073741824 (T.Y (s * 392 + (g * 8 + i))) (x s g (2 * i + 0)) (x s g (2 * i + 1))) (s t) :
    |T.ker s t + T.ker 0 0 - (T.ker s 0 + T.ker t 0) - (∑ g ∈ range (7 * T.m), ∑ a ∈ range 16, (x s g a - 536870912 : ℝ) * (x t g a - 536870912)) / 65536| ≤ 2 * (7 * T.m) := by
  have m := T.ok.1
  --> m : T.m < 8
  let P (s t g) := ∑ i ∈ range 4, ∑ e ∈ range 2, (x s g (4 * i + 2 + e) + x t g (4 * i + e)) * (x s g (4 * i + e) + x t g (4 * i + 2 + e))
  have (s t : ℕ) : T.ker s t = ∑ g ∈ range (7 * T.m), P s t g / 65536 := by
    simp only [T.ker_eq, mul_comm 7, sum_two, Nat.mod_eq_of_lt m]; refine sum_congr rfl fun u p => sum_congr rfl fun v q => congrArg (· / 65536) ?_
    --> u : ℕ;  p : u ∈ range T.m;  v : ℕ;  q : v ∈ range 7  ⊢ (long)
    rw [mem_range] at p q
    --> p : u < T.m;  q : v < 7  ⊢ (long)
    have e (s i) (l : i < 8) : s * 392 + 7 + (56 * u + 8 * v) % 512 - i = s * 392 + ((u * 7 + v) * 8 + (7 - i)) := by omega
    have k (i l j n) := ((h s (u * 7 + v) (by omega) i l).add (h t (u * 7 + v) (by omega) j n)).eq
    --> k : ∀ i < 8, ∀ j_1 < 8, (T.Y (s * 392 + ((u * 7 + v) * 8 + i)) + T.Y (t * 392 + ((u * 7 + v) * 8 + j_1))) / 4294967296 = x s (u * 7 + v) (2 * i + 1) + x t (u * 7 + v) (2 * j_1 + 1) ∧ (T.Y (s * 392 + ((u * 7 + v) * 8 + i)) + T.Y (t * 392 + ((u * 7 + v) * 8 + j_1))) % 4294967296 = x s (u * 7 + v) (2 * i + 0) + x t (u * 7 + v) (2 * j_1 + 0)
    --> ⊢ (long)
    have z (s) := e s 0 (by simp)
    --> z : ∀ (s : ℕ), s * 392 + 7 + (56 * u + 8 * v) % 512 - 0 = s * 392 + ((u * 7 + v) * 8 + (7 - 0))
    --> ⊢ (long)
    simp only [Nat.sub_zero] at z; simp only [↓e, z, k, Nat.reduceLT, P, sum_range_succ, sum_range_zero, Nat.reduceSub, Nat.reduceMul, Nat.reduceAdd]; /-> z : ∀ (s : ℕ), s * 392 + 7 + (56 * u + 8 * v) % 512 = s * 392 + ((u * 7 + v) * 8 + 7)  ⊢ (long) -/ omega
  simp only [this, Nat.cast_sum, sum_div (range (7 * _)), ← sum_add_distrib, ← sum_sub_distrib]
  --> ⊢ |∑ x_1 ∈ range (7 * T.m), (↑(P s t x_1 / 65536) + ↑(P 0 0 x_1 / 65536) - (↑(P s 0 x_1 / 65536) + ↑(P t 0 x_1 / 65536)) - (∑ a ∈ range 16, (↑(x s x_1 a) - 536870912) * (↑(x t x_1 a) - 536870912)) / 65536)| ≤ 2 * (7 * ↑T.m)
  grw [abs_sum_le_sum_abs, sum_le_card_nsmul _ _ 2 fun g l => ?_]; /-> ⊢ #(range (7 * T.m)) • 2 ≤ 2 * (7 * ↑T.m) -/ simp [mul_comm]
  --> g : ℕ;  l : g ∈ range (7 * T.m)
  --> ⊢ |↑(P s t g / 65536) + ↑(P 0 0 g / 65536) - (↑(P s 0 g / 65536) + ↑(P t 0 g / 65536)) - (∑ a ∈ range 16, (↑(x s g a) - 536870912) * (↑(x t g a) - 536870912)) / 65536| ≤ 2
  rw [mem_range] at l
  --> l : g < 7 * T.m
  have z (a) (k : a < 16) : x 0 g a = 536870912 := by
    have := (h 0 g l (a / 2) (by omega)).eq; rw [T.Y_eq, if_pos (by omega)] at this
    --> this : 2305843009750564864 / 4294967296 = x 0 g (2 * (a / 2) + 1) ∧ 2305843009750564864 % 4294967296 = x 0 g (2 * (a / 2) + 0)
    obtain e | e : a = 2 * (a / 2) + 0 ∨ a = 2 * (a / 2) + 1 := by omega
    all_goals rw [e]; omega
  have : ∑ a ∈ range 16, (x s g a - 536870912 : ℝ) * (x t g a - 536870912) = P s t g + P 0 0 g - P s 0 g - P t 0 g := by
    simp only [P, sum_range_succ, sum_range_zero, Nat.reduceMul, Nat.reduceAdd, z, Nat.reduceLT]; push_cast; ring
  choose e a b c using fun s t => div_near (P s t g) (d := 65536) (by simp)
  --> e : ℕ → ℕ → ℝ;  a : ∀ (s t : ℕ), 0 ≤ e s t;  b : ∀ (s t : ℕ), e s t ≤ ↑65536
  --> c : ∀ (s t : ℕ), ↑65536 * ↑(P s t g / 65536) = ↑(P s t g) - e s t
  push_cast at b c; rw [this, abs_le]; /-> b : ∀ (s t : ℕ), e s t ≤ 65536;  c : ∀ (s t : ℕ), 65536 * ↑(P s t g / 65536) = ↑(P s t g) - e s t  ⊢ -2 ≤ … - (↑(P s t g) + ↑(P 0 0 g) - ↑(P s 0 g) - ↑(P t 0 g)) / 65536 ∧ ↑(P s t g / 65536) + ↑(P 0 0 g / 65536) - (↑(P s 0 g / 65536) + ↑(P t 0 g / 65536)) - (↑(P s t g) + ↑(P 0 0 g) - ↑(P s 0 g) - ↑(P t 0 g)) / 65536 ≤ 2 -/ constructor <;> linarith only [a s t, a s 0, a t 0, a 0 0, b s t, b s 0, b t 0, b 0 0, c s t, c s 0, c t 0, c 0 0]

end Task
end
end Gm
end

section -- Gm.Word
/-! The rounded, weighted entries. -/
namespace Gm
noncomputable section
open Numerics Finset Eng
open Tm hiding fro
open Red hiding St
open Tm.I (P)
set_option maxHeartbeats 200000

def term (d k : ℕ) := let c := if k < 32768 then gm_c k else 17179869184
  if c < 17179869184 then 2305843009213693952 + d * (c % 17179869184) - 134217728 * c else gm_big d k
def lane (t n x : ℕ) := let v := min ((x + 576460752840294400 - n * 2305843009213693952) / 1073741824) 1073741824
  if t % 2 = 0 then v else 1073741824 - v

theorem term_near (H : Gm.Num.Facts) {d k c} (l : d < 268435456) (h : term d (k - c) < 2 ^ 70) :
    |term d (k - c) - 2305843009213693952 - (d - 134217728) * P ((k - c) / 512 - 1)| ≤ 134217728 := by
  have A (m : k - c < 32768) : |gm_c (k - c) - P ((k - c) / 512 - 1)| ≤ 1 := by
    obtain e | e := le_total c k; /-> e : c ≤ k -/ simpa [gm_P, I.P_exp, e] using (H.1.2 _ m).1
    --> e : k ≤ c
    simp [e, H.1.1, (I.P_pos _).le, abs_of_nonneg]; /-> ⊢ P ((↑k - ↑c) / 512 - 1) ≤ 1 -/ exact Real.rpow_le_one_of_one_le_of_nonpos one_le_two (by rify at e; /-> e : ↑k ≤ ↑c  ⊢ (↑k - ↑c) / 512 - 1 ≤ 0 -/ linarith)
  generalize P _ = x, k - c = k at *
  --> x : ℝ;  h : term d k < 2 ^ 70;  A : k < 32768 → |↑(gm_c k) - x| ≤ 1
  --> ⊢ |↑(term d k) - 2305843009213693952 - (↑d - 134217728) * x| ≤ 134217728
  obtain ⟨rfl, e⟩ | ⟨m, e⟩ : d = 134217728 ∧ term d k = 2305843009213693952 ∨ k < 32768 ∧ term d k + 134217728 * gm_c k = 2305843009213693952 + d * gm_c k := by
    clear A; revert h; simp +contextual only [term, gm_big, Nat.sub_mul, Nat.mod_eq_of_lt]; split_ifs <;> omega
  --> ⊢ |↑(term 134217728 k) - 2305843009213693952 - (↑134217728 - 134217728) * x| ≤ 134217728
  simp [e]
  trans |(d - 134217728 : ℝ)| * |gm_c k - x|; rw [← abs_mul]; rify at e; /-> e : ↑(term d k) + 134217728 * ↑(gm_c k) = 2305843009213693952 + ↑d * ↑(gm_c k)  ⊢ |↑(term d k) - 2305843009213693952 - (↑d - 134217728) * x| ≤ |(↑d - 134217728) * (↑(gm_c k) - x)| -/ exact (congrArg _ (by linarith only [e])).le
  --> ⊢ |↑d - 134217728| * |↑(gm_c k) - x| ≤ 134217728
  grw [A m, mul_one, abs_le]; rify at l; /-> l : ↑d < 268435456  ⊢ -134217728 ≤ ↑d - 134217728 ∧ ↑d - 134217728 ≤ 134217728 -/ constructor <;> linarith only [l]

theorem lane_near (H : Gm.Num.Facts) {t n k x} {d : ℕ → ℕ} (l : n ≤ 4) (e : x = lane t n (∑ p ∈ range (n % 8), term (d p % 268435456) (k - 640000 - 13312 * p)))
    (h : 0 < x ∧ x < 1073741824) : |x - 536870912 - (-1) ^ t * (∑ p ∈ range n, ((d p % 268435456 : ℕ) - 134217728) * P ((k - (640000 + 13312 * p : ℕ)) / 512 - 1)) / 1073741824| ≤ 1 := by
  simp only [Nat.sub_sub, show n % 8 = n by omega] at e
  --> e : x = lane t n (∑ x ∈ range n, term (d x % 268435456) (k - (640000 + 13312 * x)))
  generalize E : @Finset.sum ℕ ℕ _ _ _ = s at e
  --> s : ℕ;  E : ∑ x ∈ range n, term (d x % 268435456) (k - (640000 + 13312 * x)) = s;  e : x = lane t n s
  obtain ⟨v, a, b, c, e⟩ : ∃ v, s < 2 ^ 70 ∧ v * 1073741824 + n * 2305843009213693952 ≤ s + 576460752840294400 ∧ s + 576460752840294400 ≤ (v + 1) * 1073741824 + n * 2305843009213693952 ∧
      (t % 2 = 0 ∧ x = v ∨ t % 2 = 1 ∧ x + v = 1073741824) := by
    clear E; use (s + 576460752840294400 - n * 2305843009213693952) / 1073741824; simp only [lane] at e; /-> e : x = if t % 2 = 0 then min ((s + 576460752840294400 - n * 2305843009213693952) / 1073741824) 1073741824 else 1073741824 - min ((s + 576460752840294400 - n * 2305843009213693952) / 1073741824) 1073741824  ⊢ (long) -/ split_ifs at e <;> omega
  have := (abs_sum_le_sum_abs ..).trans (sum_le_sum fun p m => term_near H (k := k) (c := 640000 + 13312 * p) ((d p).mod_lt (by simp)) ((single_le_sum (fun _ _ => Nat.zero_le _) m).trans_lt (E.trans_lt a) :))
  --> this : |∑ i ∈ range n, (↑(term (d i % 268435456) (k - (640000 + 13312 * i))) - 2305843009213693952 - (↑(d i % 268435456) - 134217728) * P ((↑k - ↑(640000 + 13312 * i)) / 512 - 1))| ≤ ∑ i ∈ range n, 134217728
  simp only [sum_sub_distrib, ← Nat.cast_sum, E, sum_const, card_range, nsmul_eq_mul, abs_le] at this ⊢
  --> this : -(↑n * 134217728) ≤ ↑s - ↑n * 2305843009213693952 - ∑ x ∈ range n, (↑(d x % 268435456) - 134217728) * P ((↑k - ↑(640000 + 13312 * x)) / 512 - 1) ∧ ↑s - ↑n * 2305843009213693952 - ∑ x ∈ range n, (↑(d x % 268435456) - 134217728) * P ((↑k - ↑(640000 + 13312 * x)) / 512 - 1) ≤ ↑n * 134217728
  --> ⊢ -1 ≤ … ∧ ↑x - 536870912 - ((-1) ^ t * ∑ p ∈ range n, (↑(d p % 268435456) - 134217728) * P ((↑k - ↑(640000 + 13312 * p)) / 512 - 1)) / 1073741824 ≤ 1
  rw [neg_one_pow_eq_pow_mod_two]; rify at b c l
  --> b : ↑v * 1073741824 + ↑n * 2305843009213693952 ≤ ↑s + 576460752840294400
  --> c : ↑s + 576460752840294400 ≤ (↑v + 1) * 1073741824 + ↑n * 2305843009213693952;  l : ↑n ≤ 4
  --> ⊢ -1 ≤ ↑x - 536870912 - ((-1) ^ (t % 2) * …) / 1073741824 ∧ ↑x - 536870912 - ((-1) ^ (t % 2) * …) / 1073741824 ≤ 1
  obtain ⟨z, e⟩ | ⟨z, e⟩ := e <;> rw [z] <;> rify at e <;> constructor <;> linarith only [b, c, l, e, this.1, this.2]

namespace Task
variable {op y r : ℕ} {j : Fin 4} (T : Task op j y r)

def x (s g a : ℕ) := let t := T.tile (T.slab (s * 4 + 3) + g)
  if s = 0 then 536870912 else lane t (t / 2 % 8) (∑ p ∈ range (t / 2 % 8 % 8), term (tm_lane (egR_D (t / 16384 * 128 + (T.slab (s * 4 + 2) + a / 2) + p * 128)) (a % 2) % 268435456)
    (t / 16 % 1024 * 512 + T.slab (s * 4) + T.row (T.slab (s * 4 + 1) + 2 * (g * 8 + a / 2) + a % 2) - 640000 - 13312 * p))

theorem two_Y (s g) (h : g < 7 * T.m) (i) (l : i < 8) : Two 1073741824 (T.Y (s * 392 + (g * 8 + i))) (T.x s g (2 * i + 0)) (T.x s g (2 * i + 1)) := by
  have := T.ok.1
  --> this : T.m < 8
  simp -implicitDefEqProofs only [T.Y_eq, x, dm s (show g * 8 + i < 392 by omega), dm g l, show s * 392 + (g * 8 + i) < 392 ∨ 56 * T.m ≤ g * 8 + i ↔ s = 0 by omega,
    mul_comm 2 i, dm i two_pos, dm i one_lt_two, Nat.sub_zero, ← term.eq_1, lane]
  generalize (_ : ℕ) / 1073741824 = a; generalize (_ : ℕ) / 1073741824 = b; unfold Two; /-> a b : ℕ  ⊢ (long) -/ split_ifs <;> omega

def s (b : ℕ) := tm_mag (T.key b % 65536)
def q (b : ℕ) (p : ℕ × ℕ × ℕ) : ℝ := if p.1 < T.len b then T.x (T.start p.1 + b) p.2.1 p.2.2 - 536870912 else 0
def rows := range T.nch ×ˢ range (7 * T.m) ×ˢ range 16

theorem rounded {u : ℕ → ℝ} (h : ∀ a b, u a * u b ≠ 0 → T.both a b = T.len a) :
    (∀ a < T.n, 0 < T.D a) ∧ ∑ p ∈ T.rows, (∑ a ∈ range T.n, T.q a p * u a) ^ 2 ≤ 65536 * ∑ a ∈ range T.n, T.D a * u a ^ 2 := T.form fun a l b k e => by
  --> ⊢ |T.g a b - (∑ k ∈ T.rows, T.q a k * T.q b k) / 65536| ≤ 2 * ↑T.N
  replace e : T.both a b = T.len a := e.elim (by simp +contextual [T.both_eq]) (h a b)
  have m : T.len a ≤ T.len b := by
    clear e; induction' k with a _ ih; /-> l : b < T.n  ⊢ T.len b ≤ T.len b -/ rfl
    --> a✝ : b.le a;  ih : a < T.n → T.len a ≤ T.len b;  l : a.succ < T.n  ⊢ T.len a.succ ≤ T.len b
    exact (T.ok.2.2 _ l).2.1.trans (ih (by omega))
  have n := (T.ok.2.2 a l).1
  --> n : T.len a ≤ T.nch
  grw [g, e, rows, sum_product, ← sum_subset (range_mono n) (by simp +contextual [q, -not_lt]), sum_div, ← sum_sub_distrib, abs_sum_le_sum_abs,
    sum_le_card_nsmul _ _ (2 * (7 * T.m : ℝ)) fun c p => ?_, card_range, n, T.N_eq]; simp; /-> ⊢ ↑T.nch * (2 * (7 * ↑T.m)) ≤ 2 * (↑T.nch * (7 * ↑T.m)) -/ linarith
  --> c : ℕ;  p : c ∈ range (T.len a)
  --> ⊢ |↑(T.ker (T.start c + a) (T.start c + b)) + ↑(T.ker 0 0) - (↑(T.ker (T.start c + a) 0) + ↑(T.ker (T.start c + b) 0)) - (∑ y_1 ∈ range (7 * T.m) ×ˢ range 16, T.q a (c, y_1) * T.q b (c, y_1)) / 65536| ≤ 2 * (7 * ↑T.m)
  rw [mem_range] at p; /-> p : c < T.len a -/ simpa only [q, sum_product, p, p.trans_le m, if_true] using T.ker_near T.two_Y _ _

theorem q_lt {b p} (l : b < T.n) (h : p ∈ T.rows) : T.q b p ^ 2 < 536870912 ^ 2 := by
  have := (T.rounded (u := fun a => if a = b then 1 else 0) (by simp [T.both_eq])).2
  --> this : ∑ p ∈ T.rows, (∑ a ∈ range T.n, T.q a p * if a = b then 1 else 0) ^ 2 ≤ 65536 * ∑ a ∈ range T.n, ↑(T.D a) * (if a = b then 1 else 0) ^ 2
  grw [← single_le_sum (fun _ _ => sq_nonneg _) h] at this; simp [l] at this; /-> this : T.q b p ^ 2 ≤ 65536 * ↑(T.D b) -/ linarith [T.D_lt l]

variable [ok' : Ok2] (H : Gm.Num.Facts) {a b : X} {f : Fin 3} {k i c g : ℕ} {M : Mat X X}
include H

theorem entry (o : op < 3) (l : k < gm_len op) (h : Is 0 (tm% egR) (gm_slot op + k) M) (C : Cell 0 b.cls a.cls f) (z : T.z / 128 = rd_sp b.cls) (m : gm_mu T.z j a.cls ≠ 0) :
    (Jet.c j (M f b a) ≠ 0 → k < gm_cnt op T.z j b.cls (a.cls * 3 + f)) ∧ ∀ t, t = gm_tile op T.z j b.cls ((a.cls * 3 + f) * 32 + k) → t / 2 % 8 ≤ 4 ∧
    Jet.c j (M f b a) = (-1) ^ t * ∑ p ∈ range (t / 2 % 8), ((tm_lane (egR_D (t / 16384 * 128 + (b.pos * 8 + 128 + a.pos / 2) + p * 128)) (a.pos % 2) % 268435456 : ℕ) - 134217728) *
      P ((t / 16 % 1024 : ℕ) - 26 * p - 512) := by
  obtain ⟨n, p⟩ := H.2.2.1
  --> n : rd_K < 32;  p : ∀ s < 96, gm_len (s % 3) ≤ s / 3 ∨ ∀ i < en_step0, gm_plain (s % 3) (s / 3) i = 1
  replace n : k < 32 := by unfold gm_len at l; /-> l : k < if op < 2 then 1 else rd_K -/ split_ifs at l <;> omega
  replace p := p (k * 3 + op) (by omega); simp only [dm k o, l.not_ge, false_or] at p
  --> p : ∀ i < en_step0, gm_plain op k i = 1
  obtain ⟨r, p⟩ := is_one (p _ (C.lt j).1)
  --> T : Task op (↑j) y r✝
  --> r : tm_rad (egR_H ((gm_slot op + k) * en_step0 + en_loc b.cls a.cls ↑f ↑j / 4)) = 0
  --> p : tm_np (egR_H ((gm_slot op + k) * en_step0 + en_loc b.cls a.cls ↑f ↑j / 4)) = 0 ∨ k < gm_tiles op (en_loc b.cls a.cls ↑f ↑j / 4) ∧ 192 ≤ tm_ex (egR_H ((gm_slot op + k) * en_step0 + en_loc b.cls a.cls ↑f ↑j / 4)) 0 ∧ tm_np (egR_H ((gm_slot op + k) * en_step0 + en_loc b.cls a.cls ↑f ↑j / 4)) ≤ 4
  have e := h.read C j (by simp [C.tri]) (n := 0) fun e => e.rad.trans (congrArg mg r).le
  --> e : Eng.Small b.cls a.cls (fun a_1 b_1 => (Jet.c j) (M f a_1 b_1) - ↑(sv (en_loc b.cls a.cls ↑f ↑j % 4)) * (raw egR_H egR_B egR_N egR_D).val (id' 0 (gm_slot op + k) b.cls a.cls ↑f ↑j) a_1.pos b_1.pos) 0
  have E := h.get0 C j
  --> E : sv (en_loc b.cls a.cls ↑f ↑j % 4) ≠ 0 → Encl (raw egR_H egR_B egR_N egR_D) (id' 0 (gm_slot op + k) b.cls a.cls ↑f ↑j) (rd_sz b.cls) (rd_sz a.cls) (at' M (id' 0 (gm_slot op + k) b.cls a.cls ↑f ↑j))
  grw [Eng.Small, ← single_le_sum (a := b) (fun _ _ => by positivity) (by simp), ← single_le_sum (a := a) (fun _ _ => by positivity) (by simp)] at e
  --> e : ((Jet.c j) (M f b a) - … * (raw egR_H egR_B egR_N egR_D).val … b.pos a.pos) ^ 2 ≤ mg 0 ^ 2
  simp [mg, sub_eq_zero] at e
  --> e : (Jet.c j) (M f b a) = …
  simp only [e, gm_tile, gm_cnt, dm _ n, dm _ f.2, z, mul_eq_zero, m, ok_iff, C.3, not_true, false_or, ← id'.eq_1, en_step0] at p ⊢
  --> p : tm_np (egR_H (id' 0 (gm_slot op + k) b.cls a.cls ↑f ↑j)) = 0 ∨ … ∧ 192 ≤ tm_ex (egR_H (id' 0 (gm_slot op + k) b.cls a.cls ↑f ↑j)) 0 ∧ tm_np (egR_H (id' 0 (gm_slot op + k) b.cls a.cls ↑f ↑j)) ≤ 4
  --> ⊢ (long)
  clear e r; generalize id' .. = i, en_loc .. = u at *; simp only [Store.val, Store.top, raw] at E ⊢
  --> r : ℕ;  T : Task op (↑j) y r;  i u : ℕ
  --> E : sv (u % 4) ≠ 0 → Encl { H := egR_H, B := egR_B, N := egR_N, D := egR_D, dig := fun k a b => tm_lane (egR_D (k * 128 + (a * 8 + b / 2 + 128))) b, lim := 8388608, word := fun k a j => egR_D (k * 128 % 4294967296 + ((a * 8 % 128 + j) % 128 + 128)) } i (rd_sz b.cls) (rd_sz a.cls) (at' M i)
  --> p : tm_np (egR_H i) = 0 ∨ k < gm_tiles op (u / 4) ∧ 192 ≤ tm_ex (egR_H i) 0 ∧ tm_np (egR_H i) ≤ 4
  --> ⊢ (long)
  by_cases v : u % 4 < 2; /-> v : u % 4 < 2  ⊢ (long) -/ simp [v, sv_lt v]
  --> v : ¬u % 4 < 2  ⊢ (long)
  obtain p | ⟨p, q, np⟩ := p
  --> p : tm_np (egR_H i) = 0  ⊢ (long)
  · split_ifs <;> simp [p, dm _ (u.mod_lt two_pos)]
  --> p : k < gm_tiles op (u / 4);  q : 192 ≤ tm_ex (egR_H i) 0;  np : tm_np (egR_H i) ≤ 4  ⊢ (long)
  have s : sv (u % 4) = (-1) ^ u := by rw [← (sv_two u).1]; congr 1; /-> ⊢ u % 4 = 2 + u % 2 -/ omega
  replace E := E (by simp [s])
  --> E : Encl { H := egR_H, B := egR_B, N := egR_N, D := egR_D, dig := fun k a b => tm_lane (egR_D (k * 128 + (a * 8 + b / 2 + 128))) b, lim := 8388608, word := fun k a j => egR_D (k * 128 % 4294967296 + ((a * 8 % 128 + j) % 128 + 128)) } i (rd_sz b.cls) (rd_sz a.cls) (at' M i)
  --> ⊢ (long)
  have : tm_ex (egR_H i) 0 < 1024 := by unfold tm_ex; /-> ⊢ egR_H i / 65536 % 1024 - 26 * 0 < 1024 -/ omega
  simp only [v, if_false, p, if_true, implies_true, true_and, s]; intro t e
  --> t : ℕ;  e : t = ((egR_B i * 1024 + tm_ex (egR_H i) 0) * 8 + tm_np (egR_H i)) * 2 + u % 2
  --> ⊢ t / 2 % 8 ≤ 4 ∧ ↑((-1) ^ u) * ∑ p ∈ range (tm_np (egR_H i)), tm_value (tm_lane (egR_D ((egR_B i + p) * 128 + (b.pos * 8 + a.pos / 2 + 128))) a.pos) (tm_ex (egR_H i) p) = …
  have : t / 2 % 8 = tm_np (egR_H i) ∧ t / 16384 = egR_B i ∧ t / 16 % 1024 = tm_ex (egR_H i) 0 ∧ t % 2 = u % 2 := by and_intros <;> omega
  push_cast; rw [neg_one_pow_eq_pow_mod_two, neg_one_pow_eq_pow_mod_two t]; simp only [this, np, true_and]; rw [sum_congr rfl fun p w => ?_]
  --> p : ℕ;  w : p ∈ range (tm_np (egR_H i))
  --> ⊢ … = (↑(tm_lane (egR_D (egR_B i * 128 + (b.pos * 8 + 128 + a.pos / 2) + p * 128)) (a.pos % 2) % 268435456) - 134217728) * P (↑(tm_ex (egR_H i) 0) - 26 * ↑p - 512)
  rw [mem_range] at w
  --> w : p < tm_np (egR_H i)
  have d := (E.dig w (b.inn.trans_le C.1.ok.1) (a.inn.trans_le C.2.ok.1)).2.1
  simp only [Nat.reducePow] at d; rw [← Nat.mod_eq_of_lt d, I.value_P, show tm_ex (egR_H i) p = tm_ex (egR_H i) 0 - 26 * p by simp [tm_ex], Nat.cast_sub (by omega)]
  --> d : tm_lane (egR_D ((egR_B i + p) * 128 + (b.pos * 8 + a.pos / 2 + 128))) a.pos < 268435456
  --> ⊢ (↑(tm_lane … a.pos % 268435456) - 2 ^ 27) * P (↑(tm_ex (egR_H i) 0) - ↑(26 * p) - 512) = …
  simp only [tm_lane, Nat.mod_mod, show (egR_B i + p) * 128 + (b.pos * 8 + a.pos / 2 + 128) = egR_B i * 128 + (b.pos * 8 + 128 + a.pos / 2) + p * 128 by ring]; /-> ⊢ (↑((if a.pos % 2 = 0 then egR_D … % 4294967296 else egR_D (egR_B i * 128 + (b.pos * 8 + 128 + a.pos / 2) + p * 128) / 4294967296) % 268435456) - 2 ^ 27) * P (↑(tm_ex (egR_H i) 0) - ↑(26 * p) - 512) = (↑((if a.pos % 2 = 0 then egR_D (egR_B i * 128 + (b.pos * 8 + 128 + a.pos / 2) + p * 128) % 4294967296 else egR_D (egR_B i * 128 + (b.pos * 8 + 128 + a.pos / 2) + p * 128) / 4294967296) % 268435456) - 134217728) * … -/ norm_num

def Has (b : X) (i : ℕ) : Prop := T.z = gm_z b.cls b.pos ∧ i < T.n ∧ gm_col y i % 16 = b.pos ∧ gm_col y i / 16 < T.nB ∧ gm_cls y (gm_col y i / 16) = b.cls
def ρ (a : X) (f k : ℕ) := P (gm_row T.w T.z j ((a.cls * 3 + f) * 32 + k) a.pos / 512 - 257)
def pos (a : X) (f k : ℕ) := let p := T.inv (k * T.ne + (a.cls * 3 + f)); (p / (7 * T.m), p % (7 * T.m), a.pos)
def At (a : X) (f k : ℕ) (p : ℕ × ℕ × ℕ) : Prop := p ∈ T.rows ∧ T.grp (p.1 * (7 * T.m) + p.2.1) = (a.cls * 3 + f) * 32 + k ∧ p.2.2 = a.pos

theorem near (o : op < 3) (l : k < gm_len op) (h : Is 0 (tm% egR) (gm_slot op + k) M) (C : Cell 0 b.cls a.cls f) (B : T.Has b i) (m : gm_mu T.z j a.cls ≠ 0) :
    (Jet.c j (M f b a) ≠ 0 → T.At a f k (T.pos a f k)) ∧ (T.At a f k (T.pos a f k) → |T.q i (T.pos a f k) - T.ρ a f k * T.s i * Jet.c j (M f b a)| ≤ 1) := by
  obtain ⟨z, n, b1, b2, b3⟩ := B; obtain ⟨u, -, v⟩ := T.ok.2.2 i n
  --> z : T.z = gm_z b.cls b.pos;  n : i < T.n;  b1 : gm_col y i % 16 = b.pos;  b2 : gm_col y i / 16 < T.nB
  --> b3 : gm_cls y (gm_col y i / 16) = b.cls;  u : T.len i ≤ T.nch
  --> v : ∀ c < T.len i, 0 < T.start c ∧ T.own (T.start c + i) = c
  obtain ⟨e, E⟩ := T.entry H o l h C (by have := b.ok; have := b.3.ok; rw [z, gm_z]; omega) m
  --> e : (Jet.c j) (M f b a) ≠ 0 → k < gm_cnt op T.z (↑j) b.cls (a.cls * 3 + ↑f)
  --> E : ∀ (t : ℕ), t = gm_tile op T.z (↑j) b.cls ((a.cls * 3 + ↑f) * 32 + k) → t / 2 % 8 ≤ 4 ∧ (Jet.c j) (M f b a) = (-1) ^ t * ∑ p ∈ range (t / 2 % 8), (↑(tm_lane (egR_D (t / 16384 * 128 + (b.pos * 8 + 128 + a.pos / 2) + p * 128)) (a.pos % 2) % 268435456) - 134217728) * P (↑(t / 16 % 1024) - 26 * ↑p - 512)
  replace e (n0 : Jet.c j (M f b a) ≠ 0) : (T.pos a f k).1 < T.len i ∧ T.At a f k (T.pos a f k) := by
    have l : a.cls * 3 + f < T.ne := by have := a.3.lt; rw [T.ne_eq, en_nc]; /-> this : a.cls < rd_nc  ⊢ a.cls * 3 + ↑f < 3 * rd_nc -/ omega
    have := T.ok.2.1 (gm_col y i / 16 * T.ne + (a.cls * 3 + f)) (by nlinarith only [l, b2]) k
    --> this : k < gm_cnt op T.z (↑j) (gm_cls y ((gm_col y i / 16 * T.ne + (a.cls * 3 + ↑f)) / T.ne)) ((gm_col y i / 16 * T.ne + (a.cls * 3 + ↑f)) % T.ne) → T.found ((gm_col y i / 16 * T.ne + (a.cls * 3 + ↑f)) / T.ne) ((gm_col y i / 16 * T.ne + (a.cls * 3 + ↑f)) % T.ne) k = 1
    simp only [dm _ l, b3] at this
    --> this : k < gm_cnt op T.z (↑j) b.cls (a.cls * 3 + ↑f) → T.found (gm_col y i / 16) (a.cls * 3 + ↑f) k = 1
    obtain ⟨p, q⟩ := passed (this (e n0)) (T.found_eq ..)
    --> p : T.inv (k * T.ne + (a.cls * 3 + ↑f)) < T.chunks (gm_col y i / 16) * (7 * T.m)
    --> q : T.grp (T.inv (k * T.ne + (a.cls * 3 + ↑f))) = (a.cls * 3 + ↑f) * 32 + k
    rw [← T.len_eq, mul_comm (T.len i)] at p; replace p := Nat.div_lt_of_lt_mul p
    --> p : T.inv (k * T.ne + (a.cls * 3 + ↑f)) / (7 * T.m) < T.len i
    exact ⟨p, by simp [rows, pos]; exact ⟨p.trans_le u, Nat.mod_lt _ (by simp [T.m_eq]), a.inn.trans_le a.3.ok.1⟩, by simp only [pos, Nat.div_add_mod', q, and_self]⟩
  refine ⟨(e · |>.2), ?_⟩; generalize T.pos .. = p at e; obtain ⟨c, g, _⟩ := p; rintro ⟨p, G, ⟨⟩⟩
  --> c g : ℕ;  e : (Jet.c j) (M f b a) ≠ 0 → (c, g, a.2).1 < T.len i ∧ T.At a (↑f) k (c, g, a.2)
  --> p : (c, g, a.2) ∈ T.rows
  --> G : T.grp ((c, g, a.2).1 * (7 * T.m) + (c, g, a.2).2.1) = (a.cls * 3 + ↑f) * 32 + k
  --> ⊢ |T.q i (c, g, a.2) - T.ρ a (↑f) k * T.s i * (Jet.c j) (M f b a)| ≤ 1
  rw [q]; split_ifs with w; swap; /-> w : ¬(c, g, a.2).1 < T.len i  ⊢ |0 - T.ρ a (↑f) k * T.s i * (Jet.c j) (M f b a)| ≤ 1 -/ simp [not_imp_comm.1 (e · |>.1) w]
  --> w : (c, g, a.2).1 < T.len i
  --> ⊢ |↑(T.x (T.start (c, g, a.2).1 + i) (c, g, a.2).2.1 (c, g, a.2).2.2) - 536870912 - …| ≤ 1
  have lt := abs_lt_of_sq_lt_sq' (T.q_lt n p) (by simp)
  --> lt : -536870912 < T.q i (c, g, a.2) ∧ T.q i (c, g, a.2) < 536870912
  simp [rows] at p; obtain ⟨v, V⟩ := v c w
  --> p : c < T.nch ∧ g < 7 * T.m ∧ a.2 < 16;  v : 0 < T.start c;  V : T.own (T.start c + i) = c
  have N : c * (7 * T.m) + g < T.N := by rw [T.N_eq]; /-> ⊢ c * (7 * T.m) + g < T.nch * (7 * T.m) -/ nlinarith only [p.1, p.2.1]
  have S (e) (l : e < 4) := dm (T.start c + i) l
  --> S : ∀ e < 4, ((T.start c + i) * 4 + e) / 4 = T.start c + i ∧ ((T.start c + i) * 4 + e) % 4 = e
  have S0 := S 0 four_pos; rw [add_zero] at S0; dsimp only at G w ⊢
  --> G : T.grp (c * (7 * T.m) + g) = (a.cls * 3 + ↑f) * 32 + k;  w : c < T.len i
  --> S0 : (T.start c + i) * 4 / 4 = T.start c + i ∧ (T.start c + i) * 4 % 4 = 0
  --> ⊢ |↑(T.x (T.start c + i) g a.2) - 536870912 - T.ρ a (↑f) k * T.s i * (Jet.c j) (M f b a)| ≤ 1
  obtain ⟨np, E⟩ := E _ rfl
  --> np : gm_tile op T.z (↑j) b.cls ((a.cls * 3 + ↑f) * 32 + k) / 2 % 8 ≤ 4
  --> E : (Jet.c j) (M f b a) = (-1) ^ … * ∑ p ∈ range (gm_tile op T.z (↑j) b.cls ((a.cls * 3 + ↑f) * 32 + k) / 2 % 8), (↑(tm_lane (egR_D (gm_tile op T.z (↑j) b.cls ((a.cls * 3 + ↑f) * 32 + k) / 16384 * 128 + (b.pos * 8 + 128 + a.pos / 2) + p * 128)) (a.pos % 2) % 268435456) - 134217728) * P (↑(gm_tile op T.z (↑j) b.cls ((a.cls * 3 + ↑f) * 32 + k) / 16 % 1024) - 26 * ↑p - 512)
  have x := x.eq_1 T (T.start c + i) g a.pos
  simp only [T.slab_eq, S, S0, Nat.reduceLT, Nat.reduceEqDiff, if_true, V, Nat.add_sub_cancel_left, b1, add_assoc (_ * T.N), T.tile_eq, dm _ N, b3, G, show T.start c + i ≠ 0 by omega, if_false, T.row_eq, dm _ p.2.2,
    show 16 * (c * (7 * T.m)) + 2 * (g * 8 + a.pos / 2) + a.pos % 2 = (c * (7 * T.m) + g) * 16 + a.pos by omega] at x
  generalize gm_tile .. = t at np E x
  --> t : ℕ;  np : t / 2 % 8 ≤ 4
  --> E : (Jet.c j) (M f b a) = (-1) ^ t * ∑ p ∈ range (t / 2 % 8), (↑(tm_lane (egR_D (t / 16384 * 128 + (b.pos * 8 + 128 + a.pos / 2) + p * 128)) (a.pos % 2) % 268435456) - 134217728) * P (↑(t / 16 % 1024) - 26 * ↑p - 512)
  --> x : T.x (T.start c + i) g a.pos = lane t (t / 2 % 8) (∑ x ∈ range (t / 2 % 8 % 8), term (tm_lane (egR_D (t / 16384 * 128 + (b.pos * 8 + 128 + a.pos / 2) + x * 128)) (a.pos % 2) % 268435456) (t / 16 % 1024 * 512 + T.key i % 65536 * 8 + gm_row T.w T.z (↑j) ((a.cls * 3 + ↑f) * 32 + k) a.2 - 640000 - 13312 * x))
  replace x := lane_near H np (x.trans (by with_reducible rfl)) (by simp only [q, w, if_true] at lt; rify; /-> lt : -536870912 < ↑(T.x (T.start c + i) g a.2) - 536870912 ∧ ↑(T.x (T.start c + i) g a.2) - 536870912 < 536870912  ⊢ 0 < ↑(T.x (T.start c + i) g a.pos) ∧ ↑(T.x (T.start c + i) g a.pos) < 1073741824 -/ constructor <;> linarith only [lt.1, lt.2])
  --> x : |↑(T.x (T.start c + i) g a.pos) - 536870912 - ((-1) ^ t * ∑ p ∈ range (t / 2 % 8), (↑(tm_lane (egR_D (… + p * 128)) (a.pos % 2) % 268435456) - 134217728) * P ((↑(… + …) - ↑(640000 + 13312 * p)) / 512 - 1)) / 1073741824| ≤ 1
  refine le_of_eq_of_le (congrArg abs (sub_right_inj.2 ?_)) x
  --> ⊢ … = ((-1) ^ t * ∑ p ∈ range (t / 2 % 8), (↑(tm_lane (egR_D (t / 16384 * 128 + (b.pos * 8 + 128 + a.pos / 2) + p * 128)) (a.pos % 2) % 268435456) - 134217728) * P ((↑(t / 16 % 1024 * 512 + T.key i % 65536 * 8 + gm_row T.w T.z (↑j) ((a.cls * 3 + ↑f) * 32 + k) a.2) - ↑(640000 + 13312 * p)) / 512 - 1)) / 1073741824
  simp only [E, mul_sum, sum_div, ρ, s, tm_mag, I.P_exp]; refine sum_congr rfl fun p _ => ?_
  --> p : ℕ;  x✝ : p ∈ range (t / 2 % 8)
  --> ⊢ P (↑(gm_row T.w T.z (↑j) ((a.cls * 3 + ↑f) * 32 + k) a.pos) / 512 - 257) * P (↑(T.key i % 65536) / 64 - 512) * ((-1) ^ t * (… * P (↑(t / 16 % 1024) - 26 * ↑p - 512))) = (-1) ^ t * ((↑(tm_lane (egR_D (t / 16384 * 128 + (b.pos * 8 + 128 + a.pos / 2) + p * 128)) (a.pos % 2) % 268435456) - 134217728) * …) / 1073741824
  have (x y a b c d : ℝ) (e : d = a + b + c + (30 : ℕ)) : P a * P b * (x * (y * P c)) = x * (y * P d) / 1073741824 := by simp only [e, I.P_add, I.P_nat]; /-> ⊢ P a * P b * (x * (y * P c)) = x * (y * (P a * P b * P c * 2 ^ 30)) / 1073741824 -/ ring
  apply this; push_cast; /-> ⊢ (↑(t / 16 % 1024) * 512 + ↑(T.key i % 65536) * 8 + ↑(gm_row T.w T.z (↑j) ((a.cls * 3 + ↑f) * 32 + k) a.2) - (640000 + 13312 * ↑p)) / 512 - 1 = … - 257 + (↑(T.key i % 65536) / 64 - 512) + (↑(t / 16 % 1024) - 26 * ↑p - 512) + 30 -/ ring

end Task
end
end Gm
end

section -- Gm.Main
/-! The Gram bounds. -/
namespace Gm
noncomputable section
open Numerics Finset Eng
open Tm hiding fro
open Red hiding St
open Tm.I (P)
set_option maxHeartbeats 400000

theorem reindex {n} (c : X) {x : X → ℝ} {R : X → ℕ → Prop} (h : ∀ b, x b ≠ 0 → ∃ i < n, R b i) (inj : ∀ a b i, R a i → R b i → a = b) :
    ∃ (b : ℕ → X) (v : ℕ → ℝ), (∀ i, v i ≠ 0 → x (b i) ≠ 0 ∧ R (b i) i) ∧ ∀ m (F : X → ℝ), ∑ b, F b * x b ^ (m + 1) = ∑ i ∈ range n, F (b i) * v i ^ (m + 1) := by
  choose! I l r using h
  --> I : X → ℕ;  l : ∀ (b : X), x b ≠ 0 → I b < n;  r : ∀ (b : X), x b ≠ 0 → R b (I b)
  have (i : ℕ) : ∃ b v, (v ≠ 0 → x b ≠ 0 ∧ I b = i) ∧ ∀ a, x a ≠ 0 → I a = i → b = a ∧ v = x a := by
    obtain ⟨a, e⟩ | e := em (∃ a, x a ≠ 0 ∧ I a = i); /-> a : X;  e : x a ≠ 0 ∧ I a = i -/ exacts [⟨a, x a, by grind⟩, ⟨c, 0, by grind⟩]
  choose b v p q using this; /-> b : ℕ → X;  v : ℕ → ℝ;  p : ∀ (i : ℕ), v i ≠ 0 → x (b i) ≠ 0 ∧ I (b i) = i;  q : ∀ (i : ℕ) (a : X), x a ≠ 0 → I a = i → b i = a ∧ v i = x a -/ refine ⟨b, v, by grind, fun m F => sum_bij_ne_zero (fun a _ _ => I a) ?_ ?_ ?_ ?_⟩ <;> simp <;> grind

variable [ok' : Ok2] (H : Gm.Num.Facts) {op y r g K : ℕ} {j : Fin 4} {M : Ten X X} {a c : X} {x : X → ℝ}

def cost (g : ℕ) (j : Fin 4) (y : Sec) (a : X) (k : ℕ) (f : Fin 3) : ℝ := cg (spin a) y.1 f * W g a (dg j k f y a)
def energy (g K : ℕ) (M : Ten X X) (j : Fin 4) (y : Sec) (x : X → ℝ) (a : X) := ∑ k ∈ range K, ∑ f, cost g j y a k f * (∑ b, Jet.c j (M k f b a) * x b) ^ 2
def psi (op r j : ℕ) (b : X) := lc_psi (7 + op) r (min (Lc.no b) lc_nx) ((j + 1) / 2) ^ 2

theorem energy_bar (l : g < en_ng) (h : ∀ k < K, Mir (M k)) : energy g K M (sw j) (sec (bar c)) (fun b => eps (bar b) * x (bar b)) (bar a) = energy g K M j (sec c) x a := by
  unfold energy; congr! 3 with k m f
  --> k : ℕ;  m : k ∈ range K;  f : Fin 3;  a✝ : f ∈ univ
  --> ⊢ cost g (sw j) (sec (bar c)) (bar a) k f = cost g j (sec c) a k f
  simp [cost, W_bar l, sec, dg, show ∀ y : Sec, chg y = y.2 from fun _ => rfl]; left; congr 3; /-> ⊢ (-chg c + chg a + Q j).natAbs = (chg c - chg a - Q j).natAbs -/ omega
  --> k : ℕ;  m : k ∈ range K;  f : Fin 3;  a✝ : f ∈ univ
  --> ⊢ (∑ b, (Jet.c (sw j)) (M k f b (bar a)) * (fun b => eps (bar b) * x (bar b)) b) ^ 2 = (∑ b, (Jet.c j) (M k f b a) * x b) ^ 2
  rw [← bar_bar.bijective.sum_comp, ← one_mul (_ ^ 2), ← eps_sq a, ← mul_pow, mul_sum]; congr! 2 with b
  --> b : X;  a✝ : b ∈ univ
  --> ⊢ eps a * ((Jet.c (sw j)) (M k f (bar b) (bar a)) * (fun b => eps (bar b) * x (bar b)) (bar b)) = (Jet.c j) (M k f b a) * x b
  simp only [mir_iff.1 (h k (mem_range.1 m)), bar_bar b, sw_eq]; ring_nf; /-> ⊢ eps a ^ 2 * eps b ^ 2 * (Jet.c j) (M k f b a) * x b = (Jet.c j) (M k f b a) * x b -/ simp [eps_sq]
theorem z_eq (c : X) : gm_z c.cls c.pos / 128 = rd_sp c.cls ∧ gm_z c.cls c.pos % 128 = rd_chg c.cls c.pos := dm _ (by have := c.ok; have := c.3.ok; /-> this✝ : en_lo c.cls ≤ rd_chg c.cls c.pos ∧ rd_chg c.cls c.pos ≤ en_lo c.cls + en_wd c.cls;  this : rd_sz c.cls ≤ 16 ∧ en_ty c.cls < 30 ∧ en_ty c.cls / 5 = rd_sp c.cls ∧ 38 ≤ en_lo c.cls ∧ en_lo c.cls + en_wd c.cls ≤ 100 ∧ 2 * en_wd c.cls < en_W ∧ max (en_step (en_zone c.cls)) (en_wid (rd_sp c.cls)) ≤ 1048576  ⊢ rd_chg c.cls c.pos < 128 -/ omega)

include H
theorem has (b : X) (h : 64 ≤ rd_chg b.cls b.pos) : letI z := gm_z b.cls b.pos; gm_has (gm_sec z) z b.cls b.pos (gm_col (gm_sec z) (gm_idx b.cls b.pos)) = 1 := by
  simpa only [St.dm, St.ch, h.not_gt, b.inn.not_ge, false_or] using H.2.1 (b.cls * 16 + b.pos) (Nat.lt_mul_of_div_lt (b.dm.1.trans_lt b.3.lt) (by simp))
theorem Task.cost_le (T : Task op j y r) (z : T.z = gm_z c.cls c.pos) {k f} (l : k < 32) : gm_mu T.z j a.cls * cost T.w j (sec c) a k f ≤ T.ρ a f k ^ 2 := by
  have : gm_row T.w T.z j ((a.cls * 3 + f) * 32 + k) a.pos = en_wk T.w a.no (dg j k f (sec c) a) + gm_lg (gm_mu T.z j a.cls * if f = 1 then spin a + 1 else 1) := by
    simp only [gm_row, dm _ l, dm _ f.2, z, Gm.z_eq, St.ch, dg, Q_eq, show chg (sec c) = chg c from rfl, chg_eq, Fin.ext_iff]; congr 2; /-> ⊢ rd_chg c.cls c.pos + ↑j / 2 - (rd_chg a.cls a.pos + ↑j % 2) + (rd_chg a.cls a.pos + ↑j % 2 - (rd_chg c.cls c.pos + ↑j / 2)) + (2 * k + ↑f) = (↑(rd_chg c.cls c.pos) - 64 - (↑(rd_chg a.cls a.pos) - 64) - (↑↑j % 2 - ↑↑j / 2)).natAbs + 2 * k + ↑f -/ omega
  grw [ρ, this, cost, W, Eng.P_eq, show cg (spin a) _ f ≤ if f = 1 then spin a + 1 else 1 by rw [cg]; split <;> omega, ← mul_assoc, ← Nat.cast_mul]
  --> ⊢ ↑(gm_mu T.z (↑j) a.cls * if f = 1 then spin a + 1 else 1) * 2 ^ (↑(en_wk T.w (St.no a) (dg j k f (sec c) a)) / 256 - 512) ≤ P (↑(en_wk T.w (St.no a) (dg j k f (sec c) a) + gm_lg (gm_mu T.z (↑j) a.cls * if f = 1 then spin a + 1 else 1)) / 512 - 257) ^ 2
  clear this; generalize e : gm_mu .. * _ = m, en_wk .. = w
  --> m w : ℕ;  e : (gm_mu T.z (↑j) a.cls * if f = 1 then spin a + 1 else 1) = m
  --> ⊢ ↑m * 2 ^ (↑w / 256 - 512) ≤ P (↑(w + gm_lg m) / 512 - 257) ^ 2
  have : m ≤ 2 * 6 := by have := a.3.ok; rw [← e, gm_mu, spin_eq]; /-> this : rd_sz a.cls ≤ 16 ∧ en_ty a.cls < 30 ∧ en_ty a.cls / 5 = rd_sp a.cls ∧ 38 ≤ en_lo a.cls ∧ en_lo a.cls + en_wd a.cls ≤ 100 ∧ 2 * en_wd a.cls < en_W ∧ max (en_step (en_zone a.cls)) (en_wid (rd_sp a.cls)) ≤ 1048576  ⊢ ((if gm_sym T.z ↑j = 0 ∨ a.cls = en_bar a.cls then 1 else if a.cls < en_bar a.cls then 2 else 0) * if f = 1 then rd_sp a.cls + 1 else 1) ≤ 2 * 6 -/ split_ifs <;> omega
  have := (H.1.2 m (by omega)).2.resolve_left this.not_gt
  --> this : ↑(4 * m) ^ 256 ≤ 2 ^ gm_lg m
  have : m ≤ P (gm_lg m / 256) / P (2 : ℕ) := by
    rw [le_div_iff₀' (I.P_pos _)]; refine le_of_pow_le_pow_left₀ (n := 256) (by simp) (I.P_pos _).le ?_
    --> ⊢ (P ↑2 * ↑m) ^ 256 ≤ P (↑(gm_lg m) / 256) ^ 256
    rw [I.P_nat, sq, P, ← Real.rpow_mul_natCast zero_le_two]; norm_num at this ⊢; /-> this : (4 * ↑m) ^ 256 ≤ 2 ^ gm_lg m  ⊢ (4 * ↑m) ^ 256 ≤ 2 ^ gm_lg m -/ exact this
  grw [this]; simp only [P, sq, ← Real.rpow_add two_pos, ← Real.rpow_sub two_pos]; apply I.P_le; push_cast; /-> ⊢ ↑(gm_lg m) / 256 - 2 + (↑w / 256 - 512) ≤ (↑w + ↑(gm_lg m)) / 512 - 257 + ((↑w + ↑(gm_lg m)) / 512 - 257) -/ linarith only

variable (o : op < 3) (h : ∀ k < gm_len op, Is 0 (tm% egR) (gm_slot op + k) (M k))
include o h

theorem Task.core (T : Task op j y r) (z : T.z = gm_z c.cls c.pos) {b : ℕ → X} {v : ℕ → ℝ} {e} (B : ∀ i, v i ≠ 0 → T.Has (b i) i ∧ (gm_sym T.z j = 1 → en_odd (b i).cls % 2 = e)) :
    ∑ t ∈ univ ×ˢ range (gm_len op) ×ˢ univ, gm_mu T.z j (t.1 : X).cls * cost T.w j (sec c) t.1 t.2.1 t.2.2 * (∑ i ∈ range T.n, Jet.c j (M t.2.1 t.2.2 (b i) t.1) * v i) ^ 2
      ≤ ∑ i ∈ range T.n, psi op r j (b i) * v i ^ 2 := by
  have K : gm_len op < 32 := by have := H.2.2.1.1; unfold gm_len; /-> this : rd_K < 32  ⊢ (if op < 2 then 1 else rd_K) < 32 -/ split <;> omega
  obtain ⟨u, rfl⟩ : ∃ u, v = T.s * u := ⟨v / T.s, by ext; /-> ⊢ v x✝ = (T.s * (v / T.s)) x✝ -/ simp [s, tm_mag, mul_div_cancel₀]⟩
  --> ⊢ ∑ t ∈ univ ×ˢ range (gm_len op) ×ˢ univ, … * (∑ i ∈ range T.n, (Jet.c j) (M t.2.1 t.2.2 (b i) t.1) * (T.s * u) i) ^ 2 ≤ ∑ i ∈ range T.n, psi op r (↑j) (b i) * (T.s * u) i ^ 2
  replace B (i) (n : u i ≠ 0) := B i (mul_ne_zero (Real.exp_ne_zero _) n)
  --> B : ∀ (i : ℕ), u i ≠ 0 → T.Has (b i) i ∧ (gm_sym T.z ↑j = 1 → en_odd (b i).cls % 2 = e)
  obtain ⟨D, R⟩ := T.rounded (u := u) fun a b n => (T.both_eq ..).trans (if_neg (by
    --> B : ∀ (i : ℕ), u i ≠ 0 → T.Has (b✝ i) i ∧ (gm_sym T.z ↑j = 1 → en_odd (b✝ i).cls % 2 = e);  a b : ℕ
    --> n : u a * u b ≠ 0
    --> ⊢ ¬(gm_sym T.z ↑j = 1 ∧ en_odd (gm_cls y (gm_col y a / 16)) % 2 ≠ en_odd (gm_cls y (gm_col y b / 16)) % 2)
    obtain ⟨a, p⟩ := B a (left_ne_zero_of_mul n); obtain ⟨b, q⟩ := B b (right_ne_zero_of_mul n); rw [a.2.2.2.2, b.2.2.2.2]; /-> B : ∀ (i : ℕ), u i ≠ 0 → T.Has (b✝¹ i) i ∧ (gm_sym T.z ↑j = 1 → en_odd (b✝¹ i).cls % 2 = e);  n : u a✝ * u b✝ ≠ 0;  a : T.Has (b✝¹ a✝) a✝;  p : gm_sym T.z ↑j = 1 → en_odd (b✝¹ a✝).cls % 2 = e;  b : T.Has (b✝¹ b✝) b✝;  q : gm_sym T.z ↑j = 1 → en_odd (b✝¹ b✝).cls % 2 = e  ⊢ ¬(gm_sym T.z ↑j = 1 ∧ en_odd (b✝¹ a✝).cls % 2 ≠ en_odd (b✝¹ b✝).cls % 2) -/ omega))
  --> D : ∀ a < T.n, 0 < T.D a
  --> R : ∑ p ∈ T.rows, (∑ a ∈ range T.n, T.q a p * u a) ^ 2 ≤ 65536 * ∑ a ∈ range T.n, ↑(T.D a) * u a ^ 2
  let G (p) := 65537 / 65536 * (∑ a ∈ range T.n, T.q a p * u a) ^ 2 + 65537 * (T.n * ∑ a ∈ range T.n, u a ^ 2)
  trans ∑ p ∈ T.rows, G p; swap
  --> ⊢ ∑ p ∈ T.rows, G p ≤ ∑ i ∈ range T.n, psi op r (↑j) (b i) * (T.s * u) i ^ 2
  · grw [sum_add_distrib, ← mul_sum, R, sum_const, nsmul_eq_mul]; simp only [mul_sum, ← sum_add_distrib]; gcongr with i l
    --> i : ℕ;  l : i ∈ range T.n
    --> ⊢ 65537 / 65536 * (65536 * (↑(T.D i) * u i ^ 2)) + ↑(#T.rows) * (65537 * (↑T.n * u i ^ 2)) ≤ …
    by_cases n : u i = 0; /-> n : u i = 0 -/ simp [n]
    --> n : ¬u i = 0
    rw [mem_range] at l; obtain ⟨-, -, p, -, q⟩ := (B i n).1; have := (T.good.2 i l).2.2
    --> l : i < T.n;  p : gm_col y i % 16 = (b i).pos;  q : gm_cls y (gm_col y i / 16) = (b i).cls
    --> this : ↑(65537 * (T.key i / 65536)) ≤ (lc_psi (7 + op) r (T.no i) ((↑j + 1) / 2) * tm_mag (T.key i % 65536)) ^ 2
    rw [T.no_eq, p, q] at this; rw [Task.D, Nat.cast_sub (Nat.lt_of_sub_pos (D i l)).le]
    --> this : ↑(65537 * (T.key i / 65536)) ≤ (lc_psi (7 + op) r (min (rd_no (b i).cls (b i).pos) lc_nx) ((↑j + 1) / 2) * tm_mag (T.key i % 65536)) ^ 2
    --> ⊢ 65537 / 65536 * (65536 * ((↑(T.key i / 65536) - ↑(16 * T.N * T.n)) * u i ^ 2)) + … ≤ …
    simp [rows, s, T.N_eq, psi, Lc.no] at this ⊢; /-> this : 65537 * ↑(T.key i / 65536) ≤ …  ⊢ 65537 / 65536 * (65536 * ((↑(T.key i / 65536) - 16 * (↑T.nch * (7 * ↑T.m)) * ↑T.n) * u i ^ 2)) + ↑T.nch * (7 * ↑T.m * 16) * (65537 * (↑T.n * u i ^ 2)) ≤ lc_psi (7 + op) r (min (rd_no (b i).cls (b i).pos) lc_nx) ((↑j + 1) / 2) ^ 2 * (tm_mag (T.key i % 65536) * u i) ^ 2 -/ linear_combination u i ^ 2 * this
  --> ⊢ … ≤ ∑ p ∈ T.rows, G p
  have main (s : Finset (X × ℕ × Fin 3)) (F : _ → ℝ) (h : ∀ t ∈ s.filter (F · ≠ 0), t.2.1 < 32 ∧ T.At t.1 t.2.2 t.2.1 (T.pos t.1 t.2.2 t.2.1) ∧ F t ≤ G (T.pos t.1 t.2.2 t.2.1)) :
      ∑ t ∈ s, F t ≤ ∑ p ∈ T.rows, G p := by
    grw [← sum_filter_ne_zero, sum_le_sum (h · · |>.2.2), ← sum_image (f := G) fun a p b q e => ?_]
    --> ⊢ ∑ x ∈ image (fun i => T.pos i.1 (↑i.2.2) i.2.1) ({x ∈ s | F x ≠ 0}), G x ≤ ∑ p ∈ T.rows, G p
    exact sum_le_sum_of_subset_of_nonneg (image_subset_iff.2 (h · · |>.2.1.1)) fun _ _ _ => by positivity
    --> B : ∀ (i : ℕ), u i ≠ 0 → T.Has (b✝ i) i ∧ (gm_sym T.z ↑j = 1 → en_odd (b✝ i).cls % 2 = e✝)
    --> a : X × ℕ × Fin 3;  p : a ∈ ↑({x ∈ s | F x ≠ 0});  b : X × ℕ × Fin 3;  q : b ∈ ↑({x ∈ s | F x ≠ 0})
    --> e : T.pos a.1 (↑a.2.2) a.2.1 = T.pos b.1 (↑b.2.2) b.2.1  ⊢ a = b
    obtain ⟨_, ⟨-, p, x⟩, -⟩ := h a p; obtain ⟨_, ⟨-, q, y⟩, -⟩ := h b q; simp only [e] at p x; /-> T : Task op (↑j) y✝ r;  left✝¹ : a.2.1 < 32;  left✝ : b.2.1 < 32;  q : T.grp ((T.pos b.1 (↑b.2.2) b.2.1).1 * (7 * T.m) + (T.pos b.1 (↑b.2.2) b.2.1).2.1) = (b.1.cls * 3 + ↑b.2.2) * 32 + b.2.1;  y : (T.pos b.1 (↑b.2.2) b.2.1).2.2 = b.1.pos;  p : T.grp ((T.pos b.1 (↑b.2.2) b.2.1).1 * (7 * T.m) + (T.pos b.1 (↑b.2.2) b.2.1).2.1) = (a.1.cls * 3 + ↑a.2.2) * 32 + a.2.1;  x : (T.pos b.1 (↑b.2.2) b.2.1).2.2 = a.1.pos -/ ext <;> omega
  apply main; rintro ⟨a, k, f⟩ t; clear main R D
  --> a : X;  k : ℕ;  f : Fin 3
  --> t : (a, k, f) ∈ {x ∈ univ ×ˢ range (gm_len op) ×ˢ univ | ↑(gm_mu T.z (↑j) x.1.cls) * cost T.w j (sec c) x.1 x.2.1 x.2.2 * (∑ i ∈ range T.n, (Jet.c j) (M x.2.1 x.2.2 (b i) x.1) * (T.s * u) i) ^ 2 ≠ 0}
  --> ⊢ (a, k, f).2.1 < 32 ∧ T.At (a, k, f).1 ↑(a, k, f).2.2 (a, k, f).2.1 (T.pos (a, k, f).1 ↑(a, k, f).2.2 (a, k, f).2.1) ∧ ↑(gm_mu T.z ↑j (a, k, f).1.cls) * cost T.w j (sec c) (a, k, f).1 (a, k, f).2.1 (a, k, f).2.2 * (∑ i ∈ range T.n, (Jet.c j) (M (a, k, f).2.1 (a, k, f).2.2 (b i) (a, k, f).1) * (T.s * u) i) ^ 2 ≤ G (T.pos (a, k, f).1 ↑(a, k, f).2.2 (a, k, f).2.1)
  obtain ⟨l, ⟨m, C, -⟩, n⟩ := by simpa [cost, -Pi.mul_apply] using t
  --> l : k < gm_len op;  n : ¬∑ x ∈ range T.n, (Jet.c j) (M k f (b x) a) * (T.s * u) x = 0
  --> m : ¬gm_mu T.z (↑j) a.cls = 0;  C : ¬cg (spin a) (sec c).1 f = 0
  replace C : Red.ok (spin c) (spin a) f := (ok_comm ..).1 (by_contra fun n => C (if_neg n))
  have N (i) (n : u i ≠ 0) := T.near H (f := f) o l (h k l) ⟨(b i).3, a.3, by rwa [← (Gm.z_eq _).1, ← (B i n).1.1, z, (Gm.z_eq _).1]⟩ (B i n).1 m
  --> N : ∀ (i : ℕ), u i ≠ 0 → ((Jet.c j) (M k f (b i) a) ≠ 0 → T.At a (↑f) k (T.pos a (↑f) k)) ∧ (T.At a (↑f) k (T.pos a (↑f) k) → |T.q i (T.pos a (↑f) k) - T.ρ a (↑f) k * T.s i * (Jet.c j) (M k f (b i) a)| ≤ 1)
  obtain ⟨i, -, n⟩ := exists_ne_zero_of_sum_ne_zero n; simp at n
  --> i : ℕ;  n : ¬(Jet.c j) (M k f (b i) a) = 0 ∧ ¬T.s i = 0 ∧ ¬u i = 0
  have A := (N i n.2.2).1 n.1
  --> A : T.At a (↑f) k (T.pos a (↑f) k)
  refine ⟨l.trans K, A, ?_⟩; dsimp only [G]; grw [T.cost_le H z (l.trans K)]
  --> ⊢ T.ρ a (↑f) k ^ 2 * (∑ i ∈ range T.n, (Jet.c j) (M k f (b i) a) * (T.s * u) i) ^ 2 ≤ 65537 / 65536 * (∑ a_1 ∈ range T.n, T.q a_1 (T.pos a (↑f) k) * u a_1) ^ 2 + 65537 * (↑T.n * ∑ a ∈ range T.n, u a ^ 2)
  have : (∑ i ∈ range T.n, (T.q i (T.pos a f k) * u i - T.ρ a f k * (Jet.c j (M k f (b i) a) * (T.s * u) i))) ^ 2 ≤ T.n * ∑ i ∈ range T.n, u i ^ 2 := by
    grw [sq_sum_le_card_mul_sum_sq, card_range]; gcongr 2 with i
    --> n : ¬(Jet.c j) (M k f (b i✝) a) = 0 ∧ ¬T.s i✝ = 0 ∧ ¬u i✝ = 0;  a✝ : i ∈ range T.n
    --> ⊢ (T.q i (T.pos a (↑f) k) * u i - T.ρ a (↑f) k * ((Jet.c j) (M k f (b i) a) * (T.s * u) i)) ^ 2 ≤ u i ^ 2
    by_cases n : u i = 0; simp [n]
    --> n : ¬u i = 0
    rw [Pi.mul_apply]; /-> ⊢ (T.q i (T.pos a (↑f) k) * u i - T.ρ a (↑f) k * ((Jet.c j) (M k f (b i) a) * (T.s i * u i))) ^ 2 ≤ u i ^ 2 -/ linear_combination u i ^ 2 * (sq_le_one_iff_abs_le_one _).2 ((N i n).2 A)
  grw [← this, sum_sub_distrib, ← mul_sum, ← mul_pow]
  --> ⊢ (T.ρ a (↑f) k * ∑ i ∈ range T.n, …) ^ 2 ≤ … + 65537 * (∑ x ∈ range T.n, T.q x (T.pos a (↑f) k) * u x - T.ρ a (↑f) k * ∑ i ∈ range T.n, (Jet.c j) (M k f (b i) a) * (T.s * u) i) ^ 2
  exact (fun x y => by linarith only [sq_nonneg (x + 65536 * (x - y))] : ∀ x y : ℝ, y ^ 2 ≤ 65537 / 65536 * x ^ 2 + 65537 * (x - y) ^ 2) _ _

theorem half (hr : r < gm_nr op) (hc : 0 ≤ chg c ∧ (chg c = 0 → j ≠ 2)) {e} (hx : ∀ b, x b ≠ 0 → sec b = sec c ∧ (gm_sym (gm_z c.cls c.pos) j = 1 → en_odd b.cls % 2 = e)) :
    lc_row (7 + op) r < en_ng ∧ ∑ a, gm_mu (gm_z c.cls c.pos) j a.cls * energy (lc_row (7 + op) r) (gm_len op) M j (sec c) x a ≤ ∑ b, psi op r j b * x b ^ 2 := by
  obtain ⟨y, Y⟩ : ∃ y, gm_sec (gm_z c.cls c.pos) = y := ⟨_, rfl⟩
  have F (b : X) (e : sec b = sec c) : y < gm_ny ∧ gm_of y = gm_z c.cls c.pos ∧ ∀ T : Task op j y r, ∃ i < T.n, T.Has b i := by
    simp [sec, spin_eq, chg_eq] at e hc; have z : gm_z b.cls b.pos = gm_z c.cls c.pos := by simp only [gm_z, e]
    --> e : rd_sp b.cls = rd_sp c.cls ∧ rd_chg b.cls b.pos = rd_chg c.cls c.pos
    --> hc : 64 ≤ rd_chg c.cls c.pos ∧ (↑(rd_chg c.cls c.pos) - 64 = 0 → ¬j = 2)
    have := is_one (has H b (by omega)); rw [z, Y] at this
    --> this : y < gm_ny ∧ gm_of y = gm_z c.cls c.pos ∧ gm_idx b.cls b.pos < gm_dim y ∧ gm_col y (gm_idx b.cls b.pos) % 16 = b.pos ∧ gm_col y (gm_idx b.cls b.pos) / 16 < gm_nB y ∧ gm_cls y (gm_col y (gm_idx b.cls b.pos) / 16) = b.cls ∧ (rd_chg b.cls b.pos ≠ 64 ∨ en_bar b.cls = b.cls)
    exact ⟨this.1, this.2.1, fun T => ⟨gm_idx b.cls b.pos, by simp only [Task.Has, T.z_eq, T.n_eq, T.nB_eq, z, this, and_self]⟩⟩
  obtain ⟨l, z, -⟩ := F c rfl
  --> l : y < gm_ny;  z : gm_of y = gm_z c.cls c.pos
  have t := H.2.2.2.1 (((2 - op) * 4 + j) * gm_ny + y) (by nlinarith only [l, show (2 - op) * 4 + j ≤ 11 by omega])
  --> t : gm_of ((((2 - op) * 4 + ↑j) * gm_ny + y) % gm_ny) % 128 = 64 ∧ (((2 - op) * 4 + ↑j) * gm_ny + y) / gm_ny % 4 = 2 ∨ gm_task (2 - (((2 - op) * 4 + ↑j) * gm_ny + y) / gm_ny / 4) ((((2 - op) * 4 + ↑j) * gm_ny + y) / gm_ny % 4) ((((2 - op) * 4 + ↑j) * gm_ny + y) % gm_ny) = 1
  simp only [dm _ l, dm _ j.2, z, z_eq, show 2 - (2 - op) = op by omega] at t
  --> t : rd_chg c.cls c.pos = 64 ∧ ↑j = 2 ∨ gm_task op (↑j) y = 1
  obtain ⟨T⟩ := task (t.resolve_left (by rw [chg_eq] at hc; omega)) hr
  --> T : Task op (↑j) y r
  obtain ⟨b, v, B, S⟩ := reindex c (fun b n => (F b (hx b n).1).2.2 T) fun a b i p q => St.ext (p.2.2.2.2 ▸ q.2.2.2.2) (p.2.2.1 ▸ q.2.2.1)
  --> b : ℕ → X;  v : ℕ → ℝ;  B : ∀ (i : ℕ), v i ≠ 0 → x (b i) ≠ 0 ∧ T.Has (b i) i
  --> S : ∀ (m : ℕ) (F : X → ℝ), ∑ b, F b * x b ^ (m + 1) = ∑ i ∈ range T.n, F (b i) * v i ^ (m + 1)
  have U := S 0; simp only [zero_add, pow_one] at U; rw [← T.z_eq] at z; rw [← z] at hx ⊢
  --> hx : ∀ (b : X), x b ≠ 0 → sec b = sec c ∧ (gm_sym T.z ↑j = 1 → en_odd b.cls % 2 = e)
  --> z : T.z = gm_z c.cls c.pos;  U : ∀ (F : X → ℝ), ∑ x_1, F x_1 * x x_1 = ∑ x ∈ range T.n, F (b x) * v x
  --> ⊢ lc_row (7 + op) r < en_ng ∧ ∑ a, ↑(gm_mu T.z (↑j) a.cls) * … ≤ ∑ b, psi op r (↑j) b * x b ^ 2
  simpa only [energy, U, S 1, sum_product, ← T.w_eq, T.good.1, true_and, mul_assoc, ← mul_sum] using T.core H o h z fun i n => ⟨(B i n).2, (hx _ (B i n).1).2⟩

theorem full (hr : r < gm_nr op) (hx : ∀ b, x b ≠ 0 → sec b = sec c) :
    lc_row (7 + op) r < en_ng ∧ ∑ a, energy (lc_row (7 + op) r) (gm_len op) M j (sec c) x a ≤ ∑ b, psi op r j b * x b ^ 2 := by
  have S (F : X → ℝ) := bar_bar.bijective.sum_comp F
  --> S : ∀ (F : X → ℝ), ∑ i, F (bar i) = ∑ i, F i
  have m (k l) := (h k l).mir
  --> m : ∀ k < gm_len op, Mir (M k)
  have J := (by decide : ∀ j, ((sw j).1 + 1) / 2 = (j + 1) / 2 ∧ (j = 2 → sw j ≠ 2)) j
  --> J : (↑(sw j) + 1) / 2 = (↑j + 1) / 2 ∧ (j = 2 → sw j ≠ 2)
  wlog hc : 0 ≤ chg c ∧ (chg c = 0 → j ≠ 2) generalizing x c j
  --> this : ∀ {j : Fin 4} {c : X} {x : X → ℝ}, (∀ (b : X), x b ≠ 0 → sec b = sec c) → (↑(sw j) + 1) / 2 = (↑j + 1) / 2 ∧ (j = 2 → sw j ≠ 2) → 0 ≤ chg c ∧ (chg c = 0 → j ≠ 2) → lc_row (7 + op) r < en_ng ∧ ∑ a, energy (lc_row (7 + op) r) (gm_len op) M j (sec c) x a ≤ ∑ b, psi op r (↑j) b * x b ^ 2
  --> hc : ¬(0 ≤ chg c ∧ (chg c = 0 → j ≠ 2))
  · obtain ⟨l, e⟩ := @this (sw j) (bar c) (fun b => eps (bar b) * x (bar b)) (fun b n => by simpa [sec, neg_eq_iff_eq_neg] using hx _ (right_ne_zero_of_mul n)) (by simp; omega) (by simp; /-> ⊢ chg c ≤ 0 ∧ (chg c = 0 → ¬sw j = 2) -/ omega)
    --> l : lc_row (7 + op) r < en_ng
    --> e : ∑ a, energy (lc_row (7 + op) r) (gm_len op) M (sw j) (sec (bar c)) (fun b => eps (bar b) * x (bar b)) a ≤ ∑ b, psi op r (↑(sw j)) b * (eps (bar b) * x (bar b)) ^ 2
    rw [← S, ← S fun b => psi _ _ _ b * _] at e
    --> e : ∑ i, energy (lc_row (7 + op) r) (gm_len op) M (sw j) (sec (bar c)) (fun b => eps (bar b) * x (bar b)) (bar i) ≤ ∑ i, psi op r (↑(sw j)) (bar i) * (eps (bar (bar i)) * x (bar (bar i))) ^ 2
    simpa [energy_bar l m, l, bar_bar _, psi, J, mul_pow, eps_sq, Lc.no, fun a : X => (nth% ok'.ix 4) _ a.3.lt _ a.4] using e
  --> hc : 0 ≤ chg c ∧ (chg c = 0 → j ≠ 2)
  by_cases s : gm_sym (gm_z c.cls c.pos) j = 0
  --> s : gm_sym (gm_z c.cls c.pos) ↑j = 0
  · simpa [gm_mu, s] using half H o h hr hc (x := x) (e := 0) (by simpa [s])
  --> s : ¬gm_sym (gm_z c.cls c.pos) ↑j = 0
  let p (e) (b : X) := if en_odd b.cls % 2 = e then x b else 0
  choose l A using fun e => half H o h hr hc (x := p e) (e := e) (by simp +contextual [p, hx])
  --> l : ∀ (e : ℕ), lc_row (7 + op) r < en_ng
  --> A : ∀ (e : ℕ), ∑ a, ↑(gm_mu (gm_z c.cls c.pos) (↑j) a.cls) * energy (lc_row (7 + op) r) (gm_len op) M j (sec c) (p e) a ≤ ∑ b, psi op r (↑j) b * p e b ^ 2
  simp only [gm_mu, s, false_or] at A; simp [gm_sym, z_eq, Fin.val_inj] at s
  --> A : ∀ (e : ℕ), ∑ x, ↑(if x.cls = en_bar x.cls then 1 else if x.cls < en_bar x.cls then 2 else 0) * energy (lc_row (7 + op) r) (gm_len op) M j (sec c) (p e) x ≤ ∑ b, psi op r (↑j) b * p e b ^ 2
  --> s : rd_chg c.cls c.pos = 64 ∧ sw j = j
  have fix (b) (e : sec b = sec c) : bar b = b := by
    simp [sec, chg_eq] at e; /-> e : spin b = spin c ∧ rd_chg b.cls b.pos = rd_chg c.cls c.pos -/ exact St.ext ((is_one (has H b (by omega))).2.2.2.2.2.2.neg_resolve_left (e.2.trans s.1)) rfl
  have B (a) := energy_bar (l 0) m (j := j) (c := c) (x := x) (a := bar a)
  --> B : ∀ (a : X), energy (lc_row (7 + op) r) (gm_len op) M (sw j) (sec (bar c)) (fun b => eps (bar b) * x (bar b)) (bar (bar a)) = energy (lc_row (7 + op) r) (gm_len op) M j (sec c) x (bar a)
  have odd (b) : eps (bar b) * x (bar b) = p 0 b - p 1 b := by
    by_cases e : bar b = b
    --> e : bar b = b
    · rw [e, eps, neg_one_pow_eq_pow_mod_two]; /-> ⊢ (-1) ^ (en_odd b.cls % 2) * x b = p 0 b - p 1 b -/ obtain e | e := (en_odd b.cls).mod_two_eq_zero_or_one <;> simp only [p, e] <;> simp
    --> e : ¬bar b = b
    have z (b) : bar b ≠ b → x b = 0 := not_imp_comm.1 (fix b <| hx b ·)
    simp [p, z b e, z (bar b) (by rwa [bar_bar b, ne_comm])]
  have even (b) : x b = p 0 b + p 1 b := by obtain e | e := (en_odd b.cls).mod_two_eq_zero_or_one <;> simp only [p, e] <;> simp
  simp only [odd, s, fix c rfl, bar_bar _] at B; refine ⟨l 0, ?_⟩; clear l; generalize lc_row .. = g at A B ⊢
  --> g : ℕ
  --> A : ∀ (e : ℕ), ∑ x, … * energy g (gm_len op) M j (sec c) (p e) x ≤ ∑ b, psi op r (↑j) b * p e b ^ 2
  --> B : ∀ (a : X), energy g (gm_len op) M j (sec c) (fun b => p 0 b - p 1 b) a = energy g (gm_len op) M j (sec c) x (bar a)
  --> ⊢ ∑ a, energy g (gm_len op) M j (sec c) x a ≤ ∑ b, psi op r (↑j) b * x b ^ 2
  set E := energy g (gm_len op) M j (sec c)
  --> ⊢ ∑ a, E x a ≤ ∑ b, psi op r (↑j) b * x b ^ 2
  have par (a) : E (p 0) a + E (p 1) a = E x a / 2 + E x (bar a) / 2 := by
    rw [← B]; simp only [E, energy, sum_div, ← sum_add_distrib, even]; congr! 2; simp only [mul_add, mul_sub, sum_add_distrib, sum_sub_distrib]; ring
  refine (Eq.trans_le ?_ (add_le_add (A 0) (A 1))).trans_eq ?_ <;> simp only [← sum_add_distrib, ← mul_add, par]
  --> ⊢ ∑ a, E x a = ∑ x_1, ↑(if x_1.cls = en_bar x_1.cls then 1 else if x_1.cls < en_bar x_1.cls then 2 else 0) * (E x x_1 / 2 + E x (bar x_1) / 2)
  · simp only [mul_add, sum_add_distrib]; rw [← S fun a => _ * (E x (bar a) / 2), ← sum_add_distrib]; congr! 1 with a
    --> a : X;  a✝ : a ∈ univ
    --> ⊢ E x a = ↑(if a.cls = en_bar a.cls then 1 else if a.cls < en_bar a.cls then 2 else 0) * (E x a / 2) + ↑(if (bar a).cls = en_bar (bar a).cls then 1 else if (bar a).cls < en_bar (bar a).cls then 2 else 0) * (E x (bar (bar a)) / 2)
    simp only [bar_bar a, bar_cls, a.3.mir]; /-> ⊢ E x a = … + ↑(if en_bar a.cls = a.cls then 1 else if en_bar a.cls < a.cls then 2 else 0) * (E x a / 2) -/ split_ifs <;> first | omega | ring
  --> ⊢ ∑ x, psi op r (↑j) x * (p 0 x ^ 2 + p 1 x ^ 2) = ∑ b, psi op r (↑j) b * x b ^ 2
  congr! 2 with b; /-> b : X;  a✝ : b ∈ univ  ⊢ p 0 b ^ 2 + p 1 b ^ 2 = x b ^ 2 -/ obtain e | e := (en_odd b.cls).mod_two_eq_zero_or_one <;> simp only [p, e] <;> simp

omit h in theorem grams (e : ∀ k, adj (M k) = M k)
    (h : ∀ k < if op < 2 then 1 else rd_K, Is 0 (tm% egR) ((if op < 2 then rd_K + 1 - op else 0) + k) (sL (M k))) : Grams (7 + op) (if op < 2 then 1 else rd_K) M := by
  intro r hr j y x hx
  --> r : ℕ;  hr : r ≤ lc_nc (7 + op);  j : Fin 4;  y : Sec;  x : X → ℝ
  --> hx : ∀ (b : X), sec b ≠ y → x b = 0
  --> ⊢ ∑ j_1, ∑ k ∈ range (if op < 2 then 1 else rd_K), ∑ f, ∑ a, ↑(cg (spin a) y.1 f) * solo j (lc_row (7 + op) r) j_1 a (dg j_1 k f a y) * (∑ b, (Jet.c j_1) (M k f a b) * x b) ^ 2 ≤ ∑ b, (fun b => lc_psi (7 + op) r (min (Lc.no b) lc_nx) ((↑j + 1) / 2) ^ 2) b * x b ^ 2
  by_cases! z : ∀ a, x a = 0; /-> z : ∀ (a : X), x a = 0 -/ simp [z]
  --> z : ∃ a, x a ≠ 0
  obtain ⟨c, hc⟩ := z; replace hx (b) := not_imp_comm.1 (hx b); obtain rfl := hx c hc
  --> c : X;  hc : x c ≠ 0;  hx : ∀ (b : X), ¬x b = 0 → sec b = sec c
  --> ⊢ ∑ j_1, ∑ k ∈ range (if op < 2 then 1 else rd_K), ∑ f, ∑ a, ↑(cg (spin a) (sec c).1 f) * solo j (lc_row (7 + op) r) j_1 a (dg j_1 k f a (sec c)) * … ≤ …
  obtain ⟨l, A⟩ := full H o h (j := sw j) (Nat.lt_succ_of_le hr) hx
  --> l : lc_row (7 + op) r < en_ng
  --> A : ∑ a, energy (lc_row (7 + op) r) (gm_len op) (fun k => sL (M k)) (sw j) (sec c) x a ≤ ∑ b, psi op r (↑(sw j)) b * x b ^ 2
  simp only [psi, (by decide : ∀ j, ((sw j).1 + 1) / 2 = (j + 1) / 2)] at A
  --> A : … ≤ ∑ x_1, lc_psi (7 + op) r (min (Lc.no x_1) lc_nx) ((↑j + 1) / 2) ^ 2 * x x_1 ^ 2
  rw [Fintype.sum_eq_single j (by simp +contextual [solo])]; simp only [solo, if_true]
  --> ⊢ ∑ x_1 ∈ range (if op < 2 then 1 else rd_K), ∑ x_2, ∑ x_3, ↑(cg (spin x_3) (sec c).1 x_2) * ww (lc_row (7 + op) r) x_3 (dg j x_1 x_2 x_3 (sec c)) * (∑ b, (Jet.c j) (M x_1 x_2 x_3 b) * x b) ^ 2 ≤ ∑ x_1, lc_psi (7 + op) r (min (Lc.no x_1) lc_nx) ((↑j + 1) / 2) ^ 2 * x x_1 ^ 2
  grw [ww_le l, ← A]; simp only [energy, gm_len, sum_comm (γ := X) (α := ℕ), sum_comm (γ := X) (α := Fin 3)]; gcongr 3 with k _ f _ a
  --> k : ℕ;  a✝² : k ∈ range (if op < 2 then 1 else rd_K);  f : Fin 3;  a✝¹ : f ∈ univ;  a : X
  --> a✝ : a ∈ univ
  --> ⊢ ↑(cg (spin a) (sec c).1 f) * W (lc_row (7 + op) r) a (dg j k f a (sec c)) * (∑ b, (Jet.c j) (M k f a b) * x b) ^ 2 ≤ cost (lc_row (7 + op) r) (sw j) (sec c) a k f * (∑ x_1, (Jet.c (sw j)) (sL (M k) f x_1 a) * x x_1) ^ 2
  rw [cost, dg_swap (c := sec c) (d := a) (by simp), ← tr_sL (e k)]; /-> ⊢ ↑(cg (spin a) (sec c).1 f) * W (lc_row (7 + op) r) a (dg (sw j) k f (sec c) a) * … ≤ ↑(cg (spin a) (sec c).1 f) * W (lc_row (7 + op) r) a (dg (sw j) k f (sec c) a) * (∑ x_1, (Jet.c (sw j)) (tr (sL (M k)) f x_1 a) * x x_1) ^ 2 -/ simp [tr, sL, mul_assoc, ← mul_sum, mul_pow]

end
end Gm
end

section -- Eng.Sketch
/-! Bounding a sum of squared Frobenius norms by random probes. The result is `Sketch.bound`, at the end. -/
namespace Sketch
open MeasureTheory Chance Finset Numerics Real
open scoped BigOperators
noncomputable section

abbrev Ω := Fin 4 → Fin (2097152 ^ 3)
def val (n : Ω) : ℝ := (∑ r, sk_digits (n r) : ℕ) - 12582906
def z (d : Draw) (j : ℕ) : ℝ := sk_z d j - 12582906
def chi (w : ℝ) : ℝ := ∏ i : Fin 21, cos (2 ^ i.val * w)

theorem digits_eq (n : ℕ) : sk_digits n = ∑ i : Fin 3, n / 2097152 ^ i.val % 2097152 := by
  simp [sk_digits, Fin.sum_univ_three]

theorem z_le (d : Draw) (j : ℕ) : sk_z d j ≤ 25165812 :=
  (sum_le_sum (g := fun _ => 6291453) fun i _ => by unfold sk_digits; omega).trans (by simp)

theorem expect_pi {K ι : Type*} [Field K] [CharZero K] [Fintype ι] [DecidableEq ι] {α : ι → Type*}
    [∀ i, Fintype (α i)] (f : ∀ i, α i → K) : 𝔼 w : ∀ i, α i, ∏ i, f i (w i) = ∏ i, 𝔼 a, f i a := by
  simp [expect_eq_sum_div_card, Fintype.prod_sum]

theorem expect_digits (B m : ℕ) (f : Fin m → Fin B → ℂ) (g : Fin (B ^ m) → ℂ)
    (h : ∀ w, g (finFunctionFinEquiv w) = ∑ i, f i (w i)) : 𝔼 n, (g n).exp = ∏ i, 𝔼 a, (f i a).exp := by
  rw [← expect_pi]
  --> ⊢ 𝔼 n, Complex.exp (g n) = 𝔼 w, ∏ i, Complex.exp (f i (w i))
  exact (Fintype.expect_equiv finFunctionFinEquiv _ _ fun w => by rw [h, Complex.exp_sum]).symm

theorem char (w : ℝ) : 𝔼 n : Ω, Complex.exp (.I * (2 * w * val n)) = (chi w ^ 12 : ℝ) := by
  trans 𝔼 n : Ω, ∏ r, Complex.exp (.I * (w * (2 * sk_digits (n r) - 6291453)))
  --> ⊢ … = 𝔼 n, ∏ r, Complex.exp (Complex.I * (↑w * (2 * ↑(sk_digits ↑(n r)) - 6291453)))
  · refine expect_congr rfl fun n _ => ?_
    --> n : Ω;  x✝ : n ∈ univ
    --> ⊢ Complex.exp (Complex.I * (2 * ↑w * ↑(val n))) = ∏ r, Complex.exp (Complex.I * (↑w * (2 * ↑(sk_digits ↑(n r)) - 6291453)))
    simp [← Complex.exp_sum, val, ← mul_sum]; /-> ⊢ Complex.exp (Complex.I * (2 * ↑w * (∑ x, ↑(sk_digits ↑(n x)) - 12582906))) = Complex.exp (Complex.I * (↑w * (2 * ∑ x, ↑(sk_digits ↑(n x)) - 4 * 6291453))) -/ ring_nf
  --> ⊢ 𝔼 n, ∏ r, Complex.exp (Complex.I * (↑w * (2 * ↑(sk_digits ↑(n r)) - 6291453))) = ↑(chi w ^ 12)
  rw [expect_pi fun _ (n : Fin (2097152 ^ 3)) => Complex.exp (.I * (w * (2 * sk_digits n - 6291453))),
    expect_digits 2097152 3 fun _ a => .I * (w * (2 * a - 2097151))]
  --> ⊢ ∏ i, ∏ i, 𝔼 a, Complex.exp (Complex.I * (↑w * (2 * ↑↑a - 2097151))) = ↑(chi w ^ 12)
  · simp only [prod_const, card_fin, Complex.ofReal_pow, ← pow_mul]
    --> ⊢ (𝔼 a, Complex.exp (Complex.I * (↑w * (2 * ↑↑a - 2097151)))) ^ (3 * 4) = ↑(chi w) ^ 12
    refine congrArg (· ^ 12) ((expect_digits 2 21 (fun i a => .I * (w * 2 ^ i.val * (2 * a - 1))) _ fun v => ?_).trans ?_)
    --> v : Fin 21 → Fin 2
    --> ⊢ Complex.I * (↑w * (2 * ↑↑(finFunctionFinEquiv v) - 2097151)) = ∑ i, Complex.I * (↑w * 2 ^ ↑i * (2 * ↑↑(v i) - 1))
    · rw [finFunctionFinEquiv_apply v, show (2097151 : ℂ) = ∑ i : Fin 21, 2 ^ i.val by norm_cast]
      --> ⊢ Complex.I * (↑w * (2 * ↑(∑ i, ↑(v i) * 2 ^ ↑i) - ∑ i, 2 ^ ↑i)) = …
      push_cast
      --> ⊢ Complex.I * (↑w * (2 * ∑ x, ↑↑(v x) * 2 ^ ↑x - ∑ i, 2 ^ ↑i)) = …
      simp only [mul_sum, ← sum_sub_distrib]
      --> ⊢ ∑ i, Complex.I * (↑w * (2 * (↑↑(v i) * 2 ^ ↑i) - 2 ^ ↑i)) = ∑ i, Complex.I * (↑w * 2 ^ ↑i * (2 * ↑↑(v i) - 1))
      exact sum_congr rfl fun _ _ => by ring
    --> ⊢ ∏ i, 𝔼 a, Complex.exp (Complex.I * (↑w * 2 ^ ↑i * (2 * ↑↑a - 1))) = ↑(chi w)
    · simp only [chi, Complex.ofReal_prod, Complex.ofReal_cos, Complex.cos, expect_eq_sum_div_card]
      --> ⊢ ∏ x, (∑ a, Complex.exp (Complex.I * (↑w * 2 ^ ↑x * (2 * ↑↑a - 1)))) / ↑(#univ) = ∏ i, (Complex.exp (↑(2 ^ ↑i * w) * Complex.I) + Complex.exp (-↑(2 ^ ↑i * w) * Complex.I)) / 2
      congr! 2; simp; /-> x✝ : Fin 21;  a✝ : x✝ ∈ univ  ⊢ Complex.exp (-(Complex.I * (↑w * 2 ^ ↑x✝))) + Complex.exp (Complex.I * (↑w * 2 ^ ↑x✝ * (2 - 1))) = Complex.exp (2 ^ ↑x✝ * ↑w * Complex.I) + Complex.exp (-(2 ^ ↑x✝ * ↑w * Complex.I)) -/ ring_nf
  --> ⊢ ∀ (w_1 : Fin 3 → Fin 2097152), Complex.I * (↑w * (2 * ↑(sk_digits ↑(finFunctionFinEquiv w_1)) - 6291453)) = ∑ i, Complex.I * (↑w * (2 * ↑↑(w_1 i) - 2097151))
  · intro v
    --> v : Fin 3 → Fin 2097152
    --> ⊢ Complex.I * (↑w * (2 * ↑(sk_digits ↑(finFunctionFinEquiv v)) - 6291453)) = ∑ i, Complex.I * (↑w * (2 * ↑↑(v i) - 2097151))
    simp only [digits_eq, ← finFunctionFinEquiv_symm_apply_val, Equiv.symm_apply_apply]
    --> ⊢ Complex.I * (↑w * (2 * ↑(∑ x, ↑(v x)) - 6291453)) = ∑ i, Complex.I * (↑w * (2 * ↑↑(v i) - 2097151))
    simp [← mul_sum]; /-> ⊢ 6291453 = 3 * 2097151 ∨ w = 0 -/ norm_num

theorem sin_prod (w : ℝ) (n : ℕ) : 2 ^ n * sin w * ∏ i : Fin n, cos (2 ^ i.val * w) = sin (2 ^ n * w) := by
  induction n with
  --> ⊢ 2 ^ 0 * sin w * ∏ i, cos (2 ^ ↑i * w) = sin (2 ^ 0 * w)
  | zero => simp
  --> ih : 2 ^ n * sin w * ∏ i, cos (2 ^ ↑i * w) = sin (2 ^ n * w)
  --> ⊢ 2 ^ (n + 1) * sin w * ∏ i, cos (2 ^ ↑i * w) = sin (2 ^ (n + 1) * w)
  | succ n ih => rw [pow_succ', mul_assoc 2 _ w, sin_two_mul, ← ih]; simp [Fin.prod_univ_castSucc]; /-> ⊢ 2 * 2 ^ n * sin w * ((∏ x, cos (2 ^ ↑x * w)) * cos (2 ^ n * w)) = 2 * (2 ^ n * sin w * ∏ x, cos (2 ^ ↑x * w)) * cos (2 ^ n * w) -/ ring

theorem abs_cos_le {x : ℝ} (h0 : 0 ≤ x) (h : x ≤ π / 2) : |cos x| ≤ exp (-(x ^ 2 / 2)) := by
  have : AntitoneOn (fun x => cos x * exp (x ^ 2 / 2)) (.Icc 0 (π / 2)) := by
    refine antitoneOn_of_deriv_nonpos (convex_Icc _ _) (by fun_prop) (by fun_prop) fun y hy => ?_
    --> y : ℝ;  hy : y ∈ interior (Set.Icc 0 (π / 2))  ⊢ deriv (fun x => cos x * rexp (x ^ 2 / 2)) y ≤ 0
    rw [interior_Icc] at hy
    --> hy : y ∈ Set.Ioo 0 (π / 2)
    have := le_tan hy.1.le hy.2
    --> this : y ≤ tan y
    rw [tan_eq_sin_div_cos, le_div_iff₀ (cos_pos_of_mem_Ioo ⟨by linarith [hy.1], hy.2⟩)] at this
    --> this : y * cos y ≤ sin y
    have d : HasDerivAt (fun x => cos x * exp (x ^ 2 / 2)) _ y := (hasDerivAt_cos y).mul ((hasDerivAt_pow 2 y).div_const 2).exp
    --> d : HasDerivAt (fun x => cos x * rexp (x ^ 2 / 2)) (-sin y * rexp (y ^ 2 / 2) + cos y * (rexp (y ^ 2 / 2) * (↑2 * y ^ (2 - 1) / 2))) y
    simp [d.deriv]
    --> ⊢ cos y * (rexp (y ^ 2 / 2) * y) ≤ sin y * rexp (y ^ 2 / 2)
    nlinarith [exp_pos (y ^ 2 / 2)]
  rw [abs_of_nonneg (cos_nonneg_of_mem_Icc ⟨by linarith, h⟩), exp_neg, ← one_div, le_div_iff₀ (exp_pos _)]
  --> ⊢ cos x * rexp (x ^ 2 / 2) ≤ 1
  simpa using this ⟨le_rfl, by linarith⟩ ⟨h0, h⟩ h0

def env (y : ℝ) : ℝ := 0.99999994 * exp (-8796093022206 * y) + 0.00000006

theorem chi_le {w : ℝ} (h : w ^ 2 ≤ 9) : |chi w| ^ 12 ≤ env (w ^ 2) := by
  wlog h0 : 0 ≤ w
  --> this : ∀ {w : ℝ}, w ^ 2 ≤ 9 → 0 ≤ w → |chi w| ^ 12 ≤ env (w ^ 2);  h0 : ¬0 ≤ w
  · simpa [chi] using this (w := -w) (by linarith) (by linarith)
  --> h0 : 0 ≤ w
  unfold env
  --> ⊢ |chi w| ^ 12 ≤ 0.99999994 * rexp (-8796093022206 * w ^ 2) + 6e-8
  by_cases h1 : w ≤ π / 2097152
  --> h1 : w ≤ π / 2097152
  · trans exp (-8796093022206 * w ^ 2)
    --> ⊢ |chi w| ^ 12 ≤ rexp (-8796093022206 * w ^ 2)
    · grw [chi, abs_prod, prod_le_prod (fun _ _ => abs_nonneg _) fun i _ => abs_cos_le (by positivity) ?_]
      --> ⊢ (∏ i, rexp (-((2 ^ ↑i * w) ^ 2 / 2))) ^ 12 ≤ rexp (-8796093022206 * w ^ 2)
      · simp only [← exp_sum, ← exp_nat_mul, exp_le_exp, sum_neg_distrib, ← sum_div, mul_pow, ← sum_mul]
        --> ⊢ ↑12 * -((∑ i, (2 ^ ↑i) ^ 2) * w ^ 2 / 2) ≤ -8796093022206 * w ^ 2
        rw [show ∑ i : Fin 21, ((2 : ℝ) ^ i.val) ^ 2 = 1466015503701 by norm_cast]; push_cast; /-> ⊢ 12 * -(1466015503701 * w ^ 2 / 2) ≤ -8796093022206 * w ^ 2 -/ linarith
      --> i : Fin 21;  x✝ : i ∈ univ  ⊢ 2 ^ ↑i * w ≤ π / 2
      · grw [i.is_le] <;> linarith
    --> ⊢ rexp (-8796093022206 * w ^ 2) ≤ 0.99999994 * rexp (-8796093022206 * w ^ 2) + 6e-8
    · linarith [exp_le_one_iff.2 (show -8796093022206 * w ^ 2 ≤ 0 by nlinarith)]
  --> h1 : ¬w ≤ π / 2097152
  have e := sin_prod w 21
  --> e : 2 ^ 21 * sin w * ∏ i, cos (2 ^ ↑i * w) = sin (2 ^ 21 * w)
  obtain ⟨x, x0, x1, x2, x3⟩ : ∃ x, 0 < x ∧ x ≤ w ∧ x ≤ 0.1 ∧ |sin (2 ^ 21 * w)| ≤ 513000 * x := by
    have a := abs_sin_le_one (2 ^ 21 * w)
    --> a : |sin (2 ^ 21 * w)| ≤ 1
    have b := abs_sin_le_abs (x := 2 ^ 21 * w - π)
    --> b : |sin (2 ^ 21 * w - π)| ≤ |2 ^ 21 * w - π|
    rw [sin_sub_pi, abs_neg, abs_of_nonneg (a := _ - _) (by linarith)] at b
    --> b : |sin (2 ^ 21 * w)| ≤ 2 ^ 21 * w - π
    generalize |sin (2 ^ 21 * w)| = s at *
    --> s : ℝ;  a : s ≤ 1;  b : s ≤ 2 ^ 21 * w - π  ⊢ ∃ x, 0 < x ∧ x ≤ w ∧ x ≤ 0.1 ∧ s ≤ 513000 * x
    obtain k | k := le_total w 0.1
    --> k : w ≤ 0.1
    exacts [⟨w, by linarith [pi_pos], le_rfl, k, by linarith [pi_gt_d2]⟩, ⟨1 / 10, by norm_num, by linarith, by norm_num, by linarith⟩]
  have hs : 0.99 * x ≤ sin w := by
    have := cos_le_cos_of_nonneg_of_le_pi (abs_nonneg (π / 2 - w)) (y := π / 2 - x) (by linarith [pi_pos])
      (abs_le.2 ⟨by nlinarith only [pi_gt_d2, h, x2], by linarith⟩)
    --> this : cos (π / 2 - x) ≤ cos |π / 2 - w|
    simp only [cos_abs, cos_pi_div_two_sub] at this
    --> this : sin x ≤ sin w
    linarith [sin_ge_sub_cube x0.le, show x ^ 2 * x ≤ 0.1 ^ 2 * x by gcongr]
  rw [← e, ← chi, abs_mul, abs_of_nonneg (by linarith)] at x3
  --> x3 : 2 ^ 21 * sin w * |chi w| ≤ 513000 * x
  grw [show |chi w| ≤ 1 / 4 by nlinarith only [hs, x3, x0]]
  --> ⊢ (1 / 4) ^ 12 ≤ 0.99999994 * rexp (-8796093022206 * w ^ 2) + 6e-8
  linarith [exp_pos (-8796093022206 * w ^ 2)]

theorem prod_chi_le {J : Type*} (s : Finset J) (w : J → ℝ) (h : ∑ j ∈ s, w j ^ 2 ≤ 9) :
    ∏ j ∈ s, |chi (w j)| ^ 12 ≤ env (∑ j ∈ s, w j ^ 2) := by
  induction s using Finset.cons_induction with
  --> h : ∑ j ∈ ∅, w j ^ 2 ≤ 9  ⊢ ∏ j ∈ ∅, |chi (w j)| ^ 12 ≤ env (∑ j ∈ ∅, w j ^ 2)
  | empty => norm_num [env]
  | cons j s hj ih =>
    --> j : J;  hj : j ∉ s;  ih : ∑ j ∈ s, w j ^ 2 ≤ 9 → ∏ j ∈ s, |chi (w j)| ^ 12 ≤ env (∑ j ∈ s, w j ^ 2)
    --> h : ∑ j ∈ cons j s hj, w j ^ 2 ≤ 9
    --> ⊢ ∏ j ∈ cons j s hj, |chi (w j)| ^ 12 ≤ env (∑ j ∈ cons j s hj, w j ^ 2)
    rw [sum_cons] at h ⊢
    --> h : w j ^ 2 + ∑ x ∈ s, w x ^ 2 ≤ 9
    --> ⊢ ∏ j ∈ cons j s hj, |chi (w j)| ^ 12 ≤ env (w j ^ 2 + ∑ x ∈ s, w x ^ 2)
    have h1 : 0 ≤ ∑ j ∈ s, w j ^ 2 := by positivity
    have h2 := sq_nonneg (w j)
    --> h2 : 0 ≤ w j ^ 2
    have k {y : ℝ} (h : 0 ≤ y) : exp (-8796093022206 * y) ≤ 1 := by simpa
    rw [prod_cons]
    --> ⊢ |chi (w j)| ^ 12 * ∏ x ∈ s, |chi (w x)| ^ 12 ≤ env (w j ^ 2 + ∑ x ∈ s, w x ^ 2)
    refine (mul_le_mul (chi_le (by linarith)) (ih (by linarith)) (by positivity) (by unfold env; positivity)).trans ?_
    --> ⊢ env (w j ^ 2) * env (∑ j ∈ s, w j ^ 2) ≤ env (w j ^ 2 + ∑ x ∈ s, w x ^ 2)
    simp only [env, mul_add, exp_add]
    --> ⊢ (0.99999994 * rexp (-8796093022206 * w j ^ 2) + 6e-8) * (0.99999994 * rexp (-8796093022206 * ∑ j ∈ s, w j ^ 2)) + (0.99999994 * rexp (-8796093022206 * w j ^ 2) + 6e-8) * 6e-8 ≤ 0.99999994 * (rexp (-8796093022206 * w j ^ 2) * rexp (-8796093022206 * ∑ j ∈ s, w j ^ 2)) + 6e-8
    nlinarith [k h1, k h2]

section
variable {I J : Type*} [Fintype I] [Fintype J] [DecidableEq J] {A : ℝ}

theorem integrand_le (u : J → ℝ) (e : ∑ j, u j ^ 2 = A) (h : A ≤ 1 / 2) (x : ℝ) :
    (∏ j, |chi (x * u j)| ^ 12) * exp (-1 * x ^ 2) ≤
      0.99999994 * exp (-(1 + 8796093022206 * A) * x ^ 2) + 0.00000006 * exp (-1 * x ^ 2) + A / 100000 * exp (-(1 / 4) * x ^ 2) := by
  have h0 : 0 ≤ A := by rw [← e]; /-> ⊢ 0 ≤ ∑ j, u j ^ 2 -/ positivity
  replace e : ∑ j, (x * u j) ^ 2 = x ^ 2 * A := by simp [← e, mul_sum, mul_pow]
  by_cases h1 : x ^ 2 * A ≤ 9
  --> h1 : x ^ 2 * A ≤ 9
  · grw [prod_chi_le _ _ (e ▸ h1), e, env, add_mul, mul_assoc, ← exp_add]
    --> ⊢ 0.99999994 * rexp (-8796093022206 * (x ^ 2 * A) + -1 * x ^ 2) + 6e-8 * rexp (-1 * x ^ 2) ≤ …
    exact le_add_of_le_of_nonneg (le_of_eq (by ring_nf)) (by positivity)
  --> h1 : ¬x ^ 2 * A ≤ 9
  have this (w) : |chi w| ≤ 1 := by rw [chi, abs_prod]; /-> ⊢ ∏ x, |cos (2 ^ ↑x * w)| ≤ 1 -/ exact prod_le_one (by simp) fun _ _ => abs_cos_le_one _
  grw [prod_le_one (by simp) fun _ _ => pow_le_one₀ (abs_nonneg _) (this _)]
  --> ⊢ 1 * rexp (-1 * x ^ 2) ≤ …
  refine le_add_of_nonneg_of_le (by positivity) ?_
  --> ⊢ 1 * rexp (-1 * x ^ 2) ≤ A / 100000 * rexp (-(1 / 4) * x ^ 2)
  rw [show -(1 / 4) * x ^ 2 = (12 : ℕ) * 1 + (3 / 4 * x ^ 2 - 12) + -1 * x ^ 2 by push_cast; ring, exp_add, exp_add,
    exp_nat_mul, ← mul_assoc]
  --> ⊢ 1 * rexp (-1 * x ^ 2) ≤ A / 100000 * (rexp 1 ^ 12 * rexp (3 / 4 * x ^ 2 - 12)) * rexp (-1 * x ^ 2)
  gcongr
  --> ⊢ 1 ≤ A / 100000 * (rexp 1 ^ 12 * rexp (3 / 4 * x ^ 2 - 12))
  grw [← exp_one_gt_d9, ← add_one_le_exp]
  --> ⊢ 1 ≤ A / 100000 * (2.7182818283 ^ 12 * (3 / 4 * x ^ 2 - 12 + 1))
  linarith

theorem laplace_one (u : J → ℝ) (e : ∑ j, u j ^ 2 = A) (h : A ≤ 1 / 2500) :
    𝔼 v : J → Ω, exp (-(∑ j, u j * val (v j)) ^ 2) ≤ exp (-0.4995 * log (1 + 8796093022206 * A)) := by
  have h0 : 0 ≤ A := by rw [← e]; positivity
  let F (y x : ℝ) := Complex.exp (-1 * x ^ 2 + .I * (2 * y) * x + 0)
  have hF (y) : Integrable (F y) := integrable_cexp_quadratic (by simp) _ _
  have iF (y) : ∫ x, F y x = (√π * exp (-y ^ 2) : ℝ) := by
    rw [integral_cexp_quadratic (by simp)]
    --> ⊢ (↑π / - -1) ^ (1 / 2) * Complex.exp (0 - (Complex.I * (2 * ↑y)) ^ 2 / (4 * -1)) = ↑(√π * rexp (-y ^ 2))
    simp [sqrt_eq_rpow, Complex.ofReal_cpow pi_pos.le, mul_pow]; /-> ⊢ Complex.exp (-(2 ^ 2 * ↑y ^ 2 / 4)) = Complex.exp (-↑y ^ 2) -/ ring_nf
  have eF (x) : 𝔼 v : J → Ω, F (∑ j, u j * val (v j)) x = ((∏ j, chi (x * u j) ^ 12) * exp (-1 * x ^ 2) : ℝ) := by
    simp only [Complex.ofReal_mul, Complex.ofReal_prod, ← char, ← expect_pi, expect_mul]
    --> ⊢ 𝔼 v, F (∑ j, u j * val (v j)) x = 𝔼 i, (∏ i_1, Complex.exp (Complex.I * (2 * (↑x * ↑(u i_1)) * ↑(val (i i_1))))) * ↑(rexp (-1 * x ^ 2))
    refine expect_congr rfl fun v _ => ?_
    --> v : J → Ω;  x✝ : v ∈ univ
    --> ⊢ F (∑ j, u j * val (v j)) x = (∏ i, Complex.exp (Complex.I * (2 * (↑x * ↑(u i)) * ↑(val (v i))))) * ↑(rexp (-1 * x ^ 2))
    simp only [F]; push_cast
    --> ⊢ Complex.exp (-1 * ↑x ^ 2 + Complex.I * (2 * ∑ x, ↑(u x) * ↑(val (v x))) * ↑x + 0) = … * Complex.exp (-1 * ↑x ^ 2)
    simp only [← Complex.exp_sum, ← Complex.exp_add, mul_sum, sum_mul, add_zero]
    --> ⊢ Complex.exp (-1 * ↑x ^ 2 + ∑ i, Complex.I * (2 * (↑(u i) * ↑(val (v i)))) * ↑x) = Complex.exp (∑ x_1, Complex.I * (2 * (↑x * ↑(u x_1)) * ↑(val (v x_1))) + -1 * ↑x ^ 2)
    rw [add_comm]; congr! 3; /-> x✝ : J;  a✝ : x✝ ∈ univ  ⊢ Complex.I * (2 * (↑(u x✝) * ↑(val (v x✝)))) * ↑x = Complex.I * (2 * (↑x * ↑(u x✝)) * ↑(val (v x✝))) -/ ring
  have G {b : ℝ} (c) (hb : 0 < b) := (integrable_exp_neg_mul_sq hb).const_mul c
  --> G : ∀ {b : ℝ} (c : ℝ), 0 < b → Integrable (fun x => c * rexp (-b * x ^ 2)) volume
  have g1 := G (b := 1 + 8796093022206 * A) 0.99999994 (by positivity)
  --> g1 : Integrable (fun x => 0.99999994 * rexp (-(1 + 8796093022206 * A) * x ^ 2)) volume
  have g2 := G 0.00000006 one_pos
  --> g2 : Integrable (fun x => 6e-8 * rexp (-1 * x ^ 2)) volume
  have g3 := G (b := 1 / 4) (A / 100000) (by positivity)
  --> g3 : Integrable (fun x => A / 100000 * rexp (-(1 / 4) * x ^ 2)) volume
  have := norm_integral_le_of_norm_le (f := fun x => 𝔼 v : J → Ω, F (∑ j, u j * val (v j)) x)
    ((g1.add g2).add g3) (.of_forall fun x => by
      --> x : ℝ
      --> ⊢ ‖𝔼 v, F (∑ j, u j * val (v j)) x‖ ≤ (((fun x => 0.99999994 * rexp (-(1 + 8796093022206 * A) * x ^ 2)) + fun x => 6e-8 * rexp (-1 * x ^ 2)) + fun x => A / 100000 * rexp (-(1 / 4) * x ^ 2)) x
      simpa only [eF, Complex.norm_real, norm_eq_abs, abs_mul, abs_prod, abs_pow, abs_exp, Pi.add_apply] using integrand_le u e (by linarith) x)
  --> this : ‖∫ (x : ℝ), 𝔼 v, F (∑ j, u j * val (v j)) x‖ ≤ ∫ (x : ℝ), (((fun x => 0.99999994 * rexp (-(1 + 8796093022206 * A) * x ^ 2)) + fun x => 6e-8 * rexp (-1 * x ^ 2)) + fun x => A / 100000 * rexp (-(1 / 4) * x ^ 2)) x
  rw [integral_add' (g1.add g2) g3, integral_add' g1 g2, show ∫ x, 𝔼 v : J → Ω, F (∑ j, u j * val (v j)) x =
    (√π * 𝔼 v : J → Ω, exp (-(∑ j, u j * val (v j)) ^ 2) : ℝ) by
      rw [mul_expect, Complex.ofReal_expect]
      --> ⊢ ∫ (x : ℝ), 𝔼 v, F (∑ j, u j * val (v j)) x = 𝔼 i, ↑(√π * rexp (-(∑ j, u j * val (i j)) ^ 2))
      simp only [expect_eq_sum_div_card, integral_div, integral_finset_sum _ fun _ _ => hF _, iF]] at this
  --> this : ‖↑(√π * 𝔼 v, rexp (-(∑ j, u j * val (v j)) ^ 2))‖ ≤ ((∫ (a : ℝ), 0.99999994 * rexp (-(1 + 8796093022206 * A) * a ^ 2)) + ∫ (a : ℝ), 6e-8 * rexp (-1 * a ^ 2)) + ∫ (a : ℝ), A / 100000 * rexp (-(1 / 4) * a ^ 2)
  generalize 𝔼 v : J → Ω, exp (-(∑ j, u j * val (v j)) ^ 2) = E at *
  --> E : ℝ;  this : ‖↑(√π * E)‖ ≤ …  ⊢ E ≤ rexp (-0.4995 * log (1 + 8796093022206 * A))
  obtain ⟨y, y0, ey⟩ : ∃ y, 0 ≤ y ∧ 1 + 8796093022206 * A = (1 + y) ^ 2 :=
    ⟨√(1 + 8796093022206 * A) - 1, by simpa, by rw [add_sub_cancel, sq_sqrt (by positivity)]⟩
  have y1 : y ≤ 60000 := by nlinarith only [ey, h]
  simp only [integral_const_mul, integral_gaussian, Complex.norm_real, sqrt_div pi_pos.le, ey] at this
  --> this : ‖√π * E‖ ≤ 0.99999994 * (√π / √((1 + y) ^ 2)) + 6e-8 * (√π / √1) + A / 100000 * (√π / √(1 / 4))
  grw [← le_norm_self, sqrt_sq (by positivity), sqrt_one, show √(1 / 4) = 1 / 2 by rw [sqrt_eq_iff_mul_self_eq] <;> norm_num] at this
  --> this : √π * E ≤ 0.99999994 * (√π / (1 + y)) + 6e-8 * (√π / 1) + A / 100000 * (√π / (1 / 2))
  rw [ey, log_pow, show -0.4995 * ((2 : ℕ) * log (1 + y)) = log (1 + y) / 1000 - log (1 + y) by push_cast; /-> ⊢ -0.4995 * (2 * log (1 + y)) = log (1 + y) / 1000 - log (1 + y) -/ linarith,
    exp_sub, exp_log (by positivity)]
  --> ⊢ E ≤ rexp (log (1 + y) / 1000) / (1 + y)
  have l : y / 10000 ≤ log (1 + y) := by
    have := convexOn_exp.2 (Set.mem_univ ((6 : ℕ) * 1 : ℝ)) (Set.mem_univ 0) (show 0 ≤ y / 60000 by linarith) (by linarith) (add_sub_cancel _ 1)
    --> this : rexp ((y / 60000) • (↑6 * 1) + (1 - y / 60000) • 0) ≤ (y / 60000) • rexp (↑6 * 1) + (1 - y / 60000) • rexp 0
    simp only [smul_eq_mul] at this
    --> this : rexp (y / 60000 * (↑6 * 1) + (1 - y / 60000) * 0) ≤ y / 60000 * rexp (↑6 * 1) + (1 - y / 60000) * rexp 0
    grw [exp_nat_mul, exp_one_lt_d9.le] at this
    --> this : rexp (y / 60000 * (↑6 * 1) + (1 - y / 60000) * 0) ≤ y / 60000 * 2.7182818286 ^ 6 + (1 - y / 60000) * rexp 0
    rw [le_log_iff_exp_le (by positivity)]
    --> ⊢ rexp (y / 10000) ≤ 1 + y
    norm_num at this; ring_nf at this ⊢; linarith only [this, y0]
  grw [← add_one_le_exp, ← l]
  --> ⊢ E ≤ (y / 10000 / 1000 + 1) / (1 + y)
  field_simp at this ⊢
  --> this : E * (1 + y) * 100000 ≤ (0.99999994 + (1 + y) * 6e-8) * 100000 + (1 + y) * A * 2
  --> ⊢ E * (1 + y) * 10000 * 1000 ≤ y + 10000 * 1000
  have h2 : A ≤ y / 100000000 := by nlinarith only [ey, y0, y1]
  nlinarith only [this, h2, h, y0]

theorem laplace (M : I → J → ℝ) {s : ℝ} (hs : 0 ≤ s) (e : ∑ i, ∑ j, M i j ^ 2 = A) (h : s * A ≤ 1 / 2500) :
    𝔼 v : J → Ω, exp (-s * ∑ i, (∑ j, M i j * val (v j)) ^ 2) ≤ exp (-0.4995 * log (1 + 8796093022206 * (s * A))) := by
  obtain rfl | h0 := (show 0 ≤ A by rw [← e]; positivity).eq_or_lt
  --> e : ∑ i, ∑ j, M i j ^ 2 = 0;  h : s * 0 ≤ 1 / 2500
  --> ⊢ 𝔼 v, rexp (-s * ∑ i, (∑ j, M i j * val (v j)) ^ 2) ≤ rexp (-0.4995 * log (1 + 8796093022206 * (s * 0)))
  · exact expect_le univ_nonempty fun v _ => by simp; /-> v : J → Ω;  x✝ : v ∈ univ  ⊢ 0 ≤ s * ∑ i, (∑ j, M i j * val (v j)) ^ 2 -/ positivity
  --> h0 : 0 < A
  let w i := (∑ j, M i j ^ 2) / A
  have w0 (i) : 0 ≤ w i := by positivity
  have w1 : ∑ i, w i = 1 := by simp [w, ← sum_div, e, h0.ne']
  trans 𝔼 v : J → Ω, ∑ i, w i * exp (-(∑ j, √(s / w i) * M i j * val (v j)) ^ 2)
  --> ⊢ … ≤ 𝔼 v, ∑ i, w i * rexp (-(∑ j, √(s / w i) * M i j * val (v j)) ^ 2)
  · refine expect_le_expect fun v _ => le_trans ?_ (convexOn_exp.map_sum_le (fun i _ => w0 i) w1 (by simp))
    --> v : J → Ω;  x✝ : v ∈ univ
    --> ⊢ rexp (-s * ∑ i, (∑ j, M i j * val (v j)) ^ 2) ≤ rexp (∑ i, w i • -(∑ j, √(s / w i) * M i j * val (v j)) ^ 2)
    rw [mul_sum]
    --> ⊢ rexp (∑ i, -s * (∑ j, M i j * val (v j)) ^ 2) ≤ rexp (∑ i, w i • -(∑ j, √(s / w i) * M i j * val (v j)) ^ 2)
    gcongr with i
    --> i : I;  a✝ : i ∈ univ
    --> ⊢ -s * (∑ j, M i j * val (v j)) ^ 2 ≤ w i • -(∑ j, √(s / w i) * M i j * val (v j)) ^ 2
    simp only [mul_assoc, ← mul_sum, mul_pow, sq_sqrt (div_nonneg hs (w0 i)), smul_eq_mul]
    --> ⊢ -s * (∑ j, M i j * val (v j)) ^ 2 ≤ w i * -(s / w i * (∑ i_1, M i i_1 * val (v i_1)) ^ 2)
    by_cases hw : w i = 0
    --> hw : w i = 0
    · simp [hw]; /-> ⊢ 0 ≤ s * (∑ j, M i j * val (v j)) ^ 2 -/ positivity
    --> hw : ¬w i = 0
    · field_simp; /-> ⊢ -(s * (∑ x, M i x * val (v x)) ^ 2) ≤ -(s * (∑ x, M i x * val (v x)) ^ 2) -/ rfl
  --> ⊢ 𝔼 v, ∑ i, w i * rexp (-(∑ j, √(s / w i) * M i j * val (v j)) ^ 2) ≤ …
  rw [expect_sum_comm, ← one_mul (exp (_ * _))]
  --> ⊢ ∑ j, 𝔼 i, w j * rexp (-(∑ j_1, √(s / w j) * M j j_1 * val (i j_1)) ^ 2) ≤ 1 * …
  nth_rw 1 [← w1]
  --> ⊢ … ≤ (∑ i, w i) * …
  rw [sum_mul]
  --> ⊢ … ≤ ∑ i, w i * …
  refine sum_le_sum fun i _ => ?_
  --> i : I;  x✝ : i ∈ univ  ⊢ 𝔼 i_1, w i * rexp (-(∑ j, √(s / w i) * M i j * val (i_1 j)) ^ 2) ≤ …
  rw [← mul_expect]
  --> ⊢ w i * 𝔼 i_1, … ≤ …
  obtain hw | hw := (w0 i).eq_or_lt
  --> hw : 0 = w i
  · simp only [← hw, zero_mul, le_rfl]
  --> hw : 0 < w i
  grw [laplace_one _ ?_ h]
  --> ⊢ ∑ j, (√(s / w i) * M i j) ^ 2 = s * A
  simp only [← mul_sum, mul_pow, sq_sqrt (div_nonneg hs (w0 i))]
  --> ⊢ s / w i * ∑ i_1, M i i_1 ^ 2 = s * A
  grind

end

/-- What one group can gain, against its share of the probability. -/
theorem gain {c u t a R : ℝ} (hc : 1 < c ∧ c ≤ 1.18) (hu : 0 < u ∧ u ≤ 20.75) (ht : 0 ≤ t) (ha : 0 ≤ a)
    (h1 : (exp (1 + u) - 2) * t ≤ R) (h2 : (1 / (c - 1) + 4.5) / 2 * u * t ≤ R) :
    ∃ s ∈ Set.Icc 0 (3000000000 / a), 0 ≤ (log (1 + s * a) - s * t) / u ∧
      ((log (1 + s * a) - s * t) / u < 1 → a ≤ c * t + R * ((log (1 + s * a) - s * t) / u)) := by
  obtain ⟨⟨c1, c2⟩, u0, u1⟩ := And.intro hc hu
  --> c1 : 1 < c;  c2 : c ≤ 1.18;  u0 : 0 < u;  u1 : u ≤ 20.75
  obtain h | h := le_or_gt a t
  --> h : a ≤ t
  · exact ⟨0, by simp; positivity, by simp, by simp; /-> ⊢ a ≤ c * t -/ nlinarith⟩
  --> h : t < a
  replace ha := ht.trans_lt h
  --> ha : 0 < a
  obtain ⟨X, eX⟩ : ∃ X, exp (1 + u) = X + 1 := ⟨exp (1 + u) - 1, by ring⟩
  have X1 : 1 < X := by linarith [add_one_le_exp (1 + u)]
  have X2 : X + 1 ≤ 3000000000 := by
    rw [← eX]
    --> ⊢ rexp (1 + u) ≤ 3000000000
    refine (exp_le_exp.2 (show 1 + u ≤ (22 : ℕ) * 1 - 0.25 by push_cast; linarith)).trans ?_
    --> ⊢ rexp (↑22 * 1 - 0.25) ≤ 3000000000
    grw [exp_sub, exp_nat_mul, exp_one_lt_d9, ← add_one_le_exp]; /-> ⊢ 2.7182818286 ^ 22 / (0.25 + 1) ≤ 3000000000 -/ norm_num
  let ψ (x : ℝ) := log x - 1 + x⁻¹
  have X3 : u ≤ ψ X := by
    have := log_le_sub_one_of_pos (x := exp (1 + u) / X) (by positivity)
    --> this : log (rexp (1 + u) / X) ≤ rexp (1 + u) / X - 1
    rw [log_div (by positivity) (by positivity), log_exp, eX, add_div, div_self (by positivity), one_div] at this
    --> this : 1 + u - log X ≤ 1 + X⁻¹ - 1
    simp only [ψ]; /-> ⊢ u ≤ log X - 1 + X⁻¹ -/ linarith
  suffices ∃ x, 1 ≤ x ∧ x ≤ X ∧ x * t ≤ a ∧ (ψ x < u → a ≤ c * t + R * (ψ x / u)) by
    --> this : ∃ x, 1 ≤ x ∧ x ≤ X ∧ x * t ≤ a ∧ (ψ x < u → a ≤ c * t + R * (ψ x / u))
    obtain ⟨x, x1, x2, x3, k⟩ := this
    --> x : ℝ;  x1 : 1 ≤ x;  x2 : x ≤ X;  x3 : x * t ≤ a;  k : ψ x < u → a ≤ c * t + R * (ψ x / u)
    have p0 : 0 ≤ ψ x := by simp only [ψ]; /-> ⊢ 0 ≤ log x - 1 + x⁻¹ -/ linarith [one_sub_inv_le_log_of_pos (x := x) (by positivity)]
    have : ψ x ≤ log (1 + (x - 1) / a * a) - (x - 1) / a * t := by
      simp only [ψ, div_mul_cancel₀ _ ha.ne', add_sub_cancel]; field_simp; /-> ⊢ ((log x - 1) * x + 1) * a ≤ x * (log x * a - (x - 1) * t) -/ nlinarith only [x1, x3]
    refine ⟨(x - 1) / a, ⟨by bound, by gcongr; linarith⟩, div_nonneg (by linarith) u0.le, fun l => ?_⟩
    --> l : (log (1 + (x - 1) / a * a) - (x - 1) / a * t) / u < 1
    --> ⊢ a ≤ c * t + R * ((log (1 + (x - 1) / a * a) - (x - 1) / a * t) / u)
    have R0 : 0 ≤ R := by nlinarith only [h1, eX, X1, ht]
    grw [← this] at l ⊢
    --> l : ψ x / u < 1  ⊢ a ≤ c * t + R * (ψ x / u)
    exact k ((div_lt_one u0).1 l)
  obtain k | k := le_or_gt (X * t) a
  --> k : X * t ≤ a
  · exact ⟨X, X1.le, le_rfl, k, fun _ => by linarith⟩
  --> k : a < X * t
  replace ht : 0 < t := by nlinarith only [k, X1, ha]
  obtain ⟨x, rfl⟩ : ∃ x, a = x * t := ⟨a / t, by field_simp⟩
  --> ⊢ ∃ x_1, 1 ≤ x_1 ∧ x_1 ≤ X ∧ x_1 * t ≤ x * t ∧ (ψ x_1 < u → x * t ≤ c * t + R * (ψ x_1 / u))
  obtain ⟨r, rfl⟩ : ∃ r, R = r * u * t := ⟨R / u / t, by field_simp⟩
  --> ⊢ ∃ x_1, 1 ≤ x_1 ∧ x_1 ≤ X ∧ x_1 * t ≤ x * t ∧ (ψ x_1 < u → x * t ≤ c * t + r * u * t * (ψ x_1 / u))
  have x1 : 1 < x := by nlinarith only [h, ht]
  simp only [mul_lt_mul_iff_left₀ ht, mul_le_mul_iff_left₀ ht, mul_le_mul_iff_left₀ u0] at k h1 h2
  --> k : x < X;  h1 : rexp (1 + u) - 2 ≤ r * u;  h2 : (1 / (c - 1) + 4.5) / 2 ≤ r
  refine ⟨x, x1.le, k.le, le_rfl, fun _ => ?_⟩
  --> x✝ : ψ x < u  ⊢ x * t ≤ c * t + r * u * t * (ψ x / u)
  obtain ⟨w, rfl⟩ : ∃ w, c = 1 + w⁻¹ := ⟨(c - 1)⁻¹, by simp⟩
  --> ⊢ x * t ≤ (1 + w⁻¹) * t + r * u * t * (ψ x / u)
  have w0 : 0 < w := by simpa using c1
  have w1 : 5.5 ≤ w := by field_simp at c2; /-> c2 : w + 1 ≤ w * 1.18 -/ linarith
  rw [add_sub_cancel_left, one_div, inv_inv] at h2
  --> h2 : (w + 4.5) / 2 ≤ r
  have r0 : 0 < r := by linarith
  let D x := 1 + w⁻¹ + r * ψ x - x
  suffices 0 ≤ D x by simp only [D] at this; field_simp at this ⊢; /-> this : 0 * w ≤ w + 1 + w * r * ψ x - w * x  ⊢ w * x ≤ w + 1 + w * r * ψ x -/ linarith
  have near (x) (x1 : 1 ≤ x) (x2 : x ≤ 2) : 0 ≤ D x := by
    obtain ⟨e, e0, rfl⟩ := exists_nonneg_add_of_le x1
    --> h : t < x * t;  ha : 0 < x * t;  k : x < X;  e : ℝ;  e0 : 0 ≤ e;  x1 : 1 ≤ 1 + e;  x2 : 1 + e ≤ 2
    --> ⊢ 0 ≤ D (1 + e)
    have : e ^ 2 / (1 + e) / (2 + e) ≤ ψ (1 + e) := by
      simp only [ψ]; grw [← le_log_one_add_of_nonneg e0]; field_simp; /-> ⊢ e ^ 2 * (e + 2) ≤ (2 + e) * ((1 + e) * (e * 2 - (e + 2)) + (e + 2)) -/ linarith
    simp only [D]
    --> ⊢ 0 ≤ 1 + w⁻¹ + r * ψ (1 + e) - (1 + e)
    grw [← this, ← h2]
    --> ⊢ 0 ≤ 1 + w⁻¹ + (w + 4.5) / 2 * (e ^ 2 / (1 + e) / (2 + e)) - (1 + e)
    field_simp
    --> ⊢ 0 * w * 2 * (1 + e) * (2 + e) ≤ (w + 1) * 2 * (1 + e) * (2 + e) + w * (w + 4.5) * e ^ 2 - w * 2 * (1 + e) ^ 2 * (2 + e)
    have e1 : 0 ≤ 1 - e := by linarith
    have w2 := sub_nonneg.2 w1
    --> w2 : 0 ≤ w - 5.5
    nlinarith only [sq_nonneg (e * w - 2 - 2 * e), mul_nonneg (sq_nonneg e) w2, mul_nonneg (mul_nonneg (sq_nonneg e) w2) e1,
      mul_nonneg e0 (sq_nonneg (e - 0.8)), mul_nonneg e0 e1, mul_nonneg (mul_nonneg e0 e0) e1, sq_nonneg (e * w - 2 - e),
      mul_nonneg e0 (sq_nonneg (e * w - 2 - 2 * e)), mul_nonneg e1 (sq_nonneg (e * w - 2 - e)), sq_nonneg (e * w - 2 - 3 * e),
      mul_nonneg e0 (sq_nonneg (e * w - 5.5 * e))]
  obtain x2 | x2 := le_total x 2
  --> x2 : x ≤ 2
  · exact near x x1.le x2
  --> x2 : 2 ≤ x
  have d1 (x) (h : 2 ≤ x) : HasDerivAt D (r * (x⁻¹ + -(x ^ 2)⁻¹) - 1) x :=
    ((((hasDerivAt_log (by positivity)).sub_const 1).add (hasDerivAt_inv (by positivity))).const_mul r |>.const_add _).sub (hasDerivAt_id x)
  have : ConcaveOn ℝ (.Ici 2) D := by
    refine AntitoneOn.concaveOn_of_deriv (convex_Ici _) (HasDerivAt.continuousOn d1)
      (fun x h => (d1 x (interior_subset h)).differentiableAt.differentiableWithinAt) (.mono ?_ interior_subset)
    --> ⊢ AntitoneOn (deriv D) (Set.Ici 2)
    rintro x (hx : 2 ≤ x) y hy h
    --> h✝ : t < x✝¹ * t;  ha : 0 < x✝¹ * t;  x1 : 1 < x✝¹;  k : x✝¹ < X;  x✝ : ψ x✝¹ < u;  x2 : 2 ≤ x✝¹
    --> hx : 2 ≤ x;  y : ℝ;  hy : y ∈ Set.Ici 2;  h : x ≤ y  ⊢ deriv D y ≤ deriv D x
    have := inv_anti₀ (by positivity) hx
    --> this : x⁻¹ ≤ 2⁻¹
    have := inv_anti₀ (by positivity) h
    --> this : y⁻¹ ≤ x⁻¹
    rw [(d1 x hx).deriv, (d1 y hy).deriv, ← inv_pow, ← inv_pow]
    --> ⊢ r * (y⁻¹ + -y⁻¹ ^ 2) - 1 ≤ r * (x⁻¹ + -x⁻¹ ^ 2) - 1
    gcongr r * ?_ - 1
    --> ⊢ y⁻¹ + -y⁻¹ ^ 2 ≤ x⁻¹ + -x⁻¹ ^ 2
    nlinarith only [this, ‹x⁻¹ ≤ _›]
  refine le_trans (le_min (near 2 one_le_two le_rfl) ?_) (this.min_le_of_mem_Icc Set.self_mem_Ici (x2.trans k.le) ⟨x2, k.le⟩)
  --> ⊢ 0 ≤ D X
  simp only [D]; grw [← X3]; /-> ⊢ 0 ≤ 1 + w⁻¹ + r * u - X -/ linarith

variable {G : Type*} [Fintype G]

theorem minimax {c B : ℝ} {a : G → ℝ} {k : G → ℕ} (hc : 1 < c ∧ c ≤ 1.18) (hk : ∀ g, 2 ≤ k g) (ha : ∀ g, 0 ≤ a g) (hB : 0 ≤ B)
    (H : ∀ s ∈ Set.Icc 0 fun g => 3000000000 / a g, ∃ t : G → ℝ, (∀ g, 0 ≤ t g ∧ c * ∑ h, t h + sk_cap c (k g) * t g ≤ B) ∧
      ∑ g, (log (1 + s g * a g) - s g * t g) / (41.5 / k g) < 1) : ∑ g, a g ≤ B := by
  obtain _ | ⟨⟨g0⟩⟩ := isEmpty_or_nonempty G
  --> h✝ : IsEmpty G
  · simpa
  --> g0 : G
  have c1 := sub_pos.2 hc.1
  --> c1 : 0 < c - 1
  have cap (g) : 0 ≤ sk_cap c (k g) := by unfold sk_cap; /-> ⊢ 0 ≤ max (rexp (1 + 41.5 / ↑(k g)) - 2) ((1 / (c - 1) + 4.5) / 2 * (41.5 / ↑(k g))) -/ positivity
  let X := {t : G → ℝ | ∀ g, 0 ≤ t g ∧ c * ∑ h, t h + sk_cap c (k g) * t g ≤ B}
  have Y0 : 0 ∈ Set.Icc 0 fun g => 3000000000 / a g := ⟨le_rfl, fun g => div_nonneg (by simp) (ha g)⟩
  have cX : Convex ℝ X := fun x hx y hy p q hp hq e g => by
    --> x : G → ℝ;  hx : x ∈ X;  y : G → ℝ;  hy : y ∈ X;  p q : ℝ;  hp : 0 ≤ p;  hq : 0 ≤ q;  e : p + q = 1
    --> g : G  ⊢ 0 ≤ (p • x + q • y) g ∧ c * ∑ h, (p • x + q • y) h + sk_cap c (k g) * (p • x + q • y) g ≤ B
    simp [sum_add_distrib, ← mul_sum]
    --> ⊢ 0 ≤ p * x g + q * y g ∧ c * (p * ∑ i, x i + q * ∑ i, y i) + sk_cap c (k g) * (p * x g + q * y g) ≤ B
    exact ⟨by nlinarith [(hx g).1, (hy g).1], by linear_combination p * (hx g).2 + q * (hy g).2 + B * e⟩
  have kX : IsCompact X := by
    refine (isCompact_Icc (a := 0) (b := fun _ => B)).of_isClosed_subset ?_ fun t h => ⟨fun g => (h g).1, fun g => ?_⟩
    --> ⊢ IsClosed X
    · simp only [X, Set.setOf_forall, Set.setOf_and]
      --> ⊢ IsClosed (⋂ i, {a | 0 ≤ a i} ∩ {a | c * ∑ h, a h + sk_cap c (k i) * a i ≤ B})
      exact isClosed_iInter fun g => .inter (isClosed_le (by fun_prop) (by fun_prop)) (isClosed_le (by fun_prop) (by fun_prop))
    --> t : G → ℝ;  h : t ∈ X;  g : G  ⊢ t g ≤ (fun x => B) g
    · nlinarith [single_le_sum (fun g _ => (h g).1) (mem_univ g), h g, cap g]
  obtain ⟨t, ht, b, hb, S⟩ := Sion.exists_isSaddlePointOn (X := X)
    (f := fun t (s : G → ℝ) => ∑ g, (log (1 + s g * a g) - s g * t g) / (41.5 / k g)) ((H 0 Y0).imp fun _ h => h.1) cX kX
    (fun s _ => ContinuousOn.lowerSemicontinuousOn (by fun_prop))
    (fun s _ => ConvexOn.quasiconvexOn ⟨cX, fun x _ y _ p q _ _ e => by
      --> s : G → ℝ;  x✝⁴ : s ∈ Set.Icc 0 fun g => 3000000000 / a g;  x : G → ℝ;  x✝³ : x ∈ X;  y : G → ℝ
      --> x✝² : y ∈ X;  p q : ℝ;  x✝¹ : 0 ≤ p;  x✝ : 0 ≤ q;  e : p + q = 1
      --> ⊢ (fun x => ∑ g, (log (1 + s g * a g) - s g * x g) / (41.5 / ↑(k g))) (p • x + q • y) ≤ p • (fun x => ∑ g, (log (1 + s g * a g) - s g * x g) / (41.5 / ↑(k g))) x + q • (fun x => ∑ g, (log (1 + s g * a g) - s g * x g) / (41.5 / ↑(k g))) y
      simp [mul_sum, ← sum_add_distrib, eq_sub_of_add_eq e]; gcongr; /-> x✝³ : x✝⁴ ∈ X;  x : G;  a✝ : x ∈ univ  ⊢ (log (1 + s x * a x) - s x * ((1 - q) * x✝⁴ x + q * y x)) / (41.5 / ↑(k x)) ≤ (1 - q) * ((log (1 + s x * a x) - s x * x✝⁴ x) / (41.5 / ↑(k x))) + q * ((log (1 + s x * a x) - s x * y x) / (41.5 / ↑(k x))) -/ exact le_of_eq (by ring)⟩)
    (convex_Icc _ _) ⟨_, Y0⟩ isCompact_Icc
    (fun t _ => ContinuousOn.upperSemicontinuousOn <| continuousOn_finset_sum _ fun g _ => .div_const
      (.sub (.log (by fun_prop) fun s h => by linarith [mul_nonneg (h.1 g) (ha g)]) (by fun_prop)) _)
    fun t _ => ConcaveOn.quasiconcaveOn ⟨convex_Icc _ _, fun x hx y hy p q hp hq e => by
      --> t : G → ℝ;  x✝ : t ∈ X;  x : G → ℝ;  hx : x ∈ Set.Icc 0 fun g => 3000000000 / a g;  y : G → ℝ
      --> hy : y ∈ Set.Icc 0 fun g => 3000000000 / a g;  p q : ℝ;  hp : 0 ≤ p;  hq : 0 ≤ q;  e : p + q = 1
      --> ⊢ p • (fun y => ∑ g, (log (1 + y g * a g) - y g * t g) / (41.5 / ↑(k g))) x + q • (fun y => ∑ g, (log (1 + y g * a g) - y g * t g) / (41.5 / ↑(k g))) y ≤ (fun y => ∑ g, (log (1 + y g * a g) - y g * t g) / (41.5 / ↑(k g))) (p • x + q • y)
      simp [mul_sum, ← sum_add_distrib, mul_div, ← add_div]
      --> ⊢ ∑ x_1, (p * (log (1 + x x_1 * a x_1) - x x_1 * t x_1) + q * (log (1 + y x_1 * a x_1) - y x_1 * t x_1)) / (41.5 / ↑(k x_1)) ≤ ∑ x_1, (log (1 + (p * x x_1 + q * y x_1) * a x_1) - (p * x x_1 + q * y x_1) * t x_1) / (41.5 / ↑(k x_1))
      gcongr with g
      --> g : G;  a✝ : g ∈ univ
      --> ⊢ p * (log (1 + x g * a g) - x g * t g) + q * (log (1 + y g * a g) - y g * t g) ≤ log (1 + (p * x g + q * y g) * a g) - (p * x g + q * y g) * t g
      have := strictConcaveOn_log_Ioi.concaveOn.2 (add_pos_of_pos_of_nonneg one_pos (mul_nonneg (hx.1 g) (ha g)))
        (add_pos_of_pos_of_nonneg one_pos (mul_nonneg (hy.1 g) (ha g))) hp hq e
      --> this : p • log (1 + x g * a g) + q • log (1 + y g * a g) ≤ log (p • (1 + x g * a g) + q • (1 + y g * a g))
      simp only [smul_eq_mul, eq_sub_of_add_eq e] at this ⊢
      --> this : (1 - q) * log (1 + x g * a g) + q * log (1 + y g * a g) ≤ log ((1 - q) * (1 + x g * a g) + q * (1 + y g * a g))
      --> ⊢ (1 - q) * (log (1 + x g * a g) - x g * t g) + … ≤ log (1 + ((1 - q) * x g + q * y g) * a g) - ((1 - q) * x g + q * y g) * t g
      ring_nf at this ⊢; /-> this : -(q * log (1 + x g * a g)) + q * log (1 + a g * y g) + log (1 + x g * a g) ≤ log (1 - q * x g * a g + q * a g * y g + x g * a g)  ⊢ q * x g * t g - q * log (1 + x g * a g) - q * y g * t g + q * log (1 + a g * y g) - x g * t g + log (1 + x g * a g) ≤ q * x g * t g - q * y g * t g - x g * t g + log (1 - q * x g * a g + q * a g * y g + x g * a g) -/ linarith⟩
  --> t : G → ℝ;  ht : t ∈ X;  b : G → ℝ;  hb : b ∈ Set.Icc 0 fun g => 3000000000 / a g
  --> S : IsSaddlePointOn X (Set.Icc 0 fun g => 3000000000 / a g) (fun t s => ∑ g, (log (1 + s g * a g) - s g * t g) / (41.5 / ↑(k g))) t b
  obtain ⟨t', h1, h2⟩ := H b hb
  --> t' : G → ℝ;  h1 : ∀ (g : G), 0 ≤ t' g ∧ c * ∑ h, t' h + sk_cap c (k g) * t' g ≤ B
  --> h2 : ∑ g, (log (1 + b g * a g) - b g * t' g) / (41.5 / ↑(k g)) < 1
  choose s hs s0 s1 using fun g => gain (u := 41.5 / k g) (R := B - c * ∑ h, t h) hc
    (have : (2 : ℝ) ≤ k g := mod_cast hk g; ⟨by positivity, by grw [← this]; norm_num⟩) (ht g).1 (ha g)
    (by obtain ⟨_, h⟩ := ht g; grw [← h, sk_cap, ← le_max_left]; /-> g : G;  left✝ : 0 ≤ t g;  h : c * ∑ h, t h + sk_cap c (k g) * t g ≤ B  ⊢ (rexp (1 + 41.5 / ↑(k g)) - 2) * t g ≤ c * ∑ h, t h + (rexp (1 + 41.5 / ↑(k g)) - 2) * t g - c * ∑ h, t h -/ simp)
    (by obtain ⟨_, h⟩ := ht g; grw [← h, sk_cap, ← le_max_right]; /-> g : G;  left✝ : 0 ≤ t g;  h : c * ∑ h, t h + sk_cap c (k g) * t g ≤ B  ⊢ (1 / (c - 1) + 4.5) / 2 * (41.5 / ↑(k g)) * t g ≤ c * ∑ h, t h + (1 / (c - 1) + 4.5) / 2 * (41.5 / ↑(k g)) * t g - c * ∑ h, t h -/ simp)
  --> s : G → ℝ;  hs : ∀ (g : G), s g ∈ Set.Icc 0 (3000000000 / a g)
  --> s0 : ∀ (g : G), 0 ≤ (log (1 + s g * a g) - s g * t g) / (41.5 / ↑(k g))
  --> s1 : ∀ (g : G), (log (1 + s g * a g) - s g * t g) / (41.5 / ↑(k g)) < 1 → a g ≤ c * t g + (B - c * ∑ h, t h) * ((log (1 + s g * a g) - s g * t g) / (41.5 / ↑(k g)))
  have := (S t' h1 s ⟨fun g => (hs g).1, fun g => (hs g).2⟩).trans_lt h2
  --> this : (fun t s => ∑ g, (log (1 + s g * a g) - s g * t g) / (41.5 / ↑(k g))) t s < 1
  grw [sum_le_sum fun g h => s1 g ((single_le_sum (fun g _ => s0 g) h).trans_lt this), sum_add_distrib, ← mul_sum, ← mul_sum]
  --> ⊢ c * ∑ i, t i + (B - c * ∑ h, t h) * ∑ i, (log (1 + s i * a i) - s i * t i) / (41.5 / ↑(k i)) ≤ B
  have R0 : 0 ≤ B - c * ∑ h, t h := by nlinarith [ht g0, cap g0]
  nlinarith

variable {I J : G → Type*} [∀ g, Fintype (I g)] [∀ g, Fintype (J g)]

/-- Group `g` has `k g` probes, and `t g` is any upper bound for its unbiased estimate, which may depend on the draw. -/
theorem bound (M : ∀ g, I g → J g → ℝ) {k : G → ℕ} {c B : ℝ} (hc : 1 < c ∧ c ≤ 1.18) (hk : ∀ g, 2 ≤ k g) (hB : 0 ≤ B)
    {ix : (Σ g, Fin (k g) × J g) → ℕ} (hix : ix.Injective)
    (H : MC.Likely fun d => ∃ t : G → ℝ, ∀ g, ∑ p, ∑ i, (∑ j, M g i j * z d (ix ⟨g, p, j⟩)) ^ 2 ≤ 4398046511103 * k g * t g ∧
      c * ∑ h, t h + sk_cap c (k g) * t g ≤ B) : 0.999 * ∑ g, ∑ i, ∑ j, M g i j ^ 2 ≤ B := by
  classical
  rw [mul_sum]
  --> ⊢ ∑ i, 0.999 * ∑ i_1, ∑ j, M i i_1 j ^ 2 ≤ B
  refine minimax hc hk (fun _ => by positivity) hB fun s ⟨s0, s1⟩ => ?_
  --> s : G → ℝ;  x✝ : s ∈ Set.Icc 0 fun g => 3000000000 / (0.999 * ∑ i, ∑ j, M g i j ^ 2);  s0 : 0 ≤ s
  --> s1 : s ≤ fun g => 3000000000 / (0.999 * ∑ i, ∑ j, M g i j ^ 2)
  --> ⊢ ∃ t, (∀ (g : G), 0 ≤ t g ∧ c * ∑ h, t h + sk_cap c (k g) * t g ≤ B) ∧ ∑ g, (log (1 + s g * (0.999 * ∑ i, ∑ j, M g i j ^ 2)) - s g * t g) / (41.5 / ↑(k g)) < 1
  by_contra! h
  --> h : ∀ (t : G → ℝ), (∀ (g : G), 0 ≤ t g ∧ c * ∑ h, t h + sk_cap c (k g) * t g ≤ B) → 1 ≤ ∑ g, (log (1 + s g * (0.999 * ∑ i, ∑ j, M g i j ^ 2)) - s g * t g) / (41.5 / ↑(k g))
  --> ⊢ False
  let L g := log (1 + s g * (0.999 * ∑ i, ∑ j, M g i j ^ 2))
  let f g (v : J g → Ω) := exp (0.4995 * L g) * exp (-(0.999 * s g / 8796093022206) * ∑ i, (∑ j, M g i j * val (v j)) ^ 2)
  have hf (g) : 𝔼 v, f g v ≤ 1 := by
    have : 0 ≤ s g := s0 g
    grw [← mul_expect, laplace _ (by positivity) rfl (by linarith [mul_le_of_le_div₀ (by simp) (by positivity) (s1 g)]), ← exp_add]
    --> ⊢ rexp (0.4995 * L g + -0.4995 * log (1 + 8796093022206 * (0.999 * s g / 8796093022206 * ∑ i, ∑ j, M g i j ^ 2))) ≤ 1
    simp only [L]; ring_nf; /-> ⊢ rexp 0 ≤ 1 -/ simp
  let F (w : (Σ g, Fin (k g) × J g) × Fin 4 → Fin (2097152 ^ 3)) := ∏ g, ∏ p, f g fun j r => w (⟨g, p, j⟩, r)
  let iy (x : _ × Fin 4) := 4 * ix x.1 + x.2
  replace hix : iy.Injective := fun x y (h : _ + _ = _ + _) => Prod.ext (hix (by omega)) (by omega)
  have hF : 𝔼 w, F w ≤ 1 := by
    refine le_trans ?_ (prod_le_one (s := univ) (fun _ _ => by positivity) fun g _ =>
      prod_le_one (s := univ (α := Fin (k g))) (fun _ _ => by positivity) fun _ _ => hf g)
    --> ⊢ 𝔼 w, F w ≤ ∏ i, ∏ i_1, 𝔼 v, f i v
    simp only [← expect_pi]
    --> ⊢ 𝔼 w, F w ≤ 𝔼 w, ∏ i, ∏ i_1, f i (w i i_1)
    let e : ((Σ g, Fin (k g) × J g) × Fin 4 → Fin (2097152 ^ 3)) ≃ ∀ g, Fin (k g) → J g → Ω :=
      ⟨fun w g p j r => w (⟨g, p, j⟩, r), fun w x => w x.1.1 x.1.2.1 x.1.2.2 x.2, fun _ => rfl, fun _ => rfl⟩
    exact le_of_eq (Fintype.expect_equiv e _ _ fun _ => by rfl)
  have := mul_meas_ge_le_integral_of_nonneg (.of_forall fun d => by positivity) (MC.integrable_digits (j := iy) _ F) (10 ^ 9)
  --> this : 10 ^ 9 * law.real {x | 10 ^ 9 ≤ F fun i => MC.digit (2097152 ^ 3) x (iy i)} ≤ ∫ (x : Draw), F fun i => MC.digit (2097152 ^ 3) x (iy i) ∂law
  rw [expect_eq_sum_div_card, card_univ, Fintype.card_fun, Fintype.card_fin, Nat.cast_pow] at hF
  --> hF : (∑ i, F i) / ↑(2097152 ^ 3) ^ Fintype.card (((g : G) × Fin (k g) × J g) × Fin 4) ≤ 1
  grw [MC.integral_digits _ hix, hF, ← le_div_iff₀' (by positivity)] at this
  --> this : law.real {x | 10 ^ 9 ≤ F fun i => MC.digit (2097152 ^ 3) x (iy i)} ≤ 1 / 10 ^ 9
  refine this.not_gt (H.mono fun d ⟨t, ht⟩ => ?_)
  --> d : Draw
  --> x✝ : ∃ t, ∀ (g : G), ∑ p, ∑ i, (∑ j, M g i j * z d (ix ⟨g, (p, j)⟩)) ^ 2 ≤ 4398046511103 * ↑(k g) * t g ∧ c * ∑ h, t h + sk_cap c (k g) * t g ≤ B
  --> t : G → ℝ
  --> ht : ∀ (g : G), ∑ p, ∑ i, (∑ j, M g i j * z d (ix ⟨g, (p, j)⟩)) ^ 2 ≤ 4398046511103 * ↑(k g) * t g ∧ c * ∑ h, t h + sk_cap c (k g) * t g ≤ B
  --> ⊢ 10 ^ 9 ≤ F fun i => MC.digit (2097152 ^ 3) d (iy i)
  specialize h t fun g => ⟨nonneg_of_mul_nonneg_right (le_trans (by positivity) (ht g).1) (by have := hk g; positivity), (ht g).2⟩
  --> h : 1 ≤ ∑ g, (log (1 + s g * (0.999 * ∑ i, ∑ j, M g i j ^ 2)) - s g * t g) / (41.5 / ↑(k g))
  simp only [F, f, ← exp_add, ← exp_sum, MC.val_digit]
  --> ⊢ 10 ^ 9 ≤ rexp (∑ x, ∑ x_1, (0.4995 * L x + -(0.999 * s x / 8796093022206) * ∑ x_2, (∑ x_3, M x x_2 x_3 * val fun r => MC.digit (2097152 ^ 3) d (iy (⟨x, (x_1, x_3)⟩, r))) ^ 2))
  trans exp ((21 : ℕ) * 1 + (16 : ℕ) * -0.017)
  --> ⊢ 10 ^ 9 ≤ rexp (↑21 * 1 + ↑16 * -17e-3)
  · grw [exp_add, exp_nat_mul, exp_nat_mul, ← exp_one_gt_d9, ← add_one_le_exp] <;> norm_num
  --> ⊢ rexp (↑21 * 1 + ↑16 * -17e-3) ≤ …
  refine exp_le_exp.2 (le_trans (b := 0.4995 * 41.5 * 1) (by norm_num) ?_)
  --> ⊢ 0.4995 * 41.5 * 1 ≤ ∑ x, …
  grw [h, mul_sum]
  --> ⊢ ∑ i, 0.4995 * 41.5 * ((log (1 + s i * (0.999 * ∑ i_1, ∑ j, M i i_1 j ^ 2)) - s i * t i) / (41.5 / ↑(k i))) ≤ …
  gcongr with g
  --> g : G;  a✝ : g ∈ univ
  --> ⊢ 0.4995 * 41.5 * ((log (1 + s g * (0.999 * ∑ i, ∑ j, M g i j ^ 2)) - s g * t g) / (41.5 / ↑(k g))) ≤ ∑ x, (0.4995 * L g + -(0.999 * s g / 8796093022206) * ∑ x_1, (∑ x_2, M g x_1 x_2 * val fun r => MC.digit (2097152 ^ 3) d (iy (⟨g, (x, x_2)⟩, r))) ^ 2)
  have := mul_le_mul_of_nonneg_left (ht g).1 (s0 g)
  --> this : s g * ∑ p, ∑ i, (∑ j, M g i j * z d (ix ⟨g, (p, j)⟩)) ^ 2 ≤ s g * (4398046511103 * ↑(k g) * t g)
  simp only [sum_add_distrib, ← mul_sum]
  --> ⊢ … ≤ 0.4995 * ∑ i, L g + -(0.999 * s g / 8796093022206) * ∑ i, ∑ x, (∑ x_1, M g x x_1 * val fun r => MC.digit (2097152 ^ 3) d (iy (⟨g, (i, x_1)⟩, r))) ^ 2
  norm_num [val, z, sk_z, sum_range, iy, L, div_div_eq_mul_div] at this ⊢
  --> this : s g * ∑ x, ∑ x_1, (∑ x_2, M g x_1 x_2 * (∑ x_3, ↑(sk_digits (randint d (4 * ix ⟨g, (x, x_2)⟩ + ↑x_3) 9223372036854775808)) - 12582906)) ^ 2 ≤ …
  --> ⊢ 82917 / 4000 * ((log (1 + s g * (999 / 1000 * ∑ i, ∑ j, M g i j ^ 2)) - s g * t g) * ↑(k g) * 2 / 83) + 999 / 1000 * s g / 8796093022206 * ∑ x, ∑ x_1, (∑ x_2, M g x_1 x_2 * (∑ x_3, ↑(sk_digits (randint d (4 * ix ⟨g, (x, x_2)⟩ + ↑x_3) 9223372036854775808)) - 12582906)) ^ 2 ≤ 999 / 2000 * (↑(k g) * log (1 + s g * (999 / 1000 * ∑ i, ∑ j, M g i j ^ 2)))
  linarith

end
end Sketch
end

section -- Eng.Task
/-! One class of probes. -/
namespace Eng
noncomputable section
open Numerics Finset open scoped Ch
open Tm hiding fro
open Red hiding St
set_option maxHeartbeats 400000

variable {z b₀ n s g r lo : ℕ} {j : Fin 4} {E U : Store} {d : Chance.Draw} {M : Mat (St z) X} {u v : ℕ → Fin 3 → X → St z → ℝ}

def pix (k : ℕ) (f : Fin 3) (a : X) (y : St z) : ℕ := (wd k y.cls a.cls f (0 : Fin 4) * 16 + y.pos) * 16 + a.pos
def sol (j : Fin 4) (g : ℕ) (i : Fin 4) (a : X) (d : ℕ) : ℝ := if i = j then W g a d else 0
def rw' (g : ℕ) (j : Fin 4) (y : Sec) (i : Slot X) : ℝ := W g i.2.2 (dg j i.1 i.2.1 i.2.2 y) * cgs y.1 i
def nrm (g : ℕ) (j : Fin 4) (u : ℕ → Fin 3 → X → St z → ℝ) : ℝ := l2 fun x : St z × box X => √(rw' g j (sec x.1) x.2) * u x.2.1.1 x.2.1.2.1 x.2.1.2.2 x.1
def probe (g : ℕ) (d : Chance.Draw) (k : ℕ) (f : Fin 3) (a : X) (y : St z) : ℝ := wt 1 g f a (dg 0 k f a (sec y)) * Sketch.z d (pix k f a y)

theorem W_pos (a d) : 0 ≤ W g a d := (P_pos _).le
theorem sol_pos (i a d) : 0 ≤ sol j g i a d := ite_nonneg (W_pos ..) le_rfl
theorem rw_pos (y i) : 0 ≤ rw' g j y i := mul_nonneg (W_pos ..) (Nat.cast_nonneg _)
theorem nrm_sq : nrm g j u ^ 2 = ∑ y, ∑ k ∈ range rd_K, ∑ f, ∑ a, W g a (dg j k f a y) * cg (spin a) (spin y) f * u k f a y ^ 2 := by
  simp only [nrm, l2_sq, mul_pow, Real.sq_sqrt (rw_pos ..), Fintype.sum_prod_type]
  --> ⊢ ∑ x, ∑ x_1, rw' g j (sec x) ↑x_1 * u (↑x_1).1 (↑x_1).2.1 (↑x_1).2.2 x ^ 2 = …
  exact sum_congr rfl fun y _ => sum_box fun i => rw' g j (sec y) i * u i.1 i.2.1 i.2.2 y ^ 2
theorem nrm_add : nrm g j (u + v) ≤ nrm g j u + nrm g j v := by simp only [nrm, Pi.add_apply, mul_add, l2_add_le]
theorem digit (p : ℕ → ℕ) (h : ∀ i, p i ≤ 65535) (j : Fin 4) : (∑ i ∈ range 4, p i * 65536 ^ i) / 65536 ^ j.1 % 65536 = p j := by
  have := congr(($(finFunctionFinEquiv.symm_apply_apply fun i : Fin 4 => (⟨p i, Nat.lt_succ_of_le (h i)⟩ : Fin 65536)) j).1)
  --> this : ↑(finFunctionFinEquiv.symm (finFunctionFinEquiv fun i => ⟨p ↑i, ⋯⟩) j) = ↑((fun i => ⟨p ↑i, ⋯⟩) j)
  rwa [finFunctionFinEquiv_symm_apply_val, finFunctionFinEquiv_apply_val, ← sum_range fun i => p i * _ ^ i] at this

variable [ok' : Ok2]

theorem Has.probe (hz : z ≠ 0) (Z : Zone z b₀ n) (H : IsSrc ⟨shape b₀ n rd_K, fun w => if en_j w = 0 ∧ dc_probe w ≠ 0 then 1 else 0, fun _ => 512,
    fun w => if en_j w = 0 ∧ dc_probe w = 0 then 34560 else 0, fun w _ => w, en_probe d⟩ E) (l : s < rd_K) :
    Is 0 E s fun f (y : St z) a => .ofReal (Sketch.z d (pix s f a y)) := by
  obtain ⟨rfl, rfl⟩ := Z; obtain ⟨z, rfl⟩ := Nat.exists_eq_succ_of_ne_zero hz
  --> hz : z.succ ≠ 0
  --> H : IsSrc { toShape := shape (en_start z.succ + 0) (en_step z.succ) rd_K, np := …, ex := fun x => 512, rad := …, word := fun w x => w, dig := en_probe d } E
  refine .intro ⟨l, slots⟩ trivial fun {o A B f} j _ C i _ _ _ => (H.encl i (C.small.2 ?_)).1
  --> o A B : ℕ;  f : Fin 3;  j : Fin 4;  x✝³ : Win z.succ 0 (en_step z.succ) A;  C : Cell z.succ A B f
  --> i : (shape (en_start z.succ + 0) (en_step z.succ) rd_K).At o (wd s A B ↑f ↑j) (rd_sz A) (rd_sz B)
  --> x✝² : en_on 0 0 (wd s A B ↑f ↑j) = 1;  x✝¹ : en_tri (0 % 4) A B ≠ 0 ∧ (0 < 4 ∨ 0 = 12 ∧ j = 3)
  --> x✝ : z.succ = 0 ∨ o = lid 0 (en_step z.succ) s A B ↑f ↑j  ⊢ (long)
  simp only [C.wd]; split_ifs with e
  --> e : ↑j = 0 ∧ dc_probe (wd s A B ↑f ↑j) = 0
  --> ⊢ Small A B (fun a b => (tile (fun f y a => …) A B f j - { toShape := shape (en_start z.succ + 0) (en_step z.succ) rd_K, np := fun w => if en_j w = 0 ∧ dc_probe w ≠ 0 then 1 else 0, ex := fun x => 512, rad := fun w => if en_j w = 0 ∧ dc_probe w = 0 then 34560 else 0, word := fun w x => w, dig := en_probe d }.val (wd s A B ↑f ↑j)) a.pos b.pos) 34560
  · refine (blk_le (F := fun _ _ => (2 ^ 24) ^ 2) ?_).trans ?_
    --> ⊢ ∀ (a : St z.succ) (b : X), a.cls = A → b.cls = B → … a b ^ 2 ≤ (2 ^ 24) ^ 2
    rintro a b rfl rfl; have := Sketch.z_le d (pix s f b a); rify at this
    --> a : St z.succ;  b : X;  x✝³ : Win z.succ 0 (en_step z.succ) a.cls;  C : Cell z.succ a.cls b.cls f
    --> i : (shape (en_start z.succ + 0) (en_step z.succ) rd_K).At o (wd s a.cls b.cls ↑f ↑j) (rd_sz a.cls) (rd_sz b.cls)
    --> x✝² : en_on 0 0 (wd s a.cls b.cls ↑f ↑j) = 1
    --> x✝¹ : en_tri (0 % 4) a.cls b.cls ≠ 0 ∧ (0 < 4 ∨ 0 = 12 ∧ j = 3)
    --> x✝ : z.succ = 0 ∨ o = lid 0 (en_step z.succ) s a.cls b.cls ↑f ↑j
    --> e : ↑j = 0 ∧ dc_probe (wd s a.cls b.cls ↑f ↑j) = 0;  this : ↑(sk_z d (pix s f b a)) ≤ 25165812
    --> ⊢ (fun a_1 b_1 => (tile … a.cls b.cls f j - … (wd s a.cls b.cls ↑f ↑j)) a_1.pos b_1.pos) a b ^ 2 ≤ (2 ^ 24) ^ 2
    apply sq_le_sq' <;> simp only [Pi.sub_apply, Src.val, e.2] <;> simp [Fin.val_eq_zero_iff.1 e.1, Sketch.z] <;> linarith only [this, (sk_z d (pix s f b a)).cast_nonneg (α := ℝ)]
    --> ⊢ ∑ a with a.cls = A, ∑ b with b.cls = B, (2 ^ 24) ^ 2 ≤ mg 34560 ^ 2
    rw [← C.2.sum fun _ => _, ← C.1.sum fun _ => _]; simp only [sum_const, card_range, nsmul_eq_mul]; grw [C.1.ok.1, C.2.ok.1]; /-> ⊢ ↑16 * (↑16 * (2 ^ 24) ^ 2) ≤ mg 34560 ^ 2 -/ norm_num [mg, mag]
  --> e : ¬(↑j = 0 ∧ dc_probe (wd s A B ↑f ↑j) = 0)
  --> ⊢ Small A B (fun a b => (tile (fun f y a => …) A B f j - { toShape := shape (en_start z.succ + 0) (en_step z.succ) rd_K, np := fun w => if en_j w = 0 ∧ dc_probe w ≠ 0 then 1 else 0, ex := fun x => 512, rad := fun w => if en_j w = 0 ∧ dc_probe w = 0 then 34560 else 0, word := fun w x => w, dig := en_probe d }.val (wd s A B ↑f ↑j)) a.pos b.pos) 0
  refine (blk_le (F := 0) ?_).trans (by simp [mg])
  --> ⊢ ∀ (a : St z.succ) (b : X), a.cls = A → b.cls = B → … a b ^ 2 ≤ 0 a b
  have (i : ℕ) : tm_value (tm_fit (121634822 + sk_z d i)) 512 = Sketch.z d i := by
    rw [fit_eq (by positivity) (by linarith only [Sketch.z_le d i]), value_eq, Sketch.z]; norm_num; /-> ⊢ 121634822 + ↑(sk_z d i) - 134217728 = ↑(sk_z d i) - 12582906 -/ ring
  rintro a b rfl rfl; simp only [Pi.sub_apply, Src.val, C.wd, tile_eq, en_probe]
  --> a : St z.succ;  b : X;  x✝³ : Win z.succ 0 (en_step z.succ) a.cls;  C : Cell z.succ a.cls b.cls f
  --> i : (shape (en_start z.succ + 0) (en_step z.succ) rd_K).At o (wd s a.cls b.cls ↑f ↑j) (rd_sz a.cls) (rd_sz b.cls)
  --> x✝² : en_on 0 0 (wd s a.cls b.cls ↑f ↑j) = 1
  --> x✝¹ : en_tri (0 % 4) a.cls b.cls ≠ 0 ∧ (0 < 4 ∨ 0 = 12 ∧ j = 3)
  --> x✝ : z.succ = 0 ∨ o = lid 0 (en_step z.succ) s a.cls b.cls ↑f ↑j
  --> e : ¬(↑j = 0 ∧ dc_probe (wd s a.cls b.cls ↑f ↑j) = 0)
  --> ⊢ ((Jet.c j) (Jet.ofReal (Sketch.z d (pix s f b a))) - ∑ p ∈ range (if ↑j = 0 ∧ dc_probe (wd s a.cls b.cls ↑f ↑j) ≠ 0 then 1 else 0), tm_value (tm_fit (121634822 + sk_z d ((wd s a.cls b.cls ↑f ↑j * 16 + a.pos) * 16 + b.pos))) (512 - 26 * p)) ^ 2 ≤ 0 a b
  fin_cases j <;> simp at e <;> simp [e, this, pix]

theorem Has.d4 {Y : Ten X (St z)} (Z : Zone z b₀ n) (lo) (Ez En Eu Ey Ec Ev Ex : Store) (Hn : IsHad (radOp b₀ 0 n rd_n 0 0 0 fun _ => 0) en_coef radKey Ez En)
    (Hu : IsMul (mulOp b₀ 0 n rd_n 0 0 0 (4 * if · = 0 then 0 else lo) (·) (·) fun _ => 1) En (tm% egBm) Eu)
    (Hy : IsMul (mulOp b₀ 0 n 1 2 3 1 (fun _ => 0) (fun _ => 0) (fun _ => 0) fun _ => rd_K) Ez (view (tm% egFC) egW_H egW_N) Ey)
    (Hc : IsMul (mulOp b₀ 0 n 1 3 2 0 (fun _ => 0) (fun _ => 0) (fun _ => rd_K + 5) fun _ => 1) Ey (tm% egR) Ec)
    (Hv : IsMul (mulOp b₀ 0 n rd_K 0 1 0 (fun _ => 4 * lo) (fun _ => 0) (·) fun _ => 1) Ec (tm% egVm) Ev)
    (Hx : IsHad (radOp b₀ 0 n rd_K 0 1 2 fun _ => 4 * lo) en_coef radKey (Eu.cat (rd_n * n) Ev) Ex)
    (h : ∀ s < rd_K, Is 0 Ez s (Eng.tr (Y s))) (s) (l : s < rd_K) : Is (4 * lo) Ex s (Eng.tr (sL (Lm.Dm Bm Y s))) := by
  have u (s) (l : s < rd_n) := Has.mul Z Hu slots (.rad Z Hn slots h s l) (isBm l) (by simp)
  --> u : ∀ s < rd_n, Has 0 (en_step z) (4 * if s = 0 then 0 else lo) Eu s (mask 0 (Red.mul (mask 0 (Eng.rad 0 (fun i => tr (Y i)) s)) (tr (sL (Bm s)))))
  have y : Is 0 Ey 0 (Eng.tr (sL (Lm.down rule Y))) := (Has.prod Z Hy slots (fun s l => (zero_add s).symm ▸ h s l) fun s l => (zero_add s).symm ▸ isW l).congr
    (by simp [prod_pair, Low.down, pair])
  have e : neutral (Lm.down rule Y) = Lm.down rule Y := neutral_neutral _
  have c : Is 0 Ec 0 (Eng.tr (-Red.mul S.Ci (Lm.down rule Y))) := (Has.mul Z Hc slots y (isR.2 5) (alg [])).congr <| by
    --> ⊢ mask 3 (Red.mul (tr (sL (Lm.down rule Y))) (tr (![sL S.C, sL S.Ci, sL Eng.one, tr S.C, -Eng.one, -tr S.Ci] 5))) = tr (-Red.mul S.Ci (Lm.down rule Y))
    conv_rhs => rw [← e, ← neutral_mul_eq S.neuCi]
    --> ⊢ … = tr (-neutral (Red.mul S.Ci (Lm.down rule Y)))
    exact alg [adj_neutral]
  have v := Has.mul (s := s) Z Hv slots c (isVm l) ⟨slots, fun _ => by rw [← tr_neu]; simp only [s_neu, neutral_mul_eq S.neuCi, e], by simp⟩
  --> v : Has 0 (en_step z) (4 * lo) Ev s (mask 0 (Red.mul (tr (-Red.mul S.Ci (Lm.down rule Y))) (tr (sL (Vm s)))))
  refine (Has.out Z Hx slots (M := fun s => mask 0 (Red.mul (mask 0 (Eng.rad 0 (fun s => Eng.tr (Y s)) s)) (Eng.tr (sL (Bm s)))))
    (fun s l => by cases s; exacts [(u 0 l).mono, u _ l]) (.inr (u 0 slots)) l v).congr ?_
  --> ⊢ Out' (fun s => mask 0 (Red.mul (mask 0 (Eng.rad 0 (fun s => tr (Y s)) s)) (tr (sL (Bm s))))) s + ↑(sv 2) • mask 0 (Red.mul (tr (-Red.mul S.Ci (Lm.down rule Y))) (tr (sL (Vm s)))) = tr (sL (Lm.Dm Bm Y s))
  simp [Low.Dm, ← rad.eq_1, ← rad.eq_2, ← sub_eq_add_neg]

theorem nrm_le (R : Row z z) (hz : z ≠ 0) (hg : en_fits g = 1) {c : ℕ → ℕ → ℕ → ℕ} (h : ∀ s < rd_K, ∀ B f, Cell z z B f → Small z B (fun y a => u s f a y) (c s B f)) :
    nrm g j u ^ 2 ≤ ∑ B ∈ range rd_nc, ∑ f ∈ range 3, if en_ok (rd_sp z) (rd_sp B) f = 0 then 0 else ∑ s ∈ range rd_K, en_sq g z B f (en_sw j) s (c s B f) := by
  rw [nrm_sq, ← filter_true_of_mem (s := univ) (p := fun y : St z => y.cls = z) fun y _ => by have := y.3.1; unfold en_zone at this; /-> y : St z;  x✝ : y ∈ univ;  this : (if y.cls < rd_nc then 0 else y.cls) = z  ⊢ y.cls = z -/ split at this <;> omega]
  --> ⊢ ∑ y with y.cls = z, ∑ k ∈ range rd_K, ∑ f, ∑ a, W g a (dg j k f a y) * ↑(cg (spin a) (spin y) f) * u k f a y ^ 2 ≤ …
  trans ∑ B ∈ range rd_nc, ∑ f, ∑ k ∈ range rd_K, ∑ y with y.cls = z, ∑ a with a.cls = B, W g a (dg j k f a y) * cg (spin a) (spin y) f * u k f a y ^ 2
  --> ⊢ … ≤ ∑ B ∈ range rd_nc, ∑ f, ∑ k ∈ range rd_K, ∑ y with y.cls = z, ∑ a with a.cls = B, W g a (dg j k f a y) * ↑(cg (spin a) (spin y) f) * u k f a y ^ 2
  · apply le_of_eq; simp only [sum_X]; /-> ⊢ ∑ x with x.cls = z, ∑ x_1 ∈ range rd_K, ∑ x_2, ∑ A ∈ range rd_nc, ∑ a with a.cls = A, W g a (dg j x_1 x_2 a x) * ↑(cg (spin a) (spin x) x_2) * u x_1 x_2 a x ^ 2 = … -/ sums [sum_range, ← sum_coe_sort (filter _ _)]
  --> ⊢ ∑ B ∈ range rd_nc, ∑ f, ∑ k ∈ range rd_K, ∑ y with y.cls = z, ∑ a with a.cls = B, … ≤ …
  gcongr with B hB; rw [sum_range (n := 3)]; gcongr with f
  --> B : ℕ;  hB : B ∈ range rd_nc;  f : Fin 3;  a✝ : f ∈ univ
  --> ⊢ … ≤ if en_ok (rd_sp z) (rd_sp B) ↑f = 0 then 0 else ∑ s ∈ range rd_K, en_sq g z B (↑f) (en_sw ↑j) s (c s B ↑f)
  rw [← ite_not, ite_sum_zero]; gcongr with k l
  --> k : ℕ;  l : k ∈ range rd_K
  --> ⊢ … ≤ if ¬en_ok (rd_sp z) (rd_sp B) ↑f = 0 then en_sq g z B (↑f) (en_sw ↑j) k (c k B ↑f) else 0
  refine (blk_le (F := fun y a => cg (rd_sp B) (rd_sp z) f * (W g a (dg (sw j) k f y a) * u k f a y ^ 2)) ?_).trans ?_
  --> ⊢ ∀ (a : St z) (b : X), a.cls = z → b.cls = B → W g b (dg j k f b a) * ↑(cg (spin b) (spin a) f) * u k f b a ^ 2 ≤ ↑(cg (rd_sp B) (rd_sp z) f) * (W g b (dg (sw j) k f a b) * u k f b a ^ 2)
  · intro y a p q; rw [dg_swap (neg_sub ..).symm, spin_eq, spin_eq, p, q]; /-> y : St z;  a : X;  p : y.cls = z;  q : a.cls = B  ⊢ W g a (dg (sw j) k f y a) * ↑(cg (rd_sp B) (rd_sp z) f) * u k f a y ^ 2 ≤ ↑(cg (rd_sp B) (rd_sp z) f) * (W g a (dg (sw j) k f y a) * u k f a y ^ 2) -/ linarith only
  --> ⊢ ∑ a with a.cls = z, ∑ b with b.cls = B, ↑(cg (rd_sp B) (rd_sp z) f) * (W g b (dg (sw j) k f a b) * u k f b a ^ 2) ≤ …
  simp only [← mul_sum, ok_iff, not_not, cg, ok_comm (rd_sp B), en_sq, Fin.ext_iff (b := 1), Fin.val_one, sw_eq]
  --> ⊢ ↑(if ok (rd_sp z) (rd_sp B) f then if ↑f = 1 then rd_sp B + 1 else 1 else 0) * ∑ i with i.cls = z, ∑ i_1 with i_1.cls = B, W g i_1 (dg (sw j) k f i i_1) * u k f i_1 i ^ 2 ≤ if ok (rd_sp z) (rd_sp B) f then ↑(if ↑f = 1 then rd_sp B + 1 else 1) * tm_mag (tm_up (en_term (en_wtop g B z B (↑(sw j)) (2 * k + ↑f)) (c k B ↑f))) else 0
  split; swap; /-> h✝ : ¬ok (rd_sp z) (rd_sp B) f  ⊢ ↑0 * ∑ i with i.cls = z, ∑ i_1 with i_1.cls = B, W g i_1 (dg (sw j) k f i i_1) * u k f i_1 i ^ 2 ≤ 0 -/ simp
  --> h✝ : ok (rd_sp z) (rd_sp B) f
  --> ⊢ … * ∑ i with i.cls = z, ∑ i_1 with i_1.cls = B, W g i_1 (dg (sw j) k f i i_1) * u k f i_1 i ^ 2 ≤ ↑(if ↑f = 1 then rd_sp B + 1 else 1) * …
  grw [(h k (mem_range.1 l) B f ⟨R, row_iff.2 (mem_range.1 hB), ‹_›⟩).weight, up_le]
  --> ⊢ ∀ (a : St z) (b : X), a.cls = z → b.cls = B → W g b (dg (sw j) k f a b) ≤ en_P …
  intro y a p q; /-> y : St z;  a : X;  p : y.cls = z;  q : a.cls = B  ⊢ W g a (dg (sw j) k f y a) ≤ en_P (en_wtop g B z B (↑(sw j)) (2 * k + ↑f)) -/ simpa only [p, q] using! P_le.2 (wk_le ((is_one hg).1.trans_le le_self_add) y a a)

def sch (r : ℕ) (j : Fin 4) (y : Sec) : ℝ := Lm.schatten Bm (sol j (lc_row 4 r)) (W (lc_col 4 r)) y

theorem mir_of (hz : z ≠ 0) : Mir M := by cases z <;> trivial
theorem solo_eq {A B f} {i : Fin 4} (C : Cell z A B f) (l : s < rd_K) : ∃ k : Fin 4, en_sw j = k ∧ en_solo j (wd s A B f i) < 4 ∧ ∀ (y : St z) (a : X), y.cls = A →
    Jet.c i (swp ((sgn a * lsg (spin y) f : ℝ) • rev (weigh (fun i a _ => sol j g i a) (fun k => sL (tr (midm E.val k))) s f a y))) =
      sv (en_solo j (wd s A B f i)) * Jet.c k (wei 0 g s (midm E.val s) f y a) := by
  simp only [en_solo, C.wd, apply_ite sv, sv_two]
  --> ⊢ ∃ k, en_sw ↑j = ↑k ∧ (if ↑i = 3 - ↑j then 2 + (if ↑f = 1 then rd_sp A else ↑f / 2) % 2 else 0) < 4 ∧ ∀ (y : St z) (a : X), y.cls = A → … = ↑(if ↑i = 3 - ↑j then (-1) ^ if ↑f = 1 then rd_sp A else ↑f / 2 else sv 0) * …
  refine ⟨_, sw_eq.1, by split <;> omega, ?_⟩; rintro y a rfl
  --> y : St z;  a : X;  C : Cell z y.cls B f
  --> ⊢ … = ↑(if ↑i = 3 - ↑j then (-1) ^ if ↑f = 1 then rd_sp y.cls else ↑f / 2 else sv 0) * (Jet.c (sw j)) (wei 0 g s (midm E.val s) f y a)
  have : (-1) ^ (if f.1 = 1 then rd_sp y.cls else f / 2) = lsg (spin y) f := by fin_cases f <;> rfl
  have e (x : Jet) : Jet.c i (swp (rev x)) = Jet.c i.rev x := by fin_cases i <;> rfl
  simp only [this, swp_smul, map_smul, e, weigh, wei, c_jet, sol, (by decide : ∀ i j : Fin 4, i.1 = 3 - j ↔ i.rev = j), l, if_true]
  --> ⊢ (↑(sgn a) * ↑(lsg (spin y) f)) • ((if i.rev = j then W g a (dg i.rev s f a y) else 0) * (Jet.c i.rev) (sL (tr (midm E.val s)) f a y)) = ↑(if i.rev = j then lsg (spin y) f else sv 0) * (wt 0 g f a (dg (sw j) s f y a) * (Jet.c (sw j)) (midm E.val s f y a))
  split_ifs with h; swap; /-> h : ¬i.rev = j  ⊢ (↑(sgn a) * ↑(lsg (spin y) f)) • (0 * …) = ↑(sv 0) * … -/ simp
  --> h : i.rev = j
  --> ⊢ (↑(sgn a) * ↑(lsg (spin y) f)) • (W g a (dg i.rev s f a y) * …) = ↑(lsg (spin y) f) * …
  simp [h, sL, tr, wt, dg_swap (neg_sub (chg y) (chg a)).symm]; ring_nf; /-> ⊢ ↑(sgn a) ^ 2 * ↑(lsg (spin y) f) * W g a (dg (sw j) s f y a) * (Jet.c (sw j)) (midm E.val s f y a) = ↑(lsg (spin y) f) * W g a (dg (sw j) s f y a) * (Jet.c (sw j)) (midm E.val s f y a) -/ simp

theorem both {ν b p q : ℝ} {h} {m : Ten X (St z)} (hν : 1 ≤ ν) (hy : ∀ y : St z, √(Lm.schatten Bm (sol j h) (W g) (sec y) / (spin y + 1)) ≤ ν * √b)
    (hp : nrm g 0 (Lm.back Bm (sol j h) m) ^ 2 ≤ p) (hq : nrm h j (fun k f a y => Jet.c j ((Lm.Dm Bm (fun k f a y => .ofReal (u k f a y)) - m) k f a y)) ^ 2 ≤ q) :
    nrm g 0 (Lm.twice Bm (sol j h) u) ^ 2 ≤ ν * (√p + √(√b * q)) ^ 2 := by
  rw [Low.twice, ← add_sub_cancel m (Lm.Dm Bm _)]; generalize _ - m = e at hq
  --> e : Ten X (St z);  hq : (nrm h j fun k f a y => (Jet.c j) (e k f a y)) ^ 2 ≤ q
  --> ⊢ nrm g 0 (Lm.back Bm (sol j h) (m + e)) ^ 2 ≤ ν * (√p + √(√b * q)) ^ 2
  have a : nrm g 0 (Lm.back Bm (sol j h) e) ^ 2 ≤ ν * (√b * q) := by
    grw [← mul_assoc, ← hq, nrm_sq, nrm_sq, mul_sum]; gcongr with y
    --> y : St z;  a✝ : y ∈ univ
    --> ⊢ ∑ k ∈ range rd_K, ∑ f, ∑ a, W g a (dg 0 k f a y) * ↑(cg (spin a) (spin y) f) * Lm.back Bm (sol j h) e k f a y ^ 2 ≤ ν * √b * ∑ k ∈ range rd_K, ∑ f, ∑ a, W h a (dg j k f a y) * ↑(cg (spin a) (spin y) f) * (Jet.c j) (e k f a y) ^ 2
    grw [Lm.back_le adj_Bm sol_pos W_pos, Fintype.sum_eq_single j (by simp +contextual [sol]), ← hy y]; simp [sol]; unfold W en_P; /-> ⊢ 0 ≤ ∑ k ∈ range rd_K, ∑ f, ∑ a, Real.exp (Real.log 2 * (↑(en_wk h (St.no a) (dg j k f a y)) / 256 - 512)) * ↑(cg (spin a) (spin y) f) * (Jet.c j) (e k f a y) ^ 2 -/ positivity
  rw [show Lm.back Bm _ (m + e) = Lm.back Bm (sol j h) m + Lm.back Bm (sol j h) e by ext; /-> x✝² : Fin 3;  x✝¹ : X;  x✝ : St z  ⊢ Lm.back Bm (sol j h) (m + e) x✝³ x✝² x✝¹ x✝ = (Lm.back Bm (sol j h) m + Lm.back Bm (sol j h) e) x✝³ x✝² x✝¹ x✝ -/ simp [Lm.back_lin, mul_add, sum_add_distrib]]
  --> ⊢ nrm g 0 (Lm.back Bm (sol j h) m + Lm.back Bm (sol j h) e) ^ 2 ≤ ν * (√p + √(√b * q)) ^ 2
  have p0 := (sq_nonneg _).trans hp; have n0 := zero_le_one.trans hν
  --> p0 : 0 ≤ p;  n0 : 0 ≤ ν
  grw [nrm_add, Real.le_sqrt_of_sq_le a, Real.le_sqrt_of_sq_le (hp.trans (le_mul_of_one_le_left p0 hν)), Real.sqrt_mul n0, Real.sqrt_mul n0, ← mul_add, mul_pow, Real.sq_sqrt n0]
  --> ⊢ 0 ≤ nrm g 0 (Lm.back Bm (sol j h) m) + √(ν * (√b * q))
  all_goals unfold nrm l2; positivity

omit ok' in theorem unless' {p} [Decidable p] (l : s < 65535) (h : (if p then n else 65535) = s) : p ∧ n = s := by grind
omit ok' in theorem code_le {b p q} (l : s < 65535) (hb : 0 < b) (e : en_code b p q = s) : (√p + √(√b * q)) ^ 2 ≤ tm_mag s * (4398046511103 * b) := by
  obtain ⟨o, e⟩ := unless' l e; /-> o : (√p + √(√b * q)) ^ 2 / (4398046511103 * b) ≤ tm_mag (en_lg ((√p + √(√b * q)) ^ 2 / (4398046511103 * b)) 0 32768);  e : en_lg ((√p + √(√b * q)) ^ 2 / (4398046511103 * b)) 0 32768 = s -/ rwa [e, div_le_iff₀ (by positivity)] at o

theorem task {ν b : ℝ} {c} (R : Row z z) (hz : z ≠ 0) (hr : r ≤ lc_nc 4) (ec : eg_sk d r z / 65536 ^ j.1 % 65536 = c) (hc : c < 65535) (hν : 1 ≤ ν)
    (eb : en_sk r j / en_gm (en_cg z) = b) (hb : 0 < b) (hy : ∀ y : St z, √(sch r j (sec y) / (spin y + 1)) ≤ ν * √b) :
    nrm (lc_col 4 r) 0 (Lm.twice Bm (sol j (lc_row 4 r)) (probe (z := z) (lc_col 4 r) d)) ^ 2 ≤ ν * (tm_mag c * (4398046511103 * b)) := by
  obtain ⟨fh, fg, -⟩ := (nth% ok'.fin 7) r (by omega)
  --> fh : en_fits (lc_row 4 r) = 1;  fg : en_fits (lc_col 4 r) = 1
  tm_open eg_sk d r z
  --> zb : ℕ;  zb_eq : zb = en_start z;  zs : ℕ;  zs_eq : zs = en_step z;  zg : ℕ;  zg_eq : zg = lc_col 4 r
  --> zh : ℕ;  zh_eq : zh = lc_row 4 r;  zaz_n : ℕ;  zaz_n_eq : zaz_n = rd_K * zs;  zaz_first : ℕ → ℕ
  --> zaz_first_eq : ∀ (o : ℕ), zaz_first o = have w := en_co zb zs o; tm_enc (if en_j w = 0 ∧ dc_probe w = 0 then 34560 else 0) (if en_j w = 0 ∧ dc_probe w ≠ 0 then 1 else 0)
  --> zaz_T : ℕ → ℕ
  --> zaz_T_eq : ∀ (i : ℕ), zaz_T i = zaz_first (min (4 * i + 0) (zaz_n - 1)) % 65536 * 1 + zaz_first (min (4 * i + 1) (zaz_n - 1)) % 65536 * 65536 + zaz_first (min (4 * i + 2) (zaz_n - 1)) % 65536 * 4294967296 + zaz_first (min (4 * i + 3) (zaz_n - 1)) % 65536 * 281474976710656
  --> zaz_Pt : ℕ → ℕ → ℕ → ℕ;  zaz_Po : ℕ → ℕ
  --> zaz_Po_eq : ∀ (x : ℕ), zaz_Po x = zaz_Pt x (zaz_Pt x (zaz_Pt x (zaz_Pt x (zaz_Pt x (zaz_Pt x 0 536870912) 16777216) 524288) 16384) 512) 16
  --> zaz_a : ℕ;  zaz_a_eq : zaz_a = eg_sk.zaz_P zaz_T ((zaz_n + 3) / 4);  zaz_Q : ℕ → ℕ
  --> zaz_Q_eq : ∀ (x : ℕ), zaz_Q x = have i := zaz_Po x; have k := tm_nth (zaz_T i) (x - eg_sk.zaz_P zaz_T i); have o := min (4 * i + k) (zaz_n - 1); have w := en_co zb zs o; 0 % 65536 + tm_quarter (zaz_T i) k * 65536 + w * 4294967296
  --> zaz_G : ℕ → ℕ
  --> zaz_G_eq : ∀ (o : ℕ), zaz_G o = have w := zaz_Q o / 4294967296; tm_head (if en_j w = 0 ∧ dc_probe w = 0 then 34560 else 0) 512 0 0 (if en_j w = 0 ∧ dc_probe w ≠ 0 then 1 else 0)
  --> zaz_Kt : ℕ → ℕ → ℕ → ℕ;  zaz_Ko : ℕ → ℕ
  --> zaz_Ko_eq : ∀ (x : ℕ), zaz_Ko x = zaz_Kt x (zaz_Kt x (zaz_Kt x (zaz_Kt x (zaz_Kt x (zaz_Kt x 0 536870912) 16777216) 524288) 16384) 512) 16
  --> zaz_J : ℕ → ℕ
  --> zaz_J_eq : ∀ (i : ℕ), zaz_J i = have o := zaz_Ko (i / 2); have w := zaz_Q o / 4294967296; have p := i / 2 - eg_sk.zaz_K zaz_G o; if i % 2 = 0 then p + o * 4 + 0 * 268435456 else rd_sz (en_A w) + rd_sz (en_B w) * 32 + w * 1024
  --> zaz_D : ℕ → ℕ
  --> zaz_D_eq : ∀ (x : ℕ), zaz_D x = have k := x / 128 - 1; have c := if 128 ≤ x then zaz_J (2 * k + 1) else 0; have w := c / 1024; have a := x / 8 % 16; have b := x % 8; have b0 := b * 2; have b1 := b0 + 1; have cols := if a < c % 32 then c / 32 % 32 else 0; (if b0 < cols then tm_fit (en_probe d w a b0) % 268435456 else 134217728) + (if b1 < cols then tm_fit (en_probe d w a b1) % 268435456 else 134217728) * 4294967296
  --> zaz_fro : ℕ → ℕ → ℕ
  --> zaz_fro_eq : ∀ (k n : ℕ), zaz_fro k n = have x := k * 128 + 128; have sq := fun w => w % 268435456 * (w % 268435456) + w / 4294967296 * (w / 4294967296) + 36028797018963968 - (w % 268435456 + w / 4294967296) % 8589934592 * 268435456; if n = 0 then 0 else tm_root (∑ i ∈ range (n * 128), sq (zaz_D (x + i)))
  --> zaz_zeros : ℕ → ℕ → ℕ
  --> zaz_zeros_eq : ∀ (k n : ℕ), zaz_zeros k n = min n (if zaz_fro k (min n 2) ≠ 0 then 1 else if zaz_fro k (min n 3) ≠ 0 then 2 else 3)
  --> zaz_norms : ℕ → ℕ
  --> zaz_norms_eq : ∀ (o : ℕ), zaz_norms o = have h := zaz_G o; have k := eg_sk.zaz_K zaz_G o; have n := tm_np h; have f := zaz_fro k (min n 1); have z := if f = 0 then zaz_zeros k n else 0; tm_norms (tm_last h (n - z)) o (if z = 0 then f else zaz_fro (k + z) (min (n - z) 1)) (zaz_fro (k + z + 1) (n - z - 1))
  --> zaz_N : ℕ → ℕ
  --> zaz_N_eq : ∀ (o : ℕ), zaz_N o = have t := zaz_T (o / 4); have f := tm_quarter t (o % 4); if f % 2 = 0 then tm_dec f * 281474976710656 else zaz_norms (eg_sk.zaz_P zaz_T (o / 4) + tm_rank t (o % 4))
  --> zaz_H : ℕ → ℕ
  --> zaz_H_eq : ∀ (o : ℕ), zaz_H o = have n := zaz_N o; if tm_ptr n = 0 then tm_norm n else tm_last (zaz_G (tm_ptr n - 1)) (tm_has n)
  --> zaz_B : ℕ → ℕ
  --> zaz_B_eq : ∀ (o : ℕ), zaz_B o = have n := zaz_N o; eg_sk.zaz_K zaz_G (tm_ptr n) - tm_has n
  --> zaz_ok : ℕ
  --> zaz_ok_eq : zaz_ok = if zaz_n < 67108864 ∧ zaz_a < 16777216 ∧ eg_sk.zaz_K zaz_G zaz_a < 8388608 ∧ 0 < 1073741824 then 1 else 0
  --> zaw_n : ℕ;  zaw_n_eq : zaw_n = rd_K * zs;  zaw_cut : ℕ → ℕ
  --> zaw_cut_eq : ∀ (w : ℕ), zaw_cut w = dc_cut 18 0 w;  zaw_keep : ℕ → ℕ → ℕ
  --> zaw_keep_eq : ∀ (w thr : ℕ), zaw_keep w thr = dc_keep 18 thr;  zaw_runs : ℕ → ℕ
  --> zaw_runs_eq : ∀ (w : ℕ), zaw_runs w = if en_on 0 0 w = 1 then 1 else 0
  --> zaw_scan : ℕ → ℕ → ℕ → ℕ → ℕ → ℕ;  zaw_sweep : ℕ → ℕ → ℕ
  --> zaw_sweep_eq : ∀ (w n : ℕ), zaw_sweep w n = have u := en_weigh zs 1 zg 2 (en_s w) (en_j w) w; have v := 0; have thr := zaw_cut w % 65536; have one := fun z => if z % 16 < 2 then 0 else zaw_scan z thr 0 0 (tm_len z); tm_first (∑ r ∈ range n, one u) thr n
  --> zaw_first : ℕ → ℕ
  --> zaw_first_eq : ∀ (o : ℕ), zaw_first o = have w := en_co zb zs o; have n := zaw_runs w; if n = 0 then 0 else zaw_sweep w n
  --> zaw_T : ℕ → ℕ
  --> zaw_T_eq : ∀ (i : ℕ), zaw_T i = zaw_first (min (4 * i + 0) (zaw_n - 1)) % 65536 * 1 + zaw_first (min (4 * i + 1) (zaw_n - 1)) % 65536 * 65536 + zaw_first (min (4 * i + 2) (zaw_n - 1)) % 65536 * 4294967296 + zaw_first (min (4 * i + 3) (zaw_n - 1)) % 65536 * 281474976710656
  --> zaw_Pt : ℕ → ℕ → ℕ → ℕ;  zaw_Po : ℕ → ℕ
  --> zaw_Po_eq : ∀ (x : ℕ), zaw_Po x = zaw_Pt x (zaw_Pt x (zaw_Pt x (zaw_Pt x (zaw_Pt x (zaw_Pt x 0 536870912) 16777216) 524288) 16384) 512) 16
  --> zaw_a : ℕ;  zaw_a_eq : zaw_a = eg_sk.zaw_P zaw_T ((zaw_n + 3) / 4);  zaw_Q : ℕ → ℕ
  --> zaw_Q_eq : ∀ (x : ℕ), zaw_Q x = have i := zaw_Po x; have k := tm_nth (zaw_T i) (x - eg_sk.zaw_P zaw_T i); have o := min (4 * i + k) (zaw_n - 1); have w := en_co zb zs o; zaw_cut w % 65536 + tm_quarter (zaw_T i) k * 65536 + w * 4294967296
  --> zaw_At : ℕ → ℕ → ℕ → ℕ;  zaw_Ao : ℕ → ℕ
  --> zaw_Ao_eq : ∀ (x : ℕ), zaw_Ao x = zaw_At x (zaw_At x (zaw_At x (zaw_At x (zaw_At x (zaw_At x 0 536870912) 16777216) 524288) 16384) 512) 16
  --> zaw_m : ℕ;  zaw_m_eq : zaw_m = eg_sk.zaw_A zaw_runs zaw_Q zaw_a;  zaw_O : ℕ → ℕ
  --> zaw_O_eq : ∀ (i : ℕ), zaw_O i = zaw_Ao (16 * i);  zaw_An : ℕ → ℕ
  --> zaw_An_eq : ∀ (x : ℕ), zaw_An x = have m := zaw_At x (zaw_O (x / 16)) 16; if x < eg_sk.zaw_A zaw_runs zaw_Q (m + 1) then m else zaw_Ao x
  --> zaw_run : ℕ → ℕ → ℕ
  --> zaw_run_eq : ∀ (w r : ℕ), zaw_run w r = have u := en_weigh zs 1 zg 2 (en_s w) (en_j w) w; have v := 0; u
  --> zaw_M : ℕ → ℕ
  --> zaw_M_eq : ∀ (m : ℕ), zaw_M m = have o := zaw_An m; have q := zaw_Q o; have z := zaw_run (q / 4294967296) (m - eg_sk.zaw_A zaw_runs zaw_Q o); if z % 16 < 2 then 0 else zaw_scan z (q % 65536) (tm_group z) 0 (tm_len z)
  --> zaw_Ct : ℕ → ℕ → ℕ → ℕ;  zaw_Co : ℕ → ℕ
  --> zaw_Co_eq : ∀ (x : ℕ), zaw_Co x = zaw_Ct x (zaw_Ct x (zaw_Ct x (zaw_Ct x (zaw_Ct x (zaw_Ct x 0 536870912) 16777216) 524288) 16384) 512) 16
  --> zaw_I : ℕ → ℕ;  zaw_I_eq : ∀ (i : ℕ), zaw_I i = zaw_Co (16 * i);  zaw_Cn : ℕ → ℕ
  --> zaw_Cn_eq : ∀ (x : ℕ), zaw_Cn x = have m := zaw_Ct x (zaw_I (x / 16)) 16; if x < eg_sk.zaw_C zaw_M (m + 1) then m else zaw_Co x
  --> zaw_pick : ℕ → ℕ → ℕ → ℕ → ℕ → ℕ
  --> zaw_pick_eq : ∀ (z thr k n r : ℕ), zaw_pick z thr k n r = have u := zaw_scan z thr 1 k (min n 8); if n ≤ 8 ∨ r < tm_pop u then tm_sel u r else 2048 + tm_sel (zaw_scan z thr 1 (k + 8) (n - 8)) (r - tm_pop u)
  --> zaw_E zaw_L : ℕ → ℕ
  --> zaw_L_eq : ∀ (l : ℕ), zaw_L l = have e := zaw_E l; tm_hdesc e (zaz_H (tm_x e)) (tm_hh (281474976710656 * tm_y e + en_pw)) (zaz_B (tm_x e)) ((281474976710656 * tm_y e + en_pw) % 281474976710656)
  --> zaw_leaf : ℕ → ℕ
  --> zaw_leaf_eq : ∀ (e : ℕ), zaw_leaf e = tm_leaf e (zaz_H (tm_x e)) (zaz_N (tm_x e)) (tm_hh (281474976710656 * tm_y e + en_pw)) (tm_hn (281474976710656 * tm_y e + en_pw))
  --> zaw_g0 : ℕ → ℕ → ℕ → ℕ
  --> zaw_g0_eq : ∀ (l j n : ℕ), zaw_g0 l j n = if l + j < n then zaw_leaf (zaw_E (l + j)) else 0
  --> zaw_g1 : ℕ → ℕ → ℕ → ℕ
  --> zaw_g1_eq : ∀ (l j n : ℕ), zaw_g1 l j n = have fz783 := if fz_o = 783 ∧ fz_n = 783 ∧ fz_n = 1 then fz_j61 l l l l l l l l l l l l l l l l l l l l l l l l l l l l l l l l l l l l l l l l l l l l l l l l l l l l l l l l l l l l l else 0; have x := l + j * 4; if n - x ≤ 1 then zaw_g0 x 0 n else tm_join4 (zaw_g0 x 0 n) (zaw_g0 x 1 n) (zaw_g0 x 2 n) (zaw_g0 x 3 n)
  --> zaw_g2 : ℕ → ℕ → ℕ → ℕ
  --> zaw_g2_eq : ∀ (l j n : ℕ), zaw_g2 l j n = have fz782 := if fz_o = 782 ∧ fz_n = 782 ∧ fz_n = 1 then fz_j61 l l l l l l l l l l l l l l l l l l l l l l l l l l l l l l l l l l l l l l l l l l l l l l l l l l l l l l l l l l l l l else 0; have x := l + j * 16; if n - x ≤ 4 then zaw_g1 x 0 n else tm_join4 (zaw_g1 x 0 n) (zaw_g1 x 1 n) (zaw_g1 x 2 n) (zaw_g1 x 3 n)
  --> zaw_g3 : ℕ → ℕ → ℕ → ℕ
  --> zaw_g3_eq : ∀ (l j n : ℕ), zaw_g3 l j n = have fz781 := if fz_o = 781 ∧ fz_n = 781 ∧ fz_n = 1 then fz_j61 l l l l l l l l l l l l l l l l l l l l l l l l l l l l l l l l l l l l l l l l l l l l l l l l l l l l l l l l l l l l l else 0; have x := l + j * 64; if n - x ≤ 16 then zaw_g2 x 0 n else tm_join4 (zaw_g2 x 0 n) (zaw_g2 x 1 n) (zaw_g2 x 2 n) (zaw_g2 x 3 n)
  --> zaw_g4 : ℕ → ℕ → ℕ → ℕ
  --> zaw_g4_eq : ∀ (l j n : ℕ), zaw_g4 l j n = have fz780 := if fz_o = 780 ∧ fz_n = 780 ∧ fz_n = 1 then fz_j61 l l l l l l l l l l l l l l l l l l l l l l l l l l l l l l l l l l l l l l l l l l l l l l l l l l l l l l l l l l l l l else 0; have x := l + j * 256; if n - x ≤ 64 then zaw_g3 x 0 n else tm_join4 (zaw_g3 x 0 n) (zaw_g3 x 1 n) (zaw_g3 x 2 n) (zaw_g3 x 3 n)
  --> zaw_g5 : ℕ → ℕ → ℕ → ℕ
  --> zaw_g5_eq : ∀ (l j n : ℕ), zaw_g5 l j n = have fz779 := if fz_o = 779 ∧ fz_n = 779 ∧ fz_n = 1 then fz_j61 l l l l l l l l l l l l l l l l l l l l l l l l l l l l l l l l l l l l l l l l l l l l l l l l l l l l l l l l l l l l l else 0; have x := l + j * 1024; if n - x ≤ 256 then zaw_g4 x 0 n else tm_join4 (zaw_g4 x 0 n) (zaw_g4 x 1 n) (zaw_g4 x 2 n) (zaw_g4 x 3 n)
  --> zaw_g6 : ℕ → ℕ → ℕ → ℕ
  --> zaw_g6_eq : ∀ (l j n : ℕ), zaw_g6 l j n = have fz778 := if fz_o = 778 ∧ fz_n = 778 ∧ fz_n = 1 then fz_j61 l l l l l l l l l l l l l l l l l l l l l l l l l l l l l l l l l l l l l l l l l l l l l l l l l l l l l l l l l l l l l else 0; have x := l + j * 4096; if n - x ≤ 1024 then zaw_g5 x 0 n else tm_join4 (zaw_g5 x 0 n) (zaw_g5 x 1 n) (zaw_g5 x 2 n) (zaw_g5 x 3 n)
  --> zaw_g7 : ℕ → ℕ → ℕ → ℕ
  --> zaw_g7_eq : ∀ (l j n : ℕ), zaw_g7 l j n = have fz777 := if fz_o = 777 ∧ fz_n = 777 ∧ fz_n = 1 then fz_j61 l l l l l l l l l l l l l l l l l l l l l l l l l l l l l l l l l l l l l l l l l l l l l l l l l l l l l l l l l l l l l else 0; have x := l + j * 16384; if n - x ≤ 4096 then zaw_g6 x 0 n else tm_join4 (zaw_g6 x 0 n) (zaw_g6 x 1 n) (zaw_g6 x 2 n) (zaw_g6 x 3 n)
  --> zaw_g8 : ℕ → ℕ → ℕ → ℕ
  --> zaw_g8_eq : ∀ (l j n : ℕ), zaw_g8 l j n = have fz776 := if fz_o = 776 ∧ fz_n = 776 ∧ fz_n = 1 then fz_j61 l l l l l l l l l l l l l l l l l l l l l l l l l l l l l l l l l l l l l l l l l l l l l l l l l l l l l l l l l l l l l else 0; have x := l + j * 65536; if n - x ≤ 16384 then zaw_g7 x 0 n else tm_join4 (zaw_g7 x 0 n) (zaw_g7 x 1 n) (zaw_g7 x 2 n) (zaw_g7 x 3 n)
  --> zaw_G : ℕ → ℕ
  --> zaw_G_eq : ∀ (o : ℕ), zaw_G o = have q := zaw_Q o; have w := q / 4294967296; have thr := q % 65536; have l := eg_sk.zaw_C zaw_M (eg_sk.zaw_A zaw_runs zaw_Q o); have n := eg_sk.zaw_C zaw_M (eg_sk.zaw_A zaw_runs zaw_Q (o + 1)); tm_tile (zaw_g8 l 0 n) (if n - l < 65536 then tm_dec (q / 65536 % 65536) else 65536) (n - l) thr (zaw_keep w thr) (rd_sz (en_A w) * rd_sz (en_B w)) 524289 1024 49
  --> zaw_Kt : ℕ → ℕ → ℕ → ℕ;  zaw_Ko : ℕ → ℕ
  --> zaw_Ko_eq : ∀ (x : ℕ), zaw_Ko x = zaw_Kt x (zaw_Kt x (zaw_Kt x (zaw_Kt x (zaw_Kt x (zaw_Kt x 0 536870912) 16777216) 524288) 16384) 512) 16
  --> zaw_J : ℕ → ℕ
  --> zaw_J_eq : ∀ (i : ℕ), zaw_J i = have o := zaw_Ko (i / 2); have w := zaw_Q o / 4294967296; have p := i / 2 - eg_sk.zaw_K zaw_G o; if i % 2 = 0 then p + o * 4 + eg_sk.zaw_C zaw_M (eg_sk.zaw_A zaw_runs zaw_Q o) * 268435456 else rd_sz (en_A w) + rd_sz (en_B w) * 32 + w * 1024
  --> zaw_ker zaw_all : ℕ → ℕ → ℕ → ℕ → ℕ → ℕ
  --> zaw_all_eq : ∀ (l n g a b : ℕ), zaw_all l n g a b = ∑ i ∈ range ((n + 48) / 49), zaw_ker (l + i * 49) (min 49 (n - i * 49)) g a b % 72057594037927936
  --> zaw_value : ℕ → ℕ → ℕ → ℕ → ℕ → ℕ → ℕ → ℕ
  --> zaw_value_eq : ∀ (o l h p w a b : ℕ), zaw_value o l h p w a b = have g := (tm_low h p - 56) * tm_nH - en_wkey 1 zg (en_s w) (en_j w) w a b; have n := tm_cnt h; if n ≤ 49 then zaw_ker l n g a b else zaw_all l n g a b
  --> zaw_wide : ℕ → ℕ → ℕ → ℕ → ℕ → ℕ → ℕ → ℕ
  --> zaw_wide_eq : ∀ (o l h p w a b : ℕ), zaw_wide o l h p w a b = have t := tm_align (zaw_value o l h p w a b) h p; have e := tm_cnt h * 524289 * 100663296; have s := 9007199254740992 + (t + e); have c := if p = 0 then 0 else if 2 * e ≤ s % 18014398509481984 then s / 18014398509481984 else (134217728 + tm_align (zaw_value o l h (p - 1) w a b) h (p - 1)) / 268435456; (134217728 + t) / 268435456 + 201326592 * c
  --> zaw_D : ℕ → ℕ;  zaw_fro zaw_zeros : ℕ → ℕ → ℕ
  --> zaw_zeros_eq : ∀ (k n : ℕ), zaw_zeros k n = min n (if zaw_fro k (min n 2) ≠ 0 then 1 else if zaw_fro k (min n 3) ≠ 0 then 2 else 3)
  --> zaw_norms : ℕ → ℕ
  --> zaw_norms_eq : ∀ (o : ℕ), zaw_norms o = have h := zaw_G o; have k := eg_sk.zaw_K zaw_G o; have n := tm_np h; have f := zaw_fro k (min n 1); have z := if f = 0 then zaw_zeros k n else 0; tm_norms (tm_last h (n - z)) o (if z = 0 then f else zaw_fro (k + z) (min (n - z) 1)) (zaw_fro (k + z + 1) (n - z - 1))
  --> zaw_N : ℕ → ℕ
  --> zaw_N_eq : ∀ (o : ℕ), zaw_N o = have t := zaw_T (o / 4); have f := tm_quarter t (o % 4); if f % 2 = 0 then tm_dec f * 281474976710656 else zaw_norms (eg_sk.zaw_P zaw_T (o / 4) + tm_rank t (o % 4))
  --> zaw_H : ℕ → ℕ
  --> zaw_H_eq : ∀ (o : ℕ), zaw_H o = have n := zaw_N o; if tm_ptr n = 0 then tm_norm n else tm_last (zaw_G (tm_ptr n - 1)) (tm_has n)
  --> zaw_B : ℕ → ℕ
  --> zaw_B_eq : ∀ (o : ℕ), zaw_B o = have n := zaw_N o; eg_sk.zaw_K zaw_G (tm_ptr n) - tm_has n
  --> zaw_ok : ℕ
  --> zaw_ok_eq : zaw_ok = if zaw_n < 67108864 ∧ zaw_a < 16777216 ∧ eg_sk.zaw_K zaw_G zaw_a < 8388608 ∧ zaw_m < 1073741824 then 1 else 0
  --> zan_n : ℕ;  zan_n_eq : zan_n = rd_n * zs;  zan_cut : ℕ → ℕ
  --> zan_cut_eq : ∀ (w : ℕ), zan_cut w = dc_cut 19 0 w;  zan_keep : ℕ → ℕ → ℕ
  --> zan_keep_eq : ∀ (w thr : ℕ), zan_keep w thr = dc_keep 19 thr;  zan_runs : ℕ → ℕ
  --> zan_runs_eq : ∀ (w : ℕ), zan_runs w = if en_on 0 0 w = 1 then en_hn 0 (en_s w) (en_j w) else 0
  --> zan_scan : ℕ → ℕ → ℕ → ℕ → ℕ → ℕ;  zan_sweep : ℕ → ℕ → ℕ
  --> zan_sweep_eq : ∀ (w n : ℕ), zan_sweep w n = have u := w; have v := en_hv w; have thr := zan_cut w % 65536; have one := fun z => if z % 16 < 2 then 0 else zan_scan z thr 0 0 (tm_len z); tm_first (∑ r ∈ range n, one (en_had 0 0 0 zs r u v)) thr n
  --> zan_first : ℕ → ℕ
  --> zan_first_eq : ∀ (o : ℕ), zan_first o = have w := en_co zb zs o; have n := zan_runs w; if n = 0 then 0 else zan_sweep w n
  --> zan_T : ℕ → ℕ
  --> zan_T_eq : ∀ (i : ℕ), zan_T i = zan_first (min (4 * i + 0) (zan_n - 1)) % 65536 * 1 + zan_first (min (4 * i + 1) (zan_n - 1)) % 65536 * 65536 + zan_first (min (4 * i + 2) (zan_n - 1)) % 65536 * 4294967296 + zan_first (min (4 * i + 3) (zan_n - 1)) % 65536 * 281474976710656
  --> zan_Pt : ℕ → ℕ → ℕ → ℕ;  zan_Po : ℕ → ℕ
  --> zan_Po_eq : ∀ (x : ℕ), zan_Po x = zan_Pt x (zan_Pt x (zan_Pt x (zan_Pt x (zan_Pt x (zan_Pt x 0 536870912) 16777216) 524288) 16384) 512) 16
  --> zan_a : ℕ;  zan_a_eq : zan_a = eg_sk.zan_P zan_T ((zan_n + 3) / 4);  zan_Q : ℕ → ℕ
  --> zan_Q_eq : ∀ (x : ℕ), zan_Q x = have i := zan_Po x; have k := tm_nth (zan_T i) (x - eg_sk.zan_P zan_T i); have o := min (4 * i + k) (zan_n - 1); have w := en_co zb zs o; zan_cut w % 65536 + tm_quarter (zan_T i) k * 65536 + w * 4294967296
  --> zan_At : ℕ → ℕ → ℕ → ℕ;  zan_Ao : ℕ → ℕ
  --> zan_Ao_eq : ∀ (x : ℕ), zan_Ao x = zan_At x (zan_At x (zan_At x (zan_At x (zan_At x (zan_At x 0 536870912) 16777216) 524288) 16384) 512) 16
  --> zan_m : ℕ;  zan_m_eq : zan_m = eg_sk.zan_A zan_runs zan_Q zan_a;  zan_O : ℕ → ℕ
  --> zan_O_eq : ∀ (i : ℕ), zan_O i = zan_Ao (16 * i);  zan_An : ℕ → ℕ
  --> zan_An_eq : ∀ (x : ℕ), zan_An x = have m := zan_At x (zan_O (x / 16)) 16; if x < eg_sk.zan_A zan_runs zan_Q (m + 1) then m else zan_Ao x
  --> zan_run : ℕ → ℕ → ℕ
  --> zan_run_eq : ∀ (w r : ℕ), zan_run w r = have u := w; have v := en_hv w; en_had 0 0 0 zs r u v
  --> zan_M : ℕ → ℕ
  --> zan_M_eq : ∀ (m : ℕ), zan_M m = have o := zan_An m; have q := zan_Q o; have z := zan_run (q / 4294967296) (m - eg_sk.zan_A zan_runs zan_Q o); if z % 16 < 2 then 0 else zan_scan z (q % 65536) (tm_group z) 0 (tm_len z)
  --> zan_Ct : ℕ → ℕ → ℕ → ℕ;  zan_Co : ℕ → ℕ
  --> zan_Co_eq : ∀ (x : ℕ), zan_Co x = zan_Ct x (zan_Ct x (zan_Ct x (zan_Ct x (zan_Ct x (zan_Ct x 0 536870912) 16777216) 524288) 16384) 512) 16
  --> zan_I : ℕ → ℕ;  zan_I_eq : ∀ (i : ℕ), zan_I i = zan_Co (16 * i);  zan_Cn : ℕ → ℕ
  --> zan_Cn_eq : ∀ (x : ℕ), zan_Cn x = have m := zan_Ct x (zan_I (x / 16)) 16; if x < eg_sk.zan_C zan_M (m + 1) then m else zan_Co x
  --> zan_pick : ℕ → ℕ → ℕ → ℕ → ℕ → ℕ
  --> zan_pick_eq : ∀ (z thr k n r : ℕ), zan_pick z thr k n r = have u := zan_scan z thr 1 k (min n 8); if n ≤ 8 ∨ r < tm_pop u then tm_sel u r else 2048 + tm_sel (zan_scan z thr 1 (k + 8) (n - 8)) (r - tm_pop u)
  --> zan_E zan_L : ℕ → ℕ
  --> zan_L_eq : ∀ (l : ℕ), zan_L l = have e := zan_E l; tm_hdesc e (zaw_H (tm_x e)) (tm_hh (en_coef (tm_y e))) (zaw_B (tm_x e)) (en_coef (tm_y e) % 281474976710656)
  --> zan_leaf : ℕ → ℕ
  --> zan_leaf_eq : ∀ (e : ℕ), zan_leaf e = tm_leaf e (zaw_H (tm_x e)) (zaw_N (tm_x e)) (tm_hh (en_coef (tm_y e))) (tm_hn (en_coef (tm_y e)))
  --> zan_g0 : ℕ → ℕ → ℕ → ℕ
  --> zan_g0_eq : ∀ (l j n : ℕ), zan_g0 l j n = if l + j < n then zan_leaf (zan_E (l + j)) else 0
  --> zan_g1 : ℕ → ℕ → ℕ → ℕ
  --> zan_g1_eq : ∀ (l j n : ℕ), zan_g1 l j n = have fz817 := if fz_o = 817 ∧ fz_n = 817 ∧ fz_n = 1 then fz_j61 l l l l l l l l l l l l l l l l l l l l l l l l l l l l l l l l l l l l l l l l l l l l l l l l l l l l l l l l l l l l l else 0; have x := l + j * 4; if n - x ≤ 1 then zan_g0 x 0 n else tm_join4 (zan_g0 x 0 n) (zan_g0 x 1 n) (zan_g0 x 2 n) (zan_g0 x 3 n)
  --> zan_g2 : ℕ → ℕ → ℕ → ℕ
  --> zan_g2_eq : ∀ (l j n : ℕ), zan_g2 l j n = have fz816 := if fz_o = 816 ∧ fz_n = 816 ∧ fz_n = 1 then fz_j61 l l l l l l l l l l l l l l l l l l l l l l l l l l l l l l l l l l l l l l l l l l l l l l l l l l l l l l l l l l l l l else 0; have x := l + j * 16; if n - x ≤ 4 then zan_g1 x 0 n else tm_join4 (zan_g1 x 0 n) (zan_g1 x 1 n) (zan_g1 x 2 n) (zan_g1 x 3 n)
  --> zan_g3 : ℕ → ℕ → ℕ → ℕ
  --> zan_g3_eq : ∀ (l j n : ℕ), zan_g3 l j n = have fz815 := if fz_o = 815 ∧ fz_n = 815 ∧ fz_n = 1 then fz_j61 l l l l l l l l l l l l l l l l l l l l l l l l l l l l l l l l l l l l l l l l l l l l l l l l l l l l l l l l l l l l l else 0; have x := l + j * 64; if n - x ≤ 16 then zan_g2 x 0 n else tm_join4 (zan_g2 x 0 n) (zan_g2 x 1 n) (zan_g2 x 2 n) (zan_g2 x 3 n)
  --> zan_g4 : ℕ → ℕ → ℕ → ℕ
  --> zan_g4_eq : ∀ (l j n : ℕ), zan_g4 l j n = have fz814 := if fz_o = 814 ∧ fz_n = 814 ∧ fz_n = 1 then fz_j61 l l l l l l l l l l l l l l l l l l l l l l l l l l l l l l l l l l l l l l l l l l l l l l l l l l l l l l l l l l l l l else 0; have x := l + j * 256; if n - x ≤ 64 then zan_g3 x 0 n else tm_join4 (zan_g3 x 0 n) (zan_g3 x 1 n) (zan_g3 x 2 n) (zan_g3 x 3 n)
  --> zan_g5 : ℕ → ℕ → ℕ → ℕ
  --> zan_g5_eq : ∀ (l j n : ℕ), zan_g5 l j n = have fz813 := if fz_o = 813 ∧ fz_n = 813 ∧ fz_n = 1 then fz_j61 l l l l l l l l l l l l l l l l l l l l l l l l l l l l l l l l l l l l l l l l l l l l l l l l l l l l l l l l l l l l l else 0; have x := l + j * 1024; if n - x ≤ 256 then zan_g4 x 0 n else tm_join4 (zan_g4 x 0 n) (zan_g4 x 1 n) (zan_g4 x 2 n) (zan_g4 x 3 n)
  --> zan_g6 : ℕ → ℕ → ℕ → ℕ
  --> zan_g6_eq : ∀ (l j n : ℕ), zan_g6 l j n = have fz812 := if fz_o = 812 ∧ fz_n = 812 ∧ fz_n = 1 then fz_j61 l l l l l l l l l l l l l l l l l l l l l l l l l l l l l l l l l l l l l l l l l l l l l l l l l l l l l l l l l l l l l else 0; have x := l + j * 4096; if n - x ≤ 1024 then zan_g5 x 0 n else tm_join4 (zan_g5 x 0 n) (zan_g5 x 1 n) (zan_g5 x 2 n) (zan_g5 x 3 n)
  --> zan_g7 : ℕ → ℕ → ℕ → ℕ
  --> zan_g7_eq : ∀ (l j n : ℕ), zan_g7 l j n = have fz811 := if fz_o = 811 ∧ fz_n = 811 ∧ fz_n = 1 then fz_j61 l l l l l l l l l l l l l l l l l l l l l l l l l l l l l l l l l l l l l l l l l l l l l l l l l l l l l l l l l l l l l else 0; have x := l + j * 16384; if n - x ≤ 4096 then zan_g6 x 0 n else tm_join4 (zan_g6 x 0 n) (zan_g6 x 1 n) (zan_g6 x 2 n) (zan_g6 x 3 n)
  --> zan_g8 : ℕ → ℕ → ℕ → ℕ
  --> zan_g8_eq : ∀ (l j n : ℕ), zan_g8 l j n = have fz810 := if fz_o = 810 ∧ fz_n = 810 ∧ fz_n = 1 then fz_j61 l l l l l l l l l l l l l l l l l l l l l l l l l l l l l l l l l l l l l l l l l l l l l l l l l l l l l l l l l l l l l else 0; have x := l + j * 65536; if n - x ≤ 16384 then zan_g7 x 0 n else tm_join4 (zan_g7 x 0 n) (zan_g7 x 1 n) (zan_g7 x 2 n) (zan_g7 x 3 n)
  --> zan_G : ℕ → ℕ
  --> zan_G_eq : ∀ (o : ℕ), zan_G o = have q := zan_Q o; have w := q / 4294967296; have thr := q % 65536; have l := eg_sk.zan_C zan_M (eg_sk.zan_A zan_runs zan_Q o); have n := eg_sk.zan_C zan_M (eg_sk.zan_A zan_runs zan_Q (o + 1)); tm_tile (zan_g8 l 0 n) (if n - l < 65536 then tm_dec (q / 65536 % 65536) else 65536) (n - l) thr (zan_keep w thr) (rd_sz (en_A w) * rd_sz (en_B w)) 524289 1024 49
  --> zan_Kt : ℕ → ℕ → ℕ → ℕ;  zan_Ko : ℕ → ℕ
  --> zan_Ko_eq : ∀ (x : ℕ), zan_Ko x = zan_Kt x (zan_Kt x (zan_Kt x (zan_Kt x (zan_Kt x (zan_Kt x 0 536870912) 16777216) 524288) 16384) 512) 16
  --> zan_J : ℕ → ℕ
  --> zan_J_eq : ∀ (i : ℕ), zan_J i = have o := zan_Ko (i / 2); have w := zan_Q o / 4294967296; have p := i / 2 - eg_sk.zan_K zan_G o; if i % 2 = 0 then p + o * 4 + eg_sk.zan_C zan_M (eg_sk.zan_A zan_runs zan_Q o) * 268435456 else rd_sz (en_A w) + rd_sz (en_B w) * 32 + w * 1024
  --> zan_ker zan_all : ℕ → ℕ → ℕ → ℕ → ℕ → ℕ
  --> zan_all_eq : ∀ (l n g a b : ℕ), zan_all l n g a b = ∑ i ∈ range ((n + 48) / 49), zan_ker (l + i * 49) (min 49 (n - i * 49)) g a b % 72057594037927936
  --> zan_value : ℕ → ℕ → ℕ → ℕ → ℕ → ℕ → ℕ → ℕ
  --> zan_value_eq : ∀ (o l h p w a b : ℕ), zan_value o l h p w a b = have g := (tm_low h p - 56) * tm_nH - (en_kr (en_A w * 16 + a) + en_kc (en_B w * 16 + b)); have n := tm_cnt h; if n ≤ 49 then zan_ker l n g a b else zan_all l n g a b
  --> zan_wide : ℕ → ℕ → ℕ → ℕ → ℕ → ℕ → ℕ → ℕ
  --> zan_wide_eq : ∀ (o l h p w a b : ℕ), zan_wide o l h p w a b = have t := tm_align (zan_value o l h p w a b) h p; have e := tm_cnt h * 524289 * 100663296; have s := 9007199254740992 + (t + e); have c := if p = 0 then 0 else if 2 * e ≤ s % 18014398509481984 then s / 18014398509481984 else (134217728 + tm_align (zan_value o l h (p - 1) w a b) h (p - 1)) / 268435456; (134217728 + t) / 268435456 + 201326592 * c
  --> zan_D : ℕ → ℕ;  zan_fro zan_zeros : ℕ → ℕ → ℕ
  --> zan_zeros_eq : ∀ (k n : ℕ), zan_zeros k n = min n (if zan_fro k (min n 2) ≠ 0 then 1 else if zan_fro k (min n 3) ≠ 0 then 2 else 3)
  --> zan_norms : ℕ → ℕ
  --> zan_norms_eq : ∀ (o : ℕ), zan_norms o = have h := zan_G o; have k := eg_sk.zan_K zan_G o; have n := tm_np h; have f := zan_fro k (min n 1); have z := if f = 0 then zan_zeros k n else 0; tm_norms (tm_last h (n - z)) o (if z = 0 then f else zan_fro (k + z) (min (n - z) 1)) (zan_fro (k + z + 1) (n - z - 1))
  --> zan_N : ℕ → ℕ
  --> zan_N_eq : ∀ (o : ℕ), zan_N o = have t := zan_T (o / 4); have f := tm_quarter t (o % 4); if f % 2 = 0 then tm_dec f * 281474976710656 else zan_norms (eg_sk.zan_P zan_T (o / 4) + tm_rank t (o % 4))
  --> zan_H : ℕ → ℕ
  --> zan_H_eq : ∀ (o : ℕ), zan_H o = have n := zan_N o; if tm_ptr n = 0 then tm_norm n else tm_last (zan_G (tm_ptr n - 1)) (tm_has n)
  --> zan_B : ℕ → ℕ
  --> zan_B_eq : ∀ (o : ℕ), zan_B o = have n := zan_N o; eg_sk.zan_K zan_G (tm_ptr n) - tm_has n
  --> zan_ok : ℕ
  --> zan_ok_eq : zan_ok = if zan_n < 67108864 ∧ zan_a < 16777216 ∧ eg_sk.zan_K zan_G zan_a < 8388608 ∧ zan_m < 1073741824 then 1 else 0
  --> zau_n : ℕ;  zau_n_eq : zau_n = rd_n * zs;  zau_holes : ℕ;  zau_holes_eq : zau_holes = 0
  --> zau_clip zau_cut : ℕ → ℕ;  zau_cut_eq : ∀ (w : ℕ), zau_cut w = dc_cut 20 0 w;  zau_keep : ℕ → ℕ → ℕ
  --> zau_keep_eq : ∀ (w thr : ℕ), zau_keep w thr = dc_keep 20 thr;  zau_runs : ℕ → ℕ
  --> zau_runs_eq : ∀ (w : ℕ), zau_runs w = if en_on 0 (4 * if en_s w = 0 then 0 else 0) w = 1 then 1 * en_cnt (en_wlist 0 w) else 0
  --> zau_scan : ℕ → ℕ → ℕ → ℕ → ℕ → ℕ;  zau_sweep : ℕ → ℕ → ℕ
  --> zau_sweep_eq : ∀ (w n : ℕ), zau_sweep w n = have u := en_ptr (en_wlist 0 w); have v := en_base 0 zs (en_s w) (en_s w) w; have thr := zau_cut w % 65536; have one := fun z => if z % 16 < 2 then 0 else zau_scan z thr 0 0 (tm_len z); tm_first (∑ r ∈ range n, one (zau_clip (en_mul 0 zs r u v))) thr n
  --> zau_first : ℕ → ℕ
  --> zau_first_eq : ∀ (o : ℕ), zau_first o = have w := en_co zb zs o; have n := zau_runs w; if n = 0 then 0 else zau_sweep w n
  --> zau_T : ℕ → ℕ
  --> zau_T_eq : ∀ (i : ℕ), zau_T i = zau_first (min (4 * i + 0) (zau_n - 1)) % 65536 * 1 + zau_first (min (4 * i + 1) (zau_n - 1)) % 65536 * 65536 + zau_first (min (4 * i + 2) (zau_n - 1)) % 65536 * 4294967296 + zau_first (min (4 * i + 3) (zau_n - 1)) % 65536 * 281474976710656
  --> zau_Pt : ℕ → ℕ → ℕ → ℕ;  zau_Po : ℕ → ℕ
  --> zau_Po_eq : ∀ (x : ℕ), zau_Po x = zau_Pt x (zau_Pt x (zau_Pt x (zau_Pt x (zau_Pt x (zau_Pt x 0 536870912) 16777216) 524288) 16384) 512) 16
  --> zau_a : ℕ;  zau_a_eq : zau_a = eg_sk.zau_P zau_T ((zau_n + 3) / 4);  zau_Q : ℕ → ℕ
  --> zau_Q_eq : ∀ (x : ℕ), zau_Q x = have i := zau_Po x; have k := tm_nth (zau_T i) (x - eg_sk.zau_P zau_T i); have o := min (4 * i + k) (zau_n - 1); have w := en_co zb zs o; zau_cut w % 65536 + tm_quarter (zau_T i) k * 65536 + w * 4294967296
  --> zau_At : ℕ → ℕ → ℕ → ℕ;  zau_Ao : ℕ → ℕ
  --> zau_Ao_eq : ∀ (x : ℕ), zau_Ao x = zau_At x (zau_At x (zau_At x (zau_At x (zau_At x (zau_At x 0 536870912) 16777216) 524288) 16384) 512) 16
  --> zau_m : ℕ;  zau_m_eq : zau_m = eg_sk.zau_A zau_runs zau_Q zau_a;  zau_O : ℕ → ℕ
  --> zau_O_eq : ∀ (i : ℕ), zau_O i = zau_Ao (16 * i);  zau_An : ℕ → ℕ
  --> zau_An_eq : ∀ (x : ℕ), zau_An x = have m := zau_At x (zau_O (x / 16)) 16; if x < eg_sk.zau_A zau_runs zau_Q (m + 1) then m else zau_Ao x
  --> zau_run : ℕ → ℕ → ℕ
  --> zau_run_eq : ∀ (w r : ℕ), zau_run w r = have u := en_ptr (en_wlist 0 w); have v := en_base 0 zs (en_s w) (en_s w) w; zau_clip (en_mul 0 zs r u v)
  --> zau_M : ℕ → ℕ
  --> zau_M_eq : ∀ (m : ℕ), zau_M m = have o := zau_An m; have q := zau_Q o; have z := zau_run (q / 4294967296) (m - eg_sk.zau_A zau_runs zau_Q o); if z % 16 < 2 then 0 else zau_scan z (q % 65536) (tm_group z) 0 (tm_len z)
  --> zau_Ct : ℕ → ℕ → ℕ → ℕ;  zau_Co : ℕ → ℕ
  --> zau_Co_eq : ∀ (x : ℕ), zau_Co x = zau_Ct x (zau_Ct x (zau_Ct x (zau_Ct x (zau_Ct x (zau_Ct x 0 536870912) 16777216) 524288) 16384) 512) 16
  --> zau_I : ℕ → ℕ;  zau_I_eq : ∀ (i : ℕ), zau_I i = zau_Co (16 * i);  zau_Cn : ℕ → ℕ
  --> zau_Cn_eq : ∀ (x : ℕ), zau_Cn x = have m := zau_Ct x (zau_I (x / 16)) 16; if x < eg_sk.zau_C zau_M (m + 1) then m else zau_Co x
  --> zau_pick : ℕ → ℕ → ℕ → ℕ → ℕ → ℕ
  --> zau_pick_eq : ∀ (z thr k n r : ℕ), zau_pick z thr k n r = have u := zau_scan z thr 1 k (min n 8); if n ≤ 8 ∨ r < tm_pop u then tm_sel u r else 2048 + tm_sel (zau_scan z thr 1 (k + 8) (n - 8)) (r - tm_pop u)
  --> zau_E zau_L : ℕ → ℕ
  --> zau_L_eq : ∀ (l : ℕ), zau_L l = have e := zau_E l; tm_mdesc e (zan_H (tm_x e)) (egBm_H (tm_y e)) (zan_B (tm_x e)) (egBm_B (tm_y e))
  --> zau_leaf : ℕ → ℕ
  --> zau_leaf_eq : ∀ (e : ℕ), zau_leaf e = tm_leaf e (zan_H (tm_x e)) (zan_N (tm_x e)) (egBm_H (tm_y e)) (egBm_N (tm_y e))
  --> zau_g0 : ℕ → ℕ → ℕ → ℕ
  --> zau_g0_eq : ∀ (l j n : ℕ), zau_g0 l j n = if l + j < n then zau_leaf (zau_E (l + j)) else 0
  --> zau_g1 : ℕ → ℕ → ℕ → ℕ
  --> zau_g1_eq : ∀ (l j n : ℕ), zau_g1 l j n = have fz883 := if fz_o = 883 ∧ fz_n = 883 ∧ fz_n = 1 then fz_j61 l l l l l l l l l l l l l l l l l l l l l l l l l l l l l l l l l l l l l l l l l l l l l l l l l l l l l l l l l l l l l else 0; have x := l + j * 4; if n - x ≤ 1 then zau_g0 x 0 n else tm_join4 (zau_g0 x 0 n) (zau_g0 x 1 n) (zau_g0 x 2 n) (zau_g0 x 3 n)
  --> zau_g2 : ℕ → ℕ → ℕ → ℕ
  --> zau_g2_eq : ∀ (l j n : ℕ), zau_g2 l j n = have fz882 := if fz_o = 882 ∧ fz_n = 882 ∧ fz_n = 1 then fz_j61 l l l l l l l l l l l l l l l l l l l l l l l l l l l l l l l l l l l l l l l l l l l l l l l l l l l l l l l l l l l l l else 0; have x := l + j * 16; if n - x ≤ 4 then zau_g1 x 0 n else tm_join4 (zau_g1 x 0 n) (zau_g1 x 1 n) (zau_g1 x 2 n) (zau_g1 x 3 n)
  --> zau_g3 : ℕ → ℕ → ℕ → ℕ
  --> zau_g3_eq : ∀ (l j n : ℕ), zau_g3 l j n = have fz881 := if fz_o = 881 ∧ fz_n = 881 ∧ fz_n = 1 then fz_j61 l l l l l l l l l l l l l l l l l l l l l l l l l l l l l l l l l l l l l l l l l l l l l l l l l l l l l l l l l l l l l else 0; have x := l + j * 64; if n - x ≤ 16 then zau_g2 x 0 n else tm_join4 (zau_g2 x 0 n) (zau_g2 x 1 n) (zau_g2 x 2 n) (zau_g2 x 3 n)
  --> zau_g4 : ℕ → ℕ → ℕ → ℕ
  --> zau_g4_eq : ∀ (l j n : ℕ), zau_g4 l j n = have fz880 := if fz_o = 880 ∧ fz_n = 880 ∧ fz_n = 1 then fz_j61 l l l l l l l l l l l l l l l l l l l l l l l l l l l l l l l l l l l l l l l l l l l l l l l l l l l l l l l l l l l l l else 0; have x := l + j * 256; if n - x ≤ 64 then zau_g3 x 0 n else tm_join4 (zau_g3 x 0 n) (zau_g3 x 1 n) (zau_g3 x 2 n) (zau_g3 x 3 n)
  --> zau_g5 : ℕ → ℕ → ℕ → ℕ
  --> zau_g5_eq : ∀ (l j n : ℕ), zau_g5 l j n = have fz879 := if fz_o = 879 ∧ fz_n = 879 ∧ fz_n = 1 then fz_j61 l l l l l l l l l l l l l l l l l l l l l l l l l l l l l l l l l l l l l l l l l l l l l l l l l l l l l l l l l l l l l else 0; have x := l + j * 1024; if n - x ≤ 256 then zau_g4 x 0 n else tm_join4 (zau_g4 x 0 n) (zau_g4 x 1 n) (zau_g4 x 2 n) (zau_g4 x 3 n)
  --> zau_g6 : ℕ → ℕ → ℕ → ℕ
  --> zau_g6_eq : ∀ (l j n : ℕ), zau_g6 l j n = have fz878 := if fz_o = 878 ∧ fz_n = 878 ∧ fz_n = 1 then fz_j61 l l l l l l l l l l l l l l l l l l l l l l l l l l l l l l l l l l l l l l l l l l l l l l l l l l l l l l l l l l l l l else 0; have x := l + j * 4096; if n - x ≤ 1024 then zau_g5 x 0 n else tm_join4 (zau_g5 x 0 n) (zau_g5 x 1 n) (zau_g5 x 2 n) (zau_g5 x 3 n)
  --> zau_g7 : ℕ → ℕ → ℕ → ℕ
  --> zau_g7_eq : ∀ (l j n : ℕ), zau_g7 l j n = have fz877 := if fz_o = 877 ∧ fz_n = 877 ∧ fz_n = 1 then fz_j61 l l l l l l l l l l l l l l l l l l l l l l l l l l l l l l l l l l l l l l l l l l l l l l l l l l l l l l l l l l l l l else 0; have x := l + j * 16384; if n - x ≤ 4096 then zau_g6 x 0 n else tm_join4 (zau_g6 x 0 n) (zau_g6 x 1 n) (zau_g6 x 2 n) (zau_g6 x 3 n)
  --> zau_g8 : ℕ → ℕ → ℕ → ℕ
  --> zau_g8_eq : ∀ (l j n : ℕ), zau_g8 l j n = have fz876 := if fz_o = 876 ∧ fz_n = 876 ∧ fz_n = 1 then fz_j61 l l l l l l l l l l l l l l l l l l l l l l l l l l l l l l l l l l l l l l l l l l l l l l l l l l l l l l l l l l l l l else 0; have x := l + j * 65536; if n - x ≤ 16384 then zau_g7 x 0 n else tm_join4 (zau_g7 x 0 n) (zau_g7 x 1 n) (zau_g7 x 2 n) (zau_g7 x 3 n)
  --> zau_G : ℕ → ℕ
  --> zau_G_eq : ∀ (o : ℕ), zau_G o = have q := zau_Q o; have w := q / 4294967296; have thr := q % 65536; have l := eg_sk.zau_C zau_M (eg_sk.zau_A zau_runs zau_Q o); have n := eg_sk.zau_C zau_M (eg_sk.zau_A zau_runs zau_Q (o + 1)); tm_tile (zau_g8 l 0 n) (if n - l < 65536 then tm_dec (q / 65536 % 65536) else 65536) (n - l) thr (zau_keep w thr) (rd_sz (en_A w) * rd_sz (en_B w)) 2 12 255
  --> zau_Kt : ℕ → ℕ → ℕ → ℕ;  zau_Ko : ℕ → ℕ
  --> zau_Ko_eq : ∀ (x : ℕ), zau_Ko x = zau_Kt x (zau_Kt x (zau_Kt x (zau_Kt x (zau_Kt x (zau_Kt x 0 536870912) 16777216) 524288) 16384) 512) 16
  --> zau_J : ℕ → ℕ
  --> zau_J_eq : ∀ (i : ℕ), zau_J i = have o := zau_Ko (i / 2); have w := zau_Q o / 4294967296; have p := i / 2 - eg_sk.zau_K zau_G o; if i % 2 = 0 then p + o * 4 + eg_sk.zau_C zau_M (eg_sk.zau_A zau_runs zau_Q o) * 268435456 else rd_sz (en_A w) + rd_sz (en_B w) * 32 + w * 1024
  --> zau_ker zau_pair : ℕ → ℕ → ℕ → ℕ → ℕ → ℕ;  zau_touch : ℕ → ℕ → ℕ;  zau_St : ℕ → ℕ → ℕ → ℕ
  --> zau_So : ℕ → ℕ
  --> zau_So_eq : ∀ (x : ℕ), zau_So x = zau_St x (zau_St x (zau_St x (zau_St x (zau_St x (zau_St x 0 536870912) 16777216) 524288) 16384) 512) 16
  --> zau_U : ℕ → ℕ
  --> zau_U_eq : ∀ (s : ℕ), zau_U s = have o := zau_So s; have w := zau_Q o / 4294967296; tm_task (zau_G o) (s - eg_sk.zau_S zau_G o) (eg_sk.zau_C zau_M (eg_sk.zau_A zau_runs zau_Q o)) (rd_sz (en_A w) + rd_sz (en_B w) * 32)
  --> zau_mask : ℕ → ℕ → ℕ → ℕ
  --> zau_mask_eq : ∀ (s a b : ℕ), zau_mask s a b = en_mask 0 (zau_Q (zau_So s) / 4294967296) a b % 4
  --> zau_V : ℕ → ℕ;  zau_cell : ℕ → ℕ → ℕ → ℕ → ℕ
  --> zau_cell_eq : ∀ (y a b t : ℕ), zau_cell y a b t = have v := zau_V (y + 16); have u := zau_V (y + a); ((if t < 72057594037927936 then t else zau_V (y + (a * 16 + b + 33))) + (v + (144115188075855872 - u - zau_V (y + (b + 17))))) % 72057594037927936
  --> zau_long : ℕ → ℕ → ℕ → ℕ → ℕ
  --> zau_long_eq : ∀ (x n a b : ℕ), zau_long x n a b = ∑ i ∈ range n, zau_cell (x + i * 297) a b 72057594037927936
  --> zau_value : ℕ → ℕ → ℕ → ℕ → ℕ → ℕ → ℕ → ℕ
  --> zau_value_eq : ∀ (o l h p w a b : ℕ), zau_value o l h p w a b = have x := (eg_sk.zau_S zau_G o + if p = 0 then 0 else tm_pass h p * tm_chunks h * 9) * 33; if tm_cnt h ≤ 255 then zau_cell x a b (if tm_np h ≤ 1 then zau_ker l (tm_cnt h) (tm_low h 0) a b % 72057594037927936 else 72057594037927936) else zau_long x (tm_chunks h) a b
  --> zau_wide : ℕ → ℕ → ℕ → ℕ → ℕ → ℕ → ℕ → ℕ
  --> zau_wide_eq : ∀ (o l h p w a b : ℕ), zau_wide o l h p w a b = have t := tm_align (zau_value o l h p w a b) h p; have e := tm_cnt h * 2 * 100663296; have s := 9007199254740992 + (t + e); have c := if p = 0 then 0 else if 2 * e ≤ s % 18014398509481984 then s / 18014398509481984 else (134217728 + tm_align (zau_value o l h (p - 1) w a b) h (p - 1)) / 268435456; (134217728 + t) / 268435456 + 201326592 * c
  --> zau_D : ℕ → ℕ;  zau_fro zau_zeros : ℕ → ℕ → ℕ
  --> zau_zeros_eq : ∀ (k n : ℕ), zau_zeros k n = min n (if zau_fro k (min n 2) ≠ 0 then 1 else if zau_fro k (min n 3) ≠ 0 then 2 else 3)
  --> zau_norms : ℕ → ℕ
  --> zau_norms_eq : ∀ (o : ℕ), zau_norms o = have h := zau_G o; have k := eg_sk.zau_K zau_G o; have n := tm_np h; have f := zau_fro k (min n 1); have z := if f = 0 then zau_zeros k n else 0; tm_norms (tm_last h (n - z)) o (if z = 0 then f else zau_fro (k + z) (min (n - z) 1)) (zau_fro (k + z + 1) (n - z - 1))
  --> zau_N : ℕ → ℕ
  --> zau_N_eq : ∀ (o : ℕ), zau_N o = have t := zau_T (o / 4); have f := tm_quarter t (o % 4); if f % 2 = 0 then tm_dec f * 281474976710656 else zau_norms (eg_sk.zau_P zau_T (o / 4) + tm_rank t (o % 4))
  --> zau_H : ℕ → ℕ
  --> zau_H_eq : ∀ (o : ℕ), zau_H o = have n := zau_N o; if tm_ptr n = 0 then tm_norm n else tm_last (zau_G (tm_ptr n - 1)) (tm_has n)
  --> zau_B : ℕ → ℕ
  --> zau_B_eq : ∀ (o : ℕ), zau_B o = have n := zau_N o; eg_sk.zau_K zau_G (tm_ptr n) - tm_has n
  --> zau_ok : ℕ
  --> zau_ok_eq : zau_ok = if zau_n < 67108864 ∧ zau_a < 16777216 ∧ eg_sk.zau_K zau_G zau_a < 8388608 ∧ zau_m < 1073741824 then 1 else 0
  --> zay_n : ℕ;  zay_n_eq : zay_n = 1 * zs;  zay_holes : ℕ;  zay_holes_eq : zay_holes = 1
  --> zay_clip zay_cut : ℕ → ℕ;  zay_cut_eq : ∀ (w : ℕ), zay_cut w = dc_cut 21 0 w;  zay_keep : ℕ → ℕ → ℕ
  --> zay_keep_eq : ∀ (w thr : ℕ), zay_keep w thr = dc_keep 21 thr;  zay_runs : ℕ → ℕ
  --> zay_runs_eq : ∀ (w : ℕ), zay_runs w = if en_on 2 0 w = 1 then rd_K * en_cnt (en_wlist 3 w) else 0
  --> zay_scan : ℕ → ℕ → ℕ → ℕ → ℕ → ℕ;  zay_sweep : ℕ → ℕ → ℕ
  --> zay_sweep_eq : ∀ (w n : ℕ), zay_sweep w n = have u := en_wlist 3 w; have v := en_base 0 zs 0 0 w; have thr := zay_cut w % 65536; have one := fun z => if z % 16 < 2 then 0 else zay_scan z thr 0 0 (tm_len z); tm_first (∑ r ∈ range n, one (zay_clip (en_mul 1 zs r u v))) thr n
  --> zay_first : ℕ → ℕ
  --> zay_first_eq : ∀ (o : ℕ), zay_first o = have w := en_co zb zs o; have n := zay_runs w; if n = 0 then 0 else zay_sweep w n
  --> zay_T : ℕ → ℕ
  --> zay_T_eq : ∀ (i : ℕ), zay_T i = zay_first (min (4 * i + 0) (zay_n - 1)) % 65536 * 1 + zay_first (min (4 * i + 1) (zay_n - 1)) % 65536 * 65536 + zay_first (min (4 * i + 2) (zay_n - 1)) % 65536 * 4294967296 + zay_first (min (4 * i + 3) (zay_n - 1)) % 65536 * 281474976710656
  --> zay_Pt : ℕ → ℕ → ℕ → ℕ;  zay_Po : ℕ → ℕ
  --> zay_Po_eq : ∀ (x : ℕ), zay_Po x = zay_Pt x (zay_Pt x (zay_Pt x (zay_Pt x (zay_Pt x (zay_Pt x 0 536870912) 16777216) 524288) 16384) 512) 16
  --> zay_a : ℕ;  zay_a_eq : zay_a = eg_sk.zay_P zay_T ((zay_n + 3) / 4);  zay_Q : ℕ → ℕ
  --> zay_Q_eq : ∀ (x : ℕ), zay_Q x = have i := zay_Po x; have k := tm_nth (zay_T i) (x - eg_sk.zay_P zay_T i); have o := min (4 * i + k) (zay_n - 1); have w := en_co zb zs o; zay_cut w % 65536 + tm_quarter (zay_T i) k * 65536 + w * 4294967296
  --> zay_At : ℕ → ℕ → ℕ → ℕ;  zay_Ao : ℕ → ℕ
  --> zay_Ao_eq : ∀ (x : ℕ), zay_Ao x = zay_At x (zay_At x (zay_At x (zay_At x (zay_At x (zay_At x 0 536870912) 16777216) 524288) 16384) 512) 16
  --> zay_m : ℕ;  zay_m_eq : zay_m = eg_sk.zay_A zay_runs zay_Q zay_a;  zay_O : ℕ → ℕ
  --> zay_O_eq : ∀ (i : ℕ), zay_O i = zay_Ao (16 * i);  zay_An : ℕ → ℕ
  --> zay_An_eq : ∀ (x : ℕ), zay_An x = have m := zay_At x (zay_O (x / 16)) 16; if x < eg_sk.zay_A zay_runs zay_Q (m + 1) then m else zay_Ao x
  --> zay_run : ℕ → ℕ → ℕ
  --> zay_run_eq : ∀ (w r : ℕ), zay_run w r = have u := en_wlist 3 w; have v := en_base 0 zs 0 0 w; zay_clip (en_mul 1 zs r u v)
  --> zay_M : ℕ → ℕ
  --> zay_M_eq : ∀ (m : ℕ), zay_M m = have o := zay_An m; have q := zay_Q o; have z := zay_run (q / 4294967296) (m - eg_sk.zay_A zay_runs zay_Q o); if z % 16 < 2 then 0 else zay_scan z (q % 65536) (tm_group z) 0 (tm_len z)
  --> zay_Ct : ℕ → ℕ → ℕ → ℕ;  zay_Co : ℕ → ℕ
  --> zay_Co_eq : ∀ (x : ℕ), zay_Co x = zay_Ct x (zay_Ct x (zay_Ct x (zay_Ct x (zay_Ct x (zay_Ct x 0 536870912) 16777216) 524288) 16384) 512) 16
  --> zay_I : ℕ → ℕ;  zay_I_eq : ∀ (i : ℕ), zay_I i = zay_Co (16 * i);  zay_Cn : ℕ → ℕ
  --> zay_Cn_eq : ∀ (x : ℕ), zay_Cn x = have m := zay_Ct x (zay_I (x / 16)) 16; if x < eg_sk.zay_C zay_M (m + 1) then m else zay_Co x
  --> zay_pick : ℕ → ℕ → ℕ → ℕ → ℕ → ℕ
  --> zay_pick_eq : ∀ (z thr k n r : ℕ), zay_pick z thr k n r = have u := zay_scan z thr 1 k (min n 8); if n ≤ 8 ∨ r < tm_pop u then tm_sel u r else 2048 + tm_sel (zay_scan z thr 1 (k + 8) (n - 8)) (r - tm_pop u)
  --> zay_E zay_L : ℕ → ℕ
  --> zay_L_eq : ∀ (l : ℕ), zay_L l = have e := zay_E l; tm_mdesc e (zaw_H (tm_x e)) (egW_H (tm_y e)) (zaw_B (tm_x e)) (egFC_B (tm_y e))
  --> zay_leaf : ℕ → ℕ
  --> zay_leaf_eq : ∀ (e : ℕ), zay_leaf e = tm_leaf e (zaw_H (tm_x e)) (zaw_N (tm_x e)) (egW_H (tm_y e)) (egW_N (tm_y e))
  --> zay_g0 : ℕ → ℕ → ℕ → ℕ
  --> zay_g0_eq : ∀ (l j n : ℕ), zay_g0 l j n = if l + j < n then zay_leaf (zay_E (l + j)) else 0
  --> zay_g1 : ℕ → ℕ → ℕ → ℕ
  --> zay_g1_eq : ∀ (l j n : ℕ), zay_g1 l j n = have fz921 := if fz_o = 921 ∧ fz_n = 921 ∧ fz_n = 1 then fz_j61 l l l l l l l l l l l l l l l l l l l l l l l l l l l l l l l l l l l l l l l l l l l l l l l l l l l l l l l l l l l l l else 0; have x := l + j * 4; if n - x ≤ 1 then zay_g0 x 0 n else tm_join4 (zay_g0 x 0 n) (zay_g0 x 1 n) (zay_g0 x 2 n) (zay_g0 x 3 n)
  --> zay_g2 : ℕ → ℕ → ℕ → ℕ
  --> zay_g2_eq : ∀ (l j n : ℕ), zay_g2 l j n = have fz920 := if fz_o = 920 ∧ fz_n = 920 ∧ fz_n = 1 then fz_j61 l l l l l l l l l l l l l l l l l l l l l l l l l l l l l l l l l l l l l l l l l l l l l l l l l l l l l l l l l l l l l else 0; have x := l + j * 16; if n - x ≤ 4 then zay_g1 x 0 n else tm_join4 (zay_g1 x 0 n) (zay_g1 x 1 n) (zay_g1 x 2 n) (zay_g1 x 3 n)
  --> zay_g3 : ℕ → ℕ → ℕ → ℕ
  --> zay_g3_eq : ∀ (l j n : ℕ), zay_g3 l j n = have fz919 := if fz_o = 919 ∧ fz_n = 919 ∧ fz_n = 1 then fz_j61 l l l l l l l l l l l l l l l l l l l l l l l l l l l l l l l l l l l l l l l l l l l l l l l l l l l l l l l l l l l l l else 0; have x := l + j * 64; if n - x ≤ 16 then zay_g2 x 0 n else tm_join4 (zay_g2 x 0 n) (zay_g2 x 1 n) (zay_g2 x 2 n) (zay_g2 x 3 n)
  --> zay_g4 : ℕ → ℕ → ℕ → ℕ
  --> zay_g4_eq : ∀ (l j n : ℕ), zay_g4 l j n = have fz918 := if fz_o = 918 ∧ fz_n = 918 ∧ fz_n = 1 then fz_j61 l l l l l l l l l l l l l l l l l l l l l l l l l l l l l l l l l l l l l l l l l l l l l l l l l l l l l l l l l l l l l else 0; have x := l + j * 256; if n - x ≤ 64 then zay_g3 x 0 n else tm_join4 (zay_g3 x 0 n) (zay_g3 x 1 n) (zay_g3 x 2 n) (zay_g3 x 3 n)
  --> zay_g5 : ℕ → ℕ → ℕ → ℕ
  --> zay_g5_eq : ∀ (l j n : ℕ), zay_g5 l j n = have fz917 := if fz_o = 917 ∧ fz_n = 917 ∧ fz_n = 1 then fz_j61 l l l l l l l l l l l l l l l l l l l l l l l l l l l l l l l l l l l l l l l l l l l l l l l l l l l l l l l l l l l l l else 0; have x := l + j * 1024; if n - x ≤ 256 then zay_g4 x 0 n else tm_join4 (zay_g4 x 0 n) (zay_g4 x 1 n) (zay_g4 x 2 n) (zay_g4 x 3 n)
  --> zay_g6 : ℕ → ℕ → ℕ → ℕ
  --> zay_g6_eq : ∀ (l j n : ℕ), zay_g6 l j n = have fz916 := if fz_o = 916 ∧ fz_n = 916 ∧ fz_n = 1 then fz_j61 l l l l l l l l l l l l l l l l l l l l l l l l l l l l l l l l l l l l l l l l l l l l l l l l l l l l l l l l l l l l l else 0; have x := l + j * 4096; if n - x ≤ 1024 then zay_g5 x 0 n else tm_join4 (zay_g5 x 0 n) (zay_g5 x 1 n) (zay_g5 x 2 n) (zay_g5 x 3 n)
  --> zay_g7 : ℕ → ℕ → ℕ → ℕ
  --> zay_g7_eq : ∀ (l j n : ℕ), zay_g7 l j n = have fz915 := if fz_o = 915 ∧ fz_n = 915 ∧ fz_n = 1 then fz_j61 l l l l l l l l l l l l l l l l l l l l l l l l l l l l l l l l l l l l l l l l l l l l l l l l l l l l l l l l l l l l l else 0; have x := l + j * 16384; if n - x ≤ 4096 then zay_g6 x 0 n else tm_join4 (zay_g6 x 0 n) (zay_g6 x 1 n) (zay_g6 x 2 n) (zay_g6 x 3 n)
  --> zay_g8 : ℕ → ℕ → ℕ → ℕ
  --> zay_g8_eq : ∀ (l j n : ℕ), zay_g8 l j n = have fz914 := if fz_o = 914 ∧ fz_n = 914 ∧ fz_n = 1 then fz_j61 l l l l l l l l l l l l l l l l l l l l l l l l l l l l l l l l l l l l l l l l l l l l l l l l l l l l l l l l l l l l l else 0; have x := l + j * 65536; if n - x ≤ 16384 then zay_g7 x 0 n else tm_join4 (zay_g7 x 0 n) (zay_g7 x 1 n) (zay_g7 x 2 n) (zay_g7 x 3 n)
  --> zay_G : ℕ → ℕ
  --> zay_G_eq : ∀ (o : ℕ), zay_G o = have q := zay_Q o; have w := q / 4294967296; have thr := q % 65536; have l := eg_sk.zay_C zay_M (eg_sk.zay_A zay_runs zay_Q o); have n := eg_sk.zay_C zay_M (eg_sk.zay_A zay_runs zay_Q (o + 1)); tm_tile (zay_g8 l 0 n) (if n - l < 65536 then tm_dec (q / 65536 % 65536) else 65536) (n - l) thr (zay_keep w thr) (rd_sz (en_A w) * rd_sz (en_B w)) 2 12 255
  --> zay_Kt : ℕ → ℕ → ℕ → ℕ;  zay_Ko : ℕ → ℕ
  --> zay_Ko_eq : ∀ (x : ℕ), zay_Ko x = zay_Kt x (zay_Kt x (zay_Kt x (zay_Kt x (zay_Kt x (zay_Kt x 0 536870912) 16777216) 524288) 16384) 512) 16
  --> zay_J : ℕ → ℕ
  --> zay_J_eq : ∀ (i : ℕ), zay_J i = have o := zay_Ko (i / 2); have w := zay_Q o / 4294967296; have p := i / 2 - eg_sk.zay_K zay_G o; if i % 2 = 0 then p + o * 4 + eg_sk.zay_C zay_M (eg_sk.zay_A zay_runs zay_Q o) * 268435456 else rd_sz (en_A w) + rd_sz (en_B w) * 32 + w * 1024
  --> zay_ker zay_pair : ℕ → ℕ → ℕ → ℕ → ℕ → ℕ;  zay_touch : ℕ → ℕ → ℕ;  zay_St : ℕ → ℕ → ℕ → ℕ
  --> zay_So : ℕ → ℕ
  --> zay_So_eq : ∀ (x : ℕ), zay_So x = zay_St x (zay_St x (zay_St x (zay_St x (zay_St x (zay_St x 0 536870912) 16777216) 524288) 16384) 512) 16
  --> zay_U : ℕ → ℕ
  --> zay_U_eq : ∀ (s : ℕ), zay_U s = have o := zay_So s; have w := zay_Q o / 4294967296; tm_task (zay_G o) (s - eg_sk.zay_S zay_G o) (eg_sk.zay_C zay_M (eg_sk.zay_A zay_runs zay_Q o)) (rd_sz (en_A w) + rd_sz (en_B w) * 32)
  --> zay_mask : ℕ → ℕ → ℕ → ℕ
  --> zay_mask_eq : ∀ (s a b : ℕ), zay_mask s a b = en_mask 2 (zay_Q (zay_So s) / 4294967296) a b % 4
  --> zay_V : ℕ → ℕ;  zay_cell : ℕ → ℕ → ℕ → ℕ → ℕ
  --> zay_cell_eq : ∀ (y a b t : ℕ), zay_cell y a b t = have v := zay_V (y + 16); have u := zay_V (y + a); ((if t < 72057594037927936 then t else zay_V (y + (a * 16 + b + 33))) + (v + (144115188075855872 - u - zay_V (y + (b + 17))))) % 72057594037927936
  --> zay_long : ℕ → ℕ → ℕ → ℕ → ℕ
  --> zay_long_eq : ∀ (x n a b : ℕ), zay_long x n a b = ∑ i ∈ range n, zay_cell (x + i * 297) a b 72057594037927936
  --> zay_value : ℕ → ℕ → ℕ → ℕ → ℕ → ℕ → ℕ → ℕ
  --> zay_value_eq : ∀ (o l h p w a b : ℕ), zay_value o l h p w a b = have x := (eg_sk.zay_S zay_G o + if p = 0 then 0 else tm_pass h p * tm_chunks h * 9) * 33; if tm_cnt h ≤ 255 then zay_cell x a b (if tm_np h ≤ 1 then zay_ker l (tm_cnt h) (tm_low h 0) a b % 72057594037927936 else 72057594037927936) else zay_long x (tm_chunks h) a b
  --> zay_wide : ℕ → ℕ → ℕ → ℕ → ℕ → ℕ → ℕ → ℕ
  --> zay_wide_eq : ∀ (o l h p w a b : ℕ), zay_wide o l h p w a b = have t := tm_align (zay_value o l h p w a b) h p; have e := tm_cnt h * 2 * 100663296; have s := 9007199254740992 + (t + e); have c := if p = 0 then 0 else if 2 * e ≤ s % 18014398509481984 then s / 18014398509481984 else (134217728 + tm_align (zay_value o l h (p - 1) w a b) h (p - 1)) / 268435456; (134217728 + t) / 268435456 + 201326592 * c
  --> zay_D : ℕ → ℕ;  zay_fro : ℕ → ℕ → ℕ
  --> zay_fro_eq : ∀ (k n : ℕ), zay_fro k n = have x := k * 128 + 128; have sq := fun w => w % 268435456 * (w % 268435456) + w / 4294967296 * (w / 4294967296) + 36028797018963968 - (w % 268435456 + w / 4294967296) % 8589934592 * 268435456; if n = 0 then 0 else tm_root (∑ i ∈ range (n * 128), sq (zay_D (x + i)))
  --> zay_zeros : ℕ → ℕ → ℕ
  --> zay_zeros_eq : ∀ (k n : ℕ), zay_zeros k n = min n (if zay_fro k (min n 2) ≠ 0 then 1 else if zay_fro k (min n 3) ≠ 0 then 2 else 3)
  --> zay_norms : ℕ → ℕ
  --> zay_norms_eq : ∀ (o : ℕ), zay_norms o = have h := zay_G o; have k := eg_sk.zay_K zay_G o; have n := tm_np h; have f := zay_fro k (min n 1); have z := if f = 0 then zay_zeros k n else 0; tm_norms (tm_last h (n - z)) o (if z = 0 then f else zay_fro (k + z) (min (n - z) 1)) (zay_fro (k + z + 1) (n - z - 1))
  --> zay_N : ℕ → ℕ
  --> zay_N_eq : ∀ (o : ℕ), zay_N o = have t := zay_T (o / 4); have f := tm_quarter t (o % 4); if f % 2 = 0 then tm_dec f * 281474976710656 else zay_norms (eg_sk.zay_P zay_T (o / 4) + tm_rank t (o % 4))
  --> zay_H : ℕ → ℕ
  --> zay_H_eq : ∀ (o : ℕ), zay_H o = have n := zay_N o; if tm_ptr n = 0 then tm_norm n else tm_last (zay_G (tm_ptr n - 1)) (tm_has n)
  --> zay_B : ℕ → ℕ
  --> zay_B_eq : ∀ (o : ℕ), zay_B o = have n := zay_N o; eg_sk.zay_K zay_G (tm_ptr n) - tm_has n
  --> zay_ok : ℕ
  --> zay_ok_eq : zay_ok = if zay_n < 67108864 ∧ zay_a < 16777216 ∧ eg_sk.zay_K zay_G zay_a < 8388608 ∧ zay_m < 1073741824 then 1 else 0
  --> zac_n : ℕ;  zac_n_eq : zac_n = 1 * zs;  zac_holes : ℕ;  zac_holes_eq : zac_holes = 1
  --> zac_clip : ℕ → ℕ
  --> zac_clip_eq : ∀ (z : ℕ), zac_clip z = have n := tm_len z; have x := tm_x z + n + 3; have y := tm_y z + n + 3; have a := 0; have b := egR_Z (y / 4); have m := n - max (tm_back (tm_lane a (x / 2)) x) (tm_back (tm_lane b (y / 2)) y); if m = 0 then 0 else z % 16 + m * 16 + z / 2048 * 2048
  --> zac_cut : ℕ → ℕ;  zac_cut_eq : ∀ (w : ℕ), zac_cut w = dc_cut 22 0 w;  zac_keep : ℕ → ℕ → ℕ
  --> zac_keep_eq : ∀ (w thr : ℕ), zac_keep w thr = dc_keep 22 thr;  zac_runs : ℕ → ℕ
  --> zac_runs_eq : ∀ (w : ℕ), zac_runs w = if en_on 3 0 w = 1 then 1 * en_cnt (en_wlist 2 w) else 0
  --> zac_scan : ℕ → ℕ → ℕ → ℕ → ℕ → ℕ;  zac_sweep : ℕ → ℕ → ℕ
  --> zac_sweep_eq : ∀ (w n : ℕ), zac_sweep w n = have u := en_ptr (en_wlist 2 w); have v := en_base 0 zs 0 (rd_K + 5) w; have thr := zac_cut w % 65536; have one := fun z => if z % 16 < 2 then 0 else zac_scan z thr 0 0 (tm_len z); tm_first (∑ r ∈ range n, one (zac_clip (en_mul 0 zs r u v))) thr n
  --> zac_first : ℕ → ℕ
  --> zac_first_eq : ∀ (o : ℕ), zac_first o = have w := en_co zb zs o; have n := zac_runs w; if n = 0 then 0 else zac_sweep w n
  --> zac_T : ℕ → ℕ
  --> zac_T_eq : ∀ (i : ℕ), zac_T i = zac_first (min (4 * i + 0) (zac_n - 1)) % 65536 * 1 + zac_first (min (4 * i + 1) (zac_n - 1)) % 65536 * 65536 + zac_first (min (4 * i + 2) (zac_n - 1)) % 65536 * 4294967296 + zac_first (min (4 * i + 3) (zac_n - 1)) % 65536 * 281474976710656
  --> zac_Pt : ℕ → ℕ → ℕ → ℕ;  zac_Po : ℕ → ℕ
  --> zac_Po_eq : ∀ (x : ℕ), zac_Po x = zac_Pt x (zac_Pt x (zac_Pt x (zac_Pt x (zac_Pt x (zac_Pt x 0 536870912) 16777216) 524288) 16384) 512) 16
  --> zac_a : ℕ;  zac_a_eq : zac_a = eg_sk.zac_P zac_T ((zac_n + 3) / 4);  zac_Q : ℕ → ℕ
  --> zac_Q_eq : ∀ (x : ℕ), zac_Q x = have i := zac_Po x; have k := tm_nth (zac_T i) (x - eg_sk.zac_P zac_T i); have o := min (4 * i + k) (zac_n - 1); have w := en_co zb zs o; zac_cut w % 65536 + tm_quarter (zac_T i) k * 65536 + w * 4294967296
  --> zac_At : ℕ → ℕ → ℕ → ℕ;  zac_Ao : ℕ → ℕ
  --> zac_Ao_eq : ∀ (x : ℕ), zac_Ao x = zac_At x (zac_At x (zac_At x (zac_At x (zac_At x (zac_At x 0 536870912) 16777216) 524288) 16384) 512) 16
  --> zac_m : ℕ;  zac_m_eq : zac_m = eg_sk.zac_A zac_runs zac_Q zac_a;  zac_O : ℕ → ℕ
  --> zac_O_eq : ∀ (i : ℕ), zac_O i = zac_Ao (16 * i);  zac_An : ℕ → ℕ
  --> zac_An_eq : ∀ (x : ℕ), zac_An x = have m := zac_At x (zac_O (x / 16)) 16; if x < eg_sk.zac_A zac_runs zac_Q (m + 1) then m else zac_Ao x
  --> zac_run : ℕ → ℕ → ℕ
  --> zac_run_eq : ∀ (w r : ℕ), zac_run w r = have u := en_ptr (en_wlist 2 w); have v := en_base 0 zs 0 (rd_K + 5) w; zac_clip (en_mul 0 zs r u v)
  --> zac_M : ℕ → ℕ
  --> zac_M_eq : ∀ (m : ℕ), zac_M m = have o := zac_An m; have q := zac_Q o; have z := zac_run (q / 4294967296) (m - eg_sk.zac_A zac_runs zac_Q o); if z % 16 < 2 then 0 else zac_scan z (q % 65536) (tm_group z) 0 (tm_len z)
  --> zac_Ct : ℕ → ℕ → ℕ → ℕ;  zac_Co : ℕ → ℕ
  --> zac_Co_eq : ∀ (x : ℕ), zac_Co x = zac_Ct x (zac_Ct x (zac_Ct x (zac_Ct x (zac_Ct x (zac_Ct x 0 536870912) 16777216) 524288) 16384) 512) 16
  --> zac_I : ℕ → ℕ;  zac_I_eq : ∀ (i : ℕ), zac_I i = zac_Co (16 * i);  zac_Cn : ℕ → ℕ
  --> zac_Cn_eq : ∀ (x : ℕ), zac_Cn x = have m := zac_Ct x (zac_I (x / 16)) 16; if x < eg_sk.zac_C zac_M (m + 1) then m else zac_Co x
  --> zac_pick : ℕ → ℕ → ℕ → ℕ → ℕ → ℕ
  --> zac_pick_eq : ∀ (z thr k n r : ℕ), zac_pick z thr k n r = have u := zac_scan z thr 1 k (min n 8); if n ≤ 8 ∨ r < tm_pop u then tm_sel u r else 2048 + tm_sel (zac_scan z thr 1 (k + 8) (n - 8)) (r - tm_pop u)
  --> zac_E zac_L : ℕ → ℕ
  --> zac_L_eq : ∀ (l : ℕ), zac_L l = have e := zac_E l; tm_mdesc e (zay_H (tm_x e)) (egR_H (tm_y e)) (zay_B (tm_x e)) (egR_B (tm_y e))
  --> zac_leaf : ℕ → ℕ
  --> zac_leaf_eq : ∀ (e : ℕ), zac_leaf e = tm_leaf e (zay_H (tm_x e)) (zay_N (tm_x e)) (egR_H (tm_y e)) (egR_N (tm_y e))
  --> zac_g0 : ℕ → ℕ → ℕ → ℕ
  --> zac_g0_eq : ∀ (l j n : ℕ), zac_g0 l j n = if l + j < n then zac_leaf (zac_E (l + j)) else 0
  --> zac_g1 : ℕ → ℕ → ℕ → ℕ
  --> zac_g1_eq : ∀ (l j n : ℕ), zac_g1 l j n = have x := l + j * 4; if n - x ≤ 1 then zac_g0 x 0 n else tm_join4 (zac_g0 x 0 n) (zac_g0 x 1 n) (zac_g0 x 2 n) (zac_g0 x 3 n)
  --> zac_g2 : ℕ → ℕ → ℕ → ℕ
  --> zac_g2_eq : ∀ (l j n : ℕ), zac_g2 l j n = have x := l + j * 16; if n - x ≤ 4 then zac_g1 x 0 n else tm_join4 (zac_g1 x 0 n) (zac_g1 x 1 n) (zac_g1 x 2 n) (zac_g1 x 3 n)
  --> zac_g3 : ℕ → ℕ → ℕ → ℕ
  --> zac_g3_eq : ∀ (l j n : ℕ), zac_g3 l j n = have x := l + j * 64; if n - x ≤ 16 then zac_g2 x 0 n else tm_join4 (zac_g2 x 0 n) (zac_g2 x 1 n) (zac_g2 x 2 n) (zac_g2 x 3 n)
  --> zac_g4 : ℕ → ℕ → ℕ → ℕ
  --> zac_g4_eq : ∀ (l j n : ℕ), zac_g4 l j n = have x := l + j * 256; if n - x ≤ 64 then zac_g3 x 0 n else tm_join4 (zac_g3 x 0 n) (zac_g3 x 1 n) (zac_g3 x 2 n) (zac_g3 x 3 n)
  --> zac_g5 : ℕ → ℕ → ℕ → ℕ
  --> zac_g5_eq : ∀ (l j n : ℕ), zac_g5 l j n = have x := l + j * 1024; if n - x ≤ 256 then zac_g4 x 0 n else tm_join4 (zac_g4 x 0 n) (zac_g4 x 1 n) (zac_g4 x 2 n) (zac_g4 x 3 n)
  --> zac_g6 : ℕ → ℕ → ℕ → ℕ
  --> zac_g6_eq : ∀ (l j n : ℕ), zac_g6 l j n = have x := l + j * 4096; if n - x ≤ 1024 then zac_g5 x 0 n else tm_join4 (zac_g5 x 0 n) (zac_g5 x 1 n) (zac_g5 x 2 n) (zac_g5 x 3 n)
  --> zac_g7 : ℕ → ℕ → ℕ → ℕ
  --> zac_g7_eq : ∀ (l j n : ℕ), zac_g7 l j n = have x := l + j * 16384; if n - x ≤ 4096 then zac_g6 x 0 n else tm_join4 (zac_g6 x 0 n) (zac_g6 x 1 n) (zac_g6 x 2 n) (zac_g6 x 3 n)
  --> zac_g8 : ℕ → ℕ → ℕ → ℕ
  --> zac_g8_eq : ∀ (l j n : ℕ), zac_g8 l j n = have x := l + j * 65536; if n - x ≤ 16384 then zac_g7 x 0 n else tm_join4 (zac_g7 x 0 n) (zac_g7 x 1 n) (zac_g7 x 2 n) (zac_g7 x 3 n)
  --> zac_G : ℕ → ℕ
  --> zac_G_eq : ∀ (o : ℕ), zac_G o = have q := zac_Q o; have w := q / 4294967296; have thr := q % 65536; have l := eg_sk.zac_C zac_M (eg_sk.zac_A zac_runs zac_Q o); have n := eg_sk.zac_C zac_M (eg_sk.zac_A zac_runs zac_Q (o + 1)); tm_tile (zac_g8 l 0 n) (if n - l < 65536 then tm_dec (q / 65536 % 65536) else 65536) (n - l) thr (zac_keep w thr) (rd_sz (en_A w) * rd_sz (en_B w)) 2 12 255
  --> zac_Kt : ℕ → ℕ → ℕ → ℕ;  zac_Ko : ℕ → ℕ
  --> zac_Ko_eq : ∀ (x : ℕ), zac_Ko x = zac_Kt x (zac_Kt x (zac_Kt x (zac_Kt x (zac_Kt x (zac_Kt x 0 536870912) 16777216) 524288) 16384) 512) 16
  --> zac_J : ℕ → ℕ
  --> zac_J_eq : ∀ (i : ℕ), zac_J i = have o := zac_Ko (i / 2); have w := zac_Q o / 4294967296; have p := i / 2 - eg_sk.zac_K zac_G o; if i % 2 = 0 then p + o * 4 + eg_sk.zac_C zac_M (eg_sk.zac_A zac_runs zac_Q o) * 268435456 else rd_sz (en_A w) + rd_sz (en_B w) * 32 + w * 1024
  --> zac_ker zac_pair : ℕ → ℕ → ℕ → ℕ → ℕ → ℕ;  zac_St : ℕ → ℕ → ℕ → ℕ;  zac_So : ℕ → ℕ
  --> zac_So_eq : ∀ (x : ℕ), zac_So x = zac_St x (zac_St x (zac_St x (zac_St x (zac_St x (zac_St x 0 536870912) 16777216) 524288) 16384) 512) 16
  --> zac_U : ℕ → ℕ
  --> zac_U_eq : ∀ (s : ℕ), zac_U s = have o := zac_So s; have w := zac_Q o / 4294967296; tm_task (zac_G o) (s - eg_sk.zac_S zac_G o) (eg_sk.zac_C zac_M (eg_sk.zac_A zac_runs zac_Q o)) (rd_sz (en_A w) + rd_sz (en_B w) * 32)
  --> zac_mask : ℕ → ℕ → ℕ → ℕ
  --> zac_mask_eq : ∀ (s a b : ℕ), zac_mask s a b = en_mask 3 (zac_Q (zac_So s) / 4294967296) a b % 4
  --> zac_V : ℕ → ℕ
  --> zac_V_eq : ∀ (i : ℕ), zac_V i = have u := zac_U (i / 33); have x := u % 16 * 33 + i % 33; have a := if x < 33 then min x 16 else (x - 33) / 16; have b := if x ≤ 16 then 16 else (x - 17) % 16; if a % 16 < u / 4194304 % 32 ∧ b % 16 < u / 134217728 % 32 ∧ x < 289 ∧ (zac_holes = 0 ∨ x < 33 ∨ 2 ≤ zac_mask (i / 33) a b) then zac_ker (u / 4294967296) (u / 16 % 256) (u / 4096 % 1024) a b % 72057594037927936 else 0
  --> zac_cell : ℕ → ℕ → ℕ → ℕ → ℕ
  --> zac_cell_eq : ∀ (y a b t : ℕ), zac_cell y a b t = have v := zac_V (y + 16); have u := zac_V (y + a); ((if t < 72057594037927936 then t else zac_V (y + (a * 16 + b + 33))) + (v + (144115188075855872 - u - zac_V (y + (b + 17))))) % 72057594037927936
  --> zac_long : ℕ → ℕ → ℕ → ℕ → ℕ
  --> zac_long_eq : ∀ (x n a b : ℕ), zac_long x n a b = ∑ i ∈ range n, zac_cell (x + i * 297) a b 72057594037927936
  --> zac_value : ℕ → ℕ → ℕ → ℕ → ℕ → ℕ → ℕ → ℕ
  --> zac_value_eq : ∀ (o l h p w a b : ℕ), zac_value o l h p w a b = have x := (eg_sk.zac_S zac_G o + if p = 0 then 0 else tm_pass h p * tm_chunks h * 9) * 33; if tm_cnt h ≤ 255 then zac_cell x a b (if tm_np h ≤ 1 then zac_ker l (tm_cnt h) (tm_low h 0) a b % 72057594037927936 else 72057594037927936) else zac_long x (tm_chunks h) a b
  --> zac_wide : ℕ → ℕ → ℕ → ℕ → ℕ → ℕ → ℕ → ℕ
  --> zac_wide_eq : ∀ (o l h p w a b : ℕ), zac_wide o l h p w a b = have t := tm_align (zac_value o l h p w a b) h p; have e := tm_cnt h * 2 * 100663296; have s := 9007199254740992 + (t + e); have c := if p = 0 then 0 else if 2 * e ≤ s % 18014398509481984 then s / 18014398509481984 else (134217728 + tm_align (zac_value o l h (p - 1) w a b) h (p - 1)) / 268435456; (134217728 + t) / 268435456 + 201326592 * c
  --> zac_D : ℕ → ℕ;  zac_fro : ℕ → ℕ → ℕ
  --> zac_fro_eq : ∀ (k n : ℕ), zac_fro k n = have x := k * 128 + 128; have sq := fun w => w % 268435456 * (w % 268435456) + w / 4294967296 * (w / 4294967296) + 36028797018963968 - (w % 268435456 + w / 4294967296) % 8589934592 * 268435456; if n = 0 then 0 else tm_root (∑ i ∈ range (n * 128), sq (zac_D (x + i)))
  --> zac_zeros : ℕ → ℕ → ℕ
  --> zac_zeros_eq : ∀ (k n : ℕ), zac_zeros k n = min n (if zac_fro k (min n 2) ≠ 0 then 1 else if zac_fro k (min n 3) ≠ 0 then 2 else 3)
  --> zac_norms : ℕ → ℕ
  --> zac_norms_eq : ∀ (o : ℕ), zac_norms o = have h := zac_G o; have k := eg_sk.zac_K zac_G o; have n := tm_np h; have f := zac_fro k (min n 1); have z := if f = 0 then zac_zeros k n else 0; tm_norms (tm_last h (n - z)) o (if z = 0 then f else zac_fro (k + z) (min (n - z) 1)) (zac_fro (k + z + 1) (n - z - 1))
  --> zac_N : ℕ → ℕ
  --> zac_N_eq : ∀ (o : ℕ), zac_N o = have t := zac_T (o / 4); have f := tm_quarter t (o % 4); if f % 2 = 0 then tm_dec f * 281474976710656 else zac_norms (eg_sk.zac_P zac_T (o / 4) + tm_rank t (o % 4))
  --> zac_H : ℕ → ℕ
  --> zac_H_eq : ∀ (o : ℕ), zac_H o = have n := zac_N o; if tm_ptr n = 0 then tm_norm n else tm_last (zac_G (tm_ptr n - 1)) (tm_has n)
  --> zac_B : ℕ → ℕ
  --> zac_B_eq : ∀ (o : ℕ), zac_B o = have n := zac_N o; eg_sk.zac_K zac_G (tm_ptr n) - tm_has n
  --> zac_ok : ℕ
  --> zac_ok_eq : zac_ok = if zac_n < 67108864 ∧ zac_a < 16777216 ∧ eg_sk.zac_K zac_G zac_a < 8388608 ∧ zac_m < 1073741824 then 1 else 0
  --> zav_n : ℕ;  zav_n_eq : zav_n = rd_K * zs;  zav_holes : ℕ;  zav_holes_eq : zav_holes = 0
  --> zav_clip zav_cut : ℕ → ℕ;  zav_cut_eq : ∀ (w : ℕ), zav_cut w = dc_cut 23 0 w;  zav_keep : ℕ → ℕ → ℕ
  --> zav_keep_eq : ∀ (w thr : ℕ), zav_keep w thr = dc_keep 23 thr;  zav_runs : ℕ → ℕ
  --> zav_runs_eq : ∀ (w : ℕ), zav_runs w = if en_on 0 (4 * 0) w = 1 then 1 * en_cnt (en_wlist 1 w) else 0
  --> zav_scan : ℕ → ℕ → ℕ → ℕ → ℕ → ℕ;  zav_sweep : ℕ → ℕ → ℕ
  --> zav_sweep_eq : ∀ (w n : ℕ), zav_sweep w n = have u := en_ptr (en_wlist 1 w); have v := en_base 0 zs 0 (en_s w) w; have thr := zav_cut w % 65536; have one := fun z => if z % 16 < 2 then 0 else zav_scan z thr 0 0 (tm_len z); tm_first (∑ r ∈ range n, one (zav_clip (en_mul 0 zs r u v))) thr n
  --> zav_first : ℕ → ℕ
  --> zav_first_eq : ∀ (o : ℕ), zav_first o = have w := en_co zb zs o; have n := zav_runs w; if n = 0 then 0 else zav_sweep w n
  --> zav_T : ℕ → ℕ
  --> zav_T_eq : ∀ (i : ℕ), zav_T i = zav_first (min (4 * i + 0) (zav_n - 1)) % 65536 * 1 + zav_first (min (4 * i + 1) (zav_n - 1)) % 65536 * 65536 + zav_first (min (4 * i + 2) (zav_n - 1)) % 65536 * 4294967296 + zav_first (min (4 * i + 3) (zav_n - 1)) % 65536 * 281474976710656
  --> zav_Pt : ℕ → ℕ → ℕ → ℕ;  zav_Po : ℕ → ℕ
  --> zav_Po_eq : ∀ (x : ℕ), zav_Po x = zav_Pt x (zav_Pt x (zav_Pt x (zav_Pt x (zav_Pt x (zav_Pt x 0 536870912) 16777216) 524288) 16384) 512) 16
  --> zav_a : ℕ;  zav_a_eq : zav_a = eg_sk.zav_P zav_T ((zav_n + 3) / 4);  zav_Q : ℕ → ℕ
  --> zav_Q_eq : ∀ (x : ℕ), zav_Q x = have i := zav_Po x; have k := tm_nth (zav_T i) (x - eg_sk.zav_P zav_T i); have o := min (4 * i + k) (zav_n - 1); have w := en_co zb zs o; zav_cut w % 65536 + tm_quarter (zav_T i) k * 65536 + w * 4294967296
  --> zav_At : ℕ → ℕ → ℕ → ℕ;  zav_Ao : ℕ → ℕ
  --> zav_Ao_eq : ∀ (x : ℕ), zav_Ao x = zav_At x (zav_At x (zav_At x (zav_At x (zav_At x (zav_At x 0 536870912) 16777216) 524288) 16384) 512) 16
  --> zav_m : ℕ;  zav_m_eq : zav_m = eg_sk.zav_A zav_runs zav_Q zav_a;  zav_O : ℕ → ℕ
  --> zav_O_eq : ∀ (i : ℕ), zav_O i = zav_Ao (16 * i);  zav_An : ℕ → ℕ
  --> zav_An_eq : ∀ (x : ℕ), zav_An x = have m := zav_At x (zav_O (x / 16)) 16; if x < eg_sk.zav_A zav_runs zav_Q (m + 1) then m else zav_Ao x
  --> zav_run : ℕ → ℕ → ℕ
  --> zav_run_eq : ∀ (w r : ℕ), zav_run w r = have u := en_ptr (en_wlist 1 w); have v := en_base 0 zs 0 (en_s w) w; zav_clip (en_mul 0 zs r u v)
  --> zav_M : ℕ → ℕ
  --> zav_M_eq : ∀ (m : ℕ), zav_M m = have o := zav_An m; have q := zav_Q o; have z := zav_run (q / 4294967296) (m - eg_sk.zav_A zav_runs zav_Q o); if z % 16 < 2 then 0 else zav_scan z (q % 65536) (tm_group z) 0 (tm_len z)
  --> zav_Ct : ℕ → ℕ → ℕ → ℕ;  zav_Co : ℕ → ℕ
  --> zav_Co_eq : ∀ (x : ℕ), zav_Co x = zav_Ct x (zav_Ct x (zav_Ct x (zav_Ct x (zav_Ct x (zav_Ct x 0 536870912) 16777216) 524288) 16384) 512) 16
  --> zav_I : ℕ → ℕ;  zav_I_eq : ∀ (i : ℕ), zav_I i = zav_Co (16 * i);  zav_Cn : ℕ → ℕ
  --> zav_Cn_eq : ∀ (x : ℕ), zav_Cn x = have m := zav_Ct x (zav_I (x / 16)) 16; if x < eg_sk.zav_C zav_M (m + 1) then m else zav_Co x
  --> zav_pick : ℕ → ℕ → ℕ → ℕ → ℕ → ℕ
  --> zav_pick_eq : ∀ (z thr k n r : ℕ), zav_pick z thr k n r = have u := zav_scan z thr 1 k (min n 8); if n ≤ 8 ∨ r < tm_pop u then tm_sel u r else 2048 + tm_sel (zav_scan z thr 1 (k + 8) (n - 8)) (r - tm_pop u)
  --> zav_E zav_L : ℕ → ℕ
  --> zav_L_eq : ∀ (l : ℕ), zav_L l = have e := zav_E l; tm_mdesc e (zac_H (tm_x e)) (egVm_H (tm_y e)) (zac_B (tm_x e)) (egVm_B (tm_y e))
  --> zav_leaf : ℕ → ℕ
  --> zav_leaf_eq : ∀ (e : ℕ), zav_leaf e = tm_leaf e (zac_H (tm_x e)) (zac_N (tm_x e)) (egVm_H (tm_y e)) (egVm_N (tm_y e))
  --> zav_g0 : ℕ → ℕ → ℕ → ℕ
  --> zav_g0_eq : ∀ (l j n : ℕ), zav_g0 l j n = if l + j < n then zav_leaf (zav_E (l + j)) else 0
  --> zav_g1 : ℕ → ℕ → ℕ → ℕ
  --> zav_g1_eq : ∀ (l j n : ℕ), zav_g1 l j n = have fz983 := if fz_o = 983 ∧ fz_n = 983 ∧ fz_n = 1 then fz_j61 l l l l l l l l l l l l l l l l l l l l l l l l l l l l l l l l l l l l l l l l l l l l l l l l l l l l l l l l l l l l l else 0; have x := l + j * 4; if n - x ≤ 1 then zav_g0 x 0 n else tm_join4 (zav_g0 x 0 n) (zav_g0 x 1 n) (zav_g0 x 2 n) (zav_g0 x 3 n)
  --> zav_g2 : ℕ → ℕ → ℕ → ℕ
  --> zav_g2_eq : ∀ (l j n : ℕ), zav_g2 l j n = have fz982 := if fz_o = 982 ∧ fz_n = 982 ∧ fz_n = 1 then fz_j61 l l l l l l l l l l l l l l l l l l l l l l l l l l l l l l l l l l l l l l l l l l l l l l l l l l l l l l l l l l l l l else 0; have x := l + j * 16; if n - x ≤ 4 then zav_g1 x 0 n else tm_join4 (zav_g1 x 0 n) (zav_g1 x 1 n) (zav_g1 x 2 n) (zav_g1 x 3 n)
  --> zav_g3 : ℕ → ℕ → ℕ → ℕ
  --> zav_g3_eq : ∀ (l j n : ℕ), zav_g3 l j n = have fz981 := if fz_o = 981 ∧ fz_n = 981 ∧ fz_n = 1 then fz_j61 l l l l l l l l l l l l l l l l l l l l l l l l l l l l l l l l l l l l l l l l l l l l l l l l l l l l l l l l l l l l l else 0; have x := l + j * 64; if n - x ≤ 16 then zav_g2 x 0 n else tm_join4 (zav_g2 x 0 n) (zav_g2 x 1 n) (zav_g2 x 2 n) (zav_g2 x 3 n)
  --> zav_g4 : ℕ → ℕ → ℕ → ℕ
  --> zav_g4_eq : ∀ (l j n : ℕ), zav_g4 l j n = have fz980 := if fz_o = 980 ∧ fz_n = 980 ∧ fz_n = 1 then fz_j61 l l l l l l l l l l l l l l l l l l l l l l l l l l l l l l l l l l l l l l l l l l l l l l l l l l l l l l l l l l l l l else 0; have x := l + j * 256; if n - x ≤ 64 then zav_g3 x 0 n else tm_join4 (zav_g3 x 0 n) (zav_g3 x 1 n) (zav_g3 x 2 n) (zav_g3 x 3 n)
  --> zav_g5 : ℕ → ℕ → ℕ → ℕ
  --> zav_g5_eq : ∀ (l j n : ℕ), zav_g5 l j n = have fz979 := if fz_o = 979 ∧ fz_n = 979 ∧ fz_n = 1 then fz_j61 l l l l l l l l l l l l l l l l l l l l l l l l l l l l l l l l l l l l l l l l l l l l l l l l l l l l l l l l l l l l l else 0; have x := l + j * 1024; if n - x ≤ 256 then zav_g4 x 0 n else tm_join4 (zav_g4 x 0 n) (zav_g4 x 1 n) (zav_g4 x 2 n) (zav_g4 x 3 n)
  --> zav_g6 : ℕ → ℕ → ℕ → ℕ
  --> zav_g6_eq : ∀ (l j n : ℕ), zav_g6 l j n = have fz978 := if fz_o = 978 ∧ fz_n = 978 ∧ fz_n = 1 then fz_j61 l l l l l l l l l l l l l l l l l l l l l l l l l l l l l l l l l l l l l l l l l l l l l l l l l l l l l l l l l l l l l else 0; have x := l + j * 4096; if n - x ≤ 1024 then zav_g5 x 0 n else tm_join4 (zav_g5 x 0 n) (zav_g5 x 1 n) (zav_g5 x 2 n) (zav_g5 x 3 n)
  --> zav_g7 : ℕ → ℕ → ℕ → ℕ
  --> zav_g7_eq : ∀ (l j n : ℕ), zav_g7 l j n = have fz977 := if fz_o = 977 ∧ fz_n = 977 ∧ fz_n = 1 then fz_j61 l l l l l l l l l l l l l l l l l l l l l l l l l l l l l l l l l l l l l l l l l l l l l l l l l l l l l l l l l l l l l else 0; have x := l + j * 16384; if n - x ≤ 4096 then zav_g6 x 0 n else tm_join4 (zav_g6 x 0 n) (zav_g6 x 1 n) (zav_g6 x 2 n) (zav_g6 x 3 n)
  --> zav_g8 : ℕ → ℕ → ℕ → ℕ
  --> zav_g8_eq : ∀ (l j n : ℕ), zav_g8 l j n = have fz976 := if fz_o = 976 ∧ fz_n = 976 ∧ fz_n = 1 then fz_j61 l l l l l l l l l l l l l l l l l l l l l l l l l l l l l l l l l l l l l l l l l l l l l l l l l l l l l l l l l l l l l else 0; have x := l + j * 65536; if n - x ≤ 16384 then zav_g7 x 0 n else tm_join4 (zav_g7 x 0 n) (zav_g7 x 1 n) (zav_g7 x 2 n) (zav_g7 x 3 n)
  --> zav_G : ℕ → ℕ
  --> zav_G_eq : ∀ (o : ℕ), zav_G o = have q := zav_Q o; have w := q / 4294967296; have thr := q % 65536; have l := eg_sk.zav_C zav_M (eg_sk.zav_A zav_runs zav_Q o); have n := eg_sk.zav_C zav_M (eg_sk.zav_A zav_runs zav_Q (o + 1)); tm_tile (zav_g8 l 0 n) (if n - l < 65536 then tm_dec (q / 65536 % 65536) else 65536) (n - l) thr (zav_keep w thr) (rd_sz (en_A w) * rd_sz (en_B w)) 2 12 255
  --> zav_Kt : ℕ → ℕ → ℕ → ℕ;  zav_Ko : ℕ → ℕ
  --> zav_Ko_eq : ∀ (x : ℕ), zav_Ko x = zav_Kt x (zav_Kt x (zav_Kt x (zav_Kt x (zav_Kt x (zav_Kt x 0 536870912) 16777216) 524288) 16384) 512) 16
  --> zav_J : ℕ → ℕ
  --> zav_J_eq : ∀ (i : ℕ), zav_J i = have o := zav_Ko (i / 2); have w := zav_Q o / 4294967296; have p := i / 2 - eg_sk.zav_K zav_G o; if i % 2 = 0 then p + o * 4 + eg_sk.zav_C zav_M (eg_sk.zav_A zav_runs zav_Q o) * 268435456 else rd_sz (en_A w) + rd_sz (en_B w) * 32 + w * 1024
  --> zav_ker zav_pair : ℕ → ℕ → ℕ → ℕ → ℕ → ℕ;  zav_St : ℕ → ℕ → ℕ → ℕ;  zav_So : ℕ → ℕ
  --> zav_So_eq : ∀ (x : ℕ), zav_So x = zav_St x (zav_St x (zav_St x (zav_St x (zav_St x (zav_St x 0 536870912) 16777216) 524288) 16384) 512) 16
  --> zav_U : ℕ → ℕ
  --> zav_U_eq : ∀ (s : ℕ), zav_U s = have o := zav_So s; have w := zav_Q o / 4294967296; tm_task (zav_G o) (s - eg_sk.zav_S zav_G o) (eg_sk.zav_C zav_M (eg_sk.zav_A zav_runs zav_Q o)) (rd_sz (en_A w) + rd_sz (en_B w) * 32)
  --> zav_mask : ℕ → ℕ → ℕ → ℕ
  --> zav_mask_eq : ∀ (s a b : ℕ), zav_mask s a b = en_mask 0 (zav_Q (zav_So s) / 4294967296) a b % 4
  --> zav_V : ℕ → ℕ
  --> zav_V_eq : ∀ (i : ℕ), zav_V i = have u := zav_U (i / 33); have x := u % 16 * 33 + i % 33; have a := if x < 33 then min x 16 else (x - 33) / 16; have b := if x ≤ 16 then 16 else (x - 17) % 16; if a % 16 < u / 4194304 % 32 ∧ b % 16 < u / 134217728 % 32 ∧ x < 289 ∧ (zav_holes = 0 ∨ x < 33 ∨ 2 ≤ zav_mask (i / 33) a b) then zav_ker (u / 4294967296) (u / 16 % 256) (u / 4096 % 1024) a b % 72057594037927936 else 0
  --> zav_cell : ℕ → ℕ → ℕ → ℕ → ℕ
  --> zav_cell_eq : ∀ (y a b t : ℕ), zav_cell y a b t = have v := zav_V (y + 16); have u := zav_V (y + a); ((if t < 72057594037927936 then t else zav_V (y + (a * 16 + b + 33))) + (v + (144115188075855872 - u - zav_V (y + (b + 17))))) % 72057594037927936
  --> zav_long : ℕ → ℕ → ℕ → ℕ → ℕ
  --> zav_long_eq : ∀ (x n a b : ℕ), zav_long x n a b = ∑ i ∈ range n, zav_cell (x + i * 297) a b 72057594037927936
  --> zav_value : ℕ → ℕ → ℕ → ℕ → ℕ → ℕ → ℕ → ℕ
  --> zav_value_eq : ∀ (o l h p w a b : ℕ), zav_value o l h p w a b = have x := (eg_sk.zav_S zav_G o + if p = 0 then 0 else tm_pass h p * tm_chunks h * 9) * 33; if tm_cnt h ≤ 255 then zav_cell x a b (if tm_np h ≤ 1 then zav_ker l (tm_cnt h) (tm_low h 0) a b % 72057594037927936 else 72057594037927936) else zav_long x (tm_chunks h) a b
  --> zav_wide : ℕ → ℕ → ℕ → ℕ → ℕ → ℕ → ℕ → ℕ
  --> zav_wide_eq : ∀ (o l h p w a b : ℕ), zav_wide o l h p w a b = have t := tm_align (zav_value o l h p w a b) h p; have e := tm_cnt h * 2 * 100663296; have s := 9007199254740992 + (t + e); have c := if p = 0 then 0 else if 2 * e ≤ s % 18014398509481984 then s / 18014398509481984 else (134217728 + tm_align (zav_value o l h (p - 1) w a b) h (p - 1)) / 268435456; (134217728 + t) / 268435456 + 201326592 * c
  --> zav_D : ℕ → ℕ;  zav_fro zav_zeros : ℕ → ℕ → ℕ
  --> zav_zeros_eq : ∀ (k n : ℕ), zav_zeros k n = min n (if zav_fro k (min n 2) ≠ 0 then 1 else if zav_fro k (min n 3) ≠ 0 then 2 else 3)
  --> zav_norms : ℕ → ℕ
  --> zav_norms_eq : ∀ (o : ℕ), zav_norms o = have h := zav_G o; have k := eg_sk.zav_K zav_G o; have n := tm_np h; have f := zav_fro k (min n 1); have z := if f = 0 then zav_zeros k n else 0; tm_norms (tm_last h (n - z)) o (if z = 0 then f else zav_fro (k + z) (min (n - z) 1)) (zav_fro (k + z + 1) (n - z - 1))
  --> zav_N : ℕ → ℕ
  --> zav_N_eq : ∀ (o : ℕ), zav_N o = have t := zav_T (o / 4); have f := tm_quarter t (o % 4); if f % 2 = 0 then tm_dec f * 281474976710656 else zav_norms (eg_sk.zav_P zav_T (o / 4) + tm_rank t (o % 4))
  --> zav_H : ℕ → ℕ
  --> zav_H_eq : ∀ (o : ℕ), zav_H o = have n := zav_N o; if tm_ptr n = 0 then tm_norm n else tm_last (zav_G (tm_ptr n - 1)) (tm_has n)
  --> zav_B : ℕ → ℕ
  --> zav_B_eq : ∀ (o : ℕ), zav_B o = have n := zav_N o; eg_sk.zav_K zav_G (tm_ptr n) - tm_has n
  --> zav_ok : ℕ
  --> zav_ok_eq : zav_ok = if zav_n < 67108864 ∧ zav_a < 16777216 ∧ eg_sk.zav_K zav_G zav_a < 8388608 ∧ zav_m < 1073741824 then 1 else 0
  --> zax_n : ℕ;  zax_n_eq : zax_n = rd_K * zs;  zax_cut : ℕ → ℕ
  --> zax_cut_eq : ∀ (w : ℕ), zax_cut w = dc_cut 24 0 w;  zax_keep : ℕ → ℕ → ℕ
  --> zax_keep_eq : ∀ (w thr : ℕ), zax_keep w thr = dc_keep 24 thr;  zax_runs : ℕ → ℕ
  --> zax_runs_eq : ∀ (w : ℕ), zax_runs w = if en_on 0 (4 * 0) w = 1 then en_hn 1 (en_s w) (en_j w) else 0
  --> zax_scan : ℕ → ℕ → ℕ → ℕ → ℕ → ℕ;  zax_sweep : ℕ → ℕ → ℕ
  --> zax_sweep_eq : ∀ (w n : ℕ), zax_sweep w n = have u := w; have v := en_hv w; have thr := zax_cut w % 65536; have one := fun z => if z % 16 < 2 then 0 else zax_scan z thr 0 0 (tm_len z); tm_first (∑ r ∈ range n, one (en_had 1 2 0 zs r u v)) thr n
  --> zax_first : ℕ → ℕ
  --> zax_first_eq : ∀ (o : ℕ), zax_first o = have w := en_co zb zs o; have n := zax_runs w; if n = 0 then 0 else zax_sweep w n
  --> zax_T : ℕ → ℕ
  --> zax_T_eq : ∀ (i : ℕ), zax_T i = zax_first (min (4 * i + 0) (zax_n - 1)) % 65536 * 1 + zax_first (min (4 * i + 1) (zax_n - 1)) % 65536 * 65536 + zax_first (min (4 * i + 2) (zax_n - 1)) % 65536 * 4294967296 + zax_first (min (4 * i + 3) (zax_n - 1)) % 65536 * 281474976710656
  --> zax_Pt : ℕ → ℕ → ℕ → ℕ;  zax_Po : ℕ → ℕ
  --> zax_Po_eq : ∀ (x : ℕ), zax_Po x = zax_Pt x (zax_Pt x (zax_Pt x (zax_Pt x (zax_Pt x (zax_Pt x 0 536870912) 16777216) 524288) 16384) 512) 16
  --> zax_a : ℕ;  zax_a_eq : zax_a = eg_sk.zax_P zax_T ((zax_n + 3) / 4);  zax_Q : ℕ → ℕ
  --> zax_Q_eq : ∀ (x : ℕ), zax_Q x = have i := zax_Po x; have k := tm_nth (zax_T i) (x - eg_sk.zax_P zax_T i); have o := min (4 * i + k) (zax_n - 1); have w := en_co zb zs o; zax_cut w % 65536 + tm_quarter (zax_T i) k * 65536 + w * 4294967296
  --> zax_At : ℕ → ℕ → ℕ → ℕ;  zax_Ao : ℕ → ℕ
  --> zax_Ao_eq : ∀ (x : ℕ), zax_Ao x = zax_At x (zax_At x (zax_At x (zax_At x (zax_At x (zax_At x 0 536870912) 16777216) 524288) 16384) 512) 16
  --> zax_m : ℕ;  zax_m_eq : zax_m = eg_sk.zax_A zax_runs zax_Q zax_a;  zax_O : ℕ → ℕ
  --> zax_O_eq : ∀ (i : ℕ), zax_O i = zax_Ao (16 * i);  zax_An : ℕ → ℕ
  --> zax_An_eq : ∀ (x : ℕ), zax_An x = have m := zax_At x (zax_O (x / 16)) 16; if x < eg_sk.zax_A zax_runs zax_Q (m + 1) then m else zax_Ao x
  --> zax_run : ℕ → ℕ → ℕ
  --> zax_run_eq : ∀ (w r : ℕ), zax_run w r = have u := w; have v := en_hv w; en_had 1 2 0 zs r u v
  --> zax_M : ℕ → ℕ
  --> zax_M_eq : ∀ (m : ℕ), zax_M m = have o := zax_An m; have q := zax_Q o; have z := zax_run (q / 4294967296) (m - eg_sk.zax_A zax_runs zax_Q o); if z % 16 < 2 then 0 else zax_scan z (q % 65536) (tm_group z) 0 (tm_len z)
  --> zax_Ct : ℕ → ℕ → ℕ → ℕ;  zax_Co : ℕ → ℕ
  --> zax_Co_eq : ∀ (x : ℕ), zax_Co x = zax_Ct x (zax_Ct x (zax_Ct x (zax_Ct x (zax_Ct x (zax_Ct x 0 536870912) 16777216) 524288) 16384) 512) 16
  --> zax_I : ℕ → ℕ;  zax_I_eq : ∀ (i : ℕ), zax_I i = zax_Co (16 * i);  zax_Cn : ℕ → ℕ
  --> zax_Cn_eq : ∀ (x : ℕ), zax_Cn x = have m := zax_Ct x (zax_I (x / 16)) 16; if x < eg_sk.zax_C zax_M (m + 1) then m else zax_Co x
  --> zax_pick : ℕ → ℕ → ℕ → ℕ → ℕ → ℕ
  --> zax_pick_eq : ∀ (z thr k n r : ℕ), zax_pick z thr k n r = have u := zax_scan z thr 1 k (min n 8); if n ≤ 8 ∨ r < tm_pop u then tm_sel u r else 2048 + tm_sel (zax_scan z thr 1 (k + 8) (n - 8)) (r - tm_pop u)
  --> zax_E zax_L : ℕ → ℕ
  --> zax_L_eq : ∀ (l : ℕ), zax_L l = have e := zax_E l; tm_hdesc e (if tm_x e < rd_n * zs then zau_H (tm_x e) else zav_H (tm_x e - rd_n * zs)) (tm_hh (en_coef (tm_y e))) (if tm_x e < rd_n * zs then zau_B (tm_x e) else zav_B (tm_x e - rd_n * zs) + 8388608) (en_coef (tm_y e) % 281474976710656)
  --> zax_leaf : ℕ → ℕ
  --> zax_leaf_eq : ∀ (e : ℕ), zax_leaf e = tm_leaf e (if tm_x e < rd_n * zs then zau_H (tm_x e) else zav_H (tm_x e - rd_n * zs)) (if tm_x e < rd_n * zs then zau_N (tm_x e) else zav_N (tm_x e - rd_n * zs)) (tm_hh (en_coef (tm_y e))) (tm_hn (en_coef (tm_y e)))
  --> zax_g0 : ℕ → ℕ → ℕ → ℕ
  --> zax_g0_eq : ∀ (l j n : ℕ), zax_g0 l j n = if l + j < n then zax_leaf (zax_E (l + j)) else 0
  --> zax_g1 : ℕ → ℕ → ℕ → ℕ
  --> zax_g1_eq : ∀ (l j n : ℕ), zax_g1 l j n = have fz1022 := if fz_o = 1022 ∧ fz_n = 1022 ∧ fz_n = 1 then fz_j61 l l l l l l l l l l l l l l l l l l l l l l l l l l l l l l l l l l l l l l l l l l l l l l l l l l l l l l l l l l l l l else 0; have x := l + j * 4; if n - x ≤ 1 then zax_g0 x 0 n else tm_join4 (zax_g0 x 0 n) (zax_g0 x 1 n) (zax_g0 x 2 n) (zax_g0 x 3 n)
  --> zax_g2 : ℕ → ℕ → ℕ → ℕ
  --> zax_g2_eq : ∀ (l j n : ℕ), zax_g2 l j n = have fz1021 := if fz_o = 1021 ∧ fz_n = 1021 ∧ fz_n = 1 then fz_j61 l l l l l l l l l l l l l l l l l l l l l l l l l l l l l l l l l l l l l l l l l l l l l l l l l l l l l l l l l l l l l else 0; have x := l + j * 16; if n - x ≤ 4 then zax_g1 x 0 n else tm_join4 (zax_g1 x 0 n) (zax_g1 x 1 n) (zax_g1 x 2 n) (zax_g1 x 3 n)
  --> zax_g3 : ℕ → ℕ → ℕ → ℕ
  --> zax_g3_eq : ∀ (l j n : ℕ), zax_g3 l j n = have fz1020 := if fz_o = 1020 ∧ fz_n = 1020 ∧ fz_n = 1 then fz_j61 l l l l l l l l l l l l l l l l l l l l l l l l l l l l l l l l l l l l l l l l l l l l l l l l l l l l l l l l l l l l l else 0; have x := l + j * 64; if n - x ≤ 16 then zax_g2 x 0 n else tm_join4 (zax_g2 x 0 n) (zax_g2 x 1 n) (zax_g2 x 2 n) (zax_g2 x 3 n)
  --> zax_g4 : ℕ → ℕ → ℕ → ℕ
  --> zax_g4_eq : ∀ (l j n : ℕ), zax_g4 l j n = have fz1019 := if fz_o = 1019 ∧ fz_n = 1019 ∧ fz_n = 1 then fz_j61 l l l l l l l l l l l l l l l l l l l l l l l l l l l l l l l l l l l l l l l l l l l l l l l l l l l l l l l l l l l l l else 0; have x := l + j * 256; if n - x ≤ 64 then zax_g3 x 0 n else tm_join4 (zax_g3 x 0 n) (zax_g3 x 1 n) (zax_g3 x 2 n) (zax_g3 x 3 n)
  --> zax_g5 : ℕ → ℕ → ℕ → ℕ
  --> zax_g5_eq : ∀ (l j n : ℕ), zax_g5 l j n = have fz1018 := if fz_o = 1018 ∧ fz_n = 1018 ∧ fz_n = 1 then fz_j61 l l l l l l l l l l l l l l l l l l l l l l l l l l l l l l l l l l l l l l l l l l l l l l l l l l l l l l l l l l l l l else 0; have x := l + j * 1024; if n - x ≤ 256 then zax_g4 x 0 n else tm_join4 (zax_g4 x 0 n) (zax_g4 x 1 n) (zax_g4 x 2 n) (zax_g4 x 3 n)
  --> zax_g6 : ℕ → ℕ → ℕ → ℕ
  --> zax_g6_eq : ∀ (l j n : ℕ), zax_g6 l j n = have fz1017 := if fz_o = 1017 ∧ fz_n = 1017 ∧ fz_n = 1 then fz_j61 l l l l l l l l l l l l l l l l l l l l l l l l l l l l l l l l l l l l l l l l l l l l l l l l l l l l l l l l l l l l l else 0; have x := l + j * 4096; if n - x ≤ 1024 then zax_g5 x 0 n else tm_join4 (zax_g5 x 0 n) (zax_g5 x 1 n) (zax_g5 x 2 n) (zax_g5 x 3 n)
  --> zax_g7 : ℕ → ℕ → ℕ → ℕ
  --> zax_g7_eq : ∀ (l j n : ℕ), zax_g7 l j n = have fz1016 := if fz_o = 1016 ∧ fz_n = 1016 ∧ fz_n = 1 then fz_j61 l l l l l l l l l l l l l l l l l l l l l l l l l l l l l l l l l l l l l l l l l l l l l l l l l l l l l l l l l l l l l else 0; have x := l + j * 16384; if n - x ≤ 4096 then zax_g6 x 0 n else tm_join4 (zax_g6 x 0 n) (zax_g6 x 1 n) (zax_g6 x 2 n) (zax_g6 x 3 n)
  --> zax_g8 : ℕ → ℕ → ℕ → ℕ
  --> zax_g8_eq : ∀ (l j n : ℕ), zax_g8 l j n = have fz1015 := if fz_o = 1015 ∧ fz_n = 1015 ∧ fz_n = 1 then fz_j61 l l l l l l l l l l l l l l l l l l l l l l l l l l l l l l l l l l l l l l l l l l l l l l l l l l l l l l l l l l l l l else 0; have x := l + j * 65536; if n - x ≤ 16384 then zax_g7 x 0 n else tm_join4 (zax_g7 x 0 n) (zax_g7 x 1 n) (zax_g7 x 2 n) (zax_g7 x 3 n)
  --> zax_G : ℕ → ℕ
  --> zax_G_eq : ∀ (o : ℕ), zax_G o = have q := zax_Q o; have w := q / 4294967296; have thr := q % 65536; have l := eg_sk.zax_C zax_M (eg_sk.zax_A zax_runs zax_Q o); have n := eg_sk.zax_C zax_M (eg_sk.zax_A zax_runs zax_Q (o + 1)); tm_tile (zax_g8 l 0 n) (if n - l < 65536 then tm_dec (q / 65536 % 65536) else 65536) (n - l) thr (zax_keep w thr) (rd_sz (en_A w) * rd_sz (en_B w)) 524289 1024 49
  --> zax_Kt : ℕ → ℕ → ℕ → ℕ;  zax_Ko : ℕ → ℕ
  --> zax_Ko_eq : ∀ (x : ℕ), zax_Ko x = zax_Kt x (zax_Kt x (zax_Kt x (zax_Kt x (zax_Kt x (zax_Kt x 0 536870912) 16777216) 524288) 16384) 512) 16
  --> zax_J : ℕ → ℕ
  --> zax_J_eq : ∀ (i : ℕ), zax_J i = have o := zax_Ko (i / 2); have w := zax_Q o / 4294967296; have p := i / 2 - eg_sk.zax_K zax_G o; if i % 2 = 0 then p + o * 4 + eg_sk.zax_C zax_M (eg_sk.zax_A zax_runs zax_Q o) * 268435456 else rd_sz (en_A w) + rd_sz (en_B w) * 32 + w * 1024
  --> zax_ker zax_all : ℕ → ℕ → ℕ → ℕ → ℕ → ℕ
  --> zax_all_eq : ∀ (l n g a b : ℕ), zax_all l n g a b = ∑ i ∈ range ((n + 48) / 49), zax_ker (l + i * 49) (min 49 (n - i * 49)) g a b % 72057594037927936
  --> zax_value : ℕ → ℕ → ℕ → ℕ → ℕ → ℕ → ℕ → ℕ
  --> zax_value_eq : ∀ (o l h p w a b : ℕ), zax_value o l h p w a b = have g := (tm_low h p - 56) * tm_nH - (en_kr (en_A w * 16 + a) + en_kc (en_B w * 16 + b)); have n := tm_cnt h; if n ≤ 49 then zax_ker l n g a b else zax_all l n g a b
  --> zax_wide : ℕ → ℕ → ℕ → ℕ → ℕ → ℕ → ℕ → ℕ
  --> zax_wide_eq : ∀ (o l h p w a b : ℕ), zax_wide o l h p w a b = have t := tm_align (zax_value o l h p w a b) h p; have e := tm_cnt h * 524289 * 100663296; have s := 9007199254740992 + (t + e); have c := if p = 0 then 0 else if 2 * e ≤ s % 18014398509481984 then s / 18014398509481984 else (134217728 + tm_align (zax_value o l h (p - 1) w a b) h (p - 1)) / 268435456; (134217728 + t) / 268435456 + 201326592 * c
  --> zax_D : ℕ → ℕ;  zax_fro zax_zeros : ℕ → ℕ → ℕ
  --> zax_zeros_eq : ∀ (k n : ℕ), zax_zeros k n = min n (if zax_fro k (min n 2) ≠ 0 then 1 else if zax_fro k (min n 3) ≠ 0 then 2 else 3)
  --> zax_norms : ℕ → ℕ
  --> zax_norms_eq : ∀ (o : ℕ), zax_norms o = have h := zax_G o; have k := eg_sk.zax_K zax_G o; have n := tm_np h; have f := zax_fro k (min n 1); have z := if f = 0 then zax_zeros k n else 0; tm_norms (tm_last h (n - z)) o (if z = 0 then f else zax_fro (k + z) (min (n - z) 1)) (zax_fro (k + z + 1) (n - z - 1))
  --> zax_N : ℕ → ℕ
  --> zax_N_eq : ∀ (o : ℕ), zax_N o = have t := zax_T (o / 4); have f := tm_quarter t (o % 4); if f % 2 = 0 then tm_dec f * 281474976710656 else zax_norms (eg_sk.zax_P zax_T (o / 4) + tm_rank t (o % 4))
  --> zax_H : ℕ → ℕ
  --> zax_H_eq : ∀ (o : ℕ), zax_H o = have n := zax_N o; if tm_ptr n = 0 then tm_norm n else tm_last (zax_G (tm_ptr n - 1)) (tm_has n)
  --> zax_B : ℕ → ℕ
  --> zax_B_eq : ∀ (o : ℕ), zax_B o = have n := zax_N o; eg_sk.zax_K zax_G (tm_ptr n) - tm_has n
  --> zax_ok : ℕ
  --> zax_ok_eq : zax_ok = if zax_n < 67108864 ∧ zax_a < 16777216 ∧ eg_sk.zax_K zax_G zax_a < 8388608 ∧ zax_m < 1073741824 then 1 else 0
  --> zam_N : ℕ → ℕ;  zam_N_eq : ∀ (o : ℕ), zam_N o = tm_mid (zax_H o) (zax_N o);  zpass : ℕ → ℕ
  --> this : eg_sk d r z = ∑ j ∈ range 4, min (zpass j) 65535 * 65536 ^ j
  --> zaz_P zaz_K zaw_P zaw_A zaw_C zaw_K zan_P zan_A zan_C zan_K zan_Z zau_P zau_A zau_C zau_K zau_S zay_P zay_A zay_C zay_K zay_S zac_P zac_A zac_C zac_K zac_S zac_Z zav_P zav_A zav_C zav_K zav_S zax_P zax_A zax_C zax_K : ℕ → ℕ
  rw [this, digit _ fun _ => min_le_right ..] at ec
  --> ec : min (zpass ↑j) 65535 = c
  tm_open zpass (j : ℕ)
  --> zcw_n : ℕ;  zcw_n_eq : zcw_n = rd_K * zs;  zcw_cut : ℕ → ℕ
  --> zcw_cut_eq : ∀ (w : ℕ), zcw_cut w = dc_cut 26 (1 + ↑j) w;  zcw_keep : ℕ → ℕ → ℕ
  --> zcw_keep_eq : ∀ (w thr : ℕ), zcw_keep w thr = dc_keep 26 thr;  zcw_runs : ℕ → ℕ
  --> zcw_runs_eq : ∀ (w : ℕ), zcw_runs w = if en_on 0 0 w = 1 then 1 else 0
  --> zcw_scan : ℕ → ℕ → ℕ → ℕ → ℕ → ℕ;  zcw_sweep : ℕ → ℕ → ℕ
  --> zcw_sweep_eq : ∀ (w n : ℕ), zcw_sweep w n = have u := en_weigh zs 0 zh (en_solo (↑j) w) (en_s w) (en_sw ↑j) w; have v := 0; have thr := zcw_cut w % 65536; have one := fun z => if z % 16 < 2 then 0 else zcw_scan z thr 0 0 (tm_len z); tm_first (∑ r ∈ range n, one u) thr n
  --> zcw_first : ℕ → ℕ
  --> zcw_first_eq : ∀ (o : ℕ), zcw_first o = have w := en_co zb zs o; have n := zcw_runs w; if n = 0 then 0 else zcw_sweep w n
  --> zcw_T : ℕ → ℕ
  --> zcw_T_eq : ∀ (i : ℕ), zcw_T i = zcw_first (min (4 * i + 0) (zcw_n - 1)) % 65536 * 1 + zcw_first (min (4 * i + 1) (zcw_n - 1)) % 65536 * 65536 + zcw_first (min (4 * i + 2) (zcw_n - 1)) % 65536 * 4294967296 + zcw_first (min (4 * i + 3) (zcw_n - 1)) % 65536 * 281474976710656
  --> zcw_Pt : ℕ → ℕ → ℕ → ℕ;  zcw_Po : ℕ → ℕ
  --> zcw_Po_eq : ∀ (x : ℕ), zcw_Po x = zcw_Pt x (zcw_Pt x (zcw_Pt x (zcw_Pt x (zcw_Pt x (zcw_Pt x 0 536870912) 16777216) 524288) 16384) 512) 16
  --> zcw_a : ℕ;  zcw_a_eq : zcw_a = eg_sk.zcw_P zcw_T ((zcw_n + 3) / 4);  zcw_Q : ℕ → ℕ
  --> zcw_Q_eq : ∀ (x : ℕ), zcw_Q x = have i := zcw_Po x; have k := tm_nth (zcw_T i) (x - eg_sk.zcw_P zcw_T i); have o := min (4 * i + k) (zcw_n - 1); have w := en_co zb zs o; zcw_cut w % 65536 + tm_quarter (zcw_T i) k * 65536 + w * 4294967296
  --> zcw_At : ℕ → ℕ → ℕ → ℕ;  zcw_Ao : ℕ → ℕ
  --> zcw_Ao_eq : ∀ (x : ℕ), zcw_Ao x = zcw_At x (zcw_At x (zcw_At x (zcw_At x (zcw_At x (zcw_At x 0 536870912) 16777216) 524288) 16384) 512) 16
  --> zcw_m : ℕ;  zcw_m_eq : zcw_m = eg_sk.zcw_A zcw_runs zcw_Q zcw_a;  zcw_O : ℕ → ℕ
  --> zcw_O_eq : ∀ (i : ℕ), zcw_O i = zcw_Ao (16 * i);  zcw_An : ℕ → ℕ
  --> zcw_An_eq : ∀ (x : ℕ), zcw_An x = have m := zcw_At x (zcw_O (x / 16)) 16; if x < eg_sk.zcw_A zcw_runs zcw_Q (m + 1) then m else zcw_Ao x
  --> zcw_run : ℕ → ℕ → ℕ
  --> zcw_run_eq : ∀ (w r : ℕ), zcw_run w r = have u := en_weigh zs 0 zh (en_solo (↑j) w) (en_s w) (en_sw ↑j) w; have v := 0; u
  --> zcw_M : ℕ → ℕ
  --> zcw_M_eq : ∀ (m : ℕ), zcw_M m = have o := zcw_An m; have q := zcw_Q o; have z := zcw_run (q / 4294967296) (m - eg_sk.zcw_A zcw_runs zcw_Q o); if z % 16 < 2 then 0 else zcw_scan z (q % 65536) (tm_group z) 0 (tm_len z)
  --> zcw_Ct : ℕ → ℕ → ℕ → ℕ;  zcw_Co : ℕ → ℕ
  --> zcw_Co_eq : ∀ (x : ℕ), zcw_Co x = zcw_Ct x (zcw_Ct x (zcw_Ct x (zcw_Ct x (zcw_Ct x (zcw_Ct x 0 536870912) 16777216) 524288) 16384) 512) 16
  --> zcw_I : ℕ → ℕ;  zcw_I_eq : ∀ (i : ℕ), zcw_I i = zcw_Co (16 * i);  zcw_Cn : ℕ → ℕ
  --> zcw_Cn_eq : ∀ (x : ℕ), zcw_Cn x = have m := zcw_Ct x (zcw_I (x / 16)) 16; if x < eg_sk.zcw_C zcw_M (m + 1) then m else zcw_Co x
  --> zcw_pick : ℕ → ℕ → ℕ → ℕ → ℕ → ℕ
  --> zcw_pick_eq : ∀ (z thr k n r : ℕ), zcw_pick z thr k n r = have u := zcw_scan z thr 1 k (min n 8); if n ≤ 8 ∨ r < tm_pop u then tm_sel u r else 2048 + tm_sel (zcw_scan z thr 1 (k + 8) (n - 8)) (r - tm_pop u)
  --> zcw_E zcw_L : ℕ → ℕ
  --> zcw_L_eq : ∀ (l : ℕ), zcw_L l = have e := zcw_E l; tm_hdesc e (zax_H (tm_x e) / 65536 * 65536) (tm_hh (281474976710656 * tm_y e + en_pw)) (zax_B (tm_x e)) ((281474976710656 * tm_y e + en_pw) % 281474976710656)
  --> zcw_leaf : ℕ → ℕ
  --> zcw_leaf_eq : ∀ (e : ℕ), zcw_leaf e = tm_leaf e (zax_H (tm_x e) / 65536 * 65536) (zam_N (tm_x e)) (tm_hh (281474976710656 * tm_y e + en_pw)) (tm_hn (281474976710656 * tm_y e + en_pw))
  --> zcw_g0 : ℕ → ℕ → ℕ → ℕ
  --> zcw_g0_eq : ∀ (l j n : ℕ), zcw_g0 l j n = if l + j < n then zcw_leaf (zcw_E (l + j)) else 0
  --> zcw_g1 : ℕ → ℕ → ℕ → ℕ
  --> zcw_g1_eq : ∀ (l j n : ℕ), zcw_g1 l j n = have fz1054 := if fz_o = 1054 ∧ fz_n = 1054 ∧ fz_n = 1 then fz_j61 l l l l l l l l l l l l l l l l l l l l l l l l l l l l l l l l l l l l l l l l l l l l l l l l l l l l l l l l l l l l l else 0; have x := l + j * 4; if n - x ≤ 1 then zcw_g0 x 0 n else tm_join4 (zcw_g0 x 0 n) (zcw_g0 x 1 n) (zcw_g0 x 2 n) (zcw_g0 x 3 n)
  --> zcw_g2 : ℕ → ℕ → ℕ → ℕ
  --> zcw_g2_eq : ∀ (l j n : ℕ), zcw_g2 l j n = have fz1053 := if fz_o = 1053 ∧ fz_n = 1053 ∧ fz_n = 1 then fz_j61 l l l l l l l l l l l l l l l l l l l l l l l l l l l l l l l l l l l l l l l l l l l l l l l l l l l l l l l l l l l l l else 0; have x := l + j * 16; if n - x ≤ 4 then zcw_g1 x 0 n else tm_join4 (zcw_g1 x 0 n) (zcw_g1 x 1 n) (zcw_g1 x 2 n) (zcw_g1 x 3 n)
  --> zcw_g3 : ℕ → ℕ → ℕ → ℕ
  --> zcw_g3_eq : ∀ (l j n : ℕ), zcw_g3 l j n = have fz1052 := if fz_o = 1052 ∧ fz_n = 1052 ∧ fz_n = 1 then fz_j61 l l l l l l l l l l l l l l l l l l l l l l l l l l l l l l l l l l l l l l l l l l l l l l l l l l l l l l l l l l l l l else 0; have x := l + j * 64; if n - x ≤ 16 then zcw_g2 x 0 n else tm_join4 (zcw_g2 x 0 n) (zcw_g2 x 1 n) (zcw_g2 x 2 n) (zcw_g2 x 3 n)
  --> zcw_g4 : ℕ → ℕ → ℕ → ℕ
  --> zcw_g4_eq : ∀ (l j n : ℕ), zcw_g4 l j n = have fz1051 := if fz_o = 1051 ∧ fz_n = 1051 ∧ fz_n = 1 then fz_j61 l l l l l l l l l l l l l l l l l l l l l l l l l l l l l l l l l l l l l l l l l l l l l l l l l l l l l l l l l l l l l else 0; have x := l + j * 256; if n - x ≤ 64 then zcw_g3 x 0 n else tm_join4 (zcw_g3 x 0 n) (zcw_g3 x 1 n) (zcw_g3 x 2 n) (zcw_g3 x 3 n)
  --> zcw_g5 : ℕ → ℕ → ℕ → ℕ
  --> zcw_g5_eq : ∀ (l j n : ℕ), zcw_g5 l j n = have fz1050 := if fz_o = 1050 ∧ fz_n = 1050 ∧ fz_n = 1 then fz_j61 l l l l l l l l l l l l l l l l l l l l l l l l l l l l l l l l l l l l l l l l l l l l l l l l l l l l l l l l l l l l l else 0; have x := l + j * 1024; if n - x ≤ 256 then zcw_g4 x 0 n else tm_join4 (zcw_g4 x 0 n) (zcw_g4 x 1 n) (zcw_g4 x 2 n) (zcw_g4 x 3 n)
  --> zcw_g6 : ℕ → ℕ → ℕ → ℕ
  --> zcw_g6_eq : ∀ (l j n : ℕ), zcw_g6 l j n = have fz1049 := if fz_o = 1049 ∧ fz_n = 1049 ∧ fz_n = 1 then fz_j61 l l l l l l l l l l l l l l l l l l l l l l l l l l l l l l l l l l l l l l l l l l l l l l l l l l l l l l l l l l l l l else 0; have x := l + j * 4096; if n - x ≤ 1024 then zcw_g5 x 0 n else tm_join4 (zcw_g5 x 0 n) (zcw_g5 x 1 n) (zcw_g5 x 2 n) (zcw_g5 x 3 n)
  --> zcw_g7 : ℕ → ℕ → ℕ → ℕ
  --> zcw_g7_eq : ∀ (l j n : ℕ), zcw_g7 l j n = have fz1048 := if fz_o = 1048 ∧ fz_n = 1048 ∧ fz_n = 1 then fz_j61 l l l l l l l l l l l l l l l l l l l l l l l l l l l l l l l l l l l l l l l l l l l l l l l l l l l l l l l l l l l l l else 0; have x := l + j * 16384; if n - x ≤ 4096 then zcw_g6 x 0 n else tm_join4 (zcw_g6 x 0 n) (zcw_g6 x 1 n) (zcw_g6 x 2 n) (zcw_g6 x 3 n)
  --> zcw_g8 : ℕ → ℕ → ℕ → ℕ
  --> zcw_g8_eq : ∀ (l j n : ℕ), zcw_g8 l j n = have fz1047 := if fz_o = 1047 ∧ fz_n = 1047 ∧ fz_n = 1 then fz_j61 l l l l l l l l l l l l l l l l l l l l l l l l l l l l l l l l l l l l l l l l l l l l l l l l l l l l l l l l l l l l l else 0; have x := l + j * 65536; if n - x ≤ 16384 then zcw_g7 x 0 n else tm_join4 (zcw_g7 x 0 n) (zcw_g7 x 1 n) (zcw_g7 x 2 n) (zcw_g7 x 3 n)
  --> zcw_G : ℕ → ℕ
  --> zcw_G_eq : ∀ (o : ℕ), zcw_G o = have q := zcw_Q o; have w := q / 4294967296; have thr := q % 65536; have l := eg_sk.zcw_C zcw_M (eg_sk.zcw_A zcw_runs zcw_Q o); have n := eg_sk.zcw_C zcw_M (eg_sk.zcw_A zcw_runs zcw_Q (o + 1)); tm_tile (zcw_g8 l 0 n) (if n - l < 65536 then tm_dec (q / 65536 % 65536) else 65536) (n - l) thr (zcw_keep w thr) (rd_sz (en_A w) * rd_sz (en_B w)) 524289 1024 49
  --> zcw_Kt : ℕ → ℕ → ℕ → ℕ;  zcw_Ko : ℕ → ℕ
  --> zcw_Ko_eq : ∀ (x : ℕ), zcw_Ko x = zcw_Kt x (zcw_Kt x (zcw_Kt x (zcw_Kt x (zcw_Kt x (zcw_Kt x 0 536870912) 16777216) 524288) 16384) 512) 16
  --> zcw_J : ℕ → ℕ
  --> zcw_J_eq : ∀ (i : ℕ), zcw_J i = have o := zcw_Ko (i / 2); have w := zcw_Q o / 4294967296; have p := i / 2 - eg_sk.zcw_K zcw_G o; if i % 2 = 0 then p + o * 4 + eg_sk.zcw_C zcw_M (eg_sk.zcw_A zcw_runs zcw_Q o) * 268435456 else rd_sz (en_A w) + rd_sz (en_B w) * 32 + w * 1024
  --> zcw_ker zcw_all : ℕ → ℕ → ℕ → ℕ → ℕ → ℕ
  --> zcw_all_eq : ∀ (l n g a b : ℕ), zcw_all l n g a b = ∑ i ∈ range ((n + 48) / 49), zcw_ker (l + i * 49) (min 49 (n - i * 49)) g a b % 72057594037927936
  --> zcw_value : ℕ → ℕ → ℕ → ℕ → ℕ → ℕ → ℕ → ℕ
  --> zcw_value_eq : ∀ (o l h p w a b : ℕ), zcw_value o l h p w a b = have g := (tm_low h p - 56) * tm_nH - en_wkey 0 zh (en_s w) (en_sw ↑j) w a b; have n := tm_cnt h; if n ≤ 49 then zcw_ker l n g a b else zcw_all l n g a b
  --> zcw_wide : ℕ → ℕ → ℕ → ℕ → ℕ → ℕ → ℕ → ℕ
  --> zcw_wide_eq : ∀ (o l h p w a b : ℕ), zcw_wide o l h p w a b = have t := tm_align (zcw_value o l h p w a b) h p; have e := tm_cnt h * 524289 * 100663296; have s := 9007199254740992 + (t + e); have c := if p = 0 then 0 else if 2 * e ≤ s % 18014398509481984 then s / 18014398509481984 else (134217728 + tm_align (zcw_value o l h (p - 1) w a b) h (p - 1)) / 268435456; (134217728 + t) / 268435456 + 201326592 * c
  --> zcw_D : ℕ → ℕ;  zcw_fro zcw_zeros : ℕ → ℕ → ℕ
  --> zcw_zeros_eq : ∀ (k n : ℕ), zcw_zeros k n = min n (if zcw_fro k (min n 2) ≠ 0 then 1 else if zcw_fro k (min n 3) ≠ 0 then 2 else 3)
  --> zcw_norms : ℕ → ℕ
  --> zcw_norms_eq : ∀ (o : ℕ), zcw_norms o = have h := zcw_G o; have k := eg_sk.zcw_K zcw_G o; have n := tm_np h; have f := zcw_fro k (min n 1); have z := if f = 0 then zcw_zeros k n else 0; tm_norms (tm_last h (n - z)) o (if z = 0 then f else zcw_fro (k + z) (min (n - z) 1)) (zcw_fro (k + z + 1) (n - z - 1))
  --> zcw_N : ℕ → ℕ
  --> zcw_N_eq : ∀ (o : ℕ), zcw_N o = have t := zcw_T (o / 4); have f := tm_quarter t (o % 4); if f % 2 = 0 then tm_dec f * 281474976710656 else zcw_norms (eg_sk.zcw_P zcw_T (o / 4) + tm_rank t (o % 4))
  --> zcw_H : ℕ → ℕ
  --> zcw_H_eq : ∀ (o : ℕ), zcw_H o = have n := zcw_N o; if tm_ptr n = 0 then tm_norm n else tm_last (zcw_G (tm_ptr n - 1)) (tm_has n)
  --> zcw_B : ℕ → ℕ
  --> zcw_B_eq : ∀ (o : ℕ), zcw_B o = have n := zcw_N o; eg_sk.zcw_K zcw_G (tm_ptr n) - tm_has n
  --> zcw_ok : ℕ
  --> zcw_ok_eq : zcw_ok = if zcw_n < 67108864 ∧ zcw_a < 16777216 ∧ eg_sk.zcw_K zcw_G zcw_a < 8388608 ∧ zcw_m < 1073741824 then 1 else 0
  --> zcn_n : ℕ;  zcn_n_eq : zcn_n = rd_n * zs;  zcn_cut : ℕ → ℕ
  --> zcn_cut_eq : ∀ (w : ℕ), zcn_cut w = dc_cut 27 (1 + ↑j) w;  zcn_keep : ℕ → ℕ → ℕ
  --> zcn_keep_eq : ∀ (w thr : ℕ), zcn_keep w thr = dc_keep 27 thr;  zcn_runs : ℕ → ℕ
  --> zcn_runs_eq : ∀ (w : ℕ), zcn_runs w = if en_on 0 0 w = 1 then en_hn 0 (en_s w) (en_j w) else 0
  --> zcn_scan : ℕ → ℕ → ℕ → ℕ → ℕ → ℕ;  zcn_sweep : ℕ → ℕ → ℕ
  --> zcn_sweep_eq : ∀ (w n : ℕ), zcn_sweep w n = have u := w; have v := en_hv w; have thr := zcn_cut w % 65536; have one := fun z => if z % 16 < 2 then 0 else zcn_scan z thr 0 0 (tm_len z); tm_first (∑ r ∈ range n, one (en_had 0 0 0 zs r u v)) thr n
  --> zcn_first : ℕ → ℕ
  --> zcn_first_eq : ∀ (o : ℕ), zcn_first o = have w := en_co zb zs o; have n := zcn_runs w; if n = 0 then 0 else zcn_sweep w n
  --> zcn_T : ℕ → ℕ
  --> zcn_T_eq : ∀ (i : ℕ), zcn_T i = zcn_first (min (4 * i + 0) (zcn_n - 1)) % 65536 * 1 + zcn_first (min (4 * i + 1) (zcn_n - 1)) % 65536 * 65536 + zcn_first (min (4 * i + 2) (zcn_n - 1)) % 65536 * 4294967296 + zcn_first (min (4 * i + 3) (zcn_n - 1)) % 65536 * 281474976710656
  --> zcn_Pt : ℕ → ℕ → ℕ → ℕ;  zcn_Po : ℕ → ℕ
  --> zcn_Po_eq : ∀ (x : ℕ), zcn_Po x = zcn_Pt x (zcn_Pt x (zcn_Pt x (zcn_Pt x (zcn_Pt x (zcn_Pt x 0 536870912) 16777216) 524288) 16384) 512) 16
  --> zcn_a : ℕ;  zcn_a_eq : zcn_a = eg_sk.zcn_P zcn_T ((zcn_n + 3) / 4);  zcn_Q : ℕ → ℕ
  --> zcn_Q_eq : ∀ (x : ℕ), zcn_Q x = have i := zcn_Po x; have k := tm_nth (zcn_T i) (x - eg_sk.zcn_P zcn_T i); have o := min (4 * i + k) (zcn_n - 1); have w := en_co zb zs o; zcn_cut w % 65536 + tm_quarter (zcn_T i) k * 65536 + w * 4294967296
  --> zcn_At : ℕ → ℕ → ℕ → ℕ;  zcn_Ao : ℕ → ℕ
  --> zcn_Ao_eq : ∀ (x : ℕ), zcn_Ao x = zcn_At x (zcn_At x (zcn_At x (zcn_At x (zcn_At x (zcn_At x 0 536870912) 16777216) 524288) 16384) 512) 16
  --> zcn_m : ℕ;  zcn_m_eq : zcn_m = eg_sk.zcn_A zcn_runs zcn_Q zcn_a;  zcn_O : ℕ → ℕ
  --> zcn_O_eq : ∀ (i : ℕ), zcn_O i = zcn_Ao (16 * i);  zcn_An : ℕ → ℕ
  --> zcn_An_eq : ∀ (x : ℕ), zcn_An x = have m := zcn_At x (zcn_O (x / 16)) 16; if x < eg_sk.zcn_A zcn_runs zcn_Q (m + 1) then m else zcn_Ao x
  --> zcn_run : ℕ → ℕ → ℕ
  --> zcn_run_eq : ∀ (w r : ℕ), zcn_run w r = have u := w; have v := en_hv w; en_had 0 0 0 zs r u v
  --> zcn_M : ℕ → ℕ
  --> zcn_M_eq : ∀ (m : ℕ), zcn_M m = have o := zcn_An m; have q := zcn_Q o; have z := zcn_run (q / 4294967296) (m - eg_sk.zcn_A zcn_runs zcn_Q o); if z % 16 < 2 then 0 else zcn_scan z (q % 65536) (tm_group z) 0 (tm_len z)
  --> zcn_Ct : ℕ → ℕ → ℕ → ℕ;  zcn_Co : ℕ → ℕ
  --> zcn_Co_eq : ∀ (x : ℕ), zcn_Co x = zcn_Ct x (zcn_Ct x (zcn_Ct x (zcn_Ct x (zcn_Ct x (zcn_Ct x 0 536870912) 16777216) 524288) 16384) 512) 16
  --> zcn_I : ℕ → ℕ;  zcn_I_eq : ∀ (i : ℕ), zcn_I i = zcn_Co (16 * i);  zcn_Cn : ℕ → ℕ
  --> zcn_Cn_eq : ∀ (x : ℕ), zcn_Cn x = have m := zcn_Ct x (zcn_I (x / 16)) 16; if x < eg_sk.zcn_C zcn_M (m + 1) then m else zcn_Co x
  --> zcn_pick : ℕ → ℕ → ℕ → ℕ → ℕ → ℕ
  --> zcn_pick_eq : ∀ (z thr k n r : ℕ), zcn_pick z thr k n r = have u := zcn_scan z thr 1 k (min n 8); if n ≤ 8 ∨ r < tm_pop u then tm_sel u r else 2048 + tm_sel (zcn_scan z thr 1 (k + 8) (n - 8)) (r - tm_pop u)
  --> zcn_E zcn_L : ℕ → ℕ
  --> zcn_L_eq : ∀ (l : ℕ), zcn_L l = have e := zcn_E l; tm_hdesc e (zcw_H (tm_x e)) (tm_hh (en_coef (tm_y e))) (zcw_B (tm_x e)) (en_coef (tm_y e) % 281474976710656)
  --> zcn_leaf : ℕ → ℕ
  --> zcn_leaf_eq : ∀ (e : ℕ), zcn_leaf e = tm_leaf e (zcw_H (tm_x e)) (zcw_N (tm_x e)) (tm_hh (en_coef (tm_y e))) (tm_hn (en_coef (tm_y e)))
  --> zcn_g0 : ℕ → ℕ → ℕ → ℕ
  --> zcn_g0_eq : ∀ (l j n : ℕ), zcn_g0 l j n = if l + j < n then zcn_leaf (zcn_E (l + j)) else 0
  --> zcn_g1 : ℕ → ℕ → ℕ → ℕ
  --> zcn_g1_eq : ∀ (l j n : ℕ), zcn_g1 l j n = have fz1088 := if fz_o = 1088 ∧ fz_n = 1088 ∧ fz_n = 1 then fz_j61 l l l l l l l l l l l l l l l l l l l l l l l l l l l l l l l l l l l l l l l l l l l l l l l l l l l l l l l l l l l l l else 0; have x := l + j * 4; if n - x ≤ 1 then zcn_g0 x 0 n else tm_join4 (zcn_g0 x 0 n) (zcn_g0 x 1 n) (zcn_g0 x 2 n) (zcn_g0 x 3 n)
  --> zcn_g2 : ℕ → ℕ → ℕ → ℕ
  --> zcn_g2_eq : ∀ (l j n : ℕ), zcn_g2 l j n = have fz1087 := if fz_o = 1087 ∧ fz_n = 1087 ∧ fz_n = 1 then fz_j61 l l l l l l l l l l l l l l l l l l l l l l l l l l l l l l l l l l l l l l l l l l l l l l l l l l l l l l l l l l l l l else 0; have x := l + j * 16; if n - x ≤ 4 then zcn_g1 x 0 n else tm_join4 (zcn_g1 x 0 n) (zcn_g1 x 1 n) (zcn_g1 x 2 n) (zcn_g1 x 3 n)
  --> zcn_g3 : ℕ → ℕ → ℕ → ℕ
  --> zcn_g3_eq : ∀ (l j n : ℕ), zcn_g3 l j n = have fz1086 := if fz_o = 1086 ∧ fz_n = 1086 ∧ fz_n = 1 then fz_j61 l l l l l l l l l l l l l l l l l l l l l l l l l l l l l l l l l l l l l l l l l l l l l l l l l l l l l l l l l l l l l else 0; have x := l + j * 64; if n - x ≤ 16 then zcn_g2 x 0 n else tm_join4 (zcn_g2 x 0 n) (zcn_g2 x 1 n) (zcn_g2 x 2 n) (zcn_g2 x 3 n)
  --> zcn_g4 : ℕ → ℕ → ℕ → ℕ
  --> zcn_g4_eq : ∀ (l j n : ℕ), zcn_g4 l j n = have fz1085 := if fz_o = 1085 ∧ fz_n = 1085 ∧ fz_n = 1 then fz_j61 l l l l l l l l l l l l l l l l l l l l l l l l l l l l l l l l l l l l l l l l l l l l l l l l l l l l l l l l l l l l l else 0; have x := l + j * 256; if n - x ≤ 64 then zcn_g3 x 0 n else tm_join4 (zcn_g3 x 0 n) (zcn_g3 x 1 n) (zcn_g3 x 2 n) (zcn_g3 x 3 n)
  --> zcn_g5 : ℕ → ℕ → ℕ → ℕ
  --> zcn_g5_eq : ∀ (l j n : ℕ), zcn_g5 l j n = have fz1084 := if fz_o = 1084 ∧ fz_n = 1084 ∧ fz_n = 1 then fz_j61 l l l l l l l l l l l l l l l l l l l l l l l l l l l l l l l l l l l l l l l l l l l l l l l l l l l l l l l l l l l l l else 0; have x := l + j * 1024; if n - x ≤ 256 then zcn_g4 x 0 n else tm_join4 (zcn_g4 x 0 n) (zcn_g4 x 1 n) (zcn_g4 x 2 n) (zcn_g4 x 3 n)
  --> zcn_g6 : ℕ → ℕ → ℕ → ℕ
  --> zcn_g6_eq : ∀ (l j n : ℕ), zcn_g6 l j n = have fz1083 := if fz_o = 1083 ∧ fz_n = 1083 ∧ fz_n = 1 then fz_j61 l l l l l l l l l l l l l l l l l l l l l l l l l l l l l l l l l l l l l l l l l l l l l l l l l l l l l l l l l l l l l else 0; have x := l + j * 4096; if n - x ≤ 1024 then zcn_g5 x 0 n else tm_join4 (zcn_g5 x 0 n) (zcn_g5 x 1 n) (zcn_g5 x 2 n) (zcn_g5 x 3 n)
  --> zcn_g7 : ℕ → ℕ → ℕ → ℕ
  --> zcn_g7_eq : ∀ (l j n : ℕ), zcn_g7 l j n = have fz1082 := if fz_o = 1082 ∧ fz_n = 1082 ∧ fz_n = 1 then fz_j61 l l l l l l l l l l l l l l l l l l l l l l l l l l l l l l l l l l l l l l l l l l l l l l l l l l l l l l l l l l l l l else 0; have x := l + j * 16384; if n - x ≤ 4096 then zcn_g6 x 0 n else tm_join4 (zcn_g6 x 0 n) (zcn_g6 x 1 n) (zcn_g6 x 2 n) (zcn_g6 x 3 n)
  --> zcn_g8 : ℕ → ℕ → ℕ → ℕ
  --> zcn_g8_eq : ∀ (l j n : ℕ), zcn_g8 l j n = have fz1081 := if fz_o = 1081 ∧ fz_n = 1081 ∧ fz_n = 1 then fz_j61 l l l l l l l l l l l l l l l l l l l l l l l l l l l l l l l l l l l l l l l l l l l l l l l l l l l l l l l l l l l l l else 0; have x := l + j * 65536; if n - x ≤ 16384 then zcn_g7 x 0 n else tm_join4 (zcn_g7 x 0 n) (zcn_g7 x 1 n) (zcn_g7 x 2 n) (zcn_g7 x 3 n)
  --> zcn_G : ℕ → ℕ
  --> zcn_G_eq : ∀ (o : ℕ), zcn_G o = have q := zcn_Q o; have w := q / 4294967296; have thr := q % 65536; have l := eg_sk.zcn_C zcn_M (eg_sk.zcn_A zcn_runs zcn_Q o); have n := eg_sk.zcn_C zcn_M (eg_sk.zcn_A zcn_runs zcn_Q (o + 1)); tm_tile (zcn_g8 l 0 n) (if n - l < 65536 then tm_dec (q / 65536 % 65536) else 65536) (n - l) thr (zcn_keep w thr) (rd_sz (en_A w) * rd_sz (en_B w)) 524289 1024 49
  --> zcn_Kt : ℕ → ℕ → ℕ → ℕ;  zcn_Ko : ℕ → ℕ
  --> zcn_Ko_eq : ∀ (x : ℕ), zcn_Ko x = zcn_Kt x (zcn_Kt x (zcn_Kt x (zcn_Kt x (zcn_Kt x (zcn_Kt x 0 536870912) 16777216) 524288) 16384) 512) 16
  --> zcn_J : ℕ → ℕ
  --> zcn_J_eq : ∀ (i : ℕ), zcn_J i = have o := zcn_Ko (i / 2); have w := zcn_Q o / 4294967296; have p := i / 2 - eg_sk.zcn_K zcn_G o; if i % 2 = 0 then p + o * 4 + eg_sk.zcn_C zcn_M (eg_sk.zcn_A zcn_runs zcn_Q o) * 268435456 else rd_sz (en_A w) + rd_sz (en_B w) * 32 + w * 1024
  --> zcn_ker zcn_all : ℕ → ℕ → ℕ → ℕ → ℕ → ℕ
  --> zcn_all_eq : ∀ (l n g a b : ℕ), zcn_all l n g a b = ∑ i ∈ range ((n + 48) / 49), zcn_ker (l + i * 49) (min 49 (n - i * 49)) g a b % 72057594037927936
  --> zcn_value : ℕ → ℕ → ℕ → ℕ → ℕ → ℕ → ℕ → ℕ
  --> zcn_value_eq : ∀ (o l h p w a b : ℕ), zcn_value o l h p w a b = have g := (tm_low h p - 56) * tm_nH - (en_kr (en_A w * 16 + a) + en_kc (en_B w * 16 + b)); have n := tm_cnt h; if n ≤ 49 then zcn_ker l n g a b else zcn_all l n g a b
  --> zcn_wide : ℕ → ℕ → ℕ → ℕ → ℕ → ℕ → ℕ → ℕ
  --> zcn_wide_eq : ∀ (o l h p w a b : ℕ), zcn_wide o l h p w a b = have t := tm_align (zcn_value o l h p w a b) h p; have e := tm_cnt h * 524289 * 100663296; have s := 9007199254740992 + (t + e); have c := if p = 0 then 0 else if 2 * e ≤ s % 18014398509481984 then s / 18014398509481984 else (134217728 + tm_align (zcn_value o l h (p - 1) w a b) h (p - 1)) / 268435456; (134217728 + t) / 268435456 + 201326592 * c
  --> zcn_D : ℕ → ℕ;  zcn_fro zcn_zeros : ℕ → ℕ → ℕ
  --> zcn_zeros_eq : ∀ (k n : ℕ), zcn_zeros k n = min n (if zcn_fro k (min n 2) ≠ 0 then 1 else if zcn_fro k (min n 3) ≠ 0 then 2 else 3)
  --> zcn_norms : ℕ → ℕ
  --> zcn_norms_eq : ∀ (o : ℕ), zcn_norms o = have h := zcn_G o; have k := eg_sk.zcn_K zcn_G o; have n := tm_np h; have f := zcn_fro k (min n 1); have z := if f = 0 then zcn_zeros k n else 0; tm_norms (tm_last h (n - z)) o (if z = 0 then f else zcn_fro (k + z) (min (n - z) 1)) (zcn_fro (k + z + 1) (n - z - 1))
  --> zcn_N : ℕ → ℕ
  --> zcn_N_eq : ∀ (o : ℕ), zcn_N o = have t := zcn_T (o / 4); have f := tm_quarter t (o % 4); if f % 2 = 0 then tm_dec f * 281474976710656 else zcn_norms (eg_sk.zcn_P zcn_T (o / 4) + tm_rank t (o % 4))
  --> zcn_H : ℕ → ℕ
  --> zcn_H_eq : ∀ (o : ℕ), zcn_H o = have n := zcn_N o; if tm_ptr n = 0 then tm_norm n else tm_last (zcn_G (tm_ptr n - 1)) (tm_has n)
  --> zcn_B : ℕ → ℕ
  --> zcn_B_eq : ∀ (o : ℕ), zcn_B o = have n := zcn_N o; eg_sk.zcn_K zcn_G (tm_ptr n) - tm_has n
  --> zcn_ok : ℕ
  --> zcn_ok_eq : zcn_ok = if zcn_n < 67108864 ∧ zcn_a < 16777216 ∧ eg_sk.zcn_K zcn_G zcn_a < 8388608 ∧ zcn_m < 1073741824 then 1 else 0
  --> zcu_n : ℕ;  zcu_n_eq : zcu_n = rd_n * zs;  zcu_holes : ℕ;  zcu_holes_eq : zcu_holes = 0
  --> zcu_clip zcu_cut : ℕ → ℕ;  zcu_cut_eq : ∀ (w : ℕ), zcu_cut w = dc_cut 28 (1 + ↑j) w
  --> zcu_keep : ℕ → ℕ → ℕ;  zcu_keep_eq : ∀ (w thr : ℕ), zcu_keep w thr = dc_keep 28 thr;  zcu_runs : ℕ → ℕ
  --> zcu_runs_eq : ∀ (w : ℕ), zcu_runs w = if en_on 0 (4 * if en_s w = 0 then 0 else 3) w = 1 then 1 * en_cnt (en_wlist 0 w) else 0
  --> zcu_scan : ℕ → ℕ → ℕ → ℕ → ℕ → ℕ;  zcu_sweep : ℕ → ℕ → ℕ
  --> zcu_sweep_eq : ∀ (w n : ℕ), zcu_sweep w n = have u := en_ptr (en_wlist 0 w); have v := en_base 0 zs (en_s w) (en_s w) w; have thr := zcu_cut w % 65536; have one := fun z => if z % 16 < 2 then 0 else zcu_scan z thr 0 0 (tm_len z); tm_first (∑ r ∈ range n, one (zcu_clip (en_mul 0 zs r u v))) thr n
  --> zcu_first : ℕ → ℕ
  --> zcu_first_eq : ∀ (o : ℕ), zcu_first o = have w := en_co zb zs o; have n := zcu_runs w; if n = 0 then 0 else zcu_sweep w n
  --> zcu_T : ℕ → ℕ
  --> zcu_T_eq : ∀ (i : ℕ), zcu_T i = zcu_first (min (4 * i + 0) (zcu_n - 1)) % 65536 * 1 + zcu_first (min (4 * i + 1) (zcu_n - 1)) % 65536 * 65536 + zcu_first (min (4 * i + 2) (zcu_n - 1)) % 65536 * 4294967296 + zcu_first (min (4 * i + 3) (zcu_n - 1)) % 65536 * 281474976710656
  --> zcu_Pt : ℕ → ℕ → ℕ → ℕ;  zcu_Po : ℕ → ℕ
  --> zcu_Po_eq : ∀ (x : ℕ), zcu_Po x = zcu_Pt x (zcu_Pt x (zcu_Pt x (zcu_Pt x (zcu_Pt x (zcu_Pt x 0 536870912) 16777216) 524288) 16384) 512) 16
  --> zcu_a : ℕ;  zcu_a_eq : zcu_a = eg_sk.zcu_P zcu_T ((zcu_n + 3) / 4);  zcu_Q : ℕ → ℕ
  --> zcu_Q_eq : ∀ (x : ℕ), zcu_Q x = have i := zcu_Po x; have k := tm_nth (zcu_T i) (x - eg_sk.zcu_P zcu_T i); have o := min (4 * i + k) (zcu_n - 1); have w := en_co zb zs o; zcu_cut w % 65536 + tm_quarter (zcu_T i) k * 65536 + w * 4294967296
  --> zcu_At : ℕ → ℕ → ℕ → ℕ;  zcu_Ao : ℕ → ℕ
  --> zcu_Ao_eq : ∀ (x : ℕ), zcu_Ao x = zcu_At x (zcu_At x (zcu_At x (zcu_At x (zcu_At x (zcu_At x 0 536870912) 16777216) 524288) 16384) 512) 16
  --> zcu_m : ℕ;  zcu_m_eq : zcu_m = eg_sk.zcu_A zcu_runs zcu_Q zcu_a;  zcu_O : ℕ → ℕ
  --> zcu_O_eq : ∀ (i : ℕ), zcu_O i = zcu_Ao (16 * i);  zcu_An : ℕ → ℕ
  --> zcu_An_eq : ∀ (x : ℕ), zcu_An x = have m := zcu_At x (zcu_O (x / 16)) 16; if x < eg_sk.zcu_A zcu_runs zcu_Q (m + 1) then m else zcu_Ao x
  --> zcu_run : ℕ → ℕ → ℕ
  --> zcu_run_eq : ∀ (w r : ℕ), zcu_run w r = have u := en_ptr (en_wlist 0 w); have v := en_base 0 zs (en_s w) (en_s w) w; zcu_clip (en_mul 0 zs r u v)
  --> zcu_M : ℕ → ℕ
  --> zcu_M_eq : ∀ (m : ℕ), zcu_M m = have o := zcu_An m; have q := zcu_Q o; have z := zcu_run (q / 4294967296) (m - eg_sk.zcu_A zcu_runs zcu_Q o); if z % 16 < 2 then 0 else zcu_scan z (q % 65536) (tm_group z) 0 (tm_len z)
  --> zcu_Ct : ℕ → ℕ → ℕ → ℕ;  zcu_Co : ℕ → ℕ
  --> zcu_Co_eq : ∀ (x : ℕ), zcu_Co x = zcu_Ct x (zcu_Ct x (zcu_Ct x (zcu_Ct x (zcu_Ct x (zcu_Ct x 0 536870912) 16777216) 524288) 16384) 512) 16
  --> zcu_I : ℕ → ℕ;  zcu_I_eq : ∀ (i : ℕ), zcu_I i = zcu_Co (16 * i);  zcu_Cn : ℕ → ℕ
  --> zcu_Cn_eq : ∀ (x : ℕ), zcu_Cn x = have m := zcu_Ct x (zcu_I (x / 16)) 16; if x < eg_sk.zcu_C zcu_M (m + 1) then m else zcu_Co x
  --> zcu_pick : ℕ → ℕ → ℕ → ℕ → ℕ → ℕ
  --> zcu_pick_eq : ∀ (z thr k n r : ℕ), zcu_pick z thr k n r = have u := zcu_scan z thr 1 k (min n 8); if n ≤ 8 ∨ r < tm_pop u then tm_sel u r else 2048 + tm_sel (zcu_scan z thr 1 (k + 8) (n - 8)) (r - tm_pop u)
  --> zcu_E zcu_L : ℕ → ℕ
  --> zcu_L_eq : ∀ (l : ℕ), zcu_L l = have e := zcu_E l; tm_mdesc e (zcn_H (tm_x e)) (egBm_H (tm_y e)) (zcn_B (tm_x e)) (egBm_B (tm_y e))
  --> zcu_leaf : ℕ → ℕ
  --> zcu_leaf_eq : ∀ (e : ℕ), zcu_leaf e = tm_leaf e (zcn_H (tm_x e)) (zcn_N (tm_x e)) (egBm_H (tm_y e)) (egBm_N (tm_y e))
  --> zcu_g0 : ℕ → ℕ → ℕ → ℕ
  --> zcu_g0_eq : ∀ (l j n : ℕ), zcu_g0 l j n = if l + j < n then zcu_leaf (zcu_E (l + j)) else 0
  --> zcu_g1 : ℕ → ℕ → ℕ → ℕ
  --> zcu_g1_eq : ∀ (l j n : ℕ), zcu_g1 l j n = have fz1154 := if fz_o = 1154 ∧ fz_n = 1154 ∧ fz_n = 1 then fz_j61 l l l l l l l l l l l l l l l l l l l l l l l l l l l l l l l l l l l l l l l l l l l l l l l l l l l l l l l l l l l l l else 0; have x := l + j * 4; if n - x ≤ 1 then zcu_g0 x 0 n else tm_join4 (zcu_g0 x 0 n) (zcu_g0 x 1 n) (zcu_g0 x 2 n) (zcu_g0 x 3 n)
  --> zcu_g2 : ℕ → ℕ → ℕ → ℕ
  --> zcu_g2_eq : ∀ (l j n : ℕ), zcu_g2 l j n = have fz1153 := if fz_o = 1153 ∧ fz_n = 1153 ∧ fz_n = 1 then fz_j61 l l l l l l l l l l l l l l l l l l l l l l l l l l l l l l l l l l l l l l l l l l l l l l l l l l l l l l l l l l l l l else 0; have x := l + j * 16; if n - x ≤ 4 then zcu_g1 x 0 n else tm_join4 (zcu_g1 x 0 n) (zcu_g1 x 1 n) (zcu_g1 x 2 n) (zcu_g1 x 3 n)
  --> zcu_g3 : ℕ → ℕ → ℕ → ℕ
  --> zcu_g3_eq : ∀ (l j n : ℕ), zcu_g3 l j n = have fz1152 := if fz_o = 1152 ∧ fz_n = 1152 ∧ fz_n = 1 then fz_j61 l l l l l l l l l l l l l l l l l l l l l l l l l l l l l l l l l l l l l l l l l l l l l l l l l l l l l l l l l l l l l else 0; have x := l + j * 64; if n - x ≤ 16 then zcu_g2 x 0 n else tm_join4 (zcu_g2 x 0 n) (zcu_g2 x 1 n) (zcu_g2 x 2 n) (zcu_g2 x 3 n)
  --> zcu_g4 : ℕ → ℕ → ℕ → ℕ
  --> zcu_g4_eq : ∀ (l j n : ℕ), zcu_g4 l j n = have fz1151 := if fz_o = 1151 ∧ fz_n = 1151 ∧ fz_n = 1 then fz_j61 l l l l l l l l l l l l l l l l l l l l l l l l l l l l l l l l l l l l l l l l l l l l l l l l l l l l l l l l l l l l l else 0; have x := l + j * 256; if n - x ≤ 64 then zcu_g3 x 0 n else tm_join4 (zcu_g3 x 0 n) (zcu_g3 x 1 n) (zcu_g3 x 2 n) (zcu_g3 x 3 n)
  --> zcu_g5 : ℕ → ℕ → ℕ → ℕ
  --> zcu_g5_eq : ∀ (l j n : ℕ), zcu_g5 l j n = have fz1150 := if fz_o = 1150 ∧ fz_n = 1150 ∧ fz_n = 1 then fz_j61 l l l l l l l l l l l l l l l l l l l l l l l l l l l l l l l l l l l l l l l l l l l l l l l l l l l l l l l l l l l l l else 0; have x := l + j * 1024; if n - x ≤ 256 then zcu_g4 x 0 n else tm_join4 (zcu_g4 x 0 n) (zcu_g4 x 1 n) (zcu_g4 x 2 n) (zcu_g4 x 3 n)
  --> zcu_g6 : ℕ → ℕ → ℕ → ℕ
  --> zcu_g6_eq : ∀ (l j n : ℕ), zcu_g6 l j n = have fz1149 := if fz_o = 1149 ∧ fz_n = 1149 ∧ fz_n = 1 then fz_j61 l l l l l l l l l l l l l l l l l l l l l l l l l l l l l l l l l l l l l l l l l l l l l l l l l l l l l l l l l l l l l else 0; have x := l + j * 4096; if n - x ≤ 1024 then zcu_g5 x 0 n else tm_join4 (zcu_g5 x 0 n) (zcu_g5 x 1 n) (zcu_g5 x 2 n) (zcu_g5 x 3 n)
  --> zcu_g7 : ℕ → ℕ → ℕ → ℕ
  --> zcu_g7_eq : ∀ (l j n : ℕ), zcu_g7 l j n = have fz1148 := if fz_o = 1148 ∧ fz_n = 1148 ∧ fz_n = 1 then fz_j61 l l l l l l l l l l l l l l l l l l l l l l l l l l l l l l l l l l l l l l l l l l l l l l l l l l l l l l l l l l l l l else 0; have x := l + j * 16384; if n - x ≤ 4096 then zcu_g6 x 0 n else tm_join4 (zcu_g6 x 0 n) (zcu_g6 x 1 n) (zcu_g6 x 2 n) (zcu_g6 x 3 n)
  --> zcu_g8 : ℕ → ℕ → ℕ → ℕ
  --> zcu_g8_eq : ∀ (l j n : ℕ), zcu_g8 l j n = have fz1147 := if fz_o = 1147 ∧ fz_n = 1147 ∧ fz_n = 1 then fz_j61 l l l l l l l l l l l l l l l l l l l l l l l l l l l l l l l l l l l l l l l l l l l l l l l l l l l l l l l l l l l l l else 0; have x := l + j * 65536; if n - x ≤ 16384 then zcu_g7 x 0 n else tm_join4 (zcu_g7 x 0 n) (zcu_g7 x 1 n) (zcu_g7 x 2 n) (zcu_g7 x 3 n)
  --> zcu_G : ℕ → ℕ
  --> zcu_G_eq : ∀ (o : ℕ), zcu_G o = have q := zcu_Q o; have w := q / 4294967296; have thr := q % 65536; have l := eg_sk.zcu_C zcu_M (eg_sk.zcu_A zcu_runs zcu_Q o); have n := eg_sk.zcu_C zcu_M (eg_sk.zcu_A zcu_runs zcu_Q (o + 1)); tm_tile (zcu_g8 l 0 n) (if n - l < 65536 then tm_dec (q / 65536 % 65536) else 65536) (n - l) thr (zcu_keep w thr) (rd_sz (en_A w) * rd_sz (en_B w)) 2 12 255
  --> zcu_Kt : ℕ → ℕ → ℕ → ℕ;  zcu_Ko : ℕ → ℕ
  --> zcu_Ko_eq : ∀ (x : ℕ), zcu_Ko x = zcu_Kt x (zcu_Kt x (zcu_Kt x (zcu_Kt x (zcu_Kt x (zcu_Kt x 0 536870912) 16777216) 524288) 16384) 512) 16
  --> zcu_J : ℕ → ℕ
  --> zcu_J_eq : ∀ (i : ℕ), zcu_J i = have o := zcu_Ko (i / 2); have w := zcu_Q o / 4294967296; have p := i / 2 - eg_sk.zcu_K zcu_G o; if i % 2 = 0 then p + o * 4 + eg_sk.zcu_C zcu_M (eg_sk.zcu_A zcu_runs zcu_Q o) * 268435456 else rd_sz (en_A w) + rd_sz (en_B w) * 32 + w * 1024
  --> zcu_ker zcu_pair : ℕ → ℕ → ℕ → ℕ → ℕ → ℕ;  zcu_touch : ℕ → ℕ → ℕ;  zcu_St : ℕ → ℕ → ℕ → ℕ
  --> zcu_So : ℕ → ℕ
  --> zcu_So_eq : ∀ (x : ℕ), zcu_So x = zcu_St x (zcu_St x (zcu_St x (zcu_St x (zcu_St x (zcu_St x 0 536870912) 16777216) 524288) 16384) 512) 16
  --> zcu_U : ℕ → ℕ
  --> zcu_U_eq : ∀ (s : ℕ), zcu_U s = have o := zcu_So s; have w := zcu_Q o / 4294967296; tm_task (zcu_G o) (s - eg_sk.zcu_S zcu_G o) (eg_sk.zcu_C zcu_M (eg_sk.zcu_A zcu_runs zcu_Q o)) (rd_sz (en_A w) + rd_sz (en_B w) * 32)
  --> zcu_mask : ℕ → ℕ → ℕ → ℕ
  --> zcu_mask_eq : ∀ (s a b : ℕ), zcu_mask s a b = en_mask 0 (zcu_Q (zcu_So s) / 4294967296) a b % 4
  --> zcu_V : ℕ → ℕ;  zcu_cell : ℕ → ℕ → ℕ → ℕ → ℕ
  --> zcu_cell_eq : ∀ (y a b t : ℕ), zcu_cell y a b t = have v := zcu_V (y + 16); have u := zcu_V (y + a); ((if t < 72057594037927936 then t else zcu_V (y + (a * 16 + b + 33))) + (v + (144115188075855872 - u - zcu_V (y + (b + 17))))) % 72057594037927936
  --> zcu_long : ℕ → ℕ → ℕ → ℕ → ℕ
  --> zcu_long_eq : ∀ (x n a b : ℕ), zcu_long x n a b = ∑ i ∈ range n, zcu_cell (x + i * 297) a b 72057594037927936
  --> zcu_value : ℕ → ℕ → ℕ → ℕ → ℕ → ℕ → ℕ → ℕ
  --> zcu_value_eq : ∀ (o l h p w a b : ℕ), zcu_value o l h p w a b = have x := (eg_sk.zcu_S zcu_G o + if p = 0 then 0 else tm_pass h p * tm_chunks h * 9) * 33; if tm_cnt h ≤ 255 then zcu_cell x a b (if tm_np h ≤ 1 then zcu_ker l (tm_cnt h) (tm_low h 0) a b % 72057594037927936 else 72057594037927936) else zcu_long x (tm_chunks h) a b
  --> zcu_wide : ℕ → ℕ → ℕ → ℕ → ℕ → ℕ → ℕ → ℕ
  --> zcu_wide_eq : ∀ (o l h p w a b : ℕ), zcu_wide o l h p w a b = have t := tm_align (zcu_value o l h p w a b) h p; have e := tm_cnt h * 2 * 100663296; have s := 9007199254740992 + (t + e); have c := if p = 0 then 0 else if 2 * e ≤ s % 18014398509481984 then s / 18014398509481984 else (134217728 + tm_align (zcu_value o l h (p - 1) w a b) h (p - 1)) / 268435456; (134217728 + t) / 268435456 + 201326592 * c
  --> zcu_D : ℕ → ℕ;  zcu_fro zcu_zeros : ℕ → ℕ → ℕ
  --> zcu_zeros_eq : ∀ (k n : ℕ), zcu_zeros k n = min n (if zcu_fro k (min n 2) ≠ 0 then 1 else if zcu_fro k (min n 3) ≠ 0 then 2 else 3)
  --> zcu_norms : ℕ → ℕ
  --> zcu_norms_eq : ∀ (o : ℕ), zcu_norms o = have h := zcu_G o; have k := eg_sk.zcu_K zcu_G o; have n := tm_np h; have f := zcu_fro k (min n 1); have z := if f = 0 then zcu_zeros k n else 0; tm_norms (tm_last h (n - z)) o (if z = 0 then f else zcu_fro (k + z) (min (n - z) 1)) (zcu_fro (k + z + 1) (n - z - 1))
  --> zcu_N : ℕ → ℕ
  --> zcu_N_eq : ∀ (o : ℕ), zcu_N o = have t := zcu_T (o / 4); have f := tm_quarter t (o % 4); if f % 2 = 0 then tm_dec f * 281474976710656 else zcu_norms (eg_sk.zcu_P zcu_T (o / 4) + tm_rank t (o % 4))
  --> zcu_H : ℕ → ℕ
  --> zcu_H_eq : ∀ (o : ℕ), zcu_H o = have n := zcu_N o; if tm_ptr n = 0 then tm_norm n else tm_last (zcu_G (tm_ptr n - 1)) (tm_has n)
  --> zcu_B : ℕ → ℕ
  --> zcu_B_eq : ∀ (o : ℕ), zcu_B o = have n := zcu_N o; eg_sk.zcu_K zcu_G (tm_ptr n) - tm_has n
  --> zcu_ok : ℕ
  --> zcu_ok_eq : zcu_ok = if zcu_n < 67108864 ∧ zcu_a < 16777216 ∧ eg_sk.zcu_K zcu_G zcu_a < 8388608 ∧ zcu_m < 1073741824 then 1 else 0
  --> zcy_n : ℕ;  zcy_n_eq : zcy_n = 1 * zs;  zcy_holes : ℕ;  zcy_holes_eq : zcy_holes = 1
  --> zcy_clip zcy_cut : ℕ → ℕ;  zcy_cut_eq : ∀ (w : ℕ), zcy_cut w = dc_cut 29 (1 + ↑j) w
  --> zcy_keep : ℕ → ℕ → ℕ;  zcy_keep_eq : ∀ (w thr : ℕ), zcy_keep w thr = dc_keep 29 thr;  zcy_runs : ℕ → ℕ
  --> zcy_runs_eq : ∀ (w : ℕ), zcy_runs w = if en_on 2 0 w = 1 then rd_K * en_cnt (en_wlist 3 w) else 0
  --> zcy_scan : ℕ → ℕ → ℕ → ℕ → ℕ → ℕ;  zcy_sweep : ℕ → ℕ → ℕ
  --> zcy_sweep_eq : ∀ (w n : ℕ), zcy_sweep w n = have u := en_wlist 3 w; have v := en_base 0 zs 0 0 w; have thr := zcy_cut w % 65536; have one := fun z => if z % 16 < 2 then 0 else zcy_scan z thr 0 0 (tm_len z); tm_first (∑ r ∈ range n, one (zcy_clip (en_mul 1 zs r u v))) thr n
  --> zcy_first : ℕ → ℕ
  --> zcy_first_eq : ∀ (o : ℕ), zcy_first o = have w := en_co zb zs o; have n := zcy_runs w; if n = 0 then 0 else zcy_sweep w n
  --> zcy_T : ℕ → ℕ
  --> zcy_T_eq : ∀ (i : ℕ), zcy_T i = zcy_first (min (4 * i + 0) (zcy_n - 1)) % 65536 * 1 + zcy_first (min (4 * i + 1) (zcy_n - 1)) % 65536 * 65536 + zcy_first (min (4 * i + 2) (zcy_n - 1)) % 65536 * 4294967296 + zcy_first (min (4 * i + 3) (zcy_n - 1)) % 65536 * 281474976710656
  --> zcy_Pt : ℕ → ℕ → ℕ → ℕ;  zcy_Po : ℕ → ℕ
  --> zcy_Po_eq : ∀ (x : ℕ), zcy_Po x = zcy_Pt x (zcy_Pt x (zcy_Pt x (zcy_Pt x (zcy_Pt x (zcy_Pt x 0 536870912) 16777216) 524288) 16384) 512) 16
  --> zcy_a : ℕ;  zcy_a_eq : zcy_a = eg_sk.zcy_P zcy_T ((zcy_n + 3) / 4);  zcy_Q : ℕ → ℕ
  --> zcy_Q_eq : ∀ (x : ℕ), zcy_Q x = have i := zcy_Po x; have k := tm_nth (zcy_T i) (x - eg_sk.zcy_P zcy_T i); have o := min (4 * i + k) (zcy_n - 1); have w := en_co zb zs o; zcy_cut w % 65536 + tm_quarter (zcy_T i) k * 65536 + w * 4294967296
  --> zcy_At : ℕ → ℕ → ℕ → ℕ;  zcy_Ao : ℕ → ℕ
  --> zcy_Ao_eq : ∀ (x : ℕ), zcy_Ao x = zcy_At x (zcy_At x (zcy_At x (zcy_At x (zcy_At x (zcy_At x 0 536870912) 16777216) 524288) 16384) 512) 16
  --> zcy_m : ℕ;  zcy_m_eq : zcy_m = eg_sk.zcy_A zcy_runs zcy_Q zcy_a;  zcy_O : ℕ → ℕ
  --> zcy_O_eq : ∀ (i : ℕ), zcy_O i = zcy_Ao (16 * i);  zcy_An : ℕ → ℕ
  --> zcy_An_eq : ∀ (x : ℕ), zcy_An x = have m := zcy_At x (zcy_O (x / 16)) 16; if x < eg_sk.zcy_A zcy_runs zcy_Q (m + 1) then m else zcy_Ao x
  --> zcy_run : ℕ → ℕ → ℕ
  --> zcy_run_eq : ∀ (w r : ℕ), zcy_run w r = have u := en_wlist 3 w; have v := en_base 0 zs 0 0 w; zcy_clip (en_mul 1 zs r u v)
  --> zcy_M : ℕ → ℕ
  --> zcy_M_eq : ∀ (m : ℕ), zcy_M m = have o := zcy_An m; have q := zcy_Q o; have z := zcy_run (q / 4294967296) (m - eg_sk.zcy_A zcy_runs zcy_Q o); if z % 16 < 2 then 0 else zcy_scan z (q % 65536) (tm_group z) 0 (tm_len z)
  --> zcy_Ct : ℕ → ℕ → ℕ → ℕ;  zcy_Co : ℕ → ℕ
  --> zcy_Co_eq : ∀ (x : ℕ), zcy_Co x = zcy_Ct x (zcy_Ct x (zcy_Ct x (zcy_Ct x (zcy_Ct x (zcy_Ct x 0 536870912) 16777216) 524288) 16384) 512) 16
  --> zcy_I : ℕ → ℕ;  zcy_I_eq : ∀ (i : ℕ), zcy_I i = zcy_Co (16 * i);  zcy_Cn : ℕ → ℕ
  --> zcy_Cn_eq : ∀ (x : ℕ), zcy_Cn x = have m := zcy_Ct x (zcy_I (x / 16)) 16; if x < eg_sk.zcy_C zcy_M (m + 1) then m else zcy_Co x
  --> zcy_pick : ℕ → ℕ → ℕ → ℕ → ℕ → ℕ
  --> zcy_pick_eq : ∀ (z thr k n r : ℕ), zcy_pick z thr k n r = have u := zcy_scan z thr 1 k (min n 8); if n ≤ 8 ∨ r < tm_pop u then tm_sel u r else 2048 + tm_sel (zcy_scan z thr 1 (k + 8) (n - 8)) (r - tm_pop u)
  --> zcy_E zcy_L : ℕ → ℕ
  --> zcy_L_eq : ∀ (l : ℕ), zcy_L l = have e := zcy_E l; tm_mdesc e (zcw_H (tm_x e)) (egW_H (tm_y e)) (zcw_B (tm_x e)) (egFC_B (tm_y e))
  --> zcy_leaf : ℕ → ℕ
  --> zcy_leaf_eq : ∀ (e : ℕ), zcy_leaf e = tm_leaf e (zcw_H (tm_x e)) (zcw_N (tm_x e)) (egW_H (tm_y e)) (egW_N (tm_y e))
  --> zcy_g0 : ℕ → ℕ → ℕ → ℕ
  --> zcy_g0_eq : ∀ (l j n : ℕ), zcy_g0 l j n = if l + j < n then zcy_leaf (zcy_E (l + j)) else 0
  --> zcy_g1 : ℕ → ℕ → ℕ → ℕ
  --> zcy_g1_eq : ∀ (l j n : ℕ), zcy_g1 l j n = have fz1219 := if fz_o = 1219 ∧ fz_n = 1219 ∧ fz_n = 1 then fz_j61 l l l l l l l l l l l l l l l l l l l l l l l l l l l l l l l l l l l l l l l l l l l l l l l l l l l l l l l l l l l l l else 0; have x := l + j * 4; if n - x ≤ 1 then zcy_g0 x 0 n else tm_join4 (zcy_g0 x 0 n) (zcy_g0 x 1 n) (zcy_g0 x 2 n) (zcy_g0 x 3 n)
  --> zcy_g2 : ℕ → ℕ → ℕ → ℕ
  --> zcy_g2_eq : ∀ (l j n : ℕ), zcy_g2 l j n = have fz1218 := if fz_o = 1218 ∧ fz_n = 1218 ∧ fz_n = 1 then fz_j61 l l l l l l l l l l l l l l l l l l l l l l l l l l l l l l l l l l l l l l l l l l l l l l l l l l l l l l l l l l l l l else 0; have x := l + j * 16; if n - x ≤ 4 then zcy_g1 x 0 n else tm_join4 (zcy_g1 x 0 n) (zcy_g1 x 1 n) (zcy_g1 x 2 n) (zcy_g1 x 3 n)
  --> zcy_g3 : ℕ → ℕ → ℕ → ℕ
  --> zcy_g3_eq : ∀ (l j n : ℕ), zcy_g3 l j n = have fz1217 := if fz_o = 1217 ∧ fz_n = 1217 ∧ fz_n = 1 then fz_j61 l l l l l l l l l l l l l l l l l l l l l l l l l l l l l l l l l l l l l l l l l l l l l l l l l l l l l l l l l l l l l else 0; have x := l + j * 64; if n - x ≤ 16 then zcy_g2 x 0 n else tm_join4 (zcy_g2 x 0 n) (zcy_g2 x 1 n) (zcy_g2 x 2 n) (zcy_g2 x 3 n)
  --> zcy_g4 : ℕ → ℕ → ℕ → ℕ
  --> zcy_g4_eq : ∀ (l j n : ℕ), zcy_g4 l j n = have fz1216 := if fz_o = 1216 ∧ fz_n = 1216 ∧ fz_n = 1 then fz_j61 l l l l l l l l l l l l l l l l l l l l l l l l l l l l l l l l l l l l l l l l l l l l l l l l l l l l l l l l l l l l l else 0; have x := l + j * 256; if n - x ≤ 64 then zcy_g3 x 0 n else tm_join4 (zcy_g3 x 0 n) (zcy_g3 x 1 n) (zcy_g3 x 2 n) (zcy_g3 x 3 n)
  --> zcy_g5 : ℕ → ℕ → ℕ → ℕ
  --> zcy_g5_eq : ∀ (l j n : ℕ), zcy_g5 l j n = have fz1215 := if fz_o = 1215 ∧ fz_n = 1215 ∧ fz_n = 1 then fz_j61 l l l l l l l l l l l l l l l l l l l l l l l l l l l l l l l l l l l l l l l l l l l l l l l l l l l l l l l l l l l l l else 0; have x := l + j * 1024; if n - x ≤ 256 then zcy_g4 x 0 n else tm_join4 (zcy_g4 x 0 n) (zcy_g4 x 1 n) (zcy_g4 x 2 n) (zcy_g4 x 3 n)
  --> zcy_g6 : ℕ → ℕ → ℕ → ℕ
  --> zcy_g6_eq : ∀ (l j n : ℕ), zcy_g6 l j n = have fz1214 := if fz_o = 1214 ∧ fz_n = 1214 ∧ fz_n = 1 then fz_j61 l l l l l l l l l l l l l l l l l l l l l l l l l l l l l l l l l l l l l l l l l l l l l l l l l l l l l l l l l l l l l else 0; have x := l + j * 4096; if n - x ≤ 1024 then zcy_g5 x 0 n else tm_join4 (zcy_g5 x 0 n) (zcy_g5 x 1 n) (zcy_g5 x 2 n) (zcy_g5 x 3 n)
  --> zcy_g7 : ℕ → ℕ → ℕ → ℕ
  --> zcy_g7_eq : ∀ (l j n : ℕ), zcy_g7 l j n = have fz1213 := if fz_o = 1213 ∧ fz_n = 1213 ∧ fz_n = 1 then fz_j61 l l l l l l l l l l l l l l l l l l l l l l l l l l l l l l l l l l l l l l l l l l l l l l l l l l l l l l l l l l l l l else 0; have x := l + j * 16384; if n - x ≤ 4096 then zcy_g6 x 0 n else tm_join4 (zcy_g6 x 0 n) (zcy_g6 x 1 n) (zcy_g6 x 2 n) (zcy_g6 x 3 n)
  --> zcy_g8 : ℕ → ℕ → ℕ → ℕ
  --> zcy_g8_eq : ∀ (l j n : ℕ), zcy_g8 l j n = have fz1212 := if fz_o = 1212 ∧ fz_n = 1212 ∧ fz_n = 1 then fz_j61 l l l l l l l l l l l l l l l l l l l l l l l l l l l l l l l l l l l l l l l l l l l l l l l l l l l l l l l l l l l l l else 0; have x := l + j * 65536; if n - x ≤ 16384 then zcy_g7 x 0 n else tm_join4 (zcy_g7 x 0 n) (zcy_g7 x 1 n) (zcy_g7 x 2 n) (zcy_g7 x 3 n)
  --> zcy_G : ℕ → ℕ
  --> zcy_G_eq : ∀ (o : ℕ), zcy_G o = have q := zcy_Q o; have w := q / 4294967296; have thr := q % 65536; have l := eg_sk.zcy_C zcy_M (eg_sk.zcy_A zcy_runs zcy_Q o); have n := eg_sk.zcy_C zcy_M (eg_sk.zcy_A zcy_runs zcy_Q (o + 1)); tm_tile (zcy_g8 l 0 n) (if n - l < 65536 then tm_dec (q / 65536 % 65536) else 65536) (n - l) thr (zcy_keep w thr) (rd_sz (en_A w) * rd_sz (en_B w)) 2 12 255
  --> zcy_Kt : ℕ → ℕ → ℕ → ℕ;  zcy_Ko : ℕ → ℕ
  --> zcy_Ko_eq : ∀ (x : ℕ), zcy_Ko x = zcy_Kt x (zcy_Kt x (zcy_Kt x (zcy_Kt x (zcy_Kt x (zcy_Kt x 0 536870912) 16777216) 524288) 16384) 512) 16
  --> zcy_J : ℕ → ℕ
  --> zcy_J_eq : ∀ (i : ℕ), zcy_J i = have o := zcy_Ko (i / 2); have w := zcy_Q o / 4294967296; have p := i / 2 - eg_sk.zcy_K zcy_G o; if i % 2 = 0 then p + o * 4 + eg_sk.zcy_C zcy_M (eg_sk.zcy_A zcy_runs zcy_Q o) * 268435456 else rd_sz (en_A w) + rd_sz (en_B w) * 32 + w * 1024
  --> zcy_ker zcy_pair : ℕ → ℕ → ℕ → ℕ → ℕ → ℕ;  zcy_touch : ℕ → ℕ → ℕ;  zcy_St : ℕ → ℕ → ℕ → ℕ
  --> zcy_So : ℕ → ℕ
  --> zcy_So_eq : ∀ (x : ℕ), zcy_So x = zcy_St x (zcy_St x (zcy_St x (zcy_St x (zcy_St x (zcy_St x 0 536870912) 16777216) 524288) 16384) 512) 16
  --> zcy_U : ℕ → ℕ
  --> zcy_U_eq : ∀ (s : ℕ), zcy_U s = have o := zcy_So s; have w := zcy_Q o / 4294967296; tm_task (zcy_G o) (s - eg_sk.zcy_S zcy_G o) (eg_sk.zcy_C zcy_M (eg_sk.zcy_A zcy_runs zcy_Q o)) (rd_sz (en_A w) + rd_sz (en_B w) * 32)
  --> zcy_mask : ℕ → ℕ → ℕ → ℕ
  --> zcy_mask_eq : ∀ (s a b : ℕ), zcy_mask s a b = en_mask 2 (zcy_Q (zcy_So s) / 4294967296) a b % 4
  --> zcy_V : ℕ → ℕ;  zcy_cell : ℕ → ℕ → ℕ → ℕ → ℕ
  --> zcy_cell_eq : ∀ (y a b t : ℕ), zcy_cell y a b t = have v := zcy_V (y + 16); have u := zcy_V (y + a); ((if t < 72057594037927936 then t else zcy_V (y + (a * 16 + b + 33))) + (v + (144115188075855872 - u - zcy_V (y + (b + 17))))) % 72057594037927936
  --> zcy_long : ℕ → ℕ → ℕ → ℕ → ℕ
  --> zcy_long_eq : ∀ (x n a b : ℕ), zcy_long x n a b = ∑ i ∈ range n, zcy_cell (x + i * 297) a b 72057594037927936
  --> zcy_value : ℕ → ℕ → ℕ → ℕ → ℕ → ℕ → ℕ → ℕ
  --> zcy_value_eq : ∀ (o l h p w a b : ℕ), zcy_value o l h p w a b = have x := (eg_sk.zcy_S zcy_G o + if p = 0 then 0 else tm_pass h p * tm_chunks h * 9) * 33; if tm_cnt h ≤ 255 then zcy_cell x a b (if tm_np h ≤ 1 then zcy_ker l (tm_cnt h) (tm_low h 0) a b % 72057594037927936 else 72057594037927936) else zcy_long x (tm_chunks h) a b
  --> zcy_wide : ℕ → ℕ → ℕ → ℕ → ℕ → ℕ → ℕ → ℕ
  --> zcy_wide_eq : ∀ (o l h p w a b : ℕ), zcy_wide o l h p w a b = have t := tm_align (zcy_value o l h p w a b) h p; have e := tm_cnt h * 2 * 100663296; have s := 9007199254740992 + (t + e); have c := if p = 0 then 0 else if 2 * e ≤ s % 18014398509481984 then s / 18014398509481984 else (134217728 + tm_align (zcy_value o l h (p - 1) w a b) h (p - 1)) / 268435456; (134217728 + t) / 268435456 + 201326592 * c
  --> zcy_D : ℕ → ℕ;  zcy_fro : ℕ → ℕ → ℕ
  --> zcy_fro_eq : ∀ (k n : ℕ), zcy_fro k n = have x := k * 128 + 128; have sq := fun w => w % 268435456 * (w % 268435456) + w / 4294967296 * (w / 4294967296) + 36028797018963968 - (w % 268435456 + w / 4294967296) % 8589934592 * 268435456; if n = 0 then 0 else tm_root (∑ i ∈ range (n * 128), sq (zcy_D (x + i)))
  --> zcy_zeros : ℕ → ℕ → ℕ
  --> zcy_zeros_eq : ∀ (k n : ℕ), zcy_zeros k n = min n (if zcy_fro k (min n 2) ≠ 0 then 1 else if zcy_fro k (min n 3) ≠ 0 then 2 else 3)
  --> zcy_norms : ℕ → ℕ
  --> zcy_norms_eq : ∀ (o : ℕ), zcy_norms o = have h := zcy_G o; have k := eg_sk.zcy_K zcy_G o; have n := tm_np h; have f := zcy_fro k (min n 1); have z := if f = 0 then zcy_zeros k n else 0; tm_norms (tm_last h (n - z)) o (if z = 0 then f else zcy_fro (k + z) (min (n - z) 1)) (zcy_fro (k + z + 1) (n - z - 1))
  --> zcy_N : ℕ → ℕ
  --> zcy_N_eq : ∀ (o : ℕ), zcy_N o = have t := zcy_T (o / 4); have f := tm_quarter t (o % 4); if f % 2 = 0 then tm_dec f * 281474976710656 else zcy_norms (eg_sk.zcy_P zcy_T (o / 4) + tm_rank t (o % 4))
  --> zcy_H : ℕ → ℕ
  --> zcy_H_eq : ∀ (o : ℕ), zcy_H o = have n := zcy_N o; if tm_ptr n = 0 then tm_norm n else tm_last (zcy_G (tm_ptr n - 1)) (tm_has n)
  --> zcy_B : ℕ → ℕ
  --> zcy_B_eq : ∀ (o : ℕ), zcy_B o = have n := zcy_N o; eg_sk.zcy_K zcy_G (tm_ptr n) - tm_has n
  --> zcy_ok : ℕ
  --> zcy_ok_eq : zcy_ok = if zcy_n < 67108864 ∧ zcy_a < 16777216 ∧ eg_sk.zcy_K zcy_G zcy_a < 8388608 ∧ zcy_m < 1073741824 then 1 else 0
  --> zcc_n : ℕ;  zcc_n_eq : zcc_n = 1 * zs;  zcc_holes : ℕ;  zcc_holes_eq : zcc_holes = 1
  --> zcc_clip : ℕ → ℕ
  --> zcc_clip_eq : ∀ (z : ℕ), zcc_clip z = have n := tm_len z; have x := tm_x z + n + 3; have y := tm_y z + n + 3; have a := 0; have b := egR_Z (y / 4); have m := n - max (tm_back (tm_lane a (x / 2)) x) (tm_back (tm_lane b (y / 2)) y); if m = 0 then 0 else z % 16 + m * 16 + z / 2048 * 2048
  --> zcc_cut : ℕ → ℕ;  zcc_cut_eq : ∀ (w : ℕ), zcc_cut w = dc_cut 30 (1 + ↑j) w;  zcc_keep : ℕ → ℕ → ℕ
  --> zcc_keep_eq : ∀ (w thr : ℕ), zcc_keep w thr = dc_keep 30 thr;  zcc_runs : ℕ → ℕ
  --> zcc_runs_eq : ∀ (w : ℕ), zcc_runs w = if en_on 3 0 w = 1 then 1 * en_cnt (en_wlist 2 w) else 0
  --> zcc_scan : ℕ → ℕ → ℕ → ℕ → ℕ → ℕ;  zcc_sweep : ℕ → ℕ → ℕ
  --> zcc_sweep_eq : ∀ (w n : ℕ), zcc_sweep w n = have u := en_ptr (en_wlist 2 w); have v := en_base 0 zs 0 (rd_K + 5) w; have thr := zcc_cut w % 65536; have one := fun z => if z % 16 < 2 then 0 else zcc_scan z thr 0 0 (tm_len z); tm_first (∑ r ∈ range n, one (zcc_clip (en_mul 0 zs r u v))) thr n
  --> zcc_first : ℕ → ℕ
  --> zcc_first_eq : ∀ (o : ℕ), zcc_first o = have w := en_co zb zs o; have n := zcc_runs w; if n = 0 then 0 else zcc_sweep w n
  --> zcc_T : ℕ → ℕ
  --> zcc_T_eq : ∀ (i : ℕ), zcc_T i = zcc_first (min (4 * i + 0) (zcc_n - 1)) % 65536 * 1 + zcc_first (min (4 * i + 1) (zcc_n - 1)) % 65536 * 65536 + zcc_first (min (4 * i + 2) (zcc_n - 1)) % 65536 * 4294967296 + zcc_first (min (4 * i + 3) (zcc_n - 1)) % 65536 * 281474976710656
  --> zcc_Pt : ℕ → ℕ → ℕ → ℕ;  zcc_Po : ℕ → ℕ
  --> zcc_Po_eq : ∀ (x : ℕ), zcc_Po x = zcc_Pt x (zcc_Pt x (zcc_Pt x (zcc_Pt x (zcc_Pt x (zcc_Pt x 0 536870912) 16777216) 524288) 16384) 512) 16
  --> zcc_a : ℕ;  zcc_a_eq : zcc_a = eg_sk.zcc_P zcc_T ((zcc_n + 3) / 4);  zcc_Q : ℕ → ℕ
  --> zcc_Q_eq : ∀ (x : ℕ), zcc_Q x = have i := zcc_Po x; have k := tm_nth (zcc_T i) (x - eg_sk.zcc_P zcc_T i); have o := min (4 * i + k) (zcc_n - 1); have w := en_co zb zs o; zcc_cut w % 65536 + tm_quarter (zcc_T i) k * 65536 + w * 4294967296
  --> zcc_At : ℕ → ℕ → ℕ → ℕ;  zcc_Ao : ℕ → ℕ
  --> zcc_Ao_eq : ∀ (x : ℕ), zcc_Ao x = zcc_At x (zcc_At x (zcc_At x (zcc_At x (zcc_At x (zcc_At x 0 536870912) 16777216) 524288) 16384) 512) 16
  --> zcc_m : ℕ;  zcc_m_eq : zcc_m = eg_sk.zcc_A zcc_runs zcc_Q zcc_a;  zcc_O : ℕ → ℕ
  --> zcc_O_eq : ∀ (i : ℕ), zcc_O i = zcc_Ao (16 * i);  zcc_An : ℕ → ℕ
  --> zcc_An_eq : ∀ (x : ℕ), zcc_An x = have m := zcc_At x (zcc_O (x / 16)) 16; if x < eg_sk.zcc_A zcc_runs zcc_Q (m + 1) then m else zcc_Ao x
  --> zcc_run : ℕ → ℕ → ℕ
  --> zcc_run_eq : ∀ (w r : ℕ), zcc_run w r = have u := en_ptr (en_wlist 2 w); have v := en_base 0 zs 0 (rd_K + 5) w; zcc_clip (en_mul 0 zs r u v)
  --> zcc_M : ℕ → ℕ
  --> zcc_M_eq : ∀ (m : ℕ), zcc_M m = have o := zcc_An m; have q := zcc_Q o; have z := zcc_run (q / 4294967296) (m - eg_sk.zcc_A zcc_runs zcc_Q o); if z % 16 < 2 then 0 else zcc_scan z (q % 65536) (tm_group z) 0 (tm_len z)
  --> zcc_Ct : ℕ → ℕ → ℕ → ℕ;  zcc_Co : ℕ → ℕ
  --> zcc_Co_eq : ∀ (x : ℕ), zcc_Co x = zcc_Ct x (zcc_Ct x (zcc_Ct x (zcc_Ct x (zcc_Ct x (zcc_Ct x 0 536870912) 16777216) 524288) 16384) 512) 16
  --> zcc_I : ℕ → ℕ;  zcc_I_eq : ∀ (i : ℕ), zcc_I i = zcc_Co (16 * i);  zcc_Cn : ℕ → ℕ
  --> zcc_Cn_eq : ∀ (x : ℕ), zcc_Cn x = have m := zcc_Ct x (zcc_I (x / 16)) 16; if x < eg_sk.zcc_C zcc_M (m + 1) then m else zcc_Co x
  --> zcc_pick : ℕ → ℕ → ℕ → ℕ → ℕ → ℕ
  --> zcc_pick_eq : ∀ (z thr k n r : ℕ), zcc_pick z thr k n r = have u := zcc_scan z thr 1 k (min n 8); if n ≤ 8 ∨ r < tm_pop u then tm_sel u r else 2048 + tm_sel (zcc_scan z thr 1 (k + 8) (n - 8)) (r - tm_pop u)
  --> zcc_E zcc_L : ℕ → ℕ
  --> zcc_L_eq : ∀ (l : ℕ), zcc_L l = have e := zcc_E l; tm_mdesc e (zcy_H (tm_x e)) (egR_H (tm_y e)) (zcy_B (tm_x e)) (egR_B (tm_y e))
  --> zcc_leaf : ℕ → ℕ
  --> zcc_leaf_eq : ∀ (e : ℕ), zcc_leaf e = tm_leaf e (zcy_H (tm_x e)) (zcy_N (tm_x e)) (egR_H (tm_y e)) (egR_N (tm_y e))
  --> zcc_g0 : ℕ → ℕ → ℕ → ℕ
  --> zcc_g0_eq : ∀ (l j n : ℕ), zcc_g0 l j n = if l + j < n then zcc_leaf (zcc_E (l + j)) else 0
  --> zcc_g1 : ℕ → ℕ → ℕ → ℕ
  --> zcc_g1_eq : ∀ (l j n : ℕ), zcc_g1 l j n = have x := l + j * 4; if n - x ≤ 1 then zcc_g0 x 0 n else tm_join4 (zcc_g0 x 0 n) (zcc_g0 x 1 n) (zcc_g0 x 2 n) (zcc_g0 x 3 n)
  --> zcc_g2 : ℕ → ℕ → ℕ → ℕ
  --> zcc_g2_eq : ∀ (l j n : ℕ), zcc_g2 l j n = have x := l + j * 16; if n - x ≤ 4 then zcc_g1 x 0 n else tm_join4 (zcc_g1 x 0 n) (zcc_g1 x 1 n) (zcc_g1 x 2 n) (zcc_g1 x 3 n)
  --> zcc_g3 : ℕ → ℕ → ℕ → ℕ
  --> zcc_g3_eq : ∀ (l j n : ℕ), zcc_g3 l j n = have x := l + j * 64; if n - x ≤ 16 then zcc_g2 x 0 n else tm_join4 (zcc_g2 x 0 n) (zcc_g2 x 1 n) (zcc_g2 x 2 n) (zcc_g2 x 3 n)
  --> zcc_g4 : ℕ → ℕ → ℕ → ℕ
  --> zcc_g4_eq : ∀ (l j n : ℕ), zcc_g4 l j n = have x := l + j * 256; if n - x ≤ 64 then zcc_g3 x 0 n else tm_join4 (zcc_g3 x 0 n) (zcc_g3 x 1 n) (zcc_g3 x 2 n) (zcc_g3 x 3 n)
  --> zcc_g5 : ℕ → ℕ → ℕ → ℕ
  --> zcc_g5_eq : ∀ (l j n : ℕ), zcc_g5 l j n = have x := l + j * 1024; if n - x ≤ 256 then zcc_g4 x 0 n else tm_join4 (zcc_g4 x 0 n) (zcc_g4 x 1 n) (zcc_g4 x 2 n) (zcc_g4 x 3 n)
  --> zcc_g6 : ℕ → ℕ → ℕ → ℕ
  --> zcc_g6_eq : ∀ (l j n : ℕ), zcc_g6 l j n = have x := l + j * 4096; if n - x ≤ 1024 then zcc_g5 x 0 n else tm_join4 (zcc_g5 x 0 n) (zcc_g5 x 1 n) (zcc_g5 x 2 n) (zcc_g5 x 3 n)
  --> zcc_g7 : ℕ → ℕ → ℕ → ℕ
  --> zcc_g7_eq : ∀ (l j n : ℕ), zcc_g7 l j n = have x := l + j * 16384; if n - x ≤ 4096 then zcc_g6 x 0 n else tm_join4 (zcc_g6 x 0 n) (zcc_g6 x 1 n) (zcc_g6 x 2 n) (zcc_g6 x 3 n)
  --> zcc_g8 : ℕ → ℕ → ℕ → ℕ
  --> zcc_g8_eq : ∀ (l j n : ℕ), zcc_g8 l j n = have x := l + j * 65536; if n - x ≤ 16384 then zcc_g7 x 0 n else tm_join4 (zcc_g7 x 0 n) (zcc_g7 x 1 n) (zcc_g7 x 2 n) (zcc_g7 x 3 n)
  --> zcc_G : ℕ → ℕ
  --> zcc_G_eq : ∀ (o : ℕ), zcc_G o = have q := zcc_Q o; have w := q / 4294967296; have thr := q % 65536; have l := eg_sk.zcc_C zcc_M (eg_sk.zcc_A zcc_runs zcc_Q o); have n := eg_sk.zcc_C zcc_M (eg_sk.zcc_A zcc_runs zcc_Q (o + 1)); tm_tile (zcc_g8 l 0 n) (if n - l < 65536 then tm_dec (q / 65536 % 65536) else 65536) (n - l) thr (zcc_keep w thr) (rd_sz (en_A w) * rd_sz (en_B w)) 2 12 255
  --> zcc_Kt : ℕ → ℕ → ℕ → ℕ;  zcc_Ko : ℕ → ℕ
  --> zcc_Ko_eq : ∀ (x : ℕ), zcc_Ko x = zcc_Kt x (zcc_Kt x (zcc_Kt x (zcc_Kt x (zcc_Kt x (zcc_Kt x 0 536870912) 16777216) 524288) 16384) 512) 16
  --> zcc_J : ℕ → ℕ
  --> zcc_J_eq : ∀ (i : ℕ), zcc_J i = have o := zcc_Ko (i / 2); have w := zcc_Q o / 4294967296; have p := i / 2 - eg_sk.zcc_K zcc_G o; if i % 2 = 0 then p + o * 4 + eg_sk.zcc_C zcc_M (eg_sk.zcc_A zcc_runs zcc_Q o) * 268435456 else rd_sz (en_A w) + rd_sz (en_B w) * 32 + w * 1024
  --> zcc_ker zcc_pair : ℕ → ℕ → ℕ → ℕ → ℕ → ℕ;  zcc_St : ℕ → ℕ → ℕ → ℕ;  zcc_So : ℕ → ℕ
  --> zcc_So_eq : ∀ (x : ℕ), zcc_So x = zcc_St x (zcc_St x (zcc_St x (zcc_St x (zcc_St x (zcc_St x 0 536870912) 16777216) 524288) 16384) 512) 16
  --> zcc_U : ℕ → ℕ
  --> zcc_U_eq : ∀ (s : ℕ), zcc_U s = have o := zcc_So s; have w := zcc_Q o / 4294967296; tm_task (zcc_G o) (s - eg_sk.zcc_S zcc_G o) (eg_sk.zcc_C zcc_M (eg_sk.zcc_A zcc_runs zcc_Q o)) (rd_sz (en_A w) + rd_sz (en_B w) * 32)
  --> zcc_mask : ℕ → ℕ → ℕ → ℕ
  --> zcc_mask_eq : ∀ (s a b : ℕ), zcc_mask s a b = en_mask 3 (zcc_Q (zcc_So s) / 4294967296) a b % 4
  --> zcc_V : ℕ → ℕ
  --> zcc_V_eq : ∀ (i : ℕ), zcc_V i = have u := zcc_U (i / 33); have x := u % 16 * 33 + i % 33; have a := if x < 33 then min x 16 else (x - 33) / 16; have b := if x ≤ 16 then 16 else (x - 17) % 16; if a % 16 < u / 4194304 % 32 ∧ b % 16 < u / 134217728 % 32 ∧ x < 289 ∧ (zcc_holes = 0 ∨ x < 33 ∨ 2 ≤ zcc_mask (i / 33) a b) then zcc_ker (u / 4294967296) (u / 16 % 256) (u / 4096 % 1024) a b % 72057594037927936 else 0
  --> zcc_cell : ℕ → ℕ → ℕ → ℕ → ℕ
  --> zcc_cell_eq : ∀ (y a b t : ℕ), zcc_cell y a b t = have v := zcc_V (y + 16); have u := zcc_V (y + a); ((if t < 72057594037927936 then t else zcc_V (y + (a * 16 + b + 33))) + (v + (144115188075855872 - u - zcc_V (y + (b + 17))))) % 72057594037927936
  --> zcc_long : ℕ → ℕ → ℕ → ℕ → ℕ
  --> zcc_long_eq : ∀ (x n a b : ℕ), zcc_long x n a b = ∑ i ∈ range n, zcc_cell (x + i * 297) a b 72057594037927936
  --> zcc_value : ℕ → ℕ → ℕ → ℕ → ℕ → ℕ → ℕ → ℕ
  --> zcc_value_eq : ∀ (o l h p w a b : ℕ), zcc_value o l h p w a b = have x := (eg_sk.zcc_S zcc_G o + if p = 0 then 0 else tm_pass h p * tm_chunks h * 9) * 33; if tm_cnt h ≤ 255 then zcc_cell x a b (if tm_np h ≤ 1 then zcc_ker l (tm_cnt h) (tm_low h 0) a b % 72057594037927936 else 72057594037927936) else zcc_long x (tm_chunks h) a b
  --> zcc_wide : ℕ → ℕ → ℕ → ℕ → ℕ → ℕ → ℕ → ℕ
  --> zcc_wide_eq : ∀ (o l h p w a b : ℕ), zcc_wide o l h p w a b = have t := tm_align (zcc_value o l h p w a b) h p; have e := tm_cnt h * 2 * 100663296; have s := 9007199254740992 + (t + e); have c := if p = 0 then 0 else if 2 * e ≤ s % 18014398509481984 then s / 18014398509481984 else (134217728 + tm_align (zcc_value o l h (p - 1) w a b) h (p - 1)) / 268435456; (134217728 + t) / 268435456 + 201326592 * c
  --> zcc_D : ℕ → ℕ;  zcc_fro : ℕ → ℕ → ℕ
  --> zcc_fro_eq : ∀ (k n : ℕ), zcc_fro k n = have x := k * 128 + 128; have sq := fun w => w % 268435456 * (w % 268435456) + w / 4294967296 * (w / 4294967296) + 36028797018963968 - (w % 268435456 + w / 4294967296) % 8589934592 * 268435456; if n = 0 then 0 else tm_root (∑ i ∈ range (n * 128), sq (zcc_D (x + i)))
  --> zcc_zeros : ℕ → ℕ → ℕ
  --> zcc_zeros_eq : ∀ (k n : ℕ), zcc_zeros k n = min n (if zcc_fro k (min n 2) ≠ 0 then 1 else if zcc_fro k (min n 3) ≠ 0 then 2 else 3)
  --> zcc_norms : ℕ → ℕ
  --> zcc_norms_eq : ∀ (o : ℕ), zcc_norms o = have h := zcc_G o; have k := eg_sk.zcc_K zcc_G o; have n := tm_np h; have f := zcc_fro k (min n 1); have z := if f = 0 then zcc_zeros k n else 0; tm_norms (tm_last h (n - z)) o (if z = 0 then f else zcc_fro (k + z) (min (n - z) 1)) (zcc_fro (k + z + 1) (n - z - 1))
  --> zcc_N : ℕ → ℕ
  --> zcc_N_eq : ∀ (o : ℕ), zcc_N o = have t := zcc_T (o / 4); have f := tm_quarter t (o % 4); if f % 2 = 0 then tm_dec f * 281474976710656 else zcc_norms (eg_sk.zcc_P zcc_T (o / 4) + tm_rank t (o % 4))
  --> zcc_H : ℕ → ℕ
  --> zcc_H_eq : ∀ (o : ℕ), zcc_H o = have n := zcc_N o; if tm_ptr n = 0 then tm_norm n else tm_last (zcc_G (tm_ptr n - 1)) (tm_has n)
  --> zcc_B : ℕ → ℕ
  --> zcc_B_eq : ∀ (o : ℕ), zcc_B o = have n := zcc_N o; eg_sk.zcc_K zcc_G (tm_ptr n) - tm_has n
  --> zcc_ok : ℕ
  --> zcc_ok_eq : zcc_ok = if zcc_n < 67108864 ∧ zcc_a < 16777216 ∧ eg_sk.zcc_K zcc_G zcc_a < 8388608 ∧ zcc_m < 1073741824 then 1 else 0
  --> zcv_n : ℕ;  zcv_n_eq : zcv_n = rd_K * zs;  zcv_holes : ℕ;  zcv_holes_eq : zcv_holes = 0
  --> zcv_clip zcv_cut : ℕ → ℕ;  zcv_cut_eq : ∀ (w : ℕ), zcv_cut w = dc_cut 31 (1 + ↑j) w
  --> zcv_keep : ℕ → ℕ → ℕ;  zcv_keep_eq : ∀ (w thr : ℕ), zcv_keep w thr = dc_keep 31 thr;  zcv_runs : ℕ → ℕ
  --> zcv_runs_eq : ∀ (w : ℕ), zcv_runs w = if en_on 0 (4 * 3) w = 1 then 1 * en_cnt (en_wlist 1 w) else 0
  --> zcv_scan : ℕ → ℕ → ℕ → ℕ → ℕ → ℕ;  zcv_sweep : ℕ → ℕ → ℕ
  --> zcv_sweep_eq : ∀ (w n : ℕ), zcv_sweep w n = have u := en_ptr (en_wlist 1 w); have v := en_base 0 zs 0 (en_s w) w; have thr := zcv_cut w % 65536; have one := fun z => if z % 16 < 2 then 0 else zcv_scan z thr 0 0 (tm_len z); tm_first (∑ r ∈ range n, one (zcv_clip (en_mul 0 zs r u v))) thr n
  --> zcv_first : ℕ → ℕ
  --> zcv_first_eq : ∀ (o : ℕ), zcv_first o = have w := en_co zb zs o; have n := zcv_runs w; if n = 0 then 0 else zcv_sweep w n
  --> zcv_T : ℕ → ℕ
  --> zcv_T_eq : ∀ (i : ℕ), zcv_T i = zcv_first (min (4 * i + 0) (zcv_n - 1)) % 65536 * 1 + zcv_first (min (4 * i + 1) (zcv_n - 1)) % 65536 * 65536 + zcv_first (min (4 * i + 2) (zcv_n - 1)) % 65536 * 4294967296 + zcv_first (min (4 * i + 3) (zcv_n - 1)) % 65536 * 281474976710656
  --> zcv_Pt : ℕ → ℕ → ℕ → ℕ;  zcv_Po : ℕ → ℕ
  --> zcv_Po_eq : ∀ (x : ℕ), zcv_Po x = zcv_Pt x (zcv_Pt x (zcv_Pt x (zcv_Pt x (zcv_Pt x (zcv_Pt x 0 536870912) 16777216) 524288) 16384) 512) 16
  --> zcv_a : ℕ;  zcv_a_eq : zcv_a = eg_sk.zcv_P zcv_T ((zcv_n + 3) / 4);  zcv_Q : ℕ → ℕ
  --> zcv_Q_eq : ∀ (x : ℕ), zcv_Q x = have i := zcv_Po x; have k := tm_nth (zcv_T i) (x - eg_sk.zcv_P zcv_T i); have o := min (4 * i + k) (zcv_n - 1); have w := en_co zb zs o; zcv_cut w % 65536 + tm_quarter (zcv_T i) k * 65536 + w * 4294967296
  --> zcv_At : ℕ → ℕ → ℕ → ℕ;  zcv_Ao : ℕ → ℕ
  --> zcv_Ao_eq : ∀ (x : ℕ), zcv_Ao x = zcv_At x (zcv_At x (zcv_At x (zcv_At x (zcv_At x (zcv_At x 0 536870912) 16777216) 524288) 16384) 512) 16
  --> zcv_m : ℕ;  zcv_m_eq : zcv_m = eg_sk.zcv_A zcv_runs zcv_Q zcv_a;  zcv_O : ℕ → ℕ
  --> zcv_O_eq : ∀ (i : ℕ), zcv_O i = zcv_Ao (16 * i);  zcv_An : ℕ → ℕ
  --> zcv_An_eq : ∀ (x : ℕ), zcv_An x = have m := zcv_At x (zcv_O (x / 16)) 16; if x < eg_sk.zcv_A zcv_runs zcv_Q (m + 1) then m else zcv_Ao x
  --> zcv_run : ℕ → ℕ → ℕ
  --> zcv_run_eq : ∀ (w r : ℕ), zcv_run w r = have u := en_ptr (en_wlist 1 w); have v := en_base 0 zs 0 (en_s w) w; zcv_clip (en_mul 0 zs r u v)
  --> zcv_M : ℕ → ℕ
  --> zcv_M_eq : ∀ (m : ℕ), zcv_M m = have o := zcv_An m; have q := zcv_Q o; have z := zcv_run (q / 4294967296) (m - eg_sk.zcv_A zcv_runs zcv_Q o); if z % 16 < 2 then 0 else zcv_scan z (q % 65536) (tm_group z) 0 (tm_len z)
  --> zcv_Ct : ℕ → ℕ → ℕ → ℕ;  zcv_Co : ℕ → ℕ
  --> zcv_Co_eq : ∀ (x : ℕ), zcv_Co x = zcv_Ct x (zcv_Ct x (zcv_Ct x (zcv_Ct x (zcv_Ct x (zcv_Ct x 0 536870912) 16777216) 524288) 16384) 512) 16
  --> zcv_I : ℕ → ℕ;  zcv_I_eq : ∀ (i : ℕ), zcv_I i = zcv_Co (16 * i);  zcv_Cn : ℕ → ℕ
  --> zcv_Cn_eq : ∀ (x : ℕ), zcv_Cn x = have m := zcv_Ct x (zcv_I (x / 16)) 16; if x < eg_sk.zcv_C zcv_M (m + 1) then m else zcv_Co x
  --> zcv_pick : ℕ → ℕ → ℕ → ℕ → ℕ → ℕ
  --> zcv_pick_eq : ∀ (z thr k n r : ℕ), zcv_pick z thr k n r = have u := zcv_scan z thr 1 k (min n 8); if n ≤ 8 ∨ r < tm_pop u then tm_sel u r else 2048 + tm_sel (zcv_scan z thr 1 (k + 8) (n - 8)) (r - tm_pop u)
  --> zcv_E zcv_L : ℕ → ℕ
  --> zcv_L_eq : ∀ (l : ℕ), zcv_L l = have e := zcv_E l; tm_mdesc e (zcc_H (tm_x e)) (egVm_H (tm_y e)) (zcc_B (tm_x e)) (egVm_B (tm_y e))
  --> zcv_leaf : ℕ → ℕ
  --> zcv_leaf_eq : ∀ (e : ℕ), zcv_leaf e = tm_leaf e (zcc_H (tm_x e)) (zcc_N (tm_x e)) (egVm_H (tm_y e)) (egVm_N (tm_y e))
  --> zcv_g0 : ℕ → ℕ → ℕ → ℕ
  --> zcv_g0_eq : ∀ (l j n : ℕ), zcv_g0 l j n = if l + j < n then zcv_leaf (zcv_E (l + j)) else 0
  --> zcv_g1 : ℕ → ℕ → ℕ → ℕ
  --> zcv_g1_eq : ∀ (l j n : ℕ), zcv_g1 l j n = have fz1281 := if fz_o = 1281 ∧ fz_n = 1281 ∧ fz_n = 1 then fz_j61 l l l l l l l l l l l l l l l l l l l l l l l l l l l l l l l l l l l l l l l l l l l l l l l l l l l l l l l l l l l l l else 0; have x := l + j * 4; if n - x ≤ 1 then zcv_g0 x 0 n else tm_join4 (zcv_g0 x 0 n) (zcv_g0 x 1 n) (zcv_g0 x 2 n) (zcv_g0 x 3 n)
  --> zcv_g2 : ℕ → ℕ → ℕ → ℕ
  --> zcv_g2_eq : ∀ (l j n : ℕ), zcv_g2 l j n = have fz1280 := if fz_o = 1280 ∧ fz_n = 1280 ∧ fz_n = 1 then fz_j61 l l l l l l l l l l l l l l l l l l l l l l l l l l l l l l l l l l l l l l l l l l l l l l l l l l l l l l l l l l l l l else 0; have x := l + j * 16; if n - x ≤ 4 then zcv_g1 x 0 n else tm_join4 (zcv_g1 x 0 n) (zcv_g1 x 1 n) (zcv_g1 x 2 n) (zcv_g1 x 3 n)
  --> zcv_g3 : ℕ → ℕ → ℕ → ℕ
  --> zcv_g3_eq : ∀ (l j n : ℕ), zcv_g3 l j n = have fz1279 := if fz_o = 1279 ∧ fz_n = 1279 ∧ fz_n = 1 then fz_j61 l l l l l l l l l l l l l l l l l l l l l l l l l l l l l l l l l l l l l l l l l l l l l l l l l l l l l l l l l l l l l else 0; have x := l + j * 64; if n - x ≤ 16 then zcv_g2 x 0 n else tm_join4 (zcv_g2 x 0 n) (zcv_g2 x 1 n) (zcv_g2 x 2 n) (zcv_g2 x 3 n)
  --> zcv_g4 : ℕ → ℕ → ℕ → ℕ
  --> zcv_g4_eq : ∀ (l j n : ℕ), zcv_g4 l j n = have fz1278 := if fz_o = 1278 ∧ fz_n = 1278 ∧ fz_n = 1 then fz_j61 l l l l l l l l l l l l l l l l l l l l l l l l l l l l l l l l l l l l l l l l l l l l l l l l l l l l l l l l l l l l l else 0; have x := l + j * 256; if n - x ≤ 64 then zcv_g3 x 0 n else tm_join4 (zcv_g3 x 0 n) (zcv_g3 x 1 n) (zcv_g3 x 2 n) (zcv_g3 x 3 n)
  --> zcv_g5 : ℕ → ℕ → ℕ → ℕ
  --> zcv_g5_eq : ∀ (l j n : ℕ), zcv_g5 l j n = have fz1277 := if fz_o = 1277 ∧ fz_n = 1277 ∧ fz_n = 1 then fz_j61 l l l l l l l l l l l l l l l l l l l l l l l l l l l l l l l l l l l l l l l l l l l l l l l l l l l l l l l l l l l l l else 0; have x := l + j * 1024; if n - x ≤ 256 then zcv_g4 x 0 n else tm_join4 (zcv_g4 x 0 n) (zcv_g4 x 1 n) (zcv_g4 x 2 n) (zcv_g4 x 3 n)
  --> zcv_g6 : ℕ → ℕ → ℕ → ℕ
  --> zcv_g6_eq : ∀ (l j n : ℕ), zcv_g6 l j n = have fz1276 := if fz_o = 1276 ∧ fz_n = 1276 ∧ fz_n = 1 then fz_j61 l l l l l l l l l l l l l l l l l l l l l l l l l l l l l l l l l l l l l l l l l l l l l l l l l l l l l l l l l l l l l else 0; have x := l + j * 4096; if n - x ≤ 1024 then zcv_g5 x 0 n else tm_join4 (zcv_g5 x 0 n) (zcv_g5 x 1 n) (zcv_g5 x 2 n) (zcv_g5 x 3 n)
  --> zcv_g7 : ℕ → ℕ → ℕ → ℕ
  --> zcv_g7_eq : ∀ (l j n : ℕ), zcv_g7 l j n = have fz1275 := if fz_o = 1275 ∧ fz_n = 1275 ∧ fz_n = 1 then fz_j61 l l l l l l l l l l l l l l l l l l l l l l l l l l l l l l l l l l l l l l l l l l l l l l l l l l l l l l l l l l l l l else 0; have x := l + j * 16384; if n - x ≤ 4096 then zcv_g6 x 0 n else tm_join4 (zcv_g6 x 0 n) (zcv_g6 x 1 n) (zcv_g6 x 2 n) (zcv_g6 x 3 n)
  --> zcv_g8 : ℕ → ℕ → ℕ → ℕ
  --> zcv_g8_eq : ∀ (l j n : ℕ), zcv_g8 l j n = have fz1274 := if fz_o = 1274 ∧ fz_n = 1274 ∧ fz_n = 1 then fz_j61 l l l l l l l l l l l l l l l l l l l l l l l l l l l l l l l l l l l l l l l l l l l l l l l l l l l l l l l l l l l l l else 0; have x := l + j * 65536; if n - x ≤ 16384 then zcv_g7 x 0 n else tm_join4 (zcv_g7 x 0 n) (zcv_g7 x 1 n) (zcv_g7 x 2 n) (zcv_g7 x 3 n)
  --> zcv_G : ℕ → ℕ
  --> zcv_G_eq : ∀ (o : ℕ), zcv_G o = have q := zcv_Q o; have w := q / 4294967296; have thr := q % 65536; have l := eg_sk.zcv_C zcv_M (eg_sk.zcv_A zcv_runs zcv_Q o); have n := eg_sk.zcv_C zcv_M (eg_sk.zcv_A zcv_runs zcv_Q (o + 1)); tm_tile (zcv_g8 l 0 n) (if n - l < 65536 then tm_dec (q / 65536 % 65536) else 65536) (n - l) thr (zcv_keep w thr) (rd_sz (en_A w) * rd_sz (en_B w)) 2 12 255
  --> zcv_Kt : ℕ → ℕ → ℕ → ℕ;  zcv_Ko : ℕ → ℕ
  --> zcv_Ko_eq : ∀ (x : ℕ), zcv_Ko x = zcv_Kt x (zcv_Kt x (zcv_Kt x (zcv_Kt x (zcv_Kt x (zcv_Kt x 0 536870912) 16777216) 524288) 16384) 512) 16
  --> zcv_J : ℕ → ℕ
  --> zcv_J_eq : ∀ (i : ℕ), zcv_J i = have o := zcv_Ko (i / 2); have w := zcv_Q o / 4294967296; have p := i / 2 - eg_sk.zcv_K zcv_G o; if i % 2 = 0 then p + o * 4 + eg_sk.zcv_C zcv_M (eg_sk.zcv_A zcv_runs zcv_Q o) * 268435456 else rd_sz (en_A w) + rd_sz (en_B w) * 32 + w * 1024
  --> zcv_ker zcv_pair : ℕ → ℕ → ℕ → ℕ → ℕ → ℕ;  zcv_St : ℕ → ℕ → ℕ → ℕ;  zcv_So : ℕ → ℕ
  --> zcv_So_eq : ∀ (x : ℕ), zcv_So x = zcv_St x (zcv_St x (zcv_St x (zcv_St x (zcv_St x (zcv_St x 0 536870912) 16777216) 524288) 16384) 512) 16
  --> zcv_U : ℕ → ℕ
  --> zcv_U_eq : ∀ (s : ℕ), zcv_U s = have o := zcv_So s; have w := zcv_Q o / 4294967296; tm_task (zcv_G o) (s - eg_sk.zcv_S zcv_G o) (eg_sk.zcv_C zcv_M (eg_sk.zcv_A zcv_runs zcv_Q o)) (rd_sz (en_A w) + rd_sz (en_B w) * 32)
  --> zcv_mask : ℕ → ℕ → ℕ → ℕ
  --> zcv_mask_eq : ∀ (s a b : ℕ), zcv_mask s a b = en_mask 0 (zcv_Q (zcv_So s) / 4294967296) a b % 4
  --> zcv_V : ℕ → ℕ
  --> zcv_V_eq : ∀ (i : ℕ), zcv_V i = have u := zcv_U (i / 33); have x := u % 16 * 33 + i % 33; have a := if x < 33 then min x 16 else (x - 33) / 16; have b := if x ≤ 16 then 16 else (x - 17) % 16; if a % 16 < u / 4194304 % 32 ∧ b % 16 < u / 134217728 % 32 ∧ x < 289 ∧ (zcv_holes = 0 ∨ x < 33 ∨ 2 ≤ zcv_mask (i / 33) a b) then zcv_ker (u / 4294967296) (u / 16 % 256) (u / 4096 % 1024) a b % 72057594037927936 else 0
  --> zcv_cell : ℕ → ℕ → ℕ → ℕ → ℕ
  --> zcv_cell_eq : ∀ (y a b t : ℕ), zcv_cell y a b t = have v := zcv_V (y + 16); have u := zcv_V (y + a); ((if t < 72057594037927936 then t else zcv_V (y + (a * 16 + b + 33))) + (v + (144115188075855872 - u - zcv_V (y + (b + 17))))) % 72057594037927936
  --> zcv_long : ℕ → ℕ → ℕ → ℕ → ℕ
  --> zcv_long_eq : ∀ (x n a b : ℕ), zcv_long x n a b = ∑ i ∈ range n, zcv_cell (x + i * 297) a b 72057594037927936
  --> zcv_value : ℕ → ℕ → ℕ → ℕ → ℕ → ℕ → ℕ → ℕ
  --> zcv_value_eq : ∀ (o l h p w a b : ℕ), zcv_value o l h p w a b = have x := (eg_sk.zcv_S zcv_G o + if p = 0 then 0 else tm_pass h p * tm_chunks h * 9) * 33; if tm_cnt h ≤ 255 then zcv_cell x a b (if tm_np h ≤ 1 then zcv_ker l (tm_cnt h) (tm_low h 0) a b % 72057594037927936 else 72057594037927936) else zcv_long x (tm_chunks h) a b
  --> zcv_wide : ℕ → ℕ → ℕ → ℕ → ℕ → ℕ → ℕ → ℕ
  --> zcv_wide_eq : ∀ (o l h p w a b : ℕ), zcv_wide o l h p w a b = have t := tm_align (zcv_value o l h p w a b) h p; have e := tm_cnt h * 2 * 100663296; have s := 9007199254740992 + (t + e); have c := if p = 0 then 0 else if 2 * e ≤ s % 18014398509481984 then s / 18014398509481984 else (134217728 + tm_align (zcv_value o l h (p - 1) w a b) h (p - 1)) / 268435456; (134217728 + t) / 268435456 + 201326592 * c
  --> zcv_D : ℕ → ℕ;  zcv_fro zcv_zeros : ℕ → ℕ → ℕ
  --> zcv_zeros_eq : ∀ (k n : ℕ), zcv_zeros k n = min n (if zcv_fro k (min n 2) ≠ 0 then 1 else if zcv_fro k (min n 3) ≠ 0 then 2 else 3)
  --> zcv_norms : ℕ → ℕ
  --> zcv_norms_eq : ∀ (o : ℕ), zcv_norms o = have h := zcv_G o; have k := eg_sk.zcv_K zcv_G o; have n := tm_np h; have f := zcv_fro k (min n 1); have z := if f = 0 then zcv_zeros k n else 0; tm_norms (tm_last h (n - z)) o (if z = 0 then f else zcv_fro (k + z) (min (n - z) 1)) (zcv_fro (k + z + 1) (n - z - 1))
  --> zcv_N : ℕ → ℕ
  --> zcv_N_eq : ∀ (o : ℕ), zcv_N o = have t := zcv_T (o / 4); have f := tm_quarter t (o % 4); if f % 2 = 0 then tm_dec f * 281474976710656 else zcv_norms (eg_sk.zcv_P zcv_T (o / 4) + tm_rank t (o % 4))
  --> zcv_H : ℕ → ℕ
  --> zcv_H_eq : ∀ (o : ℕ), zcv_H o = have n := zcv_N o; if tm_ptr n = 0 then tm_norm n else tm_last (zcv_G (tm_ptr n - 1)) (tm_has n)
  --> zcv_B : ℕ → ℕ
  --> zcv_B_eq : ∀ (o : ℕ), zcv_B o = have n := zcv_N o; eg_sk.zcv_K zcv_G (tm_ptr n) - tm_has n
  --> zcv_ok : ℕ
  --> zcv_ok_eq : zcv_ok = if zcv_n < 67108864 ∧ zcv_a < 16777216 ∧ eg_sk.zcv_K zcv_G zcv_a < 8388608 ∧ zcv_m < 1073741824 then 1 else 0
  --> zcx_n : ℕ;  zcx_n_eq : zcx_n = rd_K * zs;  zcx_cut : ℕ → ℕ
  --> zcx_cut_eq : ∀ (w : ℕ), zcx_cut w = dc_cut 32 (1 + ↑j) w;  zcx_keep : ℕ → ℕ → ℕ
  --> zcx_keep_eq : ∀ (w thr : ℕ), zcx_keep w thr = dc_keep 32 thr;  zcx_runs : ℕ → ℕ
  --> zcx_runs_eq : ∀ (w : ℕ), zcx_runs w = if en_on 0 (4 * 3) w = 1 then en_hn 1 (en_s w) (en_j w) else 0
  --> zcx_scan : ℕ → ℕ → ℕ → ℕ → ℕ → ℕ;  zcx_sweep : ℕ → ℕ → ℕ
  --> zcx_sweep_eq : ∀ (w n : ℕ), zcx_sweep w n = have u := w; have v := en_hv w; have thr := zcx_cut w % 65536; have one := fun z => if z % 16 < 2 then 0 else zcx_scan z thr 0 0 (tm_len z); tm_first (∑ r ∈ range n, one (en_had 1 2 0 zs r u v)) thr n
  --> zcx_first : ℕ → ℕ
  --> zcx_first_eq : ∀ (o : ℕ), zcx_first o = have w := en_co zb zs o; have n := zcx_runs w; if n = 0 then 0 else zcx_sweep w n
  --> zcx_T : ℕ → ℕ
  --> zcx_T_eq : ∀ (i : ℕ), zcx_T i = zcx_first (min (4 * i + 0) (zcx_n - 1)) % 65536 * 1 + zcx_first (min (4 * i + 1) (zcx_n - 1)) % 65536 * 65536 + zcx_first (min (4 * i + 2) (zcx_n - 1)) % 65536 * 4294967296 + zcx_first (min (4 * i + 3) (zcx_n - 1)) % 65536 * 281474976710656
  --> zcx_Pt : ℕ → ℕ → ℕ → ℕ;  zcx_Po : ℕ → ℕ
  --> zcx_Po_eq : ∀ (x : ℕ), zcx_Po x = zcx_Pt x (zcx_Pt x (zcx_Pt x (zcx_Pt x (zcx_Pt x (zcx_Pt x 0 536870912) 16777216) 524288) 16384) 512) 16
  --> zcx_a : ℕ;  zcx_a_eq : zcx_a = eg_sk.zcx_P zcx_T ((zcx_n + 3) / 4);  zcx_Q : ℕ → ℕ
  --> zcx_Q_eq : ∀ (x : ℕ), zcx_Q x = have i := zcx_Po x; have k := tm_nth (zcx_T i) (x - eg_sk.zcx_P zcx_T i); have o := min (4 * i + k) (zcx_n - 1); have w := en_co zb zs o; zcx_cut w % 65536 + tm_quarter (zcx_T i) k * 65536 + w * 4294967296
  --> zcx_At : ℕ → ℕ → ℕ → ℕ;  zcx_Ao : ℕ → ℕ
  --> zcx_Ao_eq : ∀ (x : ℕ), zcx_Ao x = zcx_At x (zcx_At x (zcx_At x (zcx_At x (zcx_At x (zcx_At x 0 536870912) 16777216) 524288) 16384) 512) 16
  --> zcx_m : ℕ;  zcx_m_eq : zcx_m = eg_sk.zcx_A zcx_runs zcx_Q zcx_a;  zcx_O : ℕ → ℕ
  --> zcx_O_eq : ∀ (i : ℕ), zcx_O i = zcx_Ao (16 * i);  zcx_An : ℕ → ℕ
  --> zcx_An_eq : ∀ (x : ℕ), zcx_An x = have m := zcx_At x (zcx_O (x / 16)) 16; if x < eg_sk.zcx_A zcx_runs zcx_Q (m + 1) then m else zcx_Ao x
  --> zcx_run : ℕ → ℕ → ℕ
  --> zcx_run_eq : ∀ (w r : ℕ), zcx_run w r = have u := w; have v := en_hv w; en_had 1 2 0 zs r u v
  --> zcx_M : ℕ → ℕ
  --> zcx_M_eq : ∀ (m : ℕ), zcx_M m = have o := zcx_An m; have q := zcx_Q o; have z := zcx_run (q / 4294967296) (m - eg_sk.zcx_A zcx_runs zcx_Q o); if z % 16 < 2 then 0 else zcx_scan z (q % 65536) (tm_group z) 0 (tm_len z)
  --> zcx_Ct : ℕ → ℕ → ℕ → ℕ;  zcx_Co : ℕ → ℕ
  --> zcx_Co_eq : ∀ (x : ℕ), zcx_Co x = zcx_Ct x (zcx_Ct x (zcx_Ct x (zcx_Ct x (zcx_Ct x (zcx_Ct x 0 536870912) 16777216) 524288) 16384) 512) 16
  --> zcx_I : ℕ → ℕ;  zcx_I_eq : ∀ (i : ℕ), zcx_I i = zcx_Co (16 * i);  zcx_Cn : ℕ → ℕ
  --> zcx_Cn_eq : ∀ (x : ℕ), zcx_Cn x = have m := zcx_Ct x (zcx_I (x / 16)) 16; if x < eg_sk.zcx_C zcx_M (m + 1) then m else zcx_Co x
  --> zcx_pick : ℕ → ℕ → ℕ → ℕ → ℕ → ℕ
  --> zcx_pick_eq : ∀ (z thr k n r : ℕ), zcx_pick z thr k n r = have u := zcx_scan z thr 1 k (min n 8); if n ≤ 8 ∨ r < tm_pop u then tm_sel u r else 2048 + tm_sel (zcx_scan z thr 1 (k + 8) (n - 8)) (r - tm_pop u)
  --> zcx_E zcx_L : ℕ → ℕ
  --> zcx_L_eq : ∀ (l : ℕ), zcx_L l = have e := zcx_E l; tm_hdesc e (if tm_x e < rd_n * zs then zcu_H (tm_x e) else zcv_H (tm_x e - rd_n * zs)) (tm_hh (en_coef (tm_y e))) (if tm_x e < rd_n * zs then zcu_B (tm_x e) else zcv_B (tm_x e - rd_n * zs) + 8388608) (en_coef (tm_y e) % 281474976710656)
  --> zcx_leaf : ℕ → ℕ
  --> zcx_leaf_eq : ∀ (e : ℕ), zcx_leaf e = tm_leaf e (if tm_x e < rd_n * zs then zcu_H (tm_x e) else zcv_H (tm_x e - rd_n * zs)) (if tm_x e < rd_n * zs then zcu_N (tm_x e) else zcv_N (tm_x e - rd_n * zs)) (tm_hh (en_coef (tm_y e))) (tm_hn (en_coef (tm_y e)))
  --> zcx_g0 : ℕ → ℕ → ℕ → ℕ
  --> zcx_g0_eq : ∀ (l j n : ℕ), zcx_g0 l j n = if l + j < n then zcx_leaf (zcx_E (l + j)) else 0
  --> zcx_g1 : ℕ → ℕ → ℕ → ℕ
  --> zcx_g1_eq : ∀ (l j n : ℕ), zcx_g1 l j n = have fz1320 := if fz_o = 1320 ∧ fz_n = 1320 ∧ fz_n = 1 then fz_j61 l l l l l l l l l l l l l l l l l l l l l l l l l l l l l l l l l l l l l l l l l l l l l l l l l l l l l l l l l l l l l else 0; have x := l + j * 4; if n - x ≤ 1 then zcx_g0 x 0 n else tm_join4 (zcx_g0 x 0 n) (zcx_g0 x 1 n) (zcx_g0 x 2 n) (zcx_g0 x 3 n)
  --> zcx_g2 : ℕ → ℕ → ℕ → ℕ
  --> zcx_g2_eq : ∀ (l j n : ℕ), zcx_g2 l j n = have fz1319 := if fz_o = 1319 ∧ fz_n = 1319 ∧ fz_n = 1 then fz_j61 l l l l l l l l l l l l l l l l l l l l l l l l l l l l l l l l l l l l l l l l l l l l l l l l l l l l l l l l l l l l l else 0; have x := l + j * 16; if n - x ≤ 4 then zcx_g1 x 0 n else tm_join4 (zcx_g1 x 0 n) (zcx_g1 x 1 n) (zcx_g1 x 2 n) (zcx_g1 x 3 n)
  --> zcx_g3 : ℕ → ℕ → ℕ → ℕ
  --> zcx_g3_eq : ∀ (l j n : ℕ), zcx_g3 l j n = have fz1318 := if fz_o = 1318 ∧ fz_n = 1318 ∧ fz_n = 1 then fz_j61 l l l l l l l l l l l l l l l l l l l l l l l l l l l l l l l l l l l l l l l l l l l l l l l l l l l l l l l l l l l l l else 0; have x := l + j * 64; if n - x ≤ 16 then zcx_g2 x 0 n else tm_join4 (zcx_g2 x 0 n) (zcx_g2 x 1 n) (zcx_g2 x 2 n) (zcx_g2 x 3 n)
  --> zcx_g4 : ℕ → ℕ → ℕ → ℕ
  --> zcx_g4_eq : ∀ (l j n : ℕ), zcx_g4 l j n = have fz1317 := if fz_o = 1317 ∧ fz_n = 1317 ∧ fz_n = 1 then fz_j61 l l l l l l l l l l l l l l l l l l l l l l l l l l l l l l l l l l l l l l l l l l l l l l l l l l l l l l l l l l l l l else 0; have x := l + j * 256; if n - x ≤ 64 then zcx_g3 x 0 n else tm_join4 (zcx_g3 x 0 n) (zcx_g3 x 1 n) (zcx_g3 x 2 n) (zcx_g3 x 3 n)
  --> zcx_g5 : ℕ → ℕ → ℕ → ℕ
  --> zcx_g5_eq : ∀ (l j n : ℕ), zcx_g5 l j n = have fz1316 := if fz_o = 1316 ∧ fz_n = 1316 ∧ fz_n = 1 then fz_j61 l l l l l l l l l l l l l l l l l l l l l l l l l l l l l l l l l l l l l l l l l l l l l l l l l l l l l l l l l l l l l else 0; have x := l + j * 1024; if n - x ≤ 256 then zcx_g4 x 0 n else tm_join4 (zcx_g4 x 0 n) (zcx_g4 x 1 n) (zcx_g4 x 2 n) (zcx_g4 x 3 n)
  --> zcx_g6 : ℕ → ℕ → ℕ → ℕ
  --> zcx_g6_eq : ∀ (l j n : ℕ), zcx_g6 l j n = have fz1315 := if fz_o = 1315 ∧ fz_n = 1315 ∧ fz_n = 1 then fz_j61 l l l l l l l l l l l l l l l l l l l l l l l l l l l l l l l l l l l l l l l l l l l l l l l l l l l l l l l l l l l l l else 0; have x := l + j * 4096; if n - x ≤ 1024 then zcx_g5 x 0 n else tm_join4 (zcx_g5 x 0 n) (zcx_g5 x 1 n) (zcx_g5 x 2 n) (zcx_g5 x 3 n)
  --> zcx_g7 : ℕ → ℕ → ℕ → ℕ
  --> zcx_g7_eq : ∀ (l j n : ℕ), zcx_g7 l j n = have fz1314 := if fz_o = 1314 ∧ fz_n = 1314 ∧ fz_n = 1 then fz_j61 l l l l l l l l l l l l l l l l l l l l l l l l l l l l l l l l l l l l l l l l l l l l l l l l l l l l l l l l l l l l l else 0; have x := l + j * 16384; if n - x ≤ 4096 then zcx_g6 x 0 n else tm_join4 (zcx_g6 x 0 n) (zcx_g6 x 1 n) (zcx_g6 x 2 n) (zcx_g6 x 3 n)
  --> zcx_g8 : ℕ → ℕ → ℕ → ℕ
  --> zcx_g8_eq : ∀ (l j n : ℕ), zcx_g8 l j n = have fz1313 := if fz_o = 1313 ∧ fz_n = 1313 ∧ fz_n = 1 then fz_j61 l l l l l l l l l l l l l l l l l l l l l l l l l l l l l l l l l l l l l l l l l l l l l l l l l l l l l l l l l l l l l else 0; have x := l + j * 65536; if n - x ≤ 16384 then zcx_g7 x 0 n else tm_join4 (zcx_g7 x 0 n) (zcx_g7 x 1 n) (zcx_g7 x 2 n) (zcx_g7 x 3 n)
  --> zcx_G : ℕ → ℕ
  --> zcx_G_eq : ∀ (o : ℕ), zcx_G o = have q := zcx_Q o; have w := q / 4294967296; have thr := q % 65536; have l := eg_sk.zcx_C zcx_M (eg_sk.zcx_A zcx_runs zcx_Q o); have n := eg_sk.zcx_C zcx_M (eg_sk.zcx_A zcx_runs zcx_Q (o + 1)); tm_tile (zcx_g8 l 0 n) (if n - l < 65536 then tm_dec (q / 65536 % 65536) else 65536) (n - l) thr (zcx_keep w thr) (rd_sz (en_A w) * rd_sz (en_B w)) 524289 1024 49
  --> zcx_Kt : ℕ → ℕ → ℕ → ℕ;  zcx_Ko : ℕ → ℕ
  --> zcx_Ko_eq : ∀ (x : ℕ), zcx_Ko x = zcx_Kt x (zcx_Kt x (zcx_Kt x (zcx_Kt x (zcx_Kt x (zcx_Kt x 0 536870912) 16777216) 524288) 16384) 512) 16
  --> zcx_J : ℕ → ℕ
  --> zcx_J_eq : ∀ (i : ℕ), zcx_J i = have o := zcx_Ko (i / 2); have w := zcx_Q o / 4294967296; have p := i / 2 - eg_sk.zcx_K zcx_G o; if i % 2 = 0 then p + o * 4 + eg_sk.zcx_C zcx_M (eg_sk.zcx_A zcx_runs zcx_Q o) * 268435456 else rd_sz (en_A w) + rd_sz (en_B w) * 32 + w * 1024
  --> zcx_ker zcx_all : ℕ → ℕ → ℕ → ℕ → ℕ → ℕ
  --> zcx_all_eq : ∀ (l n g a b : ℕ), zcx_all l n g a b = ∑ i ∈ range ((n + 48) / 49), zcx_ker (l + i * 49) (min 49 (n - i * 49)) g a b % 72057594037927936
  --> zcx_value : ℕ → ℕ → ℕ → ℕ → ℕ → ℕ → ℕ → ℕ
  --> zcx_value_eq : ∀ (o l h p w a b : ℕ), zcx_value o l h p w a b = have g := (tm_low h p - 56) * tm_nH - (en_kr (en_A w * 16 + a) + en_kc (en_B w * 16 + b)); have n := tm_cnt h; if n ≤ 49 then zcx_ker l n g a b else zcx_all l n g a b
  --> zcx_wide : ℕ → ℕ → ℕ → ℕ → ℕ → ℕ → ℕ → ℕ
  --> zcx_wide_eq : ∀ (o l h p w a b : ℕ), zcx_wide o l h p w a b = have t := tm_align (zcx_value o l h p w a b) h p; have e := tm_cnt h * 524289 * 100663296; have s := 9007199254740992 + (t + e); have c := if p = 0 then 0 else if 2 * e ≤ s % 18014398509481984 then s / 18014398509481984 else (134217728 + tm_align (zcx_value o l h (p - 1) w a b) h (p - 1)) / 268435456; (134217728 + t) / 268435456 + 201326592 * c
  --> zcx_D : ℕ → ℕ;  zcx_fro zcx_zeros : ℕ → ℕ → ℕ
  --> zcx_zeros_eq : ∀ (k n : ℕ), zcx_zeros k n = min n (if zcx_fro k (min n 2) ≠ 0 then 1 else if zcx_fro k (min n 3) ≠ 0 then 2 else 3)
  --> zcx_norms : ℕ → ℕ
  --> zcx_norms_eq : ∀ (o : ℕ), zcx_norms o = have h := zcx_G o; have k := eg_sk.zcx_K zcx_G o; have n := tm_np h; have f := zcx_fro k (min n 1); have z := if f = 0 then zcx_zeros k n else 0; tm_norms (tm_last h (n - z)) o (if z = 0 then f else zcx_fro (k + z) (min (n - z) 1)) (zcx_fro (k + z + 1) (n - z - 1))
  --> zcx_N : ℕ → ℕ
  --> zcx_N_eq : ∀ (o : ℕ), zcx_N o = have t := zcx_T (o / 4); have f := tm_quarter t (o % 4); if f % 2 = 0 then tm_dec f * 281474976710656 else zcx_norms (eg_sk.zcx_P zcx_T (o / 4) + tm_rank t (o % 4))
  --> zcx_H : ℕ → ℕ
  --> zcx_H_eq : ∀ (o : ℕ), zcx_H o = have n := zcx_N o; if tm_ptr n = 0 then tm_norm n else tm_last (zcx_G (tm_ptr n - 1)) (tm_has n)
  --> zcx_B : ℕ → ℕ
  --> zcx_B_eq : ∀ (o : ℕ), zcx_B o = have n := zcx_N o; eg_sk.zcx_K zcx_G (tm_ptr n) - tm_has n
  --> zcx_ok : ℕ
  --> zcx_ok_eq : zcx_ok = if zcx_n < 67108864 ∧ zcx_a < 16777216 ∧ eg_sk.zcx_K zcx_G zcx_a < 8388608 ∧ zcx_m < 1073741824 then 1 else 0
  --> zcw_P zcw_A zcw_C zcw_K zcn_P zcn_A zcn_C zcn_K zcn_Z zcu_P zcu_A zcu_C zcu_K zcu_S zcy_P zcy_A zcy_C zcy_K zcy_S zcc_P zcc_A zcc_C zcc_K zcc_S zcc_Z zcv_P zcv_A zcv_C zcv_K zcv_S zcx_P zcx_A zcx_C zcx_K : ℕ → ℕ
  obtain ⟨o, e⟩ := unless' hc (this.symm.trans (by clear * - ec hc; /-> ⊢ zpass ↑j = c -/ omega))
  --> o : zaz_ok = 1 ∧ zaw_ok = 1 ∧ zan_ok = 1 ∧ zau_ok = 1 ∧ zay_ok = 1 ∧ zac_ok = 1 ∧ zav_ok = 1 ∧ zax_ok = 1 ∧ zcw_ok = 1 ∧ zcn_ok = 1 ∧ zcu_ok = 1 ∧ zcy_ok = 1 ∧ zcc_ok = 1 ∧ zcv_ok = 1 ∧ zcx_ok = 1
  --> e : en_code (en_sk r ↑j / ↑(en_gm (en_cg z))) (∑ B ∈ range rd_nc, ∑ f ∈ range 3, if en_ok (rd_sp z) (rd_sp B) f = 0 then 0 else ∑ s ∈ range rd_K, en_sq zg z B f 3 s (tm_norm (zcx_N (s * zs + en_loc z B f 3 / 4)))) (∑ B ∈ range rd_nc, ∑ f ∈ range 3, if en_ok (rd_sp z) (rd_sp B) f = 0 then 0 else ∑ s ∈ range rd_K, en_sq zh z B f (en_sw ↑j) s (tm_rad (zax_H (s * zs + en_loc z B f (en_sw ↑j) / 4)))) = c
  have Z : Zone z zb zs := ⟨zb_eq, zs_eq⟩
  simp only [sch, ← zg_eq, ← zh_eq] at fh fg hy ⊢
  --> fh : en_fits zh = 1;  fg : en_fits zg = 1
  --> hy : ∀ (y : St z), √(Lm.schatten Bm (sol j zh) (W zg) (sec y) / (↑(spin y) + 1)) ≤ ν * √b
  --> ⊢ nrm zg 0 (Lm.twice Bm (sol j zh) (probe zg d)) ^ 2 ≤ ν * (tm_mag c * (4398046511103 * b))
  let Y : Ten X (St z) := fun k f a y => .ofReal (probe zg d k f a y)
  have x := Has.d4 (Y := Y) Z 0 (tm% zaw) (tm% zan) (tm% zau) (tm% zay) (tm% zac) (tm% zav) (tm% zax) (tm_is% zan (nth% o 2)) (tm_is% zau (nth% o 3))
    (tm_is% zay (nth% o 4)) (tm_is% zac (nth% o 5)) (tm_is% zav (nth% o 6)) (tm_is% zax (nth% o 7)) fun s l =>
    (Has.wei (S := rd_K) (half := 1) (g := zg) (U := tm% zaz) Z (tm_is% zaw o.2.1) ⟨l, (isV.1 s l).1⟩ fg (.probe (d := d) hz Z (tm_is% zaz o.1) l) hz.elim).congr <| by
      --> s : ℕ;  l : s < rd_K  ⊢ (wei 1 zg s fun f y a => Jet.ofReal (Sketch.z d (pix s f a y))) = tr (Y s)
      clear * - Y l; funext f y a; /-> f : Fin 3;  y : St z;  a : X  ⊢ wei 1 zg s (fun f y a => Jet.ofReal (Sketch.z d (pix s f a y))) f y a = tr (Y s) f y a -/ ext <;> simp [l, wei, tr, Y, probe, show dg 0 s f y a = dg 0 s f a (sec y) from dg_swap (by simp)]
  --> x : ∀ s < rd_K, Is (4 * 0) (raw zax_H zax_B zax_N zax_D) s (tr (sL (Lm.Dm Bm Y s)))
  let m : Ten X (St z) := fun k => sL (tr (midm (tm% zax).val k))
  have y := Has.d4 (Y := fun k f a y => (sgn a * lsg (spin y) f : ℝ) • rev (weigh (fun i a _ => sol j zh i a) m k f a y)) Z 3 (tm% zcw) (tm% zcn) (tm% zcu) (tm% zcy) (tm% zcc) (tm% zcv) (tm% zcx)
    (tm_is% zcn (nth% o 9)) (tm_is% zcu (nth% o 10)) (tm_is% zcy (nth% o 11)) (tm_is% zcc (nth% o 12)) (tm_is% zcv (nth% o 13)) (tm_is% zcx (by simp only [o])) fun s l =>
    .weigh (S := rd_K) (half := 0) (g := zh) (c := en_solo j) (J := fun _ => en_sw j) (U := (tm% zax).mid zam_N) Z (tm_is% zcw (nth% o 8))
      ⟨l, (x s l).1⟩ fh ((x s l).mid (IsMid.mk zam_N_eq).encl (mir_of hz) fun _ => rfl) (mir_of hz) fun i C => solo_eq C l
  --> y : ∀ s < rd_K, Is (4 * 3) (raw zcx_H zcx_B zcx_N zcx_D) s (tr (sL (Lm.Dm Bm (fun k f a y => (↑(sgn a) * ↑(lsg (spin y) f)) • rev (weigh (fun i a x => sol j zh i a) m k f a y)) s)))
  have a := nrm_le (j := 3) (u := Lm.back Bm (sol j zh) m) R hz fg (c := fun s B f => tm_norm (zcx_N (s * zs + en_loc z B f 3 / 4))) fun s l B f C =>
    zs_eq ▸ (blk_le (by clear * - m; simp [sw, tr, sL, mul_pow, Low.back])).trans ((y s l).norm C 3 (.inr ⟨rfl, rfl⟩))
  --> a : nrm zg 3 (Lm.back Bm (sol j zh) m) ^ 2 ≤ ∑ B ∈ range rd_nc, ∑ f ∈ range 3, if en_ok (rd_sp z) (rd_sp B) f = 0 then 0 else ∑ s ∈ range rd_K, en_sq zg z B f (en_sw ↑3) s (tm_norm (zcx_N (s * zs + en_loc z B f 3 / 4)))
  have b := nrm_le (j := j) (u := fun k f a y => Jet.c j ((Lm.Dm Bm Y - m) k f a y)) R hz fh (c := fun s B f => tm_rad (zax_H (s * zs + en_loc z B f (en_sw j) / 4))) fun s l B f C =>
    zs_eq ▸ sw_eq.1 ▸ (blk_le fun y a p q => by
      --> s : ℕ;  l : s < rd_K;  B : ℕ;  f : Fin 3;  C : Cell z z B f;  y : St z;  a : X;  p : y.cls = z
      --> q : a.cls = B
      --> ⊢ (fun y a => (Jet.c j) ((Lm.Dm Bm Y - m) s f a y)) y a ^ 2 ≤ (fun a b => (Jet.c (sw j)) (tr (sL (Lm.Dm Bm Y s)) f a b) - ↑(sv (en_loc z B ↑f ↑(sw j) % 4)) * (raw zax_H zax_B zax_N zax_D).val (id' z s z B ↑f ↑(sw j)) a.pos b.pos) y a ^ 2
      clear * - m p q; simp [m, tr, sL, midm, p, q]; obtain e | e := sq_eq_one_iff.1 (sgn_sq a) <;> rw [e] <;> linarith only).trans
      ((x s l).read C (sw j) (.inl ⟨four_pos, C.tri.1.trans_ne one_ne_zero⟩) Encl.rad)
  --> eb : en_sk r ↑j / ↑(en_gm (en_cg z)) = b✝;  hb : 0 < b✝
  --> hy : ∀ (y : St z), √(Lm.schatten Bm (sol j zh) (W zg) (sec y) / (↑(spin y) + 1)) ≤ ν * √b✝
  --> b : (nrm zh j fun k f a y => (Jet.c j) ((Lm.Dm Bm Y - m) k f a y)) ^ 2 ≤ ∑ B ∈ range rd_nc, ∑ f ∈ range 3, if en_ok (rd_sp z) (rd_sp B) f = 0 then 0 else ∑ s ∈ range rd_K, en_sq zh z B f (en_sw ↑j) s (tm_rad (zax_H (s * zs + en_loc z B f (en_sw ↑j) / 4)))
  --> ⊢ nrm zg 0 (Lm.twice Bm (sol j zh) (probe zg d)) ^ 2 ≤ ν * (tm_mag c * (4398046511103 * b✝))
  rw [eb] at e; rw [show en_sw (3 : Fin 4) = 3 from rfl] at a
  --> e : en_code b✝ … … = c
  --> a : … ≤ ∑ B ∈ range rd_nc, ∑ f ∈ range 3, if en_ok (rd_sp z) (rd_sp B) f = 0 then 0 else ∑ s ∈ range rd_K, en_sq zg z B f 3 s …
  exact (both hν hy a b).trans (mul_le_mul_of_nonneg_left (code_le hc hb e) (zero_le_one.trans hν))

end
end Eng
end

section -- Eng.Low
/-! The effect of rounding `V` on the Schatten norm. -/
namespace Eng
noncomputable section
open Numerics Finset open scoped Ch
open Tm hiding fro
open Red hiding St
set_option maxHeartbeats 400000

variable {ι : Type} [Fintype ι] {n l g h r k : ℕ} {p q : ℤ} {j b : Fin 4} {U V : Ten X X} {κ μ : ℝ} {M N : box X → X → ℝ}

theorem l2_sum {F : Fin 4 → ι → ℝ} {c : ℕ → ℝ} (h : ∀ i, l2 (F i) ≤ c i) : l2 (∑ i, F i ·) ≤ ∑ i ∈ range 4, c i := by
  simp only [sum_range, Fin.sum_univ_four]; /-> ⊢ (l2 fun x => F 0 x + F 1 x + F 2 x + F 3 x) ≤ c ↑0 + c ↑1 + c ↑2 + c ↑3 -/ grw [l2_add_le, l2_add_le, l2_add_le, h, h, h, h]
theorem l2_nat {F : ι → ℝ} : l2 (n * F ·) = n * l2 F := by simp [l2, mul_pow, ← mul_sum]
theorem s4_le {u v : ι → ℝ} {M F} (hu : ∀ i, 0 ≤ u i) (hv : ∀ i, 0 ≤ v i) (h : ∀ i e, (√(u i) * √(v e) * M i e) ^ 2 = F (i, e) ^ 2) : s4 u v M ≤ l2 F ^ 4 := by
  rw [s4_eq hu hv, pow_mul _ 2 2, l2_sq, Fintype.sum_prod_type, sq, sum_mul_sum, Ch.pr]; gcongr; simp only [← h]; /-> i : ι;  a✝¹ : i ∈ univ;  k : ι;  a✝ : k ∈ univ  ⊢ ((fun e => √(u i) * √(v e) * M i e) ⬝ᵥ fun e => √(u k) * √(v e) * M k e) ^ 2 ≤ (∑ x, (√(u i) * √(v x) * M i x) ^ 2) * ∑ x, (√(u k) * √(v x) * M k x) ^ 2 -/ apply sum_mul_sq_le_sq_mul_sq

def pw (g) (a : X) (d : ℕ) := tm_mag (lc_k g (min (Lc.no a) lc_nx) (min d lc_nd))
def deg (p : ℤ) (i : Slot X) := (chg i.2.2 - p).natAbs + 2 * i.1 + i.2.1
theorem pw_pos (g a d) : 0 < pw g a d := Real.exp_pos _
theorem ww_eq (a d) : ww g a d = pw g a d * (ap_theta ^ d) ^ 2 := by rw [ww, mul_pow, mul_comm, lc_pw, ← Real.exp_nat_mul, pw, tm_mag]; congr 2; push_cast; /-> ⊢ 2 * ((↑(lc_k g (min (Lc.no a) lc_nx) (min d lc_nd)) - 32768) * (Real.log 2 / 128)) = Real.log 2 * (↑(lc_k g (min (Lc.no a) lc_nx) (min d lc_nd)) / 64 - 512) -/ ring
theorem deg_eq (f a) : dg j k f a (n, q) = deg (q + Q j) (k, f, a) := by rw [dg, sub_sub]; /-> ⊢ (chg a - (chg (n, q) + Q j)).natAbs + 2 * k + ↑f = deg (q + Q j) (k, f, a) -/ rfl

variable [ok' : Ok2]

structure Gs : Prop where (J : Grams 7 1 fun _ => S.Ci) (C : Grams 8 1 fun _ => S.C) (F : Grams 9 rd_K S.F)
def leg (V : Ten X X) (n p j) (i : Slot X) (c : X) := ap_theta ^ deg p i * √(cgs n i) * if sec c = (n, p - Q j) then Jet.c j (V i.1 i.2.1 i.2.2 c) else 0
def sd (V g n p j) (i : box X) (c) := √(pw g i.1.2.2 (deg p i)) * leg V n p j i c
def jv (b) (x y : X → ℝ) := ∑ c, x c * ∑ d, Jet.c b (S.Ci 0 c d) * (sgn d * y d)
def Bd (M : box X → X → ℝ) (κ : ℝ) := ∀ t : X → ℝ, l2 (∑ c, M · c * t c) ≤ κ * √(∑ c, pw (el_row 0) c 0 * t c ^ 2)

theorem sd_sub : sd (U - V) g n p j = sd U g n p j - sd V g n p j := by ext; simp only [sd, leg, Pi.sub_apply]; /-> x✝¹ : ↥(Red.box X);  x✝ : X  ⊢ (long) -/ split <;> simp [mul_sub]
theorem sd_eq (i c) : sd V g n (q + Q b) j i c = √(sideW b g 1 (n, q) i) * Jet.c j ((S.low V).vt n (q + Q b) i c) := by
  simp [sd, leg, sideW, ww_eq, deg_eq, cgs, (pw_pos ..).le, show 0 ≤ ap_theta by norm_num [ap_theta], Low.vt, apply_ite (Jet.c j), sec]
  by_cases o : ok (spin i.1.2.2) n i.1.2.1; simp [o, ← ite_and]; exact if_congr (by omega) (by ring) rfl; /-> o : ¬ok (spin (↑i).2.2) n (↑i).2.1  ⊢ (long) -/ simp [cg, o]
theorem jv_sub (x y u v) : jv (sw b) x (y - v) + jv b v (x - u) = jv (sw b) x y - jv (sw b) u v := by
  rw [show jv b v (x - u) = jv (sw b) (x - u) v from ?_]; /-> ⊢ jv (sw b) x (y - v) + jv (sw b) (x - u) v = jv (sw b) x y - jv (sw b) u v -/ simp [jv, mul_sub, sub_mul]
  --> ⊢ jv b v (x - u) = jv (sw b) (x - u) v
  simp only [jv, mul_sum]; rw [sum_comm]; congr! 2 with c _ d
  --> c : X;  a✝¹ : c ∈ univ;  d : X;  a✝ : d ∈ univ
  --> ⊢ v d * ((Jet.c b) (S.Ci 0 d c) * (↑(sgn c) * (x - u) c)) = (x - u) c * ((Jet.c (sw b)) (S.Ci 0 c d) * (↑(sgn d) * v d))
  nth_rw 1 [← S.adjCi]; simp [adj]; /-> ⊢ v d * (↑(sgn c) * ↑(sgn d) * (Jet.c (sw b)) (S.Ci 0 c d) * (↑(sgn c) * (x c - u c))) = (x c - u c) * … -/ grind only [sgn_sq c]
theorem kv_eq (i e) : √(sideW j g 1 (n, q) i) * √(sideW 0 h (-1) (n, q) e) * Jet.c j ((S.low V).kv n (q + Q j) q i e) =
    met n e.1 * ∑ u : Fin 4, ∑ a : Fin 4, (en_jet u j * en_jet a u : ℕ) * jv (sw (rest a u)) (sd V g n (q + Q j) a i) (sd V h n (q + Q 0) (rest u j) e) := by
  have x : √(sideW 0 h 1 (n, q) e) = √(sideW 0 h (-1) (n, q) e) * cgs n e.1 := by
    rw [← Real.sqrt_sq (x := cgs ..) (Nat.cast_nonneg _), ← Real.sqrt_mul' _ (sq_nonneg _)]; congr 1; simp [sideW]; /-> ⊢ ww h (↑e).2.2 (dg 0 (↑e).1 (↑e).2.1 (↑e).2.2 (n, q)) * cgs n ↑e = ww h (↑e).2.2 (dg 0 (↑e).1 (↑e).2.1 (↑e).2.2 (n, q)) * (cgs n ↑e)⁻¹ * cgs n ↑e ^ 2 -/ grind only
  have y (x y z) : Jet.c j (x * y * swp z) = ∑ u : Fin 4, ∑ a : Fin 4, (en_jet u j * en_jet a u : ℕ) * (Jet.c a x * Jet.c (sw (rest a u)) y * Jet.c (rest u j) z) := by
    fin_cases j <;> simp [Fin.sum_univ_four, en_jet, rest, en_sw, sw] <;> ring
  simp only [Low.kv, map_sum, map_smul, y, jv, sd_eq, x]; sums [show q + Q 0 = q from add_zero q]

theorem c_ok (j : Fin 4) (l : k < 2 * lc_nc 4 + 6) : 0 ≤ el_c k j ∧ ∀ (a : X) d, el_rat k j (min (Lc.no a) lc_nx) (min d lc_nd) ≤ el_c k j :=
  ((nth% ok'.fin 6).2 k l j j.2).imp_right fun h _ _ => h _ (by omega) _ (by omega)
theorem rat_le {u v : X → ℝ} (j : Fin 4) (l : k < 2 * lc_nc 4 + 6) (d : X → ℕ) (h : ∀ a, u a / v a = el_rat k j (min (Lc.no a) lc_nx) (min (d a) lc_nd) ∧ 0 < v a) (t : X → ℝ) :
    ∑ a, u a * t a ^ 2 ≤ el_c k j * ∑ a, v a * t a ^ 2 := by
  simp only [mul_sum, ← mul_assoc]; gcongr with a; /-> a : X;  a✝ : a ∈ univ  ⊢ u a ≤ el_c k ↑j * v a -/ grw [← div_le_iff₀ (h a).2, (h a).1, (c_ok j l).2]

theorem gram_neu {M : Mat X X} {ψ} (G : Gram 1 (solo j g) (fun _ => M) ψ) (e : neutral M = M) (t : X → ℝ) :
    ∑ a, pw g a 0 * (∑ b, Jet.c j (M 0 a b) * t b) ^ 2 ≤ ∑ b, ψ b * t b ^ 2 := by
  let f (a : X) : Sec := (spin a, chg a - Q j); let T := univ.image f ∪ univ.image (sec (X := X))
  rw [← sum_fiberwise_of_maps_to (g := f) (t := T) (by simp [T]), ← sum_fiberwise_of_maps_to (g := sec) (t := T) (by simp [T]) fun b => ψ b * _]; gcongr with y
  --> y : Sec;  a✝ : y ∈ T
  --> ⊢ ∑ i with f i = y, pw g i 0 * (∑ b, (Jet.c j) (M 0 i b) * t b) ^ 2 ≤ ∑ i with sec i = y, ψ i * t i ^ 2
  refine le_trans ?_ ((G y (fun b => if sec b = y then t b else 0) fun _ => (if_neg ·)).trans (by simp [sum_filter]))
  --> ⊢ … ≤ ∑ j_1, ∑ k ∈ range 1, ∑ f, ∑ a, ↑(cg (spin a) y.1 f) * solo j g j_1 a (dg j_1 k f a y) * (∑ b, (Jet.c j_1) ((fun x => M) k f a b) * if sec b = y then t b else 0) ^ 2
  grw [Fintype.sum_eq_single j (by simp +contextual [solo]), sum_range_one, ← single_le_sum (fun _ _ => by unfold solo ww; positivity) (mem_univ 0), sum_filter]
  --> ⊢ (∑ a, if f a = y then pw g a 0 * (∑ b, (Jet.c j) (M 0 a b) * t b) ^ 2 else 0) ≤ ∑ a, ↑(cg (spin a) y.1 0) * solo j g j a (dg j 0 0 a y) * (∑ b, (Jet.c j) ((fun x => M) 0 0 a b) * if sec b = y then t b else 0) ^ 2
  gcongr with a; split; swap; unfold solo ww; /-> a : X;  a✝ : a ∈ univ;  h✝ : ¬f a = y  ⊢ 0 ≤ (↑(cg (spin a) y.1 0) * if j = j then (ap_theta ^ dg j 0 0 a y * lc_pw (lc_k g (min (Lc.no a) lc_nx) (min (dg j 0 0 a y) lc_nd))) ^ 2 else 0) * … -/ positivity
  --> a : X;  a✝ : a ∈ univ;  h✝ : f a = y
  --> ⊢ pw g a 0 * (∑ b, (Jet.c j) (M 0 a b) * t b) ^ 2 ≤ ↑(cg (spin a) y.1 0) * solo j g j a (dg j 0 0 a y) * (∑ b, (Jet.c j) ((fun x => M) 0 0 a b) * if sec b = y then t b else 0) ^ 2
  subst y; simp [solo, ww_eq, f, deg_eq, deg, cg, ok]; refine le_of_eq ?_; congr! 3
  --> a✝¹ : f a ∈ T;  a✝ : x✝ ∈ univ
  --> ⊢ (Jet.c j) (M 0 a x✝) * t x✝ = if sec x✝ = (spin a, chg a - Q j) then (Jet.c j) (M 0 a x✝) * t x✝ else 0
  rw [← e]; simp [neutral, sec, apply_ite (Jet.c j)]; clear * -; /-> ⊢ (spin x✝ = spin a → ¬chg x✝ = chg a - Q j) → spin a = spin x✝ → Q j = chg a - chg x✝ → (Jet.c j) (M 0 a x✝) = 0 ∨ t x✝ = 0 -/ grind

theorem rad_le (e : el_g r = g ∧ g < en_ng ∧ l = p + 64 + rd_L) : l2 (fun x : _ × _ => sd (S.V - Vm) g n p j x.1 x.2) ≤ el_sec r j n l := by
  refine Real.sqrt_le_sqrt ((le_div_iff₀ (by positivity)).2 ?_)
  --> ⊢ (∑ i, (fun x => sd (S.V - Vm) g n p j x.1 x.2) i ^ 2) * ↑(n + 1) ≤ ∑ B ∈ range rd_nc, if rd_sp B = n ∧ en_lo B + ↑j % 2 + rd_L ≤ l + ↑j / 2 ∧ l + ↑j / 2 ≤ en_lo B + en_wd B + ↑j % 2 + rd_L then el_col r (↑j) B else 0
  refine le_trans (le_of_eq ?_) ((fro_le (n := rd_K) (M := S.V - Vm) (j := j) (w := fun a b d => if sec b = (n, p - Q j) then ww g a d else 0)
    (fun A B f => if rd_sp B = n ∧ en_lo B + j % 2 + rd_L ≤ l + j / 2 ∧ l + j / 2 ≤ en_lo B + en_wd B + j % 2 + rd_L then tm_mag (tm_up (el_slots g A B f j rd_K)) else 0) fun {A B f} C => ?_).trans_eq ?_)
  --> ⊢ … = fro rd_K (fun a b d => if sec b = (n, p - Q j) then ww g a d else 0) (S.V - Vm) j
  · simp only [Fintype.sum_prod_type, sum_mul]
    --> ⊢ ∑ x, ∑ i, sd (S.V - Vm) g n p j x i ^ 2 * ↑(n + 1) = …
    refine (sum_box fun i => ∑ c, (√(pw g i.2.2 (deg p i)) * leg _ n p j i c) ^ 2 * _).trans ?_
    --> ⊢ ∑ k ∈ range rd_K, ∑ f, ∑ a, ∑ c, (√(pw g (k, f, a).2.2 (deg p (k, f, a))) * leg (S.V - Vm) n p j (k, f, a) c) ^ 2 * ↑(n + 1) = …
    unfold Red.fro; congr! 4; simp [leg, mul_pow, (pw_pos ..).le, cgs, ww_eq, sec]; congr! 1 with h
    --> a✝³ : x✝³ ∈ range rd_K;  x✝² : Fin 3;  a✝² : x✝² ∈ univ;  x✝¹ : X;  a✝¹ : x✝¹ ∈ univ;  x✝ : X
    --> a✝ : x✝ ∈ univ;  h : spin x✝ = n ∧ chg x✝ = p - Q j
    --> ⊢ pw g x✝¹ (deg p (x✝³, x✝², x✝¹)) * ((ap_theta ^ deg p (x✝³, x✝², x✝¹)) ^ 2 * ↑(cg (spin x✝¹) n x✝²) * ((Jet.c j) (S.V x✝³ x✝² x✝¹ x✝) - (Jet.c j) (Vm x✝³ x✝² x✝¹ x✝)) ^ 2) * (↑n + 1) = (↑(spin x✝) + 1) * ↑(cg (spin x✝¹) (spin x✝) x✝²) * (pw g x✝¹ (dg j x✝³ x✝² x✝¹ x✝) * (ap_theta ^ dg j x✝³ x✝² x✝¹ x✝) ^ 2) * ((Jet.c j) (S.V x✝³ x✝² x✝¹ x✝) - (Jet.c j) (Vm x✝³ x✝² x✝¹ x✝)) ^ 2
    simp only [dg, deg, h, sub_sub, sub_add_cancel]; /-> ⊢ pw g x✝¹ ((chg x✝¹ - p).natAbs + 2 * x✝³ + ↑x✝²) * ((ap_theta ^ ((chg x✝¹ - p).natAbs + 2 * x✝³ + ↑x✝²)) ^ 2 * ↑(cg (spin x✝¹) n x✝²) * …) * (↑n + 1) = (↑n + 1) * ↑(cg (spin x✝¹) n x✝²) * (pw g x✝¹ ((chg x✝¹ - p).natAbs + 2 * x✝³ + ↑x✝²) * (ap_theta ^ ((chg x✝¹ - p).natAbs + 2 * x✝³ + ↑x✝²)) ^ 2) * … -/ ring
  --> A B : ℕ;  f : Fin 3;  C : Cell 0 A B f
  --> ⊢ ∑ s ∈ range rd_K, ∑ a with a.cls = A, ∑ b with b.cls = B, (if sec b = (n, p - Q j) then ww g a (dg j s f a b) else 0) * (Jet.c j) ((S.V - Vm) s f a b) ^ 2 ≤ if … then tm_mag (tm_up (el_slots g A B (↑f) (↑j) rd_K)) else 0
  · split_ifs with x
    --> x : rd_sp B = n ∧ en_lo B + ↑j % 2 + rd_L ≤ l + ↑j / 2 ∧ l + ↑j / 2 ≤ en_lo B + en_wd B + ↑j % 2 + rd_L
    --> ⊢ ∑ s ∈ range rd_K, ∑ a with a.cls = A, ∑ b with b.cls = B, (if sec b = (n, p - Q j) then ww g a (dg j s f a b) else 0) * (Jet.c j) ((S.V - Vm) s f a b) ^ 2 ≤ tm_mag (tm_up (el_slots g A B (↑f) (↑j) rd_K))
    · grw [← up_le]; unroll el_slots; gcongr with s l; rw [sw_eq.1]
      --> e : el_g r = g ∧ g < en_ng ∧ ↑l✝ = p + 64 + ↑rd_L
      --> x : rd_sp B = n ∧ en_lo B + ↑j % 2 + rd_L ≤ l✝ + ↑j / 2 ∧ l✝ + ↑j / 2 ≤ en_lo B + en_wd B + ↑j % 2 + rd_L
      --> s : ℕ;  l : s ∈ range rd_K
      --> ⊢ … ≤ fine (en_term (en_wtop g A A B (↑j) (2 * s + ↑f)) (el_N (s * en_step0 + en_loc B A ↑f ↑(sw j) / 4)))
      refine Small.weight ((blk_le ?_).trans (((isFC.1 s (mem_range.1 l)).read (U := kept _) C.tr (sw j) (by simp [C.tr.tri]) (·.tail (min_le_left ..))).tr)) ?_ <;> rintro a b rfl rfl
      --> a : St 0;  b : X
      --> x : rd_sp b.cls = n ∧ en_lo b.cls + ↑j % 2 + rd_L ≤ l✝ + ↑j / 2 ∧ l✝ + ↑j / 2 ≤ en_lo b.cls + en_wd b.cls + ↑j % 2 + rd_L
      --> C : Cell 0 a.cls b.cls f
      --> ⊢ (fun a b => (Jet.c j) ((S.V - Vm) s f a b)) a b ^ 2 ≤ (fun a_1 b_1 => (Jet.c (sw j)) (sL (adj (S.V s)) f b_1 a_1) - ↑(sv (en_loc b.cls a.cls ↑f ↑(sw j) % 4)) * kept (id' 0 s b.cls a.cls ↑f ↑(sw j)) b_1.pos a_1.pos) a b ^ 2
      · have := congr(Jet.c (sw j) $(Vm_eq (s := s) (a := b) (b := a) C.tr.3)); rw [midm, c_jet] at this
        --> this : (Jet.c (sw j)) (sL (adj (Vm s)) f b a) = ↑(sv (en_loc b.cls a.cls ↑f ↑(sw j) % 4)) * kept (id' 0 s b.cls a.cls ↑f ↑(sw j)) b.pos a.pos
        simp only [← this]; /-> ⊢ (Jet.c j) ((S.V - Vm) s f a b) ^ 2 ≤ ((Jet.c (sw j)) (sL (adj (S.V s)) f b a) - (Jet.c (sw j)) (sL (adj (Vm s)) f b a)) ^ 2 -/ simp [sL, adj, ← mul_sub, mul_pow, sgn_sq]
      --> a : St 0;  b : X
      --> x : rd_sp b.cls = n ∧ en_lo b.cls + ↑j % 2 + rd_L ≤ l✝ + ↑j / 2 ∧ l✝ + ↑j / 2 ≤ en_lo b.cls + en_wd b.cls + ↑j % 2 + rd_L
      --> C : Cell 0 a.cls b.cls f  ⊢ … ≤ en_P (en_wtop g a.cls a.cls b.cls (↑j) (2 * s + ↑f))
      split; /-> h✝ : sec b = (n, p - Q j)  ⊢ ww g a (dg j s f a b) ≤ en_P (en_wtop g a.cls a.cls b.cls (↑j) (2 * s + ↑f)) -/ exacts [(ww_le e.2.1 ..).trans (P_le.2 (wk_le (by omega) ..)), (P_pos _).le]
    --> x : ¬(rd_sp B = n ∧ en_lo B + ↑j % 2 + rd_L ≤ l + ↑j / 2 ∧ l + ↑j / 2 ≤ en_lo B + en_wd B + ↑j % 2 + rd_L)
    --> ⊢ ∑ s ∈ range rd_K, ∑ a with a.cls = A, ∑ b with b.cls = B, (if sec b = (n, p - Q j) then ww g a (dg j s f a b) else 0) * (Jet.c j) ((S.V - Vm) s f a b) ^ 2 ≤ 0
    refine sum_nonpos fun s _ => (blk_le (F := 0) ?_).trans (by simp); rintro a b - rfl
    --> s : ℕ;  x✝ : s ∈ range rd_K;  a : St 0;  b : X;  C : Cell 0 A b.cls f
    --> x : ¬(rd_sp b.cls = n ∧ en_lo b.cls + ↑j % 2 + rd_L ≤ l + ↑j / 2 ∧ l + ↑j / 2 ≤ en_lo b.cls + en_wd b.cls + ↑j % 2 + rd_L)
    --> ⊢ (if sec b = (n, p - Q j) then ww g a (dg j s f a b) else 0) * (Jet.c j) ((S.V - Vm) s f a b) ^ 2 ≤ 0 a b
    rw [if_neg]; simp; have := b.ok; simp only [sec, Prod.ext_iff, spin_eq, chg_eq, Q_eq]; /-> this : en_lo b.cls ≤ rd_chg b.cls b.pos ∧ rd_chg b.cls b.pos ≤ en_lo b.cls + en_wd b.cls  ⊢ ¬(rd_sp b.cls = n ∧ ↑(rd_chg b.cls b.pos) - 64 = p - (↑↑j % 2 - ↑↑j / 2)) -/ omega
  --> ⊢ (∑ A ∈ range rd_nc, ∑ B ∈ range rd_nc, ∑ f ∈ range 3, if en_ok (rd_sp A) (rd_sp B) f = 0 then 0 else ↑(eg_mult A B f) * if … then tm_mag (tm_up (el_slots g A B f (↑j) rd_K)) else 0) = ∑ B ∈ range rd_nc, if rd_sp B = n ∧ en_lo B + ↑j % 2 + rd_L ≤ l + ↑j / 2 ∧ l + ↑j / 2 ≤ en_lo B + en_wd B + ↑j % 2 + rd_L then el_col r (↑j) B else 0
  rw [sum_comm]; congr! 1; split <;> simp [el_col, e]

theorem Bd.sub (h : Bd M κ) (k : l2 (fun x : _ × _ => (M - N) x.1 x.2) ≤ μ) : Bd N (κ + μ * √(el_c 3 0)) := fun t => by
  --> ⊢ (l2 fun x => ∑ c, N x c * t c) ≤ (κ + μ * √(el_c 3 0)) * √(∑ c, pw (el_row 0) c 0 * t c ^ 2)
  grw [add_mul, ← h t, ← k, mul_assoc, ← Real.sqrt_mul (show 0 ≤ el_c 3 0 from (c_ok 0 (by omega)).1)]
  --> ⊢ (l2 fun x => ∑ c, N x c * t c) ≤ (l2 fun x => ∑ c, M x c * t c) + (l2 fun x => (M - N) x.1 x.2) * √(el_c 3 0 * ∑ c, pw (el_row 0) c 0 * t c ^ 2)
  refine le_trans (by simp [sub_mul]) ((l2_add_le _ (∑ c, (M - N) · c * -t c)).trans (add_le_add_right ?_ _))
  --> ⊢ (l2 fun x => ∑ c, (M - N) x c * -t c) ≤ …
  rw [l2, l2, ← Real.sqrt_mul (by positivity), Fintype.sum_prod_type, sum_mul]; gcongr; grw [sum_mul_sq_le_sq_mul_sq]; gcongr _ * ?_
  --> i : ↥(Red.box X);  a✝ : i ∈ univ  ⊢ ∑ i, (-t i) ^ 2 ≤ el_c 3 0 * ∑ c, pw (el_row 0) c 0 * t c ^ 2
  simpa [pw] using rat_le (k := 3) (u := 1) 0 (by omega) 0 (fun a => ⟨rfl, pw_pos (el_row 0) a 0⟩) t

theorem leg_V (k f a c) : leg S.V n p j (k, f, a) c = ∑ u : Fin 4, en_jet u j * ∑ b, Jet.c u (S.C 0 a b) * leg S.F n (p - Q u) (sw (rest u j)) (k, f, b) c := by
  by_cases o : ok (spin a) n f ∧ spin c = n; swap
  --> o : ¬(ok (spin a) n f ∧ spin c = n)
  · refine Eq.trans ?_ (sum_eq_zero fun u _ => mul_eq_zero_of_right _ (sum_eq_zero fun b _ => S.neuC ▸ ?_)).symm <;> simp [leg, sec, cgs, cg, neutral, apply_ite (Jet.c _)] <;> clear * - o <;> grind
  --> o : ok (spin a) n f ∧ spin c = n
  have : S.V k f a c = ∑ b, S.C 0 a b * swp (swp (S.F k f b c)) := sum_congr rfl fun b _ => by
    --> b : X;  x✝ : b ∈ univ
    --> ⊢ ∑ f_1, ∑ g, ↑(stMul (spin a) (spin b) (spin c) f_1 g f) • (S.C f_1 a b * S.F k g b c) = S.C 0 a b * swp (swp (S.F k f b c))
    rw [← S.neuC, Fintype.sum_eq_single 0 (by simp +contextual [neutral]), Fintype.sum_eq_single f (by simp +contextual [stMul, Fin.val_inj])]
    --> ⊢ ↑(stMul (spin a) (spin b) (spin c) 0 f f) • (neutral S.C 0 a b * S.F k f b c) = neutral S.C 0 a b * swp (swp (S.F k f b c))
    by_cases e : spin a = spin b; simp [stMul, ← e, o, ok]; /-> e : ¬spin a = spin b -/ simp [neutral, e]
  simp only [leg, this, map_sum, c_jm, ite_sum_zero, mul_sum]; rw [sum_comm, ← S.neuC]; congr! 2 with u _ b
  --> u : Fin 4;  a✝¹ : u ∈ univ;  b : X;  a✝ : b ∈ univ
  --> ⊢ (ap_theta ^ deg p (k, f, a) * √(cgs n (k, f, a)) * if sec c = (n, p - Q j) then if en_jet ↑u ↑j = 0 then 0 else (Jet.c u) (neutral S.C 0 a b) * (Jet.c (rest u j)) (swp (S.F k f b c)) else 0) = ↑(en_jet ↑u ↑j) * ((Jet.c u) (neutral S.C 0 a b) * (ap_theta ^ deg (p - Q u) (k, f, b) * √(cgs n (k, f, b)) * if sec c = (n, p - Q u - Q (sw (rest u j))) then (Jet.c (sw (rest u j))) (S.F k f b c) else 0))
  obtain e | ⟨e, x⟩ := (by decide : ∀ u j : Fin 4, en_jet u j = 0 ∨ en_jet u j = 1 ∧ Q j = Q u - Q (rest u j)) u j; /-> e : en_jet ↑u ↑j = 0 -/ simp [e]
  --> e : en_jet ↑u ↑j = 1;  x : Q j = Q u - Q (rest u j)
  simp [e, neutral, apply_ite (Jet.c _), deg, cgs]; clear * - x; grind

variable (G : Gs)
include G

theorem bd_V (e : el_g r = g ∧ r < 2 * lc_nc 4 + 2) : Bd (sd S.V g n p j) (el_op r j) := fun t => by
  --> ⊢ (l2 fun x => ∑ c, sd S.V g n p j x c * t c) ≤ el_op r ↑j * √(∑ c, pw (el_row 0) c 0 * t c ^ 2)
  let y (u i) := ∑ c, leg S.F n (p - Q u) (sw (rest u j)) i c * t c
  rw [el_op, sum_mul]
  --> ⊢ … ≤ ∑ i ∈ range 4, ↑(en_jet i ↑j) * √(el_c (r + 4) 0 * (el_c 1 i * el_c 2 (↑j - i))) * √(∑ c, pw (el_row 0) c 0 * t c ^ 2)
  refine (l2_sum (F := fun u (i : box X) => en_jet u j * (√(pw g i.1.2.2 (deg p i)) * ∑ b, Jet.c u (S.C 0 i.1.2.2 b) * y u (i.1.1, i.1.2.1, b))) fun u => ?_).trans_eq' (congrArg _ ?_); swap
  --> ⊢ (fun x => ∑ i, ↑(en_jet ↑i ↑j) * (√(pw g (↑x).2.2 (deg p ↑x)) * ∑ b, (Jet.c i) (S.C 0 (↑x).2.2 b) * y i ((↑x).1, (↑x).2.1, b))) = …
  · ext ⟨⟨k, f, a⟩, _⟩; /-> k : ℕ;  f : Fin 3;  a : X;  property✝ : (k, f, a) ∈ Red.box X  ⊢ ∑ i, ↑(en_jet ↑i ↑j) * (√(pw g (↑⟨(k, f, a), property✝⟩).2.2 (deg p ↑⟨(k, f, a), property✝⟩)) * ∑ b, (Jet.c i) (S.C 0 (↑⟨(k, f, a), property✝⟩).2.2 b) * y i ((↑⟨(k, f, a), property✝⟩).1, (↑⟨(k, f, a), property✝⟩).2.1, b)) = ∑ c, sd S.V g n p j ⟨(k, f, a), property✝⟩ c * t c -/ sums [sd, leg_V, y]
  --> u : Fin 4
  --> ⊢ (l2 fun i => ↑(en_jet ↑u ↑j) * (√(pw g (↑i).2.2 (deg p ↑i)) * ∑ b, (Jet.c u) (S.C 0 (↑i).2.2 b) * y u ((↑i).1, (↑i).2.1, b))) ≤ ↑(en_jet ↑u ↑j) * √(el_c (r + 4) 0 * (el_c 1 ↑u * el_c 2 (↑j - ↑u))) * √(∑ c, pw (el_row 0) c 0 * t c ^ 2)
  have c1 : 0 ≤ el_c (r + 4) 0 := (c_ok 0 (by omega)).1; have c2 := (c_ok (k := 1) u (by omega)).1; have R := (nth% ok'.fin 6).1
  --> c2 : 0 ≤ el_c 1 ↑u;  R : ∀ k < 3, el_r k ≤ lc_nc (7 + k)
  rw [l2_nat, mul_assoc, ← Real.sqrt_mul' _ (by unfold pw tm_mag; positivity), l2]; gcongr
  --> ⊢ ∑ i, … ^ 2 ≤ el_c (r + 4) 0 * (el_c 1 ↑u * el_c 2 (↑j - ↑u)) * ∑ c, pw (el_row 0) c 0 * t c ^ 2
  trans el_c (r + 4) 0 * (el_c 1 u * ∑ k ∈ range rd_K, ∑ f, ∑ a, pw (el_row 2) a (deg (p - Q u) (k, f, a)) * y u (k, f, a) ^ 2)
  --> ⊢ … ≤ el_c (r + 4) 0 * (el_c 1 ↑u * ∑ k ∈ range rd_K, ∑ f, ∑ a, pw (el_row 2) a (deg (p - Q u) (k, f, a)) * y u (k, f, a) ^ 2)
  · simp only [mul_pow, Real.sq_sqrt (pw_pos ..).le, mul_sum (range _), mul_sum (ι := Fin 3)]
    --> ⊢ ∑ x, pw g (↑x).2.2 (deg p ↑x) * (∑ b, (Jet.c u) (S.C 0 (↑x).2.2 b) * y u ((↑x).1, (↑x).2.1, b)) ^ 2 ≤ ∑ x ∈ range rd_K, ∑ i, el_c (r + 4) 0 * (el_c 1 ↑u * ∑ a, pw (el_row 2) a (deg (p - Q u) (x, i, a)) * y u (x, i, a) ^ 2)
    rw [sum_box fun i => pw g i.2.2 (deg p i) * (∑ b, Jet.c u (S.C 0 i.2.2 b) * y u (i.1, i.2.1, b)) ^ 2]; gcongr with k _ f
    --> k : ℕ;  a✝¹ : k ∈ range rd_K;  f : Fin 3;  a✝ : f ∈ univ
    --> ⊢ ∑ a, pw g (k, f, a).2.2 (deg p (k, f, a)) * (∑ b, (Jet.c u) (S.C 0 (k, f, a).2.2 b) * y u ((k, f, a).1, (k, f, a).2.1, b)) ^ 2 ≤ el_c (r + 4) 0 * (el_c 1 ↑u * ∑ a, pw (el_row 2) a (deg (p - Q u) (k, f, a)) * y u (k, f, a) ^ 2)
    refine (rat_le (k := r + 4) 0 (by omega) (deg p ⟨k, f, ·⟩) (fun a => ⟨by simp [el_rat, pw, e, show ¬r + 4 < 3 by omega], pw_pos (el_row 1) a 0⟩) _).trans (mul_le_mul_of_nonneg_left ?_ c1)
    --> ⊢ ∑ a, pw (el_row 1) a 0 * … ≤ el_c 1 ↑u * …
    refine (gram_neu (g := el_row 1) (G.C (el_r 1) (R 1 (by simp)) u) S.neuC (y u ⟨k, f, ·⟩)).trans ?_
    --> ⊢ ∑ b, lc_psi 8 (el_r 1) (min (Lc.no b) lc_nx) ((↑u + 1) / 2) ^ 2 * y u (k, f, b) ^ 2 ≤ …
    apply rat_le (k := 1) u (by omega) (deg (p - Q u) ⟨k, f, ·⟩); /-> ⊢ ∀ (a : X), lc_psi 8 (el_r 1) (min (Lc.no a) lc_nx) ((↑u + 1) / 2) ^ 2 / … = el_rat 1 (↑u) (min (Lc.no a) lc_nx) (min (deg (p - Q u) (k, f, a)) lc_nd) ∧ 0 < pw (el_row 2) a (deg (p - Q u) (k, f, a)) -/ exact fun _ => ⟨by simp [el_rat, pw], pw_pos ..⟩
  --> ⊢ el_c (r + 4) 0 * (el_c 1 ↑u * ∑ k ∈ range rd_K, ∑ f, ∑ a, pw (el_row 2) a (deg (p - Q u) (k, f, a)) * y u (k, f, a) ^ 2) ≤ …
  rw [mul_assoc, mul_assoc]; gcongr _ * (_ * ?_); rw [(by decide : ∀ u j : Fin 4, j.1 - u = sw (rest u j))]; unfold y; generalize sw _ = v, p - Q u = q
  --> v : Fin 4;  q : ℤ
  --> ⊢ ∑ k ∈ range rd_K, ∑ f, ∑ a, pw (el_row 2) a (deg q (k, f, a)) * (∑ c, leg S.F n q v (k, f, a) c * t c) ^ 2 ≤ el_c 2 ↑v * ∑ c, pw (el_row 0) c 0 * t c ^ 2
  refine le_trans ?_ ((G.F (el_r 2) (R 2 (by simp)) v (n, q - Q v) (fun b => if sec b = _ then t b else 0) fun _ => (if_neg ·)).trans
    (le_trans ?_ (rat_le (k := 2) (u := fun a => lc_psi 9 (el_r 2) (min (Lc.no a) lc_nx) ((v + 1) / 2) ^ 2) v (by omega) 0 (fun _ => ⟨by simp [el_rat, pw], pw_pos ..⟩) _)))
  --> ⊢ … ≤ ∑ j, ∑ k ∈ range rd_K, ∑ f, ∑ a, ↑(cg (spin a) (n, q - Q v).1 f) * solo v (lc_row 9 (el_r 2)) j a (dg j k f a (n, q - Q v)) * (∑ b, (Jet.c j) (S.F k f a b) * if sec b = (n, q - Q v) then t b else 0) ^ 2
  · rw [Fintype.sum_eq_single v (by simp +contextual [solo])]; gcongr ∑ k ∈ _, ∑ f, ∑ a, ?_
    --> k : ℕ;  a✝² : k ∈ range rd_K;  f : Fin 3;  a✝¹ : f ∈ univ;  a : X;  a✝ : a ∈ univ
    --> ⊢ … ≤ ↑(cg (spin a) (n, q - Q v).1 f) * solo v (lc_row 9 (el_r 2)) v a (dg v k f a (n, q - Q v)) * (∑ b, (Jet.c v) (S.F k f a b) * …) ^ 2
    simp only [leg, mul_assoc, ← mul_sum]; simp [mul_pow, cgs, solo, ww_eq, deg_eq, el_row]; /-> ⊢ pw (lc_row 9 (el_r 2)) a (deg q (k, f, a)) * ((ap_theta ^ deg q (k, f, a)) ^ 2 * (↑(cg (spin a) n f) * (∑ x, if sec x = (n, q - Q v) then (Jet.c v) (S.F k f a x) * t x else 0) ^ 2)) ≤ ↑(cg (spin a) n f) * (pw (lc_row 9 (el_r 2)) a (deg q (k, f, a)) * (ap_theta ^ deg q (k, f, a)) ^ 2 * (∑ x, if sec x = (n, q - Q v) then (Jet.c v) (S.F k f a x) * t x else 0) ^ 2) -/ linarith only
  --> ⊢ ∑ b, (fun b => lc_psi 9 (el_r 2) (min (Lc.no b) lc_nx) ((↑v + 1) / 2) ^ 2) b * (if sec b = (n, q - Q v) then t b else 0) ^ 2 ≤ ∑ a, lc_psi 9 (el_r 2) (min (Lc.no a) lc_nx) ((↑v + 1) / 2) ^ 2 * t a ^ 2
  gcongr ∑ b, _ * ?_; /-> b : X;  a✝ : b ∈ univ  ⊢ (if sec b = (n, q - Q v) then t b else 0) ^ 2 ≤ t b ^ 2 -/ split <;> simp [sq_nonneg]

theorem Bd.jv (h : Bd M κ) (k0 : 0 ≤ κ) (k : l2 (fun x : _ × _ => N x.1 x.2) ≤ μ) : l2 (fun x : _ × _ => jv b (M x.1) (N x.2)) ≤ κ * √(el_c 0 b) * μ := by
  grw [← k]; rw [l2, l2, ← Real.sqrt_sq (x := κ * √(el_c 0 b)) (by positivity), ← Real.sqrt_mul (sq_nonneg _), Fintype.sum_prod_type_right, Fintype.sum_prod_type, mul_sum]; gcongr with e
  --> e : ↥(Red.box X);  a✝ : e ∈ univ
  --> ⊢ ∑ x, Eng.jv b (M (x, e).1) (N (x, e).2) ^ 2 ≤ (κ * √(el_c 0 ↑b)) ^ 2 * ∑ y, N (e, y).1 (e, y).2 ^ 2
  refine (Real.sqrt_le_iff.1 (h fun c => ∑ d, Jet.c b (S.Ci 0 c d) * (sgn d * N e d))).2.trans ?_
  --> ⊢ (κ * √(∑ c, pw (el_row 0) c 0 * (∑ d, (Jet.c b) (S.Ci 0 c d) * (↑(sgn d) * N e d)) ^ 2)) ^ 2 ≤ …
  grw [(gram_neu (g := el_row 0) (G.J (el_r 0) ((nth% ok'.fin 6).1 0 three_pos) b) S.neuCi fun d => sgn d * N e d).trans (rat_le (k := 0) (v := 1) b (by omega) 0 (by norm_num [el_rat, lc_k, tm_mag]) _)]
  --> ⊢ (κ * √(el_c 0 ↑b * ∑ a, 1 a * (↑(sgn a) * N e a) ^ 2)) ^ 2 ≤ …
  simp [mul_pow, sgn_sq, mul_assoc, sum_nonneg, sq_nonneg]

theorem low_add {x} (hr : r ≤ lc_nc 4) (hg : lc_row 4 r < en_ng) (hh : lc_col 4 r < en_ng) (h : secs (Lm.schatten Bm (solo j (lc_row 4 r)) (ww (lc_col 4 r))) ≤ x) :
    secs (S.low.schatten Bm (solo j (lc_row 4 r)) (ww (lc_col 4 r))) ≤ (√√x + √√(el_low r j)) ^ 4 := by
  simp only [secs, schatten_solo adj_Bm, ← sum_product'] at h ⊢
  --> h : (∑ x ∈ range rd_ns ×ˢ range (2 * rd_L + 1), (↑x.1 + 1) * s4 (sideW j (lc_row 4 r) 1 (x.1, ↑x.2 - ↑rd_L)) (sideW 0 (lc_col 4 r) (-1) (x.1, ↑x.2 - ↑rd_L)) fun i e => Lm.fwd Bm (x.1, ↑x.2 - ↑rd_L) e (j, i)) ≤ x
  --> ⊢ (∑ x ∈ range rd_ns ×ˢ range (2 * rd_L + 1), (↑x.1 + 1) * s4 (sideW j (lc_row 4 r) 1 (x.1, ↑x.2 - ↑rd_L)) (sideW 0 (lc_col 4 r) (-1) (x.1, ↑x.2 - ↑rd_L)) fun i e => S.low.fwd Bm (x.1, ↑x.2 - ↑rd_L) e (j, i)) ≤ (√√x + √√(el_low r ↑j)) ^ 4
  refine (s4_add (E := fun y i e => let k (L : Low X) := Jet.c j (L.kv y.1 (y.2 - rd_L + Q j) (y.2 - rd_L) i.1 e.1); k Lm - k S.low)
    (fun _ => by positivity) (fun _ => sideW_pos _ _ _ _) (fun _ => sideW_pos _ _ _ _) h ?_).trans_eq' (by congr! 3; ext; /-> x✝² : ℕ × ℕ;  a✝ : x✝² ∈ range rd_ns ×ˢ range (2 * rd_L + 1);  x✝¹ x✝ : ↥(Red.box X)  ⊢ ((fun i e => Lm.fwd Bm (x✝².1, ↑x✝².2 - ↑rd_L) e (j, i)) + fun i e => let k := fun L => (Jet.c j) (L.kv x✝².1 (↑x✝².2 - ↑rd_L + Q j) (↑x✝².2 - ↑rd_L) ↑i ↑e); k Lm - k S.low) x✝¹ x✝ = S.low.fwd Bm (x✝².1, ↑x✝².2 - ↑rd_L) x✝ (j, x✝¹) -/ simp [Low.fwd, Low.km])
  --> ⊢ (∑ y ∈ range rd_ns ×ˢ range (2 * rd_L + 1), (↑y.1 + 1) * s4 (sideW j (lc_row 4 r) 1 (y.1, ↑y.2 - ↑rd_L)) (sideW 0 (lc_col 4 r) (-1) (y.1, ↑y.2 - ↑rd_L)) fun i e => let k := fun L => (Jet.c j) (L.kv y.1 (↑y.2 - ↑rd_L + Q j) (↑y.2 - ↑rd_L) ↑i ↑e); k Lm - k S.low) ≤ el_low r ↑j
  rw [sum_product, el_low]; push_cast only [Nat.cast_succ]; gcongr with n _ l
  --> n : ℕ;  a✝¹ : n ∈ range rd_ns;  l : ℕ;  a✝ : l ∈ range (2 * rd_L + 1)
  --> ⊢ (s4 (sideW j (lc_row 4 r) 1 (n, ↑l - ↑rd_L)) (sideW 0 (lc_col 4 r) (-1) (n, ↑l - ↑rd_L)) fun i e => (Jet.c j) (Lm.kv n (↑l - ↑rd_L + Q j) (↑l - ↑rd_L) ↑i ↑e) - (Jet.c j) (S.low.kv n (↑l - ↑rd_L + Q j) (↑l - ↑rd_L) ↑i ↑e)) ≤ (∑ i ∈ range 4, ∑ a ∈ range 4, ↑(en_jet i ↑j * en_jet a i) * el_term r a (en_sw (i - a)) (en_sw (↑j - i)) n (l + 64 + ↑j % 2 - ↑j / 2) (l + 64)) ^ 4
  let u V := sd V (lc_row 4 r) n (l - rd_L + Q j); let v V (i) := sd V (lc_col 4 r) n (l - rd_L + Q 0) (rest i j)
  refine (s4_le (F := fun x => ∑ i : Fin 4, ∑ a : Fin 4, (en_jet i j * en_jet a i : ℕ) * (jv (sw (rest a i)) (u S.V a x.1) (v (S.V - Vm) i x.2) + jv (rest a i) (v Vm i x.2) (u (S.V - Vm) a x.1)))
    (sideW_pos _ _ _ _) (sideW_pos _ _ _ _) fun i e => ?_).trans (pow_le_pow_left₀ (Real.sqrt_nonneg _) (l2_sum fun i => l2_sum fun a => ?_) _)
  --> i e : ↥(Red.box X)
  --> ⊢ (√(sideW j (lc_row 4 r) 1 (n, ↑l - ↑rd_L) i) * √(sideW 0 (lc_col 4 r) (-1) (n, ↑l - ↑rd_L) e) * (… - …)) ^ 2 = (∑ i_1, ∑ a, ↑(en_jet ↑i_1 ↑j * en_jet ↑a ↑i_1) * (jv (sw (rest a i_1)) (u S.V a (i, e).1) (v (S.V - Vm) i_1 (i, e).2) + jv (rest a i_1) (v Vm i_1 (i, e).2) (u (S.V - Vm) a (i, e).1))) ^ 2
  · simp only [mul_sub, kv_eq, u, v, sd_sub, Pi.sub_apply, jv_sub, sum_sub_distrib]
    rw [← mul_sub, mul_pow, met_sq, one_mul, sub_sq_comm]
  --> i a : Fin 4
  --> ⊢ (l2 fun x => ↑(en_jet ↑i ↑j * en_jet ↑a ↑i) * (jv (sw (rest a i)) (u S.V a x.1) (v (S.V - Vm) i x.2) + jv (rest a i) (v Vm i x.2) (u (S.V - Vm) a x.1))) ≤ ↑(en_jet ↑i ↑j * en_jet ↑a ↑i) * el_term r (↑a) (en_sw (↑i - ↑a)) (en_sw (↑j - ↑i)) n (l + 64 + ↑j % 2 - ↑j / 2) (l + 64)
  have s (F : box X × box X → ℝ) : l2 F = l2 (F ∘ Prod.swap) := by rw [l2, ← (Equiv.prodComm ..).sum_comp]; /-> ⊢ √(∑ i, F ((Equiv.prodComm ↥(Red.box X) ↥(Red.box X)) i) ^ 2) = l2 (F ∘ Prod.swap) -/ rfl
  have : el_g (2 * r) = lc_row 4 r ∧ el_g (2 * r + 1) = lc_col 4 r ∧ Q 0 = 0 := by simp [el_g, Nat.mul_add_div, Q]
  have := @Q_eq j
  --> this : Q j = ↑↑j % 2 - ↑↑j / 2
  rw [l2_nat, el_term, show en_sw (en_sw (i - a)) = sw (rest a i) from (@sw_eq (rest a i)).1]; gcongr
  --> ⊢ (l2 fun x => … + …) ≤ el_op (2 * r) ↑a * √(el_c 0 ↑(sw (rest a i))) * el_sec (2 * r + 1) (en_sw (↑j - ↑i)) n (l + 64) + (el_op (2 * r + 1) (en_sw (↑j - ↑i)) + el_sec (2 * r + 1) (en_sw (↑j - ↑i)) n (l + 64) * √(el_c 3 0)) * √(el_c 0 (en_sw (↑i - ↑a))) * el_sec (2 * r) (↑a) n (l + 64 + ↑j % 2 - ↑j / 2)
  have p (r j) : 0 ≤ el_op r j := by unfold el_op; /-> ⊢ 0 ≤ ∑ i ∈ range 4, ↑(en_jet i j) * √(el_c (r + 4) 0 * (el_c 1 i * el_c 2 (j - i))) -/ positivity
  have x := @rad_le n (l + 64 + j % 2 - j / 2) (lc_row 4 r) (2 * r) (l - rd_L + Q j) a _ (by omega)
  --> h : (∑ x ∈ range rd_ns ×ˢ range (2 * rd_L + 1), (↑x.1 + 1) * s4 (sideW j (lc_row 4 r) 1 (x.1, ↑x.2 - ↑rd_L)) (sideW 0 (lc_col 4 r) (-1) (x.1, ↑x.2 - ↑rd_L)) fun i e => Lm.fwd Bm (x.1, ↑x.2 - ↑rd_L) e (j, i)) ≤ x✝
  --> x : (l2 fun x => sd (S.V - Vm) (lc_row 4 r) n (↑l - ↑rd_L + Q j) a x.1 x.2) ≤ el_sec (2 * r) (↑a) n (l + 64 + ↑j % 2 - ↑j / 2)
  have y := @rad_le n (l + 64) (lc_col 4 r) (2 * r + 1) (l - rd_L + Q 0) (rest i j) _ (by omega)
  --> y : (l2 fun x => sd (S.V - Vm) (lc_col 4 r) n (↑l - ↑rd_L + Q 0) (rest i j) x.1 x.2) ≤ el_sec (2 * r + 1) (↑(rest i j)) n (l + 64)
  have z := (bd_V (r := 2 * r + 1) G (by omega)).sub (sd_sub ▸ y)
  --> z : Bd (sd Vm (lc_col 4 r) n (↑l - ↑rd_L + Q 0) (rest i j)) (el_op (2 * r + 1) ↑(rest i j) + el_sec (2 * r + 1) (↑(rest i j)) n (l + 64) * √(el_c 3 0))
  exact (l2_add_le ..).trans (add_le_add ((bd_V (r := 2 * r) (j := a) G (by omega)).jv (M := u S.V a) G (p ..) y) ((s _).trans_le (z.jv (b := rest a i) G (add_nonneg (p ..) (by unfold el_sec; positivity)) x)))

end
end Eng
end

section -- Eng.Final
/-! The sketch, and the certificate. -/
namespace Eng
noncomputable section
open Numerics Finset
open Tm hiding fro
open Red hiding St
set_option maxHeartbeats 400000

variable [ok' : Ok2] {r p : ℕ} {j : Fin 4}

abbrev Half := Fin rd_ns × Fin (rd_L + 1)
abbrev Half.sec (y : Half) : Sec := (y.1, y.2.1)
abbrev Half.gr (y : Half) := en_gr y.1 y.2
theorem Half.ok (y : Half) : type_of% ((nth% ok'.fin 4) _ y.1.2 _ y.2.2) := (nth% ok'.fin 4) _ y.1.2 _ y.2.2
theorem Half.probe (y : Half) (l : p < en_gk y.gr) : ∃ a : Σ z, St z, (rd_nc ≤ a.1 ∧ a.1 < en_na ∧ en_cg a.1 = y.gr) ∧ Red.sec a.2 = y.sec ∧ en_pn a.2.no = p := by
  obtain ⟨a, b, c, d, e, f⟩ := is_one (y.ok.2.2 p l)
  --> a : rd_nc ≤ en_pr (↑y.1) (↑y.2) p / 16;  b : en_pr (↑y.1) (↑y.2) p / 16 < en_na
  --> c : en_pr (↑y.1) (↑y.2) p % 16 < rd_sz (en_pr (↑y.1) (↑y.2) p / 16)
  --> d : rd_sp (en_pr (↑y.1) (↑y.2) p / 16) = ↑y.1;  e : en_ch (en_pr (↑y.1) (↑y.2) p) = ↑y.2 + 64
  --> f : en_pn (en_pr (↑y.1) (↑y.2) p) = p
  rw [en_ch] at e
  --> e : rd_chg (en_pr (↑y.1) (↑y.2) p / 16) (en_pr (↑y.1) (↑y.2) p % 16) = ↑y.2 + 64
  refine ⟨⟨_, _, _, ⟨if_neg a.not_gt, b⟩, c⟩, ⟨a, b, ?_⟩, ?_⟩ <;> simp [((nth% ok'.fin 5) _ b _ c).resolve_left a.not_gt, Red.sec, spin_eq, chg_eq, St.no, Nat.div_add_mod', d, e, f]

def share (r : ℕ) (j : Fin 4) (y : Half) : ℝ := en_gm y.gr * (sch r j y.sec / (y.1 + 1))
theorem sch_eq (y : Sec) : sch r j y = (y.1 + 1) * ∑ i : box X, ∑ e, Lm.ker Bm (sol j (lc_row 4 r)) y i e ^ 2 * rw' (lc_col 4 r) 0 y i * colW (W (lc_col 4 r)) y e := rfl
theorem sch_pos (y) : 0 ≤ sch r j y := by rw [sch_eq]; unfold rw' colW cgs W en_P; /-> ⊢ 0 ≤ (↑y.1 + 1) * ∑ i, ∑ e, Lm.ker Bm (sol j (lc_row 4 r)) y (↑i) e ^ 2 * (Real.exp (Real.log 2 * (↑(en_wk (lc_col 4 r) (St.no (↑i).2.2) (dg 0 (↑i).1 (↑i).2.1 (↑i).2.2 y)) / 256 - 512)) * ↑(cg (spin (↑i).2.2) y.1 (↑i).2.1)) * (Real.exp (Real.log 2 * (↑(en_wk (lc_col 4 r) (St.no (↑e).2.2) (dg 0 (↑e).1 (↑e).2.1 (↑e).2.2 y)) / 256 - 512)) / ↑(cg (spin (↑e).2.2) y.1 (↑e).2.1)) -/ positivity

theorem colW_le (g y) (e : box X) : colW (W g) y e ≤ wt 1 g e.1.2.1 e.1.2.2 (dg 0 e.1.1 e.1.2.1 e.1.2.2 y) ^ 2 := by
  obtain ⟨⟨k, f, a⟩, _⟩ := e
  --> k : ℕ;  f : Fin 3;  a : X;  property✝ : (k, f, a) ∈ Red.box X
  --> ⊢ colW (W g) y ⟨(k, f, a), property✝⟩ ≤ wt 1 g (↑⟨(k, f, a), property✝⟩).2.1 (↑⟨(k, f, a), property✝⟩).2.2 (dg 0 (↑⟨(k, f, a), property✝⟩).1 (↑⟨(k, f, a), property✝⟩).2.1 (↑⟨(k, f, a), property✝⟩).2.2 y) ^ 2
  simp only [colW, cgs, cg, wt, W, one_ne_zero, if_false]; split; swap; /-> h✝ : ¬ok (spin a) y.1 f  ⊢ en_P (en_wk g (St.no a) (dg 0 k f a y)) / ↑0 ≤ en_P ((131073 + en_wk g (St.no a) (dg 0 k f a y) - if ↑f = 1 then en_lsp (spin a) else 0) / 2) ^ 2 -/ simpa using sq_nonneg _
  --> h✝ : ok (spin a) y.1 f
  --> ⊢ en_P (en_wk g (St.no a) (dg 0 k f a y)) / ↑(if f = 1 then spin a + 1 else 1) ≤ en_P ((131073 + en_wk g (St.no a) (dg 0 k f a y) - if ↑f = 1 then en_lsp (spin a) else 0) / 2) ^ 2
  have : en_P (131072 + if f.1 = 1 then en_lsp (spin a) else 0) ≤ (if f = 1 then spin a + 1 else 1 : ℕ) := by
    fin_cases f <;> simp; /-> property✝ : (k, (fun i => i) ⟨1, ⋯⟩, a) ∈ Red.box X;  h✝ : ok (spin a) y.1 ((fun i => i) ⟨1, ⋯⟩)  ⊢ en_P (131072 + en_lsp (spin a)) ≤ ↑(spin a) + 1 -/ exact_mod_cast ((nth% ok'.op 5) (rd_sp a.cls) (by have := a.3.ok; omega)).2
  generalize en_wk .. = k, ite (f.1 = 1) _ 0 = l at this; have p := P_pos (131072 + l); have q := P_pos k; grw [← this]
  --> property✝ : (k✝, f, a) ∈ Red.box X;  l : ℕ
  --> this : en_P (131072 + l) ≤ ↑(if f = 1 then spin a + 1 else 1);  p : 0 < en_P (131072 + l)
  --> q : 0 < en_P k  ⊢ en_P k / en_P (131072 + l) ≤ en_P ((131073 + k - l) / 2) ^ 2
  have : 131072 + k ≤ 2 * ((131073 + k - l) / 2) + l := by omega
  generalize _ / 2 = h at this; rify at this
  --> h : ℕ;  this : 131072 + ↑k ≤ 2 * ↑h + ↑l  ⊢ en_P k / en_P (131072 + l) ≤ en_P h ^ 2
  simp only [P_eq, sq, ← Real.rpow_add two_pos, ← Real.rpow_sub two_pos]; gcongr 1; simp; push_cast; /-> ⊢ ↑k / 256 - 512 - ((131072 + ↑l) / 256 - 512) ≤ ↑h / 256 - 512 + (↑h / 256 - 512) -/ linarith only [this]

theorem pix_inj {z z' k k' f f' a a'} {y : St z} {y' : St z'} (h : pix k f a y = pix k' f' a' y') : (k, f, a) = (k', f', a') ∧ sec y = sec y' ∧ y.no = y'.no := by
  have d {z} (a : St z) (x : ℕ) := divmod x (a.4.trans_le a.3.ok.1)
  --> d : ∀ {z : ℕ} (a : St z) (x : ℕ), (x * 16 + a.pos) / 16 = x ∧ (x * 16 + a.pos) % 16 = a.pos
  have w {z} (y : St z) (a : X) (f : Fin 3) (k : ℕ) := @wd_eq _ _ k _ _ ⟨y.3.2.trans sizes.2.2.1, a.3.2.trans sizes.2.2.1, f.2.step, (0 : Fin 4).2⟩
  --> w : ∀ {z : ℕ} (y : St z) (a : X) (f : Fin 3) (k : ℕ), en_s (wd k y.cls a.cls ↑f ↑0) = k ∧ en_A (wd k y.cls a.cls ↑f ↑0) = y.cls ∧ en_B (wd k y.cls a.cls ↑f ↑0) = a.cls ∧ en_f (wd k y.cls a.cls ↑f ↑0) = ↑f ∧ en_j (wd k y.cls a.cls ↑f ↑0) = ↑0 ∧ wd k y.cls a.cls ↑f ↑0 % 16777216 = en_mk y.cls a.cls ↑f ↑0 ∧ wd k y.cls a.cls ↑f ↑0 % 16 = 4 * ↑f + ↑0
  have := congrArg (fun x => (x % 16, x / 16 % 16, [en_s, en_A, en_B, en_f].map (· (x / 16 / 16)))) h
  --> this : (pix k f a y % 16, pix k f a y / 16 % 16, List.map (fun x => x (pix k f a y / 16 / 16)) [en_s, en_A, en_B, en_f]) = (pix k' f' a' y' % 16, pix k' f' a' y' / 16 % 16, List.map (fun x => x (pix k' f' a' y' / 16 / 16)) [en_s, en_A, en_B, en_f])
  simp only [pix, d, List.map, w] at this; simp at this
  --> this : a.pos = a'.pos ∧ y.pos = y'.pos ∧ k = k' ∧ y.cls = y'.cls ∧ a.cls = a'.cls ∧ ↑f = ↑f'
  simp [St.ext_iff, Fin.ext_iff, sec, spin_eq, chg_eq, St.no, this]

theorem shares (hp : MC.Likely Eng.Num.Passes) (hr : r ≤ lc_nc 4) (j) : ∑ y, share r j y ≤ en_sk r j := by
  have hB := (((nth% ok'.fin 7) r (by omega)).2.2 j j.2).1
  --> hB : 0 < en_sk r ↑j
  obtain ⟨c1, c2, c3⟩ := nth% ok'.fin 3
  --> c1 : 1 < en_c;  c2 : en_c ≤ 1.18;  c3 : ∀ G < en_ngr, 2 ≤ en_gk G
  by_contra! h
  --> h : en_sk r ↑j < ∑ y, share r j y  ⊢ False
  obtain ⟨ν, hν, e⟩ : ∃ ν > 1, ∑ y, share r j y = ν ^ 2 * en_sk r j :=
    ⟨√((∑ y, share r j y) / en_sk r j), by simpa [Real.lt_sqrt, one_lt_div hB], by rw [Real.sq_sqrt (div_pos (hB.trans h) hB).le, div_mul_cancel₀ _ hB.ne']⟩
  let Y (G : Fin en_ngr) := {y : Half // ⟨y.gr, y.ok.1⟩ = G}
  have gr {G} (y : Y G) : y.1.gr = G := congrArg Fin.val y.2
  choose a a1 a2 a3 using fun G (y : Y G) (p : Fin (en_gk G)) => y.1.probe (p := p) (by simp [gr])
  --> a : (G : Fin en_ngr) → Y G → Fin (en_gk ↑G) → (z : ℕ) × St z
  --> a1 : ∀ (G : Fin en_ngr) (y : Y G) (p : Fin (en_gk ↑G)), rd_nc ≤ (a G y p).fst ∧ (a G y p).fst < en_na ∧ en_cg (a G y p).fst = (↑y).gr
  --> a2 : ∀ (G : Fin en_ngr) (y : Y G) (p : Fin (en_gk ↑G)), sec (a G y p).snd = (↑y).sec
  --> a3 : ∀ (G : Fin en_ngr) (y : Y G) (p : Fin (en_gk ↑G)), en_pn (a G y p).snd.no = ↑p
  have := Sketch.bound (k := fun G : Fin en_ngr => en_gk G) (B := 0.999) (fun G (i e : Y G × box X) => if i.1 = e.1 then √(en_gm G / (ν * en_sk r j)) *
    (√(rw' (lc_col 4 r) 0 i.1.1.sec i.2) * (Lm.ker Bm (sol j (lc_row 4 r)) i.1.1.sec i.2 e.2 * wt 1 (lc_col 4 r) e.2.1.2.1 e.2.1.2.2 (dg 0 e.2.1.1 e.2.1.2.1 e.2.1.2.2 i.1.1.sec))) else 0)
    ⟨c1, c2⟩ (fun G => c3 G G.2) (by norm_num) (ix := fun ⟨G, p, y, e⟩ => pix e.1.1 e.1.2.1 e.1.2.2 (a G y p).2) ?_ (hp.mono fun d h => ?_)
  --> this : 0.999 * ∑ g, ∑ i, ∑ j_1, (if i.1 = j_1.1 then √(↑(en_gm ↑g) / (ν * en_sk r ↑j)) * (√(rw' (lc_col 4 r) 0 (↑i.1).sec ↑i.2) * (Lm.ker Bm (sol j (lc_row 4 r)) (↑i.1).sec (↑i.2) j_1.2 * wt 1 (lc_col 4 r) (↑j_1.2).2.1 (↑j_1.2).2.2 (dg 0 (↑j_1.2).1 (↑j_1.2).2.1 (↑j_1.2).2.2 (↑i.1).sec))) else 0) ^ 2 ≤ 0.999
  · refine hν.not_ge (le_trans ?_ ((mul_le_iff_le_one_right (by norm_num)).1 this))
    --> ⊢ ν ≤ ∑ g, ∑ i, ∑ j_1, (if i.1 = j_1.1 then √(↑(en_gm ↑g) / (ν * en_sk r ↑j)) * (√(rw' (lc_col 4 r) 0 (↑i.1).sec ↑i.2) * (Lm.ker Bm (sol j (lc_row 4 r)) (↑i.1).sec (↑i.2) j_1.2 * wt 1 (lc_col 4 r) (↑j_1.2).2.1 (↑j_1.2).2.2 (dg 0 (↑j_1.2).1 (↑j_1.2).2.1 (↑j_1.2).2.2 (↑i.1).sec))) else 0) ^ 2
    trans (∑ y, share r j y) / (ν * en_sk r j); rw [e]; field_simp; rfl
    --> ⊢ (∑ y, share r j y) / (ν * en_sk r ↑j) ≤ …
    rw [sum_div, ← Fintype.sum_fiberwise fun y : Half => (⟨_, y.ok.1⟩ : Fin _)]; gcongr with G
    --> G : Fin en_ngr;  a✝ : G ∈ univ
    --> ⊢ ∑ i, share r j ↑i / (ν * en_sk r ↑j) ≤ ∑ i, ∑ j_1, (if i.1 = j_1.1 then √(↑(en_gm ↑G) / (ν * en_sk r ↑j)) * … else 0) ^ 2
    rw [Fintype.sum_prod_type]; gcongr with y
    --> y : { i // ⟨en_gr ↑i.1 ↑i.2, ⋯⟩ = G };  a✝ : y ∈ univ
    --> ⊢ share r j ↑y / (ν * en_sk r ↑j) ≤ ∑ y_1, ∑ j_1, (if (y, y_1).1 = j_1.1 then √(↑(en_gm ↑G) / (ν * en_sk r ↑j)) * (√(rw' (lc_col 4 r) 0 (↑(y, y_1).1).sec ↑(y, y_1).2) * (Lm.ker Bm (sol j (lc_row 4 r)) (↑(y, y_1).1).sec (↑(y, y_1).2) j_1.2 * wt 1 (lc_col 4 r) (↑j_1.2).2.1 (↑j_1.2).2.2 (dg 0 (↑j_1.2).1 (↑j_1.2).2.1 (↑j_1.2).2.2 (↑(y, y_1).1).sec))) else 0) ^ 2
    simp only [Fintype.sum_prod_type_right, ite_pow, zero_pow two_ne_zero, sum_ite_eq, mem_univ, if_true, share, sch_eq, mul_pow, Real.sq_sqrt (rw_pos ..), ← mul_sum _ _ (√_ ^ 2), gr]
    rw [Real.sq_sqrt (by positivity), mul_div_cancel_left₀ _ (by positivity), mul_div_right_comm]; gcongr _ * ∑ i, ∑ e, ?_ with i
    --> i : ↥(Red.box X);  a✝¹ : i ∈ univ;  e : ↥(Red.box X);  a✝ : e ∈ univ
    --> ⊢ Lm.ker Bm (sol j (lc_row 4 r)) (↑y).sec (↑i) e ^ 2 * rw' (lc_col 4 r) 0 (↑y).sec ↑i * colW (W (lc_col 4 r)) (↑y).sec e ≤ rw' (lc_col 4 r) 0 (↑y).sec ↑i * (Lm.ker Bm (sol j (lc_row 4 r)) (↑y).sec (↑i) e ^ 2 * wt 1 (lc_col 4 r) (↑e).2.1 (↑e).2.2 (dg 0 (↑e).1 (↑e).2.1 (↑e).2.2 (↑y).sec) ^ 2)
    have := @rw_pos (lc_col 4 r) 0 y.1.sec i; grw [colW_le]; /-> this : 0 ≤ rw' (lc_col 4 r) 0 (↑y).sec ↑i  ⊢ … * … ≤ rw' (lc_col 4 r) 0 (↑y).sec ↑i * (Lm.ker Bm (sol j (lc_row 4 r)) (↑y).sec (↑i) e ^ 2 * wt 1 (lc_col 4 r) (↑e).2.1 (↑e).2.2 (dg 0 (↑e).1 (↑e).2.1 (↑e).2.2 (↑y).sec) ^ 2) -/ linarith only
  --> ⊢ Function.Injective fun x => match x with | ⟨G, (p, y, e)⟩ => pix (↑e).1 (↑e).2.1 (↑e).2.2 (a G y p).snd
  · rintro ⟨G, p, y, e⟩ ⟨G', p', y', e'⟩ h
    --> G : Fin en_ngr;  p : Fin (en_gk ↑G);  y : Y G;  e : ↥(Red.box X);  G' : Fin en_ngr
    --> p' : Fin (en_gk ↑G');  y' : Y G';  e' : ↥(Red.box X)
    --> h : (fun x => match x with | ⟨G, (p, y, e)⟩ => pix (↑e).1 (↑e).2.1 (↑e).2.2 (a G y p).snd) ⟨G, (p, y, e)⟩ = (fun x => match x with | ⟨G, (p, y, e)⟩ => pix (↑e).1 (↑e).2.1 (↑e).2.2 (a G y p).snd) ⟨G', (p', y', e')⟩
    --> ⊢ ⟨G, (p, y, e)⟩ = ⟨G', (p', y', e')⟩
    obtain ⟨x, u, v⟩ := pix_inj h; simp only [a2] at u; replace v := congrArg en_pn v; simp only [a3] at v
    --> x : ((↑e).1, (↑e).2.1, (↑e).2.2) = ((↑e').1, (↑e').2.1, (↑e').2.2);  u : (↑y).sec = (↑y').sec
    --> v : ↑p = ↑p'
    replace u : y.1 = y'.1 := by simpa [Prod.ext_iff, Fin.ext_iff] using u
    obtain rfl : G = G' := Fin.ext (by rw [← gr y, u, gr])
    --> ⊢ ⟨G, (p, y, e)⟩ = ⟨G, (p', y', e')⟩
    rw [Subtype.ext x, Subtype.ext u, Fin.ext v]
  --> d : Chance.Draw;  h : Num.Passes d  ⊢ (long)
  obtain ⟨l, k⟩ := is_one (h.1 r (by omega)) j j.2
  --> l : ∀ A < en_na, (fun A => if A < rd_nc then 0 else eg_sk d r A) A / 65536 ^ ↑j % 65536 < 65535
  --> k : ∀ G < en_ngr, en_c * ∑ h ∈ range en_ngr, (fun j G => (∑ A ∈ range en_na, if en_cg A = G then tm_mag ((fun A => if A < rd_nc then 0 else eg_sk d r A) A / 65536 ^ j % 65536) else 0) / ↑(en_gk G)) (↑j) h + sk_cap en_c (en_gk G) * (fun j G => (∑ A ∈ range en_na, if en_cg A = G then tm_mag ((fun A => if A < rd_nc then 0 else eg_sk d r A) A / 65536 ^ j % 65536) else 0) / ↑(en_gk G)) (↑j) G ≤ 0.999
  --> ⊢ (long)
  simp only [sum_range (n := en_ngr)] at k; refine ⟨_, fun G => ⟨?_, k G G.2⟩⟩
  --> k : ∀ G < en_ngr, en_c * ∑ i, (∑ x ∈ range en_na, if en_cg x = ↑i then tm_mag ((if x < rd_nc then 0 else eg_sk d r x) / 65536 ^ ↑j % 65536) else 0) / ↑(en_gk ↑i) + sk_cap en_c (en_gk G) * ((∑ x ∈ range en_na, if en_cg x = G then tm_mag ((if x < rd_nc then 0 else eg_sk d r x) / 65536 ^ ↑j % 65536) else 0) / ↑(en_gk G)) ≤ 0.999
  --> G : Fin en_ngr  ⊢ (long)
  have := c3 G G.2
  --> this : 2 ≤ en_gk ↑G  ⊢ (long)
  simp only [Fintype.sum_prod_type_right, ite_mul, zero_mul, sum_ite_eq, mem_univ, if_true, mul_assoc, ← mul_sum, mul_pow √(_ / _), Nat.cast_ofNat]
  rw [mul_div_cancel₀ _ (by positivity), Real.sq_sqrt (by positivity), ← sum_filter]
  let T := ((range en_na).filter (en_cg · = G)).filter (rd_nc ≤ ·)
  trans en_gm G / (ν * en_sk r j) * ∑ z ∈ T, nrm (lc_col 4 r) 0 (Lm.twice Bm (sol j (lc_row 4 r)) (probe (z := z) (lc_col 4 r) d)) ^ 2
  · gcongr _ * ?_; simp only [nrm, l2_sq, Fintype.sum_prod_type, sum_comm (γ := box X) (α := Y G)]; rw [sum_sigma' T, ← sum_product']
    refine le_trans ?_ (sum_le_sum_of_subset_of_nonneg (s := image (fun x => a G x.2 x.1) (univ ×ˢ univ)) (by simp [image_subset_iff, T, a1, gr]) fun _ _ _ => by positivity)
    rw [sum_image fun x _ y _ h => by simpa [a2, a3, Prod.ext_iff, Subtype.ext_iff, Y, Fin.ext_iff] using congrArg (fun a => (en_pn a.2.no, sec a.2)) h]
    simp only [Lm.twice_eq, probe, a2, le_rfl]
  --> ⊢ ↑(en_gm ↑G) / (ν * en_sk r ↑j) * ∑ z ∈ T, nrm (lc_col 4 r) 0 (Lm.twice Bm (sol j (lc_row 4 r)) (probe (lc_col 4 r) d)) ^ 2 ≤ 4398046511103 * ∑ a ∈ range en_na with en_cg a = ↑G, tm_mag ((if a < rd_nc then 0 else eg_sk d r a) / 65536 ^ ↑j % 65536)
  grw [← sum_le_sum_of_subset_of_nonneg (filter_subset _ _ : T ⊆ _) fun _ _ _ => tm_mag_pos _, mul_sum, mul_sum]; gcongr ∑ z ∈ T, ?_ with z hz
  --> z : ℕ;  hz : z ∈ T
  --> ⊢ ↑(en_gm ↑G) / (ν * en_sk r ↑j) * … ≤ 4398046511103 * tm_mag ((if z < rd_nc then 0 else eg_sk d r z) / 65536 ^ ↑j % 65536)
  simp only [T, mem_filter, mem_range] at hz
  --> hz : (z < en_na ∧ en_cg z = ↑G) ∧ rd_nc ≤ z
  obtain g | g := (en_gm G).eq_zero_or_pos; /-> g : en_gm ↑G = 0 -/ simp [g, tm_mag_pos]
  --> g : en_gm ↑G > 0
  have z0 := (sizes.1.trans_le hz.2).ne'
  --> z0 : z ≠ 0
  grw [task ⟨if_neg hz.2.not_gt, hz.1.1⟩ z0 hr (by simp only [hz.2.not_gt, if_false]) (l z hz.1.1) hν.le (b := en_sk r j / en_gm G) (by rw [hz.1.2]) (by positivity)]
  --> ⊢ ↑(en_gm ↑G) / (ν * en_sk r ↑j) * (ν * (tm_mag ((fun A => if A < rd_nc then 0 else eg_sk d r A) z / 65536 ^ ↑j % 65536) * (4398046511103 * (en_sk r ↑j / ↑(en_gm ↑G))))) ≤ …
  · field_simp; /-> ⊢ … ≤ tm_mag ((if z < rd_nc then 0 else eg_sk d r z) / 65536 ^ ↑j % 65536) -/ rfl
  --> ⊢ ∀ (y : St z), √(sch r j (sec y) / (↑(spin y) + 1)) ≤ ν * √(en_sk r ↑j / ↑(en_gm ↑G))
  intro y
  --> y : St z
  obtain ⟨n, c⟩ := (ite_eq_iff.1 y.3.1).resolve_left (z0 ·.2.symm)
  --> n : ¬y.cls < rd_nc;  c : y.cls = z
  obtain ⟨p, q, s, t⟩ := ((nth% ok'.fin 5) _ y.3.2 _ y.4).resolve_left n
  --> p : rd_sp y.cls < rd_ns;  q : 64 ≤ rd_chg y.cls y.pos;  s : rd_chg y.cls y.pos - 64 ≤ rd_L
  --> t : en_cg y.cls = en_gr (rd_sp y.cls) (rd_chg y.cls y.pos - 64)
  have := single_le_sum (f := share r j) (fun y _ => by unfold share; positivity [@sch_pos _ r j y.sec]) (mem_univ (⟨_, p⟩, ⟨_, Nat.lt_succ_of_le s⟩))
  --> this : share r j (⟨rd_sp y.cls, p⟩, ⟨rd_chg y.cls y.pos - 64, ⋯⟩) ≤ ∑ x, share r j x
  rw [Real.sqrt_le_left (by positivity), mul_pow, Real.sq_sqrt (by positivity), mul_div, le_div_iff₀' (by positivity), ← e, ← hz.1.2, ← congrArg en_cg c, t]
  --> ⊢ ↑(en_gm (en_gr (rd_sp y.cls) (rd_chg y.cls y.pos - 64))) * (sch r j (sec y) / (↑(spin y) + 1)) ≤ ∑ y, share r j y
  simpa only [share, Half.sec, Nat.cast_sub q] using! this

theorem sketch (G : Gs) (hp : MC.Likely Eng.Num.Passes) (r) (hr : r ≤ lc_nc 4) (j) : secs (S.low.schatten Bm (solo j (lc_row 4 r)) (ww (lc_col 4 r))) ≤ rd_sk r j := by
  obtain ⟨g, h, e⟩ := (nth% ok'.fin 7) r (by omega)
  --> g : en_fits (lc_row 4 r) = 1;  h : en_fits (lc_col 4 r) = 1
  --> e : ∀ j < 4, 0 < en_sk r j ∧ (√√((en_sk r j + en_sk r (en_sw j)) / 2) + √√(el_low r j)) ^ 4 ≤ rd_sk r j
  replace g := (is_one g).1; replace h := (is_one h).1; replace e := (e j j.2).2
  --> g : lc_row 4 r < en_ng;  h : lc_col 4 r < en_ng
  --> e : (√√((en_sk r ↑j + en_sk r (en_sw ↑j)) / 2) + √√(el_low r ↑j)) ^ 4 ≤ rd_sk r ↑j
  have m (n q) : sch r j (n, -q) = sch r (sw j) (n, q) := by
    refine (Lm.schatten_mir _ _ adj_Bm bar_bar bar_eq eps_sq fun t => ?_).trans ?_
    --> t : ℕ
    --> ⊢ ∀ M ∈ [Bm t, Lm.V t, Lm.Ci], ∀ (f : Fin 3) (a b : X), M f (bar a) (bar b) = (eps a * eps b) • swp (M f a b)
    · have d (s) : Mir (neutral (dec s)) := mask_eq.2.1 ▸ (sym_mir slots).mask 2
      simp only [List.forall_mem_cons]; /-> ⊢ (∀ (f : Fin 3) (a b : X), Bm t f (bar a) (bar b) = (eps a * eps b) • swp (Bm t f a b)) ∧ (∀ (f : Fin 3) (a b : X), Vm t f (bar a) (bar b) = (eps a * eps b) • swp (Vm t f a b)) ∧ (∀ (f : Fin 3) (a b : X), S.Ci f (bar a) (bar b) = (eps a * eps b) • swp (S.Ci f a b)) ∧ ∀ x ∈ [], ∀ (f : Fin 3) (a b : X), x f (bar a) (bar b) = (eps a * eps b) • swp (x f a b) -/ refine ⟨(sym_mir slots).sL, (sym_mir slots).tr.sL, (d _).sL, by simp⟩
    --> ⊢ Lm.schatten Bm (fun j_1 a => sol j (lc_row 4 r) (![0, 2, 1, 3] j_1) (bar a)) (W (lc_col 4 r) ∘ bar) (n, q) = sch r (sw j) (n, q)
    unfold sch sol; /-> ⊢ Lm.schatten Bm (fun j_1 a d => if ![0, 2, 1, 3] j_1 = j then W (lc_row 4 r) (bar a) d else 0) (W (lc_col 4 r) ∘ bar) (n, q) = Lm.schatten Bm (fun i a d => if i = sw j then W (lc_row 4 r) a d else 0) (W (lc_col 4 r)) (n, q) -/ simp only [W_bar g, Function.comp_def, W_bar h, (by decide : ∀ i j, ![0, 2, 1, 3] i = j ↔ i = sw j)]
  refine (low_add G hr g h ?_).trans e; trans secs (sch r j)
  --> ⊢ secs (Lm.schatten Bm (solo j (lc_row 4 r)) (ww (lc_col 4 r))) ≤ secs (sch r j)
  · unfold secs; gcongr
    --> n : ℕ;  a✝¹ : n ∈ range rd_ns;  l : ℕ;  a✝ : l ∈ range (2 * rd_L + 1)
    --> ⊢ Lm.schatten Bm (solo j (lc_row 4 r)) (ww (lc_col 4 r)) (n, ↑l - ↑rd_L) ≤ sch r j (n, ↑l - ↑rd_L)
    grw [Lm.schatten_mono adj_Bm (fun _ _ _ => ite_nonneg (sq_nonneg _) le_rfl) (fun _ _ => sq_nonneg _) (c := 1) (v := ww _) (w' := sol j _) (w := solo _ _)
      (fun _ _ _ => by rw [one_mul]; exact ite_le_ite _ (ww_le g ..) le_rfl) (ww_le h)]; /-> ⊢ 1 ^ 2 * Lm.schatten Bm (sol j (lc_row 4 r)) (W (lc_col 4 r)) (n, ↑l - ↑rd_L) ≤ sch r j (n, ↑l - ↑rd_L) -/ simp [sch]
  --> ⊢ secs (sch r j) ≤ (en_sk r ↑j + en_sk r (en_sw ↑j)) / 2
  grw [sw_eq.1, ← shares hp hr, ← shares hp hr, ← sum_add_distrib, sum_div, secs, Fintype.sum_prod_type, sum_range]; gcongr with n
  --> n : Fin rd_ns;  a✝ : n ∈ univ
  --> ⊢ ∑ l ∈ range (2 * rd_L + 1), sch r j (↑n, ↑l - ↑rd_L) ≤ ∑ y, (share r j (n, y) + share r (sw j) (n, y)) / 2
  have k (F : ℤ → ℝ) (L : ℕ) : ∑ l ∈ range (2 * L + 1), F (l - L) = ∑ l ∈ range (L + 1), (if l = 0 then 1 else 2 : ℕ) * (F l + F (-l)) / 2 := by
    induction L with
    --> ⊢ ∑ l ∈ range (2 * 0 + 1), F (↑l - ↑0) = ∑ l ∈ range (0 + 1), ↑(if l = 0 then 1 else 2) * (F ↑l + F (-↑l)) / 2
    | zero => simp
    --> ih : ∑ l ∈ range (2 * L + 1), F (↑l - ↑L) = ∑ l ∈ range (L + 1), ↑(if l = 0 then 1 else 2) * (F ↑l + F (-↑l)) / 2
    --> ⊢ ∑ l ∈ range (2 * (L + 1) + 1), F (↑l - ↑(L + 1)) = ∑ l ∈ range (L + 1 + 1), …
    | succ L ih => rw [sum_range_succ _ (L + 1), ← ih, sum_range_succ, mul_add, sum_range_succ']; simp; rw [add_assoc, add_comm (F _)]; congr 3; /-> ⊢ 2 * ↑L + 2 - (↑L + 1) = ↑L + 1 -/ ring
  rw [k fun l => sch r j (n, l), sum_range]; gcongr with l
  --> l : Fin (rd_L + 1);  a✝ : l ∈ univ
  --> ⊢ ↑(if ↑l = 0 then 1 else 2) * (sch r j (↑n, ↑↑l) + sch r j (↑n, -↑↑l)) ≤ share r j (n, l) + share r (sw j) (n, l)
  unfold share; have := @sch_pos _ r j (n, l.1); have := @sch_pos _ r (sw j) (n, l.1)
  --> this✝ : 0 ≤ sch r j (↑n, ↑↑l);  this : 0 ≤ sch r (sw j) (↑n, ↑↑l)
  --> ⊢ … ≤ ↑(en_gm (Half.gr (n, l))) * (sch r j (Half.sec (n, l)) / (↑↑(n, l).1 + 1)) + ↑(en_gm (Half.gr (n, l))) * (sch r (sw j) (Half.sec (n, l)) / (↑↑(n, l).1 + 1))
  grw [← (Half.ok (n, l)).2.1, m, Nat.cast_mul, Nat.cast_succ]; field_simp; /-> ⊢ sch r j (↑n, ↑↑l) + sch r (sw j) (↑n, ↑↑l) ≤ sch r j (↑n, ↑↑l) + sch r (sw j) (↑n, ↑↑l) -/ rfl

theorem grams (H : Gm.Num.Facts) : Gs := ⟨Gm.grams H three_pos (fun _ => S.adjCi) (by simpa using! isR.2 1),
  Gm.grams H (op := 1) slots (fun _ => S.adjC) (by simpa using! isR.2 0), Gm.grams H (op := 2) slots S.adjF (by simpa using isR.1)⟩
theorem cert (H : Gm.Num.Facts) (hp : MC.Likely Eng.Num.Passes) (rad : rd_rad = eg_rad) (fro : rd_fro = eg_fro) (dec : rd_dec = eg_dec) (str : rd_str = eg_str) : Cert S Bm where
  dec := (decay dec).1
  size := (decay dec).2
  d3 o l := by interval_cases o <;> exact Sums.Fro fro (by simp) (sums 0 slots)
  d2 := Sums.Fro fro (by simp) (sums 1 slots)
  xi := Sums.Fro fro (by simp) (sums 2 slots)
  inv := Sums.Fro fro (by simp) sums_inv
  gJ := (grams H).1
  gC := (grams H).2
  gF := (grams H).3
  str := str ▸ strs
  adj := adj_Bm
  rad := rad_Bm rad
  sk := sketch (grams H) hp

end
end Eng
end

section -- Ga.Grid
/-! Chains of tensors whose horizontal legs are any Fock space. -/
namespace Ap.Ga
noncomputable section
open Finset Real Trap Matrix
open Ch (flp hrow)
set_option maxHeartbeats 200000

variable {I H ι κ : Type} [Fintype ι] [DecidableEq ι] [Fintype κ] [DecidableEq κ] (E : Alg I ι) (F : Alg H κ) (s σ : Bool) (α β w : ℝ) {L N : ℕ}

def Good (T : Set Lab → Ch.Ten I H) : Prop := ∃ b > 0, Dom (fun z : I × H × H × I => α * E.deg z.1 + β * F.deg z.2.1 -
  b * (E.deg z.1 + F.deg z.2.1 + F.deg z.2.2.1 + E.deg z.2.2.2)) fun S z => T S z.1 z.2.1 z.2.2.1 z.2.2.2
def WardG (T : Ch.Ten I H) (wu : ι → Kind → ℝ) (wl wr : κ → Kind → ℝ) (wd : ι → Kind → ℝ) : Prop := ∀ u l r d,
  gen (!σ) * (E.act s wu (T · l r d) u + E.p s u • F.act s wr (T u l · d) r -
    F.tact s wl (T u · r d) l - F.p s l • E.tact s wd (T u l r) d) = tw s σ α w (T u l r d)
def EvenG (T : Ch.Ten I H) : Prop := ∀ u l r d, (E.odd u ^^ F.odd r) ≠ (F.odd l ^^ E.odd d) → T u l r d = 0
def back (w : ι → Kind → ℝ) (i : ι) (k : Kind) : ℝ := -w i (adj k)
def dia (T : Ch.Ten I H) (x y : I × H) : Jet := eps (F.odd y.2 && E.odd y.1) • T x.1 y.2 x.2 y.1
abbrev Alg.both := E.prod F (.refl _) (.refl _)

variable {E F s σ α β w}

theorem Good.flp {T} (h : Good E F α β T) : Good F E β α (flp <| T ·) :=
  h.imp fun _ => .imp id fun h => h.comp (fun z : _ × _ × _ × _ => (z.2.1, z.1, z.2.2.2, z.2.2.1)) fun _ => by linarith
theorem EvenG.flp {T} (h : EvenG E F T) : EvenG F E (flp T) := fun _ _ _ _ k => h _ _ _ _ k.symm
theorem ward_flp {T wu wl wr wd} : WardG F E s σ α w (flp T) (back wl) (back wu) (back wd) (back wr) ↔ WardG E F s σ α w T wu wl wr wd := by
  refine forall_comm.trans (forall₂_congr fun _ _ => forall_comm.trans (forall₂_congr fun _ _ => Eq.congr_left ?_))
  --> x✝³ : I;  x✝² x✝¹ : H;  x✝ : I  ⊢ (long)
  simp only [flp, Alg.act, back, adj, Bool.not_not, neg_smul, sum_neg_distrib, smul_neg]; ring

theorem WardG.dia {T wu wl wr wd} (h : WardG E F s σ α w T wu wl wr wd) :
    Ward2 (E.both F) s σ α w (dia E F T) (Sum.elim wu wr) (Sum.elim wd wl) := fun (u, r) (d, l) => by
  --> ⊢ (gen !σ) * ((E.both F).act s (wu ⊕ᵥ wr) (fun x => Ga.dia E F T x (d, l)) (u, r) - (E.both F).tact s (wd ⊕ᵥ wl) (Ga.dia E F T (u, r)) (d, l)) = (tw s σ α w) (Ga.dia E F T (u, r) (d, l))
  have e (w f x y) : (E.both F).act s w f (x, y) = _ := E.act_prod (M := Jet) F s x (.refl _) _ w f y
  --> e : ∀ (w : ι ⊕ κ → Kind → ℝ) (f : I × H → Jet) (x : I) (y : H), (E.both F).act s w f (x, y) = E.act s (fun i => w ((Equiv.refl (ι ⊕ κ)) (Sum.inl i))) (fun x => f ((Equiv.refl (I × H)) (x, y))) x + E.p s x • F.act s (fun i => w ((Equiv.refl (ι ⊕ κ)) (Sum.inr i))) (fun y => f ((Equiv.refl (I × H)) (x, y))) y
  rw [Alg.tact, e, e]
  simp only [Ga.dia, Equiv.refl_apply, map_smul, ← h u l r d, Alg.act_smul, Sum.elim_inl, Sum.elim_inr]
  rw [E.act_congr (x := d) (g := fun y => (eps (F.odd l && E.odd d) * F.p s l) • T u l r y) fun y e => by rw [e, eps_and, mul_comm, Bool.and_comm _ s],
    F.act_congr (x := l) (g := fun y => E.p s d • eps (F.odd l && E.odd d) • T u y r d) fun y e => by rw [e, Bool.and_xor_distrib_right, eps_xor, mul_smul]]
  simp only [Alg.act_smul, smul_smul (E.p s d) (E.p s d), eps_self, one_smul]
  simp only [Algebra.smul_def, map_mul]; ring

theorem Good.pair {T T' β} (h : Good leg F α β T) (k : ∀ β > 0, Good E F α β T') (x u l r y d) : Pair F (T .univ x l · y) (T' .univ u · r d) := by
  obtain ⟨b, hb, h⟩ := h
  --> b : ℝ;  hb : b > 0
  --> h : Dom (fun z => α * ↑(leg.deg z.1) + β * ↑(F.deg z.2.1) - b * (↑(leg.deg z.1) + ↑(F.deg z.2.1) + ↑(F.deg z.2.2.1) + ↑(leg.deg z.2.2.2))) fun S z => T S z.1 z.2.1 z.2.2.1 z.2.2.2
  obtain ⟨c, hc, k⟩ := k b hb
  --> c : ℝ;  hc : c > 0
  --> k : Dom (fun z => α * ↑(E.deg z.1) + b * ↑(F.deg z.2.1) - c * (↑(E.deg z.1) + ↑(F.deg z.2.1) + ↑(F.deg z.2.2.1) + ↑(E.deg z.2.2.2))) fun S z => T' S z.1 z.2.1 z.2.2.1 z.2.2.2
  exact ⟨-b, b - c, by linarith, h.slice (x, l, ·, y) ((α - b) * leg.deg x + (β - b) * F.deg l - b * leg.deg y) fun _ => by linarith,
    k.slice (u, ·, r, d) ((α - c) * E.deg u - c * (F.deg r + E.deg d)) fun _ => by linarith⟩

variable [DecidableEq H]

def gch (χ : H → Jet) : ∀ {L}, (Fin L → Ch.Ten Lab H) → Ch.Ten (Fin L → Lab) H
  | 0, _, _, l, r, _ => if l = r then 1 else 0
  | _ + 1, T, u, l, r, d => ∑' m, χ m * (T 0 (u 0) l m (d 0) * gch χ (T ·.succ) (Fin.tail u) m r (Fin.tail d))

theorem gch_good {χ} (hχ : Dom 0 χ) {T : Fin L → _} (h : ∀ i, ∀ β > 0, Good leg F α β (T i)) (k : 0 < β ∨ L ≠ 0 ∧ ∀ i, Good leg F α β (T i)) :
    Good (row L) F α β fun S => gch (χ S) (T · S) := by
  induction L generalizing β with simp only [Good, gch]
  --> T : Fin 0 → Set Lab → Ch.Ten Lab H;  h : ∀ (i : Fin 0), ∀ β > 0, Good leg F α β (T i)
  --> k : 0 < β ∨ 0 ≠ 0 ∧ ∀ (i : Fin 0), Good leg F α β (T i)
  --> ⊢ ∃ b > 0, Dom (fun z => α * ↑((row 0).deg z.1) + β * ↑(F.deg z.2.1) - b * (↑((row 0).deg z.1) + ↑(F.deg z.2.1) + ↑(F.deg z.2.2.1) + ↑((row 0).deg z.2.2.2))) fun S z => if z.2.1 = z.2.2.1 then 1 else 0
  | zero => exact ⟨_, half_pos (k.resolve_right (·.1 rfl)), Bd.dom (bd_iff.2 ⟨1, fun _ => by split <;> simp [jet_norm, exp_nonneg, *]; /-> x✝ : (Fin 0 → Lab) × H × H × (Fin 0 → Lab);  h✝ : x✝.2.1 = x✝.2.2.1  ⊢ β / 2 * (↑(F.deg x✝.2.2.1) + ↑(F.deg x✝.2.2.1)) ≤ β * ↑(F.deg x✝.2.2.1) -/ linarith⟩)⟩
  | succ L ih =>
    --> ih : ∀ {β : ℝ} {T : Fin L → Set Lab → Ch.Ten Lab H}, (∀ (i : Fin L), ∀ β > 0, Good leg F α β (T i)) → (0 < β ∨ L ≠ 0 ∧ ∀ (i : Fin L), Good leg F α β (T i)) → Good (row L) F α β fun S => gch (χ S) fun x => T x S
    --> T : Fin (L + 1) → Set Lab → Ch.Ten Lab H;  h : ∀ (i : Fin (L + 1)), ∀ β > 0, Good leg F α β (T i)
    --> k : 0 < β ∨ L + 1 ≠ 0 ∧ ∀ (i : Fin (L + 1)), Good leg F α β (T i)
    --> ⊢ ∃ b > 0, Dom (fun z => α * ↑((row (L + 1)).deg z.1) + β * ↑(F.deg z.2.1) - b * (↑((row (L + 1)).deg z.1) + ↑(F.deg z.2.1) + ↑(F.deg z.2.2.1) + ↑((row (L + 1)).deg z.2.2.2))) fun S z => ∑' (m : H), χ S m * (T 0 S (z.1 0) z.2.1 m (z.2.2.2 0) * gch (χ S) (fun x => T x.succ S) (Fin.tail z.1) m z.2.2.1 (Fin.tail z.2.2.2))
    obtain ⟨b, hb, k⟩ := k.elim (h 0 β) (·.2 0)
    --> b : ℝ;  hb : b > 0
    --> k : Dom (fun z => α * ↑(leg.deg z.1) + β * ↑(F.deg z.2.1) - b * (↑(leg.deg z.1) + ↑(F.deg z.2.1) + ↑(F.deg z.2.2.1) + ↑(leg.deg z.2.2.2))) fun S z => T 0 S z.1 z.2.1 z.2.2.1 z.2.2.2
    obtain ⟨c, hc, h⟩ := ih (h ·.succ) (.inl hb)
    --> c : ℝ;  hc : c > 0
    --> h : Dom (fun z => α * ↑((row L).deg z.1) + b * ↑(F.deg z.2.1) - c * (↑((row L).deg z.1) + ↑(F.deg z.2.1) + ↑(F.deg z.2.2.1) + ↑((row L).deg z.2.2.2))) fun S z => (fun S => gch (χ S) fun x => T x.succ S) S z.1 z.2.1 z.2.2.1 z.2.2.2
    refine ⟨_, lt_min hb hc, ?_⟩
    --> ⊢ Dom (fun z => … - min b c * …) …
    have := ((k.comp Prod.fst fun _ => le_rfl).mul (h.comp Prod.snd fun _ => le_rfl)).comp
      (fun z : ((Fin (L + 1) → Lab) × H × H × (Fin (L + 1) → Lab)) × H =>
        ((z.1.1 0, z.1.2.1, z.2, z.1.2.2.2 0), Fin.tail z.1.1, z.2, z.1.2.2.1, Fin.tail z.1.2.2.2)) fun _ => le_rfl
    refine hχ.tsum F _ hc (this.mono fun ((u, l, r, d), m) => ?_)
    --> x✝ : ((Fin (L + 1) → Lab) × H × H × (Fin (L + 1) → Lab)) × H;  u : Fin (L + 1) → Lab;  l r : H
    --> d : Fin (L + 1) → Lab;  m : H  ⊢ (long)
    simp only [Pi.add_apply, row_succ, Nat.cast_add]
    linear_combination (leg.deg (u 0) + F.deg l + leg.deg (d 0)) * min_le_left b c + ((row L).deg (Fin.tail u) + F.deg r + (row L).deg (Fin.tail d)) * min_le_right b c

theorem gch_box {X Ω : Type} [Fintype X] [DecidableEq X] [Fintype Ω] {χ} {e : X → H} (he : e.Injective)
    (hχ : ∀ f : H → Jet, ∑' m, χ m * f m = ∑ m, f (e m)) {A : Ch.Ten (Leg N) X} {p : Ω → ℝ} (T : Ω → Ch.Ten Lab H)
    (h : ∀ u l r d, A u l r d = ∑ η, p η • T η (lab u) (e l) (e r) (lab d)) (u l r d) :
    hrow A L u l r d = ∑ η : Fin L → Ω, (∏ i, p (η i)) • gch χ (T <| η ·) (labs u) (e l) (e r) (labs d) := by
  rw [hrow]
  --> ⊢ (List.ofFn fun i => of fun l r => A (u i) l r (d i)).prod l r = …
  induction L generalizing l with
  --> u d : Fin 0 → Leg N
  | zero => simp [gch, one_apply, he.eq_iff]
  | succ L ih =>
    --> ih : ∀ (u : Fin L → Leg N) (l : X) (d : Fin L → Leg N), (List.ofFn fun i => of fun l r => A (u i) l r (d i)).prod l r = ∑ η, (∏ i, p (η i)) • gch χ (fun x => T (η x)) (labs u) (e l) (e r) (labs d)
    --> u d : Fin (L + 1) → Leg N
    rw [List.ofFn_succ, List.prod_cons, mul_apply, ← (Fin.consEquiv _).sum_comp]
    --> ⊢ ∑ j, of (fun l r => A (u 0) l r (d 0)) l j * (List.ofFn fun i => of fun l r => A (u i.succ) l r (d i.succ)).prod j r = ∑ i, (∏ i_1, p ((Fin.consEquiv fun i => Ω) i i_1)) • gch χ (fun x => T ((Fin.consEquiv fun i => Ω) i x)) (labs u) (e l) (e r) (labs d)
    simp only [of_apply, ih, gch, hχ, smul_sum]
    --> ⊢ ∑ j, A (u 0) l j (d 0) * ∑ η, (∏ i, p (η i)) • gch χ (fun x => T (η x)) (labs fun i => u i.succ) (e j) (e r) (labs fun i => d i.succ) = ∑ x, ∑ x_1, (∏ i, p ((Fin.consEquiv fun i => Ω) x i)) • (T ((Fin.consEquiv fun i => Ω) x 0) (labs u 0) (e l) (e x_1) (labs d 0) * gch χ (fun x_2 => T ((Fin.consEquiv fun i => Ω) x x_2.succ)) (Fin.tail (labs u)) (e x_1) (e r) (Fin.tail (labs d)))
    rw [sum_comm]; refine sum_congr rfl fun m _ => ?_
    --> m : X;  x✝ : m ∈ univ
    --> ⊢ A (u 0) l m (d 0) * ∑ η, (∏ i, p (η i)) • gch χ (fun x => T (η x)) (labs fun i => u i.succ) (e m) (e r) (labs fun i => d i.succ) = ∑ x, … • (T ((Fin.consEquiv fun i => Ω) x 0) (labs u 0) (e l) (e m) (labs d 0) * gch χ (fun x_1 => T ((Fin.consEquiv fun i => Ω) x x_1.succ)) (Fin.tail (labs u)) (e m) (e r) (Fin.tail (labs d)))
    simp only [h, sum_mul_sum, Fintype.sum_prod_type, smul_mul_smul, Fin.prod_univ_succ]; rfl

theorem gch_even {χ} {T : Fin L → _} (hT : ∀ i, EvenG leg F (T i)) : EvenG (row L) F (gch χ T) := by
  induction L with intro u l r d h
  --> T : Fin 0 → Ch.Ten Lab H;  hT : ∀ (i : Fin 0), EvenG leg F (T i);  u : Fin 0 → Lab;  l r : H
  --> d : Fin 0 → Lab;  h : ((row 0).odd u ^^ F.odd r) ≠ (F.odd l ^^ (row 0).odd d)  ⊢ gch χ T u l r d = 0
  | zero => exact if_neg (by rintro rfl; /-> h : ((row 0).odd u ^^ F.odd l) ≠ (F.odd l ^^ (row 0).odd d)  ⊢ False -/ simp at h)
  | succ L ih =>
    --> ih : ∀ {T : Fin L → Ch.Ten Lab H}, (∀ (i : Fin L), EvenG leg F (T i)) → EvenG (row L) F (gch χ T)
    --> T : Fin (L + 1) → Ch.Ten Lab H;  hT : ∀ (i : Fin (L + 1)), EvenG leg F (T i);  u : Fin (L + 1) → Lab
    --> l r : H;  d : Fin (L + 1) → Lab
    --> h : ((row (L + 1)).odd u ^^ F.odd r) ≠ (F.odd l ^^ (row (L + 1)).odd d)  ⊢ gch χ T u l r d = 0
    refine (tsum_congr fun m => ?_).trans tsum_zero
    --> m : H  ⊢ χ m * (T 0 (u 0) l m (d 0) * gch χ (fun x => T x.succ) (Fin.tail u) m r (Fin.tail d)) = 0
    by_contra k
    --> k : ¬χ m * (T 0 (u 0) l m (d 0) * gch χ (fun x => T x.succ) (Fin.tail u) m r (Fin.tail d)) = 0
    --> ⊢ False
    have a := not_imp_comm.1 (hT 0 (u 0) l m (d 0)) (fun e => k (by simp only [e, zero_mul, mul_zero]))
    --> a : (leg.odd (u 0) ^^ F.odd m) = (F.odd l ^^ leg.odd (d 0))
    have b := not_imp_comm.1 (ih (hT ·.succ) (Fin.tail u) m r (Fin.tail d)) (fun e => k (by simp only [e, zero_mul, mul_zero]))
    --> b : ((row L).odd (Fin.tail u) ^^ F.odd r) = (F.odd m ^^ (row L).odd (Fin.tail d))
    simp only [row_succ, Bool.xor_assoc, b] at h
    --> h : (leg.odd (u 0) ^^ (F.odd m ^^ (row L).odd (Fin.tail d))) ≠ (F.odd l ^^ (leg.odd (d 0) ^^ (row L).odd (Fin.tail d)))
    simp only [← Bool.xor_assoc, a] at h; /-> h : (F.odd l ^^ leg.odd (d 0) ^^ (row L).odd (Fin.tail d)) ≠ (F.odd l ^^ leg.odd (d 0) ^^ (row L).odd (Fin.tail d)) -/ exact h rfl

theorem gch_ward {χ} (hχ : Dom 0 χ) (χ1 : ∀ m, χ .univ m = 1) {T : Fin L → Set Lab → _} (hT : ∀ i, EvenG leg F (T i .univ)) (hG : ∀ i, ∀ γ > 0, Good leg F β γ (T i)) {w : Fin L → ℝ} {wu wd : Fin L → Kind → ℝ} (wh : ℕ → κ → Kind → ℝ)
    (h : ∀ i, WardG leg F s σ α (w i) (T i .univ) (fun _ => wu i) (wh i) (wh (i + 1)) fun _ => wd i) :
    WardG (row L) F s σ α (∑ i, w i) (gch (χ .univ) (T · .univ)) wu (wh 0) (wh L) wd := by
  induction L generalizing wh with intro u l r d
  --> T : Fin 0 → Set Lab → Ch.Ten Lab H;  hT : ∀ (i : Fin 0), EvenG leg F (T i Set.univ)
  --> hG : ∀ (i : Fin 0), ∀ γ > 0, Good leg F β γ (T i);  w : Fin 0 → ℝ;  wu wd : Fin 0 → Kind → ℝ
  --> h : ∀ (i : Fin 0), WardG leg F s σ α (w i) (T i Set.univ) (fun x => wu i) (wh ↑i) (wh (↑i + 1)) fun x => wd i
  --> u : Fin 0 → Lab;  l r : H;  d : Fin 0 → Lab  ⊢ (long)
  | zero => simp only [gch, Alg.act_id]; /-> ⊢ (gen !σ) * ((row 0).act s wu (fun x => if l = r then 1 else 0) u + (row 0).p s u • F.act s (wh 0) (fun x => if l = x then 1 else 0) r - F.tact s (fun i k => wh 0 i (adj k)) (fun x => if l = x then 1 else 0) r - F.p s l • (row 0).tact s wd (fun x => if l = r then 1 else 0) d) = (tw s σ α (∑ i, w i)) (if l = r then 1 else 0) -/ simp [Alg.act, Alg.p, adj]
  | succ L ih =>
    --> ih : ∀ {T : Fin L → Set Lab → Ch.Ten Lab H}, (∀ (i : Fin L), EvenG leg F (T i Set.univ)) → (∀ (i : Fin L), ∀ γ > 0, Good leg F β γ (T i)) → ∀ {w : Fin L → ℝ} {wu wd : Fin L → Kind → ℝ} (wh : ℕ → κ → Kind → ℝ), (∀ (i : Fin L), WardG leg F s σ α (w i) (T i Set.univ) (fun x => wu i) (wh ↑i) (wh (↑i + 1)) fun x => wd i) → WardG (row L) F s σ α (∑ i, w i) (gch (χ Set.univ) fun x => T x Set.univ) wu (wh 0) (wh L) wd
    --> T : Fin (L + 1) → Set Lab → Ch.Ten Lab H;  hT : ∀ (i : Fin (L + 1)), EvenG leg F (T i Set.univ)
    --> hG : ∀ (i : Fin (L + 1)), ∀ γ > 0, Good leg F β γ (T i);  w : Fin (L + 1) → ℝ
    --> wu wd : Fin (L + 1) → Kind → ℝ;  h : ∀ (i : Fin (L + 1)), …;  u : Fin (L + 1) → Lab;  l r : H
    --> d : Fin (L + 1) → Lab  ⊢ (long)
    cases u using Fin.consCases with | _ x u
    --> x : Lab;  u : Fin L → Lab  ⊢ (long)
    cases d using Fin.consCases with | _ y d
    --> y : Lab;  d : Fin L → Lab  ⊢ (long)
    have P := (hG 0 1 one_pos).pair fun _ h => gch_good hχ (hG ·.succ) (.inl h)
    --> P : ∀ (x : Lab) (u : Fin L → Lab) (l r : H) (y : Lab) (d : Fin L → Lab), Pair F (fun x_1 => T 0 Set.univ x l x_1 y) fun x => gch (χ Set.univ) (fun x => T x.succ Set.univ) u x r d
    --> ⊢ (long)
    have K (x u l r y d) : HasSum (fun m => T 0 .univ x l m y * gch (χ .univ) (T ·.succ .univ) u m r d)
      (gch (χ .univ) (T · .univ) (Fin.cons x u) l r (Fin.cons y d)) := by simp only [gch, χ1, one_mul]; /-> ⊢ HasSum … (∑' (m : H), T 0 Set.univ (Fin.cons x u 0) l m (Fin.cons y d 0) * gch (χ Set.univ) (fun x => T x.succ Set.univ) (Fin.tail (Fin.cons x u)) m r (Fin.tail (Fin.cons y d))) -/ exact (P x u l r y d).hasSum
    have C := F.act_hasSum (M := Jet) (J := H) s; have A := leg.act_hasSum (M := Jet) (J := H) s; have B := (row L).act_hasSum (M := Jet) (J := H) s
    --> C : ∀ (w : κ → Kind → ℝ) (x : H) {F_1 : H → H → Jet} {f : H → Jet}, (∀ (y : H), HasSum (F_1 y) (f y)) → HasSum (fun m => F.act s w (fun x => F_1 x m) x) (F.act s w f x)
    --> A : ∀ (w : Unit → Kind → ℝ) (x : Lab) {F : Lab → H → Jet} {f : Lab → Jet}, (∀ (y : Lab), HasSum (F y) (f y)) → HasSum (fun m => leg.act s w (fun x => F x m) x) (leg.act s w f x)
    --> B : ∀ (w : Fin L → Kind → ℝ) (x : Fin L → Lab) {F : (Fin L → Lab) → H → Jet} {f : (Fin L → Lab) → Jet}, (∀ (y : Fin L → Lab), HasSum (F y) (f y)) → HasSum (fun m => (row L).act s w (fun x => F x m) x) ((row L).act s w f x)
    --> ⊢ (long)
    rw [← add_zero (_ - _), ← smul_zero (A := Jet) (leg.p s x)]
    simp only [Alg.tact, row_act]
    refine HasSum.unique (.mul_left _ ((((((A _ _ (K · u l r y d)).add ((B _ _ (K x · l r y d)).const_smul _)).add
      ((C _ _ (K x u l · y d)).const_smul _)).sub (C _ _ (K x u · r y d))).sub (((A _ _ (K x u l r · d)).add
      ((B _ _ (K x u l r y)).const_smul _)).const_smul _)).add (((P x u l r y d).adj s (wh 1)).const_smul _)))
      (((K x u l r y d).map _ (LinearMap.continuous_of_finiteDimensional _)).congr_fun fun m => ?_)
    --> m : H  ⊢ (long)
    have e : (leg.p s x * F.p s m) • T 0 .univ x l m y = (F.p s l * leg.p s y) • T 0 .univ x l m y := by
      obtain k | k := or_iff_not_imp_left.2 (hT 0 x l m y) <;> simp only [Alg.p, ← eps_and, k, smul_zero]
    rw [Function.comp, Fin.sum_univ_succ, tw_mul _ _ _ _ _ (leg.odd x), ← h, ← ih (hT ·.succ) (hG ·.succ) (wh <| · + 1) (h ·.succ)]
    simp only [Alg.act_mul]
    simp only [Alg.p, Alg.tact, row_succ, Fin.cons_zero, Fin.tail_cons, eps_and, Algebra.smul_def, map_mul, Fin.val_zero, zero_add] at e ⊢
    --> e : (algebraMap ℝ Jet) (eps (s && leg.odd x)) * (algebraMap ℝ Jet) (eps (s && F.odd m)) * T 0 Set.univ x l m y = (algebraMap ℝ Jet) (eps (s && F.odd l)) * (algebraMap ℝ Jet) (eps (s && leg.odd y)) * T 0 Set.univ x l m y
    --> ⊢ (long)
    linear_combination gen (!σ) * (row L).act s (fun i k => wd i.succ (adj k)) (gch (χ .univ) (T ·.succ .univ) u m r) d * e

end
end Ap.Ga
end

section -- Ga.Rect
/-! The rectangle with `a` columns and `b` rows, and its Gaussian data. A point is (row from the top, column). -/
namespace Ap.Rc
noncomputable section
open Trap Finset Function Matrix

abbrev Pt := ℤ × ℤ
/-- `true`: top or right. `false`: bottom or left. -/
abbrev Port (a b : ℕ) := Bool × (Fin a ⊕ Fin b)

variable (a b : ℕ) (f g : Pt → ℝ) (z : Pt)

abbrev In : Prop := 0 ≤ z.1 ∧ z.1 < b ∧ 0 ≤ z.2 ∧ z.2 < a
def nb : ℝ := f (z.1 - 1, z.2) + f (z.1 + 1, z.2) + f (z.1, z.2 + 1) + f (z.1, z.2 - 1)
def legs : Pt → ℝ := nb fun z => if In a b z then 0 else 1
def lap : ℝ := (4 - r0 * legs a b z) * f z - nb f z
def feed : ℝ := 1 + ξ0 / 4 * ((1 - r0) * legs a b z)
def tot : ℝ := ∑ y : Fin b, ∑ x : Fin a, f (y, x)
def dir (f g : ℤ → ℝ) : ℝ := ∑ x ∈ range (a - 1), (f (x + 1) - f x) * (g (x + 1) - g x)
def en : ℝ := ∑ x : Fin a, dir b (f ⟨·, x⟩) (g ⟨·, x⟩) + ∑ y : Fin b, dir a (f ⟨y, ·⟩) (g ⟨y, ·⟩)

variable {a b}

def opn (ω : Cfg a b) (z : Pt) : Bool := if h : In a b z then ω (⟨z.1.toNat, by omega⟩, ⟨z.2.toNat, by omega⟩) else false
def port : Port a b → Pt
  | (e, .inl x) => (if e then 0 else b - 1, x)
  | (e, .inr y) => (y, if e then a - 1 else 0)
def inj (w : Port a b → ℝ) (z : Pt) : ℝ := ∑ i, if port i = z then w i else 0
def Solves (ω : Cfg a b) (s f : Pt → ℝ) : Prop := ∀ z, if opn ω z then lap a b f z = s z else f z = 0
def sol (ω : Cfg a b) (s : Pt → ℝ) : Pt → ℝ := Classical.epsilon (Solves ω s)
def green (ω : Cfg a b) (i : Port a b) : Pt → ℝ := sol ω (inj (Pi.single i 1))
def smat (ω : Cfg a b) : Matrix (Port a b) (Port a b) ℝ := of fun i k => (1 - r0 ^ 2) * green ω i (port k) - if i = k then r0 else 0
def gauss (V : ℝ) (ω : Cfg a b) : Gauss (Port a b) where
  S := smat ω
  u i := sol ω (feed a b) (port i) - ξ0 / 4
  W := (tot a b (fun z => sol ω (feed a b) z * feed a b z) - a * b * V / 4) / (1 - r0 ^ 2) - (a + b) * ξ0 ^ 2 / (8 * (1 + r0))

def dmat {ι} (D : ι → ℝ) (S : Matrix ι ι ℝ) : Matrix ι ι ℝ := of fun i k => D i * S i k * D k
def dgauss {ι} (D : ι → ℝ) (g : Gauss ι) : Gauss ι := ⟨dmat D g.S, D * g.u, g.W⟩
def dmp (θ θ' : ℝ) (i : Port a b) : ℝ := i.2.elim (fun _ => θ⁻¹) fun _ => θ'⁻¹

variable {ω ω' : Cfg a b} {s s' f g : Pt → ℝ} {z : Pt}

theorem opn_mem (h : opn ω z) : In a b z := by grind [opn]
@[simp] theorem opn_fin (ω : Cfg a b) (y : Fin b) (x : Fin a) : opn ω (y, x) = ω (y, x) := by simp [opn, In]
theorem In.fin (h : In a b z) : ∃ (y : Fin b) (x : Fin a), z = (↑y, ↑x) := ⟨⟨z.1.toNat, by omega⟩, ⟨z.2.toNat, by omega⟩, by simp [h]⟩
theorem inj_single (i : Port a b) (z) : inj (Pi.single i 1) z = if port i = z then 1 else 0 := by
  rw [inj, Fintype.sum_eq_single i] <;> simp +contextual
theorem inj_fin (w : Port a b → ℝ) (y : Fin b) (x : Fin a) : inj w (y, x) = nb (fun z =>
    if z.1 = -1 then w (true, .inl x) else if z.1 = b then w (false, .inl x) else
    if z.2 = a then w (true, .inr y) else if z.2 = -1 then w (false, .inr y) else 0) (y, x) := by
  have e {n} (x : Fin n) : (n - 1 = (x : ℤ) ↔ x + 1 = (n : ℤ)) ∧ (x - 1 : ℤ) ≠ n ∧ (x + 1 : ℤ) ≠ -1 ∧ x.1 ≠ n ∧ (0 = (x : ℤ) ↔ x.1 = 0) := by omega
  simp only [inj, port, Fintype.sum_prod_type, Fintype.univ_bool, Fintype.sum_sum_type, Prod.mk.injEq, Nat.cast_inj, Fin.val_inj, ite_and, sum_ite_irrel, sum_ite_eq', mem_univ, ↓reduceIte, sum_const_zero, mem_singleton, Bool.true_eq_false, not_false_eq_true, sum_insert, e, sum_singleton, Bool.false_eq_true, nb, Int.reduceNeg, sub_eq_neg_self, Int.natCast_eq_zero, reduceCtorEq]; /-> ⊢ ((if ↑y = 0 then w (true, Sum.inl x) else 0) + if ↑↑x + 1 = ↑a then w (true, Sum.inr y) else 0) + ((if ↑↑y + 1 = ↑b then w (false, Sum.inl x) else 0) + if ↑x = 0 then w (false, Sum.inr y) else 0) = (((if ↑y = 0 then w (true, Sum.inl x) else 0) + if ↑↑y + 1 = ↑b then w (false, Sum.inl x) else 0) + if ↑↑x + 1 = ↑a then w (true, Sum.inr y) else 0) + if ↑x = 0 then w (false, Sum.inr y) else 0 -/ ring
theorem inj_one (h : In a b z) : @inj a b 1 z = legs a b z := by
  obtain ⟨y, x, rfl⟩ := h.fin
  --> y : Fin b;  x : Fin a;  h : In a b (↑↑y, ↑↑x)  ⊢ inj 1 (↑↑y, ↑↑x) = legs a b (↑↑y, ↑↑x)
  simp only [inj_fin, legs, nb, Pi.one_apply, ← ite_or, ← ite_not (In ..)]
  repeat' first | refine congrArg₂ HAdd.hAdd ?_ ?_ | exact if_congr (by simp only [In]; omega) rfl rfl

theorem tot_add (f g : Pt → ℝ) : tot a b (fun z => f z + g z) = tot a b f + tot a b g := by simp only [tot, sum_add_distrib]
theorem tot_sub (f g : Pt → ℝ) : tot a b (fun z => f z - g z) = tot a b f - tot a b g := by simp only [tot, sum_sub_distrib]
theorem tot_mul (c : ℝ) (f : Pt → ℝ) : tot a b (fun z => c * f z) = c * tot a b f := by simp only [tot, mul_sum]
@[simp] theorem tot_const (c : ℝ) : tot a b (fun _ : Pt => c) = b * a * c := by simp only [tot, sum_const, card_univ, Fintype.card_fin, nsmul_eq_mul, mul_assoc]
@[gcongr] theorem tot_mono (h : ∀ z, In a b z → f z ≤ g z) : tot a b f ≤ tot a b g :=
  sum_le_sum fun _ _ => sum_le_sum fun _ _ => h _ (by simp [In])
theorem lap_add (f g : Pt → ℝ) (z) : lap a b (fun z => f z + g z) z = lap a b f z + lap a b g z := by simp only [lap, nb]; /-> ⊢ (4 - r0 * legs a b z) * (f z + g z) - (f (z.1 - 1, z.2) + g (z.1 - 1, z.2) + (f (z.1 + 1, z.2) + g (z.1 + 1, z.2)) + (f (z.1, z.2 + 1) + g (z.1, z.2 + 1)) + (f (z.1, z.2 - 1) + g (z.1, z.2 - 1))) = (4 - r0 * legs a b z) * f z - (f (z.1 - 1, z.2) + f (z.1 + 1, z.2) + f (z.1, z.2 + 1) + f (z.1, z.2 - 1)) + ((4 - r0 * legs a b z) * g z - (g (z.1 - 1, z.2) + g (z.1 + 1, z.2) + g (z.1, z.2 + 1) + g (z.1, z.2 - 1))) -/ ring
theorem lap_sub (f g : Pt → ℝ) (z) : lap a b (fun z => f z - g z) z = lap a b f z - lap a b g z := by simp only [lap, nb]; /-> ⊢ (4 - r0 * legs a b z) * (f z - g z) - (f (z.1 - 1, z.2) - g (z.1 - 1, z.2) + (f (z.1 + 1, z.2) - g (z.1 + 1, z.2)) + (f (z.1, z.2 + 1) - g (z.1, z.2 + 1)) + (f (z.1, z.2 - 1) - g (z.1, z.2 - 1))) = (4 - r0 * legs a b z) * f z - (f (z.1 - 1, z.2) + f (z.1 + 1, z.2) + f (z.1, z.2 + 1) + f (z.1, z.2 - 1)) - ((4 - r0 * legs a b z) * g z - (g (z.1 - 1, z.2) + g (z.1 + 1, z.2) + g (z.1, z.2 + 1) + g (z.1, z.2 - 1))) -/ ring
theorem lap_mul (c : ℝ) (f : Pt → ℝ) (z) : lap a b (fun z => c * f z) z = c * lap a b f z := by simp only [lap, nb]; /-> ⊢ (4 - r0 * legs a b z) * (c * f z) - (c * f (z.1 - 1, z.2) + c * f (z.1 + 1, z.2) + c * f (z.1, z.2 + 1) + c * f (z.1, z.2 - 1)) = c * ((4 - r0 * legs a b z) * f z - (f (z.1 - 1, z.2) + f (z.1 + 1, z.2) + f (z.1, z.2 + 1) + f (z.1, z.2 - 1))) -/ ring
theorem legs_nonneg (z) : 0 ≤ legs a b z := by simp only [legs, nb]; /-> ⊢ 0 ≤ (((if In a b (z.1 - 1, z.2) then 0 else 1) + if In a b (z.1 + 1, z.2) then 0 else 1) + if In a b (z.1, z.2 + 1) then 0 else 1) + if In a b (z.1, z.2 - 1) then 0 else 1 -/ positivity

theorem max_principle (h : ∀ z, 0 < f z → In a b z ∧ lap a b f z ≤ 0) (z : Pt) : f z ≤ 0 := by
  by_contra! hz
  --> hz : 0 < f z  ⊢ False
  obtain ⟨⟨y, x⟩, hm, hM⟩ := exists_max_image (Ico (0 : ℤ) b ×ˢ Ico (0 : ℤ) a) f ⟨z, by simp [h z hz]⟩
  --> y x : ℤ;  hm : (y, x) ∈ Ico 0 ↑b ×ˢ Ico 0 ↑a;  hM : ∀ x' ∈ Ico 0 ↑b ×ˢ Ico 0 ↑a, f x' ≤ f (y, x)
  simp only [mem_product, mem_Ico, and_assoc] at hm hM
  --> hm : 0 ≤ y ∧ y < ↑b ∧ 0 ≤ x ∧ x < ↑a
  --> hM : ∀ (x' : ℤ × ℤ), 0 ≤ x'.1 ∧ x'.1 < ↑b ∧ 0 ≤ x'.2 ∧ x'.2 < ↑a → f x' ≤ f (y, x)
  have h0 := hz.trans_le (hM z (h z hz).1)
  --> h0 : 0 < f (y, x)
  generalize e : f (y, x) = M at h0 hM
  --> M : ℝ;  e : f (y, x) = M;  h0 : 0 < M
  --> hM : ∀ (x' : ℤ × ℤ), 0 ≤ x'.1 ∧ x'.1 < ↑b ∧ 0 ≤ x'.2 ∧ x'.2 < ↑a → f x' ≤ M
  have le (w) : f w + 0.22 * (if In a b w then 0 else 1) * M ≤ M ∧ (f w ≠ M → f w + 0.22 * (if In a b w then 0 else 1) * M < M) := by
    have k := (h w · |>.1); specialize hM w; clear * - k hM h0; norm_num; /-> hM : 0 ≤ w.1 ∧ w.1 < ↑b ∧ 0 ≤ w.2 ∧ w.2 < ↑a → f w ≤ M;  k : 0 < f w → In a b w  ⊢ (f w + if In a b w then 0 else 11 / 50 * M) ≤ M ∧ (¬f w = M → (f w + if In a b w then 0 else 11 / 50 * M) < M) -/ split <;> grind
  refine Int.le_induction (m := -1) (motive := fun y _ => f (y, x) ≠ M) (fun e => not_le.2 neg_one_lt_zero (h _ (e ▸ h0)).1.1) (fun y _ ih e => ?_) y (by omega) e
  --> hm : 0 ≤ y✝ ∧ y✝ < ↑b ∧ 0 ≤ x ∧ x < ↑a;  e✝ : f (y✝, x) = M;  x✝ : -1 ≤ y;  ih : f (y, x) ≠ M
  --> e : f (y + 1, x) = M
  have h1 := (h _ (e ▸ h0)).2
  --> h1 : lap a b f (y + 1, x) ≤ 0
  simp only [lap, legs, nb, r0, e, add_sub_cancel_right] at h1
  --> h1 : (4 - 0.22 * ((((if In a b (y, x) then 0 else 1) + if In a b (y + 1 + 1, x) then 0 else 1) + if In a b (y + 1, x + 1) then 0 else 1) + if In a b (y + 1, x - 1) then 0 else 1)) * M - (f (y, x) + f (y + 1 + 1, x) + f (y + 1, x + 1) + f (y + 1, x - 1)) ≤ 0
  linarith [(le _).2 ih, (le (y + 1 + 1, x)).1, (le (y + 1, x + 1)).1, (le (y + 1, x - 1)).1]

theorem Solves.lap (h : Solves ω s f) {z} (hz : opn ω z) : lap a b f z = s z := by simpa [hz] using h z
theorem Solves.zero (h : Solves ω s f) {z} (hz : ¬opn ω z) : f z = 0 := by simpa [hz] using h z
theorem Solves.add (h : Solves ω s f) (k : Solves ω s' g) : Solves ω (fun z => s z + s' z) fun z => f z + g z :=
  fun z => by grind [h z, k z, lap_add]
theorem Solves.sub (h : Solves ω s f) (k : Solves ω s' g) : Solves ω (fun z => s z - s' z) fun z => f z - g z :=
  fun z => by grind [h z, k z, lap_sub]
theorem Solves.mul (h : Solves ω s f) (c : ℝ) : Solves ω (fun z => c * s z) fun z => c * f z :=
  fun z => by grind [h z, lap_mul]

/-- A supersolution is an upper bound. -/
theorem Solves.le (h : Solves ω s f) (hg : ∀ z, if opn ω z then s z ≤ Rc.lap a b g z else 0 ≤ g z) (z) : f z ≤ g z :=
  sub_nonpos.1 <| max_principle (a := a) (b := b) (f := fun z => f z - g z) (fun z => by
    --> ⊢ 0 < f z - g z → In a b z ∧ Rc.lap a b (fun z => f z - g z) z ≤ 0
    rw [lap_sub]; have := @opn_mem _ _ ω z; grind [h z, hg z]) z
theorem Solves.ge (h : Solves ω s f) (hg : ∀ z, if opn ω z then Rc.lap a b g z ≤ s z else g z ≤ 0) (z) : g z ≤ f z :=
  sub_nonpos.1 <| max_principle (a := a) (b := b) (f := fun z => g z - f z) (fun z => by
    --> ⊢ 0 < g z - f z → In a b z ∧ Rc.lap a b (fun z => g z - f z) z ≤ 0
    rw [lap_sub]; have := @opn_mem _ _ ω z; grind [h z, hg z]) z
theorem Solves.mono (h : Solves ω s f) (k : Solves ω s' g) (hs : ∀ z, opn ω z → s z ≤ s' z) (z) : f z ≤ g z :=
  h.le (fun z => by grind [k z]) z
theorem Solves.eq (h : Solves ω s f) (k : Solves ω s g) : f = g :=
  le_antisymm (h.mono k (by simp)) (k.mono h (by simp))
theorem solves_zero : Solves ω 0 0 := by simp [Solves, lap, nb]
theorem Solves.nonneg (h : Solves ω s f) (hs : ∀ z, opn ω z → 0 ≤ s z) (z) : 0 ≤ f z := solves_zero.mono h hs z

theorem solves_sol (ω : Cfg a b) (s : Pt → ℝ) : Solves ω s (sol ω s) := by
  have : Finite {z // opn ω z} := ((Set.finite_Ico (0 : ℤ) b).prod (Set.finite_Ico (0 : ℤ) a)).subset fun z h => and_assoc.2 (opn_mem h)
  let E := ExtendByZero.linearMap ℝ (Subtype.val (p := fun z => opn ω z))
  have h1 (v) (z : {z // opn ω z}) : E v z = v z := Subtype.val_injective.extend_apply ..
  have h2 (v z) (h : ¬opn ω z) : E v z = 0 := extend_apply' _ _ _ (by simpa using h)
  clear_value E
  let A : Module.End ℝ ({z // opn ω z} → ℝ) :=
    ⟨⟨fun v z => lap a b (E v) z, fun _ _ => funext fun _ => by rw [map_add]; /-> x✝² x✝¹ : { z // opn ω z = true } → ℝ;  x✝ : { z // opn ω z = true }  ⊢ lap a b (E x✝² + E x✝¹) ↑x✝ = ((fun z => lap a b (E x✝²) ↑z) + fun z => lap a b (E x✝¹) ↑z) x✝ -/ exact lap_add ..⟩,
      fun _ _ => funext fun _ => by simp only [map_smul]; /-> x✝² : ℝ;  x✝¹ : { z // opn ω z = true } → ℝ;  x✝ : { z // opn ω z = true }  ⊢ lap a b (x✝² • E x✝¹) ↑x✝ = ((RingHom.id ℝ) x✝² • fun z => lap a b (E x✝¹) ↑z) x✝ -/ exact lap_mul ..⟩
  have key (v) (s : Pt → ℝ) (h : A v = fun z => s z.1) : Solves ω s (E v) := fun z => by
    --> v : { z // opn ω z = true } → ℝ;  h : A v = fun z => s ↑z;  z : Pt
    --> ⊢ if opn ω z = true then lap a b (E v) z = s z else E v z = 0
    split; /-> h✝ : opn ω z = true  ⊢ lap a b (E v) z = s z -/ exacts [congr_fun h ⟨z, ‹_›⟩, h2 _ _ ‹_›]
  obtain ⟨v, hv⟩ := LinearMap.surjective_of_injective (f := A) ((injective_iff_map_eq_zero _).2 fun v h =>
    funext fun z => by rw [← h1 v z, (key v 0 h).eq solves_zero]; rfl) fun z => s z
  --> v : { z // opn ω z = true } → ℝ;  hv : A v = fun z => s ↑z
  exact Classical.epsilon_spec ⟨_, key v s hv⟩

theorem Solves.sol_eq (h : Solves ω s f) : sol ω s = f := (solves_sol ω s).eq h
theorem solves_green (ω : Cfg a b) (i) : Solves ω (inj (Pi.single i 1)) (green ω i) := solves_sol _ _
theorem green_nonneg (ω : Cfg a b) (i z) : 0 ≤ green ω i z :=
  (solves_green ω i).nonneg (fun _ _ => by simp only [inj, Pi.single_apply]; positivity) z
theorem Solves.out (h : Solves ω s f) (z) (hz : ¬In a b z) : f z = 0 := h.zero (mt opn_mem hz)
theorem green_mono (h : ∀ z, opn ω z → opn ω' z) (i z) : green ω i z ≤ green ω' i z :=
  (solves_green ω i).le (fun z => by split; exacts [((solves_green ω' i).lap (h z ‹_›)).ge, green_nonneg ..]) z

theorem Solves.le_const {β : ℝ} (h : Solves ω s f) (hβ : 0 ≤ β) (hs : ∀ z, opn ω z → s z ≤ β * ((1 - r0) * legs a b z)) (z) : f z ≤ β := by
  refine (h.le (g := fun z => β * (1 - if In a b z then 0 else 1)) (fun z => ?_) z).trans (by split <;> simp [hβ])
  --> ⊢ if opn ω z = true then s z ≤ Rc.lap a b (fun z => β * (1 - if In a b z then 0 else 1)) z else 0 ≤ β * (1 - if In a b z then 0 else 1)
  split
  --> h✝ : opn ω z = true  ⊢ s z ≤ Rc.lap a b (fun z => β * (1 - if In a b z then 0 else 1)) z
  · grw [hs z ‹_›]; simp only [Rc.lap, legs, nb, if_pos (opn_mem ‹_›)]; linarith
  --> h✝ : ¬opn ω z = true  ⊢ 0 ≤ β * (1 - if In a b z then 0 else 1)
  · split <;> simp [hβ]

theorem solves_inj (ω : Cfg a b) (w) : Solves ω (inj w) fun z => ∑ i, w i * green ω i z := fun z => by
  --> ⊢ if opn ω z = true then lap a b (fun z => ∑ i, w i * green ω i z) z = inj w z else (fun z => ∑ i, w i * green ω i z) z = 0
  split <;> rename_i h
  --> h : opn ω z = true  ⊢ lap a b (fun z => ∑ i, w i * green ω i z) z = inj w z
  · trans ∑ i, w i * lap a b (green ω i) z
    --> ⊢ lap a b (fun z => ∑ i, w i * green ω i z) z = ∑ i, w i * lap a b (green ω i) z
    · simp only [lap, nb, mul_sub, mul_add, sum_sub_distrib, sum_add_distrib, mul_sum, mul_left_comm]
    --> ⊢ ∑ i, w i * lap a b (green ω i) z = inj w z
    simp only [(solves_green ω _).lap h, inj_single, mul_boole]; /-> ⊢ (∑ x, if port x = z then w x else 0) = inj w z -/ rfl
  --> h : ¬opn ω z = true  ⊢ (fun z => ∑ i, w i * green ω i z) z = 0
  · simp only [(solves_green ω _).zero h, mul_zero, sum_const_zero]

theorem green_sum_le (ω : Cfg a b) (z) : ∑ i, green ω i z ≤ 1 / 0.78 := by
  simpa using (solves_inj ω 1).le_const (β := 1 / 0.78) (by norm_num) (fun _ h => by rw [inj_one (opn_mem h), r0]; linarith) z

theorem green_trap {i} (h : ¬opn ω (port i)) : green ω i = 0 := Solves.sol_eq fun _ => by simp [lap, nb, inj_single]; /-> ⊢ opn ω x✝ = true → ¬port i = x✝ -/ grind
theorem smat_trap {i} (h : ¬opn ω (port i)) (k) : smat ω i k = if i = k then -r0 else 0 := by
  simp [smat, green_trap h, neg_ite]

theorem smat_nonneg {i} (h : opn ω (port i)) (k) : 0 ≤ smat ω i k := by
  have h0 := green_nonneg ω i
  --> h0 : ∀ (z : Pt), 0 ≤ green ω i z
  have h1 := (solves_green ω i).lap h
  --> h1 : lap a b (green ω i) (port i) = inj (Pi.single i 1) (port i)
  have h3 : 0 ≤ nb (green ω i) (port i) := by apply_rules [add_nonneg]
  norm_num [smat, lap, r0, inj_single] at h1 ⊢
  --> h1 : (4 - 11 / 50 * legs a b (port i)) * green ω i (port i) - nb (green ω i) (port i) = 1
  --> ⊢ (if i = k then 11 / 50 else 0) ≤ 2379 / 2500 * green ω i (port k)
  split
  --> h✝ : i = k  ⊢ 11 / 50 ≤ 2379 / 2500 * green ω i (port k)
  · subst k; /-> ⊢ 11 / 50 ≤ 2379 / 2500 * green ω i (port i) -/ nlinarith [h0 (port i), @legs_nonneg a b (port i)]
  --> h✝ : ¬i = k  ⊢ 0 ≤ 2379 / 2500 * green ω i (port k)
  · simp [h0]

theorem dmat_symm {ι} {S : Matrix ι ι ℝ} (h : S.IsSymm) (D) : (dmat D S).IsSymm := .ext fun i k => by simp only [dmat, of_apply, h.apply i]; /-> ⊢ D k * S i k * D i = D i * S i k * D k -/ ring
theorem dmat_mulVec {ι} [Fintype ι] (D w : ι → ℝ) (S) : dmat D S *ᵥ w = D * S *ᵥ (D * w) := by
  ext; /-> x✝ : ι  ⊢ (dmat D S *ᵥ w) x✝ = (D * S *ᵥ (D * w)) x✝ -/ simp only [dmat, mulVec, dotProduct, of_apply, Pi.mul_apply, mul_sum, mul_assoc]
theorem en_comm (f g) : en a b f g = en a b g f := by simp only [en, dir, mul_comm]

variable [NeZero a] [NeZero b]

theorem port_mem (i : Port a b) : In a b (port i) := by
  have := NeZero.pos a; have := NeZero.pos b
  --> this✝ : 0 < a;  this : 0 < b
  rcases i with ⟨_, _ | _⟩ <;> simp only [In, port] <;> omega
theorem tot_inj (f : Pt → ℝ) (w : Port a b → ℝ) : tot a b (fun z => f z * inj w z) = ∑ i, f (port i) * w i := by
  simp only [tot, inj, mul_sum]
  --> ⊢ (∑ x, ∑ x_1, ∑ i, f (↑↑x, ↑↑x_1) * if port i = (↑↑x, ↑↑x_1) then w i else 0) = ∑ i, f (port i) * w i
  refine sum_comm_cycle.trans (sum_congr rfl fun i _ => ?_)
  --> i : Port a b;  x✝ : i ∈ univ
  --> ⊢ (∑ x, ∑ y, f (↑↑x, ↑↑y) * if port i = (↑↑x, ↑↑y) then w i else 0) = f (port i) * w i
  obtain ⟨y, x, e⟩ := (port_mem i).fin
  --> y : Fin b;  x : Fin a;  e : port i = (↑↑y, ↑↑x)
  simp [e, ite_and, Fin.val_inj]
theorem tot_legs (f : Pt → ℝ) : tot a b (fun z => f z * legs a b z) = ∑ i : Port a b, f (port i) := by
  simpa [tot, inj_one, In] using tot_inj (a := a) (b := b) f 1
theorem tot_feed (f : Pt → ℝ) : tot a b (fun z => f z * feed a b z) = tot a b f + ξ0 / 4 * (1 - r0) * ∑ i : Port a b, f (port i) := by
  simp only [feed, mul_add, mul_left_comm (f _), tot_add, tot_mul, tot_legs, mul_assoc, mul_one]

theorem dir_eq (f g) : dir a f g = ∑ x : Fin a, g x * (2 * f x - f (x - 1) - f (x + 1)) + g 0 * (f (-1) - f 0) + g (a - 1) * (f a - f (a - 1)) := by
  obtain ⟨n, rfl⟩ := Nat.exists_eq_add_one.2 (NeZero.pos a)
  --> n : ℕ  ⊢ dir (n + 1) f g = … + g (↑(n + 1) - 1) * (f ↑(n + 1) - f (↑(n + 1) - 1))
  clear * -
  rw [dir, Nat.add_sub_cancel]
  --> ⊢ ∑ x ∈ range n, (f (↑x + 1) - f ↑x) * (g (↑x + 1) - g ↑x) = …
  induction n with
  --> ⊢ ∑ x ∈ range 0, … = … + g (↑(0 + 1) - 1) * (f ↑(0 + 1) - f (↑(0 + 1) - 1))
  | zero => simp; /-> ⊢ 0 = g 0 * (2 * f 0 - f (-1) - f 1) + g 0 * (f (-1) - f 0) + g 0 * (f 1 - f 0) -/ ring
  --> ih : ∑ x ∈ range n, (f (↑x + 1) - f ↑x) * (g (↑x + 1) - g ↑x) = ∑ x, g ↑↑x * (2 * f ↑↑x - f (↑↑x - 1) - f (↑↑x + 1)) + g 0 * (f (-1) - f 0) + g (↑(n + 1) - 1) * (f ↑(n + 1) - f (↑(n + 1) - 1))
  --> ⊢ ∑ x ∈ range (n + 1), … = … + g (↑(n + 1 + 1) - 1) * (f ↑(n + 1 + 1) - f (↑(n + 1 + 1) - 1))
  | succ n ih => rw [sum_range_succ, ih, Fin.sum_univ_castSucc (n := n + 1)]; simp; /-> ⊢ … + g ↑n * (f (↑n + 1) - f ↑n) + (f (↑n + 1) - f ↑n) * (g (↑n + 1) - g ↑n) = ∑ x, g ↑↑x * (2 * f ↑↑x - f (↑↑x - 1) - f (↑↑x + 1)) + g (↑n + 1) * (2 * f (↑n + 1) - f ↑n - f (↑n + 1 + 1)) + g 0 * (f (-1) - f 0) + g (↑n + 1) * (f (↑n + 1 + 1) - f (↑n + 1)) -/ ring

/-- Summation by parts. -/
theorem tot_lap (h : ∀ z, ¬In a b z → f z = 0) (g : Pt → ℝ) :
    tot a b (fun z => g z * lap a b f z) = en a b f g + (1 - r0) * ∑ i : Port a b, f (port i) * g (port i) := by
  have e (z) : g z * lap a b f z = g z * (2 * f z - f (z.1 - 1, z.2) - f (z.1 + 1, z.2)) +
    g z * (2 * f z - f (z.1, z.2 - 1) - f (z.1, z.2 + 1)) - r0 * (f z * g z * legs a b z) := by simp only [lap, nb]; /-> ⊢ g z * ((4 - r0 * legs a b z) * f z - (f (z.1 - 1, z.2) + f (z.1 + 1, z.2) + f (z.1, z.2 + 1) + f (z.1, z.2 - 1))) = … -/ ring
  simp only [e, tot_sub, tot_add, tot_mul, tot_legs]
  --> ⊢ ((tot a b fun z => g z * (2 * f z - f (z.1 - 1, z.2) - f (z.1 + 1, z.2))) + tot a b fun z => g z * (2 * f z - f (z.1, z.2 - 1) - f (z.1, z.2 + 1))) - r0 * ∑ i, f (port i) * g (port i) = …
  rw [tot, sum_comm]
  --> ⊢ (∑ y, ∑ x, g (↑↑x, ↑↑y) * (2 * f (↑↑x, ↑↑y) - f ((↑↑x, ↑↑y).1 - 1, (↑↑x, ↑↑y).2) - f ((↑↑x, ↑↑y).1 + 1, (↑↑x, ↑↑y).2)) + …) - r0 * ∑ i, f (port i) * g (port i) = …
  simp only [tot, port, mul_comm (f _), Fintype.sum_prod_type, Fintype.univ_bool, Fintype.sum_sum_type, sum_add_distrib, mem_singleton, Bool.true_eq_false, not_false_eq_true, sum_insert, ↓reduceIte, sum_singleton, Bool.false_eq_true, en, dir_eq, Int.reduceNeg, In, Int.neg_nonneg, Int.reduceLE, Nat.cast_nonneg, Nat.cast_lt, Fin.is_lt, and_self, and_true, false_and, h, zero_sub, mul_neg, lt_self_iff_false, and_false, sum_neg_distrib]; ring

theorem Solves.recip (h : Solves ω s f) (k : Solves ω s' g) : tot a b (fun z => g z * s z) = tot a b fun z => f z * s' z := by
  have e {s s' f g} (h : Solves ω s f) (k : Solves ω s' g) (z) : g z * s z = g z * Rc.lap a b f z := by grind [h z, k z]
  simp only [e h k, e k h, tot_lap h.out, tot_lap k.out, en_comm f]
  --> ⊢ en a b g f + (1 - r0) * ∑ i, f (port i) * g (port i) = en a b g f + (1 - r0) * ∑ i, g (port i) * f (port i)
  simp only [mul_comm]

theorem Solves.at_port (h : Solves ω s f) (i) : f (port i) = tot a b fun z => green ω i z * s z := by
  simp [h.recip (solves_green ω i), tot_inj, Pi.single_apply]

theorem smat_symm (ω : Cfg a b) : (smat ω).IsSymm := .ext fun i k => by
  --> ⊢ smat ω k i = smat ω i k
  simp [smat, (solves_green ω k).at_port i, tot_inj, Pi.single_apply, eq_comm]
theorem green_comm (ω : Cfg a b) (i k) : green ω i (port k) = green ω k (port i) := by
  simp [(solves_green ω k).at_port i, tot_inj, Pi.single_apply]

theorem smat_rowsum (ω : Cfg a b) (i) : ∑ k, |smat ω i k| ≤ 1 := by
  by_cases h : opn ω (port i)
  --> h : opn ω (port i) = true
  · simp only [abs_of_nonneg (smat_nonneg h _)]
    --> ⊢ ∑ x, smat ω i x ≤ 1
    norm_num [smat, ← mul_sum, r0, green_comm ω i]
    --> ⊢ 2379 / 2500 * ∑ i_1, green ω i_1 (port i) ≤ 61 / 50
    linarith [green_sum_le ω (port i)]
  --> h : ¬opn ω (port i) = true
  · norm_num [smat_trap h, abs_ite, r0]

end
end Ap.Rc
end

section -- Ga.Form
/-! The quadratic form of a rectangle: spectral gap and passivity. -/
namespace Ap.Rc
noncomputable section
open Trap Finset Matrix Numerics

def gain (a b : ℕ) (V α : ℝ) (f : Pt → ℝ) : ℝ := 2 * α * tot a b f - en a b f f - a * b * (α ^ 2 * V / 4)
def kap (e : ℝ) : ℝ := 0.78 * e / (e + 1.22)
abbrev form {ι} [Fintype ι] (g : Gauss ι) (w : ι → ℝ) (α : ℝ) : ℝ := w ⬝ᵥ (g.S *ᵥ w) + 2 * α * (g.u ⬝ᵥ w) + α ^ 2 * g.W

structure Gap {ι : Type} [Fintype ι] (t : ℝ) (S : Matrix ι ι ℝ) : Prop where
  pos : 0 < t
  lt : t < 1
  symm : S.IsSymm
  le (w) : |w ⬝ᵥ (S *ᵥ w)| ≤ t * (w ⬝ᵥ w)

variable {a b : ℕ} [NeZero a] [NeZero b] {V θ θ' Y e e' t α : ℝ} {D : Port a b → ℝ}

def Supp (ω : Cfg a b) (f : Pt → ℝ) : Prop := ∀ z, ¬opn ω z → f z = 0

theorem form_eq_max (ω : Cfg a b) (V α : ℝ) (w : Port a b → ℝ) :
    IsGreatest ((fun f => gain a b V α f + ∑ i, ((1 - r0 ^ 2) * (w i * w i) - (1 - r0) * ((1 + r0) * w i - (f (port i) - α * ξ0 / 4)) ^ 2)) ''
      {f | Supp ω f}) ((1 - r0 ^ 2) * (w ⬝ᵥ ((gauss V ω).S *ᵥ w) + 2 * α * ((gauss V ω).u ⬝ᵥ w) + α ^ 2 * (gauss V ω).W)) := by
  have hA := solves_sol ω (inj w)
  --> hA : Solves ω (inj w) (sol ω (inj w))
  have hF := solves_sol ω (feed a b)
  --> hF : Solves ω (feed a b) (sol ω (feed a b))
  let s z := (1 - r0 ^ 2) * inj w z + α * feed a b z
  have hs (g : Pt → ℝ) : tot a b (fun z => g z * s z) = (1 - r0 ^ 2) * ∑ i, g (port i) * w i + α * tot a b fun z => g z * feed a b z := by
    simp only [s, mul_add, mul_left_comm (g _), tot_add, tot_mul, tot_inj]
  let K := (1 - r0 ^ 2) * (r0 * (w ⬝ᵥ w) + α * ξ0 / 2 * ∑ i, w i) + α ^ 2 * (a * b * V / 4 + (a + b) * (1 - r0) * ξ0 ^ 2 / 8)
  obtain ⟨f, hf, e⟩ : ∃ f, Solves ω s f ∧ (1 - r0 ^ 2) * (w ⬝ᵥ ((gauss V ω).S *ᵥ w) + 2 * α * ((gauss V ω).u ⬝ᵥ w) +
      α ^ 2 * (gauss V ω).W) = tot a b (fun z => f z * s z) - K := by
    refine ⟨_, (hA.mul _).add (hF.mul α), ?_⟩
    --> ⊢ … = (tot a b fun z => ((1 - r0 ^ 2) * sol ω (inj w) z + α * sol ω (feed a b) z) * s z) - K
    have e (i) : (smat ω *ᵥ w) i = (1 - r0 ^ 2) * sol ω (inj w) (port i) - r0 * w i := by
      simp only [hA.at_port, tot_inj, smat, mulVec, dotProduct, of_apply, sub_mul _ (ite ..)]
      --> ⊢ ∑ i_1, ((1 - r0 ^ 2) * green ω i (port i_1) * w i_1 - (if i = i_1 then r0 else 0) * w i_1) = (1 - r0 ^ 2) * ∑ i_1, green ω i (port i_1) * w i_1 - r0 * w i
      simp [mul_assoc, mul_sum]
    have := hA.recip hF
    --> this : (tot a b fun z => sol ω (feed a b) z * inj w z) = tot a b fun z => sol ω (inj w) z * feed a b z
    rw [tot_inj] at this
    --> this : ∑ i, sol ω (feed a b) (port i) * w i = tot a b fun z => sol ω (inj w) z * feed a b z
    simp only [add_mul _ _ (s _), mul_assoc _ _ (s _), tot_add, tot_mul, hs, ← this, gauss, K]
    rw [dotProduct_comm]
    simp only [dotProduct, e, sub_mul _ _ (w _), mul_assoc _ _ (w _), sum_sub_distrib, ← mul_sum]
    norm_num [r0]; ring
  have out {g} (h : Supp ω g) := tot_lap (f := g) fun z k => h z (mt opn_mem k)
  --> out : ∀ {g : Pt → ℝ}, Supp ω g → ∀ (g_1 : Pt → ℝ), (tot a b fun z => g_1 z * lap a b g z) = en a b g g_1 + (1 - r0) * ∑ i, g (port i) * g_1 (port i)
  have h1 {g} (h : Supp ω g) : gain a b V α g + ∑ i, ((1 - r0 ^ 2) * (w i * w i) - (1 - r0) * ((1 + r0) * w i - (g (port i) - α * ξ0 / 4)) ^ 2) =
      2 * tot a b (fun z => g z * s z) - tot a b (fun z => g z * lap a b g z) - K := by
    have (a x : ℝ) : (1 - r0 ^ 2) * (a * a) - (1 - r0) * ((1 + r0) * a - (x - α * ξ0 / 4)) ^ 2 = (1 - r0 ^ 2) *
      (2 * (x * a) - r0 * (a * a) - α * ξ0 / 2 * a) - (1 - r0) * (x * x - α * ξ0 / 2 * x + (α * ξ0 / 4) ^ 2) := by ring
    simp only [this, hs, out h, tot_feed, gain, K, dotProduct, sum_add_distrib, sum_sub_distrib, ← mul_sum]
    simp [← sq]; ring
  have h2 {g} (h : Supp ω g) (z) : g z * lap a b f z = g z * s z := by
    by_cases k : opn ω z; rw [hf.lap k]; simp [h z k]
  have sf : Supp ω f := fun _ => hf.zero
  clear_value s K
  refine e ▸ ⟨⟨f, sf, by simp only [h1 sf, h2 sf]; ring⟩, Set.forall_mem_image.2 fun g (h : Supp ω g) => ?_⟩
  --> g : Pt → ℝ;  h : Supp ω g
  --> ⊢ gain a b V α g + ∑ i, ((1 - r0 ^ 2) * (w i * w i) - (1 - r0) * ((1 + r0) * w i - (g (port i) - α * ξ0 / 4)) ^ 2) ≤ (tot a b fun z => f z * s z) - K
  have h3 : tot a b (fun z => f z * lap a b g z) = tot a b fun z => g z * lap a b f z := by rw [out h, out sf, en_comm]; /-> ⊢ en a b f g + (1 - r0) * ∑ i, g (port i) * f (port i) = en a b f g + (1 - r0) * ∑ i, f (port i) * g (port i) -/ simp only [mul_comm]
  have h4 : 0 ≤ tot a b fun z => (g z - f z) * lap a b (fun z => g z - f z) z := by
    rw [out fun z k => by simp [h z k, sf z k]]
    --> ⊢ 0 ≤ (en a b (fun z => g z - f z) fun z => g z - f z) + (1 - r0) * ∑ i, (g (port i) - f (port i)) * (g (port i) - f (port i))
    simp only [← sq, en, dir, r0]; /-> ⊢ 0 ≤ ∑ x, ∑ x_1 ∈ range (b - 1), (g (↑x_1 + 1, ↑↑x) - f (↑x_1 + 1, ↑↑x) - (g (↑x_1, ↑↑x) - f (↑x_1, ↑↑x))) ^ 2 + ∑ y, ∑ x ∈ range (a - 1), (g (↑↑y, ↑x + 1) - f (↑↑y, ↑x + 1) - (g (↑↑y, ↑x) - f (↑↑y, ↑x))) ^ 2 + (1 - 0.22) * ∑ x, (g (port x) - f (port x)) ^ 2 -/ positivity
  simp only [lap_sub, mul_sub, sub_mul, tot_sub, h3, h2 h, h2 sf] at h4
  --> h4 : 0 ≤ ((tot a b fun z => g z * lap a b g z) - tot a b fun z => g z * s z) - ((tot a b fun z => g z * s z) - tot a b fun z => f z * s z)
  rw [h1 h]; /-> ⊢ ((2 * tot a b fun z => g z * s z) - tot a b fun z => g z * lap a b g z) - K ≤ (tot a b fun z => f z * s z) - K -/ linarith only [h4]

variable (ω : Cfg a b) (w : Port a b → ℝ)

theorem form_dgauss (g : Gauss (Port a b)) : form (dgauss D g) w α = form g (D * w) α := by
  simp only [form, dgauss, dmat_mulVec, dotProduct, Pi.mul_apply, mul_assoc (D _), mul_left_comm _ (D _)]

theorem le_form (hV : V ≤ 4.3) (h : ∀ i, D i ^ 2 ≤ 1) : -(0.9 * (w ⬝ᵥ w) + α ^ 2 * apg_lo a b) ≤ form (dgauss D (gauss V ω)) w α := by
  have := (add_le_add le_rfl (sum_le_sum (f := fun i => -0.85644 * (w i * w i) - 2.9 * α ^ 2) fun i _ => ?_)).trans
    ((form_eq_max ω V α (D * w)).2 ⟨0, fun _ _ => rfl, rfl⟩)
  --> this : gain a b V α 0 + ∑ i, (-0.85644 * (w i * w i) - 2.9 * α ^ 2) ≤ (1 - r0 ^ 2) * ((D * w) ⬝ᵥ (gauss V ω).S *ᵥ (D * w) + 2 * α * (gauss V ω).u ⬝ᵥ (D * w) + α ^ 2 * (gauss V ω).W)
  · norm_num [form_dgauss, ← mul_sum, gain, en, dir, tot, r0, apg_lo] at this ⊢
    --> this : -(21411 / 25000 * ∑ i, w i * w i) ≤ ↑a * ↑b * (α ^ 2 * V / 4) + 2379 / 2500 * … + 2 * (↑a + ↑b) * (29 / 10 * α ^ 2)
    --> ⊢ -(α ^ 2 * (6 / 5 * ↑a * ↑b + 31 / 5 * (↑a + ↑b))) ≤ form (gauss V ω) (D * w) α + 9 / 10 * w ⬝ᵥ w
    rw [form, show w ⬝ᵥ w = ∑ i, w i * w i from rfl]
    --> ⊢ … ≤ (D * w) ⬝ᵥ (gauss V ω).S *ᵥ (D * w) + 2 * α * (gauss V ω).u ⬝ᵥ (D * w) + α ^ 2 * (gauss V ω).W + 9 / 10 * ∑ i, w i * w i
    linarith [show 0 ≤ α ^ 2 * (a * b * (4.56768 - V) + 0.39968 * (a + b)) by grw [hV]; /-> ⊢ 0 ≤ α ^ 2 * (↑a * ↑b * (4.56768 - 4.3) + 0.39968 * (↑a + ↑b)) -/ positivity]
  --> i : Port a b;  x✝ : i ∈ univ
  --> ⊢ -0.85644 * (w i * w i) - 2.9 * α ^ 2 ≤ (1 - r0 ^ 2) * ((D * w) i * (D * w) i) - (1 - r0) * ((1 + r0) * (D * w) i - (0 (port i) - α * ξ0 / 4)) ^ 2
  · simp only [Pi.mul_apply, Pi.zero_apply, r0, ξ0]
    --> ⊢ … ≤ (1 - 0.22 ^ 2) * (D i * w i * (D i * w i)) - (1 - 0.22) * ((1 + 0.22) * (D i * w i) - (0 - α * 4.3 / 4)) ^ 2
    linarith [sq_nonneg (0.68 * D i * w i - α * ξ0 / 4) |>.trans_eq (by rw [ξ0]), sq_nonneg α, mul_le_of_le_one_left (sq_nonneg (w i)) (h i)]

theorem form_le_of (e : Port a b → ℝ) (h : ∀ i, 0 < e i + 1.22 ∧ (1 + e i) * D i ^ 2 ≤ t)
    (k : ∀ f, Supp ω f → gain a b V α f ≤ ∑ i, kap (e i) * (f (port i) - α * ξ0 / 4) ^ 2 + 0.9516 * Y) :
    form (dgauss D (gauss V ω)) w α ≤ t * (w ⬝ᵥ w) + Y := by
  obtain ⟨f, hf, h1⟩ := (form_eq_max ω V α (D * w)).1
  --> f : Pt → ℝ;  hf : f ∈ {f | Supp ω f}
  --> h1 : (fun f => gain a b V α f + ∑ i, ((1 - r0 ^ 2) * ((D * w) i * (D * w) i) - (1 - r0) * ((1 + r0) * (D * w) i - (f (port i) - α * ξ0 / 4)) ^ 2)) f = (1 - r0 ^ 2) * ((D * w) ⬝ᵥ (gauss V ω).S *ᵥ (D * w) + 2 * α * (gauss V ω).u ⬝ᵥ (D * w) + α ^ 2 * (gauss V ω).W)
  replace h1 := h1.ge.trans (add_le_add (k f hf) (sum_le_sum
    (g := fun i => 0.9516 * t * (w i * w i) - kap (e i) * (f (port i) - α * ξ0 / 4) ^ 2) fun i _ => ?_))
  --> h1 : … ≤ ∑ i, kap (e i) * (f (port i) - α * ξ0 / 4) ^ 2 + 0.9516 * Y + ∑ i, (0.9516 * t * (w i * w i) - kap (e i) * (f (port i) - α * ξ0 / 4) ^ 2)
  · rw [sum_sub_distrib, ← mul_sum, r0] at h1
    --> h1 : (1 - 0.22 ^ 2) * … ≤ … + (0.9516 * t * ∑ i, w i * w i - ∑ x, kap (e x) * (f (port x) - α * ξ0 / 4) ^ 2)
    rw [form_dgauss, dotProduct, form]; /-> ⊢ (D * w) ⬝ᵥ (gauss V ω).S *ᵥ (D * w) + 2 * α * (gauss V ω).u ⬝ᵥ (D * w) + α ^ 2 * (gauss V ω).W ≤ t * ∑ i, w i * w i + Y -/ linarith only [h1]
  --> i : Port a b;  x✝ : i ∈ univ
  --> ⊢ (1 - r0 ^ 2) * ((D * w) i * (D * w) i) - (1 - r0) * ((1 + r0) * (D * w) i - (f (port i) - α * ξ0 / 4)) ^ 2 ≤ 0.9516 * t * (w i * w i) - kap (e i) * (f (port i) - α * ξ0 / 4) ^ 2
  obtain ⟨h0, h2⟩ := h i
  --> h0 : 0 < e i + 1.22;  h2 : (1 + e i) * D i ^ 2 ≤ t
  clear * - h0 h2
  generalize f _ - _ = v
  --> v : ℝ  ⊢ … - (1 - r0) * ((1 + r0) * (D * w) i - v) ^ 2 ≤ 0.9516 * t * (w i * w i) - kap (e i) * v ^ 2
  grw [← sq (w i), ← h2, kap, r0, Pi.mul_apply]; field_simp
  --> ⊢ ((1 - 0.22 ^ 2) * D i ^ 2 * w i ^ 2 - (1 - 0.22) * (D i * w i * (1 + 0.22) - v) ^ 2) * (e i + 1.22) ≤ D i ^ 2 * w i ^ 2 * 0.9516 * (1 + e i) * (e i + 1.22) - v ^ 2 * e i * 0.78
  linarith [sq_nonneg ((e i + 1.22) * D i * w i - v)]

theorem poincare (h : 0 < apg_den a e) : 0 < e + 1.22 ∧
    ∀ v : ℤ → ℝ, 1.56 * e / apg_den a e * ∑ x : Fin a, v x ^ 2 ≤ dir a v v + kap e * (v 0 ^ 2 + v (a - 1) ^ 2) := by
  have a0 := NeZero.pos a
  --> a0 : 0 < a
  have h0 : 0 < e + 1.22 := by contrapose! h; grw [apg_den, show e ≤ -1.22 by linarith]; /-> h : e + 1.22 ≤ 0  ⊢ 1.22 * ↑a + -1.22 * (↑a + 0.195 * (↑a - 1) ^ 2) ≤ 0 -/ linarith [sq_nonneg (a - 1 : ℝ)]
  refine ⟨h0, fun v => ?_⟩
  --> v : ℤ → ℝ
  let p (x : ℤ) := a * (e + 1.22) + 0.78 * e * (x * (a - 1 - x : ℤ))
  have e1 (x) : p x = apg_den a e - 0.195 * e * (a - 1 - 2 * x) ^ 2 := by simp only [p, apg_den]; push_cast; /-> ⊢ ↑a * (e + 1.22) + 0.78 * e * (↑x * (↑a - 1 - ↑x)) = 1.22 * ↑a + e * (↑a + 0.195 * (↑a - 1) ^ 2) - 0.195 * e * (↑a - 1 - 2 * ↑x) ^ 2 -/ ring
  have p0 (x : ℤ) (k : 0 ≤ x) (l : 0 ≤ a - 1 - x) : 0 < p x := by
    obtain h1 | h1 := le_total e 0
    --> h1 : e ≤ 0
    · grw [e1, h1]; /-> ⊢ 0 < apg_den a e - 0.195 * 0 * (↑a - 1 - 2 * ↑x) ^ 2 -/ simpa
    --> h1 : 0 ≤ e
    · positivity
  have k1 : dir a p (fun x => v x ^ 2 / p x) ≤ dir a v v := sum_le_sum fun x hx => by
    --> x : ℕ;  hx : x ∈ range (a - 1)
    --> ⊢ (p (↑x + 1) - p ↑x) * ((fun x => v x ^ 2 / p x) (↑x + 1) - (fun x => v x ^ 2 / p x) ↑x) ≤ (v (↑x + 1) - v ↑x) * (v (↑x + 1) - v ↑x)
    rw [mem_range] at hx
    --> hx : x < a - 1
    have := p0 x (by omega) (by omega); have := p0 (x + 1) (by omega) (by omega)
    --> this✝ : 0 < p ↑x;  this : 0 < p (↑x + 1)
    clear_value p; field_simp; /-> ⊢ (p (↑x + 1) - p ↑x) * (p ↑x * v (↑x + 1) ^ 2 - p (↑x + 1) * v ↑x ^ 2) ≤ p (↑x + 1) * p ↑x * (v (↑x + 1) - v ↑x) ^ 2 -/ linarith [sq_nonneg (v x * p (x + 1) - v (x + 1) * p x)]
  grw [← k1, dir_eq, add_assoc, add_assoc, mul_sum]
  --> ⊢ ∑ i, 1.56 * e / apg_den a e * v ↑↑i ^ 2 ≤ ∑ x, v ↑↑x ^ 2 / p ↑↑x * (2 * p ↑↑x - p (↑↑x - 1) - p (↑↑x + 1)) + (v 0 ^ 2 / p 0 * (p (-1) - p 0) + (v (↑a - 1) ^ 2 / p (↑a - 1) * (p ↑a - p (↑a - 1)) + kap e * (v 0 ^ 2 + v (↑a - 1) ^ 2)))
  refine le_add_of_le_of_nonneg (sum_le_sum fun x _ => ?_) (by simp [p]; rw [kap]; field_simp; /-> ⊢ e * (v (↑a - 1) ^ 2 + v 0 ^ 2) ≤ e * (v 0 ^ 2 + v (↑a - 1) ^ 2) -/ linarith)
  --> x : Fin a;  x✝ : x ∈ univ
  --> ⊢ 1.56 * e / apg_den a e * v ↑↑x ^ 2 ≤ v ↑↑x ^ 2 / p ↑↑x * (2 * p ↑↑x - p (↑↑x - 1) - p (↑↑x + 1))
  have := p0 x (by omega) (by omega)
  --> this : 0 < p ↑↑x
  rw [show 2 * p x - p (x - 1) - p (x + 1) = 1.56 * e by simp only [e1]; push_cast; /-> ⊢ 2 * (apg_den a e - 0.195 * e * (↑a - 1 - 2 * ↑↑x) ^ 2) - (apg_den a e - 0.195 * e * (↑a - 1 - 2 * (↑↑x - 1)) ^ 2) - (apg_den a e - 0.195 * e * (↑a - 1 - 2 * (↑↑x + 1)) ^ 2) = 1.56 * e -/ ring]
  --> ⊢ 1.56 * e / apg_den a e * v ↑↑x ^ 2 ≤ v ↑↑x ^ 2 / p ↑↑x * (1.56 * e)
  clear_value p; field_simp; rw [e1]; /-> ⊢ e * v ↑↑x ^ 2 * (apg_den a e - 0.195 * e * (↑a - 1 - 2 * ↑↑↑x) ^ 2) ≤ e * apg_den a e * v ↑↑x ^ 2 -/ linarith [sq_nonneg (e * v x * (a - 1 - 2 * (x : ℤ)))]

theorem form_le (h : 0 < apg_den b e) (h' : 0 < apg_den a e') (k : (1 + e) * θ⁻¹ ^ 2 ≤ t) (k' : (1 + e') * θ'⁻¹ ^ 2 ≤ t)
    (hm : 0 < apg_mass a b e e') (hV : 4.29 ≤ V) :
    form (dgauss (dmp θ θ') (gauss V ω)) w α ≤ t * (w ⬝ᵥ w) + α ^ 2 * ((1 / apg_mass a b e e' + 1.25) * a * b / 0.9516) := by
  refine form_le_of ω w (·.2.elim (fun _ => e) fun _ => e') (by rintro ⟨_, _ | _⟩; exacts [⟨(poincare h).1, k⟩, ⟨(poincare h').1, k'⟩]) fun f _ => ?_
  --> f : Pt → ℝ;  x✝ : Supp ω f
  --> ⊢ gain a b V α f ≤ ∑ i, kap (((fun x => e) ⊕ᵥ fun x => e') i.2) * (f (port i) - α * ξ0 / 4) ^ 2 + 0.9516 * (α ^ 2 * …)
  have h1 := sum_le_sum fun (x : Fin a) (_ : x ∈ univ) => (poincare h).2 (f ⟨·, x⟩ - α * ξ0 / 4)
  --> h1 : ∑ i, 1.56 * e / apg_den b e * ∑ x, (f (↑↑x, ↑↑i) - α * ξ0 / 4) ^ 2 ≤ ∑ i, ((dir b (fun x => f (x, ↑↑i) - α * ξ0 / 4) fun x => f (x, ↑↑i) - α * ξ0 / 4) + kap e * ((f (0, ↑↑i) - α * ξ0 / 4) ^ 2 + (f (↑b - 1, ↑↑i) - α * ξ0 / 4) ^ 2))
  have h2 := sum_le_sum fun (y : Fin b) (_ : y ∈ univ) => (poincare h').2 (f ⟨y, ·⟩ - α * ξ0 / 4)
  --> h2 : ∑ i, 1.56 * e' / apg_den a e' * ∑ x, (f (↑↑i, ↑↑x) - α * ξ0 / 4) ^ 2 ≤ ∑ i, ((dir a (fun x => f (↑↑i, x) - α * ξ0 / 4) fun x => f (↑↑i, x) - α * ξ0 / 4) + kap e' * ((f (↑↑i, 0) - α * ξ0 / 4) ^ 2 + (f (↑↑i, ↑a - 1) - α * ξ0 / 4) ^ 2))
  have h3 : tot a b (2 * α * f ·) ≤ tot a b fun z => apg_mass a b e e' * (f z - α * ξ0 / 4) ^ 2 + α ^ 2 * (1 / apg_mass a b e e' + (1.25 + V / 4)) :=
    tot_mono fun z _ => by
      --> z : Pt;  x✝ : In a b z
      --> ⊢ 2 * α * f z ≤ apg_mass a b e e' * (f z - α * ξ0 / 4) ^ 2 + α ^ 2 * (1 / apg_mass a b e e' + (1.25 + V / 4))
      grw [← show ξ0 / 2 ≤ 1.25 + V / 4 by linarith only [ξ0_mem.2, hV]]; field_simp
      --> ⊢ 2 ^ 2 * α * f z * apg_mass a b e e' * 4 ^ 2 ≤ 2 * apg_mass a b e e' ^ 2 * (f z * 4 - α * ξ0) ^ 2 + α ^ 2 * 4 ^ 2 * (2 + apg_mass a b e e' * ξ0)
      linarith only [sq_nonneg (apg_mass a b e e' * (f z - α * ξ0 / 4) - α)]
  rw [← mul_sum, sum_comm] at h1
  --> h1 : 1.56 * e / apg_den b e * ∑ y, ∑ x, (f (↑↑y, ↑↑x) - α * ξ0 / 4) ^ 2 ≤ …
  simp only [tot_add, tot_mul, tot_const] at h3
  --> h3 : 2 * α * tot a b f ≤ (apg_mass a b e e' * tot a b fun z => (f z - α * ξ0 / 4) ^ 2) + α ^ 2 * (↑b * ↑a * (1 / apg_mass a b e e') + (↑b * ↑a * 1.25 + ↑b * ↑a * (V / 4)))
  simp only [Fintype.sum_prod_type, Fintype.sum_bool, Fintype.sum_sum_type, port, Sum.elim_inl, Sum.elim_inr, sum_add_distrib, ← mul_sum,
    if_true, Bool.false_eq_true, if_false, tot, apg_mass, gain, en, dir, sub_sub_sub_cancel_right] at h1 h2 h3 ⊢
  --> h1 : … ≤ ∑ x, ∑ x_1 ∈ range (b - 1), (f (↑x_1 + 1, ↑↑x) - f (↑x_1, ↑↑x)) * (f (↑x_1 + 1, ↑↑x) - f (↑x_1, ↑↑x)) + kap e * (∑ x, (f (0, ↑↑x) - α * ξ0 / 4) ^ 2 + ∑ x, (f (↑b - 1, ↑↑x) - α * ξ0 / 4) ^ 2)
  --> h2 : 1.56 * e' / apg_den a e' * ∑ i, … ≤ ∑ x, ∑ x_1 ∈ range (a - 1), (f (↑↑x, ↑x_1 + 1) - f (↑↑x, ↑x_1)) * (f (↑↑x, ↑x_1 + 1) - f (↑↑x, ↑x_1)) + kap e' * (∑ x, (f (↑↑x, 0) - α * ξ0 / 4) ^ 2 + ∑ x, (f (↑↑x, ↑a - 1) - α * ξ0 / 4) ^ 2)
  --> h3 : 2 * α * ∑ y, ∑ x, f (↑↑y, ↑↑x) ≤ (1.56 * e / apg_den b e + 1.56 * e' / apg_den a e') * ∑ x, ∑ x_1, (f (↑↑x, ↑↑x_1) - α * ξ0 / 4) ^ 2 + α ^ 2 * (↑b * ↑a * (1 / (1.56 * e / apg_den b e + 1.56 * e' / apg_den a e')) + …)
  --> ⊢ (long)
  linear_combination h1 + h2 + h3

variable (hθ : 1 < θ) (hθ' : 1 ≤ θ')
include hθ

theorem gap_mem : 0 < apg_gap θ a b ∧ apg_gap θ a b ≤ a / (θ ^ 2 * (a + b) / (θ ^ 2 - 1)) := by
  have := NeZero.pos a
  --> this : 0 < a
  have : 0 < θ ^ 2 - 1 := by nlinarith
  rw [apg_gap]; /-> ⊢ 0 < ↑a / (θ ^ 2 * (↑a + ↑b) / (θ ^ 2 - 1) + ((↑a + 2) ^ 2 + (↑b + 2) ^ 2) / 6) ∧ ↑a / (θ ^ 2 * (↑a + ↑b) / (θ ^ 2 - 1) + ((↑a + 2) ^ 2 + (↑b + 2) ^ 2) / 6) ≤ … -/ exact ⟨by positivity, by gcongr; /-> ⊢ θ ^ 2 * (↑a + ↑b) / (θ ^ 2 - 1) ≤ θ ^ 2 * (↑a + ↑b) / (θ ^ 2 - 1) + ((↑a + 2) ^ 2 + (↑b + 2) ^ 2) / 6 -/ exact le_add_of_nonneg_right (by positivity)⟩

include hθ'

omit [NeZero a] [NeZero b] in theorem dmp_le (i : Port a b) : dmp θ θ' i ^ 2 ≤ 1 := by
  rcases i with ⟨_, _ | _⟩ <;> exact pow_le_one₀ (inv_nonneg.2 (by linarith)) (inv_le_one_of_one_le₀ (by linarith))

theorem passive_of (hV : V ≤ 4.3) (h : ∀ w α, form (dgauss (dmp θ θ') (gauss V ω)) w α ≤ 1 * (w ⬝ᵥ w) + α ^ 2 * Y) :
    Passive (max (apg_lo a b) Y) (dgauss (dmp θ θ') (gauss V ω)) := by
  have := NeZero.pos a
  --> this : 0 < a
  refine ⟨by rw [apg_lo]; positivity, fun w α => abs_le.2 ⟨le_trans ?_ (le_form ω w hV (dmp_le hθ hθ')), (h w α).trans ?_⟩⟩
  --> w : Port a b → ℝ;  α : ℝ
  --> ⊢ -(w ⬝ᵥ w + α ^ 2 * max (apg_lo a b) Y) ≤ -(0.9 * w ⬝ᵥ w + α ^ 2 * apg_lo a b)
  · grw [← le_max_left]; /-> ⊢ -(w ⬝ᵥ w + α ^ 2 * apg_lo a b) ≤ -(0.9 * w ⬝ᵥ w + α ^ 2 * apg_lo a b) -/ linarith [show 0 ≤ w ⬝ᵥ w from dotProduct_self_star_nonneg w]
  --> w : Port a b → ℝ;  α : ℝ  ⊢ 1 * w ⬝ᵥ w + α ^ 2 * Y ≤ w ⬝ᵥ w + α ^ 2 * max (apg_lo a b) Y
  · grw [← le_max_right, one_mul]

theorem passive (hV : 4.29 ≤ V ∧ V ≤ 4.3) : Passive (apg_Y θ θ' a b) (dgauss (dmp θ θ') (gauss V ω)) := by
  have := NeZero.pos a; have := NeZero.pos b
  --> this✝ : 0 < a;  this : 0 < b
  have : 0 < θ ^ 2 - 1 := by nlinarith
  have : 0 ≤ θ' ^ 2 - 1 := by nlinarith
  refine passive_of ω hθ hθ' hV.2 fun w α => form_le ω w ?_ ?_ (by field_simp; simp) (by field_simp; simp) ?_ hV.1 <;>
    simp only [apg_mass, apg_den] <;> positivity

theorem gap (h1 : θ ≤ 1.05) : Gap (1 - apg_gap θ a b) (dmat (dmp θ θ') (smat ω)) := by
  have a0 := NeZero.pos a; have b0 := NeZero.pos b
  --> a0 : 0 < a;  b0 : 0 < b
  have t0 : 0 < θ ^ 2 - 1 := by nlinarith
  obtain ⟨g0, g1⟩ := gap_mem (a := a) (b := b) hθ
  --> g0 : 0 < apg_gap θ a b;  g1 : apg_gap θ a b ≤ ↑a / (θ ^ 2 * (↑a + ↑b) / (θ ^ 2 - 1))
  obtain ⟨e, e0, e1, e2⟩ : ∃ e > 0, (1 + e) * θ⁻¹ ^ 2 ≤ 1 - apg_gap θ a b ∧ b / e + ((a + 2) ^ 2 + (b + 2) ^ 2) / 6 ≤ a / apg_gap θ a b := by
    refine ⟨b / ((a + b) / (θ ^ 2 - 1)), by positivity, by grw [g1]; field_simp; linarith, ?_⟩
    --> ⊢ ↑b / (↑b / ((↑a + ↑b) / (θ ^ 2 - 1))) + ((↑a + 2) ^ 2 + (↑b + 2) ^ 2) / 6 ≤ ↑a / apg_gap θ a b
    rw [apg_gap, div_div_cancel₀, div_div_cancel₀]; gcongr; exact le_mul_of_one_le_left (by positivity) (by linarith); /-> ⊢ ↑a ≠ 0 -/ all_goals positivity
  clear g1; generalize apg_gap θ a b = g at *
  --> g : ℝ;  g0 : 0 < g;  e1 : (1 + e) * θ⁻¹ ^ 2 ≤ 1 - g
  --> e2 : ↑b / e + ((↑a + 2) ^ 2 + (↑b + 2) ^ 2) / 6 ≤ ↑a / g  ⊢ Gap (1 - g) (dmat (dmp θ θ') (smat ω))
  have g1 : 0.9 ≤ 1 - g := by grw [← e1, ← e0.lt, h1]; /-> ⊢ 0.9 ≤ (1 + 0) * 1.05⁻¹ ^ 2 -/ norm_num
  have d0 : 0 < apg_den b e := by rw [apg_den]; /-> ⊢ 0 < 1.22 * ↑b + e * (↑b + 0.195 * (↑b - 1) ^ 2) -/ positivity
  have d1 : apg_den b e / e < apg_den a (-g) / g := by
    simp only [apg_den, add_div, neg_mul, neg_div, mul_div_cancel_left₀ _ e0.ne', mul_div_cancel_left₀ _ g0.ne', mul_div_assoc (1.22 : ℝ)]
    --> ⊢ 1.22 * (↑b / e) + (↑b + 0.195 * (↑b - 1) ^ 2) < 1.22 * (↑a / g) + -(↑a + 0.195 * (↑a - 1) ^ 2)
    linarith [show (0 : ℝ) ≤ a ^ 2 + b ^ 2 by positivity, show (0 : ℝ) ≤ a + b by positivity]
  have d2 := (div_pos_iff_of_pos_right g0).1 ((div_pos d0 e0).trans d1)
  --> d2 : 0 < apg_den a (-g)
  refine ⟨by linarith, by linarith, dmat_symm (smat_symm ω) _, fun w => abs_le.2 ⟨?_, ?_⟩⟩
  --> w : Port a b → ℝ  ⊢ -((1 - g) * w ⬝ᵥ w) ≤ w ⬝ᵥ dmat (dmp θ θ') (smat ω) *ᵥ w
  · have : 0 ≤ w ⬝ᵥ w := dotProduct_self_star_nonneg w
    grw [← g1]; /-> ⊢ -(0.9 * w ⬝ᵥ w) ≤ w ⬝ᵥ dmat (dmp θ θ') (smat ω) *ᵥ w -/ simpa [form, dgauss, gauss] using le_form (α := 0) ω w le_rfl (dmp_le hθ hθ')
  --> w : Port a b → ℝ  ⊢ w ⬝ᵥ dmat (dmp θ θ') (smat ω) *ᵥ w ≤ (1 - g) * w ⬝ᵥ w
  · simpa [form, dgauss, gauss] using form_le (α := 0) (θ' := θ') ω w d0 d2 e1
      (mul_le_of_le_one_right (by linarith) (dmp_le (a := 1) (b := 1) hθ hθ' (true, .inr 0))) (by rw [apg_mass]; field_simp at d1 ⊢; linarith) le_rfl

end
end Ap.Rc
end

section -- Ga.Block
/-! Rectangles are Gaussian kernels. -/
namespace Ap.Rc
noncomputable section
open Finset Real Trap Function Ap.Ga Alg
open Matrix hiding row
open Ch (flp)
set_option maxHeartbeats 200000

variable (V : ℝ) (S : Set Lab) {a b N : ℕ} (ω : Cfg a b) (s σ : Bool) {α : ℝ}

def rect : Ch.Ten (Fin a → Lab) (Fin b → Lab) := flp (gch (fun m => ∏ i, chi S (m i)) fun y => flp (gch (chi S) fun x => siteQ V (ω (y, x))))

theorem blk_box (u l r d) : Ch.blk (Ch.siteN V N) a b u l r d = ∑ ω, wt ω • rect V (box N) ω (labs u) (labs l) (labs r) (labs d) := by
  refine (gch_box labs_inj tsum_boxes (fun η : Fin a → _ => flp (gch (chi (box N)) (siteQ V <| η ·)))
    (fun _ _ _ _ => gch_box lab_inj tsum_box (siteQ V) (fun _ _ _ _ => site_eq ..) ..) ..).trans (Fintype.sum_equiv (Equiv.curry ..).symm _ _ fun _ => ?_)
  --> x✝ : Fin b → Fin a → Bool
  --> ⊢ (∏ i, ∏ i_1, prob (x✝ i i_1)) • gch (fun m => ∏ i, chi (Ga.box N) (m i)) (fun x => flp (gch (chi (Ga.box N)) fun x_1 => siteQ V (x✝ x x_1))) (labs l) (labs u) (labs d) (labs r) = wt ((Equiv.curry (Fin b) (Fin a) Bool).symm x✝) • rect V (Ga.box N) ((Equiv.curry (Fin b) (Fin a) Bool).symm x✝) (labs u) (labs l) (labs r) (labs d)
  rw [wt, Fintype.prod_prod_type]; /-> ⊢ … = (∏ x, ∏ y, prob (… x✝ (x, y))) • … -/ rfl

theorem row_even (η : Fin a → Bool) : EvenG leg (row a) (flp (gch (chi S) (siteQ V <| η ·))) := (gch_even fun _ => site_even V _).flp
theorem rect_even : EvenG (row a) (row b) (rect V S ω) := (gch_even fun _ => row_even V S _).flp

variable [NeZero a]

theorem site_good (η) {β} (h : 0 < α) (k : 0 ≤ β) : Good leg leg α β fun _ => siteQ V η := by
  obtain ⟨b, hb, l⟩ := site_bd V η (half_pos h)
  --> b : ℝ;  hb : b > 0
  --> l : Bd (fun z => α / 2 * ↑(leg.deg z.1) - b * (↑(leg.deg z.2.1) + ↑(leg.deg z.2.2.1) + ↑(leg.deg z.2.2.2))) fun z => siteQ V η z.1 z.2.1 z.2.2.1 z.2.2.2
  refine ⟨_, lt_min hb (half_pos h), l.dom.mono fun (u, l, r, d) => ?_⟩
  --> x✝ : Lab × Lab × Lab × Lab;  u l r d : Lab
  --> ⊢ α / 2 * ↑(leg.deg (u, l, r, d).1) - b * (↑(leg.deg (u, l, r, d).2.1) + ↑(leg.deg (u, l, r, d).2.2.1) + ↑(leg.deg (u, l, r, d).2.2.2)) ≤ α * ↑(leg.deg (u, l, r, d).1) + β * ↑(leg.deg (u, l, r, d).2.1) - min b (α / 2) * (↑(leg.deg (u, l, r, d).1) + ↑(leg.deg (u, l, r, d).2.1) + ↑(leg.deg (u, l, r, d).2.2.1) + ↑(leg.deg (u, l, r, d).2.2.2))
  linear_combination (leg.deg l : ℝ) * k + (leg.deg l + leg.deg r + leg.deg d) * min_le_left b (α / 2) + (leg.deg u : ℝ) * min_le_right b (α / 2)

theorem row_good (η : Fin a → Bool) (α) (h : 0 < α) : Good leg (row a) 0 α fun S => flp (gch (chi S) (siteQ V <| η ·)) :=
  (gch_good chi_dom (fun _ _ k => site_good V _ h k.le) (.inr ⟨NeZero.ne a, fun _ => site_good V _ h le_rfl⟩)).flp

theorem rect_good (h : 0 < α) : Good (row a) (row b) α 0 (rect V · ω) := (gch_good (chis_dom univ) (fun _ => row_good V _) (.inl h)).flp

attribute [local irreducible] cur in
theorem rect_ward (hα : s → α = 0) (f : Pt → ℝ) (h : ∀ y x, if ω (y, x) then nb f (y, x) + α = 4 * f (y, x) else f (y, x) = 0) :
    WardG (row a) (row b) s σ α (tot a b fun z => (4 * f z - α * V - ξ0 * (nb f z - 4 * f z)) / (4 * (1 - r0 ^ 2))) (rect V .univ ω)
      (fun x => edge s σ α (f (0, x)) (f (-1, x))) (fun y => edge s σ α (f (y, -1)) (f (y, 0)))
      (fun y => edge s σ α (f (y, a - 1)) (f (y, a))) fun x => edge s σ α (f (b, x)) (f (b - 1, x)) := by
  refine ward_flp.1 <| gch_ward (chis_dom univ) (by simp) (fun _ => row_even V _ _) (fun y => row_good V (ω ⟨y, ·⟩))
    (fun y => back fun x : Fin a => edge s σ α (f (y, x)) (f (y - 1, x))) fun y => ward_flp.2 <|
    gch_ward (β := 1) chi_dom chi_univ (T := fun x _ => siteQ V (ω (y, x))) (fun _ => site_even V _) (fun _ _ h => site_good V _ one_pos h.le)
    (fun x _ => edge s σ α (f (y, x - 1)) (f (y, x))) fun x => ?_
  --> y : Fin b;  x : Fin a
  --> ⊢ WardG leg leg s σ α ((fun z => …) (↑↑y, ↑↑x)) (siteQ V (ω (y, x))) (fun x_1 => edge s σ α (f (↑↑y, ↑↑x)) (f (↑↑y - 1, ↑↑x))) (fun x_1 => edge s σ α (f (↑↑y, ↑↑x - 1)) (f (↑↑y, ↑↑x))) (fun x_1 => edge s σ α (f (↑↑y, ↑(↑x + 1) - 1)) (f (↑↑y, ↑(↑x + 1)))) fun x_1 => edge s σ α (f (↑(↑y + 1), ↑↑x)) (f (↑(↑y + 1) - 1, ↑↑x))
  simp only [Nat.cast_succ, add_sub_cancel_right]; /-> ⊢ WardG leg leg s σ α ((4 * f (↑↑y, ↑↑x) - α * V - ξ0 * (nb f (↑↑y, ↑↑x) - 4 * f (↑↑y, ↑↑x))) / (4 * (1 - r0 ^ 2))) (siteQ V (ω (y, x))) … … (fun x_1 => edge s σ α (f (↑↑y, ↑↑x)) (f (↑↑y, ↑↑x + 1))) fun x_1 => edge s σ α (f (↑↑y + 1, ↑↑x)) (f (↑↑y, ↑↑x)) -/ exact site_edge V _ s σ α hα (h y x)

variable [NeZero b]

theorem rect_in (hα : s → α = 0) (v : Port a b → ℝ) {o} (ho : o = smat ω *ᵥ v + α • (gauss V ω).u) : ∃ w, (v = 0 → α = 1 → w = (gauss V ω).W) ∧
    let p i := cur s σ (v (true, i)) (o (true, i)); let q i := cur s σ (o (false, i)) (v (false, i))
    WardG (row a) (row b) s σ α w (rect V .univ ω) (p ∘ .inl) (q ∘ .inr) (p ∘ .inr) (q ∘ .inl) := by
  have h := ((solves_inj ω v).mul (1 - r0 ^ 2)).add ((solves_sol ω (feed a b)).mul α)
  --> h : Solves ω (fun z => (1 - r0 ^ 2) * inj v z + α * feed a b z) fun z => (1 - r0 ^ 2) * ∑ i, v i * green ω i z + α * sol ω (feed a b) z
  set f := fun z => (1 - r0 ^ 2) * ∑ i, v i * green ω i z + α * sol ω (feed a b) z with hf
  replace ho (i) : o i = f (port i) - α * ξ0 / 4 - r0 * v i := by
    rw [ho, Pi.add_apply, mulVec, dotProduct_comm]
    --> ⊢ (v ⬝ᵥ fun j => smat ω i j) + (α • (gauss V ω).u) i = f (port i) - α * ξ0 / 4 - r0 * v i
    simp [f, gauss, smat, green_comm ω i, dotProduct, mul_sub (v _), mul_left_comm (v _), ← mul_sum]; /-> ⊢ (1 - r0 ^ 2) * ∑ i_1, v i_1 * green ω i_1 (port i) - v i * r0 + α * (sol ω (feed a b) (port i) - ξ0 / 4) = (1 - r0 ^ 2) * ∑ i_1, v i_1 * green ω i_1 (port i) + α * sol ω (feed a b) (port i) - α * ξ0 / 4 - r0 * v i -/ ring
  clear_value f
  let P (i) := r0 * f (port i) + (1 - r0) * α * ξ0 / 4 + (1 - r0 ^ 2) * v i
  let g (z : Pt) := f z + if z.1 = -1 then P (true, .inl (.ofNat a z.2.toNat)) else if z.1 = b then P (false, .inl (.ofNat a z.2.toNat)) else
    if z.2 = a then P (true, .inr (.ofNat b z.1.toNat)) else if z.2 = -1 then P (false, .inr (.ofNat b z.1.toNat)) else 0
  have k (z) (hz : In a b z) : g z = f z ∧ nb g z = 4 * f z + (1 - r0) * α * ξ0 / 4 * legs a b z + (1 - r0 ^ 2) * inj v z - lap a b f z := by
    have : inj P z = (r0 * f z + (1 - r0) * α * ξ0 / 4) * legs a b z + (1 - r0 ^ 2) * inj v z := by
      simp only [← inj_one hz, inj, mul_sum, ← sum_add_distrib]; congr! 1; split <;> simp only [P, mul_zero, add_zero, Pi.one_apply, mul_one]; /-> x✝ : Port a b;  a✝ : x✝ ∈ univ;  h✝ : port x✝ = z  ⊢ r0 * f (port x✝) + (1 - r0) * α * ξ0 / 4 + (1 - r0 ^ 2) * v x✝ = r0 * f z + (1 - r0) * α * ξ0 / 4 + (1 - r0 ^ 2) * v x✝ -/ congr
    obtain ⟨y, x, rfl⟩ := hz.fin
    --> y : Fin b;  x : Fin a;  hz : In a b (↑↑y, ↑↑x)
    --> this : inj P (↑↑y, ↑↑x) = (r0 * f (↑↑y, ↑↑x) + (1 - r0) * α * ξ0 / 4) * legs a b (↑↑y, ↑↑x) + (1 - r0 ^ 2) * inj v (↑↑y, ↑↑x)
    --> ⊢ g (↑↑y, ↑↑x) = f (↑↑y, ↑↑x) ∧ nb g (↑↑y, ↑↑x) = 4 * f (↑↑y, ↑↑x) + (1 - r0) * α * ξ0 / 4 * legs a b (↑↑y, ↑↑x) + (1 - r0 ^ 2) * inj v (↑↑y, ↑↑x) - lap a b f (↑↑y, ↑↑x)
    simp only [inj_fin, nb, g, lap, Int.toNat_natCast, Fin.ofNat_val_eq_self x, Fin.ofNat_val_eq_self y, Nat.cast_inj, x.2.ne, y.2.ne, if_false, reduceCtorEq] at this ⊢
    exact ⟨add_zero _, by simp only [Fin.ofNat_val_eq_self]; linear_combination this⟩
  refine ⟨_, ?_, by
    --> ⊢ let p := …; let q := …; WardG (row a) (row b) s σ α ?m.695 (rect V Set.univ ω) (p ∘ Sum.inl) (q ∘ Sum.inr) (p ∘ Sum.inr) (q ∘ Sum.inl)
    intro p q
    --> p q : Fin a ⊕ Fin b → Kind → ℝ
    --> ⊢ WardG (row a) (row b) s σ α ?m.695 (rect V Set.univ ω) (p ∘ Sum.inl) (q ∘ Sum.inr) (p ∘ Sum.inr) (q ∘ Sum.inl)
    convert rect_ward V ω s σ hα g fun y x => ?_ using 2 with x y y x
    rotate_right
    --> y : Fin b;  x : Fin a
    --> ⊢ if ω (y, x) = true then nb g (↑↑y, ↑↑x) + α = 4 * g (↑↑y, ↑↑x) else g (↑↑y, ↑↑x) = 0
    · have := h (y, x)
      --> this : if opn ω (↑↑y, ↑↑x) = true then lap a b f (↑↑y, ↑↑x) = (fun z => (1 - r0 ^ 2) * inj v z + α * feed a b z) (↑↑y, ↑↑x) else f (↑↑y, ↑↑x) = 0
      simp only [k (y, x) (by simp [In]), opn_fin, feed] at this ⊢; /-> this : if ω (y, x) = true then lap a b f (↑↑y, ↑↑x) = (1 - r0 ^ 2) * inj v (↑↑y, ↑↑x) + α * (1 + ξ0 / 4 * ((1 - r0) * legs a b (↑↑y, ↑↑x))) else f (↑↑y, ↑↑x) = 0  ⊢ if ω (y, x) = true then 4 * f (↑↑y, ↑↑x) + (1 - r0) * α * ξ0 / 4 * legs a b (↑↑y, ↑↑x) + (1 - r0 ^ 2) * inj v (↑↑y, ↑↑x) - lap a b f (↑↑y, ↑↑x) + α = 4 * f (↑↑y, ↑↑x) else f (↑↑y, ↑↑x) = 0 -/ split_ifs at this ⊢ <;> linarith only [this]
    --> x : Fin a  ⊢ (p ∘ Sum.inl) x = edge s σ α (g (0, ↑↑x)) (g (-1, ↑↑x))
    all_goals
      have := NeZero.pos a; have := NeZero.pos b
      simp (disch := (try simp only [In]); omega) only [Int.toNat_natCast, Fin.ofNat_val_eq_self, if_neg, h.out, if_true, g]
      refine congrArg₂ (cur s σ) ?_ ?_ <;> simp only [ho, amp, P, r0, port, if_true, Bool.false_eq_true, if_false] <;> ring⟩
  --> ⊢ v = 0 → α = 1 → (tot a b fun z => (4 * g z - α * V - ξ0 * (nb g z - 4 * g z)) / (4 * (1 - r0 ^ 2))) = (gauss V ω).W
  rintro rfl rfl
  --> hα : s = true → 1 = 0;  h : Solves ω (fun z => (1 - r0 ^ 2) * inj 0 z + 1 * feed a b z) f
  --> hf : f = fun z => (1 - r0 ^ 2) * ∑ i, 0 i * green ω i z + 1 * sol ω (feed a b) z
  --> ho : ∀ (i : Port a b), o i = f (port i) - 1 * ξ0 / 4 - r0 * 0 i
  --> k : ∀ (z : Pt), In a b z → g z = f z ∧ nb g z = 4 * f z + (1 - r0) * 1 * ξ0 / 4 * legs a b z + (1 - r0 ^ 2) * inj 0 z - lap a b f z
  --> ⊢ (tot a b fun z => (4 * g z - 1 * V - ξ0 * (nb g z - 4 * g z)) / (4 * (1 - r0 ^ 2))) = (gauss V ω).W
  have : f = sol ω (feed a b) := by simp [hf]
  trans tot a b fun z => (4 * (1 - r0 ^ 2))⁻¹ * (4 * f z - V - ξ0 * ((1 - r0) * ξ0 / 4 * legs a b z - 1 * lap a b f z))
  --> ⊢ … = tot a b fun z => (4 * (1 - r0 ^ 2))⁻¹ * (4 * f z - V - ξ0 * ((1 - r0) * ξ0 / 4 * legs a b z - 1 * lap a b f z))
  · refine sum_congr rfl fun y _ => sum_congr rfl fun x _ => ?_
    --> y : Fin b;  x✝¹ : y ∈ univ;  x : Fin a;  x✝ : x ∈ univ
    --> ⊢ (fun z => …) (↑↑y, ↑↑x) = (fun z => …) (↑↑y, ↑↑x)
    simp only [k (y, x) (by simp [In]), inj, Pi.zero_apply, ite_self, sum_const_zero]; /-> ⊢ (4 * f (↑↑y, ↑↑x) - 1 * V - ξ0 * (4 * f (↑↑y, ↑↑x) + (1 - r0) * 1 * ξ0 / 4 * legs a b (↑↑y, ↑↑x) + (1 - r0 ^ 2) * 0 - lap a b f (↑↑y, ↑↑x) - 4 * f (↑↑y, ↑↑x))) / (4 * (1 - r0 ^ 2)) = (4 * (1 - r0 ^ 2))⁻¹ * (4 * f (↑↑y, ↑↑x) - V - ξ0 * ((1 - r0) * ξ0 / 4 * legs a b (↑↑y, ↑↑x) - 1 * lap a b f (↑↑y, ↑↑x))) -/ ring
  --> ⊢ (tot a b fun z => (4 * (1 - r0 ^ 2))⁻¹ * (4 * f z - V - ξ0 * ((1 - r0) * ξ0 / 4 * legs a b z - 1 * lap a b f z))) = (gauss V ω).W
  simp only [gauss, ← this, tot_feed, tot_sub, tot_legs, tot_lap h.out, tot_mul _⁻¹, tot_mul 4, tot_mul ξ0]
  --> ⊢ (4 * (1 - r0 ^ 2))⁻¹ * ((4 * tot a b f - tot a b fun z => V) - ξ0 * (∑ i, (1 - r0) * ξ0 / 4 - ((en a b f fun z => 1) + (1 - r0) * ∑ i, f (port i) * 1))) = (tot a b f + ξ0 / 4 * (1 - r0) * ∑ i, f (port i) - ↑a * ↑b * V / 4) / (1 - r0 ^ 2) - (↑a + ↑b) * ξ0 ^ 2 / (8 * (1 + r0))
  simp [en, dir, r0]; /-> ⊢ (1 - 0.22 ^ 2)⁻¹ * 4⁻¹ * (4 * tot a b f - ↑b * ↑a * V - ξ0 * (2 * (↑a + ↑b) * ((1 - 0.22) * ξ0 / 4) - (1 - 0.22) * ∑ x, f (port x))) = (tot a b f + ξ0 / 4 * (1 - 0.22) * ∑ x, f (port x) - ↑a * ↑b * V / 4) / (1 - 0.22 ^ 2) - (↑a + ↑b) * ξ0 ^ 2 / (8 * (1 + 0.22)) -/ ring

theorem smat_contr : Ga.Contr (smat ω) := fun w => by
  --> ⊢ ∑ i, (smat ω *ᵥ w) i ^ 2 ≤ ∑ i, w i ^ 2
  have (i : Port a b) : (smat ω *ᵥ w) i ^ 2 ≤ (∑ k, |smat ω i k|) * ∑ k, |smat ω k i| * w k ^ 2 :=
    sum_sq_le_sum_mul_sum_of_sq_le_mul univ (r := fun k => smat ω i k * w k) (f := (|smat ω i ·|)) (g := fun k => |smat ω k i| * w k ^ 2) (by simp) (fun _ _ => by positivity) fun _ _ => by simp [(smat_symm ω).apply i, ← mul_assoc, mul_pow, ← sq]
  grw [this, smat_rowsum]; simp only [one_mul]; rw [sum_comm]; simp only [← sum_mul]; grw [smat_rowsum]; simp

theorem rect_scat : ∃ S, Scat (row a) (fun _ => S) fun u d => (rect V .univ ω u (row b).vac (row b).vac d).c0 := by
  let v (w : Bool × Fin a → ℝ) (i : Port a b) := i.2.elim (w ⟨i.1, ·⟩) 0
  have e (w i) : ((smat ω).submatrix (.map id .inl : _ × _ → _) (Prod.map id .inl) *ᵥ w) i = (smat ω *ᵥ v w) (i.1, .inl i.2) := by
    simp [mulVec, dotProduct, Fintype.sum_prod_type, v, Prod.map]
  --> e : ∀ (w : Bool × Fin a → ℝ) (i : Bool × Fin a), ((smat ω).submatrix (Prod.map id Sum.inl) (Prod.map id Sum.inl) *ᵥ w) i = (smat ω *ᵥ v w) (i.1, Sum.inl i.2)
  refine ⟨(smat ω).submatrix (Prod.map id .inl) (Prod.map id .inl), fun α h => ?_, fun u d h => by rw [rect_even]; rfl; /-> u d : Fin a → Lab;  h : (row a).odd u ≠ (row a).odd d  ⊢ ((row a).odd u ^^ (row b).odd (row b).vac) ≠ ((row b).odd (row b).vac ^^ (row a).odd d) -/ simpa [odd_vac],
    fun _ w => le_trans ?_ ((smat_contr ω (v w)).trans (by simp [Fintype.sum_prod_type, v])), fun s σ w u d => ?_⟩
  --> α : ℝ;  h : α > 0
  --> ⊢ Bd (fun x => α * ↑((row a).ker.deg x)) (uncurry fun u d => (rect V Set.univ ω u (row b).vac (row b).vac d).c0)
  · obtain ⟨c, hc, k⟩ := rect_good V ω h
    --> c : ℝ;  hc : c > 0
    --> k : Dom (fun z => α * ↑((row a).deg z.1) + 0 * ↑((row b).deg z.2.1) - c * (↑((row a).deg z.1) + ↑((row b).deg z.2.1) + ↑((row b).deg z.2.2.1) + ↑((row a).deg z.2.2.2))) fun S z => (fun x => rect V x ω) S z.1 z.2.1 z.2.2.1 z.2.2.2
    refine ((Jet.c 0).toContinuousLinearMap.isBigO_comp _ _).trans (k.slice (fun z : _ × _ => (z.1, (row b).vac, (row b).vac, z.2)) 0 fun _ => ?_)
    --> x✝ : (Fin a → Lab) × (Fin a → Lab)
    --> ⊢ α * ↑((row a).deg (x✝.1, (row b).vac, (row b).vac, x✝.2).1) + 0 * ↑((row b).deg (x✝.1, (row b).vac, (row b).vac, x✝.2).2.1) - c * (↑((row a).deg (x✝.1, (row b).vac, (row b).vac, x✝.2).1) + ↑((row b).deg (x✝.1, (row b).vac, (row b).vac, x✝.2).2.1) + ↑((row b).deg (x✝.1, (row b).vac, (row b).vac, x✝.2).2.2.1) + ↑((row a).deg (x✝.1, (row b).vac, (row b).vac, x✝.2).2.2.2)) ≤ 0 + α * ↑((row a).ker.deg x✝)
    grw [← hc.lt]; /-> ⊢ … - 0 * … ≤ 0 + α * ↑((row a).ker.deg x✝) -/ simp [h]
  --> x✝ : Bool;  w : Bool × Fin a → ℝ
  --> ⊢ ∑ i, ((smat ω).submatrix (Prod.map id Sum.inl) (Prod.map id Sum.inl) *ᵥ w) i ^ 2 ≤ ∑ i, (smat ω *ᵥ v w) i ^ 2
  · simp only [e, Fintype.sum_prod_type, Fintype.sum_sum_type]; /-> ⊢ ∑ x, ∑ x_1, (smat ω *ᵥ v w) (x, Sum.inl x_1) ^ 2 ≤ ∑ x, (∑ a₁, (smat ω *ᵥ v w) (x, Sum.inl a₁) ^ 2 + ∑ a₂, (smat ω *ᵥ v w) (x, Sum.inr a₂) ^ 2) -/ exact sum_le_sum fun _ _ => le_add_of_nonneg_right (by positivity)
  --> s σ : Bool;  w : Bool × Fin a → ℝ;  u d : Fin a → Lab
  --> ⊢ (row a).act s (fun i => cur s σ (w (true, i)) (((smat ω).submatrix (Prod.map id Sum.inl) (Prod.map id Sum.inl) *ᵥ w) (true, i))) (fun x => (rect V Set.univ ω x (row b).vac (row b).vac d).c0) u = (row a).tact s (fun i => cur s σ (((smat ω).submatrix (Prod.map id Sum.inl) (Prod.map id Sum.inl) *ᵥ w) (false, i)) (w (false, i))) (fun d => …) d
  obtain ⟨_, -, h⟩ := rect_in V ω s σ (fun _ => rfl) (v w) rfl
  --> h : have p := fun i => cur s σ (v w (true, i)) ((smat ω *ᵥ v w + 0 • (gauss V ω).u) (true, i)); have q := fun i => cur s σ ((smat ω *ᵥ v w + 0 • (gauss V ω).u) (false, i)) (v w (false, i)); WardG (row a) (row b) s σ 0 w✝ (rect V Set.univ ω) (p ∘ Sum.inl) (q ∘ Sum.inr) (p ∘ Sum.inr) (q ∘ Sum.inl)
  simpa [act_c, comp_def, act_cur, ← Pi.zero_def, Alg.p, odd_vac, e, v, sub_eq_zero] using c0_of_tw (h u (row b).vac (row b).vac d)

omit [NeZero b] in theorem rect_vac : (rect V .univ ω (row a).vac (row b).vac (row b).vac (row a).vac).c0 = 1 := by
  have e (ω : Cfg a 1) (u l r d) : rect V .univ ω u l r d = gch (chi .univ) (siteQ V <| ω ⟨0, ·⟩) u (l 0) (r 0) d := by simp [rect, flp, gch]
  have k {L} (η : Fin L → Bool) : gch (chi .univ) (siteQ V <| η ·) = chain V .univ η := by
    induction L with | zero => rfl | succ L ih => funext; simp only [gch, ih]; /-> ih : ∀ (η : Fin L → Bool), (gch (chi Set.univ) fun x => siteQ V (η x)) = chain V Set.univ η;  η : Fin (L + 1) → Bool;  x✝³ : Fin (L + 1) → Lab;  x✝² x✝¹ : Lab;  x✝ : Fin (L + 1) → Lab  ⊢ ∑' (m : Lab), chi Set.univ m * (siteQ V (η 0) (x✝³ 0) x✝² m (x✝ 0) * chain V Set.univ (fun x => η x.succ) (Fin.tail x✝³) m x✝¹ (Fin.tail x✝)) = chain V Set.univ η x✝³ x✝² x✝¹ x✝ -/ rfl
  have v (ω : Cfg a 1) : (rect V .univ ω (row a).vac (row 1).vac (row 1).vac (row a).vac).c0 = 1 := by rw [e, k]; /-> ⊢ (chain V Set.univ (fun x => ω (0, x)) (row a).vac ((row 1).vac 0) ((row 1).vac 0) (row a).vac).c0 = 1 -/ exact chain_vac V _
  induction b using Nat.twoStepInduction with
  --> ω : Cfg a 0  ⊢ (rect V Set.univ ω (row a).vac (row 0).vac (row 0).vac (row a).vac).c0 = 1
  | zero => simp [rect, flp, gch]
  --> ω : Cfg a 1  ⊢ (rect V Set.univ ω (row a).vac (row 1).vac (row 1).vac (row a).vac).c0 = 1
  | one => exact v ω
  | more b _ ih =>
    --> a✝ : ∀ (ω : Cfg a b), (rect V Set.univ ω (row a).vac (row b).vac (row b).vac (row a).vac).c0 = 1
    --> ih : ∀ (ω : Cfg a (b + 1)), (rect V Set.univ ω (row a).vac (row (b + 1)).vac (row (b + 1)).vac (row a).vac).c0 = 1
    --> ω : Cfg a (b + 2)
    --> ⊢ (rect V Set.univ ω (row a).vac (row (b + 2)).vac (row (b + 2)).vac (row a).vac).c0 = 1
    obtain ⟨_, h⟩ := rect_scat V fun z : Fin 1 × _ => ω (0, z.2)
    --> w✝ : Matrix (Bool × Fin a) (Bool × Fin a) ℝ
    --> h : Scat (row a) (fun x => w✝) fun u d => (rect V Set.univ (fun z => ω (0, z.2)) u (row 1).vac (row 1).vac d).c0
    obtain ⟨_, k⟩ := rect_scat V fun z => ω (z.1.succ, z.2)
    --> h : Scat (row a) (fun x => w✝¹) fun u d => (rect V Set.univ (fun z => ω (0, z.2)) u (row 1).vac (row 1).vac d).c0
    --> k : Scat (row a) (fun x => w✝) fun u d => (rect V Set.univ (fun z => ω (z.1.succ, z.2)) u (row (b + 1)).vac (row (b + 1)).vac d).c0
    refine (h.susy k ?_).trans (by rw [v, ih, one_mul])
    --> ⊢ HasSum (fun m => (rect V Set.univ (fun z => ω (0, z.2)) (row a).vac (row 1).vac (row 1).vac m).c0 * (rect V Set.univ (fun z => ω (z.1.succ, z.2)) m (row (b + 1)).vac (row (b + 1)).vac (row a).vac).c0) …
    simp only [e]; rw [rect.eq_1 V _ ω, flp, gch]
    convert! hasSum_c0 (Good.pair (row_good V (ω ⟨0, ·⟩) 1 one_pos) (fun _ h => (rect_good V (fun z => ω (z.1.succ, z.2)) h).flp)
      0 (row _).vac (row a).vac (row a).vac 0 (row _).vac).hasSum using 4
    --> x✝ : Fin a → Lab  ⊢ (long)
    rw [prod_eq_one fun _ _ => chi_univ _, one_mul]; rfl

end
end Ap.Rc
end

section -- Ga.Flat
/-! The damped rectangle and its Frobenius norm. -/
namespace Ap.Rc
noncomputable section
open Finset Real Trap Function Ap.Ga Alg Filter Topology Numerics
open Matrix hiding row
set_option maxHeartbeats 200000

theorem c_le_norm (k a) : |Jet.c k a| ≤ ‖a‖ := (single_le_sum (f := (|Jet.c · a|)) (by simp) (mem_univ k)).trans_eq (Fin.sum_univ_four _)

theorem dom_near {I} {w : I → ℝ} {F ε} (h : Dom w F) (s : Summable (exp <| w ·)) (hε : 0 < ε) :
    ∀ᶠ N in atTop, ∀ t, ∑ z ∈ t, ‖F (box N) z - F .univ z‖ ≤ ε := by
  obtain ⟨C, hC⟩ := bd_iff.1 (.sub h.bd (h.bd.comp fun z : Set Lab × I => (.univ, z.2)))
  --> C : ℝ
  --> hC : ∀ (x : Set Lab × I), ‖F x.1 x.2 - F (Set.univ, x.2).1 (Set.univ, x.2).2‖ ≤ C * rexp (w x.2)
  have le (N z) : ‖‖F (box N) z - F .univ z‖‖ ≤ C * exp (w z) := (norm_norm _).trans_le (hC (box N, z))
  filter_upwards [(tendsto_tsum_of_dominated_convergence (s.mul_left C) (fun z => ((h.lim z).sub_const _).norm)
    (.of_forall le) (f := fun N z => ‖F (box N) z - F .univ z‖)).eventually_le_const (u := ε) (by simpa)] with N hN t
  --> N : ℕ;  hN : ∑' (k : I), ‖F (Ga.box N) k - F Set.univ k‖ ≤ ε;  t : Finset I
  exact (((s.mul_left C).of_norm_bounded (le N) (f := fun z => ‖F (box N) z - F .univ z‖)).sum_le_tsum t fun _ _ => norm_nonneg _).trans hN

section
variable {ι : Type} [Fintype ι] [DecidableEq ι] {t r Y Y' : ℝ} {S S' : Matrix ι ι ℝ} {g g' : Gauss ι}

theorem tame_comps {I} {E : Alg I ι} {f} (h : E.Tame f) (u w k) : E.Tame (E.comps u w f k) := by fin_cases k <;> simp [comps, h, h.op]

theorem Gap.contr (h : Gap t S) (k : t ≤ r) : Ga.Contr (r⁻¹ • S) := fun w => by
  --> ⊢ ∑ i, ((r⁻¹ • S) *ᵥ w) i ^ 2 ≤ ∑ i, w i ^ 2
  have r0 := h.pos.trans_le k
  --> r0 : 0 < r
  generalize e : (r⁻¹ • S) *ᵥ w = v
  --> v : ι → ℝ;  e : (r⁻¹ • S) *ᵥ w = v  ⊢ ∑ i, v i ^ 2 ≤ ∑ i, w i ^ 2
  rw [smul_mulVec, inv_smul_eq_iff₀ r0.ne'] at e
  --> e : S *ᵥ w = r • v
  have l (w) := abs_le.1 ((h.le w).trans (mul_le_mul_of_nonneg_right k (dotProduct_self_star_nonneg w)))
  --> l : ∀ (w : ι → ℝ), -(r * w ⬝ᵥ w) ≤ w ⬝ᵥ S *ᵥ w ∧ w ⬝ᵥ S *ᵥ w ≤ r * w ⬝ᵥ w
  have := add_le_add (l (w + v)).2 (l (w - v)).1
  --> this : (w + v) ⬝ᵥ S *ᵥ (w + v) + -(r * (w - v) ⬝ᵥ (w - v)) ≤ r * (w + v) ⬝ᵥ (w + v) + (w - v) ⬝ᵥ S *ᵥ (w - v)
  have s : w ⬝ᵥ (S *ᵥ v) = v ⬝ᵥ (S *ᵥ w) := by rw [dotProduct_mulVec, ← mulVec_transpose, h.symm.eq, dotProduct_comm]
  simp [mulVec_add, mulVec_sub, s, e] at this
  --> this : r * (w ⬝ᵥ v + v ⬝ᵥ v) + (r * v ⬝ᵥ v + v ⬝ᵥ S *ᵥ v) ≤ r * (w ⬝ᵥ w + v ⬝ᵥ w + (w ⬝ᵥ v + v ⬝ᵥ v)) + (r * (w ⬝ᵥ v - v ⬝ᵥ v) - (r * v ⬝ᵥ v - v ⬝ᵥ S *ᵥ v)) + r * (w ⬝ᵥ w - v ⬝ᵥ w - (w ⬝ᵥ v - v ⬝ᵥ v))
  simp only [sq, ← dotProduct.eq_1]; /-> ⊢ v ⬝ᵥ v ≤ w ⬝ᵥ w -/ exact le_of_mul_le_mul_left (by linarith) r0

theorem Gap.summable (h : Gap t S) (k : Gap t S') (a b : ι → ℝ) : Summable fun n : ℕ => a ⬝ᵥ ((S * S') ^ n *ᵥ b) := by
  have := (((h.contr le_rfl).mul (k.contr le_rfl)).hasSum ((abs_of_pos h.pos).trans_lt h.lt)).summable
  --> this : Summable fun n => (t ^ 2 • (t⁻¹ • S * t⁻¹ • S')) ^ n
  simp only [sq, ← smul_mul_smul, smul_inv_smul₀ h.pos.ne'] at this
  --> this : Summable fun n => (S * S') ^ n
  exact summable_sum fun i _ => (summable_sum fun j _ => (Pi.summable.1 (Pi.summable.1 this i) j).mul_right _).mul_left _

theorem Gap.exists_link (h : Gap t S) (h' : Gap t S') (b : ι → ℝ) :
    ∃ y, S *ᵥ (S' *ᵥ y) + b = y ∧ ∀ a, link (S * S') a b = a ⬝ᵥ y := …  -- left out, as it's much like another proof

theorem wick_le (h : Passive Y g) (h' : Passive Y' g') (hS : Gap t g.S) (hS' : Gap t g'.S) (k) :
    Jet.c k (wick g g') ≤ crude Y k * crude Y' k := …  -- left out, as it's much like another proof
end

variable (V θ θ' : ℝ) (S : Set Lab) (a b N : ℕ)

abbrev Side := (Fin a → Lab) × (Fin b → Lab)
def side : Alg (Side a b) (Fin a ⊕ Fin b) := (row a).both (row b)
def wgt {a b} (x : Side a b) : ℝ := θ⁻¹ ^ (row a).deg x.1 * θ'⁻¹ ^ (row b).deg x.2
def dw {a N} (s : Row a N) : ℝ := ∏ i, θ⁻¹ ^ Trap.deg (lab (s i))
/-- The damped block, from (down, left) to (up, right). -/
def dblk : Matrix (Row a N × Row b N) (Row a N × Row b N) Jet :=
  of fun x y => (dw θ x.1 * dw θ' x.2 * (dw θ y.1 * dw θ' y.2)) • Ch.blk (Ch.siteN V N) a b x.1 y.2 x.2 y.1

variable {a b N} (ω : Cfg a b)

def kern (x y : Side a b) : Jet := wgt θ θ' x • wgt θ θ' y • dia (row a) (row b) (rect V S ω) x y
abbrev dg := dgauss (dmp θ θ') (gauss V ω)
abbrev labs2 : Row a N × Row b N → Side a b := Prod.map labs labs
theorem labs2_inj : Injective (@labs2 a b N) := labs_inj.prodMap labs_inj
def sgn (y : Side a b) : ℝ := eps ((row b).odd y.2 && (row a).odd y.1)

theorem dblk_eq (x y) : dblk V θ θ' a b N x y = sgn (labs2 y) • ∑ ω, wt ω • kern V θ θ' (box N) ω (labs2 x) (labs2 y) := by
  have e {a} (θ) (s : Row a N) : dw θ s = _ := (row_prod (labs s)).2 θ⁻¹
  --> e : ∀ {a : ℕ} (θ : ℝ) (s : Row a N), dw θ s = θ⁻¹ ^ (row a).deg (labs s)
  simp only [dblk, of_apply, blk_box, e, smul_sum, kern, dia, smul_smul, sgn, mul_left_comm (eps _), eps_self, wgt, labs2, Prod.map]
  congr! 2; /-> x✝ : Fin b × Fin a → Bool;  a✝ : x✝ ∈ univ  ⊢ θ⁻¹ ^ (row a).deg (labs x.1) * θ'⁻¹ ^ (row b).deg (labs x.2) * (θ⁻¹ ^ (row a).deg (labs y.1) * θ'⁻¹ ^ (row b).deg (labs y.2)) * wt x✝ = wt x✝ * (θ⁻¹ ^ (row a).deg (labs x.1) * θ'⁻¹ ^ (row b).deg (labs x.2) * (θ⁻¹ ^ (row a).deg (labs y.1) * θ'⁻¹ ^ (row b).deg (labs y.2) * 1)) -/ ring

theorem side_deg (x) : (side a b).deg x = (row a).deg x.1 + (row b).deg x.2 := rfl
theorem dg_mul {θ θ'} (r) : (dg V (θ * r) (θ' * r) ω).S = (r ^ 2)⁻¹ • (dg V θ θ' ω).S ∧ (dg V (θ * r) (θ' * r) ω).u = r⁻¹ • (dg V θ θ' ω).u ∧
    (dg V (θ * r) (θ' * r) ω).W = (dg V θ θ' ω).W := by
  have (i : Port a b) : dmp (θ * r) (θ' * r) i = r⁻¹ * dmp θ θ' i := by rcases i with ⟨_, _ | _⟩ <;> exact mul_inv_rev ..
  refine ⟨?_, ?_, rfl⟩ <;> ext <;> simp [dgauss, dmat, this] <;> ring
theorem kern_mul {r} (h : r ≠ 0) (x y) : r ^ (side a b).ker.deg (x, y) • kern V (θ * r) (θ' * r) .univ ω x y = kern V θ θ' .univ ω x y := by
  simp only [kern, wgt, smul_smul, ker_deg, show ∀ x, (side a b).deg x = (row a).deg x.1 + (row b).deg x.2 from fun _ => rfl, pow_add, mul_pow, inv_pow]
  congr 1; /-> ⊢ r ^ (row a).deg x.1 * r ^ (row b).deg x.2 * (r ^ (row a).deg y.1 * r ^ (row b).deg y.2) * ((θ ^ (row a).deg x.1 * r ^ (row a).deg x.1)⁻¹ * (θ' ^ (row b).deg x.2 * r ^ (row b).deg x.2)⁻¹ * ((θ ^ (row a).deg y.1 * r ^ (row a).deg y.1)⁻¹ * (θ' ^ (row b).deg y.2 * r ^ (row b).deg y.2)⁻¹)) = (θ ^ (row a).deg x.1)⁻¹ * (θ' ^ (row b).deg x.2)⁻¹ * ((θ ^ (row a).deg y.1)⁻¹ * (θ' ^ (row b).deg y.2)⁻¹) -/ field_simp (disch := exact pow_ne_zero _ h)

variable [NeZero a]

theorem kern_vac : (kern V θ θ' .univ ω (side a b).vac (side a b).vac).c0 = 1 := by simp [kern, wgt, dia, side, Alg.prod, odd_vac, rect_vac]

variable [NeZero b] {θ θ'}

section
variable (h0 : θ ≠ 0) (h1 : θ' ≠ 0)
include h0 h1

theorem wgt_act (s w) (f : _ → Jet) (x) : (side a b).act s w (fun x => wgt θ θ' x • f x) x =
    wgt θ θ' x • (side a b).act s (fun i k => w i k * if k.1 then (dmp θ θ' (true, i))⁻¹ else dmp θ θ' (true, i)) f x := by
  have e {a i k x} {t : ℝ} (h : t ≠ 0) (c : (row a).c s i k x ≠ 0) : t ^ (row a).deg ((row a).τ s i k x) = t ^ (row a).deg x * if k.1 then t⁻¹ else t := by
    rw [← rpow_natCast, ((row a).step _ _ _ _ c).2.2]; /-> ⊢ t ^ (↑((row a).deg x) + eps k.1) = t ^ (row a).deg x * if k.1 = true then t⁻¹ else t -/ cases k.1 <;> simp [rpow_add_one h, ← sub_eq_add_neg, rpow_sub_one h, div_eq_mul_inv]
  simp only [act, smul_sum, smul_smul]
  --> ⊢ ∑ x_1, ∑ x_2, (w x_1 x_2 * ((side a b).c s x_1 x_2 x * wgt θ θ' ((side a b).τ s x_1 x_2 x))) • f ((side a b).τ s x_1 x_2 x) = ∑ x_1, ∑ x_2, (wgt θ θ' x * ((w x_1 x_2 * if x_2.1 = true then (dmp θ θ' (true, x_1))⁻¹ else dmp θ θ' (true, x_1)) * (side a b).c s x_1 x_2 x)) • f ((side a b).τ s x_1 x_2 x)
  congr! 3 with i _ k
  --> i : Fin a ⊕ Fin b;  a✝¹ : i ∈ univ;  k : Kind;  a✝ : k ∈ univ
  --> ⊢ w i k * ((side a b).c s i k x * wgt θ θ' ((side a b).τ s i k x)) = wgt θ θ' x * ((w i k * if k.1 = true then (dmp θ θ' (true, i))⁻¹ else dmp θ θ' (true, i)) * (side a b).c s i k x)
  by_cases c : (side a b).c s i k x = 0
  --> c : (side a b).c s i k x = 0
  · rw [c]; /-> ⊢ w i k * (0 * wgt θ θ' ((side a b).τ s i k x)) = wgt θ θ' x * (… * 0) -/ ring
  --> c : ¬(side a b).c s i k x = 0
  rcases i with i | i
  --> i : Fin a;  a✝ : Sum.inl i ∈ univ;  c : ¬(side a b).c s (Sum.inl i) k x = 0
  --> ⊢ w (Sum.inl i) k * ((side a b).c s (Sum.inl i) k x * wgt θ θ' ((side a b).τ s (Sum.inl i) k x)) = wgt θ θ' x * ((w (Sum.inl i) k * if k.1 = true then (dmp θ θ' (true, Sum.inl i))⁻¹ else dmp θ θ' (true, Sum.inl i)) * (side a b).c s (Sum.inl i) k x)
  · erw [wgt, e (inv_ne_zero h0) c]; simp only [wgt, dmp, side, Alg.prod, Equiv.refl_symm, Equiv.refl_apply, Sum.elim_inl, Prod.map, id]; /-> ⊢ w (Sum.inl i) k * ((row a).c s i k x.1 * ((θ⁻¹ ^ (row a).deg x.1 * if k.1 = true then θ⁻¹⁻¹ else θ⁻¹) * θ'⁻¹ ^ (row b).deg x.2)) = θ⁻¹ ^ (row a).deg x.1 * θ'⁻¹ ^ (row b).deg x.2 * ((w (Sum.inl i) k * if k.1 = true then θ⁻¹⁻¹ else θ⁻¹) * (row a).c s i k x.1) -/ ring
  --> i : Fin b;  a✝ : Sum.inr i ∈ univ;  c : ¬(side a b).c s (Sum.inr i) k x = 0
  --> ⊢ w (Sum.inr i) k * ((side a b).c s (Sum.inr i) k x * wgt θ θ' ((side a b).τ s (Sum.inr i) k x)) = wgt θ θ' x * ((w (Sum.inr i) k * if k.1 = true then (dmp θ θ' (true, Sum.inr i))⁻¹ else dmp θ θ' (true, Sum.inr i)) * (side a b).c s (Sum.inr i) k x)
  · erw [wgt, e (inv_ne_zero h1) (right_ne_zero_of_mul c)]
    --> ⊢ w (Sum.inr i) k * ((side a b).c s (Sum.inr i) k x * (θ⁻¹ ^ (row a).deg ((side a b).τ s (Sum.inr i) k x).1 * (θ'⁻¹ ^ (row b).deg ((Equiv.refl ((Fin a → Lab) × (Fin b → Lab))).symm x).2 * if k.1 = true then θ'⁻¹⁻¹ else θ'⁻¹))) = …
    simp only [wgt, dmp, side, Alg.prod, Equiv.refl_symm, Equiv.refl_apply, Sum.elim_inr, Prod.map, id]; /-> ⊢ w (Sum.inr i) k * (eps (s && (row a).odd x.1) * (row b).c s i k x.2 * (θ⁻¹ ^ (row a).deg x.1 * (θ'⁻¹ ^ (row b).deg x.2 * if k.1 = true then θ'⁻¹⁻¹ else θ'⁻¹))) = θ⁻¹ ^ (row a).deg x.1 * θ'⁻¹ ^ (row b).deg x.2 * ((w (Sum.inr i) k * if k.1 = true then θ'⁻¹⁻¹ else θ'⁻¹) * (eps (s && (row a).odd x.1) * (row b).c s i k x.2)) -/ ring

theorem kern_in (s σ : Bool) {α} (hα : s → α = 0) (v : Port a b → ℝ) : ∃ w, (v = 0 → α = 1 → w = (dg V θ θ' ω).W) ∧
    letI o := (dg V θ θ' ω).S *ᵥ v + α • (dg V θ θ' ω).u
    Ward2 (side a b) s σ α w (kern V θ θ' .univ ω) (fun i => cur s σ (v (true, i)) (o (true, i))) fun i => cur s σ (o (false, i)) (v (false, i)) := by
  obtain ⟨w, e, h⟩ := rect_in V ω s σ hα (dmp θ θ' * v) rfl
  --> w : ℝ;  e : dmp θ θ' * v = 0 → α = 1 → w = (gauss V ω).W
  --> h : have p := fun i => cur s σ ((dmp θ θ' * v) (true, i)) ((smat ω *ᵥ (dmp θ θ' * v) + α • (gauss V ω).u) (true, i)); have q := fun i => cur s σ ((smat ω *ᵥ (dmp θ θ' * v) + α • (gauss V ω).u) (false, i)) ((dmp θ θ' * v) (false, i)); WardG (row a) (row b) s σ α w (rect V Set.univ ω) (p ∘ Sum.inl) (q ∘ Sum.inr) (p ∘ Sum.inr) (q ∘ Sum.inl)
  refine ⟨w, fun h => e (by rw [h, mul_zero]), fun x y => ?_⟩
  --> x y : Side a b
  --> ⊢ (gen !σ) * ((side a b).act s … (fun x => kern V θ θ' Set.univ ω x y) x - (side a b).tact s (fun i => …) (kern V θ θ' Set.univ ω x) y) = (tw s σ α w) (kern V θ θ' Set.univ ω x y)
  unfold kern
  --> ⊢ (gen !σ) * ((side a b).act s … (fun x => wgt θ θ' x • wgt θ θ' y • dia (row a) (row b) (rect V Set.univ ω) x y) x - (side a b).tact s … (fun y => wgt θ θ' x • wgt θ θ' y • dia (row a) (row b) (rect V Set.univ ω) x y) y) = (tw s σ α w) (wgt θ θ' x • wgt θ θ' y • dia (row a) (row b) (rect V Set.univ ω) x y)
  rw [wgt_act h0 h1, act_smul, tact, act_smul, wgt_act h0 h1]
  --> ⊢ (gen !σ) * (wgt θ θ' x • wgt θ θ' y • (side a b).act s (fun i k => cur s σ (v (true, i)) … k * if k.1 = true then (dmp θ θ' (true, i))⁻¹ else dmp θ θ' (true, i)) (fun x => …) x - wgt θ θ' x • wgt θ θ' y • (side a b).act s (fun i k => cur s σ … (v (false, i)) (adj k) * if k.1 = true then (dmp θ θ' (true, i))⁻¹ else dmp θ θ' (true, i)) (dia (row a) (row b) (rect V Set.univ ω) x) y) = …
  simp only [map_smul, ← WardG.dia h x y, ← smul_sub, mul_smul_comm, tact]
  have (e : Bool) (i) : @dmp a b θ θ' (e, i) ≠ 0 := by cases i; /-> val✝ : Fin a  ⊢ dmp θ θ' (e, Sum.inl val✝) ≠ 0 -/ exacts [inv_ne_zero h0, inv_ne_zero h1]
  congr 5 <;> ext (i | i) ⟨_ | _, _⟩ <;> simp only [cur, Prod.mk.injEq, true_and, Bool.false_eq_true, false_and, ↓reduceIte, ite_mul, zero_mul, Pi.mul_apply, gauss, Pi.add_apply, Pi.smul_apply, smul_eq_mul, Sum.elim_inl, Function.comp_apply, Bool.true_eq_false, dgauss, dmat_mulVec, neg_mul, Sum.elim_inr, Bool.not_false, show ∀ i, @dmp a b θ θ' (false, i) = dmp θ θ' (true, i) from fun _ => rfl, Bool.not_true] <;>
    congr 1 <;> field_simp [this]

theorem kern_comps (k) : (fun z : _ × _ => Jet.c k (kern V θ θ' .univ ω z.1 z.2)) =
    (side a b).ker.comps (dg V θ θ' ω).u ((dg V θ θ' ω).W) (fun z => (kern V θ θ' .univ ω z.1 z.2).c0) k := by
  obtain ⟨_, e1, k1⟩ := kern_in V ω h0 h1 false false (α := 1) (by simp) 0
  --> e1 : 0 = 0 → 1 = 1 → w✝ = (dg V θ θ' ω).W
  --> k1 : Ward2 (side a b) false false 1 w✝ (kern V θ θ' Set.univ ω) (fun i => cur false false (0 (true, i)) (((dg V θ θ' ω).S *ᵥ 0 + 1 • (dg V θ θ' ω).u) (true, i))) fun i => cur false false (((dg V θ θ' ω).S *ᵥ 0 + 1 • (dg V θ θ' ω).u) (false, i)) (0 (false, i))
  obtain ⟨_, -, h2⟩ := kern_in V ω h0 h1 false true (α := 1) (by simp) 0
  --> e1 : 0 = 0 → 1 = 1 → w✝¹ = (dg V θ θ' ω).W
  --> k1 : Ward2 (side a b) false false 1 w✝¹ (kern V θ θ' Set.univ ω) … …
  --> h2 : Ward2 (side a b) false true 1 w✝ (kern V θ θ' Set.univ ω) (fun i => cur false true (0 (true, i)) (((dg V θ θ' ω).S *ᵥ 0 + 1 • (dg V θ θ' ω).u) (true, i))) fun i => cur false true (((dg V θ θ' ω).S *ᵥ 0 + 1 • (dg V θ θ' ω).u) (false, i)) (0 (false, i))
  simp only [Ward2, gen, Bool.not_false, ↓reduceIte, Pi.zero_apply, mulVec_zero, one_smul, Pi.add_apply, zero_add, tw, Bool.false_eq_true, e1 rfl rfl, der, LinearMap.coe_mk, AddHom.coe_mk, Jet.ext_iff, Jet.mul_c, Jet.sub_c, act_c, act_cur, ← Pi.zero_def, map_zero, LinearMap.zero_apply, sg, Bool.and_true, eps_false, one_mul, zero_sub, mul_zero, sub_zero, zero_mul, Jet.smul_c, sub_self, mul_one, add_zero, true_and, Bool.not_true, Bool.and_self] at k1 h2
  have : (side a b).ker.op false true false (dg V θ θ' ω).u (fun z => (kern V θ θ' .univ ω z.1 z.2).c0) = fun z => (kern V θ θ' .univ ω z.1 z.2).c2 := by
    ext ⟨x, y⟩; simp [ker_op, Alg.p]; /-> x y : Side a b  ⊢ (((side a b).op false true false) fun i => (dg V θ θ' ω).u (true, i)) (fun x => (kern V θ θ' Set.univ ω x y).c0) x + (((side a b).op false true true) fun i => (dg V θ θ' ω).u (false, i)) (fun y => (kern V θ θ' Set.univ ω x y).c0) y = (kern V θ θ' Set.univ ω x y).c2 -/ linarith [(h2 x y).1]
  ext ⟨x, y⟩
  --> x y : Side a b
  --> ⊢ (Jet.c k) (kern V θ θ' Set.univ ω (x, y).1 (x, y).2) = (side a b).ker.comps (dg V θ θ' ω).u (dg V θ θ' ω).W … k (x, y)
  fin_cases k <;> simp [comps, this, ker_op, Alg.p] <;> linarith [(k1 x y).1, (k1 x y).2]
end

variable (hθ : 1 < θ ∧ θ ≤ 1.05) (hθ' : 1 ≤ θ')
include hθ hθ'

theorem kern_dom : ∃ c > 0, ∀ r > 0, Dom (fun z => -(c + log r) * (side a b).ker.deg z) fun S z => kern V (θ * r) (θ' * r) S ω z.1 z.2 := by
  obtain ⟨c, hc, h⟩ := rect_good V ω (log_pos hθ.1)
  --> c : ℝ;  hc : c > 0
  --> h : Dom (fun z => log θ * ↑((row a).deg z.1) + 0 * ↑((row b).deg z.2.1) - c * (↑((row a).deg z.1) + ↑((row b).deg z.2.1) + ↑((row b).deg z.2.2.1) + ↑((row a).deg z.2.2.2))) fun S z => (fun x => rect V x ω) S z.1 z.2.1 z.2.2.1 z.2.2.2
  refine ⟨c, hc, fun r hr => ?_⟩
  --> r : ℝ;  hr : r > 0
  obtain ⟨h, l⟩ := (h.comp (fun z : Side a b × Side a b => (z.1.1, z.2.2, z.1.2, z.2.1)) fun _ => le_rfl).eps fun z => (row b).odd z.2.2 && (row a).odd z.2.1
  obtain ⟨C, h⟩ := bd_iff.1 h
  --> C : ℝ
  have e {θ} (h : 1 ≤ θ) (n : ℕ) : (θ * r)⁻¹ ^ n = exp (n * -(log θ + log r)) := by rw [exp_nat_mul, exp_neg, exp_add, exp_log hr, exp_log (by linarith)]
  refine ⟨bd_iff.2 ⟨|C|, fun (S, x, y) => ?_⟩, fun z => ((l z).const_smul _).const_smul _⟩
  --> x✝ : Set Lab × Side a b × Side a b;  S : Set Lab;  x y : Side a b
  --> ⊢ ‖kern V (θ * r) (θ' * r) (S, x, y).1 ω (S, x, y).2.1 (S, x, y).2.2‖ ≤ |C| * rexp (-(c + log r) * ↑((side a b).ker.deg (S, x, y).2))
  simp only [kern, dia, wgt, e hθ.1.le, e hθ', ← exp_add, norm_smul (exp _), norm_eq_abs, abs_exp]
  --> ⊢ rexp (↑((row a).deg x.1) * -(log θ + log r) + ↑((row b).deg x.2) * -(log θ' + log r)) * (rexp (↑((row a).deg y.1) * -(log θ + log r) + ↑((row b).deg y.2) * -(log θ' + log r)) * ‖eps ((row b).odd y.2 && (row a).odd y.1) • rect V S ω x.1 y.2 x.2 y.1‖) ≤ |C| * rexp (-(c + log r) * ↑((side a b).ker.deg (x, y)))
  grw [h (S, x, y), le_abs_self C]
  simp only [mul_left_comm _ |C|, ← exp_add]; gcongr _ * exp ?_
  --> ⊢ … + … + (… + … + (log θ * ↑((row a).deg x.1) + 0 * ↑((row b).deg y.2) - c * (↑((row a).deg x.1) + ↑((row b).deg y.2) + ↑((row b).deg x.2) + ↑((row a).deg y.1)))) ≤ -(c + log r) * ↑((side a b).ker.deg (x, y))
  push_cast [ker_deg, side_deg]; /-> ⊢ … ≤ -(c + log r) * (↑((row a).deg x.1) + ↑((row b).deg x.2) + (↑((row a).deg y.1) + ↑((row b).deg y.2))) -/ linear_combination ((row a).deg y.1 : ℝ) * log_nonneg hθ.1.le + ((row b).deg x.2 + (row b).deg y.2) * log_nonneg hθ'

theorem kern_scat : ∀ᶠ r in 𝓝[<] 1, Scat (side a b) (fun _ => (dg V (θ * r) (θ' * r) ω).S) fun x y => (kern V (θ * r) (θ' * r) .univ ω x y).c0 := by
  obtain ⟨c, hc, h⟩ := kern_dom V ω hθ hθ'
  --> c : ℝ;  hc : c > 0
  --> h : ∀ r > 0, Dom (fun z => -(c + log r) * ↑((side a b).ker.deg z)) fun S z => kern V (θ * r) (θ' * r) S ω z.1 z.2
  have g := gap ω hθ.1 hθ' hθ.2
  --> g : Gap (1 - apg_gap θ a b) (dmat (dmp θ θ') (smat ω))
  filter_upwards [Ioo_mem_nhdsLT (exp_lt_one_iff.2 (neg_lt_zero.2 hc)), Ioo_mem_nhdsLT ((sqrt_lt_sqrt g.pos.le g.lt).trans_eq sqrt_one)] with r r1 r2
  --> r : ℝ;  r1 : r ∈ Set.Ioo (rexp (-c)) 1;  r2 : r ∈ Set.Ioo (√(1 - apg_gap θ a b)) 1
  have r0 := (exp_pos _).trans r1.1
  --> r0 : 0 < r
  refine ⟨fun α hα => ((Jet.c 0).toContinuousLinearMap.isBigO_comp _ _).trans ((h r r0).slice id 0 fun _ => ?_), fun x y h => ?_, fun _ => ?_, fun s σ v x y => ?_⟩
  --> α : ℝ;  hα : α > 0;  x✝ : Side a b × Side a b
  --> ⊢ -(c + log r) * ↑((side a b).ker.deg (id x✝)) ≤ 0 + α * ↑((side a b).ker.deg x✝)
  · rw [zero_add, id]; gcongr; /-> ⊢ -(c + log r) ≤ α -/ linarith [(lt_log_iff_exp_lt r0).2 r1.1]
  --> x y : Side a b;  h : (side a b).odd x ≠ (side a b).odd y
  --> ⊢ (kern V (θ * r) (θ' * r) Set.univ ω x y).c0 = 0
  · rw [kern, dia, rect_even V _ ω x.1 y.2 x.2 y.1 (h.trans_eq (Bool.xor_comm ..))]; /-> ⊢ (wgt (θ * r) (θ' * r) x • wgt (θ * r) (θ' * r) y • eps ((row b).odd y.2 && (row a).odd y.1) • 0).c0 = 0 -/ simp
  --> x✝ : Bool  ⊢ Ga.Contr (dg V (θ * r) (θ' * r) ω).S
  · convert g.contr (sqrt_le_iff.1 r2.1.le).2; /-> ⊢ (dg V (θ * r) (θ' * r) ω).S = (r ^ 2)⁻¹ • dmat (dmp θ θ') (smat ω) -/ exact (dg_mul V ω r).1
  --> s σ : Bool;  v : Bool × (Fin a ⊕ Fin b) → ℝ;  x y : Side a b
  --> ⊢ (side a b).act s (fun i => cur s σ (v (true, i)) (((dg V (θ * r) (θ' * r) ω).S *ᵥ v) (true, i))) (fun x => …) x = (side a b).tact s (fun i => cur s σ (((dg V (θ * r) (θ' * r) ω).S *ᵥ v) (false, i)) (v (false, i))) (fun y => (kern V (θ * r) (θ' * r) Set.univ ω x y).c0) y
  obtain ⟨w, -, h⟩ := kern_in V ω (θ := θ * r) (θ' := θ' * r) (by have := hθ.1; positivity) (by positivity) s σ (fun _ => rfl) v
  --> w : ℝ
  --> h : Ward2 (side a b) s σ 0 w (kern V (θ * r) (θ' * r) Set.univ ω) (fun i => cur s σ (v (true, i)) (((dg V (θ * r) (θ' * r) ω).S *ᵥ v + 0 • (dg V (θ * r) (θ' * r) ω).u) (true, i))) fun i => cur s σ (((dg V (θ * r) (θ' * r) ω).S *ᵥ v + 0 • (dg V (θ * r) (θ' * r) ω).u) (false, i)) (v (false, i))
  simpa [act_c, sub_eq_zero] using c0_of_tw (h x y)

def mean (V θ θ' : ℝ) (k : Fin 4) (z : Side a b × Side a b) : ℝ := Ex fun ω => Jet.c k (kern V θ θ' .univ ω z.1 z.2)

theorem dblk_near (k) {ε} (hε : 0 < ε) : ∀ᶠ N in atTop,
    l2 (fun z : _ × _ => Jet.c k (dblk V θ θ' a b N z.1 z.2) - sgn (labs2 z.2) * mean V θ θ' k (z.map labs2 labs2)) ≤ ε := by
  choose c hc h using fun ω : Cfg a b => kern_dom V ω hθ hθ'
  --> c : Cfg a b → ℝ;  hc : ∀ (ω : Cfg a b), c ω > 0
  --> h : ∀ (ω : Cfg a b), ∀ r > 0, Dom (fun z => -(c ω + log r) * ↑((side a b).ker.deg z)) fun S z => kern V (θ * r) (θ' * r) S ω z.1 z.2
  obtain ⟨m, hm⟩ := Finite.exists_min c
  --> m : Cfg a b;  hm : ∀ (x : Cfg a b), c m ≤ c x
  replace h := Dom.sum (fun ω => (h ω 1 one_pos).mono (w' := (-c m * (side a b).ker.deg ·)) fun _ => by grw [hm ω, log_one, add_zero]) wt 1
  --> h : Dom (fun x => -c m * ↑((side a b).ker.deg x)) fun S x => 1 * ∑ i, wt i • kern V (θ * 1) (θ' * 1) S i x.1 x.2
  simp only [mul_one, one_mul] at h
  --> h : Dom (fun x => -c m * ↑((side a b).ker.deg x)) fun S x => ∑ x_1, wt x_1 • kern V θ θ' S x_1 x.1 x.2
  filter_upwards [dom_near h ((side a b).ker.summable _ (neg_lt_zero.2 (hc m))) hε] with N hN
  --> N : ℕ
  --> hN : ∀ (t : Finset (Side a b × Side a b)), ∑ z ∈ t, ‖∑ x, wt x • kern V θ θ' (Ga.box N) x z.1 z.2 - ∑ x, wt x • kern V θ θ' Set.univ x z.1 z.2‖ ≤ ε
  grw [← hN (univ.map ⟨_, (@labs2_inj a b N).prodMap (@labs2_inj a b N)⟩), ← c_le_norm k, l2, sqrt_le_left (by positivity),
    ← sum_sq_le_sq_sum_of_nonneg fun _ _ => abs_nonneg _]
  --> ⊢ ∑ i, ((Jet.c k) (dblk V θ θ' a b N i.1 i.2) - sgn (labs2 i.2) * mean V θ θ' k (Prod.map labs2 labs2 i)) ^ 2 ≤ ∑ i ∈ Finset.map { toFun := Prod.map labs2 labs2, inj' := ⋯ } univ, |(Jet.c k) (∑ x, wt x • kern V θ θ' (Ga.box N) x i.1 i.2 - ∑ x, wt x • kern V θ θ' Set.univ x i.1 i.2)| ^ 2
  simp only [dblk_eq, sgn, Prod.map_snd, Prod.map_fst, map_smul, map_sum, smul_eq_mul, mean, Ex, ← mul_sub, mul_pow, eps_sq, one_mul, map_sub, sq_abs, sum_map, Embedding.coeFn_mk, Std.le_refl]

theorem nrm_of_hs {B} (h : ∀ k, √(Ex fun ω : Cfg a b => Ex fun ω' => hs k (dg V θ θ' ω) (dg V θ θ' ω')) < Jet.c k B) :
    ∀ᶠ N in atTop, Jet.nrm (fun z : _ × _ => dblk V θ θ' a b N z.1 z.2) ≤ B := by
  obtain ⟨r, g, r0, r1⟩ := ((eventually_all.2 fun ω : Cfg a b => kern_scat V ω hθ hθ').and (Ioo_mem_nhdsLT one_pos)).exists
  --> r : ℝ
  --> g : ∀ (i : Cfg a b), Scat (side a b) (fun x => (dg V (θ * r) (θ' * r) i).S) fun x y => (kern V (θ * r) (θ' * r) Set.univ i x y).c0
  --> r0 : 0 < r;  r1 : r < 1
  have r2 := (one_lt_inv₀ r0).2 r1
  --> r2 : 1 < r⁻¹
  have e (ω : Cfg a b) := kern_comps V ω (θ := θ * r) (θ' := θ' * r) (by have := hθ.1; positivity) (by positivity)
  --> e : ∀ (ω : Cfg a b) (k : Fin 4), (fun z => (Jet.c k) (kern V (θ * r) (θ' * r) Set.univ ω z.1 z.2)) = (side a b).ker.comps (dg V (θ * r) (θ' * r) ω).u (dg V (θ * r) (θ' * r) ω).W (fun z => (kern V (θ * r) (θ' * r) Set.univ ω z.1 z.2).c0) k
  have H (k) (ω ω' : Cfg a b) : HasSum (fun z : _ × _ => Jet.c k (kern V θ θ' .univ ω z.1 z.2) * Jet.c k (kern V θ θ' .univ ω' z.1 z.2))
      (hs k (dg V θ θ' ω) (dg V θ θ' ω')) := by
    have s (ω : Cfg a b) : dg V θ θ' ω = (dg V (θ * r) (θ' * r) ω).scale r⁻¹ 0 := by simp [Gauss.scale, dg_mul, r0.ne']
    have t (ω : Cfg a b) (u w) := tame_comps (g ω).tame u w k
    --> t : ∀ (ω : Cfg a b) (u : Bool × (Fin a ⊕ Fin b) → ℝ) (w : ℝ), (side a b).ker.Tame ((side a b).ker.comps u w (uncurry fun x y => (kern V (θ * r) (θ' * r) Set.univ ω x y).c0) k)
    rw [s, s, ← ip_comps r2 (dmat_symm (smat_symm ω) _) (dmat_symm (smat_symm ω') _) (g ω).gauss (g ω').gauss (kern_vac ..) (kern_vac ..)]
    --> ⊢ HasSum … ((side a b).ker.ip (r⁻¹⁻¹ ^ 2) ((side a b).ker.comps (dg V (θ * r) (θ' * r) ω).u ((dg V (θ * r) (θ' * r) ω).W + 0) (uncurry fun x y => (kern V (θ * r) (θ' * r) Set.univ ω x y).c0) k) ((side a b).ker.comps (dg V (θ * r) (θ' * r) ω').u ((dg V (θ * r) (θ' * r) ω').W + 0) (uncurry fun x y => (kern V (θ * r) (θ' * r) Set.univ ω' x y).c0) k))
    refine ((t _ _ _).ip (t _ _ _) (inv_sq_lt r2)).congr_fun fun z => ?_
    --> z : Side a b × Side a b
    --> ⊢ … = (r⁻¹⁻¹ ^ 2) ^ (side a b).ker.deg z * ((side a b).ker.comps (dg V (θ * r) (θ' * r) ω).u ((dg V (θ * r) (θ' * r) ω).W + 0) … k z * (side a b).ker.comps (dg V (θ * r) (θ' * r) ω').u ((dg V (θ * r) (θ' * r) ω').W + 0) … k z)
    simp only [add_zero, uncurry_def, ← e, ← kern_mul V θ θ' _ r0.ne', map_smul, smul_eq_mul, inv_inv]; /-> ⊢ r ^ (side a b).ker.deg (z.1, z.2) * (Jet.c k) (kern V (θ * r) (θ' * r) Set.univ ω z.1 z.2) * (r ^ (side a b).ker.deg (z.1, z.2) * (Jet.c k) (kern V (θ * r) (θ' * r) Set.univ ω' z.1 z.2)) = (r ^ 2) ^ (side a b).ker.deg z * ((Jet.c k) (kern V (θ * r) (θ' * r) Set.univ ω z.1 z.2) * (Jet.c k) (kern V (θ * r) (θ' * r) Set.univ ω' z.1 z.2)) -/ ring
  --> H : ∀ (k : Fin 4) (ω ω' : Cfg a b), HasSum (fun z => (Jet.c k) (kern V θ θ' Set.univ ω z.1 z.2) * (Jet.c k) (kern V θ θ' Set.univ ω' z.1 z.2)) (hs k (dg V θ θ' ω) (dg V θ θ' ω'))
  filter_upwards [eventually_all.2 fun k => dblk_near (a := a) (b := b) V hθ hθ' k (sub_pos.2 (h k))] with N hN
  --> N : ℕ
  --> hN : ∀ (i : Fin 4), (l2 fun z => (Jet.c i) (dblk V θ θ' a b N z.1 z.2) - sgn (labs2 z.2) * mean V θ θ' i (Prod.map labs2 labs2 z)) ≤ (Jet.c i) B - √(Ex fun ω => Ex fun ω' => hs i (dg V θ θ' ω) (dg V θ θ' ω'))
  refine Jet.le_iff.2 fun k => ?_
  --> k : Fin 4  ⊢ (Jet.c k) (Jet.nrm fun z => dblk V θ θ' a b N z.1 z.2) ≤ (Jet.c k) B
  rw [Jet.c_nrm]
  --> ⊢ (l2 fun i => (Jet.c k) (dblk V θ θ' a b N i.1 i.2)) ≤ (Jet.c k) B
  refine le_of_eq_of_le (congrArg l2 (funext fun _ => (sub_add_cancel ..).symm)) ((l2_add_le ..).trans ((add_le_add (hN k) (sqrt_le_sqrt ?_)).trans_eq (sub_add_cancel ..)))
  --> ⊢ ∑ i, (fun x => sgn (labs2 x.2) * mean V θ θ' k (Prod.map labs2 labs2 x)) i ^ 2 ≤ Ex fun ω => Ex fun ω' => hs k (dg V θ θ' ω) (dg V θ θ' ω')
  have := hasSum_sum (s := univ) fun ω _ => (hasSum_sum (s := univ) fun ω' _ => (H k ω ω').mul_left (wt ω')).mul_left (wt ω)
  --> this : HasSum (fun b_1 => ∑ i, wt i * ∑ i_1, wt i_1 * ((Jet.c k) (kern V θ θ' Set.univ i b_1.1 b_1.2) * (Jet.c k) (kern V θ θ' Set.univ i_1 b_1.1 b_1.2))) (∑ i, wt i * ∑ i_1, wt i_1 * hs k (dg V θ θ' i) (dg V θ θ' i_1))
  simp only [← Ex.eq_1, Ex_const_mul, Ex_mul_const] at this
  --> this : HasSum (fun b_1 => (Ex fun ω => (Jet.c k) (kern V θ θ' Set.univ ω b_1.1 b_1.2)) * Ex fun ω => (Jet.c k) (kern V θ θ' Set.univ ω b_1.1 b_1.2)) (Ex fun ω => Ex fun ω_1 => hs k (dg V θ θ' ω) (dg V θ θ' ω_1))
  simpa [mul_pow, sgn, mean, ← sq] using sum_le_hasSum (univ.map ⟨_, (@labs2_inj a b N).prodMap (@labs2_inj a b N)⟩) (fun _ _ => mul_self_nonneg _) this

theorem nrm_le {Y : Cfg a b → ℝ} {B} (hY : ∀ ω, Passive (Y ω) (dg V θ θ' ω)) (h : ∀ k, √(Ex fun ω => Ex fun ω' =>
    exp (loops (dmat (dmp θ θ') (smat ω) * dmat (dmp θ θ') (smat ω'))) * (crude (Y ω) k * crude (Y ω') k)) < Jet.c k B) :
    ∀ᶠ N in atTop, Jet.nrm (fun z : _ × _ => dblk V θ θ' a b N z.1 z.2) ≤ B :=
  nrm_of_hs V hθ hθ' fun k => (h k).trans_le' <| sqrt_le_sqrt <| Ex_mono fun ω => Ex_mono fun ω' =>
    mul_le_mul_of_nonneg_left (wick_le (hY ω) (hY ω') (gap ω hθ.1 hθ' hθ.2) (gap ω' hθ.1 hθ' hθ.2) k) (exp_nonneg _)

end
end Ap.Rc
end

section -- Ga.Diag
/-! The operator norm of a block across a diagonal: symmetries and products. -/
namespace Ap.Rc
noncomputable section
open Finset Matrix Trap Ch
set_option maxHeartbeats 200000

variable {X Y Z W : Type} [Fintype X] [Fintype Y] [Fintype Z] [Fintype W] {c c' : Jet} {V θ θ' : ℝ} {a a' b N : ℕ}

theorem op_sub {A : Mat X Y} {B : Mat Z W} (h : Op A c) {e f} (he : Function.Injective e) (hf : Function.Injective f) (p : Z → Jet) (q : W → Jet)
    (hp : ∀ x, |p x| ≤ 1) (hq : ∀ y, |q y| ≤ 1) (k : ∀ x y, B x y = q y * (p x * A (e x) (f y))) : Op B c := by
  have {X Y Z} [Fintype X] [Fintype Y] [Fintype Z] {A : Mat X Y} (h : Op A c) {e : Z → X} (he : e.Injective) {p : Z → Jet} (hp : ∀ x, |p x| ≤ 1) :
      Op (of fun x y => p x * A (e x) y)ᵀ c := .flip <| .of_mulVec h.nonneg fun v => by
    --> A✝ : Mat X✝ Y✝;  B : Mat Z✝ W;  h✝ : Op A✝ c;  e✝ : Z✝ → X✝;  f : W → Y✝;  he✝ : Function.Injective e✝
    --> p✝ : Z✝ → Jet;  hp✝ : ∀ (x : Z✝), |p✝ x| ≤ 1
    --> k : ∀ (x : Z✝) (y : W), B x y = q y * (p✝ x * A✝ (e✝ x) (f y));  v : Y → Jet
    --> ⊢ (Jet.nrm fun i => ((of fun x y => p x * A (e x) y) *ᵥ v) i.2) ≤ c * Jet.nrm v
    grw [← h.mulVec le_rfl, ← nrm_comp (A *ᵥ v) _ (he.comp (Prod.snd_injective (α := Unit)))]
    --> ⊢ (Jet.nrm fun i => ((of fun x y => p x * A (e x) y) *ᵥ v) i.2) ≤ Jet.nrm fun i => (A *ᵥ v) ((e ∘ Prod.snd) i)
    refine Jet.nrm_mono fun _ => ?_
    --> x✝ : Unit × Z  ⊢ |((of fun x y => p x * A (e x) y) *ᵥ v) x✝.2| ≤ |(A *ᵥ v) ((e ∘ Prod.snd) x✝)|
    simp only [mulVec, dotProduct, of_apply, mul_assoc, ← mul_sum]
    --> ⊢ |p x✝.2 * ∑ i, A (e x✝.2) i * v i| ≤ |∑ x, A ((e ∘ Prod.snd) x✝) x * v x|
    exact (Jet.abs_mul_le ..).trans (mul_le_of_le_one_left (Jet.abs_nonneg _) (hp _))
  exact (this (this h he hp) hf hq).congr fun _ => Matrix.ext k

@[simp] theorem dw_one (s : Row a N) : dw 1 s = 1 := by simp [dw]

theorem op_mono (h : Op (dblk V θ 1 a b N) c) (k : 1 ≤ θ') : Op (dblk V θ θ' a b N) c := by
  have (x : Row a N × Row b N) : |Jet.ofReal (dw θ' x.2)| ≤ 1 := by
    simp [Jet.le_def]; grw [dw, abs_of_pos (by positivity), inv_le_one_of_one_le₀ k]; /-> ⊢ ∏ i, 1 ^ deg (lab (x.2 i)) ≤ 1 -/ simp
  exact op_sub h Function.injective_id Function.injective_id _ _ this this fun _ _ => by simp [dblk, Algebra.smul_def]; /-> x✝¹ x✝ : Row a N × Row b N  ⊢ Jet.ofReal (dw θ x✝¹.1) * Jet.ofReal (dw θ' x✝¹.2) * (Jet.ofReal (dw θ x✝.1) * Jet.ofReal (dw θ' x✝.2)) * blk (siteN V N) a b x✝¹.1 x✝.2 x✝¹.2 x✝.1 = Jet.ofReal (dw θ' x✝.2) * (Jet.ofReal (dw θ' x✝¹.2) * (Jet.ofReal (dw θ x✝¹.1) * Jet.ofReal (dw θ x✝.1) * blk (siteN V N) a b x✝¹.1 x✝.2 x✝¹.2 x✝.1)) -/ ring

theorem op_mul (h : Op (dblk V θ 1 a b N) c) (k : Op (dblk V θ 1 a' b N) c') : Op (dblk V θ 1 (a + a') b N) (c * c') := by
  refine .of_mulVec (mul_nonneg h.nonneg k.nonneg) fun v => ?_
  --> v : Row (a + a') N × Row b N → Jet
  --> ⊢ (Jet.nrm fun i => (dblk V θ 1 (a + a') b N *ᵥ v) i.2) ≤ c * c' * Jet.nrm v
  let e : Row a N × Row a' N ≃ _ := Fin.appendEquiv a a'
  rw [mul_comm c, mul_assoc, ← Jet.nrm_equiv v (e.prodCongr (.refl _)), ← Jet.nrm_equiv _ ((Equiv.refl Unit).prodCongr (e.prodCongr (.refl _)))]
  --> ⊢ (Jet.nrm fun k => (dblk V θ 1 (a + a') b N *ᵥ v) (((Equiv.refl Unit).prodCongr (e.prodCongr (Equiv.refl (Row b N)))) k).2) ≤ c' * (c * Jet.nrm fun k => v ((e.prodCongr (Equiv.refl (Row b N))) k))
  refine k.app (h.app le_rfl id (fun y d => ((y.1, d), y.2)) fun _ => rfl) (fun i => ((), (i.2.1.2, i.2.2), i.2.1.1)) (fun y u => ((), (u, y.2), y.1)) ?_
  --> ⊢ ∀ (i : Unit × (Row a N × Row a' N) × Row b N), (dblk V θ 1 (a + a') b N *ᵥ v) (… i).2 = ∑ y, dblk V θ 1 a' b N ((), (i.2.1.2, i.2.2), i.2.1.1).2.1 y * ∑ y_1, dblk V θ 1 a b N (id ((), (((), (i.2.1.2, i.2.2), i.2.1.1).2.2, y.2), y.1)).2.1 y_1 * v (… ((y_1.1, (id ((), (((), (i.2.1.2, i.2.2), i.2.1.1).2.2, y.2), y.1)).2.2), y_1.2))
  intro (_, (u, u'), r)
  --> fst✝ : Unit;  u : Row a N;  u' : Row a' N;  r : Row b N  ⊢ (long)
  have e1 (u u') : dw θ (e (u, u')) = dw θ u * dw θ u' := by simp [dw, e, Fin.prod_univ_add, -inv_pow]
  have e2 (d d' l) : blk (siteN V N) _ b (e (u, u')) l r (e (d, d')) = ∑ m, blk (siteN V N) a b u l m d * blk (siteN V N) a' b u' m r d' := by
    simp only [blk_eq]; rw [hrow, List.ofFn_add, List.prod_append]; simp [e]; /-> ⊢ ((List.ofFn fun i => of fun l r => flp (hrow (flp (siteN V N)) b) (u i) l r (d i)).prod * (List.ofFn fun i => of fun l r => flp (hrow (flp (siteN V N)) b) (u' i) l r (d' i)).prod) l r = ∑ x, hrow (flp (hrow (flp (siteN V N)) b)) a u l x d * hrow (flp (hrow (flp (siteN V N)) b)) a' u' x r d' -/ rfl
  --> e2 : ∀ (d : Row a N) (d' : Row a' N) (l : Fin b → Leg N), blk (siteN V N) (a + a') b (e (u, u')) l r (e (d, d')) = ∑ m, blk (siteN V N) a b u l m d * blk (siteN V N) a' b u' m r d'
  --> ⊢ (long)
  rw [mulVec, dotProduct, ← (e.prodCongr (.refl _)).sum_comp]
  sums [dblk, Equiv.prodCongr_apply, Prod.map, Equiv.refl_apply, e1, e2, dw_one, Algebra.smul_def, map_mul, map_one, id]

theorem op_rot (h : Op (dblk V θ' θ b a N) c) : Op (of fun x y : _ × _ => dblk V θ θ' a b N (x.1, y.2) (y.1, x.2)) c := by
  have i : Function.Injective fun x : Row a N × Row b N => (cj x.2, x.1) := fun _ _ h => Prod.ext congr($h.2) (by simpa using congr(cj $h.1))
  have e (s : Row b N) : dw θ' (cj s) = dw θ' s := Fintype.prod_equiv Fin.revPerm _ _ fun i =>
    congrArg _ (congrArg₂ _ (add_comm ..) (by simp only [cj, lab, Function.comp, Fin.revPerm_apply]; generalize (s _).2.2 = f; revert f; /-> s : Row b N;  i : Fin b  ⊢ ∀ (f : Fin 4), ![0, 1, 1, 2] (Red.fcj f) = ![0, 1, 1, 2] f -/ decide))
  refine op_sub h i i (sg ·.2) (sg ·.2) (fun _ => (abs_sg _).le) (fun _ => (abs_sg _).le) fun _ _ => ?_
  --> x✝¹ x✝ : Row a N × Row b N
  --> ⊢ of (fun x y => …) x✝¹ x✝ = sg x✝.2 * (sg x✝¹.2 * dblk V θ' θ b a N (cj x✝¹.2, x✝¹.1) (cj x✝.2, x✝.1))
  simp only [dblk, of_apply, e, Algebra.smul_def, map_mul]; rw [(site_rot V).blk a b]; ring

omit [Fintype Y] in theorem hrow_map [DecidableEq X] {T T' : Ch.Ten Y X} {p : Y → Jet} {q : X → Jet} {e f} (hf : Function.Involutive f) (hq : ∀ x, q x ^ 2 = 1)
    (h : ∀ u l r d, T u l r d = p u * p d * (q l * q r) * T' (e u) (f l) (f r) (e d)) (l u d r) :
    flp (hrow T a) l u d r = q l * q r * ((∏ i, p (u i)) * ∏ i, p (d i)) * flp (hrow T' a) (f l) (e ∘ u) (e ∘ d) (f r) := by
  simp only [flp, hrow]
  --> ⊢ (List.ofFn fun i => of fun l r => T (u i) l r (d i)).prod l r = … * (List.ofFn fun i => of fun l r => T' ((e ∘ u) i) l r ((e ∘ d) i)).prod (f l) (f r)
  induction a generalizing l with
  --> u d : Fin 0 → Y
  | zero => simp +contextual [one_apply, hf.injective.eq_iff, ← sq, hq]
  | succ a ih =>
    --> ih : ∀ (l : X) (u d : Fin a → Y), (List.ofFn fun i => of fun l r => T (u i) l r (d i)).prod l r = q l * q r * ((∏ i, p (u i)) * ∏ i, p (d i)) * (List.ofFn fun i => of fun l r => T' ((e ∘ u) i) l r ((e ∘ d) i)).prod (f l) (f r)
    --> u d : Fin (a + 1) → Y
    simp only [List.ofFn_succ, List.prod_cons, mul_apply, ih, mul_sum, Fin.prod_univ_succ]
    exact Fintype.sum_bijective f hf.bijective _ _ fun m => by rw [of_apply, of_apply, h]; simp only [Function.comp]; ring_nf; rw [hq, mul_one]

theorem fer_swap (η u l r d) : fer η u l r d = Ga.eps (1 < u) * Ga.eps (1 < d) * (Ga.eps (1 < l) * Ga.eps (1 < r)) * fer η l u d r := by
  have e : ∀ f, gfwd f = Ga.eps (1 < f) • ![gdual f 0, gdual f 2, gdual f 1, gdual f 3] := by simp [Fin.forall_fin_succ, gfwd, gdual]
  simp [fer, e, gmul]; ring_nf; simp

theorem op_swap (h : Op (dblk V θ' θ b a N) c) : Op (dblk V θ θ' a b N) c := by
  let e (s : Leg N) : Leg N := (s.2.1, s.1, s.2.2)
  let p (s : Leg N) := Ga.eps (1 < (lab s).2.2)
  have hp (s) : |p s| = 1 := Ga.abs_eps _
  have k (u l r d) : siteN V N u l r d = (p u * p d * (p l * p r)) • flp (siteN V N) (e u) (e l) (e r) (e d) := by
    simp only [flp, siteN, site, smul_sum, smul_smul, fer_swap _ (lab u).2.2]
    refine sum_congr rfl fun _ _ => congrArg₂ _ (by dsimp +instances only [lab, e, p]; ring) (by simp only [lab, e]; /-> x✝¹ : Bool;  x✝ : x✝¹ ∈ univ  ⊢ { c0 := 1, c1 := 0, c2 := 0, c3 := cst V x✝¹ } * (lamB x✝¹) (herm ↑u.1 ↑u.2.1 * herm ↑r.1 ↑r.2.1 * herm ↑d.2.1 ↑d.1 * herm ↑l.2.1 ↑l.1) = { c0 := 1, c1 := 0, c2 := 0, c3 := cst V x✝¹ } * (lamB x✝¹) (herm ↑l.2.1 ↑l.1 * herm ↑d.2.1 ↑d.1 * herm ↑r.1 ↑r.2.1 * herm ↑u.1 ↑u.2.1) -/ ring_nf)
  have i {n} : Function.Involutive fun s : Row n N => e ∘ s := fun _ => rfl
  have j := ((@i b).injective.prodMap (@i a).injective).comp Prod.swap_injective
  --> j : Function.Injective ((Prod.map (fun s => e ∘ s) fun s => e ∘ s) ∘ Prod.swap)
  have q (s) : Jet.ofReal (p s) ^ 2 = 1 := by rw [← map_pow, ← sq_abs, hp]; /-> ⊢ Jet.ofReal (1 ^ 2) = 1 -/ simp
  have l (x : Row a N × Row b N) : |Jet.ofReal ((∏ i, p (x.1 i)) * ∏ i, p (x.2 i))| ≤ 1 := by simp [Jet.le_def, abs_prod, hp, -map_mul]
  have d {n} (θ) (s : Row n N) : dw θ (e ∘ s) = dw θ s := prod_congr rfl fun _ _ => congrArg _ (congrArg (· + _) (add_comm ..))
  simp only [Algebra.smul_def, Jet.algebraMap_eq, map_mul] at k
  --> k : ∀ (u l r d : Leg N), siteN V N u l r d = Jet.ofReal (p u) * Jet.ofReal (p d) * (Jet.ofReal (p l) * Jet.ofReal (p r)) * …
  refine op_sub h.flip j j _ _ l l fun x y => ?_
  --> x y : Row a N × Row b N
  --> ⊢ dblk V θ θ' a b N x y = Jet.ofReal ((∏ i, p (y.1 i)) * ∏ i, p (y.2 i)) * (Jet.ofReal ((∏ i, p (x.1 i)) * ∏ i, p (x.2 i)) * (dblk V θ' θ b a N)ᵀ (((Prod.map (fun s => e ∘ s) fun s => e ∘ s) ∘ Prod.swap) x) (((Prod.map (fun s => e ∘ s) fun s => e ∘ s) ∘ Prod.swap) y))
  have := hrow_map (T := flp (hrow (siteN V N) a)) (T' := flp (hrow (flp (siteN V N)) a)) (a := b) (e := e) (p := (.ofReal <| p ·)) (q := fun s => ∏ i, Jet.ofReal (p (s i))) i
    (by simp [← prod_pow, q]) (hrow_map (f := e) (e := e) (p := (.ofReal <| p ·)) (fun _ => rfl) q k)
  --> this : ∀ (l : Fin a → Leg N) (u d : Fin b → Leg N) (r : Fin a → Leg N), flp (hrow (flp (hrow (siteN V N) a)) b) l u d r = ((∏ i, Jet.ofReal (p (l i))) * ∏ i, Jet.ofReal (p (r i))) * ((∏ i, Jet.ofReal (p (u i))) * ∏ i, Jet.ofReal (p (d i))) * flp (hrow (flp (hrow (flp (siteN V N)) a)) b) (e ∘ l) (e ∘ u) (e ∘ d) (e ∘ r)
  rw [dblk, of_apply, blk, this]
  --> ⊢ (dw θ x.1 * dw θ' x.2 * (dw θ y.1 * dw θ' y.2)) • (((∏ i, Jet.ofReal (p (x.1 i))) * ∏ i, Jet.ofReal (p (y.1 i))) * ((∏ i, Jet.ofReal (p (y.2 i))) * ∏ i, Jet.ofReal (p (x.2 i))) * flp (hrow (flp (hrow (flp (siteN V N)) a)) b) (e ∘ x.1) (e ∘ y.2) (e ∘ x.2) (e ∘ y.1)) = …
  simp only [Algebra.smul_def, Jet.algebraMap_eq, map_mul, map_prod, dblk, blk_eq, Function.comp_apply, transpose_apply, of_apply, Prod.map_fst, Prod.fst_swap, d, Prod.map_snd, Prod.snd_swap]; rw [flp]; ring

theorem rbd_nor {I ι} [Fintype ι] [DecidableEq ι] [DecidableEq I] {E : Ga.Alg I ι} {r F} (r0 : 0 < r) (r1 : r < 1) (h : E.ker.Tame F) {e : X → I} (he : e.Injective)
    (s : X → Bool) : RBd 0 0 (fun _ : Unit => of fun x y => Ga.eps (s y) * (r ^ E.ker.deg (e x, e y) * F (e x, e y))) (E.nor r F) := by
  refine RBd.iff.2 ⟨norm_nonneg _, sq_nonneg _, fun v => ?_⟩
  --> v : X → ℝ  ⊢ ∑ i, ((fun i => of (fun x y => …) i.2) i ⬝ᵥ v) ^ 2 ≤ E.nor r F ^ 2 * ∑ x, v x ^ 2
  have o := Orthonormal.comp (𝕜 := ℝ) (v := Ga.Alg.unit) (by simp [orthonormal_iff_ite, Ga.Alg.unit_apply]) e he
  --> o : Orthonormal ℝ (Ga.Alg.unit ∘ e)
  have := o.sum_inner_products_le (s := univ) (E.toOp r F (∑ y, (Ga.eps (s y) * v y) • (Ga.Alg.unit ∘ e) y))
  --> this : ∑ i, ‖inner ℝ ((Ga.Alg.unit ∘ e) i) ((E.toOp r F) (∑ y, (Ga.eps (s y) * v y) • (Ga.Alg.unit ∘ e) y))‖ ^ 2 ≤ ‖(E.toOp r F) (∑ y, (Ga.eps (s y) * v y) • (Ga.Alg.unit ∘ e) y)‖ ^ 2
  grw [(E.toOp r F).le_opNorm, mul_pow, ← real_inner_self_eq_norm_sq (F := Ga.Alg.L2 I), o.inner_sum] at this
  --> this : … ≤ ‖E.toOp r F‖ ^ 2 * ∑ i, (starRingEnd ℝ) (Ga.eps (s i) * v i) * (Ga.eps (s i) * v i)
  simp only [map_sum, map_smul, inner_sum, inner_smul_right, Function.comp, Ga.Alg.unit_inner, Ga.Alg.toOp_unit r0 r1 h] at this
  --> this : ∑ x, ‖∑ x_1, Ga.eps (s x_1) * v x_1 * (r ^ E.ker.deg (e x, e x_1) * F (e x, e x_1))‖ ^ 2 ≤ …
  simpa [dotProduct, Fintype.sum_prod_type, ← sq, mul_pow, mul_right_comm _ (v _)] using this

theorem op_of_nor [NeZero a] [NeZero b] (hθ : 1 < θ ∧ θ ≤ 1.05) (hθ' : 1 ≤ θ') {f : Fin 4 → Cfg a b → ℝ} (hf : ∀ k, Ex (f k) < Jet.c k c)
    (h : ∀ r > 0, r < 1 → ∀ ω, Ga.Scat (side a b) (fun _ => (dg V (θ * r) (θ' * r) ω).S) (fun x y => (kern V (θ * r) (θ' * r) .univ ω x y).c0) →
      ∀ k, (side a b).nor r (fun z => Jet.c k (kern V (θ * r) (θ' * r) .univ ω z.1 z.2)) ≤ f k ω) : ∀ᶠ N in .atTop, Op (dblk V θ θ' a b N) c := by
  obtain ⟨r, g, r0, r1⟩ := ((Filter.eventually_all.2 fun ω : Cfg a b => kern_scat V ω hθ hθ').and (Ioo_mem_nhdsLT one_pos)).exists
  --> r : ℝ
  --> g : ∀ (i : Cfg a b), Ga.Scat (side a b) (fun x => (dg V (θ * r) (θ' * r) i).S) fun x y => (kern V (θ * r) (θ' * r) Set.univ i x y).c0
  --> r0 : 0 < r;  r1 : r < 1
  have t (ω k) := (congrArg _ (kern_comps V ω (θ := θ * r) (θ' := θ' * r) (by have := hθ.1; positivity) (by positivity) k)).mpr (tame_comps (g ω).tame _ _ k)
  --> t : ∀ (ω : Cfg a b) (k : Fin 4), (side a b).ker.Tame fun z => (Jet.c k) (kern V (θ * r) (θ' * r) Set.univ ω z.1 z.2)
  filter_upwards [Filter.eventually_all.2 fun k => dblk_near (a := a) (b := b) V hθ hθ' k (sub_pos.2 (hf k))] with N hN
  --> N : ℕ
  --> hN : ∀ (i : Fin 4), (l2 fun z => (Jet.c i) (dblk V θ θ' a b N z.1 z.2) - sgn (labs2 z.2) * mean V θ θ' i (Prod.map labs2 labs2 z)) ≤ (Jet.c i) c - Ex (f i)
  refine ⟨fun k => ?_⟩
  --> k : Fin 4  ⊢ RBd 0 0 (fun s => (dblk V θ θ' a b N).map ⇑(Jet.c k)) ((Jet.c k) c)
  have h1 := RBd.sum (s := univ) fun ω _ => ((rbd_nor r0 r1 (t ω k) (@labs2_inj a b N)
    fun y => (Ga.row b).odd (labs2 y).2 && (Ga.row a).odd (labs2 y).1).mono le_rfl le_rfl (h r r0 r1 ω (g ω) k)).smul (wt ω)
  --> h1 : RBd 0 0 (∑ i, wt i • fun x => of fun x y => Ga.eps ((Ga.row b).odd (labs2 y).2 && (Ga.row a).odd (labs2 y).1) * (r ^ (side a b).ker.deg (labs2 x, labs2 y) * (Jet.c k) (kern V (θ * r) (θ' * r) Set.univ i (labs2 x, labs2 y).1 (labs2 x, labs2 y).2))) (∑ i, |wt i| * f k i)
  have h2 {X} [Fintype X] {F : X × X → ℝ} {ε} (h : l2 F ≤ ε) : RBd 0 2 (fun _ : Unit => of fun x y => F (x, y)) ε := RBd.iff.2 <| by
    --> X : Type;  F : X × X → ℝ;  ε : ℝ;  h : l2 F ≤ ε
    --> ⊢ 0 ≤ ε ∧ Sn (Fin.rev 2) (fun i => of (fun x y => F (x, y)) i.2) (ε ^ 2)
    simpa [Sn, Fin.rev, sq_nonneg, l2, Real.sqrt_le_iff, Fintype.sum_prod_type, ssq] using h
  --> h2 : ∀ {X : Type} [inst : Fintype X] {F : X × X → ℝ} {ε : ℝ}, l2 F ≤ ε → RBd 0 2 (fun x => of fun x y => F (x, y)) ε
  convert ((h2 (hN k)).mono le_rfl (Fin.zero_le _) le_rfl).add h1 using 1
  --> ⊢ … = (fun x => of fun x y => (Jet.c k) (dblk V θ θ' a b N (x, y).1 (x, y).2) - sgn (labs2 (x, y).2) * mean V θ θ' k (Prod.map labs2 labs2 (x, y))) + ∑ i, wt i • fun x => of fun x y => Ga.eps ((Ga.row b).odd (labs2 y).2 && (Ga.row a).odd (labs2 y).1) * (r ^ (side a b).ker.deg (labs2 x, labs2 y) * (Jet.c k) (kern V (θ * r) (θ' * r) Set.univ i (labs2 x, labs2 y).1 (labs2 x, labs2 y).2))
  · ext : 2; /-> x✝ : Unit;  i✝ j✝ : Row a N × Row b N  ⊢ (dblk V θ θ' a b N).map (⇑(Jet.c k)) i✝ j✝ = (… + …) x✝ i✝ j✝ -/ simp only [map_apply, sgn, Prod.map_snd, Prod.map_fst, mean, Ex, Prod.map_apply, ← kern_mul V θ θ' _ r0.ne', Ga.ker_deg, map_smul, smul_eq_mul, mul_left_comm (wt _), mul_sum, Pi.add_apply, Finset.sum_apply, Pi.smul_apply, smul_of, Matrix.add_apply, of_apply, Matrix.sum_apply, sub_add_cancel]
  --> ⊢ (Jet.c k) c = (Jet.c k) c - Ex (f k) + ∑ i, |wt i| * f k i
  · simp [abs_of_pos (wt_pos _), Ex]

end
end Ap.Rc
end

section -- Ga.Gram
/-! Gram matrices and Frobenius norms of Gaussian kernels with a few creation operators. -/
namespace Ap.Ga
noncomputable section
open Finset Real Matrix Function Alg
set_option maxHeartbeats 200000

variable {I ι : Type} [Fintype ι] [DecidableEq ι] {E : Alg I ι} {r t : ℝ}

theorem Contr.log_det {P Q : Matrix ι ι ℝ} (h : Contr Q) (ht : |t| < 1) (e : t ^ 2 • Q = P) (k : P.IsHermitian) :
    ∃ x, HasSum (fun n : ℕ => (P ^ (n + 1)).trace / (n + 1)) x ∧ det (1 - P) = exp (-x) := by
  have l (i) : |k.eigenvalues i| < 1 := by
    have h1 := congr(∑ j, $(k.mulVec_eigenvectorBasis i) j ^ 2)
    --> h1 : ∑ j, (P *ᵥ (k.eigenvectorBasis i).ofLp) j ^ 2 = ∑ j, (k.eigenvalues i • (k.eigenvectorBasis i).ofLp) j ^ 2
    have h2 := EuclideanSpace.norm_sq_eq (k.eigenvectorBasis i)
    --> h2 : ‖k.eigenvectorBasis i‖ ^ 2 = ∑ i_1, ‖(k.eigenvectorBasis i).ofLp i_1‖ ^ 2
    simp only [OrthonormalBasis.norm_eq_one, one_pow, norm_eq_abs, sq_abs] at h2
    --> h2 : 1 = ∑ x, (k.eigenvectorBasis i).ofLp x ^ 2
    generalize k.eigenvalues i = μ, (k.eigenvectorBasis i).1 = v at *
    --> μ : ℝ;  v : (i : ι) → (fun x => ℝ) i;  h1 : ∑ j, (P *ᵥ v) j ^ 2 = ∑ j, (μ • v) j ^ 2
    --> h2 : 1 = ∑ x, v x ^ 2  ⊢ |μ| < 1
    simp only [← e, smul_mulVec, Pi.smul_apply, smul_eq_mul, mul_pow, ← mul_sum, ← h2, mul_one] at h1
    --> h1 : (t ^ 2) ^ 2 * ∑ i, (Q *ᵥ v) i ^ 2 = μ ^ 2
    grw [← sq_lt_one_iff_abs_lt_one, ← h1, h v, ← h2]; /-> ⊢ (t ^ 2) ^ 2 * 1 < 1 -/ simpa
  refine ⟨_, (hasSum_sum (s := univ) fun i _ => hasSum_pow_div_log_of_abs_lt_one (l i)).congr_fun fun n => ?_, ?_⟩
  --> n : ℕ  ⊢ (P ^ (n + 1)).trace / (↑n + 1) = ∑ i, k.eigenvalues i ^ (n + 1) / (↑n + 1)
  · conv_lhs => rw [k.spectral_theorem, ← map_pow, Unitary.conjStarAlgAut_apply, trace_mul_cycle]
    --> ⊢ (star ↑k.eigenvectorUnitary * ↑k.eigenvectorUnitary * diagonal (RCLike.ofReal ∘ k.eigenvalues) ^ (n + 1)).trace / (↑n + 1) = …
    simp [diagonal_pow, sum_div]
  --> ⊢ (1 - P).det = rexp (-∑ i, -log (1 - k.eigenvalues i))
  · simpa [eval_charpoly, Polynomial.eval_prod, exp_sum, exp_log, lt_of_abs_lt (l _)] using congr(($k.charpoly_eq).eval 1)

theorem Contr.neu {P : Matrix ι ι ℝ} (h : Contr P) (ht : |t| < 1) : neu (t ^ 2 • P) = (1 - t ^ 2 • P)⁻¹ :=
  (inv_eq_right_inv (h.hasSum ht).summable.one_sub_mul_tsum_pow).symm

theorem Alg.IsGauss.symm {S f} (h : E.IsGauss (hil S) f) (h0 : f E.vac ≠ 0) (s) : (S s).IsSymm := .ext fun i k => by
  --> ⊢ S s k i = S s i k
  have := E.op_ccr s false true false false (Pi.single i 1) (Pi.single k 1) f
  --> this : ((E.op s false true) (Pi.single k 1)) (((E.op s false false) (Pi.single i 1)) f) = eps s • ((E.op s false false) (Pi.single i 1)) (((E.op s false true) (Pi.single k 1)) f) + (Pi.single k 1 ⬝ᵥ Pi.single i 1 * brk s (false, true) (false, false)) • f
  simp only [h.ward, E.op_ccr s false _ true] at this
  simpa [brk, hil, sg, h0, ← mul_assoc] using congr_fun this E.vac

def res (s : Bool) (C : Matrix ι ι ℝ) : Matrix ι ι ℝ := 1 - eps s • (C * C)
def loop (C : Bool → Matrix ι ι ℝ) : ℝ := det (res true (C true)) / det (res false (C false))

theorem Alg.IsGauss.self {S f C} (h : E.IsGauss S f) (t0 : 0 < t) (t1 : t < 1) (k : ∀ s, (C s : Matrix ι ι ℝ).IsSymm)
    (e : ∀ s σ, t ^ 2 • (S s (!σ) * S s σ) = eps s • (C s * C s)) : E.ip t f f = f E.vac ^ 2 * loop C := by
  choose x h1 h2 using fun s => ((h.contr s false).mul (h.contr s true)).log_det ((abs_of_pos t0).trans_lt t1) (e s true)
    (by exact IsSymm.smul (sq (C s) ▸ (k s).pow 2) (eps s))
  --> x : Bool → ℝ
  --> h1 : ∀ (s : Bool), HasSum (fun n => ((eps s • (C s * C s)) ^ (n + 1)).trace / (↑n + 1)) (x s)
  --> h2 : ∀ (s : Bool), (1 - eps s • (C s * C s)).det = rexp (-x s)
  rw [h.overlap h t0 t1, loop, res, res, h2, h2, ← exp_sub, neg_sub_neg, ← ((h1 _).sub (h1 _)).tsum_eq, sq]
  --> ⊢ f E.vac * f E.vac * rexp (∑' (n : ℕ), t ^ (2 * (n + 1)) * ((∑ s, ∑ σ, eps s * (((S s !σ) * S s σ) ^ (n + 1)).trace) / ↑(2 * (n + 1)))) = f E.vac * f E.vac * rexp (∑' (b : ℕ), (((eps false • (C false * C false)) ^ (b + 1)).trace / (↑b + 1) - ((eps true • (C true * C true)) ^ (b + 1)).trace / (↑b + 1)))
  congr! 4 with n
  --> n : ℕ
  --> ⊢ … = ((eps false • (C false * C false)) ^ (n + 1)).trace / (↑n + 1) - ((eps true • (C true * C true)) ^ (n + 1)).trace / (↑n + 1)
  have (s σ : Bool) := congr(trace ($(e s σ) ^ (n + 1))).symm
  --> this : ∀ (s σ : Bool), ((eps s • (C s * C s)) ^ (n + 1)).trace = ((t ^ 2 • ((S s !σ) * S s σ)) ^ (n + 1)).trace
  simp only [smul_pow (t ^ 2), trace_smul, ← pow_mul, smul_eq_mul] at this
  --> this : ∀ (s σ : Bool), … = t ^ (2 * (n + 1)) * (((S s !σ) * S s σ) ^ (n + 1)).trace
  rw [← mul_div_assoc]; simp only [Finset.mul_sum, mul_left_comm (t ^ _), ← this]; simp; /-> ⊢ (-(2 * ((-(C true * C true)) ^ (n + 1)).trace) + 2 * ((C false * C false) ^ (n + 1)).trace) / (2 * (↑n + 1)) = ((C false * C false) ^ (n + 1)).trace / (↑n + 1) - ((-(C true * C true)) ^ (n + 1)).trace / (↑n + 1) -/ field

def Alg.two (E : Alg I ι) (r : ℝ) (σ : Bool) (p q : ι → ℝ) (w : ℝ) (f : I → ℝ) : I → ℝ := E.op false true σ (r⁻¹ • p) (E.op false true (!σ) (r⁻¹ • q) f) + w • f

theorem Alg.IsGauss.pair {S : Bool → Matrix ι ι ℝ} {f} (h : E.IsGauss (hil ((r ^ 2)⁻¹ • S ·)) f) (r0 : r ≠ 0) (ht : |r ^ 2| < 1) (σ p q w) :
    letI R := (res false (S false))⁻¹
    E.ip (r ^ 2) (E.two r σ p q w f) (E.two r σ p q w f) = ((w + q ⬝ᵥ S false *ᵥ R *ᵥ p) ^ 2 + p ⬝ᵥ R *ᵥ p * q ⬝ᵥ R *ᵥ q) * E.ip (r ^ 2) f f := by
  have t1 := h.tame.op false true (!σ) q
  --> t1 : E.Tame (((E.op false true !σ) q) f)
  have t2 := t1.op false true σ p
  --> t2 : E.Tame (((E.op false true σ) p) (((E.op false true !σ) q) f))
  have e (σ) : neu ((r ^ 2) ^ 2 • (hil ((r ^ 2)⁻¹ • S ·) false (!σ) * hil ((r ^ 2)⁻¹ • S ·) false σ)) = (res false (S false))⁻¹ := by
    rw [((h.contr _ _).mul (h.contr _ _)).neu ht]; /-> ⊢ (1 - (r ^ 2) ^ 2 • …)⁻¹ = (res false (S false))⁻¹ -/ simp [hil, sg, res, sq, mul_smul, r0]
  have e3 := h.wick false σ p h ht t1 h.tame
  have e5 := h.wick false σ p h ht t1 t2
  simp [↓e, dress_op, h.dress, E.ip_comm f (E.op _ _ _ _ _), h.two _ _ _ _ h ht, -mulVec_mulVec] at e5 e3
  --> e5 : E.ip (r ^ 2) (((E.op false true σ) p) (((E.op false true !σ) q) f)) (((E.op false true σ) p) (((E.op false true !σ) q) f)) = r ^ 2 * (p ⬝ᵥ (res false (S false))⁻¹ *ᵥ p * (r ^ 2 * (q ⬝ᵥ (res false (S false))⁻¹ *ᵥ q * E.ip (r ^ 2) f f))) + (r ^ 2) ^ 2 * (q ⬝ᵥ hil (fun x => (r ^ 2)⁻¹ • S x) false σ *ᵥ (res false (S false))⁻¹ *ᵥ p * E.ip (r ^ 2) (((E.op false true σ) p) (((E.op false true !σ) q) f)) f)
  --> e3 : E.ip (r ^ 2) (((E.op false true σ) p) (((E.op false true !σ) q) f)) f = (r ^ 2) ^ 2 * (q ⬝ᵥ hil (fun x => (r ^ 2)⁻¹ • S x) false σ *ᵥ (res false (S false))⁻¹ *ᵥ p * E.ip (r ^ 2) f f)
  simp (maxDischargeDepth := 5) only [Alg.two, map_smul, LinearMap.smul_apply, add_ip ht, ip_add ht, t2, h.tame, Tame.smul, Tame.add, ip_smul, E.ip_comm f (E.op _ _ _ _ _), e3, e5]
  simp [hil, sg, smul_mulVec, mulVec_smul, -mulVec_mulVec]; field

theorem res_inv {C} (h : loop C ≠ 0) (s) (x : ι → ℝ) : letI R := (res s (C s))⁻¹
    C s *ᵥ R *ᵥ x = R *ᵥ C s *ᵥ x ∧ R *ᵥ C s *ᵥ C s *ᵥ x = eps s • (R *ᵥ x - x) := by
  have := invertibleOfIsUnitDet (res s (C s)) (.mk0 _ fun e => h (by cases s <;> simp [loop, e]))
  --> this : Invertible (res s (C s))
  have k := congr($(inv_mul_of_invertible (res s (C s))) *ᵥ x).trans (one_mulVec x)
  --> k : ((res s (C s))⁻¹ * res s (C s)) *ᵥ x = x
  simp only [mulVec_mulVec]
  --> ⊢ (C s * (res s (C s))⁻¹) *ᵥ x = ((res s (C s))⁻¹ * C s) *ᵥ x ∧ ((res s (C s))⁻¹ * (C s * C s)) *ᵥ x = eps s • ((res s (C s))⁻¹ *ᵥ x - x)
  refine ⟨by rw [← invOf_eq_nonsing_inv, Commute.invOf_right (by simp [commute_iff_eq, res, mul_sub, sub_mul, mul_assoc])], ?_⟩
  --> ⊢ ((res s (C s))⁻¹ * (C s * C s)) *ᵥ x = eps s • ((res s (C s))⁻¹ *ᵥ x - x)
  nth_rw 3 [← k]; /-> ⊢ ((res s (C s))⁻¹ * (C s * C s)) *ᵥ x = eps s • ((res s (C s))⁻¹ *ᵥ x - ((res s (C s))⁻¹ * res s (C s)) *ᵥ x) -/ simp [res, mul_sub, sub_mulVec, smul_mulVec, smul_smul]

def cat (p q : ι → ℝ) (z : Bool × ι) : ℝ := cond z.1 p q z.2
def sub (S : Matrix (Bool × ι) (Bool × ι) ℝ) (e f : Bool) : Matrix ι ι ℝ := of fun i k => S (e, i) (f, k)
omit [Fintype ι] [DecidableEq ι] in theorem cat_surj (w : Bool × ι → ℝ) : ∃ p q, w = cat p q := ⟨curry w true, curry w false, by ext ⟨_ | _, _⟩ <;> rfl⟩
omit [Fintype ι] [DecidableEq ι] in theorem cat_smul (p q : ι → ℝ) : t • cat p q = cat (t • p) (t • q) := by ext ⟨_ | _, _⟩ <;> rfl
omit [Fintype ι] [DecidableEq ι] in theorem cat_add (p q p' q' : ι → ℝ) : cat p q + cat p' q' = cat (p + p') (q + q') := by ext ⟨_ | _, _⟩ <;> rfl
omit [DecidableEq ι] in theorem cat_dot (p q p' q' : ι → ℝ) : cat p q ⬝ᵥ cat p' q' = p ⬝ᵥ p' + q ⬝ᵥ q' :=
  (Fintype.sum_prod_type _).trans (Fintype.sum_bool _)
omit [DecidableEq ι] in theorem mulVec_cat (S) (p q : ι → ℝ) :
    S *ᵥ cat p q = cat (sub S true true *ᵥ p + sub S true false *ᵥ q) (sub S false true *ᵥ p + sub S false false *ᵥ q) := by
  ext ⟨_ | _, _⟩ <;> exact (Fintype.sum_prod_type _).trans (Fintype.sum_bool _)

variable (E t) in def Alg.gram (F G : I × I → ℝ) (z : I × I) : ℝ := E.ip t (fun y => F (z.1, y)) fun y => G (z.2, y)

variable {F G : I × I → ℝ}

theorem nor_sq_le [DecidableEq I] (r0 : 0 < r) (r1 : r < 1) (h : E.ker.Tame F) : E.nor r F ^ 2 ≤ E.ker.ip (r ^ 2) F F := by
  have k := h.ip h ((abs_sq r).trans_lt (pow_lt_one₀ r0.le r1 two_ne_zero))
  --> k : HasSum (fun x => (r ^ 2) ^ E.ker.deg x * (F x * F x)) (E.ker.ip (r ^ 2) F F)
  refine (le_sqrt (norm_nonneg _) (k.nonneg fun _ => by rw [← sq]; positivity)).1 <|
    ContinuousLinearMap.opNorm_le_of_unit_norm (sqrt_nonneg _) fun v hv => le_sqrt_of_sq_le ?_
  --> v : ↥(L2 I);  hv : ‖v‖ = 1  ⊢ ‖(E.toOp r F) v‖ ^ 2 ≤ E.ker.ip (r ^ 2) F F
  have h1 := ((toOp_sum r0 r1 h).mapL (.apply ℝ _ v)).mapL (innerSL ℝ (E.toOp r F v))
  --> h1 : HasSum (fun b => ((innerSL ℝ) ((E.toOp r F) v)) (((ContinuousLinearMap.apply ℝ ↥(L2 I)) v) ((r ^ E.ker.deg b * F b) • ((InnerProductSpace.rankOne ℝ) (unit b.1)) (unit b.2)))) (((innerSL ℝ) ((E.toOp r F) v)) (((ContinuousLinearMap.apply ℝ ↥(L2 I)) v) (E.toOp r F)))
  simp only [ContinuousLinearMap.apply_apply] at h1
  --> h1 : HasSum (fun b => ((innerSL ℝ) ((E.toOp r F) v)) (… v)) (((innerSL ℝ) ((E.toOp r F) v)) ((E.toOp r F) v))
  generalize E.toOp r F v = u at *
  --> u : ↥(L2 I);  h1 : HasSum (fun b => ((innerSL ℝ) u) …) (((innerSL ℝ) u) u)
  --> ⊢ ‖u‖ ^ 2 ≤ E.ker.ip (r ^ 2) F F
  have s (u : L2 I) : HasSum (fun x => u x * u x) (‖u‖ ^ 2) := real_inner_self_eq_norm_sq u ▸ lp.hasSum_inner u u
  have := hasSum_le (fun z => ?_) (h1.add h1) (k.add ((s u).mul (s v) ((s u).summable.mul_of_nonneg (s v).summable (mul_self_nonneg <| u ·) (mul_self_nonneg <| v ·) :)))
  --> this : ((innerSL ℝ) u) u + ((innerSL ℝ) u) u ≤ E.ker.ip (r ^ 2) F F + ‖u‖ ^ 2 * ‖v‖ ^ 2
  · simpa [hv] using this
  --> z : I × I
  --> ⊢ ((innerSL ℝ) u) (((r ^ E.ker.deg z * F z) • ((InnerProductSpace.rankOne ℝ) (unit z.1)) (unit z.2)) v) + ((innerSL ℝ) u) (((r ^ E.ker.deg z * F z) • ((InnerProductSpace.rankOne ℝ) (unit z.1)) (unit z.2)) v) ≤ (r ^ 2) ^ E.ker.deg z * (F z * F z) + ↑u z.1 * ↑u z.1 * (↑v z.2 * ↑v z.2)
  · simp only [_root_.smul_apply, InnerProductSpace.rankOne_apply, unit_inner, map_smul, coe_innerSL_apply, real_inner_comm (unit _) u, smul_eq_mul]
    --> ⊢ r ^ E.ker.deg z * F z * (↑v z.2 * ↑u z.1) + r ^ E.ker.deg z * F z * (↑v z.2 * ↑u z.1) ≤ …
    rw [pow_right_comm]; /-> ⊢ … ≤ (r ^ E.ker.deg z) ^ 2 * (F z * F z) + ↑u z.1 * ↑u z.1 * (↑v z.2 * ↑v z.2) -/ linarith only [sq_nonneg (r ^ E.ker.deg z * F z - u z.1 * v z.2)]

variable (t0 : 0 < t) (t1 : t < 1)
include t0 t1

theorem Scat.gram {S S' K} (h : Scat E S K) (hS : ∀ s p q, ∃ u v p' q', S s *ᵥ cat p (t • u) = cat p' v ∧
    S s *ᵥ cat q ((eps s * t) • v) = cat q' u ∧ S' s *ᵥ cat p q = cat p' (eps s • q')) : Scat E S' fun x y => E.ip t (K x) (K y) := by
  have ht := (abs_of_pos t0).trans_lt t1
  --> ht : |t| < 1
  have T (x) := (h.tame.slice x).2
  --> T : ∀ (x : I), E.Tame (K x)
  refine ⟨h.tame.gram h.tame t0 t1, fun x y k => (tsum_congr fun m => ?_).trans tsum_zero, fun s w => ?_, fun s σ w x y => ?_⟩
  --> x y : I;  k : E.odd x ≠ E.odd y;  m : I  ⊢ t ^ E.deg m * (K x m * K y m) = 0
  · obtain k | k := k.ne_or_ne (E.odd m) <;> simp only [h.even _ _ k, mul_zero, zero_mul]
  --> s : Bool;  w : Bool × ι → ℝ  ⊢ ∑ i, (S' s *ᵥ w) i ^ 2 ≤ ∑ i, w i ^ 2
  all_goals obtain ⟨p, q, rfl⟩ := cat_surj w; obtain ⟨u, v, p', q', e1, e2, e3⟩ := hS s p q; rw [e3]
  --> p q u v p' q' : ι → ℝ;  e1 : S s *ᵥ cat p (t • u) = cat p' v
  --> e2 : S s *ᵥ cat q ((eps s * t) • v) = cat q' u;  e3 : S' s *ᵥ cat p q = cat p' (eps s • q')
  --> ⊢ ∑ i, cat p' (eps s • q') i ^ 2 ≤ ∑ i, cat p q i ^ 2
  · have := add_le_add (e1 ▸ h.contr s _) (e2 ▸ h.contr s _)
    --> this : ∑ i, cat p' v i ^ 2 + ∑ i, cat q' u i ^ 2 ≤ ∑ i, cat p (t • u) i ^ 2 + ∑ i, cat q ((eps s * t) • v) i ^ 2
    simp only [Fintype.sum_prod_type, Fintype.sum_bool, cat, cond, Pi.smul_apply, smul_eq_mul, mul_pow, eps_sq, one_mul, ← mul_sum] at this ⊢
    --> this : ∑ x, p' x ^ 2 + ∑ x, v x ^ 2 + (∑ x, q' x ^ 2 + ∑ x, u x ^ 2) ≤ ∑ x, p x ^ 2 + t ^ 2 * ∑ i, u i ^ 2 + (∑ x, q x ^ 2 + t ^ 2 * ∑ i, v i ^ 2)
    --> ⊢ ∑ x, p' x ^ 2 + ∑ x, q' x ^ 2 ≤ ∑ x, p x ^ 2 + ∑ x, q x ^ 2
    grw [pow_le_one₀ t0.le t1.le] at this; /-> this : … ≤ ∑ x, p x ^ 2 + 1 * ∑ i, u i ^ 2 + (∑ x, q x ^ 2 + 1 * ∑ i, v i ^ 2) -/ linarith only [this]
  --> σ : Bool;  x y : I;  p q u v p' q' : ι → ℝ;  e1 : S s *ᵥ cat p (t • u) = cat p' v
  --> e2 : S s *ᵥ cat q ((eps s * t) • v) = cat q' u;  e3 : S' s *ᵥ cat p q = cat p' (eps s • q')
  --> ⊢ E.act s (fun i => cur s σ (cat p q (true, i)) (cat p' (eps s • q') (true, i))) (fun x => E.ip t (K x) (K y)) x = E.tact s (fun i => cur s σ (cat p' (eps s • q') (false, i)) (cat p q (false, i))) (fun y => E.ip t (K x) (K y)) y
  have key (σ x y) {p q p' q'} (e : S s *ᵥ cat p q = cat p' q') := (E.act_hasSum s (fun i => cur s σ (p i) (p' i)) x fun x => (T x).ip (T y) ht).unique <|
    ((((T x).op s true σ q').ip (T y) ht).sub ((((T x).op s false (!σ) q).ip (T y) ht).mul_left (sg s σ))).congr_fun fun m => by
    --> e1 : S s *ᵥ cat p✝ (t • u) = cat p'✝ v;  e2 : S s *ᵥ cat q✝ ((eps s * t) • v) = cat q'✝ u
    --> e3 : S' s *ᵥ cat p✝ q✝ = cat p'✝ (eps s • q'✝);  e : S s *ᵥ cat p q = cat p' q';  m : I
    --> ⊢ E.act s (fun i => cur s σ (p i) (p' i)) (fun x => t ^ E.deg m * (K x m * K y m)) x = t ^ E.deg m * (((E.op s true σ) q') (K x) m * K y m) - sg s σ * (t ^ E.deg m * (((E.op s false !σ) q) (K x) m * K y m))
    have := e ▸ h.ward s σ (cat p q) x m
    --> this : E.act s (fun i => cur s σ (cat p q (true, i)) (cat p' q' (true, i))) (fun x => K x m) x = E.tact s (fun i => cur s σ (cat p' q' (false, i)) (cat p q (false, i))) (K x) m
    simp only [cat, cond] at this
    --> this : E.act s (fun i => cur s σ (p i) (p' i)) (fun x => K x m) x = E.tact s (fun i => cur s σ (q' i) (q i)) (K x) m
    simp only [act_mul, this]; simp only [act_cur]; /-> ⊢ t ^ E.deg m * ((((E.op s true σ) q') (K x) m - sg s σ * ((E.op s false !σ) q) (K x) m) * K y m) = … -/ ring
  --> key : ∀ (σ : Bool) (x y : I) {p q p' q' : ι → ℝ}, S s *ᵥ cat p q = cat p' q' → E.act s (fun i => cur s σ (p i) (p' i)) (fun x => E.ip t (K x) (K y)) x = E.ip t (((E.op s true σ) q') (K x)) (K y) - sg s σ * E.ip t (((E.op s false !σ) q) (K x)) (K y)
  have k1 := key σ x y e1; have k2 := key (!σ) y x e2
  --> k1 : E.act s (fun i => cur s σ (p i) (p' i)) (fun x => E.ip t (K x) (K y)) x = E.ip t (((E.op s true σ) v) (K x)) (K y) - sg s σ * E.ip t (((E.op s false !σ) (t • u)) (K x)) (K y)
  --> k2 : E.act s (fun i => cur s (!σ) (q i) (q' i)) (fun x_1 => E.ip t (K x_1) (K x)) y = E.ip t (((E.op s true !σ) u) (K y)) (K x) - (sg s !σ) * E.ip t (((E.op s false !!σ) ((eps s * t) • v)) (K y)) (K x)
  rw [funext fun y => E.ip_comm (K y) (K x)] at k2
  --> k2 : E.act s (fun i => cur s (!σ) (q i) (q' i)) (fun y => E.ip t (K x) (K y)) y = …
  simp only [cat, cond, act_cur, ip_adj _ _ _ ht (T _) (T _), Bool.not_not, map_smul, LinearMap.smul_apply, ip_smul] at k1 k2 ⊢
  --> k1 : ((E.op s false σ) p) (fun x => E.ip t (K x) (K y)) x - sg s σ * ((E.op s true !σ) p') (fun x => E.ip t (K x) (K y)) x = t * E.ip t (((E.op s false σ) v) (K y)) (K x) - sg s σ * (t * E.ip t (((E.op s false !σ) u) (K x)) (K y))
  --> k2 : ((E.op s false !σ) q) (fun y => E.ip t (K x) (K y)) y - (sg s !σ) * ((E.op s true σ) q') (fun y => E.ip t (K x) (K y)) y = t * E.ip t (((E.op s false !σ) u) (K x)) (K y) - (sg s !σ) * (eps s * t * E.ip t (((E.op s false σ) v) (K y)) (K x))
  --> ⊢ ((E.op s false σ) p) (fun x => E.ip t (K x) (K y)) x - sg s σ * ((E.op s true !σ) p') (fun x => E.ip t (K x) (K y)) x = (eps s • ((E.op s true σ) q') fun y => E.ip t (K x) (K y)) y - sg s σ * ((E.op s false !σ) q) (fun y => E.ip t (K x) (K y)) y
  linear_combination (norm := (cases s <;> cases σ <;> simp only [sg, Bool.not_false, Bool.and_true, eps_false, one_mul, Bool.not_true, Bool.and_self, sub_add_sub_cancel, sub_self, add_zero, Pi.smul_apply, smul_eq_mul, eps_true, neg_mul, sub_neg_eq_add, Bool.and_false, mul_neg, neg_add_rev, neg_sub, neg_neg] <;> ring)) k1 + sg s σ * k2

theorem gram_op (h : E.ker.Tame F) (k : E.ker.Tame G) (κ σ p q x y) : E.gram t (E.ker.op false κ σ (cat p q) F) G (x, y) =
    E.op false κ σ p (E.gram t F G ⟨·, y⟩) x + E.ip t (E.op false κ (!σ) q (F ⟨x, ·⟩)) (G ⟨y, ·⟩) := by
  have ht := (abs_of_pos t0).trans_lt t1
  --> ht : |t| < 1
  rw [E.op_act]
  --> ⊢ … = E.act false (fun i k => if k = (κ, σ) then p i else 0) (fun x => E.gram t F G (x, y)) x + …
  refine (((E.act_hasSum _ _ x fun x => (h.row x).ip (k.row y) ht).add (((h.row x).op _ _ _ _).ip (k.row y) ht)).congr_fun fun m => ?_).tsum_eq
  --> m : I
  --> ⊢ t ^ E.deg m * ((fun y_1 => ((E.ker.op false κ σ) (cat p q)) F ((x, y).1, y_1)) m * (fun y_1 => G ((x, y).2, y_1)) m) = E.act false … (fun x => t ^ E.deg m * (F (x, m) * G (y, m))) x + t ^ E.deg m * (((E.op false κ !σ) q) (fun y => F (x, y)) m * G (y, m))
  simp only [act_mul]; simp [ker_op, ← op_act, Alg.p, cat]; /-> ⊢ t ^ E.deg m * ((((E.op false κ σ) fun i => p i) (fun x => F (x, m)) x + ((E.op false κ !σ) fun i => q i) (fun y => F (x, y)) m) * G (y, m)) = t ^ E.deg m * (((E.op false κ σ) p) (fun x => F (x, m)) x * G (y, m)) + … -/ ring

theorem gram_cr {S u p q α β} (h : E.ker.IsGauss (hil S) F) (e1 : S false *ᵥ cat 0 (t • α) + u = cat p β) (e2 : S false *ᵥ cat 0 (t • β) = cat q α) (σ) :
    E.gram t (E.ker.op false true σ u F) (E.ker.op false true σ u F) =
      E.ker.op false true σ (cat p q) (E.ker.op false true (!σ) (cat q p) (E.gram t F F)) + (u ⬝ᵥ cat 0 (t • β)) • E.gram t F F := by
  have ht := (abs_of_pos t0).trans_lt t1
  --> ht : |t| < 1
  have T := h.tame
  --> T : E.ker.Tame F
  have e (σ) : hil S false σ = S false := one_smul ..
  have sw (F G x y) : E.gram t F G (x, y) = E.gram t G F (y, x) := E.ip_comm ..
  have ad {F F' G} (h : E.ker.Tame F) (h' : E.ker.Tame F') (k : E.ker.Tame G) (c : ℝ) (z) : E.gram t (F + c • F') G z = E.gram t F G z + c * E.gram t F' G z :=
    (add_ip ht (h.row _) ((h'.row _).smul c) (k.row _)).trans (congrArg _ (E.ip_smul ..).1)
  have key {G} {c : ℝ} (k : E.ker.Tame G) (l : E.ker.dress false σ (cat 0 (t • β)) (hil S) G = c • F) :
      E.gram t (E.ker.op false true σ u F) G = E.ker.op false true σ (cat p q) (E.gram t F G) + c • E.gram t F F := by
    ext ⟨x, y⟩
    --> x y : I  ⊢ E.gram t (((E.ker.op false true σ) u) F) G (x, y) = (… + c • E.gram t F F) (x, y)
    rw [show E.ker.op false true σ u F = E.ker.op false true σ (cat p β) F + (-1 : ℝ) • E.ker.op false false (!σ) (cat 0 (t • α)) F by
      rw [h.ward, ← e1, e, map_add, Bool.not_not, LinearMap.add_apply]; /-> ⊢ ((E.ker.op false true σ) u) F = ((E.ker.op false true σ) (S false *ᵥ cat 0 (t • α))) F + ((E.ker.op false true σ) u) F + -1 • ((E.ker.op false true σ) (S false *ᵥ cat 0 (t • α))) F -/ module]
    --> ⊢ E.gram t (((E.ker.op false true σ) (cat p β)) F + -1 • ((E.ker.op false false !σ) (cat 0 (t • α))) F) G (x, y) = …
    replace l : _ = c * E.gram t F F (y, x) := congr(E.gram t $l F (y, x)).trans (E.ip_smul ..).1
    --> l : E.gram t (E.ker.dress false σ (cat 0 (t • β)) (hil S) G) F (y, x) = c * E.gram t F F (y, x)
    simp only [dress, e, e2, ad, T.op, k.op, T, k, gram_op t0 t1, ip_adj _ _ _ ht, T.row, k.row, sw G F, sw F F y x] at l ⊢
    --> l : (((E.op false false σ) 0) (fun x_1 => E.gram t F G (x, x_1)) y + E.ip t (((E.op false false !σ) (t • β)) fun x => G (y, x)) fun x_1 => F (x, x_1)) + -1 * (((E.op false true !σ) q) (fun x_1 => E.gram t F G (x, x_1)) y + t * E.ip t (((E.op false false !!σ) α) fun x_1 => F (x, x_1)) fun x => G (y, x)) = c * E.gram t F F (x, y)
    --> ⊢ (((E.op false true σ) p) (fun x => E.gram t F G (x, y)) x + t * E.ip t (((E.op false false !σ) β) fun x => G (y, x)) fun x_1 => F (x, x_1)) + -1 * (((E.op false false !σ) 0) (fun x => E.gram t F G (x, y)) x + E.ip t (((E.op false false !!σ) (t • α)) fun x_1 => F (x, x_1)) fun x => G (y, x)) = …
    simp [ker_op, Alg.p, cat] at l ⊢; linarith only [l]
  rw [key (T.op _ _ _ _) (c := u ⬝ᵥ cat 0 (t • β)) (by simp only [dress_op, eps_false, h.dress, map_zero, smul_zero, ↓reduceIte, zero_add])]
  --> ⊢ ((E.ker.op false true σ) (cat p q)) (E.gram t F (((E.ker.op false true σ) u) F)) + (u ⬝ᵥ cat 0 (t • β)) • E.gram t F F = …
  congr 2; ext ⟨x, y⟩
  --> x y : I
  --> ⊢ E.gram t F (((E.ker.op false true σ) u) F) (x, y) = ((E.ker.op false true !σ) (cat q p)) (E.gram t F F) (x, y)
  rw [sw, key T (c := 0) (by simp [h.dress])]; simp [ker_op, Alg.p, cat]
  --> ⊢ ((E.op false true σ) fun i => p i) (fun x_1 => E.gram t F F (x_1, x)) y + ((E.op false true !σ) fun i => q i) (fun y_1 => E.gram t F F (y, y_1)) x = ((E.op false true !σ) fun i => q i) (fun x => E.gram t F F (x, y)) x + ((E.op false true σ) fun i => p i) (fun y => E.gram t F F (x, y)) y
  rw [add_comm]; /-> ⊢ … + ((E.op false true σ) fun i => p i) (fun x_1 => E.gram t F F (x_1, x)) y = … -/ congr! 3 <;> exact sw ..

def nxt (s : Bool) (S : Matrix (Bool × ι) (Bool × ι) ℝ) (e : Bool) (u : Bool × ι → ℝ) : Bool × ι → ℝ :=
  letI B := sub S true false * (res s (sub S false false))⁻¹
  letI p := curry u true + eps s • (B * sub S false false) *ᵥ curry u false
  cond e (cat p (B *ᵥ curry u false)) (cat (B *ᵥ curry u false) (eps s • p))

theorem Scat.next {S S' : Bool → Matrix _ _ ℝ} {K} (h : Scat E (t⁻¹ • S ·) K) (h0 : loop (fun s => sub (S s) false false) ≠ 0)
    (hS : ∀ s e i, (S' s · (e, i)) = nxt s (S s) e (S s · (true, i))) : Scat E (t⁻¹ • S' ·) fun x y => E.ip t (K x) (K y) := by
  refine h.gram t0 t1 fun s p q => ?_
  --> s : Bool;  p q : ι → ℝ
  --> ⊢ ∃ u v p' q', (t⁻¹ • S s) *ᵥ cat p (t • u) = cat p' v ∧ (t⁻¹ • S s) *ᵥ cat q ((eps s * t) • v) = cat q' u ∧ (t⁻¹ • S' s) *ᵥ cat p q = cat p' (eps s • q')
  have k := res_inv h0 s
  --> k : ∀ (x : ι → ℝ), sub (S s) false false *ᵥ (res s (sub (S s) false false))⁻¹ *ᵥ x = (res s (sub (S s) false false))⁻¹ *ᵥ sub (S s) false false *ᵥ x ∧ (res s (sub (S s) false false))⁻¹ *ᵥ sub (S s) false false *ᵥ sub (S s) false false *ᵥ x = eps s • ((res s (sub (S s) false false))⁻¹ *ᵥ x - x)
  set C := sub (S s) false false
  set R := (res s C)⁻¹
  let A := sub (S s) true true + eps s • (sub (S s) true false * R * C * sub (S s) false true)
  have e (e f) : sub (S' s) e f = cond (e ^^ f) (sub (S s) true false * R * sub (S s) false true) (cond e A (eps s • A)) :=
    Matrix.ext fun _ _ => (congr_fun (hS ..) _).trans (by cases e <;> cases f <;> rfl)
  simp only [smul_mulVec, ← mulVec_smul, cat_smul, mulVec_cat, e]
  set B := sub (S s) false true
  rw [show sub (S s) false false = C from rfl]
  refine ⟨t⁻¹ • R *ᵥ (B *ᵥ q + eps s • C *ᵥ B *ᵥ p), t⁻¹ • R *ᵥ (B *ᵥ p + C *ᵥ B *ᵥ q), _, _, congrArg _ ?_, congrArg _ ?_, congrArg₂ _ ?_ ?_⟩ <;>
    simp only [A, Bool.xor_self, Bool.xor_false, Bool.false_xor, cond, add_mulVec, smul_mulVec, ← mulVec_mulVec, mulVec_add, mulVec_smul, k] <;>
    match_scalars <;> field_simp <;> simp

omit t0 t1 in theorem gram_two {S : Bool → Matrix _ _ ℝ} (r0 : 0 < r) (r1 : r ^ 2 < 1) (h : E.ker.IsGauss (hil ((r ^ 2)⁻¹ • S ·)) F)
    (h0 : loop (fun s => sub (S s) false false) ≠ 0) (σ u) : E.gram (r ^ 2) (E.ker.op false true σ (r⁻¹ • u) F) (E.ker.op false true σ (r⁻¹ • u) F) =
    E.ker.two r σ (nxt false (S false) true u) (nxt false (S false) false u)
      (curry u false ⬝ᵥ (res false (sub (S false) false false))⁻¹ *ᵥ curry u false) (E.gram (r ^ 2) F F) := by
  have k := res_inv h0 false
  --> k : ∀ (x : ι → ℝ), sub (S false) false false *ᵥ (res false (sub (S false) false false))⁻¹ *ᵥ x = (res false (sub (S false) false false))⁻¹ *ᵥ sub (S false) false false *ᵥ x ∧ (res false (sub (S false) false false))⁻¹ *ᵥ sub (S false) false false *ᵥ sub (S false) false false *ᵥ x = eps false • ((res false (sub (S false) false false))⁻¹ *ᵥ x - x)
  obtain ⟨p, q, rfl⟩ := cat_surj u
  --> p q : ι → ℝ
  --> ⊢ E.gram (r ^ 2) (((E.ker.op false true σ) (r⁻¹ • cat p q)) F) (((E.ker.op false true σ) (r⁻¹ • cat p q)) F) = E.ker.two r σ (nxt false (S false) true (cat p q)) (nxt false (S false) false (cat p q)) (curry (cat p q) false ⬝ᵥ … *ᵥ curry (cat p q) false) (E.gram (r ^ 2) F F)
  simp only [Alg.two, nxt, cond, eps_false, one_smul, cat_smul, show ∀ e, curry (cat p q) e = cond e p q from fun _ => rfl]
  set C := sub (S false) false false
  rw [gram_cr (by positivity) r1 h (α := r⁻¹ • (res false C)⁻¹ *ᵥ C *ᵥ q) (β := r⁻¹ • (res false C)⁻¹ *ᵥ q)]
  · congr 2; rw [cat_dot]; simp; /-> ⊢ r ^ 2 * (r⁻¹ * (r⁻¹ * q ⬝ᵥ (res false C)⁻¹ *ᵥ q)) = q ⬝ᵥ (res false C)⁻¹ *ᵥ q -/ field
  --> ⊢ ((r ^ 2)⁻¹ • S false) *ᵥ cat 0 (r ^ 2 • r⁻¹ • (res false C)⁻¹ *ᵥ C *ᵥ q) + cat (r⁻¹ • p) (r⁻¹ • q) = cat (r⁻¹ • (p + (sub (S false) true false * (res false C)⁻¹ * C) *ᵥ q)) (r⁻¹ • (res false C)⁻¹ *ᵥ q)
  all_goals
    simp only [smul_mulVec, ← mulVec_smul, cat_smul, mulVec_cat, cat_add, show sub (S false) false false = C from rfl]
    congr 1 <;> simp only [← mulVec_mulVec, mulVec_smul, mulVec_zero, k, eps_false] <;> match_scalars <;> field

end
end Ap.Ga
end

section -- Ga.Tile
/-! The repeated squaring of Ga/TNum.py. -/
namespace Ap.Ga
noncomputable section
open Finset Real Matrix Function Alg Numerics
set_option maxHeartbeats 200000

variable {I ι : Type} [Fintype ι] [DecidableEq ι] {p g n l : ℕ}

def Fwd (e : ι ≃ Fin p) (L : ℕ → ℕ → ℝ) (i : ℕ) (v : ι → ℝ) : Prop := ∀ k,
  letI r := if i < e k then 0 else v k - ∑ m ∈ range (e k), L m i * L m (e k)
  L (e k) i = if i ≤ e k then √r else r / L (e k) (e k)

omit [DecidableEq ι] in theorem sum_num (e : ι ≃ Fin p) (f : ℕ → ℝ) : ∑ m ∈ range p, f m = ∑ k, f (e k) := (sum_range f).trans (e.sum_comp _).symm

theorem chol {e : ι ≃ Fin p} {P : Matrix ι ι ℝ} {L} (h0 : ∏ k ∈ range p, L k k ≠ 0) (hP : P.IsSymm) (h : ∀ i, Fwd e L (e i) (P · i)) :
    P.det = (∏ k ∈ range p, L k k) ^ 2 ∧ ∀ i j v w, p ≤ i ∧ p ≤ j → Fwd e L i v → Fwd e L j w → ∑ m ∈ range p, L m i * L m j = v ⬝ᵥ P⁻¹ *ᵥ w := by
  let M := of fun i k => L (e k) (e i)
  have z (i k) (l : (e i).1 < e k) : L (e k) (e i) = 0 := by rw [h, if_pos l, if_pos l.le, sqrt_zero]
  have key {i v} (f : Fwd e L i v) (k) (l : e k ≤ i) : v k = (M *ᵥ fun m => L (e m) i) k := by
    have n := prod_ne_zero_iff.1 h0 _ (mem_range.2 (e k).2)
    --> n : L ↑(e k) ↑(e k) ≠ 0
    refine .trans ?_ (sum_num e fun m => L m (e k) * L m i)
    --> ⊢ v k = ∑ m ∈ range p, L m ↑(e k) * L m i
    rw [← sum_subset (range_mono (e k).2) fun m l₁ l₂ => ?_, sum_range_succ]
    --> ⊢ v k = ∑ x ∈ range ↑(e k), L x ↑(e k) * L x i + L ↑(e k) ↑(e k) * L (↑(e k)) i
    · have := f k
      --> this : L (↑(e k)) i = if i ≤ ↑(e k) then √(if i < ↑(e k) then 0 else v k - ∑ m ∈ range ↑(e k), L m i * L m ↑(e k)) else (if i < ↑(e k) then 0 else v k - ∑ m ∈ range ↑(e k), L m i * L m ↑(e k)) / L ↑(e k) ↑(e k)
      simp only [if_neg l.not_gt, mul_comm _ (L _ i)] at this ⊢
      --> this : L (↑(e k)) i = if i ≤ ↑(e k) then √(v k - …) else (v k - …) / L ↑(e k) ↑(e k)
      --> ⊢ v k = ∑ x ∈ range ↑(e k), L x i * L x ↑(e k) + L (↑(e k)) i * L ↑(e k) ↑(e k)
      obtain rfl | l := l.eq_or_lt
      --> f : Fwd e L (↑(e k)) v;  l : ↑(e k) ≤ ↑(e k)
      --> this : L ↑(e k) ↑(e k) = if ↑(e k) ≤ ↑(e k) then √(v k - ∑ m ∈ range ↑(e k), L m ↑(e k) * L m ↑(e k)) else (v k - ∑ m ∈ range ↑(e k), L m ↑(e k) * L m ↑(e k)) / L ↑(e k) ↑(e k)
      --> ⊢ v k = ∑ x ∈ range ↑(e k), L x ↑(e k) * L x ↑(e k) + L ↑(e k) ↑(e k) * L ↑(e k) ↑(e k)
      · rw [this, if_pos le_rfl] at n ⊢; rw [mul_self_sqrt (sqrt_ne_zero'.1 n).le]; /-> n : √(v k - ∑ m ∈ range ↑(e k), L m ↑(e k) * L m ↑(e k)) ≠ 0  ⊢ v k = ∑ x ∈ range ↑(e k), L x ↑(e k) * L x ↑(e k) + (v k - ∑ m ∈ range ↑(e k), L m ↑(e k) * L m ↑(e k)) -/ ring
      --> l : ↑(e k) < i
      · rw [this, if_neg l.not_ge]; /-> ⊢ v k = … + (v k - ∑ m ∈ range ↑(e k), L m i * L m ↑(e k)) / L ↑(e k) ↑(e k) * L ↑(e k) ↑(e k) -/ field
    --> m : ℕ;  l₁ : m ∈ range p;  l₂ : m ∉ range (↑(e k)).succ  ⊢ L m ↑(e k) * L m i = 0
    · exact mul_eq_zero_of_left (by simpa using z k (e.symm ⟨m, mem_range.1 l₁⟩) (by simpa using l₂)) _
  obtain rfl : P = M * Mᵀ := Matrix.ext fun i k => (le_total (e i) (e k)).elim (key (h k) i) fun l => by
    --> i k : ι;  l : e k ≤ e i  ⊢ P i k = (M * Mᵀ) i k
    rw [hP.apply, (isSymm_mul_transpose_self M).apply]; /-> ⊢ P k i = (M * Mᵀ) k i -/ exact key (h i) k l
  --> ⊢ (M * Mᵀ).det = (∏ k ∈ range p, L k k) ^ 2 ∧ ∀ (i j : ℕ) (v w : ι → ℝ), p ≤ i ∧ p ≤ j → Fwd e L i v → Fwd e L j w → ∑ m ∈ range p, L m i * L m j = v ⬝ᵥ (M * Mᵀ)⁻¹ *ᵥ w
  have d : M.det = ∏ k ∈ range p, L k k := by
    rw [← det_submatrix_equiv_self e.symm, det_of_lowerTriangular, prod_range]; /-> ⊢ ∏ i, M.submatrix (⇑e.symm) (⇑e.symm) i i = ∏ i, L ↑i ↑i -/ exacts [by simp [M], fun _ _ l => z _ _ (by simpa using l)]
  refine ⟨by simp [d, sq], fun i j v w l f g => ?_⟩
  --> i j : ℕ;  v w : ι → ℝ;  l : p ≤ i ∧ p ≤ j;  f : Fwd e L i v;  g : Fwd e L j w
  rw [funext fun k => key f k (by omega), funext fun k => key g k (by omega), ← vecMul_transpose, ← dotProduct_mulVec]
  --> ⊢ ∑ m ∈ range p, L m i * L m j = (fun m => L (↑(e m)) i) ⬝ᵥ Mᵀ *ᵥ (M * Mᵀ)⁻¹ *ᵥ M *ᵥ fun m => L (↑(e m)) j
  simp [Matrix.mul_inv_rev, (d.trans_ne h0).isUnit, -isUnit_iff_ne_zero]; /-> ⊢ ∑ m ∈ range p, L m i * L m j = (fun m => L (↑(e m)) i) ⬝ᵥ fun m => L (↑(e m)) j -/ exact sum_num e _

variable (g n) (S : ℕ → ℕ → ℝ)

abbrev tb (l : ℕ) (s : Bool) := apg_tile.T g n (n + n + 2) S l s.toNat
def tcol (e : ι ≃ Fin p) (l : ℕ) (s : Bool) (i : ℕ) (k : ι) : ℝ := tb g n S (2 * l) s (e k) i
def tmat (e : ι ≃ Fin p) (l : ℕ) (s : Bool) : Matrix ι ι ℝ := of fun k i => tcol g n S e l s (e i) k
def piv (l p : ℕ) : ℝ := (∏ k ∈ range p, tb g n S (2 * l + 1) true k k / tb g n S (2 * l + 1) false k k) ^ 2
abbrev tdot (l p : ℕ) (s : Bool) (i j : ℕ) : ℝ := ∑ m ∈ range p, tb g n S (2 * l + 1) s m (n + n + 2 + i) * tb g n S (2 * l + 1) s m j

variable {g n S}

theorem stage (e : ι ≃ Fin p) (hp : (if l + g < 2 then n else n + n) = p) (h : ∀ s, (tmat g n S e l s).IsSymm) (h0 : piv g n S l p ≠ 0) :
    loop (tmat g n S e l) = piv g n S l p ∧ ∀ s i j, p ≤ i ∧ p ≤ j ∧ j < n + n + 2 → letI C := tmat g n S e l s; letI c := tcol g n S e l s
    tdot g n S l p s i (n + n + 2 + j) = c i ⬝ᵥ (res s C)⁻¹ *ᵥ c j ∧ tdot g n S l p s i j = c i ⬝ᵥ (res s C)⁻¹ *ᵥ -(eps s • C *ᵥ c j) := by
  have f (s i v) (hi : i < n + n + 2 ∨ n + n + 2 + p ≤ i) (hv : ∀ k, v k = if i < n + n + 2 then (if i = e k then 1 else 0) -
      eps s * (tmat g n S e l s *ᵥ tcol g n S e l s i) k else tcol g n S e l s (i - (n + n + 2)) k) : Fwd e (tb g n S (2 * l + 1) s) i v := fun k => by
    --> s : Bool;  i : ℕ;  v : ι → ℝ;  hi : i < n + n + 2 ∨ n + n + 2 + p ≤ i
    --> hv : ∀ (k : ι), v k = if i < n + n + 2 then (if i = ↑(e k) then 1 else 0) - eps s * (tmat g n S e l s *ᵥ tcol g n S e l s i) k else tcol g n S e l s (i - (n + n + 2)) k
    --> k : ι
    --> ⊢ tb g n S (2 * l + 1) s (↑(e k)) i = if i ≤ ↑(e k) then √(if i < ↑(e k) then 0 else v k - ∑ m ∈ range ↑(e k), tb g n S (2 * l + 1) s m i * tb g n S (2 * l + 1) s m ↑(e k)) else (if i < ↑(e k) then 0 else v k - ∑ m ∈ range ↑(e k), tb g n S (2 * l + 1) s m i * tb g n S (2 * l + 1) s m ↑(e k)) / tb g n S (2 * l + 1) s ↑(e k) ↑(e k)
    have : (2 * l + 1) / 2 = l ∧ (2 * l + 1) % 2 = 1 ∧ ¬p ≤ e k ∧ ¬(n + n + 2 ≤ i ∧ i < n + n + 2 + p) := by omega
    have sg (x : ℝ) : (if s.toNat = 0 then x else -x) = eps s * x := by cases s <;> simp
    rw [tb, apg_tile.T]
    simp only [this, hp, sg, hv, sum_num e, if_true, one_ne_zero, false_or, Nat.cast_ite, Nat.cast_one, Nat.cast_zero]; rfl
  have le : p ≤ n + n := by grind
  rw [piv, prod_div_distrib] at h0 ⊢
  --> h0 : ((∏ x ∈ range p, tb g n S (2 * l + 1) true x x) / ∏ x ∈ range p, tb g n S (2 * l + 1) false x x) ^ 2 ≠ 0
  --> ⊢ loop (tmat g n S e l) = ((∏ x ∈ range p, tb g n S (2 * l + 1) true x x) / ∏ x ∈ range p, tb g n S (2 * l + 1) false x x) ^ 2 ∧ …
  have c (s) := chol (P := res s (tmat g n S e l s)) (fun e => h0 (by cases s <;> simp [e])) (isSymm_one.sub (IsSymm.smul (sq (tmat g n S e l s) ▸ (h s).pow 2) _))
    fun i => f s (e i) _ (by omega) fun k => by
      --> s : Bool;  i k : ι
      --> ⊢ res s (tmat g n S e l s) k i = if ↑(e i) < n + n + 2 then (if ↑(e i) = ↑(e k) then 1 else 0) - eps s * (tmat g n S e l s *ᵥ tcol g n S e l s ↑(e i)) k else tcol g n S e l s (↑(e i) - (n + n + 2)) k
      rw [if_pos (by omega), mulVec, res, Matrix.sub_apply, one_apply, if_congr (by simp [Fin.val_inj, eq_comm] : k = i ↔ (e i).1 = e k) rfl rfl]; /-> ⊢ (if ↑(e i) = ↑(e k) then 1 else 0) - (eps s • (tmat g n S e l s * tmat g n S e l s)) k i = (if ↑(e i) = ↑(e k) then 1 else 0) - eps s * (fun j => tmat g n S e l s k j) ⬝ᵥ tcol g n S e l s ↑(e i) -/ rfl
  --> c : ∀ (s : Bool), (res s (tmat g n S e l s)).det = (∏ k ∈ range p, tb g n S (2 * l + 1) s k k) ^ 2 ∧ ∀ (i j : ℕ) (v w : ι → ℝ), p ≤ i ∧ p ≤ j → Fwd e (tb g n S (2 * l + 1) s) i v → Fwd e (tb g n S (2 * l + 1) s) j w → ∑ m ∈ range p, tb g n S (2 * l + 1) s m i * tb g n S (2 * l + 1) s m j = v ⬝ᵥ (res s (tmat g n S e l s))⁻¹ *ᵥ w
  refine ⟨by simp only [loop, c, div_pow], fun s i j l => ?_⟩
  --> hp : (if l✝ + g < 2 then n else n + n) = p;  h : ∀ (s : Bool), (tmat g n S e l✝ s).IsSymm
  --> h0 : ((∏ x ∈ range p, tb g n S (2 * l✝ + 1) true x x) / ∏ x ∈ range p, tb g n S (2 * l✝ + 1) false x x) ^ 2 ≠ 0
  --> f : ∀ (s : Bool) (i : ℕ) (v : ι → ℝ), i < n + n + 2 ∨ n + n + 2 + p ≤ i → (∀ (k : ι), v k = if i < n + n + 2 then (if i = ↑(e k) then 1 else 0) - eps s * (tmat g n S e l✝ s *ᵥ tcol g n S e l✝ s i) k else tcol g n S e l✝ s (i - (n + n + 2)) k) → Fwd e (tb g n S (2 * l✝ + 1) s) i v
  --> c : ∀ (s : Bool), (res s (tmat g n S e l✝ s)).det = (∏ k ∈ range p, tb g n S (2 * l✝ + 1) s k k) ^ 2 ∧ ∀ (i j : ℕ) (v w : ι → ℝ), p ≤ i ∧ p ≤ j → Fwd e (tb g n S (2 * l✝ + 1) s) i v → Fwd e (tb g n S (2 * l✝ + 1) s) j w → ∑ m ∈ range p, tb g n S (2 * l✝ + 1) s m i * tb g n S (2 * l✝ + 1) s m j = v ⬝ᵥ (res s (tmat g n S e l✝ s))⁻¹ *ᵥ w
  --> s : Bool;  i j : ℕ;  l : p ≤ i ∧ p ≤ j ∧ j < n + n + 2
  --> ⊢ tdot g n S l✝ p s i (n + n + 2 + j) = tcol g n S e l✝ s i ⬝ᵥ (res s (tmat g n S e l✝ s))⁻¹ *ᵥ tcol g n S e l✝ s j ∧ tdot g n S l✝ p s i j = tcol g n S e l✝ s i ⬝ᵥ (res s (tmat g n S e l✝ s))⁻¹ *ᵥ -(eps s • tmat g n S e l✝ s *ᵥ tcol g n S e l✝ s j)
  constructor <;> refine (c s).2 _ _ _ _ (by omega) ?_ ?_ <;> refine f _ _ _ (by omega) fun k => ?_ <;> simp [l, show j ≠ e k by omega]

variable (e : ι ≃ Fin n) {E : Alg I ι} {r : ℝ} {F : I × I → ℝ}

def dbl : Bool × ι ≃ Fin (n + n) := (Equiv.boolProdEquivSum ι).trans ((e.sumCongr e).trans finSumFinEquiv)

variable (g S E r) in
structure Lev (l : ℕ) (F : I × I → ℝ) (v : ℝ) : Prop where
  pos : 0 < r
  lt : r < 1
  scat : Scat E ((r ^ 2)⁻¹ • tmat g n S (dbl e) l ·) (curry F)
  vac : F E.ker.vac = v
  ne : v ≠ 0

variable (g S E r) in
abbrev src (l : ℕ) (σ : Bool) := E.ker.two r σ (tcol g n S (dbl e) l false (n + n)) (tcol g n S (dbl e) l false (n + n + 1)) (tb g n S (2 * l) false (n + n + 1) (n + n))

variable {e} {v : ℝ} (h : Lev g S e E r l F v)
include h

theorem Lev.symm (s) : (tmat g n S (dbl e) l s).IsSymm := by simpa [smul_inv_smul₀ (pow_pos h.pos 2).ne'] using (h.scat.gauss.symm (h.vac.trans_ne h.ne) s).smul (r ^ 2 :)

theorem Lev.next (hl : l + g < 2) (h0 : piv g n S l n ≠ 0) : Lev g S e E r (l + 1) (E.gram (r ^ 2) F F) (v ^ 2 * piv g n S l n) ∧
    ∀ σ, letI G := E.ker.op false true σ (r⁻¹ • tcol g n S (dbl e) l false (n + n)) F; E.gram (r ^ 2) G G = src g S e E r (l + 1) σ (E.gram (r ^ 2) F F) := by
  have t0 := pow_pos h.pos 2; have t1 := pow_lt_one₀ h.pos.le h.lt two_ne_zero
  --> t0 : 0 < r ^ 2;  t1 : r ^ 2 < 1
  have sy (s) : (tmat g n S e l s).IsSymm := (h.symm s).submatrix (false, ·)
  obtain ⟨h1, h2⟩ := stage e (if_pos hl) sy h0
  --> h1 : loop (tmat g n S e l) = piv g n S l n
  --> h2 : ∀ (s : Bool) (i j : ℕ), n ≤ i ∧ n ≤ j ∧ j < n + n + 2 → tdot g n S l n s i (n + n + 2 + j) = tcol g n S e l s i ⬝ᵥ (res s (tmat g n S e l s))⁻¹ *ᵥ tcol g n S e l s j ∧ tdot g n S l n s i j = tcol g n S e l s i ⬝ᵥ (res s (tmat g n S e l s))⁻¹ *ᵥ -(eps s • tmat g n S e l s *ᵥ tcol g n S e l s j)
  have u (i) : n ≤ apg_up n i ∧ apg_up n i < n + n + 2 := by grind [apg_up]
  have up (f k) : apg_up n (dbl e (f, k)) = n + e k ∧ (n + e k = dbl e (f, k) ↔ f) ∧ ¬n + n + 2 ≤ dbl e (f, k) := by cases f <;> simp [apg_up, dbl] <;> grind
  have u2 : apg_up n (n + n) = n + n ∧ apg_up n (n + n + 1) = n + n := by grind [apg_up]
  have T (s k i) : tb g n S (2 * (l + 1)) s k i = _ := apg_tile.T.eq_1 ..
  simp only [show 2 * (l + 1) - 1 = 2 * l + 1 from rfl, show 2 * (l + 1) - 2 = 2 * l from rfl, h2, u, Nat.mul_mod_right, zero_ne_one, ↓reduceIte, and_self] at T
  have sw (s k) : tcol g n S e l s (n + e k) = sub (tmat g n S (dbl e) l s) true false k := funext fun i => (h.symm s).apply (true, k) (false, i)
  have N (s f i) (hi : (apg_up n i = i ↔ f = true) ∧ ¬n + n + 2 ≤ i) :
      tcol g n S (dbl e) (l + 1) s i = nxt s (tmat g n S (dbl e) l s) f (tcol g n S (dbl e) l s (apg_up n i)) := by
    ext ⟨_ | _, k⟩ <;> cases f <;> rw [tcol, T] <;> simp [hi, up, sw, nxt, cat, ← mulVec_mulVec, mulVec_neg, mulVec_smul]
    rotate_left; rfl; rfl; /-> k : ι;  hi : (apg_up n i = i ↔ true = true) ∧ ¬n + n + 2 ≤ i  ⊢ (long) -/ rfl
    --> k : ι;  hi : (apg_up n i = i ↔ false = true) ∧ ¬n + n + 2 ≤ i  ⊢ (long)
    cases s <;> simp [-mulVec_mulVec]; rfl; exact add_comm ..
  refine ⟨⟨h.pos, h.lt, h.scat.next t0 t1 (h1.trans_ne h0) fun s f i => (N s f _ (by simp [up])).trans (by rw [(up ..).1]; rfl), ?_, by simp [h.ne, h0]⟩, fun σ => ?_⟩
  --> ⊢ E.gram (r ^ 2) F F E.ker.vac = v ^ 2 * piv g n S l n
  · rw [← h1, ← h.vac]
    --> ⊢ E.gram (r ^ 2) F F E.ker.vac = F E.ker.vac ^ 2 * loop (tmat g n S e l)
    refine h.scat.row.self t0 t1 sy fun s σ => ?_
    --> s σ : Bool
    --> ⊢ (r ^ 2) ^ 2 • ((sg s !!σ) • blk false ((r ^ 2)⁻¹ • tmat g n S (dbl e) l s) * (sg s !σ) • blk false ((r ^ 2)⁻¹ • tmat g n S (dbl e) l s)) = eps s • (tmat g n S e l s * tmat g n S e l s)
    rw [show blk false _ = (r ^ 2)⁻¹ • tmat g n S e l s from rfl]
    --> ⊢ (r ^ 2) ^ 2 • ((sg s !!σ) • (r ^ 2)⁻¹ • tmat g n S e l s * (sg s !σ) • (r ^ 2)⁻¹ • tmat g n S e l s) = …
    simp only [smul_mul_smul, smul_smul]; congr 1; field_simp [h.pos.ne']; /-> ⊢ ((sg s !!σ) * sg s !σ) = eps s -/ cases s <;> cases σ <;> simp [sg]
  --> σ : Bool
  · rw [gram_two (F := F) h.pos t1 h.scat.gauss (h1.trans_ne h0), src, N _ true, N _ false, T] <;> simp [u2]; rfl

variable [DecidableEq I]

theorem Lev.last (hl : l + g = 2) (h0 : piv g n S l (n + n) ≠ 0) : E.nor r F ≤ √(v ^ 2 * piv g n S l (n + n)) ∧ ∀ σ, letI R := tdot g n S l (n + n) false
    E.nor r (src g S e E r l σ F) ≤ √(((tb g n S (2 * l) false (n + n + 1) (n + n) - R (n + n + 1) (n + n)) ^ 2 +
      R (n + n) (n + n + 2 + (n + n)) * R (n + n + 1) (n + n + 2 + (n + n + 1))) * (v ^ 2 * piv g n S l (n + n))) := by
  have t1 := pow_lt_one₀ h.pos.le h.lt two_ne_zero
  --> t1 : r ^ 2 < 1
  obtain ⟨h1, h2⟩ := stage (dbl e) (if_neg hl.not_lt) h.symm h0
  --> h1 : loop (tmat g n S (dbl e) l) = piv g n S l (n + n)
  --> h2 : ∀ (s : Bool) (i j : ℕ), n + n ≤ i ∧ n + n ≤ j ∧ j < n + n + 2 → tdot g n S l (n + n) s i (n + n + 2 + j) = tcol g n S (dbl e) l s i ⬝ᵥ (res s (tmat g n S (dbl e) l s))⁻¹ *ᵥ tcol g n S (dbl e) l s j ∧ tdot g n S l (n + n) s i j = tcol g n S (dbl e) l s i ⬝ᵥ (res s (tmat g n S (dbl e) l s))⁻¹ *ᵥ -(eps s • tmat g n S (dbl e) l s *ᵥ tcol g n S (dbl e) l s j)
  have G : E.ker.IsGauss _ F := h.scat.gauss
  --> G : E.ker.IsGauss (hil fun x => (r ^ 2)⁻¹ • tmat g n S (dbl e) l x) F
  rw [← h1, ← h.vac, ← G.self (pow_pos h.pos 2) t1 h.symm]
  --> ⊢ E.nor r F ≤ √(E.ker.ip (r ^ 2) F F) ∧ ∀ (σ : Bool), E.nor r (src g S e E r l σ F) ≤ √(… * E.ker.ip (r ^ 2) F F)
  · refine ⟨le_sqrt_of_sq_le (nor_sq_le h.pos h.lt G.tame), fun σ => le_sqrt_of_sq_le ?_⟩
    --> σ : Bool  ⊢ E.nor r (src g S e E r l σ F) ^ 2 ≤ … * E.ker.ip (r ^ 2) F F
    grw [nor_sq_le h.pos h.lt, src, G.pair h.pos.ne' (by rwa [abs_sq]), (h2 _ _ (n + n) (by omega)).2]
    · simp (disch := omega) only [(h2 _ _ _ _).1]; simp [mulVec_neg, res_inv (h1.trans_ne h0), -mulVec_mulVec]
    --> ⊢ E.ker.Tame (src g S e E r l σ F)
    · exact ((G.tame.op _ _ _ _).op _ _ _ _).add (G.tame.smul _)
  --> ⊢ ∀ (s σ : Bool), (r ^ 2) ^ 2 • ((hil (fun x => (r ^ 2)⁻¹ • tmat g n S (dbl e) l x) s !σ) * hil (fun x => (r ^ 2)⁻¹ • tmat g n S (dbl e) l x) s σ) = eps s • (tmat g n S (dbl e) l s * tmat g n S (dbl e) l s)
  · intro s σ; simp only [hil, smul_mul_smul, smul_smul]; congr 1; field_simp [h.pos.ne']; /-> s σ : Bool  ⊢ (sg s !σ) * sg s σ = eps s -/ cases s <;> cases σ <;> simp [sg]

theorem Lev.sqrt {G} (k : E.ker.Tame G) : E.nor r G = √(E.nor r (E.gram (r ^ 2) G G)) :=
  (congr(√$(nor_gram h.pos h.lt k)).trans (sqrt_mul_self (norm_nonneg _))).symm

end
end Ap.Ga
end

section -- Ga.Enum
/-! `apg_tile` bounds the operator norm of a block. -/
namespace Ap.Rc
open Finset Real Matrix Function Trap Ap.Ga Alg Numerics
set_option maxHeartbeats 400000

theorem tb_zero {g n S i} (s k) (h : i < n + n + 2) : tb g n S (2 * 0) s k i = S k i := by rw [tb, apg_tile.T]; exact if_neg h.not_ge

theorem nor_le_tile {V θ θ' r : ℝ} {a b w : ℕ} [NeZero a] [NeZero b] {ω : Cfg a b} (h0 : θ ≠ 0) (h1 : θ' ≠ 0) (hr : 0 < r) (r1 : r < 1)
    (hw : ∀ z, w / 2 ^ (finProdFinEquiv z).1 % 2 = (ω z).toNat)
    (sc : Scat (side a b) (fun _ => (dg V (θ * r) (θ' * r) ω).S) fun x y => (kern V (θ * r) (θ' * r) .univ ω x y).c0) (k : Fin 4) {g} (hg : (k.1 + 1) / 2 = g) :
    apg_tile V θ θ' a b w g ≠ 0 → (side a b).nor r (fun z => Jet.c k (kern V (θ * r) (θ' * r) .univ ω z.1 z.2)) ≤ apg_tile V θ θ' a b w g := by
  unfold apg_tile; extract_lets n h d o hit M D S P R Q
  --> n h d : ℕ;  o : ℕ → ℝ;  hit M : ℕ → ℕ → ℝ;  D : ℕ → ℝ;  S P R : ℕ → ℕ → ℝ;  Q : ℝ
  --> ⊢ (if ∏ k ∈ range (b * a), apg_tile.X M k k = 0 then 0 else √(if g = 0 then √√((P 1 n ^ 2 * P 3 n) ^ 2 * P 5 h) else if g = 1 then √(Q * (P 1 n ^ 2 * P 3 h)) else Q * P 1 h)) ≠ 0 → … ≤ if ∏ k ∈ range (b * a), apg_tile.X M k k = 0 then 0 else √(if g = 0 then √√((P 1 n ^ 2 * P 3 n) ^ 2 * P 5 h) else if g = 1 then √(Q * (P 1 n ^ 2 * P 3 h)) else Q * P 1 h)
  split; /-> h✝ : ∏ k ∈ range (b * a), apg_tile.X M k k = 0  ⊢ 0 ≠ 0 → ((side a b).nor r fun z => (Jet.c k) (kern V (θ * r) (θ' * r) Set.univ ω z.1 z.2)) ≤ 0 -/ exact absurd rfl
  --> h✝ : ¬∏ k ∈ range (b * a), apg_tile.X M k k = 0
  --> ⊢ √(if g = 0 then √√((P 1 n ^ 2 * P 3 n) ^ 2 * P 5 h) else if g = 1 then √(Q * (P 1 n ^ 2 * P 3 h)) else Q * P 1 h) ≠ 0 → ((side a b).nor r fun z => (Jet.c k) (kern V (θ * r) (θ' * r) Set.univ ω z.1 z.2)) ≤ √(if g = 0 then √√((P 1 n ^ 2 * P 3 n) ^ 2 * P 5 h) else if g = 1 then √(Q * (P 1 n ^ 2 * P 3 h)) else Q * P 1 h)
  rename_i hX
  --> hX : ¬∏ k ∈ range (b * a), apg_tile.X M k k = 0
  set e := @finProdFinEquiv b a
  let ix := dbl (@finSumFinEquiv a b)
  let pt (z : Fin b × Fin a) : Pt := (z.1, z.2)
  have ev (z) : e z / a = z.1 ∧ e z % a = z.2 := by simpa [e, Prod.ext_iff, Fin.ext_iff, -Equiv.symm_apply_apply] using e.symm_apply_apply z
  have hh (i z) : hit (ix i) (e z) = inj (Pi.single i 1) (pt z) := by
    obtain ⟨y, x, h⟩ := (port_mem i).fin
    --> y : Fin b;  x : Fin a;  h : port i = (↑↑y, ↑↑x)
    have : apg_port a b (ix i) = e (y, x) := by
      clear * - h; rcases i with ⟨_ | _, i | i⟩ <;> simp [port] at h <;> simp [apg_port, ix, dbl, e] <;> grind
    simp [hit, inj_single, h, this, pt, Fin.val_inj, Prod.ext_iff, -finProdFinEquiv_apply_val]
  have hl (z) : ∑ m ∈ range h, hit m (e z) = legs a b (pt z) := by
    rw [sum_num ix, ← inj_one (by simp [In, pt])]; simp only [hh, inj_single]; /-> ⊢ (∑ x, if port x = pt z then 1 else 0) = inj 1 (pt z) -/ rfl
  let A := of fun k i => M (e i) (e k)
  have hA (k i) : A k i = (if i = k then 4 - r0 * legs a b (pt k) else 0) - o (e k) * o (e i) * nb (if · = pt i then 1 else 0) (pt k) := by
    simp only [A, M, of_apply, Fin.is_lt, if_true, hl, ev, Fin.val_inj, e.injective.eq_iff]
    --> ⊢ ((if i = k then 4 - 0.22 * legs a b (pt k) else 0) - if ↑i.1 - ↑k.1 + (↑k.1 - ↑i.1) + (↑i.2 - ↑k.2) + (↑k.2 - ↑i.2) = 1 then o ↑(e i) * o ↑(e k) else 0) = …
    refine congrArg _ ?_; simp only [nb, pt, Prod.ext_iff]; clear_value o; clear * -
    --> ⊢ (if … then o ↑(e i) * o ↑(e k) else 0) = o ↑(e k) * o ↑(e i) * ((((if ↑↑k.1 - 1 = ↑↑i.1 ∧ ↑↑k.2 = ↑↑i.2 then 1 else 0) + if ↑↑k.1 + 1 = ↑↑i.1 ∧ ↑↑k.2 = ↑↑i.2 then 1 else 0) + if ↑↑k.1 = ↑↑i.1 ∧ ↑↑k.2 + 1 = ↑↑i.2 then 1 else 0) + if ↑↑k.1 = ↑↑i.1 ∧ ↑↑k.2 - 1 = ↑↑i.2 then 1 else 0)
    split_ifs <;> first | ring1 | omega
  have z (s i) : o (e i) * sol ω s (pt i) = sol ω s (pt i) := by have := solves_sol ω s (pt i); rw [opn_fin] at this; cases h : ω i <;> simp [o, hw, h] at this ⊢; /-> hl : ∀ (z : Fin b × Fin a), ∑ m ∈ range h✝, hit m ↑(e z) = legs a b (pt z);  h : ω i = false;  this : sol ω s (pt i) = 0  ⊢ 0 = sol ω s (pt i) -/ rw [this]
  have sol' (s) : A *ᵥ (sol ω s <| pt ·) = fun z => o (e z) * s (pt z) := by
    have k := solves_sol ω s
    --> hg : (↑k✝ + 1) / 2 = g;  k : Solves ω s (sol ω s)
    have t (x) : ∑ i, (if x = pt i then 1 else 0) * sol ω s (pt i) = sol ω s x := by
      by_cases h : In a b x
      --> hl : ∀ (z : Fin b × Fin a), ∑ m ∈ range h✝, hit m ↑(e z) = legs a b (pt z);  h : In a b x
      · obtain ⟨y, x, rfl⟩ := h.fin; /-> y : Fin b;  x : Fin a;  h : In a b (↑↑y, ↑↑x)  ⊢ ∑ i, (if (↑↑y, ↑↑x) = pt i then 1 else 0) * sol ω s (pt i) = sol ω s (↑↑y, ↑↑x) -/ simp [pt, Fintype.sum_prod_type, ite_and, Fin.val_inj]
      --> hl : ∀ (z : Fin b × Fin a), ∑ m ∈ range h✝, hit m ↑(e z) = legs a b (pt z);  h : ¬In a b x
      · simp +contextual [k.out x h, eq_comm (a := x)]
    ext i
    --> i : Fin b × Fin a  ⊢ (A *ᵥ fun x => sol ω s (pt x)) i = o ↑(e i) * s (pt i)
    simp only [mulVec, dotProduct, hA, sub_mul, mul_assoc, mul_left_comm _ (nb _ _), z]
    --> ⊢ ∑ x, ((if x = i then 4 - r0 * legs a b (pt i) else 0) * sol ω s (pt x) - nb (fun x_1 => if x_1 = pt x then 1 else 0) (pt i) * (o ↑(e i) * sol ω s (pt x))) = o ↑(e i) * s (pt i)
    simp only [mul_left_comm _ (o _), sum_sub_distrib, ← mul_sum, nb, add_mul, sum_add_distrib, t]
    --> ⊢ ∑ x, … - o ↑(e i) * (sol ω s ((pt i).1 - 1, (pt i).2) + sol ω s ((pt i).1 + 1, (pt i).2) + sol ω s ((pt i).1, (pt i).2 + 1) + sol ω s ((pt i).1, (pt i).2 - 1)) = o ↑(e i) * s (pt i)
    have := k (pt i); rw [opn_fin] at this
    --> this : if ω (i.1, i.2) = true then lap a b (sol ω s) (pt i) = s (pt i) else sol ω s (pt i) = 0
    cases h : ω i <;> simp [o, hw, h, lap, nb] at this ⊢ <;> simp only [this, or_true]
  have f (i) : Fwd e (apg_tile.X M) i (M i <| e ·) := fun _ => apg_tile.X.eq_1 ..
  obtain ⟨c1, c2⟩ := chol (P := A) hX (.ext fun i k => by
    --> hg : (↑k✝ + 1) / 2 = g;  i k : Fin b × Fin a  ⊢ A k i = A i k
    simp only [A, M, of_apply, Fin.is_lt, if_true]
    refine congrArg₂ _ (ite_congr (propext eq_comm) (fun h => ?_) fun _ => rfl) (if_congr ?_ (mul_comm ..) rfl)
    --> hl : ∀ (z : Fin b × Fin a), ∑ m ∈ range h✝, hit m ↑(e z) = legs a b (pt z);  h : ↑(e k) = ↑(e i)
    --> ⊢ 4 - 0.22 * ∑ m ∈ range h✝, hit m ↑(e k) = 4 - 0.22 * ∑ m ∈ range h✝, hit m ↑(e i)
    exacts [by rw [h], by rw [add_comm (e i / a - _), add_right_comm]]) fun _ => f _
  --> c1 : A.det = (∏ k ∈ range (b * a), apg_tile.X M k k) ^ 2
  --> c2 : ∀ (i j : ℕ) (v w : Fin b × Fin a → ℝ), b * a ≤ i ∧ b * a ≤ j → Fwd e (apg_tile.X M) i v → Fwd e (apg_tile.X M) j w → ∑ m ∈ range (b * a), apg_tile.X M m i * apg_tile.X M m j = v ⬝ᵥ A⁻¹ *ᵥ w
  let J (i) (s : Pt → ℝ) := ∀ z, M (b * a + i) (e z) = o (e z) * s (pt z)
  have G {i k s t} (hi : J i s) (hk : J k t) : ∑ m ∈ range (b * a), apg_tile.X M m (b * a + k) * apg_tile.X M m (b * a + i) = tot a b fun z => sol ω s z * t z := by
    rw [c2 _ _ _ _ (by omega) (f _) (f _), funext hi, ← sol', mulVec_mulVec, nonsing_inv_mul _ (c1 ▸ (pow_ne_zero 2 hX).isUnit), one_mulVec, funext hk]
    --> ⊢ ((fun x => o ↑(e x) * t (pt x)) ⬝ᵥ fun x => sol ω s (pt x)) = tot a b fun z => sol ω s z * t z
    simp only [dotProduct, mul_right_comm (o _) (t _), z]; /-> ⊢ ∑ x, sol ω s (pt x) * t (pt x) = tot a b fun z => sol ω s z * t z -/ exact Fintype.sum_prod_type _
  have J1 (i) : J (ix i) (inj (Pi.single i 1)) := fun _ => by simp [M, h, n, hh]
  have J2 {i} (l : ¬i < h) : J i (feed a b) := fun _ => by simp [M, l, hl, feed, ξ0, r0]; left; /-> i : ℕ;  l : ¬i < h;  x✝ : Fin b × Fin a  ⊢ 0.8385 * legs a b (pt x✝) = 4.3 / 4 * ((1 - 0.22) * legs a b (pt x✝)) -/ ring
  have hD (i) : D (ix i) = (dmp θ θ' i)⁻¹ := by
    have : ix i % n = finSumFinEquiv i.2 := by rcases i with ⟨_ | _, _⟩ <;> simp [ix, dbl, n, Nat.mod_eq_of_lt]
    simp only [D, this, dmp]; /-> ⊢ (if ↑(finSumFinEquiv i.2) < a then θ else θ') = (((fun x => θ⁻¹) ⊕ᵥ fun x => θ'⁻¹) i.2)⁻¹ -/ cases i.2 <;> simp
  have lt (i) : ix i < h := (ix i).2
  have L : Lev g S finSumFinEquiv (side a b) r 0 (fun z => (kern V (θ * r) (θ' * r) .univ ω z.1 z.2).c0) 1 := by
    refine ⟨hr, r1, ?_, kern_vac .., one_ne_zero⟩
    --> ⊢ Scat (side a b) (fun x => (r ^ 2)⁻¹ • tmat g (a + b) S (dbl finSumFinEquiv) 0 x) (curry fun z => …)
    convert sc using 2; swap; rfl; rw [(dg_mul ..).1]; congr 1; ext k i
    --> hg : (↑k✝ + 1) / 2 = g;  x✝ : Bool;  k i : Bool × (Fin a ⊕ Fin b)
    --> ⊢ tmat g (a + b) S (dbl finSumFinEquiv) 0 x✝ k i = (dg V θ θ' ω).S k i
    rw [tmat, of_apply, tcol, tb_zero _ _ (by omega), ← IsSymm.apply (A := (dg V θ θ' ω).S) (dmat_symm (smat_symm ω) _)]
    --> ⊢ S ↑((dbl finSumFinEquiv) k) ↑((dbl finSumFinEquiv) i) = (dg V θ θ' ω).S i k
    change S (ix k) (ix i) = _
    --> ⊢ S ↑(ix k) ↑(ix i) = (dg V θ θ' ω).S i k
    simp only [S, G (J1 i) (J1 k), lt, hD, tot_inj]; simp [dgauss, gauss, dmat, smat, Pi.single_apply, Fin.val_inj, r0, green]; left; /-> ⊢ (0.9516 * sol ω (inj (Pi.single i 1)) (port k) - if i = k then 0.22 else 0) * dmp θ θ' i = dmp θ θ' i * ((1 - 0.22 ^ 2) * sol ω (inj (Pi.single i 1)) (port k) - if i = k then 0.22 else 0) -/ ring
  have hu {i} (l : ¬i < h) (l' : i < d) : (dg V θ θ' ω).u = tcol g n S ix 0 false i := funext fun k => by
    --> hg : (↑k✝ + 1) / 2 = g;  i : ℕ;  l : ¬i < h;  l' : i < d;  k : Port a b
    --> ⊢ (dg V θ θ' ω).u k = tcol g n S ix 0 false i k
    simp only [tcol, tb_zero _ _ l', S, G (J2 l) (J1 k), lt, l, hD, tot_inj]; simp [dgauss, gauss, Pi.single_apply, ξ0]; /-> ⊢ dmp θ θ' k * (sol ω (feed a b) (port k) - 4.3 / 4) = (sol ω (feed a b) (port k) - 1.075) * dmp θ θ' k -/ ring
  have hW : (dg V θ θ' ω).W = tb g n S (2 * 0) false (h + 1) h := by
    simp only [tb_zero _ _ (by omega : h < d), S, G (J2 (lt_irrefl _)) (J2 Nat.not_succ_lt_self)]; simp [dgauss, gauss, n, ξ0, r0]; /-> ⊢ ((tot a b fun z => sol ω (feed a b) z * feed a b z) - ↑a * ↑b * V / 4) / (1 - 0.22 ^ 2) - (↑a + ↑b) * 4.3 ^ 2 / (8 * (1 + 0.22)) = ((tot a b fun z => sol ω (feed a b) z * feed a b z) - ↑a * ↑b * V / 4) / 0.9516 - (↑a + ↑b) * 18.49 / 9.76 -/ ring
  rw [kern_comps V ω (by positivity) (by positivity), (dg_mul ..).2.1, (dg_mul ..).2.2, hW]
  --> ⊢ … → (side a b).nor r ((side a b).ker.comps (r⁻¹ • (dg V θ θ' ω).u) (tb g n S (2 * 0) false (h + 1) h) (fun z => ….c0) k) ≤ …
  generalize (fun z : _ × _ => (kern V (θ * r) (θ' * r) .univ ω z.1 z.2).c0) = F at L
  --> F : Side a b × Side a b → ℝ;  L : Lev g S finSumFinEquiv (side a b) r 0 F 1
  --> ⊢ … → (side a b).nor r ((side a b).ker.comps (r⁻¹ • (dg V θ θ' ω).u) (tb g n S (2 * 0) false (h + 1) h) F k) ≤ …
  clear_value S
  intro ne; replace ne := (sqrt_ne_zero'.1 ne).ne'
  --> ne : (if g = 0 then √√((P 1 n ^ 2 * P 3 n) ^ 2 * P 5 h) else if g = 1 then √(Q * (P 1 n ^ 2 * P 3 h)) else Q * P 1 h) ≠ 0
  have u := hu (lt_irrefl _) (by omega)
  --> u : (dg V θ θ' ω).u = tcol g n S ix 0 false h
  obtain ⟨rfl, rfl⟩ | ⟨rfl, σ, k⟩ | ⟨rfl, rfl⟩ : g = 0 ∧ k = 0 ∨ g = 1 ∧ (∃ σ, ∀ u w, (side a b).ker.comps u w F k = (side a b).ker.op false true σ u F) ∨ g = 2 ∧ k = 3 := by
    subst hg; fin_cases k; exacts [.inl ⟨rfl, rfl⟩, .inr (.inl ⟨rfl, true, fun _ _ => rfl⟩), .inr (.inl ⟨rfl, false, fun _ _ => rfl⟩), .inr (.inr ⟨rfl, rfl⟩)]
  --> ⊢ (side a b).nor r ((side a b).ker.comps (r⁻¹ • (dg V θ θ' ω).u) (tb 0 n S (2 * 0) false (h + 1) h) F 0) ≤ √(if 0 = 0 then √√((P 1 n ^ 2 * P 3 n) ^ 2 * P 5 h) else if 0 = 1 then √(Q * (P 1 n ^ 2 * P 3 h)) else Q * P 1 h)
  · obtain ⟨⟨p1, p2⟩, p3⟩ : (P 1 n ≠ 0 ∧ P 3 n ≠ 0) ∧ P 5 h ≠ 0 := by simpa using (sqrt_pos.1 (sqrt_ne_zero'.1 ne)).ne'
    have L1 := (L.next two_pos p1).1
    --> L1 : Lev 0 S finSumFinEquiv (side a b) r (0 + 1) ((side a b).gram (r ^ 2) F F) (1 ^ 2 * piv 0 (a + b) S 0 (a + b))
    grw [comps, cons_val_zero, L.sqrt (G := F) L.scat.tame, L.sqrt (G := Alg.gram _ _ F F) L1.scat.tame, ((L1.next one_lt_two p2).1.last rfl p3).1, one_pow, one_mul]; /-> ⊢ √√√((piv 0 (a + b) S 0 (a + b) ^ 2 * piv 0 (a + b) S (0 + 1) (a + b)) ^ 2 * piv 0 (a + b) S (0 + 1 + 1) (a + b + (a + b))) ≤ … -/ rfl
  --> ⊢ (side a b).nor r ((side a b).ker.comps (r⁻¹ • (dg V θ θ' ω).u) (tb 1 n S (2 * 0) false (h + 1) h) F k✝) ≤ √(if 1 = 0 then √√((P 1 n ^ 2 * P 3 n) ^ 2 * P 5 h) else if 1 = 1 then √(Q * (P 1 n ^ 2 * P 3 h)) else Q * P 1 h)
  · obtain ⟨-, p1, p2⟩ : Q ≠ 0 ∧ P 1 n ≠ 0 ∧ P 3 h ≠ 0 := by simpa using (sqrt_ne_zero'.1 ne).ne'
    obtain ⟨L1, L2⟩ := L.next one_lt_two p1
    --> L1 : Lev 1 S finSumFinEquiv (side a b) r (0 + 1) ((side a b).gram (r ^ 2) F F) (1 ^ 2 * piv 1 (a + b) S 0 (a + b))
    --> L2 : ∀ (σ : Bool), (side a b).gram (r ^ 2) ((((side a b).ker.op false true σ) (r⁻¹ • tcol 1 (a + b) S (dbl finSumFinEquiv) 0 false (a + b + (a + b)))) F) ((((side a b).ker.op false true σ) (r⁻¹ • tcol 1 (a + b) S (dbl finSumFinEquiv) 0 false (a + b + (a + b)))) F) = Ga.src 1 S finSumFinEquiv (side a b) r (0 + 1) σ ((side a b).gram (r ^ 2) F F)
    grw [k, u, L.sqrt (Tame.op (f := F) _ _ _ _ L.scat.tame), L2, (L1.last rfl p2).2, one_pow, one_mul]; rfl
  --> ⊢ (side a b).nor r ((side a b).ker.comps (r⁻¹ • (dg V θ θ' ω).u) (tb 2 n S (2 * 0) false (h + 1) h) F 3) ≤ √(if 2 = 0 then √√((P 1 n ^ 2 * P 3 n) ^ 2 * P 5 h) else if 2 = 1 then √(Q * (P 1 n ^ 2 * P 3 h)) else Q * P 1 h)
  · have := (L.last rfl (right_ne_zero_of_mul ne)).2 true
    rwa [Ga.src, ← u, ← hu (by omega) (by omega), Alg.two, add_comm, one_pow, one_mul] at this

end Ap.Rc
end

section -- Sf.Iface
/-! What lean/Sf and lean/Tl prove. -/
namespace Ap
open Trap Matrix

def Rc.Deep {a b : ℕ} (d : ℕ) (z : Fin b × Fin a) : Prop := d ≤ z.1 ∧ z.1 + d < b ∧ d ≤ z.2 ∧ z.2 + d < a

def Rc.Surf (θ θ' : ℝ) (a b d : ℕ) (F : ℝ) : Prop := ∃ Φ : Cfg a b → Cfg a b → ℝ,
  (∀ ω ω', loops (dmat (dmp θ θ') (Rc.smat ω) * dmat (dmp θ θ') (Rc.smat ω')) ≤ Φ ω ω') ∧
  (∀ ω ω' η η', (∀ z, ¬Deep d z → ω z = η z ∧ ω' z = η' z) → Φ ω ω' = Φ η η') ∧
  (Ex fun ω => Ex fun ω' => Real.exp (Φ ω ω')) ≤ F ^ 2

def Tail (V θ μ : ℝ) (L J : ℕ) (B : Jet) : Prop := ∀ᶠ N in Filter.atTop, ∀ φ ψ : Row L N → Jet, IsEven φ → IsEven ψ →
  letI T := transfer V L N
  |φ ⬝ᵥ ((T ^ (J + 1) - (⟨1, 0, 0, μ⟩ : Jet) • T ^ J) *ᵥ ψ)| ≤
    wnrm θ (φ ᵥ* (T - 1)) * B * wnrm θ ((T - 1) *ᵥ ψ) + wnrm θ φ * ⟨1e-70, 1e-70, 1e-70, 1e-70⟩ * wnrm θ ψ

end Ap
end

section -- Ga.Flow
/-! Passivity from the deep traps. The outer columns pass their load inwards. Each half of a column sends its load towards the other end,
and loses it to the traps in and beside the column. -/
namespace Ap.Rc
noncomputable section
open Trap Finset Real Numerics
set_option maxHeartbeats 200000

variable {a b x y : ℕ}

theorem dir_flow [NeZero a] (K : ℕ → ℝ) (f : ℤ → ℝ) (α : ℝ) :
    ∑ x ∈ range a, 2 * α * ((K (x + 1) - K x) * f x) ≤ dir a f f + α ^ 2 * ∑ x ∈ range a, K x ^ 2 + 2 * α * (K a * f (a - 1) - K 0 * f 0) := by
  obtain ⟨n, rfl⟩ := Nat.exists_eq_add_one.2 (NeZero.pos a)
  --> n : ℕ
  --> ⊢ ∑ x ∈ range (n + 1), 2 * α * ((K (x + 1) - K x) * f ↑x) ≤ dir (n + 1) f f + α ^ 2 * ∑ x ∈ range (n + 1), K x ^ 2 + 2 * α * (K (n + 1) * f (↑(n + 1) - 1) - K 0 * f 0)
  clear * -
  induction n with
  --> ⊢ ∑ x ∈ range (0 + 1), 2 * α * ((K (x + 1) - K x) * f ↑x) ≤ dir (0 + 1) f f + α ^ 2 * ∑ x ∈ range (0 + 1), K x ^ 2 + 2 * α * (K (0 + 1) * f (↑(0 + 1) - 1) - K 0 * f 0)
  | zero => simp [dir]; /-> ⊢ 2 * α * ((K 1 - K 0) * f 0) ≤ α ^ 2 * K 0 ^ 2 + 2 * α * (K 1 * f 0 - K 0 * f 0) -/ linarith [sq_nonneg (α * K 0)]
  --> ih : ∑ x ∈ range (n + 1), 2 * α * ((K (x + 1) - K x) * f ↑x) ≤ dir (n + 1) f f + α ^ 2 * ∑ x ∈ range (n + 1), K x ^ 2 + 2 * α * (K (n + 1) * f (↑(n + 1) - 1) - K 0 * f 0)
  --> ⊢ ∑ x ∈ range (n + 1 + 1), 2 * α * ((K (x + 1) - K x) * f ↑x) ≤ dir (n + 1 + 1) f f + α ^ 2 * ∑ x ∈ range (n + 1 + 1), K x ^ 2 + 2 * α * (K (n + 1 + 1) * f (↑(n + 1 + 1) - 1) - K 0 * f 0)
  | succ n ih => simp [dir, sum_range_succ] at ih ⊢; linarith [sq_nonneg (α * K (n + 1) + f (n + 1) - f n)]

def flowEn (a b : ℕ) (c : ℝ) (H K : ℕ → ℕ → ℝ) : ℝ :=
  ∑ y ∈ range b, ∑ x ∈ range a, H y x ^ 2 + ∑ x ∈ range a, (∑ y ∈ range b, K x y ^ 2 + (K x 0 ^ 2 + K x b ^ 2) * (c⁻¹ + 1))

theorem thomson [NeZero a] [NeZero b] {V θ θ' Y : ℝ} (ω : Cfg a b) (hθ : 1 < θ) (hθ' : 1 ≤ θ') (hV : 4.29 ≤ V ∧ V ≤ 4.3) {H K : ℕ → ℕ → ℝ}
    (h0 : ∀ y, H y 0 = 0 ∧ H y a = 0) (h : ∀ y x : ℕ, opn ω (y, x) → H y (x + 1) - H y x + (K x (y + 1) - K x y) = 1)
    (Y0 : 0 ≤ Y) (hY : flowEn a b (kap (θ ^ 2 - 1)) H K - b * (2.2 * a) ≤ Y) : Passive (apg_lo a b + Y / 0.9516) (dgauss (dmp θ θ') (gauss V ω)) := by
  have t0 : 0 < θ ^ 2 - 1 := by nlinarith only [hθ]
  rw [← max_eq_right (le_add_of_nonneg_right (b := Y / 0.9516) (by positivity))]
  --> ⊢ Passive (max (apg_lo a b) (apg_lo a b + Y / 0.9516)) (dgauss (dmp θ θ') (gauss V ω))
  refine passive_of ω hθ hθ' hV.2 fun w α => form_le_of ω w (·.2.elim (fun _ => θ ^ 2 - 1) 0) ?_ fun f hf => ?_
  --> w : Port a b → ℝ;  α : ℝ
  --> ⊢ ∀ (i : Port a b), 0 < Sum.elim (fun x => θ ^ 2 - 1) 0 i.2 + 1.22 ∧ (1 + Sum.elim (fun x => θ ^ 2 - 1) 0 i.2) * dmp θ θ' i ^ 2 ≤ 1
  · rintro ⟨e, _ | i⟩
    --> e : Bool;  val✝ : Fin a
    --> ⊢ 0 < Sum.elim (fun x => θ ^ 2 - 1) 0 (e, Sum.inl val✝).2 + 1.22 ∧ (1 + Sum.elim (fun x => θ ^ 2 - 1) 0 (e, Sum.inl val✝).2) * dmp θ θ' (e, Sum.inl val✝) ^ 2 ≤ 1
    exacts [⟨add_pos t0 (by norm_num), by simp [dmp, mul_inv_le_one]⟩, by norm_num [dmp_le hθ hθ', -sq_le_one_iff_abs_le_one]]
  --> w : Port a b → ℝ;  α : ℝ;  f : Pt → ℝ;  hf : Supp ω f
  --> ⊢ gain a b V α f ≤ ∑ i, kap (Sum.elim (fun x => θ ^ 2 - 1) 0 i.2) * (f (port i) - α * ξ0 / 4) ^ 2 + 0.9516 * (α ^ 2 * (apg_lo a b + Y / 0.9516))
  have k0 : 0 < kap (θ ^ 2 - 1) := by rw [kap]; /-> ⊢ 0 < 0.78 * (θ ^ 2 - 1) / (θ ^ 2 - 1 + 1.22) -/ positivity
  simp only [Fintype.sum_prod_type, Fintype.sum_bool, Fintype.sum_sum_type, port, Sum.elim_inl, Sum.elim_inr, Pi.zero_apply, show kap 0 = 0 by simp [kap], zero_mul]
  --> ⊢ gain a b V α f ≤ ∑ x, kap (θ ^ 2 - 1) * (f (if True then 0 else ↑b - 1, ↑↑x) - α * ξ0 / 4) ^ 2 + ∑ x, 0 + (∑ a₁, kap (θ ^ 2 - 1) * (f (if false = true then 0 else ↑b - 1, ↑↑a₁) - α * ξ0 / 4) ^ 2 + ∑ x, 0) + …
  generalize kap _ = c at *
  --> c : ℝ;  hY : flowEn a b c H K - ↑b * (2.2 * ↑a) ≤ Y;  k0 : 0 < c
  --> ⊢ gain a b V α f ≤ ∑ x, c * … + ∑ x, 0 + (∑ a₁, c * … + ∑ x, 0) + …
  have l (j u) : 2 * α * (j * u) ≤ c * (u - α * ξ0 / 4) ^ 2 + α ^ 2 * (j ^ 2 * (c⁻¹ + 1) + 2) := by
    rw [ξ0]; field_simp
    --> ⊢ 2 * α * j * u * c * 4 ^ 2 ≤ c ^ 2 * (u * 4 - α * 4.3) ^ 2 + α ^ 2 * 4 ^ 2 * (j ^ 2 * (1 + c) + 2 * c)
    linarith only [show 0 ≤ (c * (u - α * 1.075) - α * j) ^ 2 + c * α ^ 2 * ((j - 1.075) ^ 2 + 0.844375) by positivity]
  have h1 := sum_le_sum (s := range b) fun y _ => dir_flow (a := a) (H y) (f ⟨y, ·⟩) α
  --> h1 : ∑ i ∈ range b, ∑ x ∈ range a, 2 * α * ((H i (x + 1) - H i x) * f (↑i, ↑x)) ≤ ∑ i ∈ range b, ((dir a (fun x => f (↑i, x)) fun x => f (↑i, x)) + α ^ 2 * ∑ x ∈ range a, H i x ^ 2 + 2 * α * (H i a * f (↑i, ↑a - 1) - H i 0 * f (↑i, 0)))
  have h2 := sum_le_sum (s := range a) fun x _ => add_le_add (dir_flow (a := b) (K x) (f ⟨·, x⟩) α) (add_le_add (l (-K x 0) (f (0, x))) (l (K x b) (f (b - 1, x))))
  have h3 : tot a b f = ∑ y ∈ range b, ∑ x ∈ range a, (H y (x + 1) - H y x) * f (y, x) + ∑ x ∈ range a, ∑ y ∈ range b, (K x (y + 1) - K x y) * f (y, x) := by
    rw [sum_comm (s := range a)]; simp only [← sum_add_distrib, sum_range, ← add_mul]
    --> ⊢ tot a b f = ∑ x, ∑ x_1, (H (↑x) (↑x_1 + 1) - H ↑x ↑x_1 + (K (↑x_1) (↑x + 1) - K ↑x_1 ↑x)) * f (↑↑x, ↑↑x_1)
    refine sum_congr rfl fun y _ => sum_congr rfl fun x _ => ?_
    --> y : Fin b;  x✝¹ : y ∈ univ;  x : Fin a;  x✝ : x ∈ univ
    --> ⊢ f (↑↑y, ↑↑x) = (H (↑y) (↑x + 1) - H ↑y ↑x + (K (↑x) (↑y + 1) - K ↑x ↑y)) * f (↑↑y, ↑↑x)
    by_cases k : opn ω (y, x); rw [h _ _ k, one_mul]; /-> k : ¬opn ω (↑↑y, ↑↑x) = true -/ rw [hf _ k, mul_zero]
  grw [gain, h3, en, ← hY, ← hV.1]
  --> ⊢ 2 * α * (∑ y ∈ range b, ∑ x ∈ range a, (H y (x + 1) - H y x) * f (↑y, ↑x) + ∑ x ∈ range a, ∑ y ∈ range b, (K x (y + 1) - K x y) * f (↑y, ↑x)) - ((∑ x, dir b (fun x_1 => f (x_1, ↑↑x)) fun x_1 => f (x_1, ↑↑x)) + ∑ y, dir a (fun x => f (↑↑y, x)) fun x => f (↑↑y, x)) - ↑a * ↑b * (α ^ 2 * 4.29 / 4) ≤ … + 0.9516 * (α ^ 2 * (apg_lo a b + (flowEn a b c H K - ↑b * (2.2 * ↑a)) / 0.9516))
  simp only [h0, zero_mul, sum_add_distrib, sum_sub_distrib, ← mul_sum, neg_mul, sum_neg_distrib, sum_const, card_range, nsmul_eq_mul, flowEn, ← sum_mul, apg_lo] at h1 h2 ⊢
  --> h1 : 2 * α * ∑ i ∈ range b, ∑ i_1 ∈ range a, (H i (i_1 + 1) - H i i_1) * f (↑i, ↑i_1) ≤ (∑ x ∈ range b, dir a (fun x_1 => f (↑x, x_1)) fun x_1 => f (↑x, x_1)) + α ^ 2 * ∑ i ∈ range b, ∑ x ∈ range a, H i x ^ 2 + 2 * α * (↑b * 0 - ↑b * 0)
  --> ⊢ … ≤ c * ∑ i, (f (if True then 0 else ↑b - 1, ↑↑i) - α * ξ0 / 4) ^ 2 + ↑(#univ) * 0 + (c * ∑ i, (f (if false = true then 0 else ↑b - 1, ↑↑i) - α * ξ0 / 4) ^ 2 + ↑(#univ) * 0) + 0.9516 * (α ^ 2 * (1.2 * ↑a * ↑b + 6.2 * (↑a + ↑b) + (∑ y ∈ range b, ∑ x ∈ range a, H y x ^ 2 + (∑ x ∈ range a, ∑ y ∈ range b, K x y ^ 2 + (∑ x ∈ range a, K x 0 ^ 2 + ∑ x ∈ range a, K x b ^ 2) * (c⁻¹ + 1)) - ↑b * (2.2 * ↑a)) / 0.9516))
  simp only [sum_range, neg_sq, mul_left_comm _ (α ^ 2), mul_add (0.9516 : ℝ), mul_div_cancel₀ _ (by norm_num : (0.9516 : ℝ) ≠ 0), if_true, Bool.false_eq_true, if_false] at h1 h2 ⊢
  --> h1 : 2 * α * ∑ i, ∑ i_1, (H (↑i) (↑i_1 + 1) - H ↑i ↑i_1) * f (↑↑i, ↑↑i_1) ≤ (∑ i, dir a (fun x => f (↑↑i, x)) fun x => f (↑↑i, x)) + α ^ 2 * ∑ i, ∑ i_1, H ↑i ↑i_1 ^ 2 + 2 * α * (↑b * 0 - ↑b * 0)
  --> ⊢ (long)
  linarith only [h1, h2, show 0 ≤ α ^ 2 * (0.01442 * a * b + 1.89992 * a + 5.89992 * b) by positivity]

def share (l c r : Bool) : ℝ := bif c || !r then 0 else bif l then 0.43 else 0.75
def pass (l c r : Bool) : ℝ := bif c then 0 else 1 - share l c r - share r c l
abbrev at3 (g : Bool → Bool → Bool → ℝ) (t : ℕ → Bool) (x : ℕ) := g (t (x - 1)) (t x) (t (x + 1))

section
variable (a b) (t : ℕ → ℕ → Bool)

def sweep (x : ℕ) : ℕ → ℝ
  | 0 => 0
  | y + 1 => at3 pass (t y) x * (sweep x y + apg_half b y)
def influx (x y : ℕ) : ℝ := sweep b t x y + sweep b (t <| b - 1 - ·) x (b - 1 - y) + 1
def spill (g : Bool → Bool → Bool → ℝ) (y x : ℕ) : ℝ := apg_load a x * (at3 g (t y) x * influx b t x y)
def flowH (y x : ℕ) : ℝ := apg_J a x + (spill a b t share y (x - 1) - spill a b t (fun l c r => share r c l) y x)
def flowV (x y : ℕ) : ℝ := apg_load a x * (sweep b t x y - sweep b (t <| b - 1 - ·) x (b - y))

theorem sweep_nonneg (x) : ∀ y, 0 ≤ sweep b t x y
  | 0 => le_rfl
  | y + 1 => mul_nonneg ((by norm_num [pass, share] : ∀ l c r, 0 ≤ pass l c r) _ _ _) (add_nonneg (sweep_nonneg x y) (by rw [apg_half]; /-> ⊢ 0 ≤ ↑(min 2 (b - 2 * y)) / 2 -/ positivity))
end

theorem sweep_congr {t t'} (h : ∀ i < y, t i = t' i) : sweep b t x y = sweep b t' x y := by induction y <;> grind [sweep]

def sink (ω : Cfg a b) (y x : ℕ) : Bool := if (apg_d ≤ y ∧ y + apg_d < b) ∧ apg_d ≤ x ∧ x + apg_d < a then !opn ω (y, x) else false

theorem sink_congr {ω η : Cfg a b} (h : ∀ z, z.1.1 = y → Deep apg_d z → ω z = η z) : sink ω y = sink η y := funext fun x =>
  ite_congr rfl (fun k => by
    --> ⊢ (!opn ω (↑y, ↑x)) = !opn η (↑y, ↑x)
    lift y to Fin b using by omega
    --> y : Fin b;  h : ∀ (z : Fin b × Fin a), ↑z.1 = ↑y → Deep apg_d z → ω z = η z
    --> k : (apg_d ≤ ↑y ∧ ↑y + apg_d < b) ∧ apg_d ≤ x ∧ x + apg_d < a
    --> ⊢ (!opn ω (↑↑y, ↑x)) = !opn η (↑↑y, ↑x)
    lift x to Fin a using by omega
    --> x : Fin a;  k : (apg_d ≤ ↑y ∧ ↑y + apg_d < b) ∧ apg_d ≤ ↑x ∧ ↑x + apg_d < a
    --> ⊢ (!opn ω (↑↑y, ↑↑x)) = !opn η (↑↑y, ↑↑x)
    rw [opn_fin, opn_fin, h _ rfl (and_assoc.1 k)]) fun _ => rfl

theorem sink_indep (y g k) (H : _ → ℝ) (h : ∀ t t', (∀ i ≠ y, t i = t' i) → H t = H t') :
    Ex (fun ω : Cfg a b => (at3 g (sink ω y) x * H (sink ω)) ^ k) = Ex (fun ω : Cfg a b => at3 g (sink ω y) x ^ (k : ℕ)) * Ex fun ω : Cfg a b => H (sink ω) ^ k := by
  simp only [mul_pow]
  --> ⊢ (Ex fun ω => at3 g (sink ω y) x ^ k * H (sink ω) ^ k) = …
  exact Ex_indep (·.1.1 = y) (fun _ _ e => by rw [sink_congr fun z h _ => e z h]) fun _ _ e => congrArg (· ^ k) (h _ _ fun _ l => sink_congr fun z h _ => e z (h ▸ l))

section
variable (hx : apg_d < x ∧ x + apg_d + 1 < a)
include hx

theorem Ex_at3 (y k) (hk : k ≠ 0) : letI m g := Ex fun ω : Cfg a b => at3 g (sink ω y) x ^ k
    m pass = apg_pass b y k ∧ m share = apg_turn b y k ∧ m (fun l c r => share r c l) = apg_turn b y k := by
  by_cases hy : apg_d ≤ y ∧ y + apg_d < b; swap; /-> hy : ¬(apg_d ≤ y ∧ y + apg_d < b) -/ simp [at3, sink, hy, hk, pass, share, apg_pass, apg_turn]
  --> hy : apg_d ≤ y ∧ y + apg_d < b
  let e (i : Fin 3) : Fin b × Fin a := (⟨y, by omega⟩, ⟨x + i - 1, by omega⟩)
  have h (ω i) : sink ω y (x + i.1 - 1) = !ω (e i) := (if_pos (by omega)).trans (congrArg _ (opn_fin ω (e i).1 (e i).2))
  have (g : _ → _) : Ex (fun ω : Cfg a b => at3 g (sink ω y) x ^ k) = Ex fun ω : Fin 3 → Bool => g (!ω 0) (!ω 1) (!ω 2) ^ k := by
    rw [← Ex_comp (e := e) fun _ _ h => by simp [e] at h; omega]; simp only [← h]; /-> ⊢ … = Ex fun ω => g (sink ω y (x + ↑0 - 1)) (sink ω y (x + ↑1 - 1)) (sink ω y (x + ↑2 - 1)) ^ k -/ rfl
  simp only [this]
  --> ⊢ (Ex fun ω => (pass (!ω 0) (!ω 1) !ω 2) ^ k) = apg_pass b y k ∧ (Ex fun ω => (share (!ω 0) (!ω 1) !ω 2) ^ k) = apg_turn b y k ∧ (Ex fun ω => (share (!ω 2) (!ω 1) !ω 0) ^ k) = apg_turn b y k
  simp only [Ex, Ch.sum_fcons, Fintype.sum_bool, Fintype.sum_unique, wt, Fin.prod_univ_three, ← Matrix.vecCons.eq_1, Matrix.cons_val]; simp only [prob, ↓reduceIte, pass, Bool.not_true, share, Bool.not_false, Bool.or_true, cond_false, cond_true, sub_zero, one_pow, mul_one, Bool.false_eq_true, one_div, Bool.or_self, ne_eq, hk, not_false_eq_true, zero_pow, mul_zero, Bool.or_false, add_zero, apg_pass, hy, and_self, zero_add, apg_turn]
  --> ⊢ 3 / 4 * (3 / 4) * (3 / 4) + 3 / 4 * (3 / 4) * 4⁻¹ * (1 - 0.75) ^ k + (4⁻¹ * (3 / 4) * (3 / 4) * (1 - 0.75) ^ k + 4⁻¹ * (3 / 4) * 4⁻¹ * (1 - 0.43 - 0.43) ^ k) = (27 + 18 * 0.25 ^ k + 3 * 0.14 ^ k) / 64 ∧ 3 / 4 * (3 / 4) * 4⁻¹ * 0.75 ^ k + 4⁻¹ * (3 / 4) * 4⁻¹ * 0.43 ^ k = (9 * 0.75 ^ k + 3 * 0.43 ^ k) / 64 ∧ 4⁻¹ * (3 / 4) * (3 / 4) * 0.75 ^ k + 4⁻¹ * (3 / 4) * 4⁻¹ * 0.43 ^ k = (9 * 0.75 ^ k + 3 * 0.43 ^ k) / 64
  and_intros <;> ring

theorem Ex_sweep (p : ℕ → ℕ) (h : p = (·) ∨ p = (b - 1 - ·)) (hy : y ≤ b) :
    Ex (fun ω : Cfg a b => sweep b (sink ω <| p ·) x y) = apg_mom1 b y ∧ Ex (fun ω : Cfg a b => sweep b (sink ω <| p ·) x y ^ 2) = apg_mom2 b y := by
  induction y with rw [apg_mom1, apg_mom2]
  --> hy : 0 ≤ b
  --> ⊢ ((Ex fun ω => sweep b (fun x => sink ω (p x)) x 0) = if 0 = 0 then 0 else apg_pass b (0 - 1) 1 * (apg_mom1 b (0 - 1) + apg_half b (0 - 1))) ∧ (Ex fun ω => sweep b (fun x => sink ω (p x)) x 0 ^ 2) = if 0 = 0 then 0 else apg_pass b (0 - 1) 2 * (apg_mom2 b (0 - 1) + 2 * apg_mom1 b (0 - 1) * apg_half b (0 - 1) + apg_half b (0 - 1) ^ 2)
  | zero => simp [sweep]
  | succ y ih =>
    --> ih : y ≤ b → (Ex fun ω => sweep b (fun x => sink ω (p x)) x y) = apg_mom1 b y ∧ (Ex fun ω => sweep b (fun x => sink ω (p x)) x y ^ 2) = apg_mom2 b y
    --> hy : y + 1 ≤ b
    --> ⊢ ((Ex fun ω => sweep b (fun x => sink ω (p x)) x (y + 1)) = if y + 1 = 0 then 0 else apg_pass b (y + 1 - 1) 1 * (apg_mom1 b (y + 1 - 1) + apg_half b (y + 1 - 1))) ∧ (Ex fun ω => sweep b (fun x => sink ω (p x)) x (y + 1) ^ 2) = if y + 1 = 0 then 0 else apg_pass b (y + 1 - 1) 2 * (apg_mom2 b (y + 1 - 1) + 2 * apg_mom1 b (y + 1 - 1) * apg_half b (y + 1 - 1) + apg_half b (y + 1 - 1) ^ 2)
    have e (k) := sink_indep (a := a) (b := b) (x := x) (p y) pass k (fun t => sweep b (t <| p ·) x y + apg_half b y) fun _ _ e =>
      congrArg (· + _) (sweep_congr fun _ _ => e _ (by rcases h with rfl | rfl <;> simp only <;> omega))
    --> e : ∀ (k : ℕ), (Ex fun ω => (at3 pass (sink ω (p y)) x * (sweep b (fun x => sink ω (p x)) x y + apg_half b y)) ^ k) = (Ex fun ω => at3 pass (sink ω (p y)) x ^ k) * Ex fun ω => (sweep b (fun x => sink ω (p x)) x y + apg_half b y) ^ k
    have (k : ℕ) : apg_pass b (p y) k = apg_pass b y k := if_congr (by rcases h with rfl | rfl; rfl; simp only; omega) rfl rfl
    rw [← funext fun _ => pow_one (sweep ..)]
    --> ⊢ ((Ex fun x_1 => sweep b (fun x => sink x_1 (p x)) x (y + 1) ^ 1) = …) ∧ …
    simp only [sweep, e, Ex_at3 hx _ 1 one_ne_zero, Ex_at3 hx _ 2 two_ne_zero, this]
    --> ⊢ ((apg_pass b y 1 * Ex fun ω => (sweep b (fun x => sink ω (p x)) x y + apg_half b y) ^ 1) = …) ∧ (apg_pass b y 2 * Ex fun ω => (sweep b (fun x => sink ω (p x)) x y + apg_half b y) ^ 2) = …
    simp [add_sq, Ex_add, Ex_mul_const, Ex_const_mul, ih (Nat.le_of_lt hy)]
end

variable (ha : 3 * apg_d + 3 ≤ a)
include ha

theorem load_eq (h : x < a) : apg_load a x + apg_tent (a - x) + apg_tent (x + 1) = 1 + apg_tent x + apg_tent (a - (x + 1)) ∧
    (apg_load a x = 0 ∨ apg_d < x ∧ x + apg_d + 1 < a) := by
  have t (x) : x ≤ apg_d ∧ apg_tent (x + 1) = apg_tent x + 1 ∨ apg_d < x ∧ apg_tent (x + 1) ≤ apg_tent x ∧ (x < 2 * apg_d + 2 ∨ apg_tent x = 0) := by
    simp only [apg_tent]; /-> ⊢ x ≤ apg_d ∧ min (x + 1) (2 * apg_d + 2 - (x + 1)) = min x (2 * apg_d + 2 - x) + 1 ∨ apg_d < x ∧ min (x + 1) (2 * apg_d + 2 - (x + 1)) ≤ min x (2 * apg_d + 2 - x) ∧ (x < 2 * apg_d + 2 ∨ min x (2 * apg_d + 2 - x) = 0) -/ omega
  obtain ⟨n, rfl⟩ := Nat.exists_eq_add_of_le (Nat.add_one_le_of_lt h)
  --> n : ℕ;  ha : 3 * apg_d + 3 ≤ x + 1 + n;  h : x < x + 1 + n
  --> ⊢ apg_load (x + 1 + n) x + apg_tent (x + 1 + n - x) + apg_tent (x + 1) = 1 + apg_tent x + apg_tent (x + 1 + n - (x + 1)) ∧ (apg_load (x + 1 + n) x = 0 ∨ apg_d < x ∧ x + apg_d + 1 < x + 1 + n)
  rw [apg_load, Nat.add_sub_cancel_left, show x + 1 + n - x = n + 1 by omega, min_eq_left n.succ_pos]
  --> ⊢ 1 + apg_tent x + apg_tent n - (apg_tent (n + 1) + apg_tent (x + 1)) + apg_tent (n + 1) + apg_tent (x + 1) = 1 + apg_tent x + apg_tent n ∧ (1 + apg_tent x + apg_tent n - (apg_tent (n + 1) + apg_tent (x + 1)) = 0 ∨ …)
  have := t x; have := t n; /-> this✝ : x ≤ apg_d ∧ apg_tent (x + 1) = apg_tent x + 1 ∨ apg_d < x ∧ apg_tent (x + 1) ≤ apg_tent x ∧ (x < 2 * apg_d + 2 ∨ apg_tent x = 0);  this : n ≤ apg_d ∧ apg_tent (n + 1) = apg_tent n + 1 ∨ apg_d < n ∧ apg_tent (n + 1) ≤ apg_tent n ∧ (n < 2 * apg_d + 2 ∨ apg_tent n = 0) -/ omega

theorem load_inner (x) : apg_load a x = 0 ∨ apg_d < x ∧ x + apg_d + 1 < a := (lt_or_ge x a).elim (load_eq ha · |>.2) fun _ => .inl <| by
  --> ⊢ apg_load a x = 0
  simp (disch := omega) only [apg_load, apg_tent, Nat.sub_eq_zero_of_le, Nat.min_zero, Nat.zero_min]

theorem Ex_spill (x g) (hg : g = share ∨ g = fun l c r => share r c l) (hy : y < b) : Ex (fun ω : Cfg a b => spill a b (sink ω) g y x) = apg_load a x * apg_fy b y 1 ∧
    Ex (fun ω : Cfg a b => spill a b (sink ω) g y x ^ 2) ≤ apg_load a x ^ 2 * apg_fy b y 2 := by
  obtain h | hx := load_inner ha x; /-> h : apg_load a x = 0 -/ simp [spill, h]
  --> hx : apg_d < x ∧ x + apg_d + 1 < a
  have e (k) (hk : k ≠ 0) := (sink_indep (a := a) (b := b) (x := x) y g k (influx b · x y) fun t t' e => congrArg₂ (· + · + 1)
    (sweep_congr fun _ l => e _ l.ne) (sweep_congr fun _ _ => e _ (by omega))).trans
    (congrArg (a₂ := apg_turn b y k) (· * _) (by rcases hg with rfl | rfl <;> simp only [Ex_at3 hx y k hk]))
  --> e : ∀ (k : ℕ), k ≠ 0 → (Ex fun ω => (at3 g (sink ω y) x * influx b (sink ω) x y) ^ k) = apg_turn b y k * Ex fun ω => influx b (sink ω) x y ^ k
  have h1 := Ex_sweep hx _ (.inl rfl) hy.le
  --> h1 : (Ex fun ω => sweep b (fun x => sink ω x) x y) = apg_mom1 b y ∧ (Ex fun ω => sweep b (fun x => sink ω x) x y ^ 2) = apg_mom2 b y
  have h2 := Ex_sweep (b := b) (y := b - 1 - y) hx _ (.inr rfl) (by omega)
  --> h2 : (Ex fun ω => sweep b (fun x => sink ω (b - 1 - x)) x (b - 1 - y)) = apg_mom1 b (b - 1 - y) ∧ (Ex fun ω => sweep b (fun x => sink ω (b - 1 - x)) x (b - 1 - y) ^ 2) = apg_mom2 b (b - 1 - y)
  have := e 1 one_ne_zero
  --> this : (Ex fun ω => (at3 g (sink ω y) x * influx b (sink ω) x y) ^ 1) = apg_turn b y 1 * Ex fun ω => influx b (sink ω) x y ^ 1
  simp only [pow_one] at this
  --> this : (Ex fun ω => at3 g (sink ω y) x * influx b (sink ω) x y) = apg_turn b y 1 * Ex fun ω => influx b (sink ω) x y
  simp only [spill, mul_pow (apg_load a x : ℝ), Ex_const_mul, e 2 two_ne_zero, this]
  --> ⊢ ↑(apg_load a x) * (apg_turn b y 1 * Ex fun ω => influx b (sink ω) x y) = ↑(apg_load a x) * apg_fy b y 1 ∧ ↑(apg_load a x) ^ 2 * (apg_turn b y 2 * Ex fun ω => influx b (sink ω) x y ^ 2) ≤ ↑(apg_load a x) ^ 2 * apg_fy b y 2
  simp only [influx, add_sq, Ex_add, mul_assoc, Ex_const_mul, mul_one, Ex_const, h1, h2]
  --> ⊢ ↑(apg_load a x) * (apg_turn b y 1 * (apg_mom1 b y + apg_mom1 b (b - 1 - y) + 1)) = ↑(apg_load a x) * apg_fy b y 1 ∧ ↑(apg_load a x) ^ 2 * (apg_turn b y 2 * ((apg_mom2 b y + 2 * Ex fun ω => sweep b (sink ω) x y * sweep b (fun x => sink ω (b - 1 - x)) x (b - 1 - y)) + apg_mom2 b (b - 1 - y) + 2 * (apg_mom1 b y + apg_mom1 b (b - 1 - y)) + 1 ^ 2)) ≤ ↑(apg_load a x) ^ 2 * apg_fy b y 2
  have : 0 ≤ apg_turn b y 2 := by rw [apg_turn]; /-> ⊢ 0 ≤ if apg_d ≤ y ∧ y + apg_d < b then (9 * 0.75 ^ 2 + 3 * 0.43 ^ 2) / 64 else 0 -/ positivity
  grw [Ex_mul_le, h1.2, h2.2]
  --> ⊢ … ∧ ↑(apg_load a x) ^ 2 * (apg_turn b y 2 * (apg_mom2 b y + 2 * (√(apg_mom2 b y) * √(apg_mom2 b (b - 1 - y))) + apg_mom2 b (b - 1 - y) + … + 1 ^ 2)) ≤ ↑(apg_load a x) ^ 2 * apg_fy b y 2
  simp [apg_fy, add_sq, mul_assoc, h1.2 ▸ le_Ex fun _ => sq_nonneg _, h2.2 ▸ le_Ex fun _ => sq_nonneg _]

theorem Ex_flowH (hy : y < b) : Ex (fun ω : Cfg a b => flowH a b (sink ω) y x ^ 2) ≤ ∑ i ∈ range 3, apg_fx a x i * apg_fy b y i := by
  have z (t) : spill a b t share y (x - 1) * spill a b t (fun l c r => share r c l) y x = 0 := by
    cases x; /-> ⊢ spill a b t share y (0 - 1) * spill a b t (fun l c r => share r c l) y 0 = 0 -/ simp [spill, (load_inner ha 0).resolve_right (by simp)]
    --> ⊢ spill a b t share y (n✝ + 1 - 1) * spill a b t (fun l c r => share r c l) y (n✝ + 1) = 0
    cases h : t y ‹_› <;> simp [spill, at3, share, h]
  obtain ⟨e1, l1⟩ := Ex_spill ha (x - 1) _ (.inl rfl) hy
  --> e1 : (Ex fun ω => spill a b (sink ω) share y (x - 1)) = ↑(apg_load a (x - 1)) * apg_fy b y 1
  --> l1 : (Ex fun ω => spill a b (sink ω) share y (x - 1) ^ 2) ≤ ↑(apg_load a (x - 1)) ^ 2 * apg_fy b y 2
  obtain ⟨e2, l2⟩ := Ex_spill ha x _ (.inr rfl) hy
  --> e2 : (Ex fun ω => spill a b (sink ω) (fun l c r => share r c l) y x) = ↑(apg_load a x) * apg_fy b y 1
  --> l2 : (Ex fun ω => spill a b (sink ω) (fun l c r => share r c l) y x ^ 2) ≤ ↑(apg_load a x) ^ 2 * apg_fy b y 2
  simp only [flowH, add_sq, sub_sq, mul_assoc, z, Ex_add, Ex_sub, Ex_const_mul, Ex_const, e1, e2]
  --> ⊢ apg_J a x ^ 2 + 2 * (apg_J a x * (↑(apg_load a (x - 1)) * apg_fy b y 1 - ↑(apg_load a x) * apg_fy b y 1)) + ((Ex fun ω => spill a b (sink ω) share y (x - 1) ^ 2) - 2 * 0 + Ex fun ω => spill a b (sink ω) (fun l c r => share r c l) y x ^ 2) ≤ …
  grw [l1, l2]; simp [sum_range_succ, apg_fx, show apg_fy b y 0 = 1 from rfl]; /-> ⊢ … + (↑(apg_load a (x - 1)) ^ 2 * apg_fy b y 2 + ↑(apg_load a x) ^ 2 * apg_fy b y 2) ≤ apg_J a x ^ 2 + 2 * apg_J a x * (↑(apg_load a (x - 1)) - ↑(apg_load a x)) * apg_fy b y 1 + (↑(apg_load a (x - 1)) ^ 2 + ↑(apg_load a x) ^ 2) * apg_fy b y 2 -/ linarith only

theorem Ex_flowV (hy : y ≤ b) : Ex (fun ω : Cfg a b => flowV a b (sink ω) x y ^ 2) ≤ apg_fx a x 3 * apg_fy b y 3 := by
  obtain h | hx := load_inner ha x; simp [flowV, apg_fx, h]
  --> hx : apg_d < x ∧ x + apg_d + 1 < a
  simp only [flowV, mul_pow, sub_sq, Ex_add, Ex_sub, Ex_const_mul, Ex_sweep hx _ (.inl rfl) hy, Ex_sweep hx _ (.inr rfl) (b.sub_le y)]
  --> ⊢ ↑(apg_load a x) ^ 2 * ((apg_mom2 b y - Ex fun ω => 2 * sweep b (sink ω) x y * sweep b (fun x => sink ω (b - 1 - x)) x (b - y)) + apg_mom2 b (b - y)) ≤ apg_fx a x 3 * apg_fy b y 3
  grw [← le_Ex fun _ => mul_nonneg (mul_nonneg zero_le_two (sweep_nonneg ..)) (sweep_nonneg ..), sub_zero]; /-> ⊢ ↑(apg_load a x) ^ 2 * (apg_mom2 b y + apg_mom2 b (b - y)) ≤ apg_fx a x 3 * apg_fy b y 3 -/ rfl

theorem flow_div {t} (hx : x < a) (hy : y < b) (h : t y x = false) : flowH a b t y (x + 1) - flowH a b t y x + (flowV a b t x (y + 1) - flowV a b t x y) = 1 := by
  have h1 : (apg_load a x + apg_tent (a - x) + apg_tent (x + 1) : ℝ) = 1 + apg_tent x + apg_tent (a - (x + 1)) := mod_cast (load_eq ha hx).1
  have h2 : apg_half b y = 1 - apg_half b (b - 1 - y) := by rw [eq_sub_iff_add_eq, apg_half, apg_half]; field_simp; norm_cast; /-> ⊢ min 2 (b - 2 * y) + min 2 (b - 2 * (b - 1 - y)) = 2 -/ omega
  have h3 : spill a b t share y (x - 1) = 0 := by cases x <;> simp [spill, share, h, (load_inner ha 0).resolve_right (by simp)]
  have h4 (l c) : share l c false = 0 := by simp [share]
  simp only [flowH, h3, flowV, show b - y = b - 1 - y + 1 by omega, show b - (y + 1) = b - 1 - y by omega]
  --> ⊢ apg_J a (x + 1) + (spill a b t share y (x + 1 - 1) - spill a b t (fun l c r => share r c l) y (x + 1)) - (apg_J a x + (0 - spill a b t (fun l c r => share r c l) y x)) + (↑(apg_load a x) * (sweep b t x (y + 1) - sweep b (fun x => t (b - 1 - x)) x (b - 1 - y)) - ↑(apg_load a x) * (sweep b t x y - sweep b (fun x => t (b - 1 - x)) x (b - 1 - y + 1))) = 1
  simp only [apg_J, spill, sweep, at3, pass, influx, Nat.add_sub_cancel, Nat.sub_sub_self (Nat.le_sub_one_of_lt hy), h, h2, h4, cond]; linarith only [h1]

theorem exists_deep [NeZero a] [NeZero b] {V θ' : ℝ} (hθ : 1 < ap_theta) (hθ' : 1 ≤ θ') (hV : 4.29 ≤ V ∧ V ≤ 4.3) : ∃ Y : _ → ℝ,
    (∀ ω : Cfg a b, Passive (Y (sink ω)) (dgauss (dmp ap_theta θ') (gauss V ω))) ∧ Ex (fun ω : Cfg a b => Y (sink ω)) ≤ apg_flow a b := by
  have t0 : 0 < ap_theta ^ 2 - 1 := by nlinarith only [hθ]
  have k0 : 0 < kap (ap_theta ^ 2 - 1) := by rw [kap]; /-> ⊢ 0 < 0.78 * (ap_theta ^ 2 - 1) / (ap_theta ^ 2 - 1 + 1.22) -/ positivity
  have z (x) (h) := (load_inner ha x).resolve_right h
  --> z : ∀ (x : ℕ), ¬(apg_d < x ∧ x + apg_d + 1 < a) → apg_load a x = 0
  refine ⟨fun t => apg_lo a b + (flowEn a b (kap (ap_theta ^ 2 - 1)) (flowH a b t) (flowV a b t) - b * min (apg_sum a 4 0) (2.2 * a)) / 0.9516,
    fun ω => thomson ω hθ hθ' hV (fun y => ?_) (fun y x h => flow_div ha (t := sink ω) (Nat.cast_lt.1 (opn_mem h).2.2.2) (Nat.cast_lt.1 (opn_mem h).2.1) (by simp [sink, h]))
      ?_ (by grw [min_le_right]), ?_⟩
  --> ω : Cfg a b;  y : ℕ  ⊢ flowH a b (sink ω) y 0 = 0 ∧ flowH a b (sink ω) y a = 0
  · simp (disch := omega) [flowH, spill, z, apg_J, apg_tent]
  --> ω : Cfg a b
  --> ⊢ 0 ≤ flowEn a b (kap (ap_theta ^ 2 - 1)) (flowH a b (sink ω)) (flowV a b (sink ω)) - ↑b * min (apg_sum a 4 0) (2.2 * ↑a)
  · grw [min_le_left, sub_nonneg, flowEn, ← card_nsmul_le_sum (range b) _ (apg_sum a 4 0) fun y _ => sum_le_sum fun x _ => ?_]
    --> ⊢ ↑b * apg_sum a 4 0 ≤ #(range b) • apg_sum a 4 0 + ∑ x ∈ range a, (∑ y ∈ range b, flowV a b (sink ω) x y ^ 2 + (flowV a b (sink ω) x 0 ^ 2 + flowV a b (sink ω) x b ^ 2) * ((kap (ap_theta ^ 2 - 1))⁻¹ + 1))
    · rw [card_range, nsmul_eq_mul]; /-> ⊢ ↑b * apg_sum a 4 0 ≤ ↑b * apg_sum a 4 0 + … -/ exact le_add_of_nonneg_right (by positivity)
    --> y : ℕ;  x✝¹ : y ∈ range b;  x : ℕ;  x✝ : x ∈ range a
    --> ⊢ (if 0 = 0 then apg_fx a x 4 else apg_fy a x 4) ≤ flowH a b (sink ω) y x ^ 2
    · simp [apg_fx]; /-> ⊢ (if apg_load a (x - 1) = 0 ∧ apg_load a x = 0 then apg_J a x ^ 2 else 0) ≤ flowH a b (sink ω) y x ^ 2 -/ split <;> simp [flowH, spill, sq_nonneg, ‹_›]
  --> ⊢ (Ex fun ω => (fun t => apg_lo a b + (flowEn a b (kap (ap_theta ^ 2 - 1)) (flowH a b t) (flowV a b t) - ↑b * min (apg_sum a 4 0) (2.2 * ↑a)) / 0.9516) (sink ω)) ≤ apg_flow a b
  simp only [flowEn, Ex_add, Ex_sub, div_eq_mul_inv, Ex_mul_const, Ex_sum, Ex_const, sum_range (n := b)]
  --> ⊢ apg_lo a b + ((∑ x, ∑ a_1 ∈ range a, Ex fun ω => flowH a b (sink ω) (↑x) a_1 ^ 2) + ∑ x ∈ range a, ((∑ a_1, Ex fun ω => flowV a b (sink ω) x ↑a_1 ^ 2) + ((Ex fun ω => flowV a b (sink ω) x 0 ^ 2) + Ex fun ω => flowV a b (sink ω) x b ^ 2) * ((kap (ap_theta ^ 2 - 1))⁻¹ + 1)) - ↑b * min (apg_sum a 4 0) (2.2 * ↑a)) * 0.9516⁻¹ ≤ apg_flow a b
  grw [Ex_flowH ha (Fin.is_lt _), Ex_flowV ha Fin.is_le', Ex_flowV ha le_rfl, Ex_flowV ha b.zero_le]
  --> ⊢ apg_lo a b + (∑ x, ∑ a_1 ∈ range a, ∑ i ∈ range 3, apg_fx a a_1 i * apg_fy b (↑x) i + ∑ x ∈ range a, (∑ a_1, apg_fx a x 3 * apg_fy b (↑a_1) 3 + (apg_fx a x 3 * apg_fy b 0 3 + apg_fx a x 3 * apg_fy b b 3) * ((kap (ap_theta ^ 2 - 1))⁻¹ + 1)) - ↑b * min (apg_sum a 4 0) (2.2 * ↑a)) * 0.9516⁻¹ ≤ apg_flow a b
  have : apg_fy b 0 3 = apg_mom2 b b ∧ apg_fy b b 3 = apg_mom2 b b := by simp [apg_fy, apg_mom2.eq_1 b 0]
  simp only [apg_flow, this, kap, inv_div, sum_range_succ, sum_range_zero, zero_add, sum_add_distrib, ← sum_mul, ← mul_sum, apg_sum, sum_range (n := b), if_true, one_ne_zero, if_false]
  exact le_of_eq (by ring)

end
end Ap.Rc
end

section -- Ga.Bound
/-! The final bounds on a bare block. -/
namespace Ap.Rc
open Trap Finset Real Numerics Filter
open Ch (Op Across along siteN)
open Lc (j3)
set_option maxHeartbeats 200000

variable {a b : ℕ} {V θ θ' : ℝ} {f g : ℕ → ℝ}

theorem c_j3 (k : Fin 4) : Jet.c k (j3 f) = f ((k + 1) / 2) := by fin_cases k <;> rfl

def Diag (V θ θ' : ℝ) (a b : ℕ) (B : Jet) : Prop := ∀ᶠ N in atTop, Op (dblk V θ θ' a b N) B

theorem Diag.min (h : Diag V θ θ' a b (j3 f)) (k : Diag V θ θ' a b (j3 g)) : Diag V θ θ' a b (j3 fun j => min (f j) (g j)) :=
  (h.and k).mono fun _ ⟨h, k⟩ => ⟨fun j => by simpa only [c_j3] using min_rec' _ (h.1 j) (k.1 j)⟩

theorem Diag.ite {p} [Decidable p] (h : p → Diag V θ θ' a b (j3 f)) (k : ¬p → Diag V θ θ' a b (j3 g)) :
    Diag V θ θ' a b (j3 fun j => if p then f j else g j) := by split; /-> h✝ : p  ⊢ Diag V θ θ' a b (j3 fun j => f j) -/ exacts [h ‹_›, k ‹_›]

theorem Diag.zero (h : 1 ≤ θ) (k : 1 ≤ θ') (e : a * b = 0) : Diag V θ θ' a b (j3 fun j => (1 - j : ℕ)) := .of_forall fun N => by
  --> ⊢ Op (dblk V θ θ' a b N) (j3 fun j => ↑(1 - j))
  have {θ : ℝ} {b : ℕ} : Op (dblk V θ 1 0 b N) 1 := Ch.Bd.one.congr fun _ => Matrix.ext <| by
    --> h : 1 ≤ θ✝;  e : a * b✝ = 0;  x✝ : Unit  ⊢ ∀ (i j : Row 0 N × Row b N), dblk V θ 1 0 b N i j = 1 i j
    simp [dblk, dw, Ch.blk_eq, Ch.hrow, Matrix.one_apply, eq_comm]
  rw [show j3 _ = 1 by ext <;> simp]
  --> ⊢ Op (dblk V θ θ' a b N) 1
  obtain rfl | rfl := mul_eq_zero.1 e; /-> e : 0 * b = 0  ⊢ Op (dblk V θ θ' 0 b N) 1 -/ exacts [op_mono this k, op_swap (op_mono this h)]

theorem op_across {N B s t} (h : Op (dblk V θ θ' a b N) B) (hs : ∀ u, (s u)⁻¹ = dw θ u) (ht : ∀ u, (t u)⁻¹ = dw θ' u) : Across (Ch.damp s t (Ch.blk (siteN V N) a b)) B := by
  have e {X : Type} (x : X) : |(1 : Jet)| ≤ 1 := (abs_of_nonneg zero_le_one).le
  have i := @Function.injective_id (Row a N × Row b N)
  --> i : Function.Injective id
  refine ⟨op_sub h i Prod.swap_injective _ _ e e ?_, op_sub (op_rot (op_swap h)) i Prod.swap_injective _ _ e e ?_⟩ <;> intro x y <;>
    simp only [Ch.across, Ch.damp, Ch.mirror, dblk, Matrix.of_apply, mul_inv, hs, ht, one_mul, id, Prod.swap] <;> ring_nf

structure Known : Prop where
  par : Par.Facts
  num : _root_.Ga.BNum.Facts
  surf : ∀ s < 2, ∀ a b, 0 < a ∧ a ≤ 160 → 0 < b ∧ b ≤ 160 → Surf ap_theta (ap_theta ^ (1 - s)) a b aps_depth (aps_F s a b)

namespace Known
variable (K : Known) (ha : 0 < a ∧ a ≤ 160) (hb : 0 < b ∧ b ≤ 160)
include K

theorem theta : 1 < ap_theta ∧ ap_theta ≤ 1.05 := ⟨by linarith [K.par.1.2.2.1], K.par.1.2.2.2⟩

include ha hb

theorem frob {s} (hs : s < 2) : ∀ᶠ N in atTop, Jet.nrm (fun z : _ × _ => dblk rd_V ap_theta (ap_theta ^ (1 - s)) a b N z.1 z.2) ≤ j3 (apg_frob s a b) := by
  have := NeZero.of_pos ha.1; have := NeZero.of_pos hb.1
  --> this✝ : NeZero a;  this : NeZero b
  have t := one_le_pow₀ K.theta.1.le (n := 1 - s)
  --> t : 1 ≤ ap_theta ^ (1 - s)
  obtain ⟨Φ, h1, h2, h3⟩ := K.surf s hs a b ha hb
  --> Φ : Cfg a b → Cfg a b → ℝ
  --> h1 : ∀ (ω ω' : Cfg a b), loops (dmat (dmp ap_theta (ap_theta ^ (1 - s))) (smat ω) * dmat (dmp ap_theta (ap_theta ^ (1 - s))) (smat ω')) ≤ Φ ω ω'
  --> h2 : ∀ (ω ω' η η' : Cfg a b), (∀ (z : Fin b × Fin a), ¬Deep aps_depth z → ω z = η z ∧ ω' z = η' z) → Φ ω ω' = Φ η η'
  --> h3 : (Ex fun ω => Ex fun ω' => rexp (Φ ω ω')) ≤ aps_F s a b ^ 2
  unfold apg_frob; extract_lets Y₀
  --> Y₀ : ℝ
  --> ⊢ ∀ᶠ (N : ℕ) in atTop, … ≤ j3 fun j => |aps_F s a b| * √(if a < 3 * apg_d + 3 then Y₀ else min Y₀ (apg_flow a b)) ^ j + 1e-9
  obtain ⟨Y, p, l⟩ : ∃ Y : _ → ℝ, (∀ ω : Cfg a b, Passive (Y (sink ω)) (dg rd_V ap_theta (ap_theta ^ (1 - s)) ω)) ∧
      Ex (fun ω : Cfg a b => Y (sink ω)) ≤ if a < 3 * apg_d + 3 then Y₀ else min Y₀ (apg_flow a b) := by
    rw [min_def, ← ite_or]; split
    --> h✝ : a < 3 * apg_d + 3 ∨ Y₀ ≤ apg_flow a b  ⊢ ∃ Y, … ∧ (Ex fun ω => Y (sink ω)) ≤ Y₀
    exacts [⟨fun _ => Y₀, fun ω => passive ω K.theta.1 t K.num.1.2, (Ex_const _).le⟩, exists_deep (not_lt.1 (not_or.1 ‹_›).1) K.theta.1 t K.num.1.2]
  --> Y : (ℕ → ℕ → Bool) → ℝ
  --> p : ∀ (ω : Cfg a b), Passive (Y (sink ω)) (dg rd_V ap_theta (ap_theta ^ (1 - s)) ω)
  --> l : (Ex fun ω => Y (sink ω)) ≤ if a < 3 * apg_d + 3 then Y₀ else min Y₀ (apg_flow a b)
  refine nrm_le _ K.theta t p fun k => ?_
  --> k : Fin 4
  --> ⊢ √(Ex fun ω => Ex fun ω' => rexp (loops (dmat (dmp ap_theta (ap_theta ^ (1 - s))) (smat ω) * dmat (dmp ap_theta (ap_theta ^ (1 - s))) (smat ω'))) * (crude (Y (sink ω)) k * crude (Y (sink ω')) k)) < (Jet.c k) (j3 …)
  have e {ω η : Cfg a b} (h : ∀ z, ¬¬Deep aps_depth z → ω z = η z) : crude (Y (sink ω)) k = crude (Y (sink η)) k := by
    rw [show sink ω = sink η from funext fun y => sink_congr (y := y) fun z _ l => h z (by have := K.num.1.1; rw [Deep] at l ⊢; /-> y : ℕ;  z : Fin b × Fin a;  x✝ : ↑z.1 = y;  l : apg_d ≤ ↑z.1 ∧ ↑z.1 + apg_d < b ∧ apg_d ≤ ↑z.2 ∧ ↑z.2 + apg_d < a;  this : aps_depth ≤ apg_d  ⊢ ¬¬(aps_depth ≤ ↑z.1 ∧ ↑z.1 + aps_depth < b ∧ aps_depth ≤ ↑z.2 ∧ ↑z.2 + aps_depth < a) -/ omega)]
  have i1 (ω) := Ex_indep (f := (exp <| Φ ω ·)) _ (fun _ _ h => congrArg _ (h2 _ _ _ _ fun z l => ⟨rfl, h z l⟩)) @e
  --> i1 : ∀ (ω : Cfg a b), (Ex fun ω_1 => rexp (Φ ω ω_1) * crude (Y (sink ω_1)) k) = (Ex fun x => rexp (Φ ω x)) * Ex fun a_1 => crude (Y (sink a_1)) k
  have i2 := Ex_indep (f := fun ω => Ex (exp <| Φ ω ·)) _ (fun _ _ h => congrArg _ (funext fun _ => congrArg _ (h2 _ _ _ _ fun z l => ⟨h z l, rfl⟩))) @e
  --> i2 : (Ex fun ω => (Ex fun x => rexp (Φ ω x)) * crude (Y (sink ω)) k) = (Ex fun ω => Ex fun x => rexp (Φ ω x)) * Ex fun a_1 => crude (Y (sink a_1)) k
  have c0 (ω : Cfg a b) : 0 ≤ crude (Y (sink ω)) k := by fin_cases k <;> simp [crude, (p ω).1.le]
  rw [c_j3]; refine lt_add_of_le_of_pos ?_ (by norm_num)
  --> ⊢ … ≤ |aps_F s a b| * … ^ ((↑k + 1) / 2)
  grw [h1]; swap; /-> ω ω' : Fin b × Fin a → Bool  ⊢ 0 ≤ crude (Y (sink ω)) k * crude (Y (sink ω')) k -/ exact mul_nonneg (c0 _) (c0 _)
  --> ⊢ √(Ex fun ω => Ex fun ω' => rexp (Φ ω ω') * …) ≤ …
  simp only [mul_left_comm (exp _), Ex_const_mul, i1]
  --> ⊢ √(Ex fun ω => crude (Y (sink ω)) k * ((Ex fun x => rexp (Φ ω x)) * Ex fun a_1 => crude (Y (sink a_1)) k)) ≤ …
  simp only [← mul_assoc, Ex_mul_const]; simp only [mul_comm (crude _ _), i2]
  --> ⊢ √(((Ex fun ω => Ex fun x => rexp (Φ ω x)) * …) * Ex fun a_1 => crude (Y (sink a_1)) k) ≤ …
  have c1 := le_Ex c0
  --> c1 : 0 ≤ Ex fun ω => crude (Y (sink ω)) k
  grw [h3, mul_assoc, sqrt_mul (sq_nonneg _), sqrt_sq_eq_abs, sqrt_mul_self c1, ← l]
  --> ⊢ (|aps_F s a b| * Ex fun ω => crude (Y (sink ω)) k) ≤ |aps_F s a b| * √(Ex fun ω => Y (sink ω)) ^ ((↑k + 1) / 2)
  gcongr
  --> ⊢ (Ex fun ω => crude (Y (sink ω)) k) ≤ √(Ex fun ω => Y (sink ω)) ^ ((↑k + 1) / 2)
  have := Ex_mul_le (fun ω : Cfg a b => √(Y (sink ω))) 1
  --> this : (Ex fun ω => √(Y (sink ω)) * 1 ω) ≤ √(Ex fun ω => √(Y (sink ω)) ^ 2) * √(Ex fun ω => 1 ω ^ 2)
  simp [(p _).1.le] at this
  --> this : (Ex fun ω => √(Y (sink ω))) ≤ √(Ex fun ω => Y (sink ω))
  fin_cases k <;> simp [crude, this, le_Ex (p · |>.1.le)]

theorem diag {s} (hs : s < 2) : Diag rd_V ap_theta (ap_theta ^ (1 - s)) a b (j3 (apg_frob s a b)) := (K.frob ha hb hs).mono fun _ h => (Ch.bd₀_fro.2 h).any

theorem small (h : b < 5) (l : a ≤ apg_len b) : Diag rd_V ap_theta 1 a b (j3 (apg_small a b)) := by
  have := NeZero.of_pos ha.1; have := NeZero.of_pos hb.1
  --> this✝ : NeZero a;  this : NeZero b
  let e : Cfg a b ≃ _ := (finProdFinEquiv.arrowCongr finTwoEquiv.symm).trans finFunctionFinEquiv
  have hw (ω z) : e ω / 2 ^ (finProdFinEquiv z).1 % 2 = (ω z).toNat := by
    rw [← finFunctionFinEquiv_symm_apply_val, Equiv.trans_apply, Equiv.symm_apply_apply]; /-> ⊢ ↑((finProdFinEquiv.arrowCongr finTwoEquiv.symm) ω (finProdFinEquiv z)) = (ω z).toNat -/ cases h : ω z <;> simp [h, finTwoEquiv]
  have t (ω j) : apg_tiles (e ω) a b j = _ := if_pos ⟨ha.1, l, (e ω).2⟩
  --> t : ∀ (ω : Cfg a b) (j : ℕ), apg_tiles (↑(e ω)) a b j = apg_tile rd_V ap_theta 1 a b (↑(e ω)) j
  refine op_of_nor K.theta le_rfl (f := fun k ω => apg_tiles (e ω) a b ((k + 1) / 2)) (fun k => ?_) fun r r0 r1 ω s k => ?_
  --> k : Fin 4  ⊢ (Ex fun ω => apg_tiles (↑(e ω)) a b ((↑k + 1) / 2)) < (Jet.c k) (j3 (apg_small a b))
  · rw [c_j3, apg_small, Ga.sum_num e]
    --> ⊢ … < ∑ k_1, (∏ k ∈ range (b * a), if ↑(e k_1) / 2 ^ k % 2 = 1 then 0.75 else 0.25) * apg_tiles (↑(e k_1)) a b ((↑k + 1) / 2) + 1e-9
    simp only [prod_range, ← finProdFinEquiv.prod_comp, hw]; /-> ⊢ … < ∑ x, (∏ x_1, if (x x_1).toNat = 1 then 0.75 else 0.25) * apg_tiles (↑(e x)) a b ((↑k + 1) / 2) + 1e-9 -/ norm_num [Ex, wt, prob]
  --> r : ℝ;  r0 : r > 0;  r1 : r < 1;  ω : Cfg a b
  --> s : Ga.Scat (side a b) (fun x => (dg rd_V (ap_theta * r) (1 * r) ω).S) fun x y => (kern rd_V (ap_theta * r) (1 * r) Set.univ ω x y).c0
  --> k : Fin 4
  --> ⊢ ((side a b).nor r fun z => (Jet.c k) (kern rd_V (ap_theta * r) (1 * r) Set.univ ω z.1 z.2)) ≤ apg_tiles (↑(e ω)) a b ((↑k + 1) / 2)
  · rw [t]; /-> ⊢ … ≤ apg_tile rd_V ap_theta 1 a b (↑(e ω)) ((↑k + 1) / 2) -/ exact nor_le_tile (one_pos.trans K.theta.1).ne' one_ne_zero r0 r1 (hw ω) s k rfl (t .. ▸ K.num.2.1 b h a (by omega) _ (e ω).2 _ (by omega)).ne'

theorem thin (h : b < 5) : Diag rd_V ap_theta 1 a b (j3 (apg_thin b a)) := by
  induction a using Nat.strong_induction_on with | _ a ih =>
  --> ih : ∀ m < a, 0 < m ∧ m ≤ 160 → Diag rd_V ap_theta 1 m b (j3 (apg_thin b m))
  have d := K.diag ha hb one_lt_two
  --> d : Diag rd_V ap_theta (ap_theta ^ (1 - 1)) a b (j3 (apg_frob 1 a b))
  rw [funext (apg_thin.eq_1 b a)]
  refine .ite (absurd · hb.1.ne') fun _ => d.min <| .ite (K.small ha hb h) fun _ => .ite (fun _ => d) fun l => ?_
  --> x✝¹ : ¬b = 0;  x✝ : ¬a ≤ apg_len b;  l : ¬a ≤ apg_split a b - 1 + 1
  --> ⊢ Diag rd_V ap_theta (ap_theta ^ (1 - 1)) a b (j3 fun x => apg_thin b (apg_split a b - 1 + 1) 0 * apg_thin b (a - (apg_split a b - 1 + 1)) x + ↑x * apg_thin b (apg_split a b - 1 + 1) (min x 1) * apg_thin b (a - (apg_split a b - 1 + 1)) (x - 1) + ↑(x / 2) * apg_thin b (apg_split a b - 1 + 1) x * apg_thin b (a - (apg_split a b - 1 + 1)) 0)
  generalize apg_split a b - 1 = k at *
  --> k : ℕ;  l : ¬a ≤ k + 1
  --> ⊢ Diag rd_V ap_theta (ap_theta ^ (1 - 1)) a b (j3 fun x => apg_thin b (k + 1) 0 * apg_thin b (a - (k + 1)) x + ↑x * apg_thin b (k + 1) (min x 1) * apg_thin b (a - (k + 1)) (x - 1) + ↑(x / 2) * apg_thin b (k + 1) x * apg_thin b (a - (k + 1)) 0)
  filter_upwards [ih (k + 1) (by omega) (by omega), ih (a - (k + 1)) (by omega) (by omega)] with N h1 h2
  --> N : ℕ;  h1 : Op (dblk rd_V ap_theta 1 (k + 1) b N) (j3 (apg_thin b (k + 1)))
  --> h2 : Op (dblk rd_V ap_theta 1 (a - (k + 1)) b N) (j3 (apg_thin b (a - (k + 1))))
  --> ⊢ Op (dblk rd_V ap_theta (ap_theta ^ (1 - 1)) a b N) …
  refine (Nat.add_sub_cancel' (le_of_not_ge l) ▸ op_mul h1 h2).le (le_of_eq ?_)
  --> ⊢ j3 (apg_thin b (k + 1)) * j3 (apg_thin b (a - (k + 1))) = j3 …
  ext <;> simp [sum_range_succ]; /-> ⊢ apg_thin b (k + 1) 0 * apg_thin b (a - (k + 1)) 2 + apg_thin b (k + 1) 1 * apg_thin b (a - (k + 1)) 1 + apg_thin b (k + 1) 1 * apg_thin b (a - (k + 1)) 1 = apg_thin b (k + 1) 0 * apg_thin b (a - (k + 1)) 2 + 2 * apg_thin b (k + 1) 1 * apg_thin b (a - (k + 1)) 1 -/ ring

omit ha hb

/-- Damped on the two sides of length `a`. -/
theorem two (ha : a ≤ 160) (hb : b ≤ 160) : ∀ᶠ N in atTop,
    Across (Ch.damp (along (fun s => ap_theta ^ deg (lab s)) <| .ofFn ·) 1 (Ch.blk (siteN rd_V N) a b)) (j3 (apg_two a b)) := by
  have : Diag rd_V ap_theta 1 a b (j3 (apg_two a b)) := by
    refine .ite (.zero K.theta.1.le le_rfl) fun h => ?_
    --> h : ¬a * b = 0
    --> ⊢ Diag rd_V ap_theta 1 a b (j3 fun j => if b < 5 then apg_thin b a j else apg_frob 1 a b j)
    obtain ⟨k, l⟩ := CanonicallyOrderedAdd.mul_pos.1 (pos_of_ne_zero h)
    --> k : 0 < a;  l : 0 < b
    exact .ite (K.thin ⟨k, ha⟩ ⟨l, hb⟩) fun _ => by simpa only [Nat.sub_self, pow_zero] using K.diag ⟨k, ha⟩ ⟨l, hb⟩ one_lt_two
  exact this.mono fun _ h => op_across h (by simp [along, List.prod_ofFn, dw]) (by simp)

theorem four (ha : a ≤ 160) (hb : b ≤ 160) : ∀ᶠ N in atTop, letI t := along fun s => ap_theta ^ deg (lab s)
    Across (Ch.damp (t <| .ofFn ·) (t <| .ofFn ·) (Ch.blk (siteN rd_V N) a b)) (j3 (apg_four a b)) := by
  have t := K.theta.1.le
  --> t : 1 ≤ ap_theta
  have : Diag rd_V ap_theta ap_theta a b (j3 (apg_four a b)) := by
    refine .ite (.zero t t) fun h => ?_
    --> h : ¬a * b = 0
    --> ⊢ Diag rd_V ap_theta ap_theta a b (j3 fun j => min ((fun x y => if y < 5 then min (apg_frob 0 x y j) (apg_thin y x j) else apg_frob 0 x y j) a b) ((fun x y => if y < 5 then min (apg_frob 0 x y j) (apg_thin y x j) else apg_frob 0 x y j) b a))
    obtain ⟨k, l⟩ := CanonicallyOrderedAdd.mul_pos.1 (pos_of_ne_zero h)
    --> k : 0 < a;  l : 0 < b
    have d {a b} (ha hb) := K.diag (a := a) (b := b) ha hb two_pos
    --> d : ∀ {a b : ℕ}, 0 < a ∧ a ≤ 160 → 0 < b ∧ b ≤ 160 → Diag rd_V ap_theta (ap_theta ^ (1 - 0)) a b (j3 (apg_frob 0 a b))
    rw [Nat.sub_zero, pow_one] at d
    --> d : ∀ {a b : ℕ}, 0 < a ∧ a ≤ 160 → 0 < b ∧ b ≤ 160 → Diag rd_V ap_theta ap_theta a b (j3 (apg_frob 0 a b))
    have e {a b} (ha hb) := Diag.ite (fun h => (@d a b ha hb).min ((K.thin ha hb h).mono fun _ h => op_mono h t)) fun _ => d ha hb
    --> e : ∀ {a b : ℕ}, 0 < a ∧ a ≤ 160 → 0 < b ∧ b ≤ 160 → Diag rd_V ap_theta ap_theta a b (j3 fun j => if b < 5 then min (apg_frob 0 a b j) (apg_thin b a j) else apg_frob 0 a b j)
    exact (e ⟨k, ha⟩ ⟨l, hb⟩).min ((e ⟨l, hb⟩ ⟨k, ha⟩).mono fun _ => op_swap)
  refine this.mono fun _ h => op_across h ?_ ?_ <;> simp [along, List.prod_ofFn, dw]

end Known
end Ap.Rc
end

section -- Lc.Defs
/-! All formulas. `topy Lc.Defs Lc. Lc.Checks Lc.bound` translates them. See docs/local.md. -/
namespace Lc
noncomputable section
open Ch Finset Numerics
open PowerSeries (coeff mk)

/-! Weights -/
def key (c g z : ℕ) : ℕ := lc_k g (z / c) (z % c)
def top (n y c i j k l m : ℕ) : ℕ := let z := y + n / 2; if n = 0 then 0 else
  max (key c i z + key c j z + 65536 - (key c k z + key c l z + key c m z)) (max (top (n / 2) y c i j k l m) (top ((n - 1) / 2) (z + 1) c i j k l m))
def rat (i j k l m : ℕ) : ℝ := let c := min lc_nd (lc_cap i + lc_cap j + lc_cap k + lc_cap l + lc_cap m) + 1; lc_pw (top ((lc_nx + 1) * c) 0 c i j k l m)
/-- @lc_n(9), lc_n(9) -/ def ra (i k : ℕ) : ℝ := rat i 0 k 0 0
def hi (i k : ℕ) : ℝ := rat i k 0 0 0
def lo (i k : ℕ) : ℝ := rat 0 0 i k 2
/-- @lc_n(9), lc_nx + 1 -/ def wx (g x : ℕ) : ℝ := lc_pw (lc_k g x 0)
def xw (g : ℕ) : ℕ := if lc_cap g = 0 then g else 0
def pick (op i k : ℕ) : ℕ := min (lc_sel op i k) (lc_nc op)
def cert (op i k : ℕ) : Jet := let r := pick op i k; ra i (lc_row op r) • ra k (lc_col op r) • j3 (lc_nrm op r)

/-- Chain `v` has layers `l`, stationary in the end, each with `nk v l` weights. Layer 0 is the input. -/
def cl (v l : ℕ) : ℕ := min l (lc_sel 11 v 0 + 1)
def nk (v l : ℕ) : ℕ := lc_sel 11 v (cl v l + 1) + 1
def wix (v l k : ℕ) : ℕ := xw (lc_node v (cl v l) k 0)
def inp (v i : ℕ) : ℕ := wix v 0 i
def pw (o : ℕ) : ℕ := xw (lc_sel 12 o 0)

/-- `1 / (1 - e)`. -/
def geom (e : Jet) : Jet := let x := 1 - e.c0; ⟨1 / x, e.c1 / x ^ 2, e.c2 / x ^ 2, (e.c3 + 2 * e.c1 * e.c2 / x) / x ^ 2⟩
/-- @lc_n(2) -/ def eps (k : ℕ) : Jet := lo (lc_sel 7 k 0) k • cert 6 k (lc_sel 7 k 0)
def Pre : Prop := (∀ v < 3, ∀ i < nk v 0, (eps (inp v i)).c0 < 1) ∧ ra 0 4 ≤ 1 ∧ ∀ x < lc_nx + 1, ∀ s < 2, 1 ≤ ∑ c ∈ range (lc_n 4), wx (pw (2 * (2 * c + s))) x * wx (pw (2 * (2 * c + s) + 1)) x

/-! Chains. Rule `2k` makes weight `k` of the next layer, and rule `2p + 1` makes probe `p`, by `kind` 7, 8, 9, 10 for `K, C, F, 1`. -/
def kind (v a o : ℕ) : ℕ := if o % 2 = 1 then (if (o / 2 + 1) % 4 < 2 ∧ ¬(a = 0 ∧ v < 3) then 8 else 10) else if a ≠ 0 then 9 else if v < 3 then 7 else 10
def src (a o : ℕ) : ℕ := if o % 2 = 1 ∧ ¬(a = 0 ∧ (o / 2 + 1) % 4 < 2) then a + 1 else a
def dst (v a o : ℕ) : ℕ := if o % 2 = 1 then pw (o / 2) else wix v (a + 1) (o / 2)
def used (v a o : ℕ) : ℕ := min (lc_node v a o 1) (lc_nc (kind v a o))
def outw (v a o : ℕ) : ℕ := if kind v a o = 10 then dst v a o else lc_row (kind v a o) (used v a o)
def psi (v a o x j : ℕ) : ℝ := if kind v a o = 10 then (if j = 0 then wx (outw v a o) x else 0) else lc_psi (kind v a o) (used v a o) x j
/-- @lc_n(8), lc_n(5), lc_n(6), lc_n(3), 3 -/ def coef (v a o k j : ℕ) : ℝ := |lc_coef v a o k j| + 1e-60
/-- @lc_n(8), lc_n(5), lc_n(6), 3 -/ def slack (v a o j : ℕ) : ℝ := if cl v a = a ∧ (o % 2 = 1 ∨ o < 2 * nk v (a + 1)) then
  1 + ∑ x ∈ range (lc_nx + 1), max 0 (|psi v a o x j| / (∑ k ∈ range (nk v (src a o)), coef v a o k j * wx (wix v (src a o) k) x) - 1) else 0
/-- @lc_n(8), lc_n(5), lc_n(6), lc_n(3) -/ def cf (v a o k : ℕ) : Jet :=
  ra (dst v a o) (outw v a o) • (j3 (fun j => slack v a o j * coef v a o k j) * if kind v a o = 7 then geom (eps (inp v k)) else 1)
/-- @lc_n(7), lc_n(8), lc_n(3), lc_n(3) -/
def node (n v k i : ℕ) : Jet := if n = 0 then cf v 0 (2 * k) i else ∑ t ∈ range (nk v n), cf v (cl v n) (2 * k) t * node (n - 1) v t i
/-- @lc_n(8), lc_n(10), lc_n(3), lc_n(7) -/ def xs (v o i : ℕ) : Maj := mk fun n => if o % 4 = (if n = 0 then 2 else 0) then 0 else
  if n = 0 ∧ (o + 1) % 4 < 2 then cf v 0 (2 * o + 1) i else ∑ k ∈ range (nk v (n + 1)), cf v (cl v n) (2 * o + 1) k * node n v k i

def drop (c : Maj) : Maj := mk fun n => if n = 0 then 0 else coeff n c
def run (v o : ℕ) (c : ℕ → Maj) : Maj := ∑ i ∈ range (nk v 0), xs v o i * c (inp v i)
def age (n v o : ℕ) (c : ℕ → Jet) : Jet := ∑ i ∈ range (nk v 0), coeff n (xs v o i) * c (inp v i)
/-- The probes for the vacuum, for `K`, for `C F* K`, and for the ring. -/
def pv : ℕ := 2 * lc_n 18 + 1
def pk : ℕ := 4 * lc_n 19 + 1
def ow : ℕ := 4 * lc_n 21 + 1
def pc : ℕ := 4 * lc_n 19 + 3

/-! Residuals with the exact inverse -/
def uv (v m : ℕ) (c : ℕ → Jet) : Jet := let o := 4 * lc_sel 8 m v + 3; ra m (pw o) • age 1 v o c
/-- @3, lc_n(2), lc_n(2) -/ def tau (q m k : ℕ) : Jet := cert q m k + uv 0 m (cert 3 · k)
/-- The weight on a residual that meets `D4` directly (0) or through `A` (1), and `ℓ`. -/
def jw (t : ℕ) : ℕ := if t = 2 then 4 else 3 - 2 * t
/-- @lc_n(2), 3 -/ def n4 (m t : ℕ) : Jet := cert 4 m (jw t) + uv 0 m fun i => uv 0 (jw t) (cert 5 i)

/-- Bound number `t` on `V# D3 - C D2` has the weights `yw t 0` and `yw t 1`. It is direct, or interpolates two earlier ones. -/
def yw (t i : ℕ) : ℕ := lc_sel 9 t i
def direct (n t : ℕ) : Jet := let o := 4 * yw t 3 + 3; age n (yw t 2 + 3) o (.ofReal <| hi · (yw t 0)) * lo (pw o) (yw t (4 + n)) • cert (3 - n) (yw t (4 + n)) (yw t 1)
/-- @lc_n(11) -/ def yb (t : ℕ) : Jet := let a := t - 1 - yw t 2; let b := t - 1 - yw t 3; let l := lc_pw (yw t 6)
  if t = 0 ∨ yw t 6 = 0 then direct 1 t + direct 0 t else
  (rat (yw t 0) (yw t 0) (yw a 0) (yw b 1) 0 * l / 2) • yb a + (rat (yw t 1) (yw t 1) (yw a 1) (yw b 0) 0 / l / 2) • yb b
def lk : ℝ := lo (lc_n 20) (pw pk)
/-- @lc_n(2), lc_n(2) -/ def y0 (i k : ℕ) : Jet := let t := lc_sel 10 i k
  ra i (yw t 0) • ra k (yw t 1) • yb t + cert 3 i (lc_n 20) * lk • age 0 0 pk (cert 3 · k)

/-! Sides -/
def l0 : Jet := .ofReal (lo 1 3)
def cv : Jet := (1 / wx (pw pv) (min (lc_n 17) lc_nx)) • j3 (lc_gap 9 0)
def az (i : ℕ) : Maj := gap (3 + i) * ⌜cv⌝
def near (c : ℕ → Jet) : Maj := ⌜l0 * c 0⌝ + drop (gap 0) * ⌜c 1⌝
/-- @lc_n(10), 3, lc_n(7) -/ def t4 (o t : ℕ) : Maj := run 1 o (⌜n4 · t⌝)
/-- @2, lc_n(7) -/ def back (i : ℕ) : Maj := t4 pv 1 * if i = 0 then az 0 else drop (gap 0)
/-- @lc_n(7) -/ def again (n : ℕ) : Jet := if n = 0 then 1 else ∑ i ∈ range n, (if i < n then again i else 0) * coeff (n - 1 - i) (back 0)
/-- @lc_n(2), lc_n(7) -/ def first (m : ℕ) : Maj := run 0 pv (⌜tau 2 m ·⌝) + (t4 pv 1 * ⌜l0 * n4 m 0⌝ + back 1 * ⌜n4 m 1⌝) * 𝕏
/-- @2, lc_n(7) -/ def az' (i : ℕ) : Maj := az i * mk again
/-- @2, lc_n(2), lc_n(7) -/ def sa (i m : ℕ) : Maj := drop (gap i) * ⌜n4 m 1⌝ + drop (az' i * first m)
/-- @3, lc_n(22), lc_n(7) -/ def ga (t o : ℕ) : Maj := (if t = 0 then t4 o 1 * ⌜l0⌝ else run 1 o (sa (t - 1))) * 𝕏
def left (o : ℕ) (c d : ℕ → Jet) : Maj := run 0 o (⌜c ·⌝) + ∑ t ∈ range 2, ga t o * ⌜d t⌝
def s4 : Maj := ⌜l0 * n4 1 0⌝ + sa 0 1
/-- @3, 4 * lc_n(4), 2, lc_n(12) -/ def ea (q o t : ℕ) : Maj := left o (tau q (jw t)) (n4 (jw t))
/-- @2 * lc_n(4), lc_n(2), lc_n(12) -/ def eb (c k : ℕ) : Maj := left (2 * c) (y0 · k) fun t => tau 1 (jw t) k
def ys (o c b : ℕ) : Maj := left o (coeff b <| eb c ·) (coeff b <| ea 1 (2 * c) ·)
/-- @2 * lc_n(4), lc_n(12), lc_n(12) -/ def yv (c b : ℕ) : Maj := ys pv c b
def em (c b : ℕ) : Maj := near (coeff b <| ea 2 (2 * c) ·) + drop (az 0 * yv c b)
/-- @4, lc_n(10), lc_n(2) -/ def tip (q o m : ℕ) : Jet := age 0 0 o (cert q m)
/-- @2, lc_n(2), lc_n(2) -/ def fr (q m k : ℕ) : Jet := cert (q + 2) m k
/-- @2, lc_n(10), lc_n(2), lc_n(7) -/ def dv (q o m : ℕ) : Maj := drop (run 0 o (⌜fr q m ·⌝))
def tch (q o o' : ℕ) : Maj := run 0 o (⌜tip q o' ·⌝) * 𝕏
def rst (o o' : ℕ) : Maj := ⌜age 0 0 o (tip 3 o')⌝ + ∑ i ∈ range (nk 0 0), drop (xs 0 o i) * dv 1 o' (inp 0 i) + (run 0 o (dv 0 o') + ∑ t ∈ range 2, ga t o * t4 o' t) * 𝕏
/-- @3, 2, 2 * lc_n(4), 2 * lc_n(4), lc_n(12) -/ def part (q s c k : ℕ) : Maj := if q < 2 then tch q (2 * c + 1 - s) (2 * k + s) else rst (2 * c + 1 - s) (2 * k + s)
/-- @2 * lc_n(4), 2 * lc_n(4), lc_n(12) -/ def sig (c k : ℕ) : Maj := part 0 0 c k + part 2 0 c k
def hh (c e a b k : ℕ) : Jet := coeff a (part 1 0 c k) * coeff b (part 1 1 e k) + coeff a (part 2 0 c k) * coeff b (part 0 1 e k) + coeff a (sig c k) * coeff b (part 2 1 e k)
/-- @lc_n(7) -/ def res (b : ℕ) : Jet := if b < 2 then cert (3 - b) 0 0 else ra 0 (pw pc) • ra 0 (pw pc) • coeff b (tch 2 pc pc + rst pc pc)

/-! Four corners -/
/-- @2, 2 * lc_n(4) + 1, 2 * lc_n(4) + 1, lc_n(12), lc_n(12); from channel `c - 1`, along `a`, round corner `m`, along `b`, to channel `e - 1`. 0 stands for `D4`. -/
def half (m c e a b : ℕ) : Jet := let o := 2 * (c - 1) + 1
  if m = 0 then (if e = 0 then coeff a (if c = 0 then s4 else ea 1 o 1) * coeff b s4 else coeff a (if c = 0 then em (e - 1) b else ys o (e - 1) b))
  else if c = 0 then 0 else ∑ k ∈ range (2 * lc_n 4), if e = 0 then coeff a (sig (c - 1) k) * coeff b (ea 2 (2 * k + 1) 1) else hh (c - 1) (e - 1) a b k
def nch (i : ℕ) : ℕ := if i = 0 then 1 else 2 * lc_n 4
/-- @lc_n(12), lc_n(12) -/ def kap (a b : ℕ) : Jet := j3 (lc_blk 0 a b)
/-- @2, 2, 2, 2, lc_n(12), lc_n(12) -/ def term (i m j n a b : ℕ) : Jet := if m ≤ i ∧ n ≤ j then ∑ c ∈ range (nch i), ∑ e ∈ range (nch j), half m (c + i) (e + j) b a * half n (e + j) (c + i) b a else 0
/-- @lc_n(12), lc_n(12) -/
def four (a b : ℕ) : Jet := ∑ x ∈ range 16, let i := x % 2; let m := x / 2 % 2; let j := x / 4 % 2; let n := x / 8 % 2
  if m ≤ i ∧ n ≤ j then kap a b * term i m j n a b else kap b a * term m j n i b a

/-! Wide strips -/
def cF : Jet := j3 (lc_nrm 7 3)
/-- @5, 5 -/ def uu (m k : ℕ) : Jet := uv 2 m (.ofReal <| ra · k)
/-- @lc_n(7) -/ def uo (n : ℕ) : Jet := ra 0 (pw pc) • age n 2 pc (.ofReal <| ra · 4)
def wF : Jet := age 0 2 ow (.ofReal <| ra · 0) * cF
/-- @lc_n(7) -/ def xv : Maj := ⌜cv⌝ * run 5 pv (⌜.ofReal <| ra · (pw ow)⌝)
/-- @lc_n(7) -/ def zl : Maj := gap 5 * ⌜.ofReal (ra 0 (pw ow))⌝ + gap 6 * xv
def fF (k : ℕ) : Jet := coeff k zl * wF
/-- @lc_n(22), lc_n(7) -/ def gl (o : ℕ) : Maj := t4 o 2 * 𝕏 + ga 2 o
/-- @lc_n(7) -/ def ss : Maj := drop (tch 2 pv pv + rst pv pv)
/-- @lc_n(7) -/ def as : Maj := az 1 * ss * ⌜cv⌝
/-- @lc_n(7) -/ def gs : Maj := as + gl pv * ⌜cv⌝
/-- `H = H₀ + H₁ U# - U F° U#`, with the parts that end at the vacuum in `hp 3`. -/
def hp' (i : ℕ) : Maj := if i = 0 then gap 2 + drop (gap 4) * ⌜cv⌝ * gl pv else if i = 1 then gs * drop (gap 6) else if i = 2 then gap 5 else gs + gl pv * ⌜cv⌝
/-- @4, lc_n(7) -/ def hp (i k : ℕ) : Jet := coeff k (hp' i)
def slid (k : ℕ) (c d v : Jet) : Jet := c * (c * hp 0 k + d * hp 1 k + v * hp 3 k) + d ^ 2 * hp 2 k
def hH : Maj := mk fun k => slid k 1 (uu 4 4) (coeff 0 (gap 4))
/-- @lc_n(7) -/ def vo (n : ℕ) : Jet := ra 0 (pw pc) • age n 4 pc (.ofReal <| hi · (pw pv)) * cv
/-- @lc_n(14) + 2, lc_n(13) + 2 -/ def cs (k : ℕ) : Maj := mk fun i => slid k (uo i) (uo (i + 1)) (vo (i + 1))
def uq : Maj := mk (uo · ^ 2)
/-- @lc_n(7) -/ def uq2 : Maj := uq * uq
def nJ : ℕ := lc_n 13
def ge (b k : ℕ) : Jet := j3 (lc_gap (7 + b) k)
/-- @lc_n(14) + 2, nJ + 2 -/ def block (k : ℕ) : Maj := mk fun m => j3 (lc_blk 1 k m)
/-- @lc_n(14) + 2, nJ + 2 -/ def inner (k : ℕ) : Maj := cs k * block k
/-- @lc_n(14) + 2, nJ + 2 -/ def eta (k b : ℕ) : Jet := if b < 2 then ge b k else
  coeff b (uq * ⌜ge 0 k⌝ + (uq2 * ⌜ge 1 k + (ra 4 0 • uo 1) ^ 2 * ge 0 k⌝ + cs k * inner k * 𝕏) * 𝕏)
def len (b : ℕ) : Jet := uo b * ra 4 0 • cF ^ 2
def nu : Jet := geom (j3 (lc_nrm 7 0))
def fro (k b : ℕ) : Jet := j3 (lc_blk 2 k b) * fF k ^ 2 + nu * len b ^ 2

/-! The ring, in pieces of lengths `3 nq, nq, nq, nq` -/
def nq : ℕ := ap_L / 6
def axf : Jet := coeff nq (⌜coeff 0 (gap 2) * j3 (lc_nrm 7 4)⌝ * gap 2 * 𝕏)
def up : Jet := .ofReal (ra (pw ow) 0)
/-- @lc_n(7) -/ def xa : Maj := gap 4 * xv
def sw (n : ℕ) : Jet := coeff n (tch 2 ow ow + rst ow ow)
def cx : Jet := coeff nq xa
def cy : Jet := axf + coeff nq (az 1 * gl pv)
def cm : Jet := axf + coeff nq ((xa * ⌜up⌝ + as) * gap 4)
def dz : Jet := sw 0 * coeff (3 * nq) zl
def g6 : Jet := (cx ^ 2 * (sw (3 * nq) + dz * (uu 0 0 ^ 2 + 1) * up) + 2 * cx * cy * (coeff (3 * nq) (gl ow) + dz * uu 0 0) + cy ^ 2 * coeff (3 * nq) hH) * cm +
  coeff nq zl ^ 2 * sw (3 * nq) * fF nq
def size : Jet := fF nq ^ 3 * fF (3 * nq)
def tail (J : ℕ) : Jet := |j3 (lc_tail J)|

/-! The path -/
/-- A guess at a bound for all mixed differences of `Z`. -/
def guess : Jet := |j3 (lc_ass 3)|
def slope : Jet := j3 (lc_nrm 7 1) + (nJ + 2 : ℕ) * guess
def leak (b : ℕ) : Jet := slope * (nu * len b)
def hop (a b : ℕ) : ℕ := min (lc_hop 0 a b) (min (a - 1) (lc_n 14)) + 1
/-- @ap_L + 1, nJ + 2 -/ def vec (a b : ℕ) : Jet := if a = 0 then res b else leak b + eta (hop a b) b * vec (a - 1 - (hop a b - 1)) b
def rho (a b : ℕ) : Jet := vec (min a (lc_hop 1 a b)) b * vec (a - lc_hop 1 a b) b
/-- @nJ + 1, ap_L + 1 -/ def third (b a : ℕ) : Jet := let r := rho a (b + 1) + rho a b
  if b = 0 ∨ lc_n 12 ≤ a ∨ a + 1 < b then r else r ⊓ (third (b - 1) a + four a (b - 1))
/-- @nJ + 1 -/ def diagonal' (b : ℕ) : Jet := if b = 0 then j3 (lc_nrm 7 2) else diagonal' (b - 1) + third (b - 1) (b - 1) + third b (b - 1)
/-- @nJ + 1 -/ def mixed (b : ℕ) : Jet := diagonal' b + ∑ l ∈ range (ap_L - b), |third b (b + l)|
def drift : Jet := nu * (2 * ap_L * slope)
def err (b : ℕ) : Jet := fro (lc_n 15) b ^ 2 * eta (lc_n 15) b ^ lc_n 16 + 12 * ((lc_n 16 + 1) * drift) ^ 2
def cyl0 : Jet := err nJ + (lc_n 16 + 2) * (2 * drift)
def cyl1 : Jet := err (nJ + 1) + err nJ + ap_L * nu * mixed nJ
def Post : Prop := lc_nrm 7 0 0 < 1 ∧ (nJ < ap_L ∧ nJ ≤ lc_n 15 * lc_n 16) ∧ lc_n 15 ≤ lc_n 14 + 1 ∧ 0 < lc_n 15 ∧ ap_L = lc_n 15 * (lc_n 16 + 2) ∧ (lc_n 16 + 1) * (6 * drift ^ 2) ≤ drift ∧
  ∑ a ∈ range ap_L, |rho a 0| ≤ guess ∧ ∀ b < nJ + 1, mixed b ≤ guess

def Mid : Prop := nu ≤ j3 (lc_ass 0) ∧ res 0 ⊔ res 1 ≤ j3 (lc_ass 1) ∧ uu 0 0 ≤ j3 (lc_ass 2) ∧ ap_L = 3 * nq + (nq + (nq + nq)) ∧
  (16 ≤ nJ ∧ nJ < 160) ∧ lc_n 12 ≤ 161 ∧ lc_n 14 < 160 ∧ lc_n 18 % 2 = 1
def bound : ℝ := (cyl1 + (g6 * tail nJ * g6 + size * j3 (fun _ => 1e-70) * size)).c3 / (1 - cyl0.c0)
def Checks : Prop := Pre ∧ Mid ∧ Post ∧ cyl0.c0 < 1

end
end Lc
end

section -- Lc.Wt
/-! Comparing weights, and the exact inverse. -/
namespace Lc
noncomputable section
open Ch Finset Matrix Numerics
open Jet (nrm)

abbrev Ok := Fact (Dat.Facts ∧ Pre)

theorem geom_eq {e : Jet} (h : 0 ≤ e) (k : e.c0 < 1) : 0 ≤ geom e ∧ geom e = 1 + geom e * e := by
  obtain ⟨-, (_ : 0 ≤ e.c1), (_ : 0 ≤ e.c2), (_ : 0 ≤ e.c3)⟩ := h; have := sub_pos.2 k
  --> left✝¹ : 0 ≤ e.c1;  left✝ : 0 ≤ e.c2;  right✝ : 0 ≤ e.c3;  this : 0 < 1 - e.c0
  refine ⟨⟨?_, ?_, ?_, ?_⟩, by ext <;> simp [geom] <;> field⟩ <;> dsimp [geom] <;> positivity
theorem le_geom {e t c : Jet} (h : 0 ≤ e) (k : e.c0 < 1) (l : t ≤ c + e * t) : t ≤ geom e * c := by
  obtain ⟨a, b⟩ := geom_eq h k
  --> a : 0 ≤ geom e;  b : geom e = 1 + geom e * e
  exact le_of_sub_nonneg ((mul_nonneg a (sub_nonneg.2 l)).trans_eq (by linear_combination -t * b))

variable {σ τ X Y Z : Type} [Fintype σ] [Fintype τ] [Fintype X] [Fintype Y] [Fintype Z] [DecidableEq X] [DecidableEq Y] {p q : Fin 3} {c d : Jet} {i k : ℕ}

theorem inv_le {M : Mat X X} (h : Op (1 - M) c) (k : c.c0 < 1) : ∃ Q, M * Q = 1 ∧ Op Q (geom c) := by
  have e (v) : nrm v ≤ geom c * nrm (M *ᵥ v) := le_geom h.nonneg k (by grw [← h.mulVec le_rfl, ← Jet.nrm_add_le]; /-> v : X → Jet  ⊢ nrm v ≤ nrm (M *ᵥ v + (1 - M) *ᵥ v) -/ simp [sub_mulVec])
  have : Module.Finite ℝ Jet := .of_injective (.pi Jet.c) fun _ _ h => Jet.ext_c (congrFun h)
  have : IsArtinianRing Jet := .of_finite ℝ _
  obtain ⟨Q, hQ⟩ := mulVec_surjective_iff_exists_right_inverse.1 <| IsArtinian.surjective_of_injective_endomorphism M.mulVecLin <|
    (injective_iff_map_eq_zero _).2 fun v (h : M *ᵥ v = 0) => funext fun x => Jet.ext_c fun j => by
      --> v : X → Jet;  h : M *ᵥ v = 0;  x : X;  j : Fin 4  ⊢ (Jet.c j) (v x) = (Jet.c j) (0 x)
      revert x; /-> ⊢ ∀ (x : X), (Jet.c j) (v x) = (Jet.c j) (0 x) -/ simpa [h, Jet.c_nrm, l2_eq, funext_iff] using Jet.le_iff.1 (e v) j
  --> Q : Matrix X X Jet;  hQ : M * Q = 1
  exact ⟨Q, hQ, .of_mulVec (geom_eq h.nonneg k).1 fun v => (nrm_comp _ Prod.snd).trans (by simpa [hQ] using e (Q *ᵥ v))⟩

theorem op_diag {f : X → ℝ} {r} (h0 : 0 ≤ r) (h : ∀ x, 0 ≤ f x ∧ f x ≤ r) : Bd₀ p p (diagonal fun x => .ofReal (f x)) (.ofReal r) :=
  .diag (by simpa [Jet.le_def]) fun x => by simp [Jet.le_def, abs_of_nonneg, h]

@[simp] theorem pw_pos (k) : 0 < lc_pw k := Real.exp_pos _
theorem rat_le {x d} (hx : x ≤ lc_nx) (hd : d ≤ lc_nd) (i j k l m) : let u g := lc_pw (lc_k g x d); u i * u j ≤ rat i j k l m * (u k * u l * u m) := by
  have (c z n y) (h : y ≤ z) (h' : z < y + n) : key c i z + key c j z + 65536 ≤ top n y c i j k l m + (key c k z + key c l z + key c m z) := by
    fun_induction top <;> grind
  let c := min lc_nd (lc_cap i + lc_cap j + lc_cap k + lc_cap l + lc_cap m)
  have e (g) (h : min d (lc_cap g) ≤ c := by exact min_le_min hd (by omega)) : key (c + 1) g (min c d + x * (c + 1)) = lc_k g x d := by
    clear_value c; simp [key, Nat.add_mul_div_right, Nat.div_eq_of_lt, Nat.mod_eq_of_lt, lc_k, h]
  have := Nat.cast_le (α := ℝ) |>.2 (this (c + 1) (min c d + x * (c + 1)) ((lc_nx + 1) * (c + 1)) 0 (by simp) (by nlinarith only [hx, min_le_left c d]))
  --> this : ↑(key (c + 1) i (min c d + x * (c + 1)) + key (c + 1) j (min c d + x * (c + 1)) + 65536) ≤ ↑(top ((lc_nx + 1) * (c + 1)) 0 (c + 1) i j k l m + (key (c + 1) k (min c d + x * (c + 1)) + key (c + 1) l (min c d + x * (c + 1)) + key (c + 1) m (min c d + x * (c + 1))))
  rw [e i, e j, e k, e l, e m] at this; push_cast at this
  --> this : ↑(lc_k i x d) + ↑(lc_k j x d) + 65536 ≤ ↑(top ((lc_nx + 1) * (c + 1)) 0 (c + 1) i j k l m) + (↑(lc_k k x d) + ↑(lc_k l x d) + ↑(lc_k m x d))
  simp only [rat, lc_pw, ← Real.exp_add, ← add_mul _ _ (_ / 128 : ℝ)]; gcongr 2; /-> ⊢ ↑(lc_k i x d) - 32768 + (↑(lc_k j x d) - 32768) ≤ ↑(top ((lc_nx + 1) * (min lc_nd (lc_cap i + lc_cap j + lc_cap k + lc_cap l + lc_cap m) + 1)) 0 (min lc_nd (lc_cap i + lc_cap j + lc_cap k + lc_cap l + lc_cap m) + 1) i j k l m) - 32768 + (↑(lc_k k x d) - 32768 + (↑(lc_k l x d) - 32768) + (↑(lc_k m x d) - 32768)) -/ linarith
@[simp] theorem pw_zero (x d) : lc_pw (lc_k 0 x d) = 1 := by simp [lc_pw, lc_k]

variable [Pro X] [Pro Y]

@[simp] theorem W_tr : (W X k)ᵀ = W X k ∧ (Wi X k)ᵀ = Wi X k := by simp [W, Wi]
theorem wt_eq {X} [Pro X] {x : X} (h : dg x = 0) (g) : wt g x = wx g (min (no x) lc_nx) := by simp [wt, h, wx]

theorem op_hi (h : ∀ x : X, dg x = 0) (i k) : Op (W X i * W X k) (.ofReal (hi i k)) := by
  simp only [W, diagonal_mul_diagonal, ← map_mul]
  --> ⊢ Op (diagonal fun i_1 => Jet.ofReal (wt i i_1 * wt k i_1)) (Jet.ofReal (hi i k))
  exact op_diag (pw_pos _).le fun x => by simpa [wt, h, hi, le_of_lt] using rat_le (min_le_right (no x) _) bot_le i k 0 0 0

variable [ok : Ok]

theorem θ_pos : 0 < ap_theta := one_pos.trans_le ok.1.1.1.1
@[simp] theorem wt_pos {X} [Pro X] (g) (x : X) : 0 < wt g x := by simp [wt, θ_pos]
@[simp] theorem W_Wi (k) : W X k * Wi X k = 1 := by simp [W, Wi, ← map_mul, (wt_pos ..).ne']
@[simp] theorem Wi_W (k) : Wi X k * W X k = 1 := mul_eq_one_comm.1 (W_Wi k)
theorem WW (k) : type_of% (And.intro (rule (W_Wi (X := X) k)) (And.intro (rule (Wi_W (X := X) k)) (W_tr (X := X) (k := k)))) :=
  ⟨rule (W_Wi k), rule (Wi_W k), W_tr⟩

theorem op_ra (i k) : Bd₀ p p (W X i * Wi X k) (.ofReal (ra i k)) := by
  simp only [W, Wi, diagonal_mul_diagonal, ← map_mul]
  --> ⊢ Bd₀ p p (diagonal fun i_1 => Jet.ofReal (wt i i_1 * (wt k i_1)⁻¹)) (Jet.ofReal (ra i k))
  exact op_diag (pw_pos _).le fun x => ⟨by simp [le_of_lt], by
    --> x : X  ⊢ wt i x * (wt k x)⁻¹ ≤ ra i k
    rw [mul_inv_le_iff₀ (wt_pos ..), wt, wt, mul_left_comm]
    --> ⊢ ap_theta ^ dg x * lc_pw (lc_k i (min (no x) lc_nx) (min (dg x) lc_nd)) ≤ ap_theta ^ dg x * (ra i k * lc_pw (lc_k k (min (no x) lc_nx) (min (dg x) lc_nd)))
    simpa [θ_pos, ra] using rat_le (min_le_right (no x) _) (min_le_right (dg x) _) i 0 k 0 0⟩
theorem op_Wi (k) (h : k = 0 ∨ k = 4) : Bd₀ p p (Wi X k) 1 := op_diag zero_le_one fun x => by
  --> ⊢ 0 ≤ (wt k x)⁻¹ ∧ (wt k x)⁻¹ ≤ 1
  refine ⟨by simp [le_of_lt], inv_le_one_of_one_le₀ (one_le_mul_of_one_le_of_one_le (one_le_pow₀ ok.1.1.1.1) ?_)⟩
  --> ⊢ 1 ≤ lc_pw (lc_k k (min (no x) lc_nx) (min (dg x) lc_nd))
  obtain rfl | rfl := h; /-> ⊢ 1 ≤ lc_pw (lc_k 0 (min (no x) lc_nx) (min (dg x) lc_nd)) -/ simp
  --> ⊢ 1 ≤ lc_pw (lc_k 4 (min (no x) lc_nx) (min (dg x) lc_nd))
  simpa using (rat_le (min_le_right (no x) _) (min_le_right (dg x) _) 0 0 4 0 0).trans (mul_le_of_le_one_left (by simp [le_of_lt]) ok.1.2.2.1)
theorem op_lo (i k) : Bd₀ p p (Wi X i * Wi X k) (.ofReal (lo i k)) := by
  simp only [Wi, diagonal_mul_diagonal, ← map_mul]
  --> ⊢ Bd₀ p p (diagonal fun i_1 => Jet.ofReal ((wt i i_1)⁻¹ * (wt k i_1)⁻¹)) (Jet.ofReal (lo i k))
  refine op_diag (pw_pos _).le fun x => ⟨by simp [le_of_lt], ?_⟩
  --> x : X  ⊢ (wt i x)⁻¹ * (wt k x)⁻¹ ≤ lo i k
  have := rat_le (min_le_right (no x) _) (min_le_right (dg x) _) 0 0 i k 2
  --> this : have u := fun g => lc_pw (lc_k g (min (no x) lc_nx) (min (dg x) lc_nd)); u 0 * u 0 ≤ rat 0 0 i k 2 * (u i * u k * u 2)
  simp only [pw_zero, ← mul_assoc] at this
  --> this : 1 * 1 ≤ rat 0 0 i k 2 * lc_pw (lc_k i (min (no x) lc_nx) (min (dg x) lc_nd)) * lc_pw (lc_k k (min (no x) lc_nx) (min (dg x) lc_nd)) * lc_pw (lc_k 2 (min (no x) lc_nx) (min (dg x) lc_nd))
  have := this.trans (mul_le_mul_of_nonneg_left (ok.1.1.2.1 _ (by omega) _ (by omega)) (le_of_lt (by simp [rat])))
  --> this : 1 * 1 ≤ … * (ap_theta ^ min (dg x) lc_nd) ^ 2
  replace := this.trans (mul_le_mul_of_nonneg_left (pow_le_pow_left₀ (pow_pos θ_pos _).le (pow_le_pow_right₀ ok.1.1.1.1 inf_le_left) 2) (le_of_lt (by simp [rat])))
  --> this : 1 * 1 ≤ … * (ap_theta ^ dg x) ^ 2
  rw [← mul_inv, inv_le_iff_one_le_mul₀ (by simp), wt, wt, lo]; /-> ⊢ 1 ≤ rat 0 0 i k 2 * (ap_theta ^ dg x * lc_pw (lc_k i (min (no x) lc_nx) (min (dg x) lc_nd)) * (ap_theta ^ dg x * lc_pw (lc_k k (min (no x) lc_nx) (min (dg x) lc_nd)))) -/ linarith only [this]

omit ok in theorem ofReal_mul (r) : .ofReal r * c = r • c ∧ c * .ofReal r = r • c := by simp [Algebra.smul_def, mul_comm]

theorem _root_.Ch.Bd.ra {M : σ → Mat X Z} (h : Bd p q (W X k * M ·) c) (i) : Bd p q (W X i * M ·) (ra i k • c) := by
  simpa [Matrix.mul_assoc, WW, ofReal_mul] using (op_ra i k).cmul h

/-- Bounds for all weights on both sides. -/
abbrev Two (q : Fin 3) (M : Mat Y X) (c : ℕ → ℕ → Jet) : Prop := ∀ i k, Bd₀ 0 q (W Y i * (M * W X k)) (c i k)

theorem Nrm.two {op} {M : Mat Y X} (h : Nrm op q M) : Two q M (cert op) := fun i k => .ra (by
  --> ⊢ Bd 0 q (fun x => W Y (lc_row op (pick op i k)) * (M * W X k)) (ra k (lc_col op (pick op i k)) • j3 (lc_nrm op (pick op i k)))
  simpa [Matrix.mul_assoc, WW, ofReal_mul] using (h (pick op i k) inf_le_right).mulc (op_ra k (lc_col op (pick op i k))).flip.op) i

theorem Nrm.inv {C J : Mat X X} (h : Nrm 6 0 (1 - C * J)) {v} (hv : v < 3) (hi : i < nk v 0) :
    ∃ Q, C * (J * (Wi X (inp v i) * Q * W X (inp v i))) = 1 ∧ Op Q (geom (eps (inp v i))) := by
  have (k : ℕ) : Op (1 - W X k * C * J * Wi X k) (eps k) :=
    ((h.two k (lc_sel 7 k 0)).mulc (op_lo (lc_sel 7 k 0) k)).congr (fun _ => by ssimp [WW]) (ofReal_mul _).2.le
  obtain ⟨Q, a, b⟩ := inv_le (this _) (ok.1.2.1 v hv i hi)
  --> Q : Mat X X;  a : W X (inp v i) * C * J * Wi X (inp v i) * Q = 1;  b : Op Q (geom (eps (inp v i)))
  exact ⟨Q, by simpa [mul_assoc, WW] using congr(Wi X (inp v i) * $a * W X (inp v i)), b⟩

theorem Nrm.exists_inv {C J : Mat X X} (h : Nrm 6 0 (1 - C * J)) : IsUnit C := let ⟨_, h, _⟩ := h.inv three_pos (Nat.succ_pos _); .of_mul_eq_one _ h

end
end Lc
end

section -- Lc.Chain
/-! Chains of `F`, from Gram bounds. Chains `v < 3` start with `C⁻¹`. -/
namespace Lc
noncomputable section
open Ch Finset Matrix Numerics
open PowerSeries (coeff mk)

variable {α σ τ X Y Z Z' : Type} [Fintype α] [Fintype σ] [Fintype τ] [Fintype X] [Fintype Y] [Fintype Z] [Fintype Z'] [DecidableEq X] [DecidableEq Y]
  [Pro X] [Pro Y] {p q : Fin 3} {w w' : ℕ → ℕ} {c d : ℕ → Jet} {M : σ → Mat Z X} {v o n m m' : ℕ}

def Via (m : ℕ) (M : σ → Mat Z X) (w : ℕ → ℕ) (c : ℕ → Jet) : Prop :=
  ∃ R : ℕ → σ → Mat Z X, (∀ i ∈ range m, Bd 0 0 (R i) (c i)) ∧ ∀ s, M s = ∑ i ∈ range m, R i s * W X (w i)

namespace Via
variable (h : Via m M w c)
include h

theorem congr {M' : τ → _} (e : τ → σ) (he : e.Injective) (k : ∀ t, M' t = M (e t)) : Via m M' w c :=
  let ⟨_, a, b⟩ := h; ⟨_, fun i hi => (a i hi).comp e he, fun _ => (k _).trans (b _)⟩
theorem map (N : τ → Mat Z' Z) (e : τ → σ) (k : ∀ i (R : σ → Mat Z X), Bd 0 0 R (c i) → Bd 0 0 (fun t => N t * R (e t)) (d i)) :
    Via m (fun t => N t * M (e t)) w d := let ⟨_, a, b⟩ := h; ⟨_, fun i hi => k _ _ (a i hi), fun _ => by ssimp [b, Matrix.mul_sum]⟩
theorem prod {N : τ → Mat X Z'} (k : ∀ i ∈ range m, Bd 0 q (W X (w i) * N ·) (d i)) :
    Bd 0 q (fun s : σ × τ => M s.1 * N s.2) (∑ i ∈ range m, c i * d i) :=
  let ⟨_, a, b⟩ := h; (Bd.sum fun i hi => (a i hi).prod (k i hi)).congr fun _ => by ssimp [b, Matrix.sum_mul]
theorem comp {N : τ → Mat X X} {d : ℕ → ℕ → Jet} (k : ∀ i ∈ range m, Via m' (W X (w i) * N ·) w' (d i)) :
    Via m' (fun s : σ × τ => M s.1 * N s.2) w' fun j => ∑ i ∈ range m, c i * d i j := by
  obtain ⟨R, a, b⟩ := h; choose! R' a' b' using k
  --> R : ℕ → σ → Mat Z X;  a : ∀ i ∈ range m, Bd 0 0 (R i) (c i)
  --> b : ∀ (s : σ), M s = ∑ i ∈ range m, R i s * W X (w i);  R' : ℕ → ℕ → τ → Mat X X
  --> a' : ∀ i ∈ range m, ∀ i_1 ∈ range m', Bd 0 0 (R' i i_1) (d i i_1)
  --> b' : ∀ i ∈ range m, ∀ (s : τ), (fun x => W X (w i) * N x) s = ∑ i_1 ∈ range m', R' i i_1 s * W X (w' i_1)
  refine ⟨_, fun j hj => .sum fun i hi => (a i hi).prod (a' i hi j hj), fun s => ?_⟩
  --> s : σ × τ
  --> ⊢ (fun s => M s.1 * N s.2) s = ∑ i ∈ range m', (∑ i_1 ∈ range m, R i_1 s.1 * R' i_1 i s.2) * W X (w' i)
  simp +contextual only [b, b', Matrix.sum_mul, Matrix.mul_sum, Matrix.mul_assoc]; /-> ⊢ ∑ x ∈ range m, ∑ a ∈ range m', R x s.1 * (R' x a s.2 * W X (w' a)) = ∑ x ∈ range m', ∑ x_1 ∈ range m, R x_1 s.1 * (R' x_1 x s.2 * W X (w' x)) -/ exact sum_comm
end Via

theorem via_mul {M : Ser α Z X} {N : Ser α X Z'} {x c : ℕ → Maj} (h : ∀ n, Via m (wd n M) w (coeff n <| x ·))
    (k : ∀ i, SBd 0 q (con (W X (w i)) ⋆ N) (c i)) : SBd 0 q (M ⋆ N) (∑ i ∈ range m, x i * c i) := ⟨fun n => by
  --> ⊢ Bd 0 q (fun s => (M ⋆ N) (List.ofFn s)) ((coeff n) (∑ i ∈ range m, x i * c i))
  simp only [map_sum, coeff_mul, cau, List.length_ofFn]; rw [sum_comm]
  --> ⊢ Bd 0 q (fun s => ∑ x ∈ range (n + 1), M (List.take x (List.ofFn s)) * N (List.drop x (List.ofFn s))) (∑ y ∈ range (n + 1), ∑ x_1 ∈ range m, (coeff y) (x x_1) * (coeff (n - y)) (c x_1))
  refine .sum fun i hi => ?_
  --> i : ℕ;  hi : i ∈ range (n + 1)
  --> ⊢ Bd 0 q (fun s => M (List.take i (List.ofFn s)) * N (List.drop i (List.ofFn s))) (∑ x_1 ∈ range m, (coeff i) (x x_1) * (coeff (n - i)) (c x_1))
  obtain ⟨j, rfl⟩ := Nat.exists_eq_add_of_le (mem_range_succ_iff.1 hi)
  --> j : ℕ;  hi : i ∈ range (i + j + 1)
  --> ⊢ Bd 0 q … (∑ x_1 ∈ range m, (coeff i) (x x_1) * (coeff (i + j - i)) (c x_1))
  simpa [List.ofFn_add, wd] using! ((h i).prod (N := wd j N) fun l _ => by simpa using (k l).1 j).comp _ (Fin.appendEquiv i j).symm.injective⟩

theorem c_j3 (j : Fin 4) (f) : Jet.c j (j3 f) = f ((j + 1) / 2) := by fin_cases j <;> rfl

variable [Ok]

theorem Gr.via {M : Mat Z X} {Ψ} (h : Gr M Ψ) (h0 : ∀ i j, 0 < Jet.c j (c i)) (k : ∀ j x, |Jet.c j (Ψ x)| ≤ ∑ i ∈ range (m + 1), Jet.c j (c i) * wt (w i) x) :
    Via (m + 1) (fun _ : Unit => M) w c := by
  let D (j) (x : X) := ∑ i ∈ range (m + 1), Jet.c j (c i) * wt (w i) x
  have e (j x) : 0 < D j x := sum_pos (by simp [h0]) nonempty_range_add_one
  refine ⟨fun i _ => of fun z x => Red.jet fun j => Jet.c j (M z x) * (Jet.c j (c i) / D j x),
    fun i _ => bd_col.2 ⟨nonneg_iff.2 fun _ => (h0 ..).le, fun j v => ?_⟩, fun _ => Matrix.ext fun z x => Jet.ext_c fun j => ?_⟩
  --> i : ℕ;  x✝ : i ∈ range (m + 1);  j : Fin 4;  v : X → ℝ
  --> ⊢ ∑ s, ∑ x, (∑ y, (Jet.c j) ((fun i x => of fun z x => Red.jet fun j => (Jet.c j) (M z x) * ((Jet.c j) (c i) / D j x)) i s x y) * v y) ^ 2 ≤ (Jet.c j) (c i) ^ 2 * ∑ y, v y ^ 2
  · simp only [Fintype.sum_unique, of_apply, Red.c_jet, mul_assoc]
    --> ⊢ ∑ x, (∑ x_1, (Jet.c j) (M x x_1) * ((Jet.c j) (c i) / D j x_1 * v x_1)) ^ 2 ≤ (Jet.c j) (c i) ^ 2 * ∑ y, v y ^ 2
    grw [h j, mul_sum]; gcongr 1 with x
    --> x : X;  a✝ : x ∈ univ
    --> ⊢ (Jet.c j) (Ψ x) ^ 2 * ((Jet.c j) (c i) / D j x * v x) ^ 2 ≤ (Jet.c j) (c i) ^ 2 * v x ^ 2
    grw [← sq_abs, show _ ≤ D j x from k j x]; have := e j x; field_simp; /-> this : 0 < D j x  ⊢ (Jet.c j) (c i) ^ 2 * v x ^ 2 ≤ (Jet.c j) (c i) ^ 2 * v x ^ 2 -/ rfl
  --> x✝ : Unit;  z : Z;  x : X;  j : Fin 4
  --> ⊢ (Jet.c j) ((fun x => M) x✝ z x) = (Jet.c j) ((∑ i ∈ range (m + 1), (fun i x => of fun z x => Red.jet fun j => (Jet.c j) (M z x) * ((Jet.c j) (c i) / D j x)) i x✝ * W X (w i)) z x)
  simp only [W, Matrix.sum_apply, mul_diagonal, ofReal_mul, map_sum, map_smul, of_apply, Red.c_jet, smul_eq_mul]
  --> ⊢ (Jet.c j) (M z x) = ∑ x_1 ∈ range (m + 1), wt (w x_1) x * ((Jet.c j) (M z x) * ((Jet.c j) (c x_1) / D j x))
  refine (mul_div_cancel_right₀ _ (e j x).ne').symm.trans ?_
  --> ⊢ (Jet.c j) (M z x) * D j x / D j x = …
  rw [mul_sum, sum_div]; congr! 1; /-> a✝ : x✝ ∈ range (m + 1)  ⊢ (Jet.c j) (M z x) * ((Jet.c j) (c x✝) * wt (w x✝) x) / D j x = wt (w x✝) x * ((Jet.c j) (M z x) * ((Jet.c j) (c x✝) / D j x)) -/ ring

def Slice (L : α → Mat X Y) : Prop :=
  ∀ o {q c Z} [Fintype Z] {M : Mat Y Z}, Bd 0 q (fun s => W X (xw o) * (L s * M)) c ↔ Bd₀ 0 q (W Y (xw o) * M) c

/-- `F` and `A` include the weights `θ^deg`. -/
structure Half (F : α → Mat X X) (A : α → Mat Y Y) (V : Mat Y X) (Vs : Mat X Y) (C K : Mat X X) (C' : Mat Y Y) : Prop where
  CK : C * K = 1
  dgX (x : X) : dg x = 0
  ex : ∃ (L : α → Mat X Y) (F' : Mat Y X) (J : Mat X X), Slice L ∧ Cert F' V Vs C J C' ∧ ∀ s, L s * F' = F s ∧ L s * V = C * F s ∧ L s * C' = Vs * A s

def probe (C : Mat X X) (o : ℕ) : Mat X X := W X (pw o) * if (o + 1) % 4 < 2 then C else 1
def cut (F : α → Mat X X) (C : Mat X X) (o : ℕ) : Ser α X X := fun w => if o % 4 = (if w.length = 0 then 2 else 0) then 0 else probe C o * chain F w

namespace Half
variable {F : α → Mat X X} {A : α → Mat Y Y} {V Vs C K C'} (H : Half F A V Vs C K C')
include H

theorem step (v n) (ho : o % 2 = 1 ∨ o < 2 * nk v (n + 1)) :
    let V {σ : Type} [Fintype σ] (M : σ → Mat X X) := Via (nk v (src n o)) (W X (dst v n o) * M ·) (wix v (src n o)) (cf v (cl v n) o)
    if kind v n o = 9 then V F else V fun _ : Unit => if kind v n o = 7 then K else if kind v n o = 8 then C else 1 := by
  obtain ⟨L, F', J, hL, hC, e⟩ := H.ex
  --> L : α → Mat X Y;  F' : Mat Y X;  J : Mat X X;  hL : Slice L;  hC : Cert F' V Vs C J C'
  --> e : ∀ (s : α), L s * F' = F s ∧ L s * V = C * F s ∧ L s * C' = Vs * A s
  have h (a) (e : a = cl v n) : cl v a = a ∧ kind v n o = kind v a o ∧ dst v n o = dst v a o ∧ wix v (src n o) = wix v (src a o) ∧
      nk v (src n o) = nk v (src a o) ∧ nk v (n + 1) = nk v (a + 1) := by
    have : cl v a = a ∧ (a = 0 ↔ n = 0) ∧ cl v (a + 1) = cl v (n + 1) := by simp only [e, cl]; /-> ⊢ min (min n (lc_sel 11 v 0 + 1)) (lc_sel 11 v 0 + 1) = min n (lc_sel 11 v 0 + 1) ∧ (min n (lc_sel 11 v 0 + 1) = 0 ↔ n = 0) ∧ min (min n (lc_sel 11 v 0 + 1) + 1) (lc_sel 11 v 0 + 1) = min (n + 1) (lc_sel 11 v 0 + 1) -/ omega
    unfold dst wix; /-> ⊢ cl v a = a ∧ kind v n o = kind v a o ∧ ((if o % 2 = 1 then pw (o / 2) else xw (lc_node v (cl v (n + 1)) (o / 2) 0)) = if o % 2 = 1 then pw (o / 2) else xw (lc_node v (cl v (a + 1)) (o / 2) 0)) ∧ ((fun k => xw (lc_node v (cl v (src n o)) k 0)) = fun k => xw (lc_node v (cl v (src a o)) k 0)) ∧ … -/ simp [kind, src, nk, apply_ite (cl v), this, ← e]
  obtain ⟨ha, h⟩ := h _ rfl
  --> ha : cl v (cl v n) = cl v n
  --> h : kind v n o = kind v (cl v n) o ∧ dst v n o = dst v (cl v n) o ∧ wix v (src n o) = wix v (src (cl v n) o) ∧ nk v (src n o) = nk v (src (cl v n) o) ∧ nk v (n + 1) = nk v (cl v n + 1)
  simp only [h] at ho ⊢; clear * - hL hC e ha ho H; generalize cl v n = a at *
  --> a : ℕ;  ha : cl v a = a;  ho : o % 2 = 1 ∨ o < 2 * nk v (a + 1)
  --> ⊢ if kind v a o = 9 then Via (nk v (src a o)) (fun x => W X (dst v a o) * F x) (wix v (src a o)) (cf v a o) else Via (nk v (src a o)) (fun x => W X (dst v a o) * if kind v a o = 7 then K else if kind v a o = 8 then C else 1) (wix v (src a o)) (cf v a o)
  have g {Z : Type} [Fintype Z] {M : Mat Z X} (h : Gr M fun x => j3 (psi v a o (min (no x) lc_nx))) :
      Via (nk v (src a o)) (fun _ : Unit => M) (wix v (src a o)) fun k => j3 fun j => slack v a o j * coef v a o k j := by
    have p (k j) : 0 < coef v a o k j := by unfold coef; /-> ⊢ 0 < |lc_coef v a o k j| + 1e-60 -/ positivity
    refine h.via (fun i j => ?_) fun j x => ?_ <;> simp only [c_j3, slack, ha, ho, and_self, if_true]
    --> i : ℕ;  j : Fin 4
    --> ⊢ 0 < (1 + ∑ x ∈ range (lc_nx + 1), max 0 (|psi v a o x ((↑j + 1) / 2)| / ∑ k ∈ range (nk v (src a o)), coef v a o k ((↑j + 1) / 2) * wx (wix v (src a o) k) x - 1)) * coef v a o i ((↑j + 1) / 2)
    · exact mul_pos (by positivity) (p ..)
    --> j : Fin 4;  x : X
    --> ⊢ |psi v a o (min (no x) lc_nx) ((↑j + 1) / 2)| ≤ ∑ x_1 ∈ range (lc_sel 11 v (cl v (src a o) + 1) + 1), (1 + ∑ x ∈ range (lc_nx + 1), max 0 (|psi v a o x ((↑j + 1) / 2)| / ∑ k ∈ range (nk v (src a o)), coef v a o k ((↑j + 1) / 2) * wx (wix v (src a o) k) x - 1)) * coef v a o x_1 ((↑j + 1) / 2) * wt (wix v (src a o) x_1) x
    simp only [mul_assoc, ← mul_sum, wt_eq (H.dgX x)]
    --> ⊢ … ≤ … * ∑ i ∈ range (lc_sel 11 v (cl v (src a o) + 1) + 1), coef v a o i ((↑j + 1) / 2) * wx (wix v (src a o) i) (min (no x) lc_nx)
    grw [← div_le_iff₀ (sum_pos (by simp [p, wx]) nonempty_range_add_one), ← sub_le_iff_le_add',
      ← single_le_sum (fun _ _ => le_max_left ..) (mem_range_succ_iff.2 (min_le_right (no x) _)), ← le_max_right]; /-> ⊢ … / … - 1 ≤ |psi v a o (min (no x) lc_nx) ((↑j + 1) / 2)| / ∑ k ∈ range (nk v (src a o)), coef v a o k ((↑j + 1) / 2) * wx (wix v (src a o) k) (min (no x) lc_nx) - 1 -/ rfl
  --> g : ∀ {Z : Type} [inst : Fintype Z] {M : Mat Z X}, (Gr M fun x => j3 (psi v a o (min (no x) lc_nx))) → Via (nk v (src a o)) (fun x => M) (wix v (src a o)) fun k => j3 fun j => slack v a o j * coef v a o k j
  have r {Z : Type} [Fintype Z] [DecidableEq Z] [Pro Z] {M : Mat Z X} {m w c} (i) (h : Via m (fun _ : Unit => W Z (outw v a o) * M) w c) :
      Via m (fun _ : Unit => W Z i * M) w (ra i (outw v a o) • c ·) := by
    simpa [Matrix.mul_assoc, WW, ofReal_mul] using h.map _ id fun _ _ => (op_ra i (outw v a o)).cmul
  --> r : ∀ {Z : Type} [inst : Fintype Z] [inst_1 : DecidableEq Z] [inst_2 : Pro Z] {M : Mat Z X} {m : ℕ} {w : ℕ → ℕ} {c : ℕ → Jet} (i : ℕ), Via m (fun x => W Z (outw v a o) * M) w c → Via m (fun x => W Z i * M) w fun x => ra i (outw v a o) • c x
  obtain ⟨t, ht⟩ : ∃ t, dst v a o = xw t := by rw [dst]; /-> ⊢ ∃ t, (if o % 2 = 1 then pw (o / 2) else wix v (a + 1) (o / 2)) = xw t -/ split <;> exact ⟨_, rfl⟩
  unfold cf; unfold psi at g; rw [ht]
  --> g : ∀ {Z : Type} [inst : Fintype Z] {M : Mat Z X}, (Gr M fun x => j3 fun j => if kind v a o = 10 then if j = 0 then wx (outw v a o) (min (no x) lc_nx) else 0 else lc_psi (kind v a o) (used v a o) (min (no x) lc_nx) j) → …
  --> ⊢ (long)
  obtain ⟨k, hv, rfl, s⟩ | k | k | k : (kind v a o = 7 ∧ v < 3 ∧ a = 0 ∧ src a o = 0) ∨ kind v a o = 8 ∨ kind v a o = 9 ∨ kind v a o = 10 := by clear * -; grind [kind, src]
  all_goals simp only [outw, k, Nat.reduceEqDiff, if_true, if_false, mul_one (j3 _)] at g r ⊢; try apply r
  --> g : ∀ {Z : Type} [inst : Fintype Z] {M : Mat Z X}, (Gr M fun x => j3 fun j => lc_psi 7 (used v 0 o) (min (no x) lc_nx) j) → …
  --> r : ∀ {Z : Type} [inst : Fintype Z] [inst_1 : DecidableEq Z] [inst_2 : Pro Z] {M : Mat Z X} {m : ℕ} {w : ℕ → ℕ} {c : ℕ → Jet} (i : ℕ), Via m (fun x => W Z (lc_row 7 (used v 0 o)) * M) w c → Via m (fun x => W Z i * M) w fun x => ra i (lc_row 7 (used v 0 o)) • c x
  --> ⊢ Via (nk v (src 0 o)) (fun x => W X (lc_row 7 (used v 0 o)) * K) (wix v (src 0 o)) fun x => (j3 fun j => slack v 0 o j * coef v 0 o x j) * geom (eps (inp v x))
  · rw [s] at g ⊢; obtain ⟨R, a, b⟩ := g (hC.gJ _ (by simp [used, k]))
    --> g : ∀ {Z : Type} [inst : Fintype Z] {M : Mat Z X}, … → Via (nk v 0) (fun x => M) (wix v 0) …
    --> R : ℕ → Unit → Mat X X
    --> a : ∀ i ∈ range (nk v 0), Bd 0 0 (R i) ((fun k => j3 fun j => slack v 0 o j * coef v 0 o k j) i)
    --> b : ∀ (s : Unit), (fun x => W X (lc_row 7 (used v 0 o)) * J) s = ∑ i ∈ range (nk v 0), R i s * W X (wix v 0 i)
    --> ⊢ Via (nk v 0) … (wix v 0) …
    choose! Q c d using fun i (h : i ∈ range (nk v 0)) => hC.inv.inv hv (mem_range.1 h)
    --> Q : ℕ → Mat X X;  c : ∀ i ∈ range (nk v 0), C * (J * (Wi X (inp v i) * Q i * W X (inp v i))) = 1
    --> d : ∀ i ∈ range (nk v 0), Op (Q i) (geom (eps (inp v i)))
    refine ⟨_, fun i h => (a i h).mulc (d i h), fun _ => ?_⟩
    --> x✝ : Unit
    --> ⊢ (fun x => W X (lc_row 7 (used v 0 o)) * K) x✝ = ∑ i ∈ range (nk v 0), R i x✝ * Q i * W X (wix v 0 i)
    have i (i) (h : i ∈ range (nk v 0)) := mul_eq_one_comm.1 ((mul_assoc ..).trans (c i h))
    --> i : ∀ i ∈ range (nk v 0), Wi X (inp v i) * Q i * W X (inp v i) * (C * J) = 1
    apply (IsUnit.of_mul_eq_one_right _ (i 0 (by simp [nk]))).mul_right_cancel
    --> ⊢ … * (C * J) = (∑ i ∈ range (nk v 0), R i x✝ * Q i * W X (wix v 0 i)) * (C * J)
    simp only [mul_assoc, rule (mul_eq_one_comm.1 H.CK), one_mul, b (), sum_mul]
    --> ⊢ ∑ i ∈ range (nk v 0), R i () * W X (wix v 0 i) = ∑ x ∈ range (nk v 0), R x x✝ * (Q x * (W X (wix v 0 x) * (C * J)))
    congr! 2 with l h
    --> l : ℕ;  h : l ∈ range (nk v 0)  ⊢ W X (wix v 0 l) = Q l * (W X (wix v 0 l) * (C * J))
    simpa [mul_assoc, WW, inp] using congr(W X (inp v l) * $((i l h).symm))
  --> ha : cl v a = a;  ho : o % 2 = 1 ∨ o < 2 * nk v (a + 1);  ht : dst v a o = xw t;  k : kind v a o = 8
  --> g : ∀ {Z : Type} [inst : Fintype Z] {M : Mat Z X}, (Gr M fun x => j3 fun j => lc_psi 8 (used v a o) (min (no x) lc_nx) j) → Via (nk v (src a o)) (fun x => M) (wix v (src a o)) fun k => j3 fun j => slack v a o j * coef v a o k j
  --> r : ∀ {Z : Type} [inst : Fintype Z] [inst_1 : DecidableEq Z] [inst_2 : Pro Z] {M : Mat Z X} {m : ℕ} {w : ℕ → ℕ} {c : ℕ → Jet} (i : ℕ), Via m (fun x => W Z (lc_row 8 (used v a o)) * M) w c → Via m (fun x => W Z i * M) w fun x => ra i (lc_row 8 (used v a o)) • c x
  --> ⊢ Via (nk v (src a o)) (fun x => W X (lc_row 8 (used v a o)) * C) (wix v (src a o)) fun x => j3 fun j => slack v a o j * coef v a o x j
  · exact g (hC.gC _ (by simp [used, k]))
  --> ha : cl v a = a;  ho : o % 2 = 1 ∨ o < 2 * nk v (a + 1);  ht : dst v a o = xw t;  k : kind v a o = 9
  --> g : ∀ {Z : Type} [inst : Fintype Z] {M : Mat Z X}, (Gr M fun x => j3 fun j => lc_psi 9 (used v a o) (min (no x) lc_nx) j) → Via (nk v (src a o)) (fun x => M) (wix v (src a o)) fun k => j3 fun j => slack v a o j * coef v a o k j
  --> r : ∀ {Z : Type} [inst : Fintype Z] [inst_1 : DecidableEq Z] [inst_2 : Pro Z] {M : Mat Z X} {m : ℕ} {w : ℕ → ℕ} {c : ℕ → Jet} (i : ℕ), Via m (fun x => W Z (lc_row 9 (used v a o)) * M) w c → Via m (fun x => W Z i * M) w fun x => ra i (lc_row 9 (used v a o)) • c x
  --> ⊢ Via (nk v (src a o)) (fun x => W X (xw t) * F x) (wix v (src a o)) fun k => ra (xw t) (lc_row 9 (used v a o)) • j3 fun j => slack v a o j * coef v a o k j
  · simpa only [Matrix.mul_assoc, WW, Matrix.one_mul, e] using (r (xw t) (g (hC.gF _ (by simp [used, k])))).map
      (W X (xw t) * L · * Wi Y (xw t)) (fun _ => ()) fun _ _ h => by ssimp []; /-> x✝ : Unit → Mat Y X;  h : Bd 0 0 x✝ (ra (xw t) (lc_row 9 (used v a o)) • j3 fun j => slack v a o j * coef v a o x✝¹ j)  ⊢ Bd 0 0 (fun t_1 => W X (xw t) * (L t_1 * (Wi Y (xw t) * x✝ ()))) (ra (xw t) (lc_row 9 (used v a o)) • j3 fun j => slack v a o j * coef v a o x✝¹ j) -/ exact (hL _).2 (by ssimp [WW]; /-> ⊢ Bd₀ 0 0 (x✝ ()) (ra (xw t) (lc_row 9 (used v a o)) • j3 fun j => slack v a o j * coef v a o x✝¹ j) -/ exact h)
  --> ha : cl v a = a;  ho : o % 2 = 1 ∨ o < 2 * nk v (a + 1);  ht : dst v a o = xw t;  k : kind v a o = 10
  --> g : ∀ {Z : Type} [inst : Fintype Z] {M : Mat Z X}, (Gr M fun x => j3 fun j => if j = 0 then wx (dst v a o) (min (no x) lc_nx) else 0) → Via (nk v (src a o)) (fun x => M) (wix v (src a o)) fun k => j3 fun j => slack v a o j * coef v a o k j
  --> r : ∀ {Z : Type} [inst : Fintype Z] [inst_1 : DecidableEq Z] [inst_2 : Pro Z] {M : Mat Z X} {m : ℕ} {w : ℕ → ℕ} {c : ℕ → Jet} (i : ℕ), Via m (fun x => W Z (dst v a o) * M) w c → Via m (fun x => W Z i * M) w fun x => ra i (dst v a o) • c x
  --> ⊢ Via (nk v (src a o)) (fun x => W X (dst v a o) * 1) (wix v (src a o)) fun x => j3 fun j => slack v a o j * coef v a o x j
  refine g fun j v => le_of_eq ?_
  --> ha : cl v✝ a = a;  ho : o % 2 = 1 ∨ o < 2 * nk v✝ (a + 1);  ht : dst v✝ a o = xw t
  --> k : kind v✝ a o = 10
  --> g : ∀ {Z : Type} [inst : Fintype Z] {M : Mat Z X}, (Gr M fun x => j3 fun j => if j = 0 then wx (dst v✝ a o) (min (no x) lc_nx) else 0) → Via (nk v✝ (src a o)) (fun x => M) (wix v✝ (src a o)) fun k => j3 fun j => slack v✝ a o j * coef v✝ a o k j
  --> r : ∀ {Z : Type} [inst : Fintype Z] [inst_1 : DecidableEq Z] [inst_2 : Pro Z] {M : Mat Z X} {m : ℕ} {w : ℕ → ℕ} {c : ℕ → Jet} (i : ℕ), Via m (fun x => W Z (dst v✝ a o) * M) w c → Via m (fun x => W Z i * M) w fun x => ra i (dst v✝ a o) • c x
  --> j : Fin 4;  v : X → ℝ
  --> ⊢ ∑ y, (∑ x, (Jet.c j) ((W X (dst v✝ a o) * 1) y x) * v x) ^ 2 = ∑ x, (Jet.c j) ((fun x => j3 fun j => if j = 0 then wx (dst v✝ a o) (min (no x) lc_nx) else 0) x) ^ 2 * v x ^ 2
  simp [W, diagonal, apply_ite (Jet.c j), mul_pow, wt_eq (H.dgX _)]; /-> ⊢ ∑ x, (Jet.c j) (Jet.ofReal (wx (dst v✝ a o) (min (no x) lc_nx))) ^ 2 * v x ^ 2 = ∑ x, (Jet.c j) (j3 …) ^ 2 * v x ^ 2 -/ rfl

theorem node {k} (v n) (h : k ∈ range (nk v (n + 1))) :
    Via (nk v 0) (fun w => W X (wix v (n + 1) k) * (wd n (chain F) w * if v < 3 then K else 1)) (inp v) (node n v k) := by
  induction n generalizing k <;> rw [funext (Lc.node.eq_1 _ v k)] <;> have l := H.step v _ (.inr (mul_lt_mul_of_pos_left (mem_range.1 h) two_pos))
  --> h : k ∈ range (nk v (0 + 1))
  --> l : have V := fun {σ} [Fintype σ] M => Via (nk v (src 0 (2 * k))) (fun x => W X (dst v 0 (2 * k)) * M x) (wix v (src 0 (2 * k))) (cf v (cl v 0) (2 * k)); if kind v 0 (2 * k) = 9 then V F else V fun x => if kind v 0 (2 * k) = 7 then K else if kind v 0 (2 * k) = 8 then C else 1
  --> ⊢ Via (nk v 0) (fun w => W X (wix v (0 + 1) k) * (wd 0 (chain F) w * if v < 3 then K else 1)) (inp v) fun x => if 0 = 0 then cf v 0 (2 * k) x else ∑ t ∈ range (nk v 0), cf v (cl v 0) (2 * k) t * Lc.node (0 - 1) v t x
  · exact .congr (M := fun _ : Unit => W X (wix v 1 k) * if v < 3 then K else 1) (by split <;> simpa [kind, src, cl, dst, *] using! l) (fun _ => ()) (by inj) (by simp [wd])
  --> a✝ : ∀ {k : ℕ}, k ∈ range (nk v (n✝ + 1)) → Via (nk v 0) (fun w => W X (wix v (n✝ + 1) k) * (wd n✝ (chain F) w * if v < 3 then K else 1)) (inp v) (Lc.node n✝ v k)
  --> h : k ∈ range (nk v (n✝ + 1 + 1))
  --> l : have V := fun {σ} [Fintype σ] M => Via (nk v (src (n✝ + 1) (2 * k))) (fun x => W X (dst v (n✝ + 1) (2 * k)) * M x) (wix v (src (n✝ + 1) (2 * k))) (cf v (cl v (n✝ + 1)) (2 * k)); if kind v (n✝ + 1) (2 * k) = 9 then V F else V fun x => if kind v (n✝ + 1) (2 * k) = 7 then K else if kind v (n✝ + 1) (2 * k) = 8 then C else 1
  --> ⊢ Via (nk v 0) (fun w => W X (wix v (n✝ + 1 + 1) k) * (wd (n✝ + 1) (chain F) w * if v < 3 then K else 1)) (inp v) fun x => if n✝ + 1 = 0 then cf v 0 (2 * k) x else ∑ t ∈ range (nk v (n✝ + 1)), cf v (cl v (n✝ + 1)) (2 * k) t * Lc.node (n✝ + 1 - 1) v t x
  rename_i n ih; simp [kind, src, dst] at l
  --> ih : ∀ {k : ℕ}, k ∈ range (nk v (n + 1)) → Via (nk v 0) (fun w => W X (wix v (n + 1) k) * (wd n (chain F) w * if v < 3 then K else 1)) (inp v) (Lc.node n v k)
  --> h : k ∈ range (nk v (n + 1 + 1))
  --> l : Via (nk v (n + 1)) (fun x => W X (wix v (n + 1 + 1) k) * F x) (wix v (n + 1)) (cf v (cl v (n + 1)) (2 * k))
  --> ⊢ Via (nk v 0) (fun w => W X (wix v (n + 1 + 1) k) * (wd (n + 1) (chain F) w * if v < 3 then K else 1)) (inp v) fun x => if n + 1 = 0 then cf v 0 (2 * k) x else ∑ t ∈ range (nk v (n + 1)), cf v (cl v (n + 1)) (2 * k) t * Lc.node (n + 1 - 1) v t x
  exact (l.comp @ih).congr _ (Fin.consEquiv fun _ => α).symm.injective fun _ => by simp [wd, mul_assoc]; /-> x✝ : Fin (n + 1) → α  ⊢ (if v < 3 then W X (wix v (n + 1 + 1) k) * (F (x✝ 0) * (chain F (List.ofFn fun i => x✝ i.succ) * K)) else W X (wix v (n + 1 + 1) k) * (F (x✝ 0) * chain F (List.ofFn fun i => x✝ i.succ))) = if v < 3 then W X (wix v (n + 1 + 1) k) * (F (x✝ 0) * (chain F (List.ofFn (Fin.tail x✝)) * K)) else W X (wix v (n + 1 + 1) k) * (F (x✝ 0) * chain F (List.ofFn (Fin.tail x✝))) -/ rfl

theorem cut (v o n) : Via (nk v 0) (wd n (cut F C o ⋆ con (if v < 3 then K else 1))) (inp v) (coeff n <| xs v o ·) := by
  unfold wd; simp only [xs, PowerSeries.coeff_mk, Lc.cut, probe, cau_con, List.length_ofFn]
  --> ⊢ Via (nk v 0) (fun w => (if o % 4 = if n = 0 then 2 else 0 then 0 else (W X (pw o) * if (o + 1) % 4 < 2 then C else 1) * chain F (List.ofFn w)) * if v < 3 then K else 1) (inp v) fun x => if o % 4 = if n = 0 then 2 else 0 then 0 else if n = 0 ∧ (o + 1) % 4 < 2 then cf v 0 (2 * o + 1) x else ∑ k ∈ range (nk v (n + 1)), cf v (cl v n) (2 * o + 1) k * Lc.node n v k x
  by_cases h : o % 4 = if n = 0 then 2 else 0 <;> simp only [h, if_true, if_false] <;> clear h
  --> ⊢ Via (nk v 0) (fun w => 0 * if v < 3 then K else 1) (inp v) fun x => 0
  · exact ⟨fun _ _ => 0, fun _ _ => .zero, by simp⟩
  --> ⊢ Via (nk v 0) (fun w => … * if v < 3 then K else 1) (inp v) fun x => …
  have k := H.step (o := 2 * o + 1) v n (by omega)
  --> k : have V := fun {σ} [Fintype σ] M => Via (nk v (src n (2 * o + 1))) (fun x => W X (dst v n (2 * o + 1)) * M x) (wix v (src n (2 * o + 1))) (cf v (cl v n) (2 * o + 1)); if kind v n (2 * o + 1) = 9 then V F else V fun x => if kind v n (2 * o + 1) = 7 then K else if kind v n (2 * o + 1) = 8 then C else 1
  simp only [kind, src, dst, show (2 * o + 1) / 2 = o ∧ (2 * o + 1) % 2 = 1 by omega, if_true, true_and] at k
  by_cases h : n = 0 ∧ (o + 1) % 4 < 2 <;> simp only [h, if_false]
  --> h : n = 0 ∧ (o + 1) % 4 < 2
  --> ⊢ Via (nk v 0) (fun w => (W X (pw o) * if True then C else 1) * chain F (List.ofFn fun i => w (Fin.cast ⋯ i)) * if v < 3 then K else 1) (inp v) fun x => if True ∧ True then cf v 0 (2 * o + 1) x else ∑ x_1 ∈ range (nk v (0 + 1)), cf v (cl v 0) (2 * o + 1) x_1 * Lc.node 0 v x_1 x
  · obtain ⟨rfl, h⟩ := h
    --> h : (o + 1) % 4 < 2
    refine .congr (M := fun _ : Unit => W X (pw o) * if v < 3 then 1 else C) ?_ (fun _ => ()) (by inj) (by simp [mul_assoc, H.CK])
    --> ⊢ Via (nk v 0) (fun x => W X (pw o) * if v < 3 then 1 else C) (inp v) …
    split <;> simpa [cl, *] using! k
  --> h : ¬(n = 0 ∧ (o + 1) % 4 < 2)  ⊢ Via (nk v 0) … (inp v) fun x => …
  refine (Via.comp (M := fun _ : Unit => probe C o) ?_ fun _ => H.node v n).congr ((), ·) (by inj) fun _ => mul_assoc ..
  --> ⊢ Via (nk v (n + 1)) (fun x => probe C o) (wix v (n + 1)) (cf v (cl v n) (2 * o + 1))
  rw [probe]; /-> ⊢ Via (nk v (n + 1)) (fun x => W X (pw o) * if (o + 1) % 4 < 2 then C else 1) (wix v (n + 1)) (cf v (cl v n) (2 * o + 1)) -/ split <;> rename_i e <;> simp only [e, and_true] at h <;> simpa [e, h] using k
end Half
end
end Lc
end

section -- Lc.Exact
/-! The residuals with the exact inverse `K`. -/
namespace Lc
noncomputable section
open Ch Finset Matrix Numerics
open PowerSeries (coeff)

variable {α σ τ X Y Z Z' : Type} [Fintype α] [Fintype σ] [Fintype τ] [Fintype X] [Fintype Y] [Fintype Z] [Fintype Z'] [DecidableEq X] [DecidableEq Y]
  [Pro X] [Pro Y] {p q : Fin 3} {c : ℕ → Jet}

theorem rev_rev {α X Y : Type} (M : Ser α X Y) : rev (rev M) = M ∧ rev M [] = (M [])ᵀ := by simp [funext_iff, rev]

variable (α X Y) in structure Sys where
  (F : α → Mat X X) (A : α → Mat Y Y) (V : Mat Y X) (Vs : Mat X Y) (C K : Mat X X) (C' : Mat Y Y)
  l : Half F A V Vs C K C'
  r : Half (fun s => (F s)ᵀ) (fun s => (A s)ᵀ) Vsᵀ Vᵀ Cᵀ Kᵀ C'ᵀ

namespace Sys
variable (S : Sys α X Y)

@[simps] def tr : Sys α X Y := ⟨_, _, _, _, _, _, _, S.r, S.l⟩
def D := S.C' - S.V * S.K * S.Vs
def P (o) := cut S.F S.C o ⋆ con S.K
abbrev Q (o) := rev (S.tr.P o)
theorem W0 (S : Sys α X Y) : W X 0 = 1 := by simp [W, wt, S.l.dgX]
theorem tr_tr : S.tr.tr = S := rfl
theorem P_odd {o} (h : o % 2 = 1) : cut S.F S.C o = con (probe S.C o) ⋆ chain S.F ∧ S.P o = con (probe S.C o) ⋆ chain S.F ⋆ con S.K :=
  (and_iff_left_of_imp (congrArg (· ⋆ _))).2 (funext fun _ => (if_neg (by split <;> omega)).trans (con_cau ..).symm)
theorem CK : type_of% (And.intro (rule S.l.CK) (rule (mul_eq_one_comm.1 S.l.CK))) := ⟨rule S.l.CK, rule (mul_eq_one_comm.1 S.l.CK)⟩
end Sys

open Sys in scoped macro "lring" "[" l:Lean.Parser.Tactic.simpLemma,* "]" : tactic =>
  `(tactic| sring [tr_F, tr_A, tr_V, tr_Vs, tr_C, tr_K, tr_C', tr_tr, rev_rev, D, CK, WW, $l,*])
/-- The same bound, after rearranging the matrices. -/
scoped macro:20 h:term:21 " ≋" "[" l:Lean.Parser.Tactic.simpLemma,* "]" : term =>
  `(($h :).congr (by intros; lring [$l,*]) (by first | with_reducible rfl | (simp -failIfUnchanged only [ofReal_mul, one_mul, mul_one, map_one] <;> first | ring1 | rfl)))

theorem Nrm.one [Ok] {M : Mat Y X} {c i k} (h : Bd₀ 0 q (W Y i * (M * W X k)) c) (i' k') : Bd₀ 0 q (W Y i' * (M * W X k')) (ra i' i • ra k' k • c) :=
  .ra (k := i) (h.mulc (op_ra k' k).flip.op ≋[]) i'

namespace Sys
variable [ok : Ok] (S : Sys α X Y)

theorem age0 (v o) {N : Mat X Z} (h : ∀ k, Bd₀ 0 q (W X k * N) (c k)) : Bd₀ 0 q ((cut S.F S.C o ⋆ con (if v < 3 then S.K else 1)) [] * N) (age 0 v o c) :=
  ((S.l.cut v o 0).prod fun _ _ => h _).comp fun _ => default

theorem age1 (v o) {N : Mat X Z} (h : ∀ k, Bd₀ 0 q (W X k * N) (c k)) :
    Bd₀ 0 q (W Y (pw (4 * o + 3)) * (S.V * (if v < 3 then S.K else 1) * N)) (age 1 v (4 * o + 3) c) := by
  obtain ⟨L, _, _, hL, -, e⟩ := S.l.ex
  --> L : α → Mat X Y;  w✝¹ : Mat Y X;  w✝ : Mat X X;  hL : Slice L
  --> e : ∀ (s : α), L s * w✝¹ = S.F s ∧ L s * S.V = S.C * S.F s ∧ L s * S.C' = S.Vs * S.A s
  refine (hL _).1 <| (((S.l.cut v _ 1).prod fun _ _ => h _).comp (fun s => (fun _ => s, ())) fun _ _ h => congr($h.1 0)).congr fun s => ?_
  --> s : α
  --> ⊢ W X (xw (lc_sel 12 (4 * o + 3) 0)) * (L s * …) = wd 1 (cut S.F S.C (4 * o + 3) ⋆ con (if v < 3 then S.K else 1)) (fun x => s, ()).1 * N
  simp [wd, cut, probe, Matrix.mul_assoc, rule (e s).2.1, -mul_ite, add_assoc, pw]

theorem tip (o) {N : Mat Z X} (h : ∀ k, Bd₀ 0 q (N * W X k) (c k)) : Bd₀ 0 q (N * S.Q o []) (age 0 0 o c) :=
  (show Bd₀ 0 q (S.tr.P o [] * Nᵀ) _ from S.tr.age0 0 o (c := c) fun k => (h k).flip ≋[]).flip ≋[]

theorem uv (v m) {N : Mat X Z} (h : ∀ k, Bd₀ 0 q (W X k * N) (c k)) (hv : v < 3 := by decide) : Bd₀ 0 q (W Y m * (S.V * S.K * N)) (uv v m c) := by
  simpa only [hv] using! (S.age1 v _ h).ra m

theorem d2 : Two 2 (S.Vs * S.V - S.C * S.C) (cert 3) := let ⟨_, _, _, _, h, _⟩ := S.l.ex; h.d2.two
theorem d3 (q) : Two q (S.C' * S.V - S.V * S.C) (cert q) := let ⟨_, _, _, _, h, _⟩ := S.l.ex; (h.d3 q).two
theorem tau (q) : Two q (S.D * S.V) (tau q) := fun m k => (S.d3 q m k).sub (S.uv 0 m (S.d2 · k)).any ≋[]
theorem n4 (k t) : Bd₀ 0 1 (W Y k * (S.D * W Y (jw t))) (n4 k t) := by
  obtain ⟨_, _, J, -, h, -⟩ := S.l.ex
  --> w✝¹ : α → Mat X Y;  w✝ : Mat Y X;  J : Mat X X;  h : Cert w✝ S.V S.Vs S.C J S.C'
  refine (h.d4.two k (jw t)).add (S.uv 0 k (N := (S.C * J * S.C - S.C) * S.K * S.Vs * W Y (jw t)) (q := 2) (c := (Lc.uv 0 (jw t) <| cert 5 ·)) fun i => ?_).any ≋[]
  --> i : ℕ
  --> ⊢ Bd₀ 0 2 (W X i * ((S.C * J * S.C - S.C) * S.K * S.Vs * W Y (jw t))) (Lc.uv 0 (jw t) (cert 5 i))
  exact (S.tr.uv 0 (jw t) (N := (S.C * J * S.C - S.C)ᵀ * W X i) (c := cert 5 i) fun k => (h.xi.two i k).flip ≋[]).flip ≋[]

theorem yb (t) : Bd₀ 0 2 (W X (yw t 0) * ((S.Vs * (S.C' * S.V - S.V * S.C) - S.C * (S.Vs * S.V - S.C * S.C)) * W X (yw t 1))) (yb t) := by
  induction t using Nat.strong_induction_on generalizing S with | _ t ih
  --> ih : ∀ m < t, ∀ (S : Sys α X Y), Bd₀ 0 2 (W X (yw m 0) * ((S.Vs * (S.C' * S.V - S.V * S.C) - S.C * (S.Vs * S.V - S.C * S.C)) * W X (yw m 1))) (Lc.yb m)
  rw [Lc.yb]; split
  --> h✝ : t = 0 ∨ yw t 6 = 0  ⊢ Bd₀ 0 2 … (direct 1 t + direct 0 t)
  · have h (k) := op_hi S.l.dgX k (yw t 0)
    --> h : ∀ (k : ℕ), Op (W X k * W X (yw t 0)) (Jet.ofReal (hi k (yw t 0)))
    have e : ¬yw t 2 + 3 < 3 ∧ ∀ (F : α → Mat X X) C o, cut F C (4 * o + 3) [] = W X (pw (4 * o + 3)) * C := by simp [cut, probe, add_assoc]
    exact ((S.tr.age1 (yw t 2 + 3) (yw t 3) h).flip.mulc ((op_lo (pw (4 * yw t 3 + 3)) (yw t 5)).mulc (S.d3 2 (yw t 5) (yw t 1)))).sub
      ((Bd.flip (S.tr.age0 (yw t 2 + 3) (4 * yw t 3 + 3) h)).mulc ((op_lo (pw (4 * yw t 3 + 3)) (yw t 4)).mulc (S.d2 (yw t 4) (yw t 1))))
      ≋[cau_nil, con_nil, e, if_false]
  --> h✝ : ¬(t = 0 ∨ yw t 6 = 0)
  --> ⊢ Bd₀ 0 2 … ((rat (yw t 0) (yw t 0) (yw (t - 1 - yw t 2) 0) (yw (t - 1 - yw t 3) 1) 0 * lc_pw (yw t 6) / 2) • Lc.yb (t - 1 - yw t 2) + (rat (yw t 1) (yw t 1) (yw (t - 1 - yw t 2) 1) (yw (t - 1 - yw t 3) 0) 0 / lc_pw (yw t 6) / 2) • Lc.yb (t - 1 - yw t 3))
  have a := ih (t - 1 - yw t 2) (by omega) S
  --> a : Bd₀ 0 2 (W X (yw (t - 1 - yw t 2) 0) * ((S.Vs * (S.C' * S.V - S.V * S.C) - S.C * (S.Vs * S.V - S.C * S.C)) * W X (yw (t - 1 - yw t 2) 1))) (Lc.yb (t - 1 - yw t 2))
  have b : Bd₀ 0 2 (W X (yw (t - 1 - yw t 3) 1) * ((S.Vs * (S.C' * S.V - S.V * S.C) - S.C * (S.Vs * S.V - S.C * S.C)) * W X (yw (t - 1 - yw t 3) 0))) _ :=
    (ih (t - 1 - yw t 3) (by omega) S.tr).flip ≋[]
  --> b : Bd₀ 0 2 (W X (yw (t - 1 - yw t 3) 1) * ((S.Vs * (S.C' * S.V - S.V * S.C) - S.C * (S.Vs * S.V - S.C * S.C)) * W X (yw (t - 1 - yw t 3) 0))) (Lc.yb (t - 1 - yw t 3))
  generalize S.Vs * _ - _ = M, t - 1 - yw t 2 = i, t - 1 - yw t 3 = k at a b ⊢
  --> M : Mat X Y;  i k : ℕ;  a : Bd₀ 0 2 (W X (yw i 0) * (… * W X (yw i 1))) (Lc.yb i)
  --> b : Bd₀ 0 2 (W X (yw k 1) * (… * W X (yw k 0))) (Lc.yb k)
  --> ⊢ Bd₀ 0 2 … ((rat (yw t 0) (yw t 0) (yw i 0) (yw k 1) 0 * lc_pw (yw t 6) / 2) • Lc.yb i + (rat (yw t 1) (yw t 1) (yw i 1) (yw k 0) 0 / lc_pw (yw t 6) / 2) • Lc.yb k)
  have r (x : X) (i k l) : wt i x * wt i x ≤ rat i i k l 0 * (wt k x * wt l x) := by simpa [wt, S.l.dgX] using rat_le (min_le_right (no x) _) bot_le i i k l 0
  have s {M : Mat X X} {c} {r : ℝ} (h : Bd₀ 0 2 M c) (k : 0 < r) : Bd₀ 0 2 (r • M) (r • c) := by
    exact (h.smul (.ofReal r)).congr (fun _ => (algebraMap_smul Jet ..).symm) (by simp [Jet.le_def, abs_of_pos k])
  refine bd₀_fro.2 (.trans (Jet.nrm_mono fun ⟨x, y⟩ => ?_) (bd₀_fro.1 ((s a (by simp [rat])).add (s b (by simp [rat])))))
  --> x✝ : X × X;  x y : X
  --> ⊢ |… (x, y).1 (x, y).2| ≤ |(… • (W X (yw i 0) * ((S.Vs * (S.C' * S.V - S.V * S.C) - S.C * (S.Vs * S.V - S.C * S.C)) * W X (yw i 1))) + … • (W X (yw k 1) * ((S.Vs * (S.C' * S.V - S.V * S.C) - S.C * (S.Vs * S.V - S.C * S.C)) * W X (yw k 0)))) (x, y).1 (x, y).2|
  simp only [W, Matrix.add_apply, Matrix.smul_apply, diagonal_mul, mul_diagonal, ofReal_mul, smul_smul, ← add_smul, Jet.abs_smul]
  --> ⊢ |wt (yw t 0) x * wt (yw t 1) y| • |… x y| ≤ |… / 2 * (wt (yw i 0) x * wt (yw i 1) y) + … / 2 * (wt (yw k 1) x * wt (yw k 0) y)| • |… x y|
  refine smul_le_smul_of_nonneg_right (sq_le_sq.1 (.trans ?_ (four_mul_le_sq_add ..))) (Jet.abs_nonneg _)
  --> ⊢ (wt (yw t 0) x * wt (yw t 1) y) ^ 2 ≤ 4 * (… * (wt (yw i 0) x * wt (yw i 1) y)) * (… * (wt (yw k 1) x * wt (yw k 0) y))
  have := pw_pos (yw t 6)
  --> this : 0 < lc_pw (yw t 6)
  convert mul_le_mul (r x (yw t 0) (yw i 0) (yw k 1)) (r y (yw t 1) (yw i 1) (yw k 0)) (mul_self_nonneg _) (le_of_lt (by simp [rat])) using 1 <;> field

theorem y0 : Two 2 (S.Vs * (S.D * S.V)) y0 := fun i k =>
  (Nrm.one (S.yb (lc_sel 10 i k)) i k).sub ((S.d2 i (lc_n 20)).mulc ((op_lo (lc_n 20) (pw pk)).mulc (S.age0 0 pk (S.d2 · k)).any))
    ≋[cau_nil, con_nil, show cut S.F S.C pk [] = W X (pw pk) by simp [cut, probe, pk, add_assoc], three_pos, if_true]

theorem uu (m k) : Op (W Y m * (S.V * S.K * Wi X k)) (uu m k) := S.uv 2 m (op_ra · k)
end Sys
end
end Lc
end

section -- Lc.Side
/-! The sides of the frame. -/
namespace Lc
noncomputable section
open Ch Finset Matrix Numerics
open PowerSeries (coeff mk)
set_option maxHeartbeats 200000

variable {α σ τ X Y Z : Type} [Fintype α] [Fintype σ] [Fintype τ] [Fintype X] [Fintype Y] [Fintype Z] {p q : Fin 3} {c : ℕ → Maj} {d : Jet}

theorem _root_.Ch.SBd.drop {M : Ser α X Y} {c} (h : SBd p q M c) : SBd p q (M - con (M [])) (drop c) := .mk fun
  | 0 => by simp [Lc.drop, Bd.zero]
  | n + 1 => by simpa [Lc.drop] using h.1 (n + 1)
theorem _root_.Ch.Bd.tl₀ {A : Mat X Y} {N : τ → Mat Y Z} (h : Bd p 2 (A * N ·) d) : Bd₀ p 2 (A * Ch.tl N) d := Bd.tl (M := fun _ s => A * N s) (h.comp Prod.snd)
theorem _root_.Ch.SBd.untl {M : Ser α X Y} {N : τ → Mat Y Z} {c} (h : SBd 0 2 (M ⋆ con (tl N)) c) (a) :
    Bd 0 2 (fun s : _ × τ => wd a M s.1 * N s.2) (coeff a c) := by
  have := h.1 a; simp only [cau_con] at this; /-> this : Bd 0 2 (fun s => M (List.ofFn s) * tl N) ((coeff a) c) -/ exact this.cols fun i : (_ × τ) × Z => (i.1.1, i.2, i.1.2)

variable [DecidableEq X] [DecidableEq Y] [Pro X] [Pro Y]

omit [Fintype α] [Pro Y] in theorem rev_exc (A : α → Mat Y Y) (P) : rev (exc A P) = exc (fun s => (A s)ᵀ) Pᵀ := by
  rw [exc, exc, rev_cau, rev_con, rev_chain, transpose_sub, transpose_one, eq_comm, ← sub_eq_zero, ← duhamel]; /-> ⊢ (((chain fun x => (1 - Pᵀ) * (A x)ᵀ) ⋆ lin fun s => (1 - Pᵀ) * (A s)ᵀ * (1 - Pᵀ) - (1 - Pᵀ) * ((1 - P) * A s)ᵀ) ⋆ chain fun s => ((1 - P) * A s)ᵀ) = 0 -/ sring []
variable (Y) in def E (i : ℕ) : Mat Y Y := if i = 0 then Wi Y 1 else W Y 4 * Wi Y 0
theorem E_tr (i) : (E Y i)ᵀ = E Y i ∧ E Y 0 = Wi Y 1 := by cases i <;> simp [E, W, Wi, mul_comm]
theorem odd : pv % 2 = 1 ∧ pc % 2 = 1 ∧ ow % 2 = 1 := by rw [pv, pc, ow]; /-> ⊢ (2 * lc_n 18 + 1) % 2 = 1 ∧ (4 * lc_n 19 + 3) % 2 = 1 ∧ (4 * lc_n 21 + 1) % 2 = 1 -/ omega
theorem probe_eq (C : Mat X X) : probe C pc = W X (pw pc) * C ∧ probe C ow = W X (pw ow) := by simp [probe, pc, ow, add_assoc]

namespace Sys
variable (S : Sys α X Y) (o o' m a b : ℕ) (P Q : Ser α X X)

def L := S.l.ex.choose
def ρ := lin fun s => S.Vs * S.A s - S.C * S.F s * S.K * S.Vs
def L3 := lin fun s => S.Vs * S.A s * S.V - S.C * S.F s * S.C
def LA := P ⋆ (con S.Vs + S.ρ ⋆ chain S.A)
def RA := (con S.V + chain S.A ⋆ rev S.tr.ρ) ⋆ Q
def Tch := P ⋆ S.L3 ⋆ con (Q [])
def Sg := let D := S.Vs * S.V - S.C * S.C
  con (P [] * D * Q []) - (P - con (P [])) ⋆ con D ⋆ (Q - con (Q [])) + P ⋆ (S.L3 + S.ρ ⋆ chain S.A ⋆ rev S.tr.ρ) ⋆ Q

theorem ρ_eq : S.ρ = lin S.L ⋆ con S.D ∧ S.L3 = lin S.L ⋆ con (S.C' * S.V - S.V * S.C) := by
  obtain ⟨_, _, -, -, e⟩ := S.l.ex.choose_spec
  --> w✝¹ : Mat Y X;  w✝ : Mat X X
  --> e : ∀ (s : α), ⋯.choose s * w✝¹ = S.F s ∧ ⋯.choose s * S.V = S.C * S.F s ∧ ⋯.choose s * S.C' = S.Vs * S.A s
  simp only [← lin_mul, D, L, ρ, L3, Matrix.mul_sub, ← Matrix.mul_assoc, e, and_self]
theorem cst (_ : Sys α X Y) {A : Mat σ τ} (h : Bd₀ p q A d) : SBd (α := α) p q (con A) ⌜d⌝ := h.con

structure Gap where
  e : Mat X X
  ee : e * e = e
  sh : Short ⟨S.F, S.A, S.V * S.K, S.K * S.Vs, e, ee⟩ S.C (E Y ·)

variable [Ok]

theorem run (v) {N : Ser α X Z} (h : ∀ k, SBd 0 q (con (W X (xw k)) ⋆ N) (c (xw k))) (hv : v < 3 := by decide) :
    SBd 0 q (S.P o ⋆ N) (run v o c) := by simpa only [hv] using! via_mul (S.l.cut v o) fun _ => h _
theorem run₀ {N : Mat X Z} {c : ℕ → Jet} (h : ∀ k, Bd₀ 0 q (W X k * N) (c k)) : SBd 0 q (S.P o ⋆ con N) (Lc.run 0 o (⌜c ·⌝)) :=
  S.run o 0 fun k => S.cst (h (xw k)) ≋[]
theorem runL (v) {N : Ser α Y Z} (h : ∀ k, SBd 0 q (con (W Y k) ⋆ N) (c k)) (hv : v < 3 := by decide) : SBd 0 q (S.P o ⋆ (lin S.L ⋆ N)) (Lc.run v o c * 𝕏) := by
  obtain ⟨_, _, hL, -⟩ := S.l.ex.choose_spec
  --> w✝¹ : Mat Y X;  w✝ : Mat X X;  hL : Slice ⋯.choose
  have l (k) : Bd 0 0 _ 1 := (hL k (M := Wi Y (xw k))).2 (by simp [Bd.one])
  --> l : ∀ (k : ℕ), Bd 0 0 (fun s => W X (xw k) * (⋯.choose s * Wi Y (xw k))) 1
  exact (S.run o v (c := (c · * 𝕏)) (fun k => (l k).lin.mul (h (xw k)) ≋[L]) hv).congr rfl (by simp only [Lc.run, sum_mul, mul_assoc])

theorem vd (q : Fin 3) : SBd 0 q (S.P o ⋆ con (S.Vs * (S.D * W Y m))) (Lc.run 0 o (⌜Lc.tau q m ·⌝)) := S.run₀ o fun k => (S.tr.tau q m k).flip ≋[]
theorem n4' (t) : Bd₀ 1 2 (W Y (jw t) * (S.D * W Y m)) (Lc.n4 m t) := (S.tr.n4 m t).tr ≋[]
theorem t4 (t) : SBd 0 1 (S.P o ⋆ S.ρ ⋆ con (W Y (jw t))) (t4 o t * 𝕏) :=
  S.runL o 1 (fun k => con_mul (W Y k) _ ▸ S.cst (S.n4 k t)) ≋[ρ_eq]
theorem dv (q) {M : Mat Z X} [DecidableEq Z] [Pro Z] (h : Two 2 M (fr q)) : SBd 0 2 (con (W Z m) ⋆ (con M ⋆ (S.Q o - con (S.Q o [])))) (dv q o m) :=
  (S.tr.run₀ o (q := 2) (N := Mᵀ * W Z m) (c := fr q m) fun k => (h m k).flip ≋[]).drop.rev ≋[cau_nil, con_nil]
theorem tip' {op} {M : Mat Z X} [DecidableEq Z] [Pro Z] (h : Two q M (cert op)) (k) : Bd₀ 0 q (W Z k * (M * S.Q o [])) (Lc.tip op o k) :=
  S.tip o (N := W Z k * M) (c := cert op k) (h k · ≋[]) ≋[]
theorem tch (q : Fin 3) : SBd 0 q (S.Tch (S.P o) (S.Q o')) (tch q o o') :=
  S.runL o 0 (N := con ((S.C' * S.V - S.V * S.C) * S.Q o' [])) (c := (⌜Lc.tip q o' ·⌝)) (fun k => S.cst (S.tip' o' (S.d3 q) k) ≋[]) ≋[Tch, ρ_eq]

namespace Gap
open Side
variable {S} (G : S.Gap) (o o' m a b : ℕ) {N : Mat Y Z} {d : ℕ → Jet} {x : Maj}
include G

abbrev T : Side α X Y := ⟨S.F, S.A, S.V * S.K, S.K * S.Vs, G.e, G.ee⟩
abbrev tr : S.tr.Gap := by
  refine ⟨G.eᵀ, by rw [← transpose_mul, G.ee], fun i k p => p.rev_rev ▸ (G.sh.ax k i p.rev).rev.congr ?_ (by rw [add_comm]), fun i => (G.sh.aR i).rev.congr ?_,
    fun i => (G.sh.aL i).rev.congr ?_, fun p => p.rev_rev ▸ (G.sh.fx p.rev).rev.congr ?_, G.sh.fR.rev.congr ?_, G.sh.fL.rev.congr ?_, G.sh.eR, G.sh.eL⟩ <;>
    lring [Ax, Fx, aL, aR, fL, fR, rev_exc, E_tr]

theorem eL : ∃ R, Op R cv ∧ G.e = R * probe S.C pv := by
  obtain ⟨R, a, b⟩ := G.sh.eL
  --> R : Mat X X;  a : Op R (j3 (lc_gap 9 0))
  --> b : { F := S.F, A := S.A, U := S.V * S.K, Us := S.K * S.Vs, e := G.e, ee := ⋯ }.e = R * (vacuum X * if lc_n 18 % 2 = 1 then S.C else 1)
  refine ⟨_, (a.mulc (op_diag (f := fun x : X => if no x = lc_n 17 then (wt (pw pv) x)⁻¹ else 0) (by simp [wx, le_of_lt]) fun x => ?_)).le (ofReal_mul _).2.le, b.trans ?_⟩
  --> x : X
  --> ⊢ (0 ≤ if no x = lc_n 17 then (wt (pw pv) x)⁻¹ else 0) ∧ (if no x = lc_n 17 then (wt (pw pv) x)⁻¹ else 0) ≤ 1 / wx (pw pv) (min (lc_n 17) lc_nx)
  · split <;> simp [wt_eq (S.l.dgX x), wx, le_of_lt, *]
  --> ⊢ R * (vacuum X * if lc_n 18 % 2 = 1 then S.C else 1) = (R * diagonal fun x => Jet.ofReal (if no x = lc_n 17 then (wt (pw pv) x)⁻¹ else 0)) * probe S.C pv
  simp only [probe, show (pv + 1) % 4 < 2 ↔ lc_n 18 % 2 = 1 by rw [pv]; /-> ⊢ (2 * lc_n 18 + 1 + 1) % 4 < 2 ↔ lc_n 18 % 2 = 1 -/ omega]
  --> ⊢ … = … * (W X (pw pv) * if lc_n 18 % 2 = 1 then S.C else 1)
  rw [mul_assoc, ← mul_assoc _ (W X _), W, diagonal_mul_diagonal, vacuum]; congr! 4; /-> x✝ : X  ⊢ (if no x✝ = lc_n 17 then 1 else 0) = Jet.ofReal (if no x✝ = lc_n 17 then (wt (pw pv) x✝)⁻¹ else 0) * Jet.ofReal (wt (pw pv) x✝) -/ split <;> simp [← map_mul, (wt_pos ..).ne']
theorem lead {M : Ser α X Z} (h : SBd p q (con (probe S.C pv) ⋆ M) x) : SBd p q (con G.e ⋆ M) (⌜cv⌝ * x) := let ⟨_, a, b⟩ := G.eL; a.op.con.mul h ≋[b]

theorem far (i : Fin 2) (h : ∀ t, Bd₀ p q (W Y (jw t) * N) (d t)) (k : SBd 0 2 (S.LA (S.P pv) ⋆ con N) x) :
    SBd p q (con (E Y i) ⋆ (chain S.A - con 1) ⋆ con N) (drop (gap i) * ⌜d 1⌝ + drop (az i * x)) := by
  have : SBd p q (con (E Y i) ⋆ chain S.A ⋆ con N) (gap i * ⌜d 1⌝ + az i * x) := by
    refine (((G.sh.ax i 0 p).mul (h 1).con).add ((G.sh.aL i).mul (G.lead (M := con (S.K * S.Vs) ⋆ chain S.A ⋆ con N)
      (k.any.congr (by lring [LA, ρ, S.P_odd odd.1]) rfl))).any).congr ?_ (by rw [az, mul_assoc]; /-> ⊢ gap ↑i * PowerSeries.C (d 1) + gap (3 + ↑i) * (PowerSeries.C cv * x) = gap (↑i + ↑0) * PowerSeries.C (d 1) + gap (3 + ↑i) * (PowerSeries.C cv * x) -/ rfl)
    --> ⊢ con (E Y ↑i) ⋆ chain S.A ⋆ con N = con (E Y ↑i) ⋆ { F := S.F, A := S.A, U := S.V * S.K, Us := S.K * S.Vs, e := G.e, ee := ⋯ }.Ax ⋆ con (E Y ↑0) ⋆ con (W Y (jw 1) * N) + con (E Y ↑i) ⋆ { F := S.F, A := S.A, U := S.V * S.K, Us := S.K * S.Vs, e := G.e, ee := ⋯ }.aL ⋆ (con G.e ⋆ (con (S.K * S.Vs) ⋆ chain S.A ⋆ con N))
    nth_rw 1 [G.T.A_left]; /-> ⊢ con (E Y ↑i) ⋆ (G.T.Ax + G.T.aL ⋆ con G.T.Us ⋆ chain G.T.A) ⋆ con N = … -/ lring [aL, rule G.ee, Fin.val_zero, E_tr 0, show jw 1 = 1 from rfl]
  exact this.drop.congr (by lring [cau_nil, con_nil, chain_eq]) (PowerSeries.ext fun n => by simp only [map_add, coeff_pre, drop, PowerSeries.coeff_mk]; /-> n : ℕ  ⊢ ((if n = 0 then 0 else (coeff n) (gap ↑i)) * d 1 + if n = 0 then 0 else (coeff n) (az ↑i * x)) = if n = 0 then 0 else (coeff n) (gap ↑i) * d 1 + (coeff n) (az ↑i * x) -/ split <;> simp)

theorem near (h : ∀ t, Bd₀ p q (W Y (jw t) * N) (d t)) (k : SBd 0 2 (S.LA (S.P pv) ⋆ con N) x) :
    SBd p q (con (Wi Y 1) ⋆ chain S.A ⋆ con N) (near d + drop (az 0 * x)) :=
  (((op_lo 1 (jw 0)).mulc (h 0)).con.add (G.far 0 h k)).congr (by lring [Fin.val_zero, E_tr 0]) (add_assoc ..)

theorem vac : SBd 0 2 (S.LA (S.P pv) ⋆ con (S.D * W Y m)) (.mk again * first m) := by
  obtain ⟨_, r, -⟩ := G.eL; have z : SBd 0 2 _ (az 0) := (G.sh.aL 0).mul r.op.con
  --> w✝ : Mat X X;  r : Op w✝ cv
  --> z : SBd 0 2 (con (E Y ↑0) ⋆ { F := S.F, A := S.A, U := S.V * S.K, Us := S.K * S.Vs, e := G.e, ee := ⋯ }.aL ⋆ con w✝) (az 0)
  refine .fix (a := first m) (b := back 0) (fun x h => ((S.vd pv m 2).add ((S.t4 pv 1).mul ((G.near (S.n4' m) h).le (d := Lc.near (Lc.n4 m) + az 0 * x) fun n => ?_))).congr
    (by lring [LA, show jw 1 = 1 from rfl]) ?_) (fun n => ?_) ?_
  --> x : Maj;  h : SBd 0 2 (S.LA (S.P pv) ⋆ con (S.D * W Y m)) x;  n : ℕ
  --> ⊢ (coeff n) (Lc.near (Lc.n4 m) + drop (az 0 * x)) ≤ (coeff n) (Lc.near (Lc.n4 m) + az 0 * x)
  · simp only [map_add, drop, PowerSeries.coeff_mk]; gcongr; split; /-> h✝ : n = 0  ⊢ 0 ≤ (coeff n) (az 0 * x) -/ exacts [(z.mul (h.mono 2 2)).nonneg _, le_rfl]
  --> x : Maj;  h : SBd 0 2 (S.LA (S.P pv) ⋆ con (S.D * W Y m)) x
  --> ⊢ first m + x * back 0 * PowerSeries.X = (Lc.run 0 pv fun x => PowerSeries.C (Lc.tau (↑2) m x)) + Lc.t4 pv 1 * PowerSeries.X * (Lc.near (Lc.n4 m) + az 0 * x)
  · simp only [first, back, Lc.near, Fin.val_two, one_ne_zero, if_true, if_false]; /-> ⊢ (Lc.run 0 pv fun x => PowerSeries.C (Lc.tau 2 m x)) + (Lc.t4 pv 1 * PowerSeries.C (l0 * Lc.n4 m 0) + Lc.t4 pv 1 * drop (gap 0) * PowerSeries.C (Lc.n4 m 1)) * PowerSeries.X + x * (Lc.t4 pv 1 * az 0) * PowerSeries.X = (Lc.run 0 pv fun x => PowerSeries.C (Lc.tau 2 m x)) + Lc.t4 pv 1 * PowerSeries.X * (PowerSeries.C (l0 * Lc.n4 m 0) + drop (gap 0) * PowerSeries.C (Lc.n4 m 1) + az 0 * x) -/ ring
  --> n : ℕ  ⊢ 0 ≤ (coeff n) (back 0)
  · simpa [back, mul_right_comm _ 𝕏] using ((S.t4 pv 1).mul (z.mono 1 2)).nonneg (n + 1)
  --> ⊢ first m + PowerSeries.mk again * first m * back 0 * PowerSeries.X = PowerSeries.mk again * first m
  have : PowerSeries.mk again = 1 + .mk again * back 0 * 𝕏 := PowerSeries.ext fun n => by
    --> n : ℕ
    --> ⊢ (coeff n) (PowerSeries.mk again) = (coeff n) (1 + PowerSeries.mk again * back 0 * PowerSeries.X)
    rw [PowerSeries.coeff_mk, again]; /-> ⊢ (if n = 0 then 1 else ∑ i ∈ range n, (if i < n then again i else 0) * (coeff (n - 1 - i)) (back 0)) = … -/ cases n <;> simp +contextual only [coeff_pre, map_add, ← mem_range] <;> simp [coeff_mul]
  linear_combination -first m * this

theorem s4 (h : ∀ t, Bd₀ p q (W Y (jw t) * (S.D * W Y 1)) (Lc.n4 1 t)) : SBd p q (con (Wi Y 1) ⋆ chain S.A ⋆ con (S.D * W Y 1)) s4 :=
  (G.near h (G.vac 1)).congr rfl (by simp only [Lc.s4, sa, az', Lc.near, mul_assoc, add_assoc])
theorem ga (i : Fin 2) : SBd 0 1 (S.P o ⋆ S.ρ ⋆ (chain S.A - con 1) ⋆ con (E Y i)) (ga (i + 1) o) :=
  S.runL o 1 (N := con S.D ⋆ (chain S.A - con 1) ⋆ con (E Y i)) (c := sa i)
    (fun k => (G.tr.far i (S.tr.n4' k) (G.tr.vac k)).rev.congr (by lring [E_tr]) (by rw [sa, az', mul_assoc])) ≋[ρ_eq]
theorem via {N : Ser α Y Z} (h : ∀ t, SBd 1 2 (con (W Y (jw t)) ⋆ N) (c t)) : SBd 0 2 (S.P o ⋆ S.ρ ⋆ chain S.A ⋆ N) (∑ t ∈ range 2, Lc.ga t o * c t) :=
  ((((S.t4 o 1).mul (op_lo (jw 1) (jw 0)).con).mul (h 0)).add ((G.ga o 0).mul (h 1))).congr (by lring [Fin.val_zero, E_tr 0, show jw 1 = 1 from rfl])
    (by rw [sum_range_succ, sum_range_one, mul_right_comm _ 𝕏]; /-> ⊢ Lc.ga 0 o * c 0 + Lc.ga 1 o * c 1 = Lc.t4 o 1 * PowerSeries.C (Jet.ofReal (lo (jw 1) (jw 0))) * PowerSeries.X * c 0 + Lc.ga (↑0 + 1) o * c 1 -/ rfl)
theorem left {c : ℕ → Jet} (h : SBd 0 q (S.P o ⋆ con (S.Vs * N)) (Lc.run 0 o (⌜c ·⌝))) (k : ∀ t, Bd₀ 1 2 (W Y (jw t) * N) (d t)) :
    SBd 0 q (S.LA (S.P o) ⋆ con N) (left o c d) := h.add (G.via o fun t => con_mul _ N ▸ (k t).con).any ≋[LA]

theorem ea (q : Fin 3) (t) : SBd 0 q (S.LA (S.P o) ⋆ con (S.D * W Y (jw t))) (ea q o t) := G.left o (S.vd ..) (S.n4' _)
theorem eb (k) : SBd 0 2 (S.LA (S.P (2 * o)) ⋆ con (S.D * (S.V * W X k))) (eb o k) :=
  G.left _ (S.run₀ _ (S.y0 · k ≋[])) fun t => (S.tau 1 (jw t) k).flip.tr ≋[]
omit G [Ok] in theorem turn (h : SBd 0 q (S.tr.LA (S.tr.P o) ⋆ con (S.tr.D * N)) x) : Bd₀ q.rev 2 (Nᵀ * tl (wd b (con S.D ⋆ S.RA (S.Q o)))) (coeff b x) :=
  .tl₀ (by simpa using (show SBd _ _ (con Nᵀ ⋆ (con S.D ⋆ S.RA (S.Q o))) _ from h.rev ≋[LA, RA]).1 b)
theorem ea' (q : Fin 3) (t) : Bd₀ q.rev 2 (W Y (jw t) * tl (wd b (con S.D ⋆ S.RA (S.Q o)))) (coeff b (Lc.ea q o t)) := by simpa using turn o b (G.tr.ea o q t)
theorem ys : SBd 0 2 (S.LA (S.P o) ⋆ con (tl (wd b (con S.D ⋆ S.RA (S.Q (2 * o')))))) (ys o o' b) :=
  G.left o (S.run₀ o fun k => by simpa [Matrix.mul_assoc] using turn _ b (G.tr.eb o' k)) (G.ea' _ b 1)
theorem em : SBd 0 2 (con (Wi Y 1) ⋆ chain S.A ⋆ con (tl (wd b (con S.D ⋆ S.RA (S.Q (2 * o)))))) (em o b) := G.near (G.ea' _ b 2) (G.ys ..)

theorem rst : SBd 0 2 (S.Sg (S.P o) (S.Q o') - S.Tch (S.P o) (S.Q o')) (rst o o') := by
  have a : Bd₀ 0 2 (S.P o [] * _) _ := S.age0 0 o (S.tip' o' S.d2)
  --> a : Bd₀ 0 2 (S.P o [] * ((S.Vs * S.V - S.C * S.C) * S.Q o' [])) (age 0 0 o (Lc.tip 3 o'))
  have b : ∀ n, Via (nk 0 0) (wd n (S.P o - con (S.P o []))) (inp 0) (coeff n <| drop <| xs 0 o ·)
    | 0 => ⟨fun _ _ => 0, by simp [drop, Bd.zero], by simp [wd]⟩
    | n + 1 => by simpa [drop] using (S.l.cut 0 o (n + 1)).congr (M' := wd _ (S.P o - con (S.P o []))) id (by inj) (by simp [wd, P])
  --> b : ∀ (n : ℕ), Via (nk 0 0) (wd n (S.P o - con (S.P o []))) (inp 0) fun x => (coeff n) (drop (xs 0 o x))
  have c (t : ℕ) : SBd 1 2 (con (W Y (jw t)) ⋆ (rev S.tr.ρ ⋆ S.Q o')) (Lc.t4 o' t * 𝕏) := (S.tr.t4 o' t).rev ≋[]
  have d := S.runL o 0 (c := Lc.dv 0 o') fun k => S.dv o' k 0 (S.d3 2)
  --> d : SBd 0 2 (S.P o ⋆ (lin S.L ⋆ (con (S.C' * S.V - S.V * S.C) ⋆ (S.Q o' - con (S.Q o' []))))) (Lc.run 0 o (Lc.dv 0 o') * PowerSeries.X)
  replace b := via_mul (x := (drop <| xs 0 o ·)) b fun i => S.dv o' (inp 0 i) 1 S.d2
  --> b : SBd 0 2 ((S.P o - con (S.P o [])) ⋆ (con (S.Vs * S.V - S.C * S.C) ⋆ (S.Q o' - con (S.Q o' [])))) (∑ i ∈ range (nk 0 0), drop (xs 0 o i) * Lc.dv 1 o' (inp 0 i))
  refine (((S.cst a).sub b).add (d.add (G.via o c))).congr (by lring [Sg, Tch, ρ_eq]) ?_
  --> ⊢ Lc.rst o o' = PowerSeries.C (age 0 0 o (Lc.tip 3 o')) + ∑ i ∈ range (nk 0 0), drop (xs 0 o i) * Lc.dv 1 o' (inp 0 i) + (Lc.run 0 o (Lc.dv 0 o') * PowerSeries.X + ∑ t ∈ range 2, Lc.ga t o * (Lc.t4 o' t * PowerSeries.X))
  simp only [Lc.rst, add_mul, sum_mul, mul_assoc]

theorem sig (q : Fin 3) : SBd 0 q (S.Sg (S.P o) (S.Q o')) (Lc.tch q o o' + Lc.rst o o') := (S.tch o o' q).add (G.rst o o').any ≋[]
theorem sg {o} (h : o % 2 = 1) : SBd 0 2 (con (probe S.C o) ⋆ G.T.σ ⋆ con (probe S.Cᵀ o)ᵀ) (Lc.tch 2 o o + Lc.rst o o) :=
  (G.sig o o 2).congr (by simp only [Sg, Q, P_odd _ h, rev_rev, cau_nil, con_nil, chain_eq]; lring [Side.σ, ρ, L3]) rfl
theorem gl {o} (h : o % 2 = 1) : SBd 0 1 (con (probe S.C o) ⋆ (G.T.gL ⋆ con (E Y 1))) (gl o) :=
  (((S.t4 o 2).mul (op_Wi 0 (.inl rfl)).con).add (G.ga o 1)).congr (by lring [gL, S.P_odd h, ρ, Fin.val_one, E, jw, one_ne_zero, if_true, if_false]) (by simp [Lc.gl])

end Gap
end Sys
end
end Lc
end

section -- Lc.Inst
/-! A certified frame, with `θ^deg` on its legs, is a `Sys`. -/
namespace Lc
noncomputable section
open Ch Finset Matrix Numerics
set_option maxHeartbeats 200000

variable {α X Y Z : Type} {j : X → ℝ} {k : Y → ℝ} {l : Z → ℝ} {M N : Mat Y X} {q : Fin 3}

def tw (k : Y → ℝ) (j : X → ℝ) (M : Mat Y X) : Mat Y X := of fun y x => (k y * j x) • Red.swp (M y x)
theorem tw_sub : tw k j (M - N) = tw k j M - tw k j N := by ext : 1; /-> i✝ : Y;  j✝ : X  ⊢ tw k j (M - N) i✝ j✝ = (tw k j M - tw k j N) i✝ j✝ -/ simp [tw, smul_sub]
theorem c_swp (i) : ∃ l, (∀ x, Jet.c i (Red.swp x) = Jet.c l x) ∧ ∀ f, Jet.c i (j3 f) = Jet.c l (j3 f) :=
  ⟨![0, 2, 1, 3] i, by fin_cases i <;> exact ⟨fun _ => rfl, fun _ => rfl⟩⟩

def ths [Pro α] {n} (w : Fin n → α) : ℝ := along th (.ofFn w)

theorem _root_.Ch.Bd.undamp {σ} [Fintype σ] [Fintype X] [Fintype Y] {M : σ → Mat X Y} {t c} (h : Bd 0 q (sc t M) c) (k : ∀ s, 1 ≤ t s) : Bd 0 q M c := by
  have p (s) := one_pos.trans_le (k s)
  --> p : ∀ (s : σ), 0 < t s
  exact (((h.rows (τ := Unit) Prod.snd).signs (fun i => .ofReal (t i.1)⁻¹) 1 (by simp [Jet.le_def, abs_of_pos, inv_le_one₀, p, k]) (by simp [abs_of_nonneg])).rows
    ((), ·)).congr fun s => Matrix.ext (by simp [sc, ofReal_mul, (p s).ne'])

theorem one_le_ths [ok : Ok] {n} [Pro α] (w : Fin n → α) : 1 ≤ ths w := by
  rw [ths, along, List.map_ofFn, List.prod_ofFn]; /-> ⊢ 1 ≤ ∏ i, (th ∘ w) i -/ exact one_le_prod fun _ _ => one_le_pow₀ ok.1.1.1.1

section
variable (hj : ∀ x, j x ^ 2 = 1) (hk : ∀ y, k y ^ 2 = 1)
include hj

theorem tw_mul [Fintype X] (N : Mat X Z) : tw k l (M * N) = tw k j M * tw j l N := by
  ext : 1; simp [tw, mul_apply, smul_sum, smul_smul]; congr! 2; /-> i✝ : Y;  j✝ : Z;  x✝ : X;  a✝ : x✝ ∈ univ  ⊢ k i✝ * l j✝ = j x✝ * l j✝ * (k i✝ * j x✝) -/ grind
theorem tw_one [DecidableEq X] : tw j j 1 = 1 := by ext : 1; simp +contextual [tw, one_apply, ← sq, hj, apply_ite Red.swp]; /-> i✝ j✝ : X  ⊢ (if i✝ = j✝ then Red.swp 1 else 0) = if i✝ = j✝ then 1 else 0 -/ rfl

include hk
theorem Adj.eq {M'} (h : Adj k j M M') : M'ᵀ = tw k j M ∧ Mᵀ = tw j k M' := by
  refine ⟨Matrix.ext h, Matrix.ext fun x y => ?_⟩
  --> x : X;  y : Y  ⊢ Mᵀ x y = tw j k M' x y
  have := hj x; have := hk y; /-> this✝ : j x ^ 2 = 1;  this : k y ^ 2 = 1 -/ ext <;> simp [tw, h y, Red.swp] <;> grind

variable [Fintype X] [Fintype Y] [DecidableEq X] [DecidableEq Y] [Pro X] [Pro Y]

theorem Nrm.tw {op} (h : Nrm op q M) : Nrm op q (tw k j M) := fun r hr => .mk fun i => by
  --> ⊢ RBd 0 q (fun s => (W Y (lc_row op r) * Lc.tw k j M * W X (lc_col op r)).map ⇑(Jet.c i)) ((Jet.c i) (j3 (lc_nrm op r)))
  have e {r : ℝ} (h : r ^ 2 = 1) : |Jet.ofReal r| ≤ 1 := by simp [Jet.le_def, ← sq_le_one_iff_abs_le_one, h]
  obtain ⟨l, a, b⟩ := c_swp i
  --> l : Fin 4;  a : ∀ (x : Jet), (Jet.c i) (Red.swp x) = (Jet.c l) x
  --> b : ∀ (f : ℕ → ℝ), (Jet.c i) (j3 f) = (Jet.c l) (j3 f)
  rw [b]; convert ((h r hr).signs _ _ (e <| hk ·) (e <| hj ·)).1 l using 2
  --> x✝ : Unit
  --> ⊢ … = (of fun x y => Jet.ofReal (k x) * (W Y (lc_row op r) * M * W X (lc_col op r)) x y * Jet.ofReal (j y)).map ⇑(Jet.c l)
  ext; simp only [W, map_apply, diagonal_mul, mul_diagonal, of_apply]; simp [Lc.tw, ofReal_mul, a]; /-> i✝ : Y;  j✝ : X  ⊢ k i✝ * j j✝ * (wt (lc_row op r) i✝ * (wt (lc_col op r) j✝ * (Jet.c l) (M i✝ j✝))) = wt (lc_row op r) i✝ * (wt (lc_col op r) j✝ * (k i✝ * (j j✝ * (Jet.c l) (M i✝ j✝)))) -/ ring
omit [DecidableEq X] in theorem Grams.tw {op} (h : Grams op M) : Grams op (tw k j M) := fun r hr i v => by
  --> ⊢ ∑ y, (∑ x, (Jet.c i) ((W Y (lc_row op r) * Lc.tw k j M) y x) * v x) ^ 2 ≤ ∑ x, (Jet.c i) ((fun x => j3 (lc_psi op r (min (no x) lc_nx))) x) ^ 2 * v x ^ 2
  obtain ⟨l, a, b⟩ := c_swp i
  --> l : Fin 4;  a : ∀ (x : Jet), (Jet.c i) (Red.swp x) = (Jet.c l) x
  --> b : ∀ (f : ℕ → ℝ), (Jet.c i) (j3 f) = (Jet.c l) (j3 f)
  convert h r hr l (j * v) using 2 with y
  --> y : Y;  a✝ : y ∈ univ  ⊢ … = (∑ x, (Jet.c l) ((W Y (lc_row op r) * M) y x) * (j * v) x) ^ 2
  · rw [← one_mul (_ ^ 2), ← hk y, ← mul_pow, mul_sum]; congr! 2; simp [W, Lc.tw, ofReal_mul, a]; ring_nf; /-> x✝ : X;  a✝ : x✝ ∈ univ  ⊢ k y ^ 2 * j x✝ * wt (lc_row op r) y * (Jet.c l) (M y x✝) * v x✝ = j x✝ * wt (lc_row op r) y * (Jet.c l) (M y x✝) * v x✝ -/ simp [hk]
  --> x✝ : X;  a✝ : x✝ ∈ univ
  --> ⊢ (Jet.c i) (… x✝) ^ 2 * v x✝ ^ 2 = (Jet.c l) ((fun x => j3 (lc_psi op r (min (no x) lc_nx))) x✝) ^ 2 * (j * v) x✝ ^ 2
  simp [b, mul_pow, hj]

theorem Cert.tw {F V : Mat Y X} {Vs C J C'} (h : Cert F V Vs C J C') : Cert (tw k j F) (tw k j V) (tw j k Vs) (tw j j C) (tw j j J) (tw k k C') := by
  refine ⟨fun q => ?_, ?_, ?_, ?_, ?_, h.gJ.tw hj hj, h.gC.tw hj hj, h.gF.tw hj hk⟩ <;> simp only [← tw_mul hj, ← tw_mul hk, ← tw_sub]
  --> q : Fin 3  ⊢ Nrm (↑q) q (Lc.tw k j (C' * V - V * C))
  exacts [(h.d3 q).tw hj hk, h.d2.tw hj hj, h.d4.tw hk hk, h.xi.tw hj hj, by simpa only [tw_sub, tw_one hj] using h.inv.tw hj hj]
end

variable [Fintype α] [Fintype X] [DecidableEq α] [DecidableEq X] [Pro α] [Pro X]

theorem k_xw (g x d) : lc_k (xw g) x d = lc_k (xw g) x 0 := by rw [xw]; /-> ⊢ lc_k (if lc_cap g = 0 then g else 0) x d = lc_k (if lc_cap g = 0 then g else 0) x 0 -/ split <;> simp [lc_k, *]
theorem exists_slice (h : ∀ x : X, dg x = 0) : ∃ L : α → Mat X (X × α), Slice L ∧ ∀ s Z (M : Mat (X × α) Z), L s * M = th s • of fun x => M (x, s) := by
  refine ⟨fun s => th s • of fun x => (1 : Mat (X × α) _) (x, s), fun o q c Z _ M => ?_, fun s _ M => by ext : 1; /-> s : α;  M : Mat (X × α) x✝;  i✝ : X;  j✝ : x✝  ⊢ ((fun s => th s • of fun x => 1 (x, s)) s * M) i✝ j✝ = (th s • of fun x => M (x, s)) i✝ j✝ -/ simp [mul_apply, one_apply]⟩
  --> o : ℕ;  q : Fin 3;  c : Jet;  Z : Type;  x✝ : Fintype Z;  M : Mat (X × α) Z
  --> ⊢ Bd 0 q (fun s => W X (xw o) * ((fun s => th s • of fun x => 1 (x, s)) s * M)) c ↔ Bd₀ 0 q (W (X × α) (xw o) * M) c
  have (N : Mat (X × α) Z) : Bd 0 q (fun s => of fun x => N (x, s)) c ↔ Bd₀ 0 q N c :=
    ⟨(·.rows fun i : Unit × X × α => (i.2.2, i.2.1)), (·.rows fun i : α × X => ((), i.2, i.1))⟩
  rw [← this]; congr! 2
  --> x✝ : α
  --> ⊢ W X (xw o) * ((fun s => th s • of fun x => 1 (x, s)) x✝ * M) = of fun x => (W (X × α) (xw o) * M) (x, x✝)
  ext x z : 1; simp only [W, diagonal_mul, of_apply]; simp [mul_apply, one_apply, wt, h, k_xw _ _ (min _ _), dg, no, th, Algebra.smul_def]; /-> x : X;  z : Z  ⊢ Jet.ofReal (lc_pw (lc_k (xw o) (min (no x) lc_nx) 0)) * (Jet.ofReal ap_theta ^ dg x✝ * M (x, x✝) z) = Jet.ofReal ap_theta ^ dg x✝ * Jet.ofReal (lc_pw (lc_k (xw o) (min (no x) lc_nx) 0)) * M (x, x✝) z -/ ring

variable [Met α]

theorem Slice.low {L : α → Mat X (X × α)} (h : Slice L) : Slice (low L) := fun o q c Z _ M => by
  --> ⊢ Bd 0 q (fun s => W X (xw o) * (Ch.low L s * M)) c ↔ Bd₀ 0 q (W (X × α) (xw o) * M) c
  have : (W X (xw o) * (Ch.low L · * M) ·) = Ch.low fun s => W X (xw o) * (L s * M) := by simp [funext_iff, Ch.low]
  rw [this, ← h]; /-> ⊢ Bd 0 q (Ch.low fun s => W X (xw o) * (L s * M)) c ↔ Bd 0 q (fun s => W X (xw o) * (L s * M)) c -/ exact ⟨fun h => by simpa using h.low.low.low, .low⟩

namespace Hyp
variable {S : Frame α X} {J : Mat X X} (H : Hyp S J)

@[simps -fullyApplied] def sys : Sys α X (X × α) := by
  refine ⟨sc th S.F, sc th S.A, S.V, S.Vs, S.C, S.Ci, S.C', ⟨S.inv, H.dgX, ?_⟩, by simp [← transpose_mul, S.inv'], H.dgX, ?_⟩ <;>
    obtain ⟨L, h, e⟩ := exists_slice (α := α) H.dgX
  --> L : α → Mat X (X × α);  h : Slice L
  --> e : ∀ (s : α) (Z : Type) (M : Mat (X × α) Z), L s * M = th s • of fun x => M (x, s)
  --> ⊢ ∃ L F' J, Slice L ∧ Cert F' S.V S.Vs S.C J S.C' ∧ ∀ (s : α), L s * F' = sc th S.F s ∧ L s * S.V = S.C * sc th S.F s ∧ L s * S.C' = S.Vs * sc th S.A s
  · have e {Z : Type} (s : α) (M : α → Mat X Z) : low (low (low L)) s * hd M = th s • M s := by
      conv_rhs => rw [← low_four M]
      --> ⊢ low (low (low L)) s * hd M = th s • low (low (low (low M))) s
      simp only [low, Matrix.smul_mul, e]; ext : 1; /-> i✝ : X;  j✝ : Z  ⊢ (sg s • sg (cj s) • sg (cj (cj s)) • th (cj (cj (cj s))) • of fun x => hd M (x, cj (cj (cj s)))) i✝ j✝ = (th s • sg s • sg (cj s) • sg (cj (cj s)) • sg (cj (cj (cj s))) • M (cj (cj (cj (cj s))))) i✝ j✝ -/ simp [hd, low, th, H.dg_cj]
    refine ⟨_, _, _, h.low.low.low, H.cert, fun s => ?_⟩
    --> s : α
    --> ⊢ low (low (low L)) s * hd S.F = sc th S.F s ∧ low (low (low L)) s * S.V = S.C * sc th S.F s ∧ low (low (low L)) s * S.C' = S.Vs * sc th S.A s
    simp [← S.C'_eq, Frame.V, e, sc]
  --> L : α → Mat X (X × α);  h : Slice L
  --> e : ∀ (s : α) (Z : Type) (M : Mat (X × α) Z), L s * M = th s • of fun x => M (x, s)
  --> ⊢ ∃ L F' J, Slice L ∧ Cert F' S.Vsᵀ S.Vᵀ S.Cᵀ J S.C'ᵀ ∧ ∀ (s : α), L s * F' = (sc th S.F s)ᵀ ∧ L s * S.Vsᵀ = S.Cᵀ * (sc th S.F s)ᵀ ∧ L s * S.C'ᵀ = S.Vᵀ * (sc th S.A s)ᵀ
  obtain ⟨j, k, hj, hk, a, b, c, -, d⟩ := H.symm
  --> k : X × α → ℝ;  hj : ∀ (x : X), j x ^ 2 = 1;  hk : ∀ (y : X × α), k y ^ 2 = 1
  --> a : Adj k j (hd S.F) (tl S.F);  b : Adj k j S.V S.Vs;  c : Adj j j S.C S.C;  d : Adj k k S.C' S.C'
  refine ⟨L, (tl S.F)ᵀ, tw j j J, h, ?_, fun s => by simp [e, sc, ← transpose_mul]; /-> s : α  ⊢ of (th s • fun x => (tl S.F)ᵀ (x, s)) = th s • (S.F s)ᵀ ∧ of (th s • fun x => S.Vsᵀ (x, s)) = th s • (S.F s * S.C)ᵀ ∧ of (th s • fun x => S.C'ᵀ (x, s)) = th s • (S.A s * S.V)ᵀ -/ exact ⟨rfl, rfl, rfl⟩⟩
  --> ⊢ Cert (tl S.F)ᵀ S.Vsᵀ S.Vᵀ S.Cᵀ (tw j j J) S.C'ᵀ
  simpa only [a.eq hj hk, b.eq hj hk, c.eq hj hj, d.eq hk hk] using H.cert.tw hj hk

end Hyp
end
end Lc
end

section -- Lc.Four
/-! The sixteen terms of the four-corner identity. Corner 0 is `D4`, and corner 1 is `C`. -/
namespace Lc
noncomputable section
open Ch Finset Matrix Numerics
open PowerSeries (coeff)
set_option maxHeartbeats 400000

variable {α σ τ X Y : Type} [Fintype α] [Fintype σ] [Fintype τ] [Fintype X] [Fintype Y]

theorem bd_two {M : σ → Mat X Y} {c} : Bd 0 2 M c ↔ ∀ j, √(∑ s, ∑ x, ∑ y, Jet.c j (M s x y) ^ 2) ≤ Jet.c j c := by
  simp only [bd_fro, Jet.le_iff, Jet.c_nrm, l2, Fintype.sum_prod_type]

theorem bd_blocks {M : σ → Mat X Y} {c} : (Bd 0 2 (fun s => fromBlocks (M s) 0 0 (0 : Mat α τ)) c ↔ Bd 0 2 M c) ∧
    (Bd 0 2 (fun s => fromBlocks 0 (M s) (0 : Mat α τ) 0) c ↔ Bd 0 2 M c) ∧ (Bd 0 2 (fun s => fromBlocks 0 (0 : Mat α τ) (M s) 0) c ↔ Bd 0 2 M c) ∧
    (Bd 0 2 (fun s => fromBlocks (0 : Mat α τ) 0 0 (M s)) c ↔ Bd 0 2 M c) := by simp [bd_two]
theorem net_joint [Met σ] [Met τ] (B : Ten σ τ) (N N' : Mat X X) (M₁ M₃ : ℕ → σ → Mat X X) (M₂ M₄ : τ → Mat X X) (P Q : ℕ → Mat X X) (s t) :
    net B (N * ∑ c ∈ range s, M₁ c · * P c) M₂ (N' * ∑ e ∈ range t, M₃ e · * Q e) M₄ =
    ∑ c ∈ range s, ∑ e ∈ range t, net B (N * M₁ c ·) (P c * M₂ ·) (N' * M₃ e ·) (Q e * M₄ ·) := by
  simp only [net, sum_comm (s := range _) (t := univ), ← mul_sum (range _) _ (B ..)]; congr! 5
  --> x✝³ : σ;  a✝³ : x✝³ ∈ univ;  x✝² : τ;  a✝² : x✝² ∈ univ;  x✝¹ : τ;  a✝¹ : x✝¹ ∈ univ;  x✝ : σ
  --> a✝ : x✝ ∈ univ
  --> ⊢ ((N * ∑ c ∈ range s, M₁ c x✝ * P c) * low M₂ x✝¹ * low … x✝³ * M₄ x✝²).trace = ∑ i ∈ range s, ∑ i_1 ∈ range t, (N * M₁ i x✝ * low (fun x => P i * M₂ x) x✝¹ * low (fun x => N' * M₃ i_1 x) x✝³ * (Q i_1 * M₄ x✝²)).trace
  simp only [← trace_sum, low, Matrix.mul_smul, Matrix.smul_mul, ← smul_sum, mul_assoc, ← mul_sum]
  --> ⊢ (sg x✝³ • sg x✝¹ • (N * ((∑ c ∈ range s, M₁ c x✝ * P c) * (M₂ (cj x✝¹) * (N' * ((∑ e ∈ range t, M₃ e (cj x✝³) * Q e) * M₄ x✝²)))))).trace = (sg x✝³ • sg x✝¹ • (N * ∑ i ∈ range s, M₁ i x✝ * (P i * (M₂ (cj x✝¹) * (N' * ∑ i ∈ range t, M₃ i (cj x✝³) * (Q i * M₄ x✝²)))))).trace
  simp only [sum_mul, mul_assoc]

variable [DecidableEq α] [DecidableEq X] [DecidableEq Y] [Pro α] [Pro X] [Pro Y]

namespace Sys
variable (S : Sys α X Y) (c : ℕ)

def corner : Mat (Y ⊕ X) (Y ⊕ X) := if c = 0 then fromBlocks S.D 0 0 0 else fromBlocks 0 0 0 S.C
def start : Mat (Y ⊕ X) (Y ⊕ X) := if c = 0 then fromBlocks (Wi Y 1) 0 0 0 else fromBlocks 0 0 0 (probe S.C (2 * (c - 1) + 1))
def SS (Q) (w : List α) := fromBlocks (chain S.A w) (S.RA Q w) (S.LA (chain S.F ⋆ con S.K) w) (S.Sg (chain S.F ⋆ con S.K) Q w)
abbrev S₁ := S.SS (con S.K ⋆ chain S.F)
def stop (R : ℕ → Mat X X) (w : List α) : Mat (Y ⊕ X) (Y ⊕ X) := S.SS (S.Q (2 * (c - 1))) w * if c = 0 then fromBlocks (S.D * W Y 1) 0 0 0 else fromBlocks 0 0 0 (R (c - 1))

theorem S₁_eq (w) : S.S₁ w = fromBlocks (chain S.A w) ((chain S.A ⋆ con (S.V * S.K)) w) ((con (S.K * S.Vs) ⋆ chain S.A) w)
    ((con (S.K * S.Vs) ⋆ chain S.A ⋆ con (S.V * S.K) - chain S.F) w) := by
  refine fromBlocks_inj.2 ⟨rfl, ?_, ?_, ?_⟩ <;> refine congrFun ?_ w <;> lring [LA, RA, ρ, L3, Sg, cau_nil, con_nil, chain_eq]

variable [ok : Ok]

theorem joint : ∃ R : ℕ → Mat X X, (∀ k, Op (R k) 1) ∧ ∑ k ∈ range (2 * lc_n 4), S.Q (2 * k) ⋆ con (R k * probe S.C (2 * k + 1)) = con S.K ⋆ chain S.F ⋆ con S.C := by
  have r (s) (h : s < 2) : ∃ R, Op R 1 ∧ ∑ c ∈ range (lc_n 4), W X (pw (2 * (2 * c + s))) * R * W X (pw (2 * (2 * c + s) + 1)) = 1 := by
    have k (x : X) := ok.1.2.2.2 (min (no x) lc_nx) (by omega) s h
    --> k : ∀ (x : X), 1 ≤ ∑ c ∈ range (lc_n 4), wx (pw (2 * (2 * c + s))) (min (no x) lc_nx) * wx (pw (2 * (2 * c + s) + 1)) (min (no x) lc_nx)
    refine ⟨_, op_diag zero_le_one fun x => ⟨inv_nonneg.2 (zero_le_one.trans (k x)), inv_le_one_of_one_le₀ (k x)⟩, Matrix.ext fun x y => ?_⟩
    --> x y : X
    --> ⊢ (∑ c ∈ range (lc_n 4), (W X (pw (2 * (2 * c + s))) * diagonal fun x => Jet.ofReal (∑ c ∈ range (lc_n 4), wx (pw (2 * (2 * c + s))) (min (no x) lc_nx) * wx (pw (2 * (2 * c + s) + 1)) (min (no x) lc_nx))⁻¹) * W X (pw (2 * (2 * c + s) + 1))) x y = 1 x y
    simp only [W, diagonal_mul_diagonal, ← map_mul, Matrix.sum_apply, diagonal_apply, wt_eq (S.l.dgX _), mul_right_comm _ (_⁻¹ : ℝ), sum_ite_irrel, ← map_sum,
      ← sum_mul, mul_inv_cancel₀ (one_pos.trans_le (k x)).ne', sum_const_zero]; /-> ⊢ (if x = y then Jet.ofReal 1 else 0) = 1 x y -/ rfl
  choose! R a b using r
  --> R : ℕ → Mat X X;  a : ∀ s < 2, Op (R s) 1
  --> b : ∀ s < 2, ∑ c ∈ range (lc_n 4), W X (pw (2 * (2 * c + s))) * R s * W X (pw (2 * (2 * c + s) + 1)) = 1
  refine ⟨(R <| · % 2), fun _ => a _ (by omega), funext fun w => ?_⟩
  --> w : List α
  --> ⊢ (∑ k ∈ range (2 * lc_n 4), S.Q (2 * k) ⋆ con ((fun x => R (x % 2)) k * probe S.C (2 * k + 1))) w = (con S.K ⋆ chain S.F ⋆ con S.C) w
  have e (n) (f : ℕ → Mat X X) : ∑ k ∈ range (2 * n), f k = ∑ c ∈ range n, (f (2 * c) + f (2 * c + 1)) := by induction n <;> simp [mul_add, sum_range_succ, add_assoc, *]
  have m (c) : 2 * (2 * c) % 4 = 0 ∧ 2 * (2 * c + 1) % 4 = 2 := by omega
  have r : rev (chain S.tr.F) w = chain S.F w := congrFun (rev_chain _) w
  have x := congr(S.K * chain S.F w * S.C * $(b 0 two_pos)); have y := congr(S.K * chain S.F w * $(b 1 one_lt_two) * S.C)
  --> x : S.K * chain S.F w * S.C * ∑ c ∈ range (lc_n 4), W X (pw (2 * (2 * c + 0))) * R 0 * W X (pw (2 * (2 * c + 0) + 1)) = S.K * chain S.F w * S.C * 1
  --> y : (S.K * chain S.F w * ∑ c ∈ range (lc_n 4), W X (pw (2 * (2 * c + 1))) * R 1 * W X (pw (2 * (2 * c + 1) + 1))) * S.C = S.K * chain S.F w * 1 * S.C
  simp only [rev, mul_sum, sum_mul, mul_assoc, mul_one, add_zero] at r x y
  --> r : (chain S.tr.F w.reverse)ᵀ = chain S.F w
  --> x : ∑ x ∈ range (lc_n 4), S.K * (chain S.F w * (S.C * (W X (pw (2 * (2 * x))) * (R 0 * W X (pw (2 * (2 * x) + 1)))))) = S.K * (chain S.F w * S.C)
  --> y : ∑ x ∈ range (lc_n 4), S.K * (chain S.F w * (W X (pw (2 * (2 * x + 1))) * (R 1 * (W X (pw (2 * (2 * x + 1) + 1)) * S.C)))) = S.K * (chain S.F w * S.C)
  by_cases h : w.length = 0 <;> simp [e, rev, P, cut, probe, Nat.add_mod, -Nat.mod_add_mod, -Nat.add_mod_mod, m, h, r, mul_assoc, x, y]

def Split (R : ℕ → Mat X X) : Prop := (∀ k, Op (R k) 1) ∧ ∀ i < 2, ∀ w, S.S₁ w * S.corner i = ∑ c ∈ range (nch i), S.stop (c + i) R w * S.start (c + i)

theorem split : ∃ R, S.Split R := by
  obtain ⟨R, h, e⟩ := S.joint
  --> R : ℕ → Mat X X;  h : ∀ (k : ℕ), Op (R k) 1
  --> e : ∑ k ∈ range (2 * lc_n 4), S.Q (2 * k) ⋆ con (R k * probe S.C (2 * k + 1)) = con S.K ⋆ chain S.F ⋆ con S.C
  refine ⟨R, h, fun i _ w => ?_⟩; interval_cases i
  --> i : ℕ;  w : List α;  x✝ : 0 < 2
  --> ⊢ S.S₁ w * S.corner 0 = ∑ c ∈ range (nch 0), S.stop (c + 0) R w * S.start (c + 0)
  · simp [nch, stop, start, corner, SS, fromBlocks_multiply, Matrix.mul_assoc]
  --> i : ℕ;  w : List α;  x✝ : 1 < 2
  --> ⊢ S.S₁ w * S.corner 1 = ∑ c ∈ range (nch 1), S.stop (c + 1) R w * S.start (c + 1)
  have a (P Q Q') (R : Mat X X) : S.RA (Q + Q' ⋆ con R) = S.RA Q + S.RA Q' ⋆ con R ∧ S.Sg P (Q + Q' ⋆ con R) = S.Sg P Q + S.Sg P Q' ⋆ con R ∧ S.RA 0 = 0 ∧ S.Sg P 0 = 0 := by
    and_intros <;> sring [RA, Sg, Pi.add_apply, Pi.zero_apply, cau_nil, con_nil]
  have l (n) (Q : ℕ → _) (R : ℕ → Mat X X) : ∑ k ∈ range n, S.SS (Q k) w * fromBlocks (0 : Mat Y Y) 0 0 (R k) = S.SS (∑ k ∈ range n, Q k ⋆ con (R k)) w * fromBlocks (0 : Mat Y Y) 0 0 (1 : Mat X X) := by
    induction n with
    --> ⊢ ∑ k ∈ range 0, … = S.SS (∑ k ∈ range 0, Q k ⋆ con (R k)) w * fromBlocks 0 0 0 1
    | zero => simp [SS, fromBlocks_multiply, a _ 0 0 0, a 0 0 0 0]
    --> ih : ∑ k ∈ range n, S.SS (Q k) w * fromBlocks 0 0 0 (R k) = S.SS (∑ k ∈ range n, Q k ⋆ con (R k)) w * fromBlocks 0 0 0 1
    --> ⊢ ∑ k ∈ range (n + 1), … = S.SS (∑ k ∈ range (n + 1), Q k ⋆ con (R k)) w * fromBlocks 0 0 0 1
    | succ n ih => rw [sum_range_succ, ih, sum_range_succ]; /-> ⊢ S.SS (∑ k ∈ range n, Q k ⋆ con (R k)) w * fromBlocks 0 0 0 1 + S.SS (Q n) w * fromBlocks 0 0 0 (R n) = S.SS (∑ x ∈ range n, Q x ⋆ con (R x) + Q n ⋆ con (R n)) w * fromBlocks 0 0 0 1 -/ simp [SS, fromBlocks_multiply, fromBlocks_add, a, (a 0 ..).1]
  have := l 1 (fun _ => con S.K ⋆ chain S.F) fun _ => S.C
  --> this : ∑ k ∈ range 1, S.SS (con S.K ⋆ chain S.F) w * fromBlocks 0 0 0 S.C = S.SS (∑ k ∈ range 1, con S.K ⋆ chain S.F ⋆ con S.C) w * fromBlocks 0 0 0 1
  simp only [sum_range_one] at this; /-> this : … = S.SS (con S.K ⋆ chain S.F ⋆ con S.C) w * fromBlocks 0 0 0 1 -/ simp [nch, stop, start, corner, fromBlocks_multiply, mul_assoc, l, e, this]

theorem Gap.half {S : Sys α X Y} (G : S.Gap) {R} (hR : S.Split R) {m c} (h : m ≤ c) (hm : m < 2) (e a b) :
    Bd 0 2 (fun s : _ × _ => S.start c * (wd a S.S₁ s.1 * S.corner m) * wd b (S.stop e R) s.2) (half m c e a b) := by
  have p (c) : S.LA (S.P (2 * c + 1)) = con (probe S.C (2 * c + 1)) ⋆ S.LA (chain S.F ⋆ con S.K) ∧ ∀ Q,
      S.Sg (S.P (2 * c + 1)) Q = con (probe S.C (2 * c + 1)) ⋆ S.Sg (chain S.F ⋆ con S.K) Q := by
    rw [(S.P_odd (by omega)).2]; /-> ⊢ S.LA (con (probe S.C (2 * c + 1)) ⋆ chain S.F ⋆ con S.K) = … ∧ ∀ (Q : Ser α X X), S.Sg (con (probe S.C (2 * c + 1)) ⋆ chain S.F ⋆ con S.K) Q = … -/ ssimp [LA, Sg, cau_nil, con_nil, implies_true, and_self]
  have s := (G.s4 fun t => (S.tr.n4 1 t).flip ≋[] : SBd 0 1 _ _).1 a; have t := (G.s4 (S.n4' 1)).1 b
  --> s : Bd 0 1 (fun s => (con (Wi Y 1) ⋆ chain S.A ⋆ con (S.D * W Y 1)) (List.ofFn s)) ((coeff a) Lc.s4)
  --> t : Bd 1 2 (fun s => (con (Wi Y 1) ⋆ chain S.A ⋆ con (S.D * W Y 1)) (List.ofFn s)) ((coeff b) Lc.s4)
  interval_cases m
  --> h : 0 ≤ c;  hm : 0 < 2
  --> ⊢ Bd 0 2 (fun s => S.start c * (wd a S.S₁ s.1 * S.corner 0) * wd b (S.stop e R) s.2) (Lc.half 0 c e a b)
  · rcases c with _ | c <;> rcases e with _ | e
    --> h : 0 ≤ 0
    --> ⊢ Bd 0 2 (fun s => S.start 0 * (wd a S.S₁ s.1 * S.corner 0) * wd b (S.stop 0 R) s.2) (Lc.half 0 0 0 a b)
    map_tacs [have := s.prod t; have := ((G.em e b).untl a).mulc (hR.1 e).op; have := ((G.ea (2 * c + 1) 1 1).1 a).prod t; have := ((G.ys (2 * c + 1) e b).untl a).mulc (hR.1 e).op]
    --> this : Bd 0 2 (fun s => (con (Wi Y 1) ⋆ chain S.A ⋆ con (S.D * W Y 1)) (List.ofFn s.1) * (con (Wi Y 1) ⋆ chain S.A ⋆ con (S.D * W Y 1)) (List.ofFn s.2)) ((coeff a) Lc.s4 * (coeff b) Lc.s4)
    all_goals simpa [bd_blocks, Lc.half, start, stop, corner, SS, wd, fromBlocks_multiply, Matrix.mul_assoc, p, WW, jw] using this
  --> h : 1 ≤ c;  hm : 1 < 2
  --> ⊢ Bd 0 2 (fun s => S.start c * (wd a S.S₁ s.1 * S.corner 1) * wd b (S.stop e R) s.2) (Lc.half 1 c e a b)
  obtain ⟨c, rfl⟩ := Nat.exists_eq_add_of_le' h
  --> h : 1 ≤ c + 1
  --> ⊢ Bd 0 2 (fun s => S.start (c + 1) * (wd a S.S₁ s.1 * S.corner 1) * wd b (S.stop e R) s.2) (Lc.half 1 (c + 1) e a b)
  simp only [wd, hR.2 1 hm, mul_sum, sum_mul]; refine .sum fun k _ => ?_
  --> k : ℕ;  x✝ : k ∈ range (nch 1)
  --> ⊢ Bd 0 2 (fun s => S.start (c + 1) * (S.stop (k + 1) R (List.ofFn s.1) * S.start (k + 1)) * S.stop e R (List.ofFn s.2)) (if e = 0 then (coeff a) (Lc.sig (c + 1 - 1) k) * (coeff b) (Lc.ea 2 (2 * k + 1) 1) else hh (c + 1 - 1) (e - 1) a b k)
  replace s := (G.sig (2 * c + 1) (2 * k) 0).1 a
  --> s : Bd 0 0 (fun s => S.Sg (S.P (2 * c + 1)) (S.Q (2 * k)) (List.ofFn s)) ((coeff a) (Lc.tch (↑0) (2 * c + 1) (2 * k) + Lc.rst (2 * c + 1) (2 * k)))
  have r (o o') : rev (S.tr.Sg (S.tr.P o) (S.tr.Q o')) = S.Sg (S.P o') (S.Q o) := by lring [Sg, Q, L3]
  replace t (q) := (S.tr.tch (2 * (e - 1)) (2 * k + 1) q).rev.1 b
  --> t : ∀ (q : Fin 3), Bd q.rev (Fin.rev 0) (fun s => rev (S.tr.Tch (S.tr.P (2 * (e - 1))) (S.tr.Q (2 * k + 1))) (List.ofFn s)) ((coeff b) (Lc.tch (↑q) (2 * (e - 1)) (2 * k + 1)))
  rcases e with _ | e
  --> t : ∀ (q : Fin 3), Bd q.rev (Fin.rev 0) (fun s => rev (S.tr.Tch (S.tr.P (2 * (0 - 1))) (S.tr.Q (2 * k + 1))) (List.ofFn s)) ((coeff b) (Lc.tch (↑q) (2 * (0 - 1)) (2 * k + 1)))
  --> ⊢ Bd 0 2 (fun s => … * S.stop 0 R (List.ofFn s.2)) (if 0 = 0 then … else hh (c + 1 - 1) (0 - 1) a b k)
  map_tacs [have := s.prod ((hR.1 k).cmul ((G.ea (2 * k + 1) 2 1).1 b)); have := (((((S.tch (2 * c + 1) (2 * k) 1).1 a).prod ((hR.1 k).op.cmul (t 1))).add
    (((G.rst (2 * c + 1) (2 * k)).1 a).prod ((hR.1 k).op.cmul (t 0)))).add (s.prod ((hR.1 k).cmul ((G.tr.rst (2 * e) (2 * k + 1)).rev.1 b)))).mulc (hR.1 e).op]
  --> this : Bd 0 2 (fun s => S.Sg (S.P (2 * c + 1)) (S.Q (2 * k)) (List.ofFn s.1) * (R k * (S.LA (S.P (2 * k + 1)) ⋆ con (S.D * W Y (jw 1))) (List.ofFn s.2))) ((coeff a) (Lc.tch (↑0) (2 * c + 1) (2 * k) + Lc.rst (2 * c + 1) (2 * k)) * (1 * (coeff b) (Lc.ea (↑2) (2 * k + 1) 1)))
  all_goals simpa [bd_blocks, start, stop, SS, fromBlocks_multiply, Matrix.mul_assoc, p, jw, hh, Lc.sig, part, rev_sub, r, mul_sub, sub_mul] using this

end Sys

variable [Met α] {S : Frame α X} {J : Mat X X} (H : Hyp S J)
include H

theorem Hyp.op_par (τ) [Fintype τ] [DecidableEq τ] [Met τ] : Op S.π 1 ∧ ∃ p, withPar τ S.π = diagonal p ∧ ∀ x, |p x| ≤ 1 := by
  obtain ⟨p, e, h⟩ := H.sign; rw [e]
  --> p : X → Jet;  e : S.π = diagonal p;  h : ∀ (x : X), |p x| ≤ 1
  --> ⊢ Op (diagonal p) 1 ∧ ∃ p_1, withPar τ (diagonal p) = diagonal p_1 ∧ ∀ (x : X × τ), |p_1 x| ≤ 1
  exact ⟨.diag zero_le_one h, _, diagonal_kronecker_diagonal .., fun _ => by simpa using! (Ab.mul ⟨h _⟩ (.mul ⟨(abs_sg _).le⟩ ⟨(abs_sg _).le⟩)).1⟩

theorem Hyp.leg [Ok] {n} (w : Fin n → α) : ths w ≠ 0 ∧ ths (cj w) = ths w := by
  simpa [Lc.ths, along, List.prod_ofFn, prod_eq_zero_iff, th, θ_pos.ne', cj, H.dg_cj] using Equiv.prod_comp Fin.revPerm (th <| w ·)

theorem Hyp.four [Ok] (G : H.sys.Gap) {a b} (K : ∀ a' b', a' = a ∧ b' = b ∨ a' = b ∧ b' = a → Op (across (damp ths ths (blk S.T a' b'))) (kap a' b')) :
    Ab (S.ρ a (b + 2) - 2 * S.ρ a (b + 1) + S.ρ a b) (four a b) := by
  let C := H.sys.corner
  let T (i m j n a b) := net (blk S.T a b) (C n * wd a S.SS · * C i) (wd b S.SS) (C m * wd a S.SS · * C j) (S.ππ' * wd b S.SS ·)
  have rot (i m j n) : T i m j n a b = T m j n i b a := by
    have h (i) : S.ππ' * C i = C i * S.ππ' := by
      cases i <;> simp [C, Sys.corner, Frame.ππ', fromBlocks_multiply, S.πC, Sys.D]; /-> ⊢ S.π' * (S.C' - S.V * S.Ci * S.Vs) = (S.C' - S.V * S.Ci * S.Vs) * S.π' -/ ssimp [S.πC', rule S.πV, rule S.πCi, S.πVs]
    have k : Ev S.ππ' S.ππ' (wd b S.SS) := fun w => by
      --> w : Fin b → α  ⊢ S.ππ' * wd b S.SS w = par w • (wd b S.SS w * S.ππ')
      simp [Frame.ππ', Frame.SS, fromBlocks_multiply, fromBlocks_smul, wd, S.πF.chain b w, rule (S.πA.chain b w), Frame.U, Frame.Us, Matrix.mul_assoc,
        rule S.πV, rule S.πCi, rule S.πVs, mul_sub, sub_mul, smul_sub]
    simp only [T, (S.rot.blk a b).net, low_low, k _, smul_smul, ← sq, par_sq, one_smul]
    --> ⊢ (net (blk S.T b a) (wd b S.SS) (fun x => C m * wd a S.SS x * C j) (fun s => wd b S.SS s * S.ππ') fun x => C n * wd a S.SS x * C i) = net (blk S.T b a) (fun x => C i * wd b S.SS x * C m) (wd a S.SS) (fun x => C j * wd b S.SS x * C n) fun x => S.ππ' * wd a S.SS x
    simp [net, low, mul_assoc, rule (h _), trace_mul_comm (C i), h]
  have le (i m j n a b) (h : m ≤ i ∧ n ≤ j) (hi : i < 2) (hj : j < 2) (K : Op (across (damp ths ths (blk S.T a b))) (kap a b)) :
      Ab (T i m j n a b) (kap a b * term i m j n a b) := by
    obtain ⟨R, hR⟩ := H.sys.split
    --> R : ℕ → Mat X X;  hR : H.sys.Split R
    have s {n} (w) : ths w • wd n S.SS w = wd n H.sys.S₁ w := by
      simp [wd, Sys.S₁_eq, Frame.SS, Frame.U, Frame.Us, chain_sc, sc, ths, fromBlocks_smul, smul_sub, Matrix.mul_assoc]
    obtain ⟨p, hp, p1⟩ := H.sign; obtain ⟨-, q, hq, q1⟩ := H.op_par α
    --> p : X → Jet;  hp : S.π = diagonal p;  p1 : ∀ (x : X), |p x| ≤ 1;  q : X × α → Jet
    --> hq : withPar α S.π = diagonal q;  q1 : ∀ (x : X × α), |q x| ≤ 1
    have π : Op S.ππ' 1 := by rw [Frame.ππ', Frame.π', hq, hp, fromBlocks_diagonal]; /-> ⊢ Op (diagonal (q ⊕ᵥ p)) 1 -/ exact .diag zero_le_one (Sum.rec q1 p1)
    have c (i) : H.sys.start i * S.ππ' = S.ππ' * H.sys.start i := by
      cases i <;> simp [Sys.start, Frame.ππ', fromBlocks_multiply, probe, mul_assoc, ← S.πC, Frame.π', hq] <;> simp [← mul_assoc, hp, W, Wi, mul_comm]
    simp only [T]; rw [net_damp H.leg H.leg]; unfold sc
    --> ⊢ Ch.Ab (net (damp ths ths (blk S.T a b)) (fun s => ths s • (fun x => C n * wd a S.SS x * C i) s) (fun s => ths s • wd b S.SS s) (fun s => ths s • (fun x => C m * wd a S.SS x * C j) s) fun s => ths s • (fun x => S.ππ' * wd b S.SS x) s) (kap a b * term i m j n a b)
    simp only [mul_assoc, ← mul_smul_comm _ (C _), ← mul_smul_comm _ S.ππ', ← smul_mul_assoc _ (wd _ S.SS _), s]
    --> ⊢ Ch.Ab (net (damp ths ths (blk S.T a b)) (fun s => C n * (wd a H.sys.S₁ s * C i)) (fun s => wd b H.sys.S₁ s) (fun s => C m * (wd a H.sys.S₁ s * C j)) fun s => S.ππ' * wd b H.sys.S₁ s) (kap a b * term i m j n a b)
    simp only [C, wd, hR.2 i hi, hR.2 j hj, net_joint]; simp only [term, if_pos h, mul_sum, ← mul_assoc]
    refine .sum fun x _ => .sum fun y _ => ⟨net_le K ((G.half hR (h.1.trans le_add_self) (by omega) ..).congr fun _ => ?_)
      ((π.cmul (G.half hR (h.2.trans (le_add_self (b := y))) (by omega) (x + i) b a)).congr fun _ => ?_)⟩ <;> simp [c, mul_assoc]
  have : S.DD = C 0 + C 1 := by simp [C, Sys.corner, fromBlocks_add]; /-> ⊢ S.DD = fromBlocks H.sys.D 0 0 S.C -/ rfl
  refine .congr (.sum (x := fun x => T (x % 2) (x / 2 % 2) (x / 4 % 2) (x / 8 % 2) a b) fun x _ => ?_) ?_ le_rfl
  --> x : ℕ;  x✝ : x ∈ range 16
  --> ⊢ Ch.Ab (T (x % 2) (x / 2 % 2) (x / 4 % 2) (x / 8 % 2) a b) (have i := x % 2; have m := x / 2 % 2; have j := x / 4 % 2; have n := x / 8 % 2; if m ≤ i ∧ n ≤ j then kap a b * term i m j n a b else kap b a * term m j n i b a)
  · dsimp only; split
    --> h✝ : x / 2 % 2 ≤ x % 2 ∧ x / 8 % 2 ≤ x / 4 % 2
    --> ⊢ Ch.Ab … (kap a b * term (x % 2) (x / 2 % 2) (x / 4 % 2) (x / 8 % 2) a b)
    · apply le <;> first | omega | exact K _ _ (by omega)
    --> h✝ : ¬(x / 2 % 2 ≤ x % 2 ∧ x / 8 % 2 ≤ x / 4 % 2)
    --> ⊢ Ch.Ab … (kap b a * term (x / 2 % 2) (x / 4 % 2) (x / 8 % 2) (x % 2) b a)
    rw [rot]; /-> ⊢ Ch.Ab (T (x / 2 % 2) (x / 4 % 2) (x / 8 % 2) (x % 2) b a) … -/ apply le <;> first | omega | exact K _ _ (by omega)
  --> ⊢ S.ρ a (b + 2) - 2 * S.ρ a (b + 1) + S.ρ a b = ∑ i ∈ range 16, T (i % 2) (i / 2 % 2) (i / 4 % 2) (i / 8 % 2) a b
  simp only [S.four_corner, Frame.four, this, sum_range_succ, range_zero, sum_empty, Nat.reduceDiv, Nat.reduceMod, T]
  simp only [net, low, mul_add, add_mul, smul_add, trace_add, sum_add_distrib]; ring

end
end Lc
end

section -- Lc.Long
/-! Long sides. -/
namespace Lc.Sys
noncomputable section
open Ch Finset Matrix Numerics Side
open PowerSeries (coeff)
set_option maxHeartbeats 400000

variable {α X Y : Type} [Fintype α] [Fintype X] [Fintype Y] [DecidableEq X] [DecidableEq Y] [Pro X] [Pro Y] [ok : Ok] (S : Sys α X Y) (b : ℕ) {p : Fin 3}

def Rs := con S.Vs ⋆ chain S.A ⋆ con S.V - con S.C ⋆ chain S.F ⋆ con S.C

theorem op_W (S : Sys α X Y) (k) : Bd₀ p p (W X k) (.ofReal (ra k 0)) ∧ Bd₀ p p (Wi X k) (.ofReal (ra 0 k)) := by
  simpa [S.W0, show Wi X 0 = 1 by simpa [S.W0] using W_Wi (X := X) 0] using And.intro (op_ra (X := X) k 0) (op_ra (X := X) 0 k)

theorem small (h : b < 2) : Bd 0 2 (wd b S.Rs) (cert (3 - b) 0 0) := by
  interval_cases b
  --> h : 0 < 2  ⊢ Bd 0 2 (wd 0 S.Rs) (cert (3 - 0) 0 0)
  · exact ((S.d2 0 0).comp fun _ => ()).congr (by simp [wd, Rs, S.W0]) le_rfl
  --> h : 1 < 2  ⊢ Bd 0 2 (wd 1 S.Rs) (cert (3 - 1) 0 0)
  obtain ⟨L, _, _, hL, -, e⟩ := S.l.ex
  --> L : α → Mat X Y;  w✝¹ : Mat Y X;  w✝ : Mat X X;  hL : Slice L
  --> e : ∀ (s : α), L s * w✝¹ = S.F s ∧ L s * S.V = S.C * S.F s ∧ L s * S.C' = S.Vs * S.A s
  exact .cons ((((hL 0).2 (S.d3 2 _ 0)).comp Prod.fst).congr (fun s => by simp [Rs, xw, S.W0, Matrix.mul_sub, ← Matrix.mul_assoc, e]) (by simp [xw]))

theorem uo (v) {N : Mat X X} {c : ℕ → Jet} (h : ∀ k, Op (W X k * N) (c k)) : Bd 0 0 (S.C * wd b (chain S.F) · * ((if v < 3 then S.K else 1) * N)) (ra 0 (pw pc) • age b v pc c) :=
  ((S.op_W (pw pc)).2.cmul (((S.l.cut v pc b).prod fun _ _ => h _).comp (·, ()))).congr (by simp [S.P_odd odd.2.1, probe_eq, mul_assoc, WW]) (ofReal_mul _).1.le
theorem E_inv : ∃ I, Op I 1 ∧ I * E Y 1 = 1 ∧ E Y 1 * I = 1 :=
  ⟨_, (op_ra 0 4).le ⟨ok.1.2.2.1, le_rfl, le_rfl, le_rfl⟩, (and_iff_left_of_imp mul_eq_one_comm.1).2 (by simp [E, mul_assoc, WW])⟩
theorem _root_.Ch.SBd.unl {Z} [Fintype Z] {M : Ser α Y Z} {q c} (h : SBd p q (con (E Y 1) ⋆ M) c) : SBd p q M c := let ⟨_, a, b, _⟩ := E_inv (Y := Y); a.op.con.mul h ≋[rule b]
theorem _root_.Ch.SBd.unr {Z} [Fintype Z] {M : Ser α Z Y} {q c} (h : SBd p q (M ⋆ con (E Y 1)) c) : SBd p q M c := let ⟨_, a, _, b⟩ := E_inv (Y := Y); h.mul a.op.con ≋[rule b]
theorem eu : Op ((E Y 1)ᵀ * (S.V * S.K * Wi X 4)) (Lc.uu 4 4) := (op_Wi 0 (.inl rfl)).mulc (S.uu 4 4) ≋[E, one_ne_zero, if_false]
theorem u0 : Op (W Y 0 * (S.V * S.K)) (Lc.uu 0 0) := (S.uu 0 0).mulc (S.W0 ▸ Bd.one : Op (W X 0) 1) ≋[]
theorem u1 : SBd (α := α) p p (con (S.V * S.K)) ⌜Lc.uu 0 0⌝ := S.cst ((op_Wi 0 (.inl rfl)).mulc S.u0.op) ≋[]

namespace Gap
variable {S} (G : S.Gap) (b : ℕ) (hC : Bd₀ 0 2 S.C cF) (hA : Bd 0 2 S.A (j3 (lc_nrm 7 4)))
include G

theorem res : Bd 0 2 (wd b S.Rs) (res b) := by
  rw [Lc.res]; split; /-> h✝ : b < 2  ⊢ Bd 0 2 (wd b S.Rs) (cert (3 - b) 0 0) -/ exact S.small b ‹_›
  --> h✝ : ¬b < 2
  --> ⊢ Bd 0 2 (wd b S.Rs) (ra 0 (pw pc) • ra 0 (pw pc) • (coeff b) (Lc.tch 2 pc pc + Lc.rst pc pc))
  refine ((S.op_W (pw pc)).2.cmul (((G.sg odd.2.1).1 b).mulc (S.op_W (pw pc)).2)).congr (fun _ => ?_) (by simp only [ofReal_mul, le_rfl])
  --> x✝ : Fin b → α
  --> ⊢ wd b S.Rs x✝ = Wi X (pw pc) * ((con (probe S.C pc) ⋆ G.T.σ ⋆ con (probe S.Cᵀ pc)ᵀ) (List.ofFn x✝) * Wi X (pw pc))
  simp only [wd, Rs, σ, Pi.sub_apply, con_cau, cau_con]; /-> ⊢ S.Vs * chain S.A (List.ofFn x✝) * S.V - S.C * chain S.F (List.ofFn x✝) * S.C = Wi X (pw pc) * (probe S.C pc * (S.K * S.Vs * chain S.A (List.ofFn x✝) * (S.V * S.K) - chain S.F (List.ofFn x✝)) * (probe S.Cᵀ pc)ᵀ * Wi X (pw pc)) -/ lring [probe_eq]

theorem xv : SBd 0 0 (con G.e ⋆ (chain S.F ⋆ con (Wi X (pw ow)))) xv :=
  G.lead (via_mul (S.l.cut 5 pv) (N := con (Wi X (pw ow))) (fun i => con_mul (W X _) _ ▸ S.cst (op_ra (inp 5 i) (pw ow))) ≋[S.P_odd odd.1, Nat.reduceLT, if_false])
theorem zl : SBd 0 0 (chain S.F ⋆ con (Wi X (pw ow))) zl := by
  have l := S.cst (op_Wi (X := X) (p := 0) 4 (.inr rfl))
  --> l : SBd 0 0 (con (Wi X 4)) (PowerSeries.C 1)
  refine (l.mul ((((G.sh.fx 0).mul l).mul (S.op_W (pw ow)).2.con).add (G.sh.fL.any.mul G.xv))).congr ?_ (by simp [Lc.zl])
  --> ⊢ chain S.F ⋆ con (Wi X (pw ow)) = con (Wi X 4) ⋆ (con (W X 4) ⋆ { F := S.F, A := S.A, U := S.V * S.K, Us := S.K * S.Vs, e := G.e, ee := ⋯ }.Fx ⋆ con (W X 4) ⋆ con (Wi X 4) ⋆ con (Wi X (pw ow)) + con (W X 4) ⋆ { F := S.F, A := S.A, U := S.V * S.K, Us := S.K * S.Vs, e := G.e, ee := ⋯ }.fL ⋆ (con G.e ⋆ (chain S.F ⋆ con (Wi X (pw ow)))))
  nth_rw 1 [G.T.F_left]; /-> ⊢ (G.T.Fx + G.T.fL ⋆ chain G.T.F) ⋆ con (Wi X (pw ow)) = … -/ lring [fL, rule G.ee]
include hC in theorem fF : Bd 0 2 (wd b (chain S.F)) (fF b) :=
  (G.zl.1 b).mulc ((S.age0 2 ow (op_ra · 0)).mulc hC) ≋[cau_con, con_cau, S.P_odd odd.2.2, Nat.reduceLT, if_true, probe_eq, chain_eq,
    show Wi X 0 = 1 by simpa [S.W0] using W_Wi (X := X) 0]

theorem trail {M : Ser α Y X} {q x} (h : SBd p q (M ⋆ con (probe S.Cᵀ pv)ᵀ) x) : SBd p q (M ⋆ con G.e) (x * ⌜cv⌝) :=
  let ⟨R, a, b⟩ := G.tr.eL; h.mul a.flip.op.con ≋[show G.e = (R * probe S.Cᵀ pv)ᵀ from congrArg transpose b]
theorem vo (o : lc_n 18 % 2 = 1) : Bd 0 0 (S.C * wd b (chain S.F) · * (S.K * G.e)) (vo b) := let ⟨R, a, e⟩ := G.tr.eL
  (S.uo b 4 (op_hi S.l.dgX · (pw pv))).mulc a.flip ≋[show G.e = (R * probe S.Cᵀ pv)ᵀ from congrArg transpose e, probe, show (pv + 1) % 4 < 2 by rw [pv]; omega, if_true, if_false, Nat.reduceLT]
theorem ag : SBd 0 1 (con (E Y 1) ⋆ (G.T.aL ⋆ G.T.gL) ⋆ con (E Y 1)) (az 1 * Lc.gl pv) :=
  ((G.sh.aL 1).any.mul (G.lead (G.gl odd.1))).congr (by lring [aL, rule G.ee, Fin.val_one]) (mul_assoc ..)
theorem as : SBd 0 2 (con (E Y 1) ⋆ (G.T.aL ⋆ (G.T.σ - con G.T.ι)) ⋆ con G.e) as :=
  have : SBd 0 2 (con (probe S.C pv) ⋆ ((G.T.σ - con G.T.ι) ⋆ con (probe S.Cᵀ pv)ᵀ)) ss := (G.sg odd.1).drop ≋[cau_nil, con_nil, σ, ι, Pi.sub_apply, chain_eq]
  G.trail (((G.sh.aL 1).any.mul (G.lead this)).congr (by lring [aL, rule G.ee, Fin.val_one]) (mul_assoc ..))
theorem mix {Z} [Fintype Z] {P : Mat Z Y} {Q : Mat Y Z} {c d v} (p : Op P c ∧ Op Q c) (q : Op (P * E Y 1 * G.T.U * Wi X 4) d ∧ Op (Wi X 4 * (G.T.Us * (E Y 1 * Q))) d)
    (r : Op (P * E Y 1 * G.T.U * G.e) v ∧ Op (G.e * (G.T.Us * (E Y 1 * Q))) v) : Mix (wd b (con (P * E Y 1) ⋆ G.T.H ⋆ con (E Y 1 * Q))) (slid b c d v) := by
  have K (i) := ((p.1.op.con.mul (G.sh.ax 1 1 i)).mul p.2.op.con).sub ((q.1.op.con.mul (G.sh.fx i)).mul q.2.op.con)
  have L := (((p.1.con.mul (G.sh.aL 1).drop.any).add r.1.con).mul (G.lead (G.gl odd.1))).mul p.2.op.con
  --> L : SBd 0 1 ((con P ⋆ (con (E Y ↑1) ⋆ { F := S.F, A := S.A, U := S.V * S.K, Us := S.K * S.Vs, e := G.e, ee := ⋯ }.aL - con ((con (E Y ↑1) ⋆ { F := S.F, A := S.A, U := S.V * S.K, Us := S.K * S.Vs, e := G.e, ee := ⋯ }.aL) [])) + con (P * E Y 1 * G.T.U * G.e)) ⋆ (con G.e ⋆ (G.T.gL ⋆ con (E Y 1))) ⋆ con Q) ((PowerSeries.C c * drop (gap (3 + ↑1)) + PowerSeries.C v) * (PowerSeries.C cv * Lc.gl pv) * PowerSeries.C c)
  have R := (p.1.op.con.mul ((G.trail (p := 1) (q := 2) (M := con (E Y 1) ⋆ G.T.gR) (x := Lc.gl pv) ((G.tr.gl odd.1).rev ≋[gL, gR, E_tr])).sub G.as.any)).mul
    (((G.sh.fR.drop.mono 2 2).mul q.2.op.con).add r.2.op.con)
  refine ⟨_, _, _, _, _, _, fun p => (K p).1 b, L.1 b, R.1 b, congrArg (wd b) (a₂ := _ + _ + _) ?_, le_of_eq ?_⟩
  · simp only [cau_nil, con_nil, show G.T.aL [] = G.T.U * G.e ∧ G.T.fR [] = G.e by simp [aL, fR]]; lring [H_eq, fR, aL, rule G.ee, Fin.val_one]
  --> ⊢ (coeff b) (PowerSeries.C c * gap (↑1 + ↑1) * PowerSeries.C c + PowerSeries.C d * gap 5 * PowerSeries.C d) + (coeff b) ((PowerSeries.C c * drop (gap (3 + ↑1)) + PowerSeries.C v) * (PowerSeries.C cv * Lc.gl pv) * PowerSeries.C c) + (coeff b) (PowerSeries.C c * (Lc.gl pv * PowerSeries.C cv + Lc.as) * (drop (gap 6) * PowerSeries.C d + PowerSeries.C v)) = slid b c d v
  trans coeff b (⌜c⌝ * (⌜c⌝ * hp' 0 + ⌜d⌝ * hp' 1 + ⌜v⌝ * hp' 3) + ⌜d ^ 2⌝ * hp' 2)
  --> ⊢ … = (coeff b) (PowerSeries.C c * (PowerSeries.C c * hp' 0 + PowerSeries.C d * hp' 1 + PowerSeries.C v * hp' 3) + PowerSeries.C (d ^ 2) * hp' 2)
  · simp only [← map_add (coeff b)]; congr 1; simp [hp', gs]; ring
  --> ⊢ (coeff b) (PowerSeries.C c * (PowerSeries.C c * hp' 0 + PowerSeries.C d * hp' 1 + PowerSeries.C v * hp' 3) + PowerSeries.C (d ^ 2) * hp' 2) = slid b c d v
  simp only [map_add, coeff_pre]; /-> ⊢ c * (c * (coeff b) (hp' 0) + d * (coeff b) (hp' 1) + v * (coeff b) (hp' 3)) + d ^ 2 * (coeff b) (hp' 2) = slid b c d v -/ rfl

theorem h0 : SBd 1 1 G.T.H hH := by
  refine .unl <| .unr ⟨fun b => ?_⟩
  --> b : ℕ  ⊢ Bd 1 1 (fun s => (con (E Y 1) ⋆ G.T.H ⋆ con (E Y 1)) (List.ofFn s)) ((coeff b) hH)
  obtain ⟨_, _, _, _, _, _, K, L, R, e, f⟩ := G.mix b ⟨.one, .one⟩ (d := Lc.uu 4 4) (v := coeff 0 (gap 4)) ⟨S.eu ≋[E_tr], S.tr.eu.flip ≋[]⟩
    ⟨(((G.sh.aL 1).1 0).comp fun _ => default).any.congr (by simp [aL, Matrix.mul_assoc]), (((G.sh.aR 1).1 0).comp fun _ => default).any.congr (by simp [aR, Matrix.mul_assoc])⟩
  --> w✝⁵ w✝⁴ w✝³ : (Fin b → α) → Mat Y Y;  w✝² w✝¹ w✝ : Jet;  K : ∀ (p : Fin 3), Bd p p w✝⁵ w✝²
  --> L : Bd 0 1 w✝⁴ w✝¹;  R : Bd 1 2 w✝³ w✝
  --> e : wd b (con (1 * E Y 1) ⋆ G.T.H ⋆ con (E Y 1 * 1)) = w✝⁵ + w✝⁴ + w✝³
  --> f : w✝² + w✝¹ + w✝ ≤ slid b 1 (Lc.uu 4 4) ((coeff 0) (gap 4))
  rw [one_mul, mul_one] at e; rw [hH, PowerSeries.coeff_mk]
  --> e : wd b (con (E Y 1) ⋆ G.T.H ⋆ con (E Y 1)) = w✝⁵ + w✝⁴ + w✝³
  --> ⊢ Bd 1 1 (fun s => (con (E Y 1) ⋆ G.T.H ⋆ con (E Y 1)) (List.ofFn s)) (slid b 1 (Lc.uu 4 4) ((coeff 0) (gap 4)))
  exact (((K 1).add (L.mono 1 1)).add (R.mono 1 1)).congr (congrFun e) f
theorem xa : SBd 0 0 (G.T.aL ⋆ chain S.F ⋆ con (Wi X (pw ow))) xa := (G.sh.aL 1).unl.any.mul G.xv ≋[aL, rule G.ee]
theorem ι : SBd (α := α) 0 2 (con (W X (pw ow) * G.T.ι * W X (pw ow))) ⌜sw 0⌝ :=
  S.cst (((G.sg odd.2.2).1 0).comp (fun _ : Unit => default) ≋[List.ofFn_zero, cau_nil, con_nil, σ, Side.ι, Pi.sub_apply, chain_eq, probe_eq])
theorem h1 : SBd 0 1 (con (W X (pw ow) * S.K * S.Vs) ⋆ G.T.H) (Lc.gl ow + ⌜sw 0⌝ * Lc.zl * ⌜Lc.uu 0 0⌝) :=
  (SBd.unr (M := con (probe S.C ow) ⋆ G.T.gL) (c := Lc.gl ow) (G.gl odd.2.2 ≋[])).sub ((G.ι.mul G.tr.zl.rev).mul (S.tr.u1 (p := 0)).rev).any ≋[gL, H, Side.ι, probe_eq]
theorem h2 : SBd 0 2 (con (W X (pw ow) * S.K * S.Vs) ⋆ G.T.H ⋆ con (S.V * S.K * W X (pw ow))) (Lc.tch 2 ow ow + Lc.rst ow ow + ⌜sw 0⌝ * Lc.zl * ⌜(Lc.uu 0 0 ^ 2 + 1) * up⌝) := by
  have w {p} : SBd p p _ ⌜up⌝ := S.cst (S.op_W (pw ow)).1
  --> w : ∀ {p : Fin 3}, SBd p p (con (W X (pw ow))) (PowerSeries.C up)
  exact (((G.sg odd.2.2).sub ((w.mul G.zl).mul G.ι)).sub ((((G.ι.mul G.tr.zl.rev).mul (S.tr.u1 (p := 0)).rev).mul S.u1).mul w)).congr (by lring [σ, H, Side.ι, probe_eq])

variable (n : nq ≠ 0)
include hA n

theorem ax : ∃ c, SBd 0 2 G.T.Ax c ∧ coeff nq c = axf := by
  have h (p) : SBd p p G.T.Ax (gap 2) := (G.sh.ax 1 1 p).unr.unl
  refine ⟨_, ((S.cst (A := 1 - G.T.U * G.e * G.T.Us) (bd₀_fro.2 le_rfl)).add ((S.cst (A := 1 - G.T.U * G.e * G.T.Us)
    ((((h 0).1 0).comp fun _ => default).congr (by simp [Ax, exc]) le_rfl)).mul (hA.lin.mul (h 2)))).congr ((exc_left ..).symm.trans (by sring [Ax])) rfl, ?_⟩
  --> ⊢ (coeff nq) (PowerSeries.C (Jet.nrm fun i => (1 - G.T.U * G.e * G.T.Us) i.1 i.2) + PowerSeries.C ((coeff 0) (gap 2)) * (PowerSeries.C (j3 (lc_nrm 7 4)) * PowerSeries.X * gap 2)) = axf
  rw [map_add, PowerSeries.coeff_C, if_neg n, axf, RingHom.map_mul]; /-> ⊢ 0 + (coeff nq) (PowerSeries.C ((coeff 0) (gap 2)) * …) = (coeff nq) (PowerSeries.C ((coeff 0) (gap 2)) * PowerSeries.C (j3 (lc_nrm 7 4)) * gap 2 * PowerSeries.X) -/ ring_nf

theorem cm : Bd 0 2 (wd nq (chain S.A)) cm := by
  obtain ⟨c, h, e⟩ := G.ax hA n
  --> c : Maj;  h : SBd 0 2 G.T.Ax c;  e : (coeff nq) c = axf
  have k : G.T.aL ⋆ con G.T.Us ⋆ G.T.Ax = -G.T.aL ⋆ con G.T.ι ⋆ G.T.aR := by rw [Ax, ← exc_left]; /-> ⊢ G.T.aL ⋆ con G.T.Us ⋆ (con (1 - G.T.U * G.T.e * G.T.Us) ⋆ (con 1 + lin G.T.A ⋆ exc G.T.A (G.T.U * G.T.e * G.T.Us))) = -G.T.aL ⋆ con G.T.ι ⋆ G.T.aR -/ sring [aL, aR, Ax, Side.ι, rule G.ee]
  have a : SBd 0 2 (G.T.aL ⋆ (G.T.σ - con G.T.ι) ⋆ con G.e) Lc.as := .unl (G.as ≋[])
  refine (((h.add (((G.xa.mul (S.op_W (pw ow)).1.con).add a.any).mul (G.sh.aR 1).unr)).congr ?_ rfl).1 nq).le (by rw [map_add, e]; /-> ⊢ axf + (coeff nq) ((Lc.xa * PowerSeries.C (Jet.ofReal (ra (pw ow) 0)) + Lc.as) * gap (3 + ↑1)) ≤ Lc.cm -/ rfl)
  --> ⊢ chain S.A = G.T.Ax + (G.T.aL ⋆ chain S.F ⋆ con (Wi X (pw ow)) ⋆ con (W X (pw ow)) + G.T.aL ⋆ (G.T.σ - con G.T.ι) ⋆ con G.e) ⋆ { F := S.F, A := S.A, U := S.V * S.K, Us := S.K * S.Vs, e := G.e, ee := ⋯ }.aR
  have l : con G.e ⋆ G.T.aR = G.T.aR := by sring [aR, rule G.ee]
  linear_combination (norm := lring [σ, l]) G.T.A_left + congr(G.T.aL ⋆ con G.T.Us ⋆ $G.T.A_right) + k

theorem aha : ∃ c, Bd 0 2 (fun s : (_ × _) × _ => wd nq (chain S.A) s.1.1 * wd (3 * nq) G.T.H s.1.2 * wd nq (chain S.A) s.2) c ∧
    c * Lc.cm + coeff nq Lc.zl * sw (3 * nq) * coeff nq Lc.zl * Lc.fF nq = g6 := by
  have y {S : Sys α X Y} (G : S.Gap) (hA : Bd 0 2 S.A (j3 (lc_nrm 7 4))) : ∃ c, SBd 0 1 (chain S.A - G.T.aL ⋆ chain S.F ⋆ con G.T.Us) c ∧ coeff nq c = cy :=
    let ⟨c, h, e⟩ := G.ax hA n; ⟨_, (h.any.add G.ag.unr.unl).congr (by linear_combination (norm := sring [gL]) G.T.A_left) rfl, by rw [map_add, e]; /-> G✝ : S✝.Gap;  hA✝ : Bd 0 2 S✝.A (j3 (lc_nrm 7 4));  c : Maj;  h : SBd 0 2 G.T.Ax c;  e : (coeff nq) c = axf  ⊢ axf + (coeff nq) (az 1 * Lc.gl pv) = cy -/ rfl⟩
  obtain ⟨_, a, e⟩ := y G hA; obtain ⟨_, b, f⟩ := y G.tr hA.tr
  --> w✝¹ : Maj;  a : SBd 0 1 (chain S.A - G.T.aL ⋆ chain S.F ⋆ con G.T.Us) w✝¹;  e : (coeff nq) w✝¹ = cy
  --> w✝ : Maj;  b : SBd 0 1 (chain S.tr.A - G.tr.T.aL ⋆ chain S.tr.F ⋆ con G.tr.T.Us) w✝
  --> f : (coeff nq) w✝ = cy
  have x := G.xa.1 nq; have z := G.tr.xa.rev.1 nq; replace a := a.1 nq; replace b := b.rev.1 nq
  --> x : Bd 0 0 (fun s => (G.T.aL ⋆ chain S.F ⋆ con (Wi X (pw ow))) (List.ofFn s)) ((coeff nq) Lc.xa)
  --> z : Bd (Fin.rev 0) (Fin.rev 0) (fun s => rev (G.tr.T.aL ⋆ chain S.tr.F ⋆ con (Wi X (pw ow))) (List.ofFn s)) ((coeff nq) Lc.xa)
  --> a : Bd 0 1 (fun s => (chain S.A - G.T.aL ⋆ chain S.F ⋆ con G.T.Us) (List.ofFn s)) ((coeff nq) w✝¹)
  --> b : Bd (Fin.rev 1) (Fin.rev 0) (fun s => rev … (List.ofFn s)) ((coeff nq) w✝)
  have h : SBd 1 2 (G.T.H ⋆ con (S.V * S.K * W X (pw ow))) _ := G.tr.h1.rev.congr (by lring [H]) rfl
  --> h : SBd 1 2 (G.T.H ⋆ con (S.V * S.K * W X (pw ow))) (Lc.gl ow + PowerSeries.C (sw 0) * Lc.zl * PowerSeries.C (Lc.uu 0 0))
  refine ⟨_, ((((x.prod (G.h2.1 (3 * nq))).add (a.prod (h.1 _))).prod z).add (((x.prod (G.h1.1 _)).add (a.prod (G.h0.1 _))).prod b)).congr (fun _ => ?_) le_rfl, ?_⟩
  --> x✝ : ((Fin nq → α) × (Fin (3 * nq) → α)) × (Fin nq → α)  ⊢ (long)
  · simp only [rev_sub, rev_cau, rev_con, rev_chain, con_cau, cau_con, Pi.sub_apply, wd]; lring []
  rw [e, f, g6, dz, cx, sw.eq_1 (3 * nq)]; simp only [map_add (coeff _), coeff_pre]; ring

omit hA n in theorem fsf : Bd 0 2 (fun s : (_ × _) × _ => wd nq (chain S.F) s.1.1 * wd (3 * nq) G.T.σ s.1.2 * wd nq (chain S.F) s.2) (coeff nq Lc.zl * sw (3 * nq) * coeff nq Lc.zl) :=
  have : SBd 2 2 (con (Wi X (pw ow)) ⋆ chain S.F) Lc.zl := G.tr.zl.rev ≋[]
  (((G.zl.1 _).prod ((G.sg odd.2.2).1 _)).prod (this.1 _)).congr (by simp [probe_eq, mul_assoc, WW])

end Gap
end
end Lc.Sys
end

section -- Lc.Zip
/-! `Frame.zip`, with a separate bound for `H` at each depth. -/
namespace Ch
noncomputable section
open Finset Matrix
open scoped Kronecker

variable {α σ τ X Y Z W X' Y' Z' W' : Type} [Fintype Z'] [Fintype W'] [Fintype α] [Fintype σ] [Fintype τ] [Fintype X] [Fintype Y] [Fintype Z] [Fintype W] [Fintype X'] [Fintype Y']
  [Met α] [Met σ] [Met τ] [DecidableEq α] [DecidableEq τ] [DecidableEq Z] [DecidableEq W] {c d κ : Jet} {B : Ten σ τ} {M : σ → Mat X Y} {N : σ → Mat Z W} {a b : ℕ}

omit [DecidableEq τ] [DecidableEq Z] [DecidableEq W] in
theorem Mix.glue₂ (k : Mix M c) (l : Mix N d) (h : Across B κ) : Op (Ch.glue (lift B M) (low (low N))) (κ * c * d) := by
  obtain ⟨_, _, _, _, _, _, K, L, R, rfl, e⟩ := k; obtain ⟨_, _, _, _, _, _, k, l, r, rfl, f⟩ := l
  --> K : ∀ (p : Fin 3), Bd p p w✝¹¹ w✝⁸;  L : Bd 0 1 w✝¹⁰ w✝⁷;  R : Bd 1 2 w✝⁹ w✝⁶
  --> e : w✝⁸ + w✝⁷ + w✝⁶ ≤ c;  k : ∀ (p : Fin 3), Bd p p w✝⁵ w✝²;  l : Bd 0 1 w✝⁴ w✝¹;  r : Bd 1 2 w✝³ w✝
  --> f : w✝² + w✝¹ + w✝ ≤ d
  --> ⊢ Op (Ch.glue (lift B (w✝¹¹ + w✝¹⁰ + w✝⁹)) (low (low (w✝⁵ + w✝⁴ + w✝³)))) (κ * c * d)
  have b {M : σ → Mat X Y} {N : σ → Mat Z W} {c d} (i : Bd 0 0 M c) (j : Bd 0 0 N d) := glue_tr (glue_le h.2 i.tr j.low.low.tr)
  --> b : ∀ {M : σ → Mat X Y} {N : σ → Mat Z W} {c d : Jet}, Bd 0 0 M c → Bd 0 0 N d → Op (Ch.glue (lift B M) (low (low N))) (κ * c * d)
  refine (((((glue_le h.1 ((K 2).add (R.mono 2 2)) ((k 2).add (r.mono 2 2)).low.low).add (b (L.mono 0 0) ((k 0).add (l.mono 0 0)))).add (b (K 0) (l.mono 0 0))).add
    (glue_four h L r.low.low)).add (glue_tr (glue_four h.symm R.tr l.low.low.tr))).congr (fun _ => ?_) ?_
  --> x✝ : Unit
  --> ⊢ Ch.glue (lift B (w✝¹¹ + w✝¹⁰ + w✝⁹)) (low (low (w✝⁵ + w✝⁴ + w✝³))) = Ch.glue (lift B fun s => w✝¹¹ s + w✝⁹ s) (low (low fun s => w✝⁵ s + w✝³ s)) + Ch.glue (lift B w✝¹⁰) (low (low fun s => w✝⁵ s + w✝⁴ s)) + Ch.glue (lift B w✝¹¹) (low (low w✝⁴)) + Ch.glue (lift B w✝¹⁰) (low (low w✝³)) + Ch.glue (lift B w✝⁹) (low (low w✝⁴))
  · ext : 1; simp [Ch.glue, lift, low, Matrix.sum_apply, add_mul, mul_add, sum_add_distrib]; /-> i✝ : (X × τ) × W;  j✝ : (Y × τ) × Z  ⊢ (long) -/ ring
  --> ⊢ κ * (w✝⁸ + w✝⁶) * (w✝² + w✝) + κ * w✝⁷ * (w✝² + w✝¹) + κ * w✝⁸ * w✝¹ + κ * w✝⁷ * w✝ + κ * w✝⁶ * w✝¹ ≤ κ * c * d
  have i := add_nonneg (add_nonneg (K 0).nonneg L.nonneg) R.nonneg; have := h.1.nonneg
  --> i : 0 ≤ w✝⁸ + w✝⁷ + w✝⁶;  this : 0 ≤ κ
  grw [mul_assoc κ c, ← mul_le_mul e f (add_nonneg (add_nonneg (k 0).nonneg l.nonneg) r.nonneg) (i.trans e)]; /-> ⊢ … ≤ κ * ((w✝⁸ + w✝⁷ + w✝⁶) * (w✝² + w✝¹ + w✝)) -/ exact le_of_eq (by ring)

namespace Frame
variable [DecidableEq X] (S : Frame α X) {ℓ ℓ' o : Mat X X}
def slid (ℓ ℓ' : Mat X X) (P : Mat Y X) (Q : Mat X Y) (w) := (P * S.Ci * ℓ') ⊗ₖ (1 : Mat α α) * S.Hℓ ℓ a w * (ℓ' * S.Ci * Q) ⊗ₖ (1 : Mat α α)
def Deep (ℓ' o : Mat X X) (u v : ℕ → Jet) (P : Mat Y X) (Q : Mat X Y) (i : ℕ) : Prop := ∀ n, S.Chains ℓ' P Q n (u (n + i)) ∧ S.Chains o P Q n (v (n + i))

variable {S} {P : Mat Y X} {Q : Mat X Y} {N : (Fin a → α) → Mat Z W} {x : Mat X W} {y : Mat Z X} {u v : ℕ → Jet} {h : ℕ → ℕ → Jet}
variable (hℓ : ℓ' * ℓ = 1)
include hℓ

theorem zip_half (h0 : Op (S.zipped a 0 (ℓ * S.C) (S.C * ℓ) N x y) κ) (hu : S.Deep ℓ' o u v P Q 0)
    (hH : ∀ i m, m + i + 1 = b → ∀ {Y} [Fintype Y] {P : Mat Y X} {Q}, S.Deep ℓ' o u v P Q i → Op (glue (lift (blk S.T a m) (S.slid ℓ ℓ' P Q)) N) (h i m)) :
    Op (S.zipped a b P Q N x y) (u b ^ 2 * κ + ∑ i ∈ range b, h i (b - (i + 1))) := by
  induction b generalizing Y u v h
  --> hH : ∀ (i m : ℕ), m + i + 1 = 0 → …
  --> ⊢ Op (S.zipped a 0 P Q N x y) (u 0 ^ 2 * κ + ∑ i ∈ range 0, h i (0 - (i + 1)))
  · exact zip_side (h := 0) hℓ h0 nofun fun i _ => (hu i).1
  --> a✝ : ∀ {Y : Type} [inst : Fintype Y] {P : Mat Y X} {Q : Mat X Y} {u v : ℕ → Jet} {h : ℕ → ℕ → Jet}, S.Deep ℓ' o u v P Q 0 → (∀ (i m : ℕ), m + i + 1 = n✝ → ∀ {Y : Type} [inst : Fintype Y] {P : Mat Y X} {Q : Mat X Y}, S.Deep ℓ' o u v P Q i → Op (glue (lift (blk S.T a m) (S.slid ℓ ℓ' P Q)) N) (h i m)) → Op (S.zipped a n✝ P Q N x y) (u n✝ ^ 2 * κ + ∑ i ∈ range n✝, h i (n✝ - (i + 1)))
  --> hH : ∀ (i m : ℕ), m + i + 1 = n✝ + 1 → …
  --> ⊢ Op (S.zipped a (n✝ + 1) P Q N x y) (u (n✝ + 1) ^ 2 * κ + ∑ i ∈ range (n✝ + 1), h i (n✝ + 1 - (i + 1)))
  rename_i b ih _
  --> ih : ∀ {Y : Type} [inst : Fintype Y] {P : Mat Y X} {Q : Mat X Y} {u v : ℕ → Jet} {h : ℕ → ℕ → Jet}, S.Deep ℓ' o u v P Q 0 → (∀ (i m : ℕ), m + i + 1 = b → ∀ {Y : Type} [inst : Fintype Y] {P : Mat Y X} {Q : Mat X Y}, S.Deep ℓ' o u v P Q i → Op (glue (lift (blk S.T a m) (S.slid ℓ ℓ' P Q)) N) (h i m)) → Op (S.zipped a b P Q N x y) (u b ^ 2 * κ + ∑ i ∈ range b, h i (b - (i + 1)))
  --> hH : ∀ (i m : ℕ), m + i + 1 = b + 1 → …
  --> ⊢ Op (S.zipped a (b + 1) P Q N x y) (u (b + 1) ^ 2 * κ + ∑ i ∈ range (b + 1), h i (b + 1 - (i + 1)))
  have := ih (u := (u <| · + 1)) (v := (v <| · + 1)) (h := (h <| · + 1)) (fun n => (hu (n + 1)).imp .succ .succ) fun i m _ => hH (i + 1) m (by omega)
  --> this : Op (S.zipped a b (hd fun x => P * S.F x) (tl fun x => S.F x * Q) N x y) (u (b + 1) ^ 2 * κ + ∑ i ∈ range b, h (i + 1) (b - (i + 1)))
  exact (zip_step hℓ).2 (((hH 0 b rfl hu).add this).le (le_of_eq (by simp [sum_range_succ']; /-> ⊢ h 0 b + (u (b + 1) ^ 2 * κ + ∑ i ∈ range b, h (i + 1) (b - (i + 1))) = u (b + 1) ^ 2 * κ + (∑ i ∈ range b, h (i + 1) (b - (i + 1)) + h 0 b) -/ ring)))

theorem zip₂ {ν ε₀ ε₁ : Jet} {h : ℕ → ℕ → ℕ → Jet} (h1 : Op ℓ' 1) (h2 : Op ℓ d) (e0 : Op (S.R ℓ ν a 0) ε₀) (e1 : Op (S.R ℓ ν a 1) ε₁) (hu : S.Deep ℓ' o u v S.C S.C 0)
    (hH : ∀ i j, ∀ m < b, ∀ {Y Z} [Fintype Y] [Fintype Z] {P : Mat Y X} {P' : Mat Z X} {Q Q'}, S.Deep ℓ' o u v P Q i → S.Deep ℓ' o u v P' Q' j →
      Op (glue (lift (blk S.T a m) (S.slid ℓ ℓ' P' Q')) (low (low (S.slid ℓ ℓ' P Q)))) (h i j m)) :
    Op (S.E b ^ a - vecMulVec (ν • S.v b) (S.u b)) (u b ^ 2 * ε₀ + ∑ i ∈ range b,
      (u (b - (i + 1)) ^ 2 * (u i ^ 2 * (ε₁ + (d * u 1) ^ 2 * ε₀)) + ∑ j ∈ range (b - (i + 1)), h i j (b - (i + 1) - (j + 1)))) := by
  have hℓ' := mul_eq_one_comm.1 hℓ
  --> hℓ' : ℓ * ℓ' = 1
  have e (ℓ b) : S.R ℓ ν a b = S.zipped a b (ℓ * S.C) (S.C * ℓ) (ℓ * S.Fn a · * ℓ) (ν • S.C * ℓ) (ℓ * S.π * S.C) := by
    convert (strip_mul (B := blk S.T a b) (M := S.Fn a) (N := S.Fn a) (x := (S.C * S.Fn b · * ν • S.C)) (y := (S.π * S.C * S.Fn b · * S.C)) ℓ ℓ ℓ ℓ).symm
    --> ⊢ S.R ℓ ν a b = (ends (Fin b → α) ℓ ℓ * strip (blk S.T a b) (S.Fn a) (S.Fn a) (fun x => S.C * S.Fn b x * ν • S.C) fun x => S.π * S.C * S.Fn b x * S.C) * ends (Fin b → α) ℓ ℓ
    · rw [R, E_pow]; congr; ext : 1; simp [Frame.v, cvec, hd, low, mul_left_comm]
    --> ⊢ … = strip (blk S.T a b) (fun x => ℓ * S.Fn a x * ℓ) (fun x => ℓ * S.Fn a x * ℓ) (fun x => ℓ * (S.C * S.Fn b x * ν • S.C) * ℓ) fun x => ℓ * (S.π * S.C * S.Fn b x * S.C) * ℓ
    ssimp [zipped, rule S.inv, rule S.inv']
  rw [e] at e0 e1
  --> e0 : Op (S.zipped a 0 (ℓ * S.C) (S.C * ℓ) (fun x => ℓ * S.Fn a x * ℓ) (ν • S.C * ℓ) (ℓ * S.π * S.C)) ε₀
  --> e1 : Op (S.zipped a 1 (ℓ * S.C) (S.C * ℓ) (fun x => ℓ * S.Fn a x * ℓ) (ν • S.C * ℓ) (ℓ * S.π * S.C)) ε₁
  have e2 := zip_side (b := 0) (h := 0) (u := fun _ => d * u 1) hℓ e0 nofun fun | 0, _ => Chains.succ (P := ℓ * S.C) (Q := S.C * ℓ) <|
    have k := (hu 1).1; ⟨(h2.cmul k.1).congr (by simp [mul_assoc]), (k.2.mulc h2.op).congr (by simp [mul_assoc])⟩
  --> e2 : Op (S.zipped a 0 (hd fun x => ℓ * S.C * S.F x) (tl fun x => S.F x * (S.C * ℓ)) (fun x => ℓ * S.Fn a x * ℓ) (ν • S.C * ℓ) (ℓ * S.π * S.C)) ((d * u 1) ^ 2 * ε₀ + ∑ i ∈ range 0, (d * u 1) ^ 2 * 0 (0 - (i + 1)))
  have e3 := ((zip_step hℓ).1 e1).sub e2
  rw [add_sub_cancel_right, ← strip_zero (y := 0)] at e3
  --> e3 : Bd 0 0 (fun s => strip (blk S.T a 0) (fun x => kroneckerMap (fun x1 x2 => x1 * x2) (ℓ * S.C * S.Ci * ℓ') 1 * S.Hℓ ℓ a x * kroneckerMap (fun x1 x2 => x1 * x2) (ℓ' * S.Ci * (S.C * ℓ)) 1) (fun x => ℓ * S.Fn a x * ℓ) (fun x => 0) 0) (ε₁ + ((d * u 1) ^ 2 * ε₀ + ∑ i ∈ range 0, (d * u 1) ^ 2 * 0 (0 - (i + 1))))
  have t {m X Y} [Fintype X] [Fintype Y] {M : _ → Mat X X} {N : _ → Mat Y Y} {c} := glue_turn (M := M) (N := N) (c := c) (S.rot.blk a m) (S.rot.blk m a)
  --> t : ∀ {m : ℕ} {X_1 Y : Type} [inst : Fintype X_1] [inst_1 : Fintype Y] {M : (Fin a → α) → Mat X_1 X_1} {N : (Fin a → α) → Mat Y Y} {c : Jet}, Op (glue (lift (blk S.T a m) N) (low (low M))) c → Op (glue (lift (blk S.T a m) M) N) c
  have : S.E b ^ a - vecMulVec (ν • S.v b) (S.u b) = S.zipped a b S.C S.C (S.Fn a) (ν • S.C) (S.π * S.C) := by simpa [R, ends] using e 1 b
  rw [this]
  --> ⊢ Op (S.zipped a b S.C S.C (S.Fn a) (ν • S.C) (S.π * S.C)) …
  refine zip_half (h := fun i m => u m ^ 2 * (u i ^ 2 * _) + ∑ j ∈ range m, h i j (m - (j + 1))) hℓ ?_ hu fun i m hm Y _ P Q k => t ?_
  --> ⊢ Op (S.zipped a 0 (ℓ * S.C) (S.C * ℓ) (S.Fn a) (ν • S.C) (S.π * S.C)) ε₀
  · simpa [zipped, mul_assoc, rule hℓ, hℓ'] using e0.slide ⟨.one, .one⟩ ⟨h1, h1⟩
  --> i m : ℕ;  hm : m + i + 1 = b;  Y : Type;  x✝ : Fintype Y;  P : Mat Y X;  Q : Mat X Y
  --> k : S.Deep ℓ' o u v P Q i
  --> ⊢ Op (glue (lift (blk S.T a m) (S.Fn a)) (low (low (S.slid ℓ ℓ' P Q)))) (u m ^ 2 * … + ∑ j ∈ range m, h i j (m - (j + 1)))
  have := Classical.decEq Y; have z := (k 0).1.zero
  --> this : DecidableEq Y;  z : Op (P * S.Ci * ℓ') (u (0 + i)) ∧ Op (ℓ' * S.Ci * Q) (u (0 + i))
  replace e3 := e3.slide ⟨z.1.kron₀ (.one (X := α)), z.2.kron₀ (.one (X := α))⟩ ⟨.one, .one⟩
  --> e3 : Op (strip (blk S.T a 0) (fun x => kroneckerMap (fun x1 x2 => x1 * x2) (P * S.Ci * ℓ') 1 * (… * …) * kroneckerMap (fun x1 x2 => x1 * x2) (ℓ' * S.Ci * Q) 1) (fun x => 1 * (ℓ * S.Fn a x * ℓ) * 1) (fun x => kroneckerMap (fun x1 x2 => x1 * x2) (P * S.Ci * ℓ') 1 * 0 * 1) fun x => 1 * 0 x * kroneckerMap (fun x1 x2 => x1 * x2) (ℓ' * S.Ci * Q) 1) ((u (0 + i) * 1) ^ 2 * 1 ^ 2 * …)
  refine (zip_half (x := 0) (y := 0) hℓ ?_ hu fun j n _ _ _ _ _ => hH i j n (by omega) k).congr (by simp [zipped, S.inv, S.inv']) le_rfl
  --> ⊢ Op (S.zipped a 0 (ℓ * S.C) (S.C * ℓ) (low (low (S.slid ℓ ℓ' P Q))) 0 0) (u i ^ 2 * (ε₁ + (d * u 1) ^ 2 * ε₀))
  simp only [zipped, Matrix.mul_zero, strip_zero]
  --> ⊢ Op (glue (lift (blk S.T a 0) fun x => ℓ * S.C * S.Ci * S.Fn a x * (S.Ci * (S.C * ℓ))) (low (low (S.slid ℓ ℓ' P Q)))) …
  exact t <| t <| t (by simpa [mul_assoc, rule hℓ, hℓ', rule S.inv, rule S.inv'] using! e3)

end Frame
end
end Ch
end

section -- Lc.Wide
/-! Wide strips, and the ring. -/
namespace Lc
noncomputable section
open Ch Finset Matrix Numerics
open Jet (nrm)
open PowerSeries (coeff)
open scoped Kronecker
set_option maxHeartbeats 400000

variable {α σ τ X : Type} [Fintype α] [Fintype σ] [Fintype τ] [Fintype X] {c d κ ν : Jet}

theorem glue_fro [Met σ] {B : Ten σ τ} {M N : σ → Mat X X} (h : Bd₀ 0 2 (across B) κ) (k : Bd 0 2 M c) (l : Bd 0 2 N d) : Bd₀ 0 2 (glue (lift B M) N) (d * (c * κ)) := by
  have e {M : σ → Mat X X} {c} (k : Bd 0 2 M c) : Op _ c := (Bd.of_nrm (bd_fro.1 k) fun (_ : Unit) i s => (s, i)).any
  --> e : ∀ {M : σ → Mat X X} {c : Jet}, Bd 0 2 M c → Op (of fun x y => M (y, x).1 (y, x).2.1 (y, x).2.2) c
  exact bd₀_fro.2 <| (e l.low).app ((e k).app (bd₀_fro.1 h) ((), ·) (fun s (i : _ × _) => (i.1, i.2, s)) fun _ => rfl)
    (fun i => ((), (i.2.2, i.1.2), i.1.1, i.2.1)) (fun s i => ((i.1.1, i.2.1), (s, i.2.2), i.1.2)) fun _ => by sums [glue, lift, across]

theorem cut_word (α : Type) {n} (a b) (h : n = a + b) : ∃ (f : _ → Fin a → α) (g : _ → Fin b → α),
    (∀ s t, f s = f t → g s = g t → s = t) ∧ ∀ w : Fin n → α, List.ofFn w = .ofFn (f w) ++ .ofFn (g w) := by
  subst h; /-> ⊢ ∃ f g, (∀ (s t : Fin (a + b) → α), f s = f t → g s = g t → s = t) ∧ ∀ (w : Fin (a + b) → α), … -/ exact ⟨_, _, fun _ _ h k => (Fin.appendEquiv a b).symm.injective (Prod.ext h k), fun _ => List.ofFn_add⟩

variable [DecidableEq X] [Met α]

theorem abs_par (s : α) : |par s * c| = |c| := by obtain h | h := sg_eq s <;> obtain k | k := sg_eq (cj s) <;> simp [par, h, k]

theorem ring3 {F : α → Mat X X} {π n} {N : τ → Mat X X} (e : Ev π π F) (p : Op π 1)
    (h : Bd 0 2 (fun s : (_ × _) × _ => wd n (chain F) s.1.1 * N s.1.2 * wd n (chain F) s.2) c) (k : Bd 0 2 (wd n (chain F)) d)
    (f : σ → τ) (g : σ → _) (i : ∀ s t, f s = f t → g s = g t → s = t) :
    nrm (fun s => (π * wd (3 * n) (chain F) (g s) * N (f s)).trace) ≤ c * d ∧ nrm (fun s => (π * N (f s) * wd (3 * n) (chain F) (g s)).trace) ≤ c * d := by
  obtain ⟨x, v, a, b⟩ := cut_word α (n := 3 * n) n (n + n) (by omega); obtain ⟨y, z, a', b'⟩ := cut_word α n n rfl
  --> x : (Fin (3 * n) → α) → Fin n → α;  v : (Fin (3 * n) → α) → Fin (n + n) → α
  --> a : ∀ (s t : Fin (3 * n) → α), x s = x t → v s = v t → s = t
  --> b : ∀ (w : Fin (3 * n) → α), List.ofFn w = List.ofFn (x w) ++ List.ofFn (v w)
  --> y z : (Fin (n + n) → α) → Fin n → α;  a' : ∀ (s t : Fin (n + n) → α), y s = y t → z s = z t → s = t
  --> b' : ∀ (w : Fin (n + n) → α), List.ofFn w = List.ofFn (y w) ++ List.ofFn (z w)
  have := h.trace ((p.cmul k).le (one_mul _).le) (fun s => ((z (v (g s)), f s), x (g s))) (y <| v <| g ·) (by grind)
  --> this : (nrm fun s => (wd n (chain F) ((z (v (g s)), f s), x (g s)).1.1 * N ((z (v (g s)), f s), x (g s)).1.2 * wd n (chain F) ((z (v (g s)), f s), x (g s)).2 * (π * wd n (chain F) (y (v (g s))))).trace) ≤ c * d
  refine (and_iff_left_of_imp (le_trans (Jet.nrm_mono fun s => ?_))).2 (le_trans (Jet.nrm_mono fun s => ?_) this)
  --> s : σ
  --> ⊢ |(π * N (f s) * wd (3 * n) (chain F) (g s)).trace| ≤ |(π * wd (3 * n) (chain F) (g s) * N (f s)).trace|
  · rw [trace_mul_cycle, trace_mul_comm, trace_mul_comm (N _), e.chain]; /-> ⊢ |(wd (3 * n) (chain F) (g s) * π * N (f s)).trace| ≤ |(par (g s) • (wd (3 * n) (chain F) (g s) * π) * N (f s)).trace| -/ simp [abs_par]
  --> s : σ
  --> ⊢ |…| ≤ |(wd n (chain F) ((z (v (g s)), f s), x (g s)).1.1 * N ((z (v (g s)), f s), x (g s)).1.2 * wd n (chain F) ((z (v (g s)), f s), x (g s)).2 * (π * wd n (chain F) (y (v (g s))))).trace|
  rw [wd, b, b']; simp only [chain_eq, ← mul_assoc]; rw [e.chain, mul_assoc, trace_mul_comm]; /-> ⊢ |(chain F (List.ofFn (z (v (g s)))) * N (f s) * (par (x (g s)) • (wd n (chain F) (x (g s)) * π) * chain F (List.ofFn (y (v (g s)))))).trace| ≤ |trace (wd n (chain F) (z (v (g s))) * N (f s) * wd n (chain F) (x (g s)) * π * wd n (chain F) (y (v (g s))))| -/ simp [abs_par, mul_assoc]

variable [DecidableEq α] [Pro α]

structure Blocks (T : Ten α α) (a b : ℕ) : Prop where
  four : Op (across (damp ths ths (blk T a b))) (kap a b)
  two : Across (damp ths 1 (blk T a b)) (j3 (lc_blk 1 a b))
  frob : 0 < a ∧ 0 < b → Bd₀ 0 2 (across (damp ths 1 (blk T a b))) (j3 (lc_blk 2 a b))

namespace Hyp
variable [Pro X] {S : Frame α X} {J : Mat X X} (H : Hyp S J) {a b : ℕ}
include H

theorem vecs [Met σ] {M : σ → Mat X X} (h : Bd 0 2 M c) : nrm (cvec M) ≤ c ∧ nrm (rvec (S.π * M ·)) ≤ c :=
  ⟨(Bd.hd (σ := Unit) (M := fun _ => M) (h.comp Prod.snd)).fro ((), ·), (((H.op_par α).1.cmul h).le (one_mul _).le).fro fun i : (X × _) × X => (i.1.2, i.2, i.1.1)⟩

variable [ok : Ok]

theorem res (h : Bd 0 2 (wd b H.sys.Rs) c) : nrm (S.E b *ᵥ S.v b - S.v b) ≤ c ∧ nrm (S.u b ᵥ* S.E b - S.u b) ≤ c := by
  convert H.vecs (M := fun w => S.Vs * S.An b w * S.V - S.C * S.Fn b w * S.C) (.undamp (h.congr fun _ => ?_) one_le_ths) using 3
  --> ⊢ S.E b *ᵥ S.v b - S.v b = cvec fun w => S.Vs * S.An b w * S.V - S.C * S.Fn b w * S.C
  · ext : 1; rw [S.E_v]; /-> x✝ : (X × (Fin b → α)) × X  ⊢ ((cvec fun x => S.Vs * S.An b x * S.V) - S.v b) x✝ = cvec (fun w => …) x✝ -/ simp [Frame.v, cvec, hd, low, mul_sub]
  --> ⊢ S.u b ᵥ* S.E b - S.u b = rvec fun x => S.π * (S.Vs * S.An b x * S.V - S.C * S.Fn b x * S.C)
  · rw [S.u_E, Frame.u]; ssimp []; /-> ⊢ ((rvec fun x => S.π * (S.Vs * (S.An b x * S.V))) - rvec fun x => S.π * (S.C * (S.Fn b x * S.C))) = rvec fun x => S.π * (S.Vs * (S.An b x * S.V)) - S.π * (S.C * (S.Fn b x * S.C)) -/ rfl
  --> x✝ : Fin b → α
  --> ⊢ sc ths (fun w => S.Vs * S.An b w * S.V - S.C * S.Fn b w * S.C) x✝ = wd b H.sys.Rs x✝
  simp [wd, Sys.Rs, chain_sc, sc, ths, smul_sub]

theorem E1 : E (X × α) 1 = W X 4 ⊗ₖ 1 := by
  simp [E, W, Wi, ← diagonal_one, diagonal_kronecker_diagonal, ← map_mul, wt, H.dgX]; /-> ⊢ ∀ (a : X) (b : α), Jet.ofReal (ap_theta ^ dg (a, b) * lc_pw (lc_k 4 (min (no (a, b)) lc_nx) (min (dg (a, b)) lc_nd)) * (ap_theta ^ dg (a, b))⁻¹) = Jet.ofReal (lc_pw (lc_k 4 (min (no a) lc_nx) 0)) -/ simp [lc_k, ok.1.1.1.2, no, θ_pos.ne', mul_right_comm]
theorem gap (h : Gaps S ν) : Nonempty H.sys.Gap := let ⟨e, h, k⟩ := h.short; ⟨e, h, by convert! k using 2 with i; fin_cases i; /-> ⊢ E (X × α) ↑((fun i => i) ⟨0, ⋯⟩) = ![Wi (X × α) 1, kroneckerMap (fun x1 x2 => x1 * x2) (W X 4) 1] ((fun i => i) ⟨0, ⋯⟩) -/ exacts [rfl, H.E1]⟩

theorem given (M : Mid) (e : S.Z 0 0 * ν = 1) (h : Ch.Ab ν nu) : Given S ν :=
  ⟨e, h.1.trans M.1, fun b h => H.res ((H.sys.small b h).le (M.2.1.trans' (by interval_cases b <;> simp [Lc.res]))), H.sys.u0.le M.2.2.1, H.sys.tr.u0.flip.congr (by simp [Frame.Us]) M.2.2.1⟩

theorem both {i o} (h : Bd 0 0 (S.C * wd i (chain H.sys.F) · * (S.Ci * o)) c) (k : Bd 0 0 (S.Cᵀ * wd i (chain H.sys.tr.F) · * (S.Ciᵀ * oᵀ)) c) : S.Chains o S.C S.C i c :=
  ⟨.undamp (h.congr (by simp [wd, chain_sc, sc, ths])) one_le_ths, Bd.tr (p := 0) (q := 0) (M := fun s => (o * S.Ci * S.Fn i s * S.C)ᵀ) <|
    .undamp (k.comp (· ∘ Fin.rev) Fin.rev_surjective.injective_comp_right |>.congr fun s => by
      --> ⊢ sc ths (fun s => (o * S.Ci * S.Fn i s * S.C)ᵀ) s = S.Cᵀ * wd i (chain H.sys.tr.F) (s ∘ Fin.rev) * (S.Ciᵀ * oᵀ)
      have e : List.ofFn (s ∘ Fin.rev) = (List.ofFn s).reverse := by simp [List.ofFn_eq_map, ← List.map_reverse, List.finRange_reverse]
      rw [wd, e, show chain H.sys.tr.F = _ from (rev_chain H.sys.F).symm]; simp [rev, wd, chain_sc, sc, ths, mul_assoc]) one_le_ths⟩
theorem chains (i) : S.Chains (Wi X 4) S.C S.C i (uo i) := H.both (H.sys.uo i 2 (op_ra · 4)) (by rw [W_tr.2]; /-> ⊢ Bd 0 0 (fun x => S.Cᵀ * wd i (chain H.sys.tr.F) x * (S.Ciᵀ * Wi X 4)) (uo i) -/ exact H.sys.tr.uo i 2 (op_ra · 4))

variable (Z : Size S) (G : H.sys.Gap)

include Z in theorem len (b) : nrm (S.v b) ≤ len b ∧ nrm (S.u b) ≤ len b := by
  simpa [Frame.u, Frame.v, Lc.len, mul_assoc, WW, rule S.inv', ofReal_mul, sq, cF] using H.vecs ((H.chains b).1.mulc ((H.sys.op_W 4).1.mulc (Z.C.any.mulc Z.C)))

include G

theorem eta (o : lc_n 18 % 2 = 1) (g : Gaps S ν) (ha : a ≤ lc_n 14 + 1) (h0 : 0 < a) (B : ∀ m ≤ b, Blocks S.T a m) : Op (S.E b ^ a - vecMulVec (ν • S.v b) (S.u b)) (eta a b) := by
  have l := op_Wi (X := X) (p := 0) 4 (.inr rfl)
  --> l : Bd₀ 0 0 (Wi X 4) 1
  rw [Lc.eta]; split
  --> h✝ : b < 2  ⊢ Op (S.E b ^ a - vecMulVec (ν • S.v b) (S.u b)) (ge b a)
  · have k := (l.kron₀ (.one (X := Fin b → α))).kron₀ l.flip
    --> k : Op (kroneckerMap (fun x1 x2 => x1 * x2) (kroneckerMap (fun x1 x2 => x1 * x2) (Wi X 4) 1) (Wi X 4)ᵀ) (1 * 1 * 1)
    have e : ends (Fin b → α) (W X 4) (W X 4) * ends _ (Wi X 4) (Wi X 4) = 1 := by simp [← mul_kronecker_mul]
    --> e : ends (Fin b → α) (W X 4) (W X 4) * ends (Fin b → α) (Wi X 4) (Wi X 4) = 1
    exact ((k.mulc (g.strip b ‹_› a ha h0)).mulc k).congr (by simp only [Frame.R, mul_assoc, e, rule (mul_eq_one_comm.1 e)]; simp) (by simp [ge])
  --> h✝ : ¬b < 2
  --> ⊢ Op … ((coeff b) (uq * PowerSeries.C (ge 0 a) + (uq2 * PowerSeries.C (ge 1 a + (ra 4 0 • uo 1) ^ 2 * ge 0 a) + cs a * inner a * PowerSeries.X) * PowerSeries.X))
  have M {i Y} [Fintype Y] {P : Mat Y X} {Q} (k : S.Deep (Wi X 4) G.e uo vo P Q i) : Mix (sc ths (S.slid (a := a) (W X 4) (Wi X 4) P Q)) (coeff i (cs a)) := by
    have z := (k 0).1.zero; have y := (k 1).imp (·.succ.zero) (·.succ.zero)
    --> z : Op (P * S.Ci * Wi X 4) (uo (0 + i)) ∧ Op (Wi X 4 * S.Ci * Q) (uo (0 + i))
    --> y : (Op ((hd fun x => P * S.F x) * S.Ci * Wi X 4) (uo (1 + i)) ∧ Op (Wi X 4 * S.Ci * tl fun x => S.F x * Q) (uo (1 + i))) ∧ Op ((hd fun x => P * S.F x) * S.Ci * G.e) (vo (1 + i)) ∧ Op (G.e * S.Ci * tl fun x => S.F x * Q) (vo (1 + i))
    have e : (P * S.Ci * Wi X 4) ⊗ₖ (1 : Mat α α) * E (X × α) 1 * G.T.U = hd (P * S.F ·) * S.Ci ∧ G.T.Us * (E (X × α) 1 * (Wi X 4 * S.Ci * Q) ⊗ₖ (1 : Mat α α)) = S.Ci * tl (S.F · * Q) := by
      simp only [H.E1, ← mul_kronecker_mul, mul_one, sys_V, sys_Vs, sys_K, Frame.V, Frame.Vs, ← Matrix.mul_assoc _ (hd _), Matrix.mul_assoc _ (tl _), ← mul_hd, ← tl_mul]
      --> ⊢ (hd fun x => P * S.Ci * Wi X 4 * W X 4 * (S.C * S.F x)) * S.Ci = (hd fun x => P * S.F x) * S.Ci ∧ (S.Ci * tl fun x => S.F x * S.C * (W X 4 * (Wi X 4 * S.Ci * Q))) = S.Ci * tl fun x => S.F x * Q
      ssimp [WW, rule S.inv, rule S.inv', and_self]
    convert G.mix a ⟨z.1.kron₀ (.one (X := α)), z.2.kron₀ (.one (X := α))⟩ (by rw [e.1, e.2, ← Matrix.mul_assoc]; exact y.1) (by rw [e.1, e.2, ← Matrix.mul_assoc]; exact y.2) using 1
    --> ⊢ sc ths (S.slid (W X 4) (Wi X 4) P Q) = wd a (con (kroneckerMap (fun x1 x2 => x1 * x2) (P * S.Ci * Wi X 4) 1 * E (X × α) 1) ⋆ G.T.H ⋆ con (E (X × α) 1 * kroneckerMap (fun x1 x2 => x1 * x2) (Wi X 4 * S.Ci * Q) 1))
    · ext : 1; /-> x✝ : Fin a → α  ⊢ sc ths (S.slid (W X 4) (Wi X 4) P Q) x✝ = wd a … x✝ -/ simp [sc, wd, H.E1, Frame.slid, Frame.Hℓ, Frame.H, Side.H, Frame.U, Frame.Us, chain_sc, ths, ← smul_sub, Matrix.mul_assoc]
    --> ⊢ (coeff i) (cs a) = slid a (uo (0 + i) * 1) (uo (1 + i)) (vo (1 + i))
    simp [cs, add_comm]
  refine (S.zip₂ (h := fun i j m => j3 (lc_blk 1 a m) * coeff j (cs a) * coeff i (cs a)) (Wi_W 4) l (H.sys.op_W 4).1 (g.strip 0 two_pos a ha h0) (g.strip 1 one_lt_two a ha h0)
    (fun i => ⟨H.chains i, H.both (G.vo i o) (G.tr.vo i o)⟩) (v := vo) fun i j m h _ _ _ _ _ _ _ _ x y => ?_).le ?_
  --> i j m : ℕ;  h : m < b;  x✝⁵ : Fintype x✝⁷;  x✝⁴ : Fintype x✝⁶;  x✝³ : Mat x✝⁷ X;  x✝² : Mat x✝⁶ X
  --> x✝¹ : Mat X x✝⁷;  x✝ : Mat X x✝⁶;  x : S.Deep (Wi X 4) G.e uo vo x✝³ x✝¹ i
  --> y : S.Deep (Wi X 4) G.e uo vo x✝² x✝ j
  --> ⊢ Op (glue (lift (blk S.T a m) (S.slid (W X 4) (Wi X 4) x✝² x✝)) (low (low (S.slid (W X 4) (Wi X 4) x✝³ x✝¹)))) (j3 (lc_blk 1 a m) * (coeff j) (cs a) * (coeff i) (cs a))
  · rw [glue_damp H.leg]; convert (M y).glue₂ (M x) (B m h.le).two using 2
    --> ⊢ sc ths (low (low (S.slid (W X 4) (Wi X 4) x✝³ x✝¹))) = low (low (sc ths (S.slid (W X 4) (Wi X 4) x✝³ x✝¹)))
    ext : 1; /-> x✝⁶ : Fintype x✝⁸;  x✝⁴ : Mat x✝⁸ X;  x✝² : Mat X x✝⁸;  x : S.Deep (Wi X 4) G.e uo vo x✝⁴ x✝² i;  y : S.Deep (Wi X 4) G.e uo vo x✝³ x✝¹ j;  x✝ : Fin a → α  ⊢ sc ths (low (low (S.slid (W X 4) (Wi X 4) x✝⁴ x✝²))) x✝ = low (low (sc ths (S.slid (W X 4) (Wi X 4) x✝⁴ x✝²))) x✝ -/ simp [low_low, sc, smul_comm (ths _)]
  --> ⊢ uo b ^ 2 * j3 (lc_gap (7 + 0) a) + ∑ i ∈ range b, (uo (b - (i + 1)) ^ 2 * (uo i ^ 2 * (j3 (lc_gap (7 + 1) a) + (Jet.ofReal (ra 4 0) * uo 1) ^ 2 * j3 (lc_gap (7 + 0) a))) + ∑ j ∈ range (b - (i + 1)), j3 (lc_blk 1 a (b - (i + 1) - (j + 1))) * (coeff j) (cs a) * (coeff i) (cs a)) ≤ (coeff b) …
  have e (b) (d c : Maj) : coeff b (d * c * 𝕏) = ∑ i ∈ range b, coeff i d * coeff (b - (i + 1)) c := by cases b <;> simp [coeff_mul _ c]
  trans coeff b (uq * ⌜ge 0 a⌝ + (uq * (uq * ⌜ge 1 a + (ra 4 0 • uo 1) ^ 2 * ge 0 a⌝) * 𝕏 + cs a * (cs a * (.mk fun m => j3 (lc_blk 1 a m)) * 𝕏) * 𝕏))
  --> ⊢ … ≤ (coeff b) (uq * PowerSeries.C (ge 0 a) + (uq * (uq * …) * PowerSeries.X + cs a * ((cs a * PowerSeries.mk fun m => j3 (lc_blk 1 a m)) * PowerSeries.X) * PowerSeries.X))
  · simp only [map_add (coeff _), e, PowerSeries.coeff_mul_C]; simp only [uq, ge, ofReal_mul, sum_add_distrib, mul_sum, PowerSeries.coeff_mk]; exact le_of_eq (by ac_rfl)
  --> ⊢ (coeff b) (uq * PowerSeries.C (ge 0 a) + (uq * (uq * …) * PowerSeries.X + cs a * ((cs a * PowerSeries.mk fun m => j3 (lc_blk 1 a m)) * PowerSeries.X) * PowerSeries.X)) ≤ (coeff b) (uq * PowerSeries.C (ge 0 a) + (uq2 * PowerSeries.C (ge 1 a + (ra 4 0 • uo 1) ^ 2 * ge 0 a) + cs a * inner a * PowerSeries.X) * PowerSeries.X)
  rw [inner, block, uq2]; /-> ⊢ … ≤ (coeff b) (uq * PowerSeries.C (ge 0 a) + (uq * uq * … + cs a * (cs a * PowerSeries.mk fun m => j3 (lc_blk 1 a m)) * PowerSeries.X) * PowerSeries.X) -/ exact le_of_eq (congrArg _ (by ring))

include Z

theorem fro (n : Ch.Ab ν nu) (B : Blocks S.T a b) (h : 0 < a ∧ 0 < b) : Bd₀ 0 2 (S.E b ^ a - vecMulVec (ν • S.v b) (S.u b)) (fro a b) := by
  have f : Bd 0 2 (sc ths (S.Fn a)) (fF a) := (G.fF a Z.C).congr (by simp [wd, chain_sc, sc, ths])
  rw [S.E_pow, glue_damp H.leg, smul_vecMulVec, vecMulVec_eq Unit, Lc.fro]
  --> ⊢ Bd₀ 0 2 (glue (lift (damp ths 1 (blk S.T a b)) (sc ths (S.Fn a))) (sc ths (S.Fn a)) - ν • (replicateCol Unit (S.v b) * replicateRow Unit (S.u b))) (j3 (lc_blk 2 a b) * fF a ^ 2 + nu * Lc.len b ^ 2)
  exact ((glue_fro (B.frob h) f f).sub ((((Bd.of_nrm (H.len Z b).1 fun (_ : Unit) i (_ : Unit) => i).any.mulc (.of_nrm (H.len Z b).2 fun _ _ i => i)).smul ν).le
    (mul_le_mul_of_nonneg_right n.1 (have := (Jet.nrm_nonneg _).trans (H.len Z b).1; mul_nonneg this this)))).congr fun _ => rfl

theorem ring {L} (e : L = 3 * nq + 3 * nq) (n : nq ≠ 0) : nrm (fun s => ths s • S.ψ L s) ≤ size ∧ nrm (fun s => ths s • ((S.ring L - 1) *ᵥ S.ψ L) s) ≤ g6 := by
  obtain ⟨f, g, i, e⟩ := cut_word α _ _ e; obtain ⟨c, h, l⟩ := G.aha Z.A n; obtain ⟨p, q, hq, q1⟩ := H.op_par α
  --> f g : (Fin L → α) → Fin (3 * nq) → α;  i : ∀ (s t : Fin L → α), f s = f t → g s = g t → s = t
  --> e : ∀ (w : Fin L → α), List.ofFn w = List.ofFn (f w) ++ List.ofFn (g w);  c : Jet
  --> h : Bd 0 2 (fun s => wd nq (chain H.sys.A) s.1.1 * wd (3 * nq) G.T.H s.1.2 * wd nq (chain H.sys.A) s.2) c
  --> l : c * cm + (coeff nq) zl * sw (3 * nq) * (coeff nq) zl * fF nq = g6;  p : Op S.π 1;  q : X × α → Jet
  --> hq : withPar α S.π = diagonal q;  q1 : ∀ (x : X × α), |q x| ≤ 1
  have v {X : Type} [Fintype X] {π : Mat X X} {F : α → _} (h : Ev π π F) : Ev π π (sc th F) := fun s => by simp [sc, h s, smul_comm (th s)]
  have F (n) := G.fF n Z.C
  --> F : ∀ (n : ℕ), Bd 0 2 (wd n (chain H.sys.F)) (fF n)
  have a (s) : ths s • S.ψ L s = (S.π * chain H.sys.F (.ofFn s)).trace ∧ ths s • (S.ring L *ᵥ S.ψ L) s = (S.π' * chain H.sys.A (.ofFn s)).trace := by
    simp [S.ring_ψ, Frame.ψ, chain_sc, sc, ths]
  simp only [sub_mulVec, one_mulVec, Pi.sub_apply, smul_sub, a, e, chain_eq, ← mul_assoc]
  --> ⊢ (nrm fun s => trace (S.π * chain H.sys.F (List.ofFn (f s)) * chain H.sys.F (List.ofFn (g s)))) ≤ size ∧ (nrm fun s => trace (S.π' * chain H.sys.A (List.ofFn (f s)) * chain H.sys.A (List.ofFn (g s))) - trace (S.π * chain H.sys.F (List.ofFn (f s)) * chain H.sys.F (List.ofFn (g s)))) ≤ g6
  refine ⟨(ring3 (v S.πF) p (((F nq).any.prod (F (3 * nq))).any.prod (F nq)) (F nq) g f (by tauto)).1.trans_eq (by rw [size]; ring), ?_⟩
  --> ⊢ (nrm fun s => trace (S.π' * chain H.sys.A (List.ofFn (f s)) * chain H.sys.A (List.ofFn (g s))) - trace (S.π * chain H.sys.F (List.ofFn (f s)) * chain H.sys.F (List.ofFn (g s)))) ≤ g6
  grw [← l, ← (ring3 (v S.πF) p G.fsf (F nq) g f (by tauto)).1, ← (ring3 (v S.πA) (by rw [Frame.π', hq]; exact .diag zero_le_one q1) h (G.cm Z.A n) f g i).2, ← Jet.nrm_add_le]
  --> ⊢ … ≤ nrm ((fun s => (S.π' * wd (3 * nq) G.T.H (f s) * wd (3 * nq) (chain (sc th S.A)) (g s)).trace) + fun s => (S.π * wd (3 * nq) (chain (sc th S.F)) (f s) * wd (3 * nq) G.T.σ (g s)).trace)
  have t (M : Mat X _) : (S.V * M).trace = (M * S.V).trace := trace_mul_comm ..
  refine le_of_eq (congrArg _ (funext fun _ => ?_))
  --> x✝ : Fin L → α
  --> ⊢ trace (S.π' * chain H.sys.A (List.ofFn (f x✝)) * chain H.sys.A (List.ofFn (g x✝))) - trace (S.π * chain H.sys.F (List.ofFn (f x✝)) * chain H.sys.F (List.ofFn (g x✝))) = … x✝
  simp [wd, Side.H, Side.σ, mul_sub, sub_mul, Matrix.mul_assoc, rule S.πV, rule S.πCi, t, trace_mul_comm S.Ci]

end Hyp
end
end Lc
end

section -- Lc.Power
/-! The trace of a power, from the sequence `u Bʲ v`. -/
namespace Lc
open Ch Finset Matrix

variable {ι : Type} [Fintype ι] [DecidableEq ι] {π B : Mat ι ι} {u v : ι → Jet} {η H τ : Jet} {m : ℕ}

theorem trace_pow (hπ : Commute π B) (hv : π *ᵥ v = v) (h1 : Op π 1) (hη : Op (B - vecMulVec v u) η) (hH : Bd₀ 0 2 (B - vecMulVec v u) H)
    (h : ∀ j ≤ m + 1, Ab (u ⬝ᵥ B ^ j *ᵥ v - 1) τ) (hτ : (m + 1) * (6 * τ ^ 2) ≤ τ) :
    Ab ((π * B ^ (m + 2)).trace - 1 - (m + 2) * (u ⬝ᵥ B ^ (m + 1) *ᵥ v - u ⬝ᵥ B ^ m *ᵥ v)) (H ^ 2 * η ^ m + 12 * ((m + 1) * τ) ^ 2) := by
  generalize hB : B - _ = R at hη hH
  --> R : Mat ι ι;  hB : B - vecMulVec v u = R;  hη : Op R η;  hH : Bd₀ 0 2 R H
  let g (i j : ℕ) := u ⬝ᵥ R ^ i *ᵥ B ^ j *ᵥ v
  let S (n) := ∑ i ∈ range (n + 1), g i 0 - 1
  have e (i j) : g (i + 1) j = g i (j + 1) - g i 0 * g 0 j := by
    simp only [g, pow_succ' B, pow_succ R, ← mulVec_mulVec]; nth_rw 2 [← hB]
    --> ⊢ u ⬝ᵥ R ^ i *ᵥ (B - vecMulVec v u) *ᵥ B ^ j *ᵥ v = u ⬝ᵥ R ^ i *ᵥ B *ᵥ B ^ j *ᵥ v - u ⬝ᵥ R ^ i *ᵥ B ^ 0 *ᵥ v * u ⬝ᵥ R ^ 0 *ᵥ B ^ j *ᵥ v
    simp [sub_mulVec, vecMulVec_mulVec, mulVec_sub, mulVec_smul, -mulVec_mulVec, mul_comm]
  replace h (j) (k : j ≤ m + 1 := by omega) : Ab (g 0 j - 1) τ := by simpa [g] using h j k
  have := (h 0).nonneg
  --> this : 0 ≤ τ
  have c : 0 ≤ τ ^ 2 := pow_nonneg this 2
  have c6 : 0 ≤ 6 * τ ^ 2 := mul_nonneg (Nat.ofNat_nonneg _) c
  have a (i) (hi : i ≤ m) : Ab (S i) (3 * τ) ∧ ∀ j, i + j ≤ m → Ab (g (i + 1) j + S i - (g 0 (i + j + 1) - g 0 (i + j))) ((i + 1) * (6 * τ ^ 2)) := by
    induction i with
    | zero =>
      --> hi : 0 ≤ m
      --> ⊢ Ch.Ab (S 0) (3 * τ) ∧ ∀ (j : ℕ), 0 + j ≤ m → Ch.Ab (g (0 + 1) j + S 0 - (g 0 (0 + j + 1) - g 0 (0 + j))) ((↑0 + 1) * (6 * τ ^ 2))
      exact ⟨(((h 0).add (h 0)).sub (h 0)).congr (by simp [S]), fun j _ => ((Ab.nat 0).sub ((h 0).mul (h j))).congr (by simp [S, e]; /-> j : ℕ;  x✝ : 0 + j ≤ m  ⊢ g 0 (j + 1) - g 0 0 * g 0 j + (g 0 0 - 1) - (g 0 (j + 1) - g 0 j) = -((g 0 0 - 1) * (g 0 j - 1)) -/ ring)
        (by simpa [← sq] using le_mul_of_one_le_left c (show 1 ≤ (6 : Jet) by simp))⟩
    | succ i ih =>
      --> ih : i ≤ m → Ch.Ab (S i) (3 * τ) ∧ ∀ (j : ℕ), i + j ≤ m → Ch.Ab (g (i + 1) j + S i - (g 0 (i + j + 1) - g 0 (i + j))) ((↑i + 1) * (6 * τ ^ 2))
      --> hi : i + 1 ≤ m
      --> ⊢ Ch.Ab (S (i + 1)) (3 * τ) ∧ ∀ (j : ℕ), i + 1 + j ≤ m → Ch.Ab (g (i + 1 + 1) j + S (i + 1) - (g 0 (i + 1 + j + 1) - g 0 (i + 1 + j))) ((↑(i + 1) + 1) * (6 * τ ^ 2))
      obtain ⟨a, b⟩ := ih (by omega)
      --> a : Ch.Ab (S i) (3 * τ)
      --> b : ∀ (j : ℕ), i + j ≤ m → Ch.Ab (g (i + 1) j + S i - (g 0 (i + j + 1) - g 0 (i + j))) ((↑i + 1) * (6 * τ ^ 2))
      have s : S (i + 1) = S i + g (i + 1) 0 := by simp only [S, sum_range_succ]; /-> ⊢ ∑ i ∈ range i, g i 0 + g i 0 + g (i + 1) 0 - 1 = ∑ i ∈ range i, g i 0 + g i 0 - 1 + g (i + 1) 0 -/ ring
      have : Ab (S (i + 1)) (3 * τ) := ((b 0 (by omega)).add ((h (i + 1)).sub (h i))).congr (by simp [s]; ring) (by grw [show i ≤ m by omega, hτ]; /-> ⊢ τ + (τ + τ) ≤ 3 * τ -/ exact le_of_eq (by ring))
      exact ⟨this, fun j _ => ((b (j + 1) (by omega)).sub ((this.sub a).mul (h j))).congr (by rw [e, s]; /-> j : ℕ;  x✝ : i + 1 + j ≤ m  ⊢ g (i + 1) (j + 1) - g (i + 1) 0 * g 0 j + (S i + g (i + 1) 0) - … = g (i + 1) (j + 1) + S i - (g 0 (i + (j + 1) + 1) - g 0 (i + (j + 1))) - (S i + g (i + 1) 0 - S i) * (g 0 j - 1) -/ ring_nf)⟩
  replace a (i j) (k : i + j ≤ m) := ((a i (by omega)).2 j k).congr (b := (m + 1) * (6 * τ ^ 2)) rfl (by grw [show i ≤ m by omega])
  --> a : ∀ (i j : ℕ), i + j ≤ m → Ch.Ab (g (i + 1) j + S i - (g 0 (i + j + 1) - g 0 (i + j))) ((↑m + 1) * (6 * τ ^ 2))
  have k (i j) : (π * B ^ (j + 1) * R ^ i).trace - (π * B ^ j * R ^ (i + 1)).trace = g i j := by
    rw [pow_succ, pow_succ', ← mul_assoc, ← mul_assoc, (hπ.pow_right j).eq, ← trace_sub, ← sub_mul, ← mul_sub, show B - R = vecMulVec v u by simp [← hB], trace_mul_comm]
    --> ⊢ (R ^ i * (B ^ j * π * vecMulVec v u)).trace = g i j
    simp only [mul_assoc, mul_vecMulVec, hv, trace_vecMulVec, g, dotProduct_comm u]
  have s := sum_range_sub' (fun i => (π * B ^ (m + 1 - i) * R ^ (i + 1)).trace) (m + 1)
  --> s : ∑ i ∈ range (m + 1), ((π * B ^ (m + 1 - i) * R ^ (i + 1)).trace - (π * B ^ (m + 1 - (i + 1)) * R ^ (i + 1 + 1)).trace) = (π * B ^ (m + 1 - 0) * R ^ (0 + 1)).trace - (π * B ^ (m + 1 - (m + 1)) * R ^ (m + 1 + 1)).trace
  rw [sum_congr rfl fun i hi => by rw [Nat.add_sub_add_right, show m + 1 - i = m - i + 1 by grind, k]] at s
  --> s : ∑ i ∈ range (m + 1), g (i + 1) (m - i) = …
  have t : Ab (π * R ^ (m + 2)).trace (1 * η ^ m * H * H) := ⟨le_trans (Jet.le_iff.2 (by simp [Jet.c_nrm, Jet.c_abs, l2, Real.sqrt_sq_eq_abs, pow_succ R, mul_assoc]))
    (((h1.mulc (hη.pow m)).mulc hH).trace hH id id)⟩
  have x := Ab.range (n := m + 1) fun i _ => (a i (m - i) (by omega)).congr (by rw [Nat.add_sub_cancel' (by omega)]) le_rfl
  --> x : Ch.Ab (∑ i ∈ range (m + 1), (g (i + 1) (m - i) + S i - (g 0 (m + 1) - g 0 m))) (↑(m + 1) * ((↑m + 1) * (6 * τ ^ 2)))
  have y := Ab.range (n := m) fun i _ => a i 0 (by omega)
  --> y : Ch.Ab (∑ i ∈ range m, (g (i + 1) 0 + S i - (g 0 (i + 0 + 1) - g 0 (i + 0)))) (↑m * ((↑m + 1) * (6 * τ ^ 2)))
  refine (((t.add x).sub y).add ((Ab.nat 0).congr rfl (a 0 0 (by simp)).nonneg)).congr ?_
  --> ⊢ (π * B ^ (m + 2)).trace - 1 - … = (π * R ^ (m + 2)).trace + ∑ i ∈ range (m + 1), (g (i + 1) (m - i) + S i - (g 0 (m + 1) - g 0 m)) - ∑ i ∈ range m, (g (i + 1) 0 + S i - (g 0 (i + 0 + 1) - g 0 (i + 0))) + ↑0
  have h1 := sum_range_sub (g 0) m
  --> h1 : ∑ i ∈ range m, (g 0 (i + 1) - g 0 i) = g 0 m - g 0 0
  have h3 : S m - S 0 = ∑ i ∈ range m, g (i + 1) 0 ∧ S 0 = g 0 0 - 1 ∧ ∀ j, u ⬝ᵥ B ^ j *ᵥ v = g 0 j := by simp [S, g, sum_range_succ' _ m]
  simp [sum_add_distrib, s, h3.2.2, sum_range_succ S] at h1 ⊢; /-> h1 : ∑ x ∈ range m, g 0 (x + 1) - ∑ x ∈ range m, g 0 x = g 0 m - g 0 0  ⊢ (π * B ^ (m + 2)).trace - 1 - (↑m + 2) * (g 0 (m + 1) - g 0 m) = (π * R ^ (m + 2)).trace + ((π * B ^ (m + 1) * R).trace - (π * R ^ (m + 1 + 1)).trace + (∑ x ∈ range m, S x + S m) - ((↑m + 1) * g 0 (m + 1) - (↑m + 1) * g 0 m)) - (∑ x ∈ range m, g (x + 1) 0 + ∑ x ∈ range m, S x - (∑ x ∈ range m, g 0 (x + 1) - ∑ x ∈ range m, g 0 x)) -/ linear_combination (norm := (simp; ring1)) k 0 (m + 1) - h1 - h3.1 - h3.2.1

end Lc
end

section -- Lc.Path
/-! From `f` along the diagonal and a long strip to the cylinders of heights `J` and `J + 1`. -/
namespace Lc
noncomputable section
open Ch Finset Matrix Numerics
open Jet (nrm)
set_option maxHeartbeats 400000

def Δ (Z : ℕ → ℕ → Jet) (b a : ℕ) := Z (a + 1) b - Z a b

theorem path {Z : ℕ → ℕ → Jet} (P : Post) (e : ∀ a b, Z a b = Z b a) (f0 : Ch.Ab (Δ Z 0 0) (j3 (lc_nrm 7 1))) (f : Ch.Ab (Δ (Δ Z) 0 0) (j3 (lc_nrm 7 2)))
    (ρ : ℕ → ℕ → Jet) (hρ : ∀ a b, ρ a b = Z (a + 2) b - 2 * Z (a + 1) b + Z a b)
    (w : ∀ a < lc_n 12, ∀ b ≤ a, Ch.Ab (ρ a (b + 2) - 2 * ρ a (b + 1) + ρ a b) (four a b))
    (r : ∀ a, ∀ b ≤ nJ + 1, (∀ j < a, Ch.Ab (Δ Z b j) slope) → Ch.Ab (ρ a b) (rho a b)) :
    ∀ a ≤ ap_L, (∀ b ≤ nJ + 1, Ch.Ab (Δ Z b a) slope) ∧ (nJ ≤ a → Ch.Ab (Δ (Δ Z) a nJ) (mixed nJ)) := by
  obtain ⟨-, hJ, -, -, -, -, p, q⟩ := P
  --> hJ : nJ < ap_L ∧ nJ ≤ lc_n 15 * lc_n 16;  p : ∑ a ∈ range ap_L, |rho a 0| ≤ guess
  --> q : ∀ b < nJ + 1, mixed b ≤ guess
  let Q (n) := ∀ a ≤ ap_L, ∀ b ≤ nJ + 1, a + b < n → Ch.Ab (Δ Z b a) slope
  have s (a b) : Δ (Δ Z) a b = Δ (Δ Z) b a := by simp only [Δ, e a, e (a + 1)]; /-> ⊢ Z (b + 1) (a + 1) - Z (b + 1) a - (Z b (a + 1) - Z b a) = Z (b + 1) (a + 1) - Z b (a + 1) - (Z (b + 1) a - Z b a) -/ ring
  replace r {n} (h : Q n) (a b) (k : a ≤ ap_L ∧ b ≤ nJ + 1 ∧ a + b ≤ n := by omega) := r a b k.2.1 fun j _ => h j (by omega) b k.2.1 (by omega)
  --> r : ∀ {n : ℕ}, Q n → ∀ (a b : ℕ), autoParam (a ≤ ap_L ∧ b ≤ nJ + 1 ∧ a + b ≤ n) path._auto_1_2 → Ch.Ab (ρ a b) (rho a b)
  have m {n} (h : Q n) (a b) (k : b ≤ a ∧ a ≤ ap_L ∧ b ≤ nJ ∧ a + b ≤ n) : Ch.Ab (Δ (Δ Z) a b) (mixed b) := by
    have t (a b) (k : a ≤ ap_L ∧ b ≤ nJ ∧ a + b < n) : Ch.Ab (ρ a (b + 1) - ρ a b) (third b a) := by
      fun_induction third with
      --> r✝ : Jet;  h✝ : b = 0 ∨ lc_n 12 ≤ a ∨ a + 1 < b  ⊢ Ch.Ab (ρ a (b + 1) - ρ a b) r✝
      | case1 b => exact (r h a (b + 1)).sub (r h a b)
      --> r✝ : Jet;  h✝ : ¬(b = 0 ∨ lc_n 12 ≤ a ∨ a + 1 < b)
      --> ih : a ≤ ap_L ∧ b - 1 ≤ nJ ∧ a + (b - 1) < n → Ch.Ab (ρ a (b - 1 + 1) - ρ a (b - 1)) (third (b - 1) a)
      --> ⊢ Ch.Ab (ρ a (b + 1) - ρ a b) (r✝ ⊓ (third (b - 1) a + four a (b - 1)))
      | case2 b _ _ ih => exact ⟨le_inf ((r h a (b + 1)).sub (r h a b)).1 (((ih (by omega)).add (w a (by omega) (b - 1) (by omega))).congr (by clear r; grind)).1⟩
    have d (b) (k : b ≤ nJ ∧ 2 * b ≤ n) : Ch.Ab (Δ (Δ Z) b b) (diagonal' b) := by
      induction b <;> rw [diagonal']; /-> k : 0 ≤ nJ ∧ 2 * 0 ≤ n  ⊢ Ch.Ab (Δ (Δ Z) 0 0) (if 0 = 0 then j3 (lc_nrm 7 2) else diagonal' (0 - 1) + third (0 - 1) (0 - 1) + third 0 (0 - 1)) -/ exact f
      --> a✝ : n✝ ≤ nJ ∧ 2 * n✝ ≤ n → Ch.Ab (Δ (Δ Z) n✝ n✝) (diagonal' n✝);  k : n✝ + 1 ≤ nJ ∧ 2 * (n✝ + 1) ≤ n
      --> ⊢ Ch.Ab (Δ (Δ Z) (n✝ + 1) (n✝ + 1)) (if n✝ + 1 = 0 then j3 (lc_nrm 7 2) else diagonal' (n✝ + 1 - 1) + third (n✝ + 1 - 1) (n✝ + 1 - 1) + third (n✝ + 1) (n✝ + 1 - 1))
      rename_i b ih
      --> ih : b ≤ nJ ∧ 2 * b ≤ n → Ch.Ab (Δ (Δ Z) b b) (diagonal' b);  k : b + 1 ≤ nJ ∧ 2 * (b + 1) ≤ n
      --> ⊢ Ch.Ab (Δ (Δ Z) (b + 1) (b + 1)) (if b + 1 = 0 then j3 (lc_nrm 7 2) else diagonal' (b + 1 - 1) + third (b + 1 - 1) (b + 1 - 1) + third (b + 1) (b + 1 - 1))
      exact (((ih (by omega)).add (t b b (by omega))).add (t b (b + 1) (by omega))).congr (by simp only [Δ, hρ, e b (_ + _), e (b + 1) (b + 2)]; ring) le_rfl
    obtain ⟨l, rfl⟩ := Nat.exists_eq_add_of_le k.1
    --> l : ℕ;  k : b ≤ b + l ∧ b + l ≤ ap_L ∧ b ≤ nJ ∧ b + l + b ≤ n  ⊢ Ch.Ab (Δ (Δ Z) (b + l) b) (mixed b)
    refine .congr (a := diagonal' b + ∑ l ∈ range l, |third b (b + l)|) ?_ rfl (by rw [mixed]; gcongr; /-> ⊢ l ≤ ap_L - b -/ omega)
    --> ⊢ Ch.Ab (Δ (Δ Z) (b + l) b) (diagonal' b + ∑ l ∈ range l, |third b (b + l)|)
    induction l with
    --> k : b ≤ b + 0 ∧ b + 0 ≤ ap_L ∧ b ≤ nJ ∧ b + 0 + b ≤ n
    --> ⊢ Ch.Ab (Δ (Δ Z) (b + 0) b) (diagonal' b + ∑ l ∈ range 0, |third b (b + l)|)
    | zero => simpa using d b (by omega)
    --> ih : b ≤ b + l ∧ b + l ≤ ap_L ∧ b ≤ nJ ∧ b + l + b ≤ n → Ch.Ab (Δ (Δ Z) (b + l) b) (diagonal' b + ∑ l ∈ range l, |third b (b + l)|)
    --> k : b ≤ b + (l + 1) ∧ b + (l + 1) ≤ ap_L ∧ b ≤ nJ ∧ b + (l + 1) + b ≤ n
    --> ⊢ Ch.Ab (Δ (Δ Z) (b + (l + 1)) b) (diagonal' b + ∑ l ∈ range (l + 1), |third b (b + l)|)
    | succ l ih => exact ((ih (by omega)).add (t (b + l) b (by omega))).congr (by simp only [Δ, hρ]; ring_nf) (by simp [sum_range_succ, le_abs_self, add_assoc])
  have all (n) : Q n := by
    induction n with
    --> ⊢ Q 0
    | zero => simp [Q]
    | succ n h =>
      --> h : Q n  ⊢ Q (n + 1)
      intro a ha b hb k
      --> a : ℕ;  ha : a ≤ ap_L;  b : ℕ;  hb : b ≤ nJ + 1;  k : a + b < n + 1  ⊢ Ch.Ab (Δ Z b a) slope
      have x : Ch.Ab (Δ Z 0 a) (j3 (lc_nrm 7 1) + guess) := (f0.add (.sum (s := range a) fun i hi => r h i 0 (by grind only [mem_range]))).congr
        (by rw [eq_add_of_sub_eq' (sum_range_sub (Δ Z 0) a).symm]; congr! 2; simp only [Δ, hρ]; /-> a✝ : x✝ ∈ range a  ⊢ Z (x✝ + 1 + 1) 0 - Z (x✝ + 1) 0 - (Z (x✝ + 1) 0 - Z x✝ 0) = Z (x✝ + 2) 0 - 2 * Z (x✝ + 1) 0 + Z x✝ 0 -/ ring)
        (by grw [← p, sum_le_sum fun i _ => le_abs_self (rho i 0)]; /-> ⊢ j3 (lc_nrm 7 1) + ∑ i ∈ range a, |rho i 0| ≤ j3 (lc_nrm 7 1) + ∑ a ∈ range ap_L, |rho a 0| -/ gcongr)
      have y (i) (_ : i < b) : Ch.Ab (Δ (Δ Z) a i) guess := if _ : i ≤ a then (m h a i (by omega)).congr rfl (q i (by omega)) else
        (m h i a (by omega)).congr (s ..) (q a (by omega))
      have : 0 ≤ guess := Jet.abs_nonneg _
      exact (x.add (.range y)).congr (eq_add_of_sub_eq' (sum_range_sub (Δ Z · a) b).symm) (by grw [hb, slope]; /-> ⊢ j3 (lc_nrm 7 1) + guess + ↑(nJ + 1) * guess ≤ j3 (lc_nrm 7 1) + ↑(nJ + 2) * guess -/ exact le_of_eq (by push_cast; /-> ⊢ j3 (lc_nrm 7 1) + guess + (↑nJ + 1) * guess = j3 (lc_nrm 7 1) + (↑nJ + 2) * guess -/ ring))
  exact fun a ha => ⟨fun b hb => all _ a ha b hb (lt_add_one _), fun h => m (all _) _ _ ⟨h, ha, le_rfl, le_rfl⟩⟩

variable {α X : Type} [Fintype α] [Fintype X] [DecidableEq α] [DecidableEq X] [Met α] {S : Frame α X} {ν : Jet} {J : Mat X X}

theorem vec_le {E : Mat X X} {u v b} (hν : Ch.Ab ν nu) (r : nrm (E *ᵥ v - v) ≤ res b) (n : nrm v ≤ len b) (h : ∀ k ≤ lc_n 14 + 1, 0 < k → Op (E ^ k - vecMulVec (ν • v) u) (eta k b))
    (a) (k : ∀ j < a, Ch.Ab (u ⬝ᵥ E ^ (j + 1) *ᵥ v - u ⬝ᵥ E ^ j *ᵥ v) slope) : nrm (E ^ a *ᵥ (E *ᵥ v - v)) ≤ vec a b := by
  fun_induction vec with
  --> k : ∀ j < 0, Ch.Ab (u ⬝ᵥ E ^ (j + 1) *ᵥ v - u ⬝ᵥ E ^ j *ᵥ v) slope
  --> ⊢ nrm (E ^ 0 *ᵥ (E *ᵥ v - v)) ≤ res b
  | case1 => simpa using r
  | case2 a ha ih =>
    --> ha : ¬a = 0
    --> ih : (∀ j < a - 1 - (hop a b - 1), Ch.Ab (u ⬝ᵥ E ^ (j + 1) *ᵥ v - u ⬝ᵥ E ^ j *ᵥ v) slope) → nrm (E ^ (a - 1 - (hop a b - 1)) *ᵥ (E *ᵥ v - v)) ≤ vec (a - 1 - (hop a b - 1)) b
    --> ⊢ nrm (E ^ a *ᵥ (E *ᵥ v - v)) ≤ leak b + eta (hop a b) b * vec (a - 1 - (hop a b - 1)) b
    have l : a = hop a b + (a - 1 - (hop a b - 1)) ∧ hop a b ≤ lc_n 14 + 1 ∧ 0 < hop a b := by rw [hop]; /-> ⊢ a = min (lc_hop 0 a b) (min (a - 1) (lc_n 14)) + 1 + (a - 1 - (min (lc_hop 0 a b) (min (a - 1) (lc_n 14)) + 1 - 1)) ∧ min (lc_hop 0 a b) (min (a - 1) (lc_n 14)) + 1 ≤ lc_n 14 + 1 ∧ 0 < min (lc_hop 0 a b) (min (a - 1) (lc_n 14)) + 1 -/ omega
    generalize a - 1 - _ = j at *; generalize hop a b = i at *; obtain ⟨rfl, l⟩ := l
    --> j : ℕ
    --> ih : (∀ j_1 < j, Ch.Ab (u ⬝ᵥ E ^ (j_1 + 1) *ᵥ v - u ⬝ᵥ E ^ j_1 *ᵥ v) slope) → nrm (E ^ j *ᵥ (E *ᵥ v - v)) ≤ vec j b
    --> i : ℕ;  l : i ≤ lc_n 14 + 1 ∧ 0 < i;  ha : ¬i + j = 0
    --> k : ∀ j_1 < i + j, Ch.Ab (u ⬝ᵥ E ^ (j_1 + 1) *ᵥ v - u ⬝ᵥ E ^ j_1 *ᵥ v) slope
    --> ⊢ nrm (E ^ (i + j) *ᵥ (E *ᵥ v - v)) ≤ leak b + eta i b * vec j b
    have x := k j (by omega)
    --> x : Ch.Ab (u ⬝ᵥ E ^ (j + 1) *ᵥ v - u ⬝ᵥ E ^ j *ᵥ v) slope
    grw [← (h i l.1 l.2).mulVec (ih fun _ _ => k _ (by omega)), leak, ← mul_assoc,
      ← mul_le_mul (x.mul hν).1 n (by simp) (x.mul hν).nonneg, ← Jet.nrm_smul_le, ← Jet.nrm_add_le]
    --> ⊢ nrm (E ^ (i + j) *ᵥ (E *ᵥ v - v)) ≤ nrm (((u ⬝ᵥ E ^ (j + 1) *ᵥ v - u ⬝ᵥ E ^ j *ᵥ v) * ν) • v + (E ^ i - vecMulVec (ν • v) u) *ᵥ E ^ j *ᵥ (E *ᵥ v - v))
    refine le_of_eq (congrArg _ (funext fun _ => ?_))
    --> x✝ : X  ⊢ (E ^ (i + j) *ᵥ (E *ᵥ v - v)) x✝ = … x✝
    simp [pow_add, ← mulVec_mulVec, sub_mulVec, smul_mulVec, vecMulVec_mulVec, mulVec_sub]; /-> ⊢ (E ^ i *ᵥ E ^ j *ᵥ E *ᵥ v) x✝ - (E ^ i *ᵥ E ^ j *ᵥ v) x✝ = (u ⬝ᵥ E ^ j *ᵥ E *ᵥ v - u ⬝ᵥ E ^ j *ᵥ v) * ν * v x✝ + ((E ^ i *ᵥ E ^ j *ᵥ E *ᵥ v) x✝ - ν * (u ⬝ᵥ E ^ j *ᵥ E *ᵥ v * v x✝) - ((E ^ i *ᵥ E ^ j *ᵥ v) x✝ - ν * (u ⬝ᵥ E ^ j *ᵥ v * v x✝))) -/ ring

theorem Z_small : S.Z 0 0 = (S.π * S.C * (S.C * (S.C * S.C))).trace ∧ Δ S.Z 0 0 = (S.π * S.C * (S.C * (S.Vs * S.V - S.C * S.C))).trace ∧
    Δ (Δ S.Z) 0 0 = (S.π * S.C * (S.Vs * (S.C' * S.V - S.V * S.C) - S.C * (S.Vs * S.V - S.C * S.C))).trace := by
  have e {n} (M N : (Fin n → α) → Mat X X) : rvec M ⬝ᵥ cvec N = ∑ s, (M s * low N s).trace := by sums [rvec, cvec, hd, tl]
  have f {Y : Type} [Fintype Y] (N : α → Mat X Y) (B : Mat Y X) : (S.π * (S.C * (S.Vs * (hd N * B)))).trace =
      ∑ s, (S.π * S.C * S.F s * S.C * low N s * B).trace := by sums [Frame.Vs, hd, tl]
  ssimp [trace_sub, ← S.C'_eq, f, show S.V * S.C = hd (S.C * S.F ·) * S.C from rfl]
  simp [Δ, Frame.Z, S.E_v]; simp [Frame.u, Frame.v, e, sum_fcons, low, wd, Frame.Fn, Frame.An, sg, cj, Matrix.mul_assoc]

namespace Hyp
variable [Pro α] [Pro X] (H : Hyp S J)
include H

theorem nu (h : lc_nrm 7 0 0 < 1) : ∃ ν, S.Z 0 0 * ν = 1 ∧ Ch.Ab ν nu := by
  have z : Ch.Ab (1 - S.Z 0 0) (j3 (lc_nrm 7 0)) := ⟨(Z_small (S := S)).1.symm ▸ H.z⟩
  have : (S.Z 0 0).c0 ≠ 0 := fun e => by simpa [e, h.not_ge] using z.1.1
  obtain ⟨ν, e⟩ : ∃ ν, S.Z 0 0 * ν = 1 := ⟨geom (1 - S.Z 0 0), by ext <;> simp [geom] <;> field⟩
  exact ⟨ν, e, ⟨(le_geom z.nonneg h (((Ch.Ab.nat 1).add (z.mul (.rfl ν))).congr (by grind)).1).trans_eq (mul_one _)⟩⟩

theorem cyl [Ok] (g : Gaps S ν) (Z : Size S) (M : Mid) (P : Post) (K : ∀ a ≤ 160, ∀ b ≤ 160, Blocks S.T a b)
    (e : S.Z 0 0 * ν = 1) (hν : Ch.Ab ν Lc.nu) : letI c (b) := S.φ ap_L ⬝ᵥ S.ring ap_L ^ b *ᵥ S.ψ ap_L
    Ch.Ab (c nJ - 1) cyl0 ∧ Ch.Ab (c (nJ + 1) - c nJ) cyl1 := by
  obtain ⟨G⟩ := H.gap g; replace M := M.2.2.2.2
  --> G : H.sys.Gap;  M : (16 ≤ nJ ∧ nJ < 160) ∧ lc_n 12 ≤ 161 ∧ lc_n 14 < 160 ∧ lc_n 18 % 2 = 1
  replace K (a b) (h : a ≤ 160 ∧ b ≤ 160 := by omega) := K a h.1 b h.2
  --> K : ∀ (a b : ℕ), autoParam (a ≤ 160 ∧ b ≤ 160) cyl._auto_1_1 → Blocks S.T a b
  have h (b) (_ : b ≤ nJ + 1) (k h i) := H.eta (b := b) G (by omega) g h i fun m _ => K k m
  --> h : ∀ b ≤ nJ + 1, ∀ k ≤ lc_n 14 + 1, 0 < k → Op (S.E b ^ k - vecMulVec (ν • S.v b) (S.u b)) (Lc.eta k b)
  have p := path P S.Z_comm ⟨(Z_small (S := S)).2.1.symm ▸ H.f0⟩ ⟨(Z_small (S := S)).2.2.symm ▸ H.f⟩ S.ρ (fun _ _ => rfl) (fun a _ b _ => H.four G fun _ _ _ => (K _ _).four) fun a b hb k => by
    --> a b : ℕ;  hb : b ≤ nJ + 1;  k : ∀ j < a, Ch.Ab (Δ S.Z b j) slope  ⊢ Ch.Ab (S.ρ a b) (rho a b)
    have v := vec_le hν (H.res (G.res b)).1 (H.len Z b).1 (h b hb) (a - lc_hop 1 a b) fun j _ => k j (by omega)
    --> v : nrm (S.E b ^ (a - lc_hop 1 a b) *ᵥ (S.E b *ᵥ S.v b - S.v b)) ≤ vec (a - lc_hop 1 a b) b
    have u := vec_le (E := (S.E b)ᵀ) (u := S.v b) hν (by rw [mulVec_transpose]; exact (H.res (G.res b)).2) (H.len Z b).2
      (fun k i j => (h b hb k i j).flip.congr (by simp)) (min a (lc_hop 1 a b)) fun j _ => by
        --> j : ℕ;  x✝ : j < min a (lc_hop 1 a b)
        --> ⊢ Ch.Ab (S.v b ⬝ᵥ (S.E b)ᵀ ^ (j + 1) *ᵥ S.u b - S.v b ⬝ᵥ (S.E b)ᵀ ^ j *ᵥ S.u b) slope
        simpa only [← transpose_pow, mulVec_transpose, dotProduct_comm (S.v b), ← dotProduct_mulVec] using! k j (by omega)
    --> u : nrm ((S.E b)ᵀ ^ min a (lc_hop 1 a b) *ᵥ ((S.E b)ᵀ *ᵥ S.u b - S.u b)) ≤ vec (min a (lc_hop 1 a b)) b
    refine .congr ⟨(Jet.abs_dot_le ..).trans (mul_le_mul u v (by simp) (.trans (by simp) u))⟩ ?_ le_rfl
    --> ⊢ S.ρ a b = (S.E b)ᵀ ^ min a (lc_hop 1 a b) *ᵥ ((S.E b)ᵀ *ᵥ S.u b - S.u b) ⬝ᵥ S.E b ^ (a - lc_hop 1 a b) *ᵥ (S.E b *ᵥ S.v b - S.v b)
    simp only [Frame.ρ, Frame.Z, ← transpose_pow, mulVec_transpose, sub_dotProduct, ← dotProduct_mulVec, mulVec_sub, dotProduct_sub, mulVec_mulVec, ← pow_succ, ← pow_succ',
      ← pow_add, ← add_assoc, show min a (lc_hop 1 a b) + (a - lc_hop 1 a b) = a by omega]; /-> ⊢ S.u b ⬝ᵥ S.E b ^ (a + 2) *ᵥ S.v b - 2 * S.u b ⬝ᵥ S.E b ^ (a + 1) *ᵥ S.v b + S.u b ⬝ᵥ S.E b ^ a *ᵥ S.v b = S.u b ⬝ᵥ S.E b ^ (a + 1 + 1) *ᵥ S.v b - S.u b ⬝ᵥ S.E b ^ (a + 1) *ᵥ S.v b - (S.u b ⬝ᵥ S.E b ^ (a + 1) *ᵥ S.v b - S.u b ⬝ᵥ S.E b ^ a *ᵥ S.v b) -/ ring
  --> p : ∀ a ≤ ap_L, (∀ b ≤ nJ + 1, Ch.Ab (Δ S.Z b a) slope) ∧ (nJ ≤ a → Ch.Ab (Δ (Δ S.Z) a nJ) (mixed nJ))
  obtain ⟨-, hJ, hk, k0, hL, hτ, -⟩ := P
  --> hJ : nJ < ap_L ∧ nJ ≤ lc_n 15 * lc_n 16;  hk : lc_n 15 ≤ lc_n 14 + 1;  k0 : 0 < lc_n 15
  --> hL : ap_L = lc_n 15 * (lc_n 16 + 2);  hτ : (↑(lc_n 16) + 1) * (6 * drift ^ 2) ≤ drift
  have t (a b) (ha : a ≤ ap_L) (hb : b ≤ nJ + 1) : Ch.Ab (S.Z a b - S.Z 0 b) (ap_L * slope) :=
    (Ch.Ab.range (n := a) fun i _ => (p i (by omega)).1 b hb).congr (sum_range_sub (S.Z · b) a).symm (by have := ((p a ha).1 b hb).nonneg; /-> a b : ℕ;  ha : a ≤ ap_L;  hb : b ≤ nJ + 1;  this : 0 ≤ slope  ⊢ ↑a * slope ≤ ↑ap_L * slope -/ gcongr)
  replace t (j b) (hj : j ≤ lc_n 16 + 1) (hb : b ≤ nJ + 1) : Ch.Ab (ν * S.Z (lc_n 15 * j) b - 1) drift :=
    (hν.mul ((t (lc_n 15 * j) b (by nlinarith only [hL, hj]) hb).add (t b 0 (by omega) (by omega)))).congr (by rw [S.Z_comm 0, ← e]; ring) (by rw [drift]; ring_nf; /-> j b : ℕ;  hj : j ≤ lc_n 16 + 1;  hb : b ≤ nJ + 1  ⊢ Lc.nu * ↑ap_L * slope * 2 ≤ Lc.nu * ↑ap_L * slope * 2 -/ rfl)
  have g (j b) : S.u b ⬝ᵥ (S.E b ^ lc_n 15) ^ j *ᵥ (ν • S.v b) = ν * S.Z (lc_n 15 * j) b := by simp [mulVec_smul, Frame.Z, pow_mul]
  have c (b) (l : nJ ≤ b) (hb : b ≤ nJ + 1) := trace_pow ((S.sign_E b).pow_right _) (by rw [mulVec_smul, S.sign_v])
    (by obtain ⟨a, p, e, k⟩ := H.op_par (Fin b → α); /-> b : ℕ;  l : nJ ≤ b;  hb : b ≤ nJ + 1;  a : Op S.π 1;  p : X × (Fin b → α) → Jet;  e : withPar (Fin b → α) S.π = diagonal p;  k : ∀ (x : X × (Fin b → α)), |p x| ≤ 1  ⊢ Op (S.sign b) 1 -/ simpa [Frame.sign, e] using (Bd.diag zero_le_one k).kron₀ a.flip)
    (h b hb _ hk k0) (H.fro Z G hν (K _ b) (by omega)) (fun j hj => g j b ▸ t j b hj hb) hτ
  --> c : ∀ (b : ℕ), nJ ≤ b → b ≤ nJ + 1 → Ch.Ab ((S.sign b * (S.E b ^ lc_n 15) ^ (lc_n 16 + 2)).trace - 1 - (↑(lc_n 16) + 2) * (S.u b ⬝ᵥ (S.E b ^ lc_n 15) ^ (lc_n 16 + 1) *ᵥ ν • S.v b - S.u b ⬝ᵥ (S.E b ^ lc_n 15) ^ lc_n 16 *ᵥ ν • S.v b)) (Lc.fro (lc_n 15) b ^ 2 * Lc.eta (lc_n 15) b ^ lc_n 16 + 12 * ((↑(lc_n 16) + 1) * drift) ^ 2)
  simp only [g] at c; simp only [← pow_mul, ← hL, ← S.cylinder] at c
  --> c : ∀ (b : ℕ), nJ ≤ b → b ≤ nJ + 1 → Ch.Ab (S.φ ap_L ⬝ᵥ S.ring ap_L ^ b *ᵥ S.ψ ap_L - 1 - (↑(lc_n 16) + 2) * (ν * S.Z (lc_n 15 * (lc_n 16 + 1)) b - ν * S.Z (lc_n 15 * lc_n 16) b)) …
  refine ⟨((c nJ le_rfl (by omega)).add ((Ch.Ab.nat (lc_n 16 + 2)).mul ((t _ nJ le_rfl (by omega)).sub (t (lc_n 16) nJ (by omega) (by omega))))).congr
    (by push_cast; ring) (by rw [cyl0, err]; push_cast; ring_nf; rfl), ?_⟩
  --> ⊢ Ch.Ab ((fun b => S.φ ap_L ⬝ᵥ S.ring ap_L ^ b *ᵥ S.ψ ap_L) (nJ + 1) - (fun b => S.φ ap_L ⬝ᵥ S.ring ap_L ^ b *ᵥ S.ψ ap_L) nJ) cyl1
  have := Ch.Ab.range (n := lc_n 15) fun i _ => (p (lc_n 15 * lc_n 16 + i) (by rw [hL, mul_add]; omega)).2 (by omega)
  --> this : Ch.Ab (∑ i ∈ range (lc_n 15), Δ (Δ S.Z) (lc_n 15 * lc_n 16 + i) nJ) (↑(lc_n 15) * mixed nJ)
  refine (((c _ (by omega) le_rfl).sub (c nJ le_rfl (by omega))).add (((Ch.Ab.nat (lc_n 16 + 2)).mul hν).mul this)).congr ?_ (by rw [cyl1, err, err, hL]; push_cast; ring_nf; rfl)
  --> ⊢ … - … = S.φ ap_L ⬝ᵥ S.ring ap_L ^ (nJ + 1) *ᵥ S.ψ ap_L - 1 - (↑(lc_n 16) + 2) * (ν * S.Z (lc_n 15 * (lc_n 16 + 1)) (nJ + 1) - ν * S.Z (lc_n 15 * lc_n 16) (nJ + 1)) - (S.φ ap_L ⬝ᵥ S.ring ap_L ^ nJ *ᵥ S.ψ ap_L - 1 - (↑(lc_n 16) + 2) * (ν * S.Z (lc_n 15 * (lc_n 16 + 1)) nJ - ν * S.Z (lc_n 15 * lc_n 16) nJ)) + ↑(lc_n 16 + 2) * ν * ∑ i ∈ range (lc_n 15), Δ (Δ S.Z) (lc_n 15 * lc_n 16 + i) nJ
  have (b : ℕ) := sum_range_sub (fun i => S.Z (lc_n 15 * lc_n 16 + i) b)
  --> this : ∀ (b n : ℕ), ∑ i ∈ range n, (S.Z (lc_n 15 * lc_n 16 + (i + 1)) b - S.Z (lc_n 15 * lc_n 16 + i) b) = S.Z (lc_n 15 * lc_n 16 + n) b - S.Z (lc_n 15 * lc_n 16 + 0) b
  rw [Δ.eq_unfold]; dsimp only; rw [sum_sub_distrib]; simp only [add_assoc, this]; push_cast; /-> ⊢ … - … = S.φ ap_L ⬝ᵥ S.ring ap_L ^ (nJ + 1) *ᵥ S.ψ ap_L - 1 - (↑(lc_n 16) + 2) * (ν * S.Z (lc_n 15 * (lc_n 16 + 1)) (nJ + 1) - ν * S.Z (lc_n 15 * lc_n 16) (nJ + 1)) - (S.φ ap_L ⬝ᵥ S.ring ap_L ^ nJ *ᵥ S.ψ ap_L - 1 - …) + (↑(lc_n 16) + 2) * ν * (S.Z (lc_n 15 * lc_n 16 + lc_n 15) (nJ + 1) - S.Z (lc_n 15 * lc_n 16 + 0) (nJ + 1) - (S.Z (lc_n 15 * lc_n 16 + lc_n 15) nJ - S.Z (lc_n 15 * lc_n 16 + 0) nJ)) -/ ring_nf

end Hyp
end
end Lc
end

section -- Lc.Main
/-! The bound on `μ`. -/
namespace Lc
noncomputable section
open Ch Finset Matrix Numerics
open Trap hiding par

variable {X : Type} [Fintype X] [DecidableEq X] [Pro X] {N : ℕ} {S : Frame (Leg N) X} {V μ : ℝ}

variable (S) in structure Ring : Prop where
  size : wnrm ap_theta (S.ψ ap_L) ≤ size
  g6 : wnrm ap_theta ((S.ring ap_L - 1) *ᵥ S.ψ ap_L) ≤ g6

theorem Ring.bound (R : Ring S) (h : cyl0.c0 < 1) (c : ℕ → Jet) (e : c = (S.φ ap_L ⬝ᵥ S.ring ap_L ^ · *ᵥ S.ψ ap_L))
    (k : Ch.Ab (c nJ - 1) cyl0 ∧ Ch.Ab (c (nJ + 1) - c nJ) cyl1) (t : ∀ φ ψ, IsEven φ → IsEven ψ → letI T := S.ring ap_L
      |φ ⬝ᵥ (T ^ (nJ + 1) - (⟨1, 0, 0, μ⟩ : Jet) • T ^ nJ) *ᵥ ψ| ≤
      wnrm ap_theta (φ ᵥ* (T - 1)) * tail nJ * wnrm ap_theta ((T - 1) *ᵥ ψ) + wnrm ap_theta φ * j3 (fun _ => 1e-70) * wnrm ap_theta ψ) : |μ| ≤ bound := by
  have w (ψ : Row ap_L N → Jet) : wnrm ap_theta (fun s => sg s * ψ (cj s)) ≤ wnrm ap_theta ψ := by
    refine (Jet.nrm_mono fun s => ?_).trans (nrm_comp _ cj (Function.Involutive.injective cj_cj))
    --> s : Row ap_L N
    --> ⊢ |(∏ i, ap_theta ^ deg (lab (s i))) • (fun s => sg s * ψ (cj s)) s| ≤ |(∏ i, ap_theta ^ deg (lab (cj s i))) • ψ (cj s)|
    have (s : Leg N) : deg (lab (cj s)) = deg (lab s) := by obtain ⟨_, _, f⟩ := s; /-> s : Row ap_L N;  fst✝¹ fst✝ : Fin (N + 1);  f : Fin 4  ⊢ deg (lab (cj (fst✝¹, fst✝, f))) = deg (lab (fst✝¹, fst✝, f)) -/ fin_cases f <;> exact congrArg (· + _) (add_comm ..)
    rw [← Equiv.prod_comp Fin.revPerm]; /-> ⊢ |(∏ i, ap_theta ^ deg (lab (s (Fin.revPerm i)))) • (fun s => sg s * ψ (cj s)) s| ≤ … -/ rcases sg_eq s with h | h <;> simp [h, show cj s = cj ∘ s ∘ Fin.rev from rfl, this]
  specialize t (S.φ _) _ (isEven_iff.2 fun s => by rw [Frame.φ, mul_left_comm, ← par_cj, S.ψ_even]) (isEven_iff.2 (S.ψ_even _))
  --> t : |S.φ ap_L ⬝ᵥ … *ᵥ S.ψ ap_L| ≤ wnrm ap_theta (S.φ ap_L ᵥ* (S.ring ap_L - 1)) * tail nJ * wnrm ap_theta ((S.ring ap_L - 1) *ᵥ S.ψ ap_L) + (wnrm ap_theta (S.φ ap_L) * j3 fun x => 1e-70) * wnrm ap_theta (S.ψ ap_L)
  have : S.φ _ ᵥ* (S.ring ap_L - 1) = fun s => sg s * ((S.ring _ - 1) *ᵥ S.ψ _) (cj s) := by
    ext : 1; simp [vecMul_sub, sub_mulVec, S.φ_ring, mul_sub]; /-> x✝ : Fin ap_L → Leg N  ⊢ S.φ ap_L x✝ = sg x✝ * S.ψ ap_L (cj x✝) -/ rfl
  --> this : S.φ ap_L ᵥ* (S.ring ap_L - 1) = fun s => sg s * ((S.ring ap_L - 1) *ᵥ S.ψ ap_L) (cj s)
  have n (ψ : Row ap_L N → Jet) : 0 ≤ wnrm ap_theta ψ := Jet.nrm_nonneg _
  have m {x y a b : Jet} (h : x ≤ y) (k : y ≤ a) (i : 0 ≤ y) (j : 0 ≤ b) : x * b * y ≤ a * b * a := by have := mul_nonneg (i.trans k) j; gcongr; /-> this : 0 ≤ a * b  ⊢ x ≤ a -/ order
  rw [this] at t
  --> t : … ≤ (wnrm ap_theta fun s => sg s * ((S.ring ap_L - 1) *ᵥ S.ψ ap_L) (cj s)) * tail nJ * … + …
  have := ((k.2.sub ⟨t.trans (add_le_add (m (w _) R.g6 (n _) (Jet.abs_nonneg _)) (m (w _) R.size (n _) (by norm_num [Jet.le_def])))⟩).congr
    (y := (⟨1, 0, 0, μ⟩ - 1) * c nJ) (by simp [e, sub_mulVec, smul_mulVec]; ring) le_rfl).1.2.2.2
  --> this : |({ c0 := 1, c1 := 0, c2 := 0, c3 := μ } - 1) * c nJ|.c3 ≤ (cyl1 + (Lc.g6 * tail nJ * Lc.g6 + (Lc.size * j3 fun x => 1e-70) * Lc.size)).c3
  grw [Lc.bound, le_div_iff₀ (sub_pos.2 h), ← this, ← k.1.1.1]; simp; gcongr; /-> ⊢ 1 - |(c nJ).c0 - 1| ≤ |(c nJ).c0| -/ grind

open Filter in theorem main (D : Dat.Facts) (C : Checks) (K : Ap.Rc.Known) (e : lc_blk = top_blk)
    (t : ∀ J, 16 ≤ J → J ≤ 350 → Ap.Tail rd_V ap_theta μ ap_L J (j3 (lc_tail J))) {S : ∀ N, Frame (Leg N) X} {J}
    (h : ∀ᶠ N in atTop, Hyp (S N) J ∧ Size (S N) ∧ ∀ ν, Given (S N) ν → Gaps (S N) ν) (T : ∀ N, (S N).T = siteN rd_V N) : |μ| ≤ bound := by
  obtain ⟨p, M, P, c⟩ := C; have : Ok := ⟨D, p⟩; have m := M.2.2.2; have := P.2.1
  --> p : Pre;  M : Mid;  P : Post;  c : cyl0.c0 < 1
  --> m : ap_L = 3 * nq + (nq + (nq + nq)) ∧ (16 ≤ nJ ∧ nJ < 160) ∧ lc_n 12 ≤ 161 ∧ lc_n 14 < 160 ∧ lc_n 18 % 2 = 1
  --> this : nJ < ap_L ∧ nJ ≤ lc_n 15 * lc_n 16
  have B (a b) (ha : a ≤ 160) (hb : b ≤ 160) : ∀ᶠ N in atTop, Blocks (siteN rd_V N) a b := by
    filter_upwards [K.four ha hb, K.two ha hb, eventually_imp_distrib_left.2 fun h : 0 < a ∧ 0 < b => K.frob ⟨h.1, ha⟩ ⟨h.2, hb⟩ one_lt_two] with N x y z
    --> N : ℕ
    --> x : Across (damp (fun x => along (fun s => ap_theta ^ deg (lab s)) (List.ofFn x)) (fun x => along (fun s => ap_theta ^ deg (lab s)) (List.ofFn x)) (blk (siteN rd_V N) a b)) (j3 (apg_four a b))
    --> y : Across (damp (fun x => along (fun s => ap_theta ^ deg (lab s)) (List.ofFn x)) 1 (blk (siteN rd_V N) a b)) (j3 (apg_two a b))
    --> z : 0 < a ∧ 0 < b → (Jet.nrm fun z => Ap.Rc.dblk rd_V ap_theta (ap_theta ^ (1 - 1)) a b N z.1 z.2) ≤ j3 (apg_frob 1 a b)
    constructor <;> simp only [kap, e]
    --> ⊢ Op (across (damp ths ths (blk (siteN rd_V N) a b))) (j3 (top_blk 0 a b))
    exacts [x.1, y, fun h => (Bd.of_nrm (z h) fun _ i (j : _ × _) => (i, j.2, j.1)).congr fun _ => Matrix.ext (by simp [across, damp, ths, along, th, dg, List.prod_ofFn, Ap.Rc.dblk, Ap.Rc.dw, mul_comm])]
  obtain ⟨N, ⟨H, Z, G⟩, t, B⟩ := (h.and ((t nJ (by omega) (by omega)).and ((Set.finite_le_nat 160).eventually_all.2 fun a h => (Set.finite_le_nat 160).eventually_all.2 (B a · h)))).exists
  --> N : ℕ;  H : Hyp (S N) J;  Z : Size (S N);  G : ∀ (ν : Jet), Given (S N) ν → Gaps (S N) ν
  --> t : ∀ (φ ψ : Row ap_L N → Jet), IsEven φ → IsEven ψ → |φ ⬝ᵥ (transfer rd_V ap_L N ^ (nJ + 1) - { c0 := 1, c1 := 0, c2 := 0, c3 := μ } • transfer rd_V ap_L N ^ nJ) *ᵥ ψ| ≤ wnrm ap_theta (φ ᵥ* (transfer rd_V ap_L N - 1)) * j3 (lc_tail nJ) * wnrm ap_theta ((transfer rd_V ap_L N - 1) *ᵥ ψ) + wnrm ap_theta φ * { c0 := 1e-70, c1 := 1e-70, c2 := 1e-70, c3 := 1e-70 } * wnrm ap_theta ψ
  --> B : ∀ i ∈ {i | i ≤ 160}, ∀ i_1 ∈ {i | i ≤ 160}, Blocks (siteN rd_V N) i i_1
  obtain ⟨ν, i, n⟩ := H.nu P.1; specialize G ν (H.given M i n); rw [← T] at B; rw [← Frame.ring_eq _ (T N)] at t
  --> t : ∀ (φ ψ : Row ap_L N → Jet), IsEven φ → IsEven ψ → |φ ⬝ᵥ ((S N).ring ap_L ^ (nJ + 1) - … • (S N).ring ap_L ^ nJ) *ᵥ ψ| ≤ wnrm ap_theta (φ ᵥ* ((S N).ring ap_L - 1)) * j3 (lc_tail nJ) * wnrm ap_theta (((S N).ring ap_L - 1) *ᵥ ψ) + …
  --> B : ∀ i ∈ {i | i ≤ 160}, ∀ i_1 ∈ {i | i ≤ 160}, Blocks (S N).T i i_1;  ν : Jet;  G : Gaps (S N) ν
  --> i : (S N).Z 0 0 * ν = 1;  n : Ch.Ab ν nu
  have r := H.ring Z (H.gap G).some (L := ap_L) (by omega) (by omega)
  --> r : (Jet.nrm fun s => ths s • (S N).ψ ap_L s) ≤ size ∧ (Jet.nrm fun s => ths s • (((S N).ring ap_L - 1) *ᵥ (S N).ψ ap_L) s) ≤ g6
  simp only [ths, along, List.map_ofFn, List.prod_ofFn] at r
  --> r : (Jet.nrm fun s => (∏ i, (th ∘ s) i) • (S N).ψ ap_L s) ≤ size ∧ (Jet.nrm fun s => (∏ i, (th ∘ s) i) • …) ≤ g6
  refine Ring.bound ⟨r.1, r.2⟩ c _ rfl (H.cyl G Z M P B i n) fun φ ψ a b => (t φ ψ a b).trans (add_le_add ?_ le_rfl)
  --> φ ψ : Row ap_L N → Jet;  a : IsEven φ;  b : IsEven ψ
  --> ⊢ wnrm ap_theta (φ ᵥ* ((S N).ring ap_L - 1)) * j3 (lc_tail nJ) * wnrm ap_theta (((S N).ring ap_L - 1) *ᵥ ψ) ≤ wnrm ap_theta (φ ᵥ* ((S N).ring ap_L - 1)) * tail nJ * wnrm ap_theta (((S N).ring ap_L - 1) *ᵥ ψ)
  gcongr; /-> ⊢ 0 ≤ wnrm ap_theta (((S N).ring ap_L - 1) *ᵥ ψ) -/ exacts [Jet.nrm_nonneg _, Jet.nrm_nonneg _, le_abs_self _]

end
end Lc
end

section -- MC.Sample
namespace MC
open Finset Problem Chance Numerics MeasureTheory
noncomputable section

variable (d : Draw) {t n : ℕ}

def walk (n : ℕ) : Fin n → Fin 4 := fun k => digit 4 d k

theorem walk_succ : walk d (n + 1) = Fin.snoc (walk d n) (digit 4 d n) := (Fin.snoc_init_self _).symm

theorem p_spec (h : t < 500) : (mc_f.p d t : ℤ) = 501000 + (pos (walk d t)).1 + 1001 * (pos (walk d t)).2 ∧
    len (pos (walk d t)) ≤ t ∧ mc_f.p d t % 2 = t % 2 := by
  induction t with
  --> h : 0 < 500
  --> ⊢ ↑(mc_f.p d 0) = 501000 + (pos (walk d 0)).1 + 1001 * (pos (walk d 0)).2 ∧ len (pos (walk d 0)) ≤ 0 ∧ mc_f.p d 0 % 2 = 0 % 2
  | zero => rw [mc_f.p]; /-> ⊢ ↑(if 0 = 0 then 501000 else mc_f.p d (0 - 1) + mc_dir (randint d (0 - 1) 4) - 1001) = … ∧ len (pos (walk d 0)) ≤ 0 ∧ (if 0 = 0 then 501000 else mc_f.p d (0 - 1) + mc_dir (randint d (0 - 1) 4) - 1001) % 2 = 0 % 2 -/ simp [pos, len]
  | succ t ih =>
    --> ih : t < 500 → ↑(mc_f.p d t) = 501000 + (pos (walk d t)).1 + 1001 * (pos (walk d t)).2 ∧ len (pos (walk d t)) ≤ t ∧ mc_f.p d t % 2 = t % 2
    --> h : t + 1 < 500
    --> ⊢ ↑(mc_f.p d (t + 1)) = 501000 + (pos (walk d (t + 1))).1 + 1001 * (pos (walk d (t + 1))).2 ∧ len (pos (walk d (t + 1))) ≤ t + 1 ∧ mc_f.p d (t + 1) % 2 = (t + 1) % 2
    specialize ih (by omega)
    --> ih : ↑(mc_f.p d t) = 501000 + (pos (walk d t)).1 + 1001 * (pos (walk d t)).2 ∧ len (pos (walk d t)) ≤ t ∧ mc_f.p d t % 2 = t % 2
    rw [mc_f.p, walk_succ, pos_snoc, ← val_digit, Nat.add_sub_cancel]
    --> ⊢ ↑(if t + 1 = 0 then 501000 else mc_f.p d t + mc_dir ↑(digit 4 d t) - 1001) = 501000 + (pos (walk d t) + step (digit 4 d t)).1 + 1001 * (pos (walk d t) + step (digit 4 d t)).2 ∧ len (pos (walk d t) + step (digit 4 d t)) ≤ t + 1 ∧ (if t + 1 = 0 then 501000 else mc_f.p d t + mc_dir ↑(digit 4 d t) - 1001) % 2 = (t + 1) % 2
    generalize digit 4 d t = e
    --> e : Fin 4
    --> ⊢ ↑(if t + 1 = 0 then 501000 else mc_f.p d t + mc_dir ↑e - 1001) = 501000 + (pos (walk d t) + step e).1 + 1001 * (pos (walk d t) + step e).2 ∧ len (pos (walk d t) + step e) ≤ t + 1 ∧ (if t + 1 = 0 then 501000 else mc_f.p d t + mc_dir ↑e - 1001) % 2 = (t + 1) % 2
    unfold len at *
    --> ih : … ∧ (pos (walk d t)).1.natAbs + (pos (walk d t)).2.natAbs ≤ t ∧ mc_f.p d t % 2 = t % 2
    --> ⊢ … ∧ (pos (walk d t) + step e).1.natAbs + (pos (walk d t) + step e).2.natAbs ≤ t + 1 ∧ …
    fin_cases e <;> simp [mc_dir, step] <;> omega

theorem p_eq {s : ℕ} (hs : s < 500) (h : t < 500) : mc_f.p d s = mc_f.p d t ↔ pos (walk d s) = pos (walk d t) := by
  obtain ⟨e1, h1, -⟩ := p_spec d hs
  --> e1 : ↑(mc_f.p d s) = 501000 + (pos (walk d s)).1 + 1001 * (pos (walk d s)).2
  --> h1 : len (pos (walk d s)) ≤ s
  obtain ⟨e2, h2, -⟩ := p_spec d h
  --> e2 : ↑(mc_f.p d t) = 501000 + (pos (walk d t)).1 + 1001 * (pos (walk d t)).2
  --> h2 : len (pos (walk d t)) ≤ t
  rw [← Nat.cast_inj (R := ℤ), e1, e2]
  --> ⊢ 501000 + (pos (walk d s)).1 + 1001 * (pos (walk d s)).2 = 501000 + (pos (walk d t)).1 + 1001 * (pos (walk d t)).2 ↔ pos (walk d s) = pos (walk d t)
  clear e1 e2
  generalize pos (walk d s) = x, pos (walk d t) = y at *
  --> x y : Site;  h1 : len x ≤ s;  h2 : len y ≤ t
  --> ⊢ 501000 + x.1 + 1001 * x.2 = 501000 + y.1 + 1001 * y.2 ↔ x = y
  refine ⟨fun e => ?_, fun e => by rw [e]⟩
  --> e : 501000 + x.1 + 1001 * x.2 = 501000 + y.1 + 1001 * y.2  ⊢ x = y
  have : x.1 - y.1 = 0 := Int.eq_zero_of_abs_lt_dvd (m := 1001) ⟨y.2 - x.2, by linarith⟩
    (by clear e; unfold len at *; rw [abs_lt]; /-> h1 : x.1.natAbs + x.2.natAbs ≤ s;  h2 : y.1.natAbs + y.2.natAbs ≤ t  ⊢ -1001 < x.1 - y.1 ∧ x.1 - y.1 < 1001 -/ omega)
  ext <;> linarith

theorem visited_walk : visited (walk d n) = (range (n + 1)).image fun t => pos (walk d t) := by
  induction n with
  --> ⊢ visited (walk d 0) = image (fun t => pos (walk d t)) (range (0 + 1))
  | zero => simp [pos]
  --> ih : visited (walk d n) = image (fun t => pos (walk d t)) (range (n + 1))
  --> ⊢ visited (walk d (n + 1)) = image (fun t => pos (walk d t)) (range (n + 1 + 1))
  | succ n ih => rw [range_add_one, image_insert, ← ih, walk_succ, visited_snoc, pos_snoc]

theorem r_spec (h : t < 500) : mc_f.r d t = #(visited (walk d t)) := by
  induction t with
  --> h : 0 < 500  ⊢ mc_f.r d 0 = #(visited (walk d 0))
  | zero => rw [mc_f.r]; /-> ⊢ (if 0 = 0 then 1 else mc_f.r d (0 - 1) + (1 - ∑ s ∈ range (0 / 2), if mc_f.p d (2 * s + 0 % 2) = mc_f.p d 0 then 1 else 0)) = #(visited (walk d 0)) -/ simp
  | succ t ih =>
    --> ih : t < 500 → mc_f.r d t = #(visited (walk d t));  h : t + 1 < 500
    --> ⊢ mc_f.r d (t + 1) = #(visited (walk d (t + 1)))
    have : pos (walk d (t + 1)) ∈ visited (walk d t) ↔
        0 < #{s ∈ range ((t + 1) / 2) | mc_f.p d (2 * s + (t + 1) % 2) = mc_f.p d (t + 1)} := by
      simp only [visited_walk, mem_image, mem_range, card_pos, filter_nonempty_iff]
      --> ⊢ (∃ a < t + 1, pos (walk d a) = pos (walk d (t + 1))) ↔ ∃ a < (t + 1) / 2, mc_f.p d (2 * a + (t + 1) % 2) = mc_f.p d (t + 1)
      refine ⟨fun ⟨s, hs, e⟩ => ?_, fun ⟨s, hs, e⟩ => ⟨_, ?_, (p_eq d (by omega) h).1 e⟩⟩
      --> x✝ : ∃ a < t + 1, pos (walk d a) = pos (walk d (t + 1));  s : ℕ;  hs : s < t + 1
      --> e : pos (walk d s) = pos (walk d (t + 1))
      --> ⊢ ∃ a < (t + 1) / 2, mc_f.p d (2 * a + (t + 1) % 2) = mc_f.p d (t + 1)
      · rw [← p_eq d (by omega) h] at e
        --> e : mc_f.p d s = mc_f.p d (t + 1)
        have h1 := (p_spec d h).2.2
        --> h1 : mc_f.p d (t + 1) % 2 = (t + 1) % 2
        have h2 := (p_spec d (hs.trans h)).2.2
        --> h2 : mc_f.p d s % 2 = s % 2
        exact ⟨s / 2, by omega, by rw [← e]; congr; /-> ⊢ 2 * (s / 2) + (t + 1) % 2 = s -/ omega⟩
      --> x✝ : ∃ a < (t + 1) / 2, mc_f.p d (2 * a + (t + 1) % 2) = mc_f.p d (t + 1);  s : ℕ
      --> hs : s < (t + 1) / 2;  e : mc_f.p d (2 * s + (t + 1) % 2) = mc_f.p d (t + 1)
      --> ⊢ 2 * s + (t + 1) % 2 < t + 1
      · omega
    rw [mc_f.r, Nat.add_sub_cancel, ih (by omega), walk_succ, visited_snoc, card_insert_eq_ite, ← pos_snoc, ← walk_succ]
    --> ⊢ (if t + 1 = 0 then 1 else #(visited (walk d t)) + (1 - ∑ s ∈ range ((t + 1) / 2), if mc_f.p d (2 * s + (t + 1) % 2) = mc_f.p d (t + 1) then 1 else 0)) = if pos (walk d (t + 1)) ∈ visited (walk d t) then #(visited (walk d t)) else #(visited (walk d t)) + 1
    simp only [this, ← card_filter, Nat.succ_ne_zero, if_false]
    --> ⊢ #(visited (walk d t)) + (1 - #({i ∈ range ((t + 1) / 2) | mc_f.p d (2 * i + (t + 1) % 2) = mc_f.p d (t + 1)})) = if 0 < #({i ∈ range ((t + 1) / 2) | mc_f.p d (2 * i + (t + 1) % 2) = mc_f.p d (t + 1)}) then #(visited (walk d t)) else #(visited (walk d t)) + 1
    split <;> omega

theorem f_spec (h : n < 500) (c : ℕ) : mc_f d n c =
    ∑ t ∈ range n, (3 / 4) ^ #(visited (walk d t)) + c * tail #(visited (walk d n)) := by
  rw [mc_f, sum_congr rfl fun t ht => by rw [r_spec d ((mem_range.1 ht).trans h)], r_spec d h]
  --> ⊢ ∑ t ∈ range n, mc_q #(visited (walk d t)) + mc_q #(visited (walk d n)) * ↑(c * (#(visited (walk d n)) ^ 2 + 6 * #(visited (walk d n)) + 21)) = …
  simp [mc_q, tail]; /-> ⊢ (3 / 4) ^ #(visited (walk d n)) * (↑c * (↑(#(visited (walk d n))) ^ 2 + 6 * ↑(#(visited (walk d n))) + 21)) = ↑c * ((3 / 4) ^ #(visited (walk d n)) * (↑(#(visited (walk d n))) ^ 2 + 6 * ↑(#(visited (walk d n))) + 21)) -/ ring

theorem integrable_walk (G : (Fin n → Fin 4) → ℝ) : Integrable (fun d => G (walk d n)) law := integrable_digits 4 G

theorem integral_walk (G : (Fin n → Fin 4) → ℝ) : ∫ d, G (walk d n) ∂law = (∑ w, G w) / 4 ^ n :=
  (integral_digits 4 Fin.val_injective G).trans (by simp)

theorem integral_f (h : n < 500) (c : ℕ) : Integrable (mc_f · n c) law ∧ ∫ d, mc_f d n c ∂law =
    ∑ k ∈ range n, survival k + c * ((∑ w : Fin n → Fin 4, tail #(visited w)) / 4 ^ n) := by
  have h1 (t) (_ : t ∈ range n) := integrable_walk (n := t) fun w => (3 / 4) ^ #(visited w)
  --> h1 : ∀ t ∈ range n, Integrable (fun d => (3 / 4) ^ #(visited (walk d t))) law
  have h2 := integrable_walk (n := n) fun w => c * tail #(visited w)
  --> h2 : Integrable (fun d => ↑c * tail #(visited (walk d n))) law
  have h3 := integrable_finset_sum _ h1
  --> h3 : Integrable (fun a => ∑ i ∈ range n, (3 / 4) ^ #(visited (walk a i))) law
  simp only [f_spec _ h]
  --> ⊢ Integrable (fun x => ∑ t ∈ range n, (3 / 4) ^ #(visited (walk x t)) + ↑c * tail #(visited (walk x n))) law ∧ ∫ (x : Draw), ∑ t ∈ range n, (3 / 4) ^ #(visited (walk x t)) + ↑c * tail #(visited (walk x n)) ∂law = …
  refine ⟨h3.add h2, ?_⟩
  --> ⊢ ∫ (x : Draw), ∑ t ∈ range n, (3 / 4) ^ #(visited (walk x t)) + ↑c * tail #(visited (walk x n)) ∂law = ∑ k ∈ range n, survival k + ↑c * ((∑ w, tail #(visited w)) / 4 ^ n)
  rw [integral_add h3 h2, integral_finset_sum _ h1, integral_const_mul]
  --> ⊢ ∑ i ∈ range n, ∫ (a : Draw), (3 / 4) ^ #(visited (walk a i)) ∂law + ↑c * ∫ (a : Draw), tail #(visited (walk a n)) ∂law = …
  simp only [survival, ← integral_walk]

theorem f_mem (h : n < 500) (c : ℕ) : 0 ≤ mc_f d n c ∧ mc_f d n c ≤ n + c * 21 := by
  have : Antitone tail := antitone_nat_of_succ_le fun k => by
    --> k : ℕ  ⊢ tail (k + 1) ≤ tail k
    rw [← sub_nonneg]; simp only [tail]; push_cast; ring_nf; positivity
  rw [f_spec d h]
  --> ⊢ 0 ≤ ∑ t ∈ range n, (3 / 4) ^ #(visited (walk d t)) + ↑c * tail #(visited (walk d n)) ∧ ∑ t ∈ range n, (3 / 4) ^ #(visited (walk d t)) + ↑c * tail #(visited (walk d n)) ≤ ↑n + ↑c * 21
  refine ⟨by unfold tail; positivity, ?_⟩
  --> ⊢ ∑ t ∈ range n, (3 / 4) ^ #(visited (walk d t)) + ↑c * tail #(visited (walk d n)) ≤ ↑n + ↑c * 21
  grw [this (Nat.zero_le _), sum_le_sum fun _ _ => pow_le_one₀ (by norm_num) (by norm_num)]
  --> ⊢ ∑ i ∈ range n, 1 + ↑c * tail 0 ≤ ↑n + ↑c * 21
  simp [tail]

variable {m : ℕ} {c μ : ℝ}

theorem lower (h : n < 500 ∧ 0 < c ∧ c * μ < 1)
    (hp : Likely fun d => 1000000000 ≤ ∏ i ∈ range m, (1 + c * (mc_f (part d i) n 0 - μ))) : Lower μ := by
  obtain ⟨h, h0, h1⟩ := h
  --> h : n < 500;  h0 : 0 < c;  h1 : c * μ < 1
  have := bet_mean (integral_f h 0).1 (fun d => by nlinarith [(f_mem d h 0).1]) hp
  --> this : 0 < c * (∫ (d : Draw), mc_f d n 0 ∂law - μ)
  simp [(integral_f h 0).2, h0] at this
  --> this : μ < ∑ k ∈ range n, survival k
  exact this.le.trans (le_value n)

theorem upper (h : n < 500 ∧ c < 0 ∧ 0 < 1 + c * (n + 21 - μ))
    (hp : Likely fun d => 1000000000 ≤ ∏ i ∈ range m, (1 + c * (mc_f (part d i) n 1 - μ))) : Upper μ := by
  obtain ⟨h, h0, h1⟩ := h
  --> h : n < 500;  h0 : c < 0;  h1 : 0 < 1 + c * (↑n + 21 - μ)
  have := bet_mean (integral_f h 1).1 (fun d => by have := (f_mem d h 1).2; push_cast at this; nlinarith) hp
  --> this : 0 < c * (∫ (d : Draw), mc_f d n 1 ∂law - μ)
  rw [(integral_f h 1).2, Nat.cast_one, one_mul] at this
  --> this : 0 < c * (∑ k ∈ range n, survival k + (∑ w, tail #(visited w)) / 4 ^ n - μ)
  exact (value_le n).trans (by nlinarith)

end
end MC
end

section -- MC.Lower
end

section -- MC.Upper
end

section -- Pack.Rules
/-! Rewrite rules for proof terms, tried in alphabetical order by tools/pack.py. See docs/bundle.md. -/
namespace Pack
set_option autoImplicit true
variable {α β γ : Sort*} {a b c : α} {x y : β} {p q : Prop}

theorem left (f : α → β → γ) {a b} (h : a = b) (x) : f a x = f b x := h ▸ rfl
theorem both (f : α → β → γ) {a b} (h : a = b) {x y} (k : x = y) : f a x = f b y := h ▸ k ▸ rfl
theorem argT (f : α → β) {a b} (h : a = b) {z} (e : f b = z) : f a = z := h ▸ e
theorem leftT (f : α → β → γ) {a b} (h : a = b) (x) {z} (e : f b x = z) : f a x = z := h ▸ e
theorem bothT (f : α → β → γ) {a b} (h : a = b) {x y} (k : x = y) {z} (e : f b y = z) : f a x = z := h ▸ k ▸ e
theorem symmT (h : b = a) {c} (e : b = c) : a = c := h ▸ e

namespace Rule
theorem a1 (h : p) : id h = h := rfl
theorem b1 (h : a = b) : (Eq.refl a).trans h = h := rfl
theorem b2 (h : a = b) : h.trans (.refl b) = h := rfl
theorem b3 (h : a = b) (k : b = a) : h.trans k = .refl a := rfl
theorem b4 (h : a = b) : h.symm.symm = h := rfl
theorem b5 (h : p) : of_eq_true (eq_true h) = h := rfl
theorem b6 (f : α → β) (h : a = a) : congrArg f h = .refl (f a) := rfl
theorem b7 (f g : α → β) (h : f = g) : congr h (.refl a) = congrFun' h a := rfl
theorem b8 (f : α → β) (h : a = b) : congr (.refl f) h = congrArg f h := rfl
theorem b9 (h : p = p) (k) : h.mpr k = k := rfl
theorem c1 (f : α → β → γ) (h : a = b) : congrFun' (congrArg f h) x = left f h x := rfl
theorem c2 (f : α → β → γ) (h : a = b) (k : x = y) : congr (congrArg f h) k = both f h k := rfl
theorem d1 (f : α → β) (h : a = b) (e : f b = z) : (congrArg f h).trans e = argT f h e := rfl
theorem d2 (f : α → β → γ) (h : a = b) (e : f b x = z) : (left f h x).trans e = leftT f h x e := rfl
theorem d3 (f : α → β → γ) (h : a = b) (k : x = y) (e : f b y = z) : (both f h k).trans e = bothT f h k e := rfl
theorem d4 (h : b = a) (e : b = c) : h.symm.trans e = symmT h e := rfl

/-- Instance search gets here through étale algebras, which take 90 s to replay. -/
theorem e1 {M : Type*} [AddCommMonoid M] [Module ℝ M] [Module.Flat ℝ M] :
    Module.Flat.isTorsionFree = DivisionSemiring.to_moduleIsTorsionFree (𝕜 := ℝ) (M := M) := rfl
theorem e2 [h : IsRegularRing ℝ] : h.toIsNoetherian = PrincipalIdealRing.isNoetherianRing := rfl
end Rule
end Pack
end

section -- Red.Sch
/-! The Schatten norm, sector by sector. -/
namespace Red
noncomputable section
open Finset Trap Numerics
set_option maxHeartbeats 200000

variable {X Y : Type} [Sp X] [Sp Y] [Fintype X] {K N : ℕ} (S : State X) (w : Fin 4 → X → ℕ → ℝ)

def gramQ (N : ℕ) (a : Full X) (l : Lab) (b : Full X) (u : Lab) : ℝ := ∑ s : Leg N, ∑ c, ∑ j,
  (if kk (lab s) < rd_K then w j c.1 (deg (lab s)) else 0) *
    Jet.c j (S.d4 rd_K N (siteQ rule) (lab s) l c a) * Jet.c j (S.d4 rd_K N (siteQ rule) (lab s) u c b)

def vec (K : ℕ) (z : ℕ → Fin 3 → X → Y → ℝ) (s : Lab) (a : Full X) (y : Full Y) : ℝ :=
  Jet.c 0 (full K (fun k f a y => Jet.ofReal (z k f a y)) s a y)

theorem vec_twice (h : Fits rd_K N X X) (k : Fits rd_K N X Y) (z : ℕ → Fin 3 → X → Y → ℝ) {l} (hl : kk l < rd_K) (a y) :
    vec rd_K (S.low.twice (Cen (S.B rule)) w z) l a y = js a.1 l.2.2 * ∑ u : Leg N, ∑ b, gramQ S w N a l b (lab u) * vec rd_K z (lab u) b y := by
  set x := S.D4 rule fun k f a y => Jet.ofReal (z k f a y)
  set x' : Ten X Y := fun k f a y => (sgn a * lsg (spin y) f : ℝ) • rev (weigh (fun j a _ => w j a) x k f a y)
  have e1 (j t s b) : Jet.c j (t * full rd_K (fun k f a y => Jet.ofReal (z k f a y)) s b y) = Jet.c j t * vec rd_K z s b y := by
    simp only [vec, full_apply]; split_ifs; swap; /-> h✝ : ¬kk s < rd_K  ⊢ (Jet.c j) (t * 0) = (Jet.c j) t * (Jet.c 0) 0 -/ simp
    --> h✝ : kk s < rd_K
    --> ⊢ (Jet.c j) (t * proj (chg b.fst - chg y.fst - mm s) (un (fun f a y => Jet.ofReal (z (kk s) f a y)) s.2.2 b y)) = (Jet.c j) t * (Jet.c 0) (proj (chg b.fst - chg y.fst - mm s) (un (fun f a y => Jet.ofReal (z (kk s) f a y)) s.2.2 b y))
    fin_cases j <;> simp [un, proj_eq]
  have e2 (t s c) : js c.1 s.2.2 * Jet.c 3 (swp t * full rd_K x' s c y) = ∑ j, w j c.1 (deg s) * Jet.c j t * Jet.c j (full rd_K x s c y) := by
    by_cases h : ok (spin c.1) (spin y.1) (fd s.2.2); swap; /-> h : ¬ok (spin c.fst) (spin y.fst) (fd s.2.2) -/ simp [full_ok _ h]
    --> h : ok (spin c.fst) (spin y.fst) (fd s.2.2)
    have e (v) : Jet.c 3 (swp t * v) = ∑ j, Jet.c j t * Jet.c (![3, 1, 2, 0] j) v := by simp [Fin.sum_univ_four]; /-> ⊢ t.c0 * v.c3 + t.c2 * v.c2 + t.c1 * v.c1 = t.c0 * v.c3 + t.c1 * v.c1 + t.c2 * v.c2 -/ ring
    rw [e, mul_sum]; under j
    --> j : Fin 4;  x✝ : j ∈ univ
    --> ⊢ js c.fst s.2.2 * ((Jet.c j) t * (Jet.c (![3, 1, 2, 0] j)) (full rd_K x' s c y)) = …
    have : Q (![3, 1, 2, 0] j) = Q j ∧ ∀ v, Jet.c (![3, 1, 2, 0] j) (rev v) = Jet.c j v := by fin_cases j <;> exact ⟨rfl, fun _ => rfl⟩
    simp only [c_full, x', map_smul, this, weigh, c_jet, ← js_ok h, deg_eq, dg, smul_eq_mul]
    split_ifs with e; swap; /-> e : ¬(mm s = chg c.fst - chg y.fst - Q j ∧ kk s < rd_K)  ⊢ js c.fst s.2.2 * ((Jet.c j) t * 0) = w j c.fst ((mm s).natAbs + 2 * kk s + ↑(fd s.2.2)) * (Jet.c j) t * 0 -/ simp
    --> e : mm s = chg c.fst - chg y.fst - Q j ∧ kk s < rd_K
    --> ⊢ js c.fst s.2.2 * ((Jet.c j) t * (th (spin c.fst) (spin y.fst) (↑c.snd) (↑y.snd) s.2.2 * (js c.fst s.2.2 * (w j c.fst ((chg c.fst - chg y.fst - Q j).natAbs + 2 * kk s + ↑(fd s.2.2)) * (Jet.c j) (x (kk s) (fd s.2.2) c.fst y.fst))))) = w j c.fst ((mm s).natAbs + 2 * kk s + ↑(fd s.2.2)) * (Jet.c j) t * (th (spin c.fst) (spin y.fst) (↑c.snd) (↑y.snd) s.2.2 * (Jet.c j) (x (kk s) (fd s.2.2) c.fst y.fst))
    rw [e.1]; /-> ⊢ … = w j c.fst ((chg c.fst - chg y.fst - Q j).natAbs + 2 * kk s + ↑(fd s.2.2)) * (Jet.c j) t * … -/ grind only [js_sq c.1 s.2.2]
  have e3 : vec rd_K (S.low.twice (Cen (S.B rule)) w z) l a y = Jet.c 3 (full rd_K (S.D4 rule x') l a y) := by rw [vec, c_full, c_full]; simp only [x', x, ← S.Dm_Cen]; rfl
  have D (z : Ten X Y) {l} := rule_K ▸ S.full_D4 (R := rule) (l := l) h k z
  --> D : ∀ (z : Ten X Y) {l : Lab}, kk l < rd_K → full rd_K (State.D4 rule S z) l = ∑ u, State.d4 rd_K N S (siteQ rule) l (lab u) * full rd_K z (lab u)
  rw [e3, D _ hl, ← Fintype.sum_prod_type']
  --> ⊢ (Jet.c 3) ((∑ u, State.d4 rd_K N S (siteQ rule) l (lab u) * full rd_K x' (lab u)) a y) = js a.fst l.2.2 * ∑ x, gramQ S w N a l x.2 (lab x.1) * vec rd_K z (lab x.1) x.2 y
  simp only [gramQ, sum_mul, sum_comm (γ := Leg N × Full X), Matrix.sum_apply, Matrix.mul_apply, map_sum, mul_sum]
  --> ⊢ ∑ x, ∑ x_1, (Jet.c 3) (State.d4 rd_K N S (siteQ rule) l (lab x) a x_1 * full rd_K x' (lab x) x_1 y) = ∑ x, ∑ x_1, ∑ x_2, ∑ i, js a.fst l.2.2 * ((if kk (lab x) < rd_K then w x_2 x_1.fst (deg (lab x)) else 0) * (Jet.c x_2) (State.d4 rd_K N S (siteQ rule) (lab x) l x_1 a) * (Jet.c x_2) (State.d4 rd_K N S (siteQ rule) (lab x) (lab i.1) x_1 i.2) * vec rd_K z (lab i.1) i.2 y)
  under s c
  --> s : Leg N;  x✝¹ : s ∈ univ;  c : Full X;  x✝ : c ∈ univ
  --> ⊢ (Jet.c 3) (State.d4 rd_K N S (siteQ rule) l (lab s) a c * full rd_K x' (lab s) c y) = ∑ x, ∑ i, js a.fst l.2.2 * ((if kk (lab s) < rd_K then w x c.fst (deg (lab s)) else 0) * (Jet.c x) (State.d4 rd_K N S (siteQ rule) (lab s) l c a) * (Jet.c x) (State.d4 rd_K N S (siteQ rule) (lab s) (lab i.1) c i.2) * vec rd_K z (lab i.1) i.2 y)
  rw [S.d4_tr (siteQ_symm rule), smul_mul_assoc, map_smul, smul_eq_mul, mul_assoc, mul_left_comm, e2, mul_sum]; under j
  --> j : Fin 4;  x✝ : j ∈ univ
  --> ⊢ js a.fst l.2.2 * (w j c.fst (deg (lab s)) * (Jet.c j) … * (Jet.c j) (full rd_K x (lab s) c y)) = ∑ i, js a.fst l.2.2 * ((if kk (lab s) < rd_K then w j c.fst (deg (lab s)) else 0) * (Jet.c j) (State.d4 rd_K N S (siteQ rule) (lab s) l c a) * (Jet.c j) … * vec rd_K z (lab i.1) i.2 y)
  split_ifs with hs; swap; /-> hs : ¬kk (lab s) < rd_K  ⊢ … = ∑ x, js a.fst l.2.2 * (0 * … * (Jet.c j) (State.d4 rd_K N S (siteQ rule) (lab s) (lab x.1) c x.2) * vec rd_K z (lab x.1) x.2 y) -/ simp [full, hs]
  --> hs : kk (lab s) < rd_K
  --> ⊢ … = ∑ x, js a.fst l.2.2 * (w j c.fst (deg (lab s)) * … * (Jet.c j) (State.d4 rd_K N S (siteQ rule) (lab s) (lab x.1) c x.2) * vec rd_K z (lab x.1) x.2 y)
  rw [D _ hs, Fintype.sum_prod_type (α₁ := Leg N)]
  --> ⊢ js a.fst l.2.2 * (… * (Jet.c j) ((∑ u, State.d4 rd_K N S (siteQ rule) (lab s) (lab u) * full rd_K (fun k f a y => Jet.ofReal (z k f a y)) (lab u)) c y)) = ∑ x, ∑ y_1, js a.fst l.2.2 * (… * (Jet.c j) (State.d4 rd_K N S (siteQ rule) (lab s) (lab (x, y_1).1) c (x, y_1).2) * vec rd_K z (lab (x, y_1).1) (x, y_1).2 y)
  simp only [Matrix.sum_apply, Matrix.mul_apply, map_sum, mul_sum, e1, mul_assoc]

structure Col (y : Sec)
instance (y) : Sp (Col y) := ⟨fun _ => y.1, fun _ => y.2, fun _ => false⟩

def coord {n : ℕ} (g : Fin 4 → Fin (n + 1) → ℝ) (φ : Fin 3) (m j : ℕ) : ℝ :=
  ∑ i : Fin 4 × Fin (n + 1), g i.1 i.2 * if fd i.1 = φ then th n m i.2 j i.1 else 0

theorem parseval {n} (g : Fin 4 → Fin (n + 1) → ℝ) (v : Fin 3 → ℝ) :
    ∑ f, ∑ i, v (fd f) * g f i ^ 2 = ∑ m ∈ range (n + 2), ∑ j : Fin (m + 1), ∑ φ, coord g φ m j ^ 2 * (v φ / cg n m φ) := by
  convert (Fintype.sum_congr _ _ fun a : Fin 4 × Fin (n + 1) => Fintype.sum_congr _ _ fun b : Fin 4 × Fin (n + 1) =>
    congr(v (fd a.1) * (g a.1 a.2 * g b.1 b.2) * $(th_complete a.2 b.2 a.1 b.1))).symm using 1
  --> ⊢ ∑ f, ∑ i, v (fd f) * g f i ^ 2 = ∑ a, ∑ a_1, v (fd a.1) * (g a.1 a.2 * g a_1.1 a_1.2) * if a.1 = a_1.1 ∧ a.2 = a_1.2 then 1 else 0
  · simp [Fintype.sum_prod_type, ite_and, sq]
  --> ⊢ … = ∑ a, ∑ a_1, v (fd a.1) * (g a.1 a.2 * g a_1.1 a_1.2) * ∑ c ∈ range (n + 2), ∑ k, if fd a.1 = fd a_1.1 then th n c (↑a.2) (↑k) a.1 * th n c (↑a_1.2) (↑k) a_1.1 / ↑(cg n c (fd a.1)) else 0
  simp only [coord, sq, sum_mul_sum]
  --> ⊢ ∑ x ∈ range (n + 2), ∑ x_1, ∑ x_2, (∑ i, ∑ j, (g i.1 i.2 * if fd i.1 = x_2 then th n x (↑i.2) (↑x_1) i.1 else 0) * (g j.1 j.2 * if fd j.1 = x_2 then th n x (↑j.2) (↑x_1) j.1 else 0)) * (v x_2 / ↑(cg n x x_2)) = …
  simp only [sum_mul, mul_sum, sum_comm (γ := Fin _) (α := _ × _), sum_comm (γ := ℕ) (α := _ × _)]
  --> ⊢ ∑ x, ∑ y, ∑ x_1 ∈ range (n + 2), ∑ x_2, ∑ x_3, (g x.1 x.2 * if fd x.1 = x_3 then th n x_1 (↑x.2) (↑x_2) x.1 else 0) * (g y.1 y.2 * if fd y.1 = x_3 then th n x_1 (↑y.2) (↑x_2) y.1 else 0) * (v x_3 / ↑(cg n x_1 x_3)) = ∑ x, ∑ x_1, ∑ x_2 ∈ range (n + 2), ∑ i, v (fd x.1) * (g x.1 x.2 * g x_1.1 x_1.2) * if fd x.1 = fd x_1.1 then th n x_2 (↑x.2) (↑i) x.1 * th n x_2 (↑x_1.2) (↑i) x_1.1 / ↑(cg n x_2 (fd x.1)) else 0
  under a b m j
  --> a : Fin 4 × Fin (n + 1);  x✝³ : a ∈ univ;  b : Fin 4 × Fin (n + 1);  x✝² : b ∈ univ;  m : ℕ
  --> x✝¹ : m ∈ range (n + 2);  j : Fin (m + 1);  x✝ : j ∈ univ
  --> ⊢ ∑ x, (g a.1 a.2 * if fd a.1 = x then th n m (↑a.2) (↑j) a.1 else 0) * (g b.1 b.2 * if fd b.1 = x then th n m (↑b.2) (↑j) b.1 else 0) * (v x / ↑(cg n m x)) = v (fd a.1) * (g a.1 a.2 * g b.1 b.2) * if fd a.1 = fd b.1 then th n m (↑a.2) (↑j) a.1 * th n m (↑b.2) (↑j) b.1 / ↑(cg n m (fd a.1)) else 0
  rw [Fintype.sum_eq_single (fd a.1) (by grind)]; /-> ⊢ (g a.1 a.2 * if fd a.1 = fd a.1 then th n m (↑a.2) (↑j) a.1 else 0) * (g b.1 b.2 * if fd b.1 = fd a.1 then th n m (↑b.2) (↑j) b.1 else 0) * (v (fd a.1) / ↑(cg n m (fd a.1))) = … -/ grind

theorem column (h : Fits rd_K N X X) (v : X → ℕ → ℝ) (y : Sec) (H : Fits rd_K N X (Col y)) {k} (hk : k < rd_K) (φ b) (j : Fin (y.1 + 1)) :
    ∑ i ∈ box X, S.low.ker (Cen (S.B rule)) w y i ⟨(k, φ, b), by simpa [box]⟩ ^ 2 * (v i.2.2 (dg 0 i.1 i.2.1 i.2.2 y) * cg (spin i.2.2) y.1 i.2.1) =
    ∑ a : Full X × Leg N, (if kk (lab a.2) < rd_K then v a.1.1 (deg (lab a.2)) else 0) *
      coord (fun f i => gramQ S w N a.1 (lab a.2) ⟨b, i⟩ (mkl (chg b - y.2) k f)) φ y.1 j ^ 2 := by
  classical
  let z (k' f a) (_ : Col y) : ℝ := if (k', f, a) = (k, φ, b) then 1 else 0
  convert (full_gram H v (fun k f a y => Jet.ofReal (S.low.twice (Cen (S.B rule)) w z k f a y)) 0 ⟨⟨⟩, j⟩ ⟨⟨⟩, j⟩).symm using 1
  --> ⊢ … = if sec ⟨{ }, j⟩.fst = sec ⟨{ }, j⟩.fst ∧ ↑⟨{ }, j⟩.snd = ↑⟨{ }, j⟩.snd then ∑ k ∈ range rd_K, ∑ f, ∑ a, ↑(cg (spin a) (spin ⟨{ }, j⟩.fst) f) * v a (dg 0 k f a ⟨{ }, j⟩.fst) * ((Jet.c 0) (Jet.ofReal (S.low.twice (Cen (State.B rule S)) w z k f a ⟨{ }, j⟩.fst)) * (Jet.c 0) (Jet.ofReal (S.low.twice (Cen (State.B rule S)) w z k f a ⟨{ }, j⟩.fst))) else 0
  · simp only [and_self, if_true, sum_product, box, Fintype.sum_prod_type]; under k' f a
    --> k' : ℕ;  x✝² : k' ∈ range rd_K;  f : Fin 3;  x✝¹ : f ∈ univ;  a : X;  x✝ : a ∈ univ
    --> ⊢ S.low.ker (Cen (State.B rule S)) w y (k', f, a) ⟨(k, φ, b), ⋯⟩ ^ 2 * (v a (dg 0 k' f a y) * ↑(cg (spin a) y.1 f)) = ↑(cg (spin a) (spin { }) f) * v a (dg 0 k' f a { }) * ((Jet.c 0) (Jet.ofReal (S.low.twice (Cen (State.B rule S)) w z k' f a { })) * (Jet.c 0) (Jet.ofReal (S.low.twice (Cen (State.B rule S)) w z k' f a { })))
    rw [S.low.twice_eq, Fintype.sum_eq_single ⟨(k, φ, b), by simpa [box]⟩ fun _ h => mul_eq_zero_of_right _ (if_neg (h ∘ Subtype.ext))]
    --> ⊢ … = … * ((Jet.c 0) (Jet.ofReal (S.low.ker (Cen (State.B rule S)) w (sec { }) (k', f, a) ⟨(k, φ, b), ⋯⟩ * z (↑⟨(k, φ, b), ⋯⟩).1 (↑⟨(k, φ, b), ⋯⟩).2.1 (↑⟨(k, φ, b), ⋯⟩).2.2 { })) * (Jet.c 0) (Jet.ofReal (S.low.ker (Cen (State.B rule S)) w (sec { }) (k', f, a) ⟨(k, φ, b), ⋯⟩ * z (↑⟨(k, φ, b), ⋯⟩).1 (↑⟨(k, φ, b), ⋯⟩).2.1 (↑⟨(k, φ, b), ⋯⟩).2.2 { })))
    simp only [z, if_true, mul_one]; rw [mul_comm, mul_comm (v ..), sq]; /-> ⊢ ↑(cg (spin a) y.1 f) * v a (dg 0 k' f a y) * (… * S.low.ker (Cen (State.B rule S)) w y (k', f, a) ⟨(k, φ, b), ⋯⟩) = … * ((Jet.c 0) (Jet.ofReal (S.low.ker (Cen (State.B rule S)) w (sec { }) (k', f, a) ⟨(k, φ, b), ⋯⟩)) * (Jet.c 0) (Jet.ofReal (S.low.ker (Cen (State.B rule S)) w (sec { }) (k', f, a) ⟨(k, φ, b), ⋯⟩))) -/ rfl
  --> ⊢ … = ∑ a, ∑ s, v a.fst (deg (lab s)) * ((Jet.c 0) (full rd_K (fun k f a y_1 => Jet.ofReal (S.low.twice (Cen (State.B rule S)) w z k f a y_1)) (lab s) a ⟨{ }, j⟩) * (Jet.c 0) (full rd_K (fun k f a y_1 => Jet.ofReal (S.low.twice (Cen (State.B rule S)) w z k f a y_1)) (lab s) a ⟨{ }, j⟩))
  rw [Fintype.sum_prod_type]; under a l
  --> a : Full X;  x✝¹ : a ∈ univ;  l : Leg N;  x✝ : l ∈ univ
  --> ⊢ (if kk (lab (a, l).2) < rd_K then v (a, l).1.fst (deg (lab (a, l).2)) else 0) * coord (fun f i => gramQ S w N (a, l).1 (lab (a, l).2) ⟨b, i⟩ (mkl (chg b - y.2) k f)) φ y.1 ↑j ^ 2 = v a.fst (deg (lab l)) * ((Jet.c 0) (full rd_K … (lab l) a ⟨{ }, j⟩) * (Jet.c 0) (full rd_K … (lab l) a ⟨{ }, j⟩))
  dsimp only; split_ifs with hl; swap; /-> hl : ¬kk (lab l) < rd_K  ⊢ 0 * coord (fun f i => gramQ S w N a (lab l) ⟨b, i⟩ (mkl (chg b - y.2) k f)) φ y.1 ↑j ^ 2 = … -/ simp [full, hl]
  --> hl : kk (lab l) < rd_K
  --> ⊢ v a.fst (deg (lab l)) * coord (fun f i => gramQ S w N a (lab l) ⟨b, i⟩ (mkl (chg b - y.2) k f)) φ y.1 ↑j ^ 2 = …
  rw [← sq, ← vec, vec_twice S w h H z hl, mul_pow, js_sq, one_mul, sum_comm, Fintype.sum_sigma,
    Fintype.sum_eq_single b (by simp +contextual [vec, c_full, z]), coord, Fintype.sum_prod_type_right]
  --> ⊢ v a.fst (deg (lab l)) * (∑ y_1, ∑ x, gramQ S w N a (lab l) ⟨b, (x, y_1).2⟩ (mkl (chg b - y.2) k (x, y_1).1) * if fd (x, y_1).1 = φ then th (spin b) y.1 ↑(x, y_1).2 ↑j (x, y_1).1 else 0) ^ 2 = v a.fst (deg (lab l)) * (∑ y_1, ∑ x, gramQ S w N a (lab l) ⟨b, y_1⟩ (lab x) * vec rd_K z (lab x) ⟨b, y_1⟩ ⟨{ }, j⟩) ^ 2
  congr! 3 with i
  --> i : Fin (spin b + 1);  a✝ : i ∈ univ
  --> ⊢ (∑ x, gramQ S w N a (lab l) ⟨b, (x, i).2⟩ (mkl (chg b - y.2) k (x, i).1) * if fd (x, i).1 = φ then th (spin b) y.1 ↑(x, i).2 ↑j (x, i).1 else 0) = ∑ x, gramQ S w N a (lab l) ⟨b, i⟩ (lab x) * vec rd_K z (lab x) ⟨b, i⟩ ⟨{ }, j⟩
  have e : chg (⟨⟩ : Col y) = y.2 := rfl
  rw [sum_leg (K := rd_K) (m := chg b - y.2) ((H b ⟨⟩).trans N.le_succ) (fun u => gramQ S w N a (lab l) ⟨b, i⟩ u * vec rd_K z u ⟨b, i⟩ ⟨⟨⟩, j⟩),
    sum_eq_single_of_mem k (mem_range.2 hk)]
  --> ⊢ … = ∑ f, gramQ S w N a (lab l) ⟨b, i⟩ (mkl (chg b - y.2) k f) * vec rd_K z (mkl (chg b - y.2) k f) ⟨b, i⟩ ⟨{ }, j⟩
  all_goals simp only [vec, c_full]; simp +contextual [z, Q, hk, e, apply_ite Jet.c0]
  --> ⊢ (∑ x, if fd x = φ then gramQ S w N a (lab l) ⟨b, i⟩ (mkl (chg b - y.2) k x) * th (spin b) y.1 (↑i) (↑j) x else 0) = ∑ x, if fd x = φ then gramQ S w N a (lab l) ⟨b, i⟩ (mkl (chg b - y.2) k x) * th (spin b) (spin { }) (↑i) (↑j) x else 0
  rfl

theorem schatten_le (h : Fits rd_K N X X) {v : X → ℕ → ℝ} (hv : ∀ a d, 0 ≤ v a d) (L : Finset ℤ)
    (H : ∀ q ∈ L, ∀ a : X, (chg a - q).natAbs + rd_K ≤ N) {n} (hn : ∀ a : X, spin a + 2 ≤ n) :
    ∑ a : Full X × Leg N, (if kk (lab a.2) < rd_K then v a.1.1 (deg (lab a.2)) else 0) * ∑ b : Full X, ∑ u : Leg N,
      (if chg b.1 - mm (lab u) ∈ L ∧ kk (lab u) < rd_K then v b.1 (deg (lab u)) else 0) * gramQ S w N a.1 (lab a.2) b (lab u) ^ 2
      ≤ ∑ q ∈ L, ∑ m ∈ range n, S.low.schatten (Cen (S.B rule)) w v (m, q) := by
  have e (g : Full X → Lab → ℝ) : ∑ b : Full X, ∑ u : Leg N,
      (if chg b.1 - mm (lab u) ∈ L ∧ kk (lab u) < rd_K then v b.1 (deg (lab u)) else 0) * g b (lab u) ^ 2 ≤
      ∑ q ∈ L, ∑ k ∈ range rd_K, ∑ b, ∑ m ∈ range n, ∑ j : Fin (m + 1), ∑ φ,
        coord (fun f i => g ⟨b, i⟩ (mkl (chg b - q) k f)) φ m j ^ 2 * (v b ((chg b - q).natAbs + 2 * k + φ) / cg (spin b) m φ) := by
    trans ∑ q ∈ L, ∑ b : Full X, ∑ u : Leg N, (if chg b.1 - mm (lab u) = q ∧ kk (lab u) < rd_K then v b.1 (deg (lab u)) else 0) * g b (lab u) ^ 2
    --> ⊢ … ≤ ∑ q ∈ L, ∑ b, ∑ u, (if chg b.fst - mm (lab u) = q ∧ kk (lab u) < rd_K then v b.fst (deg (lab u)) else 0) * g b (lab u) ^ 2
    · simp [sum_comm (γ := ℤ), ite_and]
    --> ⊢ ∑ q ∈ L, ∑ b, ∑ u, (if chg b.fst - mm (lab u) = q ∧ kk (lab u) < rd_K then v b.fst (deg (lab u)) else 0) * g b (lab u) ^ 2 ≤ …
    gcongr 1 with q hq
    --> q : ℤ;  hq : q ∈ L
    --> ⊢ ∑ b, ∑ u, (if chg b.fst - mm (lab u) = q ∧ kk (lab u) < rd_K then v b.fst (deg (lab u)) else 0) * g b (lab u) ^ 2 ≤ ∑ k ∈ range rd_K, ∑ b, ∑ m ∈ range n, ∑ j, ∑ φ, coord (fun f i => g ⟨b, i⟩ (mkl (chg b - q) k f)) φ m ↑j ^ 2 * (v b ((chg b - q).natAbs + 2 * k + ↑φ) / ↑(cg (spin b) m φ))
    rw [sum_congr rfl fun (b : Full X) _ => sum_leg ((H q hq b.1).trans N.le_succ)
      (fun u => (if chg b.1 - mm u = q ∧ kk u < rd_K then v b.1 (deg u) else 0) * g b u ^ 2) fun _ _ => by rw [if_neg (by omega), zero_mul], sum_comm]
    --> ⊢ ∑ y ∈ range rd_K, ∑ x, ∑ f, (if chg x.fst - mm (mkl (chg x.fst - q) y f) = q ∧ kk (mkl (chg x.fst - q) y f) < rd_K then v x.fst (deg (mkl (chg x.fst - q) y f)) else 0) * g x (mkl (chg x.fst - q) y f) ^ 2 ≤ …
    simp only [Fintype.sum_sigma]; gcongr 2 with k hk b
    --> k : ℕ;  hk : k ∈ range rd_K;  b : X;  a✝ : b ∈ univ
    --> ⊢ ∑ x, ∑ x_1, (if chg b - mm (mkl (chg b - q) k x_1) = q ∧ kk (mkl (chg b - q) k x_1) < rd_K then v b (deg (mkl (chg b - q) k x_1)) else 0) * g ⟨b, x⟩ (mkl (chg b - q) k x_1) ^ 2 ≤ …
    grw [← sum_le_sum_of_subset_of_nonneg (range_mono (hn b)) fun _ _ _ => sum_nonneg fun _ _ => sum_nonneg fun _ _ =>
      mul_nonneg (sq_nonneg _) (div_nonneg (hv ..) (Nat.cast_nonneg _))]
    --> ⊢ … ≤ ∑ i ∈ range (spin b + 2), ∑ i_1, ∑ i_2, coord … i_2 i ↑i_1 ^ 2 * (v b ((chg b - q).natAbs + 2 * k + ↑i_2) / ↑(cg (spin b) i i_2))
    rw [← parseval, sum_comm]; /-> ⊢ ∑ y, ∑ x, (if chg b - mm (mkl (chg b - q) k y) = q ∧ kk (mkl (chg b - q) k y) < rd_K then v b (deg (mkl (chg b - q) k y)) else 0) * g ⟨b, x⟩ (mkl (chg b - q) k y) ^ 2 ≤ ∑ f, ∑ i, v b ((chg b - q).natAbs + 2 * k + ↑(fd f)) * g ⟨b, i⟩ (mkl (chg b - q) k f) ^ 2 -/ simp [mem_range.1 hk, deg_eq]
  refine (sum_le_sum fun a _ => mul_le_mul_of_nonneg_left (e _) (ite_nonneg (hv ..) le_rfl)).trans_eq ?_
  --> ⊢ ∑ i, (if kk (lab i.2) < rd_K then v i.1.fst (deg (lab i.2)) else 0) * ∑ q ∈ L, ∑ k ∈ range rd_K, ∑ b, ∑ m ∈ range n, ∑ j, ∑ φ, coord (fun f i_1 => gramQ S w N i.1 (lab i.2) ⟨b, i_1⟩ (mkl (chg b - q) k f)) φ m ↑j ^ 2 * (v b ((chg b - q).natAbs + 2 * k + ↑φ) / ↑(cg (spin b) m φ)) = …
  simp only [mul_sum, sum_comm (γ := Full X × _)]; under q
  --> q : ℤ;  x✝ : q ∈ L
  --> ⊢ ∑ x ∈ range rd_K, ∑ x_1, ∑ x_2 ∈ range n, ∑ x_3, ∑ y, ∑ x_4, (if kk (lab x_4.2) < rd_K then v x_4.1.fst (deg (lab x_4.2)) else 0) * (coord (fun f i => gramQ S w N x_4.1 (lab x_4.2) ⟨x_1, i⟩ (mkl (chg x_1 - q) x f)) y x_2 ↑x_3 ^ 2 * (v x_1 ((chg x_1 - q).natAbs + 2 * x + ↑y) / ↑(cg (spin x_1) x_2 y))) = …
  rw [sum_congr rfl fun _ _ => sum_comm, sum_comm]; under m
  --> m : ℕ;  x✝ : m ∈ range n
  --> ⊢ ∑ x ∈ range rd_K, ∑ x_1, ∑ x_2, ∑ y, ∑ x_3, (if kk (lab x_3.2) < rd_K then v x_3.1.fst (deg (lab x_3.2)) else 0) * (coord (fun f i => gramQ S w N x_3.1 (lab x_3.2) ⟨x_1, i⟩ (mkl (chg x_1 - q) x f)) y m ↑x_2 ^ 2 * (… / ↑(cg (spin x_1) m y))) = …
  rw [Low.schatten, sum_comm (γ := box X), mul_sum]; simp only [sum_comm (α := Fin 3) (γ := Fin (m + 1)), sum_comm (α := Fin 3) (γ := X)]
  --> ⊢ ∑ x ∈ range rd_K, ∑ y, ∑ x_1, ∑ x_2, … = ∑ x, (↑m + 1) * ∑ x_1, S.low.ker (Cen (State.B rule S)) w (m, q) (↑x_1) x ^ 2 * (v (↑x_1).2.2 (dg 0 (↑x_1).1 (↑x_1).2.1 (↑x_1).2.2 (m, q)) * cgs m ↑x_1) * colW v (m, q) x
  simp only [← Fintype.sum_prod_type' (α₁ := Fin 3)]; rw [← sum_product', ← sum_coe_sort]; refine sum_congr rfl fun ⟨(k, φ, b), hk⟩ _ => ?_
  --> x✝¹ : ↥(range rd_K ×ˢ univ);  k : ℕ;  φ : Fin 3;  b : X;  hk : (k, φ, b) ∈ range rd_K ×ˢ univ
  --> x✝ : ⟨(k, φ, b), hk⟩ ∈ univ  ⊢ (long)
  have := column S w h v (m, q) (fun a _ => H q ‹_› a) (mem_range.1 (mem_product.1 hk).1) φ b
  --> this : ∀ (j : Fin ((m, q).1 + 1)), ∑ i ∈ box X, S.low.ker (Cen (State.B rule S)) w (m, q) i ⟨((k, φ, b).1, φ, b), ⋯⟩ ^ 2 * (v i.2.2 (dg 0 i.1 i.2.1 i.2.2 (m, q)) * ↑(cg (spin i.2.2) (m, q).1 i.2.1)) = ∑ a, (if kk (lab a.2) < rd_K then v a.1.fst (deg (lab a.2)) else 0) * coord (fun f i => gramQ S w N a.1 (lab a.2) ⟨b, i⟩ (mkl (chg b - (m, q).2) (k, φ, b).1 f)) φ (m, q).1 ↑j ^ 2
  --> ⊢ (long)
  simp only [← sum_coe_sort (box X)] at this
  --> this : ∀ (j : Fin (m + 1)), ∑ i, S.low.ker (Cen (State.B rule S)) w (m, q) ↑i ⟨(k, φ, b), ⋯⟩ ^ 2 * (v (↑i).2.2 (dg 0 (↑i).1 (↑i).2.1 (↑i).2.2 (m, q)) * ↑(cg (spin (↑i).2.2) m (↑i).2.1)) = ∑ x, (if kk (lab x.2) < rd_K then v x.1.fst (deg (lab x.2)) else 0) * coord (fun f i => gramQ S w N x.1 (lab x.2) ⟨b, i⟩ (mkl (chg b - q) k f)) φ m ↑j ^ 2
  --> ⊢ (long)
  simp only [← mul_assoc (ite ..), ← sum_mul, ← this]; simp [colW, cgs, dg, Q, chg, mul_assoc]; exact .inl (.inl rfl)

end
end Red
end

section -- Red.Hyp
/-! The reduction. -/
namespace Red
noncomputable section
open Finset Trap Numerics
open scoped Ch
open Lc (Pro wt j3 Nrm)
set_option maxHeartbeats 200000

variable {ι κ X : Type} [Fintype ι] [Fintype κ] [Pro ι] [Pro κ] [DecidableEq ι] [DecidableEq κ] {j : Fin 4} {q : Fin 3} {K N i k op r : ℕ} {c : ℝ}

theorem le_out (j : Fin 4) : rd_end op r j ≤ Jet.c j (j3 (rd_out op r)) := by fin_cases j <;> simp [rd_out]
theorem c_W (M : Ch.Mat ι κ) (y x) : Jet.c j ((Lc.W ι i * M) y x) = wt i y * Jet.c j (M y x) ∧ Jet.c j ((M * Lc.W κ i) y x) = wt i x * Jet.c j (M y x) := by
  fin_cases j <;> simp [Lc.W, mul_comm]

theorem Part.nrm (e : lc_nrm = rd_out) {M : Ch.Mat ι κ} (h : ∀ r ≤ lc_nc op, ∀ j, Part j q (lc_row op r) (lc_col op r) M .univ .univ (rd_end op r j)) : Nrm op q M :=
  fun r l => .mk fun j => by rw [e]; convert Ch.RBd.mono (h r l j) le_rfl le_rfl (le_out j); ext; simp [c_W]; /-> x✝ : Unit;  i✝ : ι;  j✝ : κ  ⊢ wt (lc_col op r) j✝ * (wt (lc_row op r) i✝ * (Jet.c j) (M i✝ j✝)) = wt (lc_row op r) i✝ * wt (lc_col op r) j✝ * (Jet.c j) (M i✝ j✝) -/ ring

variable [Sp X] [Fintype X] [Pro X] [DecidableEq X] {M : Ten X X} {A B : Mat X X}

theorem sum_un (h : neutral A = A) (F : (ℕ → ℝ) → (Full X → Jet) → ℝ) :
    ∑ a, F (wt · a) (un A 0 a) ^ 2 ≤ ∑ y : Ix X N, F (wt · y) (stack N (full 1 fun _ => A) y) ^ 2 := by
  grw [← Ch.sum_inj (Prod.mk_left_injective (0 : Leg N)) _ fun _ => sq_nonneg _, ← pr_un h]; /-> ⊢ ∑ a, F (fun x => wt x a) ((pr 0) (un A 0) a) ^ 2 ≤ ∑ i, F (fun x => wt x (i, 0)) (stack N (full 1 fun x => A) (i, 0)) ^ 2 -/ rfl

theorem Part.un (h : neutral A = A) (P : Part j q i k (stack N (full 1 fun _ => A)) .univ .univ c) : Part j q i k (un A 0) .univ .univ c := by
  refine rbd_iff.2 ⟨P.1, .dual (sq_nonneg _) @fun _ _ v _ e => ?_⟩
  --> x✝¹ : Fintype x✝²;  v : x✝² → Full X → ℝ;  e : Ch.Sn q.rev.rev v x✝
  --> ⊢ (Ch.pr v fun y x => Set.univ.indicator (wt i) y * Set.univ.indicator (wt k) x * (Jet.c j) (Red.un A 0 y x)) ≤ c ^ 2 * x✝
  grw [mul_comm, ← e.holder (rbd_iff.1 P).2]; simp only [Set.indicator_univ]
  --> ⊢ (Ch.pr v fun y x => wt i y * wt k x * (Jet.c j) (Red.un A 0 y x)) ≤ Ch.pr v fun y x => wt i y * wt k x * (Jet.c j) (stack N (full 1 fun x => A) y x)
  exact sum_le_sum fun s _ => sum_un h fun w m => v s ⬝ᵥ fun x => w i * wt k x * Jet.c j (m x)

theorem Grams.full (G : Grams op K M) (F : Fits K N X X) : Lc.Grams op (stack N (full K M)) := fun r h j v => by
  --> ⊢ ∑ y, (∑ x, (Jet.c j) ((Lc.W (Ix X N) (lc_row op r) * stack N (Red.full K M)) y x) * v x) ^ 2 ≤ ∑ x, (Jet.c j) ((fun x => j3 (lc_psi op r (min (Lc.no x) lc_nx))) x) ^ 2 * v x ^ 2
  convert (G r h j).full F v using 1
  --> ⊢ … = ∑ j_1, ∑ a, ∑ s, solo j (lc_row op r) j_1 a.fst (deg (lab s)) * (∑ b, (Jet.c j_1) (Red.full K M (lab s) a b) * v b) ^ 2
  · simp [c_W, solo, Fintype.sum_prod_type (α₁ := Full X), mul_assoc, ← mul_sum, mul_pow]; /-> ⊢ ∑ x, ∑ y, wt (lc_row op r) (x, y) ^ 2 * (∑ i, (Jet.c j) (stack N (Red.full K M) (x, y) i) * v i) ^ 2 = ∑ x, ∑ x_1, ww (lc_row op r) x.fst (deg (lab x_1)) * (∑ b, (Jet.c j) (Red.full K M (lab x_1) x b) * v b) ^ 2 -/ rfl
  --> ⊢ … = ∑ b, lc_psi op r (min (Lc.no b.fst) lc_nx) ((↑j + 1) / 2) ^ 2 * v b ^ 2
  fin_cases j <;> rfl
theorem Grams.un (G : Grams op 1 fun _ => A) (F : Fits 1 N X X) (h : neutral A = A) : Lc.Grams op (un A 0) := fun r l j v =>
  (G.full F r l j v).trans' (by simp only [c_W]; /-> ⊢ ∑ x, (∑ x_1, wt (lc_row op r) x * (Jet.c j) (Red.un A 0 x x_1) * v x_1) ^ 2 ≤ ∑ x, (∑ x_1, wt (lc_row op r) x * (Jet.c j) (stack N (Red.full 1 fun x => A) x x_1) * v x_1) ^ 2 -/ exact sum_un h fun w m => ∑ x, w _ * Jet.c j (m x) * v x)

theorem neu_mul (h : neutral A = A) (k : neutral B = B) : neutral (mul A B) = mul A B := by rw [neutral_mul_eq h, k]
theorem str_neu (h : neutral A = A) : (str A).c1 = 0 ∧ (str A).c2 = 0 := by rw [← h]; /-> ⊢ (str (neutral A)).c1 = 0 ∧ (str (neutral A)).c2 = 0 -/ simp [str, neutral, proj_eq]

variable [H : Fact MidNum.Facts] [Cls X]

theorem sum_sec {f : X → ℝ} (f0 : ∀ b, 0 ≤ f b) (h : ∀ B, ∑ b with cls b = B, (spin b + 1) * f b ≤ rd_fro op r j B) (y) : ∑ b with sn b = y, f b ≤ rd_sec op r j y := by
  have := sum_has (state · |>.1.2.2.1) (u := 1) (F := fun b => (spin b + 1) * f b) (by simp) (fun b => by positivity [f0 b]) y
  --> this : ∑ a with sn a = y, 1 (cls a) * ((↑(spin a) + 1) * f a) ≤ ∑ i ∈ range (rd_cnt 0 y), 1 (item 0 y i) * ∑ a with cls a = item 0 y i, (↑(spin a) + 1) * f a
  simp only [Pi.one_apply, one_mul] at this
  --> this : ∑ x with sn x = y, (↑(spin x) + 1) * f x ≤ ∑ x ∈ range (rd_cnt 0 y), ∑ x with cls x = item 0 y x, (↑(spin x) + 1) * f x
  grw [rd_sec, le_div_iff₀' (by positivity), ← h, ← this, mul_sum]; gcongr with b m
  --> b : X;  m : b ∈ {b | sn b = y}  ⊢ 0 ≤ f b
  exacts [f0 b, by have := (state b).1.1.2; rw [← (mem_filter.1 m).2, sn]; norm_cast; /-> this : (chg b).natAbs < min rd_L 64  ⊢ (spin b * 128 + (chg b + 64).toNat) / 128 + 1 ≤ spin b + 1 -/ omega]

theorem Fro.part (h : Fro op K M) (F : Fits K N X X) (l : r ≤ lc_nc op) (j q) : Part j q (lc_row op r) (lc_col op r) (stack N (full K M)) .univ .univ (rd_box q op r j) := by
  let f (b) := ww (lc_col op r) b 0 * ∑ k ∈ range K, ∑ f, ∑ a, cg (spin a) (spin b) f * ww (lc_row op r) a (dg j k f a b) * Jet.c j (M k f a b) ^ 2
  have f0 (b) : 0 ≤ f b := by unfold f ww; /-> ⊢ 0 ≤ (ap_theta ^ 0 * lc_pw (lc_k (lc_col op r) (min (Lc.no b) lc_nx) (min 0 lc_nd))) ^ 2 * ∑ k ∈ range K, ∑ f, ∑ a, ↑(cg (spin a) (spin b) f) * (ap_theta ^ dg j k f a b * lc_pw (lc_k (lc_row op r) (min (Lc.no a) lc_nx) (min (dg j k f a b) lc_nd))) ^ 2 * (Jet.c j) (M k f a b) ^ 2 -/ positivity
  replace h (B) : ∑ b with cls b = B, (spin b + 1) * f b ≤ rd_fro op r j B := by
    by_cases e : B < rd_nc; swap; rw [filter_false_of_mem fun b _ (x : cls b = B) => e (x ▸ (Cls.ok b).1)]; /-> e : ¬B < rd_nc  ⊢ ∑ b ∈ ∅, (↑(spin b) + 1) * f b ≤ rd_fro op r (↑j) B -/ exact (h r l j B).1
    --> e : B < rd_nc
    refine ((h r l j B).2 e).trans_eq' ?_
    --> ⊢ fro K (fun a b d => if cls b = B then ww (lc_row op r) a d * ww (lc_col op r) b 0 else 0) M j = …
    simp only [sum_filter, ← boole_mul _ (_ * _)]; /-> ⊢ fro K (fun a b d => (if cls b = B then 1 else 0) * (ww (lc_row op r) a d * ww (lc_col op r) b 0)) M j = ∑ x, (if cls x = B then 1 else 0) * ((↑(spin x) + 1) * f x) -/ sums [fro, f, sum_range]
  let m (y : Ix X N) (b : Full X) := wt (lc_row op r) y * wt (lc_col op r) b * Jet.c j (full K M (lab y.2) y.1 b)
  have g (b c) : ∑ y, m y b * m y c = wt (lc_col op r) b * wt (lc_col op r) c * _ := .trans (by
    --> b c : Full X
    --> ⊢ ∑ y, m y b * m y c = wt (lc_col op r) b * wt (lc_col op r) c * ∑ a, ∑ s, ww (lc_row op r) a.fst (deg (lab s)) * ((Jet.c j) (full K M (lab s) a b) * (Jet.c j) (full K M (lab s) a c))
    simp only [Fintype.sum_prod_type (α₁ := Full X), mul_sum]; under a s; rw [show ww _ a.1 (deg (lab s)) = wt _ (a, s) ^ 2 from rfl]; unfold m; /-> a : Full X;  x✝¹ : a ∈ univ;  s : Leg N;  x✝ : s ∈ univ  ⊢ wt (lc_row op r) (a, s) * wt (lc_col op r) b * (Jet.c j) (full K M (lab (a, s).2) (a, s).1 b) * (wt (lc_row op r) (a, s) * wt (lc_col op r) c * (Jet.c j) (full K M (lab (a, s).2) (a, s).1 c)) = … * (wt (lc_row op r) (a, s) ^ 2 * …) -/ ring)
    (congrArg _ (full_gram F (ww (lc_row op r)) M j b c))
  --> g : ∀ (b c : Full X), ∑ y, m y b * m y c = wt (lc_col op r) b * wt (lc_col op r) c * if sec b.fst = sec c.fst ∧ ↑b.snd = ↑c.snd then ∑ k ∈ range K, ∑ f, ∑ a, ↑(cg (spin a) (spin b.fst) f) * ww (lc_row op r) a (dg j k f a b.fst) * ((Jet.c j) (M k f a b.fst) * (Jet.c j) (M k f a c.fst)) else 0
  have d (b) : ∑ y, m y b ^ 2 = f b.1 := by simp only [sq, g, f, ww, and_self, if_true]; rfl
  obtain ⟨a, b⟩ := blocks (m := m) (fun b => (sec b.1, b.2.1)) (rd_sec op r j <| sn ·.1) (fun b c e => by rw [g, if_neg (e ∘ Prod.ext_iff.2), mul_zero]) fun b => by
    --> b : Full X
    --> ⊢ ∑ c with (sec b.fst, ↑b.snd) = (sec c.fst, ↑c.snd), ∑ y, m y c ^ 2 ≤ rd_sec op r (↑j) (sn b.fst)
    grw [← sum_sec f0 h]; simp only [d, sum_filter, Fintype.sum_sigma, Prod.ext_iff, sec]; gcongr with c
    --> c : X;  a✝ : c ∈ univ
    --> ⊢ (∑ x, if (spin b.fst = spin c ∧ chg b.fst = chg c) ∧ ↑b.snd = ↑x then f c else 0) ≤ if sn c = sn b.fst then f c else 0
    split; swap; /-> h✝ : ¬sn c = sn b.fst  ⊢ (∑ x, if (spin b.fst = spin c ∧ chg b.fst = chg c) ∧ ↑b.snd = ↑x then f c else 0) ≤ 0 -/ exact (sum_eq_zero fun _ _ => if_neg fun e => ‹¬_› (by simp only [sn, e])).le
    --> h✝ : sn c = sn b.fst
    --> ⊢ (∑ x, if (spin b.fst = spin c ∧ chg b.fst = chg c) ∧ ↑b.snd = ↑x then f c else 0) ≤ f c
    rw [← sum_filter, sum_const, nsmul_eq_mul]; /-> ⊢ ↑(#{a | (spin b.fst = spin c ∧ chg b.fst = chg c) ∧ ↑b.snd = ↑a}) * f c ≤ f c -/ exact mul_le_of_le_one_left (f0 c) (mod_cast card_le_one.2 (by simp +contextual [Fin.ext_iff]))
  --> a : ∀ (v : Full X → ℝ), ∑ y, (m y ⬝ᵥ v) ^ 2 ≤ ∑ b, rd_sec op r (↑j) (sn b.fst) * v b ^ 2
  --> b : Ch.pr m m ≤ ∑ b, rd_sec op r (↑j) (sn b.fst) * ∑ y, m y b ^ 2
  have s (b : X) : sn b ∈ range (rd_ns * 128) ∧ spin b = sn b / 128 := by have := (state b).1.1; rw [sn, mem_range]; /-> this : spin b + 2 ≤ rd_ns ∧ (chg b).natAbs < min rd_L 64  ⊢ spin b * 128 + (chg b + 64).toNat < rd_ns * 128 ∧ spin b = (spin b * 128 + (chg b + 64).toNat) / 128 -/ omega
  have t {x y : ℝ} (h : x ≤ y) : x ≤ √y ^ 2 := Real.sq_sqrt' ▸ le_max_of_le_left h
  simp only [Part, Set.indicator_univ]; refine (rbd_iff (m := m)).2 ⟨Real.sqrt_nonneg _, sq_nonneg _, ?_⟩
  --> ⊢ match q.rev with | 0 => Ch.ssq m ≤ rd_box (↑q) op r ↑j ^ 2 | 1 => Ch.pr m m ≤ (rd_box (↑q) op r ↑j ^ 2) ^ 2 | 2 => ∀ (v : Full X → ℝ), ∑ i, (m i ⬝ᵥ v) ^ 2 ≤ rd_box (↑q) op r ↑j ^ 2 * ∑ x, v x ^ 2
  match q with
  | 0 =>
    --> ⊢ match Fin.rev 0 with | 0 => Ch.ssq m ≤ rd_box (↑0) op r ↑j ^ 2 | 1 => Ch.pr m m ≤ (rd_box (↑0) op r ↑j ^ 2) ^ 2 | 2 => ∀ (v : Full X → ℝ), ∑ i, (m i ⬝ᵥ v) ^ 2 ≤ rd_box (↑0) op r ↑j ^ 2 * ∑ x, v x ^ 2
    refine fun v => (a v).trans ?_; rw [mul_sum]; gcongr with b
    --> v : Full X → ℝ;  b : Full X;  a✝ : b ∈ univ  ⊢ rd_sec op r (↑j) (sn b.fst) ≤ rd_box (↑0) op r ↑j ^ 2
    have this (y n) (h : y < n) : rd_sec op r j y ≤ rd_max op r j n := by clear * - h; fun_induction rd_max <;> grind
    exact t (this _ _ (mem_range.1 (s b.1).1))
  | 1 =>
    --> ⊢ match Fin.rev 1 with | 0 => Ch.ssq m ≤ rd_box (↑1) op r ↑j ^ 2 | 1 => Ch.pr m m ≤ (rd_box (↑1) op r ↑j ^ 2) ^ 2 | 2 => ∀ (v : Full X → ℝ), ∑ i, (m i ⬝ᵥ v) ^ 2 ≤ rd_box (↑1) op r ↑j ^ 2 * ∑ x, v x ^ 2
    refine b.trans (.trans (t ?_) (pow_le_pow_left₀ (Real.sqrt_nonneg _) (t le_rfl) 2))
    --> ⊢ ∑ b, rd_sec op r (↑j) (sn b.fst) * ∑ y, m y b ^ 2 ≤ ∑ y ∈ range (rd_ns * 128), ↑(y / 128 + 1) * rd_sec op r (↑j) y ^ 2
    rw [Fintype.sum_sigma, ← sum_fiberwise_of_maps_to fun b _ => (s b).1]; gcongr 1 with y
    --> y : ℕ;  a✝ : y ∈ range (rd_ns * 128)
    --> ⊢ ∑ i with sn i = y, ∑ y, rd_sec op r (↑j) (sn ⟨i, y⟩.fst) * ∑ y_1, m y_1 ⟨i, y⟩ ^ 2 ≤ …
    have := (sum_nonneg fun b _ => f0 b).trans (sum_sec f0 h y)
    --> this : 0 ≤ rd_sec op r (↑j) y
    rw [sq]; nth_grw 2 [← sum_sec f0 h y]; /-> ⊢ … ≤ ↑(y / 128 + 1) * (rd_sec op r (↑j) y * ∑ b with sn b = y, f b) -/ simp +contextual [d, mul_sum, sum_filter, (s _).2]
  | 2 =>
    --> ⊢ match Fin.rev 2 with | 0 => Ch.ssq m ≤ rd_box (↑2) op r ↑j ^ 2 | 1 => Ch.pr m m ≤ (rd_box (↑2) op r ↑j ^ 2) ^ 2 | 2 => ∀ (v : Full X → ℝ), ∑ i, (m i ⬝ᵥ v) ^ 2 ≤ rd_box (↑2) op r ↑j ^ 2 * ∑ x, v x ^ 2
    refine t (.trans ?_ (sum_le_sum (s := range rd_nc) fun B _ => h B))
    --> ⊢ Ch.ssq m ≤ ∑ i ∈ range rd_nc, ∑ b with cls b = i, (↑(spin b) + 1) * f b
    rw [sum_fiberwise_of_maps_to fun b _ => mem_range.2 (Cls.ok b).1, Ch.ssq, sum_comm]; /-> ⊢ ∑ y, ∑ x, m x y ^ 2 ≤ ∑ i, (↑(spin i) + 1) * f i -/ simp [d, Fintype.sum_sigma]

variable {S : State X}

theorem Cert.part (C : Cert S M) (F : Fits rd_K N X X) (hN : 2 * rd_L + rd_K ≤ N) (l : r ≤ lc_nc 4) :
    Part j 1 (lc_row 4 r) (lc_col 4 r) (m4 S N (siteQ rule)) kbox qbox (√√(rd_sk r j) + √√(rd_mid r j)) := by
  refine rbd_iff.2 ⟨by positivity, sq_nonneg _, show _ ≤ _ from ?_⟩
  --> ⊢ (Ch.pr (fun y x => kbox.indicator (wt (lc_row 4 r)) y * qbox.indicator (wt (lc_col 4 r)) x * (Jet.c j) (m4 S N (siteQ rule) y x)) fun y x => kbox.indicator (wt (lc_row 4 r)) y * qbox.indicator (wt (lc_col 4 r)) x * (Jet.c j) (m4 S N (siteQ rule) y x)) ≤ ((√√(rd_sk r ↑j) + √√(rd_mid r ↑j)) ^ 2) ^ 2
  have e (f : ℤ → ℝ) : ∑ l ∈ range (2 * rd_L + 1), f (l - rd_L) = ∑ q ∈ Icc (-rd_L : ℤ) rd_L, f q := by
    rw [Int.Icc_eq_finset_map, sum_map]; /-> ⊢ … = ∑ x ∈ range (↑rd_L + 1 - -↑rd_L).toNat, f ((Nat.castEmbedding.trans (addLeftEmbedding (-↑rd_L))) x) -/ congr! 2 <;> simp <;> omega
  grw [← pow_mul, ← C.schatten l j, secs, sum_comm, e fun q => ∑ n ∈ _, S.low.schatten _ _ _ (n, q), ← schatten_le S _ F (fun _ _ => (ww_pos ..).le) _
    (fun q m a => by have := (state a).1.1.2; rw [mem_Icc] at m; omega) (state · |>.1.1.1), Ch.pr_self, Ch.ssq]
  --> ⊢ ∑ i, ∑ x, Ch.gram … (fun y x => …) i x ^ 2 ≤ ∑ a, (if kk (lab a.2) < rd_K then ww (lc_col 4 r) a.1.fst (deg (lab a.2)) else 0) * ∑ b, ∑ u, (if chg b.fst - mm (lab u) ∈ Icc (-↑rd_L) ↑rd_L ∧ kk (lab u) < rd_K then ww (lc_col 4 r) b.fst (deg (lab u)) else 0) * gramQ S (solo j (lc_row 4 r)) N a.1 (lab a.2) b (lab u) ^ 2
  gcongr 1 with x; rw [← Fintype.sum_prod_type', mul_sum]; gcongr 1 with z
  --> x : Ix X N;  a✝¹ : x ∈ univ;  z : Ix X N;  a✝ : z ∈ univ
  --> ⊢ Ch.gram … … x z ^ 2 ≤ (if kk (lab x.2) < rd_K then ww (lc_col 4 r) x.1.fst (deg (lab x.2)) else 0) * ((if chg z.1.fst - mm (lab z.2) ∈ Icc (-↑rd_L) ↑rd_L ∧ kk (lab z.2) < rd_K then ww (lc_col 4 r) z.1.fst (deg (lab z.2)) else 0) * gramQ S (solo j (lc_row 4 r)) N x.1 (lab x.2) z.1 (lab z.2) ^ 2)
  have w (g) (y : Ix X N) : ww g y.1.1 (deg (lab y.2)) = wt g y ^ 2 := rfl
  by_cases m : x ∈ qbox ∧ z ∈ qbox; swap
  --> m : ¬(x ∈ qbox ∧ z ∈ qbox)
  · trans 0; /-> ⊢ Ch.gram (fun y x => kbox.indicator (wt (lc_row 4 r)) y * qbox.indicator (wt (lc_col 4 r)) x * (Jet.c j) (m4 S N (siteQ rule) y x)) (fun y x => kbox.indicator (wt (lc_row 4 r)) y * qbox.indicator (wt (lc_col 4 r)) x * (Jet.c j) (m4 S N (siteQ rule) y x)) x z ^ 2 ≤ 0 -/ rcases not_and_or.1 m with m | m <;> simp [Ch.gram, m]
    --> ⊢ 0 ≤ (if kk (lab x.2) < rd_K then ww (lc_col 4 r) x.1.fst (deg (lab x.2)) else 0) * ((if chg z.1.fst - mm (lab z.2) ∈ Icc (-↑rd_L) ↑rd_L ∧ kk (lab z.2) < rd_K then ww (lc_col 4 r) z.1.fst (deg (lab z.2)) else 0) * gramQ S (solo j (lc_row 4 r)) N x.1 (lab x.2) z.1 (lab z.2) ^ 2)
    simp only [w]; /-> ⊢ 0 ≤ (if kk (lab x.2) < rd_K then wt (lc_col 4 r) x ^ 2 else 0) * ((if … then wt (lc_col 4 r) z ^ 2 else 0) * …) -/ positivity
  --> m : x ∈ qbox ∧ z ∈ qbox
  rw [if_pos (c := _ < _) m.1.2, if_pos ⟨mem_Icc.2 ⟨m.2.1.2, m.2.1.1.2⟩, m.2.2⟩, w, w, ← mul_pow, ← mul_pow, gramQ, ← Fintype.sum_prod_type_right', mul_sum, mul_sum, Ch.gram, Finset.sum_apply]
  apply le_of_eq; congr! 2 with y
  --> y : Ix X N;  a✝ : y ∈ univ
  --> ⊢ ((… * (Jet.c j) (m4 S N (siteQ rule) y x)) • fun x => …) z = wt (lc_col 4 r) x * (wt (lc_col 4 r) z * ∑ j_1, (if kk (lab y.2) < rd_K then solo j (lc_row 4 r) j_1 y.1.fst (deg (lab y.2)) else 0) * (Jet.c j_1) (State.d4 rd_K N S (siteQ rule) (lab y.2) (lab x.2) y.1 x.1) * (Jet.c j_1) (State.d4 rd_K N S (siteQ rule) (lab y.2) (lab z.2) y.1 z.1))
  by_cases h : kk (lab y.2) < rd_K <;> simp [m, kbox, h, solo, w, m4]; /-> h : kk (lab y.2) < rd_K  ⊢ wt (lc_row 4 r) y * wt (lc_col 4 r) x * (Jet.c j) … * (wt (lc_row 4 r) y * wt (lc_col 4 r) z * (Jet.c j) …) = wt (lc_col 4 r) x * (wt (lc_col 4 r) z * (wt (lc_row 4 r) y ^ 2 * (Jet.c j) (State.d4 rd_K N S (siteQ rule) (lab y.2) (lab x.2) y.1 x.1) * (Jet.c j) (State.d4 rd_K N S (siteQ rule) (lab y.2) (lab z.2) y.1 z.1))) -/ ring

variable [ok : Fact (SiteNum.Facts ∧ ErrNum.Facts)] (C : Cert S M) (e : lc_nrm = rd_out)
include e

theorem Fro.nrm (h : Fro op 1 fun _ => A) (n : neutral A = A) (q : Fin 3) (o : op ≠ 7 ∧ ¬op < 3 ∧ op ≠ 4 ∧ (if op = 6 then 0 else 2) = q.1 := by decide) : Nrm op q (un A 0) :=
  let ⟨_, F⟩ := (eventually_fits 1 X X).exists
  Part.nrm e fun r l j => by simpa only [rd_end, o, l.not_gt, if_false] using (h.part F l j q).un n

include C

theorem Cert.unit : Nrm 6 0 (1 - un S.C 0 * un S.Ci 0) := by
  convert C.inv.nrm e ?_ 0
  --> ⊢ 1 - un S.C 0 * un S.Ci 0 = un ((fun f a b => if f = 0 ∧ a = b then 1 else 0) - mul S.C S.Ci) 0
  · rw [un_sub, un_mul0]; congr; ext ⟨a, i⟩ ⟨b, k⟩ : 1
    --> a : X;  i : Fin (spin a + 1);  b : X;  k : Fin (spin b + 1)
    --> ⊢ 1 ⟨a, i⟩ ⟨b, k⟩ = un (fun f a b => if f = 0 ∧ a = b then 1 else 0) 0 ⟨a, i⟩ ⟨b, k⟩
    obtain rfl | h := eq_or_ne a b <;> simp [un, th, fd, Matrix.one_apply, Fin.val_inj, *]
  --> ⊢ neutral ((fun f a b => if f = 0 ∧ a = b then 1 else 0) - mul S.C S.Ci) = (fun f a b => if f = 0 ∧ a = b then 1 else 0) - mul S.C S.Ci
  rw [neutral_sub, neu_mul S.neuC S.neuCi]; congr; funext f a b
  --> f : Fin 3;  a b : X
  --> ⊢ neutral (fun f a b => if f = 0 ∧ a = b then 1 else 0) f a b = if f = 0 ∧ a = b then 1 else 0
  by_cases f = 0 ∧ a = b <;> simp only [neutral, *] <;> simp; /-> h✝ : f = 0 ∧ a = b  ⊢ proj 0 1 = 1 -/ rfl

theorem Cert.sizes (F : Fits rd_K N X X) (F1 : Fits 1 N X X) (h) : Lc.Size (Ch.frame rd_V S rd_K N h) := by
  refine ⟨Ch.bd₀_fro.2 ?_, Ch.bd_fro.2 ?_⟩ <;> rw [e] <;> refine Jet.le_iff.2 fun j => (Jet.c_nrm ..).trans_le (.trans ?_ (le_out j))
  --> j : Fin 4  ⊢ (l2 fun i => (Jet.c j) ((Ch.frame rd_V S rd_K N h).C i.1 i.2)) ≤ rd_end 7 3 ↑j
  · refine Real.sqrt_le_sqrt (.trans ?_ (C.size j))
    --> ⊢ ∑ i, (fun i => (Jet.c j) ((Ch.frame rd_V S rd_K N h).C i.1 i.2)) i ^ 2 ≤ fro 1 1 (fun x => S.C) j
    rw [← full_fro F1, ← Fintype.sum_prod_type_right', sum_comm, Fintype.sum_prod_type_right]
    --> ⊢ ∑ y, ∑ x, … (x, y) ^ 2 ≤ ∑ y, ∑ x, 1 x.1.fst y.fst (deg (lab x.2)) * (Jet.c j) (full 1 (fun x => S.C) (lab x.2) x.1 y) ^ 2
    exact sum_le_sum fun b _ => (sum_un S.neuC fun _ m => Jet.c j (m b)).trans_eq (by simp; /-> b : Full X;  x✝ : b ∈ univ  ⊢ ∑ y, (Jet.c j) (stack (?m.190 b x✝) (full 1 fun x => S.C) y b) ^ 2 = ∑ x, (Jet.c j) (full 1 (fun x => S.C) (lab x.2) x.1 b) ^ 2 -/ rfl)
  --> j : Fin 4
  --> ⊢ (l2 fun i => (Jet.c j) (Ch.sc Lc.th (Ch.frame rd_V S rd_K N h).A i.1 i.2.1 i.2.2)) ≤ rd_end 7 4 ↑j
  have p : 0 < rd_ra 0 0 * rd_ra 0 0 * (rd_s 9 ^ 6 * 1) := by simp only [mul_pos_iff_of_pos_left, ra_pos, s_pos, pow_pos, one_pos]
  refine .trans ?_ (er_eq (i := 0) (k := 0) (v := 0) (e := 10) (c := 1) 1).ge
  --> ⊢ … ≤ √(rd_ra 0 0 * rd_ra 0 0 * (rd_s 9 ^ (8 - 2 * 1) * 1)) * (Jet.c j) (prj 10 1)
  grw [← Jet.le_iff.1 (C.dec.size F) j, wn, c_jet, ← Real.sqrt_mul p.le, mul_sum]; refine Real.sqrt_le_sqrt (le_of_eq ?_); under i
  --> i : Leg N × (Full X × Leg N) × Full X × Leg N;  x✝ : i ∈ univ
  --> ⊢ (fun i => …) i ^ 2 = rd_ra 0 0 * rd_ra 0 0 * (rd_s 9 ^ 6 * 1) * (Lc.th i.1 ^ 2 / (rd_ra 0 0 * rd_ra 0 0 * (rd_s 9 ^ 6 * 1)) * (Jet.c j) (∑ d, site rd_V (lab i.1) (lab i.2.1.2) (lab i.2.2.2) (lab d) * State.Fu rd_K S (lab d) i.2.1.1 i.2.2.1) ^ 2)
  rw [← mul_assoc, mul_div_cancel₀ _ p.ne', ← mul_pow, ← smul_eq_mul, ← map_smul]
  --> ⊢ … = (Jet.c j) (Lc.th i.1 • ∑ d, …) ^ 2
  simp [Ch.sc, Ch.Frame.A, Ch.lift, Matrix.sum_apply, Ch.frame, Ch.siteN, mul_comm, Algebra.smul_def, -map_smul]

theorem Cert.hyp (h : IsUnit (un S.C 0)) : ∀ᶠ N in Filter.atTop, Lc.Hyp (Ch.frame rd_V S rd_K N h) (un S.Ci 0) ∧ Lc.Size (Ch.frame rd_V S rd_K N h) := by
  filter_upwards [eventually_fits rd_K X X, eventually_fits 1 X X, Filter.eventually_ge_atTop (2 * rd_L + rd_K)] with N F F1 hN
  --> N : ℕ;  F : Fits rd_K N X X;  F1 : Fits 1 N X X;  hN : 2 * rd_L + rd_K ≤ N
  refine ⟨?_, C.sizes e F F1 h⟩
  --> ⊢ Lc.Hyp (Ch.frame rd_V S rd_K N h) (un S.Ci 0)
  set T := Ch.frame rd_V S rd_K N h
  --> ⊢ Lc.Hyp T (un S.Ci 0)
  have eF : Ch.hd T.F = stack N (full rd_K S.F) := funext fun y => congrFun (Ch.frame_low _) _
  have e2 : T.Vs * T.V - T.C * T.C = S.d2 rd_K N := by
    refine congrArg (· - _) (Matrix.ext fun _ _ => ?_); /-> x✝¹ x✝ : Full X  ⊢ (T.Vs * T.V) x✝¹ x✝ = (∑ s, State.Vs rd_K S (lab s) * State.Vl rd_K S (lab s)) x✝¹ x✝ -/ sums [T, Ch.frame_V, Ch.frame_Vs]
  have e3 : T.C' * T.V - T.V * T.C = stack N (S.d3 rd_K N (site rd_V)) := by
    refine Matrix.ext fun _ _ => (congrArg₂ Sub.sub ?_ ?_ : _ = Sub.sub (α := Jet) ((∑ _, _ : FMat X X) _ _) _) <;> sums [T, Ch.frame_V, Ch.frame_C'] using rfl
  have e4 : T.C' - T.V * un S.Ci 0 * T.Vs = m4 S N (site rd_V) := by
    ext : 1; simp only [T, Matrix.sub_apply, Matrix.mul_apply, Ch.frame_V, Ch.frame_Vs, Ch.frame_C']; /-> i✝ j✝ : Full X × Leg N  ⊢ State.cb rd_K N S (site rd_V) (lab i✝.2) (lab j✝.2) i✝.1 j✝.1 - ∑ x, (∑ x_1, State.Vl rd_K S (lab i✝.2) i✝.1 x_1 * un S.Ci 0 x_1 x) * State.Vs rd_K S (lab j✝.2) x j✝.1 = m4 S N (site rd_V) i✝ j✝ -/ rfl
  have u : S.d2 rd_K N = _ := (S.un_D2 (R := rule) F).symm
  --> u : State.d2 rd_K N S = un (State.D2 rule S) 0
  have t (A) : (T.π * A).trace = ∑ a, (-1 : ℝ) ^ spin a.1 • A a a := by simp [T, Ch.frame, Ch.spinSign, Matrix.trace, Algebra.smul_def]
  have s (r : Fin 3) (j) : |Jet.c j (![1 - Red.str (mul (mul S.C S.C) (mul S.C S.C)), Red.str (mul (mul S.C S.C) (S.D2 rule)), S.func rule] r)| ≤ if j.1 % 3 = 0 then rd_str r j else 0 := if h : j = 0 ∨ j = 3 then (C.str r j h).trans (if_pos (by omega)).ge else by
    --> r : Fin 3;  j : Fin 4;  h : ¬(j = 0 ∨ j = 3)
    --> ⊢ |(Jet.c j) (![1 - Red.str (mul (mul S.C S.C) (mul S.C S.C)), Red.str (mul (mul S.C S.C) (State.D2 rule S)), State.func rule S] r)| ≤ if ↑j % 3 = 0 then rd_str ↑r ↑j else 0
    have n := neu_mul S.neuC S.neuC
    --> n : neutral (mul S.C S.C) = mul S.C S.C
    fin_cases j <;> simp at h <;> fin_cases r <;> simp [State.func, str_neu, neu_mul n, n, S.neutral_D2, pair]
  refine ⟨⟨fun q => e3 ▸ Part.nrm e fun r l j => ?_, e2 ▸ u ▸ C.d2.nrm e (S.neutral_D2 _) 2, e4 ▸ Part.nrm e fun r l j => ?_, ?_, C.unit e,
    C.gJ.un F1 S.neuCi, C.gC.un F1 S.neuC, eF ▸ C.gF.full F⟩, ?_, ?_, ?_, ⟨(sgn ·.1), fun y => js y.1.1 y.2.2.2, (sgn_sq ·.1), fun _ => js_sq .., ?_⟩,
    ⟨_, rfl, fun x => by rcases neg_one_pow_eq_or Jet (spin x.1) with h | h <;> simp [h, abs_of_nonneg]⟩, fun _ => rfl, fun s => deg_cj (lab s)⟩
  --> q : Fin 3;  r : ℕ;  l : r ≤ lc_nc ↑q;  j : Fin 4
  --> ⊢ Part j q (lc_row (↑q) r) (lc_col (↑q) r) (stack N (State.d3 rd_K N S (site rd_V))) Set.univ Set.univ (rd_end (↑q) r ↑j)
  · have := C.dec.d3 F (j := j) (q := q) (i := lc_row q r) (k := lc_col q r) (d := rd_box q q r j) <| by
      --> ⊢ Part j q (lc_row (↑q) r) (lc_col (↑q) r) (stack N (State.d3 rd_K N S (siteQ rule))) kbox Set.univ (rd_box (↑q) (↑q) r ↑j)
      have := (C.d3 q q.2).part F l j q
      --> this : Part j q (lc_row (↑q) r) (lc_col (↑q) r) (stack N (full rd_K (State.D3 rule S))) Set.univ Set.univ (rd_box (↑q) (↑q) r ↑j)
      unfold Part at *; convert this using 5 with _ y x
      --> this : Ch.RBd 0 q (fun x => Matrix.of fun y x => Set.univ.indicator (wt (lc_row (↑q) r)) y * Set.univ.indicator (wt (lc_col (↑q) r)) x * (Jet.c j) (stack N (full rd_K (State.D3 rule S)) y x)) (rd_box (↑q) (↑q) r ↑j)
      --> x✝ : Unit;  y : Ix X N;  x : Full X
      --> ⊢ kbox.indicator (wt (lc_row (↑q) r)) y * Set.univ.indicator (wt (lc_col (↑q) r)) x * (Jet.c j) (stack N (State.d3 rd_K N S (siteQ rule)) y x) = Set.univ.indicator (wt (lc_row (↑q) r)) y * Set.univ.indicator (wt (lc_col (↑q) r)) x * (Jet.c j) (stack N (full rd_K (State.D3 rule S)) y x)
      by_cases h : kk (lab y.2) < rd_K; simp [kbox, stack, h, rule_K ▸ S.full_D3 (R := rule) F h]; /-> h : ¬kk (lab y.2) < rd_K -/ simp [kbox, stack, h, full]
    --> this : ∀ v < 2, Part j q (lc_row (↑q) r) (lc_col (↑q) r) (stack N (State.d3 rd_K N S (site rd_V))) Set.univ Set.univ (rd_d3 (lc_row (↑q) r) (lc_col (↑q) r) (↑j) v (rd_box (↑q) (↑q) r ↑j))
    rw [rd_end, if_neg (by omega), if_neg l.not_gt, if_pos q.2]; /-> ⊢ Part j q (lc_row (↑q) r) (lc_col (↑q) r) … Set.univ Set.univ (min ((fun v => rd_d3 (lc_row (↑q) r) (lc_col (↑q) r) (↑j) v (rd_box (↑q) (↑q) r ↑j)) 0) ((fun v => rd_d3 (lc_row (↑q) r) (lc_col (↑q) r) (↑j) v (rd_box (↑q) (↑q) r ↑j)) 1)) -/ exact min_rec' _ (this 0 two_pos) (this 1 one_lt_two)
  --> r : ℕ;  l : r ≤ lc_nc 4;  j : Fin 4
  --> ⊢ Part j 1 (lc_row 4 r) (lc_col 4 r) (m4 S N (site rd_V)) Set.univ Set.univ (rd_end 4 r ↑j)
  · simpa [rd_end, l.not_gt] using C.dec.d4 F (C.part F hN l)
  --> ⊢ Nrm 5 2 (T.C * un S.Ci 0 * T.C - T.C)
  · simpa only [un_sub, un_mul0] using! C.xi.nrm e (by rw [neutral_sub, neu_mul (neu_mul S.neuC S.neuCi) S.neuC, S.neuC]) 2
  --> ⊢ |1 - (T.π * T.C * (T.C * (T.C * T.C))).trace| ≤ j3 (lc_nrm 7 0)
  iterate 3 rw [e]; refine Jet.le_iff.2 fun j => (Jet.c_abs ..).trans_le (.trans ?_ (le_out j)); rotate_left
  --> ⊢ Lc.Adj (fun y => js y.1.fst y.2.2.2) (fun x => ↑(sgn x.fst)) (Ch.hd T.F) (Ch.tl T.F) ∧ Lc.Adj (fun y => js y.1.fst y.2.2.2) (fun x => ↑(sgn x.fst)) T.V T.Vs ∧ Lc.Adj (fun x => ↑(sgn x.fst)) (fun x => ↑(sgn x.fst)) T.C T.C ∧ Lc.Adj (fun x => ↑(sgn x.fst)) (fun x => ↑(sgn x.fst)) (un S.Ci 0) (un S.Ci 0) ∧ Lc.Adj (fun y => js y.1.fst y.2.2.2) (fun y => js y.1.fst y.2.2.2) T.C' T.C'
  · exact ⟨fun y x => eF ▸ S.Fu_tr .., fun y x => by rw [Ch.frame_V, Ch.frame_Vs]; apply full_adj', by simpa only [S.adjC] using! un_adj' S.C, by simpa only [S.adjCi] using! un_adj' S.Ci,
      fun y x => by rw [Ch.frame_C', Ch.frame_C']; /-> y x : Full X × Leg N  ⊢ State.cb rd_K N S (site rd_V) (lab x.2) (lab y.2) x.1 y.1 = ((fun y => js y.1.fst y.2.2.2) y * (fun y => js y.1.fst y.2.2.2) x) • swp (State.cb rd_K N S (site rd_V) (lab y.2) (lab x.2) y.1 x.1) -/ apply S.cb_tr site_symm⟩
  --> j : Fin 4  ⊢ |(Jet.c j) (1 - (T.π * T.C * (T.C * (T.C * T.C))).trace)| ≤ rd_end 7 0 ↑j
  · simpa [rd_end, str_eq, un_mul0, mul_assoc, t, -map_sum] using! s 0 j
  --> j : Fin 4  ⊢ |(Jet.c j) (T.π * T.C * (T.C * (T.Vs * T.V - T.C * T.C))).trace| ≤ rd_end 7 1 ↑j
  · simpa [rd_end, str_eq, un_mul0, mul_assoc, t, e2, u, -map_sum] using! s 1 j
  --> j : Fin 4
  --> ⊢ |(Jet.c j) (T.π * T.C * (T.Vs * (T.C' * T.V - T.V * T.C) - T.C * (T.Vs * T.V - T.C * T.C))).trace| ≤ rd_end 7 2 ↑j
  refine .trans ?_ (add_le_add (s 2 j) ((Jet.le_iff.1 (C.dec.func F) j).trans_eq (c_jet ..)))
  --> ⊢ … ≤ |(Jet.c j) (![1 - Red.str (mul (mul S.C S.C) (mul S.C S.C)), Red.str (mul (mul S.C S.C) (State.D2 rule S)), State.func rule S] 2)| + (Jet.c j) |S.fn (site rd_V) rd_K N - State.func rule S|
  grw [Jet.c_abs, ← abs_add_le, ← map_add]; refine le_of_eq congr(|Jet.c j $(.trans ?_ (add_sub_cancel (S.func rule) _).symm)|)
  --> ⊢ … = S.fn (site rd_V) rd_K N
  rw [mul_assoc, t, e2, e3, mul_sub, ← mul_assoc]; under a; refine congrArg (fun M => (-1 : ℝ) ^ spin a.1 • (M - T.C * T.C * S.d2 rd_K N) a a) ?_
  --> a : Full X;  x✝ : a ∈ univ
  --> ⊢ T.C * (T.Vs * stack N (State.d3 rd_K N S (site rd_V))) = ∑ l, up (State.Vl rd_K S) (lab l) * un S.C 0 * State.d3 rd_K N S (site rd_V) (lab l)
  have : T.Vs * stack N (S.d3 rd_K N (site rd_V)) = ∑ l : Leg N, S.Vs rd_K (lab l) * S.d3 rd_K N (site rd_V) (lab l) := by ext : 1; /-> ⊢ (T.Vs * …) i✝ j✝ = (∑ l, …) i✝ j✝ -/ sums [T, stack, Ch.frame_Vs]
  simp only [this, mul_sum, S.Vs_eq]; simp only [up, S.Vl_eq, smul_mul_assoc, mul_smul_comm, mul_assoc]; /-> ⊢ ∑ x, ↑(fsg (lab x).2.2) • (T.C * (full rd_K S.F (cj (lab x)) * (un S.C 0 * State.d3 rd_K N S (site rd_V) (lab x)))) = ∑ x, ↑(fsg (lab x).2.2) • (un S.C 0 * (full rd_K S.F (cj (lab x)) * (un S.C 0 * State.d3 rd_K N S (site rd_V) (lab x)))) -/ rfl

end
end Red
end

section -- Sf.Trace
/-! Ap/Trace for matrices with a spectral gap, whose rows may have sum 1. -/
namespace Ap.Sf
noncomputable section
open Finset Matrix

variable {ι : Type} [Fintype ι] [DecidableEq ι] {S S' : Matrix ι ι ℝ} {τ t σ ρ : ℝ} {s : ι → ℝ}

theorem trace_le (g : Rc.Gap τ S) (n m : ℕ) : (S ^ (n + m + 2)).trace ≤ ∑ i, S i ⬝ᵥ S i * (l1 (S i) ^ n * τ ^ m) := by
  have h := g.symm
  --> h : S.IsSymm
  have H : S.IsHermitian := h
  obtain ⟨U, μ, h1, h2⟩ : ∃ (U : Matrix ι ι ℝ) (μ : ι → ℝ), Uᵀ * U = 1 ∧ ∀ k, S *ᵥ U k = μ k • U k :=
    ⟨H.eigenvectorUnitary.1ᵀ, _, H.eigenvectorUnitary.2.2, H.mulVec_eigenvectorBasis⟩
  have h3 (m) : S ^ m * Uᵀ = Uᵀ * diagonal μ ^ m := Eq.symm <| SemiconjBy.pow_right (by
    --> ⊢ SemiconjBy Uᵀ (diagonal μ) S
    ext i k; rw [mul_diagonal, mul_comm]; exact (congr_fun (h2 k) i).symm) m
  have h4 (m i) : (S ^ m) i i = ∑ k, μ k ^ m * U k i ^ 2 := by
    rw [← mul_one (S ^ m), ← h1, ← mul_assoc, h3, mul_apply]
    --> ⊢ ∑ j, (Uᵀ * diagonal μ ^ m) i j * U j i = ∑ k, μ k ^ m * U k i ^ 2
    simp [diagonal_pow]; grind
  have h5 (i) : S i ⬝ᵥ S i = (S ^ 2) i i := by simp [sq, mul_apply, dotProduct, h.apply i]
  simp only [trace, diag_apply, h5, h4, sum_mul]
  --> ⊢ ∑ i, ∑ k, μ k ^ (n + m + 2) * U k i ^ 2 ≤ ∑ x, ∑ i, μ i ^ 2 * U i x ^ 2 * (l1 (S x) ^ n * τ ^ m)
  rw [sum_comm]; nth_rw 2 [sum_comm]
  --> ⊢ ∑ y, ∑ x, μ y ^ (n + m + 2) * U y x ^ 2 ≤ ∑ y, ∑ x, μ y ^ 2 * U y x ^ 2 * (l1 (S x) ^ n * τ ^ m)
  refine sum_le_sum fun k _ => ?_
  --> k : ι;  x✝ : k ∈ univ
  --> ⊢ ∑ x, μ k ^ (n + m + 2) * U k x ^ 2 ≤ ∑ x, μ k ^ 2 * U k x ^ 2 * (l1 (S x) ^ n * τ ^ m)
  have h6 : ∑ i, U k i ^ 2 = 1 := by simpa [mul_apply, sq] using Matrix.ext_iff.2 (show U * Uᵀ = 1 from mul_eq_one_comm.1 h1) k k
  have h7 : |μ k| ≤ ∑ i, U k i ^ 2 * l1 (S i) := by
    have := abs_form_le h (U k)
    --> this : |U k ⬝ᵥ S *ᵥ U k| ≤ ∑ i, (∑ k, |S i k|) * U k i ^ 2
    rw [h2, dotProduct_smul] at this
    --> this : |μ k • (U k ⬝ᵥ U k)| ≤ ∑ i, (∑ k, |S i k|) * U k i ^ 2
    simpa [dotProduct, ← sq, h6, l1, mul_comm] using this
  have h8 := g.le (U k)
  --> h8 : |U k ⬝ᵥ S *ᵥ U k| ≤ τ * U k ⬝ᵥ U k
  rw [h2, dotProduct_smul] at h8
  --> h8 : |μ k • (U k ⬝ᵥ U k)| ≤ τ * U k ⬝ᵥ U k
  simp only [dotProduct, ← sq, h6, smul_eq_mul, mul_one] at h8
  --> h8 : |μ k| ≤ τ
  simp only [mul_assoc, ← mul_sum, h6]
  --> ⊢ μ k ^ (n + m + 2) * 1 ≤ μ k ^ 2 * ∑ i, U k i ^ 2 * (l1 (S i) ^ n * τ ^ m)
  simp only [← mul_assoc (U k _ ^ 2), ← sum_mul]
  --> ⊢ μ k ^ (n + m + 2) * 1 ≤ μ k ^ 2 * ((∑ i, U k i ^ 2 * l1 (S i) ^ n) * τ ^ m)
  have := g.pos
  --> this : 0 < τ
  grw [← Real.pow_arith_mean_le_arith_mean_pow _ _ _ (fun _ _ => sq_nonneg _) h6 (fun i _ => l1_nonneg (S i)), ← h7, ← h8, ← pow_add, ← abs_pow, ← le_abs_self,
    pow_add, mul_one, mul_comm]

def decay (τ ρ : ℝ) (n : ℕ) : ℝ := ρ ^ min (4 * n + 4) 40 * τ ^ (4 * n + 4 - 40) / (2 * n + 3)
def exc (τ : ℝ) (s : ι → ℝ) : ℝ := s ⬝ᵥ s * ∑' n, decay τ (l1 s) n
def Gam (t r : ℝ) : ℝ := ∑ k ∈ range 10, (r ^ (4 * k + 4) - (r / t) ^ 40 * t ^ (4 * k + 4)) / (2 * k + 3) + (r / t) ^ 40 * gam t

theorem hasSum_decay (h0 : 0 < t) (h1 : t < 1) (r) : HasSum (decay t r) (Gam t r) := by
  have h2 : HasSum (fun n : ℕ => t ^ (4 * n + 4) / (2 * n + 3)) (gam t) := by
    convert! ((hasSum_nat_add_iff' 1).2 (Real.hasSum_log_sub_log_of_abs_lt_one (x := t ^ 2)
      (by rw [abs_sq]; exact pow_lt_one₀ h0.le h1 two_ne_zero))).div_const (2 * t ^ 2) using 1
    --> ⊢ … = fun i => 2 * (1 / (2 * ↑(i + 1) + 1)) * (t ^ 2) ^ (2 * (i + 1) + 1) / (2 * t ^ 2)
    · ext n; push_cast; field_simp; /-> n : ℕ  ⊢ t ^ (4 * n + 4) * (2 * (↑n + 1) + 1) * t ^ 2 = (2 * ↑n + 3) * (t ^ 2) ^ (2 * (n + 1) + 1) -/ ring
    --> ⊢ gam t = (Real.log (1 + t ^ 2) - Real.log (1 - t ^ 2) - ∑ i ∈ range 1, 2 * (1 / (2 * ↑i + 1)) * (t ^ 2) ^ (2 * i + 1)) / (2 * t ^ 2)
    · simp [gam]; /-> ⊢ (Real.log (1 + t ^ 2) - Real.log (1 - t ^ 2)) / (2 * t ^ 2) - 1 = (… - 2 * t ^ 2) / (2 * t ^ 2) -/ field_simp
  rw [Gam, ← sum_extend_by_zero]
  --> ⊢ HasSum (decay t r) ((∑ i ∈ range 10, if i ∈ range 10 then (r ^ (4 * i + 4) - (r / t) ^ 40 * t ^ (4 * i + 4)) / (2 * ↑i + 3) else 0) + (r / t) ^ 40 * gam t)
  refine ((hasSum_sum_of_ne_finset_zero fun _ => (if_neg ·)).add (h2.mul_left _)).congr_fun fun n => ?_
  --> n : ℕ
  --> ⊢ decay t r n = (if n ∈ range 10 then (r ^ (4 * n + 4) - (r / t) ^ 40 * t ^ (4 * n + 4)) / (2 * ↑n + 3) else 0) + (r / t) ^ 40 * (t ^ (4 * n + 4) / (2 * ↑n + 3))
  rw [decay]; split <;> rename_i h <;> rw [mem_range] at h
  --> h : n < 10  ⊢ r ^ min (4 * n + 4) 40 * t ^ (4 * n + 4 - 40) / (2 * ↑n + 3) = … + …
  · rw [min_eq_left (by omega), Nat.sub_eq_zero_of_le (by omega)]; /-> ⊢ r ^ (4 * n + 4) * t ^ 0 / (2 * ↑n + 3) = … -/ ring
  --> h : ¬n < 10  ⊢ r ^ min (4 * n + 4) 40 * t ^ (4 * n + 4 - 40) / (2 * ↑n + 3) = 0 + …
  · rw [min_eq_right (by omega), pow_sub₀ _ h0.ne' (by omega)]; /-> ⊢ r ^ 40 * (t ^ (4 * n + 4) * (t ^ 40)⁻¹) / (2 * ↑n + 3) = 0 + (r / t) ^ 40 * (t ^ (4 * n + 4) / (2 * ↑n + 3)) -/ ring

omit [DecidableEq ι] in
theorem exc_le (h0 : 0 < τ) (h : τ ≤ t) (h1 : t < 1) (hσ : s ⬝ᵥ s ≤ σ) (hρ : l1 s ≤ ρ) : exc τ s ≤ σ * Gam t ρ := by
  have := l1_nonneg s; have := this.trans hρ
  --> this✝ : 0 ≤ l1 s;  this : 0 ≤ ρ
  refine mul_le_mul hσ (hasSum_le (fun n => ?_) (hasSum_decay h0 (h.trans_lt h1) _).summable.hasSum (hasSum_decay (h0.trans_le h) h1 _))
    (tsum_nonneg fun n => ?_) ((dotProduct_self_star_nonneg s).trans hσ) <;> unfold decay
  --> n : ℕ
  --> ⊢ l1 s ^ min (4 * n + 4) 40 * τ ^ (4 * n + 4 - 40) / (2 * ↑n + 3) ≤ ρ ^ min (4 * n + 4) 40 * t ^ (4 * n + 4 - 40) / (2 * ↑n + 3)
  gcongr; /-> n : ℕ  ⊢ 0 ≤ l1 s ^ min (4 * n + 4) 40 * τ ^ (4 * n + 4 - 40) / (2 * ↑n + 3) -/ positivity

def term (τ : ℝ) (s s' : ι → ℝ) : ℝ := 2 * (s ⬝ᵥ s') + (exc τ s + exc τ s')

theorem loops_le_sum (h : Rc.Gap τ S) (h' : Rc.Gap τ S') : loops (S * S') ≤ ∑ i, term τ (S i) (S' i) := by
  have k (s : ι → ℝ) : HasSum _ (exc τ s) := (hasSum_decay h.pos h.lt _).summable.hasSum.mul_left _
  --> k : ∀ (s : ι → ℝ), HasSum (fun i => s ⬝ᵥ s * decay τ (l1 s) i) (exc τ s)
  have h2 := hasSum_sum fun i (_ : i ∈ univ) => (k (S i)).add (k (S' i))
  --> h2 : HasSum (fun b => ∑ i, (S i ⬝ᵥ S i * decay τ (l1 (S i)) b + S' i ⬝ᵥ S' i * decay τ (l1 (S' i)) b)) (∑ i, (exc τ (S i) + exc τ (S' i)))
  have h3 (n : ℕ) : ‖2 / (2 * ↑(n + 1) + 1) * ((S * S') ^ (2 * (n + 1) + 1)).trace‖ ≤
      ∑ i, (S i ⬝ᵥ S i * decay τ (l1 (S i)) n + S' i ⬝ᵥ S' i * decay τ (l1 (S' i)) n) := by
    rw [Real.norm_eq_abs, abs_mul, abs_of_pos (by positivity)]
    --> ⊢ 2 / (2 * ↑(n + 1) + 1) * |…| ≤ …
    simp only [sum_add_distrib, decay, mul_div, ← sum_div]
    --> ⊢ … ≤ (∑ i, S i ⬝ᵥ S i * (l1 (S i) ^ min (4 * n + 4) 40 * τ ^ (4 * n + 4 - 40))) / (2 * ↑n + 3) + (∑ i, S' i ⬝ᵥ S' i * (l1 (S' i) ^ min (4 * n + 4) 40 * τ ^ (4 * n + 4 - 40))) / (2 * ↑n + 3)
    grw [abs_trace_pow_le h.symm h'.symm (by omega), ← trace_le h, ← trace_le h', add_comm (min ..), tsub_add_min]
    --> ⊢ 2 / (2 * ↑(n + 1) + 1) * (((S ^ (2 * (n + 1) + 1 + (2 * (n + 1) + 1))).trace + (S' ^ (2 * (n + 1) + 1 + (2 * (n + 1) + 1))).trace) / 2) ≤ (S ^ (4 * n + 4 + 2)).trace / (2 * ↑n + 3) + (S' ^ (4 * n + 4 + 2)).trace / (2 * ↑n + 3)
    apply le_of_eq; push_cast; ring_nf
  rw [loops, ((summable_nat_add_iff 1).1 (by exact h2.summable.of_norm_bounded h3)).tsum_eq_zero_add]
  --> ⊢ 2 / (2 * ↑0 + 1) * ((S * S') ^ (2 * 0 + 1)).trace + ∑' (b : ℕ), 2 / (2 * ↑(b + 1) + 1) * ((S * S') ^ (2 * (b + 1) + 1)).trace ≤ ∑ i, term τ (S i) (S' i)
  grw [le_of_abs_le (tsum_of_norm_bounded h2 h3)]
  --> ⊢ … + ∑ i, (exc τ (S i) + exc τ (S' i)) ≤ ∑ i, term τ (S i) (S' i)
  simp only [term, sum_add_distrib]
  --> ⊢ … + (∑ x, exc τ (S x) + ∑ x, exc τ (S' x)) ≤ ∑ x, 2 * S x ⬝ᵥ S' x + (∑ x, exc τ (S x) + ∑ x, exc τ (S' x))
  gcongr ?_ + _
  --> ⊢ 2 / (2 * ↑0 + 1) * ((S * S') ^ (2 * 0 + 1)).trace ≤ ∑ x, 2 * S x ⬝ᵥ S' x
  simp [← mul_sum, trace, mul_apply, dotProduct, h'.symm.apply]

end
end Ap.Sf
end

section -- Sf.Net
/-! Green's functions seen through a chart. Any approximate solution in a window, with its residual, encloses a row of `S`. -/
namespace Ap.Sf
noncomputable section
open Trap Finset Numerics

def out (dom : Rc.Pt → Bool) : Rc.Pt → ℝ := Rc.nb fun z => if dom z then 0 else 1
def Lap (dom : Rc.Pt → Bool) (f : Rc.Pt → ℝ) (z : Rc.Pt) : ℝ := (4 - r0 * out dom z) * f z - Rc.nb f z

variable {ι : Type} [Fintype ι]

structure Net (dom op : Rc.Pt → Bool) (has : ι → Rc.Pt → Bool) (g : ι → Rc.Pt → ℝ) : Prop where
  legs {z} : dom z → ∑ k, (if has k z then 1 else 0) = out dom z
  eq (k z) : if op z then Lap dom (g k) z = if has k z then 1 else 0 else g k z = 0
  mem (k z) : 0 ≤ g k z ∧ 190.32 * g k z ≤ 79
  sum (z) : ∑ k, g k z ≤ 1 / 0.78
  trap {k z} : has k z → ¬op z → ∀ x, g k x = 0
  near {k z} : has k z → ∀ x, (z.1 - x.1).natAbs + (z.2 - x.2).natAbs ≤ 24 →
    190.32 * g k x ≤ aps_gc (z.1 - x.1).natAbs (z.2 - x.2).natAbs ∧ (has k x → z = x)

def pt (p : ℕ) : Rc.Pt := (p / 16 - 1, p % 16 - 8)

section
variable (t : ℕ) (w v w' v' : ℕ → ℕ) (k : ℕ)

structure Good : Prop where
  n0 : 0 < aps_n t
  le : aps_n t ≤ aps_N t
  zero : aps_pos t 0 = 24
  pos : ∀ k < aps_N t, 16 ≤ aps_pos t k ∧ aps_pos t k < 160 ∧ aps_idx t (aps_pos t k) = k
  idx : ∀ p < 176, aps_N t ≤ aps_idx t p ∨ aps_pos t (aps_idx t p) = p
  mid : ∀ k < aps_n t, letI p := aps_pos t k; p / 16 ≤ min 8 (aps_par 2 0) ∧ 1 < (p + 1) % 16 ∧
    aps_idx t (p - 16) ≤ aps_N t ∧ aps_idx t (p + 16) ≤ aps_N t ∧ aps_idx t (p + 1) ≤ aps_N t ∧ aps_idx t (p - 1) ≤ aps_N t
  side : ∀ x < 15, aps_par 0 t % 7 < x - 8 + (8 - x) ∨ aps_idx t (16 + x) < aps_n t ∨ aps_idx t (16 + x) = aps_N t

def cell : Rc.Pt := pt (aps_pos t k)
def adj {α} [Add α] (F : ℕ → α) : α := letI p := aps_pos t k; F (aps_idx t (p - 16)) + F (aps_idx t (p + 16)) + F (aps_idx t (p + 1)) + F (aps_idx t (p - 1))
def res := w k * aps_dist ((if k = 0 then 25000000 else 0) + 11 * aps_legs t k * v k + 50 * adj t k v) (200 * v k)
def err := ∑ k ∈ range (aps_N t), res t w v k
def up := if aps_legs t k * w k = 0 then 0 else 9516 * v k + ((∑ j ∈ range (aps_n t), res t w v j) * 79 +
  ∑ j ∈ range (aps_N t - aps_n t), res t w v (aps_n t + j) * aps_gz (aps_pos t k) (aps_pos t (aps_n t + j)))
def dot := ∑ k ∈ range (aps_n t), (aps_legs t k - if k = 0 then 1 else 0) * (up t w v k * up t w' v' k) +
  aps_dist (up t w v 0) 1100000000 * aps_dist (up t w' v' 0) 1100000000 + err t w v * 244 * (err t w' v' * 79)
def mass := 9516 * ∑ k ∈ range (aps_n t), aps_legs t k * v k + err t w v * 244

structure Fit (dom : Rc.Pt → Bool) : Prop extends Good t where
  fit : ∀ p < 160, if dom (pt p) then aps_idx t p ≠ aps_N t else aps_N t ≤ aps_idx t p

/-- `w` vanishes on some of the traps. -/
structure Guess (dom op : Rc.Pt → Bool) : Prop extends Fit t dom where
  mem (z) : op z → dom z
  trap : ∀ k, w k = 0 → ¬op (cell t k) ∧ v k = 0
  far : ∀ k, aps_n t ≤ k → v k = 0
end

theorem dist_eq (a b : ℕ) : aps_dist a b = (a - b : ℤ).natAbs := by unfold aps_dist; /-> ⊢ a - b + (b - a) = (↑a - ↑b).natAbs -/ omega
theorem dist_cast (a b : ℕ) : (aps_dist a b : ℝ) = |(a - b : ℝ)| := by simp [dist_eq]

variable {t k j : ℕ} {w v w' v' : ℕ → ℕ} {dom dom' op op' : Rc.Pt → Bool} {has has' : ι → Rc.Pt → Bool} {g g' : ι → Rc.Pt → ℝ} {i l : ι}

theorem Good.cell_zero (h : Good t) : cell t 0 = 0 := by rw [cell, h.zero]; /-> ⊢ pt 24 = 0 -/ rfl
theorem Good.inj (h : Good t) (hk : k < aps_n t) (hj : j < aps_n t) (e : cell t k = cell t j) : k = j := by
  rw [← (h.pos k (hk.trans_le h.le)).2.2, ← (h.pos j (hj.trans_le h.le)).2.2]
  --> ⊢ aps_idx t (aps_pos t k) = aps_idx t (aps_pos t j)
  congr 1; have := Prod.mk.inj e; /-> this : ↑(aps_pos t k) / 16 - 1 = ↑(aps_pos t j) / 16 - 1 ∧ ↑(aps_pos t k) % 16 - 8 = ↑(aps_pos t j) % 16 - 8  ⊢ aps_pos t k = aps_pos t j -/ omega

theorem Good.adj_symm (h : Good t) {F G : ℕ → ℝ} (hF : ∀ k, aps_N t ≤ k → F k = 0) (hG : ∀ k, aps_N t ≤ k → G k = 0) :
    ∑ k ∈ range (aps_N t), F k * adj t k G = ∑ k ∈ range (aps_N t), G k * adj t k F := by
  have e {F : ℕ → ℝ} (hF : ∀ k, aps_N t ≤ k → F k = 0) {p} (hp : p < 176) :
      F (aps_idx t p) = ∑ k ∈ range (aps_N t), if aps_pos t k = p then F k else 0 := by
    rw [sum_eq_single (aps_idx t p) ]
    --> ⊢ F (aps_idx t p) = if aps_pos t (aps_idx t p) = p then F (aps_idx t p) else 0
    · obtain a | a := h.idx p hp <;> simp [hF, a]
    --> ⊢ ∀ b ∈ range (aps_N t), b ≠ aps_idx t p → (if aps_pos t b = p then F b else 0) = 0
    · exact fun k a b => if_neg fun c : aps_pos t k = p => b (c ▸ (h.pos k (mem_range.1 a)).2.2.symm)
    --> ⊢ aps_idx t p ∉ range (aps_N t) → (if aps_pos t (aps_idx t p) = p then F (aps_idx t p) else 0) = 0
    · simp +contextual [hF]
  have {F G : ℕ → ℝ} (hF : ∀ k, aps_N t ≤ k → F k = 0) (hG : ∀ k, aps_N t ≤ k → G k = 0) (d) (hd : d ≤ 16) :
      ∑ k ∈ range (aps_N t), F k * G (aps_idx t (aps_pos t k - d)) = ∑ k ∈ range (aps_N t), G k * F (aps_idx t (aps_pos t k + d)) := by
    have p (k a) := h.pos k (mem_range.1 a)
    --> p : ∀ k ∈ range (aps_N t), 16 ≤ aps_pos t k ∧ aps_pos t k < 160 ∧ aps_idx t (aps_pos t k) = k
    rw [sum_congr rfl fun k a => by rw [e hG (by have := p k a; omega), mul_sum], sum_comm]
    --> ⊢ (∑ y ∈ range (aps_N t), ∑ x ∈ range (aps_N t), F x * if aps_pos t y = aps_pos t x - d then G y else 0) = …
    refine sum_congr rfl fun k a => ?_
    --> k : ℕ;  a : k ∈ range (aps_N t)
    --> ⊢ (∑ x ∈ range (aps_N t), F x * if aps_pos t k = aps_pos t x - d then G k else 0) = …
    rw [e hF (by have := p k a; omega), mul_sum]
    --> ⊢ … = ∑ i ∈ range (aps_N t), G k * if aps_pos t i = aps_pos t k + d then F i else 0
    simp only [mul_ite, mul_zero]
    --> ⊢ (∑ x ∈ range (aps_N t), if aps_pos t k = aps_pos t x - d then F x * G k else 0) = ∑ x ∈ range (aps_N t), if aps_pos t x = aps_pos t k + d then G k * F x else 0
    exact sum_congr rfl fun j b => if_congr (by have := p j b; omega) (mul_comm ..) rfl
  simp (disch := decide) only [adj, mul_add, sum_add_distrib, this hF hG, this hG hF]; ring

theorem Fit.inside (h : Fit t dom) (hk : k < aps_N t) : dom (cell t k) := by
  obtain ⟨-, a, b⟩ := h.pos k hk
  --> a : aps_pos t k < 160;  b : aps_idx t (aps_pos t k) = k
  by_contra c; have := h.fit _ a; rw [← cell, if_neg c] at this; /-> c : ¬dom (cell t k) = true;  this : aps_N t ≤ aps_idx t (aps_pos t k)  ⊢ False -/ omega

theorem Fit.nb_eq (h : Fit t dom) (hk : k < aps_n t) {f : Rc.Pt → ℝ} (F : ℕ → ℝ) (h1 : ∀ j < aps_N t, f (cell t j) = F j)
    (h2 : ∀ z, ¬dom z → f z = F (aps_N t)) : Rc.nb f (cell t k) = adj t k F := by
  have e {p z} (a : aps_idx t p ≤ aps_N t) : p < 160 ∧ z = pt p → f z = F (aps_idx t p) := by
    rintro ⟨b, rfl⟩
    --> b : p < 160  ⊢ f (pt p) = F (aps_idx t p)
    obtain a | a := a.lt_or_eq
    --> a : aps_idx t p < aps_N t
    · rw [← h1 _ a, cell, (h.idx p (by omega)).resolve_left a.not_ge]
    --> a : aps_idx t p = aps_N t
    · exact a ▸ h2 _ fun c => by simpa [c, a] using h.fit p b
  have := (h.pos k (hk.trans_le h.le)).1
  --> this : 16 ≤ aps_pos t k
  obtain ⟨x, y, a, b, c, d⟩ := h.mid k hk
  --> x : aps_pos t k / 16 ≤ min 8 (aps_par 2 0);  y : 1 < (aps_pos t k + 1) % 16
  --> a : aps_idx t (aps_pos t k - 16) ≤ aps_N t;  b : aps_idx t (aps_pos t k + 16) ≤ aps_N t
  --> c : aps_idx t (aps_pos t k + 1) ≤ aps_N t;  d : aps_idx t (aps_pos t k - 1) ≤ aps_N t
  replace x := (le_min_iff.1 x).1
  --> x : aps_pos t k / 16 ≤ 8
  refine congr($(e a ?_) + $(e b ?_) + $(e c ?_) + $(e d ?_)) <;> clear * - this x y <;> simp only [cell, pt, Prod.mk.injEq] <;> omega

theorem Fit.out_eq (h : Fit t dom) (hk : k < aps_n t) : out dom (cell t k) = aps_legs t k := by
  push_cast [aps_legs]
  --> ⊢ out dom (cell t k) = (((if aps_idx t (aps_pos t k - 16) < aps_N t then 0 else 1) + if aps_idx t (aps_pos t k + 16) < aps_N t then 0 else 1) + if aps_idx t (aps_pos t k + 1) < aps_N t then 0 else 1) + if aps_idx t (aps_pos t k - 1) < aps_N t then 0 else 1
  exact h.nb_eq hk (if · < aps_N t then 0 else 1) (by simp +contextual [h.inside]) (by simp)

theorem Guess.dual (h : Guess t w v dom op) {f : Rc.Pt → ℝ} (f0 : ∀ z, 0 ≤ f z) (hf : ∀ z, ¬op z → f z = 0) :
    |25000000 * f 0 - 50 * ∑ k ∈ range (aps_n t), v k * Lap dom f (cell t k)| ≤ ∑ k ∈ range (aps_N t), res t w v k * f (cell t k) := by
  let F k := if k < aps_N t then f (cell t k) else 0
  have e (k) : v k * Lap dom f (cell t k) = v k * ((4 - r0 * aps_legs t k) * f (cell t k)) - v k * adj t k F := by
    obtain a | a := lt_or_ge k (aps_n t)
    --> a : k < aps_n t
    · rw [Lap, h.out_eq a, h.nb_eq a F (fun _ a => (if_pos a).symm) fun z a => by simp [F, hf z (mt (h.mem z) a)], mul_sub]
    --> a : aps_n t ≤ k
    · simp [h.far k a]
  rw [sum_subset (range_mono h.le) (by simp +contextual [h.far]), ← h.cell_zero,
    ← sum_ite_eq_of_mem' _ 0 (fun k => 25000000 * f (cell t k)) (mem_range.2 (h.n0.trans_le h.le))]
  --> ⊢ |(∑ x ∈ range (aps_N t), if x = 0 then 25000000 * f (cell t x) else 0) - 50 * ∑ x ∈ range (aps_N t), ↑(v x) * Lap dom f (cell t x)| ≤ …
  simp only [e, sum_sub_distrib]
  --> ⊢ |… - 50 * (∑ x ∈ range (aps_N t), ↑(v x) * ((4 - r0 * ↑(aps_legs t x)) * f (cell t x)) - ∑ x ∈ range (aps_N t), ↑(v x) * adj t x F)| ≤ …
  grw [h.adj_symm (fun k a => by simp [h.far k (h.le.trans a)]) fun k a => if_neg a.not_gt, ← sum_sub_distrib, mul_sum, ← sum_sub_distrib, abs_sum_le_sum_abs]
  --> ⊢ ∑ i ∈ range (aps_N t), |(if i = 0 then 25000000 * f (cell t i) else 0) - 50 * (↑(v i) * ((4 - r0 * ↑(aps_legs t i)) * f (cell t i)) - (if i < aps_N t then f (cell t i) else 0) * adj t i fun x => ↑(v x))| ≤ …
  gcongr with k a
  --> k : ℕ;  a : k ∈ range (aps_N t)
  --> ⊢ |(if k = 0 then 25000000 * f (cell t k) else 0) - 50 * (↑(v k) * ((4 - r0 * ↑(aps_legs t k)) * f (cell t k)) - (if k < aps_N t then f (cell t k) else 0) * adj t k fun x => ↑(v x))| ≤ ↑(res t w v k) * f (cell t k)
  simp only [F, if_pos (mem_range.1 a)]
  --> ⊢ |… - 50 * (… - f (cell t k) * adj t k fun x => ↑(v x))| ≤ ↑(res t w v k) * f (cell t k)
  obtain b | b := (w k).eq_zero_or_pos
  --> b : w k = 0
  · simp [hf _ (h.trap k b).1]
  --> b : w k > 0
  have := f0 (cell t k); grw [res, ← Nat.le_mul_of_pos_left _ b, dist_cast]
  --> this : 0 ≤ f (cell t k)
  --> ⊢ … ≤ |↑((if k = 0 then 25000000 else 0) + 11 * aps_legs t k * v k + 50 * adj t k v) - ↑(200 * v k)| * f (cell t k)
  refine le_of_eq (.trans (congrArg _ ?_) ((abs_mul ..).trans (congrArg _ (abs_of_nonneg (f0 _)))))
  --> ⊢ … = (… - ↑(200 * v k)) * f (cell t k)
  push_cast [adj, r0]; split <;> ring

def guess (t : ℕ) (v : ℕ → ℕ) (f : Rc.Pt → Bool) : ℝ := ∑ k ∈ range (aps_n t), v k * if f (cell t k) then 1 else 0
def slack (t : ℕ) (w v : ℕ → ℕ) (f : Rc.Pt → ℝ) : ℝ := ∑ k ∈ range (aps_N t), res t w v k * (190.32 * f (cell t k))

variable (G : Net dom op has g) (h : Guess t w v dom op) (G' : Net dom' op' has' g') (h' : Guess t w' v' dom' op')
include G

theorem Net.zero (l z) (h : ¬op z) : g l z = 0 := by simpa [h] using G.eq l z
theorem Net.nb_nonneg (l z) : 0 ≤ Rc.nb (g l) z := by have := (G.mem l · |>.1); /-> this : ∀ (x : Rc.Pt), 0 ≤ g l x -/ apply_rules [add_nonneg]

include h

theorem Net.dual (l) : |4758e6 * g l 0 - 9516 * ∑ k ∈ range (aps_n t), v k * Lap dom (g l) (cell t k)| ≤ slack t w v (g l) := by
  have := abs_le.1 (h.dual (G.mem l · |>.1) (G.zero l))
  --> this : -∑ k ∈ range (aps_N t), ↑(res t w v k) * g l (cell t k) ≤ 25000000 * g l 0 - 50 * ∑ k ∈ range (aps_n t), ↑(v k) * Lap dom (g l) (cell t k) ∧ 25000000 * g l 0 - 50 * ∑ k ∈ range (aps_n t), ↑(v k) * Lap dom (g l) (cell t k) ≤ ∑ k ∈ range (aps_N t), ↑(res t w v k) * g l (cell t k)
  simp only [slack, mul_left_comm _ (190.32 : ℝ), ← mul_sum, abs_le]
  --> ⊢ -(190.32 * ∑ i ∈ range (aps_N t), ↑(res t w v i) * g l (cell t i)) ≤ … ∧ 4758e6 * g l 0 - 9516 * ∑ k ∈ range (aps_n t), ↑(v k) * Lap dom (g l) (cell t k) ≤ 190.32 * ∑ i ∈ range (aps_N t), ↑(res t w v i) * g l (cell t i)
  constructor <;> linarith

theorem Net.le_guess (l) : 4758e6 * g l 0 ≤ 9516 * guess t v (has l) + slack t w v (g l) := by
  grw [← sub_le_iff_le_add', ← le_of_abs_le (G.dual h l), guess]
  --> ⊢ (4758e6 * g l 0 - 9516 * ∑ k ∈ range (aps_n t), ↑(v k) * if has l (cell t k) = true then 1 else 0) ≤ 4758e6 * g l 0 - 9516 * ∑ k ∈ range (aps_n t), ↑(v k) * Lap dom (g l) (cell t k)
  gcongr with k
  --> k : ℕ;  a✝ : k ∈ range (aps_n t)
  --> ⊢ Lap dom (g l) (cell t k) ≤ if has l (cell t k) = true then 1 else 0
  have := G.eq l (cell t k)
  --> this : if op (cell t k) = true then Lap dom (g l) (cell t k) = if has l (cell t k) = true then 1 else 0 else g l (cell t k) = 0
  split at this; /-> h✝ : op (cell t k) = true;  this : Lap dom (g l) (cell t k) = if has l (cell t k) = true then 1 else 0 -/ exact this.le
  --> h✝ : ¬op (cell t k) = true;  this : g l (cell t k) = 0
  grw [Lap, this, ← G.nb_nonneg, mul_zero, sub_zero]; /-> ⊢ 0 ≤ if has l (cell t k) = true then 1 else 0 -/ positivity

theorem Net.slack_sum : ∑ l, slack t w v (g l) ≤ err t w v * 244 := by
  simp only [slack, sum_comm (s := univ), ← mul_sum]
  --> ⊢ ∑ x ∈ range (aps_N t), ↑(res t w v x) * (190.32 * ∑ i, g i (cell t x)) ≤ ↑(err t w v) * 244
  grw [G.sum]; /-> ⊢ ∑ x ∈ range (aps_N t), ↑(res t w v x) * (190.32 * (1 / 0.78)) ≤ ↑(err t w v) * 244 -/ norm_num [err, sum_mul]
theorem Net.slack_le (l) : slack t w v (g l) ≤ err t w v * 79 := by grw [slack, (G.mem ..).2, err, Nat.cast_sum, sum_mul]

theorem Net.guess_sum (v) : ∑ l, guess t v (has l) = (∑ k ∈ range (aps_n t), aps_legs t k * v k : ℕ) := by
  push_cast; refine sum_comm.trans (sum_congr rfl fun k a => ?_)
  --> k : ℕ;  a : k ∈ range (aps_n t)
  --> ⊢ (∑ x, ↑(v k) * if has x (cell t k) = true then 1 else 0) = ↑(aps_legs t k) * ↑(v k)
  rw [mem_range] at a
  --> a : k < aps_n t
  rw [← mul_sum, G.legs (h.inside (a.trans_le h.le)), h.out_eq a, mul_comm]

theorem Net.near_cell (hk : k < aps_n t) (hl : has l (cell t k)) (hj : j < aps_N t) :
    190.32 * g l (cell t j) ≤ aps_gz (aps_pos t k) (aps_pos t j) ∧ (has l (cell t j) → cell t k = cell t j) := by
  have := (h.pos k (hk.trans_le h.le)).2.1; have := (h.pos j hj).2.1
  --> this✝ : aps_pos t k < 160;  this : aps_pos t j < 160
  push_cast [aps_gz, dist_eq]
  --> ⊢ 190.32 * g l (cell t j) ≤ ↑(aps_gc (↑(aps_pos t k) / 16 - ↑(aps_pos t j) / 16).natAbs (↑(aps_pos t k) % 16 - ↑(aps_pos t j) % 16).natAbs) ∧ …
  simpa only [cell, pt, sub_sub_sub_cancel_right] using G.near hl (cell t j) (by simp only [cell, pt]; /-> ⊢ (↑(aps_pos t k) / 16 - 1 - (↑(aps_pos t j) / 16 - 1)).natAbs + (↑(aps_pos t k) % 16 - 8 - (↑(aps_pos t j) % 16 - 8)).natAbs ≤ 24 -/ omega)

theorem Net.guess_eq (hk : k < aps_n t) (hl : has l (cell t k)) (u) : guess t u (has l) = u k := by
  rw [guess, sum_eq_single_of_mem k (mem_range.2 hk) fun j a b => ?_, if_pos hl, mul_one]
  --> j : ℕ;  a : j ∈ range (aps_n t);  b : j ≠ k
  --> ⊢ (↑(u j) * if has l (cell t j) = true then 1 else 0) = 0
  rw [mem_range] at a
  --> a : j < aps_n t
  rw [if_neg fun c => b (h.inj hk a ((G.near_cell h hk hl (a.trans_le h.le)).2 c)).symm, mul_zero]

theorem Net.legs_pos (hk : k < aps_n t) (hl : has l (cell t k)) : aps_legs t k ≠ 0 := by
  rw [← Nat.cast_ne_zero (R := ℝ), ← h.out_eq hk, ← G.legs (h.inside (hk.trans_le h.le))]
  --> ⊢ (∑ k_1, if has k_1 (cell t k) = true then 1 else 0) ≠ 0
  simpa using ⟨l, hl⟩

theorem Net.slack_up (hk : k < aps_n t) (hl : has l (cell t k)) (hw : w k ≠ 0) : 9516 * v k + slack t w v (g l) ≤ up t w v k := by
  rw [slack, ← Nat.add_sub_of_le h.le, sum_range_add, up, if_neg (mul_ne_zero (G.legs_pos h hk hl) hw), sum_mul]
  --> ⊢ 9516 * ↑(v k) + (∑ x ∈ range (aps_n t), ↑(res t w v x) * (190.32 * g l (cell t x)) + ∑ x ∈ range (aps_N t - aps_n t), ↑(res t w v (aps_n t + x)) * (190.32 * g l (cell t (aps_n t + x)))) ≤ ↑(9516 * v k + (∑ i ∈ range (aps_n t), res t w v i * 79 + ∑ j ∈ range (aps_N t - aps_n t), res t w v (aps_n t + j) * aps_gz (aps_pos t k) (aps_pos t (aps_n t + j))))
  push_cast; gcongr with _ _ j a
  --> a✝ : i✝ ∈ range (aps_n t)  ⊢ 190.32 * g l (cell t i✝) ≤ 79
  exacts [(G.mem ..).2, (G.near_cell h hk hl (by rw [mem_range] at a; omega)).1]

theorem Net.le_up (hk : k < aps_n t) (hl : has l (cell t k)) : 4758e6 * g l 0 ≤ up t w v k := by
  by_cases a : w k = 0
  --> a : w k = 0
  · simp [G.trap hl (h.trap k a).1]
  --> a : ¬w k = 0
  · grw [G.le_guess h, G.guess_eq h hk hl, G.slack_up h hk hl a]

variable [DecidableEq ι] (hi : has i (cell t 0)) (h0 : w 0 ≠ 0 → op 0) (h0' : w' 0 ≠ 0 → op' 0)

/-- In units of `1 / 5e9`. -/
def row (g : ι → Rc.Pt → ℝ) (i l : ι) : ℝ := 4758e6 * g l 0 - if i = l then 1100000000 else 0

include hi

theorem Net.row_trap (a : w 0 = 0) (l) : row g i l = -if i = l then 1100000000 else 0 := by
  rw [row, G.zero l 0 (h.cell_zero ▸ (h.trap 0 a).1), mul_zero, zero_sub]

theorem Net.row_nonneg (a : op 0) (l) : 0 ≤ row g i l := by
  have b := (G.mem l 0).1
  --> b : 0 ≤ g l 0
  have c : 0 ≤ out dom 0 * g l 0 := by rw [out, Rc.nb]; /-> ⊢ 0 ≤ ((((if dom (0.1 - 1, 0.2) = true then 0 else 1) + if dom (0.1 + 1, 0.2) = true then 0 else 1) + if dom (0.1, 0.2 + 1) = true then 0 else 1) + if dom (0.1, 0.2 - 1) = true then 0 else 1) * g l 0 -/ positivity
  have e := G.eq l 0
  --> e : if op 0 = true then Lap dom (g l) 0 = if has l 0 = true then 1 else 0 else g l 0 = 0
  rw [row]; split; swap; /-> h✝ : ¬i = l  ⊢ 0 ≤ 4758e6 * g l 0 - 0 -/ linarith
  --> h✝ : i = l  ⊢ 0 ≤ 4758e6 * g l 0 - 1100000000
  subst l
  --> b : 0 ≤ g i 0;  c : 0 ≤ out dom 0 * g i 0
  --> e : if op 0 = true then Lap dom (g i) 0 = if has i 0 = true then 1 else 0 else g i 0 = 0
  --> ⊢ 0 ≤ 4758e6 * g i 0 - 1100000000
  rw [if_pos a, if_pos (h.cell_zero ▸ hi), Lap, r0] at e
  --> e : (4 - 0.22 * out dom 0) * g i 0 - Rc.nb (g i) 0 = 1
  linarith [G.nb_nonneg i 0]

theorem Net.le_row (a : w 0 ≠ 0) (b : ∀ k, ¬op (cell t k) → v k = 0) : 19032 * v 0 - (up t w v 0 + 1100000000) ≤ row g i i := by
  have := neg_le_of_abs_le (G.dual h i)
  --> this : -slack t w v (g i) ≤ 4758e6 * g i 0 - 9516 * ∑ k ∈ range (aps_n t), ↑(v k) * Lap dom (g i) (cell t k)
  rw [show ∑ k ∈ _, _ = guess t v (has i) from sum_congr rfl fun k _ => ?_, G.guess_eq h h.n0 hi] at this
  --> this : -slack t w v (g i) ≤ 4758e6 * g i 0 - 9516 * ↑(v 0)
  · rw [row, if_pos rfl]; /-> ⊢ 19032 * ↑(v 0) - (↑(up t w v 0) + 1100000000) ≤ 4758e6 * g i 0 - 1100000000 -/ linarith [G.slack_up h h.n0 hi a]
  --> k : ℕ;  x✝ : k ∈ range (aps_n t)
  --> ⊢ ↑(v k) * Lap dom (g i) (cell t k) = ↑(v k) * if has i (cell t k) = true then 1 else 0
  have := G.eq i (cell t k)
  --> this : if op (cell t k) = true then Lap dom (g i) (cell t k) = if has i (cell t k) = true then 1 else 0 else g i (cell t k) = 0
  split at this; rw [this]; /-> h✝ : ¬op (cell t k) = true;  this : g i (cell t k) = 0 -/ simp [b k ‹_›]

include h0

theorem Net.abs_row (l) : |row g i l| = if w 0 = 0 then (if i = l then 1100000000 else 0) else row g i l := by
  split
  --> h✝ : w 0 = 0  ⊢ |row g i l| = if i = l then 1100000000 else 0
  · simp [G.row_trap h hi ‹_›, abs_ite]
  --> h✝ : ¬w 0 = 0  ⊢ |row g i l| = row g i l
  · exact abs_of_nonneg (G.row_nonneg h hi (h0 ‹_›) l)

theorem Net.l1_le : l1 (row g i) ≤ 5e6 * ((min 999 (max 220 (mass t w v / 5000000 - 220)) : ℕ) + 1) := by
  simp only [l1, G.abs_row h hi h0, sum_ite_irrel]
  --> ⊢ (if w 0 = 0 then ∑ x, if i = x then 1100000000 else 0 else ∑ x, row g i x) ≤ …
  simp only [row, sum_sub_distrib, Fintype.sum_ite_eq]
  --> ⊢ (if w 0 = 0 then 1100000000 else ∑ x, 4758e6 * g x 0 - 1100000000) ≤ …
  split
  --> h✝ : w 0 = 0  ⊢ 1100000000 ≤ 5e6 * (↑(min 999 (max 220 (mass t w v / 5000000 - 220))) + 1)
  · grw [← le_max_left]; /-> ⊢ 1100000000 ≤ 5e6 * (↑(min 999 220) + 1) -/ norm_num
  --> h✝ : ¬w 0 = 0
  --> ⊢ ∑ x, 4758e6 * g x 0 - 1100000000 ≤ 5e6 * (↑(min 999 (max 220 (mass t w v / 5000000 - 220))) + 1)
  have : ∑ l, 4758e6 * g l 0 ≤ (min 6100000000 (mass t w v) : ℕ) := by
    push_cast [mass]; apply le_min
    --> ⊢ ∑ l, 4758e6 * g l 0 ≤ 6100000000
    · grw [← mul_sum, G.sum]; /-> ⊢ 4758e6 * (1 / 0.78) ≤ 6100000000 -/ norm_num
    --> ⊢ ∑ l, 4758e6 * g l 0 ≤ 9516 * ∑ x ∈ range (aps_n t), ↑(aps_legs t x) * ↑(v x) + ↑(err t w v) * 244
    · grw [G.le_guess h, sum_add_distrib, G.slack_sum h, ← mul_sum, G.guess_sum h]; /-> ⊢ 9516 * ↑(∑ k ∈ range (aps_n t), aps_legs t k * v k) + ↑(err t w v) * 244 ≤ … -/ simp
  grw [this, sub_le_iff_le_add]; norm_num1; norm_cast; /-> ⊢ min 6100000000 (mass t w v) ≤ 5000000 * (min 999 (max 220 (mass t w v / 5000000 - 220)) + 1) + 1100000000 -/ omega

include G' h' h0'

theorem Net.dot_le (hh : ∀ l, ∀ k < aps_n t, has' l (cell t k) = has l (cell t k)) : ∑ l, |row g i l| * |row g' i l| ≤ dot t w v w' v' := by
  have d {dom has op g w v} (G : Net dom op has g) (h : Guess t w v dom op) (hi : has i (cell t 0)) (h0 : w 0 ≠ 0 → op 0) : |row g i i| ≤ aps_dist (up t w v 0) 1100000000 := by
    rw [G.abs_row h hi h0, dist_cast]; split
    --> h✝ : w 0 = 0  ⊢ (if i = i then 1100000000 else 0) ≤ |↑(up t w v 0) - ↑1100000000|
    · simp [up, ‹w 0 = 0›]
    --> h✝ : ¬w 0 = 0  ⊢ row g i i ≤ |↑(up t w v 0) - ↑1100000000|
    · grw [row, G.le_up h h.n0 hi, ← le_abs_self]; /-> ⊢ (↑(up t w v 0) - if i = i then 1100000000 else 0) ≤ ↑(up t w v 0) - ↑1100000000 -/ simp
  let u k := up t w v k * up t w' v' k
  have e (l) : |row g i l| * |row g' i l| ≤ guess t u (has l) + (if i = l then
      aps_dist (up t w v 0) 1100000000 * aps_dist (up t w' v' 0) 1100000000 - u 0 else 0 : ℝ) + slack t w v (g l) * (err t w' v' * 79) := by
    have s0 := (abs_nonneg _).trans (G.dual h l)
    --> s0 : 0 ≤ slack t w v (g l)
    split
    --> h✝ : i = l  ⊢ |row g i l| * |row g' i l| ≤ guess t u (has l) + (… - ↑(u 0)) + …
    · subst l; grw [d G h hi h0, d G' h' ((hh _ _ h.n0).trans hi) h0', G.guess_eq h h.n0 hi, ← s0]; /-> s0 : 0 ≤ slack t w v (g i)  ⊢ … ≤ ↑(u 0) + (↑(aps_dist (up t w v 0) 1100000000) * ↑(aps_dist (up t w' v' 0) 1100000000) - ↑(u 0)) + 0 * (↑(err t w' v') * 79) -/ simp
    --> h✝ : ¬i = l
    --> ⊢ |row g i l| * |row g' i l| ≤ guess t u (has l) + 0 + slack t w v (g l) * (↑(err t w' v') * 79)
    have := (G.mem l 0).1; have := (G'.mem l 0).1
    --> this✝ : 0 ≤ g l 0;  this : 0 ≤ g' l 0
    rw [row, row, if_neg ‹_›, sub_zero, sub_zero, abs_of_nonneg (by positivity), abs_of_nonneg (by positivity)]
    --> ⊢ 4758e6 * g l 0 * (4758e6 * g' l 0) ≤ guess t u (has l) + 0 + slack t w v (g l) * (↑(err t w' v') * 79)
    by_cases! a : ∃ k < aps_n t, has l (cell t k)
    --> a : ∃ k < aps_n t, has l (cell t k) = true
    · obtain ⟨k, a, b⟩ := a
      --> k : ℕ;  a : k < aps_n t;  b : has l (cell t k) = true
      grw [G.le_up h a b, G'.le_up h' a ((hh _ _ a).trans b), G.guess_eq h a b, ← s0]; /-> ⊢ ↑(up t w v k) * ↑(up t w' v' k) ≤ ↑(u k) + 0 + 0 * (↑(err t w' v') * 79) -/ simp [u]
    --> a : ∀ k < aps_n t, has l (cell t k) ≠ true
    have z (u) : guess t u (has l) = 0 := sum_eq_zero fun k b => by simp [a k (mem_range.1 b)]
    have z' : guess t v' (has' l) = 0 := sum_eq_zero fun k b => by simp [hh, a, mem_range.1 b]
    grw [G.le_guess h, z, G'.le_guess h', z', G'.slack_le h' l]; /-> ⊢ (9516 * 0 + slack t w v (g l)) * (9516 * 0 + ↑(err t w' v') * 79) ≤ … -/ simp [z]
  grw [e, sum_add_distrib, sum_add_distrib, ← sum_mul, G.slack_sum h, G.guess_sum h, dot, Fintype.sum_ite_eq]
  --> ⊢ ↑(∑ k ∈ range (aps_n t), aps_legs t k * u k) + (↑(aps_dist (up t w v 0) 1100000000) * ↑(aps_dist (up t w' v' 0) 1100000000) - ↑(u 0)) + ↑(err t w v) * 244 * (↑(err t w' v') * 79) ≤ ↑(∑ k ∈ range (aps_n t), (aps_legs t k - if k = 0 then 1 else 0) * (up t w v k * up t w' v' k) + aps_dist (up t w v 0) 1100000000 * aps_dist (up t w' v' 0) 1100000000 + err t w v * 244 * (err t w' v' * 79))
  obtain ⟨n, a⟩ := Nat.exists_eq_add_one.2 h.n0
  --> n : ℕ;  a : aps_n t = n + 1
  obtain ⟨m, b⟩ := Nat.exists_eq_add_one_of_ne_zero (G.legs_pos h h.n0 hi)
  --> m : ℕ;  b : aps_legs t 0 = m + 1
  simp [a, b, sum_range_succ', u]; /-> ⊢ ∑ x ∈ range n, ↑(aps_legs t (x + 1)) * (↑(up t w v (x + 1)) * ↑(up t w' v' (x + 1))) + (↑m + 1) * (↑(up t w v 0) * ↑(up t w' v' 0)) + (… - ↑(up t w v 0) * ↑(up t w' v' 0)) ≤ ∑ x ∈ range n, ↑(aps_legs t (x + 1)) * (↑(up t w v (x + 1)) * ↑(up t w' v' (x + 1))) + ↑m * (↑(up t w v 0) * ↑(up t w' v' 0)) + ↑(aps_dist (up t w v 0) 1100000000) * ↑(aps_dist (up t w' v' 0) 1100000000) -/ linarith

end
end Ap.Sf
end

section -- Sf.Finner
/-! Finner's inequality with weights, and importance sampling of the first trap. -/
namespace Ap.Sf
open Trap Finset Function Real BigOperators

variable {ι A : Type} [Fintype ι] [DecidableEq ι] [Fintype A] {w : A → ℝ}

theorem jensen (hw : ∀ a, 0 ≤ w a) {s : Finset A} (hs : ∑ a ∈ s, w a ≤ 1) {x : A → ℝ} (hx : ∀ a ∉ s, x a = 0) :
    exp (∑ a, w a * x a) ≤ 1 + ∑ a, w a * (exp (x a) - 1) := by
  rw [← sum_subset s.subset_univ (by simp +contextual [hx]), ← sum_subset s.subset_univ (by simp +contextual [hx])]
  --> ⊢ rexp (∑ x_1 ∈ s, w x_1 * x x_1) ≤ 1 + ∑ x_1 ∈ s, w x_1 * (rexp (x x_1) - 1)
  generalize e : ∑ a ∈ s, w a * x a = X
  --> X : ℝ;  e : ∑ a ∈ s, w a * x a = X  ⊢ rexp X ≤ 1 + ∑ x_1 ∈ s, w x_1 * (rexp (x x_1) - 1)
  have h (y) : exp X * (y - X + 1) ≤ exp y := by grw [add_one_le_exp, ← exp_add, add_sub_cancel]
  have h1 := sum_le_sum fun a (_ : a ∈ s) => mul_le_mul_of_nonneg_left (h (x a)) (hw a)
  --> h1 : ∑ i ∈ s, w i * (rexp X * (x i - X + 1)) ≤ ∑ i ∈ s, w i * rexp (x i)
  simp only [mul_left_comm (w _), mul_add, mul_sub, sum_add_distrib, sum_sub_distrib, ← mul_sum, ← sum_mul, e] at h1 ⊢
  --> h1 : rexp X * X - rexp X * ((∑ i ∈ s, w i) * X) + rexp X * ((∑ i ∈ s, w i) * 1) ≤ ∑ i ∈ s, w i * rexp (x i)
  --> ⊢ rexp X ≤ 1 + (∑ x_1 ∈ s, w x_1 * rexp (x x_1) - (∑ i ∈ s, w i) * 1)
  linarith [mul_nonneg (sub_nonneg.2 hs) (sub_nonneg.2 ((h 0).trans_eq exp_zero))]

theorem finner' (hw : ∀ a, 0 ≤ w a) (s : ι → Finset A) (hs : ∀ i, ∑ a ∈ s i, w a ≤ 1) (φ : A → (ι → Bool) → ℝ) (c : A → ℝ) (t : Finset ι)
    (hφ : ∀ a ω ω', (∀ i ∈ t, a ∈ s i → ω i = ω' i) → φ a ω = φ a ω') (h : ∀ a, Ex (fun ω => exp (φ a ω)) ≤ exp (c a)) :
    Ex (fun ω => exp (∑ a, w a * φ a ω)) ≤ exp (∑ a, w a * c a) := by
  induction t using Finset.induction generalizing φ with
  | empty =>
    --> hφ : ∀ (a : A) (ω ω' : ι → Bool), (∀ i ∈ ∅, a ∈ s i → ω i = ω' i) → φ a ω = φ a ω'
    exact Ex_le fun ω => exp_le_exp.2 <| sum_le_sum fun a _ => mul_le_mul_of_nonneg_left
      (exp_le_exp.1 ((le_Ex fun ω' => (congrArg exp (hφ a ω ω' nofun)).le).trans (h a))) (hw a)
  | insert i t _ ih =>
    --> i : ι;  a✝ : i ∉ t
    --> ih : ∀ (φ : A → (ι → Bool) → ℝ), (∀ (a : A) (ω ω' : ι → Bool), (∀ i ∈ t, a ∈ s i → ω i = ω' i) → φ a ω = φ a ω') → (∀ (a : A), (Ex fun ω => rexp (φ a ω)) ≤ rexp (c a)) → (Ex fun ω => rexp (∑ a, w a * φ a ω)) ≤ rexp (∑ a, w a * c a)
    --> hφ : ∀ (a : A) (ω ω' : ι → Bool), (∀ i_1 ∈ insert i t, a ∈ s i_1 → ω i_1 = ω' i_1) → φ a ω = φ a ω'
    obtain ⟨ψ, hψ⟩ : ∃ ψ : A → _ → ℝ, ∀ a ω, exp (ψ a ω) = ∑ b, prob b * exp (φ a (update ω i b)) :=
      ⟨_, fun a ω => exp_log (sum_pos (fun _ _ => mul_pos (prob_pos _) (exp_pos _)) univ_nonempty)⟩
    --> ψ : A → (ι → Bool) → ℝ
    --> hψ : ∀ (a : A) (ω : ι → Bool), rexp (ψ a ω) = ∑ b, prob b * rexp (φ a (update ω i b))
    refine le_trans ?_ (ih ψ (fun a ω ω' e => exp_injective ?_) fun a => ?_)
    --> ⊢ (Ex fun ω => rexp (∑ a, w a * φ a ω)) ≤ Ex fun ω => rexp (∑ a, w a * ψ a ω)
    · rw [Ex_update i]
      --> ⊢ (Ex fun ω => ∑ b, prob b * rexp (∑ a, w a * φ a (update ω i b))) ≤ Ex fun ω => rexp (∑ a, w a * ψ a ω)
      refine Ex_mono fun ω => ?_
      --> ω : ι → Bool  ⊢ ∑ b, prob b * rexp (∑ a, w a * φ a (update ω i b)) ≤ rexp (∑ a, w a * ψ a ω)
      have p1 : ∑ b, prob b = 1 := by norm_num [prob]
      have h1 (b) := jensen hw (hs i) (x := fun a => φ a (update ω i b) - ψ a ω) fun a ha => sub_eq_zero.2 <| exp_injective <| by
        --> b : Bool;  a : A;  ha : a ∉ s i  ⊢ rexp (φ a (update ω i b)) = rexp (ψ a ω)
        have this (b) := hφ a (update ω i b) ω fun _ _ k => update_of_ne (by rintro rfl; exact ha k) ..
        --> this : ∀ (b : Bool), φ a (update ω i b) = φ a ω
        simp only [hψ, this, ← sum_mul, p1, one_mul]
      --> h1 : ∀ (b : Bool), rexp (∑ a, w a * (φ a (update ω i b) - ψ a ω)) ≤ 1 + ∑ a, w a * (rexp (φ a (update ω i b) - ψ a ω) - 1)
      simp only [sum_sub_distrib, mul_sub _ (φ ..), exp_sub, div_le_iff₀ (exp_pos _)] at h1
      --> h1 : ∀ (b : Bool), rexp (∑ x, w x * φ x (update ω i b)) ≤ (1 + ∑ x, w x * (rexp (φ x (update ω i b)) / rexp (ψ x ω) - 1)) * rexp (∑ x, w x * ψ x ω)
      refine (sum_le_sum fun b _ => mul_le_mul_of_nonneg_left (h1 b) (prob_pos b).le).trans ?_
      --> ⊢ ∑ i_1, prob i_1 * ((1 + ∑ x, w x * (rexp (φ x (update ω i i_1)) / rexp (ψ x ω) - 1)) * rexp (∑ x, w x * ψ x ω)) ≤ rexp (∑ a, w a * ψ a ω)
      simp only [← mul_assoc _ _ (exp _), ← sum_mul, mul_add, sum_add_distrib, mul_sum]
      --> ⊢ ((∑ i, prob i) * 1 + ∑ x, ∑ i_1, prob x * (w i_1 * (rexp (φ i_1 (update ω i x)) / rexp (ψ i_1 ω) - 1))) * rexp (∑ x, w x * ψ x ω) ≤ rexp (∑ a, w a * ψ a ω)
      rw [sum_comm, sum_eq_zero (ι := A) fun a _ => ?_, p1]; /-> ⊢ (1 * 1 + 0) * rexp (∑ x, w x * ψ x ω) ≤ rexp (∑ a, w a * ψ a ω) -/ simp
      --> a : A;  x✝ : a ∈ univ  ⊢ ∑ x, prob x * (w a * (rexp (φ a (update ω i x)) / rexp (ψ a ω) - 1)) = 0
      simp only [mul_left_comm (prob _), ← mul_sum, mul_sub_one (prob _), sum_sub_distrib, mul_div, ← sum_div, ← hψ, p1]; /-> ⊢ w a * (rexp (ψ a ω) / rexp (ψ a ω) - 1) = 0 -/ simp
    --> a : A;  ω ω' : ι → Bool;  e : ∀ i ∈ t, a ∈ s i → ω i = ω' i  ⊢ rexp (ψ a ω) = rexp (ψ a ω')
    · simp only [hψ]; congr! 3; exact hφ _ _ _ (by clear * - e; /-> x✝ : Bool  ⊢ ∀ i_1 ∈ insert i t, a ∈ s i_1 → update ω i x✝ i_1 = update ω' i x✝ i_1 -/ grind)
    --> a : A  ⊢ (Ex fun ω => rexp (ψ a ω)) ≤ rexp (c a)
    · simpa only [hψ] using (Ex_update i _).ge.trans (h a)

theorem Ex_two (f : (ι → Bool) → (ι → Bool) → ℝ) : (Ex fun w : ι ⊕ ι → Bool => f (w ∘ .inl) (w ∘ .inr)) = Ex fun a => Ex fun b => f a b := Ex_elim _

theorem finner_pair {n w c : A → ℕ} (hw : ∀ a, 0 < w a) (e : ∀ a, Fin (n a) → ι) (he : ∀ a, Injective (e a))
    (hs : ∀ i, ∑ a with ∃ z, e a z = i, w a ≤ 60000) (φ : ∀ a, (Fin (n a) → Bool) → (Fin (n a) → Bool) → ℝ)
    (h : ∀ a, (Ex fun x => Ex fun y => exp (60000 * φ a x y / w a)) ≤ exp (c a * 1.2 / w a)) :
    (Ex fun x => Ex fun y => exp (∑ a, φ a (x <| e a ·) (y <| e a ·))) ≤ exp ((∑ a, c a : ℕ) / 50000) := by
  have k (a) : (w a : ℝ) ≠ 0 := mod_cast (hw a).ne'
  rw [← Ex_two, Nat.cast_sum, sum_div]
  --> ⊢ (Ex fun w => rexp (∑ a, φ a (fun x => (w ∘ Sum.inl) (e a x)) fun x => (w ∘ Sum.inr) (e a x))) ≤ rexp (∑ i, ↑(c i) / 50000)
  convert finner' (w := (w · / 60000)) (fun _ => by positivity) (fun i : ι ⊕ ι => {a | ∃ z, e a z = i.elim id id}) (fun i => ?_)
    (fun a x => 60000 * φ a ((x ∘ .inl) <| e a ·) ((x ∘ .inr) <| e a ·) / w a) (fun a => c a * 1.2 / w a) univ (fun a x y h => ?_) fun a => ?_ using 3
  --> x✝ : ι ⊕ ι → Bool
  --> ⊢ rexp (∑ a, φ a (fun x => (x✝ ∘ Sum.inl) (e a x)) fun x => (x✝ ∘ Sum.inr) (e a x)) = rexp (∑ a, ↑(w a) / 60000 * ((60000 * φ a (fun x => (x✝ ∘ Sum.inl) (e a x)) fun x => (x✝ ∘ Sum.inr) (e a x)) / ↑(w a)))
  · congr! 1; /-> ⊢ (∑ a, φ a (fun x => (x✝ ∘ Sum.inl) (e a x)) fun x => (x✝ ∘ Sum.inr) (e a x)) = ∑ a, ↑(w a) / 60000 * ((60000 * φ a (fun x => (x✝ ∘ Sum.inl) (e a x)) fun x => (x✝ ∘ Sum.inr) (e a x)) / ↑(w a)) -/ field_simp [k]
  --> x✝ : A;  a✝ : x✝ ∈ univ  ⊢ ↑(c x✝) / 50000 = ↑(w x✝) / 60000 * (↑(c x✝) * 1.2 / ↑(w x✝))
  · field_simp [k]; /-> ⊢ ↑(c x✝) * 60000 = ↑(c x✝) * 50000 * 1.2 -/ ring
  --> i : ι ⊕ ι  ⊢ ∑ a with ∃ z, e a z = Sum.elim id id i, ↑(w a) / 60000 ≤ 1
  · rw [← sum_div, div_le_one (by positivity)]; /-> ⊢ ∑ i with ∃ z, e i z = Sum.elim id id i, ↑(w i) ≤ 60000 -/ exact mod_cast hs _
  --> a : A;  x y : ι ⊕ ι → Bool;  h : ∀ i ∈ univ, a ∈ {a | ∃ z, e a z = Sum.elim id id i} → x i = y i
  --> ⊢ (60000 * φ a (fun x_1 => (x ∘ Sum.inl) (e a x_1)) fun x_1 => (x ∘ Sum.inr) (e a x_1)) / ↑(w a) = (60000 * φ a (fun x => (y ∘ Sum.inl) (e a x)) fun x => (y ∘ Sum.inr) (e a x)) / ↑(w a)
  · congr 3 <;> exact funext fun _ => h _ (mem_univ _) ((mem_filter_univ _).2 ⟨_, rfl⟩)
  --> a : A
  --> ⊢ (Ex fun ω => rexp ((60000 * φ a (fun x => (ω ∘ Sum.inl) (e a x)) fun x => (ω ∘ Sum.inr) (e a x)) / ↑(w a))) ≤ rexp (↑(c a) * 1.2 / ↑(w a))
  · refine le_trans (le_of_eq ?_) (h a)
    --> ⊢ … = Ex fun x => Ex fun y => rexp (60000 * φ a x y / ↑(w a))
    simp only [← Ex_comp (he a)]; /-> ⊢ … = Ex fun ω => Ex fun ω_1 => rexp ((60000 * φ a (fun k => ω (e a k)) fun k => ω_1 (e a k)) / ↑(w a)) -/ exact Ex_elim _

variable {n : ℕ}

noncomputable def first (a : Fin n → Bool) : ℕ := sInf {j | ∀ h, a ⟨j, h⟩ = false}
def force (j : ℕ) (a : Fin n → Bool) (k : Fin n) : Bool := k < j ∨ j < k ∧ a k

theorem first_le (a : Fin n → Bool) : first a ≤ n := Nat.sInf_le (by simp)
theorem first_trap (a : Fin n → Bool) : ∀ h, a ⟨first a, h⟩ = false := Nat.sInf_mem (s := {j | ∀ h, a ⟨j, h⟩ = false}) ⟨n, by simp⟩
theorem first_open (a : Fin n → Bool) (k : Fin n) (h : k < first a) : a k := by simpa using Nat.notMem_of_lt_sInf h
theorem first_force (a : Fin n → Bool) {j} (h : j ≤ n) : first (force j a) = j :=
  le_antisymm (Nat.sInf_le (by simp [force])) (not_lt.1 fun k => by simpa [force, k] using first_trap _ (k.trans_le h))

theorem Ex_force (f : (Fin n → Bool) → ℝ) : Ex f = ∑ j ∈ range (n + 1), 0.75 ^ j * (if j = n then 1 else 0.25) * Ex fun a => f (force j a) := by
  have (m : ℕ) (h : m ≤ n) : Ex f = ∑ j ∈ range m, 0.75 ^ j * (if j = n then 1 else 0.25) * Ex (f <| force j ·) +
      0.75 ^ m * Ex fun a => f fun k => k < m ∨ a k := by
    induction m with
    --> h : 0 ≤ n
    --> ⊢ Ex f = (∑ j ∈ range 0, …) + 0.75 ^ 0 * Ex fun a => f fun k => decide (↑k < 0 ∨ a k = true)
    | zero => simp
    | succ m ih =>
      --> ih : m ≤ n → Ex f = (∑ j ∈ range m, (0.75 ^ j * if j = n then 1 else 0.25) * Ex fun x => f (force j x)) + 0.75 ^ m * Ex fun a => f fun k => decide (↑k < m ∨ a k = true)
      --> h : m + 1 ≤ n
      --> ⊢ Ex f = (∑ j ∈ range (m + 1), …) + 0.75 ^ (m + 1) * Ex fun a => f fun k => decide (↑k < m + 1 ∨ a k = true)
      rw [ih (by omega), sum_range_succ, if_neg (by omega), add_assoc, pow_succ, mul_assoc, mul_assoc, ← mul_add, Ex_update ⟨m, h⟩,
        ← Ex_const_mul _ 0.25, ← Ex_const_mul _ 0.75, ← Ex_add]
      --> ⊢ ((∑ j ∈ range m, …) + 0.75 ^ m * Ex fun ω => ∑ b, prob b * f fun k => decide (↑k < m ∨ update ω ⟨m, h⟩ b k = true)) = (∑ x ∈ range m, (0.75 ^ x * if x = n then 1 else 0.25) * Ex fun x_1 => f (force x x_1)) + 0.75 ^ m * Ex fun ω => 0.25 * f (force m ω) + 0.75 * f fun k => decide (↑k < m + 1 ∨ ω k = true)
      congr! 4 with a
      --> a : Fin n → Bool
      --> ⊢ (∑ b, prob b * f fun k => decide (↑k < m ∨ update a ⟨m, h⟩ b k = true)) = 0.25 * f (force m a) + 0.75 * f fun k => decide (↑k < m + 1 ∨ a k = true)
      rw [Fintype.sum_bool, add_comm]
      --> ⊢ ((prob false * f fun k => decide (↑k < m ∨ update a ⟨m, h⟩ false k = true)) + prob true * f fun k => decide (↑k < m ∨ update a ⟨m, h⟩ true k = true)) = …
      congr 2
      --> ⊢ prob false = 0.25
      all_goals first | (norm_num [prob]; done) | (congr 1; ext k; simp only [update_apply, Fin.ext_iff, force]; clear ih; grind)
  rw [this n le_rfl, sum_range_succ]; unfold force; /-> ⊢ ((∑ j ∈ range n, … * Ex fun x => f fun k => decide (↑k < j ∨ j < ↑k ∧ x k = true)) + 0.75 ^ n * Ex fun a => f fun k => decide (↑k < n ∨ a k = true)) = (∑ x ∈ range n, (0.75 ^ x * if x = n then 1 else 0.25) * Ex fun a => f fun k => decide (↑k < x ∨ x < ↑k ∧ a k = true)) + (0.75 ^ n * if n = n then 1 else 0.25) * Ex fun a => f fun k => decide (↑k < n ∨ n < ↑k ∧ a k = true) -/ simp

theorem expect_open (f : (ι → Bool) → ℝ) : 𝔼 w : ι → Fin 1024, f (fun i => 256 ≤ (w i).1) = Ex f := by
  have this (b) : prob b = (∑ a : Fin 1024, if decide (256 ≤ a.1) = b then 1 else 0) / 1024 := by
    rw [Fin.sum_univ_add (a := 256) (b := 768)]
    --> ⊢ prob b = ((∑ i, if decide (256 ≤ ↑(Fin.castAdd 768 i)) = b then 1 else 0) + ∑ i, if decide (256 ≤ ↑(Fin.natAdd 256 i)) = b then 1 else 0) / 1024
    simp only [Fin.val_castAdd, Fin.val_natAdd, Nat.le_add_right, (Fin.is_lt _).not_ge, Fin.sum_const]
    --> ⊢ prob b = ((256 • if decide False = b then 1 else 0) + 768 • if decide True = b then 1 else 0) / 1024
    cases b <;> norm_num [prob]
  simp only [expect_eq_sum_div_card, Ex, wt, this, prod_div_distrib, Fintype.prod_sum, Fintype.prod_boole, ← funext_iff, div_mul_eq_mul_div, ← sum_div, sum_mul]
  --> ⊢ (∑ w, f fun i => decide (256 ≤ ↑(w i))) / ↑(#univ) = (∑ i, ∑ i_1, (if (fun x => decide (256 ≤ ↑(i_1 x))) = i then 1 else 0) * f i) / ∏ x, 1024
  rw [sum_comm]; /-> ⊢ … = (∑ y, ∑ x, (if (fun x => decide (256 ≤ ↑(y x))) = x then 1 else 0) * f x) / ∏ x, 1024 -/ simp

def sample (J : ℕ → ℕ) (w : Fin (n + 1) → Fin 1024) : Fin n → Bool := force (J (w 0)) fun k => 256 ≤ (w k.succ).1

theorem expect_sample {J C : ℕ → ℕ} {W : ℕ → ℝ} (hJ : ∀ s < 1024, J s ≤ n) (hC : ∀ j ≤ n, 0 < C j ∧ C j = ∑ s ∈ range 1024, if J s = j then 1 else 0)
    (hW : ∀ j, W j = 0.75 ^ j * (if j = n then 1 else 0.25) * 1024 / C j) (f : (Fin n → Bool) → ℝ) :
    𝔼 w : _ → Fin 1024, W (J (w 0)) * f (sample J w) = Ex f := by
  rw [← Fintype.expect_equiv (Fin.consEquiv _) (fun x => W (J x.1) * f (force (J x.1) fun k => 256 ≤ (x.2 k).1)) _ fun _ => rfl, ← univ_product_univ, expect_product]
  --> ⊢ 𝔼 i, 𝔼 j, W (J ↑(i, j).1) * f (force (J ↑(i, j).1) fun k => decide (256 ≤ ↑((i, j).2 k))) = Ex f
  simp only [← mul_expect, fun j => expect_open (f <| force j ·)]
  --> ⊢ (𝔼 i, W (J ↑i) * Ex fun x => f (force (J ↑i) x)) = Ex f
  rw [Ex_force f, expect_eq_sum_div_card, ← sum_range fun s => W (J s) * Ex (f <| force (J s) ·),
    ← sum_fiberwise_of_maps_to' (fun s h => mem_range_succ_iff.2 (hJ s (mem_range.1 h))) fun j => W j * Ex (f <| force j ·), sum_div]
  --> ⊢ ∑ i ∈ range n.succ, (∑ i_1 ∈ range 1024 with J i_1 = i, W i * Ex fun x => f (force i x)) / ↑(#univ) = ∑ j ∈ range (n + 1), (0.75 ^ j * if j = n then 1 else 0.25) * Ex fun a => f (force j a)
  refine sum_congr rfl fun j hj => ?_
  --> j : ℕ;  hj : j ∈ range (n + 1)
  --> ⊢ (∑ i ∈ range 1024 with J i = j, W j * Ex fun x => f (force j x)) / ↑(#univ) = …
  obtain ⟨h0, h1⟩ := hC j (mem_range_succ_iff.1 hj)
  --> h0 : 0 < C j;  h1 : C j = ∑ s ∈ range 1024, if J s = j then 1 else 0
  rw [sum_const, card_filter, ← h1, hW, card_fin, nsmul_eq_mul]; push_cast; /-> ⊢ ↑(C j) * (… * 1024 / ↑(C j) * Ex fun x => f (force j x)) / 1024 = (0.75 ^ j * if j = n then 1 else 0.25) * Ex fun x => f (force j x) -/ field_simp

theorem expect_le {c μ : ℝ} {N} (G : (Fin n → Fin 1024) → (Fin n → Fin 1024) → ℝ) (hc : 0 < c) (hμ : 0 < μ) (h : ∀ a b, c * G a b ≤ 1) {f : _ → ℝ}
    (hp : MC.Likely fun d => 1000000000 ≤ ∏ i ∈ range N, (1 + -c * (f (Chance.part d i) - μ)))
    (e : ∀ d, f d = G (MC.digit _ d <| 2 * ·) (MC.digit _ d <| 2 * · + 1)) : 𝔼 a, 𝔼 b, G a b ≤ μ := by
  let j : Fin n ⊕ Fin n → ℕ := Sum.elim (2 * ·) (2 * · + 1)
  let H (w : Fin n ⊕ Fin n → Fin 1024) := G (w ∘ .inl) (w ∘ .inr)
  obtain rfl : f = fun d => H (MC.digit _ d <| j ·) := funext e
  --> hp : MC.Likely fun d => 1000000000 ≤ ∏ i ∈ range N, (1 + -c * ((fun d => H fun x => MC.digit 1024 d (j x)) (Chance.part d i) - μ))
  --> e : ∀ (d : Chance.Draw), (fun d => H fun x => MC.digit 1024 d (j x)) d = …
  have := MC.bet_mean (MC.integrable_digits _ H) (fun d => by linarith [mul_pos hc hμ, show c * H (MC.digit _ d <| j ·) ≤ 1 from h ..]) hp
  --> this : 0 < -c * (∫ (d : Chance.Draw), H fun i => MC.digit 1024 d (j i) ∂Chance.law - μ)
  rw [MC.integral_digits _ (by rintro (_ | _) (_ | _) <;> simp [j] <;> omega)] at this
  --> this : 0 < -c * ((∑ w, H w) / ↑1024 ^ Fintype.card (Fin n ⊕ Fin n) - μ)
  refine le_trans (le_of_eq ?_) (sub_neg.1 (neg_of_mul_pos_right this (by linarith))).le
  --> ⊢ 𝔼 a, 𝔼 b, G a b = (∑ w, H w) / ↑1024 ^ Fintype.card (Fin n ⊕ Fin n)
  rw [← expect_product', univ_product_univ, ← Fintype.expect_equiv (.sumArrowEquivProdArrow ..) H _ fun _ => rfl, expect_eq_sum_div_card]; /-> ⊢ (∑ i, H i) / ↑(#univ) = (∑ w, H w) / ↑1024 ^ Fintype.card (Fin n ⊕ Fin n) -/ simp

end Ap.Sf
end

section -- Sf.Phi
/-! `phi t` bounds the term of a port by a function of its window, and the test `t` bounds the exponential moment of `phi t`. -/
namespace Ap.Sf
noncomputable section
open Trap Finset Numerics

structure Hyp : Prop where
  par : Par.Facts
  half : Sf.Half.Facts
  mc : Sf.Mc.Facts
  chance : MC.Likely Sf.Mc.Passes

abbrev Pat (t : ℕ) := Fin (aps_n t) → Bool

variable {ι : Type} [Fintype ι] [DecidableEq ι] {t c : ℕ} {w v : ℕ → ℕ} {dom op op' : Rc.Pt → Bool} {has : ι → Rc.Pt → Bool} {g g' : ι → Rc.Pt → ℝ} {i : ι}
  {τ : ℝ} {d : ι → ℝ}

def mask (a : Pat t) : ℕ := ∑ k : Fin _, aps_two k * if a k then 1 else 0
def pat (t : ℕ) (op : Rc.Pt → Bool) : Pat t := (op <| cell t ·)
def phi (t : ℕ) (a b : Pat t) : ℝ := min (aps_stat t (mask a) (mask b) + aps_tilt t (mask a) (mask b)) (aps_cap t (first a) + aps_cap t (first b))
def Blocks (a : Pat t) (w v : ℕ → ℕ) : Prop := (∀ k, w k = 0 → ∃ h, ¬a ⟨k, h⟩ ∧ v k = 0) ∧ ∀ k, aps_n t ≤ k → v k = 0
/-- A bound on the probability of leaving the window, in units of `4e-8`. -/
def esc (a : Pat t) : ℕ := sInf {x | ∃ w v, Blocks a w v ∧ err t w v = x}
def code (dom op op' : Rc.Pt → Bool) (z : Rc.Pt) : ℕ := if dom z then (op z).toNat + (op' z).toNat else 3
def flow (m : ℕ) (c : ℤ → ℕ) : ℝ := ∑ d ∈ range (m % 7), aps_flow m (c 0) (c 1) (c d) (c (d + 1))
def tilt (m : ℕ) (c : ℤ → ℕ) : ℝ := flow m c + flow m (c <| - ·)
def damp (d s : ι → ℝ) (l : ι) : ℝ := s l * (d l * 2e-10)
def View (t : ℕ) (has : ι → Rc.Pt → Bool) (op : Rc.Pt → Bool) (g : ι → Rc.Pt → ℝ) : Prop :=
  ∃ dom has', Net dom op has' g ∧ Fit t dom ∧ (∀ z, op z → dom z) ∧ ∀ l, ∀ k < aps_n t, has' l (cell t k) = has l (cell t k)
def Mode (c : ℕ) (τ : ℝ) (d : ι → ℝ) : Prop := 0 < τ ∧ τ ≤ aps_mode c 1 ∧ ∀ l, 1 / ap_theta ^ 2 ≤ d l ∧ d l ≤ aps_mode c 0

theorem bit_mask (a : Pat t) {k} (h : k < aps_n t) : aps_bit (mask a) k = (a ⟨k, h⟩).toNat := by
  have := congr($(finFunctionFinEquiv.symm_apply_apply fun k => (⟨(a k).toNat, Bool.toNat_lt _⟩ : Fin 2)) ⟨k, h⟩ |>.1)
  --> this : ↑(finFunctionFinEquiv.symm (finFunctionFinEquiv fun k => ⟨(a k).toNat, ⋯⟩) ⟨k, h⟩) = ↑((fun k => ⟨(a k).toNat, ⋯⟩) ⟨k, h⟩)
  rw [finFunctionFinEquiv_symm_apply_val, finFunctionFinEquiv_apply] at this
  --> this : (∑ i, ↑⟨(a i).toNat, ⋯⟩ * 2 ^ ↑i) / 2 ^ ↑⟨k, h⟩ % 2 = ↑((fun k => ⟨(a k).toNat, ⋯⟩) ⟨k, h⟩)
  simpa [aps_bit, mask, aps_two, Bool.toNat, Bool.cond_eq_ite] using this

theorem Fit.guess (h : Fit t dom) (m : ∀ z, op z → dom z) (b : Blocks (pat t op) w v) : Guess t w v dom op := ⟨h, m, (b.1 · · |>.snd), b.2⟩

theorem Fit.le_esc (h : Fit t dom) (m : ∀ z, op z → dom z) {f : Rc.Pt → ℝ} (f0 : ∀ z, 0 ≤ f z) (f1 : ∀ z, f z ≤ 1) (hf : ∀ z, ¬op z → f z = 0)
    (hl : ∀ k < aps_n t, Lap dom f (cell t k) ≤ 0) : 25000000 * f 0 ≤ esc (pat t op) := by
  obtain ⟨w, v, b, e⟩ : esc (pat t op) ∈ setOf _ := Nat.sInf_mem ⟨_, 1, 0, ⟨nofun, fun _ _ => rfl⟩, rfl⟩
  --> w v : ℕ → ℕ;  b : Blocks (pat t op) w v;  e : err t w v = esc (pat t op)
  have := le_of_abs_le ((h.guess m b).dual f0 hf)
  --> this : 25000000 * f 0 - 50 * ∑ k ∈ range (aps_n t), ↑(v k) * Lap dom f (cell t k) ≤ ∑ k ∈ range (aps_N t), ↑(res t w v k) * f (cell t k)
  grw [f1 (cell ..), sum_nonpos fun k a => mul_nonpos_of_nonneg_of_nonpos (v k).cast_nonneg (hl k (mem_range.1 a))] at this
  --> this : 25000000 * f 0 - 50 * 0 ≤ ∑ k ∈ range (aps_N t), ↑(res t w v k) * 1
  simpa [← e, err] using this

variable (H : Hyp)
include H

theorem Hyp.one_lt : 1 < ap_theta := by linarith [H.par.1.2.2.1]
theorem Hyp.neZero : NeZero ap_L := ⟨Nat.ne_zero_of_lt H.par.1.1⟩
theorem Hyp.good (ht : t < aps_T) : Good t ∧ aps_par 0 t < 21 ∧ aps_par 1 t < 8 ∧ 0 < aps_par 3 t :=
  have ⟨a, b, c, d, e, f, g, h, i, j, _⟩ := H.mc.1 t ht; ⟨⟨a, b, c, d, e, f, g⟩, h, i, j⟩

theorem Mode.abs_le (M : Mode c τ d) (s l) : |damp d s l| ≤ |s l| * (aps_mode c 0 * 2e-10) := by
  have : 0 ≤ d l := (M.2.2 l).1.trans' (by positivity)
  grw [damp, abs_mul, abs_of_nonneg (a := _ * _) (by positivity), (M.2.2 l).2]

theorem term_le_stat (ht : t < aps_T) (h : Fit t dom) (M : Mode (aps_par 1 t) τ d) (hi : has i 0) (op : ℕ → _) (g : ℕ → _) (a : ℕ → Pat t) {p q}
    (K : ∀ x, View t has (op x) (g x) ∧ (if x = 0 then p else q) = mask (a x) ∧ (∀ k, pat t (op x) k → a x k) ∧
      (a x ⟨0, h.n0⟩ → op x 0) ∧ (a 0 ≠ a 1 → a x = pat t (op x))) :
    term τ (damp d (row (g 0) i)) (damp d (row (g 1) i)) + aps_mode (aps_par 1 t) 2 * (esc (pat t (op 0)) + esc (pat t (op 1))) ≤ aps_stat t p q := by
  choose K e le z ex using K
  --> K : ∀ (x : ℕ), View t has (op x) (g x);  e : ∀ (x : ℕ), (if x = 0 then p else q) = mask (a x)
  --> le : ∀ (x : ℕ) (k : Fin (aps_n t)), pat t (op x) k = true → a x k = true
  --> z : ∀ (x : ℕ), a x ⟨0, ⋯⟩ = true → op x 0 = true;  ex : ∀ (x : ℕ), a 0 ≠ a 1 → a x = pat t (op x)
  choose _ _ G f m hh using K
  --> has'✝ : ℕ → ι → Rc.Pt → Bool;  G : ∀ (x : ℕ), Net (dom✝ x) (op x) (has'✝ x) (g x)
  --> f : ∀ (x : ℕ), Fit t (dom✝ x);  m : ∀ (x : ℕ) (z : Rc.Pt), op x z = true → dom✝ x z = true
  --> hh : ∀ (x : ℕ) (l : ι), ∀ k < aps_n t, has'✝ x l (cell t k) = has l (cell t k)
  obtain ⟨m0, -, m1, m2, m3⟩ := H.mc.2.1 _ (H.good ht).2.2.1
  --> m0 : 1 / ap_theta ^ 2 ≤ aps_mode (aps_par 1 t) 0;  m1 : aps_mode (aps_par 1 t) 1 < 1
  --> m2 : 0 ≤ aps_mode (aps_par 1 t) 2
  --> m3 : aps_mode (aps_par 1 t) 0 ^ 2 * 4e-20 ≤ aps_mode (aps_par 1 t) 3
  replace m0 := m0.trans' (by positivity : (0 : ℝ) ≤ _)
  --> m0 : 0 ≤ aps_mode (aps_par 1 t) 0
  rw [← h.cell_zero] at hi
  --> hi : has i (cell t 0) = true
  replace hi (x) := (hh x i 0 h.n0).trans hi
  --> hi : ∀ (x : ℕ), has'✝ x i (cell t 0) = true
  unfold aps_stat; extract_lets n N c w _ _ _ v r E A D X o
  --> n N c : ℕ;  w : ℕ → ℕ → ℕ;  traps✝ ds✝ : ℕ → ℕ;  v r E A : ℕ → ℕ → ℕ;  D : ℕ → ℕ → ℝ;  X : ℕ → ℝ
  --> o : ℕ
  --> ⊢ … ≤ aps_mode c 3 * (X 0 + X 1) + aps_mode c 2 * ↑(E 0 1 + E 1 1) + 2 * if w 0 0 = o then aps_mode c 3 * D 0 1 else aps_low * (↑(A o 0 + 1100000000) - ↑(19032 * v o 0)) * 2e-10
  have ew (x k) (hk : k < n) : w x k = (a x ⟨k, hk⟩).toNat := by simp only [w, if_pos hk, e, bit_mask _ hk]
  have B (x) : Blocks (pat t (op x)) (w x) (v x) := ⟨fun k b =>
    have hk : k < n := by_contra fun c => one_ne_zero ((if_neg c).symm.trans b)
    ⟨hk, fun c => by simp [ew x k hk, le _ _ c] at b, by simp only [v, b, zero_mul, ite_self]⟩, fun k b => if_neg b.not_gt⟩
  have U (x) := (f x).guess (m x) (B x)
  --> U : ∀ (x : ℕ), Guess t (w x) (v x) (dom✝ x) (op x)
  replace z (x) (b : w x 0 ≠ 0) : op x 0 := z x (by simpa [ew x 0 h.n0] using b)
  have k1 (x y) : damp d (row (g x) i) ⬝ᵥ damp d (row (g y) i) ≤ aps_mode c 3 * D x y := by
    refine (sum_le_sum fun l _ => (le_abs_self _).trans_eq (abs_mul ..)).trans ?_
    --> ⊢ ∑ i_1, |damp d (row (g x) i) i_1| * |damp d (row (g y) i) i_1| ≤ aps_mode c 3 * D x y
    grw [M.abs_le H, M.abs_le H (row (g y) i), ← m3, ← show _ ≤ D x y from (G x).dot_le (U x) (G y) (U y) (hi x) (z x) (z y) fun l k a => (hh y l k a).trans (hh x l k a).symm, mul_sum]
    --> ⊢ ∑ i_1, |row (g x) i i_1| * (aps_mode (aps_par 1 t) 0 * 2e-10) * (|row (g y) i i_1| * (aps_mode (aps_par 1 t) 0 * 2e-10)) ≤ ∑ i_1, aps_mode (aps_par 1 t) 0 ^ 2 * 4e-20 * (|row (g x) i i_1| * |row (g y) i i_1|)
    exact sum_le_sum fun _ _ => le_of_eq (by ring)
  have k2 (x) : exc τ (damp d (row (g x) i)) ≤ aps_mode c 3 * X x := by
    refine (exc_le M.1 M.2.1 m1 (k1 x x) ?_).trans_eq (mul_assoc ..)
    --> ⊢ l1 (damp d (row (g x) i)) ≤ aps_mode c 0 * (↑(min 999 (max 220 ((9516 * ∑ k ∈ range n, aps_legs t k * v x k + E x 1 * 244) / 5000000 - 220)) + 1) / 1000)
    grw [l1, M.abs_le H, ← sum_mul, ← l1, (G x).l1_le (U x) (hi x) (z x)]
    --> ⊢ 5e6 * (↑(min 999 (max 220 (mass t (w x) (v x) / 5000000 - 220))) + 1) * (aps_mode (aps_par 1 t) 0 * 2e-10) ≤ …
    exact (show ∀ (a : ℕ) (b : ℝ), 5e6 * (a + 1) * (b * 2e-10) = b * ((a + 1 : ℕ) / 1000) by intros; push_cast; ring) _ _ |>.le
  have k3 (x) : esc (pat t (op x)) ≤ E x 1 := Nat.sInf_le ⟨_, _, B x, rfl⟩
  have k4 {x y} (hx : w x 0 = 0) (hy : w y 0 ≠ 0) :
      damp d (row (g x) i) ⬝ᵥ damp d (row (g y) i) ≤ aps_low * ((A y 0 + 1100000000 : ℕ) - (19032 * v y 0 : ℕ)) * 2e-10 := by
    have b : a 0 ≠ a 1 := fun b => by
      --> b : a 0 = a 1  ⊢ False
      have (x : ℕ) : w x 0 = w 0 0 := by rcases x with _ | _; rfl; /-> hx : w x 0 = 0  ⊢ w (n✝ + 1) 0 = w 0 0 -/ exact (ew 1 0 h.n0).trans (b ▸ (ew ..).symm)
      exact hy (by rw [this, ← this x, hx])
    have c : _ - (A y 0 + _ : ℝ) ≤ _ := (G y).le_row (U y) (hi y) hy fun k c => ite_eq_right_iff.2 fun hk => by simp [ew y k hk, ex y b, pat, c]
    --> k1 : ∀ (x y : ℕ), damp d (row (g x) i) ⬝ᵥ damp d (row (g y) i) ≤ aps_mode c✝ 3 * D x y
    --> k2 : ∀ (x : ℕ), exc τ (damp d (row (g x) i)) ≤ aps_mode c✝ 3 * X x
    --> c : 19032 * ↑(v y 0) - (↑(A y 0) + 1100000000) ≤ row (g y) i i
    have := (G y).row_nonneg (U y) (hi y) (z y hy) i
    --> this : 0 ≤ row (g y) i i
    calc _ = -0.22 * 2e-10 * (row (g y) i i * d i ^ 2) := by simp [dotProduct, damp, (G x).row_trap (U x) (hi x) hx]; /-> ⊢ 1100000000 * (d i * 2e-10) * (row (g y) i i * (d i * 2e-10)) = 0.22 * 2e-10 * (row (g y) i i * d i ^ 2) -/ ring
      _ ≤ _ := by
        grw [neg_mul, neg_mul, ← (M.2.2 i).1, ← c, aps_low]; apply le_of_eq; push_cast; /-> ⊢ -(0.22 * 2e-10 * ((19032 * ↑(v y 0) - (↑(A y 0) + 1100000000)) * (1 / ap_theta ^ 2) ^ 2)) = 0.22 / ap_theta ^ 4 * (↑(A y 0) + 1100000000 - 19032 * ↑(v y 0)) * 2e-10 -/ ring
  grw [term, k2, k2, k3, k3, ← mul_add, Nat.cast_add, add_rotate]
  --> ⊢ aps_mode c 3 * (X 0 + X 1) + aps_mode (aps_par 1 t) 2 * (↑(E 0 1) + ↑(E 1 1)) + 2 * damp d (row (g 0) i) ⬝ᵥ damp d (row (g 1) i) ≤ aps_mode c 3 * (X 0 + X 1) + aps_mode c 2 * (↑(E 0 1) + ↑(E 1 1)) + …
  gcongr _ + 2 * ?_; split; /-> h✝ : w 0 0 = o  ⊢ damp d (row (g 0) i) ⬝ᵥ damp d (row (g 1) i) ≤ aps_mode c 3 * D 0 1 -/ exact k1 ..
  --> h✝ : ¬w 0 0 = o
  --> ⊢ damp d (row (g 0) i) ⬝ᵥ damp d (row (g 1) i) ≤ aps_low * (↑(A o 0 + 1100000000) - ↑(19032 * v o 0)) * 2e-10
  obtain b | b : o = 0 ∨ o = 1 := Nat.le_one_iff_eq_zero_or_eq_one.1 ((ew 1 0 h.n0).trans_le (Bool.toNat_le _))
  · rw [dotProduct_comm, b]; /-> ⊢ damp d (row (g 1) i) ⬝ᵥ damp d (row (g 0) i) ≤ aps_low * (↑(A 0 0 + 1100000000) - ↑(19032 * v 0 0)) * 2e-10 -/ exact k4 b (by omega)
  · have := (ew 0 0 h.n0).trans_le (Bool.toNat_le _)
    --> this : w 0 0 ≤ 1
    rw [b]; /-> ⊢ damp d (row (g 0) i) ⬝ᵥ damp d (row (g 1) i) ≤ aps_low * (↑(A 1 0 + 1100000000) - ↑(19032 * v 1 0)) * 2e-10 -/ exact k4 (by omega) (by omega)

variable (ht : t < aps_T)
include ht

theorem term_le_cap (h : Fit t dom) (M : Mode (aps_par 1 t) τ d) (hi : has i 0) (G : View t has op g) :
    term τ (damp d (row g i)) (damp d (row g i)) / 2 + aps_mode (aps_par 1 t) 2 * esc (pat t op) + aps_th (aps_par 0 t) 3 (op 0).toNat ≤
      aps_cap t (first (pat t op)) := by
  have a (k) (b : pat t op k) : k ≠ first (pat t op) := fun c => by have := first_trap (pat t op); rw [← c] at this; /-> k : Fin (aps_n t);  b : pat t op k = true;  c : ↑k = first (pat t op);  this : ∀ (h : ↑k < aps_n t), pat t op ⟨↑k, h⟩ = false  ⊢ False -/ cases b.symm.trans (this k.2)
  have b : op 0 ↔ 0 ≠ first (pat t op) := h.cell_zero ▸ ⟨a ⟨0, h.n0⟩, fun c => first_open _ ⟨0, h.n0⟩ (Nat.pos_of_ne_zero c.symm)⟩
  simp only [aps_cap, if_neg (first_le _).not_gt]
  --> ⊢ … ≤ aps_stat t (∑ k ∈ range (aps_n t), aps_two k * if k = first (pat t op) then 0 else 1) (∑ k ∈ range (aps_n t), aps_two k * if k = first (pat t op) then 0 else 1) / 2 + aps_th (aps_par 0 t) 3 (min (first (pat t op)) 1)
  grw [← term_le_stat H ht h M hi (fun _ => op) (fun _ => g) (fun _ k => k ≠ first (pat t op)) fun _ =>
    ⟨G, by simp [mask, sum_range], by simpa using a, by simp [b], by simp⟩,
    show min (first (pat t op)) 1 = (op 0).toNat by simp only [Bool.toNat, Bool.cond_eq_ite, b]; /-> ⊢ min (first (pat t op)) 1 = if 0 ≠ first (pat t op) then 1 else 0 -/ split <;> omega]
  --> ⊢ … ≤ (term τ (damp d (row g i)) (damp d (row g i)) + aps_mode (aps_par 1 t) 2 * (↑(esc (pat t op)) + ↑(esc (pat t op)))) / 2 + aps_th (aps_par 0 t) 3 (op 0).toNat
  linarith

omit H ht in theorem Fit.tilt_eq (h : Fit t dom) : aps_tilt t (mask (pat t op)) (mask (pat t op')) = tilt (aps_par 0 t) (code dom op op' ⟨0, ·⟩) := by
  unfold aps_tilt; extract_lets m c
  --> m : ℕ;  c : ℕ → ℕ
  --> ⊢ ∑ d ∈ range (m % 7), (aps_flow m (c 8) (c 9) (c (8 + d)) (c (9 + d)) + aps_flow m (c 8) (c 7) (c (8 - d)) (c (7 - d))) = …
  have e {x : ℕ} {y : ℤ} (k : x = y + 8 ∧ y.natAbs ≤ m % 7) : c x = code dom op op' (0, y) := by
    rw [show (0, y) = pt (16 + x) by rw [pt, Prod.mk.injEq]; /-> ⊢ 0 = ↑(16 + x) / 16 - 1 ∧ y = ↑(16 + x) % 16 - 8 -/ omega]
    --> ⊢ c x = code dom op op' (pt (16 + x))
    obtain a | a := (h.side x (by omega)).resolve_left (by omega)
    --> a : aps_idx t (16 + x) < aps_n t
    · have b := a.trans_le h.le
      --> b : aps_idx t (16 + x) < aps_N t
      rw [← (h.idx _ (by omega)).resolve_left b.not_ge, ← cell, code, if_pos (h.inside b)]
      --> ⊢ c x = (op (cell t (aps_idx t (16 + x)))).toNat + (op' (cell t (aps_idx t (16 + x)))).toNat
      exact (if_pos a).trans (by rw [bit_mask _ a, bit_mask _ a]; /-> ⊢ (pat t op ⟨aps_idx t (16 + x), a⟩).toNat + (pat t op' ⟨aps_idx t (16 + x), a⟩).toNat = … -/ rfl)
    --> a : aps_idx t (16 + x) = aps_N t
    · have := h.fit (16 + x) (by omega)
      --> this : if dom (pt (16 + x)) = true then aps_idx t (16 + x) ≠ aps_N t else aps_N t ≤ aps_idx t (16 + x)
      simp [a] at this; /-> this : dom (pt (16 + x)) = false -/ simp [c, a, code, this, h.le.not_gt]
  rw [tilt, flow, flow, ← sum_add_distrib]
  --> ⊢ … = ∑ x ∈ range (aps_par 0 t % 7), (aps_flow (aps_par 0 t) (code dom op op' (0, 0)) (code dom op op' (0, 1)) (code dom op op' (0, ↑x)) (code dom op op' (0, ↑x + 1)) + aps_flow (aps_par 0 t) (code dom op op' (0, -0)) (code dom op op' (0, -1)) (code dom op op' (0, -↑x)) (code dom op op' (0, -(↑x + 1))))
  refine sum_congr rfl fun d hd => ?_
  --> d : ℕ;  hd : d ∈ range (aps_par 0 t % 7)
  --> ⊢ … + … = aps_flow (aps_par 0 t) (code dom op op' (0, 0)) (code dom op op' (0, 1)) (code dom op op' (0, ↑d)) (code dom op op' (0, ↑d + 1)) + aps_flow (aps_par 0 t) (code dom op op' (0, -0)) (code dom op op' (0, -1)) (code dom op op' (0, -↑d)) (code dom op op' (0, -(↑d + 1)))
  rw [mem_range] at hd
  --> hd : d < aps_par 0 t % 7
  congr 2 <;> exact e (by omega)

theorem term_le_phi (h : Fit t dom) (M : Mode (aps_par 1 t) τ d) (hi : has i 0) (G : View t has op g) (G' : View t has op' g') :
    term τ (damp d (row g i)) (damp d (row g' i)) + aps_mode (aps_par 1 t) 2 * (esc (pat t op) + esc (pat t op')) +
      tilt (aps_par 0 t) (code dom op op' ⟨0, ·⟩) ≤ phi t (pat t op) (pat t op') := by
  refine le_min (add_le_add (term_le_stat H ht h M hi (if · = 0 then op else op') (if · = 0 then g else g')
    (fun x => pat t (if x = 0 then op else op')) fun x => ?_) h.tilt_eq.ge) ?_
  --> x : ℕ  ⊢ (long)
  · split <;> exact ⟨‹_›, rfl, fun _ => id, h.cell_zero ▸ id, fun _ => rfl⟩
  --> ⊢ … ≤ aps_cap t (first (pat t op)) + aps_cap t (first (pat t op'))
  have k (f : ℤ → Rc.Pt) (e : f 0 = 0) : flow (aps_par 0 t) (code dom op op' <| f ·) ≤
      (aps_th (aps_par 0 t) 3 (op 0).toNat + aps_th (aps_par 0 t) 3 (op' 0).toNat) / 2 := by
    have l (z) : code dom op op' z < 4 := by have := (op z).toNat_le; have := (op' z).toNat_le; rw [code]; /-> this✝ : (op z).toNat ≤ 1;  this : (op' z).toNat ≤ 1  ⊢ (if dom z = true then (op z).toNat + (op' z).toNat else 3) < 4 -/ split <;> omega
    have a (x y : Bool) (b c d) := H.mc.2.2.1 _ (H.good ht).2.1 _ x.toNat_lt _ y.toNat_lt _ (l b) _ (l c) _ (l d)
    --> a : ∀ (x y : Bool) (b c d : Rc.Pt), ↑(aps_par 0 t % 7) * aps_flow (aps_par 0 t) (x.toNat + y.toNat) (code dom op op' b) (code dom op op' c) (code dom op op' d) ≤ (aps_th (aps_par 0 t) 3 x.toNat + aps_th (aps_par 0 t) 3 y.toNat) / 2 ∧ 0 ≤ aps_th (aps_par 0 t) 3 x.toNat
    rw [flow, e, code, if_pos (h.cell_zero ▸ h.inside (h.n0.trans_le h.le))]
    --> ⊢ ∑ d ∈ range (aps_par 0 t % 7), aps_flow (aps_par 0 t) ((op 0).toNat + (op' 0).toNat) (code dom op op' (f 1)) (code dom op op' (f ↑d)) (code dom op op' (f (↑d + 1))) ≤ …
    obtain b | b := (aps_par 0 t % 7).eq_zero_or_pos
    --> b : aps_par 0 t % 7 = 0
    · grw [b, ← (a _ true 0 0 0).2, ← (a _ true 0 0 0).2]; /-> ⊢ ∑ d ∈ range 0, … ≤ (0 + 0) / 2 -/ simp
    --> b : aps_par 0 t % 7 > 0
    grw [← mul_le_mul_iff_right₀ (Nat.cast_pos.2 b), mul_sum, (a ..).1, sum_const, card_range, nsmul_eq_mul]
  grw [← term_le_cap H ht h M hi G, ← term_le_cap H ht h M hi G', tilt, k _ rfl, k (⟨0, - ·⟩) rfl]
  generalize damp d (row g i) = a, damp d (row g' i) = b
  --> a b : ι → ℝ
  --> ⊢ term τ a b + … + ((aps_th (aps_par 0 t) 3 (op 0).toNat + aps_th (aps_par 0 t) 3 (op' 0).toNat) / 2 + (aps_th (aps_par 0 t) 3 (op 0).toNat + aps_th (aps_par 0 t) 3 (op' 0).toNat) / 2) ≤ term τ a a / 2 + aps_mode (aps_par 1 t) 2 * ↑(esc (pat t op)) + aps_th (aps_par 0 t) 3 (op 0).toNat + (term τ b b / 2 + aps_mode (aps_par 1 t) 2 * ↑(esc (pat t op')) + aps_th (aps_par 0 t) 3 (op' 0).toNat)
  have := dotProduct_self_star_nonneg (a - b)
  --> this : 0 ≤ (a - b) ⬝ᵥ star (a - b)
  simp at this; unfold term; /-> this : a ⬝ᵥ b ≤ a ⬝ᵥ a - b ⬝ᵥ a + b ⬝ᵥ b  ⊢ 2 * a ⬝ᵥ b + (exc τ a + exc τ b) + … + … ≤ (2 * a ⬝ᵥ a + (exc τ a + exc τ a)) / 2 + … + aps_th (aps_par 0 t) 3 (op 0).toNat + ((2 * b ⬝ᵥ b + (exc τ b + exc τ b)) / 2 + … + …) -/ linarith only [this, dotProduct_comm a b]

theorem phi_mean : (Ex fun a => Ex fun b => aps_exp t (phi t a b)) ≤ aps_val t 1 := by
  obtain ⟨-, -, -, -, -, -, -, -, -, -, c0, c1, hJ, hC⟩ := H.mc.1 t ht
  --> c0 : 0 < aps_val t 2;  c1 : aps_val t 2 * aps_val t 0 ^ 2 ≤ 1
  --> hJ : ∀ s < 1024, aps_first t s ≤ aps_n t
  --> hC : ∀ j < aps_n t + 1, 0 < aps_slots t j ∧ aps_wt t j * aps_exp t (aps_cap t j) ≤ aps_val t 0
  simp only [Nat.lt_succ_iff] at hC
  --> hC : ∀ j ≤ aps_n t, 0 < aps_slots t j ∧ aps_wt t j * aps_exp t (aps_cap t j) ≤ aps_val t 0
  have e := expect_sample (W := aps_wt t) hJ (fun j a => ⟨(hC j a).1, if_neg a.not_gt⟩) fun _ => rfl
  --> e : ∀ (f : (Fin (aps_n t) → Bool) → ℝ), (univ.expect fun w => aps_wt t (aps_first t ↑(w 0)) * f (sample (aps_first t) w)) = Ex f
  have f (w) : first (sample (n := aps_n t) (aps_first t) w) = _ := first_force _ (hJ _ (w 0).2)
  simp only [← e, mul_expect]
  --> ⊢ (univ.expect fun i => univ.expect fun i_1 => aps_wt t (aps_first t ↑(i 0)) * (aps_wt t (aps_first t ↑(i_1 0)) * aps_exp t (phi t (sample (aps_first t) i) (sample (aps_first t) i_1)))) ≤ aps_val t 1
  refine expect_le _ c0 (Real.exp_pos _) (fun a b => c1.trans' ?_) (f := (aps_trial · t)) (H.chance.mono fun _ h => h.1 t ht) fun D => ?_
  --> a b : Fin (aps_n t + 1) → Fin 1024
  --> ⊢ aps_val t 2 * (aps_wt t (aps_first t ↑(a 0)) * (aps_wt t (aps_first t ↑(b 0)) * aps_exp t (phi t (sample (aps_first t) a) (sample (aps_first t) b)))) ≤ aps_val t 2 * aps_val t 0 ^ 2
  · have w (j) : 0 ≤ aps_wt t j := by rw [aps_wt, aps_prob]; /-> ⊢ 0 ≤ (0.75 ^ j * if j = aps_n t then 1 else 0.25) * 1024 / ↑(aps_slots t j) -/ positivity
    have r (s : Fin 1024) := (hC _ (hJ _ s.2)).2
    --> r : ∀ (s : Fin 1024), aps_wt t (aps_first t ↑s) * aps_exp t (aps_cap t (aps_first t ↑s)) ≤ aps_val t 0
    have p (j x) : 0 ≤ aps_wt t j * aps_exp t x := mul_nonneg (w j) (Real.exp_nonneg _)
    grw [sq, ← mul_le_mul (r (a 0)) (r (b 0)) (p ..) ((p ..).trans (r 0)), mul_mul_mul_comm, mul_assoc]
    --> ⊢ … ≤ aps_val t 2 * (aps_wt t (aps_first t ↑(a 0)) * (aps_wt t (aps_first t ↑(b 0)) * (aps_exp t (aps_cap t (aps_first t ↑(a 0))) * aps_exp t (aps_cap t (aps_first t ↑(b 0))))))
    simp only [aps_exp, phi, f, ← Real.exp_add, ← add_div, ← mul_add]
    gcongr; /-> ⊢ 0 ≤ aps_wt t (aps_first t ↑(a 0)) -/ exacts [w _, w _, min_le_right ..]
  --> D : Chance.Draw
  --> ⊢ aps_trial D t = aps_wt t (aps_first t ↑((fun x => MC.digit 1024 D (2 * ↑x)) 0)) * (aps_wt t (aps_first t ↑((fun x => MC.digit 1024 D (2 * ↑x + 1)) 0)) * aps_exp t (phi t (sample (aps_first t) fun x => MC.digit 1024 D (2 * ↑x)) (sample (aps_first t) fun x => MC.digit 1024 D (2 * ↑x + 1))))
  · simp only [aps_trial, phi, f]
    simp only [aps_mask, sum_range, mask, sample, force, MC.val_digit, decide_eq_true_eq]; rfl

omit ht in
theorem phi_moment {S : Type} [Fintype S] [DecidableEq S] (t : ι → ℕ) (ht : ∀ i, t i < aps_T) (e : ∀ i, Fin (aps_n (t i)) → S) (he : ∀ i, (e i).Injective)
    (hs : ∀ s, ∑ i with ∃ k, e i k = s, aps_par 3 (t i) ≤ 60000) :
    (Ex fun x => Ex fun y => Real.exp (∑ i, phi (t i) (x <| e i ·) (y <| e i ·))) ≤ Real.exp ((∑ i, aps_par 4 (t i) : ℕ) / 50000) :=
  finner_pair (fun i => (H.good (ht i)).2.2.2) e he hs _ fun i => phi_mean H (ht i)

omit H ht in
theorem sum_tilt (m a : ℕ) (c : ℤ → ℕ) (h : c.Periodic a ∨ ∀ x : ℤ, x < 0 ∨ a ≤ x → c x = 3) : ∑ x : Fin a, tilt m (c <| x + ·) = 0 := by
  simp only [tilt, flow, ← sum_add_distrib]
  --> ⊢ ∑ x, ∑ x_1 ∈ range (m % 7), (aps_flow m (c (↑↑x + 0)) (c (↑↑x + 1)) (c (↑↑x + ↑x_1)) (c (↑↑x + (↑x_1 + 1))) + aps_flow m (c (↑↑x + -0)) (c (↑↑x + -1)) (c (↑↑x + -↑x_1)) (c (↑↑x + -(↑x_1 + 1)))) = 0
  refine sum_comm.trans (sum_eq_zero fun d _ => ?_)
  --> d : ℕ;  x✝ : d ∈ range (m % 7)
  --> ⊢ ∑ x, (aps_flow m (c (↑↑x + 0)) (c (↑↑x + 1)) (c (↑↑x + ↑d)) (c (↑↑x + (↑d + 1))) + aps_flow m (c (↑↑x + -0)) (c (↑↑x + -1)) (c (↑↑x + -↑d)) (c (↑↑x + -(↑d + 1)))) = 0
  let J (x : ℕ) := aps_flow m (c (x + -0)) (c (x + -1)) (c (x + -d)) (c (x + -(d + 1)))
  have e (x : ℕ) : aps_flow m (c (x + 0)) (c (x + 1)) (c (x + d)) (c (x + (d + 1))) = -J (d + 1 + x) := by
    simp only [J, aps_flow, neg_ite, or_comm (a := c (x + 0) = 3)]; push_cast; /-> ⊢ (if c (↑x + (↑d + 1)) = 3 ∨ c (↑x + 0) = 3 then 0 else aps_th m (c (↑x + 0)) (c (↑x + 1)) - aps_th m (c (↑x + (↑d + 1))) (c (↑x + ↑d))) = if c (↑d + 1 + ↑x + -0) = 3 ∨ c (↑d + 1 + ↑x + -(↑d + 1)) = 3 then -0 else -(aps_th m (c (↑d + 1 + ↑x + -0)) (c (↑d + 1 + ↑x + -1)) - aps_th m (c (↑d + 1 + ↑x + -(↑d + 1))) (c (↑d + 1 + ↑x + -↑d))) -/ ring_nf
  have p : ∑ x ∈ range (d + 1), J (a + x) = ∑ x ∈ range (d + 1), J x := sum_congr rfl fun x hx => by
    --> x : ℕ;  hx : x ∈ range (d + 1)  ⊢ J (a + x) = J x
    obtain h | h := h
    --> h : Function.Periodic c ↑a
    · simp only [J, Nat.cast_add, add_rotate (a : ℤ), h _]
    --> h : ∀ (x : ℤ), x < 0 ∨ ↑a ≤ x → c x = 3
    · rw [mem_range] at hx
      --> hx : x < d + 1
      exact (if_pos (.inl (h _ (by omega)))).trans (if_pos (.inr (h _ (by omega)))).symm
  have := sum_range_add J a (d + 1)
  --> this : ∑ x ∈ range (a + (d + 1)), J x = ∑ x ∈ range a, J x + ∑ x ∈ range (d + 1), J (a + x)
  rw [add_comm a, sum_range_add, p] at this
  --> this : ∑ x ∈ range (d + 1), J x + ∑ x ∈ range a, J (d + 1 + x) = ∑ x ∈ range a, J x + ∑ x ∈ range (d + 1), J x
  simp only [e, sum_add_distrib, sum_neg_distrib, sum_range (n := a)] at this ⊢
  --> this : ∑ x ∈ range (d + 1), J x + ∑ i, J (d + 1 + ↑i) = ∑ i, J ↑i + ∑ x ∈ range (d + 1), J x
  --> ⊢ -∑ x, J (d + 1 + ↑x) + ∑ x, aps_flow m (c (↑↑x + -0)) (c (↑↑x + -1)) (c (↑↑x + -↑d)) (c (↑↑x + -(↑d + 1))) = 0
  linarith only [this]

end
end Ap.Sf
end

section -- Sf.Chart
/-! Changes of chart, and the supersolution that bounds every Green's function. -/
namespace Ap.Sf
noncomputable section
open Trap Finset Numerics Fin.CommRing

structure Iso (e : Rc.Pt → Rc.Pt) : Prop where
  nb (f z) : Rc.nb (f <| e ·) z = Rc.nb f (e z)
  dist (z x) : s(((e z).1 - (e x).1).natAbs, ((e z).2 - (e x).2).natAbs) = s((z.1 - x.1).natAbs, (z.2 - x.2).natAbs)
  bij : e.Bijective

def mir (b : Bool) (z : Rc.Pt) : Rc.Pt := (z.1, bif b then -z.2 else z.2)

variable {ι : Type} [Fintype ι] {dom op : Rc.Pt → Bool} {has : ι → Rc.Pt → Bool} {g : ι → Rc.Pt → ℝ} {e e' : Rc.Pt → Rc.Pt}

theorem Iso.comp (h : Iso e) (k : Iso e') : Iso (e <| e' ·) := ⟨fun f _ => (k.nb (f <| e ·) _).trans (h.nb ..), fun _ _ => (h.dist ..).trans (k.dist ..), h.bij.comp k.bij⟩
theorem iso_swap : Iso .swap := ⟨fun _ _ => by simp only [Rc.nb, Prod.swap]; ring, fun _ _ => Sym2.eq_swap, Prod.swap_bijective⟩
theorem iso_add (p) : Iso (p + ·) := ⟨fun _ _ => by simp only [Rc.nb, Prod.add_def, add_sub, add_assoc], by simp, (Equiv.addLeft p).bijective⟩
theorem iso_mir : ∀ b, Iso (mir b)
  | false => ⟨fun _ _ => rfl, fun _ _ => rfl, Function.bijective_id⟩
  | true => ⟨fun _ _ => by simp only [Rc.nb, mir, cond]; ring_nf, by simp only [mir, cond, ← neg_sub', Int.natAbs_neg, implies_true], Function.bijective_id.prodMap neg_bijective⟩

theorem Iso.out (h : Iso e) (dom z) : out (dom <| e ·) z = out dom (e z) := h.nb (if dom · then 0 else 1) z
theorem Iso.lap (h : Iso e) (dom f z) : Lap (dom <| e ·) (f <| e ·) z = Lap dom f (e z) := by rw [Lap, h.out, h.nb, Lap]

theorem Net.comp (G : Net dom op has g) (h : Iso e) : Net (dom <| e ·) (op <| e ·) (has · <| e ·) (g · <| e ·) := by
  refine ⟨fun a => (G.legs a).trans (h.out ..).symm, fun k z => h.lap .. ▸ G.eq .., fun _ _ => G.mem .., fun _ => G.sum _, fun a b _ => G.trap a b _, fun {k z} a x => ?_⟩
  --> k : ι;  z : Rc.Pt;  a : has k (e z) = true;  x : Rc.Pt
  --> ⊢ (z.1 - x.1).natAbs + (z.2 - x.2).natAbs ≤ 24 → 190.32 * g k (e x) ≤ ↑(aps_gc (z.1 - x.1).natAbs (z.2 - x.2).natAbs) ∧ (has k (e x) = true → z = x)
  have := G.near a (e x)
  --> this : ((e z).1 - (e x).1).natAbs + ((e z).2 - (e x).2).natAbs ≤ 24 → 190.32 * g k (e x) ≤ ↑(aps_gc ((e z).1 - (e x).1).natAbs ((e z).2 - (e x).2).natAbs) ∧ (has k (e x) = true → e z = e x)
  obtain b | b := Sym2.eq_iff.1 (h.dist z x) <;> simpa only [b.1, b.2, aps_gc, add_comm, h.bij.1.eq_iff] using this

theorem tilt_mir (m b) (c : Rc.Pt → ℕ) : tilt m (c <| mir b ⟨0, ·⟩) = tilt m (c ⟨0, ·⟩) := by cases b <;> simp [tilt, mir, add_comm]

theorem gap_smul [DecidableEq ι] {S : Matrix ι ι ℝ} {θ : ℝ} (hθ : 1 < θ) (h : S.IsSymm) (k : ∀ i, ∑ l, |S i l| ≤ 1) : Rc.Gap (θ⁻¹ ^ 2) (θ⁻¹ ^ 2 • S) :=
  ⟨by positivity, by field_simp; nlinarith, h.smul _, fun w => by
    --> ⊢ |w ⬝ᵥ (θ⁻¹ ^ 2 • S).mulVec w| ≤ θ⁻¹ ^ 2 * w ⬝ᵥ w
    grw [Matrix.smul_mulVec, dotProduct_smul, smul_eq_mul, abs_mul, abs_sq, abs_form_le h, k]; /-> ⊢ θ⁻¹ ^ 2 * ∑ i, 1 * w i ^ 2 ≤ θ⁻¹ ^ 2 * w ⬝ᵥ w -/ simp [dotProduct, sq]⟩

variable {L : ℕ} [NeZero L]

def wrap (z : Rc.Pt) : Pt L := (z.1, z.2)
theorem wrap_fin (z : Pt L) : wrap (z.1, z.2) = z := by simp [wrap]
theorem nb_wrap (f : Pt L → ℝ) (z) : Rc.nb (f <| wrap ·) z = nb f (wrap z) := by simp only [Rc.nb, nb, wrap]; push_cast; /-> ⊢ f (z.1 - 1, ↑z.2) + f (z.1 + 1, ↑z.2) + f (z.1, ↑z.2 + 1) + f (z.1, ↑z.2 - 1) = f (z.1 + 1, ↑z.2) + f (z.1 - 1, ↑z.2) + f (z.1, ↑z.2 + 1) + f (z.1, ↑z.2 - 1) -/ ring
theorem val_wrap {x : ℤ} (h : 2 * x.natAbs < L) : min (x : Fin L).1 (L - (x : Fin L).1) = x.natAbs := by
  rw [Fin.val_intCast]
  --> ⊢ min (x % ↑L).toNat (L - (x % ↑L).toNat) = x.natAbs
  obtain a | a := le_or_gt 0 x
  --> a : 0 ≤ x
  · rw [Int.emod_eq_of_lt a] <;> omega
  --> a : x < 0
  · rw [← Int.add_emod_right, Int.emod_eq_of_lt] <;> omega
theorem wrap_inj {z x : Rc.Pt} (h : 2 * (z.2 - x.2).natAbs < L) (e : (wrap z : Pt L) = wrap x) : z = x := by
  have := val_wrap h
  --> this : min (↑↑(z.2 - x.2)) (L - ↑↑(z.2 - x.2)) = (z.2 - x.2).natAbs
  obtain ⟨a, b⟩ := Prod.mk.inj e
  --> a : z.1 = x.1;  b : ↑z.2 = ↑x.2
  rw [Int.cast_sub, b, sub_self, Fin.val_zero] at this
  --> this : min 0 (L - 0) = (z.2 - x.2).natAbs
  exact Prod.ext a (by omega)

variable [NeZero ap_L] (H : Hyp)
include H

def sup (z : Pt ap_L) : ℝ := (if z.1 < 0 then r0 else 1) * aps_G z.1.toNat z.2

theorem Hyp.G (y : ℕ) (x : Fin ap_L) : 0 ≤ aps_G y x ∧ 190.32 * aps_G y x ≤ aps_gc y (min x (ap_L - x)) ∧
    aps_G (y + 1) x + (if y = 0 then 0.22 * aps_G y x + if x.1 = 0 then 1 else 0 else aps_G (y - 1) x) + aps_G y (x + 1).1 + aps_G y (x - 1).1 ≤ 4 * aps_G y x := by
  obtain ⟨t, ht, e⟩ : ∃ t < 62, min t 60 = min y 60 ∧ min (t + 1) 60 = min (y + 1) 60 ∧ min (t - 1) 60 = min (y - 1) 60 ∧
    min t 9 = min y 9 ∧ (t = 0 ↔ y = 0) := ⟨min y 61, by omega⟩
  simpa only [aps_G, aps_gc, e, Fin.val_add, Fin.val_sub, Fin.val_one', Nat.add_mod_mod, Nat.cast_ite, Nat.cast_one, Nat.cast_zero] using H.half.1 t ht x x.2

theorem Hyp.sup_nonneg (z) : 0 ≤ sup z := mul_nonneg (by rw [r0]; positivity) (H.G ..).1

theorem Hyp.sup_le {z} (h : 0 ≤ z.1) : 190.32 * sup z ≤ aps_gc z.1.natAbs (min z.2 (ap_L - z.2)) ∧ nb sup z + (if z = 0 then 1 else 0) ≤ 4 * sup z := by
  obtain ⟨y, x⟩ := z
  --> y : ℤ;  x : Fin ap_L;  h : 0 ≤ (y, x).1
  --> ⊢ 190.32 * sup (y, x) ≤ ↑(aps_gc (y, x).1.natAbs (min (↑(y, x).2) (ap_L - ↑(y, x).2))) ∧ (nb sup (y, x) + if (y, x) = 0 then 1 else 0) ≤ 4 * sup (y, x)
  lift y to ℕ using h
  --> y : ℕ
  --> ⊢ 190.32 * sup (↑y, x) ≤ ↑(aps_gc (↑y, x).1.natAbs (min (↑(↑y, x).2) (ap_L - ↑(↑y, x).2))) ∧ (nb sup (↑y, x) + if (↑y, x) = 0 then 1 else 0) ≤ 4 * sup (↑y, x)
  obtain ⟨-, a, b⟩ := H.G y x
  --> a : 190.32 * aps_G y ↑x ≤ ↑(aps_gc y (min (↑x) (ap_L - ↑x)))
  --> b : (aps_G (y + 1) ↑x + if y = 0 then 0.22 * aps_G y ↑x + if ↑x = 0 then 1 else 0 else aps_G (y - 1) ↑x) + aps_G y ↑(x + 1) + aps_G y ↑(x - 1) ≤ 4 * aps_G y ↑x
  simp [sup, nb, a, Int.not_lt.2 y.cast_nonneg, show ¬(y + 1 : ℤ) < 0 by omega, ite_and, r0] at b ⊢
  --> b : (aps_G (y + 1) ↑x + if y = 0 then 0.22 * aps_G y ↑x + if x = 0 then 1 else 0 else aps_G (y - 1) ↑x) + aps_G y ↑(x + 1) + aps_G y ↑(x - 1) ≤ 4 * aps_G y ↑x
  --> ⊢ ((aps_G (y + 1) ↑x + if y = 0 then 0.22 * aps_G (y - 1) ↑x else aps_G (y - 1) ↑x) + aps_G y ↑(x + 1) + aps_G y ↑(x - 1) + if y = 0 then if x = 0 then 1 else 0 else 0) ≤ 4 * aps_G y ↑x
  split <;> simp only [‹_›, if_true, if_false] at b ⊢ <;> linarith

theorem Hyp.super (h : ∀ z, dom z → 0 ≤ z.1) {z} (hz : dom z) :
    (if wrap z = (0 : Pt ap_L) then 1 else 0) ≤ Lap dom (fun z => if dom z then sup (wrap z) else 0) z := by
  have k {z : Rc.Pt} (h : 0 ≤ z.1) := (H.sup_le (z := wrap z) h).2
  --> k : ∀ {z : Rc.Pt}, 0 ≤ z.1 → (nb sup (wrap z) + if wrap z = 0 then 1 else 0) ≤ 4 * sup (wrap z)
  have p (z) := H.sup_nonneg (wrap z)
  --> p : ∀ (z : Rc.Pt), 0 ≤ sup (wrap z)
  simp only [← nb_wrap, Rc.nb] at k
  --> k : ∀ {z : Rc.Pt}, 0 ≤ z.1 → (sup (wrap (z.1 - 1, z.2)) + sup (wrap (z.1 + 1, z.2)) + sup (wrap (z.1, z.2 + 1)) + sup (wrap (z.1, z.2 - 1)) + if wrap z = 0 then 1 else 0) ≤ 4 * sup (wrap z)
  have e (x : Rc.Pt) (a : z = (x.1 - 1, x.2) ∨ z = (x.1 + 1, x.2) ∨ z = (x.1, x.2 + 1) ∨ z = (x.1, x.2 - 1)) :
      (if dom x then sup (wrap x) else 0) + r0 * (if dom x then 0 else 1) * sup (wrap z) ≤ sup (wrap x) := by
    split; /-> h✝ : dom x = true  ⊢ sup (wrap x) + r0 * 0 * sup (wrap z) ≤ sup (wrap x) -/ simp
    --> h✝ : ¬dom x = true  ⊢ 0 + r0 * 1 * sup (wrap z) ≤ sup (wrap x)
    obtain b | b := le_or_gt 0 x.1
    --> b : 0 ≤ x.1
    · have := le_of_add_le_of_nonneg_left (k b) (by positivity)
      --> this : sup (wrap (x.1 - 1, x.2)) + sup (wrap (x.1 + 1, x.2)) + sup (wrap (x.1, x.2 + 1)) + sup (wrap (x.1, x.2 - 1)) ≤ 4 * sup (wrap x)
      rw [r0]; /-> ⊢ 0 + 0.22 * 1 * sup (wrap z) ≤ sup (wrap x) -/ rcases a with rfl | rfl | rfl | rfl <;> linarith only [this, p (x.1 - 1, x.2), p (x.1 + 1, x.2), p (x.1, x.2 + 1), p (x.1, x.2 - 1)]
    --> b : x.1 < 0
    · have := h z hz
      --> this : 0 ≤ z.1
      simp only [Prod.ext_iff] at a
      --> a : z.1 = x.1 - 1 ∧ z.2 = x.2 ∨ z.1 = x.1 + 1 ∧ z.2 = x.2 ∨ z.1 = x.1 ∧ z.2 = x.2 + 1 ∨ z.1 = x.1 ∧ z.2 = x.2 - 1
      simp [sup, wrap, b, show z.1 = 0 ∧ z.2 = x.2 ∧ x.1.toNat = 0 by omega]
  have := k (h z hz)
  --> this : (sup (wrap (z.1 - 1, z.2)) + sup (wrap (z.1 + 1, z.2)) + sup (wrap (z.1, z.2 + 1)) + sup (wrap (z.1, z.2 - 1)) + if wrap z = 0 then 1 else 0) ≤ 4 * sup (wrap z)
  grw [← e (z.1 - 1, _) (by simp), ← e (z.1 + 1, _) (by simp), ← e (_, z.2 - 1) (by simp), ← e (_, z.2 + 1) (by simp)] at this
  simp only [Lap, out, Rc.nb, if_pos hz]; linarith only [this]

end
end Ap.Sf
end

section -- Sf.Rect
/-! The surface factor of a rectangle. -/
namespace Ap.Rc
noncomputable section
open Trap Finset Numerics Sf
set_option maxHeartbeats 200000

variable {a b : ℕ} (s : ℕ) (i : Port a b)

def frame : Port a b → Pt → Pt
  | i@(e, .inl _), z => port i + (mir (!e) z.swap).swap
  | i@(e, .inr _), z => port i + mir e z.swap
def Port.len := i.2.elim (fun _ => a) fun _ => b
def Port.dep := i.2.elim (fun _ => b) fun _ => a
def Port.ix := i.2.elim Fin.val Fin.val
def Port.kind := i.2.elim (fun _ => s) fun _ => 2 * s
def testAt (o a h x : ℕ) := aps_test o (a - 1) (h - 1) (min (min x 11) (min (a - 1 - x) 11))
def turn (a x : ℕ) := mir (min (a - 1 - x) 11 < min x 11)
def test := testAt (i.kind s) i.len i.dep i.ix
def chart (z : Pt) := frame i (turn i.len i.ix z)

theorem iso_frame : ∀ i : Port a b, Iso (frame i)
  | (_, .inl _) => (iso_add _).comp (iso_swap.comp ((iso_mir _).comp iso_swap))
  | (_, .inr _) => (iso_add _).comp ((iso_mir _).comp iso_swap)
theorem iso_chart : Iso (chart i) := (iso_frame i).comp (iso_mir _)
theorem frame_zero : frame i 0 = port i := by rcases i with ⟨_, _ | _⟩ <;> simp [frame, mir]
theorem in_frame (z) : In a b (frame i z) ↔ In i.len i.dep (z.1, i.ix + z.2) := by
  rcases i with ⟨_ | _, _ | _⟩ <;> simp [frame, mir, port, In, Port.len, Port.dep, Port.ix] <;> omega

variable (H : Hyp) (N : Sf.Num.Facts)
include H

theorem green_le_gc (ω : Cfg a b) (z : Pt) : 190.32 * green ω i (frame i z) ≤ 79 ∧
    (z.2.natAbs ≤ 24 → 190.32 * green ω i (frame i z) ≤ aps_gc z.1.natAbs z.2.natAbs) := by
  have := H.neZero; have h := iso_frame i
  --> this : NeZero ap_L;  h : Iso (frame i)
  obtain ⟨e, e1, e2⟩ := Function.bijective_iff_has_inverse.1 h.bij
  --> e : Pt → Pt;  e1 : Function.LeftInverse e (frame i);  e2 : Function.RightInverse e (frame i)
  have := (solves_green ω i).le (g := fun z => if decide (In a b z) then sup (wrap (e z)) else 0) (h.bij.2.forall.2 fun z => ?_) (frame i z)
  --> this : green ω i (frame i z) ≤ if decide (In a b (frame i z)) = true then Sf.sup (wrap (e (frame i z))) else 0
  · grw [this, e1 z]; split; swap; /-> h✝ : ¬decide (In a b (frame i z)) = true  ⊢ 190.32 * 0 ≤ 79 ∧ (z.2.natAbs ≤ 24 → 190.32 * 0 ≤ ↑(aps_gc z.1.natAbs z.2.natAbs)) -/ simp
    --> h✝ : decide (In a b (frame i z)) = true
    --> ⊢ 190.32 * Sf.sup (wrap z) ≤ 79 ∧ (z.2.natAbs ≤ 24 → 190.32 * Sf.sup (wrap z) ≤ ↑(aps_gc z.1.natAbs z.2.natAbs))
    grw [(H.sup_le (z := wrap z) ((in_frame i z).1 (of_decide_eq_true ‹_›)).1).1]
    --> ⊢ ↑(aps_gc (wrap z).1.natAbs (min (↑(wrap z).2) (ap_L - ↑(wrap z).2))) ≤ 79 ∧ (z.2.natAbs ≤ 24 → ↑(aps_gc (wrap z).1.natAbs (min (↑(wrap z).2) (ap_L - ↑(wrap z).2))) ≤ ↑(aps_gc z.1.natAbs z.2.natAbs))
    exact ⟨mod_cast min_le_left .., fun _ => by rw [← val_wrap (L := ap_L) (x := z.2) (by have := H.par.1.1; omega)]; /-> x✝ : z.2.natAbs ≤ 24  ⊢ … ≤ ↑(aps_gc z.1.natAbs (min (↑↑z.2) (ap_L - ↑↑z.2))) -/ rfl⟩
  --> ⊢ if opn ω (frame i z) = true then inj (Pi.single i 1) (frame i z) ≤ lap a b (fun z => if decide (In a b z) = true then Sf.sup (wrap (e z)) else 0) (frame i z) else 0 ≤ if decide (In a b (frame i z)) = true then Sf.sup (wrap (e (frame i z))) else 0
  split
  --> h✝ : opn ω (frame i z) = true
  --> ⊢ inj (Pi.single i 1) (frame i z) ≤ lap a b (fun z => if decide (In a b z) = true then Sf.sup (wrap (e z)) else 0) (frame i z)
  · have := H.super (dom := (In a b <| frame i ·)) (fun z k => ((in_frame i z).1 (of_decide_eq_true k)).1) (decide_eq_true (opn_mem ‹_›))
    --> this : (if wrap z = 0 then 1 else 0) ≤ Lap (fun x => decide (In a b (frame i x))) (fun z => if decide (In a b (frame i z)) = true then Sf.sup (wrap z) else 0) z
    refine le_trans ?_ (this.trans_eq (.trans ?_ ((h.lap (In a b ·) (fun z => if decide (In a b z) then sup (wrap (e z)) else 0) z).trans (by simp only [Lap, out, lap, legs, decide_eq_true_eq]))))
    --> ⊢ inj (Pi.single i 1) (frame i z) ≤ if wrap z = 0 then 1 else 0
    · simp only [inj_single, ← frame_zero, h.bij.1.eq_iff]; split; subst z; simp [wrap]; /-> h✝ : ¬0 = z  ⊢ 0 ≤ if wrap z = 0 then 1 else 0 -/ positivity
    --> ⊢ Lap (fun x => decide (In a b (frame i x))) (fun z => if decide (In a b (frame i z)) = true then Sf.sup (wrap z) else 0) z = Lap (fun x => decide (In a b (frame i x))) (fun x => if decide (In a b (frame i x)) = true then Sf.sup (wrap (e (frame i x))) else 0) z
    · simp only [e1 _]
  --> h✝ : ¬opn ω (frame i z) = true
  --> ⊢ 0 ≤ if decide (In a b (frame i z)) = true then Sf.sup (wrap (e (frame i z))) else 0
  · have := H.sup_nonneg (wrap (e (frame i z))); /-> this : 0 ≤ Sf.sup (wrap (e (frame i z))) -/ positivity

theorem net (ω : Cfg a b) : Net (In a b ·) (opn ω) (port · = ·) (green ω) := by
  refine ⟨fun h => ?_, fun k z => ?_, fun k => (iso_frame k).bij.2.forall.2 fun z => ⟨green_nonneg .., (green_le_gc k H ω z).1⟩, green_sum_le ω, ?_, ?_⟩
  --> z✝ : Pt;  h : decide (In a b z✝) = true
  --> ⊢ (∑ k, if decide (port k = z✝) = true then 1 else 0) = out (fun x => decide (In a b x)) z✝
  · simpa only [out, inj, legs, decide_eq_true_eq, Pi.one_apply] using inj_one (of_decide_eq_true h)
  --> k : Port a b;  z : Pt
  --> ⊢ if opn ω z = true then Lap (fun x => decide (In a b x)) (green ω k) z = if decide (port k = z) = true then 1 else 0 else green ω k z = 0
  · simpa only [Lap, out, lap, legs, inj_single, decide_eq_true_eq] using solves_green ω k z
  --> ⊢ ∀ {k : Port a b} {z : Pt}, decide (port k = z) = true → ¬opn ω z = true → ∀ (x : Pt), green ω k x = 0
  all_goals simp only [decide_eq_true_eq]; rintro k _ rfl
  --> k : Port a b  ⊢ ¬opn ω (port k) = true → ∀ (x : Pt), green ω k x = 0
  · exact fun h => congr_fun (green_trap h)
  --> k : Port a b
  --> ⊢ ∀ (x : Pt), ((port k).1 - x.1).natAbs + ((port k).2 - x.2).natAbs ≤ 24 → 190.32 * green ω k x ≤ ↑(aps_gc ((port k).1 - x.1).natAbs ((port k).2 - x.2).natAbs) ∧ (port k = x → port k = x)
  refine (iso_frame k).bij.2.forall.2 fun z h => ⟨?_, id⟩
  --> z : Pt;  h : ((port k).1 - (frame k z).1).natAbs + ((port k).2 - (frame k z).2).natAbs ≤ 24
  --> ⊢ 190.32 * green ω k (frame k z) ≤ ↑(aps_gc ((port k).1 - (frame k z).1).natAbs ((port k).2 - (frame k z).2).natAbs)
  have := (iso_frame k).dist 0 z
  --> this : s(((frame k 0).1 - (frame k z).1).natAbs, ((frame k 0).2 - (frame k z).2).natAbs) = s((0.1 - z.1).natAbs, (0.2 - z.2).natAbs)
  simp [frame_zero] at this
  --> this : ((port k).1 - (frame k z).1).natAbs = z.1.natAbs ∧ ((port k).2 - (frame k z).2).natAbs = z.2.natAbs ∨ ((port k).1 - (frame k z).1).natAbs = z.2.natAbs ∧ ((port k).2 - (frame k z).2).natAbs = z.1.natAbs
  obtain e | e := this <;> grw [(green_le_gc k H ω z).2 (by omega), e.1, e.2]
  --> e : ((port k).1 - (frame k z).1).natAbs = z.2.natAbs ∧ ((port k).2 - (frame k z).2).natAbs = z.1.natAbs
  --> ⊢ ↑(aps_gc z.1.natAbs z.2.natAbs) ≤ ↑(aps_gc z.2.natAbs z.1.natAbs)
  simp only [aps_gc, add_comm, le_rfl]

omit H
include N

theorem testAt_fit {o a h x} (ho : o < 3) (hx : x < a) (hh : 0 < h) : testAt o a h x < aps_T ∧ (∀ i < 2, aps_par i (testAt o a h x) = aps_par i (aps_test o (a - 1) (h - 1) 0)) ∧
    ∀ p < 160, if In a h ((pt p).1, x + (turn a x (pt p)).2) then aps_idx (testAt o a h x) p ≠ aps_N (testAt o a h x) else aps_N (testAt o a h x) ≤ aps_idx (testAt o a h x) p := by
  have := (N.1 o ho (min (a - 1) 23) (by omega) (min (h - 1) 23) (by omega) (min (min x 11) (min (a - 1 - x) 11)) (by omega)).resolve_left (by omega)
  simp only [show aps_test o (min (a - 1) 23) (min (h - 1) 23) = aps_test o (a - 1) (h - 1) by unfold aps_test; simp] at this
  refine ⟨this.1, this.2.1, fun p hp => (if_congr ?_ rfl rfl).mp (this.2.2 p hp)⟩
  --> p : ℕ;  hp : p < 160
  --> ⊢ 16 ≤ p ∧ p / 16 ≤ min (h - 1) 23 + 1 ∧ 8 ≤ p % 16 + min (min x 11) (min (a - 1 - x) 11) ∧ p % 16 + min (min x 11) (min (a - 1 - x) 11) ≤ min (a - 1) 23 + 8 ↔ …
  simp only [In, turn, mir, pt, Bool.cond_decide]; /-> ⊢ … ↔ 0 ≤ ↑p / 16 - 1 ∧ ↑p / 16 - 1 < ↑h ∧ (0 ≤ ↑x + if min (a - 1 - x) 11 < min x 11 then -(↑p % 16 - 8) else ↑p % 16 - 8) ∧ (↑x + if min (a - 1 - x) 11 < min x 11 then -(↑p % 16 - 8) else ↑p % 16 - 8) < ↑a -/ omega

include H

theorem cover_le {o a h l r y z : ℕ} (ho : o < 3) (e : l + r + 1 = a ∧ y + z + 1 = h) {P : Fin a → Prop} {_ : DecidablePred P}
    (hP : ∀ x, P x → ∃ k : Fin (aps_n (testAt o a h x)), turn a x (cell (testAt o a h x) k) = ((y : ℤ), (l - x : ℤ))) :
    ∑ x, (if P x then aps_par 3 (testAt o a h x) else 0) ≤ aps_cover o l r y z := by
  have k (x) (p : P x) : y < 8 ∧ l ≤ x + 7 ∧ x ≤ l + 7 ∧ aps_hit o (l + r) (y + z) (min x 11) (min (a - 1 - x) 11) y (x + 7 - l) = aps_par 3 (testAt o a h x) := by
    obtain ⟨k, c⟩ := hP x p
    --> k : Fin (aps_n (testAt o a h ↑x));  c : turn a (↑x) (cell (testAt o a h ↑x) ↑k) = (↑y, ↑l - ↑↑x)
    have g := (H.good (testAt_fit N (h := h) ho x.2 (by omega)).1).1
    --> g : Good (testAt o a h ↑x)
    obtain ⟨p1, -, p2⟩ := g.pos k (k.2.trans_le g.le)
    --> p1 : 16 ≤ aps_pos (testAt o a h ↑x) ↑k
    --> p2 : aps_idx (testAt o a h ↑x) (aps_pos (testAt o a h ↑x) ↑k) = ↑k
    obtain ⟨p3, p4, -⟩ := g.mid k k.2
    --> p3 : aps_pos (testAt o a h ↑x) ↑k / 16 ≤ min 8 (aps_par 2 0)
    --> p4 : 1 < (aps_pos (testAt o a h ↑x) ↑k + 1) % 16
    simp only [turn, mir, cell, pt, Bool.cond_decide, Prod.mk.injEq] at c
    --> c : ↑(aps_pos (testAt o a h ↑x) ↑k) / 16 - 1 = ↑y ∧ (if min (a - 1 - ↑x) 11 < min (↑x) 11 then -(↑(aps_pos (testAt o a h ↑x) ↑k) % 16 - 8) else ↑(aps_pos (testAt o a h ↑x) ↑k) % 16 - 8) = ↑l - ↑↑x
    refine ⟨by omega, by omega, by omega, ?_⟩
    --> ⊢ aps_hit o (l + r) (y + z) (min (↑x) 11) (min (a - 1 - ↑x) 11) y (↑x + 7 - l) = aps_par 3 (testAt o a h ↑x)
    obtain ⟨rfl, rfl⟩ := e
    --> P : Fin (l + r + 1) → Prop;  x : Fin (l + r + 1)
    --> hP : ∀ (x : Fin (l + r + 1)), P x → ∃ k, turn (l + r + 1) (↑x) (cell (testAt o (l + r + 1) (y + z + 1) ↑x) ↑k) = (↑y, ↑l - ↑↑x)
    --> k : Fin (aps_n (testAt o (l + r + 1) (y + z + 1) ↑x));  g : Good (testAt o (l + r + 1) (y + z + 1) ↑x)
    --> p1 : 16 ≤ aps_pos (testAt o (l + r + 1) (y + z + 1) ↑x) ↑k
    --> p2 : aps_idx (testAt o (l + r + 1) (y + z + 1) ↑x) (aps_pos (testAt o (l + r + 1) (y + z + 1) ↑x) ↑k) = ↑k
    --> p3 : aps_pos (testAt o (l + r + 1) (y + z + 1) ↑x) ↑k / 16 ≤ min 8 (aps_par 2 0)
    --> p4 : 1 < (aps_pos (testAt o (l + r + 1) (y + z + 1) ↑x) ↑k + 1) % 16
    --> c : ↑(aps_pos (testAt o (l + r + 1) (y + z + 1) ↑x) ↑k) / 16 - 1 = ↑y ∧ (if min (l + r + 1 - 1 - ↑x) 11 < min (↑x) 11 then -(↑(aps_pos (testAt o (l + r + 1) (y + z + 1) ↑x) ↑k) % 16 - 8) else ↑(aps_pos (testAt o (l + r + 1) (y + z + 1) ↑x) ↑k) % 16 - 8) = ↑l - ↑↑x
    --> ⊢ aps_hit o (l + r) (y + z) (min (↑x) 11) (min (l + r + 1 - 1 - ↑x) 11) y (↑x + 7 - l) = aps_par 3 (testAt o (l + r + 1) (y + z + 1) ↑x)
    exact if_pos (((congrArg _ (by split <;> omega)).trans p2).trans_lt k.2)
  rw [← sum_filter]
  --> ⊢ ∑ a_1 with P a_1, aps_par 3 (testAt o a h ↑a_1) ≤ aps_cover o l r y z
  refine le_trans ?_ (sum_le_sum_of_subset (s := image (·.1 + 7 - l) {x | P x}) (image_subset_iff.2 fun x p => ?_))
  --> ⊢ … ≤ ∑ x ∈ image (fun x => ↑x + 7 - l) {x | P x}, if l + x < 7 ∨ r + 7 < x then 0 else aps_hit o (l + r) (y + z) (min (l + x - 7) 11) (min (r + 7 - x) 11) y x
  · rw [sum_image fun x p y q e => by have := (k x (mem_filter.1 p).2).2.1; have := (k y (mem_filter.1 q).2).2.1; omega]
    --> ⊢ … ≤ ∑ x with P x, if l + (↑x + 7 - l) < 7 ∨ r + 7 < ↑x + 7 - l then 0 else aps_hit o (l + r) (y + z) (min (l + (↑x + 7 - l) - 7) 11) (min (r + 7 - (↑x + 7 - l)) 11) y (↑x + 7 - l)
    gcongr with x p
    --> x : Fin a;  p : x ∈ {a | P a}  ⊢ aps_par 3 (testAt o a h ↑x) ≤ …
    obtain ⟨_, _, _, c⟩ := k x (mem_filter.1 p).2
    --> left✝² : y < 8;  left✝¹ : l ≤ ↑x + 7;  left✝ : ↑x ≤ l + 7
    --> c : aps_hit o (l + r) (y + z) (min (↑x) 11) (min (a - 1 - ↑x) 11) y (↑x + 7 - l) = aps_par 3 (testAt o a h ↑x)
    rw [if_neg (by omega), ← c]; apply le_of_eq; /-> ⊢ aps_hit o (l + r) (y + z) (min (↑x) 11) (min (a - 1 - ↑x) 11) y (↑x + 7 - l) = … -/ congr 2 <;> omega
  --> x : Fin a;  p : x ∈ {x | P x}  ⊢ ↑x + 7 - l ∈ range (if y < 8 then 15 else 0)
  · have := k x (mem_filter.1 p).2; rw [if_pos this.1, mem_range]; /-> this : y < 8 ∧ l ≤ ↑x + 7 ∧ ↑x ≤ l + 7 ∧ aps_hit o (l + r) (y + z) (min (↑x) 11) (min (a - 1 - ↑x) 11) y (↑x + 7 - l) = aps_par 3 (testAt o a h ↑x)  ⊢ ↑x + 7 - l < 15 -/ omega

variable [NeZero a] [NeZero b] {s} (hs : s < 2)
include hs

omit H N in theorem Port.mem : i.kind s < 3 ∧ i.ix < i.len ∧ 0 < i.dep := by
  rcases i with ⟨_, _ | _⟩ <;> exact ⟨by dsimp [kind]; omega, Fin.is_lt _, Nat.pos_of_ne_zero (by simp [dep, NeZero.ne])⟩

theorem test_fit : test s i < aps_T ∧ Fit (test s i) (In a b <| chart i ·) := by
  obtain ⟨x, y, z⟩ := i.mem hs
  --> x : Port.kind s i < 3;  y : i.ix < i.len;  z : 0 < i.dep
  obtain ⟨x, -, z⟩ := testAt_fit N x y z
  --> x : testAt (Port.kind s i) i.len i.dep i.ix < aps_T
  --> z : ∀ p < 160, if In i.len i.dep ((pt p).1, ↑i.ix + (turn i.len i.ix (pt p)).2) then aps_idx (testAt (Port.kind s i) i.len i.dep i.ix) p ≠ aps_N (testAt (Port.kind s i) i.len i.dep i.ix) else aps_N (testAt (Port.kind s i) i.len i.dep i.ix) ≤ aps_idx (testAt (Port.kind s i) i.len i.dep i.ix) p
  exact ⟨x, (H.good x).1, by simp only [chart, in_frame, decide_eq_true_eq]; /-> ⊢ ∀ p < 160, if In i.len i.dep ((turn i.len i.ix (pt p)).1, ↑i.ix + (turn i.len i.ix (pt p)).2) then aps_idx (test s i) p ≠ aps_N (test s i) else aps_N (test s i) ≤ aps_idx (test s i) p -/ exact z⟩

omit H in theorem test_par {k} (hk : k < 2) : aps_par k (test s i) = aps_par k (aps_test (i.kind s) (i.len - 1) (i.dep - 1) 0) :=
  have ⟨x, y, z⟩ := i.mem hs; (testAt_fit N x y z).2.1 k hk

variable (ha : a ≤ 160) (hb : b ≤ 160)
include ha hb

theorem exists_mode {D} (e : D = dmp ap_theta (ap_theta ^ (1 - s))) :
    ∃ τ, (∀ ω : Cfg a b, Gap τ (dmat D (smat ω))) ∧ ∀ i, Mode (aps_par 1 (test s i)) τ (D i * D ·) := by
  have θ := H.one_lt
  --> θ : 1 < ap_theta
  have m (i : Port a b) := H.mc.2.1 _ (H.good (test_fit i H N hs).1).2.2.1
  --> m : ∀ (i : Port a b), 1 / ap_theta ^ 2 ≤ aps_mode (aps_par 1 (test s i)) 0 ∧ 1 / ap_theta ^ 2 ≤ aps_mode (aps_par 1 (test s i)) 1 ∧ aps_mode (aps_par 1 (test s i)) 1 < 1 ∧ 0 ≤ aps_mode (aps_par 1 (test s i)) 2 ∧ aps_mode (aps_par 1 (test s i)) 0 ^ 2 * 4e-20 ≤ aps_mode (aps_par 1 (test s i)) 3
  obtain rfl | rfl : s = 0 ∨ s = 1 := by omega
  --> ⊢ ∃ τ, … ∧ ∀ (i : Port a b), Mode (aps_par 1 (test 0 i)) τ fun x => D i * D x
  · replace e (i) : D i = ap_theta⁻¹ := by simp [e, dmp]
    refine ⟨ap_theta⁻¹ ^ 2, fun ω => ?_, fun i => ⟨by positivity, by simpa [e, ← sq] using And.intro (m i).2.1 (m i).1⟩⟩
    --> ω : Cfg a b  ⊢ Gap (ap_theta⁻¹ ^ 2) (dmat D (smat ω))
    convert gap_smul θ (smat_symm ω) (smat_rowsum ω); ext; simp [dmat, e]; /-> i✝ j✝ : Port a b  ⊢ ap_theta⁻¹ * smat ω i✝ j✝ * ap_theta⁻¹ = (ap_theta ^ 2)⁻¹ * smat ω i✝ j✝ -/ ring
  --> ⊢ ∃ τ, … ∧ ∀ (i : Port a b), Mode (aps_par 1 (test 1 i)) τ fun x => D i * D x
  have g (ω : Cfg a b) := gap ω θ (one_le_pow₀ θ.le (n := 1 - 1)) H.par.1.2.2.2
  --> g : ∀ (ω : Cfg a b), Gap (1 - apg_gap ap_theta a b) (dmat (dmp ap_theta (ap_theta ^ (1 - 1))) (smat ω))
  have d (i) : ap_theta⁻¹ ≤ D i ∧ D i ≤ 1 := by rcases i with ⟨_, _ | _⟩ <;> simp [e, dmp, inv_le_one_of_one_le₀ θ.le]
  have d0 (i) : 0 ≤ D i := (d i).1.trans' (by positivity)
  refine ⟨_, e ▸ g, fun i => ?_⟩
  --> i : Port a b  ⊢ Mode (aps_par 1 (test 1 i)) (1 - apg_gap ap_theta a b) fun x => D i * D x
  have : 1 ≤ aps_mode (aps_par 1 (test 1 i)) 0 ∧ 1 - apg_gap ap_theta a b ≤ aps_mode (aps_par 1 (test 1 i)) 1 := by
    have a0 := Nat.sub_add_cancel (NeZero.pos a); have b0 := Nat.sub_add_cancel (NeZero.pos b)
    --> a0 : a - Nat.succ 0 + Nat.succ 0 = a;  b0 : b - Nat.succ 0 + Nat.succ 0 = b
    rw [test_par i N hs hs, ← congr(apg_gap ap_theta $a0 $b0)]
    --> ⊢ 1 ≤ aps_mode (aps_par 1 (aps_test (Port.kind 1 i) (i.len - 1) (i.dep - 1) 0)) 0 ∧ 1 - apg_gap ap_theta (a - Nat.succ 0 + Nat.succ 0) (b - Nat.succ 0 + Nat.succ 0) ≤ aps_mode (aps_par 1 (aps_test (Port.kind 1 i) (i.len - 1) (i.dep - 1) 0)) 1
    rcases i with ⟨_, _ | _⟩
    --> fst✝ : Bool;  val✝ : Fin a
    --> ⊢ 1 ≤ aps_mode (aps_par 1 (aps_test (Port.kind 1 (fst✝, Sum.inl val✝)) (Port.len (fst✝, Sum.inl val✝) - 1) (Port.dep (fst✝, Sum.inl val✝) - 1) 0)) 0 ∧ … ≤ aps_mode (aps_par 1 (aps_test (Port.kind 1 (fst✝, Sum.inl val✝)) (Port.len (fst✝, Sum.inl val✝) - 1) (Port.dep (fst✝, Sum.inl val✝) - 1) 0)) 1
    exacts [N.2.1 0 two_pos (a - 1) (by omega) (b - 1) (by omega), N.2.1 1 hs (b - 1) (by omega) (a - 1) (by omega)]
  exact ⟨(g default).pos, this.2, fun l => ⟨(mul_le_mul (d i).1 (d l).1 (by positivity) (d0 i)).trans_eq' (by ring), (mul_le_one₀ (d i).2 (d0 l) (d l).2).trans this.1⟩⟩

theorem loops_le_phi (ω ω' : Cfg a b) {D} (e : D = dmp ap_theta (ap_theta ^ (1 - s))) :
    loops (dmat D (smat ω) * dmat D (smat ω')) ≤ ∑ i : Port a b, phi (test s i) (pat _ (opn ω <| chart i ·)) (pat _ (opn ω' <| chart i ·)) := by
  obtain ⟨τ, g, M⟩ := exists_mode H N hs ha hb e
  --> τ : ℝ;  g : ∀ (ω : Cfg a b), Gap τ (dmat D (smat ω))
  --> M : ∀ (i : Port a b), Mode (aps_par 1 (test s i)) τ fun x => D i * D x
  let c := code (In a b ·) (opn ω) (opn ω')
  have z : ∑ i : Port a b, tilt (aps_par 0 (test s i)) (c <| frame i ⟨0, ·⟩) = 0 := by
    simp only [test_par _ N hs two_pos, Fintype.sum_prod_type, Fintype.sum_sum_type, frame, port, mir, Prod.swap, neg_zero, Bool.cond_self, Prod.mk_add_mk, add_zero]
    --> ⊢ ∑ x, ((∑ x_1, tilt (aps_par 0 (aps_test (Port.kind s (x, Sum.inl x_1)) (Port.len (x, Sum.inl x_1) - 1) (Port.dep (x, Sum.inl x_1) - 1) 0)) fun x_2 => c (if x = true then 0 else ↑b - 1, ↑↑x_1 + x_2)) + ∑ x_1, tilt (aps_par 0 (aps_test (Port.kind s (x, Sum.inr x_1)) (Port.len (x, Sum.inr x_1) - 1) (Port.dep (x, Sum.inr x_1) - 1) 0)) fun x_2 => c (↑↑x_1 + x_2, if x = true then ↑a - 1 else 0)) = 0
    refine sum_eq_zero fun e _ => (congrArg₂ (· + ·) (sum_tilt (aps_par 0 (aps_test s (a - 1) (b - 1) 0)) a (c ⟨if e then 0 else b - 1, ·⟩) ?_) (sum_tilt (aps_par 0 (aps_test (2 * s) (b - 1) (a - 1) 0)) b (c ⟨·, if e then a - 1 else 0⟩) ?_)).trans (add_zero 0) <;>
      exact .inr fun x h => if_neg (by simp only [decide_eq_true_eq, In]; omega)
  grw [loops_le_sum (g ω) (g ω'), le_add_of_nonneg_right z.ge (a := ∑ i, term τ (dmat D (smat ω) i) (dmat D (smat ω') i)), ← sum_add_distrib]
  --> ⊢ ∑ x, (term τ (dmat D (smat ω) x) (dmat D (smat ω') x) + tilt (aps_par 0 (test s x)) fun x_1 => c (frame x (0, x_1))) ≤ …
  refine sum_le_sum fun i _ => ?_
  --> i : Port a b;  x✝ : i ∈ univ
  --> ⊢ (term τ (dmat D (smat ω) i) (dmat D (smat ω') i) + tilt (aps_par 0 (test s i)) fun x => c (frame i (0, x))) ≤ …
  obtain ⟨ht, f⟩ := test_fit i H N hs
  --> ht : test s i < aps_T;  f : Fit (test s i) fun x => decide (In a b (chart i x))
  have V (ω : Cfg a b) : View _ (port · = chart i ·) _ _ := ⟨_, _, (net H ω).comp (iso_chart i), f, fun _ h => decide_eq_true (opn_mem h), fun _ _ _ => rfl⟩
  --> V : ∀ (ω : Cfg a b), View (test s i) (fun x1 x2 => decide (port x1 = chart i x2)) (fun x => opn ω (chart i x)) fun x1 x2 => green ω x1 (chart i x2)
  have c0 : chart i 0 = port i := by simp [chart, turn, mir, Prod.mk_zero_zero, frame_zero]
  have r (ω : Cfg a b) : dmat D (smat ω) i = damp (D i * D ·) (row (green ω · <| chart i ·) i) := by
    ext l; simp only [dmat, damp, row, smat, Matrix.of_apply, green_comm _ i, c0, r0]; /-> l : Port a b  ⊢ D i * ((1 - 0.22 ^ 2) * green ω l (port i) - if i = l then 0.22 else 0) * D l = (4758e6 * green ω l (port i) - if i = l then 1100000000 else 0) * (D i * D l * 2e-10) -/ split <;> ring
  have := term_le_phi H ht f (M i) (decide_eq_true c0.symm) (V ω) (V ω')
  have k (e : Pt → Pt) (x y z : Pt → Bool) (p) : code (x <| e ·) (y <| e ·) (z <| e ·) p = code x y z (e p) := by rw [code, code]
  simp only [k (chart i) (In a b ·)] at this
  grw [← this, ← (H.mc.2.1 _ (H.good ht).2.2.1).2.2.2.1, zero_mul, add_zero, r, r]
  exact add_le_add le_rfl (tilt_mir _ _ (c <| frame i ·)).ge

theorem surf : Surf ap_theta (ap_theta ^ (1 - s)) a b aps_depth (aps_F s a b) := by
  have f (i : Port a b) := (test_fit i H N hs).2
  --> f : ∀ (i : Port a b), Fit (test s i) fun x => decide (In a b (chart i x))
  have m (i) (k : Fin _) := of_decide_eq_true ((f i).inside (k.2.trans_le (f i).le))
  --> m : ∀ (i : Port a b) (k : Fin (aps_n (test s i))), In a b (chart i (cell (test s i) ↑k))
  choose y x e using fun i k => (m i k).fin
  --> y : (i : Port a b) → Fin (aps_n (test s i)) → Fin b
  --> x : (i : Port a b) → Fin (aps_n (test s i)) → Fin a
  --> e : ∀ (i : Port a b) (k : Fin (aps_n (test s i))), chart i (cell (test s i) ↑k) = (↑↑(y i k), ↑↑(x i k))
  refine ⟨_, fun ω ω' => (loops_le_phi H N hs ha hb ω ω' rfl).trans_eq ?_, fun _ _ _ _ h => ?_, (phi_moment H (test s) (fun i => (test_fit i H N hs).1)
    (fun i k => (y i k, x i k)) (fun i k j h => Fin.ext ((f i).inj k.2 j.2 ((iso_chart i).bij.1 ?_))) fun z => ?_).trans_eq ?_⟩
  --> ω ω' : Cfg a b
  --> ⊢ ∑ i, phi (test s i) (pat (test s i) fun x => opn ω (chart i x)) (pat (test s i) fun x => opn ω' (chart i x)) = ∑ i, phi (test s i) (fun x_1 => ω (y i x_1, x i x_1)) fun x_1 => ω' (y i x_1, x i x_1)
  · unfold pat; /-> ⊢ (∑ i, phi (test s i) (fun x => (fun x => opn ω (chart i x)) (cell (test s i) ↑x)) fun x => (fun x => opn ω' (chart i x)) (cell (test s i) ↑x)) = … -/ simp only [e, opn_fin]
  --> x✝³ x✝² x✝¹ x✝ : Cfg a b;  h : ∀ (z : Fin b × Fin a), ¬Deep aps_depth z → x✝³ z = x✝¹ z ∧ x✝² z = x✝ z
  --> ⊢ (∑ i, phi (test s i) (fun x_1 => x✝³ (y i x_1, x i x_1)) fun x_1 => x✝² (y i x_1, x i x_1)) = ∑ i, phi (test s i) (fun x_1 => x✝¹ (y i x_1, x i x_1)) fun x_1 => x✝ (y i x_1, x i x_1)
  · have (i : Port a b) (k) : ¬Deep aps_depth (y i k, x i k) := by
      have c := (le_min_iff.1 ((f i).mid k k.2).1).2
      --> c : aps_pos (test s i) ↑k / 16 ≤ aps_par 2 0
      have d := e i k
      --> d : chart i (cell (test s i) ↑k) = (↑↑(y i k), ↑↑(x i k))
      generalize y i k = y, x i k = x at d
      --> e : ∀ (i : Port a b) (k : Fin (aps_n (test s i))), chart i (cell (test s i) ↑k) = (↑↑(y✝ i k), ↑↑(x✝⁴ i k))
      --> y : Fin b;  x : Fin a;  d : chart i (cell (test s i) ↑k) = (↑↑y, ↑↑x)  ⊢ ¬Deep aps_depth (y, x)
      rcases i with ⟨_ | _, _ | _⟩ <;> simp [chart, frame, turn, mir, port, cell, pt, Deep, aps_depth] at d ⊢ <;> omega
    simp only [h _ (this _ _)]
  --> i : Port a b;  k j : Fin (aps_n (test s i))
  --> h : (fun k => (y i k, x i k)) k = (fun k => (y i k, x i k)) j
  --> ⊢ chart i (cell (test s i) ↑k) = chart i (cell (test s i) ↑j)
  · simpa [e, Fin.val_inj] using h
  --> z : Fin b × Fin a  ⊢ ∑ i with ∃ k, (y i k, x i k) = z, aps_par 3 (test s i) ≤ 60000
  · refine le_trans ?_ (N.2.2.1 s hs (min z.2 23) (by omega) (min (a - 1 - z.2) 23) (by omega) (min z.1 23) (by omega) (min (b - 1 - z.1) 23) (by omega))
    --> ⊢ … ≤ aps_cover s (min (↑z.2) 23) (min (a - 1 - ↑z.2) 23) (min (↑z.1) 23) (min (b - 1 - ↑z.1) 23) + aps_cover (2 * s) (min (↑z.1) 23) (min (b - 1 - ↑z.1) 23) (min (a - 1 - ↑z.2) 23) (min (↑z.2) 23) + (aps_cover s (min (↑z.2) 23) (min (a - 1 - ↑z.2) 23) (min (b - 1 - ↑z.1) 23) (min (↑z.1) 23) + aps_cover (2 * s) (min (↑z.1) 23) (min (b - 1 - ↑z.1) 23) (min (↑z.2) 23) (min (a - 1 - ↑z.2) 23))
    have c (o l r y z) : aps_cover o (min l 23) (min r 23) (min y 23) (min z 23) = aps_cover o l r y z := by
      refine sum_congr (congrArg _ (if_congr (by omega) rfl rfl)) fun j h => ?_
      --> j : ℕ;  h : j ∈ range (if y < 8 then 15 else 0)
      --> ⊢ (if min l 23 + j < 7 ∨ min r 23 + 7 < j then 0 else aps_hit o (min l 23 + min r 23) (min y 23 + min z 23) (min (min l 23 + j - 7) 11) (min (min r 23 + 7 - j) 11) (min y 23) j) = if l + j < 7 ∨ r + 7 < j then 0 else aps_hit o (l + r) (y + z) (min (l + j - 7) 11) (min (r + 7 - j) 11) y j
      obtain ⟨_, _⟩ : j < 15 ∧ y < 8 := by rw [mem_range] at h; /-> h : j < if y < 8 then 15 else 0 -/ split at h <;> omega
      have p (l r) : min (min l 23 + min r 23) 23 = min (l + r) 23 := by omega
      simp only [aps_hit, aps_test, p]
      rw [min_eq_left (a := y) (by omega), show min (min l 23 + j - 7) 11 = min (l + j - 7) 11 by omega, show min (min r 23 + 7 - j) 11 = min (r + 7 - j) 11 by omega]
      exact if_congr (by omega) rfl rfl
    simp only [c, sum_filter, Fintype.sum_prod_type, Fintype.sum_sum_type, Fintype.sum_bool]; have : s < 3 ∧ 2 * s < 3 := by omega
    gcongr ?_ + ?_ + (?_ + ?_) <;> refine cover_le H N (by first | exact this.1 | exact this.2) (by omega) fun i => .imp fun k h => ?_ <;>
      have := (e _ k).trans (congrArg (fun z : Fin b × Fin a => ((z.1 : ℤ), (z.2 : ℤ))) (show _ = z from h)) <;> simp [chart, frame, mir, port, Prod.ext_iff, test, Port.len, Port.dep, Port.ix, Port.kind] at this ⊢ <;> omega
  --> ⊢ Real.exp (↑(∑ i, aps_par 4 (test s i)) / 50000) = aps_F s a b ^ 2
  · rw [aps_F, sq, ← Real.exp_add, ← add_div, ← Nat.cast_add]
    --> ⊢ … = Real.exp (↑(aps_level s a b + aps_level (2 * s) b a + (aps_level s a b + aps_level (2 * s) b a)) / 50000)
    simp only [Fintype.sum_prod_type, Fintype.sum_sum_type, Fintype.sum_bool, aps_level, sum_range]; rfl

end
end Ap.Rc
end

section -- Tl.Cube
/-! Functions on a cube whose differences are at most the derivatives of `M / (1 - x) ^ p`, times the lengths of the edges. -/
namespace Ap.Tl
open Finset NNReal

def Sm : List ℝ≥0 → ℝ → ℕ → (List Bool → ℝ) → Prop
  | [], M, _, f => |f []| ≤ M
  | s :: l, M, p, f => (∀ b, Sm l M p (f <| b :: ·)) ∧ Sm l (M * p * s) (p + 1) fun x => f (true :: x) - f (false :: x)
def Lg : List ℝ≥0 → ℝ → (List Bool → ℝ) → Prop
  | [], _, _ => True
  | s :: l, M, f => (∀ b, Lg l M (f <| b :: ·)) ∧ Sm l (M * s) 1 fun x => f (true :: x) - f (false :: x)
def Lin {E} [Add E] (N : E → ℝ) : List ℝ≥0 → (List Bool → E) → Prop
  | [], _ => True
  | s :: l, f => (∀ b, Lin N l (f <| b :: ·)) ∧ ∃ D, N D ≤ s ∧ ∀ x, f (true :: x) = f (false :: x) + D

variable {l : List ℝ≥0} {s : ℝ≥0} {M K c : ℝ} {p q : ℕ} {f g : List Bool → ℝ}

theorem Lin.map {E} [Add E] {N : E → ℝ} {f} (h : Lin N l f) (φ : E → E) (k : ∀ D, ∃ D', N D' = N D ∧ ∀ z, φ (z + D) = φ z + D') : Lin N l (φ <| f ·) := by
  induction l generalizing f with
  --> h : Lin N [] f  ⊢ Lin N [] fun x => φ (f x)
  | nil => trivial
  | cons s l ih =>
    --> s : ℝ≥0;  ih : ∀ {f : List Bool → E}, Lin N l f → Lin N l fun x => φ (f x);  h : Lin N (s :: l) f
    --> ⊢ Lin N (s :: l) fun x => φ (f x)
    obtain ⟨h, D, a, e⟩ := h; obtain ⟨D', b, k⟩ := k D
    --> h : ∀ (b : Bool), Lin N l fun x => f (b :: x);  D : E;  a : N D ≤ ↑s
    --> e : ∀ (x : List Bool), f (true :: x) = f (false :: x) + D;  D' : E;  b : N D' = N D
    --> k : ∀ (z : E), φ (z + D) = φ z + D'
    exact ⟨(ih <| h ·), D', b ▸ a, fun _ => by simp only [e, k]⟩

theorem Sm.nonneg (h : Sm l M p f) : 0 ≤ M := by
  induction l generalizing f with | nil => exact (abs_nonneg _).trans h | cons s l ih => exact ih (h.1 true)
theorem Sm.mono (h : Sm l M p f) (a : M ≤ K := by apply le_of_eq; push_cast; ring1) (b : p ≤ q := by omega) (e : ∀ x, f x = g x := by intro; ring1) : Sm l K q g := by
  rw [← funext e]; clear e
  --> ⊢ Sm l K q f
  induction l generalizing f M K p q with
  --> h : Sm [] M p f  ⊢ Sm [] K q f
  | nil => exact le_trans h a
  --> s : ℝ≥0;  ih : ∀ {M K : ℝ} {p q : ℕ} {f : List Bool → ℝ}, Sm l M p f → M ≤ K → p ≤ q → Sm l K q f
  --> h : Sm (s :: l) M p f  ⊢ Sm (s :: l) K q f
  | cons s l ih => have := h.nonneg.trans a; /-> this : 0 ≤ K -/ exact ⟨fun _ => ih (h.1 _) a b, ih h.2 (by gcongr) (by omega)⟩
theorem Sm.const (h : |c| ≤ M) : Sm l M p fun _ => c := by
  induction l generalizing c M p with
  --> ⊢ Sm [] M p fun x => c
  | nil => exact h
  --> s : ℝ≥0;  ih : ∀ {M c : ℝ} {p : ℕ}, |c| ≤ M → Sm l M p fun x => c  ⊢ Sm (s :: l) M p fun x => c
  | cons s l ih => exact ⟨fun _ => ih h, ih (by grw [sub_self, abs_zero, ← h]; /-> ⊢ 0 ≤ |c| * ↑p * ↑s -/ positivity)⟩
theorem Sm.add (h : Sm l M p f) (k : Sm l K p g) : Sm l (M + K) p fun x => f x + g x := by
  induction l generalizing f g M K p with
  --> h : Sm [] M p f;  k : Sm [] K p g  ⊢ Sm [] (M + K) p fun x => f x + g x
  | nil => exact (abs_add_le ..).trans (add_le_add h k)
  --> s : ℝ≥0
  --> ih : ∀ {M K : ℝ} {p : ℕ} {f g : List Bool → ℝ}, Sm l M p f → Sm l K p g → Sm l (M + K) p fun x => f x + g x
  --> h : Sm (s :: l) M p f;  k : Sm (s :: l) K p g  ⊢ Sm (s :: l) (M + K) p fun x => f x + g x
  | cons s l ih => exact ⟨fun b => ih (h.1 b) (k.1 b), (ih h.2 k.2).mono⟩
theorem Sm.mul (h : Sm l M p f) (k : Sm l K q g) : Sm l (M * K) (p + q) fun x => f x * g x := by
  induction l generalizing f g M K p q with
  --> h : Sm [] M p f;  k : Sm [] K q g  ⊢ Sm [] (M * K) (p + q) fun x => f x * g x
  | nil => exact (abs_mul ..).trans_le (mul_le_mul h k (abs_nonneg _) h.nonneg)
  --> s : ℝ≥0
  --> ih : ∀ {M K : ℝ} {p q : ℕ} {f g : List Bool → ℝ}, Sm l M p f → Sm l K q g → Sm l (M * K) (p + q) fun x => f x * g x
  --> h : Sm (s :: l) M p f;  k : Sm (s :: l) K q g  ⊢ Sm (s :: l) (M * K) (p + q) fun x => f x * g x
  | cons s l ih => exact ⟨fun b => ih (h.1 b) (k.1 b), ((ih (h.1 false) k.2).add ((ih h.2 (k.1 true)).mono le_rfl (e := fun _ => rfl))).mono⟩
theorem Sm.smul (h : Sm l M p f) (c) : Sm l (M * |c|) p (f · * c) := h.mul (.const (p := 0) le_rfl)
theorem Sm.sum {A} {s : Finset A} {M : A → ℝ} {f : A → _} (h : ∀ i, Sm l (M i) p (f i)) : Sm l (∑ i ∈ s, M i) p (∑ i ∈ s, f i ·) := by
  induction s using cons_induction <;> simp only [sum_cons, sum_empty]
  --> ⊢ Sm l 0 p fun x => 0
  exacts [const abs_zero.le, add (h _) ‹_›]

theorem Sm.mvt {f g : ℝ → List Bool → ℝ} (h : ∀ t ∈ Set.Icc 0 1, Sm l M p (g t)) (k : ∀ x, ∀ t ∈ Set.Icc 0 1, HasDerivAt (f · x) (g t x) t) :
    Sm l M p fun x => f 1 x - f 0 x := by
  induction l generalizing f g M p with
  --> h : ∀ t ∈ Set.Icc 0 1, Sm [] M p (g t)  ⊢ Sm [] M p fun x => f 1 x - f 0 x
  | nil => exact norm_image_sub_le_of_norm_deriv_le_segment_01' (k _ · · |>.hasDerivWithinAt) fun t a => h t ⟨a.1, a.2.le⟩
  --> s : ℝ≥0
  --> ih : ∀ {M : ℝ} {p : ℕ} {f g : ℝ → List Bool → ℝ}, (∀ t ∈ Set.Icc 0 1, Sm l M p (g t)) → (∀ (x : List Bool), ∀ t ∈ Set.Icc 0 1, HasDerivAt (fun x_1 => f x_1 x) (g t x) t) → Sm l M p fun x => f 1 x - f 0 x
  --> h : ∀ t ∈ Set.Icc 0 1, Sm (s :: l) M p (g t)  ⊢ Sm (s :: l) M p fun x => f 1 x - f 0 x
  | cons s l ih => exact ⟨fun b => ih (h · · |>.1 b) (k <| b :: ·), (ih (f := fun t x => f t (true :: x) - f t (false :: x)) (h · · |>.2) fun _ t a => (k _ t a).sub (k _ t a)).mono⟩

theorem Lg.comb (h : Lg l M f) (k : Lg l M g) (a b) (e : M * (|a| + |b|) = K) : Lg l K fun x => f x * a + g x * b := by
  subst e
  --> ⊢ Lg l (M * (|a| + |b|)) fun x => f x * a + g x * b
  induction l generalizing f g with
  --> h : Lg [] M f;  k : Lg [] M g  ⊢ Lg [] (M * (|a| + |b|)) fun x => f x * a + g x * b
  | nil => trivial
  --> s : ℝ≥0
  --> ih : ∀ {f g : List Bool → ℝ}, Lg l M f → Lg l M g → Lg l (M * (|a| + |b|)) fun x => f x * a + g x * b
  --> h : Lg (s :: l) M f;  k : Lg (s :: l) M g  ⊢ Lg (s :: l) (M * (|a| + |b|)) fun x => f x * a + g x * b
  | cons s l ih => exact ⟨fun b => ih (h.1 b) (k.1 b), ((h.2.smul a).add (k.2.smul b)).mono⟩

theorem Lg.exp (h : Lg l p f) (k : ∀ x, f x ≤ c) : Sm l (Real.exp c) p (Real.exp <| f ·) := by
  induction l generalizing f with
  --> h : Lg [] (↑p) f  ⊢ Sm [] (Real.exp c) p fun x => Real.exp (f x)
  | nil => simp [Sm, k]
  | cons s l ih =>
    --> s : ℝ≥0
    --> ih : ∀ {f : List Bool → ℝ}, Lg l (↑p) f → (∀ (x : List Bool), f x ≤ c) → Sm l (Real.exp c) p fun x => Real.exp (f x)
    --> h : Lg (s :: l) (↑p) f  ⊢ Sm (s :: l) (Real.exp c) p fun x => Real.exp (f x)
    refine ⟨fun b => ih (h.1 b) fun _ => k _, (Sm.mvt (f := fun t x => Real.exp (f (true :: x) * t + f (false :: x) * (1 - t)))
      (fun t a => (ih ((h.1 true).comb (h.1 false) t (1 - t) ?_) fun x => ?_).mul h.2) fun x t _ => ?_).mono (e := by simp)⟩
    --> t : ℝ;  a : t ∈ Set.Icc 0 1  ⊢ ↑p * (|t| + |1 - t|) = ↑p
    · simp [abs_of_nonneg, a.1, a.2]
    --> t : ℝ;  a : t ∈ Set.Icc 0 1;  x : List Bool  ⊢ f (true :: x) * t + f (false :: x) * (1 - t) ≤ c
    · have := a.1; have := sub_nonneg.2 a.2; grw [k, k]; /-> this✝ : 0 ≤ t;  this : 0 ≤ 1 - t  ⊢ c * t + c * (1 - t) ≤ c -/ linarith
    --> x : List Bool;  t : ℝ;  x✝ : t ∈ Set.Icc 0 1
    --> ⊢ HasDerivAt (fun x_1 => Real.exp (f (true :: x) * x_1 + f (false :: x) * (1 - x_1))) (Real.exp (f (true :: x) * t + f (false :: x) * (1 - t)) * (f (true :: x) - f (false :: x))) t
    · exact (((hasDerivAt_id' t).const_mul _).fun_add (((hasDerivAt_id' t).const_sub _).const_mul _)).exp.congr_deriv (by ring)

/-- A difference, or for `e = 0` a value. -/
def dif {E} [AddCommGroup E] (e : ℕ) (f : Bool → E) : E := f true - if e = 0 then 0 else f false
def cost (e : ℕ) (s : ℝ) : ℝ := if e = 0 then 1 else s

theorem Sm.dif (h : Sm (s :: l) M (p + 1) f) (e) : Sm l (M * (p + 1) * cost e s) (p + 2) fun x => dif e (f <| · :: x) := by
  simp only [Tl.dif, cost]; split
  --> h✝ : e = 0  ⊢ Sm l (M * (↑p + 1) * 1) (p + 2) fun x => f (true :: x) - 0
  exacts [(h.1 true).mono (by nlinarith [h.nonneg, p.cast_nonneg (α := ℝ)]), h.2.mono]

end Ap.Tl
end

section -- Tl.Stair
/-! Random lists of rows. A function of both ends, whose mixed differences are small, has nearly the same mean for lengths `i` and `i + 1`. -/
namespace Ap.Tl
open Finset

abbrev Rows (L : ℕ) := List (Fin L → Bool)

variable {L i j m n k : ℕ} {s r : Rows L → ℝ} {σ ρ l K W δ : ℝ}

def rows (ω : Cfg L j) : Rows L := .ofFn fun y x => ω (y, x)
@[simp] theorem length_rows (ω : Cfg L j) : (rows ω).length = j := List.length_ofFn

theorem Ex_append (e : m + n = j) (f : Rows L → ℝ) : Ex (fun ω : Cfg L j => f (rows ω)) = Ex fun a : Cfg L m => Ex fun b : Cfg L n => f (rows a ++ rows b) := by
  subst e
  simp only [rows, List.ofFn_add]
  --> ⊢ (Ex fun ω => f ((List.ofFn fun i x => ω (Fin.castLE ⋯ i, x)) ++ List.ofFn fun i x => ω (Fin.natAdd m i, x))) = Ex fun a => Ex fun b => f ((List.ofFn fun y x => a (y, x)) ++ List.ofFn fun y x => b (y, x))
  exact Ex_comp₂ ((Fin.castAdd_injective m n).prodMap Function.injective_id) ((Fin.natAdd_injective n m).prodMap Function.injective_id)
    (fun a b e => by have : a.1.1 = m + b.1 := congr($e.1.1); omega) fun a b => f (rows a ++ rows b)

theorem Ex_reverse (f : Rows L → ℝ) : Ex (fun ω : Cfg L j => f (rows ω)) = Ex fun ω : Cfg L j => f (rows ω).reverse := by
  rw [← Ex_equiv (Fin.revPerm.prodCongr (.refl _))]
  --> ⊢ (Ex fun ω => f (rows fun k => ω ((Equiv.prodCongr Fin.revPerm (Equiv.refl (Fin L))) k))) = …
  congr! 3; /-> x✝ : Fin j × Fin L → Bool  ⊢ (rows fun k => x✝ ((Equiv.prodCongr Fin.revPerm (Equiv.refl (Fin L))) k)) = List.reverse (rows x✝) -/ exact List.ext_getElem (by simp) (by simp [rows, Fin.rev, Nat.sub_sub, add_comm])

theorem Ex_ends (e : m + k + n = j) (f : Rows L → Rows L → Rows L → ℝ) : Ex (fun ω : Cfg L j => f ((rows ω).take m) ((rows ω).reverse.take n) (rows ω)) =
    Ex fun a : Cfg L m => Ex fun b : Cfg L n => Ex fun c : Cfg L k => f (rows a) (rows b) (rows a ++ rows c ++ (rows b).reverse) := by
  let g (M : Rows L) := f (M.take m) (M.reverse.take n) M
  rw [Ex_append e g]
  --> ⊢ (Ex fun a => Ex fun b => g (rows a ++ rows b)) = …
  simp only [fun A => Ex_reverse (j := n) (g <| A ++ ·)]
  --> ⊢ (Ex fun a => Ex fun ω => g (rows a ++ List.reverse (rows ω))) = …
  rw [Ex_append rfl fun A => Ex fun b : Cfg L n => g (A ++ (rows b).reverse)]
  --> ⊢ (Ex fun a => Ex fun b => Ex fun b_1 => g (rows a ++ rows b ++ List.reverse (rows b_1))) = …
  simp [g, Ex_comm (ι := Fin k × Fin L)]

structure Decays (s : Rows L → ℝ) (σ l : ℝ) : Prop where
  nonneg : ∀ A, 0 ≤ s A
  one : 1 ≤ σ
  le : ∀ m, Ex (fun a : Cfg L m => s (rows a)) ≤ σ * l ^ m

def price (s : Rows L → ℝ) (m : ℕ) (A : Rows L) : ℝ := cost m (s (A.take (m - 1)))
theorem price_take (h : m - 1 ≤ n) (A) : price s m (.take n A) = price s m A := by rw [price, List.take_take, min_eq_left h, price]

variable (hs : Decays s σ l) (hr : Decays r ρ l) (l0 : 0 < l) (l1 : l ≤ 1)
include hs hr l0 l1

theorem price_mean (a : m - 1 ≤ j) (b : n - 1 ≤ k) :
    (Ex fun a : Cfg L j => Ex fun b : Cfg L k => price s m (rows a) * price r n (rows b)) ≤ σ * ρ * l ^ (m + n) / l ^ 2 := by
  have h {s σ m j} (h : Decays s σ l) (a : m - 1 ≤ j) : Ex (fun a : Cfg L j => price s m (rows a)) ∈ Set.Icc 0 (σ * l ^ m / l) := by
    rw [Ex_append (Nat.add_sub_of_le a)]
    --> ⊢ (Ex fun a => Ex fun b => price s m (rows a ++ rows b)) ∈ Set.Icc 0 (σ * l ^ m / l)
    cases m <;> simp [price, cost]
    --> a✝ : m - 1 ≤ j✝;  a : 0 - 1 ≤ j  ⊢ 1 ≤ σ / l
    exacts [(one_le_div l0).2 (l1.trans h.one), ⟨le_Ex fun _ => h.nonneg _, (h.le _).trans_eq (by field)⟩]
  simp only [Ex_const_mul, Ex_mul_const]
  --> ⊢ ((Ex fun ω => price s m (rows ω)) * Ex fun ω => price r n (rows ω)) ≤ σ * ρ * l ^ (m + n) / l ^ 2
  exact (mul_le_mul (h hs a).2 (h hr b).2 (h hr b).1 ((h hs a).1.trans (h hs a).2)).trans_eq (by ring)

theorem stair {G w w' : Rows L → ℝ} (F : Rows L → Rows L → ℝ)
    (h1 : ∀ m n A B, A.length ≤ i → B.length ≤ i →
      |dif m fun a => dif n fun b => F (bif a then A else A.take (m - 1)) (bif b then B else B.take (n - 1))| ≤ K * (price s m A * price r n B))
    (h2 : ∀ M, M.length ≤ i + 1 → |G M - F (M.take i) (M.reverse.take i)| ≤ K * (s (M.take i) + r (M.reverse.take i)))
    (hw : ∀ M, M.length ≤ i + 1 → |w M| ≤ W ∧ |w' M| ≤ W)
    (hb : ∀ k (A B : Rows L), A.length + k + B.length = i →
      |Ex (fun c : Cfg L (k + 1) => w' (A ++ rows c ++ B.reverse)) - Ex fun c : Cfg L k => w (A ++ rows c ++ B.reverse)| ≤ δ * l ^ k) :
    |Ex (fun c : Cfg L (i + 1) => w' (rows c) * G (rows c)) - Ex fun c : Cfg L i => w (rows c) * G (rows c)| ≤
      K * (σ * ρ) * (l ^ i / l ^ 2 * (2 * W * l * (i + 1 + 2 * l) + (i + 1) * (i + 2) / 2 * δ)) := by
  let D (m n) (A B : Rows L) := dif m fun a => dif n fun b => F (bif a then A else A.take (m - 1)) (bif b then B else B.take (n - 1))
  let T (w : Rows L → ℝ) (j m n) := Ex fun c : Cfg L j => w (rows c) * D m n ((rows c).take m) ((rows c).reverse.take n)
  have tel (f : ℕ → ℝ) (i) : ∑ m ∈ range (i + 1), dif m (f <| bif · then m else m - 1) = f i := by
    induction i with | zero => simp [dif] | succ i ih => rw [sum_range_succ, ih]; /-> ih : (∑ m ∈ range (i + 1), dif m fun x => f (bif x then m else m - 1)) = f i  ⊢ (f i + dif (i + 1) fun x => f (bif x then i + 1 else i + 1 - 1)) = f (i + 1) -/ simp [dif]
  have e (A B : Rows L) : ∑ m ∈ range (i + 1), ∑ n ∈ range (i - m + 1), D m n (A.take m) (B.take n) =
      F (A.take i) (B.take i) - ∑ m ∈ range (i + 1), D m (i - m + 1) (A.take m) (B.take i) := by
    rw [← tel fun m => F (A.take m) _, ← sum_sub_distrib]
    --> ⊢ … = ∑ x ∈ range (i + 1), ((dif x fun x_1 => F (List.take (bif x_1 then x else x - 1) A) (List.take i B)) - D x (i - x + 1) (List.take x A) (List.take i B))
    congr! with m
    --> m : ℕ;  a✝ : m ∈ range (i + 1)
    --> ⊢ … = (dif m fun x => F (List.take (bif x then m else m - 1) A) (List.take i B)) - D m (i - m + 1) (List.take m A) (List.take i B)
    convert tel (fun n => dif m fun a => F (A.take (bif a then m else m - 1)) (B.take n)) _ using 2 <;> simp [D, dif, List.take_take] <;> split_ifs <;> ring
  have W0 := (abs_nonneg _).trans (hw [] (by simp)).1
  --> W0 : 0 ≤ W
  have K0 : 0 ≤ K := by simpa [price, cost] using (abs_nonneg _).trans (h1 0 0 [] [] i.zero_le i.zero_le)
  have s1 := hs.one; have r1 := hr.one
  --> s1 : 1 ≤ σ;  r1 : 1 ≤ ρ
  have k1 {w : Rows L → ℝ} (j) (a : i ≤ j) (b : j ≤ i + 1) (hw : ∀ M, M.length ≤ i + 1 → |w M| ≤ W) :
      |Ex (fun c : Cfg L j => w (rows c) * G (rows c)) - ∑ m ∈ range (i + 1), ∑ n ∈ range (i - m + 1), T w j m n| ≤
        W * (K * (σ * ρ * l ^ i + σ * ρ * l ^ i) + ∑ m ∈ range (i + 1), K * (σ * ρ * l ^ (i + 1) / l ^ 2)) := by
    simp only [T, ← Ex_sum, ← Ex_sub, ← mul_sum, ← mul_sub, e, ← sub_add]
    --> ⊢ |Ex fun ω => w (rows ω) * (G (rows ω) - F (List.take i (rows ω)) (List.take i (List.reverse (rows ω))) + ∑ m ∈ range (i + 1), D m (i - m + 1) (List.take m (rows ω)) (List.take i (List.reverse (rows ω))))| ≤ W * (K * (σ * ρ * l ^ i + σ * ρ * l ^ i) + K * ∑ i_1 ∈ range (i + 1), σ * ρ * l ^ (i + 1) / l ^ 2)
    grw [abs_Ex_le]; simp only [abs_mul]
    --> ⊢ (Ex fun ω => |w (rows ω)| * |… + …|) ≤ …
    grw [hw _ (by simpa), abs_add_le, h2 _ (by simpa), abs_sum_le_sum_abs, h1 _ _ _ _ (by simp [mem_range_succ_iff.1 ‹_›]) (by simp)]
    --> ⊢ (Ex fun ω => W * (K * (s (List.take i (rows ω)) + r …) + ∑ i_1 ∈ range (i + 1), K * (price s i_1 (List.take i_1 (rows ω)) * price r (i - i_1 + 1) …))) ≤ …
    simp only [Ex_const_mul, Ex_add, Ex_sum, ← mul_sum]
    --> ⊢ W * (K * ((Ex fun ω => s (List.take i (rows ω))) + Ex fun ω => …) + K * ∑ a ∈ range (i + 1), Ex fun ω => price s a (List.take a (rows ω)) * price r (i - a + 1) …) ≤ …
    gcongr with m c
    --> ⊢ (Ex fun ω => s (List.take i (rows ω))) ≤ σ * ρ * l ^ i
    · grw [← r1, mul_one, ← hs.le, Ex_append (Nat.add_sub_of_le a) (s <| ·.take i)]; /-> ⊢ (Ex fun a => Ex fun b => s (List.take i (rows a ++ rows b))) ≤ Ex fun a => s (rows a) -/ simp
    --> ⊢ (Ex fun ω => r (List.take i (List.reverse (rows ω)))) ≤ σ * ρ * l ^ i
    · grw [← s1, one_mul, ← hr.le, ← Ex_reverse (r <| ·.take i), Ex_append (Nat.add_sub_of_le a) (r <| ·.take i)]; /-> ⊢ (Ex fun a => Ex fun b => r (List.take i (rows a ++ rows b))) ≤ Ex fun a => r (rows a) -/ simp
    --> m : ℕ;  c : m ∈ range (i + 1)
    --> ⊢ (Ex fun ω => price s m (List.take m (rows ω)) * price r (i - m + 1) …) ≤ σ * ρ * l ^ (i + 1) / l ^ 2
    rw [mem_range] at c
    --> c : m < i + 1
    grw [show i + 1 = m + (i - m + 1) by omega, ← price_mean hs hr l0 l1 (m.sub_le 1) le_rfl]
    --> ⊢ … ≤ Ex fun a => Ex fun b => price s m (rows a) * price r (i - m + 1) (rows b)
    simpa [price_take] using (Ex_ends (m := m) (k := j - i) (n := i - m) (j := j) (by omega) fun A B _ => price s m A * price r (i - m + 1) B).le
  have k2 : |∑ m ∈ range (i + 1), ∑ n ∈ range (i - m + 1), (T w' (i + 1) m n - T w i m n)| ≤
      ∑ m ∈ range (i + 1), ∑ n ∈ range (i - m + 1), δ * K * (σ * ρ * l ^ i / l ^ 2) := by
    grw [abs_sum_le_sum_abs, abs_sum_le_sum_abs]
    --> ⊢ ∑ i_1 ∈ range (i + 1), ∑ i_2 ∈ range (i - i_1 + 1), |T w' (i + 1) i_1 i_2 - T w i i_1 i_2| ≤ …
    gcongr with m a n b; rw [mem_range] at a b
    --> m : ℕ;  a : m < i + 1;  n : ℕ;  b : n < i - m + 1
    --> ⊢ |T w' (i + 1) m n - T w i m n| ≤ δ * K * (σ * ρ * l ^ i / l ^ 2)
    obtain ⟨k, c⟩ : ∃ k, m + k + n = i := ⟨i - m - n, by omega⟩
    simp only [T, Ex_ends c fun A B M => w M * D m n A B, Ex_ends (show m + (k + 1) + n = i + 1 by omega) fun A B M => w' M * D m n A B, ← Ex_sub, Ex_mul_const, ← sub_mul]
    --> ⊢ |Ex fun ω => Ex fun ω_1 => ((Ex fun ω_2 => w' (rows ω ++ rows ω_2 ++ List.reverse (rows ω_1))) - Ex fun ω_2 => w (rows ω ++ rows ω_2 ++ List.reverse (rows ω_1))) * D m n (rows ω) (rows ω_1)| ≤ δ * K * (σ * ρ * l ^ i / l ^ 2)
    grw [abs_Ex_le, abs_Ex_le]; simp only [abs_mul]
    --> ⊢ (Ex fun ω => Ex fun ω_1 => |… - …| * |D m n (rows ω) (rows ω_1)|) ≤ δ * K * (σ * ρ * l ^ i / l ^ 2)
    replace hb (x : Cfg L m) (y : Cfg L n) := hb k (rows x) (rows y) (by simpa)
    --> hb : ∀ (x : Cfg L m) (y : Cfg L n), |(Ex fun c => w' (rows x ++ rows c ++ List.reverse (rows y))) - Ex fun c => w (rows x ++ rows c ++ List.reverse (rows y))| ≤ δ * l ^ k
    have := (abs_nonneg _).trans (hb default default)
    --> this : 0 ≤ δ * l ^ k
    grw [hb, h1 _ _ _ _ (by simp; omega) (by simp; omega)]; simp only [Ex_const_mul _ K, Ex_const_mul _ (δ * _)]
    --> ⊢ δ * l ^ k * (K * Ex fun ω => Ex fun ω_1 => price s m (rows ω) * price r n (rows ω_1)) ≤ δ * K * (σ * ρ * l ^ i / l ^ 2)
    grw [price_mean hs hr l0 l1 (m.sub_le 1) (n.sub_le 1), ← c]; apply le_of_eq; /-> ⊢ δ * l ^ k * (K * (σ * ρ * l ^ (m + n) / l ^ 2)) = δ * K * (σ * ρ * l ^ (m + k + n) / l ^ 2) -/ ring
  have a := abs_le.1 (k1 i le_rfl i.le_succ (hw · · |>.1)); have b := abs_le.1 (k1 (i + 1) i.le_succ le_rfl (hw · · |>.2))
  --> a : -(W * (K * (σ * ρ * l ^ i + σ * ρ * l ^ i) + ∑ m ∈ range (i + 1), K * (σ * ρ * l ^ (i + 1) / l ^ 2))) ≤ (Ex fun c => w (rows c) * G (rows c)) - ∑ m ∈ range (i + 1), ∑ n ∈ range (i - m + 1), T w i m n ∧ (Ex fun c => w (rows c) * G (rows c)) - ∑ m ∈ range (i + 1), ∑ n ∈ range (i - m + 1), T w i m n ≤ W * (K * (σ * ρ * l ^ i + σ * ρ * l ^ i) + ∑ m ∈ range (i + 1), K * (σ * ρ * l ^ (i + 1) / l ^ 2))
  --> b : -(W * (K * (σ * ρ * l ^ i + σ * ρ * l ^ i) + ∑ m ∈ range (i + 1), K * (σ * ρ * l ^ (i + 1) / l ^ 2))) ≤ (Ex fun c => w' (rows c) * G (rows c)) - ∑ m ∈ range (i + 1), ∑ n ∈ range (i - m + 1), T w' (i + 1) m n ∧ (Ex fun c => w' (rows c) * G (rows c)) - ∑ m ∈ range (i + 1), ∑ n ∈ range (i - m + 1), T w' (i + 1) m n ≤ W * (K * (σ * ρ * l ^ i + σ * ρ * l ^ i) + ∑ m ∈ range (i + 1), K * (σ * ρ * l ^ (i + 1) / l ^ 2))
  have c (i : ℕ) (x : ℝ) : ∑ m ∈ range (i + 1), ∑ n ∈ range (i - m + 1), x = (i + 1) * (i + 2) / 2 * x := by
    induction i with | zero => simp | succ i ih => simp only [sum_range_succ' _ (i + 1), Nat.add_sub_add_right, ih]; simp; /-> ih : ∑ m ∈ range (i + 1), ∑ n ∈ range (i - m + 1), x = (↑i + 1) * (↑i + 2) / 2 * x  ⊢ (↑i + 1) * (↑i + 2) / 2 * x + (↑i + 1 + 1) * x = (↑i + 1 + 1) * (↑i + 1 + 2) / 2 * x -/ ring
  simp only [c, sum_sub_distrib, abs_le] at k2 ⊢
  --> k2 : -((↑i + 1) * (↑i + 2) / 2 * (δ * K * (σ * ρ * l ^ i / l ^ 2))) ≤ ∑ x ∈ range (i + 1), ∑ x_1 ∈ range (i - x + 1), T w' (i + 1) x x_1 - ∑ x ∈ range (i + 1), ∑ x_1 ∈ range (i - x + 1), T w i x x_1 ∧ ∑ x ∈ range (i + 1), ∑ x_1 ∈ range (i - x + 1), T w' (i + 1) x x_1 - ∑ x ∈ range (i + 1), ∑ x_1 ∈ range (i - x + 1), T w i x x_1 ≤ (↑i + 1) * (↑i + 2) / 2 * (δ * K * (σ * ρ * l ^ i / l ^ 2))
  --> ⊢ (-(K * (σ * ρ) * …) ≤ (Ex fun c => w' (rows c) * G (rows c)) - Ex fun c => w (rows c) * G (rows c)) ∧ ((Ex fun c => w' (rows c) * G (rows c)) - Ex fun c => w (rows c) * G (rows c)) ≤ K * (σ * ρ) * (l ^ i / l ^ 2 * (2 * W * l * (↑i + 1 + 2 * l) + (↑i + 1) * (↑i + 2) / 2 * δ))
  simp only [sum_const, card_range, nsmul_eq_mul, Nat.cast_succ] at a b
  --> a : -(W * (K * (σ * ρ * l ^ i + σ * ρ * l ^ i) + (↑i + 1) * (K * (σ * ρ * l ^ (i + 1) / l ^ 2)))) ≤ … ∧ … ≤ W * (K * (σ * ρ * l ^ i + σ * ρ * l ^ i) + (↑i + 1) * (K * (σ * ρ * l ^ (i + 1) / l ^ 2)))
  --> b : -(W * (K * (σ * ρ * l ^ i + σ * ρ * l ^ i) + (↑i + 1) * (K * (σ * ρ * l ^ (i + 1) / l ^ 2)))) ≤ … ∧ … ≤ W * (K * (σ * ρ * l ^ i + σ * ρ * l ^ i) + (↑i + 1) * (K * (σ * ρ * l ^ (i + 1) / l ^ 2)))
  have e : l ^ 2 * l⁻¹ ^ 2 = 1 := by field_simp
  exact ⟨by linear_combination k2.1 + a.2 + b.1 - K * σ * ρ * l ^ i * W * 4 * e, by linear_combination k2.2 + a.1 + b.2 - K * σ * ρ * l ^ i * W * 4 * e⟩

end Ap.Tl
end

section -- Tl.Reach
/-! `chi A z` is the probability that a walk from `z` gets through the rows `A`. It bounds the influence of what lies behind them. -/
namespace Ap.Tl
noncomputable section
open Trap Finset Wk

variable {L j m : ℕ} {A B l l' : Rows L} {z : Pt L} {t : Bool}

def op (A : Rows L) (z : Pt L) : Bool := 0 ≤ z.1 && A.getD z.1.toNat ⊥ z.2
def cfg (A : Rows L) : Cfg L A.length := fun z => A[z.1] z.2
def see (t : Bool) (A : Rows L) : Rows L := bif t then A.reverse else A

@[simp] theorem rows_cfg : rows (cfg A) = A := List.ofFn_getElem ..
@[simp] theorem length_see : (see t A).length = A.length := by cases t <;> simp [see]
@[simp] theorem see_see : see t (see t A) = A := by cases t <;> simp [see]
theorem op_rows (ω : Cfg L j) : op (rows ω) = opn ω := by
  ext ⟨_ | _, x⟩ <;> simp [op, opn, rows]; /-> x : Fin L  ⊢ (if h : a✝ < j then some fun x => ω (⟨a✝, h⟩, x) else none).getD ⊥ x = if h : a✝ < j then ω (⟨a✝, ⋯⟩, x) else false -/ split <;> simp [*]
theorem opn_cfg : opn (cfg A) = op A := by rw [← op_rows, rows_cfg]
theorem cfg_rows {α} (f : ∀ {j}, Cfg L j → α) (ω : Cfg L j) : f (cfg (rows ω)) = f ω := by
  have {k} (a : Cfg L k) (e : k = j) (h : opn a = opn ω) : f a = f ω := by subst e; congr 1; ext; /-> ω : Cfg L k;  x✝ : Fin k × Fin L  ⊢ a x✝ = ω x✝ -/ rw [← opn_fin a, h, opn_fin]
  exact this _ (length_rows _) (opn_cfg.trans (op_rows _))
theorem op_mem (h : op A z) : 0 ≤ z.1 ∧ z.1 < A.length := opn_mem (opn_cfg ▸ h)
theorem op_append : op (A ++ B) z = if z.1 < A.length then op A z else op B (z.1 - A.length, z.2) := by
  obtain ⟨_ | _, x⟩ := z <;> simp [op, List.getElem?_append]; swap; /-> x : Fin L  ⊢ ↑(List.length A) ≤ Int.negSucc a✝ → B[0]?.getD ⊥ x = false -/ omega
  --> x : Fin L
  --> ⊢ (if a✝ < List.length A then A[a✝]? else B[a✝ - List.length A]?).getD ⊥ x = if a✝ < List.length A then A[a✝]?.getD ⊥ x else decide (List.length A ≤ a✝) && B[a✝ - List.length A]?.getD ⊥ x
  split <;> simp_all
theorem op_prefix (h : A <+: B) (k : z.1 < A.length) : op B z = op A z := by obtain ⟨_, rfl⟩ := h; /-> w✝ : List (Fin L → Bool)  ⊢ op (A ++ w✝) z = op A z -/ rw [op_append, if_pos k]
theorem op_see (z : Pt L) : op l (side t l.length z.1, z.2) = op (see t l) z := by
  cases t; /-> ⊢ op l (side false (List.length l) z.1, z.2) = op (see false l) z -/ rfl
  --> ⊢ op l (side true (List.length l) z.1, z.2) = op (see true l) z
  by_cases h : 0 ≤ z.1 ∧ z.1 < l.length
  --> h : 0 ≤ z.1 ∧ z.1 < ↑(List.length l)
  · simp (disch := omega) only [op, see, side, cond, List.getD_reverse, if_true, decide_eq_true, show (l.length - 1 - z.1).toNat = l.length - 1 - z.1.toNat by omega]
  --> h : ¬(0 ≤ z.1 ∧ z.1 < ↑(List.length l))
  · rw [Bool.eq_iff_iff]; /-> ⊢ op l (side true (List.length l) z.1, z.2) = true ↔ op (see true l) z = true -/ constructor <;> intro k <;> have := op_mem k <;> simp [side] at this <;> omega

variable [NeZero L] {f : Pt L → ℝ} {M c : ℝ}

def around (f : Pt L → ℝ) (z : Pt L) : ℝ := (nb f z + (if z.1 = 0 then r0 else 0) * f z) / 4
def Below (A : Rows L) (f : Pt L → ℝ) : Prop := ∀ z : Pt L, z.1 < A.length → f z ≤ if op A z then around f z else 0
def chi (A : Rows L) (z : Pt L) : ℝ := ⨆ f : {f // Below A f ∧ ∀ z, f z ≤ 1}, f.1 z

theorem around_mono {g : Pt L → ℝ} (h : ∀ x, x.1 ≤ z.1 + 1 → f x ≤ g x) : (if t then around f z else 0) ≤ if t then around g z else 0 := by
  split; swap; /-> h✝ : ¬t = true  ⊢ 0 ≤ 0 -/ rfl
  --> h✝ : t = true  ⊢ around f z ≤ around g z
  simp only [around, nb, r0]; /-> ⊢ (f (z.1 + 1, z.2) + f (z.1 - 1, z.2) + f (z.1, z.2 + 1) + f (z.1, z.2 - 1) + (if z.1 = 0 then 0.22 else 0) * f z) / 4 ≤ (g (z.1 + 1, z.2) + g (z.1 - 1, z.2) + g (z.1, z.2 + 1) + g (z.1, z.2 - 1) + (if z.1 = 0 then 0.22 else 0) * g z) / 4 -/ gcongr <;> exact h _ (by omega)

instance : Nonempty {f // Below A f ∧ ∀ z, f z ≤ 1} := ⟨0, by simp [Below, around, nb]⟩
theorem Below.le_chi (h : Below A f) (k : ∀ z, f z ≤ 1) (z) : f z ≤ chi A z :=
  le_ciSup_of_le ⟨1, Set.forall_mem_range.2 (·.2.2 z)⟩ (⟨f, h, k⟩ : {f // Below A f ∧ ∀ z, f z ≤ 1}) le_rfl
theorem chi_nonneg (A : Rows L) (z) : 0 ≤ chi A z := Below.le_chi (f := 0) (by simp [Below, around, nb]) (by simp) z
theorem chi_le_one (A : Rows L) (z) : chi A z ≤ 1 := ciSup_le (·.2.2 z)
theorem below_chi (h : A <+: B) : Below A (chi B) := fun z k => ciSup_le fun f =>
  op_prefix h k ▸ (f.2.1 z (by have := h.length_le; omega)).trans (around_mono fun x _ => f.2.1.le_chi f.2.2 x)
theorem chi_trap (h : z.1 < A.length) (k : ¬op A z) : chi A z = 0 := ((below_chi List.prefix_rfl z h).trans_eq (if_neg k)).antisymm (chi_nonneg ..)

theorem Below.le (h : Below A f) (M0 : 0 ≤ M) (k : ∀ x, f (A.length, x) ≤ M) (hz : z.1 ≤ A.length) : f z ≤ M := by
  let g (z : Pt L) := if z.1 < A.length then max 0 (f z - M) else 0
  have e (z : Pt L) (a : z.1 ≤ A.length) : f z ≤ g z + if z.1 = -1 then 0 else M := by
    split; /-> h✝ : z.1 = -1  ⊢ f z ≤ g z + 0 -/ exact (h z (by omega)).trans (by simp only [op, ‹z.1 = _›, g]; show (0 : ℝ) ≤ _; /-> ⊢ 0 ≤ (if -1 < ↑(List.length A) then max 0 (f z - M) else 0) + 0 -/ positivity)
    --> h✝ : ¬z.1 = -1  ⊢ f z ≤ g z + M
    simp only [g]; split
    --> h✝ : z.1 < ↑(List.length A)  ⊢ f z ≤ max 0 (f z - M) + M
    · grw [← le_max_right, sub_add_cancel]
    --> h✝ : ¬z.1 < ↑(List.length A)  ⊢ f z ≤ 0 + M
    · grw [← k z.2, ← a.eq_of_not_lt ‹_›, zero_add]
  grw [e z hz, max_principle (j := A.length + 1) (f := g) (fun z p => ?_) z]
  --> ⊢ (0 + if z.1 = -1 then 0 else M) ≤ M
  · split <;> simp [M0]
  --> hz : z✝.1 ≤ ↑(List.length A);  p : 0 < g z
  --> ⊢ (0 ≤ z.1 ∧ z.1 < ↑(List.length A + 1)) ∧ lap (List.length A + 1) g z ≤ 0
  obtain ⟨a, b⟩ : z.1 < A.length ∧ f z = g z + M := by clear e; grind
  have c := (h z a).trans (around_mono fun x _ => e x (by omega))
  --> c : f z ≤ if op A z = true then around (fun x => g x + if x.1 = -1 then 0 else M) z else 0
  clear_value g; split at c; swap; /-> h✝ : ¬op A z = true;  c : f z ≤ 0 -/ linarith
  --> h✝ : op A z = true;  c : f z ≤ around (fun x => g x + if x.1 = -1 then 0 else M) z
  refine ⟨by have := op_mem ‹_›; omega, ?_⟩
  --> ⊢ lap (List.length A + 1) g z ≤ 0
  simp only [lap, inj, around, nb, Nat.cast_succ, add_sub_cancel_right, if_neg a.ne, Pi.one_apply, r0, sub_eq_neg_self] at c ⊢
  --> c : f z ≤ ((g (z.1 + 1, z.2) + if z.1 + 1 = -1 then 0 else M) + (g (z.1 - 1, z.2) + if z.1 = 0 then 0 else M) + (g (z.1, z.2 + 1) + if z.1 = -1 then 0 else M) + (g (z.1, z.2 - 1) + if z.1 = -1 then 0 else M) + (if z.1 = 0 then 0.22 else 0) * (g z + if z.1 = -1 then 0 else M)) / 4
  --> ⊢ (4 - 0.22 * (0 + if z.1 = 0 then 1 else 0)) * g z - (g (z.1 + 1, z.2) + g (z.1 - 1, z.2) + g (z.1, z.2 + 1) + g (z.1, z.2 - 1)) ≤ 0
  split_ifs at c ⊢ <;> linarith

theorem Below.le_mul (h : Below A f) (M0 : 0 ≤ M) (k : ∀ x, f (A.length, x) ≤ M) (hz : z.1 ≤ A.length) : f z ≤ M * chi A z := by
  obtain rfl | p := M0.eq_or_lt
  --> M0 : 0 ≤ 0;  k : ∀ (x : Fin L), f (↑(List.length A), x) ≤ 0  ⊢ f z ≤ 0 * chi A z
  · simpa using h.le M0 k hz
  --> p : 0 < M
  rw [← div_le_iff₀' p]
  --> ⊢ f z / M ≤ chi A z
  refine (if_pos hz).ge.trans (Below.le_chi (f := fun z => if z.1 ≤ A.length then f z / M else 1) (fun z a => ?_) (fun z => ?_) z)
  --> hz : z✝.1 ≤ ↑(List.length A);  a : z.1 < ↑(List.length A)
  --> ⊢ (fun z => if z.1 ≤ ↑(List.length A) then f z / M else 1) z ≤ if op A z = true then around (fun z => if z.1 ≤ ↑(List.length A) then f z / M else 1) z else 0
  · refine le_trans ?_ (around_mono fun x _ => (if_pos (by omega)).ge)
    --> ⊢ … ≤ if op A z = true then around (fun x => f x / M) z else 0
    dsimp only; grw [if_pos a.le, h z a]; simp only [around, nb]; apply le_of_eq; /-> ⊢ (if op A z = true then (f (z.1 + 1, z.2) + f (z.1 - 1, z.2) + f (z.1, z.2 + 1) + f (z.1, z.2 - 1) + (if z.1 = 0 then r0 else 0) * f z) / 4 else 0) / M = if op A z = true then (f (z.1 + 1, z.2) / M + f (z.1 - 1, z.2) / M + f (z.1, z.2 + 1) / M + f (z.1, z.2 - 1) / M + (if z.1 = 0 then r0 else 0) * (f z / M)) / 4 else 0 -/ split <;> ring
  --> hz : z✝.1 ≤ ↑(List.length A)  ⊢ (if z.1 ≤ ↑(List.length A) then f z / M else 1) ≤ 1
  · split; /-> ⊢ f z / M ≤ 1 -/ exacts [(div_le_one p).2 (h.le M0 k ‹_›), le_rfl]

theorem mean_chi (h : Cross m c) (hL : 50 ≤ L) (c0 : 0 ≤ c) (hz : z.1 ≤ A.length) : Ex (fun ω : Cfg L m => chi (A ++ rows ω) z) ≤ c * chi A z := by
  refine Below.le_mul (f := fun z => Ex fun ω => chi (A ++ rows ω) z) (fun z a => (Ex_mono fun _ => below_chi (A.prefix_append _) z a).trans_eq ?_) c0 (fun x => ?_) hz
  --> hz : z✝.1 ≤ ↑(List.length A);  a : z.1 < ↑(List.length A)
  --> ⊢ (Ex fun x => if op A z = true then around (chi (A ++ rows x)) z else 0) = if op A z = true then around (fun z => Ex fun ω => chi (A ++ rows ω) z) z else 0
  · split <;> simp only [around, nb, div_eq_mul_inv, Ex_mul_const, Ex_add, Ex_const_mul, Ex_const]
  --> x : Fin L  ⊢ (Ex fun ω => chi (A ++ rows ω) (↑(List.length A), x)) ≤ c
  have p (B : Rows L) (z) : 0 ≤ r0 * chi B z := mul_nonneg (by norm_num [r0]) (chi_nonneg ..)
  have := h.quenched (h := fun _ : Cfg L m => 1) (M := 1) hL (A.length, x) _ le_rfl (sub_left_injective (b := (A.length : ℤ))) (by simp)
    (fun _ _ _ => ⟨by omega, by simp⟩) (fun ω z => if z.1 = -1 then r0 * chi (A ++ rows ω) (0, z.2) else chi (A ++ rows ω) z)
    (fun _ _ => ite_nonneg (p ..) (chi_nonneg ..)) (fun _ _ => ite_le_one (mul_le_one₀ (by norm_num [r0]) (chi_nonneg ..) (chi_le_one ..)) (chi_le_one ..)) ?_
  --> this : (Ex fun ω => (if (↑(List.length A), x).1 = -1 then r0 * chi (A ++ rows ω) (0, (↑(List.length A), x).2) else chi (A ++ rows ω) (↑(List.length A), x)) * 1) ≤ (1 * Ex fun x => 1) * c
  · simpa using this
  --> ⊢ ∀ (ω : Cfg L m) (z : Pt L), (0 < if z.1 = -1 then r0 * chi (A ++ rows ω) (0, z.2) else chi (A ++ rows ω) z) → z.1 < ↑(List.length A) + ↑m → -2 < z.1 ∧ (4 * if z.1 = -1 then r0 * chi (A ++ rows ω) (0, z.2) else chi (A ++ rows ω) z) ≤ nb (fun z => if z.1 = -1 then r0 * chi (A ++ rows ω) (0, z.2) else chi (A ++ rows ω) z) z ∧ (↑(List.length A) ≤ z.1 → opn ω (z.1 - ↑(List.length A), z.2) = true)
  rintro ω ⟨y, x⟩ a (b : y < _)
  --> ω : Cfg L m;  y : ℤ
  --> a : 0 < if (y, x).1 = -1 then r0 * chi (A ++ rows ω) (0, (y, x).2) else chi (A ++ rows ω) (y, x)
  --> b : y < ↑(List.length A) + ↑m
  --> ⊢ -2 < (y, x).1 ∧ (4 * if (y, x).1 = -1 then r0 * chi (A ++ rows ω) (0, (y, x).2) else chi (A ++ rows ω) (y, x)) ≤ nb … (y, x) ∧ (↑(List.length A) ≤ (y, x).1 → opn ω ((y, x).1 - ↑(List.length A), (y, x).2) = true)
  obtain rfl | e := eq_or_ne y (-1)
  --> a : 0 < if (-1, x).1 = -1 then r0 * chi (A ++ rows ω) (0, (-1, x).2) else chi (A ++ rows ω) (-1, x)
  --> b : -1 < ↑(List.length A) + ↑m
  --> ⊢ -2 < (-1, x).1 ∧ (4 * if (-1, x).1 = -1 then r0 * chi (A ++ rows ω) (0, (-1, x).2) else chi (A ++ rows ω) (-1, x)) ≤ nb … (-1, x) ∧ (↑(List.length A) ≤ (-1, x).1 → opn ω ((-1, x).1 - ↑(List.length A), (-1, x).2) = true)
  · simp [nb]; grw [← p _ (0, x + 1), ← p _ (0, x - 1), ← chi_nonneg _ (-2, x), r0]
    --> ⊢ 4 * (0.22 * chi (A ++ rows ω) (0, x)) ≤ chi (A ++ rows ω) (0, x) + 0 + 0 + 0 ∧ (↑(List.length A) ≤ -1 → opn ω (-1 - ↑(List.length A), x) = true)
    exact ⟨by linarith [chi_nonneg (A ++ rows ω) (0, x)], by omega⟩
  --> e : y ≠ -1
  have k := below_chi (A := A ++ rows ω) List.prefix_rfl (y, x) (by simpa)
  --> k : chi (A ++ rows ω) (y, x) ≤ if op (A ++ rows ω) (y, x) = true then around (chi (A ++ rows ω)) (y, x) else 0
  rw [if_neg e] at a ⊢; split at k; swap; /-> a : 0 < chi (A ++ rows ω) (y, x);  h✝ : ¬op (A ++ rows ω) (y, x) = true;  k : chi (A ++ rows ω) (y, x) ≤ 0  ⊢ -2 < (y, x).1 ∧ 4 * chi (A ++ rows ω) (y, x) ≤ … ∧ … -/ linarith
  --> a : 0 < chi (A ++ rows ω) (y, x);  h✝ : op (A ++ rows ω) (y, x) = true
  --> k : chi (A ++ rows ω) (y, x) ≤ around (chi (A ++ rows ω)) (y, x)
  --> ⊢ -2 < (y, x).1 ∧ 4 * chi (A ++ rows ω) (y, x) ≤ … ∧ …
  rename_i o; have y0 : 0 ≤ y := (op_mem o).1
  --> o : op (A ++ rows ω) (y, x) = true
  refine ⟨by omega, ?_, fun a => by rwa [op_append, if_neg a.not_gt, op_rows] at o⟩
  --> ⊢ 4 * chi (A ++ rows ω) (y, x) ≤ nb (fun z => if z.1 = -1 then r0 * chi (A ++ rows ω) (0, z.2) else chi (A ++ rows ω) z) (y, x)
  simp only [around, nb, if_neg e, if_neg (show y + 1 ≠ -1 by omega), sub_eq_neg_self] at k ⊢
  --> k : chi (A ++ rows ω) (y, x) ≤ (chi (A ++ rows ω) (y + 1, x) + chi (A ++ rows ω) (y - 1, x) + chi (A ++ rows ω) (y, x + 1) + chi (A ++ rows ω) (y, x - 1) + (if y = 0 then r0 else 0) * chi (A ++ rows ω) (y, x)) / 4
  --> ⊢ 4 * chi (A ++ rows ω) (y, x) ≤ (chi (A ++ rows ω) (y + 1, x) + if y = 0 then r0 * chi (A ++ rows ω) (0, x) else chi (A ++ rows ω) (y - 1, x)) + chi (A ++ rows ω) (y, x + 1) + chi (A ++ rows ω) (y, x - 1)
  split_ifs at k ⊢; swap; /-> h✝ : ¬y = 0;  k : chi (A ++ rows ω) (y, x) ≤ (… + 0 * chi (A ++ rows ω) (y, x)) / 4  ⊢ 4 * chi (A ++ rows ω) (y, x) ≤ chi (A ++ rows ω) (y + 1, x) + chi (A ++ rows ω) (y - 1, x) + chi (A ++ rows ω) (y, x + 1) + chi (A ++ rows ω) (y, x - 1) -/ linarith
  --> h✝ : y = 0;  k : chi (A ++ rows ω) (y, x) ≤ (… + r0 * chi (A ++ rows ω) (y, x)) / 4
  --> ⊢ 4 * chi (A ++ rows ω) (y, x) ≤ chi (A ++ rows ω) (y + 1, x) + r0 * chi (A ++ rows ω) (0, x) + chi (A ++ rows ω) (y, x + 1) + chi (A ++ rows ω) (y, x - 1)
  subst y; rw [chi_trap (z := (0 - 1, x)) (by omega) nofun] at k; rw [r0] at k ⊢; linarith

def fld (l : Rows L) := field (cfg l)

theorem below_fld (h : A <+: see t l ∧ A.length < l.length) (h' : A <+: see t l' ∧ A.length < l'.length) (a α) :
    Below A fun z => fld l a α t z - fld l' a α t z := fun z k => by
  --> ⊢ (fun z => fld l a α t z - fld l' a α t z) z ≤ if op A z = true then around (fun z => fld l a α t z - fld l' a α t z) z else 0
  have e {l : Rows L} (h : A.length < l.length) := field_half (ρ := id) (cfg l) a α t (Int.ofNat_lt.2 h) (fun _ _ _ => rfl) z k
  have x := e h.2; have y := e h'.2
  --> x : if 0 ≤ z.1 ∧ (fun z => opn (cfg l) (id (side t (List.length l) z.1), z.2)) z = true then 4 * field (pick (List.length l) id (cfg l)) a α t z = (nb (field (pick (List.length l) id (cfg l)) a α t) z + if z.1 = 0 then r0 * field (pick (List.length l) id (cfg l)) a α t z else 0) + (fun z => α + if z.1 = 0 then a (t, z.2) + α * (ξ0 / 4 * (1 - r0)) else 0) z else field (pick (List.length l) id (cfg l)) a α t z = 0
  simp only [pick_id, opn_cfg, id, op_see, op_prefix h.1 k, op_prefix h'.1 k, and_iff_right_of_imp (@op_mem _ A z · |>.1), around, nb, fld] at x y ⊢
  --> x : if op A z = true then 4 * field (cfg l) a α t z = (field (cfg l) a α t (z.1 + 1, z.2) + field (cfg l) a α t (z.1 - 1, z.2) + field (cfg l) a α t (z.1, z.2 + 1) + field (cfg l) a α t (z.1, z.2 - 1) + if z.1 = 0 then r0 * field (cfg l) a α t z else 0) + (α + …) else field (cfg l) a α t z = 0
  --> y : if op A z = true then 4 * field (cfg l') a α t z = (field (cfg l') a α t (z.1 + 1, z.2) + field (cfg l') a α t (z.1 - 1, z.2) + field (cfg l') a α t (z.1, z.2 + 1) + field (cfg l') a α t (z.1, z.2 - 1) + if z.1 = 0 then r0 * field (cfg l') a α t z else 0) + (α + if z.1 = 0 then a (t, z.2) + α * (ξ0 / 4 * (1 - r0)) else 0) else field (cfg l') a α t z = 0
  --> ⊢ (long)
  split_ifs at x y ⊢ <;> linarith

theorem fld_trap (h : A ++ [⊥] <+: see t l) (a α x) : fld l a α t (A.length, x) = 0 :=
  ((solves_sol _ _).add ((solves_sol _ _).mul α)).zero (by rw [opn_cfg, op_see, op_prefix h, op_append] <;> simp [op])

theorem fld_le (l : Rows L) {a α} {Y J : ℝ} (ha : ∀ i, |a i| ≤ 1 - r0 ^ 2) (hα : |α| ≤ Y⁻¹) (hJ : l.length ≤ J) (z) : fld l a α t z ≤ 1.22 + Y⁻¹ * ((J + 4) ^ 2 / 8) := by
  have := (abs_nonneg _).trans hα
  --> this : 0 ≤ Y⁻¹
  grw [fld, field, le_of_abs_le (abs_sol_inj _ ha _), le_of_abs_le hα, sol_feed_le, hJ]; norm_num [r0]; /-> ⊢ 0 ≤ sol (cfg l) (feed (List.length l)) (side t (List.length l) z.1, z.2) -/ exact sol_feed_nonneg ..

theorem dist_le {i : Port L} {Y : ℝ} (Y0 : 0 < Y) (M0 : 0 ≤ M) (h : A <+: see i.1 l ∧ A.length < l.length) (h' : A ++ [⊥] <+: see i.1 l')
    (k : ∀ a α, (∀ i, |a i| ≤ 1 - r0 ^ 2) → |α| ≤ Y⁻¹ → ∀ x, fld l a α i.1 (A.length, x) ≤ M) :
    ∑ k, |smat (cfg l) i k - smat (cfg l') i k| + |(gauss 0 (cfg l)).u i - (gauss 0 (cfg l')).u i| / Y ≤ M * chi A (0, i.2) := by
  have (x : ℝ) : ∃ s, |s| = 1 ∧ |x| = x * s := (abs_choice x).elim (⟨1, by simp [·]⟩) (⟨-1, by simp [·]⟩)
  choose s s1 s2 using this
  --> s : ℝ → ℝ;  s1 : ∀ (x : ℝ), |s x| = 1;  s2 : ∀ (x : ℝ), |x| = x * s x
  have e {l : Rows L} (h : A.length < l.length) (a : Port L → ℝ) (α) : fld l (fun k => (1 - r0 ^ 2) * a k) α i.1 (0, i.2) =
      ∑ k, smat (cfg l) i k * a k + r0 * a i + α * ((gauss 0 (cfg l)).u i + ξ0 / 4) := by
    rw [fld, field, show (side i.1 _ 0, i.2) = port l.length i by simp [side, port], (solves_sol _ _).at_port h.pos, tot_inj h.pos]
    --> ⊢ ∑ i_1, green (cfg l) i (port (List.length l) i_1) * ((1 - r0 ^ 2) * a i_1) + α * sol (cfg l) (feed (List.length l)) (port (List.length l) i) = …
    simp only [gauss, smat, Matrix.of_apply, sub_mul _ (ite ..)]
    --> ⊢ … = ∑ k, ((1 - r0 ^ 2) * green (cfg l) i (port (List.length l) k) * a k - (if i = k then r0 else 0) * a k) + r0 * a i + α * (sol (cfg l) (feed (List.length l)) (port (List.length l) i) - ξ0 / 4 + ξ0 / 4)
    simp [mul_assoc, mul_left_comm]
  have p : A.length < l'.length := by simpa using h'.length_le
  refine le_trans ?_ ((below_fld h ⟨(A.prefix_append _).trans h', p⟩ (fun k => (1 - r0 ^ 2) * s (smat (cfg l) i k - smat (cfg l') i k))
    (s ((gauss 0 (cfg l)).u i - (gauss 0 (cfg l')).u i) / Y)).le_mul M0 (fun x => ?_) (Nat.cast_nonneg _))
  --> ⊢ … ≤ fld l (fun k => (1 - r0 ^ 2) * s (smat (cfg l) i k - smat (cfg l') i k)) (s ((gauss 0 (cfg l)).u i - (gauss 0 (cfg l')).u i) / Y) i.1 (0, i.2) - fld l' (fun k => (1 - r0 ^ 2) * s (smat (cfg l) i k - smat (cfg l') i k)) (s ((gauss 0 (cfg l)).u i - (gauss 0 (cfg l')).u i) / Y) i.1 (0, i.2)
  · rw [e p, e h.2]; simp only [s2, sub_mul, sum_sub_distrib]; apply le_of_eq; ring
  --> x : Fin L
  --> ⊢ fld l (fun k => (1 - r0 ^ 2) * s (smat (cfg l) i k - smat (cfg l') i k)) (s ((gauss 0 (cfg l)).u i - (gauss 0 (cfg l')).u i) / Y) i.1 (↑(List.length A), x) - fld l' (fun k => (1 - r0 ^ 2) * s (smat (cfg l) i k - smat (cfg l') i k)) (s ((gauss 0 (cfg l)).u i - (gauss 0 (cfg l')).u i) / Y) i.1 (↑(List.length A), x) ≤ M
  · rw [fld_trap h', sub_zero]; /-> ⊢ fld l (fun k => (1 - r0 ^ 2) * s (smat (cfg l) i k - smat (cfg l') i k)) (s ((gauss 0 (cfg l)).u i - (gauss 0 (cfg l')).u i) / Y) i.1 (↑(List.length A), x) ≤ M -/ exact k _ _ (by norm_num [s1, r0]) (by simp [abs_div, s1, abs_of_pos Y0]) x

theorem fld_feed (l : Rows L) (t z) : fld l 0 1 t z = sol (cfg l) (feed l.length) (side t l.length z.1, z.2) := by
  simp [fld, field, Solves.sol_eq (show Solves (cfg l) (inj _ 0) 0 by simp [Solves, lap, nb, inj])]

theorem mean_fld (h : Cross m c) (hL : 50 ≤ L) (c0 : 0 ≤ c) (hz : z.1 ≤ A.length) (l : Bool → Cfg L m → Rows L)
    (k : ∀ b ω, (A ++ see t (rows ω) <+: see t (l b ω) ∧ (A ++ see t (rows ω)).length < (l b ω).length) ∧ (l b ω).length ≤ j) :
    Ex (fun ω => |fld (l true ω) 0 1 t z - fld (l false ω) 0 1 t z|) ≤ (j + 4) ^ 2 / 8 * c := by
  have e (f : Rows L → ℝ) : Ex (fun ω : Cfg L m => f (rows ω)) = Ex fun ω : Cfg L m => f (see t (rows ω)) := by cases t; rfl; /-> k : ∀ (b : Bool) (ω : Cfg L m), (A ++ see true (rows ω) <+: see true (l b ω) ∧ List.length (A ++ see true (rows ω)) < List.length (l b ω)) ∧ List.length (l b ω) ≤ j  ⊢ (Ex fun ω => f (rows ω)) = Ex fun ω => f (see true (rows ω)) -/ exact Ex_reverse f
  grw [← mul_le_of_le_one_right c0 (chi_le_one A z), ← mean_chi h hL c0 hz, e fun M => chi (A ++ M) z, ← Ex_const_mul]
  --> ⊢ … ≤ Ex fun ω => (↑j + 4) ^ 2 / 8 * chi (A ++ see t (rows ω)) z
  refine Ex_mono fun ω => abs_sub_le_iff.2 ⟨?_, ?_⟩ <;> exact (below_fld (k _ ω).1 (k _ ω).1 0 1).le_mul (by positivity)
    (fun _ => le_of_abs_le (by simpa only [fld_feed] using feed_sub (k _ ω).2 (k _ ω).2 ..)) (by simp; omega)

end
end Ap.Tl
end

section -- Tl.Bulk
/-! One more row adds nearly `μ` to the mean of `W`, whatever the rows at both ends are. -/
namespace Ap.Tl
noncomputable section
open Trap Finset Wk Numerics
set_option maxHeartbeats 200000

variable {L j k : ℕ} [NeZero L] {V μ : ℝ}

def energy (V : ℝ) (l : Rows L) : ℝ := (gauss V (cfg l)).W
def portion (n : ℕ) (f : ℤ → ℝ) : ℝ := ∑ y ∈ range n, f y + ξ0 / 4 * (1 - r0) * f 0

theorem energy_eq (l : Rows L) {m n} (e : l.length = m + k + n) (h : 0 < m) : energy V l = (∑ x, (portion m (fld l 0 1 false ⟨·, x⟩) +
    ∑ y ∈ range k, fld l 0 1 false (m + y, x) + portion n (fld l 0 1 true ⟨·, x⟩)) - (m + k + n) * L * V / 4) / 0.9516 - L * ξ0 ^ 2 / (8 * (1 + r0)) := by
  simp only [energy, gauss, tot_feed (show 0 < l.length by omega), fld_feed, portion]
  generalize sol (cfg l) _ = f
  --> f : Pt L → ℝ  ⊢ (long)
  rw [e, tot, sum_comm, Fintype.sum_prod_type_right, mul_sum, ← sum_add_distrib]
  congr! 4 with x
  --> x : Fin L;  a✝ : x ∈ univ
  --> ⊢ ∑ x_1 ∈ range (m + k + n), f (↑x_1, x) + ξ0 / 4 * (1 - r0) * ∑ x_1, f (port (m + k + n) (x_1, x)) = ∑ x_1 ∈ range m, f (side false (m + k + n) ↑x_1, x) + ξ0 / 4 * (1 - r0) * f (side false (m + k + n) 0, x) + ∑ x_1 ∈ range k, f (side false (m + k + n) (↑m + ↑x_1), x) + (∑ x_1 ∈ range n, f (side true (m + k + n) ↑x_1, x) + ξ0 / 4 * (1 - r0) * f (side true (m + k + n) 0, x))
  · simp only [sum_range_add]
    --> ⊢ ∑ x_1 ∈ range m, f (↑x_1, x) + ∑ x_1 ∈ range k, f (↑(m + x_1), x) + ∑ x_1 ∈ range n, f (↑(m + k + x_1), x) + … = …
    rw [← sum_range_reflect _ n, sum_congr (s₁ := range n) (g := fun y : ℕ => f (m + k + n - 1 - y, x)) rfl fun y h => by rw [mem_range] at h; congr 2; /-> y : ℕ;  h : y < n  ⊢ ↑(m + k + (n - 1 - y)) = ↑m + ↑k + ↑n - 1 - ↑y -/ omega]
    --> ⊢ … + ∑ y ∈ range n, f (↑m + ↑k + ↑n - 1 - ↑y, x) + … = …
    simp [port, side]; /-> ⊢ ∑ x_1 ∈ range m, f (↑x_1, x) + ∑ x_1 ∈ range k, f (↑m + ↑x_1, x) + … + ξ0 / 4 * (1 - r0) * (f (↑m + ↑k + ↑n - 1, x) + f (0, x)) = ∑ x_1 ∈ range m, f (↑x_1, x) + ξ0 / 4 * (1 - r0) * f (0, x) + ∑ x_1 ∈ range k, f (↑m + ↑x_1, x) + (∑ x_1 ∈ range n, f (↑m + ↑k + ↑n - 1 - ↑x_1, x) + ξ0 / 4 * (1 - r0) * f (↑m + ↑k + ↑n - 1, x)) -/ ring
  --> ⊢ ↑(m + k + n) * ↑L * V = (↑m + ↑k + ↑n) * ↑L * V
  all_goals norm_num [r0]

theorem fld_mid {A M B : Rows L} (h : 0 < A.length) (k : 0 < B.length) {z : Pt L} (hz : 0 ≤ z.1 ∧ z.1 < M.length) :
    letI f (z : Pt L) := fld (A ++ M ++ B) 0 1 false (A.length + z.1, z.2); f z = if op M z then (nb f z + 1) / 4 else 0 := by
  have := field_half (ρ := id) (j := (A ++ M ++ B).length) (n := A.length + M.length) (cfg (A ++ M ++ B)) 0 1 false (by simpa) (fun _ _ _ => rfl) (A.length + z.1, z.2) (by omega)
  have e : op (A ++ M ++ B) (id (side false (A ++ M ++ B).length (A.length + z.1)), z.2) = op M z := by simp [side, op_append, hz.2, hz.1.not_gt]
  simp only [pick_id, opn_cfg, e, show 0 ≤ A.length + z.1 ∧ A.length + z.1 ≠ 0 by omega, true_and, if_false, nb, fld, add_sub, ← add_assoc] at this ⊢
  --> ⊢ field (cfg (A ++ M ++ B)) 0 1 false (↑(List.length A) + z.1, z.2) = if op M z = true then (field (cfg (A ++ M ++ B)) 0 1 false (↑(List.length A) + z.1 + 1, z.2) + field (cfg (A ++ M ++ B)) 0 1 false (↑(List.length A) + z.1 - 1, z.2) + field (cfg (A ++ M ++ B)) 0 1 false (↑(List.length A) + z.1, z.2 + 1) + field (cfg (A ++ M ++ B)) 0 1 false (↑(List.length A) + z.1, z.2 - 1) + 1) / 4 else 0
  split_ifs at this ⊢ <;> linarith only [this]

theorem le_of_ends {g : Pt L → ℝ} {M} (h : ∀ z : Pt L, 0 ≤ z.1 ∧ z.1 < k → 4 * g z ≤ nb g z) (a : ∀ x, g (-1, x) ≤ M ∧ g (k, x) ≤ M) (z) (hz : 0 ≤ z.1 ∧ z.1 < (k : ℤ)) : g z ≤ M := by
  let f (z : Pt L) := if 0 ≤ z.1 ∧ z.1 < k then g z - M else 0
  have e (y : ℤ) (x) (b : -1 ≤ y ∧ y ≤ k := by omega) : g (y, x) - M ≤ f (y, x) := by specialize a x; clear * - a b; /-> a : g (-1, x) ≤ M ∧ g (↑k, x) ≤ M -/ grind
  refine sub_nonpos.1 ((if_pos hz).ge.trans (max_principle (j := k) (f := f) (fun z p => ?_) z))
  --> hz : 0 ≤ z✝.1 ∧ z✝.1 < ↑k;  p : 0 < f z  ⊢ (0 ≤ z.1 ∧ z.1 < ↑k) ∧ lap k f z ≤ 0
  have b := by_contra fun b => p.ne' (if_neg b)
  --> b : 0 ≤ z.1 ∧ z.1 < ↑k
  have : 0 ≤ r0 * inj k 1 z * f z := by simp only [r0, inj, Pi.one_apply]; /-> ⊢ 0 ≤ 0.22 * ((if z.1 = ↑k - 1 then 1 else 0) + if z.1 = 0 then 1 else 0) * f z -/ positivity
  specialize h z b; simp only [lap, nb] at h ⊢
  --> h : 4 * g z ≤ g (z.1 + 1, z.2) + g (z.1 - 1, z.2) + g (z.1, z.2 + 1) + g (z.1, z.2 - 1)
  --> ⊢ (0 ≤ z.1 ∧ z.1 < ↑k) ∧ (4 - r0 * inj k 1 z) * f z - (f (z.1 + 1, z.2) + f (z.1 - 1, z.2) + f (z.1, z.2 + 1) + f (z.1, z.2 - 1)) ≤ 0
  exact ⟨b, by linarith [e (z.1 + 1) z.2, e (z.1 - 1) z.2, e z.1 (z.2 + 1), e z.1 (z.2 - 1), show f z = _ from if_pos b]⟩

def filled (V : ℝ) (k : ℕ) (A B : Rows L) : ℝ := Ex fun c : Cfg L k => energy V (A ++ rows c ++ B.reverse)

theorem filled_add {m} (e : k + m = j) (A B : Rows L) : filled V j A B = Ex (fun c : Cfg L m => filled V k (A ++ rows c) B) ∧
    filled V j A B = Ex fun c : Cfg L m => filled V k A (B ++ rows c) := by
  have := fun m n e => Ex_append (m := m) (n := n) (j := j) e fun M => energy V (A ++ M ++ B.reverse)
  --> this : ∀ (m n : ℕ), m + n = j → (Ex fun ω => energy V (A ++ rows ω ++ List.reverse B)) = Ex fun a => Ex fun b => energy V (A ++ (rows a ++ rows b) ++ List.reverse B)
  refine ⟨(this m k (by omega)).trans (by simp [filled]), (this _ _ e).trans ((Ex_comm _).trans ?_)⟩
  --> ⊢ (Ex fun b => Ex fun a => energy V (A ++ (rows a ++ rows b) ++ List.reverse B)) = …
  exact (Ex_reverse fun M => Ex fun c : Cfg L k => energy V (A ++ (rows c ++ M) ++ B.reverse)).trans (by simp only [filled, List.append_assoc, List.reverse_append])

variable [NeZero ap_L] (hc : ∀ D, Cross D (apw_C * apw_lam ^ D) ∧ 0 ≤ apw_C * apw_lam ^ D) (hL : 50 ≤ ap_L)
include hc hL

theorem mixed_filled (A B : Bool → Rows ap_L) (h : ∀ a b, 0 < (A a).length ∧ 0 < (B b).length ∧ (A a).length + k + (B b).length ≤ j) :
    |mixed fun a b => filled V k (A a) (B b)| ≤ apt_mix j k := by
  let f (a b) (c : Cfg ap_L k) := fld (A a ++ rows c ++ (B b).reverse) 0 1
  rw [apt_mix]; set e := apt_top j * _
  --> ⊢ |mixed fun a b => filled V k (A a) (B b)| ≤ ↑ap_L * (2 * ↑j + 4) * e / 0.9516
  have e0 : 0 ≤ e := mul_nonneg (by rw [apt_top]; positivity) (hc k).2
  have h1 (a z) (p : z.1 ≤ ((A a).length : ℤ)) : Ex (fun c => |f a true c false z - f a false c false z|) ≤ e :=
    mean_fld (hc k).1 hL (hc k).2 p (fun b c => A a ++ rows c ++ (B b).reverse) fun b c => by simpa [see, add_assoc] using (h a b).2
  have h2 (b z) (p : z.1 ≤ ((B b).length : ℤ)) : Ex (fun c => |f true b c true z - f false b c true z|) ≤ e :=
    mean_fld (hc k).1 hL (hc k).2 p (fun a c => A a ++ rows c ++ (B b).reverse) fun a c => by have := h a b; simp [see]; /-> b : Bool;  z : Pt ap_L;  p : z.1 ≤ ↑(List.length (B b));  a : Bool;  c : Cfg ap_L k;  this : 0 < List.length (A a) ∧ 0 < List.length (B b) ∧ List.length (A a) + k + List.length (B b) ≤ j  ⊢ List.length (B b) + k < List.length (A a) + (k + List.length (B b)) ∧ List.length (A a) + (k + List.length (B b)) ≤ j -/ omega
  have m {g : Bool → Bool → Cfg ap_L k → ℝ} {e : Bool → ℝ} (h : (∀ a, Ex (fun c => |g a true c - g a false c|) ≤ e a) ∨ ∀ b, Ex (fun c => |g true b c - g false b c|) ≤ e b) :
      Ex (fun c => |mixed (g · · c)|) ≤ e true + e false := by
    obtain h | h := h <;> grw [← h, ← h, ← Ex_add] <;> refine Ex_mono fun _ => (abs_sub _ _).trans_eq' (congrArg _ (by rw [mixed] <;> ring))
  have p {g g' : Cfg ap_L k → ℤ → ℝ} {n : ℕ} (h : ∀ y : ℤ, y ≤ n → Ex (fun c => |g c y - g' c y|) ≤ e) : Ex (fun c => |portion n (g c) - portion n (g' c)|) ≤ n * e + e := by
    simp only [portion, add_sub_add_comm, ← sum_sub_distrib, ← mul_sub]
    --> ⊢ (Ex fun c => |∑ x ∈ range n, (g c ↑x - g' c ↑x) + ξ0 / 4 * (1 - r0) * (g c 0 - g' c 0)|) ≤ ↑n * e + e
    grw [abs_add_le, abs_sum_le_sum_abs, (abs_mul ..).le, show |ξ0 / 4 * (1 - r0)| ≤ 1 by norm_num [r0, ξ0], Ex_add, Ex_const_mul, h 0 (by omega), Ex_sum, h]
    --> ⊢ ∑ a ∈ range n, e + 1 * e ≤ ↑n * e + e
    · simp
    --> a : ℕ;  a✝ : a ∈ range n  ⊢ ↑a ≤ ↑n
    · exact mod_cast mem_range_le ‹_›
  have h3 := le_of_ends (k := k) (g := fun z => Ex fun c => |mixed fun a b => f a b c false ((A a).length + z.1, z.2)|) (fun z hz => ?_)
    fun x => ⟨m (.inl fun a => h1 a _ (by omega)), m (.inr fun b => (h2 b (_, x) (Int.sub_le_self _ zero_le_one)).trans_eq' ?_)⟩
  --> h3 : ∀ (z : Pt ap_L), 0 ≤ z.1 ∧ z.1 < ↑k → (Ex fun c => |mixed fun a b => f a b c false (↑(List.length (A a)) + z.1, z.2)|) ≤ e + e
  · calc _ = |Ex fun c => ∑ x, ((mixed fun a b => portion (A a).length (f a b c false ⟨·, x⟩)) + ∑ y ∈ range k, (mixed fun a b => f a b c false ((A a).length + y, x)) +
          mixed fun a b => portion (B b).length (f a b c true ⟨·, x⟩))| / |0.9516| := ?_
      _ ≤ _ := ?_
    --> ⊢ … = |Ex fun c => ∑ x, (((mixed fun a b => portion (List.length (A a)) fun x_1 => f a b c false (x_1, x)) + ∑ y ∈ range k, mixed fun a b => f a b c false (↑(List.length (A a)) + ↑y, x)) + mixed fun a b => portion (List.length (B b)) fun x_1 => f a b c true (x_1, x))| / |0.9516|
    · have this (a b) (c : Cfg _ k) := energy_eq (V := V) (k := k) (n := (B b).length) (A a ++ rows c ++ (B b).reverse) (by simp [add_assoc]) (h a b).1
      rw [← abs_div, div_eq_mul_inv, ← Ex_mul_const]
      --> ⊢ … = |Ex fun ω => (∑ x, (((mixed fun a b => portion (List.length (A a)) fun x_1 => f a b ω false (x_1, x)) + ∑ y ∈ range k, mixed fun a b => f a b ω false (↑(List.length (A a)) + ↑y, x)) + mixed fun a b => portion (List.length (B b)) fun x_1 => f a b ω true (x_1, x))) * 0.9516⁻¹|
      simp only [mixed, filled, ← Ex_sub, this, sum_add_distrib, sum_sub_distrib, f]
      congr 2; ext; /-> x✝ : Fin k × Fin ap_L → Bool  ⊢ (long) -/ ring
    --> ⊢ |Ex fun c => ∑ x, (((mixed fun a b => portion (List.length (A a)) fun x_1 => f a b c false (x_1, x)) + ∑ y ∈ range k, mixed fun a b => f a b c false (↑(List.length (A a)) + ↑y, x)) + mixed fun a b => portion (List.length (B b)) fun x_1 => f a b c true (x_1, x))| / |0.9516| ≤ ↑ap_L * (2 * ↑j + 4) * e / 0.9516
    grw [abs_Ex_le, abs_sum_le_sum_abs, abs_add_three, abs_sum_le_sum_abs]
    --> ⊢ (Ex fun ω => ∑ i, (|mixed fun a b => portion (List.length (A a)) fun x => f a b ω false (x, i)| + ∑ i_1 ∈ range k, |mixed fun a b => f a b ω false (↑(List.length (A a)) + ↑i_1, i)| + |mixed fun a b => portion (List.length (B b)) fun x => f a b ω true (x, i)|)) / |0.9516| ≤ ↑ap_L * (2 * ↑j + 4) * e / 0.9516
    simp only [Ex_sum, Ex_add]
    --> ⊢ (∑ x, (((Ex fun ω => |mixed fun a b => portion (List.length (A a)) fun x_1 => f a b ω false (x_1, x)|) + ∑ a ∈ range k, Ex fun ω => |mixed fun a_1 b => f a_1 b ω false (↑(List.length (A a_1)) + ↑a, x)|) + Ex fun ω => |mixed fun a b => portion (List.length (B b)) fun x_1 => f a b ω true (x_1, x)|)) / |0.9516| ≤ ↑ap_L * (2 * ↑j + 4) * e / 0.9516
    grw [sum_le_sum fun x _ => add_le_add_three (m (.inl fun a => p fun y => h1 a (y, x))) (sum_le_sum fun (y : ℕ) (h : y ∈ range k) => h3 (y, x) (by simpa using h)) (m (.inr fun b => p fun y => h2 b (y, x))),
      abs_of_pos (by positivity), sum_const, sum_const]
    --> ⊢ #univ • (↑(List.length (A true)) * e + e + (↑(List.length (A false)) * e + e) + #(range k) • (e + e) + (↑(List.length (B true)) * e + e + (↑(List.length (B false)) * e + e))) / 0.9516 ≤ ↑ap_L * (2 * ↑j + 4) * e / 0.9516
    have this (a) := mul_le_mul_of_nonneg_right (Nat.cast_le.2 (h a a).2.2) (mul_nonneg ap_L.cast_nonneg e0)
    --> this : ∀ (a : Bool), ↑(List.length (A a) + k + List.length (B a)) * (↑ap_L * e) ≤ ↑j * (↑ap_L * e)
    simp only [card_fin, card_range, nsmul_eq_mul, Nat.cast_add] at this ⊢
    --> this : ∀ (a : Bool), (↑(List.length (A a)) + ↑k + ↑(List.length (B a))) * (↑ap_L * e) ≤ ↑j * (↑ap_L * e)
    --> ⊢ ↑ap_L * (… + ↑k * (e + e) + …) / 0.9516 ≤ ↑ap_L * (2 * ↑j + 4) * e / 0.9516
    gcongr ?_ / _; /-> ⊢ … ≤ ↑ap_L * (2 * ↑j + 4) * e -/ linarith only [this true, this false]
  --> z : Pt ap_L;  hz : 0 ≤ z.1 ∧ z.1 < ↑k
  --> ⊢ (4 * Ex fun c => |mixed fun a b => f a b c false (↑(List.length (A a)) + z.1, z.2)|) ≤ nb (fun z => Ex fun c => |mixed fun a b => f a b c false (↑(List.length (A a)) + z.1, z.2)|) z
  · simp only [nb, ← Ex_add, ← Ex_const_mul]
    --> ⊢ (Ex fun ω => 4 * |mixed fun a b => f a b ω false (↑(List.length (A a)) + z.1, z.2)|) ≤ Ex fun ω => |mixed fun a b => f a b ω false (↑(List.length (A a)) + (z.1 + 1), z.2)| + |mixed fun a b => f a b ω false (↑(List.length (A a)) + (z.1 - 1), z.2)| + |mixed fun a b => f a b ω false (↑(List.length (A a)) + z.1, z.2 + 1)| + |mixed fun a b => f a b ω false (↑(List.length (A a)) + z.1, z.2 - 1)|
    refine Ex_mono fun c => ?_
    --> c : Fin k × Fin ap_L → Bool
    --> ⊢ 4 * |mixed fun a b => f a b c false (↑(List.length (A a)) + z.1, z.2)| ≤ |mixed fun a b => f a b c false …| + |mixed fun a b => f a b c false …| + |mixed fun a b => f a b c false …| + |mixed fun a b => f a b c false …|
    have this (a b) := fld_mid (M := rows c) (B := (B b).reverse) (z := z) (h a b).1 (by simpa using (h a b).2.1) (by simpa using hz)
    --> this : ∀ (a b : Bool), (fun z => fld (A a ++ rows c ++ List.reverse (B b)) 0 1 false (↑(List.length (A a)) + z.1, z.2)) z = if op (rows c) z = true then (nb (fun z => fld (A a ++ rows c ++ List.reverse (B b)) 0 1 false (↑(List.length (A a)) + z.1, z.2)) z + 1) / 4 else 0
    grw [← abs_add_three, ← abs_add_le, ← Nat.abs_ofNat 4, ← abs_mul]
    --> ⊢ |OfNat.ofNat 4 * …| ≤ |(((mixed …) + …) + …) + …|
    simp only [f, this, mixed, nb]; split
    --> h✝ : op (rows c) z = true  ⊢ (long)
    exacts [(congrArg _ (by ring)).le, by simp]
  --> x : Fin ap_L;  b : Bool
  --> ⊢ (Ex fun c => |f true b c true (↑(List.length (B b)) - 1, x) - f false b c true (↑(List.length (B b)) - 1, x)|) = Ex fun c => |f true b c false (↑(List.length (A true)) + (↑k, x).1, (↑k, x).2) - f false b c false (↑(List.length (A false)) + (↑k, x).1, (↑k, x).2)|
  · have this (a c) : f a b c false ((A a).length + k, x) = f a b c true ((B b).length - 1, x) := by simp only [f, fld_feed]; congr 2; simp [side]; /-> ⊢ ↑(List.length (A a)) + ↑k = ↑(List.length (A a)) + (↑k + ↑(List.length (B b))) - ↑(List.length (B b)) -/ omega
    simp only [this]

theorem step_filled {A B A' B' : Rows ap_L} (h : 0 < min (min A.length A'.length) (min B.length B'.length) ∧ max A.length A'.length + k + max B.length B'.length < j) :
    |filled V (k + 1) A B - filled V k A B - (filled V (k + 1) A' B' - filled V k A' B')| ≤ 2 * apt_mix j k := by
  have m (A B : Cfg ap_L 1 → _) (h : ∀ c, _) := (abs_Ex_le _).trans <| Ex_le fun c => mixed_filled (V := V) (j := j) (k := k) hc hL (A c) (B c) (h c)
  --> m : ∀ (A B : Cfg ap_L 1 → Bool → Rows ap_L), (∀ (c : Fin 1 × Fin ap_L → Bool) (a b : Bool), 0 < List.length (A c a) ∧ 0 < List.length (B c b) ∧ List.length (A c a) + k + List.length (B c b) ≤ j) → |Ex fun c => mixed fun a b => filled V k (A c a) (B c b)| ≤ apt_mix j k
  grw [abs_sub_le _ (filled V (k + 1) A B' - filled V k A B'), two_mul]
  --> ⊢ |… - (filled V (k + 1) A B' - filled V k A B')| + |filled V (k + 1) A B' - filled V k A B' - …| ≤ apt_mix j k + apt_mix j k
  refine add_le_add ((m (fun c => (cond · (A ++ rows c) A)) (fun _ => (cond · B B')) ?x).trans_eq' ?_) ((m (fun _ => (cond · A A')) (fun c => (cond · (B' ++ rows c) B')) ?y).trans_eq' ?_)
  --> ⊢ ∀ (c : Fin 1 × Fin ap_L → Bool) (a b : Bool), 0 < List.length (bif a then A ++ rows c else A) ∧ 0 < List.length (bif b then B else B') ∧ List.length (bif a then A ++ rows c else A) + k + List.length (bif b then B else B') ≤ j
  case x | y => rintro _ (_ | _) (_ | _) <;> simp only [cond, List.length_append, length_rows] <;> omega
  --> ⊢ |Ex fun c => mixed fun a b => filled V k (bif a then A ++ rows c else A) (bif b then B else B')| = …
  all_goals simp only [mixed, cond, Ex_sub, Ex_const, ← (filled_add rfl _ _).1, ← (filled_add rfl _ _).2]
  --> ⊢ |filled V (k + 1) A B' - filled V (k + 1) A' B' - (filled V k A B' - filled V k A' B')| = |filled V (k + 1) A B' - filled V k A B' - (filled V (k + 1) A' B' - filled V k A' B')|
  rw [sub_sub_sub_comm]

theorem step_rate {w δ} (M : Mixing ap_L V μ w δ apw_bulk) {A B : Rows ap_L} (h : 0 < A.length ∧ 0 < B.length ∧ A.length + k + B.length = j) :
    |filled V (k + 1) A B - filled V k A B - μ| ≤ apt_bulk j k := by
  let E (j) := Ex fun c : Cfg ap_L j => energy V (rows c)
  have s (m k n j) (e : m + k + n = j) {x ε} (h : ∀ (a : Cfg ap_L m) (b : Cfg _ n), |x - (filled V (k + 1) (rows a) (rows b) - filled V k (rows a) (rows b))| ≤ ε) :
      |x - (E (j + 1) - E j)| ≤ ε := by
    simpa only [E, Ex_ends e fun _ _ => energy V, Ex_ends (show m + (k + 1) + n = j + 1 by omega) fun _ _ => energy V, filled, Ex_sub, Ex_const] using
      (abs_Ex_le _).trans <| Ex_le fun a => (abs_Ex_le _).trans (Ex_le (h a))
  have a := s _ _ _ _ h.2.2 fun _ _ => step_filled hc hL (A := A) (B := B) (j := j + 1) (by simp [h])
  --> a : |filled V (k + 1) A B - filled V k A B - (E (j + 1) - E j)| ≤ 2 * apt_mix (j + 1) k
  have b := s (j + 11) (j - 2) 1 (2 * j + 10) (by omega) fun x y => (abs_sub_comm ..).trans_le <| s 1 (j - 2) 1 j (by omega) fun _ _ =>
    step_filled hc hL (A := rows x) (B := rows y) (j := 2 * j + 11) (by simp; /-> x : Cfg ap_L (j + 11);  y x✝¹ x✝ : Cfg ap_L 1  ⊢ j + 11 + (j - 2) < 2 * j + 10 -/ omega)
  --> b : |E (j + 1) - E j - (E (2 * j + 10 + 1) - E (2 * j + 10))| ≤ 2 * apt_mix (2 * j + 11) (j - 2)
  have c := M.bulk (j := 2 * j + 10) le_rfl (by omega) 1
  --> c : |(Ex fun ω => 1 (cut 5 ω) * (gauss V ω).W) - Ex fun ω => 1 (cut 5 ω) * ((gauss V ω).W + μ)| ≤ apw_bulk (2 * j + 10) 5 * Ex fun ω => |1 ω|
  simp only [Pi.one_apply, one_mul, Ex_add, abs_one, Ex_const, mul_one, ← sub_sub] at c
  --> c : |((Ex fun ω => (gauss V ω).W) - Ex fun ω => (gauss V ω).W) - μ| ≤ apw_bulk (2 * j + 10) 5
  grw [abs_sub_le, a, abs_sub_le, b, apt_bulk, ← le_abs_self (_ + _), ← c]
  --> ⊢ 2 * apt_mix (j + 1) k + (2 * apt_mix (2 * j + 11) (j - 2) + |E (2 * j + 10 + 1) - E (2 * j + 10) - μ|) ≤ 2 * apt_mix (j + 1) k + (2 * apt_mix (2 * j + 11) (j - 2) + |((Ex fun ω => (gauss V ω).W) - Ex fun ω => (gauss V ω).W) - μ|)
  simp only [E, energy, cfg_rows fun ω => (gauss V ω).W, le_rfl]

end
end Ap.Tl
end

section -- Tl.Smooth
/-! Differences of `hs`, up to the fourth order. -/
namespace Ap.Tl
noncomputable section
open Finset Matrix NNReal

theorem hasFDerivAt_log {A} [NormedRing A] [NormedAlgebra ℝ A] [CompleteSpace A] [NormOneClass A] (tr : A →L[ℝ] ℝ) (h : ∀ a b, tr (a * b) = tr (b * a))
    {P : A} (hP : ‖P‖ < 1) : Summable (fun n : ℕ => tr (P ^ (n + 1)) * (n + 1 : ℝ)⁻¹) ∧
    HasFDerivAt (fun P => ∑' n : ℕ, tr (P ^ (n + 1)) * (n + 1 : ℝ)⁻¹) (tr ∘L .mul ℝ A (∑' n : ℕ, P ^ n)) P := by
  obtain ⟨r, a, b⟩ := exists_between hP
  --> r : ℝ;  a : ‖P‖ < r;  b : r < 1
  have r0 := (norm_nonneg _).trans_lt a
  --> r0 : 0 < r
  let T := .compL ℝ A A ℝ tr ∘L .mul ℝ A
  have s := (summable_geometric_of_lt_one r0.le b).mul_left ‖T‖
  --> s : Summable fun i => ‖T‖ * r ^ i
  have d (n : ℕ) (x : A) (_ : x ∈ Metric.ball 0 r) : HasFDerivAt (fun P => tr (P ^ (n + 1)) * (n + 1 : ℝ)⁻¹) (T (x ^ n)) x := by
    refine ((tr.hasFDerivAt.comp x (hasFDerivAt_pow' _)).mul_const _).congr_fderiv ?_
    --> ⊢ (↑n + 1)⁻¹ • tr ∘SL ∑ i ∈ range (n + 1), MulOpposite.op (x ^ i) • x ^ ((n + 1).pred - i) • ContinuousLinearMap.id ℝ A = T (x ^ n)
    ext y; simp [T]
    --> y : A  ⊢ (↑n + 1)⁻¹ * ∑ x_1 ∈ range (n + 1), tr (x ^ (n - x_1) * y * x ^ x_1) = tr (x ^ n * y)
    rw [sum_eq_card_nsmul fun i k => by rw [h, ← mul_assoc, pow_mul_pow_sub _ (mem_range_succ_iff.1 k)]]
    --> ⊢ (↑n + 1)⁻¹ * #(range (n + 1)) • tr (x ^ n * y) = tr (x ^ n * y)
    simp; /-> ⊢ (↑n + 1)⁻¹ * ((↑n + 1) * tr (x ^ n * y)) = tr (x ^ n * y) -/ field_simp
  have e (n : ℕ) (x : A) (k : x ∈ Metric.ball 0 r) : ‖T (x ^ n)‖ ≤ ‖T‖ * r ^ n := by grw [T.le_opNorm, norm_pow_le, mem_ball_zero_iff.1 k]
  rw [← mem_ball_zero_iff] at a
  --> a : P ∈ Metric.ball 0 r
  exact ⟨summable_of_summable_hasFDerivAt_of_isPreconnected s Metric.isOpen_ball Metric.isPreconnected_ball d e (Metric.mem_ball_self r0) (by simp) a,
    (hasFDerivAt_tsum_of_isPreconnected s Metric.isOpen_ball Metric.isPreconnected_ball d e (Metric.mem_ball_self r0) (by simp) a).congr_fderiv
      (T.map_tsum (summable_geometric_of_norm_lt_one hP)).symm⟩

abbrev Dat (ι : Type) := Matrix ι ι ℝ × (ι → ℝ)

variable {ι : Type} [Fintype ι] [DecidableEq ι] [Nonempty ι]

variable (ι) in
/-- Bounds on row sums, sums of squares and sources; hence on the entries of resolvents, and on solutions. -/
structure Size where
  (t q u g Y : ℝ)
  u0 : 0 < u
  hg : 1 + q + q / (1 - t ^ 2) = g
  hY : u / (1 - t ^ 2) = Y
  big : Y ≤ Fintype.card ι * u * g

variable (c : Size ι)

def Size.nrm (d : Dat ι) : ℝ := c.g * ∑ i, (l1 (d.1 i) + |d.2 i| / c.Y)
structure Size.Ok (d : Dat ι) : Prop extends Contr c.t d.1 where
  sq : ∀ i, ∑ k, d.1 i k ^ 2 ≤ c.q
  u : ∀ i, |d.2 i| ≤ c.u
def Size.Two (z : Dat ι × Dat ι) : Prop := c.Ok z.1 ∧ c.Ok z.2
abbrev Size.Lin := Tl.Lin fun z : Dat ι × Dat ι => c.nrm z.1 + c.nrm z.2

section
variable (z : Dat ι × Dat ι)
def geo := ∑' n : ℕ, (z.1.1 * z.2.1) ^ n
def ell := ∑' n : ℕ, ((z.1.1 * z.2.1) ^ (n + 1)).trace * (n + 1 : ℝ)⁻¹
def resol := fromBlocks (z.2.1 * geo z) (1 + z.2.1 * (geo z * z.1.1)) (geo z) (geo z * z.1.1)
def both := fromBlocks z.1.1 0 0 z.2.1
def source (b : Bool) : ι ⊕ ι → ℝ := bif b then Sum.elim 0 z.2.2 else Sum.elim z.1.2 0
end

variable {c} {z D : Dat ι × Dat ι} {d e : Dat ι} {s τ : ℝ} {S X : Matrix ι ι ℝ}

theorem Size.Ok.pos' (h : c.Ok d) : 0 < 1 - c.t ^ 2 ∧ 0 ≤ c.q ∧ 0 < c.g ∧ 0 < c.Y := by
  have a := sub_pos.2 (pow_lt_one₀ h.pos.le h.lt two_ne_zero)
  --> a : 0 < 1 - c.t ^ 2
  have b : 0 ≤ c.q := (h.sq Classical.ofNonempty).trans' (by positivity)
  have := c.u0
  --> this : 0 < c.u
  exact ⟨a, b, c.hg ▸ by positivity, c.hY ▸ by positivity⟩
theorem Size.Ok.neg (h : c.Ok d) : c.Ok (-d) := ⟨⟨h.pos, h.lt, h.symm.neg, by simpa [l1] using h.rows⟩, by simpa using h.sq, by simpa using h.u⟩
theorem Size.Ok.seg (h : c.Ok d) (k : c.Ok (d + e)) (a : τ ∈ Set.Icc 0 1) : c.Ok (d + τ • e) := by
  have l {f : ℝ → ℝ} (h : ConvexOn ℝ .univ f) (x y) : f (x + τ * y) ≤ (1 - τ) * f x + τ * f (x + y) :=
    (h.2 trivial trivial (sub_nonneg.2 a.2) a.1 (by ring)).trans_eq' (congrArg f (by simp only [smul_eq_mul]; /-> f : ℝ → ℝ;  h : ConvexOn ℝ Set.univ f;  x y : ℝ  ⊢ (1 - τ) * x + τ * (x + y) = x + τ * y -/ ring))
  have := a.1; have := sub_nonneg.2 a.2
  --> this✝ : 0 ≤ τ;  this : 0 ≤ 1 - τ
  refine ⟨⟨h.pos, h.lt, h.symm.add (.smul (by simpa using k.symm.sub h.symm) _), fun i => (sum_le_sum fun _ _ => l convexOn_univ_norm ..).trans ?_⟩,
    fun i => (sum_le_sum fun _ _ => l even_two.convexOn_pow ..).trans ?_, fun i => (l convexOn_univ_norm ..).trans ?_⟩ <;>
    (try simp only [sum_add_distrib, ← mul_sum]) <;> refine convex_Iic (𝕜 := ℝ) (_ : ℝ) ?_ ?_ this a.1 (sub_add_cancel ..)
  --> i : ι  ⊢ ∑ i_1, ‖d.1 i i_1‖ ∈ Set.Iic c.t
  exacts [h.rows i, k.rows i, h.sq i, k.sq i, h.u i, k.u i]

theorem abs_mulVec_le (h : Contr τ S) {v : ι → ℝ} (k : ∀ i, |v i| ≤ s) (i) : |(S *ᵥ v) i| ≤ s * τ := by
  have := (abs_nonneg _).trans (k i)
  --> this : 0 ≤ s
  grw [← h.rows i, l1, mul_sum]
  --> ⊢ |(S *ᵥ v) i| ≤ ∑ i_1, s * |S i i_1|
  exact (abs_sum_le_sum_abs ..).trans (sum_le_sum fun j _ => by grw [abs_mul, k, mul_comm])
theorem abs_mul_le (h : Contr τ S) (k : ∀ i j, |X i j| ≤ s) : (∀ i j, |(S * X) i j| ≤ s * τ) ∧ ∀ i j, |(X * S) i j| ≤ s * τ :=
  ⟨fun i j => abs_mulVec_le h (k · j) i, fun i j => (abs_mulVec_le h (k i) j).trans_eq' (by rw [← vecMul_transpose, h.symm.eq]; /-> ⊢ |(X i ᵥ* S) j| = |(X * S) i j| -/ rfl)⟩

section
open Norms.Operator
theorem Size.Two.norm_lt (h : c.Two z) : ‖z.1.1 * z.2.1‖ < 1 := by
  have {d} (h : c.Ok d) : ‖d.1‖ < 1 := by
    rw [linfty_opNorm_def, coe_lt_one, Finset.sup_lt_iff one_pos]
    --> ⊢ ∀ b ∈ univ, ∑ j, ‖d.1 b j‖₊ < 1
    exact fun i _ => coe_lt_one.1 (by push_cast; /-> i : ι;  x✝ : i ∈ univ  ⊢ ∑ i_1, ‖d.1 i i_1‖ < 1 -/ exact (h.rows i).trans_lt h.lt)
  grw [norm_mul_le, (this h.1).le, one_mul]; /-> ⊢ ‖z.2.1‖ < 1 -/ exact this h.2
theorem Size.Two.hasSum (h : c.Two z) : HasSum ((z.1.1 * z.2.1) ^ ·) (geo z) ∧ geo z = 1 + z.1.1 * z.2.1 * geo z :=
  ⟨(summable_geometric_of_norm_lt_one h.norm_lt).hasSum, geom_series_mul_one_add _ h.norm_lt |> fun _ => by
    --> ⊢ geo z = 1 + z.1.1 * z.2.1 * geo z
    rw [← sub_eq_iff_eq_add, ← one_sub_mul]; /-> ⊢ (1 - z.1.1 * z.2.1) * geo z = 1 -/ exact mul_neg_geom_series _ h.norm_lt⟩
theorem Size.Two.hasSum_ell (h : c.Two z) : HasSum (fun n : ℕ => ((z.1.1 * z.2.1) ^ (n + 1)).trace * (n + 1 : ℝ)⁻¹) (ell z) :=
  (hasFDerivAt_log (traceLinearMap ι ℝ ℝ).toContinuousLinearMap trace_mul_comm h.norm_lt).1.hasSum
theorem Size.Two.deriv (h : c.Two (z + τ • D)) : HasDerivAt (fun τ : ℝ => ell (z + τ • D)) (resol (z + τ • D) * both D).trace τ := by
  have d (S X : Matrix ι ι ℝ) := ((hasDerivAt_id' τ).smul_const X).const_add S
  --> d : ∀ (S X : Matrix ι ι ℝ), HasDerivAt (fun x => S + x • X) (1 • X) τ
  refine ((hasFDerivAt_log (traceLinearMap ι ℝ ℝ).toContinuousLinearMap trace_mul_comm h.norm_lt).2.comp_hasDerivAt τ ((d ..).fun_mul (d ..))).congr_deriv ?_
  --> ⊢ (LinearMap.toContinuousLinearMap (traceLinearMap ι ℝ ℝ) ∘SL (ContinuousLinearMap.mul ℝ (Matrix ι ι ℝ)) (∑' (n : ℕ), ((z + τ • D).1.1 * (z + τ • D).2.1) ^ n)) (1 • D.1.1 * (z.2.1 + τ • D.2.1) + (z.1.1 + τ • D.1.1) * 1 • D.2.1) = (resol (z + τ • D) * both D).trace
  have (a b c d : Matrix ι ι ℝ) : (fromBlocks a b c d).trace = a.trace + d.trace := Fintype.sum_sum_type _
  show trace (geo (z + τ • D) * (_ + _)) = _
  --> ⊢ (geo (z + τ • D) * …).trace = (resol (z + τ • D) * both D).trace
  simp only [resol, both, fromBlocks_multiply, this, mul_zero, add_zero, zero_add, one_smul]
  --> ⊢ (geo (z + τ • D) * (D.1.1 * (z.2.1 + τ • D.2.1) + (z.1.1 + τ • D.1.1) * D.2.1)).trace = ((z + τ • D).2.1 * geo (z + τ • D) * D.1.1).trace + (geo (z + τ • D) * (z + τ • D).1.1 * D.2.1).trace
  rw [mul_add, trace_add, ← mul_assoc, ← mul_assoc, trace_mul_cycle]; /-> ⊢ ((z.2.1 + τ • D.2.1) * geo (z + τ • D) * D.1.1).trace + (geo (z + τ • D) * (z.1.1 + τ • D.1.1) * D.2.1).trace = … -/ rfl
end

theorem Size.Two.inv (h : c.Two z) : (fromBlocks 0 1 1 0 - both z) * resol z = 1 := by
  simp [resol, both, sub_eq_add_neg, fromBlocks_neg, fromBlocks_add, fromBlocks_multiply, mul_add, add_mul, ← mul_assoc, eq_sub_of_add_eq' h.hasSum.2.symm]
theorem Size.Two.resol_add (h : c.Two z) (k : c.Two (z + D)) : resol (z + D) - resol z = resol (z + D) * (both D * resol z) := by
  rw [show both D = fromBlocks 0 1 1 0 - both z - (fromBlocks 0 1 1 0 - both (z + D)) by simp [both, eq_sub_iff_add_eq', fromBlocks_add],
    sub_mul, h.inv, mul_one_sub, ← mul_assoc, mul_eq_one_comm.1 k.inv, one_mul]

theorem Size.Two.geo_le (h : c.Two z) {v : ι → ℝ} (k : ∀ i, |v i| ≤ s) (i) : |(geo z *ᵥ v) i| ≤ s / (1 - c.t ^ 2) := by
  obtain ⟨j, hj⟩ := Finite.exists_max (|(geo z *ᵥ v) ·|)
  --> j : ι;  hj : ∀ (x : ι), |(geo z *ᵥ v) x| ≤ |(geo z *ᵥ v) j|
  have := (abs_add_le ..).trans (add_le_add (k j) (abs_mulVec_le h.1.1 (abs_mulVec_le h.2.1 hj) j))
  --> this : |v j + (z.1.1 *ᵥ z.2.1 *ᵥ geo z *ᵥ v) j| ≤ s + |(geo z *ᵥ v) j| * c.t * c.t
  rw [show v j + _ = (geo z *ᵥ v) j by nth_rw 2 [h.hasSum.2]; simp [add_mulVec, mul_assoc]] at this
  --> this : |(geo z *ᵥ v) j| ≤ s + |(geo z *ᵥ v) j| * c.t * c.t
  grw [hj, le_div_iff₀ h.1.pos'.1]; /-> ⊢ |(geo z *ᵥ v) j| * (1 - c.t ^ 2) ≤ s -/ linarith

theorem Size.Two.resol_le (h : c.Two z) (i j) : |resol z i j| ≤ c.g := by
  have a {d e} (h : c.Ok d) (k : c.Ok e) (i j) : |(d.1 * e.1) i j| ≤ c.q := abs_le_of_sq_le_sq (by
    --> d e : Dat ι;  h : c.Ok d;  k : c.Ok e;  i j : ι  ⊢ (d.1 * e.1) i j ^ 2 ≤ c.q ^ 2
    have := h.pos'.2.1
    --> this : 0 ≤ c.q
    simp only [mul_apply, k.symm.apply j]; grw [sum_mul_sq_le_sq_mul_sq, h.sq, k.sq, sq]) h.pos'.2.1
  obtain ⟨t, q, -⟩ := h.1.pos'
  --> t : 0 < 1 - c.t ^ 2;  q : 0 ≤ c.q
  have x : ∀ i j, |(geo z * (z.1.1 * z.2.1)) i j| ≤ _ := fun i j => h.geo_le (a h.1 h.2 · j) i
  --> x : ∀ (i j : ι), |(geo z * (z.1.1 * z.2.1)) i j| ≤ c.q / (1 - c.t ^ 2)
  have e : geo z = 1 + geo z * (z.1.1 * z.2.1) := by
    rw [← sub_eq_iff_eq_add, ← mul_one_sub, mul_eq_one_comm, one_sub_mul, sub_eq_iff_eq_add]; /-> ⊢ geo z = 1 + z.1.1 * z.2.1 * geo z -/ exact h.hasSum.2
  have o (i j) : |(1 : Matrix ι ι ℝ) i j| ≤ 1 := by rw [one_apply]; /-> ⊢ |if i = j then 1 else 0| ≤ 1 -/ split <;> simp
  have s (i j) : |z.2.1 i j| ≤ 1 := ((single_le_sum (fun _ _ => abs_nonneg _) (mem_univ j)).trans (h.2.rows i)).trans h.2.lt.le
  have y := (abs_mul_le h.1.1 x).2; have := h.1.pos
  --> y : ∀ (i j : ι), |(geo z * (z.1.1 * z.2.1) * z.1.1) i j| ≤ c.q / (1 - c.t ^ 2) * c.t;  this : 0 < c.t
  generalize geo z * _ = X at e x y
  --> X : Matrix ι ι ℝ;  e : geo z = 1 + X;  x : ∀ (i j : ι), |X i j| ≤ c.q / (1 - c.t ^ 2)
  --> y : ∀ (i j : ι), |(X * z.1.1) i j| ≤ c.q / (1 - c.t ^ 2) * c.t
  rw [resol, e, ← c.hg]
  --> ⊢ |fromBlocks (z.2.1 * (1 + X)) (1 + z.2.1 * ((1 + X) * z.1.1)) (1 + X) ((1 + X) * z.1.1) i j| ≤ 1 + c.q + c.q / (1 - c.t ^ 2)
  rcases i with i | i <;> rcases j with j | j <;> simp [mul_add, add_mul] <;> grw [abs_add_le]
  --> i j : ι  ⊢ |z.2.1 i j| + |(z.2.1 * X) i j| ≤ 1 + c.q + c.q / (1 - c.t ^ 2)
  · grw [s, (abs_mul_le h.2.1 x).1]; nth_grw 2 [h.1.lt]; /-> ⊢ 1 + c.q / (1 - c.t ^ 2) * 1 ≤ 1 + c.q + c.q / (1 - c.t ^ 2) -/ linarith
  --> i j : ι
  --> ⊢ |1 i j| + |(z.2.1 * z.1.1) i j + (z.2.1 * (X * z.1.1)) i j| ≤ 1 + c.q + c.q / (1 - c.t ^ 2)
  · grw [o, abs_add_le, a h.2 h.1, (abs_mul_le h.2.1 y).1]; nth_grw 2 3 [h.1.lt]; /-> ⊢ 1 + (c.q + c.q / (1 - c.t ^ 2) * 1 * 1) ≤ 1 + c.q + c.q / (1 - c.t ^ 2) -/ linarith
  --> i j : ι  ⊢ |1 i j| + |X i j| ≤ 1 + c.q + c.q / (1 - c.t ^ 2)
  · grw [o, x]; /-> ⊢ 1 + c.q / (1 - c.t ^ 2) ≤ 1 + c.q + c.q / (1 - c.t ^ 2) -/ linarith
  --> i j : ι  ⊢ |z.1.1 i j| + |(X * z.1.1) i j| ≤ 1 + c.q + c.q / (1 - c.t ^ 2)
  · grw [(single_le_sum (fun _ _ => abs_nonneg _) (mem_univ j)).trans (h.1.rows i), y]; nth_grw 1 3 [h.1.lt]; linarith

theorem Size.Two.sol_le (h : c.Two z) (b i) : |(resol z *ᵥ source z b) i| ≤ c.Y := by
  have m {d} (h : c.Ok d) {v : ι → ℝ} {s} (k : ∀ i, |v i| ≤ s) (i) : |(d.1 *ᵥ v) i| ≤ s :=
    (abs_mulVec_le h.1 k i).trans (mul_le_of_le_one_right ((abs_nonneg _).trans (k i)) h.lt.le)
  cases b <;> cases i <;> simp [resol, source, fromBlocks_mulVec, add_mulVec, ← mulVec_mulVec, ← c.hY]
  --> val✝ : ι  ⊢ |(z.2.1 *ᵥ geo z *ᵥ z.1.2) val✝| ≤ c.u / (1 - c.t ^ 2)
  exacts [m h.2 (h.geo_le h.1.u) _, h.geo_le h.1.u _, by
    --> ⊢ |z.2.2 val✝ + (z.2.1 *ᵥ geo z *ᵥ z.1.1 *ᵥ z.2.2) val✝| ≤ c.u / (1 - c.t ^ 2)
    have := h.1.pos'.1
    --> this : 0 < 1 - c.t ^ 2
    grw [abs_add_le, h.2.u, abs_mulVec_le h.2.1 (h.geo_le (abs_mulVec_le h.1.1 h.2.u))]; field_simp; simp, h.geo_le (m h.1 h.2.u) _]

theorem Size.Two.small (h : c.Two z) (k : c.nrm D.1 + c.nrm D.2 ≤ s) (b) : ∑ i, ∑ j, |both D i j| + (∑ i, |source D b i|) / c.Y ≤ s / c.g := by
  obtain ⟨-, -, g, Y⟩ := h.1.pos'
  --> g : 0 < c.g;  Y : 0 < c.Y
  grw [← k, nrm, nrm, ← mul_add, mul_div_cancel_left₀ _ g.ne']
  --> ⊢ … ≤ ∑ i, (l1 (D.1.1 i) + |D.1.2 i| / c.Y) + ∑ i, (l1 (D.2.1 i) + |D.2.2 i| / c.Y)
  have (v : ι → ℝ) : 0 ≤ (∑ i, |v i|) / c.Y := by positivity
  cases b <;> simp [both, source, sum_add_distrib, ← sum_div, l1] <;> linarith [this D.1.2, this D.2.2]

section
variable {l : List ℝ≥0} {f : List Bool → Dat ι × Dat ι} (h : c.Lin l f) (k : ∀ x, c.Two (f x))
include h k

theorem sm_resol (i j) : Sm l c.g 1 fun x => resol (f x) i j := by
  induction l generalizing f i j with
  --> h : c.Lin [] f  ⊢ Sm [] c.g 1 fun x => resol (f x) i j
  | nil => exact (k _).resol_le ..
  | cons s l ih =>
    --> s : ℝ≥0
    --> ih : ∀ {f : List Bool → Dat ι × Dat ι}, c.Lin l f → (∀ (x : List Bool), c.Two (f x)) → ∀ (i j : ι ⊕ ι), Sm l c.g 1 fun x => resol (f x) i j
    --> h : c.Lin (s :: l) f  ⊢ Sm (s :: l) c.g 1 fun x => resol (f x) i j
    obtain ⟨h, D, a, e⟩ := h; obtain ⟨-, -, g, Y⟩ := (k []).1.pos'
    --> h : ∀ (b : Bool), Lin (fun z => c.nrm z.1 + c.nrm z.2) l fun x => f (b :: x);  D : Dat ι × Dat ι
    --> a : (fun z => c.nrm z.1 + c.nrm z.2) D ≤ ↑s
    --> e : ∀ (x : List Bool), f (true :: x) = f (false :: x) + D;  g : 0 < c.g;  Y : 0 < c.Y
    replace ih (b) := ih (h b) fun _ => k _
    --> ih : ∀ (b : Bool) (i j : ι ⊕ ι), Sm l c.g 1 fun x => resol (f (b :: x)) i j
    refine ⟨(ih · i j), (Sm.sum (s := univ) fun a => (ih true i a).mul (.sum (s := univ) fun b => (ih false b j).smul (both D a b))).mono ?_ le_rfl fun x => ?_⟩
    --> ⊢ ∑ i, c.g * ∑ i_1, c.g * |both D i i_1| ≤ c.g * ↑1 * ↑s
    · simp only [← mul_sum]; grw [le_of_add_le_of_nonneg_left ((k []).small a true) (by positivity)]; field_simp; /-> ⊢ ↑s ≤ ↑s * ↑1 -/ simp
    --> x : List Bool
    --> ⊢ ∑ i_1, resol (f (true :: x)) i i_1 * ∑ i, resol (f (false :: x)) i j * both D i_1 i = (fun x => resol (f x) i j) (true :: x) - (fun x => resol (f x) i j) (false :: x)
    · simp only [mul_comm _ (both ..), e]; /-> ⊢ ∑ x_1, resol (f (false :: x) + D) i x_1 * ∑ x_2, both D x_1 x_2 * resol (f (false :: x)) x_2 j = resol (f (false :: x) + D) i j - resol (f (false :: x)) i j -/ exact congr($((k _).resol_add (e x ▸ k _)) i j).symm

theorem sm_sol (b i) : Sm l c.Y 1 fun x => (resol (f x) *ᵥ source (f x) b) i := by
  induction l generalizing f i with
  --> h : c.Lin [] f  ⊢ Sm [] c.Y 1 fun x => (resol (f x) *ᵥ source (f x) b) i
  | nil => exact (k _).sol_le ..
  | cons s l ih =>
    --> s : ℝ≥0
    --> ih : ∀ {f : List Bool → Dat ι × Dat ι}, c.Lin l f → (∀ (x : List Bool), c.Two (f x)) → ∀ (i : ι ⊕ ι), Sm l c.Y 1 fun x => (resol (f x) *ᵥ source (f x) b) i
    --> h : c.Lin (s :: l) f  ⊢ Sm (s :: l) c.Y 1 fun x => (resol (f x) *ᵥ source (f x) b) i
    obtain ⟨h, D, a, e⟩ := h; obtain ⟨-, -, g, Y⟩ := (k []).1.pos'
    --> h : ∀ (b : Bool), Lin (fun z => c.nrm z.1 + c.nrm z.2) l fun x => f (b :: x);  D : Dat ι × Dat ι
    --> a : (fun z => c.nrm z.1 + c.nrm z.2) D ≤ ↑s
    --> e : ∀ (x : List Bool), f (true :: x) = f (false :: x) + D;  g : 0 < c.g;  Y : 0 < c.Y
    replace ih (b) := ih (h b) fun _ => k _
    --> ih : ∀ (b_1 : Bool) (i : ι ⊕ ι), Sm l c.Y 1 fun x => (resol (f (b_1 :: x)) *ᵥ source (f (b_1 :: x)) b) i
    refine ⟨(ih · i), (Sm.sum (s := univ) fun a => (sm_resol (h true) (fun _ => k _) i a).mul
      ((Sm.sum (s := univ) fun b => (ih false b).smul (both D a b)).add (.const (c := source D b a) le_rfl))).mono ?_ le_rfl fun x => ?_⟩
    --> ⊢ ∑ i, c.g * (∑ i_1, c.Y * |both D i i_1| + |source D b i|) ≤ c.Y * ↑1 * ↑s
    · have := (k []).small a b
      --> this : ∑ i, ∑ j, |both D i j| + (∑ i, |source D b i|) / c.Y ≤ ↑s / c.g
      field_simp at this; simp only [← mul_sum, sum_add_distrib]; push_cast; /-> this : ((∑ i, ∑ j, |both D i j|) * c.Y + ∑ i, |source D b i|) * c.g ≤ c.Y * ↑s  ⊢ c.g * (c.Y * ∑ i, ∑ i_1, |both D i i_1| + ∑ x, |source D b x|) ≤ c.Y * 1 * ↑s -/ linarith
    --> x : List Bool
    --> ⊢ ∑ i_1, resol (f (true :: x)) i i_1 * (∑ i, (resol (f (false :: x)) *ᵥ source (f (false :: x)) b) i * both D i_1 i + source D b i_1) = (fun x => (resol (f x) *ᵥ source (f x) b) i) (true :: x) - (fun x => (resol (f x) *ᵥ source (f x) b) i) (false :: x)
    · simp only [mul_comm _ (both ..), e]
      --> ⊢ ∑ x_1, resol (f (false :: x) + D) i x_1 * (∑ x_2, both D x_1 x_2 * … x_2 + source D b x_1) = (resol (f (false :: x) + D) *ᵥ source (f (false :: x) + D) b) i - (resol (f (false :: x)) *ᵥ source (f (false :: x)) b) i
      refine congr_fun (?_ : _ *ᵥ (both D *ᵥ _ + source D b) = _ - _) i
      --> ⊢ resol (f (false :: x) + D) *ᵥ (both D *ᵥ resol (f (false :: x)) *ᵥ source (f (false :: x)) b + source D b) = resol (f (false :: x) + D) *ᵥ source (f (false :: x) + D) b - resol (f (false :: x)) *ᵥ source (f (false :: x)) b
      rw [mulVec_add, mulVec_mulVec _ (both D), mulVec_mulVec, ← (k _).resol_add (e x ▸ k _), sub_mulVec, sub_add_eq_add_sub, ← mulVec_add]
      --> ⊢ resol (f (false :: x) + D) *ᵥ (source (f (false :: x)) b + source D b) - … = …
      congr 2; /-> ⊢ source (f (false :: x)) b + source D b = source (f (false :: x) + D) b -/ cases b <;> simp [source, ← Sum.elim_add_add]

theorem sm_dot (b) {M p} {y : List Bool → ι ⊕ ι → ℝ} (hy : ∀ i, Sm l M p (y · i)) : Sm l (Fintype.card ι * c.u * M) (p + 1) fun x => source (f x) b ⬝ᵥ y x := by
  induction l generalizing f M p y with have := (hy Classical.ofNonempty).nonneg
  | nil =>
    --> h : c.Lin [] f;  hy : ∀ (i : ι ⊕ ι), Sm [] M p fun x => y x i;  this : 0 ≤ M
    --> ⊢ Sm [] (↑(Fintype.card ι) * c.u * M) (p + 1) fun x => source (f x) b ⬝ᵥ y x
    refine (abs_sum_le_sum_abs ..).trans ?_
    --> ⊢ ∑ i, |source (f []) b i * y [] i| ≤ ↑(Fintype.card ι) * c.u * M
    simp only [abs_mul, Sm] at hy ⊢
    --> hy : ∀ (i : ι ⊕ ι), |y [] i| ≤ M  ⊢ ∑ x, |source (f []) b x| * |y [] x| ≤ ↑(Fintype.card ι) * c.u * M
    grw [hy, ← sum_mul]; gcongr; /-> ⊢ ∑ i, |source (f []) b i| ≤ ↑(Fintype.card ι) * c.u -/ cases b <;> simp [source] <;> [grw [(k _).1.u]; grw [(k _).2.u]] <;> simp
  | cons s l ih =>
    --> s : ℝ≥0
    --> ih : ∀ {f : List Bool → Dat ι × Dat ι}, c.Lin l f → (∀ (x : List Bool), c.Two (f x)) → ∀ {M : ℝ} {p : ℕ} {y : List Bool → ι ⊕ ι → ℝ}, (∀ (i : ι ⊕ ι), Sm l M p fun x => y x i) → Sm l (↑(Fintype.card ι) * c.u * M) (p + 1) fun x => source (f x) b ⬝ᵥ y x
    --> h : c.Lin (s :: l) f;  hy : ∀ (i : ι ⊕ ι), Sm (s :: l) M p fun x => y x i;  this : 0 ≤ M
    --> ⊢ Sm (s :: l) (↑(Fintype.card ι) * c.u * M) (p + 1) fun x => source (f x) b ⬝ᵥ y x
    obtain ⟨h, D, a, e⟩ := h; obtain ⟨-, -, g, Y⟩ := (k []).1.pos'
    --> h : ∀ (b : Bool), Lin (fun z => c.nrm z.1 + c.nrm z.2) l fun x => f (b :: x);  D : Dat ι × Dat ι
    --> a : (fun z => c.nrm z.1 + c.nrm z.2) D ≤ ↑s
    --> e : ∀ (x : List Bool), f (true :: x) = f (false :: x) + D;  g : 0 < c.g;  Y : 0 < c.Y
    refine ⟨fun b => ih (h b) (fun _ => k _) (hy · |>.1 b), ((ih (h false) (fun _ => k _) (hy · |>.2)).add
      (.sum (s := univ) fun i => (((hy i).1 true).smul (source D b i)).mono le_rfl (e := fun _ => rfl))).mono ?_ le_rfl fun x => ?_⟩
    --> ⊢ ↑(Fintype.card ι) * c.u * (M * ↑p * ↑s) + ∑ i, M * |source D b i| ≤ ↑(Fintype.card ι) * c.u * M * ↑(p + 1) * ↑s
    · grw [← mul_sum, (div_le_iff₀ Y).1 (le_of_add_le_of_nonneg_right ((k []).small a b) (by positivity)), c.big]; field_simp; /-> ⊢ c.u * M * ↑s * (↑p + 1) ≤ c.u * M * ↑s * ↑(p + 1) -/ simp
    --> x : List Bool
    --> ⊢ (source (f (false :: x)) b ⬝ᵥ fun x_1 => (fun x => y x x_1) (true :: x) - (fun x => y x x_1) (false :: x)) + ∑ i, (fun x => y x i) (true :: x) * source D b i = (fun x => source (f x) b ⬝ᵥ y x) (true :: x) - (fun x => source (f x) b ⬝ᵥ y x) (false :: x)
    · simp only [mul_comm (y ..), e]; /-> ⊢ (source (f (false :: x)) b ⬝ᵥ fun x_1 => y (true :: x) x_1 - y (false :: x) x_1) + ∑ x_1, source D b x_1 * y (true :: x) x_1 = source (f (false :: x) + D) b ⬝ᵥ y (true :: x) - source (f (false :: x)) b ⬝ᵥ y (false :: x) -/ cases b <;> simp [source, dotProduct, mul_sub, add_mul, sum_add_distrib] <;> ring

theorem lg_ell : Lg l 1 (ell <| f ·) := by
  induction l generalizing f with
  --> h : c.Lin [] f  ⊢ Lg [] 1 fun x => ell (f x)
  | nil => trivial
  | cons s l ih =>
    --> s : ℝ≥0
    --> ih : ∀ {f : List Bool → Dat ι × Dat ι}, c.Lin l f → (∀ (x : List Bool), c.Two (f x)) → Lg l 1 fun x => ell (f x)
    --> h : c.Lin (s :: l) f  ⊢ Lg (s :: l) 1 fun x => ell (f x)
    obtain ⟨h, D, a, e⟩ := h; obtain ⟨-, -, g, Y⟩ := (k []).1.pos'
    --> h : ∀ (b : Bool), Lin (fun z => c.nrm z.1 + c.nrm z.2) l fun x => f (b :: x);  D : Dat ι × Dat ι
    --> a : (fun z => c.nrm z.1 + c.nrm z.2) D ≤ ↑s
    --> e : ∀ (x : List Bool), f (true :: x) = f (false :: x) + D;  g : 0 < c.g;  Y : 0 < c.Y
    have m {τ : ℝ} (a) (x) : c.Two (f (false :: x) + τ • D) := have := e x ▸ k _; ⟨(k _).1.seg this.1 a, (k _).2.seg this.2 a⟩
    refine ⟨fun b => ih (h b) fun _ => k _, (Sm.mvt (fun τ a => .sum fun i => .sum fun j =>
      (sm_resol ((h false).map (· + τ • D) (⟨·, rfl, fun _ => add_right_comm ..⟩)) (m a) i j).smul _) fun x _ a => (m a x).deriv).mono ?_ le_rfl (by simp [e])⟩
    --> ⊢ ∑ i, ∑ i_1, c.g * |both D i_1 i| ≤ 1 * ↑s
    simp only [← mul_sum]; grw [sum_comm, le_of_add_le_of_nonneg_left ((k []).small a true) (by positivity)]; field_simp; /-> ⊢ ↑s ≤ ↑s -/ rfl

theorem lg_loops : Lg l (2 : ℕ) fun x => loops ((f x).1.1 * (f x).2.1) := by
  have m (x) : c.Two ((f x).1, -(f x).2) := ⟨(k x).1, (k x).2.neg⟩
  convert (lg_ell h k).comb (lg_ell (h.map (fun z => (z.1, -z.2)) fun z => ⟨(z.1, -z.2), by simp [Size.nrm, l1], fun _ => Prod.ext rfl (neg_add ..)⟩) m) 1 (-1) rfl with x
  --> ⊢ ↑2 = 1 * (|1| + |(-1)|)
  · norm_num
  --> x : List Bool  ⊢ loops ((f x).1.1 * (f x).2.1) = ell (f x) * 1 + ell ((f x).1, -(f x).2) * -1
  refine (((mul_right_injective₀ two_ne_zero).hasSum_iff fun n a => ?_).2 (((k x).hasSum_ell.mul_right _).add ((m x).hasSum_ell.mul_right _)) |>.congr_fun fun n => ?_).tsum_eq
  --> n : ℕ;  a : n ∉ Set.range fun x => 2 * x
  --> ⊢ (((f x).1.1 * (f x).2.1) ^ (n + 1)).trace * (↑n + 1)⁻¹ * 1 + ((((f x).1, -(f x).2).1.1 * ((f x).1, -(f x).2).2.1) ^ (n + 1)).trace * (↑n + 1)⁻¹ * -1 = 0
  · simp [Even.neg_pow (n := n + 1) (Nat.even_add_one.2 fun b => a ⟨_, Nat.two_mul_div_two_of_even b⟩)]
  --> n : ℕ
  --> ⊢ 2 / (2 * ↑n + 1) * (((f x).1.1 * (f x).2.1) ^ (2 * n + 1)).trace = ((fun b => (((f x).1.1 * (f x).2.1) ^ (b + 1)).trace * (↑b + 1)⁻¹ * 1 + ((((f x).1, -(f x).2).1.1 * ((f x).1, -(f x).2).2.1) ^ (b + 1)).trace * (↑b + 1)⁻¹ * -1) ∘ fun x => 2 * x) n
  · simp [(odd_two_mul_add_one n).neg_pow]; /-> ⊢ … = (((f x).1.1 * (f x).2.1) ^ (2 * n + 1)).trace * (2 * ↑n + 1)⁻¹ + (((f x).1.1 * (f x).2.1) ^ (2 * n + 1)).trace * (2 * ↑n + 1)⁻¹ -/ ring

def Size.K (c : Size ι) (j : Fin 4) : ℝ := if j = 0 then 120 else 6048 * crude (Fintype.card ι * c.u * c.Y) j ^ 2
def Dat.gauss (d : Dat ι) : Gauss ι := ⟨d.1, d.2, 0⟩

theorem sm_wick {j} (hj : j ≠ 0) : Sm l (2 * crude (Fintype.card ι * c.u * c.Y) j ^ 2) 4 fun x => Jet.c j (wick (f x).1.gauss (f x).2.gauss) := by
  have q (a b) := sm_dot h k a (sm_sol h k b)
  --> q : ∀ (a b : Bool), Sm l (↑(Fintype.card ι) * c.u * c.Y) (1 + 1) fun x => source (f x) a ⬝ᵥ resol (f x) *ᵥ source (f x) b
  have e (x a b) : link ((f x).1.1 * (f x).2.1) a b = a ⬝ᵥ (geo (f x) *ᵥ b) :=
    (hasSum_sum fun i _ => (hasSum_sum fun j _ => (Pi.hasSum.1 (Pi.hasSum.1 (k x).hasSum.1 i) j).mul_right _).mul_left _).tsum_eq
  have s (x a b) : ((f x).2.1 *ᵥ a) ⬝ᵥ b = a ⬝ᵥ ((f x).2.1 *ᵥ b) := by rw [dotProduct_mulVec, ← mulVec_transpose, (k x).2.symm.eq]
  have Y := (q true true).nonneg
  --> Y : 0 ≤ ↑(Fintype.card ι) * c.u * c.Y
  generalize _ * c.Y = M at *
  --> M : ℝ;  q : ∀ (a b : Bool), Sm l M (1 + 1) fun x => source (f x) a ⬝ᵥ resol (f x) *ᵥ source (f x) b
  --> Y : 0 ≤ M  ⊢ Sm l (2 * crude M j ^ 2) 4 fun x => (Jet.c j) (wick (f x).1.gauss (f x).2.gauss)
  simp [source, resol, fromBlocks_mulVec, ← mulVec_mulVec] at q
  --> q : ((Sm l M 2 fun x => (f x).1.2 ⬝ᵥ (f x).2.1 *ᵥ geo (f x) *ᵥ (f x).1.2) ∧ Sm l M 2 fun x => (f x).1.2 ⬝ᵥ (1 + (f x).2.1 * (geo (f x) * (f x).1.1)) *ᵥ (f x).2.2) ∧ (Sm l M 2 fun x => (f x).2.2 ⬝ᵥ geo (f x) *ᵥ (f x).1.2) ∧ Sm l M 2 fun x => (f x).2.2 ⬝ᵥ geo (f x) *ᵥ (f x).1.1 *ᵥ (f x).2.2
  fin_cases j <;> simp [wick, Dat.gauss, e, s, crude, Y, ← mulVec_mulVec] at hj ⊢
  --> hj : True  ⊢ Sm l (2 * M) 4 fun x => (f x).2.2 ⬝ᵥ geo (f x) *ᵥ (f x).1.2
  exacts [q.2.1.mono (by linarith), q.2.1.mono (by linarith), ((q.1.1.mul q.2.2).add (q.2.1.mul q.2.1)).mono]
end

structure Size.Quad (c : Size ι) (f : Bool → Bool → Dat ι) (s r : ℝ) : Prop where
  ok : ∀ a b, c.Ok (f a b)
  fst : ∃ D, c.nrm D ≤ s ∧ ∀ b, f true b = f false b + D
  snd : ∃ D, c.nrm D ≤ r ∧ ∀ a, f a true = f a false + D

theorem Size.Quad.le {f g s r s' r' Φ} (h : c.Quad f s r) (k : c.Quad g s' r') (hΦ : ∀ a b x y, loops ((f a b).1 * (g x y).1) ≤ Φ) (j m n p q) :
    |dif m fun a => dif n fun b => dif p fun x => dif q fun y => hs j (f a b).gauss (g x y).gauss| ≤
      Real.exp Φ * c.K j * (cost m s * cost n r) * (cost p s' * cost q r') := by
  obtain ⟨h, ⟨A, a, ea⟩, B, b, eb⟩ := h; obtain ⟨k, ⟨X, x, ex⟩, Y, y, ey⟩ := k
  --> h : ∀ (a b : Bool), c.Ok (f a b);  A : Dat ι;  a : c.nrm A ≤ s
  --> ea : ∀ (b : Bool), f true b = f false b + A;  B : Dat ι;  b : c.nrm B ≤ r
  --> eb : ∀ (a : Bool), f a true = f a false + B;  k : ∀ (a b : Bool), c.Ok (g a b);  X : Dat ι
  --> x : c.nrm X ≤ s';  ex : ∀ (b : Bool), g true b = g false b + X;  Y : Dat ι;  y : c.nrm Y ≤ r'
  --> ey : ∀ (a : Bool), g a true = g a false + Y
  obtain ⟨-, -, _, _⟩ := (h true true).pos'
  --> left✝ : 0 < c.g;  right✝ : 0 < c.Y
  have z (D) : 0 ≤ c.nrm D := by simp only [nrm, l1]; /-> ⊢ 0 ≤ c.g * ∑ i, (∑ k, |D.1 i k| + |D.2 i| / c.Y) -/ positivity
  have o : c.nrm 0 = 0 := by simp [nrm, l1]
  let F (x : List Bool) := (f x[3]! x[2]!, g x[1]! x[0]!)
  have l : c.Lin [.mk r' ((z _).trans y), .mk s' ((z _).trans x), .mk r ((z _).trans b), .mk s ((z _).trans a)] F := by
    refine ⟨fun _ => ⟨fun _ => ⟨fun _ => ⟨fun _ => trivial, (A, 0), ?_⟩, (B, 0), ?_⟩, (0, X), ?_⟩, (0, Y), ?_⟩ <;> simp [F, o, a, b, x, y]
    --> x✝² x✝¹ x✝ : Bool  ⊢ f true x✝ = f false x✝ + A
    exacts [ea _, fun _ => eb _, ex _, fun _ => ey _]
  --> l : c.Lin [NNReal.mk r' ⋯, NNReal.mk s' ⋯, NNReal.mk r ⋯, NNReal.mk s ⋯] F
  have t (x) : c.Two (F x) := ⟨h .., k ..⟩
  have e := (lg_loops l t).exp fun _ => hΦ ..
  --> e : Sm [NNReal.mk r' ⋯, NNReal.mk s' ⋯, NNReal.mk r ⋯, NNReal.mk s ⋯] (Real.exp Φ) 2 fun x => Real.exp (loops ((F x).1.1 * (F x).2.1))
  rw [K]; split
  --> h✝ : j = 0  ⊢ … ≤ Real.exp Φ * 120 * (cost m s * cost n r) * (cost p s' * cost q r')
  · subst j; /-> ⊢ |dif m fun a => dif n fun b => dif p fun x => dif q fun y => hs 0 (f a b).gauss (g x y).gauss| ≤ … -/ exact le_trans (((((e.smul 1).dif q).dif p).dif n).dif m) (le_of_eq (by simp; /-> ⊢ Real.exp Φ * (1 + 1) * cost q r' * (2 + 1) * cost p s' * (3 + 1) * cost n r * (4 + 1) * cost m s = … -/ ring))
  --> h✝ : ¬j = 0
  --> ⊢ … ≤ Real.exp Φ * (6048 * crude (↑(Fintype.card ι) * c.u * c.Y) j ^ 2) * (cost m s * cost n r) * (cost p s' * cost q r')
  · exact le_trans (((((e.mul (sm_wick l t ‹_›)).dif q).dif p).dif n).dif m) (le_of_eq (by simp; /-> ⊢ Real.exp Φ * (2 * …) * (5 + 1) * cost q r' * (6 + 1) * cost p s' * (7 + 1) * cost n r * (8 + 1) * cost m s = Real.exp Φ * (6048 * crude (↑(Fintype.card ι) * c.u * c.Y) j ^ 2) * (cost m s * cost n r) * (cost p s' * cost q r') -/ ring))

end
end Ap.Tl
end

section -- Tl.Cyl
/-! The windows of lean/Sf on a cylinder. -/
namespace Ap.Tl
noncomputable section
open Trap Finset Numerics Sf Fin.CommRing
open Wk (side)
set_option maxHeartbeats 200000

variable {L j : ℕ} [NeZero L]

def strip (j : ℕ) (z : Rc.Pt) : Bool := 0 ≤ z.1 ∧ z.1 < j
def loc (j : ℕ) (i : Port L) (z : Rc.Pt) : Pt L := (side i.1 j z.1, i.2 + z.2)
def atCol (x : Fin L) (z : Rc.Pt) : Pt L := (z.1, x + z.2)
def dat (l : Rows L) : Dat (Port L) := (ap_theta⁻¹ ^ 2 • smat (cfg l), ap_theta⁻¹ • (gauss 0 (cfg l)).u)

theorem loc_zero (i : Port L) : loc j i 0 = port j i := by simp [loc, port, side]
theorem loc_surj (j) (i : Port L) : (loc j i).Surjective := fun z => ⟨(side i.1 j z.1, z.2.1 - i.2.1), by rw [loc]; /-> ⊢ (side i.1 j (side i.1 j z.1, ↑↑z.2 - ↑↑i.2).1, i.2 + ↑(side i.1 j z.1, ↑↑z.2 - ↑↑i.2).2) = z -/ cases i.1 <;> simp [side]⟩
omit [NeZero L] in theorem inj_single (i : Port L) (z) : inj j (Pi.single i 1) z = if port j i = z then 1 else 0 := by
  obtain ⟨_ | _, _⟩ := i <;> simp [inj, port, Pi.single_apply, eq_comm (b := z), Prod.ext_iff, ite_and]

theorem lap_loc (i : Port L) (f) {z} (h : strip j z) : inj j 1 (loc j i z) = out (strip j) z ∧ lap j f (loc j i z) = Lap (strip j) (f <| loc j i ·) z := by
  have : inj j 1 (loc j i z) = out (strip j) z := by
    replace h := of_decide_eq_true h
    --> h : 0 ≤ z.1 ∧ z.1 < ↑j
    simp only [inj, loc, out, Rc.nb, strip, decide_eq_true_eq, if_pos h, add_zero, Pi.one_apply]
    --> ⊢ ((if side i.1 j z.1 = ↑j - 1 then 1 else 0) + if side i.1 j z.1 = 0 then 1 else 0) = (if 0 ≤ z.1 - 1 ∧ z.1 - 1 < ↑j then 0 else 1) + if 0 ≤ z.1 + 1 ∧ z.1 + 1 < ↑j then 0 else 1
    obtain ⟨_ | _, _⟩ := i; rw [add_comm]
    --> snd✝ : Fin L
    --> ⊢ ((if side (false, snd✝).1 j z.1 = 0 then 1 else 0) + if side (false, snd✝).1 j z.1 = ↑j - 1 then 1 else 0) = …
    all_goals refine congrArg₂ _ ?_ ?_ <;> exact (if_congr (by simp [side]; omega) rfl rfl).trans (ite_not ..)
  rw [lap, this, Lap]; simp only [nb, Rc.nb, loc, true_and]
  cases i.1 <;> simp [side] <;> ring_nf

theorem strip_loc {ω : Cfg L j} {i z} (h : opn ω (loc j i z)) : strip j z := decide_eq_true (by have := opn_mem h; simp only [loc, side] at this; /-> this : (0 ≤ if i.1 = true then ↑j - 1 - z.1 else z.1) ∧ (if i.1 = true then ↑j - 1 - z.1 else z.1) < ↑j  ⊢ 0 ≤ z.1 ∧ z.1 < ↑j -/ omega)

variable [NeZero ap_L] (H : Hyp) (N : Tl.Num.Facts) (ω : Cfg ap_L j) (i : Port ap_L) {A : Rows ap_L}

def win (A : Rows ap_L) (x : Fin ap_L) := pat 0 (op A <| atCol x ·)
def Esc (A : Rows ap_L) : ℝ := ∑ x, apt_beta * esc (win A x)
def Phi (A B : Rows ap_L) : ℝ := ∑ x, phi 0 (win A x) (win B x)

include H

theorem green_le_sup (z) : green ω i (loc j i z) ≤ if strip j z then sup (wrap z) else 0 := by
  let f (z : Pt ap_L) := if strip j (side i.1 j z.1, 0) then sup (side i.1 j z.1, z.2 - i.2) else 0
  have e (z) : f (loc j i z) = if strip j z then sup (wrap z) else 0 := by simp only [f, loc]; /-> ⊢ (if strip j (side i.1 j (side i.1 j z.1), 0) = true then Sf.sup (side i.1 j (side i.1 j z.1), i.2 + ↑z.2 - i.2) else 0) = … -/ cases i.1 <;> simp [side, strip, wrap]
  clear_value f
  refine e z ▸ (solves_green ω i).le ((loc_surj j i).forall.2 fun z => ?_) _
  --> ⊢ if opn ω (loc j i z) = true then inj j (Pi.single i 1) (loc j i z) ≤ lap j f (loc j i z) else 0 ≤ f (loc j i z)
  split
  --> h✝ : opn ω (loc j i z) = true  ⊢ inj j (Pi.single i 1) (loc j i z) ≤ lap j f (loc j i z)
  · simp only [(lap_loc i f (strip_loc ‹_›)).2, e, inj_single, ← loc_zero]
    --> ⊢ (if loc j i 0 = loc j i z then 1 else 0) ≤ Lap (strip j) (fun x => if strip j x = true then Sf.sup (wrap x) else 0) z
    grw [← H.super (fun _ h => (of_decide_eq_true h).1) (strip_loc ‹_›)]
    --> ⊢ (if loc j i 0 = loc j i z then 1 else 0) ≤ if wrap z = 0 then 1 else 0
    split; swap; /-> h✝ : ¬loc j i 0 = loc j i z  ⊢ 0 ≤ if wrap z = 0 then 1 else 0 -/ positivity
    --> h✝ : loc j i 0 = loc j i z  ⊢ 1 ≤ if wrap z = 0 then 1 else 0
    rename_i h; /-> h : loc j i 0 = loc j i z -/ exact (if_pos (by obtain ⟨_ | _, _⟩ := i <;> simpa [loc, side, wrap] using h.symm)).ge
  --> h✝ : ¬opn ω (loc j i z) = true  ⊢ 0 ≤ f (loc j i z)
  · have := H.sup_nonneg (wrap z); rw [e]; /-> this : 0 ≤ Sf.sup (wrap z)  ⊢ 0 ≤ if strip j z = true then Sf.sup (wrap z) else 0 -/ positivity

theorem green_le_gc (z) : 190.32 * green ω i (loc j i z) ≤ aps_gc z.1.natAbs (min (z.2 : Fin ap_L) (ap_L - (z.2 : Fin ap_L))) := by
  grw [green_le_sup H]; split; swap; /-> h✝ : ¬strip j z = true  ⊢ 190.32 * 0 ≤ ↑(aps_gc z.1.natAbs (min (↑↑z.2) (ap_L - ↑↑z.2))) -/ simp
  --> h✝ : strip j z = true  ⊢ 190.32 * Sf.sup (wrap z) ≤ ↑(aps_gc z.1.natAbs (min (↑↑z.2) (ap_L - ↑↑z.2)))
  exact (H.sup_le (z := wrap z) (of_decide_eq_true ‹strip j z›).1).1

theorem net : Net (strip j) (opn ω <| loc j i ·) (port j · = loc j i ·) (green ω · <| loc j i ·) := by
  refine ⟨fun h => ?_, fun k z => ?_, fun k z => ⟨green_nonneg .., ?_⟩, fun z => ?_, fun a b _ => congr_fun (green_trap (of_decide_eq_true a ▸ b)) _, fun {k z} a x b => ?_⟩
  --> z✝ : Rc.Pt;  h : strip j z✝ = true
  --> ⊢ (∑ k, if decide (port j k = loc j i z✝) = true then 1 else 0) = out (strip j) z✝
  · simp [← (lap_loc i 0 h).1, ← inj_single, inj, sum_add_distrib]
  --> k : Port ap_L;  z : Rc.Pt
  --> ⊢ if opn ω (loc j i z) = true then Lap (strip j) (fun x2 => green ω k (loc j i x2)) z = if decide (port j k = loc j i z) = true then 1 else 0 else green ω k (loc j i z) = 0
  · split
    --> h✝ : opn ω (loc j i z) = true
    --> ⊢ Lap (strip j) (fun x2 => green ω k (loc j i x2)) z = if decide (port j k = loc j i z) = true then 1 else 0
    · simp only [← (lap_loc i _ (strip_loc ‹_›)).2, (solves_green ω k).lap ‹_›, inj_single, decide_eq_true_eq]
    --> h✝ : ¬opn ω (loc j i z) = true  ⊢ green ω k (loc j i z) = 0
    · exact (solves_green ω k).zero ‹_›
  --> k : Port ap_L;  z : Rc.Pt  ⊢ 190.32 * green ω k (loc j i z) ≤ 79
  · obtain ⟨x, e⟩ := loc_surj j k (loc j i z)
    --> x : Rc.Pt;  e : loc j k x = loc j i z
    grw [← e, green_le_gc H]; /-> ⊢ ↑(aps_gc x.1.natAbs (min (↑↑x.2) (ap_L - ↑↑x.2))) ≤ 79 -/ exact mod_cast min_le_left ..
  --> z : Rc.Pt  ⊢ ∑ k, green ω k (loc j i z) ≤ 1 / 0.78
  · have : Solves ω (inj j 1) (∑ k, green ω k ·) := fun z => by
      --> z : Pt ap_L
      --> ⊢ if opn ω z = true then lap j (fun x => ∑ k, green ω k x) z = inj j 1 z else (fun x => ∑ k, green ω k x) z = 0
      split <;> rename_i h
      --> h : opn ω z = true  ⊢ lap j (fun x => ∑ k, green ω k x) z = inj j 1 z
      · trans ∑ k, lap j (green ω k) z
        --> ⊢ lap j (fun x => ∑ k, green ω k x) z = ∑ k, lap j (green ω k) z
        · simp only [lap, nb, sum_sub_distrib, sum_add_distrib, mul_sum]
        --> ⊢ ∑ k, lap j (green ω k) z = inj j 1 z
        · simp [(solves_green ω _).lap h, inj, sum_add_distrib]
      --> h : ¬opn ω z = true  ⊢ (fun x => ∑ k, green ω k x) z = 0
      · exact sum_eq_zero fun k _ => (solves_green ω k).zero h
    simpa using this.le_const (β := 1 / 0.78) le_rfl (by norm_num) (fun _ _ => by rw [r0]; linarith) _
  --> k : Port ap_L;  z : Rc.Pt;  a : decide (port j k = loc j i z) = true;  x : Rc.Pt
  --> b : (z.1 - x.1).natAbs + (z.2 - x.2).natAbs ≤ 24
  --> ⊢ 190.32 * green ω k (loc j i x) ≤ ↑(aps_gc (z.1 - x.1).natAbs (z.2 - x.2).natAbs) ∧ (decide (port j k = loc j i x) = true → z = x)
  replace a := of_decide_eq_true a
  --> a : port j k = loc j i z
  have c : 2 * (x.2 - z.2).natAbs < ap_L := by have := H.par.1.1; /-> this : 50 ≤ ap_L -/ omega
  refine ⟨?_, fun e => .symm (wrap_inj c (by obtain ⟨_ | _, _⟩ := i <;> simpa [a, loc, side, wrap] using (of_decide_eq_true e).symm))⟩
  --> ⊢ 190.32 * green ω k (loc j i x) ≤ ↑(aps_gc (z.1 - x.1).natAbs (z.2 - x.2).natAbs)
  obtain ⟨a, b⟩ := Prod.mk.inj a
  --> a : (if k.1 = true then ↑j - 1 else 0) = side i.1 j z.1;  b : k.2 = i.2 + ↑z.2
  refine ((green_le_gc H ω k (side k.1 j (side i.1 j x.1), x.2 - z.2)).trans_eq' ?_).trans_eq (congrArg _ (congrArg₂ _ ?_ ((val_wrap c).trans (by omega))))
  --> ⊢ 190.32 * green ω k (loc j k (side k.1 j (side i.1 j x.1), x.2 - z.2)) = 190.32 * green ω k (loc j i x)
  · simp only [loc, b]; /-> ⊢ 190.32 * green ω k (side k.1 j (side k.1 j (side i.1 j x.1)), i.2 + ↑z.2 + ↑(x.2 - z.2)) = 190.32 * green ω k (side i.1 j x.1, i.2 + ↑x.2) -/ cases k.1 <;> simp [side]
  --> ⊢ (side k.1 j (side i.1 j x.1), x.2 - z.2).1.natAbs = (z.1 - x.1).natAbs
  · obtain ⟨_ | _, _⟩ := i <;> obtain ⟨_ | _, _⟩ := k <;> simp [side] at a ⊢ <;> omega

include N

theorem ring_fit {dom : Rc.Pt → Bool} (h : ∀ z, if dom z then 0 ≤ z.1 else z.1 < 0 ∨ 2 * apt_d ≤ z.1) : Fit 0 dom := ⟨(H.good N.1.1).1, fun p a => by
  --> ⊢ if dom (pt p) = true then aps_idx 0 p ≠ aps_N 0 else aps_N 0 ≤ aps_idx 0 p
  obtain ⟨a, b, -⟩ := N.2.1 p a
  --> a : p < 16 ∨ aps_idx 0 p ≠ aps_N 0;  b : 16 ≤ p ∧ p / 16 ≤ 2 * apt_d ∨ aps_N 0 ≤ aps_idx 0 p
  specialize h (pt p); /-> h : if dom (pt p) = true then 0 ≤ (pt p).1 else (pt p).1 < 0 ∨ 2 * ↑apt_d ≤ (pt p).1 -/ split_ifs at h ⊢ <;> rw [pt] at h <;> omega⟩

theorem ring_cell (k : Fin (aps_n 0)) : 0 ≤ (cell 0 k).1 ∧ (cell 0 k).1 < apt_d := by
  obtain ⟨a, b, c⟩ := (H.good N.1.1).1.pos k (k.2.trans_le (H.good N.1.1).1.le)
  --> a : 16 ≤ aps_pos 0 ↑k;  b : aps_pos 0 ↑k < 160;  c : aps_idx 0 (aps_pos 0 ↑k) = ↑k
  have := (N.2.1 _ b).2.2.1
  --> this : aps_pos 0 ↑k / 16 ≤ apt_d ∨ aps_n 0 ≤ aps_idx 0 (aps_pos 0 ↑k)
  rw [cell, pt]; /-> ⊢ 0 ≤ (↑(aps_pos 0 ↑k) / 16 - 1, ↑(aps_pos 0 ↑k) % 16 - 8).1 ∧ (↑(aps_pos 0 ↑k) / 16 - 1, ↑(aps_pos 0 ↑k) % 16 - 8).1 < ↑apt_d -/ omega

theorem ring_moment : (Ex fun a : Cfg _ apt_d => Ex fun b : Cfg _ apt_d => Real.exp (Phi (rows a) (rows b))) ≤ apt_F := by
  choose y e using show ∀ k : Fin (aps_n 0), ∃ y : Fin apt_d, (cell 0 k).1 = y from fun k =>
    have := ring_cell H N k; ⟨⟨(cell 0 k).1.toNat, by omega⟩, (Int.toNat_of_nonneg this.1).symm⟩
  --> y : Fin (aps_n 0) → Fin apt_d;  e : ∀ (k : Fin (aps_n 0)), (cell 0 ↑k).1 = ↑↑(y k)
  refine ((phi_moment H (fun _ => 0) (fun _ => N.1.1) (fun (x : Fin ap_L) k => (y k, x + (cell 0 k).2)) (fun x k l h => ?_) fun s => ?_).trans_eq' ?_).trans_eq (by simp [apt_F])
  --> x : Fin ap_L;  k l : Fin (aps_n 0)
  --> h : (fun k => (y k, x + ↑(cell 0 ↑k).2)) k = (fun k => (y k, x + ↑(cell 0 ↑k).2)) l  ⊢ k = l
  · exact Fin.ext <| (H.good N.1.1).1.inj k.2 l.2 <| wrap_inj (L := ap_L) (by have := H.par.1.1; simp only [cell, pt]; omega) (by simpa [wrap, e, Fin.val_inj] using h)
  --> s : Fin apt_d × Fin ap_L  ⊢ ∑ i with ∃ k, (y k, i + ↑(cell 0 ↑k).2) = s, aps_par 3 0 ≤ 60000
  · grw [← (N.2.1 (s.1 + 1) (by have := N.1.2.2.1; omega)).2.2.2, sum_range, ← sum_filter, sum_const, sum_const]
    --> ⊢ #{i | ∃ k, (y k, i + ↑(cell 0 ↑k).2) = s} • aps_par 3 0 ≤ #{a | aps_pos 0 ↑a / 16 = ↑s.1 + 1} • aps_par 3 0
    gcongr ?_ • _
    --> ⊢ #{i | ∃ k, (y k, i + ↑(cell 0 ↑k).2) = s} ≤ #{a | aps_pos 0 ↑a / 16 = ↑s.1 + 1}
    refine card_le_card_of_surjOn (fun k => s.2 - (cell 0 k).2) fun x h => ?_
    --> x : Fin ap_L;  h : x ∈ ↑{i | ∃ k, (y k, i + ↑(cell 0 ↑k).2) = s}
    --> ⊢ x ∈ (fun k => s.2 - ↑(cell 0 ↑k).2) '' ↑{a | aps_pos 0 ↑a / 16 = ↑s.1 + 1}
    obtain ⟨k, rfl⟩ := (mem_filter.1 h).2
    --> k : Fin (aps_n 0);  h : x ∈ ↑{i | ∃ k_1, (y k_1, i + ↑(cell 0 ↑k_1).2) = (y k, x + ↑(cell 0 ↑k).2)}
    --> ⊢ x ∈ (fun k_1 => (y k, x + ↑(cell 0 ↑k).2).2 - ↑(cell 0 ↑k_1).2) '' ↑{a | aps_pos 0 ↑a / 16 = ↑(y k, x + ↑(cell 0 ↑k).2).1 + 1}
    exact ⟨k, (mem_filter_univ _).2 (by have := e k; simp only [cell, pt] at this ⊢; omega), add_sub_cancel_right ..⟩
  --> ⊢ (Ex fun x => Ex fun y_1 => Real.exp (∑ i, phi 0 (fun x_1 => x (y x_1, i + ↑(cell 0 ↑x_1).2)) fun x => y_1 (y x, i + ↑(cell 0 ↑x).2))) = Ex …
  · unfold Phi win pat; /-> ⊢ … = Ex fun a => Ex fun b => Real.exp (∑ x, phi 0 (fun x_1 => (fun x_2 => op (rows a) (atCol x x_2)) (cell 0 ↑x_1)) fun x_1 => (fun x_2 => op (rows b) (atCol x x_2)) (cell 0 ↑x_1)) -/ simp only [op_rows, atCol, e, opn_fin]

theorem chi_le_esc (h : A.length = apt_d) (x) : 25000000 * chi A (0, x) ≤ esc (win A x) := by
  have := (ring_fit H N (dom := (0 ≤ ·.1)) (by simp; omega)).le_esc (op := fun z => A.length ≤ z.1 ∨ op A (atCol x z)) (f := (chi A <| atCol x ·))
    (fun z a => decide_eq_true ((of_decide_eq_true a).elim (by omega) (op_mem · |>.1))) (fun _ => chi_nonneg ..) (fun _ => chi_le_one ..)
    (fun z a => by simp only [decide_eq_true_eq, not_or, not_le] at a; exact chi_trap a.1 a.2) fun k a => ?_
  --> this : 25000000 * chi A (atCol x 0) ≤ ↑(esc (pat 0 fun z => decide (↑(List.length A) ≤ z.1 ∨ op A (atCol x z) = true)))
  · rwa [show pat 0 _ = win A x from funext fun k => by simp [win, pat, h, (ring_cell H N k).2.not_ge], show atCol x 0 = (0, x) by simp [atCol]] at this
  --> k : ℕ;  a : k < aps_n 0
  --> ⊢ Lap (fun x => decide (0 ≤ x.1)) (fun x_1 => chi A (atCol x x_1)) (cell 0 k) ≤ 0
  obtain ⟨a, b⟩ := ring_cell H N ⟨k, a⟩
  --> a : 0 ≤ (cell 0 ↑⟨k, a✝⟩).1;  b : (cell 0 ↑⟨k, a✝⟩).1 < ↑apt_d
  generalize cell 0 k = z at *
  --> z : Rc.Pt;  a : 0 ≤ z.1;  b : z.1 < ↑apt_d
  --> ⊢ Lap (fun x => decide (0 ≤ x.1)) (fun x_1 => chi A (atCol x x_1)) z ≤ 0
  have := chi_nonneg A
  --> this : ∀ (z : Pt ap_L), 0 ≤ chi A z
  have : chi A (atCol x z) ≤ around (chi A) (atCol x z) := (below_chi List.prefix_rfl _ (h ▸ b)).trans <| by
    --> ⊢ (if op A (atCol x z) = true then around (chi A) (atCol x z) else 0) ≤ around (chi A) (atCol x z)
    split; rfl; simp only [around, nb, r0]; grw [← this, ← this, ← this, ← this, ← this]; /-> h✝ : ¬op A (atCol x z) = true  ⊢ 0 ≤ (0 + 0 + 0 + 0 + (if (atCol x z).1 = 0 then 0.22 else 0) * 0) / 4 -/ simp
  simp [around, Lap, out, nb, Rc.nb, atCol, a, show 0 ≤ z.1 + 1 ∧ (1 ≤ z.1 ↔ z.1 ≠ 0) by omega, add_sub, ← add_assoc] at this ⊢
  --> this : chi A (z.1, x + ↑z.2) ≤ (chi A (z.1 + 1, x + ↑z.2) + chi A (z.1 - 1, x + ↑z.2) + chi A (z.1, x + ↑z.2 + 1) + chi A (z.1, x + ↑z.2 - 1) + (if z.1 = 0 then r0 else 0) * chi A (z.1, x + ↑z.2)) / 4
  --> ⊢ (4 - if z.1 = 0 then r0 else 0) * chi A (z.1, x + ↑z.2) ≤ chi A (z.1 - 1, x + ↑z.2) + chi A (z.1 + 1, x + ↑z.2) + chi A (z.1, x + ↑z.2 + 1) + chi A (z.1, x + ↑z.2 - 1)
  split <;> rename_i e <;> simp only [e, r0, ↓reduceIte] at this ⊢ <;> linarith only [this]

theorem loops_le_Phi {l : Bool → Rows ap_L} {A : Bool → Bool → Rows ap_L} (h : ∀ a, 2 * apt_d ≤ (l a).length ∧ ∀ t, (A a t).length = apt_d ∧ A a t <+: see t (l a)) :
    loops ((dat (l true)).1 * (dat (l false)).1) ≤ ∑ t, (Phi (A true t) (A false t) - (Esc (A true t) + Esc (A false t))) := by
  obtain ⟨T, d0, -⟩ := N.1
  --> T : 0 < aps_T;  d0 : 0 < apt_d
  have p (a) : 0 < (l a).length := by have := (h a).1; /-> this : 2 * apt_d ≤ List.length (l a) -/ omega
  have g (a) := gap_smul H.one_lt (smat_symm (p a) (cfg _)) (smat_rowsum (p a) _)
  --> g : ∀ (a : Bool), Rc.Gap (ap_theta⁻¹ ^ 2) (ap_theta⁻¹ ^ 2 • smat (cfg (l a)))
  have f {j} (h : 2 * apt_d ≤ j) := ring_fit H N (dom := strip j) fun _ => by simp only [strip, decide_eq_true_eq]; /-> j : ℕ;  h : 2 * apt_d ≤ j;  x✝ : Rc.Pt  ⊢ if 0 ≤ x✝.1 ∧ x✝.1 < ↑j then 0 ≤ x✝.1 else x✝.1 < 0 ∨ 2 * ↑apt_d ≤ x✝.1 -/ split <;> omega
  --> f : ∀ {j : ℕ}, 2 * apt_d ≤ j → Fit 0 (strip j)
  refine (loops_le_sum (g _) (g _)).trans ((Fintype.sum_prod_type _).trans_le (sum_le_sum fun t _ => ?_))
  --> t : Bool;  x✝ : t ∈ univ
  --> ⊢ ∑ y, term (ap_theta⁻¹ ^ 2) ((ap_theta⁻¹ ^ 2 • smat (cfg (l true))) (t, y)) ((ap_theta⁻¹ ^ 2 • smat (cfg (l false))) (t, y)) ≤ Phi (A true t) (A false t) - (Esc (A true t) + Esc (A false t))
  let o (a x z) := opn (cfg (l a)) (loc (l a).length (t, x) z)
  rw [le_sub_iff_add_le, ← add_zero (_ + _), ← sum_tilt (aps_par 0 0) ap_L (code (strip (2 * apt_d)) (o true 0) (o false 0) ⟨0, ·⟩) (.inl fun _ => by simp [code, o, loc, strip])]
  --> ⊢ (… + (Esc (A true t) + Esc (A false t)) + ∑ x, tilt (aps_par 0 0) fun x_1 => code (strip (2 * apt_d)) (o true 0) (o false 0) (0, ↑↑x + x_1)) ≤ Phi (A true t) (A false t)
  simp only [Esc, ← sum_add_distrib, ← mul_add]
  --> ⊢ ∑ x, (term (ap_theta⁻¹ ^ 2) (… (t, x)) (… (t, x)) + apt_beta * (↑(esc (win (A true t) x)) + ↑(esc (win (A false t) x))) + …) ≤ Phi (A true t) (A false t)
  refine sum_le_sum fun x _ => ?_
  --> x : Fin ap_L;  x✝ : x ∈ univ  ⊢ … ≤ phi 0 (win (A true t) x) (win (A false t) x)
  have V (a) : View 0 (fun k z => k = (t, x + z.2) ∧ z.1 = 0) (o a x) _ := ⟨_, _, net H _ (t, x), f (h a).1, fun _ => strip_loc, fun ⟨s, y⟩ k b => by
    --> a : Bool;  x✝ : Bool × Fin ap_L;  k : ℕ;  b : k < aps_n 0;  s : Bool;  y : Fin ap_L
    --> ⊢ decide (port (List.length (l a)) (s, y) = loc (List.length (l a)) (t, x) (cell 0 k)) = (fun k z => decide (k = (t, x + ↑z.2) ∧ z.1 = 0)) (s, y) (cell 0 k)
    have := ring_cell H N ⟨k, b⟩; have c := (h a).1
    --> this : 0 ≤ (cell 0 ↑⟨k, b⟩).1 ∧ (cell 0 ↑⟨k, b⟩).1 < ↑apt_d;  c : 2 * apt_d ≤ List.length (l a)
    generalize cell 0 k = z at *; clear * - this c
    --> z : Rc.Pt;  this : 0 ≤ z.1 ∧ z.1 < ↑apt_d
    --> ⊢ decide (port (List.length (l a)) (s, y) = loc (List.length (l a)) (t, x) z) = … (s, y) z
    rw [decide_eq_decide]; /-> ⊢ port (List.length (l a)) (s, y) = loc (List.length (l a)) (t, x) z ↔ (s, y) = (t, x + ↑z.2) ∧ z.1 = 0 -/ cases s <;> cases t <;> simp [port, loc, side] <;> omega⟩
  --> V : ∀ (a : Bool), View 0 (fun k z => decide (k = (t, x + ↑z.2) ∧ z.1 = 0)) (o a x) fun x1 x2 => green (cfg (l a)) x1 (loc (List.length (l a)) (t, x) x2)
  have w (a) : pat 0 (o a x) = win (A a t) x := funext fun k =>
    (congr_fun opn_cfg _).trans ((op_see (t := t) (atCol x (cell 0 k))).trans (op_prefix ((h a).2 t).2 (((h a).2 t).1 ▸ (ring_cell H N k).2)))
  have r {j} (ω : Cfg ap_L j) (h : 0 < j) : (ap_theta⁻¹ ^ 2 • smat ω) (t, x) = damp (fun _ => ap_theta⁻¹ ^ 2) (row (green ω · <| loc j (t, x) ·) (t, x)) := by
    ext k; rw [Matrix.smul_apply, (smat_symm h ω).apply]; simp only [damp, row, smat, Matrix.of_apply, loc_zero, r0, eq_comm (a := k), smul_eq_mul]; /-> k : Port ap_L  ⊢ ap_theta⁻¹ ^ 2 * ((1 - 0.22 ^ 2) * green ω k (port j (t, x)) - if (t, x) = k then 0.22 else 0) = (4758e6 * green ω k (port j (t, x)) - if (t, x) = k then 1100000000 else 0) * (ap_theta⁻¹ ^ 2 * 2e-10) -/ split <;> ring
  --> r : ∀ {j : ℕ} (ω : Cfg ap_L j), 0 < j → (ap_theta⁻¹ ^ 2 • smat ω) (t, x) = damp (fun x => ap_theta⁻¹ ^ 2) (row (fun x1 x2 => green ω x1 (loc j (t, x) x2)) (t, x))
  have m := H.mc.2.1 _ (H.good T).2.2.1
  --> m : 1 / ap_theta ^ 2 ≤ aps_mode (aps_par 1 0) 0 ∧ 1 / ap_theta ^ 2 ≤ aps_mode (aps_par 1 0) 1 ∧ aps_mode (aps_par 1 0) 1 < 1 ∧ 0 ≤ aps_mode (aps_par 1 0) 2 ∧ aps_mode (aps_par 1 0) 0 ^ 2 * 4e-20 ≤ aps_mode (aps_par 1 0) 3
  grw [← w, ← w, ← term_le_phi (τ := ap_theta⁻¹ ^ 2) (d := fun _ => ap_theta⁻¹ ^ 2) (i := (t, x)) H T (f le_rfl) ⟨(g t).pos, by simpa using And.intro m.2.1 m.1⟩ (by simp) (V _) (V _), r _ (p _), r _ (p _)]
  exact add_le_add le_rfl (congrArg _ (by simp [code, o, loc, strip])).le

theorem smat_sq (h : 2 * apt_d ≤ j) : ∑ k, smat ω i k ^ 2 ≤ apt_q := by
  have d0 := N.1.2.1
  --> d0 : 0 < apt_d
  by_cases o : opn ω (port j i); swap
  --> o : ¬opn ω (port j i) = true
  · exact le_add_of_le_of_nonneg (by norm_num [smat_trap o, r0]) (sum_nonneg fun _ _ => le_max_left ..)
  --> o : opn ω (port j i) = true
  have e (y : ℕ) (x : Fin ap_L) (t) (a : y < j ∧ y = if t = i.1 then 0 else j - 1) : smat ω i (t, x) ≤ 0.9516 * aps_G y (x - i.2).1 - if i = (t, x) then 0.22 else 0 := by
    grw [smat, Matrix.of_apply, show port j (t, x) = loc j i (y, x.1 - i.2.1) by obtain ⟨_ | _, _⟩ := i <;> cases t <;> simp [port, loc, side] at a ⊢ <;> omega, r0, green_le_sup H]
    --> ⊢ (((1 - 0.22 ^ 2) * if strip j (↑y, ↑↑x - ↑↑i.2) = true then Sf.sup (wrap (↑y, ↑↑x - ↑↑i.2)) else 0) - if i = (t, x) then 0.22 else 0) ≤ …
    norm_num [strip, a.1, Sf.sup, wrap, Int.not_lt.2 y.cast_nonneg]
  have this (t x) : smat ω i (t, x) ^ 2 ≤ 0.055 * |smat ω i (t, x)| + if t = i.1 then apt_over (0.9516 * aps_G 0 (x - i.2).1 - if (x - i.2).1 = 0 then 0.22 else 0) else 0 := by
    have a := smat_nonneg o (t, x)
    --> a : 0 ≤ smat ω i (t, x)
    rw [abs_of_nonneg a]; split <;> rename_i b
    --> b : t = i.1  ⊢ smat ω i (t, x) ^ 2 ≤ 55e-3 * smat ω i (t, x) + …
    · have := e 0 x t ⟨by omega, (if_pos b).symm⟩
      --> this : smat ω i (t, x) ≤ 0.9516 * aps_G 0 ↑(x - i.2) - if i = (t, x) then 0.22 else 0
      simp only [show i = (t, x) ↔ (x - i.2).1 = 0 by simp [Prod.ext_iff, b, sub_eq_zero, eq_comm]] at this
      --> this : smat ω i (t, x) ≤ 0.9516 * aps_G 0 ↑(x - i.2) - if ↑(x - i.2) = 0 then 0.22 else 0
      generalize smat ω i _ = s, _ * _ - (_ : ℝ) = B at this a ⊢
      --> s B : ℝ;  this : s ≤ B;  a : 0 ≤ s  ⊢ s ^ 2 ≤ 55e-3 * s + apt_over B
      rw [apt_over]; obtain c | c := le_total s 0.055
      --> c : s ≤ 55e-3  ⊢ s ^ 2 ≤ 55e-3 * s + max 0 (B * (B - 55e-3))
      · grw [← le_max_left]; /-> ⊢ s ^ 2 ≤ 55e-3 * s + 0 -/ nlinarith only [a, c]
      --> c : 55e-3 ≤ s  ⊢ s ^ 2 ≤ 55e-3 * s + max 0 (B * (B - 55e-3))
      · grw [← le_max_right]; /-> ⊢ s ^ 2 ≤ 55e-3 * s + B * (B - 55e-3) -/ nlinarith only [this, c]
    --> b : ¬t = i.1  ⊢ smat ω i (t, x) ^ 2 ≤ 55e-3 * smat ω i (t, x) + 0
    · have := (N.2.2.1 (min (j - 1) 60) (by omega) _ (x - i.2).2).resolve_left (by have := N.1.2.2.1; /-> this : apt_d < 9  ⊢ ¬min (j - 1) 60 + 1 < 2 * apt_d -/ omega)
      --> this : 0.9516 * aps_G (min (j - 1) 60) ↑(x - i.2) ≤ 55e-3
      rw [aps_G, min_assoc, min_self, ← aps_G] at this
      --> this : 0.9516 * aps_G (j - 1) ↑(x - i.2) ≤ 55e-3
      rw [sq, add_zero]; gcongr; grw [e (j - 1) x t ⟨by omega, (if_neg b).symm⟩, this, sub_le_self]; /-> ⊢ 0 ≤ if i = (t, x) then 0.22 else 0 -/ positivity
  grw [this, sum_add_distrib, ← mul_sum, smat_rowsum (by omega), apt_q, sum_range, ← (Equiv.subRight i.2).sum_comp, Fintype.sum_prod_type_right]
  --> ⊢ (55e-3 * 1 + ∑ y, ∑ x, if (x, y).1 = i.1 then apt_over (0.9516 * aps_G 0 ↑((x, y).2 - i.2) - if ↑((x, y).2 - i.2) = 0 then 0.22 else 0) else 0) ≤ 55e-3 + ∑ i_1, apt_over (0.9516 * aps_G 0 ↑((Equiv.subRight i.2) i_1) - if ↑((Equiv.subRight i.2) i_1) = 0 then 0.22 else 0)
  simp only [Fintype.sum_ite_eq', mul_one]; /-> ⊢ 55e-3 + ∑ x, apt_over (0.9516 * aps_G 0 ↑(x - i.2) - if ↑(x - i.2) = 0 then 0.22 else 0) ≤ … -/ rfl

end
end Ap.Tl
end

section -- Tl.Step
/-! A row of traps cuts a slab in two. So the change of a mean, from `j` rows to `j + 1`, is a sum of mixed differences. -/
namespace Ap.Tl
noncomputable section
open Trap Finset Numerics Sf Wk Real
set_option maxHeartbeats 200000

variable {j : ℕ} {A B l l' : Rows ap_L} {t : Bool} {w w' G : Rows ap_L → ℝ} {W δ : ℝ}

def sever (A B : Rows ap_L) := A ++ [⊥] ++ B.reverse
theorem sever_prefix (t A B) : cond t B A ++ [⊥] <+: see t (sever A B) := by cases t <;> simp [see, sever]

def growth (j : ℕ) (w w' G : Rows ap_L → ℝ) : ℝ := Ex (fun c : Cfg _ (j + 1) => w' (rows c) * G (rows c)) - Ex fun c : Cfg _ j => w (rows c) * G (rows c)
def Steady (j : ℕ) (w w' : Rows ap_L → ℝ) (W δ : ℝ) : Prop := (∀ M, 0 < M.length ∧ M.length ≤ j + 1 → |w M| ≤ W ∧ |w' M| ≤ W) ∧
  ∀ k (A B : Rows ap_L), apt_d ≤ A.length ∧ apt_d ≤ B.length ∧ A.length + k + B.length = j →
    |Ex (fun c : Cfg _ (k + 1) => w' (A ++ rows c ++ B.reverse)) - Ex fun c : Cfg _ k => w (A ++ rows c ++ B.reverse)| ≤ δ * apw_lam ^ k
def Ends (A B l : Rows ap_L) : Prop := 2 * apt_d ≤ l.length ∧ ∀ t, (cond t B A).length = apt_d ∧ cond t B A <+: see t l

theorem dif_growth (m) (G : Bool → _) : dif m (growth j w w' <| G ·) = growth j w w' fun l => dif m (G · l) := by
  unfold dif; split <;> simp only [sub_zero, growth, mul_sub, Ex_sub]; /-> h✝ : ¬m = 0  ⊢ ((Ex fun c => w' (rows c) * G true (rows c)) - Ex fun c => w (rows c) * G true (rows c)) - ((Ex fun c => w' (rows c) * G false (rows c)) - Ex fun c => w (rows c) * G false (rows c)) = ((Ex fun ω => w' (rows ω) * G true (rows ω)) - Ex fun ω => w' (rows ω) * G false (rows ω)) - ((Ex fun ω => w (rows ω) * G true (rows ω)) - Ex fun ω => w (rows ω) * G false (rows ω)) -/ ring

variable [NeZero ap_L] (H : Hyp)
include H

theorem size_pos (j) : 0 < apt_t ∧ apt_t < 1 ∧ 0 < 1 - apt_t ^ 2 ∧ 0.055 ≤ apt_q ∧ 0 < apt_g ∧ 0 < apt_u j ∧ 0 < apt_Y j ∧ 0 < apt_M j := by
  have := H.one_lt
  --> this : 1 < ap_theta
  have a : 0 < apt_t := by rw [apt_t]; /-> ⊢ 0 < (1 / ap_theta) ^ 2 -/ positivity
  have b : apt_t < 1 := by rw [apt_t]; field_simp; nlinarith
  have c := sub_pos.2 (pow_lt_one₀ a.le b two_ne_zero)
  --> c : 0 < 1 - apt_t ^ 2
  have d : 0.055 ≤ apt_q := le_add_of_nonneg_right (sum_nonneg fun _ _ => le_max_left ..)
  simp only [a, b, c, d, true_and, apt_g, apt_M, apt_Y, apt_u, apt_top]; /-> ⊢ 0 < 1 + apt_q + apt_q / (1 - apt_t ^ 2) ∧ 0 < 0.65 * (↑(2 * j + 1) + 1) ∧ 0 < 0.65 * (↑(2 * j + 1) + 1) / (1 - apt_t ^ 2) ∧ 0 < 1.22 + (↑(2 * j + 1) + 4) ^ 2 / 8 / (0.65 * (↑(2 * j + 1) + 1) / (1 - apt_t ^ 2)) -/ and_intros <;> positivity

def size (j : ℕ) : Size (Port ap_L) := ⟨apt_t, apt_q, apt_u j, apt_g, apt_Y j, by simp only [size_pos H j], rfl, rfl, by
  --> ⊢ apt_Y j ≤ ↑(Fintype.card (Port ap_L)) * apt_u j * apt_g
  obtain ⟨-, -, _, q, _, _, -⟩ := size_pos H j
  --> left✝² : 0 < 1 - apt_t ^ 2;  q : 55e-3 ≤ apt_q;  left✝¹ : 0 < apt_g;  left✝ : 0 < apt_u j
  grw [Fintype.card_prod, Fintype.card_fin, ← H.par.1.1, apt_g, ← q, apt_Y]; field_simp; norm_num; /-> ⊢ 1 ≤ 100 * ((1 - apt_t ^ 2) * (211 / 200) + 11 / 200) -/ linarith⟩

def reach (j : ℕ) (A : Rows ap_L) : ℝ := apt_g * ∑ x, apt_M j * chi A (0, x)
def halfNrm (j : ℕ) (t : Bool) (d : Dat (Port ap_L)) : ℝ := apt_g * ∑ x, (l1 (d.1 (t, x)) + |d.2 (t, x)| / apt_Y j)
def Mild (j : ℕ) (G : Rows ap_L → ℝ) (A B : Rows ap_L) (K : ℝ) : Prop := ∀ (f : Bool → Bool → _) {s r}, (size H j).Quad (dat <| f · ·) s r → (∀ a b, Ends A B (f a b)) →
  ∀ m n, |dif m fun a => dif n fun b => G (f a b)| ≤ K / (exp (Esc A) * exp (Esc B)) * (cost m s * cost n r)

theorem nrm_eq (d) : (size H j).nrm d = halfNrm j false d + halfNrm j true d := by
  rw [Size.nrm, Fintype.sum_prod_type, Fintype.sum_bool, mul_add, add_comm]; /-> ⊢ (size H j).g * ∑ y, (l1 (d.1 (false, y)) + |d.2 (false, y)| / (size H j).Y) + (size H j).g * ∑ y, (l1 (d.1 (true, y)) + |d.2 (true, y)| / (size H j).Y) = … -/ rfl

theorem halfNrm_le (h : (A <+: see t l ∧ A.length < l.length) ∧ l.length ≤ 2 * j + 1) (k : A ++ [⊥] <+: see t l') : halfNrm j t (dat l - dat l') ≤ reach j A := by
  obtain ⟨-, -, -, -, _, -, Y, M⟩ := size_pos H j
  --> left✝ : 0 < apt_g;  Y : 0 < apt_Y j;  M : 0 < apt_M j
  rw [halfNrm, reach]; gcongr with x
  --> x : Fin ap_L;  a✝ : x ∈ univ
  --> ⊢ l1 ((dat l - dat l').1 (t, x)) + |(dat l - dat l').2 (t, x)| / apt_Y j ≤ apt_M j * chi A (0, x)
  have : |ap_theta⁻¹| ≤ 1 := abs_inv ap_theta ▸ inv_le_one_of_one_le₀ (H.one_lt.le.trans (le_abs_self _))
  grw [← dist_le (i := (t, x)) Y M.le h.1 k fun _ _ a b _ => (fld_le l a b (Nat.cast_le.2 h.2) _).trans_eq (by rw [inv_mul_eq_div]; /-> x✝² : Port ap_L → ℝ;  x✝¹ : ℝ;  a : ∀ (i : Port ap_L), |x✝² i| ≤ 1 - r0 ^ 2;  b : |x✝¹| ≤ (apt_Y j)⁻¹  ⊢ 1.22 + (↑(2 * j + 1) + 4) ^ 2 / 8 / apt_Y j = apt_M j -/ rfl)]
  --> ⊢ … ≤ ∑ k, |smat (cfg l) (t, x) k - smat (cfg l') (t, x) k| + |(gauss 0 (cfg l)).u (t, x) - (gauss 0 (cfg l')).u (t, x)| / apt_Y j
  simp only [dat, Prod.mk_sub_mk, ← smul_sub, l1, Matrix.smul_apply, Pi.smul_apply, smul_eq_mul, abs_mul, abs_pow]
  --> ⊢ ∑ x_1, |ap_theta⁻¹| ^ 2 * |(smat (cfg l) - smat (cfg l')) (t, x) x_1| + |ap_theta⁻¹| * |((gauss 0 (cfg l)).u - (gauss 0 (cfg l')).u) (t, x)| / apt_Y j ≤ …
  grw [this]; /-> ⊢ ∑ x_1, 1 ^ 2 * … + 1 * … / apt_Y j ≤ … -/ simp

theorem dat_sever : ∃ f g : _ → _, ∀ A B i, (dat (sever A B)).1 i = f (cond i.1 B A, i) ∧ (dat (sever A B)).2 i = g (cond i.1 B A, i) := by
  refine ⟨fun z => (dat (sever z.1 z.1)).1 z.2, fun z => (dat (sever z.1 z.1)).2 z.2, fun A B i => ?_⟩
  --> A B : Rows ap_L;  i : Port ap_L
  --> ⊢ (dat (sever A B)).1 i = (fun z => (dat (sever z.1 z.1)).1 z.2) (bif i.1 then B else A, i) ∧ (dat (sever A B)).2 i = (fun z => (dat (sever z.1 z.1)).2 z.2) (bif i.1 then B else A, i)
  have a := sever_prefix i.1 A B; generalize cond i.1 B A = C at *
  --> C : Rows ap_L;  a : C ++ [⊥] <+: see i.1 (sever A B)
  --> ⊢ (dat (sever A B)).1 i = … (C, i) ∧ (dat (sever A B)).2 i = … (C, i)
  have := dist_le one_pos le_rfl ⟨(C.prefix_append _).trans a, by simpa using a.length_le⟩ (l' := sever C C) (by simpa using sever_prefix i.1 C C) fun _ _ _ _ _ => (fld_trap a ..).le
  --> this : ∑ k, |smat (cfg (sever A B)) i k - smat (cfg (sever C C)) i k| + |(gauss 0 (cfg (sever A B))).u i - (gauss 0 (cfg (sever C C))).u i| / 1 ≤ 0 * chi C (0, i.2)
  rw [zero_mul, LE.le.ge_iff_eq' (by positivity), add_eq_zero_iff_of_nonneg (by positivity) (by positivity)] at this
  --> this : ∑ k, |smat (cfg (sever A B)) i k - smat (cfg (sever C C)) i k| = 0 ∧ |(gauss 0 (cfg (sever A B))).u i - (gauss 0 (cfg (sever C C))).u i| / 1 = 0
  simp [sum_eq_zero_iff_of_nonneg, sub_eq_zero, -Prod.forall] at this
  --> this : (∀ (i_1 : Port ap_L), smat (cfg (sever A B)) i i_1 = smat (cfg (sever C C)) i i_1) ∧ (gauss 0 (cfg (sever A B))).u i = (gauss 0 (cfg (sever C C))).u i
  simp [dat, funext_iff, this]

theorem dat_quad (A B : Bool → Rows ap_L) (h : ∀ a b, (size H j).Ok (dat (sever (A a) (B b)))) (a : A false <+: A true) (b : B false <+: B true)
    (k : (A true).length + (B true).length ≤ 2 * j) : (size H j).Quad (fun a b => dat (sever (A a) (B b))) (reach j (A false)) (reach j (B false)) := by
  obtain ⟨f, g, e⟩ := dat_sever H
  --> f : Rows ap_L × Port ap_L → Port ap_L → ℝ;  g : Rows ap_L × Port ap_L → ℝ
  --> e : ∀ (A B : Rows ap_L) (i : Port ap_L), (dat (sever A B)).1 i = f (bif i.1 then B else A, i) ∧ (dat (sever A B)).2 i = g (bif i.1 then B else A, i)
  have n (t C) (l : Rows _) (h : C <+: cond t (B true) (A true)) := halfNrm_le H (j := j) (l' := l) ⟨⟨(h.trans (List.prefix_append ..)).trans (sever_prefix t (A true) (B true)),
    h.length_le.trans_lt (by simpa using (sever_prefix t (A true) (B true)).length_le)⟩, by simpa [sever, ← add_assoc]⟩
  --> n : ∀ (t : Bool) (C : List (Fin ap_L → Bool)) (l : Rows ap_L), (C <+: bif t then B true else A true) → C ++ [⊥] <+: see t l → halfNrm j t (dat (sever (A true) (B true)) - dat l) ≤ reach j C
  have x := n false _ _ a (sever_prefix false (A false) (B true)); have y := n true _ _ b (sever_prefix true (A true) (B false))
  --> x : halfNrm j false (dat (sever (A true) (B true)) - dat (sever (A false) (B true))) ≤ reach j (A false)
  --> y : halfNrm j true (dat (sever (A true) (B true)) - dat (sever (A true) (B false))) ≤ reach j (B false)
  generalize dat (L := ap_L) = d at h e x y ⊢
  --> d : Rows ap_L → Dat (Port ap_L);  h : ∀ (a b : Bool), (size H j).Ok (d (sever (A a) (B b)))
  --> e : ∀ (A B : Rows ap_L) (i : Port ap_L), (d (sever A B)).1 i = f (bif i.1 then B else A, i) ∧ (d (sever A B)).2 i = g (bif i.1 then B else A, i)
  --> x : halfNrm j false (d (sever (A true) (B true)) - d (sever (A false) (B true))) ≤ reach j (A false)
  --> y : halfNrm j true (d (sever (A true) (B true)) - d (sever (A true) (B false))) ≤ reach j (B false)
  --> ⊢ (size H j).Quad (fun a b => d (sever (A a) (B b))) (reach j (A false)) (reach j (B false))
  refine ⟨h, ⟨d (sever (A true) (B true)) - d (sever (A false) (B true)), ?x, ?_⟩, d (sever (A true) (B true)) - d (sever (A true) (B false)), ?y, ?_⟩
  --> ⊢ (size H j).nrm (d (sever (A true) (B true)) - d (sever (A false) (B true))) ≤ reach j (A false)
  case x | y => grw [nrm_eq]; (first | grw [← x] | grw [← y]); simp [halfNrm, l1, e]
  --> ⊢ ∀ (b : Bool), d (sever (A true) (B b)) = d (sever (A false) (B b)) + (d (sever (A true) (B true)) - d (sever (A false) (B true)))
  all_goals intro; ext ⟨_ | _, _⟩ <;> simp [e]

variable (N : Tl.Num.Facts) (C : Wk.CNum.Facts) (hc : ∀ D, Cross D (apw_C * apw_lam ^ D) ∧ 0 ≤ apw_C * apw_lam ^ D)
include N

theorem dat_ok (h : 2 * apt_d ≤ l.length ∧ l.length ≤ 2 * j + 1) : (size H j).Ok (dat l) := by
  obtain ⟨a, b, -⟩ := size_pos H j
  --> a : 0 < apt_t;  b : apt_t < 1
  have p : 0 < l.length := by have := N.1.2.1; /-> this : 0 < apt_d -/ omega
  have θ := H.one_lt
  --> θ : 1 < ap_theta
  refine ⟨⟨a, b, (smat_symm p _).smul _, ?_⟩, ?_, ?_⟩ <;> intro i <;>
    simp only [dat, size, show ap_theta⁻¹ ^ 2 = apt_t by rw [apt_t, one_div], l1, Matrix.smul_apply, Pi.smul_apply, smul_eq_mul, abs_mul, mul_pow, ← mul_sum]
  --> i : Port ap_L  ⊢ |apt_t| * ∑ i_1, |smat (cfg l) i i_1| ≤ apt_t
  · grw [smat_rowsum p, abs_of_pos a, mul_one]
  --> i : Port ap_L  ⊢ apt_t ^ 2 * ∑ i_1, smat (cfg l) i i_1 ^ 2 ≤ apt_q
  · grw [b, smat_sq H N _ _ h.1]; /-> ⊢ 1 ^ 2 * apt_q ≤ apt_q -/ simp
  --> i : Port ap_L  ⊢ |ap_theta⁻¹| * |(gauss 0 (cfg l)).u i| ≤ apt_u j
  · grw [abs_u_le p, abs_of_pos (by positivity), ← θ, h.2, apt_u]; /-> ⊢ 1⁻¹ * (0.65 * (↑(2 * j + 1) + 1)) ≤ 0.65 * (↑(2 * j + 1) + 1) -/ simp

include C hc

theorem decays (h : A.length = apt_d) : Decays (reach j <| A ++ ·) (apt_c j * exp (Esc A)) apw_lam := by
  obtain ⟨-, -, -, -, _, -, -, _⟩ := size_pos H j
  --> left✝ : 0 < apt_g;  right✝ : 0 < apt_M j
  have β := N.1.2.2.2; have := C.1.1; have := C.1.2.2.1
  --> β : 0 < apt_beta;  this✝ : 0 < apw_lam;  this : 1 < apw_C
  refine ⟨fun _ => by grw [reach, ← chi_nonneg]; simp, one_le_mul_of_one_le_of_one_le (le_max_left ..) (one_le_exp (by rw [Esc]; positivity)), fun m => ?_⟩
  --> m : ℕ  ⊢ (Ex fun a => reach j (A ++ rows a)) ≤ apt_c j * rexp (Esc A) * apw_lam ^ m
  simp only [reach, Ex_const_mul, Ex_sum]
  --> ⊢ (apt_g * ∑ x, apt_M j * Ex fun ω => chi (A ++ rows ω) (0, x)) ≤ apt_c j * rexp (Esc A) * apw_lam ^ m
  grw [mean_chi (hc m).1 H.par.1.1 (hc m).2 (Nat.cast_nonneg _), apt_c, ← le_max_right, ← exp_one_mul_le_exp (x := Esc A), Esc, ← chi_le_esc H N h]
  --> ⊢ apt_g * ∑ x, apt_M j * (apw_C * apw_lam ^ m * chi A (0, x)) ≤ apt_g * apt_M j * apw_C / (25000000 * apt_beta * rexp 1) * (rexp 1 * ∑ x, apt_beta * (25000000 * chi A (0, x))) * apw_lam ^ m
  simp only [← mul_sum]; apply le_of_eq; /-> ⊢ apt_g * (apt_M j * (apw_C * apw_lam ^ m * ∑ i, chi A (0, i))) = … * (rexp 1 * (apt_beta * (25000000 * ∑ i, chi A (0, i)))) * apw_lam ^ m -/ field_simp

variable (h : Steady j w w' W δ) (hj : 2 * apt_d ≤ j)
include h hj

theorem growth_le (K : _ → _ → ℝ) (k : ∀ A B, Mild H j G A B (K A B)) :
    |growth j w w' G| ≤ (Ex fun a : Cfg _ apt_d => Ex fun b : Cfg _ apt_d => K (rows a) (rows b)) * (apt_c j ^ 2 * apt_stair (j - 2 * apt_d) W δ) := by
  generalize ei : j - 2 * apt_d = i
  --> i : ℕ;  ei : j - 2 * apt_d = i
  --> ⊢ |growth j w w' G| ≤ (Ex fun a => Ex fun b => K (rows a) (rows b)) * (apt_c j ^ 2 * apt_stair i W δ)
  have e (i j e) := Ex_ends (m := apt_d) (n := apt_d) (k := i) (j := j) (L := ap_L) e
  --> e : ∀ (i j : ℕ), apt_d + i + apt_d = j → ∀ (f : Rows ap_L → Rows ap_L → Rows ap_L → ℝ), (Ex fun ω => f (List.take apt_d (rows ω)) (List.take apt_d (List.reverse (rows ω))) (rows ω)) = Ex fun a => Ex fun b => Ex fun c => f (rows a) (rows b) (rows a ++ rows c ++ List.reverse (rows b))
  grw [growth, e i j (by omega) fun _ _ M => w M * G M, e (i + 1) (j + 1) (by omega) fun _ _ M => w' M * G M]
  --> ⊢ |(Ex fun a => Ex fun b => Ex fun c => w' (rows a ++ rows c ++ List.reverse (rows b)) * G (rows a ++ rows c ++ List.reverse (rows b))) - Ex fun a => Ex fun b => Ex fun c => w (rows a ++ rows c ++ List.reverse (rows b)) * G (rows a ++ rows c ++ List.reverse (rows b))| ≤ …
  simp only [← Ex_sub, ← Ex_mul_const]
  --> ⊢ |Ex fun ω => Ex fun ω_1 => (Ex fun c => w' (rows ω ++ rows c ++ List.reverse (rows ω_1)) * G (rows ω ++ rows c ++ List.reverse (rows ω_1))) - Ex fun c => w (rows ω ++ rows c ++ List.reverse (rows ω_1)) * G (rows ω ++ rows c ++ List.reverse (rows ω_1))| ≤ Ex fun ω => Ex fun ω_1 => K (rows ω) (rows ω_1) * (apt_c j ^ 2 * apt_stair i W δ)
  refine (abs_Ex_le _).trans (Ex_mono fun a => (abs_Ex_le _).trans (Ex_mono fun b => ?_))
  --> a b : Fin apt_d × Fin ap_L → Bool
  --> ⊢ |(Ex fun c => w' (rows a ++ rows c ++ List.reverse (rows b)) * G (rows a ++ rows c ++ List.reverse (rows b))) - Ex fun c => w (rows a ++ rows c ++ List.reverse (rows b)) * G (rows a ++ rows c ++ List.reverse (rows b))| ≤ K (rows a) (rows b) * (apt_c j ^ 2 * apt_stair i W δ)
  have ea := length_rows a; have eb := length_rows b; have d0 := N.1.2.1
  --> ea : List.length (rows a) = apt_d;  eb : List.length (rows b) = apt_d;  d0 : 0 < apt_d
  generalize rows a = A, rows b = B at *
  --> A B : Rows ap_L;  ea : List.length A = apt_d;  eb : List.length B = apt_d
  --> ⊢ |(Ex fun c => w' (A ++ rows c ++ List.reverse B) * G (A ++ rows c ++ List.reverse B)) - Ex fun c => w (A ++ rows c ++ List.reverse B) * G (A ++ rows c ++ List.reverse B)| ≤ K A B * (apt_c j ^ 2 * apt_stair i W δ)
  have E (M) : Ends A B (A ++ M ++ B.reverse) := by simp [Ends, see]; /-> ⊢ 2 * apt_d ≤ List.length A + (List.length M + List.length B) ∧ List.length A = apt_d ∧ List.length B = apt_d -/ omega
  have S (X Y) : Ends A B (sever (A ++ X) (B ++ Y)) := by simpa [sever] using E (sever X Y)
  have O {X Y : Rows _} (x : X.length ≤ i) (y : Y.length ≤ i) := dat_ok H N (j := j) ⟨(S X Y).1, by simp [sever]; /-> X Y : Rows ap_L;  x : List.length X ≤ i;  y : List.length Y ≤ i  ⊢ List.length A + (List.length X + (List.length Y + List.length B + 1)) ≤ 2 * j + 1 -/ omega⟩
  --> O : ∀ {X Y : Rows ap_L}, List.length X ≤ i → List.length Y ≤ i → (size H j).Ok (dat (sever (A ++ X) (B ++ Y)))
  refine (stair (decays (j := j) H N C hc ea) (decays (j := j) H N C hc eb) C.1.1 (by linarith [C.1.2.1]) (i := i) (δ := δ) (G := (G <| A ++ · ++ B.reverse)) (w := (w <| A ++ · ++ B.reverse))
    (w' := (w' <| A ++ · ++ B.reverse)) (fun X Y => G (sever (A ++ X) (B ++ Y))) (fun m n X Y x y => k A B _ ?_ (fun _ _ => S ..) m n) (fun M m => ?_)
    (fun _ _ => h.1 _ (by simp; omega)) fun k X Y _ => ?_).trans_eq (by rw [apt_stair]; /-> ⊢ K A B / (rexp (Esc A) * rexp (Esc B)) * (apt_c j * rexp (Esc A) * (apt_c j * rexp (Esc B))) * (apw_lam ^ i / apw_lam ^ 2 * (2 * W * apw_lam * (↑i + 1 + 2 * apw_lam) + (↑i + 1) * (↑i + 2) / 2 * δ)) = K A B * (apt_c j ^ 2 * (apw_lam ^ i / apw_lam ^ 2 * (2 * W * apw_lam * (↑i + 1 + 2 * apw_lam) + (↑i + 1) * (↑i + 2) / 2 * δ))) -/ field_simp)
  --> m n : ℕ;  X Y : Rows ap_L;  x : List.length X ≤ i;  y : List.length Y ≤ i
  --> ⊢ (size H j).Quad (fun x1 x2 => dat (sever (A ++ bif x1 then X else List.take (m - 1) X) (B ++ bif x2 then Y else List.take (n - 1) Y))) ((fun x => reach j (A ++ x)) (List.take (m - 1) X)) ((fun x => reach j (B ++ x)) (List.take (n - 1) Y))
  · exact dat_quad H _ _ (by rintro (_ | _) (_ | _) <;> apply O <;> simp [x, y]) (by simp [List.take_prefix]) (by simp [List.take_prefix]) (by simp; /-> ⊢ List.length A + List.length X + (List.length B + List.length Y) ≤ 2 * j -/ omega)
  --> M : Rows ap_L;  m : List.length M ≤ i + 1
  --> ⊢ |G (A ++ M ++ List.reverse B) - G (sever (A ++ List.take i M) (B ++ List.take i (List.reverse M)))| ≤ K A B / (rexp (Esc A) * rexp (Esc B)) * (reach j (A ++ List.take i M) + reach j (B ++ List.take i (List.reverse M)))
  · rw [← mul_one (_ + _)]
    --> ⊢ |G (A ++ M ++ List.reverse B) - G (sever (A ++ List.take i M) (B ++ List.take i (List.reverse M)))| ≤ K A B / (rexp (Esc A) * rexp (Esc B)) * ((reach j (A ++ List.take i M) + reach j (B ++ List.take i (List.reverse M))) * 1)
    simpa only [dif, cost, one_ne_zero, if_true, if_false, sub_zero, cond] using k A B (fun a _ => bif a then A ++ M ++ B.reverse else sever (A ++ M.take i) (B ++ M.reverse.take i))
      ⟨(·.rec (fun _ => O (by simp) (by simp)) fun _ => dat_ok H N (by simp; omega)), ⟨_, (nrm_eq H _).trans_le (add_le_add
        (halfNrm_le H (by simp [see, List.prefix_append_of_prefix, List.take_prefix]; omega) (sever_prefix ..))
        (halfNrm_le H (by simp [see, List.prefix_append_of_prefix, List.take_prefix]; omega) (sever_prefix ..))), fun _ => (add_sub_cancel ..).symm⟩, 0, le_rfl, by simp⟩
      (·.rec (fun _ => S ..) fun _ => E _) 1 0
  --> k : ℕ;  X Y : Rows ap_L;  x✝ : List.length X + k + List.length Y = i
  --> ⊢ |(Ex fun c => w' (A ++ (X ++ rows c ++ List.reverse Y) ++ List.reverse B)) - Ex fun c => w (A ++ (X ++ rows c ++ List.reverse Y) ++ List.reverse B)| ≤ δ * apw_lam ^ k
  · simpa using h.2 k (A ++ X) (B ++ Y) (by simp; /-> ⊢ apt_d ≤ List.length A + List.length X ∧ apt_d ≤ List.length B + List.length Y ∧ List.length A + List.length X + k + (List.length B + List.length Y) = j -/ omega)

theorem growth_hs (k : Fin 4) : (growth j w w' fun l => growth j w w' fun l' => hs k (dat l').gauss (dat l).gauss) ≤ apt_sum j ((k + 1) / 2) W δ ^ 2 := by
  have g {G} := growth_le (G := G) H N C hc h hj
  --> g : ∀ {G : Rows ap_L → ℝ} (K : Rows ap_L → Rows ap_L → ℝ), (∀ (A B : Rows ap_L), Mild H j G A B (K A B)) → |growth j w w' G| ≤ (Ex fun a => Ex fun b => K (rows a) (rows b)) * (apt_c j ^ 2 * apt_stair (j - 2 * apt_d) W δ)
  rw [apt_sum, sq_abs]; generalize apt_c j ^ 2 * _ = c at g ⊢
  --> c : ℝ;  g : ∀ {G : Rows ap_L → ℝ} (K : Rows ap_L → Rows ap_L → ℝ), … → |growth j w w' G| ≤ … * c
  --> ⊢ … ≤ (apt_F * apt_K j ((↑k + 1) / 2) * c) ^ 2
  let E (A) := Ex fun a : Cfg _ apt_d => exp (Phi (rows a) A)
  refine (le_of_abs_le <| g (fun A B => E A * E B * ((size H j).K k * c)) fun A B f s r q e m n => ?_).trans ?_
  --> A B : Rows ap_L;  f : Bool → Bool → Rows ap_L;  s r : ℝ
  --> q : (size H j).Quad (fun x1 x2 => dat (f x1 x2)) s r;  e : ∀ (a b : Bool), Ends A B (f a b);  m n : ℕ
  --> ⊢ |dif m fun a => dif n fun b => growth j w w' fun l' => hs k (dat l').gauss (dat (f a b)).gauss| ≤ E A * E B * ((size H j).K k * c) / (rexp (Esc A) * rexp (Esc B)) * (cost m s * cost n r)
  · simp only [dif_growth]
    --> ⊢ |growth j w w' fun l => dif m fun x => dif n fun x_1 => hs k (dat l).gauss (dat (f x x_1)).gauss| ≤ …
    refine (g (fun X Y => exp (Phi X A) * exp (Phi Y B) * ((size H j).K k / (exp (Esc A) * exp (Esc B)) * (cost m s * cost n r))) fun X Y f' _ _ q' e' _ _ =>
      (q'.le q (fun a b x y => loops_le_Phi H N (l := (cond · (f' a b) (f x y))) (A := fun a t => cond a (cond t Y X) (cond t B A)) (·.rec (e x y) (e' a b))) ..).trans_eq ?_).trans_eq ?_
    --> X Y : Rows ap_L;  f' : Bool → Bool → Rows ap_L
    --> q' : (size H j).Quad (fun x1 x2 => dat (f' x1 x2)) x✝³ x✝²;  e' : ∀ (a b : Bool), Ends X Y (f' a b)
    --> ⊢ (long)
    · simp only [Fintype.sum_bool, cond, exp_add, exp_sub]; /-> ⊢ rexp (Phi Y B) / (rexp (Esc Y) * rexp (Esc B)) * (rexp (Phi X A) / (rexp (Esc X) * rexp (Esc A))) * (size H j).K k * (cost x✝¹ x✝³ * cost x✝ x✝²) * (cost m s * cost n r) = rexp (Phi X A) * rexp (Phi Y B) * ((size H j).K k / (rexp (Esc A) * rexp (Esc B)) * (cost m s * cost n r)) / (rexp (Esc X) * rexp (Esc Y)) * (cost x✝¹ x✝³ * cost x✝ x✝²) -/ ring
    --> ⊢ (Ex fun a => Ex fun b => rexp (Phi (rows a) A) * rexp (Phi (rows b) B) * ((size H j).K k / (rexp (Esc A) * rexp (Esc B)) * (cost m s * cost n r))) * c = …
    · simp only [Ex_mul_const, Ex_const_mul, E]; /-> ⊢ ((Ex fun ω => rexp (Phi (rows ω) A)) * Ex fun ω => rexp (Phi (rows ω) B)) * … * c = ((Ex fun a => rexp (Phi (rows a) A)) * Ex fun a => rexp (Phi (rows a) B)) * ((size H j).K k * c) / (rexp (Esc A) * rexp (Esc B)) * (cost m s * cost n r) -/ ring
  --> ⊢ (Ex fun a => Ex fun b => E (rows a) * E (rows b) * ((size H j).K k * c)) * c ≤ …
  obtain ⟨-, -, -, -, -, _, _, -⟩ := size_pos H j
  --> left✝¹ : 0 < apt_u j;  left✝ : 0 < apt_Y j
  have a : (size H j).K k ≤ apt_K j ((k + 1) / 2) ^ 2 := by
    simp only [Size.K, apt_K, size, Fintype.card_prod, Fintype.card_fin, Fintype.card_bool]
    --> ⊢ (if k = 0 then 120 else 6048 * crude (↑(2 * ap_L) * apt_u j * apt_Y j) k ^ 2) ≤ (if (↑k + 1) / 2 = 0 then 11 else 78 * √(↑(2 * ap_L) * apt_u j * apt_Y j) ^ ((↑k + 1) / 2)) ^ 2
    generalize e : _ * apt_Y j = Y
    --> Y : ℝ;  e : ↑(2 * ap_L) * apt_u j * apt_Y j = Y
    --> ⊢ (if k = 0 then 120 else 6048 * crude Y k ^ 2) ≤ (if (↑k + 1) / 2 = 0 then 11 else 78 * √Y ^ ((↑k + 1) / 2)) ^ 2
    have : 0 ≤ Y := e ▸ by positivity
    fin_cases k <;> norm_num [crude, Jet.c, mul_pow, this] <;> linarith [sq_nonneg Y]
  have b : Ex (E <| rows (j := apt_d) ·) ≤ _ := (Ex_comm _).trans_le (ring_moment H N)
  simp only [Ex_mul_const, Ex_const_mul]
  --> ⊢ ((Ex fun ω => E (rows ω)) * Ex fun ω => E (rows ω)) * ((size H j).K k * c) * c ≤ …
  grw [mul_assoc, mul_assoc _ c, ← sq, ← sq, a, pow_le_pow_left₀ (le_Ex fun _ => le_Ex fun _ => exp_nonneg _) b]
  --> ⊢ apt_F ^ 2 * (apt_K j ((↑k + 1) / 2) ^ 2 * c ^ 2) ≤ (apt_F * apt_K j ((↑k + 1) / 2) * c) ^ 2
  apply le_of_eq; /-> ⊢ apt_F ^ 2 * (apt_K j ((↑k + 1) / 2) ^ 2 * c ^ 2) = (apt_F * apt_K j ((↑k + 1) / 2) * c) ^ 2 -/ ring

end
end Ap.Tl
end

section -- Tl.Main
/-! The tail of the cylinder. -/
namespace Ap.Tl
open Trap Finset Numerics Matrix
open Lc (j3)
set_option maxHeartbeats 200000

variable [NeZero ap_L] {V μ : ℝ} {j : ℕ} (H : Sf.Hyp) (N : Tl.Num.Facts) (C : Wk.CNum.Facts) (hp : MC.Likely Wk.CNum.Passes) (hV : 4.29 ≤ V ∧ V ≤ 4.3)
include H N C hp hV

theorem bounded (M : Mixing ap_L V μ apw_wrap apw_surf apw_bulk) (hj : 16 ≤ j) :
    Bounded ap_theta (fun N => transfer V ap_L N ^ (j + 1) - (⟨1, 0, 0, μ⟩ : Jet) • transfer V ap_L N ^ j) (j3 (apt_eps j)) := by
  obtain ⟨E, _, _, v, F⟩ := Ga.hasFock (L := ap_L) V H.one_lt
  --> E : Type;  w✝¹ : SeminormedAddCommGroup E;  w✝ : InnerProductSpace ℝ E
  --> v : {j : ℕ} → Cfg ap_L j → ℝ → Fin 4 → E;  F : Fock ap_L V ap_theta fun {j} => v
  obtain ⟨l0, l1, _, -⟩ := C.1; obtain ⟨-, d0, d1, -⟩ := N.1
  --> l0 : 0 < apw_lam;  l1 : apw_lam < 0.45;  left✝ : 1 < apw_C;  d0 : 0 < apt_d;  d1 : apt_d < 9
  have hc (D) := And.intro (Wk.cross C hp D) (by positivity : 0 ≤ apw_C * apw_lam ^ D)
  --> hc : ∀ (D : ℕ), Wk.Cross D (apw_C * apw_lam ^ D) ∧ 0 ≤ apw_C * apw_lam ^ D
  let X (w w' : Rows ap_L → ℝ) (k) := ∑ ω : Cfg _ (j + 1), wt ω • w' (rows ω) • v ω (-(gauss V ω).W) k - ∑ ω : Cfg _ j, wt ω • w (rows ω) • v ω (-(gauss V ω).W) k
  have key {w w' W δ} (k) (h : Steady j w w' W δ) : ‖X w w' k‖ ≤ apt_sum j ((k + 1) / 2) W δ := by
    have e {y G} (h : ∀ {i} (ω : Cfg _ i), 0 < i → inner ℝ (v ω (-(gauss V ω).W) k) y = G (rows ω)) : inner ℝ y (X w w' k) = growth j w w' G := by
      rw [real_inner_comm]; simp (disch := omega) only [X, inner_sub_left, sum_inner, real_inner_smul_left, h]; /-> ⊢ ∑ x, wt x * (w' (rows x) * G (rows x)) - ∑ x, wt x * (w (rows x) * G (rows x)) = growth j w w' G -/ rfl
    refine le_of_sq_le_sq ((growth_hs H N C hc h (by omega) k).trans' (le_of_eq ?_)) (abs_nonneg _)
    --> ⊢ ‖X w w' k‖ ^ 2 = growth j w w' fun l => growth j w w' fun l' => hs k (dat l').gauss (dat l).gauss
    rw [← real_inner_self_eq_norm_sq]; refine e fun ω a => e fun η b => ?_
    --> ω : Cfg ap_L i✝¹;  a : 0 < i✝¹;  η : Cfg ap_L i✝;  b : 0 < i✝
    --> ⊢ inner ℝ (v η (-(gauss V η).W) k) (v ω (-(gauss V ω).W) k) = hs k (dat (rows η)).gauss (dat (rows ω)).gauss
    simp only [F.inner b a, Gauss.scale, add_neg_cancel, Dat.gauss, dat, cfg_rows smat, cfg_rows (gauss 0)]; /-> ⊢ hs k { S := ap_theta⁻¹ ^ 2 • (gauss V η).S, u := ap_theta⁻¹ • (gauss V η).u, W := 0 } { S := ap_theta⁻¹ ^ 2 • (gauss V ω).S, u := ap_theta⁻¹ • (gauss V ω).u, W := 0 } = hs k { S := ap_theta⁻¹ ^ 2 • smat η, u := ap_theta⁻¹ • (gauss 0 η).u, W := 0 } { S := ap_theta⁻¹ ^ 2 • smat ω, u := ap_theta⁻¹ • (gauss 0 ω).u, W := 0 } -/ rfl
  have a (k) := key (w := 1) (w' := 1) (W := 1) (δ := 0) k (by simp [Steady])
  --> a : ∀ (k : Fin 4), ‖X 1 1 k‖ ≤ apt_sum j ((↑k + 1) / 2) 1 0
  refine (F.bound (j := j) (by omega) 1 μ (j3 (apt_eps j)) fun k => ?_).mono fun _ h => by simpa only [one_smul] using h
  --> k : Fin 4  ⊢ ‖1 • ∑ ω, wt ω • v ω 0 k - ∑ ω, wt ω • v ω μ k‖ < (Jet.c k) (j3 (apt_eps j))
  calc _ = ‖X 1 1 k + (if k = 3 then 1 else 0 : ℝ) • X (energy V · + μ) (energy V) 0‖ := ?_
    _ < apt_eps j ((k + 1) / 2) := lt_add_of_le_of_pos (norm_add_le_of_le (a k) ?_) (by norm_num)
    _ = _ := by fin_cases k <;> rfl
  --> ⊢ … = ‖X 1 1 k + (if k = 3 then 1 else 0) • X (fun x => energy V x + μ) (energy V) 0‖
  · simp only [X, smul_sub, sub_add_sub_comm, smul_sum, ← sum_add_distrib, energy, cfg_rows (gauss V), F.affine _ μ, F.affine _ (-_)]
    congr! 3 <;> split <;> simp <;> module
  --> ⊢ ‖(if k = 3 then 1 else 0) • X (fun x => energy V x + μ) (energy V) 0‖ ≤ if (↑k + 1) / 2 = 2 then apt_sum j 0 (↑ap_L * (↑(j + 1) + 4) ^ 3 / 7 + 100 * ↑ap_L) (apt_bulk j (j - 2 * apt_d) / apw_lam ^ (j - 2 * apt_d)) else 0
  simp only [show (k.1 + 1) / 2 = 2 ↔ k = 3 by omega]; split; swap; /-> h✝ : ¬k = 3  ⊢ ‖0 • X (fun x => energy V x + μ) (energy V) 0‖ ≤ 0 -/ simp
  --> h✝ : k = 3
  --> ⊢ ‖1 • X (fun x => energy V x + μ) (energy V) 0‖ ≤ apt_sum j 0 (↑ap_L * (↑(j + 1) + 4) ^ 3 / 7 + 100 * ↑ap_L) (apt_bulk j (j - 2 * apt_d) / apw_lam ^ (j - 2 * apt_d))
  rw [one_smul]; refine key (w := (energy V · + μ)) (w' := energy V) 0 ?_
  --> ⊢ Steady j (fun x => energy V x + μ) (energy V) … …
  refine ⟨fun l h => ?_, fun k A B h => ?_⟩
  --> l : Rows ap_L;  h : 0 < List.length l ∧ List.length l ≤ j + 1
  --> ⊢ |(fun x => energy V x + μ) l| ≤ ↑ap_L * (↑(j + 1) + 4) ^ 3 / 7 + 100 * ↑ap_L ∧ |energy V l| ≤ ↑ap_L * (↑(j + 1) + 4) ^ 3 / 7 + 100 * ↑ap_L
  · grw [abs_add_le, energy, abs_W_le h.1 ⟨by linarith, by linarith⟩, h.2, M.rate.1]; /-> ⊢ … ≤ … ∧ ↑ap_L * (↑(j + 1) + 4) ^ 3 / 7 ≤ ↑ap_L * (↑(j + 1) + 4) ^ 3 / 7 + 100 * ↑ap_L -/ simp
  --> h✝ : k✝ = 3;  k : ℕ;  A B : Rows ap_L
  --> h : apt_d ≤ List.length A ∧ apt_d ≤ List.length B ∧ List.length A + k + List.length B = j
  --> ⊢ |(Ex fun c => energy V (A ++ rows c ++ List.reverse B)) - Ex fun c => (fun x => energy V x + μ) (A ++ rows c ++ List.reverse B)| ≤ apt_bulk j (j - 2 * apt_d) / apw_lam ^ (j - 2 * apt_d) * apw_lam ^ k
  · rw [Ex_add, Ex_const, ← sub_sub]
    --> ⊢ |(… - Ex fun c => energy V (A ++ rows c ++ List.reverse B)) - μ| ≤ …
    refine (step_rate hc H.par.1.1 M (j := j) (by omega)).trans ?_
    --> ⊢ apt_bulk j k ≤ apt_bulk j (j - 2 * apt_d) / apw_lam ^ (j - 2 * apt_d) * apw_lam ^ k
    obtain ⟨n, e⟩ : ∃ n, j - 2 * apt_d = k + n := Nat.exists_eq_add_of_le (by omega)
    rw [e, apt_bulk, apt_bulk, add_div, add_mul]; gcongr ?_ + ?_
    --> ⊢ 2 * apt_mix (j + 1) k ≤ 2 * apt_mix (j + 1) (k + n) / apw_lam ^ (k + n) * apw_lam ^ k
    · rw [apt_mix, apt_mix]; apply le_of_eq; /-> ⊢ 2 * (↑ap_L * (2 * ↑(j + 1) + 4) * (apt_top (j + 1) * (apw_C * apw_lam ^ k)) / 0.9516) = 2 * (↑ap_L * (2 * ↑(j + 1) + 4) * (apt_top (j + 1) * (apw_C * apw_lam ^ (k + n))) / 0.9516) / apw_lam ^ (k + n) * apw_lam ^ k -/ field_simp
    --> ⊢ |2 * apt_mix (2 * j + 11) (j - 2) + apw_bulk (2 * j + 10) 5| ≤ |2 * apt_mix (2 * j + 11) (j - 2) + apw_bulk (2 * j + 10) 5| / apw_lam ^ (k + n) * apw_lam ^ k
    · grw [pow_le_pow_of_le_one l0.le (by linarith) (k.le_add_right n), div_mul_cancel₀]; /-> ⊢ apw_lam ^ k ≠ 0 -/ positivity

omit [NeZero ap_L] in
theorem tail (M : Wk.MNum.Facts) : ∃ μ : ℝ, |μ| ≤ 100 * ap_L ∧ |4 * (1 - r0 ^ 2) * μ / ap_L - (value - V)| ≤ apw_wrap ∧
    ∀ J, 16 ≤ J → J ≤ 350 → Tail V ap_theta μ ap_L J (j3 (apt_tail J)) := by
  have := H.neZero
  --> this : NeZero ap_L
  obtain ⟨μ, M⟩ := Wk.mixing H.par C M hp hV
  --> μ : ℝ;  M : Mixing ap_L V μ apw_wrap apw_surf apw_bulk
  obtain ⟨E, _, _, v, F⟩ := Ga.hasFock (L := ap_L) V H.one_lt
  --> E : Type;  w✝¹ : SeminormedAddCommGroup E;  w✝ : InnerProductSpace ℝ E
  --> v : {j : ℕ} → Cfg ap_L j → ℝ → Fin 4 → E;  F : Fock ap_L V ap_theta fun {j} => v
  refine ⟨μ, M.rate.1, M.rate.2, fun J j1 j2 => ((range 352).eventually_all.2 fun i _ => bounded (j := J + i) H N C hp hV M (by omega)).mono fun n h φ ψ eφ eψ => ?_⟩
  --> J : ℕ;  j1 : 16 ≤ J;  j2 : J ≤ 350;  n : ℕ
  --> h : ∀ i ∈ range 352, ∀ (φ ψ : Row ap_L n → Jet), IsEven φ → IsEven ψ → |φ ⬝ᵥ (fun N => transfer V ap_L N ^ (J + i + 1) - { c0 := 1, c1 := 0, c2 := 0, c3 := μ } • transfer V ap_L N ^ (J + i)) n *ᵥ ψ| ≤ wnrm ap_theta φ * j3 (apt_eps (J + i)) * wnrm ap_theta ψ
  --> φ ψ : Row ap_L n → Jet;  eφ : IsEven φ;  eψ : IsEven ψ
  --> ⊢ |φ ⬝ᵥ (transfer V ap_L n ^ (J + 1) - { c0 := 1, c1 := 0, c2 := 0, c3 := μ } • transfer V ap_L n ^ J) *ᵥ ψ| ≤ wnrm ap_theta (φ ᵥ* (transfer V ap_L n - 1)) * j3 (apt_tail J) * wnrm ap_theta ((transfer V ap_L n - 1) *ᵥ ψ) + wnrm ap_theta φ * { c0 := 1e-70, c1 := 1e-70, c2 := 1e-70, c3 := 1e-70 } * wnrm ap_theta ψ
  have sub {a b : Row ap_L n → Jet} (ha : IsEven a) (hb : IsEven b) : IsEven (a - b) := fun s => by simp [smul_sub, ha s, hb s]
  replace h (i) (a : i < 352) := And.intro (h i (mem_range.2 a) _ _ eφ eψ) (h i (mem_range.2 a) _ _ (sub (F.even _ eφ).2 eφ) (sub (F.even _ eψ).1 eψ))
  --> h : ∀ i < 352, … ∧ |(φ ᵥ* transfer V ap_L n - φ) ⬝ᵥ (fun N => transfer V ap_L N ^ (J + i + 1) - { c0 := 1, c1 := 0, c2 := 0, c3 := μ } • transfer V ap_L N ^ (J + i)) n *ᵥ (transfer V ap_L n *ᵥ ψ - ψ)| ≤ wnrm ap_theta (φ ᵥ* transfer V ap_L n - φ) * j3 (apt_eps (J + i)) * wnrm ap_theta (transfer V ap_L n *ᵥ ψ - ψ)
  dsimp only at h; generalize transfer V ap_L n = T, (⟨1, 0, 0, μ⟩ : Jet) = m at h ⊢
  --> T : Matrix (Row ap_L n) (Row ap_L n) Jet;  m : Jet
  --> h : ∀ i < 352, |φ ⬝ᵥ (T ^ (J + i + 1) - m • T ^ (J + i)) *ᵥ ψ| ≤ … ∧ |(φ ᵥ* T - φ) ⬝ᵥ (T ^ (J + i + 1) - m • T ^ (J + i)) *ᵥ (T *ᵥ ψ - ψ)| ≤ wnrm ap_theta (φ ᵥ* T - φ) * j3 (apt_eps (J + i)) * wnrm ap_theta (T *ᵥ ψ - ψ)
  --> ⊢ |φ ⬝ᵥ (T ^ (J + 1) - m • T ^ J) *ᵥ ψ| ≤ wnrm ap_theta (φ ᵥ* (T - 1)) * j3 (apt_tail J) * wnrm ap_theta ((T - 1) *ᵥ ψ) + …
  let a (φ ψ) (i : ℕ) := φ ⬝ᵥ (T ^ (J + i + 1) - m • T ^ (J + i)) *ᵥ ψ
  have e (I : ℕ) : a φ ψ 0 = ∑ i ∈ range I, ((i + 1 : ℕ) : ℝ) • a (φ ᵥ* T - φ) (T *ᵥ ψ - ψ) i + (((I + 1 : ℕ) : ℝ) • a φ ψ I + (-I : ℝ) • a φ ψ (I + 1)) := by
    induction I with
    --> ⊢ a φ ψ 0 = ∑ i ∈ range 0, ↑(i + 1) • a (φ ᵥ* T - φ) (T *ᵥ ψ - ψ) i + (↑(0 + 1) • a φ ψ 0 + -↑0 • a φ ψ (0 + 1))
    | zero => simp
    | succ I ih =>
      --> ih : a φ ψ 0 = ∑ i ∈ range I, ↑(i + 1) • a (φ ᵥ* T - φ) (T *ᵥ ψ - ψ) i + (↑(I + 1) • a φ ψ I + -↑I • a φ ψ (I + 1))
      --> ⊢ a φ ψ 0 = ∑ i ∈ range (I + 1), … + (↑(I + 1 + 1) • a φ ψ (I + 1) + -↑(I + 1) • a φ ψ (I + 1 + 1))
      rw [ih, sum_range_succ, add_assoc (∑ _ ∈ _, _), add_right_inj]
      --> ⊢ ↑(I + 1) • a φ ψ I + -↑I • a φ ψ (I + 1) = ↑(I + 1) • a (φ ᵥ* T - φ) (T *ᵥ ψ - ψ) I + …
      simp only [a, sub_mulVec, mulVec_sub, smul_mulVec, dotProduct_sub, sub_dotProduct, dotProduct_smul, ← dotProduct_mulVec, mulVec_smul, mulVec_mulVec, ← pow_succ, ← pow_succ', ← add_assoc, smul_sub]
      module
  refine (congrArg abs (e (350 - J))).trans_le ?_
  --> ⊢ |∑ i ∈ range (350 - J), ↑(i + 1) • a (φ ᵥ* T - φ) (T *ᵥ ψ - ψ) i + (↑(350 - J + 1) • a φ ψ (350 - J) + -↑(350 - J) • a φ ψ (350 - J + 1))| ≤ …
  grw [abs_add_le, abs_add_le, Jet.abs_sum_le]
  --> ⊢ ∑ i ∈ range (350 - J), |…| + (|↑(350 - J + 1) • a φ ψ (350 - J)| + |-↑(350 - J) • a φ ψ (350 - J + 1)|) ≤ …
  simp only [Jet.abs_smul, abs_neg, Nat.abs_cast, vecMul_sub, vecMul_one, sub_mulVec, one_mulVec]
  --> ⊢ ∑ x ∈ range (350 - J), ↑(x + 1) • |a (φ ᵥ* T - φ) (T *ᵥ ψ - ψ) x| + (↑(350 - J + 1) • |a φ ψ (350 - J)| + ↑(350 - J) • |a φ ψ (350 - J + 1)|) ≤ wnrm ap_theta (φ ᵥ* T - φ) * j3 (apt_tail J) * wnrm ap_theta (T *ᵥ ψ - ψ) + …
  gcongr ?_ + ?_
  --> ⊢ ∑ x ∈ range (350 - J), ↑(x + 1) • |a (φ ᵥ* T - φ) (T *ᵥ ψ - ψ) x| ≤ wnrm ap_theta (φ ᵥ* T - φ) * j3 (apt_tail J) * wnrm ap_theta (T *ᵥ ψ - ψ)
  · rw [show j3 (apt_tail J) = ∑ i ∈ range (350 - J), ((i + 1 : ℕ) : ℝ) • j3 (apt_eps (J + i)) from (Lc.j3_sum ..).symm, mul_sum, sum_mul]
    --> ⊢ … ≤ ∑ i ∈ range (350 - J), wnrm ap_theta (φ ᵥ* T - φ) * ↑(i + 1) • j3 (apt_eps (J + i)) * wnrm ap_theta (T *ᵥ ψ - ψ)
    gcongr with i a; rw [mul_smul_comm, smul_mul_assoc]; gcongr; /-> e : ∀ (I : ℕ), a✝ φ ψ 0 = ∑ i ∈ range I, ↑(i + 1) • a✝ (φ ᵥ* T - φ) (T *ᵥ ψ - ψ) i + (↑(I + 1) • a✝ φ ψ I + -↑I • a✝ φ ψ (I + 1));  i : ℕ;  a : i ∈ range (350 - J)  ⊢ |a✝ (φ ᵥ* T - φ) (T *ᵥ ψ - ψ) i| ≤ wnrm ap_theta (φ ᵥ* T - φ) * j3 (apt_eps (J + i)) * wnrm ap_theta (T *ᵥ ψ - ψ) -/ exact (h i (by rw [mem_range] at a; omega)).2
  --> ⊢ ↑(350 - J + 1) • |a φ ψ (350 - J)| + ↑(350 - J) • |a φ ψ (350 - J + 1)| ≤ …
  have p (φ : Row ap_L n → _) : 0 ≤ wnrm ap_theta φ := Jet.nrm_nonneg _
  have k (x : ℕ) (i) (b : x ≤ 351 ∧ i < 352) := smul_le_smul (Nat.cast_le (α := ℝ).2 b.1) (h i b.2).1 x.cast_nonneg ((Jet.abs_nonneg _).trans (h i b.2).1)
  --> k : ∀ (x i : ℕ), x ≤ 351 ∧ i < 352 → ↑x • |φ ⬝ᵥ (T ^ (J + i + 1) - m • T ^ (J + i)) *ᵥ ψ| ≤ ↑351 • (wnrm ap_theta φ * j3 (apt_eps (J + i)) * wnrm ap_theta ψ)
  grw [add_le_add (k _ _ (by omega)) (k _ _ (by omega)), ← add_assoc, Nat.add_sub_of_le j2, ← smul_add, ← add_mul, ← mul_add, ← smul_mul_assoc, ← mul_smul_comm]
  --> ⊢ wnrm ap_theta φ * ↑351 • (j3 (apt_eps 350) + j3 (apt_eps (350 + 1))) * wnrm ap_theta ψ ≤ …
  gcongr; /-> ⊢ 0 ≤ wnrm ap_theta ψ -/ exacts [p _, p _, by and_intros <;> exact N.2.2.2.1 _ (by omega)]

end Ap.Tl
end

section -- Tl.Test
/-! Not part of the proof: a dummy hand-in that shows the glue. -/
end

section -- Tm.TestP3
theorem Tm.test3 (d : Chance.Draw) (r : ℕ) (h : Numerics.eg_sk d r r = 5) : ∃ f : ℕ → ℕ, ∑ j ∈ Finset.range 4, min (f j) 65535 * 65536 ^ j = 5 := by
  tm_open eg_sk d r r
  --> zb : ℕ;  zb_eq : zb = Numerics.en_start r;  zs : ℕ;  zs_eq : zs = Numerics.en_step r;  zg : ℕ
  --> zg_eq : zg = Numerics.lc_col 4 r;  zh : ℕ;  zh_eq : zh = Numerics.lc_row 4 r;  zaz_n : ℕ
  --> zaz_n_eq : zaz_n = Numerics.rd_K * zs;  zaz_first : ℕ → ℕ
  --> zaz_first_eq : ∀ (o : ℕ), zaz_first o = have w := Numerics.en_co zb zs o; Numerics.tm_enc (if Numerics.en_j w = 0 ∧ Numerics.dc_probe w = 0 then 34560 else 0) (if Numerics.en_j w = 0 ∧ Numerics.dc_probe w ≠ 0 then 1 else 0)
  --> zaz_T : ℕ → ℕ
  --> zaz_T_eq : ∀ (i : ℕ), zaz_T i = zaz_first (min (4 * i + 0) (zaz_n - 1)) % 65536 * 1 + zaz_first (min (4 * i + 1) (zaz_n - 1)) % 65536 * 65536 + zaz_first (min (4 * i + 2) (zaz_n - 1)) % 65536 * 4294967296 + zaz_first (min (4 * i + 3) (zaz_n - 1)) % 65536 * 281474976710656
  --> zaz_Pt : ℕ → ℕ → ℕ → ℕ;  zaz_Po : ℕ → ℕ
  --> zaz_Po_eq : ∀ (x : ℕ), zaz_Po x = zaz_Pt x (zaz_Pt x (zaz_Pt x (zaz_Pt x (zaz_Pt x (zaz_Pt x 0 536870912) 16777216) 524288) 16384) 512) 16
  --> zaz_a : ℕ;  zaz_a_eq : zaz_a = Numerics.eg_sk.zaz_P zaz_T ((zaz_n + 3) / 4);  zaz_Q : ℕ → ℕ
  --> zaz_Q_eq : ∀ (x : ℕ), zaz_Q x = have i := zaz_Po x; have k := Numerics.tm_nth (zaz_T i) (x - Numerics.eg_sk.zaz_P zaz_T i); have o := min (4 * i + k) (zaz_n - 1); have w := Numerics.en_co zb zs o; 0 % 65536 + Numerics.tm_quarter (zaz_T i) k * 65536 + w * 4294967296
  --> zaz_G : ℕ → ℕ
  --> zaz_G_eq : ∀ (o : ℕ), zaz_G o = have w := zaz_Q o / 4294967296; Numerics.tm_head (if Numerics.en_j w = 0 ∧ Numerics.dc_probe w = 0 then 34560 else 0) 512 0 0 (if Numerics.en_j w = 0 ∧ Numerics.dc_probe w ≠ 0 then 1 else 0)
  --> zaz_Kt : ℕ → ℕ → ℕ → ℕ;  zaz_Ko : ℕ → ℕ
  --> zaz_Ko_eq : ∀ (x : ℕ), zaz_Ko x = zaz_Kt x (zaz_Kt x (zaz_Kt x (zaz_Kt x (zaz_Kt x (zaz_Kt x 0 536870912) 16777216) 524288) 16384) 512) 16
  --> zaz_J : ℕ → ℕ
  --> zaz_J_eq : ∀ (i : ℕ), zaz_J i = have o := zaz_Ko (i / 2); have w := zaz_Q o / 4294967296; have p := i / 2 - Numerics.eg_sk.zaz_K zaz_G o; if i % 2 = 0 then p + o * 4 + 0 * 268435456 else Numerics.rd_sz (Numerics.en_A w) + Numerics.rd_sz (Numerics.en_B w) * 32 + w * 1024
  --> zaz_D : ℕ → ℕ;  zaz_fro : ℕ → ℕ → ℕ
  --> zaz_fro_eq : ∀ (k n : ℕ), zaz_fro k n = have x := k * 128 + 128; have sq := fun w => w % 268435456 * (w % 268435456) + w / 4294967296 * (w / 4294967296) + 36028797018963968 - (w % 268435456 + w / 4294967296) % 8589934592 * 268435456; if n = 0 then 0 else Numerics.tm_root (∑ i ∈ Finset.range (n * 128), sq (zaz_D (x + i)))
  --> zaz_zeros : ℕ → ℕ → ℕ
  --> zaz_zeros_eq : ∀ (k n : ℕ), zaz_zeros k n = min n (if zaz_fro k (min n 2) ≠ 0 then 1 else if zaz_fro k (min n 3) ≠ 0 then 2 else 3)
  --> zaz_norms : ℕ → ℕ
  --> zaz_norms_eq : ∀ (o : ℕ), zaz_norms o = have h := zaz_G o; have k := Numerics.eg_sk.zaz_K zaz_G o; have n := Numerics.tm_np h; have f := zaz_fro k (min n 1); have z := if f = 0 then zaz_zeros k n else 0; Numerics.tm_norms (Numerics.tm_last h (n - z)) o (if z = 0 then f else zaz_fro (k + z) (min (n - z) 1)) (zaz_fro (k + z + 1) (n - z - 1))
  --> zaz_N : ℕ → ℕ
  --> zaz_N_eq : ∀ (o : ℕ), zaz_N o = have t := zaz_T (o / 4); have f := Numerics.tm_quarter t (o % 4); if f % 2 = 0 then Numerics.tm_dec f * 281474976710656 else zaz_norms (Numerics.eg_sk.zaz_P zaz_T (o / 4) + Numerics.tm_rank t (o % 4))
  --> zaz_H : ℕ → ℕ
  --> zaz_H_eq : ∀ (o : ℕ), zaz_H o = have n := zaz_N o; if Numerics.tm_ptr n = 0 then Numerics.tm_norm n else Numerics.tm_last (zaz_G (Numerics.tm_ptr n - 1)) (Numerics.tm_has n)
  --> zaz_B : ℕ → ℕ
  --> zaz_B_eq : ∀ (o : ℕ), zaz_B o = have n := zaz_N o; Numerics.eg_sk.zaz_K zaz_G (Numerics.tm_ptr n) - Numerics.tm_has n
  --> zaz_ok : ℕ
  --> zaz_ok_eq : zaz_ok = if zaz_n < 67108864 ∧ zaz_a < 16777216 ∧ Numerics.eg_sk.zaz_K zaz_G zaz_a < 8388608 ∧ 0 < 1073741824 then 1 else 0
  --> zaw_n : ℕ;  zaw_n_eq : zaw_n = Numerics.rd_K * zs;  zaw_cut : ℕ → ℕ
  --> zaw_cut_eq : ∀ (w : ℕ), zaw_cut w = Numerics.dc_cut 18 0 w;  zaw_keep : ℕ → ℕ → ℕ
  --> zaw_keep_eq : ∀ (w thr : ℕ), zaw_keep w thr = Numerics.dc_keep 18 thr;  zaw_runs : ℕ → ℕ
  --> zaw_runs_eq : ∀ (w : ℕ), zaw_runs w = if Numerics.en_on 0 0 w = 1 then 1 else 0
  --> zaw_scan : ℕ → ℕ → ℕ → ℕ → ℕ → ℕ;  zaw_sweep : ℕ → ℕ → ℕ
  --> zaw_sweep_eq : ∀ (w n : ℕ), zaw_sweep w n = have u := Numerics.en_weigh zs 1 zg 2 (Numerics.en_s w) (Numerics.en_j w) w; have v := 0; have thr := zaw_cut w % 65536; have one := fun z => if z % 16 < 2 then 0 else zaw_scan z thr 0 0 (Numerics.tm_len z); Numerics.tm_first (∑ r ∈ Finset.range n, one u) thr n
  --> zaw_first : ℕ → ℕ
  --> zaw_first_eq : ∀ (o : ℕ), zaw_first o = have w := Numerics.en_co zb zs o; have n := zaw_runs w; if n = 0 then 0 else zaw_sweep w n
  --> zaw_T : ℕ → ℕ
  --> zaw_T_eq : ∀ (i : ℕ), zaw_T i = zaw_first (min (4 * i + 0) (zaw_n - 1)) % 65536 * 1 + zaw_first (min (4 * i + 1) (zaw_n - 1)) % 65536 * 65536 + zaw_first (min (4 * i + 2) (zaw_n - 1)) % 65536 * 4294967296 + zaw_first (min (4 * i + 3) (zaw_n - 1)) % 65536 * 281474976710656
  --> zaw_Pt : ℕ → ℕ → ℕ → ℕ;  zaw_Po : ℕ → ℕ
  --> zaw_Po_eq : ∀ (x : ℕ), zaw_Po x = zaw_Pt x (zaw_Pt x (zaw_Pt x (zaw_Pt x (zaw_Pt x (zaw_Pt x 0 536870912) 16777216) 524288) 16384) 512) 16
  --> zaw_a : ℕ;  zaw_a_eq : zaw_a = Numerics.eg_sk.zaw_P zaw_T ((zaw_n + 3) / 4);  zaw_Q : ℕ → ℕ
  --> zaw_Q_eq : ∀ (x : ℕ), zaw_Q x = have i := zaw_Po x; have k := Numerics.tm_nth (zaw_T i) (x - Numerics.eg_sk.zaw_P zaw_T i); have o := min (4 * i + k) (zaw_n - 1); have w := Numerics.en_co zb zs o; zaw_cut w % 65536 + Numerics.tm_quarter (zaw_T i) k * 65536 + w * 4294967296
  --> zaw_At : ℕ → ℕ → ℕ → ℕ;  zaw_Ao : ℕ → ℕ
  --> zaw_Ao_eq : ∀ (x : ℕ), zaw_Ao x = zaw_At x (zaw_At x (zaw_At x (zaw_At x (zaw_At x (zaw_At x 0 536870912) 16777216) 524288) 16384) 512) 16
  --> zaw_m : ℕ;  zaw_m_eq : zaw_m = Numerics.eg_sk.zaw_A zaw_runs zaw_Q zaw_a;  zaw_O : ℕ → ℕ
  --> zaw_O_eq : ∀ (i : ℕ), zaw_O i = zaw_Ao (16 * i);  zaw_An : ℕ → ℕ
  --> zaw_An_eq : ∀ (x : ℕ), zaw_An x = have m := zaw_At x (zaw_O (x / 16)) 16; if x < Numerics.eg_sk.zaw_A zaw_runs zaw_Q (m + 1) then m else zaw_Ao x
  --> zaw_run : ℕ → ℕ → ℕ
  --> zaw_run_eq : ∀ (w r : ℕ), zaw_run w r = have u := Numerics.en_weigh zs 1 zg 2 (Numerics.en_s w) (Numerics.en_j w) w; have v := 0; u
  --> zaw_M : ℕ → ℕ
  --> zaw_M_eq : ∀ (m : ℕ), zaw_M m = have o := zaw_An m; have q := zaw_Q o; have z := zaw_run (q / 4294967296) (m - Numerics.eg_sk.zaw_A zaw_runs zaw_Q o); if z % 16 < 2 then 0 else zaw_scan z (q % 65536) (Numerics.tm_group z) 0 (Numerics.tm_len z)
  --> zaw_Ct : ℕ → ℕ → ℕ → ℕ;  zaw_Co : ℕ → ℕ
  --> zaw_Co_eq : ∀ (x : ℕ), zaw_Co x = zaw_Ct x (zaw_Ct x (zaw_Ct x (zaw_Ct x (zaw_Ct x (zaw_Ct x 0 536870912) 16777216) 524288) 16384) 512) 16
  --> zaw_I : ℕ → ℕ;  zaw_I_eq : ∀ (i : ℕ), zaw_I i = zaw_Co (16 * i);  zaw_Cn : ℕ → ℕ
  --> zaw_Cn_eq : ∀ (x : ℕ), zaw_Cn x = have m := zaw_Ct x (zaw_I (x / 16)) 16; if x < Numerics.eg_sk.zaw_C zaw_M (m + 1) then m else zaw_Co x
  --> zaw_pick : ℕ → ℕ → ℕ → ℕ → ℕ → ℕ
  --> zaw_pick_eq : ∀ (z thr k n r : ℕ), zaw_pick z thr k n r = have u := zaw_scan z thr 1 k (min n 8); if n ≤ 8 ∨ r < Numerics.tm_pop u then Numerics.tm_sel u r else 2048 + Numerics.tm_sel (zaw_scan z thr 1 (k + 8) (n - 8)) (r - Numerics.tm_pop u)
  --> zaw_E zaw_L : ℕ → ℕ
  --> zaw_L_eq : ∀ (l : ℕ), zaw_L l = have e := zaw_E l; Numerics.tm_hdesc e (zaz_H (Numerics.tm_x e)) (Numerics.tm_hh (281474976710656 * Numerics.tm_y e + Numerics.en_pw)) (zaz_B (Numerics.tm_x e)) ((281474976710656 * Numerics.tm_y e + Numerics.en_pw) % 281474976710656)
  --> zaw_leaf : ℕ → ℕ
  --> zaw_leaf_eq : ∀ (e : ℕ), zaw_leaf e = Numerics.tm_leaf e (zaz_H (Numerics.tm_x e)) (zaz_N (Numerics.tm_x e)) (Numerics.tm_hh (281474976710656 * Numerics.tm_y e + Numerics.en_pw)) (Numerics.tm_hn (281474976710656 * Numerics.tm_y e + Numerics.en_pw))
  --> zaw_g0 : ℕ → ℕ → ℕ → ℕ
  --> zaw_g0_eq : ∀ (l j n : ℕ), zaw_g0 l j n = if l + j < n then zaw_leaf (zaw_E (l + j)) else 0
  --> zaw_g1 : ℕ → ℕ → ℕ → ℕ
  --> zaw_g1_eq : ∀ (l j n : ℕ), zaw_g1 l j n = have fz783 := if Numerics.fz_o = 783 ∧ Numerics.fz_n = 783 ∧ Numerics.fz_n = 1 then Numerics.fz_j61 l l l l l l l l l l l l l l l l l l l l l l l l l l l l l l l l l l l l l l l l l l l l l l l l l l l l l l l l l l l l l else 0; have x := l + j * 4; if n - x ≤ 1 then zaw_g0 x 0 n else Numerics.tm_join4 (zaw_g0 x 0 n) (zaw_g0 x 1 n) (zaw_g0 x 2 n) (zaw_g0 x 3 n)
  --> zaw_g2 : ℕ → ℕ → ℕ → ℕ
  --> zaw_g2_eq : ∀ (l j n : ℕ), zaw_g2 l j n = have fz782 := if Numerics.fz_o = 782 ∧ Numerics.fz_n = 782 ∧ Numerics.fz_n = 1 then Numerics.fz_j61 l l l l l l l l l l l l l l l l l l l l l l l l l l l l l l l l l l l l l l l l l l l l l l l l l l l l l l l l l l l l l else 0; have x := l + j * 16; if n - x ≤ 4 then zaw_g1 x 0 n else Numerics.tm_join4 (zaw_g1 x 0 n) (zaw_g1 x 1 n) (zaw_g1 x 2 n) (zaw_g1 x 3 n)
  --> zaw_g3 : ℕ → ℕ → ℕ → ℕ
  --> zaw_g3_eq : ∀ (l j n : ℕ), zaw_g3 l j n = have fz781 := if Numerics.fz_o = 781 ∧ Numerics.fz_n = 781 ∧ Numerics.fz_n = 1 then Numerics.fz_j61 l l l l l l l l l l l l l l l l l l l l l l l l l l l l l l l l l l l l l l l l l l l l l l l l l l l l l l l l l l l l l else 0; have x := l + j * 64; if n - x ≤ 16 then zaw_g2 x 0 n else Numerics.tm_join4 (zaw_g2 x 0 n) (zaw_g2 x 1 n) (zaw_g2 x 2 n) (zaw_g2 x 3 n)
  --> zaw_g4 : ℕ → ℕ → ℕ → ℕ
  --> zaw_g4_eq : ∀ (l j n : ℕ), zaw_g4 l j n = have fz780 := if Numerics.fz_o = 780 ∧ Numerics.fz_n = 780 ∧ Numerics.fz_n = 1 then Numerics.fz_j61 l l l l l l l l l l l l l l l l l l l l l l l l l l l l l l l l l l l l l l l l l l l l l l l l l l l l l l l l l l l l l else 0; have x := l + j * 256; if n - x ≤ 64 then zaw_g3 x 0 n else Numerics.tm_join4 (zaw_g3 x 0 n) (zaw_g3 x 1 n) (zaw_g3 x 2 n) (zaw_g3 x 3 n)
  --> zaw_g5 : ℕ → ℕ → ℕ → ℕ
  --> zaw_g5_eq : ∀ (l j n : ℕ), zaw_g5 l j n = have fz779 := if Numerics.fz_o = 779 ∧ Numerics.fz_n = 779 ∧ Numerics.fz_n = 1 then Numerics.fz_j61 l l l l l l l l l l l l l l l l l l l l l l l l l l l l l l l l l l l l l l l l l l l l l l l l l l l l l l l l l l l l l else 0; have x := l + j * 1024; if n - x ≤ 256 then zaw_g4 x 0 n else Numerics.tm_join4 (zaw_g4 x 0 n) (zaw_g4 x 1 n) (zaw_g4 x 2 n) (zaw_g4 x 3 n)
  --> zaw_g6 : ℕ → ℕ → ℕ → ℕ
  --> zaw_g6_eq : ∀ (l j n : ℕ), zaw_g6 l j n = have fz778 := if Numerics.fz_o = 778 ∧ Numerics.fz_n = 778 ∧ Numerics.fz_n = 1 then Numerics.fz_j61 l l l l l l l l l l l l l l l l l l l l l l l l l l l l l l l l l l l l l l l l l l l l l l l l l l l l l l l l l l l l l else 0; have x := l + j * 4096; if n - x ≤ 1024 then zaw_g5 x 0 n else Numerics.tm_join4 (zaw_g5 x 0 n) (zaw_g5 x 1 n) (zaw_g5 x 2 n) (zaw_g5 x 3 n)
  --> zaw_g7 : ℕ → ℕ → ℕ → ℕ
  --> zaw_g7_eq : ∀ (l j n : ℕ), zaw_g7 l j n = have fz777 := if Numerics.fz_o = 777 ∧ Numerics.fz_n = 777 ∧ Numerics.fz_n = 1 then Numerics.fz_j61 l l l l l l l l l l l l l l l l l l l l l l l l l l l l l l l l l l l l l l l l l l l l l l l l l l l l l l l l l l l l l else 0; have x := l + j * 16384; if n - x ≤ 4096 then zaw_g6 x 0 n else Numerics.tm_join4 (zaw_g6 x 0 n) (zaw_g6 x 1 n) (zaw_g6 x 2 n) (zaw_g6 x 3 n)
  --> zaw_g8 : ℕ → ℕ → ℕ → ℕ
  --> zaw_g8_eq : ∀ (l j n : ℕ), zaw_g8 l j n = have fz776 := if Numerics.fz_o = 776 ∧ Numerics.fz_n = 776 ∧ Numerics.fz_n = 1 then Numerics.fz_j61 l l l l l l l l l l l l l l l l l l l l l l l l l l l l l l l l l l l l l l l l l l l l l l l l l l l l l l l l l l l l l else 0; have x := l + j * 65536; if n - x ≤ 16384 then zaw_g7 x 0 n else Numerics.tm_join4 (zaw_g7 x 0 n) (zaw_g7 x 1 n) (zaw_g7 x 2 n) (zaw_g7 x 3 n)
  --> zaw_G : ℕ → ℕ;  zaw_Kt : ℕ → ℕ → ℕ → ℕ;  zaw_Ko : ℕ → ℕ
  --> zaw_Ko_eq : ∀ (x : ℕ), zaw_Ko x = zaw_Kt x (zaw_Kt x (zaw_Kt x (zaw_Kt x (zaw_Kt x (zaw_Kt x 0 536870912) 16777216) 524288) 16384) 512) 16
  --> zaw_J : ℕ → ℕ
  --> zaw_J_eq : ∀ (i : ℕ), zaw_J i = have o := zaw_Ko (i / 2); have w := zaw_Q o / 4294967296; have p := i / 2 - Numerics.eg_sk.zaw_K zaw_G o; if i % 2 = 0 then p + o * 4 + Numerics.eg_sk.zaw_C zaw_M (Numerics.eg_sk.zaw_A zaw_runs zaw_Q o) * 268435456 else Numerics.rd_sz (Numerics.en_A w) + Numerics.rd_sz (Numerics.en_B w) * 32 + w * 1024
  --> zaw_ker zaw_all : ℕ → ℕ → ℕ → ℕ → ℕ → ℕ
  --> zaw_all_eq : ∀ (l n g a b : ℕ), zaw_all l n g a b = ∑ i ∈ Finset.range ((n + 48) / 49), zaw_ker (l + i * 49) (min 49 (n - i * 49)) g a b % 72057594037927936
  --> zaw_value : ℕ → ℕ → ℕ → ℕ → ℕ → ℕ → ℕ → ℕ
  --> zaw_value_eq : ∀ (o l h p w a b : ℕ), zaw_value o l h p w a b = have g := (Numerics.tm_low h p - 56) * Numerics.tm_nH - Numerics.en_wkey 1 zg (Numerics.en_s w) (Numerics.en_j w) w a b; have n := Numerics.tm_cnt h; if n ≤ 49 then zaw_ker l n g a b else zaw_all l n g a b
  --> zaw_wide : ℕ → ℕ → ℕ → ℕ → ℕ → ℕ → ℕ → ℕ;  zaw_D : ℕ → ℕ;  zaw_fro zaw_zeros : ℕ → ℕ → ℕ
  --> zaw_zeros_eq : ∀ (k n : ℕ), zaw_zeros k n = min n (if zaw_fro k (min n 2) ≠ 0 then 1 else if zaw_fro k (min n 3) ≠ 0 then 2 else 3)
  --> zaw_norms : ℕ → ℕ
  --> zaw_norms_eq : ∀ (o : ℕ), zaw_norms o = have h := zaw_G o; have k := Numerics.eg_sk.zaw_K zaw_G o; have n := Numerics.tm_np h; have f := zaw_fro k (min n 1); have z := if f = 0 then zaw_zeros k n else 0; Numerics.tm_norms (Numerics.tm_last h (n - z)) o (if z = 0 then f else zaw_fro (k + z) (min (n - z) 1)) (zaw_fro (k + z + 1) (n - z - 1))
  --> zaw_N : ℕ → ℕ
  --> zaw_N_eq : ∀ (o : ℕ), zaw_N o = have t := zaw_T (o / 4); have f := Numerics.tm_quarter t (o % 4); if f % 2 = 0 then Numerics.tm_dec f * 281474976710656 else zaw_norms (Numerics.eg_sk.zaw_P zaw_T (o / 4) + Numerics.tm_rank t (o % 4))
  --> zaw_H : ℕ → ℕ
  --> zaw_H_eq : ∀ (o : ℕ), zaw_H o = have n := zaw_N o; if Numerics.tm_ptr n = 0 then Numerics.tm_norm n else Numerics.tm_last (zaw_G (Numerics.tm_ptr n - 1)) (Numerics.tm_has n)
  --> zaw_B : ℕ → ℕ
  --> zaw_B_eq : ∀ (o : ℕ), zaw_B o = have n := zaw_N o; Numerics.eg_sk.zaw_K zaw_G (Numerics.tm_ptr n) - Numerics.tm_has n
  --> zaw_ok : ℕ
  --> zaw_ok_eq : zaw_ok = if zaw_n < 67108864 ∧ zaw_a < 16777216 ∧ Numerics.eg_sk.zaw_K zaw_G zaw_a < 8388608 ∧ zaw_m < 1073741824 then 1 else 0
  --> zan_n : ℕ;  zan_n_eq : zan_n = Numerics.rd_n * zs;  zan_cut : ℕ → ℕ
  --> zan_cut_eq : ∀ (w : ℕ), zan_cut w = Numerics.dc_cut 19 0 w;  zan_keep : ℕ → ℕ → ℕ
  --> zan_keep_eq : ∀ (w thr : ℕ), zan_keep w thr = Numerics.dc_keep 19 thr;  zan_runs : ℕ → ℕ
  --> zan_runs_eq : ∀ (w : ℕ), zan_runs w = if Numerics.en_on 0 0 w = 1 then Numerics.en_hn 0 (Numerics.en_s w) (Numerics.en_j w) else 0
  --> zan_scan : ℕ → ℕ → ℕ → ℕ → ℕ → ℕ;  zan_sweep : ℕ → ℕ → ℕ
  --> zan_sweep_eq : ∀ (w n : ℕ), zan_sweep w n = have u := w; have v := Numerics.en_hv w; have thr := zan_cut w % 65536; have one := fun z => if z % 16 < 2 then 0 else zan_scan z thr 0 0 (Numerics.tm_len z); Numerics.tm_first (∑ r ∈ Finset.range n, one (Numerics.en_had 0 0 0 zs r u v)) thr n
  --> zan_first : ℕ → ℕ
  --> zan_first_eq : ∀ (o : ℕ), zan_first o = have w := Numerics.en_co zb zs o; have n := zan_runs w; if n = 0 then 0 else zan_sweep w n
  --> zan_T : ℕ → ℕ
  --> zan_T_eq : ∀ (i : ℕ), zan_T i = zan_first (min (4 * i + 0) (zan_n - 1)) % 65536 * 1 + zan_first (min (4 * i + 1) (zan_n - 1)) % 65536 * 65536 + zan_first (min (4 * i + 2) (zan_n - 1)) % 65536 * 4294967296 + zan_first (min (4 * i + 3) (zan_n - 1)) % 65536 * 281474976710656
  --> zan_Pt : ℕ → ℕ → ℕ → ℕ;  zan_Po : ℕ → ℕ
  --> zan_Po_eq : ∀ (x : ℕ), zan_Po x = zan_Pt x (zan_Pt x (zan_Pt x (zan_Pt x (zan_Pt x (zan_Pt x 0 536870912) 16777216) 524288) 16384) 512) 16
  --> zan_a : ℕ;  zan_a_eq : zan_a = Numerics.eg_sk.zan_P zan_T ((zan_n + 3) / 4);  zan_Q : ℕ → ℕ
  --> zan_Q_eq : ∀ (x : ℕ), zan_Q x = have i := zan_Po x; have k := Numerics.tm_nth (zan_T i) (x - Numerics.eg_sk.zan_P zan_T i); have o := min (4 * i + k) (zan_n - 1); have w := Numerics.en_co zb zs o; zan_cut w % 65536 + Numerics.tm_quarter (zan_T i) k * 65536 + w * 4294967296
  --> zan_At : ℕ → ℕ → ℕ → ℕ;  zan_Ao : ℕ → ℕ
  --> zan_Ao_eq : ∀ (x : ℕ), zan_Ao x = zan_At x (zan_At x (zan_At x (zan_At x (zan_At x (zan_At x 0 536870912) 16777216) 524288) 16384) 512) 16
  --> zan_m : ℕ;  zan_m_eq : zan_m = Numerics.eg_sk.zan_A zan_runs zan_Q zan_a;  zan_O : ℕ → ℕ
  --> zan_O_eq : ∀ (i : ℕ), zan_O i = zan_Ao (16 * i);  zan_An : ℕ → ℕ
  --> zan_An_eq : ∀ (x : ℕ), zan_An x = have m := zan_At x (zan_O (x / 16)) 16; if x < Numerics.eg_sk.zan_A zan_runs zan_Q (m + 1) then m else zan_Ao x
  --> zan_run : ℕ → ℕ → ℕ
  --> zan_run_eq : ∀ (w r : ℕ), zan_run w r = have u := w; have v := Numerics.en_hv w; Numerics.en_had 0 0 0 zs r u v
  --> zan_M : ℕ → ℕ
  --> zan_M_eq : ∀ (m : ℕ), zan_M m = have o := zan_An m; have q := zan_Q o; have z := zan_run (q / 4294967296) (m - Numerics.eg_sk.zan_A zan_runs zan_Q o); if z % 16 < 2 then 0 else zan_scan z (q % 65536) (Numerics.tm_group z) 0 (Numerics.tm_len z)
  --> zan_Ct : ℕ → ℕ → ℕ → ℕ;  zan_Co : ℕ → ℕ
  --> zan_Co_eq : ∀ (x : ℕ), zan_Co x = zan_Ct x (zan_Ct x (zan_Ct x (zan_Ct x (zan_Ct x (zan_Ct x 0 536870912) 16777216) 524288) 16384) 512) 16
  --> zan_I : ℕ → ℕ;  zan_I_eq : ∀ (i : ℕ), zan_I i = zan_Co (16 * i);  zan_Cn : ℕ → ℕ
  --> zan_Cn_eq : ∀ (x : ℕ), zan_Cn x = have m := zan_Ct x (zan_I (x / 16)) 16; if x < Numerics.eg_sk.zan_C zan_M (m + 1) then m else zan_Co x
  --> zan_pick : ℕ → ℕ → ℕ → ℕ → ℕ → ℕ
  --> zan_pick_eq : ∀ (z thr k n r : ℕ), zan_pick z thr k n r = have u := zan_scan z thr 1 k (min n 8); if n ≤ 8 ∨ r < Numerics.tm_pop u then Numerics.tm_sel u r else 2048 + Numerics.tm_sel (zan_scan z thr 1 (k + 8) (n - 8)) (r - Numerics.tm_pop u)
  --> zan_E zan_L : ℕ → ℕ
  --> zan_L_eq : ∀ (l : ℕ), zan_L l = have e := zan_E l; Numerics.tm_hdesc e (zaw_H (Numerics.tm_x e)) (Numerics.tm_hh (Numerics.en_coef (Numerics.tm_y e))) (zaw_B (Numerics.tm_x e)) (Numerics.en_coef (Numerics.tm_y e) % 281474976710656)
  --> zan_leaf : ℕ → ℕ
  --> zan_leaf_eq : ∀ (e : ℕ), zan_leaf e = Numerics.tm_leaf e (zaw_H (Numerics.tm_x e)) (zaw_N (Numerics.tm_x e)) (Numerics.tm_hh (Numerics.en_coef (Numerics.tm_y e))) (Numerics.tm_hn (Numerics.en_coef (Numerics.tm_y e)))
  --> zan_g0 : ℕ → ℕ → ℕ → ℕ
  --> zan_g0_eq : ∀ (l j n : ℕ), zan_g0 l j n = if l + j < n then zan_leaf (zan_E (l + j)) else 0
  --> zan_g1 : ℕ → ℕ → ℕ → ℕ
  --> zan_g1_eq : ∀ (l j n : ℕ), zan_g1 l j n = have fz817 := if Numerics.fz_o = 817 ∧ Numerics.fz_n = 817 ∧ Numerics.fz_n = 1 then Numerics.fz_j61 l l l l l l l l l l l l l l l l l l l l l l l l l l l l l l l l l l l l l l l l l l l l l l l l l l l l l l l l l l l l l else 0; have x := l + j * 4; if n - x ≤ 1 then zan_g0 x 0 n else Numerics.tm_join4 (zan_g0 x 0 n) (zan_g0 x 1 n) (zan_g0 x 2 n) (zan_g0 x 3 n)
  --> zan_g2 : ℕ → ℕ → ℕ → ℕ
  --> zan_g2_eq : ∀ (l j n : ℕ), zan_g2 l j n = have fz816 := if Numerics.fz_o = 816 ∧ Numerics.fz_n = 816 ∧ Numerics.fz_n = 1 then Numerics.fz_j61 l l l l l l l l l l l l l l l l l l l l l l l l l l l l l l l l l l l l l l l l l l l l l l l l l l l l l l l l l l l l l else 0; have x := l + j * 16; if n - x ≤ 4 then zan_g1 x 0 n else Numerics.tm_join4 (zan_g1 x 0 n) (zan_g1 x 1 n) (zan_g1 x 2 n) (zan_g1 x 3 n)
  --> zan_g3 : ℕ → ℕ → ℕ → ℕ
  --> zan_g3_eq : ∀ (l j n : ℕ), zan_g3 l j n = have fz815 := if Numerics.fz_o = 815 ∧ Numerics.fz_n = 815 ∧ Numerics.fz_n = 1 then Numerics.fz_j61 l l l l l l l l l l l l l l l l l l l l l l l l l l l l l l l l l l l l l l l l l l l l l l l l l l l l l l l l l l l l l else 0; have x := l + j * 64; if n - x ≤ 16 then zan_g2 x 0 n else Numerics.tm_join4 (zan_g2 x 0 n) (zan_g2 x 1 n) (zan_g2 x 2 n) (zan_g2 x 3 n)
  --> zan_g4 : ℕ → ℕ → ℕ → ℕ
  --> zan_g4_eq : ∀ (l j n : ℕ), zan_g4 l j n = have fz814 := if Numerics.fz_o = 814 ∧ Numerics.fz_n = 814 ∧ Numerics.fz_n = 1 then Numerics.fz_j61 l l l l l l l l l l l l l l l l l l l l l l l l l l l l l l l l l l l l l l l l l l l l l l l l l l l l l l l l l l l l l else 0; have x := l + j * 256; if n - x ≤ 64 then zan_g3 x 0 n else Numerics.tm_join4 (zan_g3 x 0 n) (zan_g3 x 1 n) (zan_g3 x 2 n) (zan_g3 x 3 n)
  --> zan_g5 : ℕ → ℕ → ℕ → ℕ
  --> zan_g5_eq : ∀ (l j n : ℕ), zan_g5 l j n = have fz813 := if Numerics.fz_o = 813 ∧ Numerics.fz_n = 813 ∧ Numerics.fz_n = 1 then Numerics.fz_j61 l l l l l l l l l l l l l l l l l l l l l l l l l l l l l l l l l l l l l l l l l l l l l l l l l l l l l l l l l l l l l else 0; have x := l + j * 1024; if n - x ≤ 256 then zan_g4 x 0 n else Numerics.tm_join4 (zan_g4 x 0 n) (zan_g4 x 1 n) (zan_g4 x 2 n) (zan_g4 x 3 n)
  --> zan_g6 : ℕ → ℕ → ℕ → ℕ
  --> zan_g6_eq : ∀ (l j n : ℕ), zan_g6 l j n = have fz812 := if Numerics.fz_o = 812 ∧ Numerics.fz_n = 812 ∧ Numerics.fz_n = 1 then Numerics.fz_j61 l l l l l l l l l l l l l l l l l l l l l l l l l l l l l l l l l l l l l l l l l l l l l l l l l l l l l l l l l l l l l else 0; have x := l + j * 4096; if n - x ≤ 1024 then zan_g5 x 0 n else Numerics.tm_join4 (zan_g5 x 0 n) (zan_g5 x 1 n) (zan_g5 x 2 n) (zan_g5 x 3 n)
  --> zan_g7 : ℕ → ℕ → ℕ → ℕ
  --> zan_g7_eq : ∀ (l j n : ℕ), zan_g7 l j n = have fz811 := if Numerics.fz_o = 811 ∧ Numerics.fz_n = 811 ∧ Numerics.fz_n = 1 then Numerics.fz_j61 l l l l l l l l l l l l l l l l l l l l l l l l l l l l l l l l l l l l l l l l l l l l l l l l l l l l l l l l l l l l l else 0; have x := l + j * 16384; if n - x ≤ 4096 then zan_g6 x 0 n else Numerics.tm_join4 (zan_g6 x 0 n) (zan_g6 x 1 n) (zan_g6 x 2 n) (zan_g6 x 3 n)
  --> zan_g8 : ℕ → ℕ → ℕ → ℕ
  --> zan_g8_eq : ∀ (l j n : ℕ), zan_g8 l j n = have fz810 := if Numerics.fz_o = 810 ∧ Numerics.fz_n = 810 ∧ Numerics.fz_n = 1 then Numerics.fz_j61 l l l l l l l l l l l l l l l l l l l l l l l l l l l l l l l l l l l l l l l l l l l l l l l l l l l l l l l l l l l l l else 0; have x := l + j * 65536; if n - x ≤ 16384 then zan_g7 x 0 n else Numerics.tm_join4 (zan_g7 x 0 n) (zan_g7 x 1 n) (zan_g7 x 2 n) (zan_g7 x 3 n)
  --> zan_G : ℕ → ℕ;  zan_Kt : ℕ → ℕ → ℕ → ℕ;  zan_Ko : ℕ → ℕ
  --> zan_Ko_eq : ∀ (x : ℕ), zan_Ko x = zan_Kt x (zan_Kt x (zan_Kt x (zan_Kt x (zan_Kt x (zan_Kt x 0 536870912) 16777216) 524288) 16384) 512) 16
  --> zan_J : ℕ → ℕ
  --> zan_J_eq : ∀ (i : ℕ), zan_J i = have o := zan_Ko (i / 2); have w := zan_Q o / 4294967296; have p := i / 2 - Numerics.eg_sk.zan_K zan_G o; if i % 2 = 0 then p + o * 4 + Numerics.eg_sk.zan_C zan_M (Numerics.eg_sk.zan_A zan_runs zan_Q o) * 268435456 else Numerics.rd_sz (Numerics.en_A w) + Numerics.rd_sz (Numerics.en_B w) * 32 + w * 1024
  --> zan_ker zan_all : ℕ → ℕ → ℕ → ℕ → ℕ → ℕ
  --> zan_all_eq : ∀ (l n g a b : ℕ), zan_all l n g a b = ∑ i ∈ Finset.range ((n + 48) / 49), zan_ker (l + i * 49) (min 49 (n - i * 49)) g a b % 72057594037927936
  --> zan_value : ℕ → ℕ → ℕ → ℕ → ℕ → ℕ → ℕ → ℕ
  --> zan_value_eq : ∀ (o l h p w a b : ℕ), zan_value o l h p w a b = have g := (Numerics.tm_low h p - 56) * Numerics.tm_nH - (Numerics.en_kr (Numerics.en_A w * 16 + a) + Numerics.en_kc (Numerics.en_B w * 16 + b)); have n := Numerics.tm_cnt h; if n ≤ 49 then zan_ker l n g a b else zan_all l n g a b
  --> zan_wide : ℕ → ℕ → ℕ → ℕ → ℕ → ℕ → ℕ → ℕ;  zan_D : ℕ → ℕ;  zan_fro zan_zeros : ℕ → ℕ → ℕ
  --> zan_zeros_eq : ∀ (k n : ℕ), zan_zeros k n = min n (if zan_fro k (min n 2) ≠ 0 then 1 else if zan_fro k (min n 3) ≠ 0 then 2 else 3)
  --> zan_norms : ℕ → ℕ
  --> zan_norms_eq : ∀ (o : ℕ), zan_norms o = have h := zan_G o; have k := Numerics.eg_sk.zan_K zan_G o; have n := Numerics.tm_np h; have f := zan_fro k (min n 1); have z := if f = 0 then zan_zeros k n else 0; Numerics.tm_norms (Numerics.tm_last h (n - z)) o (if z = 0 then f else zan_fro (k + z) (min (n - z) 1)) (zan_fro (k + z + 1) (n - z - 1))
  --> zan_N : ℕ → ℕ
  --> zan_N_eq : ∀ (o : ℕ), zan_N o = have t := zan_T (o / 4); have f := Numerics.tm_quarter t (o % 4); if f % 2 = 0 then Numerics.tm_dec f * 281474976710656 else zan_norms (Numerics.eg_sk.zan_P zan_T (o / 4) + Numerics.tm_rank t (o % 4))
  --> zan_H : ℕ → ℕ
  --> zan_H_eq : ∀ (o : ℕ), zan_H o = have n := zan_N o; if Numerics.tm_ptr n = 0 then Numerics.tm_norm n else Numerics.tm_last (zan_G (Numerics.tm_ptr n - 1)) (Numerics.tm_has n)
  --> zan_B : ℕ → ℕ
  --> zan_B_eq : ∀ (o : ℕ), zan_B o = have n := zan_N o; Numerics.eg_sk.zan_K zan_G (Numerics.tm_ptr n) - Numerics.tm_has n
  --> zan_ok : ℕ
  --> zan_ok_eq : zan_ok = if zan_n < 67108864 ∧ zan_a < 16777216 ∧ Numerics.eg_sk.zan_K zan_G zan_a < 8388608 ∧ zan_m < 1073741824 then 1 else 0
  --> zau_n : ℕ;  zau_n_eq : zau_n = Numerics.rd_n * zs;  zau_holes : ℕ;  zau_holes_eq : zau_holes = 0
  --> zau_clip zau_cut : ℕ → ℕ;  zau_cut_eq : ∀ (w : ℕ), zau_cut w = Numerics.dc_cut 20 0 w
  --> zau_keep : ℕ → ℕ → ℕ;  zau_keep_eq : ∀ (w thr : ℕ), zau_keep w thr = Numerics.dc_keep 20 thr
  --> zau_runs : ℕ → ℕ
  --> zau_runs_eq : ∀ (w : ℕ), zau_runs w = if Numerics.en_on 0 (4 * if Numerics.en_s w = 0 then 0 else 0) w = 1 then 1 * Numerics.en_cnt (Numerics.en_wlist 0 w) else 0
  --> zau_scan : ℕ → ℕ → ℕ → ℕ → ℕ → ℕ;  zau_sweep : ℕ → ℕ → ℕ
  --> zau_sweep_eq : ∀ (w n : ℕ), zau_sweep w n = have u := Numerics.en_ptr (Numerics.en_wlist 0 w); have v := Numerics.en_base 0 zs (Numerics.en_s w) (Numerics.en_s w) w; have thr := zau_cut w % 65536; have one := fun z => if z % 16 < 2 then 0 else zau_scan z thr 0 0 (Numerics.tm_len z); Numerics.tm_first (∑ r ∈ Finset.range n, one (zau_clip (Numerics.en_mul 0 zs r u v))) thr n
  --> zau_first : ℕ → ℕ
  --> zau_first_eq : ∀ (o : ℕ), zau_first o = have w := Numerics.en_co zb zs o; have n := zau_runs w; if n = 0 then 0 else zau_sweep w n
  --> zau_T : ℕ → ℕ
  --> zau_T_eq : ∀ (i : ℕ), zau_T i = zau_first (min (4 * i + 0) (zau_n - 1)) % 65536 * 1 + zau_first (min (4 * i + 1) (zau_n - 1)) % 65536 * 65536 + zau_first (min (4 * i + 2) (zau_n - 1)) % 65536 * 4294967296 + zau_first (min (4 * i + 3) (zau_n - 1)) % 65536 * 281474976710656
  --> zau_Pt : ℕ → ℕ → ℕ → ℕ;  zau_Po : ℕ → ℕ
  --> zau_Po_eq : ∀ (x : ℕ), zau_Po x = zau_Pt x (zau_Pt x (zau_Pt x (zau_Pt x (zau_Pt x (zau_Pt x 0 536870912) 16777216) 524288) 16384) 512) 16
  --> zau_a : ℕ;  zau_a_eq : zau_a = Numerics.eg_sk.zau_P zau_T ((zau_n + 3) / 4);  zau_Q : ℕ → ℕ
  --> zau_Q_eq : ∀ (x : ℕ), zau_Q x = have i := zau_Po x; have k := Numerics.tm_nth (zau_T i) (x - Numerics.eg_sk.zau_P zau_T i); have o := min (4 * i + k) (zau_n - 1); have w := Numerics.en_co zb zs o; zau_cut w % 65536 + Numerics.tm_quarter (zau_T i) k * 65536 + w * 4294967296
  --> zau_At : ℕ → ℕ → ℕ → ℕ;  zau_Ao : ℕ → ℕ
  --> zau_Ao_eq : ∀ (x : ℕ), zau_Ao x = zau_At x (zau_At x (zau_At x (zau_At x (zau_At x (zau_At x 0 536870912) 16777216) 524288) 16384) 512) 16
  --> zau_m : ℕ;  zau_m_eq : zau_m = Numerics.eg_sk.zau_A zau_runs zau_Q zau_a;  zau_O : ℕ → ℕ
  --> zau_O_eq : ∀ (i : ℕ), zau_O i = zau_Ao (16 * i);  zau_An : ℕ → ℕ
  --> zau_An_eq : ∀ (x : ℕ), zau_An x = have m := zau_At x (zau_O (x / 16)) 16; if x < Numerics.eg_sk.zau_A zau_runs zau_Q (m + 1) then m else zau_Ao x
  --> zau_run : ℕ → ℕ → ℕ
  --> zau_run_eq : ∀ (w r : ℕ), zau_run w r = have u := Numerics.en_ptr (Numerics.en_wlist 0 w); have v := Numerics.en_base 0 zs (Numerics.en_s w) (Numerics.en_s w) w; zau_clip (Numerics.en_mul 0 zs r u v)
  --> zau_M : ℕ → ℕ
  --> zau_M_eq : ∀ (m : ℕ), zau_M m = have o := zau_An m; have q := zau_Q o; have z := zau_run (q / 4294967296) (m - Numerics.eg_sk.zau_A zau_runs zau_Q o); if z % 16 < 2 then 0 else zau_scan z (q % 65536) (Numerics.tm_group z) 0 (Numerics.tm_len z)
  --> zau_Ct : ℕ → ℕ → ℕ → ℕ;  zau_Co : ℕ → ℕ
  --> zau_Co_eq : ∀ (x : ℕ), zau_Co x = zau_Ct x (zau_Ct x (zau_Ct x (zau_Ct x (zau_Ct x (zau_Ct x 0 536870912) 16777216) 524288) 16384) 512) 16
  --> zau_I : ℕ → ℕ;  zau_I_eq : ∀ (i : ℕ), zau_I i = zau_Co (16 * i);  zau_Cn : ℕ → ℕ
  --> zau_Cn_eq : ∀ (x : ℕ), zau_Cn x = have m := zau_Ct x (zau_I (x / 16)) 16; if x < Numerics.eg_sk.zau_C zau_M (m + 1) then m else zau_Co x
  --> zau_pick : ℕ → ℕ → ℕ → ℕ → ℕ → ℕ
  --> zau_pick_eq : ∀ (z thr k n r : ℕ), zau_pick z thr k n r = have u := zau_scan z thr 1 k (min n 8); if n ≤ 8 ∨ r < Numerics.tm_pop u then Numerics.tm_sel u r else 2048 + Numerics.tm_sel (zau_scan z thr 1 (k + 8) (n - 8)) (r - Numerics.tm_pop u)
  --> zau_E zau_L : ℕ → ℕ
  --> zau_L_eq : ∀ (l : ℕ), zau_L l = have e := zau_E l; Numerics.tm_mdesc e (zan_H (Numerics.tm_x e)) (Numerics.egBm_H (Numerics.tm_y e)) (zan_B (Numerics.tm_x e)) (Numerics.egBm_B (Numerics.tm_y e))
  --> zau_leaf : ℕ → ℕ
  --> zau_leaf_eq : ∀ (e : ℕ), zau_leaf e = Numerics.tm_leaf e (zan_H (Numerics.tm_x e)) (zan_N (Numerics.tm_x e)) (Numerics.egBm_H (Numerics.tm_y e)) (Numerics.egBm_N (Numerics.tm_y e))
  --> zau_g0 : ℕ → ℕ → ℕ → ℕ
  --> zau_g0_eq : ∀ (l j n : ℕ), zau_g0 l j n = if l + j < n then zau_leaf (zau_E (l + j)) else 0
  --> zau_g1 : ℕ → ℕ → ℕ → ℕ
  --> zau_g1_eq : ∀ (l j n : ℕ), zau_g1 l j n = have fz883 := if Numerics.fz_o = 883 ∧ Numerics.fz_n = 883 ∧ Numerics.fz_n = 1 then Numerics.fz_j61 l l l l l l l l l l l l l l l l l l l l l l l l l l l l l l l l l l l l l l l l l l l l l l l l l l l l l l l l l l l l l else 0; have x := l + j * 4; if n - x ≤ 1 then zau_g0 x 0 n else Numerics.tm_join4 (zau_g0 x 0 n) (zau_g0 x 1 n) (zau_g0 x 2 n) (zau_g0 x 3 n)
  --> zau_g2 : ℕ → ℕ → ℕ → ℕ
  --> zau_g2_eq : ∀ (l j n : ℕ), zau_g2 l j n = have fz882 := if Numerics.fz_o = 882 ∧ Numerics.fz_n = 882 ∧ Numerics.fz_n = 1 then Numerics.fz_j61 l l l l l l l l l l l l l l l l l l l l l l l l l l l l l l l l l l l l l l l l l l l l l l l l l l l l l l l l l l l l l else 0; have x := l + j * 16; if n - x ≤ 4 then zau_g1 x 0 n else Numerics.tm_join4 (zau_g1 x 0 n) (zau_g1 x 1 n) (zau_g1 x 2 n) (zau_g1 x 3 n)
  --> zau_g3 : ℕ → ℕ → ℕ → ℕ
  --> zau_g3_eq : ∀ (l j n : ℕ), zau_g3 l j n = have fz881 := if Numerics.fz_o = 881 ∧ Numerics.fz_n = 881 ∧ Numerics.fz_n = 1 then Numerics.fz_j61 l l l l l l l l l l l l l l l l l l l l l l l l l l l l l l l l l l l l l l l l l l l l l l l l l l l l l l l l l l l l l else 0; have x := l + j * 64; if n - x ≤ 16 then zau_g2 x 0 n else Numerics.tm_join4 (zau_g2 x 0 n) (zau_g2 x 1 n) (zau_g2 x 2 n) (zau_g2 x 3 n)
  --> zau_g4 : ℕ → ℕ → ℕ → ℕ
  --> zau_g4_eq : ∀ (l j n : ℕ), zau_g4 l j n = have fz880 := if Numerics.fz_o = 880 ∧ Numerics.fz_n = 880 ∧ Numerics.fz_n = 1 then Numerics.fz_j61 l l l l l l l l l l l l l l l l l l l l l l l l l l l l l l l l l l l l l l l l l l l l l l l l l l l l l l l l l l l l l else 0; have x := l + j * 256; if n - x ≤ 64 then zau_g3 x 0 n else Numerics.tm_join4 (zau_g3 x 0 n) (zau_g3 x 1 n) (zau_g3 x 2 n) (zau_g3 x 3 n)
  --> zau_g5 : ℕ → ℕ → ℕ → ℕ
  --> zau_g5_eq : ∀ (l j n : ℕ), zau_g5 l j n = have fz879 := if Numerics.fz_o = 879 ∧ Numerics.fz_n = 879 ∧ Numerics.fz_n = 1 then Numerics.fz_j61 l l l l l l l l l l l l l l l l l l l l l l l l l l l l l l l l l l l l l l l l l l l l l l l l l l l l l l l l l l l l l else 0; have x := l + j * 1024; if n - x ≤ 256 then zau_g4 x 0 n else Numerics.tm_join4 (zau_g4 x 0 n) (zau_g4 x 1 n) (zau_g4 x 2 n) (zau_g4 x 3 n)
  --> zau_g6 : ℕ → ℕ → ℕ → ℕ
  --> zau_g6_eq : ∀ (l j n : ℕ), zau_g6 l j n = have fz878 := if Numerics.fz_o = 878 ∧ Numerics.fz_n = 878 ∧ Numerics.fz_n = 1 then Numerics.fz_j61 l l l l l l l l l l l l l l l l l l l l l l l l l l l l l l l l l l l l l l l l l l l l l l l l l l l l l l l l l l l l l else 0; have x := l + j * 4096; if n - x ≤ 1024 then zau_g5 x 0 n else Numerics.tm_join4 (zau_g5 x 0 n) (zau_g5 x 1 n) (zau_g5 x 2 n) (zau_g5 x 3 n)
  --> zau_g7 : ℕ → ℕ → ℕ → ℕ
  --> zau_g7_eq : ∀ (l j n : ℕ), zau_g7 l j n = have fz877 := if Numerics.fz_o = 877 ∧ Numerics.fz_n = 877 ∧ Numerics.fz_n = 1 then Numerics.fz_j61 l l l l l l l l l l l l l l l l l l l l l l l l l l l l l l l l l l l l l l l l l l l l l l l l l l l l l l l l l l l l l else 0; have x := l + j * 16384; if n - x ≤ 4096 then zau_g6 x 0 n else Numerics.tm_join4 (zau_g6 x 0 n) (zau_g6 x 1 n) (zau_g6 x 2 n) (zau_g6 x 3 n)
  --> zau_g8 : ℕ → ℕ → ℕ → ℕ
  --> zau_g8_eq : ∀ (l j n : ℕ), zau_g8 l j n = have fz876 := if Numerics.fz_o = 876 ∧ Numerics.fz_n = 876 ∧ Numerics.fz_n = 1 then Numerics.fz_j61 l l l l l l l l l l l l l l l l l l l l l l l l l l l l l l l l l l l l l l l l l l l l l l l l l l l l l l l l l l l l l else 0; have x := l + j * 65536; if n - x ≤ 16384 then zau_g7 x 0 n else Numerics.tm_join4 (zau_g7 x 0 n) (zau_g7 x 1 n) (zau_g7 x 2 n) (zau_g7 x 3 n)
  --> zau_G : ℕ → ℕ;  zau_Kt : ℕ → ℕ → ℕ → ℕ;  zau_Ko : ℕ → ℕ
  --> zau_Ko_eq : ∀ (x : ℕ), zau_Ko x = zau_Kt x (zau_Kt x (zau_Kt x (zau_Kt x (zau_Kt x (zau_Kt x 0 536870912) 16777216) 524288) 16384) 512) 16
  --> zau_J : ℕ → ℕ
  --> zau_J_eq : ∀ (i : ℕ), zau_J i = have o := zau_Ko (i / 2); have w := zau_Q o / 4294967296; have p := i / 2 - Numerics.eg_sk.zau_K zau_G o; if i % 2 = 0 then p + o * 4 + Numerics.eg_sk.zau_C zau_M (Numerics.eg_sk.zau_A zau_runs zau_Q o) * 268435456 else Numerics.rd_sz (Numerics.en_A w) + Numerics.rd_sz (Numerics.en_B w) * 32 + w * 1024
  --> zau_ker zau_pair : ℕ → ℕ → ℕ → ℕ → ℕ → ℕ;  zau_touch : ℕ → ℕ → ℕ;  zau_St : ℕ → ℕ → ℕ → ℕ
  --> zau_So : ℕ → ℕ
  --> zau_So_eq : ∀ (x : ℕ), zau_So x = zau_St x (zau_St x (zau_St x (zau_St x (zau_St x (zau_St x 0 536870912) 16777216) 524288) 16384) 512) 16
  --> zau_U : ℕ → ℕ
  --> zau_U_eq : ∀ (s : ℕ), zau_U s = have o := zau_So s; have w := zau_Q o / 4294967296; Numerics.tm_task (zau_G o) (s - Numerics.eg_sk.zau_S zau_G o) (Numerics.eg_sk.zau_C zau_M (Numerics.eg_sk.zau_A zau_runs zau_Q o)) (Numerics.rd_sz (Numerics.en_A w) + Numerics.rd_sz (Numerics.en_B w) * 32)
  --> zau_mask : ℕ → ℕ → ℕ → ℕ
  --> zau_mask_eq : ∀ (s a b : ℕ), zau_mask s a b = Numerics.en_mask 0 (zau_Q (zau_So s) / 4294967296) a b % 4
  --> zau_V : ℕ → ℕ;  zau_cell : ℕ → ℕ → ℕ → ℕ → ℕ
  --> zau_cell_eq : ∀ (y a b t : ℕ), zau_cell y a b t = have v := zau_V (y + 16); have u := zau_V (y + a); ((if t < 72057594037927936 then t else zau_V (y + (a * 16 + b + 33))) + (v + (144115188075855872 - u - zau_V (y + (b + 17))))) % 72057594037927936
  --> zau_long : ℕ → ℕ → ℕ → ℕ → ℕ
  --> zau_long_eq : ∀ (x n a b : ℕ), zau_long x n a b = ∑ i ∈ Finset.range n, zau_cell (x + i * 297) a b 72057594037927936
  --> zau_value : ℕ → ℕ → ℕ → ℕ → ℕ → ℕ → ℕ → ℕ
  --> zau_value_eq : ∀ (o l h p w a b : ℕ), zau_value o l h p w a b = have x := (Numerics.eg_sk.zau_S zau_G o + if p = 0 then 0 else Numerics.tm_pass h p * Numerics.tm_chunks h * 9) * 33; if Numerics.tm_cnt h ≤ 255 then zau_cell x a b (if Numerics.tm_np h ≤ 1 then zau_ker l (Numerics.tm_cnt h) (Numerics.tm_low h 0) a b % 72057594037927936 else 72057594037927936) else zau_long x (Numerics.tm_chunks h) a b
  --> zau_wide : ℕ → ℕ → ℕ → ℕ → ℕ → ℕ → ℕ → ℕ
  --> zau_wide_eq : ∀ (o l h p w a b : ℕ), zau_wide o l h p w a b = have t := Numerics.tm_align (zau_value o l h p w a b) h p; have e := Numerics.tm_cnt h * 2 * 100663296; have s := 9007199254740992 + (t + e); have c := if p = 0 then 0 else if 2 * e ≤ s % 18014398509481984 then s / 18014398509481984 else (134217728 + Numerics.tm_align (zau_value o l h (p - 1) w a b) h (p - 1)) / 268435456; (134217728 + t) / 268435456 + 201326592 * c
  --> zau_D : ℕ → ℕ;  zau_fro zau_zeros : ℕ → ℕ → ℕ
  --> zau_zeros_eq : ∀ (k n : ℕ), zau_zeros k n = min n (if zau_fro k (min n 2) ≠ 0 then 1 else if zau_fro k (min n 3) ≠ 0 then 2 else 3)
  --> zau_norms : ℕ → ℕ
  --> zau_norms_eq : ∀ (o : ℕ), zau_norms o = have h := zau_G o; have k := Numerics.eg_sk.zau_K zau_G o; have n := Numerics.tm_np h; have f := zau_fro k (min n 1); have z := if f = 0 then zau_zeros k n else 0; Numerics.tm_norms (Numerics.tm_last h (n - z)) o (if z = 0 then f else zau_fro (k + z) (min (n - z) 1)) (zau_fro (k + z + 1) (n - z - 1))
  --> zau_N : ℕ → ℕ
  --> zau_N_eq : ∀ (o : ℕ), zau_N o = have t := zau_T (o / 4); have f := Numerics.tm_quarter t (o % 4); if f % 2 = 0 then Numerics.tm_dec f * 281474976710656 else zau_norms (Numerics.eg_sk.zau_P zau_T (o / 4) + Numerics.tm_rank t (o % 4))
  --> zau_H : ℕ → ℕ
  --> zau_H_eq : ∀ (o : ℕ), zau_H o = have n := zau_N o; if Numerics.tm_ptr n = 0 then Numerics.tm_norm n else Numerics.tm_last (zau_G (Numerics.tm_ptr n - 1)) (Numerics.tm_has n)
  --> zau_B : ℕ → ℕ
  --> zau_B_eq : ∀ (o : ℕ), zau_B o = have n := zau_N o; Numerics.eg_sk.zau_K zau_G (Numerics.tm_ptr n) - Numerics.tm_has n
  --> zau_ok : ℕ
  --> zau_ok_eq : zau_ok = if zau_n < 67108864 ∧ zau_a < 16777216 ∧ Numerics.eg_sk.zau_K zau_G zau_a < 8388608 ∧ zau_m < 1073741824 then 1 else 0
  --> zay_n : ℕ;  zay_n_eq : zay_n = 1 * zs;  zay_holes : ℕ;  zay_holes_eq : zay_holes = 1
  --> zay_clip zay_cut : ℕ → ℕ;  zay_cut_eq : ∀ (w : ℕ), zay_cut w = Numerics.dc_cut 21 0 w
  --> zay_keep : ℕ → ℕ → ℕ;  zay_keep_eq : ∀ (w thr : ℕ), zay_keep w thr = Numerics.dc_keep 21 thr
  --> zay_runs : ℕ → ℕ
  --> zay_runs_eq : ∀ (w : ℕ), zay_runs w = if Numerics.en_on 2 0 w = 1 then Numerics.rd_K * Numerics.en_cnt (Numerics.en_wlist 3 w) else 0
  --> zay_scan : ℕ → ℕ → ℕ → ℕ → ℕ → ℕ;  zay_sweep : ℕ → ℕ → ℕ
  --> zay_sweep_eq : ∀ (w n : ℕ), zay_sweep w n = have u := Numerics.en_wlist 3 w; have v := Numerics.en_base 0 zs 0 0 w; have thr := zay_cut w % 65536; have one := fun z => if z % 16 < 2 then 0 else zay_scan z thr 0 0 (Numerics.tm_len z); Numerics.tm_first (∑ r ∈ Finset.range n, one (zay_clip (Numerics.en_mul 1 zs r u v))) thr n
  --> zay_first : ℕ → ℕ
  --> zay_first_eq : ∀ (o : ℕ), zay_first o = have w := Numerics.en_co zb zs o; have n := zay_runs w; if n = 0 then 0 else zay_sweep w n
  --> zay_T : ℕ → ℕ
  --> zay_T_eq : ∀ (i : ℕ), zay_T i = zay_first (min (4 * i + 0) (zay_n - 1)) % 65536 * 1 + zay_first (min (4 * i + 1) (zay_n - 1)) % 65536 * 65536 + zay_first (min (4 * i + 2) (zay_n - 1)) % 65536 * 4294967296 + zay_first (min (4 * i + 3) (zay_n - 1)) % 65536 * 281474976710656
  --> zay_Pt : ℕ → ℕ → ℕ → ℕ;  zay_Po : ℕ → ℕ
  --> zay_Po_eq : ∀ (x : ℕ), zay_Po x = zay_Pt x (zay_Pt x (zay_Pt x (zay_Pt x (zay_Pt x (zay_Pt x 0 536870912) 16777216) 524288) 16384) 512) 16
  --> zay_a : ℕ;  zay_a_eq : zay_a = Numerics.eg_sk.zay_P zay_T ((zay_n + 3) / 4);  zay_Q : ℕ → ℕ
  --> zay_Q_eq : ∀ (x : ℕ), zay_Q x = have i := zay_Po x; have k := Numerics.tm_nth (zay_T i) (x - Numerics.eg_sk.zay_P zay_T i); have o := min (4 * i + k) (zay_n - 1); have w := Numerics.en_co zb zs o; zay_cut w % 65536 + Numerics.tm_quarter (zay_T i) k * 65536 + w * 4294967296
  --> zay_At : ℕ → ℕ → ℕ → ℕ;  zay_Ao : ℕ → ℕ
  --> zay_Ao_eq : ∀ (x : ℕ), zay_Ao x = zay_At x (zay_At x (zay_At x (zay_At x (zay_At x (zay_At x 0 536870912) 16777216) 524288) 16384) 512) 16
  --> zay_m : ℕ;  zay_m_eq : zay_m = Numerics.eg_sk.zay_A zay_runs zay_Q zay_a;  zay_O : ℕ → ℕ
  --> zay_O_eq : ∀ (i : ℕ), zay_O i = zay_Ao (16 * i);  zay_An : ℕ → ℕ
  --> zay_An_eq : ∀ (x : ℕ), zay_An x = have m := zay_At x (zay_O (x / 16)) 16; if x < Numerics.eg_sk.zay_A zay_runs zay_Q (m + 1) then m else zay_Ao x
  --> zay_run : ℕ → ℕ → ℕ
  --> zay_run_eq : ∀ (w r : ℕ), zay_run w r = have u := Numerics.en_wlist 3 w; have v := Numerics.en_base 0 zs 0 0 w; zay_clip (Numerics.en_mul 1 zs r u v)
  --> zay_M : ℕ → ℕ
  --> zay_M_eq : ∀ (m : ℕ), zay_M m = have o := zay_An m; have q := zay_Q o; have z := zay_run (q / 4294967296) (m - Numerics.eg_sk.zay_A zay_runs zay_Q o); if z % 16 < 2 then 0 else zay_scan z (q % 65536) (Numerics.tm_group z) 0 (Numerics.tm_len z)
  --> zay_Ct : ℕ → ℕ → ℕ → ℕ;  zay_Co : ℕ → ℕ
  --> zay_Co_eq : ∀ (x : ℕ), zay_Co x = zay_Ct x (zay_Ct x (zay_Ct x (zay_Ct x (zay_Ct x (zay_Ct x 0 536870912) 16777216) 524288) 16384) 512) 16
  --> zay_I : ℕ → ℕ;  zay_I_eq : ∀ (i : ℕ), zay_I i = zay_Co (16 * i);  zay_Cn : ℕ → ℕ
  --> zay_Cn_eq : ∀ (x : ℕ), zay_Cn x = have m := zay_Ct x (zay_I (x / 16)) 16; if x < Numerics.eg_sk.zay_C zay_M (m + 1) then m else zay_Co x
  --> zay_pick : ℕ → ℕ → ℕ → ℕ → ℕ → ℕ
  --> zay_pick_eq : ∀ (z thr k n r : ℕ), zay_pick z thr k n r = have u := zay_scan z thr 1 k (min n 8); if n ≤ 8 ∨ r < Numerics.tm_pop u then Numerics.tm_sel u r else 2048 + Numerics.tm_sel (zay_scan z thr 1 (k + 8) (n - 8)) (r - Numerics.tm_pop u)
  --> zay_E zay_L : ℕ → ℕ
  --> zay_L_eq : ∀ (l : ℕ), zay_L l = have e := zay_E l; Numerics.tm_mdesc e (zaw_H (Numerics.tm_x e)) (Numerics.egW_H (Numerics.tm_y e)) (zaw_B (Numerics.tm_x e)) (Numerics.egFC_B (Numerics.tm_y e))
  --> zay_leaf : ℕ → ℕ
  --> zay_leaf_eq : ∀ (e : ℕ), zay_leaf e = Numerics.tm_leaf e (zaw_H (Numerics.tm_x e)) (zaw_N (Numerics.tm_x e)) (Numerics.egW_H (Numerics.tm_y e)) (Numerics.egW_N (Numerics.tm_y e))
  --> zay_g0 : ℕ → ℕ → ℕ → ℕ
  --> zay_g0_eq : ∀ (l j n : ℕ), zay_g0 l j n = if l + j < n then zay_leaf (zay_E (l + j)) else 0
  --> zay_g1 : ℕ → ℕ → ℕ → ℕ
  --> zay_g1_eq : ∀ (l j n : ℕ), zay_g1 l j n = have fz921 := if Numerics.fz_o = 921 ∧ Numerics.fz_n = 921 ∧ Numerics.fz_n = 1 then Numerics.fz_j61 l l l l l l l l l l l l l l l l l l l l l l l l l l l l l l l l l l l l l l l l l l l l l l l l l l l l l l l l l l l l l else 0; have x := l + j * 4; if n - x ≤ 1 then zay_g0 x 0 n else Numerics.tm_join4 (zay_g0 x 0 n) (zay_g0 x 1 n) (zay_g0 x 2 n) (zay_g0 x 3 n)
  --> zay_g2 : ℕ → ℕ → ℕ → ℕ
  --> zay_g2_eq : ∀ (l j n : ℕ), zay_g2 l j n = have fz920 := if Numerics.fz_o = 920 ∧ Numerics.fz_n = 920 ∧ Numerics.fz_n = 1 then Numerics.fz_j61 l l l l l l l l l l l l l l l l l l l l l l l l l l l l l l l l l l l l l l l l l l l l l l l l l l l l l l l l l l l l l else 0; have x := l + j * 16; if n - x ≤ 4 then zay_g1 x 0 n else Numerics.tm_join4 (zay_g1 x 0 n) (zay_g1 x 1 n) (zay_g1 x 2 n) (zay_g1 x 3 n)
  --> zay_g3 : ℕ → ℕ → ℕ → ℕ
  --> zay_g3_eq : ∀ (l j n : ℕ), zay_g3 l j n = have fz919 := if Numerics.fz_o = 919 ∧ Numerics.fz_n = 919 ∧ Numerics.fz_n = 1 then Numerics.fz_j61 l l l l l l l l l l l l l l l l l l l l l l l l l l l l l l l l l l l l l l l l l l l l l l l l l l l l l l l l l l l l l else 0; have x := l + j * 64; if n - x ≤ 16 then zay_g2 x 0 n else Numerics.tm_join4 (zay_g2 x 0 n) (zay_g2 x 1 n) (zay_g2 x 2 n) (zay_g2 x 3 n)
  --> zay_g4 : ℕ → ℕ → ℕ → ℕ
  --> zay_g4_eq : ∀ (l j n : ℕ), zay_g4 l j n = have fz918 := if Numerics.fz_o = 918 ∧ Numerics.fz_n = 918 ∧ Numerics.fz_n = 1 then Numerics.fz_j61 l l l l l l l l l l l l l l l l l l l l l l l l l l l l l l l l l l l l l l l l l l l l l l l l l l l l l l l l l l l l l else 0; have x := l + j * 256; if n - x ≤ 64 then zay_g3 x 0 n else Numerics.tm_join4 (zay_g3 x 0 n) (zay_g3 x 1 n) (zay_g3 x 2 n) (zay_g3 x 3 n)
  --> zay_g5 : ℕ → ℕ → ℕ → ℕ
  --> zay_g5_eq : ∀ (l j n : ℕ), zay_g5 l j n = have fz917 := if Numerics.fz_o = 917 ∧ Numerics.fz_n = 917 ∧ Numerics.fz_n = 1 then Numerics.fz_j61 l l l l l l l l l l l l l l l l l l l l l l l l l l l l l l l l l l l l l l l l l l l l l l l l l l l l l l l l l l l l l else 0; have x := l + j * 1024; if n - x ≤ 256 then zay_g4 x 0 n else Numerics.tm_join4 (zay_g4 x 0 n) (zay_g4 x 1 n) (zay_g4 x 2 n) (zay_g4 x 3 n)
  --> zay_g6 : ℕ → ℕ → ℕ → ℕ
  --> zay_g6_eq : ∀ (l j n : ℕ), zay_g6 l j n = have fz916 := if Numerics.fz_o = 916 ∧ Numerics.fz_n = 916 ∧ Numerics.fz_n = 1 then Numerics.fz_j61 l l l l l l l l l l l l l l l l l l l l l l l l l l l l l l l l l l l l l l l l l l l l l l l l l l l l l l l l l l l l l else 0; have x := l + j * 4096; if n - x ≤ 1024 then zay_g5 x 0 n else Numerics.tm_join4 (zay_g5 x 0 n) (zay_g5 x 1 n) (zay_g5 x 2 n) (zay_g5 x 3 n)
  --> zay_g7 : ℕ → ℕ → ℕ → ℕ
  --> zay_g7_eq : ∀ (l j n : ℕ), zay_g7 l j n = have fz915 := if Numerics.fz_o = 915 ∧ Numerics.fz_n = 915 ∧ Numerics.fz_n = 1 then Numerics.fz_j61 l l l l l l l l l l l l l l l l l l l l l l l l l l l l l l l l l l l l l l l l l l l l l l l l l l l l l l l l l l l l l else 0; have x := l + j * 16384; if n - x ≤ 4096 then zay_g6 x 0 n else Numerics.tm_join4 (zay_g6 x 0 n) (zay_g6 x 1 n) (zay_g6 x 2 n) (zay_g6 x 3 n)
  --> zay_g8 : ℕ → ℕ → ℕ → ℕ
  --> zay_g8_eq : ∀ (l j n : ℕ), zay_g8 l j n = have fz914 := if Numerics.fz_o = 914 ∧ Numerics.fz_n = 914 ∧ Numerics.fz_n = 1 then Numerics.fz_j61 l l l l l l l l l l l l l l l l l l l l l l l l l l l l l l l l l l l l l l l l l l l l l l l l l l l l l l l l l l l l l else 0; have x := l + j * 65536; if n - x ≤ 16384 then zay_g7 x 0 n else Numerics.tm_join4 (zay_g7 x 0 n) (zay_g7 x 1 n) (zay_g7 x 2 n) (zay_g7 x 3 n)
  --> zay_G : ℕ → ℕ;  zay_Kt : ℕ → ℕ → ℕ → ℕ;  zay_Ko : ℕ → ℕ
  --> zay_Ko_eq : ∀ (x : ℕ), zay_Ko x = zay_Kt x (zay_Kt x (zay_Kt x (zay_Kt x (zay_Kt x (zay_Kt x 0 536870912) 16777216) 524288) 16384) 512) 16
  --> zay_J : ℕ → ℕ
  --> zay_J_eq : ∀ (i : ℕ), zay_J i = have o := zay_Ko (i / 2); have w := zay_Q o / 4294967296; have p := i / 2 - Numerics.eg_sk.zay_K zay_G o; if i % 2 = 0 then p + o * 4 + Numerics.eg_sk.zay_C zay_M (Numerics.eg_sk.zay_A zay_runs zay_Q o) * 268435456 else Numerics.rd_sz (Numerics.en_A w) + Numerics.rd_sz (Numerics.en_B w) * 32 + w * 1024
  --> zay_ker zay_pair : ℕ → ℕ → ℕ → ℕ → ℕ → ℕ;  zay_touch : ℕ → ℕ → ℕ;  zay_St : ℕ → ℕ → ℕ → ℕ
  --> zay_So : ℕ → ℕ
  --> zay_So_eq : ∀ (x : ℕ), zay_So x = zay_St x (zay_St x (zay_St x (zay_St x (zay_St x (zay_St x 0 536870912) 16777216) 524288) 16384) 512) 16
  --> zay_U : ℕ → ℕ
  --> zay_U_eq : ∀ (s : ℕ), zay_U s = have o := zay_So s; have w := zay_Q o / 4294967296; Numerics.tm_task (zay_G o) (s - Numerics.eg_sk.zay_S zay_G o) (Numerics.eg_sk.zay_C zay_M (Numerics.eg_sk.zay_A zay_runs zay_Q o)) (Numerics.rd_sz (Numerics.en_A w) + Numerics.rd_sz (Numerics.en_B w) * 32)
  --> zay_mask : ℕ → ℕ → ℕ → ℕ
  --> zay_mask_eq : ∀ (s a b : ℕ), zay_mask s a b = Numerics.en_mask 2 (zay_Q (zay_So s) / 4294967296) a b % 4
  --> zay_V : ℕ → ℕ;  zay_cell : ℕ → ℕ → ℕ → ℕ → ℕ
  --> zay_cell_eq : ∀ (y a b t : ℕ), zay_cell y a b t = have v := zay_V (y + 16); have u := zay_V (y + a); ((if t < 72057594037927936 then t else zay_V (y + (a * 16 + b + 33))) + (v + (144115188075855872 - u - zay_V (y + (b + 17))))) % 72057594037927936
  --> zay_long : ℕ → ℕ → ℕ → ℕ → ℕ
  --> zay_long_eq : ∀ (x n a b : ℕ), zay_long x n a b = ∑ i ∈ Finset.range n, zay_cell (x + i * 297) a b 72057594037927936
  --> zay_value : ℕ → ℕ → ℕ → ℕ → ℕ → ℕ → ℕ → ℕ
  --> zay_value_eq : ∀ (o l h p w a b : ℕ), zay_value o l h p w a b = have x := (Numerics.eg_sk.zay_S zay_G o + if p = 0 then 0 else Numerics.tm_pass h p * Numerics.tm_chunks h * 9) * 33; if Numerics.tm_cnt h ≤ 255 then zay_cell x a b (if Numerics.tm_np h ≤ 1 then zay_ker l (Numerics.tm_cnt h) (Numerics.tm_low h 0) a b % 72057594037927936 else 72057594037927936) else zay_long x (Numerics.tm_chunks h) a b
  --> zay_wide : ℕ → ℕ → ℕ → ℕ → ℕ → ℕ → ℕ → ℕ
  --> zay_wide_eq : ∀ (o l h p w a b : ℕ), zay_wide o l h p w a b = have t := Numerics.tm_align (zay_value o l h p w a b) h p; have e := Numerics.tm_cnt h * 2 * 100663296; have s := 9007199254740992 + (t + e); have c := if p = 0 then 0 else if 2 * e ≤ s % 18014398509481984 then s / 18014398509481984 else (134217728 + Numerics.tm_align (zay_value o l h (p - 1) w a b) h (p - 1)) / 268435456; (134217728 + t) / 268435456 + 201326592 * c
  --> zay_D : ℕ → ℕ;  zay_fro : ℕ → ℕ → ℕ
  --> zay_fro_eq : ∀ (k n : ℕ), zay_fro k n = have x := k * 128 + 128; have sq := fun w => w % 268435456 * (w % 268435456) + w / 4294967296 * (w / 4294967296) + 36028797018963968 - (w % 268435456 + w / 4294967296) % 8589934592 * 268435456; if n = 0 then 0 else Numerics.tm_root (∑ i ∈ Finset.range (n * 128), sq (zay_D (x + i)))
  --> zay_zeros : ℕ → ℕ → ℕ
  --> zay_zeros_eq : ∀ (k n : ℕ), zay_zeros k n = min n (if zay_fro k (min n 2) ≠ 0 then 1 else if zay_fro k (min n 3) ≠ 0 then 2 else 3)
  --> zay_norms : ℕ → ℕ
  --> zay_norms_eq : ∀ (o : ℕ), zay_norms o = have h := zay_G o; have k := Numerics.eg_sk.zay_K zay_G o; have n := Numerics.tm_np h; have f := zay_fro k (min n 1); have z := if f = 0 then zay_zeros k n else 0; Numerics.tm_norms (Numerics.tm_last h (n - z)) o (if z = 0 then f else zay_fro (k + z) (min (n - z) 1)) (zay_fro (k + z + 1) (n - z - 1))
  --> zay_N : ℕ → ℕ
  --> zay_N_eq : ∀ (o : ℕ), zay_N o = have t := zay_T (o / 4); have f := Numerics.tm_quarter t (o % 4); if f % 2 = 0 then Numerics.tm_dec f * 281474976710656 else zay_norms (Numerics.eg_sk.zay_P zay_T (o / 4) + Numerics.tm_rank t (o % 4))
  --> zay_H : ℕ → ℕ
  --> zay_H_eq : ∀ (o : ℕ), zay_H o = have n := zay_N o; if Numerics.tm_ptr n = 0 then Numerics.tm_norm n else Numerics.tm_last (zay_G (Numerics.tm_ptr n - 1)) (Numerics.tm_has n)
  --> zay_B : ℕ → ℕ
  --> zay_B_eq : ∀ (o : ℕ), zay_B o = have n := zay_N o; Numerics.eg_sk.zay_K zay_G (Numerics.tm_ptr n) - Numerics.tm_has n
  --> zay_ok : ℕ
  --> zay_ok_eq : zay_ok = if zay_n < 67108864 ∧ zay_a < 16777216 ∧ Numerics.eg_sk.zay_K zay_G zay_a < 8388608 ∧ zay_m < 1073741824 then 1 else 0
  --> zac_n : ℕ;  zac_n_eq : zac_n = 1 * zs;  zac_holes : ℕ;  zac_holes_eq : zac_holes = 1
  --> zac_clip : ℕ → ℕ
  --> zac_clip_eq : ∀ (z : ℕ), zac_clip z = have n := Numerics.tm_len z; have x := Numerics.tm_x z + n + 3; have y := Numerics.tm_y z + n + 3; have a := 0; have b := Numerics.egR_Z (y / 4); have m := n - max (Numerics.tm_back (Numerics.tm_lane a (x / 2)) x) (Numerics.tm_back (Numerics.tm_lane b (y / 2)) y); if m = 0 then 0 else z % 16 + m * 16 + z / 2048 * 2048
  --> zac_cut : ℕ → ℕ;  zac_cut_eq : ∀ (w : ℕ), zac_cut w = Numerics.dc_cut 22 0 w;  zac_keep : ℕ → ℕ → ℕ
  --> zac_keep_eq : ∀ (w thr : ℕ), zac_keep w thr = Numerics.dc_keep 22 thr;  zac_runs : ℕ → ℕ
  --> zac_runs_eq : ∀ (w : ℕ), zac_runs w = if Numerics.en_on 3 0 w = 1 then 1 * Numerics.en_cnt (Numerics.en_wlist 2 w) else 0
  --> zac_scan : ℕ → ℕ → ℕ → ℕ → ℕ → ℕ;  zac_sweep : ℕ → ℕ → ℕ
  --> zac_sweep_eq : ∀ (w n : ℕ), zac_sweep w n = have u := Numerics.en_ptr (Numerics.en_wlist 2 w); have v := Numerics.en_base 0 zs 0 (Numerics.rd_K + 5) w; have thr := zac_cut w % 65536; have one := fun z => if z % 16 < 2 then 0 else zac_scan z thr 0 0 (Numerics.tm_len z); Numerics.tm_first (∑ r ∈ Finset.range n, one (zac_clip (Numerics.en_mul 0 zs r u v))) thr n
  --> zac_first : ℕ → ℕ
  --> zac_first_eq : ∀ (o : ℕ), zac_first o = have w := Numerics.en_co zb zs o; have n := zac_runs w; if n = 0 then 0 else zac_sweep w n
  --> zac_T : ℕ → ℕ
  --> zac_T_eq : ∀ (i : ℕ), zac_T i = zac_first (min (4 * i + 0) (zac_n - 1)) % 65536 * 1 + zac_first (min (4 * i + 1) (zac_n - 1)) % 65536 * 65536 + zac_first (min (4 * i + 2) (zac_n - 1)) % 65536 * 4294967296 + zac_first (min (4 * i + 3) (zac_n - 1)) % 65536 * 281474976710656
  --> zac_Pt : ℕ → ℕ → ℕ → ℕ;  zac_Po : ℕ → ℕ
  --> zac_Po_eq : ∀ (x : ℕ), zac_Po x = zac_Pt x (zac_Pt x (zac_Pt x (zac_Pt x (zac_Pt x (zac_Pt x 0 536870912) 16777216) 524288) 16384) 512) 16
  --> zac_a : ℕ;  zac_a_eq : zac_a = Numerics.eg_sk.zac_P zac_T ((zac_n + 3) / 4);  zac_Q : ℕ → ℕ
  --> zac_Q_eq : ∀ (x : ℕ), zac_Q x = have i := zac_Po x; have k := Numerics.tm_nth (zac_T i) (x - Numerics.eg_sk.zac_P zac_T i); have o := min (4 * i + k) (zac_n - 1); have w := Numerics.en_co zb zs o; zac_cut w % 65536 + Numerics.tm_quarter (zac_T i) k * 65536 + w * 4294967296
  --> zac_At : ℕ → ℕ → ℕ → ℕ;  zac_Ao : ℕ → ℕ
  --> zac_Ao_eq : ∀ (x : ℕ), zac_Ao x = zac_At x (zac_At x (zac_At x (zac_At x (zac_At x (zac_At x 0 536870912) 16777216) 524288) 16384) 512) 16
  --> zac_m : ℕ;  zac_m_eq : zac_m = Numerics.eg_sk.zac_A zac_runs zac_Q zac_a;  zac_O : ℕ → ℕ
  --> zac_O_eq : ∀ (i : ℕ), zac_O i = zac_Ao (16 * i);  zac_An : ℕ → ℕ
  --> zac_An_eq : ∀ (x : ℕ), zac_An x = have m := zac_At x (zac_O (x / 16)) 16; if x < Numerics.eg_sk.zac_A zac_runs zac_Q (m + 1) then m else zac_Ao x
  --> zac_run : ℕ → ℕ → ℕ
  --> zac_run_eq : ∀ (w r : ℕ), zac_run w r = have u := Numerics.en_ptr (Numerics.en_wlist 2 w); have v := Numerics.en_base 0 zs 0 (Numerics.rd_K + 5) w; zac_clip (Numerics.en_mul 0 zs r u v)
  --> zac_M : ℕ → ℕ
  --> zac_M_eq : ∀ (m : ℕ), zac_M m = have o := zac_An m; have q := zac_Q o; have z := zac_run (q / 4294967296) (m - Numerics.eg_sk.zac_A zac_runs zac_Q o); if z % 16 < 2 then 0 else zac_scan z (q % 65536) (Numerics.tm_group z) 0 (Numerics.tm_len z)
  --> zac_Ct : ℕ → ℕ → ℕ → ℕ;  zac_Co : ℕ → ℕ
  --> zac_Co_eq : ∀ (x : ℕ), zac_Co x = zac_Ct x (zac_Ct x (zac_Ct x (zac_Ct x (zac_Ct x (zac_Ct x 0 536870912) 16777216) 524288) 16384) 512) 16
  --> zac_I : ℕ → ℕ;  zac_I_eq : ∀ (i : ℕ), zac_I i = zac_Co (16 * i);  zac_Cn : ℕ → ℕ
  --> zac_Cn_eq : ∀ (x : ℕ), zac_Cn x = have m := zac_Ct x (zac_I (x / 16)) 16; if x < Numerics.eg_sk.zac_C zac_M (m + 1) then m else zac_Co x
  --> zac_pick : ℕ → ℕ → ℕ → ℕ → ℕ → ℕ
  --> zac_pick_eq : ∀ (z thr k n r : ℕ), zac_pick z thr k n r = have u := zac_scan z thr 1 k (min n 8); if n ≤ 8 ∨ r < Numerics.tm_pop u then Numerics.tm_sel u r else 2048 + Numerics.tm_sel (zac_scan z thr 1 (k + 8) (n - 8)) (r - Numerics.tm_pop u)
  --> zac_E zac_L : ℕ → ℕ
  --> zac_L_eq : ∀ (l : ℕ), zac_L l = have e := zac_E l; Numerics.tm_mdesc e (zay_H (Numerics.tm_x e)) (Numerics.egR_H (Numerics.tm_y e)) (zay_B (Numerics.tm_x e)) (Numerics.egR_B (Numerics.tm_y e))
  --> zac_leaf : ℕ → ℕ
  --> zac_leaf_eq : ∀ (e : ℕ), zac_leaf e = Numerics.tm_leaf e (zay_H (Numerics.tm_x e)) (zay_N (Numerics.tm_x e)) (Numerics.egR_H (Numerics.tm_y e)) (Numerics.egR_N (Numerics.tm_y e))
  --> zac_g0 : ℕ → ℕ → ℕ → ℕ
  --> zac_g0_eq : ∀ (l j n : ℕ), zac_g0 l j n = if l + j < n then zac_leaf (zac_E (l + j)) else 0
  --> zac_g1 : ℕ → ℕ → ℕ → ℕ
  --> zac_g1_eq : ∀ (l j n : ℕ), zac_g1 l j n = have x := l + j * 4; if n - x ≤ 1 then zac_g0 x 0 n else Numerics.tm_join4 (zac_g0 x 0 n) (zac_g0 x 1 n) (zac_g0 x 2 n) (zac_g0 x 3 n)
  --> zac_g2 : ℕ → ℕ → ℕ → ℕ
  --> zac_g2_eq : ∀ (l j n : ℕ), zac_g2 l j n = have x := l + j * 16; if n - x ≤ 4 then zac_g1 x 0 n else Numerics.tm_join4 (zac_g1 x 0 n) (zac_g1 x 1 n) (zac_g1 x 2 n) (zac_g1 x 3 n)
  --> zac_g3 : ℕ → ℕ → ℕ → ℕ
  --> zac_g3_eq : ∀ (l j n : ℕ), zac_g3 l j n = have x := l + j * 64; if n - x ≤ 16 then zac_g2 x 0 n else Numerics.tm_join4 (zac_g2 x 0 n) (zac_g2 x 1 n) (zac_g2 x 2 n) (zac_g2 x 3 n)
  --> zac_g4 : ℕ → ℕ → ℕ → ℕ
  --> zac_g4_eq : ∀ (l j n : ℕ), zac_g4 l j n = have x := l + j * 256; if n - x ≤ 64 then zac_g3 x 0 n else Numerics.tm_join4 (zac_g3 x 0 n) (zac_g3 x 1 n) (zac_g3 x 2 n) (zac_g3 x 3 n)
  --> zac_g5 : ℕ → ℕ → ℕ → ℕ
  --> zac_g5_eq : ∀ (l j n : ℕ), zac_g5 l j n = have x := l + j * 1024; if n - x ≤ 256 then zac_g4 x 0 n else Numerics.tm_join4 (zac_g4 x 0 n) (zac_g4 x 1 n) (zac_g4 x 2 n) (zac_g4 x 3 n)
  --> zac_g6 : ℕ → ℕ → ℕ → ℕ
  --> zac_g6_eq : ∀ (l j n : ℕ), zac_g6 l j n = have x := l + j * 4096; if n - x ≤ 1024 then zac_g5 x 0 n else Numerics.tm_join4 (zac_g5 x 0 n) (zac_g5 x 1 n) (zac_g5 x 2 n) (zac_g5 x 3 n)
  --> zac_g7 : ℕ → ℕ → ℕ → ℕ
  --> zac_g7_eq : ∀ (l j n : ℕ), zac_g7 l j n = have x := l + j * 16384; if n - x ≤ 4096 then zac_g6 x 0 n else Numerics.tm_join4 (zac_g6 x 0 n) (zac_g6 x 1 n) (zac_g6 x 2 n) (zac_g6 x 3 n)
  --> zac_g8 : ℕ → ℕ → ℕ → ℕ
  --> zac_g8_eq : ∀ (l j n : ℕ), zac_g8 l j n = have x := l + j * 65536; if n - x ≤ 16384 then zac_g7 x 0 n else Numerics.tm_join4 (zac_g7 x 0 n) (zac_g7 x 1 n) (zac_g7 x 2 n) (zac_g7 x 3 n)
  --> zac_G : ℕ → ℕ;  zac_Kt : ℕ → ℕ → ℕ → ℕ;  zac_Ko : ℕ → ℕ
  --> zac_Ko_eq : ∀ (x : ℕ), zac_Ko x = zac_Kt x (zac_Kt x (zac_Kt x (zac_Kt x (zac_Kt x (zac_Kt x 0 536870912) 16777216) 524288) 16384) 512) 16
  --> zac_J : ℕ → ℕ
  --> zac_J_eq : ∀ (i : ℕ), zac_J i = have o := zac_Ko (i / 2); have w := zac_Q o / 4294967296; have p := i / 2 - Numerics.eg_sk.zac_K zac_G o; if i % 2 = 0 then p + o * 4 + Numerics.eg_sk.zac_C zac_M (Numerics.eg_sk.zac_A zac_runs zac_Q o) * 268435456 else Numerics.rd_sz (Numerics.en_A w) + Numerics.rd_sz (Numerics.en_B w) * 32 + w * 1024
  --> zac_ker zac_pair : ℕ → ℕ → ℕ → ℕ → ℕ → ℕ;  zac_St : ℕ → ℕ → ℕ → ℕ;  zac_So : ℕ → ℕ
  --> zac_So_eq : ∀ (x : ℕ), zac_So x = zac_St x (zac_St x (zac_St x (zac_St x (zac_St x (zac_St x 0 536870912) 16777216) 524288) 16384) 512) 16
  --> zac_U : ℕ → ℕ
  --> zac_U_eq : ∀ (s : ℕ), zac_U s = have o := zac_So s; have w := zac_Q o / 4294967296; Numerics.tm_task (zac_G o) (s - Numerics.eg_sk.zac_S zac_G o) (Numerics.eg_sk.zac_C zac_M (Numerics.eg_sk.zac_A zac_runs zac_Q o)) (Numerics.rd_sz (Numerics.en_A w) + Numerics.rd_sz (Numerics.en_B w) * 32)
  --> zac_mask : ℕ → ℕ → ℕ → ℕ
  --> zac_mask_eq : ∀ (s a b : ℕ), zac_mask s a b = Numerics.en_mask 3 (zac_Q (zac_So s) / 4294967296) a b % 4
  --> zac_V : ℕ → ℕ
  --> zac_V_eq : ∀ (i : ℕ), zac_V i = have u := zac_U (i / 33); have x := u % 16 * 33 + i % 33; have a := if x < 33 then min x 16 else (x - 33) / 16; have b := if x ≤ 16 then 16 else (x - 17) % 16; if a % 16 < u / 4194304 % 32 ∧ b % 16 < u / 134217728 % 32 ∧ x < 289 ∧ (zac_holes = 0 ∨ x < 33 ∨ 2 ≤ zac_mask (i / 33) a b) then zac_ker (u / 4294967296) (u / 16 % 256) (u / 4096 % 1024) a b % 72057594037927936 else 0
  --> zac_cell : ℕ → ℕ → ℕ → ℕ → ℕ
  --> zac_cell_eq : ∀ (y a b t : ℕ), zac_cell y a b t = have v := zac_V (y + 16); have u := zac_V (y + a); ((if t < 72057594037927936 then t else zac_V (y + (a * 16 + b + 33))) + (v + (144115188075855872 - u - zac_V (y + (b + 17))))) % 72057594037927936
  --> zac_long : ℕ → ℕ → ℕ → ℕ → ℕ
  --> zac_long_eq : ∀ (x n a b : ℕ), zac_long x n a b = ∑ i ∈ Finset.range n, zac_cell (x + i * 297) a b 72057594037927936
  --> zac_value : ℕ → ℕ → ℕ → ℕ → ℕ → ℕ → ℕ → ℕ
  --> zac_value_eq : ∀ (o l h p w a b : ℕ), zac_value o l h p w a b = have x := (Numerics.eg_sk.zac_S zac_G o + if p = 0 then 0 else Numerics.tm_pass h p * Numerics.tm_chunks h * 9) * 33; if Numerics.tm_cnt h ≤ 255 then zac_cell x a b (if Numerics.tm_np h ≤ 1 then zac_ker l (Numerics.tm_cnt h) (Numerics.tm_low h 0) a b % 72057594037927936 else 72057594037927936) else zac_long x (Numerics.tm_chunks h) a b
  --> zac_wide : ℕ → ℕ → ℕ → ℕ → ℕ → ℕ → ℕ → ℕ
  --> zac_wide_eq : ∀ (o l h p w a b : ℕ), zac_wide o l h p w a b = have t := Numerics.tm_align (zac_value o l h p w a b) h p; have e := Numerics.tm_cnt h * 2 * 100663296; have s := 9007199254740992 + (t + e); have c := if p = 0 then 0 else if 2 * e ≤ s % 18014398509481984 then s / 18014398509481984 else (134217728 + Numerics.tm_align (zac_value o l h (p - 1) w a b) h (p - 1)) / 268435456; (134217728 + t) / 268435456 + 201326592 * c
  --> zac_D : ℕ → ℕ;  zac_fro : ℕ → ℕ → ℕ
  --> zac_fro_eq : ∀ (k n : ℕ), zac_fro k n = have x := k * 128 + 128; have sq := fun w => w % 268435456 * (w % 268435456) + w / 4294967296 * (w / 4294967296) + 36028797018963968 - (w % 268435456 + w / 4294967296) % 8589934592 * 268435456; if n = 0 then 0 else Numerics.tm_root (∑ i ∈ Finset.range (n * 128), sq (zac_D (x + i)))
  --> zac_zeros : ℕ → ℕ → ℕ
  --> zac_zeros_eq : ∀ (k n : ℕ), zac_zeros k n = min n (if zac_fro k (min n 2) ≠ 0 then 1 else if zac_fro k (min n 3) ≠ 0 then 2 else 3)
  --> zac_norms : ℕ → ℕ
  --> zac_norms_eq : ∀ (o : ℕ), zac_norms o = have h := zac_G o; have k := Numerics.eg_sk.zac_K zac_G o; have n := Numerics.tm_np h; have f := zac_fro k (min n 1); have z := if f = 0 then zac_zeros k n else 0; Numerics.tm_norms (Numerics.tm_last h (n - z)) o (if z = 0 then f else zac_fro (k + z) (min (n - z) 1)) (zac_fro (k + z + 1) (n - z - 1))
  --> zac_N : ℕ → ℕ
  --> zac_N_eq : ∀ (o : ℕ), zac_N o = have t := zac_T (o / 4); have f := Numerics.tm_quarter t (o % 4); if f % 2 = 0 then Numerics.tm_dec f * 281474976710656 else zac_norms (Numerics.eg_sk.zac_P zac_T (o / 4) + Numerics.tm_rank t (o % 4))
  --> zac_H : ℕ → ℕ
  --> zac_H_eq : ∀ (o : ℕ), zac_H o = have n := zac_N o; if Numerics.tm_ptr n = 0 then Numerics.tm_norm n else Numerics.tm_last (zac_G (Numerics.tm_ptr n - 1)) (Numerics.tm_has n)
  --> zac_B : ℕ → ℕ
  --> zac_B_eq : ∀ (o : ℕ), zac_B o = have n := zac_N o; Numerics.eg_sk.zac_K zac_G (Numerics.tm_ptr n) - Numerics.tm_has n
  --> zac_ok : ℕ
  --> zac_ok_eq : zac_ok = if zac_n < 67108864 ∧ zac_a < 16777216 ∧ Numerics.eg_sk.zac_K zac_G zac_a < 8388608 ∧ zac_m < 1073741824 then 1 else 0
  --> zav_n : ℕ;  zav_n_eq : zav_n = Numerics.rd_K * zs;  zav_holes : ℕ;  zav_holes_eq : zav_holes = 0
  --> zav_clip zav_cut : ℕ → ℕ;  zav_cut_eq : ∀ (w : ℕ), zav_cut w = Numerics.dc_cut 23 0 w
  --> zav_keep : ℕ → ℕ → ℕ;  zav_keep_eq : ∀ (w thr : ℕ), zav_keep w thr = Numerics.dc_keep 23 thr
  --> zav_runs : ℕ → ℕ
  --> zav_runs_eq : ∀ (w : ℕ), zav_runs w = if Numerics.en_on 0 (4 * 0) w = 1 then 1 * Numerics.en_cnt (Numerics.en_wlist 1 w) else 0
  --> zav_scan : ℕ → ℕ → ℕ → ℕ → ℕ → ℕ;  zav_sweep : ℕ → ℕ → ℕ
  --> zav_sweep_eq : ∀ (w n : ℕ), zav_sweep w n = have u := Numerics.en_ptr (Numerics.en_wlist 1 w); have v := Numerics.en_base 0 zs 0 (Numerics.en_s w) w; have thr := zav_cut w % 65536; have one := fun z => if z % 16 < 2 then 0 else zav_scan z thr 0 0 (Numerics.tm_len z); Numerics.tm_first (∑ r ∈ Finset.range n, one (zav_clip (Numerics.en_mul 0 zs r u v))) thr n
  --> zav_first : ℕ → ℕ
  --> zav_first_eq : ∀ (o : ℕ), zav_first o = have w := Numerics.en_co zb zs o; have n := zav_runs w; if n = 0 then 0 else zav_sweep w n
  --> zav_T : ℕ → ℕ
  --> zav_T_eq : ∀ (i : ℕ), zav_T i = zav_first (min (4 * i + 0) (zav_n - 1)) % 65536 * 1 + zav_first (min (4 * i + 1) (zav_n - 1)) % 65536 * 65536 + zav_first (min (4 * i + 2) (zav_n - 1)) % 65536 * 4294967296 + zav_first (min (4 * i + 3) (zav_n - 1)) % 65536 * 281474976710656
  --> zav_Pt : ℕ → ℕ → ℕ → ℕ;  zav_Po : ℕ → ℕ
  --> zav_Po_eq : ∀ (x : ℕ), zav_Po x = zav_Pt x (zav_Pt x (zav_Pt x (zav_Pt x (zav_Pt x (zav_Pt x 0 536870912) 16777216) 524288) 16384) 512) 16
  --> zav_a : ℕ;  zav_a_eq : zav_a = Numerics.eg_sk.zav_P zav_T ((zav_n + 3) / 4);  zav_Q : ℕ → ℕ
  --> zav_Q_eq : ∀ (x : ℕ), zav_Q x = have i := zav_Po x; have k := Numerics.tm_nth (zav_T i) (x - Numerics.eg_sk.zav_P zav_T i); have o := min (4 * i + k) (zav_n - 1); have w := Numerics.en_co zb zs o; zav_cut w % 65536 + Numerics.tm_quarter (zav_T i) k * 65536 + w * 4294967296
  --> zav_At : ℕ → ℕ → ℕ → ℕ;  zav_Ao : ℕ → ℕ
  --> zav_Ao_eq : ∀ (x : ℕ), zav_Ao x = zav_At x (zav_At x (zav_At x (zav_At x (zav_At x (zav_At x 0 536870912) 16777216) 524288) 16384) 512) 16
  --> zav_m : ℕ;  zav_m_eq : zav_m = Numerics.eg_sk.zav_A zav_runs zav_Q zav_a;  zav_O : ℕ → ℕ
  --> zav_O_eq : ∀ (i : ℕ), zav_O i = zav_Ao (16 * i);  zav_An : ℕ → ℕ
  --> zav_An_eq : ∀ (x : ℕ), zav_An x = have m := zav_At x (zav_O (x / 16)) 16; if x < Numerics.eg_sk.zav_A zav_runs zav_Q (m + 1) then m else zav_Ao x
  --> zav_run : ℕ → ℕ → ℕ
  --> zav_run_eq : ∀ (w r : ℕ), zav_run w r = have u := Numerics.en_ptr (Numerics.en_wlist 1 w); have v := Numerics.en_base 0 zs 0 (Numerics.en_s w) w; zav_clip (Numerics.en_mul 0 zs r u v)
  --> zav_M : ℕ → ℕ
  --> zav_M_eq : ∀ (m : ℕ), zav_M m = have o := zav_An m; have q := zav_Q o; have z := zav_run (q / 4294967296) (m - Numerics.eg_sk.zav_A zav_runs zav_Q o); if z % 16 < 2 then 0 else zav_scan z (q % 65536) (Numerics.tm_group z) 0 (Numerics.tm_len z)
  --> zav_Ct : ℕ → ℕ → ℕ → ℕ;  zav_Co : ℕ → ℕ
  --> zav_Co_eq : ∀ (x : ℕ), zav_Co x = zav_Ct x (zav_Ct x (zav_Ct x (zav_Ct x (zav_Ct x (zav_Ct x 0 536870912) 16777216) 524288) 16384) 512) 16
  --> zav_I : ℕ → ℕ;  zav_I_eq : ∀ (i : ℕ), zav_I i = zav_Co (16 * i);  zav_Cn : ℕ → ℕ
  --> zav_Cn_eq : ∀ (x : ℕ), zav_Cn x = have m := zav_Ct x (zav_I (x / 16)) 16; if x < Numerics.eg_sk.zav_C zav_M (m + 1) then m else zav_Co x
  --> zav_pick : ℕ → ℕ → ℕ → ℕ → ℕ → ℕ
  --> zav_pick_eq : ∀ (z thr k n r : ℕ), zav_pick z thr k n r = have u := zav_scan z thr 1 k (min n 8); if n ≤ 8 ∨ r < Numerics.tm_pop u then Numerics.tm_sel u r else 2048 + Numerics.tm_sel (zav_scan z thr 1 (k + 8) (n - 8)) (r - Numerics.tm_pop u)
  --> zav_E zav_L : ℕ → ℕ
  --> zav_L_eq : ∀ (l : ℕ), zav_L l = have e := zav_E l; Numerics.tm_mdesc e (zac_H (Numerics.tm_x e)) (Numerics.egVm_H (Numerics.tm_y e)) (zac_B (Numerics.tm_x e)) (Numerics.egVm_B (Numerics.tm_y e))
  --> zav_leaf : ℕ → ℕ
  --> zav_leaf_eq : ∀ (e : ℕ), zav_leaf e = Numerics.tm_leaf e (zac_H (Numerics.tm_x e)) (zac_N (Numerics.tm_x e)) (Numerics.egVm_H (Numerics.tm_y e)) (Numerics.egVm_N (Numerics.tm_y e))
  --> zav_g0 : ℕ → ℕ → ℕ → ℕ
  --> zav_g0_eq : ∀ (l j n : ℕ), zav_g0 l j n = if l + j < n then zav_leaf (zav_E (l + j)) else 0
  --> zav_g1 : ℕ → ℕ → ℕ → ℕ
  --> zav_g1_eq : ∀ (l j n : ℕ), zav_g1 l j n = have fz983 := if Numerics.fz_o = 983 ∧ Numerics.fz_n = 983 ∧ Numerics.fz_n = 1 then Numerics.fz_j61 l l l l l l l l l l l l l l l l l l l l l l l l l l l l l l l l l l l l l l l l l l l l l l l l l l l l l l l l l l l l l else 0; have x := l + j * 4; if n - x ≤ 1 then zav_g0 x 0 n else Numerics.tm_join4 (zav_g0 x 0 n) (zav_g0 x 1 n) (zav_g0 x 2 n) (zav_g0 x 3 n)
  --> zav_g2 : ℕ → ℕ → ℕ → ℕ
  --> zav_g2_eq : ∀ (l j n : ℕ), zav_g2 l j n = have fz982 := if Numerics.fz_o = 982 ∧ Numerics.fz_n = 982 ∧ Numerics.fz_n = 1 then Numerics.fz_j61 l l l l l l l l l l l l l l l l l l l l l l l l l l l l l l l l l l l l l l l l l l l l l l l l l l l l l l l l l l l l l else 0; have x := l + j * 16; if n - x ≤ 4 then zav_g1 x 0 n else Numerics.tm_join4 (zav_g1 x 0 n) (zav_g1 x 1 n) (zav_g1 x 2 n) (zav_g1 x 3 n)
  --> zav_g3 : ℕ → ℕ → ℕ → ℕ
  --> zav_g3_eq : ∀ (l j n : ℕ), zav_g3 l j n = have fz981 := if Numerics.fz_o = 981 ∧ Numerics.fz_n = 981 ∧ Numerics.fz_n = 1 then Numerics.fz_j61 l l l l l l l l l l l l l l l l l l l l l l l l l l l l l l l l l l l l l l l l l l l l l l l l l l l l l l l l l l l l l else 0; have x := l + j * 64; if n - x ≤ 16 then zav_g2 x 0 n else Numerics.tm_join4 (zav_g2 x 0 n) (zav_g2 x 1 n) (zav_g2 x 2 n) (zav_g2 x 3 n)
  --> zav_g4 : ℕ → ℕ → ℕ → ℕ
  --> zav_g4_eq : ∀ (l j n : ℕ), zav_g4 l j n = have fz980 := if Numerics.fz_o = 980 ∧ Numerics.fz_n = 980 ∧ Numerics.fz_n = 1 then Numerics.fz_j61 l l l l l l l l l l l l l l l l l l l l l l l l l l l l l l l l l l l l l l l l l l l l l l l l l l l l l l l l l l l l l else 0; have x := l + j * 256; if n - x ≤ 64 then zav_g3 x 0 n else Numerics.tm_join4 (zav_g3 x 0 n) (zav_g3 x 1 n) (zav_g3 x 2 n) (zav_g3 x 3 n)
  --> zav_g5 : ℕ → ℕ → ℕ → ℕ
  --> zav_g5_eq : ∀ (l j n : ℕ), zav_g5 l j n = have fz979 := if Numerics.fz_o = 979 ∧ Numerics.fz_n = 979 ∧ Numerics.fz_n = 1 then Numerics.fz_j61 l l l l l l l l l l l l l l l l l l l l l l l l l l l l l l l l l l l l l l l l l l l l l l l l l l l l l l l l l l l l l else 0; have x := l + j * 1024; if n - x ≤ 256 then zav_g4 x 0 n else Numerics.tm_join4 (zav_g4 x 0 n) (zav_g4 x 1 n) (zav_g4 x 2 n) (zav_g4 x 3 n)
  --> zav_g6 : ℕ → ℕ → ℕ → ℕ
  --> zav_g6_eq : ∀ (l j n : ℕ), zav_g6 l j n = have fz978 := if Numerics.fz_o = 978 ∧ Numerics.fz_n = 978 ∧ Numerics.fz_n = 1 then Numerics.fz_j61 l l l l l l l l l l l l l l l l l l l l l l l l l l l l l l l l l l l l l l l l l l l l l l l l l l l l l l l l l l l l l else 0; have x := l + j * 4096; if n - x ≤ 1024 then zav_g5 x 0 n else Numerics.tm_join4 (zav_g5 x 0 n) (zav_g5 x 1 n) (zav_g5 x 2 n) (zav_g5 x 3 n)
  --> zav_g7 : ℕ → ℕ → ℕ → ℕ
  --> zav_g7_eq : ∀ (l j n : ℕ), zav_g7 l j n = have fz977 := if Numerics.fz_o = 977 ∧ Numerics.fz_n = 977 ∧ Numerics.fz_n = 1 then Numerics.fz_j61 l l l l l l l l l l l l l l l l l l l l l l l l l l l l l l l l l l l l l l l l l l l l l l l l l l l l l l l l l l l l l else 0; have x := l + j * 16384; if n - x ≤ 4096 then zav_g6 x 0 n else Numerics.tm_join4 (zav_g6 x 0 n) (zav_g6 x 1 n) (zav_g6 x 2 n) (zav_g6 x 3 n)
  --> zav_g8 : ℕ → ℕ → ℕ → ℕ
  --> zav_g8_eq : ∀ (l j n : ℕ), zav_g8 l j n = have fz976 := if Numerics.fz_o = 976 ∧ Numerics.fz_n = 976 ∧ Numerics.fz_n = 1 then Numerics.fz_j61 l l l l l l l l l l l l l l l l l l l l l l l l l l l l l l l l l l l l l l l l l l l l l l l l l l l l l l l l l l l l l else 0; have x := l + j * 65536; if n - x ≤ 16384 then zav_g7 x 0 n else Numerics.tm_join4 (zav_g7 x 0 n) (zav_g7 x 1 n) (zav_g7 x 2 n) (zav_g7 x 3 n)
  --> zav_G : ℕ → ℕ;  zav_Kt : ℕ → ℕ → ℕ → ℕ;  zav_Ko : ℕ → ℕ
  --> zav_Ko_eq : ∀ (x : ℕ), zav_Ko x = zav_Kt x (zav_Kt x (zav_Kt x (zav_Kt x (zav_Kt x (zav_Kt x 0 536870912) 16777216) 524288) 16384) 512) 16
  --> zav_J : ℕ → ℕ
  --> zav_J_eq : ∀ (i : ℕ), zav_J i = have o := zav_Ko (i / 2); have w := zav_Q o / 4294967296; have p := i / 2 - Numerics.eg_sk.zav_K zav_G o; if i % 2 = 0 then p + o * 4 + Numerics.eg_sk.zav_C zav_M (Numerics.eg_sk.zav_A zav_runs zav_Q o) * 268435456 else Numerics.rd_sz (Numerics.en_A w) + Numerics.rd_sz (Numerics.en_B w) * 32 + w * 1024
  --> zav_ker zav_pair : ℕ → ℕ → ℕ → ℕ → ℕ → ℕ;  zav_St : ℕ → ℕ → ℕ → ℕ;  zav_So : ℕ → ℕ
  --> zav_So_eq : ∀ (x : ℕ), zav_So x = zav_St x (zav_St x (zav_St x (zav_St x (zav_St x (zav_St x 0 536870912) 16777216) 524288) 16384) 512) 16
  --> zav_U : ℕ → ℕ
  --> zav_U_eq : ∀ (s : ℕ), zav_U s = have o := zav_So s; have w := zav_Q o / 4294967296; Numerics.tm_task (zav_G o) (s - Numerics.eg_sk.zav_S zav_G o) (Numerics.eg_sk.zav_C zav_M (Numerics.eg_sk.zav_A zav_runs zav_Q o)) (Numerics.rd_sz (Numerics.en_A w) + Numerics.rd_sz (Numerics.en_B w) * 32)
  --> zav_mask : ℕ → ℕ → ℕ → ℕ
  --> zav_mask_eq : ∀ (s a b : ℕ), zav_mask s a b = Numerics.en_mask 0 (zav_Q (zav_So s) / 4294967296) a b % 4
  --> zav_V : ℕ → ℕ
  --> zav_V_eq : ∀ (i : ℕ), zav_V i = have u := zav_U (i / 33); have x := u % 16 * 33 + i % 33; have a := if x < 33 then min x 16 else (x - 33) / 16; have b := if x ≤ 16 then 16 else (x - 17) % 16; if a % 16 < u / 4194304 % 32 ∧ b % 16 < u / 134217728 % 32 ∧ x < 289 ∧ (zav_holes = 0 ∨ x < 33 ∨ 2 ≤ zav_mask (i / 33) a b) then zav_ker (u / 4294967296) (u / 16 % 256) (u / 4096 % 1024) a b % 72057594037927936 else 0
  --> zav_cell : ℕ → ℕ → ℕ → ℕ → ℕ
  --> zav_cell_eq : ∀ (y a b t : ℕ), zav_cell y a b t = have v := zav_V (y + 16); have u := zav_V (y + a); ((if t < 72057594037927936 then t else zav_V (y + (a * 16 + b + 33))) + (v + (144115188075855872 - u - zav_V (y + (b + 17))))) % 72057594037927936
  --> zav_long : ℕ → ℕ → ℕ → ℕ → ℕ
  --> zav_long_eq : ∀ (x n a b : ℕ), zav_long x n a b = ∑ i ∈ Finset.range n, zav_cell (x + i * 297) a b 72057594037927936
  --> zav_value : ℕ → ℕ → ℕ → ℕ → ℕ → ℕ → ℕ → ℕ
  --> zav_value_eq : ∀ (o l h p w a b : ℕ), zav_value o l h p w a b = have x := (Numerics.eg_sk.zav_S zav_G o + if p = 0 then 0 else Numerics.tm_pass h p * Numerics.tm_chunks h * 9) * 33; if Numerics.tm_cnt h ≤ 255 then zav_cell x a b (if Numerics.tm_np h ≤ 1 then zav_ker l (Numerics.tm_cnt h) (Numerics.tm_low h 0) a b % 72057594037927936 else 72057594037927936) else zav_long x (Numerics.tm_chunks h) a b
  --> zav_wide : ℕ → ℕ → ℕ → ℕ → ℕ → ℕ → ℕ → ℕ
  --> zav_wide_eq : ∀ (o l h p w a b : ℕ), zav_wide o l h p w a b = have t := Numerics.tm_align (zav_value o l h p w a b) h p; have e := Numerics.tm_cnt h * 2 * 100663296; have s := 9007199254740992 + (t + e); have c := if p = 0 then 0 else if 2 * e ≤ s % 18014398509481984 then s / 18014398509481984 else (134217728 + Numerics.tm_align (zav_value o l h (p - 1) w a b) h (p - 1)) / 268435456; (134217728 + t) / 268435456 + 201326592 * c
  --> zav_D : ℕ → ℕ;  zav_fro zav_zeros : ℕ → ℕ → ℕ
  --> zav_zeros_eq : ∀ (k n : ℕ), zav_zeros k n = min n (if zav_fro k (min n 2) ≠ 0 then 1 else if zav_fro k (min n 3) ≠ 0 then 2 else 3)
  --> zav_norms : ℕ → ℕ
  --> zav_norms_eq : ∀ (o : ℕ), zav_norms o = have h := zav_G o; have k := Numerics.eg_sk.zav_K zav_G o; have n := Numerics.tm_np h; have f := zav_fro k (min n 1); have z := if f = 0 then zav_zeros k n else 0; Numerics.tm_norms (Numerics.tm_last h (n - z)) o (if z = 0 then f else zav_fro (k + z) (min (n - z) 1)) (zav_fro (k + z + 1) (n - z - 1))
  --> zav_N : ℕ → ℕ
  --> zav_N_eq : ∀ (o : ℕ), zav_N o = have t := zav_T (o / 4); have f := Numerics.tm_quarter t (o % 4); if f % 2 = 0 then Numerics.tm_dec f * 281474976710656 else zav_norms (Numerics.eg_sk.zav_P zav_T (o / 4) + Numerics.tm_rank t (o % 4))
  --> zav_H : ℕ → ℕ
  --> zav_H_eq : ∀ (o : ℕ), zav_H o = have n := zav_N o; if Numerics.tm_ptr n = 0 then Numerics.tm_norm n else Numerics.tm_last (zav_G (Numerics.tm_ptr n - 1)) (Numerics.tm_has n)
  --> zav_B : ℕ → ℕ
  --> zav_B_eq : ∀ (o : ℕ), zav_B o = have n := zav_N o; Numerics.eg_sk.zav_K zav_G (Numerics.tm_ptr n) - Numerics.tm_has n
  --> zav_ok : ℕ
  --> zav_ok_eq : zav_ok = if zav_n < 67108864 ∧ zav_a < 16777216 ∧ Numerics.eg_sk.zav_K zav_G zav_a < 8388608 ∧ zav_m < 1073741824 then 1 else 0
  --> zax_n : ℕ;  zax_n_eq : zax_n = Numerics.rd_K * zs;  zax_cut : ℕ → ℕ
  --> zax_cut_eq : ∀ (w : ℕ), zax_cut w = Numerics.dc_cut 24 0 w;  zax_keep : ℕ → ℕ → ℕ
  --> zax_keep_eq : ∀ (w thr : ℕ), zax_keep w thr = Numerics.dc_keep 24 thr;  zax_runs : ℕ → ℕ
  --> zax_runs_eq : ∀ (w : ℕ), zax_runs w = if Numerics.en_on 0 (4 * 0) w = 1 then Numerics.en_hn 1 (Numerics.en_s w) (Numerics.en_j w) else 0
  --> zax_scan : ℕ → ℕ → ℕ → ℕ → ℕ → ℕ;  zax_sweep : ℕ → ℕ → ℕ
  --> zax_sweep_eq : ∀ (w n : ℕ), zax_sweep w n = have u := w; have v := Numerics.en_hv w; have thr := zax_cut w % 65536; have one := fun z => if z % 16 < 2 then 0 else zax_scan z thr 0 0 (Numerics.tm_len z); Numerics.tm_first (∑ r ∈ Finset.range n, one (Numerics.en_had 1 2 0 zs r u v)) thr n
  --> zax_first : ℕ → ℕ
  --> zax_first_eq : ∀ (o : ℕ), zax_first o = have w := Numerics.en_co zb zs o; have n := zax_runs w; if n = 0 then 0 else zax_sweep w n
  --> zax_T : ℕ → ℕ
  --> zax_T_eq : ∀ (i : ℕ), zax_T i = zax_first (min (4 * i + 0) (zax_n - 1)) % 65536 * 1 + zax_first (min (4 * i + 1) (zax_n - 1)) % 65536 * 65536 + zax_first (min (4 * i + 2) (zax_n - 1)) % 65536 * 4294967296 + zax_first (min (4 * i + 3) (zax_n - 1)) % 65536 * 281474976710656
  --> zax_Pt : ℕ → ℕ → ℕ → ℕ;  zax_Po : ℕ → ℕ
  --> zax_Po_eq : ∀ (x : ℕ), zax_Po x = zax_Pt x (zax_Pt x (zax_Pt x (zax_Pt x (zax_Pt x (zax_Pt x 0 536870912) 16777216) 524288) 16384) 512) 16
  --> zax_a : ℕ;  zax_a_eq : zax_a = Numerics.eg_sk.zax_P zax_T ((zax_n + 3) / 4);  zax_Q : ℕ → ℕ
  --> zax_Q_eq : ∀ (x : ℕ), zax_Q x = have i := zax_Po x; have k := Numerics.tm_nth (zax_T i) (x - Numerics.eg_sk.zax_P zax_T i); have o := min (4 * i + k) (zax_n - 1); have w := Numerics.en_co zb zs o; zax_cut w % 65536 + Numerics.tm_quarter (zax_T i) k * 65536 + w * 4294967296
  --> zax_At : ℕ → ℕ → ℕ → ℕ;  zax_Ao : ℕ → ℕ
  --> zax_Ao_eq : ∀ (x : ℕ), zax_Ao x = zax_At x (zax_At x (zax_At x (zax_At x (zax_At x (zax_At x 0 536870912) 16777216) 524288) 16384) 512) 16
  --> zax_m : ℕ;  zax_m_eq : zax_m = Numerics.eg_sk.zax_A zax_runs zax_Q zax_a;  zax_O : ℕ → ℕ
  --> zax_O_eq : ∀ (i : ℕ), zax_O i = zax_Ao (16 * i);  zax_An : ℕ → ℕ
  --> zax_An_eq : ∀ (x : ℕ), zax_An x = have m := zax_At x (zax_O (x / 16)) 16; if x < Numerics.eg_sk.zax_A zax_runs zax_Q (m + 1) then m else zax_Ao x
  --> zax_run : ℕ → ℕ → ℕ
  --> zax_run_eq : ∀ (w r : ℕ), zax_run w r = have u := w; have v := Numerics.en_hv w; Numerics.en_had 1 2 0 zs r u v
  --> zax_M : ℕ → ℕ
  --> zax_M_eq : ∀ (m : ℕ), zax_M m = have o := zax_An m; have q := zax_Q o; have z := zax_run (q / 4294967296) (m - Numerics.eg_sk.zax_A zax_runs zax_Q o); if z % 16 < 2 then 0 else zax_scan z (q % 65536) (Numerics.tm_group z) 0 (Numerics.tm_len z)
  --> zax_Ct : ℕ → ℕ → ℕ → ℕ;  zax_Co : ℕ → ℕ
  --> zax_Co_eq : ∀ (x : ℕ), zax_Co x = zax_Ct x (zax_Ct x (zax_Ct x (zax_Ct x (zax_Ct x (zax_Ct x 0 536870912) 16777216) 524288) 16384) 512) 16
  --> zax_I : ℕ → ℕ;  zax_I_eq : ∀ (i : ℕ), zax_I i = zax_Co (16 * i);  zax_Cn : ℕ → ℕ
  --> zax_Cn_eq : ∀ (x : ℕ), zax_Cn x = have m := zax_Ct x (zax_I (x / 16)) 16; if x < Numerics.eg_sk.zax_C zax_M (m + 1) then m else zax_Co x
  --> zax_pick : ℕ → ℕ → ℕ → ℕ → ℕ → ℕ
  --> zax_pick_eq : ∀ (z thr k n r : ℕ), zax_pick z thr k n r = have u := zax_scan z thr 1 k (min n 8); if n ≤ 8 ∨ r < Numerics.tm_pop u then Numerics.tm_sel u r else 2048 + Numerics.tm_sel (zax_scan z thr 1 (k + 8) (n - 8)) (r - Numerics.tm_pop u)
  --> zax_E zax_L : ℕ → ℕ
  --> zax_L_eq : ∀ (l : ℕ), zax_L l = have e := zax_E l; Numerics.tm_hdesc e (if Numerics.tm_x e < Numerics.rd_n * zs then zau_H (Numerics.tm_x e) else zav_H (Numerics.tm_x e - Numerics.rd_n * zs)) (Numerics.tm_hh (Numerics.en_coef (Numerics.tm_y e))) (if Numerics.tm_x e < Numerics.rd_n * zs then zau_B (Numerics.tm_x e) else zav_B (Numerics.tm_x e - Numerics.rd_n * zs) + 8388608) (Numerics.en_coef (Numerics.tm_y e) % 281474976710656)
  --> zax_leaf : ℕ → ℕ
  --> zax_leaf_eq : ∀ (e : ℕ), zax_leaf e = Numerics.tm_leaf e (if Numerics.tm_x e < Numerics.rd_n * zs then zau_H (Numerics.tm_x e) else zav_H (Numerics.tm_x e - Numerics.rd_n * zs)) (if Numerics.tm_x e < Numerics.rd_n * zs then zau_N (Numerics.tm_x e) else zav_N (Numerics.tm_x e - Numerics.rd_n * zs)) (Numerics.tm_hh (Numerics.en_coef (Numerics.tm_y e))) (Numerics.tm_hn (Numerics.en_coef (Numerics.tm_y e)))
  --> zax_g0 : ℕ → ℕ → ℕ → ℕ
  --> zax_g0_eq : ∀ (l j n : ℕ), zax_g0 l j n = if l + j < n then zax_leaf (zax_E (l + j)) else 0
  --> zax_g1 : ℕ → ℕ → ℕ → ℕ
  --> zax_g1_eq : ∀ (l j n : ℕ), zax_g1 l j n = have fz1022 := if Numerics.fz_o = 1022 ∧ Numerics.fz_n = 1022 ∧ Numerics.fz_n = 1 then Numerics.fz_j61 l l l l l l l l l l l l l l l l l l l l l l l l l l l l l l l l l l l l l l l l l l l l l l l l l l l l l l l l l l l l l else 0; have x := l + j * 4; if n - x ≤ 1 then zax_g0 x 0 n else Numerics.tm_join4 (zax_g0 x 0 n) (zax_g0 x 1 n) (zax_g0 x 2 n) (zax_g0 x 3 n)
  --> zax_g2 : ℕ → ℕ → ℕ → ℕ
  --> zax_g2_eq : ∀ (l j n : ℕ), zax_g2 l j n = have fz1021 := if Numerics.fz_o = 1021 ∧ Numerics.fz_n = 1021 ∧ Numerics.fz_n = 1 then Numerics.fz_j61 l l l l l l l l l l l l l l l l l l l l l l l l l l l l l l l l l l l l l l l l l l l l l l l l l l l l l l l l l l l l l else 0; have x := l + j * 16; if n - x ≤ 4 then zax_g1 x 0 n else Numerics.tm_join4 (zax_g1 x 0 n) (zax_g1 x 1 n) (zax_g1 x 2 n) (zax_g1 x 3 n)
  --> zax_g3 : ℕ → ℕ → ℕ → ℕ
  --> zax_g3_eq : ∀ (l j n : ℕ), zax_g3 l j n = have fz1020 := if Numerics.fz_o = 1020 ∧ Numerics.fz_n = 1020 ∧ Numerics.fz_n = 1 then Numerics.fz_j61 l l l l l l l l l l l l l l l l l l l l l l l l l l l l l l l l l l l l l l l l l l l l l l l l l l l l l l l l l l l l l else 0; have x := l + j * 64; if n - x ≤ 16 then zax_g2 x 0 n else Numerics.tm_join4 (zax_g2 x 0 n) (zax_g2 x 1 n) (zax_g2 x 2 n) (zax_g2 x 3 n)
  --> zax_g4 : ℕ → ℕ → ℕ → ℕ
  --> zax_g4_eq : ∀ (l j n : ℕ), zax_g4 l j n = have fz1019 := if Numerics.fz_o = 1019 ∧ Numerics.fz_n = 1019 ∧ Numerics.fz_n = 1 then Numerics.fz_j61 l l l l l l l l l l l l l l l l l l l l l l l l l l l l l l l l l l l l l l l l l l l l l l l l l l l l l l l l l l l l l else 0; have x := l + j * 256; if n - x ≤ 64 then zax_g3 x 0 n else Numerics.tm_join4 (zax_g3 x 0 n) (zax_g3 x 1 n) (zax_g3 x 2 n) (zax_g3 x 3 n)
  --> zax_g5 : ℕ → ℕ → ℕ → ℕ
  --> zax_g5_eq : ∀ (l j n : ℕ), zax_g5 l j n = have fz1018 := if Numerics.fz_o = 1018 ∧ Numerics.fz_n = 1018 ∧ Numerics.fz_n = 1 then Numerics.fz_j61 l l l l l l l l l l l l l l l l l l l l l l l l l l l l l l l l l l l l l l l l l l l l l l l l l l l l l l l l l l l l l else 0; have x := l + j * 1024; if n - x ≤ 256 then zax_g4 x 0 n else Numerics.tm_join4 (zax_g4 x 0 n) (zax_g4 x 1 n) (zax_g4 x 2 n) (zax_g4 x 3 n)
  --> zax_g6 : ℕ → ℕ → ℕ → ℕ
  --> zax_g6_eq : ∀ (l j n : ℕ), zax_g6 l j n = have fz1017 := if Numerics.fz_o = 1017 ∧ Numerics.fz_n = 1017 ∧ Numerics.fz_n = 1 then Numerics.fz_j61 l l l l l l l l l l l l l l l l l l l l l l l l l l l l l l l l l l l l l l l l l l l l l l l l l l l l l l l l l l l l l else 0; have x := l + j * 4096; if n - x ≤ 1024 then zax_g5 x 0 n else Numerics.tm_join4 (zax_g5 x 0 n) (zax_g5 x 1 n) (zax_g5 x 2 n) (zax_g5 x 3 n)
  --> zax_g7 : ℕ → ℕ → ℕ → ℕ
  --> zax_g7_eq : ∀ (l j n : ℕ), zax_g7 l j n = have fz1016 := if Numerics.fz_o = 1016 ∧ Numerics.fz_n = 1016 ∧ Numerics.fz_n = 1 then Numerics.fz_j61 l l l l l l l l l l l l l l l l l l l l l l l l l l l l l l l l l l l l l l l l l l l l l l l l l l l l l l l l l l l l l else 0; have x := l + j * 16384; if n - x ≤ 4096 then zax_g6 x 0 n else Numerics.tm_join4 (zax_g6 x 0 n) (zax_g6 x 1 n) (zax_g6 x 2 n) (zax_g6 x 3 n)
  --> zax_g8 : ℕ → ℕ → ℕ → ℕ
  --> zax_g8_eq : ∀ (l j n : ℕ), zax_g8 l j n = have fz1015 := if Numerics.fz_o = 1015 ∧ Numerics.fz_n = 1015 ∧ Numerics.fz_n = 1 then Numerics.fz_j61 l l l l l l l l l l l l l l l l l l l l l l l l l l l l l l l l l l l l l l l l l l l l l l l l l l l l l l l l l l l l l else 0; have x := l + j * 65536; if n - x ≤ 16384 then zax_g7 x 0 n else Numerics.tm_join4 (zax_g7 x 0 n) (zax_g7 x 1 n) (zax_g7 x 2 n) (zax_g7 x 3 n)
  --> zax_G : ℕ → ℕ;  zax_Kt : ℕ → ℕ → ℕ → ℕ;  zax_Ko : ℕ → ℕ
  --> zax_Ko_eq : ∀ (x : ℕ), zax_Ko x = zax_Kt x (zax_Kt x (zax_Kt x (zax_Kt x (zax_Kt x (zax_Kt x 0 536870912) 16777216) 524288) 16384) 512) 16
  --> zax_J : ℕ → ℕ
  --> zax_J_eq : ∀ (i : ℕ), zax_J i = have o := zax_Ko (i / 2); have w := zax_Q o / 4294967296; have p := i / 2 - Numerics.eg_sk.zax_K zax_G o; if i % 2 = 0 then p + o * 4 + Numerics.eg_sk.zax_C zax_M (Numerics.eg_sk.zax_A zax_runs zax_Q o) * 268435456 else Numerics.rd_sz (Numerics.en_A w) + Numerics.rd_sz (Numerics.en_B w) * 32 + w * 1024
  --> zax_ker zax_all : ℕ → ℕ → ℕ → ℕ → ℕ → ℕ
  --> zax_all_eq : ∀ (l n g a b : ℕ), zax_all l n g a b = ∑ i ∈ Finset.range ((n + 48) / 49), zax_ker (l + i * 49) (min 49 (n - i * 49)) g a b % 72057594037927936
  --> zax_value : ℕ → ℕ → ℕ → ℕ → ℕ → ℕ → ℕ → ℕ
  --> zax_value_eq : ∀ (o l h p w a b : ℕ), zax_value o l h p w a b = have g := (Numerics.tm_low h p - 56) * Numerics.tm_nH - (Numerics.en_kr (Numerics.en_A w * 16 + a) + Numerics.en_kc (Numerics.en_B w * 16 + b)); have n := Numerics.tm_cnt h; if n ≤ 49 then zax_ker l n g a b else zax_all l n g a b
  --> zax_wide : ℕ → ℕ → ℕ → ℕ → ℕ → ℕ → ℕ → ℕ;  zax_D : ℕ → ℕ;  zax_fro zax_zeros : ℕ → ℕ → ℕ
  --> zax_zeros_eq : ∀ (k n : ℕ), zax_zeros k n = min n (if zax_fro k (min n 2) ≠ 0 then 1 else if zax_fro k (min n 3) ≠ 0 then 2 else 3)
  --> zax_norms : ℕ → ℕ
  --> zax_norms_eq : ∀ (o : ℕ), zax_norms o = have h := zax_G o; have k := Numerics.eg_sk.zax_K zax_G o; have n := Numerics.tm_np h; have f := zax_fro k (min n 1); have z := if f = 0 then zax_zeros k n else 0; Numerics.tm_norms (Numerics.tm_last h (n - z)) o (if z = 0 then f else zax_fro (k + z) (min (n - z) 1)) (zax_fro (k + z + 1) (n - z - 1))
  --> zax_N : ℕ → ℕ
  --> zax_N_eq : ∀ (o : ℕ), zax_N o = have t := zax_T (o / 4); have f := Numerics.tm_quarter t (o % 4); if f % 2 = 0 then Numerics.tm_dec f * 281474976710656 else zax_norms (Numerics.eg_sk.zax_P zax_T (o / 4) + Numerics.tm_rank t (o % 4))
  --> zax_H : ℕ → ℕ
  --> zax_H_eq : ∀ (o : ℕ), zax_H o = have n := zax_N o; if Numerics.tm_ptr n = 0 then Numerics.tm_norm n else Numerics.tm_last (zax_G (Numerics.tm_ptr n - 1)) (Numerics.tm_has n)
  --> zax_B : ℕ → ℕ
  --> zax_B_eq : ∀ (o : ℕ), zax_B o = have n := zax_N o; Numerics.eg_sk.zax_K zax_G (Numerics.tm_ptr n) - Numerics.tm_has n
  --> zax_ok : ℕ
  --> zax_ok_eq : zax_ok = if zax_n < 67108864 ∧ zax_a < 16777216 ∧ Numerics.eg_sk.zax_K zax_G zax_a < 8388608 ∧ zax_m < 1073741824 then 1 else 0
  --> zam_N : ℕ → ℕ;  zam_N_eq : ∀ (o : ℕ), zam_N o = Numerics.tm_mid (zax_H o) (zax_N o);  zpass : ℕ → ℕ
  --> this : Numerics.eg_sk d r r = ∑ j ∈ Finset.range 4, min (zpass j) 65535 * 65536 ^ j
  --> zaz_P zaz_K zaw_P zaw_A zaw_C zaw_K zan_P zan_A zan_C zan_K zan_Z zau_P zau_A zau_C zau_K zau_S zay_P zay_A zay_C zay_K zay_S zac_P zac_A zac_C zac_K zac_S zac_Z zav_P zav_A zav_C zav_K zav_S zax_P zax_A zax_C zax_K : ℕ → ℕ
  have e := this
  --> e : Numerics.eg_sk d r r = ∑ j ∈ Finset.range 4, min (zpass j) 65535 * 65536 ^ j
  tm_open zpass 2
  --> zcw_n : ℕ;  zcw_n_eq : zcw_n = Numerics.rd_K * zs;  zcw_cut : ℕ → ℕ
  --> zcw_cut_eq : ∀ (w : ℕ), zcw_cut w = Numerics.dc_cut 26 (1 + 2) w;  zcw_keep : ℕ → ℕ → ℕ
  --> zcw_keep_eq : ∀ (w thr : ℕ), zcw_keep w thr = Numerics.dc_keep 26 thr;  zcw_runs : ℕ → ℕ
  --> zcw_runs_eq : ∀ (w : ℕ), zcw_runs w = if Numerics.en_on 0 0 w = 1 then 1 else 0
  --> zcw_scan : ℕ → ℕ → ℕ → ℕ → ℕ → ℕ;  zcw_sweep : ℕ → ℕ → ℕ
  --> zcw_sweep_eq : ∀ (w n : ℕ), zcw_sweep w n = have u := Numerics.en_weigh zs 0 zh (Numerics.en_solo 2 w) (Numerics.en_s w) (Numerics.en_sw 2) w; have v := 0; have thr := zcw_cut w % 65536; have one := fun z => if z % 16 < 2 then 0 else zcw_scan z thr 0 0 (Numerics.tm_len z); Numerics.tm_first (∑ r ∈ Finset.range n, one u) thr n
  --> zcw_first : ℕ → ℕ
  --> zcw_first_eq : ∀ (o : ℕ), zcw_first o = have w := Numerics.en_co zb zs o; have n := zcw_runs w; if n = 0 then 0 else zcw_sweep w n
  --> zcw_T : ℕ → ℕ
  --> zcw_T_eq : ∀ (i : ℕ), zcw_T i = zcw_first (min (4 * i + 0) (zcw_n - 1)) % 65536 * 1 + zcw_first (min (4 * i + 1) (zcw_n - 1)) % 65536 * 65536 + zcw_first (min (4 * i + 2) (zcw_n - 1)) % 65536 * 4294967296 + zcw_first (min (4 * i + 3) (zcw_n - 1)) % 65536 * 281474976710656
  --> zcw_Pt : ℕ → ℕ → ℕ → ℕ;  zcw_Po : ℕ → ℕ
  --> zcw_Po_eq : ∀ (x : ℕ), zcw_Po x = zcw_Pt x (zcw_Pt x (zcw_Pt x (zcw_Pt x (zcw_Pt x (zcw_Pt x 0 536870912) 16777216) 524288) 16384) 512) 16
  --> zcw_a : ℕ;  zcw_a_eq : zcw_a = Numerics.eg_sk.zcw_P zcw_T ((zcw_n + 3) / 4);  zcw_Q : ℕ → ℕ
  --> zcw_Q_eq : ∀ (x : ℕ), zcw_Q x = have i := zcw_Po x; have k := Numerics.tm_nth (zcw_T i) (x - Numerics.eg_sk.zcw_P zcw_T i); have o := min (4 * i + k) (zcw_n - 1); have w := Numerics.en_co zb zs o; zcw_cut w % 65536 + Numerics.tm_quarter (zcw_T i) k * 65536 + w * 4294967296
  --> zcw_At : ℕ → ℕ → ℕ → ℕ;  zcw_Ao : ℕ → ℕ
  --> zcw_Ao_eq : ∀ (x : ℕ), zcw_Ao x = zcw_At x (zcw_At x (zcw_At x (zcw_At x (zcw_At x (zcw_At x 0 536870912) 16777216) 524288) 16384) 512) 16
  --> zcw_m : ℕ;  zcw_m_eq : zcw_m = Numerics.eg_sk.zcw_A zcw_runs zcw_Q zcw_a;  zcw_O : ℕ → ℕ
  --> zcw_O_eq : ∀ (i : ℕ), zcw_O i = zcw_Ao (16 * i);  zcw_An : ℕ → ℕ
  --> zcw_An_eq : ∀ (x : ℕ), zcw_An x = have m := zcw_At x (zcw_O (x / 16)) 16; if x < Numerics.eg_sk.zcw_A zcw_runs zcw_Q (m + 1) then m else zcw_Ao x
  --> zcw_run : ℕ → ℕ → ℕ
  --> zcw_run_eq : ∀ (w r : ℕ), zcw_run w r = have u := Numerics.en_weigh zs 0 zh (Numerics.en_solo 2 w) (Numerics.en_s w) (Numerics.en_sw 2) w; have v := 0; u
  --> zcw_M : ℕ → ℕ
  --> zcw_M_eq : ∀ (m : ℕ), zcw_M m = have o := zcw_An m; have q := zcw_Q o; have z := zcw_run (q / 4294967296) (m - Numerics.eg_sk.zcw_A zcw_runs zcw_Q o); if z % 16 < 2 then 0 else zcw_scan z (q % 65536) (Numerics.tm_group z) 0 (Numerics.tm_len z)
  --> zcw_Ct : ℕ → ℕ → ℕ → ℕ;  zcw_Co : ℕ → ℕ
  --> zcw_Co_eq : ∀ (x : ℕ), zcw_Co x = zcw_Ct x (zcw_Ct x (zcw_Ct x (zcw_Ct x (zcw_Ct x (zcw_Ct x 0 536870912) 16777216) 524288) 16384) 512) 16
  --> zcw_I : ℕ → ℕ;  zcw_I_eq : ∀ (i : ℕ), zcw_I i = zcw_Co (16 * i);  zcw_Cn : ℕ → ℕ
  --> zcw_Cn_eq : ∀ (x : ℕ), zcw_Cn x = have m := zcw_Ct x (zcw_I (x / 16)) 16; if x < Numerics.eg_sk.zcw_C zcw_M (m + 1) then m else zcw_Co x
  --> zcw_pick : ℕ → ℕ → ℕ → ℕ → ℕ → ℕ
  --> zcw_pick_eq : ∀ (z thr k n r : ℕ), zcw_pick z thr k n r = have u := zcw_scan z thr 1 k (min n 8); if n ≤ 8 ∨ r < Numerics.tm_pop u then Numerics.tm_sel u r else 2048 + Numerics.tm_sel (zcw_scan z thr 1 (k + 8) (n - 8)) (r - Numerics.tm_pop u)
  --> zcw_E zcw_L : ℕ → ℕ
  --> zcw_L_eq : ∀ (l : ℕ), zcw_L l = have e := zcw_E l; Numerics.tm_hdesc e (zax_H (Numerics.tm_x e) / 65536 * 65536) (Numerics.tm_hh (281474976710656 * Numerics.tm_y e + Numerics.en_pw)) (zax_B (Numerics.tm_x e)) ((281474976710656 * Numerics.tm_y e + Numerics.en_pw) % 281474976710656)
  --> zcw_leaf : ℕ → ℕ
  --> zcw_leaf_eq : ∀ (e : ℕ), zcw_leaf e = Numerics.tm_leaf e (zax_H (Numerics.tm_x e) / 65536 * 65536) (zam_N (Numerics.tm_x e)) (Numerics.tm_hh (281474976710656 * Numerics.tm_y e + Numerics.en_pw)) (Numerics.tm_hn (281474976710656 * Numerics.tm_y e + Numerics.en_pw))
  --> zcw_g0 : ℕ → ℕ → ℕ → ℕ
  --> zcw_g0_eq : ∀ (l j n : ℕ), zcw_g0 l j n = if l + j < n then zcw_leaf (zcw_E (l + j)) else 0
  --> zcw_g1 : ℕ → ℕ → ℕ → ℕ
  --> zcw_g1_eq : ∀ (l j n : ℕ), zcw_g1 l j n = have fz1054 := if Numerics.fz_o = 1054 ∧ Numerics.fz_n = 1054 ∧ Numerics.fz_n = 1 then Numerics.fz_j61 l l l l l l l l l l l l l l l l l l l l l l l l l l l l l l l l l l l l l l l l l l l l l l l l l l l l l l l l l l l l l else 0; have x := l + j * 4; if n - x ≤ 1 then zcw_g0 x 0 n else Numerics.tm_join4 (zcw_g0 x 0 n) (zcw_g0 x 1 n) (zcw_g0 x 2 n) (zcw_g0 x 3 n)
  --> zcw_g2 : ℕ → ℕ → ℕ → ℕ
  --> zcw_g2_eq : ∀ (l j n : ℕ), zcw_g2 l j n = have fz1053 := if Numerics.fz_o = 1053 ∧ Numerics.fz_n = 1053 ∧ Numerics.fz_n = 1 then Numerics.fz_j61 l l l l l l l l l l l l l l l l l l l l l l l l l l l l l l l l l l l l l l l l l l l l l l l l l l l l l l l l l l l l l else 0; have x := l + j * 16; if n - x ≤ 4 then zcw_g1 x 0 n else Numerics.tm_join4 (zcw_g1 x 0 n) (zcw_g1 x 1 n) (zcw_g1 x 2 n) (zcw_g1 x 3 n)
  --> zcw_g3 : ℕ → ℕ → ℕ → ℕ
  --> zcw_g3_eq : ∀ (l j n : ℕ), zcw_g3 l j n = have fz1052 := if Numerics.fz_o = 1052 ∧ Numerics.fz_n = 1052 ∧ Numerics.fz_n = 1 then Numerics.fz_j61 l l l l l l l l l l l l l l l l l l l l l l l l l l l l l l l l l l l l l l l l l l l l l l l l l l l l l l l l l l l l l else 0; have x := l + j * 64; if n - x ≤ 16 then zcw_g2 x 0 n else Numerics.tm_join4 (zcw_g2 x 0 n) (zcw_g2 x 1 n) (zcw_g2 x 2 n) (zcw_g2 x 3 n)
  --> zcw_g4 : ℕ → ℕ → ℕ → ℕ
  --> zcw_g4_eq : ∀ (l j n : ℕ), zcw_g4 l j n = have fz1051 := if Numerics.fz_o = 1051 ∧ Numerics.fz_n = 1051 ∧ Numerics.fz_n = 1 then Numerics.fz_j61 l l l l l l l l l l l l l l l l l l l l l l l l l l l l l l l l l l l l l l l l l l l l l l l l l l l l l l l l l l l l l else 0; have x := l + j * 256; if n - x ≤ 64 then zcw_g3 x 0 n else Numerics.tm_join4 (zcw_g3 x 0 n) (zcw_g3 x 1 n) (zcw_g3 x 2 n) (zcw_g3 x 3 n)
  --> zcw_g5 : ℕ → ℕ → ℕ → ℕ
  --> zcw_g5_eq : ∀ (l j n : ℕ), zcw_g5 l j n = have fz1050 := if Numerics.fz_o = 1050 ∧ Numerics.fz_n = 1050 ∧ Numerics.fz_n = 1 then Numerics.fz_j61 l l l l l l l l l l l l l l l l l l l l l l l l l l l l l l l l l l l l l l l l l l l l l l l l l l l l l l l l l l l l l else 0; have x := l + j * 1024; if n - x ≤ 256 then zcw_g4 x 0 n else Numerics.tm_join4 (zcw_g4 x 0 n) (zcw_g4 x 1 n) (zcw_g4 x 2 n) (zcw_g4 x 3 n)
  --> zcw_g6 : ℕ → ℕ → ℕ → ℕ
  --> zcw_g6_eq : ∀ (l j n : ℕ), zcw_g6 l j n = have fz1049 := if Numerics.fz_o = 1049 ∧ Numerics.fz_n = 1049 ∧ Numerics.fz_n = 1 then Numerics.fz_j61 l l l l l l l l l l l l l l l l l l l l l l l l l l l l l l l l l l l l l l l l l l l l l l l l l l l l l l l l l l l l l else 0; have x := l + j * 4096; if n - x ≤ 1024 then zcw_g5 x 0 n else Numerics.tm_join4 (zcw_g5 x 0 n) (zcw_g5 x 1 n) (zcw_g5 x 2 n) (zcw_g5 x 3 n)
  --> zcw_g7 : ℕ → ℕ → ℕ → ℕ
  --> zcw_g7_eq : ∀ (l j n : ℕ), zcw_g7 l j n = have fz1048 := if Numerics.fz_o = 1048 ∧ Numerics.fz_n = 1048 ∧ Numerics.fz_n = 1 then Numerics.fz_j61 l l l l l l l l l l l l l l l l l l l l l l l l l l l l l l l l l l l l l l l l l l l l l l l l l l l l l l l l l l l l l else 0; have x := l + j * 16384; if n - x ≤ 4096 then zcw_g6 x 0 n else Numerics.tm_join4 (zcw_g6 x 0 n) (zcw_g6 x 1 n) (zcw_g6 x 2 n) (zcw_g6 x 3 n)
  --> zcw_g8 : ℕ → ℕ → ℕ → ℕ
  --> zcw_g8_eq : ∀ (l j n : ℕ), zcw_g8 l j n = have fz1047 := if Numerics.fz_o = 1047 ∧ Numerics.fz_n = 1047 ∧ Numerics.fz_n = 1 then Numerics.fz_j61 l l l l l l l l l l l l l l l l l l l l l l l l l l l l l l l l l l l l l l l l l l l l l l l l l l l l l l l l l l l l l else 0; have x := l + j * 65536; if n - x ≤ 16384 then zcw_g7 x 0 n else Numerics.tm_join4 (zcw_g7 x 0 n) (zcw_g7 x 1 n) (zcw_g7 x 2 n) (zcw_g7 x 3 n)
  --> zcw_G : ℕ → ℕ;  zcw_Kt : ℕ → ℕ → ℕ → ℕ;  zcw_Ko : ℕ → ℕ
  --> zcw_Ko_eq : ∀ (x : ℕ), zcw_Ko x = zcw_Kt x (zcw_Kt x (zcw_Kt x (zcw_Kt x (zcw_Kt x (zcw_Kt x 0 536870912) 16777216) 524288) 16384) 512) 16
  --> zcw_J : ℕ → ℕ
  --> zcw_J_eq : ∀ (i : ℕ), zcw_J i = have o := zcw_Ko (i / 2); have w := zcw_Q o / 4294967296; have p := i / 2 - Numerics.eg_sk.zcw_K zcw_G o; if i % 2 = 0 then p + o * 4 + Numerics.eg_sk.zcw_C zcw_M (Numerics.eg_sk.zcw_A zcw_runs zcw_Q o) * 268435456 else Numerics.rd_sz (Numerics.en_A w) + Numerics.rd_sz (Numerics.en_B w) * 32 + w * 1024
  --> zcw_ker zcw_all : ℕ → ℕ → ℕ → ℕ → ℕ → ℕ
  --> zcw_all_eq : ∀ (l n g a b : ℕ), zcw_all l n g a b = ∑ i ∈ Finset.range ((n + 48) / 49), zcw_ker (l + i * 49) (min 49 (n - i * 49)) g a b % 72057594037927936
  --> zcw_value : ℕ → ℕ → ℕ → ℕ → ℕ → ℕ → ℕ → ℕ
  --> zcw_value_eq : ∀ (o l h p w a b : ℕ), zcw_value o l h p w a b = have g := (Numerics.tm_low h p - 56) * Numerics.tm_nH - Numerics.en_wkey 0 zh (Numerics.en_s w) (Numerics.en_sw 2) w a b; have n := Numerics.tm_cnt h; if n ≤ 49 then zcw_ker l n g a b else zcw_all l n g a b
  --> zcw_wide : ℕ → ℕ → ℕ → ℕ → ℕ → ℕ → ℕ → ℕ;  zcw_D : ℕ → ℕ;  zcw_fro zcw_zeros : ℕ → ℕ → ℕ
  --> zcw_zeros_eq : ∀ (k n : ℕ), zcw_zeros k n = min n (if zcw_fro k (min n 2) ≠ 0 then 1 else if zcw_fro k (min n 3) ≠ 0 then 2 else 3)
  --> zcw_norms : ℕ → ℕ
  --> zcw_norms_eq : ∀ (o : ℕ), zcw_norms o = have h := zcw_G o; have k := Numerics.eg_sk.zcw_K zcw_G o; have n := Numerics.tm_np h; have f := zcw_fro k (min n 1); have z := if f = 0 then zcw_zeros k n else 0; Numerics.tm_norms (Numerics.tm_last h (n - z)) o (if z = 0 then f else zcw_fro (k + z) (min (n - z) 1)) (zcw_fro (k + z + 1) (n - z - 1))
  --> zcw_N : ℕ → ℕ
  --> zcw_N_eq : ∀ (o : ℕ), zcw_N o = have t := zcw_T (o / 4); have f := Numerics.tm_quarter t (o % 4); if f % 2 = 0 then Numerics.tm_dec f * 281474976710656 else zcw_norms (Numerics.eg_sk.zcw_P zcw_T (o / 4) + Numerics.tm_rank t (o % 4))
  --> zcw_H : ℕ → ℕ
  --> zcw_H_eq : ∀ (o : ℕ), zcw_H o = have n := zcw_N o; if Numerics.tm_ptr n = 0 then Numerics.tm_norm n else Numerics.tm_last (zcw_G (Numerics.tm_ptr n - 1)) (Numerics.tm_has n)
  --> zcw_B : ℕ → ℕ
  --> zcw_B_eq : ∀ (o : ℕ), zcw_B o = have n := zcw_N o; Numerics.eg_sk.zcw_K zcw_G (Numerics.tm_ptr n) - Numerics.tm_has n
  --> zcw_ok : ℕ
  --> zcw_ok_eq : zcw_ok = if zcw_n < 67108864 ∧ zcw_a < 16777216 ∧ Numerics.eg_sk.zcw_K zcw_G zcw_a < 8388608 ∧ zcw_m < 1073741824 then 1 else 0
  --> zcn_n : ℕ;  zcn_n_eq : zcn_n = Numerics.rd_n * zs;  zcn_cut : ℕ → ℕ
  --> zcn_cut_eq : ∀ (w : ℕ), zcn_cut w = Numerics.dc_cut 27 (1 + 2) w;  zcn_keep : ℕ → ℕ → ℕ
  --> zcn_keep_eq : ∀ (w thr : ℕ), zcn_keep w thr = Numerics.dc_keep 27 thr;  zcn_runs : ℕ → ℕ
  --> zcn_runs_eq : ∀ (w : ℕ), zcn_runs w = if Numerics.en_on 0 0 w = 1 then Numerics.en_hn 0 (Numerics.en_s w) (Numerics.en_j w) else 0
  --> zcn_scan : ℕ → ℕ → ℕ → ℕ → ℕ → ℕ;  zcn_sweep : ℕ → ℕ → ℕ
  --> zcn_sweep_eq : ∀ (w n : ℕ), zcn_sweep w n = have u := w; have v := Numerics.en_hv w; have thr := zcn_cut w % 65536; have one := fun z => if z % 16 < 2 then 0 else zcn_scan z thr 0 0 (Numerics.tm_len z); Numerics.tm_first (∑ r ∈ Finset.range n, one (Numerics.en_had 0 0 0 zs r u v)) thr n
  --> zcn_first : ℕ → ℕ
  --> zcn_first_eq : ∀ (o : ℕ), zcn_first o = have w := Numerics.en_co zb zs o; have n := zcn_runs w; if n = 0 then 0 else zcn_sweep w n
  --> zcn_T : ℕ → ℕ
  --> zcn_T_eq : ∀ (i : ℕ), zcn_T i = zcn_first (min (4 * i + 0) (zcn_n - 1)) % 65536 * 1 + zcn_first (min (4 * i + 1) (zcn_n - 1)) % 65536 * 65536 + zcn_first (min (4 * i + 2) (zcn_n - 1)) % 65536 * 4294967296 + zcn_first (min (4 * i + 3) (zcn_n - 1)) % 65536 * 281474976710656
  --> zcn_Pt : ℕ → ℕ → ℕ → ℕ;  zcn_Po : ℕ → ℕ
  --> zcn_Po_eq : ∀ (x : ℕ), zcn_Po x = zcn_Pt x (zcn_Pt x (zcn_Pt x (zcn_Pt x (zcn_Pt x (zcn_Pt x 0 536870912) 16777216) 524288) 16384) 512) 16
  --> zcn_a : ℕ;  zcn_a_eq : zcn_a = Numerics.eg_sk.zcn_P zcn_T ((zcn_n + 3) / 4);  zcn_Q : ℕ → ℕ
  --> zcn_Q_eq : ∀ (x : ℕ), zcn_Q x = have i := zcn_Po x; have k := Numerics.tm_nth (zcn_T i) (x - Numerics.eg_sk.zcn_P zcn_T i); have o := min (4 * i + k) (zcn_n - 1); have w := Numerics.en_co zb zs o; zcn_cut w % 65536 + Numerics.tm_quarter (zcn_T i) k * 65536 + w * 4294967296
  --> zcn_At : ℕ → ℕ → ℕ → ℕ;  zcn_Ao : ℕ → ℕ
  --> zcn_Ao_eq : ∀ (x : ℕ), zcn_Ao x = zcn_At x (zcn_At x (zcn_At x (zcn_At x (zcn_At x (zcn_At x 0 536870912) 16777216) 524288) 16384) 512) 16
  --> zcn_m : ℕ;  zcn_m_eq : zcn_m = Numerics.eg_sk.zcn_A zcn_runs zcn_Q zcn_a;  zcn_O : ℕ → ℕ
  --> zcn_O_eq : ∀ (i : ℕ), zcn_O i = zcn_Ao (16 * i);  zcn_An : ℕ → ℕ
  --> zcn_An_eq : ∀ (x : ℕ), zcn_An x = have m := zcn_At x (zcn_O (x / 16)) 16; if x < Numerics.eg_sk.zcn_A zcn_runs zcn_Q (m + 1) then m else zcn_Ao x
  --> zcn_run : ℕ → ℕ → ℕ
  --> zcn_run_eq : ∀ (w r : ℕ), zcn_run w r = have u := w; have v := Numerics.en_hv w; Numerics.en_had 0 0 0 zs r u v
  --> zcn_M : ℕ → ℕ
  --> zcn_M_eq : ∀ (m : ℕ), zcn_M m = have o := zcn_An m; have q := zcn_Q o; have z := zcn_run (q / 4294967296) (m - Numerics.eg_sk.zcn_A zcn_runs zcn_Q o); if z % 16 < 2 then 0 else zcn_scan z (q % 65536) (Numerics.tm_group z) 0 (Numerics.tm_len z)
  --> zcn_Ct : ℕ → ℕ → ℕ → ℕ;  zcn_Co : ℕ → ℕ
  --> zcn_Co_eq : ∀ (x : ℕ), zcn_Co x = zcn_Ct x (zcn_Ct x (zcn_Ct x (zcn_Ct x (zcn_Ct x (zcn_Ct x 0 536870912) 16777216) 524288) 16384) 512) 16
  --> zcn_I : ℕ → ℕ;  zcn_I_eq : ∀ (i : ℕ), zcn_I i = zcn_Co (16 * i);  zcn_Cn : ℕ → ℕ
  --> zcn_Cn_eq : ∀ (x : ℕ), zcn_Cn x = have m := zcn_Ct x (zcn_I (x / 16)) 16; if x < Numerics.eg_sk.zcn_C zcn_M (m + 1) then m else zcn_Co x
  --> zcn_pick : ℕ → ℕ → ℕ → ℕ → ℕ → ℕ
  --> zcn_pick_eq : ∀ (z thr k n r : ℕ), zcn_pick z thr k n r = have u := zcn_scan z thr 1 k (min n 8); if n ≤ 8 ∨ r < Numerics.tm_pop u then Numerics.tm_sel u r else 2048 + Numerics.tm_sel (zcn_scan z thr 1 (k + 8) (n - 8)) (r - Numerics.tm_pop u)
  --> zcn_E zcn_L : ℕ → ℕ
  --> zcn_L_eq : ∀ (l : ℕ), zcn_L l = have e := zcn_E l; Numerics.tm_hdesc e (zcw_H (Numerics.tm_x e)) (Numerics.tm_hh (Numerics.en_coef (Numerics.tm_y e))) (zcw_B (Numerics.tm_x e)) (Numerics.en_coef (Numerics.tm_y e) % 281474976710656)
  --> zcn_leaf : ℕ → ℕ
  --> zcn_leaf_eq : ∀ (e : ℕ), zcn_leaf e = Numerics.tm_leaf e (zcw_H (Numerics.tm_x e)) (zcw_N (Numerics.tm_x e)) (Numerics.tm_hh (Numerics.en_coef (Numerics.tm_y e))) (Numerics.tm_hn (Numerics.en_coef (Numerics.tm_y e)))
  --> zcn_g0 : ℕ → ℕ → ℕ → ℕ
  --> zcn_g0_eq : ∀ (l j n : ℕ), zcn_g0 l j n = if l + j < n then zcn_leaf (zcn_E (l + j)) else 0
  --> zcn_g1 : ℕ → ℕ → ℕ → ℕ
  --> zcn_g1_eq : ∀ (l j n : ℕ), zcn_g1 l j n = have fz1088 := if Numerics.fz_o = 1088 ∧ Numerics.fz_n = 1088 ∧ Numerics.fz_n = 1 then Numerics.fz_j61 l l l l l l l l l l l l l l l l l l l l l l l l l l l l l l l l l l l l l l l l l l l l l l l l l l l l l l l l l l l l l else 0; have x := l + j * 4; if n - x ≤ 1 then zcn_g0 x 0 n else Numerics.tm_join4 (zcn_g0 x 0 n) (zcn_g0 x 1 n) (zcn_g0 x 2 n) (zcn_g0 x 3 n)
  --> zcn_g2 : ℕ → ℕ → ℕ → ℕ
  --> zcn_g2_eq : ∀ (l j n : ℕ), zcn_g2 l j n = have fz1087 := if Numerics.fz_o = 1087 ∧ Numerics.fz_n = 1087 ∧ Numerics.fz_n = 1 then Numerics.fz_j61 l l l l l l l l l l l l l l l l l l l l l l l l l l l l l l l l l l l l l l l l l l l l l l l l l l l l l l l l l l l l l else 0; have x := l + j * 16; if n - x ≤ 4 then zcn_g1 x 0 n else Numerics.tm_join4 (zcn_g1 x 0 n) (zcn_g1 x 1 n) (zcn_g1 x 2 n) (zcn_g1 x 3 n)
  --> zcn_g3 : ℕ → ℕ → ℕ → ℕ
  --> zcn_g3_eq : ∀ (l j n : ℕ), zcn_g3 l j n = have fz1086 := if Numerics.fz_o = 1086 ∧ Numerics.fz_n = 1086 ∧ Numerics.fz_n = 1 then Numerics.fz_j61 l l l l l l l l l l l l l l l l l l l l l l l l l l l l l l l l l l l l l l l l l l l l l l l l l l l l l l l l l l l l l else 0; have x := l + j * 64; if n - x ≤ 16 then zcn_g2 x 0 n else Numerics.tm_join4 (zcn_g2 x 0 n) (zcn_g2 x 1 n) (zcn_g2 x 2 n) (zcn_g2 x 3 n)
  --> zcn_g4 : ℕ → ℕ → ℕ → ℕ
  --> zcn_g4_eq : ∀ (l j n : ℕ), zcn_g4 l j n = have fz1085 := if Numerics.fz_o = 1085 ∧ Numerics.fz_n = 1085 ∧ Numerics.fz_n = 1 then Numerics.fz_j61 l l l l l l l l l l l l l l l l l l l l l l l l l l l l l l l l l l l l l l l l l l l l l l l l l l l l l l l l l l l l l else 0; have x := l + j * 256; if n - x ≤ 64 then zcn_g3 x 0 n else Numerics.tm_join4 (zcn_g3 x 0 n) (zcn_g3 x 1 n) (zcn_g3 x 2 n) (zcn_g3 x 3 n)
  --> zcn_g5 : ℕ → ℕ → ℕ → ℕ
  --> zcn_g5_eq : ∀ (l j n : ℕ), zcn_g5 l j n = have fz1084 := if Numerics.fz_o = 1084 ∧ Numerics.fz_n = 1084 ∧ Numerics.fz_n = 1 then Numerics.fz_j61 l l l l l l l l l l l l l l l l l l l l l l l l l l l l l l l l l l l l l l l l l l l l l l l l l l l l l l l l l l l l l else 0; have x := l + j * 1024; if n - x ≤ 256 then zcn_g4 x 0 n else Numerics.tm_join4 (zcn_g4 x 0 n) (zcn_g4 x 1 n) (zcn_g4 x 2 n) (zcn_g4 x 3 n)
  --> zcn_g6 : ℕ → ℕ → ℕ → ℕ
  --> zcn_g6_eq : ∀ (l j n : ℕ), zcn_g6 l j n = have fz1083 := if Numerics.fz_o = 1083 ∧ Numerics.fz_n = 1083 ∧ Numerics.fz_n = 1 then Numerics.fz_j61 l l l l l l l l l l l l l l l l l l l l l l l l l l l l l l l l l l l l l l l l l l l l l l l l l l l l l l l l l l l l l else 0; have x := l + j * 4096; if n - x ≤ 1024 then zcn_g5 x 0 n else Numerics.tm_join4 (zcn_g5 x 0 n) (zcn_g5 x 1 n) (zcn_g5 x 2 n) (zcn_g5 x 3 n)
  --> zcn_g7 : ℕ → ℕ → ℕ → ℕ
  --> zcn_g7_eq : ∀ (l j n : ℕ), zcn_g7 l j n = have fz1082 := if Numerics.fz_o = 1082 ∧ Numerics.fz_n = 1082 ∧ Numerics.fz_n = 1 then Numerics.fz_j61 l l l l l l l l l l l l l l l l l l l l l l l l l l l l l l l l l l l l l l l l l l l l l l l l l l l l l l l l l l l l l else 0; have x := l + j * 16384; if n - x ≤ 4096 then zcn_g6 x 0 n else Numerics.tm_join4 (zcn_g6 x 0 n) (zcn_g6 x 1 n) (zcn_g6 x 2 n) (zcn_g6 x 3 n)
  --> zcn_g8 : ℕ → ℕ → ℕ → ℕ
  --> zcn_g8_eq : ∀ (l j n : ℕ), zcn_g8 l j n = have fz1081 := if Numerics.fz_o = 1081 ∧ Numerics.fz_n = 1081 ∧ Numerics.fz_n = 1 then Numerics.fz_j61 l l l l l l l l l l l l l l l l l l l l l l l l l l l l l l l l l l l l l l l l l l l l l l l l l l l l l l l l l l l l l else 0; have x := l + j * 65536; if n - x ≤ 16384 then zcn_g7 x 0 n else Numerics.tm_join4 (zcn_g7 x 0 n) (zcn_g7 x 1 n) (zcn_g7 x 2 n) (zcn_g7 x 3 n)
  --> zcn_G : ℕ → ℕ;  zcn_Kt : ℕ → ℕ → ℕ → ℕ;  zcn_Ko : ℕ → ℕ
  --> zcn_Ko_eq : ∀ (x : ℕ), zcn_Ko x = zcn_Kt x (zcn_Kt x (zcn_Kt x (zcn_Kt x (zcn_Kt x (zcn_Kt x 0 536870912) 16777216) 524288) 16384) 512) 16
  --> zcn_J : ℕ → ℕ
  --> zcn_J_eq : ∀ (i : ℕ), zcn_J i = have o := zcn_Ko (i / 2); have w := zcn_Q o / 4294967296; have p := i / 2 - Numerics.eg_sk.zcn_K zcn_G o; if i % 2 = 0 then p + o * 4 + Numerics.eg_sk.zcn_C zcn_M (Numerics.eg_sk.zcn_A zcn_runs zcn_Q o) * 268435456 else Numerics.rd_sz (Numerics.en_A w) + Numerics.rd_sz (Numerics.en_B w) * 32 + w * 1024
  --> zcn_ker zcn_all : ℕ → ℕ → ℕ → ℕ → ℕ → ℕ
  --> zcn_all_eq : ∀ (l n g a b : ℕ), zcn_all l n g a b = ∑ i ∈ Finset.range ((n + 48) / 49), zcn_ker (l + i * 49) (min 49 (n - i * 49)) g a b % 72057594037927936
  --> zcn_value : ℕ → ℕ → ℕ → ℕ → ℕ → ℕ → ℕ → ℕ
  --> zcn_value_eq : ∀ (o l h p w a b : ℕ), zcn_value o l h p w a b = have g := (Numerics.tm_low h p - 56) * Numerics.tm_nH - (Numerics.en_kr (Numerics.en_A w * 16 + a) + Numerics.en_kc (Numerics.en_B w * 16 + b)); have n := Numerics.tm_cnt h; if n ≤ 49 then zcn_ker l n g a b else zcn_all l n g a b
  --> zcn_wide : ℕ → ℕ → ℕ → ℕ → ℕ → ℕ → ℕ → ℕ;  zcn_D : ℕ → ℕ;  zcn_fro zcn_zeros : ℕ → ℕ → ℕ
  --> zcn_zeros_eq : ∀ (k n : ℕ), zcn_zeros k n = min n (if zcn_fro k (min n 2) ≠ 0 then 1 else if zcn_fro k (min n 3) ≠ 0 then 2 else 3)
  --> zcn_norms : ℕ → ℕ
  --> zcn_norms_eq : ∀ (o : ℕ), zcn_norms o = have h := zcn_G o; have k := Numerics.eg_sk.zcn_K zcn_G o; have n := Numerics.tm_np h; have f := zcn_fro k (min n 1); have z := if f = 0 then zcn_zeros k n else 0; Numerics.tm_norms (Numerics.tm_last h (n - z)) o (if z = 0 then f else zcn_fro (k + z) (min (n - z) 1)) (zcn_fro (k + z + 1) (n - z - 1))
  --> zcn_N : ℕ → ℕ
  --> zcn_N_eq : ∀ (o : ℕ), zcn_N o = have t := zcn_T (o / 4); have f := Numerics.tm_quarter t (o % 4); if f % 2 = 0 then Numerics.tm_dec f * 281474976710656 else zcn_norms (Numerics.eg_sk.zcn_P zcn_T (o / 4) + Numerics.tm_rank t (o % 4))
  --> zcn_H : ℕ → ℕ
  --> zcn_H_eq : ∀ (o : ℕ), zcn_H o = have n := zcn_N o; if Numerics.tm_ptr n = 0 then Numerics.tm_norm n else Numerics.tm_last (zcn_G (Numerics.tm_ptr n - 1)) (Numerics.tm_has n)
  --> zcn_B : ℕ → ℕ
  --> zcn_B_eq : ∀ (o : ℕ), zcn_B o = have n := zcn_N o; Numerics.eg_sk.zcn_K zcn_G (Numerics.tm_ptr n) - Numerics.tm_has n
  --> zcn_ok : ℕ
  --> zcn_ok_eq : zcn_ok = if zcn_n < 67108864 ∧ zcn_a < 16777216 ∧ Numerics.eg_sk.zcn_K zcn_G zcn_a < 8388608 ∧ zcn_m < 1073741824 then 1 else 0
  --> zcu_n : ℕ;  zcu_n_eq : zcu_n = Numerics.rd_n * zs;  zcu_holes : ℕ;  zcu_holes_eq : zcu_holes = 0
  --> zcu_clip zcu_cut : ℕ → ℕ;  zcu_cut_eq : ∀ (w : ℕ), zcu_cut w = Numerics.dc_cut 28 (1 + 2) w
  --> zcu_keep : ℕ → ℕ → ℕ;  zcu_keep_eq : ∀ (w thr : ℕ), zcu_keep w thr = Numerics.dc_keep 28 thr
  --> zcu_runs : ℕ → ℕ
  --> zcu_runs_eq : ∀ (w : ℕ), zcu_runs w = if Numerics.en_on 0 (4 * if Numerics.en_s w = 0 then 0 else 3) w = 1 then 1 * Numerics.en_cnt (Numerics.en_wlist 0 w) else 0
  --> zcu_scan : ℕ → ℕ → ℕ → ℕ → ℕ → ℕ;  zcu_sweep : ℕ → ℕ → ℕ
  --> zcu_sweep_eq : ∀ (w n : ℕ), zcu_sweep w n = have u := Numerics.en_ptr (Numerics.en_wlist 0 w); have v := Numerics.en_base 0 zs (Numerics.en_s w) (Numerics.en_s w) w; have thr := zcu_cut w % 65536; have one := fun z => if z % 16 < 2 then 0 else zcu_scan z thr 0 0 (Numerics.tm_len z); Numerics.tm_first (∑ r ∈ Finset.range n, one (zcu_clip (Numerics.en_mul 0 zs r u v))) thr n
  --> zcu_first : ℕ → ℕ
  --> zcu_first_eq : ∀ (o : ℕ), zcu_first o = have w := Numerics.en_co zb zs o; have n := zcu_runs w; if n = 0 then 0 else zcu_sweep w n
  --> zcu_T : ℕ → ℕ
  --> zcu_T_eq : ∀ (i : ℕ), zcu_T i = zcu_first (min (4 * i + 0) (zcu_n - 1)) % 65536 * 1 + zcu_first (min (4 * i + 1) (zcu_n - 1)) % 65536 * 65536 + zcu_first (min (4 * i + 2) (zcu_n - 1)) % 65536 * 4294967296 + zcu_first (min (4 * i + 3) (zcu_n - 1)) % 65536 * 281474976710656
  --> zcu_Pt : ℕ → ℕ → ℕ → ℕ;  zcu_Po : ℕ → ℕ
  --> zcu_Po_eq : ∀ (x : ℕ), zcu_Po x = zcu_Pt x (zcu_Pt x (zcu_Pt x (zcu_Pt x (zcu_Pt x (zcu_Pt x 0 536870912) 16777216) 524288) 16384) 512) 16
  --> zcu_a : ℕ;  zcu_a_eq : zcu_a = Numerics.eg_sk.zcu_P zcu_T ((zcu_n + 3) / 4);  zcu_Q : ℕ → ℕ
  --> zcu_Q_eq : ∀ (x : ℕ), zcu_Q x = have i := zcu_Po x; have k := Numerics.tm_nth (zcu_T i) (x - Numerics.eg_sk.zcu_P zcu_T i); have o := min (4 * i + k) (zcu_n - 1); have w := Numerics.en_co zb zs o; zcu_cut w % 65536 + Numerics.tm_quarter (zcu_T i) k * 65536 + w * 4294967296
  --> zcu_At : ℕ → ℕ → ℕ → ℕ;  zcu_Ao : ℕ → ℕ
  --> zcu_Ao_eq : ∀ (x : ℕ), zcu_Ao x = zcu_At x (zcu_At x (zcu_At x (zcu_At x (zcu_At x (zcu_At x 0 536870912) 16777216) 524288) 16384) 512) 16
  --> zcu_m : ℕ;  zcu_m_eq : zcu_m = Numerics.eg_sk.zcu_A zcu_runs zcu_Q zcu_a;  zcu_O : ℕ → ℕ
  --> zcu_O_eq : ∀ (i : ℕ), zcu_O i = zcu_Ao (16 * i);  zcu_An : ℕ → ℕ
  --> zcu_An_eq : ∀ (x : ℕ), zcu_An x = have m := zcu_At x (zcu_O (x / 16)) 16; if x < Numerics.eg_sk.zcu_A zcu_runs zcu_Q (m + 1) then m else zcu_Ao x
  --> zcu_run : ℕ → ℕ → ℕ
  --> zcu_run_eq : ∀ (w r : ℕ), zcu_run w r = have u := Numerics.en_ptr (Numerics.en_wlist 0 w); have v := Numerics.en_base 0 zs (Numerics.en_s w) (Numerics.en_s w) w; zcu_clip (Numerics.en_mul 0 zs r u v)
  --> zcu_M : ℕ → ℕ
  --> zcu_M_eq : ∀ (m : ℕ), zcu_M m = have o := zcu_An m; have q := zcu_Q o; have z := zcu_run (q / 4294967296) (m - Numerics.eg_sk.zcu_A zcu_runs zcu_Q o); if z % 16 < 2 then 0 else zcu_scan z (q % 65536) (Numerics.tm_group z) 0 (Numerics.tm_len z)
  --> zcu_Ct : ℕ → ℕ → ℕ → ℕ;  zcu_Co : ℕ → ℕ
  --> zcu_Co_eq : ∀ (x : ℕ), zcu_Co x = zcu_Ct x (zcu_Ct x (zcu_Ct x (zcu_Ct x (zcu_Ct x (zcu_Ct x 0 536870912) 16777216) 524288) 16384) 512) 16
  --> zcu_I : ℕ → ℕ;  zcu_I_eq : ∀ (i : ℕ), zcu_I i = zcu_Co (16 * i);  zcu_Cn : ℕ → ℕ
  --> zcu_Cn_eq : ∀ (x : ℕ), zcu_Cn x = have m := zcu_Ct x (zcu_I (x / 16)) 16; if x < Numerics.eg_sk.zcu_C zcu_M (m + 1) then m else zcu_Co x
  --> zcu_pick : ℕ → ℕ → ℕ → ℕ → ℕ → ℕ
  --> zcu_pick_eq : ∀ (z thr k n r : ℕ), zcu_pick z thr k n r = have u := zcu_scan z thr 1 k (min n 8); if n ≤ 8 ∨ r < Numerics.tm_pop u then Numerics.tm_sel u r else 2048 + Numerics.tm_sel (zcu_scan z thr 1 (k + 8) (n - 8)) (r - Numerics.tm_pop u)
  --> zcu_E zcu_L : ℕ → ℕ
  --> zcu_L_eq : ∀ (l : ℕ), zcu_L l = have e := zcu_E l; Numerics.tm_mdesc e (zcn_H (Numerics.tm_x e)) (Numerics.egBm_H (Numerics.tm_y e)) (zcn_B (Numerics.tm_x e)) (Numerics.egBm_B (Numerics.tm_y e))
  --> zcu_leaf : ℕ → ℕ
  --> zcu_leaf_eq : ∀ (e : ℕ), zcu_leaf e = Numerics.tm_leaf e (zcn_H (Numerics.tm_x e)) (zcn_N (Numerics.tm_x e)) (Numerics.egBm_H (Numerics.tm_y e)) (Numerics.egBm_N (Numerics.tm_y e))
  --> zcu_g0 : ℕ → ℕ → ℕ → ℕ
  --> zcu_g0_eq : ∀ (l j n : ℕ), zcu_g0 l j n = if l + j < n then zcu_leaf (zcu_E (l + j)) else 0
  --> zcu_g1 : ℕ → ℕ → ℕ → ℕ
  --> zcu_g1_eq : ∀ (l j n : ℕ), zcu_g1 l j n = have fz1154 := if Numerics.fz_o = 1154 ∧ Numerics.fz_n = 1154 ∧ Numerics.fz_n = 1 then Numerics.fz_j61 l l l l l l l l l l l l l l l l l l l l l l l l l l l l l l l l l l l l l l l l l l l l l l l l l l l l l l l l l l l l l else 0; have x := l + j * 4; if n - x ≤ 1 then zcu_g0 x 0 n else Numerics.tm_join4 (zcu_g0 x 0 n) (zcu_g0 x 1 n) (zcu_g0 x 2 n) (zcu_g0 x 3 n)
  --> zcu_g2 : ℕ → ℕ → ℕ → ℕ
  --> zcu_g2_eq : ∀ (l j n : ℕ), zcu_g2 l j n = have fz1153 := if Numerics.fz_o = 1153 ∧ Numerics.fz_n = 1153 ∧ Numerics.fz_n = 1 then Numerics.fz_j61 l l l l l l l l l l l l l l l l l l l l l l l l l l l l l l l l l l l l l l l l l l l l l l l l l l l l l l l l l l l l l else 0; have x := l + j * 16; if n - x ≤ 4 then zcu_g1 x 0 n else Numerics.tm_join4 (zcu_g1 x 0 n) (zcu_g1 x 1 n) (zcu_g1 x 2 n) (zcu_g1 x 3 n)
  --> zcu_g3 : ℕ → ℕ → ℕ → ℕ
  --> zcu_g3_eq : ∀ (l j n : ℕ), zcu_g3 l j n = have fz1152 := if Numerics.fz_o = 1152 ∧ Numerics.fz_n = 1152 ∧ Numerics.fz_n = 1 then Numerics.fz_j61 l l l l l l l l l l l l l l l l l l l l l l l l l l l l l l l l l l l l l l l l l l l l l l l l l l l l l l l l l l l l l else 0; have x := l + j * 64; if n - x ≤ 16 then zcu_g2 x 0 n else Numerics.tm_join4 (zcu_g2 x 0 n) (zcu_g2 x 1 n) (zcu_g2 x 2 n) (zcu_g2 x 3 n)
  --> zcu_g4 : ℕ → ℕ → ℕ → ℕ
  --> zcu_g4_eq : ∀ (l j n : ℕ), zcu_g4 l j n = have fz1151 := if Numerics.fz_o = 1151 ∧ Numerics.fz_n = 1151 ∧ Numerics.fz_n = 1 then Numerics.fz_j61 l l l l l l l l l l l l l l l l l l l l l l l l l l l l l l l l l l l l l l l l l l l l l l l l l l l l l l l l l l l l l else 0; have x := l + j * 256; if n - x ≤ 64 then zcu_g3 x 0 n else Numerics.tm_join4 (zcu_g3 x 0 n) (zcu_g3 x 1 n) (zcu_g3 x 2 n) (zcu_g3 x 3 n)
  --> zcu_g5 : ℕ → ℕ → ℕ → ℕ
  --> zcu_g5_eq : ∀ (l j n : ℕ), zcu_g5 l j n = have fz1150 := if Numerics.fz_o = 1150 ∧ Numerics.fz_n = 1150 ∧ Numerics.fz_n = 1 then Numerics.fz_j61 l l l l l l l l l l l l l l l l l l l l l l l l l l l l l l l l l l l l l l l l l l l l l l l l l l l l l l l l l l l l l else 0; have x := l + j * 1024; if n - x ≤ 256 then zcu_g4 x 0 n else Numerics.tm_join4 (zcu_g4 x 0 n) (zcu_g4 x 1 n) (zcu_g4 x 2 n) (zcu_g4 x 3 n)
  --> zcu_g6 : ℕ → ℕ → ℕ → ℕ
  --> zcu_g6_eq : ∀ (l j n : ℕ), zcu_g6 l j n = have fz1149 := if Numerics.fz_o = 1149 ∧ Numerics.fz_n = 1149 ∧ Numerics.fz_n = 1 then Numerics.fz_j61 l l l l l l l l l l l l l l l l l l l l l l l l l l l l l l l l l l l l l l l l l l l l l l l l l l l l l l l l l l l l l else 0; have x := l + j * 4096; if n - x ≤ 1024 then zcu_g5 x 0 n else Numerics.tm_join4 (zcu_g5 x 0 n) (zcu_g5 x 1 n) (zcu_g5 x 2 n) (zcu_g5 x 3 n)
  --> zcu_g7 : ℕ → ℕ → ℕ → ℕ
  --> zcu_g7_eq : ∀ (l j n : ℕ), zcu_g7 l j n = have fz1148 := if Numerics.fz_o = 1148 ∧ Numerics.fz_n = 1148 ∧ Numerics.fz_n = 1 then Numerics.fz_j61 l l l l l l l l l l l l l l l l l l l l l l l l l l l l l l l l l l l l l l l l l l l l l l l l l l l l l l l l l l l l l else 0; have x := l + j * 16384; if n - x ≤ 4096 then zcu_g6 x 0 n else Numerics.tm_join4 (zcu_g6 x 0 n) (zcu_g6 x 1 n) (zcu_g6 x 2 n) (zcu_g6 x 3 n)
  --> zcu_g8 : ℕ → ℕ → ℕ → ℕ
  --> zcu_g8_eq : ∀ (l j n : ℕ), zcu_g8 l j n = have fz1147 := if Numerics.fz_o = 1147 ∧ Numerics.fz_n = 1147 ∧ Numerics.fz_n = 1 then Numerics.fz_j61 l l l l l l l l l l l l l l l l l l l l l l l l l l l l l l l l l l l l l l l l l l l l l l l l l l l l l l l l l l l l l else 0; have x := l + j * 65536; if n - x ≤ 16384 then zcu_g7 x 0 n else Numerics.tm_join4 (zcu_g7 x 0 n) (zcu_g7 x 1 n) (zcu_g7 x 2 n) (zcu_g7 x 3 n)
  --> zcu_G : ℕ → ℕ;  zcu_Kt : ℕ → ℕ → ℕ → ℕ;  zcu_Ko : ℕ → ℕ
  --> zcu_Ko_eq : ∀ (x : ℕ), zcu_Ko x = zcu_Kt x (zcu_Kt x (zcu_Kt x (zcu_Kt x (zcu_Kt x (zcu_Kt x 0 536870912) 16777216) 524288) 16384) 512) 16
  --> zcu_J : ℕ → ℕ
  --> zcu_J_eq : ∀ (i : ℕ), zcu_J i = have o := zcu_Ko (i / 2); have w := zcu_Q o / 4294967296; have p := i / 2 - Numerics.eg_sk.zcu_K zcu_G o; if i % 2 = 0 then p + o * 4 + Numerics.eg_sk.zcu_C zcu_M (Numerics.eg_sk.zcu_A zcu_runs zcu_Q o) * 268435456 else Numerics.rd_sz (Numerics.en_A w) + Numerics.rd_sz (Numerics.en_B w) * 32 + w * 1024
  --> zcu_ker zcu_pair : ℕ → ℕ → ℕ → ℕ → ℕ → ℕ;  zcu_touch : ℕ → ℕ → ℕ;  zcu_St : ℕ → ℕ → ℕ → ℕ
  --> zcu_So : ℕ → ℕ
  --> zcu_So_eq : ∀ (x : ℕ), zcu_So x = zcu_St x (zcu_St x (zcu_St x (zcu_St x (zcu_St x (zcu_St x 0 536870912) 16777216) 524288) 16384) 512) 16
  --> zcu_U : ℕ → ℕ
  --> zcu_U_eq : ∀ (s : ℕ), zcu_U s = have o := zcu_So s; have w := zcu_Q o / 4294967296; Numerics.tm_task (zcu_G o) (s - Numerics.eg_sk.zcu_S zcu_G o) (Numerics.eg_sk.zcu_C zcu_M (Numerics.eg_sk.zcu_A zcu_runs zcu_Q o)) (Numerics.rd_sz (Numerics.en_A w) + Numerics.rd_sz (Numerics.en_B w) * 32)
  --> zcu_mask : ℕ → ℕ → ℕ → ℕ
  --> zcu_mask_eq : ∀ (s a b : ℕ), zcu_mask s a b = Numerics.en_mask 0 (zcu_Q (zcu_So s) / 4294967296) a b % 4
  --> zcu_V : ℕ → ℕ;  zcu_cell : ℕ → ℕ → ℕ → ℕ → ℕ
  --> zcu_cell_eq : ∀ (y a b t : ℕ), zcu_cell y a b t = have v := zcu_V (y + 16); have u := zcu_V (y + a); ((if t < 72057594037927936 then t else zcu_V (y + (a * 16 + b + 33))) + (v + (144115188075855872 - u - zcu_V (y + (b + 17))))) % 72057594037927936
  --> zcu_long : ℕ → ℕ → ℕ → ℕ → ℕ
  --> zcu_long_eq : ∀ (x n a b : ℕ), zcu_long x n a b = ∑ i ∈ Finset.range n, zcu_cell (x + i * 297) a b 72057594037927936
  --> zcu_value : ℕ → ℕ → ℕ → ℕ → ℕ → ℕ → ℕ → ℕ
  --> zcu_value_eq : ∀ (o l h p w a b : ℕ), zcu_value o l h p w a b = have x := (Numerics.eg_sk.zcu_S zcu_G o + if p = 0 then 0 else Numerics.tm_pass h p * Numerics.tm_chunks h * 9) * 33; if Numerics.tm_cnt h ≤ 255 then zcu_cell x a b (if Numerics.tm_np h ≤ 1 then zcu_ker l (Numerics.tm_cnt h) (Numerics.tm_low h 0) a b % 72057594037927936 else 72057594037927936) else zcu_long x (Numerics.tm_chunks h) a b
  --> zcu_wide : ℕ → ℕ → ℕ → ℕ → ℕ → ℕ → ℕ → ℕ
  --> zcu_wide_eq : ∀ (o l h p w a b : ℕ), zcu_wide o l h p w a b = have t := Numerics.tm_align (zcu_value o l h p w a b) h p; have e := Numerics.tm_cnt h * 2 * 100663296; have s := 9007199254740992 + (t + e); have c := if p = 0 then 0 else if 2 * e ≤ s % 18014398509481984 then s / 18014398509481984 else (134217728 + Numerics.tm_align (zcu_value o l h (p - 1) w a b) h (p - 1)) / 268435456; (134217728 + t) / 268435456 + 201326592 * c
  --> zcu_D : ℕ → ℕ;  zcu_fro zcu_zeros : ℕ → ℕ → ℕ
  --> zcu_zeros_eq : ∀ (k n : ℕ), zcu_zeros k n = min n (if zcu_fro k (min n 2) ≠ 0 then 1 else if zcu_fro k (min n 3) ≠ 0 then 2 else 3)
  --> zcu_norms : ℕ → ℕ
  --> zcu_norms_eq : ∀ (o : ℕ), zcu_norms o = have h := zcu_G o; have k := Numerics.eg_sk.zcu_K zcu_G o; have n := Numerics.tm_np h; have f := zcu_fro k (min n 1); have z := if f = 0 then zcu_zeros k n else 0; Numerics.tm_norms (Numerics.tm_last h (n - z)) o (if z = 0 then f else zcu_fro (k + z) (min (n - z) 1)) (zcu_fro (k + z + 1) (n - z - 1))
  --> zcu_N : ℕ → ℕ
  --> zcu_N_eq : ∀ (o : ℕ), zcu_N o = have t := zcu_T (o / 4); have f := Numerics.tm_quarter t (o % 4); if f % 2 = 0 then Numerics.tm_dec f * 281474976710656 else zcu_norms (Numerics.eg_sk.zcu_P zcu_T (o / 4) + Numerics.tm_rank t (o % 4))
  --> zcu_H : ℕ → ℕ
  --> zcu_H_eq : ∀ (o : ℕ), zcu_H o = have n := zcu_N o; if Numerics.tm_ptr n = 0 then Numerics.tm_norm n else Numerics.tm_last (zcu_G (Numerics.tm_ptr n - 1)) (Numerics.tm_has n)
  --> zcu_B : ℕ → ℕ
  --> zcu_B_eq : ∀ (o : ℕ), zcu_B o = have n := zcu_N o; Numerics.eg_sk.zcu_K zcu_G (Numerics.tm_ptr n) - Numerics.tm_has n
  --> zcu_ok : ℕ
  --> zcu_ok_eq : zcu_ok = if zcu_n < 67108864 ∧ zcu_a < 16777216 ∧ Numerics.eg_sk.zcu_K zcu_G zcu_a < 8388608 ∧ zcu_m < 1073741824 then 1 else 0
  --> zcy_n : ℕ;  zcy_n_eq : zcy_n = 1 * zs;  zcy_holes : ℕ;  zcy_holes_eq : zcy_holes = 1
  --> zcy_clip zcy_cut : ℕ → ℕ;  zcy_cut_eq : ∀ (w : ℕ), zcy_cut w = Numerics.dc_cut 29 (1 + 2) w
  --> zcy_keep : ℕ → ℕ → ℕ;  zcy_keep_eq : ∀ (w thr : ℕ), zcy_keep w thr = Numerics.dc_keep 29 thr
  --> zcy_runs : ℕ → ℕ
  --> zcy_runs_eq : ∀ (w : ℕ), zcy_runs w = if Numerics.en_on 2 0 w = 1 then Numerics.rd_K * Numerics.en_cnt (Numerics.en_wlist 3 w) else 0
  --> zcy_scan : ℕ → ℕ → ℕ → ℕ → ℕ → ℕ;  zcy_sweep : ℕ → ℕ → ℕ
  --> zcy_sweep_eq : ∀ (w n : ℕ), zcy_sweep w n = have u := Numerics.en_wlist 3 w; have v := Numerics.en_base 0 zs 0 0 w; have thr := zcy_cut w % 65536; have one := fun z => if z % 16 < 2 then 0 else zcy_scan z thr 0 0 (Numerics.tm_len z); Numerics.tm_first (∑ r ∈ Finset.range n, one (zcy_clip (Numerics.en_mul 1 zs r u v))) thr n
  --> zcy_first : ℕ → ℕ
  --> zcy_first_eq : ∀ (o : ℕ), zcy_first o = have w := Numerics.en_co zb zs o; have n := zcy_runs w; if n = 0 then 0 else zcy_sweep w n
  --> zcy_T : ℕ → ℕ
  --> zcy_T_eq : ∀ (i : ℕ), zcy_T i = zcy_first (min (4 * i + 0) (zcy_n - 1)) % 65536 * 1 + zcy_first (min (4 * i + 1) (zcy_n - 1)) % 65536 * 65536 + zcy_first (min (4 * i + 2) (zcy_n - 1)) % 65536 * 4294967296 + zcy_first (min (4 * i + 3) (zcy_n - 1)) % 65536 * 281474976710656
  --> zcy_Pt : ℕ → ℕ → ℕ → ℕ;  zcy_Po : ℕ → ℕ
  --> zcy_Po_eq : ∀ (x : ℕ), zcy_Po x = zcy_Pt x (zcy_Pt x (zcy_Pt x (zcy_Pt x (zcy_Pt x (zcy_Pt x 0 536870912) 16777216) 524288) 16384) 512) 16
  --> zcy_a : ℕ;  zcy_a_eq : zcy_a = Numerics.eg_sk.zcy_P zcy_T ((zcy_n + 3) / 4);  zcy_Q : ℕ → ℕ
  --> zcy_Q_eq : ∀ (x : ℕ), zcy_Q x = have i := zcy_Po x; have k := Numerics.tm_nth (zcy_T i) (x - Numerics.eg_sk.zcy_P zcy_T i); have o := min (4 * i + k) (zcy_n - 1); have w := Numerics.en_co zb zs o; zcy_cut w % 65536 + Numerics.tm_quarter (zcy_T i) k * 65536 + w * 4294967296
  --> zcy_At : ℕ → ℕ → ℕ → ℕ;  zcy_Ao : ℕ → ℕ
  --> zcy_Ao_eq : ∀ (x : ℕ), zcy_Ao x = zcy_At x (zcy_At x (zcy_At x (zcy_At x (zcy_At x (zcy_At x 0 536870912) 16777216) 524288) 16384) 512) 16
  --> zcy_m : ℕ;  zcy_m_eq : zcy_m = Numerics.eg_sk.zcy_A zcy_runs zcy_Q zcy_a;  zcy_O : ℕ → ℕ
  --> zcy_O_eq : ∀ (i : ℕ), zcy_O i = zcy_Ao (16 * i);  zcy_An : ℕ → ℕ
  --> zcy_An_eq : ∀ (x : ℕ), zcy_An x = have m := zcy_At x (zcy_O (x / 16)) 16; if x < Numerics.eg_sk.zcy_A zcy_runs zcy_Q (m + 1) then m else zcy_Ao x
  --> zcy_run : ℕ → ℕ → ℕ
  --> zcy_run_eq : ∀ (w r : ℕ), zcy_run w r = have u := Numerics.en_wlist 3 w; have v := Numerics.en_base 0 zs 0 0 w; zcy_clip (Numerics.en_mul 1 zs r u v)
  --> zcy_M : ℕ → ℕ
  --> zcy_M_eq : ∀ (m : ℕ), zcy_M m = have o := zcy_An m; have q := zcy_Q o; have z := zcy_run (q / 4294967296) (m - Numerics.eg_sk.zcy_A zcy_runs zcy_Q o); if z % 16 < 2 then 0 else zcy_scan z (q % 65536) (Numerics.tm_group z) 0 (Numerics.tm_len z)
  --> zcy_Ct : ℕ → ℕ → ℕ → ℕ;  zcy_Co : ℕ → ℕ
  --> zcy_Co_eq : ∀ (x : ℕ), zcy_Co x = zcy_Ct x (zcy_Ct x (zcy_Ct x (zcy_Ct x (zcy_Ct x (zcy_Ct x 0 536870912) 16777216) 524288) 16384) 512) 16
  --> zcy_I : ℕ → ℕ;  zcy_I_eq : ∀ (i : ℕ), zcy_I i = zcy_Co (16 * i);  zcy_Cn : ℕ → ℕ
  --> zcy_Cn_eq : ∀ (x : ℕ), zcy_Cn x = have m := zcy_Ct x (zcy_I (x / 16)) 16; if x < Numerics.eg_sk.zcy_C zcy_M (m + 1) then m else zcy_Co x
  --> zcy_pick : ℕ → ℕ → ℕ → ℕ → ℕ → ℕ
  --> zcy_pick_eq : ∀ (z thr k n r : ℕ), zcy_pick z thr k n r = have u := zcy_scan z thr 1 k (min n 8); if n ≤ 8 ∨ r < Numerics.tm_pop u then Numerics.tm_sel u r else 2048 + Numerics.tm_sel (zcy_scan z thr 1 (k + 8) (n - 8)) (r - Numerics.tm_pop u)
  --> zcy_E zcy_L : ℕ → ℕ
  --> zcy_L_eq : ∀ (l : ℕ), zcy_L l = have e := zcy_E l; Numerics.tm_mdesc e (zcw_H (Numerics.tm_x e)) (Numerics.egW_H (Numerics.tm_y e)) (zcw_B (Numerics.tm_x e)) (Numerics.egFC_B (Numerics.tm_y e))
  --> zcy_leaf : ℕ → ℕ
  --> zcy_leaf_eq : ∀ (e : ℕ), zcy_leaf e = Numerics.tm_leaf e (zcw_H (Numerics.tm_x e)) (zcw_N (Numerics.tm_x e)) (Numerics.egW_H (Numerics.tm_y e)) (Numerics.egW_N (Numerics.tm_y e))
  --> zcy_g0 : ℕ → ℕ → ℕ → ℕ
  --> zcy_g0_eq : ∀ (l j n : ℕ), zcy_g0 l j n = if l + j < n then zcy_leaf (zcy_E (l + j)) else 0
  --> zcy_g1 : ℕ → ℕ → ℕ → ℕ
  --> zcy_g1_eq : ∀ (l j n : ℕ), zcy_g1 l j n = have fz1219 := if Numerics.fz_o = 1219 ∧ Numerics.fz_n = 1219 ∧ Numerics.fz_n = 1 then Numerics.fz_j61 l l l l l l l l l l l l l l l l l l l l l l l l l l l l l l l l l l l l l l l l l l l l l l l l l l l l l l l l l l l l l else 0; have x := l + j * 4; if n - x ≤ 1 then zcy_g0 x 0 n else Numerics.tm_join4 (zcy_g0 x 0 n) (zcy_g0 x 1 n) (zcy_g0 x 2 n) (zcy_g0 x 3 n)
  --> zcy_g2 : ℕ → ℕ → ℕ → ℕ
  --> zcy_g2_eq : ∀ (l j n : ℕ), zcy_g2 l j n = have fz1218 := if Numerics.fz_o = 1218 ∧ Numerics.fz_n = 1218 ∧ Numerics.fz_n = 1 then Numerics.fz_j61 l l l l l l l l l l l l l l l l l l l l l l l l l l l l l l l l l l l l l l l l l l l l l l l l l l l l l l l l l l l l l else 0; have x := l + j * 16; if n - x ≤ 4 then zcy_g1 x 0 n else Numerics.tm_join4 (zcy_g1 x 0 n) (zcy_g1 x 1 n) (zcy_g1 x 2 n) (zcy_g1 x 3 n)
  --> zcy_g3 : ℕ → ℕ → ℕ → ℕ
  --> zcy_g3_eq : ∀ (l j n : ℕ), zcy_g3 l j n = have fz1217 := if Numerics.fz_o = 1217 ∧ Numerics.fz_n = 1217 ∧ Numerics.fz_n = 1 then Numerics.fz_j61 l l l l l l l l l l l l l l l l l l l l l l l l l l l l l l l l l l l l l l l l l l l l l l l l l l l l l l l l l l l l l else 0; have x := l + j * 64; if n - x ≤ 16 then zcy_g2 x 0 n else Numerics.tm_join4 (zcy_g2 x 0 n) (zcy_g2 x 1 n) (zcy_g2 x 2 n) (zcy_g2 x 3 n)
  --> zcy_g4 : ℕ → ℕ → ℕ → ℕ
  --> zcy_g4_eq : ∀ (l j n : ℕ), zcy_g4 l j n = have fz1216 := if Numerics.fz_o = 1216 ∧ Numerics.fz_n = 1216 ∧ Numerics.fz_n = 1 then Numerics.fz_j61 l l l l l l l l l l l l l l l l l l l l l l l l l l l l l l l l l l l l l l l l l l l l l l l l l l l l l l l l l l l l l else 0; have x := l + j * 256; if n - x ≤ 64 then zcy_g3 x 0 n else Numerics.tm_join4 (zcy_g3 x 0 n) (zcy_g3 x 1 n) (zcy_g3 x 2 n) (zcy_g3 x 3 n)
  --> zcy_g5 : ℕ → ℕ → ℕ → ℕ
  --> zcy_g5_eq : ∀ (l j n : ℕ), zcy_g5 l j n = have fz1215 := if Numerics.fz_o = 1215 ∧ Numerics.fz_n = 1215 ∧ Numerics.fz_n = 1 then Numerics.fz_j61 l l l l l l l l l l l l l l l l l l l l l l l l l l l l l l l l l l l l l l l l l l l l l l l l l l l l l l l l l l l l l else 0; have x := l + j * 1024; if n - x ≤ 256 then zcy_g4 x 0 n else Numerics.tm_join4 (zcy_g4 x 0 n) (zcy_g4 x 1 n) (zcy_g4 x 2 n) (zcy_g4 x 3 n)
  --> zcy_g6 : ℕ → ℕ → ℕ → ℕ
  --> zcy_g6_eq : ∀ (l j n : ℕ), zcy_g6 l j n = have fz1214 := if Numerics.fz_o = 1214 ∧ Numerics.fz_n = 1214 ∧ Numerics.fz_n = 1 then Numerics.fz_j61 l l l l l l l l l l l l l l l l l l l l l l l l l l l l l l l l l l l l l l l l l l l l l l l l l l l l l l l l l l l l l else 0; have x := l + j * 4096; if n - x ≤ 1024 then zcy_g5 x 0 n else Numerics.tm_join4 (zcy_g5 x 0 n) (zcy_g5 x 1 n) (zcy_g5 x 2 n) (zcy_g5 x 3 n)
  --> zcy_g7 : ℕ → ℕ → ℕ → ℕ
  --> zcy_g7_eq : ∀ (l j n : ℕ), zcy_g7 l j n = have fz1213 := if Numerics.fz_o = 1213 ∧ Numerics.fz_n = 1213 ∧ Numerics.fz_n = 1 then Numerics.fz_j61 l l l l l l l l l l l l l l l l l l l l l l l l l l l l l l l l l l l l l l l l l l l l l l l l l l l l l l l l l l l l l else 0; have x := l + j * 16384; if n - x ≤ 4096 then zcy_g6 x 0 n else Numerics.tm_join4 (zcy_g6 x 0 n) (zcy_g6 x 1 n) (zcy_g6 x 2 n) (zcy_g6 x 3 n)
  --> zcy_g8 : ℕ → ℕ → ℕ → ℕ
  --> zcy_g8_eq : ∀ (l j n : ℕ), zcy_g8 l j n = have fz1212 := if Numerics.fz_o = 1212 ∧ Numerics.fz_n = 1212 ∧ Numerics.fz_n = 1 then Numerics.fz_j61 l l l l l l l l l l l l l l l l l l l l l l l l l l l l l l l l l l l l l l l l l l l l l l l l l l l l l l l l l l l l l else 0; have x := l + j * 65536; if n - x ≤ 16384 then zcy_g7 x 0 n else Numerics.tm_join4 (zcy_g7 x 0 n) (zcy_g7 x 1 n) (zcy_g7 x 2 n) (zcy_g7 x 3 n)
  --> zcy_G : ℕ → ℕ;  zcy_Kt : ℕ → ℕ → ℕ → ℕ;  zcy_Ko : ℕ → ℕ
  --> zcy_Ko_eq : ∀ (x : ℕ), zcy_Ko x = zcy_Kt x (zcy_Kt x (zcy_Kt x (zcy_Kt x (zcy_Kt x (zcy_Kt x 0 536870912) 16777216) 524288) 16384) 512) 16
  --> zcy_J : ℕ → ℕ
  --> zcy_J_eq : ∀ (i : ℕ), zcy_J i = have o := zcy_Ko (i / 2); have w := zcy_Q o / 4294967296; have p := i / 2 - Numerics.eg_sk.zcy_K zcy_G o; if i % 2 = 0 then p + o * 4 + Numerics.eg_sk.zcy_C zcy_M (Numerics.eg_sk.zcy_A zcy_runs zcy_Q o) * 268435456 else Numerics.rd_sz (Numerics.en_A w) + Numerics.rd_sz (Numerics.en_B w) * 32 + w * 1024
  --> zcy_ker zcy_pair : ℕ → ℕ → ℕ → ℕ → ℕ → ℕ;  zcy_touch : ℕ → ℕ → ℕ;  zcy_St : ℕ → ℕ → ℕ → ℕ
  --> zcy_So : ℕ → ℕ
  --> zcy_So_eq : ∀ (x : ℕ), zcy_So x = zcy_St x (zcy_St x (zcy_St x (zcy_St x (zcy_St x (zcy_St x 0 536870912) 16777216) 524288) 16384) 512) 16
  --> zcy_U : ℕ → ℕ
  --> zcy_U_eq : ∀ (s : ℕ), zcy_U s = have o := zcy_So s; have w := zcy_Q o / 4294967296; Numerics.tm_task (zcy_G o) (s - Numerics.eg_sk.zcy_S zcy_G o) (Numerics.eg_sk.zcy_C zcy_M (Numerics.eg_sk.zcy_A zcy_runs zcy_Q o)) (Numerics.rd_sz (Numerics.en_A w) + Numerics.rd_sz (Numerics.en_B w) * 32)
  --> zcy_mask : ℕ → ℕ → ℕ → ℕ
  --> zcy_mask_eq : ∀ (s a b : ℕ), zcy_mask s a b = Numerics.en_mask 2 (zcy_Q (zcy_So s) / 4294967296) a b % 4
  --> zcy_V : ℕ → ℕ;  zcy_cell : ℕ → ℕ → ℕ → ℕ → ℕ
  --> zcy_cell_eq : ∀ (y a b t : ℕ), zcy_cell y a b t = have v := zcy_V (y + 16); have u := zcy_V (y + a); ((if t < 72057594037927936 then t else zcy_V (y + (a * 16 + b + 33))) + (v + (144115188075855872 - u - zcy_V (y + (b + 17))))) % 72057594037927936
  --> zcy_long : ℕ → ℕ → ℕ → ℕ → ℕ
  --> zcy_long_eq : ∀ (x n a b : ℕ), zcy_long x n a b = ∑ i ∈ Finset.range n, zcy_cell (x + i * 297) a b 72057594037927936
  --> zcy_value : ℕ → ℕ → ℕ → ℕ → ℕ → ℕ → ℕ → ℕ
  --> zcy_value_eq : ∀ (o l h p w a b : ℕ), zcy_value o l h p w a b = have x := (Numerics.eg_sk.zcy_S zcy_G o + if p = 0 then 0 else Numerics.tm_pass h p * Numerics.tm_chunks h * 9) * 33; if Numerics.tm_cnt h ≤ 255 then zcy_cell x a b (if Numerics.tm_np h ≤ 1 then zcy_ker l (Numerics.tm_cnt h) (Numerics.tm_low h 0) a b % 72057594037927936 else 72057594037927936) else zcy_long x (Numerics.tm_chunks h) a b
  --> zcy_wide : ℕ → ℕ → ℕ → ℕ → ℕ → ℕ → ℕ → ℕ
  --> zcy_wide_eq : ∀ (o l h p w a b : ℕ), zcy_wide o l h p w a b = have t := Numerics.tm_align (zcy_value o l h p w a b) h p; have e := Numerics.tm_cnt h * 2 * 100663296; have s := 9007199254740992 + (t + e); have c := if p = 0 then 0 else if 2 * e ≤ s % 18014398509481984 then s / 18014398509481984 else (134217728 + Numerics.tm_align (zcy_value o l h (p - 1) w a b) h (p - 1)) / 268435456; (134217728 + t) / 268435456 + 201326592 * c
  --> zcy_D : ℕ → ℕ;  zcy_fro : ℕ → ℕ → ℕ
  --> zcy_fro_eq : ∀ (k n : ℕ), zcy_fro k n = have x := k * 128 + 128; have sq := fun w => w % 268435456 * (w % 268435456) + w / 4294967296 * (w / 4294967296) + 36028797018963968 - (w % 268435456 + w / 4294967296) % 8589934592 * 268435456; if n = 0 then 0 else Numerics.tm_root (∑ i ∈ Finset.range (n * 128), sq (zcy_D (x + i)))
  --> zcy_zeros : ℕ → ℕ → ℕ
  --> zcy_zeros_eq : ∀ (k n : ℕ), zcy_zeros k n = min n (if zcy_fro k (min n 2) ≠ 0 then 1 else if zcy_fro k (min n 3) ≠ 0 then 2 else 3)
  --> zcy_norms : ℕ → ℕ
  --> zcy_norms_eq : ∀ (o : ℕ), zcy_norms o = have h := zcy_G o; have k := Numerics.eg_sk.zcy_K zcy_G o; have n := Numerics.tm_np h; have f := zcy_fro k (min n 1); have z := if f = 0 then zcy_zeros k n else 0; Numerics.tm_norms (Numerics.tm_last h (n - z)) o (if z = 0 then f else zcy_fro (k + z) (min (n - z) 1)) (zcy_fro (k + z + 1) (n - z - 1))
  --> zcy_N : ℕ → ℕ
  --> zcy_N_eq : ∀ (o : ℕ), zcy_N o = have t := zcy_T (o / 4); have f := Numerics.tm_quarter t (o % 4); if f % 2 = 0 then Numerics.tm_dec f * 281474976710656 else zcy_norms (Numerics.eg_sk.zcy_P zcy_T (o / 4) + Numerics.tm_rank t (o % 4))
  --> zcy_H : ℕ → ℕ
  --> zcy_H_eq : ∀ (o : ℕ), zcy_H o = have n := zcy_N o; if Numerics.tm_ptr n = 0 then Numerics.tm_norm n else Numerics.tm_last (zcy_G (Numerics.tm_ptr n - 1)) (Numerics.tm_has n)
  --> zcy_B : ℕ → ℕ
  --> zcy_B_eq : ∀ (o : ℕ), zcy_B o = have n := zcy_N o; Numerics.eg_sk.zcy_K zcy_G (Numerics.tm_ptr n) - Numerics.tm_has n
  --> zcy_ok : ℕ
  --> zcy_ok_eq : zcy_ok = if zcy_n < 67108864 ∧ zcy_a < 16777216 ∧ Numerics.eg_sk.zcy_K zcy_G zcy_a < 8388608 ∧ zcy_m < 1073741824 then 1 else 0
  --> zcc_n : ℕ;  zcc_n_eq : zcc_n = 1 * zs;  zcc_holes : ℕ;  zcc_holes_eq : zcc_holes = 1
  --> zcc_clip : ℕ → ℕ
  --> zcc_clip_eq : ∀ (z : ℕ), zcc_clip z = have n := Numerics.tm_len z; have x := Numerics.tm_x z + n + 3; have y := Numerics.tm_y z + n + 3; have a := 0; have b := Numerics.egR_Z (y / 4); have m := n - max (Numerics.tm_back (Numerics.tm_lane a (x / 2)) x) (Numerics.tm_back (Numerics.tm_lane b (y / 2)) y); if m = 0 then 0 else z % 16 + m * 16 + z / 2048 * 2048
  --> zcc_cut : ℕ → ℕ;  zcc_cut_eq : ∀ (w : ℕ), zcc_cut w = Numerics.dc_cut 30 (1 + 2) w
  --> zcc_keep : ℕ → ℕ → ℕ;  zcc_keep_eq : ∀ (w thr : ℕ), zcc_keep w thr = Numerics.dc_keep 30 thr
  --> zcc_runs : ℕ → ℕ
  --> zcc_runs_eq : ∀ (w : ℕ), zcc_runs w = if Numerics.en_on 3 0 w = 1 then 1 * Numerics.en_cnt (Numerics.en_wlist 2 w) else 0
  --> zcc_scan : ℕ → ℕ → ℕ → ℕ → ℕ → ℕ;  zcc_sweep : ℕ → ℕ → ℕ
  --> zcc_sweep_eq : ∀ (w n : ℕ), zcc_sweep w n = have u := Numerics.en_ptr (Numerics.en_wlist 2 w); have v := Numerics.en_base 0 zs 0 (Numerics.rd_K + 5) w; have thr := zcc_cut w % 65536; have one := fun z => if z % 16 < 2 then 0 else zcc_scan z thr 0 0 (Numerics.tm_len z); Numerics.tm_first (∑ r ∈ Finset.range n, one (zcc_clip (Numerics.en_mul 0 zs r u v))) thr n
  --> zcc_first : ℕ → ℕ
  --> zcc_first_eq : ∀ (o : ℕ), zcc_first o = have w := Numerics.en_co zb zs o; have n := zcc_runs w; if n = 0 then 0 else zcc_sweep w n
  --> zcc_T : ℕ → ℕ
  --> zcc_T_eq : ∀ (i : ℕ), zcc_T i = zcc_first (min (4 * i + 0) (zcc_n - 1)) % 65536 * 1 + zcc_first (min (4 * i + 1) (zcc_n - 1)) % 65536 * 65536 + zcc_first (min (4 * i + 2) (zcc_n - 1)) % 65536 * 4294967296 + zcc_first (min (4 * i + 3) (zcc_n - 1)) % 65536 * 281474976710656
  --> zcc_Pt : ℕ → ℕ → ℕ → ℕ;  zcc_Po : ℕ → ℕ
  --> zcc_Po_eq : ∀ (x : ℕ), zcc_Po x = zcc_Pt x (zcc_Pt x (zcc_Pt x (zcc_Pt x (zcc_Pt x (zcc_Pt x 0 536870912) 16777216) 524288) 16384) 512) 16
  --> zcc_a : ℕ;  zcc_a_eq : zcc_a = Numerics.eg_sk.zcc_P zcc_T ((zcc_n + 3) / 4);  zcc_Q : ℕ → ℕ
  --> zcc_Q_eq : ∀ (x : ℕ), zcc_Q x = have i := zcc_Po x; have k := Numerics.tm_nth (zcc_T i) (x - Numerics.eg_sk.zcc_P zcc_T i); have o := min (4 * i + k) (zcc_n - 1); have w := Numerics.en_co zb zs o; zcc_cut w % 65536 + Numerics.tm_quarter (zcc_T i) k * 65536 + w * 4294967296
  --> zcc_At : ℕ → ℕ → ℕ → ℕ;  zcc_Ao : ℕ → ℕ
  --> zcc_Ao_eq : ∀ (x : ℕ), zcc_Ao x = zcc_At x (zcc_At x (zcc_At x (zcc_At x (zcc_At x (zcc_At x 0 536870912) 16777216) 524288) 16384) 512) 16
  --> zcc_m : ℕ;  zcc_m_eq : zcc_m = Numerics.eg_sk.zcc_A zcc_runs zcc_Q zcc_a;  zcc_O : ℕ → ℕ
  --> zcc_O_eq : ∀ (i : ℕ), zcc_O i = zcc_Ao (16 * i);  zcc_An : ℕ → ℕ
  --> zcc_An_eq : ∀ (x : ℕ), zcc_An x = have m := zcc_At x (zcc_O (x / 16)) 16; if x < Numerics.eg_sk.zcc_A zcc_runs zcc_Q (m + 1) then m else zcc_Ao x
  --> zcc_run : ℕ → ℕ → ℕ
  --> zcc_run_eq : ∀ (w r : ℕ), zcc_run w r = have u := Numerics.en_ptr (Numerics.en_wlist 2 w); have v := Numerics.en_base 0 zs 0 (Numerics.rd_K + 5) w; zcc_clip (Numerics.en_mul 0 zs r u v)
  --> zcc_M : ℕ → ℕ
  --> zcc_M_eq : ∀ (m : ℕ), zcc_M m = have o := zcc_An m; have q := zcc_Q o; have z := zcc_run (q / 4294967296) (m - Numerics.eg_sk.zcc_A zcc_runs zcc_Q o); if z % 16 < 2 then 0 else zcc_scan z (q % 65536) (Numerics.tm_group z) 0 (Numerics.tm_len z)
  --> zcc_Ct : ℕ → ℕ → ℕ → ℕ;  zcc_Co : ℕ → ℕ
  --> zcc_Co_eq : ∀ (x : ℕ), zcc_Co x = zcc_Ct x (zcc_Ct x (zcc_Ct x (zcc_Ct x (zcc_Ct x (zcc_Ct x 0 536870912) 16777216) 524288) 16384) 512) 16
  --> zcc_I : ℕ → ℕ;  zcc_I_eq : ∀ (i : ℕ), zcc_I i = zcc_Co (16 * i);  zcc_Cn : ℕ → ℕ
  --> zcc_Cn_eq : ∀ (x : ℕ), zcc_Cn x = have m := zcc_Ct x (zcc_I (x / 16)) 16; if x < Numerics.eg_sk.zcc_C zcc_M (m + 1) then m else zcc_Co x
  --> zcc_pick : ℕ → ℕ → ℕ → ℕ → ℕ → ℕ
  --> zcc_pick_eq : ∀ (z thr k n r : ℕ), zcc_pick z thr k n r = have u := zcc_scan z thr 1 k (min n 8); if n ≤ 8 ∨ r < Numerics.tm_pop u then Numerics.tm_sel u r else 2048 + Numerics.tm_sel (zcc_scan z thr 1 (k + 8) (n - 8)) (r - Numerics.tm_pop u)
  --> zcc_E zcc_L : ℕ → ℕ
  --> zcc_L_eq : ∀ (l : ℕ), zcc_L l = have e := zcc_E l; Numerics.tm_mdesc e (zcy_H (Numerics.tm_x e)) (Numerics.egR_H (Numerics.tm_y e)) (zcy_B (Numerics.tm_x e)) (Numerics.egR_B (Numerics.tm_y e))
  --> zcc_leaf : ℕ → ℕ
  --> zcc_leaf_eq : ∀ (e : ℕ), zcc_leaf e = Numerics.tm_leaf e (zcy_H (Numerics.tm_x e)) (zcy_N (Numerics.tm_x e)) (Numerics.egR_H (Numerics.tm_y e)) (Numerics.egR_N (Numerics.tm_y e))
  --> zcc_g0 : ℕ → ℕ → ℕ → ℕ
  --> zcc_g0_eq : ∀ (l j n : ℕ), zcc_g0 l j n = if l + j < n then zcc_leaf (zcc_E (l + j)) else 0
  --> zcc_g1 : ℕ → ℕ → ℕ → ℕ
  --> zcc_g1_eq : ∀ (l j n : ℕ), zcc_g1 l j n = have x := l + j * 4; if n - x ≤ 1 then zcc_g0 x 0 n else Numerics.tm_join4 (zcc_g0 x 0 n) (zcc_g0 x 1 n) (zcc_g0 x 2 n) (zcc_g0 x 3 n)
  --> zcc_g2 : ℕ → ℕ → ℕ → ℕ
  --> zcc_g2_eq : ∀ (l j n : ℕ), zcc_g2 l j n = have x := l + j * 16; if n - x ≤ 4 then zcc_g1 x 0 n else Numerics.tm_join4 (zcc_g1 x 0 n) (zcc_g1 x 1 n) (zcc_g1 x 2 n) (zcc_g1 x 3 n)
  --> zcc_g3 : ℕ → ℕ → ℕ → ℕ
  --> zcc_g3_eq : ∀ (l j n : ℕ), zcc_g3 l j n = have x := l + j * 64; if n - x ≤ 16 then zcc_g2 x 0 n else Numerics.tm_join4 (zcc_g2 x 0 n) (zcc_g2 x 1 n) (zcc_g2 x 2 n) (zcc_g2 x 3 n)
  --> zcc_g4 : ℕ → ℕ → ℕ → ℕ
  --> zcc_g4_eq : ∀ (l j n : ℕ), zcc_g4 l j n = have x := l + j * 256; if n - x ≤ 64 then zcc_g3 x 0 n else Numerics.tm_join4 (zcc_g3 x 0 n) (zcc_g3 x 1 n) (zcc_g3 x 2 n) (zcc_g3 x 3 n)
  --> zcc_g5 : ℕ → ℕ → ℕ → ℕ
  --> zcc_g5_eq : ∀ (l j n : ℕ), zcc_g5 l j n = have x := l + j * 1024; if n - x ≤ 256 then zcc_g4 x 0 n else Numerics.tm_join4 (zcc_g4 x 0 n) (zcc_g4 x 1 n) (zcc_g4 x 2 n) (zcc_g4 x 3 n)
  --> zcc_g6 : ℕ → ℕ → ℕ → ℕ
  --> zcc_g6_eq : ∀ (l j n : ℕ), zcc_g6 l j n = have x := l + j * 4096; if n - x ≤ 1024 then zcc_g5 x 0 n else Numerics.tm_join4 (zcc_g5 x 0 n) (zcc_g5 x 1 n) (zcc_g5 x 2 n) (zcc_g5 x 3 n)
  --> zcc_g7 : ℕ → ℕ → ℕ → ℕ
  --> zcc_g7_eq : ∀ (l j n : ℕ), zcc_g7 l j n = have x := l + j * 16384; if n - x ≤ 4096 then zcc_g6 x 0 n else Numerics.tm_join4 (zcc_g6 x 0 n) (zcc_g6 x 1 n) (zcc_g6 x 2 n) (zcc_g6 x 3 n)
  --> zcc_g8 : ℕ → ℕ → ℕ → ℕ
  --> zcc_g8_eq : ∀ (l j n : ℕ), zcc_g8 l j n = have x := l + j * 65536; if n - x ≤ 16384 then zcc_g7 x 0 n else Numerics.tm_join4 (zcc_g7 x 0 n) (zcc_g7 x 1 n) (zcc_g7 x 2 n) (zcc_g7 x 3 n)
  --> zcc_G : ℕ → ℕ;  zcc_Kt : ℕ → ℕ → ℕ → ℕ;  zcc_Ko : ℕ → ℕ
  --> zcc_Ko_eq : ∀ (x : ℕ), zcc_Ko x = zcc_Kt x (zcc_Kt x (zcc_Kt x (zcc_Kt x (zcc_Kt x (zcc_Kt x 0 536870912) 16777216) 524288) 16384) 512) 16
  --> zcc_J : ℕ → ℕ
  --> zcc_J_eq : ∀ (i : ℕ), zcc_J i = have o := zcc_Ko (i / 2); have w := zcc_Q o / 4294967296; have p := i / 2 - Numerics.eg_sk.zcc_K zcc_G o; if i % 2 = 0 then p + o * 4 + Numerics.eg_sk.zcc_C zcc_M (Numerics.eg_sk.zcc_A zcc_runs zcc_Q o) * 268435456 else Numerics.rd_sz (Numerics.en_A w) + Numerics.rd_sz (Numerics.en_B w) * 32 + w * 1024
  --> zcc_ker zcc_pair : ℕ → ℕ → ℕ → ℕ → ℕ → ℕ;  zcc_St : ℕ → ℕ → ℕ → ℕ;  zcc_So : ℕ → ℕ
  --> zcc_So_eq : ∀ (x : ℕ), zcc_So x = zcc_St x (zcc_St x (zcc_St x (zcc_St x (zcc_St x (zcc_St x 0 536870912) 16777216) 524288) 16384) 512) 16
  --> zcc_U : ℕ → ℕ
  --> zcc_U_eq : ∀ (s : ℕ), zcc_U s = have o := zcc_So s; have w := zcc_Q o / 4294967296; Numerics.tm_task (zcc_G o) (s - Numerics.eg_sk.zcc_S zcc_G o) (Numerics.eg_sk.zcc_C zcc_M (Numerics.eg_sk.zcc_A zcc_runs zcc_Q o)) (Numerics.rd_sz (Numerics.en_A w) + Numerics.rd_sz (Numerics.en_B w) * 32)
  --> zcc_mask : ℕ → ℕ → ℕ → ℕ
  --> zcc_mask_eq : ∀ (s a b : ℕ), zcc_mask s a b = Numerics.en_mask 3 (zcc_Q (zcc_So s) / 4294967296) a b % 4
  --> zcc_V : ℕ → ℕ
  --> zcc_V_eq : ∀ (i : ℕ), zcc_V i = have u := zcc_U (i / 33); have x := u % 16 * 33 + i % 33; have a := if x < 33 then min x 16 else (x - 33) / 16; have b := if x ≤ 16 then 16 else (x - 17) % 16; if a % 16 < u / 4194304 % 32 ∧ b % 16 < u / 134217728 % 32 ∧ x < 289 ∧ (zcc_holes = 0 ∨ x < 33 ∨ 2 ≤ zcc_mask (i / 33) a b) then zcc_ker (u / 4294967296) (u / 16 % 256) (u / 4096 % 1024) a b % 72057594037927936 else 0
  --> zcc_cell : ℕ → ℕ → ℕ → ℕ → ℕ
  --> zcc_cell_eq : ∀ (y a b t : ℕ), zcc_cell y a b t = have v := zcc_V (y + 16); have u := zcc_V (y + a); ((if t < 72057594037927936 then t else zcc_V (y + (a * 16 + b + 33))) + (v + (144115188075855872 - u - zcc_V (y + (b + 17))))) % 72057594037927936
  --> zcc_long : ℕ → ℕ → ℕ → ℕ → ℕ
  --> zcc_long_eq : ∀ (x n a b : ℕ), zcc_long x n a b = ∑ i ∈ Finset.range n, zcc_cell (x + i * 297) a b 72057594037927936
  --> zcc_value : ℕ → ℕ → ℕ → ℕ → ℕ → ℕ → ℕ → ℕ
  --> zcc_value_eq : ∀ (o l h p w a b : ℕ), zcc_value o l h p w a b = have x := (Numerics.eg_sk.zcc_S zcc_G o + if p = 0 then 0 else Numerics.tm_pass h p * Numerics.tm_chunks h * 9) * 33; if Numerics.tm_cnt h ≤ 255 then zcc_cell x a b (if Numerics.tm_np h ≤ 1 then zcc_ker l (Numerics.tm_cnt h) (Numerics.tm_low h 0) a b % 72057594037927936 else 72057594037927936) else zcc_long x (Numerics.tm_chunks h) a b
  --> zcc_wide : ℕ → ℕ → ℕ → ℕ → ℕ → ℕ → ℕ → ℕ
  --> zcc_wide_eq : ∀ (o l h p w a b : ℕ), zcc_wide o l h p w a b = have t := Numerics.tm_align (zcc_value o l h p w a b) h p; have e := Numerics.tm_cnt h * 2 * 100663296; have s := 9007199254740992 + (t + e); have c := if p = 0 then 0 else if 2 * e ≤ s % 18014398509481984 then s / 18014398509481984 else (134217728 + Numerics.tm_align (zcc_value o l h (p - 1) w a b) h (p - 1)) / 268435456; (134217728 + t) / 268435456 + 201326592 * c
  --> zcc_D : ℕ → ℕ;  zcc_fro : ℕ → ℕ → ℕ
  --> zcc_fro_eq : ∀ (k n : ℕ), zcc_fro k n = have x := k * 128 + 128; have sq := fun w => w % 268435456 * (w % 268435456) + w / 4294967296 * (w / 4294967296) + 36028797018963968 - (w % 268435456 + w / 4294967296) % 8589934592 * 268435456; if n = 0 then 0 else Numerics.tm_root (∑ i ∈ Finset.range (n * 128), sq (zcc_D (x + i)))
  --> zcc_zeros : ℕ → ℕ → ℕ
  --> zcc_zeros_eq : ∀ (k n : ℕ), zcc_zeros k n = min n (if zcc_fro k (min n 2) ≠ 0 then 1 else if zcc_fro k (min n 3) ≠ 0 then 2 else 3)
  --> zcc_norms : ℕ → ℕ
  --> zcc_norms_eq : ∀ (o : ℕ), zcc_norms o = have h := zcc_G o; have k := Numerics.eg_sk.zcc_K zcc_G o; have n := Numerics.tm_np h; have f := zcc_fro k (min n 1); have z := if f = 0 then zcc_zeros k n else 0; Numerics.tm_norms (Numerics.tm_last h (n - z)) o (if z = 0 then f else zcc_fro (k + z) (min (n - z) 1)) (zcc_fro (k + z + 1) (n - z - 1))
  --> zcc_N : ℕ → ℕ
  --> zcc_N_eq : ∀ (o : ℕ), zcc_N o = have t := zcc_T (o / 4); have f := Numerics.tm_quarter t (o % 4); if f % 2 = 0 then Numerics.tm_dec f * 281474976710656 else zcc_norms (Numerics.eg_sk.zcc_P zcc_T (o / 4) + Numerics.tm_rank t (o % 4))
  --> zcc_H : ℕ → ℕ
  --> zcc_H_eq : ∀ (o : ℕ), zcc_H o = have n := zcc_N o; if Numerics.tm_ptr n = 0 then Numerics.tm_norm n else Numerics.tm_last (zcc_G (Numerics.tm_ptr n - 1)) (Numerics.tm_has n)
  --> zcc_B : ℕ → ℕ
  --> zcc_B_eq : ∀ (o : ℕ), zcc_B o = have n := zcc_N o; Numerics.eg_sk.zcc_K zcc_G (Numerics.tm_ptr n) - Numerics.tm_has n
  --> zcc_ok : ℕ
  --> zcc_ok_eq : zcc_ok = if zcc_n < 67108864 ∧ zcc_a < 16777216 ∧ Numerics.eg_sk.zcc_K zcc_G zcc_a < 8388608 ∧ zcc_m < 1073741824 then 1 else 0
  --> zcv_n : ℕ;  zcv_n_eq : zcv_n = Numerics.rd_K * zs;  zcv_holes : ℕ;  zcv_holes_eq : zcv_holes = 0
  --> zcv_clip zcv_cut : ℕ → ℕ;  zcv_cut_eq : ∀ (w : ℕ), zcv_cut w = Numerics.dc_cut 31 (1 + 2) w
  --> zcv_keep : ℕ → ℕ → ℕ;  zcv_keep_eq : ∀ (w thr : ℕ), zcv_keep w thr = Numerics.dc_keep 31 thr
  --> zcv_runs : ℕ → ℕ
  --> zcv_runs_eq : ∀ (w : ℕ), zcv_runs w = if Numerics.en_on 0 (4 * 3) w = 1 then 1 * Numerics.en_cnt (Numerics.en_wlist 1 w) else 0
  --> zcv_scan : ℕ → ℕ → ℕ → ℕ → ℕ → ℕ;  zcv_sweep : ℕ → ℕ → ℕ
  --> zcv_sweep_eq : ∀ (w n : ℕ), zcv_sweep w n = have u := Numerics.en_ptr (Numerics.en_wlist 1 w); have v := Numerics.en_base 0 zs 0 (Numerics.en_s w) w; have thr := zcv_cut w % 65536; have one := fun z => if z % 16 < 2 then 0 else zcv_scan z thr 0 0 (Numerics.tm_len z); Numerics.tm_first (∑ r ∈ Finset.range n, one (zcv_clip (Numerics.en_mul 0 zs r u v))) thr n
  --> zcv_first : ℕ → ℕ
  --> zcv_first_eq : ∀ (o : ℕ), zcv_first o = have w := Numerics.en_co zb zs o; have n := zcv_runs w; if n = 0 then 0 else zcv_sweep w n
  --> zcv_T : ℕ → ℕ
  --> zcv_T_eq : ∀ (i : ℕ), zcv_T i = zcv_first (min (4 * i + 0) (zcv_n - 1)) % 65536 * 1 + zcv_first (min (4 * i + 1) (zcv_n - 1)) % 65536 * 65536 + zcv_first (min (4 * i + 2) (zcv_n - 1)) % 65536 * 4294967296 + zcv_first (min (4 * i + 3) (zcv_n - 1)) % 65536 * 281474976710656
  --> zcv_Pt : ℕ → ℕ → ℕ → ℕ;  zcv_Po : ℕ → ℕ
  --> zcv_Po_eq : ∀ (x : ℕ), zcv_Po x = zcv_Pt x (zcv_Pt x (zcv_Pt x (zcv_Pt x (zcv_Pt x (zcv_Pt x 0 536870912) 16777216) 524288) 16384) 512) 16
  --> zcv_a : ℕ;  zcv_a_eq : zcv_a = Numerics.eg_sk.zcv_P zcv_T ((zcv_n + 3) / 4);  zcv_Q : ℕ → ℕ
  --> zcv_Q_eq : ∀ (x : ℕ), zcv_Q x = have i := zcv_Po x; have k := Numerics.tm_nth (zcv_T i) (x - Numerics.eg_sk.zcv_P zcv_T i); have o := min (4 * i + k) (zcv_n - 1); have w := Numerics.en_co zb zs o; zcv_cut w % 65536 + Numerics.tm_quarter (zcv_T i) k * 65536 + w * 4294967296
  --> zcv_At : ℕ → ℕ → ℕ → ℕ;  zcv_Ao : ℕ → ℕ
  --> zcv_Ao_eq : ∀ (x : ℕ), zcv_Ao x = zcv_At x (zcv_At x (zcv_At x (zcv_At x (zcv_At x (zcv_At x 0 536870912) 16777216) 524288) 16384) 512) 16
  --> zcv_m : ℕ;  zcv_m_eq : zcv_m = Numerics.eg_sk.zcv_A zcv_runs zcv_Q zcv_a;  zcv_O : ℕ → ℕ
  --> zcv_O_eq : ∀ (i : ℕ), zcv_O i = zcv_Ao (16 * i);  zcv_An : ℕ → ℕ
  --> zcv_An_eq : ∀ (x : ℕ), zcv_An x = have m := zcv_At x (zcv_O (x / 16)) 16; if x < Numerics.eg_sk.zcv_A zcv_runs zcv_Q (m + 1) then m else zcv_Ao x
  --> zcv_run : ℕ → ℕ → ℕ
  --> zcv_run_eq : ∀ (w r : ℕ), zcv_run w r = have u := Numerics.en_ptr (Numerics.en_wlist 1 w); have v := Numerics.en_base 0 zs 0 (Numerics.en_s w) w; zcv_clip (Numerics.en_mul 0 zs r u v)
  --> zcv_M : ℕ → ℕ
  --> zcv_M_eq : ∀ (m : ℕ), zcv_M m = have o := zcv_An m; have q := zcv_Q o; have z := zcv_run (q / 4294967296) (m - Numerics.eg_sk.zcv_A zcv_runs zcv_Q o); if z % 16 < 2 then 0 else zcv_scan z (q % 65536) (Numerics.tm_group z) 0 (Numerics.tm_len z)
  --> zcv_Ct : ℕ → ℕ → ℕ → ℕ;  zcv_Co : ℕ → ℕ
  --> zcv_Co_eq : ∀ (x : ℕ), zcv_Co x = zcv_Ct x (zcv_Ct x (zcv_Ct x (zcv_Ct x (zcv_Ct x (zcv_Ct x 0 536870912) 16777216) 524288) 16384) 512) 16
  --> zcv_I : ℕ → ℕ;  zcv_I_eq : ∀ (i : ℕ), zcv_I i = zcv_Co (16 * i);  zcv_Cn : ℕ → ℕ
  --> zcv_Cn_eq : ∀ (x : ℕ), zcv_Cn x = have m := zcv_Ct x (zcv_I (x / 16)) 16; if x < Numerics.eg_sk.zcv_C zcv_M (m + 1) then m else zcv_Co x
  --> zcv_pick : ℕ → ℕ → ℕ → ℕ → ℕ → ℕ
  --> zcv_pick_eq : ∀ (z thr k n r : ℕ), zcv_pick z thr k n r = have u := zcv_scan z thr 1 k (min n 8); if n ≤ 8 ∨ r < Numerics.tm_pop u then Numerics.tm_sel u r else 2048 + Numerics.tm_sel (zcv_scan z thr 1 (k + 8) (n - 8)) (r - Numerics.tm_pop u)
  --> zcv_E zcv_L : ℕ → ℕ
  --> zcv_L_eq : ∀ (l : ℕ), zcv_L l = have e := zcv_E l; Numerics.tm_mdesc e (zcc_H (Numerics.tm_x e)) (Numerics.egVm_H (Numerics.tm_y e)) (zcc_B (Numerics.tm_x e)) (Numerics.egVm_B (Numerics.tm_y e))
  --> zcv_leaf : ℕ → ℕ
  --> zcv_leaf_eq : ∀ (e : ℕ), zcv_leaf e = Numerics.tm_leaf e (zcc_H (Numerics.tm_x e)) (zcc_N (Numerics.tm_x e)) (Numerics.egVm_H (Numerics.tm_y e)) (Numerics.egVm_N (Numerics.tm_y e))
  --> zcv_g0 : ℕ → ℕ → ℕ → ℕ
  --> zcv_g0_eq : ∀ (l j n : ℕ), zcv_g0 l j n = if l + j < n then zcv_leaf (zcv_E (l + j)) else 0
  --> zcv_g1 : ℕ → ℕ → ℕ → ℕ
  --> zcv_g1_eq : ∀ (l j n : ℕ), zcv_g1 l j n = have fz1281 := if Numerics.fz_o = 1281 ∧ Numerics.fz_n = 1281 ∧ Numerics.fz_n = 1 then Numerics.fz_j61 l l l l l l l l l l l l l l l l l l l l l l l l l l l l l l l l l l l l l l l l l l l l l l l l l l l l l l l l l l l l l else 0; have x := l + j * 4; if n - x ≤ 1 then zcv_g0 x 0 n else Numerics.tm_join4 (zcv_g0 x 0 n) (zcv_g0 x 1 n) (zcv_g0 x 2 n) (zcv_g0 x 3 n)
  --> zcv_g2 : ℕ → ℕ → ℕ → ℕ
  --> zcv_g2_eq : ∀ (l j n : ℕ), zcv_g2 l j n = have fz1280 := if Numerics.fz_o = 1280 ∧ Numerics.fz_n = 1280 ∧ Numerics.fz_n = 1 then Numerics.fz_j61 l l l l l l l l l l l l l l l l l l l l l l l l l l l l l l l l l l l l l l l l l l l l l l l l l l l l l l l l l l l l l else 0; have x := l + j * 16; if n - x ≤ 4 then zcv_g1 x 0 n else Numerics.tm_join4 (zcv_g1 x 0 n) (zcv_g1 x 1 n) (zcv_g1 x 2 n) (zcv_g1 x 3 n)
  --> zcv_g3 : ℕ → ℕ → ℕ → ℕ
  --> zcv_g3_eq : ∀ (l j n : ℕ), zcv_g3 l j n = have fz1279 := if Numerics.fz_o = 1279 ∧ Numerics.fz_n = 1279 ∧ Numerics.fz_n = 1 then Numerics.fz_j61 l l l l l l l l l l l l l l l l l l l l l l l l l l l l l l l l l l l l l l l l l l l l l l l l l l l l l l l l l l l l l else 0; have x := l + j * 64; if n - x ≤ 16 then zcv_g2 x 0 n else Numerics.tm_join4 (zcv_g2 x 0 n) (zcv_g2 x 1 n) (zcv_g2 x 2 n) (zcv_g2 x 3 n)
  --> zcv_g4 : ℕ → ℕ → ℕ → ℕ
  --> zcv_g4_eq : ∀ (l j n : ℕ), zcv_g4 l j n = have fz1278 := if Numerics.fz_o = 1278 ∧ Numerics.fz_n = 1278 ∧ Numerics.fz_n = 1 then Numerics.fz_j61 l l l l l l l l l l l l l l l l l l l l l l l l l l l l l l l l l l l l l l l l l l l l l l l l l l l l l l l l l l l l l else 0; have x := l + j * 256; if n - x ≤ 64 then zcv_g3 x 0 n else Numerics.tm_join4 (zcv_g3 x 0 n) (zcv_g3 x 1 n) (zcv_g3 x 2 n) (zcv_g3 x 3 n)
  --> zcv_g5 : ℕ → ℕ → ℕ → ℕ
  --> zcv_g5_eq : ∀ (l j n : ℕ), zcv_g5 l j n = have fz1277 := if Numerics.fz_o = 1277 ∧ Numerics.fz_n = 1277 ∧ Numerics.fz_n = 1 then Numerics.fz_j61 l l l l l l l l l l l l l l l l l l l l l l l l l l l l l l l l l l l l l l l l l l l l l l l l l l l l l l l l l l l l l else 0; have x := l + j * 1024; if n - x ≤ 256 then zcv_g4 x 0 n else Numerics.tm_join4 (zcv_g4 x 0 n) (zcv_g4 x 1 n) (zcv_g4 x 2 n) (zcv_g4 x 3 n)
  --> zcv_g6 : ℕ → ℕ → ℕ → ℕ
  --> zcv_g6_eq : ∀ (l j n : ℕ), zcv_g6 l j n = have fz1276 := if Numerics.fz_o = 1276 ∧ Numerics.fz_n = 1276 ∧ Numerics.fz_n = 1 then Numerics.fz_j61 l l l l l l l l l l l l l l l l l l l l l l l l l l l l l l l l l l l l l l l l l l l l l l l l l l l l l l l l l l l l l else 0; have x := l + j * 4096; if n - x ≤ 1024 then zcv_g5 x 0 n else Numerics.tm_join4 (zcv_g5 x 0 n) (zcv_g5 x 1 n) (zcv_g5 x 2 n) (zcv_g5 x 3 n)
  --> zcv_g7 : ℕ → ℕ → ℕ → ℕ
  --> zcv_g7_eq : ∀ (l j n : ℕ), zcv_g7 l j n = have fz1275 := if Numerics.fz_o = 1275 ∧ Numerics.fz_n = 1275 ∧ Numerics.fz_n = 1 then Numerics.fz_j61 l l l l l l l l l l l l l l l l l l l l l l l l l l l l l l l l l l l l l l l l l l l l l l l l l l l l l l l l l l l l l else 0; have x := l + j * 16384; if n - x ≤ 4096 then zcv_g6 x 0 n else Numerics.tm_join4 (zcv_g6 x 0 n) (zcv_g6 x 1 n) (zcv_g6 x 2 n) (zcv_g6 x 3 n)
  --> zcv_g8 : ℕ → ℕ → ℕ → ℕ
  --> zcv_g8_eq : ∀ (l j n : ℕ), zcv_g8 l j n = have fz1274 := if Numerics.fz_o = 1274 ∧ Numerics.fz_n = 1274 ∧ Numerics.fz_n = 1 then Numerics.fz_j61 l l l l l l l l l l l l l l l l l l l l l l l l l l l l l l l l l l l l l l l l l l l l l l l l l l l l l l l l l l l l l else 0; have x := l + j * 65536; if n - x ≤ 16384 then zcv_g7 x 0 n else Numerics.tm_join4 (zcv_g7 x 0 n) (zcv_g7 x 1 n) (zcv_g7 x 2 n) (zcv_g7 x 3 n)
  --> zcv_G : ℕ → ℕ;  zcv_Kt : ℕ → ℕ → ℕ → ℕ;  zcv_Ko : ℕ → ℕ
  --> zcv_Ko_eq : ∀ (x : ℕ), zcv_Ko x = zcv_Kt x (zcv_Kt x (zcv_Kt x (zcv_Kt x (zcv_Kt x (zcv_Kt x 0 536870912) 16777216) 524288) 16384) 512) 16
  --> zcv_J : ℕ → ℕ
  --> zcv_J_eq : ∀ (i : ℕ), zcv_J i = have o := zcv_Ko (i / 2); have w := zcv_Q o / 4294967296; have p := i / 2 - Numerics.eg_sk.zcv_K zcv_G o; if i % 2 = 0 then p + o * 4 + Numerics.eg_sk.zcv_C zcv_M (Numerics.eg_sk.zcv_A zcv_runs zcv_Q o) * 268435456 else Numerics.rd_sz (Numerics.en_A w) + Numerics.rd_sz (Numerics.en_B w) * 32 + w * 1024
  --> zcv_ker zcv_pair : ℕ → ℕ → ℕ → ℕ → ℕ → ℕ;  zcv_St : ℕ → ℕ → ℕ → ℕ;  zcv_So : ℕ → ℕ
  --> zcv_So_eq : ∀ (x : ℕ), zcv_So x = zcv_St x (zcv_St x (zcv_St x (zcv_St x (zcv_St x (zcv_St x 0 536870912) 16777216) 524288) 16384) 512) 16
  --> zcv_U : ℕ → ℕ
  --> zcv_U_eq : ∀ (s : ℕ), zcv_U s = have o := zcv_So s; have w := zcv_Q o / 4294967296; Numerics.tm_task (zcv_G o) (s - Numerics.eg_sk.zcv_S zcv_G o) (Numerics.eg_sk.zcv_C zcv_M (Numerics.eg_sk.zcv_A zcv_runs zcv_Q o)) (Numerics.rd_sz (Numerics.en_A w) + Numerics.rd_sz (Numerics.en_B w) * 32)
  --> zcv_mask : ℕ → ℕ → ℕ → ℕ
  --> zcv_mask_eq : ∀ (s a b : ℕ), zcv_mask s a b = Numerics.en_mask 0 (zcv_Q (zcv_So s) / 4294967296) a b % 4
  --> zcv_V : ℕ → ℕ
  --> zcv_V_eq : ∀ (i : ℕ), zcv_V i = have u := zcv_U (i / 33); have x := u % 16 * 33 + i % 33; have a := if x < 33 then min x 16 else (x - 33) / 16; have b := if x ≤ 16 then 16 else (x - 17) % 16; if a % 16 < u / 4194304 % 32 ∧ b % 16 < u / 134217728 % 32 ∧ x < 289 ∧ (zcv_holes = 0 ∨ x < 33 ∨ 2 ≤ zcv_mask (i / 33) a b) then zcv_ker (u / 4294967296) (u / 16 % 256) (u / 4096 % 1024) a b % 72057594037927936 else 0
  --> zcv_cell : ℕ → ℕ → ℕ → ℕ → ℕ
  --> zcv_cell_eq : ∀ (y a b t : ℕ), zcv_cell y a b t = have v := zcv_V (y + 16); have u := zcv_V (y + a); ((if t < 72057594037927936 then t else zcv_V (y + (a * 16 + b + 33))) + (v + (144115188075855872 - u - zcv_V (y + (b + 17))))) % 72057594037927936
  --> zcv_long : ℕ → ℕ → ℕ → ℕ → ℕ
  --> zcv_long_eq : ∀ (x n a b : ℕ), zcv_long x n a b = ∑ i ∈ Finset.range n, zcv_cell (x + i * 297) a b 72057594037927936
  --> zcv_value : ℕ → ℕ → ℕ → ℕ → ℕ → ℕ → ℕ → ℕ
  --> zcv_value_eq : ∀ (o l h p w a b : ℕ), zcv_value o l h p w a b = have x := (Numerics.eg_sk.zcv_S zcv_G o + if p = 0 then 0 else Numerics.tm_pass h p * Numerics.tm_chunks h * 9) * 33; if Numerics.tm_cnt h ≤ 255 then zcv_cell x a b (if Numerics.tm_np h ≤ 1 then zcv_ker l (Numerics.tm_cnt h) (Numerics.tm_low h 0) a b % 72057594037927936 else 72057594037927936) else zcv_long x (Numerics.tm_chunks h) a b
  --> zcv_wide : ℕ → ℕ → ℕ → ℕ → ℕ → ℕ → ℕ → ℕ
  --> zcv_wide_eq : ∀ (o l h p w a b : ℕ), zcv_wide o l h p w a b = have t := Numerics.tm_align (zcv_value o l h p w a b) h p; have e := Numerics.tm_cnt h * 2 * 100663296; have s := 9007199254740992 + (t + e); have c := if p = 0 then 0 else if 2 * e ≤ s % 18014398509481984 then s / 18014398509481984 else (134217728 + Numerics.tm_align (zcv_value o l h (p - 1) w a b) h (p - 1)) / 268435456; (134217728 + t) / 268435456 + 201326592 * c
  --> zcv_D : ℕ → ℕ;  zcv_fro zcv_zeros : ℕ → ℕ → ℕ
  --> zcv_zeros_eq : ∀ (k n : ℕ), zcv_zeros k n = min n (if zcv_fro k (min n 2) ≠ 0 then 1 else if zcv_fro k (min n 3) ≠ 0 then 2 else 3)
  --> zcv_norms : ℕ → ℕ
  --> zcv_norms_eq : ∀ (o : ℕ), zcv_norms o = have h := zcv_G o; have k := Numerics.eg_sk.zcv_K zcv_G o; have n := Numerics.tm_np h; have f := zcv_fro k (min n 1); have z := if f = 0 then zcv_zeros k n else 0; Numerics.tm_norms (Numerics.tm_last h (n - z)) o (if z = 0 then f else zcv_fro (k + z) (min (n - z) 1)) (zcv_fro (k + z + 1) (n - z - 1))
  --> zcv_N : ℕ → ℕ
  --> zcv_N_eq : ∀ (o : ℕ), zcv_N o = have t := zcv_T (o / 4); have f := Numerics.tm_quarter t (o % 4); if f % 2 = 0 then Numerics.tm_dec f * 281474976710656 else zcv_norms (Numerics.eg_sk.zcv_P zcv_T (o / 4) + Numerics.tm_rank t (o % 4))
  --> zcv_H : ℕ → ℕ
  --> zcv_H_eq : ∀ (o : ℕ), zcv_H o = have n := zcv_N o; if Numerics.tm_ptr n = 0 then Numerics.tm_norm n else Numerics.tm_last (zcv_G (Numerics.tm_ptr n - 1)) (Numerics.tm_has n)
  --> zcv_B : ℕ → ℕ
  --> zcv_B_eq : ∀ (o : ℕ), zcv_B o = have n := zcv_N o; Numerics.eg_sk.zcv_K zcv_G (Numerics.tm_ptr n) - Numerics.tm_has n
  --> zcv_ok : ℕ
  --> zcv_ok_eq : zcv_ok = if zcv_n < 67108864 ∧ zcv_a < 16777216 ∧ Numerics.eg_sk.zcv_K zcv_G zcv_a < 8388608 ∧ zcv_m < 1073741824 then 1 else 0
  --> zcx_n : ℕ;  zcx_n_eq : zcx_n = Numerics.rd_K * zs;  zcx_cut : ℕ → ℕ
  --> zcx_cut_eq : ∀ (w : ℕ), zcx_cut w = Numerics.dc_cut 32 (1 + 2) w;  zcx_keep : ℕ → ℕ → ℕ
  --> zcx_keep_eq : ∀ (w thr : ℕ), zcx_keep w thr = Numerics.dc_keep 32 thr;  zcx_runs : ℕ → ℕ
  --> zcx_runs_eq : ∀ (w : ℕ), zcx_runs w = if Numerics.en_on 0 (4 * 3) w = 1 then Numerics.en_hn 1 (Numerics.en_s w) (Numerics.en_j w) else 0
  --> zcx_scan : ℕ → ℕ → ℕ → ℕ → ℕ → ℕ;  zcx_sweep : ℕ → ℕ → ℕ
  --> zcx_sweep_eq : ∀ (w n : ℕ), zcx_sweep w n = have u := w; have v := Numerics.en_hv w; have thr := zcx_cut w % 65536; have one := fun z => if z % 16 < 2 then 0 else zcx_scan z thr 0 0 (Numerics.tm_len z); Numerics.tm_first (∑ r ∈ Finset.range n, one (Numerics.en_had 1 2 0 zs r u v)) thr n
  --> zcx_first : ℕ → ℕ
  --> zcx_first_eq : ∀ (o : ℕ), zcx_first o = have w := Numerics.en_co zb zs o; have n := zcx_runs w; if n = 0 then 0 else zcx_sweep w n
  --> zcx_T : ℕ → ℕ
  --> zcx_T_eq : ∀ (i : ℕ), zcx_T i = zcx_first (min (4 * i + 0) (zcx_n - 1)) % 65536 * 1 + zcx_first (min (4 * i + 1) (zcx_n - 1)) % 65536 * 65536 + zcx_first (min (4 * i + 2) (zcx_n - 1)) % 65536 * 4294967296 + zcx_first (min (4 * i + 3) (zcx_n - 1)) % 65536 * 281474976710656
  --> zcx_Pt : ℕ → ℕ → ℕ → ℕ;  zcx_Po : ℕ → ℕ
  --> zcx_Po_eq : ∀ (x : ℕ), zcx_Po x = zcx_Pt x (zcx_Pt x (zcx_Pt x (zcx_Pt x (zcx_Pt x (zcx_Pt x 0 536870912) 16777216) 524288) 16384) 512) 16
  --> zcx_a : ℕ;  zcx_a_eq : zcx_a = Numerics.eg_sk.zcx_P zcx_T ((zcx_n + 3) / 4);  zcx_Q : ℕ → ℕ
  --> zcx_Q_eq : ∀ (x : ℕ), zcx_Q x = have i := zcx_Po x; have k := Numerics.tm_nth (zcx_T i) (x - Numerics.eg_sk.zcx_P zcx_T i); have o := min (4 * i + k) (zcx_n - 1); have w := Numerics.en_co zb zs o; zcx_cut w % 65536 + Numerics.tm_quarter (zcx_T i) k * 65536 + w * 4294967296
  --> zcx_At : ℕ → ℕ → ℕ → ℕ;  zcx_Ao : ℕ → ℕ
  --> zcx_Ao_eq : ∀ (x : ℕ), zcx_Ao x = zcx_At x (zcx_At x (zcx_At x (zcx_At x (zcx_At x (zcx_At x 0 536870912) 16777216) 524288) 16384) 512) 16
  --> zcx_m : ℕ;  zcx_m_eq : zcx_m = Numerics.eg_sk.zcx_A zcx_runs zcx_Q zcx_a;  zcx_O : ℕ → ℕ
  --> zcx_O_eq : ∀ (i : ℕ), zcx_O i = zcx_Ao (16 * i);  zcx_An : ℕ → ℕ
  --> zcx_An_eq : ∀ (x : ℕ), zcx_An x = have m := zcx_At x (zcx_O (x / 16)) 16; if x < Numerics.eg_sk.zcx_A zcx_runs zcx_Q (m + 1) then m else zcx_Ao x
  --> zcx_run : ℕ → ℕ → ℕ
  --> zcx_run_eq : ∀ (w r : ℕ), zcx_run w r = have u := w; have v := Numerics.en_hv w; Numerics.en_had 1 2 0 zs r u v
  --> zcx_M : ℕ → ℕ
  --> zcx_M_eq : ∀ (m : ℕ), zcx_M m = have o := zcx_An m; have q := zcx_Q o; have z := zcx_run (q / 4294967296) (m - Numerics.eg_sk.zcx_A zcx_runs zcx_Q o); if z % 16 < 2 then 0 else zcx_scan z (q % 65536) (Numerics.tm_group z) 0 (Numerics.tm_len z)
  --> zcx_Ct : ℕ → ℕ → ℕ → ℕ;  zcx_Co : ℕ → ℕ
  --> zcx_Co_eq : ∀ (x : ℕ), zcx_Co x = zcx_Ct x (zcx_Ct x (zcx_Ct x (zcx_Ct x (zcx_Ct x (zcx_Ct x 0 536870912) 16777216) 524288) 16384) 512) 16
  --> zcx_I : ℕ → ℕ;  zcx_I_eq : ∀ (i : ℕ), zcx_I i = zcx_Co (16 * i);  zcx_Cn : ℕ → ℕ
  --> zcx_Cn_eq : ∀ (x : ℕ), zcx_Cn x = have m := zcx_Ct x (zcx_I (x / 16)) 16; if x < Numerics.eg_sk.zcx_C zcx_M (m + 1) then m else zcx_Co x
  --> zcx_pick : ℕ → ℕ → ℕ → ℕ → ℕ → ℕ
  --> zcx_pick_eq : ∀ (z thr k n r : ℕ), zcx_pick z thr k n r = have u := zcx_scan z thr 1 k (min n 8); if n ≤ 8 ∨ r < Numerics.tm_pop u then Numerics.tm_sel u r else 2048 + Numerics.tm_sel (zcx_scan z thr 1 (k + 8) (n - 8)) (r - Numerics.tm_pop u)
  --> zcx_E zcx_L : ℕ → ℕ
  --> zcx_L_eq : ∀ (l : ℕ), zcx_L l = have e := zcx_E l; Numerics.tm_hdesc e (if Numerics.tm_x e < Numerics.rd_n * zs then zcu_H (Numerics.tm_x e) else zcv_H (Numerics.tm_x e - Numerics.rd_n * zs)) (Numerics.tm_hh (Numerics.en_coef (Numerics.tm_y e))) (if Numerics.tm_x e < Numerics.rd_n * zs then zcu_B (Numerics.tm_x e) else zcv_B (Numerics.tm_x e - Numerics.rd_n * zs) + 8388608) (Numerics.en_coef (Numerics.tm_y e) % 281474976710656)
  --> zcx_leaf : ℕ → ℕ
  --> zcx_leaf_eq : ∀ (e : ℕ), zcx_leaf e = Numerics.tm_leaf e (if Numerics.tm_x e < Numerics.rd_n * zs then zcu_H (Numerics.tm_x e) else zcv_H (Numerics.tm_x e - Numerics.rd_n * zs)) (if Numerics.tm_x e < Numerics.rd_n * zs then zcu_N (Numerics.tm_x e) else zcv_N (Numerics.tm_x e - Numerics.rd_n * zs)) (Numerics.tm_hh (Numerics.en_coef (Numerics.tm_y e))) (Numerics.tm_hn (Numerics.en_coef (Numerics.tm_y e)))
  --> zcx_g0 : ℕ → ℕ → ℕ → ℕ
  --> zcx_g0_eq : ∀ (l j n : ℕ), zcx_g0 l j n = if l + j < n then zcx_leaf (zcx_E (l + j)) else 0
  --> zcx_g1 : ℕ → ℕ → ℕ → ℕ
  --> zcx_g1_eq : ∀ (l j n : ℕ), zcx_g1 l j n = have fz1320 := if Numerics.fz_o = 1320 ∧ Numerics.fz_n = 1320 ∧ Numerics.fz_n = 1 then Numerics.fz_j61 l l l l l l l l l l l l l l l l l l l l l l l l l l l l l l l l l l l l l l l l l l l l l l l l l l l l l l l l l l l l l else 0; have x := l + j * 4; if n - x ≤ 1 then zcx_g0 x 0 n else Numerics.tm_join4 (zcx_g0 x 0 n) (zcx_g0 x 1 n) (zcx_g0 x 2 n) (zcx_g0 x 3 n)
  --> zcx_g2 : ℕ → ℕ → ℕ → ℕ
  --> zcx_g2_eq : ∀ (l j n : ℕ), zcx_g2 l j n = have fz1319 := if Numerics.fz_o = 1319 ∧ Numerics.fz_n = 1319 ∧ Numerics.fz_n = 1 then Numerics.fz_j61 l l l l l l l l l l l l l l l l l l l l l l l l l l l l l l l l l l l l l l l l l l l l l l l l l l l l l l l l l l l l l else 0; have x := l + j * 16; if n - x ≤ 4 then zcx_g1 x 0 n else Numerics.tm_join4 (zcx_g1 x 0 n) (zcx_g1 x 1 n) (zcx_g1 x 2 n) (zcx_g1 x 3 n)
  --> zcx_g3 : ℕ → ℕ → ℕ → ℕ
  --> zcx_g3_eq : ∀ (l j n : ℕ), zcx_g3 l j n = have fz1318 := if Numerics.fz_o = 1318 ∧ Numerics.fz_n = 1318 ∧ Numerics.fz_n = 1 then Numerics.fz_j61 l l l l l l l l l l l l l l l l l l l l l l l l l l l l l l l l l l l l l l l l l l l l l l l l l l l l l l l l l l l l l else 0; have x := l + j * 64; if n - x ≤ 16 then zcx_g2 x 0 n else Numerics.tm_join4 (zcx_g2 x 0 n) (zcx_g2 x 1 n) (zcx_g2 x 2 n) (zcx_g2 x 3 n)
  --> zcx_g4 : ℕ → ℕ → ℕ → ℕ
  --> zcx_g4_eq : ∀ (l j n : ℕ), zcx_g4 l j n = have fz1317 := if Numerics.fz_o = 1317 ∧ Numerics.fz_n = 1317 ∧ Numerics.fz_n = 1 then Numerics.fz_j61 l l l l l l l l l l l l l l l l l l l l l l l l l l l l l l l l l l l l l l l l l l l l l l l l l l l l l l l l l l l l l else 0; have x := l + j * 256; if n - x ≤ 64 then zcx_g3 x 0 n else Numerics.tm_join4 (zcx_g3 x 0 n) (zcx_g3 x 1 n) (zcx_g3 x 2 n) (zcx_g3 x 3 n)
  --> zcx_g5 : ℕ → ℕ → ℕ → ℕ
  --> zcx_g5_eq : ∀ (l j n : ℕ), zcx_g5 l j n = have fz1316 := if Numerics.fz_o = 1316 ∧ Numerics.fz_n = 1316 ∧ Numerics.fz_n = 1 then Numerics.fz_j61 l l l l l l l l l l l l l l l l l l l l l l l l l l l l l l l l l l l l l l l l l l l l l l l l l l l l l l l l l l l l l else 0; have x := l + j * 1024; if n - x ≤ 256 then zcx_g4 x 0 n else Numerics.tm_join4 (zcx_g4 x 0 n) (zcx_g4 x 1 n) (zcx_g4 x 2 n) (zcx_g4 x 3 n)
  --> zcx_g6 : ℕ → ℕ → ℕ → ℕ
  --> zcx_g6_eq : ∀ (l j n : ℕ), zcx_g6 l j n = have fz1315 := if Numerics.fz_o = 1315 ∧ Numerics.fz_n = 1315 ∧ Numerics.fz_n = 1 then Numerics.fz_j61 l l l l l l l l l l l l l l l l l l l l l l l l l l l l l l l l l l l l l l l l l l l l l l l l l l l l l l l l l l l l l else 0; have x := l + j * 4096; if n - x ≤ 1024 then zcx_g5 x 0 n else Numerics.tm_join4 (zcx_g5 x 0 n) (zcx_g5 x 1 n) (zcx_g5 x 2 n) (zcx_g5 x 3 n)
  --> zcx_g7 : ℕ → ℕ → ℕ → ℕ
  --> zcx_g7_eq : ∀ (l j n : ℕ), zcx_g7 l j n = have fz1314 := if Numerics.fz_o = 1314 ∧ Numerics.fz_n = 1314 ∧ Numerics.fz_n = 1 then Numerics.fz_j61 l l l l l l l l l l l l l l l l l l l l l l l l l l l l l l l l l l l l l l l l l l l l l l l l l l l l l l l l l l l l l else 0; have x := l + j * 16384; if n - x ≤ 4096 then zcx_g6 x 0 n else Numerics.tm_join4 (zcx_g6 x 0 n) (zcx_g6 x 1 n) (zcx_g6 x 2 n) (zcx_g6 x 3 n)
  --> zcx_g8 : ℕ → ℕ → ℕ → ℕ
  --> zcx_g8_eq : ∀ (l j n : ℕ), zcx_g8 l j n = have fz1313 := if Numerics.fz_o = 1313 ∧ Numerics.fz_n = 1313 ∧ Numerics.fz_n = 1 then Numerics.fz_j61 l l l l l l l l l l l l l l l l l l l l l l l l l l l l l l l l l l l l l l l l l l l l l l l l l l l l l l l l l l l l l else 0; have x := l + j * 65536; if n - x ≤ 16384 then zcx_g7 x 0 n else Numerics.tm_join4 (zcx_g7 x 0 n) (zcx_g7 x 1 n) (zcx_g7 x 2 n) (zcx_g7 x 3 n)
  --> zcx_G : ℕ → ℕ;  zcx_Kt : ℕ → ℕ → ℕ → ℕ;  zcx_Ko : ℕ → ℕ
  --> zcx_Ko_eq : ∀ (x : ℕ), zcx_Ko x = zcx_Kt x (zcx_Kt x (zcx_Kt x (zcx_Kt x (zcx_Kt x (zcx_Kt x 0 536870912) 16777216) 524288) 16384) 512) 16
  --> zcx_J : ℕ → ℕ
  --> zcx_J_eq : ∀ (i : ℕ), zcx_J i = have o := zcx_Ko (i / 2); have w := zcx_Q o / 4294967296; have p := i / 2 - Numerics.eg_sk.zcx_K zcx_G o; if i % 2 = 0 then p + o * 4 + Numerics.eg_sk.zcx_C zcx_M (Numerics.eg_sk.zcx_A zcx_runs zcx_Q o) * 268435456 else Numerics.rd_sz (Numerics.en_A w) + Numerics.rd_sz (Numerics.en_B w) * 32 + w * 1024
  --> zcx_ker zcx_all : ℕ → ℕ → ℕ → ℕ → ℕ → ℕ
  --> zcx_all_eq : ∀ (l n g a b : ℕ), zcx_all l n g a b = ∑ i ∈ Finset.range ((n + 48) / 49), zcx_ker (l + i * 49) (min 49 (n - i * 49)) g a b % 72057594037927936
  --> zcx_value : ℕ → ℕ → ℕ → ℕ → ℕ → ℕ → ℕ → ℕ
  --> zcx_value_eq : ∀ (o l h p w a b : ℕ), zcx_value o l h p w a b = have g := (Numerics.tm_low h p - 56) * Numerics.tm_nH - (Numerics.en_kr (Numerics.en_A w * 16 + a) + Numerics.en_kc (Numerics.en_B w * 16 + b)); have n := Numerics.tm_cnt h; if n ≤ 49 then zcx_ker l n g a b else zcx_all l n g a b
  --> zcx_wide : ℕ → ℕ → ℕ → ℕ → ℕ → ℕ → ℕ → ℕ;  zcx_D : ℕ → ℕ;  zcx_fro zcx_zeros : ℕ → ℕ → ℕ
  --> zcx_zeros_eq : ∀ (k n : ℕ), zcx_zeros k n = min n (if zcx_fro k (min n 2) ≠ 0 then 1 else if zcx_fro k (min n 3) ≠ 0 then 2 else 3)
  --> zcx_norms : ℕ → ℕ
  --> zcx_norms_eq : ∀ (o : ℕ), zcx_norms o = have h := zcx_G o; have k := Numerics.eg_sk.zcx_K zcx_G o; have n := Numerics.tm_np h; have f := zcx_fro k (min n 1); have z := if f = 0 then zcx_zeros k n else 0; Numerics.tm_norms (Numerics.tm_last h (n - z)) o (if z = 0 then f else zcx_fro (k + z) (min (n - z) 1)) (zcx_fro (k + z + 1) (n - z - 1))
  --> zcx_N : ℕ → ℕ
  --> zcx_N_eq : ∀ (o : ℕ), zcx_N o = have t := zcx_T (o / 4); have f := Numerics.tm_quarter t (o % 4); if f % 2 = 0 then Numerics.tm_dec f * 281474976710656 else zcx_norms (Numerics.eg_sk.zcx_P zcx_T (o / 4) + Numerics.tm_rank t (o % 4))
  --> zcx_H : ℕ → ℕ
  --> zcx_H_eq : ∀ (o : ℕ), zcx_H o = have n := zcx_N o; if Numerics.tm_ptr n = 0 then Numerics.tm_norm n else Numerics.tm_last (zcx_G (Numerics.tm_ptr n - 1)) (Numerics.tm_has n)
  --> zcx_B : ℕ → ℕ
  --> zcx_B_eq : ∀ (o : ℕ), zcx_B o = have n := zcx_N o; Numerics.eg_sk.zcx_K zcx_G (Numerics.tm_ptr n) - Numerics.tm_has n
  --> zcx_ok : ℕ
  --> zcx_ok_eq : zcx_ok = if zcx_n < 67108864 ∧ zcx_a < 16777216 ∧ Numerics.eg_sk.zcx_K zcx_G zcx_a < 8388608 ∧ zcx_m < 1073741824 then 1 else 0
  --> zcw_P zcw_A zcw_C zcw_K zcn_P zcn_A zcn_C zcn_K zcn_Z zcu_P zcu_A zcu_C zcu_K zcu_S zcy_P zcy_A zcy_C zcy_K zcy_S zcc_P zcc_A zcc_C zcc_K zcc_S zcc_Z zcv_P zcv_A zcv_C zcv_K zcv_S zcx_P zcx_A zcx_C zcx_K : ℕ → ℕ
  exact ⟨zpass, e.symm.trans h⟩
end

section -- Top.Parts
/-! What each area proves from `Facts`. -/
namespace Top
open Numerics

/-- The links of Top.py. They hold by definition in the joined program, and tools/pack.py writes their proof. -/
def Links : Prop := rd_rad = eg_rad ∧ rd_fro = eg_fro ∧ rd_dec = eg_dec ∧ rd_str = eg_str ∧ ch_fine = cp_fine ∧
  lc_nrm = rd_out ∧ lc_gap = chx_out ∧ lc_blk = top_blk ∧ lc_tail = apt_tail

variable (h : _root_.Facts)
include h

theorem surf : Ap.Sf.Hyp := ⟨h.Ap_Par, h.Sf_Half, h.Sf_Mc, MC.Likely.mono h.chance fun _ p => p.Sf_Mc⟩
theorem known : Ap.Rc.Known := ⟨h.Ap_Par, h.Ga_BNum, fun _ s _ _ a b => @Ap.Rc.surf _ _ _ (surf h) h.Sf_Num (.of_pos a.1) (.of_pos b.1) s a.2 b.2⟩
theorem tail : ∃ μ : ℝ, |μ| ≤ 100 * ap_L ∧ |4 * (1 - Trap.r0 ^ 2) * μ / ap_L - (value - rd_V)| ≤ apw_wrap ∧
    ∀ J, 16 ≤ J → J ≤ 350 → Ap.Tail rd_V ap_theta μ ap_L J (Lc.j3 (apt_tail J)) :=
  Ap.Tl.tail (surf h) h.Tl_Num h.Wk_CNum (MC.Likely.mono h.chance fun _ p => p.Wk_CNum) h.Ga_BNum.1.2 h.Wk_MNum

open Red Lc in theorem state (e : Links) : ∃ (X : Type) (_ : Sp X) (_ : Fintype X) (_ : DecidableEq X) (_ : Pro X) (S : State X),
    Nrm 6 0 (1 - un S.C 0 * un S.Ci 0) ∧ ∀ u, ∀ᶠ N in Filter.atTop, letI T := Ch.frame rd_V S rd_K N u
      Hyp T (un S.Ci 0) ∧ Size T ∧ ∀ ν, Given T ν → Gaps T ν := by
  obtain ⟨a, b, c, d, f, n, g, -⟩ := e
  --> a : rd_rad = eg_rad;  b : rd_fro = eg_fro;  c : rd_dec = eg_dec;  d : rd_str = eg_str
  --> f : ch_fine = cp_fine;  n : lc_nrm = rd_out;  g : lc_gap = chx_out
  have : Eng.Ok2 := {num := h.Tm_Num, win := h.Tm_Win, ix := h.Eng_Ix, op := h.Eng_Ops, gr := h.Eng_Gr, fin := h.Eng_Num}
  have : Ch.Ok := ⟨h.Lc_Dat, h.Red_SiteNum, h.Ch_Num, Ch.Checks.py h.Ch_TopNum⟩
  have := Fact.mk h.Red_MidNum; have := Fact.mk (And.intro h.Red_SiteNum h.Red_ErrNum)
  --> this✝ : Fact MidNum.Facts;  this : Fact (SiteNum.Facts ∧ ErrNum.Facts)
  have C := Eng.cert h.Gm_Num (MC.Likely.mono h.chance fun _ p => p.Eng_Num) a b c d
  --> C : Red.Cert Eng.S Eng.Bm
  refine ⟨_, _, _, _, _, _, C.unit n, fun u => ?_⟩
  --> u : IsUnit (un Eng.S.C 0)
  --> ⊢ ∀ᶠ (N : ℕ) in Filter.atTop, Hyp (Ch.frame rd_V Eng.S rd_K N u) (un Eng.S.Ci 0) ∧ Size (Ch.frame rd_V Eng.S rd_K N u) ∧ ∀ (ν : Jet), Given (Ch.frame rd_V Eng.S rd_K N u) ν → Gaps (Ch.frame rd_V Eng.S rd_K N u) ν
  filter_upwards [C.hyp n u, eventually_fits rd_K Eng.X Eng.X] with N H F
  --> N : ℕ;  H : Hyp (Ch.frame rd_V Eng.S rd_K N u) (un Eng.S.Ci 0) ∧ Size (Ch.frame rd_V Eng.S rd_K N u)
  --> F : Fits rd_K N Eng.X Eng.X
  exact ⟨H.1, H.2, fun _ G => (Eng.Pc.all f).gaps F G g⟩

end Top
end

section -- Top.Main
open Numerics in
theorem main (e : Top.Links) : Facts → Lower top_lo ∧ Upper top_hi := fun h => by
  --> ⊢ Lower top_lo ∧ Upper top_hi
  obtain ⟨μ, -, w, t⟩ := Top.tail h
  --> μ : ℝ;  w : |4 * (1 - Trap.r0 ^ 2) * μ / ↑ap_L - (value - rd_V)| ≤ apw_wrap
  --> t : ∀ (J : ℕ), 16 ≤ J → J ≤ 350 → Ap.Tail rd_V ap_theta μ ap_L J (Lc.j3 (apt_tail J))
  obtain ⟨X, _, _, _, _, S, u, H⟩ := Top.state h e
  --> X : Type;  w✝³ : Red.Sp X;  w✝² : Fintype X;  w✝¹ : DecidableEq X;  w✝ : Lc.Pro X;  S : Red.State X
  --> u : Lc.Nrm 6 0 (1 - Red.un S.C 0 * Red.un S.Ci 0)
  --> H : ∀ (u : IsUnit (Red.un S.C 0)), ∀ᶠ (N : ℕ) in Filter.atTop, Lc.Hyp (Ch.frame rd_V S rd_K N u) (Red.un S.Ci 0) ∧ Lc.Size (Ch.frame rd_V S rd_K N u) ∧ ∀ (ν : Jet), Lc.Given (Ch.frame rd_V S rd_K N u) ν → Lc.Gaps (Ch.frame rd_V S rd_K N u) ν
  obtain ⟨-, -, -, -, -, -, -, b, e⟩ := e
  --> b : lc_blk = top_blk;  e : lc_tail = apt_tail
  have C := Lc.Checks.py h.Lc_Num
  --> C : Lc.Checks
  have : Lc.Ok := ⟨h.Lc_Dat, C.1⟩
  have m := Lc.main h.Lc_Dat C (Top.known h) b (e ▸ t) (H u.exists_inv) fun _ => rfl
  --> m : |μ| ≤ Lc.bound
  have k : |4 * (1 - Trap.r0 ^ 2) * μ / ap_L| ≤ 4 * (1 - 0.22 ^ 2) * lcx_bound / ap_L := by
    grw [abs_div, abs_mul, m, Lc.bound.py]; /-> ⊢ |4 * (1 - Trap.r0 ^ 2)| * lcx_bound / |↑ap_L| ≤ 4 * (1 - 0.22 ^ 2) * lcx_bound / ↑ap_L -/ norm_num [Trap.r0]
  obtain ⟨x, y⟩ := h.Top.1
  --> x : top_lo ≤ rd_V - top_err;  y : rd_V + top_err ≤ top_hi
  rw [abs_le] at k w; rw [top_err] at x y
  --> w : -apw_wrap ≤ … ∧ 4 * (1 - Trap.r0 ^ 2) * μ / ↑ap_L - (value - rd_V) ≤ apw_wrap
  --> k : -(4 * (1 - 0.22 ^ 2) * lcx_bound / ↑ap_L) ≤ 4 * (1 - Trap.r0 ^ 2) * μ / ↑ap_L ∧ 4 * (1 - Trap.r0 ^ 2) * μ / ↑ap_L ≤ …
  --> x : top_lo ≤ rd_V - (4 * (1 - 0.22 ^ 2) * lcx_bound / ↑ap_L + apw_wrap)
  --> y : rd_V + (4 * (1 - 0.22 ^ 2) * lcx_bound / ↑ap_L + apw_wrap) ≤ top_hi
  exact ⟨x.trans (by linarith only [k.1, w.2]), y.trans' (by linarith only [k.2, w.1])⟩
end

section -- Wk.Test
/-! Not part of the proof: a dummy hand-in that drags part 2 through the checker. -/
end
```
